# Smallest contagious set of a random 4-regular graph: bounds proved in Lean

## Problem

Two independent uniform permutations of n vertices give a random 4-regular graph, in which each vertex is joined to its image under each permutation. Some vertices are infected at the start, and a vertex becomes infected once two of its four edges lead to infected vertices (bootstrap percolation). A starting set is contagious if every vertex is infected in the end. The number is the limit superior, as n goes to infinity, of the expected size of the smallest contagious set, divided by n.

## Result

The exact value is between 0.06606374692844213501 and 0.06606374693596797435. The gap is 1.1e-10 of its size. This result is probabilistic: some of the numerical facts use random numbers, and the proof shows that the chance of a false bound passing is at most 10⁻⁹.

## The claim in Lean 4

```lean
import Mathlib

namespace Problem

noncomputable section

open scoped BigOperators

abbrev RegularGraph (n : ℕ) := Equiv.Perm (Fin n) × Equiv.Perm (Fin n)

def neighbour {n : ℕ} (G : RegularGraph n) (i : Fin n) : Fin 4 → Fin n :=
  ![G.1 i, G.1.symm i, G.2 i, G.2.symm i]

inductive Infected {n : ℕ} (G : RegularGraph n) (S : Finset (Fin n)) : Fin n → Prop
  | seed {i} : i ∈ S → Infected G S i
  | spread {i a b} : a ≠ b → Infected G S (neighbour G i a) → Infected G S (neighbour G i b) →
      Infected G S i

def smallest {n : ℕ} (G : RegularGraph n) : ℕ := sInf (Finset.card '' {S | ∀ i, Infected G S i})

def meanSmallest (n : ℕ) : ℝ := 𝔼 G : RegularGraph n, (smallest G : ℝ)

end

end Problem

noncomputable def value : ℝ :=
  Filter.limsup (fun n : ℕ => Problem.meanSmallest n / (n : ℝ)) Filter.atTop

def Lower (b : ℝ) : Prop := b ≤ value

def Upper (b : ℝ) : Prop := value ≤ b
```

## Numerical facts for the lower bound

The proof assumes some finite numerical facts, as the proposition `Facts`, with their definitions in the namespace `Numerics`. They were checked in ball arithmetic by a generated program, which isn't shown.

Some assertions are random. `Passes d` says that those hold for a draw `d` of independent uniform numbers, whose law is `Chance.law`. Of them, `Facts` says only that they hold with probability above 10⁻⁹.

## Proof for the lower bound

Comments that start with `-->` or `/->` are Lean's own output: what is new in the first goal and its hypotheses before the next tactic, apart from very long entries. In them, … is a subterm that hasn't changed since that goal or hypothesis was last shown.

```lean
-- code/eng/ship.py lower /tmp/helper4/lg dir=/tmp/helper4/fin Z=zL112_44_108 nu=nuL112_44 Zr=zL112_44_56r P=fL112_24_12p X=fL112_24_8d PE=L112 PO=L112 E=EzL112_44_108 O=OzL112_44_108 gap=1e-5 rho=4 eta=4e-5 eps=2e-7 row=9 reg=2e-20 mine=17 ram=30 eta=2e-5 eps=1e-6 X=xL112 nu=nuL112_40 Zr=zL112_44_56s mine=13 ram=28
set_option linter.all false

/-- Only for speed: until the end of the section, instance search, `fun_prop` and `simp` skip the parts of Mathlib that we never use. -/
elab "#hide_unused" : command => Lean.modifyEnv fun env =>
  let used := Std.HashSet.ofList (("… (47156 characters of data)".splitOn).map String.toName)
  let mathlib := env.header.moduleNames.map (·.getRoot == `Mathlib)
  let keep (e : Lean.Expr) := used.contains e.constName || !(env.getModuleIdxFor? e.constName).any (mathlib[·]!)
  let env := Lean.Meta.instanceExtension.modifyState env fun s => { s with discrTree := s.discrTree.mapArrays (·.filter fun i =>
    keep i.val || if let .const (.str .anonymous c) _ := i.keys[0]! then c.startsWith "Coe" || c == "UsesSetNotationForOrder" else false) }
  let env := Mathlib.Meta.FunProp.transitionTheoremsExt.modifyState env fun ⟨s⟩ =>
    ⟨{ s with tries := s.tries.map fun t => { t with pending := t.pending.filter (keep <| Lean.mkConst ·.2.thmName) } }⟩
  Lean.Meta.simpExtension.modifyState env fun s => { s with post := s.post.mapArrays (·.filter fun t => t.rfl || t.backwardRfl || keep t.proof) }

section
#hide_unused
section -- Low.Trial.Cheap


/-! Substitutes for parts of Mathlib that take long to replay. See docs/replay_cost.py. -/

namespace CS.Trial
open Real Finset Filter

instance (priority := high) : Module.IsTorsionFree ℝ ℝ := ⟨fun _ h => h.1⟩
instance : IsOrderedRing ℝ := Real.instIsOrderedRing
instance : CharZero ℝ := IsStrictOrderedRing.toCharZero
instance : AddLeftMono ℝ := inferInstance
instance : AddRightMono ℝ := inferInstance
instance : AddLeftStrictMono ℝ := inferInstance
instance : AddRightStrictMono ℝ := inferInstance
instance : PosMulReflectLT ℝ := inferInstance
instance : OrderedSub ℝ := inferInstance
instance : PosSMulMono ℚ≥0 ℝ := inferInstance
instance : ContinuousAdd ℝ := inferInstance
instance : ContinuousSub ℝ := inferInstance
instance : ContinuousMul ℝ := inferInstance
instance : OrderClosedTopology ℝ := OrderTopology.to_orderClosedTopology
instance : T2Space ℝ := OrderClosedTopology.to_t2Space

variable {f g : ℝ → ℝ} {a m x : ℝ}

theorem hasDeriv_log (h : HasDerivAt f a x) (h0 : 0 < f x) : HasDerivAt (fun x => log (f x)) (a / f x) x :=
  (((hasDerivAt_exp _).of_local_left_inverse (continuousAt_log h0.ne') (exp_ne_zero _)
    ((lt_mem_nhds h0).mono @exp_log)).comp x h).congr_deriv (by rw [exp_log h0, inv_mul_eq_div])


/-- The binomial and the logarithmic series. -/
theorem hasSum_ode {c : ℕ → ℝ} (hc : ∀ n, c (n + 1) = c n * (n + (1 - m)) / (n + 2)) (g0 : g 0 = 0)
    (hg : ∀ u, HasDerivAt g (m * g u - c 0) u) (h : |1 - exp x| < 1) : HasSum (fun n => c n * (1 - exp x) ^ (n + 1)) (g x) := by
  let d (u) (n : ℕ) := (n + 1) * c n * (1 - exp u) ^ n
  have h1 : Summable (d x) := by
    obtain ⟨r, h, r1⟩ := exists_between h
    --> r : ℝ;  h : |1 - rexp x| < r;  r1 : r < 1
    have := (((tendsto_one_div_add_atTop_nhds_zero_nat.const_mul m).const_sub 1).mul_const (1 - exp x)).norm
    --> this : Tendsto (fun x_1 => ‖(1 - m * (1 / (↑x_1 + 1))) * (1 - rexp x)‖) atTop (nhds ‖(1 - m * 0) * (1 - rexp x)‖)
    refine summable_of_ratio_norm_eventually_le r1 ((this.eventually_le_const (u := r) (by simpa)).mono fun n h => ?_)
    --> n : ℕ;  h : ‖(1 - m * (1 / (↑n + 1))) * (1 - rexp x)‖ ≤ r  ⊢ ‖d x (n + 1)‖ ≤ r * ‖d x n‖
    grw [← h, ← norm_mul]
    --> ⊢ ‖d x (n + 1)‖ ≤ ‖(1 - m * (1 / (↑n + 1))) * (1 - rexp x) * d x n‖
    exact (congrArg _ (by simp only [d, hc, Nat.cast_succ]; field)).le
  have h2 (n u) : HasDerivAt (fun u => exp (-m * u) * (∑ i ∈ range n, c i * (1 - exp u) ^ (i + 1) - g u)) (exp (-m * u) * d u n) u := by
    refine (((hasDerivAt_id' u).const_mul _).exp.fun_mul (.fun_sub (.fun_sum fun i _ =>
      (((hasDerivAt_exp u).const_sub 1).fun_pow _).const_mul _) (hg u))).congr_deriv ?_
    --> ⊢ rexp (-m * u) * (-m * 1) * … + rexp (-m * u) * (∑ i ∈ range n, c i * (↑(i + 1) * (1 - rexp u) ^ (i + 1 - 1) * -rexp u) - (m * g u - c 0)) = rexp (-m * u) * d u n
    induction n with
    --> ⊢ rexp (-m * u) * (-m * 1) * (∑ i ∈ range 0, c i * (1 - rexp u) ^ (i + 1) - g u) + rexp (-m * u) * (∑ i ∈ range 0, … - (m * g u - c 0)) = rexp (-m * u) * d u 0
    | zero => simp [d]; /-> ⊢ rexp (-(m * u)) * m * g u + rexp (-(m * u)) * (c 0 - m * g u) = rexp (-(m * u)) * c 0 -/ ring
    | succ n ih =>
      --> ih : rexp (-m * u) * (-m * 1) * (∑ i ∈ range n, c i * (1 - rexp u) ^ (i + 1) - g u) + rexp (-m * u) * (∑ i ∈ range n, c i * (↑(i + 1) * (1 - rexp u) ^ (i + 1 - 1) * -rexp u) - (m * g u - c 0)) = rexp (-m * u) * d u n
      --> ⊢ rexp (-m * u) * (-m * 1) * (∑ i ∈ range (n + 1), c i * (1 - rexp u) ^ (i + 1) - g u) + rexp (-m * u) * (∑ i ∈ range (n + 1), … - (m * g u - c 0)) = rexp (-m * u) * d u (n + 1)
      simp only [d, sum_range_succ, Nat.cast_succ, Nat.add_sub_cancel, hc] at ih ⊢
      --> ih : … + rexp (-m * u) * (∑ x ∈ range n, c x * ((↑x + 1) * (1 - rexp u) ^ x * -rexp u) - (m * g u - c 0)) = rexp (-m * u) * ((↑n + 1) * c n * (1 - rexp u) ^ n)
      --> ⊢ rexp (-m * u) * (-m * 1) * (∑ i ∈ range n, c i * (1 - rexp u) ^ (i + 1) + c n * (1 - rexp u) ^ (n + 1) - g u) + rexp (-m * u) * (∑ x ∈ range n, c x * ((↑x + 1) * (1 - rexp u) ^ x * -rexp u) + c n * ((↑n + 1) * (1 - rexp u) ^ n * -rexp u) - (m * g u - c 0)) = rexp (-m * u) * ((↑n + 1 + 1) * (c n * (↑n + (1 - m)) / (↑n + 2)) * (1 - rexp u) ^ (n + 1))
      linear_combination (norm := field) ih
  refine (Summable.hasSum_iff_tendsto_nat (h1.abs.of_norm_bounded fun n => ?_)).2 (tendsto_sub_nhds_zero_iff.1
    (squeeze_zero_norm (fun n => ?_) (by simpa only [norm_zero, mul_zero] using
      h1.tendsto_atTop_zero.norm.const_mul (exp |m * x| * |x| / exp (-m * x)))))
  --> n : ℕ  ⊢ ‖c n * (1 - rexp x) ^ (n + 1)‖ ≤ |d x n|
  · simp only [d, norm_eq_abs, pow_succ, abs_mul]
    --> ⊢ |c n| * (|(1 - rexp x) ^ n| * |1 - rexp x|) ≤ |↑n + 1| * |c n| * |(1 - rexp x) ^ n|
    grw [h, ← le_abs_self (n + 1 : ℝ), ← n.cast_nonneg (α := ℝ)]; /-> ⊢ |c n| * (|(1 - rexp x) ^ n| * 1) ≤ (0 + 1) * |c n| * |(1 - rexp x) ^ n| -/ simp
  --> n : ℕ
  --> ⊢ ‖∑ i ∈ range n, c i * (1 - rexp x) ^ (i + 1) - g x‖ ≤ rexp |m * x| * |x| / rexp (-m * x) * ‖d x n‖
  have := (convex_uIcc 0 x).norm_image_sub_le_of_norm_hasDerivWithin_le (fun u _ => (h2 n u).hasDerivWithinAt)
    (C := exp |m * x| * ‖d x n‖) (fun u hu => by
      --> u : ℝ;  hu : u ∈ Set.uIcc 0 x  ⊢ ‖rexp (-m * u) * d u n‖ ≤ rexp |m * x| * ‖d x n‖
      simp only [d, norm_eq_abs, abs_mul, abs_pow, abs_exp, abs_sub_comm (1 : ℝ)]
      --> ⊢ rexp (-m * u) * (|↑n + 1| * |c n| * |rexp u - 1| ^ n) ≤ rexp (|m| * |x|) * (|↑n + 1| * |c n| * |rexp x - 1| ^ n)
      gcongr exp ?_ * (_ * ?_ ^ _)
      --> ⊢ -m * u ≤ |m| * |x|
      · grw [le_abs_self (-m * u), abs_mul, abs_neg, show |u| ≤ |x| by simpa using Set.abs_sub_left_of_mem_uIcc hu]
      --> ⊢ |rexp u - 1| ≤ |rexp x - 1|
      · simpa using Set.abs_sub_left_of_mem_uIcc (exp_monotone.mapsTo_uIcc hu)) Set.left_mem_uIcc Set.right_mem_uIcc
  --> this : ‖rexp (-m * x) * (∑ i ∈ range n, c i * (1 - rexp x) ^ (i + 1) - g x) - rexp (-m * 0) * (∑ i ∈ range n, c i * (1 - rexp 0) ^ (i + 1) - g 0)‖ ≤ rexp |m * x| * ‖d x n‖ * ‖x - 0‖
  rw [div_mul_eq_mul_div, le_div_iff₀ (exp_pos _)]
  --> ⊢ ‖∑ i ∈ range n, c i * (1 - rexp x) ^ (i + 1) - g x‖ * rexp (-m * x) ≤ rexp |m * x| * |x| * ‖d x n‖
  simp [g0] at this ⊢; /-> this : rexp (-(m * x)) * |∑ i ∈ range n, c i * (1 - rexp x) ^ (i + 1) - g x| ≤ rexp (|m| * |x|) * |d x n| * |x|  ⊢ |∑ i ∈ range n, c i * (1 - rexp x) ^ (i + 1) - g x| * rexp (-(m * x)) ≤ rexp (|m| * |x|) * |x| * |d x n| -/ linarith


end CS.Trial

end

section -- Low.Trial.Statement


/-! Trial states with any number of levels, and the statement of the interpolation bound.
See docs/LOWER.md. Lemmas are in Low.Trial.Basic. Owner: helper4. -/

namespace CS.Trial
open Real
noncomputable section

/-- The integral of `f` against a finitely supported signed measure. -/
def avg {α : Type*} (x : α →₀ ℝ) (f : α → ℝ) : ℝ := Finsupp.linearCombination ℝ f x

/-- A type of level 0 is a spin. A type of level `k + 1` is a probability measure on types of level `k`. -/
def Tr : ℕ → Type
  | 0 => Bool
  | k + 1 => {x : Tr k →₀ ℝ // 0 ≤ x ∧ avg x (fun _ => 1) = 1}

/-- Signed measures. A trial state with `K + 1` levels is a nonnegative `Meas K`, of any mass. -/
abbrev Meas (k : ℕ) := Tr k →₀ ℝ

variable {k : ℕ}

def Tr.spin (u : Tr 0) : Bool := u

def Tr.ofSpin (s : Bool) : Tr 0 := s

def Tr.law (u : Tr (k + 1)) : Meas k := u.1

def Tr.mk (x : Meas k) (h0 : 0 ≤ x) (h1 : avg x (fun _ => 1) = 1) : Tr (k + 1) := ⟨x, h0, h1⟩

def Tr.flip : ∀ {k}, Tr k → Tr k
  | 0, u => .ofSpin !u.spin
  | _ + 1, u => .mk (u.law.mapDomain Tr.flip) (Finsupp.mapDomain_nonneg u.2.1)
      ((Finsupp.linearCombination_mapDomain ..).trans u.2.2)

def flipM (x : Meas k) : Meas k := x.mapDomain Tr.flip

def oddM (x : Meas k) : Meas k := (1 / 2 : ℝ) • (x - flipM x)

/-- `y 0` is the innermost exponent. Continue with a constant beyond the top level. -/
structure Exponents (y : ℕ → ℝ) : Prop where
  pos : ∀ k, 0 < y k
  anti : ∀ k, y (k + 1) ≤ y k

/-- The edge kernel `Z_k ^ y_k`. -/
def ke (y : ℕ → ℝ) : ∀ {k}, Tr k → Tr k → ℝ
  | 0, u, v => if u.spin = v.spin then 1 else exp (-y 0)
  | k + 1, u, v => (avg u.law fun a => avg v.law fun b => ke y a b) ^ (y (k + 1) / y k)

def vcost (a b c d : Bool) : ℕ :=
  min (a.toNat + b.toNat + c.toNat + d.toNat) (4 - (a.toNat + b.toNat + c.toNat + d.toNat))

/-- The vertex kernel `Z_k ^ y_k`. -/
def kv (y : ℕ → ℝ) : ∀ {k}, Tr k → Tr k → Tr k → Tr k → ℝ
  | 0, s, t, u, v => exp (-y 0) ^ vcost s.spin t.spin u.spin v.spin
  | k + 1, s, t, u, v =>
    (avg s.law fun a => avg t.law fun b => avg u.law fun c => avg v.law fun d => kv y a b c d) ^ (y (k + 1) / y k)

def Be (y : ℕ → ℝ) (u v : Meas k) : ℝ := avg u fun a => avg v fun b => ke y a b

def Bv (y : ℕ → ℝ) (s t u v : Meas k) : ℝ :=
  avg s fun a => avg t fun b => avg u fun c => avg v fun d => kv y a b c d

/-- Continuity on finite-dimensional subspaces. -/
def FinContinuous {E : Type*} [AddCommGroup E] [Module ℝ E] (l : E → ℝ) : Prop :=
  ∀ m (p : Fin m → E), Continuous fun w : Fin m → ℝ => l (∑ j, w j • p j)

/-- A convex set of trial states `p.1`, each with auxiliary data `p.2`, that can answer every `μ`. -/
structure Family (y : ℕ → ℝ) {E : Type} [AddCommGroup E] [Module ℝ E] (XX : Set (Meas k × E))
    (l : Meas k × E → ℝ) : Prop where
  convex : Convex ℝ XX
  cont : FinContinuous l
  nonneg : ∀ p ∈ XX, 0 ≤ p.1
  symm : ∀ p ∈ XX, ∃ q ∈ XX, q.1 = flipM p.1 ∧ l q = -l p
  answer : ∀ μ : Meas k, 0 ≤ μ → 1 < Be y μ μ → ∃ p ∈ XX, 1 ≤ Be y μ p.1




end
end CS.Trial

end

section -- Low.Trial.Basic



/-! Elementary facts on trial states. -/

namespace CS.Trial
open Real Finset
noncomputable section

section Avg
variable {α β ι : Type*} (x x' : α →₀ ℝ) (f g : α → ℝ) (c : ℝ)

def mass : ℝ := avg x fun _ => 1

theorem avg_eq_sum : avg x f = ∑ a ∈ x.support, x a * f a := rfl

theorem avg_eq_sum_of_subset {s : Finset α} (h : x.support ⊆ s) : avg x f = ∑ a ∈ s, x a * f a :=
  sum_subset h (by simp +contextual)

theorem avg_fintype [Fintype α] : avg x f = ∑ a, x a * f a := avg_eq_sum_of_subset x f (subset_univ _)

@[simp] theorem zero_avg : avg 0 f = 0 := map_zero _
@[simp] theorem add_avg : avg (x + x') f = avg x f + avg x' f := map_add ..
@[simp] theorem sub_avg : avg (x - x') f = avg x f - avg x' f := map_sub ..
@[simp] theorem neg_avg : avg (-x) f = -avg x f := map_neg ..
@[simp] theorem smul_avg : avg (c • x) f = c * avg x f := map_smul ..
@[simp] theorem sum_avg (s : Finset ι) (x : ι → α →₀ ℝ) : avg (∑ i ∈ s, x i) f = ∑ i ∈ s, avg (x i) f := map_sum ..
@[simp] theorem single_avg (a) : avg (.single a c) f = c * f a := Finsupp.linearCombination_single ..
@[simp] theorem mapDomain_avg (φ : α → β) (f : β → ℝ) : avg (x.mapDomain φ) f = avg x fun a => f (φ a) :=
  Finsupp.linearCombination_mapDomain ..

@[simp] theorem avg_const : (avg x fun _ => c) = mass x * c := by simp [mass, avg_eq_sum, sum_mul]
@[simp] theorem avg_add : (avg x fun a => f a + g a) = avg x f + avg x g := by
  simp [avg_eq_sum, mul_add, sum_add_distrib]
@[simp] theorem avg_sub : (avg x fun a => f a - g a) = avg x f - avg x g := by simp [avg_eq_sum, mul_sub]
@[simp] theorem avg_neg : (avg x fun a => -f a) = -avg x f := by simp [avg_eq_sum]
@[simp] theorem avg_const_mul : (avg x fun a => c * f a) = c * avg x f := by simp [avg_eq_sum, mul_sum, mul_left_comm]
@[simp] theorem avg_mul_const : (avg x fun a => f a * c) = avg x f * c := by simp [avg_eq_sum, sum_mul, mul_assoc]
@[simp] theorem avg_div : (avg x fun a => f a / c) = avg x f / c := avg_mul_const ..
@[simp] theorem avg_sum (s : Finset ι) (f : α → ι → ℝ) :
    (avg x fun a => ∑ i ∈ s, f a i) = ∑ i ∈ s, avg x fun a => f a i := by
  simp only [avg_eq_sum, mul_sum]; /-> ⊢ ∑ x_1 ∈ x.support, ∑ i ∈ s, x x_1 * f x_1 i = ∑ i ∈ s, ∑ a ∈ x.support, x a * f a i -/ exact sum_comm

@[simp] theorem mass_zero : mass (0 : α →₀ ℝ) = 0 := zero_avg _
@[simp] theorem mass_add : mass (x + x') = mass x + mass x' := add_avg ..
@[simp] theorem mass_sub : mass (x - x') = mass x - mass x' := sub_avg ..
@[simp] theorem mass_smul : mass (c • x) = c * mass x := smul_avg ..
@[simp] theorem mass_sum (s : Finset ι) (x : ι → α →₀ ℝ) : mass (∑ i ∈ s, x i) = ∑ i ∈ s, mass (x i) := sum_avg ..
@[simp] theorem mass_single (a : α) : mass (.single a c) = c := (single_avg ..).trans (mul_one c)
@[simp] theorem mass_mapDomain (φ : α → β) : mass (x.mapDomain φ) = mass x := mapDomain_avg ..

theorem avg_comm (x' : β →₀ ℝ) (f : α → β → ℝ) :
    (avg x fun a => avg x' fun b => f a b) = avg x' fun b => avg x fun a => f a b := by simp [avg_eq_sum x']

/-- The mixture of the measures `φ a`. -/
def mix (φ : α → β →₀ ℝ) : β →₀ ℝ := ∑ a ∈ x.support, x a • φ a

@[simp] theorem mix_avg (φ : α → β →₀ ℝ) (f : β → ℝ) : avg (mix x φ) f = avg x fun a => avg (φ a) f := by
  simp [mix, avg_eq_sum x]

/-- The measure with weight `w i` at `v i`. -/
def atoms [Fintype ι] (w : ι → ℝ) (v : ι → α) : α →₀ ℝ := ∑ i, .single (v i) (w i)

@[simp] theorem atoms_avg [Fintype ι] (w : ι → ℝ) (v : ι → α) : avg (atoms w v) f = ∑ i, w i * f (v i) := by
  simp [atoms]

@[simp] theorem mass_atoms [Fintype ι] (w : ι → ℝ) (v : ι → α) : mass (atoms w v) = ∑ i, w i := by simp [atoms]

variable {x x' f g c}

theorem mix_nonneg {φ : α → β →₀ ℝ} (hx : 0 ≤ x) (h : ∀ a, 0 ≤ φ a) : 0 ≤ mix x φ :=
  sum_nonneg fun a _ => smul_nonneg (hx a) (h a)

theorem atoms_nonneg [Fintype ι] {w : ι → ℝ} (h : ∀ i, 0 ≤ w i) (v : ι → α) : 0 ≤ atoms w v :=
  sum_nonneg fun i _ => Finsupp.single_nonneg.2 (h i)

theorem avg_ext (h : ∀ f, avg x f = avg x' f) : x = x' := by
  classical
  ext a; /-> a : α  ⊢ x a = x' a -/ simpa [avg, Finsupp.linearCombination_single_index] using h (Pi.single a 1)

@[gcongr] theorem avg_mono (hx : 0 ≤ x) (h : ∀ a, f a ≤ g a) : avg x f ≤ avg x g :=
  sum_le_sum fun a _ => mul_le_mul_of_nonneg_left (h a) (hx a)

theorem avg_nonneg (hx : 0 ≤ x) (h : ∀ a, 0 ≤ f a) : 0 ≤ avg x f := by simpa using avg_mono hx h

theorem mass_nonneg (hx : 0 ≤ x) : 0 ≤ mass x := avg_nonneg hx fun _ => zero_le_one

theorem mass_pos (hx : 0 ≤ x) (h : x ≠ 0) : 0 < mass x :=
  sum_pos (fun a ha => mul_pos ((hx a).lt_of_ne' (by simpa using ha)) one_pos) (by simpa)

theorem avg_le (hx : 0 ≤ x) (h : ∀ a, f a ≤ c) : avg x f ≤ mass x * c := by simpa using avg_mono hx h

theorem le_avg (hx : 0 ≤ x) (h : ∀ a, c ≤ f a) : mass x * c ≤ avg x f := by simpa using avg_mono hx h

theorem abs_avg_le (hx : 0 ≤ x) (h : ∀ a, |f a| ≤ c) : |avg x f| ≤ mass x * c :=
  abs_le.2 ⟨by simpa using le_avg hx fun a => (abs_le.1 (h a)).1, avg_le hx fun a => (abs_le.1 (h a)).2⟩

end Avg

variable {k : ℕ} {y : ℕ → ℝ}

@[simp] theorem Tr.spin_ofSpin (s) : (Tr.ofSpin s).spin = s := rfl
@[simp] theorem Tr.ofSpin_spin (u : Tr 0) : Tr.ofSpin u.spin = u := rfl
@[simp] theorem Tr.law_mk (x : Meas k) (h0 h1) : (Tr.mk x h0 h1).law = x := rfl
@[simp] theorem Tr.law_nonneg (u : Tr (k + 1)) : 0 ≤ u.law := u.2.1
@[simp] theorem Tr.mass_law (u : Tr (k + 1)) : mass u.law = 1 := u.2.2
@[simp] theorem Tr.spin_flip (u : Tr 0) : u.flip.spin = !u.spin := rfl
@[simp] theorem Tr.law_flip (u : Tr (k + 1)) : u.flip.law = flipM u.law := rfl
theorem Tr.ext {u v : Tr (k + 1)} (h : u.law = v.law) : u = v := Subtype.ext h

theorem avg_spin (x : Meas 0) (f) :
    avg x f = x (.ofSpin true) * f (.ofSpin true) + x (.ofSpin false) * f (.ofSpin false) :=
  (avg_fintype (α := Bool) x f).trans (Fintype.sum_bool _)

def Tr.pure (u : Tr k) : Tr (k + 1) := .mk (.single u 1) (by simp) (by simp)

@[simp] theorem Tr.law_pure (u : Tr k) : u.pure.law = .single u 1 := rfl

/-- The type whose spin is certainly `s`. -/
def Tr.const (s : Bool) : ∀ k, Tr k
  | 0 => .ofSpin s
  | k + 1 => (Tr.const s k).pure

theorem exists_normalise {x : Meas k} (hx : 0 ≤ x) : ∃ u : Tr (k + 1), x = mass x • u.law := by
  by_cases h : x = 0
  --> h : x = 0
  · exact ⟨.const true _, by simp [h]⟩
  --> h : ¬x = 0
  have := mass_pos hx h
  --> this : 0 < mass x
  exact ⟨.mk ((mass x)⁻¹ • x) (smul_nonneg (by positivity) hx) (by simp [this.ne']),
    (smul_inv_smul₀ this.ne' x).symm⟩

@[simp] theorem flipM_avg (x : Meas k) (f) : avg (flipM x) f = avg x fun a => f a.flip := mapDomain_avg ..

@[simp] theorem mass_flipM (x : Meas k) : mass (flipM x) = mass x := mapDomain_avg ..

theorem oddM_avg (x : Meas k) (f) : avg (oddM x) f = (avg x f - avg x fun a => f a.flip) / 2 := by
  simp [oddM]; /-> ⊢ 2⁻¹ * (avg x f - avg x fun a => f a.flip) = (avg x f - avg x fun a => f a.flip) / 2 -/ ring

theorem flipM_nonneg {x : Meas k} (h : 0 ≤ x) : 0 ≤ flipM x := Finsupp.mapDomain_nonneg h

@[simp] theorem Tr.flip_flip (u : Tr k) : u.flip.flip = u := by
  induction k with
  --> u : Tr 0
  | zero => exact Bool.not_not u
  --> ih : ∀ (u : Tr k), u.flip.flip = u;  u : Tr (k + 1)
  | succ k ih => exact Tr.ext (avg_ext (by simp [ih]))

@[simp] theorem flipM_flipM (x : Meas k) : flipM (flipM x) = x := avg_ext (by simp)

theorem flipM_oddM (x : Meas k) : flipM (oddM x) = -oddM x := avg_ext fun f => by simp [oddM_avg]; /-> ⊢ ((avg x fun a => f a.flip) - avg x fun a => f a) / 2 = -((avg x f - avg x fun a => f a.flip) / 2) -/ ring


@[simp] theorem Tr.flip_const (s) : (Tr.const s k).flip = .const (!s) k := by
  induction k with
  --> ⊢ (const s 0).flip = const (!s) 0
  | zero => rfl
  --> ih : (const s k).flip = const (!s) k  ⊢ (const s (k + 1)).flip = const (!s) (k + 1)
  | succ k ih => exact Tr.ext (avg_ext (by simp [Tr.const, ih]))

theorem ke_succ (u v : Tr (k + 1)) : ke y u v = Be y u.law v.law ^ (y (k + 1) / y k) := rfl


theorem ke_comm (u v : Tr k) : ke y u v = ke y v u := by
  induction k with
  --> u v : Tr 0
  | zero => simp [ke, eq_comm]
  --> ih : ∀ (u v : Tr k), ke y u v = ke y v u;  u v : Tr (k + 1)
  | succ k ih => rw [ke, ke, avg_comm]; /-> ⊢ (avg v.law fun b => avg u.law fun a => ke y a b) ^ (y (k + 1) / y k) = (avg v.law fun a => avg u.law fun b => ke y a b) ^ (y (k + 1) / y k) -/ simp only [ih]

theorem ke_flip (u v : Tr k) : ke y u.flip v = ke y u v.flip := by
  induction k with
  --> u v : Tr 0
  | zero => exact if_congr (by simp) rfl rfl
  --> ih : ∀ (u v : Tr k), ke y u.flip v = ke y u v.flip;  u v : Tr (k + 1)
  | succ k ih => simp [ke, ih]



theorem kv_swap (s t u v : Tr k) : kv y s t u v = kv y t s u v := by
  induction k with
  --> s t u v : Tr 0
  | zero => simp only [kv, vcost, add_comm]
  --> ih : ∀ (s t u v : Tr k), kv y s t u v = kv y t s u v;  s t u v : Tr (k + 1)
  | succ k ih => rw [kv, kv, avg_comm]; /-> ⊢ (avg t.law fun b => avg s.law fun a => avg u.law fun c => avg v.law fun d => kv y a b c d) ^ (y (k + 1) / y k) = (avg t.law fun a => avg s.law fun b => avg u.law fun c => avg v.law fun d => kv y a b c d) ^ (y (k + 1) / y k) -/ simp only [ih]

theorem kv_rotate (s t u v : Tr k) : kv y s t u v = kv y t u v s := by
  induction k with
  --> s t u v : Tr 0
  | zero => simp only [kv, vcost]; /-> ⊢ rexp (-y 0) ^ min (s.spin.toNat + t.spin.toNat + u.spin.toNat + v.spin.toNat) (4 - (s.spin.toNat + t.spin.toNat + u.spin.toNat + v.spin.toNat)) = rexp (-y 0) ^ min (t.spin.toNat + u.spin.toNat + v.spin.toNat + s.spin.toNat) (4 - (t.spin.toNat + u.spin.toNat + v.spin.toNat + s.spin.toNat)) -/ ring_nf
  | succ k ih =>
    --> ih : ∀ (s t u v : Tr k), kv y s t u v = kv y t u v s;  s t u v : Tr (k + 1)
    simp only [kv, avg_comm s.law t.law, avg_comm s.law u.law, avg_comm s.law v.law]
    --> ⊢ (avg t.law fun b => avg u.law fun b_1 => avg v.law fun b_2 => avg s.law fun a => kv y a b b_1 b_2) ^ (y (k + 1) / y k) = (avg t.law fun a => avg u.law fun b => avg v.law fun c => avg s.law fun d => kv y a b c d) ^ (y (k + 1) / y k)
    congr! 9; /-> ⊢ kv y x✝ x✝³ x✝² x✝¹ = kv y x✝³ x✝² x✝¹ x✝ -/ apply ih

theorem kv_flip (s t u v : Tr k) : kv y s.flip t.flip u.flip v.flip = kv y s t u v := by
  induction k with
  --> s t u v : Tr 0
  | zero => simp [kv, show ∀ a b c d, vcost (!a) (!b) (!c) (!d) = vcost a b c d by decide]
  --> ih : ∀ (s t u v : Tr k), kv y s.flip t.flip u.flip v.flip = kv y s t u v;  s t u v : Tr (k + 1)
  | succ k ih => simp [kv, ih]




theorem Exponents.ratio_pos (h : Exponents y) (k) : 0 < y (k + 1) / y k := div_pos (h.pos _) (h.pos _)

theorem Exponents.ratio_le (h : Exponents y) (k) : y (k + 1) / y k ≤ 1 := (div_le_one (h.pos _)).2 (h.anti _)

theorem ke_le_one (h : Exponents y) (u v : Tr k) : ke y u v ≤ 1 := by
  induction k with
  --> u v : Tr 0
  | zero => rw [ke]; /-> ⊢ (if u.spin = v.spin then 1 else rexp (-y 0)) ≤ 1 -/ split_ifs <;> simp [(h.pos 0).le]
  | succ k ih =>
    --> ih : ∀ (u v : Tr k), ke y u v ≤ 1;  u v : Tr (k + 1)
    have h0 {k} (u v : Tr k) : 0 ≤ ke y u v := by
      induction k with
      --> ih : ∀ (u v : Tr k), ke y u v ≤ 1;  u✝ v✝ : Tr (k + 1);  u v : Tr 0
      | zero => rw [ke]; /-> ⊢ 0 ≤ if u.spin = v.spin then 1 else rexp (-y 0) -/ positivity
      --> ih : ∀ (u v : Tr k), 0 ≤ ke y u v;  u v : Tr (k + 1)
      | succ k ih => exact rpow_nonneg (avg_nonneg u.law_nonneg fun _ => avg_nonneg v.law_nonneg (ih _)) _
    exact rpow_le_one (avg_nonneg u.law_nonneg fun _ => avg_nonneg v.law_nonneg (h0 _))
      (by simpa using avg_le u.law_nonneg fun a => avg_le v.law_nonneg (ih a)) (h.ratio_pos k).le

theorem le_ke (h : Exponents y) (u v : Tr k) : exp (-y k) ≤ ke y u v := by
  induction k with
  --> u v : Tr 0  ⊢ rexp (-y 0) ≤ ke y u v
  | zero => rw [ke]; /-> ⊢ rexp (-y 0) ≤ if u.spin = v.spin then 1 else rexp (-y 0) -/ split_ifs <;> simp [(h.pos 0).le]
  | succ k ih =>
    --> ih : ∀ (u v : Tr k), rexp (-y k) ≤ ke y u v;  u v : Tr (k + 1)  ⊢ rexp (-y (k + 1)) ≤ ke y u v
    refine le_of_eq_of_le ?_ (rpow_le_rpow (by simp [exp_nonneg])
      (le_avg u.law_nonneg fun a => le_avg v.law_nonneg (ih a)) (h.ratio_pos k).le)
    --> ⊢ rexp (-y (k + 1)) = (mass u.law * (mass v.law * rexp (-y k))) ^ (y (k + 1) / y k)
    simp [← exp_mul, mul_div_cancel₀ _ (h.pos k).ne']

theorem ke_pos (h : Exponents y) (u v : Tr k) : 0 < ke y u v := (exp_pos _).trans_le (le_ke h u v)


theorem le_Be (h : Exponents y) {u v : Meas k} (hu : 0 ≤ u) (hv : 0 ≤ v) :
    mass u * (mass v * exp (-y k)) ≤ Be y u v := le_avg hu fun a => le_avg hv (le_ke h a)


theorem Be_law_pos (h : Exponents y) (u v : Tr (k + 1)) : 0 < Be y u.law v.law :=
  lt_of_lt_of_le (by simp [exp_pos]) (le_Be h u.law_nonneg v.law_nonneg)

end
end CS.Trial

end

section -- Low.Trial.Lorentz


/-! The edge kernel, with one argument flipped, has just one positive direction. -/

namespace CS.Trial
open Real Finset
noncomputable section

/-- The Sibuya law: `sib m n` is the coefficient of `t ^ (n + 1)` in `1 - (1 - t) ^ m`. -/
def sib (m : ℝ) : ℕ → ℝ
  | 0 => m
  | n + 1 => sib m n * (n + (1 - m)) / (n + 2)

variable {α β : Type*} {m : ℝ}

theorem sib_nonneg (h0 : 0 ≤ m) (h1 : m ≤ 1) (n) : 0 ≤ sib m n := by
  have := sub_nonneg.2 h1
  --> this : 0 ≤ 1 - m
  induction n <;> rw [sib] <;> positivity

theorem sum_sib_le (h0 : 0 < m) (h1 : m ≤ 1) (n) : ∑ i ∈ range n, sib m i ≤ 1 := by
  have h : m * (1 - ∑ i ∈ range n, sib m i) = (n + 1) * sib m n := by
    induction n with
    --> ⊢ m * (1 - ∑ i ∈ range 0, sib m i) = (↑0 + 1) * sib m 0
    | zero => simp [sib]
    --> ih : m * (1 - ∑ i ∈ range n, sib m i) = (↑n + 1) * sib m n
    --> ⊢ m * (1 - ∑ i ∈ range (n + 1), sib m i) = (↑(n + 1) + 1) * sib m (n + 1)
    | succ n ih => rw [sum_range_succ, sib, ← sub_sub, mul_sub, ih]; push_cast; /-> ⊢ (↑n + 1) * sib m n - m * sib m n = (↑n + 1 + 1) * (sib m n * (↑n + (1 - m)) / (↑n + 2)) -/ field
  exact sub_nonneg.1 (nonneg_of_mul_nonneg_right (h ▸ mul_nonneg (by positivity) (sib_nonneg h0.le h1 n)) h0)

theorem hasSum_sib (m : ℝ) {t : ℝ} (ht : |t| < 1) : HasSum (fun n => sib m n * t ^ (n + 1)) (1 - (1 - t) ^ m) := by
  obtain ⟨u, rfl⟩ : ∃ u, t = 1 - exp u := ⟨_, by rw [exp_log (sub_pos.2 (lt_of_abs_lt ht)), sub_sub_cancel]⟩
  --> ⊢ HasSum (fun n => sib m n * (1 - rexp u) ^ (n + 1)) (1 - (1 - (1 - rexp u)) ^ m)
  rw [sub_sub_cancel, ← exp_mul]
  --> ⊢ HasSum (fun n => sib m n * (1 - rexp u) ^ (n + 1)) (1 - rexp (u * m))
  exact hasSum_ode (g := fun u => 1 - exp (u * m)) (fun _ => rfl) (by simp)
    (fun u => (((hasDerivAt_id' u).mul_const m).exp.const_sub 1).congr_deriv (by rw [sib]; ring)) ht

def bil (A : α → α → ℝ) (x x' : α →₀ ℝ) : ℝ := avg x fun a => avg x' fun b => A a b

structure PSD (A : α → α → ℝ) : Prop where
  comm : ∀ a b, A a b = A b a
  nonneg : ∀ x, 0 ≤ bil A x x

variable {A B : α → α → ℝ}

theorem bil_comm (h : ∀ a b, A a b = A b a) (x x') : bil A x x' = bil A x' x := by
  rw [bil, bil, avg_comm]; /-> ⊢ (avg x' fun b => avg x fun a => A a b) = avg x' fun a => avg x fun b => A a b -/ simp only [h]

theorem bil_mix (A : α → α → ℝ) (φ : β → α →₀ ℝ) (x x') :
    bil A (mix x φ) (mix x' φ) = bil (fun a b => bil A (φ a) (φ b)) x x' := by
  simp only [bil, mix_avg, avg_comm (φ _) x']

theorem bil_expand (h : ∀ a b, A a b = A b a) (s t : ℝ) (x x' : α →₀ ℝ) :
    bil A (s • x + t • x') (s • x + t • x') = s ^ 2 * bil A x x + 2 * s * t * bil A x x' + t ^ 2 * bil A x' x' := by
  have := bil_comm h x x'
  --> this : bil A x x' = bil A x' x
  simp [bil] at this ⊢
  --> this : (avg x fun a => avg x' fun b => A a b) = avg x' fun a => avg x fun b => A a b
  --> ⊢ s * ((s * avg x fun a => avg x fun b => A a b) + t * avg x' fun a => avg x fun b => A a b) + t * ((s * avg x fun a => avg x' fun b => A a b) + t * avg x' fun a => avg x' fun b => A a b) = ((s ^ 2 * avg x fun a => avg x fun b => A a b) + 2 * s * t * avg x fun a => avg x' fun b => A a b) + t ^ 2 * avg x' fun a => avg x' fun b => A a b
  rw [this]; /-> ⊢ … + t * ((s * avg x' fun a => avg x fun b => A a b) + …) = (… + 2 * s * t * avg x' fun a => avg x fun b => A a b) + … -/ ring


theorem PSD.cauchy (h : PSD A) (x x') : bil A x x' ^ 2 ≤ bil A x x * bil A x' x' := by
  have := discrim_le_zero (a := bil A x x) (b := 2 * bil A x x') (c := bil A x' x') fun s => by
    --> s : ℝ  ⊢ 0 ≤ bil A x x * (s * s) + 2 * bil A x x' * s + bil A x' x'
    linarith [(h.2 _).trans_eq (bil_expand h.1 s 1 x x')]
  --> this : discrim (bil A x x) (2 * bil A x x') (bil A x' x') ≤ 0
  rw [discrim] at this; /-> this : (2 * bil A x x') ^ 2 - 4 * bil A x x * bil A x' x' ≤ 0 -/ linarith

theorem PSD.add (h : PSD A) (h' : PSD B) : PSD fun a b => A a b + B a b :=
  ⟨fun _ _ => by rw [h.1, h'.1], fun x => by simpa [bil] using add_nonneg (h.2 x) (h'.2 x)⟩

theorem psd_rank_one (f : α → ℝ) : PSD fun a b => f a * f b :=
  ⟨fun _ _ => mul_comm _ _, by simp [bil, mul_self_nonneg]⟩

/-- Schur's theorem, by Cholesky elimination. -/
theorem PSD.mul (h : PSD A) (h' : PSD B) : PSD fun a b => A a b * B a b := by
  refine ⟨fun _ _ => by rw [h.1, h'.1], fun x => ?_⟩
  --> x : α →₀ ℝ  ⊢ 0 ≤ bil (fun a b => A a b * B a b) x x
  obtain ⟨s, hs⟩ : ∃ s : Finset α, ∀ a ∈ x.support, a ∉ s → ∀ b, A a b = 0 := ⟨x.support, fun _ h k => (k h).elim⟩
  induction s using cons_induction generalizing A with
  --> hs : ∀ a ∈ x.support, a ∉ ∅ → ∀ (b : α), A a b = 0
  | empty => exact (sum_eq_zero fun a ha => by simp [hs a ha]).ge
  | cons c s _ ih =>
    --> c : α;  h✝ : c ∉ s
    --> ih : ∀ {A : α → α → ℝ}, PSD A → (∀ a ∈ x.support, a ∉ s → ∀ (b : α), A a b = 0) → 0 ≤ bil (fun a b => A a b * B a b) x x
    --> hs : ∀ a ∈ x.support, a ∉ cons c s h✝ → ∀ (b : α), A a b = 0
    have c0 : 0 ≤ A c c := by simpa [bil] using h.2 (.single c 1)
    have h1 := ih (A := fun a b => A a b - A a c * A b c / A c c) ⟨fun a b => by rw [h.1 a b, mul_comm], fun x => by
      --> ih : ∀ {A : α → α → ℝ}, PSD A → (∀ a ∈ x✝.support, a ∉ s → ∀ (b : α), A a b = 0) → 0 ≤ bil (fun a b => A a b * B a b) x✝ x✝
      --> hs : ∀ a ∈ x✝.support, a ∉ cons c s h✝ → ∀ (b : α), A a b = 0
      --> ⊢ 0 ≤ bil (fun a b => A a b - A a c * A b c / A c c) x x
      simpa [bil, sq] using div_le_of_le_mul₀ c0 (h.2 x) (a := bil A x (.single c 1) ^ (2 : ℕ))
        (by simpa [bil] using h.cauchy x (.single c 1))⟩
      fun a ha k b => by
        --> a : α;  ha : a ∈ x.support;  k : a ∉ s;  b : α  ⊢ A a b - A a c * A b c / A c c = 0
        obtain rfl | e := eq_or_ne a c
        --> hs : ∀ a_1 ∈ x.support, a_1 ∉ cons a s h✝ → ∀ (b : α), A a_1 b = 0;  c0 : 0 ≤ A a a
        --> ⊢ A a b - A a a * A b a / A a a = 0
        · rw [h.1 b, mul_div_cancel_left_of_imp fun e => by simpa [bil, e] using h.cauchy (.single a 1) (.single b 1), sub_self]
        --> e : a ≠ c
        · simp [hs a ha (by simp [e, k])]
    --> h1 : 0 ≤ bil (fun a b => (A a b - A a c * A b c / A c c) * B a b) x x
    have e (a b) : (A a b - A a c * A b c / A c c) * B a b = A a b * B a b - A a c * (A b c * B a b) / A c c := by ring
    exact (div_nonneg (h'.2 (mix x fun a => .single a (A a c))) c0).trans (by simpa [bil, e] using h1)

theorem PSD.pow (h : PSD A) : ∀ n : ℕ, PSD fun a b => A a b ^ n
  | 0 => by simpa using psd_rank_one (α := α) 1
  | n + 1 => (h.pow n).mul h

theorem PSD.comp (h : PSD A) (φ : β → α →₀ ℝ) : PSD fun a b => bil A (φ a) (φ b) :=
  ⟨fun _ _ => bil_comm h.1 _ _, fun x => (h.2 _).trans_eq (bil_mix A φ x x)⟩

theorem PSD.one_sub_rpow (h : PSD A) (hA : ∀ a, A a a < 1) (h0 : 0 ≤ m) (h1 : m ≤ 1) :
    PSD fun a b => 1 - (1 - A a b) ^ m := by
  have hb (a b : α) : |A a b| < 1 := by
    have h2 := h.cauchy (.single a 1) (.single b 1)
    --> h2 : (bil A (fun₀ | a => 1) fun₀ | b => 1) ^ 2 ≤ (bil A (fun₀ | a => 1) fun₀ | a => 1) * bil A (fun₀ | b => 1) fun₀ | b => 1
    have h3 := h.2 (.single a 1)
    --> h3 : 0 ≤ bil A (fun₀ | a => 1) fun₀ | a => 1
    simp only [bil, single_avg, one_mul] at h2 h3
    --> h2 : A a b ^ 2 ≤ A a a * A b b;  h3 : 0 ≤ A a a
    rw [← sq_lt_one_iff_abs_lt_one]; /-> ⊢ A a b ^ 2 < 1 -/ nlinarith [hA a, hA b]
  refine ⟨fun a b => by rw [h.1], fun x => ?_⟩
  --> x : α →₀ ℝ  ⊢ 0 ≤ bil (fun a b => 1 - (1 - A a b) ^ m) x x
  refine HasSum.nonneg (g := fun n => bil (fun a b => sib m n * A a b ^ (n + 1)) x x) (fun n => ?_)
    (hasSum_sum fun a _ => (hasSum_sum fun b _ => (hasSum_sib m (hb a b)).mul_left (x b)).mul_left (x a))
  --> n : ℕ  ⊢ 0 ≤ bil (fun a b => sib m n * A a b ^ (n + 1)) x x
  simpa [bil] using mul_nonneg (sib_nonneg h0 h1 n) ((h.pow (n + 1)).2 x)

structure Lorentzian (A : α → α → ℝ) : Prop where
  pos : ∀ a b, 0 < A a b
  ex : ∃ f : α → ℝ, (∀ a, 0 < f a) ∧ PSD fun a b => f a * f b - A a b

theorem Lorentzian.rpow (h : Lorentzian A) (h0 : 0 ≤ m) (h1 : m ≤ 1) : Lorentzian fun a b => A a b ^ m := by
  obtain ⟨hA, f, hf, h⟩ := h
  --> hA : ∀ (a b : α), 0 < A a b;  f : α → ℝ;  hf : ∀ (a : α), 0 < f a
  --> h : PSD fun a b => f a * f b - A a b
  refine ⟨fun a b => rpow_pos_of_pos (hA a b) m, (f · ^ m), fun a => rpow_pos_of_pos (hf a) m, ?_⟩
  --> ⊢ PSD fun a b => (fun x => f x ^ m) a * (fun x => f x ^ m) b - A a b ^ m
  convert (psd_rank_one (f · ^ m)).mul (((psd_rank_one fun a => (f a)⁻¹).mul h).one_sub_rpow
    (fun a => by have := hf a; field_simp; linarith [hA a a]) h0 h1) using 3 with a b
  --> a b : α  ⊢ … = f a ^ m * f b ^ m * (1 - (1 - (f a)⁻¹ * (f b)⁻¹ * (f a * f b - A a b)) ^ m)
  have := hf a; have := hf b; have := hA a b
  --> this✝¹ : 0 < f a;  this✝ : 0 < f b;  this : 0 < A a b
  rw [show 1 - (f a)⁻¹ * (f b)⁻¹ * (f a * f b - A a b) = A a b / f a / f b by field, div_rpow, div_rpow]
  --> ⊢ … = f a ^ m * f b ^ m * (1 - A a b ^ m / f a ^ m / f b ^ m)
  · field
  --> ⊢ 0 ≤ A a b
  all_goals positivity

/-- The reverse Cauchy-Schwarz inequality, for signed measures. -/
theorem Lorentzian.cauchy (h : Lorentzian A) (x : α →₀ ℝ) {ν : α →₀ ℝ} (hν : 0 < bil A ν ν) :
    bil A x x * bil A ν ν ≤ bil A x ν ^ 2 := by
  obtain ⟨-, f, -, h⟩ := h
  --> f : α → ℝ;  h : PSD fun a b => f a * f b - A a b
  have h1 (x : α →₀ ℝ) : bil A x x ≤ avg x f ^ 2 := by simpa [bil, sq] using h.2 x
  have h2 := h1 (avg ν f • x + (-avg x f) • ν)
  --> h2 : bil A (avg ν f • x + -avg x f • ν) (avg ν f • x + -avg x f • ν) ≤ avg (avg ν f • x + -avg x f • ν) f ^ 2
  rw [bil_expand fun a b => by linarith [h.1 a b], add_avg, smul_avg, smul_avg] at h2
  --> h2 : avg ν f ^ 2 * bil A x x + 2 * avg ν f * -avg x f * bil A x ν + (-avg x f) ^ 2 * bil A ν ν ≤ (avg ν f * avg x f + -avg x f * avg ν f) ^ 2
  refine le_of_mul_le_mul_left ?_ (hν.trans_le (h1 ν))
  --> ⊢ avg ν f ^ 2 * (bil A x x * bil A ν ν) ≤ avg ν f ^ 2 * bil A x ν ^ 2
  linear_combination bil A ν ν * h2 + sq_nonneg (avg ν f * bil A x ν - avg x f * bil A ν ν)

variable {k : ℕ} {y : ℕ → ℝ}

theorem Tr.avg_pos (u : Tr (k + 1)) {f : Tr k → ℝ} (h : ∀ a, 0 < f a) : 0 < avg u.law f :=
  sum_pos (fun a ha => mul_pos ((u.law_nonneg a).lt_of_ne' (by simpa using ha)) (h a))
    (Finsupp.support_nonempty_iff.2 fun h => by simpa [h] using u.mass_law)

theorem Lorentzian.law {A : Tr k → Tr k → ℝ} (h : Lorentzian A) :
    Lorentzian fun u v : Tr (k + 1) => bil A u.law v.law := by
  obtain ⟨hA, f, hf, h⟩ := h
  --> hA : ∀ (a b : Tr k), 0 < A a b;  f : Tr k → ℝ;  hf : ∀ (a : Tr k), 0 < f a
  --> h : PSD fun a b => f a * f b - A a b
  exact ⟨fun u v => u.avg_pos fun a => v.avg_pos (hA a), (avg ·.law f), fun u => u.avg_pos hf,
    by simpa [bil] using h.comp Tr.law⟩

theorem lorentzian_ke (h : Exponents y) : ∀ k, Lorentzian fun u v : Tr k => ke y u v.flip
  | 0 => by
    --> ⊢ Lorentzian fun u v => ke y u v.flip
    have h1 : exp (-y 0) ≤ 1 := by simp [(h.pos 0).le]
    refine ⟨fun _ _ => ke_pos h _ _, fun _ => 1, by simp, fun a b => by rw [ke_comm, ke_flip], fun x => ?_⟩
    --> x : Tr 0 →₀ ℝ  ⊢ 0 ≤ bil (fun a b => (fun x => 1) a * (fun x => 1) b - ke y a b.flip) x x
    simp only [bil, avg_spin]
    --> ⊢ 0 ≤ x (Tr.ofSpin true) * (x (Tr.ofSpin true) * (1 * 1 - ke y (Tr.ofSpin true) (Tr.ofSpin true).flip) + x (Tr.ofSpin false) * (1 * 1 - ke y (Tr.ofSpin true) (Tr.ofSpin false).flip)) + x (Tr.ofSpin false) * (x (Tr.ofSpin true) * (1 * 1 - ke y (Tr.ofSpin false) (Tr.ofSpin true).flip) + x (Tr.ofSpin false) * (1 * 1 - ke y (Tr.ofSpin false) (Tr.ofSpin false).flip))
    simp [ke]
    --> ⊢ 0 ≤ x (Tr.ofSpin true) * (x (Tr.ofSpin true) * (1 - rexp (-y 0))) + x (Tr.ofSpin false) * (x (Tr.ofSpin false) * (1 - rexp (-y 0)))
    nlinarith [sq_nonneg (x (.ofSpin true)), sq_nonneg (x (.ofSpin false))]
  | k + 1 => by simpa [ke, bil] using (lorentzian_ke h k).law.rpow (h.ratio_pos k).le (h.ratio_le k)






end
end CS.Trial

end

section -- Low.Trial.Cavity


/-! Three inputs of a vertex look like a single weighted type to the fourth. -/

set_option maxHeartbeats 200000

namespace CS.Trial
open Real
noncomputable section

variable {k : ℕ} {y : ℕ → ℝ}

open Classical in
def Tr.norm (x : Meas k) : Tr (k + 1) := if h : 0 ≤ x then (exists_normalise h).choose else .const true _

theorem Tr.smul_norm {x : Meas k} (h : 0 ≤ x) : mass x • (Tr.norm x).law = x := by
  rw [Tr.norm, dif_pos h]; /-> ⊢ mass x • ⋯.choose.law = x -/ exact (exists_normalise h).choose_spec.symm

def mix3 (s t u : Meas k) (f : Tr k → Tr k → Tr k → Tr k × ℝ) : Meas k :=
  mix s fun a => mix t fun b => mix u fun c => .single (f a b c).1 (f a b c).2

/-- The outgoing type and its weight. -/
def cav (y : ℕ → ℝ) : ∀ {k}, Tr k → Tr k → Tr k → Tr k × ℝ
  | 0, s, t, u => (if s.spin = t.spin then s else u, if s.spin = t.spin ∧ t.spin = u.spin then 1 else exp (-y 0))
  | k + 1, s, t, u =>
    (.norm (mix3 s.law t.law u.law (cav y)), mass (mix3 s.law t.law u.law (cav y)) ^ (y (k + 1) / y k))

def cavM (y : ℕ → ℝ) (s t u : Meas k) : Meas k := mix3 s t u (cav y)

theorem cavM_avg (s t u : Meas k) (f) : avg (cavM y s t u) f =
    avg s fun a => avg t fun b => avg u fun c => (cav y a b c).2 * f (cav y a b c).1 := by simp [cavM, mix3]

theorem cav_pos (s t u : Tr k) : 0 < (cav y s t u).2 := by
  induction k with
  --> s t u : Tr 0
  | zero => simp only [cav]; /-> ⊢ 0 < if s.spin = t.spin ∧ t.spin = u.spin then 1 else rexp (-y 0) -/ positivity
  | succ k ih =>
    --> ih : ∀ (s t u : Tr k), 0 < (cav y s t u).2;  s t u : Tr (k + 1)
    refine rpow_pos_of_pos (x := mass (cavM y s.law t.law u.law)) ?_ _
    --> ⊢ 0 < mass (cavM y s.law t.law u.law)
    rw [mass, cavM_avg]
    --> ⊢ 0 < avg s.law fun a => avg t.law fun b => avg u.law fun c => (cav y a b c).2 * 1
    exact s.avg_pos fun a => t.avg_pos fun b => u.avg_pos fun c => mul_pos (ih a b c) one_pos

theorem cavM_nonneg {s t u : Meas k} (hs : 0 ≤ s) (ht : 0 ≤ t) (hu : 0 ≤ u) : 0 ≤ cavM y s t u :=
  mix_nonneg hs fun a => mix_nonneg ht fun b => mix_nonneg hu fun c => Finsupp.single_nonneg.2 (cav_pos a b c).le

theorem kv_eq_cav (h : Exponents y) (s t u v : Tr k) : kv y s t u v = (cav y s t u).2 * ke y (cav y s t u).1 v := by
  induction k with
  | zero =>
    --> s t u v : Tr 0
    have e (p : Tr 0 → Prop) : (∀ u, p u) ↔ p (.ofSpin false) ∧ p (.ofSpin true) := Bool.forall_bool
    revert s t u v
    --> ⊢ ∀ (s t u v : Tr 0), kv y s t u v = (cav y s t u).2 * ke y (cav y s t u).1 v
    simp only [e]
    simp [kv, ke, cav, vcost, sq]
  | succ k ih =>
    --> ih : ∀ (s t u v : Tr k), kv y s t u v = (cav y s t u).2 * ke y (cav y s t u).1 v
    --> s t u v : Tr (k + 1)
    have h0 := cavM_nonneg (y := y) s.law_nonneg t.law_nonneg u.law_nonneg
    --> h0 : 0 ≤ cavM y s.law t.law u.law
    change _ = mass (cavM y s.law t.law u.law) ^ (_ : ℝ) * ke y (.norm (cavM y s.law t.law u.law)) v
    --> ⊢ kv y s t u v = mass (cavM y s.law t.law u.law) ^ (y (k + 1) / y k) * ke y (Tr.norm (cavM y s.law t.law u.law)) v
    rw [ke_succ, ← mul_rpow (mass_nonneg h0) (Be_law_pos h _ _).le, Be, ← smul_avg, Tr.smul_norm h0]
    --> ⊢ kv y s t u v = (avg (cavM y s.law t.law u.law) fun a => avg v.law fun b => ke y a b) ^ (y (k + 1) / y k)
    simp [kv, ih, cavM_avg]


theorem kv_pos (h : Exponents y) (s t u v : Tr k) : 0 < kv y s t u v :=
  kv_eq_cav h s t u v ▸ mul_pos (cav_pos ..) (ke_pos h _ _)

end
end CS.Trial

end

section -- Low.Core.Tower


/-! Finite filtered spaces that realise trial states, and the nested values on their products. -/

namespace CS.Core
open Finset Real Trial
open scoped BigOperators Classical
noncomputable section

variable {y f g e e' : ℕ → ℝ} {K k : ℕ} {V V' Γ Γ' α α' ι : Type} [Fintype V] [Fintype V']

/-- The weight of observer `k`. -/
def lam (y : ℕ → ℝ) : ℕ → ℝ
  | 0 => 1 / y 0
  | k + 1 => 1 / y (k + 1) - 1 / y k

def tot (y : ℕ → ℝ) (K : ℕ) (f : ℕ → ℝ) : ℝ := ∑ k ∈ range (K + 1), lam y k * f k

theorem lam_nonneg (hy : Exponents y) : ∀ k, 0 ≤ lam y k
  | 0 => one_div_nonneg.2 (hy.pos 0).le
  | k + 1 => sub_nonneg.2 (one_div_le_one_div_of_le (hy.pos _) (hy.anti k))

theorem le_first (hy : Exponents y) (k : ℕ) : y k ≤ y 0 := antitone_nat_of_succ_le hy.anti k.zero_le

theorem tot_mono (hy : Exponents y) (h : ∀ k ≤ K, f k ≤ g k) : tot y K f ≤ tot y K g :=
  sum_le_sum fun k hk => mul_le_mul_of_nonneg_left (h k (mem_range_succ_iff.1 hk)) (lam_nonneg hy k)

@[simp] theorem tot_add : (tot y K fun k => f k + g k) = tot y K f + tot y K g := by
  simp [tot, mul_add, sum_add_distrib]

@[simp] theorem tot_sub : (tot y K fun k => f k - g k) = tot y K f - tot y K g := by simp [tot, mul_sub]

@[simp] theorem tot_const (c : ℝ) : (tot y K fun _ => c) = c / y K := by
  induction K with
  --> ⊢ (tot y 0 fun x => c) = c / y 0
  | zero => simp [tot, lam]; /-> ⊢ (y 0)⁻¹ * c = c / y 0 -/ ring
  --> ih : (tot y K fun x => c) = c / y K  ⊢ (tot y (K + 1) fun x => c) = c / y (K + 1)
  | succ K ih => rw [tot, sum_range_succ, ← tot, ih, lam]; /-> ⊢ c / y K + (1 / y (K + 1) - 1 / y K) * c = c / y (K + 1) -/ ring


@[simp] theorem tot_sum (s : Finset ι) (f : ℕ → ι → ℝ) :
    (tot y K fun k => ∑ i ∈ s, f k i) = ∑ i ∈ s, tot y K (f · i) := by
  simp only [tot, mul_sum]; /-> ⊢ ∑ x ∈ range (K + 1), ∑ i ∈ s, lam y x * f x i = ∑ i ∈ s, ∑ x ∈ range (K + 1), lam y x * f x i -/ exact sum_comm

/-- The log density of observer `k` is `tilt`. -/
def acc (y : ℕ → ℝ) (K k : ℕ) (e : ℕ → ℝ) : ℝ := ∑ l ∈ Ico k K, (y l - y (l + 1)) * e (l + 1)

def tilt (y : ℕ → ℝ) (K k : ℕ) (e : ℕ → ℝ) : ℝ := acc y K k e + -(y k * e k)

@[simp] theorem tilt_top : tilt y K K e = -(y K * e K) := by simp [tilt, acc]

theorem acc_succ (h : k < K) : acc y K k e = (y k - y (k + 1)) * e (k + 1) + acc y K (k + 1) e :=
  sum_eq_sum_Ico_succ_bot h _

theorem tilt_succ (h : k < K) : tilt y K (k + 1) e = acc y K k e + -(y k * e (k + 1)) := by
  rw [tilt, acc_succ h]; /-> ⊢ acc y K (k + 1) e + -(y (k + 1) * e (k + 1)) = (y k - y (k + 1)) * e (k + 1) + acc y K (k + 1) e + -(y k * e (k + 1)) -/ ring

theorem tot_tilt (hy : Exponents y) : (tot y K fun k => tilt y K k e) = -e 0 := by
  induction K with
  --> ⊢ (tot y 0 fun k => tilt y 0 k e) = -e 0
  | zero => simp [tot, lam, (hy.pos 0).ne']
  | succ K ih =>
    --> ih : (tot y K fun k => tilt y K k e) = -e 0  ⊢ (tot y (K + 1) fun k => tilt y (K + 1) k e) = -e 0
    trans (tot y K fun k => tilt y K k e + (y K - y (K + 1)) * e (K + 1)) + lam y (K + 1) * -(y (K + 1) * e (K + 1))
    --> ⊢ … = (tot y K fun k => tilt y K k e + (y K - y (K + 1)) * e (K + 1)) + lam y (K + 1) * -(y (K + 1) * e (K + 1))
    · rw [tot, sum_range_succ, tilt_top, tot]
      --> ⊢ ∑ x ∈ range (K + 1), lam y x * tilt y (K + 1) x e + … = ∑ k ∈ range (K + 1), lam y k * (tilt y K k e + (y K - y (K + 1)) * e (K + 1)) + lam y (K + 1) * -(y (K + 1) * e (K + 1))
      congr! 3 with k hk
      --> k : ℕ;  hk : k ∈ range (K + 1)  ⊢ tilt y (K + 1) k e = tilt y K k e + (y K - y (K + 1)) * e (K + 1)
      rw [tilt, acc, sum_Ico_succ_top (mem_range_succ_iff.1 hk), add_right_comm]; /-> ⊢ ∑ k ∈ Ico k K, (y k - y (k + 1)) * e (k + 1) + -(y k * e k) + (y K - y (K + 1)) * e (K + 1) = … -/ rfl
    --> ⊢ (tot y K fun k => tilt y K k e + (y K - y (K + 1)) * e (K + 1)) + lam y (K + 1) * -(y (K + 1) * e (K + 1)) = -e 0
    have := hy.pos K
    --> this : 0 < y K
    have := hy.pos (K + 1)
    --> this : 0 < y (K + 1)
    rw [tot_add, ih, tot_const, lam]
    --> ⊢ -e 0 + (y K - y (K + 1)) * e (K + 1) / y K + (1 / y (K + 1) - 1 / y K) * -(y (K + 1) * e (K + 1)) = -e 0
    field_simp; /-> ⊢ -(e 0 * y K) + (y K - y (K + 1)) * e (K + 1) + -((y K - y (K + 1)) * e (K + 1)) = -(e 0 * y K) -/ ring

theorem acc_congr (h : ∀ l, k ≤ l → l < K → e (l + 1) = e' (l + 1)) : acc y K k e = acc y K k e' :=
  sum_congr rfl fun l hl => by rw [h l (mem_Ico.1 hl).1 (mem_Ico.1 hl).2]

theorem tilt_congr (h : ∀ l, k ≤ l → e l = e' l) : tilt y K k e = tilt y K k e' := by
  rw [tilt, acc_congr fun l _ _ => h _ (by omega), h k le_rfl, tilt]

theorem acc_le (hy : Exponents y) (h : ∀ l, e l ∈ Set.Icc 0 1) : acc y K k e ≤ y 0 := by
  have h0 (l) := sub_nonneg.2 (hy.anti l)
  --> h0 : ∀ (l : ℕ), 0 ≤ y l - y (l + 1)
  calc _ ≤ _ := sum_le_sum fun l _ => mul_le_of_le_one_right (h0 l) (h _).2
    _ ≤ _ := sum_le_sum_of_subset_of_nonneg (t := range K) (fun _ => by simp) fun l _ _ => h0 l
    _ ≤ _ := by rw [sum_range_sub']; /-> ⊢ y 0 - y K ≤ y 0 -/ linarith [hy.pos K]

theorem tilt_le (hy : Exponents y) (h : ∀ l, e l ∈ Set.Icc 0 1) : tilt y K k e ≤ y 0 :=
  (sub_le_self _ (mul_nonneg (hy.pos k).le (h k).1)).trans (acc_le hy h)

/-! ### Filtered spaces -/

/-- `p` is the conditional law of `a` given `c`. -/
structure Cond (Q : V → ℝ) (c : V → Γ) (a : V → α) (p : V → (α → ℝ) → ℝ) : Prop where
  meas : p.FactorsThrough c
  tower : ∀ φ : V → α → ℝ, φ.FactorsThrough c → ∑ v, Q v * φ v (a v) = ∑ v, Q v * p v (φ v)

theorem Cond.prod {Q c a p Q' c' a' p'} (h : @Cond V Γ α _ Q c a p) (h' : @Cond V' Γ' α' _ Q' c' a' p') :
    Cond (fun v : V × V' => Q v.1 * Q' v.2) (Prod.map c c') (Prod.map a a')
      fun v f => p v.1 fun s => p' v.2 fun t => f (s, t) where
  meas v w e := by simp only [h.meas (Prod.mk.inj e).1, h'.meas (Prod.mk.inj e).2]
  tower φ hφ := by
    --> ⊢ ∑ v, Q v.1 * Q' v.2 * φ v (Prod.map a a' v) = ∑ v, Q v.1 * Q' v.2 * p v.1 fun s => p' v.2 fun t => φ v (s, t)
    trans ∑ v : V × V', Q v.1 * Q' v.2 * p' v.2 fun t => φ v (a v.1, t)
    --> ⊢ ∑ v, Q v.1 * Q' v.2 * φ v (Prod.map a a' v) = ∑ v, Q v.1 * Q' v.2 * p' v.2 fun t => φ v (a v.1, t)
    · simp only [Fintype.sum_prod_type, mul_assoc, ← mul_sum]
      --> ⊢ ∑ x, Q x * ∑ i, Q' i * φ (x, i) (Prod.map a a' (x, i)) = ∑ x, Q x * ∑ i, Q' i * p' i fun t => φ (x, i) (a x, t)
      congr! 2 with v
      --> v : V;  a✝ : v ∈ univ
      --> ⊢ ∑ i, Q' i * φ (v, i) (Prod.map a a' (v, i)) = ∑ i, Q' i * p' i fun t => φ (v, i) (a v, t)
      exact h'.tower (fun w t => φ (v, w) (a v, t)) fun w w' e => by simp only [@hφ (v, w) (v, w') (by simpa)]
    --> ⊢ (∑ v, Q v.1 * Q' v.2 * p' v.2 fun t => φ v (a v.1, t)) = …
    · simp only [Fintype.sum_prod_type_right, mul_comm (Q _) (Q' _), mul_assoc, ← mul_sum]
      --> ⊢ (∑ x, Q' x * ∑ i, Q i * p' x fun t => φ (i, x) (a i, t)) = ∑ x, Q' x * ∑ i, Q i * p i fun s => p' x fun t => φ (i, x) (s, t)
      congr! 2 with w
      --> w : V';  a✝ : w ∈ univ
      --> ⊢ (∑ i, Q i * p' w fun t => φ (i, w) (a i, t)) = ∑ i, Q i * p i fun s => p' w fun t => φ (i, w) (s, t)
      exact h.tower (fun v s => p' w fun t => φ (v, w) (s, t)) fun v v' e => by
        --> v v' : V;  e : c v = c v'
        --> ⊢ (fun v s => p' w fun t => φ (v, w) (s, t)) v = (fun v s => p' w fun t => φ (v, w) (s, t)) v'
        simp only [@hφ (v, w) (v', w) (by simpa)]

def Coarser (c : ℕ → V → Γ) : Prop := ∀ ⦃k l⦄, k ≤ l → (c l).FactorsThrough (c k)

omit [Fintype V] [Fintype V'] in
theorem Coarser.prod {c : ℕ → V → Γ} {c' : ℕ → V' → Γ'} (h : Coarser c) (h' : Coarser c') :
    Coarser fun k => Prod.map (c k) (c' k) :=
  fun _ _ hk _ _ e => Prod.ext (h hk (Prod.mk.inj e).1) (h' hk (Prod.mk.inj e).2)

structure Filt (K : ℕ) (Q : V → ℝ) (c : ℕ → V → Γ) (X : ∀ k, V → Tr k) : Prop where
  mono : Coarser c
  tower : ∀ k < K, Cond Q (c (k + 1)) (X k) fun v => avg (X (k + 1) v).law

variable {Q : V → ℝ} {c : ℕ → V → Γ} {X : ∀ k, V → Tr k}

theorem Filt.meas (h : Filt K Q c X) (hk : k < K) : (X (k + 1)).FactorsThrough (c (k + 1)) :=
  fun _ _ e => Tr.ext (avg_ext (congrFun ((h.tower k hk).meas e)))

theorem Filt.mix [Nonempty V'] {Q : V' → V → ℝ} (h : ∀ t, Filt K (Q t) c X) (w : V' → ℝ) :
    Filt K (fun z : V' × V => w z.1 * Q z.1 z.2) (fun k z => (z.1, c k z.2)) fun k z => X k z.2 := by
  obtain ⟨t⟩ := ‹Nonempty V'›
  --> t : V'
  refine ⟨Coarser.prod (c := fun _ => id) (fun _ _ _ _ _ => id) (h t).mono, fun k hk =>
    ⟨fun _ _ e => ((h t).tower k hk).meas (Prod.mk.inj e).2, fun φ hφ => ?_⟩⟩
  --> k : ℕ;  hk : k < K;  φ : V' × V → Tr k → ℝ
  --> hφ : Function.FactorsThrough φ fun z => (z.1, c (k + 1) z.2)
  --> ⊢ ∑ v, w v.1 * Q v.1 v.2 * φ v (X k v.2) = ∑ v, w v.1 * Q v.1 v.2 * avg (X (k + 1) v.2).law (φ v)
  simp only [Fintype.sum_prod_type, mul_assoc, ← mul_sum]
  --> ⊢ ∑ x, w x * ∑ i, Q x i * φ (x, i) (X k i) = ∑ x, w x * ∑ i, Q x i * avg (X (k + 1) i).law (φ (x, i))
  congr! 2 with t
  --> a✝ : t ∈ univ  ⊢ ∑ i, Q t i * φ (t, i) (X k i) = ∑ i, Q t i * avg (X (k + 1) i).law (φ (t, i))
  exact ((h t).tower k hk).tower (fun v => φ (t, v)) fun _ _ e => hφ (by simpa)


theorem exists_cond (hQ : ∀ v, 0 ≤ Q v) (c : V → Γ) (a : V → Tr k) :
    ∃ u : V → Tr (k + 1), Cond Q c a fun v => avg (u v).law := by
  choose u hu using fun γ => exists_normalise (atoms_nonneg (w := fun v => if c v = γ then Q v else 0)
    (fun v => ite_nonneg (hQ v) le_rfl) a)
  --> u : Γ → Tr (k + 1)
  --> hu : ∀ (γ : Γ), atoms (fun v => if c v = γ then Q v else 0) a = mass (atoms (fun v => if c v = γ then Q v else 0) a) • (u γ).law
  refine ⟨u ∘ c, fun _ _ e => by simp [e], fun φ hφ => ?_⟩
  --> φ : V → Tr k → ℝ;  hφ : Function.FactorsThrough φ c
  --> ⊢ ∑ v, Q v * φ v (a v) = ∑ v, Q v * avg ((u ∘ c) v).law (φ v)
  rw [← sum_fiberwise_of_maps_to fun v => mem_image_of_mem c, eq_comm,
    ← sum_fiberwise_of_maps_to fun v => mem_image_of_mem c]
  --> ⊢ ∑ j ∈ image c univ, ∑ i with c i = j, Q i * avg ((u ∘ c) i).law (φ i) = ∑ j ∈ image c univ, ∑ i with c i = j, Q i * φ i (a i)
  refine sum_congr rfl (forall_mem_image.2 fun w _ => ?_)
  --> w : V;  x✝ : w ∈ univ
  --> ⊢ ∑ i with c i = c w, Q i * avg ((u ∘ c) i).law (φ i) = ∑ i with c i = c w, Q i * φ i (a i)
  have := congrArg (avg · (φ w)) (hu (c w)).symm
  --> this : avg (mass (atoms (fun v => if c v = c w then Q v else 0) a) • (u (c w)).law) (φ w) = avg (atoms (fun v => if c v = c w then Q v else 0) a) (φ w)
  simp only [smul_avg, atoms_avg, mass_atoms, sum_mul, ite_mul, zero_mul] at this
  --> this : (∑ x, if c x = c w then Q x * avg (u (c w)).law (φ w) else 0) = ∑ x, if c x = c w then Q x * φ w (a x) else 0
  simp only [← sum_filter] at this
  --> this : ∑ a with c a = c w, Q a * avg (u (c w)).law (φ w) = ∑ a_1 with c a_1 = c w, Q a_1 * φ w (a a_1)
  convert this using 2 with v hv v hv <;> simp [hφ (mem_filter.1 hv).2, (mem_filter.1 hv).2]

theorem exists_filt (hQ : ∀ v, 0 ≤ Q v) (hc : Coarser c) (τ : V → Bool) :
    ∃ X : ∀ k, V → Tr k, (∀ v, (X 0 v).spin = τ v) ∧ ∀ K, Filt K Q c X := by
  choose u hu using fun k => exists_cond (k := k) hQ (c (k + 1))
  --> u : (k : ℕ) → (V → Tr k) → V → Tr (k + 1)
  --> hu : ∀ (k : ℕ) (a : V → Tr k), Cond Q (c (k + 1)) a fun v => avg (u k a v).law
  exact ⟨Nat.rec τ u, fun _ => rfl, fun K => ⟨hc, fun k _ => hu k _⟩⟩

/-- A field value is a path `a : A`, of weight `Q j a` under the response `j`. Observer `k` sees `anc k a`. -/
structure Fields (x : ι → Meas K) where
  A : Type
  [fin : Fintype A]
  [inh : Inhabited A]
  Q : ι → A → ℝ
  anc : ℕ → A → A
  X : ∀ k, A → Tr k
  nonneg : ∀ j a, 0 ≤ Q j a
  anc_anc : ∀ {k l}, k ≤ l → ∀ a, anc l (anc k a) = anc l a
  filt : ∀ j, Filt K (Q j) anc X
  top : ∀ j f, avg (x j) f = ∑ a, Q j a * f (X K a)
  X_anc : ∀ k a, X k (anc k a) = X k a
  X_high : ∀ k, K < k → X k = fun _ => .const true k

attribute [instance] Fields.fin Fields.inh

theorem Fields.meas {x : ι → Meas K} (F : Fields x) {l a a'} (hl : k ≤ l) (h : F.anc k a = F.anc k a') :
    F.X l a = F.X l a' := by rw [← F.X_anc, ← F.anc_anc hl, h, F.anc_anc hl, F.X_anc]

theorem exists_fields (x : ι → Meas K) [Finite ι] (hx : ∀ j, 0 ≤ x j) : Nonempty (Fields x) := by
  induction K generalizing ι with
  | zero =>
    --> x : ι → Meas 0
    exact ⟨⟨Bool, fun j a => x j a, fun _ => id, fun k s => .const (if k = 0 then s else true) k, hx, fun _ _ => rfl,
      fun _ => ⟨fun _ _ _ _ _ => id, by simp⟩, fun j f => avg_fintype (α := Bool) (x j) f, fun _ _ => rfl,
      fun k hk => by simp [hk.ne']⟩⟩
  | succ K ih =>
    --> ih : ∀ {ι : Type} (x : ι → Meas K) [Finite ι], (∀ (j : ι), 0 ≤ x j) → Nonempty (Fields x)
    --> x : ι → Meas (K + 1)
    obtain ⟨T, hT⟩ := Finite.exists_le (Option.elim' {.const true _} fun j => (x j).support)
    --> T : Finset (Tr (K + 1))
    --> hT : ∀ (i : Option ι), Option.elim' {Tr.const true (K + 1)} (fun j => (x j).support) i ⊆ T
    have : Inhabited T := ⟨_, hT none (mem_singleton_self _)⟩
    obtain ⟨F⟩ := ih (fun t : T => t.1.law) fun _ => Tr.law_nonneg _
    --> F : Fields fun t => (↑t).law
    have h1 (t) : ∑ a, F.Q t a = 1 := by simpa using (F.top t fun _ => 1).symm
    let anc (k) (z : T × F.A) := (z.1, if k ≤ K then F.anc k z.2 else default)
    have h2 {k l} (h : k ≤ l) (z) : anc l (anc k z) = anc l z := by
      by_cases hl : l ≤ K
      --> hl : l ≤ K
      exacts [by simp [anc, h.trans hl, F.anc_anc h], by simp [anc, hl]]
    refine ⟨⟨T × F.A, fun j z => x j z.1 * F.Q z.1 z.2, anc,
      Function.update (fun k z => F.X k z.2) (K + 1) fun z => z.1, fun j z => mul_nonneg (hx j _) (F.nonneg ..),
      h2, fun j => ⟨fun k l h z z' e => by rw [← h2 h, e, h2 h], fun k hk => ?_⟩, fun j f => ?_,
      fun k a => ?_, fun k hk => by simp [hk.ne', F.X_high k (by omega)]⟩⟩
    --> j : ι;  k : ℕ;  hk : k < K + 1
    --> ⊢ Cond (fun z => (x j) ↑z.1 * F.Q z.1 z.2) (anc (k + 1)) (Function.update (fun k z => F.X k z.2) (K + 1) (fun z => ↑z.1) k) fun v => avg (Function.update (fun k z => F.X k z.2) (K + 1) (fun z => ↑z.1) (k + 1) v).law
    · rcases Nat.lt_succ_iff_lt_or_eq.1 hk with h | rfl
      --> h : k < K
      · simpa [anc, h, hk.ne, h.ne] using (Filt.mix F.filt fun t => x j t).tower k h
      --> ih : ∀ {ι : Type} (x : ι → Meas k) [Finite ι], (∀ (j : ι), 0 ≤ x j) → Nonempty (Fields x)
      --> x : ι → Meas (k + 1);  T : Finset (Tr (k + 1))
      --> hT : ∀ (i : Option ι), Option.elim' {Tr.const true (k + 1)} (fun j => (x j).support) i ⊆ T
      --> h2 : ∀ {k_1 l : ℕ}, k_1 ≤ l → ∀ (z : ↥T × F.A), anc l (anc k_1 z) = anc l z;  hk : k < k + 1
      --> ⊢ Cond (fun z => (x j) ↑z.1 * F.Q z.1 z.2) (anc (k + 1)) (Function.update (fun k_1 z => F.X k_1 z.2) (k + 1) (fun z => ↑z.1) k) fun v => avg (Function.update (fun k_1 z => F.X k_1 z.2) (k + 1) (fun z => ↑z.1) (k + 1) v).law
      refine ⟨fun z z' e => by simp [(Prod.mk.inj e).1], fun φ hφ => ?_⟩
      --> φ : ↥T × F.A → Tr k → ℝ;  hφ : Function.FactorsThrough φ (anc (k + 1))
      --> ⊢ ∑ v, (x j) ↑v.1 * F.Q v.1 v.2 * φ v (Function.update (fun k_1 z => F.X k_1 z.2) (k + 1) (fun z => ↑z.1) k v) = ∑ v, (x j) ↑v.1 * F.Q v.1 v.2 * avg … (φ v)
      obtain ⟨ψ, rfl⟩ : ∃ ψ : T → _, φ = fun z => ψ z.1 :=
        ⟨fun t => φ (t, default), funext fun z => hφ (by simp [anc])⟩
      --> ψ : ↥T → Tr k → ℝ;  hφ : Function.FactorsThrough (fun z => ψ z.1) (anc (k + 1))
      --> ⊢ ∑ v, (x j) ↑v.1 * F.Q v.1 v.2 * (fun z => ψ z.1) v … = ∑ v, (x j) ↑v.1 * F.Q v.1 v.2 * avg … ((fun z => ψ z.1) v)
      simp [Fintype.sum_prod_type, mul_assoc, ← mul_sum, ← sum_mul, h1, ← F.top]
    --> j : ι;  f : Tr (K + 1) → ℝ
    --> ⊢ avg (x j) f = ∑ a, (x j) ↑a.1 * F.Q a.1 a.2 * f (Function.update (fun k z => F.X k z.2) (K + 1) (fun z => ↑z.1) (K + 1) a)
    · simp [Fintype.sum_prod_type, mul_assoc, ← mul_sum, ← sum_mul, h1,
        avg_eq_sum_of_subset _ f (hT (some j)), ← sum_attach T]
    --> k : ℕ;  a : ↥T × F.A
    --> ⊢ Function.update (fun k z => F.X k z.2) (K + 1) (fun z => ↑z.1) k (anc k a) = Function.update (fun k z => F.X k z.2) (K + 1) (fun z => ↑z.1) k a
    · rcases lt_trichotomy k (K + 1) with h | rfl | h
      --> h : k < K + 1
      exacts [by simp [anc, h.ne, Nat.le_of_lt_succ h, F.X_anc], by simp [anc], by simp [h.ne', F.X_high k (by omega)]]

/-! ### Nested values -/

structure Nested (y : ℕ → ℝ) (K : ℕ) (Q : V → ℝ) (c : ℕ → V → Γ) (e : ℕ → V → ℝ) : Prop where
  mono : Coarser c
  meas : ∀ k < K, (e (k + 1)).FactorsThrough (c (k + 1))
  tower : ∀ k < K, ∀ φ : V → ℝ, φ.FactorsThrough (c (k + 1)) →
    ∑ v, Q v * (φ v * exp (-(y k * e k v))) = ∑ v, Q v * (φ v * exp (-(y k * e (k + 1) v)))

def ev (y : ℕ → ℝ) (u v : Tr k) : ℝ := -log (ke y u v) / y k

def vv (y : ℕ → ℝ) (s t u v : Tr k) : ℝ := -log (kv y s t u v) / y k

theorem exp_val (hy : Exponents y) {z : ℝ} (h : 0 < z) : exp (-(y k * (-log z / y k))) = z := by
  simp [mul_div_cancel₀ _ (hy.pos k).ne', exp_log h]

theorem exp_val_succ (hy : Exponents y) {z : ℝ} (h : 0 < z) :
    exp (-(y k * (-log (z ^ (y (k + 1) / y k)) / y (k + 1)))) = z := by
  convert exp_val (k := k) hy h using 4
  --> ⊢ -log (z ^ (y (k + 1) / y k)) / y (k + 1) = -log z / y k
  have := hy.pos (k + 1)
  --> this : 0 < y (k + 1)
  rw [log_rpow h]; /-> ⊢ -(y (k + 1) / y k * log z) / y (k + 1) = -log z / y k -/ field_simp

theorem exp_ev (hy : Exponents y) (u v : Tr k) : exp (-(y k * ev y u v)) = ke y u v := exp_val hy (ke_pos hy u v)

theorem exp_ev_succ (hy : Exponents y) (u v : Tr (k + 1)) : exp (-(y k * ev y u v)) = Be y u.law v.law :=
  exp_val_succ hy (Be_law_pos hy u v)

theorem exp_vv (hy : Exponents y) (s t u v : Tr k) : exp (-(y k * vv y s t u v)) = kv y s t u v :=
  exp_val hy (kv_pos hy ..)

theorem exp_vv_succ (hy : Exponents y) (s t u v : Tr (k + 1)) :
    exp (-(y k * vv y s t u v)) = Bv y s.law t.law u.law v.law := by
  refine exp_val_succ hy (lt_of_le_of_ne ?_ fun h => (kv_pos hy s t u v).ne' ?_)
  --> ⊢ 0 ≤ avg s.law fun a => avg t.law fun b => avg u.law fun c => avg v.law fun d => kv y a b c d
  · iterate 4 refine avg_nonneg (Tr.law_nonneg _) fun _ => ?_
    --> x✝³ x✝² x✝¹ x✝ : Tr k  ⊢ 0 ≤ kv y x✝³ x✝² x✝¹ x✝
    exact (kv_pos hy ..).le
  --> h : 0 = avg s.law fun a => avg t.law fun b => avg u.law fun c => avg v.law fun d => kv y a b c d
  --> ⊢ kv y s t u v = 0
  · rw [kv, ← h, zero_rpow (hy.ratio_pos k).ne']

theorem ev_mem (hy : Exponents y) (u v : Tr k) : ev y u v ∈ Set.Icc 0 1 := by
  simpa [← exp_ev hy, hy.pos k] using And.intro (ke_le_one hy u v) (le_ke hy u v)

def differ (s t : Bool) : ℝ := if s = t then 0 else 1

theorem ev_zero (hy : Exponents y) (u v : Tr 0) : ev y u v = differ u.spin v.spin := by
  rw [ev, ke, differ]; /-> ⊢ -log (if u.spin = v.spin then 1 else rexp (-y 0)) / y 0 = if u.spin = v.spin then 0 else 1 -/ split_ifs <;> simp [(hy.pos 0).ne']

theorem vv_zero (hy : Exponents y) (s t u v : Tr 0) : vv y s t u v = vcost s.spin t.spin u.spin v.spin := by
  simp [vv, kv, (hy.pos 0).ne']

theorem Filt.edge {Q' c' X'} (hy : Exponents y) (h : Filt K Q c X) (h' : @Filt V' Γ' _ K Q' c' X') :
    Nested y K (fun v : V × V' => Q v.1 * Q' v.2) (fun k => Prod.map (c k) (c' k))
      fun k v => ev y (X k v.1) (X' k v.2) where
  mono := h.mono.prod h'.mono
  meas k hk v w e := by simp only [h.meas hk (Prod.mk.inj e).1, h'.meas hk (Prod.mk.inj e).2]
  tower k hk φ hφ := by
    --> ⊢ ∑ v, Q v.1 * Q' v.2 * (φ v * rexp (-(y k * ev y (X k v.1) (X' k v.2)))) = ∑ v, Q v.1 * Q' v.2 * (φ v * rexp (-(y k * ev y (X (k + 1) v.1) (X' (k + 1) v.2))))
    simpa [exp_ev hy, exp_ev_succ hy, Be] using ((h.tower k hk).prod (h'.tower k hk)).tower
      (fun v s => φ v * ke y s.1 s.2) fun v w e => by simp only [hφ e]

theorem Filt.vertex (hy : Exponents y) (h : Filt K Q c X) :
    Nested y K (fun v : V × V × V × V => Q v.1 * (Q v.2.1 * (Q v.2.2.1 * Q v.2.2.2)))
      (fun k => Prod.map (c k) (Prod.map (c k) (Prod.map (c k) (c k))))
      fun k v => vv y (X k v.1) (X k v.2.1) (X k v.2.2.1) (X k v.2.2.2) where
  mono := h.mono.prod (h.mono.prod (h.mono.prod h.mono))
  meas k hk v w e := by
    --> ⊢ (fun v => vv y (X (k + 1) v.1) (X (k + 1) v.2.1) (X (k + 1) v.2.2.1) (X (k + 1) v.2.2.2)) v = (fun v => vv y (X (k + 1) v.1) (X (k + 1) v.2.1) (X (k + 1) v.2.2.1) (X (k + 1) v.2.2.2)) w
    simp only [Prod.map, Prod.mk.injEq] at e
    --> e : c (k + 1) v.1 = c (k + 1) w.1 ∧ c (k + 1) v.2.1 = c (k + 1) w.2.1 ∧ c (k + 1) v.2.2.1 = c (k + 1) w.2.2.1 ∧ c (k + 1) v.2.2.2 = c (k + 1) w.2.2.2
    simp only [h.meas hk e.1, h.meas hk e.2.1, h.meas hk e.2.2.1, h.meas hk e.2.2.2]
  tower k hk φ hφ := by
    --> ⊢ ∑ v, Q v.1 * (Q v.2.1 * (Q v.2.2.1 * Q v.2.2.2)) * (φ v * rexp (-(y k * vv y (X k v.1) (X k v.2.1) (X k v.2.2.1) (X k v.2.2.2)))) = ∑ v, Q v.1 * (Q v.2.1 * (Q v.2.2.1 * Q v.2.2.2)) * (φ v * rexp (-(y k * vv y (X (k + 1) v.1) (X (k + 1) v.2.1) (X (k + 1) v.2.2.1) (X (k + 1) v.2.2.2))))
    have t := h.tower k hk
    --> t : Cond Q (c (k + 1)) (X k) fun v => avg (X (k + 1) v).law
    simpa [exp_vv hy, exp_vv_succ hy, Bv] using (t.prod (t.prod (t.prod t))).tower
      (fun v s => φ v * kv y s.1 s.2.1 s.2.2.1 s.2.2.2) fun v w e => by simp only [hφ e]

variable {e : ℕ → V → ℝ}

theorem Nested.acc_eq (h : Nested y K Q c e) {v w} (hc : c (k + 1) v = c (k + 1) w) :
    acc y K k (e · v) = acc y K k (e · w) := acc_congr fun l _ hl => h.meas l hl (h.mono (by omega) hc)

theorem Nested.sum_tilt (h : Nested y K Q c e) (hk : k ≤ K) (φ : V → ℝ) (hφ : 0 < k → φ.FactorsThrough (c k)) :
    ∑ v, Q v * (φ v * exp (tilt y K 0 (e · v))) = ∑ v, Q v * (φ v * exp (tilt y K k (e · v))) := by
  induction k with
  --> hk : 0 ≤ K;  hφ : 0 < 0 → Function.FactorsThrough φ (c 0)
  --> ⊢ ∑ v, Q v * (φ v * rexp (tilt y K 0 fun x => e x v)) = ∑ v, Q v * (φ v * rexp (tilt y K 0 fun x => e x v))
  | zero => rfl
  | succ k ih =>
    --> ih : k ≤ K → (0 < k → Function.FactorsThrough φ (c k)) → ∑ v, Q v * (φ v * rexp (tilt y K 0 fun x => e x v)) = ∑ v, Q v * (φ v * rexp (tilt y K k fun x => e x v))
    --> hk : k + 1 ≤ K;  hφ : 0 < k + 1 → Function.FactorsThrough φ (c (k + 1))
    --> ⊢ … = ∑ v, Q v * (φ v * rexp (tilt y K (k + 1) fun x => e x v))
    rw [ih (by omega) fun _ _ _ hc => hφ k.succ_pos (h.mono k.le_succ hc)]
    --> ⊢ ∑ v, Q v * (φ v * rexp (tilt y K k fun x => e x v)) = …
    simp only [tilt_succ hk]
    --> ⊢ … = ∑ x, Q x * (φ x * rexp ((acc y K k fun x_1 => e x_1 x) + -(y k * e (k + 1) x)))
    simpa only [tilt, exp_add, mul_assoc] using h.tower k hk (fun v => φ v * exp (acc y K k (e · v)))
      fun v w hc => by simp only [hφ k.succ_pos hc, h.acc_eq hc]

theorem Nested.mass_tilt (h : Nested y K Q c e) (hk : k ≤ K) :
    ∑ v, Q v * exp (tilt y K k (e · v)) = ∑ v, Q v * exp (-(y K * e K v)) := by
  simpa using (h.sum_tilt hk 1 fun _ _ _ _ => rfl).symm.trans (h.sum_tilt le_rfl 1 fun _ _ _ _ => rfl)


end
end CS.Core

end

section -- Low.Cav.Statement


/-! The core theorem with the cavity equation: (B) of docs/LOWER2.md implies `Lower`. See docs/helper6.md. -/

namespace CS.Cav
open Trial Core
noncomputable section

variable {K : ℕ}

/-- The edge and vertex values with a quenched top level. They use the exponents `y 0, …, y (K - 1)`. -/
def EE (y : ℕ → ℝ) (u v : Meas K) : ℝ := avg u fun a => avg v fun b => ev y a b

def VV (y : ℕ → ℝ) (s t u v : Meas K) : ℝ :=
  avg s fun a => avg t fun b => avg u fun c => avg v fun d => vv y a b c d

def PP (y : ℕ → ℝ) (z : Meas K) : ℝ := VV y z z z z - 2 * EE y z z

/-- Exponents, and the field `x = ν + v`. -/
structure Grid where
  y : ℕ → ℝ
  hy : Exponents y
  K : ℕ
  x : Tr (K + 1)

structure Grid.Fine (G : Grid) (θ : ℝ) : Prop where
  ratio : ∀ k, G.y k ≤ (1 + θ) * G.y (k + 1)
  inner : 1 ≤ θ * G.y 0
  outer : G.y G.K ≤ θ

/-- `ν + σ v`. -/
def Grid.fld (G : Grid) (σ : ℝ) : Meas G.K := ((1 + σ) / 2) • G.x.law + ((1 - σ) / 2) • flipM G.x.law

/-- The same trial on arbitrarily fine grids. LOWER2.md has `w = |v|²`, but any `w ≥ 0` is allowed. -/
structure Setup where
  grids : Set Grid
  (P0 E0 w : ℝ)
  w_nonneg : 0 ≤ w
  fine : ∀ θ > 0, ∃ G ∈ grids, G.Fine θ
  value : ∀ G ∈ grids, P0 ≤ PP G.y (G.fld 0) ∧ E0 ≤ EE G.y (G.fld 0) (G.fld 0)

namespace Setup
variable (S : Setup) (G : Grid)

def L (z : Meas G.K) (σ : ℝ) : ℝ := 4 * EE G.y (G.fld σ) z - 2 * EE G.y z z - 2 * S.E0 + 2 * S.w * σ ^ 2

/-- Up to `ε`, `z` solves the cavity equation, `σ` is optimal, and `W = -φ`. -/
structure Crit (ε τ φ σ : ℝ) (z : Meas G.K) : Prop where
  nonneg : 0 ≤ z
  mass : mass z = 1
  abs : |σ| ≤ 1
  cavity : ∃ c, ∀ ψ : Tr (G.K + 1),
    |VV G.y z z z ψ.law + τ * EE G.y (G.fld σ) ψ.law - (1 + τ) * EE G.y z ψ.law - c| ≤ ε
  opt : ∀ σ', |σ'| ≤ 1 → S.L G z σ ≤ S.L G z σ' + ε
  level : |PP G.y z - S.P0 + τ * S.L G z σ + φ| ≤ ε

/-- Hypothesis (B) at one point: `W = -φ` implies `L < ℓ`. -/
def Below (τ φ ℓ : ℝ) : Prop :=
  ∃ ε > 0, ∀ G ∈ S.grids, G.Fine ε → ∀ σ z, S.Crit G ε τ φ σ z → S.L G z σ ≤ ℓ - ε

/-- Read `Ok τ φ` as: with `τ` field particles per vertex, the mountain pass is at least `P0 - φ`. -/
structure Rules (Ok : ℝ → ℝ → Prop) : Prop where
  far : ∀ φ > 0, ∀ᶠ τ in Filter.atTop, Ok τ φ
  mono : ∀ {τ φ φ'}, Ok τ φ → φ ≤ φ' → Ok τ φ'
  step : ∀ {a b} (f f' : ℝ → ℝ), 0 ≤ a → a ≤ b → ContinuousOn f (Set.Icc a b) →
    (∀ τ ∈ Set.Ioc a b, HasDerivAt f (f' τ) τ ∧ S.Below τ (f τ) (-f' τ)) → Ok b (f b) → Ok a (f a)
  lower : ∀ {φ}, Ok 0 φ → Lower ((S.P0 - φ) / 4)

end Setup

def Statement : Prop := ∀ S : Setup, ∃ Ok, S.Rules Ok

end
end CS.Cav

end

section -- Sos.Statement


/-! What both bounds need to know about the trial state on one grid. See docs/helper1.md.

`EE` is positive on even vectors of mass 0 and negative on odd ones. `VV y h h h h = |h*h|²` for either parity.
The half-vertex `Z` does not appear: use `VV y ν ν h h = V(Z, h*h) + ⟨ν*ν - Z, h*h⟩` and Cauchy-Schwarz. -/

namespace CS.Sos
open Trial
open Cav (EE VV PP Grid)

variable {K : ℕ} (y : ℕ → ℝ) (ν : Meas K)

structure IsDir (h : Meas K) : Prop where
  mass : mass h = 0
  even : flipM h = h

/-- `⟨Tν - ν, h⟩`. -/
noncomputable def res (h : Meas K) : ℝ := VV y ν ν ν h - EE y ν h

/-- `|Tν - ν| ≤ r`, and `T'_Z ≤ 1 + η` on even vectors for some `Z` with `|ν*ν - Z| ≤ ρ`.
`γ = 0` is allowed. The best value is `1 / ⟨Tν - ν, (1 + η - T'_Z)⁻¹ (Tν - ν)⟩`, and a positive one tolerates a larger `r`. -/
structure EvenStable (η ρ r γ : ℝ) : Prop where
  resid : ∀ h, IsDir h → res y ν h ^ 2 ≤ r ^ 2 * EE y h h
  stable : ∀ n (h : Fin n → Meas K), (∀ i, IsDir (h i)) →
    ∑ i, (3 * VV y ν ν (h i) (h i) - (1 + η) * EE y (h i) (h i) + γ * res y ν (h i) ^ 2) ≤
      3 * ρ * √(∑ i, ∑ j, VV y (h i) (h i) (h j) (h j))



end CS.Sos

end

section -- Sos.Model


/-! The edge and vertex forms: symmetry, positivity, the cavity map, and frozen legs. -/

namespace CS.Sos
open Real Finset Filter Trial
open CS.Core (ev vv)
open Cav (EE VV PP)
noncomputable section

variable {α : Type*} {K : ℕ} {y : ℕ → ℝ}

theorem bil_log_nonpos {A : α → α → ℝ} (h : Lorentzian A) {x} (hx : mass x = 0) : bil (fun a b => log (A a b)) x x ≤ 0 := by
  obtain ⟨hA, f, hf, h⟩ := h
  --> hA : ∀ (a b : α), 0 < A a b;  f : α → ℝ;  hf : ∀ (a : α), 0 < f a
  --> h : PSD fun a b => f a * f b - A a b
  have e (a b) : 1 - (f a)⁻¹ * (f b)⁻¹ * (f a * f b - A a b) = A a b / f a / f b := by have := hf a; have := hf b; /-> this✝ : 0 < f a;  this : 0 < f b -/ field
  have pos (a b) := div_pos (div_pos (hA a b) (hf a)) (hf b)
  --> pos : ∀ (a b : α), 0 < A a b / f a / f b
  suffices bil (fun a b => log (A a b / f a / f b)) x x ≤ 0 by simpa [bil, log_div, (hA _ _).ne', (hf _).ne', hx] using this
  refine le_of_tendsto (f := fun m : ℝ => bil (fun a b => m⁻¹ * ((A a b / f a / f b) ^ m - 1)) x x)
    (tendsto_finsetSum _ fun a _ => .const_mul _ (tendsto_finsetSum _ fun b _ => .const_mul _ (tendsto_rpow_sub_one_log (pos a b)))) ?_
  --> ⊢ ∀ᶠ (c : ℝ) in nhdsWithin 0 (Set.Ioi 0), bil (fun a b => c⁻¹ * ((A a b / f a / f b) ^ c - 1)) x x ≤ 0
  filter_upwards [Icc_mem_nhdsGT one_pos] with m hm
  --> m : ℝ;  hm : m ∈ Set.Icc 0 1  ⊢ bil (fun a b => m⁻¹ * ((A a b / f a / f b) ^ m - 1)) x x ≤ 0
  have := (((psd_rank_one fun a => (f a)⁻¹).mul h).one_sub_rpow (fun a => by linarith [e a a, pos a a]) hm.1 hm.2).2 x
  --> this : 0 ≤ bil (fun a b => 1 - (1 - (f a)⁻¹ * (f b)⁻¹ * (f a * f b - A a b)) ^ m) x x
  simp only [bil, avg_const_mul]
  --> ⊢ (m⁻¹ * avg x fun a => avg x fun a_1 => (A a a_1 / f a / f a_1) ^ m - 1) ≤ 0
  exact mul_nonpos_of_nonneg_of_nonpos (inv_nonneg.2 hm.1) (by simpa [e, bil, hx] using this)

def tens (a b : Meas K) : Tr K × Tr K →₀ ℝ := mix a fun s => b.mapDomain (s, ·)

theorem forall_spin (p : Tr 0 → Prop) : (∀ u, p u) ↔ p (.ofSpin false) ∧ p (.ofSpin true) := Bool.forall_bool

theorem lorentzian_kv (hy : Exponents y) : ∀ k, Lorentzian fun p q : Tr k × Tr k => kv y p.1 p.2 q.1.flip q.2.flip
  | 0 => by
    --> ⊢ Lorentzian fun p q => kv y p.1 p.2 q.1.flip q.2.flip
    have h : 0 ≤ 1 - exp (-y 0) ^ 2 := by simp [(hy.pos 0).le]
    let g (s) (p : Tr 0 × Tr 0) := if p.1.spin = s ∧ p.2.spin = s then √(1 - exp (-y 0) ^ 2) else 0
    refine ⟨fun _ _ => kv_pos hy .., fun p => ke y p.1 p.2, fun _ => ke_pos hy .., ?_⟩
    --> ⊢ PSD fun a b => (fun p => ke y p.1 p.2) a * (fun p => ke y p.1 p.2) b - kv y a.1 a.2 b.1.flip b.2.flip
    convert (psd_rank_one (g true)).add (psd_rank_one (g false)) using 1
    --> ⊢ (fun a b => …) = fun a b => g true a * g true b + g false a * g false b
    simp [funext_iff, forall_spin, g, ke, kv, vcost, ← sq, sq_sqrt h]
  | k + 1 => by
    --> ⊢ Lorentzian fun p q => kv y p.1 p.2 q.1.flip q.2.flip
    obtain ⟨hA, f, hf, h⟩ := lorentzian_kv hy k
    --> hA : ∀ (a b : Tr k × Tr k), 0 < kv y a.1 a.2 b.1.flip b.2.flip;  f : Tr k × Tr k → ℝ
    --> hf : ∀ (a : Tr k × Tr k), 0 < f a;  h : PSD fun a b => f a * f b - kv y a.1 a.2 b.1.flip b.2.flip
    refine Lorentzian.rpow ⟨fun p q => ?_, fun p => avg (tens p.1.law p.2.law) f, fun p => ?_, ?_⟩ (hy.ratio_pos k).le (hy.ratio_le k)
    --> p q : Tr (k + 1) × Tr (k + 1)
    --> ⊢ 0 < avg p.1.law fun a => avg p.2.law fun b => avg q.1.flip.law fun c => avg q.2.flip.law fun d => kv y a b c d
    · exact Tr.avg_pos _ fun _ => Tr.avg_pos _ fun _ => Tr.avg_pos _ fun _ => Tr.avg_pos _ fun _ => kv_pos hy ..
    --> p : Tr (k + 1) × Tr (k + 1)  ⊢ 0 < (fun p => avg (tens p.1.law p.2.law) f) p
    · simp [tens, Tr.avg_pos, hf]
    --> ⊢ PSD fun a b => (fun p => avg (tens p.1.law p.2.law) f) a * (fun p => avg (tens p.1.law p.2.law) f) b - avg a.1.law fun a_1 => avg a.2.law fun b_1 => avg b.1.flip.law fun c => avg b.2.flip.law fun d => kv y a_1 b_1 c d
    · simpa [bil, tens] using h.comp fun p : Tr (k + 1) × Tr (k + 1) => tens p.1.law p.2.law

theorem kv_mem (hy : Exponents y) (s t u v : Tr K) : kv y s t u v ∈ Set.Icc (exp (-(y K * 2))) 1 := by
  induction K with
  | zero =>
    --> s t u v : Tr 0  ⊢ kv y s t u v ∈ Set.Icc (rexp (-(y 0 * 2))) 1
    have : ∀ a b c d, vcost a b c d ≤ 2 := by decide
    simp [kv, ← exp_nat_mul, mul_comm (y 0), hy.pos 0, this]
  | succ k ih =>
    --> k : ℕ;  ih : ∀ (s t u v : Tr k), kv y s t u v ∈ Set.Icc (rexp (-(y k * 2))) 1;  s t u v : Tr (k + 1)
    --> ⊢ kv y s t u v ∈ Set.Icc (rexp (-(y (k + 1) * 2))) 1
    have e {a b f} (u : Tr (k + 1)) (h : ∀ s, f s ∈ Set.Icc a b) : avg u.law f ∈ Set.Icc a b := by
      simpa using And.intro (le_avg u.law_nonneg (h · |>.1)) (avg_le u.law_nonneg (h · |>.2))
    obtain ⟨h1, h2⟩ := e s fun a => e t fun b => e u fun c => e v (ih a b c)
    --> h1 : rexp (-(y k * 2)) ≤ avg s.law fun a => avg t.law fun b => avg u.law fun c => avg v.law (kv y a b c)
    --> h2 : (avg s.law fun a => avg t.law fun b => avg u.law fun c => avg v.law (kv y a b c)) ≤ 1
    have := hy.pos k
    --> this : 0 < y k
    exact ⟨le_of_eq_of_le (by rw [← exp_mul]; field_simp) (rpow_le_rpow (exp_nonneg _) h1 (hy.ratio_pos k).le),
      rpow_le_one ((exp_nonneg _).trans h1) h2 (hy.ratio_pos k).le⟩

theorem ke_frozen (hy : Exponents y) (s t) : ke y (.const s K) (.const t K) = exp (-(y K * if s = t then 0 else 1)) := by
  induction K with
  --> ⊢ ke y (Tr.const s 0) (Tr.const t 0) = rexp (-(y 0 * if s = t then 0 else 1))
  | zero => split_ifs <;> simp [ke, Tr.const, *]
  --> k : ℕ;  ih : ke y (Tr.const s k) (Tr.const t k) = rexp (-(y k * if s = t then 0 else 1))
  --> ⊢ ke y (Tr.const s (k + 1)) (Tr.const t (k + 1)) = rexp (-(y (k + 1) * if s = t then 0 else 1))
  | succ k ih => have := hy.pos k; simp only [ke, Tr.const, Tr.law_pure, single_avg, one_mul, ih, ← exp_mul]; /-> this : 0 < y k  ⊢ rexp (-(y k * if s = t then 0 else 1) * (y (k + 1) / y k)) = rexp (-(y (k + 1) * if s = t then 0 else 1)) -/ field_simp

theorem kv_frozen (hy : Exponents y) (s t) (a b : Tr K) : kv y (.const s K) (.const t K) a b =
    if s = t then ke y (.const s K) a * ke y (.const s K) b else ke y (.const s K) (.const t K) * ke y a b := by
  induction K with
  --> a b : Tr 0
  --> ⊢ kv y (Tr.const s 0) (Tr.const t 0) a b = if s = t then ke y (Tr.const s 0) a * ke y (Tr.const s 0) b else ke y (Tr.const s 0) (Tr.const t 0) * ke y a b
  | zero => revert s t a b; /-> ⊢ ∀ (s t : Bool) (a b : Tr 0), … -/ simp [forall_spin, ke, kv, vcost, Tr.const, sq]
  | succ k ih =>
    --> k : ℕ
    --> ih : ∀ (a b : Tr k), kv y (Tr.const s k) (Tr.const t k) a b = if s = t then ke y (Tr.const s k) a * ke y (Tr.const s k) b else ke y (Tr.const s k) (Tr.const t k) * ke y a b
    --> a b : Tr (k + 1)
    --> ⊢ kv y (Tr.const s (k + 1)) (Tr.const t (k + 1)) a b = if s = t then ke y (Tr.const s (k + 1)) a * ke y (Tr.const s (k + 1)) b else ke y (Tr.const s (k + 1)) (Tr.const t (k + 1)) * ke y a b
    simp only [ke_succ, ← mul_rpow (Be_law_pos hy _ _).le (Be_law_pos hy _ _).le]
    --> ⊢ … = if s = t then (Be y (Tr.const s (k + 1)).law a.law * Be y (Tr.const s (k + 1)).law b.law) ^ (y (k + 1) / y k) else (Be y (Tr.const s (k + 1)).law (Tr.const t (k + 1)).law * Be y a.law b.law) ^ (y (k + 1) / y k)
    rcases eq_or_ne s t with rfl | h <;> simp [kv, Be, Tr.const, *]

theorem EE_comm (a b : Meas K) : EE y a b = EE y b a := by rw [EE, EE, avg_comm]; /-> ⊢ (avg b fun b => avg a fun a => ev y a b) = avg b fun a_1 => avg a fun b => ev y a_1 b -/ simp only [ev, ke_comm]

theorem VV_comm (a b c d : Meas K) :
    VV y a b c d = VV y b a c d ∧ VV y a b c d = VV y a c b d ∧ VV y a b c d = VV y a b d c := by
  have s (a b c d : Meas K) : VV y a b c d = VV y b a c d := by rw [VV, VV, avg_comm]; /-> ⊢ (avg b fun b => avg a fun a => avg c fun c => avg d fun d => vv y a b c d) = avg b fun a_1 => avg a fun b => avg c fun c => avg d fun d => vv y a_1 b c d -/ simp only [vv, kv_swap]
  have r (a b c d : Meas K) : VV y a b c d = VV y b c d a := by
    simp only [VV, avg_comm a b, avg_comm a c, avg_comm a d]
    --> ⊢ (avg b fun b => avg c fun b_1 => avg d fun b_2 => avg a fun a => vv y a b b_1 b_2) = avg b fun a_1 => avg c fun b => avg d fun c => avg a fun d => vv y a_1 b c d
    congr! 8; /-> x✝³ x✝² x✝¹ x✝ : Tr K  ⊢ vv y x✝ x✝³ x✝² x✝¹ = vv y x✝³ x✝² x✝¹ x✝ -/ rw [vv, kv_rotate, vv]
  exact ⟨s .., by rw [r, s, ← r], by rw [r, r, s, r, r]⟩

theorem EE_flip (a b : Meas K) : EE y (flipM a) (flipM b) = EE y a b := by simp [EE, ev, ke_flip]

theorem VV_flip (a b c d : Meas K) : VV y (flipM a) (flipM b) (flipM c) (flipM d) = VV y a b c d := by simp [VV, vv, kv_flip]

local macro "lin% " f:term:max : term => `(beta% (fun f : Meas _ → ℝ =>
  (∀ u v, f (u + v) = f u + f v ∧ f (u - v) = f u - f v) ∧ (∀ u, f (-u) = -f u) ∧ ∀ (t : ℝ) u, f (t • u) = t * f u) $f)

theorem EE_lin (a : Meas K) : (lin% (EE y · a)) ∧ lin% (EE y a ·) := by simp [EE]

theorem VV_lin (a b c : Meas K) :
    (lin% (VV y · a b c)) ∧ (lin% (VV y a · b c)) ∧ (lin% (VV y a b · c)) ∧ lin% (VV y a b c ·) := by simp [VV]

theorem flip_lin (a : Meas K) : (∀ b, flipM (a + b) = flipM a + flipM b ∧ flipM (a - b) = flipM a - flipM b) ∧
    ∀ t : ℝ, flipM (t • a) = t • flipM a := by
  refine ⟨fun b => ⟨?_, ?_⟩, fun t => ?_⟩ <;> exact avg_ext (by simp)

/-- Expand by multilinearity, and sort the legs. -/
scoped macro "legs" "[" ts:Lean.Parser.Tactic.simpLemma,* "]" l:(Lean.Parser.Tactic.location)? : tactic =>
  `(tactic| simp -failIfUnchanged only [PP, res, ↓EE_lin, ↓VV_lin, EE_lin, VV_lin, flip_lin, EE_comm, VV_comm, $ts,*] $(l)?)

structure IsState (x : Meas K) : Prop where
  nonneg : 0 ≤ x
  mass : mass x = 1
  even : flipM x = x

theorem IsState.sub {x ν : Meas K} (hx : IsState x) (hν : IsState ν) : IsDir (x - ν) :=
  ⟨by simp [hx.mass, hν.mass], by simp [flip_lin, hx.even, hν.even]⟩

theorem IsDir.add {a b : Meas K} (ha : IsDir a) (hb : IsDir b) : IsDir (a + b) :=
  ⟨by simp [ha.mass, hb.mass], by simp [flip_lin, ha.even, hb.even]⟩

theorem IsDir.smul {a : Meas K} (ha : IsDir a) (t : ℝ) : IsDir (t • a) := ⟨by simp [ha.mass], by simp [flip_lin, ha.even]⟩

theorem isState_half {x : Meas K} (h0 : 0 ≤ x) (h1 : mass x = 1) : IsState ((1 / 2 : ℝ) • (x + flipM x)) :=
  ⟨smul_nonneg (by simp) (add_nonneg h0 (flipM_nonneg h0)), by norm_num [h1], by simp [flip_lin, add_comm]⟩

theorem mass_odd {o : Meas K} (h : flipM o = -o) : mass o = 0 := by
  linarith [h ▸ mass_flipM o, show mass (-o) = -mass o from neg_avg ..]

def TT (y : ℕ → ℝ) (a b c : Tr (K + 1)) : Tr (K + 1) :=
  .mk (mix a.law fun s => mix b.law fun t => c.law.mapDomain fun u => (cav y s t u).1)
    (mix_nonneg a.law_nonneg fun _ => mix_nonneg b.law_nonneg fun _ => Finsupp.mapDomain_nonneg c.law_nonneg) (by rw [mix_avg]; /-> ⊢ (avg a.law fun a => avg (mix b.law fun t => Finsupp.mapDomain (fun u => (cav y a t u).1) c.law) fun x => 1) = 1 -/ simp [↓mix_avg])

def frozen (K) (s : Bool) : Meas K := .single (.const s K) 1

theorem mass_frozen (s) : mass (frozen K s) = 1 := mass_single ..

theorem flip_frozen (s) : flipM (frozen K s) = frozen K !s := by simp [frozen, flipM]

variable (hy : Exponents y)
include hy

theorem EE_mem {a b : Meas K} (ha : 0 ≤ a ∧ mass a = 1) (hb : 0 ≤ b ∧ mass b = 1) : 0 ≤ EE y a b ∧ EE y a b ≤ 1 :=
  ⟨avg_nonneg ha.1 fun s => avg_nonneg hb.1 fun t => (Core.ev_mem hy s t).1,
    (avg_le ha.1 fun s => avg_le hb.1 fun t => (Core.ev_mem hy s t).2).trans (by simp [ha, hb])⟩

theorem VV_mem {a b : Meas K} (ha : IsState a) (hb : IsState b) : 0 ≤ VV y a a a b ∧ VV y a a a b ≤ 2 := by
  have e {x : Meas K} (hx : IsState x) {f} (h : ∀ s, 0 ≤ f s ∧ f s ≤ (2 : ℝ)) : 0 ≤ avg x f ∧ avg x f ≤ 2 :=
    ⟨avg_nonneg hx.1 (h · |>.1), by simpa [hx.2] using avg_le hx.1 (h · |>.2)⟩
  exact e ha fun s => e ha fun t => e ha fun u => e hb fun v => by simpa [← Core.exp_vv hy, hy.pos K] using (kv_mem hy s t u v).symm

theorem VV_eq_EE (a b c : Tr (K + 1)) {h} (hh : mass h = 0) : VV y a.law b.law c.law h = EE y (TT y a b c).law h := by
  simp [VV, EE, TT, vv, ev, kv_eq_cav hy, log_mul (cav_pos ..).ne' (ke_pos hy ..).ne', hh]

theorem IsState.step {x : Meas K} (hx : IsState x) : ∃ x', IsState x' ∧ ∀ h, IsDir h → VV y x x x h = EE y x' h := by
  obtain ⟨a, rfl⟩ : ∃ a : Tr _, a.law = x := ⟨.mk x hx.1 hx.2, rfl⟩
  --> a : Tr (K + 1);  hx : IsState a.law
  --> ⊢ ∃ x', IsState x' ∧ ∀ (h : Meas K), IsDir h → VV y a.law a.law a.law h = EE y x' h
  refine ⟨_, isState_half (TT y a a a).law_nonneg (Tr.mass_law _), fun h hh => ?_⟩
  --> h : Meas K;  hh : IsDir h
  --> ⊢ VV y a.law a.law a.law h = EE y ((1 / 2) • ((TT y a a a).law + flipM (TT y a a a).law)) h
  simp only [VV_eq_EE hy _ _ _ hh.1, EE_lin, hh.2 ▸ EE_flip (TT y a a a).law h]; /-> ⊢ EE y (TT y a a a).law h = 1 / 2 * (EE y (TT y a a a).law h + EE y (TT y a a a).law h) -/ ring

theorem EE_nonneg {h : Meas K} (hh : mass h = 0) : 0 ≤ EE y h (flipM h) := by
  simpa [EE, ev, bil, le_div_iff₀ (hy.pos K)] using bil_log_nonpos (lorentzian_ke hy K) hh

/-- The square of the half-vertex `∑ x i • A i * B i`. -/
theorem VV_nonneg (A B : α → Meas K) (x) (hx : (avg x fun i => mass (A i) * mass (B i)) = 0) :
    0 ≤ avg x fun i => avg x fun j => VV y (A i) (B i) (flipM (A j)) (flipM (B j)) := by
  have := bil_log_nonpos (lorentzian_kv hy K) (x := mix x fun i => tens (A i) (B i)) (by rw [mass, mix_avg]; /-> ⊢ (avg x fun a => avg (tens (A a) (B a)) fun x => 1) = 0 -/ simpa only [tens, mix_avg, mapDomain_avg, avg_const (B _), avg_const (A _), mul_one])
  --> this : bil (fun a b => log (kv y a.1 a.2 b.1.flip b.2.flip)) (mix x fun i => tens (A i) (B i)) (mix x fun i => tens (A i) (B i)) ≤ 0
  rw [bil_mix] at this
  --> this : bil (fun a b => bil … (tens (A a) (B a)) (tens (A b) (B b))) x x ≤ 0
  simpa [VV, vv, bil, tens, le_div_iff₀ (hy.pos K)] using this

theorem VV_sq (x : Meas K × Meas K →₀ ℝ) (hx : (avg x fun p => mass p.1 * mass p.2) = 0) :
    0 ≤ avg x fun p => avg x fun q => VV y p.1 p.2 (flipM q.1) (flipM q.2) := VV_nonneg hy _ _ x hx



theorem EE_frozen (s t) : EE y (frozen K s) (frozen K t) = if s = t then 0 else 1 := by
  split_ifs <;> simp [EE, frozen, ev, ke_frozen hy, (hy.pos K).ne', *]

theorem VV_frozen (s t) (a b : Meas K) : VV y (frozen K s) (frozen K t) a b =
    if s = t then mass b * EE y (frozen K s) a + mass a * EE y (frozen K s) b else mass a * mass b + EE y a b := by
  have := hy.pos K
  --> this : 0 < y K
  split_ifs with h <;> simp [VV, EE, frozen, vv, ev, kv_frozen hy, h, log_mul, (ke_pos hy _ _).ne', ke_frozen hy] <;> field


omit hy in
theorem sq_le_of_quadratic {a b c : ℝ} (h : ∀ t, 0 ≤ a * (t * t) + 2 * b * t + c) : b ^ 2 ≤ c * a := by
  have := discrim_le_zero h
  --> this : discrim a (2 * b) c ≤ 0
  rw [discrim] at this; /-> this : (2 * b) ^ 2 - 4 * a * c ≤ 0 -/ linarith




end
end CS.Sos

end

section -- Sos.Input


/-! The input of the lower bound with adaptive fields. See docs/helper1.md. -/

namespace CS.Sos
open Trial
open Cav (EE VV PP Grid)

variable {K : ℕ} (y : ℕ → ℝ) (ν : Meas K) (Z : Meas K → ℝ)

structure Par where (η r g M r₀ γ e f : ℝ) (ρ : ℝ → ℝ)

/-- `Z h = ⟨u, h*h⟩` for some `u` of norm at most `ρ`. -/
def Slight (ρ : ℝ) : Prop := ∀ (x) (h : ℕ → Meas K), (∀ i, mass (h i) = 0) →
  avg x (Z <| h ·) ^ 2 ≤ ρ ^ 2 * bil (fun i j => VV y (h i) (h i) (flipM (h j)) (flipM (h j))) x x

/-- `Z h` stands for `V(Z, h, h)` and `W h` for `V(F, F, h, h)`. The residual is `R + clip (u*F)`, and `|u| ≤ e`. -/
structure Linear (W R : Meas K → ℝ) (p : Par) : Prop where
  resid : ∀ h, mass h = 0 → res y ν h ^ 2 ≤ p.r ^ 2 * EE y h (flipM h)
  rho : ∀ t, Slight y (fun h => VV y ν ν h h - Z h + t * W h) (p.ρ t)
  four : Slight y W p.f
  even : ∀ {h}, IsDir h → 3 * Z h + p.γ * R h ^ 2 ≤ (1 + p.η) * EE y h h ∧ R h ^ 2 ≤ p.r₀ ^ 2 * EE y h h ∧ (res y ν h - R h) ^ 2 ≤ p.e ^ 2 * W h ∧ 0 ≤ W h
  odd : ∀ {o}, flipM o = -o → W o ≤ 0
  lin : ∀ (s t : ℝ) a b, R (s • a - t • b) = s * R a - t * R b

/-- Up to `ε`, `k` is the projection of `z` on the K-level states `A`. -/
structure IsProj (A : Set (Tr (K + 1))) (v : Meas K) (η g M ε : ℝ) (z k : Meas K) : Prop where
  orth : ∀ a ∈ A, |EE y (a.law - ν) (z - k)| ≤ ε
  pos : EE y (k - ν) (k - ν) ≤ EE y (z - ν) (z - ν) + ε
  odd : (1 + η) * EE y (oddM z) (oddM z) - 3 * Z (oddM z) ≤ g * EE y (oddM k) (oddM k) + M * EE y v (oddM z) ^ 2 + ε

def Input (P : ℝ) (p : Par) : Prop :=
  ∀ θ > 0, ∃ (G : Grid) (Z W R : _) (A : Set (Tr (G.K + 1))), G.Fine θ ∧ PP G.y (G.fld 0) = P ∧ Linear G.y (G.fld 0) Z W R p ∧
    (∀ ε > 0, ∀ z : Tr _, ∃ k ∈ A, IsProj G.y (G.fld 0) Z A (oddM G.x.law) p.η p.g p.M ε z.law k.law) ∧ ∀ a ∈ A, a.flip ∈ A

end CS.Sos

end

section -- Low.Core.Small


/-! Sets of quasi-polynomial size, and uniform convergence of sample means over them. -/

namespace CS.Core
open Finset Real
open scoped BigOperators Classical
noncomputable section

variable {α β ι : Type} {ℓ a b : ℕ} {S S' : Set α}

/-- `ℓ` is the logarithm of the number of sites, and `a` is a constant. -/
def Small (ℓ a : ℕ) (S : Set α) : Prop := ∃ F : Finset α, S ⊆ F ∧ #F ≤ 2 ^ (ℓ + 2) ^ a

abbrev SmallT (ℓ a : ℕ) (α : Type) : Prop := Small ℓ a (Set.univ : Set α)

theorem le_scale (ℓ a : ℕ) : a ≤ (ℓ + 2) ^ a := (Nat.lt_pow_self (by omega)).le

theorem Small.mono (h : Small ℓ a S) (hab : a ≤ b) : Small ℓ b S :=
  h.imp fun _ h => ⟨h.1, h.2.trans (by gcongr <;> omega)⟩

theorem Small.subset (h : Small ℓ a S) (hS : S' ⊆ S) : Small ℓ a S' := h.imp fun _ h => ⟨hS.trans h.1, h.2⟩

theorem Small.image (h : Small ℓ a S) (f : α → β) : Small ℓ a (f '' S) := by
  obtain ⟨F, h1, h2⟩ := h
  --> F : Finset α;  h1 : S ⊆ ↑F;  h2 : #F ≤ 2 ^ (ℓ + 2) ^ a
  exact ⟨F.image f, by grw [coe_image, h1], card_image_le.trans h2⟩

theorem Small.range (h : SmallT ℓ a α) (f : α → β) : Small ℓ a (Set.range f) := by simpa using h.image f

theorem Small.single (x : α) : Small ℓ 0 {x} := ⟨{x}, by simp⟩

theorem Small.fin (α : Type) [Fintype α] : SmallT ℓ (Fintype.card α) α :=
  ⟨univ, by simp, (le_scale ℓ _).trans Nat.lt_two_pow_self.le⟩

theorem Small.biUnion {T : α → Set β} (h : Small ℓ a S) (hT : ∀ x ∈ S, Small ℓ b (T x)) :
    Small ℓ (a + b + 1) (⋃ x ∈ S, T x) := by
  obtain ⟨F, h1, h2⟩ := h
  --> F : Finset α;  h1 : S ⊆ ↑F;  h2 : #F ≤ 2 ^ (ℓ + 2) ^ a
  choose! G g1 g2 using hT
  --> G : α → Finset β;  g1 : ∀ x ∈ S, T x ⊆ ↑(G x);  g2 : ∀ x ∈ S, #(G x) ≤ 2 ^ (ℓ + 2) ^ b
  refine ⟨(F.filter (· ∈ S)).biUnion G, Set.iUnion₂_subset fun x hx z hz =>
    mem_biUnion.2 ⟨x, mem_filter.2 ⟨h1 hx, hx⟩, g1 x hx hz⟩, ?_⟩
  --> ⊢ #({x ∈ F | x ∈ S}.biUnion G) ≤ 2 ^ (ℓ + 2) ^ (a + b + 1)
  grw [card_biUnion_le_card_mul _ _ _ fun x hx => g2 x (mem_filter.1 hx).2, card_filter_le, h2, ← pow_add]
  --> ⊢ 2 ^ ((ℓ + 2) ^ a + (ℓ + 2) ^ b) ≤ 2 ^ (ℓ + 2) ^ (a + b + 1)
  refine Nat.pow_le_pow_right two_pos ?_
  --> ⊢ (ℓ + 2) ^ a + (ℓ + 2) ^ b ≤ (ℓ + 2) ^ (a + b + 1)
  have h3 : (ℓ + 2) ^ a ≤ (ℓ + 2) ^ (a + b) := by gcongr <;> omega
  have h4 : (ℓ + 2) ^ b ≤ (ℓ + 2) ^ (a + b) := by gcongr <;> omega
  rw [pow_succ, mul_add]
  --> ⊢ (ℓ + 2) ^ a + (ℓ + 2) ^ b ≤ (ℓ + 2) ^ (a + b) * ℓ + (ℓ + 2) ^ (a + b) * 2
  omega

theorem Small.iUnion {T : α → Set β} (h : SmallT ℓ a α) (hT : ∀ x, Small ℓ b (T x)) :
    Small ℓ (a + b + 1) (⋃ x, T x) := by simpa using h.biUnion fun x _ => hT x

theorem Small.union (h : Small ℓ a S) (h' : Small ℓ b S') : Small ℓ (2 + (a + b) + 1) (S ∪ S') := by
  rw [Set.union_eq_iUnion]
  --> ⊢ Small ℓ (2 + (a + b) + 1) (⋃ b, bif b then S else S')
  exact (Small.fin Bool).iUnion (Bool.forall_bool.2 ⟨h'.mono (by omega), h.mono (by omega)⟩)

theorem Small.prod (h : SmallT ℓ a α) (h' : SmallT ℓ b β) : SmallT ℓ (a + b + 1) (α × β) :=
  (h.iUnion fun x => h'.range (x, ·)).subset fun ⟨_, _⟩ _ => by simp

def box (D : Finset ι) (S : ι → Set α) (o : ι → α) : Set (ι → α) :=
  {f | (∀ i ∈ D, f i ∈ S i) ∧ ∀ i ∉ D, f i = o i}

theorem small_box {D : Finset ι} {S : ι → Set α} (o : ι → α) (hD : #D ≤ (ℓ + 2) ^ a)
    (h : ∀ i ∈ D, Small ℓ b (S i)) : Small ℓ (b + a) (box D S o) := by
  choose! G g1 g2 using h
  --> G : ι → Finset α;  g1 : ∀ i ∈ D, S i ⊆ ↑(G i);  g2 : ∀ i ∈ D, #(G i) ≤ 2 ^ (ℓ + 2) ^ b
  refine ⟨(D.pi G).image fun f i => if h : i ∈ D then f i h else o i, fun f hf =>
    mem_image.2 ⟨fun i _ => f i, mem_pi.2 fun i hi => g1 i hi (hf.1 i hi), ?_⟩, ?_⟩
  --> f : ι → α;  hf : f ∈ box D S o  ⊢ (fun i => if h : i ∈ D then (fun i x => f i) i h else o i) = f
  · ext i; /-> i : ι  ⊢ (if h : i ∈ D then (fun i x => f i) i h else o i) = f i -/ simpa [eq_comm] using hf.2 i
  --> ⊢ #(image (fun f i => if h : i ∈ D then f i h else o i) (D.pi G)) ≤ 2 ^ (ℓ + 2) ^ (b + a)
  · grw [card_image_le, card_pi, prod_le_pow_card _ _ _ g2, pow_add, pow_mul]
    --> ⊢ (2 ^ (ℓ + 2) ^ b) ^ #D ≤ (2 ^ (ℓ + 2) ^ b) ^ (ℓ + 2) ^ a
    exact Nat.pow_le_pow_right (by positivity) hD

theorem Small.pi [Fintype ι] (h : Small ℓ b S) (hι : Fintype.card ι ≤ (ℓ + 2) ^ a) :
    Small ℓ (b + a) {f : ι → α | ∀ i, f i ∈ S} := by
  rcases isEmpty_or_nonempty (ι → α) with he | ⟨⟨o⟩⟩
  --> he : IsEmpty (ι → α)
  · exact ⟨∅, fun f => he.elim f, by simp⟩
  --> o : ι → α
  · exact (small_box o hι fun _ _ => h).subset (by simp [box])

theorem Small.arrow [Fintype ι] (h : SmallT ℓ b α) (hι : Fintype.card ι ≤ (ℓ + 2) ^ a) :
    SmallT ℓ (b + a) (ι → α) := by simpa using h.pi hι

theorem sum_update_swap {X : ι → Type} [Fintype ι] [DecidableEq ι] [∀ i, Fintype (X i)] (p : ι)
    (g : (∀ i, X i) → X p → ℝ) : ∑ F, ∑ z, g F z = ∑ F : ∀ i, X i, ∑ z, g (Function.update F p z) (F p) := by
  simp only [← Fintype.sum_prod_type']
  --> ⊢ ∑ x, g x.1 x.2 = ∑ x, g (Function.update x.1 p x.2) (x.1 p)
  exact (Function.Involutive.bijective (f := fun x : (∀ i, X i) × X p => (Function.update x.1 p x.2, x.1 p))
    (fun x => by simp) |>.sum_comp fun x => g x.1 x.2).symm

theorem exists_round (lo hi : ℝ) (h : lo ≤ hi) {η : ℝ} (hη : 0 < η) :
    ∃ (G : Type) (_ : Fintype G) (cls : ℝ → G) (val : G → ℝ), (∀ g, val g ∈ Set.Icc lo hi) ∧
      ∀ x ∈ Set.Icc lo hi, |x - val (cls x)| ≤ η := by
  obtain ⟨G, h1, h2, h3⟩ := (isCompact_Icc (a := lo) (b := hi)).finite_cover_balls hη
  --> G : Set ℝ;  h1 : G ⊆ Set.Icc lo hi;  h2 : G.Finite;  h3 : Set.Icc lo hi ⊆ ⋃ x ∈ G, Metric.ball x η
  have h4 : ∀ x ∈ Set.Icc lo hi, ∃ g : G, |x - g| < η := fun x hx => by simpa [dist] using h3 hx
  have : Nonempty G := (h4 lo ⟨le_rfl, h⟩).nonempty
  choose! cls h5 using h4
  --> cls : ℝ → ↑G;  h5 : ∀ x ∈ Set.Icc lo hi, |x - ↑(cls x)| < η
  exact ⟨G, h2.fintype, cls, (↑), fun g => h1 g.2, fun x hx => (h5 x hx).le⟩

/-! ### Sampling -/

variable {R : Type} [Fintype R] {δ δ' : ℝ} {p q : R → Prop}

/-- `p` fails with probability at most `δ`. -/
def Likely (δ : ℝ) (p : R → Prop) : Prop := 𝔼 ω, (if p ω then 0 else 1 : ℝ) ≤ δ

theorem Likely.mono (h : Likely δ p) (hδ : δ ≤ δ') (hp : ∀ ω, p ω → q ω) : Likely δ' q :=
  le_trans (expect_le_expect fun ω _ => by grind) (le_trans h hδ)

theorem Likely.and (h : Likely δ p) (h' : Likely δ' q) : Likely (δ + δ') fun ω => p ω ∧ q ω := by
  refine le_trans ?_ (add_le_add h h')
  --> ⊢ (𝔼 ω, if (fun ω => p ω ∧ q ω) ω then 0 else 1) ≤ (𝔼 ω, if p ω then 0 else 1) + 𝔼 ω, if q ω then 0 else 1
  rw [← expect_add_distrib]
  --> ⊢ (𝔼 ω, if (fun ω => p ω ∧ q ω) ω then 0 else 1) ≤ 𝔼 i, ((if p i then 0 else 1) + if q i then 0 else 1)
  exact expect_le_expect fun ω _ => by grind

theorem Likely.all {p : ι → R → Prop} {D : Finset ι} (h : ∀ i ∈ D, Likely δ (p i)) :
    Likely (#D * δ) fun ω => ∀ i ∈ D, p i ω := by
  induction D using Finset.induction_on with
  --> h : ∀ i ∈ ∅, Likely δ (p i)  ⊢ Likely (↑(#∅) * δ) fun ω => ∀ i ∈ ∅, p i ω
  | empty => simp [Likely]
  | insert i D hi ih =>
    --> i : ι;  hi : i ∉ D;  ih : (∀ i ∈ D, Likely δ (p i)) → Likely (↑(#D) * δ) fun ω => ∀ i ∈ D, p i ω
    --> h : ∀ i_1 ∈ insert i D, Likely δ (p i_1)
    --> ⊢ Likely (↑(#(insert i D)) * δ) fun ω => ∀ i_1 ∈ insert i D, p i_1 ω
    rw [forall_mem_insert] at h
    --> h : Likely δ (p i) ∧ ∀ x ∈ D, Likely δ (p x)
    exact ((ih h.2).and h.1).mono (by simp [hi, add_mul]) (by simp +contextual)

theorem Likely.exists [Nonempty R] (h : Likely δ p) (hδ : δ < 1) : ∃ ω, p ω := by
  contrapose! hδ
  --> hδ : ∀ (ω : R), ¬p ω  ⊢ 1 ≤ δ
  simpa [Likely, hδ] using h

theorem Likely.le_mean [Nonempty R] (h : Likely δ p) {f : R → ℝ} {c C : ℝ} (hC : 0 ≤ C)
    (h1 : ∀ ω, p ω → c ≤ f ω) (h2 : ∀ ω, c - C ≤ f ω) : c - C * δ ≤ 𝔼 ω, f ω := by
  unfold Likely at h
  --> h : (𝔼 ω, if p ω then 0 else 1) ≤ δ
  grw [← h, mul_expect, ← Fintype.expect_const (ι := R) c, ← expect_sub_distrib]
  --> ⊢ 𝔼 i, (c - C * if p i then 0 else 1) ≤ 𝔼 ω, f ω
  exact expect_le_expect fun ω _ => by split_ifs with h; /-> ω : R;  x✝ : ω ∈ univ;  h : p ω  ⊢ c - C * 0 ≤ f ω -/ exacts [by simpa using h1 ω h, by simpa using h2 ω]

theorem abs_mean_le [Nonempty R] {f : R → ℝ} {C : ℝ} (h : ∀ ω, |f ω| ≤ C) : |𝔼 ω, f ω| ≤ C :=
  (abs_expect_le _ _).trans (expect_le univ_nonempty fun ω _ => h ω)

theorem hoeffding (C : ℝ) (hδ : 0 < δ) : ∃ r, 0 ≤ r ∧ r < 1 ∧ ∀ (M : ℕ) (X : Type) [Fintype X] [Nonempty X]
    (h : X → ℝ), (∀ x, |h x| ≤ C) → Likely (r ^ M) fun ω : Fin M → X => 𝔼 t, h (ω t) ≤ 𝔼 x, h x + δ := by
  obtain ⟨D, hD, hD'⟩ : ∃ D, δ ≤ D ∧ 2 * C + δ ≤ D := exists_ge_ge _ _
  have hD0 := hδ.trans_le hD
  --> hD0 : 0 < D
  obtain ⟨l, hl, hl'⟩ := exists_pos_mul_lt hδ (D ^ 2)
  --> l : ℝ;  hl : 0 < l;  hl' : D ^ 2 * l < δ
  refine ⟨exp (l * (D ^ 2 * l - δ)), by positivity, exp_lt_one_iff.2 (by nlinarith), fun M X _ _ h hh => ?_⟩
  --> M : ℕ;  X : Type;  x✝¹ : Fintype X;  x✝ : Nonempty X;  h : X → ℝ;  hh : ∀ (x : X), |h x| ≤ C
  --> ⊢ Likely (rexp (l * (D ^ 2 * l - δ)) ^ M) fun ω => 𝔼 t, h (ω t) ≤ 𝔼 x, h x + δ
  have h0 := abs_mean_le hh
  --> h0 : |𝔼 ω, h ω| ≤ C
  calc _ ≤ 𝔼 ω : Fin M → X, ∏ t, exp (l * (h (ω t) - (𝔼 x, h x + δ))) := expect_le_expect fun ω _ => by
          --> ω : Fin M → X;  x✝ : ω ∈ univ
          --> ⊢ (if (fun ω => 𝔼 t, h (ω t) ≤ 𝔼 x, h x + δ) ω then 0 else 1) ≤ ∏ t, rexp (l * (h (ω t) - (𝔼 x, h x + δ)))
          split_ifs with hc
          --> hc : (fun ω => 𝔼 t, h (ω t) ≤ 𝔼 x, h x + δ) ω  ⊢ 0 ≤ ∏ t, rexp (l * (h (ω t) - (𝔼 x, h x + δ)))
          · positivity
          --> hc : ¬(fun ω => 𝔼 t, h (ω t) ≤ 𝔼 x, h x + δ) ω  ⊢ 1 ≤ ∏ t, rexp (l * (h (ω t) - (𝔼 x, h x + δ)))
          rw [← exp_sum, ← mul_sum, sum_sub_distrib, ← card_mul_expect, sum_const, nsmul_eq_mul, ← mul_sub]
          --> ⊢ 1 ≤ rexp (l * (↑(#univ) * (𝔼 i, h (ω i) - (𝔼 x, h x + δ))))
          have := sub_pos.2 (not_le.1 hc)
          --> this : 0 < 𝔼 t, h (ω t) - (𝔼 x, h x + δ)
          exact one_le_exp (by positivity)
    _ = (𝔼 x, exp (l * (h x - (𝔼 x, h x + δ)))) ^ M := by rw [expect_pow]; /-> ⊢ … = 𝔼 p ∈ Fintype.piFinset fun x => univ, ∏ i, rexp (l * (h (p i) - (𝔼 x, h x + δ))) -/ rfl
    _ ≤ _ := pow_le_pow_left₀ (expect_nonneg fun _ _ => by positivity) ?_ _
  --> ⊢ 𝔼 x, rexp (l * (h x - (𝔼 x, h x + δ))) ≤ rexp (l * (D ^ 2 * l - δ))
  calc _ ≤ 𝔼 x, (1 + l * (h x - (𝔼 x, h x + δ)) + (l * D) ^ 2) := expect_le_expect fun x _ => by
          --> x : X;  x✝ : x ∈ univ
          --> ⊢ rexp (l * (h x - (𝔼 x, h x + δ))) ≤ 1 + l * (h x - (𝔼 x, h x + δ)) + (l * D) ^ 2
          have h1 : |l * (h x - (𝔼 x, h x + δ))| ≤ l * D := by
            grw [abs_mul, abs_of_pos hl, abs_sub, abs_add_le, h0, hh, abs_of_pos hδ]
            --> ⊢ l * (C + (C + δ)) ≤ l * D
            gcongr; /-> ⊢ C + (C + δ) ≤ D -/ linarith
          have h2 := (abs_le.1 (abs_exp_sub_one_sub_id_le (h1.trans (by nlinarith)))).2
          --> h2 : rexp (l * (h x - (𝔼 x, h x + δ))) - 1 - l * (h x - (𝔼 x, h x + δ)) ≤ (l * (h x - (𝔼 x, h x + δ))) ^ 2
          linarith [sq_le_sq' (abs_le.1 h1).1 (abs_le.1 h1).2]
    _ ≤ _ := by
        simp only [expect_add_distrib, ← mul_expect, expect_sub_distrib, Fintype.expect_const]
        --> ⊢ 1 + l * (𝔼 x, h x - (𝔼 x, h x + δ)) + (l * D) ^ 2 ≤ rexp (l * (D ^ 2 * l - δ))
        linarith [add_one_le_exp (l * (D ^ 2 * l - δ))]

theorem uniform_conv (C : ℝ) (hδ : 0 < δ) (a : ℕ) : ∃ b, ∀ (ℓ : ℕ) (X : Type) [Fintype X] [Nonempty X]
    (H : Set (X → ℝ)), Small ℓ a H → Likely δ fun ω : Fin ((ℓ + 2) ^ b) → X =>
      ∀ h ∈ H, (∀ x, |h x| ≤ C) → |𝔼 t, h (ω t) - 𝔼 x, h x| ≤ δ := by
  obtain ⟨r, h0, h1, hr⟩ := hoeffding C hδ
  --> r : ℝ;  h0 : 0 ≤ r;  h1 : r < 1
  --> hr : ∀ (M : ℕ) (X : Type) [inst : Fintype X] [Nonempty X] (h : X → ℝ), (∀ (x : X), |h x| ≤ C) → Likely (r ^ M) fun ω => 𝔼 t, h (ω t) ≤ 𝔼 x, h x + δ
  obtain ⟨c, hc⟩ := exists_pow_lt_of_lt_one (show 0 < min (δ / 4) (1 / 2) by positivity) h1
  --> c : ℕ;  hc : r ^ c < min (δ / 4) (1 / 2)
  rw [lt_min_iff] at hc
  --> hc : r ^ c < δ / 4 ∧ r ^ c < 1 / 2
  refine ⟨c + a, fun ℓ X _ _ H ⟨F, hF, hs⟩ => ?_⟩
  --> ℓ : ℕ;  X : Type;  x✝² : Fintype X;  x✝¹ : Nonempty X;  H : Set (X → ℝ);  x✝ : Small ℓ a H
  --> F : Finset (X → ℝ);  hF : H ⊆ ↑F;  hs : #F ≤ 2 ^ (ℓ + 2) ^ a
  refine (Likely.all (D := {h ∈ F | ∀ x, |h x| ≤ C}) fun h hh => (hr _ X h (mem_filter.1 hh).2).and
    (hr _ X (-h ·) (by simpa using (mem_filter.1 hh).2))).mono ?_ fun ω hω h hh hb => ?_
  --> ⊢ ↑(#({h ∈ F | ∀ (x : X), |h x| ≤ C})) * (r ^ (ℓ + 2) ^ (c + a) + r ^ (ℓ + 2) ^ (c + a)) ≤ δ
  · have : r ^ (ℓ + 2) ^ (c + a) ≤ r ^ (c * (ℓ + 2) ^ a) :=
      pow_le_pow_of_le_one h0 h1.le (by grw [pow_add, ← le_scale ℓ c])
    grw [card_filter_le, hs, this]
    --> ⊢ ↑(2 ^ (ℓ + 2) ^ a) * (r ^ (c * (ℓ + 2) ^ a) + r ^ (c * (ℓ + 2) ^ a)) ≤ δ
    calc _ = 2 * (2 * r ^ c) ^ (ℓ + 2) ^ a := by push_cast; /-> ⊢ 2 ^ (ℓ + 2) ^ a * (r ^ (c * (ℓ + 2) ^ a) + r ^ (c * (ℓ + 2) ^ a)) = 2 * (2 * r ^ c) ^ (ℓ + 2) ^ a -/ ring
      _ ≤ 2 * (2 * r ^ c) := by gcongr 2 * ?_; /-> ⊢ (2 * r ^ c) ^ (ℓ + 2) ^ a ≤ 2 * r ^ c -/ exact pow_le_of_le_one (by positivity) (by linarith) (by positivity)
      _ ≤ _ := by linarith
  --> ω : Fin ((ℓ + 2) ^ (c + a)) → X
  --> hω : ∀ i ∈ {h ∈ F | ∀ (x : X), |h x| ≤ C}, 𝔼 t, i (ω t) ≤ 𝔼 x, i x + δ ∧ 𝔼 t, -i (ω t) ≤ 𝔼 x, -i x + δ
  --> h : X → ℝ;  hh : h ∈ H;  hb : ∀ (x : X), |h x| ≤ C
  · have := hω h (mem_filter.2 ⟨hF hh, hb⟩)
    --> this : 𝔼 t, h (ω t) ≤ 𝔼 x, h x + δ ∧ 𝔼 t, -h (ω t) ≤ 𝔼 x, -h x + δ
    simp only [expect_neg_distrib] at this
    --> this : 𝔼 t, h (ω t) ≤ 𝔼 x, h x + δ ∧ -𝔼 t, h (ω t) ≤ -𝔼 x, h x + δ
    exact abs_le.2 ⟨by linarith, by linarith⟩

end
end CS.Core

end

section -- Low.Cav.Learn



/-! Calibrated predictors, and their recovery from short random sketches. -/

set_option maxHeartbeats 200000

namespace CS.Cav
open Finset Real Trial Core Function
open scoped BigOperators Classical
noncomputable section

variable {𝔛 G α β : Type} {𝒦 𝒦' : Set (𝔛 → G)} {n m k K : ℕ} {C δ δ' : ℝ} {y : ℕ → ℝ}

/-- `g` is a function of at most `n` members of `𝒦`. -/
def Junta (𝒦 : Set (𝔛 → G)) (n : ℕ) (g : 𝔛 → α) : Prop :=
  ∃ T : Finset (𝔛 → G), ↑T ⊆ 𝒦 ∧ #T ≤ n ∧ ∀ x x', (∀ f ∈ T, f x = f x') → g x = g x'

theorem Junta.mono {g : 𝔛 → α} (h : Junta 𝒦 n g) (h𝒦 : 𝒦 ⊆ 𝒦') (hn : n ≤ m) : Junta 𝒦' m g :=
  h.imp fun _ h => ⟨h.1.trans h𝒦, h.2.1.trans hn, h.2.2⟩

theorem Junta.comp {g : 𝔛 → G} {φ : 𝔛 → α} (hg : Junta 𝒦 m g) (hφ : Junta (insert g 𝒦) n φ) (F : G → α → β) :
    Junta 𝒦 (m + n) fun x => F (g x) (φ x) := by
  obtain ⟨T, t1, t2, t3⟩ := hg
  --> T : Finset (𝔛 → G);  t1 : ↑T ⊆ 𝒦;  t2 : #T ≤ m;  t3 : ∀ (x x' : 𝔛), (∀ f ∈ T, f x = f x') → g x = g x'
  obtain ⟨U, u1, u2, u3⟩ := hφ
  --> U : Finset (𝔛 → G);  u1 : ↑U ⊆ insert g 𝒦;  u2 : #U ≤ n
  --> u3 : ∀ (x x' : 𝔛), (∀ f ∈ U, f x = f x') → φ x = φ x'
  refine ⟨T ∪ U.erase g, by simp [t1, u1], by grw [card_union_le, card_erase_le, t2, u2], fun x x' h => ?_⟩
  --> x x' : 𝔛;  h : ∀ f ∈ T ∪ U.erase g, f x = f x'
  --> ⊢ (fun x => F (g x) (φ x)) x = (fun x => F (g x) (φ x)) x'
  rw [forall_mem_union] at h
  --> h : (∀ a ∈ T, a x = a x') ∧ ∀ a ∈ U.erase g, a x = a x'
  have e := t3 x x' h.1
  --> e : g x = g x'
  exact congrArg₂ F e (u3 x x' fun f hf => if k : f = g then k ▸ e else h.2 f (mem_erase.2 ⟨k, hf⟩))

theorem small_junta (G α) [Fintype G] [Fintype α] [Nonempty G] [Nonempty α] (n a) :
    ∃ b, ∀ {ℓ 𝔛} {𝒦 : Set (𝔛 → G)}, Core.Small ℓ a 𝒦 → Core.Small ℓ b {g : 𝔛 → α | Junta 𝒦 n g} := by
  obtain ⟨b, hb⟩ : ∃ b, ∀ {ℓ β} {𝒦 : Set β}, Core.Small ℓ a 𝒦 → Core.Small ℓ b {T : Finset β | ↑T ⊆ 𝒦 ∧ #T ≤ n} := by
    induction n with
    --> ⊢ ∃ b, ∀ {ℓ : ℕ} {β : Type} {𝒦 : Set β}, Core.Small ℓ a 𝒦 → Core.Small ℓ b {T | ↑T ⊆ 𝒦 ∧ #T ≤ 0}
    | zero => exact ⟨0, fun _ => (Small.single ∅).subset (by simp)⟩
    | succ n ih =>
      --> ih : ∃ b, ∀ {ℓ : ℕ} {β : Type} {𝒦 : Set β}, Core.Small ℓ a 𝒦 → Core.Small ℓ b {T | ↑T ⊆ 𝒦 ∧ #T ≤ n}
      --> ⊢ ∃ b, ∀ {ℓ : ℕ} {β : Type} {𝒦 : Set β}, Core.Small ℓ a 𝒦 → Core.Small ℓ b {T | ↑T ⊆ 𝒦 ∧ #T ≤ n + 1}
      obtain ⟨b, ih⟩ := ih
      --> b : ℕ;  ih : ∀ {ℓ : ℕ} {β : Type} {𝒦 : Set β}, Core.Small ℓ a 𝒦 → Core.Small ℓ b {T | ↑T ⊆ 𝒦 ∧ #T ≤ n}
      refine ⟨_, fun h => ((Small.single ∅).union (h.biUnion fun f _ => (ih h).image (insert f))).subset fun T hT =>
        T.eq_empty_or_nonempty.imp_right fun ⟨f, hf⟩ => Set.mem_biUnion (hT.1 hf) ⟨_, ?_, insert_erase hf⟩⟩
      --> 𝒦✝ : Set β✝;  h : Core.Small ℓ✝ a 𝒦✝;  T : Finset β✝;  hT : T ∈ {T | ↑T ⊆ 𝒦✝ ∧ #T ≤ n + 1}
      --> x✝ : T.Nonempty;  f : β✝;  hf : f ∈ T  ⊢ T.erase f ∈ {T | ↑T ⊆ 𝒦✝ ∧ #T ≤ n}
      exact ⟨fun _ h => hT.1 (mem_of_mem_erase h), by simp [hf, hT.2]⟩
  refine ⟨_, fun h => ((hb h).biUnion fun T hT => ((Small.fin α).arrow (a := Fintype.card G ^ n) (ι := T → G) ?_).range
    fun F x => F (·.1 x)).subset fun g ⟨T, t1, t2, t3⟩ => Set.mem_biUnion (x := T) ⟨t1, t2⟩ ?_⟩
  --> 𝒦✝ : Set (𝔛✝ → G);  h : Core.Small ℓ✝ a 𝒦✝;  T : Finset (𝔛✝ → G);  hT : T ∈ {T | ↑T ⊆ 𝒦✝ ∧ #T ≤ n}
  --> ⊢ Fintype.card (↥T → G) ≤ (ℓ✝ + 2) ^ Fintype.card G ^ n
  · exact le_trans (by simpa using Nat.pow_le_pow_right Fintype.card_pos hT.2) (le_scale ..)
  --> 𝒦✝ : Set (𝔛✝ → G);  h : Core.Small ℓ✝ a 𝒦✝;  g : 𝔛✝ → α;  x✝ : g ∈ {g | Junta 𝒦✝ n g}
  --> T : Finset (𝔛✝ → G);  t1 : ↑T ⊆ 𝒦✝;  t2 : #T ≤ n
  --> t3 : ∀ (x x' : 𝔛✝), (∀ f ∈ T, f x = f x') → g x = g x'
  --> ⊢ g ∈ Set.range fun F x => F fun x_1 => ↑x_1 x
  · exact ((factorsThrough_iff (f := fun x (f : T) => f.1 x) g).1
      fun x x' e => t3 x x' fun f hf => congrFun e ⟨f, hf⟩).imp fun _ => Eq.symm

theorem plateau (loss : β → ℝ) (p : ℕ → β → Prop) (h0 : ∀ g, 0 ≤ loss g) {g} (hg : p 0 g) (hn : loss g < n * δ) :
    ∃ m < n, ∃ g, p m g ∧ ∀ g', p (m + 1) g' → loss g ≤ loss g' + δ := by
  by_contra! h
  --> h : ∀ m < n, ∀ (g : β), p m g → ∃ g', p (m + 1) g' ∧ loss g' + δ < loss g  ⊢ False
  suffices ∀ m ≤ n, ∃ g', p m g' ∧ loss g' + m * δ ≤ loss g from (this n le_rfl).elim fun g' h => by linarith [h0 g']
  intro m hm
  --> m : ℕ;  hm : m ≤ n
  induction m with
  --> hm : 0 ≤ n  ⊢ ∃ g', p 0 g' ∧ loss g' + ↑0 * δ ≤ loss g
  | zero => exact ⟨g, by simpa⟩
  | succ m ih =>
    --> ih : m ≤ n → ∃ g', p m g' ∧ loss g' + ↑m * δ ≤ loss g;  hm : m + 1 ≤ n
    --> ⊢ ∃ g', p (m + 1) g' ∧ loss g' + ↑(m + 1) * δ ≤ loss g
    obtain ⟨g', h1, h2⟩ := ih (by omega)
    --> g' : β;  h1 : p m g';  h2 : loss g' + ↑m * δ ≤ loss g
    exact (h m hm g' h1).imp fun _ h => ⟨h.1, by push_cast; /-> h : p (m + 1) x✝ ∧ loss x✝ + δ < loss g'  ⊢ loss x✝ + (↑m + 1) * δ ≤ loss g -/ linarith⟩

variable [Fintype 𝔛]

def fibre (c : 𝔛 → α) (d : 𝔛 → ℝ) (γ : α) : ℝ := ∑ x, if c x = γ then d x else 0

theorem sum_le_of_fibre {c : 𝔛 → α} {φ ψ d e : 𝔛 → ℝ} (hφ : φ.FactorsThrough c) (hψ : ψ.FactorsThrough c)
    (h : ∀ x, φ x * fibre c d (c x) ≤ ψ x * fibre c e (c x)) : ∑ x, φ x * d x ≤ ∑ x, ψ x * e x := by
  simp only [← sum_fiberwise_of_maps_to (s := univ) fun v => mem_image_of_mem c]
  --> ⊢ ∑ j ∈ image c univ, ∑ x with c x = j, φ x * d x ≤ ∑ j ∈ image c univ, ∑ x with c x = j, ψ x * e x
  refine sum_le_sum (forall_mem_image.2 fun x _ => ?_)
  --> x : 𝔛;  x✝ : x ∈ univ  ⊢ ∑ x with c x = c x, φ x * d x ≤ ∑ x with c x = c x, ψ x * e x
  simp only [fibre, ← sum_filter, mul_sum] at h
  --> h : ∀ (x : 𝔛), ∑ i with c i = c x, φ x * d i ≤ ∑ i with c i = c x, ψ x * e i
  exact le_of_eq_of_le (sum_congr rfl fun _ e => by rw [hφ (mem_filter.1 e).2])
    ((h x).trans_eq (sum_congr rfl fun _ e => by rw [hψ (mem_filter.1 e).2]))

theorem mean_le_of_sum {f g : 𝔛 → ℝ} (h : ∑ x, f x ≤ ∑ x, g x) : 𝔼 x, f x ≤ 𝔼 x, g x := by
  simp only [Fintype.expect_eq_sum_div_card]; /-> ⊢ (∑ x, f x) / ↑(Fintype.card 𝔛) ≤ (∑ x, g x) / ↑(Fintype.card 𝔛) -/ grw [h]

def Close (𝒦 : Set (𝔛 → G)) (n : ℕ) (δ : ℝ) (f g : 𝔛 → ℝ) : Prop :=
  ∀ φ, Junta 𝒦 n φ → (∀ x, |φ x| ≤ 1) → 𝔼 x, φ x * (f x - g x) ≤ δ

section
variable {f g f' : 𝔛 → ℝ}

theorem Close.mono (h : Close 𝒦 n δ f g) (h𝒦 : 𝒦' ⊆ 𝒦) (hδ : δ ≤ δ') : Close 𝒦' n δ' f g :=
  fun φ hφ hb => (h φ (hφ.mono h𝒦 le_rfl) hb).trans hδ

theorem Close.trans (h : Close 𝒦 n δ f f') (h' : Close 𝒦 n δ' f' g) : Close 𝒦 n (δ + δ') f g :=
  fun φ hφ hb => by simpa [mul_sub, expect_sub_distrib] using add_le_add (h φ hφ hb) (h' φ hφ hb)

theorem Close.symm (h : Close 𝒦 n δ f g) : Close 𝒦 n δ g f := fun φ hφ hb =>
  (expect_congr rfl fun _ _ => by ring).trans_le (h (-φ ·) (by simpa [Junta] using hφ) (by simpa))

end

theorem likely_coord {ι} [Fintype ι] [DecidableEq ι] {R : ι → Type} [∀ i, Fintype (R i)] [∀ i, Nonempty (R i)] (i : ι)
    {p : (∀ i, R i) → Prop} (h : ∀ ω, Likely δ fun r => p (update ω i r)) : Likely δ p := by
  have swap (f : (∀ i, R i) → ℝ) : 𝔼 ω, 𝔼 _ : R i, f ω = 𝔼 ω, 𝔼 r, f (update ω i r) := by
    simp only [Fintype.expect_eq_sum_div_card, ← sum_div]
    --> ⊢ (∑ i_1, ∑ x, f i_1) / ↑(Fintype.card (R i)) / ↑(Fintype.card ((i : ι) → R i)) = (∑ i_1, ∑ r, f (update i_1 i r)) / ↑(Fintype.card (R i)) / ↑(Fintype.card ((i : ι) → R i))
    rw [sum_update_swap i]
  --> swap : ∀ (f : ((i : ι) → R i) → ℝ), 𝔼 ω, 𝔼 x, f ω = 𝔼 ω, 𝔼 r, f (update ω i r)
  simp only [Fintype.expect_const] at swap
  --> swap : ∀ (f : ((i : ι) → R i) → ℝ), 𝔼 i, f i = 𝔼 ω, 𝔼 r, f (update ω i r)
  exact (swap _).trans_le (expect_le univ_nonempty fun ω _ => h ω)

theorem exists_sketch (G) [Fintype G] [Nonempty G] (hδ : 0 < δ) (n c a : ℕ) :
    ∃ b, ∀ ℓ 𝔛 [Fintype 𝔛] [Nonempty 𝔛], SmallT ℓ c 𝔛 →
    ∃ (R : Type) (_ : Fintype R) (_ : Nonempty R) (O : Finset _) (sk : R → (𝔛 → ℝ) → 𝔛 → ℝ),
      #O ≤ 2 ^ (ℓ + 2) ^ b ∧ (∀ ω f, sk ω f ∈ O) ∧ ∀ f (𝒦 : Set (𝔛 → G)), (∀ x, f x ∈ Set.Icc 0 1) → Core.Small ℓ a 𝒦 →
        Likely δ fun ω => Close 𝒦 n δ f (sk ω f) := by
  obtain ⟨A, _, cls, val, -, hcls⟩ := exists_round 0 1 zero_le_one (half_pos hδ)
  --> A : Type;  w✝ : Fintype A;  cls : ℝ → A;  val : A → ℝ
  --> hcls : ∀ x ∈ Set.Icc 0 1, |x - val (cls x)| ≤ δ / 2
  obtain ⟨a', ha⟩ := small_junta G SignType n a
  --> a' : ℕ
  --> ha : ∀ {ℓ : ℕ} {𝔛 : Type} {𝒦 : Set (𝔛 → G)}, Core.Small ℓ a 𝒦 → Core.Small ℓ a' {g | Junta 𝒦 n g}
  obtain ⟨M, hM⟩ := uniform_conv 1 (half_pos hδ) a'
  --> M : ℕ
  --> hM : ∀ (ℓ : ℕ) (X : Type) [inst : Fintype X] [Nonempty X] (H : Set (X → ℝ)), Core.Small ℓ a' H → Likely (δ / 2) fun ω => ∀ h ∈ H, (∀ (x : X), |h x| ≤ 1) → |𝔼 t, h (ω t) - 𝔼 x, h x| ≤ δ / 2
  refine ⟨c + Fintype.card A + 1 + M, fun ℓ 𝔛 _ _ h𝔛 => ?_⟩
  --> ℓ : ℕ;  𝔛 : Type;  x✝¹ : Fintype 𝔛;  x✝ : Nonempty 𝔛;  h𝔛 : SmallT ℓ c 𝔛
  --> ⊢ ∃ R x, ∃ (_ : Nonempty R), ∃ O sk, #O ≤ 2 ^ (ℓ + 2) ^ (c + Fintype.card A + 1 + M) ∧ …
  let emp (ω : Fin ((ℓ + 2) ^ M) → 𝔛) (v : _ → ℝ) (x) := 𝔼 t, if ω t = x then v t * Fintype.card 𝔛 else 0
  have e (φ : 𝔛 → ℝ) (ω v) : 𝔼 x, φ x * emp ω v x = 𝔼 t, φ (ω t) * v t := by
    simp only [emp, mul_expect]
    --> ⊢ (𝔼 i, 𝔼 i_1, φ i * if ω i_1 = i then v i_1 * ↑(Fintype.card 𝔛) else 0) = 𝔼 t, φ (ω t) * v t
    rw [expect_comm]
    --> ⊢ (𝔼 j, 𝔼 i, φ i * if ω j = i then v j * ↑(Fintype.card 𝔛) else 0) = 𝔼 t, φ (ω t) * v t
    simp [← mul_assoc, NNRat.smul_def, ← div_eq_inv_mul, ← mul_div_right_comm]
  clear_value emp
  obtain ⟨O, o1, o2⟩ := ((h𝔛.prod (.fin A)).arrow (Fintype.card_fin _).le).range fun o => emp (o · |>.1) fun t => val (o t).2
  --> O : Finset (𝔛 → ℝ);  o1 : (Set.range fun o => emp (fun x => (o x).1) fun t => val (o t).2) ⊆ ↑O
  --> o2 : #O ≤ 2 ^ (ℓ + 2) ^ (c + Fintype.card A + 1 + M)
  refine ⟨_, inferInstance, inferInstance, O, fun ω f => emp ω fun t => val (cls (f (ω t))), o2,
    fun ω f => o1 ⟨fun t => (_, _), rfl⟩, fun f 𝒦 hf h𝒦 => ?_⟩
  --> f : 𝔛 → ℝ;  𝒦 : Set (𝔛 → G);  hf : ∀ (x : 𝔛), f x ∈ Set.Icc 0 1;  h𝒦 : Core.Small ℓ a 𝒦
  --> ⊢ Likely δ fun ω => Close 𝒦 n δ f ((fun ω f => emp ω fun t => val (cls (f (ω t)))) ω f)
  refine (hM ℓ 𝔛 _ ((ha h𝒦).image fun s x => s x * f x)).mono (by linarith) fun ω hω φ ⟨T, t1, t2, t3⟩ hφ => ?_
  --> ω : Fin ((ℓ + 2) ^ M) → 𝔛
  --> hω : ∀ h ∈ (fun s x => ↑(s x) * f x) '' {g | Junta 𝒦 n g}, (∀ (x : 𝔛), |h x| ≤ 1) → |𝔼 t, h (ω t) - 𝔼 x, h x| ≤ δ / 2
  --> φ : 𝔛 → ℝ;  x✝ : Junta 𝒦 n φ;  hφ : ∀ (x : 𝔛), |φ x| ≤ 1;  T : Finset (𝔛 → G);  t1 : ↑T ⊆ 𝒦
  --> t2 : #T ≤ n;  t3 : ∀ (x x' : 𝔛), (∀ f ∈ T, f x = f x') → φ x = φ x'
  --> ⊢ 𝔼 x, φ x * (f x - (fun ω f => emp ω fun t => val (cls (f (ω t)))) ω f x) ≤ δ
  let c (x) (f : T) := f.1 x
  let d (x) := f x - emp ω (f ∘ ω) x
  let s (x) := SignType.sign (fibre c d (c x))
  have h1 := mean_le_of_sum (sum_le_of_fibre (c := c) (d := d) (e := d) (ψ := (s ·))
    (fun x x' e => t3 x x' fun f hf => congrFun e ⟨f, hf⟩) (fun _ _ e => by simp only [s, e])
    fun x => by grw [sign_mul_self, le_abs_self (_ * _), abs_mul, hφ, one_mul])
  --> h1 : 𝔼 x, φ x * d x ≤ 𝔼 x, ↑(s x) * d x
  have h2 := (abs_le.1 (hω _ ⟨s, ⟨T, t1, t2, fun x x' h => by
    --> x x' : 𝔛;  h : ∀ f ∈ T, f x = f x'  ⊢ s x = s x'
    simp only [s, show c x = c x' from funext fun f => h f f.2]⟩, rfl⟩ fun x => by
      --> x : 𝔛  ⊢ |(fun s x => ↑(s x) * f x) s x| ≤ 1
      dsimp only; cases s x <;> simp [abs_of_nonneg (hf x).1, (hf x).2])).1
  --> h2 : -(δ / 2) ≤ 𝔼 t, (fun s x => ↑(s x) * f x) s (ω t) - 𝔼 x, (fun s x => ↑(s x) * f x) s x
  have h3 : 𝔼 t, φ (ω t) * (f (ω t) - val (cls (f (ω t)))) ≤ δ / 2 :=
    expect_le univ_nonempty fun t _ => by grw [le_abs_self (_ * _), abs_mul, hφ, one_mul, hcls _ (hf _)]
  simp only [d, mul_sub, expect_sub_distrib, e, comp] at h1 h2 h3 ⊢
  --> h1 : 𝔼 i, φ i * f i - 𝔼 i, φ (ω i) * f (ω i) ≤ 𝔼 i, ↑(s i) * f i - 𝔼 i, ↑(s (ω i)) * f (ω i)
  --> h2 : -(δ / 2) ≤ 𝔼 i, ↑(s (ω i)) * f (ω i) - 𝔼 i, ↑(s i) * f i
  --> h3 : 𝔼 i, φ (ω i) * f (ω i) - 𝔼 i, φ (ω i) * val (cls (f (ω i))) ≤ δ / 2
  --> ⊢ 𝔼 i, φ i * f i - 𝔼 t, φ (ω t) * val (cls (f (ω t))) ≤ δ
  linarith

/-- A sketch of level `k` costs `T k` bits. -/
structure Memory (𝔛 : Type) (K : ℕ) (T : ℕ → ℕ) where
  R : Type
  [fin : Fintype R]
  [ne : Nonempty R]
  sk : R → ℕ → (𝔛 → ℝ) → 𝔛 → ℝ
  O : ℕ → Finset (𝔛 → ℝ)
  mem : ∀ k ≤ K, ∀ ω f, sk ω k f ∈ O k
  high : ∀ k > K, ∀ ω f, sk ω k f = 0
  card : ∀ k ≤ K, #(O k) ≤ 2 ^ T k

attribute [instance] Memory.fin Memory.ne

theorem exists_memory (G) [Fintype G] [Nonempty G] (hδ : 0 < δ) (n c K : ℕ) (g : ℕ → ℕ) :
    ∃ a : ℕ → ℕ, Antitone a ∧ (∀ k ≤ K + 1, g (a (k + 1)) ≤ a k) ∧ ∀ ℓ 𝔛 [Fintype 𝔛] [Nonempty 𝔛], SmallT ℓ c 𝔛 →
    ∃ ℳ : Memory 𝔛 K fun k => (ℓ + 2) ^ a k, ∀ k ≤ K, ∀ f (𝒦 : Set (𝔛 → G)), (∀ x, f x ∈ Set.Icc 0 1) →
      Core.Small ℓ (g (a (k + 1))) 𝒦 → Likely δ fun ω => Close 𝒦 n δ f (ℳ.sk ω k f) := by
  choose b hb using exists_sketch G hδ n c
  --> b : ℕ → ℕ
  --> hb : ∀ (a ℓ : ℕ) (𝔛 : Type) [inst : Fintype 𝔛] [Nonempty 𝔛], SmallT ℓ c 𝔛 → ∃ R x, ∃ (_ : Nonempty R), ∃ O sk, #O ≤ 2 ^ (ℓ + 2) ^ b a ∧ (∀ (ω : R) (f : 𝔛 → ℝ), sk ω f ∈ O) ∧ ∀ (f : 𝔛 → ℝ) (𝒦 : Set (𝔛 → G)), (∀ (x : 𝔛), f x ∈ Set.Icc 0 1) → Core.Small ℓ a 𝒦 → Likely δ fun ω => Close 𝒦 n δ f (sk ω f)
  let F (a) := a + g a + b (g a)
  obtain ⟨a, ha, e⟩ : ∃ a : ℕ → ℕ, Antitone a ∧ ∀ k ≤ K + 1, a k = F (a (k + 1)) :=
    ⟨fun k => F^[K + 2 - k] 0, fun _ _ _ => monotone_iterate_of_id_le (fun _ => by grind) (by omega) 0,
      fun k hk => by rw [← iterate_succ_apply' F]; /-> k : ℕ;  hk : k ≤ K + 1  ⊢ (fun k => F^[K + 2 - k] 0) k = F^[(K + 2 - (k + 1)).succ] 0 -/ exact congrArg (F^[·] 0) (by omega)⟩
  refine ⟨a, ha, fun k hk => by simp only [e k hk, F]; omega, fun ℓ 𝔛 _ _ h => ?_⟩
  --> ℓ : ℕ;  𝔛 : Type;  x✝¹ : Fintype 𝔛;  x✝ : Nonempty 𝔛;  h : SmallT ℓ c 𝔛
  choose R fin ne O sk h1 h2 h3 using fun k => hb (g (a (k + 1))) ℓ 𝔛 h
  --> R : ℕ → Type;  fin : (k : ℕ) → Fintype (R k);  ne : ∀ (k : ℕ), Nonempty (R k);  O : ℕ → Finset (𝔛 → ℝ)
  --> sk : (k : ℕ) → R k → (𝔛 → ℝ) → 𝔛 → ℝ;  h1 : ∀ (k : ℕ), #(O k) ≤ 2 ^ (ℓ + 2) ^ b (g (a (k + 1)))
  --> h2 : ∀ (k : ℕ) (ω : R k) (f : 𝔛 → ℝ), sk k ω f ∈ O k
  --> h3 : ∀ (k : ℕ) (f : 𝔛 → ℝ) (𝒦 : Set (𝔛 → G)), (∀ (x : 𝔛), f x ∈ Set.Icc 0 1) → Core.Small ℓ (g (a (k + 1))) 𝒦 → Likely δ fun ω => Close 𝒦 n δ f (sk k ω f)
  refine ⟨⟨∀ k : Fin (K + 1), R k, fun ω k => if h : k ≤ K then sk k (ω ⟨k, by omega⟩) else 0, O,
    fun k hk => by simp [hk, h2], fun k hk => by simp [hk.not_ge], fun k hk => (h1 k).trans ?_⟩,
    fun k hk f 𝒦 hf h => likely_coord ⟨k, by omega⟩ fun _ => by simpa [hk] using h3 k f 𝒦 hf h⟩
  --> k : ℕ;  hk : k ≤ K  ⊢ 2 ^ (ℓ + 2) ^ b (g (a (k + 1))) ≤ 2 ^ (ℓ + 2) ^ a k
  simp only [e k (by omega), F]
  --> ⊢ 2 ^ (ℓ + 2) ^ b (g (a (k + 1))) ≤ 2 ^ (ℓ + 2) ^ (a (k + 1) + g (a (k + 1)) + b (g (a (k + 1))))
  gcongr <;> omega

/-- A net of `[0, C]`, and a number of rounds of boosting. -/
structure Alphabet (y : ℕ → ℝ) (C δ : ℝ) where
  G : Type
  [fin : Fintype G]
  bit : Prop ↪ G
  val : G → ℝ
  cls : ℝ → G
  Λ : ℕ
  pos : 0 < δ
  rounds : 1 < Λ * (δ ^ 2 / 2)
  mem : ∀ g, val g ∈ Set.Icc 0 C
  near : ∀ k, ∀ a ∈ Set.Icc 0 C, |exp (-(y k * a)) - exp (-(y k * val (cls a)))| ≤ δ ^ 2 / 4

attribute [instance] Alphabet.fin

instance (A : Alphabet y C δ) : Inhabited A.G := ⟨A.cls 0⟩

theorem boltz_mem (hy : Exponents y) (k) {a} (h : 0 ≤ a) : exp (-(y k * a)) ∈ Set.Icc 0 1 := by
  simp [exp_nonneg, hy.pos, h]

theorem exists_alphabet (hy : Exponents y) (hC : 0 ≤ C) (hδ : 0 < δ) : Nonempty (Alphabet y C δ) := by
  obtain ⟨η, hη, h⟩ := exists_pos_mul_lt (show 0 < δ ^ 2 / 4 by positivity) (y 0)
  --> η : ℝ;  hη : 0 < η;  h : y 0 * η < δ ^ 2 / 4
  obtain ⟨G, _, cls, val, h1, h2⟩ := exists_round 0 C hC hη
  --> G : Type;  w✝ : Fintype G;  cls : ℝ → G;  val : G → ℝ;  h1 : ∀ (g : G), val g ∈ Set.Icc 0 C
  --> h2 : ∀ x ∈ Set.Icc 0 C, |x - val (cls x)| ≤ η
  obtain ⟨Λ, hΛ⟩ := exists_lt_nsmul (show 0 < δ ^ 2 / 2 by positivity) 1
  --> Λ : ℕ;  hΛ : 1 < Λ • (δ ^ 2 / 2)
  refine ⟨⟨G × Prop, .sectR (cls 0) _, (val ·.1), (cls ·, True), Λ, hδ, by simpa using hΛ, fun _ => h1 _, fun k a ha => ?_⟩⟩
  --> k : ℕ;  a : ℝ;  ha : a ∈ Set.Icc 0 C
  --> ⊢ |rexp (-(y k * a)) - rexp (-(y k * val (cls a, True).1))| ≤ δ ^ 2 / 4
  have lip {a b} (ha : 0 ≤ a) (hb : b - a ≤ η) : exp (-(y k * a)) - exp (-(y k * b)) ≤ δ ^ 2 / 4 := by
    have := hy.pos k
    --> this : 0 < y k
    have : y k * (b - a) ≤ δ ^ 2 / 4 := by grw [hb, le_first hy k, h]
    grw [show -(y k * b) = -(y k * a) + -(y k * (b - a)) by ring, exp_add, ← add_one_le_exp (-(_ * (_ - _))), this]
    --> ⊢ rexp (-(y k * a)) - rexp (-(y k * a)) * (-(δ ^ 2 / 4) + 1) ≤ δ ^ 2 / 4
    nlinarith [(boltz_mem hy k ha).2]
  have := abs_sub_le_iff.1 (h2 a ha)
  --> this : a - val (cls a) ≤ η ∧ val (cls a) - a ≤ η
  exact abs_sub_le_iff.2 ⟨lip ha.1 this.2, lip (h1 _).1 this.1⟩

def boltz (y : ℕ → ℝ) (ρ : 𝔛 → ℝ) (k : ℕ) (e : 𝔛 → ℝ) (x : 𝔛) : ℝ := ρ x * exp (-(y k * e x))

namespace Alphabet
variable [Nonempty 𝔛] (A : Alphabet y C δ) {ρ : 𝔛 → ℝ}

theorem exists_proj (hy : Exponents y) (k) (u : ℝ) : ∃ g, ∀ a ∈ Set.Icc 0 C,
    (exp (-(y k * a)) - exp (-(y k * A.val g))) ^ 2 ≤ (exp (-(y k * a)) - u) ^ 2 + δ ^ 2 / 2 := by
  have hC := (A.mem default).1.trans (A.mem _).2
  --> hC : 0 ≤ C
  have h {a} (ha : a ∈ Set.Icc 0 C) : exp (-(y k * a)) ∈ Set.Icc (exp (-(y k * C))) (exp (-(y k * 0))) := by
    simp [hy.pos, ha.1, ha.2]
  have h0 := (h ⟨le_rfl, hC⟩).1
  --> h0 : rexp (-(y k * C)) ≤ rexp (-(y k * 0))
  obtain ⟨b, hb, e⟩ := intermediate_value_Icc' hC (f := fun a => exp (-(y k * a))) (by fun_prop) (Set.projIcc _ _ h0 u).2
  --> b : ℝ;  hb : b ∈ Set.Icc 0 C
  --> e : (fun a => rexp (-(y k * a))) b = ↑(Set.projIcc (rexp (-(y k * C))) (rexp (-(y k * 0))) h0 u)
  refine ⟨A.cls b, fun a ha => ?_⟩
  --> a : ℝ;  ha : a ∈ Set.Icc 0 C
  --> ⊢ (rexp (-(y k * a)) - rexp (-(y k * A.val (A.cls b)))) ^ 2 ≤ (rexp (-(y k * a)) - u) ^ 2 + δ ^ 2 / 2
  grw [← sq_le_sq.2 (Set.abs_projIcc_sub_projIcc (d := u) h0), ← e, Set.projIcc_of_mem _ (h ha)]
  --> ⊢ … ≤ (↑⟨rexp (-(y k * a)), ⋯⟩ - (fun a => rexp (-(y k * a))) b) ^ 2 + δ ^ 2 / 2
  obtain ⟨_, _⟩ := boltz_mem hy k ha.1
  --> left✝ : 0 ≤ rexp (-(y k * a));  right✝ : rexp (-(y k * a)) ≤ 1
  obtain ⟨_, _⟩ := boltz_mem hy k hb.1
  --> left✝ : 0 ≤ rexp (-(y k * b));  right✝ : rexp (-(y k * b)) ≤ 1
  obtain ⟨_, _⟩ := boltz_mem hy k (A.mem (A.cls b)).1
  --> left✝ : 0 ≤ rexp (-(y k * A.val (A.cls b)));  right✝ : rexp (-(y k * A.val (A.cls b))) ≤ 1
  dsimp only
  --> ⊢ … ≤ (rexp (-(y k * a)) - rexp (-(y k * b))) ^ 2 + δ ^ 2 / 2
  nlinarith [abs_le.1 (A.near k b hb)]

theorem calibrate (hy : Exponents y) (hρ : ∀ x, ρ x ∈ Set.Icc 0 1) (n k) (𝒦 : Set (𝔛 → A.G)) (e : 𝔛 → A.G) :
    ∃ g, Junta 𝒦 (A.Λ * n + 1) g ∧ Close (insert g 𝒦) n δ (boltz y ρ k (A.val ∘ e)) (boltz y ρ k (A.val ∘ g)) := by
  choose pr hπ using A.exists_proj hy k
  --> pr : ℝ → A.G
  --> hπ : ∀ (u a : ℝ), a ∈ Set.Icc 0 C → (rexp (-(y k * a)) - rexp (-(y k * A.val (pr u)))) ^ 2 ≤ (rexp (-(y k * a)) - u) ^ 2 + δ ^ 2 / 2
  let F (g) := exp (-(y k * A.val g))
  have hF (g) : 0 ≤ F g ∧ F g ≤ 1 := boltz_mem hy k (A.mem g).1
  obtain ⟨m, hm, g, hg, h⟩ := plateau (fun g : 𝔛 → A.G => 𝔼 x, ρ x * (F (e x) - F (g x)) ^ 2) (fun m => Junta 𝒦 (m * n))
    (fun _ => expect_nonneg fun x _ => mul_nonneg (hρ x).1 (sq_nonneg _)) (g := fun _ => default) ⟨∅, by simp⟩
    (A.rounds.trans_le' (expect_le univ_nonempty fun x _ => mul_le_one₀ (hρ x).2 (sq_nonneg _)
      (by nlinarith only [hF (e x), hF default])))
  --> m : ℕ;  hm : m < A.Λ;  g : 𝔛 → A.G;  hg : Junta 𝒦 (m * n) g
  --> h : ∀ (g' : 𝔛 → A.G), Junta 𝒦 ((m + 1) * n) g' → 𝔼 x, ρ x * (F (e x) - F (g x)) ^ 2 ≤ 𝔼 x, ρ x * (F (e x) - F (g' x)) ^ 2 + δ ^ 2 / 2
  refine ⟨g, hg.mono subset_rfl (by nlinarith), fun φ hφ hb => le_of_mul_le_mul_left ?_ (mul_pos two_pos A.pos)⟩
  --> φ : 𝔛 → ℝ;  hφ : Junta (insert g 𝒦) n φ;  hb : ∀ (x : 𝔛), |φ x| ≤ 1
  --> ⊢ 2 * δ * 𝔼 x, φ x * (boltz y ρ k (A.val ∘ e) x - boltz y ρ k (A.val ∘ g) x) ≤ 2 * δ * δ
  rw [add_one_mul] at h
  --> h : ∀ (g' : 𝔛 → A.G), Junta 𝒦 (m * n + n) g' → …
  have := (h _ (hg.comp hφ fun g u => pr (F g + δ * u))).trans (add_le_add_left (expect_le_expect
    (g := fun x => ρ x * (F (e x) - F (g x)) ^ 2 - 2 * δ * (φ x * (ρ x * F (e x) - ρ x * F (g x))) + 3 / 2 * δ ^ 2) fun x _ => by
      --> x : 𝔛;  x✝ : x ∈ univ
      --> ⊢ ρ x * (F (e x) - F (pr (F (g x) + δ * φ x))) ^ 2 ≤ ρ x * (F (e x) - F (g x)) ^ 2 - 2 * δ * (φ x * (ρ x * F (e x) - ρ x * F (g x))) + 3 / 2 * δ ^ 2
      have h1 := mul_le_one₀ (hρ x).2 (sq_nonneg _) ((sq_le_one_iff_abs_le_one _).2 (hb x))
      --> h1 : ρ x * φ x ^ 2 ≤ 1
      have := (hρ x).1
      --> this : 0 ≤ ρ x
      linear_combination ρ x * hπ (F (g x) + δ * φ x) _ (A.mem (e x)) + δ ^ 2 * h1 + δ ^ 2 / 2 * (hρ x).2) _)
  --> this : 𝔼 x, ρ x * (F (e x) - F (g x)) ^ 2 ≤ 𝔼 i, (ρ i * (F (e i) - F (g i)) ^ 2 - 2 * δ * (φ i * (ρ i * F (e i) - ρ i * F (g i))) + 3 / 2 * δ ^ 2) + δ ^ 2 / 2
  simp only [expect_add_distrib, expect_sub_distrib, ← mul_expect, Fintype.expect_const, F] at this
  --> this : 𝔼 i, ρ i * (rexp (-(y k * A.val (e i))) - rexp (-(y k * A.val (g i)))) ^ 2 ≤ 𝔼 i, ρ i * (rexp (-(y k * A.val (e i))) - rexp (-(y k * A.val (g i)))) ^ 2 - 2 * δ * 𝔼 i, φ i * (ρ i * rexp (-(y k * A.val (e i))) - ρ i * rexp (-(y k * A.val (g i)))) + 3 / 2 * δ ^ 2 + δ ^ 2 / 2
  simp only [boltz, comp]
  --> ⊢ 2 * δ * 𝔼 x, φ x * (ρ x * rexp (-(y k * A.val (e x))) - ρ x * rexp (-(y k * A.val (g x)))) ≤ 2 * δ * δ
  linarith

variable (ρ n) (c : 𝔛 → ℝ) (𝒦 : ℕ → Set (𝔛 → A.G)) (o : ℕ → 𝔛 → ℝ)

/-- The ideal predictor `e k` is still good for the cost `c` and the classes `𝒦`. -/
def Fresh (e : ℕ → 𝔛 → A.G) : ℕ → Prop
  | 0 => Close (𝒦 1) n δ (boltz y ρ 0 c) (boltz y ρ 0 (A.val ∘ e 0))
  | k + 1 => e (k + 1) ∈ 𝒦 (k + 1) ∧
    Close (insert (e (k + 1)) (𝒦 (k + 2))) n δ (boltz y ρ k (A.val ∘ e k)) (boltz y ρ k (A.val ∘ e (k + 1)))

/-- Judging by the sketches `o`, `g` is as good as `e (k + 1)`. -/
def Fit (k : ℕ) (g : 𝔛 → A.G) : Prop := g ∈ 𝒦 (k + 1) ∧
  Close (insert g (𝒦 (k + 2))) n (δ + δ) (o k) (boltz y ρ k (A.val ∘ g)) ∧
  Close (𝒦 (k + 2)) n (δ + δ) (boltz y ρ (k + 1) (A.val ∘ g)) (o (k + 1))

def pick (p : (𝔛 → A.G) → Prop) : 𝔛 → A.G := if h : ∃ g, p g then h.choose else fun _ => default

def guess : ℕ → 𝔛 → ℝ
  | 0 => c
  | k + 1 => A.val ∘ A.pick (A.Fit n ρ 𝒦 o k)

variable {A ρ n c 𝒦 o}

theorem guess_meas {x x'} (h : ∀ g ∈ 𝒦 (k + 1), g x = g x') :
    A.guess n ρ c 𝒦 o (k + 1) x = A.guess n ρ c 𝒦 o (k + 1) x' := by
  simp only [guess, pick]
  --> ⊢ (A.val ∘ if h : ∃ g, Fit n A ρ 𝒦 o k g then h.choose else fun x => default) x = (A.val ∘ if h : ∃ g, Fit n A ρ 𝒦 o k g then h.choose else fun x => default) x'
  split_ifs with e
  --> e : ∃ g, Fit n A ρ 𝒦 o k g  ⊢ (A.val ∘ e.choose) x = (A.val ∘ e.choose) x'
  exacts [congrArg A.val (h _ e.choose_spec.1), rfl]

theorem tower {e} (h𝒦 : Antitone 𝒦) (h : ∀ k ≤ K, A.Fresh n ρ c 𝒦 e k)
    (ho : ∀ k ≤ K, Close (𝒦 (k + 1)) n δ (boltz y ρ k (A.val ∘ e k)) (o k)) (hk : k < K) {U : Finset (𝔛 → A.G)}
    (hU : ↑U ⊆ 𝒦 (k + 2)) (hn : #U + K ≤ n) {φ : 𝔛 → ℝ} (hb : ∀ x, |φ x| ≤ 1)
    (hφ : ∀ x x', (∀ g ∈ U, g x = g x') →
      (∀ l ∈ Ico k K, A.guess n ρ c 𝒦 o (l + 1) x = A.guess n ρ c 𝒦 o (l + 1) x') → φ x = φ x') :
    𝔼 x, φ x * (boltz y ρ k (A.guess n ρ c 𝒦 o k) x - boltz y ρ k (A.guess n ρ c 𝒦 o (k + 1)) x) ≤ 4 * δ := by
  have sub {k g} (h : g ∈ 𝒦 (k + 1)) : insert g (𝒦 (k + 2)) ⊆ 𝒦 (k + 1) := Set.insert_subset h (h𝒦 (by omega))
  have fit (k) (hk : k < K) : A.Fit n ρ 𝒦 o k (A.pick (A.Fit n ρ 𝒦 o k)) := by
    obtain ⟨h1, h2⟩ := h _ hk
    --> h1 : e (k + 1) ∈ 𝒦 (k + 1)
    --> h2 : Close (insert (e (k + 1)) (𝒦 (k + 2))) n δ (boltz y ρ k (A.val ∘ e k)) (boltz y ρ k (A.val ∘ e (k + 1)))
    rw [pick, dif_pos ⟨_, h1, ((ho k hk.le).symm.mono (sub h1) le_rfl).trans h2,
      (ho _ hk).mono subset_rfl (by linarith [A.pos])⟩]
    --> ⊢ Fit n A ρ 𝒦 o k ⋯.choose
    exact Exists.choose_spec _
  have h1 : Close (𝒦 (k + 1)) n (δ + δ) (boltz y ρ k (A.guess n ρ c 𝒦 o k)) (o k) := by
    cases k
    --> hk : 0 < K;  hU : ↑U ⊆ 𝒦 (0 + 2)
    --> hφ : ∀ (x x' : 𝔛), (∀ g ∈ U, g x = g x') → (∀ l ∈ Ico 0 K, …) → φ x = φ x'
    --> ⊢ Close (𝒦 (0 + 1)) n (δ + δ) (boltz y ρ 0 (guess n A ρ c 𝒦 o 0)) (o 0)
    exacts [Close.trans (h 0 hk.le) (ho 0 hk.le), (fit _ (by omega)).2.2]
  refine ((h1.mono (sub (fit k hk).1) le_rfl).trans (fit k hk).2.1 φ ⟨U ∪ (Ico k K).image fun l => A.pick (A.Fit n ρ 𝒦 o l),
    ?_, by grw [card_union_le, card_image_le, ← hn]; simp, fun x x' e => ?_⟩ hb).trans (by linarith)
  --> ⊢ ↑(U ∪ image (fun l => A.pick (Fit n A ρ 𝒦 o l)) (Ico k K)) ⊆ insert (A.pick (Fit n A ρ 𝒦 o k)) (𝒦 (k + 2))
  · refine forall_mem_union.2 ⟨fun g hg => .inr (hU hg), forall_mem_image.2 fun l hl => ?_⟩
    --> l : ℕ;  hl : l ∈ Ico k K  ⊢ A.pick (Fit n A ρ 𝒦 o l) ∈ insert (A.pick (Fit n A ρ 𝒦 o k)) (𝒦 (k + 2))
    rw [mem_Ico] at hl
    --> hl : k ≤ l ∧ l < K
    exact hl.1.eq_or_lt.imp (fun e => by rw [e]) fun _ => h𝒦 (by omega) (fit l hl.2).1
  --> h : ∀ k ≤ K, Fresh n A ρ c 𝒦 e✝ k
  --> ho : ∀ k ≤ K, Close (𝒦 (k + 1)) n δ (boltz y ρ k (A.val ∘ e✝ k)) (o k);  x x' : 𝔛
  --> e : ∀ f ∈ U ∪ image (fun l => A.pick (Fit n A ρ 𝒦 o l)) (Ico k K), f x = f x'  ⊢ φ x = φ x'
  · rw [forall_mem_union, forall_mem_image] at e
    --> e : (∀ a ∈ U, a x = a x') ∧ ∀ ⦃x_1 : ℕ⦄, x_1 ∈ Ico k K → A.pick (Fit n A ρ 𝒦 o x_1) x = A.pick (Fit n A ρ 𝒦 o x_1) x'
    exact hφ x x' e.1 fun l hl => congrArg A.val (e.2 hl)

end Alphabet
end
end CS.Cav

end

section -- Low.Cav.Static


/-! A gadget is placed on sites `ι → Ω`, with a value in `V`. Given the observers' tests, a regularity lemma yields a
filtration of the sites. Adding a gadget costs at most its nested value, and deleting one gains nearly that much. -/

set_option maxHeartbeats 200000

namespace CS.Cav
open Finset Real Trial Core Function
open scoped BigOperators Classical
noncomputable section

variable {𝔛 α β : Type} {k K : ℕ} {C δ δ' θ z z' : ℝ} {y : ℕ → ℝ}

def down (K : ℕ) (top : α) (f : ℕ → α → α) (k : ℕ) : α := if k ≤ K then f k (down K top f (k + 1)) else top
termination_by K + 1 - k

theorem down_le {top : α} {f} (h : k ≤ K) : down K top f k = f k (down K top f (k + 1)) := by rw [down, if_pos h]

theorem down_gt {top : α} {f} (h : K < k) : down K top f k = top := by rw [down, if_neg h.not_ge]

theorem down_induction (K : ℕ) {p : ℕ → Prop} (top : ∀ k, K < k → p k) (step : ∀ k ≤ K, p (k + 1) → p k) (k) : p k :=
  if h : k ≤ K then step k h (down_induction K top step (k + 1)) else top k (not_le.1 h)
termination_by K + 1 - k

theorem acc_bound (hy : Exponents y) {e : ℕ → ℝ} (h : ∀ l, e l ∈ Set.Icc 0 C) : acc y K k e ≤ y 0 * C := by
  have h0 (l) := sub_nonneg.2 (hy.anti l)
  --> h0 : ∀ (l : ℕ), 0 ≤ y l - y (l + 1)
  have hC := (h 0).1.trans (h 0).2
  --> hC : 0 ≤ C
  calc _ ≤ _ := sum_le_sum fun l _ => mul_le_mul_of_nonneg_left (h _).2 (h0 l)
    _ ≤ _ := sum_le_sum_of_subset_of_nonneg (t := range K) (fun _ => by simp) fun l _ _ => mul_nonneg (h0 l) hC
    _ ≤ _ := by rw [← sum_mul, sum_range_sub']; /-> ⊢ (y 0 - y K) * C ≤ y 0 * C -/ nlinarith [hy.pos K]

section Above
variable [Fintype 𝔛] {ρ f g f' : 𝔛 → ℝ} {c : 𝔛 → α}

theorem mean_eq_of_sum (h : ∑ x, f x = ∑ x, g x) : 𝔼 x, f x = 𝔼 x, g x := by rw [expect, h, expect]

/-- Conditionally on `c`, the soft minimum of `f` at exponent `z` is at least that of `g`. -/
def Above (ρ : 𝔛 → ℝ) (c : 𝔛 → α) (δ z : ℝ) (f g : 𝔛 → ℝ) : Prop :=
  ∀ φ : 𝔛 → ℝ, φ.FactorsThrough c → (∀ v, φ v ∈ Set.Icc 0 1) → 𝔼 v, ρ v * (φ v * (exp (-(z * f v)) - exp (-(z * g v)))) ≤ δ

theorem Above.mono {c' : 𝔛 → β} (h : Above ρ c δ z f g) (hc : c'.FactorsThrough c) (hδ : δ ≤ δ') :
    Above ρ c' δ' z f g := fun φ hφ hb => (h φ (fun _ _ e => hφ (hc e)) hb).trans hδ

theorem Above.trans (h : Above ρ c δ z f f') (h' : Above ρ c δ' z f' g) : Above ρ c (δ + δ') z f g :=
  fun φ hφ hb => by simpa [mul_sub, expect_sub_distrib] using add_le_add (h φ hφ hb) (h' φ hφ hb)

theorem Above.jensen (h : Above ρ c δ z f g) (hρ : ∀ v, 0 ≤ ρ v) (hg : g.FactorsThrough c) (h1 : ∀ v, g v ∈ Set.Icc 0 C)
    (h0 : 0 < z') (hz : z' ≤ z) : Above ρ c (exp (z * C) * δ) z' f g := by
  intro φ hφ hb
  --> φ : 𝔛 → ℝ;  hφ : FactorsThrough φ c;  hb : ∀ (v : 𝔛), φ v ∈ Set.Icc 0 1
  --> ⊢ 𝔼 v, ρ v * (φ v * (rexp (-(z' * f v)) - rexp (-(z' * g v)))) ≤ rexp (z * C) * δ
  have hz0 := h0.trans_le hz
  --> hz0 : 0 < z
  obtain ⟨t, t0, t1, rfl⟩ : ∃ t, 0 ≤ t ∧ t ≤ 1 ∧ z' = t * z := ⟨z' / z, by positivity, (div_le_one hz0).2 hz, by field⟩
  --> ⊢ 𝔼 v, ρ v * (φ v * (rexp (-(t * z * f v)) - rexp (-(t * z * g v)))) ≤ rexp (z * C) * δ
  let a (v) := (z - t * z) * g v - z * C
  grw [← h (fun v => φ v * (t * exp (a v))) (fun v w e => by simp only [a, hφ e, hg e])
    fun v => unitInterval.mul_mem (hb v) (unitInterval.mul_mem ⟨t0, t1⟩
      ⟨exp_nonneg _, exp_le_one_iff.2 (by unfold a; nlinarith only [(h1 v).1, (h1 v).2, h0, hz0])⟩), mul_expect]
  --> ⊢ … ≤ 𝔼 i, rexp (z * C) * (ρ i * (φ i * (t * rexp (a i)) * (rexp (-(z * f i)) - rexp (-(z * g i)))))
  refine expect_le_expect fun v _ => ?_
  --> v : 𝔛;  x✝ : v ∈ univ
  --> ⊢ … ≤ rexp (z * C) * (ρ v * (φ v * (t * rexp (a v)) * (rexp (-(z * f v)) - rexp (-(z * g v)))))
  have := convexOn_exp.2 (x := z * C + a v + -(z * f v)) (y := z * C + a v + -(z * g v))
    trivial trivial t0 (sub_nonneg.2 t1) (by ring)
  --> this : rexp (t • (z * C + a v + -(z * f v)) + (1 - t) • (z * C + a v + -(z * g v))) ≤ t • rexp (z * C + a v + -(z * f v)) + (1 - t) • rexp (z * C + a v + -(z * g v))
  rw [show t • _ + _ = -(t * z * f v) by simp only [smul_eq_mul, a]; ring] at this
  --> this : rexp (-(t * z * f v)) ≤ t • rexp (z * C + a v + -(z * f v)) + (1 - t) • rexp (z * C + a v + -(z * g v))
  have := hρ v
  --> this : 0 ≤ ρ v
  have := (hb v).1
  --> this : 0 ≤ φ v
  grw [‹exp _ ≤ _›, show -(t * z * g v) = z * C + a v + -(z * g v) by ring]
  --> ⊢ ρ v * (φ v * (t • rexp (z * C + a v + -(z * f v)) + (1 - t) • rexp (z * C + a v + -(z * g v)) - rexp (z * C + a v + -(z * g v)))) ≤ …
  simp only [exp_add, smul_eq_mul]
  --> ⊢ ρ v * (φ v * (t * (rexp (z * C) * rexp (a v) * rexp (-(z * f v))) + (1 - t) * (rexp (z * C) * rexp (a v) * rexp (-(z * g v))) - rexp (z * C) * rexp (a v) * rexp (-(z * g v)))) ≤ …
  linarith

theorem above_shift {c : ℕ → 𝔛 → α} {u e : ℕ → 𝔛 → ℝ} (h : Nested y (K + 1) ρ c u) (hy : Exponents y)
    (h0 : θ ∈ Set.Ioo 0 1) (hθ : ∀ k, y k * (1 - θ) ≤ y (k + 4)) (hρ : ∀ v, 0 ≤ ρ v) (hδ : 0 ≤ δ) (hC : 0 ≤ C)
    (hu : ∀ k v, u k v ∈ Set.Icc 0 C) (he : e 0 = u 0)
    (hc : ∀ k < K, Above ρ (c (min (k + 4) (K + 1))) δ (y k) (e (k + 1)) (e k)) (hk : k ≤ K) :
    Above ρ (c (min (k + 3) (K + 1))) ((2 * exp (y 0 * C)) ^ k * δ) (y k) (e k) ((1 - θ) * u (min (k + 3) (K + 1)) ·) := by
  have hp := hy.pos
  --> hp : ∀ (k : ℕ), 0 < y k
  obtain ⟨h0, h1⟩ := h0
  --> h0 : 0 < θ;  h1 : θ < 1
  have hq (k v) : (1 - θ) * u k v ∈ Set.Icc 0 (u k v) := by constructor <;> nlinarith [(hu k v).1]
  have tower (k i j) (hj : i ≤ j) (hK : j ≤ min (k + 4) (K + 1)) :
      Above ρ (c j) 0 (y k) ((1 - θ) * u i ·) ((1 - θ) * u j ·) := by
    induction j, hj using Nat.le_induction with
    --> hK : i ≤ min (k + 4) (K + 1)
    --> ⊢ Above ρ (c i) 0 (y k) (fun x => (1 - θ) * u i x) fun x => (1 - θ) * u i x
    | base => simp [Above]
    | succ j hj ih =>
      --> ih : j ≤ min (k + 4) (K + 1) → Above ρ (c j) 0 (y k) (fun x => (1 - θ) * u i x) fun x => (1 - θ) * u j x
      --> hK : j + 1 ≤ min (k + 4) (K + 1)
      --> ⊢ Above ρ (c (j + 1)) 0 (y k) (fun x => (1 - θ) * u i x) fun x => (1 - θ) * u (j + 1) x
      have : Above ρ (c (j + 1)) 0 (y j) (u j) (u (j + 1)) :=
        fun φ hφ _ => by simp [expect, mul_sub, h.tower j (by omega) φ hφ]
      refine add_zero (0 : ℝ) ▸ ((ih (by omega)).mono (h.mono j.le_succ) le_rfl).trans ?_
      --> ⊢ Above ρ (c j.succ) 0 (y k) (fun x => (1 - θ) * u j x) fun x => (1 - θ) * u (j + 1) x
      simpa only [Above, mul_assoc, mul_zero] using this.jensen hρ (h.meas j (by omega)) (hu _)
        (by nlinarith [hp k]) ((hθ k).trans (antitone_nat_of_succ_le hy.anti (by omega)))
  induction k with
  | zero =>
    --> hk : 0 ≤ K
    --> ⊢ Above ρ (c (min (0 + 3) (K + 1))) ((2 * rexp (y 0 * C)) ^ 0 * δ) (y 0) (e 0) fun x => (1 - θ) * u (min (0 + 3) (K + 1)) x
    intro φ hφ hb
    --> φ : 𝔛 → ℝ;  hφ : FactorsThrough φ (c (min (0 + 3) (K + 1)));  hb : ∀ (v : 𝔛), φ v ∈ Set.Icc 0 1
    --> ⊢ 𝔼 v, ρ v * (φ v * (rexp (-(y 0 * e 0 v)) - rexp (-(y 0 * (fun x => (1 - θ) * u (min (0 + 3) (K + 1)) x) v)))) ≤ (2 * rexp (y 0 * C)) ^ 0 * δ
    grw [← hδ, mul_zero, ← tower 0 0 _ (by omega) (by omega) φ hφ hb, he]
    --> ⊢ 𝔼 v, ρ v * (φ v * (rexp (-(y 0 * u 0 v)) - …)) ≤ 𝔼 v, ρ v * (φ v * (rexp (-(y 0 * (fun x => (1 - θ) * u 0 x) v)) - rexp (-(y 0 * (fun x => (1 - θ) * u (min (0 + 3) (K + 1)) x) v))))
    gcongr with v
    --> v : 𝔛;  a✝ : v ∈ univ  ⊢ 0 ≤ ρ v
    exacts [hρ v, (hb v).1, (hp 0).le, (hq ..).2]
  | succ k ih =>
    --> ih : k ≤ K → Above ρ (c (min (k + 3) (K + 1))) ((2 * rexp (y 0 * C)) ^ k * δ) (y k) (e k) fun x => (1 - θ) * u (min (k + 3) (K + 1)) x
    --> hk : k + 1 ≤ K
    --> ⊢ Above ρ (c (min (k + 1 + 3) (K + 1))) ((2 * rexp (y 0 * C)) ^ (k + 1) * δ) (y (k + 1)) (e (k + 1)) fun x => (1 - θ) * u (min (k + 1 + 3) (K + 1)) x
    refine ((((hc k hk).trans ((ih (by omega)).mono (h.mono (by omega)) le_rfl)).trans
      (tower k _ _ (by omega) le_rfl)).jensen hρ (fun v w e => ?_)
      (fun v => ⟨(hq ..).1, (hq ..).2.trans (hu ..).2⟩) (hp _) (hy.anti k)).mono (fun _ _ => id) ?_
    --> he : e✝ 0 = u 0;  hc : ∀ k < K, Above ρ (c (min (k + 4) (K + 1))) δ (y k) (e✝ (k + 1)) (e✝ k)
    --> ih : k ≤ K → Above ρ (c (min (k + 3) (K + 1))) ((2 * rexp (y 0 * C)) ^ k * δ) (y k) (e✝ k) …;  v w : 𝔛
    --> e : c (min (k + 4) (K + 1)) v = c (min (k + 4) (K + 1)) w
    --> ⊢ (1 - θ) * u (min (k + 4) (K + 1)) v = (1 - θ) * u (min (k + 4) (K + 1)) w
    · rw [Nat.succ_min_succ] at e ⊢
      --> e : c (min (k + 3) K).succ v = c (min (k + 3) K).succ w
      --> ⊢ (1 - θ) * u (min (k + 3) K).succ v = (1 - θ) * u (min (k + 3) K).succ w
      rw [h.meas _ (by omega) e]
    --> ⊢ rexp (y k * C) * (δ + (2 * rexp (y 0 * C)) ^ k * δ + 0) ≤ (2 * rexp (y 0 * C)) ^ (k + 1) * δ
    have : 1 ≤ (2 * exp (y 0 * C)) ^ k := one_le_pow₀ (by linarith [one_le_exp (mul_nonneg (hp 0).le hC)])
    calc _ ≤ exp (y 0 * C) * (2 * (2 * exp (y 0 * C)) ^ k * δ) := by gcongr; /-> ⊢ y k ≤ y 0 -/ exacts [le_first hy k, by nlinarith]
      _ = _ := by ring

end Above

/-- Observer `k` sees `anc k v`, and all see the move `mv v`. Partition functions below `z` are negligible. -/
structure Game (y : ℕ → ℝ) (K : ℕ) (ι V Mv : Type) where
  Q : V → ℝ
  anc : ℕ → V → V
  mv : V → Mv
  cost : (ι → Bool) → V → ℝ
  (C z θ : ℝ)
  hy : Exponents y
  ratio : ∀ k, y k * (1 - θ) ≤ y (k + 4)
  θ_mem : θ ∈ Set.Ioo 0 1
  z_pos : 0 < z
  Q_mem : ∀ v, Q v ∈ Set.Icc 0 1
  cost_mem : ∀ s v, cost s v ∈ Set.Icc 0 C
  mono : Coarser anc
  mv_anc : ∀ k, mv.FactorsThrough (anc k)

variable {ι V Mv Ω : Type} {T U : Finset (Finset Ω)}

def atom (T : Finset (Finset Ω)) (i : Ω) : Finset (Finset Ω) := {s ∈ T | i ∈ s}

theorem atom_eq {i j : Ω} : atom T i = atom T j ↔ ∀ s ∈ T, (i ∈ s ↔ j ∈ s) := filter_inj'

namespace Game
variable (Γ : Game y K ι V Mv)

def cell (T : Finset (Finset Ω)) (k : ℕ) (x : (ι → Ω) × V) := (fun a => atom T (x.1 a), Γ.anc k x.2)

theorem cell_eq {x x'} : Γ.cell T k x = Γ.cell T k x' ↔
    (∀ a, ∀ s ∈ T, (x.1 a ∈ s ↔ x'.1 a ∈ s)) ∧ Γ.anc k x.2 = Γ.anc k x'.2 := by simp [cell, funext_iff, atom_eq]

def ind (Z : Finset Ω) (j : Mv) (x : (ι → Ω) × V) : ℝ := if (∀ a, x.1 a ∈ Z) ∧ Γ.mv x.2 = j then 1 else 0

theorem ind_mem (Z : Finset Ω) (j x) : Γ.ind Z j x ∈ Set.Icc 0 1 := by unfold ind; /-> ⊢ (if (∀ (a : ι), x.1 a ∈ Z) ∧ Γ.mv x.2 = j then 1 else 0) ∈ Set.Icc 0 1 -/ split_ifs <;> simp

theorem ind_cell {Z} (h : Z ∈ T) (j) : (Γ.ind Z j).FactorsThrough (Γ.cell T k) := fun _ _ e => by
  --> ⊢ Γ.ind Z j x✝¹ = Γ.ind Z j x✝
  rw [cell_eq] at e
  --> e : (∀ (a : ι), ∀ s ∈ T, x✝¹.1 a ∈ s ↔ x✝.1 a ∈ s) ∧ Γ.anc k x✝¹.2 = Γ.anc k x✝.2
  simp only [ind, e.1 _ Z h, Γ.mv_anc k e.2]

def Sees (k : ℕ) (h : (ι → Ω) × V → α) : Prop := ∀ i, (fun v => h (i, v)).FactorsThrough (Γ.anc k)

def costs (τ : Ω → Bool) (x : (ι → Ω) × V) : ℝ := Γ.cost (τ ∘ x.1) x.2

variable [Fintype ι] [DecidableEq ι] [Fintype V] [Nonempty V] [Fintype Ω]

theorem C_nonneg : 0 ≤ Γ.C := (Γ.cost_mem default Classical.ofNonempty).elim le_trans

theorem exists_kernel (k) : ∃ κ : V → V → ℝ, (∀ v, 0 ≤ κ v ∧ ∑ w, κ v w ≤ 1) ∧ κ.FactorsThrough (Γ.anc k) ∧
    ∀ f φ : V → ℝ, f.FactorsThrough (Γ.anc k) → ∑ v, f v * (Γ.Q v * φ v) ≤ ∑ v, f v * (Γ.Q v * ∑ w, κ v w * φ w) := by
  have h0 (γ w) : 0 ≤ if Γ.anc k w = γ then Γ.Q w else 0 := ite_nonneg (Γ.Q_mem _).1 le_rfl
  refine ⟨fun v w => (if Γ.anc k w = Γ.anc k v then Γ.Q w else 0) / fibre (Γ.anc k) Γ.Q (Γ.anc k v), fun v =>
    ⟨fun _ => div_nonneg (h0 ..) (sum_nonneg fun _ _ => h0 ..), (sum_div ..).ge.trans (div_self_le_one _)⟩,
    fun _ _ e => by simp only [e], fun f φ hf => sum_le_of_fibre hf hf fun v => (congrArg _ ?_).le⟩
  --> f φ : V → ℝ;  hf : FactorsThrough f (Γ.anc k);  v : V
  --> ⊢ fibre (Γ.anc k) (fun v => Γ.Q v * φ v) (Γ.anc k v) = fibre (Γ.anc k) (fun v => Γ.Q v * ∑ w, (fun v w => (if Γ.anc k w = Γ.anc k v then Γ.Q w else 0) / fibre (Γ.anc k) Γ.Q (Γ.anc k v)) v w * φ w) (Γ.anc k v)
  simp +contextual only [fibre]
  --> ⊢ (∑ x, if Γ.anc k x = Γ.anc k v then Γ.Q x * φ x else 0) = ∑ x, if Γ.anc k x = Γ.anc k v then Γ.Q x * ∑ x, ((if Γ.anc k x = Γ.anc k v then Γ.Q x else 0) / ∑ x, if Γ.anc k x = Γ.anc k v then Γ.Q x else 0) * φ x else 0
  simp only [← ite_zero_mul, ← sum_mul, div_mul_eq_mul_div, ← sum_div]
  --> ⊢ ∑ x, … * φ x = (∑ i, if Γ.anc k i = Γ.anc k v then Γ.Q i else 0) * ((∑ i, (if Γ.anc k i = Γ.anc k v then Γ.Q i else 0) * φ i) / …)
  exact (mul_div_cancel_of_imp' fun h => by simp [(sum_eq_zero_iff_of_nonneg fun _ _ => h0 ..).1 h]).symm

theorem regular (B : ℝ) : ∃ n, ∀ (Ω) [Fintype Ω] [Nonempty Ω] (k γ) (h : (ι → Ω) × V → ℝ) (T₀),
    ∃ T, T₀ ⊆ T ∧ #T ≤ #T₀ + n * γ ∧ (Γ.Sees k h → 𝔼 x, Γ.Q x.2 * h x ^ 2 ≤ 6 → ∀ U, T ⊆ U → #U ≤ #T + γ →
      ∀ φ : (ι → Ω) × V → ℝ, (∀ i j, (∀ a, ∀ s ∈ U, (i a ∈ s ↔ j a ∈ s)) → ∀ v, φ (i, v) = φ (j, v)) → (∀ x, |φ x| ≤ B) →
      (∀ g : _ → ℝ, g.FactorsThrough (Γ.cell T k) → 𝔼 x, g x * (Γ.Q x.2 * φ x) = 0) → 𝔼 x, h x * (Γ.Q x.2 * φ x) ≤ Γ.z) := by
  obtain ⟨η, hη, hB⟩ := exists_pos_mul_lt Γ.z_pos (B ^ 2)
  --> η : ℝ;  hη : 0 < η;  hB : B ^ 2 * η < Γ.z
  obtain ⟨n, hn⟩ := exists_lt_nsmul (mul_pos hη Γ.z_pos) 6
  --> n : ℕ;  hn : 6 < n • (η * Γ.z)
  refine ⟨n, fun Ω _ _ k γ h T₀ => ?_⟩
  --> Ω : Type;  x✝¹ : Fintype Ω;  x✝ : Nonempty Ω;  k γ : ℕ;  h : (ι → Ω) × V → ℝ;  T₀ : Finset (Finset Ω)
  by_cases h6 : 𝔼 x, Γ.Q x.2 * h x ^ 2 ≤ 6
  swap
  --> h6 : ¬𝔼 x, Γ.Q x.2 * h x ^ 2 ≤ 6
  · exact ⟨T₀, subset_rfl, by simp, fun _ h => (h6 h).elim⟩
  --> h6 : 𝔼 x, Γ.Q x.2 * h x ^ 2 ≤ 6
  obtain ⟨m, hm, g, ⟨T, t1, t2, t3⟩, hg⟩ := plateau (fun g : _ → ℝ => 𝔼 x, Γ.Q x.2 * (h x - g x) ^ 2)
    (fun m g => ∃ T, T₀ ⊆ T ∧ #T ≤ #T₀ + m * γ ∧ g.FactorsThrough (Γ.cell T k)) (n := n) (δ := η * Γ.z)
    (fun _ => expect_nonneg fun x _ => mul_nonneg (Γ.Q_mem _).1 (sq_nonneg _)) (g := 0)
    ⟨T₀, subset_rfl, by simp, fun _ _ _ => rfl⟩ (by simpa using h6.trans_lt hn)
  --> m : ℕ;  hm : m < n;  g : (ι → Ω) × V → ℝ
  --> hg : ∀ (g' : (ι → Ω) × V → ℝ), (∃ T, T₀ ⊆ T ∧ #T ≤ #T₀ + (m + 1) * γ ∧ FactorsThrough g' (Γ.cell T k)) → 𝔼 x, Γ.Q x.2 * (h x - g x) ^ 2 ≤ 𝔼 x, Γ.Q x.2 * (h x - g' x) ^ 2 + η * Γ.z
  --> T : Finset (Finset Ω);  t1 : T₀ ⊆ T;  t2 : #T ≤ #T₀ + m * γ;  t3 : FactorsThrough g (Γ.cell T k)
  refine ⟨T, t1, by grw [t2, hm], fun hs _ U u1 u2 φ p1 p2 p3 => le_of_mul_le_mul_left ?_ hη⟩
  --> hs : Γ.Sees k h;  U : Finset (Finset Ω);  u1 : T ⊆ U;  u2 : #U ≤ #T + γ;  φ : (ι → Ω) × V → ℝ
  --> p1 : ∀ (i j : ι → Ω), (∀ (a : ι), ∀ s ∈ U, i a ∈ s ↔ j a ∈ s) → ∀ (v : V), φ (i, v) = φ (j, v)
  --> p2 : ∀ (x : (ι → Ω) × V), |φ x| ≤ B
  --> p3 : ∀ (g : (ι → Ω) × V → ℝ), FactorsThrough g (Γ.cell T k) → 𝔼 x, g x * (Γ.Q x.2 * φ x) = 0
  --> ⊢ η * 𝔼 x, h x * (Γ.Q x.2 * φ x) ≤ η * Γ.z
  obtain ⟨κ, k1, k2, k3⟩ := Γ.exists_kernel k
  --> κ : V → V → ℝ;  k1 : ∀ (v : V), 0 ≤ κ v ∧ ∑ w, κ v w ≤ 1;  k2 : FactorsThrough κ (Γ.anc k)
  --> k3 : ∀ (f φ : V → ℝ), FactorsThrough f (Γ.anc k) → ∑ v, f v * (Γ.Q v * φ v) ≤ ∑ v, f v * (Γ.Q v * ∑ w, κ v w * φ w)
  let ψ (x : _ × V) := ∑ w, κ x.2 w * φ (x.1, w)
  have h1 (x) : |ψ x| ≤ B := by
    grw [← mul_le_of_le_one_left ((abs_nonneg _).trans (p2 x)) (k1 x.2).2, sum_mul]
    --> ⊢ |ψ x| ≤ ∑ i, κ x.2 i * B
    exact (abs_sum_le_sum_abs ..).trans (sum_le_sum fun w _ => by grw [abs_mul, p2, abs_of_nonneg ((k1 _).1 w)])
  have h2 : 𝔼 x, (h x - g x) * (Γ.Q x.2 * φ x) ≤ 𝔼 x, (h x - g x) * (Γ.Q x.2 * ψ x) := mean_le_of_sum <| by
    --> ⊢ ∑ x, (h x - g x) * (Γ.Q x.2 * φ x) ≤ ∑ x, (h x - g x) * (Γ.Q x.2 * ψ x)
    simp only [Fintype.sum_prod_type]
    --> ⊢ ∑ x, ∑ x_1, (h (x, x_1) - g (x, x_1)) * (Γ.Q x_1 * φ (x, x_1)) ≤ ∑ x, ∑ x_1, (h (x, x_1) - g (x, x_1)) * (Γ.Q x_1 * ψ (x, x_1))
    exact sum_le_sum fun i _ => k3 _ _ fun _ _ e => congrArg₂ _ (hs i e) (t3 (Prod.ext rfl e))
  have h3 := (hg (fun x => g x + η * ψ x) ⟨U, t1.trans u1, by linarith, fun x x' e => by
    --> x x' : (ι → Ω) × V;  e : Γ.cell U k x = Γ.cell U k x'
    --> ⊢ (fun x => g x + η * ψ x) x = (fun x => g x + η * ψ x) x'
    rw [cell_eq] at e
    --> e : (∀ (a : ι), ∀ s ∈ U, x.1 a ∈ s ↔ x'.1 a ∈ s) ∧ Γ.anc k x.2 = Γ.anc k x'.2
    simp only [t3 (Γ.cell_eq.2 ⟨fun a s h => e.1 a s (u1 h), e.2⟩), ψ, k2 e.2, p1 _ _ e.1]⟩).trans
    (add_le_add_left (expect_le_expect
      (g := fun x => Γ.Q x.2 * (h x - g x) ^ 2 - 2 * η * ((h x - g x) * (Γ.Q x.2 * ψ x)) + η * Γ.z) fun x _ => by
        --> x : (ι → Ω) × V;  x✝ : x ∈ univ
        --> ⊢ Γ.Q x.2 * (h x - (g x + η * ψ x)) ^ 2 ≤ Γ.Q x.2 * (h x - g x) ^ 2 - 2 * η * ((h x - g x) * (Γ.Q x.2 * ψ x)) + η * Γ.z
        linear_combination η * hB + η ^ 2 * sq_le_sq' (abs_le.1 (h1 x)).1 (abs_le.1 (h1 x)).2 + (η * ψ x) ^ 2 * (Γ.Q_mem x.2).2) _)
  --> h3 : 𝔼 x, Γ.Q x.2 * (h x - g x) ^ 2 ≤ 𝔼 i, (Γ.Q i.2 * (h i - g i) ^ 2 - 2 * η * ((h i - g i) * (Γ.Q i.2 * ψ i)) + η * Γ.z) + η * Γ.z
  simp only [expect_add_distrib, expect_sub_distrib, ← mul_expect, Fintype.expect_const] at h3
  --> h3 : 𝔼 x, Γ.Q x.2 * (h x - g x) ^ 2 ≤ 𝔼 x, Γ.Q x.2 * (h x - g x) ^ 2 - 2 * η * 𝔼 i, (h i - g i) * (Γ.Q i.2 * ψ i) + η * Γ.z + η * Γ.z
  grw [← h2] at h3
  --> h3 : 𝔼 x, Γ.Q x.2 * (h x - g x) ^ 2 ≤ 𝔼 x, Γ.Q x.2 * (h x - g x) ^ 2 - 2 * η * 𝔼 x, (h x - g x) * (Γ.Q x.2 * φ x) + η * Γ.z + η * Γ.z
  simp only [sub_mul, expect_sub_distrib, p3 g t3] at h3
  --> h3 : 𝔼 x, Γ.Q x.2 * (h x - g x) ^ 2 ≤ 𝔼 x, Γ.Q x.2 * (h x - g x) ^ 2 - 2 * η * (𝔼 i, h i * (Γ.Q i.2 * φ i) - 0) + η * Γ.z + η * Γ.z
  linarith

structure Shows (τ : Ω → Bool) (T : ℕ → Finset (Finset Ω)) (u : ℕ → (ι → Ω) × V → ℝ) : Prop
    extends Nested y (K + 1) (Γ.Q ·.2) (fun k => Γ.cell (T k) k) u where
  mem : ∀ k x, u k x ∈ Set.Icc 0 Γ.C
  zero : u 0 = Γ.costs τ

/-- The partition function of the move `j` on the pool `Z`. -/
def Zf (Z : Finset Ω) (j : Mv) (f : (ι → Ω) × V → ℝ) : ℝ := 𝔼 x, Γ.Q x.2 * (Γ.ind Z j x * exp (f x))

theorem Zf_nonneg (Z : Finset Ω) (j f) : 0 ≤ Γ.Zf Z j f :=
  expect_nonneg fun _ _ => mul_nonneg (Γ.Q_mem _).1 (mul_nonneg (Γ.ind_mem ..).1 (exp_nonneg _))

theorem deletion : ∃ δ > 0, ∀ {Ω} [Fintype Ω] {τ : Ω → Bool} {T u Z} {e : ℕ → _}, Γ.Shows τ T u → (∀ k, Z ∈ T k) →
    e 0 = Γ.costs τ → (∀ k x, e k x ∈ Set.Icc 0 Γ.C) → (∀ k < K, ∀ φ : _ → ℝ, (∀ x, |φ x| ≤ 1) →
      (∀ x x', (letI l := min (k + 4) (K + 1); Γ.cell (T l) l x = Γ.cell (T l) l x') →
        (∀ l ∈ Ico k K, e (l + 1) x = e (l + 1) x') → φ x = φ x') →
      𝔼 x, φ x * (boltz y (Γ.Q ·.2) k (e k) x - boltz y (Γ.Q ·.2) k (e (k + 1)) x) ≤ δ) →
    ∀ j, ∀ k ≤ K, Γ.Zf Z j (fun x => tilt y K k (e · x)) ≤
      exp (y K * Γ.θ * Γ.C) * Γ.Zf Z j (fun x => -(y K * u (K + 1) x)) + Γ.z := by
  obtain ⟨δ, hδ, h⟩ := exists_pos_mul_lt Γ.z_pos ((2 * exp (y 0 * Γ.C)) ^ K + K * exp (y 0 * Γ.C))
  --> δ : ℝ;  hδ : 0 < δ;  h : ((2 * rexp (y 0 * Γ.C)) ^ K + ↑K * rexp (y 0 * Γ.C)) * δ < Γ.z
  refine ⟨δ, hδ, fun {Ω _ τ T u Z e} hu hZ e0 he cal j k hk =>
    le_of_add_le_of_nonneg_left (b := k * (exp (y 0 * Γ.C) * δ)) ?_ (by positivity)⟩
  --> Ω : Type;  x✝ : Fintype Ω;  τ : Ω → Bool;  T : ℕ → Finset (Finset Ω);  u : ℕ → (ι → Ω) × V → ℝ
  --> Z : Finset Ω;  e : ℕ → (ι → Ω) × V → ℝ;  hu : Γ.Shows τ T u;  hZ : ∀ (k : ℕ), Z ∈ T k
  --> e0 : e 0 = Γ.costs τ;  he : ∀ (k : ℕ) (x : (ι → Ω) × V), e k x ∈ Set.Icc 0 Γ.C
  --> cal : ∀ k < K, ∀ (φ : (ι → Ω) × V → ℝ), (∀ (x : (ι → Ω) × V), |φ x| ≤ 1) → (∀ (x x' : (ι → Ω) × V), Γ.cell (T (min (k + 4) (K + 1))) (min (k + 4) (K + 1)) x = Γ.cell (T (min (k + 4) (K + 1))) (min (k + 4) (K + 1)) x' → (∀ l ∈ Ico k K, e (l + 1) x = e (l + 1) x') → φ x = φ x') → 𝔼 x, φ x * (boltz y (fun x => Γ.Q x.2) k (e k) x - boltz y (fun x => Γ.Q x.2) k (e (k + 1)) x) ≤ δ
  --> j : Mv;  k : ℕ;  hk : k ≤ K  ⊢ … + ↑k * (rexp (y 0 * Γ.C) * δ) ≤ …
  induction hk using Nat.decreasingInduction with
  | self =>
    --> ⊢ (Γ.Zf Z j fun x => tilt y K K fun x_1 => e x_1 x) + ↑K * (rexp (y 0 * Γ.C) * δ) ≤ …
    have h1 := above_shift hu.1 Γ.hy Γ.θ_mem Γ.ratio (fun _ => (Γ.Q_mem _).1) hδ.le Γ.C_nonneg hu.mem (e0.trans hu.zero.symm)
      (fun k hk φ hφ hb => (expect_congr rfl fun _ _ => by simp only [boltz]; ring).trans_le (cal k hk (-φ ·)
        (fun x => by simp [abs_of_nonneg (hb x).1, (hb x).2]) fun _ _ e _ => by rw [hφ e]))
      le_rfl _ (Γ.ind_cell (hZ _) j) (Γ.ind_mem Z j)
    --> h1 : 𝔼 v, (fun x => Γ.Q x.2) v * (Γ.ind Z j v * (rexp (-(y K * e K v)) - rexp (-(y K * (fun x => (1 - Γ.θ) * u (min (K + 3) (K + 1)) x) v)))) ≤ (2 * rexp (y 0 * Γ.C)) ^ K * δ
    have h2 : Γ.Zf Z j (fun x => -(y K * ((1 - Γ.θ) * u (K + 1) x))) ≤
        exp (y K * Γ.θ * Γ.C) * Γ.Zf Z j fun x => -(y K * u (K + 1) x) := by
      simp only [Zf, mul_expect, mul_left_comm (exp _), ← exp_add]
      --> ⊢ 𝔼 i, Γ.Q i.2 * (Γ.ind Z j i * rexp (-(y K * ((1 - Γ.θ) * u (K + 1) i)))) ≤ 𝔼 i, Γ.Q i.2 * (Γ.ind Z j i * rexp (y K * Γ.θ * Γ.C + -(y K * u (K + 1) i)))
      gcongr with x
      --> x : (ι → Ω) × V;  a✝ : x ∈ univ  ⊢ 0 ≤ Γ.Q x.2
      exacts [(Γ.Q_mem _).1, (Γ.ind_mem ..).1, by nlinarith only [mul_pos (Γ.hy.pos K) Γ.θ_mem.1, (hu.mem (K + 1) x).2]]
    simp only [Zf, tilt_top, mul_sub, expect_sub_distrib, min_eq_right (by omega : K + 1 ≤ K + 3)] at h1 h2 ⊢
    --> h1 : 𝔼 i, Γ.Q i.2 * (Γ.ind Z j i * rexp (-(y K * e K i))) - 𝔼 i, Γ.Q i.2 * (Γ.ind Z j i * rexp (-(y K * ((1 - Γ.θ) * u (K + 1) i)))) ≤ (2 * rexp (y 0 * Γ.C)) ^ K * δ
    --> h2 : 𝔼 i, Γ.Q i.2 * (Γ.ind Z j i * rexp (-(y K * ((1 - Γ.θ) * u (K + 1) i)))) ≤ rexp (y K * Γ.θ * Γ.C) * 𝔼 i, Γ.Q i.2 * (Γ.ind Z j i * rexp (-(y K * u (K + 1) i)))
    --> ⊢ 𝔼 i, Γ.Q i.2 * (Γ.ind Z j i * rexp (-(y K * e K i))) + ↑K * (rexp (y 0 * Γ.C) * δ) ≤ rexp (y K * Γ.θ * Γ.C) * 𝔼 i, Γ.Q i.2 * (Γ.ind Z j i * rexp (-(y K * u (K + 1) i))) + Γ.z
    linarith
  | of_succ k hk ih =>
    --> hk : k < K
    --> ih : (Γ.Zf Z j fun x => tilt y K (k + 1) fun x_1 => e x_1 x) + ↑(k + 1) * (rexp (y 0 * Γ.C) * δ) ≤ (rexp (y K * Γ.θ * Γ.C) * Γ.Zf Z j fun x => -(y K * u (K + 1) x)) + Γ.z
    grw [← ih, Nat.cast_succ, add_one_mul, add_comm ((k : ℝ) * _), ← add_assoc, add_le_add_iff_right,
      ← cal k hk (fun x => Γ.ind Z j x * exp (acc y K k (e · x) - y 0 * Γ.C)) (fun x => ?_) fun x x' h h' => ?_]
    --> ⊢ … ≤ (Γ.Zf Z j fun x => tilt y K (k + 1) fun x_1 => e x_1 x) + rexp (y 0 * Γ.C) * 𝔼 x, Γ.ind Z j x * rexp ((acc y K k fun x_1 => e x_1 x) - y 0 * Γ.C) * (boltz y (fun x => Γ.Q x.2) k (e k) x - boltz y (fun x => Γ.Q x.2) k (e (k + 1)) x)
    · simp only [Zf, tilt_succ hk, mul_expect, ← expect_add_distrib]
      --> ⊢ 𝔼 i, Γ.Q i.2 * (Γ.ind Z j i * rexp (tilt y K k fun x => e x i)) ≤ 𝔼 i, (Γ.Q i.2 * (Γ.ind Z j i * rexp ((acc y K k fun x => e x i) + -(y k * e (k + 1) i))) + rexp (y 0 * Γ.C) * (Γ.ind Z j i * rexp ((acc y K k fun x => e x i) - y 0 * Γ.C) * (boltz y (fun x => Γ.Q x.2) k (e k) i - boltz y (fun x => Γ.Q x.2) k (e (k + 1)) i)))
      exact (expect_congr rfl fun _ _ => by simp only [tilt, boltz, exp_add, exp_sub]; field).le
    --> x : (ι → Ω) × V  ⊢ |Γ.ind Z j x * rexp ((acc y K k fun x_1 => e x_1 x) - y 0 * Γ.C)| ≤ 1
    · grw [abs_mul, abs_exp, acc_bound Γ.hy (he · x), abs_of_nonneg (Γ.ind_mem ..).1, (Γ.ind_mem ..).2]; /-> ⊢ 1 * rexp (y 0 * Γ.C - y 0 * Γ.C) ≤ 1 -/ simp
    --> x x' : (ι → Ω) × V
    --> h : Γ.cell (T (min (k + 4) (K + 1))) (min (k + 4) (K + 1)) x = Γ.cell (T (min (k + 4) (K + 1))) (min (k + 4) (K + 1)) x'
    --> h' : ∀ l ∈ Ico k K, e (l + 1) x = e (l + 1) x'
    --> ⊢ Γ.ind Z j x * rexp ((acc y K k fun x_1 => e x_1 x) - y 0 * Γ.C) = Γ.ind Z j x' * rexp ((acc y K k fun x => e x x') - y 0 * Γ.C)
    · rw [Γ.ind_cell (hZ _) j h, acc_congr (e' := (e · x')) fun l a b => h' l (mem_Ico.2 ⟨a, b⟩)]

structure Tests (h : ℕ → (ι → Ω) × V → ℝ) : Prop where
  nonneg : ∀ k x, 0 ≤ h k x
  sees : ∀ k, Γ.Sees k (h k)
  mass : ∀ k, 𝔼 x, Γ.Q x.2 * exp (h k x) ≤ 3

/-- The filtration `chain Z h`. Its level `k` is known to observer `k`. -/
structure Chain (Ω : Type) [Fintype Ω] (n : ℕ) where
  T : Finset Ω → (ℕ → (ι → Ω) × V → ℝ) → ℕ → Finset (Finset Ω)
  anti : ∀ Z h, Antitone (T Z h)
  top : ∀ Z h, ∀ k > K, T Z h k = {Z}
  card : ∀ Z h k, #(T Z h k) ≤ n
  congr : ∀ {Z h h' k}, (∀ l ≥ k, l ≤ K → h l = h' l) → T Z h k = T Z h' k
  cheap : ∀ {Z h τ u} j, Γ.Tests h → Γ.Shows τ (T Z h) u → ∀ k ≤ K,
    𝔼 x, h k x * (Γ.Q x.2 * (Γ.ind Z j x * (exp (tilt y K 0 (u · x)) - exp (tilt y K k (u · x))))) ≤ Γ.z

variable {Γ} {τ : Ω → Bool} {T : ℕ → Finset (Finset Ω)} {u : ℕ → (ι → Ω) × V → ℝ}

theorem Chain.mem {n} (c : Γ.Chain Ω n) (Z h k) : Z ∈ c.T Z h k :=
  c.anti Z h (k.le_add_right (K + 1)) (by simp [c.top Z h _ (Nat.le_add_left ..)])

theorem Shows.exp_le (hu : Γ.Shows τ T u) (k x) : exp (tilt y K k (u · x)) ≤ exp (y 0 * Γ.C) :=
  exp_le_exp.2 ((sub_le_self _ (mul_nonneg (Γ.hy.pos k).le (hu.mem ..).1)).trans (acc_bound Γ.hy (hu.mem · x)))

theorem Shows.lower (hu : Γ.Shows τ T u) : Nested y K (Γ.Q ·.2) (fun k => Γ.cell (T k) k) u :=
  ⟨hu.mono, fun k _ => hu.meas k (by omega), fun k _ => hu.tower k (by omega)⟩

theorem Shows.tilt_eq (hu : Γ.Shows τ T u) (hk : k ≤ K) {x x'} (e : Γ.cell (T k) k x = Γ.cell (T k) k x')
    (e0 : k = 0 → u 0 x = u 0 x') : tilt y K k (u · x) = tilt y K k (u · x') := by
  rw [tilt, hu.lower.acc_eq (hu.mono k.le_succ e), show u k x = u k x' from ?_, tilt]
  --> ⊢ u k x = u k x'
  cases k
  --> hk : 0 ≤ K;  e : Γ.cell (T 0) 0 x = Γ.cell (T 0) 0 x';  e0 : 0 = 0 → u 0 x = u 0 x'  ⊢ u 0 x = u 0 x'
  exacts [e0 rfl, hu.lower.meas _ hk e]

variable (Γ)

theorem exists_chain : ∃ n, ∀ (Ω) [Fintype Ω] [Nonempty Ω], Nonempty (Γ.Chain Ω n) := by
  obtain ⟨n, hn⟩ := Γ.regular (exp (y 0 * Γ.C))
  --> n : ℕ
  refine ⟨(n + 1) ^ (K + 1), fun Ω _ _ => ?_⟩
  --> Ω : Type;  x✝¹ : Fintype Ω;  x✝ : Nonempty Ω  ⊢ Nonempty (Γ.Chain Ω ((n + 1) ^ (K + 1)))
  choose f f1 f2 f3 using fun k => hn Ω k ((n + 1) ^ k)
  --> f : ℕ → ((ι → Ω) × V → ℝ) → Finset (Finset Ω) → Finset (Finset Ω)
  --> f1 : ∀ (k : ℕ) (h : (ι → Ω) × V → ℝ) (T₀ : Finset (Finset Ω)), T₀ ⊆ f k h T₀
  --> f2 : ∀ (k : ℕ) (h : (ι → Ω) × V → ℝ) (T₀ : Finset (Finset Ω)), #(f k h T₀) ≤ #T₀ + n * (n + 1) ^ k
  let T (Z) (h : ℕ → _) := down K {Z} fun k => f k (h k)
  have anti (Z h) : Antitone (T Z h) := antitone_nat_of_succ_le fun k => by
    --> Z : Finset Ω;  h : ℕ → (ι → Ω) × V → ℝ;  k : ℕ  ⊢ T Z h (k + 1) ⊆ T Z h k
    rcases le_or_gt k K with hk | hk
    --> hk : k ≤ K
    exacts [by simp [T, down_le hk, f1], by simp [T, down_gt, hk, hk.le]]
  have mem (Z h k) : Z ∈ T Z h k := anti Z h (k.le_add_right (K + 1)) (by simp [T, down_gt (Nat.le_add_left ..)])
  have card (Z h k) (hk : k ≤ K + 1) : #(T Z h 0) + 1 ≤ #(T Z h k) + (n + 1) ^ k := by
    induction k with
    --> hk : 0 ≤ K + 1  ⊢ #(T Z h 0) + 1 ≤ #(T Z h 0) + (n + 1) ^ 0
    | zero => rfl
    --> ih : k ≤ K + 1 → #(T Z h 0) + 1 ≤ #(T Z h k) + (n + 1) ^ k;  hk : k + 1 ≤ K + 1
    --> ⊢ #(T Z h 0) + 1 ≤ #(T Z h (k + 1)) + (n + 1) ^ (k + 1)
    | succ k ih => grw [ih (by omega), show T Z h k = _ from down_le (by omega), f2]; /-> ⊢ #(down K {Z} (fun k => f k (h k)) (k + 1)) + n * (n + 1) ^ k + (n + 1) ^ k ≤ … -/ exact le_of_eq (by ring)
  refine ⟨T, anti, fun _ _ _ => down_gt, fun Z h k => (card_le_card (anti Z h k.zero_le)).trans ?_, fun {Z h h' k} e => ?_,
    fun {Z h τ u} j hh hu k hk => ?_⟩
  --> Z : Finset Ω;  h : ℕ → (ι → Ω) × V → ℝ;  k : ℕ  ⊢ #(T Z h 0) ≤ (n + 1) ^ (K + 1)
  · simpa [T, down_gt, add_comm 1] using card Z h _ le_rfl
  --> Z : Finset Ω;  h h' : ℕ → (ι → Ω) × V → ℝ;  k : ℕ;  e : ∀ l ≥ k, l ≤ K → h l = h' l
  --> ⊢ T Z h k = T Z h' k
  · induction k using down_induction K with
    --> hk : K < k
    | top k hk => simp only [T, down_gt hk]
    --> hk : k ≤ K;  ih : (∀ l ≥ k + 1, l ≤ K → h l = h' l) → T Z h (k + 1) = T Z h' (k + 1)
    | step k hk ih => simpa only [T, down_le hk] using congrArg₂ (f k) (e k le_rfl hk) (ih fun l _ => e l (by omega))
  --> Z : Finset Ω;  h : ℕ → (ι → Ω) × V → ℝ;  τ : Ω → Bool;  u : ℕ → (ι → Ω) × V → ℝ;  j : Mv
  --> hh : Γ.Tests h;  hu : Γ.Shows τ (T Z h) u;  k : ℕ;  hk : k ≤ K
  --> ⊢ 𝔼 x, h k x * (Γ.Q x.2 * (Γ.ind Z j x * (rexp (tilt y K 0 fun x_1 => u x_1 x) - rexp (tilt y K k fun x_1 => u x_1 x)))) ≤ Γ.z
  specialize f3 k (h k) (T Z h (k + 1)) (hh.sees k)
  rw [← show T Z h k = f .. from down_le hk] at f3
  --> f3 : 𝔼 x, Γ.Q x.2 * h k x ^ 2 ≤ 6 → ∀ (U : Finset (Finset Ω)), T Z h k ⊆ U → #U ≤ #(T Z h k) + (n + 1) ^ k → ∀ (φ : (ι → Ω) × V → ℝ), (∀ (i j : ι → Ω), (∀ (a : ι), ∀ s ∈ U, i a ∈ s ↔ j a ∈ s) → ∀ (v : V), φ (i, v) = φ (j, v)) → (∀ (x : (ι → Ω) × V), |φ x| ≤ rexp (y 0 * Γ.C)) → (∀ (g : (ι → Ω) × V → ℝ), FactorsThrough g (Γ.cell (T Z h k) k) → 𝔼 x, g x * (Γ.Q x.2 * φ x) = 0) → 𝔼 x, h k x * (Γ.Q x.2 * φ x) ≤ Γ.z
  refine f3 ?_ (insert ({i | τ i} : Finset Ω) (T Z h 0)) ((anti Z h k.zero_le).trans (subset_insert ..))
    ((card_insert_le ..).trans (card Z h k (by omega))) _ (fun i i' e v => ?_) (fun x => ?_) fun g hg => ?_
  --> ⊢ 𝔼 x, Γ.Q x.2 * h k x ^ 2 ≤ 6
  · grw [show (6 : ℝ) = 3 * 2 by ring, ← hh.mass k, expect_mul]
    --> ⊢ 𝔼 x, Γ.Q x.2 * h k x ^ 2 ≤ 𝔼 i, Γ.Q i.2 * rexp (h k i) * 2
    simp only [mul_assoc]
    --> ⊢ 𝔼 x, Γ.Q x.2 * h k x ^ 2 ≤ 𝔼 i, Γ.Q i.2 * (rexp (h k i) * 2)
    gcongr with x
    --> x : (ι → Ω) × V;  a✝ : x ∈ univ  ⊢ 0 ≤ Γ.Q x.2
    exacts [(Γ.Q_mem _).1, by linarith [hh.nonneg k x, quadratic_le_exp_of_nonneg (hh.nonneg k x)]]
  --> i i' : ι → Ω;  e : ∀ (a : ι), ∀ s ∈ insert {i | τ i = true} (T Z h 0), i a ∈ s ↔ i' a ∈ s;  v : V
  --> ⊢ Γ.ind Z j (i, v) * (rexp (tilt y K 0 fun x => u x (i, v)) - rexp (tilt y K k fun x => u x (i, v))) = Γ.ind Z j (i', v) * (rexp (tilt y K 0 fun x => u x (i', v)) - rexp (tilt y K k fun x => u x (i', v)))
  · simp only [forall_mem_insert, forall_and] at e
    --> e : (∀ (x : ι), i x ∈ {i | τ i = true} ↔ i' x ∈ {i | τ i = true}) ∧ ∀ (x : ι), ∀ x_1 ∈ T Z h 0, i x ∈ x_1 ↔ i' x ∈ x_1
    have e' := (Γ.cell_eq (k := 0) (x := (i, v)) (x' := (i', v))).2 ⟨e.2, rfl⟩
    --> e' : Γ.cell (T Z h 0) 0 (i, v) = Γ.cell (T Z h 0) 0 (i', v)
    have e0 : u 0 (i, v) = u 0 (i', v) := hu.zero ▸ congrArg (Γ.cost · v) (funext (by simpa using e.1))
    rw [Γ.ind_cell (mem ..) j e', hu.tilt_eq K.zero_le e' fun _ => e0, hu.tilt_eq hk (hu.mono k.zero_le e') fun _ => e0]
  --> x : (ι → Ω) × V  ⊢ |Γ.ind Z j x * …| ≤ rexp (y 0 * Γ.C)
  · grw [abs_mul, abs_of_nonneg (Γ.ind_mem ..).1, (Γ.ind_mem ..).2, one_mul]
    --> ⊢ |rexp (tilt y K 0 fun x_1 => u x_1 x) - rexp (tilt y K k fun x_1 => u x_1 x)| ≤ rexp (y 0 * Γ.C)
    exact abs_sub_le_of_nonneg_of_le (exp_nonneg _) (hu.exp_le ..) (exp_nonneg _) (hu.exp_le ..)
  --> g : (ι → Ω) × V → ℝ;  hg : FactorsThrough g (Γ.cell (T Z h k) k)  ⊢ 𝔼 x, g x * … = 0
  · rw [← sub_eq_zero.2 (mean_eq_of_sum (hu.lower.sum_tilt hk (fun x => g x * Γ.ind Z j x)
      fun _ _ _ e => congrArg₂ _ (hg e) (Γ.ind_cell (mem ..) j e))), ← expect_sub_distrib]
    --> ⊢ … = 𝔼 i, (Γ.Q i.2 * (g i * Γ.ind Z j i * rexp (tilt y K 0 fun x => u x i)) - Γ.Q i.2 * (g i * Γ.ind Z j i * rexp (tilt y K k fun x => u x i)))
    exact expect_congr rfl fun _ _ => by ring

theorem addition : ∃ δ > 0, ∀ {Ω M n Z τ u j ζ} [Fintype Ω] [Nonempty Ω] [Fintype M] [Nonempty M] (c : Γ.Chain Ω n)
    {h : ℕ → _} {f : M → ℕ → _ → ℝ} {p : M × _ → Prop}, Γ.Tests h → Γ.Shows τ (c.T Z h) u → (∀ k x, h k x = 𝔼 m, f m k x) →
    0 ≤ f → Likely δ p → Γ.Zf Z j (fun x => -(y K * u (K + 1) x)) = ζ → Γ.z ≤ ζ →
    ∃ m x, p (m, x.1) ∧ (∀ a, x.1 a ∈ Z) ∧ Γ.mv x.2 = j ∧ Γ.costs τ x + tot y K (f m · x) ≤ (4 - log ζ) / y K := by
  have hK := Γ.hy.pos K
  --> hK : 0 < y K
  have hz := Γ.z_pos
  --> hz : 0 < Γ.z
  obtain ⟨δ, hδ, hB⟩ := exists_pos_mul_lt (div_pos hz hK) (exp (y 0 * Γ.C) * |(4 - log Γ.z) / y K|)
  --> δ : ℝ;  hδ : 0 < δ;  hB : rexp (y 0 * Γ.C) * |(4 - log Γ.z) / y K| * δ < Γ.z / y K
  refine ⟨δ, hδ, fun {Ω M n Z τ u j ζ _ _ _ _} c h f p hh hu hf f0 hp e hζ => ?_⟩
  --> Ω M : Type;  n : ℕ;  Z : Finset Ω;  τ : Ω → Bool;  u : ℕ → (ι → Ω) × V → ℝ;  j : Mv;  ζ : ℝ
  --> x✝³ : Fintype Ω;  x✝² : Nonempty Ω;  x✝¹ : Fintype M;  x✝ : Nonempty M;  c : Γ.Chain Ω n
  --> h : ℕ → (ι → Ω) × V → ℝ;  f : M → ℕ → (ι → Ω) × V → ℝ;  p : M × (ι → Ω) → Prop;  hh : Γ.Tests h
  --> hu : Γ.Shows τ (c.T Z h) u;  hf : ∀ (k : ℕ) (x : (ι → Ω) × V), h k x = 𝔼 m, f m k x;  f0 : 0 ≤ f
  --> hp : Likely δ p;  e : (Γ.Zf Z j fun x => -(y K * u (K + 1) x)) = ζ;  hζ : Γ.z ≤ ζ
  have ζ0 := hz.trans_le hζ
  --> ζ0 : 0 < ζ
  by_contra! hc
  --> hc : ∀ (m : M) (x : (ι → Ω) × V), p (m, x.1) → (∀ (a : ι), x.1 a ∈ Z) → Γ.mv x.2 = j → (4 - log ζ) / y K < Γ.costs τ x + tot y K fun x_1 => f m x_1 x
  --> ⊢ False
  let W (k x) := Γ.Q x.2 * Γ.ind Z j x * exp (tilt y K k (u · x))
  have w0 (x) := unitInterval.mul_mem (Γ.Q_mem x.2) (Γ.ind_mem Z j x)
  --> w0 : ∀ (x : (ι → Ω) × V), Γ.Q x.2 * Γ.ind Z j x ∈ unitInterval
  have h1 {k} (hk : k ≤ K) (g : _ → ℝ) (hg : 0 < k → g.FactorsThrough (Γ.cell (c.T Z h k) k)) :
      𝔼 x, W 0 x * g x = 𝔼 x, W k x * g x := by
    simpa only [W, mul_assoc, mul_comm (g _)] using mean_eq_of_sum (hu.lower.sum_tilt hk (fun x => Γ.ind Z j x * g x)
      fun h _ _ e => congrArg₂ _ (Γ.ind_cell (c.mem ..) j e) (hg h e))
  have h2 {k} (hk : k ≤ K) : 𝔼 x, W k x = ζ := by
    rw [← e, Zf, ← mean_eq_of_sum (hu.tower K K.lt_succ_self _ (Γ.ind_cell (c.mem ..) j))]
    --> ⊢ 𝔼 x, W k x = 𝔼 x, Γ.Q x.2 * (Γ.ind Z j x * rexp (-(y K * u K x)))
    simpa [W, mul_assoc] using (h1 hk 1 fun _ _ _ _ => rfl).symm.trans (h1 le_rfl 1 fun _ _ _ _ => rfl)
  have h3 (k) (hk : k ≤ K) : 𝔼 x, W 0 x * (h k x - tilt y K k (u · x) - (4 - log ζ)) ≤ -Γ.z := by
    have a1 : 𝔼 x, (W 0 x * h k x - W k x * h k x) ≤ Γ.z :=
      (expect_congr rfl fun _ _ => by ring).trans_le (c.cheap j hh hu k hk)
    have a2 : 𝔼 x, W k x * (h k x - tilt y K k (u · x) + log ζ + 1) ≤ 𝔼 x, Γ.Q x.2 * exp (h k x) * ζ := by
      refine expect_le_expect fun x _ => ?_
      --> x : (ι → Ω) × V;  x✝ : x ∈ univ
      --> ⊢ W k x * ((h k x - tilt y K k fun x_1 => u x_1 x) + log ζ + 1) ≤ Γ.Q x.2 * rexp (h k x) * ζ
      have := (Γ.Q_mem x.2).1
      --> this : 0 ≤ Γ.Q x.2
      have := (Γ.ind_mem Z j x).1
      --> this : 0 ≤ Γ.ind Z j x
      unfold W
      --> ⊢ Γ.Q x.2 * Γ.ind Z j x * rexp (tilt y K k fun x_1 => u x_1 x) * … ≤ Γ.Q x.2 * rexp (h k x) * ζ
      grw [add_one_le_exp, (Γ.ind_mem ..).2, exp_add, exp_sub, exp_log ζ0]
      --> ⊢ Γ.Q x.2 * 1 * … * (rexp (h k x) / rexp (tilt y K k fun x_1 => u x_1 x) * ζ) ≤ Γ.Q x.2 * rexp (h k x) * ζ
      exact le_of_eq (by field)
    simp only [mul_sub, mul_add, expect_sub_distrib, expect_add_distrib, ← expect_mul, h2 hk, h2 K.zero_le] at a1 a2 ⊢
    --> a1 : 𝔼 i, W 0 i * h k i - 𝔼 i, W k i * h k i ≤ Γ.z
    --> a2 : (𝔼 i, W k i * h k i - 𝔼 i, W k i * tilt y K k fun x => u x i) + ζ * log ζ + ζ * 1 ≤ (𝔼 i, Γ.Q i.2 * rexp (h k i)) * ζ
    --> ⊢ (𝔼 i, W 0 i * h k i - 𝔼 i, W 0 i * tilt y K k fun x => u x i) - (ζ * 4 - ζ * log ζ) ≤ -Γ.z
    linarith [h1 hk _ fun h _ _ e => hu.tilt_eq hk e (by omega), mul_le_mul_of_nonneg_right (hh.mass k) ζ0.le]
  have h4 := hp.le_mean (c := 0) (C := exp (y 0 * Γ.C) * |(4 - log Γ.z) / y K|) (by positivity)
    (f := fun a => 𝔼 v, W 0 (a.2, v) * tot y K fun k => f a.1 k (a.2, v) - tilt y K k (u · (a.2, v)) - (4 - log ζ))
    (fun a ha => expect_nonneg fun v _ => ?_) fun a => le_expect univ_nonempty fun v _ => ?_
  --> h4 : 0 - rexp (y 0 * Γ.C) * |(4 - log Γ.z) / y K| * δ ≤ 𝔼 ω, 𝔼 v, W 0 (ω.2, v) * tot y K fun k => (f ω.1 k (ω.2, v) - tilt y K k fun x => u x (ω.2, v)) - (4 - log ζ)
  · refine ((h4.trans_eq ?_).trans (tot_mono Γ.hy h3)).not_gt (by simpa [neg_div] using hB)
    --> ⊢ (𝔼 ω, 𝔼 v, W 0 (ω.2, v) * tot y K fun k => (f ω.1 k (ω.2, v) - tilt y K k fun x => u x (ω.2, v)) - (4 - log ζ)) = tot y K fun k => 𝔼 x, W 0 x * ((h k x - tilt y K k fun x_1 => u x_1 x) - (4 - log ζ))
    simp only [← univ_product_univ, expect_product, tot, mul_sum, expect_sum_comm, mul_left_comm (W ..), ← mul_expect,
      expect_comm (univ : Finset M), expect_sub_distrib, Fintype.expect_const, hf]
  --> a : M × (ι → Ω);  ha : p a;  v : V;  x✝ : v ∈ univ
  --> ⊢ 0 ≤ W 0 (a.2, v) * tot y K fun k => (f a.1 k (a.2, v) - tilt y K k fun x => u x (a.2, v)) - (4 - log ζ)
  all_goals rw [tot_sub, tot_sub, tot_tilt Γ.hy, tot_const, sub_neg_eq_add]
  --> ⊢ 0 ≤ W 0 (a.2, v) * ((tot y K fun k => f a.1 k (a.2, v)) + u 0 (a.2, v) - (4 - log ζ) / y K)
  · by_cases hi : (∀ i, a.2 i ∈ Z) ∧ Γ.mv v = j
    --> hi : (∀ (i : ι), a.2 i ∈ Z) ∧ Γ.mv v = j
    · exact mul_nonneg (mul_nonneg (w0 _).1 (exp_nonneg _)) (by linarith [hu.zero ▸ hc a.1 (a.2, v) ha hi.1 hi.2])
    --> hi : ¬((∀ (i : ι), a.2 i ∈ Z) ∧ Γ.mv v = j)
    · simp [W, ind, hi]
  --> ⊢ 0 - rexp (y 0 * Γ.C) * |(4 - log Γ.z) / y K| ≤ W 0 (a.2, v) * ((tot y K fun k => f a.1 k (a.2, v)) + u 0 (a.2, v) - (4 - log ζ) / y K)
  · have := (w0 (a.2, v)).1
    --> this : 0 ≤ Γ.Q (a.2, v).2 * Γ.ind Z j (a.2, v)
    unfold W
    --> ⊢ … ≤ Γ.Q (a.2, v).2 * Γ.ind Z j (a.2, v) * rexp (tilt y K 0 fun x => u x (a.2, v)) * …
    grw [← tot_mono Γ.hy (f := fun _ => 0) (g := (f a.1 · _)) fun k _ => f0 .., ← (hu.mem ..).1, ← hζ, tot_const, zero_div,
      add_zero, zero_sub, zero_sub, mul_neg, neg_le_neg_iff]
    --> ⊢ … * ((4 - log Γ.z) / y K) ≤ rexp (y 0 * Γ.C) * |(4 - log Γ.z) / y K|
    refine (mul_le_mul_of_nonneg_left (le_abs_self _) (by positivity)).trans ?_
    --> ⊢ … * |(4 - log Γ.z) / y K| ≤ …
    grw [(w0 (a.2, v)).2, hu.exp_le, one_mul]

end Game
end
end CS.Cav

end

section -- Low.Cav.Space


/-! Sublevel sets of a potential, paths in them, and the rules of the game. -/

set_option maxHeartbeats 200000

namespace CS.Cav
open Finset Real Trial Core Function
open scoped BigOperators Classical
noncomputable section

variable {y : ℕ → ℝ} {K k l D N : ℕ} {ι V Mv Ω Cell S M : Type} [Fintype Ω] [Fintype S]

/-- Observer `k` sees `view k X i` at each site `i` of the state `X`. States are adjacent if they differ at `≤ D` sites. -/
structure Space (y : ℕ → ℝ) (K D : ℕ) (Ω Cell S : Type) where
  view : ℕ → S → Ω → Cell
  w : S → ℝ
  pool : S → Finset Ω
  spin : S → Ω → Bool
  hy : Exponents y
  w_nonneg : ∀ X, 0 ≤ w X
  inj : Injective (view 0)
  mono : ∀ i, Coarser (view · · i)
  pool_view : ∀ {k X Y i}, view k X i = view k Y i → (i ∈ pool X ↔ i ∈ pool Y)
  spin_view : ∀ {X Y i}, view 0 X i = view 0 Y i → spin X i = spin Y i

namespace Space
variable (𝒮 : Space y K D Ω Cell S) {X Y Z : S} {H H' : S → ℝ} {W W' : Set S} {U b : ℝ} {φ : S → S}

def diff (X Y : S) : Finset Ω := {i | 𝒮.view 0 X i ≠ 𝒮.view 0 Y i}

theorem notMem_diff {i} : i ∉ 𝒮.diff X Y ↔ 𝒮.view 0 X i = 𝒮.view 0 Y i := by simp [diff]

def dist (X Y : S) : ℕ := #(𝒮.diff X Y)

@[simp] theorem dist_self (X) : 𝒮.dist X X = 0 := hammingDist_self _

theorem dist_comm (X Y) : 𝒮.dist X Y = 𝒮.dist Y X := hammingDist_comm ..

theorem triangle (X Y Z) : 𝒮.dist Y Z ≤ 𝒮.dist X Y + 𝒮.dist X Z := hammingDist_triangle_left ..

theorem dist_le {s : Finset Ω} (h : ∀ i ∉ s, 𝒮.view 0 X i = 𝒮.view 0 Y i) : 𝒮.dist X Y ≤ #s :=
  card_le_card fun i => not_imp_not.1 fun hi => 𝒮.notMem_diff.2 (h i hi)

theorem le_dist (k X Y) : hammingDist (𝒮.view k X) (𝒮.view k Y) ≤ 𝒮.dist X Y :=
  card_le_card (monotone_filter_right _ fun i _ => mt (𝒮.mono i k.zero_le ·))

theorem view_mono (h : k ≤ l) (e : 𝒮.view k X = 𝒮.view k Y) : 𝒮.view l X = 𝒮.view l Y :=
  funext fun i => 𝒮.mono i h (congrFun e i)

theorem pool_eq (e : 𝒮.view k X = 𝒮.view k Y) : 𝒮.pool X = 𝒮.pool Y := Finset.ext fun i => 𝒮.pool_view (congrFun e i)

structure Density (k : ℕ) (U : ℝ) (u : S → ℝ) : Prop where
  pos : ∀ X, 0 < u X
  meas : u.FactorsThrough (𝒮.view k)
  mass : ∑ X, 𝒮.w X * u X ≤ U * ∑ X, 𝒮.w X

/-- `W` contains the set where `H`, plus what some observers can win, is negative. -/
def Thick (H : S → ℝ) (W : Set S) : Prop :=
  ∃ u : ℕ → S → ℝ, (∀ k, 𝒮.Density k 1 (u k)) ∧ ∀ X, H X + tot y K (fun k => log (u k X)) ≤ 0 → X ∈ W

inductive Link (W : Set S) : S → S → Prop
  | step {X Y : S} : X ∈ W → Y ∈ W → 𝒮.dist X Y ≤ D → Link W X Y
  | trans {X Y Z : S} : Link W X Y → Link W Y Z → Link W X Z

def Blocked (φ : S → S) (H : S → ℝ) : Prop := ∃ W, 𝒮.Thick H W ∧ ∀ X, ¬ 𝒮.Link W X (φ X)

def Lifts (W W' : Set S) : Prop := ∀ X ∈ W, ∀ Y ∈ W, 𝒮.dist X Y ≤ D →
  ∃ X' ∈ W', 2 * 𝒮.dist X X' ≤ D ∧ ∃ Y' ∈ W', 2 * 𝒮.dist Y Y' ≤ D ∧ 𝒮.dist X' Y' ≤ D

structure Symmetry (φ : S → S) : Prop where
  invol : Involutive φ
  w : ∀ X, 𝒮.w (φ X) = 𝒮.w X
  view : ∀ {k X Y i}, 𝒮.view k X i = 𝒮.view k Y i → 𝒮.view k (φ X) i = 𝒮.view k (φ Y) i

theorem total_nonneg : 0 ≤ ∑ X, 𝒮.w X := sum_nonneg fun _ _ => 𝒮.w_nonneg _

theorem density_one (h : 1 ≤ U) : 𝒮.Density k U 1 :=
  ⟨by simp, fun _ _ _ => rfl, by simpa using le_mul_of_one_le_left 𝒮.total_nonneg h⟩

theorem thick_sub (h : ∀ X, H X ≤ 0 → X ∈ W) : 𝒮.Thick H W := ⟨_, fun _ => 𝒮.density_one le_rfl, by simpa⟩

variable {𝒮}

theorem thick_of {u : ℕ → S → ℝ} (hU : 0 < U) (hu : ∀ k, 𝒮.Density k U (u k))
    (h : ∀ X, H X + tot y K (fun k => log (u k X)) ≤ 0 → X ∈ W) : 𝒮.Thick (H · + log U / y K) W := by
  refine ⟨(u · · / U), fun k => ⟨fun X => div_pos ((hu k).pos X) hU, fun _ _ e => by simp only [(hu k).meas e], ?_⟩,
    fun X => by simpa [log_div ((hu _).pos X).ne' hU.ne'] using h X⟩
  --> k : ℕ  ⊢ ∑ X, 𝒮.w X * (fun x1 x2 => u x1 x2 / U) k X ≤ 1 * ∑ X, 𝒮.w X
  simpa only [← mul_div_assoc, ← sum_div, div_le_iff₀' hU, one_mul] using (hu k).mass

theorem Thick.mono (h : 𝒮.Thick H W) (hH : ∀ X ∉ W', X ∉ W ∧ H X ≤ H' X) : 𝒮.Thick H' W' :=
  h.imp fun _ h => ⟨h.1, fun X _ => by_contra fun e => (hH X e).1 (h.2 X (by linarith [(hH X e).2]))⟩

theorem Blocked.mono (h : 𝒮.Blocked φ H) (hH : ∀ X, H X ≤ H' X) : 𝒮.Blocked φ H' :=
  h.imp fun _ h => ⟨h.1.mono fun X e => ⟨e, hH X⟩, h.2⟩

theorem Thick.inter (h : 𝒮.Thick H W) (h' : 𝒮.Thick H W') : 𝒮.Thick (H · + log 2 / y K) (W ∩ W') := by
  obtain ⟨u, hu, h⟩ := h
  --> u : ℕ → S → ℝ;  hu : ∀ (k : ℕ), 𝒮.Density k 1 (u k)
  --> h : ∀ (X : S), (H X + tot y K fun k => log (u k X)) ≤ 0 → X ∈ W
  obtain ⟨v, hv, h'⟩ := h'
  --> v : ℕ → S → ℝ;  hv : ∀ (k : ℕ), 𝒮.Density k 1 (v k)
  --> h' : ∀ (X : S), (H X + tot y K fun k => log (v k X)) ≤ 0 → X ∈ W'
  refine thick_of (u := fun k X => u k X + v k X) two_pos (fun k => ⟨fun X => add_pos ((hu k).pos X) ((hv k).pos X),
    fun _ _ e => congrArg₂ _ ((hu k).meas e) ((hv k).meas e), ?_⟩) fun X e => ⟨h X ?_, h' X ?_⟩
  --> k : ℕ  ⊢ ∑ X, 𝒮.w X * (u k X + v k X) ≤ 2 * ∑ X, 𝒮.w X
  · simp only [mul_add, sum_add_distrib]
    --> ⊢ ∑ x, 𝒮.w x * u k x + ∑ x, 𝒮.w x * v k x ≤ 2 * ∑ X, 𝒮.w X
    linarith [(hu k).mass, (hv k).mass]
  --> X : S;  e : (H X + tot y K fun k => log (u k X + v k X)) ≤ 0
  --> ⊢ (H X + tot y K fun k => log (u k X)) ≤ 0
  all_goals
    refine (add_le_add_right (tot_mono 𝒮.hy fun k _ => log_le_log ?_ ?_) _).trans e <;> linarith [(hu k).pos X, (hv k).pos X]

theorem Thick.symm (h : 𝒮.Thick H W) (hφ : 𝒮.Symmetry φ) (e : ∀ X, H (φ X) = H X) : 𝒮.Thick H (φ ⁻¹' W) := by
  obtain ⟨u, hu, h⟩ := h
  --> u : ℕ → S → ℝ;  hu : ∀ (k : ℕ), 𝒮.Density k 1 (u k)
  --> h : ∀ (X : S), (H X + tot y K fun k => log (u k X)) ≤ 0 → X ∈ W
  refine ⟨(u · ∘ φ), fun k => ⟨fun _ => (hu k).pos _, fun _ _ e => (hu k).meas (funext fun i => hφ.view (congrFun e i)), ?_⟩,
    fun X => e X ▸ h (φ X)⟩
  --> k : ℕ  ⊢ ∑ X, 𝒮.w X * (fun x => u x ∘ φ) k X ≤ 1 * ∑ X, 𝒮.w X
  simpa only [hφ.w, comp] using (hφ.invol.bijective.sum_comp _).trans_le (hu k).mass

theorem Link.mem (h : 𝒮.Link W X Y) : X ∈ W ∧ Y ∈ W := by induction h <;> tauto

theorem Link.mono (h : 𝒮.Link W X Y) (hW : W ⊆ W') : 𝒮.Link W' X Y := by
  induction h with
  --> a : X✝ ∈ W;  b : Y✝ ∈ W;  c : 𝒮.dist X✝ Y✝ ≤ D  ⊢ 𝒮.Link W' X✝ Y✝
  | step a b c => exact .step (hW a) (hW b) c
  --> a✝¹ : 𝒮.Link W X✝ Y✝;  a✝ : 𝒮.Link W Y✝ Z✝;  a : 𝒮.Link W' X✝ Y✝;  b : 𝒮.Link W' Y✝ Z✝
  --> ⊢ 𝒮.Link W' X✝ Z✝
  | trans _ _ a b => exact a.trans b

theorem Lifts.link (hW : 𝒮.Lifts W W') (h : 𝒮.Link W X Y) {X' Y'} (x1 : X' ∈ W') (y1 : Y' ∈ W')
    (x2 : 2 * 𝒮.dist X X' ≤ D) (y2 : 2 * 𝒮.dist Y Y' ≤ D) : 𝒮.Link W' X' Y' := by
  induction h generalizing X' Y' with
  | @step X Y a b c =>
    --> a : X ∈ W;  b : Y ∈ W;  c : 𝒮.dist X Y ≤ D
    obtain ⟨P, a, _, Q, b, _, c⟩ := hW X a Y b c
    --> P : S;  a : P ∈ W';  left✝¹ : 2 * 𝒮.dist X P ≤ D;  Q : S;  b : Q ∈ W';  left✝ : 2 * 𝒮.dist Y Q ≤ D
    --> c : 𝒮.dist P Q ≤ D
    exact .trans (.step x1 a (by linarith [𝒮.triangle X X' P]))
      (.trans (.step a b c) (.step b y1 (by linarith [𝒮.triangle Y Q Y'])))
  | trans h _ a b =>
    --> h : 𝒮.Link W X✝ Y✝;  a✝ : 𝒮.Link W Y✝ Z✝
    --> a : ∀ {X' Y' : S}, X' ∈ W' → Y' ∈ W' → 2 * 𝒮.dist X✝ X' ≤ D → 2 * 𝒮.dist Y✝ Y' ≤ D → 𝒮.Link W' X' Y'
    --> b : ∀ {X' Y' : S}, X' ∈ W' → Y' ∈ W' → 2 * 𝒮.dist Y✝ X' ≤ D → 2 * 𝒮.dist Z✝ Y' ≤ D → 𝒮.Link W' X' Y'
    --> x2 : 2 * 𝒮.dist X✝ X' ≤ D;  y2 : 2 * 𝒮.dist Z✝ Y' ≤ D
    obtain ⟨P, p1, p2, -⟩ := hW _ h.mem.2 _ h.mem.2 (by simp)
    --> P : S;  p1 : P ∈ W';  p2 : 2 * 𝒮.dist Y✝ P ≤ D
    exact (a x1 p1 x2 p2).trans (b p1 y1 p2 y2)

/-- The deformation need not respect the symmetry, so we use it twice. -/
theorem Blocked.pull {H : ℕ → S → ℝ} (h : 𝒮.Blocked φ (H N)) (hφ : 𝒮.Symmetry φ) (e : ∀ t X, H t (φ X) = H t X)
    (hd : ∀ c (V : ℕ → Set S), (∀ t, 𝒮.Thick (H t · + c) (V t)) → (∀ t < N, ∀ X ∈ V t, H t X ≤ 0) →
      ∃ W : ℕ → Set S, (∀ t, 𝒮.Thick (H t · + c + b) (W t)) ∧ (∀ t ≤ N, W t ⊆ V t) ∧ ∀ t < N, 𝒮.Lifts (W t) (W (t + 1))) :
    𝒮.Blocked φ (H 0 · + 2 * (b + log 2 / y K)) := by
  obtain ⟨E, e1, e2⟩ := h
  --> E : Set S;  e1 : 𝒮.Thick (H N) E;  e2 : ∀ (X : S), ¬𝒮.Link E X (φ X)
  have this (t) : 𝒮.Thick (H t) {X | t = N → X ∈ E} := by
    by_cases h : t = N
    --> h : t = N
    exacts [by simpa [h], 𝒮.thick_sub (by simp [h])]
  obtain ⟨V, v1, v2, v3⟩ := hd _ _ (fun t => (this t).inter (𝒮.thick_sub (W := {X | H t X ≤ 0}) fun _ => id)) fun _ _ _ h => h.2
  --> V : ℕ → Set S;  v1 : ∀ (t : ℕ), 𝒮.Thick (fun x => H t x + log 2 / y K + b) (V t)
  --> v2 : ∀ t ≤ N, V t ⊆ {X | t = N → X ∈ E} ∩ {X | H t X ≤ 0};  v3 : ∀ t < N, 𝒮.Lifts (V t) (V (t + 1))
  obtain ⟨W, w1, w2, w3⟩ := hd (log 2 / y K + b + log 2 / y K) (fun t => V t ∩ φ ⁻¹' V t)
    (fun t => by simpa only [add_assoc] using (v1 t).inter ((v1 t).symm hφ (by simp [e]))) fun t ht _ h => (v2 t ht.le h.1).2
  --> W : ℕ → Set S;  w1 : ∀ (t : ℕ), 𝒮.Thick (fun x => H t x + (log 2 / y K + b + log 2 / y K) + b) (W t)
  --> w2 : ∀ t ≤ N, W t ⊆ V t ∩ φ ⁻¹' V t;  w3 : ∀ t < N, 𝒮.Lifts (W t) (W (t + 1))
  refine Blocked.mono ⟨_, w1 0, fun X h => ?_⟩ fun _ => by linarith
  --> X : S;  h : 𝒮.Link (W 0) X (φ X)  ⊢ False
  suffices ∀ t ≤ N, ∃ X Y, 𝒮.Link (W t) X Y ∧ 𝒮.Link (V t) Y (φ X) by
    --> this : ∀ t ≤ N, ∃ X Y, 𝒮.Link (W t) X Y ∧ 𝒮.Link (V t) Y (φ X)
    obtain ⟨X, Y, a, b⟩ := this N le_rfl
    --> hd : ∀ (c : ℝ) (V : ℕ → Set S), … → (∀ t < N, ∀ X ∈ V t, H t X ≤ 0) → ∃ W, (∀ (t : ℕ), 𝒮.Thick (fun x => H t x + c + b✝) (W t)) ∧ …
    --> v1 : ∀ (t : ℕ), 𝒮.Thick (fun x => H t x + log 2 / y K + b✝) (V t)
    --> w1 : ∀ (t : ℕ), 𝒮.Thick (fun x => H t x + (log 2 / y K + b✝ + log 2 / y K) + b✝) (W t)
    --> h : 𝒮.Link (W 0) X✝ (φ X✝);  Y : S;  a : 𝒮.Link (W N) X Y;  b : 𝒮.Link (V N) Y (φ X)
    exact e2 X (((a.mono fun _ h => (w2 N le_rfl h).1).trans b).mono fun _ h => (v2 N le_rfl h).1 rfl)
  intro t ht
  --> t : ℕ;  ht : t ≤ N
  induction t with
  --> ht : 0 ≤ N  ⊢ ∃ X Y, 𝒮.Link (W 0) X Y ∧ 𝒮.Link (V 0) Y (φ X)
  | zero => exact ⟨_, _, h, .step (w2 0 ht h.mem.2).1 (w2 0 ht h.mem.2).1 (by simp)⟩
  | succ t ih =>
    --> ih : t ≤ N → ∃ X Y, 𝒮.Link (W t) X Y ∧ 𝒮.Link (V t) Y (φ X);  ht : t + 1 ≤ N
    --> ⊢ ∃ X Y, 𝒮.Link (W (t + 1)) X Y ∧ 𝒮.Link (V (t + 1)) Y (φ X)
    obtain ⟨X, Y, a, b⟩ := ih (by omega)
    --> hd : ∀ (c : ℝ) (V : ℕ → Set S), … → (∀ t < N, ∀ X ∈ V t, H t X ≤ 0) → ∃ W, (∀ (t : ℕ), 𝒮.Thick (fun x => H t x + c + b✝) (W t)) ∧ …
    --> v1 : ∀ (t : ℕ), 𝒮.Thick (fun x => H t x + log 2 / y K + b✝) (V t)
    --> w1 : ∀ (t : ℕ), 𝒮.Thick (fun x => H t x + (log 2 / y K + b✝ + log 2 / y K) + b✝) (W t)
    --> h : 𝒮.Link (W 0) X✝ (φ X✝);  Y : S;  a : 𝒮.Link (W t) X Y;  b : 𝒮.Link (V t) Y (φ X)
    obtain ⟨P, p1, p2, -⟩ := w3 t ht _ a.mem.1 _ a.mem.1 (by simp)
    --> P : S;  p1 : P ∈ W (t + 1);  p2 : 2 * 𝒮.dist X P ≤ D
    obtain ⟨Q, q1, q2, -⟩ := w3 t ht _ a.mem.2 _ a.mem.2 (by simp)
    --> Q : S;  q1 : Q ∈ W (t + 1);  q2 : 2 * 𝒮.dist Y Q ≤ D
    refine ⟨P, Q, (w3 t ht).link a p1 q1 p2 q2, (v3 t ht).link b (w2 _ ht q1).1 (w2 _ ht p1).2 q2 (le_trans ?_ p2)⟩
    --> ⊢ 2 * 𝒮.dist (φ X) (φ P) ≤ 2 * 𝒮.dist X P
    exact Nat.mul_le_mul_left _ (𝒮.dist_le fun i h => hφ.view (𝒮.notMem_diff.1 h))

end Space

variable [Fintype ι] [DecidableEq ι] [Fintype V] [Fintype Mv] [Fintype M]

/-- With the help of a random marker, adding the gadget `x` to `X` gives the same as adding `back` to `next`. -/
structure Moves (Γ : Game y K ι V Mv) (𝒮 : Space y K D Ω Cell S) (M : Type) [Fintype M] where
  good : S → M → (ι → Ω) × V → Prop
  next : S → M → (ι → Ω) × V → S
  back : S → M → (ι → Ω) × V → (ι → Ω) × V
  κ : ℕ → ℝ
  inj : Injective (Γ.anc 0)
  dist : ∀ {X m x}, good X m x → 2 * 𝒮.dist X (next X m x) ≤ D
  pool : ∀ {X m x}, good X m x → ∀ a, (back X m x).1 a ∈ 𝒮.pool (next X m x)
  meas : ∀ {k X Y v w} m i, k ≠ 0 → 𝒮.view k X = 𝒮.view k Y → Γ.anc k v = Γ.anc k w →
    (good X m (i, v) ↔ good Y m (i, w)) ∧ 𝒮.view k (next X m (i, v)) = 𝒮.view k (next Y m (i, w)) ∧
    (back X m (i, v)).1 = (back Y m (i, w)).1 ∧ Γ.anc k (back X m (i, v)).2 = Γ.anc k (back Y m (i, w)).2
  mass : ∀ k (F : S → (ι → Ω) × V → ℝ), (∀ X x, 0 ≤ F X x) → F.FactorsThrough (𝒮.view k) →
    𝔼 m, ∑ X, ∑ x, 𝒮.w X * (Γ.Q x.2 * if good X m x then F (next X m x) (back X m x) else 0) ≤
      exp (κ k) * ∑ X, ∑ x, 𝒮.w X * (Γ.Q x.2 * F X x)

def fee (K : ℕ) (Mv : Type) [Fintype Mv] : ℝ := 2 * 2 ^ (K + 1) * Fintype.card Mv

/-- Whatever the filtration, some move `j`, with reverse `j'`, pays for its overheads. -/
def Moves.Play {Γ : Game y K ι V Mv} {𝒮 : Space y K D Ω Cell S} (𝓜 : Moves Γ 𝒮 M) (δ : ℝ) (H H' : S → ℝ) (X : S) : Prop :=
  ∀ T, Antitone T → T (K + 1) = {𝒮.pool X} → ∃ u j j' α β, Γ.Shows (𝒮.spin X) T u ∧ Γ.z ≤ exp α ∧ Γ.z ≤ exp β ∧
    exp α ≤ Γ.Zf (𝒮.pool X) j (fun x => -(y K * u (K + 1) x)) ∧ Γ.Zf (𝒮.pool X) j' (fun x => -(y K * u (K + 1) x)) ≤ exp β ∧
    ∀ Y, 𝒮.dist X Y ≤ D → Likely δ fun ((m, i) : M × (ι → Ω)) => ∀ v, (∀ a, i a ∈ 𝒮.pool X) → Γ.mv v = j →
      𝓜.good Y m (i, v) ∧ 𝒮.dist (𝓜.next X m (i, v)) (𝓜.next Y m (i, v)) ≤ D ∧ Γ.mv (𝓜.back Y m (i, v)).2 = j' ∧
      H' (𝓜.next Y m (i, v)) - H Y + Γ.costs (𝒮.spin (𝓜.next Y m (i, v))) (𝓜.back Y m (i, v)) +
        Γ.θ * Γ.C + tot y K 𝓜.κ + (β - α + log (fee K Mv) + 7) / y K ≤ Γ.costs (𝒮.spin X) (i, v)

variable {R : Type} [Fintype R] [Nonempty R] {δ C : ℝ}

theorem exp_expect_le (f : R → ℝ) : exp (𝔼 v, f v) ≤ 𝔼 v, exp (f v) := by
  have := expect_le_expect (s := univ) fun v _ => add_one_le_exp (f v - 𝔼 v, f v)
  --> this : 𝔼 i, (f i - 𝔼 v, f v + 1) ≤ 𝔼 i, rexp (f i - 𝔼 v, f v)
  simpa [expect_add_distrib, expect_sub_distrib, exp_sub, ← expect_div, one_le_div (exp_pos _)] using this

theorem mean_le_of_likely {p : R → Prop} (h : Likely δ p) {f g : R → ℝ} (hC : 0 ≤ C) (h1 : ∀ ω, p ω → f ω ≤ g ω)
    (hf : ∀ ω, f ω ≤ C) (hg : ∀ ω, 0 ≤ g ω) : 𝔼 ω, f ω ≤ 𝔼 ω, g ω + C * δ := by
  have := h.le_mean hC (fun ω h => sub_nonneg.2 (h1 ω h)) fun ω => sub_le_sub (hg ω) (hf ω)
  --> this : 0 - C * δ ≤ 𝔼 ω, (g ω - f ω)
  rw [expect_sub_distrib] at this
  --> this : 0 - C * δ ≤ 𝔼 i, g i - 𝔼 i, f i
  linarith

theorem likely_notMem (s : Finset Ω) : Likely (#s / Fintype.card Ω) (· ∉ s) := by
  exact (expect_congr rfl (g := fun i => if i ∈ s then 1 else 0) (by grind)).trans_le (by simp [Fintype.expect_eq_sum_div_card])

open Topology in
theorem small_mul (C : ℝ) {ε : ℝ} (hε : 0 < ε) : ∀ᶠ δ in 𝓝[>] 0, C * δ ≤ ε :=
  nhdsWithin_le_nhds ((continuous_const_mul C).tendsto' 0 0 (mul_zero C) (ge_mem_nhds hε))

theorem large_mul (C : ℝ) {ε : ℝ} (hε : 0 < ε) : ∀ᶠ N : ℕ in .atTop, C ≤ ε * N :=
  (tendsto_natCast_atTop_atTop.const_mul_atTop hε).eventually_ge_atTop C

end
end CS.Cav

end

section -- Low.Gen.Statement


/-! The core theorem with the cavity equation, for any finite set of fields and any barrier. See docs/helper1.md.
Value, Gadget, Model, Step, Flow and Start are adapted from helper6's Low/Cav. -/

namespace CS.Gen
open Trial Filter
open Cav (EE VV PP Grid)
noncomputable section

variable {J : Type} [Fintype J]

def turn {k} (s : Bool) (u : Tr k) : Tr k := if s then u else u.flip

/-- A grid with finitely many kinds of field, in mirror pairs. -/
structure Stock extends Grid where
  J : Type
  [fin : Fintype J]
  [ne : Nonempty J]
  base : J → Tr (K + 1)

attribute [instance] Stock.fin Stock.ne

def Stock.field (G : Stock) (a : G.J × Bool) : Tr (G.K + 1) := turn a.2 (G.base a.1)

/-- The claim that, with `τ` field particles per vertex of which `X a` have kind `a`, the energy per vertex reaches `val X`. -/
structure Barrier (J : Type) where
  τ : ℝ
  val : (J × Bool → ℝ) → ℝ
  grad : (J × Bool → ℝ) → J × Bool → ℝ

def Barrier.mix (a b : Barrier J) (s : ℝ) : Barrier J :=
  ⟨(1 - s) * a.τ + s * b.τ, fun X => (1 - s) * a.val X + s * b.val X, fun X i => (1 - s) * a.grad X i + s * b.grad X i⟩

structure Barrier.Tame (b : Barrier J) (B : ℝ) : Prop where
  τ_mem : b.τ ∈ Set.Icc 0 B
  val_le : ∀ X ≥ 0, |b.val X| ≤ B * (1 + ∑ a, X a) ^ 2
  grad_le : ∀ X ≥ 0, ∀ a, |b.grad X a| ≤ B * (1 + ∑ a, X a) ^ 2
  flip : ∀ X, b.val (fun a => X (a.1, !a.2)) = b.val X
  cont : Continuous b.val ∧ Continuous b.grad
  deriv : ∀ {X : ℝ → _ → ℝ} {X' : _ → ℝ} {s}, (∀ a, HasDerivAt (X · a) (X' a) s) → HasDerivAt (b.val <| X ·) (∑ a, b.grad (X s) a * X' a) s

namespace Stock
variable (G : Stock) (b : Barrier G.J) (z : Tr (G.K + 1)) (X : G.J × Bool → ℝ)

def cost (a : G.J × Bool) : ℝ := 4 * EE G.y (G.field a).law z.law - 2 * EE G.y z.law z.law

def price (a : G.J × Bool) : ℝ := G.cost z a - b.grad X a

def gap : ℝ := PP G.y z.law + ∑ a, X a * G.cost z a - b.val X

def force (ψ : Meas G.K) : ℝ := VV G.y z.law z.law z.law ψ + ∑ a, X a * EE G.y (G.field a).law ψ - (1 + b.τ) * EE G.y z.law ψ

/-- Up to `ε`, `z` solves the cavity equation and `X` uses only the cheapest fields. -/
structure Crit (ε : ℝ) : Prop where
  nonneg : 0 ≤ X
  mass : |∑ a, X a - b.τ| ≤ ε
  cavity : ∀ ψ ψ' : Tr _, G.force b z X ψ.law - G.force b z X ψ'.law ≤ ε
  opt : ∀ c, ∑ a, X a * (G.price b z X a - G.price b z X c) ≤ ε

end Stock

variable (G : ℕ → Stock) (a b : ∀ n, Barrier (G n).J)

def Uniform : Prop := ∃ B, ∀ n, (b n).Tame B

/-- All critical points lie above the barrier. -/
def Safe : Prop := ∃ ε > 0, ∀ᶠ n in atTop, ∀ z X, (G n).Crit (b n) z X ε → ε < (G n).gap (b n) z X

/-- On the way from `b` to `a`, the critical points that touch the barrier rise above it. -/
def Leads : Prop := ∃ ε > 0, ∀ᶠ n in atTop, ∀ s ∈ Set.Icc 0 1, let c := (a n).mix (b n) s
  ∀ z X, (G n).Crit c z X ε → |(G n).gap c z X| ≤ ε → ∃ i, ((b n).τ - (a n).τ) * (G n).price c z X i + ε ≤ (b n).val X - (a n).val X

/-- `Ok b` says that every path from a state to its flip reaches the barrier. So a penalty on one odd functional can be dropped. -/
structure Rules (Ok : (∀ n, Barrier (G n).J) → Prop) : Prop where
  start : ∀ {a b : ∀ n, Barrier (G n).J}, Uniform G b → Safe G b →
    (∀ n, (a n).τ = (b n).τ ∧ ∃ m : _ → ℝ, ∀ X, (a n).val X ≤ (b n).val X + (∑ i, m i * (X (i, true) - X (i, false))) ^ 2) → Ok a
  step : ∀ {a b}, Uniform G a → Uniform G b → (∀ n, (a n).τ ≤ (b n).τ) → Leads G a b → Ok b → Ok a
  lower : ∀ {b c}, Ok b → (∀ n, (b n).τ = 0 ∧ (b n).val 0 = c) → Lower (c / 4)

def Statement : Prop := ∀ G : ℕ → Stock, (∀ θ > 0, ∀ᶠ n in atTop, (G n).Fine θ) → ∃ Ok, Rules G Ok

end
end CS.Gen

end

section -- Low.Trial.Net


/-! Up to a small error there are finitely many types. -/

namespace CS.Trial
open Real Finset

variable {k : ℕ} {y : ℕ → ℝ} {q m : ℝ}

instance Tr.nonempty : Nonempty (Tr k) := ⟨.const true k⟩

theorem rpow_le_mul_rpow {a b : ℝ} (hq : 1 ≤ q) (h0 : 0 < m) (h1 : m ≤ 1) (ha : 0 ≤ a) (h : a ≤ q * b) :
    a ^ m ≤ q * b ^ m := by
  have hb : 0 ≤ b := nonneg_of_mul_nonneg_right (ha.trans h) (by positivity)
  grw [h, mul_rpow (by positivity) hb, rpow_le_self_of_one_le hq h1]

theorem exists_root (hq : 1 < q) (n : ℕ) [NeZero n] : ∃ r, 1 < r ∧ r ^ n = q :=
  ⟨_, one_lt_rpow hq (by simp [NeZero.pos]), rpow_inv_natCast_pow (by positivity) (NeZero.ne n)⟩

/-- For each `q > 1` there is a finite colouring in which rows of equal colour agree up to a factor `q`. -/
def Precompact {α β : Type} (A : α → β → ℝ) : Prop :=
  ∀ q > 1, ∃ (γ : Type) (_ : Fintype γ) (χ : α → γ), ∀ u u', χ u = χ u' → ∀ v, A u v ≤ q * A u' v

theorem Precompact.law (hy : Exponents y) (h : Precompact (ke y (k := k))) :
    Precompact fun (u : Tr (k + 1)) v => avg u.law (ke y · v) := by
  intro Q hQ
  --> Q : ℝ;  hQ : Q > 1
  --> ⊢ ∃ γ x χ, ∀ (u u' : Tr (k + 1)), χ u = χ u' → ∀ (v : Tr k), (fun u v => avg u.law fun x => ke y x v) u v ≤ Q * (fun u v => avg u.law fun x => ke y x v) u' v
  obtain ⟨q, hq, rfl⟩ := exists_root hQ 3
  --> q : ℝ;  hq : 1 < q;  hQ : q ^ 3 > 1
  --> ⊢ ∃ γ x χ, ∀ (u u' : Tr (k + 1)), χ u = χ u' → ∀ (v : Tr k), … ≤ q ^ 3 * …
  obtain ⟨γ, _, χ, h⟩ := h q hq
  --> γ : Type;  w✝ : Fintype γ;  χ : Tr k → γ
  --> h : ∀ (u u' : Tr k), χ u = χ u' → ∀ (v : Tr k), ke y u v ≤ q * ke y u' v
  have := sub_pos.2 hq
  --> this : 0 < q - 1
  obtain ⟨N, hN⟩ := exists_nat_gt (Fintype.card γ / (q * (q - 1) * exp (-y k)))
  --> N : ℕ;  hN : ↑(Fintype.card γ) / (q * (q - 1) * rexp (-y k)) < ↑N
  have N0 : (0 : ℝ) < N := lt_of_le_of_lt (by positivity) hN
  let U (u : Tr (k + 1)) := u.law.mapDomain χ
  have U0 (u c) : 0 ≤ U u c := Finsupp.mapDomain_nonneg u.law_nonneg c
  have U1 (u c) : U u c ≤ 1 :=
    (single_le_sum (fun c _ => U0 u c) (mem_univ c)).trans (by simpa [U] using (avg_fintype (U u) fun _ => 1).ge)
  refine ⟨γ → Fin (N + 1), Fintype.ofFinite _, fun u c => ⟨⌊N * U u c⌋₊,
    Nat.lt_succ_of_le (Nat.floor_le_of_le (mul_le_of_le_one_right N0.le (U1 u c)))⟩, fun u u' e v => ?_⟩
  --> u u' : Tr (k + 1);  e : (fun u c => ⟨⌊↑N * (U u) c⌋₊, ⋯⟩) u = (fun u c => ⟨⌊↑N * (U u) c⌋₊, ⋯⟩) u'
  --> v : Tr k
  let f (c) := ke y (Function.invFun χ c) v
  have h1 : avg u.law (ke y · v) ≤ q * avg (U u) f := by
    simpa [U] using avg_mono u.law_nonneg fun a => h a _ (Function.invFun_eq ⟨a, rfl⟩).symm v
  have h2 : avg (U u') f ≤ q * avg u'.law (ke y · v) := by
    simpa [U] using avg_mono u'.law_nonneg fun a => h _ a (Function.invFun_eq ⟨a, rfl⟩) v
  have h3 (c) (_ : c ∈ univ) : U u c * f c ≤ U u' c * f c + (N : ℝ)⁻¹ := by
    have h4 := Nat.lt_floor_add_one (N * U u c)
    --> h4 : ↑N * (U u) c < ↑⌊↑N * (U u) c⌋₊ + 1
    grw [Fin.mk.inj (congrFun e c), Nat.floor_le (mul_nonneg N0.le (U0 _ _))] at h4
    --> h4 : ↑N * (U u) c < ↑N * (U u') c + 1
    have : 0 < f c := ke_pos hy _ _
    have : f c ≤ 1 := ke_le_one hy _ _
    field_simp; /-> ⊢ (U u) c * f c * ↑N ≤ f c * (U u') c * ↑N + 1 -/ nlinarith
  have h3 := sum_le_sum h3
  --> h3 : ∑ i, (U u) i * f i ≤ ∑ i, ((U u') i * f i + (↑N)⁻¹)
  rw [sum_add_distrib, ← avg_fintype, ← avg_fintype, sum_const, card_univ, nsmul_eq_mul, ← div_eq_mul_inv] at h3
  --> h3 : avg (U u) f ≤ avg (U u') f + ↑(Fintype.card γ) / ↑N
  have h4 : exp (-y k) ≤ avg u'.law (ke y · v) := by simpa using le_avg u'.law_nonneg (le_ke hy · v)
  dsimp only
  --> ⊢ (avg u.law fun x => ke y x v) ≤ q ^ 3 * avg u'.law fun x => ke y x v
  grw [h1, h3, h2, ((div_lt_comm₀ (by positivity) N0).1 hN).le, h4]
  --> ⊢ q * ((q * avg u'.law fun x => ke y x v) + q * (q - 1) * avg u'.law fun x => ke y x v) ≤ …
  linarith

theorem precompact_ke (hy : Exponents y) : ∀ k, Precompact (ke y (k := k))
  | 0, q, hq => ⟨Bool, inferInstance, Tr.spin, fun u u' (e : u = u') v =>
      e ▸ le_mul_of_one_le_left (ke_pos hy u v).le hq.le⟩
  | k + 1, q, hq => by
    --> ⊢ ∃ γ x χ, ∀ (u u' : Tr (k + 1)), χ u = χ u' → ∀ (v : Tr (k + 1)), ke y u v ≤ q * ke y u' v
    obtain ⟨γ, i, χ, h⟩ := (precompact_ke hy k).law hy q hq
    --> γ : Type;  i : Fintype γ;  χ : Tr (k + 1) → γ
    --> h : ∀ (u u' : Tr (k + 1)), χ u = χ u' → ∀ (v : Tr k), (fun u v => avg u.law fun x => ke y x v) u v ≤ q * (fun u v => avg u.law fun x => ke y x v) u' v
    refine ⟨γ, i, χ, fun u u' e v =>
      rpow_le_mul_rpow hq.le (hy.ratio_pos k) (hy.ratio_le k) (Be_law_pos hy u v).le ?_⟩
    --> u u' : Tr (k + 1);  e : χ u = χ u';  v : Tr (k + 1)
    --> ⊢ (avg u.law fun a => avg v.law fun b => ke y a b) ≤ q * avg u'.law fun a => avg v.law fun b => ke y a b
    rw [avg_comm, avg_comm u'.law, ← avg_const_mul]
    --> ⊢ (avg v.law fun b => avg u.law fun a => ke y a b) ≤ avg v.law fun a => q * avg u'.law fun a_1 => ke y a_1 a
    exact avg_mono v.law_nonneg (h u u' e)

theorem exists_net (hy : Exponents y) (k : ℕ) {ε : ℝ} (hε : 0 < ε) :
    ∃ (γ : Type) (_ : Fintype γ) (t : γ → Tr k), ∀ u, ∃ c, ∀ v, |ke y u v - ke y (t c) v| ≤ ε := by
  obtain ⟨γ, i, χ, h⟩ := precompact_ke hy k (1 + ε) (by linarith)
  --> γ : Type;  i : Fintype γ;  χ : Tr k → γ
  --> h : ∀ (u u' : Tr k), χ u = χ u' → ∀ (v : Tr k), ke y u v ≤ (1 + ε) * ke y u' v
  have h' (u u') (e : χ u = χ u') (v) : ke y u v - ke y u' v ≤ ε := by nlinarith [h u u' e v, ke_le_one hy u' v]
  exact ⟨γ, i, Function.invFun χ, fun u => ⟨χ u, fun v =>
    abs_sub_le_iff.2 ⟨h' _ _ (Function.invFun_eq ⟨u, rfl⟩).symm v, h' _ _ (Function.invFun_eq ⟨u, rfl⟩) v⟩⟩⟩

end CS.Trial

end

section -- Low.Gen.Value



/-! The species of particles, and their nested and quenched values. -/

set_option maxHeartbeats 200000

namespace CS.Gen
open Finset Real Trial Core Function Cav
open scoped BigOperators Classical
noncomputable section

variable {J : Type} [Fintype J] {y : ℕ → ℝ} {k : ℕ} {a b c B lo hi : ℝ}

inductive Sp (J : Type) | null | wire | vertex | field (a : J × Bool)
  deriving Inhabited

instance : Fintype (Sp J) := ⟨insert .null (insert .wire (insert .vertex (univ.image .field))), by rintro ⟨⟩ <;> simp⟩

theorem sum_sp (f : Sp J → ℝ) : ∑ j, f j = f .null + (f .wire + (f .vertex + ∑ a, f (.field a))) := by
  change ∑ j ∈ insert _ _, _ = _
  --> ⊢ ∑ j ∈ insert Sp.null (insert Sp.wire (insert Sp.vertex (image Sp.field univ))), f j = …
  simp [sum_image (Injective.injOn @(@Sp.field.inj J))]

def Stock.size (G : Stock) : ℕ := Fintype.card (Sp G.J)

@[simp] theorem card_sp (G : Stock) : Fintype.card (Sp G.J) = G.size := rfl

def Sp.flip : Sp J → Sp J
  | field a => field (a.1, !a.2)
  | j => j

@[simp] theorem Sp.flip_flip : ∀ j : Sp J, j.flip.flip = j := by rintro ⟨⟩ <;> simp [flip]

def Sp.key : Sp J → Option J
  | field a => a.1
  | _ => none

@[simp] theorem Sp.key_flip (j : Sp J) : j.flip.key = j.key := by cases j <;> rfl

theorem avg_turn (s) (u : Tr (k + 1)) (f) : avg (turn s u).law f = avg u.law fun a => f (turn s a) := by
  cases s <;> simp [turn]

/-- The value of a particle with inputs `t` and fields `f`. -/
def pv (y : ℕ → ℝ) (t f : Fin 4 → Tr k) : Sp J → ℝ
  | .null => 0
  | .wire => ev y (t 2) (t 0) + ev y (t 3) (t 1)
  | .vertex => vv y (t 3) (t 2) (t 1) (t 0)
  | .field s => ∑ a, ev y (turn s.2 (f a)) (t a)

/-- In mode `none`, leg 0 is cut and its halves end in the test fields `b` and `b'`. -/
def elem (y : ℕ → ℝ) (mode : Option (Sp J)) (t f : Fin 4 → Tr k) (b b' : Tr k) (j : Sp J) : ℝ :=
  if mode = none then ev y (t 0) b + pv y (update t 0 b') f j else pv y t f j

def Stock.slope (G : Stock) (z ψ : Tr (G.K + 1)) : Sp G.J → ℝ
  | .null => 0
  | .wire => EE G.y z.law ψ.law + EE G.y z.law z.law
  | .vertex => VV G.y z.law z.law z.law ψ.law
  | .field s => EE G.y (G.field s).law ψ.law + 3 * EE G.y (G.field s).law z.law

def Stock.worth (G : Stock) (mode : Option (Sp G.J)) (z ψ ψ' : Tr (G.K + 1)) (j : Sp G.J) : ℝ :=
  if mode = none then EE G.y z.law ψ.law + G.slope z ψ' j else G.slope z z j

/-- The law of the new species. -/
def target (mode : Option (Sp J)) (p : Sp J → ℝ) (j : Sp J) : ℝ := mode.elim (p j) (if j = · then 1 else 0)

theorem target_mem {p} (h : p ∈ stdSimplex ℝ (Sp J)) : ∀ mode, target mode p ∈ stdSimplex ℝ (Sp J)
  | none => h
  | some _ => ⟨fun _ => ite_nonneg zero_le_one le_rfl, by simp [target]⟩

theorem ev_symm (u v : Tr k) : ev y u v = ev y v u := by rw [ev, ke_comm, ev]


theorem pv_rotate (r) (t f : Fin 4 → Tr k) (j : Sp J) : pv y (t <| r + ·) (f <| r + ·) j = pv y t f j := by
  cases j
  --> ⊢ pv y (fun x => t (r + x)) (fun x => f (r + x)) Sp.null = pv y t f Sp.null
  · rfl
  --> ⊢ pv y (fun x => t (r + x)) (fun x => f (r + x)) Sp.wire = pv y t f Sp.wire
  · fin_cases r <;> simp [pv, ev_symm] <;> ring
  --> ⊢ pv y (fun x => t (r + x)) (fun x => f (r + x)) Sp.vertex = pv y t f Sp.vertex
  · fin_cases r <;> simp [pv, vv, kv_rotate (t 0), kv_rotate (t 1), kv_rotate (t 2)]
  --> a✝ : J × Bool
  --> ⊢ pv y (fun x => t (r + x)) (fun x => f (r + x)) (Sp.field a✝) = pv y t f (Sp.field a✝)
  · exact Fintype.sum_equiv (.addLeft r) _ _ fun _ => rfl

theorem pv_flip (t f : Fin 4 → Tr k) (j : Sp J) : pv y (t · |>.flip) f j.flip = pv y t f j := by
  rcases j with _ | _ | _ | ⟨_, _ | _⟩ <;> simp [pv, Sp.flip, turn, ev, vv, ke_flip, kv_flip]

theorem avg_mem_Icc (u : Tr (k + 1)) {f} (h : ∀ a, f a ∈ Set.Icc lo hi) : avg u.law f ∈ Set.Icc lo hi := by
  simpa using And.intro (le_avg u.law_nonneg (h · |>.1)) (avg_le u.law_nonneg (h · |>.2))

theorem exp_lin (hc : 0 < c) (h : a ∈ Set.Icc 0 B) : exp (-(c * a)) + c * a ∈ Set.Icc 1 (1 + (c * B) ^ 2) := by
  have h0 := mul_nonneg hc.le h.1
  --> h0 : 0 ≤ c * a
  refine ⟨by linarith [add_one_le_exp (-(c * a))], ?_⟩
  --> ⊢ rexp (-(c * a)) + c * a ≤ 1 + (c * B) ^ 2
  grw [← h.2, exp_neg, ← add_one_le_exp, ← le_sub_iff_add_le, inv_le_iff_one_le_mul₀ (by linarith)]
  --> ⊢ 1 ≤ (1 + (c * a) ^ 2 - c * a) * (c * a + 1)
  linarith [pow_nonneg h0 3]

theorem abs_of_lin (hc : 0 < c) {e} (h : e + c * a ∈ Set.Icc 1 (1 + (c * B) ^ 2))
    (h' : e + c * b ∈ Set.Icc 1 (1 + (c * B) ^ 2)) : |a - b| ≤ B ^ 2 * c := by
  rw [abs_sub_le_iff]
  --> ⊢ a - b ≤ B ^ 2 * c ∧ b - a ≤ B ^ 2 * c
  constructor <;> apply le_of_mul_le_mul_left _ hc <;> linarith [h.1, h.2, h'.1, h'.2]

section
variable (hy : Exponents y)
include hy

theorem vv_cav (s t u v : Tr k) : vv y s t u v = ev y (cav y s t u).1 v - log (cav y s t u).2 / y k := by
  rw [vv, kv_eq_cav hy, log_mul (cav_pos ..).ne' (ke_pos hy ..).ne', ev]; /-> ⊢ -(log (cav y s t u).2 + log (ke y (cav y s t u).1 v)) / y k = -log (ke y (cav y s t u).1 v) / y k - log (cav y s t u).2 / y k -/ ring

theorem pv_lip (t f : Fin 4 → Tr 0) (b) (j : Sp J) : pv y (update t 0 b) f j ≤ ev y (t 0) b + pv y t f j := by
  have h (u) : ev y u b ≤ ev y (t 0) b + ev y u (t 0) := by simp only [ev_zero hy, differ]; /-> ⊢ (if u.spin = b.spin then 0 else 1) ≤ (if (t 0).spin = b.spin then 0 else 1) + if u.spin = (t 0).spin then 0 else 1 -/ grind
  cases j <;> simp [pv, (ev_mem hy ..).1, Fin.sum_univ_four, ← add_assoc, ← add_sub_assoc, vv_cav hy, h]

theorem vv_mem_two (s t u v : Tr k) : vv y s t u v ∈ Set.Icc 0 2 := by
  induction k with
  --> s t u v : Tr 0
  | zero => simp [vv_zero hy, show ∀ a b c d, vcost a b c d ≤ 2 by decide]
  | succ k ih =>
    --> ih : ∀ (s t u v : Tr k), vv y s t u v ∈ Set.Icc 0 2;  s t u v : Tr (k + 1)
    have e (a) : a ∈ Set.Icc 0 2 ↔ exp (-(y k * a)) ∈ Set.Icc (exp (-(y k * 2))) 1 := by simp [hy.pos, and_comm]
    simp only [e, exp_vv hy, exp_vv_succ hy] at ih ⊢
    --> ih : ∀ (s t u v : Tr k), kv y s t u v ∈ Set.Icc (rexp (-(y k * 2))) 1
    --> ⊢ Bv y s.law t.law u.law v.law ∈ Set.Icc (rexp (-(y k * 2))) 1
    iterate 4 refine avg_mem_Icc _ fun _ => ?_
    --> ⊢ kv y x✝³ x✝² x✝¹ x✝ ∈ Set.Icc (rexp (-(y k * 2))) 1
    apply ih

theorem pv_mem (t f : Fin 4 → Tr k) (j : Sp J) : pv y t f j ∈ Set.Icc 0 4 := by
  have h := ev_mem hy (k := k)
  --> h : ∀ (u v : Tr k), ev y u v ∈ Set.Icc 0 1
  cases j <;> rw [pv]
  --> ⊢ 0 ∈ Set.Icc 0 4
  · simp
  --> ⊢ ev y (t 2) (t 0) + ev y (t 3) (t 1) ∈ Set.Icc 0 4
  · constructor <;> linarith [(h (t 2) (t 0)).1, (h (t 3) (t 1)).1, (h (t 2) (t 0)).2, (h (t 3) (t 1)).2]
  --> ⊢ vv y (t 3) (t 2) (t 1) (t 0) ∈ Set.Icc 0 4
  · exact Set.Icc_subset_Icc_right (by norm_num) (vv_mem_two hy ..)
  --> a✝ : J × Bool  ⊢ ∑ a, ev y (turn a✝.2 (f a)) (t a) ∈ Set.Icc 0 4
  · exact ⟨sum_nonneg fun _ _ => (h ..).1, (sum_le_sum fun _ _ => (h ..).2).trans (by simp)⟩

theorem elem_mem (m) (t f : Fin 4 → Tr k) (b b') (j : Sp J) : elem y m t f b b' j ∈ Set.Icc 0 5 := by
  have := ev_mem hy (t 0) b
  --> this : ev y (t 0) b ∈ Set.Icc 0 1
  have := pv_mem hy t f j
  --> this : pv y t f j ∈ Set.Icc 0 4
  have := pv_mem hy (update t 0 b') f j
  --> this : pv y (update t 0 b') f j ∈ Set.Icc 0 4
  grind only [elem, Set.mem_Icc]

theorem ev_quench (u v : Tr (k + 1)) : |ev y u v - EE y u.law v.law| ≤ 1 ^ 2 * y k :=
  abs_of_lin (hy.pos k) (exp_lin (hy.pos k) (ev_mem hy ..)) <| by
    --> ⊢ rexp (-(y k * ev y u v)) + y k * EE y u.law v.law ∈ Set.Icc 1 (1 + (y k * 1) ^ 2)
    simpa [exp_ev hy, exp_ev_succ hy, Be, EE] using avg_mem_Icc u fun a => avg_mem_Icc v fun b => exp_lin (hy.pos k) (ev_mem hy a b)

theorem vv_quench (s t u v : Tr (k + 1)) : |vv y s t u v - VV y s.law t.law u.law v.law| ≤ 2 ^ 2 * y k :=
  abs_of_lin (hy.pos k) (exp_lin (hy.pos k) (vv_mem_two hy ..)) <| by
    --> ⊢ rexp (-(y k * vv y s t u v)) + y k * VV y s.law t.law u.law v.law ∈ Set.Icc 1 (1 + (y k * 2) ^ 2)
    simpa [exp_vv hy, exp_vv_succ hy, Bv, VV] using avg_mem_Icc s fun a => avg_mem_Icc t fun b =>
      avg_mem_Icc u fun c => avg_mem_Icc v fun d => exp_lin (hy.pos k) (vv_mem_two hy a b c d)

end

def Stock.Near (G : Stock) (b ψ : Tr (G.K + 1)) : Prop := ∀ v, |ev G.y v b - ev G.y v ψ| ≤ G.y G.K

theorem Stock.elem_near (G : Stock) {b b' ψ ψ'} (h : G.Near b ψ) (h' : G.Near b' ψ') (m z) (j : Sp _) :
    |elem G.y m (fun _ => z) (fun _ => j.key.elim G.x G.base) b b' j - G.worth m z ψ ψ' j| ≤ 7 * G.y G.K := by
  have hK := G.hy.pos G.K
  --> hK : 0 < G.y G.K
  have e {b ψ} (h : G.Near b ψ) (v) := (abs_sub_le ..).trans (add_le_add (h v) (ev_quench G.hy v ψ))
  --> e : ∀ {b ψ : Tr (G.K + 1)}, G.Near b ψ → ∀ (v : Tr (G.K + 1)), |ev G.y v b - EE G.y v.law ψ.law| ≤ G.y G.K + 1 ^ 2 * G.y G.K
  have p {b ψ} (h : G.Near b ψ) : |pv G.y (update (fun _ => z) 0 b) (fun _ => j.key.elim G.x G.base) j - G.slope z ψ j| ≤ 5 * G.y G.K := by
    rcases j with _ | _ | _ | s <;> simp [pv, Stock.slope, Fin.sum_univ_four, hK.le, Sp.key, ← field.eq_1]
    --> ⊢ |ev G.y z b + ev G.y z z - (EE G.y z.law ψ.law + EE G.y z.law z.law)| ≤ 5 * G.y G.K
    · have := e h z
      --> this : |ev G.y z b - EE G.y z.law ψ.law| ≤ G.y G.K + 1 ^ 2 * G.y G.K
      have := ev_quench G.hy z z
      --> this : |ev G.y z z - EE G.y z.law z.law| ≤ 1 ^ 2 * G.y G.K
      clear e; grind only [abs_le]
    --> ⊢ |vv G.y z z z b - VV G.y z.law z.law z.law ψ.law| ≤ 5 * G.y G.K
    · have := vv_quench G.hy z z z ψ
      --> this : |vv G.y z z z ψ - VV G.y z.law z.law z.law ψ.law| ≤ 2 ^ 2 * G.y G.K
      have := h (cav G.y z z z).1
      --> this : |ev G.y (cav G.y z z z).1 b - ev G.y (cav G.y z z z).1 ψ| ≤ G.y G.K
      rw [vv_cav G.hy] at *
      --> this✝ : |ev G.y (cav G.y z z z).1 ψ - log (cav G.y z z z).2 / G.y (G.K + 1) - VV G.y z.law z.law z.law ψ.law| ≤ 2 ^ 2 * G.y G.K
      --> ⊢ |ev G.y (cav G.y z z z).1 b - log (cav G.y z z z).2 / G.y (G.K + 1) - VV G.y z.law z.law z.law ψ.law| ≤ 5 * G.y G.K
      clear e; grind only [abs_le]
    --> s : G.J × Bool
    --> ⊢ |ev G.y (G.field s) b + ev G.y (G.field s) z + ev G.y (G.field s) z + ev G.y (G.field s) z - (EE G.y (G.field s).law ψ.law + 3 * EE G.y (G.field s).law z.law)| ≤ 5 * G.y G.K
    · have := e h (G.field s)
      --> this : |ev G.y (G.field s) b - EE G.y (G.field s).law ψ.law| ≤ G.y G.K + 1 ^ 2 * G.y G.K
      have := ev_quench G.hy (G.field s) z
      --> this : |ev G.y (G.field s) z - EE G.y (G.field s).law z.law| ≤ 1 ^ 2 * G.y G.K
      clear e; grind only [abs_le]
  --> p : ∀ {b ψ : Tr (G.K + 1)}, G.Near b ψ → |pv G.y (update (fun x => z) 0 b) (fun x => j.key.elim G.x G.base) j - G.slope z ψ j| ≤ 5 * G.y G.K
  rw [elem, worth]
  --> ⊢ |(if m = none then ev G.y z b + pv G.y (update (fun x => z) 0 b') (fun x => j.key.elim G.x G.base) j else pv G.y (fun x => z) (fun x => j.key.elim G.x G.base) j) - if m = none then EE G.y z.law ψ.law + G.slope z ψ' j else G.slope z z j| ≤ 7 * G.y G.K
  split_ifs
  --> h✝ : m = none  ⊢ |… - (EE G.y z.law ψ.law + G.slope z ψ' j)| ≤ 7 * G.y G.K
  · grw [add_sub_add_comm, abs_add_le, e h, p h']; /-> ⊢ G.y G.K + 1 ^ 2 * G.y G.K + 5 * G.y G.K ≤ 7 * G.y G.K -/ linarith
  --> h✝ : ¬m = none
  --> ⊢ |pv G.y (fun x => z) (fun x => j.key.elim G.x G.base) j - G.slope z z j| ≤ 7 * G.y G.K
  · linarith [update_eq_self (0 : Fin 4) (fun _ => z) ▸ @p z z fun _ => by simp [hK.le]]

/-- Nets of the types and of `[0, 1]`. -/
structure Nets (G : Stock) where
  (γ R : Type)
  [finγ : Fintype γ]
  [finR : Fintype R]
  [neR : Nonempty R]
  t : γ → Tr (G.K + 1)
  o : Option G.J → γ
  F : Fields fun c => .single (t c) 1
  num : R → ℝ
  t_o : ∀ i, t (o i) = i.elim G.x G.base
  anc_zero : F.anc 0 = id
  num_mem : ∀ r, num r ∈ Set.Icc 0 1
  round : ∀ x ∈ Set.Icc 0 1, ∃ r, num r ≤ x ∧ x ≤ num r + G.y G.K ^ 2 / G.size
  net : ∀ ψ, ∃ c, G.Near (t c) ψ

attribute [instance] Nets.finγ Nets.finR Nets.neR

structure Rich extends Stock, Nets toStock

theorem exists_nets (G : Stock) : Nonempty (Nets G) := by
  have hK := G.hy.pos G.K
  --> hK : 0 < G.y G.K
  have hK' := G.hy.pos (G.K + 1)
  --> hK' : 0 < G.y (G.K + 1)
  obtain ⟨γ, _, t, ht⟩ := exists_net G.hy (G.K + 1) (mul_pos (mul_pos hK hK') (exp_pos (-G.y (G.K + 1))))
  --> γ : Type;  w✝ : Fintype γ;  t : γ → Tr (G.K + 1)
  --> ht : ∀ (u : Tr (G.K + 1)), ∃ c, ∀ (v : Tr (G.K + 1)), |ke G.y u v - ke G.y (t c) v| ≤ G.y G.K * G.y (G.K + 1) * rexp (-G.y (G.K + 1))
  obtain ⟨F⟩ := exists_fields (fun c => .single (Sum.elim (Option.elim · G.x G.base) t c) 1) (by simp)
  --> F : Fields fun c => fun₀ | Sum.elim (fun x => x.elim G.x G.base) t c => 1
  obtain ⟨n, hn⟩ := exists_nat_one_div_lt (div_pos (pow_pos hK 2) (Nat.cast_pos.2 (card_sp G ▸ Fintype.card_pos)))
  --> n : ℕ;  hn : 1 / (↑n + 1) < G.y G.K ^ 2 / ↑G.size
  have e {k l} (h : k ≤ l) (a) : update F.anc 0 id l (update F.anc 0 id k a) = update F.anc 0 id l a := by
    cases k
    --> h : 0 ≤ l  ⊢ update F.anc 0 id l (update F.anc 0 id 0 a) = update F.anc 0 id l a
    exacts [rfl, by simp [show l ≠ 0 by omega, F.anc_anc h]]
  refine ⟨_, Fin (n + 2), Sum.elim _ t, .inl, ⟨F.A, F.Q, _, F.X, F.nonneg, e,
    fun c => ⟨fun k l h a b hab => by rw [← e h, hab, e h], (F.filt c).tower⟩, F.top,
    fun | 0, _ => rfl | _ + 1, _ => F.X_anc .., F.X_high⟩, (· / (n + 1)), fun _ => rfl, rfl,
    fun r => ⟨by positivity, div_le_one_of_le₀ (mod_cast r.is_le) (by positivity)⟩, fun x ⟨h0, h1⟩ => ?_, fun ψ => ?_⟩
  --> x : ℝ;  x✝ : x ∈ Set.Icc 0 1;  h0 : 0 ≤ x;  h1 : x ≤ 1
  --> ⊢ ∃ r, ↑↑r / (↑n + 1) ≤ x ∧ x ≤ ↑↑r / (↑n + 1) + G.y G.K ^ 2 / ↑G.size
  · refine ⟨⟨⌊x * (n + 1)⌋₊, Nat.lt_succ_of_le (Nat.floor_le_of_le (by grw [h1]; simp))⟩, ?_, ?_⟩
    --> ⊢ ↑↑⟨⌊x * (↑n + 1)⌋₊, ⋯⟩ / (↑n + 1) ≤ x
    · exact div_le_of_le_mul₀ (by positivity) h0 (Nat.floor_le (by positivity))
    --> ⊢ x ≤ ↑↑⟨⌊x * (↑n + 1)⌋₊, ⋯⟩ / (↑n + 1) + G.y G.K ^ 2 / ↑G.size
    · grw [← hn, ← add_div, le_div_iff₀ (by positivity), ← Nat.lt_floor_add_one]
  --> ψ : Tr (G.K + 1)  ⊢ ∃ c, G.Near (Sum.elim (fun x => x.elim G.x G.base) t c) ψ
  obtain ⟨c, hc⟩ := ht ψ
  --> c : γ
  --> hc : ∀ (v : Tr (G.K + 1)), |ke G.y ψ v - ke G.y (t c) v| ≤ G.y G.K * G.y (G.K + 1) * rexp (-G.y (G.K + 1))
  have h {a b v : Tr (G.K + 1)} (h : ke G.y b v - ke G.y a v ≤ G.y G.K * G.y (G.K + 1) * exp (-G.y (G.K + 1))) :
      ev G.y v a - ev G.y v b ≤ G.y G.K := by
    have ha := ke_pos G.hy a v
    --> ha : 0 < ke G.y a v
    have hb := ke_pos G.hy b v
    --> hb : 0 < ke G.y b v
    grw [ev_symm, ev_symm v, ev, ev, ← sub_div, neg_sub_neg, ← log_div hb.ne' ha.ne', log_le_sub_one_of_pos (div_pos hb ha),
      div_sub_one ha.ne', h, le_ke G.hy a v]
    --> ⊢ G.y G.K * G.y (G.K + 1) * ke G.y a v / ke G.y a v / G.y (G.K + 1) ≤ G.y G.K
    exact le_of_eq (by field)
  exact ⟨.inr c, fun v => abs_sub_le_iff.2 ((abs_sub_le_iff.1 (hc v)).imp h h)⟩

end
end CS.Gen

end

section -- Sos.Prox





/-! States contract. A proximal step is stable in every direction, not only towards other states. -/

set_option maxHeartbeats 400000

namespace CS.Sos
open Real Finset Filter Trial
open Cav (EE VV PP small_mul large_mul)
noncomputable section

variable {K : ℕ} {y : ℕ → ℝ} {x w a b c d : Meas K} {t ε A B C D : ℝ}

/-- The total variation is at most `C`. -/
def Size (C : ℝ) (a : Meas K) : Prop := ∀ ⦃f B⦄, (∀ s, |f s| ≤ B) → |avg a f| ≤ C * B

theorem size_law (u : Tr (K + 1)) : Size 1 u.law := fun _ _ => u.mass_law ▸ abs_avg_le u.law_nonneg

theorem IsState.size (h : IsState a) : Size 1 a := size_law (.mk a h.1 h.2)

theorem Size.add (ha : Size A a) (hb : Size B b) : Size (A + B) (a + b) := fun _ _ h => by grw [add_avg, abs_add_le, ha h, hb h, add_mul]

theorem Size.sub (ha : Size A a) (hb : Size B b) : Size (A + B) (a - b) := fun _ _ h => by grw [sub_avg, abs_sub, ha h, hb h, add_mul]

theorem Size.smul (ha : Size A a) (t) : Size (|t| * A) (t • a) := fun _ _ h => by grw [smul_avg, abs_mul, ha h, mul_assoc]

theorem Size.flip (ha : Size A a) : Size A (flipM a) := fun _ _ h => by rw [flipM_avg]; /-> ⊢ |avg a fun a => x✝¹ a.flip| ≤ A * x✝ -/ exact ha fun _ => h _

theorem Size.mono (ha : Size A a) (B) (e : A ≤ B := by norm_num) : Size B a := fun _ _ h =>
  (ha h).trans (mul_le_mul_of_nonneg_right e ((abs_nonneg _).trans (h (.const true K))))

theorem IsState.mix (ha : IsState a) (hb : IsState b) (t0 : 0 ≤ t) (t1 : t ≤ 1) : IsState ((1 - t) • a + t • b) :=
  ⟨add_nonneg (smul_nonneg (by simpa) ha.1) (smul_nonneg t0 hb.1), by simp [ha.2, hb.2], by simp [flip_lin, ha.3, hb.3]⟩

theorem EE_conj (a b : Meas K) : EE y a (flipM b) = EE y b (flipM a) := by rw [← EE_flip, flipM_flipM, EE_comm]

def gain (y : ℕ → ℝ) (w x : Meas K) (t : ℝ) : ℝ := (1 - t) * VV y x x x x + 4 * t * VV y w w w x - 2 * EE y x x

structure IsProx (y : ℕ → ℝ) (x w : Meas K) (t ε : ℝ) : Prop where
  max : ∀ {a}, IsState a → gain y w a t ≤ gain y w x t + ε
  first : ∀ {a b}, IsState a → IsState b → EE y x (a - b) ≤ (1 - t) * VV y x x x (a - b) + t * VV y w w w (a - b) + ε
  second : ∀ {a b}, IsState a → IsState b → 3 * (1 - t) * VV y x x (a - b) (a - b) ≤ EE y (a - b) (a - b) + ε

scoped macro "by_legs " e:term : tactic => `(tactic| linear_combination (norm := (legs [gain]; exact le_of_eq (by ring))) $e:term)

variable (hy : Exponents y)
include hy

theorem abs_EE_le (ha : Size A a) (hb : Size B b) : |EE y a b| ≤ A * (B * 1) :=
  ha fun s => hb fun t => (abs_of_nonneg (Core.ev_mem hy s t).1).trans_le (Core.ev_mem hy s t).2

theorem abs_VV_le (ha : Size A a) (hb : Size B b) (hc : Size C c) (hd : Size D d) : |VV y a b c d| ≤ A * (B * (C * (D * 2))) :=
  ha fun s => hb fun t => hc fun u => hd fun v => have h := Gen.vv_mem_two hy s t u v; (abs_of_nonneg h.1).trans_le h.2

theorem IsDir.sq (h : IsDir a) : 0 ≤ EE y a a := by simpa only [h.2] using EE_nonneg hy h.1

theorem exists_even_step (a b c : Tr (K + 1)) : ∃ x, IsState x ∧ ∀ h, IsDir h → VV y a.law b.law c.law h = EE y x h := by
  refine ⟨_, isState_half (TT y a b c).law_nonneg (Tr.mass_law _), fun h hh => ?_⟩
  --> h : Meas K;  hh : IsDir h
  --> ⊢ VV y a.law b.law c.law h = EE y ((1 / 2) • ((TT y a b c).law + flipM (TT y a b c).law)) h
  simp only [VV_eq_EE hy _ _ _ hh.1, EE_lin, hh.2 ▸ EE_flip (TT y a b c).law h]; /-> ⊢ EE y (TT y a b c).law h = 1 / 2 * (EE y (TT y a b c).law h + EE y (TT y a b c).law h) -/ ring

/-- Along an orbit of a self-adjoint map the squared norm is convex. -/
theorem moments (a t) (h : ℕ → Meas K) (n : ℕ) (h0 : ∀ k, mass (h k) = 0)
    (hT : ∀ k l, EE y (h (k + 1)) (flipM (h l)) = t * VV y a (flipM a) (h k) (flipM (h l))) :
    2 * n * (t * VV y a (flipM a) (h 0) (flipM (h 0)) - EE y (h 0) (flipM (h 0))) ≤ EE y (h n) (flipM (h n)) := by
  let B (k l) := EE y (h k) (flipM (h l))
  have am (k l) : 2 * B k l ≤ B k k + B l l := by
    have := EE_nonneg hy (h := h k - h l) (by simp [h0])
    --> this : 0 ≤ EE y (h k - h l) (flipM (h k - h l))
    simp only [B, flip_lin, EE_lin, EE_conj (h l) (h k)] at this ⊢; /-> this : 0 ≤ EE y (h k) (flipM (h k)) - EE y (h k) (flipM (h l)) - (EE y (h k) (flipM (h l)) - EE y (h l) (flipM (h l)))  ⊢ 2 * EE y (h k) (flipM (h l)) ≤ EE y (h k) (flipM (h k)) + EE y (h l) (flipM (h l)) -/ linarith
  have e (k) : B (k + 2) k = B (k + 1) (k + 1) := by simp only [B, hT]; rw [← VV_flip]; /-> ⊢ t * VV y (flipM a) (flipM (flipM a)) (flipM (h (k + 1))) (flipM (flipM (h k))) = t * VV y a (flipM a) (h k) (flipM (h (k + 1))) -/ legs [flipM_flipM]
  have : B 1 1 - B 0 0 ≤ B (n + 1) (n + 1) - B n n ∧ n * (B 1 1 - B 0 0) ≤ B n n := by
    induction n with
    --> ⊢ B 1 1 - B 0 0 ≤ B (0 + 1) (0 + 1) - B 0 0 ∧ ↑0 * (B 1 1 - B 0 0) ≤ B 0 0
    | zero => simpa using EE_nonneg hy (h0 0)
    --> ih : B 1 1 - B 0 0 ≤ B (n + 1) (n + 1) - B n n ∧ ↑n * (B 1 1 - B 0 0) ≤ B n n
    --> ⊢ B 1 1 - B 0 0 ≤ B (n + 1 + 1) (n + 1 + 1) - B (n + 1) (n + 1) ∧ ↑(n + 1) * (B 1 1 - B 0 0) ≤ B (n + 1) (n + 1)
    | succ n ih => push_cast; /-> ⊢ B 1 1 - B 0 0 ≤ B (n + 1 + 1) (n + 1 + 1) - B (n + 1) (n + 1) ∧ (↑n + 1) * (B 1 1 - B 0 0) ≤ B (n + 1) (n + 1) -/ constructor <;> linarith [am (n + 2) n, e n]
  rw [← hT]
  --> ⊢ 2 * ↑n * (EE y (h (0 + 1)) (flipM (h 0)) - EE y (h 0) (flipM (h 0))) ≤ EE y (h n) (flipM (h n))
  change _ * (B 1 0 - B 0 0) ≤ B n n
  --> ⊢ 2 * ↑n * (B 1 0 - B 0 0) ≤ B n n
  linear_combination this.2 + (n : ℝ) * am 1 0

theorem contract (a p q : Tr (K + 1)) :
    VV y a.law (flipM a.law) (p.law - q.law) (flipM (p.law - q.law)) ≤ EE y (p.law - q.law) (flipM (p.law - q.law)) := by
  by_contra! h
  --> h : EE y (p.law - q.law) (flipM (p.law - q.law)) < VV y a.law (flipM a.law) (p.law - q.law) (flipM (p.law - q.law))
  --> ⊢ False
  obtain ⟨n, hn⟩ := (large_mul 3 (sub_pos.2 h)).exists
  --> n : ℕ
  --> hn : 3 ≤ (VV y a.law (flipM a.law) (p.law - q.law) (flipM (p.law - q.law)) - EE y (p.law - q.law) (flipM (p.law - q.law))) * ↑n
  let T (k p) := ((TT y a a.flip)^[k] p).law
  have s : Size _ (T n p - T n q) := (size_law _).sub (size_law _)
  --> s : Size (1 + 1) (T n p - T n q)
  have := moments hy a.law 1 (fun k => T k p - T k q) n (by simp [T]) fun k l => by
    --> k l : ℕ
    --> ⊢ EE y (T (k + 1) p - T (k + 1) q) (flipM (T l p - T l q)) = 1 * VV y a.law (flipM a.law) (T k p - T k q) (flipM (T l p - T l q))
    simp [T, EE_lin, VV_lin, -Function.iterate_succ, Function.iterate_succ_apply', ← VV_eq_EE hy]
  --> this : 2 * ↑n * (1 * VV y a.law (flipM a.law) (T 0 p - T 0 q) (flipM (T 0 p - T 0 q)) - EE y (T 0 p - T 0 q) (flipM (T 0 p - T 0 q))) ≤ EE y (T n p - T n q) (flipM (T n p - T n q))
  simp only [show T 0 = Tr.law from rfl] at this
  --> this : 2 * ↑n * (1 * VV y a.law (flipM a.law) (p.law - q.law) (flipM (p.law - q.law)) - EE y (p.law - q.law) (flipM (p.law - q.law))) ≤ …
  linarith [le_of_abs_le (abs_EE_le hy s s.flip)]

theorem exists_prox (hw : IsState w) (t0 : 0 ≤ t) (t1 : t ≤ 1) (hε : 0 < ε) : ∃ x, IsState x ∧ IsProx y x w t ε := by
  obtain ⟨n, hn, n0⟩ := ((large_mul 9 hε).and (eventually_gt_atTop 0)).exists
  --> n : ℕ;  hn : 9 ≤ ε * ↑n;  n0 : 0 < n
  obtain ⟨σ, σ0 : 0 < σ, σ1, σ2, σ3⟩ := (eventually_mem_nhdsWithin.and <| (small_mul 1 one_pos).and <|
    (small_mul 2 hε).and (small_mul (204 * (3 ^ n) ^ 2) two_pos)).exists
  --> σ : ℝ;  σ0 : 0 < σ;  σ1 : 1 * σ ≤ 1;  σ2 : 2 * σ ≤ ε;  σ3 : 204 * (3 ^ n) ^ 2 * σ ≤ 2
  rw [one_mul] at σ1
  --> σ1 : σ ≤ 1
  have := sub_nonneg.2 t1
  --> this : 0 ≤ 1 - t
  have bd {a b : Meas K} (ha : IsState a) (hb : IsState b) := le_of_abs_le (abs_EE_le hy (ha.size.sub hb.size) (ha.size.sub hb.size))
  --> bd : ∀ {a b : Meas K}, IsState a → IsState b → EE y (a - b) (a - b) ≤ (1 + 1) * ((1 + 1) * 1)
  obtain ⟨x, hx, max⟩ : ∃ x, IsState x ∧ ∀ {a}, IsState a → gain y w a t ≤ gain y w x t + σ ^ 4 := by
    have : Nonempty (Subtype IsState) := ⟨w, hw⟩
    obtain ⟨x, hx⟩ := exists_lt_of_lt_ciSup (sub_lt_self (⨆ x : Subtype IsState, gain y w x.1 t) (pow_pos σ0 4))
    --> x : Subtype IsState;  hx : (⨆ x, gain y w (↑x) t) - σ ^ 4 < gain y w (↑x) t
    refine ⟨x, x.2, fun ha => (sub_le_iff_le_add.1 hx.le).trans' (le_ciSup_of_le ⟨8, Set.forall_mem_range.2 fun ⟨a, ha⟩ => ?_⟩ ⟨_, ha⟩ le_rfl)⟩
    --> ha✝ : IsState a✝;  a : Meas K;  ha : IsState a  ⊢ gain y w (↑⟨a, ha⟩) t ≤ 8
    grw [gain, (VV_mem hy ha ha).2, (VV_mem hy hw ha).2, ← (EE_mem hy ⟨ha.1, ha.2⟩ ⟨ha.1, ha.2⟩).1]; /-> ⊢ (1 - t) * 2 + 4 * t * 2 - 2 * 0 ≤ 8 -/ linarith
  have ex (a) (ha : IsState a) : ∃ b, IsState b ∧ ∀ {h}, IsDir h → EE y b h = (1 - t) * VV y x x a h + t * VV y w w w h := by
    obtain ⟨p, hp, e⟩ := exists_even_step hy (.mk x hx.1 hx.2) (.mk x hx.1 hx.2) (.mk a ha.1 ha.2)
    --> p : Meas K;  hp : IsState p
    --> e : ∀ (h : Meas K), IsDir h → VV y (Tr.mk x ⋯ ⋯).law (Tr.mk x ⋯ ⋯).law (Tr.mk a ⋯ ⋯).law h = EE y p h
    obtain ⟨q, hq, e'⟩ := hw.step hy
    --> q : Meas K;  hq : IsState q;  e' : ∀ (h : Meas K), IsDir h → VV y w w w h = EE y q h
    exact ⟨_, hp.mix hq t0 t1, fun h => by simp only [EE_lin, ← e _ h, e' _ h]; /-> h : IsDir h✝  ⊢ (1 - t) * VV y (Tr.mk x ⋯ ⋯).law (Tr.mk x ⋯ ⋯).law (Tr.mk a ⋯ ⋯).law h✝ + t * EE y q h✝ = (1 - t) * VV y x x a h✝ + t * EE y q h✝ -/ rfl⟩
  choose! Λ hΛ hT using ex
  --> Λ : Meas K → Meas K;  hΛ : ∀ (a : Meas K), IsState a → IsState (Λ a)
  --> hT : ∀ (a : Meas K), IsState a → ∀ {h : Meas K}, IsDir h → EE y (Λ a) h = (1 - t) * VV y x x a h + t * VV y w w w h
  have he := (hΛ x hx).sub hx
  --> he : IsDir (Λ x - x)
  have k {a h : Meas K} (ha : flipM a = a) (hh : IsDir h) : 0 ≤ VV y a h a h := by simpa [ha, hh.1, hh.2] using VV_sq hy (.single (a, h) 1)
  have h1 : 2 * EE y (Λ x - x) (Λ x - x) ≤ σ ^ 4 := by
    by_legs max (hΛ x hx) + 4 * hT x hx he + (1 - t) * (2 * k hx.3 he + k (a := Λ x + x) (by simp [flip_lin, hx.3, (hΛ x hx).3]) he)
  have h2 {a b} (ha : IsState a) (hb : IsState b) : -2 * σ ^ 2 ≤ EE y (Λ x - x) (a - b) := by
    refine le_of_mul_le_mul_left ?_ (pow_pos σ0 2)
    --> ⊢ σ ^ 2 * (-2 * σ ^ 2) ≤ σ ^ 2 * EE y (Λ x - x) (a - b)
    by_legs (he.add ((ha.sub hb).smul (σ ^ 2 / 2))).sq hy + h1 / 2 + σ ^ 4 / 4 * bd ha hb + sq_nonneg (σ ^ 2) / 2
  have h3 {a} (ha : IsState a) : 3 * (1 - t) * VV y x x (a - x) (a - x) ≤ EE y (a - x) (a - x) + 37 * σ := by
    refine le_of_mul_le_mul_left ?_ (mul_pos two_pos (pow_pos σ0 2))
    --> ⊢ 2 * σ ^ 2 * (3 * (1 - t) * VV y x x (a - x) (a - x)) ≤ 2 * σ ^ 2 * (EE y (a - x) (a - x) + 37 * σ)
    have s := ha.size.sub hx.size
    --> s : Size (1 + 1) (a - x)
    have d := ha.sub hx
    --> d : IsDir (a - x)
    by_legs max (hx.mix ha σ0.le σ1) + 4 * σ * (hT x hx d + h2 ha hx) + σ ^ 3 * (σ1 + zero_le_one' ℝ + 64 * t0) +
      (1 - t) * (4 * σ ^ 3 * neg_le_of_abs_le (abs_VV_le hy hx.size s s s) + σ ^ 4 * k d.2 d)
  have h4 {a} (ha : IsState a) : 9 * EE y (Λ a - x) (Λ a - x) ≤ EE y (a - x) (a - x) + 406 * σ := by
    have hb := hΛ a ha
    --> hb : IsState (Λ a)
    have d := hb.sub hx
    --> d : IsDir (Λ a - x)
    by_legs 3 * (1 - t) * k hx.3 ((ha.sub hx).add (d.smul (-3))) + h3 ha + 9 * h3 hb + 18 * (hT a ha d - hT x hx d + h2 hx hb) + 36 * σ * σ1
  have h5 {a} (ha : IsState a) (k) : IsState (Λ^[k] a) ∧ (3 ^ k) ^ 2 * (EE y (Λ^[k] a - x) (Λ^[k] a - x) - 51 * σ) ≤ 4 := by
    induction k with
    --> k : ∀ {a h : Meas K}, flipM a = a → IsDir h → 0 ≤ VV y a h a h
    --> ⊢ IsState (Λ^[0] a) ∧ (3 ^ 0) ^ 2 * (EE y (Λ^[0] a - x) (Λ^[0] a - x) - 51 * σ) ≤ 4
    | zero => exact ⟨ha, by rw [Function.iterate_zero_apply]; /-> ⊢ (3 ^ 0) ^ 2 * (EE y (a - x) (a - x) - 51 * σ) ≤ 4 -/ linarith only [bd ha hx, σ0]⟩
    | succ k ih =>
      --> ih : IsState (Λ^[k] a) ∧ (3 ^ k) ^ 2 * (EE y (Λ^[k] a - x) (Λ^[k] a - x) - 51 * σ) ≤ 4
      --> ⊢ IsState (Λ^[k + 1] a) ∧ (3 ^ (k + 1)) ^ 2 * (EE y (Λ^[k + 1] a - x) (Λ^[k + 1] a - x) - 51 * σ) ≤ 4
      rw [Function.iterate_succ_apply']
      --> ⊢ IsState (Λ (Λ^[k] a)) ∧ (3 ^ (k + 1)) ^ 2 * (EE y (Λ (Λ^[k] a) - x) (Λ (Λ^[k] a) - x) - 51 * σ) ≤ 4
      exact ⟨hΛ _ ih.1, by linear_combination ih.2 + (3 ^ k) ^ 2 * (h4 ih.1 + 2 * σ0.le)⟩
  refine ⟨x, hx, fun ha => ?_, fun ha hb => ?_, fun {a b} ha hb => ?_⟩
  --> ha : IsState a✝  ⊢ gain y w a✝ t ≤ gain y w x t + ε
  · linarith only [max ha, pow_le_of_le_one σ0.le σ1 four_ne_zero, σ2, σ0]
  --> ha : IsState a✝;  hb : IsState b✝
  --> ⊢ EE y x (a✝ - b✝) ≤ (1 - t) * VV y x x x (a✝ - b✝) + t * VV y w w w (a✝ - b✝) + ε
  · by_legs h2 ha hb + hT x hx (ha.sub hb) + 2 * σ * σ1 + σ2
  --> a b : Meas K;  ha : IsState a;  hb : IsState b
  --> ⊢ 3 * (1 - t) * VV y x x (a - b) (a - b) ≤ EE y (a - b) (a - b) + ε
  have d (k) := ((h5 ha k).1.sub (h5 hb k).1).smul (3 ^ k)
  --> d : ∀ (k : ℕ), IsDir (3 ^ k • (Λ^[k] a - Λ^[k] b))
  have m := moments hy x (3 * (1 - t)) _ n (d · |>.1) fun k l => by
    --> k l : ℕ
    --> ⊢ EE y (3 ^ (k + 1) • (Λ^[k + 1] a - Λ^[k + 1] b)) (flipM (3 ^ l • (Λ^[l] a - Λ^[l] b))) = 3 * (1 - t) * VV y x (flipM x) (3 ^ k • (Λ^[k] a - Λ^[k] b)) (flipM (3 ^ l • (Λ^[l] a - Λ^[l] b)))
    rw [(d l).2, hx.3, Function.iterate_succ_apply', Function.iterate_succ_apply']
    --> ⊢ EE y (3 ^ (k + 1) • (Λ (Λ^[k] a) - Λ (Λ^[k] b))) (3 ^ l • (Λ^[l] a - Λ^[l] b)) = 3 * (1 - t) * VV y x x (3 ^ k • (Λ^[k] a - Λ^[k] b)) (3 ^ l • (Λ^[l] a - Λ^[l] b))
    linear_combination (norm := (legs []; ring)) 3 ^ (k + 1) * (hT _ (h5 ha k).1 (d l) - hT _ (h5 hb k).1 (d l))
  --> m : 2 * ↑n * (3 * (1 - t) * VV y x (flipM x) (3 ^ 0 • (Λ^[0] a - Λ^[0] b)) (flipM (3 ^ 0 • (Λ^[0] a - Λ^[0] b))) - EE y (3 ^ 0 • (Λ^[0] a - Λ^[0] b)) (flipM (3 ^ 0 • (Λ^[0] a - Λ^[0] b)))) ≤ EE y (3 ^ n • (Λ^[n] a - Λ^[n] b)) (flipM (3 ^ n • (Λ^[n] a - Λ^[n] b)))
  simp only [(d _).2, hx.3] at m
  --> m : 2 * ↑n * (3 * (1 - t) * VV y x x (3 ^ 0 • (Λ^[0] a - Λ^[0] b)) (3 ^ 0 • (Λ^[0] a - Λ^[0] b)) - EE y (3 ^ 0 • (Λ^[0] a - Λ^[0] b)) (3 ^ 0 • (Λ^[0] a - Λ^[0] b))) ≤ EE y (3 ^ n • (Λ^[n] a - Λ^[n] b)) (3 ^ n • (Λ^[n] a - Λ^[n] b))
  simp only [Function.iterate_zero_apply] at m
  --> m : 2 * ↑n * (3 * (1 - t) * VV y x x (3 ^ 0 • (a - b)) (3 ^ 0 • (a - b)) - EE y (3 ^ 0 • (a - b)) (3 ^ 0 • (a - b))) ≤ …
  refine le_of_mul_le_mul_left ?_ (mul_pos two_pos (Nat.cast_pos.2 n0))
  --> ⊢ 2 * ↑n * (3 * (1 - t) * VV y x x (a - b) (a - b)) ≤ 2 * ↑n * (EE y (a - b) (a - b) + ε)
  by_legs m + 2 * ((h5 ha n).2 + (h5 hb n).2 + hn) + σ3 + (3 ^ n) ^ 2 * (((h5 ha n).1.sub hx).add ((h5 hb n).1.sub hx)).sq hy

end
end CS.Sos

end

section -- Sos.Tensor


/-! A quartic form in finitely many vectors that is nearly a sum of squares. -/

set_option maxHeartbeats 400000

namespace CS.Sos
open Real Finset Trial
open Cav (EE VV PP)
noncomputable section

abbrev Tensor := ℕ → ℕ → ℕ → ℕ → ℝ

variable {K n : ℕ} {y p q : ℕ → ℝ} {e e' : ℕ → Meas K} {v T U : Tensor} {t : ℝ}

def dot (n : ℕ) (v T : Tensor) : ℝ := ∑ a ∈ range n, ∑ b ∈ range n, ∑ c ∈ range n, ∑ d ∈ range n, T a b c d * v a b c d

theorem dot_add : dot n v (fun a b c d => T a b c d + U a b c d) = dot n v T + dot n v U := by simp only [dot, add_mul, sum_add_distrib]

theorem dot_mul : dot n v (t * T · · · ·) = t * dot n v T := by simp only [dot, mul_assoc, mul_sum]

theorem dot_sum {T : ℕ → Tensor} {s} : dot n v (∑ k ∈ s, T k · · · ·) = ∑ k ∈ s, dot n v (T k) := by simp only [dot, sum_mul, sum_comm (t := s)]

def lincomb (n : ℕ) (e : ℕ → Meas K) (p : ℕ → ℝ) : Meas K := ∑ a ∈ range n, p a • e a

def moment (y : ℕ → ℝ) (e e' : ℕ → Meas K) : Tensor := fun a b c d => VV y (e a) (e b) (e' c) (e' d)

theorem lincomb_VV {u w} : ∑ c ∈ range n, ∑ d ∈ range n, p c * q d * VV y (e c) (e d) u w = VV y (lincomb n e p) (lincomb n e q) u w := by
  rw [sum_comm]; /-> ⊢ ∑ y_1 ∈ range n, ∑ x ∈ range n, p x * q y_1 * VV y (e x) (e y_1) u w = … -/ simp [VV, lincomb, mul_assoc, mul_left_comm, ↓sum_avg]

theorem VV_lincomb {u w} : ∑ c ∈ range n, ∑ d ∈ range n, p c * q d * VV y u w (e c) (e d) = VV y u w (lincomb n e p) (lincomb n e q) := by
  simp only [show ∀ a b, VV y u w a b = VV y a b u w by legs [implies_true], lincomb_VV]

theorem dot_pair {M : ℕ → ℕ → ℝ} : dot n (moment y e e') (p · * q · * M · ·) =
    ∑ c ∈ range n, ∑ d ∈ range n, M c d * VV y (lincomb n e p) (lincomb n e q) (e' c) (e' d) := by
  simp only [dot, moment, ← lincomb_VV, mul_sum, ← mul_assoc, mul_comm _ (M ..)]
  --> ⊢ ∑ x ∈ range n, ∑ x_1 ∈ range n, ∑ x_2 ∈ range n, ∑ d ∈ range n, M x_2 d * p x * q x_1 * VV y (e x) (e x_1) (e' x_2) (e' d) = ∑ x ∈ range n, ∑ x_1 ∈ range n, ∑ x_2 ∈ range n, ∑ x_3 ∈ range n, M x x_1 * p x_2 * q x_3 * VV y (e x_2) (e x_3) (e' x) (e' x_1)
  exact sum_comm_cycle.trans (sum_congr rfl fun _ _ => sum_comm_cycle)

def sym2 (T : Tensor) : Tensor := fun a b c d => T a b c d + T b a c d
def sym3 (T : Tensor) : Tensor := fun a b c d => T a b c d + T a c b d + T b c a d
def sym4 (T : Tensor) : Tensor := fun a b c d => T a b c d + T a b d c + T a c d b + T b c d a

theorem dot_sym (T) : dot n (moment y e e) (sym4 (sym3 (sym2 T))) = 24 * dot n (moment y e e) T := by
  set v := moment y e e
  --> ⊢ dot n v (sym4 (sym3 (sym2 T))) = 24 * dot n v T
  have s1 (T : Tensor) : dot n v (fun a b c d => T b a c d) = dot n v T := sum_comm.trans (by legs [v, dot, moment])
  have s2 (T : Tensor) : dot n v (fun a b c d => T a c b d) = dot n v T := sum_congr rfl fun _ _ => sum_comm.trans (by legs [v, moment])
  have s3 (T : Tensor) : dot n v (fun a b c d => T a b d c) = dot n v T :=
    sum_congr rfl fun _ _ => sum_congr rfl fun _ _ => sum_comm.trans (by legs [v, moment])
  have e2 (T) : dot n v (sym2 T) = 2 * dot n v T := by unfold sym2; rw [dot_add, s1 T]; /-> ⊢ dot n v T + dot n v T = 2 * dot n v T -/ ring
  have e3 (T) : dot n v (sym3 T) = 3 * dot n v T := by unfold sym3; rw [dot_add, dot_add, s1 fun a b c d => T a c b d, s2 T]; /-> ⊢ dot n v T + dot n v T + dot n v T = 3 * dot n v T -/ ring
  have e4 (T) : dot n v (sym4 T) = 4 * dot n v T := by
    unfold sym4; rw [dot_add, dot_add, dot_add, s1 fun a b c d => T a c d b, s2 fun a b c d => T a b d c, s3 T]; /-> ⊢ dot n v T + dot n v T + dot n v T + dot n v T = 4 * dot n v T -/ ring
  rw [e4, e3, e2]; /-> ⊢ 4 * (3 * (2 * dot n v T)) = 24 * dot n v T -/ ring

def sgn (a : ℕ) : ℝ := if a / 2 = 1 then -1 else 1

def parity (a : ℕ) : ℕ := if a / 2 = 1 then 1 else 0

def diagonal : Tensor := fun a b c d => if a = c ∧ b = d ∧ (3 ≤ a ∨ 3 ≤ b) then 1 else 0

/-- The trace only controls the moments with two small legs. The others must cancel to the working precision. -/
def penalty : Tensor := fun a b c d => if (3 ≤ a ∨ 3 ≤ b) ∧ (3 ≤ c ∨ 3 ≤ d) ∨ (3 ≤ a ∨ 3 ≤ c) ∧ (3 ≤ b ∨ 3 ≤ d) then 1 else 100000000000000

def rest (T U : Tensor) (t : ℝ) : Tensor := fun a b c d =>
  if (parity a + parity b + parity c + parity d) % 2 = 1 then 0 else T a b c d - sgn c * sgn d * (U a b c d + t * diagonal a b c d)

def defect (n : ℕ) (T : Tensor) : ℝ := dot n penalty fun a b c d => |sym4 (sym3 (sym2 T)) a b c d|

structure IsFrame (e : ℕ → Meas K) : Prop where
  size : ∀ a, Size 2 (e a)
  mass : ∀ a, mass (e a) = if a < 2 then 1 else 0
  flip : ∀ a, flipM (e a) = sgn a • e a

variable (hy : Exponents y) (he : IsFrame e)
include hy he

theorem IsFrame.sq {F : ℕ → ℕ → ℝ} (h : F 0 0 + F 0 1 + (F 1 0 + F 1 1) = 0) : 0 ≤ dot (n + 2) (moment y e (flipM ∘ e)) (F · · * F · ·) := by
  simpa [dot, moment, ↓sum_avg, mul_sum, mul_assoc, mul_left_comm] using
    VV_sq hy (∑ a ∈ range (n + 2), ∑ b ∈ range (n + 2), .single (e a, e b) (F a b)) (by simp [he.mass, sum_range_succ']; /-> ⊢ F 1 1 + F 1 0 + (F 0 1 + F 0 0) = 0 -/ linarith)

theorem IsFrame.sos (h : defect n (rest T U t) ≤ 24 * t) : dot n (moment y e (flipM ∘ e)) U ≤ dot n (moment y e e) T + t / 1000000000000 := by
  set v := moment y e e
  --> ⊢ dot n (moment y e (flipM ∘ e)) U ≤ dot n v T + t / 1000000000000
  set w := moment y e (flipM ∘ e)
  --> ⊢ dot n w U ≤ dot n v T + t / 1000000000000
  have hw (a b c d) : w a b c d = sgn c * sgn d * v a b c d := by simp [v, w, moment, he.flip, VV_lin]; /-> ⊢ sgn d * (sgn c * VV y (e a) (e b) (e c) (e d)) = sgn c * sgn d * VV y (e a) (e b) (e c) (e d) -/ ring
  have m {a b} (h : 3 ≤ a ∨ 3 ≤ b) : Trial.mass (e a) * Trial.mass (e b) = 0 := by simp [he.mass]; /-> ⊢ b ≤ 1 → 1 < a -/ omega
  have pos (a b c d) : 0 ≤ diagonal a b c d * w a b c d := by
    rw [diagonal]; split_ifs with h
    --> h : a = c ∧ b = d ∧ (3 ≤ a ∨ 3 ≤ b)  ⊢ 0 ≤ 1 * w a b c d
    · simpa [w, moment, h.1, h.2.1] using VV_sq hy (.single (e a, e b) 1) (by rw [single_avg, m h.2.2, mul_zero])
    --> h : ¬(a = c ∧ b = d ∧ (3 ≤ a ∨ 3 ≤ b))  ⊢ 0 ≤ 0 * w a b c d
    · simp
  have t0 : 0 ≤ dot n w diagonal := by simp only [dot, ← sum_product']; /-> ⊢ 0 ≤ ∑ x ∈ range n ×ˢ range n ×ˢ range n ×ˢ range n, diagonal x.1 x.2.1 x.2.2.1 x.2.2.2 * w x.1 x.2.1 x.2.2.1 x.2.2.2 -/ exact sum_nonneg fun _ _ => pos ..
  have le {a b} (ha : a ∈ range n) (hb : b ∈ range n) (h : 3 ≤ a ∨ 3 ≤ b) : w a b a b ≤ dot n w diagonal := by
    simp only [dot, ← sum_product']
    --> ⊢ w a b a b ≤ ∑ x ∈ range n ×ˢ range n ×ˢ range n ×ˢ range n, diagonal x.1 x.2.1 x.2.2.1 x.2.2.2 * w x.1 x.2.1 x.2.2.1 x.2.2.2
    exact le_trans' (single_le_sum (a := (a, b, a, b)) (fun _ _ => pos ..) (by simp only [mem_product, ha, hb, and_self])) (by simp [diagonal, h])
  have cs {a b c d} (ha hb hc hd) (h : _ ∧ _) := And.intro (@le a b ha hb h.1) (@le c d hc hd h.2) |> fun k =>
    show |v a b c d| ≤ dot n w diagonal by
      have s (t) := VV_sq hy (.single (e a, e b) 1 + .single (e c, e d) t) (by simp [m h.1, m h.2])
      --> s : ∀ (t : ℝ), 0 ≤ avg ((fun₀ | (e a, e b) => 1) + fun₀ | (e c, e d) => t) fun p => avg ((fun₀ | (e a, e b) => 1) + fun₀ | (e c, e d) => t) fun q => VV y p.1 p.2 (flipM q.1) (flipM q.2)
      have f := VV_flip (y := y) (e a) (e b) (flipM (e c)) (flipM (e d))
      --> f : VV y (flipM (e a)) (flipM (e b)) (flipM (flipM (e c))) (flipM (flipM (e d))) = VV y (e a) (e b) (flipM (e c)) (flipM (e d))
      refine le_of_eq_of_le (b := |w a b c d|) (by simp only [hw, abs_mul, sgn, abs_ite, abs_neg, abs_one, ite_self, one_mul]) ?_
      --> ⊢ |w a b c d| ≤ dot n w diagonal
      generalize dot n w diagonal = x at k ⊢
      --> x : ℝ;  k : w a b a b ≤ x ∧ w c d c d ≤ x  ⊢ |w a b c d| ≤ x
      legs [add_avg, single_avg, flipM_flipM, w, moment, abs_le, Function.comp] at s f k ⊢
      --> s : ∀ (t : ℝ), 0 ≤ 1 * (1 * VV y (e a) (e b) (flipM (e a)) (flipM (e b)) + t * VV y (e a) (e b) (flipM (e c)) (flipM (e d))) + t * (1 * VV y (e c) (e d) (flipM (e a)) (flipM (e b)) + t * VV y (e c) (e d) (flipM (e c)) (flipM (e d)))
      --> f : VV y (e c) (e d) (flipM (e a)) (flipM (e b)) = VV y (e a) (e b) (flipM (e c)) (flipM (e d))
      --> k : VV y (e a) (e b) (flipM (e a)) (flipM (e b)) ≤ x ∧ VV y (e c) (e d) (flipM (e c)) (flipM (e d)) ≤ x
      --> ⊢ -x ≤ VV y (e a) (e b) (flipM (e c)) (flipM (e d)) ∧ VV y (e a) (e b) (flipM (e c)) (flipM (e d)) ≤ x
      constructor <;> linarith only [s 1, s (-1), f, k]
  --> cs : ∀ {a b c d : ℕ}, a ∈ range n → b ∈ range n → c ∈ range n → d ∈ range n → (3 ≤ a ∨ 3 ≤ b) ∧ (3 ≤ c ∨ 3 ≤ d) → |v a b c d| ≤ dot n w diagonal
  have : -dot n v (sym4 (sym3 (sym2 (rest T U t)))) ≤ defect n (rest T U t) * (dot n w diagonal + 1 / 1000000000000) := by
    simp only [defect, dot.eq_1 n v, dot.eq_1 n penalty, sum_mul, ← sum_neg_distrib, mul_assoc]
    --> ⊢ ∑ x ∈ range n, ∑ x_1 ∈ range n, ∑ x_2 ∈ range n, ∑ x_3 ∈ range n, -(sym4 (sym3 (sym2 (rest T U t))) x x_1 x_2 x_3 * v x x_1 x_2 x_3) ≤ ∑ x ∈ range n, ∑ x_1 ∈ range n, ∑ x_2 ∈ range n, ∑ x_3 ∈ range n, |sym4 (sym3 (sym2 (rest T U t))) x x_1 x_2 x_3| * (penalty x x_1 x_2 x_3 * …)
    gcongr with a ha b hb c hc d hd
    --> a : ℕ;  ha : a ∈ range n;  b : ℕ;  hb : b ∈ range n;  c : ℕ;  hc : c ∈ range n;  d : ℕ
    --> hd : d ∈ range n
    --> ⊢ -(sym4 (sym3 (sym2 (rest T U t))) a b c d * v a b c d) ≤ |sym4 (sym3 (sym2 (rest T U t))) a b c d| * (penalty a b c d * …)
    grw [neg_le_abs (_ * _), abs_mul, penalty]
    --> ⊢ … * |v a b c d| ≤ |sym4 (sym3 (sym2 (rest T U t))) a b c d| * ((if (3 ≤ a ∨ 3 ≤ b) ∧ (3 ≤ c ∨ 3 ≤ d) ∨ (3 ≤ a ∨ 3 ≤ c) ∧ (3 ≤ b ∨ 3 ≤ d) then 1 else 100000000000000) * …)
    gcongr _ * ?_
    --> ⊢ |v a b c d| ≤ … * …
    split_ifs with k
    --> k : (3 ≤ a ∨ 3 ≤ b) ∧ (3 ≤ c ∨ 3 ≤ d) ∨ (3 ≤ a ∨ 3 ≤ c) ∧ (3 ≤ b ∨ 3 ≤ d)
    --> ⊢ |v a b c d| ≤ 1 * (dot n w diagonal + 1 / 1000000000000)
    · linarith only [k.elim (cs ha hb hc hd) ((congrArg abs (VV_comm ..).2.1).trans_le ∘ cs ha hc hb hd)]
    --> k : ¬((3 ≤ a ∨ 3 ≤ b) ∧ (3 ≤ c ∨ 3 ≤ d) ∨ (3 ≤ a ∨ 3 ≤ c) ∧ (3 ≤ b ∨ 3 ≤ d))
    --> ⊢ |v a b c d| ≤ 100000000000000 * (dot n w diagonal + 1 / 1000000000000)
    · exact (abs_VV_le hy (he.1 a) (he.1 b) (he.1 c) (he.1 d)).trans (by linarith only [t0])
  have k : dot n v T = dot n v (rest T U t) + dot n w U + t * dot n w diagonal := by
    simp only [dot, mul_sum, ← sum_add_distrib, hw, rest]
    congr! 4 with a _ b _ c _ d
    --> a : ℕ;  a✝³ : a ∈ range n;  b : ℕ;  a✝² : b ∈ range n;  c : ℕ;  a✝¹ : c ∈ range n;  d : ℕ
    --> a✝ : d ∈ range n
    --> ⊢ T a b c d * v a b c d = (if (parity a + parity b + parity c + parity d) % 2 = 1 then 0 else T a b c d - sgn c * sgn d * (U a b c d + t * diagonal a b c d)) * v a b c d + U a b c d * (sgn c * sgn d * v a b c d) + t * (diagonal a b c d * (sgn c * sgn d * v a b c d))
    split_ifs with h
    swap; /-> h : ¬(parity a + parity b + parity c + parity d) % 2 = 1  ⊢ T a b c d * v a b c d = (T a b c d - …) * v a b c d + … + … -/ ring
    --> h : (parity a + parity b + parity c + parity d) % 2 = 1
    --> ⊢ T a b c d * v a b c d = 0 * v a b c d + … + …
    have f : _ = v a b c d := VV_flip ..
    --> f : VV y (flipM (e a)) (flipM (e b)) (flipM (e c)) (flipM (e d)) = v a b c d
    simp only [he.flip, ↓VV_lin, show ∀ a, sgn a = (-1) ^ parity a by simp [sgn, parity], ← mul_assoc, ← pow_add] at f
    --> f : (-1) ^ (parity d + (parity c + (parity b + parity a))) * VV y (e a) (e b) (e c) (e d) = v a b c d
    rw [(Nat.odd_iff.2 (by omega)).neg_one_pow] at f
    --> f : -1 * VV y (e a) (e b) (e c) (e d) = v a b c d
    simp [show v a b c d = 0 by linarith! only [f]]
  grw [h, dot_sym] at this
  --> this : -(24 * dot n (moment y e e) (rest T U t)) ≤ 24 * t * (dot n w diagonal + 1 / 1000000000000)
  linarith only [this, k]

end
end CS.Sos

end

section -- Sos.Cut


/-! `sos_cut` of sos2/num.py: a linear inequality between seven invariants of any state `z`.

The frame is ω, ν, κ, the odd part of `z`, and the increments of a chain that starts with ν and the even part of `z`, and goes on with `m`
proximal steps. The frozen states are ω ± κ. -/

set_option maxHeartbeats 400000

namespace CS.Sos
open Real Finset Trial
open Cav (EE VV PP small_mul)
noncomputable section

variable {K n : ℕ} {y : ℕ → ℝ} {ρ ε : ℝ} {ν o z : Meas K} {x : ℕ → Meas K} {Z W L : Meas K → ℝ}

theorem young {w a b c : ℝ} (w0 : 0 < w) (s) (h : a ^ 2 ≤ b ^ 2 * c) (c0 : 0 ≤ c) : 2 * s * a ≤ w * c + (s * b) ^ 2 / w := by
  refine le_of_sq_le_sq ?_ (by positivity)
  --> ⊢ (2 * s * a) ^ 2 ≤ (w * c + (s * b) ^ 2 / w) ^ 2
  linear_combination (norm := exact le_of_eq (by field)) 4 * s ^ 2 * h + sq_nonneg (w * c - (s * b) ^ 2 / w)

theorem Slight.le (H : Slight y Z ρ) (hy : Exponents y) {s} (s0 : 0 < s) {g : ℕ → Meas K} (h0 : ∀ k, mass (g k) = 0) (m) (w : ℕ → ℝ) :
    2 * (3 / 2) * ∑ k ∈ m, w k * Z (g k) ≤ s * ∑ k ∈ m, w k * ∑ l ∈ m, w l * VV y (g k) (g k) (flipM (g l)) (flipM (g l)) + (3 / 2 * ρ) ^ 2 / s := by
  simpa only [bil, sum_avg, single_avg] using young s0 _ (H (∑ k ∈ m, .single k (w k)) g h0) (VV_nonneg hy g g _ (by simp [h0]))

/-- What a cut says. -/
def Bound (x : ℕ → ℝ) (u q N D O f Q : ℝ) : Prop := 0 ≤ x 0 + x 1 * u + x 2 * q + x 3 * N + x 4 * D + x 5 * O + x 6 * f - x 7 * Q

def evenM (x : Meas K) : Meas K := (1 / 2 : ℝ) • (x + flipM x)

theorem even_add_odd (x : Meas K) : evenM x + oddM x = x := by rw [evenM, oddM]; /-> ⊢ (1 / 2) • (x + flipM x) + (1 / 2) • (x - flipM x) = x -/ module

theorem Size.odd {A} (h : Size A z) : Size A (oddM z) := ((h.sub h.flip).smul _).mono _ (by norm_num; /-> ⊢ 1 / 2 * (A + A) ≤ A -/ linarith)

theorem Size.even {A} (h : Size A z) : Size A (evenM z) := ((h.add h.flip).smul _).mono _ (by norm_num; linarith)

structure Cut extends Par where
  (m size : ℕ)
  x : ℕ → ℝ

namespace Cut

def st (i a : ℕ) : ℝ := if a = 1 ∨ 4 ≤ a ∧ a < 4 + i then 1 else 0
def unit (i a : ℕ) : ℝ := if a = i then 1 else 0
def left (s a : ℕ) : ℝ := if s = 0 then unit 0 a + unit 2 a else if s = 1 then st 1 a + unit 3 a else st (s - 2) a
def right (s a : ℕ) : ℝ := if s = 0 then unit 0 a - unit 2 a else left s a

def frame (o : Meas K) (x : ℕ → Meas K) : ℕ → Meas K
  | 0 => evenM (frozen K true)
  | 1 => x 0
  | 2 => oddM (frozen K true)
  | 3 => o
  | i + 4 => x (i + 1) - x i

theorem isFrame (ho : flipM o = -o) (s : Size 2 o) (hx : ∀ i, IsState (x i)) : IsFrame (frame o x) := by
  have f : IsState (evenM (frozen K true)) := isState_half (by simp [frozen]) (mass_frozen _)
  constructor <;> rintro (_ | _ | _ | _ | i)
  --> ⊢ Size 2 (frame o x 0)
  exacts [f.size.mono 2, (hx 0).size.mono 2, (size_law (Tr.pure _)).odd.mono 2, s, ((hx _).size.sub (hx _).size).mono 2,
    f.2, (hx 0).2, mass_odd (flipM_oddM _), mass_odd ho, ((hx _).sub (hx _)).1,
    by simp [frame, sgn, f.3], by simp [frame, sgn, (hx _).3], by simp [frame, sgn, flipM_oddM], by simp [frame, sgn, ho],
    by rw [sgn, if_neg (by omega), one_smul]; /-> i : ℕ  ⊢ flipM (frame o x (i + 1 + 1 + 1 + 1)) = frame o x (i + 1 + 1 + 1 + 1) -/ exact ((hx _).sub (hx _)).2]

theorem lincomb_unit {e : ℕ → Meas K} {i} (h : i < n) : lincomb n e (unit i) = e i := by simp [lincomb, unit, h]

theorem lincomb_add {e : ℕ → Meas K} (p q) : lincomb n e (p + q) = lincomb n e p + lincomb n e q := by simp [lincomb, add_smul, sum_add_distrib]

theorem lincomb_st {i} (h : i < n + 2) : lincomb (n + 5) (frame o x) (st i) = x i := by
  induction i with
  --> h : 0 < n + 2  ⊢ lincomb (n + 5) (frame o x) (st 0) = x 0
  | zero => rw [show st 0 = unit 1 from funext (by grind [st, unit]), lincomb_unit (by omega), frame]
  | succ i ih =>
    --> ih : i < n + 2 → lincomb (n + 5) (frame o x) (st i) = x i;  h : i + 1 < n + 2
    --> ⊢ lincomb (n + 5) (frame o x) (st (i + 1)) = x (i + 1)
    rw [show st (i + 1) = st i + unit (i + 4) from funext (by grind [st, unit, Pi.add_apply]), lincomb_add, lincomb_unit (by omega), ih (by omega)]
    --> ⊢ x i + frame o x (i + 4) = x (i + 1)
    simp [frame]

def norm (n : ℕ) (p : ℕ → ℝ) : ℝ := 1 + ∑ a ∈ range n, |p a|

theorem exists_diff (hx : ∀ i, IsState (x i)) (n o) {p : ℕ → ℝ} (h : ∀ a < 4, p a = 0) :
    ∃ a b, IsState a ∧ IsState b ∧ lincomb n (frame o x) p = norm n p • (a - b) := by
  have n0 : 0 < norm n p := by unfold norm; /-> ⊢ 0 < 1 + ∑ a ∈ range n, |p a| -/ positivity
  have k (i j) : IsState ((norm n p)⁻¹ • (x 0 + ∑ a ∈ range n, ((p a)⁺ • x (a - i) + (p a)⁻ • x (a - j)))) :=
    ⟨smul_nonneg (by positivity) (add_nonneg (hx 0).1 (sum_nonneg fun _ _ =>
      add_nonneg (smul_nonneg (by positivity) (hx _).1) (smul_nonneg (by positivity) (hx _).1))),
      by simp [(hx _).2, posPart_add_negPart]; field_simp; rfl, avg_ext fun f => by simp; /-> i j : ℕ;  f : Tr K → ℝ  ⊢ ((norm n p)⁻¹ * avg (x 0) fun a => f a.flip) + (norm n p)⁻¹ * ∑ x_1 ∈ range n, (((p x_1)⁺ * avg (x (x_1 - i)) fun a => f a.flip) + (p x_1)⁻ * avg (x (x_1 - j)) fun a => f a.flip) = (norm n p)⁻¹ * avg (x 0) f + (norm n p)⁻¹ * ∑ x_1 ∈ range n, ((p x_1)⁺ * avg (x (x_1 - i)) f + (p x_1)⁻ * avg (x (x_1 - j)) f) -/ simp only [← flipM_avg, (hx _).3]⟩
  refine ⟨_, _, k 3 4, k 4 3, ?_⟩
  --> ⊢ lincomb n (frame o x) p = norm n p • ((norm n p)⁻¹ • (x 0 + ∑ a ∈ range n, ((p a)⁺ • x (a - 3) + (p a)⁻ • x (a - 4))) - (norm n p)⁻¹ • (x 0 + ∑ a ∈ range n, ((p a)⁺ • x (a - 4) + (p a)⁻ • x (a - 3))))
  rw [← smul_sub, smul_inv_smul₀ n0.ne', add_sub_add_left_eq_sub, ← sum_sub_distrib]
  --> ⊢ lincomb n (frame o x) p = ∑ x_1 ∈ range n, ((p x_1)⁺ • x (x_1 - 3) + (p x_1)⁻ • x (x_1 - 4) - ((p x_1)⁺ • x (x_1 - 4) + (p x_1)⁻ • x (x_1 - 3)))
  refine sum_congr rfl fun a _ => ?_
  --> a : ℕ;  x✝ : a ∈ range n
  --> ⊢ p a • frame o x a = (p a)⁺ • x (a - 3) + (p a)⁻ • x (a - 4) - ((p a)⁺ • x (a - 4) + (p a)⁻ • x (a - 3))
  obtain e | e := lt_or_ge a 4
  --> e : a < 4
  · simp [h a e]
  --> e : 4 ≤ a
  obtain ⟨i, rfl⟩ := Nat.exists_eq_add_of_le' e
  --> i : ℕ;  x✝ : i + 4 ∈ range n;  e : 4 ≤ i + 4
  --> ⊢ p (i + 4) • frame o x (i + 4) = (p (i + 4))⁺ • x (i + 4 - 3) + (p (i + 4))⁻ • x (i + 4 - 4) - ((p (i + 4))⁺ • x (i + 4 - 4) + (p (i + 4))⁻ • x (i + 4 - 3))
  nth_rw 1 [← posPart_sub_negPart (p _)]
  --> ⊢ ((p (i + 4))⁺ - (p (i + 4))⁻) • frame o x (i + 4) = …
  simp only [frame, Nat.reduceSubDiff, Nat.add_sub_cancel]; /-> ⊢ ((p (i + 4))⁺ - (p (i + 4))⁻) • (x (i + 1) - x i) = (p (i + 4))⁺ • x (i + 1) + (p (i + 4))⁻ • x i - ((p (i + 4))⁺ • x i + (p (i + 4))⁻ • x (i + 1)) -/ module

theorem isDir_lincomb (hx : ∀ i, IsState (x i)) (n o) (p : ℕ → ℝ) (h : ∀ a < 4, p a = 0) : IsDir (lincomb n (frame o x) p) := by
  obtain ⟨a, b, ha, hb, e⟩ := exists_diff hx n o h
  --> a b : Meas K;  ha : IsState a;  hb : IsState b;  e : lincomb n (frame o x) p = norm n p • (a - b)
  exact e ▸ (ha.sub hb).smul _

/-- `V s p q` is the vertex with legs `left s`, `right s`, `p`, `q`. -/
abbrev Form := ℕ → (ℕ → ℝ) → (ℕ → ℝ) → ℝ

def entry (s c d : ℕ) : Form := fun u p q => if u = s then p c * q d else 0

variable (C : Cut) (V : Form) (i j k a b : ℕ)

def row : ℝ := C.x (16 + k * (C.m + 5) + a)
def dir : ℝ := if a < 4 then 0 else C.row k a
def G : ℝ := if k = 0 then unit 3 a else C.dir k a
def wt : ℝ := if k = 0 then -C.x 7 else if k % 2 = 0 then 1 else 0
def wt2 : ℝ := if j = 0 then C.wt k else (if k = 0 then -C.x 13 else 1 - C.wt k) - C.x 12 * C.wt k
def mu : ℝ := C.row ((C.m + 3) * (i + 3)) j ^ 2
def t : ℝ := min (C.mu i (C.m + 2)) 1
def h : ℝ := C.dir ((C.m + 3) * (i + 3) + 1 + k) a
def R (q : ℕ → ℝ) : ℝ := V i (left i) q - V 0 (left i) q
def P : ℝ := R V i (left i) - V 0 (left i) (left i)
def soft (p : ℕ → ℝ) : ℝ := V 0 p p + V 1 p p - 2 * V 3 p p
def miss : ℝ := C.row 1 0 * C.G 1 a - C.row 2 0 * C.G 2 a
def val : ℝ := (1 - C.t i) * V (j + 2) (st j) (st j) + 4 * C.t i * V (i + 3) (st (i + 1)) (st j) - 2 * V 0 (st j) (st j)

def prox : ℝ := ∑ j ∈ range (C.m + 2), C.mu i j * (C.val V i (i + 2) - C.val V i j) +
  ((1 - C.t i) * V (i + 4) (st (i + 2)) (C.h i 0) + C.t i * V (i + 3) (st (i + 1)) (C.h i 0) - V 0 (st (i + 2)) (C.h i 0)) +
  ∑ k ∈ range (C.m + 1), (V 0 (C.h i (k + 1)) (C.h i (k + 1)) - 3 * (1 - C.t i) * V (i + 4) (C.h i (k + 1)) (C.h i (k + 1)))

def main : ℝ := C.x 1 * (P V 2 - P V 1) + C.x 2 * V 0 (unit 4) (unit 4) + C.x 3 * R V 1 (unit 4) -
  C.x 5 * V 0 (unit 3) (unit 3) - C.x 6 * R V 1 (unit 3) + C.x 10 ^ 2 * (V 0 (left 0) (right 0) + P V 2) -
  2 * √(C.x 4) * R V 1 (C.dir 0) - V 0 (C.dir 0) (C.dir 0) - 2 * C.row 1 0 * R V 2 (C.G 1) - C.x 14 * V 0 C.miss C.miss +
  C.row 0 0 ^ 2 * soft V (unit 3) - ∑ k ∈ range (C.m + 1), soft V (C.dir (2 * C.m + 3 + k)) -
  ∑ k ∈ range (2 * C.m + 3), C.wt k * ((1 + C.η) * V 0 (C.G k) (C.G k) - 3 * V 2 (C.G k) (C.G k)) - ∑ i ∈ range C.m, C.prox V i

def noise : ℝ := if a < 4 then 0 else C.main (entry 0 1 a) + C.main (entry 0 a 1)
def total : ℝ := C.main V + R V 2 C.noise - C.x 8 * V 0 C.noise C.noise
def Y : ℝ := ∑ k ∈ range (2 * C.m + 3), C.wt2 j k * (C.G k a * C.G k b)
def F : ℝ := C.row ((C.m + 3) * (C.m + 3) + k * (C.m + 5) + a) b

def const : ℝ := (C.r / 2) ^ 2 / C.x 8 + (3 * C.ρ (C.x 12) / 2) ^ 2 / C.x 9 + (3 * C.f / 2) ^ 2 / C.x 11 + 0.2644 * C.x 10 ^ 2 +
  (C.row 1 0 * C.e) ^ 2 / 3 + C.row 2 0 ^ 2 / C.γ + C.r₀ ^ 2 / C.x 14 + C.x 15 / 1000000000000

def Ok : Prop := max (max (defect (C.m + 5) (rest (fun a b c d => ∑ s ∈ range (C.m + 4), left s a * right s b * C.total (entry s c d))
    (fun a b c d => C.x 9 * (C.Y 0 a b * C.Y 0 c d) + C.x 11 * (C.Y 1 a b * C.Y 1 c d) + ∑ k ∈ range C.size, C.F k a b * C.F k c d) (C.x 15)) - 24 * C.x 15)
  (∑ k ∈ range C.size, |C.F k 0 0 + C.F k 0 1 + (C.F k 1 0 + C.F k 1 1)|)) (max (C.const - C.x 0) (-C.x 4)) ≤ 0 ∧ ∀ k < 8, 0 < C.x (k + 7)

def Lin (F : Form → ℝ) : Prop := ∀ s (V : ℕ → Form) (w : ℕ → ℝ), ∑ i ∈ s, F (V i) * w i = F fun u p q => ∑ i ∈ s, V i u p q * w i

theorem lin_total : Lin C.total := by
  have add {F G} (f : Lin F) (g : Lin G) : Lin fun V => F V + G V := fun _ _ _ => by simp only [add_mul, sum_add_distrib, f _, g _]
  have sub {F G} (f : Lin F) (g : Lin G) : Lin fun V => F V - G V := fun _ _ _ => by simp only [sub_mul, sum_sub_distrib, f _, g _]
  have mul {F c} (f : Lin F) : Lin fun V => c * F V := fun _ _ _ => by simp only [mul_assoc, ← mul_sum, f _]
  have sum {F : ℕ → _} {s} (f : ∀ i, Lin (F i)) : Lin fun V => ∑ i ∈ s, F i V := fun _ _ _ => by simp only [sum_mul, sum_comm (t := s), f _ _]
  have one {u p q} : Lin fun V => V u p q := fun _ _ _ => rfl
  unfold total main prox val soft P R
  with_reducible repeat first | exact one | apply add | apply sub | apply mul | refine sum fun _ => ?_

def err : ℝ := ∑ j ∈ range (C.m + 2), C.mu i j + norm (C.m + 5) (C.h i 0) + ∑ k ∈ range (C.m + 1), norm (C.m + 5) (C.h i (k + 1)) ^ 2

variable {C V i}

theorem prox_ge (hx : ∀ i, IsState (x i)) (h : IsProx y (x (i + 2)) (x (i + 1)) (C.t i) ε) (hi : i < C.m) {v} (hv : v = lincomb (C.m + 5) (frame o x))
    (V0 : ∀ p q, V 0 p q = mass (v p) * mass (v q) + EE y (v p) (v q)) (V2 : ∀ j < C.m + 2, ∀ p q, V (j + 2) p q = VV y (x j) (x j) (v p) (v q)) :
    -ε * C.err i ≤ C.prox V i := by
  subst hv
  --> V0 : ∀ (p q : ℕ → ℝ), V 0 p q = mass (lincomb (C.m + 5) (frame o x) p) * mass (lincomb (C.m + 5) (frame o x) q) + EE y (lincomb (C.m + 5) (frame o x) p) (lincomb (C.m + 5) (frame o x) q)
  --> V2 : ∀ j < C.m + 2, ∀ (p q : ℕ → ℝ), V (j + 2) p q = VV y (x j) (x j) (lincomb (C.m + 5) (frame o x) p) (lincomb (C.m + 5) (frame o x) q)
  have d (k) := exists_diff hx (C.m + 5) o (p := C.h i k) fun _ h => if_pos h
  --> d : ∀ (k : ℕ), ∃ a b, IsState a ∧ IsState b ∧ lincomb (C.m + 5) (frame o x) (C.h i k) = norm (C.m + 5) (C.h i k) • (a - b)
  have e {j} (hj : j < C.m + 2) : C.val V i j = gain y (x (i + 1)) (x j) (C.t i) - 2 := by
    rw [val, V0, V2 j hj, V2 (i + 1) (by omega), lincomb_st hj, lincomb_st (by omega), gain, (hx j).2]; /-> ⊢ (1 - C.t i) * VV y (x j) (x j) (x j) (x j) + 4 * C.t i * VV y (x (i + 1)) (x (i + 1)) (x (i + 1)) (x j) - 2 * (1 * 1 + EE y (x j) (x j)) = (1 - C.t i) * VV y (x j) (x j) (x j) (x j) + 4 * C.t i * VV y (x (i + 1)) (x (i + 1)) (x (i + 1)) (x j) - 2 * EE y (x j) (x j) - 2 -/ ring
  simp only [err, prox, mul_add, mul_sum, V0, V2 (i + 2) (by omega), V2 (i + 1) (by omega)]
  refine add_le_add_three (sum_le_sum fun j hj => ?_) ?_ (sum_le_sum fun k _ => ?_)
  --> j : ℕ;  hj : j ∈ range (C.m + 2)  ⊢ -ε * C.mu i j ≤ C.mu i j * (C.val V i (i + 2) - C.val V i j)
  · rw [e (mem_range.1 hj), e (by omega), mu]
    --> ⊢ -ε * C.row ((C.m + 3) * (i + 3)) j ^ 2 ≤ C.row ((C.m + 3) * (i + 3)) j ^ 2 * (gain y (x (i + 1)) (x (i + 2)) (C.t i) - 2 - (gain y (x (i + 1)) (x j) (C.t i) - 2))
    linear_combination C.row ((C.m + 3) * (i + 3)) j ^ 2 * h.max (hx j)
  · obtain ⟨a, b, ha, hb, e⟩ := d 0
    --> a b : Meas K;  ha : IsState a;  hb : IsState b
    --> e : lincomb (C.m + 5) (frame o x) (C.h i 0) = norm (C.m + 5) (C.h i 0) • (a - b)  ⊢ (long)
    rw [lincomb_st (by omega), lincomb_st (by omega), e, ((ha.sub hb).smul _).1, norm]
    --> ⊢ -ε * (1 + ∑ a ∈ range (C.m + 5), |C.h i 0 a|) ≤ (1 - C.t i) * VV y (x (i + 2)) (x (i + 2)) (x (i + 2)) ((1 + ∑ a ∈ range (C.m + 5), |C.h i 0 a|) • (a - b)) + C.t i * VV y (x (i + 1)) (x (i + 1)) (x (i + 1)) ((1 + ∑ a ∈ range (C.m + 5), |C.h i 0 a|) • (a - b)) - (mass (x (i + 2)) * 0 + EE y (x (i + 2)) ((1 + ∑ a ∈ range (C.m + 5), |C.h i 0 a|) • (a - b)))
    by_legs (1 + ∑ a ∈ range (C.m + 5), |C.h i 0 a|) * h.first ha hb
  --> k : ℕ;  x✝ : k ∈ range (C.m + 1)
  --> ⊢ -ε * norm (C.m + 5) (C.h i (k + 1)) ^ 2 ≤ mass (lincomb (C.m + 5) (frame o x) (C.h i (k + 1))) * mass (lincomb (C.m + 5) (frame o x) (C.h i (k + 1))) + EE y (lincomb (C.m + 5) (frame o x) (C.h i (k + 1))) (lincomb (C.m + 5) (frame o x) (C.h i (k + 1))) - 3 * (1 - C.t i) * VV y (x (i + 2)) (x (i + 2)) (lincomb (C.m + 5) (frame o x) (C.h i (k + 1))) (lincomb (C.m + 5) (frame o x) (C.h i (k + 1)))
  · obtain ⟨a, b, ha, hb, e⟩ := d (k + 1)
    --> a b : Meas K;  ha : IsState a;  hb : IsState b
    --> e : lincomb (C.m + 5) (frame o x) (C.h i (k + 1)) = norm (C.m + 5) (C.h i (k + 1)) • (a - b)
    rw [e, ((ha.sub hb).smul _).1]
    --> ⊢ … ≤ 0 * 0 + EE y (norm (C.m + 5) (C.h i (k + 1)) • (a - b)) (norm (C.m + 5) (C.h i (k + 1)) • (a - b)) - 3 * (1 - C.t i) * VV y (x (i + 2)) (x (i + 2)) (norm (C.m + 5) (C.h i (k + 1)) • (a - b)) (norm (C.m + 5) (C.h i (k + 1)) • (a - b))
    by_legs norm (C.m + 5) (C.h i (k + 1)) ^ 2 * h.second ha hb

theorem family (hy : Exponents y) (H : Linear y ν Z W L C.toPar) (γ0 : 0 < C.γ) (pos : ∀ k < 8, 0 < C.x (k + 7)) {g : ℕ → Meas K}
    (ho : flipM (g 0) = -g 0) (hg : ∀ k, IsDir (g (k + 1))) : letI m := range (2 * C.m + 3)
    letI Y (j) := ∑ k ∈ m, C.wt2 j k * ∑ l ∈ m, C.wt2 j l * VV y (g k) (g k) (flipM (g l)) (flipM (g l))
    C.x 7 * (3 * Z (g 0) - (1 + C.η) * EE y (g 0) (g 0)) + 3 * W (g 1) + C.γ * L (g 2) ^ 2 ≤
      ∑ k ∈ m, C.wt k * ((1 + C.η) * EE y (g k) (g k) - 3 * VV y ν ν (g k) (g k)) +
      C.x 9 * Y 0 + (3 * C.ρ (C.x 12) / 2) ^ 2 / C.x 9 + C.x 11 * Y 1 + (3 * C.f / 2) ^ 2 / C.x 11 := by
  have m : ∀ k, mass (g k) = 0 := fun | 0 => mass_odd ho | k + 1 => (hg k).1
  suffices C.x 7 * (3 * Z (g 0) - (1 + C.η) * EE y (g 0) (g 0)) + 3 * W (g 1) + C.γ * L (g 2) ^ 2 ≤ ∑ k ∈ range (2 * C.m + 3),
      (C.wt k * ((1 + C.η) * EE y (g k) (g k) - 3 * VV y ν ν (g k) (g k)) +
        3 * (C.wt2 0 k * (VV y ν ν (g k) (g k) - Z (g k) + C.x 12 * W (g k)) + C.wt2 1 k * W (g k))) by
    --> this : C.x 7 * (3 * Z (g 0) - (1 + C.η) * EE y (g 0) (g 0)) + 3 * W (g 1) + C.γ * L (g 2) ^ 2 ≤ ∑ k ∈ range (2 * C.m + 3), (C.wt k * ((1 + C.η) * EE y (g k) (g k) - 3 * VV y ν ν (g k) (g k)) + 3 * (C.wt2 0 k * (VV y ν ν (g k) (g k) - Z (g k) + C.x 12 * W (g k)) + C.wt2 1 k * W (g k)))
    simp only [sum_add_distrib, ← mul_sum] at this
    --> this : … ≤ ∑ x ∈ range (2 * C.m + 3), C.wt x * ((1 + C.η) * EE y (g x) (g x) - 3 * VV y ν ν (g x) (g x)) + 3 * (∑ x ∈ range (2 * C.m + 3), C.wt2 0 x * (VV y ν ν (g x) (g x) - Z (g x) + C.x 12 * W (g x)) + ∑ x ∈ range (2 * C.m + 3), C.wt2 1 x * W (g x))
    linear_combination this + (H.rho (C.x 12)).le hy (pos 2 (by simp)) m (range (2 * C.m + 3)) (C.wt2 0) +
      H.four.le hy (pos 4 (by simp)) m (range (2 * C.m + 3)) (C.wt2 1)
  simp only [sum_range_succ']
  grw [← sum_nonneg fun k _ => ?_]
  · simp [wt2, wt]; /-> ⊢ … ≤ (1 + C.η) * EE y (g 2) (g 2) - 3 * VV y ν ν (g 2) (g 2) + 3 * (VV y ν ν (g 2) (g 2) - Z (g 2)) + 3 * W (g 1) + (-(C.x 7 * ((1 + C.η) * EE y (g 0) (g 0) - 3 * VV y ν ν (g 0) (g 0))) + 3 * (-(C.x 7 * (VV y ν ν (g 0) (g 0) - Z (g 0) + C.x 12 * W (g 0))) + (-C.x 13 + C.x 12 * C.x 7) * W (g 0))) -/ linear_combination 3 * mul_nonpos_of_nonneg_of_nonpos (pos 6 (by simp)).le (H.odd ho) + (H.even (hg 1)).1
  --> k : ℕ;  x✝ : k ∈ range (2 * C.m)
  --> ⊢ 0 ≤ C.wt (k + 1 + 1 + 1) * ((1 + C.η) * EE y (g (k + 1 + 1 + 1)) (g (k + 1 + 1 + 1)) - 3 * VV y ν ν (g (k + 1 + 1 + 1)) (g (k + 1 + 1 + 1))) + 3 * (C.wt2 0 (k + 1 + 1 + 1) * (VV y ν ν (g (k + 1 + 1 + 1)) (g (k + 1 + 1 + 1)) - Z (g (k + 1 + 1 + 1)) + C.x 12 * W (g (k + 1 + 1 + 1))) + C.wt2 1 (k + 1 + 1 + 1) * W (g (k + 1 + 1 + 1)))
  obtain ⟨h1, -, -, h2⟩ := H.even (hg (k + 1 + 1))
  --> h1 : 3 * Z (g (k + 1 + 1 + 1)) + C.γ * L (g (k + 1 + 1 + 1)) ^ 2 ≤ (1 + C.η) * EE y (g (k + 1 + 1 + 1)) (g (k + 1 + 1 + 1))
  --> h2 : 0 ≤ W (g (k + 1 + 1 + 1))
  simp only [wt2, wt, Nat.add_one_ne_zero, one_ne_zero, if_true, if_false]
  --> ⊢ 0 ≤ (if (k + 1 + 1 + 1) % 2 = 0 then 1 else 0) * … + 3 * ((if (k + 1 + 1 + 1) % 2 = 0 then 1 else 0) * … + ((1 - if (k + 1 + 1 + 1) % 2 = 0 then 1 else 0) - C.x 12 * if (k + 1 + 1 + 1) % 2 = 0 then 1 else 0) * W (g (k + 1 + 1 + 1)))
  split <;> linarith only [le_of_add_le_of_nonneg_left h1 (by positivity), h2]

theorem soft_nonneg (hy : Exponents y) {e a b} (he : IsState e) (ho : flipM o = -o) (z0 : 0 ≤ e + o) (ha : 0 ≤ a ∧ mass a = 1) (hb : IsState b) :
    0 ≤ EE y (a - b) (flipM (a - b)) + VV y (e + o) (e + o) (a - b) (flipM (a - b)) - 2 * VV y e e (a - b) (flipM (a - b)) := by
  have : VV y (e + o) (flipM (e + o)) (a - b) (flipM (a - b)) ≤ EE y (a - b) (flipM (a - b)) :=
    contract hy (.mk _ z0 (by simp [he.2, mass_odd ho])) (.mk a ha.1 ha.2) (.mk b hb.1 hb.2)
  generalize a - b = h at *
  --> h : Tr K →₀ ℝ;  this : VV y (e + o) (flipM (e + o)) h (flipM h) ≤ EE y h (flipM h)
  --> ⊢ 0 ≤ EE y h (flipM h) + VV y (e + o) (e + o) h (flipM h) - 2 * VV y e e h (flipM h)
  have f := VV_flip (y := y) e o h (flipM h)
  --> f : VV y (flipM e) (flipM o) (flipM h) (flipM (flipM h)) = VV y e o h (flipM h)
  simp only [flip_lin, he.3, ho, ← neg_one_smul ℝ o, flipM_flipM] at this f
  --> this : VV y (e + o) (e + -1 • o) h (flipM h) ≤ EE y h (flipM h)
  --> f : VV y e (-1 • o) (flipM h) h = VV y e o h (flipM h)
  by_legs this + f

theorem sound (hy : Exponents y) (H : Linear y ν Z W L C.toPar) (hν : IsState ν) (hP : PP y ν ≤ 0.2644) (γ0 : 0 < C.γ)
    (ok : C.Ok) {e Δ} (he : IsState e) (ho : flipM o = -o) (so : Size 2 o) (hz : e + o = z) (z0 : 0 ≤ z) (hΔ : IsDir Δ)
    (hr : ∀ h, IsDir h → res y z h = EE y Δ h) :
    Bound C.x (PP y ν - PP y z) (EE y (e - ν) (e - ν)) (res y z (e - ν)) (EE y Δ Δ) (-EE y o o) (-res y z o) (3 * Z o - (1 + C.η) * EE y o o) := by
  simp only [Ok, max_le_iff, sub_nonpos, neg_nonpos] at ok
  --> ok : ((defect (C.m + 5) (rest (fun a b c d => ∑ s ∈ range (C.m + 4), left s a * right s b * C.total (entry s c d)) (fun a b c d => C.x 9 * (C.Y 0 a b * C.Y 0 c d) + C.x 11 * (C.Y 1 a b * C.Y 1 c d) + ∑ k ∈ range C.size, C.F k a b * C.F k c d) (C.x 15)) ≤ 24 * C.x 15 ∧ ∑ k ∈ range C.size, |C.F k 0 0 + C.F k 0 1 + (C.F k 1 0 + C.F k 1 1)| ≤ 0) ∧ C.const ≤ C.x 0 ∧ 0 ≤ C.x 4) ∧ ∀ k < 8, 0 < C.x (k + 7)
  obtain ⟨⟨⟨h, hF⟩, x0, x4⟩, pos⟩ := ok
  --> pos : ∀ k < 8, 0 < C.x (k + 7)
  --> h : defect (C.m + 5) (rest (fun a b c d => ∑ s ∈ range (C.m + 4), left s a * right s b * C.total (entry s c d)) (fun a b c d => C.x 9 * (C.Y 0 a b * C.Y 0 c d) + C.x 11 * (C.Y 1 a b * C.Y 1 c d) + ∑ k ∈ range C.size, C.F k a b * C.F k c d) (C.x 15)) ≤ 24 * C.x 15
  --> hF : ∑ k ∈ range C.size, |C.F k 0 0 + C.F k 0 1 + (C.F k 1 0 + C.F k 1 1)| ≤ 0;  x0 : C.const ≤ C.x 0
  --> x4 : 0 ≤ C.x 4
  refine le_of_forall_pos_le_add fun δ δ0 => ?_
  --> δ : ℝ;  δ0 : 0 < δ
  --> ⊢ 0 ≤ C.x 0 + C.x 1 * (PP y ν - PP y z) + C.x 2 * EE y (e - ν) (e - ν) + C.x 3 * res y z (e - ν) + C.x 4 * EE y Δ Δ + C.x 5 * -EE y o o + C.x 6 * -res y z o - C.x 7 * (3 * Z o - (1 + C.η) * EE y o o) + δ
  obtain ⟨ε, ε0, hε⟩ := (eventually_mem_nhdsWithin.and (small_mul (∑ i ∈ range C.m, C.err i) δ0)).exists
  --> ε : ℝ;  ε0 : ε ∈ Set.Ioi 0;  hε : (∑ i ∈ range C.m, C.err i) * ε ≤ δ
  choose! next n1 n2 using fun i w hw => @exists_prox K y w (C.t i) ε hy hw (by unfold t mu; positivity) (min_le_right ..) ε0
  --> next : ℕ → Meas K → Meas K;  n1 : ∀ (i : ℕ) (w : Meas K), IsState w → IsState (next i w)
  --> n2 : ∀ (i : ℕ) (w : Meas K), IsState w → IsProx y (next i w) w (C.t i) ε
  obtain ⟨x, rfl, rfl, hn⟩ : ∃ x : ℕ → _, x 0 = ν ∧ x 1 = e ∧ ∀ i, x (i + 2) = next i (x (i + 1)) :=
    ⟨fun | 0 => ν | i + 1 => i.rec e next, rfl, rfl, fun _ => rfl⟩
  --> x : ℕ → Meas K;  H : Linear y (x 0) Z W L C.toPar;  hν : IsState (x 0);  hP : PP y (x 0) ≤ 0.2644
  --> hn : ∀ (i : ℕ), x (i + 2) = next i (x (i + 1));  he : IsState (x 1);  hz : x 1 + o = z
  --> ⊢ 0 ≤ C.x 0 + C.x 1 * (PP y (x 0) - PP y z) + C.x 2 * EE y (x 1 - x 0) (x 1 - x 0) + C.x 3 * res y z (x 1 - x 0) + C.x 4 * EE y Δ Δ + C.x 5 * -EE y o o + C.x 6 * -res y z o - … + δ
  have hx : ∀ i, IsState (x i) := Nat.twoStepInduction hν he fun i _ h => hn i ▸ n1 _ _ h
  have hp (i) := n2 i _ (hx (i + 1))
  --> hp : ∀ (i : ℕ), IsProx y (next i (x (i + 1))) (x (i + 1)) (C.t i) ε
  simp only [← hn] at hp
  --> hp : ∀ (i : ℕ), IsProx y (x (i + 2)) (x (i + 1)) (C.t i) ε
  have fr := isFrame ho so hx
  --> fr : IsFrame (frame o x)
  let v := lincomb (C.m + 5) (frame o x)
  have u (i) (h : i < 5 := by decide) : v (unit i) = _ := lincomb_unit (by omega)
  --> u : ∀ (i : ℕ), autoParam (i < 5) sound._auto_1_5 → v (unit i) = frame o x i
  have l0 : v (left 0) = frozen K true := (lincomb_add ..).trans ((congrArg₂ _ (u 0) (u 2)).trans (even_add_odd _))
  have r0 : v (right 0) = frozen K false := by
    simp [v, lincomb, right, sub_smul, unit, frame, evenM, oddM, flip_frozen]; /-> ⊢ 2⁻¹ • frozen K true + 2⁻¹ • frozen K false - 2⁻¹ • (frozen K true - frozen K false) = frozen K false -/ module
  have l1 : v (left 1) = z := (lincomb_add ..).trans ((congrArg₂ _ (lincomb_st (by omega)) (u 3)).trans hz)
  have l2 {j} (h : j < C.m + 2) : v (left (j + 2)) = x j := lincomb_st h
  have dir : ∀ p, _ → IsDir (v p) := isDir_lincomb hx _ _
  --> dir : ∀ (p : ℕ → ℝ), (∀ a < 4, p a = 0) → IsDir (v p)
  replace h := fr.sos hy h
  --> h : (dot (C.m + 5) (moment y (frame o x) (flipM ∘ frame o x)) fun a b c d => …) ≤ (dot (C.m + 5) (moment y (frame o x) (frame o x)) fun a b c d => ∑ s ∈ range (C.m + 4), left s a * right s b * C.total (entry s c d)) + C.x 15 / 1000000000000
  grw [dot_add, dot_add, dot_sum, ← sum_nonneg fun k hk => fr.sq hy (F := C.F k) (abs_nonpos_iff.1 (hF.trans' ((single_le_sum (fun _ _ => abs_nonneg _) hk).trans' le_rfl)))] at h
  --> h : ((dot (C.m + 5) … fun a b c d => C.x 9 * (C.Y 0 a b * C.Y 0 c d)) + dot (C.m + 5) (moment y (frame o x) (flipM ∘ frame o x)) fun a b c d => C.x 11 * (C.Y 1 a b * C.Y 1 c d)) + 0 ≤ …
  have k (w f g : ℕ → ℝ) (s) : (∑ k ∈ s, w k * f k) * ∑ l ∈ s, w l * g l = ∑ k ∈ s, w k * ∑ l ∈ s, w l * (f k * g l) := by
    simp only [mul_left_comm _ (f _), ← mul_sum, sum_mul, mul_assoc]
  have l (p) : lincomb (C.m + 5) (flipM <| frame o x ·) p = flipM (v p) := avg_ext (by simp [v, lincomb])
  simp only [Y, k, l, dot_mul, dot_sum, dot_pair, VV_lincomb, C.lin_total _, Function.comp] at h
  obtain ⟨V, e, hV⟩ : ∃ V, _ = C.total V ∧ ∀ s < C.m + 4, ∀ p q, V s p q = VV y (v (left s)) (v (right s)) (v p) (v q) :=
    ⟨_, C.lin_total (range (C.m + 4)) (fun s u p q => ∑ c ∈ range (C.m + 5), (∑ d ∈ range (C.m + 5),
      entry s c d u p q * VV y (v (left s)) (v (right s)) (frame o x c) (frame o x d)) * 1) fun _ => 1, by simp +contextual [entry, VV_lincomb, v]⟩
  --> V : Form
  --> e : ∑ i ∈ range (C.m + 4), (C.total fun u p q => ∑ c ∈ range (C.m + 5), (∑ d ∈ range (C.m + 5), entry i c d u p q * VV y (v (left i)) (v (right i)) (frame o x c) (frame o x d)) * 1) * 1 = C.total V
  --> hV : ∀ s < C.m + 4, ∀ (p q : ℕ → ℝ), V s p q = VV y (v (left s)) (v (right s)) (v p) (v q)
  simp only [← C.lin_total _ _ fun _ => 1, ↓mul_one (C.total _)] at e
  --> e : (∑ x_1 ∈ range (C.m + 4), ∑ x_2 ∈ range (C.m + 5), C.total fun u p q => ∑ d ∈ range (C.m + 5), entry x_1 x_2 d u p q * VV y (v (left x_1)) (v (right x_1)) (frame o x x_2) (frame o x d)) = C.total V
  simp only [v] at e
  --> e : (∑ x_1 ∈ range (C.m + 4), ∑ x_2 ∈ range (C.m + 5), C.total fun u p q => ∑ x_3 ∈ range (C.m + 5), entry x_1 x_2 x_3 u p q * VV y (lincomb (C.m + 5) (frame o x) (left x_1)) (lincomb (C.m + 5) (frame o x) (right x_1)) (frame o x x_2) (frame o x x_3)) = C.total V
  have V0 (p q) : V 0 p q = _ := (hV 0 (by omega) p q).trans (by rw [l0, r0, VV_frozen hy, if_neg (by simp)])
  --> V0 : ∀ (p q : ℕ → ℝ), V 0 p q = mass (v p) * mass (v q) + EE y (v p) (v q)
  have V1 (p q) : V 1 p q = VV y z z (v p) (v q) := l1 ▸ hV 1 (by omega) p q
  have V2 (j h p q) : V (j + 2) p q = VV y (x j) (x j) (v p) (v q) := @l2 j h ▸ hV _ (by omega) p q
  have z1 : mass z = 1 := by simp [← hz, he.2, mass_odd ho]
  have s1 (k) : 0 ≤ soft V (C.dir k) := by
    obtain ⟨a, b, ha, hb, e : v _ = _⟩ := exists_diff hx (C.m + 5) o (p := C.dir k) fun _ h => if_pos h
    --> a b : Meas K;  ha : IsState a;  hb : IsState b;  e : v (C.dir k) = norm (C.m + 5) (C.dir k) • (a - b)
    have := soft_nonneg hy he ho (hz ▸ z0) ⟨ha.1, ha.2⟩ hb
    --> this : 0 ≤ EE y (a - b) (flipM (a - b)) + VV y (x 1 + o) (x 1 + o) (a - b) (flipM (a - b)) - 2 * VV y (x 1) (x 1) (a - b) (flipM (a - b))
    rw [(ha.sub hb).2, hz] at this
    --> this : 0 ≤ EE y (a - b) (a - b) + VV y z z (a - b) (a - b) - 2 * VV y (x 1) (x 1) (a - b) (a - b)
    rw [soft, V0, V1, V2 1 (by omega), e, ((ha.sub hb).smul _).1]
    --> ⊢ 0 ≤ 0 * 0 + EE y (norm (C.m + 5) (C.dir k) • (a - b)) (norm (C.m + 5) (C.dir k) • (a - b)) + VV y z z (norm (C.m + 5) (C.dir k) • (a - b)) (norm (C.m + 5) (C.dir k) • (a - b)) - 2 * VV y (x 1) (x 1) (norm (C.m + 5) (C.dir k) • (a - b)) (norm (C.m + 5) (C.dir k) • (a - b))
    generalize a - b = h at this
    --> h : Meas K;  this : 0 ≤ EE y h h + VV y z z h h - 2 * VV y (x 1) (x 1) h h
    --> ⊢ 0 ≤ 0 * 0 + EE y (norm (C.m + 5) (C.dir k) • h) (norm (C.m + 5) (C.dir k) • h) + VV y z z (norm (C.m + 5) (C.dir k) • h) (norm (C.m + 5) (C.dir k) • h) - 2 * VV y (x 1) (x 1) (norm (C.m + 5) (C.dir k) • h) (norm (C.m + 5) (C.dir k) • h)
    by_legs norm (C.m + 5) (C.dir k) ^ 2 * this
  have s2 : soft V (unit 3) ≤ 0 := by
    have := soft_nonneg hy he ho (hz ▸ z0) ⟨z0, z1⟩ he
    --> this : 0 ≤ EE y (z - x 1) (flipM (z - x 1)) + VV y (x 1 + o) (x 1 + o) (z - x 1) (flipM (z - x 1)) - 2 * VV y (x 1) (x 1) (z - x 1) (flipM (z - x 1))
    rw [sub_eq_of_eq_add' hz.symm, ho, hz, ← neg_one_smul ℝ] at this
    --> this : 0 ≤ EE y o (-1 • o) + VV y z z o (-1 • o) - 2 * VV y (x 1) (x 1) o (-1 • o)
    rw [soft, V0, V1, V2 1 (by omega), u 3, frame, mass_odd ho]
    --> ⊢ 0 * 0 + EE y o o + VV y z z o o - 2 * VV y (x 1) (x 1) o o ≤ 0
    by_legs this
  grw [e, total, main, s2, ← sum_nonneg fun k _ => s1 (2 * C.m + 3 + k), ← sum_le_sum fun i hi => prox_ge hx (hp i) (mem_range.1 hi) rfl V0 V2, ← mul_sum] at h
  have d0 := dir (C.dir 0) fun _ h => if_pos h
  --> d0 : IsDir (v (C.dir 0))
  have d1 := dir C.noise fun _ h => if_pos h
  --> d1 : IsDir (v C.noise)
  have d2 (k) := dir (C.G (k + 1)) fun _ h => if_pos h
  --> d2 : ∀ (k : ℕ), IsDir (v (C.G (k + 1)))
  have g0 : v (C.G 0) = o := u 3
  have m : ∀ k, mass (v (C.G k)) = 0 := fun | 0 => g0 ▸ mass_odd ho | k + 1 => (d2 k).1
  have fam := family hy H γ0 pos (g := (v <| C.G ·)) (g0 ▸ ho) d2
  have sq := ((hΔ.smul √(C.x 4)).add d0).sq hy
  --> sq : 0 ≤ EE y (√(C.x 4) • Δ + v (C.dir 0)) (√(C.x 4) • Δ + v (C.dir 0))
  have d3 := dir C.miss fun _ h => by simp [miss, G, Cut.dir, h]
  --> d3 : IsDir (v C.miss)
  have lin : L (v C.miss) = _ := .trans (by simp [v, lincomb, miss, sub_smul, smul_sum, mul_smul]) (H.lin (C.row 1 0) (C.row 2 0) (v (C.G 1)) (v (C.G 2)))
  --> lin : L (v C.miss) = C.row 1 0 * L (v (C.G 1)) - C.row 2 0 * L (v (C.G 2))
  simp only [P, R, V0, V1, V2 0 (by omega), l0, r0, l1, @l2 0 (by omega), u 3, u 4, frame,
    m, d0.1, d1.1, d3.1, z1, mass_sub, (hx _).2, mass_odd ho, mass_frozen, EE_frozen hy, mul_zero, zero_add, Bool.true_eq_false, if_false] at h
  simp only [g0, EE_lin, EE_comm (v _) Δ] at fam sq
  --> sq : 0 ≤ √(C.x 4) * (√(C.x 4) * EE y Δ Δ + EE y Δ (v (C.dir 0))) + (√(C.x 4) * EE y Δ (v (C.dir 0)) + EE y (v (C.dir 0)) (v (C.dir 0)))
  have e1 := (H.even (d2 0)).2.2
  --> e1 : (res y (x 0) (v (C.G (0 + 1))) - L (v (C.G (0 + 1)))) ^ 2 ≤ C.e ^ 2 * W (v (C.G (0 + 1))) ∧ 0 ≤ W (v (C.G (0 + 1)))
  linear_combination (norm := (simp only [res, PP, const, ↓d1.2, v, Nat.reduceAdd]; exact le_of_eq (by ring))) h + hε + x0 + fam + sq - 2 * √(C.x 4) * hr _ d0 +
    EE y Δ Δ * sq_sqrt x4 + C.x 10 ^ 2 * hP + young (pos 1 (by simp)) (1 / 2) (H.resid _ d1.1) (EE_nonneg hy d1.1) + 2 * lin +
    young three_pos (-C.row 1 0) e1.1 e1.2 + young (pos 7 (by simp)) (-1) (H.even d3).2.1 (d3.sq hy) +
    young γ0 (-C.row 2 0) (a := L (v (C.G 2))) (b := 1) (by simp) (sq_nonneg (L (v (C.G 2))))

end Cut
end
end CS.Sos

end

section -- Low.Cav.Deform


/-! The observers' strategies, by backward recursion in time, and the deformation theorem. -/

set_option maxHeartbeats 200000

namespace CS.Cav
open Finset Real Trial Core Function
open scoped BigOperators Classical
noncomputable section

variable {y : ℕ → ℝ} {K k l D t ℓ a b : ℕ} {ι V Mv Ω Cell S M α β γ : Type}

def causal [Inhabited α] (K : ℕ) (Ψ : (ℕ → α) → ℕ → α) (k : ℕ) : α :=
  Ψ (fun l => if k ≤ K ∧ k < l then causal K Ψ l else default) k
termination_by K + 1 - k

theorem small_factor {P : Set α} {F : α → Set β} {key : α → γ} (h : Core.Small ℓ a (key '' P)) (hF : F.FactorsThrough key)
    (hb : ∀ x, Core.Small ℓ b (F x)) : Core.Small ℓ (a + b + 1) (⋃ x ∈ P, F x) := by
  obtain ⟨F, rfl⟩ := (factorsThrough_iff F).1 hF
  --> F : γ → Set β;  hF : FactorsThrough (F ∘ key) key;  hb : ∀ (x : α), Core.Small ℓ b ((F ∘ key) x)
  --> ⊢ Core.Small ℓ (a + b + 1) (⋃ x ∈ P, (F ∘ key) x)
  simpa using h.biUnion (T := F) (Set.forall_mem_image.2 fun x _ => hb x)

theorem small_card [Fintype α] (h : Fintype.card α ≤ 2 ^ (ℓ + 2)) : SmallT ℓ 1 α := ⟨univ, by simpa⟩

variable [Fintype Ω] [Nonempty Ω]

theorem small_ball (h : SmallT ℓ b (Ω × α)) (v : Ω → α) : Core.Small ℓ (b + a) {w | hammingDist v w ≤ (ℓ + 2) ^ a} := by
  refine ((h.arrow (Fintype.card_fin _).le).range fun f => extend (f · |>.1) (f · |>.2) v).subset fun w hw => ?_
  --> w : Ω → α;  hw : w ∈ {w | hammingDist v w ≤ (ℓ + 2) ^ a}
  --> ⊢ w ∈ Set.range fun f => extend (fun x => (f x).1) (fun x => (f x).2) v
  obtain ⟨e⟩ := Embedding.nonempty_of_card_le (α := {i // v i ≠ w i}) (β := Fin ((ℓ + 2) ^ a))
    (by rwa [Fintype.card_subtype, Fintype.card_fin])
  --> e : { i // v i ≠ w i } ↪ Fin ((ℓ + 2) ^ a)
  let f := extend e Subtype.val Classical.ofNonempty
  refine ⟨fun t => (f t, w (f t)), funext fun i => ?_⟩
  --> i : Ω  ⊢ (fun f => extend (fun x => (f x).1) (fun x => (f x).2) v) (fun t => (f t, w (f t))) i = w i
  simp only [extend]
  --> ⊢ (if h : ∃ a, f a = i then w (f (Classical.choose ⋯)) else v i) = w i
  split_ifs with h
  --> h : ∃ a, f a = i  ⊢ w (f (Classical.choose ⋯)) = w i
  exacts [congrArg w h.choose_spec, by_contra fun hi => h ⟨e ⟨i, hi⟩, e.injective.extend_apply ..⟩]

variable [Fintype S] [Fintype ι] [DecidableEq ι] [Fintype V] [Nonempty V] [Fintype Mv] [Nonempty Mv] [Fintype M] [Nonempty M]

theorem fee_pos : 0 < fee K Mv := by unfold fee; /-> ⊢ 0 < 2 * 2 ^ (K + 1) * ↑(Fintype.card Mv) -/ positivity

namespace Game
variable (Γ : Game y K ι V Mv) (Z : Finset Ω) (f : (ι → Ω) × V → ℝ)

def bet (x : (ι → Ω) × V) : ℝ := Γ.ind Z (Γ.mv x.2) x * exp (f x) / (Γ.z + Γ.Zf Z (Γ.mv x.2) f)

theorem den_pos (j) : 0 < Γ.z + Γ.Zf Z j f := add_pos_of_pos_of_nonneg Γ.z_pos (Γ.Zf_nonneg ..)

theorem bet_nonneg (x) : 0 ≤ Γ.bet Z f x := div_nonneg (mul_nonneg (Γ.ind_mem ..).1 (exp_nonneg _)) (Γ.den_pos ..).le

theorem mean_bet : 𝔼 x, Γ.Q x.2 * Γ.bet Z f x ≤ Fintype.card Mv := by
  refine le_trans ?_ ((sum_le_sum (s := univ) fun j _ => div_le_one_of_le₀ (le_add_of_nonneg_left Γ.z_pos.le)
    (Γ.den_pos Z f j).le).trans_eq (by simp))
  --> ⊢ 𝔼 x, Γ.Q x.2 * Γ.bet Z f x ≤ ∑ i, Γ.Zf Z i f / (Γ.z + Γ.Zf Z i f)
  simp only [bet, Zf, expect_div, ← expect_sum_comm]
  --> ⊢ 𝔼 x, Γ.Q x.2 * (Γ.ind Z (Γ.mv x.2) x * rexp (f x) / (Γ.z + 𝔼 x_1, Γ.Q x_1.2 * (Γ.ind Z (Γ.mv x.2) x_1 * rexp (f x_1)))) ≤ 𝔼 i, ∑ j, Γ.Q i.2 * (Γ.ind Z j i * rexp (f i)) / (Γ.z + 𝔼 x, Γ.Q x.2 * (Γ.ind Z j x * rexp (f x)))
  refine expect_le_expect fun x _ => ?_
  --> x : (ι → Ω) × V;  x✝ : x ∈ univ  ⊢ … ≤ ∑ j, … / (Γ.z + 𝔼 x, Γ.Q x.2 * (Γ.ind Z j x * rexp (f x)))
  rw [Fintype.sum_eq_single (Γ.mv x.2) fun j h => by simp [ind, h.symm], ← mul_div_assoc]

end Game

structure Ctx (Γ : Game y K ι V Mv) (𝒮 : Space y K D Ω Cell S) (M) [Fintype M] extends Moves Γ 𝒮 M where
  {δ : ℝ}
  {n' : ℕ}
  (n N : ℕ)
  {T : ℕ → ℕ}
  A : Alphabet y Γ.C δ
  ℳ : Memory ((ι → Ω) × V) K T
  c : Γ.Chain Ω n'
  u : ℕ → ℕ → S → ℝ
  hu : ∀ t k, 𝒮.Density k 1 (u t k)
  T_pos : ∀ k, 0 < T k
  T_dvd : ∀ {k l}, k ≤ l → T l ∣ T k
  hn : Fintype.card ι * n' + Fintype.card V + K ≤ n
  δ_le : δ ≤ 1
  δ_del : 4 * δ ≤ Γ.deletion.choose
  δ_z : exp (y 0 * Γ.C) * (K + 2) * δ ≤ Γ.z
  large : Fintype.card ι * (2 * (D * T 0) / Fintype.card Ω) ≤ δ / 2

namespace Ctx
variable {Γ : Game y K ι V Mv} {𝒮 : Space y K D Ω Cell S} (C : Ctx Γ 𝒮 M)

abbrev Adv := ∀ l : Fin (K + 1), C.ℳ.O l

abbrev Pred := (ι → Ω) × V → C.A.G

def adv (k : ℕ) (e : ℕ → C.Pred) (ω : C.ℳ.R) : C.Adv :=
  fun l => ⟨_, C.ℳ.mem l l.is_le ω (if k ≤ l + 1 then boltz y (Γ.Q ·.2) l (C.A.val ∘ e l) else 0)⟩

def nx (t : ℕ) (o : C.Adv) : Finset C.Adv := Fintype.piFinset fun l => if C.T l ∣ t + 1 then univ else {o l}

theorem card_nx (t o) :
    #(C.nx t o) * ∏ l : Fin (K + 1), 2 ^ ((t + 1) % C.T l) ≤ ∏ l : Fin (K + 1), 2 ^ (t % C.T l + 1) := by
  rw [nx, Fintype.card_piFinset, ← prod_mul_distrib]
  --> ⊢ ∏ x, #(if C.T ↑x ∣ t + 1 then univ else {o x}) * 2 ^ ((t + 1) % C.T ↑x) ≤ ∏ l, 2 ^ (t % C.T ↑l + 1)
  refine prod_le_prod' fun l _ => ?_
  --> l : Fin (K + 1);  x✝ : l ∈ univ
  --> ⊢ #(if C.T ↑l ∣ t + 1 then univ else {o l}) * 2 ^ ((t + 1) % C.T ↑l) ≤ 2 ^ (t % C.T ↑l + 1)
  simp only [Nat.dvd_iff_mod_eq_zero, ← Nat.mod_add_mod t]
  --> ⊢ #(if (t % C.T ↑l + 1) % C.T ↑l = 0 then univ else {o l}) * 2 ^ ((t % C.T ↑l + 1) % C.T ↑l) ≤ 2 ^ (t % C.T ↑l + 1)
  split_ifs with h
  --> h : (t % C.T ↑l + 1) % C.T ↑l = 0  ⊢ #univ * 2 ^ ((t % C.T ↑l + 1) % C.T ↑l) ≤ 2 ^ (t % C.T ↑l + 1)
  · simpa [h] using (C.ℳ.card l l.is_le).trans (Nat.pow_le_pow_right two_pos (Nat.le_of_dvd (by simp) (Nat.dvd_of_mod_eq_zero h)))
  --> h : ¬(t % C.T ↑l + 1) % C.T ↑l = 0  ⊢ #{o l} * 2 ^ ((t % C.T ↑l + 1) % C.T ↑l) ≤ 2 ^ (t % C.T ↑l + 1)
  · simpa using Nat.pow_le_pow_right two_pos (Nat.mod_le (t % C.T l + 1) (C.T l))

variable (𝒦 : ℕ → (Ω → Cell) → Set C.Pred) {X Y Z : S} {e : ℕ → C.Pred}

def cls (X : S) (k : ℕ) : Set C.Pred := {g ∈ 𝒦 k (𝒮.view k X) | Γ.Sees k g}

def gs (o : C.Adv) (X Y : S) := C.A.guess C.n (Γ.Q ·.2) (Γ.costs (𝒮.spin Y)) (C.cls 𝒦 X)
  fun l => if h : l < K + 1 then (o ⟨l, h⟩).1 else 0

def lg (k : ℕ) (o : C.Adv) (X : S) (x : (ι → Ω) × V) : ℝ := tilt y K k (C.gs 𝒦 o X X · x)

theorem lg_congr {𝒦 𝒦'} {o o' : C.Adv} (h : ∀ l > k, C.cls 𝒦 X l = C.cls 𝒦' Y l) (ho : ∀ l : Fin _, k ≤ l → o l = o' l) :
    C.lg 𝒦 (k + 1) o X = C.lg 𝒦' (k + 1) o' Y := funext fun x => tilt_congr fun
  | l + 1, hl => by
    --> ⊢ C.gs 𝒦 o X X (l + 1) x = C.gs 𝒦' o' Y Y (l + 1) x
    refine congrArg (fun p => C.A.val (C.A.pick p x)) (funext fun g => ?_)
    --> g : (ι → Ω) × V → C.A.G
    --> ⊢ Alphabet.Fit C.n C.A (fun x => Γ.Q x.2) (C.cls 𝒦 X) (fun l => if h : l < K + 1 then ↑(o ⟨l, h⟩) else 0) l g = Alphabet.Fit C.n C.A (fun x => Γ.Q x.2) (C.cls 𝒦' Y) (fun l => if h : l < K + 1 then ↑(o' ⟨l, h⟩) else 0) l g
    simp (disch := grind) only [Alphabet.Fit, h, ho]

theorem lg_meas (o) (h : 𝒮.view k X = 𝒮.view k Y) : C.lg 𝒦 k o X = C.lg 𝒦 k o Y := by
  cases k
  --> h : 𝒮.view 0 X = 𝒮.view 0 Y  ⊢ C.lg 𝒦 0 o X = C.lg 𝒦 0 o Y
  exacts [by rw [𝒮.inj h], C.lg_congr (fun l hl => by rw [cls, 𝒮.view_mono hl h, cls]) fun _ _ => rfl]

def pay (k t : ℕ) (g : C.Adv → S → ℝ) (o : C.Adv) (X : S) (x : (ι → Ω) × V) : ℝ :=
  Γ.bet (𝒮.pool X) (C.lg 𝒦 k o X) x * ((∑ o' ∈ C.nx t o, g o' X) / (exp (C.κ k) * fee K Mv))

def ahead (k t g o X m x) := if C.good X m x then C.pay 𝒦 k t g o (C.next X m x) (C.back X m x) else 0

section
variable {g : C.Adv → S → ℝ} {U : ℝ} (hg : ∀ o, 𝒮.Density k U (g o)) (t : ℕ) (o : C.Adv)
include hg

theorem pay_nonneg (X x) : 0 ≤ C.pay 𝒦 k t g o X x :=
  mul_nonneg (Γ.bet_nonneg ..) (div_nonneg (sum_nonneg fun o _ => ((hg o).pos X).le) (mul_pos (exp_pos _) fee_pos).le)

theorem ahead_nonneg (X m x) : 0 ≤ C.ahead 𝒦 k t g o X m x := ite_nonneg (C.pay_nonneg 𝒦 hg ..) le_rfl

theorem pay_meas : (C.pay 𝒦 k t g o).FactorsThrough (𝒮.view k) := fun X Y h => funext fun _ => by
  --> ⊢ C.pay 𝒦 k t g o X x✝ = C.pay 𝒦 k t g o Y x✝
  simp only [pay, 𝒮.pool_eq h, C.lg_meas 𝒦 o h, (hg _).meas h]

theorem ahead_meas (h : 𝒮.view k X = 𝒮.view k Y) {v w} (hv : Γ.anc k v = Γ.anc k w) (m i) :
    C.ahead 𝒦 k t g o X m (i, v) = C.ahead 𝒦 k t g o Y m (i, w) := by
  obtain _ | k := k
  --> hg : ∀ (o : C.Adv), 𝒮.Density 0 U (g o);  h : 𝒮.view 0 X = 𝒮.view 0 Y;  hv : Γ.anc 0 v = Γ.anc 0 w
  --> ⊢ C.ahead 𝒦 0 t g o X m (i, v) = C.ahead 𝒦 0 t g o Y m (i, w)
  · rw [𝒮.inj h, C.inj hv]
  --> hg : ∀ (o : C.Adv), 𝒮.Density (k + 1) U (g o);  h : 𝒮.view (k + 1) X = 𝒮.view (k + 1) Y
  --> hv : Γ.anc (k + 1) v = Γ.anc (k + 1) w
  --> ⊢ C.ahead 𝒦 (k + 1) t g o X m (i, v) = C.ahead 𝒦 (k + 1) t g o Y m (i, w)
  obtain ⟨h1, h2, h3, h4⟩ := C.meas m i k.succ_ne_zero h hv
  --> h1 : C.good X m (i, v) ↔ C.good Y m (i, w)
  --> h2 : 𝒮.view k.succ (C.next X m (i, v)) = 𝒮.view k.succ (C.next Y m (i, w))
  --> h3 : (C.back X m (i, v)).1 = (C.back Y m (i, w)).1
  --> h4 : Γ.anc k.succ (C.back X m (i, v)).2 = Γ.anc k.succ (C.back Y m (i, w)).2
  refine if_congr h1 ?_ rfl
  --> ⊢ C.pay 𝒦 (k + 1) t g o (C.next X m (i, v)) (C.back X m (i, v)) = C.pay 𝒦 (k + 1) t g o (C.next Y m (i, w)) (C.back Y m (i, w))
  generalize C.back X m (i, v) = x, C.back Y m (i, w) = x' at h3 h4
  --> x x' : (ι → Ω) × V;  h3 : x.1 = x'.1;  h4 : Γ.anc k.succ x.2 = Γ.anc k.succ x'.2
  --> ⊢ C.pay 𝒦 (k + 1) t g o (C.next X m (i, v)) x = C.pay 𝒦 (k + 1) t g o (C.next Y m (i, w)) x'
  have this (Z) : C.lg 𝒦 (k + 1) o Z x = C.lg 𝒦 (k + 1) o Z x' := tilt_congr fun
    | l + 1, hl => Alphabet.guess_meas fun g hg => (hg.2 x.1 (Γ.mono hl h4)).trans (by rw [h3])
  rw [C.pay_meas 𝒦 hg t o h2]
  --> ⊢ C.pay 𝒦 (k + 1) t g o (C.next Y m (i, w)) x = C.pay 𝒦 (k + 1) t g o (C.next Y m (i, w)) x'
  simp only [pay, Game.bet, Game.ind, this, h3, Γ.mv_anc _ h4]

theorem ahead_mass : ∑ X, 𝒮.w X * 𝔼 m, 𝔼 x, Γ.Q x.2 * C.ahead 𝒦 k t g o X m x ≤
    #(C.nx t o) * U / (2 * 2 ^ (K + 1)) * ∑ X, 𝒮.w X := by
  have h := div_le_div_of_nonneg_right (C.mass k _ (C.pay_nonneg 𝒦 hg t o) (C.pay_meas 𝒦 hg t o))
    (Fintype.card ((ι → Ω) × V)).cast_nonneg
  --> h : (𝔼 m, ∑ X, ∑ x, 𝒮.w X * (Γ.Q x.2 * if C.good X m x then C.pay 𝒦 k t g o (C.next X m x) (C.back X m x) else 0)) / ↑(Fintype.card ((ι → Ω) × V)) ≤ (rexp (C.κ k) * ∑ X, ∑ x, 𝒮.w X * (Γ.Q x.2 * C.pay 𝒦 k t g o X x)) / ↑(Fintype.card ((ι → Ω) × V))
  simp only [expect_div, sum_div (ι := S), ← mul_sum, mul_div_assoc, ← Fintype.expect_eq_sum_div_card, expect_sum_comm,
    ← mul_expect] at h
  --> h : (∑ x, 𝒮.w x * 𝔼 x_1, Γ.Q x_1.2 * 𝔼 i, if C.good x i x_1 then C.pay 𝒦 k t g o (C.next x i x_1) (C.back x i x_1) else 0) ≤ rexp (C.κ k) * ∑ x, 𝒮.w x * 𝔼 i, Γ.Q i.2 * C.pay 𝒦 k t g o x i
  simp only [expect_comm (univ : Finset M), ← mul_expect]
  --> ⊢ ∑ x, 𝒮.w x * 𝔼 i, Γ.Q i.2 * 𝔼 i_1, C.ahead 𝒦 k t g o x i_1 i ≤ …
  refine h.trans ?_
  --> ⊢ rexp (C.κ k) * ∑ x, 𝒮.w x * 𝔼 i, Γ.Q i.2 * C.pay 𝒦 k t g o x i ≤ …
  have : 0 < fee K Mv := fee_pos
  calc _ ≤ exp (C.κ k) * ∑ X, 𝒮.w X * (Fintype.card Mv * ((∑ o' ∈ C.nx t o, g o' X) / (exp (C.κ k) * fee K Mv))) := by
        simp only [pay, ← mul_assoc (Γ.Q _), ← expect_mul]
        --> ⊢ rexp (C.κ k) * ∑ x, 𝒮.w x * ((𝔼 i, Γ.Q i.2 * Γ.bet (𝒮.pool x) (C.lg 𝒦 k o x) i) * ((∑ o' ∈ C.nx t o, g o' x) / (rexp (C.κ k) * fee K Mv))) ≤ …
        gcongr with X
        --> X : S;  a✝ : X ∈ univ  ⊢ 0 ≤ 𝒮.w X
        exacts [𝒮.w_nonneg X, div_nonneg (sum_nonneg fun o _ => ((hg o).pos X).le) (by positivity), Γ.mean_bet ..]
    _ = (∑ X, ∑ o' ∈ C.nx t o, 𝒮.w X * g o' X) / (2 * 2 ^ (K + 1)) := by
        rw [mul_sum, sum_div]
        --> ⊢ ∑ i, rexp (C.κ k) * (𝒮.w i * (↑(Fintype.card Mv) * ((∑ o' ∈ C.nx t o, g o' i) / (rexp (C.κ k) * fee K Mv)))) = ∑ i, (∑ o' ∈ C.nx t o, 𝒮.w i * g o' i) / (2 * 2 ^ (K + 1))
        exact sum_congr rfl fun X _ => by rw [← mul_sum, fee]; /-> X : S;  x✝ : X ∈ univ  ⊢ rexp (C.κ k) * (𝒮.w X * (↑(Fintype.card Mv) * ((∑ o' ∈ C.nx t o, g o' X) / (rexp (C.κ k) * (2 * 2 ^ (K + 1) * ↑(Fintype.card Mv)))))) = (𝒮.w X * ∑ i ∈ C.nx t o, g i X) / (2 * 2 ^ (K + 1)) -/ field
    _ ≤ _ := by grw [sum_comm, sum_le_card_nsmul _ _ _ fun o _ => (hg o).mass, nsmul_eq_mul]; /-> ⊢ ↑(#(C.nx t o)) * (U * ∑ X, 𝒮.w X) / (2 * 2 ^ (K + 1)) ≤ ↑(#(C.nx t o)) * U / (2 * 2 ^ (K + 1)) * ∑ X, 𝒮.w X -/ exact le_of_eq (by ring)

end

def test (k : ℕ) : ℕ → C.Adv → S → ℝ := down C.N 1 fun t g o X => C.u t k X + 𝔼 m, 𝔼 x, Γ.Q x.2 * C.ahead 𝒦 k t g o X m x

theorem test_eq (h : t ≤ C.N) (k o) : C.test 𝒦 k t o =
    fun X => C.u t k X + 𝔼 m, 𝔼 x, Γ.Q x.2 * C.ahead 𝒦 k t (C.test 𝒦 k (t + 1)) o X m x := congrFun (down_le h) o

theorem mean_nonneg {g : C.Adv → S → ℝ} {U} (hg : ∀ o, 𝒮.Density k U (g o)) {o} :
    0 ≤ 𝔼 m, 𝔼 x, Γ.Q x.2 * C.ahead 𝒦 k t g o X m x :=
  expect_nonneg fun _ _ => expect_nonneg fun _ _ => mul_nonneg (Γ.Q_mem _).1 (C.ahead_nonneg 𝒦 hg ..)

theorem density (k t o) : 𝒮.Density k ((∏ l : Fin (K + 1), 2 ^ (t % C.T l)) * 2) (C.test 𝒦 k t o) := by
  have h1 (t) : 1 ≤ ∏ l : Fin (K + 1), (2 : ℝ) ^ (t % C.T l) := by norm_cast; /-> ⊢ 1 ≤ ∏ i, 2 ^ (t % C.T ↑i) -/ exact Nat.succ_le_of_lt (by positivity)
  induction t using down_induction C.N generalizing o with
  --> h : C.N < t
  | top t h => rw [test, down_gt h]; /-> ⊢ 𝒮.Density k ((∏ l, 2 ^ (t % C.T ↑l)) * 2) (1 o) -/ exact 𝒮.density_one (by linarith [h1 t])
  | step t h ih =>
    --> h : t ≤ C.N
    --> ih : ∀ (o : C.Adv), 𝒮.Density k ((∏ l, 2 ^ ((t + 1) % C.T ↑l)) * 2) (C.test 𝒦 k (t + 1) o)
    rw [C.test_eq 𝒦 h]
    --> ⊢ 𝒮.Density k ((∏ l, 2 ^ (t % C.T ↑l)) * 2) fun X => C.u t k X + 𝔼 m, 𝔼 x, Γ.Q x.2 * C.ahead 𝒦 k t (C.test 𝒦 k (t + 1)) o X m x
    refine ⟨fun X => add_pos_of_pos_of_nonneg ((C.hu t k).pos X) (C.mean_nonneg 𝒦 ih), fun X Y e => ?_, ?_⟩
    --> X Y : S;  e : 𝒮.view k X = 𝒮.view k Y
    --> ⊢ … = C.u t k Y + 𝔼 m, 𝔼 x, Γ.Q x.2 * C.ahead 𝒦 k t (C.test 𝒦 k (t + 1)) o Y m x
    · simp only [(C.hu t k).meas e]
      --> ⊢ C.u t k Y + … = …
      congr! 4
      --> i✝¹ : M;  a✝¹ : i✝¹ ∈ univ;  i✝ : (ι → Ω) × V;  a✝ : i✝ ∈ univ
      --> ⊢ C.ahead 𝒦 k t (C.test 𝒦 k (t + 1)) o X i✝¹ i✝ = C.ahead 𝒦 k t (C.test 𝒦 k (t + 1)) o Y i✝¹ i✝
      exact C.ahead_meas 𝒦 ih t o e rfl ..
    --> ⊢ ∑ X, 𝒮.w X * (C.u t k X + …) ≤ (∏ l, 2 ^ (t % C.T ↑l)) * 2 * ∑ X, 𝒮.w X
    have := C.card_nx t o
    --> this : #(C.nx t o) * ∏ l, 2 ^ ((t + 1) % C.T ↑l) ≤ ∏ l, 2 ^ (t % C.T ↑l + 1)
    rify at this
    --> this : ↑(#(C.nx t o)) * ∏ i, 2 ^ ((t + 1) % C.T ↑i) ≤ ∏ i, 2 ^ (t % C.T ↑i + 1)
    simp only [mul_add, sum_add_distrib, pow_succ, prod_mul_distrib, Fin.prod_const] at this ⊢
    --> this : ↑(#(C.nx t o)) * ∏ i, 2 ^ ((t + 1) % C.T ↑i) ≤ (∏ x, 2 ^ (t % C.T ↑x)) * (2 ^ K * 2)
    --> ⊢ ∑ x, 𝒮.w x * C.u t k x + ∑ x, 𝒮.w x * 𝔼 m, 𝔼 x_1, Γ.Q x_1.2 * C.ahead 𝒦 k t (C.test 𝒦 k (t + 1)) o x m x_1 ≤ …
    grw [(C.hu t k).mass, C.ahead_mass 𝒦 ih, ← add_mul]
    --> ⊢ (1 + ↑(#(C.nx t o)) * ((∏ l, 2 ^ ((t + 1) % C.T ↑l)) * 2) / (2 * 2 ^ (K + 1))) * ∑ X, 𝒮.w X ≤ …
    refine mul_le_mul_of_nonneg_right ?_ 𝒮.total_nonneg
    --> ⊢ 1 + ↑(#(C.nx t o)) * ((∏ l, 2 ^ ((t + 1) % C.T ↑l)) * 2) / (2 * 2 ^ (K + 1)) ≤ (∏ l, 2 ^ (t % C.T ↑l)) * 2
    grw [← mul_assoc, this, h1 t]
    --> ⊢ ∏ l, 2 ^ (t % C.T ↑l) + (∏ x, 2 ^ (t % C.T ↑x)) * (2 ^ K * 2) * 2 / (2 * 2 ^ (K + 1)) ≤ (∏ l, 2 ^ (t % C.T ↑l)) * 2
    exact le_of_eq (by field)

def odds (t X e k ω m x) := C.ahead 𝒦 k t (C.test 𝒦 k (t + 1)) (C.adv k e ω) X m x / C.test 𝒦 k t (C.adv k e ω) X

theorem odds_nonneg (t X e k ω m x) : 0 ≤ C.odds 𝒦 t X e k ω m x :=
  div_nonneg (C.ahead_nonneg 𝒦 (C.density 𝒦 k _) ..) ((C.density ..).pos X).le

theorem odds_mass (h : t ≤ C.N) (X e k) : 𝔼 x, Γ.Q x.2 * 𝔼 m, 𝔼 ω, C.odds 𝒦 t X e k ω m x ≤ 1 := by
  simp only [mul_expect, expect_comm _ (univ : Finset C.ℳ.R)]
  --> ⊢ 𝔼 j, 𝔼 i, 𝔼 i_1, Γ.Q i.2 * C.odds 𝒦 t X e k j i_1 i ≤ 1
  refine expect_le univ_nonempty fun ω _ => ?_
  --> ω : C.ℳ.R;  x✝ : ω ∈ univ  ⊢ 𝔼 i, 𝔼 i_1, Γ.Q i.2 * C.odds 𝒦 t X e k ω i_1 i ≤ 1
  simp only [odds, ← mul_div_assoc, ← expect_div]
  --> ⊢ (𝔼 i, 𝔼 i_1, Γ.Q i.2 * C.ahead 𝒦 k t (C.test 𝒦 k (t + 1)) (C.adv k e ω) X i_1 i) / C.test 𝒦 k t (C.adv k e ω) X ≤ 1
  rw [div_le_one ((C.density ..).pos X), C.test_eq 𝒦 h, expect_comm]
  --> ⊢ 𝔼 j, 𝔼 i, Γ.Q i.2 * C.ahead 𝒦 k t (C.test 𝒦 k (t + 1)) (C.adv k e ω) X j i ≤ (fun X => C.u t k X + 𝔼 m, 𝔼 x, Γ.Q x.2 * C.ahead 𝒦 k t (C.test 𝒦 k (t + 1)) (C.adv k e ω) X m x) X
  exact le_add_of_nonneg_left ((C.hu t k).pos X).le

def hb (r r' : ℕ → C.ℳ.R → M → (ι → Ω) × V → ℝ) (k x) := 𝔼 m, 𝔼 ω, log (1 + r k ω m x + r' k ω m x)

theorem one_le_odds (X Y e e' k ω m x) : 1 ≤ 1 + C.odds 𝒦 t X e k ω m x + C.odds 𝒦 t Y e' k ω m x := by
  grw [← odds_nonneg, ← odds_nonneg]; /-> ⊢ 1 ≤ 1 + 0 + 0 -/ simp

theorem tests (h : t ≤ C.N) (X Y e e') : Γ.Tests (C.hb (C.odds 𝒦 t X e) (C.odds 𝒦 t Y e')) where
  nonneg _ _ := expect_nonneg fun _ _ => expect_nonneg fun _ _ => log_nonneg (C.one_le_odds ..)
  sees k i v w hv := by simp only [hb, odds, C.ahead_meas 𝒦 (C.density 𝒦 k _) _ _ rfl hv]
  mass k := by
    --> ⊢ 𝔼 x, Γ.Q x.2 * rexp (C.hb (C.odds 𝒦 t X e) (C.odds 𝒦 t Y e') k x) ≤ 3
    trans 𝔼 x, Γ.Q x.2 * 𝔼 m, 𝔼 ω, (1 + C.odds 𝒦 t X e k ω m x + C.odds 𝒦 t Y e' k ω m x)
    --> ⊢ … ≤ 𝔼 x, Γ.Q x.2 * 𝔼 m, 𝔼 ω, (1 + C.odds 𝒦 t X e k ω m x + C.odds 𝒦 t Y e' k ω m x)
    · refine expect_le_expect fun x _ => mul_le_mul_of_nonneg_left ?_ (Γ.Q_mem _).1
      --> x : (ι → Ω) × V;  x✝ : x ∈ univ
      --> ⊢ rexp (C.hb (C.odds 𝒦 t X e) (C.odds 𝒦 t Y e') k x) ≤ 𝔼 m, 𝔼 ω, (1 + C.odds 𝒦 t X e k ω m x + C.odds 𝒦 t Y e' k ω m x)
      iterate 2 refine (exp_expect_le _).trans (expect_le_expect fun _ _ => ?_)
      --> x✝³ : M;  x✝² : x✝³ ∈ univ;  x✝¹ : C.ℳ.R;  x✝ : x✝¹ ∈ univ
      --> ⊢ rexp (log (1 + C.odds 𝒦 t X e k x✝¹ x✝³ x + C.odds 𝒦 t Y e' k x✝¹ x✝³ x)) ≤ 1 + C.odds 𝒦 t X e k x✝¹ x✝³ x + C.odds 𝒦 t Y e' k x✝¹ x✝³ x
      rw [exp_log (one_pos.trans_le (C.one_le_odds ..))]
    --> ⊢ 𝔼 x, Γ.Q x.2 * 𝔼 m, 𝔼 ω, (1 + C.odds 𝒦 t X e k ω m x + C.odds 𝒦 t Y e' k ω m x) ≤ 3
    simp only [expect_add_distrib, mul_add, Fintype.expect_const, mul_one]
    --> ⊢ 𝔼 i, Γ.Q i.2 + 𝔼 i, Γ.Q i.2 * 𝔼 i_1, 𝔼 i_2, C.odds 𝒦 t X e k i_2 i_1 i + 𝔼 i, Γ.Q i.2 * 𝔼 i_1, 𝔼 i_2, C.odds 𝒦 t Y e' k i_2 i_1 i ≤ 3
    linarith [C.odds_mass 𝒦 h X e k, C.odds_mass 𝒦 h Y e' k, expect_le univ_nonempty fun (x : (ι → Ω) × V) _ => (Γ.Q_mem x.2).2]

/-! ### The classes -/

def near (k : ℕ) (v : Ω → Cell) : Set S := {X | hammingDist v (𝒮.view k X) ≤ 2 * (D * C.T k)}

def upper (k : ℕ) (v : Ω → Cell) : Set C.Pred := ⋃ X ∈ C.near k v, C.cls 𝒦 X (k + 1)

def prof (k t X e) := (𝒮.pool X, fun l => if k + 2 ≤ l then C.odds 𝒦 t X e l else 0)

def profs (k v) := ⋃ X ∈ C.near k v, ⋃ t : Fin C.N, C.prof 𝒦 k t X '' Core.box (Ioc k K) (fun _ => C.upper 𝒦 k v) default

def feats (k : ℕ) (T : Finset (Finset Ω)) : Finset C.Pred :=
  (univ ×ˢ T).image (fun p x => C.A.bit (x.1 p.1 ∈ p.2)) ∪ univ.image fun v x => C.A.bit (Γ.anc k x.2 = v)

theorem card_feats (Z h) : #(C.feats k (C.c.T Z h l)) + K ≤ C.n := by
  grw [feats, card_union_le, card_image_le, card_image_le, card_product, C.c.card]; /-> ⊢ #univ * C.n' + #univ + K ≤ C.n -/ exact C.hn

def grow (k : ℕ) (v : Ω → Cell) : Set C.Pred := if k ≤ K + 1 then {g | Junta (C.upper 𝒦 k v) (C.A.Λ * C.n + 1) g} ∪
  ⋃ p ∈ C.profs 𝒦 k v, ⋃ q ∈ C.profs 𝒦 k v, C.feats k (C.c.T p.1 (C.hb p.2 q.2) (k + 2)) else ∅

theorem exists_classes : ∃ 𝒦, ∀ k, 𝒦 k = C.grow 𝒦 k := by
  suffices ∀ k 𝒦 𝒦', (k ≤ K + 1 → ∀ l > k, 𝒦 l = 𝒦' l) → C.grow 𝒦 k = C.grow 𝒦' k from
    ⟨causal (K + 1) C.grow, fun k => by rw [causal]; /-> this : ∀ (k : ℕ) (𝒦 𝒦' : ℕ → (Ω → Cell) → Set C.Pred), (k ≤ K + 1 → ∀ l > k, 𝒦 l = 𝒦' l) → C.grow 𝒦 k = C.grow 𝒦' k;  k : ℕ  ⊢ C.grow (fun l => if k ≤ K + 1 ∧ k < l then causal (K + 1) C.grow l else default) k = C.grow (causal (K + 1) C.grow) k -/ exact this _ _ _ fun a _ b => if_pos ⟨a, b⟩⟩
  refine fun k 𝒦 𝒦' h => funext fun v => ite_congr rfl (fun hk => ?_) fun _ => rfl
  --> k : ℕ;  𝒦 𝒦' : ℕ → (Ω → Cell) → Set C.Pred;  h : k ≤ K + 1 → ∀ l > k, 𝒦 l = 𝒦' l;  v : Ω → Cell
  --> hk : k ≤ K + 1
  --> ⊢ {g | Junta (C.upper 𝒦 k v) (C.A.Λ * C.n + 1) g} ∪ ⋃ p ∈ C.profs 𝒦 k v, ⋃ q ∈ C.profs 𝒦 k v, ↑(C.feats k (C.c.T p.1 (C.hb p.2 q.2) (k + 2))) = {g | Junta (C.upper 𝒦' k v) (C.A.Λ * C.n + 1) g} ∪ ⋃ p ∈ C.profs 𝒦' k v, ⋃ q ∈ C.profs 𝒦' k v, ↑(C.feats k (C.c.T p.1 (C.hb p.2 q.2) (k + 2)))
  have h1 (X l) (hl : k < l) : C.cls 𝒦 X l = C.cls 𝒦' X l := by rw [cls, h hk l hl, cls]
  have h2 : ∀ l, k + 2 ≤ l → ∀ o X, C.lg 𝒦 l o X = C.lg 𝒦' l o X
    | l + 1, _, _, _ => C.lg_congr (fun _ _ => h1 _ _ (by omega)) fun _ _ => rfl
  --> h2 : ∀ (l : ℕ), k + 2 ≤ l → ∀ (o : C.Adv) (X : S), C.lg 𝒦 l o X = C.lg 𝒦' l o X
  have h3 : C.prof 𝒦 k = C.prof 𝒦' k := by
    unfold prof odds test ahead pay
    simp +contextual only [h2]
  simp only [profs, upper, h1 _ _ k.lt_add_one, h3]

theorem small_grow (h1 : SmallT ℓ 3 (Ω × Cell)) (h2 : C.N ≤ 2 ^ (ℓ + 2)) (h3 : 2 * (D * C.T k) ≤ (ℓ + 2) ^ a) (h4 : C.n ≤ a)
    (h : ∀ X, Core.Small ℓ a (C.cls 𝒦 X (k + 1))) (v)
    (hb : ∀ 𝒦 : Set C.Pred, Core.Small ℓ (3 + a + a + 1) 𝒦 → Core.Small ℓ b {g : C.Pred | Junta 𝒦 (C.A.Λ * C.n + 1) g}) :
    Core.Small ℓ (b + 9 * a + 25) (C.grow 𝒦 k v) := by
  have ball : Core.Small ℓ _ (𝒮.view k '' C.near k v) := (small_ball h1 v).subset (Set.forall_mem_image.2 fun _ => h3.trans')
  --> ball : Core.Small ℓ (3 + a) (𝒮.view k '' C.near k v)
  have up : Core.Small ℓ _ (C.upper 𝒦 k v) := small_factor ball (fun X Y e => by simp only [cls, 𝒮.view_mono k.le_succ e]) h
  --> up : Core.Small ℓ (3 + a + a + 1) (C.upper 𝒦 k v)
  have pr : Core.Small ℓ _ (C.profs 𝒦 k v) := small_factor ball (fun X Y e => by
    --> X Y : S;  e : 𝒮.view k X = 𝒮.view k Y
    --> ⊢ ⋃ t, C.prof 𝒦 k (↑t) X '' Core.box (Ioc k K) (fun x => C.upper 𝒦 k v) default = ⋃ t, C.prof 𝒦 k (↑t) Y '' Core.box (Ioc k K) (fun x => C.upper 𝒦 k v) default
    unfold prof odds
    --> ⊢ ⋃ t, (fun e => (𝒮.pool X, fun l => if k + 2 ≤ l then fun ω m x => C.ahead 𝒦 l (↑t) (C.test 𝒦 l (↑t + 1)) (C.adv l e ω) X m x / C.test 𝒦 l (↑t) (C.adv l e ω) X else 0)) '' … = ⋃ t, (fun e => (𝒮.pool Y, fun l => if k + 2 ≤ l then fun ω m x => C.ahead 𝒦 l (↑t) (C.test 𝒦 l (↑t + 1)) (C.adv l e ω) Y m x / C.test 𝒦 l (↑t) (C.adv l e ω) Y else 0)) '' …
    refine Set.iUnion_congr fun t => Set.image_congr' fun _ => Prod.ext (𝒮.pool_eq e)
      (funext fun l => ite_congr rfl (fun h => funext₃ fun ω m x => ?_) fun _ => rfl)
    --> t : Fin C.N;  x✝ : ℕ → C.Pred;  l : ℕ;  h : k + 2 ≤ l;  ω : C.ℳ.R;  m : M;  x : (ι → Ω) × V
    --> ⊢ C.ahead 𝒦 l (↑t) (C.test 𝒦 l (↑t + 1)) (C.adv l x✝ ω) X m x / C.test 𝒦 l (↑t) (C.adv l x✝ ω) X = C.ahead 𝒦 l (↑t) (C.test 𝒦 l (↑t + 1)) (C.adv l x✝ ω) Y m x / C.test 𝒦 l (↑t) (C.adv l x✝ ω) Y
    have hl : k ≤ l := by omega
    exact congrArg₂ _ (C.ahead_meas 𝒦 (C.density 𝒦 l _) _ _ (𝒮.view_mono hl e) rfl ..) ((C.density ..).meas (𝒮.view_mono hl e)))
    fun X => (small_card (by simpa)).iUnion fun t =>
      (small_box _ ((le_scale ℓ a).trans' (by have := C.hn; simp; omega)) fun _ _ => up).image _
  --> pr : Core.Small ℓ (3 + a + (1 + (3 + a + a + 1 + a) + 1) + 1) (C.profs 𝒦 k v)
  rw [grow]
  --> ⊢ Core.Small ℓ (b + 9 * a + 25) (if k ≤ K + 1 then {g | Junta (C.upper 𝒦 k v) (C.A.Λ * C.n + 1) g} ∪ ⋃ p ∈ C.profs 𝒦 k v, ⋃ q ∈ C.profs 𝒦 k v, ↑(C.feats k (C.c.T p.1 (C.hb p.2 q.2) (k + 2))) else ∅)
  split_ifs
  --> h✝ : k ≤ K + 1  ⊢ Core.Small ℓ (b + 9 * a + 25) (… ∪ …)
  · exact ((hb _ up).union (pr.biUnion fun p _ => pr.biUnion fun q _ => ⟨_, subset_rfl,
      (le_self_add.trans (C.card_feats ..)).trans (h4.trans ((le_scale ℓ a).trans Nat.lt_two_pow_self.le))⟩)).mono (by omega)
  --> h✝ : ¬k ≤ K + 1  ⊢ Core.Small ℓ (b + 9 * a + 25) ∅
  · exact ⟨∅, by simp⟩

/-! ### The ideal predictors -/

def Lasts (r : ℕ) (X e k) := ∀ Y Z, 𝒮.dist X Y ≤ D * r → 𝒮.dist X Z ≤ D * r →
  C.A.Fresh C.n (Γ.Q ·.2) (Γ.costs (𝒮.spin Z)) (C.cls 𝒦 Y) e k

def Valid (t X e) := ∀ k ≤ K, C.Lasts 𝒦 (C.T k - t % C.T k) X e k

def pot (t X e) := tot y K fun k => 𝔼 ω, log (C.test 𝒦 k t (C.adv k e ω) X)

def low (t : ℕ) (H : S → ℝ) : Set S := {X | ∃ e, C.Valid 𝒦 t X e ∧ H X + C.pot 𝒦 t X e ≤ 0}

theorem le_pot (h : t ≤ C.N) (X e) : (tot y K fun k => log (C.u t k X)) ≤ C.pot 𝒦 t X e :=
  tot_mono Γ.hy fun k _ => le_expect univ_nonempty fun ω _ => log_le_log ((C.hu t k).pos X)
    (by rw [C.test_eq 𝒦 h]; /-> ⊢ C.u t k X ≤ (fun X => C.u t k X + 𝔼 m, 𝔼 x, Γ.Q x.2 * C.ahead 𝒦 k t (C.test 𝒦 k (t + 1)) (C.adv k e ω) X m x) X -/ exact le_add_of_nonneg_right (C.mean_nonneg 𝒦 (C.density 𝒦 k _)))

theorem likely_same (h : 𝒮.dist X Y ≤ 2 * (D * C.T 0)) :
    Likely (C.δ / 2) fun x : (ι → Ω) × V => Γ.costs (𝒮.spin X) x = Γ.costs (𝒮.spin Y) x ∧
      ∀ j, Γ.ind (𝒮.pool X) j x = Γ.ind (𝒮.pool Y) j x := by
  have := Likely.all (D := univ) fun a _ => likely_coord (p := fun i : ι → Ω => i a ∉ 𝒮.diff X Y) a
    fun _ => (likely_notMem (𝒮.diff X Y)).mono le_rfl (by simp)
  --> this : Likely (↑(#univ) * (↑(#(𝒮.diff X Y)) / ↑(Fintype.card Ω))) fun ω => ∀ i ∈ univ, ω i ∉ 𝒮.diff X Y
  refine Likely.mono (p := fun x => ∀ a ∈ univ, x.1 a ∉ 𝒮.diff X Y) (le_trans ?_ this) (C.large.trans' ?_) fun x h => ?_
  --> ⊢ (𝔼 ω, if (fun x => ∀ a ∈ univ, x.1 a ∉ 𝒮.diff X Y) ω then 0 else 1) ≤ 𝔼 ω, if (fun ω => ∀ i ∈ univ, ω i ∉ 𝒮.diff X Y) ω then 0 else 1
  · exact (expect_product ..).trans_le (expect_le_expect fun _ _ => expect_le univ_nonempty fun _ _ => le_rfl)
  --> ⊢ ↑(#univ) * (↑(#(𝒮.diff X Y)) / ↑(Fintype.card Ω)) ≤ ↑(Fintype.card ι) * (2 * (↑D * ↑(C.T 0)) / ↑(Fintype.card Ω))
  · rw [card_univ]; gcongr; /-> ⊢ ↑(#(𝒮.diff X Y)) ≤ 2 * (↑D * ↑(C.T 0)) -/ exact_mod_cast h
  --> x : (ι → Ω) × V;  h : ∀ a ∈ univ, x.1 a ∉ 𝒮.diff X Y
  --> ⊢ Γ.costs (𝒮.spin X) x = Γ.costs (𝒮.spin Y) x ∧ ∀ (j : Mv), Γ.ind (𝒮.pool X) j x = Γ.ind (𝒮.pool Y) j x
  · simp only [mem_univ, true_imp_iff, 𝒮.notMem_diff] at h
    --> h : ∀ (a : ι), 𝒮.view 0 X (x.1 a) = 𝒮.view 0 Y (x.1 a)
    simp [Game.costs, Game.ind, comp_def, 𝒮.spin_view (h _), 𝒮.pool_view (h _)]

theorem pot_next {m x e'} (hg : C.good X m x) (he : ∀ l, ¬ C.T l ∣ t + 1 → e' l = e l) {r : ℕ → _ → ℝ} {B}
    (hr : ∀ k ω, C.odds 𝒦 t X e k ω m x ≤ r k ω) (hY : C.next X m x = Y)
    (hB : ∀ k ≤ K, 𝔼 ω, (Γ.z + Γ.Zf (𝒮.pool Y) (Γ.mv (C.back X m x).2) (C.lg 𝒦 k (C.adv 0 e ω) Y)) ≤ exp B) :
    C.pot 𝒦 (t + 1) Y e' ≤ C.pot 𝒦 t X e + Γ.costs (𝒮.spin Y) (C.back X m x) + (tot y K fun k => 𝔼 ω, log (r k ω)) +
      tot y K C.κ + (B + log (fee K Mv)) / y K := by
  have h1 (k ω) : C.lg 𝒦 k (C.adv k e ω) Y = C.lg 𝒦 k (C.adv 0 e ω) Y := by
    cases k
    --> ⊢ C.lg 𝒦 0 (C.adv 0 e ω) Y = C.lg 𝒦 0 (C.adv 0 e ω) Y
    exacts [rfl, C.lg_congr (fun _ _ => rfl) fun l h => by simp [adv, h]]
  have h2 (k ω) : C.adv k e' ω ∈ C.nx t (C.adv k e ω) := Fintype.mem_piFinset.2 fun l => by
    --> k : ℕ;  ω : C.ℳ.R;  l : Fin (K + 1)
    --> ⊢ C.adv k e' ω l ∈ if C.T ↑l ∣ t + 1 then univ else {C.adv k e ω l}
    split_ifs with h
    --> h : C.T ↑l ∣ t + 1  ⊢ C.adv k e' ω l ∈ univ
    exacts [mem_univ _, by simp [adv, he l h]]
  have h3 : (tot y K fun k => 𝔼 ω, C.lg 𝒦 k (C.adv 0 e ω) Y (C.back X m x)) = 𝔼 _ : C.ℳ.R, -Γ.costs (𝒮.spin Y) (C.back X m x) := by
    simp only [tot, ← expect_sum_comm, mul_expect]
    --> ⊢ 𝔼 i, ∑ j ∈ range (K + 1), lam y j * C.lg 𝒦 j (C.adv 0 e i) Y (C.back X m x) = …
    exact expect_congr rfl fun _ _ => tot_tilt Γ.hy
  --> h3 : (tot y K fun k => 𝔼 ω, C.lg 𝒦 k (C.adv 0 e ω) Y (C.back X m x)) = 𝔼 x_1, -Γ.costs (𝒮.spin Y) (C.back X m x)
  rw [Fintype.expect_const, ← neg_eq_iff_eq_neg] at h3
  --> h3 : (-tot y K fun k => 𝔼 ω, C.lg 𝒦 k (C.adv 0 e ω) Y (C.back X m x)) = Γ.costs (𝒮.spin Y) (C.back X m x)
  rw [← h3, ← sub_eq_add_neg, ← tot_const, pot, pot, ← tot_sub, ← tot_add, ← tot_add, ← tot_add]
  --> ⊢ (tot y K fun k => 𝔼 ω, log (C.test 𝒦 k (t + 1) (C.adv k e' ω) Y)) ≤ tot y K fun k => 𝔼 ω, log (C.test 𝒦 k t (C.adv k e ω) X) - 𝔼 ω, C.lg 𝒦 k (C.adv 0 e ω) Y (C.back X m x) + 𝔼 ω, log (r k ω) + C.κ k + (B + log (fee K Mv))
  refine tot_mono Γ.hy fun k hk => ?_
  --> k : ℕ;  hk : k ≤ K
  --> ⊢ 𝔼 ω, log (C.test 𝒦 k (t + 1) (C.adv k e' ω) Y) ≤ 𝔼 ω, log (C.test 𝒦 k t (C.adv k e ω) X) - 𝔼 ω, C.lg 𝒦 k (C.adv 0 e ω) Y (C.back X m x) + 𝔼 ω, log (r k ω) + C.κ k + (B + log (fee K Mv))
  grw [← exp_le_exp.1 (((exp_expect_le _).trans_eq (expect_congr rfl fun ω _ => exp_log (Γ.den_pos ..))).trans (hB k hk)),
    ← Fintype.expect_const (ι := C.ℳ.R) (C.κ k), ← Fintype.expect_const (ι := C.ℳ.R) (log (fee K Mv))]
  --> ⊢ … ≤ … + 𝔼 _i, C.κ k + (𝔼 v, log (Γ.z + Γ.Zf (𝒮.pool Y) (Γ.mv (C.back X m x).2) (C.lg 𝒦 k (C.adv 0 e v) Y)) + 𝔼 _i, log (fee K Mv))
  simp only [← expect_sub_distrib, ← expect_add_distrib]
  --> ⊢ … ≤ 𝔼 i, (log (C.test 𝒦 k t (C.adv k e i) X) - C.lg 𝒦 k (C.adv 0 e i) Y (C.back X m x) + log (r k i) + C.κ k + (log (Γ.z + Γ.Zf (𝒮.pool Y) (Γ.mv (C.back X m x).2) (C.lg 𝒦 k (C.adv 0 e i) Y)) + log (fee K Mv)))
  refine expect_le_expect fun ω _ => ?_
  --> ω : C.ℳ.R;  x✝ : ω ∈ univ
  --> ⊢ … ≤ log (C.test 𝒦 k t (C.adv k e ω) X) - C.lg 𝒦 k (C.adv 0 e ω) Y (C.back X m x) + log (r k ω) + C.κ k + (log (Γ.z + Γ.Zf (𝒮.pool Y) (Γ.mv (C.back X m x).2) (C.lg 𝒦 k (C.adv 0 e ω) Y)) + log (fee K Mv))
  have p (t o) := (C.density 𝒦 k t o).pos
  --> p : ∀ (t : ℕ) (o : C.Adv) (X : S), 0 < C.test 𝒦 k t o X
  have := p t (C.adv k e ω) X
  --> this : 0 < C.test 𝒦 k t (C.adv k e ω) X
  have := p (t + 1) (C.adv k e' ω) Y
  --> this : 0 < C.test 𝒦 k (t + 1) (C.adv k e' ω) Y
  have := Γ.den_pos (𝒮.pool Y) (C.lg 𝒦 k (C.adv 0 e ω) Y) (Γ.mv (C.back X m x).2)
  --> this : 0 < Γ.z + Γ.Zf (𝒮.pool Y) (Γ.mv (C.back X m x).2) (C.lg 𝒦 k (C.adv 0 e ω) Y)
  have : 0 < fee K Mv := fee_pos
  specialize hr k ω
  --> hr : C.odds 𝒦 t X e k ω m x ≤ r k ω
  grw [odds, ahead, if_pos hg, pay, Game.bet, Game.ind, if_pos ⟨C.pool hg, rfl⟩, hY, h1,
    ← single_le_sum (fun o _ => (p _ o Y).le) (h2 k ω), one_mul] at hr
  --> hr : rexp (C.lg 𝒦 k (C.adv 0 e ω) Y (C.back X m x)) / (Γ.z + Γ.Zf (𝒮.pool Y) (Γ.mv (C.back X m x).2) (C.lg 𝒦 k (C.adv 0 e ω) Y)) * (C.test 𝒦 k (t + 1) (C.adv k e' ω) Y / (rexp (C.κ k) * fee K Mv)) / C.test 𝒦 k t (C.adv k e ω) X ≤ r k ω
  replace hr := log_le_log (by positivity) hr
  --> hr : log (… / C.test 𝒦 k t (C.adv k e ω) X) ≤ log (r k ω)
  simp (disch := positivity) only [log_mul, log_div, log_exp] at hr
  --> hr : C.lg 𝒦 k (C.adv 0 e ω) Y (C.back X m x) - log … + (log (C.test 𝒦 k (t + 1) (C.adv k e' ω) Y) - (C.κ k + log (fee K Mv))) - log (C.test 𝒦 k t (C.adv k e ω) X) ≤ log (r k ω)
  linarith

variable {C 𝒦} (h𝒦 : ∀ k, 𝒦 k = C.grow 𝒦 k)

theorem Valid.fresh (h : C.Valid 𝒦 t X e) (hY : 𝒮.dist X Y ≤ D) (hZ : 𝒮.dist X Z ≤ D) (k) (hk : k ≤ K) :
    C.A.Fresh C.n (Γ.Q ·.2) (Γ.costs (𝒮.spin Z)) (C.cls 𝒦 Y) e k :=
  have := Nat.le_mul_of_pos_right D (Nat.sub_pos_of_lt (t.mod_lt (C.T_pos k)))
  h k hk Y Z (hY.trans this) (hZ.trans this)

include h𝒦

theorem mem_cls (hk : k ≤ K + 1) {g} (h : Junta (C.upper 𝒦 k (𝒮.view k X)) (C.A.Λ * C.n + 1) g) : g ∈ C.cls 𝒦 X k := by
  refine ⟨by rw [h𝒦, grow, if_pos hk]; exact .inl h, fun i v w e => h.elim fun T hT => hT.2.2 _ _ fun f hf => ?_⟩
  --> i : ι → Ω;  v w : V;  e : Γ.anc k v = Γ.anc k w;  T : Finset ((ι → Ω) × V → C.A.G)
  --> hT : ↑T ⊆ C.upper 𝒦 k (𝒮.view k X) ∧ #T ≤ C.A.Λ * C.n + 1 ∧ ∀ (x x' : (ι → Ω) × V), (∀ f ∈ T, f x = f x') → g x = g x'
  --> f : (ι → Ω) × V → C.A.G;  hf : f ∈ T  ⊢ f (i, v) = f (i, w)
  obtain ⟨Y, -, h⟩ := Set.mem_iUnion₂.1 (hT.1 hf)
  --> Y : S;  h : f ∈ C.cls 𝒦 Y (k + 1)
  exact h.2 i (Γ.mono k.le_succ e)

theorem cls_top (h : K + 1 < k) : C.cls 𝒦 X k = ∅ := by rw [cls, h𝒦, grow, if_neg h.not_ge]; /-> ⊢ {g | g ∈ ∅ ∧ Γ.Sees k g} = ∅ -/ simp

theorem cls_anti (X) : Antitone (C.cls 𝒦 X) := antitone_nat_of_succ_le fun k g hg =>
  mem_cls h𝒦 (not_lt.1 fun _ => by rwa [cls_top h𝒦 (by omega)] at hg)
    ⟨{g}, by rw [coe_singleton, Set.singleton_subset_iff]; exact Set.mem_biUnion (by simp [near]) hg, by simp⟩

theorem renew (X) (e : ℕ → C.Pred) (t) : ∃ e' : ℕ → C.Pred, (∀ k, ¬ C.T k ∣ t → e' k = e k) ∧ ∀ k ≤ K, C.T k ∣ t → C.Lasts 𝒦 (C.T k) X e' k := by
  choose f f1 f2 using fun k => C.A.calibrate Γ.hy (fun x => Γ.Q_mem x.2) C.n k
    {g : C.Pred | ∃ Y, 𝒮.dist X Y ≤ D * C.T (k + 1) ∧ g ∈ C.cls 𝒦 Y (k + 2)}
  --> f : ℕ → ((ι → Ω) × V → C.A.G) → (ι → Ω) × V → C.A.G
  --> f1 : ∀ (k : ℕ) (e : (ι → Ω) × V → C.A.G), Junta {g | ∃ Y, 𝒮.dist X Y ≤ D * C.T (k + 1) ∧ g ∈ C.cls 𝒦 Y (k + 2)} (C.A.Λ * C.n + 1) (f k e)
  --> f2 : ∀ (k : ℕ) (e : (ι → Ω) × V → C.A.G), Close (insert (f k e) {g | ∃ Y, 𝒮.dist X Y ≤ D * C.T (k + 1) ∧ g ∈ C.cls 𝒦 Y (k + 2)}) C.n C.δ (boltz y (fun x => Γ.Q x.2) k (C.A.val ∘ e)) (boltz y (fun x => Γ.Q x.2) k (C.A.val ∘ f k e))
  refine ⟨Nat.rec (if C.T 0 ∣ t then C.A.cls ∘ Γ.costs (𝒮.spin X) else e 0) fun k g => if C.T (k + 1) ∣ t then f k g else e (k + 1),
    fun k h => by cases k <;> exact if_neg h, ?_⟩
  --> ⊢ ∀ k ≤ K, C.T k ∣ t → C.Lasts 𝒦 (C.T k) X (fun t_1 => Nat.rec (if C.T 0 ∣ t then C.A.cls ∘ Γ.costs (𝒮.spin X) else e 0) (fun k g => if C.T (k + 1) ∣ t then f k g else e (k + 1)) t_1) k
  rintro (_ | k) hk h Y Z hY hZ <;> simp only [Alphabet.Fresh, Nat.rec_zero, if_pos h]
  --> hk : 0 ≤ K;  h : C.T 0 ∣ t;  Y Z : S;  hY : 𝒮.dist X Y ≤ D * C.T 0;  hZ : 𝒮.dist X Z ≤ D * C.T 0
  --> ⊢ Close (C.cls 𝒦 Y 1) C.n C.δ (boltz y (fun x => Γ.Q x.2) 0 (Γ.costs (𝒮.spin Z))) (boltz y (fun x => Γ.Q x.2) 0 (C.A.val ∘ C.A.cls ∘ Γ.costs (𝒮.spin X)))
  · intro φ _ hφ
    --> φ : (ι → Ω) × V → ℝ;  a✝ : Junta (C.cls 𝒦 Y 1) C.n φ;  hφ : ∀ (x : (ι → Ω) × V), |φ x| ≤ 1
    --> ⊢ 𝔼 x, φ x * (boltz y (fun x => Γ.Q x.2) 0 (Γ.costs (𝒮.spin Z)) x - boltz y (fun x => Γ.Q x.2) 0 … x) ≤ C.δ
    have := C.A.pos
    --> this : 0 < C.δ
    have b (x) (u : ℝ) : φ x * (Γ.Q x.2 * u) ≤ |u| := by
      grw [le_abs_self (_ * _), abs_mul, hφ, abs_mul, abs_of_nonneg (Γ.Q_mem _).1, (Γ.Q_mem _).2]; /-> ⊢ 1 * (1 * |u|) ≤ |u| -/ simp
    simp only [boltz, ← mul_sub]
    --> ⊢ 𝔼 i, φ i * (Γ.Q i.2 * (rexp (-(y 0 * Γ.costs (𝒮.spin Z) i)) - rexp (-(y 0 * … i)))) ≤ C.δ
    refine (mean_le_of_likely (C.likely_same (hZ.trans (by omega))) zero_le_one (g := fun _ => C.δ ^ 2 / 4)
      (fun x h => (b ..).trans (by rw [comp, h.1]; exact C.A.near 0 _ (Γ.cost_mem ..))) (fun x => (b ..).trans (Real.dist_le_of_mem_Icc_01
        (boltz_mem Γ.hy 0 (Γ.cost_mem ..).1) (boltz_mem Γ.hy 0 (C.A.mem _).1))) fun _ => by positivity).trans ?_
    --> ⊢ 𝔼 ω, C.δ ^ 2 / 4 + 1 * (C.δ / 2) ≤ C.δ
    rw [Fintype.expect_const]
    --> ⊢ C.δ ^ 2 / 4 + 1 * (C.δ / 2) ≤ C.δ
    nlinarith [C.δ_le]
  --> k : ℕ;  hk : k + 1 ≤ K;  h : C.T (k + 1) ∣ t;  Y Z : S;  hY : 𝒮.dist X Y ≤ D * C.T (k + 1)
  --> hZ : 𝒮.dist X Z ≤ D * C.T (k + 1)  ⊢ (long)
  · exact ⟨mem_cls h𝒦 (by omega) ((f1 ..).mono (fun g ⟨W, _, h⟩ =>
      Set.mem_biUnion ((𝒮.le_dist _ Y W).trans (by linarith [𝒮.triangle X Y W])) h) le_rfl),
      (f2 k _).mono (Set.insert_subset_insert fun g h => ⟨Y, hY, h⟩) le_rfl⟩

theorem Valid.next (h : C.Valid 𝒦 t X e) (hd : 𝒮.dist X Y ≤ D) :
    ∃ e' : ℕ → C.Pred, (∀ k, ¬ C.T k ∣ t + 1 → e' k = e k) ∧ C.Valid 𝒦 (t + 1) Y e' := by
  obtain ⟨e', h1, h2⟩ := renew h𝒦 Y e (t + 1)
  --> e' : ℕ → C.Pred;  h1 : ∀ (k : ℕ), ¬C.T k ∣ t + 1 → e' k = e k
  --> h2 : ∀ k ≤ K, C.T k ∣ t + 1 → C.Lasts 𝒦 (C.T k) Y e' k
  refine ⟨e', h1, fun k hk => ?_⟩
  --> k : ℕ;  hk : k ≤ K  ⊢ C.Lasts 𝒦 (C.T k - (t + 1) % C.T k) Y e' k
  by_cases hT : C.T k ∣ t + 1
  --> hT : C.T k ∣ t + 1
  · simpa [Nat.mod_eq_zero_of_dvd hT] using h2 k hk hT
  --> hT : ¬C.T k ∣ t + 1
  have e1 : C.T k - t % C.T k = C.T k - (t + 1) % C.T k + 1 := by
    have := Nat.succ_div_of_not_dvd hT ▸ Nat.div_add_mod (t + 1) (C.T k)
    --> this : C.T k * (t / C.T k) + (t + 1) % C.T k = t + 1
    have := Nat.div_add_mod t (C.T k)
    --> this : C.T k * (t / C.T k) + t % C.T k = t
    have := t.mod_lt (C.T_pos k)
    --> this : t % C.T k < C.T k
    omega
  have e2 {Z} (h : 𝒮.dist Y Z ≤ D * (C.T k - (t + 1) % C.T k)) : 𝒮.dist X Z ≤ D * (C.T k - t % C.T k) := by
    rw [e1]; /-> ⊢ 𝒮.dist X Z ≤ D * (C.T k - (t + 1) % C.T k + 1) -/ linarith [𝒮.triangle Y X Z, 𝒮.dist_comm X Y]
  intro Z Z' a b
  --> Z Z' : S;  a : 𝒮.dist Y Z ≤ D * (C.T k - (t + 1) % C.T k)
  --> b : 𝒮.dist Y Z' ≤ D * (C.T k - (t + 1) % C.T k)
  --> ⊢ Alphabet.Fresh C.n C.A (fun x => Γ.Q x.2) (Γ.costs (𝒮.spin Z')) (C.cls 𝒦 Z) e' k
  have := h k hk Z Z' (e2 a) (e2 b)
  --> this : Alphabet.Fresh C.n C.A (fun x => Γ.Q x.2) (Γ.costs (𝒮.spin Z')) (C.cls 𝒦 Z) e k
  obtain _ | k := k
  --> hk : 0 ≤ K;  hT : ¬C.T 0 ∣ t + 1;  e1 : C.T 0 - t % C.T 0 = C.T 0 - (t + 1) % C.T 0 + 1
  --> e2 : ∀ {Z : S}, 𝒮.dist Y Z ≤ D * (C.T 0 - (t + 1) % C.T 0) → 𝒮.dist X Z ≤ D * (C.T 0 - t % C.T 0)
  --> a : 𝒮.dist Y Z ≤ D * (C.T 0 - (t + 1) % C.T 0);  b : 𝒮.dist Y Z' ≤ D * (C.T 0 - (t + 1) % C.T 0)
  --> this : Alphabet.Fresh C.n C.A (fun x => Γ.Q x.2) (Γ.costs (𝒮.spin Z')) (C.cls 𝒦 Z) e 0
  --> ⊢ Alphabet.Fresh C.n C.A (fun x => Γ.Q x.2) (Γ.costs (𝒮.spin Z')) (C.cls 𝒦 Z) e' 0
  · rwa [Alphabet.Fresh, h1 _ hT]
  --> hk : k + 1 ≤ K;  hT : ¬C.T (k + 1) ∣ t + 1
  --> e1 : C.T (k + 1) - t % C.T (k + 1) = C.T (k + 1) - (t + 1) % C.T (k + 1) + 1
  --> e2 : ∀ {Z : S}, 𝒮.dist Y Z ≤ D * (C.T (k + 1) - (t + 1) % C.T (k + 1)) → 𝒮.dist X Z ≤ D * (C.T (k + 1) - t % C.T (k + 1))
  --> a : 𝒮.dist Y Z ≤ D * (C.T (k + 1) - (t + 1) % C.T (k + 1))
  --> b : 𝒮.dist Y Z' ≤ D * (C.T (k + 1) - (t + 1) % C.T (k + 1))
  --> this : Alphabet.Fresh C.n C.A (fun x => Γ.Q x.2) (Γ.costs (𝒮.spin Z')) (C.cls 𝒦 Z) e (k + 1)
  --> ⊢ Alphabet.Fresh C.n C.A (fun x => Γ.Q x.2) (Γ.costs (𝒮.spin Z')) (C.cls 𝒦 Z) e' (k + 1)
  · rwa [Alphabet.Fresh, h1 _ hT, h1 k (mt (C.T_dvd k.le_succ).trans hT)]

theorem thick_low (t H) : 𝒮.Thick (H · + log (2 ^ (2 * (K + 1) * C.T 0 + 1)) / y K) (C.low 𝒦 t H) := by
  have h (k o) := C.density 𝒦 k t o
  --> h : ∀ (k : ℕ) (o : C.Adv), 𝒮.Density k ((∏ l, 2 ^ (t % C.T ↑l)) * 2) (C.test 𝒦 k t o)
  have le (l) : C.T l ≤ C.T 0 := Nat.le_of_dvd (C.T_pos 0) (C.T_dvd l.zero_le)
  refine Space.thick_of (u := fun k X => ∑ o, C.test 𝒦 k t o X) (by positivity) (fun k => ⟨fun X => sum_pos
    (fun o _ => (h k o).pos X) ⟨C.adv 0 default Classical.ofNonempty, mem_univ _⟩,
    fun X Y e => sum_congr rfl fun o _ => (h k o).meas e, ?_⟩) fun X hX => ?_
  --> k : ℕ  ⊢ ∑ X, 𝒮.w X * ∑ o, C.test 𝒦 k t o X ≤ 2 ^ (2 * (K + 1) * C.T 0 + 1) * ∑ X, 𝒮.w X
  · simp only [mul_sum (ι := C.Adv)]
    --> ⊢ ∑ x, ∑ i, 𝒮.w x * C.test 𝒦 k t i x ≤ 2 ^ (2 * (K + 1) * C.T 0 + 1) * ∑ X, 𝒮.w X
    grw [sum_comm, sum_le_card_nsmul _ _ _ fun o _ => (h k o).mass, nsmul_eq_mul, ← mul_assoc]
    --> ⊢ ↑(#univ) * ((∏ l, 2 ^ (t % C.T ↑l)) * 2) * ∑ X, 𝒮.w X ≤ 2 ^ (2 * (K + 1) * C.T 0 + 1) * ∑ X, 𝒮.w X
    refine mul_le_mul_of_nonneg_right ?_ 𝒮.total_nonneg
    --> ⊢ ↑(#univ) * ((∏ l, 2 ^ (t % C.T ↑l)) * 2) ≤ 2 ^ (2 * (K + 1) * C.T 0 + 1)
    norm_cast
    --> ⊢ #univ * ((∏ i, 2 ^ (t % C.T ↑i)) * 2) ≤ 2 ^ (2 * (K + 1) * C.T 0 + 1)
    grw [card_univ, Fintype.card_pi, ← mul_assoc, ← prod_mul_distrib, prod_le_pow_card _ _ (2 ^ C.T 0 * 2 ^ C.T 0), card_fin]
    --> ⊢ (2 ^ C.T 0 * 2 ^ C.T 0) ^ (K + 1) * 2 ≤ 2 ^ (2 * (K + 1) * C.T 0 + 1)
    · exact le_of_eq (by ring)
    --> ⊢ ∀ x ∈ univ, Fintype.card ↥(C.ℳ.O ↑x) * 2 ^ (t % C.T ↑x) ≤ 2 ^ C.T 0 * 2 ^ C.T 0
    intro l _
    --> l : Fin (K + 1);  a✝ : l ∈ univ
    --> ⊢ Fintype.card ↥(C.ℳ.O ↑l) * 2 ^ (t % C.T ↑l) ≤ 2 ^ C.T 0 * 2 ^ C.T 0
    grw [Fintype.card_coe, C.ℳ.card l l.is_le, t.mod_lt (C.T_pos l), le] <;> simp
  --> X : S;  hX : (H X + tot y K fun k => log (∑ o, C.test 𝒦 k t o X)) ≤ 0  ⊢ X ∈ C.low 𝒦 t H
  · obtain ⟨e, -, he⟩ := renew h𝒦 X default 0
    --> e : ℕ → C.Pred;  he : ∀ k ≤ K, C.T k ∣ 0 → C.Lasts 𝒦 (C.T k) X e k
    exact ⟨e, fun k hk Y Z a b => he k hk (dvd_zero _) Y Z (by grw [a, Nat.sub_le]) (by grw [b, Nat.sub_le]),
      hX.trans' (add_le_add_right (tot_mono Γ.hy fun k _ => expect_le univ_nonempty fun ω _ =>
        log_le_log ((h ..).pos X) (single_le_sum (fun o _ => ((h k o).pos X).le) (mem_univ _))) _)⟩

theorem Valid.prof_mem (h : C.Valid 𝒦 t X e) (ht : t < C.N) (hd : 𝒮.dist Y X ≤ 2 * D) (k) :
    C.prof 𝒦 k t X e ∈ C.profs 𝒦 k (𝒮.view k Y) := by
  have hX : X ∈ C.near k (𝒮.view k Y) := (𝒮.le_dist ..).trans (by nlinarith [C.T_pos k])
  refine Set.mem_biUnion hX (Set.mem_iUnion.2 ⟨⟨t, ht⟩, fun l => if l ∈ Ioc k K then e l else default,
    ⟨fun l hl => ?_, fun l hl => if_neg hl⟩, ?_⟩)
  --> l : ℕ;  hl : l ∈ Ioc k K
  --> ⊢ (fun l => if l ∈ Ioc k K then e l else default) l ∈ (fun x => C.upper 𝒦 k (𝒮.view k Y)) l
  · simp only [if_pos hl]
    --> ⊢ e l ∈ C.upper 𝒦 k (𝒮.view k Y)
    rw [mem_Ioc] at hl
    --> hl : k < l ∧ l ≤ K
    obtain ⟨l, rfl⟩ := Nat.exists_eq_add_of_lt hl.1
    --> hl : k < k + l + 1 ∧ k + l + 1 ≤ K  ⊢ e (k + l + 1) ∈ C.upper 𝒦 k (𝒮.view k Y)
    exact Set.mem_biUnion hX (cls_anti h𝒦 X hl.1 (h _ hl.2 X X (by simp) (by simp)).1)
  --> ⊢ (C.prof 𝒦 k (↑⟨t, ht⟩) X fun l => if l ∈ Ioc k K then e l else default) = C.prof 𝒦 k t X e
  have (l) (hl : k + 2 ≤ l) : C.adv l (fun l => if l ∈ Ioc k K then e l else default) = C.adv l e := by
    funext ω i
    --> ω : C.ℳ.R;  i : Fin (K + 1)
    --> ⊢ C.adv l (fun l => if l ∈ Ioc k K then e l else default) ω i = C.adv l e ω i
    exact Subtype.ext (congrArg (C.ℳ.sk ω i) (ite_congr rfl (fun _ => by dsimp only; rw [if_pos (by grind)]) fun _ => rfl))
  unfold prof odds
  --> ⊢ (𝒮.pool X, fun l => if k + 2 ≤ l then fun ω m x => C.ahead 𝒦 l (↑⟨t, ht⟩) (C.test 𝒦 l (↑⟨t, ht⟩ + 1)) (C.adv l (fun l => …) ω) X m x / C.test 𝒦 l (↑⟨t, ht⟩) (C.adv l (fun l => if l ∈ Ioc k K then e l else default) ω) X else 0) = (𝒮.pool X, fun l => if k + 2 ≤ l then fun ω m x => C.ahead 𝒦 l t (C.test 𝒦 l (t + 1)) (C.adv l e ω) X m x / C.test 𝒦 l t (C.adv l e ω) X else 0)
  simp +contextual only [this]

theorem feats_sub {e'} (h : C.Valid 𝒦 t X e) (h' : C.Valid 𝒦 t Y e') (ht : t < C.N) (hX : 𝒮.dist Z X ≤ 2 * D)
    (hY : 𝒮.dist Z Y ≤ 2 * D) (hk : k ≤ K + 1) :
    ↑(C.feats k (C.c.T (𝒮.pool X) (C.hb (C.odds 𝒦 t X e) (C.odds 𝒦 t Y e')) (k + 2))) ⊆ C.cls 𝒦 Z k := by
  refine fun g hg => ⟨?_, fun i v w e => ?_⟩
  --> g : C.Pred
  --> hg : g ∈ ↑(C.feats k (C.c.T (𝒮.pool X) (C.hb (C.odds 𝒦 t X e) (C.odds 𝒦 t Y e')) (k + 2)))
  --> ⊢ g ∈ 𝒦 k (𝒮.view k Z)
  · rw [h𝒦, grow, if_pos hk]
    --> ⊢ g ∈ {g | Junta (C.upper 𝒦 k (𝒮.view k Z)) (C.A.Λ * C.n + 1) g} ∪ ⋃ p ∈ C.profs 𝒦 k (𝒮.view k Z), ⋃ q ∈ C.profs 𝒦 k (𝒮.view k Z), ↑(C.feats k (C.c.T p.1 (C.hb p.2 q.2) (k + 2)))
    refine .inr (Set.mem_biUnion (h.prof_mem h𝒦 ht hX k) (Set.mem_biUnion (h'.prof_mem h𝒦 ht hY k) ?_))
    --> ⊢ g ∈ ↑(C.feats k (C.c.T (C.prof 𝒦 k t X e).1 (C.hb (C.prof 𝒦 k t X e).2 (C.prof 𝒦 k t Y e').2) (k + 2)))
    convert hg using 3
    --> ⊢ C.c.T (C.prof 𝒦 k t X e).1 … (k + 2) = C.c.T (𝒮.pool X) (C.hb (C.odds 𝒦 t X e) (C.odds 𝒦 t Y e')) (k + 2)
    exact C.c.congr fun l hl _ => funext fun x => by simp only [hb, prof, if_pos hl]
  --> h : C.Valid 𝒦 t X e✝;  g : C.Pred
  --> hg : g ∈ ↑(C.feats k (C.c.T (𝒮.pool X) (C.hb (C.odds 𝒦 t X e✝) (C.odds 𝒦 t Y e')) (k + 2)))
  --> i : ι → Ω;  v w : V;  e : Γ.anc k v = Γ.anc k w  ⊢ (fun v => g (i, v)) v = (fun v => g (i, v)) w
  · simp only [feats, mem_coe, mem_union, mem_image] at hg
    --> hg : (∃ a ∈ univ ×ˢ C.c.T (𝒮.pool X) … (k + 2), (fun x => C.A.bit (x.1 a.1 ∈ a.2)) = g) ∨ ∃ a ∈ univ, (fun x => C.A.bit (Γ.anc k x.2 = a)) = g
    obtain ⟨_, -, rfl⟩ | ⟨_, -, rfl⟩ := hg <;> simp only [e]

variable (sk : ∀ X, ∀ k ≤ K, ∀ f, (∀ x, f x ∈ Set.Icc 0 1) → Likely C.δ fun ω => Close (C.cls 𝒦 X (k + 1)) C.n C.δ f (C.ℳ.sk ω k f))
include sk

theorem Valid.gain (he : C.Valid 𝒦 t Z e) (hX : 𝒮.dist Z X ≤ D) (hY : 𝒮.dist Z Y ≤ D) {h u}
    (hu : Γ.Shows (𝒮.spin X) (C.c.T (𝒮.pool X) h) u)
    (hf : ∀ k ≤ K + 1, ↑(C.feats k (C.c.T (𝒮.pool X) h (k + 2))) ⊆ C.cls 𝒦 Y k) (j) (hk : k ≤ K) :
    𝔼 ω, Γ.Zf (𝒮.pool Y) j (C.lg 𝒦 k (C.adv 0 e ω) Y) ≤
      exp (y K * Γ.θ * Γ.C) * Γ.Zf (𝒮.pool X) j (fun x => -(y K * u (K + 1) x)) + 2 * Γ.z := by
  have mem (o X k x) : C.gs 𝒦 o Y X k x ∈ Set.Icc 0 Γ.C := by cases k; /-> hk : k ≤ K  ⊢ C.gs 𝒦 o Y X 0 x ∈ Set.Icc 0 Γ.C -/ exacts [Γ.cost_mem .., C.A.mem _]
  have le (o x) : Γ.Q x.2 * (Γ.ind (𝒮.pool Y) j x * exp (C.lg 𝒦 k o Y x)) ≤ exp (y 0 * Γ.C) := by
    have := Γ.hy.pos k
    --> this : 0 < y k
    grw [← mul_assoc, (unitInterval.mul_mem (Γ.Q_mem _) (Γ.ind_mem ..)).2, lg, tilt, acc_bound Γ.hy (mem _ _ · x), ← (mem ..).1]
    --> ⊢ 1 * rexp (y 0 * Γ.C + -(y k * 0)) ≤ rexp (y 0 * Γ.C)
    simp
  have := Γ.z_pos
  --> this : 0 < Γ.z
  have := C.A.pos
  --> this : 0 < C.δ
  have := Γ.Zf_nonneg (𝒮.pool X) j fun x => -(y K * u (K + 1) x)
  --> this : 0 ≤ Γ.Zf (𝒮.pool X) j fun x => -(y K * u (K + 1) x)
  refine (mean_le_of_likely (Likely.all fun l hl => sk Y l (mem_range_succ_iff.1 hl) (boltz y (Γ.Q ·.2) l (C.A.val ∘ e l))
    fun x => unitInterval.mul_mem (Γ.Q_mem _) (boltz_mem Γ.hy l (C.A.mem _).1)) (exp_nonneg _)
    (g := fun _ => exp (y K * Γ.θ * Γ.C) * Γ.Zf (𝒮.pool X) j (fun x => -(y K * u (K + 1) x)) + Γ.z + exp (y 0 * Γ.C) * (C.δ / 2))
    (fun ω hω => ?_) (fun ω => expect_le univ_nonempty fun x _ => le _ x) fun _ => by positivity).trans ?_
  --> ω : C.ℳ.R
  --> hω : ∀ i ∈ range K.succ, Close (C.cls 𝒦 Y (i + 1)) C.n C.δ (boltz y (fun x => Γ.Q x.2) i (C.A.val ∘ e i)) (C.ℳ.sk ω i (boltz y (fun x => Γ.Q x.2) i (C.A.val ∘ e i)))
  --> ⊢ 𝔼 i, Γ.Q i.2 * (Γ.ind (𝒮.pool Y) j i * rexp (C.lg 𝒦 k (C.adv 0 e ω) Y i)) ≤ … + Γ.z + rexp (y 0 * Γ.C) * (C.δ / 2)
  · grw [← Γ.deletion.choose_spec.2 hu (C.c.mem _ _) rfl (mem (C.adv 0 e ω) X) (fun k hk φ h1 h2 => ?_) j k hk]
    --> ⊢ … ≤ (Γ.Zf (𝒮.pool X) j fun x => tilt y K k fun x_1 => C.gs 𝒦 (C.adv 0 e ω) Y X x_1 x) + rexp (y 0 * Γ.C) * (C.δ / 2)
    · refine mean_le_of_likely (C.likely_same ((𝒮.triangle Z X Y).trans (by nlinarith [C.T_pos 0]))) (exp_nonneg _)
        (fun x h => ?_) (le _) fun _ => mul_nonneg (Γ.Q_mem _).1 (mul_nonneg (Γ.ind_mem ..).1 (exp_nonneg _))
      --> hu : Γ.Shows (𝒮.spin X) (C.c.T (𝒮.pool X) h✝) u
      --> hf : ∀ k ≤ K + 1, ↑(C.feats k (C.c.T (𝒮.pool X) h✝ (k + 2))) ⊆ C.cls 𝒦 Y k;  x : (ι → Ω) × V
      --> h : Γ.costs (𝒮.spin X) x = Γ.costs (𝒮.spin Y) x ∧ ∀ (j : Mv), Γ.ind (𝒮.pool X) j x = Γ.ind (𝒮.pool Y) j x
      --> ⊢ Γ.Q x.2 * (Γ.ind (𝒮.pool Y) j x * rexp (C.lg 𝒦 k (C.adv 0 e ω) Y x)) ≤ Γ.Q x.2 * (Γ.ind (𝒮.pool X) j x * rexp ((fun x => …) x))
      rw [h.2, lg, tilt_congr]
      --> ⊢ ∀ (l : ℕ), k ≤ l → C.gs 𝒦 (C.adv 0 e ω) Y Y l x = C.gs 𝒦 (C.adv 0 e ω) Y X l x
      rintro (_ | l) -
      --> ⊢ C.gs 𝒦 (C.adv 0 e ω) Y Y 0 x = C.gs 𝒦 (C.adv 0 e ω) Y X 0 x
      exacts [h.1.symm, rfl]
    --> hk✝ : k✝ ≤ K
    --> le : ∀ (o : C.Adv) (x : (ι → Ω) × V), Γ.Q x.2 * (Γ.ind (𝒮.pool Y) j x * rexp (C.lg 𝒦 k✝ o Y x)) ≤ rexp (y 0 * Γ.C)
    --> hk : k < K;  φ : (ι → Ω) × V → ℝ;  h1 : ∀ (x : (ι → Ω) × V), |φ x| ≤ 1
    --> h2 : ∀ (x x' : (ι → Ω) × V), Γ.cell (C.c.T (𝒮.pool X) h (min (k + 4) (K + 1))) (min (k + 4) (K + 1)) x = Γ.cell (C.c.T (𝒮.pool X) h (min (k + 4) (K + 1))) (min (k + 4) (K + 1)) x' → (∀ l ∈ Ico k K, C.gs 𝒦 (C.adv 0 e ω) Y X (l + 1) x = C.gs 𝒦 (C.adv 0 e ω) Y X (l + 1) x') → φ x = φ x'
    --> ⊢ 𝔼 x, φ x * (boltz y (fun x => Γ.Q x.2) k (C.gs 𝒦 (C.adv 0 e ω) Y X k) x - boltz y (fun x => Γ.Q x.2) k (C.gs 𝒦 (C.adv 0 e ω) Y X (k + 1)) x) ≤ ⋯.choose
    refine C.δ_del.trans' (Alphabet.tower (cls_anti h𝒦 Y) (he.fresh hY hX) (fun l hl => ?_) hk (hf _ (by omega))
      (C.card_feats ..) h1 fun x x' e => h2 x x' ?_)
    --> l : ℕ;  hl : l ≤ K
    --> ⊢ Close (C.cls 𝒦 Y (l + 1)) C.n C.δ (boltz y (fun x => Γ.Q x.2) l (C.A.val ∘ e l)) (if h : l < K + 1 then ↑(C.adv 0 e ω ⟨l, h⟩) else 0)
    · simpa [adv, hl] using hω l (mem_range_succ_iff.2 hl)
    --> he : C.Valid 𝒦 t Z e✝
    --> hω : ∀ i ∈ range K.succ, Close (C.cls 𝒦 Y (i + 1)) C.n C.δ (boltz y (fun x => Γ.Q x.2) i (C.A.val ∘ e✝ i)) (C.ℳ.sk ω i (boltz y (fun x => Γ.Q x.2) i (C.A.val ∘ e✝ i)))
    --> h2 : ∀ (x x' : (ι → Ω) × V), … → (∀ l ∈ Ico k K, C.gs 𝒦 (C.adv 0 e✝ ω) Y X (l + 1) x = C.gs 𝒦 (C.adv 0 e✝ ω) Y X (l + 1) x') → φ x = φ x'
    --> x x' : (ι → Ω) × V;  e : ∀ g ∈ C.feats (k + 2) (C.c.T (𝒮.pool X) h (k + 2 + 2)), g x = g x'
    --> ⊢ Γ.cell (C.c.T (𝒮.pool X) h (min (k + 4) (K + 1))) (min (k + 4) (K + 1)) x = Γ.cell (C.c.T (𝒮.pool X) h (min (k + 4) (K + 1))) (min (k + 4) (K + 1)) x'
    simp only [feats, forall_mem_union, forall_mem_image, C.A.bit.apply_eq_iff_eq, eq_iff_iff] at e
    --> e : (∀ ⦃x_1 : ι × Finset Ω⦄, x_1 ∈ univ ×ˢ C.c.T (𝒮.pool X) h (k + 2 + 2) → (x.1 x_1.1 ∈ x_1.2 ↔ x'.1 x_1.1 ∈ x_1.2)) ∧ ∀ ⦃x_1 : V⦄, x_1 ∈ univ → (Γ.anc (k + 2) x.2 = x_1 ↔ Γ.anc (k + 2) x'.2 = x_1)
    refine Γ.cell_eq.2 ⟨fun a s hs => @e.1 (a, s) (mk_mem_product (mem_univ a) ?_), Γ.mono (by omega) ((e.2 (mem_univ _)).2 rfl)⟩
    --> a : ι;  s : Finset Ω;  hs : s ∈ C.c.T (𝒮.pool X) h (min (k + 4) (K + 1))
    --> ⊢ s ∈ C.c.T (𝒮.pool X) h (k + 2 + 2)
    have := C.c.top (𝒮.pool X) h
    --> this : ∀ k > K, C.c.T (𝒮.pool X) h k = {𝒮.pool X}
    grind
  --> ⊢ 𝔼 ω, (… + Γ.z + rexp (y 0 * Γ.C) * (C.δ / 2)) + rexp (y 0 * Γ.C) * (↑(#(range K.succ)) * C.δ) ≤ (rexp (y K * Γ.θ * Γ.C) * Γ.Zf (𝒮.pool X) j fun x => -(y K * u (K + 1) x)) + 2 * Γ.z
  · rw [Fintype.expect_const, card_range]
    --> ⊢ … + rexp (y 0 * Γ.C) * (C.δ / 2) + rexp (y 0 * Γ.C) * (↑K.succ * C.δ) ≤ …
    push_cast
    --> ⊢ … + rexp (y 0 * Γ.C) * ((↑K + 1) * C.δ) ≤ …
    nlinarith only [C.δ_z, C.A.pos, exp_pos (y 0 * Γ.C)]

theorem lifts {H H' c} (ht : t < C.N) (h : ∀ X ∈ C.low 𝒦 t (H · + c), C.Play (Γ.addition.choose / 2) H H' X) :
    𝒮.Lifts (C.low 𝒦 t (H · + c)) (C.low 𝒦 (t + 1) (H' · + c)) := by
  intro X ⟨e, v1, p1⟩ Y ⟨e', v2, p2⟩ hd
  --> X : S;  e : ℕ → (ι → Ω) × V → C.A.G;  v1 : C.Valid 𝒦 t X e
  --> p1 : (fun x => H x + c) X + C.pot 𝒦 t X e ≤ 0;  Y : S;  e' : ℕ → (ι → Ω) × V → C.A.G
  --> v2 : C.Valid 𝒦 t Y e';  p2 : (fun x => H x + c) Y + C.pot 𝒦 t Y e' ≤ 0;  hd : 𝒮.dist X Y ≤ D
  --> ⊢ ∃ X' ∈ C.low 𝒦 (t + 1) fun x => H' x + c, 2 * 𝒮.dist X X' ≤ D ∧ ∃ Y' ∈ C.low 𝒦 (t + 1) fun x => H' x + c, 2 * 𝒮.dist Y Y' ≤ D ∧ 𝒮.dist X' Y' ≤ D
  obtain ⟨u, j, j', α, β, hu, a1, b1, a2, b2, hl⟩ := h X ⟨e, v1, p1⟩ _
    (C.c.anti _ (C.hb (C.odds 𝒦 t X e) (C.odds 𝒦 t Y e'))) (C.c.top _ _ _ K.lt_add_one)
  --> u : ℕ → (ι → Ω) × V → ℝ;  j j' : Mv;  α β : ℝ
  --> hu : Γ.Shows (𝒮.spin X) (C.c.T (𝒮.pool X) (C.hb (C.odds 𝒦 t X e) (C.odds 𝒦 t Y e'))) u
  --> a1 : Γ.z ≤ rexp α;  b1 : Γ.z ≤ rexp β;  a2 : rexp α ≤ Γ.Zf (𝒮.pool X) j fun x => -(y K * u (K + 1) x)
  --> b2 : (Γ.Zf (𝒮.pool X) j' fun x => -(y K * u (K + 1) x)) ≤ rexp β
  obtain ⟨m, ⟨i, v⟩, ⟨h1, h2⟩, hp, hj, hc⟩ := Γ.addition.choose_spec.2 C.c (C.tests 𝒦 ht.le X Y e e') hu (fun _ _ => rfl)
    (fun _ _ _ => expect_nonneg fun _ _ => log_nonneg (C.one_le_odds ..))
    (add_halves Γ.addition.choose ▸ (hl X (by simp)).and (hl Y hd)) rfl (a1.trans a2)
  --> m : M;  i : ι → Ω;  v : V
  --> h1 : match (m, (i, v).1) with | (m, i) => ∀ (v : V), (∀ (a : ι), i a ∈ 𝒮.pool X) → Γ.mv v = j → C.good X m (i, v) ∧ 𝒮.dist (C.next X m (i, v)) (C.next X m (i, v)) ≤ D ∧ Γ.mv (C.back X m (i, v)).2 = j' ∧ H' (C.next X m (i, v)) - H X + Γ.costs (𝒮.spin (C.next X m (i, v))) (C.back X m (i, v)) + Γ.θ * Γ.C + tot y K C.κ + (β - α + log (fee K Mv) + 7) / y K ≤ Γ.costs (𝒮.spin X) (i, v)
  --> h2 : match (m, (i, v).1) with | (m, i) => ∀ (v : V), (∀ (a : ι), i a ∈ 𝒮.pool X) → Γ.mv v = j → C.good Y m (i, v) ∧ 𝒮.dist (C.next X m (i, v)) (C.next Y m (i, v)) ≤ D ∧ Γ.mv (C.back Y m (i, v)).2 = j' ∧ H' (C.next Y m (i, v)) - H Y + Γ.costs (𝒮.spin (C.next Y m (i, v))) (C.back Y m (i, v)) + Γ.θ * Γ.C + tot y K C.κ + (β - α + log (fee K Mv) + 7) / y K ≤ Γ.costs (𝒮.spin X) (i, v)
  --> hp : ∀ (a : ι), (i, v).1 a ∈ 𝒮.pool X;  hj : Γ.mv (i, v).2 = j
  --> hc : (Γ.costs (𝒮.spin X) (i, v) + tot y K fun x => 𝔼 ω, log (1 + C.odds 𝒦 t X e x ω m (i, v) + C.odds 𝒦 t Y e' x ω m (i, v))) ≤ (4 - log (Γ.Zf (𝒮.pool X) j fun x => -(y K * u (K + 1) x))) / y K
  have hK := Γ.hy.pos K
  --> hK : 0 < y K
  grw [← a2, log_exp] at hc
  --> hc : … ≤ (4 - α) / y K
  have key {Z e₀} (hv : C.Valid 𝒦 t Z e₀) (hp : H Z + c + C.pot 𝒦 t Z e₀ ≤ 0) (hX : 𝒮.dist Z X ≤ D) (hY : 𝒮.dist Z Y ≤ D)
      (hr : ∀ k ω, C.odds 𝒦 t Z e₀ k ω m (i, v) ≤ 1 + C.odds 𝒦 t X e k ω m (i, v) + C.odds 𝒦 t Y e' k ω m (i, v)) {p}
      (h : C.good Z m (i, v) ∧ p ∧ Γ.mv (C.back Z m (i, v)).2 = j' ∧
        H' (C.next Z m (i, v)) - H Z + Γ.costs (𝒮.spin (C.next Z m (i, v))) (C.back Z m (i, v)) +
        Γ.θ * Γ.C + tot y K C.κ + (β - α + log (fee K Mv) + 7) / y K ≤ Γ.costs (𝒮.spin X) (i, v)) :
      C.next Z m (i, v) ∈ C.low 𝒦 (t + 1) (H' · + c) := by
    obtain ⟨hg, -, hj, h⟩ := h
    --> hg : C.good Z m (i, v);  hj : Γ.mv (C.back Z m (i, v)).2 = j'
    --> h : H' (C.next Z m (i, v)) - H Z + Γ.costs (𝒮.spin (C.next Z m (i, v))) (C.back Z m (i, v)) + Γ.θ * Γ.C + tot y K C.κ + (β - α + log (fee K Mv) + 7) / y K ≤ Γ.costs (𝒮.spin X) (i, v)
    have hZ := (C.dist hg).trans' (Nat.le_mul_of_pos_left _ two_pos)
    --> hZ : 𝒮.dist Z (C.next Z m (i, v)) ≤ D
    obtain ⟨e₁, e1, e2⟩ := hv.next h𝒦 hZ
    --> e₁ : ℕ → C.Pred;  e1 : ∀ (k : ℕ), ¬C.T k ∣ t + 1 → e₁ k = e₀ k
    --> e2 : C.Valid 𝒦 (t + 1) (C.next Z m (i, v)) e₁
    have := C.pot_next 𝒦 hg e1 hr rfl (B := y K * Γ.θ * Γ.C + β + 3) fun k hk => by
      --> k : ℕ;  hk : k ≤ K
      --> ⊢ 𝔼 ω, (Γ.z + Γ.Zf (𝒮.pool (C.next Z m (i, v))) (Γ.mv (C.back Z m (i, v)).2) (C.lg 𝒦 k (C.adv 0 e₀ ω) (C.next Z m (i, v)))) ≤ rexp (y K * Γ.θ * Γ.C + β + 3)
      grw [expect_add_distrib, Fintype.expect_const, hv.gain h𝒦 sk hX hZ hu (fun _ => feats_sub h𝒦 v1 v2 ht
        ((𝒮.triangle Z ..).trans (by omega)) ((𝒮.triangle Z ..).trans (by omega))) _ hk, hj, b1, b2, exp_add, exp_add,
        ← add_one_le_exp 3]
      --> ⊢ rexp β + (rexp (y K * Γ.θ * Γ.C) * rexp β + 2 * rexp β) ≤ rexp (y K * Γ.θ * Γ.C) * rexp β * (3 + 1)
      nlinarith only [exp_pos β, one_le_exp (mul_nonneg (mul_pos hK Γ.θ_mem.1).le Γ.C_nonneg)]
    --> this : C.pot 𝒦 (t + 1) (C.next Z m (i, v)) e₁ ≤ (C.pot 𝒦 t Z e₀ + Γ.costs (𝒮.spin (C.next Z m (i, v))) (C.back Z m (i, v)) + tot y K fun k => 𝔼 ω, log (1 + C.odds 𝒦 t X e k ω m (i, v) + C.odds 𝒦 t Y e' k ω m (i, v))) + tot y K C.κ + (y K * Γ.θ * Γ.C + β + 3 + log (fee K Mv)) / y K
    exact ⟨e₁, e2, by linear_combination this + hp + h + hc + Γ.θ * Γ.C * mul_inv_cancel₀ hK.ne'⟩
  specialize h1 v hp hj
  --> h1 : C.good X m ((i, v).1, v) ∧ 𝒮.dist (C.next X m ((i, v).1, v)) (C.next X m ((i, v).1, v)) ≤ D ∧ Γ.mv (C.back X m ((i, v).1, v)).2 = j' ∧ H' (C.next X m ((i, v).1, v)) - H X + Γ.costs (𝒮.spin (C.next X m ((i, v).1, v))) (C.back X m ((i, v).1, v)) + Γ.θ * Γ.C + tot y K C.κ + (β - α + log (fee K Mv) + 7) / y K ≤ Γ.costs (𝒮.spin X) ((i, v).1, v)
  specialize h2 v hp hj
  --> h2 : C.good Y m ((i, v).1, v) ∧ 𝒮.dist (C.next X m ((i, v).1, v)) (C.next Y m ((i, v).1, v)) ≤ D ∧ Γ.mv (C.back Y m ((i, v).1, v)).2 = j' ∧ H' (C.next Y m ((i, v).1, v)) - H Y + Γ.costs (𝒮.spin (C.next Y m ((i, v).1, v))) (C.back Y m ((i, v).1, v)) + Γ.θ * Γ.C + tot y K C.κ + (β - α + log (fee K Mv) + 7) / y K ≤ Γ.costs (𝒮.spin X) ((i, v).1, v)
  exact ⟨_, key v1 p1 (by simp) hd (fun k ω => by linarith [C.odds_nonneg 𝒦 t Y e' k ω m (i, v)]) h1, C.dist h1.1,
    _, key v2 p2 (𝒮.dist_comm .. ▸ hd) (by simp) (fun k ω => by linarith [C.odds_nonneg 𝒦 t X e k ω m (i, v)]) h2, C.dist h2.1, h2.2.1⟩

end Ctx

theorem polylog (B a : ℕ) {ε : ℝ} (hε : 0 < ε) : ∀ᶠ N in .atTop, ∃ ℓ : ℕ, B * N ≤ 2 ^ (ℓ + 2) ∧ (ℓ + 2) ^ a ≤ ε * N := by
  obtain ⟨n, hn⟩ := Filter.eventually_atTop.1 ((tendsto_pow_const_div_const_pow_of_one_lt a one_lt_two).eventually_le_const
    (show 0 < ε / 2 ^ (B + 2) by positivity))
  --> n : ℕ;  hn : ∀ (b : ℕ), n ≤ b → ↑b ^ a / 2 ^ b ≤ ε / 2 ^ (B + 2)
  filter_upwards [Filter.eventually_gt_atTop (2 ^ n)] with N hN
  --> N : ℕ;  hN : 2 ^ n < N
  refine ⟨B + Nat.log 2 N, (Nat.mul_le_mul Nat.lt_two_pow_self.le (Nat.lt_pow_succ_log_self one_lt_two N).le).trans ?_, ?_⟩
  --> ⊢ 2 ^ B * 2 ^ (Nat.log 2 N).succ ≤ 2 ^ (B + Nat.log 2 N + 2)
  · rw [← pow_add]; /-> ⊢ 2 ^ (B + (Nat.log 2 N).succ) ≤ 2 ^ (B + Nat.log 2 N + 2) -/ gcongr 2 ^ ?_ <;> omega
  --> ⊢ (↑(B + Nat.log 2 N) + 2) ^ a ≤ ε * ↑N
  have := hn (B + Nat.log 2 N + 2) (by have := Nat.le_log_of_pow_le one_lt_two hN.le; /-> this : n ≤ Nat.log 2 N  ⊢ n ≤ B + Nat.log 2 N + 2 -/ omega)
  --> this : ↑(B + Nat.log 2 N + 2) ^ a / 2 ^ (B + Nat.log 2 N + 2) ≤ ε / 2 ^ (B + 2)
  rw [div_le_iff₀ (by positivity), Nat.cast_add] at this
  --> this : (↑(B + Nat.log 2 N) + ↑2) ^ a ≤ ε / 2 ^ (B + 2) * 2 ^ (B + Nat.log 2 N + 2)
  refine this.trans (le_of_eq_of_le ?_ (mul_le_mul_of_nonneg_left (Nat.cast_le.2 (Nat.pow_log_le_self 2 hN.ne_zero)) hε.le))
  --> ⊢ ε / 2 ^ (B + 2) * 2 ^ (B + Nat.log 2 N + 2) = ε * ↑(2 ^ Nat.log 2 N)
  push_cast; /-> ⊢ ε / 2 ^ (B + 2) * 2 ^ (B + Nat.log 2 N + 2) = ε * 2 ^ Nat.log 2 N -/ field

theorem deform (Γ : Game y K ι V Mv) (D B : ℕ) {ε : ℝ} (hε : 0 < ε) : ∀ᶠ N in .atTop, ∀ {Ω Cell S M} [Fintype Ω] [Nonempty Ω]
    [Fintype Cell] [Fintype S] [Fintype M] [Nonempty M] {𝒮 : Space y K D Ω Cell S} (𝓜 : Moves Γ 𝒮 M) {φ} (T) (H : ℕ → S → ℝ),
    N ≤ Fintype.card Ω → Fintype.card Ω + Fintype.card Cell + T ≤ B * N → 𝒮.Symmetry φ → (∀ t X, H t (φ X) = H t X) →
    𝒮.Blocked φ (H T) → (∀ t < T, ∀ X, H t X ≤ 0 → 𝓜.Play (Γ.addition.choose / 2) (H t) (H (t + 1)) X) →
    𝒮.Blocked φ (H 0 · + ε * N) := by
  obtain ⟨δ, hδ : 0 < δ, d1, d2, d3⟩ := (eventually_mem_nhdsWithin.and <| (small_mul 1 one_pos).and <|
    (small_mul 4 Γ.deletion.choose_spec.1).and (small_mul (exp (y 0 * Γ.C) * (K + 2)) Γ.z_pos)).exists
  --> δ : ℝ;  hδ : 0 < δ;  d1 : 1 * δ ≤ 1;  d2 : 4 * δ ≤ ⋯.choose
  --> d3 : rexp (y 0 * Γ.C) * (↑K + 2) * δ ≤ Γ.z
  obtain ⟨η, hη, e1, e2⟩ := (eventually_mem_nhdsWithin.and <| (small_mul (Fintype.card ι * 2 * D) (half_pos hδ)).and
    (small_mul (4 * (K + 2) * log 2 / y K) hε)).exists
  --> η : ℝ;  hη : η ∈ Set.Ioi 0;  e1 : ↑(Fintype.card ι) * 2 * ↑D * η ≤ δ / 2
  --> e2 : 4 * (↑K + 2) * log 2 / y K * η ≤ ε
  obtain ⟨A⟩ := exists_alphabet Γ.hy Γ.C_nonneg hδ
  --> A : Alphabet y Γ.C δ
  obtain ⟨n', hc⟩ := Γ.exists_chain
  --> n' : ℕ;  hc : ∀ (Ω : Type) [inst : Fintype Ω] [Nonempty Ω], Nonempty (Γ.Chain Ω n')
  let n := Fintype.card ι * n' + Fintype.card V + K
  let p (a) := 2 * D + n + a
  choose b hb using fun a => small_junta A.G A.G (A.Λ * n + 1) (3 + p a + p a + 1)
  --> b : ℕ → ℕ
  --> hb : ∀ (a : ℕ) {ℓ : ℕ} {𝔛 : Type} {𝒦 : Set (𝔛 → A.G)}, Core.Small ℓ (3 + p a + p a + 1) 𝒦 → Core.Small ℓ (b a) {g | Junta 𝒦 (A.Λ * n + 1) g}
  obtain ⟨a, a1, a2, a3⟩ := exists_memory A.G hδ n (1 + Fintype.card ι + Fintype.card V + 1) K fun a => b a + 9 * p a + 25
  --> a : ℕ → ℕ;  a1 : Antitone a;  a2 : ∀ k ≤ K + 1, b (a (k + 1)) + 9 * p (a (k + 1)) + 25 ≤ a k
  --> a3 : ∀ (ℓ : ℕ) (𝔛 : Type) [inst : Fintype 𝔛] [Nonempty 𝔛], SmallT ℓ (1 + Fintype.card ι + Fintype.card V + 1) 𝔛 → ∃ ℳ, ∀ k ≤ K, ∀ (f : 𝔛 → ℝ) (𝒦 : Set (𝔛 → A.G)), (∀ (x : 𝔛), f x ∈ Set.Icc 0 1) → Core.Small ℓ (b (a (k + 1)) + 9 * p (a (k + 1)) + 25) 𝒦 → Likely δ fun ω => Close 𝒦 n δ f (ℳ.sk ω k f)
  filter_upwards [polylog B (a 0) hη] with N ⟨ℓ, l1, l2⟩ Ω Cell S M _ _ _ _ _ _ 𝒮 𝓜 φ T H n1 n2 hφ hH h play
  --> N ℓ : ℕ;  l1 : B * N ≤ 2 ^ (ℓ + 2);  l2 : (↑ℓ + 2) ^ a 0 ≤ η * ↑N;  Ω Cell S M : Type
  --> 𝒮 : Space y K D Ω Cell S;  𝓜 : Moves Γ 𝒮 M;  φ : S → S;  T : ℕ;  H : ℕ → S → ℝ
  --> n1 : N ≤ Fintype.card Ω;  n2 : Fintype.card Ω + Fintype.card Cell + T ≤ B * N;  hφ : 𝒮.Symmetry φ
  --> hH : ∀ (t : ℕ) (X : S), H t (φ X) = H t X;  h : 𝒮.Blocked φ (H T)
  --> play : ∀ t < T, ∀ (X : S), H t X ≤ 0 → 𝓜.Play (⋯.choose / 2) (H t) (H (t + 1)) X
  have hΩ : SmallT ℓ 1 Ω := small_card (by omega)
  obtain ⟨ℳ, hℳ⟩ := a3 ℓ ((ι → Ω) × V) ((hΩ.arrow (le_scale ..)).prod (.fin V))
  --> ℳ : Memory ((ι → Ω) × V) K fun k => (ℓ + 2) ^ a k
  --> hℳ : ∀ k ≤ K, ∀ (f : (ι → Ω) × V → ℝ) (𝒦 : Set ((ι → Ω) × V → A.G)), (∀ (x : (ι → Ω) × V), f x ∈ Set.Icc 0 1) → Core.Small ℓ (b (a (k + 1)) + 9 * p (a (k + 1)) + 25) 𝒦 → Likely δ fun ω => Close 𝒦 n δ f (ℳ.sk ω k f)
  refine (h.pull hφ hH (b := log (2 ^ (2 * (K + 1) * (ℓ + 2) ^ a 0 + 1)) / y K) fun c W w1 w2 => ?_).mono fun X => ?_
  --> c : ℝ;  W : ℕ → Set S;  w1 : ∀ (t : ℕ), 𝒮.Thick (fun x => H t x + c) (W t)
  --> w2 : ∀ t < T, ∀ X ∈ W t, H t X ≤ 0
  --> ⊢ ∃ W_1, (∀ (t : ℕ), 𝒮.Thick (fun x => H t x + c + log (2 ^ (2 * (K + 1) * (ℓ + 2) ^ a 0 + 1)) / y K) (W_1 t)) ∧ (∀ t ≤ T, W_1 t ⊆ W t) ∧ ∀ t < T, 𝒮.Lifts (W_1 t) (W_1 (t + 1))
  · choose u u1 u2 using w1
    --> u : ℕ → ℕ → S → ℝ;  u1 : ∀ (t k : ℕ), 𝒮.Density k 1 (u t k)
    --> u2 : ∀ (t : ℕ) (X : S), ((fun x => H t x + c) X + tot y K fun k => log (u t k X)) ≤ 0 → X ∈ W t
    let C : Ctx Γ 𝒮 M := ⟨𝓜, n, T, A, ℳ, (hc Ω).some, u, u1, fun _ => by positivity, fun h => pow_dvd_pow _ (a1 h), le_rfl,
      by linarith, d2, d3, by push_cast; grw [l2, n1, ← e1]; /-> ⊢ ↑(Fintype.card ι) * (2 * (↑D * (η * ↑(Fintype.card Ω))) / ↑(Fintype.card Ω)) ≤ ↑(Fintype.card ι) * 2 * ↑D * η -/ exacts [le_of_eq (by field), le_of_lt hη]⟩
    obtain ⟨𝒦, h𝒦⟩ := C.exists_classes
    --> 𝒦 : ℕ → (Ω → Cell) → Set C.Pred;  h𝒦 : ∀ (k : ℕ), 𝒦 k = C.grow 𝒦 k
    have sub (t) (ht : t ≤ T) : C.low 𝒦 t (H t · + c) ⊆ W t := fun X ⟨e, _, h⟩ => u2 t X (h.trans' (add_le_add_right (C.le_pot 𝒦 ht ..) _))
    refine ⟨_, fun t => C.thick_low h𝒦 t _, sub, fun t ht => C.lifts h𝒦 (fun X k hk f hf => hℳ k hk f _ hf ?_) ht
      fun X hX => play t ht X (w2 t ht X (sub t ht.le hX))⟩
    --> t : ℕ;  ht : t < T;  X : S;  k : ℕ;  hk : k ≤ K;  f : (ι → Ω) × V → ℝ
    --> hf : ∀ (x : (ι → Ω) × V), f x ∈ Set.Icc 0 1
    --> ⊢ Core.Small ℓ (b (a (k + 1)) + 9 * p (a (k + 1)) + 25) (C.cls 𝒦 X (k + 1))
    induction k + 1 using down_induction (K + 1) generalizing X with
    --> hk✝ : k✝ ≤ K;  hk : K + 1 < k  ⊢ Core.Small ℓ (b (a k) + 9 * p (a k) + 25) (C.cls 𝒦 X k)
    | top k hk => exact ⟨∅, by simp [C.cls_top h𝒦 hk]⟩
    | step k hk ih =>
      --> hk✝ : k✝ ≤ K;  hk : k ≤ K + 1
      --> ih : ∀ (X : S), Core.Small ℓ (b (a (k + 1)) + 9 * p (a (k + 1)) + 25) (C.cls 𝒦 X (k + 1))
      --> ⊢ Core.Small ℓ (b (a k) + 9 * p (a k) + 25) (C.cls 𝒦 X k)
      refine (C.small_grow 𝒦 (hΩ.prod (small_card (by omega))) (show T ≤ _ by omega) ?_ (show n ≤ p _ by grind only)
        (fun X => (ih X).mono (le_add_left (a2 k hk))) (𝒮.view k X) fun _ => hb _).subset fun g hg => h𝒦 k ▸ hg.1
      --> ⊢ 2 * (D * C.T k) ≤ (ℓ + 2) ^ p (a k)
      grw [pow_add, ← le_scale ℓ (_ + _), ← Nat.le_add_right _ n, mul_assoc]
  --> X : S
  --> ⊢ H 0 X + 2 * (log (2 ^ (2 * (K + 1) * (ℓ + 2) ^ a 0 + 1)) / y K + log 2 / y K) ≤ H 0 X + ε * ↑N
  have hK := Γ.hy.pos K
  --> hK : 0 < y K
  have : (1 : ℝ) ≤ (ℓ + 2) ^ a 0 := one_le_pow₀ (by linarith)
  grw [← e2, mul_assoc _ η, ← l2, log_pow]
  --> ⊢ H 0 X + 2 * (↑(2 * (K + 1) * (ℓ + 2) ^ a 0 + 1) * log 2 / y K + log 2 / y K) ≤ H 0 X + 4 * (↑K + 2) * log 2 / y K * (↑ℓ + 2) ^ a 0
  push_cast
  --> ⊢ H 0 X + 2 * ((2 * (↑K + 1) * (↑ℓ + 2) ^ a 0 + 1) * log 2 / y K + log 2 / y K) ≤ …
  linear_combination 4 * log 2 / y K * this

end
end CS.Cav

end

section -- Low.Gen.Gadget



/-! A gadget is a block of `L` independent elements. Its nested value is the sum of theirs. -/

set_option maxHeartbeats 200000
set_option synthInstance.maxSize 1000

namespace CS.Gen
open Finset Real Trial Core Function Cav
open scoped BigOperators Classical
noncomputable section

variable {J : Type} [Fintype J] {y : ℕ → ℝ} {k K L : ℕ} {V Ω Γ Γ' α ι : Type} [Fintype V] [Fintype Ω] [Fintype ι] [DecidableEq ι]

def iter (p : V → (α → ℝ) → ℝ) : ∀ {n}, (Fin n → V) → ((Fin n → α) → ℝ) → ℝ
  | 0, _, f => f ![]
  | _ + 1, v, f => iter p (v ·.succ) fun t => p (v 0) fun s => f (Matrix.vecCons s t)

theorem cond_pi {Q c a p} (h : @Cond V Γ α _ Q c a p) (n) :
    Cond (fun v : Fin n → V => ∏ i, Q (v i)) (c ∘ ·) (a ∘ ·) (iter p) := by
  induction n with
  | zero => exact ⟨fun _ _ _ => rfl, fun _ _ => by simp only [iter, Matrix.empty_eq]⟩
  | succ n ih =>
    --> ih : Cond (fun v => ∏ i, Q (v i)) (fun x => c ∘ x) (fun x => a ∘ x) (iter p)
    let e := (Fin.consEquiv fun _ : Fin (n + 1) => V).symm.trans (.prodComm ..)
    refine ⟨fun v w e => funext fun f => ?_, fun φ hφ => ?_⟩
    --> v w : Fin (n + 1) → V;  e : c ∘ v = c ∘ w;  f : (Fin (n + 1) → α) → ℝ  ⊢ iter p v f = iter p w f
    · rw [iter, iter, h.meas (congrFun e 0)]
      --> ⊢ (iter p (fun x => v x.succ) fun t => p (w 0) fun s => f (Matrix.vecCons s t)) = iter p (fun x => w x.succ) fun t => p (w 0) fun s => f (Matrix.vecCons s t)
      exact congrFun (ih.meas (funext fun i => congrFun e i.succ)) _
    --> φ : (Fin (n + 1) → V) → (Fin (n + 1) → α) → ℝ;  hφ : FactorsThrough φ fun x => c ∘ x
    --> ⊢ ∑ v, (∏ i, Q (v i)) * φ v (a ∘ v) = ∑ v, (∏ i, Q (v i)) * iter p v (φ v)
    simp only [← e.symm.sum_comp]
    --> ⊢ ∑ i, (∏ i_1, Q (e.symm i i_1)) * φ (e.symm i) (a ∘ e.symm i) = ∑ i, (∏ i_1, Q (e.symm i i_1)) * iter p (e.symm i) (φ (e.symm i))
    simpa [e, iter, Fin.prod_univ_succ, Fin.consEquiv, Fin.comp_cons, Matrix.vecCons, mul_comm (Q _)] using (ih.prod h).tower
      (fun v s => φ (Fin.cons v.2 v.1) (Fin.cons s.2 s.1)) fun v w e => funext fun _ =>
        congrFun (hφ (by simp [Fin.comp_cons, Prod.mk.inj e])) _

theorem nested_pi {P} [Fintype P] (e : Ω ≃ P × (ι → V)) (w : P → ℝ) {q : P → ι → V → ℝ} {c : ℕ → V → Γ} {C : ℕ → Ω → Γ'} {Q}
    {u : P → ι → ℕ → V → ℝ} (h : ∀ p l, Nested y K (q p l) c (u p l)) (hQ : ∀ x, Q x = w (e x).1 * ∏ l, q (e x).1 l ((e x).2 l))
    (hC : ∀ k x x', C k x = C k x' ↔ (e x).1 = (e x').1 ∧ ∀ l, c k ((e x).2 l) = c k ((e x').2 l)) :
    Nested y K Q C fun k x => ∑ l, u (e x).1 l k ((e x).2 l) where
  mono _ _ hk x _ := by simpa only [hC] using And.imp_right fun a l => (h (e x).1 l).mono hk (a l)
  meas k hk _ _ a := by rw [hC] at a; /-> a : (e x✝¹).1 = (e x✝).1 ∧ ∀ (l : ι), c (k + 1) ((e x✝¹).2 l) = c (k + 1) ((e x✝).2 l)  ⊢ (fun x => ∑ l, u (e x).1 l (k + 1) ((e x).2 l)) x✝¹ = (fun x => ∑ l, u (e x).1 l (k + 1) ((e x).2 l)) x✝ -/ simp only [a.1, (h ..).meas k hk (a.2 _)]
  tower k hk φ hφ := by
    --> ⊢ ∑ v, Q v * (φ v * rexp (-(y k * ∑ l, u (e v).1 l k ((e v).2 l)))) = ∑ v, Q v * (φ v * rexp (-(y k * ∑ l, u (e v).1 l (k + 1) ((e v).2 l))))
    let d (i x) := Q x * exp (-(y k * ∑ l, u (e x).1 l i ((e x).2 l)))
    have h1 (i x) : fibre (C (k + 1)) (d i) (C (k + 1) x) = w (e x).1 * ∏ l, ∑ z, q (e x).1 l z *
        ((if c (k + 1) z = c (k + 1) ((e x).2 l) then 1 else 0) * exp (-(y k * u (e x).1 l i z))) := by
      simp [fibre, hC, d, hQ, ← e.symm.sum_comp, Fintype.sum_prod_type, ite_and, Fintype.prod_sum, mul_sum, prod_ite_zero,
        prod_mul_distrib, ← exp_sum, mul_assoc]
    have h2 (x) : fibre (C (k + 1)) (d k) (C (k + 1) x) = fibre (C (k + 1)) (d (k + 1)) (C (k + 1) x) := by
      rw [h1, h1]
      --> ⊢ w (e x).1 * ∏ l, ∑ z, q (e x).1 l z * ((if c (k + 1) z = c (k + 1) ((e x).2 l) then 1 else 0) * rexp (-(y k * u (e x).1 l k z))) = w (e x).1 * ∏ l, ∑ z, q (e x).1 l z * ((if c (k + 1) z = c (k + 1) ((e x).2 l) then 1 else 0) * rexp (-(y k * u (e x).1 l (k + 1) z)))
      exact congrArg _ (prod_congr rfl fun l _ => (h ..).tower k hk _ fun _ _ e => by simp only [e])
    simp only [mul_left_comm (Q _)]
    --> ⊢ ∑ x, φ x * (Q x * rexp (-(y k * ∑ l, u (e x).1 l k ((e x).2 l)))) = ∑ x, φ x * (Q x * rexp (-(y k * ∑ l, u (e x).1 l (k + 1) ((e x).2 l))))
    apply le_antisymm <;> refine sum_le_of_fibre hφ hφ fun x => (congrArg _ ?_).le
    --> x : Ω
    --> ⊢ fibre (C (k + 1)) (fun x => Q x * …) (C (k + 1) x) = fibre (C (k + 1)) (fun x => Q x * …) (C (k + 1) x)
    exacts [h2 x, (h2 x).symm]

abbrev Site (N : ℕ) := Fin N × Fin 4

namespace Rich
variable (G : Rich)

def QQ (c : ι → G.γ) (f : ι → G.F.A) : ℝ := ∏ i, G.F.Q (c i) (f i)

def kinds (sp : Fin L → Sp G.J) (i : Site L) : G.γ := G.o (sp i.1).key

theorem sum_QQ (c) : ∑ f : ι → _, G.QQ c f = 1 := by
  simp [QQ, ← Fintype.prod_sum, show ∀ c, ∑ a, G.F.Q c a = 1 by simpa using fun c => (G.F.top c 1).symm]

theorem QQ_mem (c) (f : ι → _) : G.QQ c f ∈ Set.Icc 0 1 :=
  mem_Icc_of_mem_stdSimplex ⟨fun _ => prod_nonneg fun _ _ => G.F.nonneg .., G.sum_QQ c⟩ f

theorem QQ_top {c} {f : ι → _} (h : G.QQ c f ≠ 0) (i) : G.F.X (G.K + 1) (f i) = G.t (c i) := by
  have := (sum_eq_zero_iff_of_nonneg fun _ _ => mul_nonneg (G.F.nonneg ..) (by positivity)).1
    ((G.F.top (c i) (if · = G.t (c i) then 0 else 1)).symm.trans (by simp)) (f i) (mem_univ _)
  --> this : (G.F.Q (c i) (f i) * if G.F.X (G.K + 1) (f i) = G.t (c i) then 0 else 1) = 0
  simpa [prod_ne_zero_iff.1 h] using this

theorem nested_elem {c : ℕ → Ω → Γ} {X} (h : Filt (G.K + 1) 1 c X) (m ψ ψ') (j : Sp _) (p : ℝ) :
    Nested G.y (G.K + 1) (fun v : (Fin 4 → G.F.A) × (Fin 4 → Ω) × _ × _ => G.QQ (fun _ => G.o j.key) v.1 * (G.F.Q ψ v.2.2.1 * G.F.Q ψ' v.2.2.2))
      (fun k => Prod.map (G.F.anc k ∘ ·) (Prod.map (c k ∘ ·) (Prod.map (G.F.anc k) (G.F.anc k))))
      fun k v => elem G.y m (X k ∘ v.2.1) (G.F.X k ∘ v.1) (G.F.X k v.2.2.1) (G.F.X k v.2.2.2) j + p where
  mono _ _ hk _ _ e := by
    --> ⊢ (fun k => Prod.map (fun x => G.F.anc k ∘ x) (Prod.map (fun x => c k ∘ x) (Prod.map (G.F.anc k) (G.F.anc k)))) x✝² x✝¹ = (fun k => Prod.map (fun x => G.F.anc k ∘ x) (Prod.map (fun x => c k ∘ x) (Prod.map (G.F.anc k) (G.F.anc k)))) x✝² x✝
    simp only [Prod.map, Prod.mk.injEq, funext_iff] at e ⊢
    --> e : (∀ (x : Fin 4), (G.F.anc x✝³ ∘ x✝¹.1) x = (G.F.anc x✝³ ∘ x✝.1) x) ∧ (∀ (x : Fin 4), (c x✝³ ∘ x✝¹.2.1) x = (c x✝³ ∘ x✝.2.1) x) ∧ G.F.anc x✝³ x✝¹.2.2.1 = G.F.anc x✝³ x✝.2.2.1 ∧ G.F.anc x✝³ x✝¹.2.2.2 = G.F.anc x✝³ x✝.2.2.2
    --> ⊢ (∀ (x : Fin 4), (G.F.anc x✝² ∘ x✝¹.1) x = (G.F.anc x✝² ∘ x✝.1) x) ∧ (∀ (x : Fin 4), (c x✝² ∘ x✝¹.2.1) x = (c x✝² ∘ x✝.2.1) x) ∧ G.F.anc x✝² x✝¹.2.2.1 = G.F.anc x✝² x✝.2.2.1 ∧ G.F.anc x✝² x✝¹.2.2.2 = G.F.anc x✝² x✝.2.2.2
    have a := (G.F.filt ψ).mono hk
    --> a : FactorsThrough (G.F.anc x✝²) (G.F.anc x✝³)
    exact ⟨(a <| e.1 ·), (h.mono hk <| e.2.1 ·), a e.2.2.1, a e.2.2.2⟩
  meas k hk _ _ e := by
    --> ⊢ (fun v => elem G.y m (X (k + 1) ∘ v.2.1) (G.F.X (k + 1) ∘ v.1) (G.F.X (k + 1) v.2.2.1) (G.F.X (k + 1) v.2.2.2) j + p) x✝¹ = (fun v => elem G.y m (X (k + 1) ∘ v.2.1) (G.F.X (k + 1) ∘ v.1) (G.F.X (k + 1) v.2.2.1) (G.F.X (k + 1) v.2.2.2) j + p) x✝
    simp only [Prod.map, Prod.mk.injEq, funext_iff] at e
    --> e : (∀ (x : Fin 4), (G.F.anc (k + 1) ∘ x✝¹.1) x = (G.F.anc (k + 1) ∘ x✝.1) x) ∧ (∀ (x : Fin 4), (c (k + 1) ∘ x✝¹.2.1) x = (c (k + 1) ∘ x✝.2.1) x) ∧ G.F.anc (k + 1) x✝¹.2.2.1 = G.F.anc (k + 1) x✝.2.2.1 ∧ G.F.anc (k + 1) x✝¹.2.2.2 = G.F.anc (k + 1) x✝.2.2.2
    have a := (G.F.filt ψ).meas hk
    --> a : FactorsThrough (G.F.X (k + 1)) (G.F.anc (k + 1))
    simp only [comp_def, a (e.1 _), h.meas hk (e.2.1 _), a e.2.2.1, a e.2.2.2]
  tower k hk φ hφ := by
    --> ⊢ ∑ v, G.QQ (fun x => G.o j.key) v.1 * (G.F.Q ψ v.2.2.1 * G.F.Q ψ' v.2.2.2) * (φ v * rexp (-(G.y k * (elem G.y m (X k ∘ v.2.1) (G.F.X k ∘ v.1) (G.F.X k v.2.2.1) (G.F.X k v.2.2.2) j + p)))) = ∑ v, G.QQ (fun x => G.o j.key) v.1 * (G.F.Q ψ v.2.2.1 * G.F.Q ψ' v.2.2.2) * (φ v * rexp (-(G.y k * (elem G.y m (X (k + 1) ∘ v.2.1) (G.F.X (k + 1) ∘ v.1) (G.F.X (k + 1) v.2.2.1) (G.F.X (k + 1) v.2.2.2) j + p))))
    have a (c) := (G.F.filt c).tower k hk
    --> a : ∀ (c : G.γ), Cond (G.F.Q c) (G.F.anc (k + 1)) (G.F.X k) fun v => avg (G.F.X (k + 1) v).law
    have := ((cond_pi (a (G.o j.key)) 4).prod ((cond_pi (h.tower k hk) 4).prod ((a ψ).prod (a ψ')))).tower
      (fun v s => φ v * exp (-(G.y k * (elem G.y m s.2.1 s.1 s.2.2.1 s.2.2.2 j + p)))) fun _ _ e => by simp only [hφ e]
    simp only [Pi.one_apply, prod_const_one, one_mul] at this
    refine this.trans (sum_congr rfl fun v _ => congrArg _ ?_)
    --> v : (Fin 4 → G.F.A) × (Fin 4 → Ω) × G.F.A × G.F.A;  x✝ : v ∈ univ
    --> ⊢ (iter (fun v => avg (G.F.X (k + 1) v).law) v.1 fun s => iter (fun v => avg (X (k + 1) v).law) v.2.1 fun s_1 => avg (G.F.X (k + 1) v.2.2.1).law fun s_2 => avg (G.F.X (k + 1) v.2.2.2).law fun t => φ v * rexp (-(G.y k * (elem G.y m s_1 s s_2 t j + p)))) = φ v * …
    cases m <;> cases j <;>
      simp [iter, elem, pv, Fin.sum_univ_four, mul_add, exp_add, exp_ev G.hy, exp_ev_succ G.hy, exp_vv G.hy,
        exp_vv_succ G.hy, Be, Bv, avg_turn]

structure Mv where
  mode : Option (Sp G.J)
  (price ω ω' : Sp G.J → G.R)
  (ψ ψ' : G.γ)

instance : Fintype G.Mv := @Fintype.ofFinite _ <|
  .of_surjective (α := _ × _ × _ × _ × _ × _) (fun (a, b, c, d, e, f) => ⟨a, b, c, d, e, f⟩) fun ⟨_, _, _, _, _, _⟩ => by simp

structure Val (L : ℕ) where
  mv : G.Mv
  sp : Fin L → Sp G.J
  val : Site L → G.F.A
  (b b' : Fin L → G.F.A)

def Val.equiv : G.Mv × (Fin L → Sp G.J) × (Site L → G.F.A) × (Fin L → G.F.A) × (Fin L → G.F.A) ≃ G.Val L where
  toFun := fun (a, b, c, d, e) => ⟨a, b, c, d, e⟩
  invFun := fun ⟨a, b, c, d, e⟩ => (a, b, c, d, e)

instance : Fintype (G.Val L) := @Fintype.ofFinite _ (.of_equiv _ (Val.equiv G))

instance : Nonempty G.Mv := G.neR.map fun r => ⟨none, fun _ => r, fun _ => r, fun _ => r, G.o none, G.o none⟩

instance : Nonempty (G.Val L) := ⟨Classical.ofNonempty, default, default, default, default⟩

structure Kit where
  L : ℕ
  (B z θ : ℝ)
  B_nonneg : 0 ≤ B
  z_pos : 0 < z
  θ_mem : 4 * θ ∈ Set.Ioo 0 1
  fine : G.Fine θ

variable {G}

def Mv.rev (m : G.Mv) : G.Mv := { m with ω := m.ω', ω' := m.ω, ψ := m.ψ', ψ' := m.ψ }

def Mv.top (m : G.Mv) (B : ℝ) (z : Tr (G.K + 1)) (j : Sp G.J) : ℝ :=
  elem G.y m.mode (fun _ => z) (fun _ => j.key.elim G.x G.base) (G.t m.ψ) (G.t m.ψ') j + B * G.num (m.price j)

def Val.Q (v : G.Val L) : ℝ := (∏ l, G.num (v.mv.ω (v.sp l))) * (G.QQ (G.kinds v.sp) v.val * (G.QQ (fun _ => v.mv.ψ) v.b * G.QQ (fun _ => v.mv.ψ') v.b'))

def Val.value (v : G.Val L) (B : ℝ) (t : Site L → Tr k) : ℝ :=
  ∑ l, (elem G.y v.mv.mode (fun a => t (l, a)) (fun a => G.F.X k (v.val (l, a))) (G.F.X k (v.b l)) (G.F.X k (v.b' l)) (v.sp l) +
    B * G.num (v.mv.price (v.sp l)))

variable (P : G.Kit)

theorem Kit.elem_mem (m) (t f : Fin 4 → Tr k) (b b') (j : Sp G.J) (r) : elem G.y m t f b b' j + P.B * G.num r ∈ Set.Icc 0 (5 + P.B) :=
  have h := Gen.elem_mem G.hy m t f b b' j
  ⟨add_nonneg h.1 (mul_nonneg P.B_nonneg (G.num_mem r).1), add_le_add h.2 (mul_le_of_le_one_right P.B_nonneg (G.num_mem r).2)⟩

def Kit.game : Game G.y G.K (Site P.L) (G.Val P.L) G.Mv where
  Q := Val.Q
  anc k v := { v with val := G.F.anc k ∘ v.val, b := G.F.anc k ∘ v.b, b' := G.F.anc k ∘ v.b' }
  mv := Val.mv
  cost s v := v.value P.B (Tr.ofSpin ∘ s)
  C := P.L * (5 + P.B)
  z := P.z
  θ := 4 * P.θ
  hy := G.hy
  ratio k := by
    --> ⊢ G.y k * (1 - 4 * P.θ) ≤ G.y (k + 4)
    have h (i) : G.y (k + i) ≤ G.y (k + i + 1) + P.θ * G.y k := by
      nlinarith [P.fine.ratio (k + i), P.θ_mem.1, antitone_nat_of_succ_le G.hy.anti (by omega : k ≤ k + i + 1)]
    linarith! [h 0, h 1, h 2, h 3]
  θ_mem := P.θ_mem
  z_pos := P.z_pos
  Q_mem _ := unitInterval.mul_mem (unitInterval.prod_mem fun _ _ => G.num_mem _)
    (unitInterval.mul_mem (G.QQ_mem ..) (unitInterval.mul_mem (G.QQ_mem ..) (G.QQ_mem ..)))
  cost_mem _ _ := ⟨sum_nonneg fun _ _ => (P.elem_mem ..).1, (sum_le_sum fun _ _ => (P.elem_mem ..).2).trans (by simp [mul_add])⟩
  mono _ _ h _ _ e := by
    --> ⊢ (fun k v => { mv := v.mv, sp := v.sp, val := G.F.anc k ∘ v.val, b := G.F.anc k ∘ v.b, b' := G.F.anc k ∘ v.b' }) x✝² x✝¹ = (fun k v => { mv := v.mv, sp := v.sp, val := G.F.anc k ∘ v.val, b := G.F.anc k ∘ v.b, b' := G.F.anc k ∘ v.b' }) x✝² x✝
    simp only [Val.mk.injEq, funext_iff] at e ⊢
    --> e : x✝¹.mv = x✝.mv ∧ (∀ (x : Fin P.L), x✝¹.sp x = x✝.sp x) ∧ (∀ (x : Site P.L), (G.F.anc x✝³ ∘ x✝¹.val) x = (G.F.anc x✝³ ∘ x✝.val) x) ∧ (∀ (x : Fin P.L), (G.F.anc x✝³ ∘ x✝¹.b) x = (G.F.anc x✝³ ∘ x✝.b) x) ∧ ∀ (x : Fin P.L), (G.F.anc x✝³ ∘ x✝¹.b') x = (G.F.anc x✝³ ∘ x✝.b') x
    --> ⊢ x✝¹.mv = x✝.mv ∧ (∀ (x : Fin P.L), x✝¹.sp x = x✝.sp x) ∧ (∀ (x : Site P.L), (G.F.anc x✝² ∘ x✝¹.val) x = (G.F.anc x✝² ∘ x✝.val) x) ∧ (∀ (x : Fin P.L), (G.F.anc x✝² ∘ x✝¹.b) x = (G.F.anc x✝² ∘ x✝.b) x) ∧ ∀ (x : Fin P.L), (G.F.anc x✝² ∘ x✝¹.b') x = (G.F.anc x✝² ∘ x✝.b') x
    have a := (G.F.filt (G.o none)).mono h
    --> a : FactorsThrough (G.F.anc x✝²) (G.F.anc x✝³)
    exact ⟨e.1, e.2.1, (a <| e.2.2.1 ·), (a <| e.2.2.2.1 ·), (a <| e.2.2.2.2 ·)⟩
  mv_anc _ _ _ e := (Val.mk.inj e).1

theorem Kit.exists_shows (τ : Ω → Bool) {T Z} (hT : Antitone T) (hZ : T (G.K + 1) = {Z}) (h0 : Z.Nonempty) :
    ∃ u z, P.game.Shows τ T u ∧ ∀ m, P.game.Zf Z m (fun x => -(G.y G.K * u (G.K + 1) x)) =
      ((#Z / Fintype.card Ω) ^ 4 * ∑ j, G.num (m.ω j) * exp (-(G.y G.K * m.top P.B z j))) ^ P.L / Fintype.card (G.Val P.L) := by
  obtain ⟨X, x0, hX⟩ := exists_filt (Q := 1) (c := fun k => atom (T k)) (by simp)
    (fun _ _ h _ _ e => atom_eq.2 fun s hs => atom_eq.1 e s (hT h hs)) τ
  --> X : (k : ℕ) → Ω → Tr k;  x0 : ∀ (v : Ω), (X 0 v).spin = τ v
  --> hX : ∀ (K : ℕ), Filt K 1 (fun k => atom (T k)) X
  obtain ⟨i₀, h0⟩ := h0
  --> i₀ : Ω;  h0 : i₀ ∈ Z
  let e : (Site P.L → Ω) × G.Val P.L ≃ (G.Mv × _) × (Fin P.L → (Fin 4 → G.F.A) × (Fin 4 → Ω) × G.F.A × G.F.A) :=
    ⟨fun (i, v) => ((v.mv, v.sp), fun l => (curry v.val l, curry i l, v.b l, v.b' l)),
      fun (p, f) => (uncurry (f · |>.2.1), ⟨p.1, p.2, uncurry (f · |>.1), (f · |>.2.2.1), (f · |>.2.2.2)⟩), fun _ => rfl, fun _ => rfl⟩
  have he (x) : e x = ((x.2.mv, x.2.sp), fun l => (curry x.2.val l, curry x.1 l, x.2.b l, x.2.b' l)) := rfl
  refine ⟨fun k x => x.2.value P.B (X k ∘ x.1), X _ i₀, ⟨nested_pi e (fun p => ∏ l, G.num (p.1.ω (p.2 l)))
    (fun p l => G.nested_elem (hX _) p.1.mode p.1.ψ p.1.ψ' (p.2 l) (P.B * G.num (p.1.price (p.2 l)))) (fun x => ?_) fun k x x' => ?_,
    fun _ _ => ⟨sum_nonneg fun _ _ => (P.elem_mem ..).1, (sum_le_sum fun _ _ => (P.elem_mem ..).2).trans (by simp [game, mul_add])⟩,
    funext fun x => congrArg (x.2.value _) (funext fun _ => x0 _)⟩, fun m => ?_⟩
  --> x : (Site P.L → Ω) × G.Val P.L
  --> ⊢ P.game.Q x.2 = (∏ l, G.num ((e x).1.1.ω ((e x).1.2 l))) * ∏ l, G.QQ (fun x_1 => G.o ((e x).1.2 l).key) ((e x).2 l).1 * (G.F.Q (e x).1.1.ψ ((e x).2 l).2.2.1 * G.F.Q (e x).1.1.ψ' ((e x).2 l).2.2.2)
  · simp [he, game, Val.Q, QQ, kinds, prod_mul_distrib, Fintype.prod_prod_type]
  --> k : ℕ;  x x' : (Site P.L → Ω) × G.Val P.L
  --> ⊢ P.game.cell (T k) k x = P.game.cell (T k) k x' ↔ (e x).1 = (e x').1 ∧ ∀ (l : Fin P.L), Prod.map (fun x => G.F.anc k ∘ x) (Prod.map (fun x => atom (T k) ∘ x) (Prod.map (G.F.anc k) (G.F.anc k))) ((e x).2 l) = Prod.map (fun x => G.F.anc k ∘ x) (Prod.map (fun x => atom (T k) ∘ x) (Prod.map (G.F.anc k) (G.F.anc k))) ((e x').2 l)
  · simp [he, game, Game.cell, funext_iff, forall_and]; tauto
  --> m : G.Mv
  --> ⊢ (P.game.Zf Z m fun x => -(G.y G.K * (fun k x => x.2.value P.B (X k ∘ x.1)) (G.K + 1) x)) = ((↑(#Z) / ↑(Fintype.card Ω)) ^ 4 * ∑ j, G.num (m.ω j) * rexp (-(G.y G.K * m.top P.B (X (G.K + 1) i₀) j))) ^ P.L / ↑(Fintype.card (G.Val P.L))
  trans 𝔼 i : Site P.L → Ω, 𝔼 v : G.Val P.L, (∏ a, if i a ∈ Z then 1 else 0) *
    ((if v.mv = m then ∏ l, exp (-(G.y G.K * m.top P.B (X _ i₀) (v.sp l))) else 0) * v.Q)
  --> ⊢ … = 𝔼 i, 𝔼 v, (∏ a, if i a ∈ Z then 1 else 0) * ((if v.mv = m then ∏ l, rexp (-(G.y G.K * m.top P.B (X (G.K + 1) i₀) (v.sp l))) else 0) * v.Q)
  · refine (expect_product ..).trans <| expect_congr rfl fun i _ => expect_congr rfl fun v _ =>
      (mul_comm ..).trans ((mul_eq_mul_right_iff.2 (or_iff_not_imp_right.2 fun h => ?_)).trans (mul_assoc ..))
    --> i : Site P.L → Ω;  x✝¹ : i ∈ univ;  v : G.Val P.L;  x✝ : v ∈ univ;  h : ¬P.game.Q (i, v).2 = 0
    --> ⊢ P.game.ind Z m (i, v) * rexp ((fun x => …) (i, v)) = (∏ a, if i a ∈ Z then 1 else 0) * if v.mv = m then … else 0
    simp only [Game.ind, prod_boole, ite_zero_mul_ite_zero, one_mul, boole_mul]
    --> ⊢ (if (∀ (a : Site P.L), i a ∈ Z) ∧ P.game.mv v = m then rexp (-(G.y G.K * v.value P.B (X (G.K + 1) ∘ i))) else 0) = if (∀ i_1 ∈ univ, i i_1 ∈ Z) ∧ v.mv = m then … else 0
    refine ite_congr (by simp [game]) (fun ⟨a, b⟩ => ?_) fun _ => rfl
    --> x✝ : (∀ i_1 ∈ univ, i i_1 ∈ Z) ∧ v.mv = m;  a : ∀ i_1 ∈ univ, i i_1 ∈ Z;  b : v.mv = m
    --> ⊢ rexp (-(G.y G.K * v.value P.B (X (G.K + 1) ∘ i))) = ∏ l, rexp (-(G.y G.K * m.top P.B (X (G.K + 1) i₀) (v.sp l)))
    simp only [game, Val.Q, mul_eq_zero, not_or] at h
    --> h : ¬∏ l, G.num (v.mv.ω (v.sp l)) = 0 ∧ ¬G.QQ (G.kinds v.sp) v.val = 0 ∧ ¬G.QQ (fun x => v.mv.ψ) v.b = 0 ∧ ¬G.QQ (fun x => v.mv.ψ') v.b' = 0
    have e (p) : X (G.K + 1) (i p) = X _ i₀ := (hX _).meas G.K.lt_add_one (by simp [atom_eq, hZ, a, h0])
    --> he : ∀ (x : (Site P.L → Ω) × G.Val P.L), e✝ x = …
    --> e : ∀ (p : Site P.L), X (G.K + 1) (i p) = X (G.K + 1) i₀
    simp [← exp_sum, ← mul_sum, Val.value, Mv.top, G.QQ_top h.2.1, G.QQ_top h.2.2.1, G.QQ_top h.2.2.2, G.t_o, kinds, e, b]
  --> ⊢ 𝔼 i, 𝔼 v, (∏ a, if i a ∈ Z then 1 else 0) * ((if v.mv = m then ∏ l, rexp (-(G.y G.K * m.top P.B (X (G.K + 1) i₀) (v.sp l))) else 0) * v.Q) = …
  rw [← expect_mul_expect, Fintype.expect_eq_sum_div_card, Fintype.expect_eq_sum_div_card]
  --> ⊢ (∑ i, ∏ a, if i a ∈ Z then 1 else 0) / ↑(Fintype.card (Site P.L → Ω)) * ((∑ i, (if i.mv = m then ∏ l, rexp (-(G.y G.K * m.top P.B (X (G.K + 1) i₀) (i.sp l))) else 0) * i.Q) / ↑(Fintype.card (G.Val P.L))) = …
  rw [← Fintype.prod_sum fun _ i => if i ∈ Z then (1 : ℝ) else 0, ← (Val.equiv G).sum_comp]
  --> ⊢ (∏ i, ∑ j, if j ∈ Z then 1 else 0) / ↑(Fintype.card (Site P.L → Ω)) * ((∑ i, (if ((Val.equiv G) i).mv = m then ∏ l, rexp (-(G.y G.K * m.top P.B (X (G.K + 1) i₀) (((Val.equiv G) i).sp l))) else 0) * ((Val.equiv G) i).Q) / ↑(Fintype.card (G.Val P.L))) = …
  simp +instances [Val.equiv, Fintype.sum_prod_type, Val.Q, ← mul_sum, sum_QQ, mul_pow, Fintype.sum_pow, prod_mul_distrib]
  --> ⊢ ↑(#Z) ^ (P.L * 4) / ↑(Fintype.card Ω) ^ (P.L * 4) * ((∑ x, (∏ x_1, rexp (-(G.y G.K * m.top P.B (X (G.K + 1) i₀) (x x_1)))) * ∏ x_1, G.num (m.ω (x x_1))) / ↑(Fintype.card (G.Val P.L))) = (((↑(#Z) / ↑(Fintype.card Ω)) ^ 4) ^ P.L * ∑ x, (∏ x_1, G.num (m.ω (x x_1))) * ∏ x_1, rexp (-(G.y G.K * m.top P.B (X (G.K + 1) i₀) (x x_1)))) / ↑(Fintype.card (G.Val P.L))
  simp only [mul_comm (∏ _, exp _)]
  --> ⊢ … * ((∑ x, …) / ↑(Fintype.card (G.Val P.L))) = (((↑(#Z) / ↑(Fintype.card Ω)) ^ 4) ^ P.L * ∑ x, (∏ x_1, G.num (m.ω (x x_1))) * ∏ x_1, rexp (-(G.y G.K * m.top P.B (X (G.K + 1) i₀) (x x_1)))) / ↑(Fintype.card (G.Val P.L))
  ring

end Rich

end
end CS.Gen

end

section -- Low.Gen.Model



/-! The states: `N` particles with four legs, joined by edges that carry spins. -/

set_option maxHeartbeats 200000

namespace CS.Gen
open Finset Real Trial Core Function Cav
open scoped BigOperators Classical
noncomputable section

variable {J : Type} [Fintype J] {N D : ℕ} {α : Type} [Fintype α]

def census (sp : α → Sp J) (j : Sp J) : ℕ := #{u | sp u = j}

def frac (sp : Fin N → Sp J) (j : Sp J) : ℝ := census sp j / N

def urn (D : ℕ) (sp : α → Sp J) : ℕ := ∏ j, (census sp j + D).factorial

@[to_additive] theorem prod_census {R} [CommMonoid R] (sp : α → Sp J) (f : Sp J → R) : ∏ u, f (sp u) = ∏ j, f j ^ census sp j := by
  simp [← prod_fiberwise' univ sp, census]

theorem sum_frac [NeZero N] (sp : Fin N → Sp J) (f : Sp J → ℝ) : ∑ u, f (sp u) = N * ∑ j, frac sp j * f j := by
  simp [sum_census, mul_sum, frac, ← mul_assoc, mul_div_cancel₀, NeZero.ne]

theorem frac_mem [NeZero N] (sp : Fin N → Sp J) : frac sp ∈ stdSimplex ℝ (Sp J) :=
  ⟨fun _ => by unfold frac; positivity, by simpa [NeZero.ne] using sum_frac sp 1⟩

abbrev Wiring (N : ℕ) := Site N ≃ (Fin N × Bool) × Bool

@[ext] structure State (G : Rich) (N : ℕ) where
  sp : Fin N → Sp G.J
  val : Site N → G.F.A
  σ : Wiring N
  τ : Fin N × Bool → Bool

variable {G : Rich}

namespace State

def equiv : (Fin N → Sp G.J) × (Site N → G.F.A) × Wiring N × (Fin N × Bool → Bool) ≃ State G N where
  toFun := fun (a, b, c, d) => ⟨a, b, c, d⟩
  invFun := fun ⟨a, b, c, d⟩ => (a, b, c, d)

instance : Fintype (State G N) := @Fintype.ofFinite _ (.of_equiv _ equiv)

variable (X : State G N)

def spin (i : Site N) : Bool := X.τ (X.σ i).1

def cost (u : Fin N) : ℝ := pv G.y (fun a => .ofSpin (X.spin (u, a))) (fun a => G.F.X 0 (X.val (u, a))) (X.sp u)

def excess (c : (Sp G.J → ℝ) → ℝ) (ε : ℝ) (X : State G N) : ℝ := ∑ u, X.cost u - (c (frac X.sp) - ε) * N

def flip (s : Bool) (X : State G N) : State G N := bif s then { X with sp := Sp.flip ∘ X.sp, τ := not ∘ X.τ } else X

theorem census_flip (j) : census (X.flip true).sp j = census X.sp j.flip := by
  simp [census, flip, Involutive.eq_iff Sp.flip_flip]

theorem frac_flip : frac (X.flip true).sp = frac X.sp ∘ Sp.flip := funext fun j => by rw [frac, census_flip]; /-> ⊢ ↑(census X.sp j.flip) / ↑N = (frac X.sp ∘ Sp.flip) j -/ rfl

theorem excess_flip {c} (h : ∀ p, c (p ∘ Sp.flip) = c p) (ε) : ∀ s, (X.flip s).excess c ε = X.excess c ε
  | false => rfl
  | true => by rw [excess, frac_flip, h, excess]; congr! 2; /-> x✝ : Fin N;  a✝ : x✝ ∈ univ  ⊢ (flip true X).cost x✝ = X.cost x✝ -/ exact pv_flip (fun a => .ofSpin (X.spin (_, a))) ..

end State

def Rich.space (G : Rich) (D N : ℕ) : Space G.y G.K D (Site N) (Sp G.J × G.F.A × ((Fin N × Bool) × Bool) × Bool) (State G N) where
  view k X i := (X.sp i.1, G.F.anc k (X.val i), X.σ i, k = 0 && X.spin i)
  w X := urn D X.sp * G.QQ (G.kinds X.sp) X.val
  pool X := {i | X.sp i.1 = .null}
  spin := State.spin
  hy := G.hy
  w_nonneg _ := mul_nonneg (by simp) (G.QQ_mem ..).1
  inj X Y h := by
    --> ⊢ X = Y
    simp only [funext_iff, Prod.mk.injEq, G.anc_zero, State.spin] at h
    --> h : ∀ (x : Site N), X.sp x.1 = Y.sp x.1 ∧ id (X.val x) = id (Y.val x) ∧ X.σ x = Y.σ x ∧ (decide True && X.τ (X.σ x).1) = (decide True && Y.τ (Y.σ x).1)
    refine State.ext (funext (h ⟨·, 0⟩ |>.1)) (funext (h · |>.2.1)) (Equiv.ext (h · |>.2.2.1)) (funext fun e => ?_)
    --> e : Fin N × Bool  ⊢ X.τ e = Y.τ e
    simpa [← (h _).2.2.1] using (h (X.σ.symm (e, true))).2.2.2
  mono i k l h X Y := by
    --> ⊢ (fun x1 x2 => (x2.sp i.1, G.F.anc x1 (x2.val i), x2.σ i, decide (x1 = 0) && x2.spin i)) k X = (fun x1 x2 => (x2.sp i.1, G.F.anc x1 (x2.val i), x2.σ i, decide (x1 = 0) && x2.spin i)) k Y → (fun x1 x2 => (x2.sp i.1, G.F.anc x1 (x2.val i), x2.σ i, decide (x1 = 0) && x2.spin i)) l X = (fun x1 x2 => (x2.sp i.1, G.F.anc x1 (x2.val i), x2.σ i, decide (x1 = 0) && x2.spin i)) l Y
    have := @(G.F.filt (G.o none)).mono k l h (X.val i) (Y.val i)
    --> this : G.F.anc k (X.val i) = G.F.anc k (Y.val i) → G.F.anc l (X.val i) = G.F.anc l (Y.val i)
    cases l <;> grind
  pool_view := by simp +contextual
  spin_view := by simp

theorem view_zero {X Y i} : (G.space D N).view 0 X i = (G.space D N).view 0 Y i ↔
    X.sp i.1 = Y.sp i.1 ∧ X.val i = Y.val i ∧ X.σ i = Y.σ i ∧ X.spin i = Y.spin i := by simp [Rich.space, G.anc_zero]

theorem flip_symmetry : ∀ s, (G.space D N).Symmetry (State.flip s)
  | false => ⟨fun _ => rfl, fun _ => rfl, id⟩
  | true => ⟨fun _ => by simp [State.flip, comp_def], fun X => congrArg₂ (Nat.cast · * G.QQ · _)
    (Fintype.prod_bijective _ (Involutive.bijective Sp.flip_flip) _ _ fun _ => by rw [X.census_flip]) (funext fun _ => congrArg G.o (Sp.key_flip _)),
    by simp only [Rich.space, State.flip, State.spin]; grind⟩

theorem abs_frac_sub {X Y : State G N} {r} (h : (G.space D N).dist X Y ≤ r) (j) : |frac X.sp j - frac Y.sp j| ≤ r / N := by
  suffices ∀ {X Y}, (G.space D N).dist X Y ≤ r → census X.sp j ≤ r + census Y.sp j by
    --> this : ∀ {X Y : State G N}, (G.space D N).dist X Y ≤ r → census X.sp j ≤ r + census Y.sp j
    refine abs_sub_le_iff.2 ⟨?_, ?_⟩ <;> rw [frac, frac, sub_le_iff_le_add, ← add_div] <;> gcongr <;> norm_cast <;> apply this
    --> ⊢ (G.space D N).dist X Y ≤ r
    exacts [h, (G.space D N).dist_comm X Y ▸ h]
  refine fun {X Y} h => (card_le_card fun u hu => ?_).trans
    ((card_union_le _ _).trans (Nat.add_le_add_right ((card_image_le (f := Prod.fst)).trans h) _))
  --> h✝ : (G.space D N).dist X✝ Y✝ ≤ r;  u : Fin N;  hu : u ∈ {u | X.sp u = j}
  --> ⊢ u ∈ image Prod.fst ((G.space D N).diff X Y) ∪ {u | Y.sp u = j}
  refine mem_union.2 ((em ((u, 0) ∈ _)).imp (mem_image_of_mem _) fun h => ?_)
  --> h : (u, 0) ∉ (G.space D N).diff X Y  ⊢ u ∈ {u | Y.sp u = j}
  simpa [(view_zero.1 ((Space.notMem_diff _).1 h)).1] using hu

/-- If `s`, the mountain pass between a state and its flip is at least `c`. Otherwise the ground state is. -/
def Hard (G : Rich) (s : Bool) (c : (Sp G.J → ℝ) → ℝ) : Prop :=
  ∀ ε > 0, ∀ᶠ D in .atTop, ∀ᶠ N in .atTop, (G.space D N).Blocked (State.flip s) (State.excess c ε)

variable {c c' : (Sp G.J → ℝ) → ℝ} {s : Bool} {δ : ℝ}

theorem large_neZero : ∀ᶠ N : ℕ in .atTop, NeZero N := (Filter.eventually_ne_atTop 0).mono fun _ => .mk

theorem Hard.mono (h : Hard G s c) (hc : ∀ p ∈ stdSimplex ℝ _, c' p ≤ c p) : Hard G s c' := fun ε hε =>
  (h ε hε).mono fun _ h => h.mp <| large_neZero.mono fun _ _ h => h.mono fun X => by grw [State.excess, State.excess, hc _ (frac_mem _)]

theorem hard_of_nonpos (hc : ∀ p ∈ stdSimplex ℝ _, c p ≤ 0) : Hard G s c := fun ε hε =>
  .of_forall fun D => large_neZero.mono fun N hN => ⟨∅, Space.thick_sub _ fun X => not_le_of_gt <| by
    --> ⊢ 0 < State.excess c ε X
    grw [State.excess, hc _ (frac_mem _), ← sum_nonneg (f := X.cost) fun _ _ => (pv_mem G.hy ..).1]
    --> ⊢ 0 < 0 - (0 - ε) * ↑N
    simp [hε, hN.pos], fun _ h => h.mem.1⟩

theorem Hard.sign (h : Hard G false c) {m : _ → ℝ} (hm : Continuous m) (odd : ∀ p, m (p ∘ Sp.flip) = -m p) (hδ : 0 < δ)
    (hc : ∀ p ∈ stdSimplex ℝ _, |m p| ≤ δ → c' p ≤ c p) : Hard G true c' := by
  obtain ⟨r, r0, hr⟩ := Metric.uniformContinuousOn_iff_le.1 ((isCompact_stdSimplex ..).uniformContinuousOn_of_continuous hm.continuousOn) _ hδ
  --> r : ℝ;  r0 : r > 0
  --> hr : ∀ x ∈ stdSimplex ℝ (Sp G.J), ∀ y ∈ stdSimplex ℝ (Sp G.J), dist x y ≤ r → dist (m x) (m y) ≤ δ
  refine fun ε hε => (h ε hε).mono fun D h => ?_
  --> ε : ℝ;  hε : ε > 0;  D : ℕ
  --> h : ∀ᶠ (N : ℕ) in Filter.atTop, (G.space D N).Blocked (State.flip false) (State.excess c ε)
  --> ⊢ ∀ᶠ (N : ℕ) in Filter.atTop, (G.space D N).Blocked (State.flip true) (State.excess c' ε)
  filter_upwards [h, large_neZero, large_mul D r0] with N ⟨W, h1, h2⟩ _ hN
  --> N : ℕ;  W : Set (State G N);  h1 : (G.space D N).Thick (State.excess c ε) W
  --> h2 : ∀ (X : State G N), ¬(G.space D N).Link W X (State.flip false X);  a✝ : NeZero N
  --> hN : ↑D ≤ r * ↑N
  refine ⟨{X | δ < |m (frac X.sp)|}, h1.mono fun X hX => ⟨fun h => h2 X (.step h h (by simp [State.flip])), ?_⟩, fun X h => ?_⟩
  --> X : State G N;  hX : X ∉ {X | δ < |m (frac X.sp)|}  ⊢ State.excess c ε X ≤ State.excess c' ε X
  · grw [State.excess, State.excess, hc _ (frac_mem _) (not_lt.1 hX)]
  --> X : State G N;  h : (G.space D N).Link {X | δ < |m (frac X.sp)|} X (State.flip true X)  ⊢ False
  suffices 0 < m (frac X.sp) ↔ 0 < m (frac (X.flip true).sp) by
    --> this : 0 < m (frac X.sp) ↔ 0 < m (frac (State.flip true X).sp)
    have h := h.mem.1.out
    --> h : δ < |m (frac X.sp)|
    rw [X.frac_flip, odd] at this
    --> this : 0 < m (frac X.sp) ↔ 0 < -m (frac X.sp)
    clear * - this h hδ; grind
  generalize X.flip true = Y at h
  --> Y : State G N;  h : (G.space D N).Link {X | δ < |m (frac X.sp)|} X Y
  --> ⊢ 0 < m (frac X.sp) ↔ 0 < m (frac Y.sp)
  induction h with
  --> h : ∀ᶠ (N : ℕ) in Filter.atTop, (G.space D N).Blocked (State.flip false) (State.excess c ε)
  --> a✝¹ : (G.space D N).Link {X | δ < |m (frac X.sp)|} X✝ Y✝
  --> a✝ : (G.space D N).Link {X | δ < |m (frac X.sp)|} Y✝ Z✝;  a : 0 < m (frac X✝.sp) ↔ 0 < m (frac Y✝.sp)
  --> b : 0 < m (frac Y✝.sp) ↔ 0 < m (frac Z✝.sp)  ⊢ 0 < m (frac X✝.sp) ↔ 0 < m (frac Z✝.sp)
  | trans _ _ a b => exact a.trans b
  | step a b h =>
    --> a : X✝ ∈ {X | δ < |m (frac X.sp)|};  b : Y✝ ∈ {X | δ < |m (frac X.sp)|}
    --> h : (G.space D N).dist X✝ Y✝ ≤ D  ⊢ 0 < m (frac X✝.sp) ↔ 0 < m (frac Y✝.sp)
    have h := hr _ (frac_mem _) _ (frac_mem _) ((dist_pi_le_iff r0.le).2 fun j => (abs_frac_sub h j).trans (div_le_of_le_mul₀ (by simp) r0.le hN))
    --> h : dist (m (frac X✝.sp)) (m (frac Y✝.sp)) ≤ δ
    simp only [Set.mem_ofPred, Real.dist_eq] at a b h ⊢
    --> h : |m (frac X✝.sp) - m (frac Y✝.sp)| ≤ δ;  a : δ < |m (frac X✝.sp)|;  b : δ < |m (frac Y✝.sp)|
    clear * - a b h hδ; grind

end
end CS.Gen

end

section -- Low.Gen.Step


/-! The move: `L` marked particles are replaced, and trade their neighbours with the pool. -/

set_option maxHeartbeats 200000
set_option synthInstance.maxSize 1000

namespace CS.Gen
open Finset Real Trial Core Function Cav
open scoped BigOperators Classical
noncomputable section

variable {J : Type} [Fintype J] {N D L : ℕ} {α β γ : Type} {G : Rich}

structure Swaps (f g : α → β) (ς : Equiv.Perm β) : Prop where
  left : ∀ a, ς (f a) = g a
  right : ∀ a, ς (g a) = f a
  fix : ∀ b, (∀ a, f a ≠ b) → (∀ a, g a ≠ b) → ς b = b

theorem exists_swaps {f g : α → β} (hf : Injective f) (hg : Injective g) (h : ∀ a b, f a = g b → a = b) : ∃ ς, Swaps f g ς := by
  let ς := extend f g (extend g f id)
  have h1 (a) : ς (f a) = g a := hf.extend_apply ..
  have h2 (a) : ς (g a) = f a := by
    by_cases e : ∃ b, f b = g a
    --> e : ∃ b, f b = g a
    exacts [by grind, (extend_apply' _ _ _ e).trans (hg.extend_apply ..)]
  have h3 (b) (hf : ∀ a, f a ≠ b) (hg : ∀ a, g a ≠ b) : ς b = b := by simp [ς, hf, hg]
  clear_value ς
  exact ⟨Involutive.toPerm ς fun b => by grind, h1, h2, h3⟩

theorem extend_inj {e : α → β} (he : Injective e) {f f' : β → γ} {g g'} (h : extend e g f = extend e g' f')
    (h' : f ∘ e = f' ∘ e) : f = f' ∧ g = g' := by
  refine ⟨funext fun b => ?_, funext fun a => by simpa [he.extend_apply] using congrFun h (e a)⟩
  --> b : β  ⊢ f b = f' b
  obtain ⟨a, rfl⟩ | hb := em (∃ a, e a = b)
  --> a : α  ⊢ f (e a) = f' (e a)
  exacts [congrFun h' a, by simpa only [extend_apply' _ _ _ hb] using congrFun h b]

@[to_additive] theorem prod_trade {R} [CommMonoid R] [Fintype α] [Fintype β] {e : α → β} (he : Injective e) (f g : β → R)
    (h : ∀ b, (∀ a, e a ≠ b) → f b = g b) : (∏ b, f b) * ∏ a, g (e a) = (∏ b, g b) * ∏ a, f (e a) := by
  simp only [← prod_compl_mul_prod (univ.image e), prod_image he.injOn]
  --> ⊢ ((∏ b ∈ (image e univ)ᶜ, f b) * ∏ x, f (e x)) * ∏ a, g (e a) = ((∏ b ∈ (image e univ)ᶜ, g b) * ∏ a, g (e a)) * ∏ x, f (e x)
  rw [mul_right_comm, prod_congr rfl fun b hb => h b (by simpa using hb)]

theorem prod_extend [Fintype α] [Fintype β] {e : α → β} (he : Injective e) (f : β → γ) (g) (φ : γ → ℝ) :
    (∏ b, φ (extend e g f b)) * ∏ a, φ (f (e a)) = (∏ b, φ (f b)) * ∏ a, φ (g a) := by
  simpa [he.extend_apply] using prod_trade he (φ ∘ extend e g f) (φ ∘ f) (by simp +contextual)

theorem urn_le (sp sp' : Fin N → Sp J) : urn D sp * ∏ u, (census sp (sp' u) + D) ≤ urn D sp' * ∏ u, (census sp (sp u) + D) := by
  simp only [prod_census _ (census sp · + D), urn, ← prod_mul_distrib]
  --> ⊢ ∏ x, (census sp x + D).factorial * (census sp x + D) ^ census sp' x ≤ ∏ x, (census sp' x + D).factorial * (census sp x + D) ^ census sp x
  refine prod_le_prod' fun j _ => ?_
  --> j : Sp J;  x✝ : j ∈ univ
  --> ⊢ (census sp j + D).factorial * (census sp j + D) ^ census sp' j ≤ (census sp' j + D).factorial * (census sp j + D) ^ census sp j
  generalize census sp j = a, census sp' j = b
  --> a b : ℕ  ⊢ (a + D).factorial * (a + D) ^ b ≤ (b + D).factorial * (a + D) ^ a
  obtain h | h := le_total a b <;> obtain ⟨k, rfl⟩ := Nat.exists_eq_add_of_le' h <;> rw [pow_add, ← mul_assoc, add_rotate k] <;> gcongr ?_ * _
  --> k : ℕ;  h : a ≤ k + a  ⊢ (a + D).factorial * (a + D) ^ k ≤ (a + D + k).factorial
  · grw [← Nat.factorial_mul_pow_le_factorial (n := k), ← Nat.le_add_right _ 1]
  --> k : ℕ;  h : b ≤ k + b  ⊢ (b + D + k).factorial ≤ (b + D).factorial * (b + D + k) ^ k
  · grw [← Nat.factorial_mul_ascFactorial, Nat.ascFactorial_le_pow_add]

def other (σ : Wiring N) (i : Site N) : Site N := σ.symm ((σ i).1, !(σ i).2)

theorem other_other (σ : Wiring N) : Involutive (other σ) := fun _ => by simp [other]

theorem other_ne (σ : Wiring N) (i) : other σ i ≠ i := fun h => by simpa [other] using congrArg (σ · |>.2) h

theorem same_edge {σ : Wiring N} {i j} : (σ i).1 = (σ j).1 ↔ i = j ∨ other σ i = j := by
  rw [other, σ.symm_apply_eq, ← σ.apply_eq_iff_eq]
  --> ⊢ (σ i).1 = (σ j).1 ↔ σ i = σ j ∨ ((σ i).1, !(σ i).2) = σ j
  exact (σ i).rec fun _ s => (σ j).rec fun _ t => by cases s <;> cases t <;> simp

def marks (σ : Wiring N) (μ : Option (Sp J)) (m : Fin L → Site N) (i : Site L → Site N) (l : Fin L) : Site N :=
  if μ = none then other σ (i (l, 0)) else m l

section
variable (X : State G N) (μ : Option (Sp G.J)) (r : Fin L → Site N) (i : Site L → Site N) (v : G.Val L)

def leg (p : Site L) : Site N := ((r p.1).1, (r p.1).2 + p.2)

def site (p : Site L) : Site N := if μ = none ∧ p.2 = 0 then leg r p else i p

def rewire : Equiv.Perm (Site N) := Classical.epsilon (Swaps (leg r) (site μ r i))

def State.put (s : Finset (Fin L)) : State G N :=
  ⟨extend (r · |>.1) v.sp X.sp, extend (leg r) v.val X.val, (rewire v.mv.mode r i).trans X.σ,
    fun e => X.τ e ^^ e ∈ s.image fun l => (X.σ (r l)).1⟩

def State.next : State G N := X.put r i v {l | v.mv.mode = none ∧ X.spin (r l) ≠ (G.F.X 0 (v.b' l)).spin}

def State.take : (Site L → Site N) × G.Val L :=
  (fun p => if v.mv.mode = none ∧ p.2 = 0 then rewire v.mv.mode r i (i p) else i p,
    ⟨v.mv.rev, X.sp ∘ (r · |>.1), X.val ∘ leg r, v.b', v.b⟩)

structure Apart : Prop where
  inj : Injective (r · |>.1)
  inj' : Injective i
  ne : ∀ p l, (i p).1 = (r l).1 → μ = none ∧ p = (l, 0)
  pool : ∀ p, X.sp (i p).1 = .null
  mate : μ = none → ∀ l, other X.σ (r l) = i (l, 0)

@[simp] theorem leg_zero (l) : leg r (l, 0) = r l := by simp [leg]

theorem leg_ne {r : Fin L → Site N} {j} : (∀ p, leg r p ≠ j) ↔ ∀ l, (r l).1 ≠ j.1 :=
  ⟨fun h l e => h (l, j.2 - (r l).2) (by simp [leg, e]), fun h p e => h p.1 (e ▸ rfl)⟩

end

def Fair (D : ℕ) (sp : Fin N → Sp G.J) (m : G.Mv) : Prop :=
  ∀ j, 2 * G.num (m.ω j) ≤ target m.mode (frac sp · + D / N) j ∧ frac sp j + D / N ≤ 2 * G.num (m.ω' j)

namespace Apart
variable {X Y : State G N} {μ : Option (Sp G.J)} {r : Fin L → Site N} {i : Site L → Site N} {v : G.Val L}

theorem leg_inj (h : Apart X μ r i) : Injective (leg r) := fun (l, a) (l', b) e => by
  --> ⊢ (l, a) = (l', b)
  obtain rfl : l = l' := h.inj (Prod.mk.inj e).1
  --> ⊢ (l, a) = (l, b)
  simpa [leg] using e

theorem swaps (h : Apart X μ r i) : Swaps (leg r) (site μ r i) (rewire μ r i) := by
  have h1 := h.leg_inj
  --> h1 : Injective (leg r)
  have h2 := h.inj'
  --> h2 : Injective i
  have h3 (p q) (e : i p = leg r q) := h.ne p q.1 (e ▸ rfl)
  --> h3 : ∀ (p q : Site L), i p = leg r q → μ = none ∧ p = (q.1, 0)
  refine Classical.epsilon_spec (exists_swaps h1 (fun p q => ?_) fun p q => ?_) <;> grind [site]

variable (h : Apart X v.mv.mode r i)
include h

theorem take_pool (p) : (X.next r i v).sp ((X.take r i v).1 p).1 = .null := by
  suffices ∃ q, (X.take r i v).1 p = i q ∧ ∀ l, (r l).1 ≠ (i q).1 by
    --> this : ∃ q, (X.take r i v).1 p = i q ∧ ∀ (l : Fin L), (r l).1 ≠ (i q).1
    obtain ⟨q, e, hq⟩ := this
    --> q : Site L;  e : (X.take r i v).1 p = i q;  hq : ∀ (l : Fin L), (r l).1 ≠ (i q).1
    simp [e, State.next, State.put, hq, h.pool]
  have ne := h.ne
  --> ne : ∀ (p : Site L) (l : Fin L), (i p).1 = (r l).1 → v.mv.mode = none ∧ p = (l, 0)
  simp only [State.take]
  --> ⊢ ∃ q, (if v.mv.mode = none ∧ p.2 = 0 then (rewire v.mv.mode r i) (i p) else i p) = i q ∧ ∀ (l : Fin L), (r l).1 ≠ (i q).1
  split_ifs with hp
  swap; /-> hp : ¬(v.mv.mode = none ∧ p.2 = 0)  ⊢ ∃ q, i p = i q ∧ ∀ (l : Fin L), (r l).1 ≠ (i q).1 -/ grind
  --> hp : v.mv.mode = none ∧ p.2 = 0
  --> ⊢ ∃ q, (rewire v.mv.mode r i) (i p) = i q ∧ ∀ (l : Fin L), (r l).1 ≠ (i q).1
  obtain ⟨q, e⟩ | e := exists_or_forall_not (leg r · = i p)
  --> q : Site L;  e : leg r q = i p
  · obtain ⟨-, rfl⟩ := ne p q.1 (e ▸ rfl)
    --> hp : v.mv.mode = none ∧ (q.1, 0).2 = 0;  e : leg r q = i (q.1, 0)
    --> ⊢ ∃ q_1, (rewire v.mv.mode r i) (i (q.1, 0)) = i q_1 ∧ ∀ (l : Fin L), (r l).1 ≠ (i q_1).1
    have : q.2 ≠ 0 := fun k => other_ne X.σ (r q.1) (by simp [h.mate hp.1, ← e, leg, k])
    exact ⟨q, by simp [← e, h.swaps.left, site, this], by grind⟩
  --> e : ∀ (a : Site L), ¬leg r a = i p
  · exact ⟨p, h.swaps.fix _ e (by have := h.inj'; grind [site]), leg_ne.1 e⟩

theorem τ_same {j} (hj : v.mv.mode = none → ∀ l, r l ≠ j ∧ i (l, 0) ≠ j) : (X.next r i v).τ (X.σ j).1 = X.spin j := by
  exact (congrArg _ (decide_eq_false (by simp +contextual [same_edge, h.mate, hj]))).trans (Bool.xor_false _)

theorem τ_mark (hv : v.mv.mode = none) (l) : (X.next r i v).τ (X.σ (r l)).1 = (G.F.X 0 (v.b' l)).spin := by
  have e (k) : (X.σ (r k)).1 = (X.σ (r l)).1 ↔ k = l := by
    have := @h.inj k l
    --> this : (fun x => (r x).1) k = (fun x => (r x).1) l → k = l
    have := h.ne (k, 0) l
    --> this : (i (k, 0)).1 = (r l).1 → v.mv.mode = none ∧ (k, 0) = (l, 0)
    rw [same_edge, h.mate hv]; /-> ⊢ r k = r l ∨ i (k, 0) = r l ↔ k = l -/ grind
  simp [State.next, State.put, State.spin, e, hv]; /-> ⊢ (X.τ (X.σ (r l)).1 != decide (X.τ (X.σ (r l)).1 = (G.F.X 0 (v.b' l)).spin)) = !(G.F.X 0 (v.b' l)).spin -/ grind

theorem view_same {j} (h1 : ∀ p, leg r p ≠ j) (h2 : ∀ p, i p ≠ j) :
    (G.space D N).view 0 X j = (G.space D N).view 0 (X.next r i v) j := by
  have e : (X.next r i v).σ j = X.σ j := congrArg X.σ (h.swaps.fix j h1 (by grind [site]))
  exact (view_zero.2 ⟨extend_apply' _ _ _ (not_exists.2 (leg_ne.1 h1)), extend_apply' _ _ _ (not_exists.2 h1), e,
    by rw [State.spin, e, h.τ_same fun _ l => ⟨leg_zero r l ▸ h1 _, h2 _⟩]⟩).symm

theorem dist_next : (G.space D N).dist X (X.next r i v) ≤ 8 * L :=
  (Space.dist_le _ (s := univ.image (leg r) ∪ univ.image i) fun j hj => h.view_same (by grind) (by grind)).trans
    (by grw [card_union_le, card_image_le, card_image_le]; simp; /-> ⊢ L * 4 + L * 4 ≤ 8 * L -/ omega)

theorem dist_pair (e : ∀ p, ∀ j ∈ [leg r p, i p], (G.space D N).view 0 X j = (G.space D N).view 0 Y j) :
    (G.space D N).dist (X.next r i v) (Y.next r i v) ≤ (G.space D N).dist X Y := by
  refine Space.dist_le _ fun j hj => ?_
  --> j : Site N;  hj : j ∉ (G.space D N).diff X Y
  --> ⊢ (G.space D N).view 0 (X.next r i v) j = (G.space D N).view 0 (Y.next r i v) j
  rw [Space.notMem_diff] at hj
  --> hj : (G.space D N).view 0 X j = (G.space D N).view 0 Y j
  have h1 : (G.space D N).view 0 X (rewire v.mv.mode r i j) = (G.space D N).view 0 Y (rewire v.mv.mode r i j) := by
    obtain ⟨p, rfl⟩ | a := exists_or_forall_not (leg r · = j)
    --> p : Site L;  hj : (G.space D N).view 0 X (leg r p) = (G.space D N).view 0 Y (leg r p)
    --> ⊢ (G.space D N).view 0 X ((rewire v.mv.mode r i) (leg r p)) = (G.space D N).view 0 Y ((rewire v.mv.mode r i) (leg r p))
    · exact e p _ (by rw [h.swaps.left, site]; /-> ⊢ (if v.mv.mode = none ∧ p.2 = 0 then leg r p else i p) ∈ [leg r p, i p] -/ split_ifs <;> simp)
    --> a : ∀ (a : Site L), ¬leg r a = j
    obtain ⟨p, rfl⟩ | b := exists_or_forall_not (site v.mv.mode r i · = j)
    --> p : Site L
    --> hj : (G.space D N).view 0 X (site v.mv.mode r i p) = (G.space D N).view 0 Y (site v.mv.mode r i p)
    --> a : ∀ (a : Site L), ¬leg r a = site v.mv.mode r i p
    --> ⊢ (G.space D N).view 0 X ((rewire v.mv.mode r i) (site v.mv.mode r i p)) = (G.space D N).view 0 Y ((rewire v.mv.mode r i) (site v.mv.mode r i p))
    exacts [e p _ (by simp [h.swaps.right]), by rwa [h.swaps.fix j a b]]
  have h2 (l) := e (l, 0) (r l) (by simp)
  --> h2 : ∀ (l : Fin L), (G.space D N).view 0 X (r l) = (G.space D N).view 0 Y (r l)
  simp only [view_zero] at hj h1 h2 ⊢
  --> hj : X.sp j.1 = Y.sp j.1 ∧ X.val j = Y.val j ∧ X.σ j = Y.σ j ∧ X.spin j = Y.spin j
  --> h1 : X.sp ((rewire v.mv.mode r i) j).1 = Y.sp ((rewire v.mv.mode r i) j).1 ∧ X.val ((rewire v.mv.mode r i) j) = Y.val ((rewire v.mv.mode r i) j) ∧ X.σ ((rewire v.mv.mode r i) j) = Y.σ ((rewire v.mv.mode r i) j) ∧ X.spin ((rewire v.mv.mode r i) j) = Y.spin ((rewire v.mv.mode r i) j)
  --> h2 : ∀ (l : Fin L), X.sp (r l).1 = Y.sp (r l).1 ∧ X.val (r l) = Y.val (r l) ∧ X.σ (r l) = Y.σ (r l) ∧ X.spin (r l) = Y.spin (r l)
  --> ⊢ (X.next r i v).sp j.1 = (Y.next r i v).sp j.1 ∧ (X.next r i v).val j = (Y.next r i v).val j ∧ (X.next r i v).σ j = (Y.next r i v).σ j ∧ (X.next r i v).spin j = (Y.next r i v).spin j
  simp only [State.next, State.put, h2]
  exact ⟨by simp only [extend, hj], by rw [extend, extend, hj.2.1], h1.2.2.1, congrArg₂ xor h1.2.2.2 (by simp [h1])⟩

theorem energy (B : ℝ) : ∑ u, ((X.next r i v).cost u + B * G.num (v.mv.price ((X.next r i v).sp u))) +
    (X.take r i v).2.value B (Tr.ofSpin ∘ (X.next r i v).spin ∘ (X.take r i v).1) ≤
    ∑ u, (X.cost u + B * G.num (v.mv.price (X.sp u))) + v.value B (Tr.ofSpin ∘ X.spin ∘ i) := by
  let E (X : State G N) (u) := X.cost u + B * G.num (v.mv.price (X.sp u))
  have := sum_trade h.inj (E (X.next r i v)) (E X) fun u hu => by
    --> u : Fin N;  hu : ∀ (a : Fin L), (r a).1 ≠ u  ⊢ E (X.next r i v) u = E X u
    have e : (X.next r i v).sp u = X.sp u := extend_apply' _ _ _ (not_exists.2 hu)
    by_cases h0 : X.sp u = .null
    --> h0 : X.sp u = Sp.null
    · simp [E, State.cost, e, h0, pv]
    --> h0 : ¬X.sp u = Sp.null
    have k (a) := view_zero.1 (h.view_same (D := 0) (j := (u, a)) (leg_ne.2 hu) fun p e => h0 (by simpa [e] using h.pool p))
    --> k : ∀ (a : Fin 4), X.sp (u, a).1 = (X.next r i v).sp (u, a).1 ∧ X.val (u, a) = (X.next r i v).val (u, a) ∧ X.σ (u, a) = (X.next r i v).σ (u, a) ∧ X.spin (u, a) = (X.next r i v).spin (u, a)
    simp only [E, State.cost, e, (k _).2]
  --> this : ∑ b, E (X.next r i v) b + ∑ a, E X (r a).1 = ∑ b, E X b + ∑ a, E (X.next r i v) (r a).1
  have ineq {a b c d e f : ℝ} (h : a + b = c + d) (h' : d + e ≤ b + f) : a + e ≤ c + f := by linarith
  refine ineq this ?_
  --> ⊢ ∑ a, E (X.next r i v) (r a).1 + … ≤ ∑ a, E X (r a).1 + v.value B (Tr.ofSpin ∘ X.spin ∘ i)
  simp only [Rich.Val.value, ← sum_add_distrib]
  refine sum_le_sum fun l _ => ?_
  --> l : Fin L;  x✝ : l ∈ univ  ⊢ (long)
  have e1 : (X.next r i v).sp (r l).1 = v.sp l := h.inj.extend_apply _ _ l
  have e2 (p) : (X.next r i v).val (leg r p) = v.val p := h.leg_inj.extend_apply ..
  have e3 (j) : (X.next r i v).spin j = (X.next r i v).τ (X.σ (rewire v.mv.mode r i j)).1 := rfl
  have e4 (X : State G N) : X.cost (r l).1 = pv G.y (fun a => .ofSpin (X.spin (leg r (l, a))))
    (fun a => G.F.X 0 (X.val (leg r (l, a)))) (X.sp (r l).1) := (pv_rotate ..).symm
  have ne := h.ne
  --> ne : ∀ (p : Site L) (l : Fin L), (i p).1 = (r l).1 → v.mv.mode = none ∧ p = (l, 0)  ⊢ (long)
  have inj := h.inj'
  --> inj : Injective i  ⊢ (long)
  have h1 (a) : (X.next r i v).spin (leg r (l, a)) = if v.mv.mode = none ∧ a = 0 then (G.F.X 0 (v.b' l)).spin else X.spin (i (l, a)) := by
    rw [e3, h.swaps.left, site]
    --> ⊢ (X.next r i v).τ (X.σ (if v.mv.mode = none ∧ (l, a).2 = 0 then leg r (l, a) else i (l, a))).1 = …
    split_ifs with k
    --> k : v.mv.mode = none ∧ (l, a).2 = 0
    --> ⊢ (X.next r i v).τ (X.σ (leg r (l, a))).1 = (G.F.X 0 (v.b' l)).spin
    exacts [by rw [show a = 0 from k.2, leg_zero, h.τ_mark k.1], h.τ_same (by clear * - ne inj k; /-> k : ¬(v.mv.mode = none ∧ (l, a).2 = 0)  ⊢ v.mv.mode = none → ∀ (l_1 : Fin L), r l_1 ≠ i (l, a) ∧ i (l_1, 0) ≠ i (l, a) -/ grind)]
  have h2 (a) (ha : v.mv.mode = none ∧ a = 0 ∨ X.sp (r l).1 ≠ .null) : (X.next r i v).spin ((X.take r i v).1 (l, a)) =
      if v.mv.mode = none ∧ a = 0 then (G.F.X 0 (v.b' l)).spin else X.spin (leg r (l, a)) := by
    simp only [e3, State.take]
    --> ⊢ (X.next r i v).τ (X.σ ((rewire v.mv.mode r i) (if v.mv.mode = none ∧ a = 0 then (rewire v.mv.mode r i) (i (l, a)) else i (l, a)))).1 = …
    obtain ⟨s1, s2, s3⟩ := h.swaps
    --> s1 : ∀ (a : Site L), (rewire v.mv.mode r i) (leg r a) = site v.mv.mode r i a
    --> s2 : ∀ (a : Site L), (rewire v.mv.mode r i) (site v.mv.mode r i a) = leg r a
    --> s3 : ∀ (b : Site N), (∀ (a : Site L), leg r a ≠ b) → (∀ (a : Site L), site v.mv.mode r i a ≠ b) → (rewire v.mv.mode r i) b = b
    split_ifs with k
    --> k : v.mv.mode = none ∧ a = 0
    --> ⊢ (X.next r i v).τ (X.σ ((rewire v.mv.mode r i) ((rewire v.mv.mode r i) (i (l, a))))).1 = (G.F.X 0 (v.b' l)).spin
    · rw [← h.τ_mark k.1, same_edge.2 (.inr (h.mate k.1 l)), k.2]
      --> ⊢ (X.next r i v).τ (X.σ ((rewire v.mv.mode r i) ((rewire v.mv.mode r i) (i (l, 0))))).1 = (X.next r i v).τ (X.σ (i (l, 0))).1
      congr 3; clear * - s1 s2 s3; /-> ⊢ (rewire v.mv.mode r i) ((rewire v.mv.mode r i) (i (l, 0))) = i (l, 0) -/ grind
    --> k : ¬(v.mv.mode = none ∧ a = 0)
    --> ⊢ (X.next r i v).τ (X.σ ((rewire v.mv.mode r i) (i (l, a)))).1 = X.spin (leg r (l, a))
    rw [← show site v.mv.mode r i (l, a) = _ from if_neg k, s2]
    --> ⊢ (X.next r i v).τ (X.σ (leg r (l, a))).1 = X.spin (leg r (l, a))
    refine h.τ_same fun e l' => ⟨leg_zero r l' ▸ h.leg_inj.ne fun h => k ⟨e, (Prod.mk.inj h).2.symm⟩, fun e => ?_⟩
    --> e✝ : v.mv.mode = none;  l' : Fin L;  e : i (l', 0) = leg r (l, a)  ⊢ False
    exact ha.resolve_left k (e ▸ h.pool (l', 0) :)
  generalize X.next r i v = X' at e1 e2 h1 h2
  --> X' : State G N;  e1 : X'.sp (r l).1 = v.sp l;  e2 : ∀ (p : Site L), X'.val (leg r p) = v.val p
  --> h1 : ∀ (a : Fin 4), X'.spin (leg r (l, a)) = …
  --> h2 : ∀ (a : Fin 4), … → X'.spin ((X.take r i v).1 (l, a)) = …  ⊢ (long)
  simp only [E, e4, e1, e2, h1, comp, elem, show (X.take r i v).2 = ⟨v.mv.rev, X.sp ∘ (r · |>.1), X.val ∘ leg r, v.b', v.b⟩ from rfl,
    Rich.Mv.rev]
  have h5 (k) : X.spin (i (l, 0)) = X.spin (r l) := congrArg X.τ (same_edge.2 (.inr (h.mate k l))).symm
  have h3 := pv_lip G.hy (fun a => .ofSpin (X.spin (leg r (l, a)))) (fun a => G.F.X 0 (X.val (leg r (l, a)))) (G.F.X 0 (v.b l)) (X.sp (r l).1)
  --> h3 : pv G.y (update (fun a => Tr.ofSpin (X.spin (leg r (l, a)))) 0 (G.F.X 0 (v.b l))) (fun a => G.F.X 0 (X.val (leg r (l, a)))) (X.sp (r l).1) ≤ ev G.y (Tr.ofSpin (X.spin (leg r (l, 0)))) (G.F.X 0 (v.b l)) + pv G.y (fun a => Tr.ofSpin (X.spin (leg r (l, a)))) (fun a => G.F.X 0 (X.val (leg r (l, a)))) (X.sp (r l).1)
  --> ⊢ (long)
  have h4 (u : Tr 0) : ev G.y u u = 0 := by simp [ev, ke]
  unfold update at h3 ⊢
  --> h3 : pv G.y (fun a => if h : a = 0 then ⋯ ▸ G.F.X 0 (v.b l) else … a) … (X.sp (r l).1) ≤ …  ⊢ (long)
  by_cases k : v.mv.mode = none <;> by_cases h0 : X.sp (r l).1 = .null <;>
    simp +contextual [k, h0, h2, h4, h5, pv.eq_1, apply_ite Tr.ofSpin] at h3 ⊢ <;> linarith

theorem marks_eq {m} (e : r = marks X.σ v.mv.mode m i) (s) : marks (X.put r i v s).σ v.mv.mode m (X.take r i v).1 = r := by
  funext l
  --> l : Fin L  ⊢ marks (X.put r i v s).σ v.mv.mode m (X.take r i v).1 l = r l
  by_cases k : v.mv.mode = none
  swap; /-> k : ¬v.mv.mode = none -/ simp [e, marks, k]
  --> k : v.mv.mode = none
  obtain ⟨s1, s2, s3⟩ := h.swaps
  --> s1 : ∀ (a : Site L), (rewire v.mv.mode r i) (leg r a) = site v.mv.mode r i a
  --> s2 : ∀ (a : Site L), (rewire v.mv.mode r i) (site v.mv.mode r i a) = leg r a
  --> s3 : ∀ (b : Site N), (∀ (a : Site L), leg r a ≠ b) → (∀ (a : Site L), site v.mv.mode r i a ≠ b) → (rewire v.mv.mode r i) b = b
  have e1 (j) : rewire v.mv.mode r i (rewire v.mv.mode r i j) = j := by clear * - s1 s2 s3; grind
  have e2 := s1 (l, 0)
  --> e2 : (rewire v.mv.mode r i) (leg r (l, 0)) = site v.mv.mode r i (l, 0)
  simp only [site, k, and_self, if_true, leg_zero] at e1 e2
  --> e1 : ∀ (j : Site N), (rewire none r i) ((rewire none r i) j) = j;  e2 : (rewire none r i) (r l) = r l
  simp [marks, State.put, State.take, other, k, e1, Equiv.symm_apply_eq, e2, ← h.mate k]

def bias (sp : Fin N → Sp J) (μ : Option (Sp J)) (j : Sp J) : ℝ := target μ (frac sp) j / frac sp j

omit h in
theorem bias_nonneg [NeZero N] (sp : Fin N → Sp J) (μ j) : 0 ≤ bias sp μ j :=
  div_nonneg ((target_mem (frac_mem _) _).1 _) ((frac_mem _).1 _)

theorem weight [NeZero N] {m} (e : r = marks X.σ v.mv.mode m i) (hL : 8 * L < D) (hf : Fair D X.sp v.mv) :
    (G.space D N).w X * v.Q ≤ (G.space D N).w (X.next r i v) * (X.take r i v).2.Q *
      ∏ l, bias (X.next r i v).sp v.mv.mode ((X.next r i v).sp (m l).1) := by
  have hD := hL.pos
  --> hD : 0 < D
  have hN := NeZero.pos N
  --> hN : 0 < N
  let q (j) : ℝ := (census X.sp j + D) / N / 2
  have q0 (j) : 0 < q j := by positivity
  have hq (j) : frac X.sp j + D / N = 2 * q j := by simp only [q, frac]; /-> ⊢ ↑(census X.sp j) / ↑N + ↑D / ↑N = 2 * ((↑(census X.sp j) + ↑D) / ↑N / 2) -/ ring
  have h1 (l) : G.num (v.mv.ω (v.sp l)) ≤ q (v.sp l) * bias (X.next r i v).sp v.mv.mode ((X.next r i v).sp (m l).1) := by
    have p : 0 < frac (X.next r i v).sp ((X.next r i v).sp (m l).1) :=
      div_pos (Nat.cast_pos.2 (card_pos.2 ⟨(m l).1, by simp⟩)) (by positivity)
    have a := (hf (v.sp l)).1
    --> a : 2 * G.num (v.mv.ω (v.sp l)) ≤ target v.mv.mode (fun x => frac X.sp x + ↑D / ↑N) (v.sp l)
    have b := (abs_le.1 (abs_frac_sub (D := D) (h.dist_next.trans hL.le) (v.sp l))).1
    --> b : -(↑D / ↑N) ≤ frac X.sp (v.sp l) - frac (X.next r i v).sp (v.sp l)
    have c := hq (v.sp l)
    --> c : frac X.sp (v.sp l) + ↑D / ↑N = 2 * q (v.sp l)
    rw [bias, ← mul_div_assoc, le_div_iff₀ p]
    --> ⊢ G.num (v.mv.ω (v.sp l)) * frac (X.next r i v).sp ((X.next r i v).sp (m l).1) ≤ q (v.sp l) * target v.mv.mode (frac (X.next r i v).sp) ((X.next r i v).sp (m l).1)
    cases k : v.mv.mode <;> simp only [k, target, Option.elim] at a ⊢
    --> k : v.mv.mode = none;  a : 2 * G.num (v.mv.ω (v.sp l)) ≤ frac X.sp (v.sp l) + ↑D / ↑N
    --> ⊢ … ≤ q (v.sp l) * frac (X.next r i v).sp ((X.next r i v).sp (m l).1)
    · gcongr; /-> ⊢ G.num (v.mv.ω (v.sp l)) ≤ q (v.sp l) -/ linarith
    --> val✝ : Sp G.J;  k : v.mv.mode = some val✝
    --> a : 2 * G.num (v.mv.ω (v.sp l)) ≤ if v.sp l = val✝ then 1 else 0
    --> ⊢ … ≤ q (v.sp l) * if (X.next r i v).sp (m l).1 = val✝ then 1 else 0
    rw [show m l = r l by simp [e, marks, k], show (X.next r i v).sp (r l).1 = _ from h.inj.extend_apply _ _ l] at p ⊢
    --> p : 0 < frac (X.next r i v).sp (v.sp l)
    --> ⊢ G.num (v.mv.ω (v.sp l)) * frac (X.next r i v).sp (v.sp l) ≤ q (v.sp l) * if v.sp l = val✝ then 1 else 0
    split_ifs at a ⊢ <;> nlinarith only [a, b, c, p]
  have h2 : urn D X.sp * ∏ l, q (v.sp l) ≤ urn D (X.next r i v).sp * ∏ l, G.num (v.mv.ω' (X.sp (r l).1)) := by
    grw [← prod_le_prod (g := fun l => G.num _) (fun l _ => (q0 (X.sp (r l).1)).le)
      fun l _ => le_of_mul_le_mul_left (hq _ ▸ (hf _).2) two_pos]
    --> ⊢ ↑(urn D X.sp) * ∏ l, q (v.sp l) ≤ ↑(urn D (X.next r i v).sp) * ∏ i, q (X.sp (r i).1)
    refine le_of_mul_le_mul_left ?_ (prod_pos (s := univ) fun u _ => q0 (X.sp u))
    --> ⊢ (∏ i, q (X.sp i)) * (↑(urn D X.sp) * ∏ l, q (v.sp l)) ≤ (∏ i, q (X.sp i)) * (↑(urn D (X.next r i v).sp) * ∏ i, q (X.sp (r i).1))
    rw [mul_left_comm, ← prod_extend h.inj, mul_left_comm (∏ u, q (X.sp u)), ← mul_assoc, ← mul_assoc]
    --> ⊢ (↑(urn D X.sp) * ∏ b, q (extend (fun x => (r x).1) v.sp X.sp b)) * ∏ a, q (X.sp (r a).1) ≤ (↑(urn D (X.next r i v).sp) * ∏ u, q (X.sp u)) * ∏ i, q (X.sp (r i).1)
    gcongr ?_ * _
    --> ⊢ ↑(urn D X.sp) * ∏ b, q (extend (fun x => (r x).1) v.sp X.sp b) ≤ ↑(urn D (X.next r i v).sp) * ∏ u, q (X.sp u)
    simp only [q, prod_div_distrib, ← mul_div_assoc]
    --> ⊢ ((↑(urn D X.sp) * ∏ x, (↑(census X.sp (extend (fun x => (r x).1) v.sp X.sp x)) + ↑D)) / ∏ x, ↑N) / ∏ x, 2 ≤ ((↑(urn D (X.next r i v).sp) * ∏ x, (↑(census X.sp (X.sp x)) + ↑D)) / ∏ x, ↑N) / ∏ x, 2
    gcongr ?_ / _ / _
    --> ⊢ ↑(urn D X.sp) * … ≤ ↑(urn D (X.next r i v).sp) * ∏ x, (↑(census X.sp (X.sp x)) + ↑D)
    exact_mod_cast urn_le ..
  have h3 : G.QQ (G.kinds (X.next r i v).sp) (X.next r i v).val * G.QQ (G.kinds (X.sp ∘ (r · |>.1))) (X.val ∘ leg r) =
      G.QQ (G.kinds X.sp) X.val * G.QQ (G.kinds v.sp) v.val :=
    (prod_trade h.leg_inj _ (fun j => G.F.Q (G.kinds X.sp j) (X.val j)) fun j e => by simp [Rich.kinds, State.next, State.put, e, leg_ne.1 e]).trans
      (congrArg _ (prod_congr rfl fun p _ => congrArg₂ (G.F.Q <| G.o <| Sp.key ·) (h.inj.extend_apply _ _ p.1) (h.leg_inj.extend_apply ..)))
  have h4 := mul_le_mul_of_nonneg_left (prod_le_prod (s := univ) (fun _ _ => (G.num_mem _).1) fun l _ => h1 l) (urn D X.sp).cast_nonneg
  --> h4 : ↑(urn D X.sp) * ∏ i, G.num (v.mv.ω (v.sp i)) ≤ ↑(urn D X.sp) * ∏ i_1, q (v.sp i_1) * bias (X.next r i v).sp v.mv.mode ((X.next r i v).sp (m i_1).1)
  rw [prod_mul_distrib, ← mul_assoc] at h4
  --> h4 : … ≤ (↑(urn D X.sp) * ∏ x, q (v.sp x)) * ∏ x, bias (X.next r i v).sp v.mv.mode ((X.next r i v).sp (m x).1)
  replace h4 := mul_le_mul_of_nonneg_right (h4.trans (mul_le_mul_of_nonneg_right h2 (prod_nonneg fun _ _ => bias_nonneg ..)))
    (mul_nonneg (mul_nonneg (G.QQ_mem (G.kinds X.sp) X.val).1 (G.QQ_mem (G.kinds v.sp) v.val).1)
      (mul_nonneg (G.QQ_mem (fun _ => v.mv.ψ) v.b).1 (G.QQ_mem (fun _ => v.mv.ψ') v.b').1))
  --> h4 : (↑(urn D X.sp) * ∏ i, G.num (v.mv.ω (v.sp i))) * (G.QQ (G.kinds X.sp) X.val * G.QQ (G.kinds v.sp) v.val * (G.QQ (fun x => v.mv.ψ) v.b * G.QQ (fun x => v.mv.ψ') v.b')) ≤ ((↑(urn D (X.next r i v).sp) * ∏ l, G.num (v.mv.ω' (X.sp (r l).1))) * …) * (G.QQ (G.kinds X.sp) X.val * G.QQ (G.kinds v.sp) v.val * (G.QQ (fun x => v.mv.ψ) v.b * G.QQ (fun x => v.mv.ψ') v.b'))
  nth_rw 2 [← h3] at h4
  --> h4 : … ≤ … * (G.QQ (G.kinds (X.next r i v).sp) (X.next r i v).val * G.QQ (G.kinds (X.sp ∘ fun x => (r x).1)) (X.val ∘ leg r) * …)
  simp only [Rich.space, Rich.Val.Q, State.take, Rich.Mv.rev, comp_apply]
  --> ⊢ ↑(urn D X.sp) * G.QQ (G.kinds X.sp) X.val * ((∏ l, G.num (v.mv.ω (v.sp l))) * (G.QQ (G.kinds v.sp) v.val * (G.QQ (fun x => v.mv.ψ) v.b * G.QQ (fun x => v.mv.ψ') v.b'))) ≤ ↑(urn D (X.next r i v).sp) * G.QQ (G.kinds (X.next r i v).sp) (X.next r i v).val * ((∏ l, G.num (v.mv.ω' (X.sp (r l).1))) * (G.QQ (G.kinds (X.sp ∘ fun x => (r x).1)) (X.val ∘ leg r) * (G.QQ (fun x => v.mv.ψ') v.b' * G.QQ (fun x => v.mv.ψ) v.b))) * …
  linarith

theorem put_inj {m r' i' v' s} (h' : Apart Y v'.mv.mode r' i') (e : r = marks X.σ v.mv.mode m i) (e' : r' = marks Y.σ v'.mv.mode m i')
    (h1 : X.put r i v s = Y.put r' i' v' s) (h2 : X.take r i v = Y.take r' i' v') : (X, i, v) = (Y, i', v') := by
  obtain ⟨μ, _, _, _, _⟩ := v
  --> μ : G.Mv;  sp✝ : Fin L → Sp G.J;  val✝ : Site L → G.F.A;  b✝ b'✝ : Fin L → G.F.A
  --> h : Apart X { mv := μ, sp := sp✝, val := val✝, b := b✝, b' := b'✝ }.mv.mode r i
  --> e : r = marks X.σ { mv := μ, sp := sp✝, val := val✝, b := b✝, b' := b'✝ }.mv.mode m i
  --> h1 : X.put r i { mv := μ, sp := sp✝, val := val✝, b := b✝, b' := b'✝ } s = Y.put r' i' v' s
  --> h2 : X.take r i { mv := μ, sp := sp✝, val := val✝, b := b✝, b' := b'✝ } = Y.take r' i' v'
  --> ⊢ (X, i, { mv := μ, sp := sp✝, val := val✝, b := b✝, b' := b'✝ }) = (Y, i', v')
  obtain ⟨μ', _, _, _, _⟩ := v'
  --> h : Apart X { mv := μ, sp := sp✝¹, val := val✝¹, b := b✝¹, b' := b'✝¹ }.mv.mode r i
  --> e : r = marks X.σ { mv := μ, sp := sp✝¹, val := val✝¹, b := b✝¹, b' := b'✝¹ }.mv.mode m i;  μ' : G.Mv
  --> h' : Apart Y { mv := μ', sp := sp✝, val := val✝, b := b✝, b' := b'✝ }.mv.mode r' i'
  --> e' : r' = marks Y.σ { mv := μ', sp := sp✝, val := val✝, b := b✝, b' := b'✝ }.mv.mode m i'
  --> h1 : X.put r i { mv := μ, sp := sp✝¹, val := val✝¹, b := b✝¹, b' := b'✝¹ } s = Y.put r' i' { mv := μ', sp := sp✝, val := val✝, b := b✝, b' := b'✝ } s
  --> h2 : X.take r i { mv := μ, sp := sp✝¹, val := val✝¹, b := b✝¹, b' := b'✝¹ } = Y.take r' i' { mv := μ', sp := sp✝, val := val✝, b := b✝, b' := b'✝ }
  --> ⊢ (X, i, { mv := μ, sp := sp✝¹, val := val✝¹, b := b✝¹, b' := b'✝¹ }) = (Y, i', { mv := μ', sp := sp✝, val := val✝, b := b✝, b' := b'✝ })
  obtain rfl : μ = μ' := congrArg (·.2.mv.rev) h2
  --> ⊢ … = (Y, i', { mv := μ, sp := sp✝, val := val✝, b := b✝, b' := b'✝ })
  obtain rfl : r = r' := (h.marks_eq e s).symm.trans (by rw [h1, h2]; /-> ⊢ marks (Y.put r' i' … s).σ { mv := μ, sp := sp✝¹, val := val✝¹, b := b✝¹, b' := b'✝¹ }.mv.mode m (Y.take r' i' { mv := μ, sp := sp✝, val := val✝, b := b✝, b' := b'✝ }).1 = r' -/ exact h'.marks_eq e' s)
  obtain ⟨_, _, σ, _⟩ := X
  --> h' : Apart Y { mv := μ, sp := sp✝¹, val := val✝¹, b := b✝, b' := b'✝ }.mv.mode r i'
  --> e' : r = marks Y.σ { mv := μ, sp := sp✝¹, val := val✝¹, b := b✝, b' := b'✝ }.mv.mode m i'
  --> sp✝ : Fin N → Sp G.J;  val✝ : Site N → G.F.A;  σ : Wiring N;  τ✝ : Fin N × Bool → Bool
  --> h : Apart { sp := sp✝, val := val✝, σ := σ, τ := τ✝ } { mv := μ, sp := sp✝², val := val✝², b := b✝¹, b' := b'✝¹ }.mv.mode r i
  --> e : r = marks { sp := sp✝, val := val✝, σ := σ, τ := τ✝ }.σ { mv := μ, sp := sp✝², val := val✝², b := b✝¹, b' := b'✝¹ }.mv.mode m i
  --> h1 : { sp := sp✝, val := val✝, σ := σ, τ := τ✝ }.put r i { mv := μ, sp := sp✝², val := val✝², b := b✝¹, b' := b'✝¹ } s = Y.put r i' { mv := μ, sp := sp✝¹, val := val✝¹, b := b✝, b' := b'✝ } s
  --> h2 : { sp := sp✝, val := val✝, σ := σ, τ := τ✝ }.take r i { mv := μ, sp := sp✝², val := val✝², b := b✝¹, b' := b'✝¹ } = Y.take r i' { mv := μ, sp := sp✝¹, val := val✝¹, b := b✝, b' := b'✝ }
  --> ⊢ ({ sp := sp✝, val := val✝, σ := σ, τ := τ✝ }, i, { mv := μ, sp := sp✝², val := val✝², b := b✝¹, b' := b'✝¹ }) = (Y, i', { mv := μ, sp := sp✝¹, val := val✝¹, b := b✝, b' := b'✝ })
  obtain ⟨_, _, σ', _⟩ := Y
  --> h : Apart { sp := sp✝¹, val := val✝¹, σ := σ, τ := τ✝¹ } { mv := μ, sp := sp✝³, val := val✝³, b := b✝¹, b' := b'✝¹ }.mv.mode r i
  --> e : r = marks { sp := sp✝¹, val := val✝¹, σ := σ, τ := τ✝¹ }.σ { mv := μ, sp := sp✝³, val := val✝³, b := b✝¹, b' := b'✝¹ }.mv.mode m i
  --> σ' : Wiring N
  --> h' : Apart { sp := sp✝, val := val✝, σ := σ', τ := τ✝ } { mv := μ, sp := sp✝², val := val✝², b := b✝, b' := b'✝ }.mv.mode r i'
  --> e' : r = marks { sp := sp✝, val := val✝, σ := σ', τ := τ✝ }.σ { mv := μ, sp := sp✝², val := val✝², b := b✝, b' := b'✝ }.mv.mode m i'
  --> h1 : { sp := sp✝¹, val := val✝¹, σ := σ, τ := τ✝¹ }.put r i { mv := μ, sp := sp✝³, val := val✝³, b := b✝¹, b' := b'✝¹ } s = { sp := sp✝, val := val✝, σ := σ', τ := τ✝ }.put r i' { mv := μ, sp := sp✝², val := val✝², b := b✝, b' := b'✝ } s
  --> h2 : { sp := sp✝¹, val := val✝¹, σ := σ, τ := τ✝¹ }.take r i { mv := μ, sp := sp✝³, val := val✝³, b := b✝¹, b' := b'✝¹ } = { sp := sp✝, val := val✝, σ := σ', τ := τ✝ }.take r i' { mv := μ, sp := sp✝², val := val✝², b := b✝, b' := b'✝ }
  --> ⊢ ({ sp := sp✝¹, val := val✝¹, σ := σ, τ := τ✝¹ }, i, { mv := μ, sp := sp✝³, val := val✝³, b := b✝¹, b' := b'✝¹ }) = ({ sp := sp✝, val := val✝, σ := σ', τ := τ✝ }, i', { mv := μ, sp := sp✝², val := val✝², b := b✝, b' := b'✝ })
  obtain ⟨a1, a2, a3, a4⟩ := State.mk.inj h1
  --> a1 : extend (fun x => (r x).1) { mv := μ, sp := sp✝³, val := val✝³, b := b✝¹, b' := b'✝¹ }.sp { sp := sp✝¹, val := val✝¹, σ := σ, τ := τ✝¹ }.sp = extend (fun x => (r x).1) { mv := μ, sp := sp✝², val := val✝², b := b✝, b' := b'✝ }.sp { sp := sp✝, val := val✝, σ := σ', τ := τ✝ }.sp
  --> a2 : extend (leg r) { mv := μ, sp := sp✝³, val := val✝³, b := b✝¹, b' := b'✝¹ }.val { sp := sp✝¹, val := val✝¹, σ := σ, τ := τ✝¹ }.val = extend (leg r) { mv := μ, sp := sp✝², val := val✝², b := b✝, b' := b'✝ }.val { sp := sp✝, val := val✝, σ := σ', τ := τ✝ }.val
  --> a3 : Equiv.trans (rewire { mv := μ, sp := sp✝³, val := val✝³, b := b✝¹, b' := b'✝¹ }.mv.mode r i) { sp := sp✝¹, val := val✝¹, σ := σ, τ := τ✝¹ }.σ = Equiv.trans (rewire { mv := μ, sp := sp✝², val := val✝², b := b✝, b' := b'✝ }.mv.mode r i') { sp := sp✝, val := val✝, σ := σ', τ := τ✝ }.σ
  --> a4 : (fun e => { sp := sp✝¹, val := val✝¹, σ := σ, τ := τ✝¹ }.τ e ^^ decide (e ∈ image (fun l => ({ sp := sp✝¹, val := val✝¹, σ := σ, τ := τ✝¹ }.σ (r l)).1) s)) = fun e => { sp := sp✝, val := val✝, σ := σ', τ := τ✝ }.τ e ^^ decide (e ∈ image (fun l => ({ sp := sp✝, val := val✝, σ := σ', τ := τ✝ }.σ (r l)).1) s)
  obtain ⟨-, b1, b2, ⟨⟩, ⟨⟩⟩ := Rich.Val.mk.inj (Prod.mk.inj h2).2
  --> h : Apart … { mv := μ, sp := sp✝³, val := val✝³, b := b✝, b' := b'✝ }.mv.mode r i
  --> e : r = marks … { mv := μ, sp := sp✝³, val := val✝³, b := b✝, b' := b'✝ }.mv.mode m i
  --> b1 : ({ sp := sp✝¹, val := val✝¹, σ := σ, τ := τ✝¹ }.sp ∘ fun x => (r x).1) = { sp := sp✝, val := val✝, σ := σ', τ := τ✝ }.sp ∘ fun x => (r x).1
  --> b2 : { sp := sp✝¹, val := val✝¹, σ := σ, τ := τ✝¹ }.val ∘ leg r = { sp := sp✝, val := val✝, σ := σ', τ := τ✝ }.val ∘ leg r
  --> h1 : … r i { mv := μ, sp := sp✝³, val := val✝³, b := b✝, b' := b'✝ } s = …
  --> h2 : … r i { mv := μ, sp := sp✝³, val := val✝³, b := b✝, b' := b'✝ } = …
  --> a1 : extend (fun x => (r x).1) { mv := μ, sp := sp✝³, val := val✝³, b := b✝, b' := b'✝ }.sp … = …
  --> a2 : extend (leg r) { mv := μ, sp := sp✝³, val := val✝³, b := b✝, b' := b'✝ }.val … = …
  --> a3 : Equiv.trans (rewire { mv := μ, sp := sp✝³, val := val✝³, b := b✝, b' := b'✝ }.mv.mode r i) … = …
  --> ⊢ (…, i, { mv := μ, sp := sp✝³, val := val✝³, b := b✝, b' := b'✝ }) = …
  obtain ⟨⟨⟩, ⟨⟩⟩ := extend_inj h.inj a1 b1
  --> h : Apart { sp := sp✝, val := val✝¹, σ := σ, τ := τ✝¹ } { mv := μ, sp := sp✝¹, val := val✝³, b := b✝, b' := b'✝ }.mv.mode r i
  --> e : r = marks { sp := sp✝, val := val✝¹, σ := σ, τ := τ✝¹ }.σ { mv := μ, sp := sp✝¹, val := val✝³, b := b✝, b' := b'✝ }.mv.mode m i
  --> a4 : (fun e => { sp := sp✝, val := val✝¹, σ := σ, τ := τ✝¹ }.τ e ^^ decide (e ∈ image (fun l => ({ sp := sp✝, val := val✝¹, σ := σ, τ := τ✝¹ }.σ (r l)).1) s)) = …
  --> b1 : ({ sp := sp✝, val := val✝¹, σ := σ, τ := τ✝¹ }.sp ∘ fun x => (r x).1) = …
  --> b2 : { sp := sp✝, val := val✝¹, σ := σ, τ := τ✝¹ }.val ∘ leg r = …
  --> h' : Apart … { mv := μ, sp := sp✝¹, val := val✝², b := b✝, b' := b'✝ }.mv.mode r i'
  --> e' : r = marks … { mv := μ, sp := sp✝¹, val := val✝², b := b✝, b' := b'✝ }.mv.mode m i'
  --> h1 : { sp := sp✝, val := val✝¹, σ := σ, τ := τ✝¹ }.put r i { mv := μ, sp := sp✝¹, val := val✝³, b := b✝, b' := b'✝ } s = … r i' { mv := μ, sp := sp✝¹, val := val✝², b := b✝, b' := b'✝ } s
  --> h2 : { sp := sp✝, val := val✝¹, σ := σ, τ := τ✝¹ }.take r i { mv := μ, sp := sp✝¹, val := val✝³, b := b✝, b' := b'✝ } = … r i' { mv := μ, sp := sp✝¹, val := val✝², b := b✝, b' := b'✝ }
  --> a1 : extend (fun x => (r x).1) { mv := μ, sp := sp✝¹, val := val✝³, b := b✝, b' := b'✝ }.sp { sp := sp✝, val := val✝¹, σ := σ, τ := τ✝¹ }.sp = extend (fun x => (r x).1) { mv := μ, sp := sp✝¹, val := val✝², b := b✝, b' := b'✝ }.sp …
  --> a2 : extend (leg r) { mv := μ, sp := sp✝¹, val := val✝³, b := b✝, b' := b'✝ }.val { sp := sp✝, val := val✝¹, σ := σ, τ := τ✝¹ }.val = extend (leg r) { mv := μ, sp := sp✝¹, val := val✝², b := b✝, b' := b'✝ }.val …
  --> a3 : Equiv.trans (rewire { mv := μ, sp := sp✝¹, val := val✝³, b := b✝, b' := b'✝ }.mv.mode r i) { sp := sp✝, val := val✝¹, σ := σ, τ := τ✝¹ }.σ = Equiv.trans (rewire { mv := μ, sp := sp✝¹, val := val✝², b := b✝, b' := b'✝ }.mv.mode r i') …
  --> ⊢ ({ sp := sp✝, val := val✝¹, σ := σ, τ := τ✝¹ }, i, { mv := μ, sp := sp✝¹, val := val✝³, b := b✝, b' := b'✝ }) = (…, i', { mv := μ, sp := sp✝¹, val := val✝², b := b✝, b' := b'✝ })
  obtain ⟨⟨⟩, ⟨⟩⟩ := extend_inj h.leg_inj a2 b2
  --> h : Apart { sp := sp✝, val := val✝, σ := σ, τ := τ✝¹ } { mv := μ, sp := sp✝¹, val := val✝¹, b := b✝, b' := b'✝ }.mv.mode r i
  --> e : r = marks { sp := sp✝, val := val✝, σ := σ, τ := τ✝¹ }.σ { mv := μ, sp := sp✝¹, val := val✝¹, b := b✝, b' := b'✝ }.mv.mode m i
  --> a4 : (fun e => { sp := sp✝, val := val✝, σ := σ, τ := τ✝¹ }.τ e ^^ decide (e ∈ image (fun l => ({ sp := sp✝, val := val✝, σ := σ, τ := τ✝¹ }.σ (r l)).1) s)) = …
  --> b1 : ({ sp := sp✝, val := val✝, σ := σ, τ := τ✝¹ }.sp ∘ fun x => (r x).1) = …
  --> b2 : { sp := sp✝, val := val✝, σ := σ, τ := τ✝¹ }.val ∘ leg r = …
  --> h' : Apart … { mv := μ, sp := sp✝¹, val := val✝¹, b := b✝, b' := b'✝ }.mv.mode r i'
  --> e' : r = marks … { mv := μ, sp := sp✝¹, val := val✝¹, b := b✝, b' := b'✝ }.mv.mode m i'
  --> h1 : { sp := sp✝, val := val✝, σ := σ, τ := τ✝¹ }.put r i { mv := μ, sp := sp✝¹, val := val✝¹, b := b✝, b' := b'✝ } s = … r i' { mv := μ, sp := sp✝¹, val := val✝¹, b := b✝, b' := b'✝ } s
  --> h2 : { sp := sp✝, val := val✝, σ := σ, τ := τ✝¹ }.take r i { mv := μ, sp := sp✝¹, val := val✝¹, b := b✝, b' := b'✝ } = … r i' { mv := μ, sp := sp✝¹, val := val✝¹, b := b✝, b' := b'✝ }
  --> a1 : extend (fun x => (r x).1) { mv := μ, sp := sp✝¹, val := val✝¹, b := b✝, b' := b'✝ }.sp { sp := sp✝, val := val✝, σ := σ, τ := τ✝¹ }.sp = extend (fun x => (r x).1) { mv := μ, sp := sp✝¹, val := val✝¹, b := b✝, b' := b'✝ }.sp …
  --> a2 : extend (leg r) { mv := μ, sp := sp✝¹, val := val✝¹, b := b✝, b' := b'✝ }.val { sp := sp✝, val := val✝, σ := σ, τ := τ✝¹ }.val = extend (leg r) { mv := μ, sp := sp✝¹, val := val✝¹, b := b✝, b' := b'✝ }.val …
  --> a3 : Equiv.trans (rewire { mv := μ, sp := sp✝¹, val := val✝¹, b := b✝, b' := b'✝ }.mv.mode r i) { sp := sp✝, val := val✝, σ := σ, τ := τ✝¹ }.σ = Equiv.trans (rewire { mv := μ, sp := sp✝¹, val := val✝¹, b := b✝, b' := b'✝ }.mv.mode r i') …
  --> ⊢ ({ sp := sp✝, val := val✝, σ := σ, τ := τ✝¹ }, i, { mv := μ, sp := sp✝¹, val := val✝¹, b := b✝, b' := b'✝ }) = (…, i', { mv := μ, sp := sp✝¹, val := val✝¹, b := b✝, b' := b'✝ })
  have b3 := congrFun (Prod.mk.inj h2).1
  --> b3 : ∀ (a : Site L), (if { mv := μ, sp := sp✝¹, val := val✝¹, b := b✝, b' := b'✝ }.mv.mode = none ∧ a.2 = 0 then (rewire { mv := μ, sp := sp✝¹, val := val✝¹, b := b✝, b' := b'✝ }.mv.mode r i) (i a) else i a) = if { mv := μ, sp := sp✝¹, val := val✝¹, b := b✝, b' := b'✝ }.mv.mode = none ∧ a.2 = 0 then (rewire { mv := μ, sp := sp✝¹, val := val✝¹, b := b✝, b' := b'✝ }.mv.mode r i') (i' a) else i' a
  have : rewire μ.mode r i = rewire μ.mode r i' := by
    rw [rewire, show site μ.mode r i = site μ.mode r i' from funext fun p => ite_congr rfl (fun _ => rfl) fun h => by simpa [h] using b3 p]
    --> ⊢ Classical.epsilon (Swaps (leg r) (site μ.mode r i')) = rewire μ.mode r i'
    rfl
  simp only [this] at a3 b3
  --> a3 : Equiv.trans (rewire μ.mode r i') σ = Equiv.trans (rewire μ.mode r i') σ'
  --> b3 : ∀ (a : Site L), (if μ.mode = none ∧ a.2 = 0 then (rewire μ.mode r i') (i a) else i a) = if μ.mode = none ∧ a.2 = 0 then (rewire μ.mode r i') (i' a) else i' a
  obtain rfl : σ = σ' := by simpa [← Equiv.trans_assoc] using congrArg (rewire μ.mode r i').symm.trans a3
  --> ⊢ … = ({ sp := sp✝, val := val✝, σ := σ, τ := τ✝ }, i', …)
  obtain rfl : i = i' := funext fun p => by have := b3 p; /-> p : Site L;  this : (if μ.mode = none ∧ p.2 = 0 then (rewire μ.mode r i') (i p) else i p) = if μ.mode = none ∧ p.2 = 0 then (rewire μ.mode r i') (i' p) else i' p  ⊢ i p = i' p -/ split_ifs at this <;> simpa using this
  --> ⊢ ({ sp := sp✝, val := val✝, σ := σ, τ := τ✝¹ }, i, { mv := μ, sp := sp✝¹, val := val✝¹, b := b✝, b' := b'✝ }) = ({ sp := sp✝, val := val✝, σ := σ, τ := τ✝ }, i, { mv := μ, sp := sp✝¹, val := val✝¹, b := b✝, b' := b'✝ })
  simpa [funext_iff] using a4

end Apart

def unseen (L k : ℕ) : Finset (Finset (Fin L)) := if k = 0 then univ else {∅}

def Rich.Kit.moves (P : G.Kit) (N) [NeZero N] (hD : 16 * P.L < D) : Moves P.game (G.space D N) (Fin P.L → Site N) where
  good X m x := Apart X x.2.mv.mode (marks X.σ x.2.mv.mode m x.1) x.1 ∧ Fair D X.sp x.2.mv
  next X m x := X.next (marks X.σ x.2.mv.mode m x.1) x.1 x.2
  back X m x := X.take (marks X.σ x.2.mv.mode m x.1) x.1 x.2
  κ k := log #(unseen P.L k)
  inj | ⟨_, _, _, _, _⟩, ⟨_, _, _, _, _⟩ => by simp +contextual [game, G.anc_zero]
  dist h := by linarith [h.1.dist_next (D := D)]
  pool h p := mem_filter.2 ⟨mem_univ _, h.1.take_pool p⟩
  meas := by
    intro k ⟨sp, f, σ, _⟩ ⟨sp', f', σ', _⟩ ⟨_, _, _, _, _⟩ ⟨_, _, _, _, _⟩ m i hk h e
    --> k : ℕ;  sp : Fin N → Sp G.J;  f : Site N → G.F.A;  σ : Wiring N;  τ✝¹ : Fin N × Bool → Bool
    --> sp' : Fin N → Sp G.J;  f' : Site N → G.F.A;  σ' : Wiring N;  τ✝ : Fin N × Bool → Bool;  mv✝¹ : G.Mv
    --> sp✝¹ : Fin P.L → Sp G.J;  val✝¹ : Site P.L → G.F.A;  b✝¹ b'✝¹ : Fin P.L → G.F.A;  mv✝ : G.Mv
    --> sp✝ : Fin P.L → Sp G.J;  val✝ : Site P.L → G.F.A;  b✝ b'✝ : Fin P.L → G.F.A;  m : Fin P.L → Site N
    --> i : Site P.L → Site N;  hk : k ≠ 0
    --> h : (G.space D N).view k { sp := sp, val := f, σ := σ, τ := τ✝¹ } = (G.space D N).view k { sp := sp', val := f', σ := σ', τ := τ✝ }
    --> e : P.game.anc k { mv := mv✝¹, sp := sp✝¹, val := val✝¹, b := b✝¹, b' := b'✝¹ } = P.game.anc k { mv := mv✝, sp := sp✝, val := val✝, b := b✝, b' := b'✝ }
    --> ⊢ (long)
    obtain ⟨⟨⟩, ⟨⟩, e⟩ := Val.mk.inj e
    --> e✝ : P.game.anc k { mv := mv✝, sp := sp✝, val := val✝¹, b := b✝¹, b' := b'✝¹ } = P.game.anc k { mv := mv✝, sp := sp✝, val := val✝, b := b✝, b' := b'✝ }
    --> e : G.F.anc k ∘ { mv := mv✝, sp := sp✝, val := val✝¹, b := b✝¹, b' := b'✝¹ }.val = G.F.anc k ∘ ….val ∧ G.F.anc k ∘ { mv := mv✝, sp := sp✝, val := val✝¹, b := b✝¹, b' := b'✝¹ }.b = G.F.anc k ∘ { mv := mv✝, sp := sp✝, val := val✝, b := b✝, b' := b'✝ }.b ∧ G.F.anc k ∘ { mv := mv✝, sp := sp✝, val := val✝¹, b := b✝¹, b' := b'✝¹ }.b' = G.F.anc k ∘ { mv := mv✝, sp := sp✝, val := val✝, b := b✝, b' := b'✝ }.b'
    --> ⊢ (long)
    simp only [space, funext_iff, Prod.mk.injEq] at h
    --> h : ∀ (x : Site N), sp x.1 = sp' x.1 ∧ G.F.anc k (f x) = G.F.anc k (f' x) ∧ σ x = σ' x ∧ (decide (k = 0) && ….spin x) = (decide (k = 0) && ….spin x)
    --> ⊢ (long)
    obtain rfl : sp = sp' := funext (h ⟨·, 0⟩ |>.1)
    obtain rfl : σ = σ' := Equiv.ext (h · |>.2.2.1)
    replace h : G.F.anc k ∘ f = G.F.anc k ∘ f' := funext (h · |>.2.1)
    refine ⟨and_congr_left' (by constructor <;> exact fun h => { h with }), funext fun j => ?_, rfl, ?_⟩
    --> j : Site N  ⊢ (long)
    · simp [space, State.next, State.put, hk, apply_extend (G.F.anc k), e, h]
    · simp [game, State.take, ← comp_assoc, e, h]
  mass k F F0 hF := by
    --> ⊢ 𝔼 m, ∑ X, ∑ x, (G.space D N).w X * (P.game.Q x.2 * if Apart X x.2.mv.mode (marks X.σ x.2.mv.mode m x.1) x.1 ∧ Fair D X.sp x.2.mv then F (X.next (marks X.σ x.2.mv.mode m x.1) x.1 x.2) (X.take (marks X.σ x.2.mv.mode m x.1) x.1 x.2) else 0) ≤ rexp (log ↑(#(unseen P.L k))) * ∑ X, ∑ x, (G.space D N).w X * (P.game.Q x.2 * F X x)
    let Φ (m : Fin P.L → Site N) (p : State G N × _ × G.Val P.L) :=
      (G.space D N).w p.1 * (p.2.2.Q * F p.1 p.2) * ∏ l, Apart.bias p.1.sp p.2.2.mv.mode (p.1.sp (m l).1)
    have h0 (X x) := mul_nonneg ((G.space D N).w_nonneg X) (mul_nonneg (P.game.Q_mem (Prod.snd x)).1 (F0 X x))
    --> h0 : ∀ (X : State G N) (x : (Site P.L → Site N) × G.Val P.L), 0 ≤ (G.space D N).w X * (P.game.Q x.2 * F X x)
    have Φ0 (m p) : 0 ≤ Φ m p := mul_nonneg (h0 ..) (prod_nonneg fun _ _ => Apart.bias_nonneg ..)
    have : ∅ ∈ unseen P.L k := by grind [unseen]
    simp only [← Fintype.sum_prod_type']
    --> ⊢ 𝔼 i, ∑ x, (G.space D N).w x.1 * (P.game.Q x.2.2 * if Apart x.1 x.2.2.mv.mode (marks x.1.σ x.2.2.mv.mode i x.2.1) x.2.1 ∧ Fair D x.1.sp x.2.2.mv then F (x.1.next (marks x.1.σ x.2.2.mv.mode i x.2.1) x.2.1 x.2.2) (x.1.take (marks x.1.σ x.2.2.mv.mode i x.2.1) x.2.1 x.2.2) else 0) ≤ rexp (log ↑(#(unseen P.L k))) * ∑ x, (G.space D N).w x.1 * (P.game.Q x.2.2 * F x.1 x.2)
    rw [exp_log (mod_cast card_pos.2 ⟨_, this⟩), ← nsmul_eq_mul, ← sum_const]
    --> ⊢ … ≤ ∑ _x ∈ unseen P.L k, …
    trans ∑ s ∈ unseen P.L k, 𝔼 m, ∑ p, Φ m p
    --> ⊢ … ≤ ∑ s ∈ unseen P.L k, 𝔼 m, ∑ p, Φ m p
    · rw [← expect_sum_comm]
      --> ⊢ … ≤ 𝔼 i, ∑ j ∈ unseen P.L k, ∑ p, Φ i p
      refine expect_le_expect fun m _ => ?_
      --> m : Fin P.L → Site N;  x✝ : m ∈ univ
      --> ⊢ ∑ x, (G.space D N).w x.1 * (P.game.Q x.2.2 * if Apart x.1 x.2.2.mv.mode (marks x.1.σ x.2.2.mv.mode m x.2.1) x.2.1 ∧ Fair D x.1.sp x.2.2.mv then F (x.1.next (marks x.1.σ x.2.2.mv.mode m x.2.1) x.2.1 x.2.2) (x.1.take (marks x.1.σ x.2.2.mv.mode m x.2.1) x.2.1 x.2.2) else 0) ≤ ∑ j ∈ unseen P.L k, ∑ p, Φ m p
      simp only [mul_ite, mul_zero, ← sum_filter]
      --> ⊢ ∑ a with Apart a.1 a.2.2.mv.mode (marks a.1.σ a.2.2.mv.mode m a.2.1) a.2.1 ∧ Fair D a.1.sp a.2.2.mv, (G.space D N).w a.1 * (P.game.Q a.2.2 * F (a.1.next (marks a.1.σ a.2.2.mv.mode m a.2.1) a.2.1 a.2.2) (a.1.take (marks a.1.σ a.2.2.mv.mode m a.2.1) a.2.1 a.2.2)) ≤ ∑ j ∈ unseen P.L k, ∑ p, Φ m p
      let f (s) : State G N × _ × G.Val P.L → _ := fun (X, i, v) =>
        (X.put (marks X.σ v.mv.mode m i) i v s, X.take (marks X.σ v.mv.mode m i) i v)
      refine (sum_le_sum (g := fun p => ∑ s ∈ unseen P.L k, Φ m (f s p)) fun (X, i, v) h => ?_).trans
        (sum_comm.trans_le (sum_le_sum fun s _ => (sum_image fun p a q b e => ?_).ge.trans (sum_le_univ_sum_of_nonneg (Φ0 m))))
      --> s : Finset (Fin P.L);  x✝ : s ∈ unseen P.L k;  p : State G N × (Site P.L → Site N) × G.Val P.L
      --> a : p ∈ ↑{a | Apart a.1 a.2.2.mv.mode (marks a.1.σ a.2.2.mv.mode m a.2.1) a.2.1 ∧ Fair D a.1.sp a.2.2.mv}
      --> q : State G N × (Site P.L → Site N) × G.Val P.L
      --> b : q ∈ ↑{a | Apart a.1 a.2.2.mv.mode (marks a.1.σ a.2.2.mv.mode m a.2.1) a.2.1 ∧ Fair D a.1.sp a.2.2.mv}
      --> e : f s p = f s q  ⊢ p = q
      · exact (mem_filter.1 a).2.1.put_inj (mem_filter.1 b).2.1 rfl rfl (Prod.mk.inj e).1 (Prod.mk.inj e).2
      --> x✝ : State G N × (Site P.L → Site N) × G.Val P.L;  X : State G N;  i : Site P.L → Site N
      --> v : G.Val P.L
      --> h : (X, i, v) ∈ {a | Apart a.1 a.2.2.mv.mode (marks a.1.σ a.2.2.mv.mode m a.2.1) a.2.1 ∧ Fair D a.1.sp a.2.2.mv}
      --> ⊢ (G.space D N).w (X, i, v).1 * (P.game.Q (X, i, v).2.2 * F ((X, i, v).1.next (marks (X, i, v).1.σ (X, i, v).2.2.mv.mode m (X, i, v).2.1) (X, i, v).2.1 (X, i, v).2.2) ((X, i, v).1.take (marks (X, i, v).1.σ (X, i, v).2.2.mv.mode m (X, i, v).2.1) (X, i, v).2.1 (X, i, v).2.2)) ≤ ∑ s ∈ unseen P.L k, Φ m (f s (X, i, v))
      obtain ⟨-, h1, h2⟩ := mem_filter.1 h
      --> h1 : Apart (X, i, v).1 (X, i, v).2.2.mv.mode (marks (X, i, v).1.σ (X, i, v).2.2.mv.mode m (X, i, v).2.1) (X, i, v).2.1
      --> h2 : Fair D (X, i, v).1.sp (X, i, v).2.2.mv
      obtain ⟨s, hs, e⟩ : ∃ s ∈ unseen P.L k, F (X.next (marks X.σ v.mv.mode m i) i v) = F (f s (X, i, v)).1 := by
        cases k
        --> hF : FactorsThrough F ((G.space D N).view 0);  this : ∅ ∈ unseen P.L 0
        --> ⊢ ∃ s ∈ unseen P.L 0, F (X.next (marks X.σ v.mv.mode m i) i v) = F (f s (X, i, v)).1
        exacts [⟨_, mem_univ _, rfl⟩, ⟨_, this, hF rfl⟩]
      refine (single_le_sum (fun _ _ => Φ0 ..) hs).trans' ?_
      --> ⊢ … ≤ Φ m (f s (X, i, v))
      simp only [e, Φ, ← mul_assoc, mul_right_comm _ (F ..)]
      --> ⊢ (G.space D N).w X * P.game.Q v * F (f s (X, i, v)).1 (X.take (marks X.σ v.mv.mode m i) i v) ≤ ((G.space D N).w (f s (X, i, v)).1 * (f s (X, i, v)).2.2.Q * ∏ l, Apart.bias (f s (X, i, v)).1.sp (f s (X, i, v)).2.2.mv.mode ((f s (X, i, v)).1.sp (m l).1)) * F (f s (X, i, v)).1 (f s (X, i, v)).2
      exact mul_le_mul_of_nonneg_right (h1.weight rfl (by omega) h2) (F0 ..)
    --> ⊢ ∑ s ∈ unseen P.L k, 𝔼 m, ∑ p, Φ m p ≤ …
    rw [expect_sum_comm]
    --> ⊢ ∑ s ∈ unseen P.L k, ∑ j, 𝔼 i, Φ i j ≤ …
    refine sum_le_sum fun _ _ => sum_le_sum fun (X, x) _ => (mul_expect ..).ge.trans (mul_le_of_le_one_right (h0 ..) ?_)
    --> x✝³ : Finset (Fin P.L);  x✝² : x✝³ ∈ unseen P.L k;  x✝¹ : State G N × (Site P.L → Site N) × G.Val P.L
    --> X : State G N;  x : (Site P.L → Site N) × G.Val P.L;  x✝ : (X, x) ∈ univ
    --> ⊢ 𝔼 i, ∏ l, Apart.bias (X, x).1.sp (X, x).2.2.mv.mode ((X, x).1.sp (i l).1) ≤ 1
    refine (expect_pow univ (fun j : Site N => Apart.bias X.sp x.2.mv.mode (X.sp j.1)) _).ge.trans
      (pow_le_one₀ (expect_nonneg fun _ _ => Apart.bias_nonneg ..) ((expect_product ..).trans_le ?_))
    --> ⊢ 𝔼 i, 𝔼 j, Apart.bias X.sp x.2.mv.mode (X.sp (i, j).1) ≤ 1
    simp only [Fintype.expect_const]
    --> ⊢ 𝔼 i, Apart.bias X.sp x.2.mv.mode (X.sp i) ≤ 1
    rw [Fintype.expect_eq_sum_div_card, sum_frac, Fintype.card_fin, mul_div_cancel_left₀ _ (NeZero.ne _),
      ← (target_mem (frac_mem X.sp) x.2.mv.mode).2]
    --> ⊢ ∑ j, frac X.sp j * Apart.bias X.sp x.2.mv.mode j ≤ ∑ x_1, target x.2.mv.mode (frac X.sp) x_1
    exact sum_le_sum fun j _ => (mul_div_left_comm ..).trans_le (mul_le_of_le_one_right ((target_mem (frac_mem _) _).1 j) (div_self_le_one _))

def ends (σ : Wiring N) (i : Site N) : Finset (Fin N) := {i.1, (other σ i).1}

theorem likely_ends [NeZero N] [Fintype α] [DecidableEq α] (σ : Wiring N) {s} (hs : #s ≤ D) :
    Likely (Fintype.card α * (2 * ((D + Fintype.card α * 2) / N))) fun f : α → Site N =>
      ∀ a ∈ univ, Disjoint (ends σ (f a)) (s ∪ (univ.erase a).biUnion (ends σ ∘ f)) := by
  refine Likely.all fun a _ => likely_coord a fun f => ?_
  --> a : α;  x✝ : a ∈ univ;  f : α → Site N
  --> ⊢ Likely … fun r => Disjoint (ends σ (update f a r a)) (s ∪ (univ.erase a).biUnion (ends σ ∘ update f a r))
  let t := s ∪ (univ.erase a).biUnion (ends σ ∘ f)
  have ht : #t ≤ D + Fintype.card α * 2 := by
    grw [card_union_le, hs, card_biUnion_le_card_mul _ (ends σ ∘ f) 2 fun _ _ => card_le_two, card_le_univ]
  have h := likely_notMem (t ×ˢ (univ : Finset (Fin 4)))
  --> h : Likely (↑(#(t ×ˢ univ)) / ↑(Fintype.card (Fin N × Fin 4))) fun x => x ∉ t ×ˢ univ
  refine (h.and (q := (other σ · ∉ t ×ˢ univ)) ((Fintype.expect_bijective _ (other_other σ).bijective _ _ fun _ => rfl).trans_le h)).mono
    ?_ (by simp +contextual [t, ends])
  --> ⊢ ↑(#(t ×ˢ univ)) / ↑(Fintype.card (Fin N × Fin 4)) + ↑(#(t ×ˢ univ)) / ↑(Fintype.card (Fin N × Fin 4)) ≤ 2 * ((↑D + ↑(Fintype.card α) * 2) / ↑N)
  simp [mul_div_mul_right, ← two_mul]
  --> ⊢ ↑(#t) / ↑N ≤ (↑D + ↑(Fintype.card α) * 2) / ↑N
  gcongr; /-> ⊢ ↑(#t) ≤ ↑D + ↑(Fintype.card α) * 2 -/ exact_mod_cast ht

theorem likely_apart [NeZero N] {X Y : State G N} (h : (G.space D N).dist X Y ≤ D) :
    Likely (10 * L * (D + 10 * L) / N) fun ((m, i) : (Fin L → Site N) × (Site L → Site N)) => ∀ v : G.Val L, (∀ p : Site L, X.sp (i p).1 = Sp.null) →
      Apart Y v.mv.mode (marks Y.σ v.mv.mode m i) i ∧
      (G.space D N).dist (X.next (marks X.σ v.mv.mode m i) i v) (Y.next (marks Y.σ v.mv.mode m i) i v) ≤ D ∧ X.spin ∘ i = Y.spin ∘ i := by
  have e {δ p} (h : Likely δ p) : Likely δ (p ∘ (Equiv.sumArrowEquivProdArrow (Fin L) (Site L) (Site N)).symm) :=
    (Fintype.expect_equiv _ _ _ fun _ => rfl).trans_le h
  refine (e (likely_ends X.σ ((card_image_le (f := Prod.fst)).trans h))).mono (le_of_eq (by simp; ring)) fun (m, i) hf v hp => ?_
  --> x✝ : (Fin L → Site N) × (Site L → Site N);  v : G.Val L;  m : Fin L → Site N;  i : Site L → Site N
  --> hf : ((fun f => ∀ a ∈ univ, Disjoint (ends X.σ (f a)) (image Prod.fst ((G.space D N).diff X Y) ∪ (univ.erase a).biUnion (ends X.σ ∘ f))) ∘ ⇑(Equiv.sumArrowEquivProdArrow (Fin L) (Site L) (Site N)).symm) (m, i)
  --> hp : ∀ (p : Site L), X.sp ((m, i).2 p).1 = Sp.null
  --> ⊢ Apart Y v.mv.mode (marks Y.σ v.mv.mode (m, i).1 (m, i).2) (m, i).2 ∧ (G.space D N).dist (X.next (marks X.σ v.mv.mode (m, i).1 (m, i).2) (m, i).2 v) (Y.next (marks Y.σ v.mv.mode (m, i).1 (m, i).2) (m, i).2 v) ≤ D ∧ X.spin ∘ (m, i).2 = Y.spin ∘ (m, i).2
  let f := Sum.elim m i
  have h1 {a j} (e : j.1 ∈ ends X.σ (f a)) : (G.space D N).view 0 X j = (G.space D N).view 0 Y j :=
    (Space.notMem_diff _).1 fun h => disjoint_left.1 (hf a (mem_univ a)) e (mem_union_left _ (mem_image_of_mem _ h))
  have h2 {a b u} (ha : u ∈ ends X.σ (f a)) (hb : u ∈ ends X.σ (f b)) : b = a := by_contra fun h =>
    disjoint_left.1 (hf a (mem_univ a)) ha (mem_union_right _ (mem_biUnion.2 ⟨b, by simpa, hb⟩))
  have m1 (p) : (i p).1 ∈ ends X.σ (f (.inr p)) := mem_insert_self ..
  have m2 (l) : (marks X.σ v.mv.mode m i l).1 ∈ ends X.σ (f (if v.mv.mode = none then .inr (l, 0) else .inl l)) := by
    rw [marks]; /-> ⊢ (if v.mv.mode = none then other X.σ (i (l, 0)) else m l).1 ∈ … -/ split_ifs <;> simp [ends, f]
  have e (p) : other Y.σ (i p) = other X.σ (i p) := by
    rw [other, Equiv.symm_apply_eq, ← (view_zero.1 (h1 (m1 p))).2.2.1, ← (view_zero.1 (@h1 (.inr p) _ (by simp [ends, f]))).2.2.1]
    --> ⊢ ((X.σ (i p)).1, !(X.σ (i p)).2) = X.σ (other X.σ (i p))
    simp [other]
  replace e : marks Y.σ v.mv.mode m i = marks X.σ v.mv.mode m i := funext fun _ => by rw [marks, e, marks]
  have mate (σ) (h : v.mv.mode = none) (l) : other σ (marks σ v.mv.mode m i l) = i (l, 0) := by rw [marks, if_pos h, other_other]
  have hX : Apart X v.mv.mode (marks X.σ v.mv.mode m i) i := by
    refine ⟨fun l l' e => ?_, fun p q e => Sum.inr.inj (h2 (e ▸ m1 q) (m1 p)), fun p l e => ?_, hp, mate _⟩
    --> l l' : Fin L
    --> e : (fun x => (marks X.σ v.mv.mode m i x).1) l = (fun x => (marks X.σ v.mv.mode m i x).1) l'
    --> ⊢ l = l'
    · have := h2 (m2 l') (by beta_reduce at e; /-> e : (marks X.σ v.mv.mode m i l).1 = (marks X.σ v.mv.mode m i l').1  ⊢ (marks X.σ v.mv.mode m i l').1 ∈ ends X.σ (f (?m.619 e)) -/ exact e ▸ m2 l)
      --> this : (if v.mv.mode = none then Sum.inr (l, 0) else Sum.inl l) = if v.mv.mode = none then Sum.inr (l', 0) else Sum.inl l'
      clear * - this; grind
    --> p : Site L;  l : Fin L;  e : (i p).1 = (marks X.σ v.mv.mode m i l).1  ⊢ v.mv.mode = none ∧ p = (l, 0)
    · have := h2 (m2 l) (e ▸ m1 p)
      --> this : Sum.inr p = if v.mv.mode = none then Sum.inr (l, 0) else Sum.inl l
      clear * - this; grind
  rw [e]
  --> ⊢ Apart Y v.mv.mode (marks X.σ v.mv.mode m i) (m, i).2 ∧ (G.space D N).dist … (Y.next (marks X.σ v.mv.mode m i) (m, i).2 v) ≤ D ∧ …
  exact ⟨{ hX with pool p := (view_zero.1 (h1 (m1 p))).1 ▸ hp p, mate := e ▸ mate _ },
    (hX.dist_pair fun p => by simpa using ⟨h1 (m2 p.1), h1 (m1 p)⟩).trans h, funext fun p => (view_zero.1 (h1 (m1 p))).2.2.2⟩

end
end CS.Gen

end

section -- Low.Gen.Flow



/-! Away from critical points some move gains. So a bound can be deformed if it decreases at the critical points. -/

set_option maxHeartbeats 200000

namespace CS.Gen
open Finset Real Trial Core Function Cav
open scoped BigOperators Classical
noncomputable section

variable {J : Type} [Fintype J] {N D : ℕ} {ε ϱ : ℝ}

/-- No move gains more than `ε` when the composition is `p` and species `j` sells for `d j`. -/
def Stock.Critical (G : Stock) (ε : ℝ) (p d : Sp G.J → ℝ) (z : Tr (G.K + 1)) : Prop :=
  ∀ μ ψ ψ', ∑ j, p j * (G.worth μ z ψ' ψ j - d j) < ∑ j, target μ p j * (G.worth μ z ψ ψ' j - d j) + ε

theorem mix_mem {p f : Sp J → ℝ} (hp : p ∈ stdSimplex ℝ (Sp J)) {a b} (h : ∀ j, f j ∈ Set.Icc a b) : ∑ j, p j * f j ∈ Set.Icc a b :=
  (convex_Icc a b).sum_mem (fun j _ => hp.1 j) hp.2 fun j _ => h j

theorem soft_min {p a ω : Sp J → ℝ} {y C E : ℝ} (hy : 0 < y) (hE : (C + 1) ^ 2 + 15 ≤ E) (h1 : E * y ≤ 1) (hϱ : Fintype.card (Sp J) * ϱ = y ^ 2)
    (hp : p ∈ stdSimplex ℝ (Sp J)) (ha : ∀ j, a j ∈ Set.Icc 0 C) (hω : ∀ j, |2 * ω j - p j| ≤ 3 * ϱ) :
    2 * ∑ j, ω j * exp (-(y * a j)) ∈ Set.Icc (exp (-(y * (∑ j, p j * a j + E * y)))) (exp (-(y * (∑ j, p j * a j - E * y)))) := by
  obtain ⟨m0, m1⟩ := mix_mem hp ha
  --> m0 : 0 ≤ ∑ j, p j * a j;  m1 : ∑ j, p j * a j ≤ C
  have : 0 ≤ E := hE.trans' (by positivity)
  have := (abs_nonneg _).trans (hω .null)
  --> this : 0 ≤ 3 * ϱ
  have h2 := mix_mem hp fun j => exp_lin hy (ha j)
  --> h2 : ∑ j, p j * (rexp (-(y * a j)) + y * a j) ∈ Set.Icc 1 (1 + (y * C) ^ 2)
  have h3 := abs_le.1 ((abs_sum_le_sum_abs (fun j => (2 * ω j - p j) * exp (-(y * a j))) univ).trans
    (sum_le_card_nsmul _ _ (3 * ϱ) fun j _ => by grw [abs_mul, hω, abs_exp, ← (ha j).1]; /-> j : Sp J;  x✝ : j ∈ univ  ⊢ 3 * ϱ * rexp (-(y * 0)) ≤ 3 * ϱ -/ simp))
  --> h3 : -(#univ • (3 * ϱ)) ≤ ∑ i, (2 * ω i - p i) * rexp (-(y * a i)) ∧ ∑ i, (2 * ω i - p i) * rexp (-(y * a i)) ≤ #univ • (3 * ϱ)
  simp only [mul_add, sub_mul, sum_add_distrib, sum_sub_distrib, mul_assoc, mul_left_comm (p _), ← mul_sum, card_univ, nsmul_eq_mul] at h2 h3
  --> h2 : ∑ x, p x * rexp (-(y * a x)) + y * ∑ i, p i * a i ∈ Set.Icc 1 (1 + (y * C) ^ 2)
  --> h3 : -(↑(Fintype.card (Sp J)) * (3 * ϱ)) ≤ 2 * ∑ i, ω i * rexp (-(y * a i)) - ∑ x, p x * rexp (-(y * a x)) ∧ 2 * ∑ i, ω i * rexp (-(y * a i)) - ∑ x, p x * rexp (-(y * a x)) ≤ ↑(Fintype.card (Sp J)) * (3 * ϱ)
  constructor
  --> ⊢ rexp (-(y * (∑ j, p j * a j + E * y))) ≤ 2 * ∑ j, ω j * rexp (-(y * a j))
  · linear_combination (@exp_lin (∑ j, p j * a j + E * y) y (C + 1) hy ⟨by positivity, by linarith⟩).2 + h2.1 + h3.1 + 3 * hϱ + y ^ 2 * hE + 12 * sq_nonneg y
  --> ⊢ 2 * ∑ j, ω j * rexp (-(y * a j)) ≤ rexp (-(y * (∑ j, p j * a j - E * y)))
  · linear_combination add_one_le_exp (-(y * (∑ j, p j * a j - E * y))) + h2.2 + h3.2 + 3 * hϱ + y ^ 2 * (hE + 2 * (m0 + m1)) + 13 * sq_nonneg y

theorem Rich.Kit.play {G : Rich} (P : G.Kit) [NeZero N] (hD : 16 * P.L < D) {E g δ η : ℝ} {c c'} {X : State G N} (d : Sp G.J → ℝ)
    (hE : (5 + P.B + 1) ^ 2 + 15 ≤ E) (hθ : E * P.θ ≤ 1) (hB : 0 < P.B) (hε : 0 < ε) (hX : ε ≤ frac X.sp .null)
    (hz : P.z = (ε ^ 4 / 2 * exp (-(G.y G.K * (5 + P.B + 1)))) ^ P.L / Fintype.card (G.Val P.L))
    (hϱ : G.size * ϱ = G.y G.K ^ 2) (n1 : D / N ≤ ϱ / 2) (n2 : 10 * P.L * (D + 10 * P.L) / N ≤ δ) (hd : ∀ j, |d j| ≤ P.B / 2)
    (hg : ∀ z, ¬ G.Critical g (frac X.sp) d z)
    (hc : ∀ Y Z, (G.space D N).dist X Y ≤ 2 * D → (G.space D N).dist X Z ≤ 2 * D → ∃ d' : Sp G.J → ℝ, (∀ j, |d' j - d j| ≤ P.B * ϱ) ∧
      5 * E * P.θ * P.L + (log (fee G.K G.Mv) + 7) / G.y G.K ≤
        g * P.L + (c' (frac Z.sp) - c (frac Y.sp) - ∑ j, d' j * (frac Z.sp j - frac Y.sp j)) * N) :
    (P.moves N hD).Play δ (State.excess c η) (State.excess c' η) X := by
  intro T t1 t2
  --> T : ℕ → Finset (Finset (Site N));  t1 : Antitone T;  t2 : T (G.K + 1) = {(G.space D N).pool X}
  --> ⊢ (long)
  have hN := NeZero.pos N
  --> hN : 0 < N  ⊢ (long)
  have hy := G.hy.pos G.K
  --> hy : 0 < G.y G.K  ⊢ (long)
  have E0 : 12 * P.B + 51 ≤ E := by linarith [sq_nonneg P.B]
  have y1 : E * G.y G.K ≤ 1 := by grw [P.fine.outer, hθ]; /-> ⊢ 0 ≤ E -/ linarith
  have y2 : (P.B + 3) * G.y G.K ≤ 1 := by grw [← y1]; gcongr; /-> ⊢ P.B + 3 ≤ E -/ linarith
  have ϱ0 := pos_of_mul_pos_right (hϱ ▸ pow_pos hy 2) G.size.cast_nonneg
  --> ϱ0 : 0 < ϱ  ⊢ (long)
  have ϱ1 : ϱ ≤ _ := (le_mul_of_one_le_left ϱ0.le (Nat.one_le_cast.2 Fintype.card_pos)).trans_eq hϱ
  --> ϱ1 : ϱ ≤ G.y G.K ^ 2  ⊢ (long)
  have ρ0 := hε.trans_le hX
  --> ρ0 : 0 < frac X.sp Sp.null  ⊢ (long)
  have ρ : #((G.space D N).pool X) / Fintype.card (Site N) = frac X.sp .null := by
    rw [show (G.space D N).pool X = _ from filter_product_left (X.sp · = .null)]
    --> ⊢ ↑(#({x | X.sp x = Sp.null} ×ˢ univ)) / ↑(Fintype.card (Site N)) = frac X.sp Sp.null
    simp [frac, census, mul_div_mul_right]
  obtain ⟨u, z, hu, hZ⟩ := P.exists_shows X.spin t1 t2 (nonempty_iff_ne_empty.2 fun h => by simp [← ρ, h] at ρ0)
  --> u : ℕ → (Site P.L → Site N) × G.Val P.L → ℝ;  z : Tr (G.K + 1);  hu : P.game.Shows X.spin T u
  --> hZ : ∀ (m : G.Mv), (P.game.Zf ((G.space D N).pool X) m fun x => -(G.y G.K * u (G.K + 1) x)) = ((↑(#((G.space D N).pool X)) / ↑(Fintype.card (Site N))) ^ 4 * ∑ j, G.num (m.ω j) * rexp (-(G.y G.K * m.top P.B z j))) ^ P.L / ↑(Fintype.card (G.Val P.L))
  --> ⊢ (long)
  obtain ⟨μ, ψ, ψ', hg⟩ := by simpa only [Stock.Critical, not_forall, not_lt] using hg z
  --> μ : Option (Sp G.J);  ψ ψ' : Tr (G.K + 1)
  --> hg : ∑ j, target μ (frac X.sp) j * (G.worth μ z ψ ψ' j - d j) + g ≤ ∑ j, frac X.sp j * (G.worth μ z ψ' ψ j - d j)
  --> ⊢ (long)
  have hp := frac_mem X.sp
  --> hp : frac X.sp ∈ stdSimplex ℝ (Sp G.J)  ⊢ (long)
  have hq := target_mem hp μ
  --> hq : target μ (frac X.sp) ∈ stdSimplex ℝ (Sp G.J)  ⊢ (long)
  have round := G.round
  --> round : ∀ x ∈ Set.Icc 0 1, ∃ r, G.num r ≤ x ∧ x ≤ G.num r + G.y G.K ^ 2 / ↑G.size  ⊢ (long)
  rw [← hϱ, ← card_sp, mul_div_cancel_left₀ _ (by positivity)] at round
  --> round : ∀ x ∈ Set.Icc 0 1, ∃ r, G.num r ≤ x ∧ x ≤ G.num r + ϱ  ⊢ (long)
  choose ω ω1 ω2 using fun j => round (target μ (frac X.sp) j / 2) (by
    --> j : Sp G.J  ⊢ target μ (frac X.sp) j / 2 ∈ Set.Icc 0 1
    obtain ⟨a, b⟩ := mem_Icc_of_mem_stdSimplex hq j
    --> a : 0 ≤ target μ (frac X.sp) j;  b : target μ (frac X.sp) j ≤ 1
    constructor <;> linarith)
  --> ω : Sp G.J → G.R;  ω1 : ∀ (j : Sp G.J), G.num (ω j) ≤ target μ (frac X.sp) j / 2
  --> ω2 : ∀ (j : Sp G.J), target μ (frac X.sp) j / 2 ≤ G.num (ω j) + ϱ  ⊢ (long)
  choose ω' ω3 ω4 using fun j => round ((frac X.sp j + 3 * ϱ) / 2) (by
    --> j : Sp G.J  ⊢ (frac X.sp j + 3 * ϱ) / 2 ∈ Set.Icc 0 1
    obtain ⟨a, b⟩ := mem_Icc_of_mem_stdSimplex hp j
    --> a : 0 ≤ frac X.sp j;  b : frac X.sp j ≤ 1
    grw [← hB] at y2
    --> y2 : (0 + 3) * G.y G.K < 1
    exact ⟨by positivity, by nlinarith only [b, y2, hy, ϱ1]⟩)
  --> ω' : Sp G.J → G.R;  ω3 : ∀ (j : Sp G.J), G.num (ω' j) ≤ (frac X.sp j + 3 * ϱ) / 2
  --> ω4 : ∀ (j : Sp G.J), (frac X.sp j + 3 * ϱ) / 2 ≤ G.num (ω' j) + ϱ  ⊢ (long)
  choose pr p1 p2 using fun j => round ((P.B / 2 - d j) / P.B)
    (by apply unitInterval.div_mem <;> linarith [abs_le.1 (hd j)])
  --> pr : Sp G.J → G.R;  p1 : ∀ (j : Sp G.J), G.num (pr j) ≤ (P.B / 2 - d j) / P.B
  --> p2 : ∀ (j : Sp G.J), (P.B / 2 - d j) / P.B ≤ G.num (pr j) + ϱ  ⊢ (long)
  have p3 (j) : |P.B * G.num (pr j) + d j - P.B / 2| ≤ P.B * ϱ := abs_le.2
    ⟨by linarith only [(div_le_iff₀ hB).1 (p2 j)], by linarith [(le_div_iff₀ hB).1 (p1 j), mul_pos hB ϱ0]⟩
  have p4 : P.B * ϱ ≤ G.y G.K := by linear_combination P.B * ϱ1 + G.y G.K * (y2 + 3 * hy.le)
  choose b hb using G.net
  --> b : Tr (G.K + 1) → G.γ;  hb : ∀ (ψ : Tr (G.K + 1)), G.Near (G.t (b ψ)) ψ  ⊢ (long)
  let m : G.Mv := ⟨μ, pr, ω, ω', b ψ, b ψ'⟩
  have mem (m : G.Mv) (j) : m.top P.B z j ∈ _ := P.elem_mem ..
  --> mem : ∀ (m : G.Mv) (j : Sp G.J), m.top P.B z j ∈ Set.Icc 0 (5 + P.B)  ⊢ (long)
  have near {p} (hp) (ω ω' ψ ψ') := mix_mem (p := p) hp fun j => abs_le.1 <|
    show |Mv.top ⟨μ, pr, ω, ω', b ψ, b ψ'⟩ P.B z j - (G.worth μ z ψ ψ' j - d j) - P.B / 2| ≤ _ from
    le_of_eq_of_le (by rw [Mv.top]; ring_nf) ((abs_add_le ..).trans (add_le_add (G.elem_near (hb ψ) (hb ψ') μ z j) ((p3 j).trans p4)))
  --> near : ∀ {p : Sp G.J → ℝ}, p ∈ stdSimplex ℝ (Sp G.J) → ∀ (ω ω' : Sp G.J → G.R) (ψ ψ' : Tr (G.K + 1)), ∑ j, p j * ({ mode := μ, price := pr, ω := ω, ω' := ω', ψ := b ψ, ψ' := b ψ' }.top P.B z j - (G.worth μ z ψ ψ' j - d j) - P.B / 2) ∈ Set.Icc (-(7 * G.y G.K + G.y G.K)) (7 * G.y G.K + G.y G.K)
  --> ⊢ (long)
  obtain ⟨κ, hκ⟩ : ∃ κ, ∀ s, exp (κ + P.L * s) = (frac X.sp .null ^ 4 / 2 * exp s) ^ P.L / Fintype.card (G.Val P.L) :=
    ⟨log ((frac X.sp .null ^ 4 / 2) ^ P.L / Fintype.card (G.Val P.L)), fun s => by rw [exp_add, exp_log (by positivity), exp_nat_mul]; /-> s : ℝ  ⊢ (frac X.sp Sp.null ^ 4 / 2) ^ P.L / ↑(Fintype.card (G.Val P.L)) * rexp s ^ P.L = (frac X.sp Sp.null ^ 4 / 2 * rexp s) ^ P.L / ↑(Fintype.card (G.Val P.L)) -/ ring⟩
  have z0 {s} (h : s ≤ 5 + P.B + 1) : P.z ≤ exp (κ + P.L * -(G.y G.K * s)) := by rw [hκ, hz]; /-> ⊢ (ε ^ 4 / 2 * rexp (-(G.y G.K * (5 + P.B + 1)))) ^ P.L / ↑(Fintype.card (G.Val P.L)) ≤ (frac X.sp Sp.null ^ 4 / 2 * rexp (-(G.y G.K * s))) ^ P.L / ↑(Fintype.card (G.Val P.L)) -/ gcongr
  have two (a b : ℝ) : a ^ 4 * b = a ^ 4 / 2 * (2 * b) := by ring
  refine ⟨u, m, m.rev, _, _, hu, z0 (add_le_add (mix_mem hq (mem m)).2 y1),
    z0 (s := ∑ j, frac X.sp j * m.rev.top P.B z j - E * G.y G.K) (by nlinarith only [(mix_mem hp (mem m.rev)).2, E0, hB, hy]),
    ?_, ?_, fun Y hY => (likely_apart hY).mono n2 ?_⟩
  --> ⊢ rexp (κ + ↑P.L * -(G.y G.K * (∑ j, target μ (frac X.sp) j * m.top P.B z j + E * G.y G.K))) ≤ P.game.Zf ((G.space D N).pool X) m fun x => -(G.y G.K * u (G.K + 1) x)
  · grw [hκ, hZ, ρ, two, ← (soft_min hy hE y1 hϱ hq (mem m) (ω := fun j => G.num (ω j)) fun j => abs_le.2 ⟨?_, ?_⟩).1] <;>
      linarith [ω1 j, ω2 j]
  --> ⊢ (P.game.Zf ((G.space D N).pool X) m.rev fun x => -(G.y G.K * u (G.K + 1) x)) ≤ rexp (κ + ↑P.L * -(G.y G.K * (∑ j, frac X.sp j * m.rev.top P.B z j - E * G.y G.K)))
  · have := sum_nonneg (s := univ) fun j _ => mul_nonneg (G.num_mem (m.rev.ω j)).1 (exp_nonneg (-(G.y G.K * m.rev.top P.B z j)))
    --> this : 0 ≤ ∑ i, G.num (m.rev.ω i) * rexp (-(G.y G.K * m.rev.top P.B z i))
    grw [hκ, hZ, ρ, two, (soft_min hy hE y1 hϱ hp (mem m.rev) (ω := fun j => G.num (m.rev.ω j)) fun j => abs_le.2 ⟨?_, ?_⟩).2] <;>
      linarith! [ω3 j, ω4 j]
  --> Y : State G N;  hY : (G.space D N).dist X Y ≤ D  ⊢ (long)
  intro (r, i) h v hi (hv : v.mv = m)
  --> r : Fin P.L → Site N;  i : Site P.L → Site N
  --> h : match (r, i) with | (m, i) => ∀ (v : G.Val P.L), (∀ (p : Site P.L), X.sp (i p).1 = Sp.null) → Apart Y v.mv.mode (marks Y.σ v.mv.mode m i) i ∧ (G.space D N).dist (X.next (marks X.σ v.mv.mode m i) i v) (Y.next (marks Y.σ v.mv.mode m i) i v) ≤ D ∧ X.spin ∘ i = Y.spin ∘ i
  --> v : G.Val P.L;  hi : ∀ (a : Site P.L), i a ∈ (G.space D N).pool X;  hv : v.mv = m  ⊢ (long)
  obtain ⟨h1, h2, h3⟩ := h v fun p => (mem_filter.1 (hi p)).2
  --> h1 : Apart Y v.mv.mode (marks Y.σ v.mv.mode r i) i
  --> h2 : (G.space D N).dist (X.next (marks X.σ v.mv.mode r i) i v) (Y.next (marks Y.σ v.mv.mode r i) i v) ≤ D
  --> h3 : X.spin ∘ i = Y.spin ∘ i  ⊢ (long)
  refine ⟨⟨h1, hv ▸ fun j => ?_⟩, h2, congrArg Mv.rev hv, ?_⟩
  --> j : Sp G.J
  --> ⊢ 2 * G.num (m.ω j) ≤ target m.mode (fun x => frac Y.sp x + ↑D / ↑N) j ∧ frac Y.sp j + ↑D / ↑N ≤ 2 * G.num (m.ω' j)
  · have := abs_le.1 (abs_frac_sub hY j)
    --> this : -(↑D / ↑N) ≤ frac X.sp j - frac Y.sp j ∧ frac X.sp j - frac Y.sp j ≤ ↑D / ↑N
    refine ⟨((le_div_iff₀' two_pos).1 (ω1 j)).trans ?_, by linarith! [ω4 j]⟩
    --> ⊢ target μ (frac X.sp) j ≤ target m.mode (fun x => frac Y.sp x + ↑D / ↑N) j
    cases μ
    --> hg : ∑ j, target none (frac X.sp) j * (G.worth none z ψ ψ' j - d j) + g ≤ ∑ j, frac X.sp j * (G.worth none z ψ' ψ j - d j)
    --> hq : target none (frac X.sp) ∈ stdSimplex ℝ (Sp G.J)
    --> ω1 : ∀ (j : Sp G.J), G.num (ω j) ≤ target none (frac X.sp) j / 2
    --> ω2 : ∀ (j : Sp G.J), target none (frac X.sp) j / 2 ≤ G.num (ω j) + ϱ
    --> near : ∀ {p : Sp G.J → ℝ}, p ∈ stdSimplex ℝ (Sp G.J) → ∀ (ω ω' : Sp G.J → G.R) (ψ ψ' : Tr (G.K + 1)), ∑ j, p j * ({ mode := none, price := pr, ω := ω, ω' := ω', ψ := b ψ, ψ' := b ψ' }.top P.B z j - (G.worth none z ψ ψ' j - d j) - P.B / 2) ∈ …
    --> ⊢ target none (frac X.sp) j ≤ target m.mode (fun x => frac Y.sp x + ↑D / ↑N) j
    exacts [sub_le_iff_le_add'.1 this.2, le_rfl]
  have k : tot G.y G.K (P.moves N hD).κ ≤ P.θ * (P.L * 1) := by
    rw [tot, sum_eq_single_of_mem 0 (by simp) (by simp +contextual [moves, unseen])]
    --> ⊢ lam G.y 0 * (P.moves N hD).κ 0 ≤ P.θ * (↑P.L * 1)
    have := G.hy.pos 0
    --> this : 0 < G.y 0
    grw [← (div_le_iff₀ this).2 P.fine.inner]
    --> ⊢ lam G.y 0 * (P.moves N hD).κ 0 ≤ 1 / G.y 0 * (↑P.L * 1)
    simp [moves, unseen, lam, this, mul_le_of_le_one_right, (log_le_sub_one_of_pos two_pos).trans_eq (c := 1) (by ring)]
  have e := h1.energy P.B
  --> e : ∑ u, ((Y.next (marks Y.σ v.mv.mode r i) i v).cost u + P.B * G.num (v.mv.price ((Y.next (marks Y.σ v.mv.mode r i) i v).sp u))) + (Y.take (marks Y.σ v.mv.mode r i) i v).2.value P.B (Tr.ofSpin ∘ (Y.next (marks Y.σ v.mv.mode r i) i v).spin ∘ (Y.take (marks Y.σ v.mv.mode r i) i v).1) ≤ ∑ u, (Y.cost u + P.B * G.num (v.mv.price (Y.sp u))) + v.value P.B (Tr.ofSpin ∘ Y.spin ∘ i)
  --> ⊢ (long)
  have e1 := h1.dist_next (D := D)
  --> e1 : (G.space D N).dist Y (Y.next (marks Y.σ v.mv.mode r i) i v) ≤ 8 * P.L  ⊢ (long)
  grw [k, Game.costs, Game.costs, show (G.space D N).spin X ∘ i = _ from h3]
  change State.excess _ _ (Y.next _ i v) - _ + (Y.take _ i v).2.value _ (_ ∘ (Y.next _ i v).spin ∘ (Y.take _ i v).1) +
    4 * P.θ * (P.L * (5 + P.B)) + _ + _ ≤ v.value _ _
  generalize Y.next _ i v = Z at e e1 ⊢
  --> Z : State G N
  --> e : ∑ u, (Z.cost u + P.B * G.num (v.mv.price (Z.sp u))) + … P.B (Tr.ofSpin ∘ Z.spin ∘ …) ≤ …
  --> e1 : (G.space D N).dist Y Z ≤ 8 * P.L  ⊢ (long)
  obtain ⟨d', d1, d2⟩ := hc Y Z (by omega) (by linarith [(G.space D N).triangle Y X Z, (G.space D N).dist_comm X Y])
  --> d' : Sp G.J → ℝ;  d1 : ∀ (j : Sp G.J), |d' j - d j| ≤ P.B * ϱ
  --> d2 : 5 * E * P.θ * ↑P.L + (log (fee G.K G.Mv) + 7) / G.y G.K ≤ g * ↑P.L + (c' (frac Z.sp) - c (frac Y.sp) - ∑ j, d' j * (frac Z.sp j - frac Y.sp j)) * ↑N
  --> ⊢ (long)
  have e2 : (∑ j, (P.B * G.num (pr j) + d' j - P.B / 2) * (frac Y.sp j - frac Z.sp j)) * N ≤ 80 * G.y G.K * P.L := by
    grw [sum_le_card_nsmul _ _ ((P.B * ϱ + P.B * ϱ) * ((8 * P.L : ℕ) / N)) fun j _ => ?_]
    --> ⊢ #univ • ((P.B * ϱ + P.B * ϱ) * (↑(8 * P.L) / ↑N)) * ↑N ≤ 80 * G.y G.K * ↑P.L
    · refine le_of_eq_of_le (b := 16 * P.L * P.B * (G.size * ϱ)) (by simp; field) ?_
      --> ⊢ 16 * ↑P.L * P.B * (↑G.size * ϱ) ≤ 80 * G.y G.K * ↑P.L
      rw [hϱ]; /-> ⊢ 16 * ↑P.L * P.B * G.y G.K ^ 2 ≤ 80 * G.y G.K * ↑P.L -/ linear_combination 16 * G.y G.K * P.L * (y2 + 3 * hy.le + 4 * zero_le_one' ℝ)
    --> j : Sp G.J;  x✝ : j ∈ univ
    --> ⊢ (P.B * G.num (pr j) + d' j - P.B / 2) * (frac Y.sp j - frac Z.sp j) ≤ (P.B * ϱ + P.B * ϱ) * (↑(8 * P.L) / ↑N)
    grw [le_abs_self (_ * (_ - _)), abs_mul, abs_frac_sub e1, ← (abs_add_le ..).trans (add_le_add (p3 j) (d1 j))]
    --> ⊢ |P.B * G.num (pr j) + d' j - P.B / 2| * (↑(8 * P.L) / ↑N) ≤ |P.B * G.num (pr j) + d j - P.B / 2 + (d' j - d j)| * (↑(8 * P.L) / ↑N)
    exact le_of_eq (by ring_nf)
  have e3 := (near hq ω ω' ψ ψ').2
  --> e3 : ∑ j, target μ (frac X.sp) j * ({ mode := μ, price := pr, ω := ω, ω' := ω', ψ := b ψ, ψ' := b ψ' }.top P.B z j - (G.worth μ z ψ ψ' j - d j) - P.B / 2) ≤ 7 * G.y G.K + G.y G.K
  --> ⊢ (long)
  have e4 := (near hp ω' ω ψ' ψ).1
  --> e4 : -(7 * G.y G.K + G.y G.K) ≤ ∑ j, frac X.sp j * ({ mode := μ, price := pr, ω := ω', ω' := ω, ψ := b ψ', ψ' := b ψ }.top P.B z j - (G.worth μ z ψ' ψ j - d j) - P.B / 2)
  --> ⊢ (long)
  have e5 : (96 + 2 * E) * G.y G.K + (21 + 4 * P.B) * P.θ ≤ 5 * E * P.θ := by nlinarith only [P.fine.outer, hy, E0, hB]
  rw [add_assoc (_ - _) (log _), add_div (_ - _), show ∀ a b, (κ + P.L * -(G.y G.K * a) - (κ + P.L * -(G.y G.K * b))) / G.y G.K =
    P.L * (b - a) from fun _ _ => by field]
  simp only [sum_add_distrib, sum_frac _ fun j => P.B * G.num (pr j), show v.mv.price = pr from congrArg Mv.price hv] at e
  --> e : ∑ x, Z.cost x + ↑N * ∑ j, frac Z.sp j * (P.B * G.num (pr j)) + … ≤ ∑ x, Y.cost x + ↑N * ∑ j, frac Y.sp j * (P.B * G.num (pr j)) + …
  --> ⊢ (long)
  simp only [mul_comm _ (frac _ _ - _)] at e2 d2
  --> e2 : (∑ x, (frac Y.sp x - frac Z.sp x) * (P.B * G.num (pr x) + d' x - P.B / 2)) * ↑N ≤ 80 * G.y G.K * ↑P.L
  --> d2 : … ≤ g * ↑P.L + (c' (frac Z.sp) - c (frac Y.sp) - ∑ x, (frac Z.sp x - frac Y.sp x) * d' x) * ↑N
  --> ⊢ (long)
  simp only [mul_sub, sub_mul, mul_add, sum_sub_distrib, sum_add_distrib, ← sum_mul, hq.2, (frac_mem _).2] at e2 e3 e4 d2 hg
  --> e2 : (∑ x, frac Y.sp x * (P.B * G.num (pr x)) - ∑ x, frac Z.sp x * (P.B * G.num (pr x)) + (∑ x, frac Y.sp x * d' x - ∑ x, frac Z.sp x * d' x)) * ↑N - (1 * (P.B / 2) * ↑N - 1 * (P.B / 2) * ↑N) ≤ 80 * G.y G.K * ↑P.L
  --> e3 : ∑ x, target μ (frac X.sp) x * … P.B z x - (∑ x, target μ (frac X.sp) x * G.worth μ z ψ ψ' x - ∑ x, target μ (frac X.sp) x * d x) - 1 * (P.B / 2) ≤ 7 * G.y G.K + G.y G.K
  --> e4 : -(7 * G.y G.K + G.y G.K) ≤ ∑ x, frac X.sp x * … P.B z x - (∑ x, frac X.sp x * G.worth μ z ψ' ψ x - ∑ x, frac X.sp x * d x) - 1 * (P.B / 2)
  --> d2 : … ≤ g * ↑P.L + (c' (frac Z.sp) * ↑N - c (frac Y.sp) * ↑N - ((∑ x, frac Z.sp x * d' x) * ↑N - (∑ x, frac Y.sp x * d' x) * ↑N))
  --> hg : ∑ x, target μ (frac X.sp) x * G.worth μ z ψ ψ' x - ∑ x, target μ (frac X.sp) x * d x + g ≤ ∑ x, frac X.sp x * G.worth μ z ψ' ψ x - ∑ x, frac X.sp x * d x
  --> ⊢ (long)
  simp only [m, Mv.rev, State.excess]
  linear_combination e + d2 + e2 + (P.L : ℝ) * (e3 + e4 + e5 + hg)

structure Smooth (c dt : ℝ → (Sp J → ℝ) → ℝ) (d : ℝ → (Sp J → ℝ) → Sp J → ℝ) : Prop where
  flip : ∀ t p, c t (p ∘ Sp.flip) = c t p
  cont : ∀ q : ℝ × (Sp J → ℝ), (∀ j, 0 ≤ q.2 j) → ContinuousAt (fun q => (dt q.1 q.2, d q.1 q.2)) q
  deriv : ∀ {t : ℝ → ℝ} {p : ℝ → Sp J → ℝ} {t' s} {p' : Sp J → ℝ}, (∀ j, 0 ≤ p s j) → HasDerivAt t t' s →
    (∀ j, HasDerivAt (p · j) (p' j) s) → HasDerivAt (fun s => c (t s) (p s)) (dt (t s) (p s) * t' + ∑ j, d (t s) (p s) j * p' j) s

def dom {J} [Fintype J] : Set (ℝ × (Sp J → ℝ)) := Set.Icc 0 1 ×ˢ stdSimplex ℝ (Sp J)

theorem convex_dom : Convex ℝ (@dom J _) := (convex_Icc 0 1).prod (convex_stdSimplex ..)

theorem Smooth.mvt {c dt d} (h : @Smooth J _ c dt d) {a b} (ha : a ∈ dom) (hb : b ∈ dom) :
    ∃ q ∈ segment ℝ a b, c b.1 b.2 - c a.1 a.2 - ∑ j, d q.1 q.2 j * (b.2 j - a.2 j) = dt q.1 q.2 * (b.1 - a.1) := by
  have e (a b s : ℝ) := (hasDerivAt_mul_const (x := s) (b - a)).const_add a
  --> e : ∀ (a b s : ℝ), HasDerivAt (fun x => a + x * (b - a)) (b - a) s
  have k (s hs) := h.deriv (p := fun s j => _) (convex_dom.add_smul_sub_mem ha hb (t := s) hs).2.1 (e a.1 b.1 s) fun j => e (a.2 j) (b.2 j) s
  --> k : ∀ s ∈ Set.Icc 0 1, HasDerivAt (fun s => c (a.1 + s * (b.1 - a.1)) fun j => a.2 j + s * (b.2 j - a.2 j)) ((dt (a.1 + s * (b.1 - a.1)) fun j => a.2 j + s * (b.2 j - a.2 j)) * (b.1 - a.1) + ∑ j, d (a.1 + s * (b.1 - a.1)) (fun j => a.2 j + s * (b.2 j - a.2 j)) j * (b.2 j - a.2 j)) s
  obtain ⟨s, hs, e⟩ := exists_hasDerivAt_eq_slope _ _ one_pos (HasDerivAt.continuousOn k) fun s h => k s (Set.Ioo_subset_Icc_self h)
  --> s : ℝ;  hs : s ∈ Set.Ioo 0 1
  --> e : (dt (a.1 + s * (b.1 - a.1)) fun j => a.2 j + s * (b.2 j - a.2 j)) * (b.1 - a.1) + ∑ j, d (a.1 + s * (b.1 - a.1)) (fun j => a.2 j + s * (b.2 j - a.2 j)) j * (b.2 j - a.2 j) = ((c (a.1 + 1 * (b.1 - a.1)) fun j => a.2 j + 1 * (b.2 j - a.2 j)) - c (a.1 + 0 * (b.1 - a.1)) fun j => a.2 j + 0 * (b.2 j - a.2 j)) / (1 - 0)
  exact ⟨_, (segment_eq_image' ..).ge ⟨s, Set.Ioo_subset_Icc_self hs, rfl⟩, sub_eq_of_eq_add (Eq.trans (by simp) e.symm)⟩

theorem Hard.flow {B} (B0 : 0 < B) (hε : 0 < ε) : ∃ θ > 0, ∀ {G : Rich} {s c dt d}, G.Fine θ → Smooth c dt d → Hard G s (c 1) →
    (∀ t ∈ Set.Icc 0 1, ∀ p ∈ stdSimplex ℝ _, 0 ≤ c t p →
      ε ≤ p .null ∧ -B ≤ dt t p - ε ∧ (∀ j, |d t p j| ≤ B) ∧ ∀ z, G.Critical ε p (d t p) z → ε ≤ dt t p) → Hard G s (c 0) := by
  obtain ⟨R, hR⟩ := (large_mul (B + ε) hε).exists
  --> R : ℕ;  hR : B + ε ≤ ε * ↑R
  let E := (5 + 2 * B + 1) ^ 2 + 15
  obtain ⟨θ, θ0 : 0 < θ, θ1, θ2, θ3, θ4⟩ := (eventually_mem_nhdsWithin.and <| (small_mul 5 one_pos).and <|
    (small_mul E one_pos).and <| (small_mul (40 * E * R) hε).and (small_mul 2 hε)).exists
  --> θ : ℝ;  θ0 : 0 < θ;  θ1 : 5 * θ ≤ 1;  θ2 : E * θ ≤ 1;  θ3 : 40 * E * ↑R * θ ≤ ε;  θ4 : 2 * θ ≤ ε
  refine ⟨θ, θ0, fun {G s c dt d} hG hc h H η hη => ?_⟩
  --> G : Rich;  s : Bool;  c dt : ℝ → (Sp G.J → ℝ) → ℝ;  d : ℝ → (Sp G.J → ℝ) → Sp G.J → ℝ;  hG : G.Fine θ
  --> hc : Smooth c dt d;  h : Hard G s (c 1)
  --> H : ∀ t ∈ Set.Icc 0 1, ∀ p ∈ stdSimplex ℝ (Sp G.J), 0 ≤ c t p → ε ≤ p Sp.null ∧ -B ≤ dt t p - ε ∧ (∀ (j : Sp G.J), |d t p j| ≤ B) ∧ ∀ (z : Tr (G.K + 1)), G.Critical ε p (d t p) z → ε ≤ dt t p
  --> η : ℝ;  hη : η > 0
  --> ⊢ ∀ᶠ (D : ℕ) (N : ℕ) in Filter.atTop, (G.space D N).Blocked (State.flip s) (State.excess (c 0) η)
  have cpt : IsCompact (@dom G.J _) := isCompact_Icc.prod (isCompact_stdSimplex ..)
  --> cpt : IsCompact dom
  have cont := continuousOn_of_forall_continuousAt (s := dom) fun q h => hc.cont q h.2.1
  --> cont : ContinuousOn (fun q => (dt q.1 q.2, d q.1 q.2)) dom
  have m0 : 0 < G.size := Fintype.card_pos
  have hy := G.hy.pos G.K
  --> hy : 0 < G.y G.K
  obtain ⟨Λ, hΛ, Λ0⟩ := ((large_mul (8 * ((log (fee G.K G.Mv) + 7) / G.y G.K)) hε).and (Filter.eventually_gt_atTop 0)).exists
  --> Λ : ℕ;  hΛ : 8 * ((log (fee G.K G.Mv) + 7) / G.y G.K) ≤ ε * ↑Λ;  Λ0 : 0 < Λ
  let P : G.Kit := ⟨R * Λ, 2 * B, (ε ^ 4 / 2 * exp (-(G.y G.K * (5 + 2 * B + 1)))) ^ (R * Λ) / Fintype.card (G.Val (R * Λ)), θ,
    by positivity, by positivity, ⟨by positivity, by linarith⟩, hG⟩
  obtain ⟨r, r0, hr⟩ := Metric.uniformContinuousOn_iff_le.1 (cpt.uniformContinuousOn_of_continuous cont) (2 * B * (G.y G.K ^ 2 / G.size) ⊓ θ) (by positivity)
  --> r : ℝ;  r0 : r > 0
  --> hr : ∀ x ∈ dom, ∀ y ∈ dom, dist x y ≤ r → dist (dt x.1 x.2, d x.1 x.2) (dt y.1 y.2, d y.1 y.2) ≤ min (2 * B * (G.y G.K ^ 2 / ↑G.size)) θ
  filter_upwards [h _ (half_pos hη), Filter.eventually_gt_atTop (16 * P.L)] with D h hD
  --> D : ℕ
  --> h : ∀ᶠ (N : ℕ) in Filter.atTop, (G.space D N).Blocked (State.flip s) (State.excess (c 1) (η / 2))
  --> hD : 16 * P.L < D
  --> ⊢ ∀ᶠ (N : ℕ) in Filter.atTop, (G.space D N).Blocked (State.flip s) (State.excess (c 0) η)
  have large (C) {ε : ℝ} (hε) := (large_mul C hε).mono fun N => div_le_of_le_mul₀ (c := ε) N.cast_nonneg hε.le
  --> large : ∀ (C : ℝ) {ε : ℝ}, 0 < ε → ∀ᶠ (x : ℕ) in Filter.atTop, C / ↑x ≤ ε
  filter_upwards [h, large_neZero, deform P.game D (6 + 8 * G.size * Fintype.card G.F.A) (half_pos hη), 
    large D (half_pos (div_pos (pow_pos hy 2) (Nat.cast_pos.2 m0))),
    large (10 * P.L * (D + 10 * P.L)) (half_pos P.game.addition.choose_spec.1), large (2 * D : ℕ) r0,
    Filter.eventually_ge_atTop Λ] with N h hN df n1 n2 n3 n4
  --> N : ℕ;  h : (G.space D N).Blocked (State.flip s) (State.excess (c 1) (η / 2));  hN : NeZero N
  --> n1 : ↑D / ↑N ≤ G.y G.K ^ 2 / ↑G.size / 2;  n2 : 10 * ↑P.L * (↑D + 10 * ↑P.L) / ↑N ≤ ⋯.choose / 2
  --> n3 : ↑(2 * D) / ↑N ≤ r;  n4 : Λ ≤ N
  obtain ⟨T, T0, T1, T2⟩ : ∃ T > 0, N ≤ Λ * T ∧ Λ * T ≤ 2 * N :=
    ⟨N / Λ + 1, by simp, (Nat.lt_mul_div_succ N Λ0).le, by linarith [N.mul_div_le Λ]⟩
  refine (df (P.moves N hD) T (fun t => State.excess (c (t / T)) (η / 2)) (by simp; omega) (by simp; /-> ⊢ N * 4 + G.size * (Fintype.card G.F.A * (N * 2 * 2 * 2)) + T ≤ (6 + 8 * G.size * Fintype.card G.F.A) * N -/ nlinarith only [T2, Λ0])
    (flip_symmetry s) (fun t X => X.excess_flip (hc.flip _) ..) (by simpa [T0.ne']) fun t ht X hX => ?_).mono
    fun X => by simp [State.excess]; /-> X : State G N  ⊢ ∑ u, X.cost u - (c 0 (frac X.sp) - η / 2) * ↑N + η / 2 * ↑N ≤ ∑ u, X.cost u - (c 0 (frac X.sp) - η) * ↑N -/ linarith
  --> t : ℕ;  ht : t < T;  X : State G N;  hX : State.excess (c (↑t / ↑T)) (η / 2) X ≤ 0
  --> ⊢ (P.moves N hD).Play (⋯.choose / 2) (State.excess (c (↑t / ↑T)) (η / 2)) (State.excess (c (↑(t + 1) / ↑T)) (η / 2)) X
  clear df h
  --> h : ∀ᶠ (N : ℕ) in Filter.atTop, (G.space D N).Blocked (State.flip s) (State.excess (c 1) (η / 2))
  have mem {t} (h : t ≤ T) (X : State G N) : ((t : ℝ) / T, frac X.sp) ∈ dom :=
    ⟨unitInterval.div_mem (by simp) (by simp) (by simpa), frac_mem _⟩
  obtain ⟨H1, H3, H4, H2⟩ := H _ (mem ht.le X).1 _ (frac_mem X.sp) (by
    --> ⊢ 0 ≤ c (↑t / ↑T, frac X.sp).1 (frac X.sp)
    grw [State.excess, ← sum_nonneg (f := X.cost) fun _ _ => (pv_mem G.hy ..).1] at hX
    --> hX : 0 - (c (↑t / ↑T) (frac X.sp) - η / 2) * ↑N ≤ 0
    exact (half_pos hη).le.trans (by simpa [hN.pos] using hX))
  --> H1 : ε ≤ frac X.sp Sp.null;  H3 : -B ≤ dt (↑t / ↑T, frac X.sp).1 (frac X.sp) - ε
  --> H4 : ∀ (j : Sp G.J), |d (↑t / ↑T, frac X.sp).1 (frac X.sp) j| ≤ B
  --> H2 : ∀ (z : Tr (G.K + 1)), G.Critical ε (frac X.sp) (d (↑t / ↑T, frac X.sp).1 (frac X.sp)) z → ε ≤ dt (↑t / ↑T, frac X.sp).1 (frac X.sp)
  rify at T1 T2
  --> T1 : ↑N ≤ ↑Λ * ↑T;  T2 : ↑Λ * ↑T ≤ 2 * ↑N
  rw [← div_le_iff₀ (by positivity)] at T1
  --> T1 : ↑N / ↑T ≤ ↑Λ
  rw [← le_div_iff₀ (by positivity)] at T2
  --> T2 : ↑Λ ≤ 2 * ↑N / ↑T
  obtain ⟨g, g1, g2⟩ : ∃ g, (∀ z, ¬ G.Critical g (frac X.sp) (d (t / T) (frac X.sp)) z) ∧
      ∀ a, dt (t / T) (frac X.sp) - a ≤ θ → ε * Λ / 4 ≤ g * (R * Λ) + a * (N / T) := by
    obtain ⟨z, h⟩ | h := exists_or_forall_not (G.Critical ε (frac X.sp) (d (t / T) (frac X.sp)))
    --> z : Tr (G.K + 1);  h : G.Critical ε (frac X.sp) (d (↑t / ↑T) (frac X.sp)) z
    · exact ⟨0, fun z h => (h none z z).ne (add_zero _).symm, fun a b => by
        --> a : ℝ;  b : dt (↑t / ↑T) (frac X.sp) - a ≤ θ  ⊢ ε * ↑Λ / 4 ≤ 0 * (↑R * ↑Λ) + a * (↑N / ↑T)
        linear_combination (N / T) * (b + H2 z h + θ4 / 2) + ε / 4 * T2⟩
    --> h : ∀ (a : Tr (G.K + 1)), ¬G.Critical ε (frac X.sp) (d (↑t / ↑T) (frac X.sp)) a
    · exact ⟨ε, h, fun a b => by linear_combination (N / T) * (b + H3 + θ4 + θ0.le) + B * T1 + (Λ : ℝ) * (hR + 3 / 4 * hε.le)⟩
  refine P.play hD _ le_rfl θ2 (mul_pos two_pos B0) hε H1 rfl (by field) n1 n2
    (fun j => (H4 j).trans (by simp [P])) g1 fun Y Z hY hZ => ?_
  --> Y Z : State G N;  hY : (G.space D N).dist X Y ≤ 2 * D;  hZ : (G.space D N).dist X Z ≤ 2 * D
  --> ⊢ ∃ d', (∀ (j : Sp G.J), |d' j - d (↑t / ↑T, frac X.sp).1 (frac X.sp) j| ≤ P.B * (G.y G.K ^ 2 / ↑G.size)) ∧ 5 * ((5 + P.B + 1) ^ 2 + 15) * P.θ * ↑P.L + (log (fee G.K G.Mv) + 7) / G.y G.K ≤ g * ↑P.L + (c (↑(t + 1) / ↑T) (frac Z.sp) - c (↑t / ↑T) (frac Y.sp) - ∑ j, d' j * (frac Z.sp j - frac Y.sp j)) * ↑N
  obtain ⟨q, hq, e⟩ := hc.mvt (mem ht.le Y) (mem ht Z)
  --> q : ℝ × (Sp G.J → ℝ);  hq : q ∈ segment ℝ (↑t / ↑T, frac Y.sp) (↑t.succ / ↑T, frac Z.sp)
  --> e : c (↑t.succ / ↑T, frac Z.sp).1 (↑t.succ / ↑T, frac Z.sp).2 - c (↑t / ↑T, frac Y.sp).1 (↑t / ↑T, frac Y.sp).2 - ∑ j, d q.1 q.2 j * ((↑t.succ / ↑T, frac Z.sp).2 j - (↑t / ↑T, frac Y.sp).2 j) = dt q.1 q.2 * ((↑t.succ / ↑T, frac Z.sp).1 - (↑t / ↑T, frac Y.sp).1)
  have e1 : ((t + 1 : ℕ) / T - t / T : ℝ) = 1 / T := by push_cast; /-> ⊢ (↑t + 1) / ↑T - ↑t / ↑T = 1 / ↑T -/ ring
  have ball {Y} (h : (G.space D N).dist X Y ≤ 2 * D) {a : ℝ} (ha : |a - t / T| ≤ r) :
      (a, frac Y.sp) ∈ Metric.closedBall ((t / T : ℝ), frac X.sp) r :=
    max_le ha ((dist_pi_le_iff r0.le).2 fun j => (abs_sub_comm ..).trans_le ((abs_frac_sub h j).trans n3))
  have q1 := convex_dom.segment_subset (mem ht.le Y) (mem ht Z) hq
  --> q1 : q ∈ dom
  obtain ⟨q2, q3⟩ := max_le_iff.1 <| hr q q1 _ (mem ht.le X) <| (convex_closedBall ..).segment_subset (ball hY (by simp [r0.le]))
    (ball hZ (by
      --> ⊢ |↑t.succ / ↑T - ↑t / ↑T| ≤ r
      have : 0 < R := Nat.pos_of_ne_zero fun h => by simp [h] at hR; /-> h : R = 0;  hR : B + ε ≤ 0  ⊢ False -/ linarith
      have : Λ ≤ 2 * D := by nlinarith only [show 16 * (R * Λ) < D from hD, this]
      grw [e1, ← n3, ← this, ← T1]
      --> ⊢ |1 / ↑T| ≤ ↑N / ↑T / ↑N
      simp [div_right_comm _ (T : ℝ), hN.ne])) hq
  --> q2 : dist (dt q.1 q.2, d q.1 q.2).1 (dt (↑t / ↑T, frac X.sp).1 (↑t / ↑T, frac X.sp).2, d (↑t / ↑T, frac X.sp).1 (↑t / ↑T, frac X.sp).2).1 ≤ min (2 * B * (G.y G.K ^ 2 / ↑G.size)) θ
  --> q3 : dist (dt q.1 q.2, d q.1 q.2).2 (dt (↑t / ↑T, frac X.sp).1 (↑t / ↑T, frac X.sp).2, d (↑t / ↑T, frac X.sp).1 (↑t / ↑T, frac X.sp).2).2 ≤ min (2 * B * (G.y G.K ^ 2 / ↑G.size)) θ
  refine ⟨d q.1 q.2, fun j => (dist_le_pi_dist _ _ j).trans (le_min_iff.1 q3).1, ?_⟩
  --> ⊢ … ≤ g * ↑P.L + (… - ∑ j, d q.1 q.2 j * (frac Z.sp j - frac Y.sp j)) * ↑N
  rw [e, e1, Nat.cast_mul]
  --> ⊢ 5 * ((5 + P.B + 1) ^ 2 + 15) * P.θ * (↑R * ↑Λ) + (log (fee G.K G.Mv) + 7) / G.y G.K ≤ g * (↑R * ↑Λ) + dt q.1 q.2 * (1 / ↑T) * ↑N
  linear_combination g2 _ (le_min_iff.1 (abs_sub_le_iff.1 q2).2).2 + hΛ / 8 + Λ / 8 * θ3

end
end CS.Gen

end

section -- Low.Gen.Strategy


/-! A barrier as a function of the composition, with penalties. Its critical points are those of the statement. -/

set_option maxHeartbeats 200000

namespace CS.Gen
open Finset Real Trial Core Function Cav Topology
open scoped Classical
noncomputable section

variable {J : Type} [Fintype J] {ε t κ η δ B C s : ℝ} {p : Sp J → ℝ} {a b : Barrier J}

def supply (δ : ℝ) (p : Sp J → ℝ) (i : J × Bool) : ℝ := p (.field i) / (p .vertex + δ)

/-- The Lagrange multiplier for the number of fields. -/
def mult (τ δ : ℝ) (p : Sp J → ℝ) : ℝ := 2 * (∑ i, p (.field i) - τ * (p .vertex + δ)) / δ ^ 4

theorem field_eq (h : 0 < p .vertex + δ) (i) : p (.field i) = (p .vertex + δ) * supply δ p i := (mul_div_cancel₀ _ h.ne').symm

namespace Barrier

def strat (b : Barrier J) (t η δ : ℝ) (p : Sp J → ℝ) : ℝ := (p .vertex + δ) * b.val (supply δ p) -
  ((∑ i, p (.field i) - b.τ * (p .vertex + δ)) ^ 2 + (p .null - δ) ^ 2) / δ ^ 4 - t * (p .vertex + δ) ^ 2 - η

def sells (b : Barrier J) (t δ : ℝ) (p : Sp J → ℝ) : Sp J → ℝ
  | .null => -2 * (p .null - δ) / δ ^ 4
  | .wire => 0
  | .vertex => b.val (supply δ p) - ∑ i, supply δ p i * b.grad (supply δ p) i + b.τ * mult b.τ δ p - 2 * (t * (p .vertex + δ))
  | .field i => b.grad (supply δ p) i - mult b.τ δ p

theorem Tame.mono (h : b.Tame B) (e : B ≤ C) : b.Tame C := { h with
  τ_mem := ⟨h.1.1, h.1.2.trans e⟩
  val_le X x := by grw [h.2 X x, e]
  grad_le X x i := by grw [h.3 X x, e] }

theorem Tame.mix (ha : a.Tame B) (hb : b.Tame B) (hs : s ∈ Set.Icc 0 1) : (a.mix b s).Tame B := by
  have k {l u x y : ℝ} (hx : x ∈ _) (hy : y ∈ _) := convex_Icc l u hx hy (sub_nonneg.2 hs.2) hs.1 (sub_add_cancel ..)
  --> k : ∀ {l u x y : ℝ}, x ∈ Set.Icc l u → y ∈ Set.Icc l u → (1 - s) • x + s • y ∈ Set.Icc l u
  obtain ⟨_, _⟩ := ha.cont
  --> left✝ : Continuous a.val;  right✝ : Continuous a.grad
  obtain ⟨_, _⟩ := hb.cont
  --> left✝ : Continuous b.val;  right✝ : Continuous b.grad
  refine ⟨k ha.1 hb.1, fun X x => abs_le.2 (k (abs_le.1 (ha.2 X x)) (abs_le.1 (hb.2 X x))),
    fun X x i => abs_le.2 (k (abs_le.1 (ha.3 X x i)) (abs_le.1 (hb.3 X x i))), ?_, ⟨?_, ?_⟩,
    fun h => (((ha.deriv h).const_mul _).add ((hb.deriv h).const_mul _)).congr_deriv ?_⟩ <;>
    simp only [Barrier.mix, ha.flip, hb.flip, implies_true, add_mul, sum_add_distrib, mul_sum, mul_assoc] <;> fun_prop

theorem Tame.le (h : b.Tame B) {X} (x : 0 ≤ X) (hX : ∑ i, X i ≤ B + 1) (hC : B * (1 + (B + 1)) ^ 2 ≤ C) :
    |b.val X| ≤ C ∧ ∀ i, |b.grad X i| ≤ C := by
  have := Fintype.sum_nonneg x
  --> this : 0 ≤ ∑ i, X i
  have := h.1.1.trans h.1.2
  --> this : 0 ≤ B
  grw [← hX] at hC
  --> hC : B * (1 + ∑ i, X i) ^ 2 ≤ C
  exact ⟨(h.2 X x).trans hC, fun i => (h.3 X x i).trans hC⟩

theorem smooth (ha : a.Tame B) (hb : b.Tame B) (hδ : 0 < δ) (t κ η) : Smooth (fun s => (a.mix b s).strat (t * exp (s * κ)) η δ)
    (fun s p => (p .vertex + δ) * (b.val (supply δ p) - a.val (supply δ p) + (b.τ - a.τ) * mult (a.mix b s).τ δ p -
      κ * (t * exp (s * κ) * (p .vertex + δ)))) fun s => (a.mix b s).sells (t * exp (s * κ)) δ where
  flip s p := by
    --> ⊢ (a.mix b s).strat (t * rexp (s * κ)) η δ (p ∘ Sp.flip) = (a.mix b s).strat (t * rexp (s * κ)) η δ p
    have {b : Barrier J} (h : b.Tame B) : b.val (supply δ (p ∘ Sp.flip)) = _ := h.flip (supply δ p)
    --> this : ∀ {b : Barrier J}, b.Tame B → b.val (supply δ (p ∘ Sp.flip)) = b.val (supply δ p)
    simp [strat, mix, this, ha, hb, Sp.flip, Fintype.sum_prod_type, add_comm]
  cont q h := by
    --> ⊢ ContinuousAt (fun q => ((q.2 Sp.vertex + δ) * (b.val (supply δ q.2) - a.val (supply δ q.2) + (b.τ - a.τ) * mult (a.mix b q.1).τ δ q.2 - κ * (t * rexp (q.1 * κ) * (q.2 Sp.vertex + δ))), (a.mix b q.1).sells (t * rexp (q.1 * κ)) δ q.2)) q
    obtain ⟨_, _⟩ := ha.cont
    --> left✝ : Continuous a.val;  right✝ : Continuous a.grad
    obtain ⟨_, _⟩ := hb.cont
    --> left✝ : Continuous b.val;  right✝ : Continuous b.grad
    have := (add_pos_of_nonneg_of_pos (h .vertex) hδ).ne'
    --> this : q.2 Sp.vertex + δ ≠ 0
    refine .prodMk (by unfold mult supply mix; fun_prop (disch := exact this)) (continuousAt_pi.2 fun j => ?_)
    --> j : Sp J  ⊢ ContinuousAt (fun y => (a.mix b y.1).sells (t * rexp (y.1 * κ)) δ y.2 j) q
    cases j <;> unfold sells mult supply mix <;> dsimp only <;> fun_prop (disch := exact this)
  deriv {_ p _ s p'} h ht hp := by
    --> ⊢ HasDerivAt (fun s => (a.mix b (x✝¹ s)).strat (t * rexp (x✝¹ s * κ)) η δ (p s)) ((p s Sp.vertex + δ) * (b.val (supply δ (p s)) - a.val (supply δ (p s)) + (b.τ - a.τ) * mult (a.mix b (x✝¹ s)).τ δ (p s) - κ * (t * rexp (x✝¹ s * κ) * (p s Sp.vertex + δ))) * x✝ + ∑ j, (a.mix b (x✝¹ s)).sells (t * rexp (x✝¹ s * κ)) δ (p s) j * p' j) s
    have w0 := add_pos_of_nonneg_of_pos (h .vertex) hδ
    --> w0 : 0 < p s Sp.vertex + δ
    have w := (hp .vertex).add_const δ
    --> w : HasDerivAt (fun x => p x Sp.vertex + δ) (p' Sp.vertex) s
    have x (i) : HasDerivAt (fun s => supply δ (p s) i) ((p' (.field i) - p' .vertex * supply δ (p s) i) / (p s .vertex + δ)) s :=
      ((hp _).div w w0.ne').congr_deriv (by rw [supply]; /-> i : J × Bool  ⊢ (p' (Sp.field i) * (p s Sp.vertex + δ) - p s (Sp.field i) * p' Sp.vertex) / (p s Sp.vertex + δ) ^ 2 = (p' (Sp.field i) - p' Sp.vertex * (p s (Sp.field i) / (p s Sp.vertex + δ))) / (p s Sp.vertex + δ) -/ field)
    have k {f g f' g'} (hf : HasDerivAt f f' s) (hg : HasDerivAt g g' s) := ((ht.const_sub 1).mul hf).add (ht.mul hg)
    --> k : ∀ {f g : ℝ → ℝ} {f' g' : ℝ}, HasDerivAt f f' s → HasDerivAt g g' s → HasDerivAt ((fun x => 1 - x✝¹ x) * f + x✝¹ * g) (-x✝ * f s + (1 - x✝¹ s) * f' + (x✝ * g s + x✝¹ s * g')) s
    refine (((w.mul (k (ha.deriv x) (hb.deriv x))).sub (((((HasDerivAt.fun_sum fun _ _ => hp _).sub
      ((k (hasDerivAt_const ..) (hasDerivAt_const ..)).mul w)).pow 2).add (((hp _).sub_const δ).pow 2)).div_const _)).sub
      (((ht.mul_const κ).exp.const_mul t).mul (w.pow 2))).sub_const η |>.congr_deriv ?_
    have e (f : _ → ℝ) (u X) : ∑ i, f i * (a.mix b u).grad X i = (1 - u) * ∑ i, a.grad X i * f i + u * ∑ i, b.grad X i * f i := by
      simp only [mul_sum, ← sum_add_distrib, mix]; congr! 1; /-> ht : HasDerivAt x✝² x✝¹ s;  k : ∀ {f g : ℝ → ℝ} {f' g' : ℝ}, HasDerivAt f f' s → HasDerivAt g g' s → HasDerivAt ((fun x => 1 - x✝² x) * f + x✝² * g) (-x✝¹ * f s + (1 - x✝² s) * f' + (x✝¹ * g s + x✝² s * g')) s;  x✝ : J × Bool;  a✝ : x✝ ∈ univ  ⊢ f x✝ * ((1 - u) * a.grad X x✝ + u * b.grad X x✝) = (1 - u) * (a.grad X x✝ * f x✝) + u * (b.grad X x✝ * f x✝) -/ ring
    simp only [sum_sp, sells, ← mul_div_assoc, ← sum_div, mul_comm (grad .. - _), mul_sub (grad ..), mul_sub (p' _), sum_sub_distrib, e,
      mul_left_comm (grad ..) (p' _), ← sum_mul, ← mul_sum]
    simp [mix]
    rw [mult]; field

variable (b B δ p) in
structure Region : Prop where
  nonneg : 0 ≤ supply δ p
  mass : |∑ i, p (.field i) - b.τ * (p .vertex + δ)| ≤ δ / 2
  null : |p .null - δ| ≤ δ / 2
  wire : 1 / 2 ≤ p .wire
  le : ∑ i, supply δ p i ≤ B + 1

theorem Tame.region (hb : b.Tame B) (hp : p ∈ stdSimplex ℝ _) (h : 0 ≤ b.strat t η δ p) (b1 : 1 ≤ B) (hC : B * (1 + (B + 1)) ^ 2 ≤ C)
    (ht : 4 * (B + 2) * C ≤ t) (hδ : 0 < δ) (d1 : 16 * B * δ ≤ 1) (η0 : 0 < η) :
    Region δ B p b ∧ η ≤ C * (p .vertex + δ) ∧ t * (p .vertex + δ) ≤ C := by
  have w1 : δ ≤ _ := le_add_of_nonneg_left (hp.1 .vertex)
  --> w1 : δ ≤ p Sp.vertex + δ
  have w0 := hδ.trans_le w1
  --> w0 : 0 < p Sp.vertex + δ
  have x : 0 ≤ supply δ p := fun _ => div_nonneg (hp.1 _) w0.le
  have m0 := Fintype.sum_nonneg x
  --> m0 : 0 ≤ ∑ i, supply δ p i
  have C0 : 0 < C := hC.trans_lt' (by positivity)
  have t0 : 0 ≤ t * (p .vertex + δ) ^ 2 := by grw [← ht]; /-> ⊢ 0 ≤ 4 * (B + 2) * C * (p Sp.vertex + δ) ^ 2 -/ positivity
  have f : ∑ i, p (.field i) = (p .vertex + δ) * ∑ i, supply δ p i := by simp only [mul_sum, field_eq w0]
  have e := sum_sp p ▸ hp.2
  --> e : p Sp.null + (p Sp.wire + (p Sp.vertex + ∑ a, p (Sp.field a))) = 1
  have d2 : 16 * δ ≤ 1 := by grw [← d1, ← b1, mul_one]
  rw [strat, add_div] at h
  --> h : 0 ≤ (p Sp.vertex + δ) * b.val (supply δ p) - ((∑ i, p (Sp.field i) - b.τ * (p Sp.vertex + δ)) ^ 2 / δ ^ 4 + (p Sp.null - δ) ^ 2 / δ ^ 4) - t * (p Sp.vertex + δ) ^ 2 - η
  have q0 (a : ℝ) : 0 ≤ a ^ 2 / δ ^ 4 := by positivity
  have q1 := q0 (∑ i, p (.field i) - b.τ * (p .vertex + δ))
  --> q1 : 0 ≤ (∑ i, p (Sp.field i) - b.τ * (p Sp.vertex + δ)) ^ 2 / δ ^ 4
  have q2 := q0 (p .null - δ)
  --> q2 : 0 ≤ (p Sp.null - δ) ^ 2 / δ ^ 4
  have k {a} (h : a ^ 2 / δ ^ 4 ≤ (p .vertex + δ) * b.val (supply δ p)) : |a| ≤ δ / 2 := by
    have : ((p .vertex + δ) * (1 + ∑ i, supply δ p i)) ^ 2 ≤ 2 ^ 2 := by gcongr; /-> ⊢ (p Sp.vertex + δ) * (1 + ∑ i, supply δ p i) ≤ 2 -/ linarith only [e, f, hp.1 .null, hp.1 .wire, d2]
    grw [le_of_abs_le (hb.2 _ x), div_le_iff₀ (by positivity), pow_succ δ, mul_le_mul_of_nonneg_left w1 (by positivity)] at h
    --> h : a ^ 2 ≤ (p Sp.vertex + δ) * (B * (1 + ∑ a, supply δ p a) ^ 2) * (δ ^ 3 * (p Sp.vertex + δ))
    exact abs_le_of_sq_le_sq (by linear_combination h + B * δ ^ 3 * this + δ ^ 2 / 4 * d1) (by positivity)
  have h1 := @k (∑ i, p (.field i) - b.τ * (p .vertex + δ)) (by linarith only [h, q2, t0, η0])
  --> h1 : |∑ i, p (Sp.field i) - b.τ * (p Sp.vertex + δ)| ≤ δ / 2
  have h2 := @k (p .null - δ) (by linarith only [h, q1, t0, η0])
  --> h2 : |p Sp.null - δ| ≤ δ / 2
  have h3 : ∑ i, supply δ p i ≤ B + 1 :=
    le_of_mul_le_mul_left (by linear_combination le_of_abs_le h1 - f + (p .vertex + δ) * hb.1.2 + w1 + hδ.le / 2) w0
  grw [le_of_abs_le (hb.le x h3 hC).1, ← q1, ← q2] at h
  --> h : 0 ≤ (p Sp.vertex + δ) * C - (0 + 0) - t * (p Sp.vertex + δ) ^ 2 - η
  have h4 : t * (p .vertex + δ) ≤ C := le_of_mul_le_mul_left (by linarith only [h, η0]) w0
  refine ⟨⟨x, h1, h2, ?_, h3⟩, by linarith only [h, t0], h4⟩
  --> ⊢ 1 / 2 ≤ p Sp.wire
  grw [← ht, mul_right_comm, mul_le_iff_le_one_left C0] at h4
  --> h4 : 4 * (B + 2) * (p Sp.vertex + δ) ≤ 1
  linear_combination (h4 + d2) / 4 - e + f + le_of_abs_le h2 + (p .vertex + δ) * h3 + 7 / 2 * hδ.le

end Barrier

namespace Stock
variable {G : Stock} {b : Barrier G.J} {p : Sp G.J → ℝ} {z : Tr (G.K + 1)}

theorem EE_mem (u v : Tr (G.K + 1)) : EE G.y u.law v.law ∈ Set.Icc 0 1 := avg_mem_Icc _ fun _ => avg_mem_Icc _ fun _ => ev_mem G.hy ..

theorem abs_price_le {X i} (h : |b.grad X i| ≤ C) (z) : |G.price b z X i| ≤ 4 + C := by
  obtain ⟨_, _⟩ := EE_mem z z
  --> left✝ : 0 ≤ EE G.y z.law z.law;  right✝ : EE G.y z.law z.law ≤ 1
  obtain ⟨_, _⟩ := EE_mem (G.field i) z
  --> left✝ : 0 ≤ EE G.y (G.field i).law z.law;  right✝ : EE G.y (G.field i).law z.law ≤ 1
  rw [price, cost]; /-> ⊢ |4 * EE G.y (G.field i).law z.law - 2 * EE G.y z.law z.law - b.grad X i| ≤ 4 + C -/ grind only [abs_le]

theorem Critical.crit (h : G.Critical (δ / 2) p (b.sells t δ p) z) (hp : p ∈ stdSimplex ℝ _) (r : b.Region δ B p) (hτ : 0 ≤ b.τ)
    (hC : ∀ i, |G.price b z (supply δ p) i| ≤ C) (hδ : 0 < δ) (k0 : δ ≤ κ) (k1 : κ ≤ 1 / 2) (hv : δ ≤ (p .vertex + δ) * κ) (hε : (C + 4) * κ ≤ ε)
    (hB : (B + 1) * δ ≤ κ) : G.Crit b z (supply δ p) ε ∧ |G.gap b z (supply δ p) + 2 * (t * (p .vertex + δ))| ≤ ε ∧
      ∀ i, -δ ≤ G.price b z (supply δ p) i + mult b.τ δ p := by
  have w0 := add_pos_of_nonneg_of_pos (hp.1 .vertex) hδ
  --> w0 : 0 < p Sp.vertex + δ
  have κ0 := hδ.le.trans k0
  --> κ0 : 0 ≤ κ
  have C0 := mul_nonneg ((abs_nonneg _).trans (hC Classical.ofNonempty)) κ0
  --> C0 : 0 ≤ C * κ
  obtain ⟨e, e0, e1, e2⟩ : ∃ e : _ → ℝ, (∀ j, 0 ≤ e j) ∧ ∑ j, p j * e j ≤ δ / 2 ∧
      ∀ j, e j - e .wire = G.slope z z j - b.sells t δ p j - (G.slope z z .wire - 0) := by
    obtain ⟨k, hk⟩ := Finite.exists_min fun j => G.slope z z j - b.sells t δ p j
    --> k : Sp G.J;  hk : ∀ (x : Sp G.J), G.slope z z k - b.sells t δ p k ≤ G.slope z z x - b.sells t δ p x
    refine ⟨_, (sub_nonneg.2 <| hk ·), ?_, fun _ => sub_sub_sub_cancel_right ..⟩
    --> ⊢ ∑ j, p j * (G.slope z z j - b.sells t δ p j - (G.slope z z k - b.sells t δ p k)) ≤ δ / 2
    simpa [mul_sub _ (_ - _), ← sum_mul, hp.2, worth, target, add_comm] using (h (some k) z z).le
  --> e : Sp G.J → ℝ;  e0 : ∀ (j : Sp G.J), 0 ≤ e j;  e1 : ∑ j, p j * e j ≤ δ / 2
  --> e2 : ∀ (j : Sp G.J), e j - e Sp.wire = G.slope z z j - b.sells t δ p j - (G.slope z z Sp.wire - 0)
  have e3 (j) := mul_nonneg (hp.1 j) (e0 j)
  --> e3 : ∀ (j : Sp G.J), 0 ≤ p j * e j
  have f0 := sum_nonneg (s := univ) fun i _ => mul_nonneg (r.1 i) (e0 (.field i))
  --> f0 : 0 ≤ ∑ i, supply δ p i * e (Sp.field i)
  have m := r.mass
  --> m : |∑ i, p (Sp.field i) - b.τ * (p Sp.vertex + δ)| ≤ δ / 2
  simp only [sum_sp, field_eq w0, mul_assoc, ← mul_sum, mul_comm b.τ, ← mul_sub] at e1 m
  --> e1 : p Sp.null * e Sp.null + (p Sp.wire * e Sp.wire + (p Sp.vertex * e Sp.vertex + (p Sp.vertex + δ) * ∑ i, supply δ p i * e (Sp.field i))) ≤ δ / 2
  --> m : |(p Sp.vertex + δ) * (∑ i, supply δ p i - b.τ)| ≤ δ / 2
  grw [← e3 .null] at e1
  --> e1 : 0 + … ≤ δ / 2
  have ew : e .wire ≤ δ := by linear_combination 2 * (e1 + e3 .vertex + (p .vertex + δ) * f0 + mul_le_mul_of_nonneg_left r.wire (e0 .wire))
  have ev : e .vertex + ∑ i, supply δ p i * e (.field i) ≤ κ := le_of_mul_le_mul_left (by
    --> ⊢ (p Sp.vertex + δ) * (e Sp.vertex + ∑ i, supply δ p i * e (Sp.field i)) ≤ (p Sp.vertex + δ) * κ
    have := e0 .vertex
    --> this : 0 ≤ e Sp.vertex
    linear_combination 2 * (e1 + e3 .wire + e .vertex * (hv + (p .vertex + δ) * k1)) + (p .vertex + δ) * f0 + hv) w0
  have m1 : |∑ i, supply δ p i - b.τ| ≤ κ := le_of_mul_le_mul_left (by rw [abs_mul, abs_of_pos w0] at m; linarith only [m, hv, hδ]) w0
  have pr (i) : G.price b z (supply δ p) i = e (.field i) - (e .wire + mult b.τ δ p) := by
    have := e2 (.field i)
    --> this : e (Sp.field i) - e Sp.wire = G.slope z z (Sp.field i) - b.sells t δ p (Sp.field i) - (G.slope z z Sp.wire - 0)
    simp only [slope, Barrier.sells, price, cost] at this ⊢; /-> this : e (Sp.field i) - e Sp.wire = EE G.y (G.field i).law z.law + 3 * EE G.y (G.field i).law z.law - (b.grad (supply δ p) i - mult b.τ δ p) - (EE G.y z.law z.law + EE G.y z.law z.law - 0)  ⊢ 4 * EE G.y (G.field i).law z.law - 2 * EE G.y z.law z.law - b.grad (supply δ p) i = … -/ linarith only [this]
  have sum (c) : ∑ i, supply δ p i * (G.price b z (supply δ p) i - c) =
      ∑ i, supply δ p i * e (.field i) - (∑ i, supply δ p i) * (e .wire + mult b.τ δ p + c) := by
    simp only [pr, sub_sub, mul_sub, sum_sub_distrib, sum_mul]
  have m0 := Fintype.sum_nonneg r.1
  --> m0 : 0 ≤ ∑ i, supply δ p i
  refine ⟨⟨r.1, by linarith only [m1, hε, C0, κ0], fun u v => ?_, fun c => ?_⟩, ?_, fun i => by linarith only [pr i, ew, e0 (.field i)]⟩
  --> u v : Tr (G.K + 1)  ⊢ G.force b z (supply δ p) u.law - G.force b z (supply δ p) v.law ≤ ε
  · refine (le_of_mul_le_mul_left ?_ w0).trans (by linarith only [hε, C0] : 4 * κ ≤ ε)
    --> ⊢ (p Sp.vertex + δ) * (G.force b z (supply δ p) u.law - G.force b z (supply δ p) v.law) ≤ (p Sp.vertex + δ) * (4 * κ)
    have k := (h none u v).le
    --> k : ∑ j, p j * (G.worth none z v u j - b.sells t δ p j) ≤ ∑ j, target none p j * (G.worth none z u v j - b.sells t δ p j) + δ / 2
    have V (u : Tr _) : VV G.y z.law z.law z.law u.law ∈ _ :=
      avg_mem_Icc _ fun _ => avg_mem_Icc _ fun _ => avg_mem_Icc _ fun _ => avg_mem_Icc _ fun _ => vv_mem_two G.hy ..
    --> V : ∀ (u : Tr (G.K + 1)), VV G.y z.law z.law z.law u.law ∈ Set.Icc 0 2
    have l := (abs_le.1 ((abs_mul ..).trans_le ((mul_le_of_le_one_right (abs_nonneg _)
      (Real.dist_le_of_mem_Icc_01 (EE_mem z u) (EE_mem z v))).trans ((abs_add_le ..).trans (add_le_add m r.null))))).2
    --> l : ((p Sp.vertex + δ) * (∑ i, supply δ p i - b.τ) + (p Sp.null - δ)) * (EE G.y z.law u.law - EE G.y z.law v.law) ≤ δ / 2 + δ / 2
    simp only [force, sum_sp, target, Option.elim, worth, if_true, slope, field_eq w0, mul_assoc, mul_add, sum_add_distrib, mul_sub,
      sum_sub_distrib, ← mul_sum, ← sum_mul] at k ⊢
    --> ⊢ (p Sp.vertex + δ) * VV G.y z.law z.law z.law u.law + (p Sp.vertex + δ) * ∑ a, supply δ p a * EE G.y (G.field a).law u.law - (p Sp.vertex + δ) * ((1 + b.τ) * EE G.y z.law u.law) - ((p Sp.vertex + δ) * VV G.y z.law z.law z.law v.law + (p Sp.vertex + δ) * ∑ a, supply δ p a * EE G.y (G.field a).law v.law - (p Sp.vertex + δ) * ((1 + b.τ) * EE G.y z.law v.law)) ≤ (p Sp.vertex + δ) * (4 * κ)
    linear_combination k + l + δ * ((V u).2 + (V v).1) + 4 * hv + hδ.le / 2
  --> c : G.J × Bool  ⊢ ∑ a, supply δ p a * (G.price b z (supply δ p) a - G.price b z (supply δ p) c) ≤ ε
  · grw [sum, pr, ← e0 (.field c)]; /-> ⊢ ∑ i, supply δ p i * e (Sp.field i) - (∑ i, supply δ p i) * (e Sp.wire + mult b.τ δ p + (0 - (e Sp.wire + mult b.τ δ p))) ≤ ε -/ linarith only [ev, e0 .vertex, hε, C0, κ0]
  --> ⊢ |G.gap b z (supply δ p) + 2 * (t * (p Sp.vertex + δ))| ≤ ε
  have l : 0 ≤ (∑ i, supply δ p i - b.τ) * mult b.τ δ p := by
    simp only [mult, field_eq w0, ← mul_sum]
    --> ⊢ 0 ≤ (∑ i, supply δ p i - b.τ) * (2 * ((p Sp.vertex + δ) * ∑ i, supply δ p i - b.τ * (p Sp.vertex + δ)) / δ ^ 4)
    linear_combination 2 * (p .vertex + δ) / δ ^ 4 * sq_nonneg (∑ i, supply δ p i - b.τ)
  have u : (∑ i, supply δ p i - b.τ) * mult b.τ δ p ≤ κ * (C + 1) := by
    obtain ⟨i⟩ : Nonempty (G.J × Bool) := inferInstance
    obtain h | h := le_total (mult b.τ δ p) C
    --> h : mult b.τ δ p ≤ C
    · grw [le_abs_self (_ * _), abs_mul, m1, (abs_le (b := C + 1)).2 ⟨?_, ?_⟩] <;> linarith only [h, pr i, ew, k0, k1, e0 (.field i), abs_le.1 (hC i)]
    --> h : C ≤ mult b.τ δ p
    have := sum (-C) ▸ sum_nonneg fun i _ => mul_nonneg (r.1 i) (sub_nonneg.2 (abs_le.1 (hC i)).1)
    --> this : 0 ≤ ∑ i, supply δ p i * e (Sp.field i) - (∑ i, supply δ p i) * (e Sp.wire + mult b.τ δ p + -C)
    have _ := (abs_nonneg _).trans (hC i)
    --> x✝ : 0 ≤ C
    linear_combination this + ev + e0 .vertex + (∑ i, supply δ p i) * e0 .wire + b.τ * h + C * le_of_abs_le m1
  have v := e2 .vertex
  --> v : e Sp.vertex - e Sp.wire = G.slope z z Sp.vertex - b.sells t δ p Sp.vertex - (G.slope z z Sp.wire - 0)
  specialize sum 0
  --> sum : ∑ i, supply δ p i * (G.price b z (supply δ p) i - 0) = ∑ i, supply δ p i * e (Sp.field i) - (∑ i, supply δ p i) * (e Sp.wire + mult b.τ δ p + 0)
  simp only [gap, PP, slope, Barrier.sells, price, sub_zero, mul_sub, sum_sub_distrib, abs_le] at v sum ⊢
  --> v : e Sp.vertex - e Sp.wire = VV G.y z.law z.law z.law z.law - (b.val (supply δ p) - ∑ i, supply δ p i * b.grad (supply δ p) i + b.τ * mult b.τ δ p - 2 * (t * (p Sp.vertex + δ))) - (EE G.y z.law z.law + EE G.y z.law z.law)
  --> sum : ∑ x, supply δ p x * G.cost z x - ∑ x, supply δ p x * b.grad (supply δ p) x = …
  --> ⊢ -ε ≤ VV G.y z.law z.law z.law z.law - 2 * EE G.y z.law z.law + ∑ a, supply δ p a * G.cost z a - b.val (supply δ p) + 2 * (t * (p Sp.vertex + δ)) ∧ VV G.y z.law z.law z.law z.law - 2 * EE G.y z.law z.law + ∑ a, supply δ p a * G.cost z a - b.val (supply δ p) + 2 * (t * (p Sp.vertex + δ)) ≤ ε
  constructor <;> linarith only [v, sum, l, u, ev, ew, e0 .wire, e0 .vertex, f0, hε, C0, κ0, k0, hB, mul_nonneg m0 (e0 .wire),
    mul_le_mul_of_nonneg r.le ew m0 hδ.le]

end Stock

variable {G : ℕ → Rich} {a b : ∀ n, Barrier (G n).J} {σ : Bool}

def Holds (σ : Bool) (b : ∀ n, Barrier (G n).J) (t η : ℝ) : Prop := ∀ᶠ δ in 𝓝[>] 0, ∀ᶠ n in .atTop, Hard (G n) σ ((b n).strat t η δ)

variable (hG : ∀ θ > 0, ∀ᶠ n in .atTop, (G n).Fine θ) (ha : ∀ n, (a n).Tame B) (hb : ∀ n, (b n).Tame B) (b1 : 1 ≤ B)
  (hC : B * (1 + (B + 1)) ^ 2 ≤ C) (hη : 0 < η)
include hb b1 hC hη

theorem holds_top (σ) : ∀ᶠ t in .atTop, Holds σ b t η := by
  filter_upwards [Filter.eventually_ge_atTop (4 * (B + 2) * C), Filter.eventually_gt_atTop (C * C / η), Filter.eventually_ge_atTop 0] with t t1 t2 t0
  --> t : ℝ;  t1 : 4 * (B + 2) * C ≤ t;  t2 : C * C / η < t;  t0 : 0 ≤ t
  filter_upwards [eventually_mem_nhdsWithin, small_mul (16 * B) one_pos] with δ d0 d1
  --> δ : ℝ;  d0 : δ ∈ Set.Ioi 0;  d1 : 16 * B * δ ≤ 1
  --> ⊢ ∀ᶠ (n : ℕ) in Filter.atTop, Hard (G n) σ ((b n).strat t η δ)
  refine .of_forall fun n => hard_of_nonpos fun p hp => le_of_not_ge fun h => t2.not_ge ?_
  --> n : ℕ;  p : Sp (G n).J → ℝ;  hp : p ∈ stdSimplex ℝ (Sp (G n).J);  h : 0 ≤ (b n).strat t η δ p
  --> ⊢ t ≤ C * C / η
  obtain ⟨-, a, b⟩ := (hb n).region hp h b1 hC t1 d0 d1 hη
  --> hb : ∀ (n : ℕ), (b✝ n).Tame B;  h : 0 ≤ (b✝ n).strat t η δ p;  a : η ≤ C * (p Sp.vertex + δ)
  --> b : t * (p Sp.vertex + δ) ≤ C
  have : 0 ≤ C := hC.trans' (by positivity)
  grw [le_div_iff₀ hη, a, mul_left_comm, b]

include hG ha in
theorem Holds.push (h : Holds σ b (t * exp κ) η) (hτ : ∀ n, (a n).τ ≤ (b n).τ) (t1 : 4 * (B + 2) * C ≤ t) (t2 : 4 * (B + 2) * C ≤ t * exp κ)
    (hε : 0 < ε) (H : ∀ᶠ n in .atTop, ∀ s ∈ Set.Icc 0 1, let c := (a n).mix (b n) s
      ∀ u ≥ 0, ∀ z X, ∑ i, X i ≤ B + 1 → (G n).Crit c z X ε → |(G n).gap c z X + 2 * u| ≤ ε →
      ∃ i, ((b n).τ - (a n).τ) * (G n).price c z X i + κ * u + ε ≤ (b n).val X - (a n).val X) : Holds σ a t η := by
  have C0 : 0 < C := hC.trans_lt' (by positivity)
  have t0 : 0 ≤ t := t1.trans' (by positivity)
  obtain ⟨k, k0 : 0 < k, k1, k2⟩ := (eventually_mem_nhdsWithin.and <| (small_mul 1 one_half_pos).and (small_mul (4 + C + 4) hε)).exists
  --> k : ℝ;  k0 : 0 < k;  k1 : 1 * k ≤ 1 / 2;  k2 : (4 + C + 4) * k ≤ ε
  have v0 := div_pos hη C0
  --> v0 : 0 < η / C
  filter_upwards [h, eventually_mem_nhdsWithin, small_mul (16 * B) one_pos, small_mul (B + 1) k0, small_mul 1 k0, small_mul 1 (mul_pos v0 k0),
    small_mul 1 (mul_pos hε v0), small_mul (2 * B) hε] with δ h (d0 : 0 < δ) d1 d2 d3 d4 d5 d6
  --> δ : ℝ;  h : ∀ᶠ (n : ℕ) in Filter.atTop, Hard (G n) σ ((b n).strat (t * rexp κ) η δ);  d0 : 0 < δ
  --> d1 : 16 * B * δ ≤ 1;  d2 : (B + 1) * δ ≤ k;  d3 : 1 * δ ≤ k;  d4 : 1 * δ ≤ η / C * k
  --> d5 : 1 * δ ≤ ε * (η / C);  d6 : 2 * B * δ ≤ ε
  --> ⊢ ∀ᶠ (n : ℕ) in Filter.atTop, Hard (G n) σ ((a n).strat t η δ)
  obtain ⟨R, R1, R2⟩ := exists_ge_ge (C + (B + 1) * C + B * (2 * (δ / 2) / δ ^ 4) + 2 * C)
    ((1 + δ) * (C + C + B * (2 * (δ / 2) / δ ^ 4) + |κ| * C) + δ / 2)
  --> R : ℝ;  R1 : C + (B + 1) * C + B * (2 * (δ / 2) / δ ^ 4) + 2 * C ≤ R
  --> R2 : (1 + δ) * (C + C + B * (2 * (δ / 2) / δ ^ 4) + |κ| * C) + δ / 2 ≤ R
  obtain ⟨θ, θ0, flow⟩ := Hard.flow (R1.trans_lt' (by positivity)) (half_pos d0)
  --> θ : ℝ;  θ0 : θ > 0
  --> flow : ∀ {G : Rich} {s : Bool} {c dt : ℝ → (Sp G.J → ℝ) → ℝ} {d : ℝ → (Sp G.J → ℝ) → Sp G.J → ℝ}, G.Fine θ → Smooth c dt d → Hard G s (c 1) → (∀ t ∈ Set.Icc 0 1, ∀ p ∈ stdSimplex ℝ (Sp G.J), 0 ≤ c t p → δ / 2 ≤ p Sp.null ∧ -R ≤ dt t p - δ / 2 ∧ (∀ (j : Sp G.J), |d t p j| ≤ R) ∧ ∀ (z : Tr (G.K + 1)), G.Critical (δ / 2) p (d t p) z → δ / 2 ≤ dt t p) → Hard G s (c 0)
  filter_upwards [H, h, hG θ θ0] with n H h hG
  --> n : ℕ
  --> H : ∀ s ∈ Set.Icc 0 1, let c := (a n).mix (b n) s; ∀ u ≥ 0, ∀ (z : Tr ((G n).K + 1)) (X : (G n).J × Bool → ℝ), ∑ i, X i ≤ B + 1 → (G n).Crit c z X ε → |(G n).gap c z X + 2 * u| ≤ ε → ∃ i, ((b n).τ - (a n).τ) * (G n).price c z X i + κ * u + ε ≤ (b n).val X - (a n).val X
  --> h : Hard (G n) σ ((b n).strat (t * rexp κ) η δ);  hG : (G n).Fine θ
  suffices _ by simpa [Barrier.mix] using flow (s := σ) hG (Barrier.smooth (ha n) (hb n) d0 t κ η) (by simpa [Barrier.mix] using h) this
  clear flow h
  --> h : ∀ᶠ (n : ℕ) in Filter.atTop, Hard (G n) σ ((b n).strat (t * rexp κ) η δ)  ⊢ (long)
  intro s ⟨s0, s1⟩ p hp hc
  --> s : ℝ;  s0 : 0 ≤ s;  s1 : s ≤ 1;  p : Sp (G n).J → ℝ;  hp : p ∈ stdSimplex ℝ (Sp (G n).J)
  --> hc : 0 ≤ ((a n).mix (b n) s).strat (t * rexp (s * κ)) η δ p  ⊢ (long)
  have T := (ha n).mix (hb n) ⟨s0, s1⟩
  --> T : ((a n).mix (b n) s).Tame B  ⊢ (long)
  obtain ⟨r, r1, r2⟩ := T.region hp hc b1 hC (by
    --> ⊢ 4 * (B + 2) * C ≤ t * rexp (s * κ)
    obtain h | h := le_total 0 κ
    --> h : 0 ≤ κ
    · grw [← one_le_exp (by positivity), t1, mul_one]
    --> h : κ ≤ 0
    · grw [← le_mul_of_le_one_left h s1, t2]) d0 d1 hη
  --> r : Barrier.Region δ B p ((a n).mix (b n) s);  r1 : η ≤ C * (p Sp.vertex + δ)
  --> r2 : t * rexp (s * κ) * (p Sp.vertex + δ) ≤ C  ⊢ (long)
  obtain ⟨v0, v1⟩ := mem_Icc_of_mem_stdSimplex hp .vertex
  --> v0 : 0 ≤ p Sp.vertex;  v1 : p Sp.vertex ≤ 1  ⊢ (long)
  specialize H s ⟨s0, s1⟩ (t * exp (s * κ) * (p .vertex + δ)) (by positivity)
  --> H : ∀ (z : Tr ((G n).K + 1)) (X : (G n).J × Bool → ℝ), ∑ i, X i ≤ B + 1 → (G n).Crit ((a n).mix (b n) s) z X ε → |(G n).gap ((a n).mix (b n) s) z X + 2 * (t * rexp (s * κ) * (p Sp.vertex + δ))| ≤ ε → ∃ i, ((b n).τ - (a n).τ) * (G n).price ((a n).mix (b n) s) z X i + κ * (t * rexp (s * κ) * (p Sp.vertex + δ)) + ε ≤ (b n).val X - (a n).val X
  --> ⊢ (long)
  generalize (a n).mix (b n) s = c at *
  --> c : Barrier (G n).J
  --> H : ∀ (z : Tr ((G n).K + 1)) (X : (G n).J × Bool → ℝ), ∑ i, X i ≤ B + 1 → (G n).Crit c z X ε → |(G n).gap c z X + …| ≤ ε → ∃ i, ((b n).τ - (a n).τ) * (G n).price c z X i + … + ε ≤ (b n).val X - (a n).val X
  --> hc : 0 ≤ c.strat (t * rexp (s * κ)) η δ p;  T : c.Tame B;  r : Barrier.Region δ B p c  ⊢ (long)
  have τ0 := sub_nonneg.2 (hτ n)
  --> τ0 : 0 ≤ (b n).τ - (a n).τ  ⊢ (long)
  have τ1 := (sub_le_self _ (ha n).1.1).trans (hb n).1.2
  --> τ1 : (b n).τ - (a n).τ ≤ B  ⊢ (long)
  replace r2 := (abs_of_nonneg (by positivity)).trans_le r2
  --> r2 : |t * rexp (s * κ) * (p Sp.vertex + δ)| ≤ C  ⊢ (long)
  have m {x} (h : |x| ≤ δ / 2) : |2 * x / δ ^ 4| ≤ 2 * (δ / 2) / δ ^ 4 := by grw [← h]; /-> ⊢ |2 * x / δ ^ 4| ≤ 2 * |x| / δ ^ 4 -/ simp [abs_div, abs_of_pos d0]
  have le {c : Barrier _} (h : c.Tame B) := h.le r.1 r.le hC
  --> le : ∀ {c : Barrier (G n).J}, c.Tame B → |c.val (supply δ p)| ≤ C ∧ ∀ (i : (G n).J × Bool), |c.grad (supply δ p) i| ≤ C
  --> ⊢ (long)
  refine ⟨by linarith only [abs_le.1 r.null], ?_, fun j => R1.trans' ?_, fun z hz => ?_⟩
  --> ⊢ -R ≤ (p Sp.vertex + δ) * ((b n).val (supply δ p) - (a n).val (supply δ p) + ((b n).τ - (a n).τ) * mult c.τ δ p - κ * (t * rexp (s * κ) * (p Sp.vertex + δ))) - δ / 2
  · grw [← R2, neg_add', sub_le_sub_iff_right]
    --> ⊢ -((1 + δ) * (C + C + B * (2 * (δ / 2) / δ ^ 4) + |κ| * C)) ≤ …
    apply neg_le_of_abs_le
    --> ⊢ |…| ≤ (1 + δ) * (C + C + B * (2 * (δ / 2) / δ ^ 4) + |κ| * C)
    grw [abs_mul, abs_sub, abs_add_le (_ - _), abs_sub, abs_mul, abs_mul, r2, mult, m r.mass, (le (ha n)).1, (le (hb n)).1,
      abs_of_nonneg τ0, τ1, abs_of_nonneg (by positivity), v1]
  --> j : Sp (G n).J
  --> ⊢ |c.sells (t * rexp (s * κ)) δ p j| ≤ C + (B + 1) * C + B * (2 * (δ / 2) / δ ^ 4) + 2 * C
  · have : 2 * (δ / 2) / δ ^ 4 ≤ _ := le_mul_of_one_le_left (by positivity) b1
    --> this : 2 * (δ / 2) / δ ^ 4 ≤ B * (2 * (δ / 2) / δ ^ 4)
    cases j <;> rw [Barrier.sells]
    --> ⊢ |-2 * (p Sp.null - δ) / δ ^ 4| ≤ C + (B + 1) * C + B * (2 * (δ / 2) / δ ^ 4) + 2 * C
    · grw [neg_mul, neg_div, abs_neg, m r.null]; /-> ⊢ 2 * (δ / 2) / δ ^ 4 ≤ C + (B + 1) * C + B * (2 * (δ / 2) / δ ^ 4) + 2 * C -/ nlinarith only [this, C0, b1]
    --> ⊢ |0| ≤ C + (B + 1) * C + B * (2 * (δ / 2) / δ ^ 4) + 2 * C
    · rw [abs_zero]; /-> ⊢ 0 ≤ C + (B + 1) * C + B * (2 * (δ / 2) / δ ^ 4) + 2 * C -/ positivity
    --> ⊢ |c.val (supply δ p) - ∑ i, supply δ p i * c.grad (supply δ p) i + c.τ * mult c.τ δ p - 2 * (t * rexp (s * κ) * (p Sp.vertex + δ))| ≤ …
    · grw [abs_sub, abs_add_le, abs_sub, abs_mul, abs_mul, r2, mult, m r.mass, (le T).1, abs_of_nonneg T.1.1, T.1.2, abs_two, ← r.le,
        abs_sum_le_sum_abs, sum_mul]
      --> ⊢ C + ∑ i, |…| + B * (2 * (δ / 2) / δ ^ 4) + 2 * C ≤ C + ∑ i, supply δ p i * C + B * (2 * (δ / 2) / δ ^ 4) + 2 * C
      gcongr with i; have : (0 : ℝ) ≤ _ := r.1 i; /-> i : (G n).J × Bool;  a✝ : i ∈ univ;  this : 0 ≤ supply δ p i  ⊢ |supply δ p i * c.grad (supply δ p) i| ≤ supply δ p i * C -/ grw [abs_mul, (le T).2, abs_of_nonneg this]
    --> a✝ : (G n).J × Bool
    --> ⊢ |c.grad (supply δ p) a✝ - mult c.τ δ p| ≤ C + (B + 1) * C + B * (2 * (δ / 2) / δ ^ 4) + 2 * C
    · grw [abs_sub, mult, m r.mass, (le T).2]; /-> ⊢ C + 2 * (δ / 2) / δ ^ 4 ≤ C + (B + 1) * C + B * (2 * (δ / 2) / δ ^ 4) + 2 * C -/ nlinarith only [this, C0, b1]
  --> z : Tr ((G n).K + 1);  hz : (G n).Critical (δ / 2) p (c.sells (t * rexp (s * κ)) δ p) z
  --> ⊢ δ / 2 ≤ (p Sp.vertex + δ) * ((b n).val (supply δ p) - (a n).val (supply δ p) + ((b n).τ - (a n).τ) * mult c.τ δ p - κ * (t * rexp (s * κ) * (p Sp.vertex + δ)))
  grw [(div_le_iff₀' C0).2 r1] at d4 d5
  --> d5 : 1 * δ ≤ ε * (p Sp.vertex + δ);  d4 : 1 * δ ≤ (p Sp.vertex + δ) * k
  rw [one_mul] at d3 d4 k1
  --> k1 : k ≤ 1 / 2;  d3 : δ ≤ k;  d4 : δ ≤ (p Sp.vertex + δ) * k
  obtain ⟨h1, h2, h3⟩ := hz.crit hp r T.1.1 (fun i => Stock.abs_price_le ((le T).2 i) z) d0 d3 k1 d4 k2 d2
  --> h1 : (G n).Crit c z (supply δ p) ε
  --> h2 : |(G n).gap c z (supply δ p) + 2 * (t * rexp (s * κ) * (p Sp.vertex + δ))| ≤ ε
  --> h3 : ∀ (i : (G n).J × Bool), -δ ≤ (G n).price c z (supply δ p) i + mult c.τ δ p
  obtain ⟨i, H⟩ := H z _ r.le h1 h2
  --> i : (G n).J × Bool
  --> H : ((b n).τ - (a n).τ) * (G n).price c z (supply δ p) i + … + ε ≤ (b n).val (supply δ p) - (a n).val (supply δ p)
  linear_combination (p .vertex + δ) * (H + mul_le_mul_of_nonneg_left (h3 i) τ0 + δ * τ1 + d6 / 2) + d5 / 2

end
end CS.Gen

end

section -- Common.Defs


/-! Shared definitions. Owner: lead. Do not edit (everything depends on it); add lemmas in your own modules. -/

namespace CS
open Problem
open scoped BigOperators

variable {n : ℕ}

/-- The slot at the other end of an edge. -/
def rev : Fin 4 → Fin 4 := ![1, 0, 3, 2]

@[simp] theorem rev_rev (a : Fin 4) : rev (rev a) = a := by revert a; /-> ⊢ ∀ (a : Fin 4), rev (rev a) = a -/ decide


@[simp] theorem neighbour_rev (G : RegularGraph n) (i : Fin n) (a : Fin 4) :
    neighbour G (neighbour G i a) (rev a) = i := by
  fin_cases a <;> simp [neighbour, rev]

/-- The other half of a half-edge. -/
def mate (G : RegularGraph n) (h : Fin n × Fin 4) : Fin n × Fin 4 := (neighbour G h.1 h.2, rev h.2)

@[simp] theorem mate_mate (G : RegularGraph n) (h : Fin n × Fin 4) : mate G (mate G h) = h := by
  simp [mate]

theorem mate_involutive (G : RegularGraph n) : Function.Involutive (mate G) := mate_mate G

theorem sum_mate {M : Type*} [AddCommMonoid M] (G : RegularGraph n) (f : Fin n × Fin 4 → M) :
    ∑ h, f (mate G h) = ∑ h, f h :=
  (mate_involutive G).bijective.sum_comp f

/-- The number of edges of `i` that lead into `A`. -/
def degIn (G : RegularGraph n) (A : Finset (Fin n)) (i : Fin n) : ℕ :=
  ∑ a, if neighbour G i a ∈ A then 1 else 0

/-- The number of edges between `A` and its complement. -/
def cut (G : RegularGraph n) (A : Finset (Fin n)) : ℕ := ∑ i ∈ A, degIn G Aᶜ i



end CS

end

section -- Low.CLL


/-! The Carlen-Lieb-Loss inequality for 4 by 4 permanents. -/

namespace CS.Low
open Finset

theorem cll_pair (f g : Fin 4 → ℝ) :
    ∑ k, ![f 0 * g 1 + f 1 * g 0, f 0 * g 2 + f 2 * g 0, f 0 * g 3 + f 3 * g 0,
      f 1 * g 2 + f 2 * g 1, f 1 * g 3 + f 3 * g 1, f 2 * g 3 + f 3 * g 2] k ^ 2 ≤
      3 / 2 * (∑ c, f c ^ 2) * ∑ c, g c ^ 2 := by
  have h : 0 ≤ ∑ i, ∑ j, ((f i * g j - f j * g i) ^ 2 + (f i * g i - f j * g j) ^ 2) := by positivity
  simp only [Fin.sum_univ_four, Fin.sum_univ_six, Matrix.cons_val] at h ⊢
  --> ⊢ (f 0 * g 1 + f 1 * g 0) ^ 2 + (f 0 * g 2 + f 2 * g 0) ^ 2 + (f 0 * g 3 + f 3 * g 0) ^ 2 + (f 1 * g 2 + f 2 * g 1) ^ 2 + (f 1 * g 3 + f 3 * g 1) ^ 2 + (f 2 * g 3 + f 3 * g 2) ^ 2 ≤ 3 / 2 * (f 0 ^ 2 + f 1 ^ 2 + f 2 ^ 2 + f 3 ^ 2) * (g 0 ^ 2 + g 1 ^ 2 + g 2 ^ 2 + g 3 ^ 2)
  linarith

theorem cll_sq (M : Fin 4 → Fin 4 → ℝ) :
    (∑ σ : Equiv.Perm (Fin 4), ∏ a, M a (σ a)) ^ 2 ≤ 9 / 4 * ∏ a, ∑ c, M a c ^ 2 := by
  let v (f g : Fin 4 → ℝ) := ![f 0 * g 1 + f 1 * g 0, f 0 * g 2 + f 2 * g 0, f 0 * g 3 + f 3 * g 0,
      f 1 * g 2 + f 2 * g 1, f 1 * g 3 + f 3 * g 1, f 2 * g 3 + f 3 * g 2]
  have e : (univ.val.map fun σ : Equiv.Perm (Fin 4) => (σ 0, σ 1, σ 2, σ 3)) =
      (([(0,1,2,3), (0,1,3,2), (0,2,1,3), (0,2,3,1), (0,3,1,2), (0,3,2,1), (1,0,2,3), (1,0,3,2),
      (1,2,0,3), (1,2,3,0), (1,3,0,2), (1,3,2,0), (2,0,1,3), (2,0,3,1), (2,1,0,3), (2,1,3,0),
      (2,3,0,1), (2,3,1,0), (3,0,1,2), (3,0,2,1), (3,1,0,2), (3,1,2,0), (3,2,0,1), (3,2,1,0)] :
      List (Fin 4 × Fin 4 × Fin 4 × Fin 4)) : Multiset _) := by decide +kernel
  --> e : Multiset.map (fun σ => (σ 0, σ 1, σ 2, σ 3)) univ.val = ↑[(0, 1, 2, 3), (0, 1, 3, 2), (0, 2, 1, 3), (0, 2, 3, 1), (0, 3, 1, 2), (0, 3, 2, 1), (1, 0, 2, 3), (1, 0, 3, 2), (1, 2, 0, 3), (1, 2, 3, 0), (1, 3, 0, 2), (1, 3, 2, 0), (2, 0, 1, 3), (2, 0, 3, 1), (2, 1, 0, 3), (2, 1, 3, 0), (2, 3, 0, 1), (2, 3, 1, 0), (3, 0, 1, 2), (3, 0, 2, 1), (3, 1, 0, 2), (3, 1, 2, 0), (3, 2, 0, 1), (3, 2, 1, 0)]
  have e' := congrArg (fun m => (m.map fun x => M 0 x.1 * M 1 x.2.1 * M 2 x.2.2.1 * M 3 x.2.2.2).sum) e
  have h : ∑ σ : Equiv.Perm (Fin 4), ∏ a, M a (σ a) = ∑ k, v (M 0) (M 1) k * v (M 2) (M 3) k.rev := by
    simp only [Multiset.map_map, Function.comp, sum_map_val] at e'
    simp only [Fin.prod_univ_four, e', Fin.sum_univ_six]
    simp [v]
    ring
  rw [h]
  --> ⊢ (∑ k, v (M 0) (M 1) k * v (M 2) (M 3) k.rev) ^ 2 ≤ 9 / 4 * ∏ a, ∑ c, M a c ^ 2
  refine (sum_mul_sq_le_sq_mul_sq _ _ _).trans ?_
  --> ⊢ (∑ i, v (M 0) (M 1) i ^ 2) * ∑ i, v (M 2) (M 3) i.rev ^ 2 ≤ 9 / 4 * ∏ a, ∑ c, M a c ^ 2
  rw [Fin.rev_bijective.sum_comp fun k => v (M 2) (M 3) k ^ 2, Fin.prod_univ_four]
  --> ⊢ (∑ i, v (M 0) (M 1) i ^ 2) * ∑ i, v (M 2) (M 3) i ^ 2 ≤ 9 / 4 * ((((∑ c, M 0 c ^ 2) * ∑ c, M 1 c ^ 2) * ∑ c, M 2 c ^ 2) * ∑ c, M 3 c ^ 2)
  exact (mul_le_mul (cll_pair _ _) (cll_pair _ _) (by positivity) (by positivity)).trans_eq (by ring)

/-- Brascamp-Lieb form: the exponent 2 works for a uniform permutation of four points. -/
theorem cll (M : Fin 4 → Fin 4 → ℝ) (h : ∀ a, ∑ c, M a c ^ 2 ≤ 4) :
    ∑ σ : Equiv.Perm (Fin 4), ∏ a, M a (σ a) ≤ 24 := by
  have h1 : ∏ a, ∑ c, M a c ^ 2 ≤ ∏ _a : Fin 4, (4 : ℝ) :=
    prod_le_prod (fun _ _ => by positivity) fun a _ => h a
  norm_num at h1
  --> h1 : ∏ a, ∑ c, M a c ^ 2 ≤ 256
  nlinarith [cll_sq M]

end CS.Low

end

section -- Low.Ent


/-! Laws and entropies of functions on a finite set with the uniform measure. -/

namespace CS.Low
open Finset Real
open scoped BigOperators

variable {ι κ α β : Type*} [Fintype ι] [Fintype κ] [DecidableEq α] [DecidableEq β]

/-- The empirical law of `f`. -/
noncomputable def emp (f : ι → α) (x : α) : ℝ := 𝔼 i, if f i = x then 1 else 0

/-- The entropy of the empirical law of `f`. -/
noncomputable def ent (f : ι → α) : ℝ := -𝔼 i, log (emp f (f i))


theorem expect_pair (f : ι × κ → ℝ) : 𝔼 x, f x = 𝔼 i, 𝔼 j, f (i, j) := expect_product univ univ f

theorem emp_eq_card (f : ι → α) (x : α) : emp f x = (#{i | f i = x} : ℝ) / Fintype.card ι := by
  simp [emp, Fintype.expect_eq_sum_div_card]

theorem emp_nonneg (f : ι → α) (x : α) : 0 ≤ emp f x := by rw [emp_eq_card]; /-> ⊢ 0 ≤ ↑(#{i | f i = x}) / ↑(Fintype.card ι) -/ positivity

theorem emp_pos (f : ι → α) (i : ι) : 0 < emp f (f i) := by
  have : Nonempty ι := ⟨i⟩
  have : 0 < #{j | f j = f i} := card_pos.2 ⟨i, by simp⟩
  rw [emp_eq_card]; /-> ⊢ 0 < ↑(#{i_1 | f i_1 = f i}) / ↑(Fintype.card ι) -/ positivity

theorem expect_comp [Fintype α] (f : ι → α) (g : α → ℝ) : 𝔼 i, g (f i) = ∑ x, emp f x * g x := by
  simp [emp, expect_mul, ← expect_sum_comm]

theorem sum_emp [Fintype α] [Nonempty ι] (f : ι → α) : ∑ x, emp f x = 1 := by
  simpa using (expect_comp f 1).symm


theorem ent_eq_sum [Fintype α] (f : ι → α) : ent f = ∑ x, negMulLog (emp f x) := by
  simp [ent, expect_comp f fun x => log (emp f x), negMulLog]

theorem emp_equiv (e : κ ≃ ι) (f : ι → α) : emp (fun k => f (e k)) = emp f :=
  funext fun _ => Fintype.expect_equiv e _ _ fun _ => rfl

theorem ent_equiv (e : κ ≃ ι) (f : ι → α) : ent (fun k => f (e k)) = ent f := by
  rw [ent, ent, emp_equiv, neg_inj]
  --> ⊢ 𝔼 i, log (emp f (f (e i))) = 𝔼 i, log (emp f (f i))
  exact Fintype.expect_equiv e _ _ fun _ => rfl




/-- A function of `g` has at most the entropy of `g`. -/
theorem ent_mono {f : ι → α} {g : ι → β} (h : ∀ i j, g i = g j → f i = f j) : ent f ≤ ent g := by
  refine neg_le_neg (expect_le_expect fun i _ => log_le_log (emp_pos g i) ?_)
  --> i : ι;  x✝ : i ∈ univ  ⊢ emp g (g i) ≤ emp f (f i)
  simp only [emp_eq_card]
  --> ⊢ ↑(#{i_1 | g i_1 = g i}) / ↑(Fintype.card ι) ≤ ↑(#{i_1 | f i_1 = f i}) / ↑(Fintype.card ι)
  gcongr with j
  --> j : ι;  a✝ : j ∈ univ  ⊢ g j = g i → f j = f i
  exact h j i

theorem gibbs [Fintype α] [Nonempty ι] (f : ι → α) (F : α → ℝ) {Z : ℝ} (h0 : ∀ x, 0 ≤ F x)
    (h1 : ∀ i, 0 < F (f i)) (hZ : ∑ x, F x ≤ Z) : ent f + 𝔼 i, log (F (f i)) ≤ log Z := by
  have Z0 : 0 < Z := (sum_pos' (fun x _ => h0 x) ⟨_, mem_univ _, h1 Classical.ofNonempty⟩).trans_le hZ
  have h2 : 𝔼 i, F (f i) / Z / emp f (f i) ≤ 1 := by
    rw [expect_comp f fun x => F x / Z / emp f x]
    --> ⊢ ∑ x, emp f x * (F x / Z / emp f x) ≤ 1
    refine le_trans (sum_le_sum fun x _ => ?_) ((sum_div ..).symm.trans_le ((div_le_one Z0).2 hZ))
    --> x : α;  x✝ : x ∈ univ  ⊢ emp f x * (F x / Z / emp f x) ≤ F x / Z
    by_cases h : emp f x = 0
    --> h : emp f x = 0
    · simpa [h] using div_nonneg (h0 x) Z0.le
    --> h : ¬emp f x = 0
    · exact (mul_div_cancel₀ _ h).le
  have h3 : 𝔼 i, (log (F (f i)) - log Z - log (emp f (f i))) ≤ 𝔼 i, (F (f i) / Z / emp f (f i) - 1) := by
    refine expect_le_expect fun i _ => ?_
    --> i : ι;  x✝ : i ∈ univ  ⊢ log (F (f i)) - log Z - log (emp f (f i)) ≤ F (f i) / Z / emp f (f i) - 1
    have := h1 i
    --> this : 0 < F (f i)
    have := emp_pos f i
    --> this : 0 < emp f (f i)
    rw [← log_div, ← log_div]
    --> ⊢ log (F (f i) / Z / emp f (f i)) ≤ F (f i) / Z / emp f (f i) - 1
    apply log_le_sub_one_of_pos
    --> ⊢ 0 < F (f i) / Z / emp f (f i)
    all_goals positivity
  simp only [expect_sub_distrib, Fintype.expect_const] at h3
  --> h3 : 𝔼 i, log (F (f i)) - log Z - 𝔼 i, log (emp f (f i)) ≤ 𝔼 i, F (f i) / Z / emp f (f i) - 1
  rw [ent]; /-> ⊢ -𝔼 i, log (emp f (f i)) + 𝔼 i, log (F (f i)) ≤ log Z -/ linarith





end CS.Low

end

section -- Low.Star



/-! Entropy inequalities between the stars and the half-edges of a labelling. No graph is involved. -/

namespace CS.Low
open Finset Real
open scoped BigOperators

variable {ι α β : Type*} [Fintype ι] [DecidableEq α] [DecidableEq β]

/-- The four labels around a vertex, in a random order. -/
def stars (ℓ : ι × Fin 4 → α) (x : ι × Equiv.Perm (Fin 4)) (a : Fin 4) : α := ℓ (x.1, x.2 a)

theorem expect_slots (g : ι × Fin 4 → ℝ) : 𝔼 i, ∑ a, g (i, a) = 4 * 𝔼 h, g h := by
  rw [expect_pair, mul_expect]
  --> ⊢ 𝔼 i, ∑ a, g (i, a) = 𝔼 i, 4 * 𝔼 j, g (i, j)
  exact expect_congr rfl fun i _ => by simp [Fintype.expect_eq_sum_div_card, mul_div_cancel₀]


theorem emp_stars_comp (ℓ : ι × Fin 4 → α) (s : Fin 4 → α) (σ : Equiv.Perm (Fin 4)) :
    emp (stars ℓ) (s ∘ σ) = emp (stars ℓ) s := by
  refine (Fintype.expect_equiv ((Equiv.refl ι).prodCongr (Equiv.mulRight σ)) _ _ fun x => ?_).symm
  --> x : ι × Equiv.Perm (Fin 4)
  --> ⊢ (if stars ℓ x = s then 1 else 0) = if stars ℓ (((Equiv.refl ι).prodCongr (Equiv.mulRight σ)) x) = s ∘ ⇑σ then 1 else 0
  exact if_congr σ.surjective.injective_comp_right.eq_iff.symm rfl rfl

variable [Fintype α] [Nonempty ι]

/-- Symmetrising over the four slots does not lower `H(star) - 2 H(edge)`. -/
theorem ent_symmetrise (ℓ : ι × Fin 4 → α) :
    ent (fun i a => ℓ (i, a)) - (∑ a, ent fun i => ℓ (i, a)) / 2 ≤ ent (stars ℓ) - 2 * ent ℓ := by
  let M (x : α) (a : Fin 4) := √(emp (fun i => ℓ (i, a)) x / emp ℓ x)
  have hM (x : α) : ∑ a, M x a ^ 2 ≤ 4 := by
    simp only [M, sq_sqrt (div_nonneg (emp_nonneg _ _) (emp_nonneg _ _)), ← sum_div]
    --> ⊢ (∑ i, emp (fun i_1 => ℓ (i_1, i)) x) / emp ℓ x ≤ 4
    refine div_le_of_le_mul₀ (emp_nonneg _ _) (by norm_num) (le_of_eq ?_)
    --> ⊢ ∑ i, emp (fun i_1 => ℓ (i_1, i)) x = 4 * emp ℓ x
    rw [emp, ← expect_slots, expect_sum_comm]; /-> ⊢ ∑ i, emp (fun i_1 => ℓ (i_1, i)) x = ∑ j, 𝔼 i, if ℓ (i, j) = x then 1 else 0 -/ rfl
  have hp (i a) : 0 < emp (fun i => ℓ (i, a)) (ℓ (i, a)) := emp_pos (fun i => ℓ (i, a)) i
  have hM0 (i a) : 0 < M (ℓ (i, a)) a := sqrt_pos.2 (div_pos (hp i a) (emp_pos _ _))
  have hs (i) : 0 < emp (stars ℓ) fun a => ℓ (i, a) := emp_pos (stars ℓ) (i, 1)
  have hZ : ∑ s, emp (stars ℓ) s * ∏ a, M (s a) a ≤ 1 := by
    have h1 (σ : Equiv.Perm (Fin 4)) :
        ∑ s, emp (stars ℓ) s * ∏ a, M (s a) (σ a) = ∑ s, emp (stars ℓ) s * ∏ a, M (s a) a := by
      refine (Fintype.sum_bijective (· ∘ σ) σ.bijective.comp_right _ _ fun s => ?_).symm
      --> s : Fin 4 → α
      --> ⊢ emp (stars ℓ) s * ∏ a, M (s a) a = emp (stars ℓ) (s ∘ ⇑σ) * ∏ a, M ((s ∘ ⇑σ) a) (σ a)
      rw [emp_stars_comp, ← Equiv.prod_comp σ]; /-> ⊢ emp (stars ℓ) s * ∏ i, M (s (σ i)) (σ i) = emp (stars ℓ) s * ∏ a, M ((s ∘ ⇑σ) a) (σ a) -/ rfl
    have h2 := sum_le_sum fun s (_ : s ∈ univ) =>
      mul_le_mul_of_nonneg_left (cll (fun a => M (s a)) fun _ => hM _) (emp_nonneg (stars ℓ) s)
    --> h2 : ∑ i, emp (stars ℓ) i * ∑ σ, ∏ a, M (i a) (σ a) ≤ ∑ i, emp (stars ℓ) i * 24
    simp only [mul_sum] at h2
    --> h2 : ∑ x, ∑ i, emp (stars ℓ) x * ∏ a, M (x a) (i a) ≤ ∑ i, emp (stars ℓ) i * 24
    rw [← sum_mul, sum_emp, sum_comm] at h2
    --> h2 : ∑ y, ∑ x, emp (stars ℓ) x * ∏ a, M (x a) (y a) ≤ 1 * 24
    simpa [h1, Fintype.card_perm, Nat.factorial] using h2
  have h := gibbs (fun i a => ℓ (i, a)) (fun s => emp (stars ℓ) s * ∏ a, M (s a) a)
    (fun s => mul_nonneg (emp_nonneg _ _) (by positivity))
    (fun i => mul_pos (hs i) (prod_pos fun a _ => hM0 i a)) hZ
  --> h : (ent fun i a => ℓ (i, a)) + 𝔼 i, log ((emp (stars ℓ) fun a => ℓ (i, a)) * ∏ a, M ((fun a => ℓ (i, a)) a) a) ≤ log 1
  have e (i) : log ((emp (stars ℓ) fun a => ℓ (i, a)) * ∏ a, M (ℓ (i, a)) a) =
      𝔼 σ, log (emp (stars ℓ) (stars ℓ (i, σ))) +
        (∑ a, log (emp (fun i => ℓ (i, a)) (ℓ (i, a))) - ∑ a, log (emp ℓ (ℓ (i, a)))) / 2 := by
    rw [log_mul (hs i).ne' (prod_pos fun a _ => hM0 i a).ne', log_prod fun a _ => (hM0 i a).ne',
      ← sum_sub_distrib, sum_div]
    --> ⊢ log (emp (stars ℓ) fun a => ℓ (i, a)) + ∑ i_1, log (M (ℓ (i, i_1)) i_1) = … + ∑ i_1, (log (emp (fun i => ℓ (i, i_1)) (ℓ (i, i_1))) - log (emp ℓ (ℓ (i, i_1)))) / 2
    congr 1
    --> ⊢ log (emp (stars ℓ) fun a => ℓ (i, a)) = 𝔼 σ, log (emp (stars ℓ) (stars ℓ (i, σ)))
    · have (σ : Equiv.Perm _) : emp (stars ℓ) (stars ℓ (i, σ)) = _ := emp_stars_comp ℓ (fun a => ℓ (i, a)) σ
      --> this : ∀ (σ : Equiv.Perm (Fin 4)), emp (stars ℓ) (stars ℓ (i, σ)) = emp (stars ℓ) fun a => ℓ (i, a)
      simp [this]
    --> ⊢ ∑ i_1, log (M (ℓ (i, i_1)) i_1) = …
    · refine sum_congr rfl fun a _ => ?_
      --> a : Fin 4;  x✝ : a ∈ univ
      --> ⊢ log (M (ℓ (i, a)) a) = (log (emp (fun i => ℓ (i, a)) (ℓ (i, a))) - log (emp ℓ (ℓ (i, a)))) / 2
      rw [log_sqrt (div_pos (hp i a) (emp_pos _ _)).le, log_div (hp i a).ne' (emp_pos _ _).ne']
  simp only [e, expect_add_distrib, ← expect_div, expect_sub_distrib, log_one] at h
  --> h : (ent fun i a => ℓ (i, a)) + (𝔼 i, 𝔼 σ, log (emp (stars ℓ) (stars ℓ (i, σ))) + (𝔼 i, ∑ a, log (emp (fun i => ℓ (i, a)) (ℓ (i, a))) - 𝔼 i, ∑ a, log (emp ℓ (ℓ (i, a)))) / 2) ≤ 0
  rw [expect_slots fun h => log (emp ℓ (ℓ h)), expect_sum_comm] at h
  --> h : (ent fun i a => ℓ (i, a)) + (… + (∑ j, 𝔼 i, log (emp (fun i => ℓ (i, j)) (ℓ (i, j))) - 4 * 𝔼 h, log (emp ℓ (ℓ h))) / 2) ≤ 0
  simp only [ent, sum_neg_distrib, expect_pair] at h ⊢
  --> h : -𝔼 i, log (emp (fun i a => ℓ (i, a)) fun a => ℓ (i, a)) + (… + (… - 4 * 𝔼 i, 𝔼 j, log (emp ℓ (ℓ (i, j)))) / 2) ≤ 0
  --> ⊢ -𝔼 i, log (emp (fun i a => ℓ (i, a)) fun a => ℓ (i, a)) - (-∑ x, 𝔼 i, log (emp (fun i => ℓ (i, x)) (ℓ (i, x)))) / 2 ≤ -𝔼 i, 𝔼 j, log (emp (stars ℓ) (stars ℓ (i, j))) - 2 * -𝔼 i, 𝔼 j, log (emp ℓ (ℓ (i, j)))
  linarith



end CS.Low

end

section -- Low.Typical



/-! C1. The first moment method: all but an exponentially small fraction of graphs satisfy the
star-edge entropy inequality for every labelling of their half-edges. -/

namespace CS.Low
open Finset Real Problem Filter
open scoped BigOperators Nat

section Types
variable {ι α : Type*} [Fintype ι] [DecidableEq ι] [Nonempty ι] [Fintype α] [DecidableEq α]

/-- There are about `exp (n * H)` words with a given empirical law of entropy `H`. -/
theorem sum_exp_neg_ent : ∑ f : ι → α, exp (-(Fintype.card ι * ent f)) ≤
    exp (Fintype.card α * (1 + log (Fintype.card ι + 1))) := by
  let T := univ.image fun f : ι → α => emp f
  have hT : #T ≤ (Fintype.card ι + 1) ^ Fintype.card α := by
    refine (card_le_card_of_surjOn (s := univ)
      (fun (c : α → Fin (Fintype.card ι + 1)) x => (c x : ℝ) / Fintype.card ι) fun p hp => ?_).trans (by simp)
    --> p : α → ℝ;  hp : p ∈ ↑T  ⊢ p ∈ (fun c x => ↑↑(c x) / ↑(Fintype.card ι)) '' ↑univ
    obtain ⟨f, -, rfl⟩ := mem_image.1 hp
    --> f : ι → α;  hp : emp f ∈ ↑T  ⊢ emp f ∈ (fun c x => ↑↑(c x) / ↑(Fintype.card ι)) '' ↑univ
    exact ⟨fun x => ⟨#{i | f i = x}, Nat.lt_succ_of_le (card_le_univ _)⟩, mem_univ _,
      funext fun x => (emp_eq_card f x).symm⟩
  calc _ ≤ ∑ f : ι → α, ∑ p ∈ T, ∏ i, p (f i) := by
        refine sum_le_sum fun f _ => le_of_eq_of_le ?_ (single_le_sum (f := fun p : α → ℝ => ∏ i, p (f i))
          (forall_mem_image.2 fun _ _ => prod_nonneg fun _ _ => emp_nonneg _ _) (mem_image_of_mem _ (mem_univ f)))
        --> f : ι → α;  x✝ : f ∈ univ  ⊢ rexp (-(↑(Fintype.card ι) * ent f)) = ∏ i, emp f (f i)
        simp [ent, Fintype.card_mul_expect, exp_sum, exp_log (emp_pos f _)]
    _ = #T := by
        rw [sum_comm, cast_card]
        --> ⊢ ∑ y ∈ T, ∑ x, ∏ i, y (x i) = ∑ x ∈ T, 1
        refine sum_congr rfl (forall_mem_image.2 fun f _ => ?_)
        --> f : ι → α;  x✝ : f ∈ univ  ⊢ ∑ x, ∏ i, emp f (x i) = 1
        rw [← Fintype.prod_sum fun _ => emp f]; /-> ⊢ ∏ i, ∑ j, emp f j = 1 -/ simp [sum_emp]
    _ ≤ (Fintype.card ι + 1) ^ Fintype.card α := mod_cast hT
    _ ≤ _ := by
        rw [exp_nat_mul]; gcongr
        --> ⊢ ↑(Fintype.card ι) + 1 ≤ rexp (1 + log (↑(Fintype.card ι) + 1))
        rw [← log_le_iff_le_exp (by positivity)]; /-> ⊢ log (↑(Fintype.card ι) + 1) ≤ 1 + log (↑(Fintype.card ι) + 1) -/ linarith

theorem log_factorial_le (m : ℕ) : log m ! ≤ m * log m - m + (1 + log m) := by
  induction m with
  --> ⊢ log ↑0! ≤ ↑0 * log ↑0 - ↑0 + (1 + log ↑0)
  | zero => simp
  | succ m ih =>
    --> ih : log ↑m ! ≤ ↑m * log ↑m - ↑m + (1 + log ↑m)
    --> ⊢ log ↑(m + 1)! ≤ ↑(m + 1) * log ↑(m + 1) - ↑(m + 1) + (1 + log ↑(m + 1))
    rcases m.eq_zero_or_pos with rfl | hm
    --> ih : log ↑0! ≤ ↑0 * log ↑0 - ↑0 + (1 + log ↑0)
    --> ⊢ log ↑(0 + 1)! ≤ ↑(0 + 1) * log ↑(0 + 1) - ↑(0 + 1) + (1 + log ↑(0 + 1))
    · simp
    --> hm : m > 0
    have h := log_le_sub_one_of_pos (show (0 : ℝ) < m / (m + 1) by positivity)
    --> h : log (↑m / (↑m + 1)) ≤ ↑m / (↑m + 1) - 1
    rw [log_div (by positivity) (by positivity), le_sub_iff_add_le, le_div_iff₀ (by positivity)] at h
    --> h : (log ↑m - log (↑m + 1) + 1) * (↑m + 1) ≤ ↑m
    rw [Nat.factorial_succ]; push_cast
    --> ⊢ log ((↑m + 1) * ↑m !) ≤ (↑m + 1) * log (↑m + 1) - (↑m + 1) + (1 + log (↑m + 1))
    rw [log_mul (by positivity) (by positivity)]
    --> ⊢ log (↑m + 1) + log ↑m ! ≤ (↑m + 1) * log (↑m + 1) - (↑m + 1) + (1 + log (↑m + 1))
    linarith

theorem le_log_factorial {m : ℕ} (hm : 0 < m) : m * log m - m ≤ log m ! := by
  have h := log_le_log (by positivity) (pow_div_factorial_le_exp m m.cast_nonneg m)
  --> h : log (↑m ^ m / ↑m !) ≤ log (rexp ↑m)
  rw [log_div (by positivity) (by positivity), log_exp, log_pow] at h
  --> h : ↑m * log ↑m - log ↑m ! ≤ ↑m
  linarith

/-- A random permutation carries one given word to another with probability about `exp (-n * H)`. -/
theorem expect_perm_match (f g : ι → α) :
    𝔼 σ : Equiv.Perm ι, (if ∀ i, g (σ i) = f i then exp (Fintype.card ι * ent f) else 0) ≤
      exp (Fintype.card α * (1 + log (Fintype.card ι + 1))) := by
  have h1 : #{σ : Equiv.Perm ι | ∀ i, g (σ i) = f i} ≤ ∏ x, (#{i | f i = x})! := by
    have h := DomMulAct.stabilizer_card f
    --> h : Fintype.card { g // f ∘ ⇑g = f } = ∏ i, (Fintype.card { a // f a = i })!
    simp only [Fintype.card_subtype] at h
    --> h : #{x | f ∘ ⇑x = f} = ∏ x, (#{x_1 | f x_1 = x})!
    rw [← h]
    --> ⊢ #{σ | ∀ (i : ι), g (σ i) = f i} ≤ #{x | f ∘ ⇑x = f}
    by_cases h : ∃ τ : Equiv.Perm ι, ∀ i, g (τ i) = f i
    --> h : ∃ τ, ∀ (i : ι), g (τ i) = f i
    · obtain ⟨τ, hτ⟩ := h
      --> h : #{x | f ∘ ⇑x = f} = ∏ x, (#{x_1 | f x_1 = x})!;  τ : Equiv.Perm ι;  hτ : ∀ (i : ι), g (τ i) = f i
      refine card_le_card_of_injOn (τ⁻¹ * ·) (fun σ hσ => ?_) (mul_right_injective _).injOn
      --> σ : Equiv.Perm ι;  hσ : σ ∈ ↑{σ | ∀ (i : ι), g (σ i) = f i}
      --> ⊢ (fun x => τ⁻¹ * x) σ ∈ ↑{x | f ∘ ⇑x = f}
      simpa [funext_iff, ← hτ] using hσ
    --> h : ¬∃ τ, ∀ (i : ι), g (τ i) = f i
    · rw [filter_eq_empty_iff.2 fun σ _ hσ => h ⟨σ, hσ⟩]; /-> ⊢ #∅ ≤ #{x | f ∘ ⇑x = f} -/ simp
  rw [Fintype.expect_eq_sum_div_card, ← sum_filter, sum_const, nsmul_eq_mul, Fintype.card_perm]
  --> ⊢ ↑(#{a | ∀ (i : ι), g (a i) = f i}) * rexp (↑(Fintype.card ι) * ent f) / ↑(Fintype.card ι)! ≤ …
  grw [h1]
  --> ⊢ ↑(∏ x, (#{i | f i = x})!) * rexp (↑(Fintype.card ι) * ent f) / ↑(Fintype.card ι)! ≤ …
  have hn : 0 < Fintype.card ι := Fintype.card_pos
  rw [← log_le_iff_le_exp (by positivity), log_div (by positivity) (by positivity),
    log_mul (by positivity) (by positivity), log_exp, Nat.cast_prod, log_prod fun _ _ => by positivity, ent_eq_sum]
  --> ⊢ ∑ i, log ↑(#{i_1 | f i_1 = i})! + ↑(Fintype.card ι) * ∑ x, (emp f x).negMulLog - log ↑(Fintype.card ι)! ≤ ↑(Fintype.card α) * (1 + log (↑(Fintype.card ι) + 1))
  have h2 (x) (_ : x ∈ univ) : log (#{i | f i = x})! + Fintype.card ι * negMulLog (emp f x) ≤
      emp f x * (Fintype.card ι * log (Fintype.card ι) - Fintype.card ι) + (1 + log (Fintype.card ι + 1)) := by
    have e : (#{i | f i = x} : ℝ) = Fintype.card ι * emp f x := by rw [emp_eq_card]; /-> ⊢ ↑(#{i | f i = x}) = ↑(Fintype.card ι) * (↑(#{i | f i = x}) / ↑(Fintype.card ι)) -/ field_simp
    have h3 : log #{i | f i = x} ≤ log (Fintype.card ι + 1) := by
      rcases (#{i | f i = x}).eq_zero_or_pos with h | h
      --> h : #{i | f i = x} = 0
      · rw [h]; /-> ⊢ log ↑0 ≤ log (↑(Fintype.card ι) + 1) -/ simpa using log_nonneg (by simp)
      --> h : #{i | f i = x} > 0
      · exact log_le_log (mod_cast h) (mod_cast (card_le_univ _).trans (Nat.le_succ _))
    have h4 := log_factorial_le #{i | f i = x}
    --> h4 : log ↑(#{i | f i = x})! ≤ ↑(#{i | f i = x}) * log ↑(#{i | f i = x}) - ↑(#{i | f i = x}) + (1 + log ↑(#{i | f i = x}))
    have h5 := negMulLog_mul (Fintype.card ι) (emp f x)
    --> h5 : (↑(Fintype.card ι) * emp f x).negMulLog = emp f x * (↑(Fintype.card ι)).negMulLog + ↑(Fintype.card ι) * (emp f x).negMulLog
    simp only [e, negMulLog] at h3 h4 h5 ⊢
    --> h5 : -(↑(Fintype.card ι) * emp f x) * log (↑(Fintype.card ι) * emp f x) = emp f x * (-↑(Fintype.card ι) * log ↑(Fintype.card ι)) + ↑(Fintype.card ι) * (-emp f x * log (emp f x))
    --> h3 : log (↑(Fintype.card ι) * emp f x) ≤ log (↑(Fintype.card ι) + 1)
    --> h4 : log ↑(#{i | f i = x})! ≤ ↑(Fintype.card ι) * emp f x * log (↑(Fintype.card ι) * emp f x) - ↑(Fintype.card ι) * emp f x + (1 + log (↑(Fintype.card ι) * emp f x))
    --> ⊢ log ↑(#{i | f i = x})! + ↑(Fintype.card ι) * (-emp f x * log (emp f x)) ≤ …
    linarith
  have h3 := sum_le_sum h2
  --> h3 : ∑ i, (log ↑(#{i_1 | f i_1 = i})! + ↑(Fintype.card ι) * (emp f i).negMulLog) ≤ ∑ i, (emp f i * (↑(Fintype.card ι) * log ↑(Fintype.card ι) - ↑(Fintype.card ι)) + (1 + log (↑(Fintype.card ι) + 1)))
  rw [sum_add_distrib, sum_add_distrib, ← mul_sum, ← sum_mul, sum_emp, sum_const, nsmul_eq_mul, card_univ] at h3
  --> h3 : ∑ x, log ↑(#{i | f i = x})! + ↑(Fintype.card ι) * ∑ i, (emp f i).negMulLog ≤ 1 * … + ↑(Fintype.card α) * (1 + log (↑(Fintype.card ι) + 1))
  linarith [le_log_factorial hn]

end Types

variable {n : ℕ}

/-- Every labelling of the half-edges with at most `K` labels, in which the label of a half-edge
determines that of its mate, has `2 H(edge) ≤ H(star) + ε`. -/
def Typical (G : RegularGraph n) (K : ℕ) (ε : ℝ) : Prop :=
  ∀ (Λ : Type) [Fintype Λ] [DecidableEq Λ] (bar : Λ → Λ) (ℓ : Fin n × Fin 4 → Λ), Fintype.card Λ ≤ K →
    (∀ h, ℓ (mate G h) = bar (ℓ h)) → 2 * ent ℓ ≤ ent (stars ℓ) + ε

theorem Typical.mono {G : RegularGraph n} {K K' : ℕ} {ε ε' : ℝ} (h : Typical G K ε) (hK : K' ≤ K)
    (hε : ε ≤ ε') : Typical G K' ε' :=
  fun Λ _ _ bar ℓ h1 h2 => (h Λ bar ℓ (h1.trans hK) h2).trans (by linarith)

theorem exists_of_not_typical [NeZero n] {G : RegularGraph n} {K : ℕ} {ε : ℝ} (h : ¬ Typical G K ε) :
    ∃ s : Fin n → Fin 4 → Fin K, (∀ i, s (G.1 i) 1 = s i 0) ∧ (∀ i, s (G.2 i) 3 = s i 2) ∧
      ent s + ε ≤ ent (s · 0) + ent (s · 2) := by
  contrapose! h
  --> h : ∀ (s : Fin n → Fin 4 → Fin K), (∀ (i : Fin n), s (G.1 i) 1 = s i 0) → (∀ (i : Fin n), s (G.2 i) 3 = s i 2) → ((ent fun x => s x 0) + ent fun x => s x 2) < ent s + ε
  --> ⊢ Typical G K ε
  intro Λ _ _ bar ℓ hK hℓ
  --> Λ : Type;  bar : Λ → Λ;  ℓ : Fin n × Fin 4 → Λ;  hK : Fintype.card Λ ≤ K
  --> hℓ : ∀ (h : Fin n × Fin 4), ℓ (mate G h) = bar (ℓ h)  ⊢ 2 * ent ℓ ≤ ent (stars ℓ) + ε
  obtain ⟨e⟩ : Nonempty (Λ ↪ Fin K) := Function.Embedding.nonempty_of_card_le (by simpa)
  let s (i : Fin n) : Fin 4 → Fin K := ![e (ℓ (i, 0)), e (bar (ℓ (i, 1))), e (ℓ (i, 2)), e (bar (ℓ (i, 3)))]
  have hb (h) : e (bar (ℓ (mate G h))) = e (ℓ h) := by rw [← hℓ, mate_mate]
  have h := h s (fun i => hb (i, 0)) (fun i => hb (i, 2))
  --> h : ((ent fun x => s x 0) + ent fun x => s x 2) < ent s + ε
  have hs : ent s ≤ ent fun i a => ℓ (i, a) := ent_mono fun i j h => by simp [s, funext_iff.1 h]
  have h0 : ent (fun i => ℓ (i, 0)) ≤ ent (s · 0) := ent_mono fun _ _ h => e.injective h
  have h2 : ent (fun i => ℓ (i, 2)) ≤ ent (s · 2) := ent_mono fun _ _ h => e.injective h
  have hm (a) : ent (fun i => ℓ (mate G (i, a))) ≤ ent fun i => ℓ (i, a) :=
    ent_mono fun _ _ h => by simp [hℓ, h]
  have h1 := (ent_equiv G.1 fun i => ℓ (i, 1)).ge.trans (hm 0)
  --> h1 : (ent fun i => ℓ (i, 1)) ≤ ent fun i => ℓ (i, 0)
  have h3 := (ent_equiv G.2 fun i => ℓ (i, 3)).ge.trans (hm 2)
  --> h3 : (ent fun i => ℓ (i, 3)) ≤ ent fun i => ℓ (i, 2)
  have := ent_symmetrise ℓ
  --> this : (ent fun i a => ℓ (i, a)) - (∑ a, ent fun i => ℓ (i, a)) / 2 ≤ ent (stars ℓ) - 2 * ent ℓ
  rw [Fin.sum_univ_four] at this
  --> this : (ent fun i a => ℓ (i, a)) - ((((ent fun i => ℓ (i, 0)) + ent fun i => ℓ (i, 1)) + ent fun i => ℓ (i, 2)) + ent fun i => ℓ (i, 3)) / 2 ≤ ent (stars ℓ) - 2 * ent ℓ
  linarith

open Classical in
theorem prob_not_typical [NeZero n] (K : ℕ) (ε : ℝ) :
    𝔼 G : RegularGraph n, (if Typical G K ε then 0 else 1 : ℝ) ≤
      exp ((K ^ 4 + 2 * K) * (1 + log (n + 1)) - ε * n) := by
  let w (f g : Fin n → Fin K) (σ : Equiv.Perm (Fin n)) : ℝ := if ∀ i, g (σ i) = f i then exp (n * ent f) else 0
  have w0 (f g σ) : 0 ≤ w f g σ := by positivity
  have hw (f g) : 𝔼 σ : Equiv.Perm (Fin n), w f g σ ≤ exp (K * (1 + log (n + 1))) := by simpa using expect_perm_match f g
  calc _ ≤ 𝔼 G : RegularGraph n, ∑ s : Fin n → Fin 4 → Fin K,
        exp (-(n * ent s)) * (exp (-(ε * n)) * (w (s · 0) (s · 1) G.1 * w (s · 2) (s · 3) G.2)) := by
        refine expect_le_expect fun G _ => ?_
        --> G : RegularGraph n;  x✝ : G ∈ univ  ⊢ (if Typical G K ε then 0 else 1) ≤ …
        split_ifs with h
        --> h : Typical G K ε
        --> ⊢ 0 ≤ ∑ s, rexp (-(↑n * ent s)) * (rexp (-(ε * ↑n)) * (w (fun x => s x 0) (fun x => s x 1) G.1 * w (fun x => s x 2) (fun x => s x 3) G.2))
        · positivity
        --> h : ¬Typical G K ε
        --> ⊢ 1 ≤ ∑ s, rexp (-(↑n * ent s)) * (rexp (-(ε * ↑n)) * (w (fun x => s x 0) (fun x => s x 1) G.1 * w (fun x => s x 2) (fun x => s x 3) G.2))
        obtain ⟨s, h1, h2, h3⟩ := exists_of_not_typical h
        --> s : Fin n → Fin 4 → Fin K;  h1 : ∀ (i : Fin n), s (G.1 i) 1 = s i 0
        --> h2 : ∀ (i : Fin n), s (G.2 i) 3 = s i 2;  h3 : ent s + ε ≤ (ent fun x => s x 0) + ent fun x => s x 2
        refine le_trans ?_ (single_le_sum (fun _ _ => by positivity) (mem_univ s))
        --> ⊢ 1 ≤ rexp (-(↑n * ent s)) * (rexp (-(ε * ↑n)) * (w (fun x => s x 0) (fun x => s x 1) G.1 * w (fun x => s x 2) (fun x => s x 3) G.2))
        simp only [w, if_pos h1, if_pos h2, ← exp_add]
        --> ⊢ 1 ≤ rexp (-(↑n * ent s) + (-(ε * ↑n) + ((↑n * ent fun x => s x 0) + ↑n * ent fun x => s x 2)))
        exact one_le_exp (by nlinarith [n.cast_nonneg (α := ℝ)])
    _ ≤ ∑ s : Fin n → Fin 4 → Fin K, exp (-(n * ent s)) *
          (exp (-(ε * n)) * (exp (K * (1 + log (n + 1))) * exp (K * (1 + log (n + 1))))) := by
        simp only [expect_sum_comm, expect_pair, ← mul_expect, ← expect_mul]
        --> ⊢ ∑ x, rexp (-(↑n * ent x)) * (rexp (-(ε * ↑n)) * ((𝔼 i, w (fun x_1 => x x_1 0) (fun x_1 => x x_1 1) i) * 𝔼 i, w (fun x_1 => x x_1 2) (fun x_1 => x x_1 3) i)) ≤ …
        gcongr with s
        --> s : Fin n → Fin 4 → Fin K;  a✝ : s ∈ univ
        --> ⊢ 𝔼 i, w (fun x => s x 0) (fun x => s x 1) i ≤ rexp (↑K * (1 + log (↑n + 1)))
        · convert hw (s · 0) (s · 1)
        --> s : Fin n → Fin 4 → Fin K;  a✝ : s ∈ univ
        --> ⊢ 𝔼 i, w (fun x => s x 2) (fun x => s x 3) i ≤ rexp (↑K * (1 + log (↑n + 1)))
        · convert hw (s · 2) (s · 3)
    _ ≤ _ := by
        have h := sum_exp_neg_ent (ι := Fin n) (α := Fin 4 → Fin K)
        --> h : ∑ f, rexp (-(↑(Fintype.card (Fin n)) * ent f)) ≤ rexp (↑(Fintype.card (Fin 4 → Fin K)) * (1 + log (↑(Fintype.card (Fin n)) + 1)))
        simp only [Fintype.card_fun, Fintype.card_fin] at h
        --> h : ∑ x, rexp (-(↑n * ent x)) ≤ rexp (↑(K ^ 4) * (1 + log (↑n + 1)))
        grw [← sum_mul, h]
        --> ⊢ rexp (↑(K ^ 4) * (1 + log (↑n + 1))) * … ≤ …
        simp only [← exp_add, exp_le_exp]; push_cast; /-> ⊢ ↑K ^ 4 * (1 + log (↑n + 1)) + (-(ε * ↑n) + (↑K * (1 + log (↑n + 1)) + ↑K * (1 + log (↑n + 1)))) ≤ … - ε * ↑n -/ linarith

open Classical in
/-- The property fails with exponentially small probability. -/
def Wehp (P : ∀ {n}, RegularGraph n → Prop) (rate : ℝ) : Prop :=
  ∀ᶠ n : ℕ in atTop, 𝔼 G : RegularGraph n, (if P G then 0 else 1 : ℝ) ≤ exp (-(rate * n))

theorem eventually_log_le (C : ℝ) {δ : ℝ} (h : 0 < δ) : ∀ᶠ n : ℕ in atTop, NeZero n ∧ C * (1 + log (n + 1)) ≤ δ * n := by
  have h1 : (fun x : ℝ => C * (1 + log x)) =o[atTop] id :=
    ((Asymptotics.isLittleO_const_id_atTop 1).add isLittleO_log_id_atTop).const_mul_left _
  filter_upwards [(tendsto_atTop_add_const_right _ 1 tendsto_natCast_atTop_atTop).eventually
    (h1.bound (half_pos h)), eventually_ge_atTop 1] with n h2 hn
  --> n : ℕ;  h2 : ‖C * (1 + log (↑n + 1))‖ ≤ δ / 2 * ‖id (↑n + 1)‖;  hn : 1 ≤ n
  have : (1 : ℝ) ≤ n := mod_cast hn
  rw [id, norm_of_nonneg (r := n + 1) (by positivity)] at h2
  --> h2 : ‖C * (1 + log (↑n + 1))‖ ≤ δ / 2 * (↑n + 1)
  exact ⟨⟨by omega⟩, by nlinarith [(le_norm_self _).trans h2]⟩

theorem wehp_typical (K : ℕ) {ε δ : ℝ} (h : δ < ε) : Wehp (fun G => Typical G K ε) δ :=
  (eventually_log_le (K ^ 4 + 2 * K) (sub_pos.2 h)).mono fun n ⟨_, _⟩ =>
    (prob_not_typical K ε).trans (exp_le_exp.2 (by linarith))

theorem smallest_le (G : RegularGraph n) : smallest G ≤ n :=
  Nat.sInf_le ⟨univ, fun _ => .seed (mem_univ _), by simp⟩

theorem lower_of_eventually {b : ℝ} {e : ℕ → ℝ} (he : Tendsto e atTop (nhds b))
    (h : ∀ᶠ n : ℕ in atTop, e n * n ≤ meanSmallest n) : Lower b := by
  refine he.limsup_eq.ge.trans (limsup_le_limsup ?_ he.isCoboundedUnder_le (isBoundedUnder_of ⟨1, fun n => ?_⟩))
  --> ⊢ e ≤ᶠ[atTop] fun n => meanSmallest n / ↑n
  · filter_upwards [h, eventually_gt_atTop 0] with n h hn using (le_div_iff₀ (mod_cast hn)).2 h
  --> n : ℕ  ⊢ meanSmallest n / ↑n ≤ 1
  · exact div_le_one_of_le₀ (expect_le univ_nonempty fun G _ => mod_cast smallest_le G) n.cast_nonneg

theorem lower_of_wehp {P : ∀ {n}, RegularGraph n → Prop} {b δ : ℝ} (hP : Wehp P δ) (hδ : 0 < δ) (hb : 0 ≤ b)
    (h : ∀ᶠ n : ℕ in atTop, ∀ G : RegularGraph n, P G → b * n ≤ smallest G) : Lower b := by
  have h1 := tendsto_exp_neg_atTop_nhds_zero.comp (tendsto_natCast_atTop_atTop.const_mul_atTop hδ)
  --> h1 : Tendsto ((fun x => rexp (-x)) ∘ fun x => δ * ↑x) atTop (nhds 0)
  refine lower_of_eventually (e := fun n => (1 - exp (-(δ * n))) * b)
    (by simpa using (h1.const_sub 1).mul_const b) ?_
  --> ⊢ ∀ᶠ (n : ℕ) in atTop, (1 - rexp (-(δ * ↑n))) * b * ↑n ≤ meanSmallest n
  filter_upwards [h, hP] with n h hP
  --> n : ℕ;  h : ∀ (G : RegularGraph n), P G → b * ↑n ≤ ↑(smallest G)
  --> hP : (𝔼 G, if P G then 0 else 1) ≤ rexp (-(δ * ↑n))
  grw [← hP]
  --> ⊢ (1 - 𝔼 G, if P G then 0 else 1) * b * ↑n ≤ meanSmallest n
  nth_rw 1 [← Fintype.expect_const (ι := RegularGraph n) (1 : ℝ), ← expect_sub_distrib, mul_assoc, expect_mul]
  --> ⊢ 𝔼 i, (1 - if P i then 0 else 1) * (b * ↑n) ≤ meanSmallest n
  refine expect_le_expect fun G _ => ?_
  --> G : RegularGraph n;  x✝ : G ∈ univ  ⊢ (1 - if P G then 0 else 1) * (b * ↑n) ≤ ↑(smallest G)
  split_ifs with hG
  --> hG : P G  ⊢ (1 - 0) * (b * ↑n) ≤ ↑(smallest G)
  · simpa using h G hG
  --> hG : ¬P G  ⊢ (1 - 1) * (b * ↑n) ≤ ↑(smallest G)
  · simp

/-- To prove a lower bound one may assume that the graph is typical. -/
theorem lower_of_typical {b ε : ℝ} (K : ℕ) (hε : 0 < ε) (hb : 0 ≤ b)
    (h : ∀ᶠ n : ℕ in atTop, ∀ G : RegularGraph n, Typical G K ε → b * n ≤ smallest G) : Lower b :=
  lower_of_wehp (wehp_typical K (half_lt_self hε)) (half_pos hε) hb h


end CS.Low

end

section -- Low.Pass


/-! C2. A mountain pass argument: a contagious set `S` gives a cut of size at most `4 |S|`,
and at least that of a bisection, that bootstrap percolation cannot improve in either direction. -/

namespace CS.Low
open Finset Problem

variable {n : ℕ} {G : RegularGraph n} {A B : Finset (Fin n)} {i : Fin n}

/-- One round of infection. -/
def up (G : RegularGraph n) (A : Finset (Fin n)) : Finset (Fin n) := {i | i ∈ A ∨ 2 ≤ degIn G A i}

/-- One round of infection of the complement. -/
def down (G : RegularGraph n) (A : Finset (Fin n)) : Finset (Fin n) := (up G Aᶜ)ᶜ

theorem mem_up : i ∈ up G A ↔ i ∈ A ∨ 2 ≤ degIn G A i := by simp [up]

theorem mem_down : i ∈ down G A ↔ i ∈ A ∧ degIn G Aᶜ i < 2 := by simp [down, up]

theorem subset_up (A : Finset (Fin n)) : A ⊆ up G A := fun _ h => mem_up.2 (.inl h)




theorem degIn_eq_card : degIn G A i = #{a | neighbour G i a ∈ A} := by simp [degIn]

theorem degIn_mono (G : RegularGraph n) (h : A ⊆ B) (i) : degIn G A i ≤ degIn G B i := by
  simp only [degIn_eq_card]; /-> ⊢ #{a | neighbour G i a ∈ A} ≤ #{a | neighbour G i a ∈ B} -/ gcongr

theorem degIn_add_compl (G : RegularGraph n) (A i) : degIn G A i + degIn G Aᶜ i = 4 := by
  simp [degIn_eq_card, card_filter_add_card_filter_not]

theorem sum_degIn_le (G : RegularGraph n) (A B) : ∑ i ∈ A, degIn G B i ≤ #A * 4 :=
  sum_le_card_nsmul _ _ _ fun i _ => Nat.le.intro (degIn_add_compl G B i)

theorem sum_neighbour_comm {M : Type*} [AddCommMonoid M] (G : RegularGraph n) (f : Fin n → Fin n → M) :
    ∑ i, ∑ a, f (neighbour G i a) i = ∑ i, ∑ a, f i (neighbour G i a) := by
  simpa [mate, Fintype.sum_prod_type] using sum_mate G fun h => f h.1 (neighbour G h.1 h.2)

theorem sum_degIn_comm (G : RegularGraph n) (A B) : ∑ i ∈ A, degIn G B i = ∑ i ∈ B, degIn G A i := by
  have e (A B) : ∑ i ∈ A, degIn G B i = ∑ i, ∑ a, if i ∈ A ∧ neighbour G i a ∈ B then 1 else 0 := by
    simp only [ite_and, sum_ite_irrel, sum_const_zero, Fintype.sum_ite_mem, degIn]
  rw [e, e, ← sum_neighbour_comm G fun i j => if i ∈ A ∧ j ∈ B then 1 else 0]
  --> ⊢ (∑ i, ∑ a, if neighbour G i a ∈ A ∧ i ∈ B then 1 else 0) = ∑ i, ∑ a, if i ∈ B ∧ neighbour G i a ∈ A then 1 else 0
  simp only [and_comm]


theorem cut_sdiff (G : RegularGraph n) (h : A ⊆ B) :
    cut G A + ∑ i ∈ B \ A, degIn G Bᶜ i = cut G B + ∑ i ∈ B \ A, degIn G A i := by
  rw [cut, cut, sum_degIn_comm G A, ← sum_sdiff h, ← sum_sdiff (compl_subset_compl.2 h),
    compl_sdiff_compl, sum_degIn_comm G A]
  --> ⊢ ∑ x ∈ B \ A, degIn G A x + ∑ x ∈ Bᶜ, degIn G A x + ∑ i ∈ B \ A, degIn G Bᶜ i = ∑ x ∈ B \ A, degIn G Bᶜ x + ∑ i ∈ Bᶜ, degIn G A i + ∑ i ∈ B \ A, degIn G A i
  ring

theorem card_down_add_cut_le (h : A ⊆ B) (h' : B ⊆ up G A) : #(down G B \ A) + cut G B ≤ cut G A := by
  have h1 : ∑ i ∈ B \ A, (degIn G Bᶜ i + if degIn G Bᶜ i < 2 then 1 else 0) ≤ ∑ i ∈ B \ A, degIn G A i := by
    refine sum_le_sum fun i hi => ?_
    --> i : Fin n;  hi : i ∈ B \ A  ⊢ (degIn G Bᶜ i + if degIn G Bᶜ i < 2 then 1 else 0) ≤ degIn G A i
    have := degIn_add_compl G B i
    --> this : degIn G B i + degIn G Bᶜ i = 4
    have := degIn_mono G h i
    --> this : degIn G A i ≤ degIn G B i
    grind [mem_up]
  have e : down G B \ A = {i ∈ B \ A | degIn G Bᶜ i < 2} := by grind [mem_down]
  rw [sum_add_distrib, ← card_filter, ← e] at h1
  --> h1 : ∑ x ∈ B \ A, degIn G Bᶜ x + #(down G B \ A) ≤ ∑ i ∈ B \ A, degIn G A i
  linarith [cut_sdiff G h]


variable {L L' : ℕ} {Φ Ψ : Finset (Fin n) → Finset (Fin n)}









/-- The sets with cut at most `4 * smallest G` contain a path from `∅` to `univ`. -/
theorem exists_crossing (G : RegularGraph n) (p : Finset (Fin n) → Prop) (h0 : p ∅) (h1 : ¬ p univ) :
    ∃ A v, p A ∧ ¬ p (insert v A) ∧ cut G A ≤ 4 * smallest G ∧ cut G (insert v A) ≤ 4 * smallest G := by
  classical
  obtain ⟨S, hS, e⟩ : smallest G ∈ card '' {S | ∀ i, Infected G S i} :=
    Nat.sInf_mem ⟨_, univ, fun _ => .seed (mem_univ _), rfl⟩
  let ok (A : Finset (Fin n)) := (A ⊆ S ∨ S ⊆ A) ∧ cut G A ≤ 4 * smallest G
  have small {A} (h : A ⊆ S) : ok A := ⟨.inl h, (sum_degIn_le _ _ _).trans (by grw [h]; /-> A : Finset (Fin n);  h : A ⊆ S  ⊢ #S * 4 ≤ 4 * smallest G -/ omega)⟩
  obtain ⟨A, hA, hmax⟩ := exists_max_image {A | p A ∧ ok A} card ⟨∅, by simp [h0, small]⟩
  --> A : Finset (Fin n);  hA : A ∈ {A | p A ∧ ok A};  hmax : ∀ x' ∈ {A | p A ∧ ok A}, #x' ≤ #A
  simp only [mem_filter_univ] at hA hmax
  --> hA : p A ∧ ok A;  hmax : ∀ (x' : Finset (Fin n)), p x' ∧ ok x' → #x' ≤ #A
  obtain ⟨v, hv, h⟩ : ∃ v ∉ A, ok (insert v A) := by
    by_cases h : S ⊆ A
    --> h : S ⊆ A
    · by_contra! hc
      --> hc : ∀ v ∉ A, ¬ok (insert v A)  ⊢ False
      refine h1 (eq_univ_of_forall (s := A) (fun i => ?_) ▸ hA.1)
      --> i : Fin n  ⊢ i ∈ A
      induction hS i with
      --> hi : i✝ ∈ S  ⊢ i✝ ∈ A
      | seed hi => exact h hi
      | @spread i a b hab _ _ ha hb =>
        --> a b : Fin 4;  hab : a ≠ b;  a✝¹ : Infected G S (neighbour G i a);  a✝ : Infected G S (neighbour G i b)
        --> ha : neighbour G i a ∈ A;  hb : neighbour G i b ∈ A
        by_contra hi
        --> hi : i ∉ A  ⊢ False
        refine hc i hi ⟨.inr (h.trans (subset_insert _ _)), (le_of_add_le_right (card_down_add_cut_le
          (subset_insert _ _) (insert_subset (mem_up.2 (.inr ?_)) (subset_up _)))).trans hA.2.2⟩
        --> ⊢ 2 ≤ degIn G A i
        rw [degIn_eq_card]
        --> ⊢ 2 ≤ #{a | neighbour G i a ∈ A}
        exact one_lt_card.2 ⟨a, by simpa, b, by simpa, hab⟩
    --> h : ¬S ⊆ A
    · obtain ⟨v, h2, h3⟩ := not_subset.1 h
      --> v : Fin n;  h2 : v ∈ S;  h3 : v ∉ A
      exact ⟨v, h3, small (insert_subset h2 (hA.2.1.resolve_right h))⟩
  exact ⟨A, v, hA.1, fun hp => by simpa [hv] using hmax _ ⟨hp, h⟩, hA.2.2, h.2⟩





end CS.Low

end

section -- Low.Core.Statement


/-! The statement of the core theorem. See docs/helper1.md. Owner: helper1. -/

namespace CS.Core
open Finset Real Trial

/-- The cut of `A` in the graph whose edge `e` joins the half-edges `a (e, false)` and `a (e, true)`. -/
def acut {n : ℕ} {ι : Type} [Fintype ι] (a : ι × Bool → Fin n × Fin 4) (A : Finset (Fin n)) : ℕ :=
  #{e | ¬ ((a (e, false)).1 ∈ A ↔ (a (e, true)).1 ∈ A)}

/-- The sets of cut at most `c` contain a path from `∅` to `univ`. -/
def Passable {n : ℕ} {ι : Type} [Fintype ι] (a : ι × Bool → Fin n × Fin 4) (c : ℝ) : Prop :=
  ∀ p : Finset (Fin n) → Prop, p ∅ → ¬ p univ →
    ∃ A v, p A ∧ ¬ p (insert v A) ∧ acut a A ≤ c ∧ acut a (insert v A) ≤ c

/-- Finitely many responses `x i`. The response to the constant spin `s` is `x (j s)`. -/
structure Responses (y : ℕ → ℝ) {K m : ℕ} (x : Fin m → Meas K) (j : Bool → Fin m) (l : (Fin m → ℝ) → ℝ)
    (b : ℝ) : Prop where
  nonneg : ∀ i, 0 ≤ x i
  answer : ∀ μ : Tr (K + 1), ∃ i, Be y μ.law μ.law ≤ Be y μ.law (x i) ^ 2
  const : ∀ s, 1 ≤ avg (x (j s)) (ke y (Tr.const s K))
  cont : Continuous l
  left : l (Pi.single (j false) 1) ≤ 0
  right : 0 ≤ l (Pi.single (j true) 1)
  vertex : ∀ w ∈ stdSimplex ℝ (Fin m), l w = 0 → ∀ z, z = ∑ i, w i • x i → Bv y z z z z ≤ exp (-(y K * b))

def Statement : Prop :=
  ∀ ε > (0 : ℝ), ∃ θ > (0 : ℝ), ∀ (y : ℕ → ℝ) (K m : ℕ) (x : Fin m → Meas K) j l b, Exponents y →
    (∀ k, y k ≤ (1 + θ) * y (k + 1)) → 1 ≤ θ * y 0 → Responses y x j l b →
    ∃ c > (0 : ℝ), ∀ᶠ n : ℕ in Filter.atTop, ∀ (ι : Type) [Fintype ι] (S : Finset (ι × Bool ≃ Fin n × Fin 4)),
      (∀ a ∈ S, Passable a ((b - ε) * n)) → #S ≤ exp (-(c * n)) * (n * 4).factorial

end CS.Core

end

section -- Low.Trial.Model




/-! What is exponentially unlikely in the configuration model is so for two permutations.
The reason is that few relabellings of the slots turn a pair of permutations into another one. -/

set_option maxHeartbeats 200000

namespace CS.Low
open Finset Real Problem Filter
open scoped BigOperators Nat

variable {n : ℕ}

theorem ent_cll {ι} [Fintype ι] [Nonempty ι] (τ : ι → Equiv.Perm (Fin 4)) :
    ent τ ≤ (∑ a, ent (τ · a)) / 2 + log (3 / 2) := by
  have p (i a) : 0 < emp (τ · a) (τ i a) := emp_pos (τ · a) i
  have h := cll_sq fun a c => √(emp (τ · a) c)
  --> h : (∑ σ, ∏ a, √(emp (fun x => (τ x) a) (σ a))) ^ 2 ≤ 9 / 4 * ∏ a, ∑ c, √(emp (fun x => (τ x) a) c) ^ 2
  simp only [sq_sqrt (emp_nonneg _ _), sum_emp, prod_const_one] at h
  --> h : (∑ σ, ∏ a, √(emp (fun x => (τ x) a) (σ a))) ^ 2 ≤ 9 / 4 * 1
  have h := gibbs τ (fun σ => ∏ a, √(emp (τ · a) (σ a))) (Z := 3 / 2) (fun _ => by positivity)
    (fun i => prod_pos fun a _ => sqrt_pos.2 (p i a)) (by nlinarith)
  --> h : ent τ + 𝔼 i, log (∏ a, √(emp (fun x => (τ x) a) ((τ i) a))) ≤ log (3 / 2)
  simp only [log_prod fun a _ => (sqrt_pos.2 (p _ a)).ne', log_sqrt (p _ _).le, expect_sum_comm, ← expect_div, ← sum_div] at h
  --> h : ent τ + (∑ j, 𝔼 i, log (emp (fun x => (τ x) j) ((τ i) j))) / 2 ≤ log (3 / 2)
  simp only [ent, sum_neg_distrib] at h ⊢
  --> h : -𝔼 i, log (emp τ (τ i)) + (∑ j, 𝔼 i, log (emp (fun x => (τ x) j) ((τ i) j))) / 2 ≤ log (3 / 2)
  --> ⊢ -𝔼 i, log (emp τ (τ i)) ≤ (-∑ x, 𝔼 i, log (emp (fun x_1 => (τ x_1) x) ((τ i) x))) / 2 + log (3 / 2)
  linarith

def relabel (G : RegularGraph n) : Finset (Fin n → Equiv.Perm (Fin 4)) :=
  {τ | ∀ i a, τ (neighbour G i a) (rev a) = rev (τ i a)}

theorem expect_relabel [NeZero n] :
    𝔼 G : RegularGraph n, (#(relabel G) : ℝ) ≤ (3 / 2) ^ n * exp (32 * (1 + log (n + 1))) := by
  let w (f g : Fin n → Fin 4) (σ : Equiv.Perm (Fin n)) : ℝ := if ∀ i, rev (g (σ i)) = f i then exp (n * ent f) else 0
  have w0 (f g σ) : 0 ≤ w f g σ := by positivity
  have hw (f g) : 𝔼 σ : Equiv.Perm (Fin n), w f g σ ≤ exp (4 * (1 + log (n + 1))) := by
    simpa using expect_perm_match f fun i => rev (g i)
  rw [← exp_log (x := 3 / 2) (by simp), ← exp_nat_mul]
  --> ⊢ 𝔼 G, ↑(#(relabel G)) ≤ rexp (↑n * log (3 / 2)) * rexp (32 * (1 + log (↑n + 1)))
  calc _ ≤ 𝔼 G : RegularGraph n, ∑ s : Fin n → Equiv.Perm (Fin 4),
        exp (-(n * ent s)) * (exp (n * log (3 / 2)) * (w (s · 0) (s · 1) G.1 * w (s · 2) (s · 3) G.2)) := by
        refine expect_le_expect fun G _ => le_trans ?_ (sum_le_univ_sum_of_nonneg (s := relabel G) fun _ => by positivity)
        --> G : RegularGraph n;  x✝ : G ∈ univ
        --> ⊢ ↑(#(relabel G)) ≤ ∑ x ∈ relabel G, rexp (-(↑n * ent x)) * (rexp (↑n * log (3 / 2)) * (w (fun x_1 => (x x_1) 0) (fun x_1 => (x x_1) 1) G.1 * w (fun x_1 => (x x_1) 2) (fun x_1 => (x x_1) 3) G.2))
        refine (cast_card _).trans_le (sum_le_sum fun s h => ?_)
        --> s : Fin n → Equiv.Perm (Fin 4);  h : s ∈ relabel G
        --> ⊢ 1 ≤ rexp (-(↑n * ent s)) * (rexp (↑n * log (3 / 2)) * (w (fun x => (s x) 0) (fun x => (s x) 1) G.1 * w (fun x => (s x) 2) (fun x => (s x) 3) G.2))
        rw [relabel, mem_filter_univ] at h
        --> h : ∀ (i : Fin n) (a : Fin 4), (s (neighbour G i a)) (rev a) = rev ((s i) a)
        have e (a i) : rev (s (neighbour G i a) (rev a)) = s i a := by simp [h]
        have e0 : ∀ i, rev (s (G.1 i) 1) = s i 0 := e 0
        have e2 : ∀ i, rev (s (G.2 i) 3) = s i 2 := e 2
        have hm (a) : ent (fun i => s (neighbour G i a) (rev a)) ≤ ent (s · a) := ent_mono fun _ _ e => by simp [h, e]
        have h1 := (ent_equiv G.1 (s · 1)).ge.trans (hm 0)
        --> h1 : (ent fun x => (s x) 1) ≤ ent fun x => (s x) 0
        have h3 := (ent_equiv G.2 (s · 3)).ge.trans (hm 2)
        --> h3 : (ent fun x => (s x) 3) ≤ ent fun x => (s x) 2
        have h4 := ent_cll s
        --> h4 : ent s ≤ (∑ a, ent fun x => (s x) a) / 2 + log (3 / 2)
        simp only [w, if_pos e0, if_pos e2, ← exp_add, Fin.sum_univ_four] at h4 ⊢
        --> h4 : ent s ≤ ((((ent fun x => (s x) 0) + ent fun x => (s x) 1) + ent fun x => (s x) 2) + ent fun x => (s x) 3) / 2 + log (3 / 2)
        --> ⊢ 1 ≤ rexp (-(↑n * ent s) + (↑n * log (3 / 2) + ((↑n * ent fun x => (s x) 0) + ↑n * ent fun x => (s x) 2)))
        exact one_le_exp (by linear_combination (n : ℝ) * (h4 + h1 / 2 + h3 / 2))
    _ ≤ ∑ s : Fin n → Equiv.Perm (Fin 4), exp (-(n * ent s)) *
          (exp (n * log (3 / 2)) * (exp (4 * (1 + log (n + 1))) * exp (4 * (1 + log (n + 1))))) := by
        simp only [expect_sum_comm, expect_pair, ← mul_expect, ← expect_mul]
        --> ⊢ ∑ x, rexp (-(↑n * ent x)) * (rexp (↑n * log (3 / 2)) * ((𝔼 i, w (fun x_1 => (x x_1) 0) (fun x_1 => (x x_1) 1) i) * 𝔼 i, w (fun x_1 => (x x_1) 2) (fun x_1 => (x x_1) 3) i)) ≤ …
        gcongr with s
        --> s : Fin n → Equiv.Perm (Fin 4);  a✝ : s ∈ univ
        --> ⊢ 𝔼 i, w (fun x => (s x) 0) (fun x => (s x) 1) i ≤ rexp (4 * (1 + log (↑n + 1)))
        · convert hw (s · 0) (s · 1)
        --> s : Fin n → Equiv.Perm (Fin 4);  a✝ : s ∈ univ
        --> ⊢ 𝔼 i, w (fun x => (s x) 2) (fun x => (s x) 3) i ≤ rexp (4 * (1 + log (↑n + 1)))
        · convert hw (s · 2) (s · 3)
    _ ≤ _ := by
        have h := sum_exp_neg_ent (ι := Fin n) (α := Equiv.Perm (Fin 4))
        --> h : ∑ f, rexp (-(↑(Fintype.card (Fin n)) * ent f)) ≤ rexp (↑(Fintype.card (Equiv.Perm (Fin 4))) * (1 + log (↑(Fintype.card (Fin n)) + 1)))
        simp only [Fintype.card_perm, Fintype.card_fin] at h
        --> h : ∑ x, rexp (-(↑n * ent x)) ≤ rexp (↑4! * (1 + log (↑n + 1)))
        grw [← sum_mul, h]
        --> ⊢ rexp (↑4! * (1 + log (↑n + 1))) * … ≤ …
        simp only [← exp_add, exp_le_exp, Nat.factorial]; push_cast; /-> ⊢ 24 * (1 + log (↑n + 1)) + (↑n * log (3 / 2) + (4 * (1 + log (↑n + 1)) + 4 * (1 + log (↑n + 1)))) ≤ ↑n * log (3 / 2) + 32 * (1 + log (↑n + 1)) -/ linarith

abbrev Arr (n : ℕ) := (Fin n × Bool) × Bool ≃ Fin n × Fin 4

def arrs (G : RegularGraph n) : Finset (Arr n) := {a | ∀ x, mate G (a x) = a (x.1, !x.2)}

theorem card_arrs (G : RegularGraph n) : (n * 2)! * 2 ^ (n * 2) ≤ #(arrs G) := by
  let e : Bool × Bool ≃ Fin 4 := (finTwoEquiv.prodCongr finTwoEquiv).symm.trans finProdFinEquiv
  let a : Arr n := ((Equiv.prodAssoc ..).trans (.prodCongr 1 e)).trans (.prodCongrLeft ![1, G.1, 1, G.2])
  have ha : ∀ x, mate G (a x) = a (x.1, !x.2)
    | ((i, false), false) | ((i, true), false) => rfl
    | ((i, false), true) => mate_mate G (i, 0)
    | ((i, true), true) => mate_mate G (i, 2)
  refine le_of_eq_of_le (by simp [Fintype.card_perm]) (card_le_card_of_injOn (s := univ)
    (fun w : Equiv.Perm (Fin n × Bool) × (_ → Equiv.Perm Bool) => (w.1.prodShear w.2).trans a) (fun w _ => ?_) ?_)
  --> w : Equiv.Perm (Fin n × Bool) × (Fin n × Bool → Equiv.Perm Bool);  x✝ : w ∈ ↑univ
  --> ⊢ (fun w => (Equiv.prodShear w.1 w.2).trans a) w ∈ ↑(arrs G)
  · exact mem_filter.2 ⟨mem_univ _, fun x => by simp [ha, show ∀ (σ : Equiv.Perm Bool) s, σ (!s) = !σ s by decide]⟩
  --> ⊢ Set.InjOn (fun w => (Equiv.prodShear w.1 w.2).trans a) ↑univ
  · intro w _ w' _ h
    --> w : Equiv.Perm (Fin n × Bool) × (Fin n × Bool → Equiv.Perm Bool);  a✝¹ : w ∈ ↑univ
    --> w' : Equiv.Perm (Fin n × Bool) × (Fin n × Bool → Equiv.Perm Bool);  a✝ : w' ∈ ↑univ
    --> h : (fun w => (Equiv.prodShear w.1 w.2).trans a) w = (fun w => (Equiv.prodShear w.1 w.2).trans a) w'
    --> ⊢ w = w'
    have h (e s) := Prod.mk.inj (a.injective (Equiv.congr_fun h (e, s)))
    --> h : ∀ (e : Fin n × Bool) (s : Bool), w.1 (e, s).1 = w'.1 (e, s).1 ∧ (w.2 (e, s).1) (e, s).2 = (w'.2 (e, s).1) (e, s).2
    exact Prod.ext (Equiv.ext fun e => (h e true).1) (funext fun e => Equiv.ext fun s => (h e s).2)

variable {G G' : RegularGraph n} {a : Arr n}

theorem passable_of_mem (h : a ∈ arrs G) (σ : Fin n → Equiv.Perm (Fin 4)) {c : ℝ} (hc : 4 * smallest G ≤ c) :
    Core.Passable (a.trans (.prodCongrRight σ)) c := by
  have e (A) : Core.acut (a.trans (.prodCongrRight σ)) A = cut G A := by
    trans ∑ h, if h.1 ∈ A ∧ (mate G h).1 ∉ A then 1 else 0
    --> ⊢ Core.acut (⇑(Equiv.trans a (Equiv.prodCongrRight σ))) A = ∑ h, if h.1 ∈ A ∧ (mate G h).1 ∉ A then 1 else 0
    · change Core.acut a A = _
      --> ⊢ Core.acut (⇑a) A = ∑ h, if h.1 ∈ A ∧ (mate G h).1 ∉ A then 1 else 0
      rw [Core.acut, card_filter, ← a.sum_comp, Fintype.sum_prod_type (α₁ := _ × _)]
      --> ⊢ (∑ i, if ¬((a (i, false)).1 ∈ A ↔ (a (i, true)).1 ∈ A) then 1 else 0) = ∑ x, ∑ y, if (a (x, y)).1 ∈ A ∧ (mate G (a (x, y))).1 ∉ A then 1 else 0
      refine sum_congr rfl fun e _ => ?_
      --> e : Fin n × Bool;  x✝ : e ∈ univ
      --> ⊢ (if ¬((a (e, false)).1 ∈ A ↔ (a (e, true)).1 ∈ A) then 1 else 0) = ∑ y, if (a (e, y)).1 ∈ A ∧ (mate G (a (e, y))).1 ∉ A then 1 else 0
      rw [Fintype.sum_bool, (mem_filter.1 h).2, (mem_filter.1 h).2]
      --> ⊢ … = (if (a (e, true)).1 ∈ A ∧ (a ((e, true).1, !(e, true).2)).1 ∉ A then 1 else 0) + if (a (e, false)).1 ∈ A ∧ (a ((e, false).1, !(e, false).2)).1 ∉ A then 1 else 0
      grind
    --> ⊢ (∑ h, if h.1 ∈ A ∧ (mate G h).1 ∉ A then 1 else 0) = cut G A
    · rw [Fintype.sum_prod_type]
      --> ⊢ (∑ x, ∑ y, if (x, y).1 ∈ A ∧ (mate G (x, y)).1 ∉ A then 1 else 0) = cut G A
      show (∑ i, ∑ a, if i ∈ A ∧ neighbour G i a ∉ A then 1 else 0) = _
      --> ⊢ (∑ i, ∑ a, if i ∈ A ∧ neighbour G i a ∉ A then 1 else 0) = cut G A
      simp [ite_and, cut, degIn]
  intro p h0 h1
  --> p : Finset (Fin n) → Prop;  h0 : p ∅;  h1 : ¬p univ
  --> ⊢ ∃ A v, p A ∧ ¬p (insert v A) ∧ ↑(Core.acut … A) ≤ c ∧ ↑(Core.acut (⇑(Equiv.trans a (Equiv.prodCongrRight σ))) (insert v A)) ≤ c
  obtain ⟨A, v, h2, h3, h4, h5⟩ := exists_crossing G p h0 h1
  --> A : Finset (Fin n);  v : Fin n;  h2 : p A;  h3 : ¬p (insert v A);  h4 : cut G A ≤ 4 * smallest G
  --> h5 : cut G (insert v A) ≤ 4 * smallest G
  exact ⟨A, v, h2, h3, by grw [e, h4]; simpa, by grw [e, h5]; /-> ⊢ ↑(4 * smallest G) ≤ c -/ simpa⟩

theorem mate_relabel {τ : Fin n → Equiv.Perm (Fin 4)} (h : a ∈ arrs G) (h' : a.trans (.prodCongrRight τ) ∈ arrs G') (x) :
    mate G' (Equiv.prodCongrRight τ x) = Equiv.prodCongrRight τ (mate G x) := by
  obtain ⟨x, rfl⟩ := a.surjective x
  --> x : (Fin n × Bool) × Bool
  --> ⊢ mate G' ((Equiv.prodCongrRight τ) (a x)) = (Equiv.prodCongrRight τ) (mate G (a x))
  rw [(mem_filter.1 h).2]
  --> ⊢ mate G' ((Equiv.prodCongrRight τ) (a x)) = (Equiv.prodCongrRight τ) (a (x.1, !x.2))
  exact (mem_filter.1 h').2 x

theorem double_count (X : Finset (RegularGraph n)) (S : Finset (Arr n)) (T : ℕ) (hT : ∀ G ∈ X, #(relabel G) ≤ T)
    (hS : ∀ G ∈ X, ∀ a ∈ arrs G, ∀ σ, a.trans (.prodCongrRight σ) ∈ S) :
    #X * ((n * 2)! * 2 ^ (n * 2)) * 24 ^ n ≤ T * #S := by
  have h1 : #X * ((n * 2)! * 2 ^ (n * 2)) ≤ #(X.biUnion arrs) := by
    refine (card_nsmul_le_sum X _ _ fun G _ => card_arrs G).trans
      (card_biUnion fun G _ G' _ e => disjoint_left.2 fun a h h' => e ?_).ge
    --> G : RegularGraph n;  x✝¹ : G ∈ ↑X;  G' : RegularGraph n;  x✝ : G' ∈ ↑X;  e : G ≠ G';  a : Arr n
    --> h : a ∈ arrs G;  h' : a ∈ arrs G'  ⊢ G = G'
    have e (c i) := congrArg Prod.fst (mate_relabel (τ := 1) h' h (i, c))
    --> e : ∀ (c : Fin 4) (i : Fin n), (mate G ((Equiv.prodCongrRight 1) (i, c))).1 = ((Equiv.prodCongrRight 1) (mate G' (i, c))).1
    exact Prod.ext (Equiv.ext (e 0)) (Equiv.ext (e 2))
  grw [h1]
  --> ⊢ #(X.biUnion arrs) * 24 ^ n ≤ T * #S
  refine le_of_eq_of_le (by simp [Fintype.card_perm, Nat.factorial]) (card_le_mul_card_image_of_maps_to
    (s := X.biUnion arrs ×ˢ (univ : Finset (Fin n → Equiv.Perm (Fin 4)))) (f := fun x => x.1.trans (.prodCongrRight x.2))
    (by grind) T fun b _ => ?_)
  --> b : Arr n;  x✝ : b ∈ S
  --> ⊢ #({a ∈ X.biUnion arrs ×ˢ univ | Equiv.trans a.1 (Equiv.prodCongrRight a.2) = b}) ≤ T
  refine (eq_empty_or_nonempty _).elim (fun h => (card_eq_zero.2 h).trans_le T.zero_le) fun ⟨x, hx⟩ => ?_
  --> x✝ : {a ∈ X.biUnion arrs ×ˢ univ | Equiv.trans a.1 (Equiv.prodCongrRight a.2) = b}.Nonempty
  --> x : Arr n × (Fin n → Equiv.Perm (Fin 4))
  --> hx : x ∈ {a ∈ X.biUnion arrs ×ˢ univ | Equiv.trans a.1 (Equiv.prodCongrRight a.2) = b}
  simp only [mem_filter, mem_product, mem_biUnion] at hx
  --> hx : ((∃ a ∈ X, x.1 ∈ arrs a) ∧ x.2 ∈ univ) ∧ Equiv.trans x.1 (Equiv.prodCongrRight x.2) = b
  obtain ⟨⟨⟨G, hG, h⟩, -⟩, rfl⟩ := hx
  --> G : RegularGraph n;  hG : G ∈ X;  h : x.1 ∈ arrs G
  --> x✝¹ : Equiv.trans x.1 (Equiv.prodCongrRight x.2) ∈ S
  --> x✝ : {a ∈ X.biUnion arrs ×ˢ univ | … = Equiv.trans x.1 (Equiv.prodCongrRight x.2)}.Nonempty
  --> ⊢ #({a ∈ X.biUnion arrs ×ˢ univ | … = Equiv.trans x.1 (Equiv.prodCongrRight x.2)}) ≤ T
  refine (card_le_card_of_injOn (fun z => z.2⁻¹ * x.2) (fun z hz => ?_) fun z hz z' hz' e => ?_).trans (hT G hG)
  --> z : Arr n × (Fin n → Equiv.Perm (Fin 4))
  --> hz : z ∈ ↑({a ∈ X.biUnion arrs ×ˢ univ | Equiv.trans a.1 (Equiv.prodCongrRight a.2) = Equiv.trans x.1 (Equiv.prodCongrRight x.2)})
  --> ⊢ (fun z => z.2⁻¹ * x.2) z ∈ ↑(relabel G)
  · simp only [mem_coe, mem_filter, mem_product, mem_biUnion] at hz
    --> hz : ((∃ a ∈ X, z.1 ∈ arrs a) ∧ z.2 ∈ univ) ∧ Equiv.trans z.1 (Equiv.prodCongrRight z.2) = …
    obtain ⟨⟨⟨G', -, h'⟩, -⟩, e⟩ := hz
    --> e : Equiv.trans z.1 (Equiv.prodCongrRight z.2) = Equiv.trans x.1 (Equiv.prodCongrRight x.2)
    --> G' : RegularGraph n;  h' : z.1 ∈ arrs G'
    replace e : z.1 = x.1.trans (.prodCongrRight (z.2⁻¹ * x.2)) :=
      Equiv.ext fun p => (Equiv.prodCongrRight z.2).eq_symm_apply.2 (Equiv.congr_fun e p)
    exact mem_filter.2 ⟨mem_univ _, fun i c => (congrArg Prod.snd (mate_relabel h (e ▸ h') (i, c))).symm⟩
  --> z : Arr n × (Fin n → Equiv.Perm (Fin 4))
  --> hz : z ∈ ↑({a ∈ X.biUnion arrs ×ˢ univ | Equiv.trans a.1 (Equiv.prodCongrRight a.2) = Equiv.trans x.1 (Equiv.prodCongrRight x.2)})
  --> z' : Arr n × (Fin n → Equiv.Perm (Fin 4))
  --> hz' : z' ∈ ↑({a ∈ X.biUnion arrs ×ˢ univ | Equiv.trans a.1 (Equiv.prodCongrRight a.2) = Equiv.trans x.1 (Equiv.prodCongrRight x.2)})
  --> e : (fun z => z.2⁻¹ * x.2) z = (fun z => z.2⁻¹ * x.2) z'  ⊢ z = z'
  · replace e : z.2 = z'.2 := by simpa using e
    have h := (mem_filter.1 hz).2.trans (mem_filter.1 hz').2.symm
    --> h : Equiv.trans z.1 (Equiv.prodCongrRight z.2) = Equiv.trans z'.1 (Equiv.prodCongrRight z'.2)
    rw [e] at h
    --> h : Equiv.trans z.1 (Equiv.prodCongrRight z'.2) = Equiv.trans z'.1 (Equiv.prodCongrRight z'.2)
    exact Prod.ext (Equiv.ext fun p => (Equiv.prodCongrRight z'.2).injective (Equiv.congr_fun h p)) e

theorem factorial_double (n : ℕ) : (n * 2)! ≤ 4 ^ n * n ! * n ! := by
  grw [mul_two, ← Nat.add_choose_mul_factorial_mul_factorial, Nat.choose_le_two_pow, pow_add, ← mul_pow]; /-> ⊢ (2 * 2) ^ n * n ! * n ! ≤ 4 ^ n * n ! * n ! -/ rfl

theorem lower_of_not_passable {b c : ℝ} (hc : 0 < c) (h : ∀ᶠ n : ℕ in atTop, ∀ S : Finset (Arr n),
    (∀ a ∈ S, Core.Passable a (b * n)) → #S ≤ exp (-(c * n)) * (n * 4)!) : Lower (b / 4) := by
  rcases le_total (b / 4) 0 with hb | hb
  --> hb : b / 4 ≤ 0
  · exact hb.trans (lower_of_typical 0 one_pos le_rfl (by simp))
  --> hb : 0 ≤ b / 4
  refine lower_of_wehp (P := fun {n} G => b / 4 * n ≤ smallest G) (δ := c / 4) ?_ (by positivity) hb (by simp)
  --> ⊢ Wehp (fun {n} G => b / 4 * ↑n ≤ ↑(smallest G)) (c / 4)
  filter_upwards [h, eventually_log_le 33 (div_pos hc four_pos)] with n h ⟨_, hn⟩
  --> n : ℕ
  --> h : ∀ (S : Finset (Arr n)), (∀ a ∈ S, Core.Passable (⇑a) (b * ↑n)) → ↑(#S) ≤ rexp (-(c * ↑n)) * ↑(n * 4)!
  --> left✝ : NeZero n;  hn : 33 * (1 + log (↑n + 1)) ≤ c / 4 * ↑n
  --> ⊢ (𝔼 G, if b / 4 * ↑n ≤ ↑(smallest G) then 0 else 1) ≤ rexp (-(c / 4 * ↑n))
  obtain ⟨T, eT⟩ : ∃ T : ℝ, T = (3 / 2) ^ n * exp (c * n / 2) := ⟨_, rfl⟩
  have T0 : 0 < T := by rw [eT]; /-> ⊢ 0 < (3 / 2) ^ n * rexp (c * ↑n / 2) -/ positivity
  let X : Finset (RegularGraph n) := {G | 4 * smallest G ≤ b * n ∧ #(relabel G) ≤ T}
  have hX : (#X : ℝ) / (n ! * n !) ≤ exp (-(c * n / 2)) := by
    have := Classical.decPred fun a : Arr n => Core.Passable a (b * n)
    --> this : DecidablePred fun a => Core.Passable (⇑a) (b * ↑n)
    have h1 := double_count X {a | Core.Passable a (b * n)} ⌊T⌋₊ (fun G hG => Nat.le_floor (mem_filter.1 hG).2.2)
      fun G hG a ha σ => mem_filter.2 ⟨mem_univ _, passable_of_mem ha σ (mem_filter.1 hG).2.1⟩
    --> h1 : #X * ((n * 2)! * 2 ^ (n * 2)) * 24 ^ n ≤ ⌊T⌋₊ * #{a | Core.Passable (⇑a) (b * ↑n)}
    have h2 : (n * 4)! ≤ 4 ^ (n * 2) * (n * 2)! * (4 ^ n * n ! * n !) := by
      grw [← factorial_double n, ← factorial_double, mul_assoc]; /-> ⊢ (n * 4)! ≤ (n * (2 * 2))! -/ rfl
    rify at h1
    --> h1 : ↑(#X) * (↑(n * 2)! * 2 ^ (n * 2)) * 24 ^ n ≤ ↑⌊T⌋₊ * ↑(#{a | Core.Passable (⇑a) (b * ↑n)})
    grw [h _ (by simp), Nat.floor_le T0.le, h2, mul_assoc, ← le_div_iff₀ (by positivity)] at h1
    --> h1 : ↑(#X) ≤ T * (rexp (-(c * ↑n)) * ↑(4 ^ (n * 2) * (n * 2)! * (4 ^ n * n ! * n !))) / (↑(n * 2)! * 2 ^ (n * 2) * 24 ^ n)
    grw [h1]
    --> ⊢ T * (rexp (-(c * ↑n)) * ↑(4 ^ (n * 2) * (n * 2)! * (4 ^ n * n ! * n !))) / (↑(n * 2)! * 2 ^ (n * 2) * 24 ^ n) / (↑n ! * ↑n !) ≤ rexp (-(c * ↑n / 2))
    rw [eT, show -(c * n / 2) = c * n / 2 + -(c * n) by ring, exp_add]
    --> ⊢ (3 / 2) ^ n * rexp (c * ↑n / 2) * … / (↑(n * 2)! * 2 ^ (n * 2) * 24 ^ n) / (↑n ! * ↑n !) ≤ rexp (c * ↑n / 2) * rexp (-(c * ↑n))
    push_cast; field_simp
    --> ⊢ (3 / 2) ^ n * 4 ^ (n * 2) * 4 ^ n ≤ 2 ^ (n * 2) * 24 ^ n
    simp only [pow_mul', ← mul_pow]; /-> ⊢ (3 / 2 * 4 ^ 2 * 4) ^ n ≤ (2 ^ 2 * 24) ^ n -/ norm_num
  calc _ ≤ 𝔼 G, ((if G ∈ X then 1 else 0) + #(relabel G) / T) := expect_le_expect fun G _ => by
        --> G : RegularGraph n;  x✝ : G ∈ univ
        --> ⊢ (if b / 4 * ↑n ≤ ↑(smallest G) then 0 else 1) ≤ (if G ∈ X then 1 else 0) + ↑(#(relabel G)) / T
        split_ifs with h1 h2 h2
        --> h1 : b / 4 * ↑n ≤ ↑(smallest G);  h2 : G ∈ X  ⊢ 0 ≤ 1 + ↑(#(relabel G)) / T
        iterate 2 positivity
        --> h1 : ¬b / 4 * ↑n ≤ ↑(smallest G);  h2 : G ∈ X  ⊢ 1 ≤ 1 + ↑(#(relabel G)) / T
        · exact le_add_of_nonneg_right (by positivity)
        --> h1 : ¬b / 4 * ↑n ≤ ↑(smallest G);  h2 : G ∉ X  ⊢ 1 ≤ 0 + ↑(#(relabel G)) / T
        · rw [zero_add, one_le_div T0]; /-> ⊢ T ≤ ↑(#(relabel G)) -/ grind
    _ ≤ exp (-(c * n / 2)) * (1 + exp (32 * (1 + log (n + 1)))) := by
        grw [expect_add_distrib, ← expect_div, expect_relabel, mul_one_add (exp _)]
        --> ⊢ (𝔼 i, if i ∈ X then 1 else 0) + (3 / 2) ^ n * rexp (32 * (1 + log (↑n + 1))) / T ≤ rexp (-(c * ↑n / 2)) + rexp (-(c * ↑n / 2)) * rexp (32 * (1 + log (↑n + 1)))
        refine add_le_add (le_of_eq_of_le ?_ hX) (by rw [eT, exp_neg]; field_simp; /-> ⊢ 1 ≤ 1 -/ rfl)
        --> ⊢ (𝔼 i, if i ∈ X then 1 else 0) = ↑(#X) / (↑n ! * ↑n !)
        rw [Fintype.expect_eq_sum_div_card]; /-> ⊢ (∑ i, if i ∈ X then 1 else 0) / ↑(Fintype.card (RegularGraph n)) = ↑(#X) / (↑n ! * ↑n !) -/ simp [Fintype.card_perm]
    _ ≤ exp (-(c * n / 2)) * (exp 1 * exp (32 * (1 + log (n + 1)))) := by
        have : 0 ≤ log (n + 1) := log_nonneg (by simp)
        grw [← add_one_le_exp 1, add_mul, one_mul]; gcongr; /-> ⊢ 1 ≤ rexp (32 * (1 + log (↑n + 1))) -/ exact one_le_exp (by positivity)
    _ ≤ _ := by simp only [← exp_add, exp_le_exp]; /-> ⊢ -(c * ↑n / 2) + (1 + 32 * (1 + log (↑n + 1))) ≤ -(c / 4 * ↑n) -/ linarith [@log_nonneg (n + 1) (by simp)]

end CS.Low

end

section -- Low.Gen.Start



/-! Contracting the wires gives a uniformly random 4-regular graph. -/

set_option maxHeartbeats 200000

namespace CS.Gen
open Finset Real Trial Core Function Cav
open scoped BigOperators Classical
noncomputable section

open scoped Nat

variable {J : Type} [Fintype J] {N D n : ℕ} {G : Rich} {α : Type}

theorem sum_class (sp₀ : Fin N → Sp J) : ∑ sp : Fin N → Sp J with census sp = census sp₀, urn 0 sp = N ! := by
  rw [show N ! = Fintype.card (Equiv.Perm (Fin N)) by simp [Fintype.card_perm]]
  --> ⊢ ∑ sp with census sp = census sp₀, urn 0 sp = Fintype.card (Equiv.Perm (Fin N))
  rw [← card_univ, card_eq_sum_card_fiberwise (f := fun g : Equiv.Perm _ => sp₀ ∘ g) (t := {sp | census sp = census sp₀})
    fun g _ => mem_filter.2 ⟨mem_univ _, funext fun j => card_equiv g (by simp)⟩]
  --> ⊢ ∑ sp with census sp = census sp₀, urn 0 sp = ∑ b with census b = census sp₀, #{a | sp₀ ∘ ⇑a = b}
  refine sum_congr rfl fun sp h => ?_
  --> sp : Fin N → Sp J;  h : sp ∈ {sp | census sp = census sp₀}  ⊢ urn 0 sp = #{a | sp₀ ∘ ⇑a = sp}
  simp only [mem_filter_univ, funext_iff (f := census _), urn, census, ← Fintype.card_subtype, add_zero] at h ⊢
  --> h : ∀ (x : Sp J), Fintype.card { x_1 // sp x_1 = x } = Fintype.card { x_1 // sp₀ x_1 = x }
  --> ⊢ ∏ x, (Fintype.card { x_1 // sp x_1 = x })! = Fintype.card { x // sp₀ ∘ ⇑x = sp }
  obtain ⟨e, he⟩ : ∃ e : Equiv.Perm _, ∀ u, sp₀ (e u) = sp u := ⟨_, Equiv.ofFiberEquiv_map fun j => Fintype.equivOfCardEq (h j)⟩
  --> e : Equiv.Perm (Fin N);  he : ∀ (u : Fin N), sp₀ (e u) = sp u
  exact (DomMulAct.stabilizer_card sp).symm.trans (Fintype.card_congr ((Equiv.mulLeft e).subtypeEquiv (by simp [funext_iff, he])))

theorem sum_urn : ∑ sp : Fin N → Sp G.J, urn D sp ≤ (N + 1) ^ G.size * (N ! * ((N + D) ^ D) ^ G.size) := by
  have le (sp : Fin N → Sp G.J) (j) : census sp j ≤ N := card_finset_fin_le _
  rw [← sum_fiberwise_of_maps_to fun _ => mem_image_of_mem census]
  --> ⊢ ∑ j ∈ image census univ, ∑ i with census i = j, urn D i ≤ (N + 1) ^ G.size * (N ! * ((N + D) ^ D) ^ G.size)
  have : #(univ.image (@census G.J (Fin N) _)) ≤ (N + 1) ^ G.size := (card_le_card (t := Fintype.piFinset fun _ => range (N + 1))
    (by simp [image_subset_iff, le])).trans (by simp)
  --> this : #(image census univ) ≤ (N + 1) ^ G.size
  grw [← this]
  --> ⊢ … ≤ #(image census univ) * (N ! * ((N + D) ^ D) ^ G.size)
  refine sum_le_card_nsmul _ _ _ (forall_mem_image.2 fun sp _ => ?_)
  --> sp : Fin N → Sp G.J;  x✝ : sp ∈ univ
  --> ⊢ ∑ i with census i = census sp, urn D i ≤ N ! * ((N + D) ^ D) ^ G.size
  rw [← sum_class sp, sum_mul, ← card_sp, ← card_univ, ← prod_const]
  --> ⊢ ∑ i with census i = census sp, urn D i ≤ ∑ i with census i = census sp, urn 0 i * ∏ _x, (N + D) ^ D
  simp only [urn, ← prod_mul_distrib]
  --> ⊢ ∑ i with census i = census sp, ∏ j, (census i j + D)! ≤ ∑ i with census i = census sp, ∏ x, (census i x + 0)! * (N + D) ^ D
  gcongr with sp _ j
  --> x✝ : sp✝ ∈ univ;  a✝¹ : sp ∈ {i | census i = census sp✝};  j : Sp G.J;  a✝ : j ∈ univ
  --> ⊢ (census sp j + D)! ≤ (census sp j + 0)! * (N + D) ^ D
  grw [← Nat.factorial_mul_ascFactorial, Nat.ascFactorial_le_pow_add, Nat.add_le_add_right (le sp j), add_zero]

theorem exists_typical (sp₀ : Fin N → Sp G.J) {F : State G N → ℝ} (F0 : 0 ≤ F) {C : ℝ} (C0 : 0 ≤ C)
    (h : ∑ X, (G.space D N).w X * F X ≤ C * ∑ X, (G.space D N).w X) :
    ∃ sp val, census sp = census sp₀ ∧ 𝔼 σ, 𝔼 τ, F ⟨sp, val, σ, τ⟩ ≤ C * (N + 1) ^ G.size * ((N + D) ^ D) ^ G.size + 1 := by
  have : Nonempty (Wiring N) := Fintype.card_eq.1 (by simp [mul_assoc])
  have e (F : State G N → ℝ) : ∑ X, (G.space D N).w X * F X = (∑ sp, urn D sp * ∑ val, G.QQ (G.kinds sp) val * 𝔼 σ, 𝔼 τ, F ⟨sp, val, σ, τ⟩) *
      (Fintype.card (Fin N × Bool → Bool) * Fintype.card (Wiring N)) := by
    simp only [← State.equiv.sum_comp, Fintype.sum_prod_type, Fintype.expect_eq_sum_div_card, ← sum_div, ← mul_div_assoc]
    --> ⊢ ∑ x, ∑ x_1, ∑ x_2, ∑ y, (G.space D N).w (State.equiv (x, x_1, x_2, y)) * F (State.equiv (x, x_1, x_2, y)) = (∑ i, ↑(urn D i) * ∑ i_1, G.QQ (G.kinds i) i_1 * ∑ i_2, ∑ τ, F { sp := i, val := i_1, σ := i_2, τ := τ }) / … / ↑(Fintype.card (Wiring N)) * (↑(Fintype.card (Fin N × Bool → Bool)) * ↑(Fintype.card (Wiring N)))
    rw [div_div, div_mul_cancel₀ _ (by positivity)]
    --> ⊢ ∑ x, ∑ x_1, ∑ x_2, ∑ y, (G.space D N).w (State.equiv (x, x_1, x_2, y)) * F (State.equiv (x, x_1, x_2, y)) = ∑ i, ↑(urn D i) * ∑ i_1, G.QQ (G.kinds i) i_1 * ∑ i_2, ∑ τ, F { sp := i, val := i_1, σ := i_2, τ := τ }
    simp only [mul_sum, Rich.space, mul_assoc]; /-> ⊢ ∑ x, ∑ x_1, ∑ x_2, ∑ y, ↑(urn D (State.equiv (x, x_1, x_2, y)).sp) * (G.QQ (G.kinds (State.equiv (x, x_1, x_2, y)).sp) (State.equiv (x, x_1, x_2, y)).val * F (State.equiv (x, x_1, x_2, y))) = ∑ x, ∑ x_1, ∑ x_2, ∑ i, ↑(urn D x) * (G.QQ (G.kinds x) x_1 * F { sp := x, val := x_1, σ := x_2, τ := i }) -/ rfl
  have e1 := e fun _ => 1
  --> e1 : ∑ X, (G.space D N).w X * 1 = (∑ sp, ↑(urn D sp) * ∑ val, G.QQ (G.kinds sp) val * 𝔼 σ, 𝔼 τ, 1) * (↑(Fintype.card (Fin N × Bool → Bool)) * ↑(Fintype.card (Wiring N)))
  simp only [mul_one, Fintype.expect_const, G.sum_QQ] at e1
  --> e1 : ∑ x, (G.space D N).w x = (∑ x, ↑(urn D x)) * …
  grw [e, e1, ← mul_assoc C, mul_le_mul_iff_left₀ (by positivity), ← Nat.cast_sum, sum_urn] at h
  --> h : ∑ sp, ↑(urn D sp) * ∑ val, G.QQ (G.kinds sp) val * 𝔼 σ, 𝔼 τ, F { sp := sp, val := val, σ := σ, τ := τ } ≤ C * ↑((N + 1) ^ G.size * (N ! * ((N + D) ^ D) ^ G.size))
  contrapose! h
  --> h : ∀ (sp : Fin N → Sp G.J) (val : Site N → G.F.A), census sp = census sp₀ → C * (↑N + 1) ^ G.size * ((↑N + ↑D) ^ D) ^ G.size + 1 < …
  --> ⊢ C * ↑((N + 1) ^ G.size * (N ! * ((N + D) ^ D) ^ G.size)) < ∑ sp, ↑(urn D sp) * ∑ val, G.QQ (G.kinds sp) val * …
  refine (sum_le_univ_sum_of_nonneg (s := {sp | census sp = census sp₀}) fun _ => ?_).trans_lt' ?_
  --> ⊢ 0 ≤ ↑(urn D x✝) * ∑ val, G.QQ (G.kinds x✝) val * 𝔼 σ, 𝔼 τ, F { sp := x✝, val := val, σ := σ, τ := τ }
  · exact mul_nonneg (by simp) (sum_nonneg fun _ _ => mul_nonneg (G.QQ_mem ..).1 (expect_nonneg fun _ _ => expect_nonneg fun _ _ => F0 _))
  --> ⊢ … < ∑ x with census x = census sp₀, ↑(urn D x) * ∑ val, G.QQ (G.kinds x) val * 𝔼 σ, 𝔼 τ, F { sp := x, val := val, σ := σ, τ := τ }
  calc _ < ∑ sp : Fin N → Sp G.J with census sp = census sp₀, (urn 0 sp : ℝ) *
          ∑ val : Site N → _, G.QQ (G.kinds sp) val * (C * (N + 1) ^ G.size * ((N + D) ^ D) ^ G.size + 1) := by
        simp only [← sum_mul, G.sum_QQ, ← Nat.cast_sum, sum_class]
        --> ⊢ … < ↑N ! * (1 * …)
        push_cast; /-> ⊢ C * ((↑N + 1) ^ G.size * (↑N ! * ((↑N + ↑D) ^ D) ^ G.size)) < … -/ linarith [Nat.cast_pos (α := ℝ) |>.2 N.factorial_pos]
    _ ≤ _ := sum_le_sum fun sp hs => mul_le_mul (Nat.cast_le.2 (by unfold urn; gcongr; /-> sp : Fin N → Sp G.J;  hs : sp ∈ {sp | census sp = census sp₀};  j : Sp G.J;  a✝ : j ∈ univ  ⊢ 0 ≤ D -/ simp))
        (sum_le_sum fun val _ => mul_le_mul_of_nonneg_left (h sp val (mem_filter.1 hs).2).le (G.QQ_mem ..).1)
        (by rw [← sum_mul, G.sum_QQ]; positivity) (by simp)

theorem exists_thick_fibre (sp₀ : Fin N → Sp G.J) {H W} (h : (G.space D N).Thick H W) : ∃ (sp val : _) (U : Wiring N → ℝ),
    census sp = census sp₀ ∧ (∀ σ, 0 < U σ) ∧ 𝔼 σ, U σ ≤ (G.K + 1) * (N + 1) ^ G.size * ((N + D) ^ D) ^ G.size + 1 ∧
    ∀ σ τ, H ⟨sp, val, σ, τ⟩ + (2 * N / G.y 0 + log (U σ) / G.y G.K) ≤ 0 → ⟨sp, val, σ, τ⟩ ∈ W := by
  obtain ⟨u, hu, h⟩ := h
  --> u : ℕ → State G N → ℝ;  hu : ∀ (k : ℕ), (G.space D N).Density k 1 (u k)
  --> h : ∀ (X : State G N), (H X + tot G.y G.K fun k => log (u k X)) ≤ 0 → X ∈ W
  let F (X) := ∑ k ∈ range (G.K + 1), u k X
  have le {k} (hk : k ≤ G.K) (X) : u k X ≤ F X := single_le_sum (fun k _ => ((hu k).pos X).le) (mem_range_succ_iff.2 hk)
  have F0 (X) := ((hu _).pos X).trans_le (le le_rfl X)
  --> F0 : ∀ (X : State G N), 0 < F X
  obtain ⟨sp, val, h1, h2⟩ := exists_typical (D := D) sp₀ (F0 · |>.le) G.K.cast_add_one_pos.le (by
    --> ⊢ ∑ X, (G.space D N).w X * F X ≤ (↑G.K + 1) * ∑ X, (G.space D N).w X
    simp only [F, mul_sum (ι := ℕ)]
    --> ⊢ ∑ x, ∑ i ∈ range (G.K + 1), (G.space D N).w x * u i x ≤ (↑G.K + 1) * ∑ X, (G.space D N).w X
    exact sum_comm.trans_le ((sum_le_sum fun k _ => (hu k).mass).trans (by simp)))
  --> sp : Fin N → Sp G.J;  val : Site N → G.F.A;  h1 : census sp = census sp₀
  --> h2 : 𝔼 σ, 𝔼 τ, F { sp := sp, val := val, σ := σ, τ := τ } ≤ (↑G.K + 1) * (↑N + 1) ^ G.size * ((↑N + ↑D) ^ D) ^ G.size + 1
  have U0 (σ) : 0 < 𝔼 τ, F ⟨sp, val, σ, τ⟩ := expect_pos (fun _ _ => F0 _) univ_nonempty
  refine ⟨sp, val, _, h1, U0, h2, fun σ τ e => h _ (e.trans' (add_le_add_right ?_ _))⟩
  --> σ : Wiring N;  τ : Fin N × Bool → Bool
  --> e : H { sp := sp, val := val, σ := σ, τ := τ } + (2 * ↑N / G.y 0 + log (𝔼 τ, F { sp := sp, val := val, σ := σ, τ := τ }) / G.y G.K) ≤ 0
  --> ⊢ (tot G.y G.K fun k => log (u k …)) ≤ 2 * ↑N / G.y 0 + log (𝔼 τ, F …) / G.y G.K
  refine (tot_mono G.hy (g := fun k => (if k = 0 then 2 * (N : ℝ) else 0) + log (𝔼 τ, F ⟨sp, val, σ, τ⟩)) fun k hk => ?_).trans
    (by rw [tot_add, tot_const]; /-> ⊢ (tot G.y G.K fun k => if k = 0 then 2 * ↑N else 0) + … ≤ 2 * ↑N / G.y 0 + log (𝔼 τ, F { sp := sp, val := val, σ := σ, τ := τ }) / G.y G.K -/ simp [tot, lam, div_eq_inv_mul])
  --> k : ℕ;  hk : k ≤ G.K  ⊢ … ≤ (if k = 0 then 2 * ↑N else 0) + …
  rw [log_le_iff_le_exp ((hu k).pos _), exp_add, exp_log (U0 σ)]
  --> ⊢ u k … ≤ rexp (if k = 0 then 2 * ↑N else 0) * 𝔼 τ, …
  split_ifs with k0
  --> k0 : k = 0
  --> ⊢ u k { sp := sp, val := val, σ := σ, τ := τ } ≤ rexp (2 * ↑N) * 𝔼 τ, F { sp := sp, val := val, σ := σ, τ := τ }
  · grw [le hk, single_le_sum (fun τ _ => (F0 ⟨sp, val, σ, τ⟩).le) (mem_univ τ), ← Fintype.card_mul_expect]
    --> ⊢ ↑(Fintype.card (Fin N × Bool → Bool)) * 𝔼 i, F { sp := sp, val := val, σ := σ, τ := i } ≤ …
    refine mul_le_mul_of_nonneg_right ?_ (U0 σ).le
    --> ⊢ ↑(Fintype.card (Fin N × Bool → Bool)) ≤ rexp (2 * ↑N)
    simpa [mul_comm, one_add_one_eq_two] using pow_le_pow_left₀ (by simp) (add_one_le_exp 1) (N * 2)
  --> k0 : ¬k = 0
  --> ⊢ u k { sp := sp, val := val, σ := σ, τ := τ } ≤ rexp 0 * 𝔼 τ, F { sp := sp, val := val, σ := σ, τ := τ }
  · rw [exp_zero, one_mul]
    --> ⊢ u k { sp := sp, val := val, σ := σ, τ := τ } ≤ 𝔼 τ, F { sp := sp, val := val, σ := σ, τ := τ }
    exact le_expect univ_nonempty fun _ _ => ((hu k).meas (by simp [Rich.space, k0])).trans_le (le hk _)

/-! ### Contraction -/

def across (i : Site N) : Site N := (i.1, i.2 + 2)

theorem across_across (i : Site N) : across (across i) = i := by simp [across, add_assoc]


theorem exists_pairing (f : Site n → α) (h : ∀ i j k, f i = f j → f i = f k → i = j ∨ i = k ∨ j = k) (t : Finset _) :
    ∃ a : Wiring n, ∀ i ∈ t, ∀ j, f i = f j → i = j ∨ other a i = j := by
  induction t using Finset.induction_on with
  --> ⊢ ∃ a, ∀ i ∈ ∅, ∀ (j : Site n), f i = f j → i = j ∨ other a i = j
  | empty => exact ⟨Fintype.equivOfCardEq (by simp [mul_assoc]), by simp⟩
  | insert i t _ ih =>
    --> i : Site n;  a✝ : i ∉ t;  ih : ∃ a, ∀ i ∈ t, ∀ (j : Site n), f i = f j → i = j ∨ other a i = j
    --> ⊢ ∃ a, ∀ i_1 ∈ insert i t, ∀ (j : Site n), f i_1 = f j → i_1 = j ∨ other a i_1 = j
    obtain ⟨a, ha⟩ := ih
    --> a : Wiring n;  ha : ∀ i ∈ t, ∀ (j : Site n), f i = f j → i = j ∨ other a i = j
    simp only [forall_mem_insert]
    --> ⊢ ∃ a, (∀ (j : Site n), f i = f j → i = j ∨ other a i = j) ∧ ∀ x ∈ t, ∀ (j : Site n), f x = f j → x = j ∨ other a x = j
    by_cases! e : ∀ j, f i = f j → i = j ∨ other a i = j
    --> e : ∀ (j : Site n), f i = f j → i = j ∨ other a i = j
    · exact ⟨a, e, ha⟩
    --> e : ∃ j, f i = f j ∧ i ≠ j ∧ other a i ≠ j
    obtain ⟨j, e⟩ := e
    --> j : Site n;  e : f i = f j ∧ i ≠ j ∧ other a i ≠ j
    have o (k) : other ((Equiv.swap j (other a i)).trans a) k = Equiv.swap j (other a i) (other a (Equiv.swap j (other a i) k)) := rfl
    have o1 (k) := other_other a k
    --> o1 : ∀ (k : Site n), other a (other a k) = k
    have o2 := other_ne a
    --> o2 : ∀ (i : Site n), other a i ≠ i
    refine ⟨(Equiv.swap j (other a i)).trans a, fun k _ => ?_, fun k hk l e' => ?_⟩ <;> rw [o] <;> clear o
    --> k : Site n;  x✝ : f i = f k
    --> ⊢ i = k ∨ (Equiv.swap j (other a i)) (other a ((Equiv.swap j (other a i)) i)) = k
    · specialize h i j k; clear ha; /-> h : f i = f j → f i = f k → i = j ∨ i = k ∨ j = k -/ grind
    --> k : Site n;  hk : k ∈ t;  l : Site n;  e' : f k = f l
    --> ⊢ k = l ∨ (Equiv.swap j (other a i)) (other a ((Equiv.swap j (other a i)) k)) = l
    have : f k ≠ f i := by have := ha k hk i; have := ha k hk j; specialize h i j k; /-> h : f i = f j → f i = f k → i = j ∨ i = k ∨ j = k;  this✝ : f k = f i → k = i ∨ other a k = i;  this : f k = f j → k = j ∨ other a k = j -/ grind
    have := ha k hk l e'
    --> this : k = l ∨ other a k = l
    clear h ha; grind

theorem exists_colouring (σ : Wiring N) (t : Finset (Site N)) : ∃ χ : Fin N × Bool → Fin N × Bool,
    (∀ i ∈ t, χ (σ (across i)).1 = χ (σ i).1) ∧ ∀ c, #{i | i ∉ t ∧ across i ∉ t ∧ χ (σ i).1 = c} ≤ 2 := by
  induction t using Finset.induction_on with
  | empty =>
    --> ⊢ ∃ χ, (∀ i ∈ ∅, χ (σ (across i)).1 = χ (σ i).1) ∧ ∀ (c : Fin N × Bool), #{i | i ∉ ∅ ∧ across i ∉ ∅ ∧ χ (σ i).1 = c} ≤ 2
    refine ⟨id, by simp, fun c => card_le_card_of_injOn (t := univ) (σ · |>.2) (fun _ _ => mem_univ _) fun i a j b e => σ.injective (Prod.ext ?_ e)⟩
    --> c : Fin N × Bool;  i : Site N;  a : i ∈ ↑{i | i ∉ ∅ ∧ across i ∉ ∅ ∧ id (σ i).1 = c};  j : Site N
    --> b : j ∈ ↑{i | i ∉ ∅ ∧ across i ∉ ∅ ∧ id (σ i).1 = c};  e : (fun x => (σ x).2) i = (fun x => (σ x).2) j
    --> ⊢ (σ i).1 = (σ j).1
    simp_all
  | insert i t hi ih =>
    --> i : Site N;  hi : i ∉ t
    --> ih : ∃ χ, (∀ i ∈ t, χ (σ (across i)).1 = χ (σ i).1) ∧ ∀ (c : Fin N × Bool), #{i | i ∉ t ∧ across i ∉ t ∧ χ (σ i).1 = c} ≤ 2
    --> ⊢ ∃ χ, (∀ i_1 ∈ insert i t, χ (σ (across i_1)).1 = χ (σ i_1).1) ∧ ∀ (c : Fin N × Bool), #{i_1 | i_1 ∉ insert i t ∧ across i_1 ∉ insert i t ∧ χ (σ i_1).1 = c} ≤ 2
    obtain ⟨χ, h1, h2⟩ := ih
    --> χ : Fin N × Bool → Fin N × Bool;  h1 : ∀ i ∈ t, χ (σ (across i)).1 = χ (σ i).1
    --> h2 : ∀ (c : Fin N × Bool), #{i | i ∉ t ∧ across i ∉ t ∧ χ (σ i).1 = c} ≤ 2
    by_cases h : across i ∈ t
    --> h : across i ∈ t
    · exact ⟨χ, by grind [across_across], fun c => (h2 c).trans' (card_le_card (by grind))⟩
    --> h : across i ∉ t
    refine ⟨fun e => if χ e = χ (σ (across i)).1 then χ (σ i).1 else χ e, by grind, fun c => ?_⟩
    --> c : Fin N × Bool
    --> ⊢ #{i_1 | i_1 ∉ insert i t ∧ across i_1 ∉ insert i t ∧ (fun e => if χ e = χ (σ (across i)).1 then χ (σ i).1 else χ e) (σ i_1).1 = c} ≤ 2
    by_cases e : c = χ (σ i).1
    swap; /-> e : ¬c = χ (σ i).1 -/ exact (h2 c).trans' (card_le_card (monotone_filter_right _ (by grind)))
    --> e : c = χ (σ i).1
    have k {j} (a : j ∉ t) (b : across j ∉ t) := Nat.le_of_lt_succ ((card_erase_lt_of_mem (a := j) (by simp [a, b])).trans_le (h2 (χ (σ j).1)))
    --> k : ∀ {j : Site N}, j ∉ t → across j ∉ t → #({i | i ∉ t ∧ across i ∉ t ∧ χ (σ i).1 = χ (σ j).1}.erase j) ≤ 1
    refine (card_le_card fun j => ?_).trans ((card_union_le ..).trans (add_le_add (k hi h) (k h (by rwa [across_across]))))
    --> j : Site N
    --> ⊢ j ∈ … → j ∈ {i_1 | i_1 ∉ t ∧ across i_1 ∉ t ∧ χ (σ i_1).1 = χ (σ i).1}.erase i ∪ {i_1 | i_1 ∉ t ∧ across i_1 ∉ t ∧ χ (σ i_1).1 = χ (σ (across i)).1}.erase (across i)
    clear k h1 h2; simp only [mem_union, mem_erase, mem_filter_univ]; /-> ⊢ j ∉ insert i t ∧ across j ∉ insert i t ∧ (if χ (σ j).1 = χ (σ (across i)).1 then χ (σ i).1 else χ (σ j).1) = c → j ≠ i ∧ j ∉ t ∧ across j ∉ t ∧ χ (σ j).1 = χ (σ i).1 ∨ j ≠ across i ∧ j ∉ t ∧ across j ∉ t ∧ χ (σ j).1 = χ (σ (across i)).1 -/ grind [across_across]

def onLegs (e : Fin n ↪ Fin N) : Site n ↪ Site N := e.prodMap (.refl _)

def Contracts (e : Fin n ↪ Fin N) (σ : Wiring N) (a : Wiring n) : Prop := ∃ χ : _ → Fin n × Bool,
  (∀ p, χ (σ (onLegs e p)).1 = (a p).1) ∧ ∀ i, (∀ v, e v ≠ i.1) → χ (σ (across i)).1 = χ (σ i).1

variable [NeZero n]

theorem exists_contracts (e : Fin n ↪ Fin N) (σ) : ∃ a, Contracts e σ a := by
  obtain ⟨χ, h1, h2⟩ := exists_colouring σ {i | ∀ v, e v ≠ i.1}
  --> χ : Fin N × Bool → Fin N × Bool
  --> h1 : ∀ i ∈ {i | ∀ (v : Fin n), e v ≠ i.1}, χ (σ (across i)).1 = χ (σ i).1
  --> h2 : ∀ (c : Fin N × Bool), #{i | i ∉ {i | ∀ (v : Fin n), e v ≠ i.1} ∧ across i ∉ {i | ∀ (v : Fin n), e v ≠ i.1} ∧ χ (σ i).1 = c} ≤ 2
  let f (p) := χ (σ (onLegs e p)).1
  have mem {p q} (h : f p = f q) := And.intro (exists_apply_eq_apply e q.1) (And.intro (exists_apply_eq_apply e q.1) h.symm)
  --> mem : ∀ {p q : Site n}, f p = f q → (∃ a, e a = e q.1) ∧ (∃ a, e a = e q.1) ∧ f q = f p
  obtain ⟨a, ha⟩ := exists_pairing f (fun i j k a b => by
    --> i j k : Site n;  a : f i = f j;  b : f i = f k  ⊢ i = j ∨ i = k ∨ j = k
    by_contra h
    --> h : ¬(i = j ∨ i = k ∨ j = k)  ⊢ False
    refine (h2 (f i)).not_gt (two_lt_card.2 ⟨onLegs e i, ?_, onLegs e j, ?_, onLegs e k, ?_, by simpa using h⟩) <;> simp
    --> ⊢ (∃ x, e x = ((onLegs e) i).1) ∧ (∃ x, e x = (across ((onLegs e) i)).1) ∧ χ (σ ((onLegs e) i)).1 = f i
    exacts [mem rfl, mem a, mem b]) univ
  --> a : Wiring n;  ha : ∀ i ∈ univ, ∀ (j : Site n), f i = f j → i = j ∨ other a i = j
  have : (a · |>.1).FactorsThrough f := fun _ _ h => same_edge.2 (ha _ (mem_univ _) _ h)
  exact ⟨a, extend f _ default ∘ χ, this.extend_apply _, fun i h => congrArg (extend _ _ _) (h1 i (by simpa))⟩

theorem count_contracts (e : Fin n ↪ Fin N) {U : Wiring N → ℝ} (U0 : 0 ≤ U) (S : Finset (Low.Arr n)) {b}
    (h : ∀ a ∈ S, ∀ σ, Contracts e σ a.symm → b ≤ U σ) : #S * b ≤ (n * 4)! * 𝔼 σ, U σ := by
  have : Nonempty (Wiring N) := Fintype.card_eq.1 (by simp [mul_assoc])
  let act (ρ : Equiv.Perm (Site n)) : Equiv.Perm (Wiring N) := (ρ.viaEmbedding (onLegs e)).symm.equivCongr 1
  trans 𝔼 σ, ∑ ρ, U (act ρ σ)
  swap; /-> ⊢ 𝔼 σ, ∑ ρ, U ((act ρ) σ) ≤ ↑(n * 4)! * 𝔼 σ, U σ -/ simp [expect_sum_comm, Fintype.expect_equiv (act _) _ U fun _ => rfl, Fintype.card_perm]
  --> ⊢ ↑(#S) * b ≤ 𝔼 σ, ∑ ρ, U ((act ρ) σ)
  refine le_expect univ_nonempty fun σ _ => ?_
  --> σ : Wiring N;  x✝ : σ ∈ univ  ⊢ ↑(#S) * b ≤ ∑ ρ, U ((act ρ) σ)
  obtain ⟨a, χ, h1, h2⟩ := exists_contracts e σ
  --> a : Wiring n;  χ : Fin N × Bool → Fin n × Bool;  h1 : ∀ (p : Site n), χ (σ ((onLegs e) p)).1 = (a p).1
  --> h2 : ∀ (i : Site N), (∀ (v : Fin n), e v ≠ i.1) → χ (σ (across i)).1 = χ (σ i).1
  rw [← ((Equiv.symmEquiv ..).trans (.equivCongr (.refl _) a.symm)).sum_comp, ← nsmul_eq_mul]
  --> ⊢ #S • b ≤ ∑ i, U ((act (((Equiv.symmEquiv ((Fin n × Bool) × Bool) (Site n)).trans ((Equiv.refl (Site n)).equivCongr (Equiv.symm a))) i)) σ)
  refine (card_nsmul_le_sum S _ _ fun a' ha => h a' ha _ ⟨χ, fun p => ?_, fun i hi => ?_⟩).trans (sum_le_univ_sum_of_nonneg fun _ => U0 _)
  --> a' : Low.Arr n;  ha : a' ∈ S;  p : Site n
  --> ⊢ χ (((act (… a')) σ) ((onLegs e) p)).1 = ((Equiv.symm a') p).1
  · simp [act, Equiv.Perm.viaEmbedding_apply, h1, Equiv.Perm.one_def]
  --> a' : Low.Arr n;  ha : a' ∈ S;  i : Site N;  hi : ∀ (v : Fin n), e v ≠ i.1
  --> ⊢ χ (((act (… a')) σ) (across i)).1 = χ (((act (((Equiv.symmEquiv ((Fin n × Bool) × Bool) (Site n)).trans ((Equiv.refl (Site n)).equivCongr (Equiv.symm a))) a')) σ) i).1
  have k (j : Site N) (h : j.1 = i.1) (ρ) : act ρ σ j = σ j :=
    congrArg σ (ρ.viaEmbedding_apply_of_notMem _ _ fun ⟨p, e⟩ => hi p.1 (h ▸ e ▸ rfl))
  rw [k (across i) rfl, k i rfl, h2 i hi]

/-! ### Paths -/

section
variable (sp : Fin N → Sp J) (σ : Wiring N)

def border (B : Finset (Fin N × Bool)) : Finset (Site N) := {i | (σ i).1 ∈ B ∧ (sp i.1 = .vertex ∨ (σ (across i)).1 ∉ B)}

theorem exists_shrink {B} (h : B.Nonempty) (h8 : #(border sp σ B) ≤ 8) : ∃ i, (σ i).1 ∈ B ∧ #(border sp σ (B.erase (σ i).1)) ≤ 8 := by
  have k {i j} (h : j ∈ border sp σ (B.erase (σ i).1)) :
      j = across (other σ i) ∨ j ≠ i ∧ j ∈ border sp σ B ∨ j = across i ∧ i ∉ border sp σ B := by
    have := @same_edge _ σ i (across j)
    --> this : (σ i).1 = (σ (across j)).1 ↔ i = across j ∨ other σ i = across j
    have := across_across j
    --> this : across (across j) = j
    have : (across j).1 = j.1 := rfl
    simp only [border, mem_filter_univ, mem_erase] at h ⊢
    --> h : ((σ j).1 ≠ (σ i).1 ∧ (σ j).1 ∈ B) ∧ (sp j.1 = Sp.vertex ∨ ¬((σ (across j)).1 ≠ (σ i).1 ∧ (σ (across j)).1 ∈ B))
    --> ⊢ j = across (other σ i) ∨ j ≠ i ∧ (σ j).1 ∈ B ∧ (sp j.1 = Sp.vertex ∨ (σ (across j)).1 ∉ B) ∨ j = across i ∧ ¬((σ i).1 ∈ B ∧ (sp i.1 = Sp.vertex ∨ (σ (across i)).1 ∉ B))
    grind
  obtain e | ⟨i, hi⟩ := (border sp σ B).eq_empty_or_nonempty
  --> e : border sp σ B = ∅
  · obtain ⟨i, hi⟩ : ∃ i, (σ i).1 ∈ B := ⟨σ.symm (h.choose, true), by simpa using h.choose_spec⟩
    exact ⟨i, hi, (card_le_card (t := {across (other σ i), across i}) fun j h => by simpa [e] using k h).trans (card_le_two.trans (by simp))⟩
  --> i : Site N;  hi : i ∈ border sp σ B
  · refine ⟨i, (mem_filter.1 hi).2.1, (card_le_card fun j h => ?_).trans
      ((card_insert_le (across (other σ i)) _).trans ((card_erase_add_one hi).trans_le h8))⟩
    --> j : Site N;  h : j ∈ border sp σ (B.erase (σ i).1)
    --> ⊢ j ∈ insert (across (other σ i)) ((border sp σ B).erase i)
    simpa [hi] using k h

end

theorem State.cost_le (X : State G N) (hX : ∀ u s, X.sp u ≠ .field s) (s : Finset (Site N))
    (h1 : ∀ u, X.sp u = .vertex → ∃ g, ∀ a, X.spin (u, a) ≠ g → (u, a) ∈ s)
    (h2 : ∀ i, X.sp i.1 ≠ .vertex → X.spin (across i) ≠ X.spin i → i ∈ s ∨ across i ∈ s) : ∑ u, X.cost u ≤ #s := by
  rw [← filter_univ_mem s, card_filter, Fintype.sum_prod_type, Nat.cast_sum]
  --> ⊢ ∑ u, X.cost u ≤ ∑ x, ↑(∑ y, if (x, y) ∈ s then 1 else 0)
  refine sum_le_sum fun u _ => ?_
  --> u : Fin N;  x✝ : u ∈ univ  ⊢ X.cost u ≤ ↑(∑ y, if (u, y) ∈ s then 1 else 0)
  cases e : X.sp u <;> simp only [cost, e, pv, ev_zero G.hy, vv_zero G.hy, Tr.spin_ofSpin]
  --> e : X.sp u = Sp.null  ⊢ 0 ≤ ↑(∑ y, if (u, y) ∈ s then 1 else 0)
  · positivity
  --> e : X.sp u = Sp.wire
  --> ⊢ differ (X.spin (u, 2)) (X.spin (u, 0)) + differ (X.spin (u, 3)) (X.spin (u, 1)) ≤ ↑(∑ y, if (u, y) ∈ s then 1 else 0)
  · have k (a) : differ (X.spin (u, a + 2)) (X.spin (u, a)) ≤ (if (u, a) ∈ s then 1 else 0) + if (u, a + 2) ∈ s then 1 else 0 := by
      specialize h2 (u, a) (by simp [e])
      --> h2 : X.spin (across (u, a)) ≠ X.spin (u, a) → (u, a) ∈ s ∨ across (u, a) ∈ s
      simp only [across, differ] at h2 ⊢
      --> h2 : X.spin (u, a + 2) ≠ X.spin (u, a) → (u, a) ∈ s ∨ (u, a + 2) ∈ s
      --> ⊢ (if X.spin (u, a + 2) = X.spin (u, a) then 0 else 1) ≤ …
      clear * - h2; split_ifs <;> simp_all
    push_cast [Fin.sum_univ_four]
    --> ⊢ … ≤ (((if (u, 0) ∈ s then 1 else 0) + if (u, 1) ∈ s then 1 else 0) + if (u, 2) ∈ s then 1 else 0) + if (u, 3) ∈ s then 1 else 0
    linarith! [k 0, k 1]
  --> e : X.sp u = Sp.vertex
  --> ⊢ ↑(vcost (X.spin (u, 3)) (X.spin (u, 2)) (X.spin (u, 1)) (X.spin (u, 0))) ≤ ↑(∑ y, if (u, y) ∈ s then 1 else 0)
  · obtain ⟨g, h⟩ := h1 u e
    --> g : Bool;  h : ∀ (a : Fin 4), X.spin (u, a) ≠ g → (u, a) ∈ s
    have k : ∀ g (f : Fin 4 → Bool), vcost (f 3) (f 2) (f 1) (f 0) ≤ #{a | f a ≠ g} := by decide
    rw [← card_filter, Nat.cast_le]
    --> ⊢ vcost (X.spin (u, 3)) (X.spin (u, 2)) (X.spin (u, 1)) (X.spin (u, 0)) ≤ #{i | (u, i) ∈ s}
    exact (k g fun a => X.spin (u, a)).trans (card_le_card (monotone_filter_right _ fun a _ => h a))
  --> a✝ : G.J × Bool;  e : X.sp u = Sp.field a✝
  --> ⊢ ∑ a, differ (turn a✝.2 (G.F.X 0 (X.val (u, a)))).spin (X.spin (u, a)) ≤ ↑(∑ y, if (u, y) ∈ s then 1 else 0)
  · exact (hX _ _ e).elim

theorem Contracts.link {e : Fin n ↪ Fin N} {sp val σ W} {a : Low.Arr n} {b : ℝ} (h : Contracts e σ a.symm) (ha : Passable a b) (hD : 2 ≤ D)
    (he : ∀ u, sp u = Sp.vertex ↔ ∃ v, e v = u) (hf : ∀ u s, sp u ≠ .field s)
    (hW : ∀ τ, ∑ u, State.cost ⟨sp, val, σ, τ⟩ u ≤ b + 8 → ⟨sp, val, σ, τ⟩ ∈ W) : ∃ X, (G.space D N).Link W X (X.flip true) := by
  obtain ⟨χ, h1, h2⟩ := h
  --> χ : Fin N × Bool → Fin n × Bool;  h1 : ∀ (p : Site n), χ (σ ((onLegs e) p)).1 = ((Equiv.symm a) p).1
  --> h2 : ∀ (i : Site N), (∀ (v : Fin n), e v ≠ i.1) → χ (σ (across i)).1 = χ (σ i).1
  let X (A : Finset (Fin n)) (B : Finset _) : State G N := ⟨sp, val, σ, fun c => (a (χ c, false)).1 ∈ A ^^ c ∈ B⟩
  have mem {A} (hA : acut a A ≤ b) {B} (hB : #(border sp σ B) ≤ 8) : X A B ∈ W := by
    let s : Finset _ := {c | ¬ ((a (c, false)).1 ∈ A ↔ (a (c, true)).1 ∈ A)}
    refine hW _ (((X A B).cost_le hf (s.image (fun c => onLegs e (a (c, true))) ∪ border sp σ B) (fun u hu => ?_) fun i hi => ?_).trans ?_)
    --> u : Fin N;  hu : (X A B).sp u = Sp.vertex
    --> ⊢ ∃ g, ∀ (a_1 : Fin 4), (X A B).spin (u, a_1) ≠ g → (u, a_1) ∈ image (fun c => (onLegs e) (a (c, true))) s ∪ border sp σ B
    · obtain ⟨v, rfl⟩ := (he u).1 hu
      --> v : Fin n;  hu : (X A B).sp (e v) = Sp.vertex
      --> ⊢ ∃ g, ∀ (a_1 : Fin 4), (X A B).spin (e v, a_1) ≠ g → (e v, a_1) ∈ …
      refine ⟨v ∈ A, fun r h => mem_union.2 (or_iff_not_imp_right.2 fun k => ?_)⟩
      --> r : Fin 4;  h : (X A B).spin (e v, r) ≠ decide (v ∈ A);  k : (e v, r) ∉ border sp σ B
      --> ⊢ (e v, r) ∈ image (fun c => (onLegs e) (a (c, true))) s
      obtain ⟨⟨c, t⟩, hc⟩ := a.surjective (v, r)
      --> c : Fin n × Bool;  t : Bool;  hc : a (c, t) = (v, r)
      have : χ (σ (e v, r)).1 = c := (h1 (v, r)).trans (by simp [← hc])
      simp [border, show sp _ = _ from hu] at k
      --> k : (σ (e v, r)).1 ∉ B
      cases t <;> simp [X, State.spin, this, k, hc] at h
      --> hc : a (c, true) = (v, r);  h : ¬((a (c, false)).1 ∈ A ↔ v ∈ A)
      exact mem_image.2 ⟨c, by simpa [s, hc], congrArg _ hc⟩
    --> i : Site N;  hi : (X A B).sp i.1 ≠ Sp.vertex
    --> ⊢ (X A B).spin (across i) ≠ (X A B).spin i → i ∈ image (fun c => (onLegs e) (a (c, true))) s ∪ border sp σ B ∨ across i ∈ image (fun c => (onLegs e) (a (c, true))) s ∪ border sp σ B
    · simp [X, State.spin, h2 i (by simpa [he] using hi), border, across_across]
      clear * -; tauto
    --> ⊢ ↑(#(image (fun c => (onLegs e) (a (c, true))) s ∪ border sp σ B)) ≤ b + 8
    · grw [card_union_le, card_image_le, hB, ← hA]; /-> ⊢ ↑(#s + 8) ≤ ↑(acut (⇑a) A) + 8 -/ simp [s, acut]
  by_contra! h
  --> h : ∀ (X : State G N), ¬(G.space D N).Link W X (State.flip true X)  ⊢ False
  obtain ⟨A, v, a1, a2, a3, -⟩ := ha (fun A => A = ∅ ∨ (G.space D N).Link W (X ∅ ∅) (X A ∅)) (.inl rfl) (not_or.2 ⟨univ_nonempty.ne_empty, by
    --> ⊢ ¬(G.space D N).Link W (X ∅ ∅) (X univ ∅)
    convert h (X ∅ ∅)
    --> ⊢ X univ ∅ = State.flip true (X ∅ ∅)
    simp only [X, State.flip, cond, State.mk.injEq, funext_iff]
    --> ⊢ (∀ (x : Fin N), sp x = (Sp.flip ∘ sp) x) ∧ True ∧ True ∧ ∀ (x : Fin N × Bool), (decide ((a (χ x, false)).1 ∈ univ) ^^ decide (x ∈ ∅)) = (not ∘ fun c => decide ((a (χ c, false)).1 ∈ ∅) ^^ decide (c ∈ ∅)) x
    exact ⟨fun u => (Sp.flip.eq_2 _ (hf u)).symm, by simp⟩⟩)
  --> A : Finset (Fin n);  v : Fin n;  a1 : A = ∅ ∨ (G.space D N).Link W (X ∅ ∅) (X A ∅)
  --> a2 : ¬(insert v A = ∅ ∨ (G.space D N).Link W (X ∅ ∅) (X (insert v A) ∅));  a3 : ↑(acut (⇑a) A) ≤ b
  have hv : v ∉ A := fun h => a2 (by rwa [insert_eq_of_mem h])
  have link (B) (hB : #(border sp σ B) ≤ 8) : (G.space D N).Link W (X ∅ ∅) (X A B) := by
    induction B using Finset.eraseInduction with | _ B ih
    --> ih : ∀ s ∈ B, #(border sp σ (B.erase s)) ≤ 8 → (G.space D N).Link W (X ∅ ∅) (X A (B.erase s))
    obtain rfl | h := B.eq_empty_or_nonempty
    --> ih : ∀ s ∈ ∅, #(border sp σ (∅.erase s)) ≤ 8 → (G.space D N).Link W (X ∅ ∅) (X A (∅.erase s))
    --> hB : #(border sp σ ∅) ≤ 8  ⊢ (G.space D N).Link W (X ∅ ∅) (X A ∅)
    · exact a1.elim (fun h => .step (h ▸ mem a3 hB) (mem a3 hB) (by simp [h])) id
    --> h : B.Nonempty
    obtain ⟨i, i1, i2⟩ := exists_shrink sp σ h hB
    --> i : Site N;  i1 : (σ i).1 ∈ B;  i2 : #(border sp σ (B.erase (σ i).1)) ≤ 8
    refine (ih _ i1 i2).trans (.step (mem a3 i2) (mem a3 hB) ((Space.dist_le _ (s := {i, other σ i}) fun j hj => ?_).trans (card_le_two.trans hD)))
    --> j : Site N;  hj : j ∉ {i, other σ i}
    --> ⊢ (G.space D N).view 0 (X A (B.erase (σ i).1)) j = (G.space D N).view 0 (X A B) j
    have : (σ i).1 ≠ (σ j).1 := mt same_edge.1 (by simpa [eq_comm] using hj)
    simp [view_zero, X, State.spin, this.symm]
  refine a2 (.inr ?_)
  --> ⊢ (G.space D N).Link W (X ∅ ∅) (X (insert v A) ∅)
  convert link {c | (a (χ c, false)).1 = v} (card_le_card_of_surjOn (s := univ)
    (fun p : Fin 4 × Bool => onLegs e (a ((a.symm (v, p.1)).1, p.2))) fun (u, r) hi => ?_) using 1
  --> ⊢ X (insert v A) ∅ = X A {c | (a (χ c, false)).1 = v}
  · refine congrArg _ (funext fun c => ?_)
    --> c : Fin N × Bool
    --> ⊢ (decide ((a (χ c, false)).1 ∈ insert v A) ^^ decide (c ∈ ∅)) = (decide ((a (χ c, false)).1 ∈ A) ^^ decide (c ∈ {c | (a (χ c, false)).1 = v}))
    clear * - hv; grind
  --> x✝ : Site N;  u : Fin N;  r : Fin 4;  hi : (u, r) ∈ ↑(border sp σ {c | (a (χ c, false)).1 = v})
  --> ⊢ (u, r) ∈ (fun p => (onLegs e) (a (((Equiv.symm a) (v, p.1)).1, p.2))) '' ↑univ
  simp only [border, mem_coe, mem_filter_univ] at hi
  --> hi : (a (χ (σ (u, r)).1, false)).1 = v ∧ (sp u = Sp.vertex ∨ ¬(a (χ (σ (across (u, r))).1, false)).1 = v)
  obtain ⟨w, rfl⟩ := hi.2.elim (he u).1 (not_imp_comm.1 fun h => by rw [h2 _ (not_exists.1 h), hi.1])
  --> w : Fin n
  --> hi : (a (χ (σ (e w, r)).1, false)).1 = v ∧ (sp (e w) = Sp.vertex ∨ ¬(a (χ (σ (across (e w, r))).1, false)).1 = v)
  --> ⊢ (e w, r) ∈ (fun p => (onLegs e) (a (((Equiv.symm a) (v, p.1)).1, p.2))) '' ↑univ
  have := h1 (w, r) ▸ hi.1
  --> this : (a (((Equiv.symm a) (w, r)).1, false)).1 = v
  exact ⟨((a ((a.symm (w, r)).1, false)).2, (a.symm (w, r)).2), mem_univ _, by simp [← this]; /-> ⊢ (onLegs e) (w, r) = (e w, r) -/ rfl⟩

theorem Hard.lower {c} {Λ : ℕ} {b ε : ℝ} (h : Hard G true c) (hε : 0 < ε) (hG : G.Fine ε) (hΛ : 0 < Λ)
    (hc : ∀ᶠ n in .atTop, ∃ sp : Fin (Λ * n) → _, census sp .vertex = n ∧ (∀ s, census sp (.field s) = 0) ∧ b ≤ Λ * c (frac sp)) :
    Lower ((b - ε * Λ * 5) / 4) := by
  obtain ⟨D, h, hD⟩ := ((h ε hε).and (Filter.eventually_ge_atTop 2)).exists
  --> D : ℕ;  h : ∀ᶠ (N : ℕ) in Filter.atTop, (G.space D N).Blocked (State.flip true) (State.excess c ε)
  --> hD : 2 ≤ D
  have hy := G.hy.pos G.K
  --> hy : 0 < G.y G.K
  refine Low.lower_of_not_passable (c := G.y G.K * ε / 2 * Λ) (by positivity) ?_
  --> ⊢ ∀ᶠ (n : ℕ) in Filter.atTop, ∀ (S : Finset (Low.Arr n)), (∀ a ∈ S, Passable (⇑a) ((b - ε * ↑Λ * 5) * ↑n)) → ↑(#S) ≤ rexp (-(G.y G.K * ε / 2 * ↑Λ * ↑n)) * ↑(n * 4)!
  filter_upwards [hc, large_neZero, (Filter.tendsto_atTop_mono (Nat.le_mul_of_pos_left · hΛ) Filter.tendsto_id).eventually (h.and <| (large_mul 8 hε).and <|
    Low.eventually_log_le (G.K + 1 + G.size * (D + 1) ^ 2) (half_pos (mul_pos hy hε)))] with n ⟨sp₀, s1, s2, s3⟩ _ ⟨⟨W, w1, w2⟩, n1, _, n2⟩ S hS
  --> n : ℕ;  sp₀ : Fin (Λ * n) → Sp G.J;  s1 : census sp₀ Sp.vertex = n
  --> s2 : ∀ (s : G.J × Bool), census sp₀ (Sp.field s) = 0;  s3 : b ≤ ↑Λ * c (frac sp₀);  a✝ : NeZero n
  --> W : Set (State G (Λ * n));  w1 : (G.space D (Λ * n)).Thick (State.excess c ε) W
  --> w2 : ∀ (X : State G (Λ * n)), ¬(G.space D (Λ * n)).Link W X (State.flip true X)
  --> n1 : 8 ≤ ε * ↑(Λ * n);  left✝ : NeZero (Λ * n)
  --> n2 : (↑G.K + 1 + ↑G.size * (↑D + 1) ^ 2) * (1 + log (↑(Λ * n) + 1)) ≤ G.y G.K * ε / 2 * ↑(Λ * n)
  --> S : Finset (Low.Arr n);  hS : ∀ a ∈ S, Passable (⇑a) ((b - ε * ↑Λ * 5) * ↑n)
  obtain ⟨sp, val, U, hs, U0, U1, U2⟩ := exists_thick_fibre sp₀ w1
  --> sp : Fin (Λ * n) → Sp G.J;  val : Site (Λ * n) → G.F.A;  U : Wiring (Λ * n) → ℝ
  --> hs : census sp = census sp₀;  U0 : ∀ (σ : Wiring (Λ * n)), 0 < U σ
  --> U1 : 𝔼 σ, U σ ≤ (↑G.K + 1) * (↑(Λ * n) + 1) ^ G.size * ((↑(Λ * n) + ↑D) ^ D) ^ G.size + 1
  --> U2 : ∀ (σ : Wiring (Λ * n)) (τ : Fin (Λ * n) × Bool → Bool), State.excess c ε { sp := sp, val := val, σ := σ, τ := τ } + (2 * ↑(Λ * n) / G.y 0 + log (U σ) / G.y G.K) ≤ 0 → { sp := sp, val := val, σ := σ, τ := τ } ∈ W
  unfold frac at s3
  --> s3 : b ≤ ↑Λ * c fun j => ↑(census sp₀ j) / ↑(Λ * n)
  rw [← hs] at s1 s2 s3
  --> s3 : b ≤ ↑Λ * c fun j => ↑(census sp j) / ↑(Λ * n)
  --> s2 : ∀ (s : G.J × Bool), census sp (Sp.field s) = 0;  s1 : census sp Sp.vertex = n
  have e := (equivFinOfCardEq s1).symm
  --> e : Fin n ≃ ↥{u | sp u = Sp.vertex}
  have := count_contracts (e.toEmbedding.trans (.subtype _)) (U0 · |>.le) S (b := exp (G.y G.K * (ε * Λ * n))) fun a ha σ hσ => by
    --> a : Low.Arr n;  ha : a ∈ S;  σ : Wiring (Λ * n)
    --> hσ : Contracts (e.toEmbedding.trans (Embedding.subtype fun x => x ∈ {u | sp u = Sp.vertex})) σ (Equiv.symm a)
    --> ⊢ rexp (G.y G.K * (ε * ↑Λ * ↑n)) ≤ U σ
    by_contra! h
    --> h : U σ < rexp (G.y G.K * (ε * ↑Λ * ↑n))  ⊢ False
    refine (hσ.link (val := val) (hS a ha) hD (sp := sp) (by simp [e.exists_congr_left]) (fun u s e => ?_) fun τ hτ => U2 σ τ ?_).elim w2
    --> hσ : Contracts (e✝.toEmbedding.trans (Embedding.subtype fun x => x ∈ {u | sp u = Sp.vertex})) σ (Equiv.symm a)
    --> u : Fin (Λ * n);  s : G.J × Bool;  e : sp u = Sp.field s
    · exact card_ne_zero.2 ⟨u, by simpa⟩ (s2 s)
    --> τ : Fin (Λ * n) × Bool → Bool
    --> hτ : ∑ u, { sp := sp, val := val, σ := σ, τ := τ }.cost u ≤ (b - ε * ↑Λ * 5) * ↑n + 8
    --> ⊢ State.excess c ε { sp := sp, val := val, σ := σ, τ := τ } + (2 * ↑(Λ * n) / G.y 0 + log (U σ) / G.y G.K) ≤ 0
    grw [State.excess, hτ, log_le_log (U0 σ) h.le, log_exp, mul_div_cancel_left₀ _ hy.ne']
    --> ⊢ (b - ε * ↑Λ * 5) * ↑n + 8 - (c (frac ….sp) - ε) * ↑(Λ * n) + (2 * ↑(Λ * n) / G.y 0 + ε * ↑Λ * ↑n) ≤ 0
    unfold frac
    --> ⊢ (b - ε * ↑Λ * 5) * ↑n + 8 - ((c fun j => ↑(census … j) / ↑(Λ * n)) - ε) * ↑(Λ * n) + … ≤ 0
    push_cast [id] at n1 s3 ⊢
    --> n1 : 8 ≤ ε * (↑Λ * ↑n);  s3 : b ≤ ↑Λ * c fun j => ↑(census sp j) / (↑Λ * ↑n)
    --> ⊢ (b - ε * ↑Λ * 5) * ↑n + 8 - ((c fun j => ↑(census sp j) / (↑Λ * ↑n)) - ε) * (↑Λ * ↑n) + (2 * (↑Λ * ↑n) / G.y 0 + ε * ↑Λ * ↑n) ≤ 0
    linear_combination n1 + (n : ℝ) * s3 + (2 * Λ * n : ℝ) * (div_le_iff₀ (G.hy.pos 0)).2 hG.inner
  --> this : ↑(#S) * rexp (G.y G.K * (ε * ↑Λ * ↑n)) ≤ ↑(n * 4)! * 𝔼 σ, U σ
  have k (N : ℕ) : (G.K + 1) * (N + 1) ^ G.size * ((N + D) ^ D) ^ G.size + 1 ≤ exp ((G.K + 1 + G.size * (D + 1) ^ 2) * (1 + log (N + 1))) := by
    have : N + 2 ≤ exp (1 + log (N + 1)) := by grw [exp_add, exp_log (by positivity), ← add_one_le_exp]; /-> ⊢ ↑N + 2 ≤ (1 + 1) * (↑N + 1) -/ linarith
    have e (k) : N + k + 1 ≤ (N + 2) ^ (k + 1) - 1 := Nat.le_sub_one_of_lt (by rw [pow_succ]; /-> k : ℕ  ⊢ N + k + 1 < (N + 2) ^ k * (N + 2) -/ nlinarith only [@Nat.lt_pow_self k (N + 2) (by omega)])
    grw [show (G.K + 1 + G.size * (D + 1) ^ 2 : ℝ) = (G.K + 1 + G.size * (D + 1) ^ 2 : ℕ) by simp, exp_nat_mul, ← this]
    --> ⊢ (↑G.K + 1) * (↑N + 1) ^ G.size * ((↑N + ↑D) ^ D) ^ G.size + 1 ≤ (↑N + 2) ^ (G.K + 1 + G.size * (D + 1) ^ 2)
    norm_cast
    --> ⊢ (G.K + 1) * (N + 1) ^ G.size * ((N + D) ^ D) ^ G.size + 1 ≤ (N + 2) ^ (G.K + 1 + G.size * (D + 1) ^ 2)
    calc _ < (N + 2) ^ (G.K + 1) * ((N + 2) ^ (D + 1)) ^ G.size * (((N + 2) ^ (D + 1)) ^ D) ^ G.size := by
          have := e D; have := e G.K; have := card_sp G.1 ▸ Fintype.card_pos; /-> this✝¹ : N + D + 1 ≤ (N + 2) ^ (D + 1) - 1;  this✝ : N + G.K + 1 ≤ (N + 2) ^ (G.K + 1) - 1;  this : 0 < G.size -/ gcongr <;> omega
      _ = _ := by generalize N + 2 = M; /-> M : ℕ  ⊢ M ^ (G.K + 1) * (M ^ (D + 1)) ^ G.size * ((M ^ (D + 1)) ^ D) ^ G.size = M ^ (G.K + 1 + G.size * (D + 1) ^ 2) -/ ring
  grw [U1, k, show _ ≤ _ * ((Λ * n : ℕ) : ℝ) from n2, ← le_div_iff₀ (exp_pos _), mul_div_assoc, ← exp_sub] at this
  --> this : ↑(#S) ≤ ↑(n * 4)! * rexp (G.y G.K * ε / 2 * ↑(Λ * n) - G.y G.K * (ε * ↑Λ * ↑n))
  exact this.trans_eq (by push_cast; /-> ⊢ ↑(n * 4)! * rexp (G.y G.K * ε / 2 * (↑Λ * ↑n) - G.y G.K * (ε * ↑Λ * ↑n)) = … -/ ring_nf)

end
end CS.Gen

end

section -- Low.Gen.Main



/-! The core theorem. -/

set_option maxHeartbeats 200000

namespace CS.Gen
open Finset Real Trial Core Function Cav Topology
open scoped Classical
noncomputable section

theorem exists_census {N J} [Fintype J] (k : Sp J → ℕ) (h : ∑ j, k j = N) : ∃ sp : Fin N → Sp J, census sp = k := by
  have e : Fin N ≃ Σ j, Fin (k j) := Fintype.equivOfCardEq (by simp [h])
  exact ⟨(e · |>.1), funext fun j => by rw [census, card_filter, ← e.symm.sum_comp, Fintype.sum_sigma]; /-> j : Sp J  ⊢ (∑ x, ∑ y, if (e (e.symm ⟨x, y⟩)).fst = j then 1 else 0) = k j -/ simp⟩

theorem Stock.Crit.mono {G : Stock} {b z X ε ε'} (h : G.Crit b z X ε) (e : ε ≤ ε') : G.Crit b z X ε' :=
  ⟨h.1, h.2.trans e, (h.3 · · |>.trans e), (h.4 · |>.trans e)⟩

variable {G : ℕ → Rich} {a b : ∀ n, Barrier (G n).J} {c : ℝ} (hG : ∀ θ > 0, ∀ᶠ n in .atTop, (G n).Fine θ)

def Valid (b : ∀ n, Barrier (G n).J) : Prop := ∃ t, ∀ η > 0, Holds true b t η

include hG

theorem valid_start (hb : Uniform (G · |>.1) b) (H : Safe (G · |>.1) b)
    (e : ∀ n, (a n).τ = (b n).τ ∧ ∃ m : _ → ℝ, ∀ X, (a n).val X ≤ (b n).val X + (∑ i, m i * (X (i, true) - X (i, false))) ^ 2) : Valid a := by
  obtain ⟨B, hb⟩ := hb
  --> B : ℝ;  hb : ∀ (n : ℕ), (b n).Tame B
  obtain ⟨ε, hε, H⟩ := H
  --> ε : ℝ;  hε : ε > 0
  --> H : ∀ᶠ (n : ℕ) in Filter.atTop, ∀ (z : Tr (((fun x => (G x).toStock) n).K + 1)) (X : ((fun x => (G x).toStock) n).J × Bool → ℝ), ((fun x => (G x).toStock) n).Crit (b n) z X ε → ε < ((fun x => (G x).toStock) n).gap (b n) z X
  obtain ⟨B, b0, b1⟩ := exists_ge_ge B 1
  --> hb : ∀ (n : ℕ), (b n).Tame B✝;  b0 : B✝ ≤ B;  b1 : 1 ≤ B
  replace hb (n) := (hb n).mono b0
  --> hb : ∀ (n : ℕ), (b n).Tame B
  let t := 4 * (B + 2) * (B * (1 + (B + 1)) ^ 2)
  refine ⟨t, fun η hη => ?_⟩
  --> η : ℝ;  hη : η > 0  ⊢ Holds true a t η
  obtain ⟨κ, k1, k2⟩ := ((tendsto_exp_atTop.const_mul_atTop (r := t) (by positivity)).eventually
    ((holds_top hb b1 le_rfl (half_pos hη) false).and (Filter.eventually_ge_atTop t))).exists
  --> κ : ℝ;  k1 : Holds false b (t * rexp κ) (η / 2);  k2 : t ≤ t * rexp κ
  have := k1.push hG hb hb b1 le_rfl (half_pos hη) (by simp) le_rfl k2 hε (H.mono fun n H s _ => by
    --> n : ℕ
    --> H : ∀ (z : Tr (((fun x => (G x).toStock) n).K + 1)) (X : ((fun x => (G x).toStock) n).J × Bool → ℝ), ((fun x => (G x).toStock) n).Crit (b n) z X ε → ε < ((fun x => (G x).toStock) n).gap (b n) z X
    --> s : ℝ;  x✝ : s ∈ Set.Icc 0 1
    --> ⊢ have c := (b n).mix (b n) s; ∀ u ≥ 0, ∀ (z : Tr ((G n).K + 1)) (X : (G n).J × Bool → ℝ), ∑ i, X i ≤ B + 1 → (G n).Crit c z X ε → |(G n).gap c z X + 2 * u| ≤ ε → ∃ i, ((b n).τ - (b n).τ) * (G n).price c z X i + κ * u + ε ≤ (b n).val X - (b n).val X
    simp only [Barrier.mix, ← add_mul, sub_add_cancel, one_mul]
    intro u _ z X _ a b
    --> e : ∀ (n : ℕ), (a✝² n).τ = (b✝ n).τ ∧ ∃ m, ∀ (X : (G n).J × Bool → ℝ), (a✝² n).val X ≤ (b✝ n).val X + …
    --> H✝ : ∀ᶠ (n : ℕ) in Filter.atTop, ∀ (z : Tr (((fun x => (G x).toStock) n).K + 1)) (X : ((fun x => (G x).toStock) n).J × Bool → ℝ), ((fun x => (G x).toStock) n).Crit (b✝ n) z X ε → ε < ((fun x => (G x).toStock) n).gap (b✝ n) z X
    --> hb : ∀ (n : ℕ), (b✝ n).Tame B;  k1 : Holds false b✝ (t * rexp κ) (η / 2)
    --> H : ∀ (z : …) (X : …), ((fun x => (G x).toStock) n).Crit (b✝ n) z X ε → ε < ((fun x => (G x).toStock) n).gap (b✝ n) z X
    --> u : ℝ;  a✝¹ : u ≥ 0;  z : Tr ((G n).K + 1);  X : (G n).J × Bool → ℝ;  a✝ : ∑ i, X i ≤ B + 1
    --> a : (G n).Crit { τ := (b✝ n).τ, val := fun X => (b✝ n).val X, grad := fun X i => (b✝ n).grad X i } z X ε
    --> b : |(G n).gap { τ := (b✝ n).τ, val := fun X => (b✝ n).val X, grad := fun X i => (b✝ n).grad X i } z X + 2 * u| ≤ ε
    --> ⊢ ∃ i, ((b✝ n).τ - (b✝ n).τ) * (G n).price { τ := (b✝ n).τ, val := fun X => (b✝ n).val X, grad := fun X i => (b✝ n).grad X i } z X i + κ * u + ε ≤ (b✝ n).val X - (b✝ n).val X
    linarith [H z X a, le_of_abs_le b])
  --> this : Holds false b t (η / 2)
  filter_upwards [this, eventually_mem_nhdsWithin] with δ h (d0 : 0 < δ)
  --> δ : ℝ;  h : ∀ᶠ (n : ℕ) in Filter.atTop, Hard (G n) false ((b n).strat t (η / 2) δ);  d0 : 0 < δ
  --> ⊢ ∀ᶠ (n : ℕ) in Filter.atTop, Hard (G n) true ((a n).strat t η δ)
  filter_upwards [h] with n h
  --> n : ℕ;  h : Hard (G n) false ((b n).strat t (η / 2) δ)
  obtain ⟨e, m, hm⟩ := e n
  --> e : (a n).τ = (b n).τ;  m : (G n).J → ℝ
  --> hm : ∀ (X : (G n).J × Bool → ℝ), (a n).val X ≤ (b n).val X + (∑ i, m i * (X (i, true) - X (i, false))) ^ 2
  refine h.sign (m := fun p => ∑ i, m i * (p (.field (i, true)) - p (.field (i, false)))) (δ := √(η / 2 * δ)) (by fun_prop)
    (by simp [Sp.flip, mul_sub]) (by positivity) fun p hp h => ?_
  --> p : Sp (G n).J → ℝ;  hp : p ∈ stdSimplex ℝ (Sp (G n).J)
  --> h : |∑ i, m i * (p (Sp.field (i, true)) - p (Sp.field (i, false)))| ≤ √(η / 2 * δ)
  --> ⊢ (a n).strat t η δ p ≤ (b n).strat t (η / 2) δ p
  have v0 := hp.1 .vertex
  --> v0 : 0 ≤ p Sp.vertex
  have : (p .vertex + δ) * (∑ i, m i * (supply δ p (i, true) - supply δ p (i, false))) ^ 2 ≤ η / 2 := by
    simp only [supply, ← sub_div, ← mul_div_assoc, ← sum_div, div_pow]
    --> ⊢ (p Sp.vertex + δ) * (∑ i, m i * (p (Sp.field (i, true)) - p (Sp.field (i, false)))) ^ 2 / (p Sp.vertex + δ) ^ 2 ≤ η / 2
    grw [← sq_abs, h, sq_sqrt (by positivity)]
    --> ⊢ (p Sp.vertex + δ) * (η / 2 * δ) / (p Sp.vertex + δ) ^ 2 ≤ η / 2
    field_simp; /-> ⊢ δ ≤ p Sp.vertex + δ -/ simpa
  simp only [Barrier.strat, e]
  --> ⊢ (p Sp.vertex + δ) * (a n).val (supply δ p) - ((∑ i, p (Sp.field i) - (b n).τ * (p Sp.vertex + δ)) ^ 2 + (p Sp.null - δ) ^ 2) / δ ^ 4 - t * (p Sp.vertex + δ) ^ 2 - η ≤ (p Sp.vertex + δ) * (b n).val (supply δ p) - ((∑ i, p (Sp.field i) - (b n).τ * (p Sp.vertex + δ)) ^ 2 + (p Sp.null - δ) ^ 2) / δ ^ 4 - t * (p Sp.vertex + δ) ^ 2 - η / 2
  grw [hm]; /-> ⊢ (p Sp.vertex + δ) * ((b n).val (supply δ p) + (∑ i, m i * (supply δ p (i, true) - supply δ p (i, false))) ^ 2) - … - t * (p Sp.vertex + δ) ^ 2 - η ≤ … -/ linarith only [this]

theorem valid_step (ha : Uniform (G · |>.1) a) (hb : Uniform (G · |>.1) b) (hτ : ∀ n, (a n).τ ≤ (b n).τ) (H : Leads (G · |>.1) a b)
    (h : Valid b) : Valid a := by
  obtain ⟨B, b1, ha, hb⟩ : ∃ B ≥ 1, (∀ n, (a n).Tame B) ∧ ∀ n, (b n).Tame B :=
    ha.elim fun A ha => hb.elim fun B hb => ⟨A ⊔ B ⊔ 1, by simp, fun n => (ha n).mono (by simp), fun n => (hb n).mono (by simp)⟩
  obtain ⟨ε, hε, H⟩ := H
  --> ε : ℝ;  hε : ε > 0
  --> H : ∀ᶠ (n : ℕ) in Filter.atTop, ∀ s ∈ Set.Icc 0 1, have c := (a n).mix (b n) s; ∀ (z : Tr (((fun x => (G x).toStock) n).K + 1)) (X : ((fun x => (G x).toStock) n).J × Bool → ℝ), ((fun x => (G x).toStock) n).Crit c z X ε → |((fun x => (G x).toStock) n).gap c z X| ≤ ε → ∃ i, ((b n).τ - (a n).τ) * ((fun x => (G x).toStock) n).price c z X i + ε ≤ (b n).val X - (a n).val X
  obtain ⟨t₁, h⟩ := h
  --> t₁ : ℝ;  h : ∀ η > 0, Holds true b t₁ η
  obtain ⟨C, hC⟩ := exists_nat_ge (B * (1 + (B + 1)) ^ 2)
  --> C : ℕ;  hC : B * (1 + (B + 1)) ^ 2 ≤ ↑C
  obtain ⟨κ, hκ⟩ := (large_mul (4 * (B * (4 + C) + 2 * C + ε / 2)) hε).exists
  --> κ : ℕ;  hκ : 4 * (B * (4 + ↑C) + 2 * ↑C + ε / 2) ≤ ε * ↑κ
  obtain ⟨t, t1, t2⟩ := exists_ge_ge (4 * (B + 2) * C) ((4 * (B + 2) * C ⊔ t₁) / exp (-κ))
  --> t : ℝ;  t1 : 4 * (B + 2) * ↑C ≤ t;  t2 : max (4 * (B + 2) * ↑C) t₁ / rexp (-↑κ) ≤ t
  rw [div_le_iff₀ (exp_pos _), max_le_iff] at t2
  --> t2 : 4 * (B + 2) * ↑C ≤ t * rexp (-↑κ) ∧ t₁ ≤ t * rexp (-↑κ)
  refine ⟨t, fun η hη => Holds.push hG ha hb b1 hC hη (Filter.Eventually.mono (h η hη) fun _ h => h.mono fun _ h => h.mono fun _ _ => ?_)
    hτ t1 t2.1 (half_pos hε) (H.mono fun n H s hs u u0 z X hX hz e => ?_)⟩
  --> η : ℝ;  hη : η > 0;  h✝ : ∀ᶠ (n : ℕ) in Filter.atTop, Hard (G n) true ((b n).strat t₁ η x✝³)
  --> h : Hard (G x✝²) true ((b x✝²).strat t₁ η x✝³);  x✝¹ : Sp (G x✝²).J → ℝ
  --> x✝ : x✝¹ ∈ stdSimplex ℝ (Sp (G x✝²).J)
  --> ⊢ (b x✝²).strat (t * rexp (-↑κ)) η x✝³ x✝¹ ≤ (b x✝²).strat t₁ η x✝³ x✝¹
  · grw [Barrier.strat, Barrier.strat, t2.2]
  --> η : ℝ;  hη : η > 0;  n : ℕ
  --> H : ∀ s ∈ Set.Icc 0 1, have c := (a n).mix (b n) s; ∀ (z : Tr (((fun x => (G x).toStock) n).K + 1)) (X : ((fun x => (G x).toStock) n).J × Bool → ℝ), ((fun x => (G x).toStock) n).Crit c z X ε → |((fun x => (G x).toStock) n).gap c z X| ≤ ε → ∃ i, ((b n).τ - (a n).τ) * ((fun x => (G x).toStock) n).price c z X i + ε ≤ (b n).val X - (a n).val X
  --> s : ℝ;  hs : s ∈ Set.Icc 0 1;  u : ℝ;  u0 : u ≥ 0;  z : Tr ((G n).K + 1);  X : (G n).J × Bool → ℝ
  --> hX : ∑ i, X i ≤ B + 1;  hz : (G n).Crit ((a n).mix (b n) s) z X (ε / 2)
  --> e : |(G n).gap ((a n).mix (b n) s) z X + 2 * u| ≤ ε / 2
  --> ⊢ ∃ i, ((b n).τ - (a n).τ) * (G n).price ((a n).mix (b n) s) z X i + -↑κ * u + ε / 2 ≤ (b n).val X - (a n).val X
  obtain hu | hu := le_total (ε / 4) u
  --> hu : ε / 4 ≤ u
  · have le {c : Barrier _} (h : c.Tame B) := h.le hz.1 hX hC
    --> le : ∀ {c : Barrier (G n).J}, c.Tame B → |c.val X| ≤ ↑C ∧ ∀ (i : (G n).J × Bool), |c.grad X i| ≤ ↑C
    have := sub_nonneg.2 (hτ n)
    --> this : 0 ≤ (b n).τ - (a n).τ
    use Classical.ofNonempty
    --> ⊢ ((b n).τ - (a n).τ) * (G n).price ((a n).mix (b n) s) z X Classical.ofNonempty + -↑κ * u + ε / 2 ≤ (b n).val X - (a n).val X
    grw [le_of_abs_le (Stock.abs_price_le ((le ((ha n).mix (hb n) hs)).2 _) z), ← (ha n).1.1, (hb n).1.2]
    --> ⊢ (B - 0) * (4 + ↑C) + -↑κ * u + ε / 2 ≤ (b n).val X - (a n).val X
    linear_combination hκ / 4 + (κ : ℝ) * hu + (abs_le.1 (le (ha n)).1).2 + (abs_le.1 (le (hb n)).1).1
  --> hu : u ≤ ε / 4
  exact (H s hs z X (hz.mono (half_le_self hε.le)) (by clear * - e u0 hu; grind only [abs_le])).imp fun i h => by linear_combination h + (κ : ℝ) * u0 + hε.le / 2

theorem Valid.lower (h : Valid b) (e : ∀ n, (b n).τ = 0 ∧ (b n).val 0 = c) : Lower (c / 4) := by
  refine le_of_forall_sub_le fun ε hε => ?_
  --> ε : ℝ;  hε : ε > 0  ⊢ c / 4 - ε ≤ value
  obtain ⟨t, h⟩ := h
  --> t : ℝ;  h : ∀ η > 0, Holds true b t η
  obtain ⟨Λ, l1, l2⟩ := ((large_mul (t + 1) hε).and (Filter.eventually_ge_atTop 2)).exists
  --> Λ : ℕ;  l1 : t + 1 ≤ ε * ↑Λ;  l2 : 2 ≤ Λ
  have hη : 0 < ε / Λ := by positivity
  obtain ⟨δ, d0 : 0 < δ, d1, h, d2⟩ := (eventually_mem_nhdsWithin.and <| (small_mul 2 one_pos).and <| (h _ hη).and <|
    eventually_nhdsWithin_of_eventually_nhds <| ContinuousAt.eventually_lt (f := fun _ => (c - ε) / Λ)
      (g := fun δ => (1 / Λ + δ) * c - t * (1 / Λ + δ) ^ 2) (by fun_prop) (by fun_prop) (by simp; field_simp; linarith)).exists
  --> δ : ℝ;  d0 : 0 < δ;  d1 : 2 * δ ≤ 1
  --> h : ∀ᶠ (n : ℕ) in Filter.atTop, Hard (G n) true ((b n).strat t (ε / ↑Λ) δ)
  --> d2 : (c - ε) / ↑Λ < (1 / ↑Λ + δ) * c - t * (1 / ↑Λ + δ) ^ 2
  obtain ⟨k, h, hG⟩ := (h.and (hG (ε / Λ / 5) (by positivity))).exists
  --> k : ℕ;  h : Hard (G k) true ((b k).strat t (ε / ↑Λ) δ);  hG : (G k).Fine (ε / ↑Λ / 5)
  refine le_of_eq_of_le (by field) (h.lower (Λ := Λ) (b := Λ * ((c - ε) / Λ - ε / Λ - ε / Λ)) (by positivity) hG (by omega) ?_)
  --> ⊢ ∀ᶠ (n : ℕ) in Filter.atTop, ∃ sp, census sp Sp.vertex = n ∧ (∀ (s : (G k).J × Bool), census sp (Sp.field s) = 0) ∧ ↑Λ * ((c - ε) / ↑Λ - ε / ↑Λ - ε / ↑Λ) ≤ ↑Λ * (b k).strat t (ε / ↑Λ) δ (frac sp)
  filter_upwards [Filter.eventually_gt_atTop 0, (((((tendsto_nat_floor_mul_div_atTop d0.le).comp (tendsto_natCast_atTop_atTop.const_mul_atTop
    (r := (Λ : ℝ)) (by positivity))).sub_const δ).pow 2).div_const (δ ^ 4)).eventually_le_const (hη.trans_eq' (by simp))] with n n0 n1
  --> n : ℕ;  n0 : 0 < n;  n1 : (((fun x => ↑⌊δ * x⌋₊ / x) ∘ fun x => ↑Λ * ↑x) n - δ) ^ 2 / δ ^ 4 ≤ ε / ↑Λ
  have le : n + ⌊δ * (Λ * n)⌋₊ ≤ Λ * n := by
    rify at l2 ⊢
    --> l2 : 2 ≤ ↑Λ  ⊢ ↑n + ↑⌊δ * (↑Λ * ↑n)⌋₊ ≤ ↑Λ * ↑n
    grw [Nat.floor_le (by positivity)]
    --> ⊢ ↑n + δ * (↑Λ * ↑n) ≤ ↑Λ * ↑n
    linear_combination (n / 2 : ℝ) * (l2 + (Λ : ℝ) * d1)
  obtain ⟨m, hm⟩ := Nat.exists_eq_add_of_le le
  --> m : ℕ;  hm : Λ * n = n + ⌊δ * (↑Λ * ↑n)⌋₊ + m
  obtain ⟨sp, hs⟩ := @exists_census (Λ * n) (G k).J _ (fun | .null => ⌊δ * (Λ * n)⌋₊ | .wire => m | .vertex => n | _ => 0)
    (by rw [hm]; rify; simp [sum_sp]; /-> ⊢ ↑⌊δ * (↑Λ * ↑n)⌋₊ + (↑m + ↑n) = ↑n + ↑⌊δ * (↑Λ * ↑n)⌋₊ + ↑m -/ ring)
  --> sp : Fin (Λ * n) → Sp (G k).J
  --> hs : census sp = fun x => match x with | Sp.null => ⌊δ * (↑Λ * ↑n)⌋₊ | Sp.wire => m | Sp.vertex => n | x => 0
  refine ⟨sp, by rw [hs], by simp [hs], ?_⟩
  --> ⊢ ↑Λ * ((c - ε) / ↑Λ - ε / ↑Λ - ε / ↑Λ) ≤ ↑Λ * (b k).strat t (ε / ↑Λ) δ (frac sp)
  grw [d2, Barrier.strat, show supply δ (frac sp) = 0 by ext; simp [supply, frac, hs], show frac sp .vertex = 1 / Λ by simp [frac, hs]; /-> ⊢ ↑n / (↑Λ * ↑n) = (↑Λ)⁻¹ -/ field]
  --> ⊢ ↑Λ * ((1 / ↑Λ + δ) * c - t * (1 / ↑Λ + δ) ^ 2 - ε / ↑Λ - ε / ↑Λ) ≤ ↑Λ * ((1 / ↑Λ + δ) * (b k).val 0 - ((∑ i, frac sp (Sp.field i) - (b k).τ * (1 / ↑Λ + δ)) ^ 2 + (frac sp Sp.null - δ) ^ 2) / δ ^ 4 - t * (1 / ↑Λ + δ) ^ 2 - ε / ↑Λ)
  gcongr _ * (?_ - _)
  --> ⊢ (1 / ↑Λ + δ) * c - t * (1 / ↑Λ + δ) ^ 2 - ε / ↑Λ ≤ (1 / ↑Λ + δ) * (b k).val 0 - ((∑ i, frac sp (Sp.field i) - (b k).τ * (1 / ↑Λ + δ)) ^ 2 + (frac sp Sp.null - δ) ^ 2) / δ ^ 4 - t * (1 / ↑Λ + δ) ^ 2
  grw [← n1]
  --> ⊢ … - (((fun x => ↑⌊δ * x⌋₊ / x) ∘ fun x => ↑Λ * ↑x) n - δ) ^ 2 / δ ^ 4 ≤ …
  simp [e, frac, hs, sub_right_comm _ (t * _)]

omit hG in
theorem core : Statement := fun G h =>
  let R (n) : Rich := ⟨G n, (exists_nets _).some⟩
  ⟨@Valid R, valid_start (G := R) h, valid_step (G := R) h, Valid.lower (G := R) h⟩

end
end CS.Gen

end

section -- Sos.Rig



/-! The fields are `ν ± v` and a net of the K-level states. The barrier penalises the even and the odd part of the total field. -/

set_option maxHeartbeats 400000

namespace CS.Sos
open Real Finset Trial
open Cav (EE VV PP Grid small_mul)
open Gen (Barrier Stock turn)
noncomputable section

variable {K : ℕ} {y : ℕ → ℝ} {P θ s : ℝ} {J : Type} [Fintype J]

/-- The inner product of the even parts if `s = 1`, and of the odd parts if `s = -1`. -/
def part (y : ℕ → ℝ) (s : ℝ) (a b : Meas K) : ℝ := (EE y a (flipM b) + s * EE y a b) / 2

theorem part_comm (a b : Meas K) : part y s a b = part y s b a := by rw [part, EE_conj, EE_comm a, part]

theorem EE_flipM (a b : Meas K) : EE y (flipM a) b = EE y a (flipM b) := by rw [EE_comm, EE_conj]

theorem part_sum (X : J → ℝ) (a : J → Meas K) (b) : ∑ i, X i * part y s (a i) b = part y s (∑ i, X i • a i) b := by
  simp only [part, EE, sum_avg, smul_avg, mul_sum, ← sum_add_distrib, sum_div]; congr! 1; /-> x✝ : J;  a✝ : x✝ ∈ univ  ⊢ X x✝ * (((avg (a x✝) fun a => avg (flipM b) fun b => Core.ev y a b) + s * avg (a x✝) fun a => avg b fun b => Core.ev y a b) / 2) = ((X x✝ * avg (a x✝) fun a => avg (flipM b) fun b => Core.ev y a b) + s * (X x✝ * avg (a x✝) fun a => avg b fun b => Core.ev y a b)) / 2 -/ ring

theorem parts (a b : Meas K) : EE y a b = part y 1 a b - part y (-1) a b ∧
    (part y 1 (evenM a) b = part y 1 a b ∧ part y (-1) (evenM a) b = 0 ∧ part y 1 (oddM a) b = 0 ∧ part y (-1) (oddM a) b = part y (-1) a b) ∧
    part y 1 a (evenM b) = part y 1 a b ∧ part y (-1) a (evenM b) = 0 ∧ part y 1 a (oddM b) = 0 ∧ part y (-1) a (oddM b) = part y (-1) a b := by
  simp only [part, evenM, oddM, flip_lin, EE_lin, EE_flipM, flipM_flipM]
  and_intros <;> ring

def IsGram (a b c : ℝ) : Prop := ∀ t u, 0 ≤ t ^ 2 * a + 2 * t * u * b + u ^ 2 * c

theorem isGram (hy : Exponents y) {a b : Meas K} (ha : mass a = 0) (hb : mass b = 0) (s) (hs : s = 1 ∨ s = -1 := by simp) :
    IsGram (part y s a a) (part y s b a) (part y s b b) := fun t u => by
  --> ⊢ 0 ≤ t ^ 2 * part y s a a + 2 * t * u * part y s b a + u ^ 2 * part y s b b
  have := EE_nonneg hy (h := t • a + u • b + s • flipM (t • a + u • b)) (by simp [ha, hb])
  --> this : 0 ≤ EE y (t • a + u • b + s • flipM (t • a + u • b)) (flipM (t • a + u • b + s • flipM (t • a + u • b)))
  simp only [part, flip_lin, EE_lin, EE_flipM, flipM_flipM, EE_conj a b, EE_comm a b] at this ⊢
  --> this : 0 ≤ t * (t * EE y a (flipM a) + u * EE y b (flipM a) + s * (t * EE y a a + u * EE y b a)) + u * (t * EE y b (flipM a) + u * EE y b (flipM b) + s * (t * EE y b a + u * EE y b b)) + s * (t * (t * EE y a a + u * EE y b a + s * (t * EE y a (flipM a) + u * EE y b (flipM a))) + u * (t * EE y b a + u * EE y b b + s * (t * EE y b (flipM a) + u * EE y b (flipM b))))
  --> ⊢ 0 ≤ t ^ 2 * ((EE y a (flipM a) + s * EE y a a) / 2) + 2 * t * u * ((EE y b (flipM a) + s * EE y b a) / 2) + u ^ 2 * ((EE y b (flipM b) + s * EE y b b) / 2)
  rcases hs with rfl | rfl <;> linarith

theorem crude (hy : Exponents y) (z ν : Tr (K + 1)) {h} (e : z.law - ν.law = h) :
    res y z.law (flipM h) ≤ res y ν.law (flipM h) + 2 * EE y h (flipM h) ∧
    PP y ν.law - PP y z.law + 4 * res y z.law h ≤ 6 * EE y h (flipM h) - 2 * EE y h h := by
  have k (g) (hg : g = h ∨ g = flipM h := by simp) (a b : Tr _) : VV y a.law b.law h g ≤ EE y h (flipM h) := by
    have h1 := VV_sq hy (.single (a.law, h) 1 - .single (flipM b.law, flipM g) 1)
    --> h1 : (avg ((fun₀ | (a.law, h) => 1) - fun₀ | (flipM b.law, flipM g) => 1) fun p => mass p.1 * mass p.2) = 0 → 0 ≤ avg ((fun₀ | (a.law, h) => 1) - fun₀ | (flipM b.law, flipM g) => 1) fun p => avg ((fun₀ | (a.law, h) => 1) - fun₀ | (flipM b.law, flipM g) => 1) fun q => VV y p.1 p.2 (flipM q.1) (flipM q.2)
    have h2 := VV_flip (y := y) a.law b.law h g
    --> h2 : VV y (flipM a.law) (flipM b.law) (flipM h) (flipM g) = VV y a.law b.law h g
    have h3 := e ▸ add_le_add (contract hy a z ν) (contract hy b z ν)
    --> h3 : VV y a.law (flipM a.law) h (flipM h) + VV y b.law (flipM b.law) h (flipM h) ≤ EE y h (flipM h) + EE y h (flipM h)
    rcases hg with k | k <;> simp [k, show mass h = 0 by simp [← e]] at h1 h2 ⊢ <;> by_legs (h1 - h2 + h3) / 2
  have k1 := k h
  --> k1 : ∀ (a b : Tr (K + 1)), VV y a.law b.law h h ≤ EE y h (flipM h)
  have k2 := k (flipM h)
  --> k2 : ∀ (a b : Tr (K + 1)), VV y a.law b.law h (flipM h) ≤ EE y h (flipM h)
  generalize flipM h = g at k1 k2
  --> g : Meas K;  k1 : ∀ (a b : Tr (K + 1)), VV y a.law b.law h h ≤ EE y h g
  --> k2 : ∀ (a b : Tr (K + 1)), VV y a.law b.law h g ≤ EE y h g
  --> ⊢ res y z.law g ≤ res y ν.law g + 2 * EE y h g ∧ … ≤ 6 * EE y h g - 2 * EE y h h
  subst e
  --> k : ∀ (g : Meas K), autoParam (g = z.law - ν.law ∨ g = flipM (z.law - ν.law)) crude._auto_1_1 → ∀ (a b : Tr (K + 1)), VV y a.law b.law (z.law - ν.law) g ≤ EE y (z.law - ν.law) (flipM (z.law - ν.law))
  --> k1 : ∀ (a b : Tr (K + 1)), VV y a.law b.law (z.law - ν.law) (z.law - ν.law) ≤ EE y (z.law - ν.law) g
  --> k2 : ∀ (a b : Tr (K + 1)), VV y a.law b.law (z.law - ν.law) g ≤ EE y (z.law - ν.law) g
  --> ⊢ res y z.law g ≤ res y ν.law g + 2 * EE y (z.law - ν.law) g ∧ PP y ν.law - PP y z.law + 4 * res y z.law (z.law - ν.law) ≤ 6 * EE y (z.law - ν.law) g - 2 * EE y (z.law - ν.law) (z.law - ν.law)
  constructor
  --> ⊢ res y z.law g ≤ res y ν.law g + 2 * EE y (z.law - ν.law) g
  · by_legs k2 z z + k2 z ν + k2 ν ν
  --> ⊢ PP y ν.law - PP y z.law + 4 * res y z.law (z.law - ν.law) ≤ 6 * EE y (z.law - ν.law) g - 2 * EE y (z.law - ν.law) (z.law - ν.law)
  · by_legs 3 * k1 z z + 2 * k1 z ν + k1 ν ν

def quad (τ c : ℝ) (l : J × Bool → ℝ) (Q : J × Bool → J × Bool → ℝ) : Barrier J :=
  ⟨τ, fun X => c + ∑ a, X a * (l a - 2 * ∑ b, X b * Q b a), fun X a => l a - 4 * ∑ b, X b * Q b a⟩

theorem tame_quad {τ c R : ℝ} {l : J × Bool → ℝ} {Q : J × Bool → J × Bool → ℝ} (hτ : τ ∈ Set.Icc 0 (2 * R)) (hc : |c| ≤ R) (hl : ∀ a, |l a| ≤ R ∧ l (a.1, !a.2) = l a)
    (hQ : ∀ a b, |Q a b| ≤ R ∧ Q (a.1, !a.2) (b.1, !b.2) = Q a b) (sym : ∀ a b, Q a b = Q b a) : (quad τ c l Q).Tame (2 * R) := by
  have R0 := (abs_nonneg _).trans hc
  --> R0 : 0 ≤ R
  have k {X f : J × Bool → ℝ} {C} (x : 0 ≤ X) (h : ∀ a, |f a| ≤ C) : |∑ a, X a * f a| ≤ (∑ a, X a) * C := by
    grw [abs_sum_le_sum_abs, sum_mul]
    --> ⊢ ∑ i, |X i * f i| ≤ ∑ i, X i * C
    gcongr with a; have : (0 : ℝ) ≤ _ := x a; /-> a : J × Bool;  a✝ : a ∈ univ;  this : 0 ≤ X a  ⊢ |X a * f a| ≤ X a * C -/ grw [abs_mul, h, abs_of_nonneg this]
  have g {X : J × Bool → ℝ} (x : 0 ≤ X) (t a) : |l a - t * ∑ b, X b * Q b a| ≤ R + |t| * ((∑ a, X a) * R) := by grw [abs_sub, abs_mul, (hl a).1, k x (hQ · a |>.1)]
  have e := Function.Involutive.bijective (f := fun a : J × Bool => (a.1, !a.2)) fun _ => by simp
  --> e : Function.Bijective fun a => (a.1, !a.2)
  refine ⟨hτ, fun X x => ?_, fun X x a => (g x 4 a).trans ?_, fun X => ?_, by constructor <;> unfold quad <;> fun_prop, fun {X X' s} h => ?_⟩
  --> X : J × Bool → ℝ;  x : X ≥ 0  ⊢ |(quad τ c l Q).val X| ≤ 2 * R * (1 + ∑ a, X a) ^ 2
  · grw [quad, abs_add_le, hc, k x (g x 2), abs_two]
    --> ⊢ R + (∑ a, X a) * (R + 2 * ((∑ a, X a) * R)) ≤ 2 * R * (1 + ∑ a, X a) ^ 2
    linear_combination R0 + 3 * R * Fintype.sum_nonneg x
  --> X : J × Bool → ℝ;  x : X ≥ 0;  a : J × Bool
  --> ⊢ R + |4| * ((∑ a, X a) * R) ≤ 2 * R * (1 + ∑ a, X a) ^ 2
  · rw [abs_of_pos four_pos]; /-> ⊢ R + 4 * ((∑ a, X a) * R) ≤ 2 * R * (1 + ∑ a, X a) ^ 2 -/ linear_combination R0 + 2 * R * sq_nonneg (∑ a, X a)
  --> X : J × Bool → ℝ  ⊢ ((quad τ c l Q).val fun a => X (a.1, !a.2)) = (quad τ c l Q).val X
  · refine congrArg (c + ·) (Fintype.sum_bijective _ e _ _ fun a => ?_)
    --> a : J × Bool
    --> ⊢ (fun a => X (a.1, !a.2)) a * (l a - 2 * ∑ b, (fun a => X (a.1, !a.2)) b * Q b a) = X (a.1, !a.2) * (l (a.1, !a.2) - 2 * ∑ b, X b * Q b (a.1, !a.2))
    simp only [← e.sum_comp fun b => X b * Q b _, hl, hQ]
  --> X : ℝ → J × Bool → ℝ;  X' : J × Bool → ℝ;  s : ℝ
  --> h : ∀ (a : J × Bool), HasDerivAt (fun x => X x a) (X' a) s
  --> ⊢ HasDerivAt (fun x => (quad τ c l Q).val (X x)) (∑ a, (quad τ c l Q).grad (X s) a * X' a) s
  refine ((HasDerivAt.fun_sum fun a _ => (h a).mul (((HasDerivAt.fun_sum fun b _ => (h b).mul_const _).const_mul _).const_sub _)).const_add c).congr_deriv ?_
  --> ⊢ ∑ i, (X' i * (l i - 2 * ∑ i_1, X s i_1 * Q i_1 i) + X s i * -(2 * ∑ i_1, X' i_1 * Q i_1 i)) = ∑ a, (quad τ c l Q).grad (X s) a * X' a
  have : ∑ a, X s a * ∑ b, X' b * Q b a = ∑ a, X' a * ∑ b, X s b * Q b a := by simp only [mul_sum]; rw [sum_comm]; /-> ⊢ ∑ y, ∑ x, X s x * (X' y * Q y x) = ∑ x, ∑ i, X' x * (X s i * Q i x) -/ simp only [sym, mul_left_comm]
  simp only [quad, mul_comm _ (X' _), mul_sub, mul_neg, sum_add_distrib, sum_sub_distrib, sum_neg_distrib, mul_left_comm _ (2 : ℝ),
    mul_left_comm _ (4 : ℝ), ← mul_sum, this]
  --> ⊢ ∑ x, X' x * l x - 2 * ∑ i, X' i * ∑ i_1, X s i_1 * Q i_1 i + -(2 * ∑ a, X' a * ∑ b, X s b * Q b a) = ∑ x, X' x * l x - 4 * ∑ i, X' i * ∑ b, X s b * Q b i
  ring

def symm (a : Tr (K + 1)) : Tr (K + 1) := have h := isState_half a.law_nonneg a.mass_law; .mk (evenM a.law) h.1 h.2

structure Rig (p : Par) (P θ : ℝ) extends Grid where
  I : Type
  [fin : Fintype I]
  t : I → Tr (K + 1)
  ν : Tr (K + 1)
  (Z W L : Meas K → ℝ)
  centre : ν.law = evenM x.law
  fine : toGrid.Fine θ
  value : PP y ν.law = P
  linear : Linear y ν.law Z W L p
  proj : ∀ z : Tr _, ∃ i, IsProj y ν.law Z {turn s (t j) | (j) (s)} (oddM x.law) p.η p.g p.M θ z.law (t i).law

attribute [instance] Rig.fin

theorem fine_mono {G : Grid} (h : G.Fine θ) (e : θ ≤ s) : G.Fine s :=
  ⟨fun k => (h.1 k).trans (by have := G.hy.pos (k + 1); gcongr), h.2.trans (by have := G.hy.pos 0; gcongr), h.3.trans e⟩

theorem exists_rig {p : Par} (H : Input P p) (g0 : 0 ≤ p.g) (hθ : 0 < θ) : Nonempty (Rig p P θ) := by
  obtain ⟨δ, δ0 : 0 < δ, hδ⟩ := (eventually_mem_nhdsWithin.and (small_mul (17 + 8 * p.g) hθ)).exists
  --> δ : ℝ;  δ0 : 0 < δ;  hδ : (17 + 8 * p.g) * δ ≤ θ
  have := mul_nonneg g0 δ0.le
  --> this : 0 ≤ p.g * δ
  obtain ⟨G, Z, W, L, A, fine, hP, lin, proj, flip⟩ := H δ δ0
  --> G : Grid;  Z W L : Meas G.K → ℝ;  A : Set (Tr (G.K + 1));  fine : G.Fine δ;  hP : PP G.y (G.fld 0) = P
  --> lin : Linear G.y (G.fld 0) Z W L p
  --> proj : ∀ ε > 0, ∀ (z : Tr (G.K + 1)), ∃ k ∈ A, IsProj G.y (G.fld 0) Z A (oddM G.x.law) p.η p.g p.M ε z.law k.law
  --> flip : ∀ a ∈ A, a.flip ∈ A
  obtain ⟨N⟩ := Gen.exists_nets ⟨G, Unit, fun _ => G.x⟩
  --> N : Gen.Nets { toGrid := G, J := Unit, fin := PUnit.fintype, ne := ⋯, base := fun x => G.x }
  have ex (c) : ∃ t ∈ A, ∀ k ∈ A, Stock.Near _ (N.t c) k → Stock.Near _ (N.t c) t := by
    obtain ⟨k, hk, -⟩ := proj δ δ0 G.x
    --> k : Tr (G.K + 1);  hk : k ∈ A
    clear * - hk; grind
  --> ex : ∀ (c : N.γ), ∃ t ∈ A, ∀ k ∈ A, { toGrid := G, J := Unit, fin := PUnit.fintype, ne := ⋯, base := fun x => G.x }.Near (N.t c) k → { toGrid := G, J := Unit, fin := PUnit.fintype, ne := ⋯, base := fun x => G.x }.Near (N.t c) t
  choose t tA ht using ex
  --> t : N.γ → Tr (G.K + 1);  tA : ∀ (c : N.γ), t c ∈ A
  --> ht : ∀ (c : N.γ), ∀ k ∈ A, { toGrid := G, J := Unit, fin := PUnit.fintype, ne := ⋯, base := fun x => G.x }.Near (N.t c) k → { toGrid := G, J := Unit, fin := PUnit.fintype, ne := ⋯, base := fun x => G.x }.Near (N.t c) (t c)
  obtain ⟨ν, hν⟩ : ∃ ν : Tr _, ν.law = evenM G.x.law := ⟨symm G.x, rfl⟩
  --> ν : Tr (G.K + 1);  hν : ν.law = evenM G.x.law
  rw [show G.fld 0 = ν.law by simp [hν, Grid.fld, evenM]] at hP lin proj
  --> proj : ∀ ε > 0, ∀ (z : Tr (G.K + 1)), ∃ k ∈ A, IsProj G.y ν.law Z A (oddM G.x.law) p.η p.g p.M ε z.law k.law
  --> lin : Linear G.y ν.law Z W L p;  hP : PP G.y ν.law = P
  refine ⟨G, N.γ, t, ν, Z, W, L, hν, fine_mono fine (by linarith), hP, lin, fun z => ?_⟩
  --> z : Tr (G.K + 1)
  --> ⊢ ∃ i, IsProj G.y ν.law Z {x | ∃ j s, turn s (t j) = x} (oddM G.x.law) p.η p.g p.M θ z.law (t i).law
  obtain ⟨k, kA, h1, h2, h3⟩ := proj δ δ0 z
  --> k : Tr (G.K + 1);  kA : k ∈ A;  h1 : ∀ a ∈ A, |EE G.y (a.law - ν.law) (z.law - k.law)| ≤ δ
  --> h2 : EE G.y (k.law - ν.law) (k.law - ν.law) ≤ EE G.y (z.law - ν.law) (z.law - ν.law) + δ
  --> h3 : (1 + p.η) * EE G.y (oddM z.law) (oddM z.law) - 3 * Z (oddM z.law) ≤ p.g * EE G.y (oddM k.law) (oddM k.law) + p.M * EE G.y (oddM G.x.law) (oddM z.law) ^ 2 + δ
  obtain ⟨c, hc⟩ := N.net k
  --> c : N.γ
  --> hc : { toGrid := G, J := Unit, fin := PUnit.fintype, ne := ⋯, base := fun x => G.x }.Near (N.t c) k
  have near (v : Tr _) : |EE G.y v.law ((t c).law - k.law)| ≤ 4 * δ := by
    simp only [EE_lin, abs_le]
    --> ⊢ -(4 * δ) ≤ EE G.y v.law (t c).law - EE G.y v.law k.law ∧ EE G.y v.law (t c).law - EE G.y v.law k.law ≤ 4 * δ
    constructor <;> linarith only [abs_le.1 (hc v), abs_le.1 (ht c k kA hc v), abs_le.1 (Gen.ev_quench G.hy v k),
      abs_le.1 (Gen.ev_quench G.hy v (t c)), fine.outer]
  replace near {C a} (h : Size C a) : |EE G.y a ((t c).law - k.law)| ≤ C * (4 * δ) := h fun s => by simpa [EE] using near s.pure
  have s (a) := (size_law a).sub (size_law ν)
  --> s : ∀ (a : Tr (G.K + 1)), Size (1 + 1) (a.law - ν.law)
  refine ⟨c, fun a ⟨j, b, e⟩ => abs_le.2 ?_, ?_, ?_⟩
  --> a : Tr (G.K + 1);  x✝ : a ∈ {x | ∃ j s, turn s (t j) = x};  j : N.γ;  b : Bool;  e : turn b (t j) = a
  --> ⊢ -θ ≤ EE G.y (a.law - ν.law) (z.law - (t c).law) ∧ EE G.y (a.law - ν.law) (z.law - (t c).law) ≤ θ
  · obtain ⟨a1, a2⟩ := abs_le.1 (h1 a (by subst e; cases b; /-> x✝ : turn false (t j) ∈ {x | ∃ j s, turn s (t j) = x}  ⊢ turn false (t j) ∈ A -/ exacts [flip _ (tA j), tA j]))
    --> a1 : -δ ≤ EE G.y (a.law - ν.law) (z.law - k.law);  a2 : EE G.y (a.law - ν.law) (z.law - k.law) ≤ δ
    obtain ⟨a3, a4⟩ := abs_le.1 (near (s a))
    --> a3 : -((1 + 1) * (4 * δ)) ≤ EE G.y (a.law - ν.law) ((t c).law - k.law)
    --> a4 : EE G.y (a.law - ν.law) ((t c).law - k.law) ≤ (1 + 1) * (4 * δ)
    exact ⟨by by_legs a1 + a4 + hδ + 8 * (this + δ0.le), by by_legs a2 + a3 + hδ + 8 * (this + δ0.le)⟩
  --> ⊢ EE G.y ((t c).law - ν.law) ((t c).law - ν.law) ≤ EE G.y (z.law - ν.law) (z.law - ν.law) + θ
  · by_legs h2 + le_of_abs_le (near ((s k).add (s (t c)))) + hδ + 8 * this
  --> ⊢ (1 + p.η) * EE G.y (oddM z.law) (oddM z.law) - 3 * Z (oddM z.law) ≤ p.g * EE G.y (oddM (t c).law) (oddM (t c).law) + p.M * EE G.y (oddM G.x.law) (oddM z.law) ^ 2 + θ
  · have e (a b : Meas G.K) : EE G.y (oddM a) b = EE G.y (oddM a) (oddM b) := by simp only [parts]
    have h := neg_le_of_abs_le (near ((size_law k).odd.add (size_law (t c)).odd))
    --> h : -((1 + 1) * (4 * δ)) ≤ EE G.y (oddM k.law + oddM (t c).law) ((t c).law - k.law)
    simp only [EE_lin, e _ (Tr.law _)] at h
    --> h : -((1 + 1) * (4 * δ)) ≤ EE G.y (oddM k.law) (oddM (t c).law) + EE G.y (oddM (t c).law) (oddM (t c).law) - (EE G.y (oddM k.law) (oddM k.law) + EE G.y (oddM (t c).law) (oddM k.law))
    by_legs h3 + p.g * h + hδ + 16 * δ0.le

namespace Rig
variable {p : Par} (R : Rig p P θ) (w : ℕ → ℝ) (W : ℝ) (a b : Option R.I × Bool) (X : Option R.I × Bool → ℝ)

abbrev stock : Stock := ⟨R.toGrid, Option R.I, (·.elim R.x R.t)⟩

def mag : ℝ := a.1.elim (if a.2 then 1 else -1) 0

def dev : Meas R.K := a.1.elim 0 fun i => (turn a.2 (R.t i)).law - R.ν.law

def field : Meas R.K := ∑ a, X a • R.dev a

def base : ℝ := R.stock.cost R.ν a

def barrier : Barrier (Option R.I) := quad (w 0) (P - w 3) R.base fun a b =>
  part R.y 1 (R.dev a) (R.dev b) * w 1 + part R.y (-1) (R.dev a) (R.dev b) * w 2 + R.mag a * R.mag b * W

theorem state : IsState R.ν.law := R.centre ▸ isState_half R.x.law_nonneg R.x.mass_law

theorem field_eq : (R.stock.field a).law = R.ν.law + R.dev a + R.mag a • oddM R.x.law := by
  rcases a with ⟨_ | _, _ | _⟩ <;> simp [Stock.field, turn, dev, mag, R.centre, evenM, oddM] <;> module

theorem dev_flip : R.dev (a.1, !a.2) = flipM (R.dev a) ∧ R.mag (a.1, !a.2) = -R.mag a := by
  rcases a with ⟨_ | _, _ | _⟩ <;> simp [turn, dev, mag, flip_lin, R.state.3] <;> simp [flipM]

theorem size_dev : ∀ a, Size (1 + 1) (R.dev a)
  | (none, _) => by simpa [dev] using (size_law R.x).sub (size_law R.x)
  | (some _, _) => (size_law _).sub (size_law _)

theorem grad_eq : (R.barrier w W).grad X a =
    R.base a - 4 * (part R.y 1 (R.dev a) (R.field X) * w 1 + part R.y (-1) (R.dev a) (R.field X) * w 2 + R.mag a * (∑ b, X b * R.mag b) * W) := by
  simp only [barrier, quad, mul_add (X _), sum_add_distrib, ← mul_assoc, ← sum_mul, part_sum, part_comm (R.dev a), field]; /-> ⊢ R.base a - 4 * (part R.y 1 (∑ i, X i • R.dev i) (R.dev a) * w 1 + part R.y (-1) (∑ i, X i • R.dev i) (R.dev a) * w 2 + (∑ i, X i * R.mag i) * R.mag a * W) = R.base a - 4 * (part R.y 1 (∑ i, X i • R.dev i) (R.dev a) * w 1 + part R.y (-1) (∑ i, X i • R.dev i) (R.dev a) * w 2 + (R.mag a * ∑ b, X b * R.mag b) * W) -/ ring

theorem val_eq : (R.barrier w W).val X = P - w 3 + ∑ a, X a * R.base a -
    2 * (w 1 * part R.y 1 (R.field X) (R.field X) + w 2 * part R.y (-1) (R.field X) (R.field X) + W * (∑ b, X b * R.mag b) ^ 2) := by
  trans P - w 3 + ∑ a, X a * (R.base a + (R.barrier w W).grad X a) / 2
  --> ⊢ (R.barrier w W).val X = P - w 3 + ∑ a, X a * (R.base a + (R.barrier w W).grad X a) / 2
  · simp only [barrier, quad]; congr! 2; /-> x✝ : Option R.I × Bool;  a✝ : x✝ ∈ univ  ⊢ X x✝ * (R.base x✝ - 2 * ∑ x, X x * (part R.y 1 (R.dev x) (R.dev x✝) * w 1 + part R.y (-1) (R.dev x) (R.dev x✝) * w 2 + R.mag x * R.mag x✝ * W)) = X x✝ * (R.base x✝ + (R.base x✝ - 4 * ∑ x, X x * (part R.y 1 (R.dev x) (R.dev x✝) * w 1 + part R.y (-1) (R.dev x) (R.dev x✝) * w 2 + R.mag x * R.mag x✝ * W))) / 2 -/ ring
  --> ⊢ P - w 3 + ∑ a, X a * (R.base a + (R.barrier w W).grad X a) / 2 = …
  simp only [grad_eq, ← sum_div, mul_add (X _), mul_sub, sum_add_distrib, sum_sub_distrib, mul_left_comm _ (4 : ℝ), ← mul_sum]
  --> ⊢ P - w 3 + (∑ x, X x * R.base x + (∑ x, X x * R.base x - 4 * (∑ x, X x * (part R.y 1 (R.dev x) (R.field X) * w 1) + ∑ x, X x * (part R.y (-1) (R.dev x) (R.field X) * w 2) + ∑ x, X x * ((R.mag x * ∑ b, X b * R.mag b) * W)))) / 2 = P - w 3 + ∑ x, X x * R.base x - …
  simp only [← mul_assoc, ← sum_mul, part_sum, field]; ring

theorem mix_eq (a b s) : (R.barrier a W).mix (R.barrier b W) s = R.barrier (fun k => (1 - s) * a k + s * b k) W := by
  have e {a b : Barrier (Option R.I)} (h : a.τ = b.τ) (v : a.val = b.val) (g : a.grad = b.grad) : a = b := congr(Barrier.mk $h $v $g)
  refine e rfl ?_ ?_ <;> ext <;> simp only [Barrier.mix, val_eq, grad_eq] <;> ring

theorem tame (h : 0 ≤ w 0) : (R.barrier w W).Tame (2 * (w 0 + |P - w 3| + 6 + (4 * |w 1| + 4 * |w 2| + |W|))) := by
  have h1 : 0 ≤ 4 * |w 1| + 4 * |w 2| + |W| := by positivity
  have h2 := abs_nonneg (P - w 3)
  --> h2 : 0 ≤ |P - w 3|
  refine tame_quad ⟨h, by linarith⟩ (by linarith) (fun a => ⟨?_, ?_⟩) (fun a b => ⟨?_, ?_⟩) fun _ _ => by simp only [part_comm, mul_comm]
  --> a : Option R.I × Bool  ⊢ |R.base a| ≤ w 0 + |P - w 3| + 6 + (4 * |w 1| + 4 * |w 2| + |W|)
  · grw [base, Stock.cost, abs_sub, abs_mul, abs_mul, abs_EE_le R.hy (size_law _) (size_law _), abs_EE_le R.hy (size_law _) (size_law _)]
    --> ⊢ |4| * (1 * (1 * 1)) + |2| * (1 * (1 * 1)) ≤ w 0 + |P - w 3| + 6 + (4 * |w 1| + 4 * |w 2| + |W|)
    norm_num; /-> ⊢ 6 ≤ w 0 + |P - w 3| + 6 + (4 * |w 1| + 4 * |w 2| + |W|) -/ linarith
  --> a : Option R.I × Bool  ⊢ R.base (a.1, !a.2) = R.base a
  · simp only [base, Stock.cost, field_eq, EE_lin, dev_flip, EE_flipM, R.state.3, R.centre ▸ show EE R.y (oddM R.x.law) (evenM R.x.law) = 0 by simp [parts], mul_zero]
  --> a b : Option R.I × Bool
  --> ⊢ |part R.y 1 (R.dev a) (R.dev b) * w 1 + part R.y (-1) (R.dev a) (R.dev b) * w 2 + R.mag a * R.mag b * W| ≤ w 0 + |P - w 3| + 6 + (4 * |w 1| + 4 * |w 2| + |W|)
  · have k (s) (h : |s| = 1) : |part R.y s (R.dev a) (R.dev b)| ≤ 4 := by
      grw [part, abs_div, abs_add_le, abs_mul, h, abs_EE_le R.hy (R.size_dev a) (R.size_dev b), abs_EE_le R.hy (R.size_dev a) (R.size_dev b).flip]
      --> ⊢ ((1 + 1) * ((1 + 1) * 1) + 1 * ((1 + 1) * ((1 + 1) * 1))) / |2| ≤ 4
      norm_num
    have m : ∀ a, |R.mag a| ≤ 1 := by rintro ⟨_ | _, _ | _⟩ <;> simp [mag]
    grw [abs_add_three, abs_mul, abs_mul, abs_mul, abs_mul, m, m, k 1 abs_one, k _ (by simp)]; /-> ⊢ 4 * |w 1| + 4 * |w 2| + 1 * 1 * |W| ≤ w 0 + |P - w 3| + 6 + (4 * |w 1| + 4 * |w 2| + |W|) -/ linarith
  --> a b : Option R.I × Bool
  --> ⊢ part R.y 1 (R.dev (a.1, !a.2)) (R.dev (b.1, !b.2)) * w 1 + part R.y (-1) (R.dev (a.1, !a.2)) (R.dev (b.1, !b.2)) * w 2 + R.mag (a.1, !a.2) * R.mag (b.1, !b.2) * W = part R.y 1 (R.dev a) (R.dev b) * w 1 + part R.y (-1) (R.dev a) (R.dev b) * w 2 + R.mag a * R.mag b * W
  · simp only [dev_flip, part, EE_flip, neg_mul_neg]

end Rig
end
end CS.Sos

end

section -- Sos.Crit


/-! Everything we know about a critical point, as inequalities between real numbers. -/

set_option maxHeartbeats 400000

namespace CS.Sos
open Real Finset Trial
open Cav (EE VV PP)
open Gen (Stock)
noncomputable section

/-- `q`, `O` are the even and odd parts of `|z - ν|²`, and `qK`, `OK` those of its projection. Likewise `x₁`, `y₁` for `⟨X, z - ν⟩`,
`x₂`, `y₂` for `|X|²`, and `N`, `f` for `⟨Tz - z, z - ν⟩`. The field is `X + σ v`, `p = ⟨v, z⟩`, and the least price is `2 O - 2 q + 4 l`. -/
structure Point where (q O qK OK x₁ y₁ x₂ y₂ N f p σ l u D Q : ℝ)

structure Point.Obeys (v : Point) (p : Par) (w : ℕ → ℝ) (W ε gap : ℝ) : Prop where
  even : IsGram v.qK v.x₁ v.x₂
  odd : IsGram v.OK v.y₁ v.y₂
  q0 : 0 ≤ v.q
  orth : -ε ≤ v.O - v.OK
  pos : v.O - v.OK ≤ v.q - v.qK + ε
  free : |v.p - W * v.σ| ≤ -v.l
  follow : v.l ≤ v.qK + w 1 * v.x₁ - v.OK + w 2 * v.y₁ + ε
  mean : |v.x₁ + w 1 * v.x₂ - v.y₁ + w 2 * v.y₂ - w 0 * v.l - v.σ * (v.p - W * v.σ)| ≤ ε
  share : -ε ≤ v.σ * (v.p - W * v.σ) ∧ v.σ * (v.p - W * v.σ) + w 0 * v.l ≤ ε
  level : |v.u + gap - (w 3 + w 0 * (2 * v.O - 2 * v.q + 4 * v.l) - 2 * (w 1 * v.x₂ + w 2 * v.y₂ + W * v.σ ^ 2))| ≤ ε
  N : |v.N - (w 0 * v.q - v.x₁)| ≤ ε
  f : |v.f - (w 0 * v.O - v.y₁ - v.σ * v.p)| ≤ ε
  D : v.D ≤ w 0 ^ 2 * v.q - 2 * w 0 * v.x₁ + v.x₂ + ε
  Q : p.g * v.OK - p.M * v.p ^ 2 ≤ v.Q + ε
  far : |v.p| ≤ 1 ∧ v.p ^ 2 ≤ v.O ∧ v.N + v.f ≤ 12 * v.q + 2 * v.O + p.r ^ 2 / 40 ∧ v.u + 4 * (v.N - v.f) ≤ 4 * v.q + 8 * v.O
  cut : ∀ {m n x}, Cut.Ok ⟨p, m, n, x⟩ → Bound x v.u v.q v.N v.D v.O v.f v.Q

theorem symm_sub {K} (a b : Tr (K + 1)) : (symm a).law - (symm b).law = evenM (a.law - b.law) := by
  change evenM _ - evenM _ = _
  --> ⊢ evenM a.law - evenM b.law = evenM (a.law - b.law)
  simp only [evenM, flip_lin]; /-> ⊢ (1 / 2) • (a.law + flipM a.law) - (1 / 2) • (b.law + flipM b.law) = (1 / 2) • (a.law - b.law + (flipM a.law - flipM b.law)) -/ module

theorem Rig.obeys {p P θ w W B δ ε} (R : Rig p P θ) {z : Tr (R.K + 1)} {X : Option R.I × Bool → ℝ} (hP : P ≤ 0.2644) (γ0 : 0 < p.γ) (T : (R.barrier w W).Tame B)
    (H : R.stock.Crit (R.barrier w W) z X δ) (hθ : θ ≤ δ) (d1 : δ ≤ 1) (hε : (20 + 2 * B * (B + 2) ^ 2) * δ ≤ ε) :
    ∃ (v : Point) (i : _), v.Obeys p w W ε (R.stock.gap (R.barrier w W) z X) ∧ R.stock.price (R.barrier w W) z X i = 2 * v.O - 2 * v.q + 4 * v.l ∧
      part R.y 1 (R.field X) (R.field X) = v.x₂ ∧ part R.y (-1) (R.field X) (R.field X) = v.y₂ := by
  obtain ⟨X0, hm, cav, opt⟩ := H
  --> X0 : 0 ≤ X;  hm : |∑ a, X a - (R.barrier w W).τ| ≤ δ
  --> cav : ∀ (ψ ψ' : Tr (R.stock.K + 1)), R.stock.force (R.barrier w W) z X ψ.law - R.stock.force (R.barrier w W) z X ψ'.law ≤ δ
  --> opt : ∀ (c : R.stock.J × Bool), ∑ a, X a * (R.stock.price (R.barrier w W) z X a - R.stock.price (R.barrier w W) z X c) ≤ δ
  obtain ⟨τ0, τ1⟩ := T.1
  --> τ0 : 0 ≤ (R.barrier w W).τ;  τ1 : (R.barrier w W).τ ≤ B
  simp +instances only [Stock.force, show (R.barrier w W).τ = w 0 from rfl] at hm cav opt τ0 τ1
  --> opt : ∀ (c : Option R.I × Bool), …;  hm : |∑ a, X a - w 0| ≤ δ
  --> cav : ∀ (ψ ψ' : Tr (R.K + 1)), VV R.y z.law z.law z.law ψ.law + ∑ x, X x * EE R.y (R.stock.field x).law ψ.law - (1 + w 0) * EE R.y z.law ψ.law - (VV R.y z.law z.law z.law ψ'.law + ∑ x, X x * EE R.y (R.stock.field x).law ψ'.law - (1 + w 0) * EE R.y z.law ψ'.law) ≤ δ
  --> τ0 : 0 ≤ w 0;  τ1 : w 0 ≤ B
  have δ0 := (abs_nonneg _).trans hm
  --> δ0 : 0 ≤ δ
  have B0 (k) := mul_nonneg (pow_nonneg (τ0.trans τ1) k) δ0
  --> B0 : ∀ (k : ℕ), 0 ≤ B ^ k * δ
  replace hε := hε |> And.intro δ0 |> And.intro (B0 1) |> And.intro (B0 2) |> And.intro (B0 3) |> And.intro hθ
  --> hε : θ ≤ δ ∧ 0 ≤ B ^ 3 * δ ∧ 0 ≤ B ^ 2 * δ ∧ 0 ≤ B ^ 1 * δ ∧ 0 ≤ δ ∧ (20 + 2 * B * (B + 2) ^ 2) * δ ≤ ε
  have m1 : ∑ a, X a ≤ B + 1 := by linarith only [le_of_abs_le hm, τ1, d1]
  have le {f g : _ → ℝ} (h : ∀ a, f a ≤ g a) := sum_le_sum (s := univ) fun a _ => mul_le_mul_of_nonneg_left (h a) (X0 a)
  --> le : ∀ {f g : R.stock.J × Bool → ℝ}, (∀ (a : R.stock.J × Bool), f a ≤ g a) → ∑ i, X i * f i ≤ ∑ i, X i * g i
  have err {x C} (h : |x| ≤ C) := abs_le.1 ((abs_mul ..).trans_le (mul_le_mul hm h (abs_nonneg _) δ0))
  --> err : ∀ {x C : ℝ}, |x| ≤ C → -(δ * C) ≤ (∑ a, X a - w 0) * x ∧ (∑ a, X a - w 0) * x ≤ δ * C
  obtain ⟨h, hz⟩ : ∃ h : Meas R.K, z.law - R.ν.law = h := ⟨_, rfl⟩
  have hz' := eq_add_of_sub_eq' hz
  --> hz' : z.law = R.ν.law + h
  have h0 : mass h = 0 := by simp [← hz]
  have d0 : ∀ a, mass (R.dev a) = 0 := by rintro ⟨_ | _, _⟩ <;> simp [dev]
  have F0 : mass (R.field X) = 0 := by simp [field, d0]
  have ho (a) : oddM a = oddM (a - R.ν.law) := by simp [oddM, flip_lin, R.state.3]
  obtain ⟨k, orth, pos, odd⟩ : ∃ k, (∀ a, |EE R.y (R.dev a) (h - R.dev (some k, true))| ≤ δ) ∧
      EE R.y (R.dev (some k, true)) (R.dev (some k, true)) ≤ EE R.y h h + θ ∧ (1 + p.η) * EE R.y (oddM h) (oddM h) - 3 * R.Z (oddM h) ≤
      p.g * EE R.y (oddM (R.dev (some k, true))) (oddM (R.dev (some k, true))) + p.M * EE R.y (oddM R.x.law) (oddM h) ^ 2 + θ := by
    obtain ⟨k, h1, h2, h3⟩ := R.proj z
    --> k : R.I
    --> h1 : ∀ a ∈ {x | ∃ j s, Gen.turn s (R.t j) = x}, |EE R.y (a.law - R.ν.law) (z.law - (R.t k).law)| ≤ θ
    --> h2 : EE R.y ((R.t k).law - R.ν.law) ((R.t k).law - R.ν.law) ≤ EE R.y (z.law - R.ν.law) (z.law - R.ν.law) + θ
    --> h3 : (1 + p.η) * EE R.y (oddM z.law) (oddM z.law) - 3 * R.Z (oddM z.law) ≤ p.g * EE R.y (oddM (R.t k).law) (oddM (R.t k).law) + p.M * EE R.y (oddM R.x.law) (oddM z.law) ^ 2 + θ
    subst hz
    --> hz' : z.law = R.ν.law + (z.law - R.ν.law);  h0 : mass (z.law - R.ν.law) = 0
    --> ⊢ ∃ k, (∀ (a : Option R.I × Bool), |EE R.y (R.dev a) (z.law - R.ν.law - R.dev (some k, true))| ≤ δ) ∧ … ≤ EE R.y (z.law - R.ν.law) (z.law - R.ν.law) + θ ∧ (1 + p.η) * EE R.y (oddM (z.law - R.ν.law)) (oddM (z.law - R.ν.law)) - 3 * R.Z (oddM (z.law - R.ν.law)) ≤ … + p.M * EE R.y (oddM R.x.law) (oddM (z.law - R.ν.law)) ^ 2 + θ
    exact ⟨k, fun | (none, _) => by simpa [dev, EE] | (some j, s) => ((h1 _ ⟨j, s, rfl⟩).trans hθ).trans_eq' (by simp [dev, Gen.turn]), h2,
      by rwa [ho z.law, ho (R.t k).law] at h3⟩
  replace orth (s) (hs : |s| = 1 := by simp) (a) : |part R.y s (R.dev a) h - part R.y s (R.dev a) (R.dev (some k, true))| ≤ δ := by
    have := And.intro (orth a) (orth (a.1, !a.2))
    --> this : |EE R.y (R.dev a) (h - R.dev (some k, true))| ≤ δ ∧ |EE R.y (R.dev (a.1, !a.2)) (h - R.dev (some k, true))| ≤ δ
    simp only [dev_flip, EE_flipM, EE_lin, part, abs_le] at this ⊢
    --> this : (-δ ≤ EE R.y (R.dev a) h - EE R.y (R.dev a) (R.dev (some k, true)) ∧ EE R.y (R.dev a) h - EE R.y (R.dev a) (R.dev (some k, true)) ≤ δ) ∧ -δ ≤ EE R.y (R.dev a) (flipM h) - EE R.y (R.dev a) (flipM (R.dev (some k, true))) ∧ EE R.y (R.dev a) (flipM h) - EE R.y (R.dev a) (flipM (R.dev (some k, true))) ≤ δ
    --> ⊢ -δ ≤ (EE R.y (R.dev a) (flipM h) + s * EE R.y (R.dev a) h) / 2 - (EE R.y (R.dev a) (flipM (R.dev (some k, true))) + s * EE R.y (R.dev a) (R.dev (some k, true))) / 2 ∧ (EE R.y (R.dev a) (flipM h) + s * EE R.y (R.dev a) h) / 2 - (EE R.y (R.dev a) (flipM (R.dev (some k, true))) + s * EE R.y (R.dev a) (R.dev (some k, true))) / 2 ≤ δ
    obtain rfl | rfl := eq_or_eq_neg_of_abs_eq hs <;> constructor <;> linarith only [this]
  have oF (s) (hs : |s| = 1 := by simp) : |part R.y s (R.field X) h - part R.y s (R.field X) (R.dev (some k, true))| ≤ (B + 1) * δ := by
    grw [← m1]
    --> ⊢ |part R.y s (R.field X) h - part R.y s (R.field X) (R.dev (some k, true))| ≤ (∑ a, X a) * δ
    simpa only [abs_le, mul_sub, sum_sub_distrib, part_sum, field, mul_neg, sum_neg_distrib, ← sum_mul] using
      And.intro (le (neg_le_of_abs_le <| orth s hs ·)) (le (le_of_abs_le <| orth s hs ·))
  obtain ⟨σ, hσ⟩ : ∃ σ, ∑ a, X a * R.mag a = σ := ⟨_, rfl⟩
  obtain ⟨c, hc⟩ : ∃ c : _ → ℝ, ∀ a, c a = part R.y 1 (R.dev a) h - part R.y (-1) (R.dev a) h + part R.y 1 (R.dev a) (R.field X) * w 1 +
    part R.y (-1) (R.dev a) (R.field X) * w 2 - R.mag a * (part R.y (-1) R.x.law h - W * σ) := ⟨_, fun _ => rfl⟩
  --> c : Option R.I × Bool → ℝ
  --> hc : ∀ (a : Option R.I × Bool), c a = part R.y 1 (R.dev a) h - part R.y (-1) (R.dev a) h + part R.y 1 (R.dev a) (R.field X) * w 1 + part R.y (-1) (R.dev a) (R.field X) * w 2 - R.mag a * (part R.y (-1) R.x.law h - W * σ)
  have price (a) : R.stock.price (R.barrier w W) z X a = 2 * part R.y (-1) h h - 2 * part R.y 1 h h + 4 * c a := by
    simp only [Stock.price, grad_eq, base, Stock.cost, field_eq, hz', EE_lin, hc, hσ, EE_comm h R.ν.law]
    simp only [parts]; ring
  obtain ⟨i, hi⟩ := Finite.exists_min c
  --> i : Option R.I × Bool;  hi : ∀ (x : Option R.I × Bool), c i ≤ c x
  have free : |part R.y (-1) R.x.law h - W * σ| ≤ -c i := by
    have e (s) (a : Meas R.K) : part R.y s 0 a = 0 := by simp [part, EE]
    have this (s) := (hi (none, s)).trans_eq (hc _)
    --> this : ∀ (s : Bool), c i ≤ part R.y 1 (R.dev (none, s)) h - part R.y (-1) (R.dev (none, s)) h + part R.y 1 (R.dev (none, s)) (R.field X) * w 1 + part R.y (-1) (R.dev (none, s)) (R.field X) * w 2 - R.mag (none, s) * (part R.y (-1) R.x.law h - W * σ)
    simp [dev, mag, e] at this
    --> this : c i ≤ part R.y (-1) R.x.law h - W * σ ∧ c i ≤ W * σ - part R.y (-1) R.x.law h
    exact abs_le.2 (by constructor <;> linarith only [this])
  have share (a) : c i - c a ≤ R.mag a * (part R.y (-1) R.x.law h - W * σ) ∧ R.mag a * (part R.y (-1) R.x.law h - W * σ) ≤ -c i := by
    have e (s) (a : Meas R.K) : part R.y s 0 a = 0 := by simp [part, EE]
    have h1 := hi a
    --> h1 : c i ≤ c a
    have h2 := hc a
    --> h2 : c a = part R.y 1 (R.dev a) h - part R.y (-1) (R.dev a) h + part R.y 1 (R.dev a) (R.field X) * w 1 + part R.y (-1) (R.dev a) (R.field X) * w 2 - R.mag a * (part R.y (-1) R.x.law h - W * σ)
    rcases a with ⟨_ | _, _ | _⟩ <;> simp [dev, mag, e] at h2 ⊢ <;> constructor <;> linarith only [h1, h2, abs_le.1 free]
  replace share := And.intro (le (share · |>.1)) (le (share · |>.2))
  --> share : ∑ i_1, X i_1 * (c i - c i_1) ≤ ∑ i, X i * (R.mag i * (part R.y (-1) R.x.law h - W * σ)) ∧ ∑ i, X i * (R.mag i * (part R.y (-1) R.x.law h - W * σ)) ≤ ∑ i_1, X i_1 * -c i
  have mean := congr(∑ a, X a * $(hc a))
  --> mean : ∑ a, X a * c a = ∑ a, X a * (part R.y 1 (R.dev a) h - part R.y (-1) (R.dev a) h + part R.y 1 (R.dev a) (R.field X) * w 1 + part R.y (-1) (R.dev a) (R.field X) * w 2 - R.mag a * (part R.y (-1) R.x.law h - W * σ))
  have level := congr(∑ a, X a * $(price a))
  --> level : ∑ a, X a * R.stock.price (R.barrier w W) z X a = ∑ a, X a * (2 * part R.y (-1) h h - 2 * part R.y 1 h h + 4 * c a)
  replace opt := opt i |> And.intro (le hi) |> And.intro (err (Stock.abs_price_le (G := R.stock) ((T.le X0 m1 le_rfl).2 i) z))
  --> opt : (-(δ * (4 + B * (1 + (B + 1)) ^ 2)) ≤ (∑ a, X a - w 0) * R.stock.price (R.barrier w W) z X i ∧ (∑ a, X a - w 0) * R.stock.price (R.barrier w W) z X i ≤ δ * (4 + B * (1 + (B + 1)) ^ 2)) ∧ ∑ i_1, X i_1 * c i ≤ ∑ i, X i * c i ∧ ∑ a, X a * (R.stock.price (R.barrier w W) z X a - R.stock.price (R.barrier w W) z X i) ≤ δ
  simp only [price] at opt
  --> opt : (-(δ * (4 + B * (1 + (B + 1)) ^ 2)) ≤ (∑ a, X a - w 0) * (2 * part R.y (-1) h h - 2 * part R.y 1 h h + 4 * c i) ∧ (∑ a, X a - w 0) * (2 * part R.y (-1) h h - 2 * part R.y 1 h h + 4 * c i) ≤ δ * (4 + B * (1 + (B + 1)) ^ 2)) ∧ ∑ i_1, X i_1 * c i ≤ ∑ i, X i * c i ∧ ∑ x, X x * (2 * part R.y (-1) h h - 2 * part R.y 1 h h + 4 * c x - (2 * part R.y (-1) h h - 2 * part R.y 1 h h + 4 * c i)) ≤ δ
  simp only [Stock.price, grad_eq, mul_add (X _), mul_sub (X _), sum_add_distrib, sum_sub_distrib, ↓mul_left_comm _ (4 : ℝ), ← mul_sum,
    ← mul_assoc (X _), ← sum_mul, part_sum, ← field.eq_1, hσ] at share mean level opt
  --> share : (∑ i, X i) * c i - ∑ x, X x * c x ≤ σ * (part R.y (-1) R.x.law h - W * σ) ∧ σ * (part R.y (-1) R.x.law h - W * σ) ≤ (∑ i, X i) * -c i
  --> mean : ∑ a, X a * c a = part R.y 1 (R.field X) h - part R.y (-1) (R.field X) h + part R.y 1 (R.field X) (R.field X) * w 1 + part R.y (-1) (R.field X) (R.field X) * w 2 - σ * (part R.y (-1) R.x.law h - W * σ)
  --> level : ∑ x, X x * R.stock.cost z x - (∑ x, X x * R.base x - 4 * (part R.y 1 (R.field X) (R.field X) * w 1 + part R.y (-1) (R.field X) (R.field X) * w 2 + σ * σ * W)) = (∑ i, X i) * 2 * part R.y (-1) h h - (∑ i, X i) * 2 * part R.y 1 h h + 4 * ∑ i, X i * c i
  --> opt : … ∧ (∑ a, X a) * c i ≤ ∑ i, X i * c i ∧ (∑ a, X a) * 2 * part R.y (-1) h h - (∑ a, X a) * 2 * part R.y 1 h h + 4 * ∑ i, X i * c i - ((∑ a, X a) * 2 * part R.y (-1) h h - (∑ a, X a) * 2 * part R.y 1 h h + 4 * ((∑ a, X a) * c i)) ≤ δ
  replace cav (a b : Tr (R.K + 1)) {g} (e : a.law - b.law = g) :
      |res R.y z.law g + EE R.y (R.field X) g + σ * EE R.y (oddM R.x.law) g - w 0 * EE R.y h g| ≤ 3 * δ := by
    have k (g) : ∑ a, X a * EE R.y (R.dev a) g = EE R.y (R.field X) g := by simp [EE, field]
    have := cav a b |> And.intro (cav b a) |> And.intro (err (abs_EE_le R.hy (size_law R.ν) ((size_law a).sub (size_law b))))
    simp only [field_eq, EE_lin, VV_lin, res, ← e, ← hz, mul_add, sum_add_distrib, ← mul_assoc, ← sum_mul, hσ, k, abs_le] at this ⊢
    constructor <;> linarith only [this]
  have c1 := cav _ _ (symm_sub z R.ν)
  --> c1 : |res R.y z.law (evenM (z.law - R.ν.law)) + EE R.y (R.field X) (evenM (z.law - R.ν.law)) + σ * EE R.y (oddM R.x.law) (evenM (z.law - R.ν.law)) - w 0 * EE R.y h (evenM (z.law - R.ν.law))| ≤ 3 * δ
  have c2 := cav z (symm z) (sub_eq_of_eq_add' (even_add_odd _).symm)
  --> c2 : |res R.y z.law (oddM z.law) + EE R.y (R.field X) (oddM z.law) + σ * EE R.y (oddM R.x.law) (oddM z.law) - w 0 * EE R.y h (oddM z.law)| ≤ 3 * δ
  have c3 := cav _ _ (symm_sub (TT R.y z z z) z)
  --> c3 : |res R.y z.law (evenM ((TT R.y z z z).law - z.law)) + EE R.y (R.field X) (evenM ((TT R.y z z z).law - z.law)) + σ * EE R.y (oddM R.x.law) (evenM ((TT R.y z z z).law - z.law)) - w 0 * EE R.y h (evenM ((TT R.y z z z).law - z.law))| ≤ 3 * δ
  obtain ⟨Δ, e, Δ0, hΔ⟩ : ∃ Δ, (TT R.y z z z).law - z.law = Δ ∧ mass Δ = 0 ∧ ∀ g, IsDir g → res R.y z.law g = EE R.y (evenM Δ) g :=
    ⟨_, rfl, by simp, fun g h => by simp only [res, VV_eq_EE R.hy _ _ _ h.1, evenM, EE_lin, EE_flipM, h.2]; ring⟩
  have dir : IsDir (evenM Δ) := ⟨by simp [evenM, Δ0], by simp [evenM, flip_lin, add_comm]⟩
  rw [hz] at c1
  --> c1 : |res R.y z.law (evenM h) + EE R.y (R.field X) (evenM h) + σ * EE R.y (oddM R.x.law) (evenM h) - w 0 * EE R.y h (evenM h)| ≤ 3 * δ
  rw [ho z.law, hz] at c2
  --> c2 : |res R.y z.law (oddM h) + EE R.y (R.field X) (oddM h) + σ * EE R.y (oddM R.x.law) (oddM h) - w 0 * EE R.y h (oddM h)| ≤ 3 * δ
  rw [e, hΔ _ dir] at c3
  --> c3 : |EE R.y (evenM Δ) (evenM Δ) + EE R.y (R.field X) (evenM Δ) + σ * EE R.y (oddM R.x.law) (evenM Δ) - w 0 * EE R.y h (evenM Δ)| ≤ 3 * δ
  simp only [parts, abs_le] at c1 c2 c3 pos odd
  --> c1 : -(3 * δ) ≤ res R.y z.law (evenM h) + (part R.y 1 (R.field X) h - 0) + σ * (0 - 0) - w 0 * (part R.y 1 h h - 0) ∧ res R.y z.law (evenM h) + (part R.y 1 (R.field X) h - 0) + σ * (0 - 0) - w 0 * (part R.y 1 h h - 0) ≤ 3 * δ
  --> c2 : -(3 * δ) ≤ res R.y z.law (oddM h) + (0 - part R.y (-1) (R.field X) h) + σ * (0 - part R.y (-1) R.x.law h) - w 0 * (0 - part R.y (-1) h h) ∧ res R.y z.law (oddM h) + (0 - part R.y (-1) (R.field X) h) + σ * (0 - part R.y (-1) R.x.law h) - w 0 * (0 - part R.y (-1) h h) ≤ 3 * δ
  --> c3 : -(3 * δ) ≤ part R.y 1 Δ Δ - 0 + (part R.y 1 (R.field X) Δ - 0) + σ * (0 - 0) - w 0 * (part R.y 1 h Δ - 0) ∧ part R.y 1 Δ Δ - 0 + (part R.y 1 (R.field X) Δ - 0) + σ * (0 - 0) - w 0 * (part R.y 1 h Δ - 0) ≤ 3 * δ
  --> pos : part R.y 1 (R.dev (some k, true)) (R.dev (some k, true)) - part R.y (-1) (R.dev (some k, true)) (R.dev (some k, true)) ≤ part R.y 1 h h - part R.y (-1) h h + θ
  --> odd : (1 + p.η) * (0 - part R.y (-1) h h) - 3 * R.Z (oddM h) ≤ p.g * (0 - part R.y (-1) (R.dev (some k, true)) (R.dev (some k, true))) + p.M * (0 - part R.y (-1) R.x.law h) ^ 2 + θ
  have s : Size _ h := hz ▸ (size_law _).sub (size_law _)
  --> s : Size (1 + 1) h
  have so : Size 1 (oddM h) := by rw [← hz, ← ho]; /-> ⊢ Size 1 (oddM z.law) -/ exact (size_law z).odd
  have o1 := And.intro (abs_le.1 (oF 1)) (abs_le.1 (oF (-1)))
  --> o1 : (-((B + 1) * δ) ≤ part R.y 1 (R.field X) h - part R.y 1 (R.field X) (R.dev (some k, true)) ∧ part R.y 1 (R.field X) h - part R.y 1 (R.field X) (R.dev (some k, true)) ≤ (B + 1) * δ) ∧ -((B + 1) * δ) ≤ part R.y (-1) (R.field X) h - part R.y (-1) (R.field X) (R.dev (some k, true)) ∧ part R.y (-1) (R.field X) h - part R.y (-1) (R.field X) (R.dev (some k, true)) ≤ (B + 1) * δ
  have o2 := And.intro (abs_le.1 (orth 1 abs_one (some k, true))) (abs_le.1 (orth (-1) (by simp) (some k, true)))
  --> o2 : (-δ ≤ part R.y 1 (R.dev (some k, true)) h - part R.y 1 (R.dev (some k, true)) (R.dev (some k, true)) ∧ part R.y 1 (R.dev (some k, true)) h - part R.y 1 (R.dev (some k, true)) (R.dev (some k, true)) ≤ δ) ∧ -δ ≤ part R.y (-1) (R.dev (some k, true)) h - part R.y (-1) (R.dev (some k, true)) (R.dev (some k, true)) ∧ part R.y (-1) (R.dev (some k, true)) h - part R.y (-1) (R.dev (some k, true)) (R.dev (some k, true)) ≤ δ
  have follow := (hi (some k, true)).trans_eq (hc _)
  --> follow : c i ≤ part R.y 1 (R.dev (some k, true)) h - part R.y (-1) (R.dev (some k, true)) h + part R.y 1 (R.dev (some k, true)) (R.field X) * w 1 + part R.y (-1) (R.dev (some k, true)) (R.field X) * w 2 - R.mag (some k, true) * (part R.y (-1) R.x.law h - W * σ)
  specialize d0 (some k, true)
  --> d0 : mass (R.dev (some k, true)) = 0
  generalize R.dev (some k, true) = κ at *
  --> κ : Meas R.K;  d0 : mass κ = 0
  --> orth : ∀ (s : ℝ), … → ∀ (a : Option R.I × Bool), |part R.y s (R.dev a) h - part R.y s (R.dev a) κ| ≤ δ
  --> oF : ∀ (s : ℝ), … → |part R.y s (R.field X) h - part R.y s (R.field X) κ| ≤ (B + 1) * δ
  --> pos : part R.y 1 κ κ - part R.y (-1) κ κ ≤ part R.y 1 h h - part R.y (-1) h h + θ
  --> odd : … ≤ p.g * (0 - part R.y (-1) κ κ) + … + θ
  --> o1 : (-((B + 1) * δ) ≤ part R.y 1 (R.field X) h - part R.y 1 (R.field X) κ ∧ part R.y 1 (R.field X) h - part R.y 1 (R.field X) κ ≤ (B + 1) * δ) ∧ -((B + 1) * δ) ≤ part R.y (-1) (R.field X) h - part R.y (-1) (R.field X) κ ∧ part R.y (-1) (R.field X) h - part R.y (-1) (R.field X) κ ≤ (B + 1) * δ
  --> o2 : (-δ ≤ part R.y 1 κ h - part R.y 1 κ κ ∧ part R.y 1 κ h - part R.y 1 κ κ ≤ δ) ∧ -δ ≤ part R.y (-1) κ h - part R.y (-1) κ κ ∧ part R.y (-1) κ h - part R.y (-1) κ κ ≤ δ
  --> follow : c i ≤ part R.y 1 κ h - part R.y (-1) κ h + part R.y 1 κ (R.field X) * w 1 + part R.y (-1) κ (R.field X) * w 2 - …
  refine ⟨⟨part R.y 1 h h, part R.y (-1) h h, part R.y 1 κ κ, part R.y (-1) κ κ, part R.y 1 (R.field X) κ, part R.y (-1) (R.field X) κ,
    part R.y 1 (R.field X) (R.field X), part R.y (-1) (R.field X) (R.field X), res R.y z.law (evenM h), -res R.y z.law (oddM h),
    part R.y (-1) R.x.law h, σ, c i, P - PP R.y z.law, part R.y 1 Δ Δ, 3 * R.Z (oddM h) + (1 + p.η) * part R.y (-1) h h⟩, i,
    ⟨isGram R.hy d0 F0 1, isGram R.hy d0 F0 (-1), ?_, ?_, ?_, free, ?_, ?_, ?_, ?_, ?_, ?_, ?_, ?_, ⟨?_, ?_, ?_⟩, fun k => ?_⟩, price i, rfl, rfl⟩ <;>
    simp only [abs_le]
  --> ⊢ 0 ≤ part R.y 1 h h
  · simpa using isGram R.hy h0 h0 1 (by simp) 1 0
  --> ⊢ -ε ≤ part R.y (-1) h h - part R.y (-1) κ κ
  · linarith only [isGram R.hy h0 d0 (-1) (by simp) 1 (-1), o2, hε]
  --> ⊢ part R.y (-1) h h - part R.y (-1) κ κ ≤ part R.y 1 h h - part R.y 1 κ κ + ε
  · linarith only [pos, hε]
  --> ⊢ c i ≤ part R.y 1 κ κ + w 1 * part R.y 1 (R.field X) κ - part R.y (-1) κ κ + w 2 * part R.y (-1) (R.field X) κ + ε
  · rw [part_comm κ (R.field X), part_comm κ (R.field X), show R.mag (some k, true) = 0 from rfl] at follow
    --> follow : c i ≤ part R.y 1 κ h - part R.y (-1) κ h + part R.y 1 (R.field X) κ * w 1 + part R.y (-1) (R.field X) κ * w 2 - 0 * (part R.y (-1) R.x.law h - W * σ)
    linarith only [follow, o2, hε]
  --> ⊢ -ε ≤ part R.y 1 (R.field X) κ + w 1 * part R.y 1 (R.field X) (R.field X) - part R.y (-1) (R.field X) κ + w 2 * … - w 0 * c i - σ * (part R.y (-1) R.x.law h - W * σ) ∧ part R.y 1 (R.field X) κ + w 1 * part R.y 1 (R.field X) (R.field X) - part R.y (-1) (R.field X) κ + w 2 * part R.y (-1) (R.field X) (R.field X) - w 0 * c i - σ * (part R.y (-1) R.x.law h - W * σ) ≤ ε
  · have := (parts h h).1 ▸ err (abs_EE_le R.hy s s)
    --> this : -(δ * ((1 + 1) * ((1 + 1) * 1))) ≤ (∑ a, X a - w 0) * (part R.y 1 h h - part R.y (-1) h h) ∧ (∑ a, X a - w 0) * (part R.y 1 h h - part R.y (-1) h h) ≤ δ * ((1 + 1) * ((1 + 1) * 1))
    constructor <;> linarith only [mean, opt, o1, this, hε]
  --> ⊢ -ε ≤ σ * (part R.y (-1) R.x.law h - W * σ) ∧ σ * (part R.y (-1) R.x.law h - W * σ) + w 0 * c i ≤ ε
  · have := (parts h h).1 ▸ err (abs_EE_le R.hy s s)
    --> this : -(δ * ((1 + 1) * ((1 + 1) * 1))) ≤ (∑ a, X a - w 0) * (part R.y 1 h h - part R.y (-1) h h) ∧ (∑ a, X a - w 0) * (part R.y 1 h h - part R.y (-1) h h) ≤ δ * ((1 + 1) * ((1 + 1) * 1))
    constructor <;> linarith only [share, opt, this, hε]
  · simp +instances only [Stock.gap, val_eq, hσ]
    constructor <;> linarith only [level, opt, hε]
  --> ⊢ -ε ≤ res R.y z.law (evenM h) - (w 0 * part R.y 1 h h - part R.y 1 (R.field X) κ) ∧ res R.y z.law (evenM h) - (w 0 * part R.y 1 h h - part R.y 1 (R.field X) κ) ≤ ε
  · constructor <;> linarith only [c1, o1, hε]
  --> ⊢ -ε ≤ -res R.y z.law (oddM h) - (w 0 * part R.y (-1) h h - part R.y (-1) (R.field X) κ - σ * part R.y (-1) R.x.law h) ∧ -res R.y z.law (oddM h) - (w 0 * part R.y (-1) h h - part R.y (-1) (R.field X) κ - σ * part R.y (-1) R.x.law h) ≤ ε
  · constructor <;> linarith only [c2, o1, hε]
  --> ⊢ part R.y 1 Δ Δ ≤ w 0 ^ 2 * part R.y 1 h h - 2 * w 0 * part R.y 1 (R.field X) κ + part R.y 1 (R.field X) (R.field X) + ε
  · have := isGram R.hy Δ0 (b := R.field X - w 0 • h) (by simp [F0, h0]) 1 (by simp) 1 1
    --> this : 0 ≤ 1 ^ 2 * part R.y 1 Δ Δ + 2 * 1 * 1 * part R.y 1 (R.field X - w 0 • h) Δ + 1 ^ 2 * part R.y 1 (R.field X - w 0 • h) (R.field X - w 0 • h)
    have k := mul_le_mul_of_nonneg_left o1.1.1 τ0
    --> follow : c i ≤ … - R.mag (some k✝, true) * (part R.y (-1) R.x.law h - W * σ)
    --> k : w 0 * -((B + 1) * δ) ≤ w 0 * (part R.y 1 (R.field X) h - part R.y 1 (R.field X) κ)
    simp only [part, flip_lin, EE_lin, EE_conj h (R.field X), EE_comm h (R.field X)] at this k c3 ⊢
    --> c3 : -(3 * δ) ≤ (EE R.y Δ (flipM Δ) + 1 * EE R.y Δ Δ) / 2 - 0 + ((EE R.y (R.field X) (flipM Δ) + 1 * EE R.y (R.field X) Δ) / 2 - 0) + σ * (0 - 0) - w 0 * ((EE R.y h (flipM Δ) + 1 * EE R.y h Δ) / 2 - 0) ∧ (EE R.y Δ (flipM Δ) + 1 * EE R.y Δ Δ) / 2 - 0 + ((EE R.y (R.field X) (flipM Δ) + 1 * EE R.y (R.field X) Δ) / 2 - 0) + σ * (0 - 0) - w 0 * ((EE R.y h (flipM Δ) + 1 * EE R.y h Δ) / 2 - 0) ≤ 3 * δ
    --> k : w 0 * -((B + 1) * δ) ≤ w 0 * ((EE R.y (R.field X) (flipM h) + 1 * EE R.y (R.field X) h) / 2 - (EE R.y (R.field X) (flipM κ) + 1 * EE R.y (R.field X) κ) / 2)
    --> ⊢ (EE R.y Δ (flipM Δ) + 1 * EE R.y Δ Δ) / 2 ≤ w 0 ^ 2 * ((EE R.y h (flipM h) + 1 * EE R.y h h) / 2) - 2 * w 0 * ((EE R.y (R.field X) (flipM κ) + 1 * EE R.y (R.field X) κ) / 2) + (EE R.y (R.field X) (flipM (R.field X)) + 1 * EE R.y (R.field X) (R.field X)) / 2 + ε
    linarith only [this, k, c3, hε, mul_le_mul_of_nonneg_right τ1 (add_nonneg δ0 (B0 1))]
  --> ⊢ p.g * part R.y (-1) κ κ - p.M * part R.y (-1) R.x.law h ^ 2 ≤ 3 * R.Z (oddM h) + (1 + p.η) * part R.y (-1) h h + ε
  · linarith only [odd, hε]
  --> ⊢ -1 ≤ part R.y (-1) R.x.law h ∧ part R.y (-1) R.x.law h ≤ 1
  · simpa [parts, ← abs_le] using abs_EE_le R.hy (size_law R.x).odd so
  --> ⊢ part R.y (-1) R.x.law h ^ 2 ≤ part R.y (-1) h h
  · have h1 := isGram R.hy h0 (mass_odd (flipM_oddM R.x.law)) (-1) (by simp) 1 (-part R.y (-1) R.x.law h)
    --> h1 : 0 ≤ 1 ^ 2 * part R.y (-1) h h + 2 * 1 * -part R.y (-1) R.x.law h * part R.y (-1) (oddM R.x.law) h + (-part R.y (-1) R.x.law h) ^ 2 * part R.y (-1) (oddM R.x.law) (oddM R.x.law)
    have h2 := neg_le_of_abs_le (abs_EE_le R.hy (size_law R.x).odd (size_law R.x))
    --> h2 : -(1 * (1 * 1)) ≤ EE R.y (oddM R.x.law) R.x.law
    simp only [parts] at h1 h2
    --> h1 : 0 ≤ 1 ^ 2 * part R.y (-1) h h + 2 * 1 * -part R.y (-1) R.x.law h * part R.y (-1) R.x.law h + (-part R.y (-1) R.x.law h) ^ 2 * part R.y (-1) R.x.law R.x.law
    --> h2 : -(1 * (1 * 1)) ≤ 0 - part R.y (-1) R.x.law R.x.law
    linear_combination h1 + part R.y (-1) R.x.law h ^ 2 * h2
  --> ⊢ res R.y z.law (evenM h) + -res R.y z.law (oddM h) ≤ 12 * part R.y 1 h h + 2 * part R.y (-1) h h + p.r ^ 2 / 40 ∧ P - PP R.y z.law + 4 * (res R.y z.law (evenM h) - -res R.y z.law (oddM h)) ≤ 4 * part R.y 1 h h + 8 * part R.y (-1) h h
  · have h1 := crude R.hy z R.ν hz
    --> h1 : res R.y z.law (flipM h) ≤ res R.y R.ν.law (flipM h) + 2 * EE R.y h (flipM h) ∧ PP R.y R.ν.law - PP R.y z.law + 4 * res R.y z.law h ≤ 6 * EE R.y h (flipM h) - 2 * EE R.y h h
    have d : mass (h + flipM h) = 0 := by simp [h0]
    have h2 := young (w := 5 / 2) (by simp) (1 / 4) (R.linear.resid _ d) (EE_nonneg R.hy d)
    --> h2 : 2 * (1 / 4) * res R.y R.ν.law (h + flipM h) ≤ 5 / 2 * EE R.y (h + flipM h) (flipM (h + flipM h)) + (1 / 4 * p.r) ^ 2 / (5 / 2)
    have h3 := congr($(VV_flip (y := R.y) R.ν.law R.ν.law R.ν.law h) - $(EE_flip (y := R.y) R.ν.law h))
    --> h3 : VV R.y (flipM R.ν.law) (flipM R.ν.law) (flipM R.ν.law) (flipM h) - EE R.y (flipM R.ν.law) (flipM h) = VV R.y R.ν.law R.ν.law R.ν.law h - EE R.y R.ν.law h
    simp only [res, evenM, oddM, part, EE_lin, VV_lin, R.value, R.state.3, flip_lin, EE_flipM, flipM_flipM] at h1 h2 h3 ⊢
    --> h1 : VV R.y z.law z.law z.law (flipM h) - EE R.y z.law (flipM h) ≤ VV R.y R.ν.law R.ν.law R.ν.law (flipM h) - EE R.y R.ν.law (flipM h) + 2 * EE R.y h (flipM h) ∧ P - PP R.y z.law + 4 * (VV R.y z.law z.law z.law h - EE R.y z.law h) ≤ …
    --> h2 : 2 * (1 / 4) * (VV R.y R.ν.law R.ν.law R.ν.law h + VV R.y R.ν.law R.ν.law R.ν.law (flipM h) - (EE R.y R.ν.law h + EE R.y R.ν.law (flipM h))) ≤ 5 / 2 * (EE R.y h (flipM h) + EE R.y h h + (EE R.y h h + EE R.y h (flipM h))) + (1 / 4 * p.r) ^ 2 / (5 / 2)
    --> h3 : VV R.y R.ν.law R.ν.law R.ν.law (flipM h) - EE R.y R.ν.law (flipM h) = …  ⊢ (long)
    constructor <;> linarith only [h1, h2, h3]
  --> follow : c i ≤ … - R.mag (some k✝, true) * (part R.y (-1) R.x.law h - W * σ);  m✝ n✝ : ℕ
  --> k : { toPar := p, m := m✝, size := n✝, x := x✝ }.Ok
  --> ⊢ Bound x✝ (P - PP R.y z.law) (part R.y 1 h h) (res R.y z.law (evenM h)) (part R.y 1 Δ Δ) (part R.y (-1) h h) (-res R.y z.law (oddM h)) (3 * R.Z (oddM h) + (1 + p.η) * part R.y (-1) h h)
  have e : evenM z.law - R.ν.law = evenM h := by simp only [← hz, evenM, flip_lin, R.state.3]; /-> ⊢ (1 / 2) • (z.law + flipM z.law) - R.ν.law = (1 / 2) • (z.law - R.ν.law + (flipM z.law - R.ν.law)) -/ module
  simpa [e, parts, R.value] using Cut.sound (C := ⟨p, _, _, _⟩) (e := evenM z.law) R.hy R.linear R.state (R.value.trans_le hP) γ0 k
    (isState_half z.law_nonneg z.mass_law) (flipM_oddM h) (so.mono 2) (by rw [← hz, ← ho, even_add_odd]) z.law_nonneg dir hΔ

end
end CS.Sos

end

section -- Sos.Plan


/-! The certificate of sos2/num.py. Row `i` of `path` is a barrier `τ, A, B, φ`, followed by improving bounds on `|p|` at a critical point that
would stop us on the way from row `i + 1`. The last bound is negative. -/

set_option maxHeartbeats 400000

namespace CS.Sos
open Real Finset Filter Topology Trial
open Cav (small_mul)
noncomputable section

variable {p : Par} {P ε gap : ℝ} {a b w : ℕ → ℝ} {v : Point}

def form (a b c : ℝ) : ℝ := max a (b ^ 2 - 4 * a * c)

/-- `sos_end`. Weights 0 to 7 are a mixture of cuts. Weights 8 to 13 belong to the drift, the bound on `p`, `follow`, `share` (two) and `Obeys.derived`. -/
def edge (p : Par) (x a b w : ℕ → ℝ) (l : ℕ) : ℝ :=
  let d (k) := x 8 * (b k - a k)
  let s := x 11 - x 12 - x 6
  let q := x 2 + (x 3 - 2 * x 1 + x 4 * w 0) * w 0 - 2 * d 0
  let o := x 5 + (x 6 + 2 * x 1) * w 0 + 2 * d 0
  max (max (max q (q + o))
    (max (form (q + x 10 + x 13) (s - x 3 - 2 * x 4 * w 0 + x 10 * w 1 - x 13 * (w 2 - w 1)) (x 4 + 2 * d 1 + (s - 2 * x 1) * w 1))
      (form (o - x 7 * p.g - x 10) (x 10 * w 2 - x 6 - s) (2 * d 2 + (s - 2 * x 1) * w 2))))
    (max (x 7 * p.M * a (l + 4) + x 9 + x 10 + x 13 + (x 11 - x 6 - 4 * x 1) * w 0 - 4 * d 0)
      (x 0 + x 1 * w 3 + d 3 - x 9 * a (l + 5)))

structure Round (p : Par) (x a b : ℕ → ℝ) (l : ℕ) : Prop where
  ends : edge p x a b a l < 0 ∧ edge p x a b b l < 0
  x4 : 0 ≤ x 4
  pos : ∀ k < 7, 0 ≤ x (k + 7)
  cut : ∀ {v : Point} {w ε gap}, v.Obeys p w 0 ε gap → Bound x v.u v.q v.N v.D v.O v.f v.Q

structure Plan extends Par where
  size : ℕ → ℕ
  pos : ℕ → ℕ → ℕ → ℕ
  x : ℕ → ℝ
  path : ℕ → ℕ → ℝ

def Plan.cut (D : Plan) (j : ℕ) : Cut := ⟨D.toPar, D.pos 0 j 0, D.pos 0 j 1, fun k => D.x (D.pos 0 j 2 + k)⟩

def Plan.weight (D : Plan) (i l k : ℕ) : ℝ :=
  let w (j) := |D.x (D.pos (l + 1) i 0 + j)|
  if 8 ≤ k then w k else ∑ j ∈ range 8, w j * (D.cut (min (D.pos (l + 1) i (j + 1)) (D.pos 0 0 3))).x k

/-- By definition, the assertion of sos2/num.py. -/
def Plan.Cert (D : Plan) : Prop := (0 < D.γ ∧ 0 ≤ D.g ∧ 0 ≤ D.M ∧ D.path 0 0 = 0) ∧
  (D.path (D.size 0) 0 = 12 ∧ 1 / 6 ≤ D.path (D.size 0) 2 ∧ D.r ^ 2 / 5 < D.path (D.size 0) 3) ∧ (∀ i < D.size 0 + 1, ∀ k < 3, 0 ≤ D.path i k) ∧
  (∀ j < D.pos 0 0 3 + 1, (D.cut j).Ok) ∧ ∀ i < D.size 0, D.path i 0 ≤ D.path (i + 1) 0 ∧ D.path i 4 = 1 ∧ D.path i (D.size (i + 1) + 4) < 0 ∧
    ∀ l < D.size (i + 1), let e := edge D.toPar (D.weight i l) (D.path i) (D.path (i + 1)); e (D.path i) l < 0 ∧ e (D.path (i + 1)) l < 0

theorem Plan.round {D : Plan} (h : ∀ j < D.pos 0 0 3 + 1, (D.cut j).Ok) {i l}
    (e : edge D.toPar (D.weight i l) a b a l < 0 ∧ edge D.toPar (D.weight i l) a b b l < 0) : Round D.toPar (D.weight i l) a b l := by
  replace h (j) := h (min j _) (Nat.lt_succ_of_le (min_le_right ..))
  --> h : ∀ (j : ℕ), (D.cut (min j (D.pos 0 0 3))).Ok
  have k (j) := (h j).imp_left fun h => neg_nonpos.1 (le_of_max_le_right (le_of_max_le_right h))
  --> k : ∀ (j : ℕ), 0 ≤ (D.cut (min j (D.pos 0 0 3))).x 4 ∧ ∀ k < 8, 0 < (D.cut (min j (D.pos 0 0 3))).x (k + 7)
  have s {w x : ℕ → ℝ} (h : ∀ j, 0 ≤ x j) : 0 ≤ ∑ j ∈ range 8, |w j| * x j := sum_nonneg fun _ _ => mul_nonneg (abs_nonneg _) (h _)
  refine ⟨e, ?_, fun | 0, _ => ?_ | k + 1, _ => by simp [weight], fun H => ?_⟩ <;>
    simp only [Bound, weight, Nat.reduceAdd, Nat.reduceLeDiff, if_false, sum_mul, ← sum_add_distrib, ← sum_sub_distrib, mul_assoc, ← mul_add, ← mul_sub] <;>
    refine s fun _ => ?_
  --> ⊢ 0 ≤ (D.cut (min (D.pos (l + 1) i (x✝ + 1)) (D.pos 0 0 3))).x 4
  exacts [(k _).1, ((k _).2 0 (by simp)).le, H.cut (h _)]

theorem IsGram.form {a b c x y z : ℝ} (g : IsGram x y z) (h : form a b c < 0) : a * x + b * y + c * z ≤ 0 := by
  obtain ⟨h1, h2⟩ := max_lt_iff.1 h
  --> h1 : a < 0;  h2 : b ^ 2 - 4 * a * c < 0
  have : 0 ≤ z := by simpa using g 0 1
  exact le_of_mul_le_mul_left (by linear_combination (g (2 * a) b + z * h2.le) / 4) (neg_pos.2 h1)

namespace Point

def drift (v : Point) (a b : ℕ → ℝ) : ℝ := (b 0 - a 0) * (2 * v.O - 2 * v.q + 4 * v.l) + 2 * (b 1 - a 1) * v.x₂ + 2 * (b 2 - a 2) * v.y₂ + (b 3 - a 3)

theorem Obeys.derived (H : v.Obeys p w 0 ε gap) (h1 : 0 ≤ w 1) (h2 : 0 ≤ w 2) : (w 2 - w 1) * v.x₁ ≤ v.qK - v.l + (1 + 2 * w 2) * ε := by
  linear_combination H.follow + w 2 * (le_of_abs_le H.mean + H.share.2 + w 1 * H.even 0 1) + H.odd 1 (-w 2)

theorem Obeys.safe (H : v.Obeys p w 2 ε gap) (h0 : w 0 = 12) (h1 : 0 ≤ w 1) (h2 : 1 / 6 ≤ w 2) : w 3 - p.r ^ 2 / 5 ≤ gap + 999 * ε := by
  obtain ⟨even, odd, q0, orth, -, free, -, mean, -, level, N, f, -, -, ⟨-, far⟩, -⟩ := H
  --> even : IsGram v.qK v.x₁ v.x₂;  odd : IsGram v.OK v.y₁ v.y₂;  q0 : 0 ≤ v.q;  orth : -ε ≤ v.O - v.OK
  --> free : |v.p - 2 * v.σ| ≤ -v.l
  --> mean : |v.x₁ + w 1 * v.x₂ - v.y₁ + w 2 * v.y₂ - w 0 * v.l - v.σ * (v.p - 2 * v.σ)| ≤ ε
  --> level : |v.u + gap - (w 3 + w 0 * (2 * v.O - 2 * v.q + 4 * v.l) - 2 * (w 1 * v.x₂ + w 2 * v.y₂ + 2 * v.σ ^ 2))| ≤ ε
  --> N : |v.N - (w 0 * v.q - v.x₁)| ≤ ε;  f : |v.f - (w 0 * v.O - v.y₁ - v.σ * v.p)| ≤ ε
  --> far : v.p ^ 2 ≤ v.O ∧ v.N + v.f ≤ 12 * v.q + 2 * v.O + p.r ^ 2 / 40 ∧ v.u + 4 * (v.N - v.f) ≤ 4 * v.q + 8 * v.O
  rw [h0] at mean level N f
  --> mean : |v.x₁ + w 1 * v.x₂ - v.y₁ + w 2 * v.y₂ - 12 * v.l - v.σ * (v.p - 2 * v.σ)| ≤ ε
  --> level : |v.u + gap - (w 3 + 12 * (2 * v.O - 2 * v.q + 4 * v.l) - 2 * (w 1 * v.x₂ + w 2 * v.y₂ + 2 * v.σ ^ 2))| ≤ ε
  --> N : |v.N - (12 * v.q - v.x₁)| ≤ ε;  f : |v.f - (12 * v.O - v.y₁ - v.σ * v.p)| ≤ ε
  rw [abs_le] at free mean level N f
  --> free : - -v.l ≤ v.p - 2 * v.σ ∧ v.p - 2 * v.σ ≤ -v.l
  --> mean : -ε ≤ … ∧ v.x₁ + w 1 * v.x₂ - v.y₁ + w 2 * v.y₂ - 12 * v.l - v.σ * (v.p - 2 * v.σ) ≤ ε
  --> level : -ε ≤ … ∧ v.u + gap - (w 3 + 12 * (2 * v.O - 2 * v.q + 4 * v.l) - 2 * (w 1 * v.x₂ + w 2 * v.y₂ + 2 * v.σ ^ 2)) ≤ ε
  --> N : -ε ≤ v.N - (12 * v.q - v.x₁) ∧ v.N - (12 * v.q - v.x₁) ≤ ε
  --> f : -ε ≤ v.f - (12 * v.O - v.y₁ - v.σ * v.p) ∧ v.f - (12 * v.O - v.y₁ - v.σ * v.p) ≤ ε
  linarith [mul_nonneg h1 (even 0 1), mul_le_mul_of_nonneg_right h2 (odd 0 1), odd 0 1, odd 1 0, odd 5 (-1), sq_nonneg v.σ, sq_nonneg (v.p - 2 * v.σ)]

theorem cone {q o a b c a' b' c' e k : ℝ} (h : max (max (max q (q + o)) (max (form a b c) (form a' b' c'))) (max e k) < 0) (E : ℝ) :
    ∀ᶠ ε in 𝓝[>] 0, ∀ {v p w gap}, Obeys v p w 0 ε gap → q * (v.q - v.qK) + o * (v.O - v.OK) + (a * v.qK + b * v.x₁ + c * v.x₂) +
      (a' * v.OK + b' * v.y₁ + c' * v.y₂) - e * v.l + k + E * ε ≤ -ε := by
  simp only [max_lt_iff] at h
  --> h : ((q < 0 ∧ q + o < 0) ∧ form a b c < 0 ∧ form a' b' c' < 0) ∧ e < 0 ∧ k < 0
  obtain ⟨⟨⟨h1, h2⟩, h3, h4⟩, h5, h6⟩ := h
  --> h1 : q < 0;  h2 : q + o < 0;  h3 : form a b c < 0;  h4 : form a' b' c' < 0;  h5 : e < 0;  h6 : k < 0
  rw [← neg_pos] at h1 h2 h5 h6
  --> h1 : 0 < -q;  h2 : 0 < -(q + o);  h5 : 0 < -e;  h6 : 0 < -k
  refine (small_mul (E + 1 - 2 * q - o) h6).mono fun ε h _ _ _ _ H => ?_
  --> ε : ℝ;  h : (E + 1 - 2 * q - o) * ε ≤ -k;  x✝³ : Point;  x✝² : Par;  x✝¹ : ℕ → ℝ
  --> H : x✝³.Obeys x✝² x✝¹ 0 ε x✝
  --> ⊢ q * (x✝³.q - x✝³.qK) + o * (x✝³.O - x✝³.OK) + (a * x✝³.qK + b * x✝³.x₁ + c * x✝³.x₂) + (a' * x✝³.OK + b' * x✝³.y₁ + c' * x✝³.y₂) - e * x✝³.l + k + E * ε ≤ -ε
  linear_combination h + -q * H.pos + -(q + o) * H.orth + H.even.form h3 + H.odd.form h4 + -e * (abs_nonneg _).trans H.free

end Point

theorem Round.sound {x l} (h : Round p x a b l) (M0 : 0 ≤ p.M) (ha : ∀ k < 3, 0 ≤ a k) (hb : ∀ k < 3, 0 ≤ b k) :
    ∀ᶠ ε in 𝓝[>] 0, ∀ s ∈ Set.Icc 0 1, ∀ {v : Point} {gap}, v.Obeys p (fun k => (1 - s) * a k + s * b k) 0 ε gap →
      |gap| ≤ ε → -ε ≤ v.drift a b → |v.p| ≤ a (l + 4) → |v.p| ≤ a (l + 5) := by
  obtain ⟨⟨h1, h2⟩, _, pos, hc⟩ := h
  --> x4✝ : 0 ≤ x 4;  pos : ∀ k < 7, 0 ≤ x (k + 7)
  --> hc : ∀ {v : Point} {w : ℕ → ℝ} {ε gap : ℝ}, v.Obeys p w 0 ε gap → Bound x v.u v.q v.N v.D v.O v.f v.Q
  --> h1 : edge p x a b a l < 0;  h2 : edge p x a b b l < 0
  simp only [Nat.forall_lt_succ_left, Nat.reduceAdd] at pos
  --> pos : 0 ≤ x 7 ∧ 0 ≤ x 8 ∧ 0 ≤ x 9 ∧ 0 ≤ x 10 ∧ 0 ≤ x 11 ∧ 0 ≤ x 12 ∧ 0 ≤ x 13 ∧ ∀ m < 0, 0 ≤ x (m + 1 + 1 + 1 + 1 + 1 + 1 + 1 + 7)
  obtain ⟨_, _, _, _, _, _, _, -⟩ := pos
  --> left✝⁶ : 0 ≤ x 7;  left✝⁵ : 0 ≤ x 8;  left✝⁴ : 0 ≤ x 9;  left✝³ : 0 ≤ x 10;  left✝² : 0 ≤ x 11
  --> left✝¹ : 0 ≤ x 12;  left✝ : 0 ≤ x 13
  let E (B) := |x 1| + |-x 1| + |x 3| + x 4 + 2 * |x 6| + x 7 + x 8 + x 10 + 2 * x 11 + 2 * x 12 + x 13 * (1 + 2 * B)
  filter_upwards [Point.cone h1 (E (a 2)), Point.cone h2 (E (b 2)), eventually_mem_nhdsWithin] with ε h1 h2 ε0 s ⟨s0, s1⟩ v gap H hg hd hi
  --> ε : ℝ;  ε0 : ε ∈ Set.Ioi 0;  s : ℝ;  s0 : 0 ≤ s;  s1 : s ≤ 1;  v : Point;  gap : ℝ
  --> H : v.Obeys p (fun k => (1 - s) * a k + s * b k) 0 ε gap;  hg : |gap| ≤ ε;  hd : -ε ≤ v.drift a b
  --> hi : |v.p| ≤ a (l + 4)
  refine le_of_not_ge fun lo => ε0.out.not_ge ?_
  --> lo : a (l + 5) ≤ |v.p|  ⊢ ε ≤ 0
  rw [← sub_nonneg] at s1
  --> s1 : 0 ≤ 1 - s
  have k (c) {e} (h : |e| ≤ ε) : c * e ≤ |c| * ε := by grw [← h, ← abs_mul, ← le_abs_self]
  have w (k) (h : k < 3 := by decide) := add_nonneg (mul_nonneg s1 (ha k h)) (mul_nonneg s0 (hb k h))
  --> w : ∀ (k : ℕ), autoParam (k < 3) sound._auto_1_4 → 0 ≤ (1 - s) * a k + s * b k
  have free : |v.p| ≤ -v.l := by simpa using H.free
  have sq := abs_mul_abs_self v.p ▸ mul_le_mul hi free (abs_nonneg _) ((abs_nonneg _).trans hi)
  --> sq : v.p * v.p ≤ a (l + 4) * -v.l
  linear_combination (norm := (simp only [E, Point.drift]; exact le_of_eq (by ring))) (1 - s) * h1 H + s * h2 H +
    le_rfl.trans (hc H) + k (x 1) H.level + k (-x 1) hg + k (x 3) H.N + x 4 * (H.D + s * (1 - s) * (b 0 - a 0) ^ 2 * H.q0) +
    k (x 6) H.f + k (x 6) H.mean + x 7 * (H.Q + p.M * sq) + x 8 * hd + x 9 * (lo + free) + x 10 * H.follow +
    x 11 * (H.share.1 + neg_le_of_abs_le H.mean) + x 12 * (H.share.2 + le_of_abs_le H.mean) + x 13 * H.derived (w 1) (w 2)

section
variable (R : ∀ n : ℕ, Rig p P (1 / (n + 1))) (hP : P ≤ 0.2644) (γ0 : 0 < p.γ)
include hP γ0

theorem eventually_obeys (B) (hε : 0 < ε) : ∃ δ > 0, δ ≤ ε ∧ ∀ᶠ n in atTop, ∀ {w W z X}, let R := R n; let c := R.barrier w W
    c.Tame B → R.stock.Crit c z X δ → ∃ (v : Point) (i : _), v.Obeys p w W ε (R.stock.gap c z X) ∧
      ∀ a b, (b 0 - a 0) * R.stock.price c z X i = (R.barrier b 0).val X - (R.barrier a 0).val X + v.drift a b := by
  obtain ⟨δ, δ0, h1, h2, h3⟩ := (eventually_mem_nhdsWithin.and <| (small_mul 1 hε).and <| (small_mul 1 one_pos).and
    (small_mul (20 + 2 * B * (B + 2) ^ 2) hε)).exists
  --> δ : ℝ;  δ0 : δ ∈ Set.Ioi 0;  h1 : 1 * δ ≤ ε;  h2 : 1 * δ ≤ 1;  h3 : (20 + 2 * B * (B + 2) ^ 2) * δ ≤ ε
  rw [one_mul] at h1 h2
  --> h1 : δ ≤ ε;  h2 : δ ≤ 1
  refine ⟨δ, δ0, h1, (tendsto_one_div_add_atTop_nhds_zero_nat.eventually_le_const δ0.out).mono fun n h _ _ _ _ T H => ?_⟩
  --> n : ℕ;  h : 1 / (↑n + 1) ≤ δ;  x✝³ : ℕ → ℝ;  x✝¹ : Tr ((R n).stock.K + 1)
  --> x✝ : (R n).stock.J × Bool → ℝ;  T : ((R n).barrier x✝³ x✝²).Tame B
  --> H : (R n).stock.Crit ((R n).barrier x✝³ x✝²) x✝¹ x✝ δ
  --> ⊢ ∃ v i, v.Obeys p x✝³ x✝² ε ((R n).stock.gap ((R n).barrier x✝³ x✝²) x✝¹ x✝) ∧ ∀ (a b : ℕ → ℝ), (b 0 - a 0) * (R n).stock.price ((R n).barrier x✝³ x✝²) x✝¹ x✝ i = ((R n).barrier b 0).val x✝ - ((R n).barrier a 0).val x✝ + v.drift a b
  obtain ⟨v, i, H, e⟩ := (R n).obeys hP γ0 T H h h2 h3
  --> v : Point;  i : (R n).stock.J × Bool
  --> H : v.Obeys p x✝³ x✝² ε ((R n).stock.gap ((R n).barrier x✝³ x✝²) x✝¹ x✝)
  --> e : (R n).stock.price ((R n).barrier x✝³ x✝²) x✝¹ x✝ i = 2 * v.O - 2 * v.q + 4 * v.l ∧ part (R n).y 1 ((R n).field x✝) ((R n).field x✝) = v.x₂ ∧ part (R n).y (-1) ((R n).field x✝) ((R n).field x✝) = v.y₂
  exact ⟨v, i, H, fun a b => by simp only [Rig.val_eq, e, Point.drift]; /-> a b : ℕ → ℝ  ⊢ (b 0 - a 0) * (2 * v.O - 2 * v.q + 4 * v.l) = P - b 3 + ∑ a, x✝ a * (R n).base a - 2 * (b 1 * v.x₂ + b 2 * v.y₂ + 0 * (∑ b, x✝ b * (R n).mag b) ^ 2) - (P - a 3 + ∑ a, x✝ a * (R n).base a - 2 * (a 1 * v.x₂ + a 2 * v.y₂ + 0 * (∑ b, x✝ b * (R n).mag b) ^ 2)) + ((b 0 - a 0) * (2 * v.O - 2 * v.q + 4 * v.l) + 2 * (b 1 - a 1) * v.x₂ + 2 * (b 2 - a 2) * v.y₂ + (b 3 - a 3)) -/ ring⟩

theorem safe (h0 : w 0 = 12) (h1 : 0 ≤ w 1) (h2 : 1 / 6 ≤ w 2) (h3 : p.r ^ 2 / 5 < w 3) : Gen.Safe (R · |>.stock) (R · |>.barrier w 2) := by
  obtain ⟨B, T⟩ : ∃ B, ∀ n, ((R n).barrier w 2).Tame B := ⟨_, fun n => (R n).tame _ _ (by linarith)⟩
  obtain ⟨δ, δ0, e, H⟩ := eventually_obeys R hP γ0 B (ε := (w 3 - p.r ^ 2 / 5) / 2000) (by linarith)
  --> δ : ℝ;  δ0 : δ > 0;  e : δ ≤ (w 3 - p.r ^ 2 / 5) / 2000
  --> H : ∀ᶠ (n : ℕ) in atTop, ∀ {w_1 : ℕ → ℝ} {W : ℝ} {z : Tr ((R n).stock.K + 1)} {X : (R n).stock.J × Bool → ℝ}, let R := R n; have c := R.barrier w_1 W; c.Tame B → R.stock.Crit c z X δ → ∃ v i, v.Obeys p w_1 W ((w 3 - p.r ^ 2 / 5) / 2000) (R.stock.gap c z X) ∧ ∀ (a b : ℕ → ℝ), (b 0 - a 0) * R.stock.price c z X i = (R.barrier b 0).val X - (R.barrier a 0).val X + v.drift a b
  refine ⟨δ, δ0, H.mono fun n H z X h => ?_⟩
  --> n : ℕ
  --> H : ∀ {w_1 : ℕ → ℝ} {W : ℝ} {z : Tr ((R n).stock.K + 1)} {X : (R n).stock.J × Bool → ℝ}, let R := R n; have c := R.barrier w_1 W; c.Tame B → R.stock.Crit c z X δ → ∃ v i, v.Obeys p w_1 W ((w 3 - p.r ^ 2 / 5) / 2000) (R.stock.gap c z X) ∧ ∀ (a b : ℕ → ℝ), (b 0 - a 0) * R.stock.price c z X i = (R.barrier b 0).val X - (R.barrier a 0).val X + v.drift a b
  --> z : Tr (((fun x => (R x).stock) n).K + 1);  X : ((fun x => (R x).stock) n).J × Bool → ℝ
  --> h : ((fun x => (R x).stock) n).Crit ((fun x => (R x).barrier w 2) n) z X δ
  --> ⊢ δ < ((fun x => (R x).stock) n).gap ((fun x => (R x).barrier w 2) n) z X
  obtain ⟨v, -, H, -⟩ := H (T n) h
  --> v : Point;  H : v.Obeys p w 2 ((w 3 - p.r ^ 2 / 5) / 2000) ((R n).stock.gap ((R n).barrier w 2) z X)
  linarith [H.safe h0 h1 h2]

theorem leads {L} {x : ℕ → ℕ → ℝ} (M0 : 0 ≤ p.M) (ha : ∀ k < 3, 0 ≤ a k) (hb : ∀ k < 3, 0 ≤ b k) (h0 : a 4 = 1) (h1 : a (L + 4) < 0)
    (h : ∀ l < L, Round p (x l) a b l) : Gen.Leads (R · |>.stock) (R · |>.barrier a 0) (R · |>.barrier b 0) := by
  obtain ⟨B, Ta, Tb⟩ : ∃ B, (∀ n, ((R n).barrier a 0).Tame B) ∧ ∀ n, ((R n).barrier b 0).Tame B :=
    ⟨_ ⊔ _, fun n => ((R n).tame _ _ (ha 0 three_pos)).mono le_sup_left, fun n => ((R n).tame _ _ (hb 0 three_pos)).mono le_sup_right⟩
  obtain ⟨ε, ε0, h⟩ := (eventually_mem_nhdsWithin.and (eventually_all.2 fun l : Fin L => (h l l.2).sound M0 ha hb)).exists
  --> ε : ℝ;  ε0 : ε ∈ Set.Ioi 0
  --> h : ∀ (i : Fin L), ∀ s ∈ Set.Icc 0 1, ∀ {v : Point} {gap : ℝ}, v.Obeys p (fun k => (1 - s) * a k + s * b k) 0 ε gap → |gap| ≤ ε → -ε ≤ v.drift a b → |v.p| ≤ a (↑i + 4) → |v.p| ≤ a (↑i + 5)
  obtain ⟨δ, δ0, e, H⟩ := eventually_obeys R hP γ0 B ε0
  --> δ : ℝ;  δ0 : δ > 0;  e : δ ≤ ε
  --> H : ∀ᶠ (n : ℕ) in atTop, ∀ {w : ℕ → ℝ} {W : ℝ} {z : Tr ((R n).stock.K + 1)} {X : (R n).stock.J × Bool → ℝ}, let R := R n; have c := R.barrier w W; c.Tame B → R.stock.Crit c z X δ → ∃ v i, v.Obeys p w W ε (R.stock.gap c z X) ∧ ∀ (a b : ℕ → ℝ), (b 0 - a 0) * R.stock.price c z X i = (R.barrier b 0).val X - (R.barrier a 0).val X + v.drift a b
  refine ⟨δ, δ0, H.mono fun n H s hs z X c g => ?_⟩
  --> n : ℕ
  --> H : ∀ {w : ℕ → ℝ} {W : ℝ} {z : Tr ((R n).stock.K + 1)} {X : (R n).stock.J × Bool → ℝ}, let R := R n; have c := R.barrier w W; c.Tame B → R.stock.Crit c z X δ → ∃ v i, v.Obeys p w W ε (R.stock.gap c z X) ∧ ∀ (a b : ℕ → ℝ), (b 0 - a 0) * R.stock.price c z X i = (R.barrier b 0).val X - (R.barrier a 0).val X + v.drift a b
  --> s : ℝ;  hs : s ∈ Set.Icc 0 1;  z : Tr (((fun x => (R x).stock) n).K + 1)
  --> X : ((fun x => (R x).stock) n).J × Bool → ℝ
  --> c : ((fun x => (R x).stock) n).Crit (((fun x => (R x).barrier a 0) n).mix ((fun x => (R x).barrier b 0) n) s) z X δ
  --> g : |((fun x => (R x).stock) n).gap (((fun x => (R x).barrier a 0) n).mix ((fun x => (R x).barrier b 0) n) s) z X| ≤ δ
  --> ⊢ ∃ i, (((fun x => (R x).barrier b 0) n).τ - ((fun x => (R x).barrier a 0) n).τ) * ((fun x => (R x).stock) n).price (((fun x => (R x).barrier a 0) n).mix ((fun x => (R x).barrier b 0) n) s) z X i + δ ≤ ((fun x => (R x).barrier b 0) n).val X - ((fun x => (R x).barrier a 0) n).val X
  have T := (Ta n).mix (Tb n) hs
  --> T : (((R n).barrier a 0).mix ((R n).barrier b 0) s).Tame B
  simp only [Rig.mix_eq] at T c g ⊢
  --> T : ((R n).barrier (fun k => (1 - s) * a k + s * b k) 0).Tame B
  --> c : (R n).stock.Crit ((R n).barrier (fun k => (1 - s) * a k + s * b k) 0) z X δ
  --> g : |(R n).stock.gap ((R n).barrier (fun k => (1 - s) * a k + s * b k) 0) z X| ≤ δ
  --> ⊢ ∃ i, (((R n).barrier b 0).τ - ((R n).barrier a 0).τ) * (R n).stock.price ((R n).barrier (fun k => (1 - s) * a k + s * b k) 0) z X i + δ ≤ ((R n).barrier b 0).val X - ((R n).barrier a 0).val X
  obtain ⟨v, i, H, d⟩ := H T c
  --> v : Point;  i : (R n).stock.J × Bool
  --> H : v.Obeys p (fun k => (1 - s) * a k + s * b k) 0 ε ((R n).stock.gap ((R n).barrier (fun k => (1 - s) * a k + s * b k) 0) z X)
  --> d : ∀ (a_1 b_1 : ℕ → ℝ), (b_1 0 - a_1 0) * (R n).stock.price ((R n).barrier (fun k => (1 - s) * a k + s * b k) 0) z X i = ((R n).barrier b_1 0).val X - ((R n).barrier a_1 0).val X + v.drift a_1 b_1
  refine ⟨i, le_of_not_ge fun k => h1.not_ge ((abs_nonneg v.p).trans ?_)⟩
  --> k : ((R n).barrier b 0).val X - ((R n).barrier a 0).val X ≤ (((R n).barrier b 0).τ - ((R n).barrier a 0).τ) * (R n).stock.price ((R n).barrier (fun k => (1 - s) * a k + s * b k) 0) z X i + δ
  --> ⊢ |v.p| ≤ a (L + 4)
  exact Fin.induction (motive := fun l => |v.p| ≤ a (l + 4)) (H.far.1.trans h0.ge)
    (h · s hs H (g.trans e) (by linarith! only [k, e, d a b])) (.last L)

end

theorem Plan.Cert.lower {D : Plan} (h : D.Cert) (hP : P ≤ 0.2644) (H : Input P D.toPar) : Lower ((P - D.path 0 3) / 4) := by
  obtain ⟨⟨γ0, g0, M0, τ0⟩, ⟨h0, h2, h3⟩, pos, cuts, step⟩ := h
  --> γ0 : 0 < D.γ;  g0 : 0 ≤ D.g;  M0 : 0 ≤ D.M;  τ0 : D.path 0 0 = 0;  h0 : D.path (D.size 0) 0 = 12
  --> h2 : 1 / 6 ≤ D.path (D.size 0) 2;  h3 : D.r ^ 2 / 5 < D.path (D.size 0) 3
  --> pos : ∀ i < D.size 0 + 1, ∀ k < 3, 0 ≤ D.path i k;  cuts : ∀ j < D.pos 0 0 3 + 1, (D.cut j).Ok
  --> step : ∀ i < D.size 0, D.path i 0 ≤ D.path (i + 1) 0 ∧ D.path i 4 = 1 ∧ D.path i (D.size (i + 1) + 4) < 0 ∧ ∀ l < D.size (i + 1), have e := edge D.toPar (D.weight i l) (D.path i) (D.path (i + 1)); e (D.path i) l < 0 ∧ e (D.path (i + 1)) l < 0
  have R (n : ℕ) := (exists_rig H g0 (θ := 1 / (n + 1)) (by positivity)).some
  --> R : (n : ℕ) → Rig D.toPar P (1 / (↑n + 1))
  obtain ⟨Ok, rules⟩ := Gen.core (R · |>.stock) fun θ h =>
    (tendsto_one_div_add_atTop_nhds_zero_nat.eventually_le_const h).mono fun n => fine_mono (R n).fine
  --> Ok : ((n : ℕ) → Gen.Barrier (R n).stock.J) → Prop;  rules : Gen.Rules (fun x => (R x).stock) Ok
  have u {i W} (h : i < D.size 0 + 1) : Gen.Uniform (R · |>.stock) (R · |>.barrier (D.path i) W) := ⟨_, fun n => (R n).tame _ _ (pos i h 0 three_pos)⟩
  suffices ∀ i ≤ D.size 0, Ok (R · |>.barrier (D.path i) 0) from rules.lower (this 0 bot_le) fun n => ⟨τ0, by simp [Rig.barrier, quad]⟩
  intro i hi
  --> i : ℕ;  hi : i ≤ D.size 0
  induction hi using Nat.decreasingInduction with
  | self =>
    --> ⊢ Ok fun x => (R x).barrier (D.path (D.size 0)) 0
    refine rules.start (u (lt_add_one _)) (safe R hP γ0 h0 (pos _ (lt_add_one _) 1 (by simp)) h2 h3) fun n => ⟨rfl, (·.elim 2 0), fun X => ?_⟩
    --> n : ℕ;  X : (R n).stock.J × Bool → ℝ
    --> ⊢ ((R n).barrier (D.path (D.size 0)) 0).val X ≤ ((R n).barrier (D.path (D.size 0)) 2).val X + (∑ i, (fun x => Option.elim x 2 0) i * (X (i, true) - X (i, false))) ^ 2
    simp [Rig.val_eq, Rig.mag, Fintype.sum_prod_type]; linarith only []
  | of_succ i hi ih =>
    --> hi : i < D.size 0;  ih : Ok fun x => (R x).barrier (D.path (i + 1)) 0
    obtain ⟨hτ, h0, h1, h⟩ := step i hi
    --> hτ : D.path i 0 ≤ D.path (i + 1) 0;  h0 : D.path i 4 = 1;  h1 : D.path i (D.size (i + 1) + 4) < 0
    --> h : ∀ l < D.size (i + 1), have e := edge D.toPar (D.weight i l) (D.path i) (D.path (i + 1)); e (D.path i) l < 0 ∧ e (D.path (i + 1)) l < 0
    exact rules.step (u (by omega)) (u (i := i + 1) (by omega)) (fun _ => hτ) (leads R hP γ0 M0 (pos _ (by omega)) (pos _ (by omega)) h0 h1 (D.round cuts <| h · ·)) ih

end
end CS.Sos

end

section -- Stab.Basic


/-! Matrices acting on families of vectors, and their tensor products with bilinear forms. -/

namespace CS.Stab
open Finset Matrix Kronecker Trial
noncomputable section

variable {α ι κ σ τ X Y : Type} [AddCommGroup X] [Module ℝ X] [AddCommGroup Y] [Module ℝ Y]

abbrev BF (X : Type) [AddCommGroup X] [Module ℝ X] := X →ₗ[ℝ] X →ₗ[ℝ] ℝ

section
variable (f : X →ₗ[ℝ] Y) (x y : X)
@[scoped simp high] theorem lin_add : f (x + y) = f x + f y := f.map_add ..
@[scoped simp high] theorem lin_sub : f (x - y) = f x - f y := f.map_sub ..
@[scoped simp high] theorem lin_smul (c : ℝ) : f (c • x) = c • f x := f.map_smul ..
@[scoped simp high] theorem lin_sum (s : Finset ι) (x : ι → X) : f (∑ i ∈ s, x i) = ∑ i ∈ s, f (x i) := map_sum ..
end

class Bil (B : X → X → ℝ) : Prop where
  ex : ∃ A : BF X, B = fun x y => A x y

class Symm (B : X → X → ℝ) : Prop extends Bil B where
  comm : ∀ x y, B x y = B y x

theorem Bil.of {B : X → X → ℝ} (h : ∀ (c : ℝ) x y z, B (x + y) z = B x z + B y z ∧ B (c • x) y = c * B x y ∧
    B x (y + z) = B x y + B x z ∧ B x (c • y) = c * B x y) : Bil B :=
  ⟨.mk₂ ℝ B (h 0 · · · |>.1) (h · · · 0 |>.2.1) (h 0 · · · |>.2.2.1) (h · · · 0 |>.2.2.2), rfl⟩

section
variable (A B : X → X → ℝ) (c : ℝ)
instance (A : BF X) : Bil fun x y => A x y := ⟨A, rfl⟩
instance (f : X →ₗ[ℝ] ℝ) : Symm fun x y => f x * f y := { ex := ⟨f.smulRight f, rfl⟩, comm _ _ := mul_comm .. }

instance [a : Symm A] : Symm fun x y => c * A x y where
  ex := by obtain ⟨A, rfl⟩ := a.ex; /-> A : BF X;  a : Symm fun x y => (A x) y  ⊢ ∃ A_1, (fun x y => c * (fun x y => (A x) y) x y) = fun x y => (A_1 x) y -/ exact ⟨c • A, rfl⟩
  comm _ _ := by rw [a.comm]

instance [a : Symm A] [b : Symm B] : Symm fun x y => A x y + B x y where
  ex := by obtain ⟨A, rfl⟩ := a.ex; obtain ⟨B, rfl⟩ := b.ex; /-> A : BF X;  a : Symm fun x y => (A x) y;  B : BF X;  b : Symm fun x y => (B x) y  ⊢ ∃ A_1, (fun x y => (fun x y => (A x) y) x y + (fun x y => (B x) y) x y) = fun x y => (A_1 x) y -/ exact ⟨A + B, rfl⟩
  comm _ _ := by rw [a.comm, b.comm]

instance [Symm A] [Symm B] : Symm fun x y => A x y - B x y := by
  simp only [sub_eq_add_neg, ← neg_one_mul (B _ _)]; /-> ⊢ Symm fun x y => A x y + -1 * B x y -/ infer_instance
end

def pw (x y : ℝ) : ℝ := Real.exp (Real.log x * y)

def sym (A : Matrix ι ι ℝ) : Matrix ι ι ℝ := of fun i j => (A i j + A j i) / 2

@[simp] theorem sym_T (A : Matrix ι ι ℝ) : (sym A)ᵀ = sym A := by ext; /-> i✝ j✝ : ι  ⊢ (sym A)ᵀ i✝ j✝ = sym A i✝ j✝ -/ simp [sym, add_comm]

def shift (c a b : ℕ) : Matrix (Fin a) (Fin b) ℝ := of fun i j => if i + c = j then 1 else 0

def Core {D} (c : Fin (D + 1) → ℝ) : Prop := ∀ a : Fin _, a < D ∨ c a = 0

def Cores {D} (c : ι × Fin (D + 1) → ℝ) : Prop := ∀ p, Core fun a => c (p, a)

def Block {D} (A : Matrix (ι × Fin (D + 1)) (ι × Fin (D + 1)) ℝ) : Prop :=
  ∀ p (a : Fin _) q (b : Fin _), (a < D ∧ b < D ∨ a.1 = b) ∨ A (p, a) (q, b) = 0

variable [Fintype ι] [Fintype κ] [Fintype σ] [Fintype τ]

def Pos (A : Matrix ι ι ℝ) : Prop := ∀ x : ι → ℝ, 0 ≤ ∑ i, ∑ j, x i * A i j * x j

def lc (a : ι → ℝ) : (ι → X) →ₗ[ℝ] X where
  toFun x := ∑ i, a i • x i
  map_add' := by simp [sum_add_distrib]
  map_smul' c := by simp [smul_sum, smul_comm c]

def act (A : Matrix ι κ ℝ) : (κ → X) →ₗ[ℝ] ι → X := .pi fun i => lc (A i)

def qf (C : Matrix ι κ ℝ) (B : α → α → ℝ) (x : ι → α) (y : κ → α) : ℝ := ∑ i, ∑ j, C i j * B (x i) (y j)

section Act
variable (a b : ι → ℝ) (A B : Matrix ι κ ℝ) (x : ι → X) (y : κ → X) (c : ℝ)

theorem lc_def : lc a x = ∑ i, a i • x i := rfl
theorem act_def : act A y = fun i => ∑ j, A i j • y j := rfl
theorem act_apply (i) : act A y i = lc (A i) y := rfl
@[simp] theorem lc_add : lc (a + b) x = lc a x + lc b x := by simp [lc_def, add_smul, sum_add_distrib]
@[simp] theorem lc_sub : lc (a - b) x = lc a x - lc b x := by simp [lc_def, sub_smul]
@[simp] theorem lc_smul : lc (c • a) x = c • lc a x := by simp [lc_def, smul_sum, smul_smul]
@[simp] theorem act_add : act (A + B) y = act A y + act B y := funext fun _ => lc_add ..
@[simp] theorem act_sub : act (A - B) y = act A y - act B y := funext fun _ => lc_sub ..
@[simp] theorem act_smul : act (c • A) y = c • act A y := funext fun _ => lc_smul ..

@[simp] theorem lc_vecMul : lc (a ᵥ* A) y = lc a (act A y) := by
  simp only [act_def, lc_def, vecMul, dotProduct, sum_smul, smul_sum, smul_smul]; /-> ⊢ ∑ x, ∑ i, (a i * A i x) • y x = ∑ x, ∑ x_1, (a x * A x x_1) • y x_1 -/ exact sum_comm

@[simp] theorem act_mul (C : Matrix σ ι ℝ) : act (C * A) y = act C (act A y) := funext fun _ => lc_vecMul ..
@[simp] theorem act_diag [DecidableEq ι] : act (diagonal a) x = fun i => a i • x i := by simp [act_def, diagonal]
@[simp] theorem act_one [DecidableEq ι] : act (1 : Matrix ι ι ℝ) x = x := by simp [act_def, one_apply]
theorem map_lc (f : X →ₗ[ℝ] Y) : f (lc a x) = lc a fun i => f (x i) := by simp [lc_def]
theorem map_act (f : X →ₗ[ℝ] Y) (i) : f (act A y i) = act A (fun j => f (y j)) i := map_lc ..

theorem act_kron (C : Matrix σ τ ℝ) (z : κ × τ → X) (i) : act (A ⊗ₖ C) z i = act A (fun j => act C fun l => z (j, l)) i.1 i.2 := by
  simp [act_def, Fintype.sum_prod_type, smul_sum, smul_smul]

theorem act_shift {c a b} (h : a + c ≤ b) (x : Fin b → X) : act (shift c a b) x = fun i => x ⟨i.1 + c, by omega⟩ :=
  funext fun i => by rw [act_apply, lc_def, Fintype.sum_eq_single ⟨i + c, by omega⟩] <;> simp +contextual [shift, Fin.ext_iff, @eq_comm _ (i + c)]

end Act

section Qf
variable (C D : Matrix ι κ ℝ) (A B : α → α → ℝ) (x : ι → α) (y : κ → α) (c : ℝ)

@[simp] theorem qf_add : qf (C + D) B x y = qf C B x y + qf D B x y := by simp [qf, add_mul, sum_add_distrib]
@[simp] theorem qf_sub : qf (C - D) B x y = qf C B x y - qf D B x y := by simp [qf, sub_mul]
@[simp] theorem qf_smul : qf (c • C) B x y = c * qf C B x y := by simp [qf, Finset.mul_sum, mul_assoc]

@[simp] theorem qf_sum (C : σ → Matrix ι κ ℝ) : qf (∑ s, C s) B x y = ∑ s, qf (C s) B x y :=
  map_sum (AddMonoidHom.mk' (qf · B x y) (by simp)) ..

@[simp] theorem qf_fun_add : qf C (fun a b => A a b + B a b) x y = qf C A x y + qf C B x y := by simp [qf, mul_add, sum_add_distrib]
@[simp] theorem qf_fun_sub : qf C (fun a b => A a b - B a b) x y = qf C A x y - qf C B x y := by simp [qf, mul_sub]
@[simp] theorem qf_fun_mul : qf C (fun a b => c * B a b) x y = c * qf C B x y := by simp [qf, Finset.mul_sum, mul_left_comm]

@[simp] theorem qf_fun_sum (B : σ → α → α → ℝ) : qf C (fun a b => ∑ s, B s a b) x y = ∑ s, qf C (B s) x y := by
  simp only [qf, Finset.mul_sum, sum_comm (t := univ (α := σ))]

theorem qf_diag [DecidableEq ι] (a y) : qf (diagonal a) B x y = ∑ i, a i * B (x i) (y i) := by simp [qf, diagonal]
theorem qf_one [DecidableEq ι] (y : ι → α) : qf 1 B x y = ∑ i, B (x i) (y i) := by simp [qf, one_apply]

theorem qf_kron (D : Matrix σ σ ℝ) (x y) : qf (C ⊗ₖ D) B x y = qf C (qf D B) (fun i a => x (i, a)) fun i a => y (i, a) := by
  simp only [qf, Fintype.sum_prod_type, Finset.mul_sum, kroneckerMap_apply, mul_assoc, sum_comm (s := univ (α := σ)) (t := univ (α := κ))]

theorem qf_comp {β} (f g : α → β) (B) : qf C B (fun i => f (x i)) (fun i => g (y i)) = qf C (fun a b => B (f a) (g b)) x y := rfl

end Qf

section Lin
variable (C : Matrix ι κ ℝ) (B : X → X → ℝ) [h : Bil B] (x x' : ι → X) (y y' : κ → X) (c : ℝ)

@[simp] theorem qf_lin : qf C B (x + x') y = qf C B x y + qf C B x' y ∧ qf C B (x - x') y = qf C B x y - qf C B x' y := by
  obtain ⟨B, rfl⟩ := h; /-> B : BF X  ⊢ qf C (fun x y => (B x) y) (x + x') y = qf C (fun x y => (B x) y) x y + qf C (fun x y => (B x) y) x' y ∧ qf C (fun x y => (B x) y) (x - x') y = qf C (fun x y => (B x) y) x y - qf C (fun x y => (B x) y) x' y -/ simp [qf, mul_add, mul_sub, sum_add_distrib]

@[simp] theorem qf_lin' : qf C B x (y + y') = qf C B x y + qf C B x y' ∧ qf C B x (y - y') = qf C B x y - qf C B x y' := by
  obtain ⟨B, rfl⟩ := h; /-> B : BF X  ⊢ qf C (fun x y => (B x) y) x (y + y') = qf C (fun x y => (B x) y) x y + qf C (fun x y => (B x) y) x y' ∧ qf C (fun x y => (B x) y) x (y - y') = qf C (fun x y => (B x) y) x y - qf C (fun x y => (B x) y) x y' -/ simp [qf, mul_add, mul_sub, sum_add_distrib]

@[simp] theorem qf_hom : qf C B (c • x) y = c * qf C B x y ∧ qf C B x (c • y) = c * qf C B x y := by
  obtain ⟨B, rfl⟩ := h; /-> B : BF X  ⊢ qf C (fun x y => (B x) y) (c • x) y = c * qf C (fun x y => (B x) y) x y ∧ qf C (fun x y => (B x) y) x (c • y) = c * qf C (fun x y => (B x) y) x y -/ simp [qf, Finset.mul_sum, mul_left_comm]

instance (C : Matrix ι ι ℝ) : Bil (qf C B) := .of (by simp)

theorem qf_outer (a b) : qf (vecMulVec a b) B x y = B (lc a x) (lc b y) := by
  obtain ⟨B, rfl⟩ := h; simp only [lc_def a, lin_sum, LinearMap.sum_apply]
  --> B : BF X  ⊢ qf (vecMulVec a b) (fun x y => (B x) y) x y = ∑ d, (B (a d • x d)) ((lc b) y)
  simp [qf, lc_def, vecMulVec, mul_assoc, mul_left_comm]

theorem qf_mul (A : Matrix κ σ ℝ) (y) : qf (C * A) B x y = qf C B x (act A y) := by
  obtain ⟨B, rfl⟩ := h; /-> B : BF X  ⊢ qf (C * A) (fun x y => (B x) y) x y = qf C (fun x y => (B x) y) x ((act A) y) -/ simp [qf, act_def, mul_apply, Finset.mul_sum, Finset.sum_mul, mul_assoc, sum_comm (s := univ (α := σ))]

theorem qf_mul' (A : Matrix σ ι ℝ) (x) : qf (A * C) B x y = qf C B (act Aᵀ x) y := by
  obtain ⟨B, rfl⟩ := h
  --> B : BF X  ⊢ qf (A * C) (fun x y => (B x) y) x y = qf C (fun x y => (B x) y) ((act Aᵀ) x) y
  simp [qf, act_def, mul_apply, Finset.mul_sum, Finset.sum_mul, sum_comm (s := univ (α := σ))]
  --> ⊢ ∑ x_1, ∑ y_1, ∑ x_2, A x_2 y_1 * C y_1 x_1 * (B (x x_2)) (y x_1) = ∑ x_1, ∑ x_2, ∑ i, C x_1 x_2 * (A i x_1 * (B (x i)) (y x_2))
  rw [sum_comm]; /-> ⊢ ∑ y_1, ∑ x_1, … = … -/ simp only [mul_assoc, mul_left_comm]

@[simp] theorem qf_conj (A : Matrix ι σ ℝ) (A' : Matrix κ τ ℝ) (x y) : qf (Aᵀ * C * A') B x y = qf C B (act A x) (act A' y) := by
  rw [qf_mul, qf_mul']; /-> ⊢ qf C B ((act Aᵀᵀ) x) ((act A') y) = qf C B ((act A) x) ((act A') y) -/ rfl

@[simp] theorem qf_conj' (A : Matrix ι σ ℝ) (A' : Matrix κ τ ℝ) (x y) : qf (Aᵀ * (C * A')) B x y = qf C B (act A x) (act A' y) := by
  rw [← Matrix.mul_assoc, qf_conj]

theorem qf_adj [DecidableEq ι] [DecidableEq κ] : qf 1 B (act Cᵀ x) y = qf 1 B x (act C y) := by simp [← qf_mul, ← qf_mul']

theorem gram {C : Matrix ι κ ℝ} {x y} (e : ∀ i j, C i j = B (x i) (y j)) (a b) : B (lc a x) (lc b y) = a ᵥ* C ⬝ᵥ b := by
  rw [← qf_outer B, qf, sum_comm]; /-> ⊢ ∑ y_1, ∑ x_1, vecMulVec a b x_1 y_1 * B (x x_1) (y y_1) = a ᵥ* C ⬝ᵥ b -/ simp [vecMul, dotProduct, vecMulVec, e, Finset.sum_mul, mul_right_comm _ (b _)]

instance : Symm (X := ℝ) (· * ·) := { ex := ⟨LinearMap.mul ℝ ℝ, rfl⟩, comm := mul_comm }

end Lin

variable {C D : Matrix ι ι ℝ}

theorem pos_iff : Pos C ↔ ∀ x, 0 ≤ x ᵥ* C ⬝ᵥ x :=
  forall_congr' fun _ => by rw [sum_comm]; /-> ⊢ 0 ≤ ∑ y, ∑ x, x✝ x * C x y * x✝ y ↔ 0 ≤ x✝ ᵥ* C ⬝ᵥ x✝ -/ simp [vecMul, dotProduct, Finset.sum_mul]

theorem Pos.psd (h : Pos C) : PSD fun i j => C i j + C j i := ⟨by simp [add_comm], fun x => by
  --> ⊢ 0 ≤ bil (fun i j => C i j + C j i) x x
  simp only [bil, avg_add, avg_comm x x fun i j => C j i]
  --> ⊢ 0 ≤ (avg x fun a => avg x (C a)) + avg x fun b => avg x fun a => C b a
  simpa [avg_fintype, Finset.mul_sum, mul_assoc, mul_comm (C _ _)] using h x⟩

theorem Pos.schur (h : Pos C) (B : X → X → ℝ) [Bil B] (x) (hB : ∀ a, 0 ≤ B (lc a x) (lc a x)) : 0 ≤ qf (C + Cᵀ) B x x := by
  have : Pos (of fun i j => B (x i) (x j)) := pos_iff.2 fun a => (hB _).trans_eq (gram B (fun _ _ => rfl) a a)
  have := (h.psd.mul this.psd).2 (atoms 1 id)
  --> this : 0 ≤ bil (fun a b => (C a b + C b a) * (of (fun i j => B (x i) (x j)) a b + of (fun i j => B (x i) (x j)) b a)) (atoms 1 id) (atoms 1 id)
  simp only [bil, atoms_avg, Pi.one_apply, one_mul, id, of_apply, mul_add (_ + _), sum_add_distrib] at this
  --> this : 0 ≤ ∑ x_1, ∑ x_2, (C x_1 x_2 + C x_2 x_1) * B (x x_1) (x x_2) + ∑ x_1, ∑ x_2, (C x_1 x_2 + C x_2 x_1) * B (x x_2) (x x_1)
  nth_rw 2 [sum_comm] at this
  --> this : 0 ≤ … + ∑ y, ∑ x_1, (C x_1 y + C y x_1) * B (x y) (x x_1)
  simpa [qf, add_comm] using this

theorem Pos.tensor (h : Pos C) (B : X → X → ℝ) [b : Symm B] (hB : ∀ x, 0 ≤ B x x) (x) : 0 ≤ qf C B x x := by
  have : qf Cᵀ B x x = qf C B x x := sum_comm.trans (by simp [qf, b.comm])
  simpa [this] using h.schur B x fun _ => hB _

theorem Pos.tensor' (h : Pos C) (e : Cᵀ = C) (B : X → X → ℝ) (x) (hB : ∀ a, 0 ≤ B (lc a x) (lc a x)) (_ : Bil B) : 0 ≤ qf C B x x := by
  simpa [e] using h.schur B x hB

theorem Pos.isUnit [DecidableEq ι] (h : Pos (D * C - 1)) : IsUnit C := by
  refine mulVec_injective_iff_isUnit.1 ((injective_iff_map_eq_zero C.mulVecLin).2 fun x (e : C *ᵥ x = 0) => ?_)
  --> x : ι → ℝ;  e : C *ᵥ x = 0  ⊢ x = 0
  refine dotProduct_self_eq_zero.1 (le_antisymm ?_ (sum_nonneg fun _ _ => mul_self_nonneg _))
  --> ⊢ x ⬝ᵥ x ≤ 0
  simpa [← dotProduct_mulVec, sub_mulVec, ← mulVec_mulVec, e] using pos_iff.1 h x

theorem psd_form (B : X → X → ℝ) [b : Symm B] (hB : ∀ x, 0 ≤ B x x) (f : α → X) : PSD fun u v => B (f u) (f v) := by
  refine ⟨fun _ _ => b.comm .., fun x => ?_⟩
  --> x : α →₀ ℝ  ⊢ 0 ≤ bil (fun u v => B (f u) (f v)) x x
  obtain ⟨B, rfl⟩ := b.ex
  --> B : BF X;  b : Symm fun x y => (B x) y;  hB : ∀ (x : X), 0 ≤ (fun x y => (B x) y) x x
  --> ⊢ 0 ≤ bil (fun u v => (fun x y => (B x) y) (f u) (f v)) x x
  rw [bil, avg_comm]; /-> ⊢ 0 ≤ avg x fun b => avg x fun a => (fun x y => (B x) y) (f a) (f b) -/ simpa [avg_eq_sum] using hB (∑ u ∈ x.support, x u • f u)

end
end CS.Stab

end

section -- Stab.Spec


/-! Written by stab/dsl.py. -/

namespace CS.Stab
open Matrix Kronecker
noncomputable section

class Lev where
  (n D F q I Jx nb Lz Lg Lk low run no Do Fo : ℕ)
  m  : ℝ
  Z (i0 : (Fin 2)) : Matrix (Fin no) (Fin n) ℝ
  P  : Matrix (Fin q) (Fin D) ℝ
  E0  : Matrix (Fin D) (Fin D) ℝ
  be (i7 : (Fin nb)) : Matrix (Fin q) (Fin D) ℝ
  gi  : ℝ
  go  : ℝ
  yk  : ℝ
  dc  : ℝ
  dn  : (Fin D) → ℝ
  rnd (i0 : ℝ) : ℝ
  hh  : ℝ
  Hh  : Matrix (Fin (D + (1 : ℕ))) (Fin (D + (1 : ℕ))) ℝ
  sc  : (Fin D) → ℝ
  Nl  : Matrix (Fin D) (Fin D) ℝ
  Nu  : Matrix (Fin D) (Fin D) ℝ
  Wt  : Matrix (Fin q) (Fin q) ℝ
  Wq  : Matrix (Fin q) (Fin q) ℝ
  W0  : Matrix ((Fin q) × (Fin (D + (1 : ℕ)))) ((Fin q) × (Fin (D + (1 : ℕ)))) ℝ
  tm  : ((Fin q) × (Fin (D + (1 : ℕ)))) → ℝ
  xy  : ℝ
  V  : Matrix ((Fin Fo) × (Fin q)) (Fin F) ℝ
  oi  : (Fin F) → ℝ
  pF  : (Fin F) → ℝ
  L  : Matrix (Fin F) (Fin F) ℝ
  N  : Matrix ((Fin F) × (Fin (D + (1 : ℕ)))) ((Fin F) × (Fin (D + (1 : ℕ)))) ℝ
  bm  : ℝ
  lx (i22 : (Fin no)) (i23 : (Fin 2)) : ℝ
  lb (i24 : (Fin no)) : Matrix (Fin 2) ((Fin Lk) × (Fin 2)) ℝ
  zs (i0 : (Fin Lz)) : ((Fin Fo) × ((Fin q) × (Fin (D + (1 : ℕ)))))
  gz (i1 : (Fin Lg)) : ((Fin F) × (Fin (D + (1 : ℕ))))
  kw (i2 : (Fin no)) (i3 : (Fin Lk)) : ((Fin n) × (Fin 2))
  G0 (w : (Fin n)) : Matrix (Fin D) (Fin D) ℝ
  H0 (w : (Fin n)) : Matrix (Fin D) (Fin D) ℝ
  fh (w : (Fin n)) : Matrix (Fin 2) (Fin (D + (1 : ℕ))) ℝ
  c1 (w : (Fin n)) : (Fin 2) → ℝ
  ig (w : (Fin n)) : Matrix (Fin 2) (Fin 2) ℝ
  ab (w : (Fin n)) : (Fin 2) → ℝ
  nu (w : (Fin n)) : (Fin 2) → ℝ
  mu (w : (Fin n)) : Matrix (Fin 2) (Fin 2) ℝ
  rho (w : (Fin n)) : Matrix (Fin 2) (Fin 2) ℝ
  cp (w : (Fin n)) : (Fin 2) → ℝ
  R (w : (Fin n)) : Matrix (Fin 2) (Fin 2) ℝ
  phi (w : (Fin n)) : (Fin 2) → ℝ
  U (w : (Fin n)) : Matrix (Fin I) (Fin I) ℝ
  bq (w : (Fin n)) : ℝ
  gs (w : (Fin n)) (i0 : (Fin 2)) (i1 : (Fin 2)) : Matrix (Fin I) (Fin I) ℝ
  gm (w : (Fin n)) (i4 : (Fin 2)) : Matrix (Fin I) (Fin I) ℝ
  eb (w : (Fin n)) : (Fin ((I + Jx) + (1 : ℕ))) → ℝ
  fl (w : (Fin n)) : Matrix (Fin 2) (Fin ((I + Jx) + (1 : ℕ))) ℝ
  A0 (w : (Fin n)) : Matrix (Fin Fo) (Fin Fo) ℝ
  de (w : (Fin n)) : ℝ
  yv (w : (Fin n)) : ((Fin Fo) × (Fin q)) → ℝ
  Km (w : (Fin n)) : Matrix (Fin F) (Fin F) ℝ
  K (w : (Fin n)) : Matrix (Fin F) (Fin F) ℝ
  eM (w : (Fin n)) : ℝ
  ek (w : (Fin n)) : (Fin 2) → ℝ
  eh (w : (Fin n)) : Matrix (Fin 2) (Fin (D + (1 : ℕ))) ℝ
  fq (w : (Fin n)) : Matrix (Fin 2) (Fin ((I + Jx) + (1 : ℕ))) ℝ
  Mh (w : (Fin n)) (i22 : (Fin 2)) : Matrix (Fin (D + (1 : ℕ))) (Fin (D + (1 : ℕ))) ℝ
  sco  : (Fin Do) → ℝ
  Nlo  : Matrix (Fin Do) (Fin Do) ℝ
  Nuo  : Matrix (Fin Do) (Fin Do) ℝ
  Lo  : Matrix (Fin Fo) (Fin Fo) ℝ
  No  : Matrix ((Fin Fo) × (Fin (Do + (1 : ℕ)))) ((Fin Fo) × (Fin (Do + (1 : ℕ)))) ℝ
  Ko (i9 : (Fin no)) : Matrix (Fin Fo) (Fin Fo) ℝ
  c1o (i12 : (Fin no)) : (Fin 2) → ℝ
  igo (i14 : (Fin no)) : Matrix (Fin 2) (Fin 2) ℝ
  pFo  : (Fin Fo) → ℝ
  hho  : ℝ
  Hho  : Matrix (Fin (Do + (1 : ℕ))) (Fin (Do + (1 : ℕ))) ℝ
  eMo (i20 : (Fin no)) : ℝ
  eko (i21 : (Fin no)) : (Fin 2) → ℝ
  Mho (i23 : (Fin no)) (i24 : (Fin 2)) : Matrix (Fin (Do + (1 : ℕ))) (Fin (Do + (1 : ℕ))) ℝ
namespace Lev
def pm [Lev] (u : (Fin 2)) : ℝ := ((1 : ℝ) - ((2 : ℝ) * (Nat.cast (u).val : ℝ)))
def bb [Lev] (k : ℕ) : ℝ := (∏ i0 ∈ Finset.range k, ((1 : ℝ) - (m / ((Nat.cast i0 : ℝ) + (1 : ℝ)))))
def kk [Lev] (k : ℕ) : ℝ := (if (m = (Nat.cast k : ℝ)) then (0 : ℝ) else ((bb k) / (m - (Nat.cast k : ℝ))))
def ki [Lev]  : (Fin ((I + Jx) + (1 : ℕ))) → ℝ := (fun (i0 : (Fin ((I + Jx) + (1 : ℕ)))) => ((m - (Nat.cast (i0).val : ℝ)) / (bb (i0).val)))
def E [Lev]  : Matrix (Fin D) (Fin D) ℝ := (sym E0)
def B [Lev]  : Matrix (Fin (D + (1 : ℕ))) (Fin D) ℝ := ((((shift (0 : ℕ) (D + (1 : ℕ)) D) * (diagonal sc) :) * ((1 : Matrix (Fin D) (Fin D) ℝ) - Nl) :) * ((1 : Matrix (Fin D) (Fin D) ℝ) - Nu) :)
def Bo [Lev]  : Matrix (Fin (Do + (1 : ℕ))) (Fin Do) ℝ := ((((shift (0 : ℕ) (Do + (1 : ℕ)) Do) * (diagonal sco) :) * ((1 : Matrix (Fin Do) (Fin Do) ℝ) - Nlo) :) * ((1 : Matrix (Fin Do) (Fin Do) ℝ) - Nuo) :)
def N2 [Lev]  : Matrix (Fin D) (Fin D) ℝ := (Nl * Nl :)
def N4 [Lev]  : Matrix (Fin D) (Fin D) ℝ := (N2 * N2 :)
def N8 [Lev]  : Matrix (Fin D) (Fin D) ℝ := (N4 * N4 :)
def P2 [Lev]  : Matrix (Fin q) (Fin D) ℝ := (((P * ((1 : Matrix (Fin D) (Fin D) ℝ) + Nu) :) * ((1 : Matrix (Fin D) (Fin D) ℝ) + Nl) :) * ((1 : Matrix (Fin D) (Fin D) ℝ) + N2) :)
def P8 [Lev]  : Matrix (Fin q) (Fin D) ℝ := ((P2 * ((1 : Matrix (Fin D) (Fin D) ℝ) + N4) :) * ((1 : Matrix (Fin D) (Fin D) ℝ) + N8) :)
def pt [Lev]  : Matrix (Fin q) (Fin (D + (1 : ℕ))) ℝ := ((P8 * (diagonal (fun (i0 : (Fin D)) => ((1 : ℝ) / (sc i0)))) :) * (shift (0 : ℕ) D (D + (1 : ℕ))) :)
def EB [Lev]  : Matrix (Fin D) (Fin (D + (1 : ℕ))) ℝ := (E * Bᵀ :)
def Ec [Lev]  : Matrix (Fin (D + (1 : ℕ))) (Fin (D + (1 : ℕ))) ℝ := (B * EB :)
def Eh [Lev]  : Matrix (Fin (D + (1 : ℕ))) (Fin (D + (1 : ℕ))) ℝ := (Ec - (diagonal (fun (i0 : (Fin (D + (1 : ℕ)))) => (if ((i0).val = D) then (1 : ℝ) else (0 : ℝ)))))
def pf [Lev]  : Matrix (Fin q) (Fin (D + (1 : ℕ))) ℝ := (pt * Eh :)
def zz [Lev]  : Matrix (Fin q) (Fin q) ℝ := (pf * ptᵀ :)
def zp [Lev]  : Matrix (Fin q) (Fin q) ℝ := (Matrix.of fun (i0 : (Fin q)) (i1 : (Fin q)) => (pw (zz i0 i1) (m - (1 : ℝ))))
def rv [Lev] (c : (Fin D)) : (Fin D) := ⟨((D - (1 : ℕ)) - (c).val) % D, Nat.mod_lt _ (by have := c.2; /-> this : ↑c < D  ⊢ 0 < D -/ omega)⟩
def rq [Lev] (p : (Fin q)) : (Fin q) := ⟨(((Do + q) - (1 : ℕ)) - (p).val) % q, Nat.mod_lt _ (by have := p.2; /-> this : ↑p < q  ⊢ 0 < q -/ omega)⟩
def tail [Lev] (a : (Fin (D + (1 : ℕ)))) : (Fin 2) := ⟨(((a).val + (1 : ℕ)) - D) % 2, Nat.mod_lt _ (by have := a.2; /-> this : ↑a < D + 1  ⊢ 0 < 2 -/ omega)⟩
def pD [Lev]  : (Fin (D + (1 : ℕ))) → ℝ := (fun (i0 : (Fin (D + (1 : ℕ)))) => (if ((D ≤ ((2 : ℕ) * (i0).val)) ∧ ((i0).val < D)) then (-1 : ℝ) else (1 : ℝ)))
def pq [Lev]  : (Fin q) → ℝ := (fun (i0 : (Fin q)) => (if (((rq i0)).val < (i0).val) then (-1 : ℝ) else (1 : ℝ)))
def pd [Lev]  : ((Fin q) × (Fin (D + (1 : ℕ)))) → ℝ := (fun (i0 : ((Fin q) × (Fin (D + (1 : ℕ))))) => ((pq i0.1) * (pD i0.2)))
def Rj [Lev]  : Matrix ((Fin q) × (Fin (D + (1 : ℕ)))) ((Fin q) × (Fin (D + (1 : ℕ)))) ℝ := (Matrix.of fun (i0 : ((Fin q) × (Fin (D + (1 : ℕ))))) (i1 : ((Fin q) × (Fin (D + (1 : ℕ))))) => (((zp i0.1 i1.1) * (if ((i0.2).val = (i1.2).val) then (1 : ℝ) else (0 : ℝ))) + ((pt i1.1 i0.2) * (((zp i0.1 i1.1) / (zz i0.1 i1.1)) * ((m - (1 : ℝ)) * (pf i0.1 i1.2))))))
def ev [Lev] (u : (Fin 2)) : Matrix (Fin q) (Fin q) ℝ := (diagonal (fun (i0 : (Fin q)) => (if ((u).val = (0 : ℕ)) then (0.0000000000001 : ℝ) else (0 : ℝ))))
def eg [Lev]  : ((Fin q) × (Fin (D + (1 : ℕ)))) → ℝ := (fun (i0 : ((Fin q) × (Fin (D + (1 : ℕ))))) => (((-0.0000000000002 : ℝ) / (zz i0.1 i0.1)) * (pf i0.1 i0.2)))
def Rr [Lev]  : Matrix ((Fin q) × (Fin (D + (1 : ℕ)))) ((Fin q) × (Fin (D + (1 : ℕ)))) ℝ := (Matrix.of fun (i0 : ((Fin q) × (Fin (D + (1 : ℕ))))) (i1 : ((Fin q) × (Fin (D + (1 : ℕ))))) => ((((ev (tail i1.2)) i0.1 i1.1) * (if ((i0.2).val = (i1.2).val) then (1 : ℝ) else (0 : ℝ))) + ((pt i1.1 i0.2) * (if ((i0.1).val = (i1.1).val) then (eg i1) else (0 : ℝ)))))
def Wn [Lev]  : Matrix ((Fin q) × (Fin (D + (1 : ℕ)))) ((Fin q) × (Fin (D + (1 : ℕ)))) ℝ := (Matrix.of fun (i0 : ((Fin q) × (Fin (D + (1 : ℕ))))) (i1 : ((Fin q) × (Fin (D + (1 : ℕ))))) => ((if (((i0.1).val = (i1.1).val) ∧ ((i0.2).val = (i1.2).val)) then (1 : ℝ) else (0 : ℝ)) + ((pq i1.1) * (if (((i0.1).val = ((rq i1.1)).val) ∧ ((i0.2).val = (i1.2).val)) then (1 : ℝ) else (0 : ℝ)))))
def RW [Lev]  : Matrix ((Fin q) × (Fin (D + (1 : ℕ)))) ((Fin q) × (Fin (D + (1 : ℕ)))) ℝ := (Rj * Wn :)
def WE [Lev]  : Matrix ((Fin q) × (Fin (D + (1 : ℕ)))) ((Fin q) × (Fin (D + (1 : ℕ)))) ℝ := (((1 : Matrix (Fin q) (Fin q) ℝ) ⊗ₖ Eh) * Wn :)
def Cr [Lev]  : Matrix ((Fin q) × (Fin (D + (1 : ℕ)))) ((Fin q) × (Fin (D + (1 : ℕ)))) ℝ := (RW + (Rr * Wn :))
def M1 [Lev]  : Matrix ((Fin q) × (Fin (D + (1 : ℕ)))) ((Fin q) × (Fin (D + (1 : ℕ)))) ℝ := (WEᵀ * Cr :)
def Ad [Lev]  : Matrix ((Fin q) × (Fin (D + (1 : ℕ)))) ((Fin q) × (Fin (D + (1 : ℕ)))) ℝ := (WEᵀ * RW :)
def Md [Lev]  : Matrix ((Fin q) × (Fin (D + (1 : ℕ)))) ((Fin q) × (Fin (D + (1 : ℕ)))) ℝ := (M1 - Ad)
def td [Lev]  : ((Fin q) × (Fin (D + (1 : ℕ)))) → ℝ := (tm ᵥ* Md :)
def Am [Lev]  : Matrix ((Fin q) × (Fin (D + (1 : ℕ)))) ((Fin q) × (Fin (D + (1 : ℕ)))) ℝ := ((M1 + Md) + ((2 : ℝ) • (vecMulVec td td) : Matrix ((Fin q) × (Fin (D + (1 : ℕ)))) ((Fin q) × (Fin (D + (1 : ℕ)))) ℝ))
def Ch [Lev]  : Matrix ((Fin q) × (Fin (D + (1 : ℕ)))) ((Fin q) × (Fin (D + (1 : ℕ)))) ℝ := ((Wt ⊗ₖ (1 : Matrix (Fin (D + (1 : ℕ))) (Fin (D + (1 : ℕ))) ℝ)) * Cr :)
def Wo [Lev]  : Matrix (Fin q) (Fin q) ℝ := (Wq * Wt :)
def tM [Lev]  : ((Fin q) × (Fin (D + (1 : ℕ)))) → ℝ := (tm ᵥ* M1 :)
def te [Lev]  : ((Fin q) × (Fin (D + (1 : ℕ)))) → ℝ := (fun (i0 : ((Fin q) × (Fin (D + (1 : ℕ))))) => (if (((i0.1).val + (i0.2).val) = (0 : ℕ)) then (1 : ℝ) else (0 : ℝ)))
def Jd [Lev]  : ((Fin q) × (Fin (D + (1 : ℕ)))) → ℝ := (fun (i0 : ((Fin q) × (Fin (D + (1 : ℕ))))) => (((if (m = (0 : ℝ)) then (0 : ℝ) else (2 : ℝ)) * (te i0)) - (1 : ℝ)))
def JW [Lev]  : Matrix ((Fin q) × (Fin (D + (1 : ℕ)))) ((Fin q) × (Fin (D + (1 : ℕ)))) ℝ := ((diagonal Jd) * W0ᵀ :)
def AW [Lev]  : Matrix ((Fin q) × (Fin (D + (1 : ℕ)))) ((Fin q) × (Fin (D + (1 : ℕ)))) ℝ := (Am * W0 :)
def WA [Lev]  : Matrix ((Fin q) × (Fin (D + (1 : ℕ)))) ((Fin q) × (Fin (D + (1 : ℕ)))) ℝ := (W0ᵀ * AW :)
def A2 [Lev] (w : (Fin n)) : Matrix (Fin 2) (Fin 2) ℝ := (((fh w) * Eh :) * (fh w)ᵀ :)
def fs [Lev] (w : (Fin n)) : (Fin 2) → ℝ := (fun (i0 : (Fin 2)) => (√(if ((i0).val = (0 : ℕ)) then ((A2 w) (0 : Fin 2) (0 : Fin 2)) else (((((A2 w) (0 : Fin 2) (1 : Fin 2)) ^ (2 : ℕ)) / ((A2 w) (0 : Fin 2) (0 : Fin 2))) - ((A2 w) (1 : Fin 2) (1 : Fin 2))))))
def fr [Lev] (w : (Fin n)) : Matrix (Fin 2) (Fin (D + (1 : ℕ))) ℝ := (Matrix.of fun (i0 : (Fin 2)) (i1 : (Fin (D + (1 : ℕ)))) => ((((fh w) i0 i1) - ((((Nat.cast (i0).val : ℝ) * ((A2 w) (0 : Fin 2) (1 : Fin 2))) / ((A2 w) (0 : Fin 2) (0 : Fin 2))) * ((fh w) (0 : Fin 2) i1))) / ((fs w) i0)))
def ff [Lev] (w : (Fin n)) : Matrix (Fin 2) (Fin (D + (1 : ℕ))) ℝ := ((fr w) * Eh :)
def un [Lev] (w : (Fin n)) : Matrix (Fin 2) (Fin D) ℝ := ((fr w) * B :)
def uu [Lev] (w : (Fin n)) : Matrix (Fin 2) (Fin q) ℝ := ((ff w) * ptᵀ :)
def G2 [Lev] (w : (Fin n)) : Matrix (Fin 2) (Fin 2) ℝ := (((un w) * (G0 w) :) * (un w)ᵀ :)
def Bn [Lev] (w : (Fin n)) : (Fin 2) → ℝ := (fun (i0 : (Fin 2)) => (((((G2 w) i0 (0 : Fin 2)) ^ (2 : ℕ)) - (((G2 w) i0 (1 : Fin 2)) ^ (2 : ℕ))) - ((((un w) * (H0 w) :) * (un w)ᵀ :) i0 i0)))
def rh [Lev] (w : (Fin n)) (u2 : (Fin 2)) (u : (Fin 2)) (s : (Fin 2)) : ℝ := (if ((u2).val = (0 : ℕ)) then (((mu w) (0 : Fin 2) u) * ((nu w) s)) else ((rho w) u s))
def gap [Lev] (w : (Fin n)) (u2 : (Fin 2)) (u : (Fin 2)) (s : (Fin 2)) : ℝ := (((rh w u2 u s) + ((pm u) * (((ab w) s) - ((G2 w) s s)))) - (abs ((G2 w) (0 : Fin 2) (1 : Fin 2))))
def ja [Lev] (w : (Fin n)) : (Fin 2) → ℝ := (fun (i0 : (Fin 2)) => ((1 : ℝ) + ((pm i0) * ((nu w) i0))))
def s0 [Lev] (w : (Fin n)) : ℝ := (((ab w) (0 : Fin 2)) / ((ja w) (0 : Fin 2)))
def s1 [Lev] (w : (Fin n)) : ℝ := ((((ab w) (1 : Fin 2)) / ((ja w) (1 : Fin 2))) / (s0 w))
def mx [Lev] (w : (Fin n)) : (Fin 2) → ℝ := (fun (i0 : (Fin 2)) => (((mu w) (0 : Fin 2) i0) / (s0 w)))
def wv [Lev] (w : (Fin n)) (r : ℝ) (r2 : ℝ) (k : ℕ) : ℝ := ((pw r m) * ((r2 / r) ^ k))
def tp [Lev] (w : (Fin n)) (r : ℝ) (k : ℕ) : ℝ := (max (r * ((-(s1 w)) ^ k)) (r * ((-(s1 w)) ^ (k + (1 : ℕ)))))
def tx [Lev] (w : (Fin n)) (r : ℝ) (k : ℕ) : ℝ := (max (tp w (r * ((mx w) (1 : Fin 2))) k) (tp w ((-r) * ((mx w) (0 : Fin 2))) k))
def sm [Lev] (w : (Fin n)) : ℝ := (pw (s0 w) m)
def ph [Lev] (w : (Fin n)) (r : ℝ) (k0 : ℕ) (k1 : ℕ) (k2 : ℕ) : ℝ := (max (tp w (r * (sm w)) k0) (max (tx w (r * (sm w)) k1) (max (tx w ((r * (sm w)) * ((mx w) (1 : Fin 2))) k2) (tx w ((r * (sm w)) * (((mx w) (1 : Fin 2)) ^ (k2 + (1 : ℕ)))) (0 : ℕ)))))
def lw [Lev] (w : (Fin n)) (k : ℕ) : ℝ := (((bb k) * (wv w ((ab w) (0 : Fin 2)) (-((ab w) (1 : Fin 2))) k)) / ((ab w) (0 : Fin 2)))
def fn [Lev] (w : (Fin n)) (r : ℝ) (k : ℕ) : ℝ := (r * (((bb k) * (wv w ((ja w) (0 : Fin 2)) ((ja w) (1 : Fin 2)) k)) / ((ja w) (0 : Fin 2))))
def Qe [Lev] (w : (Fin n)) (r : ℝ) (s : (Fin 2)) (k : ℕ) : ℝ := ((kk k) * (((pm s) * (wv w ((ab w) (0 : Fin 2)) (-((ab w) (1 : Fin 2))) k)) + (r * (wv w ((ja w) (0 : Fin 2)) ((ja w) (1 : Fin 2)) k))))
def er [Lev] (w : (Fin n)) : Matrix (Fin 2) (Fin (D + (1 : ℕ))) ℝ := ((eh w) - (vecMulVec ((eh w) *ᵥ ((ff w) (0 : Fin 2)) :) ((fr w) (0 : Fin 2))))
def ef [Lev] (w : (Fin n)) : Matrix (Fin 2) (Fin (D + (1 : ℕ))) ℝ := ((er w) * Ec :)
def eu [Lev] (w : (Fin n)) : Matrix (Fin 2) (Fin q) ℝ := ((ef w) * ptᵀ :)
def Ae [Lev] (w : (Fin n)) : Matrix (Fin 2) (Fin 2) ℝ := ((ef w) * (er w)ᵀ :)
def ej [Lev] (w : (Fin n)) (j : (Fin ((I + Jx) + (1 : ℕ)))) : (Fin 2) := ⟨((j).val - (I + (1 : ℕ))) % 2, Nat.mod_lt _ (by have := w.2; /-> this : ↑w < n  ⊢ 0 < 2 -/ omega)⟩
def ep [Lev] (w : (Fin n)) : ℝ := ((((phi w) (1 : Fin 2)) * ((s0 w) ^ (2 : ℕ))) / (sm w))
def Xe [Lev] (w : (Fin n)) (u : (Fin 2)) : ℝ := (((sm w) / (((ab w) (0 : Fin 2)) ^ (2 : ℕ))) * (if ((u).val = (0 : ℕ)) then (((eM w) ^ (2 : ℕ)) - (ep w)) else ((-2 : ℝ) * ((ep w) + ((eM w) * ((ek w) (0 : Fin 2)))))))
def Mq [Lev] (w : (Fin n)) (u : (Fin 2)) : Matrix (Fin (D + (1 : ℕ))) (Fin (D + (1 : ℕ))) ℝ := ((((fr w)ᵀ * (diagonal (fun (i0 : (Fin 2)) => ((((ek w) u) * ((pm i0) + ((nu w) i0))) + ((pm u) * ((ab w) i0))))) :) * (fr w) :) - (((er w)ᵀ * (diagonal (fun (i1 : (Fin 2)) => (((ek w) u) + ((pm u) * (if ((i1).val = (0 : ℕ)) then (eM w) else (-((ek w) (0 : Fin 2)))))))) :) * (er w) :))
def Qj [Lev] (w : (Fin n)) (s : (Fin 2)) : (Fin ((I + Jx) + (1 : ℕ))) → ℝ := (fun (i0 : (Fin ((I + Jx) + (1 : ℕ)))) => (if (((0 : ℝ) < (eM w)) ∧ (I < (i0).val)) then ((Nat.cast (s).val : ℝ) * ((((pw ((ja w) (0 : Fin 2)) m) * ((1 : ℝ) - m)) / (2 : ℝ)) * (Xe w (ej w i0)))) else (Qe w ((phi w) s) s (i0).val)))
def Qi [Lev] (w : (Fin n)) (s : (Fin 2)) (u : (Fin 2)) : (Fin I) → ℝ := (fun (i0 : (Fin I)) => (((((pm s) * (pm u)) * ((mu w) (0 : Fin 2) u)) * (lw w (i0).val)) - (fn w ((phi w) s) (i0).val)))
def up [Lev] (w : (Fin n)) : (Fin q) → ℝ := (fun (i0 : (Fin q)) => (pw ((uu w) (0 : Fin 2) i0) (m - (1 : ℝ))))
def tt [Lev] (w : (Fin n)) : (Fin q) → ℝ := (fun (i0 : (Fin q)) => (((uu w) (1 : Fin 2) i0) / ((uu w) (0 : Fin 2) i0)))
def va [Lev] (w : (Fin n)) : Matrix (Fin ((I + Jx) + (1 : ℕ))) (Fin q) ℝ := (Matrix.of fun (i0 : (Fin ((I + Jx) + (1 : ℕ)))) (i1 : (Fin q)) => (((up w) i1) * (((tt w) i1) ^ (i0).val)))
def gr [Lev] (w : (Fin n)) (j : (Fin ((I + Jx) + (1 : ℕ)))) : Matrix (Fin q) (Fin (D + (1 : ℕ))) ℝ := (Matrix.of fun (i0 : (Fin q)) (i1 : (Fin (D + (1 : ℕ)))) => ((((up w) i0) / ((uu w) (0 : Fin 2) i0)) * ((((m - (1 : ℝ)) * (((tt w) i0) ^ (j).val)) * ((ff w) (0 : Fin 2) i1)) + (((Nat.cast (j).val : ℝ) * (((tt w) i0) ^ ((j).val - (1 : ℕ)))) * (((ff w) (1 : Fin 2) i1) - (((tt w) i0) * ((ff w) (0 : Fin 2) i1)))))))
def Ps [Lev] (w : (Fin n)) : Matrix ((Fin ((I + Jx) + (1 : ℕ))) × (Fin (D + (1 : ℕ)))) ((Fin q) × (Fin (D + (1 : ℕ)))) ℝ := (Matrix.of fun (i0 : ((Fin ((I + Jx) + (1 : ℕ))) × (Fin (D + (1 : ℕ))))) (i1 : ((Fin q) × (Fin (D + (1 : ℕ))))) => ((((va w) i0.1 i1.1) * (if ((i0.2).val = (i1.2).val) then (1 : ℝ) else (0 : ℝ))) + ((pt i1.1 i0.2) * ((gr w i0.1) i1.1 i1.2))))
def Oq [Lev] (w : (Fin n)) (u : (Fin 2)) (p : (Fin q)) : (Fin (D + (1 : ℕ))) → ℝ := ((((up w) p) / ((uu w) (0 : Fin 2) p)) • ((((eu w) (0 : Fin 2) p) • ((ef w) u) : (Fin (D + (1 : ℕ))) → ℝ) + (((eu w) u p) • (((ef w) (0 : Fin 2)) + ((((m - (2 : ℝ)) * ((eu w) (0 : Fin 2) p)) / ((uu w) (0 : Fin 2) p)) • ((ff w) (0 : Fin 2)) : (Fin (D + (1 : ℕ))) → ℝ)) : (Fin (D + (1 : ℕ))) → ℝ)) : (Fin (D + (1 : ℕ))) → ℝ)
def kj [Lev] (w : (Fin n)) (j : (Fin ((I + Jx) + (1 : ℕ)))) : ℝ := (if (((0 : ℝ) < (eM w)) ∧ (I < (j).val)) then ((((Ae w) (ej w j) (ej w j)) - (((Ae w) (0 : Fin 2) (ej w j)) ^ (2 : ℕ))) / ((1 : ℝ) - m)) else (ki j))
def O0 [Lev] (w : (Fin n)) : Matrix (Fin ((I + Jx) + (1 : ℕ))) ((Fin q) × (Fin (D + (1 : ℕ)))) ℝ := (Matrix.of fun (i0 : (Fin ((I + Jx) + (1 : ℕ)))) (i1 : ((Fin q) × (Fin (D + (1 : ℕ))))) => (if (((0 : ℝ) < (eM w)) ∧ (I < (i0).val)) then ((Oq w (ej w i0) i1.1) i1.2) else (∑ i2 : (Fin (D + (1 : ℕ))), (((ff w) (0 : Fin 2) i2) * ((Ps w) (i0, i2) i1)))))
def Oe [Lev] (w : (Fin n)) : Matrix (Fin ((I + Jx) + (1 : ℕ))) ((Fin q) × (Fin (D + (1 : ℕ)))) ℝ := ((O0 w) * Wn :)
def ct [Lev] (w : (Fin n)) : Matrix (Fin ((I + Jx) + (1 : ℕ))) ((Fin q) × (Fin (D + (1 : ℕ)))) ℝ := ((Oe w) * JWᵀ :)
def cj [Lev] (w : (Fin n)) : Matrix (Fin ((I + Jx) + (1 : ℕ))) ((Fin q) × (Fin (D + (1 : ℕ)))) ℝ := ((ct w) * W0ᵀ :)
def Pat [Lev] (w : (Fin n)) : Matrix (Fin ((I + Jx) + (1 : ℕ))) ((Fin q) × (Fin (D + (1 : ℕ)))) ℝ := ((Oe w) + ((cj w) * Md :))
def res [Lev] (w : (Fin n)) : Matrix (Fin ((I + Jx) + (1 : ℕ))) ((Fin q) × (Fin (D + (1 : ℕ)))) ℝ := ((Oe w) - ((cj w) * Ad :))
def rn [Lev] (w : (Fin n)) (j : (Fin ((I + Jx) + (1 : ℕ)))) : ℝ := ((((((Oe w) + (res w)) j) ⬝ᵥ ((cj w) j) :) - (kj w j)) + ((2 : ℝ) * ((((res w) j) ⬝ᵥ tm :) ^ (2 : ℕ))))
def qe [Lev] (w : (Fin n)) (s : (Fin 2)) : (Fin ((I + Jx) + (1 : ℕ))) → ℝ := (fun (i0 : (Fin ((I + Jx) + (1 : ℕ)))) => ((((Qj w s) i0) * ((fl w) s i0)) / (((fl w) s i0) - (((Qj w s) i0) * ((eb w) i0)))))
def N0 [Lev] (w : (Fin n)) : Matrix (Fin (D + (1 : ℕ))) (Fin (D + (1 : ℕ))) ℝ := ((((ff w)ᵀ * (diagonal (fun (i0 : (Fin 2)) => (pm i0))) :) * (ff w) :) - Eh)
def Nc [Lev] (w : (Fin n)) : Matrix (Fin (D + (1 : ℕ))) (Fin (D + (1 : ℕ))) ℝ := ((((ff w)ᵀ * (diagonal (fun (i0 : (Fin 2)) => ((pm i0) + ((nu w) i0)))) :) * (ff w) :) - Eh)
def Ns [Lev] (w : (Fin n)) : Matrix (Fin (D + (1 : ℕ))) (Fin (D + (1 : ℕ))) ℝ := ((((fr w)ᵀ * (diagonal (fun (i0 : (Fin 2)) => ((pm i0) + ((nu w) i0)))) :) * (ff w) :) - (1 : Matrix (Fin (D + (1 : ℕ))) (Fin (D + (1 : ℕ))) ℝ))
def Gc [Lev] (w : (Fin n)) : Matrix (Fin (D + (1 : ℕ))) (Fin (D + (1 : ℕ))) ℝ := (((ff w)ᵀ * (diagonal (ab w)) :) * (ff w) :)
def Ui [Lev] (w : (Fin n)) (u : (Fin 2)) : Matrix (Fin I) (Fin ((I + Jx) + (1 : ℕ))) ℝ := ((U w) * (shift (u).val I ((I + Jx) + (1 : ℕ))) :)
def O1 [Lev] (w : (Fin n)) : Matrix (Fin I) (Fin q) ℝ := ((shift (0 : ℕ) I ((I + Jx) + (1 : ℕ))) * (va w) :)
def Ot [Lev] (w : (Fin n)) : Matrix (Fin I) (Fin q) ℝ := (Matrix.of fun (i0 : (Fin I)) (i1 : (Fin q)) => (rnd (((O1 w) * Woᵀ :) i0 i1)))
def cu [Lev] (w : (Fin n)) : Matrix (Fin I) (Fin q) ℝ := (((U w) * (Ot w) :) * Wt :)
def Ub [Lev] (w : (Fin n)) : Matrix (Fin I) (Fin I) ℝ := (((U w) * (diagonal (fun (i0 : (Fin I)) => ((1 : ℝ) / (bb (i0).val)))) :) * (U w)ᵀ :)
def Th [Lev] (w : (Fin n)) : Matrix (Fin ((I + Jx) + (1 : ℕ))) ((Fin I) × (Fin (D + (1 : ℕ)))) ℝ := (Matrix.of fun (i0 : (Fin ((I + Jx) + (1 : ℕ)))) (i1 : ((Fin I) × (Fin (D + (1 : ℕ))))) => ((((Ui w (0 : Fin 2)) i1.1 i0) * ((ff w) (0 : Fin 2) i1.2)) - (((Ui w (1 : Fin 2)) i1.1 i0) * ((ff w) (1 : Fin 2) i1.2))))
def Pu [Lev] (w : (Fin n)) : Matrix ((Fin I) × (Fin (D + (1 : ℕ)))) ((Fin q) × (Fin (D + (1 : ℕ)))) ℝ := (((Ui w (0 : Fin 2)) ⊗ₖ (1 : Matrix (Fin (D + (1 : ℕ))) (Fin (D + (1 : ℕ))) ℝ)) * (Ps w) :)
def Ru [Lev] (w : (Fin n)) : Matrix ((Fin I) × (Fin (D + (1 : ℕ)))) ((Fin q) × (Fin (D + (1 : ℕ)))) ℝ := ((Pu w) - (((cu w) ⊗ₖ (1 : Matrix (Fin (D + (1 : ℕ))) (Fin (D + (1 : ℕ))) ℝ)) * Rj :))
def Oy [Lev] (w : (Fin n)) : Matrix ((Fin I) × (Fin (D + (1 : ℕ)))) ((Fin q) × (Fin (D + (1 : ℕ)))) ℝ := ((Ru w) * Wn :)
def ot [Lev] (w : (Fin n)) : ((Fin I) × (Fin (D + (1 : ℕ)))) → ℝ := ((Oy w) *ᵥ tm :)
def oe [Lev] (w : (Fin n)) : ((Fin I) × (Fin (D + (1 : ℕ)))) → ℝ := (((1 : Matrix (Fin I) (Fin I) ℝ) ⊗ₖ Eh) *ᵥ (ot w) :)
def G1 [Lev] (w : (Fin n)) : Matrix ((Fin I) × (Fin (D + (1 : ℕ)))) ((Fin I) × (Fin (D + (1 : ℕ)))) ℝ := (((Ru w) + (Pu w)) * ((cu w)ᵀ ⊗ₖ (1 : Matrix (Fin (D + (1 : ℕ))) (Fin (D + (1 : ℕ))) ℝ)) :)
def Gm [Lev] (w : (Fin n)) : Matrix ((Fin I) × (Fin (D + (1 : ℕ)))) ((Fin I) × (Fin (D + (1 : ℕ)))) ℝ := ((((((Th w)ᵀ * (diagonal ki) :) * (Th w) :) - ((Ub w) ⊗ₖ (N0 w))) - (((1 : Matrix (Fin I) (Fin I) ℝ) ⊗ₖ Eh) * (G1 w) :)) - ((2 : ℝ) • (vecMulVec (oe w) (oe w)) : Matrix ((Fin I) × (Fin (D + (1 : ℕ)))) ((Fin I) × (Fin (D + (1 : ℕ)))) ℝ))
def Og [Lev] (w : (Fin n)) : Matrix ((Fin I) × (Fin (D + (1 : ℕ)))) ((Fin q) × (Fin (D + (1 : ℕ)))) ℝ := (((Ot w) ⊗ₖ (1 : Matrix (Fin (D + (1 : ℕ))) (Fin (D + (1 : ℕ))) ℝ)) * Ch :)
def Ny [Lev] (w : (Fin n)) : Matrix ((Fin I) × (Fin (D + (1 : ℕ)))) ((Fin q) × (Fin (D + (1 : ℕ)))) ℝ := ((((1 : ℝ) + xy) * (bq w)) • (((1 : Matrix (Fin I) (Fin I) ℝ) ⊗ₖ (Nc w)) * (Oy w) :) : Matrix ((Fin I) × (Fin (D + (1 : ℕ)))) ((Fin q) × (Fin (D + (1 : ℕ)))) ℝ)
def gS [Lev] (w : (Fin n)) (s : (Fin 2)) : Matrix (Fin I) (Fin I) ℝ := (sym (gm w s))
def NO [Lev] (w : (Fin n)) : Matrix ((Fin I) × (Fin (D + (1 : ℕ)))) ((Fin q) × (Fin (D + (1 : ℕ)))) ℝ := (((1 : Matrix (Fin I) (Fin I) ℝ) ⊗ₖ (Nc w)) * (Og w) :)
def Ng [Lev] (w : (Fin n)) (s : (Fin 2)) : Matrix ((Fin I) × (Fin (D + (1 : ℕ)))) ((Fin q) × (Fin (D + (1 : ℕ)))) ℝ := (((gS w s) ⊗ₖ (1 : Matrix (Fin (D + (1 : ℕ))) (Fin (D + (1 : ℕ))) ℝ)) * (NO w) :)
def Dc [Lev] (w : (Fin n)) : Matrix ((Fin q) × (Fin (D + (1 : ℕ)))) ((Fin q) × (Fin (D + (1 : ℕ)))) ℝ := ((Oy w)ᵀ * (Ny w) :)
def Ds [Lev] (w : (Fin n)) (s : (Fin 2)) : Matrix ((Fin q) × (Fin (D + (1 : ℕ)))) ((Fin q) × (Fin (D + (1 : ℕ)))) ℝ := (((Dc w) + ((Og w)ᵀ * (Ng w s) :)) + (((Pat w)ᵀ * (diagonal (qe w s)) :) * (Pat w) :))
def Kp [Lev] (v : (Fin no)) (u : (Fin 2)) : Matrix (Fin Fo) (Fin Fo) ℝ := (Matrix.of fun (i0 : (Fin Fo)) (i1 : (Fin Fo)) => ((((pFo i0) * (pFo i1)) ^ (u).val) * ((Ko v) i0 i1)))
def C [Lev] (w : (Fin n)) : Matrix (Fin Fo) (Fin Fo) ℝ := (∑ i0 : (Fin no), ∑ i1 : (Fin 2), (((Z i1) i0 w) • (Kp i0 i1) : Matrix (Fin Fo) (Fin Fo) ℝ))
def A [Lev] (w : (Fin n)) : Matrix (Fin Fo) (Fin Fo) ℝ := ((A0 w) + ((if (run = (0 : ℕ)) then (0.5 : ℝ) else (-(0.5 : ℝ))) • (C w) : Matrix (Fin Fo) (Fin Fo) ℝ))
def Cs [Lev] (w : (Fin n)) (s : (Fin 2)) : Matrix (Fin Fo) (Fin Fo) ℝ := (sym ((A w) + (((pm s) / (2 : ℝ)) • (C w) : Matrix (Fin Fo) (Fin Fo) ℝ)))
def TO [Lev] (w : (Fin n)) (s : (Fin 2)) (u : (Fin 2)) : Matrix (Fin I) (Fin q) ℝ := (((gS w s) - (gs w s u)) * (Ot w) :)
def Tq [Lev] (w : (Fin n)) (s : (Fin 2)) (u : (Fin 2)) : Matrix (Fin q) (Fin q) ℝ := ((Ot w)ᵀ * (TO w s u) :)
def KS [Lev] (w : (Fin n)) : Matrix (Fin F) (Fin F) ℝ := (sym (K w))
def KM [Lev] (w : (Fin n)) : Matrix (Fin F) (Fin F) ℝ := (sym (Km w))
def KK [Lev] (w : (Fin n)) (u : (Fin 2)) : Matrix (Fin F) (Fin F) ℝ := ((KM w) - (((pm u) * ((mu w) (0 : Fin 2) u)) • (KS w) : Matrix (Fin F) (Fin F) ℝ))
def YK [Lev] (w : (Fin n)) (u : (Fin 2)) : Matrix ((Fin Fo) × (Fin q)) (Fin F) ℝ := ((vecMulVec (yv w) oi) + (V * (KK w u) :))
def Ph [Lev]  : Matrix (Fin Fo) (Fin Fo) ℝ := ((sym Lo) - (∑ w : (Fin n), ∑ i0 : (Fin 2), (((phi w) i0) • (Cs w i0) : Matrix (Fin Fo) (Fin Fo) ℝ)))
def Nd [Lev]  : Matrix (Fin (D + (1 : ℕ))) (Fin (D + (1 : ℕ))) ℝ := ((∑ w : (Fin n), ((de w) • (Nc w) : Matrix (Fin (D + (1 : ℕ))) (Fin (D + (1 : ℕ))) ℝ)) - (diagonal (fun (i0 : (Fin (D + (1 : ℕ)))) => (if ((low = (0 : ℕ)) ∧ ((i0).val = D)) then (1 : ℝ) else (0 : ℝ)))))
def NC [Lev]  : Matrix ((Fin q) × (Fin (D + (1 : ℕ)))) ((Fin q) × (Fin (D + (1 : ℕ)))) ℝ := (((1 : Matrix (Fin q) (Fin q) ℝ) ⊗ₖ Nd) * Ch :)
def Dd [Lev]  : Matrix ((Fin q) × (Fin (D + (1 : ℕ)))) ((Fin q) × (Fin (D + (1 : ℕ)))) ℝ := (Chᵀ * NC :)
def He [Lev]  : Matrix (Fin (D + (1 : ℕ))) (Fin (D + (1 : ℕ))) ℝ := (Hh * Ec :)
def Hc [Lev]  : Matrix (Fin (D + (1 : ℕ))) (Fin (D + (1 : ℕ))) ℝ := ((Ecᵀ * He :) - (hh • Eh : Matrix (Fin (D + (1 : ℕ))) (Fin (D + (1 : ℕ))) ℝ))
def Hm [Lev]  : Matrix ((Fin F) × (Fin (D + (1 : ℕ)))) ((Fin F) × (Fin (D + (1 : ℕ)))) ℝ := (((((((1 : Matrix (Fin F) (Fin F) ℝ) ⊗ₖ Ecᵀ) * N :) * ((1 : Matrix (Fin F) (Fin F) ℝ) ⊗ₖ Ec) :) - ((sym L) ⊗ₖ Eh)) - (∑ w : (Fin n), ((KS w) ⊗ₖ (Gc w)))) - ((diagonal (fun (i0 : (Fin F)) => (if ((i0).val = (0 : ℕ)) then (go - gi) else (0 : ℝ)))) ⊗ₖ Hc))
def VC [Lev]  : Matrix ((Fin Fo) × ((Fin q) × (Fin (D + (1 : ℕ))))) ((Fin F) × (Fin (D + (1 : ℕ)))) ℝ := (Matrix.of fun (i0 : ((Fin Fo) × ((Fin q) × (Fin (D + (1 : ℕ)))))) (i1 : ((Fin F) × (Fin (D + (1 : ℕ))))) => (∑ i2 : (Fin q), ((Ch (i2, i1.2) i0.2) * (V (i0.1, i2) i1.1))))
def Eu [Lev]  : Matrix (Fin (Do + (1 : ℕ))) ((Fin q) × (Fin (D + (1 : ℕ)))) ℝ := ((Bo * (shift (0 : ℕ) Do q) :) * (Matrix.of fun (i0 : (Fin q)) (i1 : ((Fin q) × (Fin (D + (1 : ℕ))))) => (∑ i2 : (Fin (D + (1 : ℕ))), ((pf i0 i2) * (Cr (i0, i2) i1)))) :)
def Bd [Lev]  : Matrix (Fin nb) ((Fin q) × (Fin (D + (1 : ℕ)))) ℝ := ((Matrix.of fun (i0 : (Fin nb)) (i1 : ((Fin q) × (Fin (D + (1 : ℕ))))) => (((be i0) * EB :) i1.1 i1.2)) * Cr :)
def BB [Lev]  : Matrix ((Fin q) × (Fin (D + (1 : ℕ)))) ((Fin q) × (Fin (D + (1 : ℕ)))) ℝ := (Bdᵀ * Bd :)
def NE [Lev]  : Matrix ((Fin Fo) × (Fin (Do + (1 : ℕ)))) ((Fin Fo) × ((Fin q) × (Fin (D + (1 : ℕ))))) ℝ := ((kk (0 : ℕ)) • (No * ((1 : Matrix (Fin Fo) (Fin Fo) ℝ) ⊗ₖ Eu) :) : Matrix ((Fin Fo) × (Fin (Do + (1 : ℕ)))) ((Fin Fo) × ((Fin q) × (Fin (D + (1 : ℕ))))) ℝ)
def X1 [Lev] (f : (Fin Fo)) (f2 : (Fin Fo)) : Matrix ((Fin q) × (Fin (D + (1 : ℕ)))) ((Fin q) × (Fin (D + (1 : ℕ)))) ℝ := (∑ w : (Fin n), ∑ i0 : (Fin 2), (((Cs w i0) f f2) • (Ds w i0) : Matrix ((Fin q) × (Fin (D + (1 : ℕ)))) ((Fin q) × (Fin (D + (1 : ℕ)))) ℝ))
def Vr [Lev]  : Matrix ((Fin Fo) × (Fin q)) (Fin F) ℝ := (((1 : Matrix (Fin Fo) (Fin Fo) ℝ) ⊗ₖ Wtᵀ) * V :)
def om [Lev]  : (Fin q) → ℝ := (fun (i0 : (Fin q)) => (∑ i1 : (Fin F), (if ((i1).val = (0 : ℕ)) then (∑ i2 : (Fin Fo), (if ((i2).val = (0 : ℕ)) then (Vr (i2, i0) i1) else (0 : ℝ))) else (0 : ℝ))))
def o1 [Lev]  : (Fin q) → ℝ := om
def Cw [Lev]  : Matrix (Fin (D + (1 : ℕ))) ((Fin q) × (Fin (D + (1 : ℕ)))) ℝ := (Matrix.of fun (i0 : (Fin (D + (1 : ℕ)))) (i1 : ((Fin q) × (Fin (D + (1 : ℕ))))) => (∑ i2 : (Fin q), ((o1 i2) * (Cr (i2, i0) i1))))
def HW [Lev]  : Matrix (Fin (D + (1 : ℕ))) ((Fin q) × (Fin (D + (1 : ℕ)))) ℝ := (Hc * Cw :)
def HE [Lev]  : Matrix (Fin (Do + (1 : ℕ))) ((Fin q) × (Fin (D + (1 : ℕ)))) ℝ := ((kk (0 : ℕ)) • (Hho * Eu :) : Matrix (Fin (Do + (1 : ℕ))) ((Fin q) × (Fin (D + (1 : ℕ)))) ℝ)
def nE [Lev]  : (Fin (D + (1 : ℕ))) → ℝ := (dn ᵥ* EB :)
def VG [Lev]  : Matrix ((Fin Fo) × ((Fin q) × (Fin (D + (1 : ℕ))))) (Fin Lg) ℝ := (Matrix.of fun (i0 : ((Fin Fo) × ((Fin q) × (Fin (D + (1 : ℕ)))))) (i1 : (Fin Lg)) => (VC i0 (gz i1)))
def Hn [Lev]  : Matrix (Fin Lg) (Fin Lg) ℝ := (Matrix.of fun (i0 : (Fin Lg)) (i1 : (Fin Lg)) => (((∑ w : (Fin n), ((KM w) ⊗ₖ (Nc w))) - Hm) (gz i0) (gz i1)))
def yn [Lev] (f : (Fin Fo)) : Matrix ((Fin q) × (Fin (D + (1 : ℕ)))) (Fin (D + (1 : ℕ))) ℝ := (Matrix.of fun (i0 : ((Fin q) × (Fin (D + (1 : ℕ))))) (i1 : (Fin (D + (1 : ℕ)))) => (∑ w : (Fin n), (((yv w) (f, i0.1)) * ((Nc w) i0.2 i1))))
def yc [Lev]  : Matrix ((Fin Fo) × ((Fin q) × (Fin (D + (1 : ℕ))))) (Fin (D + (1 : ℕ))) ℝ := (Matrix.of fun (i0 : ((Fin Fo) × ((Fin q) × (Fin (D + (1 : ℕ)))))) (i1 : (Fin (D + (1 : ℕ)))) => ((Chᵀ * (yn i0.1) :) i0.2 i1))
def Oi [Lev]  : Matrix (Fin (D + (1 : ℕ))) (Fin Lg) ℝ := (Matrix.of fun (i0 : (Fin (D + (1 : ℕ)))) (i1 : (Fin Lg)) => (if ((i0).val = ((gz i1).2).val) then (oi (gz i1).1) else (0 : ℝ)))
def Fl [Lev]  : Matrix (Fin Fo) (Fin Fo) ℝ := (Ph - (∑ w : (Fin n), ∑ i0 : (Fin 2), (((((1 : ℝ) + ((1 : ℝ) / xy)) * (bq w)) + (∑ i1 : (Fin ((I + Jx) + (1 : ℕ))), ((fl w) i0 i1))) • (Cs w i0) : Matrix (Fin Fo) (Fin Fo) ℝ)))
def Ma [Lev]  : Matrix ((Fin Fo) × ((Fin q) × (Fin (D + (1 : ℕ))))) ((Fin Fo) × ((Fin q) × (Fin (D + (1 : ℕ))))) ℝ := ((((((((1 : Matrix (Fin Fo) (Fin Fo) ℝ) ⊗ₖ Euᵀ) * NE :) + ((diagonal (fun (i0 : (Fin Fo)) => (if ((i0).val = (0 : ℕ)) then bm else (0 : ℝ)))) ⊗ₖ BB)) + (((yc * Oi :) + (VG * Hn :)) * VGᵀ :)) - (Ph ⊗ₖ Am)) - ((1 : Matrix (Fin Fo) (Fin Fo) ℝ) ⊗ₖ Dd)) - (Matrix.of fun (i1 : ((Fin Fo) × ((Fin q) × (Fin (D + (1 : ℕ)))))) (i2 : ((Fin Fo) × ((Fin q) × (Fin (D + (1 : ℕ)))))) => ((X1 i1.1 i2.1) i1.2 i2.2)))
def cq [Lev] (w : (Fin n)) (u : (Fin 2)) : ℝ := (ph w (-(pm u)) (I + (1 : ℕ)) (0 : ℕ) (0 : ℕ))
def Qo [Lev] (w : (Fin n)) (u : (Fin 2)) (j : (Fin ((I + Jx) + (1 : ℕ)))) : ℝ := (if (I < (j).val) then (0 : ℝ) else (Qe w (cq w u) u (j).val))
def qo [Lev] (w : (Fin n)) (u : (Fin 2)) : (Fin ((I + Jx) + (1 : ℕ))) → ℝ := (fun (i0 : (Fin ((I + Jx) + (1 : ℕ)))) => (if ((0 : ℝ) < ((fq w) u i0)) then (((Qo w u i0) * ((fq w) u i0)) / (((fq w) u i0) - ((Qo w u i0) * ((eb w) i0)))) else (0 : ℝ)))
def Dw [Lev] (w : (Fin n)) (u : (Fin 2)) : Matrix ((Fin q) × (Fin (D + (1 : ℕ)))) ((Fin q) × (Fin (D + (1 : ℕ)))) ℝ := (((Pat w)ᵀ * (diagonal (qo w u)) :) * (Pat w) :)
def tq [Lev] (v : (Fin no)) (u : (Fin 2)) : ℝ := (((eko v) u) - (∑ w : (Fin n), ∑ i0 : (Fin 2), (((Z i0) v w) * (cq w u))))
def t2 [Lev]  : Matrix (Fin no) (Fin 2) ℝ := (Matrix.of fun (i0 : (Fin no)) (i1 : (Fin 2)) => (if ((0 : ℝ) < (eMo i0)) then (tq i0 i1) else (0 : ℝ)))
def Dv [Lev] (v : (Fin no)) (u : (Fin 2)) : Matrix ((Fin q) × (Fin (D + (1 : ℕ)))) ((Fin q) × (Fin (D + (1 : ℕ)))) ℝ := (Matrix.of fun (i0 : ((Fin q) × (Fin (D + (1 : ℕ))))) (i1 : ((Fin q) × (Fin (D + (1 : ℕ))))) => (∑ w : (Fin n), ∑ i2 : (Fin 2), (if (((Z i2) v w) = (0 : ℝ)) then (0 : ℝ) else (((Z i2) v w) * ((((pd i0) ^ (i2).val) * ((Dw w u) i0 i1)) * ((pd i1) ^ (i2).val))))))
def Wu [Lev] (u : (Fin 2)) : Matrix ((Fin q) × (Fin (D + (1 : ℕ)))) ((Fin q) × (Fin (D + (1 : ℕ)))) ℝ := ((diagonal (fun (i0 : ((Fin q) × (Fin (D + (1 : ℕ))))) => ((pd i0) ^ (u).val))) * W0 :)
def Ab [Lev]  : Matrix ((Fin q) × (Fin (D + (1 : ℕ)))) ((Fin q) × (Fin (D + (1 : ℕ)))) ℝ := (((2 : ℝ) • (vecMulVec te te) : Matrix ((Fin q) × (Fin (D + (1 : ℕ)))) ((Fin q) × (Fin (D + (1 : ℕ)))) ℝ) - ((0.99 : ℝ) • (1 : Matrix ((Fin q) × (Fin (D + (1 : ℕ)))) ((Fin q) × (Fin (D + (1 : ℕ)))) ℝ) : Matrix ((Fin q) × (Fin (D + (1 : ℕ)))) ((Fin q) × (Fin (D + (1 : ℕ)))) ℝ))
def ZR [Lev] (v : (Fin no)) (u : (Fin 2)) (w : (Fin n)) (u2 : (Fin 2)) (s : (Fin 2)) : ℝ := (((Z u2) v w) * (((R w) u s) + ((lx v u) * (abs ((R w) u s)))))
def tr [Lev] (v : (Fin no)) (u : (Fin 2)) : ℝ := (((c1o v) u) - (∑ w : (Fin n), ∑ i0 : (Fin 2), (((Z i0) v w) * ((cp w) u))))
def Pt [Lev] (w : (Fin n)) : Matrix (Fin 2) ((Fin q) × (Fin (D + (1 : ℕ)))) ℝ := ((shift (0 : ℕ) 2 ((I + Jx) + (1 : ℕ))) * (Pat w) :)
def PW [Lev] (w : (Fin n)) (u : (Fin 2)) : Matrix (Fin 2) ((Fin q) × (Fin (D + (1 : ℕ)))) ℝ := ((Pt w) * (Wu u) :)
def la [Lev] (v : (Fin no)) : Matrix (Fin 2) ((Fin q) × (Fin (D + (1 : ℕ)))) ℝ := ((lb v) * (Matrix.of fun (i0 : ((Fin Lk) × (Fin 2))) (i1 : ((Fin q) × (Fin (D + (1 : ℕ))))) => ((PW (kw v i0.1).1 (kw v i0.1).2) i0.2 i1)) :)
class Cert [Lev] : Prop where
  h_dims : (((((0 : ℕ) < n) ∧ ((0 : ℕ) < Do)) ∧ (Do ≤ q)) ∧ (((0 : ℕ) < low) ∨ (F = (0 : ℕ))))
  h_sc : (∀ (c : (Fin D)), ((0 : ℝ) < (sc c)))
  h_nil : (∀ (c : (Fin D)) (c2 : (Fin D)), ((((N8 * N8 :) c c2) = (0 : ℝ)) ∧ (((Nu * Nu :) c c2) = (0 : ℝ))))
  h_Eh : (Pos ((((2 : ℝ) • Eh : Matrix (Fin (D + (1 : ℕ))) (Fin (D + (1 : ℕ))) ℝ) * Eh :) - (1 : Matrix (Fin (D + (1 : ℕ))) (Fin (D + (1 : ℕ))) ℝ)))
  h_pt : (∀ (p : (Fin q)), (((0 : ℝ) < (zz p p)) ∧ (Core (pt p))))
  h_P : (∀ (p : (Fin q)) (c : (Fin D)), ((P p (rv c)) = (P (rq p) c)))
  h_B : (∀ (a : (Fin (D + (1 : ℕ)))) (c : (Fin D)), ((B a (rv c)) = ((pD a) * (B a c))))
  h_pd : (∀ (x : ((Fin q) × (Fin (D + (1 : ℕ))))), (((tm x) * (pd x)) = (tm x)))
  h_Cr : (Pos (((10000000000000000000000 : ℝ) • (((2 : ℝ) • (vecMulVec tM tM) : Matrix ((Fin q) × (Fin (D + (1 : ℕ)))) ((Fin q) × (Fin (D + (1 : ℕ)))) ℝ) - M1) : Matrix ((Fin q) × (Fin (D + (1 : ℕ)))) ((Fin q) × (Fin (D + (1 : ℕ)))) ℝ) - (1 : Matrix ((Fin q) × (Fin (D + (1 : ℕ)))) ((Fin q) × (Fin (D + (1 : ℕ)))) ℝ)))
  h_block : ((((Block Wn) ∧ (Block Cr)) ∧ (Cores tm)) ∧ (Cores td))
  h_tm : ((m = (0 : ℝ)) ∨ ((1 : ℝ) ≤ ((tm ᵥ* Ad :) ⬝ᵥ tm :)))
  h_fr : (∀ (w : (Fin n)) (u : (Fin 2)), (((((0 : ℝ) < ((fs w) u)) ∧ (Core ((fr w) u))) ∧ ((0 : ℝ) < ((mu w) (0 : Fin 2) u))) ∧ ((0 : ℝ) ≤ ((nu w) u))))
  h_uu : (∀ (w : (Fin n)) (p : (Fin q)), ((0 : ℝ) < ((uu w) (0 : Fin 2) p)))
  h_ig : (∀ (w : (Fin n)) (u : (Fin 2)) (s : (Fin 2)), (((0 : ℝ) ≤ ((ig w) u s)) ∧ (((ig w) u s) ≤ ((((ig w) u s) ^ (2 : ℕ)) * ((((pm u) * ((G2 w) s s)) + (((c1 w) u) * (pm s))) - (abs ((G2 w) (0 : Fin 2) (1 : Fin 2))))))))
  h_gap : (∀ (w : (Fin n)) (u2 : (Fin 2)) (u : (Fin 2)) (s : (Fin 2)), ((0 : ℝ) < (gap w u2 u s)))
  h_mu : (∀ (w : (Fin n)) (u2 : (Fin 2)) (u : (Fin 2)), ((((c1 w) u) + (∑ i0 : (Fin 2), ((((ig w) u i0) + ((1 : ℝ) / (gap w u2 u i0))) * ((Bn w) i0)))) ≤ ((mu w) u2 u)))
  h_base : (∀ (w : (Fin n)) (u : (Fin 2)), (((0 : ℕ) < low) ∨ (Pos ((((((un w) * E :)ᵀ * (diagonal ((1000000000000.0 : ℝ) • ((ig w) u) : (Fin 2) → ℝ)) :) * ((un w) * E :) :) - ((pm u) • (G0 w) : Matrix (Fin D) (Fin D) ℝ)) - (((c1 w) u) • E : Matrix (Fin D) (Fin D) ℝ)))))
  h_eh : (∀ (w : (Fin n)) (u : (Fin 2)), (Core ((eh w) u)))
  h_eM : (∀ (w : (Fin n)) (u : (Fin 2)), (((eM w) ≤ (0 : ℝ)) ∨ ((((((0 : ℕ) < low) ∧ (Jx = (2 : ℕ))) ∧ (((((0 : ℝ) < ((ek w) u)) ∧ (((ek w) (1 : Fin 2)) ≤ (eM w))) ∧ (((eM w) * ((ek w) (1 : Fin 2))) ≤ (ep w))) ∧ ((((ek w) (0 : Fin 2)) ^ (2 : ℕ)) ≤ (ep w)))) ∧ ((-1 : ℝ) ≤ ((Ae w) (0 : Fin 2) (0 : Fin 2)))) ∧ (Pos ((Mq w u) - (Mh w u))))))
  h_s0 : (∀ (w : (Fin n)), ((((0 : ℝ) < (s0 w)) ∧ ((0 : ℝ) < ((ja w) (1 : Fin 2)))) ∧ ((((((0 : ℝ) ≤ (s1 w)) ∧ ((s1 w) ≤ (1 : ℝ))) ∧ ((0 : ℝ) ≤ ((mx w) (0 : Fin 2)))) ∧ (((mx w) (0 : Fin 2)) ≤ ((mx w) (1 : Fin 2)))) ∧ (((mx w) (1 : Fin 2)) ≤ (1 : ℝ)))))
  h_cp : (∀ (w : (Fin n)) (u : (Fin 2)), ((((if ((0 : ℝ) < (eM w)) then (ph w (-(pm u)) (I + (1 : ℕ)) I (u).val) else (ph w (-(pm u)) ((I + Jx) + (1 : ℕ)) I (0 : ℕ))) ≤ ((phi w) u)) ∧ ((ph w (-(pm u)) (2 : ℕ) (1 : ℕ) (0 : ℕ)) ≤ ((cp w) u))) ∧ (((lw w (0 : ℕ)) * ((mu w) (1 : Fin 2) u)) ≤ (fn w ((cp w) u) (0 : ℕ)))))
  h_R : (∀ (w : (Fin n)) (u : (Fin 2)) (s : (Fin 2)), ((((Qe w ((cp w) u) u (s).val) + ((lw w (0 : ℕ)) * ((rho w) u s))) - ((fn w ((cp w) u) (0 : ℕ)) * ((nu w) s))) ≤ ((R w) u s)))
  h_eb : (∀ (w : (Fin n)) (j : (Fin ((I + Jx) + (1 : ℕ)))), ((((0 : ℝ) < ((eb w) j)) ∧ (Cores ((cj w) j))) ∧ (Cores ((Pat w) j))))
  h_rn : (∀ (w : (Fin n)) (j : (Fin ((I + Jx) + (1 : ℕ)))), ((rn w j) ≤ ((eb w) j)))
  h_fl : (∀ (w : (Fin n)) (s : (Fin 2)) (j : (Fin ((I + Jx) + (1 : ℕ)))), (((0 : ℝ) ≤ ((fl w) s j)) ∧ ((((Qj w s) j) * ((eb w) j)) < ((fl w) s j))))
  h_Gm : (∀ (w : (Fin n)), (Pos (((1 : Matrix (Fin I) (Fin I) ℝ) ⊗ₖ (Nc w)) + ((((1 : Matrix (Fin I) (Fin I) ℝ) ⊗ₖ (Ns w)ᵀ) * (Gm w) :) * ((1 : Matrix (Fin I) (Fin I) ℝ) ⊗ₖ (Ns w)) :))))
  h_bq : (∀ (w : (Fin n)), (((0 : ℝ) ≤ (bq w)) ∧ ((0 : ℝ) < xy)))
  h_gs : (∀ (w : (Fin n)) (s : (Fin 2)) (u : (Fin 2)), (Pos ((((diagonal (fun (i0 : (Fin 2)) => ((1 : ℝ) - (Nat.cast (i0).val : ℝ)))) ⊗ₖ (gs w s u)) + ((diagonal (fun (i1 : (Fin 2)) => ((Nat.cast (i1).val : ℝ) * (bq w)))) ⊗ₖ ((U w)ᵀ * (U w) :))) - ((Matrix.of fun (i2 : (Fin 2)) (i3 : (Fin 2)) => (1 : ℝ)) ⊗ₖ (diagonal (Qi w s u))))))
  h_Cs : (∀ (w : (Fin n)) (s : (Fin 2)), (Pos (Cs w s)))
  h_Y : (∀ (w : (Fin n)) (u : (Fin 2)), (Pos (((∑ i0 : (Fin 2), ((Cs w i0) ⊗ₖ (Tq w i0 u))) + ((de w) • (1 : Matrix ((Fin Fo) × (Fin q)) ((Fin Fo) × (Fin q)) ℝ) : Matrix ((Fin Fo) × (Fin q)) ((Fin Fo) × (Fin q)) ℝ)) - ((YK w u) * Vᵀ :))))
  h_Vr : (∀ (f : (Fin Fo)) (p : (Fin q)) (e : (Fin F)), ((((run = (0 : ℕ)) ∨ ((0 : ℕ) < (e).val)) ∨ (((f).val = (0 : ℕ)) ∧ ((p).val < Do))) ∨ ((Vr (f, p) e) = (0 : ℝ))))
  h_gi : (((((run = (0 : ℕ)) ∧ (gi = (0 : ℝ))) ∧ (go = (0 : ℝ))) ∧ (yk = (0 : ℝ))) ∨ ((((0 : ℕ) < run) ∧ ((0 : ℝ) < gi)) ∧ ((0 : ℝ) < go)))
  h_mono : ((run = (0 : ℕ)) ∨ ((((0 : ℝ) ≤ hho) ∧ (Pos (((Euᵀ * HE :) - (hho • Am : Matrix ((Fin q) × (Fin (D + (1 : ℕ)))) ((Fin q) × (Fin (D + (1 : ℕ)))) ℝ)) - (Cwᵀ * HW :)))) ∧ (((0 : ℕ) < low) ∨ (Pos Hc))))
  h_dual : ((((gi = go) ∧ ((0 : ℝ) ≤ yk)) ∧ ((yk = (0 : ℝ)) ∨ (dc = (0 : ℝ)))) ∨ (Pos ((yk • ((vecMulVec nE nE) - (dc • Eh : Matrix (Fin (D + (1 : ℕ))) (Fin (D + (1 : ℕ))) ℝ)) : Matrix (Fin (D + (1 : ℕ))) (Fin (D + (1 : ℕ))) ℝ) - ((((1 : ℝ) / gi) - ((1 : ℝ) / go)) • Hc : Matrix (Fin (D + (1 : ℕ))) (Fin (D + (1 : ℕ))) ℝ))))
  h_zs : (∀ (z : ((Fin Fo) × ((Fin q) × (Fin (D + (1 : ℕ)))))), ((((z.2.2).val < D) ∧ (((pFo z.1) * (pd z.2)) = (-1 : ℝ))) ∨ ((∑ i0 : (Fin Lz), (if ((((zs i0).1).val = (z.1).val) ∧ ((((zs i0).2.1).val = (z.2.1).val) ∧ (((zs i0).2.2).val = (z.2.2).val))) then (1 : ℝ) else (0 : ℝ))) = (1 : ℝ))))
  h_gz : (∀ (g : ((Fin F) × (Fin (D + (1 : ℕ))))), ((((g.2).val < D) ∧ (((pF g.1) * (pD g.2)) = (-1 : ℝ))) ∨ ((∑ i0 : (Fin Lg), (if ((((gz i0).1).val = (g.1).val) ∧ (((gz i0).2).val = (g.2).val)) then (1 : ℝ) else (0 : ℝ))) = (1 : ℝ))))
  h_pF : (∀ (f : (Fin Fo)) (p : (Fin q)) (e : (Fin F)), (((pFo f) * (Vr (f, (rq p)) e)) = ((pF e) * (Vr (f, p) e))))
  h_floor : (Pos (Matrix.of fun (i0 : (Fin Fo)) (i1 : (Fin Fo)) => (if (((pFo i0) * (pFo i1)) = (1 : ℝ)) then (Fl i0 i1) else (0 : ℝ))))
  h_main : (Pos (Matrix.of fun (i0 : (Fin Lz)) (i1 : (Fin Lz)) => (if ((((tail (zs i0).2.2)).val = ((tail (zs i1).2.2)).val) ∧ ((((pFo (zs i0).1) * (pd (zs i0).2)) * ((pFo (zs i1).1) * (pd (zs i1).2))) = (1 : ℝ))) then (Ma (zs i0) (zs i1)) else (0 : ℝ))))
  h_Mh : (∀ (v : (Fin no)) (u : (Fin 2)), (((eMo v) ≤ (0 : ℝ)) ∨ (((∀ (w : (Fin n)) (i0 : (Fin ((I + Jx) + (1 : ℕ)))), (((0 : ℝ) < ((fq w) u i0)) ∧ (((Qo w u i0) * ((eb w) i0)) < ((fq w) u i0)))) ∧ ((∑ w : (Fin n), ∑ i1 : (Fin 2), ∑ i2 : (Fin ((I + Jx) + (1 : ℕ))), (((Z i1) v w) * ((fq w) u i2))) ≤ (tq v u))) ∧ (Pos ((((kk (0 : ℕ)) • (Euᵀ * ((Mho v u) * Eu :) :) : Matrix ((Fin q) × (Fin (D + (1 : ℕ)))) ((Fin q) × (Fin (D + (1 : ℕ)))) ℝ) - ((t2 v u) • Am : Matrix ((Fin q) × (Fin (D + (1 : ℕ)))) ((Fin q) × (Fin (D + (1 : ℕ)))) ℝ)) - (Dv v u))))))
  h_W0 : ((m = (0 : ℝ)) ∨ (((Block W0) ∧ (Pos (((diagonal ((2 : ℝ) • Jd : ((Fin q) × (Fin (D + (1 : ℕ)))) → ℝ)) * WA :) - (1 : Matrix ((Fin q) × (Fin (D + (1 : ℕ)))) ((Fin q) × (Fin (D + (1 : ℕ)))) ℝ)))) ∧ (Pos (Ab - WA))))
  h_tr : (∀ (v : (Fin no)) (u : (Fin 2)), ((m = (0 : ℝ)) ∨ ((((((0 : ℕ) < I) ∧ ((0 : ℝ) < (lx v u))) ∧ ((0 : ℝ) < (tr v u))) ∧ ((((1 : ℝ) + ((1 : ℝ) / (lx v u))) * (∑ w : (Fin n), ∑ i0 : (Fin 2), ∑ i1 : (Fin 2), ((((Z i0) v w) * (abs ((R w) u i1))) * (((shift (0 : ℕ) 2 ((I + Jx) + (1 : ℕ))) *ᵥ (eb w) :) i1)))) ≤ (tr v u))) ∧ (Cores ((la v) u)))))
  h_la : (∀ (v : (Fin no)) (u : (Fin 2)), ((m = (0 : ℝ)) ∨ (Pos (((((la v)ᵀ * (diagonal ((igo v) u)) :) * (la v) :) - ((tr v u) • Ab : Matrix ((Fin q) × (Fin (D + (1 : ℕ)))) ((Fin q) × (Fin (D + (1 : ℕ)))) ℝ)) - (∑ w : (Fin n), ∑ i0 : (Fin 2), ∑ i1 : (Fin 2), ((ZR v u w i0 i1) • (vecMulVec ((PW w i0) i1) ((PW w i0) i1)) : Matrix ((Fin q) × (Fin (D + (1 : ℕ)))) ((Fin q) × (Fin (D + (1 : ℕ)))) ℝ))))))
export Cert (h_dims h_sc h_nil h_Eh h_pt h_P h_B h_pd h_Cr h_block h_tm h_fr h_uu h_ig h_gap h_mu h_base h_eh h_eM h_s0 h_cp h_R h_eb h_rn h_fl h_Gm h_bq h_gs h_Cs h_Y h_Vr h_gi h_mono h_dual h_zs h_gz h_pF h_floor h_main h_Mh h_W0 h_tr h_la)
end Lev
end
end CS.Stab

end

section -- Stab.Fold


/-! `Wn` takes sums and differences of mirror images. -/

namespace CS.Stab.Lev
open Finset Matrix

variable [Lev]

theorem eq_rq (p r) : p = rq r ↔ r = rq p := by
  have this (p r) : p = rq r ↔ p + r ≡ Do + q - 1 [MOD q] := by
    rw [← Nat.sub_add_cancel (show r ≤ Do + q - 1 by omega), Nat.ModEq.rfl.add_iff_right, Nat.ModEq, Nat.mod_eq_of_lt p.2, Fin.ext_iff, rq]
  rw [this, this, add_comm]

theorem mul_Wn {σ} (A : Matrix σ (Fin q × Fin (D + 1)) ℝ) : A * Wn = of fun i x => A i x + pq x.1 * A i (rq x.1, x.2) := by
  ext; /-> i✝ : σ;  j✝ : Fin q × Fin (D + 1)  ⊢ (A * Wn) i✝ j✝ = of (fun i x => A i x + pq x.1 * A i (rq x.1, x.2)) i✝ j✝ -/ simp [Wn, Matrix.mul_apply, mul_add, ite_and, mul_comm, Fintype.sum_prod_type, sum_add_distrib, Fin.val_inj]

end CS.Stab.Lev

end

section -- Stab.Small




end

section -- Stab.Num




end

section -- Stab.Layout



/-! How stab/num.py stores matrices, and the tactic that identifies them. -/

namespace CS.Stab
open Finset Matrix Kronecker
noncomputable section
open Numerics

namespace Lev.Impl
variable {ι κ σ τ : Type} {a b i j s t : ℕ}

theorem pair_lt (h : i < a) (e : j < b) : i * b + j < a * b := by grw [← Nat.succ_le_of_lt h]; grind

theorem pair_div (h : j < b) : (i * b + j) / b = i := Nat.div_eq_of_lt_le (by omega) (by grind)

theorem pack_eq (hi : i < a) (hj : j < a) : ∃ r < (a + 1) / 2, ∃ c < a + 1, stab_pack a i j = r * (a + 1) + c ∧
    (if c ≤ r then r else a - 1 - r) = (if i ≤ j then j else i) ∧ (if c ≤ r then c else a - c) = if i ≤ j then i else j := by
  unfold stab_pack; /-> ⊢ ∃ r < (a + 1) / 2, ∃ c < a + 1, (if 2 * max i j < a then max i j * (a + 1) + min i j else (a - 1 - max i j) * (a + 1) + (a - min i j)) = r * (a + 1) + c ∧ … -/ split <;> refine ⟨_, ?_, _, ?_, rfl, ?_⟩ <;> grind

theorem pack_lt (hi : i < a) (hj : j < a) : stab_pack a i j < stab_tri a :=
  have ⟨_, r, _, c, e, _⟩ := pack_eq hi hj; e ▸ pair_lt r c

theorem unpack (hi : i < a) (hj : j < a) : stab_hi a (stab_pack a i j) = (if i ≤ j then j else i) ∧ stab_lo a (stab_pack a i j) = if i ≤ j then i else j := by
  obtain ⟨_, -, _, c, e, h⟩ := pack_eq hi hj
  --> c : w✝ < a + 1;  e : stab_pack a i j = w✝¹ * (a + 1) + w✝
  --> h : ((if w✝ ≤ w✝¹ then w✝¹ else a - 1 - w✝¹) = if i ≤ j then j else i) ∧ (if w✝ ≤ w✝¹ then w✝ else a - w✝) = if i ≤ j then i else j
  rwa [stab_hi, stab_lo, e, pair_div c, Nat.mul_add_mod_of_lt c]

theorem off_succ (s t) : stab_off s (t + 1) = stab_off s t + stab_size s t := by rw [stab_off, if_neg t.succ_ne_zero, Nat.add_sub_cancel]

theorem le_find (s a t b) : t ≤ stab_find s a b ↔ t ≤ b ∧ stab_off s t ≤ a := by
  have m (b) (h : t ≤ b) : stab_off s t ≤ stab_off s b := monotone_nat_of_le_succ (f := stab_off s) (fun t => Nat.le.intro (off_succ s t).symm) h
  induction b with rw [stab_find]
  --> ⊢ (t ≤ if 0 = 0 then 0 else if stab_off s 0 ≤ a then 0 else stab_find s a (0 - 1)) ↔ t ≤ 0 ∧ stab_off s t ≤ a
  | zero => exact iff_self_and.2 fun h => (m 0 h).trans (by rw [stab_off]; /-> h : t ≤ if 0 = 0 then 0 else if stab_off s 0 ≤ a then 0 else stab_find s a (0 - 1)  ⊢ (if 0 = 0 then 0 else stab_off s (0 - 1) + stab_size s (0 - 1)) ≤ a -/ exact a.zero_le)
  --> ih : t ≤ stab_find s a b ↔ t ≤ b ∧ stab_off s t ≤ a
  --> ⊢ (t ≤ if b + 1 = 0 then 0 else if stab_off s (b + 1) ≤ a then b + 1 else stab_find s a (b + 1 - 1)) ↔ t ≤ b + 1 ∧ stab_off s t ≤ a
  | succ b ih => have := m (b + 1); /-> this : t ≤ b + 1 → stab_off s t ≤ stab_off s (b + 1) -/ grind

theorem slot_eq (h : t < stab_T * 16) (e : i < stab_size s t) : stab_slot s (stab_off s t + i) = t := by
  have := off_succ s t
  --> this : stab_off s (t + 1) = stab_off s t + stab_size s t
  refine le_antisymm (not_lt.1 fun h => ?_) ?_ <;> simp only [stab_slot, stab_near, ← Nat.add_one_le_iff, le_find] at * <;> omega

def Reads (s) (L : ℕ → ℝ) (R : ℕ → ℕ → ℕ → ℝ) := ∀ p, L p = R (stab_slot s p % 16) (stab_slot s p / 16) (p - stab_off s (stab_slot s p))

theorem Reads.eq {L R} (r : Reads s L R) (h : t < stab_T) (hj : Nat.ble (j + 1) 16 = true) (ha : stab_shape (s * 16 + j) = a) (e : i < stab_len a t) :
    L (stab_at s j t + i) = R j t i := by
  have l : j < 16 := Nat.le_of_ble_eq_true hj
  rw [r, stab_at, slot_eq (pair_lt h l)] <;> simp only [stab_size, pair_div l, Nat.mul_add_mod_of_lt l, Nat.add_sub_cancel_left, ha, e]

structure Need (n : ℕ) (m : ℕ → ℕ → ℝ) : Prop where
  out : n = 1 ∨ 1 < n ∧ psd (n - 2) m

namespace Need
variable {f g : ℕ → ℕ → ℝ} {p : Prop} {_ : Decidable p}

theorem l (h : Need (if s < t then a else b) fun i j => if s < t then f i j else g i j) (e : Nat.ble t s = false) : Need a f := by
  simpa only [if_pos (not_le.1 (Nat.not_le_of_not_ble_eq_true (ne_true_of_eq_false e)))] using h
theorem r (h : Need (if s < t then a else b) fun i j => if s < t then f i j else g i j) (e : Nat.ble t s = true) : Need b g := by
  simpa only [if_neg (Nat.le_of_ble_eq_true e).not_gt] using h
theorem skip (h : Need (if p then 1 else a) f) (e : ¬p) : Need a f := by rwa [if_neg e] at h
theorem atom (h : Need (if p then 1 else 0) f) : p := by_contra fun e => by simpa using (h.skip e).1
theorem psd (h : Need (a + 2) f) : Numerics.psd a f := (h.1.resolve_left nofun).2

end Need

theorem sum_plus (f : ℕ → ℝ) : ∑ l ∈ range (stab_plus a b), f l = ∑ i ∈ range a, f i + ∑ j ∈ range b, f (a + j) := sum_range_add ..

theorem sum_nz (o) (f : ℕ → ℝ) : letI d := stab_q t * (stab_D t + 1); letI g (l) := f l * stab_tab0 (stab_at 0 0 t + if o = 0 then l * d + j else j * d + l)
    ∑ k ∈ range (stab_cnt o t j), g (stab_nz o t j k) = ∑ l ∈ range d, g l := by
  refine (sum_congr rfl fun k h => by rw [stab_nz, if_pos (mem_range.1 h)]).trans ?_; simp only [stab_cnt]
  suffices ∀ d n (g : ℕ → ℝ), letI F (l) := stab_flag t (if o = 0 then l * d + j else j * d + l); (∀ l, F l = 0 ∧ g l = 0 ∨ F l = 1) →
      ∑ k ∈ range (∑ l ∈ range n, F l), g (stab_seek o t j d k n) = ∑ l ∈ range n, g l by
    --> this : ∀ (d n : ℕ) (g : ℕ → ℝ), (∀ (l : ℕ), (fun l => stab_flag t (if o = 0 then l * d + j else j * d + l)) l = 0 ∧ g l = 0 ∨ (fun l => stab_flag t (if o = 0 then l * d + j else j * d + l)) l = 1) → ∑ k ∈ range (∑ l ∈ range n, (fun l => stab_flag t (if o = 0 then l * d + j else j * d + l)) l), g (stab_seek o t j d k n) = ∑ l ∈ range n, g l
    --> ⊢ (long)
    generalize stab_q t * _ = d
    --> d : ℕ
    --> ⊢ ∑ k ∈ range (∑ l_ ∈ range d, stab_flag t (if o = 0 then l_ * d + j else j * d + l_)), f (stab_seek o t j d k d) * stab_tab0 (stab_at 0 0 t + if o = 0 then stab_seek o t j d k d * d + j else j * d + stab_seek o t j d k d) = ∑ x ∈ range d, f x * stab_tab0 (stab_at 0 0 t + if o = 0 then x * d + j else j * d + x)
    exact this d d (fun l => f l * stab_tab0 (stab_at 0 0 t + if o = 0 then l * d + j else j * d + l)) (by grind [stab_flag])
  intro d n g h
  --> d n : ℕ;  g : ℕ → ℝ
  --> h : ∀ (l : ℕ), (fun l => stab_flag t (if o = 0 then l * d + j else j * d + l)) l = 0 ∧ g l = 0 ∨ (fun l => stab_flag t (if o = 0 then l * d + j else j * d + l)) l = 1
  induction n with
  --> ⊢ ∑ k ∈ range (∑ l ∈ range 0, …), g (stab_seek o t j d k 0) = ∑ l ∈ range 0, g l
  | zero => rfl
  --> ih : ∑ k ∈ range (∑ l ∈ range n, (fun l => stab_flag t (if o = 0 then l * d + j else j * d + l)) l), g (stab_seek o t j d k n) = ∑ l ∈ range n, g l
  --> ⊢ ∑ k ∈ range (∑ l ∈ range (n + 1), …), g (stab_seek o t j d k (n + 1)) = ∑ l ∈ range (n + 1), g l
  | succ n ih => obtain h | h := h n <;> simp only [sum_range_succ _ n, stab_seek.eq_def _ _ _ _ _ (n + 1), ← ih] <;> simp [h, sum_range_succ']

theorem sum_sparse (T : ℕ → ℝ) : letI d := stab_q t * (stab_D t + 1); letI g (l i) := T (a + (b + l)) * stab_tab0 (stab_at 0 0 t + i)
    ∑ k ∈ range (stab_cnt 0 t j), g (stab_nz 0 t j k) (stab_nz 0 t j k * d + j) = ∑ l ∈ range d, g l (l * d + j) ∧
    ∑ k ∈ range (stab_cnt 1 t j), g (stab_nz 1 t j k) (j * d + stab_nz 1 t j k) = ∑ l ∈ range d, g l (j * d + l) :=
  ⟨sum_nz 0 fun l => T (a + (b + l)), sum_nz 1 fun l => T (a + (b + l))⟩

theorem psd_split {m} (h : psd (a - b) m ∧ psd (a - (a - b)) (fun i j => m (a - b + i) (a - b + j)) ∧
    ∀ i < a - (a - b), ∀ j < a - b, m (a - b + i) j = 0 ∧ m j (a - b + i) = 0) : psd a m := fun x => by
  rw [← Nat.add_sub_cancel' (a.sub_le b)]
  simp only [← mem_range] at h
  --> h : psd (a - b) m ∧ … ∧ ∀ i ∈ range (a - (a - b)), ∀ j ∈ range (a - b), …
  simp +contextual only [sum_range_add, h.2.2, mul_zero, zero_mul, sum_const_zero, add_zero, zero_add]
  exact add_nonneg (h.1 x) (h.2.1 _)

theorem not_add_lt : ¬a + i < a := by simp

theorem sum_flat (f : ℕ → ℝ) : ∑ l ∈ range (a * b), f l = ∑ i ∈ range a, ∑ j ∈ range b, f (i * b + j) := by
  induction a <;> simp [add_mul, sum_range_add, *]

class Enc (ι : Type) where
  size : ℕ
  enc : ι → ℕ
  lt i : enc i < size
  inj : enc.Injective
  surj : ∀ k < size, ∃ i, enc i = k

open Enc

instance : Enc (Fin a) := ⟨a, Fin.val, Fin.is_lt, Fin.val_injective, fun k h => ⟨⟨k, h⟩, rfl⟩⟩

instance [Enc ι] [Enc κ] : Enc (ι × κ) := ⟨size ι * size κ, fun i => enc i.1 * size κ + enc i.2, fun _ => pair_lt (lt _) (lt _), fun i j e => by
  --> ⊢ i = j
  have := congr($e / size κ)
  --> this : (fun i => enc i.1 * size κ + enc i.2) i / size κ = (fun i => enc i.1 * size κ + enc i.2) j / size κ
  simp only [pair_div (lt _)] at this
  --> this : enc i.1 = enc j.1
  exact Prod.ext (inj this) (inj (by simpa [this] using e)), fun k h => by
  --> ⊢ ∃ i, enc i.1 * size κ + enc i.2 = k
  obtain ⟨i, a⟩ := surj _ (Nat.div_lt_of_lt_mul (h.trans_eq (mul_comm ..)))
  --> i : ι;  a : enc i = k / size κ
  obtain ⟨j, b⟩ := surj _ (k.mod_lt (Nat.pos_of_lt_mul_left h))
  --> j : κ;  b : enc j = k % size κ
  exact ⟨(i, j), by simp only [a, b, Nat.div_add_mod']⟩⟩

instance [a : Enc ι] [b : Enc κ] : Enc (ι ⊕ κ) := ⟨size ι + size κ, Sum.elim enc (size ι + enc ·), by simp [lt, Nat.lt_add_right],
  inj.sumElim ((add_right_injective _).comp inj) fun i _ => (Nat.lt_add_right _ (lt i)).ne, fun k h => by
    --> ⊢ ∃ i, (enc ⊕ᵥ fun x => size ι + enc x) i = k
    have := a.surj k; have := b.surj (k - size ι); simp; /-> this✝ : k < size ι → ∃ i, enc i = k;  this : k - size ι < size κ → ∃ i, enc i = k - size ι  ⊢ (∃ a_1, enc a_1 = k) ∨ ∃ b_1, size ι + enc b_1 = k -/ grind⟩

def pick (ι) [Enc ι] (l : Fin (min a (size ι))) (k : ℕ) : ι := (surj _ (k.mod_lt (Nat.lt_min.1 l.pos).2)).choose

theorem enc_pick (ι) [Enc ι] (l : Fin (min a _)) (k) : k % size ι = enc (pick ι l k) := (Exists.choose_spec (p := (enc · = _)) _).symm

theorem enc_fin (i : Fin a) : enc i = i := (rfl)
theorem size_fin : size (Fin a) = a := (rfl)
theorem enc_prod [Enc ι] [Enc κ] (i : ι) (j : κ) : enc (i, j) = enc i * size κ + enc j := (rfl)
theorem size_prod [Enc ι] [Enc κ] : size (ι × κ) = size ι * size κ := (rfl)
theorem enc_inl [Enc ι] [Enc κ] (i) : enc (.inl i : ι ⊕ κ) = enc i := (rfl)
theorem enc_inr [Enc ι] [Enc κ] (j) : enc (.inr j : ι ⊕ κ) = size ι + enc j := (rfl)

def tril [Enc ι] (A : Matrix ι ι ℝ) : Matrix ι ι ℝ := of fun i j => if enc j < enc i then A i j else if enc i = enc j then A i j / 2 else 0

variable [Fintype ι]

theorem pos_enc [Enc ι] (A : Matrix ι ι ℝ) : Pos A ↔ ∀ x : ℕ → ℝ, 0 ≤ ∑ i, ∑ j, x (enc i) * A i j * x (enc j) := inj.surjective_comp_right.forall

theorem tril_sub [Enc ι] {A S B : Matrix ι ι ℝ} (h : Pos ((2 : ℝ) • tril S - B)) (e : sym A = S) : Pos (A - B) := fun x => by
  --> ⊢ 0 ≤ ∑ i, ∑ j, x i * (A - B) i j * x j
  have this (i j) : x i * A i j * x j + x j * A j i * x i = 2 * (x i * tril S i j * x j + x j * tril S j i * x i) := by
    simp only [← e, tril, sym, of_apply]; /-> ⊢ … = 2 * ((x i * if enc j < enc i then (A i j + A j i) / 2 else if enc i = enc j then (A i j + A j i) / 2 / 2 else 0) * x j + (x j * if enc i < enc j then (A j i + A i j) / 2 else if enc j = enc i then (A j i + A i j) / 2 / 2 else 0) * x i) -/ split_ifs <;> first | omega | ring
  have := congr(∑ i, ∑ j, $(this i j))
  --> this : ∑ i, ∑ j, (x i * A i j * x j + x j * A j i * x i) = ∑ i, ∑ j, …
  simp only [sum_add_distrib, ← Finset.mul_sum] at this
  --> this : ∑ x_1, ∑ x_2, x x_1 * A x_1 x_2 * x x_2 + ∑ x_1, ∑ x_2, x x_2 * A x_2 x_1 * x x_1 = 2 * (∑ x_1, ∑ x_2, x x_1 * tril S x_1 x_2 * x x_2 + ∑ x_1, ∑ x_2, x x_2 * tril S x_2 x_1 * x x_1)
  rw [sum_comm (f := fun i j => x j * _ * x i), sum_comm (f := fun i j => x j * _ * x i)] at this
  --> this : … + ∑ y, ∑ x_1, x y * A y x_1 * x x_1 = 2 * (… + ∑ y, ∑ x_1, x y * tril S y x_1 * x x_1)
  have h := h x
  --> h : 0 ≤ ∑ i, ∑ j, x i * (2 • tril S - B) i j * x j
  simp only [Matrix.sub_apply, mul_sub, sub_mul, sum_sub_distrib, two_smul, Matrix.add_apply, mul_add, add_mul, sum_add_distrib] at h ⊢; /-> h : 0 ≤ ∑ x_1, ∑ x_2, x x_1 * tril S x_1 x_2 * x x_2 + ∑ x_1, ∑ x_2, x x_1 * tril S x_1 x_2 * x x_2 - ∑ x_1, ∑ x_2, x x_1 * B x_1 x_2 * x x_2  ⊢ 0 ≤ ∑ x_1, ∑ x_2, x x_1 * A x_1 x_2 * x x_2 - ∑ x_1, ∑ x_2, x x_1 * B x_1 x_2 * x x_2 -/ linarith

theorem of_tril [Enc ι] {A S : Matrix ι ι ℝ} (h : Pos (tril S)) (e : sym A = S) : Pos A := sub_zero A ▸ tril_sub (fun x => by simpa only [sub_zero, two_smul, Matrix.add_apply, mul_add, add_mul, sum_add_distrib] using add_nonneg (h x) (h x)) e

variable [DecidableEq ι] [Fintype κ]

theorem mul_diag (A : Matrix σ ι ℝ) (d : ι → ℝ) : A * diagonal d = of fun i j => A i j * d j := by ext; /-> i✝ : σ;  j✝ : ι  ⊢ (A * diagonal d) i✝ j✝ = of (fun i j => A i j * d j) i✝ j✝ -/ simp
theorem diag_mul (A : Matrix ι σ ℝ) (d : ι → ℝ) : diagonal d * A = of fun i j => d i * A i j := by ext; /-> i✝ : ι;  j✝ : σ  ⊢ (diagonal d * A) i✝ j✝ = of (fun i j => d i * A i j) i✝ j✝ -/ simp

local notation "𝟏" => (1 : Matrix ι ι ℝ)
attribute [local simp] Matrix.mul_apply Fintype.sum_prod_type Matrix.one_apply mulVec dotProduct

theorem mul_one_kron (A : Matrix σ (ι × κ) ℝ) (B : Matrix κ τ ℝ) : A * 𝟏 ⊗ₖ B = of fun i j => ∑ l, A i (j.1, l) * B l j.2 := by ext; /-> i✝ : σ;  j✝ : ι × τ  ⊢ (A * kroneckerMap (fun x1 x2 => x1 * x2) 1 B) i✝ j✝ = of (fun i j => ∑ l, A i (j.1, l) * B l j.2) i✝ j✝ -/ simp
theorem mul_kron_one (A : Matrix σ (κ × ι) ℝ) (B : Matrix κ τ ℝ) : A * B ⊗ₖ 𝟏 = of fun i j => ∑ l, A i (l, j.2) * B l j.1 := by ext; /-> i✝ : σ;  j✝ : τ × ι  ⊢ (A * kroneckerMap (fun x1 x2 => x1 * x2) B 1) i✝ j✝ = of (fun i j => ∑ l, A i (l, j.2) * B l j.1) i✝ j✝ -/ simp
theorem one_kron_mul (A : Matrix (ι × κ) σ ℝ) (B : Matrix τ κ ℝ) : 𝟏 ⊗ₖ B * A = of fun i j => ∑ l, B i.2 l * A (i.1, l) j := by ext; /-> i✝ : ι × τ;  j✝ : σ  ⊢ (kroneckerMap (fun x1 x2 => x1 * x2) 1 B * A) i✝ j✝ = of (fun i j => ∑ l, B i.2 l * A (i.1, l) j) i✝ j✝ -/ simp
theorem kron_one_mul (A : Matrix (κ × ι) σ ℝ) (B : Matrix τ κ ℝ) : B ⊗ₖ 𝟏 * A = of fun i j => ∑ l, B i.1 l * A (l, i.2) j := by ext; /-> i✝ : τ × ι;  j✝ : σ  ⊢ (kroneckerMap (fun x1 x2 => x1 * x2) B 1 * A) i✝ j✝ = of (fun i j => ∑ l, B i.1 l * A (l, i.2) j) i✝ j✝ -/ simp
theorem one_kron_vec (x) (B : Matrix τ κ ℝ) : 𝟏 ⊗ₖ B *ᵥ x = fun i => ∑ l, B i.2 l * x (i.1, l) := by ext; /-> x✝ : ι × τ  ⊢ (kroneckerMap (fun x1 x2 => x1 * x2) 1 B *ᵥ x) x✝ = ∑ l, B x✝.2 l * x (x✝.1, l) -/ simp

theorem bits_eq : stab_0 = (0 : Fin 2) ∧ stab_1 = (1 : Fin 2) := ⟨rfl, rfl⟩

theorem forall_lt (P : ℕ → Prop) : (∀ i < a, P i) ↔ ∀ i : Fin a, P i := by rw [Fin.forall_iff]

theorem forall_flat (P : ℕ → Prop) : (∀ l < a * b, P l) ↔ ∀ i < a, ∀ j < b, P (i * b + j) :=
  ⟨fun h _ i _ j => h _ (pair_lt i j), fun h l e => have ⟨i, e⟩ := surj (ι := Fin a × Fin b) l e; e ▸ h _ i.1.2 _ i.2.2⟩

open Lean.Parser.Tactic in
macro "stab_select" " [" s:simpLemma,* "]" : tactic => `(tactic| set_option simprocs true in simp -failIfUnchanged only [↓reduceIte, Nat.reduceLT, $s,*])

open Lean.Parser.Tactic in
macro "glue" " [" s:simpLemma,* "] " " [" a:simpLemma,* "] " " [" b:simpLemma,* "]" : tactic => `(tactic| stab_select [$s,*] <;> simp -failIfUnchanged only [sum_sparse] <;>
  simp -failIfUnchanged only [Nat.add_sub_cancel_left, psd, ↓sum_flat, ↓sum_plus, ↓forall_flat, mul_diag, diag_mul, mul_one_kron, mul_kron_one, one_kron_mul, kron_one_mul,
    one_kron_vec, pos_enc, pw, sym, shift, tril, Core, Cores, Block, $a,*] <;>
  simp -failIfUnchanged (maxDischargeDepth := 4) only [↓sum_range, ↓forall_lt, ↓Prod.forall, ↓Fintype.sum_prod_type, pair_div, Nat.mul_add_mod_of_lt, pair_lt, Fin.is_lt,
    ↓Matrix.mul_apply, ↓Matrix.add_apply, ↓Matrix.sub_apply, ↓Matrix.smul_apply, ↓Matrix.sum_apply, ↓transpose_apply, ↓of_apply, ↓kroneckerMap_apply,
    ↓vecMulVec_apply, ↓diagonal_apply, ↓Matrix.one_apply, ↓Pi.add_apply, ↓Pi.smul_apply, mulVec, vecMul, dotProduct, smul_eq_mul, Prod.mk.injEq, Fin.ext_iff,
    enc_fin, size_fin, enc_prod, size_prod, bits_eq, Fin.sum_univ_two, true_and, ↓Fintype.sum_sum_type, enc_inl, enc_inr, not_add_lt, if_true, if_false, ↓Sum.elim_inl,
    ↓Sum.elim_inr, ↓fromBlocks_apply₁₁, ↓fromBlocks_apply₁₂, ↓fromBlocks_apply₂₁, ↓fromBlocks_apply₂₂, $b,*] <;> (try with_reducible_and_instances rfl))

end Lev.Impl

end
end CS.Stab

end

section -- Stab.Impl


/-! Written by stab/dsl.py. -/

namespace CS.Stab
open Matrix Kronecker
noncomputable section

namespace Lev.Impl
def zg [Lev]  : Matrix (Fin q) ((Fin q) × (Fin (D + (1 : ℕ)))) ℝ := (Matrix.of fun (i0 : (Fin q)) (i1 : ((Fin q) × (Fin (D + (1 : ℕ))))) => (((zp i0 i1.1) / (zz i0 i1.1)) * ((m - (1 : ℝ)) * (pf i0 i1.2))))
def Wv [Lev] (u : (Fin 2)) : Matrix (Fin q) (Fin q) ℝ := (Wt * (zp + (ev u)) :)
def Wg [Lev]  : Matrix (Fin q) ((Fin q) × (Fin (D + (1 : ℕ)))) ℝ := (Wt * (Matrix.of fun (i0 : (Fin q)) (i1 : ((Fin q) × (Fin (D + (1 : ℕ))))) => ((zg i0 i1) + (if ((i0).val = (i1.1).val) then (eg i1) else (0 : ℝ)))) :)
def tw [Lev]  : ((Fin q) × (Fin (D + (1 : ℕ)))) → ℝ := (Wn *ᵥ tm :)
def tA [Lev]  : ((Fin q) × (Fin (D + (1 : ℕ)))) → ℝ := (Ad *ᵥ tm :)
def AT [Lev]  : Matrix ((Fin q) × (Fin (D + (1 : ℕ)))) ((Fin q) × (Fin (D + (1 : ℕ)))) ℝ := (Am * W0 :)ᵀ
def inc [Lev] (m : (Fin ((D - (1 : ℕ)) + (1 : ℕ)))) : (Fin (D + (1 : ℕ))) := ⟨((m).val + (0 : ℕ)) % (D + (1 : ℕ)), Nat.mod_lt _ (by have := m.2; /-> this : ↑m < D - 1 + 1  ⊢ 0 < D + 1 -/ omega)⟩
def dec [Lev] (a : (Fin (D + (1 : ℕ)))) : (Fin ((D - (1 : ℕ)) + (1 : ℕ))) := ⟨((a).val + (0 : ℕ)) % ((D - (1 : ℕ)) + (1 : ℕ)), Nat.mod_lt _ (by have := a.2; /-> this : ↑a < D + 1  ⊢ 0 < D - 1 + 1 -/ omega)⟩
def aft [Lev] (p : (Fin q)) : (Fin (D + (1 : ℕ))) := ⟨D % (D + (1 : ℕ)), Nat.mod_lt _ (by have := p.2; /-> this : ↑p < q  ⊢ 0 < D + 1 -/ omega)⟩
def hw [Lev] (w : (Fin n)) (u2 : (Fin 2)) (u : (Fin 2)) (s : (Fin 2)) : ℝ := (((ig w) u s) + ((1 : ℝ) / (gap w u2 u s)))
def hb [Lev] (w : (Fin n)) (u2 : (Fin 2)) (u : (Fin 2)) : ℝ := ((((c1 w) u) + (∑ i0 : (Fin 2), ((hw w u2 u i0) * ((((G2 w) i0 (0 : Fin 2)) ^ (2 : ℕ)) - (((G2 w) i0 (1 : Fin 2)) ^ (2 : ℕ)))))) - ((mu w) u2 u))
def hc [Lev] (w : (Fin n)) (u2 : (Fin 2)) (u : (Fin 2)) (c : (Fin D)) (c2 : (Fin D)) : ℝ := (∑ i0 : (Fin 2), ((hw w u2 u i0) * (((un w) i0 c) * ((un w) i0 c2))))
def cw [Lev] (w : (Fin n)) : Matrix (Fin ((I + Jx) + (1 : ℕ))) ((Fin q) × (Fin (D + (1 : ℕ)))) ℝ := (Matrix.of fun (i0 : (Fin ((I + Jx) + (1 : ℕ)))) (i1 : ((Fin q) × (Fin (D + (1 : ℕ))))) => (((cj w) i0 i1) + ((pq (rq i1.1)) * ((cj w) i0 ((rq i1.1), i1.2)))))
def cE [Lev] (w : (Fin n)) : Matrix (Fin ((I + Jx) + (1 : ℕ))) ((Fin q) × (Fin (D + (1 : ℕ)))) ℝ := ((cw w) * ((1 : Matrix (Fin q) (Fin q) ℝ) ⊗ₖ Ehᵀ) :)
def cP [Lev] (w : (Fin n)) : Matrix (Fin ((I + Jx) + (1 : ℕ))) (Fin q) ℝ := (Matrix.of fun (i0 : (Fin ((I + Jx) + (1 : ℕ)))) (i1 : (Fin q)) => (∑ i2 : (Fin (D + (1 : ℕ))), (((cE w) i0 (i1, i2)) * (pt i1 i2))))
def cr [Lev] (w : (Fin n)) : Matrix (Fin ((I + Jx) + (1 : ℕ))) ((Fin q) × (Fin (D + (1 : ℕ)))) ℝ := (Matrix.of fun (i0 : (Fin ((I + Jx) + (1 : ℕ)))) (i1 : ((Fin q) × (Fin (D + (1 : ℕ))))) => ((((cE w) i0 i1) * ((ev (tail i1.2)) i1.1 i1.1)) + (((cP w) i0 i1.1) * (eg i1))))
def Uv [Lev] (w : (Fin n)) : Matrix (Fin I) (Fin q) ℝ := ((Ui w (0 : Fin 2)) * (va w) :)
def Ug [Lev] (w : (Fin n)) : Matrix (Fin I) ((Fin q) × (Fin (D + (1 : ℕ)))) ℝ := ((Ui w (0 : Fin 2)) * (Matrix.of fun (i0 : (Fin ((I + Jx) + (1 : ℕ)))) (i1 : ((Fin q) × (Fin (D + (1 : ℕ))))) => ((gr w i0) i1.1 i1.2)) :)
def Rv [Lev] (w : (Fin n)) : Matrix (Fin I) (Fin q) ℝ := ((Uv w) - ((cu w) * zp :))
def Rg [Lev] (w : (Fin n)) : Matrix (Fin I) ((Fin q) × (Fin (D + (1 : ℕ)))) ℝ := ((Ug w) - ((cu w) * zg :))
def gW [Lev] (w : (Fin n)) : Matrix (Fin I) (Fin q) ℝ := (Matrix.of fun (i0 : (Fin I)) (i1 : (Fin q)) => (∑ i2 : (Fin (D + (1 : ℕ))), (((Rg w) i0 (i1, i2)) * (tw (i1, i2)))))
def Sv [Lev] (w : (Fin n)) : Matrix (Fin I) (Fin I) ℝ := (((Rv w) + (Uv w)) * (cu w)ᵀ :)
def Sg [Lev] (w : (Fin n)) : Matrix (Fin I) ((Fin q) × (Fin (D + (1 : ℕ)))) ℝ := (((Rg w) + (Ug w)) * ((1 : Matrix (Fin q) (Fin q) ℝ) ⊗ₖ (Ns w)) :)
def N1 [Lev] (w : (Fin n)) : Matrix (Fin (D + (1 : ℕ))) (Fin (D + (1 : ℕ))) ℝ := ((Ns w)ᵀ * Eh :)
def N3 [Lev] (w : (Fin n)) : Matrix (Fin (D + (1 : ℕ))) (Fin (D + (1 : ℕ))) ℝ := ((N1 w) * (Ns w) :)
def N5 [Lev] (w : (Fin n)) : Matrix (Fin (D + (1 : ℕ))) (Fin (D + (1 : ℕ))) ℝ := ((Ns w)ᵀ * (N0 w) :)
def N6 [Lev] (w : (Fin n)) : Matrix (Fin (D + (1 : ℕ))) (Fin (D + (1 : ℕ))) ℝ := ((N5 w) * (Ns w) :)
def N7 [Lev] (w : (Fin n)) : Matrix (Fin (D + (1 : ℕ))) (Fin q) ℝ := ((N1 w) * ptᵀ :)
def pc [Lev] (w : (Fin n)) : Matrix ((Fin I) × (Fin (D + (1 : ℕ)))) (Fin q) ℝ := (Matrix.of fun (i0 : ((Fin I) × (Fin (D + (1 : ℕ))))) (i1 : (Fin q)) => (((N7 w) i0.2 i1) * ((cu w) i0.1 i1)))
def TN [Lev] (w : (Fin n)) : Matrix (Fin ((I + Jx) + (1 : ℕ))) ((Fin I) × (Fin (D + (1 : ℕ)))) ℝ := ((Th w) * ((1 : Matrix (Fin I) (Fin I) ℝ) ⊗ₖ (Ns w)) :)
def Tk [Lev] (w : (Fin n)) : Matrix (Fin ((I + Jx) + (1 : ℕ))) ((Fin I) × (Fin (D + (1 : ℕ)))) ℝ := ((diagonal ki) * (TN w) :)
def oN [Lev] (w : (Fin n)) : ((Fin I) × (Fin (D + (1 : ℕ)))) → ℝ := (((1 : Matrix (Fin I) (Fin I) ℝ) ⊗ₖ (Ns w)ᵀ) *ᵥ (oe w) :)
def S4 [Lev] (w : (Fin n)) : Matrix ((Fin I) × (Fin (D + (1 : ℕ)))) ((Fin I) × (Fin (D + (1 : ℕ)))) ℝ := (((((1 : Matrix (Fin I) (Fin I) ℝ) ⊗ₖ (Nc w)) + ((TN w)ᵀ * (Tk w) :)) - ((Ub w) ⊗ₖ (N6 w))) - ((2 : ℝ) • (vecMulVec (oN w) (oN w)) : Matrix ((Fin I) × (Fin (D + (1 : ℕ)))) ((Fin I) × (Fin (D + (1 : ℕ)))) ℝ))
def S5 [Lev] (w : (Fin n)) : Matrix ((Fin I) × (Fin (D + (1 : ℕ)))) ((Fin I) × (Fin (D + (1 : ℕ)))) ℝ := (((Sv w) ⊗ₖ (N3 w)) + (Matrix.of fun (i0 : ((Fin I) × (Fin (D + (1 : ℕ))))) (i1 : ((Fin I) × (Fin (D + (1 : ℕ))))) => (∑ i2 : (Fin q), (((pc w) (i1.1, i0.2) i2) * ((Sg w) i0.1 (i2, i1.2))))))
def Gv [Lev] (w : (Fin n)) (u : (Fin 2)) : Matrix (Fin I) (Fin q) ℝ := ((Ot w) * (Wv u) :)
def Gg [Lev] (w : (Fin n)) : Matrix (Fin I) ((Fin q) × (Fin (D + (1 : ℕ)))) ℝ := ((Ot w) * Wg :)
def gD [Lev] (w : (Fin n)) (s : (Fin 2)) : Matrix (Fin I) (Fin I) ℝ := ((gS w s) - ((Nat.cast (s).val : ℝ) • (gS w (0 : Fin 2)) : Matrix (Fin I) (Fin I) ℝ))
def qD [Lev] (w : (Fin n)) (s : (Fin 2)) : (Fin ((I + Jx) + (1 : ℕ))) → ℝ := (fun (i0 : (Fin ((I + Jx) + (1 : ℕ)))) => (((qe w s) i0) - ((Nat.cast (s).val : ℝ) * ((qe w (0 : Fin 2)) i0))))
def CD [Lev] (w : (Fin n)) (s : (Fin 2)) : Matrix (Fin Fo) (Fin Fo) ℝ := ((Cs w (1 : Fin 2)) + (((1 : ℝ) - (Nat.cast (s).val : ℝ)) • (Cs w (0 : Fin 2)) : Matrix (Fin Fo) (Fin Fo) ℝ))
def Hv [Lev] (w : (Fin n)) (s : (Fin 2)) (u : (Fin 2)) : Matrix (Fin I) (Fin q) ℝ := ((gD w s) * (Gv w u) :)
def Hg [Lev] (w : (Fin n)) (s : (Fin 2)) : Matrix (Fin I) ((Fin q) × (Fin (D + (1 : ℕ)))) ℝ := ((gD w s) * (Gg w) :)
def bx [Lev] (w : (Fin n)) : ℝ := (((1 : ℝ) + xy) * (bq w))
def Bv [Lev] (w : (Fin n)) : Matrix (Fin I) (Fin q) ℝ := ((((1 : ℝ) + xy) * (bq w)) • (Rv w) : Matrix (Fin I) (Fin q) ℝ)
def al [Lev] (w : (Fin n)) (s : (Fin 2)) (u : (Fin 2)) : Matrix (Fin q) (Fin q) ℝ := (Matrix.of fun (i0 : (Fin q)) (i1 : (Fin q)) => (if ((s).val = (0 : ℕ)) then ((((Rv w)ᵀ * (Bv w) :) + ((Gv w u)ᵀ * (Hv w s u) :)) i0 i1) else (((Gv w u)ᵀ * (Hv w s u) :) i0 i1)))
def bt [Lev] (w : (Fin n)) (s : (Fin 2)) : Matrix (Fin q) ((Fin q) × (Fin (D + (1 : ℕ)))) ℝ := (Matrix.of fun (i0 : (Fin q)) (i1 : ((Fin q) × (Fin (D + (1 : ℕ))))) => ((Matrix.of fun (i2 : (Fin q)) (i3 : ((Fin q) × (Fin (D + (1 : ℕ))))) => (if ((s).val = (0 : ℕ)) then ((((bx w) • ((Rv w)ᵀ * (Rg w) :) : Matrix (Fin q) ((Fin q) × (Fin (D + (1 : ℕ)))) ℝ) + ((Gv w (tail i1.2))ᵀ * (Hg w s) :)) i2 i3) else (((Gv w (tail i1.2))ᵀ * (Hg w s) :) i2 i3))) i0 i1))
def Np [Lev] (w : (Fin n)) : Matrix (Fin (D + (1 : ℕ))) (Fin q) ℝ := ((Nc w) * ptᵀ :)
def pN [Lev] (w : (Fin n)) : Matrix (Fin q) (Fin q) ℝ := (pt * (Np w) :)
def Dr [Lev] (w : (Fin n)) (s : (Fin 2)) : Matrix ((Fin q) × (Fin (D + (1 : ℕ)))) ((Fin q) × (Fin (D + (1 : ℕ)))) ℝ := (Matrix.of fun (i0 : ((Fin q) × (Fin (D + (1 : ℕ))))) (i1 : ((Fin q) × (Fin (D + (1 : ℕ))))) => (if (((tail i0.2)).val = ((tail i1.2)).val) then ((((((al w s (tail i0.2)) i0.1 i1.1) * ((Nc w) i0.2 i1.2)) + (((bt w s) i0.1 i1) * ((Np w) i0.2 i1.1))) + (((bt w s) i1.1 i0) * ((Np w) i1.2 i0.1))) + (((Matrix.of fun (i2 : ((Fin q) × (Fin (D + (1 : ℕ))))) (i3 : ((Fin q) × (Fin (D + (1 : ℕ))))) => (if ((s).val = (0 : ℕ)) then ((((bx w) • ((Rg w)ᵀ * (Rg w) :) : Matrix ((Fin q) × (Fin (D + (1 : ℕ)))) ((Fin q) × (Fin (D + (1 : ℕ)))) ℝ) + ((Gg w)ᵀ * (Hg w s) :)) i2 i3) else (((Gg w)ᵀ * (Hg w s) :) i2 i3))) i0 i1) * ((pN w) i0.1 i1.1))) else (0 : ℝ)))
def Dr0 [Lev] (w : (Fin n)) (s : (Fin 2)) : Matrix ((Fin q) × (Fin ((D - (1 : ℕ)) + (1 : ℕ)))) ((Fin q) × (Fin ((D - (1 : ℕ)) + (1 : ℕ)))) ℝ := (Matrix.of fun (i0 : ((Fin q) × (Fin ((D - (1 : ℕ)) + (1 : ℕ))))) (i1 : ((Fin q) × (Fin ((D - (1 : ℕ)) + (1 : ℕ))))) => ((Dr w s) (i0.1, (inc i0.2)) (i1.1, (inc i1.2))))
def Dr1 [Lev] (w : (Fin n)) (s : (Fin 2)) : Matrix (Fin q) (Fin q) ℝ := (Matrix.of fun (i0 : (Fin q)) (i1 : (Fin q)) => ((Dr w s) (i0, (aft i0)) (i1, (aft i1))))
def PQ [Lev] (w : (Fin n)) (s : (Fin 2)) : Matrix ((Fin q) × (Fin (D + (1 : ℕ)))) (Fin ((I + Jx) + (1 : ℕ))) ℝ := ((Pat w)ᵀ * (diagonal (qD w s)) :)
def Dm [Lev] (w : (Fin n)) (s : (Fin 2)) : Matrix ((Fin q) × (Fin (D + (1 : ℕ)))) ((Fin q) × (Fin (D + (1 : ℕ)))) ℝ := (Matrix.of fun (i0 : ((Fin q) × (Fin (D + (1 : ℕ))))) (i1 : ((Fin q) × (Fin (D + (1 : ℕ))))) => (if (((tail i0.2)).val = ((tail i1.2)).val) then (((Matrix.of fun (i6 : ((Fin q) × (Fin (D + (1 : ℕ))))) (i7 : ((Fin q) × (Fin (D + (1 : ℕ))))) => (((Matrix.of fun (i4 : ((Fin q) × (Fin (D + (1 : ℕ))))) (i5 : ((Fin q) × (Fin (D + (1 : ℕ))))) => (((Matrix.of fun (i2 : ((Fin q) × (Fin (D + (1 : ℕ))))) (i3 : ((Fin q) × (Fin (D + (1 : ℕ))))) => (if ((i2.2).val < D) then ((Dr0 w s) (i2.1, (dec i2.2)) (i3.1, (dec i3.2))) else ((Dr1 w s) i2.1 i3.1))) i4 i5) + ((pq i5.1) * ((Matrix.of fun (i2 : ((Fin q) × (Fin (D + (1 : ℕ))))) (i3 : ((Fin q) × (Fin (D + (1 : ℕ))))) => (if ((i2.2).val < D) then ((Dr0 w s) (i2.1, (dec i2.2)) (i3.1, (dec i3.2))) else ((Dr1 w s) i2.1 i3.1))) i4 ((rq i5.1), i5.2)))))ᵀ i6 i7) + ((pq i7.1) * ((Matrix.of fun (i4 : ((Fin q) × (Fin (D + (1 : ℕ))))) (i5 : ((Fin q) × (Fin (D + (1 : ℕ))))) => (((Matrix.of fun (i2 : ((Fin q) × (Fin (D + (1 : ℕ))))) (i3 : ((Fin q) × (Fin (D + (1 : ℕ))))) => (if ((i2.2).val < D) then ((Dr0 w s) (i2.1, (dec i2.2)) (i3.1, (dec i3.2))) else ((Dr1 w s) i2.1 i3.1))) i4 i5) + ((pq i5.1) * ((Matrix.of fun (i2 : ((Fin q) × (Fin (D + (1 : ℕ))))) (i3 : ((Fin q) × (Fin (D + (1 : ℕ))))) => (if ((i2.2).val < D) then ((Dr0 w s) (i2.1, (dec i2.2)) (i3.1, (dec i3.2))) else ((Dr1 w s) i2.1 i3.1))) i4 ((rq i5.1), i5.2)))))ᵀ i6 ((rq i7.1), i7.2)))))ᵀ + ((PQ w s) * (Pat w) :)) i0 i1) else (0 : ℝ)))
def Dm0 [Lev] (w : (Fin n)) (s : (Fin 2)) : Matrix ((Fin q) × (Fin ((D - (1 : ℕ)) + (1 : ℕ)))) ((Fin q) × (Fin ((D - (1 : ℕ)) + (1 : ℕ)))) ℝ := (Matrix.of fun (i0 : ((Fin q) × (Fin ((D - (1 : ℕ)) + (1 : ℕ))))) (i1 : ((Fin q) × (Fin ((D - (1 : ℕ)) + (1 : ℕ))))) => ((Dm w s) (i0.1, (inc i0.2)) (i1.1, (inc i1.2))))
def Dm1 [Lev] (w : (Fin n)) (s : (Fin 2)) : Matrix (Fin q) (Fin q) ℝ := (Matrix.of fun (i0 : (Fin q)) (i1 : (Fin q)) => ((Dm w s) (i0, (aft i0)) (i1, (aft i1))))
def Vs [Lev]  : Matrix (Fin (F + (1 : ℕ))) ((Fin Fo) × (Fin q)) ℝ := ((shift (0 : ℕ) (F + (1 : ℕ)) F) * Vᵀ :)
def Wy [Lev] (w : (Fin n)) : Matrix (Fin (F + (1 : ℕ))) ((Fin Fo) × (Fin q)) ℝ := (Vs + (vecMulVec (fun (i0 : (Fin (F + (1 : ℕ)))) => (if ((i0).val = F) then (1 : ℝ) else (0 : ℝ))) (yv w)))
def WW [Lev] (w : (Fin n)) : Matrix (Fin (F + (1 : ℕ))) (Fin (F + (1 : ℕ))) ℝ := (((Wy w) * (Wy w)ᵀ :) + ((0.000000000000000000001 : ℝ) • (1 : Matrix (Fin (F + (1 : ℕ))) (Fin (F + (1 : ℕ))) ℝ) : Matrix (Fin (F + (1 : ℕ))) (Fin (F + (1 : ℕ))) ℝ))
def oo [Lev] (w : (Fin n)) : Matrix (Fin I) (Fin I) ℝ := (((Ot w) * (Ot w)ᵀ :) + ((0.000000000000000000001 : ℝ) • (1 : Matrix (Fin I) (Fin I) ℝ) : Matrix (Fin I) (Fin I) ℝ))
def OW [Lev] (w : (Fin n)) : Matrix ((Fin Fo) × (Fin I)) (Fin (F + (1 : ℕ))) ℝ := (((1 : Matrix (Fin Fo) (Fin Fo) ℝ) ⊗ₖ (Ot w)) * (Wy w)ᵀ :)
def Kv [Lev] (w : (Fin n)) (u : (Fin 2)) : Matrix (Fin (F + (1 : ℕ))) (Fin F) ℝ := (((shift (0 : ℕ) (F + (1 : ℕ)) F) * (KK w u) :) + (vecMulVec (fun (i0 : (Fin (F + (1 : ℕ)))) => (if ((i0).val = F) then (1 : ℝ) else (0 : ℝ))) oi))
def Mv [Lev] (w : (Fin n)) (u : (Fin 2)) : Matrix (Fin (F + (1 : ℕ))) (Fin (F + (1 : ℕ))) ℝ := (sym ((Kv w u) * (shift (0 : ℕ) (F + (1 : ℕ)) F)ᵀ :))
def To [Lev] (w : (Fin n)) (s : (Fin 2)) (u : (Fin 2)) : Matrix (Fin I) (Fin I) ℝ := (sym ((gS w s) - (gs w s u)))
def oT [Lev] (w : (Fin n)) (s : (Fin 2)) (u : (Fin 2)) : Matrix (Fin I) (Fin I) ℝ := ((oo w) * ((To w s u) * (oo w) :) :)
def TX [Lev] (w : (Fin n)) (s : (Fin 2)) (u : (Fin 2)) : Matrix ((Fin Fo) × (Fin I)) (Fin (F + (1 : ℕ))) ℝ := (((1 : Matrix (Fin Fo) (Fin Fo) ℝ) ⊗ₖ (To w s u)) * (OW w) :)
def CX [Lev] (w : (Fin n)) (u : (Fin 2)) : Matrix ((Fin Fo) × (Fin I)) (Fin (F + (1 : ℕ))) ℝ := (∑ i0 : (Fin 2), (((Cs w i0) ⊗ₖ (1 : Matrix (Fin I) (Fin I) ℝ)) * (TX w i0 u) :))
def CO [Lev] (w : (Fin n)) (s : (Fin 2)) : Matrix ((Fin Fo) × (Fin I)) (Fin (F + (1 : ℕ))) ℝ := (((Cs w s) ⊗ₖ (1 : Matrix (Fin I) (Fin I) ℝ)) * (OW w) :)
def MX [Lev] (w : (Fin n)) (u : (Fin 2)) : Matrix (Fin (F + (1 : ℕ))) ((Fin Fo) × (Fin I)) ℝ := ((Mv w u) * (OW w)ᵀ :)
def MW [Lev] (w : (Fin n)) (u : (Fin 2)) : Matrix (Fin (F + (1 : ℕ))) (Fin (F + (1 : ℕ))) ℝ := (((de w) • (1 : Matrix (Fin (F + (1 : ℕ))) (Fin (F + (1 : ℕ))) ℝ) : Matrix (Fin (F + (1 : ℕ))) (Fin (F + (1 : ℕ))) ℝ) - ((Mv w u) * (WW w) :))
def S1 [Lev] (w : (Fin n)) (u : (Fin 2)) : Matrix ((Fin Fo) × (Fin I)) ((Fin Fo) × (Fin I)) ℝ := ((((de w) • ((1 : Matrix (Fin Fo) (Fin Fo) ℝ) ⊗ₖ (oo w)) : Matrix ((Fin Fo) × (Fin I)) ((Fin Fo) × (Fin I)) ℝ) + (∑ i0 : (Fin 2), ((Cs w i0) ⊗ₖ (oT w i0 u)))) - ((OW w) * (MX w u) :))
def S2 [Lev] (w : (Fin n)) (u : (Fin 2)) : Matrix ((Fin Fo) × (Fin I)) (Fin (F + (1 : ℕ))) ℝ := ((((1 : Matrix (Fin Fo) (Fin Fo) ℝ) ⊗ₖ (oo w)) * (CX w u) :) + ((OW w) * (MW w u) :))
def S3 [Lev] (w : (Fin n)) (u : (Fin 2)) : Matrix (Fin (F + (1 : ℕ))) (Fin (F + (1 : ℕ))) ℝ := (((OW w)ᵀ * (CX w u) :) + ((WW w) * (MW w u) :))
def Pd [Lev] (w : (Fin n)) (u : (Fin 2)) : Matrix (Fin 2) ((Fin q) × (Fin (D + (1 : ℕ)))) ℝ := ((Pt w) * (diagonal (fun (i0 : ((Fin q) × (Fin (D + (1 : ℕ))))) => ((pd i0) ^ (u).val))) :)
def Bl [Lev] (v : (Fin no)) : Matrix (Fin (2 + (1 : ℕ))) ((Fin q) × (Fin (D + (1 : ℕ)))) ℝ := (((shift (0 : ℕ) (2 + (1 : ℕ)) 2) * (la v) :) + (vecMulVec (fun (i0 : (Fin (2 + (1 : ℕ)))) => (if ((i0).val = 2) then (1 : ℝ) else (0 : ℝ))) te))
def lv [Lev] (v : (Fin no)) : ((Fin Lk) × (Fin 2)) → ℝ := (fun (i0 : ((Fin Lk) × (Fin 2))) => ((Z (kw v i0.1).2) v (kw v i0.1).1))
def Gk [Lev] (v : (Fin no)) : Matrix ((Fin Lk) × (Fin 2)) ((Fin Lk) × (Fin 2)) ℝ := ((Matrix.of fun (i4 : ((Fin Lk) × (Fin 2))) (i5 : ((Fin Lk) × (Fin 2))) => (if ((((lv v) i4) = (0 : ℝ)) ∨ (((lv v) i5) = (0 : ℝ))) then (0 : ℝ) else (((Matrix.of fun (i0 : ((Fin Lk) × (Fin 2))) (i1 : ((Fin q) × (Fin (D + (1 : ℕ))))) => ((PW (kw v i0.1).1 (kw v i0.1).2) i0.2 i1)) * (Matrix.of fun (i2 : ((Fin Lk) × (Fin 2))) (i3 : ((Fin q) × (Fin (D + (1 : ℕ))))) => ((PW (kw v i2.1).1 (kw v i2.1).2) i2.2 i3))ᵀ :) i4 i5))) + (((0.0001 : ℝ) * (tr v (0 : Fin 2))) • (1 : Matrix ((Fin Lk) × (Fin 2)) ((Fin Lk) × (Fin 2)) ℝ) : Matrix ((Fin Lk) × (Fin 2)) ((Fin Lk) × (Fin 2)) ℝ))
def Gx [Lev] (v : (Fin no)) : Matrix ((Fin Lk) × (Fin 2)) (Fin (2 + (1 : ℕ))) ℝ := (Matrix.of fun (i0 : ((Fin Lk) × (Fin 2))) (i1 : (Fin (2 + (1 : ℕ)))) => (if (((lv v) i0) = (0 : ℝ)) then (0 : ℝ) else (((Matrix.of fun (i2 : ((Fin Lk) × (Fin 2))) (i3 : ((Fin q) × (Fin (D + (1 : ℕ))))) => ((PW (kw v i2.1).1 (kw v i2.1).2) i2.2 i3)) * (Bl v)ᵀ :) i0 i1)))
def Gl [Lev] (v : (Fin no)) : Matrix (Fin (2 + (1 : ℕ))) (Fin (2 + (1 : ℕ))) ℝ := (((Bl v) * (Bl v)ᵀ :) + (((0.0001 : ℝ) * (tr v (0 : Fin 2))) • (1 : Matrix (Fin (2 + (1 : ℕ))) (Fin (2 + (1 : ℕ))) ℝ) : Matrix (Fin (2 + (1 : ℕ))) (Fin (2 + (1 : ℕ))) ℝ))
def lk [Lev] (v : (Fin no)) (u : (Fin 2)) : ((Fin Lk) × (Fin 2)) → ℝ := (fun (i0 : ((Fin Lk) × (Fin 2))) => (-(ZR v u (kw v i0.1).1 (kw v i0.1).2 i0.2)))
def ll [Lev] (v : (Fin no)) (u : (Fin 2)) : (Fin (2 + (1 : ℕ))) → ℝ := (((shift (0 : ℕ) (2 + (1 : ℕ)) 2) *ᵥ ((igo v) u) :) + (((-2 : ℝ) * (tr v u)) • (fun (i0 : (Fin (2 + (1 : ℕ)))) => (if ((i0).val = 2) then (1 : ℝ) else (0 : ℝ))) : (Fin (2 + (1 : ℕ))) → ℝ))
def VS [Lev]  : Matrix (Fin Lz) (Fin Lg) ℝ := (Matrix.of fun (i0 : (Fin Lz)) (i1 : (Fin Lg)) => (VG (zs i0) i1))
def yS [Lev]  : Matrix (Fin Lz) (Fin (D + (1 : ℕ))) ℝ := ((0.5 : ℝ) • (Matrix.of fun (i0 : (Fin Lz)) (i1 : (Fin (D + (1 : ℕ)))) => (yc (zs i0) i1)) : Matrix (Fin Lz) (Fin (D + (1 : ℕ))) ℝ)
def vS [Lev]  : Matrix (Fin Lz) (Fin (D + (1 : ℕ))) ℝ := (VS * Oiᵀ :)
def Hs [Lev]  : Matrix (Fin Lg) (Fin Lg) ℝ := (sym Hn)
def YS [Lev]  : Matrix (Fin Lz) (Fin Lg) ℝ := ((yS * Oi :) + (VS * Hs :))
def Nk [Lev]  : Matrix ((Fin Fo) × (Fin (Do + (1 : ℕ)))) ((Fin Fo) × (Fin (Do + (1 : ℕ)))) ℝ := ((kk (0 : ℕ)) • (sym No) : Matrix ((Fin Fo) × (Fin (Do + (1 : ℕ)))) ((Fin Fo) × (Fin (Do + (1 : ℕ)))) ℝ)
def NS [Lev]  : Matrix (Fin Lz) ((Fin Fo) × (Fin (Do + (1 : ℕ)))) ℝ := (Matrix.of fun (i0 : (Fin Lz)) (i1 : ((Fin Fo) × (Fin (Do + (1 : ℕ))))) => ((Nk * ((1 : Matrix (Fin Fo) (Fin Fo) ℝ) ⊗ₖ Eu) :) i1 (zs i0)))
def As [Lev]  : Matrix ((Fin q) × (Fin (D + (1 : ℕ)))) ((Fin q) × (Fin (D + (1 : ℕ)))) ℝ := (sym Am)
def DS [Lev]  : Matrix ((Fin q) × (Fin (D + (1 : ℕ)))) ((Fin q) × (Fin (D + (1 : ℕ)))) ℝ := (Chᵀ * NC :)
def SM [Lev]  : Matrix (Fin Lz) (Fin Lz) ℝ := (Matrix.of fun (i0 : (Fin Lz)) (i1 : (Fin Lz)) => (if ((((tail (zs i0).2.2)).val = ((tail (zs i1).2.2)).val) ∧ ((((pFo (zs i0).1) * (pd (zs i0).2)) * ((pFo (zs i1).1) * (pd (zs i1).2))) = (1 : ℝ))) then ((((∑ i2 : (Fin (Do + (1 : ℕ))), ((Eu i2 (zs i0).2) * (NS i1 ((zs i0).1, i2)))) + (((YS * VSᵀ :) + (vS * ySᵀ :)) i0 i1)) + (((((diagonal (fun (i0 : (Fin Fo)) => (if ((i0).val = (0 : ℕ)) then bm else (0 : ℝ)))) ⊗ₖ BB) - (Ph ⊗ₖ As)) - ((1 : Matrix (Fin Fo) (Fin Fo) ℝ) ⊗ₖ DS)) (zs i0) (zs i1))) - (∑ w : (Fin n), ∑ i5 : (Fin 2), (((CD w i5) (zs i0).1 (zs i1).1) * ((Matrix.of fun (i6 : ((Fin q) × (Fin (D + (1 : ℕ))))) (i7 : ((Fin q) × (Fin (D + (1 : ℕ))))) => (if ((i6.2).val < D) then ((Dm0 w i5) (i6.1, (dec i6.2)) (i7.1, (dec i7.2))) else ((Dm1 w i5) i6.1 i7.1))) (zs i0).2 (zs i1).2)))) else (0 : ℝ)))
structure Alt [Lev] : Prop where
  RW_eq  : RW = (Matrix.of fun (i0 : ((Fin q) × (Fin (D + (1 : ℕ))))) (i1 : ((Fin q) × (Fin (D + (1 : ℕ))))) => ((Rj i0 i1) + ((pq i1.1) * (Rj i0 ((rq i1.1), i1.2)))))
  Cr_eq  : Cr = (RW + (Matrix.of fun (i0 : ((Fin q) × (Fin (D + (1 : ℕ))))) (i1 : ((Fin q) × (Fin (D + (1 : ℕ))))) => ((Rr i0 i1) + ((pq i1.1) * (Rr i0 ((rq i1.1), i1.2))))))
  M1_eq  : M1 = (Matrix.of fun (i0 : ((Fin q) × (Fin (D + (1 : ℕ))))) (i1 : ((Fin q) × (Fin (D + (1 : ℕ))))) => (((Crᵀ * ((1 : Matrix (Fin q) (Fin q) ℝ) ⊗ₖ Eh) :) i0 i1) + ((pq i1.1) * ((Crᵀ * ((1 : Matrix (Fin q) (Fin q) ℝ) ⊗ₖ Eh) :) i0 ((rq i1.1), i1.2)))))ᵀ
  Ad_eq  : Ad = (Matrix.of fun (i0 : ((Fin q) × (Fin (D + (1 : ℕ))))) (i1 : ((Fin q) × (Fin (D + (1 : ℕ))))) => (((RWᵀ * ((1 : Matrix (Fin q) (Fin q) ℝ) ⊗ₖ Eh) :) i0 i1) + ((pq i1.1) * ((RWᵀ * ((1 : Matrix (Fin q) (Fin q) ℝ) ⊗ₖ Eh) :) i0 ((rq i1.1), i1.2)))))ᵀ
  WA_eq  : WA = (AT * W0 :)ᵀ
  O0_eq (w : (Fin n)) : O0 w = (Matrix.of fun (i0 : (Fin ((I + Jx) + (1 : ℕ)))) (i1 : ((Fin q) × (Fin (D + (1 : ℕ))))) => (if (((0 : ℝ) < (eM w)) ∧ (I < (i0).val)) then ((Oq w (ej w i0) i1.1) i1.2) else ((((va w) i0 i1.1) * ((ff w) (0 : Fin 2) i1.2)) + (((uu w) (0 : Fin 2) i1.1) * ((gr w i0) i1.1 i1.2)))))
  Oe_eq (w : (Fin n)) : Oe w = (Matrix.of fun (i0 : (Fin ((I + Jx) + (1 : ℕ)))) (i1 : ((Fin q) × (Fin (D + (1 : ℕ))))) => (((O0 w) i0 i1) + ((pq i1.1) * ((O0 w) i0 ((rq i1.1), i1.2)))))
  ct_eq (w : (Fin n)) : ct w = (((Oe w) * W0 :) * (diagonal Jd) :)
  cj_eq (w : (Fin n)) : cj w = ((ct w) * W0ᵀ :)
  Pat_eq (w : (Fin n)) : Pat w = ((Oe w) + (Matrix.of fun (i0 : (Fin ((I + Jx) + (1 : ℕ)))) (i1 : ((Fin q) × (Fin (D + (1 : ℕ))))) => (((cr w) i0 i1) + ((pq i1.1) * ((cr w) i0 ((rq i1.1), i1.2))))))
  rn_eq (w : (Fin n)) (j : (Fin ((I + Jx) + (1 : ℕ)))) : rn w j = (((((2 : ℝ) * (((Oe w) j) ⬝ᵥ ((cj w) j) :)) - (∑ i1 : (Fin q), ∑ i2 : (Fin q), (((zp i1 i2) * (∑ i3 : (Fin (D + (1 : ℕ))), (((cE w) j (i1, i3)) * ((cw w) j (i2, i3))))) + ((∑ i4 : (Fin (D + (1 : ℕ))), (((cE w) j (i1, i4)) * (pt i2 i4))) * (∑ i5 : (Fin (D + (1 : ℕ))), ((zg i1 (i2, i5)) * ((cw w) j (i2, i5)))))))) - (kj w j)) + ((2 : ℝ) * (((((Oe w) j) ⬝ᵥ tm :) - (((cj w) j) ⬝ᵥ tA :)) ^ (2 : ℕ))))
  ot_eq (w : (Fin n)) : ot w = (fun (i0 : ((Fin I) × (Fin (D + (1 : ℕ))))) => (∑ i1 : (Fin q), ((((Rv w) i0.1 i1) * (tw (i1, i0.2))) + ((pt i1 i0.2) * ((gW w) i0.1 i1)))))
  Dr0_comm2 (w : (Fin n)) (s : (Fin 2)) (i2 : ((Fin q) × (Fin ((D - (1 : ℕ)) + (1 : ℕ))))) (i3 : ((Fin q) × (Fin ((D - (1 : ℕ)) + (1 : ℕ))))) : Dr0 w s i2 i3 = Dr0 w s i3 i2
  Dm0_comm2 (w : (Fin n)) (s : (Fin 2)) (i2 : ((Fin q) × (Fin ((D - (1 : ℕ)) + (1 : ℕ))))) (i3 : ((Fin q) × (Fin ((D - (1 : ℕ)) + (1 : ℕ))))) : Dm0 w s i2 i3 = Dm0 w s i3 i2
  C_eq (w : (Fin n)) : C w = (Matrix.of fun (i0 : (Fin Fo)) (i1 : (Fin Fo)) => (∑ i2 : (Fin no), (if ((((Z (0 : Fin 2)) i2 w) = (0 : ℝ)) ∧ (((Z (1 : Fin 2)) i2 w) = (0 : ℝ))) then (0 : ℝ) else (∑ i3 : (Fin 2), (((Z i3) i2 w) * ((Kp i2 i3) i0 i1))))))
  WW_comm1 (w : (Fin n)) (i0 : (Fin (F + (1 : ℕ)))) (i1 : (Fin (F + (1 : ℕ)))) : WW w i0 i1 = WW w i1 i0
  CX_eq (w : (Fin n)) (u : (Fin 2)) : CX w u = (∑ i0 : (Fin 2), (((1 : Matrix (Fin Fo) (Fin Fo) ℝ) ⊗ₖ (To w i0 u)) * (CO w i0) :))
  PW_eq (w : (Fin n)) (u : (Fin 2)) : PW w u = ((Pd w u) * W0 :)
  Gk_comm1 (v : (Fin no)) (i7 : ((Fin Lk) × (Fin 2))) (i8 : ((Fin Lk) × (Fin 2))) : Gk v i7 i8 = Gk v i8 i7
  DS_comm0 (i0 : ((Fin q) × (Fin (D + (1 : ℕ))))) (i1 : ((Fin q) × (Fin (D + (1 : ℕ))))) : DS i0 i1 = DS i1 i0
  of_mu : (∀ (w : (Fin n)) (u2 : (Fin 2)) (u : (Fin 2)), ((hb w u2 u) ≤ (∑ i0 : (Fin D), ∑ i1 : (Fin D), ((hc w u2 u i0 i1) * ((H0 w) i0 i1))))) → (∀ (w : (Fin n)) (u2 : (Fin 2)) (u : (Fin 2)), ((((c1 w) u) + (∑ i0 : (Fin 2), ((((ig w) u i0) + ((1 : ℝ) / (gap w u2 u i0))) * ((Bn w) i0)))) ≤ ((mu w) u2 u)))
  of_Gm : (∀ (w : (Fin n)), (Pos (((2 : ℝ) • (tril (S4 w)) : Matrix ((Fin I) × (Fin (D + (1 : ℕ)))) ((Fin I) × (Fin (D + (1 : ℕ)))) ℝ) - (S5 w)))) → (∀ (w : (Fin n)), (Pos (((1 : Matrix (Fin I) (Fin I) ℝ) ⊗ₖ (Nc w)) + ((((1 : Matrix (Fin I) (Fin I) ℝ) ⊗ₖ (Ns w)ᵀ) * (Gm w) :) * ((1 : Matrix (Fin I) (Fin I) ℝ) ⊗ₖ (Ns w)) :))))
  of_Y : (∀ (w : (Fin n)) (u : (Fin 2)), (((0 : ℝ) ≤ (de w)) ∧ (Pos (tril (fromBlocks (S1 w u) (S2 w u) (S2 w u)ᵀ (S3 w u)))))) → (∀ (w : (Fin n)) (u : (Fin 2)), (Pos (((∑ i0 : (Fin 2), ((Cs w i0) ⊗ₖ (Tq w i0 u))) + ((de w) • (1 : Matrix ((Fin Fo) × (Fin q)) ((Fin Fo) × (Fin q)) ℝ) : Matrix ((Fin Fo) × (Fin q)) ((Fin Fo) × (Fin q)) ℝ)) - ((YK w u) * Vᵀ :))))
  of_tr : (∀ (v : (Fin no)) (u : (Fin 2)), ((m = (0 : ℝ)) ∨ ((((((0 : ℕ) < I) ∧ ((0 : ℝ) < (lx v u))) ∧ ((0 : ℝ) < (tr v u))) ∧ ((((1 : ℝ) + ((1 : ℝ) / (lx v u))) * (∑ w : (Fin n), ∑ i0 : (Fin 2), (if (((Z i0) v w) = (0 : ℝ)) then (0 : ℝ) else (∑ i1 : (Fin 2), ((((Z i0) v w) * (abs ((R w) u i1))) * (((shift (0 : ℕ) 2 ((I + Jx) + (1 : ℕ))) *ᵥ (eb w) :) i1)))))) ≤ (tr v u))) ∧ (Cores ((la v) u))))) → (∀ (v : (Fin no)) (u : (Fin 2)), ((m = (0 : ℝ)) ∨ ((((((0 : ℕ) < I) ∧ ((0 : ℝ) < (lx v u))) ∧ ((0 : ℝ) < (tr v u))) ∧ ((((1 : ℝ) + ((1 : ℝ) / (lx v u))) * (∑ w : (Fin n), ∑ i0 : (Fin 2), ∑ i1 : (Fin 2), ((((Z i0) v w) * (abs ((R w) u i1))) * (((shift (0 : ℕ) 2 ((I + Jx) + (1 : ℕ))) *ᵥ (eb w) :) i1)))) ≤ (tr v u))) ∧ (Cores ((la v) u)))))
  of_la : (∀ (v : (Fin no)) (u : (Fin 2)), ((m = (0 : ℝ)) ∨ ((((0 : ℝ) < (tr v u)) ∧ (∀ (w : (Fin n)) (i0 : (Fin 2)), ((((Z i0) v w) = (0 : ℝ)) ∨ ((∑ i1 : (Fin Lk), (if ((((kw v i1).1).val = (w).val) ∧ (((kw v i1).2).val = (i0).val)) then (1 : ℝ) else (0 : ℝ))) = (1 : ℝ))))) ∧ (Pos (tril ((((0.99 : ℝ) * (tr v u)) • (fromBlocks (Gk v) (Gx v) (Gx v)ᵀ (Gl v)) : Matrix (((Fin Lk) × (Fin 2)) ⊕ (Fin (2 + (1 : ℕ)))) (((Fin Lk) × (Fin 2)) ⊕ (Fin (2 + (1 : ℕ)))) ℝ) + (Matrix.of fun (i3 : (((Fin Lk) × (Fin 2)) ⊕ (Fin (2 + (1 : ℕ))))) (i4 : (((Fin Lk) × (Fin 2)) ⊕ (Fin (2 + (1 : ℕ))))) => (if ((((Sum.elim (lv v) (fun (i2 : (Fin (2 + (1 : ℕ)))) => (1 : ℝ))) i3) = (0 : ℝ)) ∨ (((Sum.elim (lv v) (fun (i2 : (Fin (2 + (1 : ℕ)))) => (1 : ℝ))) i4) = (0 : ℝ))) then (0 : ℝ) else (((fromBlocks (Gk v) (Gx v) (Gx v)ᵀ (Gl v)) * ((diagonal (Sum.elim (lk v u) (ll v u))) * (fromBlocks (Gk v) (Gx v) (Gx v)ᵀ (Gl v)) :) :) i3 i4))))))))) → (∀ (v : (Fin no)) (u : (Fin 2)), ((m = (0 : ℝ)) ∨ (Pos (((((la v)ᵀ * (diagonal ((igo v) u)) :) * (la v) :) - ((tr v u) • Ab : Matrix ((Fin q) × (Fin (D + (1 : ℕ)))) ((Fin q) × (Fin (D + (1 : ℕ)))) ℝ)) - (∑ w : (Fin n), ∑ i0 : (Fin 2), ∑ i1 : (Fin 2), ((ZR v u w i0 i1) • (vecMulVec ((PW w i0) i1) ((PW w i0) i1)) : Matrix ((Fin q) × (Fin (D + (1 : ℕ)))) ((Fin q) × (Fin (D + (1 : ℕ)))) ℝ))))))
  of_main : (Pos (tril SM)) → (Pos (Matrix.of fun (i0 : (Fin Lz)) (i1 : (Fin Lz)) => (if ((((tail (zs i0).2.2)).val = ((tail (zs i1).2.2)).val) ∧ ((((pFo (zs i0).1) * (pd (zs i0).2)) * ((pFo (zs i1).1) * (pd (zs i1).2))) = (1 : ℝ))) then (Ma (zs i0) (zs i1)) else (0 : ℝ))))
end Lev.Impl
end
end CS.Stab

end

section -- Stab.Alt


/-! The formulas of stab/impl.txt can replace those of stab/spec.txt. -/

namespace CS.Stab
open Finset Matrix Kronecker
noncomputable section
set_option maxHeartbeats 200000

namespace Lev.Impl
variable {ι κ σ τ : Type} {k : ℕ}

theorem sym_eq (A : Matrix ι ι ℝ) : sym A = (2⁻¹ : ℝ) • (A + Aᵀ) := Matrix.ext fun _ _ => div_eq_inv_mul ..

theorem kron_T (A : Matrix ι κ ℝ) (B : Matrix σ τ ℝ) : (A ⊗ₖ B)ᵀ = Aᵀ ⊗ₖ Bᵀ := rfl

theorem sub_kron (A C : Matrix ι κ ℝ) (B : Matrix σ τ ℝ) : (A - C) ⊗ₖ B = A ⊗ₖ B - C ⊗ₖ B := Matrix.ext fun _ _ => sub_mul ..

theorem kron_mul {α β γ} [Fintype κ] [Fintype τ] [Fintype α] [Fintype β] (A : Matrix ι κ ℝ) (B : Matrix σ τ ℝ) (C : Matrix κ α ℝ) (D : Matrix τ β ℝ)
    (X : Matrix (α × β) γ ℝ) : A ⊗ₖ B * (C ⊗ₖ D * X) = (A * C) ⊗ₖ (B * D) * X := by rw [mul_kronecker_mul, Matrix.mul_assoc]

attribute [local simp] kron_T Matrix.mul_assoc transpose_sum Matrix.add_mul Matrix.mul_add Matrix.mul_sub Matrix.sub_mul Fintype.sum_prod_type
  sum_add_distrib Finset.mul_sum Finset.sum_mul Fin.val_inj kronecker_add kronecker_smul kron_mul Matrix.mul_sum Matrix.sum_mul
attribute [local simp ←] mul_kronecker_mul

def snoc (A : Matrix (Fin k) ι ℝ) (a : ι → ℝ) := (shift 0 (k + 1) k * A :) + vecMulVec (fun i : Fin (k + 1) => if i.1 = k then 1 else 0) a

theorem snoc_apply (A : Matrix (Fin k) ι ℝ) (a) : (∀ i, snoc A a (.castSucc i) = A i) ∧ snoc A a (.last k) = a := by
  simp [funext_iff, snoc, Matrix.mul_apply, shift, vecMulVec, (Fin.is_lt _).ne, (Fin.is_lt _).ne']

variable [Fintype ι] [Fintype κ]

theorem sum_once {X} [AddCommMonoid X] [DecidableEq ι] (f : κ → ι) (g : ι → X) (h : ∀ i, g i = 0 ∨ ∑ l, (if f l = i then 1 else 0 : ℝ) = 1) : ∑ l, g (f l) = ∑ i, g i := by
  rw [← sum_fiberwise' _ f]; congr! with i
  --> i : ι;  a✝ : i ∈ univ  ⊢ ∑ i_1 with f i_1 = i, g i = g i
  obtain h | h := h i <;> simp_all

theorem of_gram [DecidableEq ι] [DecidableEq κ] [Enc κ] (B : Matrix κ ι ℝ) (M : Matrix κ κ ℝ) {A G S} {t d : ℝ} (h : Pos (tril S)) (t0 : 0 ≤ t) (d0 : 0 < d)
    (hM : Mᵀ = M) (hG : (B * Bᵀ :) + d • 1 = G) (hS : t • G + G * (M * G) = S) (hA : sym A = t • 1 + Bᵀ * (M * B)) : Pos A := pos_iff.2 fun x => by
  --> ⊢ 0 ≤ x ᵥ* A ⬝ᵥ x
  have T : Gᵀ = G := by simp [← hG]
  have n {ι : Type} [Fintype ι] (x : ι → ℝ) : 0 ≤ x ⬝ᵥ x := sum_nonneg fun _ _ => mul_self_nonneg _
  have g (u) : G *ᵥ u ⬝ᵥ u = u ᵥ* B ⬝ᵥ u ᵥ* B + d * u ⬝ᵥ u := by
    rw [dotProduct_comm]; /-> ⊢ u ⬝ᵥ G *ᵥ u = u ᵥ* B ⬝ᵥ u ᵥ* B + d * u ⬝ᵥ u -/ simp [← hG, add_mulVec, smul_mulVec, ← mulVec_mulVec, mulVec_transpose, dotProduct_mulVec]
  have v (u) : u ᵥ* G = G *ᵥ u := by rw [← mulVec_transpose, T]
  obtain ⟨u, e⟩ := mulVec_surjective_iff_isUnit.2 (Pos.isUnit (C := G) (D := d⁻¹ • 1) (pos_iff.2 fun u => by
    --> u : κ → ℝ  ⊢ 0 ≤ u ᵥ* (d⁻¹ • 1 * G - 1) ⬝ᵥ u
    simp [vecMul_sub, vecMul_smul, v, g, le_inv_mul_iff₀ d0, n])) (B *ᵥ x)
  --> u : κ → ℝ;  e : G *ᵥ u = B *ᵥ x
  have h := pos_iff.1 (of_tril (A := S) h (by simp [sym_eq, ← hS, T, hM]; module)) u
  --> h : 0 ≤ u ᵥ* S ⬝ᵥ u
  have l : G *ᵥ u ⬝ᵥ u ≤ x ⬝ᵥ x := by
    have : G *ᵥ u ⬝ᵥ u = u ᵥ* B ⬝ᵥ x := by rw [e, dotProduct_comm, dotProduct_mulVec]
    have h := n (x - u ᵥ* B); simp [dotProduct_comm x (u ᵥ* B)] at h
    --> h : u ᵥ* B ⬝ᵥ x ≤ x ⬝ᵥ x - u ᵥ* B ⬝ᵥ x + u ᵥ* B ⬝ᵥ u ᵥ* B
    linarith [g u, mul_nonneg d0.le (n u)]
  have a := congr(x ᵥ* $hA ⬝ᵥ x)
  --> a : x ᵥ* sym A ⬝ᵥ x = x ᵥ* (t • 1 + Bᵀ * (M * B)) ⬝ᵥ x
  simp only [← hS, sym_eq, vecMul_add, vecMul_smul, add_dotProduct, smul_dotProduct, smul_eq_mul, ← vecMul_vecMul, v u, vecMul_transpose, vecMul_one] at h a
  --> h : 0 ≤ t * G *ᵥ u ⬝ᵥ u + (G *ᵥ u) ᵥ* M ᵥ* G ⬝ᵥ u
  --> a : 2⁻¹ * (x ᵥ* A ⬝ᵥ x + A *ᵥ x ⬝ᵥ x) = t * x ⬝ᵥ x + (B *ᵥ x) ᵥ* M ᵥ* B ⬝ᵥ x
  grw [l, ← dotProduct_mulVec, e] at h
  --> h : 0 ≤ t * x ⬝ᵥ x + (B *ᵥ x) ᵥ* M ⬝ᵥ B *ᵥ x
  rw [← dotProduct_mulVec _ B, dotProduct_comm (A *ᵥ x), dotProduct_mulVec] at a; /-> a : 2⁻¹ * (x ᵥ* A ⬝ᵥ x + x ᵥ* A ⬝ᵥ x) = t * x ⬝ᵥ x + (B *ᵥ x) ᵥ* M ⬝ᵥ B *ᵥ x -/ linarith

variable [Lev] (w : Fin n) (s : Fin 2)

local notation "𝔻" => Fin q × Fin (D + 1)

def jet (f : Fin 2 → Matrix σ (Fin q) ℝ) (g : Matrix σ 𝔻 ℝ) :=
  of fun (i : σ × Fin (D + 1)) (x : 𝔻) => f (tail x.2) i.1 x.1 * (if i.2.1 = x.2.1 then 1 else 0) + pt x.1 i.2 * g i.1 x

theorem mul_jet (A : Matrix σ κ ℝ) (f) (g : Matrix κ 𝔻 ℝ) : A ⊗ₖ (1 : Matrix (Fin (D + 1)) (Fin (D + 1)) ℝ) * jet f g = jet (A * f ·) (A * g) := by
  rw [kron_one_mul]; ext; /-> i✝ : σ × Fin (D + 1);  j✝ : Fin q × Fin (D + 1)  ⊢ of (fun i j => ∑ l, A i.1 l * jet f g (l, i.2) j) i✝ j✝ = jet (fun x => A * f x) (A * g) i✝ j✝ -/ simp [jet, Matrix.mul_apply, mul_add, mul_left_comm]

theorem add_jet (f f') (g g' : Matrix σ 𝔻 ℝ) : jet f g + jet f' g' = jet (f + f') (g + g') := by ext; dsimp [jet]; /-> i✝ : σ × Fin (D + 1);  j✝ : Fin q × Fin (D + 1)  ⊢ (f (tail j✝.2) i✝.1 j✝.1 * if ↑i✝.2 = ↑j✝.2 then 1 else 0) + pt j✝.1 i✝.2 * g i✝.1 j✝ + ((f' (tail j✝.2) i✝.1 j✝.1 * if ↑i✝.2 = ↑j✝.2 then 1 else 0) + pt j✝.1 i✝.2 * g' i✝.1 j✝) = ((f (tail j✝.2) i✝.1 j✝.1 + f' (tail j✝.2) i✝.1 j✝.1) * if ↑i✝.2 = ↑j✝.2 then 1 else 0) + pt j✝.1 i✝.2 * (g i✝.1 j✝ + g' i✝.1 j✝) -/ ring

theorem Pu_eq : Pu w = jet (fun _ => Uv w) (Ug w) := mul_jet _ (fun _ => va w) (of fun j x => gr w j x.1 x.2)

theorem Ru_eq : Ru w = jet (fun _ => Rv w) (Rg w) := by
  rw [Ru, Pu_eq, show Rj = jet (fun _ => zp) zg from rfl, mul_jet]; ext; dsimp [jet, Rv, Rg]; /-> i✝ : Fin I × Fin (D + 1);  j✝ : Fin q × Fin (D + 1)  ⊢ (Uv w i✝.1 j✝.1 * if ↑i✝.2 = ↑j✝.2 then 1 else 0) + pt j✝.1 i✝.2 * Ug w i✝.1 j✝ - (((cu w * zp) i✝.1 j✝.1 * if ↑i✝.2 = ↑j✝.2 then 1 else 0) + pt j✝.1 i✝.2 * (cu w * zg) i✝.1 j✝) = ((Uv w i✝.1 j✝.1 - (cu w * zp) i✝.1 j✝.1) * if ↑i✝.2 = ↑j✝.2 then 1 else 0) + pt j✝.1 i✝.2 * (Ug w i✝.1 j✝ - (cu w * zg) i✝.1 j✝) -/ ring

theorem Og_eq : Og w = jet (Gv w) (Gg w) * Wn := by
  have : Rj + Rr = _ := add_jet (fun _ => zp) ev zg (of fun p x => if p.1 = x.1 then eg x else 0)
  --> this : Rj + Rr = jet ((fun x => zp) + ev) (zg + of fun p x => if ↑p = ↑x.1 then eg x else 0)
  simp only [Og, Ch, Cr, RW, ← add_mul, this, ← Matrix.mul_assoc, mul_jet]; simp only [Matrix.mul_assoc]; /-> ⊢ jet (fun x => Ot w * (Wt * ((fun x => zp) + ev) x)) (Ot w * (Wt * (zg + of fun p x => if ↑p = ↑x.1 then eg x else 0))) * Wn = jet (Gv w) (Gg w) * Wn -/ rfl

@[local simp] theorem Nc_T : (Nc w)ᵀ = Nc w := by simp [Nc, Eh, Ec, EB, E]
@[local simp] theorem Cs_T : (Cs w s)ᵀ = Cs w s ∧ (gS w s)ᵀ = gS w s ∧ (gD w s)ᵀ = gD w s := by simp [Cs, gD, gS]

theorem Ds_T : (Ds w s)ᵀ = Ds w s := by simp [Ds, Ng, NO, Dc, Ny]

theorem jet_jet (S : Matrix κ κ ℝ) (f) (g : Matrix κ 𝔻 ℝ) (x y) : ((jet f g)ᵀ * (S ⊗ₖ Nc w * jet f g)) x y =
    ((f (tail x.2))ᵀ * (S * f (tail y.2))) x.1 y.1 * Nc w x.2 y.2 + ((f (tail x.2))ᵀ * (S * g)) x.1 y * Np w x.2 y.1 +
    (gᵀ * (S * f (tail y.2)))ᵀ y.1 x * (pt * Nc w)ᵀ y.2 x.1 + (gᵀ * (S * g)) x y * pN w x.1 y.1 := by
  simp [jet, Matrix.mul_apply, pN, Np, mul_add, add_mul, sum_comm (s := univ (α := κ)) (t := univ (α := Fin _))]
  simp only [mul_assoc, mul_comm, mul_left_comm]; ring

def Dq := (jet (fun _ => Rv w) (Rg w))ᵀ * (((if s.1 = 0 then (1 + xy) * bq w else 0) • 1 : Matrix (Fin I) (Fin I) ℝ) ⊗ₖ Nc w * jet (fun _ => Rv w) (Rg w)) +
  (jet (Gv w) (Gg w))ᵀ * (gD w s ⊗ₖ Nc w * jet (Gv w) (Gg w))

theorem Dr_eq (x y) : Dr w s x y = if tail x.2 = tail y.2 then Dq w s x y else 0 := ite_congr (propext Fin.val_inj) (fun h => by
  --> ⊢ al w s (tail x.2) x.1 y.1 * Nc w x.2 y.2 + bt w s x.1 y * Np w x.2 y.1 + bt w s y.1 x * Np w y.2 x.1 + of (fun i2 i3 => if ↑s = 0 then (bx w • ((Rg w)ᵀ * Rg w) + (Gg w)ᵀ * Hg w s) i2 i3 else ((Gg w)ᵀ * Hg w s) i2 i3) x y * pN w x.1 y.1 = Dq w s x y
  simp only [Dq, Matrix.add_apply, jet_jet]; by_cases e : s = 0 <;> simp [al, bt, Bv, bx, Hv, Hg, Np, h, e, -transpose_apply]; ring) fun _ => rfl

theorem join_eq (A : Matrix 𝔻 𝔻 ℝ) {p a r b} (h : tail a = tail b) :
    (if a.1 < D then A (p, inc (dec a)) (r, inc (dec b)) else A (p, aft p) (r, aft r)) = A (p, a) (r, b) := by
  have := a.2; have := b.2
  --> this✝ : ↑a < D + 1;  this : ↑b < D + 1
  replace h := congrArg Fin.val h
  --> h : ↑(tail a) = ↑(tail b)
  simp (disch := omega) only [tail, Nat.mod_eq_of_lt] at h
  --> h : ↑a + 1 - D = ↑b + 1 - D
  split <;> congr 2 <;> ext <;> simp (disch := omega) only [inc, dec, aft, Nat.mod_eq_of_lt] <;> omega

theorem Dm_eq (x y) : Dm w s x y = if tail x.2 = tail y.2 then (Ds w s - (s.1 : ℝ) • Ds w 0) x y else 0 := ite_congr (propext Fin.val_inj) (fun h => by
  have : diagonal (qD w s) = diagonal (qe w s) - (s.1 : ℝ) • diagonal (qe w 0) := by rw [← diagonal_smul, diagonal_sub]; /-> ⊢ diagonal (qD w s) = diagonal fun i => qe w s i - (↑↑s • qe w 0) i -/ rfl
  rw [show Ds w s - (s.1 : ℝ) • Ds w 0 = ((Dq w s * Wn)ᵀ * Wn)ᵀ + PQ w s * Pat w by
    rw [PQ, this]; obtain rfl | rfl : s = 0 ∨ s = 1 := by omega
    --> ⊢ Ds w 0 - ↑↑0 • Ds w 0 = ((Dq w 0 * Wn)ᵀ * Wn)ᵀ + (Pat w)ᵀ * (diagonal (qe w 0) - ↑↑0 • diagonal (qe w 0)) * Pat w
    all_goals simp [Ds, Dq, Dc, Ny, Oy, Ng, NO, gD, Ru_eq, Og_eq, smul_kronecker, sub_kron, -diagonal_sub]
    --> this : diagonal (qD w 1) = diagonal (qe w 1) - ↑↑1 • diagonal (qe w 0)  ⊢ (long)
    module, mul_Wn, mul_Wn]
  simp [Dr0, Dr1, join_eq _ h, -mul_ite]; simp [Dr_eq, h]) fun _ => rfl

theorem SG_eq : S4 w - S5 w = 1 ⊗ₖ Nc w + 1 ⊗ₖ (Ns w)ᵀ * Gm w * 1 ⊗ₖ Ns w := by
  have this (A B : Matrix _ _ ℝ) (f) (g : Matrix (Fin I) 𝔻 ℝ) : (1 : Matrix (Fin I) (Fin I) ℝ) ⊗ₖ A * (jet (fun _ => f) g * (cu w)ᵀ ⊗ₖ B) = (f * (cu w)ᵀ) ⊗ₖ (A * B) +
      of fun y z : _ × Fin (D + 1) => ∑ p, (A * ptᵀ) y.2 p * cu w z.1 p * (g * (1 : Matrix (Fin q) (Fin q) ℝ) ⊗ₖ B) y.1 (p, z.2) := by
    rw [one_kron_mul, mul_one_kron]; ext
    --> i✝ j✝ : Fin I × Fin (D + 1)
    --> ⊢ of (fun i j => ∑ l, A i.2 l * … (i.1, l) j) i✝ j✝ = (… + of fun y z => ∑ p, (A * ptᵀ) y.2 p * cu w z.1 p * of (fun i j => ∑ l, g i (j.1, l) * B l j.2) y.1 (p, z.2)) i✝ j✝
    simp [jet, Matrix.mul_apply, mul_add, add_mul, sum_comm (s := univ (α := Fin q)) (t := univ (α := Fin (D + 1)))]
    --> ⊢ ∑ x, ∑ i, A i✝.2 x * (f i✝.1 i * (cu w j✝.1 i * B x j✝.2)) + ∑ x, ∑ x_1, ∑ i, A i✝.2 x * (pt i x * g i✝.1 (i, x_1) * (cu w j✝.1 i * B x_1 j✝.2)) = ∑ x, ∑ i, f i✝.1 i * cu w j✝.1 i * (A i✝.2 x * B x j✝.2) + ∑ x, ∑ y, ∑ x_1, A i✝.2 y * pt x_1 y * cu w j✝.1 x_1 * (g i✝.1 (x_1, x) * B x j✝.2)
    simp only [mul_assoc, mul_comm, mul_left_comm]; /-> ⊢ ∑ x, ∑ x_1, A i✝.2 x * (B x j✝.2 * (f i✝.1 x_1 * cu w j✝.1 x_1)) + ∑ x, ∑ x_1, ∑ x_2, A i✝.2 x * (B x_1 j✝.2 * (cu w j✝.1 x_2 * (pt x_2 x * g i✝.1 (x_2, x_1)))) = ∑ x, ∑ x_1, A i✝.2 x * (B x j✝.2 * (f i✝.1 x_1 * cu w j✝.1 x_1)) + ∑ x, ∑ x_1, ∑ x_2, A i✝.2 x_1 * (B x j✝.2 * (cu w j✝.1 x_2 * (pt x_2 x_1 * g i✝.1 (x_2, x)))) -/ exact congrArg _ sum_comm
  --> this : ∀ (A B : Matrix (Fin (D + 1)) (Fin (D + 1)) ℝ) (f : Matrix (Fin I) (Fin q) ℝ) (g : Matrix (Fin I) (Fin q × Fin (D + 1)) ℝ), kroneckerMap (fun x1 x2 => x1 * x2) 1 A * (jet (fun x => f) g * kroneckerMap (fun x1 x2 => x1 * x2) (cu w)ᵀ B) = kroneckerMap (fun x1 x2 => x1 * x2) (f * (cu w)ᵀ) (A * B) + of fun y z => ∑ p, (A * ptᵀ) y.2 p * cu w z.1 p * (g * kroneckerMap (fun x1 x2 => x1 * x2) 1 B) y.1 (p, z.2)
  refine .trans (congrArg (fun A => _ - A) (this (N1 w) (Ns w) _ _).symm) ?_
  --> ⊢ S4 w - kroneckerMap (fun x1 x2 => x1 * x2) 1 (N1 w) * (jet (fun x => Rv w + Uv w) (Rg w + Ug w) * kroneckerMap (fun x1 x2 => x1 * x2) (cu w)ᵀ (Ns w)) = …
  rw [Gm, G1, Ru_eq, Pu_eq, add_jet]
  --> ⊢ … = … + … * ((Th w)ᵀ * diagonal ki * Th w - kroneckerMap (fun x1 x2 => x1 * x2) (Ub w) (N0 w) - kroneckerMap (fun x1 x2 => x1 * x2) 1 Eh * (jet ((fun x => Rv w) + fun x => Uv w) (Rg w + Ug w) * kroneckerMap (fun x1 x2 => x1 * x2) (cu w)ᵀ 1) - 2 • vecMulVec (oe w) (oe w)) * …
  simp [S4, Tk, TN, N6, N5, N1, oN, mul_vecMulVec, vecMulVec_mul, ← mulVec_transpose, Pi.add_def]; module

theorem cw_eq : cw w = cj w * Wnᵀ := by ext _ x; /-> i✝ : Fin (I + Jx + 1);  x : Fin q × Fin (D + 1)  ⊢ cw w i✝ x = (cj w * Wnᵀ) i✝ x -/ simp [cw, Wn, Matrix.mul_apply, mul_add, ite_and, mul_comm, eq_rq x.1]

theorem cr_eq : cr w = cj w * WEᵀ * Rr := by
  rw [show cj w * WEᵀ = cE w by simp [cE, WE, cw_eq]]
  --> ⊢ cr w = cE w * Rr
  ext; /-> i✝ : Fin (I + Jx + 1);  j✝ : Fin q × Fin (D + 1)  ⊢ cr w i✝ j✝ = (cE w * Rr) i✝ j✝ -/ simp [cr, cP, Rr, ev, Matrix.mul_apply, diagonal, mul_add, mul_assoc]

theorem WW_T : (WW w)ᵀ = WW w ∧ (oo w)ᵀ = oo w ∧ (Mv w s)ᵀ = Mv w s ∧ ∀ u, (To w u s)ᵀ = To w u s := by simp [WW, oo, Mv, To]

theorem sym_conj (A : Matrix ι ι ℝ) (B : Matrix ι κ ℝ) : Bᵀ * (sym A * B) = sym (Bᵀ * (A * B)) := by simp [sym_eq]

theorem Mv_eq : (Wy w)ᵀ * (Mv w s * Wy w) = sym (YK w s * Vᵀ) := by
  have a : (shift 0 (F + 1) F)ᵀ * snoc Vᵀ (yv w) = Vᵀ := by ext; /-> i✝ : Fin F;  j✝ : Fin Fo × Fin q  ⊢ ((shift 0 (F + 1) F)ᵀ * snoc Vᵀ (yv w)) i✝ j✝ = Vᵀ i✝ j✝ -/ simp [Matrix.mul_apply, Fin.sum_univ_castSucc, snoc_apply, shift, (Fin.is_lt _).ne']
  have b : (snoc Vᵀ (yv w))ᵀ * snoc (KK w s) oi = YK w s := by ext; /-> i✝ : Fin Fo × Fin q;  j✝ : Fin F  ⊢ ((snoc Vᵀ (yv w))ᵀ * snoc (KK w s) oi) i✝ j✝ = YK w s i✝ j✝ -/ simp [Matrix.mul_apply, Fin.sum_univ_castSucc, snoc_apply, YK, vecMulVec, add_comm]
  rw [← a, ← b, Mv, sym_conj, Matrix.mul_assoc, Matrix.mul_assoc]; /-> ⊢ sym ((Wy w)ᵀ * (Kv w s * ((shift 0 (F + 1) F)ᵀ * Wy w))) = sym ((snoc Vᵀ (yv w))ᵀ * (snoc (KK w s) oi * ((shift 0 (F + 1) F)ᵀ * snoc Vᵀ (yv w)))) -/ rfl

theorem alt : Alt where
  RW_eq := mul_Wn _
  Cr_eq := congrArg _ (mul_Wn _)
  M1_eq := by rw [← mul_Wn]; /-> ⊢ M1 = (Crᵀ * kroneckerMap (fun x1 x2 => x1 * x2) 1 Eh * Wn)ᵀ -/ simp [M1, WE]
  Ad_eq := by rw [← mul_Wn]; /-> ⊢ Ad = (RWᵀ * kroneckerMap (fun x1 x2 => x1 * x2) 1 Eh * Wn)ᵀ -/ simp [Ad, WE]
  O0_eq w := by ext; simp [O0, Ps, uu, Matrix.mul_apply, mul_add, mul_assoc]; /-> i✝ : Fin (I + Jx + 1);  j✝ : Fin q × Fin (D + 1)  ⊢ (if 0 < eM w ∧ I < ↑i✝ then Oq w (ej w i✝) j✝.1 j✝.2 else ff w 0 j✝.2 * va w i✝ j✝.1 + ∑ x, ff w 0 x * (pt j✝.1 x * gr w i✝ j✝.1 j✝.2)) = if 0 < eM w ∧ I < ↑i✝ then Oq w (ej w i✝) j✝.1 j✝.2 else va w i✝ j✝.1 * ff w 0 j✝.2 + ∑ x, ff w 0 x * (pt j✝.1 x * gr w i✝ j✝.1 j✝.2) -/ simp only [mul_comm]
  Oe_eq _ := mul_Wn _
  WA_eq := by simp [WA, AW, AT]
  ct_eq w := by simp [ct, JW]
  cj_eq w := rfl
  CX_eq w u := by simp [CX, TX, CO]
  PW_eq w u := (Matrix.mul_assoc ..).symm
  DS_comm0 _ _ := IsSymm.apply (by simp [IsSymm, DS, NC, Nd]) ..
  Pat_eq w := by rw [← mul_Wn]; /-> ⊢ Pat w = Oe w + cr w * Wn -/ simp [cr_eq, Pat, Md, M1, Ad, Cr]
  rn_eq w j := by
    --> ⊢ rn w j = 2 * Oe w j ⬝ᵥ cj w j - ∑ i1, ∑ i2, (zp i1 i2 * ∑ i3, cE w j (i1, i3) * cw w j (i2, i3) + (∑ i4, cE w j (i1, i4) * pt i2 i4) * ∑ i5, zg i1 (i2, i5) * cw w j (i2, i5)) - kj w j + 2 * (Oe w j ⬝ᵥ tm - cj w j ⬝ᵥ tA) ^ 2
    have : cj w j ᵥ* Ad ⬝ᵥ cj w j = ∑ p, ∑ r, (zp p r * ∑ a, cE w j (p, a) * cw w j (r, a) + (∑ a, cE w j (p, a) * pt r a) * ∑ a, zg p (r, a) * cw w j (r, a)) := by
      refine (congrFun₂ (show cj w * Ad * (cj w)ᵀ = cE w * (Rj * (cw w)ᵀ) by simp [cE, cw_eq, Ad, WE, RW]) j j).trans ?_
      --> ⊢ (cE w * (Rj * (cw w)ᵀ)) j j = …
      simp [show Rj = jet (fun _ => zp) zg from rfl, jet, Matrix.mul_apply, mul_add, add_mul, sum_comm (s := univ (α := Fin (D + 1))) (t := univ (α := Fin q))]
      --> ⊢ ∑ x, ∑ y, ∑ x_1, cE w j (x, x_1) * (zp x y * cw w j (y, x_1)) + ∑ x, ∑ y, ∑ x_1, ∑ x_2, cE w j (x, x_1) * (pt y x_1 * zg x (y, x_2) * cw w j (y, x_2)) = ∑ x, ∑ x_1, ∑ i, zp x x_1 * (cE w j (x, i) * cw w j (x_1, i)) + ∑ x, ∑ x_1, ∑ x_2, ∑ i, cE w j (x, i) * pt x_1 i * (zg x (x_1, x_2) * cw w j (x_1, x_2))
      simp only [mul_assoc, mul_left_comm (zp _ _)]; rw [add_right_inj]; /-> ⊢ ∑ x, ∑ x_1, ∑ x_2, ∑ x_3, cE w j (x, x_2) * (pt x_1 x_2 * (zg x (x_1, x_3) * cw w j (x_1, x_3))) = ∑ x, ∑ x_1, ∑ x_2, ∑ x_3, cE w j (x, x_3) * (pt x_1 x_3 * …) -/ exact sum_congr rfl fun _ _ => sum_congr rfl fun _ _ => by rw [sum_comm]
    rw [← this, rn, show (Oe w + res w) j = Oe w j + res w j from rfl,
      show res w j = Oe w j - cj w j ᵥ* Ad from rfl]
    --> ⊢ (Oe w j + (Oe w j - cj w j ᵥ* Ad)) ⬝ᵥ cj w j - kj w j + 2 * ((Oe w j - cj w j ᵥ* Ad) ⬝ᵥ tm) ^ 2 = 2 * Oe w j ⬝ᵥ cj w j - cj w j ᵥ* Ad ⬝ᵥ cj w j - kj w j + …
    simp [vecMul_add, vecMul_smul, vecMul_vecMulVec, tA, dotProduct_mulVec, dotProduct_comm td]; /-> ⊢ Oe w j ⬝ᵥ cj w j + (Oe w j ⬝ᵥ cj w j - cj w j ᵥ* Ad ⬝ᵥ cj w j) = 2 * Oe w j ⬝ᵥ cj w j - cj w j ᵥ* Ad ⬝ᵥ cj w j -/ ring
  ot_eq w := by rw [ot, Oy, ← mulVec_mulVec, ← tw]; ext; /-> x✝ : Fin I × Fin (D + 1)  ⊢ (Ru w *ᵥ tw) x✝ = ∑ i1, (Rv w x✝.1 i1 * tw (i1, x✝.2) + pt i1 x✝.2 * gW w x✝.1 i1) -/ simp [Ru_eq, jet, gW, mulVec, dotProduct, add_mul, mul_assoc]
  Dr0_comm2 w s x y := by simp only [Dr0, of_apply, Dr_eq, IsSymm.apply (A := Dq w s) (by simp [IsSymm, Dq, -ite_smul]) (x.1, _) (y.1, _), eq_comm]
  Dm0_comm2 w s x y := by simp only [Dm0, of_apply, Dm_eq, Matrix.sub_apply, Matrix.smul_apply, fun s a b => IsSymm.apply (Ds_T w s) (x.1, a) (y.1, b), eq_comm]
  WW_comm1 w _ _ := IsSymm.apply (WW_T w 0).1 ..
  Gk_comm1 _ _ _ := congrArg₂ (· + _ * · : ℝ → ℝ → ℝ) (if_congr or_comm rfl (dotProduct_comm ..)) (isSymm_one.apply ..)
  of_mu h w v u := by
    --> ⊢ c1 w u + ∑ i0, (ig w u i0 + 1 / gap w v u i0) * Bn w i0 ≤ mu w v u
    have : ∑ a, ∑ b, hc w v u a b * H0 w a b = ∑ s, hw w v u s * (un w * H0 w * (un w)ᵀ) s s := by
      rw [sum_comm]; simp [hc, Matrix.mul_apply, add_mul]; /-> ⊢ ∑ x, ∑ x_1, hw w v u 0 * (un w 0 x_1 * un w 0 x) * H0 w x_1 x + ∑ x, ∑ x_1, hw w v u 1 * (un w 1 x_1 * un w 1 x) * H0 w x_1 x = ∑ x, ∑ i, hw w v u 0 * (un w 0 i * H0 w i x * un w 0 x) + ∑ x, ∑ i, hw w v u 1 * (un w 1 i * H0 w i x * un w 1 x) -/ simp only [mul_assoc, mul_comm, mul_left_comm]
    have h := (h w v u).trans_eq this
    --> h : hb w v u ≤ ∑ s, hw w v u s * (un w * H0 w * (un w)ᵀ) s s
    simp only [hb, hw, Bn, Fin.sum_univ_two] at h ⊢; linarith
  of_Gm h w := SG_eq w ▸ tril_sub (h w) (by rw [sym_eq, show (S4 w)ᵀ = S4 w by simp [S4, Tk, Ub, N6, N5, N0, Eh, Ec, EB, E]]; /-> ⊢ 2⁻¹ • (S4 w + S4 w) = S4 w -/ module)
  C_eq w := by ext; simp only [C, Matrix.sum_apply]; /-> i✝ j✝ : Fin Fo  ⊢ ∑ x, ∑ c, (Z c x w • Kp x c) i✝ j✝ = of (fun i0 i1 => ∑ i2, if Z 0 i2 w = 0 ∧ Z 1 i2 w = 0 then 0 else ∑ i3, Z i3 i2 w * Kp i2 i3 i0 i1) i✝ j✝ -/ exact sum_congr rfl fun _ _ => (ite_eq_right_iff.2 fun h => by simp [h]).symm
  of_tr h v u := by convert h v u using 7; /-> x✝¹ : Fin n;  a✝¹ : x✝¹ ∈ univ;  a✝ : x✝ ∈ univ  ⊢ ∑ i1, Z x✝ v x✝¹ * |R x✝¹ u i1| * (shift 0 2 (I + Jx + 1) *ᵥ eb x✝¹) i1 = if Z x✝ v x✝¹ = 0 then 0 else ∑ i1, Z x✝ v x✝¹ * |R x✝¹ u i1| * (shift 0 2 (I + Jx + 1) *ᵥ eb x✝¹) i1 -/ exact (ite_eq_right_iff.2 fun h => by simp [h]).symm
  of_Y h w u := of_gram (fromRows ((1 : Matrix (Fin Fo) _ ℝ) ⊗ₖ Ot w) (Wy w)) (fromBlocks (∑ s, Cs w s ⊗ₖ To w s u) 0 0 (-Mv w u))
    (G := fromBlocks (1 ⊗ₖ oo w) (OW w) (OW w)ᵀ (WW w)) (d := 1e-21) (h w u).2 (h w u).1 (by norm_num) (by simp [fromBlocks_transpose, WW_T w u])
    (by rw [transpose_fromRows, fromRows_mul_fromCols]; /-> ⊢ fromBlocks (kroneckerMap (fun x1 x2 => x1 * x2) 1 (Ot w) * (kroneckerMap (fun x1 x2 => x1 * x2) 1 (Ot w))ᵀ) (kroneckerMap (fun x1 x2 => x1 * x2) 1 (Ot w) * (Wy w)ᵀ) (Wy w * (kroneckerMap (fun x1 x2 => x1 * x2) 1 (Ot w))ᵀ) (Wy w * (Wy w)ᵀ) + 1e-21 • 1 = fromBlocks (kroneckerMap (fun x1 x2 => x1 * x2) 1 (oo w)) (OW w) (OW w)ᵀ (WW w) -/ simp [← fromBlocks_one, fromBlocks_smul, fromBlocks_add, oo, OW, WW])
    (by simp [fromBlocks_multiply, fromBlocks_smul, fromBlocks_add, S1, S2, S3, oT, MX, MW, CX, TX, WW_T w u]; and_intros <;> module)
    (by rw [transpose_fromRows, fromBlocks_mul_fromRows, fromCols_mul_fromRows]
        --> ⊢ sym (∑ i0, kroneckerMap (fun x1 x2 => x1 * x2) (Cs w i0) (Tq w i0 u) + de w • 1 - YK w u * Vᵀ) = de w • 1 + ((kroneckerMap (fun x1 x2 => x1 * x2) 1 (Ot w))ᵀ * ((∑ s, kroneckerMap (fun x1 x2 => x1 * x2) (Cs w s) (To w s u)) * kroneckerMap (fun x1 x2 => x1 * x2) 1 (Ot w) + 0 * Wy w) + (Wy w)ᵀ * (0 * kroneckerMap (fun x1 x2 => x1 * x2) 1 (Ot w) + -Mv w u * Wy w))
        simp [Mv_eq, Tq, TO, To, sym_eq]; module)
  of_la h v u := or_iff_not_imp_left.2 fun e => by
    --> ⊢ Pos ((la v)ᵀ * diagonal (igo v u) * la v - tr v u • Ab - ∑ w, ∑ i0, ∑ i1, ZR v u w i0 i1 • vecMulVec (PW w i0 i1) (PW w i0 i1))
    have := ((h v 0).resolve_left e).1.1
    --> this : 0 < tr v 0
    obtain ⟨⟨t, o⟩, h⟩ := (h v u).resolve_left e
    --> h : Pos (tril ((0.99 * tr v u) • fromBlocks (Gk v) (Gx v) (Gx v)ᵀ (Gl v) + of fun i3 i4 => if (lv v ⊕ᵥ fun i2 => 1) i3 = 0 ∨ (lv v ⊕ᵥ fun i2 => 1) i4 = 0 then 0 else (fromBlocks (Gk v) (Gx v) (Gx v)ᵀ (Gl v) * (diagonal (lk v u ⊕ᵥ ll v u) * fromBlocks (Gk v) (Gx v) (Gx v)ᵀ (Gl v))) i3 i4))
    --> t : 0 < tr v u
    --> o : ∀ (w : Fin n) (i0 : Fin 2), Z i0 v w = 0 ∨ (∑ i1, if ↑(kw v i1).1 = ↑w ∧ ↑(kw v i1).2 = ↑i0 then 1 else 0) = 1
    refine of_gram (fromRows (of fun (i : _ × _) x => if lv v i = 0 then 0 else PW (kw v i.1).1 (kw v i.1).2 i.2 x) (Bl v)) (diagonal (Sum.elim (lk v u) (ll v u))) h
      (G := fromBlocks (Gk v) (Gx v) (Gx v)ᵀ (Gl v)) (t := 0.99 * tr v u) (by positivity) (d := 1e-4 * tr v 0) (by positivity) (by simp) ?_ ?_ ?_
    --> ⊢ (of fun i x => if lv v i = 0 then 0 else PW (kw v i.1).1 (kw v i.1).2 i.2 x).fromRows (Bl v) * ((of fun i x => if lv v i = 0 then 0 else PW (kw v i.1).1 (kw v i.1).2 i.2 x).fromRows (Bl v))ᵀ + (1e-4 * tr v 0) • 1 = fromBlocks (Gk v) (Gx v) (Gx v)ᵀ (Gl v)
    · rw [transpose_fromRows, fromRows_mul_fromCols]; simp [← fromBlocks_one, fromBlocks_smul, fromBlocks_add, Gk, Gx, Gl]
      and_intros <;> ext <;> dsimp [Matrix.mul_apply] <;> split_ifs <;> simp_all only [zero_mul, mul_zero, sum_const_zero, or_self, true_or, or_true, not_true, mul_comm]
    · have z (i) (h : lv v i = 0) : lk v u i = 0 := neg_eq_zero.2 (mul_eq_zero_of_left h _)
      refine congrArg _ (Matrix.ext fun i j => (ite_eq_right_iff.2 fun h => (sum_eq_zero fun l _ => ?_).symm).symm)
      --> i j : Fin Lk × Fin 2 ⊕ Fin (2 + 1);  h : (lv v ⊕ᵥ fun i2 => 1) i = 0 ∨ (lv v ⊕ᵥ fun i2 => 1) j = 0
      --> l : Fin Lk × Fin 2 ⊕ Fin (2 + 1);  x✝ : l ∈ univ
      --> ⊢ (fun j => fromBlocks (Gk v) (Gx v) (Gx v)ᵀ (Gl v) i j) l * (fun j_1 => (diagonal (lk v u ⊕ᵥ ll v u) * fromBlocks (Gk v) (Gx v) (Gx v)ᵀ (Gl v)) j_1 j) l = 0
      obtain h | h := h
      --> h : (lv v ⊕ᵥ fun i2 => 1) i = 0
      · obtain i | i := i <;> obtain l | l := l <;> simp at h <;> simp [Gk, Gx, h, Matrix.one_apply] <;> clear * - z h <;> grind
      --> h : (lv v ⊕ᵥ fun i2 => 1) j = 0
      · obtain j | j := j <;> obtain l | l := l <;> simp at h <;> simp [Gk, Gx, h, Matrix.one_apply]; clear * - z h; /-> j : Fin Lk × Fin 2;  h : lv v j = 0;  l : Fin Lk × Fin 2  ⊢ (long) -/ grind
    --> ⊢ sym … = (0.99 * tr v u) • 1 + ((of fun i x => if lv v i = 0 then 0 else PW (kw v i.1).1 (kw v i.1).2 i.2 x).fromRows (Bl v))ᵀ * (diagonal (lk v u ⊕ᵥ ll v u) * (of fun i x => if lv v i = 0 then 0 else PW (kw v i.1).1 (kw v i.1).2 i.2 x).fromRows (Bl v))
    have z (i) (f : 𝔻 → ℝ) : lk v u i • vecMulVec (if lv v i = 0 then 0 else f ·) (if lv v i = 0 then 0 else f ·) = lk v u i • vecMulVec f f := by
      by_cases h : Z (kw v i.1).2 v (kw v i.1).1 = 0 <;> simp [lk, lv, ZR, h]
    rw [← Fintype.sum_prod_type', ← sum_once (kw v) _ fun i => (o i.1 i.2).imp (by simp +contextual [ZR]) (by simp [Prod.ext_iff])]
    --> ⊢ sym (… - ∑ l, ∑ i1, ZR v u (kw v l).1 (kw v l).2 i1 • vecMulVec (PW (kw v l).1 (kw v l).2 i1) (PW (kw v l).1 (kw v l).2 i1)) = …
    have this {ι} [Fintype ι] [DecidableEq ι] (B : Matrix ι 𝔻 ℝ) (d : ι → ℝ) : Bᵀ * (diagonal d * B) = ∑ i, d i • vecMulVec (B i ·) (B i ·) := by
      rw [diag_mul]; ext; /-> ι : Type;  i✝ j✝ : Fin q × Fin (D + 1)  ⊢ (Bᵀ * of fun i j => d i * B i j) i✝ j✝ = (∑ i, d i • vecMulVec (fun x => B i x) fun x => B i x) i✝ j✝ -/ simp [Matrix.mul_apply, Matrix.sum_apply, vecMulVec, mul_left_comm]
    have b := snoc_apply (la v) te
    --> b : (∀ (i : Fin 2), snoc (la v) te i.castSucc = la v i) ∧ snoc (la v) te (Fin.last 2) = te
    simp at b
    --> b : (snoc (la v) te 0 = la v 0 ∧ snoc (la v) te 1 = la v 1) ∧ snoc (la v) te 2 = te
    simp only [this, Fintype.sum_sum_type, Sum.elim_inl, fromRows_apply_inl, of_apply, z]
    --> ⊢ … = (0.99 * tr v u) • 1 + (∑ a₁, lk v u a₁ • vecMulVec (PW (kw v a₁.1).1 (kw v a₁.1).2 a₁.2) (PW (kw v a₁.1).1 (kw v a₁.1).2 a₁.2) + ∑ a₂, (lk v u ⊕ᵥ ll v u) (Sum.inr a₂) • vecMulVec (fun x => … (Bl v) (Sum.inr a₂) x) fun x => … (Bl v) (Sum.inr a₂) x)
    simp [this, show Bl v = snoc (la v) te from rfl, Fin.sum_univ_three, b, lk, ll, shift, mulVec, dotProduct, sym_eq, Ab]; module
  of_main h := of_tril h (by
    --> ⊢ sym (of fun i0 i1 => if ↑(tail (zs i0).2.2) = ↑(tail (zs i1).2.2) ∧ pFo (zs i0).1 * pd (zs i0).2 * (pFo (zs i1).1 * pd (zs i1).2) = 1 then Ma (zs i0) (zs i1) else 0) = SM
    let X := of fun z r : _ × _ => ∑ w, ∑ s, Cs w s z.1 r.1 * Ds w s z.2 r.2
    have x : Xᵀ = X := by ext i j; /-> i j : Fin Fo × Fin q × Fin (D + 1)  ⊢ Xᵀ i j = X i j -/ simp [X, fun w s => IsSymm.apply (Cs_T w s).1 i.1 j.1, fun w s => IsSymm.apply (Ds_T w s) i.2 j.2]
    have t : Phᵀ = Ph ∧ Ddᵀ = Dd ∧ BBᵀ = BB := by simp [Ph, Dd, NC, Nd, BB]
    have e : sym Ma = (1 : Matrix (Fin Fo) (Fin Fo) ℝ) ⊗ₖ Euᵀ * (Nk * (1 : Matrix (Fin Fo) (Fin Fo) ℝ) ⊗ₖ Eu) +
        (((0.5 : ℝ) • yc * Oi + VG * Hs) * VGᵀ + VG * Oiᵀ * ((0.5 : ℝ) • yc)ᵀ) + (diagonal (fun f => if f.1 = 0 then bm else 0) ⊗ₖ BB - Ph ⊗ₖ As - 1 ⊗ₖ Dd) - X := by
      rw [Ma, show of _ = X by simp [X, X1, Matrix.sum_apply]]
      simp [x, t, sym_eq, Hs, As, NE, Nk]; module
    ext l k
    --> l k : Fin Lz  ⊢ sym … l k = SM l k
    have e := congrFun₂ (one_kron_mul (ι := Fin Fo) _ Euᵀ ▸ e) (zs l) (zs k)
    --> e : sym Ma (zs l) (zs k) = ((of fun i j => ∑ l, Euᵀ i.2 l * … (i.1, l) j) + … + … - X) (zs l) (zs k)
    refine .trans ?_ (if_ctx_congr .rfl (fun h => e.trans (congrArg₂ (· - · : ℝ → ℝ → ℝ) rfl ?_)) fun _ => rfl)
    swap;simp only [Dm0, Dm1, of_apply, join_eq _ (Fin.ext h.1)];  simp only [X, Dm_eq, Fin.ext h.1, if_true, of_apply]
    --> h : ↑(tail (zs l).2.2) = ↑(tail (zs k).2.2) ∧ pFo (zs l).1 * pd (zs l).2 * (pFo (zs k).1 * pd (zs k).2) = 1
    --> ⊢ ∑ w, ∑ s, Cs w s (zs l).1 (zs k).1 * Ds w s (zs l).2 (zs k).2 = ∑ x, ∑ x_1, CD x x_1 (zs l).1 (zs k).1 * (Ds x x_1 - ↑↑x_1 • Ds x 0) ((zs l).2.1, (zs l).2.2) ((zs k).2.1, (zs k).2.2)
    exact sum_congr rfl fun _ _ => by simp [CD]; /-> x✝¹ : Fin n;  x✝ : x✝¹ ∈ univ  ⊢ Cs x✝¹ 0 (zs l).1 (zs k).1 * Ds x✝¹ 0 (zs l).2 (zs k).2 + Cs x✝¹ 1 (zs l).1 (zs k).1 * Ds x✝¹ 1 (zs l).2 (zs k).2 = (Cs x✝¹ 1 (zs l).1 (zs k).1 + Cs x✝¹ 0 (zs l).1 (zs k).1) * Ds x✝¹ 0 (zs l).2 (zs k).2 + Cs x✝¹ 1 (zs l).1 (zs k).1 * (Ds x✝¹ 1 (zs l).2 (zs k).2 - Ds x✝¹ 0 (zs l).2 (zs k).2) -/ ring
    --> ⊢ … = if ↑(tail (zs l).2.2) = ↑(tail (zs k).2.2) ∧ pFo (zs l).1 * pd (zs l).2 * (pFo (zs k).1 * pd (zs k).2) = 1 then sym Ma (zs l) (zs k) else 0
    dsimp only [sym, of_apply]; simp only [eq_comm (a := (tail (zs k).2.2).1), mul_comm (pFo (zs k).1 * _)]; /-> ⊢ ((if … then Ma (zs l) (zs k) else 0) + if ↑(tail (zs l).2.2) = ↑(tail (zs k).2.2) ∧ pFo (zs l).1 * pd (zs l).2 * (pFo (zs k).1 * pd (zs k).2) = 1 then Ma (zs k) (zs l) else 0) / 2 = if ↑(tail (zs l).2.2) = ↑(tail (zs k).2.2) ∧ pFo (zs l).1 * pd (zs l).2 * (pFo (zs k).1 * pd (zs k).2) = 1 then (Ma (zs l) (zs k) + Ma (zs k) (zs l)) / 2 else 0 -/ split <;> simp)

end Lev.Impl

end
end CS.Stab

end

section -- Red.Tower


/-! Towers of finitely supported probability measures, their nested values, and insertion of levels. -/

namespace CS.Red
open Real Trial
noncomputable section

variable {α β γ : Type} {j k : ℕ}

structure Prob (α : Type) where
  w : α →₀ ℝ
  nonneg : 0 ≤ w
  mass : mass w = 1

namespace Prob
attribute [simp] nonneg mass

theorem ext {p q : Prob α} (h : ∀ f, avg p.w f = avg q.w f) : p = q := by cases p; cases q; congr; /-> w✝¹ : α →₀ ℝ;  nonneg✝¹ : 0 ≤ w✝¹;  mass✝¹ : Trial.mass w✝¹ = 1;  w✝ : α →₀ ℝ;  nonneg✝ : 0 ≤ w✝;  mass✝ : Trial.mass w✝ = 1;  h : ∀ (f : α → ℝ), avg { w := w✝¹, nonneg := nonneg✝¹, mass := mass✝¹ }.w f = avg { w := w✝, nonneg := nonneg✝, mass := mass✝ }.w f  ⊢ w✝¹ = w✝ -/ exact avg_ext h

theorem avg_pos (p : Prob α) {f : α → ℝ} (h : ∀ a, 0 < f a) : 0 < avg p.w f :=
  Finset.sum_pos (fun a ha => mul_pos ((p.nonneg a).lt_of_ne' (by simpa using ha)) (h a))
    (Finsupp.support_nonempty_iff.2 fun e => by simpa [e] using p.mass)

@[simps] def pure (a : α) : Prob α := ⟨.single a 1, by simp, by simp⟩

@[simps] def bind (p : Prob α) (f : α → Prob β) : Prob β :=
  ⟨mix p.w fun a => (f a).w, mix_nonneg p.nonneg (by simp), (mix_avg ..).trans (by simp)⟩

@[simps] def map (f : α → β) (p : Prob α) : Prob β := ⟨p.w.mapDomain f, Finsupp.mapDomain_nonneg p.nonneg, by simp⟩

/-- The exponential mean. -/
def L (p : Prob α) (y : ℝ) (f : α → ℝ) : ℝ := if y = 0 then avg p.w f else log (avg p.w fun a => exp (y * f a)) / y

theorem exp_L (p : Prob α) (y f) : exp (y * p.L y f) = avg p.w fun a => exp (y * f a) := by
  by_cases h : y = 0 <;> simp [L, h, mul_div_cancel₀, exp_log, p.avg_pos, exp_pos]

@[simp] theorem L_zero (p : Prob α) (f) : p.L 0 f = avg p.w f := if_pos rfl

@[simp] theorem L_pure (a : α) (y f) : (pure a).L y f = f a := by simp +contextual [L]

@[simp] theorem L_map (p : Prob α) (g : α → β) (y f) : (p.map g).L y f = p.L y fun a => f (g a) := by simp [L]

@[simp] theorem L_bind (p : Prob α) (g : α → Prob β) (y f) : (p.bind g).L y f = p.L y fun a => (g a).L y f := by
  rw [L, L]; /-> ⊢ (if y = 0 then avg (p.bind g).w f else log (avg (p.bind g).w fun a => rexp (y * f a)) / y) = if y = 0 then avg p.w fun a => (g a).L y f else log (avg p.w fun a => rexp (y * (g a).L y f)) / y -/ split_ifs <;> simp [exp_L, *]

@[simp] theorem L_const (p : Prob α) (y c) : (p.L y fun _ => c) = c := by simp +contextual [L]

@[simp] theorem L_add_const (p : Prob α) (y c) (f : α → ℝ) : (p.L y fun a => f a + c) = p.L y f + c := by
  by_cases h : y = 0
  --> h : y = 0
  · simp [h]
  --> h : ¬y = 0
  · exact mul_left_cancel₀ h (exp_injective (by simp [exp_L, mul_add, exp_add]))

@[simp] theorem L_const_add (p : Prob α) (y c) (f : α → ℝ) : (p.L y fun a => c + f a) = c + p.L y f := by simp [add_comm c]

@[simp] theorem L_sub_const (p : Prob α) (y c) (f : α → ℝ) : (p.L y fun a => f a - c) = p.L y f - c := L_add_const ..

theorem L_comm (p : Prob α) (q : Prob β) (y) (f : α → β → ℝ) :
    (p.L y fun a => q.L y fun b => f a b) = q.L y fun b => p.L y fun a => f a b := by
  rw [L, L]; /-> ⊢ (if y = 0 then avg p.w fun a => q.L y fun b => f a b else log (avg p.w fun a => rexp (y * q.L y fun b => f a b)) / y) = if y = 0 then avg q.w fun b => p.L y fun a => f a b else log (avg q.w fun a => rexp (y * p.L y fun a_1 => f a_1 a)) / y -/ split_ifs <;> simp [exp_L, avg_comm p.w q.w, *]

@[gcongr] theorem L_mono (p : Prob α) {y} {f g : α → ℝ} (hy : 0 ≤ y) (h : ∀ a, f a ≤ g a) : p.L y f ≤ p.L y g := by
  have := p.nonneg
  --> this : 0 ≤ p.w
  unfold L; /-> ⊢ (if y = 0 then avg p.w f else log (avg p.w fun a => rexp (y * f a)) / y) ≤ if y = 0 then avg p.w g else log (avg p.w fun a => rexp (y * g a)) / y -/ split_ifs <;> gcongr <;> simp [h, p.avg_pos, exp_pos]

end Prob

/-- `y 0` is the innermost exponent. `Tw α k` uses `y 0, …, y (k - 1)`. -/
def Desc (y : ℕ → ℝ) (k : ℕ) : Prop := 0 ≤ y k ∧ ∀ i < k, 0 < y i ∧ y (i + 1) ≤ y i

variable {y z : ℕ → ℝ}

theorem Desc.pos (h : Desc y (k + 1)) : 0 < y k := (h.2 k k.lt_succ_self).1
theorem Desc.le (h : Desc y (k + 1)) : y (k + 1) ≤ y k := (h.2 k k.lt_succ_self).2
theorem Desc.pred (h : Desc y (k + 1)) : Desc y k := ⟨h.pos.le, fun i hi => h.2 i (by omega)⟩

def Tw (α : Type) : ℕ → Type
  | 0 => α
  | k + 1 => Prob (Tw α k)

namespace Tw

def leaf (a : α) : Tw α 0 := a
def get (t : Tw α 0) : α := t
def node (p : Prob (Tw α k)) : Tw α (k + 1) := p
def law (t : Tw α (k + 1)) : Prob (Tw α k) := t

def map (f : α → β) : ∀ {k}, Tw α k → Tw β k
  | 0, t => leaf (f t.get)
  | _ + 1, t => node (t.law.map (map f))

/-- The independent product. -/
def pair : ∀ {k}, Tw α k → Tw β k → Tw (α × β) k
  | 0, s, t => leaf (s.get, t.get)
  | _ + 1, s, t => node (s.law.bind fun a => t.law.map (pair a))

def const (a : α) : ∀ k, Tw α k
  | 0 => leaf a
  | k + 1 => node (.pure (const a k))

/-- A Markov chain started at level `k`. -/
def chain (P : ℕ → α → Prob α) : ∀ k, α → Tw α k
  | 0, a => leaf a
  | k + 1, a => node ((P k a).map (chain P k))

def val (y : ℕ → ℝ) (f : α → ℝ) : ∀ {k}, Tw α k → ℝ
  | 0, t => f t.get
  | k + 1, t => t.law.L (y k) (val y f)

@[simp] theorem get_leaf (a : α) : (leaf a).get = a := rfl
@[simp] theorem law_node (p : Prob (Tw α k)) : (node p).law = p := rfl
@[simp] theorem get_map (f : α → β) (t) : (map f t).get = f t.get := rfl
@[simp] theorem law_map (f : α → β) (t : Tw α (k + 1)) : (map f t).law = t.law.map (map f) := rfl
@[simp] theorem get_pair (s : Tw α 0) (t : Tw β 0) : (pair s t).get = (s.get, t.get) := rfl
@[simp] theorem law_pair (s : Tw α (k + 1)) (t : Tw β _) : (pair s t).law = s.law.bind fun a => t.law.map (pair a) := rfl
@[simp] theorem get_const (a : α) : (const a 0).get = a := rfl
@[simp] theorem law_const (a : α) : (const a (k + 1)).law = .pure (const a k) := rfl
@[simp] theorem get_chain (P) (a : α) : (chain P 0 a).get = a := rfl
@[simp] theorem law_chain (P) (a : α) : (chain P (k + 1) a).law = (P k a).map (chain P k) := rfl
theorem val_zero (f) (t : Tw α 0) : val y f t = f t.get := rfl
theorem val_succ (f) (t : Tw α (k + 1)) : val y f t = t.law.L (y k) fun s => val y f s := rfl

theorem ext_get {s t : Tw α 0} (h : s.get = t.get) : s = t := h
theorem ext {s t : Tw α (k + 1)} (h : ∀ f, avg s.law.w f = avg t.law.w f) : s = t := Prob.ext h

/-- Proves an identity between towers, or between their values, by induction on the height. -/
macro "tower " k:ident " [" ts:Lean.Parser.Tactic.simpLemma,* "]" : tactic => `(tactic| induction $k:ident <;>
  (first | with_reducible apply Tw.ext_get | with_reducible apply Tw.ext | skip) <;> simp [↓val_zero, ↓val_succ, *, $ts,*])

@[simp] theorem map_id (t : Tw α k) : map (fun a => a) t = t := by tower k []
@[simp] theorem map_map (f : α → β) (g : β → γ) (t : Tw α k) : map g (map f t) = map (fun a => g (f a)) t := by tower k []
@[simp] theorem map_const (f : α → β) (a) : map f (const a k) = const (f a) k := by tower k []
@[simp] theorem const_map (b : β) (t : Tw α k) : map (fun _ => b) t = const b k := by tower k []
@[simp] theorem map_pair (f : α → γ) (s) (t : Tw β k) : pair (map f s) t = map (fun p => (f p.1, p.2)) (pair s t) := by tower k []
@[simp] theorem pair_map (f : β → γ) (s : Tw α k) (t) : pair s (map f t) = map (fun p => (p.1, f p.2)) (pair s t) := by tower k []
@[simp] theorem const_pair (a : α) (t : Tw β k) : pair (const a k) t = map (a, ·) t := by tower k []
@[simp] theorem pair_const (a : α) (t : Tw β k) : pair t (const a k) = map (·, a) t := by tower k []

@[simp] theorem pair_pair (s : Tw α k) (t : Tw β k) (u : Tw γ k) :
    pair (pair s t) u = map (fun p => ((p.1, p.2.1), p.2.2)) (pair s (pair t u)) := by tower k []

theorem swap_pair (s : Tw α k) (t : Tw β k) : map Prod.swap (pair s t) = pair t s := by tower k []; /-> a✝ : ∀ (s : Tw α n✝) (t : Tw β n✝), map Prod.swap (s.pair t) = t.pair s;  s : Tw α (n✝ + 1);  t : Tw β (n✝ + 1)  ⊢ ∀ (f : Tw (β × α) n✝ → ℝ), (avg s.law.w fun a => avg t.law.w fun a_1 => f (a_1.pair a)) = avg t.law.w fun a => avg s.law.w fun a_1 => f (a.pair a_1) -/ exact fun _ => avg_comm ..


@[simp] theorem val_map (f) (g : α → β) (t : Tw α k) : val y f (map g t) = val y (fun a => f (g a)) t := by tower k []
@[simp] theorem val_const (f) (a : α) : val y f (const a k) = f a := by tower k []
@[simp] theorem const_val (c) (t : Tw α k) : val y (fun _ => c) t = c := by tower k []
@[simp] theorem val_add_const (f : α → ℝ) (c) (t : Tw α k) : val y (fun a => f a + c) t = val y f t + c := by tower k []

theorem val_mono (hy : Desc y k) {f g : α → ℝ} (h : ∀ a, f a ≤ g a) (t : Tw α k) : val y f t ≤ val y g t := by
  induction k with
  --> hy : Desc y 0;  t : Tw α 0
  | zero => exact h _
  --> ih : Desc y k → ∀ (t : Tw α k), val y f t ≤ val y g t;  hy : Desc y (k + 1);  t : Tw α (k + 1)
  | succ k ih => exact Prob.L_mono _ hy.pos.le (ih hy.pred)

variable [AddCommMonoid α]

instance : Add (Tw α k) := ⟨fun s t => map (fun p => p.1 + p.2) (pair s t)⟩
instance : Zero (Tw α k) := ⟨const 0 k⟩

theorem add_def (s t : Tw α k) : s + t = map (fun p => p.1 + p.2) (pair s t) := rfl
theorem zero_def : (0 : Tw α k) = const 0 k := rfl

instance : AddCommMonoid (Tw α k) where
  add_assoc := by simp [add_def, add_assoc]
  zero_add := by simp [add_def, zero_def]
  add_zero := by simp [add_def, zero_def]
  add_comm s t := by rw [add_def, ← swap_pair]; /-> ⊢ map (fun p => p.1 + p.2) (map Prod.swap (t.pair s)) = t + s -/ simp [add_def, add_comm]
  nsmul := nsmulRec

@[simp] theorem get_add (s t : Tw α 0) : (s + t).get = s.get + t.get := rfl
@[simp] theorem law_add (s t : Tw α (k + 1)) : (s + t).law = s.law.bind fun a => t.law.map (a + ·) := Prob.ext (by simp [add_def])
@[simp] theorem get_zero : (0 : Tw α 0).get = 0 := rfl
@[simp] theorem law_zero : (0 : Tw α (k + 1)).law = .pure 0 := rfl

end Tw

/-- A choice of `j` levels out of `k`. The last constructor is the outermost level. -/
inductive Emb : ℕ → ℕ → Type
  | zero : Emb 0 0
  | skip {j k : ℕ} : Emb j k → Emb j (k + 1)
  | step {j k : ℕ} : Emb j k → Emb (j + 1) (k + 1)

/-- The even levels. -/
def dbl : ∀ j, Emb j (2 * j)
  | 0 => .zero
  | j + 1 => (dbl j).step.skip

namespace Emb

def Fits (z y : ℕ → ℝ) : ∀ {j k}, Emb j k → Prop
  | _, _, zero => True
  | _, _, skip e => e.Fits z y
  | j + 1, k + 1, step e => e.Fits z y ∧ z j = y k

/-- Nothing happens at the inserted levels. -/
def lift : ∀ {j k}, Emb j k → Tw α j → Tw α k
  | _, _, zero, t => t
  | _, _, skip e, t => .node (.pure (e.lift t))
  | _, _, step e, t => .node (t.law.map e.lift)

variable (e : Emb j k)

@[simp] theorem lift_zero (t : Tw α 0) : zero.lift t = t := rfl
@[simp] theorem law_skip (t : Tw α j) : (e.skip.lift t).law = .pure (e.lift t) := by simp [lift]
@[simp] theorem law_step (t : Tw α (j + 1)) : (e.step.lift t).law = t.law.map e.lift := by simp [lift]
@[simp] theorem lift_map (f : α → β) (t) : e.lift (.map f t) = (e.lift t).map f := by tower e []
@[simp] theorem lift_pair (s : Tw α j) (t : Tw β j) : e.lift (s.pair t) = (e.lift s).pair (e.lift t) := by tower e []
@[simp] theorem lift_const (a : α) : e.lift (.const a j) = .const a k := by tower e []
@[simp] theorem lift_add [AddCommMonoid α] (s t : Tw α j) : e.lift (s + t) = e.lift s + e.lift t := by simp [Tw.add_def]

theorem Fits.val {e : Emb j k} (h : e.Fits z y) (f) (t : Tw α j) : (e.lift t).val y f = t.val z f := by
  induction e <;> simp_all [Fits, Tw.val_zero, Tw.val_succ]

end Emb

theorem fits_dbl (h : ∀ i < j, y (2 * i) = z i) : (dbl j).Fits z y := by
  induction j with
  --> h : ∀ i < 0, y (2 * i) = z i  ⊢ Emb.Fits z y (dbl 0)
  | zero => trivial
  --> ih : (∀ i < j, y (2 * i) = z i) → Emb.Fits z y (dbl j);  h : ∀ i < j + 1, y (2 * i) = z i
  --> ⊢ Emb.Fits z y (dbl (j + 1))
  | succ j ih => exact ⟨ih fun i hi => h i (by omega), (h j (by omega)).symm⟩


end
end CS.Red

end

section -- Red.Alg


/-! The convolution algebra of random fields. An edge is `I (a * b)` and a vertex is `I (a * b * c * d)`, up to constants. -/

namespace CS.Red
open Real Trial
noncomputable section

variable {α β : Type} {j k : ℕ} {y z : ℕ → ℝ}

/-- A field, and an energy that has already been gained. -/
abbrev Fld := ℤ × ℝ

def Fld.gain (a : Fld) : ℝ := |(a.1 : ℝ)| / 2 + a.2
def Fld.flip (a : Fld) : Fld := (-a.1, a.2)
def Fld.clip (a : Fld) : Fld := (a.1.sign, a.2 + (|a.1| - |a.1.sign| : ℤ) / 2)

def gain (y : ℕ → ℝ) (t : Tw Fld k) : ℝ := t.val y Fld.gain

def ker (y : ℕ → ℝ) (t : Tw Fld k) : ℝ := exp (y k * gain y t)

theorem ker_pos (t : Tw Fld k) : 0 < ker y t := exp_pos _

theorem ker_zero (t : Tw Fld 0) : ker y t = exp (y 0 * t.get.gain) := rfl

theorem gain_succ (h : y k ≠ 0) (t : Tw Fld (k + 1)) : gain y t = log (avg t.law.w (ker y)) / y k := if_neg h

theorem ker_succ (h : y k ≠ 0) (t : Tw Fld (k + 1)) : ker y t = avg t.law.w (ker y) ^ (y (k + 1) / y k) := by
  rw [ker, gain_succ h, rpow_def_of_pos (Prob.avg_pos _ ker_pos)]; /-> ⊢ rexp (y (k + 1) * (log (avg t.law.w (ker y)) / y k)) = rexp (log (avg t.law.w (ker y)) * (y (k + 1) / y k)) -/ ring_nf

@[simp] theorem Fld.flip_flip (a : Fld) : a.flip.flip = a := by simp [flip]
@[simp] theorem Fld.flip_zero : flip 0 = 0 := rfl
@[simp] theorem Fld.flip_add (a b : Fld) : (a + b).flip = a.flip + b.flip := by simp [flip, add_comm]
@[simp] theorem Fld.clip_flip (a : Fld) : a.flip.clip = a.clip.flip := by simp [flip, clip]
@[simp] theorem Fld.gain_flip (a : Fld) : a.flip.gain = a.gain := by simp [flip, gain]

theorem Fld.gain_clip (a b : Fld) (h : |b.1| ≤ 1) : (a.clip + b).gain = (a + b).gain := by
  have : |a.1.sign + b.1| + (|a.1| - |a.1.sign|) = |a.1 + b.1| := by
    grind [Int.sign_eq_one_of_pos, Int.sign_eq_neg_one_of_neg, Int.sign_zero]
  rify at this
  --> this : |↑a.1.sign + ↑b.1| + (|↑a.1| - |↑a.1.sign|) = |↑a.1 + ↑b.1|
  simp [gain, clip]; /-> ⊢ |↑a.1.sign + ↑b.1| / 2 + (a.2 + (|↑a.1| - |↑a.1.sign|) / 2 + b.2) = |↑a.1 + ↑b.1| / 2 + (a.2 + b.2) -/ linarith

theorem flip_add (s t : Tw Fld k) : (s + t).map Fld.flip = s.map Fld.flip + t.map Fld.flip := by simp [Tw.add_def]

@[simp] theorem gain_flip (t : Tw Fld k) : gain y (t.map Fld.flip) = gain y t := by simp [gain]

theorem gain_clip (s) (t : Tw α k) {f : α → Fld} (h : ∀ a, |(f a).1| ≤ 1) :
    gain y (.map Fld.clip s + t.map f) = gain y (s + t.map f) := by simp [gain, Tw.add_def, Fld.gain_clip, h]

abbrev Alg (k : ℕ) := AddMonoidAlgebra ℝ (Tw Fld k)

theorem Alg.ext {a b : Alg k} (h : ∀ f, avg a.coeff f = avg b.coeff f) : a = b := AddMonoidAlgebra.coeff_injective (avg_ext h)

@[simp] theorem mul_avg (a b : Alg k) (f) : avg (a * b).coeff f = avg a.coeff fun s => avg b.coeff fun t => f (s + t) := by
  simp [AddMonoidAlgebra.mul_def, Finsupp.sum, -Finsupp.single_mul, avg_eq_sum a.coeff, avg_eq_sum b.coeff, Finset.mul_sum, mul_assoc]

@[simp] theorem one_avg (f) : avg (1 : Alg k).coeff f = f 0 := by simp [AddMonoidAlgebra.one_def]
@[simp] theorem mass_mul (a b : Alg k) : mass (a * b).coeff = mass a.coeff * mass b.coeff := (mul_avg ..).trans (by simp)
@[simp] theorem mass_one : mass (1 : Alg k).coeff = 1 := one_avg _
@[simp] theorem mass_neg (x : α →₀ ℝ) : mass (-x) = -mass x := neg_avg ..

def emb (f : α → Fld) : (Tw α k →₀ ℝ) →ₗ[ℝ] Alg k where
  toFun x := .ofCoeff (x.mapDomain (.map f))
  map_add' _ _ := Alg.ext (by simp)
  map_smul' _ _ := Alg.ext (by simp)

def conj : Alg k →ₐ[ℝ] Alg k := AddMonoidAlgebra.mapDomainAlgHom ℝ ℝ ⟨⟨.map Fld.flip, Tw.map_const ..⟩, flip_add⟩

def Emb.alg (e : Emb j k) : Alg j →ₐ[ℝ] Alg k := AddMonoidAlgebra.mapDomainAlgHom ℝ ℝ ⟨⟨e.lift, e.lift_const _⟩, e.lift_add⟩

def clip : Alg k →ₗ[ℝ] Alg k where
  toFun a := emb Fld.clip a.coeff
  map_add' := by simp
  map_smul' := by simp

/-- The energy, with a quenched top level. -/
def I (y : ℕ → ℝ) : Alg k →ₗ[ℝ] ℝ where
  toFun a := -avg a.coeff (gain y)
  map_add' := by simp [add_comm]
  map_smul' := by simp

/-- Positive semidefinite on elements of mass 0. -/
def ip (y : ℕ → ℝ) (a b : Alg k) : ℝ := I y (a * conj b)

def nrm (y : ℕ → ℝ) (a : Alg k) : ℝ := √(ip y a a)

def spin (b : Bool) : ℤ := if b then 1 else -1

/-- Every field of `a` is in the range of `f`. -/
def Legs (f : α → ℤ) (a : Alg k) : Prop := ∃ d : Tw (α × ℝ) k →₀ ℝ, emb (fun p => (f p.1, p.2)) d = a

@[simp] theorem coeff_emb (f : α → Fld) (x : Tw α k →₀ ℝ) : (emb f x).coeff = x.mapDomain (.map f) := rfl
@[simp] theorem coeff_conj (a : Alg k) : (conj a).coeff = a.coeff.mapDomain (.map Fld.flip) := rfl
@[simp] theorem coeff_clip (a : Alg k) : (clip a).coeff = a.coeff.mapDomain (.map Fld.clip) := rfl
@[simp] theorem coeff_alg (e : Emb j k) (a) : (e.alg a).coeff = a.coeff.mapDomain e.lift := rfl
theorem I_def (a : Alg k) : I y a = -avg a.coeff fun t => gain y t := rfl

@[simp] theorem conj_conj (a : Alg k) : conj (conj a) = a := Alg.ext (by simp)
@[simp] theorem conj_clip (a : Alg k) : conj (clip a) = clip (conj a) := Alg.ext (by simp)
@[simp] theorem conj_alg (e : Emb j k) (a) : conj (e.alg a) = e.alg (conj a) := Alg.ext (by simp)
@[simp] theorem clip_alg (e : Emb j k) (a) : clip (e.alg a) = e.alg (clip a) := Alg.ext (by simp)
@[simp] theorem I_conj (a : Alg k) : I y (conj a) = I y a := by simp [I_def]
theorem Emb.Fits.I {e : Emb j k} (h : e.Fits z y) (a) : I y (e.alg a) = I z a := by simp [I_def, gain, h.val]

theorem I_clip (a b : Alg k) : I y (clip a * clip b) = I y (a * clip b) := by
  simp [I_def, gain_clip _ _ (f := Fld.clip) fun a => by rcases a with ⟨(_ | _) | _, _⟩ <;> simp [Fld.clip, Int.sign]]

end
end CS.Red

end

section -- Eng.Chain


/-! Chains and the four-leg recursion. See docs/helper6.md. -/

namespace CS.Eng
open Finset Real Trial Red
noncomputable section

/-- Level `k` has `n k` nodes, and the nodes of level 0 carry the fields `f`. Node `a` of level `k + 1` has the children `col k a i`,
for `i < len k a`, with probabilities `wt k a i`. That average has exponent `y k`, and the last one (`k = K`) is quenched. -/
structure Chain where
  n : ℕ → ℕ
  len : ℕ → ℕ → ℕ
  col : ℕ → ℕ → ℕ → ℕ
  wt : ℕ → ℕ → ℕ → ℝ
  f : ℕ → ℤ

namespace Chain
variable (A : Chain) (K k a : ℕ)

def ex (g : ℕ → ℝ) : ℝ := ∑ i ∈ range (A.len k a), A.wt k a i * g (A.col k a i)

def p (b : ℕ) : ℝ := A.ex k a fun c => if c = b then 1 else 0

def rev : ℕ := A.n k - 1 - a

structure Row : Prop where
  nonneg : ∀ i, 0 ≤ A.wt k a i
  lt : ∀ i < A.len k a, A.col k a i < A.n k
  sum : ∑ i ∈ range (A.len k a), A.wt k a i = 1
  flip : ∀ g, A.ex k (A.rev (k + 1) a) g = A.ex k a fun c => g (A.rev k c)

structure Valid : Prop where
  root : A.n (K + 1) = 1
  row : ∀ k ≤ K, ∀ a < A.n (k + 1), A.Row k a
  odd : ∀ c < A.n 0, A.f (A.rev 0 c) = -A.f c

open Classical in
def law : Prob ℕ := if h : A.Row k a then ⟨∑ i ∈ range (A.len k a), .single (A.col k a i) (A.wt k a i),
  sum_nonneg (by simp [h.nonneg]), by simp [h.sum]⟩ else .pure 0

def node : Tw Fld k := (Tw.chain A.law k a).map fun c => (A.f c, 0)

def alg : Alg K := .ofCoeff (A.node (K + 1) 0).law.w

@[simp] theorem get_node : (A.node 0 a).get = (A.f a, 0) := rfl

section
variable {A K k a} {g g' : ℕ → ℝ} (h : A.Row k a)
include h

theorem Row.congr (e : ∀ c < A.n k, g c = g' c) : A.ex k a g = A.ex k a g' :=
  sum_congr rfl fun i hi => by rw [e _ (h.lt i (mem_range.1 hi))]

theorem Row.mono (e : ∀ c < A.n k, g c ≤ g' c) : A.ex k a g ≤ A.ex k a g' :=
  sum_le_sum fun i hi => mul_le_mul_of_nonneg_left (e _ (h.lt i (mem_range.1 hi))) (h.nonneg i)

theorem Row.const (t) : (A.ex k a fun _ => t) = t := by rw [ex, ← sum_mul, h.sum, one_mul]

theorem Row.le {t} (e : ∀ c < A.n k, t ≤ g c) : t ≤ A.ex k a g := (h.const t).ge.trans (h.mono e)

theorem Row.dense (g) : A.ex k a g = ∑ c ∈ range (A.n k), A.p k a c * g c := by
  simp only [p, ex, sum_mul, sum_comm (s := range (A.n k))]
  --> ⊢ ∑ i ∈ range (A.len k a), A.wt k a i * g (A.col k a i) = ∑ y ∈ range (A.len k a), ∑ x ∈ range (A.n k), (A.wt k a y * if A.col k a y = x then 1 else 0) * g x
  exact sum_congr rfl fun i hi => by simp [h.lt i (mem_range.1 hi)]

theorem Row.avg (g) : avg (A.node (k + 1) a).law.w g = A.ex k a fun c => g (A.node k c) := by simp [node, law, h, ex]

end

variable {A K k a} (h : A.Valid K)
include h

theorem Valid.top : A.Row K 0 := h.row K le_rfl 0 (by simp [h.root])

theorem Valid.flip (hk : k ≤ K + 1) (ha : a < A.n k) : (A.node k a).map Fld.flip = A.node k (A.rev k a) := by
  induction k generalizing a with
  --> hk : 0 ≤ K + 1;  ha : a < A.n 0  ⊢ Tw.map Fld.flip (A.node 0 a) = A.node 0 (A.rev 0 a)
  | zero => exact Tw.ext_get (by simp [Fld.flip, h.odd a ha])
  | succ k ih =>
    --> ih : ∀ {a : ℕ}, k ≤ K + 1 → a < A.n k → Tw.map Fld.flip (A.node k a) = A.node k (A.rev k a)
    --> hk : k + 1 ≤ K + 1;  ha : a < A.n (k + 1)
    --> ⊢ Tw.map Fld.flip (A.node (k + 1) a) = A.node (k + 1) (A.rev (k + 1) a)
    have r := h.row k (by omega)
    --> r : ∀ a < A.n (k + 1), A.Row k a
    refine Tw.ext fun g => ?_
    --> g : Tw Fld k → ℝ
    --> ⊢ avg (Tw.map Fld.flip (A.node (k + 1) a)).law.w g = avg (A.node (k + 1) (A.rev (k + 1) a)).law.w g
    rw [(r _ (by unfold rev; omega)).avg, (r a ha).flip]
    --> ⊢ avg (Tw.map Fld.flip (A.node (k + 1) a)).law.w g = A.ex k a fun c => g (A.node k (A.rev k c))
    simpa [(r a ha).avg] using (r a ha).congr fun c hc => by rw [ih (by omega) hc]

theorem Valid.conj : conj (A.alg K) = A.alg K :=
  AddMonoidAlgebra.coeff_injective (by simpa [alg, rev, h.root] using congr($(h.flip (a := 0) le_rfl (by simp [h.root])).law.w))

end Chain

/-- `t = 0` leaves the field as it is. -/
def out (t : ℕ) (a : Fld) : Fld := if t = 0 then a else a.clip

def psi (t : ℕ) (f g : ℝ) : ℝ := (if t = 0 then |f - g| else max |f - g| (|f + g| - 2)) / 2

theorem gain_out (t) (f g : ℤ) : (out t (f, 0) + (out t (g, 0)).flip).gain = psi t f g := by
  have : max |f - g| (|f + g| - 2) = |f.sign - g.sign| + (|f| - |f.sign|) + (|g| - |g.sign|) := by
    simp only [abs]
    --> ⊢ max (max (f - g) (-(f - g))) (max (f + g) (-(f + g)) - 2) = max (f.sign - g.sign) (-(f.sign - g.sign)) + (max f (-f) - max f.sign (-f.sign)) + (max g (-g) - max g.sign (-g.sign))
    rcases f with (_ | f) | f <;> rcases g with (_ | g) | g <;> simp only [Int.sign, Int.ofNat_eq_natCast] <;> omega
  rify at this
  --> this : max |↑f - ↑g| (|↑f + ↑g| - 2) = |↑f.sign - ↑g.sign| + (|↑f| - |↑f.sign|) + (|↑g| - |↑g.sign|)
  by_cases h : t = 0 <;> simp [out, psi, h, Fld.gain, Fld.flip, Fld.clip, ← sub_eq_add_neg]
  --> h : ¬t = 0
  --> ⊢ |↑f.sign - ↑g.sign| / 2 + ((|↑f| - |↑f.sign|) / 2 + (|↑g| - |↑g.sign|) / 2) = max |↑f - ↑g| (|↑f + ↑g| - 2) / 2
  linarith

/-- The Lorentzian pairing of `out t (A * B)` with `out t (A' * B')`. -/
structure Job where
  y : ℕ → ℝ
  t : ℕ
  (A B A' B' : Chain)

namespace Job
variable (J : Job) (k : ℕ)

def exA (X : ℕ → ℕ → ℕ → ℕ → ℝ) (a b a' b' : ℕ) : ℝ := J.A.ex k a fun c => J.A'.ex k a' fun c' => X c b c' b'

def exB (X : ℕ → ℕ → ℕ → ℕ → ℝ) (a b a' b' : ℕ) : ℝ := J.B.ex k b fun c => J.B'.ex k b' fun c' => X a c a' c'

def ker : ℕ → ℕ → ℕ → ℕ → ℕ → ℝ
  | 0, a, b, a', b' => exp (J.y 0 * psi J.t (J.A.f a + J.B.f b) (J.A'.f a' + J.B'.f b'))
  | k + 1, a, b, a', b' => J.exB k (J.exA k (ker k)) a b a' b' ^ (J.y (k + 1) / J.y k)

/-- `a, a'` are nodes of level `k + 1`, and `b, b'` of level `k`. -/
def mid := J.exA k (J.ker k)

def full := J.exB k (J.mid k)

def top (K b b' : ℕ) : ℝ := J.exA K (fun a b a' b' => log (J.full (K - 1) a b a' b') / J.y (K - 1)) 0 b 0 b'

structure Valid (K : ℕ) : Prop where
  y : ∀ k < K, 0 < J.y k
  A : J.A.Valid K
  B : J.B.Valid K
  A' : J.A'.Valid K
  B' : J.B'.Valid K

def join {k} (s t : Tw Fld k) : Tw Fld k := s.map (out J.t) + (t.map (out J.t)).map Fld.flip

variable {J k} {K a b a' b' : ℕ} (h : J.Valid K)
include h

theorem Valid.full_eq (hk : k ≤ K) {g} (ih : ∀ a < J.A.n k, ∀ b < J.B.n k, ∀ a' < J.A'.n k, ∀ b' < J.B'.n k,
      J.ker k a b a' b' = g (J.join (J.A.node k a + J.B.node k b) (J.A'.node k a' + J.B'.node k b')))
    (ha : a < J.A.n (k + 1)) (hb : b < J.B.n (k + 1)) (ha' : a' < J.A'.n (k + 1)) (hb' : b' < J.B'.n (k + 1)) :
    J.full k a b a' b' = avg (J.join (J.A.node (k + 1) a + J.B.node _ b) (J.A'.node _ a' + J.B'.node _ b')).law.w g := by
  have e (s t u v : Tw Fld (k + 1)) : avg (J.join (s + t) (u + v)).law.w g =
      avg t.law.w fun b => avg v.law.w fun d => avg s.law.w fun a => avg u.law.w fun c => g (J.join (a + b) (c + d)) := by
    simp [join, avg_comm s.law.w t.law.w, avg_comm u.law.w v.law.w, avg_comm s.law.w v.law.w]
  have A := h.A.row k hk a ha; have B := h.B.row k hk b hb; have A' := h.A'.row k hk a' ha'; have B' := h.B'.row k hk b' hb'
  --> A : J.A.Row k a;  B : J.B.Row k b;  A' : J.A'.Row k a';  B' : J.B'.Row k b'
  simp only [e, A.avg, B.avg, A'.avg, B'.avg]
  --> ⊢ J.full k a b a' b' = J.B.ex k b fun c => J.B'.ex k b' fun c_1 => J.A.ex k a fun c_2 => J.A'.ex k a' fun c_3 => g (J.join (J.A.node k c_2 + J.B.node k c) (J.A'.node k c_3 + J.B'.node k c_1))
  exact B.congr fun _ hb => B'.congr fun _ hb' => A.congr fun _ ha => A'.congr fun _ ha' => ih _ ha _ hb _ ha' _ hb'

theorem Valid.ker_eq (hk : k ≤ K) : ∀ a < J.A.n k, ∀ b < J.B.n k, ∀ a' < J.A'.n k, ∀ b' < J.B'.n k,
    J.ker k a b a' b' = Red.ker J.y (J.join (J.A.node k a + J.B.node k b) (J.A'.node k a' + J.B'.node k b')) := by
  induction k with intro a ha b hb a' ha' b' hb'
  --> hk : 0 ≤ K;  a : ℕ;  ha : a < J.A.n 0;  b : ℕ;  hb : b < J.B.n 0;  a' : ℕ;  ha' : a' < J.A'.n 0
  --> b' : ℕ;  hb' : b' < J.B'.n 0
  --> ⊢ J.ker 0 a b a' b' = Red.ker J.y (J.join (J.A.node 0 a + J.B.node 0 b) (J.A'.node 0 a' + J.B'.node 0 b'))
  | zero => simp [ker, ker_zero, join, gain_out]
  --> ih : k ≤ K → ∀ a < J.A.n k, ∀ b < J.B.n k, ∀ a' < J.A'.n k, ∀ b' < J.B'.n k, J.ker k a b a' b' = Red.ker J.y (J.join (J.A.node k a + J.B.node k b) (J.A'.node k a' + J.B'.node k b'))
  --> hk : k + 1 ≤ K;  a : ℕ;  ha : a < J.A.n (k + 1);  b : ℕ;  hb : b < J.B.n (k + 1);  a' : ℕ
  --> ha' : a' < J.A'.n (k + 1);  b' : ℕ;  hb' : b' < J.B'.n (k + 1)
  --> ⊢ J.ker (k + 1) a b a' b' = Red.ker J.y (J.join (J.A.node (k + 1) a + J.B.node (k + 1) b) (J.A'.node (k + 1) a' + J.B'.node (k + 1) b'))
  | succ k ih => rw [ker, ker_succ (h.y k hk).ne', ← h.full_eq (by omega) (ih (by omega)) ha hb ha' hb']; /-> ⊢ J.exB k (J.exA k (J.ker k)) a b a' b' ^ (J.y (k + 1) / J.y k) = J.full k a b a' b' ^ (J.y (k + 1) / J.y k) -/ rfl

end Job

end
end CS.Eng

end

section -- Eng.Half



/-! The chains of eng/num.py, and the recursion by half-levels. -/

namespace CS.Eng
open Finset Real
noncomputable section

open Numerics

variable {c k q g u v a b : ℕ}

theorem of_test {p : Prop} {_ : Decidable p} {n : ℕ} (h : (if p then n else 0) = 1) : p := by_contra fun e => by simp [e] at h

@[simps] def chain (c : ℕ) : Chain := ⟨eng_n c, eng_len c, eng_col c, eng_wt c, fun a => eng_h c a - 2⟩

theorem eng_f_eq (c a) : eng_f c a = (chain c).f a := by simp [eng_f]

theorem level_odd (h : eng_level c k = 1) (ha : a < eng_n c 0) : (chain c).f (eng_n c 0 - 1 - a) = -(chain c).f a := by
  have := (of_test h).1 a ha
  --> this : eng_h c (eng_n c 0 - 1 - a) + eng_h c a = 4
  simp only [chain]; /-> ⊢ ↑(eng_h c (eng_n c 0 - 1 - a)) - 2 = -(↑(eng_h c a) - 2) -/ omega

theorem level_row (h : eng_level c k = 1) (ha : a < eng_n c (k + 1)) : (chain c).Row k a := by
  obtain ⟨h1, h2, h3⟩ := of_test ((of_test h).2 a ha)
  --> h1 : eng_row (eng_first c k + a) % 256 = eng_row (eng_first c k + (eng_n c (k + 1) - 1 - a)) % 256
  --> h2 : ∑ i_ ∈ range (eng_row (eng_first c k + a) % 256), eng_ent (eng_row (eng_first c k + a) / 256 + i_) / 256 = 4294967296
  --> h3 : ∀ i_ < eng_row (eng_first c k + a) % 256, eng_ent (eng_row (eng_first c k + (eng_n c (k + 1) - 1 - a)) / 256 + (eng_row (eng_first c k + a) % 256 - 1 - i_)) / 256 = eng_ent (eng_row (eng_first c k + a) / 256 + i_) / 256 ∧ eng_ent (eng_row (eng_first c k + (eng_n c (k + 1) - 1 - a)) / 256 + (eng_row (eng_first c k + a) % 256 - 1 - i_)) % 256 + eng_ent (eng_row (eng_first c k + a) / 256 + i_) % 256 + 1 = eng_n c k
  constructor <;> simp only [chain, Chain.ex, Chain.rev, eng_len, eng_col, eng_wt, eng_w]
  --> ⊢ ∀ (i : ℕ), 0 ≤ ↑(eng_ent (eng_row (eng_first c k + a) / 256 + i) / 256) / 4294967296
  · intro i; /-> i : ℕ -/ positivity
  --> ⊢ ∀ i < eng_row (eng_first c k + a) % 256, eng_ent (eng_row (eng_first c k + a) / 256 + i) % 256 < eng_n c k
  · intro i hi; have := (h3 i hi).2; /-> i : ℕ;  hi : i < eng_row (eng_first c k + a) % 256;  this : eng_ent (eng_row (eng_first c k + (eng_n c (k + 1) - 1 - a)) / 256 + (eng_row (eng_first c k + a) % 256 - 1 - i)) % 256 + eng_ent (eng_row (eng_first c k + a) / 256 + i) % 256 + 1 = eng_n c k -/ omega
  --> ⊢ ∑ i ∈ range (eng_row (eng_first c k + a) % 256), ↑(eng_ent (eng_row (eng_first c k + a) / 256 + i) / 256) / 4294967296 = 1
  · rw [← sum_div, ← Nat.cast_sum, h2]; /-> ⊢ ↑4294967296 / 4294967296 = 1 -/ norm_num
  · intro g
    --> g : ℕ → ℝ  ⊢ (long)
    rw [← h1, ← sum_range_reflect]
    refine sum_congr rfl fun i hi => ?_
    --> i : ℕ;  hi : i ∈ range (eng_row (eng_first c k + a) % 256)
    --> ⊢ ↑(eng_ent (eng_row (eng_first c k + (eng_n c (k + 1) - 1 - a)) / 256 + (eng_row (eng_first c k + a) % 256 - 1 - i)) / 256) / 4294967296 * g (eng_ent (eng_row (eng_first c k + (eng_n c (k + 1) - 1 - a)) / 256 + (eng_row (eng_first c k + a) % 256 - 1 - i)) % 256) = ↑(eng_ent (eng_row (eng_first c k + a) / 256 + i) / 256) / 4294967296 * g (eng_n c k - 1 - eng_ent (eng_row (eng_first c k + a) / 256 + i) % 256)
    obtain ⟨e, e'⟩ := h3 i (mem_range.1 hi)
    --> e : eng_ent (eng_row (eng_first c k + (eng_n c (k + 1) - 1 - a)) / 256 + (eng_row (eng_first c k + a) % 256 - 1 - i)) / 256 = eng_ent (eng_row (eng_first c k + a) / 256 + i) / 256
    --> e' : eng_ent (eng_row (eng_first c k + (eng_n c (k + 1) - 1 - a)) / 256 + (eng_row (eng_first c k + a) % 256 - 1 - i)) % 256 + eng_ent (eng_row (eng_first c k + a) / 256 + i) % 256 + 1 = eng_n c k
    simp [e, ← e']

theorem valid_of (h : eng_valid c = 1) : (chain c).Valid (eng_K c) :=
  have ⟨h1, h2⟩ := of_test h
  ⟨h1, fun k hk _ => level_row (h2 k (by omega)), fun _ => level_odd (h2 0 (by omega))⟩

def legL (q : ℕ) : Chain := chain (eng_job (q % 64) (q / 64 % 2))
def legR (q : ℕ) : Chain := chain (eng_job (q % 64) (q / 64 % 2 + 2))

def half (q u v a b : ℕ) : ℝ := if q < 64 then eng_base q u v a b else
  eng_post q ((legR (q - 64)).ex ((q - 64) / 128) v fun d => (legL (q - 64)).ex ((q - 64) / 128) u fun c => half (q - 64) a b c d)

theorem half_base (h : q < 64) : half q u v a b = eng_base q u v a b := by rw [half, if_pos h]

theorem half_succ : half (q + 64) u v a b = eng_post (q + 64) ((legR q).ex (q / 128) v fun d => (legL q).ex (q / 128) u fun c => half q a b c d) := by
  rw [half]; /-> ⊢ (if q + 64 < 64 then eng_base (q + 64) u v a b else eng_post (q + 64) ((legR (q + 64 - 64)).ex ((q + 64 - 64) / 128) v fun d => (legL (q + 64 - 64)).ex ((q + 64 - 64) / 128) u fun c => half (q + 64 - 64) a b c d)) = … -/ simp

theorem ind32 {P : ℕ → Prop} (base : ∀ q < 64, P q) (step : ∀ q, P q → P (q + 64)) (q) : P q :=
  if h : q < 64 then base q h else Nat.sub_add_cancel (not_lt.1 h) ▸ step _ (ind32 base step (q - 64))

theorem d_next : eng_d (q + 64 + 64) = (legL q).n (q / 128 + 1) := by simp only [eng_d, legL, chain]; /-> ⊢ eng_n (eng_job ((q + 64 + 64) % 64) ((q + 64 + 64) / 64 % 2)) ((q + 64 + 64) / 128) = eng_n (eng_job (q % 64) (q / 64 % 2)) (q / 128 + 1) -/ congr 1 <;> grind
theorem e_next : eng_e (q + 64 + 64) = (legR q).n (q / 128 + 1) := by simp only [eng_e, legR, chain]; /-> ⊢ eng_n (eng_job ((q + 64 + 64) % 64) ((q + 64 + 64) / 64 % 2 + 2)) ((q + 64 + 64) / 128) = eng_n (eng_job (q % 64) (q / 64 % 2 + 2)) (q / 128 + 1) -/ congr 1 <;> grind

theorem sym_leg (h : eng_sym (q % 64) = 1) : legR q = legL q := by
  rcases (q / 64).mod_two_eq_zero_or_one with e | e <;> simp [legL, legR, e, of_test h]

theorem sym_e (h : eng_sym (q % 64) = 1) : eng_e q = eng_d q := congr($(sym_leg h).n _)

theorem Chain.ex_comm (A B : Chain) (f : ℕ → ℕ → ℝ) :
    (A.ex k a fun c => B.ex k b fun d => f c d) = B.ex k b fun d => A.ex k a fun c => f c d := by
  simp only [ex, mul_sum]; rw [sum_comm]; /-> ⊢ ∑ y ∈ range (B.len k b), ∑ x ∈ range (A.len k a), A.wt k a x * (B.wt k b y * f (A.col k a x) (B.col k b y)) = ∑ x ∈ range (B.len k b), ∑ i ∈ range (A.len k a), B.wt k b x * (A.wt k a i * f (A.col k a i) (B.col k b x)) -/ simp only [mul_left_comm]

theorem half_swap (h : eng_sym (q % 64) = 1) : half q v u b a = half q u v a b := by
  induction q using ind32 generalizing u v a b with
  | base q hq =>
    --> hq : q < 64
    rw [Nat.mod_eq_of_lt hq] at h
    --> h : eng_sym q = 1
    simp only [half_base hq, eng_base, of_test h]; rw [abs_sub_comm, add_comm (_ + _)]
  | step q ih =>
    --> ih : ∀ {u v a b : ℕ}, eng_sym (q % 64) = 1 → half q v u b a = half q u v a b
    --> h : eng_sym ((q + 64) % 64) = 1  ⊢ half (q + 64) v u b a = half (q + 64) u v a b
    rw [Nat.add_mod_right] at h
    --> h : eng_sym (q % 64) = 1
    rw [half_succ, half_succ, sym_leg h, Chain.ex_comm]; congr! 5; /-> ⊢ half q b a x✝¹ x✝ = half q a b x✝ x✝¹ -/ exact ih h

def Laid (q : ℕ) : Prop := eng_laid q = 1

namespace Laid

theorem pred (h : Laid (q + 64)) : Laid q := by
  rw [Laid, eng_laid] at h; rwa [if_pos (of_test h), if_neg (by omega)] at h

theorem off (h : Laid (q + 64)) : eng_off q + eng_blocks q ≤ eng_off (q + 64) := by
  rw [Laid, eng_laid] at h; exact (of_test h).1.resolve_left (by omega)

variable (h : Laid q)
include h

theorem mono {p} (hp : p ≤ q ∧ p % 64 = q % 64 := by omega) : Laid p := by
  induction q using ind32 with
  --> hq : q < 64
  | base q hq => rwa [show p = q by omega]
  --> ih : Laid q → p ≤ q ∧ p % 64 = q % 64 → Laid p;  h : Laid (q + 64)
  --> hp : p ≤ q + 64 ∧ p % 64 = (q + 64) % 64
  | step q ih => exact if e : p = q + 64 then e ▸ h else ih h.pred (by omega)

theorem level {i} (hi : i < 4 := by omega) : eng_level (eng_job (q % 64) i) (q / 128) = 1 := by
  rw [Laid, eng_laid] at h; /-> h : (if (q < 64 ∨ eng_off (q - 64) + eng_blocks (q - 64) ≤ eng_off q) ∧ eng_link q = 1 ∧ (∀ i_ < 4, eng_level (eng_job (q % 64) i_) (q / 128) = 1) ∧ (∀ i_ < eng_blocks q, eng_block q i_ = 1) ∧ ∀ u_ < eng_d (q + 64), ∀ v_ < eng_e (q + 64), eng_orbit (eng_sym (q % 64)) (eng_d (q + 64)) (eng_e (q + 64)) u_ v_ = 1 then if q < 64 then 1 else eng_laid (q - 64) else 0) = 1 -/ exact (of_test h).2.2.1 i hi

theorem left (hu : u < eng_d (q + 64 + 64)) : (legL q).Row (q / 128) u := level_row h.level (hu.trans_eq d_next)
theorem right (hv : v < eng_e (q + 64 + 64)) : (legR q).Row (q / 128) v := level_row h.level (hv.trans_eq e_next)

variable (hu : u < eng_d (q + 64)) (hv : v < eng_e (q + 64)) (ha : a < eng_d q) (hb : b < eng_e q)
include hu hv ha hb

theorem flip : half q (eng_d (q + 64) - 1 - u) (eng_e (q + 64) - 1 - v) (eng_d q - 1 - a) (eng_e q - 1 - b) = half q u v a b := by
  induction q using ind32 generalizing u v a b with
  | base q hq =>
    --> hq : q < 64
    have e : q % 64 = q ∧ q / 64 = 0 ∧ q / 128 = 0 ∧ (q + 64) / 128 = 0 := by omega
    have o (i a) (hi : i < 4) := @level_odd _ _ a (h.level hi)
    --> o : ∀ (i a : ℕ), i < 4 → a < eng_n (eng_job (q % 64) i) 0 → (chain (eng_job (q % 64) i)).f (eng_n (eng_job (q % 64) i) 0 - 1 - a) = -(chain (eng_job (q % 64) i)).f a
    simp [eng_d, eng_e, e, -chain_f] at hu hv ha hb o
    --> hu : u < eng_n (eng_job q 1) 0;  hv : v < eng_n (eng_job q 3) 0;  ha : a < eng_n (eng_job q 0) 0
    --> hb : b < eng_n (eng_job q 2) 0
    --> o : ∀ (i a : ℕ), i < 4 → a < eng_n (eng_job q i) 0 → (chain (eng_job q i)).f (eng_n (eng_job q i) 0 - 1 - a) = -(chain (eng_job q i)).f a
    simp [half_base hq, eng_base, eng_d, eng_e, eng_f_eq, -chain_f, ← neg_add, -neg_add_rev, -sub_neg_eq_add, neg_sub_neg, abs_sub_comm, *]
  | step q ih =>
    --> ih : ∀ {u v a b : ℕ}, Laid q → u < eng_d (q + 64) → v < eng_e (q + 64) → a < eng_d q → b < eng_e q → half q (eng_d (q + 64) - 1 - u) (eng_e (q + 64) - 1 - v) (eng_d q - 1 - a) (eng_e q - 1 - b) = half q u v a b
    --> h : Laid (q + 64);  hu : u < eng_d (q + 64 + 64);  hv : v < eng_e (q + 64 + 64)
    --> ha : a < eng_d (q + 64);  hb : b < eng_e (q + 64)
    --> ⊢ half (q + 64) (eng_d (q + 64 + 64) - 1 - u) (eng_e (q + 64 + 64) - 1 - v) (eng_d (q + 64) - 1 - a) (eng_e (q + 64) - 1 - b) = half (q + 64) u v a b
    have l := h.pred.left hu; have r := h.pred.right hv
    --> l : (legL q).Row (q / 128) u;  r : (legR q).Row (q / 128) v
    simp only [half_succ, d_next, e_next, ← Chain.rev.eq_1, l.flip, r.flip]
    --> ⊢ eng_post (q + 64) ((legR q).ex (q / 128) v fun c => (legL q).ex (q / 128) u fun c_1 => half q (eng_d (q + 64) - 1 - a) (eng_e (q + 64) - 1 - b) ((legL q).rev (q / 128) c_1) ((legR q).rev (q / 128) c)) = eng_post (q + 64) ((legR q).ex (q / 128) v fun d => (legL q).ex (q / 128) u fun c => half q a b c d)
    exact congrArg _ (r.congr fun _ hd => l.congr fun _ hc => ih h.pred ha hb hc hd)

theorem act (hg : g < 2 ∨ eng_sym (q % 64) = 1) : half q (eng_act g (eng_d (q + 64)) u v) (eng_act g (eng_e (q + 64)) v u)
    (eng_act g (eng_d q) a b) (eng_act g (eng_e q) b a) = half q u v a b := by
  have := h.flip hu hv ha hb
  --> this : half q (eng_d (q + 64) - 1 - u) (eng_e (q + 64) - 1 - v) (eng_d q - 1 - a) (eng_e q - 1 - b) = half q u v a b
  have := @half_swap q; have := @sym_e q; have := @sym_e (q + 64)
  --> this✝¹ : ∀ {u v a b : ℕ}, eng_sym (q % 64) = 1 → half q v u b a = half q u v a b
  --> this✝ : eng_sym (q % 64) = 1 → eng_e q = eng_d q
  --> this : eng_sym ((q + 64) % 64) = 1 → eng_e (q + 64) = eng_d (q + 64)
  unfold eng_act; /-> ⊢ half q (if g % 2 = 0 then if g < 2 then u else v else eng_d (q + 64) - 1 - if g < 2 then u else v) (if g % 2 = 0 then if g < 2 then v else u else eng_e (q + 64) - 1 - if g < 2 then v else u) (if g % 2 = 0 then if g < 2 then a else b else eng_d q - 1 - if g < 2 then a else b) (if g % 2 = 0 then if g < 2 then b else a else eng_e q - 1 - if g < 2 then b else a) = half q u v a b -/ grind

end Laid

theorem act_lt (hg : g < 2 ∨ eng_sym (q % 64) = 1) (ha : a < eng_d q) (hb : b < eng_e q) :
    eng_act g (eng_d q) a b < eng_d q ∧ eng_act g (eng_e q) b a < eng_e q := by
  have := @sym_e q
  --> this : eng_sym (q % 64) = 1 → eng_e q = eng_d q
  unfold eng_act; /-> ⊢ (if g % 2 = 0 then if g < 2 then a else b else eng_d q - 1 - if g < 2 then a else b) < eng_d q ∧ (if g % 2 = 0 then if g < 2 then b else a else eng_e q - 1 - if g < 2 then b else a) < eng_e q -/ split_ifs <;> omega

end
end CS.Eng

end

section -- Eng.Layout


/-! A table with this layout holds the recursion, exactly or up to a relation that every step preserves. -/

namespace CS.Eng
open Finset Real
noncomputable section

open Numerics

variable {α : Type} [Zero α] {j K q o u v a b : ℕ}

def turn (q d e o a b k : ℕ) : ℕ :=
  let f := k % 256; let m := k / 256 % 256; let h := k / 65536 % 256; let l := k / 16777216 % 256; let y := k / 4294967296 % 2
  let u := eng_unrank y m o % 256; let v := (o - eng_rank y m u 0) % 256; let g := eng_act (eng_move y d e a b)
  let r := eng_rank y e (g d a b) (g e b a); let s := (h + g f u v) * l; let c := k / 8589934592 % 8192
  ((eng_off (q - 64) * 1024 + if q / 64 % 2 = 0 then r * ((h + f) * l) + s else s * c + r) * 8192 + c) * 524288 + (k / 70368744177664 + g m v u)

def entryAt (base dot : ℕ → ℕ → ℕ → ℕ → α) (p q d e c o a b : ℕ) : α :=
  let k := if a < d then turn q d e o a b (eng_more q) else eng_left q
  if q < 64 ∧ a < d then base q o a b else dot (if a < d then q else 64) (eng_row (if a < d then k % 524288 else k + (a - d)))
    (if a < d then k / 4294967296 else p - a * (e * c)) (if a < d then k / 524288 % 8192 else e * c)

def entry (t : ℕ) (base dot : ℕ → ℕ → ℕ → ℕ → α) (p : ℕ) : α :=
  let w := eng_word (t + p / 1024); let q := w % 65536; let e := w / 16777216 % 256; let n := w / 4294967296 % 16384
  let x := w / 70368744177664 * 1024 + p % 1024; letI s (a b : ℕ) := if q / 64 % 2 = 0 then a else b; let i := s (x / n) (x % n)
  if eng_cells q ≤ x then 0 else entryAt base dot p q (w / 65536 % 256) e (s n 1) (s (x % n) (x / n)) (i / e) (i % e)

def place (q o a b : ℕ) := eng_off q * 1024 + eng_adr q o a b

theorem place_left : place q o 0 b + a * (eng_e q * eng_tile q) = place q o a b := by simp only [place, eng_adr, eng_inner, eng_tile]; split <;> ring

theorem place_right : place q o a 0 + b * eng_tile q = place q o a b := by simp only [place, eng_adr, eng_inner, eng_tile]; split <;> ring

theorem two_digits {m n} (h : a < m) (h' : b < n) : a * n + b < m * n ∧ (a * n + b) / n = a ∧ (a * n + b) % n = b :=
  ⟨by nlinarith, (Nat.div_mod_unique h'.pos).2 ⟨by ring, h'⟩⟩

section
variable (ho : o < eng_count (eng_sym (q % 64)) (eng_d (q + 64)) (eng_e (q + 64))) (ha : a < eng_d q + eng_d (q + 64 + 64)) (hb : b < eng_e q)
include ho ha hb

theorem addr_lt : eng_adr q o a b < eng_cells q := by
  have l := (two_digits ha hb).1
  --> l : a * eng_e q + b < (eng_d q + eng_d (q + 64 + 64)) * eng_e q
  simp only [eng_adr, eng_inner, eng_tile]; split
  --> h✝ : q / 64 % 2 = 0
  --> ⊢ (a * eng_e q + b) * eng_count (eng_sym (q % 64)) (eng_d (q + 64)) (eng_e (q + 64)) + o < eng_cells q
  exacts [(two_digits l ho).1.trans_eq (mul_comm ..), (two_digits ho l).1]

theorem Laid.entry_eq (h : Laid q) (base dot) :
    (entry (eng_home (q % 64)) base dot (place q o a b) : α) = entryAt base dot (place q o a b) q (eng_d q) (eng_e q) (eng_tile q) o a b := by
  rw [Laid, eng_laid] at h
  --> h : (if (q < 64 ∨ eng_off (q - 64) + eng_blocks (q - 64) ≤ eng_off q) ∧ eng_link q = 1 ∧ (∀ i_ < 4, eng_level (eng_job (q % 64) i_) (q / 128) = 1) ∧ (∀ i_ < eng_blocks q, eng_block q i_ = 1) ∧ ∀ u_ < eng_d (q + 64), ∀ v_ < eng_e (q + 64), eng_orbit (eng_sym (q % 64)) (eng_d (q + 64)) (eng_e (q + 64)) u_ v_ = 1 then if q < 64 then 1 else eng_laid (q - 64) else 0) = 1
  have lt := addr_lt ho ha hb; have l := two_digits ha hb
  --> lt : eng_adr q o a b < eng_cells q
  --> l : a * eng_e q + b < (eng_d q + eng_d (q + 64 + 64)) * eng_e q ∧ (a * eng_e q + b) / eng_e q = a ∧ (a * eng_e q + b) % eng_e q = b
  have w := of_test ((of_test h).2.2.2.1 _ (Nat.lt_succ_of_le (Nat.div_le_div_right lt.le)))
  have e : place q o a b / 1024 = eng_off q + eng_adr q o a b / 1024 ∧ eng_adr q o a b / 1024 * 1024 + place q o a b % 1024 = eng_adr q o a b := by
    clear * -; unfold place; /-> ⊢ (eng_off q * 1024 + eng_adr q o a b) / 1024 = eng_off q + eng_adr q o a b / 1024 ∧ eng_adr q o a b / 1024 * 1024 + (eng_off q * 1024 + eng_adr q o a b) % 1024 = eng_adr q o a b -/ omega
  simp only [entry, e, w, if_neg lt.not_ge]
  --> ⊢ entryAt base dot (place q o a b) q (eng_d q) (eng_e q) (if q / 64 % 2 = 0 then eng_inner q else 1) (if q / 64 % 2 = 0 then eng_adr q o a b % eng_inner q else eng_adr q o a b / eng_inner q) ((if q / 64 % 2 = 0 then eng_adr q o a b / eng_inner q else eng_adr q o a b % eng_inner q) / eng_e q) ((if q / 64 % 2 = 0 then eng_adr q o a b / eng_inner q else eng_adr q o a b % eng_inner q) % eng_e q) = …
  simp only [eng_adr, eng_inner, eng_tile]; split <;> simp only [l, two_digits l.1 ho, two_digits ho l.1]

end

def Canon (q u v : ℕ) : Prop := eng_canon (eng_sym (q % 64)) (eng_d (q + 64)) (eng_e (q + 64)) u v = 1

theorem rank_sub (y m) : eng_rank y m u v - eng_rank y m u 0 = v := by simp [eng_rank]

theorem Laid.orbit (h : Laid q) (hu : u < eng_d (q + 64)) (hv : v < eng_e (q + 64)) :
    ∃ g, eng_move (eng_sym (q % 64)) (eng_d (q + 64)) (eng_e (q + 64)) u v = g ∧ (g < 2 ∨ eng_sym (q % 64) = 1) ∧
      Canon q (eng_act g (eng_d (q + 64)) u v) (eng_act g (eng_e (q + 64)) v u) := by
  rw [Laid, eng_laid] at h
  --> h : (if (q < 64 ∨ eng_off (q - 64) + eng_blocks (q - 64) ≤ eng_off q) ∧ eng_link q = 1 ∧ (∀ i_ < 4, eng_level (eng_job (q % 64) i_) (q / 128) = 1) ∧ (∀ i_ < eng_blocks q, eng_block q i_ = 1) ∧ ∀ u_ < eng_d (q + 64), ∀ v_ < eng_e (q + 64), eng_orbit (eng_sym (q % 64)) (eng_d (q + 64)) (eng_e (q + 64)) u_ v_ = 1 then if q < 64 then 1 else eng_laid (q - 64) else 0) = 1
  exact ⟨_, rfl, of_test ((of_test h).2.2.2.2 u hu v hv)⟩

theorem Laid.turn_eq (h : Laid (q + 64)) (hc : Canon (q + 64) u v) {d e g} (E : eng_move (eng_sym (q % 64)) d e a b = g)
    (hg : eng_act g (eng_e (q + 64 + 64)) v u < eng_e (q + 64 + 64)) :
    letI k := turn (q + 64) d e (eng_rank (eng_sym (q % 64)) (eng_e (q + 64 + 64)) u v) a b (eng_more (q + 64))
    k % 524288 = eng_right q + eng_act g (eng_e (q + 64 + 64)) v u ∧ k / 524288 % 8192 = eng_tile q ∧ k / 4294967296 =
      place q (eng_rank (eng_sym (q % 64)) e (eng_act g d a b) (eng_act g e b a)) (eng_d q + eng_act g (eng_d (q + 64 + 64)) u v) 0 := by
  obtain ⟨hu, hv, -, U⟩ := of_test hc
  --> hu : u < eng_d (q + 64 + 64);  hv : v < eng_e (q + 64 + 64)
  --> U : eng_unrank (eng_sym ((q + 64) % 64)) (eng_e (q + 64 + 64)) (eng_rank (eng_sym ((q + 64) % 64)) (eng_e (q + 64 + 64)) u v) = u
  have L := of_test (of_test ((eng_laid.eq_1 _).symm.trans h)).2.1
  simp only [Nat.add_mod_right, Nat.add_sub_cancel] at L U
  --> L : eng_more (q + 64) % 256 = eng_d (q + 64 + 64) ∧ eng_more (q + 64) / 256 % 256 = eng_e (q + 64 + 64) ∧ eng_more (q + 64) / 65536 % 256 = eng_d q ∧ eng_more (q + 64) / 16777216 % 256 = eng_e q ∧ eng_more (q + 64) / 4294967296 % 2 = eng_sym (q % 64) ∧ eng_more (q + 64) / 8589934592 % 8192 = eng_tile q ∧ eng_more (q + 64) / 70368744177664 = eng_right q ∧ eng_more (q + 64) / 70368744177664 < 262144
  --> U : eng_unrank (eng_sym (q % 64)) (eng_e (q + 64 + 64)) (eng_rank (eng_sym (q % 64)) (eng_e (q + 64 + 64)) u v) = u
  simp only [turn, L, U, E, Nat.add_sub_cancel, rank_sub, place, eng_adr, eng_inner, add_zero, show u % 256 = u ∧ v % 256 = v by omega]
  simp only [fun x => (@two_digits x (eng_tile q) _ 8192 x.lt_succ_self (by omega)).2,
    fun x => (@two_digits x (eng_right q + eng_act g (eng_e (q + 64 + 64)) v u) _ 524288 x.lt_succ_self (by omega)).2, true_and, show ∀ x : ℕ, x / 4294967296 = x / 524288 / 8192 by simp [Nat.div_div_eq_div_mul]]
  clear * -; split_ifs <;> omega

structure Table (j K : ℕ) (X : ℕ → α) (R : ℕ → α → ℝ → Prop) (B : ℕ → ℕ → ℕ → ℕ → α) (F : ℕ → ℕ → (ℕ → α) → (ℕ → α) → α) : Prop where
  eq : ∀ p, X p = entry (eng_home j) B (fun q r x s => letI g (p c) := if x + c * s < p then X (x + c * s) else 0; F q r (g p) (g (p + 1))) p
  base : ∀ o < eng_tile j, ∀ a < eng_d j, ∀ b < eng_e j, R 0 (B j o a b) (eng_leaf j o a b)
  dot : ∀ {c k a q s l}, (chain c).Row k a → l = s + 1 ∧ (q / 64 % 2 = 1 ∧ s % 4 ≠ 3 ∨ q = 128 * (k + 1) + j ∧ j < 64 ∧ s = 4 * k + 3 ∧ k < K) → ∀ g g' f,
    (∀ b < eng_n c k, g' b = g b ∧ R s (g b) (f b)) → R l (F q (eng_row (eng_first c k + a)) g g') (eng_post q ((chain c).ex k a f))

namespace Table
variable {X : ℕ → α} {R B F} (T : Table j K X R B F)
include T

theorem stored (h : Laid q) (hj : q % 64 = j) (hK : q / 128 ≤ K) (hc : Canon q u v) (ha : a < eng_d q) (hb : b < eng_e q) :
    R (q / 64 * 2) (X (place q (eng_rank (eng_sym (q % 64)) (eng_e (q + 64)) u v) a b)) (half q u v a b) := by
  have dot {c k a q l p x s f} (i) (r : (chain c).Row k a) (hq) (H : ∀ b < eng_n c k, x + b * s < p ∧ R i (X (x + b * s)) (f b)) :=
    letI g (p c) := if x + c * s < p then X (x + c * s) else 0
    T.dot (q := q) (s := i) (l := l) r hq (g p) (g (p + 1)) f fun b hb => by simp only [g, H b hb, Nat.lt_succ_of_lt (H b hb).1, if_true, and_self]
  induction q using ind32 generalizing u v a b with
    ( obtain ⟨hu, hv, ho, e⟩ := of_test hc
      rw [T.eq, ← hj, h.entry_eq ho (by omega) hb]
      simp only [entryAt, ha, if_true, and_true])
  | base q hq =>
    --> hq : q < 64;  hu : u < eng_d (q + 64);  hv : v < eng_e (q + 64)
    --> ho : eng_rank (eng_sym (q % 64)) (eng_e (q + 64)) u v < eng_count (eng_sym (q % 64)) (eng_d (q + 64)) (eng_e (q + 64))
    --> e : eng_unrank (eng_sym (q % 64)) (eng_e (q + 64)) (eng_rank (eng_sym (q % 64)) (eng_e (q + 64)) u v) = u
    --> ⊢ (long)
    rw [if_pos hq, half_base hq, show q / 64 = 0 by omega]; obtain rfl : q = j := by omega
    --> ⊢ R (0 * 2) (B q (eng_rank (eng_sym (q % 64)) (eng_e (q + 64)) u v) a b) (eng_base q u v a b)
    have := T.base _ (ho.trans_eq (if_pos (by omega)).symm) _ ha _ hb
    --> this : R 0 (B q (eng_rank (eng_sym (q % 64)) (eng_e (q + 64)) u v) a b) (eng_leaf q (eng_rank (eng_sym (q % 64)) (eng_e (q + 64)) u v) a b)
    rw [hj] at e this ⊢; /-> e : eng_unrank (eng_sym q) (eng_e (q + 64)) (eng_rank (eng_sym q) (eng_e (q + 64)) u v) = u;  this : R 0 (B q (eng_rank (eng_sym q) (eng_e (q + 64)) u v) a b) (eng_leaf q (eng_rank (eng_sym q) (eng_e (q + 64)) u v) a b)  ⊢ R (0 * 2) (B q (eng_rank (eng_sym q) (eng_e (q + 64)) u v) a b) (eng_base q u v a b) -/ simpa only [eng_leaf, e, rank_sub] using this
  | step q ih =>
    --> ih : ∀ {u v a b : ℕ}, Laid q → q % 64 = j → q / 128 ≤ K → Canon q u v → a < eng_d q → b < eng_e q → R (q / 64 * 2) (X (place q (eng_rank (eng_sym (q % 64)) (eng_e (q + 64)) u v) a b)) (half q u v a b)
    --> h : Laid (q + 64);  hj : (q + 64) % 64 = j;  hK : (q + 64) / 128 ≤ K;  hc : Canon (q + 64) u v
    --> ha : a < eng_d (q + 64);  hb : b < eng_e (q + 64);  hu : u < eng_d (q + 64 + 64)
    --> hv : v < eng_e (q + 64 + 64)
    --> ho : eng_rank (eng_sym ((q + 64) % 64)) (eng_e (q + 64 + 64)) u v < eng_count (eng_sym ((q + 64) % 64)) (eng_d (q + 64 + 64)) (eng_e (q + 64 + 64))
    --> e : eng_unrank (eng_sym ((q + 64) % 64)) (eng_e (q + 64 + 64)) (eng_rank (eng_sym ((q + 64) % 64)) (eng_e (q + 64 + 64)) u v) = u
    --> ⊢ (long)
    have t := @h.turn_eq _ _ _ a b hc
    obtain ⟨g, e, hg, hc⟩ := h.pred.orbit ha hb
    --> g : ℕ;  e : eng_move (eng_sym (q % 64)) (eng_d (q + 64)) (eng_e (q + 64)) a b = g
    --> hg : g < 2 ∨ eng_sym (q % 64) = 1
    --> hc : Canon q (eng_act g (eng_d (q + 64)) a b) (eng_act g (eng_e (q + 64)) b a)  ⊢ (long)
    obtain ⟨hu', hv'⟩ := act_lt (g := g) (by simpa using hg) hu hv
    --> hu' : eng_act g (eng_d (q + 64 + 64)) u v < eng_d (q + 64 + 64)
    --> hv' : eng_act g (eng_e (q + 64 + 64)) v u < eng_e (q + 64 + 64)  ⊢ (long)
    obtain ⟨-, -, ho, -⟩ := of_test hc
    --> ho : eng_rank (eng_sym (q % 64)) (eng_e (q + 64)) (eng_act g (eng_d (q + 64)) a b) (eng_act g (eng_e (q + 64)) b a) < eng_count (eng_sym (q % 64)) (eng_d (q + 64)) (eng_e (q + 64))
    --> ⊢ (long)
    rw [← h.act (g := g) hu hv ha hb (by simpa using hg), half_succ, if_neg (by omega)]
    simp only [Nat.add_mod_right, t e hv'] at hj ⊢
    --> hj : q % 64 = j  ⊢ (long)
    have := h.off; rw [eng_blocks] at this
    --> this : eng_off q + (eng_cells q / 1024 + 1) ≤ eng_off (q + 64)  ⊢ (long)
    refine dot (q / 64 * 2 + 1) (h.pred.right hv') (by omega) fun d (hd : d < eng_e q) => ?_
    --> d : ℕ;  hd : d < eng_e q  ⊢ (long)
    have hu := Nat.add_lt_add_left hu' (eng_d q)
    --> hu : eng_d q + eng_act g (eng_d (q + 64 + 64)) u v < eng_d q + eng_d (q + 64 + 64)  ⊢ (long)
    rw [place_right]
    refine ⟨by have := addr_lt ho hu hd; unfold place; omega, ?_⟩
    --> ⊢ R (q / 64 * 2 + 1) (X (place q (eng_rank (eng_sym (q % 64)) (eng_e (q + 64)) (eng_act g (eng_d (q + 64)) a b) (eng_act g (eng_e (q + 64)) b a)) (eng_d q + eng_act g (eng_d (q + 64 + 64)) u v) d)) ((legL q).ex (q / 128) (eng_act g (eng_d (q + 64 + 64)) u v) fun c => half q (eng_act g (eng_d (q + 64)) a b) (eng_act g (eng_e (q + 64)) b a) c d)
    have lt {o u c} (hc : c < eng_d q) : place q o c d < place q o (eng_d q + u) d := by
      have := hd.pos
      --> this : 0 < eng_e q
      have := ho.pos
      --> this : 0 < eng_count (eng_sym (q % 64)) (eng_d (q + 64)) (eng_e (q + 64))
      simp only [place, eng_adr, eng_inner, eng_tile]; split <;> gcongr <;> omega
    have r := h.pred.left hu'
    --> r : (legL q).Row (q / 128) (eng_act g (eng_d (q + 64 + 64)) u v)
    rw [T.eq, ← hj, h.pred.entry_eq ho hu hd]
    simp only [entryAt, (Nat.le_add_right ..).not_gt, and_false, if_false, Nat.add_sub_cancel_left, Nat.sub_eq_of_eq_add place_left.symm]
    refine dot (q := 64) (f := fun c => half q _ _ c d) (q / 64 * 2) r (by clear * -; omega) fun c hc' => ?_
    --> c : ℕ;  hc' : c < eng_n (eng_job (q % 64) (q / 64 % 2)) (q / 128)  ⊢ (long)
    rw [place_left]
    --> ⊢ place q … c d < place q (eng_rank (eng_sym (q % 64)) (eng_e (q + 64)) (eng_act g (eng_d (q + 64)) a b) (eng_act g (eng_e (q + 64)) b a)) … d ∧ R (q / 64 * 2) (X (place q (eng_rank (eng_sym (q % 64)) (eng_e (q + 64)) (eng_act g (eng_d (q + 64)) a b) (eng_act g (eng_e (q + 64)) b a)) c d)) (half q (eng_act g (eng_d (q + 64)) a b) (eng_act g (eng_e (q + 64)) b a) c d)
    exact ⟨lt hc', ih h.pred hj (by omega) hc hc' hd⟩

theorem read (h : Laid q) (hj : q % 64 = j) (hK : q / 128 ≤ K) (hu : u < eng_d (q + 64)) (hv : v < eng_e (q + 64)) (ha : a < eng_d q)
    (hb : b < eng_e q) : R (q / 64 * 2) (X (eng_at q u v a b)) (half q u v a b) := by
  obtain ⟨g, e, hg, hc⟩ := h.orbit hu hv
  --> g : ℕ;  e : eng_move (eng_sym (q % 64)) (eng_d (q + 64)) (eng_e (q + 64)) u v = g
  --> hg : g < 2 ∨ eng_sym (q % 64) = 1
  --> hc : Canon q (eng_act g (eng_d (q + 64)) u v) (eng_act g (eng_e (q + 64)) v u)
  rw [← h.act hu hv ha hb hg]; subst e hj
  --> hg : eng_move (eng_sym (q % 64)) (eng_d (q + 64)) (eng_e (q + 64)) u v < 2 ∨ eng_sym (q % 64) = 1
  --> hc : Canon q (eng_act (eng_move (eng_sym (q % 64)) (eng_d (q + 64)) (eng_e (q + 64)) u v) (eng_d (q + 64)) u v) (eng_act (eng_move (eng_sym (q % 64)) (eng_d (q + 64)) (eng_e (q + 64)) u v) (eng_e (q + 64)) v u)
  --> T : Table (q % 64) K X R B F  ⊢ (long)
  exact (act_lt hg ha hb).elim (T.stored h rfl hK hc)

end Table

theorem sum_chunks {M} [AddCommMonoid M] (f : ℕ → M) (n c m) :
    ∑ i ∈ range m, ∑ l ∈ range (min c (n - c * i)), f (c * i + l) = ∑ i ∈ range (min n (c * m)), f i := by
  induction m with
  --> ⊢ ∑ i ∈ range 0, ∑ l ∈ range (min c (n - c * i)), f (c * i + l) = ∑ i ∈ range (min n (c * 0)), f i
  | zero => simp
  | succ m ih =>
    --> ih : ∑ i ∈ range m, ∑ l ∈ range (min c (n - c * i)), f (c * i + l) = ∑ i ∈ range (min n (c * m)), f i
    --> ⊢ ∑ i ∈ range (m + 1), ∑ l ∈ range (min c (n - c * i)), f (c * i + l) = ∑ i ∈ range (min n (c * (m + 1))), f i
    rw [sum_range_succ, ih, mul_add_one, show min n (c * m + c) = min n (c * m) + min c (n - c * m) by omega, sum_range_add]
    --> ⊢ ∑ i ∈ range (min n (c * m)), f i + ∑ l ∈ range (min c (n - c * m)), f (c * m + l) = ∑ x ∈ range (min n (c * m)), f x + ∑ x ∈ range (min c (n - c * m)), f (min n (c * m) + x)
    rcases le_total n (c * m) with h | h <;> simp [h]

theorem sum_seven (f : ℕ → ℝ) (n) : ∑ i ∈ range ((n + 6) / 7), ∑ l ∈ range (min 7 (n - 7 * i)), f (7 * i + l) = ∑ i ∈ range n, f i := by
  rw [sum_chunks, min_eq_left (by omega)]

def slowDot (q r : ℕ) (g : ℕ → ℝ) : ℝ := eng_post q (∑ i ∈ range ((r % 256 + 6) / 7), ∑ l ∈ range (min 7 (r % 256 - 7 * i)),
  eng_w (r / 256 + (7 * i + l)) * g (eng_ent (r / 256 + (7 * i + l)) % 256))

theorem Chain.Row.slow {c k} {f g} (r : (chain c).Row k a) (h : ∀ b < eng_n c k, g b = f b) :
    slowDot q (eng_row (eng_first c k + a)) g = eng_post q ((chain c).ex k a f) :=
  congrArg (eng_post q) ((sum_seven (fun i => eng_wt c k a i * g (eng_col c k a i)) _).trans (r.congr h))

theorem table_T (h : j < 4) : Table j K eng_T (fun _ => Eq) eng_leaf fun q r g _ => slowDot q r g :=
  ⟨fun p => by rw [eng_home, if_pos h, eng_T.eq_def]; rfl, by simp, fun r _ _ _ _ H => r.slow (H · · |>.2)⟩

end
end CS.Eng

end

section -- Eng.Value


/-! What the tables say about the algebra. -/

namespace CS.Eng
open Finset Real
noncomputable section

open Numerics Trial Red

variable {j k K u v a b : ℕ} {c c' : ℕ → ℝ}

namespace Chain
variable {A : Chain}

/-- The chain with its top row multiplied by `c`. -/
def vec (A : Chain) (K : ℕ) (c : ℕ → ℝ) : Alg K :=
  .ofCoeff (∑ i ∈ range (A.len K 0), .single (A.node K (A.col K 0 i)) (A.wt K 0 i * c (A.col K 0 i)))

@[simp] theorem avg_vec (g) : avg (A.vec K c).coeff g = A.ex K 0 fun b => c b * g (A.node K b) := by
  simp [vec, ex, mul_assoc, -Finsupp.single_mul]

variable (h : A.Valid K)
include h

theorem Valid.vec_eq (s : ℝ) : (A.vec K fun b => 1 + s * c b) = A.alg K + s • A.vec K c :=
  Alg.ext fun g => by simp [alg, h.top.avg, ex, mul_sum, ← sum_add_distrib]; congr! 1; /-> a✝ : x✝ ∈ range (A.len K 0)  ⊢ A.wt K 0 x✝ * ((1 + s * c (A.col K 0 x✝)) * g (A.node K (A.col K 0 x✝))) = A.wt K 0 x✝ * g (A.node K (A.col K 0 x✝)) + s * (A.wt K 0 x✝ * (c (A.col K 0 x✝) * g (A.node K (A.col K 0 x✝)))) -/ ring

theorem Valid.conj_vec (e : ∀ b < A.n K, c (A.rev K b) = -c b) : Red.conj (A.vec K c) = -A.vec K c := Alg.ext fun g => by
  --> ⊢ avg (Red.conj (A.vec K c)).coeff g = avg (-A.vec K c).coeff g
  have := h.top.flip fun b => c b * g (A.node K b)
  --> this : (A.ex K (A.rev (K + 1) 0) fun b => c b * g (A.node K b)) = A.ex K 0 fun c_1 => c (A.rev K c_1) * g (A.node K (A.rev K c_1))
  rw [rev, h.root, h.top.congr fun b hb => show c (A.rev K b) * g (A.node K (A.rev K b)) = _ by rw [e b hb, ← h.flip K.le_succ hb]] at this
  --> this : (A.ex K (1 - 1 - 0) fun b => c b * g (A.node K b)) = A.ex K 0 fun b => -c b * g (Tw.map Fld.flip (A.node K b))
  simp [ex] at this ⊢; /-> this : ∑ x ∈ range (A.len K 0), A.wt K 0 x * (c (A.col K 0 x) * g (A.node K (A.col K 0 x))) = -∑ x ∈ range (A.len K 0), A.wt K 0 x * (c (A.col K 0 x) * g (Tw.map Fld.flip (A.node K (A.col K 0 x))))  ⊢ ∑ x ∈ range (A.len K 0), A.wt K 0 x * (c (A.col K 0 x) * g (Tw.map Fld.flip (A.node K (A.col K 0 x)))) = -∑ x ∈ range (A.len K 0), A.wt K 0 x * (c (A.col K 0 x) * g (A.node K (A.col K 0 x))) -/ linarith

theorem Valid.vec_nonneg (e : ∀ b < A.n K, 0 ≤ c b) : 0 ≤ (A.vec K c).coeff :=
  sum_nonneg fun i hi => Finsupp.single_nonneg.2 (mul_nonneg (h.top.nonneg i) (e _ (h.top.lt i (mem_range.1 hi))))

variable {f : Fld → Fld} (hf : ∀ c < A.n 0, f (A.f c, 0) = (A.f c, 0))
include hf

theorem Valid.fix (hk : k ≤ K) (ha : a < A.n k) : (A.node k a).map f = A.node k a := by
  induction k generalizing a with
  --> hk : 0 ≤ K;  ha : a < A.n 0  ⊢ Tw.map f (A.node 0 a) = A.node 0 a
  | zero => exact hf a ha
  | succ k ih =>
    --> ih : ∀ {a : ℕ}, k ≤ K → a < A.n k → Tw.map f (A.node k a) = A.node k a;  hk : k + 1 ≤ K
    --> ha : a < A.n (k + 1)  ⊢ Tw.map f (A.node (k + 1) a) = A.node (k + 1) a
    have r := h.row k (by omega) a ha
    --> r : A.Row k a
    exact Tw.ext fun g => by simpa [r.avg] using r.congr fun c hc => by rw [ih (by omega) hc]

theorem Valid.emb_vec : emb f (A.vec K c).coeff = A.vec K c :=
  Alg.ext fun g => by simpa using h.top.congr fun b hb => by rw [h.fix hf le_rfl hb]

theorem Valid.emb_alg : emb f (A.alg K).coeff = A.alg K := by simpa only [h.vec_eq, zero_smul, add_zero] using h.emb_vec hf (c := (1 + 0 * ·))

end Chain

namespace Job
variable {J : Job}

def value (J : Job) (K : ℕ) (c : ℕ → ℝ) (X : ℕ → ℕ → ℕ → ℕ → ℝ) : ℝ :=
  J.B.ex K 0 fun u => c u * J.B'.ex K 0 fun v => c v * J.A.ex K 0 fun a => J.A'.ex K 0 fun b => log (X u v a b) / J.y (K - 1)

def pair (J : Job) (K : ℕ) (c : ℕ → ℝ) : ℝ :=
  -ip J.y (emb (out J.t) (J.A.alg K * J.B.vec K c).coeff) (emb (out J.t) (J.A'.alg K * J.B'.vec K c).coeff)

theorem Valid.value_eq (h : J.Valid K) (e : K = k + 1) : (J.value K c fun u v a b => J.full k a u b v) = J.pair K c := by
  subst e; rename' k => K
  --> h : J.Valid (K + 1)  ⊢ (J.value (K + 1) c fun u v a b => J.full K a u b v) = J.pair (K + 1) c
  have e (s t u v : Alg (K + 1)) : -ip J.y (emb (out J.t) (s * t).coeff) (emb (out J.t) (u * v).coeff) =
      avg t.coeff fun b => avg v.coeff fun d => avg s.coeff fun a => avg u.coeff fun c => gain J.y (J.join (a + b) (c + d)) := by
    simp [ip, I_def, join, avg_comm s.coeff t.coeff, avg_comm u.coeff v.coeff, avg_comm s.coeff v.coeff]
  simp only [pair, e, Chain.avg_vec, Chain.alg, h.A.top.avg, h.A'.top.avg]
  --> ⊢ … = J.B.ex (K + 1) 0 fun b => c b * J.B'.ex (K + 1) 0 fun b_1 => c b_1 * J.A.ex (K + 1) 0 fun c => J.A'.ex (K + 1) 0 fun c_1 => gain J.y (J.join (J.A.node (K + 1) c + J.B.node (K + 1) b) (J.A'.node (K + 1) c_1 + J.B'.node (K + 1) b_1))
  refine h.B.top.congr fun _ hu => congrArg _ (h.B'.top.congr fun _ hv => congrArg _ (h.A.top.congr fun _ ha => h.A'.top.congr fun _ hb => ?_))
  --> hu : x✝³ < J.B.n (K + 1);  hv : x✝² < J.B'.n (K + 1);  ha : x✝¹ < J.A.n (K + 1)
  --> hb : x✝ < J.A'.n (K + 1)
  --> ⊢ log ((fun u v a b => J.full K a u b v) x✝³ x✝² x✝¹ x✝) / J.y (K + 1 - 1) = gain J.y (J.join (J.A.node (K + 1) x✝¹ + J.B.node (K + 1) x✝³) (J.A'.node (K + 1) x✝ + J.B'.node (K + 1) x✝²))
  rw [gain_succ (h.y K K.lt_succ_self).ne', ← h.full_eq K.le_succ (h.ker_eq K.le_succ) ha hu hb hv]; /-> ⊢ … = log (J.full K x✝¹ x✝³ x✝ x✝²) / J.y K -/ rfl

theorem Valid.value_le (h : J.Valid K) (e : K = k + 1) (hc : ∀ b < max (J.B.n K) (J.B'.n K), 0 ≤ c b) {X Y}
    (H : ∀ u < J.B.n K, ∀ v < J.B'.n K, ∀ a < J.A.n K, ∀ b < J.A'.n K, (0 : ℝ) < X u v a b ∧ X u v a b ≤ Y u v a b) :
    J.value K c X ≤ J.value K c Y :=
  h.B.top.mono fun u hu => mul_le_mul_of_nonneg_left (h.B'.top.mono fun v hv => mul_le_mul_of_nonneg_left (h.A.top.mono fun a ha =>
    h.A'.top.mono fun b hb => div_le_div_of_nonneg_right ((H u hu v hv a ha b hb).elim log_le_log) (h.y _ (by omega)).le)
    (hc v (by omega))) (hc u (by omega))

end Job

@[simp] theorem emb_out (a : Alg K) : emb (out 0) a.coeff = a ∧ emb (out 1) a.coeff = clip a := ⟨Alg.ext (by simp +unfoldPartialApp [out]), rfl⟩

def job (j : ℕ) : Job := ⟨eng_y (eng_job j 0), eng_job j 4, chain (eng_job j 0), chain (eng_job j 1), chain (eng_job j 2), chain (eng_job j 3)⟩

variable (hj : j < 64)
include hj

theorem digits (k) : (128 * k + j) % 64 = j ∧ (128 * k + j) / 64 % 2 = 0 ∧ (128 * k + j) / 128 = k ∧
    (128 * k + j + 64) % 64 = j ∧ (128 * k + j + 64) / 64 % 2 = 1 ∧ (128 * k + j + 64) / 128 = k ∧ 128 * k + j + 64 + 64 = 128 * (k + 1) + j := by omega

variable (h : (job j).Valid K) (hK : eng_K (eng_job j 0) = K)
include h hK

theorem half_eq (hk : k < K) (ha : a < (job j).A.n (k + 1)) (hb : b < (job j).A'.n (k + 1)) :
    (∀ u < (job j).B.n k, ∀ v < (job j).B'.n k, half (128 * k + j + 64) a b u v = (job j).mid k a u b v) ∧
    ∀ u < (job j).B.n (k + 1), ∀ v < (job j).B'.n (k + 1),
      0 < (job j).full k a u b v ∧ half (128 * (k + 1) + j) u v a b = (job j).full k a u b v ^ eng_m j k := by
  induction k using Nat.strong_induction_on generalizing a b with | _ k ih
  --> ih : ∀ m < k, ∀ {a b : ℕ}, m < K → a < (job j).A.n (m + 1) → b < (job j).A'.n (m + 1) → (∀ u < (job j).B.n m, ∀ v < (job j).B'.n m, half (128 * m + j + 64) a b u v = (job j).mid m a u b v) ∧ ∀ u < (job j).B.n (m + 1), ∀ v < (job j).B'.n (m + 1), 0 < (job j).full m a u b v ∧ half (128 * (m + 1) + j) u v a b = (job j).full m a u b v ^ eng_m j m
  refine (and_iff_left_of_imp fun H u hu v hv => ?_).2 fun u hu v hv => ?_
  --> H : ∀ u < (job j).B.n k, ∀ v < (job j).B'.n k, half (128 * k + j + 64) a b u v = (job j).mid k a u b v
  --> u : ℕ;  hu : u < (job j).B.n (k + 1);  v : ℕ;  hv : v < (job j).B'.n (k + 1)
  · have : 0 < (job j).full k a u b v := by rw [h.full_eq hk.le (h.ker_eq hk.le) ha hu hb hv]; /-> ⊢ 0 < avg ((job j).join ((job j).A.node (k + 1) a + (job j).B.node (k + 1) u) ((job j).A'.node (k + 1) b + (job j).B'.node (k + 1) v)).law.w (ker (job j).y) -/ exact Prob.avg_pos _ ker_pos
    rw [rpow_def_of_pos this, show 128 * (k + 1) + j = 128 * k + j + 64 + 64 by omega, half_succ]
    --> ⊢ 0 < (job j).full k a u b v ∧ eng_post (128 * k + j + 64 + 64) ((legR (128 * k + j + 64)).ex ((128 * k + j + 64) / 128) v fun d => (legL (128 * k + j + 64)).ex ((128 * k + j + 64) / 128) u fun c => half (128 * k + j + 64) a b c d) = rexp (log ((job j).full k a u b v) * eng_m j k)
    simp only [eng_post, legL, legR, digits hj, this, true_and, if_true]
    --> ⊢ rexp (log ((chain (eng_job j (1 + 2))).ex k v fun d => (chain (eng_job j 1)).ex k u …) * eng_m j (k + 1 - 1)) = …
    rw [Chain.ex_comm]; congr 3
    --> ⊢ ((chain (eng_job j 1)).ex k u fun d => (chain (eng_job j (1 + 2))).ex k v fun c => half (128 * k + j + 64) a b d c) = (job j).full k a u b v
    exact (h.B.row k hk.le u hu).congr fun _ hu => (h.B'.row k hk.le v hv).congr (H _ hu)
  --> u : ℕ;  hu : u < (job j).B.n k;  v : ℕ;  hv : v < (job j).B'.n k
  --> ⊢ half (128 * k + j + 64) a b u v = (job j).mid k a u b v
  rw [half_succ, Chain.ex_comm]; simp only [eng_post, legL, legR, digits hj, one_ne_zero, if_false]
  --> ⊢ ((chain (eng_job j 0)).ex k a fun d => (chain (eng_job j (0 + 2))).ex k b fun c => half (128 * k + j) u v d c) = (job j).mid k a u b v
  unfold Job.mid Job.exA
  --> ⊢ … = (job j).A.ex k a fun c => (job j).A'.ex k b fun c' => (job j).ker k c u c' v
  refine (h.A.row k hk.le a ha).congr fun a ha => (h.A'.row k hk.le b hb).congr fun b hb => ?_
  --> ha✝ : a✝ < (job j).A.n (k + 1);  hb✝ : b✝ < (job j).A'.n (k + 1);  ha : a < (job j).A.n k
  --> hb : b < (job j).A'.n k  ⊢ half (128 * k + j) u v a b = (job j).ker k a u b v
  cases k with
  --> ih : ∀ m < 0, ∀ {a b : ℕ}, m < K → a < (job j).A.n (m + 1) → b < (job j).A'.n (m + 1) → (∀ u < (job j).B.n m, ∀ v < (job j).B'.n m, half (128 * m + j + 64) a b u v = (job j).mid m a u b v) ∧ ∀ u < (job j).B.n (m + 1), ∀ v < (job j).B'.n (m + 1), 0 < (job j).full m a u b v ∧ half (128 * (m + 1) + j) u v a b = (job j).full m a u b v ^ eng_m j m
  --> hk : 0 < K;  ha✝ : a✝ < (job j).A.n (0 + 1);  hb✝ : b✝ < (job j).A'.n (0 + 1);  hu : u < (job j).B.n 0
  --> hv : v < (job j).B'.n 0;  ha : a < (job j).A.n 0;  hb : b < (job j).A'.n 0
  --> ⊢ half (128 * 0 + j) u v a b = (job j).ker 0 a u b v
  | zero => simp only [mul_zero, zero_add, half_base hj, eng_base, eng_f_eq]; rfl
  --> ih : ∀ m < k + 1, …;  hk : k + 1 < K;  ha✝ : a✝ < (job j).A.n (k + 1 + 1)
  --> hb✝ : b✝ < (job j).A'.n (k + 1 + 1);  hu : u < (job j).B.n (k + 1);  hv : v < (job j).B'.n (k + 1)
  --> ha : a < (job j).A.n (k + 1);  hb : b < (job j).A'.n (k + 1)
  --> ⊢ half (128 * (k + 1) + j) u v a b = (job j).ker (k + 1) a u b v
  | succ k => rw [((ih k k.lt_succ_self (by omega) ha hb).2 u hu v hv).2, eng_m, hK, if_pos hk]; /-> ⊢ (job j).full k a u b v ^ (eng_y (eng_job j 0) (k + 1) / eng_y (eng_job j 0) k) = (job j).ker (k + 1) a u b v -/ rfl

variable {α : Type} [Zero α] {X : ℕ → α} {R B F} (T : Table j K X R B F) (L : Laid (128 * K + j))
include T L

theorem Table.mid (hk : k < K) (ha : a < (job j).A.n (k + 1)) (hu : u < (job j).B.n k) (hb : b < (job j).A'.n (k + 1)) (hv : v < (job j).B'.n k) :
    R (4 * k + 2) (X (eng_at (128 * k + j + 64) a b u v)) ((job j).mid k a u b v) := by
  have := @T.read _ _ _ _ (128 * k + j + 64) a b u v _ _ _ _ L.mono
  --> this : (128 * k + j + 64) % 64 = j → (128 * k + j + 64) / 128 ≤ K → a < eng_d (128 * k + j + 64 + 64) → b < eng_e (128 * k + j + 64 + 64) → u < eng_d (128 * k + j + 64) → v < eng_e (128 * k + j + 64) → R ((128 * k + j + 64) / 64 * 2) (X (eng_at (128 * k + j + 64) a b u v)) (half (128 * k + j + 64) a b u v)
  simp only [eng_d, eng_e, digits hj, (half_eq hj h hK hk ha hb).1 u hu v hv, show (128 * k + j + 64) / 64 * 2 = 4 * k + 2 by omega] at this
  --> this : True → k ≤ K → a < eng_n (eng_job j 0) (k + 1) → b < eng_n (eng_job j (0 + 2)) (k + 1) → u < eng_n (eng_job j 1) k → v < eng_n (eng_job j (1 + 2)) k → R (4 * k + 2) … ((job j).mid k a u b v)
  exact this trivial hk.le ha hb hu hv

theorem Table.ker (hk : k < K) (ha : a < (job j).A.n k) (hu : u < (job j).B.n k) (hb : b < (job j).A'.n k) (hv : v < (job j).B'.n k) :
    R (4 * k) (X (eng_at (128 * k + j) u v a b)) ((job j).ker k a u b v) := by
  have := @T.read _ _ _ _ (128 * k + j) u v a b _ _ _ _ L.mono
  --> this : (128 * k + j) % 64 = j → (128 * k + j) / 128 ≤ K → u < eng_d (128 * k + j + 64) → v < eng_e (128 * k + j + 64) → a < eng_d (128 * k + j) → b < eng_e (128 * k + j) → R ((128 * k + j) / 64 * 2) (X (eng_at (128 * k + j) u v a b)) (half (128 * k + j) u v a b)
  simp only [eng_d, eng_e, digits hj, show (128 * k + j) / 64 * 2 = 4 * k by omega] at this
  --> this : True → k ≤ K → u < eng_n (eng_job j 1) k → v < eng_n (eng_job j (1 + 2)) k → a < eng_n (eng_job j 0) k → b < eng_n (eng_job j (0 + 2)) k → R (4 * k) (X (eng_at (128 * k + j) u v a b)) (half (128 * k + j) u v a b)
  convert this trivial hk.le hu hv ha hb
  --> ⊢ (job j).ker k a u b v = half (128 * k + j) u v a b
  cases k with
  --> hk : 0 < K;  ha : a < (job j).A.n 0;  hu : u < (job j).B.n 0;  hb : b < (job j).A'.n 0
  --> hv : v < (job j).B'.n 0
  --> this : True → 0 ≤ K → u < eng_n (eng_job j 1) 0 → v < eng_n (eng_job j (1 + 2)) 0 → a < eng_n (eng_job j 0) 0 → b < eng_n (eng_job j (0 + 2)) 0 → R (4 * 0) (X (eng_at (128 * 0 + j) u v a b)) (half (128 * 0 + j) u v a b)
  --> ⊢ (job j).ker 0 a u b v = half (128 * 0 + j) u v a b
  | zero => simp only [mul_zero, zero_add, half_base hj, eng_base, eng_f_eq]; rfl
  --> hk : k + 1 < K;  ha : a < (job j).A.n (k + 1);  hu : u < (job j).B.n (k + 1)
  --> hb : b < (job j).A'.n (k + 1);  hv : v < (job j).B'.n (k + 1)
  --> this : True → k + 1 ≤ K → u < eng_n (eng_job j 1) (k + 1) → v < eng_n (eng_job j (1 + 2)) (k + 1) → a < eng_n (eng_job j 0) (k + 1) → b < eng_n (eng_job j (0 + 2)) (k + 1) → R (4 * (k + 1)) (X (eng_at (128 * (k + 1) + j) u v a b)) (half (128 * (k + 1) + j) u v a b)
  --> ⊢ (job j).ker (k + 1) a u b v = half (128 * (k + 1) + j) u v a b
  | succ k => rw [((half_eq hj h hK (by omega) ha hb).2 u hu v hv).2, eng_m, hK, if_pos hk]; /-> ⊢ (job j).ker (k + 1) a u b v = (job j).full k a u b v ^ (eng_y (eng_job j 0) (k + 1) / eng_y (eng_job j 0) k) -/ rfl

theorem Table.full (e : K = k + 1) (hu : u < (job j).B.n K) (hv : v < (job j).B'.n K) (ha : a < (job j).A.n K) (hb : b < (job j).A'.n K) :
    0 < (job j).full k a u b v ∧ R (4 * K) (X (eng_at (128 * K + j) u v a b)) ((job j).full k a u b v) := by
  subst e
  --> h : (job j).Valid (k + 1);  hK : eng_K (eng_job j 0) = k + 1;  T : Table j (k + 1) X R B F
  --> L : Laid (128 * (k + 1) + j);  hu : u < (job j).B.n (k + 1);  hv : v < (job j).B'.n (k + 1)
  --> ha : a < (job j).A.n (k + 1);  hb : b < (job j).A'.n (k + 1)
  --> ⊢ 0 < (job j).full k a u b v ∧ R (4 * (k + 1)) (X (eng_at (128 * (k + 1) + j) u v a b)) ((job j).full k a u b v)
  have := @T.read _ _ _ _ _ u v a b _ _ _ _ L
  --> this : (128 * (k + 1) + j) % 64 = j → (128 * (k + 1) + j) / 128 ≤ k + 1 → u < eng_d (128 * (k + 1) + j + 64) → v < eng_e (128 * (k + 1) + j + 64) → a < eng_d (128 * (k + 1) + j) → b < eng_e (128 * (k + 1) + j) → R ((128 * (k + 1) + j) / 64 * 2) (X (eng_at (128 * (k + 1) + j) u v a b)) (half (128 * (k + 1) + j) u v a b)
  obtain ⟨p, e⟩ := (half_eq hj h hK k.lt_succ_self ha hb).2 u hu v hv
  --> p : 0 < (job j).full k a u b v
  --> e : half (128 * (k + 1) + j) u v a b = (job j).full k a u b v ^ eng_m j k
  simp only [eng_d, eng_e, digits hj, e, eng_m, hK, lt_irrefl, if_false, rpow_one, show (128 * (k + 1) + j) / 64 * 2 = 4 * (k + 1) by omega] at this
  --> this : True → k + 1 ≤ k + 1 → u < eng_n (eng_job j 1) (k + 1) → v < eng_n (eng_job j (1 + 2)) (k + 1) → a < eng_n (eng_job j 0) (k + 1) → b < eng_n (eng_job j (0 + 2)) (k + 1) → R (4 * (k + 1)) … ((job j).full k a u b v)
  exact ⟨p, this trivial le_rfl hu hv ha hb⟩

end
end CS.Eng

end

section -- Eng.Pow



/-! Two-word fixed point. -/

namespace CS.Eng
open Finset Real
noncomputable section

open Numerics Trial
set_option maxHeartbeats 400000

variable {j k : ℕ}

theorem sib_eq (n) : eng_sib k n = sib (eng_ratio k) n := by
  induction n with
  --> ⊢ eng_sib k 0 = sib (eng_ratio k) 0
  | zero => exact mul_one _
  --> ih : eng_sib k n = sib (eng_ratio k) n  ⊢ eng_sib k (n + 1) = sib (eng_ratio k) (n + 1)
  | succ n ih => rw [sib, ← ih, eng_sib, eng_sib, prod_range_succ]; /-> ⊢ eng_ratio k * ((∏ x ∈ range n, (↑x + (1 - eng_ratio k)) / (↑x + 2)) * ((↑n + (1 - eng_ratio k)) / (↑n + 2))) = (eng_ratio k * ∏ i_ ∈ range n, (↑i_ + (1 - eng_ratio k)) / (↑i_ + 2)) * (↑n + (1 - eng_ratio k)) / (↑n + 2) -/ ring

theorem sib_tail {m t τ : ℝ} (m0 : 0 ≤ m) (m1 : m ≤ 1) (t0 : 0 ≤ t) (h : t ≤ τ) (τ1 : τ < 1) (N) :
    1 - (1 - t) ^ m - ∑ n ∈ range N, sib m n * t ^ (n + 1) ≤ sib m N * t ^ (N + 1) * (1 - τ)⁻¹ := by
  refine hasSum_le (fun n => ?_) ((hasSum_nat_add_iff' N).2 (hasSum_sib m (by grind))) ((hasSum_geometric_of_lt_one (t0.trans h) τ1).mul_left _)
  --> n : ℕ  ⊢ sib m (n + N) * t ^ (n + N + 1) ≤ sib m N * t ^ (N + 1) * τ ^ n
  have s := sib_nonneg m0 m1
  --> s : ∀ (n : ℕ), 0 ≤ sib m n
  have : Antitone (sib m) := antitone_nat_of_succ_le fun n => (div_le_iff₀ (by positivity)).2 (by nlinarith [s n])
  rw [add_assoc, add_comm n (N + 1), pow_add, ← mul_assoc]
  --> ⊢ sib m (n + N) * t ^ (N + 1) * t ^ n ≤ sib m N * t ^ (N + 1) * τ ^ n
  have := s N
  --> this : 0 ≤ sib m N
  gcongr; /-> ⊢ sib m (n + N) ≤ sib m N -/ exact ‹Antitone _› le_add_self

theorem taylor_mem {i} {η : ℝ} (H : eng_power k = 1) (τ0 : 0 ≤ eng_tau i) (τ1 : eng_tau i < 1) (η0 : 0 ≤ η) (η1 : η ≤ 1) (N) :
    eng_amp k i * (1 - (1 - eng_tau i * η) ^ eng_ratio k) - ∑ n ∈ range N, eng_amp k i * eng_term k i n * η ^ (n + 1) ∈
      Set.Icc 0 (eng_amp k i * eng_term k i N / (1 - eng_tau i) * η) := by
  obtain ⟨m0, m1, -⟩ := of_test H
  --> m0 : 0 ≤ eng_ratio k;  m1 : eng_ratio k ≤ 1
  have s := sib_nonneg m0 m1; have := s N; have := sub_pos.2 τ1
  --> s : ∀ (n : ℕ), 0 ≤ sib (eng_ratio k) n;  this✝ : 0 ≤ sib (eng_ratio k) N;  this : 0 < 1 - eng_tau i
  have A : 0 ≤ eng_amp k i := by unfold eng_amp; /-> ⊢ 0 ≤ 18889465931478580854784 / ↑(eng_cell i + 1) * rexp (log (1 / (↑(8 * (eng_zoom (eng_cell i) % 256)) * eng_tau i)) * eng_ratio k) -/ positivity
  have t0 := mul_nonneg τ0 η0; have t := mul_le_of_le_one_right τ0 η1
  --> t0 : 0 ≤ eng_tau i * η;  t : eng_tau i * η ≤ eng_tau i
  simp only [eng_term, sib_eq, mul_assoc, ← mul_pow, ← mul_sum, ← mul_sub]
  --> ⊢ eng_amp k i * (1 - (1 - eng_tau i * η) ^ eng_ratio k - ∑ i_1 ∈ range N, sib (eng_ratio k) i_1 * (eng_tau i * η) ^ (i_1 + 1)) ∈ Set.Icc 0 (eng_amp k i * (sib (eng_ratio k) N * eng_tau i ^ (N + 1)) / (1 - eng_tau i) * η)
  refine ⟨mul_nonneg A (sub_nonneg.2 (sum_le_hasSum _ (fun n _ => mul_nonneg (s n) (pow_nonneg t0 _)) (hasSum_sib _ (by grind)))), ?_⟩
  --> ⊢ eng_amp k i * (1 - (1 - eng_tau i * η) ^ eng_ratio k - ∑ i_1 ∈ range N, sib (eng_ratio k) i_1 * (eng_tau i * η) ^ (i_1 + 1)) ≤ eng_amp k i * (sib (eng_ratio k) N * eng_tau i ^ (N + 1)) / (1 - eng_tau i) * η
  grw [sib_tail m0 m1 t0 t τ1, mul_pow, pow_le_of_le_one η0 η1 N.succ_ne_zero]; /-> ⊢ eng_amp k i * (sib (eng_ratio k) N * (eng_tau i ^ (N + 1) * η) * (1 - eng_tau i)⁻¹) ≤ … -/ exact le_of_eq (by ring)

theorem cell (H : eng_power k = 1) {t l : ℕ} {η X δ : ℝ} (ht : t + 1 ≤ eng_B k) (hl : 0 < eng_zoom t % 256 → l < 8 * (eng_zoom t % 256))
    (η0 : 0 ≤ η) (η1 : η ≤ 1) (hX : 8 * (eng_zoom t % 256 : ℕ) * (X - t - 1) - (l + 1 - η) ∈ Set.Icc 0 δ) :
    letI c (n) : ℝ := eng_coef ((eng_shelf k + (eng_zoom t / 256 + l)) * 9 + n)
    ∃ (x : ℝ) (y : ℕ → ℝ), 1 ≤ x ∧ x ≤ X ∧ X ≤ x + δ / 1024 * (t + 1) ∧ c 6 - 2 - 2 ^ 26 * c 8 * η ≤ 2 ^ 56 * (x ^ eng_ratio k - 1) ∧
      (∀ n < 6, y n ∈ Set.Icc (c n) (c n + 2)) ∧ 2 ^ 80 * (x ^ eng_ratio k - 1) - 2 ^ 24 * c 6 + c 7 +
        64 * (t + 1) * (η * (y 0 + η * (y 1 + η * (y 2 + η * (y 3 + η * (y 4 + η * y 5)))) / 256) - 13 / 2) ∈ Set.Icc (0 : ℝ) (32 * t + 34) := by
  obtain ⟨-, -, B, -, P⟩ := of_test H
  --> B : eng_B k < 257
  --> P : ∀ t_ < 256, eng_B k < ↑(t_ + 1) ∨ 128 ≤ (t_ + 1) * (eng_zoom t_ % 256) ∧ ∀ l_ < 8 * (eng_zoom t_ % 256), eng_cell (eng_zoom t_ / 256 + l_) = t_ ∧ eng_piece k (eng_zoom t_ / 256 + l_) = 1
  obtain ⟨z, P⟩ := (P t (by rify; linarith)).resolve_left (mod_cast ht.not_gt)
  --> z : 128 ≤ (t + 1) * (eng_zoom t % 256)
  --> P : ∀ l_ < 8 * (eng_zoom t % 256), eng_cell (eng_zoom t / 256 + l_) = t ∧ eng_piece k (eng_zoom t / 256 + l_) = 1
  have z0 : 0 < eng_zoom t % 256 := Nat.pos_of_mul_pos_left (z.trans_lt' (by decide))
  obtain ⟨e, P⟩ := P l (hl z0)
  --> e : eng_cell (eng_zoom t / 256 + l) = t;  P : eng_piece k (eng_zoom t / 256 + l) = 1
  obtain ⟨T, P⟩ := of_test P
  --> T : eng_amp k (eng_zoom t / 256 + l) * eng_term k (eng_zoom t / 256 + l) 6 / (1 - eng_tau (eng_zoom t / 256 + l)) ≤ 1 / 2
  --> P : ∀ n_ < 9, eng_near (eng_coef ((eng_shelf k + (eng_zoom t / 256 + l)) * 9 + n_)) (eng_goal k (eng_zoom t / 256 + l) n_ (eng_coef ((eng_shelf k + (eng_zoom t / 256 + l)) * 9 + 6)) (eng_amp k (eng_zoom t / 256 + l))) = 1
  replace P (n hn) := of_test (P n hn)
  --> P : ∀ n < 9, ↑(eng_coef (… + n)) ≤ eng_goal k (eng_zoom t / 256 + l) n … (eng_amp k (eng_zoom t / 256 + l)) ∧ eng_goal k (eng_zoom t / 256 + l) n (eng_coef ((eng_shelf k + (eng_zoom t / 256 + l)) * 9 + 6)) (eng_amp k (eng_zoom t / 256 + l)) ≤ ↑(eng_coef ((eng_shelf k + (eng_zoom t / 256 + l)) * 9 + n)) + 2
  have hτ := eng_tau.eq_1 (eng_zoom t / 256 + l); have hA := eng_amp.eq_1 k (eng_zoom t / 256 + l)
  --> hτ : eng_tau (eng_zoom t / 256 + l) = 1 / ↑((eng_cell (eng_zoom t / 256 + l) + 1) * 8 * (eng_zoom (eng_cell (eng_zoom t / 256 + l)) % 256) + (eng_zoom t / 256 + l - eng_zoom (eng_cell (eng_zoom t / 256 + l)) / 256) + 1)
  --> hA : eng_amp k (eng_zoom t / 256 + l) = 18889465931478580854784 / ↑(eng_cell (eng_zoom t / 256 + l) + 1) * rexp (log (1 / (↑(8 * (eng_zoom (eng_cell (eng_zoom t / 256 + l)) % 256)) * eng_tau (eng_zoom t / 256 + l))) * eng_ratio k)
  simp only [e, Nat.add_sub_cancel_left] at hτ hA
  --> hτ : eng_tau (eng_zoom t / 256 + l) = 1 / ↑((t + 1) * 8 * (eng_zoom t % 256) + l + 1)
  --> hA : eng_amp k (eng_zoom t / 256 + l) = 18889465931478580854784 / ↑(t + 1) * rexp (log (1 / (↑(8 * (eng_zoom t % 256)) * eng_tau (eng_zoom t / 256 + l))) * eng_ratio k)
  generalize eng_zoom t % 256 = Z, eng_zoom t / 256 + l = i at *
  --> Z i : ℕ;  hl : 0 < Z → l < 8 * Z;  hX : 8 * ↑Z * (X - ↑t - 1) - (↑l + 1 - η) ∈ Set.Icc 0 δ
  --> z : 128 ≤ (t + 1) * Z
  --> P✝¹ : ∀ l_ < 8 * Z, eng_cell (eng_zoom t / 256 + l_) = t ∧ eng_piece k (eng_zoom t / 256 + l_) = 1
  --> z0 : 0 < Z;  e : eng_cell i = t;  P✝ : eng_piece k i = 1
  --> T : eng_amp k i * eng_term k i 6 / (1 - eng_tau i) ≤ 1 / 2
  --> P : ∀ n < 9, ↑(eng_coef ((eng_shelf k + i) * 9 + n)) ≤ eng_goal k i n (eng_coef ((eng_shelf k + i) * 9 + 6)) (eng_amp k i) ∧ eng_goal k i n (eng_coef ((eng_shelf k + i) * 9 + 6)) (eng_amp k i) ≤ ↑(eng_coef ((eng_shelf k + i) * 9 + n)) + 2
  --> hτ : eng_tau i = 1 / ↑((t + 1) * 8 * Z + l + 1)
  --> hA : eng_amp k i = 18889465931478580854784 / ↑(t + 1) * rexp (log (1 / (↑(8 * Z) * eng_tau i)) * eng_ratio k)
  --> ⊢ (long)
  push_cast at hτ hA; rify at z z0
  --> hτ : eng_tau i = 1 / ((↑t + 1) * 8 * ↑Z + ↑l + 1)
  --> hA : eng_amp k i = 18889465931478580854784 / (↑t + 1) * rexp (log (1 / (8 * ↑Z * eng_tau i)) * eng_ratio k)
  --> z : 128 ≤ (↑t + 1) * ↑Z;  z0 : 0 < ↑Z  ⊢ (long)
  have τ0 : 0 < eng_tau i := by rw [hτ]; /-> ⊢ 0 < 1 / ((↑t + 1) * 8 * ↑Z + ↑l + 1) -/ positivity
  have τ1 : eng_tau i < 1 := by rw [hτ, div_lt_one, lt_add_iff_pos_left] <;> positivity
  have t1 := (taylor_mem H τ0.le τ1 η0 η1 1).2
  --> t1 : eng_amp k i * (1 - (1 - eng_tau i * η) ^ eng_ratio k) - ∑ n ∈ range 1, eng_amp k i * eng_term k i n * η ^ (n + 1) ≤ eng_amp k i * eng_term k i 1 / (1 - eng_tau i) * η
  --> ⊢ (long)
  obtain ⟨t2, t3⟩ := taylor_mem H τ0.le τ1 η0 η1 6
  --> t2 : 0 ≤ eng_amp k i * (1 - (1 - eng_tau i * η) ^ eng_ratio k) - ∑ n ∈ range 6, eng_amp k i * eng_term k i n * η ^ (n + 1)
  --> t3 : eng_amp k i * (1 - (1 - eng_tau i * η) ^ eng_ratio k) - ∑ n ∈ range 6, eng_amp k i * eng_term k i n * η ^ (n + 1) ≤ eng_amp k i * eng_term k i 6 / (1 - eng_tau i) * η
  --> ⊢ (long)
  obtain ⟨x, hx⟩ : ∃ x : ℝ, 8 * Z * (x - t - 1) = l + 1 - η := ⟨(l + 1 - η) / (8 * Z) + t + 1, by field⟩
  have E : 2 ^ 74 * x ^ eng_ratio k = (t + 1) * eng_amp k i * (1 - eng_tau i * η) ^ eng_ratio k := by
    rw [show x = 1 / (8 * Z * eng_tau i) * (1 - eng_tau i * η) by rw [hτ]; field_simp; /-> ⊢ x * 8 * ↑Z = 8 * ↑Z * (↑t + 1) + ↑l + 1 - η -/ linear_combination hx,
      mul_rpow (by positivity) (sub_nonneg.2 (mul_le_one₀ τ1.le η0 η1)), rpow_def_of_pos (by positivity), hA]; /-> ⊢ 2 ^ 74 * (rexp (log (1 / (8 * ↑Z * eng_tau i)) * eng_ratio k) * (1 - eng_tau i * η) ^ eng_ratio k) = (↑t + 1) * (18889465931478580854784 / (↑t + 1) * rexp (log (1 / (8 * ↑Z * eng_tau i)) * eng_ratio k)) * (1 - eng_tau i * η) ^ eng_ratio k -/ field
  have p6 := P 6 (by decide); have p7 := P 7 (by decide); have p8 := (P 8 (by decide)).2
  --> p6 : ↑(eng_coef ((eng_shelf k + i) * 9 + 6)) ≤ eng_goal k i 6 (eng_coef ((eng_shelf k + i) * 9 + 6)) (eng_amp k i) ∧ eng_goal k i 6 (eng_coef ((eng_shelf k + i) * 9 + 6)) (eng_amp k i) ≤ ↑(eng_coef ((eng_shelf k + i) * 9 + 6)) + 2
  --> p7 : ↑(eng_coef ((eng_shelf k + i) * 9 + 7)) ≤ eng_goal k i 7 (eng_coef ((eng_shelf k + i) * 9 + 6)) (eng_amp k i) ∧ eng_goal k i 7 (eng_coef ((eng_shelf k + i) * 9 + 6)) (eng_amp k i) ≤ ↑(eng_coef ((eng_shelf k + i) * 9 + 7)) + 2
  --> p8 : eng_goal k i 8 (eng_coef ((eng_shelf k + i) * 9 + 6)) (eng_amp k i) ≤ ↑(eng_coef ((eng_shelf k + i) * 9 + 8)) + 2
  --> ⊢ (long)
  simp +decide only [eng_goal, e, if_true, if_false] at p6 p7 p8
  --> p6 : … ≤ ((64 * (↑t + 1) * (eng_amp k i - 7) - 1208925819614629174706176) / 16777216 + 2) * ↑1 ∧ ((64 * (↑t + 1) * (eng_amp k i - 7) - 1208925819614629174706176) / 16777216 + 2) * ↑1 ≤ …
  --> p7 : … ≤ (↑… * 16777216 - (64 * (↑t + 1) * (eng_amp k i - 7) - 1208925819614629174706176) + 2) * ↑1 ∧ (↑… * 16777216 - (64 * (↑t + 1) * (eng_amp k i - 7) - 1208925819614629174706176) + 2) * ↑1 ≤ …
  --> p8 : ((↑t + 1) * (eng_amp k i * eng_term k i 0 + eng_amp k i * eng_term k i 1 / (1 - eng_tau i)) / 17592186044416 + 2) * ↑1 ≤ …
  --> ⊢ (long)
  simp only [sum_range_succ, sum_range_zero] at t1 t2 t3
  --> t1 : … - (0 + eng_amp k i * eng_term k i 0 * η ^ (0 + 1)) ≤ …
  --> t2 : 0 ≤ … - (0 + eng_amp k i * eng_term k i 0 * η ^ (0 + 1) + eng_amp k i * eng_term k i 1 * η ^ (1 + 1) + eng_amp k i * eng_term k i 2 * η ^ (2 + 1) + eng_amp k i * eng_term k i 3 * η ^ (3 + 1) + eng_amp k i * eng_term k i 4 * η ^ (4 + 1) + eng_amp k i * eng_term k i 5 * η ^ (5 + 1))
  --> t3 : … - (0 + eng_amp k i * eng_term k i 0 * η ^ (0 + 1) + eng_amp k i * eng_term k i 1 * η ^ (1 + 1) + eng_amp k i * eng_term k i 2 * η ^ (2 + 1) + eng_amp k i * eng_term k i 3 * η ^ (3 + 1) + eng_amp k i * eng_term k i 4 * η ^ (4 + 1) + eng_amp k i * eng_term k i 5 * η ^ (5 + 1)) ≤ …
  --> ⊢ (long)
  rw [← hx] at hX
  --> hX : 8 * ↑Z * (X - ↑t - 1) - 8 * ↑Z * (x - ↑t - 1) ∈ Set.Icc 0 δ  ⊢ (long)
  have xX : 0 ≤ X - x := nonneg_of_mul_nonneg_right (by linear_combination hX.1 / 8) z0
  have x1 : 0 ≤ x - t - 1 := nonneg_of_mul_nonneg_right (by linarith only [hx, η1, l.cast_nonneg (α := ℝ)]) z0
  have t0 := t.cast_nonneg (α := ℝ)
  --> t0 : 0 ≤ ↑t  ⊢ (long)
  refine ⟨x, fun n => eng_amp k i * eng_term k i n * if 0 < n then 256 else 1, by linarith only [x1, t0], sub_nonneg.1 xX, ?_, ?_,
    fun n hn => by simpa only [eng_goal, hn, if_true, and_true, push_cast] using! P n (by omega), ?_⟩
  --> ⊢ X ≤ x + δ / 1024 * (↑t + 1)
  · linear_combination (t + 1 : ℝ) / 1024 * hX.2 + (X - x) / 128 * z
  --> ⊢ (fun n => ↑(eng_coef ((eng_shelf k + i) * 9 + n))) 6 - 2 - 2 ^ 26 * (fun n => ↑(eng_coef ((eng_shelf k + i) * 9 + n))) 8 * η ≤ 2 ^ 56 * (x ^ eng_ratio k - 1)
  · linear_combination p6.1 + 2 ^ 26 * η * p8 + ((t + 1 : ℝ) * t1 - E + 7 * t0) / 2 ^ 18
  simp +decide only [if_true, if_false]
  exact ⟨by linear_combination p7.2 + 64 * ((t + 1 : ℝ) * (t3 + η * T + η1 / 2) - E), by linear_combination p7.1 + 64 * ((t + 1 : ℝ) * t2 + E)⟩

theorem horner (h l : ℕ) (hl : l ≤ 2 ^ 32) {w : ℕ} {x η e : ℝ} (hη : η = (h * 2 ^ 32 + l) / 2 ^ 64) (η1 : η ≤ 1) (hx : x ∈ Set.Icc ↑w (w + e)) :
    η * x ∈ Set.Icc ↑(eng_mul h l w) (eng_mul h l w + (e + 3)) := by
  have : 2 ^ 64 * eng_mul h l w ≤ (h * 2 ^ 32 + l) * w ∧ (h * 2 ^ 32 + l) * w ≤ 2 ^ 64 * (eng_mul h l w + 3) := by
    have := Nat.mul_le_mul hl (@w.mod_lt 4294967296 (by simp)).le
    --> this : l * (w % 4294967296) ≤ 2 ^ 32 * 4294967296
    have e (c d : ℕ) : (h * 2 ^ 32 + l) * (4294967296 * c + d) = 2 ^ 64 * (h * c) + 2 ^ 32 * (h * d + l * c) + l * d := by ring
    rw [← congr((h * 2 ^ 32 + l) * $(w.div_add_mod 4294967296)), e, eng_mul]; omega
  rify at this
  --> this : 2 ^ 64 * ↑(eng_mul h l w) ≤ (↑h * 2 ^ 32 + ↑l) * ↑w ∧ (↑h * 2 ^ 32 + ↑l) * ↑w ≤ 2 ^ 64 * (↑(eng_mul h l w) + 3)
  have η0 : 0 ≤ η := by rw [hη]; /-> ⊢ 0 ≤ (↑h * 2 ^ 32 + ↑l) / 2 ^ 64 -/ positivity
  have := mul_le_of_le_one_left (sub_nonneg.2 hx.1) η1
  --> this : η * (x - ↑w) ≤ x - ↑w
  have := mul_le_mul_of_nonneg_left hx.1 η0
  --> this : η * ↑w ≤ η * x
  subst hη; cases ‹_ ∧ _›; constructor <;> linarith [hx.2]

theorem rough_le (H : eng_power k = 1) {a : ℕ} {G : ℝ} (ha : 1 + a / 2 ^ 56 ≤ G) (B : G ≤ eng_B k) : eng_real (eng_rough (eng_shelf k) a) 0 ≤ G ^ eng_ratio k := by
  unfold eng_rough; extract_lets z w i
  --> z w i : ℕ
  --> ⊢ eng_real (eng_coef (i + 6) - (2 + eng_coef (i + 8) * (67108864 - w % 9007199254740992 / 134217728))) 0 ≤ G ^ eng_ratio k
  obtain ⟨h, e⟩ : ∃ h, 67108864 - w % 9007199254740992 / 134217728 = h := ⟨_, rfl⟩
  obtain ⟨h1, h2, h3⟩ : h ≤ 2 ^ 26 ∧ 2 ^ 53 * (w / 9007199254740992 + 1) ≤ w + 2 ^ 27 * h ∧ 2 ^ 56 * (a / 72057594037927936) ≤ a := by omega
  have h4 : 72057594037927936 * (a / 72057594037927936) * (z % 256) + w = a * (z % 256) := by rw [← add_mul, Nat.div_add_mod]
  simp only [← Nat.cast_le (α := ℝ), ← Nat.cast_inj (R := ℝ), push_cast] at h1 h2 h3 h4
  --> h1 : ↑h ≤ 2 ^ 26;  h2 : 2 ^ 53 * (↑(w / 9007199254740992) + 1) ≤ ↑w + 2 ^ 27 * ↑h
  --> h3 : 2 ^ 56 * ↑(a / 72057594037927936) ≤ ↑a
  --> h4 : 72057594037927936 * ↑(a / 72057594037927936) * ↑(z % 256) + ↑w = ↑a * ↑(z % 256)
  obtain ⟨x, -, x1, xa, -, c, -⟩ := cell H (t := a / 72057594037927936) (l := w / 9007199254740992) (η := h / 2 ^ 26) (X := 1 + a / 2 ^ 56) (by linarith)
    (fun z0 => by have : w < _ := Nat.mul_lt_mul_of_pos_right (a.mod_lt (by simp)) z0; omega) (by positivity) (by linarith) ⟨by linarith, le_rfl⟩
  --> x : ℝ;  x1 : 1 ≤ x;  xa : x ≤ 1 + ↑a / 2 ^ 56
  --> c : (fun n => ↑(eng_coef ((eng_shelf k + (eng_zoom (a / 72057594037927936) / 256 + w / 9007199254740992)) * 9 + n))) 6 - 2 - 2 ^ 26 * (fun n => ↑(eng_coef ((eng_shelf k + (eng_zoom (a / 72057594037927936) / 256 + w / 9007199254740992)) * 9 + n))) 8 * (↑h / 2 ^ 26) ≤ 2 ^ 56 * (x ^ eng_ratio k - 1)
  have m := (of_test H).1; have := one_le_rpow x1 m
  --> m : 0 ≤ eng_ratio k;  this : 1 ≤ x ^ eng_ratio k
  grw [← xa.trans ha, eng_real, Nat.cast_div_le, e, tsub_eq_tsub_min, Nat.cast_sub (min_le_left ..)]
  --> ⊢ 1 + (↑(eng_coef (i + 6)) - ↑(min (eng_coef (i + 6)) (2 + eng_coef (i + 8) * h))) / ↑4294967296 / 16777216 + ↑0 / 1208925819614629174706176 ≤ x ^ eng_ratio k
  push_cast [min_def]; /-> ⊢ 1 + (↑(eng_coef (i + 6)) - if eng_coef (i + 6) ≤ 2 + eng_coef (i + 8) * h then ↑(eng_coef (i + 6)) else 2 + ↑(eng_coef (i + 8)) * ↑h) / 4294967296 / 16777216 + 0 / 1208925819614629174706176 ≤ x ^ eng_ratio k -/ split <;> linarith

theorem pow_mem (H : eng_power k = 1) {s r c : ℕ} {G} (hG : (1 : ℝ) + s / 2 ^ 56 + r / 2 ^ 80 ∈ Set.Icc (G * (1 - (eng_err k + 4 / 2 ^ 72))) G)
    (B : G ≤ eng_B k) (hc : eng_real c 0 ≤ G ^ eng_ratio k) :
    eng_real c (eng_pow (eng_shelf k) s r c) ∈ Set.Icc (G ^ eng_ratio k * (1 - eng_err (k + 2))) (G ^ eng_ratio k) ∧ G ^ eng_ratio k ≤ eng_B (k + 2) := by
  unfold eng_pow; extract_lets a z v w i h l g5 g4 g3 g2 g1 g0 p u
  --> a z v w i h l g5 g4 g3 g2 g1 g0 p u : ℕ
  --> ⊢ eng_real c ((eng_coef (i + 6) - (u * (p / 262144) + c / 4294967296 * 4294967296)) * 16777216 - (eng_coef (i + 7) + u * (p % 262144) * 64)) ∈ … ∧ G ^ eng_ratio k ≤ eng_B (k + 2)
  have hl : l ≤ 2 ^ 32 := Nat.sub_le ..
  obtain ⟨h1, h2, h3, h4⟩ : h * 2 ^ 32 + l ≤ 2 ^ 64 ∧ 2 ^ 77 * (w / 9007199254740992 + 1) ≤ 16777216 * w + v % 16777216 + 2 ^ 45 * h + 2 ^ 13 * l ∧
    16777216 * w + v % 16777216 + 2 ^ 45 * h + 2 ^ 13 * l ≤ 2 ^ 77 * (w / 9007199254740992 + 1) + 2 ^ 13 ∧
    2 ^ 80 * (a / 72057594037927936) ≤ 2 ^ 24 * s + r := by clear p g0 g1 g2 g3 g4; omega
  have h5 : 2 ^ 80 * (a / 72057594037927936) * (z % 256) + 16777216 * w + v % 16777216 = (2 ^ 24 * s + r) * (z % 256) := by
    have := congr(($(a.div_add_mod 72057594037927936) * 2 ^ 24 + $(r.div_add_mod 16777216)) * (z % 256) + $(v.div_add_mod 16777216))
    --> this : ((72057594037927936 * (a / 72057594037927936) + a % 72057594037927936) * 2 ^ 24 + (16777216 * (r / 16777216) + r % 16777216)) * (z % 256) + (16777216 * (v / 16777216) + v % 16777216) = (a * 2 ^ 24 + r) * (z % 256) + v
    simp only [w, v, a] at this ⊢; linarith only [this]
  simp only [← Nat.cast_le (α := ℝ), ← Nat.cast_inj (R := ℝ), push_cast] at h1 h2 h3 h4 h5
  --> h1 : ↑h * 2 ^ 32 + ↑l ≤ 2 ^ 64
  --> h2 : 2 ^ 77 * (↑(w / 9007199254740992) + 1) ≤ 16777216 * ↑w + ↑(v % 16777216) + 2 ^ 45 * ↑h + 2 ^ 13 * ↑l
  --> h3 : 16777216 * ↑w + ↑(v % 16777216) + 2 ^ 45 * ↑h + 2 ^ 13 * ↑l ≤ 2 ^ 77 * (↑(w / 9007199254740992) + 1) + 2 ^ 13
  --> h4 : 2 ^ 80 * ↑(a / 72057594037927936) ≤ 2 ^ 24 * ↑s + ↑r
  --> h5 : 2 ^ 80 * ↑(a / 72057594037927936) * ↑(z % 256) + 16777216 * ↑w + ↑(v % 16777216) = (2 ^ 24 * ↑s + ↑r) * ↑(z % 256)
  obtain ⟨η, hη⟩ : ∃ η : ℝ, η = (h * 2 ^ 32 + l) / 2 ^ 64 := ⟨_, rfl⟩
  have η1 : η ≤ 1 := by linarith only [hη, h1]
  have uG : (a / 72057594037927936 : ℕ) + 1 ≤ G := by linarith only [h4, hG.2]
  obtain ⟨x, y, x1, x2, x3, -, C, d1, d2⟩ := cell H (l := w / 9007199254740992) (X := 1 + s / 2 ^ 56 + r / 2 ^ 80) (δ := 1 / 2 ^ 64) (uG.trans B)
    (fun z0 => by
      --> z0 : 0 < eng_zoom (a / 72057594037927936) % 256
      --> ⊢ w / 9007199254740992 < 8 * (eng_zoom (a / 72057594037927936) % 256)
      have h1 : v < _ := Nat.mul_lt_mul_of_pos_right (r.mod_lt (by simp)) z0
      --> h1 : v < 16777216 * (z % 256)
      have h2 := (Nat.succ_mul ..).ge.trans (Nat.mul_le_mul_right (z % 256) (@a.mod_lt 72057594037927936 (by simp)))
      --> h2 : a % 72057594037927936 * (z % 256) + z % 256 ≤ 72057594037927936 * (z % 256)
      dsimp only [w]; clear * - h1 h2; omega) (by rw [hη]; positivity) η1 (by constructor <;> linarith only [h2, h3, h5, hη])
  --> x : ℝ;  y : ℕ → ℝ;  x1 : 1 ≤ x;  x2 : x ≤ 1 + ↑s / 2 ^ 56 + ↑r / 2 ^ 80
  --> x3 : 1 + ↑s / 2 ^ 56 + ↑r / 2 ^ 80 ≤ x + 1 / 2 ^ 64 / 1024 * (↑(a / 72057594037927936) + 1)
  --> C : ∀ n < 6, y n ∈ Set.Icc ((fun n => ↑(eng_coef ((eng_shelf k + (eng_zoom (a / 72057594037927936) / 256 + w / 9007199254740992)) * 9 + n))) n) ((fun n => ↑(eng_coef ((eng_shelf k + (eng_zoom (a / 72057594037927936) / 256 + w / 9007199254740992)) * 9 + n))) n + 2)
  --> d1 : 0 ≤ 2 ^ 80 * (x ^ eng_ratio k - 1) - 2 ^ 24 * (fun n => ↑(eng_coef ((eng_shelf k + (eng_zoom (a / 72057594037927936) / 256 + w / 9007199254740992)) * 9 + n))) 6 + (fun n => ↑(eng_coef ((eng_shelf k + (eng_zoom (a / 72057594037927936) / 256 + w / 9007199254740992)) * 9 + n))) 7 + 64 * (↑(a / 72057594037927936) + 1) * (η * (y 0 + η * (y 1 + η * (y 2 + η * (y 3 + η * (y 4 + η * y 5)))) / 256) - 13 / 2)
  have step (n) {w : ℕ} {x e : ℝ} (hx : x ∈ Set.Icc ↑w (w + e)) (hn : n < 6 := by decide) :
      y n + η * x ∈ Set.Icc ↑(eng_coef (i + n) + eng_mul h l w) (↑(eng_coef (i + n) + eng_mul h l w) + (e + 5)) := by
    have := horner h l hl hη η1 hx
    --> this : η * x ∈ Set.Icc (↑(eng_mul h l w)) (↑(eng_mul h l w) + (e + 3))
    push_cast; /-> ⊢ y n + η * x ∈ Set.Icc (↑(eng_coef (i + n)) + ↑(eng_mul h l w)) (↑(eng_coef (i + n)) + ↑(eng_mul h l w) + (e + 5)) -/ exact ⟨add_le_add (C n hn).1 this.1, by linear_combination (C n hn).2 + this.2⟩
  have P1 := horner h l hl hη η1 (w := g1) (step 1 (step 2 (step 3 (step 4 (C 5 (by decide))))))
  --> P1 : η * (y 1 + η * (y 2 + η * (y 3 + η * (y 4 + η * y 5)))) ∈ Set.Icc (↑(eng_mul h l g1)) (↑(eng_mul h l g1) + (2 + 5 + 5 + 5 + 5 + 3))
  have : 256 * g0 ≤ 256 * eng_coef (i + 0) + eng_mul h l g1 ∧ 256 * eng_coef (i + 0) + eng_mul h l g1 ≤ 256 * g0 + 256 := by
    rw [show g0 = eng_coef (i + 0) + eng_mul h l g1 / 256 from rfl]; generalize eng_mul .. = m, eng_coef _ = n; clear * -; /-> m n : ℕ  ⊢ 256 * (n + m / 256) ≤ 256 * n + m ∧ 256 * n + m ≤ 256 * (n + m / 256) + 256 -/ omega
  rify at this
  --> this : 256 * ↑g0 ≤ 256 * ↑(eng_coef (i + 0)) + ↑(eng_mul h l g1) ∧ 256 * ↑(eng_coef (i + 0)) + ↑(eng_mul h l g1) ≤ 256 * ↑g0 + 256
  obtain ⟨p1, p2⟩ : η * (y 0 + η * (y 1 + η * (y 2 + η * (y 3 + η * (y 4 + η * y 5)))) / 256) ∈ Set.Icc (p : ℝ) (p + (7 / 2 + 3)) :=
    horner h l hl hη η1 ⟨by linarith only [P1.1, this.1, (C 0 (by decide)).1], by linarith only [P1.2, this.2, (C 0 (by decide)).2]⟩
  generalize hn : (_ - _) * 16777216 - _ = n
  --> n : ℕ
  --> hn : (eng_coef (i + 6) - (u * (p / 262144) + c / 4294967296 * 4294967296)) * 16777216 - (eng_coef (i + 7) + u * (p % 262144) * 64) = n
  --> ⊢ eng_real c n ∈ … ∧ G ^ eng_ratio k ≤ eng_B (k + 2)
  have N : 2 ^ 24 * eng_coef (i + 6) ≤ n + 64 * (u * p) + 2 ^ 56 * (c / 4294967296) + eng_coef (i + 7) ∧
      (n = 0 ∨ n + 64 * (u * p) + 2 ^ 56 * (c / 4294967296) + eng_coef (i + 7) = 2 ^ 24 * eng_coef (i + 6)) := by
    rw [← congr(u * $(p.div_add_mod' 262144)), mul_add u, ← mul_assoc u]; clear_value p u i; clear * - hn; /-> ⊢ 2 ^ 24 * eng_coef (i + 6) ≤ n + 64 * (u * (p / 262144) * 262144 + u * (p % 262144)) + 2 ^ 56 * (c / 4294967296) + eng_coef (i + 7) ∧ (n = 0 ∨ n + 64 * (u * (p / 262144) * 262144 + u * (p % 262144)) + 2 ^ 56 * (c / 4294967296) + eng_coef (i + 7) = 2 ^ 24 * eng_coef (i + 6)) -/ omega
  simp only [← Nat.cast_le (α := ℝ), ← Nat.cast_inj (R := ℝ), push_cast, u] at N
  --> N : 2 ^ 24 * ↑(eng_coef (i + 6)) ≤ ↑n + 64 * ((↑(a / 72057594037927936) + 1) * ↑p) + 2 ^ 56 * ↑(c / 4294967296) + ↑(eng_coef (i + 7)) ∧ (↑n = 0 ∨ ↑n + 64 * ((↑(a / 72057594037927936) + 1) * ↑p) + 2 ^ 56 * ↑(c / 4294967296) + ↑(eng_coef (i + 7)) = 2 ^ 24 * ↑(eng_coef (i + 6)))
  obtain ⟨m0, m1, -, e1, -⟩ := of_test H
  --> m0 : 0 ≤ eng_ratio k;  m1 : eng_ratio k ≤ 1;  e1 : eng_err k < 1 / 2
  have xG := x2.trans hG.2; have G1 := x1.trans xG; have B1 := G1.trans B
  --> xG : x ≤ G;  G1 : 1 ≤ G;  B1 : 1 ≤ eng_B k
  have eB : eng_B (k + 2) = eng_B k ^ eng_ratio k := by rw [eng_B, rpow_def_of_pos (by positivity)]; /-> ⊢ (if k + 2 < 2 then rexp (3.001 * eng_Y 0) else rexp (log (eng_B (k + 2 - 2)) * eng_ratio (k + 2 - 2))) = rexp (log (eng_B k) * eng_ratio k) -/ rfl
  rw [eng_err]; simp only [(Nat.le_add_left ..).not_gt, if_false, k.add_sub_cancel, eng_grow, eB, eng_real] at hc ⊢
  --> hc : 1 + ↑(c / 4294967296) / 16777216 + ↑0 / 1208925819614629174706176 ≤ G ^ eng_ratio k
  --> ⊢ 1 + ↑(c / 4294967296) / 16777216 + ↑n / 1208925819614629174706176 ∈ Set.Icc (G ^ eng_ratio k * (1 - (eng_ratio k * (eng_err k + 5 / 4722366482869645213696) / (1 - (eng_err k + 5 / 4722366482869645213696)) + eng_B k / eng_B k ^ eng_ratio k / 2361183241434822606848))) (G ^ eng_ratio k) ∧ G ^ eng_ratio k ≤ eng_B k ^ eng_ratio k
  refine ⟨⟨?_, ?_⟩, by gcongr⟩
  --> ⊢ G ^ eng_ratio k * … ≤ 1 + ↑(c / 4294967296) / 16777216 + ↑n / 1208925819614629174706176
  · generalize he : eng_err k + 5 / _ = e
    --> e : ℝ;  he : eng_err k + 5 / 4722366482869645213696 = e
    --> ⊢ G ^ eng_ratio k * (1 - (eng_ratio k * e / (1 - e) + …)) ≤ …
    have xe : G * (1 - e) ≤ x := by subst e; /-> ⊢ G * (1 - (eng_err k + 5 / 4722366482869645213696)) ≤ x -/ linarith only [x3, hG.1, uG, G1]
    have e0 : 0 ≤ e := by nlinarith only [xe, xG, G1]
    replace e1 : 0 < 1 - e := by linarith only [e1, he]
    have s := sib_tail m0 m1 e0 le_rfl (sub_pos.1 e1) 0
    --> hG : 1 + ↑s✝ / 2 ^ 56 + ↑r / 2 ^ 80 ∈ Set.Icc (G * (1 - (eng_err k + 4 / 2 ^ 72))) G
    --> h4 : 2 ^ 80 * ↑(a / 72057594037927936) ≤ 2 ^ 24 * ↑s✝ + ↑r;  h5 : … = (2 ^ 24 * ↑s✝ + ↑r) * ↑(z % 256)
    --> x2 : x ≤ 1 + ↑s✝ / 2 ^ 56 + ↑r / 2 ^ 80
    --> x3 : 1 + ↑s✝ / 2 ^ 56 + ↑r / 2 ^ 80 ≤ x + 1 / 2 ^ 64 / 1024 * (↑(a / 72057594037927936) + 1)
    --> s : 1 - (1 - e) ^ eng_ratio k - ∑ n ∈ range 0, sib (eng_ratio k) n * e ^ (n + 1) ≤ sib (eng_ratio k) 0 * e ^ (0 + 1) * (1 - e)⁻¹
    have b : G ^ (1 - eng_ratio k) ≤ eng_B k ^ (1 - eng_ratio k) := rpow_le_rpow (by positivity) B (sub_nonneg.2 m1)
    replace xe := rpow_le_rpow (by positivity) xe m0
    --> xe : (G * (1 - e)) ^ eng_ratio k ≤ x ^ eng_ratio k
    simp (disch := positivity) only [mul_rpow, rpow_sub, rpow_one, div_le_iff₀, sum_range_zero, sib] at xe b s
    --> xe : G ^ eng_ratio k * (1 - e) ^ eng_ratio k ≤ x ^ eng_ratio k
    --> b : G ≤ eng_B k / eng_B k ^ eng_ratio k * G ^ eng_ratio k
    --> s : 1 - (1 - e) ^ eng_ratio k - 0 ≤ eng_ratio k * e ^ (0 + 1) * (1 - e)⁻¹
    linear_combination G ^ eng_ratio k * s + xe + (b + uG) / 2 ^ 71 + (N.1 + d2 + 64 * ((a / 72057594037927936 : ℕ) + 1 : ℝ) * p1 +
      64 * (a / 72057594037927936).cast_nonneg (α := ℝ)) / 2 ^ 80
  --> ⊢ 1 + ↑(c / 4294967296) / 16777216 + ↑n / 1208925819614629174706176 ≤ G ^ eng_ratio k
  obtain N | N := N.2
  --> N : ↑n = 0
  · rwa [N, ← Nat.cast_zero]
  --> N : ↑n + 64 * ((↑(a / 72057594037927936) + 1) * ↑p) + 2 ^ 56 * ↑(c / 4294967296) + ↑(eng_coef (i + 7)) = 2 ^ 24 * ↑(eng_coef (i + 6))
  · linear_combination rpow_le_rpow (by positivity) xG m0 + (N + d1 + 64 * ((a / 72057594037927936 : ℕ) + 1 : ℝ) * p2) / 2 ^ 80

def rowSum (r : ℕ) (f : ℕ → ℕ → ℕ) : ℕ := ∑ i ∈ range (r % 256), f (eng_ent (r / 256 + i) / 256) (eng_ent (r / 256 + i) % 256)

def high (r : ℕ) (g : ℕ → ℕ) := rowSum r fun w c => w * (g c / 4294967296)

def low (r : ℕ) (g : ℕ → ℕ) := rowSum r fun w c => w * (g c / 4294967296) + w * (g c % 4294967296) / 4294967296

def word (f i q h a c : ℕ) : ℕ := letI k := eng_shelf (2 * (q / 128 - 1) + f)
  if q / 64 % 2 = 1 then a + c % 4294967296 * 16777216 else if i = 0 then eng_rough_ k a else eng_pow_ k h a c

theorem hot_eq : eng_rough_ = eng_rough ∧ eng_pow_ = eng_pow := by
  delta eng_rough_ eng_pow_ eng_rough eng_pow
  simp only [Nat.sub_self, zero_ne_one, false_and, if_false, eng_mul, and_self]

def fastDot (f q r : ℕ) (g g' : ℕ → ℕ × ℕ) : ℕ × ℕ := letI h := high r (g · |>.1); letI c := word f 0 q h h 0; (c, word f 1 q (high r (g' · |>.1)) (low r (g · |>.2)) c)

def Near (f s : ℕ) (u : ℕ × ℕ) (G : ℝ) : Prop :=
  eng_real u.1 u.2 ∈ Set.Icc (G * (1 - (eng_err (2 * (s / 4) + f) + (s % 4 : ℕ) / 2 ^ 72))) G ∧ G ≤ eng_B (2 * (s / 4) + f)

theorem one_le_real (h l) : 1 ≤ eng_real h l := by rw [eng_real, add_assoc, le_add_iff_nonneg_right]; /-> ⊢ 0 ≤ ↑(h / 4294967296) / 16777216 + ↑l / 1208925819614629174706176 -/ positivity

theorem Chain.Row.near {c a s} {g : ℕ → _} {f} (r : (chain c).Row k a) (H : ∀ b < eng_n c k, Near j s (g b) (f b)) :
    letI G := (chain c).ex k a f; letI w := eng_row (eng_first c k + a)
    (1 : ℝ) + high w (g · |>.1) / 2 ^ 56 + low w (g · |>.2) / 2 ^ 80 ∈ Set.Icc (G * (1 - (eng_err (2 * (s / 4) + j) + (s % 4 + 1 : ℕ) / 2 ^ 72))) G ∧
      G ≤ eng_B (2 * (s / 4) + j) := by
  have t (w h l : ℕ) : (w : ℝ) / 4294967296 * eng_real h l - (w / 4294967296 + (w * (h / 4294967296) : ℕ) / 2 ^ 56 +
      (w * (l / 4294967296) + w * (l % 4294967296) / 4294967296 : ℕ) / 2 ^ 80) ∈ Set.Icc 0 (1 / 2 ^ 80) := by
    have h1 := congr(w * $(l.div_add_mod 4294967296) + $((w * (l % 4294967296)).div_add_mod 4294967296))
    --> h1 : w * (4294967296 * (l / 4294967296) + l % 4294967296) + (4294967296 * (w * (l % 4294967296) / 4294967296) + w * (l % 4294967296) % 4294967296) = w * l + w * (l % 4294967296)
    have h2 := (@(w * (l % 4294967296)).mod_lt 4294967296 (by simp)).le
    --> h2 : w * (l % 4294967296) % 4294967296 ≤ 4294967296
    simp only [← Nat.cast_le (α := ℝ), ← Nat.cast_inj (R := ℝ), push_cast, eng_real] at h1 h2 ⊢
    --> h1 : ↑w * (4294967296 * ↑(l / 4294967296) + ↑(l % 4294967296)) + (4294967296 * ↑(w * (l % 4294967296) / 4294967296) + ↑(w * (l % 4294967296) % 4294967296)) = ↑w * ↑l + ↑w * ↑(l % 4294967296)
    --> h2 : ↑(w * (l % 4294967296) % 4294967296) ≤ 4294967296
    --> ⊢ ↑w / 4294967296 * (1 + ↑(h / 4294967296) / 16777216 + ↑l / 1208925819614629174706176) - (↑w / 4294967296 + ↑w * ↑(h / 4294967296) / 2 ^ 56 + (↑w * ↑(l / 4294967296) + ↑(w * (l % 4294967296) / 4294967296)) / 2 ^ 80) ∈ Set.Icc 0 (1 / 2 ^ 80)
    constructor <;> linarith [(w * (l % 4294967296) % 4294967296).cast_nonneg (α := ℝ)]
  replace t (i) (_ : i ∈ range (eng_len c k a)) := t (eng_ent (eng_row (eng_first c k + a) / 256 + i) / 256) (g (eng_col c k a i)).1 (g (eng_col c k a i)).2
  have d := And.intro (sum_nonneg (t · · |>.1)) (sum_le_card_nsmul _ _ _ (t · · |>.2))
  simp only [sum_sub_distrib, sum_add_distrib (M := ℝ), ← sum_div _ _ ((2 : ℝ) ^ _), ← Nat.cast_sum, card_range, nsmul_eq_mul] at d
  have e := r.sum
  --> e : ∑ i ∈ range ((chain c).len k a), (chain c).wt k a i = 1
  have l : (eng_len c k a : ℝ) ≤ 256 := mod_cast (Nat.mod_lt _ (by simp)).le
  have h1 : (chain c).ex k a f * _ ≤ _ := le_of_eq_of_le (by simp only [Chain.ex, sum_mul, mul_assoc]; rfl) (r.mono (H · · |>.1.1))
  --> h1 : (chain c).ex k a f * (1 - (eng_err (2 * (s / 4) + j) + ↑(s % 4) / 2 ^ 72)) ≤ (chain c).ex k a fun x1 => eng_real (g x1).1 (g x1).2
  have h2 := r.le fun b hb => (one_le_real ..).trans (H b hb).1.2; have h3 := r.mono (H · · |>.1.2)
  --> h2 : 1 ≤ (chain c).ex k a f
  --> h3 : ((chain c).ex k a fun x1 => eng_real (g x1).1 (g x1).2) ≤ (chain c).ex k a f
  refine ⟨?_, (r.mono (H · · |>.2)).trans_eq (r.const _)⟩
  --> ⊢ 1 + ↑(high (eng_row (eng_first c k + a)) fun x => (g x).1) / 2 ^ 56 + ↑(low (eng_row (eng_first c k + a)) fun x => (g x).2) / 2 ^ 80 ∈ Set.Icc ((chain c).ex k a f * (1 - (eng_err (2 * (s / 4) + j) + ↑(s % 4 + 1) / 2 ^ 72))) ((chain c).ex k a f)
  simp only [Chain.ex, chain, eng_len, eng_wt, eng_w, eng_col, high, low, rowSum, Nat.cast_add_one (s % 4)] at d e l h1 h2 h3 ⊢
  --> e : ∑ i ∈ range (eng_row (eng_first c k + a) % 256), ↑(eng_ent (eng_row (eng_first c k + a) / 256 + i) / 256) / 4294967296 = 1
  --> l : ↑(eng_row (eng_first c k + a) % 256) ≤ 256
  --> h2 : 1 ≤ ∑ i ∈ range (eng_row (eng_first c k + a) % 256), ↑(eng_ent (eng_row (eng_first c k + a) / 256 + i) / 256) / 4294967296 * f (eng_ent (eng_row (eng_first c k + a) / 256 + i) % 256)
  --> ⊢ (long)
  exact ⟨by linear_combination d.2 + h1 + h2 / 2 ^ 72 + e + l / 2 ^ 80, by linear_combination d.1 + h3 - e⟩

end
end CS.Eng

end

section -- Eng.Task




end

section -- Eng.Fast



/-! The table inside `eng_task`. -/

namespace CS.Eng
open Finset Real
noncomputable section

open Numerics Trial
set_option maxHeartbeats 100000

variable {j k : ℕ}

def five (f : ℕ → ℕ) (n e : ℕ) := letI t (i) := if n ≤ i then 0 else f (e + i); t 4 + (t 3 + (t 2 + (t 1 + t 0)))

theorem five_eq (f n e) : five f n e = ∑ i ∈ range (min 5 n), f (e + i) := by
  rw [← range_inter_range, ← sum_ite_mem]
  --> ⊢ five f n e = ∑ i ∈ range 5, if i ∈ range n then f (e + i) else 0
  simp only [sum_range_succ_comm, sum_range_zero, mem_range, five, ← not_le, ite_not]; /-> ⊢ (if n ≤ 4 then 0 else f (e + 4)) + ((if n ≤ 3 then 0 else f (e + 3)) + ((if n ≤ 2 then 0 else f (e + 2)) + ((if n ≤ 1 then 0 else f (e + 1)) + if n ≤ 0 then 0 else f (e + 0)))) = (if n ≤ 4 then 0 else f (e + 4)) + ((if n ≤ 3 then 0 else f (e + 3)) + ((if n ≤ 2 then 0 else f (e + 2)) + ((if n ≤ 1 then 0 else f (e + 1)) + ((if n ≤ 0 then 0 else f (e + 0)) + 0)))) -/ rfl

theorem long_eq (f n e) : ∑ l ∈ range ((n + 4) / 5), five f (n - 5 * l) (e + 5 * l) = ∑ i ∈ range n, f (e + i) := by
  simp only [five_eq, add_assoc]; /-> ⊢ ∑ x ∈ range ((n + 4) / 5), ∑ x_1 ∈ range (min 5 (n - 5 * x)), f (e + (5 * x + x_1)) = ∑ i ∈ range n, f (e + i) -/ rw [sum_chunks fun i => f (e + i), min_eq_left (by omega)]

theorem short_eq (f n e) (h : ¬10 < n) : (if n ≤ 5 then 0 else five f (n - 5) (e + 5)) + five f n e = ∑ i ∈ range n, f (e + i) := by
  rw [← long_eq]; /-> ⊢ … = ∑ l ∈ range ((n + 4) / 5), five f (n - 5 * l) (e + 5 * l) -/ interval_cases n <;> simp [sum_range_succ_comm, five_eq _ 0]

def total (i : ℕ) (X : ℕ → ℕ) (r : ℕ) : ℕ × ℕ :=
  let n := r % 256; let e := r / 256; let h (i) := eng_ent i / 256 * (X (eng_ent i % 256) / 4294967296)
  let g (i) := h i + eng_ent i / 256 * (X (eng_ent i % 256) % 4294967296) / 4294967296
  let long := ∑ l ∈ range ((n + 4) / 5), if i = 0 then five h (n - 5 * l) (e + 5 * l) else five g (n - 5 * l) (e + 5 * l)
  let short (f) := (if n ≤ 5 then 0 else five f (n - 5) (e + 5)) + five f n e
  (long, if 10 < n then long else if i = 0 then short h else short g)

theorem total_eq (i X r) : letI s := if i = 0 then high r X else low r X; total i X r = (s, s) := by
  by_cases e : i = 0 <;> simp +contextual only [total, e, if_true, if_false, long_eq, short_eq, not_false_eq_true, ite_self] <;> rfl

def words (j p : ℕ) := letI T := eng_task.T_ (eng_start j) (eng_kind j); (T (2 * p), T (2 * p + 1))

theorem words_eq (t f z) : letI X (x s c) := letI i := x + c * s; if z ≤ i ∧ z / 2 ≤ i ∧ z / 4 ≤ i ∧ z / 8 ≤ i ∧ z / 16 ≤ i then 0 else eng_task.T_ t f i
    eng_task.T_ t f z = entry t (eng_down (z % 2)) (fun q r x s => word f (z % 2) q (total 0 (X (2 * x) (2 * s)) r).1
      (total (z % 2) (X (2 * x + z % 2) (2 * s)) r).2 (if z % 2 = 0 then 0 else X (z - 1) 0 0)) (z / 2) := by
  rw [eng_task.T_]; simp only [Nat.sub_self, zero_ne_one, false_and, if_false]
  delta entry entryAt turn word total five eng_rank eng_unrank eng_move eng_act
  simp only [mul_zero, add_zero]

theorem entry_cases (t p) : ∃ (m x q d e c o a b : ℕ), ∀ {α} [Zero α] B D, (entry t B D p : α) = if m ≤ x then 0 else entryAt B D p q d e c o a b :=
  ⟨_, _, _, _, _, _, _, _, _, fun _ _ => rfl⟩

theorem job_legs : ∀ j < 36, ∀ i < 4, eng_job j i < 13 ∧ (eng_fine (eng_job j i) = 1 ↔ j / 2 = 1 ∨ j = 5) := by
  by_cases h : eng_size 1 = 1 <;> simp only [eng_job, eng_leg, h] <;> decide

theorem job_grid (h : 4 ≤ j ∧ j < 36) : eng_K (eng_job j 0) = eng_K (2 * eng_kind j) ∧ eng_y (eng_job j 0) = eng_y (2 * eng_kind j) := by
  have : eng_fine (eng_job j 0) = 1 ↔ eng_fine (2 * eng_kind j) = 1 := by rw [(job_legs j h.2 0 four_pos).2]; /-> ⊢ j / 2 = 1 ∨ j = 5 ↔ eng_fine (2 * eng_kind j) = 1 -/ grind [eng_fine, eng_kind]
  delta eng_K eng_y; /-> ⊢ ((if eng_fine (eng_job j 0) = 1 then 2 * (eng_size 0 + 1) else eng_size 0 + 1) = if eng_fine (2 * eng_kind j) = 1 then 2 * (eng_size 0 + 1) else eng_size 0 + 1) ∧ (fun k_ => eng_Y (if eng_fine (eng_job j 0) = 1 then k_ else 2 * k_)) = fun k_ => eng_Y (if eng_fine (2 * eng_kind j) = 1 then k_ else 2 * k_) -/ simp only [this, and_self]

theorem kind_lt (j) : eng_kind j < 2 := by unfold eng_kind; /-> ⊢ (if j = 5 then 1 else 0) < 2 -/ split <;> omega

theorem table_fast (h : 4 ≤ j ∧ j < 36) {K} (P : ∀ k < K + 1, eng_power (2 * k + eng_kind j) = 1) (t : eng_task j = 1) :
    Table j K (words j) (Near (eng_kind j)) (fun j o a b => (eng_down 0 j o a b, eng_down 1 j o a b)) (fastDot (eng_kind j)) := by
  have F := kind_lt j
  --> F : eng_kind j < 2
  refine ⟨fun p => ?_, fun o ho a ha b hb => ?_, @fun c k a q s l r hq g g' f H => ?_⟩
  --> p : ℕ
  --> ⊢ words j p = entry (eng_home j) … (fun q r x s => fastDot (eng_kind j) q r ((fun p c => if x + c * s < p then words j (x + c * s) else 0) p) ((fun p c => if x + c * s < p then words j (x + c * s) else 0) (p + 1))) p
  · have late (z i : ℕ) : z ≤ i ∧ z / 2 ≤ i ∧ z / 4 ≤ i ∧ z / 8 ≤ i ∧ z / 16 ≤ i ↔ ¬i < z := by omega
    have m (x c s) : 2 * x + c * (2 * s) = 2 * (x + c * s) ∧ 2 * x + 1 + c * (2 * s) = 2 * (x + c * s) + 1 := by constructor <;> ring_nf
    rw [words, words_eq, words_eq _ _ (2 * p + 1), eng_home, if_neg h.1.not_gt]
    simp only [show 2 * p % 2 = 0 ∧ 2 * p / 2 = p ∧ (2 * p + 1) % 2 = 1 ∧ (2 * p + 1) / 2 = p by omega, Nat.add_sub_cancel, mul_zero, add_zero,
      words_eq _ _ (2 * p), ↓late, total_eq, m, ite_not]
    obtain ⟨m, x, q, d, _, _, _, a, _, e⟩ := entry_cases (eng_start j) p
    --> m x q d a : ℕ
    --> e : ∀ {α : Type} [inst : Zero α] (B D : ℕ → ℕ → ℕ → ℕ → α), entry (eng_start j) B D p = if m ≤ x then 0 else entryAt B D p q d w✝³ w✝² w✝¹ a w✝
    --> ⊢ (long)
    by_cases c : m ≤ x <;> simp only [e, c, if_true, if_false, Prod.mk_zero_zero]
    --> c : ¬m ≤ x  ⊢ (long)
    by_cases c : q < 64 ∧ a < d <;> simp only [entryAt, c, and_self, if_true, if_false]
    --> c : ¬(q < 64 ∧ a < d)  ⊢ (long)
    simp only [fastDot, words, word, apply_ite Prod.fst, apply_ite Prod.snd, Prod.fst_zero, Prod.snd_zero, one_ne_zero, if_true, if_false, lt_add_one,
      add_lt_add_iff_right, show ∀ x, (2 * x < 2 * p ↔ x < p) ∧ (2 * x < 2 * p + 1 ↔ x < p + 1) by clear * -; omega]
  --> o : ℕ;  ho : o < eng_tile j;  a : ℕ;  ha : a < eng_d j;  b : ℕ;  hb : b < eng_e j
  --> ⊢ Near (eng_kind j) 0 (eng_down 0 j o a b, eng_down 1 j o a b) (eng_leaf j o a b)
  · have := of_test ((of_test t).1 o ho a ha b hb)
    --> this : eng_real (eng_down 0 j o a b) (eng_down 1 j o a b) ≤ eng_leaf j o a b ∧ eng_leaf j o a b * (1 - eng_err 0) ≤ eng_real (eng_down 0 j o a b) (eng_down 1 j o a b) ∧ eng_leaf j o a b ≤ eng_B 0
    have e : eng_err (eng_kind j) = eng_err 0 ∧ eng_B (eng_kind j) = eng_B 0 := by unfold eng_err eng_B; simp only [F, two_pos, if_true, and_self]
    simp [Near, this, e]
  --> c k a q s l : ℕ;  r : (chain c).Row k a
  --> hq : l = s + 1 ∧ (q / 64 % 2 = 1 ∧ s % 4 ≠ 3 ∨ q = 128 * (k + 1) + j ∧ j < 64 ∧ s = 4 * k + 3 ∧ k < K)
  --> g g' : ℕ → ℕ × ℕ;  f : ℕ → ℝ;  H : ∀ b < eng_n c k, g' b = g b ∧ Near (eng_kind j) s (g b) (f b)
  --> ⊢ Near (eng_kind j) l (fastDot (eng_kind j) q (eng_row (eng_first c k + a)) g g') (eng_post q ((chain c).ex k a f))
  obtain ⟨n, B⟩ := r.near (H · · |>.2)
  --> n : 1 + ↑(high (eng_row (eng_first c k + a)) fun x => (g x).1) / 2 ^ 56 + ↑(low (eng_row (eng_first c k + a)) fun x => (g x).2) / 2 ^ 80 ∈ Set.Icc ((chain c).ex k a f * (1 - (eng_err (2 * (s / 4) + eng_kind j) + ↑(s % 4 + 1) / 2 ^ 72))) ((chain c).ex k a f)
  --> B : (chain c).ex k a f ≤ eng_B (2 * (s / 4) + eng_kind j)
  have e : high (eng_row (eng_first c k + a)) (g' · |>.1) = high (eng_row (eng_first c k + a)) (g · |>.1) :=
    sum_congr rfl fun i hi => congrArg (fun x : ℕ × ℕ => eng_ent _ / 256 * (x.1 / 4294967296)) (H _ (r.lt i (mem_range.1 hi))).1
  rw [fastDot, e]; generalize high _ _ = S, low _ _ = L, Chain.ex .. = G at *
  --> S L : ℕ;  G : ℝ;  n : 1 + ↑S / 2 ^ 56 + ↑L / 2 ^ 80 ∈ Set.Icc (G * …) G
  --> B : G ≤ eng_B (2 * (s / 4) + eng_kind j)
  --> e : (high (eng_row (eng_first c k + a)) fun x => (g' x).1) = S
  --> ⊢ Near (eng_kind j) l (word (eng_kind j) 0 q S S 0, word (eng_kind j) 1 q S L (word (eng_kind j) 0 q S S 0)) (eng_post q G)
  obtain ⟨rfl, ⟨e, _⟩ | ⟨e, _, rfl, hk⟩⟩ := hq
  --> e : q / 64 % 2 = 1;  right✝ : s % 4 ≠ 3  ⊢ Near (eng_kind j) (s + 1) … (eng_post q G)
  · simp only [Near, word, eng_post, e, one_ne_zero, if_false, if_true, show (s + 1) / 4 = s / 4 ∧ (s + 1) % 4 = s % 4 + 1 by omega, B, and_true]
    --> ⊢ eng_real (S + 0 % 4294967296 * 16777216) (L + (S + 0 % 4294967296 * 16777216) % 4294967296 * 16777216) ∈ Set.Icc (G * (1 - (eng_err (2 * (s / 4) + eng_kind j) + ↑(s % 4 + 1) / 2 ^ 72))) G
    convert n using 1
    --> ⊢ … = 1 + ↑S / 2 ^ 56 + ↑L / 2 ^ 80
    nth_rw 3 [← S.div_add_mod 4294967296]; push_cast [eng_real]; /-> ⊢ 1 + ↑((S + 0) / 4294967296) / 16777216 + (↑L + ↑((S + 0) % 4294967296) * 16777216) / 1208925819614629174706176 = 1 + (4294967296 * ↑(S / 4294967296) + ↑(S % 4294967296)) / 2 ^ 56 + ↑L / 2 ^ 80 -/ ring
  --> e : q = 128 * (k + 1) + j;  left✝ : j < 64;  hk : k < K
  --> H : ∀ b < eng_n c k, g' b = g b ∧ Near (eng_kind j) (4 * k + 3) (g b) (f b)
  --> n : 1 + ↑S / 2 ^ 56 + ↑L / 2 ^ 80 ∈ Set.Icc (G * (1 - (eng_err (2 * ((4 * k + 3) / 4) + eng_kind j) + ↑((4 * k + 3) % 4 + 1) / 2 ^ 72))) G
  --> B : G ≤ eng_B (2 * ((4 * k + 3) / 4) + eng_kind j)
  --> ⊢ Near (eng_kind j) (4 * k + 3 + 1) … (eng_post q G)
  have G1 : 1 + S / 2 ^ 56 ≤ G := le_of_add_le_of_nonneg_left n.2 (by positivity)
  simp only [Near, word, eng_post, show (4 * k + 3) / 4 = k ∧ (4 * k + 3) % 4 = 3 ∧ (4 * k + 3 + 1) / 4 = k + 1 ∧ (4 * k + 3 + 1) % 4 = 0 ∧
    q / 64 % 2 = 0 ∧ q / 128 - 1 = k ∧ q % 64 = j ∧ 2 * (k + 1) + eng_kind j = 2 * k + eng_kind j + 2 by omega, hot_eq, ← rpow_def_of_pos (G1.trans_lt' (by positivity))] at n B ⊢
  --> n : 1 + ↑S / 2 ^ 56 + ↑L / 2 ^ 80 ∈ Set.Icc (G * (1 - (eng_err (2 * k + eng_kind j) + ↑(3 + 1) / 2 ^ 72))) G
  --> B : G ≤ eng_B (2 * k + eng_kind j)  ⊢ (long)
  have e : eng_m j k = eng_ratio (2 * k + eng_kind j) := by
    simp only [eng_ratio, mul_comm 2 k, two_digits hk F, eng_m, job_grid h]; clear * - F; /-> ⊢ (if k + 1 < eng_K (2 * eng_kind j) then eng_y (2 * eng_kind j) (k + 1) / eng_y (2 * eng_kind j) k else 1) = if k + 1 < eng_K (eng_job (eng_kind j * 2) 0) then eng_y (eng_job (eng_kind j * 2) 0) (k + 1) / eng_y (eng_job (eng_kind j * 2) 0) k else 1 -/ interval_cases eng_kind j <;> rfl
  replace P := P k (by omega)
  --> P : eng_power (2 * k + eng_kind j) = 1  ⊢ (long)
  simpa [e] using pow_mem P n B (rough_le P G1 B)

end
end CS.Eng

end

section -- Red.Lor



/-! The kernel has one positive direction, on all fields. Closure properties of `Legs`. -/

namespace CS.Red
open Real Trial Filter Topology

variable {α β ι : Type} {j k : ℕ} {y : ℕ → ℝ}

theorem tendsto_avg {l : Filter ι} {F : ι → α → ℝ} {f} (x) (h : ∀ a, Tendsto (F · a) l (𝓝 (f a))) :
    Tendsto (fun i => avg x (F i)) l (𝓝 (avg x f)) := tendsto_finsetSum _ fun a _ => (h a).const_mul _

theorem psd_min {g : ℕ → ℝ} (hg : Monotone g) (g0 : g 0 = 0) (f : α → ℕ) : PSD fun a b => g (min (f a) (f b)) := by
  have h (n) : PSD fun a b => g (min n (min (f a) (f b))) := by
    induction n with
    --> ⊢ PSD fun a b => g (min 0 (min (f a) (f b)))
    | zero => simpa [g0] using psd_rank_one 0
    | succ n ih =>
      --> ih : PSD fun a b => g (min n (min (f a) (f b)))  ⊢ PSD fun a b => g (min (n + 1) (min (f a) (f b)))
      convert ih.add (psd_rank_one fun a => if n < f a then √(g (n + 1) - g n) else 0) using 3
      --> x✝¹ x✝ : α
      --> ⊢ g (min (n + 1) (min (f x✝¹) (f x✝))) = g (min n (min (f x✝¹) (f x✝))) + (if n < f x✝¹ then √(g (n + 1) - g n) else 0) * if n < f x✝ then √(g (n + 1) - g n) else 0
      have := mul_self_sqrt (sub_nonneg.2 (hg n.le_succ))
      --> this : √(g n.succ - g n) * √(g n.succ - g n) = g n.succ - g n
      grind
  exact ⟨by simp [min_comm], fun x => ge_of_tendsto' (tendsto_avg x fun a => tendsto_avg x fun b =>
    tendsto_atTop_of_eventually_const fun n hn => congrArg g (min_eq_right hn)) fun n => (h n).2 x⟩

theorem lorentzian_fld {c : ℝ} (hc : 0 ≤ c) (f : α → Fld) : Lorentzian fun a b => exp (c * (f a + (f b).flip).gain) := by
  have h := @psd_min α (fun n => 1 - exp (-(c * n))) (fun _ _ _ => by dsimp only; gcongr) (by simp)
  --> h : ∀ (f : α → ℕ), PSD fun a b => 1 - rexp (-(c * ↑(min (f a) (f b))))
  refine ⟨by simp [exp_pos], fun a => exp (c * (f a).gain), by simp [exp_pos], ?_⟩
  --> ⊢ PSD fun a b => (fun a => rexp (c * (f a).gain)) a * (fun a => rexp (c * (f a).gain)) b - rexp (c * (f a + (f b).flip).gain)
  convert (psd_rank_one fun a => exp (c * (f a).gain)).mul ((h fun a => (f a).1.toNat).add (h fun a => (-(f a).1).toNat)) using 3 with a b
  --> a b : α
  --> ⊢ … = rexp (c * (f a).gain) * rexp (c * (f b).gain) * (1 - rexp (-(c * ↑(min (f a).1.toNat (f b).1.toNat))) + (1 - rexp (-(c * ↑(min (-(f a).1).toNat (-(f b).1).toNat)))))
  dsimp only; generalize f a = a, f b = b
  --> a b : Fld
  --> ⊢ rexp (c * a.gain) * rexp (c * b.gain) - rexp (c * (a + b.flip).gain) = rexp (c * a.gain) * rexp (c * b.gain) * (1 - rexp (-(c * ↑(min a.1.toNat b.1.toNat))) + (1 - rexp (-(c * ↑(min (-a.1).toNat (-b.1).toNat)))))
  generalize hm : min a.1.toNat _ = m, hn : min (-a.1).toNat _ = n
  --> m n : ℕ;  hm : min a.1.toNat b.1.toNat = m;  hn : min (-a.1).toNat (-b.1).toNat = n
  --> ⊢ … = … * (1 - rexp (-(c * ↑m)) + (1 - rexp (-(c * ↑n))))
  obtain ⟨e, h⟩ : |a.1 + -b.1| = |a.1| + |b.1| - 2 * (m + n) ∧ (m = 0 ∨ n = 0) := by simp only [abs_eq_max_neg]; /-> ⊢ max (a.1 + -b.1) (-(a.1 + -b.1)) = max a.1 (-a.1) + max b.1 (-b.1) - 2 * (↑m + ↑n) ∧ (m = 0 ∨ n = 0) -/ omega
  rify at e
  --> e : |↑a.1 + -↑b.1| = |↑a.1| + |↑b.1| - 2 * (↑m + ↑n)
  rcases h with rfl | rfl <;> simp [Fld.gain, Fld.flip, e, mul_sub, ← exp_add, -mul_eq_mul_left_iff] <;> ring

theorem lorentzian_law {A : α → α → ℝ} (h : Lorentzian A) (p : β → Prob α) : Lorentzian fun s t => bil A (p s).w (p t).w := by
  obtain ⟨hA, f, hf, h⟩ := h
  --> hA : ∀ (a b : α), 0 < A a b;  f : α → ℝ;  hf : ∀ (a : α), 0 < f a
  --> h : PSD fun a b => f a * f b - A a b
  exact ⟨by simp [bil, Prob.avg_pos, hA], fun s => avg (p s).w f, fun s => Prob.avg_pos _ hf, by simpa [bil] using h.comp (p · |>.w)⟩

theorem lorentzian_ker (hy : Desc y k) : Lorentzian fun s t : Tw Fld k => ker y (s + t.map Fld.flip) := by
  induction k with
  --> hy : Desc y 0
  | zero => exact lorentzian_fld hy.1 Tw.get
  | succ k ih =>
    --> ih : Desc y k → Lorentzian fun s t => ker y (s + Tw.map Fld.flip t);  hy : Desc y (k + 1)
    simpa [ker_succ hy.pos.ne', bil] using
      (lorentzian_law (ih hy.pred) Tw.law).rpow (div_nonneg hy.1 hy.pos.le) ((div_le_one hy.pos).2 hy.le)

theorem exists_lorentzian (hy : Desc y k) : ∃ c > 0, Lorentzian fun s t : Tw Fld k => exp (c * gain y (s + t.map Fld.flip)) := by
  cases k
  --> hy : Desc y 0
  · exact ⟨1, one_pos, lorentzian_fld zero_le_one Tw.get⟩
  --> hy : Desc y (n✝ + 1)
  · exact ⟨_, hy.pos, by simpa [bil, ker, gain, ↓Tw.val_succ, Prob.exp_L] using lorentzian_law (lorentzian_ker hy.pred) Tw.law⟩

variable {f : α → ℤ} {g : β → ℤ} {a b : Alg k}

theorem legs_emb {φ : β → Fld} (h : ∀ b, ∃ s, f s = (φ b).1) (x : Tw β k →₀ ℝ) : Legs f (emb φ x) := by
  choose s h using h
  --> s : β → α;  h : ∀ (b : β), f (s b) = (φ b).1
  exact ⟨x.mapDomain (.map fun b => (s b, (φ b).2)), Alg.ext (by simp [h])⟩

theorem legs_clip (a : Alg k) : Legs SignType.cast (clip a) := legs_emb (fun _ => ⟨_, (Int.sign_eq_sign _).symm⟩) _

namespace Legs

theorem add : Legs f a → Legs f b → Legs f (a + b) := (LinearMap.range _).add_mem
theorem sub : Legs f a → Legs f b → Legs f (a - b) := (LinearMap.range _).sub_mem
theorem smul (c : ℝ) : Legs f a → Legs f (c • a) := (LinearMap.range _).smul_mem c

theorem map (h : Legs f a) (φ : Fld → Fld) (H : ∀ s c, ∃ t, g t = (φ (f s, c)).1) : Legs g (emb φ a.coeff) := by
  obtain ⟨d, rfl⟩ := h
  --> d : Tw (α × ℝ) k →₀ ℝ  ⊢ Legs g ((emb φ) ((emb fun p => (f p.1, p.2)) d).coeff)
  convert legs_emb (fun p => H p.1 p.2) d using 1
  --> ⊢ (emb φ) ((emb fun p => (f p.1, p.2)) d).coeff = (emb fun p => φ (f p.1, p.2)) d
  exact Alg.ext (by simp)

theorem mul (h : Legs f a) (h' : Legs g b) : Legs (fun p : α × β => f p.1 + g p.2) (a * b) := by
  obtain ⟨a, rfl⟩ := h
  --> a : Tw (α × ℝ) k →₀ ℝ  ⊢ Legs (fun p => f p.1 + g p.2) ((emb fun p => (f p.1, p.2)) a * b)
  obtain ⟨b, rfl⟩ := h'
  --> b : Tw (β × ℝ) k →₀ ℝ
  --> ⊢ Legs (fun p => f p.1 + g p.2) ((emb fun p => (f p.1, p.2)) a * (emb fun p => (g p.1, p.2)) b)
  exact ⟨mix a fun s => b.mapDomain fun t => (s.pair t).map fun p => ((p.1.1, p.2.1), p.1.2 + p.2.2), Alg.ext (by simp [Tw.add_def])⟩

theorem alg (h : Legs f a) (e : Emb k j) : Legs f (e.alg a) := by
  obtain ⟨a, rfl⟩ := h
  --> a : Tw (α × ℝ) k →₀ ℝ  ⊢ Legs f (e.alg ((emb fun p => (f p.1, p.2)) a))
  exact ⟨a.mapDomain e.lift, Alg.ext (by simp)⟩

theorem flip (h : Legs f a) (hf : ∀ s, ∃ t, f t = -f s := by decide) : Legs f (conj a) := h.map Fld.flip fun s _ => hf s

theorem clip_eq (h : Legs f a) (hf : ∀ s, (f s).sign = f s := by decide) : clip a = a := by
  obtain ⟨a, rfl⟩ := h
  --> a : Tw (α × ℝ) k →₀ ℝ  ⊢ clip ((emb fun p => (f p.1, p.2)) a) = (emb fun p => (f p.1, p.2)) a
  exact Alg.ext (by simp [Fld.clip, hf])

theorem I_clip (h : Legs f b) (a) (hf : ∀ s, (f s).sign = f s := by decide) : I y (clip a * b) = I y (a * b) := by
  rw [← h.clip_eq hf, Red.I_clip]

end Legs
end CS.Red

end

section -- Red.Statement


/-! What the certificates must prove. Red/Main.lean turns it into `Sos.LowerInput` and `Max.Bounded`. See docs/helper2.md. -/

namespace CS.Red
open Trial
noncomputable section

/-- `x = ν + v` is a law on towers of spins, and `z` a law on towers of half-vertices. The top level is quenched.
Part of the residual is a multiple of `F`. It is paid for by using `Z - F²` in `ρ`. -/
structure Design where
  K : ℕ
  y : ℕ → ℝ
  x : Prob (Tw Bool K)
  z : Prob (Tw SignType K)
  F : Alg K

namespace Design
variable (D : Design)

def X : Alg D.K := emb (fun b => (spin b, 0)) D.x.w
def ν : Alg D.K := (1 / 2 : ℝ) • (D.X + conj D.X)
def v : Alg D.K := (1 / 2 : ℝ) • (D.X - conj D.X)
def Z : Alg D.K := emb (fun s : SignType => (2 * s, 0)) D.z.w
def Z' : Alg D.K := D.Z - D.F * D.F
def P : ℝ := I D.y (D.ν ^ 4) - 2 * I D.y (D.ν ^ 2)

/-- `Tν - ν`. -/
def res : Alg D.K := clip (D.ν ^ 3) - D.ν

/-- (E): even stability over the fields -1, 0, 1, with one extra exponent `y (2k + 1)` in each gap. -/
structure E (y : ℕ → ℝ) (η : ℝ) : Prop where
  fits : ∀ k ≤ D.K, y (2 * k) = D.y k
  anti : ∀ k < 2 * D.K, y (k + 1) < y k
  stable : ∀ d : Alg (2 * D.K), Legs SignType.cast d → mass d.coeff = 0 → conj d = d →
    3 * I y ((dbl D.K).alg D.Z * d * d) ≤ (1 + η) * I y (d * d)

/-- (O): `T' ≤ Λ` on a hyperplane of odd vectors over the fields ±1. -/
def O (Λ : ℝ) : Prop := ∃ ℓ : Tw Fld D.K → ℝ, ∀ o : Alg D.K, Legs spin o → conj o = -o → avg o.coeff ℓ = 0 →
  3 * ip D.y (D.Z * o) o ≤ Λ * ip D.y o o

/-- The input of both bounds. -/
structure Even (η ρ r γ : ℝ) : Prop where
  top : D.y D.K = 0
  symm : conj D.Z = D.Z
  η0 : 0 ≤ 1 + η
  cert : ∃ y, D.E y η
  dir : mass D.F.coeff = 0 ∧ conj D.F = D.F
  rho : nrm D.y (D.ν ^ 2 - D.Z') ≤ ρ
  resid : nrm D.y D.res ≤ r
  damp : ∃ R e γ', D.res = R + clip (e * D.F) ∧ Legs spin R ∧ mass e.coeff = 0 ∧
    (∀ a b c, 0 ≤ c → b ^ 2 ≤ ip D.y e e * c → γ * (a + b) ^ 2 ≤ γ' * a ^ 2 + 3 * c) ∧
    ∀ d, Legs spin d → mass d.coeff = 0 → conj d = d → 3 * I D.y (D.Z * d * d) + γ' * I D.y (R * d) ^ 2 ≤ (1 + η) * I D.y (d * d)

/-- The further input of the lower bound. `O.odd` gives it. -/
def Odd (Λ M : ℝ) : Prop := ∀ o : Alg D.K, Legs spin o → conj o = -o →
  3 * ip D.y (D.Z * o) o ≤ Λ * ip D.y o o + M * ip D.y D.v o ^ 2

end Design
end
end CS.Red

end

section -- Red.Norm




/-! The seminorm on elements of mass 0. -/

namespace CS.Red
open Real Trial

variable {α β : Type} {j k : ℕ} {y z : ℕ → ℝ} {a b p : Alg k}

theorem le_of_doubling {m : ℕ → ℝ} {C} (hC : ∀ n, m n ≤ C) (h : ∀ n, 2 * m n ≤ m 0 + m (n + n)) : m 1 ≤ m 0 := by
  have le := le_ciSup ⟨C, Set.forall_mem_range.2 hC⟩
  --> le : ∀ (c : ℕ), m c ≤ iSup m
  have : iSup m ≤ (m 0 + iSup m) / 2 := ciSup_le fun n => by linarith [h n, le (n + n)]
  linarith [le 1]

theorem Tw.val_pair (f g) (s : Tw α k) (t : Tw β k) : val y f s + val y g t = val y (fun p => f p.1 + g p.2) (pair s t) := by
  symm; /-> ⊢ val y (fun p => f p.1 + g p.2) (s.pair t) = val y f s + val y g t -/ tower k []

theorem exists_I_le (hy : Desc y k) (ha : mass a.coeff = 0) : ∃ C, ∀ p : Alg k, 0 ≤ p.coeff → I y (p * a) ≤ mass p.coeff * C := by
  have h (t : Tw Fld k) (c) : ∃ C, ∀ s, c * (gain y s - gain y (s + t)) ≤ C := by
    refine ⟨|c| * max (gain y t) (-t.val y fun a => 2 * a.2 - a.gain), fun s => (le_abs_self _).trans ?_⟩
    --> s : Tw Fld k
    --> ⊢ |c * (gain y s - gain y (s + t))| ≤ |c| * max (gain y t) (-Tw.val y (fun a => 2 * a.2 - a.gain) t)
    rw [abs_mul, abs_sub_comm, abs_eq_max_neg (a := _ - _)]
    --> ⊢ |c| * max (gain y (s + t) - gain y s) (-(gain y (s + t) - gain y s)) ≤ …
    gcongr <;> simp only [gain, sub_le_iff_le_add', le_sub_iff_add_le', Tw.val_pair, Tw.add_def, Tw.val_map] <;>
      exact Tw.val_mono hy (fun p => by simp [Fld.gain]; grind) _
  choose C h using h
  --> C : Tw Fld k → ℝ → ℝ
  --> h : ∀ (t : Tw Fld k) (c : ℝ) (s : Tw Fld k), c * (gain y s - gain y (s + t)) ≤ C t c
  refine ⟨∑ t ∈ a.coeff.support, C t (a.coeff t), fun p hp => le_of_eq_of_le ?_ (avg_le hp fun s => Finset.sum_le_sum fun t _ => h t _ s)⟩
  --> p : Alg k;  hp : 0 ≤ p.coeff
  --> ⊢ (I y) (p * a) = avg p.coeff fun s => ∑ i ∈ a.coeff.support, a.coeff i * (gain y s - gain y (s + i))
  simp [I_def, ← avg_eq_sum, ha]

theorem coeff_mul_nonneg (ha : 0 ≤ a.coeff) (hb : 0 ≤ b.coeff) : 0 ≤ (a * b).coeff :=
  (mix_nonneg ha fun s => Finsupp.mapDomain_nonneg (f := (s + ·)) hb).trans_eq (avg_ext (by simp))

theorem ip_comm (a b : Alg k) : ip y a b = ip y b a := by rw [ip, ← I_conj, map_mul, conj_conj, mul_comm, ip]

theorem ip_lin (a b c : Alg k) : (ip y (a + b) c = ip y a c + ip y b c ∧ ip y c (a + b) = ip y c a + ip y c b) ∧
    ip y (a - b) c = ip y a c - ip y b c ∧ ip y c (a - b) = ip y c a - ip y c b := by simp [ip, mul_add, add_mul, mul_sub, sub_mul]

theorem ip_smul (t : ℝ) (a b : Alg k) : ip y (t • a) b = t * ip y a b ∧ ip y a (t • b) = t * ip y a b := by simp [ip]

theorem ip_clip (a b : Alg k) : ip y (clip a) (clip b) = ip y a (clip b) := by simp [ip, I_clip]

theorem Emb.Fits.ip {e : Emb j k} (h : e.Fits z y) (a b) : ip y (e.alg a) (e.alg b) = ip z a b := by simp [Red.ip, ← h.I]

section
variable (hy : Desc y k) (ha : mass a.coeff = 0)
include hy ha

theorem ip_nonneg : 0 ≤ ip y a a := by
  obtain ⟨c, hc, h⟩ := exists_lorentzian hy
  --> c : ℝ;  hc : c > 0;  h : Lorentzian fun s t => rexp (c * gain y (s + Tw.map Fld.flip t))
  have := Sos.bil_log_nonpos h ha
  --> this : bil (fun a b => log (rexp (c * gain y (a + Tw.map Fld.flip b)))) a.coeff a.coeff ≤ 0
  simp [bil, ip, I_def] at this ⊢
  --> this : (c * avg a.coeff fun a_1 => avg a.coeff fun a => gain y (a_1 + Tw.map Fld.flip a)) ≤ 0
  --> ⊢ (avg a.coeff fun s => avg a.coeff fun a => gain y (s + Tw.map Fld.flip a)) ≤ 0
  exact nonpos_of_mul_nonpos_right this hc

theorem nrm_sq : nrm y a ^ 2 = ip y a a := sq_sqrt (ip_nonneg hy ha)

theorem ip_sq_le (hb : mass b.coeff = 0) : ip y a b ^ 2 ≤ ip y a a * ip y b b := Sos.sq_le_of_quadratic fun t => by
  --> ⊢ 0 ≤ ip y b b * (t * t) + 2 * ip y a b * t + ip y a a
  have := ip_nonneg hy (a := a + t • b) (by simp [*])
  --> this : 0 ≤ ip y (a + t • b) (a + t • b)
  simp only [ip_lin, ip_smul, ip_comm b a] at this; /-> this : 0 ≤ ip y a a + t * ip y a b + t * (ip y a b + t * ip y b b) -/ linarith

theorem ip_le (hb : mass b.coeff = 0) : ip y a b ≤ nrm y a * nrm y b :=
  (le_sqrt_of_sq_le (ip_sq_le hy ha hb)).trans_eq (sqrt_mul (ip_nonneg hy ha) _)

theorem nrm_add_le (hb : mass b.coeff = 0) : nrm y (a + b) ≤ nrm y a + nrm y b := by
  refine sqrt_le_iff.2 ⟨by unfold nrm; positivity, ?_⟩
  --> ⊢ ip y (a + b) (a + b) ≤ (nrm y a + nrm y b) ^ 2
  simp only [ip_lin, ip_comm b a]; /-> ⊢ ip y a a + ip y a b + (ip y a b + ip y b b) ≤ (nrm y a + nrm y b) ^ 2 -/ linarith [ip_le hy ha hb, nrm_sq hy ha, nrm_sq hy hb]

theorem nrm_clip_le : nrm y (clip a) ≤ nrm y a :=
  sqrt_le_sqrt (by simpa [ip_lin, ip_clip, ip_comm (clip a) a] using ip_nonneg hy (a := a - clip a) (by simp [ha]))

theorem ip_mul_le (p0 : 0 ≤ p.coeff) (p1 : mass p.coeff = 1) : ip y (p * a) (p * a) ≤ ip y a a := by
  obtain ⟨C, h⟩ := exists_I_le hy (a := a * conj a) (by simp [ha])
  --> C : ℝ;  h : ∀ (p : Alg k), 0 ≤ p.coeff → (I y) (p * (a * conj a)) ≤ mass p.coeff * C
  have := le_of_doubling (m := fun n => I y ((p * conj p) ^ n * (a * conj a))) (C := C) (fun n => (h _ ?_).trans (le_of_eq ?_)) fun n => ?_
  --> this : (I y) ((p * conj p) ^ 1 * (a * conj a)) ≤ (I y) ((p * conj p) ^ 0 * (a * conj a))
  · simpa [ip, mul_mul_mul_comm] using this
  --> n : ℕ  ⊢ 0 ≤ ((p * conj p) ^ n).coeff
  · exact n.rec (Finsupp.single_nonneg.2 zero_le_one) fun _ h => coeff_mul_nonneg h (coeff_mul_nonneg p0 (Finsupp.mapDomain_nonneg p0))
  --> n : ℕ  ⊢ mass ((p * conj p) ^ n).coeff * C = C
  · induction n <;> simp [pow_succ, *]
  --> n : ℕ
  --> ⊢ 2 * (I y) ((p * conj p) ^ n * (a * conj a)) ≤ (I y) ((p * conj p) ^ 0 * (a * conj a)) + (I y) ((p * conj p) ^ (n + n) * (a * conj a))
  · have := ip_nonneg hy (a := (p * conj p) ^ n * a - a) (by simp [ha])
    --> this : 0 ≤ ip y ((p * conj p) ^ n * a - a) ((p * conj p) ^ n * a - a)
    simp [ip, mul_sub, sub_mul] at this
    --> this : (I y) ((p * conj p) ^ n * a * conj a) ≤ (I y) ((p * conj p) ^ n * a * ((conj p * p) ^ n * conj a)) - (I y) (a * ((conj p * p) ^ n * conj a)) + (I y) (a * conj a)
    linear_combination (norm := (ring_nf; rfl)) this

theorem nrm_mul_le (p0 : 0 ≤ p.coeff) (p1 : mass p.coeff = 1) : nrm y (p * a) ≤ nrm y a := sqrt_le_sqrt (ip_mul_le hy ha p0 p1)

end

namespace Design
variable {D : Design} {η ρ r γ : ℝ}

@[simp] theorem mass_ν : mass D.ν.coeff = 1 := by norm_num [ν, X]
@[simp] theorem mass_v : mass D.v.coeff = 0 := by simp [v]
@[simp] theorem mass_Z : mass D.Z.coeff = 1 := by simp [Z]
@[simp] theorem mass_res : mass D.res.coeff = 0 := by simp [res, pow_three]
@[simp] theorem conj_ν : conj D.ν = D.ν := by simp [ν, add_comm]
@[simp] theorem conj_v : conj D.v = -D.v := by simp [v, ← smul_neg]
@[simp] theorem conj_res : conj D.res = D.res := by simp [res]

theorem Z_nonneg : 0 ≤ D.Z.coeff := Finsupp.mapDomain_nonneg D.z.nonneg
theorem legs_X : Legs spin D.X := legs_emb (by simp) _
theorem legs_ν : Legs spin D.ν := (legs_X.add legs_X.flip).smul _
theorem legs_v : Legs spin D.v := (legs_X.sub legs_X.flip).smul _



theorem E.desc (h : D.E y η) (h0 : D.y D.K = 0) : Desc y (2 * D.K) := by
  have := strictAntiOn_Iic_of_succ_lt h.anti
  --> this : StrictAntiOn y (Set.Iic (2 * D.K))
  rw [← h.fits _ le_rfl] at h0
  --> h0 : y (2 * D.K) = 0
  exact ⟨h0.ge, fun i hi => ⟨h0 ▸ this hi.le (by simp) hi, (h.anti i hi).le⟩⟩

theorem Even.desc (h : D.Even η ρ r γ) : Desc D.y D.K := by
  obtain ⟨y, hy⟩ := h.cert
  --> y : ℕ → ℝ;  hy : D.E y η
  refine ⟨h.top.ge, fun i hi => ?_⟩
  --> i : ℕ;  hi : i < D.K  ⊢ 0 < D.y i ∧ D.y (i + 1) ≤ D.y i
  have := (hy.desc h.top).2
  --> this : ∀ i < 2 * D.K, 0 < y i ∧ y (i + 1) ≤ y i
  rw [← hy.fits _ hi, ← hy.fits _ hi.le]
  --> ⊢ 0 < y (2 * i) ∧ y (2 * i.succ) ≤ y (2 * i)
  exact (this _ (by omega)).imp_right (this (2 * i + 1) (by omega)).2.trans

theorem O.odd {Λ₀ Λ M : ℝ} (h : D.O Λ₀) (hy : Desc D.y D.K) (hΛ : Λ₀ < Λ) (hM : 0 < M) (θ : ℝ) {e}
    (he : e = (3 : ℝ) • clip (D.Z * D.v) - (Λ₀ + θ) • D.v)
    (H : θ ^ 2 / M + ip D.y e e / (Λ - Λ₀) < 3 * ip D.y (D.Z * D.v) D.v - Λ₀ * ip D.y D.v D.v) : D.Odd Λ M := by
  intro o lo co
  --> o : Alg D.K;  lo : Legs spin o;  co : conj o = -o
  --> ⊢ 3 * ip D.y (D.Z * o) o ≤ Λ * ip D.y o o + M * ip D.y D.v o ^ 2
  obtain ⟨ℓ, h⟩ := h
  --> ℓ : Tw Fld D.K → ℝ
  --> h : ∀ (o : Alg D.K), Legs spin o → conj o = -o → avg o.coeff ℓ = 0 → 3 * ip D.y (D.Z * o) o ≤ Λ₀ * ip D.y o o
  obtain ⟨δ, hδ, rfl⟩ := exists_pos_add_of_lt' hΛ
  --> δ : ℝ;  hδ : 0 < δ;  hΛ : Λ₀ < Λ₀ + δ
  --> H : θ ^ 2 / M + ip D.y e e / (Λ₀ + δ - Λ₀) < 3 * ip D.y (D.Z * D.v) D.v - Λ₀ * ip D.y D.v D.v
  --> ⊢ 3 * ip D.y (D.Z * o) o ≤ (Λ₀ + δ) * ip D.y o o + M * ip D.y D.v o ^ 2
  rw [add_sub_cancel_left] at H
  --> H : θ ^ 2 / M + ip D.y e e / δ < 3 * ip D.y (D.Z * D.v) D.v - Λ₀ * ip D.y D.v D.v
  have o0 : mass o.coeff = 0 := by simpa [self_eq_neg] using congrArg (mass ·.coeff) co
  have e0 : mass e.coeff = 0 := by simp [he]
  have := ip_nonneg hy e0
  --> this : 0 ≤ ip D.y e e
  obtain ⟨t, ht⟩ : avg D.v.coeff ℓ ∣ avg o.coeff ℓ :=
    IsUnit.dvd (.mk0 _ fun z => H.not_ge ((sub_nonpos.2 (h _ legs_v conj_v z)).trans (by positivity)))
  have h1 := h _ (lo.sub (legs_v.smul t)) (by simp [co]; ring) (by simp [ht, mul_comm])
  --> h1 : 3 * ip D.y (D.Z * (o - t • D.v)) (o - t • D.v) ≤ Λ₀ * ip D.y (o - t • D.v) (o - t • D.v)
  have h2 := ip_nonneg hy (a := o - (t / δ) • e) (by simp [o0, e0])
  --> h2 : 0 ≤ ip D.y (o - (t / δ) • e) (o - (t / δ) • e)
  have h3 : ip D.y e o = 3 * ip D.y (D.Z * D.v) o - (Λ₀ + θ) * ip D.y D.v o := by simp [he, ip, sub_mul, lo.flip.I_clip]
  have h4 : ip D.y (D.Z * o) D.v = ip D.y (D.Z * D.v) o := by simp [ip, co, mul_right_comm]
  simp only [mul_sub, mul_smul_comm, ip_lin, ip_smul, ip_comm o e, ip_comm o D.v, h3, h4] at h1 h2
  --> h1 : 3 * ip D.y (D.Z * o) o - 3 * (t * ip D.y (D.Z * D.v) o) - (3 * (t * ip D.y (D.Z * D.v) o) - 3 * (t * (t * ip D.y (D.Z * D.v) D.v))) ≤ Λ₀ * ip D.y o o - Λ₀ * (t * ip D.y D.v o) - (Λ₀ * (t * ip D.y D.v o) - Λ₀ * (t * (t * ip D.y D.v D.v)))
  --> h2 : 0 ≤ ip D.y o o - (t / δ * (3 * ip D.y (D.Z * D.v) o) - t / δ * ((Λ₀ + θ) * ip D.y D.v o)) - (t / δ * (3 * ip D.y (D.Z * D.v) o) - t / δ * ((Λ₀ + θ) * ip D.y D.v o) - t / δ * (t / δ * ip D.y e e))
  linear_combination (norm := exact le_of_eq (by field)) h1 + δ * h2 + t ^ 2 * H.le + M * sq_nonneg (ip D.y D.v o - t * θ / M)

end Design
end CS.Red

end

section -- Eng.Ok




/-! The design, and what the checked numbers say about it. -/

namespace CS.Eng
open Finset Real
noncomputable section

open Numerics Trial Red
set_option maxHeartbeats 200000

variable {c j k s a b u v : ℕ}

def Ok : Prop := eng_ok = 1 ∧ ∀ j, 4 ≤ j ∧ j < 36 → eng_task j = 1

def alg (c : ℕ) : Alg (eng_K 0) := (chain c).alg _

def tilt : Alg (eng_K 0) := (chain 4).vec _ eng_sig

def pair (j s : ℕ) : ℝ := (job j).pair (eng_K 0) (1 + s * eng_sig ·)

theorem coarse (hj : 6 ≤ j ∧ j < 36) : eng_K (eng_job j 0) = eng_K 0 ∧ eng_y (eng_job j 0) = eng_y 0 := by
  simp only [@job_grid j (by omega), show eng_kind j = 0 from if_neg (by omega), and_self]

theorem side_job (hj : j < 12) : eng_job (24 + j) 4 = 1 ∧ ∀ l < 4, eng_job (24 + j) l = eng_leg (eng_side j (l / 2)) (l % 2) := by
  simp +contextual [eng_job, show (24 + j) % 12 = j by omega, -Nat.reduceDiv]

theorem side_sum (S : ℕ → ℕ → ℝ) (h : ∀ σ τ, S σ τ = S τ σ) :
    ∑ σ ∈ range 4, ∑ τ ∈ range 4, eng_sign σ * eng_sign τ * S σ τ = ∑ j ∈ range 10, eng_mult j * S (eng_side j 0) (eng_side j 1) := by
  simp only [sum_range_succ, sum_range_zero, h 1 0, h 2 0, h 3 0, h 2 1, h 3 1, h 3 2]; norm_num [eng_mult, eng_side]; ring

def sideAvg (c : ℕ → ℕ → ℕ → ℕ → ℝ) (j σ : ℕ) (f : Tw Fld j → ℝ) : ℝ := ∑ w ∈ range (eng_n (eng_leg σ 0) j), ∑ a ∈ range (eng_n (eng_leg σ 1) j),
  c σ j w a * f (((chain (eng_leg σ 0)).node j w + (chain (eng_leg σ 1)).node j a).map Fld.clip)

theorem side_symm (c j σ τ y) : letI S (σ τ) := sideAvg c j σ fun s => sideAvg c j τ fun t => ker y (s + t.map Fld.flip); S σ τ = S τ σ := by
  simp only [sideAvg, ← sum_product']; simp only [mul_sum]; rw [sum_comm]; congr! 2
  --> x✝¹ : ℕ × ℕ;  a✝¹ : x✝¹ ∈ range (eng_n (eng_leg τ 0) j) ×ˢ range (eng_n (eng_leg τ 1) j);  x✝ : ℕ × ℕ
  --> a✝ : x✝ ∈ range (eng_n (eng_leg σ 0) j) ×ˢ range (eng_n (eng_leg σ 1) j)  ⊢ (long)
  rw [mul_left_comm, ker, ← gain_flip, flip_add, add_comm]; simp [ker, -Tw.map_map, Tw.map_map Fld.flip, Function.comp_def]

def got (j q u v a b : ℕ) : ℝ := letI w := words j (eng_at q u v a b); eng_value w.1 w.2

theorem value_real : eng_value a b = eng_real a b := by push_cast [eng_value, eng_real, eng_ulp]; /-> ⊢ ((↑(a / 4294967296) + 16777216) * 72057594037927936 + ↑b) * (1 / 1208925819614629174706176) = 1 + ↑(a / 4294967296) / 16777216 + ↑b / 1208925819614629174706176 -/ ring

def Within (x G e : ℝ) : Prop := 0 ≤ x ∧ x ≤ G ∧ G ≤ x * e

theorem Within.sum {f g : ℕ → ℝ} {e} (h : ∀ i < k, Within (f i) (g i) e) : Within (∑ i ∈ range k, f i) (∑ i ∈ range k, g i) e := by
  simp only [← mem_range] at h
  --> h : ∀ i ∈ range k, Within (f i) (g i) e
  exact ⟨sum_nonneg (h · · |>.1), sum_le_sum (h · · |>.2.1), (sum_le_sum (h · · |>.2.2)).trans (sum_mul ..).ge⟩

theorem Within.mul {x G e c d} (l : c ≤ d ∧ d ≤ (1 + eng_dc) * c) (h : Within x G e) : Within (c * x) (d * G) ((1 + eng_dc) * e) := by
  have c0 : 0 ≤ c := by have := l.1.trans l.2; rw [eng_dc] at this; /-> this : c ≤ (1 + 1 / 295147905179352825856) * c -/ linarith
  have d0 := c0.trans l.1
  --> d0 : 0 ≤ d
  exact ⟨mul_nonneg c0 h.1, mul_le_mul l.1 h.2.1 h.1 d0, (mul_le_mul l.2 h.2.2 (h.1.trans h.2.1) (d0.trans l.2)).trans_eq (by ring)⟩

theorem Within.most {x G e} (h : Within x G e) (c) : c * G ≤ eng_most (c * x) e := by
  rw [eng_most, le_max_iff, mul_assoc]
  --> ⊢ c * G ≤ c * x ∨ c * G ≤ c * (x * e)
  exact (le_total c 0).imp (mul_le_mul_of_nonpos_left h.2.1) (mul_le_mul_of_nonneg_left h.2.2)

theorem Near.within {w G} (N : Near j s w G) (P : eng_power (2 * k + j) = 1) (e : s / 4 = k ∧ s % 4 ≤ 2 := by omega) :
    Within (eng_value w.1 w.2) G (eng_up (2 * k + j)) := by
  obtain ⟨rfl, e⟩ := e
  --> e : s % 4 ≤ 2;  P : eng_power (2 * (s / 4) + j) = 1
  --> ⊢ Within (eng_value w.1 w.2) G (eng_up (2 * (s / 4) + j))
  have p := zero_le_one.trans (one_le_real w.1 w.2)
  --> p : 0 ≤ eng_real w.1 w.2
  rw [Within, value_real, eng_up, mul_one_div, le_div_iff₀ (by linarith only [(of_test P).2.2.2.1])]
  --> ⊢ 0 ≤ eng_real w.1 w.2 ∧ eng_real w.1 w.2 ≤ G ∧ G * (1 - (eng_err (2 * (s / 4) + j) + 2 / 4722366482869645213696)) ≤ eng_real w.1 w.2
  refine ⟨p, N.1.2, le_trans (mul_le_mul_of_nonneg_left ?_ (p.trans N.1.2)) N.1.1⟩
  --> ⊢ 1 - … ≤ 1 - (eng_err (2 * (s / 4) + j) + ↑(s % 4) / 2 ^ 72)
  grw [e]; /-> ⊢ 1 - (eng_err (2 * (s / 4) + j) + 2 / 4722366482869645213696) ≤ 1 - (eng_err (2 * (s / 4) + j) + ↑2 / 2 ^ 72) -/ norm_num

namespace Ok
variable (h : Ok)
include h

theorem valid (c) (hc : c < 13 := by omega) : (chain c).Valid (eng_K c) := valid_of ((of_test h.1).1 c hc)

theorem laid (hj : j < 36) : Laid (128 * eng_K (eng_job j 0) + j) := (of_test h.1).2.1 j hj

theorem top : eng_Y (2 * eng_K 0) = 0 := (of_test h.1).2.2.2.2.1

theorem anti : ∀ k < 2 * eng_K 0, 0 < eng_Y k ∧ eng_Y (k + 1) < eng_Y k := (of_test h.1).2.2.2.2.2.1

theorem grid (c) : eng_y c (eng_K c) = 0 ∧ ∀ k < eng_K c, 0 < eng_y c k ∧ eng_y c (k + 1) < eng_y c k := by
  have : eng_K 0 = eng_size 0 + 1 := rfl
  unfold eng_y eng_K; split
  --> h✝ : eng_fine c = 1
  --> ⊢ eng_Y (2 * (eng_size 0 + 1)) = 0 ∧ ∀ k < 2 * (eng_size 0 + 1), 0 < eng_Y k ∧ eng_Y (k + 1) < eng_Y k
  · exact ⟨h.top, h.anti⟩
  --> h✝ : ¬eng_fine c = 1
  --> ⊢ eng_Y (2 * (eng_size 0 + 1)) = 0 ∧ ∀ k < eng_size 0 + 1, 0 < eng_Y (2 * k) ∧ eng_Y (2 * (k + 1)) < eng_Y (2 * k)
  · exact ⟨h.top, fun k hk => (h.anti _ (by omega)).imp_right (h.anti (2 * k + 1) (by omega)).2.trans⟩

theorem job_valid (hj : j < 36) : (job j).Valid (eng_K (eng_job j 0)) := by
  have v (i) (hi : i < 4) : (chain (eng_job j i)).Valid (eng_K (eng_job j 0)) := by
    simpa [eng_K, job_legs j hj, hi] using h.valid _ (job_legs j hj i hi).1
  refine ⟨fun k hk => ((h.grid _).2 k hk).1, v _ ?_, v _ ?_, v _ ?_, v _ ?_⟩ <;> omega

/-- For `j = 2 i` and `2 i + 1`, the left side is `eng_G i` and `eng_E i`. -/
theorem mid (j) (hj : j < 4) (hk : k < eng_K (eng_job j 0)) (ha : a < (job j).A.n (k + 1)) (hu : u < (job j).B.n k)
    (hb : b < (job j).A'.n (k + 1)) (hv : v < (job j).B'.n k) : eng_T (eng_at (128 * k + j + 64) a b u v) = (job j).mid k a u b v :=
  (table_T hj).mid (by omega) (h.job_valid (by omega)) rfl (h.laid (by omega)) hk ha hu hb hv

theorem power (hj : 4 ≤ j ∧ j < 36) : ∀ k < eng_K (eng_job j 0) + 1, eng_power (2 * k + eng_kind j) = 1 := by
  obtain ⟨-, -, _, _, -⟩ := of_test h.1
  --> left✝¹ : eng_powers 0 = 1;  left✝ : eng_powers 1 = 1
  exact (job_grid hj).1 ▸ of_test (show eng_powers (eng_kind j) = 1 by unfold eng_kind; /-> ⊢ eng_powers (if j = 5 then 1 else 0) = 1 -/ split <;> assumption)

theorem fast (hj : 4 ≤ j ∧ j < 36) : ∃ B F, Table j (eng_K (eng_job j 0)) (words j) (Near (eng_kind j)) B F := ⟨_, _, table_fast hj (h.power hj) (h.2 j hj)⟩

theorem zero (c) (hc : c < 2 := by omega) : (chain (c + 6)).alg (eng_K (c + 6)) = 1 := by
  rw [← (h.valid (c + 6)).emb_alg (f := fun _ => 0) fun a ha => by simp [(of_test h.1).2.2.2.2.2.2.2.2.1 c hc a ha, Prod.ext_iff]]
  --> ⊢ (emb fun x => 0) ((chain (c + 6)).alg (eng_K (c + 6))).coeff = 1
  exact Alg.ext (by simp [Chain.alg, Tw.zero_def])

theorem fine : (dbl _).alg (alg 0) = (chain 2).alg (2 * eng_K 0) := by
  obtain ⟨e, o, -⟩ := (of_test h.1).2.2.2.2.2.2
  --> e : ∀ k_ < eng_K 0 + 1, eng_first 2 (2 * k_) = eng_first 0 k_ ∧ eng_n 2 (2 * k_) = eng_n 0 k_ ∧ eng_n 2 (2 * k_ + 1) = eng_n 0 (k_ + 1)
  --> o : ∀ k_ < eng_K 0, ∀ a_ < eng_n 0 (k_ + 1), eng_len 2 (2 * k_ + 1) a_ = 1 ∧ eng_col 2 (2 * k_ + 1) a_ 0 = a_ ∧ eng_wt 2 (2 * k_ + 1) a_ 0 = 1
  have V : (chain 2).Valid (2 * eng_K 0) := h.valid 2
  have step {k} (hk : k ≤ eng_K 0) (ih : ∀ a < eng_n 0 k, (dbl k).lift ((chain 0).node k a) = (chain 2).node _ a) {a}
      (ha : a < eng_n 0 (k + 1)) : (dbl k).step.lift ((chain 0).node _ a) = (chain 2).node _ a := Tw.ext fun g => by
    --> k : ℕ;  hk : k ≤ eng_K 0
    --> ih : ∀ a < eng_n 0 k, (dbl k).lift ((chain 0).node k a) = (chain 2).node (2 * k) a;  a : ℕ
    --> ha : a < eng_n 0 (k + 1);  g : Tw Fld (2 * k) → ℝ
    --> ⊢ avg ((dbl k).step.lift ((chain 0).node (k + 1) a)).law.w g = avg ((chain 2).node (2 * k + 1) a).law.w g
    have e := e k (by omega); have r := (h.valid 0).row k hk a ha
    --> e : eng_first 2 (2 * k) = eng_first 0 k ∧ eng_n 2 (2 * k) = eng_n 0 k ∧ eng_n 2 (2 * k + 1) = eng_n 0 (k + 1)
    --> r : (chain 0).Row k a
    simp [r.avg, (V.row _ (by omega) a (ha.trans_eq e.2.2.symm)).avg]
    --> ⊢ ((chain 0).ex k a fun c => g ((dbl k).lift ((chain 0).node k c))) = (chain 2).ex (2 * k) a fun c => g ((chain 2).node (2 * k) c)
    rw [r.congr fun b hb => congrArg g (ih b hb)]
    --> ⊢ ((chain 0).ex k a fun b => g ((chain 2).node (2 * k) b)) = …
    simp [Chain.ex, eng_len, eng_wt, eng_col, e]
  --> step : ∀ {k : ℕ}, k ≤ eng_K 0 → (∀ a < eng_n 0 k, (dbl k).lift ((chain 0).node k a) = (chain 2).node (2 * k) a) → ∀ {a : ℕ}, a < eng_n 0 (k + 1) → (dbl k).step.lift ((chain 0).node (k + 1) a) = (chain 2).node (2 * k + 1) a
  have key (k) (hk : k ≤ eng_K 0) : ∀ a < eng_n 0 k, (dbl k).lift ((chain 0).node k a) = (chain 2).node _ a := by
    induction k with intro a ha
    --> hk : 0 ≤ eng_K 0;  a : ℕ;  ha : a < eng_n 0 0
    --> ⊢ (dbl 0).lift ((chain 0).node 0 a) = (chain 2).node (2 * 0) a
    | zero => exact Tw.ext_get (by simp [dbl, (of_test h.1).2.2.2.2.2.2.2.2.2.1 a ha])
    | succ k ih =>
      --> ih : k ≤ eng_K 0 → ∀ a < eng_n 0 k, (dbl k).lift ((chain 0).node k a) = (chain 2).node (2 * k) a
      --> hk : k + 1 ≤ eng_K 0;  a : ℕ;  ha : a < eng_n 0 (k + 1)
      --> ⊢ (dbl (k + 1)).lift ((chain 0).node (k + 1) a) = (chain 2).node (2 * (k + 1)) a
      refine show (dbl k).step.skip.lift _ = (chain 2).node (2 * k + 1 + 1) a from Tw.ext fun g => ?_
      --> g : Tw Fld (2 * k + 1) → ℝ
      --> ⊢ avg ((dbl k).step.skip.lift ((chain 0).node (k + 1) a)).law.w g = avg ((chain 2).node (2 * k + 1 + 1) a).law.w g
      simp [(V.row (2 * k + 1) (by omega) a (ha.trans_eq (e _ (by omega)).2.1.symm)).avg, step (by omega) (ih (by omega)) ha, Chain.ex, o k hk a ha]
  --> key : ∀ k ≤ eng_K 0, ∀ a < eng_n 0 k, (dbl k).lift ((chain 0).node k a) = (chain 2).node (2 * k) a
  exact AddMonoidAlgebra.coeff_injective (by
    --> ⊢ ((dbl (eng_K 0)).alg (alg 0)).coeff = ((chain 2).alg (2 * eng_K 0)).coeff
    simpa [alg, Chain.alg] using congr($(step le_rfl (key _ le_rfl) (one_pos.trans_eq (h.valid 0).root.symm)).law.w))

theorem sig : ∀ b < eng_n 4 (eng_K 0), eng_sig (eng_n 4 (eng_K 0) - 1 - b) = -eng_sig b ∧ 0 ≤ 1 + eng_sig b := (of_test h.1).2.2.2.2.2.2.2.2.2.2.2.1

theorem claim (j s) (hj : 6 ≤ j ∧ j < 36 ∧ s < if eng_job j 1 = 4 ∧ eng_job j 3 = 4 then 2 else 1 := by decide) :
    eng_lo j s ≤ pair j s ∧ pair j s ≤ eng_hi j s := by
  obtain ⟨j6, hj, hs⟩ := hj
  --> j6 : 6 ≤ j;  hj : j < 36;  hs : s < if eng_job j 1 = 4 ∧ eng_job j 3 = 4 then 2 else 1
  have j4 : 4 ≤ j ∧ j < 36 := by omega
  have V := h.job_valid hj; have L := h.laid hj; have P := h.power j4 _ (lt_add_one _); have hK := (coarse ⟨j6, hj⟩).1
  --> V : (job j).Valid (eng_K (eng_job j 0));  L : Laid (128 * eng_K (eng_job j 0) + j)
  --> P : eng_power (2 * eng_K (eng_job j 0) + eng_kind j) = 1;  hK : eng_K (eng_job j 0) = eng_K 0
  have e : eng_K 0 = eng_size 0 + 1 := rfl
  obtain ⟨_, _, T⟩ := h.fast j4
  --> w✝¹ : ℕ → ℕ → ℕ → ℕ → ℕ × ℕ;  w✝ : ℕ → ℕ → (ℕ → ℕ × ℕ) → (ℕ → ℕ × ℕ) → ℕ × ℕ
  --> T : Table j (eng_K (eng_job j 0)) (words j) (Near (eng_kind j)) w✝¹ w✝
  rw [hK] at V L P T
  --> V : (job j).Valid (eng_K 0);  L : Laid (128 * eng_K 0 + j)
  --> P : eng_power (2 * eng_K 0 + eng_kind j) = 1
  --> T : Table j (eng_K 0) (words j) (Near (eng_kind j)) w✝¹ w✝
  rw [pair, ← V.value_eq e]
  --> ⊢ (eng_lo j s ≤ (job j).value (eng_K 0) (fun x => 1 + ↑s * eng_sig x) fun u v a b => (job j).full (eng_size 0) a u b v) ∧ ((job j).value (eng_K 0) (fun x => 1 + ↑s * eng_sig x) fun u v a b => (job j).full (eng_size 0) a u b v) ≤ eng_hi j s
  have le := @V.value_le _ _ (1 + s * eng_sig ·) _ e fun b hb => by
    --> b : ℕ;  hb : b < max ((job j).B.n (eng_K 0)) ((job j).B'.n (eng_K 0))  ⊢ 0 ≤ 1 + ↑s * eng_sig b
    obtain rfl | ⟨rfl, e⟩ : s = 0 ∨ s = 1 ∧ eng_job j 1 = 4 ∧ eng_job j 3 = 4 := by split at hs <;> omega
    --> ⊢ 0 ≤ 1 + ↑0 * eng_sig b
    exacts [by simp, by simpa using (h.sig b (by simpa [job, e] using hb)).2]
  --> le : ∀ {X Y : ℕ → ℕ → ℕ → ℕ → ℝ}, (∀ u < (job j).B.n (eng_K 0), ∀ v < (job j).B'.n (eng_K 0), ∀ a < (job j).A.n (eng_K 0), ∀ b < (job j).A'.n (eng_K 0), 0 < X u v a b ∧ X u v a b ≤ Y u v a b) → (job j).value (eng_K 0) (fun x => 1 + ↑s * eng_sig x) X ≤ (job j).value (eng_K 0) (fun x => 1 + ↑s * eng_sig x) Y
  let W (e) := (job j).value (eng_K 0) (1 + s * eng_sig ·) fun u v a b => got j (128 * eng_K 0 + j) u v a b * e
  have t : eng_lo j s ≤ W 1 ∧ W (eng_up _) ≤ eng_hi j s := (of_test (h.2 j j4)).2.2.2.resolve_left j6.not_gt s hs
  --> t : eng_lo j s ≤ W 1 ∧ W (eng_up (2 * eng_K 0 + eng_kind j)) ≤ eng_hi j s
  refine ⟨t.1.trans (le ?_), (le ?_).trans t.2⟩ <;> intro u hu v hv a ha b hb <;> obtain ⟨p, N⟩ := T.full (by omega) V hK L e hu hv ha hb
  --> u : ℕ;  hu : u < (job j).B.n (eng_K 0);  v : ℕ;  hv : v < (job j).B'.n (eng_K 0);  a : ℕ
  --> ha : a < (job j).A.n (eng_K 0);  b : ℕ;  hb : b < (job j).A'.n (eng_K 0)
  --> p : 0 < (job j).full (eng_size 0) a u b v
  --> N : Near (eng_kind j) (4 * eng_K 0) (words j (eng_at (128 * eng_K 0 + j) u v a b)) ((job j).full (eng_size 0) a u b v)
  --> ⊢ 0 < got j (128 * eng_K 0 + j) u v a b * 1 ∧ got j (128 * eng_K 0 + j) u v a b * 1 ≤ (job j).full (eng_size 0) a u b v
  · rw [mul_one]; /-> ⊢ 0 < got j (128 * eng_K 0 + j) u v a b ∧ got j (128 * eng_K 0 + j) u v a b ≤ (job j).full (eng_size 0) a u b v -/ exact ⟨by grw [got, value_real, ← one_le_real]; exact one_pos, (N.within P).2.1⟩
  --> u : ℕ;  hu : u < (job j).B.n (eng_K 0);  v : ℕ;  hv : v < (job j).B'.n (eng_K 0);  a : ℕ
  --> ha : a < (job j).A.n (eng_K 0);  b : ℕ;  hb : b < (job j).A'.n (eng_K 0)
  --> p : 0 < (job j).full (eng_size 0) a u b v
  --> N : Near (eng_kind j) (4 * eng_K 0) (words j (eng_at (128 * eng_K 0 + j) u v a b)) ((job j).full (eng_size 0) a u b v)
  --> ⊢ 0 < (job j).full (eng_size 0) a u b v ∧ (job j).full (eng_size 0) a u b v ≤ got j (128 * eng_K 0 + j) u v a b * eng_up (2 * eng_K 0 + eng_kind j)
  · exact ⟨p, (N.within P).2.2⟩

theorem cut {c : ℕ → ℕ → ℕ → ℕ → ℝ} (H : ∀ j < eng_K 0, stab_dc_ (2 * j) = 0 ∨ ∀ σ < 4, ∀ w < eng_n (eng_leg σ 0) j, ∀ a < eng_n (eng_leg σ 1) j,
      eng_c σ j w a ≤ c σ j w a ∧ c σ j w a ≤ (1 + eng_dc) * eng_c σ j w a) :
    -∑ j ∈ range (eng_K 0), stab_dc_ (2 * j) * ∑ σ ∈ range 4, ∑ τ ∈ range 4, eng_sign σ * eng_sign τ *
      sideAvg c j σ (fun s => sideAvg c j τ fun t => ker (eng_y 0) (s + t.map Fld.flip)) ≤ eng_cut := by
  simp only [side_sum _ (side_symm _ _ · · _)]; simp only [← sum_neg_distrib, mul_sum, ← neg_mul, ← mul_assoc]
  --> ⊢ (∑ x ∈ range (eng_K 0), ∑ x_1 ∈ range 10, -stab_dc_ (2 * x) * eng_mult x_1 * sideAvg c x (eng_side x_1 0) fun s => sideAvg c x (eng_side x_1 1) …) ≤ eng_cut
  refine sum_comm.trans_le (sum_le_sum fun i hi => ?_)
  --> i : ℕ;  hi : i ∈ range 10
  --> ⊢ (∑ x ∈ range (eng_K 0), -stab_dc_ (2 * x) * eng_mult i * sideAvg c x (eng_side i 0) fun s => sideAvg c x (eng_side i 1) …) ≤ eng_hi (24 + i) 2
  rw [mem_range] at hi
  --> hi : i < 10
  have hj : 4 ≤ 24 + i ∧ 24 + i < 36 := by omega
  have V := h.job_valid hj.2; obtain ⟨hK, hy⟩ := @coarse (24 + i) (by omega); obtain ⟨_, _, T⟩ := h.fast hj
  --> V : (job (24 + i)).Valid (eng_K (eng_job (24 + i) 0));  hK : eng_K (eng_job (24 + i) 0) = eng_K 0
  --> hy : eng_y (eng_job (24 + i) 0) = eng_y 0;  w✝¹ : ℕ → ℕ → ℕ → ℕ → ℕ × ℕ
  --> w✝ : ℕ → ℕ → (ℕ → ℕ × ℕ) → (ℕ → ℕ × ℕ) → ℕ × ℕ
  --> T : Table (24 + i) (eng_K (eng_job (24 + i) 0)) (words (24 + i)) (Near (eng_kind (24 + i))) w✝¹ w✝
  refine le_trans (sum_le_sum fun k hk => ?_) (((of_test (h.2 _ hj)).2.2.1.resolve_left (by omega)).resolve_left (by omega))
  --> k : ℕ;  hk : k ∈ range (eng_K 0)  ⊢ (long)
  rw [mem_range] at hk
  --> hk : k < eng_K 0  ⊢ (long)
  split; /-> h✝ : stab_dc_ (2 * k) = 0  ⊢ (-stab_dc_ (2 * k) * eng_mult i * sideAvg c k (eng_side i 0) fun s => sideAvg c k (eng_side i 1) …) ≤ 0 -/ · simp only [‹stab_dc_ _ = 0›, neg_zero, zero_mul, le_rfl]
  --> h✝ : ¬stab_dc_ (2 * k) = 0  ⊢ (long)
  replace H (l hl) := (H k hk).resolve_left ‹_› _ ((by decide : ∀ i < 10, ∀ l < 2, eng_side i l < 4) i hi l hl)
  --> H : ∀ l < 2, ∀ w < eng_n (eng_leg (eng_side i l) 0) k, ∀ a < eng_n (eng_leg (eng_side i l) 1) k, eng_c (eng_side i l) k w a ≤ c (eng_side i l) k w a ∧ c (eng_side i l) k w a ≤ (1 + eng_dc) * eng_c (eng_side i l) k w a
  --> ⊢ (long)
  rw [Nat.add_sub_cancel_left]
  refine Within.most (.sum fun a ha => .sum fun u hu => .mul (H 0 two_pos a ha u hu) (.sum fun b hb => .sum fun v hv => .mul (H 1 one_lt_two b hb v hv) ?_)) _
  --> a : ℕ;  ha : a < eng_n (eng_leg (eng_side i 0) 0) k;  u : ℕ
  --> hu : u < eng_n (eng_leg (eng_side i 0) 1) k;  b : ℕ;  hb : b < eng_n (eng_leg (eng_side i 1) 0) k
  --> v : ℕ;  hv : v < eng_n (eng_leg (eng_side i 1) 1) k  ⊢ (long)
  have e := @side_job i (by omega)
  --> e : eng_job (24 + i) 4 = 1 ∧ ∀ l < 4, eng_job (24 + i) l = eng_leg (eng_side i (l / 2)) (l % 2)
  --> ⊢ (long)
  obtain ⟨ha, hu, hb, hv⟩ : a < (job (24 + i)).A.n k ∧ u < (job (24 + i)).B.n k ∧ b < (job (24 + i)).A'.n k ∧ v < (job (24 + i)).B'.n k := by
    simp [job, e, ha, hu, hb, hv]
  convert (T.ker (by omega) V rfl (h.laid hj.2) (by omega) ha hu hb hv).within (h.power hj k (by omega)) using 1; /-> ⊢ (fun q_ u_ v_ a_ b_ => have p_ := eng_at q_ u_ v_ a_ b_; eng_value (eng_task.T_ (eng_start (24 + i)) (eng_kind (24 + i)) (2 * p_)) (eng_task.T_ (eng_start (24 + i)) (eng_kind (24 + i)) (2 * p_ + 1))) (128 * k + (24 + i)) u v a b = eng_value (words (24 + i) (eng_at (128 * k + (24 + i)) u v a b)).1 (words (24 + i) (eng_at (128 * k + (24 + i)) u v a b)).2 -/ rfl
  --> ⊢ (fun t => ker (eng_y 0) (Tw.map Fld.clip ((chain (eng_leg (eng_side i 0) 0)).node k a + (chain (eng_leg (eng_side i 0) 1)).node k u) + Tw.map Fld.flip t)) (Tw.map Fld.clip ((chain (eng_leg (eng_side i 1) 0)).node k b + (chain (eng_leg (eng_side i 1) 1)).node k v)) = (job (24 + i)).ker k a u b v
  rw [V.ker_eq (by omega) a ha u hu b hb v hv, job, hy]; simp +unfoldPartialApp +decide only [Job.join, e]; /-> ⊢ ker (eng_y 0) (… + Tw.map Fld.flip …) = ker (eng_y 0) (Tw.map (out 1) ((chain (eng_leg (eng_side i (0 / 2)) (0 % 2))).node k a + (chain (eng_leg (eng_side i (1 / 2)) (1 % 2))).node k u) + Tw.map Fld.flip (Tw.map (out 1) ((chain (eng_leg (eng_side i (2 / 2)) (2 % 2))).node k b + (chain (eng_leg (eng_side i (3 / 2)) (3 % 2))).node k v))) -/ rfl

theorem ip_le (j c) (hj : 6 ≤ j ∧ j < 36) : c * -pair j 0 ≤ eng_ip j c := by
  obtain ⟨l, u⟩ := h.claim j 0 (by split <;> omega)
  --> l : eng_lo j 0 ≤ pair j 0;  u : pair j 0 ≤ eng_hi j 0
  rw [mul_neg, eng_ip, neg_le_neg_iff, min_le_iff]
  --> ⊢ c * eng_lo j 0 ≤ c * pair j 0 ∨ c * eng_hi j 0 ≤ c * pair j 0
  exact (le_total 0 c).imp (mul_le_mul_of_nonneg_left l) (mul_le_mul_of_nonpos_left u)

end Ok

end
end CS.Eng

end

section -- Eng.Frame


/-! The one check of tier 1 that needs `H0`. The engine makes it. -/

open Finset Numerics CS.Eng

noncomputable def Numerics.stab_H0 (t w a b : ℕ) : ℝ := (job (stab_run t + 4)).mid (stab_low t) w a w b

namespace CS.Eng

structure Frame (t : ℕ) : Prop where
  out : ∀ w < stab_n t, ∀ v < 2, ∀ u < 2, stab_hb t w v u ≤ ∑ a ∈ range (stab_D t), ∑ b ∈ range (stab_D t), stab_hc t w v u a b * stab_H0 t w a b

theorem Ok.frame (h : Ok) {t} (l : stab_live t = 1) (lt : t < stab_T := by omega) : Frame t := by
  obtain ⟨j, e, hj, j5, ht, E⟩ : ∃ j, stab_run t + 4 = j ∧ (4 ≤ j ∧ j < 36) ∧ ¬5 < j ∧ (5 - j) * (eng_K 2 + 1) + stab_low t = t ∧
      ∀ i < 4, eng_job j i = 2 * stab_run t + i % 2 := by
    unfold stab_run stab_low; /-> ⊢ ∃ j, (if t ≤ eng_K 2 then 1 else 0) + 4 = j ∧ (4 ≤ j ∧ j < 36) ∧ ¬5 < j ∧ ((5 - j) * (eng_K 2 + 1) + if t ≤ eng_K 2 then t else t - (eng_K 2 + 1)) = t ∧ ∀ i < 4, eng_job j i = (2 * if t ≤ eng_K 2 then 1 else 0) + i % 2 -/ split <;> exact ⟨_, rfl, by decide, by decide, by omega, by decide⟩
  have hk : stab_low t < eng_K (eng_job j 0) := E 0 four_pos ▸ of_test l
  have F := of_test ((of_test (h.2 j hj)).2.1.resolve_left j5 _ ((job_grid hj).1 ▸ hk))
  obtain ⟨_, _, T⟩ := h.fast hj
  --> w✝¹ : ℕ → ℕ → ℕ → ℕ → ℕ × ℕ;  w✝ : ℕ → ℕ → (ℕ → ℕ × ℕ) → (ℕ → ℕ × ℕ) → ℕ × ℕ
  --> T : Table j (eng_K (eng_job j 0)) (words j) (Near (eng_kind j)) w✝¹ w✝
  rw [ht] at F
  --> F : stab_T ≤ t ∨ ∀ w_ < stab_n t, ∀ v_ < 2, ∀ u_ < 2, stab_hb t w_ v_ u_ + ∑ a_ ∈ range (stab_D t), ∑ b_ ∈ range (stab_D t), eng_most (-stab_hc t w_ v_ u_ a_ b_ * (fun q_ u_ v_ a_ b_ => have p_ := eng_at q_ u_ v_ a_ b_; eng_value (eng_task.T_ (eng_start j) (eng_kind j) (2 * p_)) (eng_task.T_ (eng_start j) (eng_kind j) (2 * p_ + 1))) (128 * stab_low t + j + 64) w_ w_ a_ b_) (eng_up (2 * stab_low t + eng_kind j)) ≤ 0
  refine ⟨fun w hw v hv u hu => le_of_sub_nonpos (le_trans ?_ (F.resolve_left lt.not_ge w hw v hv u hu))⟩
  --> w : ℕ;  hw : w < stab_n t;  v : ℕ;  hv : v < 2;  u : ℕ;  hu : u < 2  ⊢ (long)
  simp only [sub_eq_add_neg, ← sum_neg_distrib, ← neg_mul, stab_H0, e]; gcongr with a ha b hb
  --> a : ℕ;  ha : a ∈ range (stab_D t);  b : ℕ;  hb : b ∈ range (stab_D t)
  --> ⊢ -stab_hc t w v u a b * (job j).mid (stab_low t) w a w b ≤ eng_most (-stab_hc t w v u a b * eng_value (eng_task.T_ (eng_start j) (eng_kind j) (2 * eng_at (128 * stab_low t + j + 64) w w a b)) (eng_task.T_ (eng_start j) (eng_kind j) (2 * eng_at (128 * stab_low t + j + 64) w w a b + 1))) (eng_up (2 * stab_low t + eng_kind j))
  replace hw : w < stab_all t := by unfold stab_n at hw; /-> hw : w < (stab_all t + 1) / 2 -/ omega
  refine ((T.mid (by omega) (h.job_valid hj.2) rfl (h.laid hj.2) hk ?_ ?_ ?_ ?_).within (h.power hj _ (Nat.lt_succ_of_lt hk))).most _ <;>
    rw [mem_range] at ha hb <;> simpa [job, E]

end CS.Eng

end

section -- Stab.Glue



/-! Written by stab/dsl.py. -/

namespace CS.Stab
open Matrix Kronecker
noncomputable section

open Numerics
set_option simprocs false
set_option maxHeartbeats 200000
abbrev lev (t : ℕ) : Lev where
  n := stab_n (t)
  D := stab_D (t)
  F := stab_F (t)
  q := stab_q (t)
  I := stab_I (t)
  Jx := stab_Jx (t)
  nb := stab_nb (t)
  Lz := stab_Lz (t)
  Lg := stab_Lg (t)
  Lk := stab_Lk (t)
  low := stab_low (t)
  run := stab_run (t)
  no := stab_n (t + 1)
  Do := stab_D (t + 1)
  Fo := stab_F (t + 1)
  m := stab_m_ (t)
  Z i0 i1 i2 := stab_Z_ (t) (i0) (i1) (i2)
  P i3 i4 := stab_P_ (t) (i3) (i4)
  E0 i5 i6 := stab_E0_ (t) (i5) (i6)
  be i7 i8 i9 := stab_be_ (t) (i7) (i8) (i9)
  gi := stab_gi_ (t)
  go := stab_go_ (t)
  yk := stab_yk_ (t)
  dc := stab_dc_ (t)
  dn i10 := stab_dn_ (t) (i10)
  rnd i0 := stab_rnd (t) (i0)
  hh := stab_H (stab_pos (0) (t) + 0)
  Hh i0 i1 := stab_H (stab_pos (1) (t) + (i1 * (stab_D (t) + 1) + i0))
  sc i2 := stab_H (stab_pos (2) (t) + i2)
  Nl i3 i4 := stab_H (stab_pos (3) (t) + (i4 * stab_D (t) + i3))
  Nu i5 i6 := stab_H (stab_pos (4) (t) + (i6 * stab_D (t) + i5))
  Wt i7 i8 := stab_H (stab_pos (5) (t) + (i8 * stab_q (t) + i7))
  Wq i9 i10 := stab_H (stab_pos (6) (t) + (i10 * stab_q (t) + i9))
  W0 i11 i12 := stab_H (stab_pos (7) (t) + ((i12.1 * (stab_D (t) + 1) + i12.2) * (stab_q (t) * (stab_D (t) + 1)) + (i11.1 * (stab_D (t) + 1) + i11.2)))
  tm i13 := stab_H (stab_pos (8) (t) + (i13.1 * (stab_D (t) + 1) + i13.2))
  xy := stab_H (stab_pos (9) (t) + 0)
  V i14 i15 := stab_H (stab_pos (10) (t) + (i15 * (stab_F (t + 1) * stab_q (t)) + (i14.1 * stab_q (t) + i14.2)))
  oi i16 := stab_H (stab_pos (11) (t) + i16)
  pF i17 := stab_H (stab_pos (12) (t) + i17)
  L i18 i19 := stab_H (stab_pos (13) (t) + (i19 * stab_F (t) + i18))
  N i20 i21 := stab_H (stab_pos (14) (t) + ((i21.1 * (stab_D (t) + 1) + i21.2) * (stab_F (t) * (stab_D (t) + 1)) + (i20.1 * (stab_D (t) + 1) + i20.2)))
  bm := stab_H (stab_pos (15) (t) + 0)
  lx i22 i23 := stab_H (stab_pos (16) (t) + (i23 * stab_n (t + 1) + i22))
  lb i24 i25 i26 := stab_H (stab_pos (17) (t) + (((i26.1 * 2 + i26.2) * 2 + i25) * stab_n (t + 1) + i24))
  zs i0 := Lev.Impl.pick _ i0 (stab_raw (stab_pos (18) (t) + i0))
  gz i1 := Lev.Impl.pick _ i1 (stab_raw (stab_pos (19) (t) + i1))
  kw i2 i3 := Lev.Impl.pick _ i3 (stab_raw (stab_pos (20) (t) + (i2 * stab_Lk (t) + i3)))
  G0 w i0 i1 := stab_G0_ (t) (w) (i0) (i1)
  H0 w i2 i3 := stab_H0 (t) (w) (i2) (i3)
  fh w i0 i1 := stab_H (stab_pos (21) (t) + ((i1 * 2 + i0) * stab_n (t) + w))
  c1 w i2 := stab_H (stab_pos (22) (t) + (i2 * stab_n (t) + w))
  ig w i3 i4 := stab_H (stab_pos (23) (t) + ((i4 * 2 + i3) * stab_n (t) + w))
  ab w i5 := stab_H (stab_pos (24) (t) + (i5 * stab_n (t) + w))
  nu w i6 := stab_H (stab_pos (25) (t) + (i6 * stab_n (t) + w))
  mu w i7 i8 := stab_H (stab_pos (26) (t) + ((i8 * 2 + i7) * stab_n (t) + w))
  rho w i9 i10 := stab_H (stab_pos (27) (t) + ((i10 * 2 + i9) * stab_n (t) + w))
  cp w i11 := stab_H (stab_pos (28) (t) + (i11 * stab_n (t) + w))
  R w i12 i13 := stab_H (stab_pos (29) (t) + ((i13 * 2 + i12) * stab_n (t) + w))
  phi w i14 := stab_H (stab_pos (30) (t) + (i14 * stab_n (t) + w))
  U w i15 i16 := stab_H (stab_pos (31) (t) + ((i16 * stab_I (t) + i15) * stab_n (t) + w))
  bq w := stab_H (stab_pos (32) (t) + w)
  gs w i0 i1 i2 i3 := stab_H (stab_pos (33) (t) + ((((i3 * stab_I (t) + i2) * 2 + i1) * 2 + i0) * stab_n (t) + w))
  gm w i4 i5 i6 := stab_H (stab_pos (34) (t) + (((i6 * stab_I (t) + i5) * 2 + i4) * stab_n (t) + w))
  eb w i7 := stab_H (stab_pos (35) (t) + (i7 * stab_n (t) + w))
  fl w i8 i9 := stab_H (stab_pos (36) (t) + ((i9 * 2 + i8) * stab_n (t) + w))
  A0 w i10 i11 := stab_H (stab_pos (37) (t) + ((i11 * stab_F (t + 1) + i10) * stab_n (t) + w))
  de w := stab_H (stab_pos (38) (t) + w)
  yv w i12 := stab_H (stab_pos (39) (t) + ((i12.1 * stab_q (t) + i12.2) * stab_n (t) + w))
  Km w i13 i14 := stab_H (stab_pos (40) (t) + ((i14 * stab_F (t) + i13) * stab_n (t) + w))
  K w i15 i16 := stab_H (stab_pos (41) (t) + ((i16 * stab_F (t) + i15) * stab_n (t) + w))
  eM w := stab_H (stab_pos (42) (t) + w)
  ek w i17 := stab_H (stab_pos (43) (t) + (i17 * stab_n (t) + w))
  eh w i18 i19 := stab_H (stab_pos (44) (t) + ((i19 * 2 + i18) * stab_n (t) + w))
  fq w i20 i21 := stab_H (stab_pos (45) (t) + ((i21 * 2 + i20) * stab_n (t) + w))
  Mh w i22 i23 i24 := stab_H (stab_pos (46) (t) + (((i24 * (stab_D (t) + 1) + i23) * 2 + i22) * stab_n (t) + w))
  sco i0 := stab_H (stab_pos (2) (t + 1) + i0)
  Nlo i1 i2 := stab_H (stab_pos (3) (t + 1) + (i2 * stab_D (t + 1) + i1))
  Nuo i3 i4 := stab_H (stab_pos (4) (t + 1) + (i4 * stab_D (t + 1) + i3))
  Lo i5 i6 := stab_H (stab_pos (13) (t + 1) + (i6 * stab_F (t + 1) + i5))
  No i7 i8 := stab_H (stab_pos (14) (t + 1) + ((i8.1 * (stab_D (t + 1) + 1) + i8.2) * (stab_F (t + 1) * (stab_D (t + 1) + 1)) + (i7.1 * (stab_D (t + 1) + 1) + i7.2)))
  Ko i9 i10 i11 := stab_H (stab_pos (41) (t + 1) + ((i11 * stab_F (t + 1) + i10) * stab_n (t + 1) + i9))
  c1o i12 i13 := stab_H (stab_pos (22) (t + 1) + (i13 * stab_n (t + 1) + i12))
  igo i14 i15 i16 := stab_H (stab_pos (23) (t + 1) + ((i16 * 2 + i15) * stab_n (t + 1) + i14))
  pFo i17 := stab_H (stab_pos (12) (t + 1) + i17)
  hho := stab_H (stab_pos (0) (t + 1) + 0)
  Hho i18 i19 := stab_H (stab_pos (1) (t + 1) + (i19 * (stab_D (t + 1) + 1) + i18))
  eMo i20 := stab_H (stab_pos (42) (t + 1) + i20)
  eko i21 i22 := stab_H (stab_pos (43) (t + 1) + (i22 * stab_n (t + 1) + i21))
  Mho i23 i24 i25 i26 := stab_H (stab_pos (46) (t + 1) + (((i26 * (stab_D (t + 1) + 1) + i25) * 2 + i24) * stab_n (t + 1) + i23))
def Claims : Prop := ((((Numerics.«stab_claim» (Numerics.«eng_K» (2 : ℕ)) (-(3 : ℝ)) Numerics.«stab_top») = (1 : ℕ)) ∧ (((Numerics.«stab_top» + (Numerics.«stab_gi_» (Numerics.«eng_K» (2 : ℕ)))) ≤ Numerics.«stab_lam») ∧ (((1 : ℝ) / (Numerics.«stab_gi_» (Numerics.«eng_K» (2 : ℕ)))) ≤ … (the rest restates the numerics in Lean)
def Checks : Prop := (∀ «t_» : ℕ, «t_» < Numerics.«stab_T» → (((Numerics.«stab_live» «t_») = (0 : ℕ)) ∨ (∀ «k_» : ℕ, «k_» < (92 : ℕ) → (∀ «a_» : ℕ, «a_» < (Numerics.«stab_loop» «k_» (0 : ℕ) «t_») → (∀ «b_» : ℕ, «b_» < (Numerics.«stab_loop» «k_» (1 : ℕ) «t_») → (∀ «c_» : ℕ, «c_» < (Numerics.«stab_loop» «k_» (2 : ℕ) «t_») → (∀ «d_» : ℕ, «d_» < (Numerics.«stab_loop» «k_» (3 : ℕ) «t_») → (((Numerics.«stab_need» «k_» «t_» «a_» «b_» «c_» «d_») = (1 : ℕ)) ∨ (((1 : ℕ) < (Numerics.«stab_need» «k_» «t_» «a_» «b_» «c_» «d_»)) ∧ (Numerics.psd ((Numerics.«stab_need» «k_» «t_» «a_» «b_» «c_» «d_») - (2 : ℕ)) fun «i_» «j_» : ℕ => (Numerics.«stab_entry» «k_» «t_» «a_» «b_» «c_» «i_» «j_»)))))))))))
def Plain : Prop := (∀ «t_» : ℕ, «t_» < Numerics.«stab_T» → (((Numerics.«stab_live» «t_») = (0 : ℕ)) ∨ ((((((0 : ℕ) < (Numerics.«stab_n» «t_»)) ∧ ((0 : ℕ) < (Numerics.«stab_Do» «t_»))) ∧ ((Numerics.«stab_Do» «t_») ≤ (Numerics.«stab_q» «t_»))) ∧ (((0 : ℕ) < (Numerics.«stab_low» «t_»)) ∨ … (the rest restates the numerics in Lean)
theorem Checks.plain (H : Checks) : Plain := fun t h => (H t h).imp_right fun H =>
  have H : ∀ k < 92, ∀ a < stab_loop k 0 t, ∀ b < stab_loop k 1 t, ∀ c < stab_loop k 2 t, ∀ d < stab_loop k 3 t, Lev.Impl.Need (stab_need k t a b c d) (stab_entry k t a b c) := fun k h a ha b hb c hc d hd => Lev.Impl.Need.mk (H k h a ha b hb c hc d hd); ⟨
  ⟨⟨⟨(H 0 (Nat.le_of_ble_eq_true rfl) 0 Nat.one_pos 0 Nat.one_pos 0 Nat.one_pos 0 Nat.one_pos) |>.l rfl |>.l rfl |>.l rfl |>.l rfl |>.l rfl |>.l rfl |>.atom, (H 1 (Nat.le_of_ble_eq_true rfl) 0 Nat.one_pos 0 Nat.one_pos 0 Nat.one_pos 0 Nat.one_pos) |>.l rfl |>.l rfl |>.l rfl |>.l rfl |>.l rfl |>.r rfl |>.atom⟩, (H 2 (Nat.le_of_ble_eq_true rfl) 0 Nat.one_pos 0 Nat.one_pos 0 Nat.one_pos 0 Nat.one_pos) |>.l rfl |>.l rfl |>.l rfl |>.l rfl |>.r rfl |>.l rfl |>.atom⟩, or_iff_not_imp_left.2 fun g0 => (H 3 (Nat.le_of_ble_eq_true rfl) 0 Nat.one_pos 0 Nat.one_pos 0 Nat.one_pos 0 Nat.one_pos) |>.l rfl |>.l rfl |>.l rfl |>.l rfl |>.r rfl |>.r rfl |>.l rfl |>.skip g0 |>.atom⟩,
  fun i0 h0 => (H 4 (Nat.le_of_ble_eq_true rfl) i0 h0 0 Nat.one_pos 0 Nat.one_pos 0 Nat.one_pos) |>.l rfl |>.l rfl |>.l rfl |>.l rfl |>.r rfl |>.r rfl |>.r rfl |>.atom,
  fun i0 h0 => fun i1 h1 => ⟨(H 5 (Nat.le_of_ble_eq_true rfl) i0 h0 i1 h1 0 Nat.one_pos 0 Nat.one_pos) |>.l rfl |>.l rfl |>.l rfl |>.r rfl |>.l rfl |>.l rfl |>.atom, (H 6 (Nat.le_of_ble_eq_true rfl) i0 h0 i1 h1 0 Nat.one_pos 0 Nat.one_pos) |>.l rfl |>.l rfl |>.l rfl |>.r rfl |>.l rfl |>.r rfl |>.l rfl |>.atom⟩,
  (H 7 (Nat.le_of_ble_eq_true rfl) 0 Nat.one_pos 0 Nat.one_pos 0 Nat.one_pos 0 Nat.one_pos) |>.l rfl |>.l rfl |>.l rfl |>.r rfl |>.l rfl |>.r rfl |>.r rfl |>.psd,
  fun i0 h0 => ⟨(H 8 (Nat.le_of_ble_eq_true rfl) i0 h0 0 Nat.one_pos 0 Nat.one_pos 0 Nat.one_pos) |>.l rfl |>.l rfl |>.l rfl |>.r rfl |>.r rfl |>.l rfl |>.atom, fun i1 h1 => or_iff_not_imp_left.2 fun g0 => (H 9 (Nat.le_of_ble_eq_true rfl) i0 h0 i1 h1 0 Nat.one_pos 0 Nat.one_pos) |>.l rfl |>.l rfl |>.l rfl |>.r rfl |>.r rfl |>.r rfl |>.l rfl |>.skip g0 |>.atom⟩,
  fun i0 h0 => fun i1 h1 => (H 10 (Nat.le_of_ble_eq_true rfl) i0 h0 i1 h1 0 Nat.one_pos 0 Nat.one_pos) |>.l rfl |>.l rfl |>.l rfl |>.r rfl |>.r rfl |>.r rfl |>.r rfl |>.atom,
  fun i0 h0 => fun i1 h1 => (H 11 (Nat.le_of_ble_eq_true rfl) i0 h0 i1 h1 0 Nat.one_pos 0 Nat.one_pos) |>.l rfl |>.l rfl |>.r rfl |>.l rfl |>.l rfl |>.l rfl |>.atom,
  fun i0 h0 => (H 12 (Nat.le_of_ble_eq_true rfl) i0 h0 0 Nat.one_pos 0 Nat.one_pos 0 Nat.one_pos) |>.l rfl |>.l rfl |>.r rfl |>.l rfl |>.l rfl |>.r rfl |>.l rfl |>.atom,
  (H 13 (Nat.le_of_ble_eq_true rfl) 0 Nat.one_pos 0 Nat.one_pos 0 Nat.one_pos 0 Nat.one_pos) |>.l rfl |>.l rfl |>.r rfl |>.l rfl |>.l rfl |>.r rfl |>.r rfl |>.psd,
  ⟨⟨⟨fun i0 h0 => fun i1 h1 => fun i2 h2 => fun i3 h3 => or_iff_not_imp_left.2 fun g0 => (H 14 (Nat.le_of_ble_eq_true rfl) i0 h0 i1 h1 i2 h2 i3 h3) |>.l rfl |>.l rfl |>.r rfl |>.l rfl |>.r rfl |>.l rfl |>.skip g0 |>.atom, fun i0 h0 => fun i1 h1 => fun i2 h2 => fun i3 h3 => or_iff_not_imp_left.2 fun g0 => (H 15 (Nat.le_of_ble_eq_true rfl) i0 h0 i1 h1 i2 h2 i3 h3) |>.l rfl |>.l rfl |>.r rfl |>.l rfl |>.r rfl |>.r rfl |>.l rfl |>.skip g0 |>.atom⟩, fun i0 h0 => fun i1 h1 => or_iff_not_imp_left.2 fun g0 => (H 16 (Nat.le_of_ble_eq_true rfl) i0 h0 i1 h1 0 Nat.one_pos 0 Nat.one_pos) |>.l rfl |>.l rfl |>.r rfl |>.l rfl |>.r rfl |>.r rfl |>.r rfl |>.skip g0 |>.atom⟩, fun i0 h0 => fun i1 h1 => or_iff_not_imp_left.2 fun g0 => (H 17 (Nat.le_of_ble_eq_true rfl) i0 h0 i1 h1 0 Nat.one_pos 0 Nat.one_pos) |>.l rfl |>.l rfl |>.r rfl |>.r rfl |>.l rfl |>.l rfl |>.skip g0 |>.atom⟩,
  or_iff_not_imp_left.2 fun g0 => (H 18 (Nat.le_of_ble_eq_true rfl) 0 Nat.one_pos 0 Nat.one_pos 0 Nat.one_pos 0 Nat.one_pos) |>.l rfl |>.l rfl |>.r rfl |>.r rfl |>.l rfl |>.r rfl |>.l rfl |>.skip g0 |>.atom,
  fun i0 h0 => fun i1 h1 => ⟨⟨⟨(H 19 (Nat.le_of_ble_eq_true rfl) i0 h0 i1 h1 0 Nat.one_pos 0 Nat.one_pos) |>.l rfl |>.l rfl |>.r rfl |>.r rfl |>.l rfl |>.r rfl |>.r rfl |>.atom, fun i2 h2 => or_iff_not_imp_left.2 fun g0 => (H 20 (Nat.le_of_ble_eq_true rfl) i0 h0 i1 h1 i2 h2 0 Nat.one_pos) |>.l rfl |>.l rfl |>.r rfl |>.r rfl |>.r rfl |>.l rfl |>.skip g0 |>.atom⟩, (H 21 (Nat.le_of_ble_eq_true rfl) i0 h0 i1 h1 0 Nat.one_pos 0 Nat.one_pos) |>.l rfl |>.l rfl |>.r rfl |>.r rfl |>.r rfl |>.r rfl |>.l rfl |>.atom⟩, (H 22 (Nat.le_of_ble_eq_true rfl) i0 h0 i1 h1 0 Nat.one_pos 0 Nat.one_pos) |>.l rfl |>.l rfl |>.r rfl |>.r rfl |>.r rfl |>.r rfl |>.r rfl |>.atom⟩,
  fun i0 h0 => fun i1 h1 => (H 23 (Nat.le_of_ble_eq_true rfl) i0 h0 i1 h1 0 Nat.one_pos 0 Nat.one_pos) |>.l rfl |>.r rfl |>.l rfl |>.l rfl |>.l rfl |>.l rfl |>.atom,
  fun i0 h0 => fun i1 h1 => fun i2 h2 => ⟨(H 24 (Nat.le_of_ble_eq_true rfl) i0 h0 i1 h1 i2 h2 0 Nat.one_pos) |>.l rfl |>.r rfl |>.l rfl |>.l rfl |>.l rfl |>.r rfl |>.atom, (H 25 (Nat.le_of_ble_eq_true rfl) i0 h0 i1 h1 i2 h2 0 Nat.one_pos) |>.l rfl |>.r rfl |>.l rfl |>.l rfl |>.r rfl |>.l rfl |>.atom⟩,
  fun i0 h0 => fun i1 h1 => fun i2 h2 => fun i3 h3 => (H 26 (Nat.le_of_ble_eq_true rfl) i0 h0 i1 h1 i2 h2 i3 h3) |>.l rfl |>.r rfl |>.l rfl |>.l rfl |>.r rfl |>.r rfl |>.l rfl |>.atom,
  fun i0 h0 => fun i1 h1 => or_iff_not_imp_left.2 fun g0 => (H 27 (Nat.le_of_ble_eq_true rfl) i0 h0 i1 h1 0 Nat.one_pos 0 Nat.one_pos) |>.l rfl |>.r rfl |>.l rfl |>.l rfl |>.r rfl |>.r rfl |>.r rfl |>.skip g0 |>.psd,
  fun i0 h0 => fun i1 h1 => fun i2 h2 => or_iff_not_imp_left.2 fun g0 => (H 28 (Nat.le_of_ble_eq_true rfl) i0 h0 i1 h1 i2 h2 0 Nat.one_pos) |>.l rfl |>.r rfl |>.l rfl |>.r rfl |>.l rfl |>.l rfl |>.skip g0 |>.atom,
  fun i0 h0 => fun i1 h1 => or_iff_not_imp_left.2 fun g0 => ⟨⟨⟨⟨(H 29 (Nat.le_of_ble_eq_true rfl) i0 h0 i1 h1 0 Nat.one_pos 0 Nat.one_pos) |>.l rfl |>.r rfl |>.l rfl |>.r rfl |>.l rfl |>.r rfl |>.l rfl |>.skip g0 |>.atom, (H 30 (Nat.le_of_ble_eq_true rfl) i0 h0 i1 h1 0 Nat.one_pos 0 Nat.one_pos) |>.l rfl |>.r rfl |>.l rfl |>.r rfl |>.l rfl |>.r rfl |>.r rfl |>.skip g0 |>.atom⟩, ⟨⟨⟨(H 31 (Nat.le_of_ble_eq_true rfl) i0 h0 i1 h1 0 Nat.one_pos 0 Nat.one_pos) |>.l rfl |>.r rfl |>.l rfl |>.r rfl |>.r rfl |>.l rfl |>.skip g0 |>.atom, (H 32 (Nat.le_of_ble_eq_true rfl) i0 h0 i1 h1 0 Nat.one_pos 0 Nat.one_pos) |>.l rfl |>.r rfl |>.l rfl |>.r rfl |>.r rfl |>.r rfl |>.l rfl |>.skip g0 |>.atom⟩, (H 33 (Nat.le_of_ble_eq_true rfl) i0 h0 i1 h1 0 Nat.one_pos 0 Nat.one_pos) |>.l rfl |>.r rfl |>.l rfl |>.r rfl |>.r rfl |>.r rfl |>.r rfl |>.skip g0 |>.atom⟩, (H 34 (Nat.le_of_ble_eq_true rfl) i0 h0 i1 h1 0 Nat.one_pos 0 Nat.one_pos) |>.l rfl |>.r rfl |>.r rfl |>.l rfl |>.l rfl |>.l rfl |>.skip g0 |>.atom⟩⟩, (H 35 (Nat.le_of_ble_eq_true rfl) i0 h0 i1 h1 0 Nat.one_pos 0 Nat.one_pos) |>.l rfl |>.r rfl |>.r rfl |>.l rfl |>.l rfl |>.r rfl |>.l rfl |>.skip g0 |>.atom⟩, (H 36 (Nat.le_of_ble_eq_true rfl) i0 h0 i1 h1 0 Nat.one_pos 0 Nat.one_pos) |>.l rfl |>.r rfl |>.r rfl |>.l rfl |>.l rfl |>.r rfl |>.r rfl |>.skip g0 |>.psd⟩,
  fun i0 h0 => ⟨⟨(H 37 (Nat.le_of_ble_eq_true rfl) i0 h0 0 Nat.one_pos 0 Nat.one_pos 0 Nat.one_pos) |>.l rfl |>.r rfl |>.r rfl |>.l rfl |>.r rfl |>.l rfl |>.atom, (H 38 (Nat.le_of_ble_eq_true rfl) i0 h0 0 Nat.one_pos 0 Nat.one_pos 0 Nat.one_pos) |>.l rfl |>.r rfl |>.r rfl |>.l rfl |>.r rfl |>.r rfl |>.l rfl |>.atom⟩, ⟨⟨⟨⟨(H 39 (Nat.le_of_ble_eq_true rfl) i0 h0 0 Nat.one_pos 0 Nat.one_pos 0 Nat.one_pos) |>.l rfl |>.r rfl |>.r rfl |>.l rfl |>.r rfl |>.r rfl |>.r rfl |>.atom, (H 40 (Nat.le_of_ble_eq_true rfl) i0 h0 0 Nat.one_pos 0 Nat.one_pos 0 Nat.one_pos) |>.l rfl |>.r rfl |>.r rfl |>.r rfl |>.l rfl |>.l rfl |>.atom⟩, (H 41 (Nat.le_of_ble_eq_true rfl) i0 h0 0 Nat.one_pos 0 Nat.one_pos 0 Nat.one_pos) |>.l rfl |>.r rfl |>.r rfl |>.r rfl |>.l rfl |>.r rfl |>.l rfl |>.atom⟩, (H 42 (Nat.le_of_ble_eq_true rfl) i0 h0 0 Nat.one_pos 0 Nat.one_pos 0 Nat.one_pos) |>.l rfl |>.r rfl |>.r rfl |>.r rfl |>.l rfl |>.r rfl |>.r rfl |>.atom⟩, (H 43 (Nat.le_of_ble_eq_true rfl) i0 h0 0 Nat.one_pos 0 Nat.one_pos 0 Nat.one_pos) |>.l rfl |>.r rfl |>.r rfl |>.r rfl |>.r rfl |>.l rfl |>.atom⟩⟩,
  fun i0 h0 => fun i1 h1 => ⟨⟨(H 44 (Nat.le_of_ble_eq_true rfl) i0 h0 i1 h1 0 Nat.one_pos 0 Nat.one_pos) |>.l rfl |>.r rfl |>.r rfl |>.r rfl |>.r rfl |>.r rfl |>.l rfl |>.atom, (H 45 (Nat.le_of_ble_eq_true rfl) i0 h0 i1 h1 0 Nat.one_pos 0 Nat.one_pos) |>.l rfl |>.r rfl |>.r rfl |>.r rfl |>.r rfl |>.r rfl |>.r rfl |>.atom⟩, (H 46 (Nat.le_of_ble_eq_true rfl) i0 h0 i1 h1 0 Nat.one_pos 0 Nat.one_pos) |>.r rfl |>.l rfl |>.l rfl |>.l rfl |>.l rfl |>.l rfl |>.atom⟩,
  fun i0 h0 => fun i1 h1 => fun i2 h2 => (H 47 (Nat.le_of_ble_eq_true rfl) i0 h0 i1 h1 i2 h2 0 Nat.one_pos) |>.r rfl |>.l rfl |>.l rfl |>.l rfl |>.l rfl |>.r rfl |>.atom,
  fun i0 h0 => fun i1 h1 => ⟨⟨(H 48 (Nat.le_of_ble_eq_true rfl) i0 h0 i1 h1 0 Nat.one_pos 0 Nat.one_pos) |>.r rfl |>.l rfl |>.l rfl |>.l rfl |>.r rfl |>.l rfl |>.atom, fun i2 h2 => fun i3 h3 => or_iff_not_imp_left.2 fun g0 => (H 49 (Nat.le_of_ble_eq_true rfl) i0 h0 i1 h1 i2 h2 i3 h3) |>.r rfl |>.l rfl |>.l rfl |>.l rfl |>.r rfl |>.r rfl |>.l rfl |>.skip g0 |>.atom⟩, fun i2 h2 => fun i3 h3 => or_iff_not_imp_left.2 fun g0 => (H 50 (Nat.le_of_ble_eq_true rfl) i0 h0 i1 h1 i2 h2 i3 h3) |>.r rfl |>.l rfl |>.l rfl |>.l rfl |>.r rfl |>.r rfl |>.r rfl |>.skip g0 |>.atom⟩,
  fun i0 h0 => fun i1 h1 => (H 51 (Nat.le_of_ble_eq_true rfl) i0 h0 i1 h1 0 Nat.one_pos 0 Nat.one_pos) |>.r rfl |>.l rfl |>.l rfl |>.r rfl |>.l rfl |>.l rfl |>.atom,
  fun i0 h0 => fun i1 h1 => fun i2 h2 => ⟨(H 52 (Nat.le_of_ble_eq_true rfl) i0 h0 i1 h1 i2 h2 0 Nat.one_pos) |>.r rfl |>.l rfl |>.l rfl |>.r rfl |>.l rfl |>.r rfl |>.l rfl |>.atom, (H 53 (Nat.le_of_ble_eq_true rfl) i0 h0 i1 h1 i2 h2 0 Nat.one_pos) |>.r rfl |>.l rfl |>.l rfl |>.r rfl |>.l rfl |>.r rfl |>.r rfl |>.atom⟩,
  fun i0 h0 => (H 54 (Nat.le_of_ble_eq_true rfl) i0 h0 0 Nat.one_pos 0 Nat.one_pos 0 Nat.one_pos) |>.r rfl |>.l rfl |>.l rfl |>.r rfl |>.r rfl |>.l rfl |>.psd,
  fun i0 h0 => ⟨(H 55 (Nat.le_of_ble_eq_true rfl) i0 h0 0 Nat.one_pos 0 Nat.one_pos 0 Nat.one_pos) |>.r rfl |>.l rfl |>.l rfl |>.r rfl |>.r rfl |>.r rfl |>.l rfl |>.atom, (H 56 (Nat.le_of_ble_eq_true rfl) i0 h0 0 Nat.one_pos 0 Nat.one_pos 0 Nat.one_pos) |>.r rfl |>.l rfl |>.l rfl |>.r rfl |>.r rfl |>.r rfl |>.r rfl |>.atom⟩,
  fun i0 h0 => fun i1 h1 => fun i2 h2 => (H 57 (Nat.le_of_ble_eq_true rfl) i0 h0 i1 h1 i2 h2 0 Nat.one_pos) |>.r rfl |>.l rfl |>.r rfl |>.l rfl |>.l rfl |>.l rfl |>.psd,
  fun i0 h0 => fun i1 h1 => (H 58 (Nat.le_of_ble_eq_true rfl) i0 h0 i1 h1 0 Nat.one_pos 0 Nat.one_pos) |>.r rfl |>.l rfl |>.r rfl |>.l rfl |>.l rfl |>.r rfl |>.l rfl |>.psd,
  fun i0 h0 => fun i1 h1 => ⟨(H 59 (Nat.le_of_ble_eq_true rfl) i0 h0 i1 h1 0 Nat.one_pos 0 Nat.one_pos) |>.r rfl |>.l rfl |>.r rfl |>.l rfl |>.l rfl |>.r rfl |>.r rfl |>.atom, (H 60 (Nat.le_of_ble_eq_true rfl) i0 h0 i1 h1 0 Nat.one_pos 0 Nat.one_pos) |>.r rfl |>.l rfl |>.r rfl |>.l rfl |>.r rfl |>.l rfl |>.psd⟩,
  fun i0 h0 => fun i1 h1 => fun i2 h2 => or_iff_not_imp_left.2 fun g0 => (H 61 (Nat.le_of_ble_eq_true rfl) i0 h0 i1 h1 i2 h2 0 Nat.one_pos) |>.r rfl |>.l rfl |>.r rfl |>.l rfl |>.r rfl |>.r rfl |>.l rfl |>.skip g0 |>.atom,
  or_iff_not_imp_left.2 fun g0 => ⟨⟨(H 62 (Nat.le_of_ble_eq_true rfl) 0 Nat.one_pos 0 Nat.one_pos 0 Nat.one_pos 0 Nat.one_pos) |>.r rfl |>.l rfl |>.r rfl |>.l rfl |>.r rfl |>.r rfl |>.r rfl |>.skip g0 |>.atom, (H 63 (Nat.le_of_ble_eq_true rfl) 0 Nat.one_pos 0 Nat.one_pos 0 Nat.one_pos 0 Nat.one_pos) |>.r rfl |>.l rfl |>.r rfl |>.r rfl |>.l rfl |>.l rfl |>.skip g0 |>.atom⟩, (H 64 (Nat.le_of_ble_eq_true rfl) 0 Nat.one_pos 0 Nat.one_pos 0 Nat.one_pos 0 Nat.one_pos) |>.r rfl |>.l rfl |>.r rfl |>.r rfl |>.l rfl |>.r rfl |>.l rfl |>.skip g0 |>.atom⟩,
  or_iff_not_imp_left.2 fun g0 => ⟨⟨(H 65 (Nat.le_of_ble_eq_true rfl) 0 Nat.one_pos 0 Nat.one_pos 0 Nat.one_pos 0 Nat.one_pos) |>.r rfl |>.l rfl |>.r rfl |>.r rfl |>.l rfl |>.r rfl |>.r rfl |>.skip g0 |>.atom, (H 66 (Nat.le_of_ble_eq_true rfl) 0 Nat.one_pos 0 Nat.one_pos 0 Nat.one_pos 0 Nat.one_pos) |>.r rfl |>.l rfl |>.r rfl |>.r rfl |>.r rfl |>.l rfl |>.skip g0 |>.psd⟩, or_iff_not_imp_left.2 fun g1 => (H 67 (Nat.le_of_ble_eq_true rfl) 0 Nat.one_pos 0 Nat.one_pos 0 Nat.one_pos 0 Nat.one_pos) |>.r rfl |>.l rfl |>.r rfl |>.r rfl |>.r rfl |>.r rfl |>.l rfl |>.skip g0 |>.skip g1 |>.psd⟩,
  or_iff_not_imp_left.2 fun g0 => (H 68 (Nat.le_of_ble_eq_true rfl) 0 Nat.one_pos 0 Nat.one_pos 0 Nat.one_pos 0 Nat.one_pos) |>.r rfl |>.l rfl |>.r rfl |>.r rfl |>.r rfl |>.r rfl |>.r rfl |>.skip g0 |>.psd,
  fun i0 h0 => or_iff_not_imp_left.2 fun g0 => (H 69 (Nat.le_of_ble_eq_true rfl) i0 h0 0 Nat.one_pos 0 Nat.one_pos 0 Nat.one_pos) |>.r rfl |>.r rfl |>.l rfl |>.l rfl |>.l rfl |>.l rfl |>.skip g0 |>.atom,
  fun i0 h0 => or_iff_not_imp_left.2 fun g0 => (H 70 (Nat.le_of_ble_eq_true rfl) i0 h0 0 Nat.one_pos 0 Nat.one_pos 0 Nat.one_pos) |>.r rfl |>.r rfl |>.l rfl |>.l rfl |>.l rfl |>.r rfl |>.skip g0 |>.atom,
  fun i0 h0 => fun i1 h1 => fun i2 h2 => (H 71 (Nat.le_of_ble_eq_true rfl) i0 h0 i1 h1 i2 h2 0 Nat.one_pos) |>.r rfl |>.r rfl |>.l rfl |>.l rfl |>.r rfl |>.l rfl |>.atom,
  (H 72 (Nat.le_of_ble_eq_true rfl) 0 Nat.one_pos 0 Nat.one_pos 0 Nat.one_pos 0 Nat.one_pos) |>.r rfl |>.r rfl |>.l rfl |>.l rfl |>.r rfl |>.r rfl |>.l rfl |>.psd,
  ⟨(H 73 (Nat.le_of_ble_eq_true rfl) 0 Nat.one_pos 0 Nat.one_pos 0 Nat.one_pos 0 Nat.one_pos) |>.r rfl |>.r rfl |>.l rfl |>.l rfl |>.r rfl |>.r rfl |>.r rfl |>.psd, ⟨(H 74 (Nat.le_of_ble_eq_true rfl) 0 Nat.one_pos 0 Nat.one_pos 0 Nat.one_pos 0 Nat.one_pos) |>.r rfl |>.r rfl |>.l rfl |>.r rfl |>.l rfl |>.l rfl |>.psd, fun i0 h0 => fun i1 h1 => ⟨(H 75 (Nat.le_of_ble_eq_true rfl) i0 h0 i1 h1 0 Nat.one_pos 0 Nat.one_pos) |>.r rfl |>.r rfl |>.l rfl |>.r rfl |>.l rfl |>.r rfl |>.l rfl |>.atom, (H 76 (Nat.le_of_ble_eq_true rfl) i0 h0 i1 h1 0 Nat.one_pos 0 Nat.one_pos) |>.r rfl |>.r rfl |>.l rfl |>.r rfl |>.l rfl |>.r rfl |>.r rfl |>.atom⟩⟩⟩,
  fun i0 h0 => fun i1 h1 => or_iff_not_imp_left.2 fun g0 => ⟨⟨fun i2 h2 => fun i3 h3 => ⟨(H 77 (Nat.le_of_ble_eq_true rfl) i0 h0 i1 h1 i2 h2 i3 h3) |>.r rfl |>.r rfl |>.l rfl |>.r rfl |>.r rfl |>.l rfl |>.skip g0 |>.atom, (H 78 (Nat.le_of_ble_eq_true rfl) i0 h0 i1 h1 i2 h2 i3 h3) |>.r rfl |>.r rfl |>.l rfl |>.r rfl |>.r rfl |>.r rfl |>.l rfl |>.skip g0 |>.atom⟩, (H 79 (Nat.le_of_ble_eq_true rfl) i0 h0 i1 h1 0 Nat.one_pos 0 Nat.one_pos) |>.r rfl |>.r rfl |>.l rfl |>.r rfl |>.r rfl |>.r rfl |>.r rfl |>.skip g0 |>.atom⟩, (H 80 (Nat.le_of_ble_eq_true rfl) i0 h0 i1 h1 0 Nat.one_pos 0 Nat.one_pos) |>.r rfl |>.r rfl |>.r rfl |>.l rfl |>.l rfl |>.l rfl |>.skip g0 |>.psd⟩,
  or_iff_not_imp_left.2 fun g0 => ⟨⟨fun i0 h0 => fun i1 h1 => fun i2 h2 => fun i3 h3 => or_iff_not_imp_left.2 fun g1 => (H 81 (Nat.le_of_ble_eq_true rfl) i0 h0 i1 h1 i2 h2 i3 h3) |>.r rfl |>.r rfl |>.r rfl |>.l rfl |>.l rfl |>.r rfl |>.l rfl |>.skip g0 |>.skip g1 |>.atom, (H 82 (Nat.le_of_ble_eq_true rfl) 0 Nat.one_pos 0 Nat.one_pos 0 Nat.one_pos 0 Nat.one_pos) |>.r rfl |>.r rfl |>.r rfl |>.l rfl |>.l rfl |>.r rfl |>.r rfl |>.skip g0 |>.psd⟩, (H 83 (Nat.le_of_ble_eq_true rfl) 0 Nat.one_pos 0 Nat.one_pos 0 Nat.one_pos 0 Nat.one_pos) |>.r rfl |>.r rfl |>.r rfl |>.l rfl |>.r rfl |>.l rfl |>.skip g0 |>.psd⟩,
  fun i0 h0 => fun i1 h1 => or_iff_not_imp_left.2 fun g0 => ⟨⟨⟨⟨(H 84 (Nat.le_of_ble_eq_true rfl) i0 h0 i1 h1 0 Nat.one_pos 0 Nat.one_pos) |>.r rfl |>.r rfl |>.r rfl |>.l rfl |>.r rfl |>.r rfl |>.l rfl |>.skip g0 |>.atom, (H 85 (Nat.le_of_ble_eq_true rfl) i0 h0 i1 h1 0 Nat.one_pos 0 Nat.one_pos) |>.r rfl |>.r rfl |>.r rfl |>.l rfl |>.r rfl |>.r rfl |>.r rfl |>.skip g0 |>.atom⟩, (H 86 (Nat.le_of_ble_eq_true rfl) i0 h0 i1 h1 0 Nat.one_pos 0 Nat.one_pos) |>.r rfl |>.r rfl |>.r rfl |>.r rfl |>.l rfl |>.l rfl |>.skip g0 |>.atom⟩, (H 87 (Nat.le_of_ble_eq_true rfl) i0 h0 i1 h1 0 Nat.one_pos 0 Nat.one_pos) |>.r rfl |>.r rfl |>.r rfl |>.r rfl |>.l rfl |>.r rfl |>.l rfl |>.skip g0 |>.atom⟩, fun i2 h2 => fun i3 h3 => or_iff_not_imp_left.2 fun g1 => (H 88 (Nat.le_of_ble_eq_true rfl) i0 h0 i1 h1 i2 h2 i3 h3) |>.r rfl |>.r rfl |>.r rfl |>.r rfl |>.l rfl |>.r rfl |>.r rfl |>.skip g0 |>.skip g1 |>.atom⟩,
  fun i0 h0 => fun i1 h1 => or_iff_not_imp_left.2 fun g0 => ⟨⟨(H 89 (Nat.le_of_ble_eq_true rfl) i0 h0 i1 h1 0 Nat.one_pos 0 Nat.one_pos) |>.r rfl |>.r rfl |>.r rfl |>.r rfl |>.r rfl |>.l rfl |>.skip g0 |>.atom, fun i2 h2 => fun i3 h3 => or_iff_not_imp_left.2 fun g1 => (H 90 (Nat.le_of_ble_eq_true rfl) i0 h0 i1 h1 i2 h2 i3 h3) |>.r rfl |>.r rfl |>.r rfl |>.r rfl |>.r rfl |>.r rfl |>.l rfl |>.skip g0 |>.skip g1 |>.atom⟩, (H 91 (Nat.le_of_ble_eq_true rfl) i0 h0 i1 h1 0 Nat.one_pos 0 Nat.one_pos) |>.r rfl |>.r rfl |>.r rfl |>.r rfl |>.r rfl |>.r rfl |>.r rfl |>.skip g0 |>.psd⟩, Nat.one_pos⟩
namespace Lev.Impl
inductive At (t : ℕ) : Lev → Prop | mk : t < stab_T → At t (lev t)
def sz [Lev] (k : ℕ) : ℕ := (if k < 52 then (if k < 26 then (if k < 13 then (if k < 6 then (if k < 3 then (if k < 1 then 0 else (if k < 2 then 1 else q * (D + 1) * (q * (D + 1)))) else (if k < 4 then q * q else (if k < 5 then Fo * q * F else (D + 1) * D))) else (if k < 9 then (if k < 7 then D * D else (if k < 8 then D * (D + 1) else (D + 1) * (D + 1))) else (if k < 11 then (if k < 10 then n * 2 * 2 else n * 2) else (if k < 12 then n * 2 * (D + 1) else n * 2 * D)))) else (if k < 19 then (if k < 16 then (if k < 14 then n * D * D else (if k < 15 then n * 2 * 2 * 2 else D)) else (if k < 17 then q  … (3362 more characters)
theorem reads0 : Reads 0 stab_tab0 stab_row0 := fun _ => rfl

-- Left out here: 31 repetitive declarations (reads1, reads2, reads3, …, reads31).
variable [l : Lev] {t : ℕ} (h : At t l)
include h
theorem read {s L R e} (r : Reads s L R) (k a) (hk : Nat.ble (k + 1) 16 = true) (ha : stab_shape (s * 16 + k) = a) (he : e < sz a) : L (stab_at s k t + e) = R k t e := by obtain ⟨h⟩ := h; /-> h : t < stab_T -/ exact r.eq h hk ha he
theorem n_at : stab_n (t) = n := by cases h; /-> a✝ : t < stab_T -/ rfl
theorem D_at : stab_D (t) = D := by cases h; rfl
theorem F_at : stab_F (t) = F := by cases h; rfl
theorem q_at : stab_q (t) = q := by cases h; rfl
theorem I_at : stab_I (t) = I := by cases h; rfl
theorem Jx_at : stab_Jx (t) = Jx := by cases h; rfl
theorem nb_at : stab_nb (t) = nb := by cases h; rfl
theorem Lz_at : stab_Lz (t) = Lz := by cases h; rfl
theorem Lg_at : stab_Lg (t) = Lg := by cases h; rfl
theorem Lk_at : stab_Lk (t) = Lk := by cases h; rfl
theorem low_at : stab_low (t) = low := by cases h; rfl
theorem run_at : stab_run (t) = run := by cases h; rfl
theorem no_at : stab_n (t + 1) = no := by cases h; rfl
theorem Do_at : stab_D (t + 1) = Do := by cases h; rfl
theorem Fo_at : stab_F (t + 1) = Fo := by cases h; rfl
theorem W0__at : ∀ (i6 : (Fin q)) (i7 : (Fin (D + (1 : ℕ)))) (i8 : (Fin q)) (i9 : (Fin (D + (1 : ℕ)))), stab_H (stab_pos (7) (t) + ((i8.1 * (D + 1) + i9.1) * (q * (D + 1)) + (i6.1 * (D + 1) + i7.1))) = (W0 (i6, i7) (i8, i9)) := by
  intros i6 i7 i8 i9; cases h; /-> a✝ : t < stab_T;  i6 : Fin q;  i7 : Fin (D + 1);  i8 : Fin q;  i9 : Fin (D + 1) -/ rfl
theorem W0_at : ∀ (i2 : (Fin q)) (i3 : (Fin (D + (1 : ℕ)))) (i4 : (Fin q)) (i5 : (Fin (D + (1 : ℕ)))), stab_tab0 (stab_at (0) (0) (t) + ((i2.1 * (D + 1) + i3.1) * (q * (D + 1)) + (i4.1 * (D + 1) + i5.1))) = (W0 (i2, i3) (i4, i5)) := by
  intros i2 i3 i4 i5; rewrite [read h reads0 0 2 rfl rfl (pair_lt (pair_lt i2.2 i3.2) (pair_lt i4.2 i5.2))]; stab_select [stab_row0]; delta stab_W0; /-> i2 : Fin q;  i3 : Fin (D + 1);  i4 : Fin q;  i5 : Fin (D + 1)  ⊢ (have h0_ := stab_d t; stab_H (stab_cell (stab_pos 7 t) (… % h0_) h0_ (((↑i2 * (D + 1) + ↑i3) * (q * (D + 1)) + (↑i4 * (D + 1) + ↑i5)) / h0_))) = W0 (i2, i3) (i4, i5) -/ glue [stab_cell, stab_d] [D_at h, q_at h] [W0__at h]
theorem m__at : stab_m_ (t) = (m) := by
  intros; cases h; rfl
theorem Z__at : ∀ (i10 : (Fin 2)) (i11 : (Fin no)) (i12 : (Fin n)), stab_Z_ (t) (i10.1) (i11.1) (i12.1) = (Z i10 i11 i12) := by
  intros i10 i11 i12; cases h; /-> i10 : Fin 2;  a✝ : t < stab_T;  i11 : Fin no;  i12 : Fin n -/ rfl
theorem P__at : ∀ (i13 : (Fin q)) (i14 : (Fin D)), stab_P_ (t) (i13.1) (i14.1) = (P i13 i14) := by
  intros i13 i14; cases h; /-> a✝ : t < stab_T;  i13 : Fin q;  i14 : Fin D -/ rfl
theorem E0__at : ∀ (i15 : (Fin D)) (i16 : (Fin D)), stab_E0_ (t) (i15.1) (i16.1) = (E0 i15 i16) := by
  intros i15 i16; cases h; /-> a✝ : t < stab_T;  i15 i16 : Fin D -/ rfl
theorem be__at : ∀ (i17 : (Fin nb)) (i18 : (Fin q)) (i19 : (Fin D)), stab_be_ (t) (i17.1) (i18.1) (i19.1) = (be i17 i18 i19) := by
  intros i17 i18 i19; cases h; /-> a✝ : t < stab_T;  i17 : Fin nb;  i18 : Fin q;  i19 : Fin D -/ rfl
theorem gi__at : stab_gi_ (t) = (gi) := by
  intros; cases h; rfl
theorem go__at : stab_go_ (t) = (go) := by
  intros; cases h; rfl
theorem yk__at : stab_yk_ (t) = (yk) := by
  intros; cases h; rfl
theorem dc__at : stab_dc_ (t) = (dc) := by
  intros; cases h; rfl
theorem dn__at : ∀ (i20 : (Fin D)), stab_dn_ (t) (i20.1) = (dn i20) := by
  intros i20; cases h; /-> a✝ : t < stab_T;  i20 : Fin D -/ rfl
theorem rnd_at : ∀ (i21 : ℝ), stab_rnd (t) (i21) = (rnd i21) := by
  intros i21; cases h; /-> i21 : ℝ;  a✝ : t < stab_T -/ rfl
theorem hh_at : stab_H (stab_pos (0) (t) + 0) = (hh) := by
  intros; cases h; rfl
theorem Hh_at : ∀ (i22 : (Fin (D + (1 : ℕ)))) (i23 : (Fin (D + (1 : ℕ)))), stab_H (stab_pos (1) (t) + (i23.1 * (D + 1) + i22.1)) = (Hh i22 i23) := by
  intros i22 i23; cases h; /-> a✝ : t < stab_T;  i22 i23 : Fin (D + 1) -/ rfl
theorem sc_at : ∀ (i24 : (Fin D)), stab_H (stab_pos (2) (t) + i24.1) = (sc i24) := by
  intros i24; cases h; /-> a✝ : t < stab_T;  i24 : Fin D -/ rfl
theorem Nl_at : ∀ (i25 : (Fin D)) (i26 : (Fin D)), stab_H (stab_pos (3) (t) + (i26.1 * D + i25.1)) = (Nl i25 i26) := by
  intros i25 i26; cases h; /-> a✝ : t < stab_T;  i25 i26 : Fin D -/ rfl
theorem Nu_at : ∀ (i27 : (Fin D)) (i28 : (Fin D)), stab_H (stab_pos (4) (t) + (i28.1 * D + i27.1)) = (Nu i27 i28) := by
  intros i27 i28; cases h; /-> a✝ : t < stab_T;  i27 i28 : Fin D -/ rfl
theorem Wt__at : ∀ (i29 : (Fin q)) (i30 : (Fin q)), stab_H (stab_pos (5) (t) + (i30.1 * q + i29.1)) = (Wt i29 i30) := by
  intros i29 i30; cases h; /-> a✝ : t < stab_T;  i29 i30 : Fin q -/ rfl
theorem Wq_at : ∀ (i31 : (Fin q)) (i32 : (Fin q)), stab_H (stab_pos (6) (t) + (i32.1 * q + i31.1)) = (Wq i31 i32) := by
  intros i31 i32; cases h; /-> a✝ : t < stab_T;  i31 i32 : Fin q -/ rfl
theorem tm_at : ∀ (i33 : (Fin q)) (i34 : (Fin (D + (1 : ℕ)))), stab_H (stab_pos (8) (t) + (i33.1 * (D + 1) + i34.1)) = (tm (i33, i34)) := by
  intros i33 i34; cases h; /-> a✝ : t < stab_T;  i33 : Fin q;  i34 : Fin (D + 1) -/ rfl
theorem xy_at : stab_H (stab_pos (9) (t) + 0) = (xy) := by
  intros; cases h; rfl
theorem V__at : ∀ (i35 : (Fin Fo)) (i36 : (Fin q)) (i37 : (Fin F)), stab_H (stab_pos (10) (t) + (i37.1 * (Fo * q) + (i35.1 * q + i36.1))) = (V (i35, i36) i37) := by
  intros i35 i36 i37; cases h; /-> a✝ : t < stab_T;  i35 : Fin Fo;  i36 : Fin q;  i37 : Fin F -/ rfl
theorem oi_at : ∀ (i38 : (Fin F)), stab_H (stab_pos (11) (t) + i38.1) = (oi i38) := by
  intros i38; cases h; /-> a✝ : t < stab_T;  i38 : Fin F -/ rfl
theorem pF_at : ∀ (i39 : (Fin F)), stab_H (stab_pos (12) (t) + i39.1) = (pF i39) := by
  intros i39; cases h; /-> a✝ : t < stab_T;  i39 : Fin F -/ rfl
theorem L_at : ∀ (i40 : (Fin F)) (i41 : (Fin F)), stab_H (stab_pos (13) (t) + (i41.1 * F + i40.1)) = (L i40 i41) := by
  intros i40 i41; cases h; /-> a✝ : t < stab_T;  i40 i41 : Fin F -/ rfl
theorem N_at : ∀ (i42 : (Fin F)) (i43 : (Fin (D + (1 : ℕ)))) (i44 : (Fin F)) (i45 : (Fin (D + (1 : ℕ)))), stab_H (stab_pos (14) (t) + ((i44.1 * (D + 1) + i45.1) * (F * (D + 1)) + (i42.1 * (D + 1) + i43.1))) = (N (i42, i43) (i44, i45)) := by
  intros i42 i43 i44 i45; cases h; /-> a✝ : t < stab_T;  i42 : Fin F;  i43 : Fin (D + 1);  i44 : Fin F;  i45 : Fin (D + 1) -/ rfl
theorem bm_at : stab_H (stab_pos (15) (t) + 0) = (bm) := by
  intros; cases h; rfl
theorem lx_at : ∀ (i46 : (Fin no)) (i47 : (Fin 2)), stab_H (stab_pos (16) (t) + (i47.1 * no + i46.1)) = (lx i46 i47) := by
  intros i46 i47; cases h; /-> i47 : Fin 2;  a✝ : t < stab_T;  i46 : Fin no -/ rfl
theorem lb__at : ∀ (i48 : (Fin no)) (i49 : (Fin 2)) (i50 : (Fin Lk)) (i51 : (Fin 2)), stab_H (stab_pos (17) (t) + (((i50.1 * 2 + i51.1) * 2 + i49.1) * no + i48.1)) = (lb i48 i49 (i50, i51)) := by
  intros i48 i49 i50 i51; cases h; /-> i49 i51 : Fin 2;  a✝ : t < stab_T;  i48 : Fin no;  i50 : Fin Lk -/ rfl
theorem zs_at : ∀ (i52 : (Fin Lz)), stab_zs (t) (i52.1) = ((zs i52).1.1 * (q * (D + 1)) + ((zs i52).2.1.1 * (D + 1) + (zs i52).2.2.1)) := by
  intros i52; cases h; /-> a✝ : t < stab_T;  i52 : Fin Lz -/ exact enc_pick (((Fin <| stab_F (t + 1)) × ((Fin <| stab_q (t)) × (Fin <| (stab_D (t) + (1 : ℕ)))))) i52 _
theorem gz_at : ∀ (i53 : (Fin Lg)), stab_gz (t) (i53.1) = ((gz i53).1.1 * (D + 1) + (gz i53).2.1) := by
  intros i53; cases h; /-> a✝ : t < stab_T;  i53 : Fin Lg -/ exact enc_pick (((Fin <| stab_F (t)) × (Fin <| (stab_D (t) + (1 : ℕ))))) i53 _
theorem kw_at : ∀ (i54 : (Fin no)) (i55 : (Fin Lk)), stab_kw (t) (i54.1) (i55.1) = ((kw i54 i55).1.1 * 2 + (kw i54 i55).2.1) := by
  intros i54 i55; cases h; /-> a✝ : t < stab_T;  i54 : Fin no;  i55 : Fin Lk -/ exact enc_pick (((Fin <| stab_n (t)) × (Fin <| 2))) i55 _
theorem G0__at : ∀ (i56 : (Fin n)) (i57 : (Fin D)) (i58 : (Fin D)), stab_G0_ (t) (i56.1) (i57.1) (i58.1) = (G0 i56 i57 i58) := by
  intros i56 i57 i58; cases h; /-> a✝ : t < stab_T;  i56 : Fin n;  i57 i58 : Fin D -/ rfl
theorem H0_at : ∀ (i59 : (Fin n)) (i60 : (Fin D)) (i61 : (Fin D)), stab_H0 (t) (i59.1) (i60.1) (i61.1) = (H0 i59 i60 i61) := by
  intros i59 i60 i61; cases h; /-> a✝ : t < stab_T;  i59 : Fin n;  i60 i61 : Fin D -/ rfl
theorem fh_at : ∀ (i62 : (Fin n)) (i63 : (Fin 2)) (i64 : (Fin (D + (1 : ℕ)))), stab_H (stab_pos (21) (t) + ((i64.1 * 2 + i63.1) * n + i62.1)) = (fh i62 i63 i64) := by
  intros i62 i63 i64; cases h; /-> i63 : Fin 2;  a✝ : t < stab_T;  i62 : Fin n;  i64 : Fin (D + 1) -/ rfl
theorem c1_at : ∀ (i65 : (Fin n)) (i66 : (Fin 2)), stab_H (stab_pos (22) (t) + (i66.1 * n + i65.1)) = (c1 i65 i66) := by
  intros i65 i66; cases h; /-> i66 : Fin 2;  a✝ : t < stab_T;  i65 : Fin n -/ rfl
theorem ig_at : ∀ (i67 : (Fin n)) (i68 : (Fin 2)) (i69 : (Fin 2)), stab_H (stab_pos (23) (t) + ((i69.1 * 2 + i68.1) * n + i67.1)) = (ig i67 i68 i69) := by
  intros i67 i68 i69; cases h; rfl
theorem ab_at : ∀ (i70 : (Fin n)) (i71 : (Fin 2)), stab_H (stab_pos (24) (t) + (i71.1 * n + i70.1)) = (ab i70 i71) := by
  intros i70 i71; cases h; /-> i71 : Fin 2;  a✝ : t < stab_T;  i70 : Fin n -/ rfl
theorem nu_at : ∀ (i72 : (Fin n)) (i73 : (Fin 2)), stab_H (stab_pos (25) (t) + (i73.1 * n + i72.1)) = (nu i72 i73) := by
  intros i72 i73; cases h; /-> i73 : Fin 2;  a✝ : t < stab_T;  i72 : Fin n -/ rfl
theorem mu_at : ∀ (i74 : (Fin n)) (i75 : (Fin 2)) (i76 : (Fin 2)), stab_H (stab_pos (26) (t) + ((i76.1 * 2 + i75.1) * n + i74.1)) = (mu i74 i75 i76) := by
  intros i74 i75 i76; cases h; /-> i75 i76 : Fin 2;  a✝ : t < stab_T;  i74 : Fin n -/ rfl
theorem rho_at : ∀ (i77 : (Fin n)) (i78 : (Fin 2)) (i79 : (Fin 2)), stab_H (stab_pos (27) (t) + ((i79.1 * 2 + i78.1) * n + i77.1)) = (rho i77 i78 i79) := by
  intros i77 i78 i79; cases h; rfl
theorem cp_at : ∀ (i80 : (Fin n)) (i81 : (Fin 2)), stab_H (stab_pos (28) (t) + (i81.1 * n + i80.1)) = (cp i80 i81) := by
  intros i80 i81; cases h; /-> i81 : Fin 2;  a✝ : t < stab_T;  i80 : Fin n -/ rfl
theorem R_at : ∀ (i82 : (Fin n)) (i83 : (Fin 2)) (i84 : (Fin 2)), stab_H (stab_pos (29) (t) + ((i84.1 * 2 + i83.1) * n + i82.1)) = (R i82 i83 i84) := by
  intros i82 i83 i84; cases h; rfl
theorem phi_at : ∀ (i85 : (Fin n)) (i86 : (Fin 2)), stab_H (stab_pos (30) (t) + (i86.1 * n + i85.1)) = (phi i85 i86) := by
  intros i85 i86; cases h; /-> i86 : Fin 2;  a✝ : t < stab_T;  i85 : Fin n -/ rfl
theorem U__at : ∀ (i87 : (Fin n)) (i88 : (Fin I)) (i89 : (Fin I)), stab_H (stab_pos (31) (t) + ((i89.1 * I + i88.1) * n + i87.1)) = (U i87 i88 i89) := by
  intros i87 i88 i89; cases h; /-> a✝ : t < stab_T;  i87 : Fin n;  i88 i89 : Fin I -/ rfl
theorem bq_at : ∀ (i90 : (Fin n)), stab_H (stab_pos (32) (t) + i90.1) = (bq i90) := by
  intros i90; cases h; /-> a✝ : t < stab_T;  i90 : Fin n -/ rfl
theorem gs_at : ∀ (i91 : (Fin n)) (i92 : (Fin 2)) (i93 : (Fin 2)) (i94 : (Fin I)) (i95 : (Fin I)), stab_H (stab_pos (33) (t) + ((((i95.1 * I + i94.1) * 2 + i93.1) * 2 + i92.1) * n + i91.1)) = (gs i91 i92 i93 i94 i95) := by
  intros i91 i92 i93 i94 i95; cases h; /-> i92 i93 : Fin 2;  a✝ : t < stab_T;  i91 : Fin n;  i94 i95 : Fin I -/ rfl
theorem gm_at : ∀ (i96 : (Fin n)) (i97 : (Fin 2)) (i98 : (Fin I)) (i99 : (Fin I)), stab_H (stab_pos (34) (t) + (((i99.1 * I + i98.1) * 2 + i97.1) * n + i96.1)) = (gm i96 i97 i98 i99) := by
  intros i96 i97 i98 i99; cases h; /-> i97 : Fin 2;  a✝ : t < stab_T;  i96 : Fin n;  i98 i99 : Fin I -/ rfl
theorem eb_at : ∀ (i100 : (Fin n)) (i101 : (Fin ((I + Jx) + (1 : ℕ)))), stab_H (stab_pos (35) (t) + (i101.1 * n + i100.1)) = (eb i100 i101) := by
  intros i100 i101; cases h; /-> a✝ : t < stab_T;  i100 : Fin n;  i101 : Fin (I + Jx + 1) -/ rfl
theorem fl_at : ∀ (i102 : (Fin n)) (i103 : (Fin 2)) (i104 : (Fin ((I + Jx) + (1 : ℕ)))), stab_H (stab_pos (36) (t) + ((i104.1 * 2 + i103.1) * n + i102.1)) = (fl i102 i103 i104) := by
  intros i102 i103 i104; cases h; /-> i103 : Fin 2;  a✝ : t < stab_T;  i102 : Fin n;  i104 : Fin (I + Jx + 1) -/ rfl
theorem A0_at : ∀ (i105 : (Fin n)) (i106 : (Fin Fo)) (i107 : (Fin Fo)), stab_H (stab_pos (37) (t) + ((i107.1 * Fo + i106.1) * n + i105.1)) = (A0 i105 i106 i107) := by
  intros i105 i106 i107; cases h; /-> a✝ : t < stab_T;  i105 : Fin n;  i106 i107 : Fin Fo -/ rfl
theorem de_at : ∀ (i108 : (Fin n)), stab_H (stab_pos (38) (t) + i108.1) = (de i108) := by
  intros i108; cases h; /-> a✝ : t < stab_T;  i108 : Fin n -/ rfl
theorem yv__at : ∀ (i109 : (Fin n)) (i110 : (Fin Fo)) (i111 : (Fin q)), stab_H (stab_pos (39) (t) + ((i110.1 * q + i111.1) * n + i109.1)) = (yv i109 (i110, i111)) := by
  intros i109 i110 i111; cases h; /-> a✝ : t < stab_T;  i109 : Fin n;  i110 : Fin Fo;  i111 : Fin q -/ rfl
theorem Km_at : ∀ (i112 : (Fin n)) (i113 : (Fin F)) (i114 : (Fin F)), stab_H (stab_pos (40) (t) + ((i114.1 * F + i113.1) * n + i112.1)) = (Km i112 i113 i114) := by
  intros i112 i113 i114; cases h; /-> a✝ : t < stab_T;  i112 : Fin n;  i113 i114 : Fin F -/ rfl
theorem K_at : ∀ (i115 : (Fin n)) (i116 : (Fin F)) (i117 : (Fin F)), stab_H (stab_pos (41) (t) + ((i117.1 * F + i116.1) * n + i115.1)) = (K i115 i116 i117) := by
  intros i115 i116 i117; cases h; /-> a✝ : t < stab_T;  i115 : Fin n;  i116 i117 : Fin F -/ rfl
theorem eM_at : ∀ (i118 : (Fin n)), stab_H (stab_pos (42) (t) + i118.1) = (eM i118) := by
  intros i118; cases h; /-> a✝ : t < stab_T;  i118 : Fin n -/ rfl
theorem ek_at : ∀ (i119 : (Fin n)) (i120 : (Fin 2)), stab_H (stab_pos (43) (t) + (i120.1 * n + i119.1)) = (ek i119 i120) := by
  intros i119 i120; cases h; /-> i120 : Fin 2;  a✝ : t < stab_T;  i119 : Fin n -/ rfl
theorem eh_at : ∀ (i121 : (Fin n)) (i122 : (Fin 2)) (i123 : (Fin (D + (1 : ℕ)))), stab_H (stab_pos (44) (t) + ((i123.1 * 2 + i122.1) * n + i121.1)) = (eh i121 i122 i123) := by
  intros i121 i122 i123; cases h; /-> i122 : Fin 2;  a✝ : t < stab_T;  i121 : Fin n;  i123 : Fin (D + 1) -/ rfl
theorem fq_at : ∀ (i124 : (Fin n)) (i125 : (Fin 2)) (i126 : (Fin ((I + Jx) + (1 : ℕ)))), stab_H (stab_pos (45) (t) + ((i126.1 * 2 + i125.1) * n + i124.1)) = (fq i124 i125 i126) := by
  intros i124 i125 i126; cases h; /-> i125 : Fin 2;  a✝ : t < stab_T;  i124 : Fin n;  i126 : Fin (I + Jx + 1) -/ rfl
theorem Mh_at : ∀ (i127 : (Fin n)) (i128 : (Fin 2)) (i129 : (Fin (D + (1 : ℕ)))) (i130 : (Fin (D + (1 : ℕ)))), stab_H (stab_pos (46) (t) + (((i130.1 * (D + 1) + i129.1) * 2 + i128.1) * n + i127.1)) = (Mh i127 i128 i129 i130) := by
  intros i127 i128 i129 i130; cases h; /-> i128 : Fin 2;  a✝ : t < stab_T;  i127 : Fin n;  i129 i130 : Fin (D + 1) -/ rfl
theorem sco_at : ∀ (i131 : (Fin Do)), stab_H (stab_pos (2) (t + 1) + i131.1) = (sco i131) := by
  intros i131; cases h; /-> a✝ : t < stab_T;  i131 : Fin Do -/ rfl
theorem Nlo_at : ∀ (i132 : (Fin Do)) (i133 : (Fin Do)), stab_H (stab_pos (3) (t + 1) + (i133.1 * Do + i132.1)) = (Nlo i132 i133) := by
  intros i132 i133; cases h; /-> a✝ : t < stab_T;  i132 i133 : Fin Do -/ rfl
theorem Nuo_at : ∀ (i134 : (Fin Do)) (i135 : (Fin Do)), stab_H (stab_pos (4) (t + 1) + (i135.1 * Do + i134.1)) = (Nuo i134 i135) := by
  intros i134 i135; cases h; /-> a✝ : t < stab_T;  i134 i135 : Fin Do -/ rfl
theorem Lo_at : ∀ (i136 : (Fin Fo)) (i137 : (Fin Fo)), stab_H (stab_pos (13) (t + 1) + (i137.1 * Fo + i136.1)) = (Lo i136 i137) := by
  intros i136 i137; cases h; /-> a✝ : t < stab_T;  i136 i137 : Fin Fo -/ rfl
theorem No_at : ∀ (i138 : (Fin Fo)) (i139 : (Fin (Do + (1 : ℕ)))) (i140 : (Fin Fo)) (i141 : (Fin (Do + (1 : ℕ)))), stab_H (stab_pos (14) (t + 1) + ((i140.1 * (Do + 1) + i141.1) * (Fo * (Do + 1)) + (i138.1 * (Do + 1) + i139.1))) = (No (i138, i139) (i140, i141)) := by
  intros i138 i139 i140 i141; cases h; /-> a✝ : t < stab_T;  i138 : Fin Fo;  i139 : Fin (Do + 1);  i140 : Fin Fo;  i141 : Fin (Do + 1) -/ rfl
theorem Ko_at : ∀ (i142 : (Fin no)) (i143 : (Fin Fo)) (i144 : (Fin Fo)), stab_H (stab_pos (41) (t + 1) + ((i144.1 * Fo + i143.1) * no + i142.1)) = (Ko i142 i143 i144) := by
  intros i142 i143 i144; cases h; /-> a✝ : t < stab_T;  i142 : Fin no;  i143 i144 : Fin Fo -/ rfl
theorem c1o_at : ∀ (i145 : (Fin no)) (i146 : (Fin 2)), stab_H (stab_pos (22) (t + 1) + (i146.1 * no + i145.1)) = (c1o i145 i146) := by
  intros i145 i146; cases h; /-> i146 : Fin 2;  a✝ : t < stab_T;  i145 : Fin no -/ rfl
theorem igo_at : ∀ (i147 : (Fin no)) (i148 : (Fin 2)) (i149 : (Fin 2)), stab_H (stab_pos (23) (t + 1) + ((i149.1 * 2 + i148.1) * no + i147.1)) = (igo i147 i148 i149) := by
  intros i147 i148 i149; cases h; /-> i148 i149 : Fin 2;  a✝ : t < stab_T;  i147 : Fin no -/ rfl
theorem pFo_at : ∀ (i150 : (Fin Fo)), stab_H (stab_pos (12) (t + 1) + i150.1) = (pFo i150) := by
  intros i150; cases h; /-> a✝ : t < stab_T;  i150 : Fin Fo -/ rfl
theorem hho_at : stab_H (stab_pos (0) (t + 1) + 0) = (hho) := by
  intros; cases h; rfl
theorem Hho_at : ∀ (i151 : (Fin (Do + (1 : ℕ)))) (i152 : (Fin (Do + (1 : ℕ)))), stab_H (stab_pos (1) (t + 1) + (i152.1 * (Do + 1) + i151.1)) = (Hho i151 i152) := by
  intros i151 i152; cases h; /-> a✝ : t < stab_T;  i151 i152 : Fin (Do + 1) -/ rfl
theorem eMo_at : ∀ (i153 : (Fin no)), stab_H (stab_pos (42) (t + 1) + i153.1) = (eMo i153) := by
  intros i153; cases h; /-> a✝ : t < stab_T;  i153 : Fin no -/ rfl
theorem eko_at : ∀ (i154 : (Fin no)) (i155 : (Fin 2)), stab_H (stab_pos (43) (t + 1) + (i155.1 * no + i154.1)) = (eko i154 i155) := by
  intros i154 i155; cases h; /-> i155 : Fin 2;  a✝ : t < stab_T;  i154 : Fin no -/ rfl
theorem Mho_at : ∀ (i156 : (Fin no)) (i157 : (Fin 2)) (i158 : (Fin (Do + (1 : ℕ)))) (i159 : (Fin (Do + (1 : ℕ)))), stab_H (stab_pos (46) (t + 1) + (((i159.1 * (Do + 1) + i158.1) * 2 + i157.1) * no + i156.1)) = (Mho i156 i157 i158 i159) := by
  intros i156 i157 i158 i159; cases h; /-> i157 : Fin 2;  a✝ : t < stab_T;  i156 : Fin no;  i158 i159 : Fin (Do + 1) -/ rfl
theorem rv_at : ∀ (i160 : (Fin D)), stab_rv (t) (i160.1) = (rv i160).1 := by
  intros i160; cases h; /-> a✝ : t < stab_T;  i160 : Fin D -/ rfl
theorem rq_at : ∀ (i161 : (Fin q)), stab_rq (t) (i161.1) = (rq i161).1 := by
  intros i161; cases h; /-> a✝ : t < stab_T;  i161 : Fin q -/ rfl
theorem tail_at : ∀ (i162 : (Fin (D + (1 : ℕ)))), stab_tail (t) (i162.1) = (tail i162).1 := by
  intros i162; cases h; /-> a✝ : t < stab_T;  i162 : Fin (D + 1) -/ rfl
theorem ej_at : ∀ (i163 : (Fin n)) (i164 : (Fin ((I + Jx) + (1 : ℕ)))), stab_ej (t) (i163.1) (i164.1) = (ej i163 i164).1 := by
  intros i163 i164; cases h; /-> a✝ : t < stab_T;  i163 : Fin n;  i164 : Fin (I + Jx + 1) -/ rfl
theorem inc_at : ∀ (i165 : (Fin ((D - (1 : ℕ)) + (1 : ℕ)))), stab_inc (t) (i165.1) = (inc i165).1 := by
  intros i165; cases h; /-> a✝ : t < stab_T;  i165 : Fin (D - 1 + 1) -/ rfl
theorem dec_at : ∀ (i166 : (Fin (D + (1 : ℕ)))), stab_dec (t) (i166.1) = (dec i166).1 := by
  intros i166; cases h; /-> a✝ : t < stab_T;  i166 : Fin (D + 1) -/ rfl
theorem aft_at : ∀ (i167 : (Fin q)), stab_aft (t) (i167.1) = (aft i167).1 := by
  intros i167; cases h; /-> a✝ : t < stab_T;  i167 : Fin q -/ rfl
theorem Wt_at : ∀ (i172 : (Fin q)) (i173 : (Fin q)), stab_tab1 (stab_at (1) (0) (t) + (i172.1 * q + i173.1)) = (Wt i172 i173) := by
  intros i172 i173; rewrite [read h reads1 0 3 rfl rfl (pair_lt i172.2 i173.2)]; stab_select [stab_row1]; delta stab_Wt; /-> i172 i173 : Fin q  ⊢ (have h0_ := stab_q t; stab_H (stab_cell (stab_pos 5 t) ((↑i172 * q + ↑i173) % h0_) h0_ ((↑i172 * q + ↑i173) / h0_))) = Wt i172 i173 -/ glue [stab_cell] [q_at h] [Wt__at h]
theorem V_at : ∀ (i174 : (Fin Fo)) (i175 : (Fin q)) (i176 : (Fin F)), stab_tab1 (stab_at (1) (1) (t) + ((i174.1 * q + i175.1) * F + i176.1)) = (V (i174, i175) i176) := by
  intros i174 i175 i176; rewrite [read h reads1 1 4 rfl rfl (pair_lt (pair_lt i174.2 i175.2) i176.2)]; stab_select [stab_row1]; delta stab_V; /-> i174 : Fin Fo;  i175 : Fin q;  i176 : Fin F  ⊢ (have h0_ := stab_F t; stab_H (stab_cell (stab_pos 10 t) (((↑i174 * q + ↑i175) * F + ↑i176) % h0_) (stab_Fo t * stab_q t) (((↑i174 * q + ↑i175) * F + ↑i176) / h0_))) = V (i174, i175) i176 -/ glue [stab_cell, stab_Fo] [F_at h, q_at h, Fo_at h] [V__at h]
theorem Vr_at : ∀ (i169 : (Fin Fo)) (i170 : (Fin q)) (i171 : (Fin F)), stab_Vr (t) ((i169.1 * q + i170.1)) (i171.1) = (Vr (i169, i170) i171) := by
  intros i169 i170 i171; delta stab_Vr Vr; /-> i169 : Fin Fo;  i170 : Fin q;  i171 : Fin F  ⊢ (have h0_ := stab_q t; stab_sum1_1 0 h0_ (stab_at 1 0 t) h0_ ((↑i169 * q + ↑i170) % h0_) (stab_at 1 1 t) ((↑i169 * q + ↑i170) / h0_ * h0_) (stab_F t) ↑i171) = (kroneckerMap (fun x1 x2 => x1 * x2) 1 Wtᵀ * V) (i169, i170) i171 -/ glue [stab_sum1_1] [F_at h, q_at h] [Wt_at h, V_at h]
theorem om_at : ∀ (i168 : (Fin q)), stab_om (t) (i168.1) = (om i168) := by
  intros i168; delta stab_om om; /-> i168 : Fin q  ⊢ stab_sum1_3 0 (stab_F t) t (stab_q t) (↑i168) (stab_Fo t) = ∑ i1, if ↑i1 = 0 then ∑ i2, if ↑i2 = 0 then Vr (i2, i168) i1 else 0 else 0 -/ glue [stab_sum1_2, stab_sum1_3, stab_Fo] [F_at h, q_at h, Fo_at h] [Vr_at h]
theorem rh_at : ∀ (i188 : (Fin n)) (i189 : (Fin 2)) (i190 : (Fin 2)) (i191 : (Fin 2)), stab_rh (t) (i188.1) (i189.1) (i190.1) (i191.1) = (rh i188 i189 i190 i191) := by
  intros i188 i189 i190 i191; delta stab_rh rh; /-> i188 : Fin n;  i189 i190 i191 : Fin 2  ⊢ (have h0_ := stab_n t; if ↑i189 = 0 then stab_H (stab_cell (stab_pos 26 t) (stab_pair (↑i190) 2 stab_0) h0_ ↑i188) * stab_H (stab_cell (stab_pos 25 t) (↑i191) h0_ ↑i188) else stab_H (stab_cell (stab_pos 27 t) (stab_pair (↑i191) 2 ↑i190) h0_ ↑i188)) = if ↑i189 = 0 then mu i188 0 i190 * nu i188 i191 else rho i188 i190 i191 -/ glue [stab_cell, stab_pair] [n_at h] [nu_at h, mu_at h, rho_at h]
theorem pm_at : ∀ (i192 : (Fin 2)), stab_pm (t) (i192.1) = (pm i192) := by
  intros i192; delta stab_pm pm; /-> i192 : Fin 2  ⊢ 1 - 2 * ↑↑i192 = 1 - 2 * ↑↑i192 -/ glue [] [] []
theorem B_at : ∀ (i209 : (Fin (D + (1 : ℕ)))) (i210 : (Fin D)), stab_tab1 (stab_at (1) (2) (t) + (i209.1 * D + i210.1)) = (B i209 i210) := by
  intros i209 i210; rewrite [read h reads1 2 5 rfl rfl (pair_lt i209.2 i210.2)]; stab_select [stab_row1]; delta stab_B B; /-> i209 : Fin (D + 1);  i210 : Fin D  ⊢ (have h0_ := stab_D t; have h1_ := (↑i209 * D + ↑i210) % h0_; stab_sum0_2 0 h0_ ((↑i209 * D + ↑i210) / h0_ + 0) (stab_pos 2 t) (stab_pos 3 t) h0_ h1_ (stab_pos 4 t) (h1_ * h0_)) = (shift 0 (D + 1) D * diagonal sc * (1 - Nl) * (1 - Nu)) i209 i210 -/ glue [stab_sum0_1, stab_sum0_2] [D_at h] [sc_at h, Nl_at h, Nu_at h]
theorem E0_at : ∀ (i215 : (Fin D)) (i216 : (Fin D)), stab_tab1 (stab_at (1) (3) (t) + (i215.1 * D + i216.1)) = (E0 i215 i216) := by
  intros i215 i216; rewrite [read h reads1 3 6 rfl rfl (pair_lt i215.2 i216.2)]; stab_select [stab_row1]; delta stab_E0; /-> i215 i216 : Fin D  ⊢ (have h0_ := stab_D t; stab_E0_ t ((↑i215 * D + ↑i216) / h0_) ((↑i215 * D + ↑i216) % h0_)) = E0 i215 i216 -/ glue [] [D_at h] [E0__at h]
theorem E_at : ∀ (i213 : (Fin D)) (i214 : (Fin D)), stab_tab2 (stab_at (2) (0) (t) + (i213.1 * D + i214.1)) = (E i213 i214) := by
  intros i213 i214; rewrite [read h reads2 0 6 rfl rfl (pair_lt i213.2 i214.2)]; stab_select [stab_row2]; delta stab_E E; /-> i213 i214 : Fin D  ⊢ (have h0_ := stab_at 1 3 t; have h1_ := stab_D t; have h2_ := (↑i213 * D + ↑i214) / h1_; have h3_ := (↑i213 * D + ↑i214) % h1_; (stab_tab1 (stab_cell h0_ h2_ h1_ h3_) + stab_tab1 (stab_cell h0_ h3_ h1_ h2_)) / 2) = sym E0 i213 i214 -/ glue [stab_cell] [D_at h] [E0_at h]
theorem EB_at : ∀ (i211 : (Fin D)) (i212 : (Fin (D + (1 : ℕ)))), stab_tab3 (stab_at (3) (0) (t) + (i211.1 * (D + 1) + i212.1)) = (EB i211 i212) := by
  intros i211 i212; rewrite [read h reads3 0 7 rfl rfl (pair_lt i211.2 i212.2)]; stab_select [stab_row3]; delta stab_EB EB; /-> i211 : Fin D;  i212 : Fin (D + 1)  ⊢ (have h0_ := stab_D t; have h1_ := stab_De t; stab_sum2_1 0 h0_ (stab_at 2 0 t) ((↑i211 * (D + 1) + ↑i212) / h1_ * h0_) (stab_at 1 2 t) ((↑i211 * (D + 1) + ↑i212) % h1_ * h0_)) = (E * Bᵀ) i211 i212 -/ glue [stab_sum2_1, stab_De] [D_at h] [E_at h, B_at h]
theorem Ec_at : ∀ (i207 : (Fin (D + (1 : ℕ)))) (i208 : (Fin (D + (1 : ℕ)))), stab_tab4 (stab_at (4) (0) (t) + (i207.1 * (D + 1) + i208.1)) = (Ec i207 i208) := by
  intros i207 i208; rewrite [read h reads4 0 8 rfl rfl (pair_lt i207.2 i208.2)]; stab_select [stab_row4]; delta stab_Ec Ec; /-> i207 i208 : Fin (D + 1)  ⊢ (have h0_ := stab_D t; have h1_ := stab_De t; stab_sum3_1 0 h0_ (stab_at 1 2 t) ((↑i207 * (D + 1) + ↑i208) / h1_ * h0_) (stab_at 3 0 t) h1_ ((↑i207 * (D + 1) + ↑i208) % h1_)) = (B * EB) i207 i208 -/ glue [stab_sum3_1, stab_De] [D_at h] [B_at h, EB_at h]
theorem Eh_at : ∀ (i205 : (Fin (D + (1 : ℕ)))) (i206 : (Fin (D + (1 : ℕ)))), stab_tab5 (stab_at (5) (0) (t) + (i205.1 * (D + 1) + i206.1)) = (Eh i205 i206) := by
  intros i205 i206; rewrite [read h reads5 0 8 rfl rfl (pair_lt i205.2 i206.2)]; stab_select [stab_row5]; delta stab_Eh Eh; /-> i205 i206 : Fin (D + 1)  ⊢ (have h0_ := stab_De t; have h1_ := (↑i205 * (D + 1) + ↑i206) / h0_; have h2_ := (↑i205 * (D + 1) + ↑i206) % h0_; stab_tab4 (stab_cell (stab_at 4 0 t) h1_ h0_ h2_) - if h1_ = h2_ then if h1_ = stab_D t then 1 else 0 else 0) = (Ec - diagonal fun i0 => if ↑i0 = D then 1 else 0) i205 i206 -/ glue [stab_cell, stab_De] [D_at h] [Ec_at h]
theorem A2_at : ∀ (i202 : (Fin n)) (i203 : (Fin 2)) (i204 : (Fin 2)), stab_tab6 (stab_at (6) (0) (t) + ((i202.1 * 2 + i203.1) * 2 + i204.1)) = (A2 i202 i203 i204) := by
  intros i202 i203 i204; rewrite [read h reads6 0 9 rfl rfl (pair_lt (pair_lt i202.2 i203.2) i204.2)]; stab_select [stab_row6]; delta stab_A2 A2; /-> i202 : Fin n;  i203 i204 : Fin 2  ⊢ (have h0_ := stab_De t; have h1_ := ((↑i202 * 2 + ↑i203) * 2 + ↑i204) / 2; stab_sum5_2 0 h0_ (stab_pos 21 t) (h1_ % 2) (stab_n t) (h1_ / 2) (stab_at 5 0 t) h0_ (((↑i202 * 2 + ↑i203) * 2 + ↑i204) % 2)) = (fh i202 * Eh * (fh i202)ᵀ) i203 i204 -/ glue [stab_sum5_1, stab_sum5_2, stab_De] [n_at h, D_at h] [fh_at h, Eh_at h]
theorem fs_at : ∀ (i217 : (Fin n)) (i218 : (Fin 2)), stab_tab7 (stab_at (7) (0) (t) + (i217.1 * 2 + i218.1)) = (fs i217 i218) := by
  intros i217 i218; rewrite [read h reads7 0 10 rfl rfl (pair_lt i217.2 i218.2)]; stab_select [stab_row7]; delta stab_fs fs; glue [stab_cell, stab_pair] [] [A2_at h]
theorem fr_at : ∀ (i199 : (Fin n)) (i200 : (Fin 2)) (i201 : (Fin (D + (1 : ℕ)))), stab_tab8 (stab_at (8) (0) (t) + ((i199.1 * 2 + i200.1) * (D + 1) + i201.1)) = (fr i199 i200 i201) := by
  intros i199 i200 i201; rewrite [read h reads8 0 11 rfl rfl (pair_lt (pair_lt i199.2 i200.2) i201.2)]; stab_select [stab_row8]; delta stab_fr fr; /-> i199 : Fin n;  i200 : Fin 2;  i201 : Fin (D + 1)  ⊢ (long) -/ glue [stab_cell, stab_pair, stab_De] [n_at h, D_at h] [fh_at h, A2_at h, fs_at h]
theorem un_at : ∀ (i196 : (Fin n)) (i197 : (Fin 2)) (i198 : (Fin D)), stab_tab9 (stab_at (9) (0) (t) + ((i196.1 * 2 + i197.1) * D + i198.1)) = (un i196 i197 i198) := by
  intros i196 i197 i198; rewrite [read h reads9 0 12 rfl rfl (pair_lt (pair_lt i196.2 i197.2) i198.2)]; stab_select [stab_row9]; delta stab_un un; /-> i196 : Fin n;  i197 : Fin 2;  i198 : Fin D  ⊢ (have h0_ := stab_De t; have h1_ := stab_D t; have h2_ := ((↑i196 * 2 + ↑i197) * D + ↑i198) / h1_; stab_sum8_1 0 h0_ (stab_at 8 0 t) (stab_pair (h2_ / 2) 2 (h2_ % 2) * h0_) (stab_at 1 2 t) h1_ (((↑i196 * 2 + ↑i197) * D + ↑i198) % h1_)) = (fr i196 * B) i197 i198 -/ glue [stab_sum8_1, stab_De, stab_pair] [D_at h] [B_at h, fr_at h]
theorem G0_at : ∀ (i219 : (Fin n)) (i220 : (Fin D)) (i221 : (Fin D)), stab_tab1 (stab_at (1) (4) (t) + ((i219.1 * D + i220.1) * D + i221.1)) = (G0 i219 i220 i221) := by
  intros i219 i220 i221; rewrite [read h reads1 4 13 rfl rfl (pair_lt (pair_lt i219.2 i220.2) i221.2)]; stab_select [stab_row1]; delta stab_G0; /-> i219 : Fin n;  i220 i221 : Fin D  ⊢ (have h0_ := stab_D t; have h1_ := ((↑i219 * D + ↑i220) * D + ↑i221) / h0_; stab_G0_ t (h1_ / h0_) (h1_ % h0_) (((↑i219 * D + ↑i220) * D + ↑i221) % h0_)) = G0 i219 i220 i221 -/ glue [] [D_at h] [G0__at h]
theorem G2_at : ∀ (i193 : (Fin n)) (i194 : (Fin 2)) (i195 : (Fin 2)), stab_tab10 (stab_at (10) (0) (t) + ((i193.1 * 2 + i194.1) * 2 + i195.1)) = (G2 i193 i194 i195) := …  -- left out, as it's much like another proof
theorem gap_at : ∀ (i184 : (Fin n)) (i185 : (Fin 2)) (i186 : (Fin 2)) (i187 : (Fin 2)), stab_gap (t) (i184.1) (i185.1) (i186.1) (i187.1) = (gap i184 i185 i186 i187) := by
  intros i184 i185 i186 i187; delta stab_gap gap; /-> i184 : Fin n;  i185 i186 i187 : Fin 2  ⊢ (have h0_ := stab_at 10 0 t; stab_rh t ↑i184 ↑i185 ↑i186 ↑i187 + stab_pm t ↑i186 * (stab_H (stab_cell (stab_pos 24 t) (↑i187) (stab_n t) ↑i184) - stab_tab10 (stab_cell h0_ (stab_pair (↑i184) 2 ↑i187) 2 ↑i187)) - |stab_tab10 (stab_cell h0_ (stab_pair (↑i184) 2 stab_0) 2 stab_1)|) = rh i184 i185 i186 i187 + pm i186 * (ab i184 i187 - G2 i184 i187 i187) - |G2 i184 0 1| -/ glue [stab_cell, stab_pair] [n_at h] [ab_at h, pm_at h, G2_at h, rh_at h]
theorem hw_at : ∀ (i180 : (Fin n)) (i181 : (Fin 2)) (i182 : (Fin 2)) (i183 : (Fin 2)), stab_tab11 (stab_at (11) (0) (t) + (((i180.1 * 2 + i181.1) * 2 + i182.1) * 2 + i183.1)) = (hw i180 i181 i182 i183) := by
  intros i180 i181 i182 i183; rewrite [read h reads11 0 14 rfl rfl (pair_lt (pair_lt (pair_lt i180.2 i181.2) i182.2) i183.2)]; stab_select [stab_row11]; delta stab_hw hw; /-> i180 : Fin n;  i181 i182 i183 : Fin 2  ⊢ (have h0_ := … % 2; have h1_ := (((↑i180 * 2 + ↑i181) * 2 + ↑i182) * 2 + ↑i183) / 2; have h2_ := h1_ % 2; have h3_ := h1_ / 2; have h4_ := h3_ / 2; stab_H (stab_cell (stab_pos 23 t) (stab_pair h0_ 2 h2_) (stab_n t) h4_) + 1 / stab_gap t h4_ (h3_ % 2) h2_ h0_) = ig i180 i182 i183 + 1 / gap i180 i181 i182 i183 -/ glue [stab_cell, stab_pair] [n_at h] [ig_at h, gap_at h]
theorem hb_at : ∀ (i177 : (Fin n)) (i178 : (Fin 2)) (i179 : (Fin 2)), stab_hb (t) (i177.1) (i178.1) (i179.1) = (hb i177 i178 i179) := by
  intros i177 i178 i179; delta stab_hb hb; /-> i177 : Fin n;  i178 i179 : Fin 2  ⊢ (long) -/ glue [stab_cell, stab_pair] [n_at h] [c1_at h, mu_at h, G2_at h, hw_at h]
theorem hc_at : ∀ (i222 : (Fin n)) (i223 : (Fin 2)) (i224 : (Fin 2)) (i225 : (Fin D)) (i226 : (Fin D)), stab_hc (t) (i222.1) (i223.1) (i224.1) (i225.1) (i226.1) = (hc i222 i223 i224 i225 i226) := by
  intros i222 i223 i224 i225 i226; delta stab_hc hc; /-> i222 : Fin n;  i223 i224 : Fin 2;  i225 i226 : Fin D  ⊢ (long) -/ glue [stab_cell, stab_pair] [D_at h] [un_at h, hw_at h]
theorem N2_at : ∀ (i231 : (Fin D)) (i232 : (Fin D)), stab_tab12 (stab_at (12) (0) (t) + (i231.1 * D + i232.1)) = (N2 i231 i232) := by
  intros i231 i232; rewrite [read h reads12 0 6 rfl rfl (pair_lt i231.2 i232.2)]; stab_select [stab_row12]; delta stab_N2 N2; /-> i231 i232 : Fin D  ⊢ (have h0_ := stab_D t; stab_sum11_10 0 h0_ (stab_pos 3 t) h0_ ((↑i231 * D + ↑i232) / h0_) ((↑i231 * D + ↑i232) % h0_ * h0_) stab_0 stab_0) = (Nl * Nl) i231 i232 -/ glue [stab_sum11_10] [D_at h] [Nl_at h]
theorem N4_at : ∀ (i229 : (Fin D)) (i230 : (Fin D)), stab_tab13 (stab_at (13) (0) (t) + (i229.1 * D + i230.1)) = (N4 i229 i230) := …  -- left out, as it's much like another proof
theorem N8_at : ∀ (i227 : (Fin D)) (i228 : (Fin D)), stab_tab14 (stab_at (14) (0) (t) + (i227.1 * D + i228.1)) = (N8 i227 i228) := …  -- left out, as it's much like another proof
theorem P_at : ∀ (i243 : (Fin q)) (i244 : (Fin D)), stab_tab12 (stab_at (12) (1) (t) + (i243.1 * D + i244.1)) = (P i243 i244) := by
  intros i243 i244; rewrite [read h reads12 1 16 rfl rfl (pair_lt i243.2 i244.2)]; stab_select [stab_row12]; delta stab_P; /-> i243 : Fin q;  i244 : Fin D  ⊢ (have h0_ := stab_D t; stab_P_ t ((↑i243 * D + ↑i244) / h0_) ((↑i243 * D + ↑i244) % h0_)) = P i243 i244 -/ glue [] [D_at h] [P__at h]
theorem P2_at : ∀ (i241 : (Fin q)) (i242 : (Fin D)), stab_tab13 (stab_at (13) (1) (t) + (i241.1 * D + i242.1)) = (P2 i241 i242) := by
  intros i241 i242; rewrite [read h reads13 1 16 rfl rfl (pair_lt i241.2 i242.2)]; stab_select [stab_row13]; delta stab_P2 P2; /-> i241 : Fin q;  i242 : Fin D  ⊢ (have h0_ := stab_D t; stab_sum12_3 0 h0_ (stab_at 12 1 t) ((↑i241 * D + ↑i242) / h0_ * h0_) (stab_pos 4 t) h0_ (stab_pos 3 t) ((↑i241 * D + ↑i242) % h0_) (stab_at 12 0 t)) = (P * (1 + Nu) * (1 + Nl) * (1 + N2)) i241 i242 -/ glue [stab_sum12_1, stab_sum12_2, stab_sum12_3] [D_at h] [P_at h, Nl_at h, Nu_at h, N2_at h]
theorem P8_at : ∀ (i239 : (Fin q)) (i240 : (Fin D)), stab_tab15 (stab_at (15) (0) (t) + (i239.1 * D + i240.1)) = (P8 i239 i240) := …  -- left out, as it's much like another proof
theorem pt_at : ∀ (i237 : (Fin q)) (i238 : (Fin (D + (1 : ℕ)))), stab_tab16 (stab_at (16) (0) (t) + (i237.1 * (D + 1) + i238.1)) = (pt i237 i238) := by
  intros i237 i238; rewrite [read h reads16 0 17 rfl rfl (pair_lt i237.2 i238.2)]; stab_select [stab_row16]; delta stab_pt pt; /-> i237 : Fin q;  i238 : Fin (D + 1)  ⊢ (have h0_ := stab_D t; have h1_ := stab_De t; stab_sum15_1 0 h0_ (stab_at 15 0 t) ((↑i237 * (D + 1) + ↑i238) / h1_ * h0_) (stab_pos 2 t) ((↑i237 * (D + 1) + ↑i238) % h1_) stab_0 stab_0 stab_0 stab_0) = ((P8 * diagonal fun i0 => 1 / sc i0) * shift 0 D (D + 1)) i237 i238 -/ glue [stab_sum15_1, stab_De] [D_at h] [sc_at h, P8_at h]
theorem pf_at : ∀ (i235 : (Fin q)) (i236 : (Fin (D + (1 : ℕ)))), stab_tab17 (stab_at (17) (0) (t) + (i235.1 * (D + 1) + i236.1)) = (pf i235 i236) := by
  intros i235 i236; rewrite [read h reads17 0 17 rfl rfl (pair_lt i235.2 i236.2)]; stab_select [stab_row17]; delta stab_pf pf; /-> i235 : Fin q;  i236 : Fin (D + 1)  ⊢ (have h0_ := stab_De t; stab_sum16_1 0 h0_ (stab_at 16 0 t) ((↑i235 * (D + 1) + ↑i236) / h0_ * h0_) (stab_at 5 0 t) h0_ ((↑i235 * (D + 1) + ↑i236) % h0_)) = (pt * Eh) i235 i236 -/ glue [stab_sum16_1, stab_De] [D_at h] [pt_at h, Eh_at h]
theorem zz_at : ∀ (i233 : (Fin q)) (i234 : (Fin q)), stab_tab18 (stab_at (18) (0) (t) + (i233.1 * q + i234.1)) = (zz i233 i234) := by
  intros i233 i234; rewrite [read h reads18 0 3 rfl rfl (pair_lt i233.2 i234.2)]; stab_select [stab_row18]; delta stab_zz zz; /-> i233 i234 : Fin q  ⊢ (have h0_ := stab_De t; have h1_ := stab_q t; stab_sum17_1 0 h0_ (stab_at 17 0 t) ((↑i233 * q + ↑i234) / h1_ * h0_) (stab_at 16 0 t) ((↑i233 * q + ↑i234) % h1_ * h0_) stab_0 stab_0) = (pf * ptᵀ) i233 i234 -/ glue [stab_sum17_1, stab_De] [D_at h, q_at h] [pt_at h, pf_at h]
theorem pD_at : ∀ (i245 : (Fin (D + (1 : ℕ)))), stab_tab12 (stab_at (12) (2) (t) + i245.1) = (pD i245) := by
  intros i245; rewrite [read h reads12 2 20 rfl rfl i245.2]; stab_select [stab_row12]; delta stab_pD pD; /-> i245 : Fin (D + 1)  ⊢ (have h0_ := stab_D t; if h0_ ≤ 2 * ↑i245 ∧ ↑i245 < h0_ then -1 else 1) = if D ≤ 2 * ↑i245 ∧ ↑i245 < D then -1 else 1 -/ glue [] [D_at h] []
theorem pq_at : ∀ (i248 : (Fin q)), stab_tab12 (stab_at (12) (3) (t) + i248.1) = (pq i248) := by
  intros i248; rewrite [read h reads12 3 18 rfl rfl i248.2]; stab_select [stab_row12]; delta stab_pq pq; /-> i248 : Fin q  ⊢ (if stab_rq t ↑i248 < ↑i248 then -1 else 1) = if ↑(rq i248) < ↑i248 then -1 else 1 -/ glue [] [] [rq_at h]
theorem pd_at : ∀ (i246 : (Fin q)) (i247 : (Fin (D + (1 : ℕ)))), stab_tab13 (stab_at (13) (2) (t) + (i246.1 * (D + 1) + i247.1)) = (pd (i246, i247)) := by
  intros i246 i247; rewrite [read h reads13 2 17 rfl rfl (pair_lt i246.2 i247.2)]; stab_select [stab_row13]; delta stab_pd pd; /-> i246 : Fin q;  i247 : Fin (D + 1)  ⊢ (have h0_ := stab_De t; stab_tab12 (stab_at 12 3 t + (↑i246 * (D + 1) + ↑i247) / h0_) * stab_tab12 (stab_at 12 2 t + (↑i246 * (D + 1) + ↑i247) % h0_)) = pq (i246, i247).1 * pD (i246, i247).2 -/ glue [stab_De] [D_at h] [pD_at h, pq_at h]
theorem m_at : stab_tab12 (stab_at (12) (4) (t) + 0) = (m) := by
  intros; rewrite [read h reads12 4 1 rfl rfl Nat.one_pos]; stab_select [stab_row12]; delta stab_m; /-> ⊢ stab_m_ t = m -/ glue [] [] [m__at h]
theorem zp_at : ∀ (i267 : (Fin q)) (i268 : (Fin q)), stab_tab19 (stab_at (19) (0) (t) + (i267.1 * q + i268.1)) = (zp i267 i268) := by
  intros i267 i268; rewrite [read h reads19 0 3 rfl rfl (pair_lt i267.2 i268.2)]; stab_select [stab_row19]; delta stab_zp zp; /-> i267 i268 : Fin q  ⊢ (have h0_ := stab_q t; Real.exp (Real.log (stab_tab18 (stab_cell (stab_at 18 0 t) ((↑i267 * q + ↑i268) / h0_) h0_ ((↑i267 * q + ↑i268) % h0_))) * (stab_tab12 (stab_at 12 4 t + 0) - 1))) = of (fun i0 i1 => pw (zz i0 i1) (m - 1)) i267 i268 -/ glue [stab_cell] [q_at h] [m_at h, zz_at h]
theorem Rj_at : ∀ (i263 : (Fin q)) (i264 : (Fin (D + (1 : ℕ)))) (i265 : (Fin q)) (i266 : (Fin (D + (1 : ℕ)))), stab_Rj (t) ((i263.1 * (D + 1) + i264.1)) ((i265.1 * (D + 1) + i266.1)) = (Rj (i263, i264) (i265, i266)) := by
  intros i263 i264 i265 i266; delta stab_Rj Rj; /-> i263 : Fin q;  i264 : Fin (D + 1);  i265 : Fin q;  i266 : Fin (D + 1)  ⊢ (long) -/ glue [stab_cell, stab_De] [D_at h, q_at h] [m_at h, pt_at h, pf_at h, zz_at h, zp_at h]
theorem RW_at : ∀ (i259 : (Fin q)) (i260 : (Fin (D + (1 : ℕ)))) (i261 : (Fin q)) (i262 : (Fin (D + (1 : ℕ)))), stab_tab20 (stab_at (20) (0) (t) + ((i259.1 * (D + 1) + i260.1) * (q * (D + 1)) + (i261.1 * (D + 1) + i262.1))) = (RW (i259, i260) (i261, i262)) := by
  intros i259 i260 i261 i262; rewrite [read h reads20 0 2 rfl rfl (pair_lt (pair_lt i259.2 i260.2) (pair_lt i261.2 i262.2))]; stab_select [stab_row20]; delta stab_RW; rewrite [alt.RW_eq]; glue [stab_d, stab_De, stab_pair] [D_at h, q_at h] [rq_at h, pq_at h, Rj_at h]
theorem ev_at : ∀ (i273 : (Fin 2)) (i274 : (Fin q)) (i275 : (Fin q)), stab_tab12 (stab_at (12) (5) (t) + ((i273.1 * q + i274.1) * q + i275.1)) = (ev i273 i274 i275) := by
  intros i273 i274 i275; rewrite [read h reads12 5 22 rfl rfl (pair_lt (pair_lt i273.2 i274.2) i275.2)]; stab_select [stab_row12]; delta stab_ev ev; /-> i273 : Fin 2;  i274 i275 : Fin q  ⊢ (have h0_ := stab_q t; have h1_ := ((↑i273 * q + ↑i274) * q + ↑i275) / h0_; if h1_ % h0_ = ((↑i273 * q + ↑i274) * q + ↑i275) % h0_ then if h1_ / h0_ = 0 then 1e-13 else 0 else 0) = diagonal (fun i0 => if ↑i273 = 0 then 1e-13 else 0) i274 i275 -/ glue [] [q_at h] []
theorem eg_at : ∀ (i276 : (Fin q)) (i277 : (Fin (D + (1 : ℕ)))), stab_tab19 (stab_at (19) (1) (t) + (i276.1 * (D + 1) + i277.1)) = (eg (i276, i277)) := by
  intros i276 i277; rewrite [read h reads19 1 17 rfl rfl (pair_lt i276.2 i277.2)]; stab_select [stab_row19]; delta stab_eg eg; /-> i276 : Fin q;  i277 : Fin (D + 1)  ⊢ (have h0_ := stab_De t; have h1_ := (↑i276 * (D + 1) + ↑i277) / h0_; -2e-13 / stab_tab18 (stab_cell (stab_at 18 0 t) h1_ (stab_q t) h1_) * stab_tab17 (stab_cell (stab_at 17 0 t) h1_ h0_ ((↑i276 * (D + 1) + ↑i277) % h0_))) = -2e-13 / zz (i276, i277).1 (i276, i277).1 * pf (i276, i277).1 (i276, i277).2 -/ glue [stab_cell, stab_De] [D_at h, q_at h] [pf_at h, zz_at h]
theorem Rr_at : ∀ (i269 : (Fin q)) (i270 : (Fin (D + (1 : ℕ)))) (i271 : (Fin q)) (i272 : (Fin (D + (1 : ℕ)))), stab_Rr (t) ((i269.1 * (D + 1) + i270.1)) ((i271.1 * (D + 1) + i272.1)) = (Rr (i269, i270) (i271, i272)) := by
  intros i269 i270 i271 i272; delta stab_Rr Rr; /-> i269 : Fin q;  i270 : Fin (D + 1);  i271 : Fin q;  i272 : Fin (D + 1)  ⊢ (long) -/ glue [stab_cell, stab_pair, stab_De] [D_at h, q_at h] [pt_at h, tail_at h, ev_at h, eg_at h]
theorem Cr_at : ∀ (i255 : (Fin q)) (i256 : (Fin (D + (1 : ℕ)))) (i257 : (Fin q)) (i258 : (Fin (D + (1 : ℕ)))), stab_tab21 (stab_at (21) (0) (t) + ((i255.1 * (D + 1) + i256.1) * (q * (D + 1)) + (i257.1 * (D + 1) + i258.1))) = (Cr (i255, i256) (i257, i258)) := by
  intros i255 i256 i257 i258; rewrite [read h reads21 0 2 rfl rfl (pair_lt (pair_lt i255.2 i256.2) (pair_lt i257.2 i258.2))]; stab_select [stab_row21]; delta stab_Cr; rewrite [alt.Cr_eq]; /-> i255 : Fin q;  i256 : Fin (D + 1);  i257 : Fin q;  i258 : Fin (D + 1)  ⊢ (long) -/ glue [stab_cell, stab_d, stab_De, stab_pair] [D_at h, q_at h] [rq_at h, pq_at h, Rr_at h, RW_at h]
theorem M1_at : ∀ (i251 : (Fin q)) (i252 : (Fin (D + (1 : ℕ)))) (i253 : (Fin q)) (i254 : (Fin (D + (1 : ℕ)))), stab_tab22 (stab_at (22) (0) (t) + ((i251.1 * (D + 1) + i252.1) * (q * (D + 1)) + (i253.1 * (D + 1) + i254.1))) = (M1 (i251, i252) (i253, i254)) := by
  intros i251 i252 i253 i254; rewrite [read h reads22 0 2 rfl rfl (pair_lt (pair_lt i251.2 i252.2) (pair_lt i253.2 i254.2))]; stab_select [stab_row22]; delta stab_M1; rewrite [alt.M1_eq]; /-> i251 : Fin q;  i252 : Fin (D + 1);  i253 : Fin q;  i254 : Fin (D + 1)  ⊢ (long) -/ glue [stab_sum21_1, stab_De, stab_d] [D_at h, q_at h] [Eh_at h, rq_at h, pq_at h, Cr_at h]
theorem tM_at : ∀ (i249 : (Fin q)) (i250 : (Fin (D + (1 : ℕ)))), stab_tab23 (stab_at (23) (0) (t) + (i249.1 * (D + 1) + i250.1)) = (tM (i249, i250)) := by
  intros i249 i250; rewrite [read h reads23 0 17 rfl rfl (pair_lt i249.2 i250.2)]; stab_select [stab_row23]; delta stab_tM tM; /-> i249 : Fin q;  i250 : Fin (D + 1)  ⊢ (have h0_ := stab_d t; stab_sum22_1 0 h0_ (stab_pos 8 t) (stab_at 22 0 t) h0_ (↑i249 * (D + 1) + ↑i250) stab_0 stab_0 stab_0 stab_0 stab_0) = (tm ᵥ* M1) (i249, i250) -/ glue [stab_sum22_1, stab_d] [D_at h, q_at h] [tm_at h, M1_at h]
theorem Wn_at : ∀ (i278 : (Fin q)) (i279 : (Fin (D + (1 : ℕ)))) (i280 : (Fin q)) (i281 : (Fin (D + (1 : ℕ)))), stab_Wn (t) ((i278.1 * (D + 1) + i279.1)) ((i280.1 * (D + 1) + i281.1)) = (Wn (i278, i279) (i280, i281)) := by
  intros i278 i279 i280 i281; delta stab_Wn Wn; /-> i278 : Fin q;  i279 : Fin (D + 1);  i280 : Fin q;  i281 : Fin (D + 1)  ⊢ (long) -/ glue [stab_De] [D_at h] [rq_at h, pq_at h]
theorem Ad_at : ∀ (i288 : (Fin q)) (i289 : (Fin (D + (1 : ℕ)))) (i290 : (Fin q)) (i291 : (Fin (D + (1 : ℕ)))), stab_tab21 (stab_at (21) (1) (t) + ((i288.1 * (D + 1) + i289.1) * (q * (D + 1)) + (i290.1 * (D + 1) + i291.1))) = (Ad (i288, i289) (i290, i291)) := by
  intros i288 i289 i290 i291; rewrite [read h reads21 1 2 rfl rfl (pair_lt (pair_lt i288.2 i289.2) (pair_lt i290.2 i291.2))]; stab_select [stab_row21]; delta stab_Ad; rewrite [alt.Ad_eq]; /-> i288 : Fin q;  i289 : Fin (D + 1);  i290 : Fin q;  i291 : Fin (D + 1)  ⊢ (long) -/ glue [stab_sum20_1, stab_De, stab_d] [D_at h, q_at h] [Eh_at h, rq_at h, pq_at h, RW_at h]
theorem Md_at : ∀ (i284 : (Fin q)) (i285 : (Fin (D + (1 : ℕ)))) (i286 : (Fin q)) (i287 : (Fin (D + (1 : ℕ)))), stab_Md (t) ((i284.1 * (D + 1) + i285.1)) ((i286.1 * (D + 1) + i287.1)) = (Md (i284, i285) (i286, i287)) := by
  intros i284 i285 i286 i287; delta stab_Md Md; /-> i284 : Fin q;  i285 : Fin (D + 1);  i286 : Fin q;  i287 : Fin (D + 1)  ⊢ (have h0_ := stab_d t; stab_tab22 (stab_cell (stab_at 22 0 t) (↑i284 * (D + 1) + ↑i285) h0_ (↑i286 * (D + 1) + ↑i287)) - stab_tab21 (stab_cell (stab_at 21 1 t) (↑i284 * (D + 1) + ↑i285) h0_ (↑i286 * (D + 1) + ↑i287))) = (M1 - Ad) (i284, i285) (i286, i287) -/ glue [stab_cell, stab_d] [D_at h, q_at h] [M1_at h, Ad_at h]
theorem td_at : ∀ (i282 : (Fin q)) (i283 : (Fin (D + (1 : ℕ)))), stab_tab23 (stab_at (23) (1) (t) + (i282.1 * (D + 1) + i283.1)) = (td (i282, i283)) := by
  intros i282 i283; rewrite [read h reads23 1 17 rfl rfl (pair_lt i282.2 i283.2)]; stab_select [stab_row23]; delta stab_td td; /-> i282 : Fin q;  i283 : Fin (D + 1)  ⊢ stab_sum22_1 1 (stab_d t) (stab_pos 8 t) t (↑i282 * (D + 1) + ↑i283) stab_0 stab_0 stab_0 stab_0 stab_0 stab_0 = (tm ᵥ* Md) (i282, i283) -/ glue [stab_sum22_1, stab_d] [D_at h, q_at h] [tm_at h, Md_at h]
theorem ff_at : ∀ (i295 : (Fin n)) (i296 : (Fin 2)) (i297 : (Fin (D + (1 : ℕ)))), stab_tab12 (stab_at (12) (6) (t) + ((i295.1 * 2 + i296.1) * (D + 1) + i297.1)) = (ff i295 i296 i297) := by
  intros i295 i296 i297; rewrite [read h reads12 6 11 rfl rfl (pair_lt (pair_lt i295.2 i296.2) i297.2)]; stab_select [stab_row12]; delta stab_ff ff; /-> i295 : Fin n;  i296 : Fin 2;  i297 : Fin (D + 1)  ⊢ (have h0_ := stab_De t; have h1_ := … / h0_; stab_sum11_10 2 h0_ (stab_at 8 0 t) (stab_pair (h1_ / 2) 2 (h1_ % 2) * h0_) (stab_at 5 0 t) h0_ (((↑i295 * 2 + ↑i296) * (D + 1) + ↑i297) % h0_) stab_0) = (fr i295 * Eh) i296 i297 -/ glue [stab_sum11_10, stab_De, stab_pair] [D_at h] [Eh_at h, fr_at h]
theorem uu_at : ∀ (i292 : (Fin n)) (i293 : (Fin 2)) (i294 : (Fin q)), stab_tab17 (stab_at (17) (1) (t) + ((i292.1 * 2 + i293.1) * q + i294.1)) = (uu i292 i293 i294) := by
  intros i292 i293 i294; rewrite [read h reads17 1 25 rfl rfl (pair_lt (pair_lt i292.2 i293.2) i294.2)]; stab_select [stab_row17]; delta stab_uu uu; /-> i292 : Fin n;  i293 : Fin 2;  i294 : Fin q  ⊢ (have h0_ := stab_De t; have h1_ := stab_q t; have h2_ := ((↑i292 * 2 + ↑i293) * q + ↑i294) / h1_; stab_sum16_1 1 h0_ (stab_at 12 6 t) (stab_pair (h2_ / 2) 2 (h2_ % 2) * h0_) (stab_at 16 0 t) (((↑i292 * 2 + ↑i293) * q + ↑i294) % h1_ * h0_) stab_0) = (ff i292 * ptᵀ) i293 i294 -/ glue [stab_sum16_1, stab_De, stab_pair] [D_at h, q_at h] [pt_at h, ff_at h]
theorem ja_at : ∀ (i300 : (Fin n)) (i301 : (Fin 2)), stab_tab12 (stab_at (12) (7) (t) + (i300.1 * 2 + i301.1)) = (ja i300 i301) := by
  intros i300 i301; rewrite [read h reads12 7 10 rfl rfl (pair_lt i300.2 i301.2)]; stab_select [stab_row12]; delta stab_ja ja; /-> i300 : Fin n;  i301 : Fin 2  ⊢ (have h0_ := (↑i300 * 2 + ↑i301) % 2; 1 + stab_pm t h0_ * stab_H (stab_cell (stab_pos 25 t) h0_ (stab_n t) ((↑i300 * 2 + ↑i301) / 2))) = 1 + pm i301 * nu i300 i301 -/ glue [stab_cell] [n_at h] [nu_at h, pm_at h]
theorem s0_at : ∀ (i299 : (Fin n)), stab_tab13 (stab_at (13) (3) (t) + i299.1) = (s0 i299) := by
  intros i299; rewrite [read h reads13 3 23 rfl rfl i299.2]; stab_select [stab_row13]; delta stab_s0 s0; /-> i299 : Fin n  ⊢ stab_H (stab_cell (stab_pos 24 t) stab_0 (stab_n t) ↑i299) / stab_tab12 (stab_cell (stab_at 12 7 t) (↑i299) 2 stab_0) = ab i299 0 / ja i299 0 -/ glue [stab_cell] [n_at h] [ab_at h, ja_at h]
theorem sm_at : ∀ (i302 : (Fin n)), stab_tab14 (stab_at (14) (1) (t) + i302.1) = (sm i302) := by
  intros i302; rewrite [read h reads14 1 23 rfl rfl i302.2]; stab_select [stab_row14]; delta stab_sm sm; /-> i302 : Fin n  ⊢ Real.exp (Real.log (stab_tab13 (stab_at 13 3 t + ↑i302)) * stab_tab12 (stab_at 12 4 t + 0)) = pw (s0 i302) m -/ glue [] [] [m_at h, s0_at h]
theorem ep_at : ∀ (i298 : (Fin n)), stab_ep (t) (i298.1) = (ep i298) := by
  intros i298; delta stab_ep ep; /-> i298 : Fin n  ⊢ stab_H (stab_cell (stab_pos 30 t) stab_1 (stab_n t) ↑i298) * stab_tab13 (stab_at 13 3 t + ↑i298) ^ 2 / stab_tab14 (stab_at 14 1 t + ↑i298) = phi i298 1 * s0 i298 ^ 2 / sm i298 -/ glue [stab_cell] [n_at h] [phi_at h, s0_at h, sm_at h]
theorem er_at : ∀ (i309 : (Fin n)) (i310 : (Fin 2)) (i311 : (Fin (D + (1 : ℕ)))), stab_tab13 (stab_at (13) (4) (t) + ((i309.1 * 2 + i310.1) * (D + 1) + i311.1)) = (er i309 i310 i311) := …  -- left out, as it's much like another proof
theorem ef_at : ∀ (i306 : (Fin n)) (i307 : (Fin 2)) (i308 : (Fin (D + (1 : ℕ)))), stab_ef (t) (i306.1) (i307.1) (i308.1) = (ef i306 i307 i308) := by
  intros i306 i307 i308; delta stab_ef ef; /-> i306 : Fin n;  i307 : Fin 2;  i308 : Fin (D + 1)  ⊢ (have h0_ := stab_De t; stab_sum13_1 2 h0_ (stab_at 13 4 t) (stab_pair (↑i306) 2 ↑i307 * h0_) (stab_at 4 0 t) h0_ (↑i308) stab_0 stab_0) = (er i306 * Ec) i307 i308 -/ glue [stab_sum13_1, stab_De, stab_pair] [D_at h] [Ec_at h, er_at h]
theorem Ae_at : ∀ (i303 : (Fin n)) (i304 : (Fin 2)) (i305 : (Fin 2)), stab_Ae (t) (i303.1) (i304.1) (i305.1) = (Ae i303 i304 i305) := by
  intros i303 i304 i305; delta stab_Ae Ae; /-> i303 : Fin n;  i304 i305 : Fin 2  ⊢ (have h0_ := stab_De t; stab_sum13_2 0 h0_ t (↑i303) (↑i304) (stab_at 13 4 t) (stab_pair (↑i303) 2 ↑i305 * h0_)) = (ef i303 * (er i303)ᵀ) i304 i305 -/ glue [stab_sum13_2, stab_De, stab_pair] [D_at h] [er_at h, ef_at h]
theorem Mq_at : ∀ (i312 : (Fin n)) (i313 : (Fin 2)) (i314 : (Fin (D + (1 : ℕ)))) (i315 : (Fin (D + (1 : ℕ)))), stab_Mq (t) (i312.1) (i313.1) (i314.1) (i315.1) = (Mq i312 i313 i314 i315) := by
  intros i312 i313 i314 i315; delta stab_Mq Mq; /-> i312 : Fin n;  i313 : Fin 2;  i314 i315 : Fin (D + 1)  ⊢ (long) -/ glue [stab_cell, stab_pair, stab_De] [n_at h, D_at h] [ab_at h, nu_at h, eM_at h, ek_at h, pm_at h, fr_at h, er_at h]
theorem s1_at : ∀ (i316 : (Fin n)), stab_tab14 (stab_at (14) (2) (t) + i316.1) = (s1 i316) := …  -- left out, as it's much like another proof
theorem mx_at : ∀ (i317 : (Fin n)) (i318 : (Fin 2)), stab_tab14 (stab_at (14) (3) (t) + (i317.1 * 2 + i318.1)) = (mx i317 i318) := by
  intros i317 i318; rewrite [read h reads14 3 10 rfl rfl (pair_lt i317.2 i318.2)]; stab_select [stab_row14]; delta stab_mx mx; /-> i317 : Fin n;  i318 : Fin 2  ⊢ (have h0_ := (↑i317 * 2 + ↑i318) / 2; stab_H (stab_cell (stab_pos 26 t) (stab_pair ((↑i317 * 2 + ↑i318) % 2) 2 stab_0) (stab_n t) h0_) / stab_tab13 (stab_at 13 3 t + h0_)) = mu i317 0 i318 / s0 i317 -/ glue [stab_cell, stab_pair] [n_at h] [mu_at h, s0_at h]
theorem tp_at : ∀ (i324 : (Fin n)) (i325 : ℝ) (i326 : ℕ), stab_tp (t) (i324.1) (i325) (i326) = (tp i324 i325 i326) := by
  intros i324 i325 i326; delta stab_tp tp; /-> i324 : Fin n;  i325 : ℝ;  i326 : ℕ  ⊢ (have h0_ := stab_at 14 2 t + ↑i324; max (i325 * (-stab_tab14 h0_) ^ i326) (i325 * (-stab_tab14 h0_) ^ (i326 + 1))) = max (i325 * (-s1 i324) ^ i326) (i325 * (-s1 i324) ^ (i326 + 1)) -/ glue [] [] [s1_at h]
theorem tx_at : ∀ (i327 : (Fin n)) (i328 : ℝ) (i329 : ℕ), stab_tx (t) (i327.1) (i328) (i329) = (tx i327 i328 i329) := by
  intros i327 i328 i329; delta stab_tx tx; /-> i327 : Fin n;  i328 : ℝ;  i329 : ℕ  ⊢ (have h0_ := stab_at 14 3 t; max (stab_tp t (↑i327) (i328 * stab_tab14 (stab_cell h0_ (↑i327) 2 stab_1)) i329) (stab_tp t (↑i327) (-i328 * stab_tab14 (stab_cell h0_ (↑i327) 2 stab_0)) i329)) = max (tp i327 (i328 * mx i327 1) i329) (tp i327 (-i328 * mx i327 0) i329) -/ glue [stab_cell] [] [mx_at h, tp_at h]
theorem ph_at : ∀ (i319 : (Fin n)) (i320 : ℝ) (i321 : ℕ) (i322 : ℕ) (i323 : ℕ), stab_ph (t) (i319.1) (i320) (i321) (i322) (i323) = (ph i319 i320 i321 i322 i323) := by
  intros i319 i320 i321 i322 i323; delta stab_ph ph; /-> i319 : Fin n;  i320 : ℝ;  i321 i322 i323 : ℕ  ⊢ (long) -/ glue [] [] [mx_at h, tp_at h, tx_at h, sm_at h]
theorem bb_at : ∀ (i332 : ℕ), stab_bb (t) (i332) = (bb i332) := by
  intros i332; delta stab_bb bb; /-> i332 : ℕ  ⊢ (have h0_ := stab_at 12 4 t + 0; ∏ i0_ ∈ Finset.range i332, (1 - stab_tab12 h0_ / (↑i0_ + 1))) = ∏ i0 ∈ Finset.range i332, (1 - m / (↑i0 + 1)) -/ glue [] [] [m_at h]
theorem wv_at : ∀ (i333 : (Fin n)) (i334 : ℝ) (i335 : ℝ) (i336 : ℕ), stab_wv (t) (i333.1) (i334) (i335) (i336) = (wv i333 i334 i335 i336) := by
  intros i333 i334 i335 i336; delta stab_wv wv; /-> i333 : Fin n;  i334 i335 : ℝ;  i336 : ℕ  ⊢ Real.exp (Real.log i334 * stab_tab12 (stab_at 12 4 t + 0)) * (i335 / i334) ^ i336 = pw i334 m * (i335 / i334) ^ i336 -/ glue [] [] [m_at h]
theorem lw_at : ∀ (i330 : (Fin n)) (i331 : ℕ), stab_lw (t) (i330.1) (i331) = (lw i330 i331) := by
  intros i330 i331; delta stab_lw lw; /-> i330 : Fin n;  i331 : ℕ  ⊢ (have h0_ := stab_pos 24 t; have h1_ := stab_n t; have h2_ := stab_cell h0_ stab_0 h1_ ↑i330; stab_bb t i331 * stab_wv t (↑i330) (stab_H h2_) (-stab_H (stab_cell h0_ stab_1 h1_ ↑i330)) i331 / stab_H h2_) = bb i331 * wv i330 (ab i330 0) (-ab i330 1) i331 / ab i330 0 -/ glue [stab_cell] [n_at h] [ab_at h, bb_at h, wv_at h]
theorem fn_at : ∀ (i337 : (Fin n)) (i338 : ℝ) (i339 : ℕ), stab_fn (t) (i337.1) (i338) (i339) = (fn i337 i338 i339) := by
  intros i337 i338 i339; delta stab_fn fn; /-> i337 : Fin n;  i338 : ℝ;  i339 : ℕ  ⊢ (have h0_ := stab_at 12 7 t; have h1_ := stab_cell h0_ (↑i337) 2 stab_0; i338 * (stab_bb t i339 * stab_wv t (↑i337) (stab_tab12 h1_) (stab_tab12 (stab_cell h0_ (↑i337) 2 stab_1)) i339 / stab_tab12 h1_)) = i338 * (bb i339 * wv i337 (ja i337 0) (ja i337 1) i339 / ja i337 0) -/ glue [stab_cell] [] [bb_at h, ja_at h, wv_at h]
theorem kk_at : ∀ (i344 : ℕ), stab_kk (t) (i344) = (kk i344) := by
  intros i344; delta stab_kk kk; /-> i344 : ℕ  ⊢ (have h0_ := stab_at 12 4 t + 0; if stab_tab12 h0_ = ↑i344 then 0 else stab_bb t i344 / (stab_tab12 h0_ - ↑i344)) = if m = ↑i344 then 0 else bb i344 / (m - ↑i344) -/ glue [] [] [m_at h, bb_at h]
theorem Qe_at : ∀ (i340 : (Fin n)) (i341 : ℝ) (i342 : (Fin 2)) (i343 : ℕ), stab_Qe (t) (i340.1) (i341) (i342.1) (i343) = (Qe i340 i341 i342 i343) := by
  intros i340 i341 i342 i343; delta stab_Qe Qe; /-> i340 : Fin n;  i341 : ℝ;  i342 : Fin 2;  i343 : ℕ  ⊢ (long) -/ glue [stab_cell] [n_at h] [ab_at h, pm_at h, kk_at h, ja_at h, wv_at h]
theorem up_at : ∀ (i365 : (Fin n)) (i366 : (Fin q)), stab_tab18 (stab_at (18) (1) (t) + (i365.1 * q + i366.1)) = (up i365 i366) := by
  intros i365 i366; rewrite [read h reads18 1 26 rfl rfl (pair_lt i365.2 i366.2)]; stab_select [stab_row18]; delta stab_up up; /-> i365 : Fin n;  i366 : Fin q  ⊢ (have h0_ := stab_q t; Real.exp (Real.log (stab_tab17 (stab_cell (stab_at 17 1 t) (stab_pair ((↑i365 * q + ↑i366) / h0_) 2 stab_0) h0_ ((↑i365 * q + ↑i366) % h0_))) * (stab_tab12 (stab_at 12 4 t + 0) - 1))) = pw (uu i365 0 i366) (m - 1) -/ glue [stab_cell, stab_pair] [q_at h] [m_at h, uu_at h]
theorem eu_at : ∀ (i367 : (Fin n)) (i368 : (Fin 2)) (i369 : (Fin q)), stab_eu (t) (i367.1) (i368.1) (i369.1) = (eu i367 i368 i369) := by
  intros i367 i368 i369; delta stab_eu eu; /-> i367 : Fin n;  i368 : Fin 2;  i369 : Fin q  ⊢ (have h0_ := stab_De t; stab_sum16_1 2 h0_ t (↑i367) (↑i368) (stab_at 16 0 t) (↑i369 * h0_)) = (ef i367 * ptᵀ) i368 i369 -/ glue [stab_sum16_1, stab_De] [D_at h] [pt_at h, ef_at h]
theorem Oq_at : ∀ (i361 : (Fin n)) (i362 : (Fin 2)) (i363 : (Fin q)) (i364 : (Fin (D + (1 : ℕ)))), stab_Oq (t) (i361.1) (i362.1) (i363.1) (i364.1) = (Oq i361 i362 i363 i364) := by
  intros i361 i362 i363 i364; delta stab_Oq Oq; /-> i361 : Fin n;  i362 : Fin 2;  i363 : Fin q;  i364 : Fin (D + 1)  ⊢ (long) -/ glue [stab_cell, stab_pair, stab_De] [D_at h, q_at h] [m_at h, ff_at h, uu_at h, ef_at h, eu_at h, up_at h]
theorem tt_at : ∀ (i373 : (Fin n)) (i374 : (Fin q)), stab_tab18 (stab_at (18) (2) (t) + (i373.1 * q + i374.1)) = (tt i373 i374) := by
  intros i373 i374; rewrite [read h reads18 2 26 rfl rfl (pair_lt i373.2 i374.2)]; stab_select [stab_row18]; delta stab_tt tt; /-> i373 : Fin n;  i374 : Fin q  ⊢ (have h0_ := stab_at 17 1 t; have h1_ := stab_q t; have h2_ := (↑i373 * q + ↑i374) / h1_; have h3_ := (↑i373 * q + ↑i374) % h1_; stab_tab17 (stab_cell h0_ (stab_pair h2_ 2 stab_1) h1_ h3_) / stab_tab17 (stab_cell h0_ (stab_pair h2_ 2 stab_0) h1_ h3_)) = uu i373 1 i374 / uu i373 0 i374 -/ glue [stab_cell, stab_pair] [q_at h] [uu_at h]
theorem va_at : ∀ (i370 : (Fin n)) (i371 : (Fin ((I + Jx) + (1 : ℕ)))) (i372 : (Fin q)), stab_tab19 (stab_at (19) (2) (t) + ((i370.1 * ((I + Jx) + 1) + i371.1) * q + i372.1)) = (va i370 i371 i372) := by
  intros i370 i371 i372; rewrite [read h reads19 2 27 rfl rfl (pair_lt (pair_lt i370.2 i371.2) i372.2)]; stab_select [stab_row19]; delta stab_va va; /-> i370 : Fin n;  i371 : Fin (I + Jx + 1);  i372 : Fin q  ⊢ (have h0_ := stab_q t; have h1_ := … / h0_; have h2_ := stab_Je t; have h3_ := h1_ / h2_; have h4_ := ((↑i370 * (I + Jx + 1) + ↑i371) * q + ↑i372) % h0_; stab_tab18 (stab_cell (stab_at 18 1 t) h3_ h0_ h4_) * stab_tab18 (stab_cell (stab_at 18 2 t) h3_ h0_ h4_) ^ (h1_ % h2_)) = of (fun i0 i1 => up i370 i1 * tt i370 i1 ^ ↑i0) i371 i372 -/ glue [stab_cell, stab_Je] [q_at h, I_at h, Jx_at h] [up_at h, tt_at h]
theorem gr_at : ∀ (i375 : (Fin n)) (i376 : (Fin ((I + Jx) + (1 : ℕ)))) (i377 : (Fin q)) (i378 : (Fin (D + (1 : ℕ)))), stab_tab19 (stab_at (19) (3) (t) + (((i375.1 * ((I + Jx) + 1) + i376.1) * q + i377.1) * (D + 1) + i378.1)) = (gr i375 i376 i377 i378) := by
  intros i375 i376 i377 i378; rewrite [read h reads19 3 28 rfl rfl (pair_lt (pair_lt (pair_lt i375.2 i376.2) i377.2) i378.2)]; stab_select [stab_row19]; delta stab_gr gr; /-> i375 : Fin n;  i376 : Fin (I + Jx + 1);  i377 : Fin q;  i378 : Fin (D + 1)  ⊢ (long) -/ glue [stab_cell, stab_De, stab_Je, stab_pair] [D_at h, q_at h, I_at h, Jx_at h] [m_at h, ff_at h, uu_at h, up_at h, tt_at h]
theorem O0_at : ∀ (i357 : (Fin n)) (i358 : (Fin ((I + Jx) + (1 : ℕ)))) (i359 : (Fin q)) (i360 : (Fin (D + (1 : ℕ)))), stab_O0 (t) (i357.1) (i358.1) ((i359.1 * (D + 1) + i360.1)) = (O0 i357 i358 (i359, i360)) := by
  intros i357 i358 i359 i360; delta stab_O0; rewrite [alt.O0_eq]; /-> i357 : Fin n;  i358 : Fin (I + Jx + 1);  i359 : Fin q;  i360 : Fin (D + 1)  ⊢ (long) -/ glue [stab_De, stab_cell, stab_pair, stab_Je] [D_at h, q_at h, I_at h, Jx_at h] [eM_at h, ff_at h, uu_at h, ej_at h, va_at h, gr_at h, Oq_at h]
theorem Oe_at : ∀ (i353 : (Fin n)) (i354 : (Fin ((I + Jx) + (1 : ℕ)))) (i355 : (Fin q)) (i356 : (Fin (D + (1 : ℕ)))), stab_tab20 (stab_at (20) (1) (t) + ((i353.1 * ((I + Jx) + 1) + i354.1) * (q * (D + 1)) + (i355.1 * (D + 1) + i356.1))) = (Oe i353 i354 (i355, i356)) := by
  intros i353 i354 i355 i356; rewrite [read h reads20 1 29 rfl rfl (pair_lt (pair_lt i353.2 i354.2) (pair_lt i355.2 i356.2))]; stab_select [stab_row20]; delta stab_Oe; rewrite [alt.Oe_eq]; /-> i353 : Fin n;  i354 : Fin (I + Jx + 1);  i355 : Fin q;  i356 : Fin (D + 1)  ⊢ (long) -/ glue [stab_d, stab_Je, stab_De, stab_pair] [D_at h, q_at h, I_at h, Jx_at h] [rq_at h, pq_at h, O0_at h]
theorem te_at : ∀ (i381 : (Fin q)) (i382 : (Fin (D + (1 : ℕ)))), stab_tab12 (stab_at (12) (8) (t) + (i381.1 * (D + 1) + i382.1)) = (te (i381, i382)) := by
  intros i381 i382; rewrite [read h reads12 8 17 rfl rfl (pair_lt i381.2 i382.2)]; stab_select [stab_row12]; delta stab_te te; /-> i381 : Fin q;  i382 : Fin (D + 1)  ⊢ (have h0_ := stab_De t; if (↑i381 * (D + 1) + ↑i382) / h0_ + (↑i381 * (D + 1) + ↑i382) % h0_ = 0 then 1 else 0) = if ↑(i381, i382).1 + ↑(i381, i382).2 = 0 then 1 else 0 -/ glue [stab_De] [D_at h] []
theorem Jd_at : ∀ (i379 : (Fin q)) (i380 : (Fin (D + (1 : ℕ)))), stab_tab13 (stab_at (13) (5) (t) + (i379.1 * (D + 1) + i380.1)) = (Jd (i379, i380)) := by
  intros i379 i380; rewrite [read h reads13 5 17 rfl rfl (pair_lt i379.2 i380.2)]; stab_select [stab_row13]; delta stab_Jd Jd; /-> i379 : Fin q;  i380 : Fin (D + 1)  ⊢ (if stab_tab12 (stab_at 12 4 t + 0) = 0 then 0 else 2) * stab_tab12 (stab_at 12 8 t + (↑i379 * (D + 1) + ↑i380)) - 1 = (if m = 0 then 0 else 2) * te (i379, i380) - 1 -/ glue [] [] [m_at h, te_at h]
theorem ct_at : ∀ (i349 : (Fin n)) (i350 : (Fin ((I + Jx) + (1 : ℕ)))) (i351 : (Fin q)) (i352 : (Fin (D + (1 : ℕ)))), stab_tab21 (stab_at (21) (2) (t) + ((i349.1 * ((I + Jx) + 1) + i350.1) * (q * (D + 1)) + (i351.1 * (D + 1) + i352.1))) = (ct i349 i350 (i351, i352)) := by
  intros i349 i350 i351 i352; rewrite [read h reads21 2 29 rfl rfl (pair_lt (pair_lt i349.2 i350.2) (pair_lt i351.2 i352.2))]; stab_select [stab_row21]; delta stab_ct; rewrite [alt.ct_eq]; glue [stab_sum20_1, stab_d, stab_pair, stab_Je] [D_at h, q_at h, I_at h, Jx_at h] [W0_at h, Jd_at h, Oe_at h]
theorem cj_at : ∀ (i345 : (Fin n)) (i346 : (Fin ((I + Jx) + (1 : ℕ)))) (i347 : (Fin q)) (i348 : (Fin (D + (1 : ℕ)))), stab_tab22 (stab_at (22) (1) (t) + ((i345.1 * ((I + Jx) + 1) + i346.1) * (q * (D + 1)) + (i347.1 * (D + 1) + i348.1))) = (cj i345 i346 (i347, i348)) := by
  intros i345 i346 i347 i348; rewrite [read h reads22 1 29 rfl rfl (pair_lt (pair_lt i345.2 i346.2) (pair_lt i347.2 i348.2))]; stab_select [stab_row22]; delta stab_cj; rewrite [alt.cj_eq]; glue [stab_sum21_1, stab_d, stab_pair, stab_Je] [D_at h, q_at h, I_at h, Jx_at h] [W0_at h, ct_at h]
theorem cw_at : ∀ (i395 : (Fin n)) (i396 : (Fin ((I + Jx) + (1 : ℕ)))) (i397 : (Fin q)) (i398 : (Fin (D + (1 : ℕ)))), stab_tab23 (stab_at (23) (2) (t) + ((i395.1 * ((I + Jx) + 1) + i396.1) * (q * (D + 1)) + (i397.1 * (D + 1) + i398.1))) = (cw i395 i396 (i397, i398)) := by
  intros i395 i396 i397 i398; rewrite [read h reads23 2 29 rfl rfl (pair_lt (pair_lt i395.2 i396.2) (pair_lt i397.2 i398.2))]; stab_select [stab_row23]; delta stab_cw cw; /-> i395 : Fin n;  i396 : Fin (I + Jx + 1);  i397 : Fin q;  i398 : Fin (D + 1)  ⊢ (long) -/ glue [stab_cell, stab_pair, stab_d, stab_Je, stab_De] [D_at h, q_at h, I_at h, Jx_at h] [rq_at h, pq_at h, cj_at h]
theorem cE_at : ∀ (i391 : (Fin n)) (i392 : (Fin ((I + Jx) + (1 : ℕ)))) (i393 : (Fin q)) (i394 : (Fin (D + (1 : ℕ)))), stab_tab24 (stab_at (24) (0) (t) + ((i391.1 * ((I + Jx) + 1) + i392.1) * (q * (D + 1)) + (i393.1 * (D + 1) + i394.1))) = (cE i391 i392 (i393, i394)) := by
  intros i391 i392 i393 i394; rewrite [read h reads24 0 29 rfl rfl (pair_lt (pair_lt i391.2 i392.2) (pair_lt i393.2 i394.2))]; stab_select [stab_row24]; delta stab_cE cE; glue [stab_sum23_1, stab_De, stab_pair, stab_d, stab_Je] [D_at h, q_at h, I_at h, Jx_at h] [Eh_at h, cw_at h]
theorem cP_at : ∀ (i399 : (Fin n)) (i400 : (Fin ((I + Jx) + (1 : ℕ)))) (i401 : (Fin q)), stab_tab25 (stab_at (25) (0) (t) + ((i399.1 * ((I + Jx) + 1) + i400.1) * q + i401.1)) = (cP i399 i400 i401) := by
  intros i399 i400 i401; rewrite [read h reads25 0 27 rfl rfl (pair_lt (pair_lt i399.2 i400.2) i401.2)]; stab_select [stab_row25]; delta stab_cP cP; /-> i399 : Fin n;  i400 : Fin (I + Jx + 1);  i401 : Fin q  ⊢ (have h0_ := stab_De t; have h1_ := stab_q t; have h2_ := … / h1_; have h3_ := stab_Je t; stab_sum24_1 0 h0_ (stab_at 24 0 t) (stab_pair (h2_ / h3_) h3_ (h2_ % h3_) * stab_d t) (((↑i399 * (I + Jx + 1) + ↑i400) * q + ↑i401) % h1_ * h0_) (stab_at 16 0 t) stab_0 stab_0 stab_0) = of (fun i0 i1 => ∑ i2, cE i399 i0 (i1, i2) * pt i1 i2) i400 i401 -/ glue [stab_sum24_1, stab_De, stab_pair, stab_Je, stab_d] [D_at h, q_at h, I_at h, Jx_at h] [pt_at h, cE_at h]
theorem cr_at : ∀ (i387 : (Fin n)) (i388 : (Fin ((I + Jx) + (1 : ℕ)))) (i389 : (Fin q)) (i390 : (Fin (D + (1 : ℕ)))), stab_cr (t) (i387.1) (i388.1) ((i389.1 * (D + 1) + i390.1)) = (cr i387 i388 (i389, i390)) := by
  intros i387 i388 i389 i390; delta stab_cr cr; /-> i387 : Fin n;  i388 : Fin (I + Jx + 1);  i389 : Fin q;  i390 : Fin (D + 1)  ⊢ (long) -/ glue [stab_cell, stab_pair, stab_Je, stab_d, stab_De] [D_at h, q_at h, I_at h, Jx_at h] [tail_at h, ev_at h, eg_at h, cE_at h, cP_at h]
theorem Pat_at : ∀ (i383 : (Fin n)) (i384 : (Fin ((I + Jx) + (1 : ℕ)))) (i385 : (Fin q)) (i386 : (Fin (D + (1 : ℕ)))), stab_tab26 (stab_at (26) (0) (t) + ((i383.1 * ((I + Jx) + 1) + i384.1) * (q * (D + 1)) + (i385.1 * (D + 1) + i386.1))) = (Pat i383 i384 (i385, i386)) := by
  intros i383 i384 i385 i386; rewrite [read h reads26 0 29 rfl rfl (pair_lt (pair_lt i383.2 i384.2) (pair_lt i385.2 i386.2))]; stab_select [stab_row26]; delta stab_Pat; rewrite [alt.Pat_eq]; /-> i383 : Fin n;  i384 : Fin (I + Jx + 1);  i385 : Fin q;  i386 : Fin (D + 1)  ⊢ (long) -/ glue [stab_cell, stab_pair, stab_d, stab_Je, stab_De] [D_at h, q_at h, I_at h, Jx_at h] [rq_at h, pq_at h, Oe_at h, cr_at h]
theorem zg_at : ∀ (i404 : (Fin q)) (i405 : (Fin q)) (i406 : (Fin (D + (1 : ℕ)))), stab_tab20 (stab_at (20) (2) (t) + (i404.1 * (q * (D + 1)) + (i405.1 * (D + 1) + i406.1))) = (zg i404 (i405, i406)) := by
  intros i404 i405 i406; rewrite [read h reads20 2 31 rfl rfl (pair_lt i404.2 (pair_lt i405.2 i406.2))]; stab_select [stab_row20]; delta stab_zg zg; /-> i404 i405 : Fin q;  i406 : Fin (D + 1)  ⊢ (long) -/ glue [stab_cell, stab_d, stab_De] [D_at h, q_at h] [m_at h, pf_at h, zz_at h, zp_at h]
theorem ki_at : ∀ (i409 : (Fin ((I + Jx) + (1 : ℕ)))), stab_tab13 (stab_at (13) (6) (t) + i409.1) = (ki i409) := by
  intros i409; rewrite [read h reads13 6 32 rfl rfl i409.2]; stab_select [stab_row13]; delta stab_ki ki; /-> i409 : Fin (I + Jx + 1)  ⊢ (stab_tab12 (stab_at 12 4 t + 0) - ↑↑i409) / stab_bb t ↑i409 = (m - ↑↑i409) / bb ↑i409 -/ glue [] [] [m_at h, bb_at h]
theorem kj_at : ∀ (i407 : (Fin n)) (i408 : (Fin ((I + Jx) + (1 : ℕ)))), stab_kj (t) (i407.1) (i408.1) = (kj i407 i408) := by
  intros i407 i408; delta stab_kj kj; /-> i407 : Fin n;  i408 : Fin (I + Jx + 1)  ⊢ (have h0_ := stab_ej t ↑i407 ↑i408; if 0 < stab_H (stab_pos 42 t + ↑i407) ∧ stab_I t < ↑i408 then (stab_Ae t (↑i407) h0_ h0_ - stab_Ae t (↑i407) stab_0 h0_ ^ 2) / (1 - stab_tab12 (stab_at 12 4 t + 0)) else stab_tab13 (stab_at 13 6 t + ↑i408)) = if 0 < eM i407 ∧ I < ↑i408 then (Ae i407 (ej i407 i408) (ej i407 i408) - Ae i407 0 (ej i407 i408) ^ 2) / (1 - m) else ki i408 -/ glue [] [I_at h] [m_at h, eM_at h, ki_at h, Ae_at h, ej_at h]
theorem tA_at : ∀ (i410 : (Fin q)) (i411 : (Fin (D + (1 : ℕ)))), stab_tab22 (stab_at (22) (2) (t) + (i410.1 * (D + 1) + i411.1)) = (tA (i410, i411)) := by
  intros i410 i411; rewrite [read h reads22 2 17 rfl rfl (pair_lt i410.2 i411.2)]; stab_select [stab_row22]; delta stab_tA tA; /-> i410 : Fin q;  i411 : Fin (D + 1)  ⊢ (have h0_ := stab_d t; stab_sum21_1 3 h0_ (stab_at 21 1 t) ((↑i410 * (D + 1) + ↑i411) * h0_) (stab_pos 8 t) stab_0 stab_0 stab_0 stab_0 stab_0) = (Ad *ᵥ tm) (i410, i411) -/ glue [stab_sum21_1, stab_d] [D_at h, q_at h] [tm_at h, Ad_at h]
theorem rn_at : ∀ (i402 : (Fin n)) (i403 : (Fin ((I + Jx) + (1 : ℕ)))), stab_rn (t) (i402.1) (i403.1) = (rn i402 i403) := by
  intros i402 i403; delta stab_rn; rewrite [alt.rn_eq]; /-> i402 : Fin n;  i403 : Fin (I + Jx + 1)  ⊢ (long) -/ glue [stab_sum22_1, stab_d, stab_pair, stab_Je, stab_sum24_1, stab_sum23_1, stab_sum24_2, stab_sum24_3, stab_De, stab_sum20_1] [D_at h, q_at h, I_at h, Jx_at h] [tm_at h, pt_at h, zp_at h, kj_at h, Oe_at h, cj_at h, zg_at h, tA_at h, cw_at h, cE_at h]
theorem Xe_at : ∀ (i415 : (Fin n)) (i416 : (Fin 2)), stab_Xe (t) (i415.1) (i416.1) = (Xe i415 i416) := by
  intros i415 i416; delta stab_Xe Xe; glue [stab_cell] [n_at h] [ab_at h, eM_at h, ek_at h, sm_at h, ep_at h]
theorem Qj_at : ∀ (i412 : (Fin n)) (i413 : (Fin 2)) (i414 : (Fin ((I + Jx) + (1 : ℕ)))), stab_tab15 (stab_at (15) (1) (t) + ((i412.1 * 2 + i413.1) * ((I + Jx) + 1) + i414.1)) = (Qj i412 i413 i414) := by
  intros i412 i413 i414; rewrite [read h reads15 1 33 rfl rfl (pair_lt (pair_lt i412.2 i413.2) i414.2)]; stab_select [stab_row15]; delta stab_Qj Qj; /-> i412 : Fin n;  i413 : Fin 2;  i414 : Fin (I + Jx + 1)  ⊢ (long) -/ glue [stab_Je, stab_cell] [n_at h, I_at h, Jx_at h] [m_at h, phi_at h, eM_at h, ja_at h, Qe_at h, ej_at h, Xe_at h]
theorem Nc_at : ∀ (i422 : (Fin n)) (i423 : (Fin (D + (1 : ℕ)))) (i424 : (Fin (D + (1 : ℕ)))), stab_tab13 (stab_at (13) (7) (t) + ((i422.1 * (D + 1) + i423.1) * (D + 1) + i424.1)) = (Nc i422 i423 i424) := by
  intros i422 i423 i424; rewrite [read h reads13 7 34 rfl rfl (pair_lt (pair_lt i422.2 i423.2) i424.2)]; stab_select [stab_row13]; delta stab_Nc Nc; /-> i422 : Fin n;  i423 i424 : Fin (D + 1)  ⊢ (long) -/ glue [stab_cell, stab_pair, stab_De] [n_at h, D_at h] [nu_at h, pm_at h, Eh_at h, ff_at h]
theorem U_at : ∀ (i437 : (Fin n)) (i438 : (Fin I)) (i439 : (Fin I)), stab_tab12 (stab_at (12) (9) (t) + ((i437.1 * I + i438.1) * I + i439.1)) = (U i437 i438 i439) := by
  intros i437 i438 i439; rewrite [read h reads12 9 35 rfl rfl (pair_lt (pair_lt i437.2 i438.2) i439.2)]; stab_select [stab_row12]; delta stab_U; /-> i437 : Fin n;  i438 i439 : Fin I  ⊢ (have h0_ := stab_I t; have h1_ := ((↑i437 * I + ↑i438) * I + ↑i439) / h0_; stab_H (stab_cell (stab_pos 31 t) (stab_pair (((↑i437 * I + ↑i438) * I + ↑i439) % h0_) h0_ (h1_ % h0_)) (stab_n t) (h1_ / h0_))) = U i437 i438 i439 -/ glue [stab_cell, stab_pair] [n_at h, I_at h] [U__at h]
theorem Ui_at : ∀ (i433 : (Fin n)) (i434 : (Fin 2)) (i435 : (Fin I)) (i436 : (Fin ((I + Jx) + (1 : ℕ)))), stab_tab13 (stab_at (13) (8) (t) + (((i433.1 * 2 + i434.1) * I + i435.1) * ((I + Jx) + 1) + i436.1)) = (Ui i433 i434 i435 i436) := by
  intros i433 i434 i435 i436; rewrite [read h reads13 8 36 rfl rfl (pair_lt (pair_lt (pair_lt i433.2 i434.2) i435.2) i436.2)]; stab_select [stab_row13]; delta stab_Ui Ui; /-> i433 : Fin n;  i434 : Fin 2;  i435 : Fin I;  i436 : Fin (I + Jx + 1)  ⊢ (have h0_ := stab_I t; have h1_ := stab_Je t; have h2_ := … / h1_; have h3_ := h2_ / h0_; stab_sum12_1 3 h0_ (stab_at 12 9 t) (stab_pair (h3_ / 2) h0_ (h2_ % h0_) * h0_) (h3_ % 2) ((((↑i433 * 2 + ↑i434) * I + ↑i435) * (I + Jx + 1) + ↑i436) % h1_) stab_0 stab_0 stab_0 stab_0 stab_0 stab_0 stab_0) = (U i433 * shift (↑i434) I (I + Jx + 1)) i435 i436 -/ glue [stab_sum12_1, stab_pair, stab_Je] [I_at h, Jx_at h] [U_at h]
theorem Th_at : ∀ (i429 : (Fin n)) (i430 : (Fin ((I + Jx) + (1 : ℕ)))) (i431 : (Fin I)) (i432 : (Fin (D + (1 : ℕ)))), stab_tab14 (stab_at (14) (4) (t) + ((i429.1 * ((I + Jx) + 1) + i430.1) * (I * (D + 1)) + (i431.1 * (D + 1) + i432.1))) = (Th i429 i430 (i431, i432)) := by
  intros i429 i430 i431 i432; rewrite [read h reads14 4 37 rfl rfl (pair_lt (pair_lt i429.2 i430.2) (pair_lt i431.2 i432.2))]; stab_select [stab_row14]; delta stab_Th Th; /-> i429 : Fin n;  i430 : Fin (I + Jx + 1);  i431 : Fin I;  i432 : Fin (D + 1)  ⊢ (long) -/ glue [stab_cell, stab_pair, stab_De, stab_Je] [D_at h, I_at h, Jx_at h] [ff_at h, Ui_at h]
theorem Ns_at : ∀ (i440 : (Fin n)) (i441 : (Fin (D + (1 : ℕ)))) (i442 : (Fin (D + (1 : ℕ)))), stab_tab13 (stab_at (13) (9) (t) + ((i440.1 * (D + 1) + i441.1) * (D + 1) + i442.1)) = (Ns i440 i441 i442) := by
  intros i440 i441 i442; rewrite [read h reads13 9 34 rfl rfl (pair_lt (pair_lt i440.2 i441.2) i442.2)]; stab_select [stab_row13]; delta stab_Ns Ns; /-> i440 : Fin n;  i441 i442 : Fin (D + 1)  ⊢ (long) -/ glue [stab_cell, stab_pair, stab_De] [n_at h, D_at h] [nu_at h, pm_at h, fr_at h, ff_at h]
theorem TN_at : ∀ (i425 : (Fin n)) (i426 : (Fin ((I + Jx) + (1 : ℕ)))) (i427 : (Fin I)) (i428 : (Fin (D + (1 : ℕ)))), stab_tab15 (stab_at (15) (2) (t) + ((i425.1 * ((I + Jx) + 1) + i426.1) * (I * (D + 1)) + (i427.1 * (D + 1) + i428.1))) = (TN i425 i426 (i427, i428)) := by
  intros i425 i426 i427 i428; rewrite [read h reads15 2 37 rfl rfl (pair_lt (pair_lt i425.2 i426.2) (pair_lt i427.2 i428.2))]; stab_select [stab_row15]; delta stab_TN TN; /-> i425 : Fin n;  i426 : Fin (I + Jx + 1);  i427 : Fin I;  i428 : Fin (D + 1)  ⊢ (long) -/ glue [stab_sum14_1, stab_De, stab_pair, stab_Je] [D_at h, I_at h, Jx_at h] [Ns_at h, Th_at h]
theorem Tk_at : ∀ (i443 : (Fin n)) (i444 : (Fin ((I + Jx) + (1 : ℕ)))) (i445 : (Fin I)) (i446 : (Fin (D + (1 : ℕ)))), stab_tab16 (stab_at (16) (1) (t) + ((i443.1 * ((I + Jx) + 1) + i444.1) * (I * (D + 1)) + (i445.1 * (D + 1) + i446.1))) = (Tk i443 i444 (i445, i446)) := by
  intros i443 i444 i445 i446; rewrite [read h reads16 1 37 rfl rfl (pair_lt (pair_lt i443.2 i444.2) (pair_lt i445.2 i446.2))]; stab_select [stab_row16]; delta stab_Tk Tk; glue [stab_De, stab_Je, stab_cell, stab_pair] [D_at h, I_at h, Jx_at h] [ki_at h, TN_at h]
theorem Ub_at : ∀ (i447 : (Fin n)) (i448 : (Fin I)) (i449 : (Fin I)), stab_tab13 (stab_at (13) (10) (t) + ((i447.1 * I + i448.1) * I + i449.1)) = (Ub i447 i448 i449) := by
  intros i447 i448 i449; rewrite [read h reads13 10 35 rfl rfl (pair_lt (pair_lt i447.2 i448.2) i449.2)]; stab_select [stab_row13]; delta stab_Ub Ub; /-> i447 : Fin n;  i448 i449 : Fin I  ⊢ (have h0_ := stab_I t; have h1_ := ((↑i447 * I + ↑i448) * I + ↑i449) / h0_; have h2_ := h1_ / h0_; stab_sum12_1 4 h0_ (stab_at 12 9 t) (stab_pair h2_ h0_ (h1_ % h0_) * h0_) t (stab_pair h2_ h0_ (((↑i447 * I + ↑i448) * I + ↑i449) % h0_) * h0_) stab_0 stab_0 stab_0 stab_0 stab_0 stab_0 stab_0) = ((U i447 * diagonal fun i0 => 1 / bb ↑i0) * (U i447)ᵀ) i448 i449 -/ glue [stab_sum12_1, stab_pair] [I_at h] [U_at h, bb_at h]
theorem N0_at : ∀ (i456 : (Fin n)) (i457 : (Fin (D + (1 : ℕ)))) (i458 : (Fin (D + (1 : ℕ)))), stab_tab13 (stab_at (13) (11) (t) + ((i456.1 * (D + 1) + i457.1) * (D + 1) + i458.1)) = (N0 i456 i457 i458) := by
  intros i456 i457 i458; rewrite [read h reads13 11 34 rfl rfl (pair_lt (pair_lt i456.2 i457.2) i458.2)]; stab_select [stab_row13]; delta stab_N0 N0; /-> i456 : Fin n;  i457 i458 : Fin (D + 1)  ⊢ (long) -/ glue [stab_cell, stab_pair, stab_De] [D_at h] [pm_at h, Eh_at h, ff_at h]
theorem N5_at : ∀ (i453 : (Fin n)) (i454 : (Fin (D + (1 : ℕ)))) (i455 : (Fin (D + (1 : ℕ)))), stab_tab14 (stab_at (14) (5) (t) + ((i453.1 * (D + 1) + i454.1) * (D + 1) + i455.1)) = (N5 i453 i454 i455) := …  -- left out, as it's much like another proof
theorem N6_at : ∀ (i450 : (Fin n)) (i451 : (Fin (D + (1 : ℕ)))) (i452 : (Fin (D + (1 : ℕ)))), stab_tab15 (stab_at (15) (3) (t) + ((i450.1 * (D + 1) + i451.1) * (D + 1) + i452.1)) = (N6 i450 i451 i452) := …  -- left out, as it's much like another proof
theorem Uv_at : ∀ (i471 : (Fin n)) (i472 : (Fin I)) (i473 : (Fin q)), stab_tab20 (stab_at (20) (3) (t) + ((i471.1 * I + i472.1) * q + i473.1)) = (Uv i471 i472 i473) := by
  intros i471 i472 i473; rewrite [read h reads20 3 38 rfl rfl (pair_lt (pair_lt i471.2 i472.2) i473.2)]; stab_select [stab_row20]; delta stab_Uv Uv; /-> i471 : Fin n;  i472 : Fin I;  i473 : Fin q  ⊢ (have h0_ := stab_Je t; have h1_ := stab_q t; have h2_ := ((↑i471 * I + ↑i472) * q + ↑i473) / h1_; have h3_ := stab_I t; have h4_ := h2_ / h3_; stab_sum19_1 0 h0_ (stab_at 13 8 t) (stab_pair (stab_pair h4_ 2 stab_0) h3_ (h2_ % h3_) * h0_) (stab_at 19 2 t) (h4_ * h0_) h1_ (((↑i471 * I + ↑i472) * q + ↑i473) % h1_) stab_0 stab_0) = (Ui i471 0 * va i471) i472 i473 -/ glue [stab_sum19_1, stab_Je, stab_pair] [q_at h, I_at h, Jx_at h] [va_at h, Ui_at h]
theorem O1_at : ∀ (i480 : (Fin n)) (i481 : (Fin I)) (i482 : (Fin q)), stab_tab20 (stab_at (20) (4) (t) + ((i480.1 * I + i481.1) * q + i482.1)) = (O1 i480 i481 i482) := …  -- left out, as it's much like another proof
theorem Wo_at : ∀ (i483 : (Fin q)) (i484 : (Fin q)), stab_tab12 (stab_at (12) (10) (t) + (i483.1 * q + i484.1)) = (Wo i483 i484) := by
  intros i483 i484; rewrite [read h reads12 10 3 rfl rfl (pair_lt i483.2 i484.2)]; stab_select [stab_row12]; delta stab_Wo Wo; /-> i483 i484 : Fin q  ⊢ (have h0_ := stab_q t; stab_sum11_10 4 h0_ (stab_pos 6 t) h0_ ((↑i483 * q + ↑i484) / h0_) (stab_at 1 0 t) ((↑i483 * q + ↑i484) % h0_) stab_0) = (Wq * Wt) i483 i484 -/ glue [stab_sum11_10] [q_at h] [Wt_at h, Wq_at h]
theorem Ot_at : ∀ (i477 : (Fin n)) (i478 : (Fin I)) (i479 : (Fin q)), stab_tab21 (stab_at (21) (3) (t) + ((i477.1 * I + i478.1) * q + i479.1)) = (Ot i477 i478 i479) := …  -- left out, as it's much like another proof
theorem cu_at : ∀ (i474 : (Fin n)) (i475 : (Fin I)) (i476 : (Fin q)), stab_tab22 (stab_at (22) (3) (t) + ((i474.1 * I + i475.1) * q + i476.1)) = (cu i474 i475 i476) := by
  intros i474 i475 i476; rewrite [read h reads22 3 38 rfl rfl (pair_lt (pair_lt i474.2 i475.2) i476.2)]; stab_select [stab_row22]; delta stab_cu cu; /-> i474 : Fin n;  i475 : Fin I;  i476 : Fin q  ⊢ (have h0_ := stab_q t; have h1_ := ((↑i474 * I + ↑i475) * q + ↑i476) / h0_; have h2_ := stab_I t; have h3_ := h1_ / h2_; stab_sum21_2 1 h0_ (stab_at 12 9 t) (stab_pair h3_ h2_ (h1_ % h2_) * h2_) (stab_at 21 3 t) (h3_ * h2_) h0_ h2_ (stab_at 1 0 t) (((↑i474 * I + ↑i475) * q + ↑i476) % h0_)) = (U i474 * Ot i474 * Wt) i475 i476 -/ glue [stab_sum21_1, stab_sum21_2, stab_pair] [q_at h, I_at h] [Wt_at h, U_at h, Ot_at h]
theorem Rv_at : ∀ (i468 : (Fin n)) (i469 : (Fin I)) (i470 : (Fin q)), stab_tab23 (stab_at (23) (3) (t) + ((i468.1 * I + i469.1) * q + i470.1)) = (Rv i468 i469 i470) := by
  intros i468 i469 i470; rewrite [read h reads23 3 38 rfl rfl (pair_lt (pair_lt i468.2 i469.2) i470.2)]; stab_select [stab_row23]; delta stab_Rv Rv; glue [stab_cell, stab_pair, stab_sum22_1] [q_at h, I_at h] [zp_at h, cu_at h, Uv_at h]
theorem tw_at : ∀ (i485 : (Fin q)) (i486 : (Fin (D + (1 : ℕ)))), stab_tab13 (stab_at (13) (12) (t) + (i485.1 * (D + 1) + i486.1)) = (tw (i485, i486)) := by
  intros i485 i486; rewrite [read h reads13 12 17 rfl rfl (pair_lt i485.2 i486.2)]; stab_select [stab_row13]; delta stab_tw tw; /-> i485 : Fin q;  i486 : Fin (D + 1)  ⊢ stab_sum12_1 5 (stab_d t) t (↑i485 * (D + 1) + ↑i486) (stab_pos 8 t) stab_0 stab_0 stab_0 stab_0 stab_0 stab_0 stab_0 stab_0 = (Wn *ᵥ tm) (i485, i486) -/ glue [stab_sum12_1, stab_d] [D_at h, q_at h] [tm_at h, Wn_at h]
theorem Ug_at : ∀ (i494 : (Fin n)) (i495 : (Fin I)) (i496 : (Fin q)) (i497 : (Fin (D + (1 : ℕ)))), stab_tab20 (stab_at (20) (5) (t) + ((i494.1 * I + i495.1) * (q * (D + 1)) + (i496.1 * (D + 1) + i497.1))) = (Ug i494 i495 (i496, i497)) := by
  intros i494 i495 i496 i497; rewrite [read h reads20 5 39 rfl rfl (pair_lt (pair_lt i494.2 i495.2) (pair_lt i496.2 i497.2))]; stab_select [stab_row20]; delta stab_Ug Ug; /-> i494 : Fin n;  i495 : Fin I;  i496 : Fin q;  i497 : Fin (D + 1)  ⊢ (long) -/ glue [stab_sum19_1, stab_Je, stab_pair, stab_d, stab_De] [D_at h, q_at h, I_at h, Jx_at h] [gr_at h, Ui_at h]
theorem Rg_at : ∀ (i490 : (Fin n)) (i491 : (Fin I)) (i492 : (Fin q)) (i493 : (Fin (D + (1 : ℕ)))), stab_tab23 (stab_at (23) (4) (t) + ((i490.1 * I + i491.1) * (q * (D + 1)) + (i492.1 * (D + 1) + i493.1))) = (Rg i490 i491 (i492, i493)) := by
  intros i490 i491 i492 i493; rewrite [read h reads23 4 39 rfl rfl (pair_lt (pair_lt i490.2 i491.2) (pair_lt i492.2 i493.2))]; stab_select [stab_row23]; delta stab_Rg Rg; /-> i490 : Fin n;  i491 : Fin I;  i492 : Fin q;  i493 : Fin (D + 1)  ⊢ (long) -/ glue [stab_cell, stab_pair, stab_d, stab_sum22_1] [D_at h, q_at h, I_at h] [cu_at h, zg_at h, Ug_at h]
theorem gW_at : ∀ (i487 : (Fin n)) (i488 : (Fin I)) (i489 : (Fin q)), stab_tab24 (stab_at (24) (1) (t) + ((i487.1 * I + i488.1) * q + i489.1)) = (gW i487 i488 i489) := by
  intros i487 i488 i489; rewrite [read h reads24 1 38 rfl rfl (pair_lt (pair_lt i487.2 i488.2) i489.2)]; stab_select [stab_row24]; delta stab_gW gW; /-> i487 : Fin n;  i488 : Fin I;  i489 : Fin q  ⊢ (have h0_ := stab_De t; have h1_ := stab_q t; have h2_ := ((↑i487 * I + ↑i488) * q + ↑i489) / h1_; have h3_ := stab_I t; stab_sum23_1 2 h0_ (stab_at 23 4 t) (stab_pair (h2_ / h3_) h3_ (h2_ % h3_) * stab_d t) (((↑i487 * I + ↑i488) * q + ↑i489) % h1_ * h0_) (stab_at 13 12 t) stab_0 stab_0 stab_0 stab_0) = of (fun i0 i1 => ∑ i2, Rg i487 i0 (i1, i2) * tw (i1, i2)) i488 i489 -/ glue [stab_sum23_1, stab_De, stab_pair, stab_d] [D_at h, q_at h, I_at h] [tw_at h, Rg_at h]
theorem ot_at : ∀ (i465 : (Fin n)) (i466 : (Fin I)) (i467 : (Fin (D + (1 : ℕ)))), stab_tab25 (stab_at (25) (1) (t) + (i465.1 * (I * (D + 1)) + (i466.1 * (D + 1) + i467.1))) = (ot i465 (i466, i467)) := by
  intros i465 i466 i467; rewrite [read h reads25 1 40 rfl rfl (pair_lt i465.2 (pair_lt i466.2 i467.2))]; stab_select [stab_row25]; delta stab_ot; rewrite [alt.ot_eq]; glue [stab_sum24_1, stab_pair, stab_De] [D_at h, q_at h, I_at h] [pt_at h, tw_at h, Rv_at h, gW_at h]
theorem oe_at : ∀ (i462 : (Fin n)) (i463 : (Fin I)) (i464 : (Fin (D + (1 : ℕ)))), stab_tab26 (stab_at (26) (1) (t) + (i462.1 * (I * (D + 1)) + (i463.1 * (D + 1) + i464.1))) = (oe i462 (i463, i464)) := by
  intros i462 i463 i464; rewrite [read h reads26 1 40 rfl rfl (pair_lt i462.2 (pair_lt i463.2 i464.2))]; stab_select [stab_row26]; delta stab_oe oe; /-> i462 : Fin n;  i463 : Fin I;  i464 : Fin (D + 1)  ⊢ (have h0_ := stab_De t; have h1_ := stab_I t * h0_; have h2_ := … % h1_; stab_sum25_1 0 h0_ (stab_at 5 0 t) (h2_ % h0_ * h0_) (stab_at 25 1 t) ((↑i462 * (I * (D + 1)) + (↑i463 * (D + 1) + ↑i464)) / h1_ * h1_) (h2_ / h0_ * h0_) stab_0) = (kroneckerMap (fun x1 x2 => x1 * x2) 1 Eh *ᵥ ot i462) (i463, i464) -/ glue [stab_sum25_1, stab_De] [D_at h, I_at h] [Eh_at h, ot_at h]
theorem oN_at : ∀ (i459 : (Fin n)) (i460 : (Fin I)) (i461 : (Fin (D + (1 : ℕ)))), stab_tab27 (stab_at (27) (0) (t) + (i459.1 * (I * (D + 1)) + (i460.1 * (D + 1) + i461.1))) = (oN i459 (i460, i461)) := by
  intros i459 i460 i461; rewrite [read h reads27 0 40 rfl rfl (pair_lt i459.2 (pair_lt i460.2 i461.2))]; stab_select [stab_row27]; delta stab_oN oN; /-> i459 : Fin n;  i460 : Fin I;  i461 : Fin (D + 1)  ⊢ (have h0_ := stab_De t; have h1_ := stab_I t * h0_; have h2_ := … / h1_; have h3_ := (↑i459 * (I * (D + 1)) + (↑i460 * (D + 1) + ↑i461)) % h1_; stab_sum26_1 0 h0_ (stab_at 13 9 t) (h2_ * h0_) h0_ (h3_ % h0_) (stab_at 26 1 t) (h2_ * h1_) (h3_ / h0_ * h0_)) = (kroneckerMap (fun x1 x2 => x1 * x2) 1 (Ns i459)ᵀ *ᵥ oe i459) (i460, i461) -/ glue [stab_sum26_1, stab_De] [D_at h, I_at h] [Ns_at h, oe_at h]
theorem S4_at : ∀ (i417 : (Fin n)) (i418 : (Fin I)) (i419 : (Fin (D + (1 : ℕ)))) (i420 : (Fin I)) (i421 : (Fin (D + (1 : ℕ)))), stab_S4 (t) (i417.1) ((i418.1 * (D + 1) + i419.1)) ((i420.1 * (D + 1) + i421.1)) = (S4 i417 (i418, i419) (i420, i421)) := by
  intros i417 i418 i419 i420 i421; delta stab_S4 S4; /-> i417 : Fin n;  i418 : Fin I;  i419 : Fin (D + 1);  i420 : Fin I;  i421 : Fin (D + 1)  ⊢ (long) -/ glue [] [D_at h, I_at h, Jx_at h] [Nc_at h, Ub_at h, N6_at h, TN_at h, Tk_at h, oN_at h]
theorem Sv_at : ∀ (i503 : (Fin n)) (i504 : (Fin I)) (i505 : (Fin I)), stab_tab24 (stab_at (24) (2) (t) + ((i503.1 * I + i504.1) * I + i505.1)) = (Sv i503 i504 i505) := by
  intros i503 i504 i505; rewrite [read h reads24 2 35 rfl rfl (pair_lt (pair_lt i503.2 i504.2) i505.2)]; stab_select [stab_row24]; delta stab_Sv Sv; /-> i503 : Fin n;  i504 i505 : Fin I  ⊢ (have h0_ := stab_q t; have h1_ := stab_I t; have h2_ := ((↑i503 * I + ↑i504) * I + ↑i505) / h1_; have h3_ := h2_ / h1_; stab_sum23_1 3 h0_ (stab_at 23 3 t) (stab_pair h3_ h1_ (h2_ % h1_) * h0_) (stab_at 20 3 t) (stab_at 22 3 t) (stab_pair h3_ h1_ (((↑i503 * I + ↑i504) * I + ↑i505) % h1_) * h0_) stab_0 stab_0 stab_0) = ((Rv i503 + Uv i503) * (cu i503)ᵀ) i504 i505 -/ glue [stab_sum23_1, stab_pair] [q_at h, I_at h] [cu_at h, Uv_at h, Rv_at h]
theorem N1_at : ∀ (i509 : (Fin n)) (i510 : (Fin (D + (1 : ℕ)))) (i511 : (Fin (D + (1 : ℕ)))), stab_tab14 (stab_at (14) (6) (t) + ((i509.1 * (D + 1) + i510.1) * (D + 1) + i511.1)) = (N1 i509 i510 i511) := …  -- left out, as it's much like another proof
theorem N3_at : ∀ (i506 : (Fin n)) (i507 : (Fin (D + (1 : ℕ)))) (i508 : (Fin (D + (1 : ℕ)))), stab_tab15 (stab_at (15) (4) (t) + ((i506.1 * (D + 1) + i507.1) * (D + 1) + i508.1)) = (N3 i506 i507 i508) := …  -- left out, as it's much like another proof
theorem N7_at : ∀ (i516 : (Fin n)) (i517 : (Fin (D + (1 : ℕ)))) (i518 : (Fin q)), stab_tab17 (stab_at (17) (2) (t) + ((i516.1 * (D + 1) + i517.1) * q + i518.1)) = (N7 i516 i517 i518) := …  -- left out, as it's much like another proof
theorem pc_at : ∀ (i512 : (Fin n)) (i513 : (Fin I)) (i514 : (Fin (D + (1 : ℕ)))) (i515 : (Fin q)), stab_tab23 (stab_at (23) (5) (t) + ((i512.1 * (I * (D + 1)) + (i513.1 * (D + 1) + i514.1)) * q + i515.1)) = (pc i512 (i513, i514) i515) := by
  intros i512 i513 i514 i515; rewrite [read h reads23 5 42 rfl rfl (pair_lt (pair_lt i512.2 (pair_lt i513.2 i514.2)) i515.2)]; stab_select [stab_row23]; delta stab_pc pc; /-> i512 : Fin n;  i513 : Fin I;  i514 : Fin (D + 1);  i515 : Fin q  ⊢ (long) -/ glue [stab_cell, stab_pair, stab_De] [D_at h, q_at h, I_at h] [cu_at h, N7_at h]
theorem Sg_at : ∀ (i519 : (Fin n)) (i520 : (Fin I)) (i521 : (Fin q)) (i522 : (Fin (D + (1 : ℕ)))), stab_tab24 (stab_at (24) (3) (t) + ((i519.1 * I + i520.1) * (q * (D + 1)) + (i521.1 * (D + 1) + i522.1))) = (Sg i519 i520 (i521, i522)) := by
  intros i519 i520 i521 i522; rewrite [read h reads24 3 39 rfl rfl (pair_lt (pair_lt i519.2 i520.2) (pair_lt i521.2 i522.2))]; stab_select [stab_row24]; delta stab_Sg Sg; /-> i519 : Fin n;  i520 : Fin I;  i521 : Fin q;  i522 : Fin (D + 1)  ⊢ (long) -/ glue [stab_sum23_1, stab_De, stab_pair, stab_d] [D_at h, q_at h, I_at h] [Ns_at h, Ug_at h, Rg_at h]
theorem S5_at : ∀ (i498 : (Fin n)) (i499 : (Fin I)) (i500 : (Fin (D + (1 : ℕ)))) (i501 : (Fin I)) (i502 : (Fin (D + (1 : ℕ)))), stab_S5 (t) (i498.1) ((i499.1 * (D + 1) + i500.1)) ((i501.1 * (D + 1) + i502.1)) = (S5 i498 (i499, i500) (i501, i502)) := …  -- left out, as it's much like another proof
theorem Qi_at : ∀ (i523 : (Fin n)) (i524 : (Fin 2)) (i525 : (Fin 2)) (i526 : (Fin I)), stab_tab13 (stab_at (13) (13) (t) + (((i523.1 * 2 + i524.1) * 2 + i525.1) * I + i526.1)) = (Qi i523 i524 i525 i526) := by
  intros i523 i524 i525 i526; rewrite [read h reads13 13 43 rfl rfl (pair_lt (pair_lt (pair_lt i523.2 i524.2) i525.2) i526.2)]; stab_select [stab_row13]; delta stab_Qi Qi; /-> i523 : Fin n;  i524 i525 : Fin 2;  i526 : Fin I  ⊢ (long) -/ glue [stab_cell, stab_pair] [n_at h, I_at h] [mu_at h, phi_at h, pm_at h, lw_at h, fn_at h]
theorem Z_at : ∀ (i537 : (Fin 2)) (i538 : (Fin no)) (i539 : (Fin n)), stab_tab12 (stab_at (12) (11) (t) + ((i537.1 * no + i538.1) * n + i539.1)) = (Z i537 i538 i539) := by
  intros i537 i538 i539; rewrite [read h reads12 11 44 rfl rfl (pair_lt (pair_lt i537.2 i538.2) i539.2)]; stab_select [stab_row12]; delta stab_Z; /-> i537 : Fin 2;  i538 : Fin no;  i539 : Fin n  ⊢ (have h0_ := stab_n t; have h1_ := ((↑i537 * no + ↑i538) * n + ↑i539) / h0_; have h2_ := stab_no t; stab_Z_ t (h1_ / h2_) (h1_ % h2_) (((↑i537 * no + ↑i538) * n + ↑i539) % h0_)) = Z i537 i538 i539 -/ glue [stab_no] [n_at h, no_at h] [Z__at h]
theorem Kp_at : ∀ (i540 : (Fin no)) (i541 : (Fin 2)) (i542 : (Fin Fo)) (i543 : (Fin Fo)), stab_tab12 (stab_at (12) (12) (t) + (((i540.1 * 2 + i541.1) * Fo + i542.1) * Fo + i543.1)) = (Kp i540 i541 i542 i543) := by
  intros i540 i541 i542 i543; rewrite [read h reads12 12 45 rfl rfl (pair_lt (pair_lt (pair_lt i540.2 i541.2) i542.2) i543.2)]; stab_select [stab_row12]; delta stab_Kp Kp; glue [stab_Fo, stab_cell, stab_pair, stab_no] [no_at h, Fo_at h] [Ko_at h, pFo_at h]
theorem C_at : ∀ (i534 : (Fin n)) (i535 : (Fin Fo)) (i536 : (Fin Fo)), stab_tab13 (stab_at (13) (14) (t) + ((i534.1 * Fo + i535.1) * Fo + i536.1)) = (C i534 i535 i536) := by
  intros i534 i535 i536; rewrite [read h reads13 14 46 rfl rfl (pair_lt (pair_lt i534.2 i535.2) i536.2)]; stab_select [stab_row13]; delta stab_C; rewrite [alt.C_eq]; glue [stab_sum12_1, stab_no, stab_Fo] [n_at h, no_at h, Fo_at h] [Z_at h, Kp_at h]
theorem A_at : ∀ (i531 : (Fin n)) (i532 : (Fin Fo)) (i533 : (Fin Fo)), stab_A (t) (i531.1) (i532.1) (i533.1) = (A i531 i532 i533) := by
  intros i531 i532 i533; delta stab_A A; /-> i531 : Fin n;  i532 i533 : Fin Fo  ⊢ (have h0_ := stab_Fo t; stab_H (stab_cell (stab_pos 37 t) (stab_pair (↑i533) h0_ ↑i532) (stab_n t) ↑i531) + (if stab_run t = 0 then 0.5 else -0.5) * stab_tab13 (stab_cell (stab_at 13 14 t) (stab_pair (↑i531) h0_ ↑i532) h0_ ↑i533)) = (A0 i531 + (if run = 0 then 0.5 else -0.5) • C i531) i532 i533 -/ glue [stab_cell, stab_pair, stab_Fo] [n_at h, run_at h, Fo_at h] [A0_at h, C_at h]
theorem Cs_at : ∀ (i527 : (Fin n)) (i528 : (Fin 2)) (i529 : (Fin Fo)) (i530 : (Fin Fo)), stab_tab14 (stab_at (14) (7) (t) + (((i527.1 * 2 + i528.1) * Fo + i529.1) * Fo + i530.1)) = (Cs i527 i528 i529 i530) := by
  intros i527 i528 i529 i530; rewrite [read h reads14 7 47 rfl rfl (pair_lt (pair_lt (pair_lt i527.2 i528.2) i529.2) i530.2)]; stab_select [stab_row14]; delta stab_Cs Cs; /-> i527 : Fin n;  i528 : Fin 2;  i529 i530 : Fin Fo  ⊢ (long) -/ glue [stab_Fo, stab_cell, stab_pair] [Fo_at h] [pm_at h, C_at h, A_at h]
theorem oo_at : ∀ (i550 : (Fin n)) (i551 : (Fin I)) (i552 : (Fin I)), stab_tab22 (stab_at (22) (4) (t) + ((i550.1 * I + i551.1) * I + i552.1)) = (oo i550 i551 i552) := by
  intros i550 i551 i552; rewrite [read h reads22 4 35 rfl rfl (pair_lt (pair_lt i550.2 i551.2) i552.2)]; stab_select [stab_row22]; delta stab_oo oo; glue [stab_sum21_1, stab_pair] [q_at h, I_at h] [Ot_at h]
theorem gS_at : ∀ (i563 : (Fin n)) (i564 : (Fin 2)) (i565 : (Fin I)) (i566 : (Fin I)), stab_tab12 (stab_at (12) (13) (t) + (((i563.1 * 2 + i564.1) * I + i565.1) * I + i566.1)) = (gS i563 i564 i565 i566) := by
  intros i563 i564 i565 i566; rewrite [read h reads12 13 48 rfl rfl (pair_lt (pair_lt (pair_lt i563.2 i564.2) i565.2) i566.2)]; stab_select [stab_row12]; delta stab_gS gS; /-> i563 : Fin n;  i564 : Fin 2;  i565 i566 : Fin I  ⊢ (long) -/ glue [stab_cell, stab_pair] [n_at h, I_at h] [gm_at h]
theorem To_at : ∀ (i558 : (Fin n)) (i559 : (Fin 2)) (i560 : (Fin 2)) (i561 : (Fin I)) (i562 : (Fin I)), stab_tab13 (stab_at (13) (15) (t) + ((((i558.1 * 2 + i559.1) * 2 + i560.1) * I + i561.1) * I + i562.1)) = (To i558 i559 i560 i561 i562) := by
  intros i558 i559 i560 i561 i562; rewrite [read h reads13 15 49 rfl rfl (pair_lt (pair_lt (pair_lt (pair_lt i558.2 i559.2) i560.2) i561.2) i562.2)]; stab_select [stab_row13]; delta stab_To To; /-> i558 : Fin n;  i559 i560 : Fin 2;  i561 i562 : Fin I  ⊢ (long) -/ glue [stab_cell, stab_pair] [n_at h, I_at h] [gs_at h, gS_at h]
theorem oT_at : ∀ (i553 : (Fin n)) (i554 : (Fin 2)) (i555 : (Fin 2)) (i556 : (Fin I)) (i557 : (Fin I)), stab_tab23 (stab_at (23) (6) (t) + ((((i553.1 * 2 + i554.1) * 2 + i555.1) * I + i556.1) * I + i557.1)) = (oT i553 i554 i555 i556 i557) := …  -- left out, as it's much like another proof
theorem Vs_at : ∀ (i575 : (Fin (F + (1 : ℕ)))) (i576 : (Fin Fo)) (i577 : (Fin q)), stab_tab12 (stab_at (12) (14) (t) + (i575.1 * (Fo * q) + (i576.1 * q + i577.1))) = (Vs i575 (i576, i577)) := by
  intros i575 i576 i577; rewrite [read h reads12 14 50 rfl rfl (pair_lt i575.2 (pair_lt i576.2 i577.2))]; stab_select [stab_row12]; delta stab_Vs Vs; /-> i575 : Fin (F + 1);  i576 : Fin Fo;  i577 : Fin q  ⊢ (have h0_ := stab_F t; have h1_ := stab_Fo t * stab_q t; stab_sum11_10 5 h0_ (… / h1_ + 0) (stab_at 1 1 t) ((↑i575 * (Fo * q) + (↑i576 * q + ↑i577)) % h1_ * h0_) stab_0 stab_0 stab_0) = (shift 0 (F + 1) F * Vᵀ) i575 (i576, i577) -/ glue [stab_sum11_10, stab_Fo] [F_at h, q_at h, Fo_at h] [V_at h]
theorem yv_at : ∀ (i578 : (Fin n)) (i579 : (Fin Fo)) (i580 : (Fin q)), stab_tab12 (stab_at (12) (15) (t) + (i578.1 * (Fo * q) + (i579.1 * q + i580.1))) = (yv i578 (i579, i580)) := by
  intros i578 i579 i580; rewrite [read h reads12 15 51 rfl rfl (pair_lt i578.2 (pair_lt i579.2 i580.2))]; stab_select [stab_row12]; delta stab_yv; /-> i578 : Fin n;  i579 : Fin Fo;  i580 : Fin q  ⊢ (have h0_ := stab_Fo t * stab_q t; stab_H (stab_cell (stab_pos 39 t) (… % h0_) (stab_n t) ((↑i578 * (Fo * q) + (↑i579 * q + ↑i580)) / h0_))) = yv i578 (i579, i580) -/ glue [stab_cell, stab_Fo] [n_at h, q_at h, Fo_at h] [yv__at h]
theorem Wy_at : ∀ (i571 : (Fin n)) (i572 : (Fin (F + (1 : ℕ)))) (i573 : (Fin Fo)) (i574 : (Fin q)), stab_tab14 (stab_at (14) (8) (t) + ((i571.1 * (F + 1) + i572.1) * (Fo * q) + (i573.1 * q + i574.1))) = (Wy i571 i572 (i573, i574)) := by
  intros i571 i572 i573 i574; rewrite [read h reads14 8 52 rfl rfl (pair_lt (pair_lt i571.2 i572.2) (pair_lt i573.2 i574.2))]; stab_select [stab_row14]; delta stab_Wy Wy; /-> i571 : Fin n;  i572 : Fin (F + 1);  i573 : Fin Fo;  i574 : Fin q  ⊢ (long) -/ glue [stab_cell, stab_Fo] [F_at h, q_at h, Fo_at h] [yv_at h, Vs_at h]
theorem OW_at : ∀ (i567 : (Fin n)) (i568 : (Fin Fo)) (i569 : (Fin I)) (i570 : (Fin (F + (1 : ℕ)))), stab_tab22 (stab_at (22) (5) (t) + ((i567.1 * (Fo * I) + (i568.1 * I + i569.1)) * (F + 1) + i570.1)) = (OW i567 (i568, i569) i570) := by
  intros i567 i568 i569 i570; rewrite [read h reads22 5 53 rfl rfl (pair_lt (pair_lt i567.2 (pair_lt i568.2 i569.2)) i570.2)]; stab_select [stab_row22]; delta stab_OW OW; /-> i567 : Fin n;  i568 : Fin Fo;  i569 : Fin I;  i570 : Fin (F + 1)  ⊢ (long) -/ glue [stab_sum21_1, stab_pair, stab_Fo] [F_at h, q_at h, I_at h, Fo_at h] [Ot_at h, Wy_at h]
theorem KM_at : ∀ (i598 : (Fin n)) (i599 : (Fin F)) (i600 : (Fin F)), stab_tab14 (stab_at (14) (9) (t) + ((i598.1 * F + i599.1) * F + i600.1)) = (KM i598 i599 i600) := by
  intros i598 i599 i600; rewrite [read h reads14 9 54 rfl rfl (pair_lt (pair_lt i598.2 i599.2) i600.2)]; stab_select [stab_row14]; delta stab_KM KM; /-> i598 : Fin n;  i599 i600 : Fin F  ⊢ (have h0_ := stab_pos 40 t; have h1_ := stab_F t; have h2_ := ((↑i598 * F + ↑i599) * F + ↑i600) % h1_; have h3_ := ((↑i598 * F + ↑i599) * F + ↑i600) / h1_; have h4_ := h3_ % h1_; have h5_ := stab_n t; have h6_ := h3_ / h1_; (stab_H (stab_cell h0_ (stab_pair h2_ h1_ h4_) h5_ h6_) + stab_H (stab_cell h0_ (stab_pair h4_ h1_ h2_) h5_ h6_)) / 2) = sym (Km i598) i599 i600 -/ glue [stab_cell, stab_pair] [n_at h, F_at h] [Km_at h]
theorem KS_at : ∀ (i601 : (Fin n)) (i602 : (Fin F)) (i603 : (Fin F)), stab_tab14 (stab_at (14) (10) (t) + ((i601.1 * F + i602.1) * F + i603.1)) = (KS i601 i602 i603) := by
  intros i601 i602 i603; rewrite [read h reads14 10 54 rfl rfl (pair_lt (pair_lt i601.2 i602.2) i603.2)]; stab_select [stab_row14]; delta stab_KS KS; /-> i601 : Fin n;  i602 i603 : Fin F  ⊢ (have h0_ := stab_pos 41 t; have h1_ := stab_F t; have h2_ := ((↑i601 * F + ↑i602) * F + ↑i603) % h1_; have h3_ := ((↑i601 * F + ↑i602) * F + ↑i603) / h1_; have h4_ := h3_ % h1_; have h5_ := stab_n t; have h6_ := h3_ / h1_; (stab_H (stab_cell h0_ (stab_pair h2_ h1_ h4_) h5_ h6_) + stab_H (stab_cell h0_ (stab_pair h4_ h1_ h2_) h5_ h6_)) / 2) = sym (K i601) i602 i603 -/ glue [stab_cell, stab_pair] [n_at h, F_at h] [K_at h]
theorem KK_at : ∀ (i594 : (Fin n)) (i595 : (Fin 2)) (i596 : (Fin F)) (i597 : (Fin F)), stab_tab15 (stab_at (15) (5) (t) + (((i594.1 * 2 + i595.1) * F + i596.1) * F + i597.1)) = (KK i594 i595 i596 i597) := by
  intros i594 i595 i596 i597; rewrite [read h reads15 5 55 rfl rfl (pair_lt (pair_lt (pair_lt i594.2 i595.2) i596.2) i597.2)]; stab_select [stab_row15]; delta stab_KK KK; /-> i594 : Fin n;  i595 : Fin 2;  i596 i597 : Fin F  ⊢ (long) -/ glue [stab_cell, stab_pair] [n_at h, F_at h] [mu_at h, pm_at h, KS_at h, KM_at h]
theorem Kv_at : ∀ (i590 : (Fin n)) (i591 : (Fin 2)) (i592 : (Fin (F + (1 : ℕ)))) (i593 : (Fin F)), stab_tab16 (stab_at (16) (2) (t) + (((i590.1 * 2 + i591.1) * (F + 1) + i592.1) * F + i593.1)) = (Kv i590 i591 i592 i593) := by
  intros i590 i591 i592 i593; rewrite [read h reads16 2 56 rfl rfl (pair_lt (pair_lt (pair_lt i590.2 i591.2) i592.2) i593.2)]; stab_select [stab_row16]; delta stab_Kv Kv; /-> i590 : Fin n;  i591 : Fin 2;  i592 : Fin (F + 1);  i593 : Fin F  ⊢ (long) -/ glue [stab_sum15_1, stab_pair] [F_at h] [oi_at h, KK_at h]
theorem Mv_at : ∀ (i586 : (Fin n)) (i587 : (Fin 2)) (i588 : (Fin (F + (1 : ℕ)))) (i589 : (Fin (F + (1 : ℕ)))), stab_tab17 (stab_at (17) (3) (t) + (((i586.1 * 2 + i587.1) * (F + 1) + i588.1) * (F + 1) + i589.1)) = (Mv i586 i587 i588 i589) := by
  intros i586 i587 i588 i589; rewrite [read h reads17 3 57 rfl rfl (pair_lt (pair_lt (pair_lt i586.2 i587.2) i588.2) i589.2)]; stab_select [stab_row17]; delta stab_Mv Mv; /-> i586 : Fin n;  i587 : Fin 2;  i588 i589 : Fin (F + 1)  ⊢ (long) -/ glue [stab_sum16_1, stab_pair] [F_at h] [Kv_at h]
theorem MX_at : ∀ (i581 : (Fin n)) (i582 : (Fin 2)) (i583 : (Fin (F + (1 : ℕ)))) (i584 : (Fin Fo)) (i585 : (Fin I)), stab_tab23 (stab_at (23) (7) (t) + (((i581.1 * 2 + i582.1) * (F + 1) + i583.1) * (Fo * I) + (i584.1 * I + i585.1))) = (MX i581 i582 i583 (i584, i585)) := by
  intros i581 i582 i583 i584 i585; rewrite [read h reads23 7 58 rfl rfl (pair_lt (pair_lt (pair_lt i581.2 i582.2) i583.2) (pair_lt i584.2 i585.2))]; stab_select [stab_row23]; delta stab_MX MX; /-> i581 : Fin n;  i582 : Fin 2;  i583 : Fin (F + 1);  i584 : Fin Fo;  i585 : Fin I  ⊢ (long) -/ glue [stab_sum22_1, stab_pair, stab_Fo] [F_at h, I_at h, Fo_at h] [OW_at h, Mv_at h]
theorem S1_at : ∀ (i544 : (Fin n)) (i545 : (Fin 2)) (i546 : (Fin Fo)) (i547 : (Fin I)) (i548 : (Fin Fo)) (i549 : (Fin I)), stab_S1 (t) (i544.1) (i545.1) ((i546.1 * I + i547.1)) ((i548.1 * I + i549.1)) = (S1 i544 i545 (i546, i547) (i548, i549)) := by
  intros i544 i545 i546 i547 i548 i549; delta stab_S1 S1; /-> i544 : Fin n;  i545 : Fin 2;  i546 : Fin Fo;  i547 : Fin I;  i548 : Fin Fo;  i549 : Fin I  ⊢ (long) -/ glue [] [F_at h, I_at h, Fo_at h] [de_at h, Cs_at h, oo_at h, OW_at h, oT_at h, MX_at h]
theorem CO_at : ∀ (i614 : (Fin n)) (i615 : (Fin 2)) (i616 : (Fin Fo)) (i617 : (Fin I)) (i618 : (Fin (F + (1 : ℕ)))), stab_tab23 (stab_at (23) (8) (t) + (((i614.1 * 2 + i615.1) * (Fo * I) + (i616.1 * I + i617.1)) * (F + 1) + i618.1)) = (CO i614 i615 (i616, i617) i618) := by
  intros i614 i615 i616 i617 i618; rewrite [read h reads23 8 59 rfl rfl (pair_lt (pair_lt (pair_lt i614.2 i615.2) (pair_lt i616.2 i617.2)) i618.2)]; stab_select [stab_row23]; delta stab_CO CO; /-> i614 : Fin n;  i615 : Fin 2;  i616 : Fin Fo;  i617 : Fin I;  i618 : Fin (F + 1)  ⊢ (long) -/ glue [stab_sum22_1, stab_Fo, stab_pair] [F_at h, I_at h, Fo_at h] [Cs_at h, OW_at h]
theorem CX_at : ∀ (i609 : (Fin n)) (i610 : (Fin 2)) (i611 : (Fin Fo)) (i612 : (Fin I)) (i613 : (Fin (F + (1 : ℕ)))), stab_tab24 (stab_at (24) (4) (t) + (((i609.1 * 2 + i610.1) * (Fo * I) + (i611.1 * I + i612.1)) * (F + 1) + i613.1)) = (CX i609 i610 (i611, i612) i613) := …  -- left out, as it's much like another proof
theorem WW__at : ∀ (i626 : (Fin n)) (i627 : (Fin (F + (1 : ℕ)))) (i628 : (Fin (F + (1 : ℕ)))), stab_WW_ (t) (i626.1) (i627.1) (i628.1) = (WW i626 i627 i628) := by
  intros i626 i627 i628; delta stab_WW_ WW; /-> i626 : Fin n;  i627 i628 : Fin (F + 1)  ⊢ (have h0_ := stab_Fo t * stab_q t; have h1_ := stab_F t + 1; stab_sum14_1 4 h0_ (stab_at 14 8 t) (stab_pair (↑i626) h1_ ↑i627 * h0_) (stab_pair (↑i626) h1_ ↑i628 * h0_) stab_0 stab_0 stab_0 stab_0 stab_0 stab_0 + 1e-21 * if ↑i627 = ↑i628 then 1 else 0) = (Wy i626 * (Wy i626)ᵀ + 1e-21 • 1) i627 i628 -/ glue [stab_sum14_1, stab_Fo, stab_pair] [F_at h, q_at h, Fo_at h] [Wy_at h]
theorem WW_at : ∀ (i623 : (Fin n)) (i624 : (Fin (F + (1 : ℕ)))) (i625 : (Fin (F + (1 : ℕ)))), stab_tab15 (stab_at (15) (6) (t) + (i623.1 * stab_tri ((F + 1)) + stab_pack ((F + 1)) (i624.1) (i625.1))) = (WW i623 i624 i625) := by
  intros i623 i624 i625; rewrite [read h reads15 6 60 rfl rfl (pair_lt i623.2 (pack_lt i624.2 i625.2))]; stab_select [stab_row15]; delta stab_WW; glue [] [n_at h, D_at h, F_at h, q_at h, I_at h, Jx_at h, nb_at h, Lz_at h, Lg_at h, Lk_at h, low_at h, run_at h, no_at h, Do_at h, Fo_at h] [unpack, pack_lt]; /-> i623 : Fin n;  i624 i625 : Fin (F + 1)  ⊢ stab_WW_ t (↑i623) (if ↑i624 ≤ ↑i625 then ↑i625 else ↑i624) (if ↑i624 ≤ ↑i625 then ↑i624 else ↑i625) = WW i623 i624 i625 -/ split_ifs <;> simp only [WW__at h, alt.WW_comm1]
theorem MW_at : ∀ (i619 : (Fin n)) (i620 : (Fin 2)) (i621 : (Fin (F + (1 : ℕ)))) (i622 : (Fin (F + (1 : ℕ)))), stab_tab18 (stab_at (18) (3) (t) + (((i619.1 * 2 + i620.1) * (F + 1) + i621.1) * (F + 1) + i622.1)) = (MW i619 i620 i621 i622) := by
  intros i619 i620 i621 i622; rewrite [read h reads18 3 57 rfl rfl (pair_lt (pair_lt (pair_lt i619.2 i620.2) i621.2) i622.2)]; stab_select [stab_row18]; delta stab_MW MW; /-> i619 : Fin n;  i620 : Fin 2;  i621 i622 : Fin (F + 1)  ⊢ (long) -/ glue [stab_sum17_1, stab_pair] [F_at h] [de_at h, WW_at h, Mv_at h]
theorem S2_at : ∀ (i604 : (Fin n)) (i605 : (Fin 2)) (i606 : (Fin Fo)) (i607 : (Fin I)) (i608 : (Fin (F + (1 : ℕ)))), stab_S2 (t) (i604.1) (i605.1) ((i606.1 * I + i607.1)) (i608.1) = (S2 i604 i605 (i606, i607) i608) := by
  intros i604 i605 i606 i607 i608; delta stab_S2 S2; /-> i604 : Fin n;  i605 : Fin 2;  i606 : Fin Fo;  i607 : Fin I;  i608 : Fin (F + 1)  ⊢ (long) -/ glue [stab_sum24_1, stab_pair, stab_Fo, stab_sum22_1] [F_at h, I_at h, Fo_at h] [oo_at h, OW_at h, CX_at h, MW_at h]
theorem S3_at : ∀ (i629 : (Fin n)) (i630 : (Fin 2)) (i631 : (Fin (F + (1 : ℕ)))) (i632 : (Fin (F + (1 : ℕ)))), stab_S3 (t) (i629.1) (i630.1) (i631.1) (i632.1) = (S3 i629 i630 i631 i632) := by
  intros i629 i630 i631 i632; delta stab_S3 S3; glue [stab_sum24_1, stab_Fo, stab_pair, stab_sum18_1] [F_at h, I_at h, Fo_at h] [WW_at h, OW_at h, CX_at h, MW_at h]
theorem gi_at : stab_tab14 (stab_at (14) (11) (t) + 0) = (gi) := by
  intros; rewrite [read h reads14 11 1 rfl rfl Nat.one_pos]; stab_select [stab_row14]; delta stab_gi; /-> ⊢ stab_gi_ t = gi -/ glue [] [] [gi__at h]
theorem go_at : stab_tab14 (stab_at (14) (12) (t) + 0) = (go) := by
  intros; rewrite [read h reads14 12 1 rfl rfl Nat.one_pos]; stab_select [stab_row14]; delta stab_go; /-> ⊢ stab_go_ t = go -/ glue [] [] [go__at h]
theorem yk_at : stab_tab14 (stab_at (14) (13) (t) + 0) = (yk) := by
  intros; rewrite [read h reads14 13 1 rfl rfl Nat.one_pos]; stab_select [stab_row14]; delta stab_yk; /-> ⊢ stab_yk_ t = yk -/ glue [] [] [yk__at h]
theorem Bo_at : ∀ (i636 : (Fin (Do + (1 : ℕ)))) (i637 : (Fin Do)), stab_tab14 (stab_at (14) (14) (t) + (i636.1 * Do + i637.1)) = (Bo i636 i637) := by
  intros i636 i637; rewrite [read h reads14 14 63 rfl rfl (pair_lt i636.2 i637.2)]; stab_select [stab_row14]; delta stab_Bo Bo; /-> i636 : Fin (Do + 1);  i637 : Fin Do  ⊢ (have h0_ := stab_Do t; have h1_ := t + 1; have h2_ := (↑i636 * Do + ↑i637) % h0_; stab_sum11_11 0 h0_ ((↑i636 * Do + ↑i637) / h0_ + 0) (stab_pos 2 h1_) (stab_pos 3 h1_) h0_ h2_ (stab_pos 4 h1_) (h2_ * h0_) stab_0) = (shift 0 (Do + 1) Do * diagonal sco * (1 - Nlo) * (1 - Nuo)) i636 i637 -/ glue [stab_sum11_10, stab_sum11_11, stab_Do] [Do_at h] [sco_at h, Nlo_at h, Nuo_at h]
theorem Eu_at : ∀ (i633 : (Fin (Do + (1 : ℕ)))) (i634 : (Fin q)) (i635 : (Fin (D + (1 : ℕ)))), stab_tab22 (stab_at (22) (6) (t) + (i633.1 * (q * (D + 1)) + (i634.1 * (D + 1) + i635.1))) = (Eu i633 (i634, i635)) := by
  intros i633 i634 i635; rewrite [read h reads22 6 64 rfl rfl (pair_lt i633.2 (pair_lt i634.2 i635.2))]; stab_select [stab_row22]; delta stab_Eu Eu; /-> i633 : Fin (Do + 1);  i634 : Fin q;  i635 : Fin (D + 1)  ⊢ (have h0_ := stab_d t; have h1_ := stab_Do t; stab_sum21_2 2 (stab_q t) (stab_at 14 14 t) (… / h0_ * h1_) h1_ (stab_at 17 0 t) (stab_De t) (stab_at 21 0 t) h0_ ((↑i633 * (q * (D + 1)) + (↑i634 * (D + 1) + ↑i635)) % h0_)) = (Bo * shift 0 Do q * of fun i0 i1 => ∑ i2, pf i0 i2 * Cr (i0, i2) i1) i633 (i634, i635) -/ glue [stab_sum14_1, stab_sum21_1, stab_sum21_2, stab_d, stab_Do, stab_De] [D_at h, q_at h, Do_at h] [Bo_at h, pf_at h, Cr_at h]
theorem HE_at : ∀ (i638 : (Fin (Do + (1 : ℕ)))) (i639 : (Fin q)) (i640 : (Fin (D + (1 : ℕ)))), stab_tab23 (stab_at (23) (9) (t) + (i638.1 * (q * (D + 1)) + (i639.1 * (D + 1) + i640.1))) = (HE i638 (i639, i640)) := by
  intros i638 i639 i640; rewrite [read h reads23 9 64 rfl rfl (pair_lt i638.2 (pair_lt i639.2 i640.2))]; stab_select [stab_row23]; delta stab_HE HE; /-> i638 : Fin (Do + 1);  i639 : Fin q;  i640 : Fin (D + 1)  ⊢ (have h0_ := stab_Doe t; have h1_ := stab_d t; stab_kk t 0 * stab_sum22_1 10 h0_ (stab_pos 1 (t + 1)) h0_ (… / h1_) (stab_at 22 6 t) h1_ ((↑i638 * (q * (D + 1)) + (↑i639 * (D + 1) + ↑i640)) % h1_) stab_0 stab_0 stab_0) = (kk 0 • (Hho * Eu)) i638 (i639, i640) -/ glue [stab_sum22_1, stab_Doe, stab_d] [D_at h, q_at h, Do_at h] [Hho_at h, kk_at h, Eu_at h]
theorem Am_at : ∀ (i641 : (Fin q)) (i642 : (Fin (D + (1 : ℕ)))) (i643 : (Fin q)) (i644 : (Fin (D + (1 : ℕ)))), stab_tab24 (stab_at (24) (5) (t) + ((i641.1 * (D + 1) + i642.1) * (q * (D + 1)) + (i643.1 * (D + 1) + i644.1))) = (Am (i641, i642) (i643, i644)) := by
  intros i641 i642 i643 i644; rewrite [read h reads24 5 2 rfl rfl (pair_lt (pair_lt i641.2 i642.2) (pair_lt i643.2 i644.2))]; stab_select [stab_row24]; delta stab_Am Am; glue [stab_cell, stab_d] [D_at h, q_at h] [M1_at h, Md_at h, td_at h]
theorem o1_at : ∀ (i648 : (Fin q)), stab_tab14 (stab_at (14) (15) (t) + i648.1) = (o1 i648) := by
  intros i648; rewrite [read h reads14 15 18 rfl rfl i648.2]; stab_select [stab_row14]; delta stab_o1 o1; /-> i648 : Fin q  ⊢ stab_om t ↑i648 = om i648 -/ glue [] [] [om_at h]
theorem Cw_at : ∀ (i645 : (Fin (D + (1 : ℕ)))) (i646 : (Fin q)) (i647 : (Fin (D + (1 : ℕ)))), stab_tab22 (stab_at (22) (7) (t) + (i645.1 * (q * (D + 1)) + (i646.1 * (D + 1) + i647.1))) = (Cw i645 (i646, i647)) := by
  intros i645 i646 i647; rewrite [read h reads22 7 65 rfl rfl (pair_lt i645.2 (pair_lt i646.2 i647.2))]; stab_select [stab_row22]; delta stab_Cw Cw; /-> i645 : Fin (D + 1);  i646 : Fin q;  i647 : Fin (D + 1)  ⊢ (have h0_ := stab_d t; stab_sum21_1 8 (stab_q t) (stab_at 14 15 t) (stab_at 21 0 t) (stab_De t) (… / h0_) h0_ ((↑i645 * (q * (D + 1)) + (↑i646 * (D + 1) + ↑i647)) % h0_) stab_0 stab_0) = of (fun i0 i1 => ∑ i2, o1 i2 * Cr (i2, i0) i1) i645 (i646, i647) -/ glue [stab_sum21_1, stab_De, stab_d] [D_at h, q_at h] [Cr_at h, o1_at h]
theorem He_at : ∀ (i654 : (Fin (D + (1 : ℕ)))) (i655 : (Fin (D + (1 : ℕ)))), stab_tab15 (stab_at (15) (7) (t) + (i654.1 * (D + 1) + i655.1)) = (He i654 i655) := by
  intros i654 i655; rewrite [read h reads15 7 8 rfl rfl (pair_lt i654.2 i655.2)]; stab_select [stab_row15]; delta stab_He He; /-> i654 i655 : Fin (D + 1)  ⊢ (have h0_ := stab_De t; stab_sum11_10 7 h0_ (stab_pos 1 t) h0_ ((↑i654 * (D + 1) + ↑i655) / h0_) (stab_at 4 0 t) ((↑i654 * (D + 1) + ↑i655) % h0_) stab_0) = (Hh * Ec) i654 i655 -/ glue [stab_sum11_10, stab_De] [D_at h] [Hh_at h, Ec_at h]
theorem Hc_at : ∀ (i652 : (Fin (D + (1 : ℕ)))) (i653 : (Fin (D + (1 : ℕ)))), stab_tab16 (stab_at (16) (3) (t) + (i652.1 * (D + 1) + i653.1)) = (Hc i652 i653) := by
  intros i652 i653; rewrite [read h reads16 3 8 rfl rfl (pair_lt i652.2 i653.2)]; stab_select [stab_row16]; delta stab_Hc Hc; /-> i652 i653 : Fin (D + 1)  ⊢ (have h0_ := stab_De t; have h1_ := (↑i652 * (D + 1) + ↑i653) / h0_; have h2_ := (↑i652 * (D + 1) + ↑i653) % h0_; stab_sum15_1 2 h0_ (stab_at 4 0 t) h0_ h1_ (stab_at 15 7 t) h2_ stab_0 stab_0 stab_0 - stab_H (stab_pos 0 t + 0) * stab_tab5 (stab_cell (stab_at 5 0 t) h1_ h0_ h2_)) = (Ecᵀ * He - hh • Eh) i652 i653 -/ glue [stab_sum15_1, stab_De, stab_cell] [D_at h] [hh_at h, Ec_at h, Eh_at h, He_at h]
theorem HW_at : ∀ (i649 : (Fin (D + (1 : ℕ)))) (i650 : (Fin q)) (i651 : (Fin (D + (1 : ℕ)))), stab_tab23 (stab_at (23) (10) (t) + (i649.1 * (q * (D + 1)) + (i650.1 * (D + 1) + i651.1))) = (HW i649 (i650, i651)) := by
  intros i649 i650 i651; rewrite [read h reads23 10 65 rfl rfl (pair_lt i649.2 (pair_lt i650.2 i651.2))]; stab_select [stab_row23]; delta stab_HW HW; /-> i649 : Fin (D + 1);  i650 : Fin q;  i651 : Fin (D + 1)  ⊢ (have h0_ := stab_De t; have h1_ := stab_d t; stab_sum22_1 11 h0_ (stab_at 16 3 t) (… / h1_ * h0_) (stab_at 22 7 t) h1_ ((↑i649 * (q * (D + 1)) + (↑i650 * (D + 1) + ↑i651)) % h1_) stab_0 stab_0 stab_0 stab_0) = (Hc * Cw) i649 (i650, i651) -/ glue [stab_sum22_1, stab_De, stab_d] [D_at h, q_at h] [Hc_at h, Cw_at h]
theorem dc_at : stab_tab15 (stab_at (15) (8) (t) + 0) = (dc) := by
  intros; rewrite [read h reads15 8 1 rfl rfl Nat.one_pos]; stab_select [stab_row15]; delta stab_dc; /-> ⊢ stab_dc_ t = dc -/ glue [] [] [dc__at h]
theorem dn_at : ∀ (i657 : (Fin D)), stab_tab15 (stab_at (15) (9) (t) + i657.1) = (dn i657) := by
  intros i657; rewrite [read h reads15 9 15 rfl rfl i657.2]; stab_select [stab_row15]; delta stab_dn; /-> i657 : Fin D  ⊢ stab_dn_ t ↑i657 = dn i657 -/ glue [] [] [dn__at h]
theorem nE_at : ∀ (i656 : (Fin (D + (1 : ℕ)))), stab_tab16 (stab_at (16) (4) (t) + i656.1) = (nE i656) := by
  intros i656; rewrite [read h reads16 4 20 rfl rfl i656.2]; stab_select [stab_row16]; delta stab_nE nE; /-> i656 : Fin (D + 1)  ⊢ stab_sum15_1 3 (stab_D t) (stab_at 15 9 t) (stab_at 3 0 t) (stab_De t) (↑i656) stab_0 stab_0 stab_0 stab_0 = (dn ᵥ* EB) i656 -/ glue [stab_sum15_1, stab_De] [D_at h] [dn_at h, EB_at h]
theorem Ph_at : ∀ (i660 : (Fin Fo)) (i661 : (Fin Fo)), stab_tab15 (stab_at (15) (10) (t) + (i660.1 * Fo + i661.1)) = (Ph i660 i661) := by
  intros i660 i661; rewrite [read h reads15 10 68 rfl rfl (pair_lt i660.2 i661.2)]; stab_select [stab_row15]; delta stab_Ph Ph; glue [stab_cell, stab_Fo, stab_sum14_1] [n_at h, Fo_at h] [phi_at h, Lo_at h, Cs_at h]
theorem Fl_at : ∀ (i658 : (Fin Fo)) (i659 : (Fin Fo)), stab_tab16 (stab_at (16) (5) (t) + (i658.1 * Fo + i659.1)) = (Fl i658 i659) := by
  intros i658 i659; rewrite [read h reads16 5 68 rfl rfl (pair_lt i658.2 i659.2)]; stab_select [stab_row16]; delta stab_Fl Fl; /-> i658 i659 : Fin Fo  ⊢ (have h0_ := stab_Fo t; have h1_ := (↑i658 * Fo + ↑i659) / h0_; have h2_ := (↑i658 * Fo + ↑i659) % h0_; have h3_ := stab_n t; stab_tab15 (stab_cell (stab_at 15 10 t) h1_ h0_ h2_) - stab_sum14_1 7 h3_ (stab_pos 9 t + 0) (stab_pos 32 t) (stab_pos 36 t) h3_ (stab_Je t) (stab_at 14 7 t) h0_ h1_ h2_) = (Ph - ∑ w, ∑ i0, ((1 + 1 / xy) * bq w + ∑ i1, fl w i0 i1) • Cs w i0) i658 i659 -/ glue [stab_cell, stab_Fo, stab_sum11_10, stab_sum14_1, stab_Je] [n_at h, I_at h, Jx_at h, Fo_at h] [xy_at h, bq_at h, fl_at h, Cs_at h, Ph_at h]
theorem Nk_at : ∀ (i667 : (Fin Fo)) (i668 : (Fin (Do + (1 : ℕ)))) (i669 : (Fin Fo)) (i670 : (Fin (Do + (1 : ℕ)))), stab_tab15 (stab_at (15) (11) (t) + ((i667.1 * (Do + 1) + i668.1) * (Fo * (Do + 1)) + (i669.1 * (Do + 1) + i670.1))) = (Nk (i667, i668) (i669, i670)) := by
  intros i667 i668 i669 i670; rewrite [read h reads15 11 69 rfl rfl (pair_lt (pair_lt i667.2 i668.2) (pair_lt i669.2 i670.2))]; stab_select [stab_row15]; delta stab_Nk Nk; /-> i667 : Fin Fo;  i668 : Fin (Do + 1);  i669 : Fin Fo;  i670 : Fin (Do + 1)  ⊢ (have h0_ := stab_pos 14 (t + 1); have h1_ := stab_Fo t * stab_Doe t; have h2_ := … % h1_; have h3_ := ((↑i667 * (Do + 1) + ↑i668) * (Fo * (Do + 1)) + (↑i669 * (Do + 1) + ↑i670)) / h1_; stab_kk t 0 * ((stab_H (stab_cell h0_ h2_ h1_ h3_) + stab_H (stab_cell h0_ h3_ h1_ h2_)) / 2)) = (kk 0 • sym No) (i667, i668) (i669, i670) -/ glue [stab_cell, stab_Fo, stab_Doe] [Do_at h, Fo_at h] [No_at h, kk_at h]
theorem NS_at : ∀ (i664 : (Fin Lz)) (i665 : (Fin Fo)) (i666 : (Fin (Do + (1 : ℕ)))), stab_tab23 (stab_at (23) (11) (t) + (i664.1 * (Fo * (Do + 1)) + (i665.1 * (Do + 1) + i666.1))) = (NS i664 (i665, i666)) := by
  intros i664 i665 i666; rewrite [read h reads23 11 70 rfl rfl (pair_lt i664.2 (pair_lt i665.2 i666.2))]; stab_select [stab_row23]; delta stab_NS NS; glue [stab_sum22_1, stab_Doe, stab_Fo, stab_d] [D_at h, q_at h, Do_at h, Fo_at h] [zs_at h, Eu_at h, Nk_at h]
theorem Ch_at : ∀ (i679 : (Fin q)) (i680 : (Fin (D + (1 : ℕ)))) (i681 : (Fin q)) (i682 : (Fin (D + (1 : ℕ)))), stab_tab22 (stab_at (22) (8) (t) + ((i679.1 * (D + 1) + i680.1) * (q * (D + 1)) + (i681.1 * (D + 1) + i682.1))) = (Ch (i679, i680) (i681, i682)) := by
  intros i679 i680 i681 i682; rewrite [read h reads22 8 2 rfl rfl (pair_lt (pair_lt i679.2 i680.2) (pair_lt i681.2 i682.2))]; stab_select [stab_row22]; delta stab_Ch Ch; /-> i679 : Fin q;  i680 : Fin (D + 1);  i681 : Fin q;  i682 : Fin (D + 1)  ⊢ (have h0_ := stab_q t; have h1_ := stab_d t; have h2_ := … / h1_; have h3_ := stab_De t; stab_sum21_1 9 h0_ (stab_at 1 0 t) (h2_ / h3_ * h0_) (stab_at 21 0 t) h3_ (h2_ % h3_) h1_ (((↑i679 * (D + 1) + ↑i680) * (q * (D + 1)) + (↑i681 * (D + 1) + ↑i682)) % h1_) stab_0) = (kroneckerMap (fun x1 x2 => x1 * x2) Wt 1 * Cr) (i679, i680) (i681, i682) -/ glue [stab_sum21_1, stab_d, stab_De] [D_at h, q_at h] [Wt_at h, Cr_at h]
theorem yn_at : ∀ (i683 : (Fin Fo)) (i684 : (Fin q)) (i685 : (Fin (D + (1 : ℕ)))) (i686 : (Fin (D + (1 : ℕ)))), stab_tab15 (stab_at (15) (12) (t) + ((i683.1 * (q * (D + 1)) + (i684.1 * (D + 1) + i685.1)) * (D + 1) + i686.1)) = (yn i683 (i684, i685) i686) := by
  intros i683 i684 i685 i686; rewrite [read h reads15 12 71 rfl rfl (pair_lt (pair_lt i683.2 (pair_lt i684.2 i685.2)) i686.2)]; stab_select [stab_row15]; delta stab_yn yn; glue [stab_sum13_1, stab_Fo, stab_pair, stab_De, stab_d] [n_at h, D_at h, q_at h, Fo_at h] [yv_at h, Nc_at h]
theorem yc_at : ∀ (i675 : (Fin Fo)) (i676 : (Fin q)) (i677 : (Fin (D + (1 : ℕ)))) (i678 : (Fin (D + (1 : ℕ)))), stab_yc (t) ((i675.1 * (q * (D + 1)) + (i676.1 * (D + 1) + i677.1))) (i678.1) = (yc (i675, (i676, i677)) i678) := by
  intros i675 i676 i677 i678; delta stab_yc yc; /-> i675 : Fin Fo;  i676 : Fin q;  i677 i678 : Fin (D + 1)  ⊢ (have h0_ := stab_d t; stab_sum22_1 13 h0_ (stab_at 22 8 t) h0_ (… % h0_) (stab_at 15 12 t) ((↑i675 * (q * (D + 1)) + (↑i676 * (D + 1) + ↑i677)) / h0_ * h0_) (stab_De t) (↑i678) stab_0 stab_0) = of (fun i0 i1 => (Chᵀ * yn i0.1) i0.2 i1) (i675, i676, i677) i678 -/ glue [stab_sum22_1, stab_d, stab_De] [D_at h, q_at h] [Ch_at h, yn_at h]
theorem yS_at : ∀ (i673 : (Fin Lz)) (i674 : (Fin (D + (1 : ℕ)))), stab_tab23 (stab_at (23) (12) (t) + (i673.1 * (D + 1) + i674.1)) = (yS i673 i674) := by
  intros i673 i674; rewrite [read h reads23 12 72 rfl rfl (pair_lt i673.2 i674.2)]; stab_select [stab_row23]; delta stab_yS yS; /-> i673 : Fin Lz;  i674 : Fin (D + 1)  ⊢ (have h0_ := stab_De t; 0.5 * stab_yc t (stab_zs t ((↑i673 * (D + 1) + ↑i674) / h0_)) ((↑i673 * (D + 1) + ↑i674) % h0_)) = (0.5 • of fun i0 i1 => yc (zs i0) i1) i673 i674 -/ glue [stab_De] [D_at h] [zs_at h, yc_at h]
theorem Oi_at : ∀ (i687 : (Fin (D + (1 : ℕ)))) (i688 : (Fin Lg)), stab_tab15 (stab_at (15) (13) (t) + (i687.1 * Lg + i688.1)) = (Oi i687 i688) := by
  intros i687 i688; rewrite [read h reads15 13 73 rfl rfl (pair_lt i687.2 i688.2)]; stab_select [stab_row15]; delta stab_Oi Oi; /-> i687 : Fin (D + 1);  i688 : Fin Lg  ⊢ (have h0_ := stab_Lg t; have h1_ := stab_gz t ((↑i687 * Lg + ↑i688) % h0_); have h2_ := stab_De t; if (↑i687 * Lg + ↑i688) / h0_ = h1_ % h2_ then stab_H (stab_pos 11 t + h1_ / h2_) else 0) = of (fun i0 i1 => if ↑i0 = ↑(gz i1).2 then oi (gz i1).1 else 0) i687 i688 -/ glue [stab_De] [D_at h, Lg_at h] [oi_at h, gz_at h]
theorem VC_at : ∀ (i695 : (Fin Fo)) (i696 : (Fin q)) (i697 : (Fin (D + (1 : ℕ)))) (i698 : (Fin F)) (i699 : (Fin (D + (1 : ℕ)))), stab_VC (t) ((i695.1 * (q * (D + 1)) + (i696.1 * (D + 1) + i697.1))) ((i698.1 * (D + 1) + i699.1)) = (VC (i695, (i696, i697)) (i698, i699)) := by
  intros i695 i696 i697 i698 i699; delta stab_VC VC; glue [stab_sum22_1, stab_De, stab_d] [D_at h, F_at h, q_at h] [V_at h, Ch_at h]
theorem VG_at : ∀ (i691 : (Fin Fo)) (i692 : (Fin q)) (i693 : (Fin (D + (1 : ℕ)))) (i694 : (Fin Lg)), stab_VG (t) ((i691.1 * (q * (D + 1)) + (i692.1 * (D + 1) + i693.1))) (i694.1) = (VG (i691, (i692, i693)) i694) := by
  intros i691 i692 i693 i694; delta stab_VG VG; /-> i691 : Fin Fo;  i692 : Fin q;  i693 : Fin (D + 1);  i694 : Fin Lg  ⊢ stab_VC t … (stab_gz t ↑i694) = of (fun i0 i1 => VC i0 (gz i1)) (i691, i692, i693) i694 -/ glue [] [] [gz_at h, VC_at h]
theorem VS_at : ∀ (i689 : (Fin Lz)) (i690 : (Fin Lg)), stab_tab23 (stab_at (23) (13) (t) + (i689.1 * Lg + i690.1)) = (VS i689 i690) := by
  intros i689 i690; rewrite [read h reads23 13 74 rfl rfl (pair_lt i689.2 i690.2)]; stab_select [stab_row23]; delta stab_VS VS; /-> i689 : Fin Lz;  i690 : Fin Lg  ⊢ (have h0_ := stab_Lg t; stab_VG t (stab_zs t ((↑i689 * Lg + ↑i690) / h0_)) ((↑i689 * Lg + ↑i690) % h0_)) = of (fun i0 i1 => VG (zs i0) i1) i689 i690 -/ glue [] [Lg_at h] [zs_at h, VG_at h]
theorem Gc_at : ∀ (i708 : (Fin n)) (i709 : (Fin (D + (1 : ℕ)))) (i710 : (Fin (D + (1 : ℕ)))), stab_tab15 (stab_at (15) (14) (t) + ((i708.1 * (D + 1) + i709.1) * (D + 1) + i710.1)) = (Gc i708 i709 i710) := by
  intros i708 i709 i710; rewrite [read h reads15 14 34 rfl rfl (pair_lt (pair_lt i708.2 i709.2) i710.2)]; stab_select [stab_row15]; delta stab_Gc Gc; /-> i708 : Fin n;  i709 i710 : Fin (D + 1)  ⊢ (long) -/ glue [stab_cell, stab_pair, stab_De] [n_at h, D_at h] [ab_at h, ff_at h]
theorem Hm_at : ∀ (i704 : (Fin F)) (i705 : (Fin (D + (1 : ℕ)))) (i706 : (Fin F)) (i707 : (Fin (D + (1 : ℕ)))), stab_Hm (t) ((i704.1 * (D + 1) + i705.1)) ((i706.1 * (D + 1) + i707.1)) = (Hm (i704, i705) (i706, i707)) := by
  intros i704 i705 i706 i707; delta stab_Hm Hm; /-> i704 : Fin F;  i705 : Fin (D + 1);  i706 : Fin F;  i707 : Fin (D + 1)  ⊢ (long) -/ glue [stab_sum11_10, stab_sum11_11, stab_De, stab_cell, stab_sum15_1] [n_at h, D_at h, F_at h] [gi_at h, go_at h, L_at h, N_at h, Ec_at h, Eh_at h, Gc_at h, KS_at h, Hc_at h]
theorem Hn_at : ∀ (i702 : (Fin Lg)) (i703 : (Fin Lg)), stab_tab17 (stab_at (17) (4) (t) + (i702.1 * Lg + i703.1)) = (Hn i702 i703) := by
  intros i702 i703; rewrite [read h reads17 4 75 rfl rfl (pair_lt i702.2 i703.2)]; stab_select [stab_row17]; delta stab_Hn Hn; glue [stab_sum14_1, stab_De] [n_at h, D_at h, F_at h, Lg_at h] [gz_at h, Nc_at h, KM_at h, Hm_at h]
theorem Hs_at : ∀ (i700 : (Fin Lg)) (i701 : (Fin Lg)), stab_tab18 (stab_at (18) (4) (t) + (i700.1 * Lg + i701.1)) = (Hs i700 i701) := by
  intros i700 i701; rewrite [read h reads18 4 75 rfl rfl (pair_lt i700.2 i701.2)]; stab_select [stab_row18]; delta stab_Hs Hs; /-> i700 i701 : Fin Lg  ⊢ (have h0_ := stab_at 17 4 t; have h1_ := stab_Lg t; have h2_ := (↑i700 * Lg + ↑i701) / h1_; have h3_ := (↑i700 * Lg + ↑i701) % h1_; (stab_tab17 (stab_cell h0_ h2_ h1_ h3_) + stab_tab17 (stab_cell h0_ h3_ h1_ h2_)) / 2) = sym Hn i700 i701 -/ glue [stab_cell] [Lg_at h] [Hn_at h]
theorem YS_at : ∀ (i671 : (Fin Lz)) (i672 : (Fin Lg)), stab_tab24 (stab_at (24) (6) (t) + (i671.1 * Lg + i672.1)) = (YS i671 i672) := by
  intros i671 i672; rewrite [read h reads24 6 74 rfl rfl (pair_lt i671.2 i672.2)]; stab_select [stab_row24]; delta stab_YS YS; /-> i671 : Fin Lz;  i672 : Fin Lg  ⊢ (have h0_ := stab_De t; have h1_ := stab_Lg t; have h2_ := (↑i671 * Lg + ↑i672) / h1_; have h3_ := (↑i671 * Lg + ↑i672) % h1_; stab_sum23_1 7 h0_ (stab_at 23 12 t) (h2_ * h0_) (stab_at 15 13 t) h1_ h3_ stab_0 stab_0 stab_0 + stab_sum23_1 8 h1_ (stab_at 23 13 t) (h2_ * h1_) (stab_at 18 4 t) h1_ h3_ stab_0 stab_0 stab_0) = (yS * Oi + VS * Hs) i671 i672 -/ glue [stab_sum23_1, stab_De] [D_at h, Lg_at h] [Oi_at h, VS_at h, yS_at h, Hs_at h]
theorem vS_at : ∀ (i711 : (Fin Lz)) (i712 : (Fin (D + (1 : ℕ)))), stab_tab24 (stab_at (24) (7) (t) + (i711.1 * (D + 1) + i712.1)) = (vS i711 i712) := by
  intros i711 i712; rewrite [read h reads24 7 72 rfl rfl (pair_lt i711.2 i712.2)]; stab_select [stab_row24]; delta stab_vS vS; /-> i711 : Fin Lz;  i712 : Fin (D + 1)  ⊢ (have h0_ := stab_Lg t; have h1_ := stab_De t; stab_sum23_1 9 h0_ (stab_at 23 13 t) ((↑i711 * (D + 1) + ↑i712) / h1_ * h0_) (stab_at 15 13 t) ((↑i711 * (D + 1) + ↑i712) % h1_ * h0_) stab_0 stab_0 stab_0 stab_0) = (VS * Oiᵀ) i711 i712 -/ glue [stab_sum23_1, stab_De] [D_at h, Lg_at h] [Oi_at h, VS_at h]
theorem be_at : ∀ (i720 : (Fin nb)) (i721 : (Fin q)) (i722 : (Fin D)), stab_tab15 (stab_at (15) (15) (t) + ((i720.1 * q + i721.1) * D + i722.1)) = (be i720 i721 i722) := by
  intros i720 i721 i722; rewrite [read h reads15 15 76 rfl rfl (pair_lt (pair_lt i720.2 i721.2) i722.2)]; stab_select [stab_row15]; delta stab_be; /-> i720 : Fin nb;  i721 : Fin q;  i722 : Fin D  ⊢ (have h0_ := stab_D t; have h1_ := ((↑i720 * q + ↑i721) * D + ↑i722) / h0_; have h2_ := stab_q t; stab_be_ t (h1_ / h2_) (h1_ % h2_) (((↑i720 * q + ↑i721) * D + ↑i722) % h0_)) = be i720 i721 i722 -/ glue [] [D_at h, q_at h] [be__at h]
theorem Bd_at : ∀ (i717 : (Fin nb)) (i718 : (Fin q)) (i719 : (Fin (D + (1 : ℕ)))), stab_tab22 (stab_at (22) (9) (t) + (i717.1 * (q * (D + 1)) + (i718.1 * (D + 1) + i719.1))) = (Bd i717 (i718, i719)) := by
  intros i717 i718 i719; rewrite [read h reads22 9 77 rfl rfl (pair_lt i717.2 (pair_lt i718.2 i719.2))]; stab_select [stab_row22]; delta stab_Bd Bd; /-> i717 : Fin nb;  i718 : Fin q;  i719 : Fin (D + 1)  ⊢ (have h0_ := stab_d t; stab_sum21_1 10 h0_ (stab_at 15 15 t) (… / h0_ * stab_q t) (stab_De t) (stab_D t) (stab_at 3 0 t) (stab_at 21 0 t) h0_ ((↑i717 * (q * (D + 1)) + (↑i718 * (D + 1) + ↑i719)) % h0_)) = ((of fun i0 i1 => (be i0 * EB) i1.1 i1.2) * Cr) i717 (i718, i719) -/ glue [stab_sum15_1, stab_sum21_1, stab_d, stab_De] [D_at h, q_at h] [be_at h, EB_at h, Cr_at h]
theorem BB_at : ∀ (i713 : (Fin q)) (i714 : (Fin (D + (1 : ℕ)))) (i715 : (Fin q)) (i716 : (Fin (D + (1 : ℕ)))), stab_tab23 (stab_at (23) (14) (t) + ((i713.1 * (D + 1) + i714.1) * (q * (D + 1)) + (i715.1 * (D + 1) + i716.1))) = (BB (i713, i714) (i715, i716)) := by
  intros i713 i714 i715 i716; rewrite [read h reads23 14 2 rfl rfl (pair_lt (pair_lt i713.2 i714.2) (pair_lt i715.2 i716.2))]; stab_select [stab_row23]; delta stab_BB BB; /-> i713 : Fin q;  i714 : Fin (D + 1);  i715 : Fin q;  i716 : Fin (D + 1)  ⊢ (have h0_ := stab_d t; stab_sum22_1 15 (stab_nb t) (stab_at 22 9 t) h0_ (… / h0_) (((↑i713 * (D + 1) + ↑i714) * (q * (D + 1)) + (↑i715 * (D + 1) + ↑i716)) % h0_) stab_0 stab_0 stab_0 stab_0 stab_0) = (Bdᵀ * Bd) (i713, i714) (i715, i716) -/ glue [stab_sum22_1, stab_d] [D_at h, q_at h, nb_at h] [Bd_at h]
theorem As_at : ∀ (i723 : (Fin q)) (i724 : (Fin (D + (1 : ℕ)))) (i725 : (Fin q)) (i726 : (Fin (D + (1 : ℕ)))), stab_tab25 (stab_at (25) (2) (t) + ((i723.1 * (D + 1) + i724.1) * (q * (D + 1)) + (i725.1 * (D + 1) + i726.1))) = (As (i723, i724) (i725, i726)) := by
  intros i723 i724 i725 i726; rewrite [read h reads25 2 2 rfl rfl (pair_lt (pair_lt i723.2 i724.2) (pair_lt i725.2 i726.2))]; stab_select [stab_row25]; delta stab_As As; /-> i723 : Fin q;  i724 : Fin (D + 1);  i725 : Fin q;  i726 : Fin (D + 1)  ⊢ (have h0_ := stab_at 24 5 t; have h1_ := stab_d t; have h2_ := … / h1_; have h3_ := ((↑i723 * (D + 1) + ↑i724) * (q * (D + 1)) + (↑i725 * (D + 1) + ↑i726)) % h1_; (stab_tab24 (stab_cell h0_ h2_ h1_ h3_) + stab_tab24 (stab_cell h0_ h3_ h1_ h2_)) / 2) = sym Am (i723, i724) (i725, i726) -/ glue [stab_cell, stab_d] [D_at h, q_at h] [Am_at h]
theorem Nd_at : ∀ (i739 : (Fin (D + (1 : ℕ)))) (i740 : (Fin (D + (1 : ℕ)))), stab_tab16 (stab_at (16) (6) (t) + (i739.1 * (D + 1) + i740.1)) = (Nd i739 i740) := by
  intros i739 i740; rewrite [read h reads16 6 8 rfl rfl (pair_lt i739.2 i740.2)]; stab_select [stab_row16]; delta stab_Nd Nd; /-> i739 i740 : Fin (D + 1)  ⊢ (have h0_ := stab_De t; have h1_ := (↑i739 * (D + 1) + ↑i740) / h0_; have h2_ := (↑i739 * (D + 1) + ↑i740) % h0_; stab_sum13_1 6 (stab_n t) (stab_pos 38 t) (stab_at 13 7 t) h0_ h1_ h2_ stab_0 stab_0 - if h1_ = h2_ then if stab_low t = 0 ∧ h1_ = stab_D t then 1 else 0 else 0) = (∑ w, de w • Nc w - diagonal fun i0 => if low = 0 ∧ ↑i0 = D then 1 else 0) i739 i740 -/ glue [stab_sum13_1, stab_De] [n_at h, D_at h, low_at h] [de_at h, Nc_at h]
theorem NC_at : ∀ (i735 : (Fin q)) (i736 : (Fin (D + (1 : ℕ)))) (i737 : (Fin q)) (i738 : (Fin (D + (1 : ℕ)))), stab_tab23 (stab_at (23) (15) (t) + ((i735.1 * (D + 1) + i736.1) * (q * (D + 1)) + (i737.1 * (D + 1) + i738.1))) = (NC (i735, i736) (i737, i738)) := by
  intros i735 i736 i737 i738; rewrite [read h reads23 15 2 rfl rfl (pair_lt (pair_lt i735.2 i736.2) (pair_lt i737.2 i738.2))]; stab_select [stab_row23]; delta stab_NC NC; /-> i735 : Fin q;  i736 : Fin (D + 1);  i737 : Fin q;  i738 : Fin (D + 1)  ⊢ (have h0_ := stab_De t; have h1_ := stab_d t; have h2_ := … / h1_; stab_sum22_1 16 h0_ (stab_at 16 6 t) (h2_ % h0_ * h0_) (stab_at 22 8 t) (h2_ / h0_ * h0_) h1_ (((↑i735 * (D + 1) + ↑i736) * (q * (D + 1)) + (↑i737 * (D + 1) + ↑i738)) % h1_) stab_0 stab_0 stab_0) = (kroneckerMap (fun x1 x2 => x1 * x2) 1 Nd * Ch) (i735, i736) (i737, i738) -/ glue [stab_sum22_1, stab_De, stab_d] [D_at h, q_at h] [Ch_at h, Nd_at h]
theorem DS__at : ∀ (i731 : (Fin q)) (i732 : (Fin (D + (1 : ℕ)))) (i733 : (Fin q)) (i734 : (Fin (D + (1 : ℕ)))), stab_DS_ (t) ((i731.1 * (D + 1) + i732.1)) ((i733.1 * (D + 1) + i734.1)) = (DS (i731, i732) (i733, i734)) := by
  intros i731 i732 i733 i734; delta stab_DS_ DS; /-> i731 : Fin q;  i732 : Fin (D + 1);  i733 : Fin q;  i734 : Fin (D + 1)  ⊢ (have h0_ := stab_d t; stab_sum23_1 6 h0_ (stab_at 22 8 t) h0_ (↑i731 * (D + 1) + ↑i732) (stab_at 23 15 t) (↑i733 * (D + 1) + ↑i734) stab_0 stab_0 stab_0) = (Chᵀ * NC) (i731, i732) (i733, i734) -/ glue [stab_sum23_1, stab_d] [D_at h, q_at h] [Ch_at h, NC_at h]
theorem DS_at : ∀ (i727 : (Fin q)) (i728 : (Fin (D + (1 : ℕ)))) (i729 : (Fin q)) (i730 : (Fin (D + (1 : ℕ)))), stab_tab24 (stab_at (24) (8) (t) + stab_pack ((q * (D + 1))) ((i727.1 * (D + 1) + i728.1)) ((i729.1 * (D + 1) + i730.1))) = (DS (i727, i728) (i729, i730)) := by
  intros i727 i728 i729 i730; rewrite [read h reads24 8 78 rfl rfl (pack_lt (pair_lt i727.2 i728.2) (pair_lt i729.2 i730.2))]; stab_select [stab_row24]; delta stab_DS; glue [stab_d] [n_at h, D_at h, F_at h, q_at h, I_at h, Jx_at h, nb_at h, Lz_at h, Lg_at h, Lk_at h, low_at h, run_at h, no_at h, Do_at h, Fo_at h] [unpack, pack_lt]; /-> i727 : Fin q;  i728 : Fin (D + 1);  i729 : Fin q;  i730 : Fin (D + 1)  ⊢ stab_DS_ t (if ↑i727 * (D + 1) + ↑i728 ≤ ↑i729 * (D + 1) + ↑i730 then ↑i729 * (D + 1) + ↑i730 else ↑i727 * (D + 1) + ↑i728) (if ↑i727 * (D + 1) + ↑i728 ≤ ↑i729 * (D + 1) + ↑i730 then ↑i727 * (D + 1) + ↑i728 else ↑i729 * (D + 1) + ↑i730) = DS (i727, i728) (i729, i730) -/ split_ifs <;> simp only [DS__at h, alt.DS_comm0]
theorem CD_at : ∀ (i741 : (Fin n)) (i742 : (Fin 2)) (i743 : (Fin Fo)) (i744 : (Fin Fo)), stab_tab16 (stab_at (16) (7) (t) + (((i743.1 * Fo + i744.1) * n + i741.1) * 2 + i742.1)) = (CD i741 i742 i743 i744) := by
  intros i741 i742 i743 i744; rewrite [read h reads16 7 79 rfl rfl (pair_lt (pair_lt (pair_lt i743.2 i744.2) i741.2) i742.2)]; stab_select [stab_row16]; delta stab_CD CD; /-> i741 : Fin n;  i742 : Fin 2;  i743 i744 : Fin Fo  ⊢ (long) -/ glue [stab_cell, stab_pair, stab_Fo] [n_at h, Fo_at h] [Cs_at h]
theorem Bv_at : ∀ (i786 : (Fin n)) (i787 : (Fin I)) (i788 : (Fin q)), stab_tab24 (stab_at (24) (9) (t) + ((i786.1 * I + i787.1) * q + i788.1)) = (Bv i786 i787 i788) := by
  intros i786 i787 i788; rewrite [read h reads24 9 38 rfl rfl (pair_lt (pair_lt i786.2 i787.2) i788.2)]; stab_select [stab_row24]; delta stab_Bv Bv; /-> i786 : Fin n;  i787 : Fin I;  i788 : Fin q  ⊢ (have h0_ := stab_q t; have h1_ := ((↑i786 * I + ↑i787) * q + ↑i788) / h0_; have h2_ := stab_I t; have h3_ := h1_ / h2_; (1 + stab_H (stab_pos 9 t + 0)) * stab_H (stab_pos 32 t + h3_) * stab_tab23 (stab_cell (stab_at 23 3 t) (stab_pair h3_ h2_ (h1_ % h2_)) h0_ (((↑i786 * I + ↑i787) * q + ↑i788) % h0_))) = (((1 + xy) * bq i786) • Rv i786) i787 i788 -/ glue [stab_cell, stab_pair] [q_at h, I_at h] [xy_at h, bq_at h, Rv_at h]
theorem Wv_at : ∀ (i793 : (Fin 2)) (i794 : (Fin q)) (i795 : (Fin q)), stab_tab20 (stab_at (20) (6) (t) + ((i793.1 * q + i794.1) * q + i795.1)) = (Wv i793 i794 i795) := by
  intros i793 i794 i795; rewrite [read h reads20 6 22 rfl rfl (pair_lt (pair_lt i793.2 i794.2) i795.2)]; stab_select [stab_row20]; delta stab_Wv Wv; /-> i793 : Fin 2;  i794 i795 : Fin q  ⊢ (have h0_ := stab_q t; have h1_ := ((↑i793 * q + ↑i794) * q + ↑i795) / h0_; stab_sum19_1 3 h0_ (stab_at 1 0 t) (h1_ % h0_ * h0_) (stab_at 19 0 t) h0_ (((↑i793 * q + ↑i794) * q + ↑i795) % h0_) (stab_at 12 5 t) (h1_ / h0_ * h0_) stab_0) = (Wt * (zp + ev i793)) i794 i795 -/ glue [stab_sum19_1] [q_at h] [Wt_at h, zp_at h, ev_at h]
theorem Gv_at : ∀ (i789 : (Fin n)) (i790 : (Fin 2)) (i791 : (Fin I)) (i792 : (Fin q)), stab_tab22 (stab_at (22) (10) (t) + (((i789.1 * 2 + i790.1) * I + i791.1) * q + i792.1)) = (Gv i789 i790 i791 i792) := by
  intros i789 i790 i791 i792; rewrite [read h reads22 10 80 rfl rfl (pair_lt (pair_lt (pair_lt i789.2 i790.2) i791.2) i792.2)]; stab_select [stab_row22]; delta stab_Gv Gv; /-> i789 : Fin n;  i790 : Fin 2;  i791 : Fin I;  i792 : Fin q  ⊢ (have h0_ := stab_q t; have h1_ := … / h0_; have h2_ := stab_I t; have h3_ := h1_ / h2_; stab_sum21_1 11 h0_ (stab_at 21 3 t) (stab_pair (h3_ / 2) h2_ (h1_ % h2_) * h0_) (stab_at 20 6 t) (h3_ % 2 * h0_) h0_ ((((↑i789 * 2 + ↑i790) * I + ↑i791) * q + ↑i792) % h0_) stab_0 stab_0) = (Ot i789 * Wv i790) i791 i792 -/ glue [stab_sum21_1, stab_pair] [q_at h, I_at h] [Ot_at h, Wv_at h]
theorem gD_at : ∀ (i801 : (Fin n)) (i802 : (Fin 2)) (i803 : (Fin I)) (i804 : (Fin I)), stab_tab16 (stab_at (16) (8) (t) + (((i801.1 * 2 + i802.1) * I + i803.1) * I + i804.1)) = (gD i801 i802 i803 i804) := by
  intros i801 i802 i803 i804; rewrite [read h reads16 8 48 rfl rfl (pair_lt (pair_lt (pair_lt i801.2 i802.2) i803.2) i804.2)]; stab_select [stab_row16]; delta stab_gD gD; /-> i801 : Fin n;  i802 : Fin 2;  i803 i804 : Fin I  ⊢ (long) -/ glue [stab_cell, stab_pair] [I_at h] [gS_at h]
theorem Hv_at : ∀ (i796 : (Fin n)) (i797 : (Fin 2)) (i798 : (Fin 2)) (i799 : (Fin I)) (i800 : (Fin q)), stab_tab24 (stab_at (24) (10) (t) + ((((i796.1 * 2 + i797.1) * 2 + i798.1) * I + i799.1) * q + i800.1)) = (Hv i796 i797 i798 i799 i800) := by
  intros i796 i797 i798 i799 i800; rewrite [read h reads24 10 81 rfl rfl (pair_lt (pair_lt (pair_lt (pair_lt i796.2 i797.2) i798.2) i799.2) i800.2)]; stab_select [stab_row24]; delta stab_Hv Hv; glue [stab_sum22_1, stab_pair] [q_at h, I_at h] [Gv_at h, gD_at h]
theorem al_at : ∀ (i781 : (Fin n)) (i782 : (Fin 2)) (i783 : (Fin 2)) (i784 : (Fin q)) (i785 : (Fin q)), stab_tab25 (stab_at (25) (3) (t) + ((((i781.1 * 2 + i782.1) * 2 + i783.1) * q + i784.1) * q + i785.1)) = (al i781 i782 i783 i784 i785) := by
  intros i781 i782 i783 i784 i785; rewrite [read h reads25 3 82 rfl rfl (pair_lt (pair_lt (pair_lt (pair_lt i781.2 i782.2) i783.2) i784.2) i785.2)]; stab_select [stab_row25]; delta stab_al al; /-> i781 : Fin n;  i782 i783 : Fin 2;  i784 i785 : Fin q  ⊢ (long) -/ glue [stab_sum24_1, stab_pair] [q_at h, I_at h] [Rv_at h, Gv_at h, Hv_at h, Bv_at h]
theorem bx_at : ∀ (i810 : (Fin n)), stab_tab16 (stab_at (16) (9) (t) + i810.1) = (bx i810) := by
  intros i810; rewrite [read h reads16 9 23 rfl rfl i810.2]; stab_select [stab_row16]; delta stab_bx bx; /-> i810 : Fin n  ⊢ (1 + stab_H (stab_pos 9 t + 0)) * stab_H (stab_pos 32 t + ↑i810) = (1 + xy) * bq i810 -/ glue [] [] [xy_at h, bq_at h]
theorem Wg_at : ∀ (i820 : (Fin q)) (i821 : (Fin q)) (i822 : (Fin (D + (1 : ℕ)))), stab_tab21 (stab_at (21) (4) (t) + (i820.1 * (q * (D + 1)) + (i821.1 * (D + 1) + i822.1))) = (Wg i820 (i821, i822)) := by
  intros i820 i821 i822; rewrite [read h reads21 4 31 rfl rfl (pair_lt i820.2 (pair_lt i821.2 i822.2))]; stab_select [stab_row21]; delta stab_Wg Wg; /-> i820 i821 : Fin q;  i822 : Fin (D + 1)  ⊢ (have h0_ := stab_q t; have h1_ := stab_d t; have h2_ := … % h1_; stab_sum20_1 4 h0_ (stab_at 1 0 t) ((↑i820 * (q * (D + 1)) + (↑i821 * (D + 1) + ↑i822)) / h1_ * h0_) (stab_at 20 2 t) h1_ h2_ (h2_ / stab_De t) (stab_at 19 1 t + h2_)) = (Wt * of fun i0 i1 => zg i0 i1 + if ↑i0 = ↑i1.1 then eg i1 else 0) i820 (i821, i822) -/ glue [stab_sum20_1, stab_d, stab_De] [D_at h, q_at h] [Wt_at h, eg_at h, zg_at h]
theorem Gg_at : ∀ (i816 : (Fin n)) (i817 : (Fin I)) (i818 : (Fin q)) (i819 : (Fin (D + (1 : ℕ)))), stab_tab22 (stab_at (22) (11) (t) + ((i816.1 * I + i817.1) * (q * (D + 1)) + (i818.1 * (D + 1) + i819.1))) = (Gg i816 i817 (i818, i819)) := by
  intros i816 i817 i818 i819; rewrite [read h reads22 11 39 rfl rfl (pair_lt (pair_lt i816.2 i817.2) (pair_lt i818.2 i819.2))]; stab_select [stab_row22]; delta stab_Gg Gg; /-> i816 : Fin n;  i817 : Fin I;  i818 : Fin q;  i819 : Fin (D + 1)  ⊢ (have h0_ := stab_q t; have h1_ := stab_d t; have h2_ := … / h1_; have h3_ := stab_I t; stab_sum21_1 12 h0_ (stab_at 21 3 t) (stab_pair (h2_ / h3_) h3_ (h2_ % h3_) * h0_) (stab_at 21 4 t) h1_ (((↑i816 * I + ↑i817) * (q * (D + 1)) + (↑i818 * (D + 1) + ↑i819)) % h1_) stab_0 stab_0 stab_0) = (Ot i816 * Wg) i817 (i818, i819) -/ glue [stab_sum21_1, stab_pair, stab_d] [D_at h, q_at h, I_at h] [Ot_at h, Wg_at h]
theorem Hg_at : ∀ (i811 : (Fin n)) (i812 : (Fin 2)) (i813 : (Fin I)) (i814 : (Fin q)) (i815 : (Fin (D + (1 : ℕ)))), stab_tab24 (stab_at (24) (11) (t) + (((i811.1 * 2 + i812.1) * I + i813.1) * (q * (D + 1)) + (i814.1 * (D + 1) + i815.1))) = (Hg i811 i812 i813 (i814, i815)) := by
  intros i811 i812 i813 i814 i815; rewrite [read h reads24 11 83 rfl rfl (pair_lt (pair_lt (pair_lt i811.2 i812.2) i813.2) (pair_lt i814.2 i815.2))]; stab_select [stab_row24]; delta stab_Hg Hg; glue [stab_sum22_1, stab_pair, stab_d] [D_at h, q_at h, I_at h] [Gg_at h, gD_at h]
theorem bt_at : ∀ (i805 : (Fin n)) (i806 : (Fin 2)) (i807 : (Fin q)) (i808 : (Fin q)) (i809 : (Fin (D + (1 : ℕ)))), stab_tab25 (stab_at (25) (4) (t) + (((i805.1 * 2 + i806.1) * q + i807.1) * (q * (D + 1)) + (i808.1 * (D + 1) + i809.1))) = (bt i805 i806 i807 (i808, i809)) := by
  intros i805 i806 i807 i808 i809; rewrite [read h reads25 4 84 rfl rfl (pair_lt (pair_lt (pair_lt i805.2 i806.2) i807.2) (pair_lt i808.2 i809.2))]; stab_select [stab_row25]; delta stab_bt bt; /-> i805 : Fin n;  i806 : Fin 2;  i807 i808 : Fin q;  i809 : Fin (D + 1)  ⊢ (long) -/ glue [] [D_at h, q_at h, I_at h] [tail_at h, Rv_at h, Rg_at h, Gv_at h, Hg_at h, bx_at h]
theorem Np_at : ∀ (i823 : (Fin n)) (i824 : (Fin (D + (1 : ℕ)))) (i825 : (Fin q)), stab_tab17 (stab_at (17) (5) (t) + ((i823.1 * (D + 1) + i824.1) * q + i825.1)) = (Np i823 i824 i825) := by
  intros i823 i824 i825; rewrite [read h reads17 5 41 rfl rfl (pair_lt (pair_lt i823.2 i824.2) i825.2)]; stab_select [stab_row17]; delta stab_Np Np; /-> i823 : Fin n;  i824 : Fin (D + 1);  i825 : Fin q  ⊢ (have h0_ := stab_De t; have h1_ := stab_q t; have h2_ := … / h1_; stab_sum16_1 5 h0_ (stab_at 13 7 t) (stab_pair (h2_ / h0_) h0_ (h2_ % h0_) * h0_) (stab_at 16 0 t) (((↑i823 * (D + 1) + ↑i824) * q + ↑i825) % h1_ * h0_) stab_0) = (Nc i823 * ptᵀ) i824 i825 -/ glue [stab_sum16_1, stab_De, stab_pair] [D_at h, q_at h] [pt_at h, Nc_at h]
theorem pN_at : ∀ (i826 : (Fin n)) (i827 : (Fin q)) (i828 : (Fin q)), stab_tab18 (stab_at (18) (5) (t) + ((i826.1 * q + i827.1) * q + i828.1)) = (pN i826 i827 i828) := by
  intros i826 i827 i828; rewrite [read h reads18 5 85 rfl rfl (pair_lt (pair_lt i826.2 i827.2) i828.2)]; stab_select [stab_row18]; delta stab_pN pN; /-> i826 : Fin n;  i827 i828 : Fin q  ⊢ (have h0_ := stab_De t; have h1_ := stab_q t; have h2_ := ((↑i826 * q + ↑i827) * q + ↑i828) / h1_; stab_sum17_1 2 h0_ (stab_at 16 0 t) (h2_ % h1_ * h0_) (stab_at 17 5 t) (h2_ / h1_ * h0_) h1_ (((↑i826 * q + ↑i827) * q + ↑i828) % h1_)) = (pt * Np i826) i827 i828 -/ glue [stab_sum17_1, stab_De] [D_at h, q_at h] [pt_at h, Np_at h]
theorem Dr_at : ∀ (i775 : (Fin n)) (i776 : (Fin 2)) (i777 : (Fin q)) (i778 : (Fin (D + (1 : ℕ)))) (i779 : (Fin q)) (i780 : (Fin (D + (1 : ℕ)))), stab_Dr (t) (i775.1) (i776.1) ((i777.1 * (D + 1) + i778.1)) ((i779.1 * (D + 1) + i780.1)) = (Dr i775 i776 (i777, i778) (i779, i780)) := by
  intros i775 i776 i777 i778 i779 i780; delta stab_Dr Dr; /-> i775 : Fin n;  i776 : Fin 2;  i777 : Fin q;  i778 : Fin (D + 1);  i779 : Fin q;  i780 : Fin (D + 1)  ⊢ (long) -/ glue [] [D_at h, q_at h, I_at h] [tail_at h, Nc_at h, Rg_at h, Gg_at h, Hg_at h, bx_at h, al_at h, bt_at h, Np_at h, pN_at h]
theorem Dr0__at : ∀ (i769 : (Fin n)) (i770 : (Fin 2)) (i771 : (Fin q)) (i772 : (Fin ((D - (1 : ℕ)) + (1 : ℕ)))) (i773 : (Fin q)) (i774 : (Fin ((D - (1 : ℕ)) + (1 : ℕ)))), stab_Dr0_ (t) (i769.1) (i770.1) ((i771.1 * ((D - 1) + 1) + i772.1)) ((i773.1 * ((D - 1) + 1) + i774.1)) = (Dr0 i769 i770 (i771, i772) (i773, i774)) := by
  intros i769 i770 i771 i772 i773 i774; delta stab_Dr0_ Dr0; glue [] [D_at h] [inc_at h, Dr_at h]
theorem Dr0_at : ∀ (i763 : (Fin n)) (i764 : (Fin 2)) (i765 : (Fin q)) (i766 : (Fin ((D - (1 : ℕ)) + (1 : ℕ)))) (i767 : (Fin q)) (i768 : (Fin ((D - (1 : ℕ)) + (1 : ℕ)))), stab_tab26 (stab_at (26) (2) (t) + ((i763.1 * 2 + i764.1) * stab_tri ((q * ((D - 1) + 1))) + stab_pack ((q * ((D - 1) + 1))) ((i765.1 * ((D - 1) + 1) + i766.1)) ((i767.1 * ((D - 1) + 1) + i768.1)))) = (Dr0 i763 i764 (i765, i766) (i767, i768)) := by
  intros i763 i764 i765 i766 i767 i768; rewrite [read h reads26 2 86 rfl rfl (pair_lt (pair_lt i763.2 i764.2) (pack_lt (pair_lt i765.2 i766.2) (pair_lt i767.2 i768.2)))]; stab_select [stab_row26]; delta stab_Dr0; glue [] [n_at h, D_at h, F_at h, q_at h, I_at h, Jx_at h, nb_at h, Lz_at h, Lg_at h, Lk_at h, low_at h, run_at h, no_at h, Do_at h, Fo_at h] [unpack, pack_lt]; /-> i763 : Fin n;  i764 : Fin 2;  i765 : Fin q;  i766 : Fin (D - 1 + 1);  i767 : Fin q;  i768 : Fin (D - 1 + 1)  ⊢ stab_Dr0_ t (↑i763) (↑i764) (if ↑i765 * (D - 1 + 1) + ↑i766 ≤ ↑i767 * (D - 1 + 1) + ↑i768 then ↑i767 * (D - 1 + 1) + ↑i768 else ↑i765 * (D - 1 + 1) + ↑i766) (if ↑i765 * (D - 1 + 1) + ↑i766 ≤ ↑i767 * (D - 1 + 1) + ↑i768 then ↑i765 * (D - 1 + 1) + ↑i766 else ↑i767 * (D - 1 + 1) + ↑i768) = … -/ split_ifs <;> simp only [Dr0__at h, alt.Dr0_comm2]
theorem Dr1_at : ∀ (i829 : (Fin n)) (i830 : (Fin 2)) (i831 : (Fin q)) (i832 : (Fin q)), stab_tab26 (stab_at (26) (3) (t) + (((i829.1 * 2 + i830.1) * q + i831.1) * q + i832.1)) = (Dr1 i829 i830 i831 i832) := by
  intros i829 i830 i831 i832; rewrite [read h reads26 3 87 rfl rfl (pair_lt (pair_lt (pair_lt i829.2 i830.2) i831.2) i832.2)]; stab_select [stab_row26]; delta stab_Dr1 Dr1; /-> i829 : Fin n;  i830 : Fin 2;  i831 i832 : Fin q  ⊢ (have h0_ := stab_q t; have h1_ := … / h0_; have h2_ := h1_ / h0_; have h3_ := h1_ % h0_; have h4_ := stab_De t; have h5_ := (((↑i829 * 2 + ↑i830) * q + ↑i831) * q + ↑i832) % h0_; stab_Dr t (h2_ / 2) (h2_ % 2) (stab_pair h3_ h4_ (stab_aft t h3_)) (stab_pair h5_ h4_ (stab_aft t h5_))) = of (fun i0 i1 => Dr i829 i830 (i0, aft i0) (i1, aft i1)) i831 i832 -/ glue [stab_pair, stab_De] [D_at h, q_at h] [aft_at h, Dr_at h]
theorem qe_at : ∀ (i841 : (Fin n)) (i842 : (Fin 2)) (i843 : (Fin ((I + Jx) + (1 : ℕ)))), stab_tab16 (stab_at (16) (10) (t) + ((i841.1 * 2 + i842.1) * ((I + Jx) + 1) + i843.1)) = (qe i841 i842 i843) := by
  intros i841 i842 i843; rewrite [read h reads16 10 33 rfl rfl (pair_lt (pair_lt i841.2 i842.2) i843.2)]; stab_select [stab_row16]; delta stab_qe qe; /-> i841 : Fin n;  i842 : Fin 2;  i843 : Fin (I + Jx + 1)  ⊢ (long) -/ glue [stab_cell, stab_pair, stab_Je] [n_at h, I_at h, Jx_at h] [eb_at h, fl_at h, Qj_at h]
theorem qD_at : ∀ (i838 : (Fin n)) (i839 : (Fin 2)) (i840 : (Fin ((I + Jx) + (1 : ℕ)))), stab_tab17 (stab_at (17) (6) (t) + ((i838.1 * 2 + i839.1) * ((I + Jx) + 1) + i840.1)) = (qD i838 i839 i840) := by
  intros i838 i839 i840; rewrite [read h reads17 6 33 rfl rfl (pair_lt (pair_lt i838.2 i839.2) i840.2)]; stab_select [stab_row17]; delta stab_qD qD; /-> i838 : Fin n;  i839 : Fin 2;  i840 : Fin (I + Jx + 1)  ⊢ (have h0_ := stab_at 16 10 t; have h1_ := stab_Je t; have h2_ := … / h1_; have h3_ := h2_ / 2; have h4_ := h2_ % 2; have h5_ := ((↑i838 * 2 + ↑i839) * (I + Jx + 1) + ↑i840) % h1_; stab_tab16 (stab_cell h0_ (stab_pair h3_ 2 h4_) h1_ h5_) - ↑h4_ * stab_tab16 (stab_cell h0_ (stab_pair h3_ 2 stab_0) h1_ h5_)) = qe i838 i839 i840 - ↑↑i839 * qe i838 0 i840 -/ glue [stab_cell, stab_pair, stab_Je] [I_at h, Jx_at h] [qe_at h]
theorem PQ_at : ∀ (i833 : (Fin n)) (i834 : (Fin 2)) (i835 : (Fin q)) (i836 : (Fin (D + (1 : ℕ)))) (i837 : (Fin ((I + Jx) + (1 : ℕ)))), stab_tab27 (stab_at (27) (1) (t) + (((i833.1 * 2 + i834.1) * (q * (D + 1)) + (i835.1 * (D + 1) + i836.1)) * ((I + Jx) + 1) + i837.1)) = (PQ i833 i834 (i835, i836) i837) := by
  intros i833 i834 i835 i836 i837; rewrite [read h reads27 1 88 rfl rfl (pair_lt (pair_lt (pair_lt i833.2 i834.2) (pair_lt i835.2 i836.2)) i837.2)]; stab_select [stab_row27]; delta stab_PQ PQ; /-> i833 : Fin n;  i834 : Fin 2;  i835 : Fin q;  i836 : Fin (D + 1);  i837 : Fin (I + Jx + 1)  ⊢ (long) -/ glue [stab_cell, stab_pair, stab_Je, stab_d] [D_at h, q_at h, I_at h, Jx_at h] [Pat_at h, qD_at h]
theorem Dm_at : ∀ (i757 : (Fin n)) (i758 : (Fin 2)) (i759 : (Fin q)) (i760 : (Fin (D + (1 : ℕ)))) (i761 : (Fin q)) (i762 : (Fin (D + (1 : ℕ)))), stab_Dm (t) (i757.1) (i758.1) ((i759.1 * (D + 1) + i760.1)) ((i761.1 * (D + 1) + i762.1)) = (Dm i757 i758 (i759, i760) (i761, i762)) := by
  intros i757 i758 i759 i760 i761 i762; delta stab_Dm Dm; /-> i757 : Fin n;  i758 : Fin 2;  i759 : Fin q;  i760 : Fin (D + 1);  i761 : Fin q;  i762 : Fin (D + 1)  ⊢ (long) -/ glue [] [D_at h, q_at h, I_at h, Jx_at h] [rq_at h, tail_at h, pq_at h, Pat_at h, dec_at h, Dr0_at h, Dr1_at h, PQ_at h]
theorem Dm0__at : ∀ (i751 : (Fin n)) (i752 : (Fin 2)) (i753 : (Fin q)) (i754 : (Fin ((D - (1 : ℕ)) + (1 : ℕ)))) (i755 : (Fin q)) (i756 : (Fin ((D - (1 : ℕ)) + (1 : ℕ)))), stab_Dm0_ (t) (i751.1) (i752.1) ((i753.1 * ((D - 1) + 1) + i754.1)) ((i755.1 * ((D - 1) + 1) + i756.1)) = (Dm0 i751 i752 (i753, i754) (i755, i756)) := by
  intros i751 i752 i753 i754 i755 i756; delta stab_Dm0_ Dm0; glue [] [D_at h] [inc_at h, Dm_at h]
theorem Dm0_at : ∀ (i745 : (Fin n)) (i746 : (Fin 2)) (i747 : (Fin q)) (i748 : (Fin ((D - (1 : ℕ)) + (1 : ℕ)))) (i749 : (Fin q)) (i750 : (Fin ((D - (1 : ℕ)) + (1 : ℕ)))), stab_tab28 (stab_at (28) (0) (t) + ((stab_pack ((q * ((D - 1) + 1))) ((i747.1 * ((D - 1) + 1) + i748.1)) ((i749.1 * ((D - 1) + 1) + i750.1)) * n + i745.1) * 2 + i746.1)) = (Dm0 i745 i746 (i747, i748) (i749, i750)) := by
  intros i745 i746 i747 i748 i749 i750; rewrite [read h reads28 0 89 rfl rfl (pair_lt (pair_lt (pack_lt (pair_lt i747.2 i748.2) (pair_lt i749.2 i750.2)) i745.2) i746.2)]; stab_select [stab_row28]; delta stab_Dm0; glue [] [n_at h, D_at h, F_at h, q_at h, I_at h, Jx_at h, nb_at h, Lz_at h, Lg_at h, Lk_at h, low_at h, run_at h, no_at h, Do_at h, Fo_at h] [unpack, pack_lt]; /-> i745 : Fin n;  i746 : Fin 2;  i747 : Fin q;  i748 : Fin (D - 1 + 1);  i749 : Fin q;  i750 : Fin (D - 1 + 1)  ⊢ stab_Dm0_ t (↑i745) (↑i746) (if ↑i747 * (D - 1 + 1) + ↑i748 ≤ ↑i749 * (D - 1 + 1) + ↑i750 then ↑i749 * (D - 1 + 1) + ↑i750 else ↑i747 * (D - 1 + 1) + ↑i748) (if ↑i747 * (D - 1 + 1) + ↑i748 ≤ ↑i749 * (D - 1 + 1) + ↑i750 then ↑i747 * (D - 1 + 1) + ↑i748 else ↑i749 * (D - 1 + 1) + ↑i750) = … -/ split_ifs <;> simp only [Dm0__at h, alt.Dm0_comm2]
theorem Dm1_at : ∀ (i844 : (Fin n)) (i845 : (Fin 2)) (i846 : (Fin q)) (i847 : (Fin q)), stab_tab28 (stab_at (28) (1) (t) + (((i846.1 * q + i847.1) * n + i844.1) * 2 + i845.1)) = (Dm1 i844 i845 i846 i847) := by
  intros i844 i845 i846 i847; rewrite [read h reads28 1 90 rfl rfl (pair_lt (pair_lt (pair_lt i846.2 i847.2) i844.2) i845.2)]; stab_select [stab_row28]; delta stab_Dm1 Dm1; glue [stab_pair, stab_De] [n_at h, D_at h, q_at h] [aft_at h, Dm_at h]
theorem SM_at : ∀ (i662 : (Fin Lz)) (i663 : (Fin Lz)), stab_SM (t) (i662.1) (i663.1) = (SM i662 i663) := by
  intros i662 i663; delta stab_SM SM; /-> i662 i663 : Fin Lz  ⊢ (long) -/ glue [] [n_at h, D_at h, q_at h, Lg_at h, Do_at h, Fo_at h] [bm_at h, zs_at h, pFo_at h, tail_at h, pd_at h, Ph_at h, Eu_at h, BB_at h, dec_at h, CD_at h, Dm0_at h, Dm1_at h, VS_at h, yS_at h, vS_at h, YS_at h, NS_at h, As_at h, DS_at h]
theorem cq_at : ∀ (i851 : (Fin n)) (i852 : (Fin 2)), stab_cq (t) (i851.1) (i852.1) = (cq i851 i852) := by
  intros i851 i852; delta stab_cq cq; /-> i851 : Fin n;  i852 : Fin 2  ⊢ stab_ph t (↑i851) (-stab_pm t ↑i852) (stab_I t + 1) 0 0 = ph i851 (-pm i852) (I + 1) 0 0 -/ glue [] [I_at h] [pm_at h, ph_at h]
theorem Qo_at : ∀ (i848 : (Fin n)) (i849 : (Fin 2)) (i850 : (Fin ((I + Jx) + (1 : ℕ)))), stab_Qo (t) (i848.1) (i849.1) (i850.1) = (Qo i848 i849 i850) := by
  intros i848 i849 i850; delta stab_Qo Qo; /-> i848 : Fin n;  i849 : Fin 2;  i850 : Fin (I + Jx + 1)  ⊢ (if stab_I t < ↑i850 then 0 else stab_Qe t (↑i848) (stab_cq t ↑i848 ↑i849) ↑i849 ↑i850) = if I < ↑i850 then 0 else Qe i848 (cq i848 i849) i849 ↑i850 -/ glue [] [I_at h] [Qe_at h, cq_at h]
theorem tq_at : ∀ (i853 : (Fin no)) (i854 : (Fin 2)), stab_tq (t) (i853.1) (i854.1) = (tq i853 i854) := by
  intros i853 i854; delta stab_tq tq; /-> i853 : Fin no;  i854 : Fin 2  ⊢ (have h0_ := stab_no t; have h1_ := stab_n t; stab_H (stab_cell (stab_pos 43 (t + 1)) (↑i854) h0_ ↑i853) - stab_sum14_1 9 h1_ (stab_at 12 11 t) (stab_pair stab_0 h0_ ↑i853 * h1_) t (↑i854) (stab_pair stab_1 h0_ ↑i853 * h1_) stab_0 stab_0 stab_0 stab_0) = eko i853 i854 - ∑ w, ∑ i0, Z i0 i853 w * cq w i854 -/ glue [stab_cell, stab_no, stab_sum14_1, stab_pair] [n_at h, no_at h] [Z_at h, eko_at h, cq_at h]
theorem t2_at : ∀ (i855 : (Fin no)) (i856 : (Fin 2)), stab_tab16 (stab_at (16) (11) (t) + (i855.1 * 2 + i856.1)) = (t2 i855 i856) := by
  intros i855 i856; rewrite [read h reads16 11 93 rfl rfl (pair_lt i855.2 i856.2)]; stab_select [stab_row16]; delta stab_t2 t2; /-> i855 : Fin no;  i856 : Fin 2  ⊢ (have h0_ := (↑i855 * 2 + ↑i856) / 2; if 0 < stab_H (stab_pos 42 (t + 1) + h0_) then stab_tq t h0_ ((↑i855 * 2 + ↑i856) % 2) else 0) = of (fun i0 i1 => if 0 < eMo i0 then tq i0 i1 else 0) i855 i856 -/ glue [] [] [eMo_at h, tq_at h]
theorem qo_at : ∀ (i869 : (Fin n)) (i870 : (Fin 2)) (i871 : (Fin ((I + Jx) + (1 : ℕ)))), stab_tab16 (stab_at (16) (12) (t) + ((i869.1 * 2 + i870.1) * ((I + Jx) + 1) + i871.1)) = (qo i869 i870 i871) := by
  intros i869 i870 i871; rewrite [read h reads16 12 33 rfl rfl (pair_lt (pair_lt i869.2 i870.2) i871.2)]; stab_select [stab_row16]; delta stab_qo qo; /-> i869 : Fin n;  i870 : Fin 2;  i871 : Fin (I + Jx + 1)  ⊢ (long) -/ glue [stab_cell, stab_pair, stab_Je] [n_at h, I_at h, Jx_at h] [eb_at h, fq_at h, Qo_at h]
theorem Dw_at : ∀ (i863 : (Fin n)) (i864 : (Fin 2)) (i865 : (Fin q)) (i866 : (Fin (D + (1 : ℕ)))) (i867 : (Fin q)) (i868 : (Fin (D + (1 : ℕ)))), stab_Dw (t) (i863.1) (i864.1) ((i865.1 * (D + 1) + i866.1)) ((i867.1 * (D + 1) + i868.1)) = (Dw i863 i864 (i865, i866) (i867, i868)) := by
  intros i863 i864 i865 i866 i867 i868; delta stab_Dw Dw; /-> i863 : Fin n;  i864 : Fin 2;  i865 : Fin q;  i866 : Fin (D + 1);  i867 : Fin q;  i868 : Fin (D + 1)  ⊢ (have h0_ := stab_Je t; stab_sum26_1 1 h0_ (stab_at 26 0 t) (↑i863 * h0_) (stab_d t) (↑i865 * (D + 1) + ↑i866) (stab_at 16 12 t) (stab_pair (↑i863) 2 ↑i864 * h0_) (↑i867 * (D + 1) + ↑i868)) = ((Pat i863)ᵀ * diagonal (qo i863 i864) * Pat i863) (i865, i866) (i867, i868) -/ glue [stab_sum26_1, stab_Je, stab_d, stab_pair] [D_at h, q_at h, I_at h, Jx_at h] [Pat_at h, qo_at h]
theorem Dv_at : ∀ (i857 : (Fin no)) (i858 : (Fin 2)) (i859 : (Fin q)) (i860 : (Fin (D + (1 : ℕ)))) (i861 : (Fin q)) (i862 : (Fin (D + (1 : ℕ)))), stab_Dv (t) (i857.1) (i858.1) ((i859.1 * (D + 1) + i860.1)) ((i861.1 * (D + 1) + i862.1)) = (Dv i857 i858 (i859, i860) (i861, i862)) := by
  intros i857 i858 i859 i860 i861 i862; delta stab_Dv Dv; /-> i857 : Fin no;  i858 : Fin 2;  i859 : Fin q;  i860 : Fin (D + 1);  i861 : Fin q;  i862 : Fin (D + 1)  ⊢ (long) -/ glue [stab_sum26_2, stab_pair, stab_no] [n_at h, no_at h] [Z_at h, pd_at h, Dw_at h]
theorem AT_at : ∀ (i876 : (Fin q)) (i877 : (Fin (D + (1 : ℕ)))) (i878 : (Fin q)) (i879 : (Fin (D + (1 : ℕ)))), stab_tab25 (stab_at (25) (5) (t) + ((i876.1 * (D + 1) + i877.1) * (q * (D + 1)) + (i878.1 * (D + 1) + i879.1))) = (AT (i876, i877) (i878, i879)) := by
  intros i876 i877 i878 i879; rewrite [read h reads25 5 2 rfl rfl (pair_lt (pair_lt i876.2 i877.2) (pair_lt i878.2 i879.2))]; stab_select [stab_row25]; delta stab_AT AT; /-> i876 : Fin q;  i877 : Fin (D + 1);  i878 : Fin q;  i879 : Fin (D + 1)  ⊢ (have h0_ := stab_d t; have h1_ := … / h0_; stab_sum24_1 7 (stab_cnt 0 t h1_) (stab_at 24 5 t) (((↑i876 * (D + 1) + ↑i877) * (q * (D + 1)) + (↑i878 * (D + 1) + ↑i879)) % h0_ * h0_) t h1_ (stab_at 0 0 t) h0_ stab_0) = (Am * W0)ᵀ (i876, i877) (i878, i879) -/ glue [stab_sum24_1, stab_d] [D_at h, q_at h] [W0_at h, Am_at h]
theorem WA_at : ∀ (i872 : (Fin q)) (i873 : (Fin (D + (1 : ℕ)))) (i874 : (Fin q)) (i875 : (Fin (D + (1 : ℕ)))), stab_tab26 (stab_at (26) (4) (t) + ((i872.1 * (D + 1) + i873.1) * (q * (D + 1)) + (i874.1 * (D + 1) + i875.1))) = (WA (i872, i873) (i874, i875)) := by
  intros i872 i873 i874 i875; rewrite [read h reads26 4 2 rfl rfl (pair_lt (pair_lt i872.2 i873.2) (pair_lt i874.2 i875.2))]; stab_select [stab_row26]; delta stab_WA; rewrite [alt.WA_eq]; /-> i872 : Fin q;  i873 : Fin (D + 1);  i874 : Fin q;  i875 : Fin (D + 1)  ⊢ (have h0_ := stab_d t; have h1_ := … / h0_; stab_sum25_1 1 (stab_cnt 0 t h1_) (stab_at 25 5 t) (((↑i872 * (D + 1) + ↑i873) * (q * (D + 1)) + (↑i874 * (D + 1) + ↑i875)) % h0_ * h0_) t h1_ (stab_at 0 0 t) h0_) = (AT * W0)ᵀ (i872, i873) (i874, i875) -/ glue [stab_sum25_1, stab_d] [D_at h, q_at h] [W0_at h, AT_at h]
theorem Ab_at : ∀ (i880 : (Fin q)) (i881 : (Fin (D + (1 : ℕ)))) (i882 : (Fin q)) (i883 : (Fin (D + (1 : ℕ)))), stab_Ab (t) ((i880.1 * (D + 1) + i881.1)) ((i882.1 * (D + 1) + i883.1)) = (Ab (i880, i881) (i882, i883)) := by
  intros i880 i881 i882 i883; delta stab_Ab Ab; glue [stab_De] [D_at h] [te_at h]
theorem tr_at : ∀ (i884 : (Fin no)) (i885 : (Fin 2)), stab_tab16 (stab_at (16) (13) (t) + (i884.1 * 2 + i885.1)) = (tr i884 i885) := by
  intros i884 i885; rewrite [read h reads16 13 93 rfl rfl (pair_lt i884.2 i885.2)]; stab_select [stab_row16]; delta stab_tr tr; glue [stab_cell, stab_no, stab_sum12_1, stab_pair] [n_at h, no_at h] [Z_at h, cp_at h, c1o_at h]
theorem lb_at : ∀ (i890 : (Fin no)) (i891 : (Fin 2)) (i892 : (Fin Lk)) (i893 : (Fin 2)), stab_tab16 (stab_at (16) (14) (t) + ((i890.1 * 2 + i891.1) * (Lk * 2) + (i892.1 * 2 + i893.1))) = (lb i890 i891 (i892, i893)) := by
  intros i890 i891 i892 i893; rewrite [read h reads16 14 95 rfl rfl (pair_lt (pair_lt i890.2 i891.2) (pair_lt i892.2 i893.2))]; stab_select [stab_row16]; delta stab_lb; /-> i890 : Fin no;  i891 : Fin 2;  i892 : Fin Lk;  i893 : Fin 2  ⊢ (have h0_ := stab_Lk t * 2; have h1_ := … / h0_; stab_H (stab_cell (stab_pos 17 t) (stab_pair (((↑i890 * 2 + ↑i891) * (Lk * 2) + (↑i892 * 2 + ↑i893)) % h0_) 2 (h1_ % 2)) (stab_no t) (h1_ / 2))) = lb i890 i891 (i892, i893) -/ glue [stab_cell, stab_pair, stab_no] [Lk_at h, no_at h] [lb__at h]
theorem Pt_at : ∀ (i904 : (Fin n)) (i905 : (Fin 2)) (i906 : (Fin q)) (i907 : (Fin (D + (1 : ℕ)))), stab_Pt (t) (i904.1) (i905.1) ((i906.1 * (D + 1) + i907.1)) = (Pt i904 i905 (i906, i907)) := by
  intros i904 i905 i906 i907; delta stab_Pt Pt; /-> i904 : Fin n;  i905 : Fin 2;  i906 : Fin q;  i907 : Fin (D + 1)  ⊢ (have h0_ := stab_Je t; stab_sum26_1 2 h0_ (↑i905 + 0) (stab_at 26 0 t) (↑i904 * h0_) (stab_d t) (↑i906 * (D + 1) + ↑i907) stab_0 stab_0) = (shift 0 2 (I + Jx + 1) * Pat i904) i905 (i906, i907) -/ glue [stab_sum26_1, stab_Je, stab_d] [D_at h, q_at h, I_at h, Jx_at h] [Pat_at h]
theorem Pd_at : ∀ (i899 : (Fin n)) (i900 : (Fin 2)) (i901 : (Fin 2)) (i902 : (Fin q)) (i903 : (Fin (D + (1 : ℕ)))), stab_tab27 (stab_at (27) (2) (t) + (((i899.1 * 2 + i900.1) * 2 + i901.1) * (q * (D + 1)) + (i902.1 * (D + 1) + i903.1))) = (Pd i899 i900 i901 (i902, i903)) := by
  intros i899 i900 i901 i902 i903; rewrite [read h reads27 2 96 rfl rfl (pair_lt (pair_lt (pair_lt i899.2 i900.2) i901.2) (pair_lt i902.2 i903.2))]; stab_select [stab_row27]; delta stab_Pd Pd; /-> i899 : Fin n;  i900 i901 : Fin 2;  i902 : Fin q;  i903 : Fin (D + 1)  ⊢ (have h0_ := stab_d t; have h1_ := … / h0_; have h2_ := h1_ / 2; have h3_ := (((↑i899 * 2 + ↑i900) * 2 + ↑i901) * (q * (D + 1)) + (↑i902 * (D + 1) + ↑i903)) % h0_; stab_Pt t (h2_ / 2) (h1_ % 2) h3_ * stab_tab13 (stab_at 13 2 t + h3_) ^ (h2_ % 2)) = (Pt i899 * diagonal fun i0 => pd i0 ^ ↑i900) i901 (i902, i903) -/ glue [stab_d] [D_at h, q_at h] [pd_at h, Pt_at h]
theorem PW_at : ∀ (i894 : (Fin n)) (i895 : (Fin 2)) (i896 : (Fin 2)) (i897 : (Fin q)) (i898 : (Fin (D + (1 : ℕ)))), stab_tab28 (stab_at (28) (2) (t) + (((i894.1 * 2 + i895.1) * 2 + i896.1) * (q * (D + 1)) + (i897.1 * (D + 1) + i898.1))) = (PW i894 i895 i896 (i897, i898)) := …  -- left out, as it's much like another proof
theorem la_at : ∀ (i886 : (Fin no)) (i887 : (Fin 2)) (i888 : (Fin q)) (i889 : (Fin (D + (1 : ℕ)))), stab_tab29 (stab_at (29) (0) (t) + ((i886.1 * 2 + i887.1) * (q * (D + 1)) + (i888.1 * (D + 1) + i889.1))) = (la i886 i887 (i888, i889)) := by
  intros i886 i887 i888 i889; rewrite [read h reads29 0 97 rfl rfl (pair_lt (pair_lt i886.2 i887.2) (pair_lt i888.2 i889.2))]; stab_select [stab_row29]; delta stab_la la; glue [stab_sum28_1, stab_pair, stab_d] [D_at h, q_at h, Lk_at h] [lb_at h, kw_at h, PW_at h]
theorem lv_at : ∀ (i918 : (Fin no)) (i919 : (Fin Lk)) (i920 : (Fin 2)), stab_tab16 (stab_at (16) (15) (t) + (i918.1 * (Lk * 2) + (i919.1 * 2 + i920.1))) = (lv i918 (i919, i920)) := by
  intros i918 i919 i920; rewrite [read h reads16 15 98 rfl rfl (pair_lt i918.2 (pair_lt i919.2 i920.2))]; stab_select [stab_row16]; delta stab_lv lv; /-> i918 : Fin no;  i919 : Fin Lk;  i920 : Fin 2  ⊢ (have h0_ := stab_Lk t * 2; have h1_ := … / h0_; have h2_ := stab_kw t h1_ ((↑i918 * (Lk * 2) + (↑i919 * 2 + ↑i920)) % h0_ / 2); stab_tab12 (stab_cell (stab_at 12 11 t) (stab_pair (h2_ % 2) (stab_no t) h1_) (stab_n t) (h2_ / 2))) = Z (kw i918 (i919, i920).1).2 i918 (kw i918 (i919, i920).1).1 -/ glue [stab_cell, stab_pair, stab_no] [n_at h, Lk_at h, no_at h] [Z_at h, kw_at h]
theorem Gk__at : ∀ (i913 : (Fin no)) (i914 : (Fin Lk)) (i915 : (Fin 2)) (i916 : (Fin Lk)) (i917 : (Fin 2)), stab_Gk_ (t) (i913.1) ((i914.1 * 2 + i915.1)) ((i916.1 * 2 + i917.1)) = (Gk i913 (i914, i915) (i916, i917)) := by
  intros i913 i914 i915 i916 i917; delta stab_Gk_ Gk; /-> i913 : Fin no;  i914 : Fin Lk;  i915 : Fin 2;  i916 : Fin Lk;  i917 : Fin 2  ⊢ (long) -/ glue [stab_cell, stab_sum28_1, stab_d, stab_pair] [D_at h, q_at h, Lk_at h] [kw_at h, tr_at h, PW_at h, lv_at h]
theorem Gk_at : ∀ (i908 : (Fin no)) (i909 : (Fin Lk)) (i910 : (Fin 2)) (i911 : (Fin Lk)) (i912 : (Fin 2)), stab_tab29 (stab_at (29) (1) (t) + (i908.1 * stab_tri ((Lk * 2)) + stab_pack ((Lk * 2)) ((i909.1 * 2 + i910.1)) ((i911.1 * 2 + i912.1)))) = (Gk i908 (i909, i910) (i911, i912)) := by
  intros i908 i909 i910 i911 i912; rewrite [read h reads29 1 99 rfl rfl (pair_lt i908.2 (pack_lt (pair_lt i909.2 i910.2) (pair_lt i911.2 i912.2)))]; stab_select [stab_row29]; delta stab_Gk; glue [] [n_at h, D_at h, F_at h, q_at h, I_at h, Jx_at h, nb_at h, Lz_at h, Lg_at h, Lk_at h, low_at h, run_at h, no_at h, Do_at h, Fo_at h] [unpack, pack_lt]; /-> i908 : Fin no;  i909 : Fin Lk;  i910 : Fin 2;  i911 : Fin Lk;  i912 : Fin 2  ⊢ stab_Gk_ t (↑i908) (if ↑i909 * 2 + ↑i910 ≤ ↑i911 * 2 + ↑i912 then ↑i911 * 2 + ↑i912 else ↑i909 * 2 + ↑i910) (if ↑i909 * 2 + ↑i910 ≤ ↑i911 * 2 + ↑i912 then ↑i909 * 2 + ↑i910 else ↑i911 * 2 + ↑i912) = Gk i908 (i909, i910) (i911, i912) -/ split_ifs <;> simp only [Gk__at h, alt.Gk_comm1]
theorem Bl_at : ∀ (i925 : (Fin no)) (i926 : (Fin (2 + (1 : ℕ)))) (i927 : (Fin q)) (i928 : (Fin (D + (1 : ℕ)))), stab_tab30 (stab_at (30) (0) (t) + ((i925.1 * (2 + 1) + i926.1) * (q * (D + 1)) + (i927.1 * (D + 1) + i928.1))) = (Bl i925 i926 (i927, i928)) := by
  intros i925 i926 i927 i928; rewrite [read h reads30 0 100 rfl rfl (pair_lt (pair_lt i925.2 i926.2) (pair_lt i927.2 i928.2))]; stab_select [stab_row30]; delta stab_Bl Bl; /-> i925 : Fin no;  i926 : Fin (2 + 1);  i927 : Fin q;  i928 : Fin (D + 1)  ⊢ (long) -/ glue [stab_d, stab_cell, stab_pair] [D_at h, q_at h] [te_at h, la_at h]
theorem Gx_at : ∀ (i921 : (Fin no)) (i922 : (Fin Lk)) (i923 : (Fin 2)) (i924 : (Fin (2 + (1 : ℕ)))), stab_tab31 (stab_at (31) (0) (t) + ((i921.1 * (Lk * 2) + (i922.1 * 2 + i923.1)) * (2 + 1) + i924.1)) = (Gx i921 (i922, i923) i924) := by
  intros i921 i922 i923 i924; rewrite [read h reads31 0 101 rfl rfl (pair_lt (pair_lt i921.2 (pair_lt i922.2 i923.2)) i924.2)]; stab_select [stab_row31]; delta stab_Gx Gx; /-> i921 : Fin no;  i922 : Fin Lk;  i923 : Fin 2;  i924 : Fin (2 + 1)  ⊢ (long) -/ glue [stab_cell, stab_sum30_1, stab_d, stab_pair] [D_at h, q_at h, Lk_at h] [kw_at h, PW_at h, Bl_at h, lv_at h]
theorem Gl_at : ∀ (i929 : (Fin no)) (i930 : (Fin (2 + (1 : ℕ)))) (i931 : (Fin (2 + (1 : ℕ)))), stab_tab31 (stab_at (31) (1) (t) + ((i929.1 * (2 + 1) + i930.1) * (2 + 1) + i931.1)) = (Gl i929 i930 i931) := by
  intros i929 i930 i931; rewrite [read h reads31 1 102 rfl rfl (pair_lt (pair_lt i929.2 i930.2) i931.2)]; stab_select [stab_row31]; delta stab_Gl Gl; /-> i929 : Fin no;  i930 i931 : Fin (2 + 1)  ⊢ (long) -/ glue [stab_sum30_1, stab_d, stab_pair, stab_cell] [D_at h, q_at h] [tr_at h, Bl_at h]
theorem ZR_at : ∀ (i936 : (Fin no)) (i937 : (Fin 2)) (i938 : (Fin n)) (i939 : (Fin 2)) (i940 : (Fin 2)), stab_ZR (t) (i936.1) (i937.1) (i938.1) (i939.1) (i940.1) = (ZR i936 i937 i938 i939 i940) := by
  intros i936 i937 i938 i939 i940; delta stab_ZR ZR; glue [stab_cell, stab_pair, stab_no] [n_at h, no_at h] [Z_at h, lx_at h, R_at h]
theorem lk_at : ∀ (i932 : (Fin no)) (i933 : (Fin 2)) (i934 : (Fin Lk)) (i935 : (Fin 2)), stab_tab17 (stab_at (17) (7) (t) + ((i932.1 * 2 + i933.1) * (Lk * 2) + (i934.1 * 2 + i935.1))) = (lk i932 i933 (i934, i935)) := by
  intros i932 i933 i934 i935; rewrite [read h reads17 7 95 rfl rfl (pair_lt (pair_lt i932.2 i933.2) (pair_lt i934.2 i935.2))]; stab_select [stab_row17]; delta stab_lk lk; /-> i932 : Fin no;  i933 : Fin 2;  i934 : Fin Lk;  i935 : Fin 2  ⊢ (have h0_ := stab_Lk t * 2; have h1_ := … / h0_; have h2_ := h1_ / 2; have h3_ := ((↑i932 * 2 + ↑i933) * (Lk * 2) + (↑i934 * 2 + ↑i935)) % h0_; have h4_ := stab_kw t h2_ (h3_ / 2); -stab_ZR t h2_ (h1_ % 2) (h4_ / 2) (h4_ % 2) (h3_ % 2)) = -ZR i932 i933 (kw i932 (i934, i935).1).1 (kw i932 (i934, i935).1).2 (i934, i935).2 -/ glue [] [Lk_at h] [kw_at h, ZR_at h]
theorem ll_at : ∀ (i941 : (Fin no)) (i942 : (Fin 2)) (i943 : (Fin (2 + (1 : ℕ)))), stab_tab17 (stab_at (17) (8) (t) + ((i941.1 * 2 + i942.1) * (2 + 1) + i943.1)) = (ll i941 i942 i943) := by
  intros i941 i942 i943; rewrite [read h reads17 8 103 rfl rfl (pair_lt (pair_lt i941.2 i942.2) i943.2)]; stab_select [stab_row17]; delta stab_ll ll; /-> i941 : Fin no;  i942 : Fin 2;  i943 : Fin (2 + 1)  ⊢ (long) -/ glue [stab_cell, stab_pair, stab_no] [no_at h] [igo_at h, tr_at h]
theorem At.cert (H : Checks) (frame : Eng.Frame t) (l : stab_live t ≠ 0) : Cert := by
  have H := (H.plain t (by cases h; assumption)).resolve_left l
  have h_dims : (((((0 : ℕ) < n) ∧ ((0 : ℕ) < Do)) ∧ (Do ≤ q)) ∧ (((0 : ℕ) < low) ∨ (F = (0 : ℕ)))) := by refine Eq.mp ?_ (H.1); clear H; /-> ⊢ (((0 < stab_n t ∧ 0 < stab_Do t) ∧ stab_Do t ≤ stab_q t) ∧ (0 < stab_low t ∨ stab_F t = 0)) = (((0 < n ∧ 0 < Do) ∧ Do ≤ q) ∧ (0 < low ∨ F = 0)) -/ glue [stab_Do] [n_at h, F_at h, q_at h, low_at h, Do_at h] []
  have h_sc : (∀ (c : (Fin D)), ((0 : ℝ) < (sc c))) := by refine Eq.mp ?_ (H.2.1); clear H; /-> ⊢ (∀ c_ < stab_D t, 0 < stab_H (stab_pos 2 t + c_)) = ∀ (c : Fin D), 0 < sc c -/ glue [] [D_at h] [sc_at h]
  have h_nil : (∀ (c : (Fin D)) (c2 : (Fin D)), ((((N8 * N8 :) c c2) = (0 : ℝ)) ∧ (((Nu * Nu :) c c2) = (0 : ℝ)))) := by refine Eq.mp ?_ (H.2.2.1); clear H; /-> ⊢ (∀ c_ < stab_D t, ∀ c2_ < stab_D t, stab_sum14_1 0 (stab_D t) (stab_at 14 0 t) (c_ * stab_D t) (stab_D t) c2_ stab_0 stab_0 stab_0 stab_0 stab_0 = 0 ∧ stab_sum11_10 0 (stab_D t) (stab_pos 4 t) (stab_D t) c_ (c2_ * stab_D t) stab_0 stab_0 = 0) = … -/ glue [stab_sum14_1, stab_sum11_10] [D_at h] [Nu_at h, N8_at h]
  have h_Eh : (Pos ((((2 : ℝ) • Eh : Matrix (Fin (D + (1 : ℕ))) (Fin (D + (1 : ℕ))) ℝ) * Eh :) - (1 : Matrix (Fin (D + (1 : ℕ))) (Fin (D + (1 : ℕ))) ℝ))) := by refine Eq.mp ?_ (H.2.2.2.1); clear H; /-> ⊢ (psd (stab_De t) fun i0_ i1_ => stab_sum11_10 1 (stab_De t) (stab_at 5 0 t) (i0_ * stab_De t) (stab_De t) i1_ stab_0 stab_0 - if i0_ = i1_ then 1 else 0) = Pos (2 • Eh * Eh - 1) -/ glue [stab_De, stab_sum11_10] [D_at h] [Eh_at h]
  have h_pt : (∀ (p : (Fin q)), (((0 : ℝ) < (zz p p)) ∧ (Core (pt p)))) := by refine Eq.mp ?_ (H.2.2.2.2.1); clear H; /-> ⊢ (∀ p_ < stab_q t, 0 < stab_tab18 (stab_cell (stab_at 18 0 t) p_ (stab_q t) p_) ∧ ∀ i0_ < stab_D t + 1, i0_ < stab_D t ∨ stab_tab16 (stab_cell (stab_at 16 0 t) p_ (stab_De t) i0_) = 0) = … -/ glue [stab_cell, stab_De] [D_at h, q_at h] [pt_at h, zz_at h]
  have h_P : (∀ (p : (Fin q)) (c : (Fin D)), ((P p (rv c)) = (P (rq p) c))) := by refine Eq.mp ?_ (H.2.2.2.2.2.1); clear H; /-> ⊢ (∀ p_ < stab_q t, ∀ c_ < stab_D t, stab_tab12 (stab_cell (stab_at 12 1 t) p_ (stab_D t) (stab_rv t c_)) = stab_tab12 (stab_cell (stab_at 12 1 t) (stab_rq t p_) (stab_D t) c_)) = … -/ glue [stab_cell] [D_at h, q_at h] [P_at h, rv_at h, rq_at h]
  have h_B : (∀ (a : (Fin (D + (1 : ℕ)))) (c : (Fin D)), ((B a (rv c)) = ((pD a) * (B a c)))) := by refine Eq.mp ?_ (H.2.2.2.2.2.2.1); clear H; /-> ⊢ (∀ a_ < stab_D t + 1, ∀ c_ < stab_D t, stab_tab1 (stab_cell (stab_at 1 2 t) a_ (stab_D t) (stab_rv t c_)) = stab_tab12 (stab_at 12 2 t + a_) * stab_tab1 (stab_cell (stab_at 1 2 t) a_ (stab_D t) c_)) = … -/ glue [stab_cell] [D_at h] [B_at h, rv_at h, pD_at h]
  have h_pd : (∀ (x : ((Fin q) × (Fin (D + (1 : ℕ))))), (((tm x) * (pd x)) = (tm x))) := by refine Eq.mp ?_ (H.2.2.2.2.2.2.2.1); clear H; /-> ⊢ (∀ x_ < stab_q t * (stab_D t + 1), stab_H (stab_pos 8 t + x_) * stab_tab13 (stab_at 13 2 t + x_) = stab_H (stab_pos 8 t + x_)) = … -/ glue [] [D_at h, q_at h] [tm_at h, pd_at h]
  have h_Cr : (Pos (((10000000000000000000000 : ℝ) • (((2 : ℝ) • (vecMulVec tM tM) : Matrix ((Fin q) × (Fin (D + (1 : ℕ)))) ((Fin q) × (Fin (D + (1 : ℕ)))) ℝ) - M1) : Matrix ((Fin q) × (Fin (D + (1 : ℕ)))) ((Fin q) × (Fin (D + (1 : ℕ)))) ℝ) - (1 : Matrix ((Fin q) × (Fin (D + (1 : ℕ)))) ((Fin q) × (Fin (D + (1 : ℕ)))) ℝ))) := by refine Eq.mp ?_ (H.2.2.2.2.2.2.2.2.1); clear H; /-> ⊢ (psd (stab_d t) fun i0_ i1_ => 10000000000000000000000 * (2 * (stab_tab23 (stab_at 23 0 t + i0_) * stab_tab23 (stab_at 23 0 t + i1_)) - stab_tab22 (stab_cell (stab_at 22 0 t) i0_ (stab_d t) i1_)) - if i0_ / stab_De t = i1_ / stab_De t ∧ i0_ % stab_De t = i1_ % stab_De t then 1 else 0) = … -/ glue [stab_d, stab_cell, stab_De] [D_at h, q_at h] [M1_at h, tM_at h]
  have h_block : ((((Block Wn) ∧ (Block Cr)) ∧ (Cores tm)) ∧ (Cores td)) := by refine Eq.mp ?_ (H.2.2.2.2.2.2.2.2.2.1); clear H; glue [stab_pair, stab_De, stab_cell, stab_d] [D_at h, q_at h] [tm_at h, Wn_at h, Cr_at h, td_at h]
  have h_tm : ((m = (0 : ℝ)) ∨ ((1 : ℝ) ≤ ((tm ᵥ* Ad :) ⬝ᵥ tm :))) := by refine Eq.mp ?_ (H.2.2.2.2.2.2.2.2.2.2.1); clear H; /-> ⊢ (stab_tab12 (stab_at 12 4 t + 0) = 0 ∨ 1 ≤ stab_sum21_2 0 (stab_d t) (stab_pos 8 t) (stab_at 21 1 t) (stab_d t) stab_0 stab_0 stab_0 stab_0 stab_0) = (m = 0 ∨ 1 ≤ tm ᵥ* Ad ⬝ᵥ tm) -/ glue [stab_sum21_1, stab_sum21_2, stab_d] [D_at h, q_at h] [m_at h, tm_at h, Ad_at h]
  have h_fr : (∀ (w : (Fin n)) (u : (Fin 2)), (((((0 : ℝ) < ((fs w) u)) ∧ (Core ((fr w) u))) ∧ ((0 : ℝ) < ((mu w) (0 : Fin 2) u))) ∧ ((0 : ℝ) ≤ ((nu w) u)))) := by refine Eq.mp ?_ (H.2.2.2.2.2.2.2.2.2.2.2.1); clear H; /-> ⊢ (∀ w_ < stab_n t, ∀ u_ < 2, ((0 < stab_tab7 (stab_cell (stab_at 7 0 t) w_ 2 u_) ∧ ∀ i0_ < stab_D t + 1, i0_ < stab_D t ∨ stab_tab8 (stab_cell (stab_at 8 0 t) (stab_pair w_ 2 u_) (stab_De t) i0_) = 0) ∧ 0 < stab_H (stab_cell (stab_pos 26 t) (stab_pair u_ 2 stab_0) (stab_n t) w_)) ∧ 0 ≤ stab_H (stab_cell (stab_pos 25 t) u_ (stab_n t) w_)) = … -/ glue [stab_cell, stab_pair, stab_De] [n_at h, D_at h] [nu_at h, mu_at h, fs_at h, fr_at h]
  have h_uu : (∀ (w : (Fin n)) (p : (Fin q)), ((0 : ℝ) < ((uu w) (0 : Fin 2) p))) := by refine Eq.mp ?_ (H.2.2.2.2.2.2.2.2.2.2.2.2.1); clear H; /-> ⊢ (∀ w_ < stab_n t, ∀ p_ < stab_q t, 0 < stab_tab17 (stab_cell (stab_at 17 1 t) (stab_pair w_ 2 stab_0) (stab_q t) p_)) = … -/ glue [stab_cell, stab_pair] [n_at h, q_at h] [uu_at h]
  have h_ig : (∀ (w : (Fin n)) (u : (Fin 2)) (s : (Fin 2)), (((0 : ℝ) ≤ ((ig w) u s)) ∧ (((ig w) u s) ≤ ((((ig w) u s) ^ (2 : ℕ)) * ((((pm u) * ((G2 w) s s)) + (((c1 w) u) * (pm s))) - (abs ((G2 w) (0 : Fin 2) (1 : Fin 2)))))))) := by refine Eq.mp ?_ (H.2.2.2.2.2.2.2.2.2.2.2.2.2.1); clear H; glue [stab_cell, stab_pair] [n_at h] [c1_at h, ig_at h, pm_at h, G2_at h]
  have h_gap : (∀ (w : (Fin n)) (u2 : (Fin 2)) (u : (Fin 2)) (s : (Fin 2)), ((0 : ℝ) < (gap w u2 u s))) := by refine Eq.mp ?_ (H.2.2.2.2.2.2.2.2.2.2.2.2.2.2.1); clear H; /-> ⊢ (∀ w_ < stab_n t, ∀ u2_ < 2, ∀ u_ < 2, ∀ s_ < 2, 0 < stab_gap t w_ u2_ u_ s_) = … -/ glue [] [n_at h] [gap_at h]
  have h_mu : (∀ (w : (Fin n)) (u2 : (Fin 2)) (u : (Fin 2)), ((((c1 w) u) + (∑ i0 : (Fin 2), ((((ig w) u i0) + ((1 : ℝ) / (gap w u2 u i0))) * ((Bn w) i0)))) ≤ ((mu w) u2 u))) := by apply alt.of_mu; refine Eq.mp ?_ (frame.out); clear H; /-> ⊢ (∀ w < stab_n t, ∀ v < 2, ∀ u < 2, stab_hb t w v u ≤ ∑ a ∈ Finset.range (stab_D t), ∑ b ∈ Finset.range (stab_D t), stab_hc t w v u a b * stab_H0 t w a b) = ∀ (w : Fin n) (u2 u : Fin 2), hb w u2 u ≤ ∑ i0, ∑ i1, hc w u2 u i0 i1 * H0 w i0 i1 -/ glue [] [n_at h, D_at h] [H0_at h, hb_at h, hc_at h]
  have h_base : (∀ (w : (Fin n)) (u : (Fin 2)), (((0 : ℕ) < low) ∨ (Pos ((((((un w) * E :)ᵀ * (diagonal ((1000000000000.0 : ℝ) • ((ig w) u) : (Fin 2) → ℝ)) :) * ((un w) * E :) :) - ((pm u) • (G0 w) : Matrix (Fin D) (Fin D) ℝ)) - (((c1 w) u) • E : Matrix (Fin D) (Fin D) ℝ))))) := by refine Eq.mp ?_ (H.2.2.2.2.2.2.2.2.2.2.2.2.2.2.2.1); clear H; glue [stab_sum11_10, stab_pair, stab_cell] [n_at h, D_at h, low_at h] [G0_at h, c1_at h, ig_at h, pm_at h, E_at h, un_at h]
  have h_eh : (∀ (w : (Fin n)) (u : (Fin 2)), (Core ((eh w) u))) := by refine Eq.mp ?_ (H.2.2.2.2.2.2.2.2.2.2.2.2.2.2.2.2.1); clear H; /-> ⊢ (∀ w_ < stab_n t, ∀ u_ < 2, ∀ i0_ < stab_D t + 1, i0_ < stab_D t ∨ stab_H (stab_cell (stab_pos 44 t) (stab_pair i0_ 2 u_) (stab_n t) w_) = 0) = … -/ glue [stab_cell, stab_pair] [n_at h, D_at h] [eh_at h]
  have h_eM : (∀ (w : (Fin n)) (u : (Fin 2)), (((eM w) ≤ (0 : ℝ)) ∨ ((((((0 : ℕ) < low) ∧ (Jx = (2 : ℕ))) ∧ (((((0 : ℝ) < ((ek w) u)) ∧ (((ek w) (1 : Fin 2)) ≤ (eM w))) ∧ (((eM w) * ((ek w) (1 : Fin 2))) ≤ (ep w))) ∧ ((((ek w) (0 : Fin 2)) ^ (2 : ℕ)) ≤ (ep w)))) ∧ ((-1 : ℝ) ≤ ((Ae w) (0 : Fin 2) (0 : Fin 2)))) ∧ (Pos ((Mq w u) - (Mh w u)))))) := by refine Eq.mp ?_ (H.2.2.2.2.2.2.2.2.2.2.2.2.2.2.2.2.2.1); clear H; glue [stab_cell, stab_De, stab_pair] [n_at h, D_at h, Jx_at h, low_at h] [eM_at h, ek_at h, Mh_at h, Ae_at h, ep_at h, Mq_at h]
  have h_s0 : (∀ (w : (Fin n)), ((((0 : ℝ) < (s0 w)) ∧ ((0 : ℝ) < ((ja w) (1 : Fin 2)))) ∧ ((((((0 : ℝ) ≤ (s1 w)) ∧ ((s1 w) ≤ (1 : ℝ))) ∧ ((0 : ℝ) ≤ ((mx w) (0 : Fin 2)))) ∧ (((mx w) (0 : Fin 2)) ≤ ((mx w) (1 : Fin 2)))) ∧ (((mx w) (1 : Fin 2)) ≤ (1 : ℝ))))) := by refine Eq.mp ?_ (H.2.2.2.2.2.2.2.2.2.2.2.2.2.2.2.2.2.2.1); clear H; glue [stab_cell] [n_at h] [ja_at h, s0_at h, s1_at h, mx_at h]
  have h_cp : (∀ (w : (Fin n)) (u : (Fin 2)), ((((if ((0 : ℝ) < (eM w)) then (ph w (-(pm u)) (I + (1 : ℕ)) I (u).val) else (ph w (-(pm u)) ((I + Jx) + (1 : ℕ)) I (0 : ℕ))) ≤ ((phi w) u)) ∧ ((ph w (-(pm u)) (2 : ℕ) (1 : ℕ) (0 : ℕ)) ≤ ((cp w) u))) ∧ (((lw w (0 : ℕ)) * ((mu w) (1 : Fin 2) u)) ≤ (fn w ((cp w) u) (0 : ℕ))))) := by refine Eq.mp ?_ (H.2.2.2.2.2.2.2.2.2.2.2.2.2.2.2.2.2.2.2.1); clear H; glue [stab_Je, stab_cell, stab_pair] [n_at h, I_at h, Jx_at h] [mu_at h, cp_at h, phi_at h, eM_at h, pm_at h, ph_at h, lw_at h, fn_at h]
  have h_R : (∀ (w : (Fin n)) (u : (Fin 2)) (s : (Fin 2)), ((((Qe w ((cp w) u) u (s).val) + ((lw w (0 : ℕ)) * ((rho w) u s))) - ((fn w ((cp w) u) (0 : ℕ)) * ((nu w) s))) ≤ ((R w) u s))) := by refine Eq.mp ?_ (H.2.2.2.2.2.2.2.2.2.2.2.2.2.2.2.2.2.2.2.2.1); clear H; /-> ⊢ (∀ w_ < stab_n t, ∀ u_ < 2, ∀ s_ < 2, stab_Qe t w_ (stab_H (stab_cell (stab_pos 28 t) u_ (stab_n t) w_)) u_ s_ + stab_lw t w_ 0 * stab_H (stab_cell (stab_pos 27 t) (stab_pair s_ 2 u_) (stab_n t) w_) - stab_fn t w_ (stab_H (stab_cell (stab_pos 28 t) u_ (stab_n t) w_)) 0 * stab_H (stab_cell (stab_pos 25 t) s_ (stab_n t) w_) ≤ stab_H (stab_cell (stab_pos 29 t) (stab_pair s_ 2 u_) (stab_n t) w_)) = … -/ glue [stab_cell, stab_pair] [n_at h] [nu_at h, rho_at h, cp_at h, R_at h, lw_at h, fn_at h, Qe_at h]
  have h_eb : (∀ (w : (Fin n)) (j : (Fin ((I + Jx) + (1 : ℕ)))), ((((0 : ℝ) < ((eb w) j)) ∧ (Cores ((cj w) j))) ∧ (Cores ((Pat w) j)))) := by refine Eq.mp ?_ (H.2.2.2.2.2.2.2.2.2.2.2.2.2.2.2.2.2.2.2.2.2.1); clear H; glue [stab_cell, stab_pair, stab_Je, stab_d, stab_De] [n_at h, D_at h, q_at h, I_at h, Jx_at h] [eb_at h, cj_at h, Pat_at h]
  have h_rn : (∀ (w : (Fin n)) (j : (Fin ((I + Jx) + (1 : ℕ)))), ((rn w j) ≤ ((eb w) j))) := by refine Eq.mp ?_ (H.2.2.2.2.2.2.2.2.2.2.2.2.2.2.2.2.2.2.2.2.2.2.1); clear H; /-> ⊢ (∀ w_ < stab_n t, ∀ j_ < stab_I t + stab_Jx t + 1, stab_rn t w_ j_ ≤ stab_H (stab_cell (stab_pos 35 t) j_ (stab_n t) w_)) = … -/ glue [stab_cell] [n_at h, I_at h, Jx_at h] [eb_at h, rn_at h]
  have h_fl : (∀ (w : (Fin n)) (s : (Fin 2)) (j : (Fin ((I + Jx) + (1 : ℕ)))), (((0 : ℝ) ≤ ((fl w) s j)) ∧ ((((Qj w s) j) * ((eb w) j)) < ((fl w) s j)))) := by refine Eq.mp ?_ (H.2.2.2.2.2.2.2.2.2.2.2.2.2.2.2.2.2.2.2.2.2.2.2.1); clear H; /-> ⊢ (∀ w_ < stab_n t, ∀ s_ < 2, ∀ j_ < stab_I t + stab_Jx t + 1, 0 ≤ stab_H (stab_cell (stab_pos 36 t) (stab_pair j_ 2 s_) (stab_n t) w_) ∧ stab_tab15 (stab_cell (stab_at 15 1 t) (stab_pair w_ 2 s_) (stab_Je t) j_) * stab_H (stab_cell (stab_pos 35 t) j_ (stab_n t) w_) < stab_H (stab_cell (stab_pos 36 t) (stab_pair j_ 2 s_) (stab_n t) w_)) = … -/ glue [stab_cell, stab_pair, stab_Je] [n_at h, I_at h, Jx_at h] [eb_at h, fl_at h, Qj_at h]
  have h_Gm : (∀ (w : (Fin n)), (Pos (((1 : Matrix (Fin I) (Fin I) ℝ) ⊗ₖ (Nc w)) + ((((1 : Matrix (Fin I) (Fin I) ℝ) ⊗ₖ (Ns w)ᵀ) * (Gm w) :) * ((1 : Matrix (Fin I) (Fin I) ℝ) ⊗ₖ (Ns w)) :)))) := by apply alt.of_Gm; refine Eq.mp ?_ (H.2.2.2.2.2.2.2.2.2.2.2.2.2.2.2.2.2.2.2.2.2.2.2.2.1); clear H; /-> ⊢ (∀ w_ < stab_n t, psd (stab_I t * stab_De t) fun i0_ i1_ => (2 * if i1_ < i0_ then stab_S4 t w_ i0_ i1_ else if i0_ = i1_ then stab_S4 t w_ i0_ i1_ / 2 else 0) - stab_S5 t w_ i0_ i1_) = ∀ (w : Fin n), Pos (2 • tril (S4 w) - S5 w) -/ glue [stab_De] [n_at h, D_at h, I_at h] [S4_at h, S5_at h]
  have h_bq : (∀ (w : (Fin n)), (((0 : ℝ) ≤ (bq w)) ∧ ((0 : ℝ) < xy))) := by refine Eq.mp ?_ (H.2.2.2.2.2.2.2.2.2.2.2.2.2.2.2.2.2.2.2.2.2.2.2.2.2.1); clear H; /-> ⊢ (∀ w_ < stab_n t, 0 ≤ stab_H (stab_pos 32 t + w_) ∧ 0 < stab_H (stab_pos 9 t + 0)) = ∀ (w : Fin n), 0 ≤ bq w ∧ 0 < xy -/ glue [] [n_at h] [xy_at h, bq_at h]
  have h_gs : (∀ (w : (Fin n)) (s : (Fin 2)) (u : (Fin 2)), (Pos ((((diagonal (fun (i0 : (Fin 2)) => ((1 : ℝ) - (Nat.cast (i0).val : ℝ)))) ⊗ₖ (gs w s u)) + ((diagonal (fun (i1 : (Fin 2)) => ((Nat.cast (i1).val : ℝ) * (bq w)))) ⊗ₖ ((U w)ᵀ * (U w) :))) - ((Matrix.of fun (i2 : (Fin 2)) (i3 : (Fin 2)) => (1 : ℝ)) ⊗ₖ (diagonal (Qi w s u)))))) := by refine Eq.mp ?_ (H.2.2.2.2.2.2.2.2.2.2.2.2.2.2.2.2.2.2.2.2.2.2.2.2.2.2.1); clear H; glue [stab_cell, stab_pair, stab_sum12_1] [n_at h, I_at h] [U_at h, bq_at h, gs_at h, Qi_at h]
  have h_Cs : (∀ (w : (Fin n)) (s : (Fin 2)), (Pos (Cs w s))) := by refine Eq.mp ?_ (H.2.2.2.2.2.2.2.2.2.2.2.2.2.2.2.2.2.2.2.2.2.2.2.2.2.2.2.1); clear H; /-> ⊢ (∀ w_ < stab_n t, ∀ s_ < 2, psd (stab_Fo t) fun i0_ i1_ => stab_tab14 (stab_cell (stab_at 14 7 t) (stab_pair (stab_pair w_ 2 s_) (stab_Fo t) i0_) (stab_Fo t) i1_)) = … -/ glue [stab_Fo, stab_cell, stab_pair] [n_at h, Fo_at h] [Cs_at h]
  have h_Y : (∀ (w : (Fin n)) (u : (Fin 2)), (Pos (((∑ i0 : (Fin 2), ((Cs w i0) ⊗ₖ (Tq w i0 u))) + ((de w) • (1 : Matrix ((Fin Fo) × (Fin q)) ((Fin Fo) × (Fin q)) ℝ) : Matrix ((Fin Fo) × (Fin q)) ((Fin Fo) × (Fin q)) ℝ)) - ((YK w u) * Vᵀ :)))) := by apply alt.of_Y; refine Eq.mp ?_ (H.2.2.2.2.2.2.2.2.2.2.2.2.2.2.2.2.2.2.2.2.2.2.2.2.2.2.2.2.1); clear H; glue [stab_Fo] [n_at h, F_at h, I_at h, Fo_at h] [de_at h, S1_at h, S2_at h, S3_at h]
  have h_Vr : (∀ (f : (Fin Fo)) (p : (Fin q)) (e : (Fin F)), ((((run = (0 : ℕ)) ∨ ((0 : ℕ) < (e).val)) ∨ (((f).val = (0 : ℕ)) ∧ ((p).val < Do))) ∨ ((Vr (f, p) e) = (0 : ℝ)))) := by refine Eq.mp ?_ (H.2.2.2.2.2.2.2.2.2.2.2.2.2.2.2.2.2.2.2.2.2.2.2.2.2.2.2.2.2.1); clear H; /-> ⊢ (∀ f_ < stab_F (t + 1), ∀ p_ < stab_q t, ∀ e_ < stab_F t, ((stab_run t = 0 ∨ 0 < e_) ∨ f_ = 0 ∧ p_ < stab_Do t) ∨ stab_Vr t (stab_pair f_ (stab_q t) p_) e_ = 0) = … -/ glue [stab_Do, stab_pair] [F_at h, q_at h, run_at h, Do_at h, Fo_at h] [Vr_at h]
  have h_gi : (((((run = (0 : ℕ)) ∧ (gi = (0 : ℝ))) ∧ (go = (0 : ℝ))) ∧ (yk = (0 : ℝ))) ∨ ((((0 : ℕ) < run) ∧ ((0 : ℝ) < gi)) ∧ ((0 : ℝ) < go))) := by refine Eq.mp ?_ (H.2.2.2.2.2.2.2.2.2.2.2.2.2.2.2.2.2.2.2.2.2.2.2.2.2.2.2.2.2.2.1); clear H; /-> ⊢ (((stab_run t = 0 ∧ stab_tab14 (stab_at 14 11 t + 0) = 0) ∧ stab_tab14 (stab_at 14 12 t + 0) = 0) ∧ stab_tab14 (stab_at 14 13 t + 0) = 0 ∨ (0 < stab_run t ∧ 0 < stab_tab14 (stab_at 14 11 t + 0)) ∧ 0 < stab_tab14 (stab_at 14 12 t + 0)) = (… ∨ (0 < run ∧ 0 < gi) ∧ 0 < go) -/ glue [] [run_at h] [gi_at h, go_at h, yk_at h]
  have h_mono : ((run = (0 : ℕ)) ∨ ((((0 : ℝ) ≤ hho) ∧ (Pos (((Euᵀ * HE :) - (hho • Am : Matrix ((Fin q) × (Fin (D + (1 : ℕ)))) ((Fin q) × (Fin (D + (1 : ℕ)))) ℝ)) - (Cwᵀ * HW :)))) ∧ (((0 : ℕ) < low) ∨ (Pos Hc)))) := by refine Eq.mp ?_ (H.2.2.2.2.2.2.2.2.2.2.2.2.2.2.2.2.2.2.2.2.2.2.2.2.2.2.2.2.2.2.2.1); clear H; glue [stab_d, stab_sum23_1, stab_Doe, stab_cell, stab_De] [D_at h, q_at h, low_at h, run_at h, Do_at h] [hho_at h, Am_at h, Hc_at h, Eu_at h, Cw_at h, HW_at h, HE_at h]
  have h_dual : ((((gi = go) ∧ ((0 : ℝ) ≤ yk)) ∧ ((yk = (0 : ℝ)) ∨ (dc = (0 : ℝ)))) ∨ (Pos ((yk • ((vecMulVec nE nE) - (dc • Eh : Matrix (Fin (D + (1 : ℕ))) (Fin (D + (1 : ℕ))) ℝ)) : Matrix (Fin (D + (1 : ℕ))) (Fin (D + (1 : ℕ))) ℝ) - ((((1 : ℝ) / gi) - ((1 : ℝ) / go)) • Hc : Matrix (Fin (D + (1 : ℕ))) (Fin (D + (1 : ℕ))) ℝ)))) := by refine Eq.mp ?_ (H.2.2.2.2.2.2.2.2.2.2.2.2.2.2.2.2.2.2.2.2.2.2.2.2.2.2.2.2.2.2.2.2.1); clear H; glue [stab_De, stab_cell] [D_at h] [gi_at h, go_at h, yk_at h, dc_at h, Eh_at h, Hc_at h, nE_at h]
  have h_zs : (∀ (z : ((Fin Fo) × ((Fin q) × (Fin (D + (1 : ℕ)))))), ((((z.2.2).val < D) ∧ (((pFo z.1) * (pd z.2)) = (-1 : ℝ))) ∨ ((∑ i0 : (Fin Lz), (if ((((zs i0).1).val = (z.1).val) ∧ ((((zs i0).2.1).val = (z.2.1).val) ∧ (((zs i0).2.2).val = (z.2.2).val))) then (1 : ℝ) else (0 : ℝ))) = (1 : ℝ)))) := by refine Eq.mp ?_ (H.2.2.2.2.2.2.2.2.2.2.2.2.2.2.2.2.2.2.2.2.2.2.2.2.2.2.2.2.2.2.2.2.2.1); clear H; /-> ⊢ (∀ z_ < stab_F (t + 1) * (stab_q t * (stab_D t + 1)), z_ % stab_d t % stab_De t < stab_D t ∧ stab_H (stab_pos 12 (t + 1) + z_ / stab_d t) * stab_tab13 (stab_at 13 2 t + z_ % stab_d t) = -1 ∨ stab_sum11_10 8 (stab_Lz t) t (stab_d t) (z_ / stab_d t) (stab_De t) (z_ % stab_d t / stab_De t) (z_ % stab_d t % stab_De t) = 1) = … -/ glue [stab_d, stab_De, stab_sum11_10] [D_at h, q_at h, Lz_at h, Fo_at h] [zs_at h, pFo_at h, pd_at h]
  have h_gz : (∀ (g : ((Fin F) × (Fin (D + (1 : ℕ))))), ((((g.2).val < D) ∧ (((pF g.1) * (pD g.2)) = (-1 : ℝ))) ∨ ((∑ i0 : (Fin Lg), (if ((((gz i0).1).val = (g.1).val) ∧ (((gz i0).2).val = (g.2).val)) then (1 : ℝ) else (0 : ℝ))) = (1 : ℝ)))) := by refine Eq.mp ?_ (H.2.2.2.2.2.2.2.2.2.2.2.2.2.2.2.2.2.2.2.2.2.2.2.2.2.2.2.2.2.2.2.2.2.2.1); clear H; /-> ⊢ (∀ g_ < stab_F t * (stab_D t + 1), g_ % stab_De t < stab_D t ∧ stab_H (stab_pos 12 t + g_ / stab_De t) * stab_tab12 (stab_at 12 2 t + g_ % stab_De t) = -1 ∨ stab_sum11_10 9 (stab_Lg t) t (stab_De t) (g_ / stab_De t) (g_ % stab_De t) stab_0 stab_0 = 1) = … -/ glue [stab_De, stab_sum11_10] [D_at h, F_at h, Lg_at h] [pF_at h, gz_at h, pD_at h]
  have h_pF : (∀ (f : (Fin Fo)) (p : (Fin q)) (e : (Fin F)), (((pFo f) * (Vr (f, (rq p)) e)) = ((pF e) * (Vr (f, p) e)))) := by refine Eq.mp ?_ (H.2.2.2.2.2.2.2.2.2.2.2.2.2.2.2.2.2.2.2.2.2.2.2.2.2.2.2.2.2.2.2.2.2.2.2.1); clear H; /-> ⊢ (∀ f_ < stab_F (t + 1), ∀ p_ < stab_q t, ∀ e_ < stab_F t, stab_H (stab_pos 12 (t + 1) + f_) * stab_Vr t (stab_pair f_ (stab_q t) (stab_rq t p_)) e_ = stab_H (stab_pos 12 t + e_) * stab_Vr t (stab_pair f_ (stab_q t) p_) e_) = … -/ glue [stab_pair] [F_at h, q_at h, Fo_at h] [pF_at h, pFo_at h, rq_at h, Vr_at h]
  have h_floor : (Pos (Matrix.of fun (i0 : (Fin Fo)) (i1 : (Fin Fo)) => (if (((pFo i0) * (pFo i1)) = (1 : ℝ)) then (Fl i0 i1) else (0 : ℝ)))) := by refine Eq.mp ?_ (H.2.2.2.2.2.2.2.2.2.2.2.2.2.2.2.2.2.2.2.2.2.2.2.2.2.2.2.2.2.2.2.2.2.2.2.2.1); clear H; /-> ⊢ (psd (stab_Fo t) fun i2_ i3_ => if stab_H (stab_pos 12 (t + 1) + i2_) * stab_H (stab_pos 12 (t + 1) + i3_) = 1 then stab_tab16 (stab_cell (stab_at 16 5 t) i2_ (stab_Fo t) i3_) else 0) = … -/ glue [stab_Fo, stab_cell] [Fo_at h] [pFo_at h, Fl_at h]
  have h_main : (Pos (Matrix.of fun (i0 : (Fin Lz)) (i1 : (Fin Lz)) => (if ((((tail (zs i0).2.2)).val = ((tail (zs i1).2.2)).val) ∧ ((((pFo (zs i0).1) * (pd (zs i0).2)) * ((pFo (zs i1).1) * (pd (zs i1).2))) = (1 : ℝ))) then (Ma (zs i0) (zs i1)) else (0 : ℝ)))) := by apply alt.of_main; refine Eq.mp ?_ (psd_split H.2.2.2.2.2.2.2.2.2.2.2.2.2.2.2.2.2.2.2.2.2.2.2.2.2.2.2.2.2.2.2.2.2.2.2.2.2.1); clear H; /-> ⊢ (psd (stab_Lz t) fun i0_ i1_ => if i1_ < i0_ then stab_SM t i0_ i1_ else if i0_ = i1_ then stab_SM t i0_ i1_ / 2 else 0) = Pos (tril SM) -/ glue [stab_Fo] [Lz_at h] [SM_at h]
  have h_Mh : (∀ (v : (Fin no)) (u : (Fin 2)), (((eMo v) ≤ (0 : ℝ)) ∨ (((∀ (w : (Fin n)) (i0 : (Fin ((I + Jx) + (1 : ℕ)))), (((0 : ℝ) < ((fq w) u i0)) ∧ (((Qo w u i0) * ((eb w) i0)) < ((fq w) u i0)))) ∧ ((∑ w : (Fin n), ∑ i1 : (Fin 2), ∑ i2 : (Fin ((I + Jx) + (1 : ℕ))), (((Z i1) v w) * ((fq w) u i2))) ≤ (tq v u))) ∧ (Pos ((((kk (0 : ℕ)) • (Euᵀ * ((Mho v u) * Eu :) :) : Matrix ((Fin q) × (Fin (D + (1 : ℕ)))) ((Fin q) × (Fin (D + (1 : ℕ)))) ℝ) - ((t2 v u) • Am : Matrix ((Fin q) × (Fin (D + (1 : ℕ)))) ((Fin q) × (Fin (D + (1 : ℕ)))) ℝ)) - (Dv v u)))))) := by refine Eq.mp ?_ (H.2.2.2.2.2.2.2.2.2.2.2.2.2.2.2.2.2.2.2.2.2.2.2.2.2.2.2.2.2.2.2.2.2.2.2.2.2.2.1); clear H; glue [stab_cell, stab_pair, stab_sum12_1, stab_sum12_2, stab_sum12_3, stab_no, stab_Je, stab_d, stab_sum22_1, stab_sum22_2, stab_Doe] [n_at h, D_at h, q_at h, I_at h, Jx_at h, no_at h, Do_at h] [Z_at h, eb_at h, fq_at h, eMo_at h, Mho_at h, kk_at h, Am_at h, Eu_at h, Qo_at h, tq_at h, t2_at h, Dv_at h]
  have h_W0 : ((m = (0 : ℝ)) ∨ (((Block W0) ∧ (Pos (((diagonal ((2 : ℝ) • Jd : ((Fin q) × (Fin (D + (1 : ℕ)))) → ℝ)) * WA :) - (1 : Matrix ((Fin q) × (Fin (D + (1 : ℕ)))) ((Fin q) × (Fin (D + (1 : ℕ)))) ℝ)))) ∧ (Pos (Ab - WA)))) := by refine Eq.mp ?_ (H.2.2.2.2.2.2.2.2.2.2.2.2.2.2.2.2.2.2.2.2.2.2.2.2.2.2.2.2.2.2.2.2.2.2.2.2.2.2.2.1); clear H; glue [stab_cell, stab_pair, stab_De, stab_d] [D_at h, q_at h] [m_at h, W0_at h, Jd_at h, WA_at h, Ab_at h]
  have h_tr : (∀ (v : (Fin no)) (u : (Fin 2)), ((m = (0 : ℝ)) ∨ ((((((0 : ℕ) < I) ∧ ((0 : ℝ) < (lx v u))) ∧ ((0 : ℝ) < (tr v u))) ∧ ((((1 : ℝ) + ((1 : ℝ) / (lx v u))) * (∑ w : (Fin n), ∑ i0 : (Fin 2), ∑ i1 : (Fin 2), ((((Z i0) v w) * (abs ((R w) u i1))) * (((shift (0 : ℕ) 2 ((I + Jx) + (1 : ℕ))) *ᵥ (eb w) :) i1)))) ≤ (tr v u))) ∧ (Cores ((la v) u))))) := by apply alt.of_tr; refine Eq.mp ?_ (H.2.2.2.2.2.2.2.2.2.2.2.2.2.2.2.2.2.2.2.2.2.2.2.2.2.2.2.2.2.2.2.2.2.2.2.2.2.2.2.2.1); clear H; glue [stab_cell, stab_no, stab_sum11_10, stab_sum12_1, stab_pair, stab_Je, stab_d, stab_De] [n_at h, D_at h, q_at h, I_at h, Jx_at h, no_at h] [m_at h, Z_at h, lx_at h, R_at h, eb_at h, tr_at h, la_at h]
  have h_la : (∀ (v : (Fin no)) (u : (Fin 2)), ((m = (0 : ℝ)) ∨ (Pos (((((la v)ᵀ * (diagonal ((igo v) u)) :) * (la v) :) - ((tr v u) • Ab : Matrix ((Fin q) × (Fin (D + (1 : ℕ)))) ((Fin q) × (Fin (D + (1 : ℕ)))) ℝ)) - (∑ w : (Fin n), ∑ i0 : (Fin 2), ∑ i1 : (Fin 2), ((ZR v u w i0 i1) • (vecMulVec ((PW w i0) i1) ((PW w i0) i1)) : Matrix ((Fin q) × (Fin (D + (1 : ℕ)))) ((Fin q) × (Fin (D + (1 : ℕ)))) ℝ)))))) := by apply alt.of_la; refine Eq.mp ?_ (H.2.2.2.2.2.2.2.2.2.2.2.2.2.2.2.2.2.2.2.2.2.2.2.2.2.2.2.2.2.2.2.2.2.2.2.2.2.2.2.2.2.1); clear H; glue [stab_cell, stab_pair, stab_no, stab_sum11_10, stab_sum31_1] [n_at h, Lk_at h, no_at h] [m_at h, Z_at h, kw_at h, tr_at h, lv_at h, Gk_at h, Gx_at h, Gl_at h, lk_at h, ll_at h]
  exact {h_dims, h_sc, h_nil, h_Eh, h_pt, h_P, h_B, h_pd, h_Cr, h_block, h_tm, h_fr, h_uu, h_ig, h_gap, h_mu, h_base, h_eh, h_eM, h_s0, h_cp, h_R, h_eb, h_rn, h_fl, h_Gm, h_bq, h_gs, h_Cs, h_Y, h_Vr, h_gi, h_mono, h_dual, h_zs, h_gz, h_pF, h_floor, h_main, h_Mh, h_W0, h_tr, h_la}
end Lev.Impl
end
end CS.Stab

end

section -- Stab.Series


/-! The binomial series of a kernel around two directions. Its remainder is dominated by that of a majorant. -/

namespace CS.Stab
open Finset Real Trial
noncomputable section

def kap (m z : ℝ) : ℝ := if m = 0 then log z else pw z m / m
def bin (m : ℝ) (k : ℕ) : ℝ := ∏ l ∈ range k, (1 - m / (l + 1))
def coef (m : ℝ) (k : ℕ) : ℝ := bin m k / (m - k)

def rem (m : ℝ) (J I : ℕ) (s e : ℝ) : ℝ := ∑ j ∈ range J, coef m j * s ^ j - ∑ i ∈ range I, bin m i * (e * s ^ i) - kap m (1 - (e + s))

def wgt (m : ℝ) (J I k l : ℕ) : ℝ := if l = 0 ∧ k < J ∨ l = 1 ∧ k < I + 1 then 0 else -coef m k * k.choose l

variable {α X : Type} [AddCommGroup X] [Module ℝ X] {m a b a' b' r s t e ν μ φ : ℝ} {J I : ℕ}

theorem pw_pos : 0 < pw a m := exp_pos _
@[simp] theorem pw_one : pw 1 m = 1 := by simp [pw]
theorem pw_pred (h : 0 < a) : pw a (m - 1) = pw a m / a := by simp [pw, mul_sub, exp_sub, exp_log h]
theorem pw_mul (h : a ≠ 0) (h' : b ≠ 0) : pw (a * b) m = pw a m * pw b m := by simp [pw, log_mul h h', add_mul, exp_add]

@[simp] theorem bin_zero : bin m 0 = 1 := rfl
@[simp] theorem coef_zero : coef m 0 = m⁻¹ := by simp [coef]

theorem avg_supp {x : α →₀ ℝ} {f g} (h : ∀ a ∈ x.support, f a = g a) : avg x f = avg x g :=
  sum_congr rfl fun a ha => congrArg (_ * ·) (h a ha)

theorem psd_entry {A : α → α → ℝ} (h : PSD A) (u v) : |A u v| ≤ (A u u + A v v) / 2 := by
  have h1 := h.2 (.single u 1 + .single v 1); have h2 := h.2 (.single u 1 - .single v 1)
  --> h1 : 0 ≤ bil A ((fun₀ | u => 1) + fun₀ | v => 1) ((fun₀ | u => 1) + fun₀ | v => 1)
  --> h2 : 0 ≤ bil A ((fun₀ | u => 1) - fun₀ | v => 1) ((fun₀ | u => 1) - fun₀ | v => 1)
  have := h.1 u v
  --> this : A u v = A v u
  simp [bil, abs_le] at *; /-> h1 : 0 ≤ A u u + A v u + (A u v + A v v);  h2 : A u v ≤ A u u - A v u + A v v  ⊢ -((A u u + A v v) / 2) ≤ A u v ∧ A u v ≤ (A u u + A v v) / 2 -/ constructor <;> linarith

def top0 (t r : ℝ) (k : ℕ) := max (r * (-t) ^ k) (r * (-t) ^ (k + 1))
def top1 (t ν μ r : ℝ) (k) := max (top0 t (r * μ) k) (top0 t (-r * ν) k)
/-- The largest value of `r` times a product of factors `-t`, `-ν`, `μ` that occurs in `rem`. If `c = 1`, the term `e ^ 2` is left out. -/
def top2 (t ν μ r : ℝ) (J I c) := max (top0 t r J) (max (top1 t ν μ r I) (max (top1 t ν μ (r * μ) c) (top1 t ν μ (r * μ ^ (c + 1)) 0)))

abbrev Ratios (t ν μ : ℝ) := (((0 ≤ t ∧ t ≤ 1) ∧ 0 ≤ ν) ∧ ν ≤ μ) ∧ μ ≤ 1

theorem top0_le {k} (t0 : 0 ≤ t) (t1 : t ≤ 1) (h : top0 t r k ≤ φ) : 0 ≤ φ ∧ ∀ i ≥ k, r * (-t) ^ i ≤ φ := by
  rw [top0, max_le_iff] at h
  --> h : r * (-t) ^ k ≤ φ ∧ r * (-t) ^ (k + 1) ≤ φ
  have : 0 ≤ φ := by rw [pow_succ] at h; /-> h : r * (-t) ^ k ≤ φ ∧ r * ((-t) ^ k * -t) ≤ φ -/ nlinarith
  refine ⟨this, fun i hi => And.left (b := r * (-t) ^ (i + 1) ≤ φ) ?_⟩
  --> i : ℕ;  hi : i ≥ k  ⊢ r * (-t) ^ i ≤ φ ∧ r * (-t) ^ (i + 1) ≤ φ
  induction hi with
  --> ⊢ r * (-t) ^ k ≤ φ ∧ r * (-t) ^ (k + 1) ≤ φ
  | refl => exact h
  --> a✝ : k.le m✝;  h : r * (-t) ^ m✝ ≤ φ ∧ r * (-t) ^ (m✝ + 1) ≤ φ
  --> ⊢ r * (-t) ^ m✝.succ ≤ φ ∧ r * (-t) ^ (m✝.succ + 1) ≤ φ
  | step _ h => exact ⟨h.2, by rw [pow_succ, pow_succ]; /-> ⊢ r * ((-t) ^ m✝ * -t * -t) ≤ φ -/ linear_combination t ^ 2 * h.1 + φ * (1 + t) * t1⟩

theorem psd_pow {P Q : α → α → ℝ} (hP : PSD P) (hQ : PSD Q) (ν0 : 0 ≤ ν) (ν1 : ν ≤ μ) (μ1 : μ ≤ 1) (h0 : 0 ≤ φ) (l)
    (h : l = 0 ∧ r ≤ φ ∨ ∃ i < l, r * μ ^ i * μ ≤ φ ∧ -r * μ ^ i * ν ≤ φ) :
    PSD fun u v => φ * (P u v + Q u v) ^ l - r * (μ * P u v - ν * Q u v) ^ l := by
  have μ0 := ν0.trans ν1
  --> μ0 : 0 ≤ μ
  induction l generalizing r with
  --> h : 0 = 0 ∧ r ≤ φ ∨ ∃ i < 0, r * μ ^ i * μ ≤ φ ∧ -r * μ ^ i * ν ≤ φ
  --> ⊢ PSD fun u v => φ * (P u v + Q u v) ^ 0 - r * (μ * P u v - ν * Q u v) ^ 0
  | zero => simp at h; /-> h : r ≤ φ -/ simpa [h] using psd_rank_one fun _ : α => √(φ - r)
  | succ l ih =>
    --> ih : ∀ {r : ℝ}, (l = 0 ∧ r ≤ φ ∨ ∃ i < l, r * μ ^ i * μ ≤ φ ∧ -r * μ ^ i * ν ≤ φ) → PSD fun u v => φ * (P u v + Q u v) ^ l - r * (μ * P u v - ν * Q u v) ^ l
    --> h : l + 1 = 0 ∧ r ≤ φ ∨ ∃ i < l + 1, r * μ ^ i * μ ≤ φ ∧ -r * μ ^ i * ν ≤ φ
    --> ⊢ PSD fun u v => φ * (P u v + Q u v) ^ (l + 1) - r * (μ * P u v - ν * Q u v) ^ (l + 1)
    obtain ⟨i, hi, h⟩ := h.resolve_left (by simp)
    --> i : ℕ;  hi : i < l + 1;  h : r * μ ^ i * μ ≤ φ ∧ -r * μ ^ i * ν ≤ φ
    obtain ⟨a, b⟩ : r * μ ^ l * μ ≤ φ ∧ -r * μ ^ l * ν ≤ φ := Nat.le_induction h
      (fun _ _ h => by rw [pow_succ]; exact ⟨by linear_combination μ * h.1 + φ * μ1, by linear_combination μ * h.2 + φ * μ1⟩) l (Nat.le_of_lt_succ hi)
    have k (r') (e : r' = r * μ ∨ r' = -r * ν) := @ih r' (by
      --> r' : ℝ;  e : r' = r * μ ∨ r' = -r * ν
      --> ⊢ l = 0 ∧ r' ≤ φ ∨ ∃ i < l, r' * μ ^ i * μ ≤ φ ∧ -r' * μ ^ i * ν ≤ φ
      rcases l with _ | l
      --> ih : ∀ {r : ℝ}, (0 = 0 ∧ r ≤ φ ∨ ∃ i < 0, …) → PSD fun u v => φ * (P u v + Q u v) ^ 0 - r * (μ * P u v - ν * Q u v) ^ 0
      --> h : 0 + 1 = 0 ∧ r ≤ φ ∨ ∃ i < 0 + 1, r * μ ^ i * μ ≤ φ ∧ -r * μ ^ i * ν ≤ φ;  hi : i < 0 + 1
      --> a : r * μ ^ 0 * μ ≤ φ;  b : -r * μ ^ 0 * ν ≤ φ
      --> ⊢ 0 = 0 ∧ r' ≤ φ ∨ ∃ i < 0, r' * μ ^ i * μ ≤ φ ∧ -r' * μ ^ i * ν ≤ φ
      · grind
      --> ih : ∀ {r : ℝ}, (l + 1 = 0 ∧ r ≤ φ ∨ ∃ i < l + 1, …) → PSD fun u v => φ * (P u v + Q u v) ^ (l + 1) - r * (μ * P u v - ν * Q u v) ^ (l + 1)
      --> h : l + 1 + 1 = 0 ∧ r ≤ φ ∨ ∃ i < l + 1 + 1, r * μ ^ i * μ ≤ φ ∧ -r * μ ^ i * ν ≤ φ
      --> hi : i < l + 1 + 1;  a : r * μ ^ (l + 1) * μ ≤ φ;  b : -r * μ ^ (l + 1) * ν ≤ φ
      --> ⊢ l + 1 = 0 ∧ r' ≤ φ ∨ ∃ i < l + 1, r' * μ ^ i * μ ≤ φ ∧ -r' * μ ^ i * ν ≤ φ
      refine .inr ⟨l, by omega, ?_⟩; rw [pow_succ] at a b
      --> a : r * (μ ^ l * μ) * μ ≤ φ;  b : -r * (μ ^ l * μ) * ν ≤ φ
      --> ⊢ r' * μ ^ l * μ ≤ φ ∧ -r' * μ ^ l * ν ≤ φ
      obtain rfl | rfl := e <;> refine ⟨by linarith, ?_⟩
      --> ⊢ -(r * μ) * μ ^ l * ν ≤ φ
      · linarith
      --> ⊢ -(-r * ν) * μ ^ l * ν ≤ φ
      rw [neg_mul r, neg_neg]; obtain e | e := le_total 0 r
      --> e : 0 ≤ r  ⊢ r * ν * μ ^ l * ν ≤ φ
      exacts [by grw [ν1, ν1]; linarith, by grw [e]; /-> e : r ≤ 0  ⊢ 0 * ν * μ ^ l * ν ≤ φ -/ simpa])
    --> k : ∀ (r' : ℝ), r' = r * μ ∨ r' = -r * ν → PSD fun u v => φ * (P u v + Q u v) ^ l - r' * (μ * P u v - ν * Q u v) ^ l
    have h1 := k _ (.inl rfl); have h2 := k _ (.inr rfl)
    --> h1 : PSD fun u v => φ * (P u v + Q u v) ^ l - r * μ * (μ * P u v - ν * Q u v) ^ l
    --> h2 : PSD fun u v => φ * (P u v + Q u v) ^ l - -r * ν * (μ * P u v - ν * Q u v) ^ l
    exact (congrArg PSD (by ext; ring)).mp ((hP.mul h1).add (hQ.mul h2))

section
variable (hm : m < 1)
include hm

theorem bin_pos (k) : 0 < bin m k := prod_pos fun l _ => sub_pos.2 ((div_lt_one (by positivity)).2 (hm.trans_le (by simp)))

theorem coef_succ (k) : coef m (k + 1) = -(bin m k / (k + 1)) := by
  have : m - (k + 1) ≠ 0 := by linarith [k.cast_nonneg (α := ℝ)]
  rw [coef, bin, prod_range_succ, ← bin]; push_cast; /-> ⊢ bin m k * (1 - m / (↑k + 1)) / (m - (↑k + 1)) = -(bin m k / (↑k + 1)) -/ field

theorem hasSum_kap (ht : |t| < 1) : HasSum (fun k => coef m k * t ^ k) (kap m (1 - t)) := by
  obtain ⟨u, rfl⟩ : ∃ u, t = 1 - exp u := ⟨_, by rw [exp_log (sub_pos.2 (lt_of_abs_lt ht)), sub_sub_cancel]⟩
  --> ⊢ HasSum (fun k => coef m k * (1 - rexp u) ^ k) (kap m (1 - (1 - rexp u)))
  rw [← hasSum_nat_add_iff' 1]; simp
  --> ⊢ HasSum (fun n => coef m (n + 1) * (1 - rexp u) ^ (n + 1)) (kap m (rexp u) - m⁻¹)
  refine hasSum_ode (m := m) (g := fun u => kap m (exp u) - m⁻¹) (fun k => ?_) (by simp +contextual [kap, sub_eq_zero]) (fun u => ?_) ht
  --> k : ℕ  ⊢ coef m (k + 1 + 1) = coef m (k + 1) * (↑k + (1 - m)) / (↑k + 2)
  · rw [coef_succ hm, coef_succ hm, bin, prod_range_succ, ← bin]; push_cast; /-> ⊢ -(bin m k * (1 - m / (↑k + 1)) / (↑k + 1 + 1)) = -(bin m k / (↑k + 1)) * (↑k + (1 - m)) / (↑k + 2) -/ field
  --> ht : |1 - rexp u✝| < 1
  --> ⊢ HasDerivAt (fun u => kap m (rexp u) - m⁻¹) (m * (kap m (rexp u) - m⁻¹) - coef m (0 + 1)) u
  rw [coef_succ hm]; by_cases h : m = 0 <;> simp only [kap, h, pw, log_exp, if_true, if_false]
  --> h : m = 0  ⊢ HasDerivAt (fun u => u - 0⁻¹) (0 * (u - 0⁻¹) - -(bin 0 0 / (↑0 + 1))) u
  · exact ((hasDerivAt_id' u).sub_const _).congr_deriv (by simp)
  --> h : ¬m = 0
  --> ⊢ HasDerivAt (fun u => rexp (u * m) / m - m⁻¹) (m * (rexp (u * m) / m - m⁻¹) - -(bin m 0 / (↑0 + 1))) u
  · exact ((((hasDerivAt_id' u).mul_const m).exp.div_const m).sub_const _).congr_deriv (by simp; /-> ⊢ rexp (u * m) * m / m = m * (rexp (u * m) / m - m⁻¹) + 1 -/ field)

theorem hasSum_rem (h : |e + s| < 1) : HasSum (fun k => ∑ l ∈ range (k + 2), wgt m J I k l * (e ^ l * s ^ (k - l))) (rem m J I s e) := by
  have fin (n) (f : ℕ → ℝ) : HasSum (fun k => if k < n then f k else 0) (∑ k ∈ range n, f k) := by
    rw [← sum_ite_of_true (fun _ => mem_range.1) f 0]; /-> ⊢ HasSum (fun k => if k < n then f k else 0) (∑ x ∈ range n, if x < n then f x else 0 x) -/ exact hasSum_sum_of_ne_finset_zero (by grind)
  convert! ((fin J fun k => coef m k * s ^ k).add (fin (I + 1) fun k => coef m k * k * (e * s ^ (k - 1)))).sub (hasSum_kap hm h) using 1
  --> ⊢ … = fun b => ((if b < J then coef m b * s ^ b else 0) + if b < I + 1 then coef m b * ↑b * (e * s ^ (b - 1)) else 0) - coef m b * (e + s) ^ b
  · ext k; rw [add_pow, ← sub_eq_of_eq_add (sum_range_succ (e ^ · * _ * _) (k + 1))]
    --> k : ℕ
    --> ⊢ … = ((if k < J then coef m k * s ^ k else 0) + if k < I + 1 then coef m k * ↑k * (e * s ^ (k - 1)) else 0) - coef m k * (∑ x ∈ range (k + 1 + 1), e ^ x * s ^ (k - x) * ↑(k.choose x) - e ^ (k + 1) * s ^ (k - (k + 1)) * ↑(k.choose (k + 1)))
    simp [sum_range_succ' _ (k + 1), sum_range_succ' _ k, wgt, mul_assoc, ← mul_sum, mul_comm (k.choose _ : ℝ)]
    --> ⊢ ((-(coef m k * ∑ i ∈ range k, e ^ (i + 1 + 1) * (s ^ (k - (i + 1 + 1)) * ↑(k.choose (i + 1 + 1)))) + if k ≤ I then 0 else -(coef m k * (e * (s ^ (k - 1) * ↑k)))) + if k < J then 0 else -(coef m k * s ^ k)) = (… + if k ≤ I then coef m k * (↑k * (e * s ^ (k - 1))) else 0) - coef m k * (∑ k_1 ∈ range k, e ^ (k_1 + 1 + 1) * (s ^ (k - (k_1 + 1 + 1)) * ↑(k.choose (k_1 + 1 + 1))) + e * (s ^ (k - 1) * ↑k) + s ^ k)
    split_ifs <;> ring
  --> ⊢ rem m J I s e = ∑ k ∈ range J, coef m k * s ^ k + ∑ k ∈ range (I + 1), coef m k * ↑k * (e * s ^ (k - 1)) - kap m (1 - (e + s))
  · simp [rem, sum_range_succ', coef_succ hm, Nat.cast_add_one_ne_zero, ← sub_eq_add_neg]

theorem wgt_nonneg (k l) : 0 ≤ wgt m (J + 1) I k l := by
  rcases k with _ | k
  --> ⊢ 0 ≤ wgt m (J + 1) I 0 l
  · cases l <;> simp [wgt]
  --> ⊢ 0 ≤ wgt m (J + 1) I (k + 1) l
  · have := bin_pos hm k; rw [wgt, coef_succ hm, neg_neg]; /-> this : 0 < bin m k  ⊢ 0 ≤ if l = 0 ∧ k + 1 < J + 1 ∨ l = 1 ∧ k + 1 < I + 1 then 0 else bin m k / (↑k + 1) * ↑((k + 1).choose l) -/ positivity

variable {S E P Q : α → α → ℝ} {x : α →₀ ℝ} (f : α → ℝ)

theorem hasSum_bil (h : ∀ u ∈ x.support, ∀ v ∈ x.support, |E u v + S u v| < 1) :
    HasSum (fun k => ∑ l ∈ range (k + 2), wgt m J I k l * bil (fun u v => f u * f v * (E u v ^ l * S u v ^ (k - l))) x x)
      (bil (fun u v => f u * f v * rem m J I (S u v) (E u v)) x x) := by
  simp only [bil, ← avg_const_mul, ← avg_sum, mul_left_comm (wgt ..) (f _ * f _), ← mul_sum]
  --> ⊢ HasSum (fun k => avg x fun a => avg x fun a_1 => f a * f a_1 * ∑ i ∈ range (k + 2), wgt m J I k i * (E a a_1 ^ i * S a a_1 ^ (k - i))) (avg x fun a => avg x fun b => f a * f b * rem m J I (S a b) (E a b))
  exact hasSum_sum fun u hu => (hasSum_sum fun v hv => ((hasSum_rem hm (h u hu v hv)).mul_left _).mul_left (x v)).mul_left (x u)

variable (hS : PSD S) (hP : PSD P) (hQ : PSD Q) (ht : Ratios t ν μ) (h : ∀ u ∈ x.support, P u u + Q u u + S u u < 1)
include hS hP hQ ht h

omit hm in
theorem rem_lt (u) (hu : u ∈ x.support) (v) (hv : v ∈ x.support) : |μ * P u v - ν * Q u v + -t * S u v| < 1 ∧ |P u v + Q u v + S u v| < 1 := by
  obtain ⟨⟨⟨⟨t0, t1⟩, ν0⟩, ν1⟩, μ1⟩ := ht
  --> μ1 : μ ≤ 1;  ν1 : ν ≤ μ;  ν0 : 0 ≤ ν;  t0 : 0 ≤ t;  t1 : t ≤ 1
  have e {A} (h : PSD A) {c} (c0 : 0 ≤ c) (c1 : c ≤ 1) := And.intro (abs_le.1 (psd_entry h u v)) <| abs_le.1 <|
    (psd_entry h u v).trans' (show |c * A u v| ≤ _ by grw [abs_mul, abs_of_nonneg c0, c1, one_mul])
  --> e : ∀ {A : α → α → ℝ}, PSD A → ∀ {c : ℝ}, 0 ≤ c → c ≤ 1 → (-((A u u + A v v) / 2) ≤ A u v ∧ A u v ≤ (A u u + A v v) / 2) ∧ -((A u u + A v v) / 2) ≤ c * A u v ∧ c * A u v ≤ (A u u + A v v) / 2
  simp only [abs_lt]; /-> ⊢ (-1 < μ * P u v - ν * Q u v + -t * S u v ∧ μ * P u v - ν * Q u v + -t * S u v < 1) ∧ -1 < P u v + Q u v + S u v ∧ P u v + Q u v + S u v < 1 -/ and_intros <;> linarith only [h u hu, h v hv, e hS t0 t1, e hP (ν0.trans ν1) μ1, e hQ ν0 (ν1.trans μ1)]

theorem rem_le {c} (hφ : top2 t ν μ r (J + 1) I c ≤ φ)
    (hE : c = 0 ∧ E = 0 ∨ c = 1 ∧ PSD fun u v => φ * (P u v + Q u v) ^ 2 - r * (μ * P u v - ν * Q u v) ^ 2 + E u v) :
    r * bil (fun u v => f u * f v * rem m (J + 1) I (-t * S u v) (μ * P u v - ν * Q u v)) x x ≤
      φ * bil (fun u v => f u * f v * rem m (J + 1) I (S u v) (P u v + Q u v)) x x + (1 - m) / 2 * bil (fun u v => f u * f v * E u v) x x := by
  replace h := rem_lt hS hP hQ ht h
  --> h : ∀ u ∈ x.support, ∀ v ∈ x.support, |μ * P u v - ν * Q u v + -t * S u v| < 1 ∧ |P u v + Q u v + S u v| < 1
  obtain ⟨⟨⟨⟨t0, t1⟩, ν0⟩, ν1⟩, μ1⟩ := ht
  --> μ1 : μ ≤ 1;  ν1 : ν ≤ μ;  ν0 : 0 ≤ ν;  t0 : 0 ≤ t;  t1 : t ≤ 1
  simp only [top2, top1, max_le_iff, forall_and] at hφ h
  --> hφ : top0 t r (J + 1) ≤ φ ∧ (top0 t (r * μ) I ≤ φ ∧ top0 t (-r * ν) I ≤ φ) ∧ (top0 t (r * μ * μ) c ≤ φ ∧ top0 t (-(r * μ) * ν) c ≤ φ) ∧ top0 t (r * μ ^ (c + 1) * μ) 0 ≤ φ ∧ top0 t (-(r * μ ^ (c + 1)) * ν) 0 ≤ φ
  --> h : (∀ x_1 ∈ x.support, ∀ x_3 ∈ x.support, |μ * P x_1 x_3 - ν * Q x_1 x_3 + -t * S x_1 x_3| < 1) ∧ ∀ x_1 ∈ x.support, ∀ x_3 ∈ x.support, |P x_1 x_3 + Q x_1 x_3 + S x_1 x_3| < 1
  obtain ⟨a, ⟨b, b'⟩, ⟨d, e⟩, d', e'⟩ := hφ
  --> a : top0 t r (J + 1) ≤ φ;  b : top0 t (r * μ) I ≤ φ;  b' : top0 t (-r * ν) I ≤ φ
  --> d : top0 t (r * μ * μ) c ≤ φ;  e : top0 t (-(r * μ) * ν) c ≤ φ
  --> d' : top0 t (r * μ ^ (c + 1) * μ) 0 ≤ φ;  e' : top0 t (-(r * μ ^ (c + 1)) * ν) 0 ≤ φ
  have k (z : ℝ) : HasSum (fun k => ∑ l ∈ range (k + 2), wgt m (J + 1) I k l * ((if k = 2 ∧ l = 2 then 1 else 0) * z)) ((1 - m) / 2 * z) :=
    (hasSum_ite_eq 2 _).congr_fun fun k => by by_cases h : k = 2 <;> simp [h, wgt, coef_succ hm, bin, one_add_one_eq_two]
  refine hasSum_le (fun k => ?_) ((hasSum_bil hm f h.1).mul_left _) (((hasSum_bil hm f h.2).mul_left _).add (k _))
  --> k : ℕ
  --> ⊢ r * ∑ l ∈ range (k + 2), wgt m (J + 1) I k l * bil (fun u v => f u * f v * ((μ * P u v - ν * Q u v) ^ l * (-t * S u v) ^ (k - l))) x x ≤ φ * ∑ l ∈ range (k + 2), wgt m (J + 1) I k l * bil (fun u v => f u * f v * ((P u v + Q u v) ^ l * S u v ^ (k - l))) x x + ∑ l ∈ range (k + 2), wgt m (J + 1) I k l * ((if k = 2 ∧ l = 2 then 1 else 0) * …)
  simp only [mul_sum, ← sum_add_distrib]; refine sum_le_sum fun l _ => ?_
  --> l : ℕ;  x✝ : l ∈ range (k + 2)  ⊢ r * (wgt m (J + 1) I k l * …) ≤ φ * (wgt m (J + 1) I k l * …) + …
  by_cases w : wgt m (J + 1) I k l = 0
  --> w : wgt m (J + 1) I k l = 0
  · simp [w]
  --> w : ¬wgt m (J + 1) I k l = 0
  have T {r j} (h : top0 t r j ≤ φ) := (top0_le t0 t1 h).2 (k - l)
  --> T : ∀ {r : ℝ} {j : ℕ}, top0 t r j ≤ φ → k - l ≥ j → r * (-t) ^ (k - l) ≤ φ
  suffices PSD fun u v => φ * (P u v + Q u v) ^ l - r * (-t) ^ (k - l) * (μ * P u v - ν * Q u v) ^ l + (if k = 2 ∧ l = 2 then 1 else 0) * E u v by
    --> this : PSD fun u v => φ * (P u v + Q u v) ^ l - r * (-t) ^ (k - l) * (μ * P u v - ν * Q u v) ^ l + (if k = 2 ∧ l = 2 then 1 else 0) * E u v
    refine sub_nonneg.1 ((mul_nonneg (@wgt_nonneg m J I hm k l) ((((psd_rank_one f).mul (hS.pow (k - l))).mul this).2 x)).trans_eq ?_)
    --> ⊢ wgt m (J + 1) I k l * bil (fun a b => f a * f b * S a b ^ (k - l) * (φ * (P a b + Q a b) ^ l - r * (-t) ^ (k - l) * (μ * P a b - ν * Q a b) ^ l + (if k = 2 ∧ l = 2 then 1 else 0) * E a b)) x x = … - r * (wgt m (J + 1) I k l * bil (fun u v => f u * f v * ((μ * P u v - ν * Q u v) ^ l * (-t * S u v) ^ (k - l))) x x)
    simp only [bil, ← avg_const_mul, ← avg_sub, ← avg_add, mul_pow]; congr! 4; /-> x✝¹ x✝ : α  ⊢ (long) -/ split_ifs with h <;> [simp only [h]; skip] <;> ring
  by_cases z : c = 1 ∧ k = 2 ∧ l = 2
  --> z : c = 1 ∧ k = 2 ∧ l = 2
  · simpa [z] using hE
  --> z : ¬(c = 1 ∧ k = 2 ∧ l = 2)
  simp only [show ∀ u v, (if k = 2 ∧ l = 2 then 1 else 0) * E u v = 0 from fun _ _ => hE.elim (by simp [·]) fun h => by rw [if_neg (z ⟨h.1, ·⟩), zero_mul], add_zero]
  --> ⊢ PSD fun u v => φ * (P u v + Q u v) ^ l - r * (-t) ^ (k - l) * (μ * P u v - ν * Q u v) ^ l
  refine psd_pow hP hQ ν0 ν1 μ1 (top0_le t0 t1 a).1 l ?_
  --> ⊢ l = 0 ∧ r * (-t) ^ (k - l) ≤ φ ∨ ∃ i < l, r * (-t) ^ (k - l) * μ ^ i * μ ≤ φ ∧ -(r * (-t) ^ (k - l)) * μ ^ i * ν ≤ φ
  have := hE.imp And.left And.left
  --> this : c = 0 ∨ c = 1
  rcases l with _ | _ | l <;> simp [wgt, Nat.choose_eq_zero_iff] at w
  --> x✝ : 0 ∈ range (k + 2);  T : ∀ {r : ℝ} {j : ℕ}, top0 t r j ≤ φ → k - 0 ≥ j → r * (-t) ^ (k - 0) ≤ φ
  --> z : ¬(c = 1 ∧ k = 2 ∧ 0 = 2);  w : J < k ∧ ¬coef m k = 0
  --> ⊢ 0 = 0 ∧ r * (-t) ^ (k - 0) ≤ φ ∨ ∃ i < 0, r * (-t) ^ (k - 0) * μ ^ i * μ ≤ φ ∧ -(r * (-t) ^ (k - 0)) * μ ^ i * ν ≤ φ
  · exact .inl ⟨rfl, T a w.1⟩
  --> x✝ : 0 + 1 ∈ range (k + 2)
  --> T : ∀ {r : ℝ} {j : ℕ}, top0 t r j ≤ φ → k - (0 + 1) ≥ j → r * (-t) ^ (k - (0 + 1)) ≤ φ
  --> z : ¬(c = 1 ∧ k = 2 ∧ 0 + 1 = 2);  w : I < k ∧ ¬coef m k = 0 ∧ ¬k = 0
  --> ⊢ 0 + 1 = 0 ∧ r * (-t) ^ (k - (0 + 1)) ≤ φ ∨ ∃ i < 0 + 1, r * (-t) ^ (k - (0 + 1)) * μ ^ i * μ ≤ φ ∧ -(r * (-t) ^ (k - (0 + 1))) * μ ^ i * ν ≤ φ
  · exact .inr ⟨0, by simp, by linarith [T b (by omega)], by linarith [T b' (by omega)]⟩
  --> x✝ : l + 1 + 1 ∈ range (k + 2)
  --> T : ∀ {r : ℝ} {j : ℕ}, top0 t r j ≤ φ → k - (l + 1 + 1) ≥ j → r * (-t) ^ (k - (l + 1 + 1)) ≤ φ
  --> z : ¬(c = 1 ∧ k = 2 ∧ l + 1 + 1 = 2);  w : ¬coef m k = 0 ∧ l + 1 < k
  --> ⊢ l + 1 + 1 = 0 ∧ r * (-t) ^ (k - (l + 1 + 1)) ≤ φ ∨ ∃ i < l + 1 + 1, r * (-t) ^ (k - (l + 1 + 1)) * μ ^ i * μ ≤ φ ∧ -(r * (-t) ^ (k - (l + 1 + 1))) * μ ^ i * ν ≤ φ
  by_cases h : c ≤ l
  --> h : c ≤ l
  · exact .inr ⟨c + 1, by omega, by linarith [T d' bot_le], by linarith [T e' bot_le]⟩
  --> h : ¬c ≤ l
  · exact .inr ⟨1, by omega, by linarith [T d (by omega)], by linarith [T e (by omega)]⟩

end

variable (m J I) (n ξ : X →ₗ[ℝ] ℝ)

def mono (j : ℕ) (u : X) : ℝ := pw (n u) (m - 1) * (ξ u / n u) ^ j

def Psi (j : ℕ) : (X →₀ ℝ) →ₗ[ℝ] X := Finsupp.linearCombination ℝ fun u => mono m n ξ j u • u

theorem map_Psi (f : X →ₗ[ℝ] ℝ) (j x) : f (Psi m n ξ j x) = avg x fun u => mono m n ξ j u * f u := by
  simp [Psi, Finsupp.linearCombination_apply, Finsupp.sum, avg_eq_sum]

/-- The truncated expansion of `kap (a n n - b ξ ξ - E)`. -/
def trunc (a b : ℝ) (E : X → X → ℝ) (Ψ : ℕ → X) : ℝ :=
  ∑ j ∈ range J, coef m j * (pw a m * (b / a) ^ j) * n (Ψ j) ^ 2 - ∑ i ∈ range I, bin m i * (pw a m * (b / a) ^ i) / a * E (Ψ i) (Ψ i)

def rest (a b : ℝ) (E : X → X → ℝ) (x : X →₀ ℝ) : ℝ :=
  trunc m J I n a b E (Psi m n ξ · x) - bil (fun u v => kap m (a * (n u * n v) - b * (ξ u * ξ v) - E u v)) x x

variable {m J I} {x : X →₀ ℝ} (h0 : m = 0 → mass x = 0)
include h0

theorem rest_eq (E : X → X → ℝ) [hE : Bil E] (ha : 0 < a) (hn : ∀ u ∈ x.support, 0 < n u)
    (h : ∀ u ∈ x.support, ∀ v ∈ x.support, a⁻¹ * E ((n u)⁻¹ • u) ((n v)⁻¹ • v) + b / a * (ξ ((n u)⁻¹ • u) * ξ ((n v)⁻¹ • v)) < 1) :
    rest m J I n ξ a b E x = pw a m * bil (fun u v => pw (n u) m * pw (n v) m *
      rem m J I (b / a * (ξ ((n u)⁻¹ • u) * ξ ((n v)⁻¹ • v))) (a⁻¹ * E ((n u)⁻¹ • u) ((n v)⁻¹ • v))) x x := by
  obtain ⟨E, rfl⟩ := hE
  --> E : BF X
  --> h : ∀ u ∈ x.support, ∀ v ∈ x.support, a⁻¹ * (fun x y => (E x) y) ((n u)⁻¹ • u) ((n v)⁻¹ • v) + … < 1
  --> ⊢ rest m J I n ξ a b (fun x y => (E x) y) x = pw a m * bil (fun u v => pw (n u) m * pw (n v) m * rem m J I … (a⁻¹ * (fun x y => (E x) y) ((n u)⁻¹ • u) ((n v)⁻¹ • v))) x x
  have z : bil (fun u v => if m = 0 then log a + log (n u) + log (n v) else 0) x x = 0 := by by_cases m = 0 <;> simp [bil, *]
  rw [← add_zero (rest ..), ← z]
  --> ⊢ … + bil (fun u v => if m = 0 then log a + log (n u) + log (n v) else 0) x x = …
  have e (j y) : E (Psi m n ξ j x) y = _ := map_Psi m n ξ (E.flip y) j x
  --> e : ∀ (j : ℕ) (y : X), (E ((Psi m n ξ j) x)) y = avg x fun u => mono m n ξ j u * ((LinearMap.flip E) y) u
  simp only [rest, trunc, e, map_Psi, sq, ← avg_mul_const x _ (avg x _), LinearMap.flip_apply]
  simp only [bil, ← avg_const_mul, ← avg_sum, ← avg_sub, ← avg_add]
  refine avg_supp fun u hu => avg_supp fun v hv => ?_
  --> u : X;  hu : u ∈ x.support;  v : X;  hv : v ∈ x.support
  --> ⊢ (∑ i ∈ range J, coef m i * (pw a m * (b / a) ^ i) * (mono m n ξ i u * n u * (mono m n ξ i v * n v)) - ∑ i ∈ range I, bin m i * (pw a m * (b / a) ^ i) / a * (mono m n ξ i u * (mono m n ξ i v * (E u) v)) - kap m (a * (n u * n v) - b * (ξ u * ξ v) - (E u) v) + …) = pw a m * (pw (n u) m * pw (n v) m * rem m J I … (a⁻¹ * (E ((n u)⁻¹ • u)) ((n v)⁻¹ • v)))
  have h := sub_pos.2 (h u hu v hv); have hu := hn u hu; have hv := hn v hv
  --> h : 0 < 1 - (a⁻¹ * (fun x y => (E x) y) ((n u)⁻¹ • u) ((n v)⁻¹ • v) + b / a * (ξ ((n u)⁻¹ • u) * ξ ((n v)⁻¹ • v)))
  --> hu : 0 < n u;  hv : 0 < n v
  rw [rem]; generalize hz : 1 - (_ + _ : ℝ) = z at h
  --> z : ℝ
  --> hz : 1 - (a⁻¹ * (fun x y => (E x) y) ((n u)⁻¹ • u) ((n v)⁻¹ • v) + b / a * (ξ ((n u)⁻¹ • u) * ξ ((n v)⁻¹ • v))) = z
  --> h : 0 < z
  --> ⊢ … = pw a m * (pw (n u) m * pw (n v) m * (∑ j ∈ range J, coef m j * … ^ j - ∑ i ∈ range I, bin m i * (a⁻¹ * (E ((n u)⁻¹ • u)) ((n v)⁻¹ • v) * (b / a * (ξ ((n u)⁻¹ • u) * ξ ((n v)⁻¹ • v))) ^ i) - kap m z))
  rw [show a * (n u * n v) - _ - _ = a * n u * n v * z by simp [← hz]; /-> ⊢ … = a * n u * n v * (1 - (a⁻¹ * ((n v)⁻¹ * ((n u)⁻¹ * (E u) v)) + b / a * ((n u)⁻¹ * ξ u * ((n v)⁻¹ * ξ v)))) -/ field]
  --> ⊢ (… - kap m (a * n u * n v * z) + …) = …
  have : kap m (a * n u * n v * z) = pw a m * (pw (n u) m * pw (n v) m * kap m z) + if m = 0 then log a + log (n u) + log (n v) else 0 := by
    by_cases m0 : m = 0 <;> simp [kap, m0, pw, log_mul, ha.ne', hu.ne', hv.ne', h.ne', add_mul, exp_add] <;> ring
  simp only [this, ← sub_sub, sub_add_cancel, mul_sub, mul_sum, mono, pw_pred hu, pw_pred hv]
  congr! 3 <;> simp [mul_pow, div_pow] <;> field

theorem rest_le (hm : m < 1) (P Q : X → X → ℝ) [p : Symm P] [q : Symm Q] (hP : ∀ z, 0 ≤ P z z) (hQ : ∀ z, 0 ≤ Q z z) (ha : 0 < a) (hb : 0 < b)
    (hs : 0 < s) (ht : Ratios t ν μ) (hn : ∀ u ∈ x.support, 0 < n u) (hx : ∀ u ∈ x.support, P u u + Q u u + b * ξ u ^ 2 < a * n u ^ 2)
    {c} (hφ : top2 t ν μ (r * pw s m) (J + 1) I c ≤ φ) (E : X → X → ℝ)
    (hE : c = 0 ∧ E = 0 ∨ c = 1 ∧ PSD fun u v => φ * ((P u v + Q u v) / a) ^ 2 - r * pw s m * (s * (μ * P u v - ν * Q u v) / (s * a)) ^ 2 + E u v) :
    r * rest m (J + 1) I n ξ (s * a) (-(s * t * b)) (fun u v => s * (μ * P u v - ν * Q u v)) x ≤
      φ * rest m (J + 1) I n ξ a b (fun u v => P u v + Q u v) x + pw a m * (1 - m) / 2 * bil (fun u v => pw (n u) m * pw (n v) m * E ((n u)⁻¹ • u) ((n v)⁻¹ • v)) x x := by
  have d (A : X → X → ℝ) [Symm A] (h) := psd_form A h fun u => (n u)⁻¹ • u
  --> d : ∀ (A : X → X → ℝ) [Symm A], (∀ (x : X), 0 ≤ A x x) → PSD fun u v => A ((n u)⁻¹ • u) ((n v)⁻¹ • v)
  have d1 := d (fun u v => b / a * (ξ u * ξ v)) fun _ => by rw [← sq]; /-> x✝ : X  ⊢ 0 ≤ b / a * ξ x✝ ^ 2 -/ positivity
  --> d1 : PSD fun u v => b / a * (ξ ((n u)⁻¹ • u) * ξ ((n v)⁻¹ • v))
  have d2 := d (a⁻¹ * P · ·) (by simpa [ha]); have d3 := d (a⁻¹ * Q · ·) (by simpa [ha])
  --> d2 : PSD fun u v => a⁻¹ * P ((n u)⁻¹ • u) ((n v)⁻¹ • v)
  --> d3 : PSD fun u v => a⁻¹ * Q ((n u)⁻¹ • u) ((n v)⁻¹ • v)
  have h (u) (hu : u ∈ x.support) : letI v := (n u)⁻¹ • u; a⁻¹ * P v v + a⁻¹ * Q v v + b / a * (ξ v * ξ v) < 1 := by
    obtain ⟨P, rfl⟩ := p.ex; obtain ⟨Q, rfl⟩ := q.ex
    --> P : BF X;  p : Symm fun x y => (P x) y;  hP : ∀ (z : X), 0 ≤ (fun x y => (P x) y) z z
    --> d2 : PSD fun u v => a⁻¹ * (fun x y => (P x) y) ((n u)⁻¹ • u) ((n v)⁻¹ • v);  Q : BF X
    --> q : Symm fun x y => (Q x) y;  hQ : ∀ (z : X), 0 ≤ (fun x y => (Q x) y) z z
    --> d3 : PSD fun u v => a⁻¹ * (fun x y => (Q x) y) ((n u)⁻¹ • u) ((n v)⁻¹ • v)
    --> hx : ∀ u ∈ x.support, (fun x y => (P x) y) u u + (fun x y => (Q x) y) u u + b * ξ u ^ 2 < a * n u ^ 2
    --> hE : c = 0 ∧ E = 0 ∨ c = 1 ∧ PSD fun u v => φ * (((fun x y => (P x) y) u v + (fun x y => (Q x) y) u v) / a) ^ 2 - r * pw s m * (s * (μ * (fun x y => (P x) y) u v - ν * (fun x y => (Q x) y) u v) / (s * a)) ^ 2 + E u v
    --> ⊢ a⁻¹ * (fun x y => (P x) y) ((n u)⁻¹ • u) ((n u)⁻¹ • u) + a⁻¹ * (fun x y => (Q x) y) ((n u)⁻¹ • u) ((n u)⁻¹ • u) + … < 1
    have := hn u hu; simp; field_simp; /-> this : 0 < n u  ⊢ (P u) u + (Q u) u + b * ξ u ^ 2 < a * n u ^ 2 -/ linarith [hx u hu]
  have k := rem_le (E := fun u v => E ((n u)⁻¹ • u) ((n v)⁻¹ • v)) hm (fun u => pw (n u) m) d1 d2 d3 ht h hφ <|
    hE.imp (.imp_right (by rintro rfl; rfl)) (.imp_right fun h => (congrArg PSD (by ext; simp only [bil, single_avg]; field)).mp (h.comp fun u => .single ((n u)⁻¹ • u) 1))
  have h := rem_lt d1 d2 d3 ht h
  --> h : ∀ u ∈ x.support, ∀ v ∈ x.support, |μ * (a⁻¹ * P ((n u)⁻¹ • u) ((n v)⁻¹ • v)) - ν * (a⁻¹ * Q ((n u)⁻¹ • u) ((n v)⁻¹ • v)) + -t * (b / a * (ξ ((n u)⁻¹ • u) * ξ ((n v)⁻¹ • v)))| < 1 ∧ |a⁻¹ * P ((n u)⁻¹ • u) ((n v)⁻¹ • v) + a⁻¹ * Q ((n u)⁻¹ • u) ((n v)⁻¹ • v) + b / a * (ξ ((n u)⁻¹ • u) * ξ ((n v)⁻¹ • v))| < 1
  have e (x y) : (s * a)⁻¹ * (s * (μ * x - ν * y)) = μ * (a⁻¹ * x) - ν * (a⁻¹ * y) := by field
  have e' (x) : -(s * t * b) / (s * a) * x = -t * (b / a * x) := by field
  rw [rest_eq n ξ h0 _ ha hn, rest_eq n ξ h0 _ (mul_pos hs ha) hn] <;> simp only [e, e', mul_add, pw_mul hs.ne' ha.ne']
  · have := @pw_pos m a; /-> this : 0 < pw a m  ⊢ (long) -/ linear_combination pw a m * k
  --> ⊢ ∀ u ∈ x.support, ∀ v ∈ x.support, μ * (a⁻¹ * P ((n u)⁻¹ • u) ((n v)⁻¹ • v)) - ν * (a⁻¹ * Q ((n u)⁻¹ • u) ((n v)⁻¹ • v)) + -t * (b / a * (ξ ((n u)⁻¹ • u) * ξ ((n v)⁻¹ • v))) < 1
  exacts [fun u hu v hv => lt_of_abs_lt (h u hu v hv).1, fun u hu v hv => lt_of_abs_lt (h u hu v hv).2]

end
end CS.Stab

end

section -- Stab.Jet


/-! Bessel's inequality for the monomials extends to tangent vectors at the base points `p`. -/

namespace CS.Stab
open Finset Real Trial Filter Topology
noncomputable section

variable {X Q : Type} [AddCommGroup X] [Module ℝ X] [Fintype Q] {m z a : ℝ} {f : ℝ → ℝ}

theorem deriv_pw (h : HasDerivAt f a z) (h0 : 0 < f z) (m) : HasDerivAt (fun z => pw (f z) m) (pw (f z) m * (a / f z * m)) z :=
  ((hasDeriv_log h h0).mul_const m).exp

theorem deriv_kap (h : HasDerivAt f a z) (h0 : 0 < f z) (m) : HasDerivAt (fun z => kap m (f z)) (pw (f z) (m - 1) * a) z := by
  rw [pw_pred h0]; by_cases e : m = 0 <;> simp only [kap, e, if_true, if_false]
  --> e : m = 0  ⊢ HasDerivAt (fun z => log (f z)) (pw (f z) 0 / f z * a) z
  · exact (hasDeriv_log h h0).congr_deriv (by simp [pw]; /-> ⊢ a / f z = (f z)⁻¹ * a -/ ring)
  --> e : ¬m = 0  ⊢ HasDerivAt (fun z => pw (f z) m / m) (pw (f z) m / f z * a) z
  · exact ((deriv_pw h h0 m).div_const m).congr_deriv (by field)

theorem deriv_line (a b t : ℝ) : HasDerivAt (a + · * b) b t := (hasDerivAt_mul_const b).const_add a

theorem taylor_kap (m) (hz : 0 < z) (a c : ℝ) : Tendsto (fun t => (kap m (z + t * (a + t * c)) - (kap m z + t * (pw z (m - 1) * a))) / t ^ 2)
    (𝓝[≠] 0) (𝓝 (pw z (m - 1) * (c + (m - 1) / z * a ^ 2 / 2))) := by
  have d (t) := ((hasDerivAt_id' t).fun_mul (deriv_line a c t)).const_add z
  --> d : ∀ (t : ℝ), HasDerivAt (fun x => z + x * (a + x * c)) (1 * (a + t * c) + t * c) t
  have e := ((d 0).continuousAt.eventually_const_lt (u := 0) (by simpa)).mono fun t h =>
    (deriv_kap (d t) h m).fun_sub (deriv_line (kap m z) (pw z (m - 1) * a) t)
  --> e : ∀ᶠ (x : ℝ) in 𝓝 0, HasDerivAt (fun i => kap m (z + i * (a + i * c)) - (kap m z + i * (pw z (m - 1) * a))) (pw (z + x * (a + x * c)) (m - 1) * (1 * (a + x * c) + x * c) - pw z (m - 1) * a) x
  refine HasDerivAt.lhopital_zero_nhdsNE (nhdsWithin_le_nhds e) (.of_forall (hasDerivAt_pow 2)) (eventually_nhdsWithin_of_forall (by simp))
    (.mono_left (by simpa using e.self_of_nhds.continuousAt.tendsto) nhdsWithin_le_nhds)
    (.mono_left ((continuous_pow 2).tendsto' _ _ (by simp)) nhdsWithin_le_nhds) ?_
  --> ⊢ Tendsto (fun x => (pw (z + x * (a + x * c)) (m - 1) * (1 * (a + x * c) + x * c) - pw z (m - 1) * a) / (↑2 * x ^ (2 - 1))) (𝓝[≠] 0) …
  convert! ((deriv_pw (d 0) (by simpa) (m - 1)).fun_mul (deriv_line (a / 2) c 0)).tendsto_slope_zero using 2 <;> simp <;> ring

variable (m) (J : BF X) (n ξ : X →ₗ[ℝ] ℝ) (p : Q → X) (k : ℕ)

def kf : BF (X →₀ ℝ) := .mk₂ ℝ (bil fun u v => kap m (J u v)) (by simp [bil]) (by simp [bil]) (by simp [bil]) (by simp [bil])

theorem kf_def (x y) : kf m J x y = avg x fun u => avg y fun v => kap m (J u v) := rfl

def dmono (j : ℕ) (u : X) : X →ₗ[ℝ] ℝ :=
  (pw (n u) (m - 1) / n u) • (((m - 1) * (ξ u / n u) ^ j) • n + (j * (ξ u / n u) ^ (j - 1)) • (ξ - (ξ u / n u) • n))

def DPsi (j : ℕ) : (Q → X) →ₗ[ℝ] X := ∑ a, (mono m n ξ j (p a) • .id + (dmono m n ξ j (p a)).smulRight (p a)) ∘ₗ .proj a

theorem DPsi_def (j v) : DPsi m n ξ p j v = ∑ a, (mono m n ξ j (p a) • v a + dmono m n ξ j (p a) (v a) • p a) := LinearMap.sum_apply ..

def Psis : (X →₀ ℝ) →ₗ[ℝ] Fin (k + 1) → X := .pi fun j => Psi m n ξ j
def DPsis : (Q → X) →ₗ[ℝ] Fin (k + 1) → X := .pi fun j => DPsi m n ξ p j
def grad : (X →₀ ℝ) →ₗ[ℝ] Q → X := .pi fun a => Psi m (J (p a)) 0 0
def Dgrad : (Q → X) →ₗ[ℝ] Q → X := .pi fun a => DPsi m (J (p a)) 0 p 0

def secant (v : Q → X) (t : ℝ) : X →₀ ℝ := ∑ a, t⁻¹ • (.single (p a + t • v a) 1 - .single (p a) 1)

def Nf (u v : X) : ℝ := n u * n v - ξ u * ξ v - J u v

def Cone : Set X := {u | 0 < n u ∧ 0 < J u u}

def Adm (x : X →₀ ℝ) : Prop := x ∈ Finsupp.supported ℝ ℝ (Cone J n) ∧ (m = 0 → mass x = 0)

/-- `Φ` is the pairing with a vector of squared length `Γ`, in a Lorentzian extension. -/
def Has {k} (Φ : (Fin (k + 1) → X) →ₗ[ℝ] ℝ) (Γ : ℝ) : Prop :=
  ∃ β, ∀ x, Adm m J n x → kf m J x x + 2 * Φ (Psis m n ξ k x) + Γ ≤ m⁻¹ * (n (Psi m n ξ 0 x) + β) ^ 2

variable {m J n ξ p k} {x : X →₀ ℝ}

theorem tendsto_Psi (hp : ∀ a, 0 < n (p a)) (f : X →ₗ[ℝ] ℝ) (j v) :
    Tendsto (fun t => f (Psi m n ξ j (secant p v t))) (𝓝[≠] 0) (𝓝 (f (DPsi m n ξ p j v))) := by
  simp only [secant, DPsi_def, lin_sum]
  --> ⊢ Tendsto (fun t => ∑ i, f ((Psi m n ξ j) (t⁻¹ • ((fun₀ | p i + t • v i => 1) - fun₀ | p i => 1)))) (𝓝[≠] 0) (𝓝 (∑ i, f (mono m n ξ j (p i) • v i + (dmono m n ξ j (p i)) (v i) • p i)))
  refine tendsto_finsetSum _ fun a _ => ?_
  --> a : Q;  x✝ : a ∈ univ
  --> ⊢ Tendsto (fun t => f ((Psi m n ξ j) (t⁻¹ • ((fun₀ | p a + t • v a => 1) - fun₀ | p a => 1)))) (𝓝[≠] 0) (𝓝 (f (mono m n ξ j (p a) • v a + (dmono m n ξ j (p a)) (v a) • p a)))
  have d (f : X →ₗ[ℝ] ℝ) := deriv_line (f (p a)) (f (v a)) 0
  --> d : ∀ (f : X →ₗ[ℝ] ℝ), HasDerivAt (fun x => f (p a) + x * f (v a)) (f (v a)) 0
  have := hp a
  --> this : 0 < n (p a)
  convert! (((deriv_pw (d n) (by simpa) (m - 1)).fun_mul (((d ξ).fun_div (d n) (by simp [this.ne'])).fun_pow j)).fun_mul
    (d f)).tendsto_slope_zero using 2 <;> simp [map_Psi, mono, dmono]
  field

theorem le_two_sq {a l A k b o : ℝ} (h : ∀ t, a + 2 * t * l + t ^ 2 * A ≤ k⁻¹ * (b + t * o) ^ 2) (hA : k = 0 ∨ 1 ≤ A) : a ≤ l ^ 2 := by
  obtain rfl | hA := hA
  --> h : ∀ (t : ℝ), a + 2 * t * l + t ^ 2 * A ≤ 0⁻¹ * (b + t * o) ^ 2
  · have := h 0; simp at this; /-> this : a ≤ 0 -/ nlinarith
  --> hA : 1 ≤ A
  obtain rfl | e := eq_or_ne o 0
  --> h : ∀ (t : ℝ), a + 2 * t * l + t ^ 2 * A ≤ k⁻¹ * (b + t * 0) ^ 2
  · have h1 := h (|k⁻¹ * b ^ 2| + 1); have h2 := h (-(|k⁻¹ * b ^ 2| + 1))
    --> h1 : a + 2 * (|k⁻¹ * b ^ 2| + 1) * l + (|k⁻¹ * b ^ 2| + 1) ^ 2 * A ≤ k⁻¹ * (b + (|k⁻¹ * b ^ 2| + 1) * 0) ^ 2
    --> h2 : a + 2 * -(|k⁻¹ * b ^ 2| + 1) * l + (-(|k⁻¹ * b ^ 2| + 1)) ^ 2 * A ≤ k⁻¹ * (b + -(|k⁻¹ * b ^ 2| + 1) * 0) ^ 2
    grw [← hA] at h1 h2; /-> h1 : a + 2 * (|k⁻¹ * b ^ 2| + 1) * l + (|k⁻¹ * b ^ 2| + 1) ^ 2 * 1 ≤ k⁻¹ * (b + (|k⁻¹ * b ^ 2| + 1) * 0) ^ 2;  h2 : a + 2 * -(|k⁻¹ * b ^ 2| + 1) * l + (-(|k⁻¹ * b ^ 2| + 1)) ^ 2 * 1 ≤ k⁻¹ * (b + -(|k⁻¹ * b ^ 2| + 1) * 0) ^ 2 -/ nlinarith [le_abs_self (k⁻¹ * b ^ 2), abs_nonneg (k⁻¹ * b ^ 2)]
  --> e : o ≠ 0
  · have := h (-b / o); grw [← hA] at this; simp [e] at this; /-> this : a + 2 * (-b / o) * l + (-b / o) ^ 2 ≤ 0 -/ nlinarith [sq_nonneg (-b / o + l)]

variable [s : Symm (J · ·)]

instance : Symm (Nf J n ξ) := by unfold Nf; /-> ⊢ Symm fun u v => n u * n v - ξ u * ξ v - (J u) v -/ infer_instance

theorem kf_comm (x y) : kf m J x y = kf m J y x := bil_comm (fun _ _ => congrArg _ (s.comm ..)) ..

omit s in
theorem rest_one (I) : rest m k I n ξ 1 1 (Nf J n ξ) x = ∑ j ∈ range k, coef m j * n (Psi m n ξ j x) ^ 2 -
    ∑ i ∈ range I, bin m i * Nf J n ξ (Psi m n ξ i x) (Psi m n ξ i x) - kf m J x x := by simp [rest, trunc, Nf, kf_def, bil]

theorem Adm.bessel (h : Adm m J n x) (hm : m < 1) (hN : ∀ z, 0 ≤ Nf J n ξ z z) (k I) : 0 ≤ rest m (k + 1) I n ξ 1 1 (Nf J n ξ) x := by
  simpa [bil] using rest_le (c := 0) (φ := 1) (J := k) (I := I) (r := 0) (t := 0) (ν := 0) (μ := 0) n ξ h.2 hm (Nf J n ξ) (fun u v => (0 : ℝ) * (n u * n v)) hN (by simp) one_pos one_pos one_pos
    (by simp [Ratios]) (fun _ e => (h.1 e).1) (fun _ e => by rw [Nf]; linarith [(h.1 e).2]) (by simp [top2, top1, top0]) 0 (by simp)

omit s in
theorem Adm.succ (h : Adm m J n x) (i) : ξ (Psi m n ξ i x) = n (Psi m n ξ (i + 1) x) := by
  simp only [map_Psi, mono]; /-> ⊢ (avg x fun u => pw (n u) (m - 1) * (ξ u / n u) ^ i * ξ u) = avg x fun u => pw (n u) (m - 1) * (ξ u / n u) ^ (i + 1) * n u -/ exact avg_supp fun u hu => by have := (h.1 hu).1; rw [pow_succ]; /-> u : X;  hu : u ∈ x.support;  this : 0 < n u  ⊢ pw (n u) (m - 1) * (ξ u / n u) ^ i * ξ u = pw (n u) (m - 1) * ((ξ u / n u) ^ i * (ξ u / n u)) * n u -/ field

theorem has_of (hm : m < 1) (hN : ∀ z, 0 ≤ Nf J n ξ z z) {I} (θ : Fin (k + 1) → ℝ) (η : Fin I → X) (Φ : (Fin (k + 1) → X) →ₗ[ℝ] ℝ)
    (h : ∀ Ψ : ℕ → X, (∀ i, ξ (Ψ i) = n (Ψ (i + 1))) → Φ (Ψ ·) = ∑ j, θ j * n (Ψ j) - ∑ i, Nf J n ξ (η i) (Ψ i)) :
    Has m J n ξ Φ (∑ j : Fin _, (m - j) / bin m j * (θ j * θ j) - ∑ i : Fin _, (bin m i)⁻¹ * Nf J n ξ (η i) (η i)) := by
  refine ⟨m * θ 0, fun x hx => ?_⟩
  --> x : X →₀ ℝ;  hx : Adm m J n x
  --> ⊢ ((kf m J) x) x + 2 * Φ ((Psis m n ξ k) x) + … ≤ m⁻¹ * (n ((Psi m n ξ 0) x) + m * θ 0) ^ 2
  have b := hx.bessel hm hN k I
  --> b : 0 ≤ rest m (k + 1) I n ξ 1 1 (Nf J n ξ) x
  rw [show Φ (Psis m n ξ k x) = _ from h (Psi m n ξ · x) hx.succ]
  --> ⊢ ((kf m J) x) x + 2 * (∑ j, θ j * n ((Psi m n ξ ↑j) x) - ∑ i, Nf J n ξ (η i) ((Psi m n ξ ↑i) x)) + … ≤ …
  obtain ⟨hx, h0⟩ := hx
  --> hx : x ∈ Finsupp.supported ℝ ℝ (Cone J n);  h0 : m = 0 → mass x = 0
  have e : m = 0 → n (Psi m n ξ 0 x) = 0 := fun e => by
    --> e : m = 0  ⊢ n ((Psi m n ξ 0) x) = 0
    rw [map_Psi, ← h0 e]; /-> ⊢ (avg x fun u => mono m n ξ 0 u * n u) = mass x -/ exact avg_supp fun u hu => by rw [mono, pw_pred (hx hu).1]; /-> u : X;  hu : u ∈ x.support  ⊢ pw (n u) m / n u * (ξ u / n u) ^ 0 * n u = 1 -/ simp [e, pw, (hx hu).1.ne']
  have e : m⁻¹ * (n (Psi m n ξ 0 x) + m * θ 0) ^ 2 = m⁻¹ * n (Psi m n ξ 0 x) ^ 2 + 2 * θ 0 * n (Psi m n ξ 0 x) + m * θ 0 ^ 2 := by
    clear * - e; grind
  have h1 := sum_nonneg (s := univ) fun (j : Fin k) _ => show 0 ≤ -(coef m (j + 1) * n (Psi m n ξ (j + 1) x) ^ 2) -
      2 * (θ j.succ * n (Psi m n ξ (j + 1) x)) - (m - (j + 1 : ℕ)) / bin m (j + 1) * (θ j.succ * θ j.succ) by
    have : 0 < bin m j / (j + 1) := div_pos (bin_pos hm j) (by positivity)
    rw [← inv_div, ← coef, coef_succ hm]; generalize bin m j / _ = c at this
    --> c : ℝ;  this : 0 < c
    --> ⊢ 0 ≤ -(-c * n ((Psi m n ξ (↑j + 1)) x) ^ 2) - … - (-c)⁻¹ * (θ j.succ * θ j.succ)
    field_simp; /-> ⊢ 0 * c ≤ c * n ((Psi m n ξ (↑j + 1)) x) * (c * n ((Psi m n ξ (↑j + 1)) x) - 2 * θ j.succ) - -θ j.succ ^ 2 -/ linarith [sq_nonneg (c * n (Psi m n ξ (j + 1) x) - θ j.succ)]
  --> h1 : 0 ≤ ∑ i, (-(coef m (↑i + 1) * n ((Psi m n ξ (↑i + 1)) x) ^ 2) - 2 * (θ i.succ * n ((Psi m n ξ (↑i + 1)) x)) - (m - ↑(↑i + 1)) / bin m (↑i + 1) * (θ i.succ * θ i.succ))
  have h2 := sum_nonneg (s := univ) fun (i : Fin I) _ => show 0 ≤ bin m i * Nf J n ξ (Psi m n ξ i x) (Psi m n ξ i x) +
      2 * Nf J n ξ (η i) (Psi m n ξ i x) + (bin m i)⁻¹ * Nf J n ξ (η i) (η i) by
    have := bin_pos hm i; field_simp
    --> this : 0 < bin m ↑i  ⊢ 0 * bin m ↑i ≤ bin m ↑i * (… + …) + Nf J n ξ (η i) (η i)
    have := hN (bin m i • Psi m n ξ i x + η i); simp [Nf, s.comm (Psi m n ξ i x) (η i)] at this ⊢; linarith
  --> h2 : 0 ≤ ∑ i, (bin m ↑i * Nf J n ξ ((Psi m n ξ ↑i) x) ((Psi m n ξ ↑i) x) + 2 * Nf J n ξ (η i) ((Psi m n ξ ↑i) x) + (bin m ↑i)⁻¹ * Nf J n ξ (η i) (η i))
  simp [rest_one, sum_range, Fin.sum_univ_succ, sum_add_distrib, ← mul_sum] at b h1 h2 ⊢
  --> b : ((kf m J) x) x ≤ m⁻¹ * n ((Psi m n ξ 0) x) ^ 2 + ∑ x_1, coef m (↑x_1 + 1) * n ((Psi m n ξ (↑x_1 + 1)) x) ^ 2 - ∑ i, bin m ↑i * Nf J n ξ ((Psi m n ξ ↑i) x) ((Psi m n ξ ↑i) x)
  --> h1 : ∑ x, (m - (↑↑x + 1)) / bin m (↑x + 1) * (θ x.succ * θ x.succ) ≤ -∑ x_1, coef m (↑x_1 + 1) * n ((Psi m n ξ (↑x_1 + 1)) x) ^ 2 - 2 * ∑ i, θ i.succ * n ((Psi m n ξ (↑i + 1)) x)
  --> h2 : 0 ≤ ∑ x_1, bin m ↑x_1 * Nf J n ξ ((Psi m n ξ ↑x_1) x) ((Psi m n ξ ↑x_1) x) + 2 * ∑ i, Nf J n ξ (η i) ((Psi m n ξ ↑i) x) + ∑ x, (bin m ↑x)⁻¹ * Nf J n ξ (η x) (η x)
  --> ⊢ ((kf m J) x) x + 2 * (θ 0 * n ((Psi m n ξ 0) x) + ∑ x_1, θ x_1.succ * n ((Psi m n ξ (↑x_1 + 1)) x) - …) + (m * (θ 0 * θ 0) + ∑ x, (m - (↑↑x + 1)) / bin m (↑x + 1) * (θ x.succ * θ x.succ) - …) ≤ …
  linarith

variable [DecidableEq Q]

local notation "⟪" a ", " b "⟫" => qf 1 (fun x y => J x y) a b

theorem Dgrad_comm (u v : Q → X) : ⟪u, Dgrad m J p v⟫ = ⟪v, Dgrad m J p u⟫ := by
  simp [qf_one, Dgrad, DPsi_def, mono, dmono]
  --> ⊢ ∑ x, ∑ x_1, (pw ((J (p x)) (p x_1)) (m - 1) * (J (u x)) (v x_1) + pw ((J (p x)) (p x_1)) (m - 1) / (J (p x)) (p x_1) * ((m - 1) * (J (p x)) (v x_1)) * (J (u x)) (p x_1)) = ∑ x, ∑ x_1, (pw ((J (p x)) (p x_1)) (m - 1) * (J (v x)) (u x_1) + pw ((J (p x)) (p x_1)) (m - 1) / (J (p x)) (p x_1) * ((m - 1) * (J (p x)) (u x_1)) * (J (v x)) (p x_1))
  rw [sum_comm]; congr! 2; simp only [s.comm]; /-> x✝¹ : Q;  a✝¹ : x✝¹ ∈ univ;  x✝ : Q;  a✝ : x✝ ∈ univ  ⊢ pw ((J (p x✝¹)) (p x✝)) (m - 1) * (J (u x✝)) (v x✝¹) + pw ((J (p x✝¹)) (p x✝)) (m - 1) / (J (p x✝¹)) (p x✝) * ((m - 1) * (J (p x✝)) (v x✝¹)) * (J (p x✝¹)) (u x✝) = pw ((J (p x✝¹)) (p x✝)) (m - 1) * (J (u x✝)) (v x✝¹) + pw ((J (p x✝¹)) (p x✝)) (m - 1) / (J (p x✝¹)) (p x✝) * ((m - 1) * (J (p x✝¹)) (u x✝)) * (J (p x✝)) (v x✝¹) -/ ring

theorem tendsto_kf (hp : ∀ a b, 0 < J (p a) (p b)) (hx : ∀ a, ∀ u ∈ x.support, 0 < J (p a) u) (v) :
    Tendsto (fun t => kf m J (x + secant p v t) (x + secant p v t)) (𝓝[≠] 0) (𝓝 (kf m J x x + 2 * ⟪v, grad m J p x⟫ + ⟪v, Dgrad m J p v⟫)) := by
  have e (y) : kf m J (x + y) (x + y) = kf m J x x + 2 * kf m J y x + kf m J y y := by simp [kf_comm x y]; /-> ⊢ ((kf m J) x) x + ((kf m J) y) x + (((kf m J) y) x + ((kf m J) y) y) = … -/ ring
  simp only [e, qf_one]
  --> ⊢ Tendsto (fun t => ((kf m J) x) x + 2 * ((kf m J) (secant p v t)) x + ((kf m J) (secant p v t)) (secant p v t)) (𝓝[≠] 0) (𝓝 (((kf m J) x) x + 2 * ∑ i, (J (v i)) ((grad m J p) x i) + ∑ i, (J (v i)) ((Dgrad m J p) v i)))
  refine ((Tendsto.const_mul _ ?_).const_add _).add ?_ <;> conv => enter [1, t, 1]; rw [secant, lin_sum]
  --> ⊢ Tendsto (fun t => (∑ i, (kf m J) (t⁻¹ • ((fun₀ | p i + t • v i => 1) - fun₀ | p i => 1))) x) (𝓝[≠] 0) (𝓝 (∑ i, (J (v i)) ((grad m J p) x i)))
  all_goals simp only [LinearMap.sum_apply]; refine tendsto_finsetSum _ fun a _ => ?_
  --> a : Q;  x✝ : a ∈ univ
  --> ⊢ Tendsto (fun t => ((kf m J) (t⁻¹ • ((fun₀ | p a + t • v a => 1) - fun₀ | p a => 1))) x) (𝓝[≠] 0) (𝓝 ((J (v a)) ((grad m J p) x a)))
  · have := tendsto_finsetSum _ fun u hu => (deriv_kap (deriv_line (J (p a) u) (J (v a) u) 0) (by simpa using hx a u hu)
      m).tendsto_slope_zero.const_mul (x u)
    --> this : Tendsto (fun b => ∑ c ∈ x.support, x c * b⁻¹ • (kap m ((J (p a)) c + (0 + b) * (J (v a)) c) - kap m ((J (p a)) c + 0 * (J (v a)) c))) (𝓝[≠] 0) (𝓝 (∑ c ∈ x.support, x c * (pw ((J (p a)) c + 0 * (J (v a)) c) (m - 1) * (J (v a)) c)))
    simpa [← avg_eq_sum, kf_def, grad, map_Psi, mono] using this
  --> a : Q;  x✝ : a ∈ univ
  --> ⊢ Tendsto (fun t => ((kf m J) (t⁻¹ • ((fun₀ | p a + t • v a => 1) - fun₀ | p a => 1))) (secant p v t)) (𝓝[≠] 0) (𝓝 ((J (v a)) ((Dgrad m J p) v a)))
  simp only [secant, Dgrad, LinearMap.pi_apply, DPsi_def, lin_sum]
  --> ⊢ Tendsto (fun t => ∑ i, … (t⁻¹ • ((fun₀ | p i + t • v i => 1) - fun₀ | p i => 1))) (𝓝[≠] 0) (𝓝 (∑ i, (J (v a)) (mono m (J (p a)) 0 0 (p i) • v i + (dmono m (J (p a)) 0 0 (p i)) (v i) • p i)))
  refine tendsto_finsetSum _ fun b _ => ?_
  --> b : Q;  x✝ : b ∈ univ
  --> ⊢ Tendsto (fun t => … (t⁻¹ • ((fun₀ | p b + t • v b => 1) - fun₀ | p b => 1))) (𝓝[≠] 0) (𝓝 ((J (v a)) (mono m (J (p a)) 0 0 (p b) • v b + (dmono m (J (p a)) 0 0 (p b)) (v b) • p b)))
  have t := taylor_kap m (hp a b)
  --> t : ∀ (a_1 c : ℝ), Tendsto (fun t => (kap m ((J (p a)) (p b) + t * (a_1 + t * c)) - (kap m ((J (p a)) (p b)) + t * (pw ((J (p a)) (p b)) (m - 1) * a_1))) / t ^ 2) (𝓝[≠] 0) (𝓝 (pw ((J (p a)) (p b)) (m - 1) * (c + (m - 1) / (J (p a)) (p b) * a_1 ^ 2 / 2)))
  convert! ((t (J (v a) (p b) + J (p a) (v b)) (J (v a) (v b))).sub (t (J (v a) (p b)) 0)).sub (t (J (p a) (v b)) 0) using 2 <;>
    simp [kf_def, mono, dmono] <;> ring_nf

theorem Has.le {Φ : (Fin (k + 1) → X) →ₗ[ℝ] ℝ} {Γ} (h : Has m J n ξ Φ Γ) (hx : Adm m J n x) (hp : ∀ a, p a ∈ Cone J n)
    (hc : ∀ a, ∀ u ∈ Cone J n, 0 < J (p a) u) (v f e : Q → X) (he : m = 0 ∨ 1 ≤ ⟪e, Dgrad m J p e⟫) :
    letI r := grad m J p x - Dgrad m J p v
    2 * (Φ (Psis m n ξ k x - DPsis m n ξ p k v) - ⟪f, r⟫) + ⟪f, Dgrad m J p f⟫ - 2 * Φ (DPsis m n ξ p k f) + Γ -
      2 * (Φ (DPsis m n ξ p k e) - ⟪f, Dgrad m J p e⟫) ^ 2 ≤ ⟪v, grad m J p x⟫ + ⟪v, r⟫ + 2 * ⟪e, r⟫ ^ 2 - kf m J x x := by
  obtain ⟨β, h⟩ := h
  --> β : ℝ
  --> h : ∀ (x : X →₀ ℝ), Adm m J n x → ((kf m J) x) x + 2 * Φ ((Psis m n ξ k) x) + Γ ≤ m⁻¹ * (n ((Psi m n ξ 0) x) + β) ^ 2
  have T := @tendsto_Psi _ _ _ _ _ m n ξ p fun a => (hp a).1
  --> T : ∀ (f : X →ₗ[ℝ] ℝ) (j : ℕ) (v : Q → X), Tendsto (fun t => f ((Psi m n ξ j) (secant p v t))) (𝓝[≠] 0) (𝓝 (f ((DPsi m n ξ p j) v)))
  have key (v) := le_of_tendsto_of_tendsto (((tendsto_kf (m := m) (fun a b => hc a _ (hp b)) (fun a _ h => hc a _ (hx.1 h)) v).add
    (((tendsto_finsetSum univ fun (j : Fin (k + 1)) _ => T (Φ ∘ₗ LinearMap.single ℝ (fun _ => X) j) j v).const_add (Φ (Psis m n ξ k x))).const_mul 2)).add_const Γ)
    (((((T n 0 v).const_add (n (Psi m n ξ 0 x))).add_const β).pow 2).const_mul m⁻¹)
  have S (Ψ : Fin (k + 1) → X) : ∑ j, (Φ ∘ₗ LinearMap.single ℝ (fun _ => X) j) (Ψ j) = Φ Ψ := (lin_sum Φ ..).symm.trans (congrArg Φ (univ_sum_single Ψ))
  --> S : ∀ (Ψ : Fin (k + 1) → X), ∑ j, (Φ ∘ₗ LinearMap.single ℝ (fun x => X) j) (Ψ j) = Φ Ψ
  simp only [S, ← lin_add] at key
  have key (v) : _ + 2 * Φ (_ + DPsis m n ξ p k v) + _ ≤ _ := key v (by
    --> ⊢ (fun x_1 => ((kf m J) (x + secant p v x_1)) (x + secant p v x_1) + 2 * Φ ((Psis m n ξ k) x + fun j => (Psi m n ξ ↑j) (secant p v x_1)) + Γ) ≤ᶠ[𝓝[≠] 0] fun x_1 => m⁻¹ * (n ((Psi m n ξ 0) (x + secant p v x_1)) + β) ^ 2
    have this (a) : ∀ᶠ t : ℝ in 𝓝 0, p a + t • v a ∈ Cone J n := by
      refine .and ?_ ?_ <;> refine continuousAt_const.eventually_lt (by simp; fun_prop) ?_ <;> simp [(hp a).1, (hp a).2]
    filter_upwards [nhdsWithin_le_nhds (eventually_all.2 this)] with t ht
    --> t : ℝ;  ht : ∀ (i : Q), p i + t • v i ∈ Cone J n
    --> ⊢ ((kf m J) (x + secant p v t)) (x + secant p v t) + 2 * Φ ((Psis m n ξ k) x + fun j => (Psi m n ξ ↑j) (secant p v t)) + Γ ≤ m⁻¹ * (n ((Psi m n ξ 0) (x + secant p v t)) + β) ^ 2
    have := h (x + secant p v t) ⟨add_mem hx.1 (sum_mem fun a _ => Submodule.smul_mem _ _ (sub_mem (Finsupp.single_mem_supported _ _ (ht a))
      (Finsupp.single_mem_supported _ _ (hp a)))), by simpa [secant] using hx.2⟩
    --> this : ((kf m J) (x + secant p v t)) (x + secant p v t) + 2 * Φ ((Psis m n ξ k) (x + secant p v t)) + Γ ≤ m⁻¹ * (n ((Psi m n ξ 0) (x + secant p v t)) + β) ^ 2
    rwa [lin_add (Psis m n ξ k)] at this)
  --> key : ∀ (v : Q → X), ((kf m J) x) x + 2 * qf 1 (fun x y => (J x) y) v ((grad m J p) x) + qf 1 (fun x y => (J x) y) v ((Dgrad m J p) v) + 2 * Φ ((Psis m n ξ k) x + (DPsis m n ξ p k) v) + Γ ≤ m⁻¹ * (n ((Psi m n ξ 0) x + (DPsi m n ξ p 0) v) + β) ^ 2
  have := @le_two_sq (kf m J x x + 2 * ⟪(-1 : ℝ) • (v + f), grad m J p x⟫ + ⟪v + f, Dgrad m J p (v + f)⟫ + 2 * Φ (Psis m n ξ k x - DPsis m n ξ p k (v + f)) + Γ)
    (⟪e, grad m J p x - Dgrad m J p v⟫ + (Φ (DPsis m n ξ p k e) - ⟪f, Dgrad m J p e⟫)) _ _
    (n (Psi m n ξ 0 x - DPsi m n ξ p 0 (v + f)) + β) (n (DPsi m n ξ p 0 e)) (fun t => by
      --> t : ℝ  ⊢ (long)
      convert! key (t • e - (v + f)) using 1 <;> simp [-neg_smul, -mul_eq_mul_left_iff, Dgrad_comm e v, Dgrad_comm e f] <;> ring) he
  --> this : ((kf m J) x) x + 2 * qf 1 (fun x y => (J x) y) (-1 • (v + f)) ((grad m J p) x) + qf 1 (fun x y => (J x) y) (v + f) ((Dgrad m J p) (v + f)) + 2 * Φ ((Psis m n ξ k) x - (DPsis m n ξ p k) (v + f)) + Γ ≤ (qf 1 (fun x y => (J x) y) e ((grad m J p) x - (Dgrad m J p) v) + (Φ ((DPsis m n ξ p k) e) - qf 1 (fun x y => (J x) y) f ((Dgrad m J p) e))) ^ 2
  grw [add_sq_le] at this
  --> this : … ≤ 2 * (… ^ 2 + … ^ 2)
  simp [-neg_smul, Dgrad_comm v f] at this ⊢; linarith

end
end CS.Stab

end

section -- Stab.Core



/-! Coordinates with values in `ℝ × X`: a number for each vector of the core, and the tail as the last coordinate. -/

namespace CS.Stab
open Finset Matrix Kronecker Lev
noncomputable section

variable {ι κ X : Type} [AddCommGroup X] [Module ℝ X] [Fintype ι] [Fintype κ]

structure Space (X : Type) [AddCommGroup X] [Module ℝ X] where
  J : BF X
  G : ℕ → BF X
  ν : ℕ → X
  σ : X →ₗ[ℝ] X
  J_σ : ∀ x y, J (σ x) (σ y) = J x y
  comm : ∀ x y, J x y = J y x
  G_comm : ∀ w x y, G w x y = G w y x
  lor : ∀ {e} x, 0 < J e e → J e x = 0 → J x x ≤ 0

theorem Block.inv [DecidableEq ι] {D} {A : Matrix (ι × Fin (D + 1)) _ ℝ} (h : Block A) (u : IsUnit A) : Block A⁻¹ := by
  have e (A) : Block A ↔ Commute (diagonal fun i : ι × Fin (D + 1) => if i.2 < D then 1 else 0) A := by
    simp only [commute_iff_eq, ← Matrix.ext_iff, Prod.forall, diagonal_mul, mul_diagonal]
    --> ⊢ Block A ↔ ∀ (a : ι) (b : Fin (D + 1)) (a_1 : ι) (b_1 : Fin (D + 1)), (if ↑b < D then 1 else 0) * A (a, b) (a_1, b_1) = A (a, b) (a_1, b_1) * if ↑b_1 < D then 1 else 0
    exact forall₄_congr (by grind)
  obtain ⟨A, rfl⟩ := u
  --> A : (Matrix (ι × Fin (D + 1)) (ι × Fin (D + 1)) ℝ)ˣ;  h : Block ↑A  ⊢ Block (↑A)⁻¹
  rw [e] at h ⊢; /-> h : Commute (diagonal fun i => if ↑i.2 < D then 1 else 0) ↑A  ⊢ Commute (diagonal fun i => if ↑i.2 < D then 1 else 0) (↑A)⁻¹ -/ simpa using h.units_inv_right

def re (c : ι → ℝ) : ι → ℝ × X := fun i => (c i, 0)

@[simp] theorem lc_re (a c : ι → ℝ) : lc a (re c) = (a ⬝ᵥ c, (0 : X)) := by simp [lc_def, re, ← prod_mk_sum, dotProduct]

namespace Space
variable (M : Space X)

instance : Symm (M.J · ·) := ⟨M.comm⟩
instance (w) : Symm (M.G w · ·) := ⟨M.G_comm w⟩

theorem cone {e a b} (he : 0 < M.J e e) (ha : a ∈ Cone M.J (M.J e)) (hb : b ∈ Cone M.J (M.J e)) : 0 < M.J a b := by
  have := M.lor (M.J e b • a - M.J e a • b) he (by simp; /-> ⊢ (M.J e) b * (M.J e) a - (M.J e) a * (M.J e) b = 0 -/ ring)
  --> this : (M.J ((M.J e) b • a - (M.J e) a • b)) ((M.J e) b • a - (M.J e) a • b) ≤ 0
  obtain ⟨h1, h2⟩ := ha; obtain ⟨h3, h4⟩ := hb
  --> h1 : 0 < (M.J e) a;  h2 : 0 < (M.J a) a;  h3 : 0 < (M.J e) b;  h4 : 0 < (M.J b) b
  simp [M.comm b a] at this
  --> this : (M.J e) b * ((M.J e) b * (M.J a) a - (M.J e) a * (M.J a) b) ≤ (M.J e) a * ((M.J e) b * (M.J a) b - (M.J e) a * (M.J b) b)
  exact pos_of_mul_pos_right (by linarith [show 0 < M.J e b ^ 2 * M.J a a + M.J e a ^ 2 * M.J b b by positivity]) (mul_pos h1 h3).le

def comb {D} (A : Matrix ι (Fin D) ℝ) : ι → X := act A (M.ν ·)

variable [Lev]

class Fits : Prop where
  m_lt : m < 1
  σ_ν : ∀ a, M.σ (M.ν a.1) = M.ν (rv a)
  E_eq : ∀ a b, E0 a b = M.J (M.ν a) (M.ν b)
  G_eq : ∀ w a b, G0 w a b = M.G w (M.ν a) (M.ν b)
  H_le : ∀ (w : Fin n) c e z, 0 < M.J e e → M.J e z + M.G w (lc c (M.ν ·.1)) e = 0 → M.J z z + 2 * M.G w (lc c (M.ν ·.1)) z + c ᵥ* H0 w ⬝ᵥ c ≤ 0
  base : low = 0 → ∀ x, ∃ c : Fin D → ℝ, M.J x = M.J (lc c (M.ν ·)) ∧ ∀ w, M.G w x = M.G w (lc c (M.ν ·))

def b := M.comb B
def p := M.comb P
def co : X →ₗ[ℝ] Fin (D + 1) → ℝ := Eh⁻¹.mulVecLin ∘ₗ .pi fun a => M.J (M.b a)
def tl : X →ₗ[ℝ] X := .id - Fintype.linearCombination ℝ M.b ∘ₗ M.co
def cd : X →ₗ[ℝ] Fin (D + 1) → ℝ × X := .pi fun a => .prod (.proj a ∘ₗ M.co) ((if a.1 = D then 1 else 0 : ℝ) • M.tl)
def cds : (ι → X) →ₗ[ℝ] ι × Fin (D + 1) → ℝ × X := .pi fun i => .proj i.2 ∘ₗ M.cd ∘ₗ .proj i.1
def ip (g h : ℝ × X) : ℝ := g.1 * h.1 - M.J (M.tl g.2) (M.tl h.2)
abbrev gr := grad m M.J M.p
abbrev Dgr := Dgrad m M.J M.p
def cf : (X →₀ ℝ) →ₗ[ℝ] Fin q × Fin (D + 1) → ℝ × X := act Cr⁻¹ ∘ₗ M.cds ∘ₗ M.gr
def Tl (x y : X →₀ ℝ) : ℝ := qf Am M.ip (M.cf x) (M.cf y) - kf m M.J x y

instance : Symm M.ip := { toBil := .of (by simp [ip]; grind), comm := by simp [ip, mul_comm, M.comm] }

theorem tl_def (x) : M.tl x = x - lc (M.co x) M.b := rfl
theorem cd_def (x a) : M.cd x a = (M.co x a, (if a.1 = D then 1 else 0 : ℝ) • M.tl x) := rfl
theorem cds_def (x : ι → X) (i) : M.cds x i = M.cd (x i.1) i.2 := rfl

@[simp] theorem qf_cds (C : Matrix ι κ ℝ) (A x y) : qf (C ⊗ₖ A) M.ip (M.cds x) (M.cds y) = qf C (fun a b => qf A M.ip (M.cd a) (M.cd b)) x y :=
  qf_kron ..

@[simp] theorem act_cds (A : Matrix ι κ ℝ) (x) : act (A ⊗ₖ 1) (M.cds x) = M.cds (act A x) :=
  funext fun _ => by simp [act_kron, cds_def, map_act _ _ M.cd]

@[simp] theorem b_last : M.b (.last D) = 0 := by
  simp only [b, comb, B, act_mul]; /-> ⊢ (act (shift 0 (D + 1) D)) ((act (diagonal sc)) ((act (1 - Nl)) ((act (1 - Nu)) fun x => M.ν ↑x))) (Fin.last D) = 0 -/ simp [act_def, shift, (Fin.is_lt _).ne']

variable [Cert] [hM : M.Fits]

theorem E_eq (a b) : E a b = M.J (M.ν a) (M.ν b) := by simp [E, sym, hM.E_eq, M.comm]

theorem Ec_eq (a c) : Ec a c = M.J (M.b a) (M.b c) := by rw [Ec, EB, ← Matrix.mul_assoc]; /-> ⊢ (B * E * Bᵀ) a c = (M.J (M.b a)) (M.b c) -/ exact (gram (M.J · ·) M.E_eq ..).symm

theorem exists_inv : ∃ A : Matrix (Fin D) (Fin (D + 1)) ℝ, A * B = 1 ∧ pt = P * A := by
  have e : shift 0 D (D + 1) * shift 0 (D + 1) D = 1 := by
    ext i j; /-> i j : Fin D  ⊢ (shift 0 D (D + 1) * shift 0 (D + 1) D) i j = 1 i j -/ simp [mul_apply, shift, Fin.sum_univ_castSucc, Fin.val_inj, i.2.ne, one_apply]
  have e' : diagonal (1 / sc ·) * diagonal sc = 1 := by simp [(h_sc _).ne']
  refine ⟨(1 + Nu) * (1 + Nl) * (1 + N2) * (1 + N4) * (1 + N8) * diagonal (1 / sc ·) * shift 0 D (D + 1), ?_, ?_⟩ <;> simp only [pt, B, P8, P2, Matrix.mul_assoc]
  --> ⊢ (1 + Nu) * ((1 + Nl) * ((1 + N2) * ((1 + N4) * ((1 + N8) * ((diagonal fun x => 1 / sc x) * (shift 0 D (D + 1) * (shift 0 (D + 1) D * (diagonal sc * ((1 - Nl) * (1 - Nu)))))))))) = 1
  rw [← Matrix.mul_assoc (shift 0 _ _), e, one_mul, ← Matrix.mul_assoc (diagonal _), e']
  --> ⊢ (1 + Nu) * ((1 + Nl) * ((1 + N2) * ((1 + N4) * ((1 + N8) * (1 * ((1 - Nl) * (1 - Nu))))))) = 1
  have h : N8 * N8 = 0 ∧ Nu * Nu = 0 := ⟨Matrix.ext (h_nil · · |>.1), Matrix.ext (h_nil · · |>.2)⟩
  trans 1 - Nu * Nu - (1 + Nu) * (N8 * N8) * (1 - Nu)
  --> ⊢ … = 1 - Nu * Nu - (1 + Nu) * (N8 * N8) * (1 - Nu)
  exacts [by simp only [N8, N4, N2]; clear h e'; grind, by simp [h]]

theorem p_eq (a) : M.p a = lc (pt a) M.b := by
  obtain ⟨A, h, e⟩ := exists_inv
  --> A : Matrix (Fin D) (Fin (D + 1)) ℝ;  h : A * B = 1;  e : pt = P * A
  rw [p, ← P.mul_one, ← h, ← Matrix.mul_assoc, ← e, comb, act_mul]; /-> ⊢ (act pt) ((act B) fun x => M.ν ↑x) a = (lc (pt a)) M.b -/ rfl

theorem co_iff {x c} : M.co x = c ↔ c (.last D) = 0 ∧ ∀ a, M.J (M.b a) (x - lc c M.b) = 0 := by
  have := h_Eh.isUnit.invertible
  --> this : Invertible Eh
  have : M.co x = c ↔ ∀ a, M.J (M.b a) x = (Eh *ᵥ c) a := by rw [← (mulVec_injective_of_invertible Eh).eq_iff]; /-> ⊢ Eh *ᵥ M.co x = Eh *ᵥ c ↔ ∀ (a : Fin (D + 1)), (M.J (M.b a)) x = (Eh *ᵥ c) a -/ simp [co, funext_iff]
  simp only [this, Eh, sub_mulVec, Pi.sub_apply, mulVec_diagonal]
  --> ⊢ (∀ (a : Fin (D + 1)), (M.J (M.b a)) x = (Ec *ᵥ c) a - (if ↑a = D then 1 else 0) * c a) ↔ …
  simp [mulVec, dotProduct, M.Ec_eq, Fin.forall_fin_succ', (Fin.is_lt _).ne, lc_def, sub_eq_zero, mul_comm, and_comm]

@[simp] theorem tl_orth (x) : M.co x (.last D) = 0 ∧ ∀ a, M.J (M.b a) (M.tl x) = 0 := M.co_iff.1 rfl

@[simp] theorem tl_tl (x) : M.tl (M.tl x) = M.tl x := by rw [tl_def, (M.co_iff (c := 0)).2] <;> simp [lc_def]

theorem act_Ec (x) : act Ec (M.cd x) = re fun a => M.J (M.b a) x := funext fun a => by
  --> ⊢ (act Ec) (M.cd x) a = re (fun a => (M.J (M.b a)) x) a
  have := (M.tl_orth x).2 a
  --> this : (M.J (M.b a)) (M.tl x) = 0
  simp only [tl_def, lin_sub, sub_eq_zero] at this
  --> this : (M.J (M.b a)) x = (M.J (M.b a)) ((lc (M.co x)) M.b)
  simp [act_def, cd_def, re, ← prod_mk_sum, M.Ec_eq, this, lc_def, mul_comm, Fin.sum_univ_castSucc, (Fin.is_lt _).ne]

theorem qf_re (A : Matrix ι κ ℝ) (a c) : qf A M.ip (re a) c = (lc a (act A c)).1 := by
  simp [qf, ip, re, act_def, lc_def, Prod.fst_sum, Finset.mul_sum, mul_left_comm]

@[simp] theorem qf_tail (x y) : qf (diagonal fun a => if a.1 = D then 1 else 0) M.ip (M.cd x) (M.cd y) = -M.J (M.tl x) y := by
  simp [qf_diag, Fin.sum_univ_castSucc, (Fin.is_lt _).ne, cd_def, ip]
  --> ⊢ (M.J (M.tl x)) (M.tl y) = (M.J (M.tl x)) y
  simp [M.tl_def y, lc_def, M.comm _ (M.b _)]

@[simp] theorem qf_Eh (x y) : qf Eh M.ip (M.cd x) (M.cd y) = M.J x y := by
  rw [Eh, qf_sub, qf_tail, ← one_mul Ec, qf_mul, act_Ec]; /-> ⊢ qf 1 M.ip (M.cd x) (re fun a => (M.J (M.b a)) y) - -(M.J (M.tl x)) y = (M.J x) y -/ simp [qf_one, ip, re, cd_def, M.tl_def x, lc_def]

theorem lc_flat {c} (h : Core c) (x) : lc (c ᵥ* Eh) (M.cd x) = (M.J (lc c M.b) x, 0) := by
  rw [show c ᵥ* Eh = c ᵥ* Ec from funext fun a => by have := h a; simp [Eh, vecMul_sub, vecMul_diagonal]; grind, lc_vecMul, act_Ec, lc_re]
  --> ⊢ (c ⬝ᵥ fun a => (M.J (M.b a)) x, 0) = ((M.J ((lc c) M.b)) x, 0)
  simp [lc_def, dotProduct]

theorem cd_vec {c} (h : Core c) : M.cd (lc c M.b) = re c := funext fun a => by
  --> ⊢ M.cd ((lc c) M.b) a = re c a
  simp [cd_def, tl_def, re, M.co_iff.2 (show _ ∧ ∀ a, M.J _ (lc c M.b - lc c M.b) = 0 by simpa using h (.last D))]

theorem J_vec {a c} (ha : Core a) (hc : Core c) : M.J (lc a M.b) (lc c M.b) = a ᵥ* Eh ⬝ᵥ c := by
  simpa [M.cd_vec hc, -lc_vecMul] using (M.lc_flat ha (lc c M.b)).symm

@[simp] theorem lc_pf (a x) : lc (pf a) (M.cd x) = (M.J (M.p a) x, 0) := M.p_eq a ▸ M.lc_flat (h_pt a).2 x

theorem zz_eq (a c) : zz a c = M.J (M.p a) (M.p c) := by rw [p_eq, p_eq, M.J_vec (h_pt a).2 (h_pt c).2]; /-> ⊢ zz a c = pt a ᵥ* Eh ⬝ᵥ pt c -/ rfl

theorem p_pos (a) : 0 < M.J (M.p a) (M.p a) := M.zz_eq a a ▸ (h_pt a).1

instance : NeZero q := ⟨by have := h_dims; /-> this : ((0 < n ∧ 0 < Do) ∧ Do ≤ q) ∧ (0 < low ∨ F = 0)  ⊢ q ≠ 0 -/ omega⟩

theorem sq_le_ip (h) : h.1 ^ 2 ≤ M.ip h h := by simpa [ip, sq] using M.lor (M.tl h.2) (M.p_pos 0) (by simp [p_eq, lc_def])

theorem qf_nonneg {C : Matrix ι ι ℝ} (h : Pos C) (c) : 0 ≤ qf C M.ip c c := h.tensor _ (fun _ => (sq_nonneg _).trans (M.sq_le_ip _)) c

theorem act_jet (f : ι → Fin q → ℝ) (g : ι → Fin q → _) {φ : ι → Fin q → X → ℝ} (h : ∀ i a x, lc (g i a) (M.cd x) = (φ i a x, 0)) (v) :
    act (of fun i x => f i.1 x.1 * (if i.2.1 = x.2.1 then 1 else 0) + pt x.1 i.2 * g i.1 x.1 x.2) (M.cds v) =
      M.cds fun i => ∑ a, (f i a • v a + φ i a (v a) • M.p a) := funext fun i => by
  --> ⊢ (act (of fun i x => (f i.1 x.1 * if ↑i.2 = ↑x.2 then 1 else 0) + pt x.1 i.2 * g i.1 x.1 x.2)) (M.cds v) i = M.cds (fun i => ∑ a, (f i a • v a + φ i a (v a) • M.p a)) i
  simp only [act_def, cds_def, Fintype.sum_prod_type, lin_sum, Finset.sum_apply, lc_def] at h ⊢
  --> h : ∀ (i : ι) (a : Fin q) (x : X), ∑ i_1, g i a i_1 • M.cd x i_1 = (φ i a x, 0)
  --> ⊢ ∑ x, ∑ x_1, of (fun i x => …) i (x, x_1) • M.cd (v x) x_1 = ∑ c, M.cd (f i.1 c • v c + φ i.1 c (v c) • M.p c) i.2
  simp [add_smul, sum_add_distrib, Fin.val_inj, ← smul_smul, ← smul_sum, h, p_eq, M.cd_vec (h_pt _).2, re, mul_comm (φ ..)]

@[simp] theorem act_Rj (v) : act Rj (M.cds v) = M.cds (M.Dgr v) :=
  (M.act_jet zp (fun a c => (zp a c / zz a c) • (m - 1) • pf a) (φ := fun a c => dmono m (M.J (M.p a)) 0 0 (M.p c))
    (by simp [dmono, zp, M.zz_eq]) v).trans (congrArg _ (funext (by simp [Dgrad, DPsi_def, mono, zp, M.zz_eq])))

def Gen (c : Fin q × Fin (D + 1) → ℝ × X) : Prop := ∃ v, c = M.cds v

theorem Gen.act {M : Space X} [M.Fits] {A c} (h : M.Gen c) (hA : Block A) : M.Gen (act A c) := by
  obtain ⟨v, rfl⟩ := h
  --> v : Fin q → X  ⊢ M.Gen ((Stab.act A) (M.cds v))
  have z (i j) (a : Fin D) : A (i, a.castSucc) (j, .last D) = 0 ∧ A (i, .last D) (j, a.castSucc) = 0 := by
    constructor <;> refine (hA ..).resolve_left ?_ <;> grind
  have this (i j x) : ∃ y, ∀ a, ∑ b, A (i, a) (j, b) • M.cd x b = M.cd y a := by
    let c (a) := ∑ b, A (i, a) (j, b) * M.co x b
    refine ⟨lc c M.b + A (i, .last D) (j, .last D) • M.tl x, fun a => ?_⟩
    --> a : Fin (D + 1)
    --> ⊢ ∑ b, A (i, a) (j, b) • M.cd x b = M.cd ((lc c) M.b + A (i, Fin.last D) (j, Fin.last D) • M.tl x) a
    rw [cd_def, M.tl_def (_ + _), (M.co_iff (c := c)).2 (by simp [c, Fin.sum_univ_castSucc, z]), add_sub_cancel_left]
    --> ⊢ ∑ b, A (i, a) (j, b) • M.cd x b = (c a, (if ↑a = D then 1 else 0) • …)
    cases a using Fin.lastCases <;> simp [c, cd_def, ← prod_mk_sum, Fin.sum_univ_castSucc, z, (Fin.is_lt _).ne]
  choose y h using this
  --> y : Fin q → Fin q → X → X
  --> h : ∀ (i j : Fin q) (x : X) (a : Fin (D + 1)), ∑ b, A (i, a) (j, b) • M.cd x b = M.cd (y i j x) a
  exact ⟨fun i => ∑ j, y i j (v j), by simp [funext_iff, act_def, cds_def, Fintype.sum_prod_type, h]⟩

theorem unit_Cr : IsUnit Cr :=
  Pos.isUnit (D := (10 ^ 22 : ℝ) • ((2 : ℝ) • vecMulVec tM (tm ᵥ* WEᵀ) - WEᵀ)) (by norm_num [vecMulVec_mul, sub_mul]; /-> ⊢ Pos (10000000000000000000000 • (2 • vecMulVec tM (tm ᵥ* (WEᵀ * Cr)) - WEᵀ * Cr) - 1) -/ exact h_Cr)

theorem gen_cf (x) : M.Gen (M.cf x) := Gen.act ⟨_, rfl⟩ (h_block.1.1.2.inv unit_Cr)

theorem gen_re {c} (h : Cores c) : M.Gen (re c) := ⟨fun i => lc (c ⟨i, ·⟩) M.b, funext fun i => (congrFun (M.cd_vec (h i.1)) i.2).symm⟩

theorem ip_cf {c x} (h : Cores c) (hx : M.Gen x) (g) : M.ip (lc c x) g = (lc c x).1 * g.1 := by
  obtain ⟨v, e⟩ := hx
  --> v : Fin q → X;  e : x = M.cds v
  have : (lc c (M.cds v)).2 = 0 := Prod.snd_sum.trans (sum_eq_zero fun i _ => by have := h i.1 i.2; simp [cds_def, cd_def]; /-> i : Fin q × Fin (D + 1);  x✝ : i ∈ univ;  this : ↑i.2 < D ∨ (fun a => c (i.1, a)) i.2 = 0  ⊢ ↑i.2 = D → c i = 0 ∨ M.tl (v i.1) = 0 -/ grind)
  simp [ip, *]

@[simp] theorem act_Cr (x) : act Cr (M.cf x) = M.cds (M.gr x) := by
  have := unit_Cr.invertible
  --> this : Invertible Cr
  exact (act_mul ..).symm.trans (by simp)

local notation "⟪" a ", " b "⟫" => qf 1 (fun x y => M.J x y) a b

theorem qf_WE {c v} (h : act Wn c = M.cds v) (A : Matrix (Fin q × Fin (D + 1)) κ ℝ) (c') : qf (WEᵀ * A) M.ip c c' = qf (1 ⊗ₖ Eh) M.ip (M.cds v) (act A c') := by
  have : Ehᵀ = Eh := by simp [Eh, Ec, EB, E, Matrix.mul_assoc]
  simp [WE, h, ← kroneckerMap_transpose, this]

theorem qf_Ad {c v c' v'} (h : act Wn c = M.cds v) (h' : act Wn c' = M.cds v') : qf Ad M.ip c c' = ⟪v, M.Dgr v'⟫ := by
  rw [Ad, M.qf_WE h]; /-> ⊢ qf (kroneckerMap (fun x1 x2 => x1 * x2) 1 Eh) M.ip (M.cds v) ((act RW) c') = … -/ simp [RW, h']

theorem qf_Md {c v x v'} (h : act Wn c = M.cds v) (h' : act Wn (M.cf x) = M.cds v') : qf Md M.ip c (M.cf x) = ⟪v, M.gr x - M.Dgr v'⟫ := by
  simp [Md, M.qf_Ad h h', M1, M.qf_WE h]

theorem le_Tl {x v e} (hv : act Wn (M.cf x) = M.cds v) (he : act Wn (re tm) = M.cds e) :
    ⟪v, M.gr x⟫ + ⟪v, M.gr x - M.Dgr v⟫ + 2 * ⟪e, M.gr x - M.Dgr v⟫ ^ 2 - kf m M.J x x ≤ M.Tl x x := by
  rw [← M.qf_Md he hv, qf_re]; /-> ⊢ … + 2 * ((lc tm) ((act Md) (M.cf x))).1 ^ 2 - ((kf m M.J) x) x ≤ M.Tl x x -/ simp [Tl, Am, M.qf_Md hv hv, M1, M.qf_WE hv, qf_outer, td, sq_le_ip]

end Space
end
end CS.Stab

end

section -- Stab.Frame


/-! The frame of a node, the bounds on what it leaves of `G`, and the expansion of `kap G`. -/

namespace CS.Stab
open Finset Matrix Kronecker Lev
noncomputable section

variable {X : Type} [AddCommGroup X] [Module ℝ X]

/-- `± G + c J` has at most as many positive directions as `g` has nonzero entries. -/
def Index (J G : X → ℝ) (u : Fin 2) (c : ℝ) (g : Fin 2 → ℝ) : Prop :=
  ∃ a : Fin 2 → X →ₗ[ℝ] ℝ, ∀ x, (1 - 2 * u.1) * G x + c * J x ≤ ∑ s, g s * a s x ^ 2

theorem cross_le (u : Fin 2) (g a b : ℝ) : |2 * (1 - 2 * u.1) * g * a * b| ≤ |g| * (a ^ 2 + b ^ 2) := by
  grw [← sq_abs a, ← sq_abs b, ← two_mul_le_add_sq]; /-> ⊢ |2 * (1 - 2 * ↑↑u) * g * a * b| ≤ |g| * (2 * |a| * |b|) -/ fin_cases u <;> norm_num <;> linarith

theorem two_mul_le {r : ℝ} (h : 0 < r) (a b : ℝ) : 2 * a * b ≤ r * a ^ 2 + 1 / r * b ^ 2 := by
  field_simp; /-> ⊢ 2 * a * b * r ≤ a ^ 2 * r ^ 2 + b ^ 2 -/ linarith [sq_nonneg (r * a - b)]

variable [Lev]

@[simp] theorem pm_val : pm 0 = 1 ∧ pm 1 = -1 := by norm_num [pm]
@[simp] theorem pm_sq : ∀ u, pm u ^ 2 = 1 := by simp

namespace Space
variable (M : Space X) (w : Fin n)

def f := M.comb (un w)
abbrev φ (u) := M.J (M.f w u)
abbrev N := Nf M.J (M.φ w 0) (M.φ w 1)
def N' (x y) := M.N w x y + nu w 0 * (M.φ w 0 x * M.φ w 0 y) + nu w 1 * (M.φ w 1 x * M.φ w 1 y)
def Er (x y) := M.G w x y - ab w 0 * (M.φ w 0 x * M.φ w 0 y) - ab w 1 * (M.φ w 1 x * M.φ w 1 y)
def Et (u : Fin 2) (x y) := (mu w 0 0 + mu w 0 1)⁻¹ * (mu w 0 u.rev * M.N' w x y - pm u.rev * M.Er w x y)
abbrev Ψ := Psi m (M.φ w 0) (M.φ w 1)

def ve := act (er w) M.b
abbrev ε (u) := M.J (M.ve w u)
def mon (j : Fin _) (x) := if 0 < eM w ∧ I < j then M.ε w (ej w j) (Psi m (M.φ w 0) (M.ε w 0) 1 x) else M.φ w 0 (M.Ψ w j x)
def Xk (x y) := ∑ u, Xe w u * (M.ε w 0 x * M.ε w 0 y * (M.ε w u x * M.ε w u y))
def Hs {ι} [Fintype ι] {D} (B : Matrix ι (Fin D) ℝ) (H) (h : ℝ) (x) := letI c a := M.J (M.comb B a) x; qf H (· * ·) c c - h * M.J x x

instance : Symm (M.N' w) := by unfold N'; /-> ⊢ Symm fun x y => M.N w x y + nu w 0 * ((M.φ w 0) x * (M.φ w 0) y) + nu w 1 * ((M.φ w 1) x * (M.φ w 1) y) -/ infer_instance
instance : Symm (M.Er w) := by unfold Er; /-> ⊢ Symm fun x y => ((M.G ↑w) x) y - ab w 0 * ((M.φ w 0) x * (M.φ w 0) y) - ab w 1 * ((M.φ w 1) x * (M.φ w 1) y) -/ infer_instance
instance (u) : Symm (M.Et w u) := by unfold Et; /-> ⊢ Symm fun x y => (mu w 0 0 + mu w 0 1)⁻¹ * (mu w 0 u.rev * M.N' w x y - pm u.rev * M.Er w x y) -/ infer_instance

class Good : Prop extends M.Fits where
  index : ∀ (w : Fin n) u, Index (fun x => M.J x x) (fun x => M.G w x x) u (c1 w u) (ig w u)
  sharp : ∀ w (u : Fin 2) x, 0 < eM w → (1 - 2 * u.1) * M.G w x x ≤ M.Hs B (Mh w u) (ek w u) x

theorem f_eq (u) : M.f w u = lc (fr w u) M.b := lc_vecMul (fr w u) B _

variable [Cert] [hM : M.Good]

@[simp] theorem lc_ff (u x) : lc (ff w u) (M.cd x) = (M.φ w u x, 0) := by rw [φ, f_eq]; /-> ⊢ (lc (ff w u)) (M.cd x) = ((M.J ((lc (fr w u)) M.b)) x, 0) -/ exact M.lc_flat (h_fr w u).1.1.2 x

theorem uu_eq (u a) : uu w u a = M.φ w u (M.p a) := by rw [φ, f_eq, p_eq, M.J_vec (h_fr w u).1.1.2 (h_pt a).2]; /-> ⊢ uu w u a = fr w u ᵥ* Eh ⬝ᵥ pt a -/ rfl

theorem G2_eq (u s) : M.G w (M.f w u) (M.f w s) = G2 w u s := gram (M.G w · ·) (hM.G_eq w) ..

@[simp] theorem J_ff : ∀ u s, M.J (M.f w u) (M.f w s) = if u = s then pm u else 0 := by
  have h0 := (h_fr w 0).1.1.1; have h1 := (h_fr w 1).1.1.1
  --> h0 : 0 < fs w 0;  h1 : 0 < fs w 1
  have e0 : A2 w 0 0 = fs w 0 ^ 2 := (Real.sq_sqrt (Real.sqrt_pos.1 h0).le).symm
  have e1 : A2 w 1 1 = A2 w 0 1 ^ 2 / A2 w 0 0 - fs w 1 ^ 2 := by rw [fs, Real.sq_sqrt (Real.sqrt_pos.1 h1).le]; /-> ⊢ A2 w 1 1 = A2 w 0 1 ^ 2 / A2 w 0 0 - if ↑1 = 0 then A2 w 0 0 else A2 w 0 1 ^ 2 / A2 w 0 0 - A2 w 1 1 -/ simp
  have e2 : A2 w 1 0 = A2 w 0 1 := congrFun₂ (show (A2 w)ᵀ = A2 w by simp [A2, Eh, Ec, EB, E, Matrix.mul_assoc]) 0 1
  have e (u) : fr w u = (fs w u)⁻¹ • (fh w u - (u.1 * A2 w 0 1 / A2 w 0 0) • fh w 0) := funext fun _ => div_eq_inv_mul ..
  simp only [f_eq, M.J_vec (h_fr w _).1.1.2 (h_fr w _).1.1.2]
  --> ⊢ ∀ (u s : Fin 2), fr w u ᵥ* Eh ⬝ᵥ fr w s = if u = s then pm u else 0
  simp only [e, smul_vecMul, sub_vecMul, smul_dotProduct, dotProduct_smul, sub_dotProduct, dotProduct_sub, smul_eq_mul,
    show ∀ u s, fh w u ᵥ* Eh ⬝ᵥ fh w s = A2 w u s from fun _ _ => rfl]
  --> ⊢ ∀ (u s : Fin 2), (fs w s)⁻¹ * ((fs w u)⁻¹ * (A2 w u s - ↑↑u * A2 w 0 1 / A2 w 0 0 * A2 w 0 s) - ↑↑s * A2 w 0 1 / A2 w 0 0 * ((fs w u)⁻¹ * (A2 w u 0 - ↑↑u * A2 w 0 1 / A2 w 0 0 * A2 w 0 0))) = if u = s then pm u else 0
  simp [e0, e1, e2, -mul_eq_zero]; and_intros <;> field

section
variable {y} (hy : ∀ s, M.J (M.f w s) y = 0)
include hy

theorem J_nonpos : M.J y y ≤ 0 := M.lor y (by simp) (hy 0)

theorem Bn_le (s) : M.G w (M.f w s) y ^ 2 ≤ Bn w s * -M.J y y := by
  have h : ∀ e z, _ → _ + M.G w (M.f w s) e = 0 → _ + 2 * M.G w (M.f w s) z + (un w * H0 w * (un w)ᵀ) s s ≤ 0 := hM.H_le w (un w s)
  --> h : ∀ (e z : X), 0 < (M.J e) e → (M.J e) z + ((M.G ↑w) (M.f w s)) e = 0 → (M.J z) z + 2 * ((M.G ↑w) (M.f w s)) z + (un w * H0 w * (un w)ᵀ) s s ≤ 0
  have := discrim_le_zero (a := -M.J y y) (b := -2 * M.G w (M.f w s) y) (c := Bn w s) fun t => by
    --> t : ℝ  ⊢ 0 ≤ -(M.J y) y * (t * t) + -2 * ((M.G ↑w) (M.f w s)) y * t + Bn w s
    have := h (M.f w 0) (t • y - G2 w s 0 • M.f w 0 + G2 w s 1 • M.f w 1)
    --> this : 0 < (M.J (M.f w 0)) (M.f w 0) → (M.J (M.f w 0)) (t • y - G2 w s 0 • M.f w 0 + G2 w s 1 • M.f w 1) + ((M.G ↑w) (M.f w s)) (M.f w 0) = 0 → (M.J (t • y - G2 w s 0 • M.f w 0 + G2 w s 1 • M.f w 1)) (t • y - G2 w s 0 • M.f w 0 + G2 w s 1 • M.f w 1) + 2 * ((M.G ↑w) (M.f w s)) (t • y - G2 w s 0 • M.f w 0 + G2 w s 1 • M.f w 1) + (un w * H0 w * (un w)ᵀ) s s ≤ 0
    simp [hy, M.comm y, G2_eq] at this; rw [Bn]; /-> this : t * (t * (M.J y) y) + G2 w s 0 * G2 w s 0 + -(G2 w s 1 * G2 w s 1) + 2 * (t * ((M.G ↑w) (M.f w s)) y - G2 w s 0 * G2 w s 0 + G2 w s 1 * G2 w s 1) + (un w * H0 w * (un w)ᵀ) s s ≤ 0  ⊢ 0 ≤ … + (G2 w s 0 ^ 2 - G2 w s 1 ^ 2 - (un w * H0 w * (un w)ᵀ) s s) -/ linarith
  --> this : discrim (-(M.J y) y) (-2 * ((M.G ↑w) (M.f w s)) y) (Bn w s) ≤ 0
  rw [discrim] at this; /-> this : (-2 * ((M.G ↑w) (M.f w s)) y) ^ 2 - 4 * -(M.J y) y * Bn w s ≤ 0 -/ linarith

/-- Lehmann's argument: some vector in the span of `y` and the frame is killed by both functionals. -/
theorem lehmann (u) : pm u * M.G w y y ≤ (c1 w u + ∑ s, ig w u s * Bn w s) * -M.J y y := by
  obtain ⟨a, h⟩ := hM.index w u
  --> a : Fin 2 → X →ₗ[ℝ] ℝ
  --> h : ∀ (x : X), (1 - 2 * ↑↑u) * (fun x => ((M.G ↑w) x) x) x + c1 w u * (fun x => (M.J x) x) x ≤ ∑ s, ig w u s * (a s) x ^ 2
  let l (s) := if ig w u s = 0 then M.φ w s else a s
  obtain ⟨⟨t, c⟩, hc, h0⟩ := (Submodule.ne_bot_iff _).1 (LinearMap.ker_ne_bot_of_finrank_lt
    (f := .pi l ∘ₗ .coprod (.toSpanSingleton ℝ X y) (Fintype.linearCombination ℝ (M.f w))) (by simp))
  --> t : ℝ;  c : Fin 2 → ℝ
  --> hc : (t, c) ∈ (LinearMap.pi l ∘ₗ (LinearMap.toSpanSingleton ℝ X y).coprod (Fintype.linearCombination ℝ (M.f w))).ker
  --> h0 : (t, c) ≠ 0
  have hc (s) : l s (t • y + ∑ s, c s • M.f w s) = 0 := congrFun hc s
  have h := (h (t • y + ∑ s, c s • M.f w s)).trans_eq (sum_eq_zero fun s _ => by
    --> s : Fin 2;  x✝ : s ∈ univ  ⊢ ig w u s * (a s) (t • y + ∑ s, c s • M.f w s) ^ 2 = 0
    have := hc s; simp only [l] at this; /-> this : (if ig w u s = 0 then M.φ w s else a s) (t • y + ∑ s, c s • M.f w s) = 0 -/ split at this <;> simp [-lin_add, -lin_sum, -map_add, -Fin.sum_univ_two, *])
  --> h : (1 - 2 * ↑↑u) * (fun x => ((M.G ↑w) x) x) (t • y + ∑ s, c s • M.f w s) + c1 w u * (fun x => (M.J x) x) (t • y + ∑ s, c s • M.f w s) ≤ 0
  let g (s) := pm u * G2 w s s + c1 w u * pm s - |G2 w 0 1|
  have k (s) : letI e := g s * c s ^ 2 + 2 * t * c s * pm u * M.G w (M.f w s) y + t ^ 2 * ig w u s * (Bn w s * -M.J y y)
      0 ≤ e ∧ (t = 0 → c s ≠ 0 → 0 < e) := by
    obtain e | e := (h_ig w u s).1.eq_or_lt'
    --> e : ig w u s = 0
    · have : c s = 0 := by have := hc s; simp only [l, e] at this; /-> this : (if True then M.φ w s else a s) (t • y + ∑ s, c s • M.f w s) = 0 -/ fin_cases s <;> simpa [hy] using this
      simp [e, this]
    --> e : 0 < ig w u s
    have : 1 / ig w u s ≤ g s := (div_le_iff₀ e).2 (le_of_mul_le_mul_left (by linarith [(h_ig w u s).2]) e)
    grw [← this, ← M.Bn_le w hy]
    --> ⊢ 0 ≤ 1 / ig w u s * c s ^ 2 + … + t ^ 2 * ig w u s * ((M.G ↑w) (M.f w s)) y ^ 2 ∧ (t = 0 → c s ≠ 0 → 0 < 1 / ig w u s * c s ^ 2 + … + t ^ 2 * ig w u s * ((M.G ↑w) (M.f w s)) y ^ 2)
    refine ⟨?_, by rintro rfl h; simp [-one_div]; /-> hc✝ : (0, c) ∈ (LinearMap.pi l ∘ₗ (LinearMap.toSpanSingleton ℝ X y).coprod (Fintype.linearCombination ℝ (M.f w))).ker;  h0 : (0, c) ≠ 0;  hc : ∀ (s : Fin 2), (l s) (0 • y + ∑ s, c s • M.f w s) = 0;  h✝ : (1 - 2 * ↑↑u) * (fun x => ((M.G ↑w) x) x) (0 • y + ∑ s, c s • M.f w s) + c1 w u * (fun x => (M.J x) x) (0 • y + ∑ s, c s • M.f w s) ≤ 0;  h : c s ≠ 0  ⊢ 0 < 1 / ig w u s * c s ^ 2 -/ positivity⟩
    --> ⊢ 0 ≤ 1 / ig w u s * c s ^ 2 + 2 * t * c s * pm u * ((M.G ↑w) (M.f w s)) y + t ^ 2 * ig w u s * ((M.G ↑w) (M.f w s)) y ^ 2
    have := two_mul_le e (t * pm u * M.G w (M.f w s) y) (-c s); simp only [mul_pow, pm_sq] at this; /-> this : 2 * (t * pm u * ((M.G ↑w) (M.f w s)) y) * -c s ≤ ig w u s * (t ^ 2 * 1 * ((M.G ↑w) (M.f w s)) y ^ 2) + 1 / ig w u s * (-c s) ^ 2 -/ linarith
  have := neg_le_of_abs_le (cross_le u (G2 w 0 1) (c 0) (c 1))
  --> this : -(|G2 w 0 1| * (c 0 ^ 2 + c 1 ^ 2)) ≤ 2 * (1 - 2 * ↑↑u) * G2 w 0 1 * c 0 * c 1
  simp [hy, M.comm y, M.G_comm w y, ↓M.G_comm w (M.f w 1) (M.f w 0), G2_eq, ← pm.eq_1, g] at h this k
  --> h : pm u * (t * (t * ((M.G ↑w) y) y + (c 0 * ((M.G ↑w) (M.f w 0)) y + c 1 * ((M.G ↑w) (M.f w 1)) y)) + (c 0 * (t * ((M.G ↑w) (M.f w 0)) y + (c 0 * G2 w 0 0 + c 1 * G2 w 0 1)) + c 1 * (t * ((M.G ↑w) (M.f w 1)) y + (c 0 * G2 w 0 1 + c 1 * G2 w 1 1)))) + c1 w u * (t * (t * (M.J y) y) + (c 0 * c 0 + -(c 1 * c 1))) ≤ 0
  --> this : -(|G2 w 0 1| * (c 0 ^ 2 + c 1 ^ 2)) ≤ 2 * pm u * G2 w 0 1 * c 0 * c 1
  obtain rfl | t0 := eq_or_ne t 0
  --> hc✝ : (0, c) ∈ (LinearMap.pi l ∘ₗ (LinearMap.toSpanSingleton ℝ X y).coprod (Fintype.linearCombination ℝ (M.f w))).ker
  --> h0 : (0, c) ≠ 0;  hc : ∀ (s : Fin 2), (l s) (0 • y + ∑ s, c s • M.f w s) = 0
  --> h : pm u * (0 * (0 * ((M.G ↑w) y) y + …) + (c 0 * (0 * ((M.G ↑w) (M.f w 0)) y + (c 0 * G2 w 0 0 + c 1 * G2 w 0 1)) + c 1 * (0 * ((M.G ↑w) (M.f w 1)) y + (c 0 * G2 w 0 1 + c 1 * G2 w 1 1)))) + c1 w u * (0 * (0 * (M.J y) y) + (c 0 * c 0 + -(c 1 * c 1))) ≤ 0
  · simp [funext_iff, -not_and, not_and_or] at h0
    --> h0 : ¬c 0 = 0 ∨ ¬c 1 = 0
    exact h0.elim (fun e => by linarith [k.1.2 rfl e, k.2.1]) fun e => by linarith [k.2.2 rfl e, k.1.1]
  --> t0 : t ≠ 0
  · exact le_of_mul_le_mul_left (by rw [Fin.sum_univ_two]; linarith [k.1.1, k.2.1]) (sq_pos_iff.2 t0)

end

theorem split (x) : ∃ y, (∀ s, M.J (M.f w s) y = 0) ∧ ∃ a b : ℝ, x = y + a • M.f w 0 + b • M.f w 1 :=
  ⟨x - M.φ w 0 x • M.f w 0 + M.φ w 1 x • M.f w 1, by simp, M.φ w 0 x, -M.φ w 1 x, by module⟩

theorem N_nonneg (x) : 0 ≤ M.N w x x := by
  obtain ⟨y, hy, a, b, rfl⟩ := M.split w x
  --> y : X;  hy : ∀ (s : Fin 2), (M.J (M.f w s)) y = 0;  a b : ℝ
  --> ⊢ 0 ≤ M.N w (y + a • M.f w 0 + b • M.f w 1) (y + a • M.f w 0 + b • M.f w 1)
  simp [Nf, hy, M.comm y]; /-> ⊢ (M.J y) y ≤ 0 -/ linarith [M.J_nonpos w hy]

theorem N'_nonneg (x) : 0 ≤ M.N' w x x := by
  have := M.N_nonneg w x; have := (h_fr w 0).2; have := (h_fr w 1).2
  --> this✝¹ : 0 ≤ M.N w x x;  this✝ : 0 ≤ nu w 0;  this : 0 ≤ nu w 1
  simp only [N', ← sq]; /-> ⊢ 0 ≤ M.N w x x + nu w 0 * (M.φ w 0) x ^ 2 + nu w 1 * (M.φ w 1) x ^ 2 -/ positivity

theorem Er_le (o u x) : pm u * M.Er w x x ≤ rh w o u 0 * M.φ w 0 x ^ 2 + rh w o u 1 * M.φ w 1 x ^ 2 + mu w o u * M.N w x x := by
  have := M.N_nonneg w x
  --> this : 0 ≤ M.N w x x
  grw [← h_mu]
  --> ⊢ pm u * M.Er w x x ≤ … + (c1 w u + ∑ i0, (ig w u i0 + 1 / gap w o u i0) * Bn w i0) * M.N w x x
  obtain ⟨y, hy, a, b, rfl⟩ := M.split w x
  --> y : X;  hy : ∀ (s : Fin 2), (M.J (M.f w s)) y = 0;  a b : ℝ
  --> this : 0 ≤ M.N w (y + a • M.f w 0 + b • M.f w 1) (y + a • M.f w 0 + b • M.f w 1)
  --> ⊢ pm u * M.Er w (y + a • M.f w 0 + b • M.f w 1) (y + a • M.f w 0 + b • M.f w 1) ≤ rh w o u 0 * (M.φ w 0) (y + a • M.f w 0 + b • M.f w 1) ^ 2 + rh w o u 1 * (M.φ w 1) (y + a • M.f w 0 + b • M.f w 1) ^ 2 + … * M.N w (y + a • M.f w 0 + b • M.f w 1) (y + a • M.f w 0 + b • M.f w 1)
  have k (s a) : 2 * a * (pm u * M.G w (M.f w s) y) ≤ gap w o u s * a ^ 2 + (gap w o u s)⁻¹ * (Bn w s * -M.J y y) := by
    have := h_gap w o u s; grw [two_mul_le this, ← M.Bn_le w hy]; /-> this : 0 < gap w o u s  ⊢ gap w o u s * a ^ 2 + 1 / gap w o u s * (pm u * ((M.G ↑w) (M.f w s)) y) ^ 2 ≤ gap w o u s * a ^ 2 + (gap w o u s)⁻¹ * ((M.G ↑w) (M.f w s)) y ^ 2 -/ simp [mul_pow]
  have h := M.lehmann w hy u
  --> h : pm u * ((M.G ↑w) y) y ≤ (c1 w u + ∑ s, ig w u s * Bn w s) * -(M.J y) y
  have := le_of_abs_le (cross_le u (G2 w 0 1) a b)
  --> this : 2 * (1 - 2 * ↑↑u) * G2 w 0 1 * a * b ≤ |G2 w 0 1| * (a ^ 2 + b ^ 2)
  simp [Er, Nf, hy, M.comm y, M.G_comm w y, ↓M.G_comm w (M.f w 1) (M.f w 0), G2_eq, ← pm.eq_1, gap] at h this k ⊢
  --> h : pm u * ((M.G ↑w) y) y ≤ -((c1 w u + (ig w u 0 * Bn w 0 + ig w u 1 * Bn w 1)) * (M.J y) y)
  --> this : 2 * pm u * G2 w 0 1 * a * b ≤ |G2 w 0 1| * (a ^ 2 + b ^ 2)
  --> k : (∀ (a : ℝ), 2 * a * (pm u * ((M.G ↑w) (M.f w 0)) y) + (rh w o u 0 + pm u * (ab w 0 - G2 w 0 0) - |G2 w 0 1|)⁻¹ * (Bn w 0 * (M.J y) y) ≤ (rh w o u 0 + pm u * (ab w 0 - G2 w 0 0) - |G2 w 0 1|) * a ^ 2) ∧ ∀ (a : ℝ), 2 * a * (pm u * ((M.G ↑w) (M.f w 1)) y) + (rh w o u 1 + pm u * (ab w 1 - G2 w 1 1) - |G2 w 0 1|)⁻¹ * (Bn w 1 * (M.J y) y) ≤ (rh w o u 1 + pm u * (ab w 1 - G2 w 1 1) - |G2 w 0 1|) * a ^ 2
  --> ⊢ (long)
  linear_combination h + this + k.1 a + k.2 b

theorem Er_le' (u x) : pm u * M.Er w x x ≤ mu w 0 u * M.N' w x x := (M.Er_le w 0 u x).trans_eq (by simp [rh, N']; /-> ⊢ mu w 0 u * nu w 0 * (M.φ w 0) x ^ 2 + mu w 0 u * nu w 1 * (M.φ w 1) x ^ 2 + mu w 0 u * M.N w x x = mu w 0 u * (M.N w x x + nu w 0 * ((M.φ w 0) x * (M.φ w 0) x) + nu w 1 * ((M.φ w 1) x * (M.φ w 1) x)) -/ ring)

theorem kk_eq (k) : kk k = coef m k := by simp +contextual [kk, coef, bb, bin]

theorem Et_nonneg (u x) : 0 ≤ M.Et w u x x :=
  mul_nonneg (inv_pos.2 (add_pos (h_fr w 0).1.2 (h_fr w 1).1.2)).le (sub_nonneg.2 (M.Er_le' ..))

theorem mx_pos : 0 < ja w 0 ∧ 0 < ab w 0 := by
  have h : 0 < ja w 0 := by simp [ja]; /-> ⊢ 0 < 1 + nu w 0 -/ linarith [(h_fr w 0).2]
  exact ⟨h, (div_pos_iff_of_pos_right h).1 (h_s0 w).1.1⟩

theorem psd_sq (e : 0 < eM w) : Trial.PSD fun u v => phi w 1 * (M.N' w u v / ja w 0) ^ 2 - -pm 1 * sm w * (-M.Er w u v / ab w 0) ^ 2 + M.Xk w u v := by
  have h (u) := (h_eM w u).resolve_left e.not_ge
  --> h : ∀ (u : Fin 2), (((0 < low ∧ Jx = 2) ∧ ((0 < ek w u ∧ ek w 1 ≤ eM w) ∧ eM w * ek w 1 ≤ ep w) ∧ ek w 0 ^ 2 ≤ ep w) ∧ -1 ≤ Ae w 0 0) ∧ Pos (Mq w u - Mh w u)
  obtain ⟨⟨⟨a1, h1⟩, h2⟩, h3⟩ := (h 1).1.1.2
  --> h3 : ek w 0 ^ 2 ≤ ep w;  h2 : eM w * ek w 1 ≤ ep w;  a1 : 0 < ek w 1;  h1 : ek w 1 ≤ eM w
  have a0 := (h 0).1.1.2.1.1.1; have := (sq_nonneg _).trans h3; have s : 0 < sm w := pw_pos
  --> a0 : 0 < ek w 0;  this : 0 ≤ ep w
  have R (u) := psd_form (fun x y => (ek w 0 + ek w 1)⁻¹ * (ek w u * (M.N' w x y - M.ε w 0 x * M.ε w 0 y - M.ε w 1 x * M.ε w 1 y) -
      pm u * (M.Er w x y + eM w * (M.ε w 0 x * M.ε w 0 y) - ek w 0 * (M.ε w 1 x * M.ε w 1 y)))) (fun x => mul_nonneg (by positivity) (by
    --> u : Fin 2;  x : X
    --> ⊢ 0 ≤ ek w u * (M.N' w x x - (M.ε w 0) x * (M.ε w 0) x - (M.ε w 1) x * (M.ε w 1) x) - pm u * (M.Er w x x + eM w * ((M.ε w 0) x * (M.ε w 0) x) - ek w 0 * ((M.ε w 1) x * (M.ε w 1) x))
    have a := hM.sharp w u x e; have b := (h u).2.tensor (· * ·) mul_self_nonneg (M.J.flip x <| M.b ·)
    --> a : (1 - 2 * ↑↑u) * ((M.G ↑w) x) x ≤ M.Hs B (Mh w u) (ek w u) x
    --> b : 0 ≤ qf (Mq w u - Mh w u) (fun x1 x2 => x1 * x2) (fun x_1 => ((LinearMap.flip M.J) x) (M.b x_1)) fun x_1 => ((LinearMap.flip M.J) x) (M.b x_1)
    simp only [Mq, qf_sub, qf_conj, qf_diag, ← map_act] at b
    --> b : 0 ≤ ∑ x_1, (ek w u * (pm x_1 + nu w x_1) + pm u * ab w x_1) * (((LinearMap.flip M.J) x) ((act (fr w)) M.b x_1) * ((LinearMap.flip M.J) x) ((act (fr w)) M.b x_1)) - ∑ x_1, (ek w u + pm u * if ↑x_1 = 0 then eM w else -ek w 0) * (((LinearMap.flip M.J) x) ((act (er w)) M.b x_1) * ((LinearMap.flip M.J) x) ((act (er w)) M.b x_1)) - qf (Mh w u) (fun x1 x2 => x1 * x2) … …
    simp [Hs, Space.b, act_apply, N', Nf, Er, φ, ε, f_eq, ve, ← pm.eq_1] at a b ⊢; linarith)) id
  --> R : ∀ (u : Fin 2), Trial.PSD fun u_1 v => (ek w 0 + ek w 1)⁻¹ * (ek w u * (M.N' w (id u_1) (id v) - (M.ε w 0) (id u_1) * (M.ε w 0) (id v) - (M.ε w 1) (id u_1) * (M.ε w 1) (id v)) - pm u * (M.Er w (id u_1) (id v) + eM w * ((M.ε w 0) (id u_1) * (M.ε w 0) (id v)) - ek w 0 * ((M.ε w 1) (id u_1) * (M.ε w 1) (id v))))
  have E (u) := Trial.psd_rank_one (M.ε w u); have P := (E 1).add (R 1)
  --> E : ∀ (u : Fin 2), Trial.PSD fun a b => (M.ε w u) a * (M.ε w u) b
  --> P : Trial.PSD fun a b => (M.ε w 1) a * (M.ε w 1) b + (ek w 0 + ek w 1)⁻¹ * (ek w 1 * (M.N' w (id a) (id b) - (M.ε w 0) (id a) * (M.ε w 0) (id b) - (M.ε w 1) (id a) * (M.ε w 1) (id b)) - pm 1 * (M.Er w (id a) (id b) + eM w * ((M.ε w 0) (id a) * (M.ε w 0) (id b)) - ek w 0 * ((M.ε w 1) (id a) * (M.ε w 1) (id b))))
  have k {c} (h : 0 ≤ c) {A B : X → X → ℝ} (a : Trial.PSD A) (b : Trial.PSD B) : Trial.PSD fun u v => sm w / ab w 0 ^ 2 * c * (A u v * B u v) := by
    rw [← Real.mul_self_sqrt (x := _ * c) (by positivity)]; /-> ⊢ Trial.PSD fun u v => √(sm w / ab w 0 ^ 2 * c) * √(sm w / ab w 0 ^ 2 * c) * (A u v * B u v) -/ exact (Trial.psd_rank_one _).mul (a.mul b)
  refine (congrArg Trial.PSD ?_).mp <| (k (c := 2 * (ep w + eM w * ek w 0)) (by positivity) (E 0) (R 1)).add <|
    (k (c := 2 * (ep w - eM w * ek w 1)) (by linarith) (E 0) (R 0)).add <| (k (sub_nonneg.2 h3) P P).add <|
    (k (c := ep w - ek w 1 * ek w 1) (by nlinarith only [a1, h1, h2]) (R 0) (R 0)).add (k (c := 2 * (ep w + ek w 0 * ek w 1)) (by positivity) P (R 0))
  obtain ⟨_, _⟩ := mx_pos w
  --> left✝ : 0 < ja w 0;  right✝ : 0 < ab w 0  ⊢ (long)
  ext; simp [Xk, Xe, ep, s0]; /-> x✝¹ x✝ : X  ⊢ (long) -/ field

theorem expand' {k l c r x s} (hr : ph w (-pm s) (k + 1) l c ≤ r) (hx : Adm m M.J (M.φ w 0) x) (E : X → X → ℝ)
    (hE : c = 0 ∧ E = 0 ∨ c = 1 ∧ Trial.PSD fun u v => r * (M.N' w u v / ja w 0) ^ 2 - -pm s * sm w * (-M.Er w u v / ab w 0) ^ 2 + E u v) :
    pm s * kf m (M.G w) x x + r * kf m M.J x x ≤ ∑ j ∈ range (k + 1), Qe w r s j * M.φ w 0 (M.Ψ w j x) ^ 2 +
      pw (ja w 0) m * (1 - m) / 2 * Trial.bil (fun u v => pw (M.φ w 0 u) m * pw (M.φ w 0 v) m * E ((M.φ w 0 u)⁻¹ • u) ((M.φ w 0 v)⁻¹ • v)) x x +
      ∑ i ∈ range l, (pm s * lw w i * M.Er w (M.Ψ w i x) (M.Ψ w i x) - fn w r i * M.N' w (M.Ψ w i x) (M.Ψ w i x)) := by
  obtain ⟨⟨hs, j1⟩, ht⟩ := h_s0 w
  --> ht : (((0 ≤ s1 w ∧ s1 w ≤ 1) ∧ 0 ≤ mx w 0) ∧ mx w 0 ≤ mx w 1) ∧ mx w 1 ≤ 1;  hs : 0 < s0 w
  --> j1 : 0 < ja w 1
  obtain ⟨j0, a0⟩ := mx_pos w
  --> j0 : 0 < ja w 0;  a0 : 0 < ab w 0
  have := add_pos (h_fr w 0).1.2 (h_fr w 1).1.2
  --> this : 0 < mu w 0 0 + mu w 0 1
  have e1 (u v) : M.Et w 1 u v + M.Et w 0 u v = M.N' w u v ∧ s0 w * (mx w 1 * M.Et w 1 u v - mx w 0 * M.Et w 0 u v) = -M.Er w u v := by
    simp [Et, mx]; /-> ⊢ (mu w 0 0 + mu w 0 1)⁻¹ * (mu w 0 0 * M.N' w u v - M.Er w u v) + (mu w 0 0 + mu w 0 1)⁻¹ * (mu w 0 1 * M.N' w u v + M.Er w u v) = M.N' w u v ∧ s0 w * (mu w 0 1 / s0 w * ((mu w 0 0 + mu w 0 1)⁻¹ * (mu w 0 0 * M.N' w u v - M.Er w u v)) - mu w 0 0 / s0 w * ((mu w 0 0 + mu w 0 1)⁻¹ * (mu w 0 1 * M.N' w u v + M.Er w u v))) = -M.Er w u v -/ constructor <;> field
  have e2 : s0 w * ja w 0 = ab w 0 ∧ s0 w * s1 w * ja w 1 = ab w 1 := by simp only [s1, s0]; /-> ⊢ ab w 0 / ja w 0 * ja w 0 = ab w 0 ∧ ab w 0 / ja w 0 * (ab w 1 / ja w 1 / (ab w 0 / ja w 0)) * ja w 1 = ab w 1 -/ constructor <;> field
  have e3 (u v) : ab w 0 * (M.φ w 0 u * M.φ w 0 v) - -ab w 1 * (M.φ w 1 u * M.φ w 1 v) - -M.Er w u v = M.G w u v ∧
      ja w 0 * (M.φ w 0 u * M.φ w 0 v) - ja w 1 * (M.φ w 1 u * M.φ w 1 v) - M.N' w u v = M.J u v := by simp [Er, N', Nf, ja]; /-> ⊢ … + ab w 1 * ((M.φ w 1) u * (M.φ w 1) v) - (ab w 1 * ((M.φ w 1) u * (M.φ w 1) v) - (((M.G ↑w) u) v - ab w 0 * ((M.φ w 0) u * (M.φ w 0) v))) = ((M.G ↑w) u) v ∧ (1 + nu w 0) * ((M.φ w 0) u * (M.φ w 0) v) - (1 + -nu w 1) * ((M.φ w 1) u * (M.φ w 1) v) - ((M.φ w 0) u * (M.φ w 0) v - (M.φ w 1) u * (M.φ w 1) v - (M.J u) v + nu w 0 * ((M.φ w 0) u * (M.φ w 0) v) + nu w 1 * ((M.φ w 1) u * (M.φ w 1) v)) = (M.J u) v -/ and_intros <;> ring
  have h := rest_le (J := k) (I := l) (r := -pm s) _ (M.φ w 1) hx.2 hM.m_lt _ _ (M.Et_nonneg w 1) (M.Et_nonneg w 0) j0 j1 hs ht
    (fun _ h => (hx.1 h).1) (fun u hu => by linarith [(hx.1 hu).2, e1 u u, e3 u u]) hr E (by simpa only [e1, e2, sm] using hE)
  --> h : -pm s * rest m (k + 1) l (M.φ w 0) (M.φ w 1) (s0 w * ja w 0) (-(s0 w * s1 w * ja w 1)) (fun u v => s0 w * (mx w 1 * M.Et w 1 u v - mx w 0 * M.Et w 0 u v)) x ≤ r * rest m (k + 1) l (M.φ w 0) (M.φ w 1) (ja w 0) (ja w 1) (fun u v => M.Et w 1 u v + M.Et w 0 u v) x + pw (ja w 0) m * (1 - m) / 2 * Trial.bil (fun u v => pw ((M.φ w 0) u) m * pw ((M.φ w 0) v) m * E (((M.φ w 0) u)⁻¹ • u) (((M.φ w 0) v)⁻¹ • v)) x x
  generalize Trial.bil _ x x = z at h
  --> z : ℝ;  h : … ≤ … + pw (ja w 0) m * (1 - m) / 2 * z  ⊢ … ≤ … + pw (ja w 0) m * (1 - m) / 2 * z + …
  simp only [e1, e2, rest, e3, trunc, ← wv.eq_1 w, Trial.bil, ← kf_def] at h
  simp only [Qe, lw, fn, kk_eq, show bb = bin m from rfl, mul_add, add_mul, mul_left_comm (coef ..), mul_assoc, sum_add_distrib, sum_sub_distrib, ← Finset.mul_sum]
  simp only [mul_left_comm (coef ..), mul_assoc, mul_neg, sum_neg_distrib] at h
  linear_combination h

theorem expand {k l r x s} (hr : ph w (-pm s) (k + 1) l 0 ≤ r) (hx : Adm m M.J (M.φ w 0) x) :
    pm s * kf m (M.G w) x x + r * kf m M.J x x ≤ ∑ j ∈ range (k + 1), Qe w r s j * M.φ w 0 (M.Ψ w j x) ^ 2 +
      ∑ i ∈ range l, (pm s * lw w i * M.Er w (M.Ψ w i x) (M.Ψ w i x) - fn w r i * M.N' w (M.Ψ w i x) (M.Ψ w i x)) := by
  simpa [Trial.bil] using M.expand' w hr hx 0 (by simp)

theorem expand_phi {x} (s) (hx : Adm m M.J (M.φ w 0) x) : pm s * kf m (M.G w) x x + phi w s * kf m M.J x x ≤ ∑ j, Qj w s j * M.mon w j x ^ 2 +
      ∑ i ∈ range I, (pm s * lw w i * M.Er w (M.Ψ w i x) (M.Ψ w i x) - fn w (phi w s) i * M.N' w (M.Ψ w i x) (M.Ψ w i x)) := by
  have h := (h_cp w s).1.1
  --> h : (if 0 < eM w then ph w (-pm s) (I + 1) I ↑s else ph w (-pm s) (I + Jx + 1) I 0) ≤ phi w s
  split_ifs at h with e
  swap; /-> e : ¬0 < eM w;  h : ph w (-pm s) (I + Jx + 1) I 0 ≤ phi w s -/ simpa [Qj, mon, e, sum_range] using M.expand w h hx
  --> e : 0 < eM w;  h : ph w (-pm s) (I + 1) I ↑s ≤ phi w s
  refine (M.expand' w h hx (s.1 • M.Xk w) (by fin_cases s <;> [simp; simpa using M.psd_sq w e])).trans_eq (congrArg (· + _) ?_)
  --> ⊢ ∑ j ∈ range (I + 1), Qe w (phi w s) s j * (M.φ w 0) ((M.Ψ w j) x) ^ 2 + pw (ja w 0) m * (1 - m) / 2 * Trial.bil (fun u v => pw ((M.φ w 0) u) m * pw ((M.φ w 0) v) m * (↑s • M.Xk w) (((M.φ w 0) u)⁻¹ • u) (((M.φ w 0) v)⁻¹ • v)) x x = ∑ j, Qj w s j * M.mon w j x ^ 2
  let c := pw (ja w 0) m * (1 - m) / 2; let F (u) := Xe w u * M.ε w u (Psi m (M.φ w 0) (M.ε w 0) 1 x) ^ 2
  trans ∑ j ∈ range (I + Jx + 1), if I < j then c * (s.1 * F (.ofNat 2 (j - (I + 1)))) else Qe w (phi w s) s j * M.φ w 0 (M.Ψ w j x) ^ 2
  swap; rw [sum_range]; congr! 1; simp only [Qj, mon, e, true_and, F, c, ej, Fin.ofNat]; /-> x✝ : Fin (I + Jx + 1);  a✝ : x✝ ∈ univ  ⊢ (long) -/ split <;> ring
  --> ⊢ … = ∑ j ∈ range (I + Jx + 1), if I < j then c * (↑↑s * F (Fin.ofNat 2 (j - (I + 1)))) else Qe w (phi w s) s j * (M.φ w 0) ((M.Ψ w j) x) ^ 2
  rw [((h_eM w 0).resolve_left e.not_ge).1.1.1.2, add_right_comm, sum_range_add _ (I + 1), sum_ite_of_false (s := range (I + 1)) (by simp)]
  --> ⊢ … = ∑ x_1 ∈ range (I + 1), Qe w (phi w s) s x_1 * (M.φ w 0) ((M.Ψ w x_1) x) ^ 2 + ∑ x_1 ∈ range 2, if I < I + 1 + x_1 then c * (↑↑s * F (Fin.ofNat 2 (I + 1 + x_1 - (I + 1)))) else Qe w (phi w s) s (I + 1 + x_1) * (M.φ w 0) ((M.Ψ w (I + 1 + x_1)) x) ^ 2
  simp only [show ∀ j, I < I + 1 + j by omega, if_true, ← Finset.mul_sum]; congr 2
  --> ⊢ … = ↑↑s * ∑ i ∈ range 2, F (Fin.ofNat 2 (I + 1 + i - (I + 1)))
  simp only [F, map_Psi, sq, ← Trial.avg_mul_const x _ (Trial.avg x _)]
  --> ⊢ … = ↑↑s * ∑ x_1 ∈ range 2, Xe w (Fin.ofNat 2 (I + 1 + x_1 - (I + 1))) * Trial.avg x fun a => mono m (M.φ w 0) (M.ε w 0) 1 a * (M.ε w (Fin.ofNat 2 (I + 1 + x_1 - (I + 1)))) a * Trial.avg x fun u => mono m (M.φ w 0) (M.ε w 0) 1 u * (M.ε w (Fin.ofNat 2 (I + 1 + x_1 - (I + 1)))) u
  simp only [← Trial.avg_const_mul, ← Trial.avg_sum]
  --> ⊢ … = Trial.avg x fun a => Trial.avg x fun a_1 => ↑↑s * ∑ i ∈ range 2, Xe w (Fin.ofNat 2 (I + 1 + i - (I + 1))) * (mono m (M.φ w 0) (M.ε w 0) 1 a * (M.ε w (Fin.ofNat 2 (I + 1 + i - (I + 1)))) a * (mono m (M.φ w 0) (M.ε w 0) 1 a_1 * (M.ε w (Fin.ofNat 2 (I + 1 + i - (I + 1)))) a_1))
  refine avg_supp fun u hu => avg_supp fun v hv => ?_
  --> u : X;  hu : u ∈ x.support;  v : X;  hv : v ∈ x.support
  --> ⊢ … u v = ↑↑s * ∑ i ∈ range 2, … * (mono m (M.φ w 0) (M.ε w 0) 1 u * … u * (mono m (M.φ w 0) (M.ε w 0) 1 v * … v))
  simp [sum_range_succ, Xk, mono, pw_pred (hx.1 hu).1, pw_pred (hx.1 hv).1]; ring

end Space
end
end CS.Stab

end

section -- Stab.Node


/-! The monomials of one node are projected on the dictionary. `Tl` pays for the residuals. -/

namespace CS.Stab.Space
open Finset Matrix Kronecker Lev
noncomputable section

variable {ι κ X : Type} [AddCommGroup X] [Module ℝ X] [Fintype ι] [Fintype κ]

theorem act_re (A : Matrix ι κ ℝ) (a) : act A (re a) = re (X := X) (A *ᵥ a) := funext fun _ => lc_re ..

variable [Lev] (M : Space X) (w : Fin n) {x : X →₀ ℝ}

abbrev In := Adm m M.J
abbrev Ψs := Psis m (M.φ w 0) (M.φ w 1) (I + Jx)
abbrev DΨ := DPsis m (M.φ w 0) (M.φ w 1) M.p (I + Jx)

def slack (s x y) := qf (Ds w s) M.ip (M.cf x) (M.cf y) + ((1 + 1 / xy) * bq w + ∑ j, fl w s j) * M.Tl x y -
  ∑ u, qf (Tq w s u) (M.Et w u) (act Wt (M.gr x)) (act Wt (M.gr y)) - (pm s * kf m (M.G w) x y + phi w s * kf m M.J x y)

theorem lc_row {A : Matrix (ι × Fin (D + 1)) κ ℝ} {c y} (h : act A c = M.cds y) (a : _ → ℝ) (j) :
    lc (fun x => ∑ b, a b * A (j, b) x) c = lc a (M.cd (y j)) := (lc_vecMul a (A ⟨j, ·⟩) c).trans congr(lc a ($h ⟨j, ·⟩))

variable [Cert] [hM : M.Good]

local notation "⟪" a ", " b "⟫" => qf 1 (fun x y => M.J x y) a b

theorem p_mem (a) : M.p a ∈ Cone M.J (M.φ w 0) := ⟨M.uu_eq w 0 a ▸ h_uu w a, M.p_pos a⟩

theorem adm (h : M.In (M.J (M.p 0)) x) : M.In (M.φ w 0) x :=
  ⟨fun _ e => ⟨M.cone (M.p_pos 0) ⟨M.comm .. ▸ (M.p_mem w 0).1, by simp⟩ (h.1 e), (h.1 e).2⟩, h.2⟩

@[simp] theorem act_Ps (v) : act (Ps w) (M.cds v) = M.cds (M.DΨ w v) :=
  (M.act_jet (va w) (fun j a => (up w a / uu w 0 a) • (((m - 1) * tt w a ^ j.1) • ff w 0 + (j * tt w a ^ (j.1 - 1)) • (ff w 1 - tt w a • ff w 0)))
    (φ := fun j a => dmono m (M.φ w 0) (M.φ w 1) j (M.p a)) (by simp [dmono, up, tt, M.uu_eq]) v).trans
    (congrArg _ (funext (by simp [DPsis, DPsi_def, mono, va, up, tt, M.uu_eq])))

@[simp] theorem lc_ef (u x) : lc (ef w u) (M.cd x) = (M.ε w u x, 0) := (lc_vecMul (er w u) Ec _).trans (by rw [act_Ec, lc_re]; /-> ⊢ (er w u ⬝ᵥ fun a => (M.J (M.b a)) x, 0) = ((M.ε w u) x, 0) -/ simp [ε, ve, act_def, dotProduct])

theorem ε_vec (u) {c} (h : Core c) : ef w u ⬝ᵥ c = M.ε w u (lc c M.b) := by simpa [M.cd_vec h, -lc_ef] using M.lc_ef w u (lc c M.b)

theorem has_mon (j) : ∃ ξ, ∃ Φ : (Fin (I + Jx + 1) → X) →ₗ[ℝ] ℝ, (∀ t : ℝ, Has m M.J (M.φ w 0) ξ (t • Φ) (kj w j * (t * t))) ∧
    (∀ x, Φ (Psis m (M.φ w 0) ξ _ x) = M.mon w j x) ∧ ∀ v, Φ (DPsis m (M.φ w 0) ξ M.p _ v) = (lc (O0 w j ·) (M.cds v)).1 := by
  by_cases e : 0 < eM w ∧ I < j <;> simp only [kj, mon, O0, of_apply, e, and_self, if_true, if_false]
  swap; exact ⟨M.φ w 1, M.φ w 0 ∘ₗ .proj j, fun t => by
    --> e : ¬(0 < eM w ∧ I < ↑j);  t : ℝ
    --> ⊢ Has m M.J (M.φ w 0) (M.φ w 1) (t • M.φ w 0 ∘ₗ LinearMap.proj j) (ki j * (t * t))
    simpa [Pi.single_apply, ki, show bb = bin m from rfl] using has_of hM.m_lt (M.N_nonneg w) (Pi.single j t) Fin.elim0 (t • M.φ w 0 ∘ₗ .proj j) (by simp [Pi.single_apply]),
    fun _ => rfl, fun v => congr($((M.lc_row (M.act_Ps w v) ..).trans (M.lc_ff ..)).1).symm⟩
  --> e : 0 < eM w ∧ I < ↑j
  --> ⊢ ∃ ξ Φ, (∀ (t : ℝ), Has m M.J (M.φ w 0) ξ (t • Φ) ((Ae w (ej w j) (ej w j) - Ae w 0 (ej w j) ^ 2) / (1 - m) * (t * t))) ∧ (∀ (x : X →₀ ℝ), Φ ((Psis m (M.φ w 0) ξ (I + Jx)) x) = (M.ε w (ej w j)) ((Psi m (M.φ w 0) (M.ε w 0) 1) x)) ∧ ∀ (v : Fin q → X), … = ((lc fun x => Oq w (ej w j) x.1 x.2) (M.cds v)).1
  obtain ⟨⟨⟨⟨-, _⟩, -⟩, h⟩, -⟩ := (h_eM w 0).resolve_left e.1.not_ge
  --> h : -1 ≤ Ae w 0 0;  right✝ : Jx = 2
  have A (u s) : Ae w u s = M.ε w u (M.ve w s) := (gram (M.J · ·) M.Ec_eq ..).symm
  have U (u a) : eu w u a = M.ε w u (M.p a) := M.p_eq a ▸ M.ε_vec w u (h_pt a).2
  have o (u) : M.J (M.f w 0) (M.ve w u) = 0 := by
    rw [ve, act_apply, show er w u = eh w u - (eh w u ⬝ᵥ fr w 0 ᵥ* Eh) • fr w 0 from rfl]
    --> ⊢ (M.J (M.f w 0)) ((lc (eh w u - (eh w u ⬝ᵥ fr w 0 ᵥ* Eh) • fr w 0)) M.b) = 0
    simp [← f_eq]; /-> ⊢ (M.J (M.f w 0)) ((lc (eh w u)) M.b) - eh w u ⬝ᵥ fr w 0 ᵥ* Eh = 0 -/ rw [f_eq, M.J_vec (h_fr w 0).1.1.2 (h_eh w u), dotProduct_comm, sub_self]
  generalize ej w j = u
  --> u : Fin 2
  --> ⊢ ∃ ξ Φ, (∀ (t : ℝ), Has m M.J (M.φ w 0) ξ (t • Φ) ((Ae w u u - Ae w 0 u ^ 2) / (1 - m) * (t * t))) ∧ (∀ (x : X →₀ ℝ), Φ ((Psis m (M.φ w 0) ξ (I + Jx)) x) = (M.ε w u) ((Psi m (M.φ w 0) (M.ε w 0) 1) x)) ∧ ∀ (v : Fin q → X), … = ((lc fun x => Oq w u x.1 x.2) (M.cds v)).1
  refine ⟨M.ε w 0, M.ε w u ∘ₗ .proj ⟨1, by omega⟩, fun t => ?_, fun _ => rfl, fun v => ?_⟩
  --> t : ℝ  ⊢ Has m M.J (M.φ w 0) (M.ε w 0) (t • M.ε w u ∘ₗ LinearMap.proj ⟨1, ⋯⟩) …
  · have m1 := hM.m_lt
    --> m1 : m < 1
    convert has_of (J := M.J) (n := M.φ w 0) (ξ := M.ε w 0) (k := I + Jx) m1 (fun x => ?_) (Pi.single ⟨2, by omega⟩ (-t * Ae w 0 u)) ![0, t • M.ve w u] _ fun Ψ h => ?_
    --> ⊢ (Ae w u u - Ae w 0 u ^ 2) / (1 - m) * (t * t) = ∑ j_1, (m - ↑↑j_1) / bin m ↑j_1 * (Pi.single ⟨2, ⋯⟩ (-t * Ae w 0 u) j_1 * Pi.single ⟨2, ⋯⟩ (-t * Ae w 0 u) j_1) - ∑ i, (bin m ↑i)⁻¹ * Nf M.J (M.φ w 0) (M.ε w 0) (![0, t • M.ve w u] i) (![0, t • M.ve w u] i)
    · have : 0 < 1 - m := by linarith
      have : 0 < 2 - m := by linarith
      norm_num [Pi.single_apply, bin, prod_range_succ, Nf, o, A]; /-> ⊢ ((M.ε w u) (M.ve w u) - (M.ε w 0) (M.ve w u) ^ 2) / (1 - m) * (t * t) = (m - 2) / ((1 - m) * (1 - m / 2)) * (t * (M.ε w 0) (M.ve w u) * (t * (M.ε w 0) (M.ve w u))) - (1 - m)⁻¹ * (-(t * (M.ε w 0) (M.ve w u) * (t * (M.ε w 0) (M.ve w u))) - t * (t * (M.J (M.ve w u)) (M.ve w u))) -/ field
    --> x : X  ⊢ 0 ≤ Nf M.J (M.φ w 0) (M.ε w 0) x x
    · have := M.lor (e := M.f w 0) (x - M.φ w 0 x • M.f w 0 + M.ε w 0 x • M.ve w 0) (by simp) (by simp [o])
      --> this : (M.J (x - (M.φ w 0) x • M.f w 0 + (M.ε w 0) x • M.ve w 0)) (x - (M.φ w 0) x • M.f w 0 + (M.ε w 0) x • M.ve w 0) ≤ 0
      simp [o, M.comm x (M.f ..), M.comm x (M.ve ..), M.comm (M.ve ..) (M.f ..), ← A, Nf] at this ⊢; /-> this : (M.J x) x - (M.φ w 0) x * (M.J (M.f w 0)) x + (M.ε w 0) x * (M.J (M.ve w 0)) x + (M.ε w 0) x * ((M.J (M.ve w 0)) x + (M.ε w 0) x * Ae w 0 0) ≤ 0  ⊢ (M.J x) x ≤ (M.φ w 0) x * (M.φ w 0) x - (M.ε w 0) x * (M.ε w 0) x -/ linear_combination this + M.ε w 0 x ^ 2 * h
    --> Ψ : ℕ → X;  h : ∀ (i : ℕ), (M.ε w 0) (Ψ i) = (M.φ w 0) (Ψ (i + 1))
    --> ⊢ (… fun x => Ψ ↑x) = ∑ j_1, Pi.single ⟨2, ⋯⟩ (-t * Ae w 0 u) j_1 * (M.φ w 0) (Ψ ↑j_1) - ∑ i, Nf M.J (M.φ w 0) (M.ε w 0) (![0, t • M.ve w u] i) (Ψ ↑i)
    · simp [Pi.single_apply, Nf, o, A, ← h 1]
  --> v : Fin q → X
  --> ⊢ (M.ε w u ∘ₗ LinearMap.proj ⟨1, ⋯⟩) ((DPsis m (M.φ w 0) (M.ε w 0) M.p (I + Jx)) v) = …
  trans ∑ a, (lc (Oq w u a) (M.cd (v a))).1
  --> ⊢ … = ∑ a, ((lc (Oq w u a)) (M.cd (v a))).1
  · simp only [Oq, lc_add, lc_smul, lc_ef, lc_ff, U, up, M.uu_eq]
    --> ⊢ … = ∑ x, ((pw ((M.φ w 0) (M.p x)) (m - 1) / (M.φ w 0) (M.p x)) • ((M.ε w 0) (M.p x) • ((M.ε w u) (v x), 0) + (M.ε w u) (M.p x) • (((M.ε w 0) (v x), 0) + ((m - 2) * (M.ε w 0) (M.p x) / (M.φ w 0) (M.p x)) • ((M.φ w 0) (v x), 0)))).1
    exact (congrArg _ (DPsi_def ..)).trans ((lin_sum (M.ε w u) ..).trans (sum_congr rfl fun _ _ => by simp [mono, dmono]; /-> x✝¹ : Fin q;  x✝ : x✝¹ ∈ univ  ⊢ (long) -/ ring))
  --> ⊢ ∑ a, ((lc (Oq w u a)) (M.cd (v a))).1 = ((lc fun x => Oq w u x.1 x.2) (M.cds v)).1
  · simp only [lc_def, Fintype.sum_prod_type, Prod.fst_sum, cds_def]

@[simp] theorem act_ff (x) : act (ff w) (M.cd x) = re (M.φ w · x) := funext fun _ => M.lc_ff ..

@[simp] theorem qf_N (x y) : qf (N0 w) M.ip (M.cd x) (M.cd y) = M.N w x y ∧ qf (Nc w) M.ip (M.cd x) (M.cd y) = M.N' w x y ∧
    qf (Gc w) M.ip (M.cd x) (M.cd y) = M.G w x y - M.Er w x y := by simp [N0, Nc, Gc, qf_diag, ip, re, N', Nf, Er]; and_intros <;> ring

theorem sum_Et (C : Matrix ι κ ℝ) (x y) : ∑ u, qf C (M.Et w u) x y = qf C (M.N' w) x y ∧
    ∑ u, pm u * mu w 0 u * qf C (M.Et w u) x y = qf C (M.Er w) x y := by
  have := add_pos (h_fr w 0).1.2 (h_fr w 1).1.2
  --> this : 0 < mu w 0 0 + mu w 0 1
  unfold Et; simp only [qf_fun_mul, qf_fun_sub]; simp; /-> ⊢ (mu w 0 0 + mu w 0 1)⁻¹ * (mu w 0 1 * qf C (M.N' w) x y + qf C (M.Er w) x y) + (mu w 0 0 + mu w 0 1)⁻¹ * (mu w 0 0 * qf C (M.N' w) x y - qf C (M.Er w) x y) = qf C (M.N' w) x y ∧ mu w 0 0 * ((mu w 0 0 + mu w 0 1)⁻¹ * (mu w 0 1 * qf C (M.N' w) x y + qf C (M.Er w) x y)) + -(mu w 0 1 * ((mu w 0 0 + mu w 0 1)⁻¹ * (mu w 0 0 * qf C (M.N' w) x y - qf C (M.Er w) x y))) = qf C (M.Er w) x y -/ constructor <;> field

variable (hx : M.In (M.J (M.p 0)) x)
include hx

theorem master {ξ Φ Γ v e} (h : Has m M.J (M.φ w 0) ξ Φ Γ) (hv : act Wn (M.cf x) = M.cds v) (he : act Wn (re tm) = M.cds e) (f) : letI A := DPsis m (M.φ w 0) ξ M.p (I + Jx)
    2 * (Φ (Psis m (M.φ w 0) ξ _ x - A v) - ⟪f, M.gr x - M.Dgr v⟫) + ⟪f, M.Dgr f⟫ - 2 * Φ (A f) + Γ - 2 * (Φ (A e) - ⟪f, M.Dgr e⟫) ^ 2 ≤ M.Tl x x :=
  (h.le (M.adm w hx) (M.p_mem w) (fun a _ => M.cone (by simp) (M.p_mem w a)) v f e
    (by simpa [← M.qf_Ad he he, qf_re, act_re, dotProduct_mulVec] using h_tm)).trans (M.le_Tl hv he)

theorem pure (j t) : 2 * t * (M.mon w j x - (lc (Pat w j) (M.cf x)).1) - t ^ 2 * eb w j ≤ M.Tl x x := by
  obtain ⟨v, hv⟩ := (M.gen_cf x).act h_block.1.1.1
  --> v : Fin q → X;  hv : (act Wn) (M.cf x) = M.cds v
  obtain ⟨e, he⟩ := (M.gen_re h_block.1.2).act h_block.1.1.1
  --> e : Fin q → X;  he : (act Wn) (re tm) = M.cds e
  obtain ⟨f, hf⟩ := (M.gen_re (h_eb w j).1.2).act h_block.1.1.1
  --> f : Fin q → X;  hf : (act Wn) (re (cj w j)) = M.cds f
  obtain ⟨ξ, Φ, h, h1, h2⟩ := M.has_mon w j
  --> ξ : X →ₗ[ℝ] ℝ;  Φ : (Fin (I + Jx + 1) → X) →ₗ[ℝ] ℝ
  --> h : ∀ (t : ℝ), Has m M.J (M.φ w 0) ξ (t • Φ) (kj w j * (t * t))
  --> h1 : ∀ (x : X →₀ ℝ), Φ ((Psis m (M.φ w 0) ξ (I + Jx)) x) = M.mon w j x
  --> h2 : ∀ (v : Fin q → X), Φ ((DPsis m (M.φ w 0) ξ M.p (I + Jx)) v) = ((lc fun x => O0 w j x) (M.cds v)).1
  have o {c v} (h : act Wn c = M.cds v) : _ = (lc (Oe w j) c).1 := (h2 v).trans (h ▸ congr($(lc_vecMul (O0 w j) Wn c).1).symm)
  --> o : ∀ {c : Fin q × Fin (D + 1) → ℝ × X} {v : Fin q → X}, (act Wn) c = M.cds v → Φ ((DPsis m (M.φ w 0) ξ M.p (I + Jx)) v) = ((lc (Oe w j)) c).1
  have := M.master w hx (h t) hv he (t • f)
  --> this : 2 * ((t • Φ) ((Psis m (M.φ w 0) ξ (I + Jx)) x - (DPsis m (M.φ w 0) ξ M.p (I + Jx)) v) - qf 1 (fun x y => (M.J x) y) (t • f) (M.gr x - M.Dgr v)) + qf 1 (fun x y => (M.J x) y) (t • f) (M.Dgr (t • f)) - 2 * (t • Φ) ((DPsis m (M.φ w 0) ξ M.p (I + Jx)) (t • f)) + kj w j * (t * t) - 2 * ((t • Φ) ((DPsis m (M.φ w 0) ξ M.p (I + Jx)) e) - qf 1 (fun x y => (M.J x) y) (t • f) (M.Dgr e)) ^ 2 ≤ M.Tl x x
  simp only [lin_smul, qf_hom, ← M.qf_Md hf hv, ← M.qf_Ad hf hf, ← M.qf_Ad hf he] at this
  --> this : 2 * (… - t * qf Md M.ip (re (cj w j)) (M.cf x)) + t * (t * qf Ad M.ip (re (cj w j)) (re (cj w j))) - 2 * t • (t • Φ) ((DPsis m (M.φ w 0) ξ M.p (I + Jx)) f) + kj w j * (t * t) - 2 * (… - t * qf Ad M.ip (re (cj w j)) (re tm)) ^ 2 ≤ M.Tl x x
  simp [qf_re, act_re, o hv, o he, o hf, dotProduct_mulVec, h1] at this
  --> this : 2 * (t * M.mon w j x - t * ((lc (Oe w j)) (M.cf x)).1 - t * ((lc (cj w j)) ((act Md) (M.cf x))).1) + t * (t * cj w j ᵥ* Ad ⬝ᵥ cj w j) - 2 * (t * (t * Oe w j ⬝ᵥ cj w j)) + kj w j * (t * t) ≤ M.Tl x x + 2 * (t * Oe w j ⬝ᵥ tm - t * cj w j ᵥ* Ad ⬝ᵥ tm) ^ 2
  grw [← h_rn]
  --> ⊢ 2 * t * (M.mon w j x - ((lc (Pat w j)) (M.cf x)).1) - t ^ 2 * rn w j ≤ M.Tl x x
  simp [rn, show Pat w j = Oe w j + cj w j ᵥ* Md from rfl, show res w j = Oe w j - cj w j ᵥ* Ad from rfl, show (Oe w + res w) j = Oe w j + res w j from rfl]
  --> ⊢ 2 * t * (M.mon w j x - (((lc (Oe w j)) (M.cf x)).1 + ((lc (cj w j)) ((act Md) (M.cf x))).1)) ≤ M.Tl x x + t ^ 2 * (Oe w j ⬝ᵥ cj w j + (Oe w j ⬝ᵥ cj w j - cj w j ᵥ* Ad ⬝ᵥ cj w j) - kj w j + 2 * (Oe w j ⬝ᵥ tm - cj w j ᵥ* Ad ⬝ᵥ tm) ^ 2)
  linarith

theorem sq_le (j) {Q a c : ℝ} (hc : 0 ≤ c) (h : ∀ e r : ℝ, Q * (e + r) ^ 2 ≤ a * e ^ 2 + c / eb w j * r ^ 2) :
    Q * M.mon w j x ^ 2 ≤ a * M.ip (lc (Pat w j) (M.cf x)) (lc (Pat w j) (M.cf x)) + c * M.Tl x x := by
  have := (h_eb w j).1.1
  --> this : 0 < eb w j
  obtain ⟨r, e⟩ : ∃ r, M.mon w j x = (lc (Pat w j) (M.cf x)).1 + r := ⟨_, (add_sub_cancel ..).symm⟩
  grw [← M.pure w hx j (r / eb w j), e, h, M.ip_cf (h_eb w j).2 (M.gen_cf x)]; /-> ⊢ a * ((lc (Pat w j)) (M.cf x)).1 ^ 2 + c / eb w j * r ^ 2 ≤ a * (((lc (Pat w j)) (M.cf x)).1 * ((lc (Pat w j)) (M.cf x)).1) + c * (2 * (r / eb w j) * (((lc (Pat w j)) (M.cf x)).1 + r - ((lc (Pat w j)) (M.cf x)).1) - (r / eb w j) ^ 2 * eb w j) -/ exact le_of_eq (by field)

theorem sq_fl (j) {Q c : ℝ} (hc : 0 ≤ c) (h : Q * eb w j < c) :
    Q * M.mon w j x ^ 2 ≤ Q * c / (c - Q * eb w j) * M.ip (lc (Pat w j) (M.cf x)) (lc (Pat w j) (M.cf x)) + c * M.Tl x x := M.sq_le w hx j hc fun e r => by
  --> ⊢ Q * (e + r) ^ 2 ≤ Q * c / (c - Q * eb w j) * e ^ 2 + c / eb w j * r ^ 2
  have := (h_eb w j).1.1; have := sub_pos.2 h
  --> this✝ : 0 < eb w j;  this : 0 < c - Q * eb w j
  field_simp; /-> ⊢ Q * (e + r) ^ 2 * eb w j * (c - Q * eb w j) ≤ c * (Q * e ^ 2 * eb w j + r ^ 2 * (c - Q * eb w j)) -/ linarith [sq_nonneg ((c - Q * eb w j) * r - Q * eb w j * e)]

theorem pure_le (u) (h : ∀ j, 0 < fq w u j ∧ Qo w u j * eb w j < fq w u j) :
    pm u * kf m (M.G w) x x + cq w u * kf m M.J x x ≤ qf (Dw w u) M.ip (M.cf x) (M.cf x) + (∑ j, fq w u j) * M.Tl x x := by
  refine (M.expand w le_rfl (M.adm w hx)).trans ?_
  --> ⊢ ∑ j ∈ range (I + 1), Qe w (ph w (-pm u) (I + 1) 0 0) u j * (M.φ w 0) ((M.Ψ w j) x) ^ 2 + ∑ i ∈ range 0, (pm u * lw w i * M.Er w ((M.Ψ w i) x) ((M.Ψ w i) x) - fn w (ph w (-pm u) (I + 1) 0 0) i * M.N' w ((M.Ψ w i) x) ((M.Ψ w i) x)) ≤ …
  convert sum_le_sum (s := univ) fun j _ => M.sq_fl w hx j (h j).1.le (h j).2
  --> ⊢ … = ∑ i, Qo w u i * M.mon w i x ^ 2
  · rw [show range (I + 1) = {j ∈ range (I + Jx + 1) | ¬I < j} by clear * -; grind, sum_filter, sum_range]
    --> ⊢ (∑ i, if ¬I < ↑i then Qe w (ph w (-pm u) (I + 1) 0 0) u ↑i * (M.φ w 0) ((M.Ψ w ↑i) x) ^ 2 else 0) + … = ∑ i, Qo w u i * M.mon w i x ^ 2
    rw [sum_range_zero, add_zero]; congr! 1 with j; /-> j : Fin (I + Jx + 1);  a✝ : j ∈ univ  ⊢ (if ¬I < ↑j then Qe w (ph w (-pm u) (I + 1) 0 0) u ↑j * (M.φ w 0) ((M.Ψ w ↑j) x) ^ 2 else 0) = Qo w u j * M.mon w j x ^ 2 -/ by_cases e : I < j <;> simp only [Qo, mon, cq, e] <;> simp
  --> ⊢ … = ∑ i, (Qo w u i * fq w u i / (fq w u i - Qo w u i * eb w i) * M.ip ((lc (Pat w i)) (M.cf x)) ((lc (Pat w i)) (M.cf x)) + fq w u i * M.Tl x x)
  · simp [Dw, qf_diag, qo, h, sum_add_distrib, Finset.sum_mul, act_apply]

theorem gram_le {v} (hv : act Wn (M.cf x) = M.cds v) (η) :
    2 * ⟪η, act (Ui w 0) (M.Ψs w x - M.DΨ w v) - act (cu w) (M.gr x - M.Dgr v)⟫ + qf (Gm w) M.ip (M.cds η) (M.cds η) ≤ M.Tl x x := by
  obtain ⟨e, he⟩ := (M.gen_re h_block.1.2).act h_block.1.1.1
  --> e : Fin q → X;  he : (act Wn) (re tm) = M.cds e
  obtain ⟨B, hB⟩ := Bil.ex (B := qf (1 : Matrix (Fin I) _ ℝ) (M.J · ·))
  --> B : BF (Fin I → X);  hB : (qf 1 fun x1 x2 => (M.J x1) x2) = fun x y => (B x) y
  let θ (j) := M.φ w 0 (act (Ui w 0)ᵀ η j) - M.φ w 1 (act (Ui w 1)ᵀ η j)
  have := M.master w hx (has_of hM.m_lt (M.N_nonneg w) θ (act (U w)ᵀ η) (B η ∘ₗ act (Ui w 0)) fun Ψ h => by
    --> Ψ : ℕ → X;  h : ∀ (i : ℕ), (M.φ w 1) (Ψ i) = (M.φ w 0) (Ψ (i + 1))
    --> ⊢ ((B η ∘ₗ act (Ui w 0)) fun x => Ψ ↑x) = ∑ j, θ j * (M.φ w 0) (Ψ ↑j) - ∑ i, Nf M.J (M.φ w 0) (M.φ w 1) ((act (U w)ᵀ) η i) (Ψ ↑i)
    have k (B : BF X) (u) : qf 1 (B · ·) η (act (Ui w u) (Ψ ·)) = ∑ i, B (act (U w)ᵀ η i) (Ψ (i + u)) := by
      rw [Ui, act_mul, ← qf_adj, act_shift (by omega), qf_one]
    have k' (u) := k ((M.φ w u).smulRight (M.φ w 0)) u
    --> k' : ∀ (u : Fin 2), qf 1 (fun x1 x2 => (((M.φ w u).smulRight (M.φ w 0)) x1) x2) η ((act (Ui w u)) fun x => Ψ ↑x) = ∑ i, (((M.φ w u).smulRight (M.φ w 0)) ((act (U w)ᵀ) η i)) (Ψ (↑i + ↑u))
    simp only [↓ ← qf_adj _ _ η, qf_one] at k'; simp at k'
    --> k' : ∑ i, (M.φ w 0) ((act (Ui w 0)ᵀ) η i) * (M.φ w 0) (Ψ ↑i) = ∑ x, (M.φ w 0) ((act (U w)ᵀ) η x) * (M.φ w 0) (Ψ ↑x) ∧ ∑ i, (M.φ w 1) ((act (Ui w 1)ᵀ) η i) * (M.φ w 0) (Ψ ↑i) = ∑ x, (M.φ w 1) ((act (U w)ᵀ) η x) * (M.φ w 0) (Ψ (↑x + 1))
    simp [← congrFun₂ hB, k, θ, sub_mul, k', Nf, h]) hv he (act (cu w)ᵀ η)
  have t : act (Th w) (M.cds η) = re θ := funext fun j => by
    --> j : Fin (I + Jx + 1)  ⊢ (act (Th w)) (M.cds η) j = re θ j
    have := M.lc_ff w; simp only [lc_def] at this
    --> this : ∀ (u : Fin 2) (x : X), ∑ i, ff w u i • M.cd x i = ((M.φ w u) x, 0)
    simp only [act_def, Th, of_apply, Fintype.sum_prod_type, sub_smul, sum_sub_distrib, mul_smul, ← smul_sum, cds_def, this]
    --> ⊢ ∑ x, Ui w 0 x j • ((M.φ w 0) (η x), 0) - ∑ x, Ui w 1 x j • ((M.φ w 1) (η x), 0) = re θ j
    simp [act_def, re, θ, ← prod_mk_sum]
  have o : (lc (oe w) (M.cds η)).1 = qf (1 ⊗ₖ Eh) M.ip (M.cds η) (act (Oy w) (re tm)) := by
    rw [act_re, ← ot, oe]; generalize (1 : Matrix (Fin I) (Fin I) ℝ) ⊗ₖ Eh = A
    --> A : Matrix (Fin I × Fin (D + 1)) (Fin I × Fin (D + 1)) ℝ
    --> ⊢ ((lc (A *ᵥ ot w)) (M.cds η)).1 = qf A M.ip (M.cds η) (re (ot w))
    simp [qf, ip, re, lc_def, Prod.fst_sum, mulVec, dotProduct, Finset.sum_mul, mul_assoc, mul_comm (ot ..)]
  have s := M.sq_le_ip (lc (oe w) (M.cds η))
  --> s : ((lc (oe w)) (M.cds η)).1 ^ 2 ≤ M.ip ((lc (oe w)) (M.cds η)) ((lc (oe w)) (M.cds η))
  simp [o, Oy, he, Ru, Pu] at s
  --> s : (qf 1 (fun a b => (M.J a) b) η ((act (Ui w 0)) ((M.DΨ w) e)) - qf 1 (fun a b => (M.J a) b) η ((act (cu w)) (M.Dgr e))) ^ 2 ≤ …
  simp [← congrFun₂ hB, qf_adj] at this
  have u := qf_conj (diagonal fun i : Fin I => 1 / bb i) (M.N w) (U w)ᵀ (U w)ᵀ η η
  --> u : qf (((U w)ᵀᵀ * diagonal fun i => 1 / bb ↑i) * (U w)ᵀ) (M.N w) η η = qf (diagonal fun i => 1 / bb ↑i) (M.N w) ((act (U w)ᵀ) η) ((act (U w)ᵀ) η)
  rw [transpose_transpose, ← Ub] at u
  --> u : qf (Ub w) (M.N w) η η = qf (diagonal fun i => 1 / bb ↑i) (M.N w) ((act (U w)ᵀ) η) ((act (U w)ᵀ) η)
  simp [Gm, t, u, qf_mul _ _ _ (G1 w), qf_outer, qf_diag]
  simp [G1, Ru, Pu, ki, re, show bb = bin m from rfl, ip.eq_1 M (θ _, 0)]
  linarith

theorem lin_le {v} (hv : act Wn (M.cf x) = M.cds v) {r} (hr : act (Ui w 0) (M.Ψs w x - M.DΨ w v) - act (cu w) (M.gr x - M.Dgr v) = r) :
    qf 1 (M.N' w) r r ≤ M.Tl x x := by
  let η (i) := ∑ u, ((pm u + nu w u) * M.φ w u (r i)) • M.f w u - r i
  have e : act (1 ⊗ₖ Ns w) (M.cds r) = M.cds η := funext fun i => by
    --> i : Fin I × Fin (D + 1)
    --> ⊢ (act (kroneckerMap (fun x1 x2 => x1 * x2) 1 (Ns w))) (M.cds r) i = M.cds η i
    simp [act_kron, Ns, cds_def, η]; /-> ⊢ (act (fr w)ᵀ) (fun i_1 => (pm i_1 + nu w i_1) • re (fun x => (M.φ w x) (r i.1)) i_1) i.2 = ((1 + nu w 0) * (M.φ w 0) (r i.1)) • M.cd (M.f w 0) i.2 + ((-1 + nu w 1) * (M.φ w 1) (r i.1)) • M.cd (M.f w 1) i.2 -/ simp [act_def, f_eq, M.cd_vec (h_fr w _).1.1.2, re, mul_comm]
  have k : ⟪η, r⟫ = qf 1 (M.N' w) r r := by simp only [qf_one]; congr! 1; simp [η, N', Nf]; /-> x✝ : Fin I;  a✝ : x✝ ∈ univ  ⊢ (1 + nu w 0) * (M.φ w 0) (r x✝) * (M.J (M.f w 0)) (r x✝) + (-1 + nu w 1) * (M.φ w 1) (r x✝) * (M.J (M.f w 1)) (r x✝) - (M.J (r x✝)) (r x✝) = (M.φ w 0) (r x✝) * (M.φ w 0) (r x✝) - (M.φ w 1) (r x✝) * (M.φ w 1) (r x✝) - (M.J (r x✝)) (r x✝) + nu w 0 * ((M.φ w 0) (r x✝) * (M.φ w 0) (r x✝)) + nu w 1 * ((M.φ w 1) (r x✝) * (M.φ w 1) (r x✝)) -/ ring
  have h := M.qf_nonneg (h_Gm w) (M.cds r)
  --> h : 0 ≤ qf (kroneckerMap (fun x1 x2 => x1 * x2) 1 (Nc w) + kroneckerMap (fun x1 x2 => x1 * x2) 1 (Ns w)ᵀ * Gm w * kroneckerMap (fun x1 x2 => x1 * x2) 1 (Ns w)) M.ip (M.cds r) (M.cds r)
  nth_rw 2 [← transpose_one] at h
  --> h : 0 ≤ qf (… + kroneckerMap (fun x1 x2 => x1 * x2) 1ᵀ (Ns w)ᵀ * Gm w * …) M.ip (M.cds r) (M.cds r)
  rw [kroneckerMap_transpose] at h; simp [e] at h
  --> h : 0 ≤ qf 1 (fun a b => M.N' w a b) r r + qf (Gm w) M.ip (M.cds η) (M.cds η)
  have := M.gram_le w hx hv η
  --> this : 2 * qf 1 (fun x y => (M.J x) y) η ((act (Ui w 0)) ((M.Ψs w) x - (M.DΨ w) v) - (act (cu w)) (M.gr x - M.Dgr v)) + qf (Gm w) M.ip (M.cds η) (M.cds η) ≤ M.Tl x x
  rw [hr] at this; /-> this : 2 * qf 1 (fun x y => (M.J x) y) η r + qf (Gm w) M.ip (M.cds η) (M.cds η) ≤ M.Tl x x -/ linarith

theorem slack_nonneg (s) : 0 ≤ M.slack w s x x := by
  obtain ⟨v, hv⟩ := (M.gen_cf x).act h_block.1.1.1
  --> v : Fin q → X;  hv : (act Wn) (M.cf x) = M.cds v
  obtain ⟨b0, x0⟩ := h_bq w
  --> b0 : 0 ≤ bq w;  x0 : 0 < xy
  let ψ (i : Fin I) := M.Ψ w i x; let y := act (Ot w) (act Wt (M.gr x)); let o := act (Ui w 0) (M.DΨ w v) - act (cu w) (M.Dgr v)
  have ho : act (Oy w) (M.cf x) = M.cds o := by simp [Oy, hv, Ru, Pu, o]
  have h1 := M.expand_phi w s (M.adm w hx)
  --> h1 : pm s * ((kf m (M.G ↑w)) x) x + phi w s * ((kf m M.J) x) x ≤ ∑ j, Qj w s j * M.mon w j x ^ 2 + ∑ i ∈ range I, (pm s * lw w i * M.Er w ((M.Ψ w i) x) ((M.Ψ w i) x) - fn w (phi w s) i * M.N' w ((M.Ψ w i) x) ((M.Ψ w i) x))
  have h2 := sum_le_sum (s := univ) fun j _ => show _ ≤ qe w s j * _ + _ from M.sq_fl w hx j (h_fl w s j).1 (h_fl w s j).2
  --> h2 : ∑ i, Qj w s i * M.mon w i x ^ 2 ≤ ∑ i, (qe w s i * M.ip ((lc (Pat w i)) (M.cf x)) ((lc (Pat w i)) (M.cf x)) + fl w s i * M.Tl x x)
  have h3 := sum_le_sum (s := univ) fun u _ => show pm s * (pm u * mu w 0 u * qf (diagonal (lw w ·.1)) (M.Et w u) ψ ψ) -
      qf (diagonal (fn w (phi w s) ·.1)) (M.Et w u) ψ ψ + qf (Tq w s u) (M.Et w u) (act Wt (M.gr x)) (act Wt (M.gr x)) ≤
      qf (gS w s) (M.Et w u) y y + bq w * qf 1 (M.Et w u) (act (U w) (ψ - y)) (act (U w) (ψ - y)) by
    have := (h_gs w s u).tensor _ (M.Et_nonneg w u) fun i => ![y, ψ - y] i.1 i.2
    --> this : 0 ≤ qf (kroneckerMap (fun x1 x2 => x1 * x2) (diagonal fun i0 => 1 - ↑↑i0) (gs w s u) + kroneckerMap (fun x1 x2 => x1 * x2) (diagonal fun i1 => ↑↑i1 * bq w) ((U w)ᵀ * U w) - kroneckerMap (fun x1 x2 => x1 * x2) (of fun i2 i3 => 1) (diagonal (Qi w s u))) (M.Et w u) (fun i => ![y, ψ - y] i.1 i.2) fun i => ![y, ψ - y] i.1 i.2
    rw [show diagonal (Qi w s u) = (pm s * pm u * mu w 0 u) • diagonal (lw w ·.1) - diagonal (fn w (phi w s) ·.1) by
      rw [← diagonal_smul, diagonal_sub]; rfl] at this
    --> this : 0 ≤ qf (… - kroneckerMap (fun x1 x2 => x1 * x2) (of fun i2 i3 => 1) (((pm s * pm u * mu w 0 u) • diagonal fun x => lw w ↑x) - diagonal fun x => fn w (phi w s) ↑x)) (M.Et w u) (fun i => ![y, ψ - y] i.1 i.2) fun i => ![y, ψ - y] i.1 i.2
    nth_rw 2 [← one_mul (U w)] at this
    --> this : 0 ≤ qf (… + kroneckerMap (fun x1 x2 => x1 * x2) (diagonal fun i1 => ↑↑i1 * bq w) ((U w)ᵀ * (1 * U w)) - …) (M.Et w u) (fun i => ![y, ψ - y] i.1 i.2) fun i => ![y, ψ - y] i.1 i.2
    simp only [qf_add, qf_sub, qf_kron, qf.eq_1 (ι := Fin 2), qf_conj', qf_smul] at this
    simp [Tq, TO, y, -Pi.sub_apply] at this ⊢; linarith
  --> h3 : ∑ i, (pm s * (pm i * mu w 0 i * qf (diagonal fun x => lw w ↑x) (M.Et w i) ψ ψ) - qf (diagonal fun x => fn w (phi w s) ↑x) (M.Et w i) ψ ψ + qf (Tq w s i) (M.Et w i) ((act Wt) (M.gr x)) ((act Wt) (M.gr x))) ≤ ∑ i, (qf (gS w s) (M.Et w i) y y + bq w * qf 1 (M.Et w i) ((act (U w)) (ψ - y)) ((act (U w)) (ψ - y)))
  have h4 : qf 1 (M.N' w) (act (U w) (ψ - y)) (act (U w) (ψ - y)) ≤ (1 + xy) * qf 1 (M.N' w) o o + (1 + 1 / xy) * M.Tl x x := by
    grw [← M.lin_le w hx hv (r := act (U w) (ψ - y) - o) (by
      --> ⊢ (act (Ui w 0)) ((M.Ψs w) x - (M.DΨ w) v) - (act (cu w)) (M.gr x - M.Dgr v) = (act (U w)) (ψ - y) - o
      simp [o, y, cu, Ui, act_shift (show I + 0 ≤ I + Jx + 1 by omega), Psis, ψ]; /-> ⊢ (((act (U w)) fun i => (Psi m (M.φ w 0) (M.φ w 1) ↑i) x) - (act (U w)) fun i => (M.DΨ w) v ⟨↑i, ⋯⟩) - ((act (U w)) ((act (Ot w)) ((act Wt) (M.gr x))) - (act (U w)) ((act (Ot w)) ((act Wt) (M.Dgr v)))) = ((act (U w)) fun i => (M.Ψ w ↑i) x) - (act (U w)) ((act (Ot w)) ((act Wt) (M.gr x))) - (((act (U w)) fun i => (M.DΨ w) v ⟨↑i, ⋯⟩) - (act (U w)) ((act (Ot w)) ((act Wt) (M.Dgr v)))) -/ abel)]
    --> ⊢ … ≤ (1 + xy) * qf 1 (M.N' w) o o + (1 + 1 / xy) * qf 1 (M.N' w) ((act (U w)) (ψ - y) - o) ((act (U w)) (ψ - y) - o)
    generalize act (U w) (ψ - y) = a
    --> a : Fin I → X
    --> ⊢ qf 1 (M.N' w) a a ≤ (1 + xy) * qf 1 (M.N' w) o o + (1 + 1 / xy) * qf 1 (M.N' w) (a - o) (a - o)
    have := (qf_one (M.N' w) (a - (1 + xy) • o) (a - (1 + xy) • o)).ge.trans' (sum_nonneg fun _ _ => M.N'_nonneg ..)
    --> this : 0 ≤ qf 1 (M.N' w) (a - (1 + xy) • o) (a - (1 + xy) • o)
    simp at this ⊢; field_simp; /-> this : (1 + xy) * (qf 1 (M.N' w) a o - (1 + xy) * qf 1 (M.N' w) o o) ≤ qf 1 (M.N' w) a a - (1 + xy) * qf 1 (M.N' w) o a  ⊢ qf 1 (M.N' w) a a * xy ≤ xy * (1 + xy) * qf 1 (M.N' w) o o + (xy + 1) * (qf 1 (M.N' w) a a - qf 1 (M.N' w) o a - (qf 1 (M.N' w) a o - qf 1 (M.N' w) o o)) -/ linarith
  have h5 : qf (Ds w s) M.ip (M.cf x) (M.cf x) = (1 + xy) * bq w * qf 1 (M.N' w) o o + qf (gS w s) (M.N' w) y y +
      ∑ j, qe w s j * M.ip (lc (Pat w j) (M.cf x)) (lc (Pat w j) (M.cf x)) := by
    rw [Ds, Ng, NO, ← Matrix.mul_assoc (gS w s ⊗ₖ _), ← mul_kronecker_mul]
    --> ⊢ qf (Dc w + (Og w)ᵀ * (kroneckerMap (fun x1 x2 => x1 * x2) (gS w s * 1) (1 * Nc w) * Og w) + (Pat w)ᵀ * diagonal (qe w s) * Pat w) M.ip (M.cf x) (M.cf x) = …
    simp [Dc, Ny, ho, qf_diag, act_apply]; /-> ⊢ qf (kroneckerMap (fun x1 x2 => x1 * x2) (gS w s) (Nc w)) M.ip ((act (Og w)) (M.cf x)) ((act (Og w)) (M.cf x)) = qf (gS w s) (M.N' w) y y -/ simp [Og, Ch, y]
  simp only [sum_add_distrib, sum_sub_distrib, ← Finset.mul_sum, ← Finset.sum_mul, sum_Et, sum_range] at h1 h2 h3
  --> h1 : … ≤ ∑ j, Qj w s j * M.mon w j x ^ 2 + (∑ i, pm s * lw w ↑i * M.Er w ((M.Ψ w ↑i) x) ((M.Ψ w ↑i) x) - ∑ i, fn w (phi w s) ↑i * M.N' w ((M.Ψ w ↑i) x) ((M.Ψ w ↑i) x))
  --> h2 : ∑ i, Qj w s i * M.mon w i x ^ 2 ≤ ∑ x_1, qe w s x_1 * M.ip ((lc (Pat w x_1)) (M.cf x)) ((lc (Pat w x_1)) (M.cf x)) + (∑ i, fl w s i) * M.Tl x x
  --> h3 : pm s * qf (diagonal fun x => lw w ↑x) (M.Er w) ψ ψ - qf … (M.N' w) ψ ψ + ∑ x_1, qf (Tq w s x_1) (M.Et w x_1) ((act Wt) (M.gr x)) ((act Wt) (M.gr x)) ≤ qf (gS w s) (M.N' w) y y + bq w * qf 1 (M.N' w) ((act (U w)) (ψ - y)) ((act (U w)) (ψ - y))
  simp only [qf_diag, mul_assoc, ← Finset.mul_sum] at h1 h3
  --> h1 : … ≤ ∑ j, Qj w s j * M.mon w j x ^ 2 + (pm s * ∑ i, lw w ↑i * … - …)
  --> h3 : pm s * ∑ i, lw w ↑i * M.Er w (ψ i) (ψ i) - ∑ i, fn w (phi w s) ↑i * M.N' w (ψ i) (ψ i) + … ≤ …
  rw [slack]; /-> ⊢ 0 ≤ qf (Ds w s) M.ip (M.cf x) (M.cf x) + ((1 + 1 / xy) * bq w + ∑ j, fl w s j) * M.Tl x x - ∑ u, qf (Tq w s u) (M.Et w u) ((act Wt) (M.gr x)) ((act Wt) (M.gr x)) - (pm s * ((kf m (M.G ↑w)) x) x + phi w s * ((kf m M.J) x) x) -/ linear_combination h1 + h2 + h3 + bq w * h4 - h5

theorem tail_le (hI : 0 < I) (u) {c : ℝ} (hc : 0 < c) : pm u * kf m (M.G w) x x + cp w u * kf m M.J x x ≤
    ∑ s, ((R w u s + c * |R w u s|) * M.ip (lc (Pt w s) (M.cf x)) (lc (Pt w s) (M.cf x)) + (1 + 1 / c) * |R w u s| * (shift 0 2 _ *ᵥ eb w) s * M.Tl x x) := by
  refine le_trans (b := ∑ s, R w u s * M.φ w 0 (M.Ψ w s x) ^ 2) ?_ (sum_le_sum fun s _ => ?_)
  --> ⊢ pm u * ((kf m (M.G ↑w)) x) x + cp w u * ((kf m M.J) x) x ≤ ∑ s, R w u s * (M.φ w 0) ((M.Ψ w ↑s) x) ^ 2
  · obtain ⟨⟨-, h0⟩, h2⟩ := h_cp w u
    --> h2 : lw w 0 * mu w 1 u ≤ fn w (cp w u) 0;  h0 : ph w (-pm u) 2 1 0 ≤ cp w u
    have := M.expand w h0 (M.adm w hx)
    --> this : pm u * ((kf m (M.G ↑w)) x) x + cp w u * ((kf m M.J) x) x ≤ ∑ j ∈ range (1 + 1), Qe w (cp w u) u j * (M.φ w 0) ((M.Ψ w j) x) ^ 2 + ∑ i ∈ range 1, (pm u * lw w i * M.Er w ((M.Ψ w i) x) ((M.Ψ w i) x) - fn w (cp w u) i * M.N' w ((M.Ψ w i) x) ((M.Ψ w i) x))
    have h := M.Er_le w 1 u (M.Ψ w 0 x)
    --> h : pm u * M.Er w ((M.Ψ w 0) x) ((M.Ψ w 0) x) ≤ rh w 1 u 0 * (M.φ w 0) ((M.Ψ w 0) x) ^ 2 + rh w 1 u 1 * (M.φ w 1) ((M.Ψ w 0) x) ^ 2 + mu w 1 u * M.N w ((M.Ψ w 0) x) ((M.Ψ w 0) x)
    have l0 : 0 < lw w 0 := by simp [lw, wv, bb, mx_pos, pw_pos]
    have n0 := M.N_nonneg w (M.Ψ w 0 x)
    --> n0 : 0 ≤ M.N w ((M.Ψ w 0) x) ((M.Ψ w 0) x)
    grw [Fin.sum_univ_two, ← h_R, ← h_R]
    --> ⊢ … ≤ (Qe w (cp w u) u ↑0 + lw w 0 * rho w u 0 - fn w (cp w u) 0 * nu w 0) * (M.φ w 0) ((M.Ψ w ↑0) x) ^ 2 + (Qe w (cp w u) u ↑1 + lw w 0 * rho w u 1 - fn w (cp w u) 0 * nu w 1) * (M.φ w 0) ((M.Ψ w ↑1) x) ^ 2
    simp [sum_range_succ, rh, N', (M.adm w hx).succ] at this h ⊢
    --> this : … ≤ Qe w (cp w u) u 0 * (M.φ w 0) ((M.Ψ w 0) x) ^ 2 + Qe w (cp w u) u 1 * (M.φ w 0) ((M.Ψ w 1) x) ^ 2 + (pm u * lw w 0 * M.Er w ((M.Ψ w 0) x) ((M.Ψ w 0) x) - fn w (cp w u) 0 * (M.N w ((M.Ψ w 0) x) ((M.Ψ w 0) x) + nu w 0 * ((M.φ w 0) ((M.Ψ w 0) x) * (M.φ w 0) ((M.Ψ w 0) x)) + nu w 1 * ((M.φ w 0) ((Psi m (M.φ w 0) (M.φ w 1) 1) x) * (M.φ w 0) ((Psi m (M.φ w 0) (M.φ w 1) 1) x))))
    --> h : … ≤ rho w u 0 * (M.φ w 0) ((M.Ψ w 0) x) ^ 2 + rho w u 1 * (M.φ w 0) ((Psi m (M.φ w 0) (M.φ w 1) 1) x) ^ 2 + …
    --> ⊢ … ≤ (Qe w (cp w u) u 0 + lw w 0 * rho w u 0 - fn w (cp w u) 0 * nu w 0) * (M.φ w 0) ((M.Ψ w 0) x) ^ 2 + (Qe w (cp w u) u 1 + lw w 0 * rho w u 1 - fn w (cp w u) 0 * nu w 1) * (M.φ w 0) ((M.Ψ w 1) x) ^ 2
    linear_combination this + lw w 0 * h + M.N w (M.Ψ w 0 x) (M.Ψ w 0 x) * h2
  --> s : Fin 2;  x✝ : s ∈ univ  ⊢ R w u s * (M.φ w 0) ((M.Ψ w ↑s) x) ^ 2 ≤ … + …
  have e (a : _ → ℝ) : (shift 0 2 (I + Jx + 1) *ᵥ a) s = a ⟨s, by omega⟩ := congrFun (act_shift (by omega) a) s
  have := (h_eb w ⟨s, by omega⟩).1.1
  --> this : 0 < eb w ⟨↑s, ⋯⟩
  rw [e, show Pt w s = Pat w _ from funext fun _ => e _, ← show M.mon w ⟨s, by omega⟩ x = M.φ w 0 (M.Ψ w s x) from if_neg (by simp; /-> ⊢ 0 < eM w → ↑s ≤ I -/ omega)]
  --> ⊢ R w u s * M.mon w ⟨↑s, ⋯⟩ x ^ 2 ≤ (R w u s + c * |R w u s|) * M.ip ((lc (Pat w ⟨↑s, ⋯⟩)) (M.cf x)) ((lc (Pat w ⟨↑s, ⋯⟩)) (M.cf x)) + (1 + 1 / c) * |R w u s| * eb w ⟨↑s, ⋯⟩ * M.Tl x x
  refine M.sq_le w hx ⟨s, _⟩ (by positivity) fun e r => ?_
  --> e r : ℝ  ⊢ R w u s * (e + r) ^ 2 ≤ (R w u s + c * |R w u s|) * e ^ 2 + … / eb w ⟨↑s, ⋯⟩ * r ^ 2
  have := two_mul_le hc |e| |r|
  --> this : 2 * |e| * |r| ≤ c * |e| ^ 2 + 1 / c * |r| ^ 2
  have h := le_abs_self (R w u s * e * r)
  --> h : R w u s * e * r ≤ |R w u s * e * r|
  simp only [abs_mul, sq_abs] at h this
  --> h : R w u s * e * r ≤ |R w u s| * |e| * |r|;  this : 2 * |e| * |r| ≤ c * e ^ 2 + 1 / c * r ^ 2
  rw [mul_div_cancel_right₀ _ (by positivity)]; /-> ⊢ R w u s * (e + r) ^ 2 ≤ (R w u s + c * |R w u s|) * e ^ 2 + (1 + 1 / c) * |R w u s| * r ^ 2 -/ linear_combination 2 * h + |R w u s| * this + r ^ 2 * le_abs_self (R w u s)

end
end CS.Stab.Space

end

section -- Stab.Par


/-! The flip `σ` acts diagonally on the coordinates. -/

namespace CS.Stab
open Finset Matrix Kronecker
noncomputable section
open Lev
set_option maxHeartbeats 200000

variable {ι κ X : Type} [AddCommGroup X] [Module ℝ X] [Fintype ι] [Fintype κ] [DecidableEq ι]

def sel (f : κ → ι) : Matrix ι κ ℝ := of fun i l => if f l = i then 1 else 0

theorem mul_sel {σ} (A : Matrix σ ι ℝ) (f : κ → ι) : A * sel f = of fun i l => A i (f l) := by ext; /-> i✝ : σ;  j✝ : κ  ⊢ (A * sel f) i✝ j✝ = of (fun i l => A i (f l)) i✝ j✝ -/ simp [sel, Matrix.mul_apply]

theorem sel_conj (A : Matrix ι ι ℝ) (f : κ → ι) : (of fun k l => A (f k) (f l)) = (sel f)ᵀ * A * sel f := by ext; /-> i✝ j✝ : κ  ⊢ of (fun k l => A (f k) (f l)) i✝ j✝ = ((sel f)ᵀ * A * sel f) i✝ j✝ -/ simp [sel, Matrix.mul_apply]

theorem act_sel {f : κ → ι} {c : ι → X} (h : ∀ i, c i = 0 ∨ ∑ l, sel f i l = 1) : act (sel f) (c ∘ f) = c ∧ act (sel f)ᵀ c = c ∘ f := by
  refine ⟨funext fun i => .trans (b := (∑ l, sel f i l) • c i) ?_ ?_, by simp [funext_iff, act_def, sel]⟩
  --> i : ι  ⊢ (act (sel f)) (c ∘ f) i = (∑ l, sel f i l) • c i
  · rw [sum_smul]; /-> ⊢ (act (sel f)) (c ∘ f) i = ∑ i_1, sel f i i_1 • c i -/ exact sum_congr rfl (by simp +contextual [sel])
  --> i : ι  ⊢ (∑ l, sel f i l) • c i = c i
  · cases h i <;> simp [*]

theorem qf_mask {P : κ → κ → Prop} [DecidableRel P] (A : κ → κ → ℝ) {B} {x : κ → X} (h : ∀ i j, P i j ∨ B (x i) (x j) = 0) :
    qf (of fun i j => if P i j then A i j else 0) B x x = qf (of A) B x x := by
  unfold qf; congr! 2 with i _ j; /-> i : κ;  a✝¹ : i ∈ univ;  j : κ;  a✝ : j ∈ univ  ⊢ of (fun i j => if P i j then A i j else 0) i j * B (x i) (x j) = of A i j * B (x i) (x j) -/ cases h i j <;> simp [*]

variable [Lev]

local notation "𝔻" => Fin q × Fin (D + 1)

theorem rv_eq (a) : rv a = a.rev := Fin.ext ((Nat.mod_eq_of_lt (by omega)).trans (by simp; /-> ⊢ D - 1 - ↑a = D - (↑a + 1) -/ omega))
@[simp] theorem rq_rq (p) : rq (rq p) = p := ((eq_rq ..).1 rfl).symm
theorem sum_rq (f : _ → X) : ∑ p, f (rq p) = ∑ p, f p := (Function.Involutive.bijective rq_rq).sum_comp f
theorem par_sq (p a) : pq p * pq p = 1 ∧ pD a * pD a = 1 := by grind [pq, pD]
@[simp] theorem pd_sq (i) : pd i * pd i = 1 := by have := par_sq i.1 i.2; /-> this : pq i.1 * pq i.1 = 1 ∧ pD i.2 * pD i.2 = 1 -/ grind [pd]

theorem mul_Wn_rq {T : Matrix 𝔻 𝔻 ℝ} (h : ∀ p a r b, T (rq p, a) (r, b) = pD a * pD b * T (p, a) (rq r, b)) (p a j) :
    (T * Wn) (rq p, a) j = pD a * pd j * (T * Wn) (p, a) j := by
  have := (par_sq j.1 a).1; simp [mul_Wn, h _ _ j.1, h, pd]; clear h; /-> this : pq j.1 * pq j.1 = 1  ⊢ pD a * pD j.2 * T (p, a) (rq j.1, j.2) + pq j.1 * (pD a * pD j.2 * T (p, a) j) = pD a * (pq j.1 * pD j.2) * (T (p, a) j + pq j.1 * T (p, a) (rq j.1, j.2)) -/ grind

theorem pair_pd {A B : Matrix 𝔻 𝔻 ℝ} (hA : ∀ p a j, A (rq p, a) j = pD a * pd j * A (p, a) j) (hB : ∀ p a j, B (rq p, a) j = pD a * pd j * B (p, a) j) (i j) :
    (Aᵀ * B) i j = pd i * pd j * (Aᵀ * B) i j := by
  simp only [Matrix.mul_apply, Fintype.sum_prod_type, Finset.mul_sum, transpose_apply]
  --> ⊢ ∑ x, ∑ y, A (x, y) i * B (x, y) j = ∑ x, ∑ i_1, pd i * pd j * (A (x, i_1) i * B (x, i_1) j)
  rw [← sum_rq]; congr! 2 with p _ a; rw [hA, hB]; /-> p : Fin q;  a✝¹ : p ∈ univ;  a : Fin (D + 1);  a✝ : a ∈ univ  ⊢ pD a * pd i * A (p, a) i * (pD a * pd j * B (p, a) j) = pd i * pd j * (A (p, a) i * B (p, a) j) -/ linear_combination pd i * pd j * A (p, a) i * B (p, a) j * (par_sq p a).2

namespace Space
variable (M : Space X)

attribute [simp] J_σ

def σs : (X →₀ ℝ) →ₗ[ℝ] X →₀ ℝ := Finsupp.lmapDomain ℝ ℝ M.σ
def σc : ℝ × X →ₗ[ℝ] ℝ × X := .prodMap .id M.σ
def Go (v x y) := ∑ w, (Z 0 v w * kf m (M.G w) x y + Z 1 v w * kf m (M.G w) (M.σs x) (M.σs y))

@[simp] theorem σs_avg (x f) : Trial.avg (M.σs x) f = Trial.avg x fun u => f (M.σ u) := Trial.mapDomain_avg ..
@[simp] theorem kf_σ (x y) : kf m M.J (M.σs x) (M.σs y) = kf m M.J x y := by simp [kf_def]

variable [Cert] [hM : M.Fits]
include hM

theorem σ_comb {ι} (A : Matrix ι (Fin D) ℝ) (i) : M.σ (M.comb A i) = lc (A i <| rv ·) (M.ν ·) := by
  rw [lc_def, ← Fin.rev_bijective.sum_comp]; /-> ⊢ M.σ (M.comb A i) = ∑ i_1, A i (rv i_1.rev) • M.ν ↑i_1.rev -/ simp [comb, act_def, hM.σ_ν, rv_eq]

@[simp] theorem σ_b (a) : M.σ (M.b a) = pD a • M.b a := by simp only [b, σ_comb, h_B]; /-> ⊢ ((lc fun x => pD a * B a x) fun x => M.ν ↑x) = pD a • M.comb B a -/ exact lc_smul ..

theorem p_rq (a) : M.p (rq a) = M.σ (M.p a) := by simp only [p, σ_comb, h_P]; /-> ⊢ M.comb P (rq a) = (lc fun x => P (rq a) x) fun x => M.ν ↑x -/ rfl

theorem J_b_σ (a x) : M.J (M.b a) (M.σ x) = pD a * M.J (M.b a) x := by rw [← M.J_σ _ x]; /-> ⊢ (M.J (M.b a)) (M.σ x) = pD a * (M.J (M.σ (M.b a))) (M.σ x) -/ simp [-J_σ, ← mul_assoc, par_sq 0]

theorem σ_lc (c) : lc (pD * c) M.b = M.σ (lc c M.b) := by simp [lc_def, smul_smul, mul_comm]

theorem co_σ (x) : M.co (M.σ x) = pD * M.co x := M.co_iff.2 ⟨by simp, fun a => by rw [σ_lc, ← lin_sub, ← tl_def]; /-> ⊢ (M.J (M.b a)) (M.σ (M.tl x)) = 0 -/ simp [J_b_σ]⟩

@[simp] theorem tl_σ (x) : M.tl (M.σ x) = M.σ (M.tl x) := by simp [tl_def, co_σ, σ_lc]

theorem cd_σ (x a) : M.cd (M.σ x) a = pD a • M.σc (M.cd x a) := by by_cases h : a.1 = D <;> simp [cd_def, co_σ, σc, h]; /-> h : ↑a = D  ⊢ M.σ (M.tl x) = pD a • M.σ (M.tl x) -/ simp [pD, h]

@[simp] theorem ip_σ (g h) : M.ip (M.σc g) (M.σc h) = M.ip g h := by simp [ip, σc]

theorem ip_smul (a b : ℝ) (g h) : M.ip (a • g) (b • h) = a * b * M.ip g h := by simp [ip]; /-> ⊢ a * g.1 * (b * h.1) - b * (a * (M.J (M.tl g.2)) (M.tl h.2)) = a * b * (g.1 * h.1 - (M.J (M.tl g.2)) (M.tl h.2)) -/ ring

theorem pt_rq (p a) : pt (rq p) a = pD a * pt p a ∧ pf (rq p) a = pD a * pf p a := by
  have t (p) : pt p = M.co (M.p p) := (M.co_iff.2 (by simpa [p_eq] using (h_pt p).2 (.last D))).symm
  have f (p) : pf p a = M.J (M.b a) (M.p p) := by
    have := (h_pt p).2 a
    --> this : ↑a < D ∨ pt p a = 0
    rw [pf, Eh, Matrix.mul_sub, Matrix.sub_apply, mul_diagonal]; simp [p_eq, lc_def, Matrix.mul_apply, M.Ec_eq, M.comm (M.b a)]; /-> ⊢ ↑a = D → pt p a = 0 -/ grind
  simp [t, f, p_rq, co_σ, J_b_σ]

theorem Cr_rq : ∀ A ∈ [Cr, RW, WE], ∀ p a j, A (rq p, a) j = pD a * pd j * A (p, a) j := by
  have z (p r) : zz (rq p) r = zz p (rq r) := by simp only [M.zz_eq]; /-> ⊢ (M.J (M.p (rq p))) (M.p r) = (M.J (M.p p)) (M.p (rq r)) -/ rw [← J_σ, ← p_rq, ← p_rq, rq_rq]
  have e (a b) : pD a * pD b * Ec a b = Ec a b := by rw [M.Ec_eq]; nth_rw 2 [← J_σ]; simp [-J_σ]; /-> ⊢ pD a * pD b * (M.J (M.b a)) (M.b b) = pD b * (pD a * (M.J (M.b a)) (M.b b)) -/ ring
  simp only [List.forall_mem_cons, Cr, RW, WE, ← add_mul]
  refine ⟨?_, ?_, ?_, nofun⟩ <;> refine mul_Wn_rq fun p a r b => ?_ <;> have := (par_sq p a).2 <;> have := (par_sq p b).2 <;> specialize e a b <;>
    simp [Rj, Rr, ev, eg, zp, Eh, z, M.pt_rq, diagonal, one_apply, Fin.val_inj, @eq_comm _ (rq p), eq_rq r] <;> split_ifs <;> subst_vars <;>
    (try simp only [z, M.pt_rq, rq_rq]) <;> clear z <;> grind

theorem gr_σ (x a) : M.gr (M.σs x) (rq a) = M.σ (M.gr x a) := by
  simp [grad, Psi, σs, Finsupp.linearCombination_mapDomain, Finsupp.apply_linearCombination, Function.comp_def, mono, p_rq]

theorem cf_σ (x) : M.cf (M.σs x) = fun i => M.σc (pd i • M.cf x i) := by
  have := unit_Cr.invertible
  --> this : Invertible Cr
  refine (congrArg (act Cr⁻¹) (a₂ := act Cr fun i => M.σc (pd i • M.cf x i)) (funext fun ⟨p, a⟩ => ?_)).trans (by rw [← act_mul]; /-> ⊢ ((act (Cr⁻¹ * Cr)) fun i => M.σc (pd i • M.cf x i)) = fun i => M.σc (pd i • M.cf x i) -/ simp)
  --> x✝ : Fin q × Fin (D + 1);  p : Fin q;  a : Fin (D + 1)
  --> ⊢ (M.cds ∘ₗ M.gr) (M.σs x) (p, a) = (act Cr) (fun i => M.σc (pd i • M.cf x i)) (p, a)
  rw [← rq_rq p]; simp only [LinearMap.comp_apply, cds_def, gr_σ, cd_σ]
  --> ⊢ pD a • M.σc (M.cd (M.gr x (rq p)) a) = (act Cr) (fun i => M.σc (pd i • M.cf x i)) (rq (rq p), a)
  rw [← M.cds_def _ (_, a), ← act_Cr]
  --> ⊢ pD a • M.σc ((act Cr) (M.cf x) (rq p, a)) = (act Cr) (fun i => M.σc (pd i • M.cf x i)) (rq (rq p), a)
  simp only [act_def, M.Cr_rq Cr (by simp) (rq p), lin_sum, lin_smul, smul_sum, smul_smul]
  --> ⊢ ∑ x_1, (pD a * Cr (rq p, a) x_1) • M.σc (M.cf x x_1) = ∑ x_1, (pD a * pd x_1 * Cr (rq p, a) x_1 * pd x_1) • M.σc (M.cf x x_1)
  simp [mul_right_comm _ (Cr _ _), mul_assoc (pD a) (pd _) (pd _)]

@[simp] theorem Tl_σ (x y) : M.Tl (M.σs x) (M.σs y) = M.Tl x y := by
  have h := M.Cr_rq; simp only [List.forall_mem_cons] at h
  have a : ∀ i j, M1 i j = _ * M1 i j := pair_pd h.2.2.1 h.1
  --> a : ∀ (i j : Fin q × Fin (D + 1)), M1 i j = pd i * pd j * M1 i j
  have d (i j) : Md i j = _ * Md i j := congr($(a i j) - $(pair_pd h.2.2.1 h.2.1 i j)).trans (mul_sub ..).symm
  --> d : ∀ (i j : Fin q × Fin (D + 1)), Md i j = pd i * pd j * Md i j
  have t (j) : td j = pd j * td j := (sum_congr rfl fun i _ => by linear_combination tm i * d i j + pd j * Md i j * h_pd i).trans (Finset.mul_sum ..).symm
  simp only [Tl, kf_σ, qf, cf_σ, ip_σ, ip_smul]; congr! 3 with i _ j
  --> i : Fin q × Fin (D + 1);  a✝¹ : i ∈ univ;  j : Fin q × Fin (D + 1);  a✝ : j ∈ univ
  --> ⊢ Am i j * (pd i * pd j * M.ip (M.cf x i) (M.cf y j)) = Am i j * M.ip (M.cf x i) (M.cf y j)
  simp only [Am, Matrix.add_apply, Matrix.smul_apply, vecMulVec_apply, smul_eq_mul]
  --> ⊢ (M1 i j + Md i j + 2 * (td i * td j)) * … = (M1 i j + Md i j + 2 * (td i * td j)) * M.ip (M.cf x i) (M.cf y j)
  conv_rhs => rw [a, d, t i, t j]
  --> ⊢ … = (pd i * pd j * M1 i j + pd i * pd j * Md i j + 2 * (pd i * td i * (pd j * td j))) * M.ip (M.cf x i) (M.cf y j)
  ring

theorem cd_odd {x} {a : Fin _} {r : ℝ} (e : M.σc (M.cd x a) = r • M.cd x a) (h : a < D ∧ r = -1) : M.cd x a = 0 := by
  simpa [cd_def, σc, h, h.1.ne, self_eq_neg] using e

theorem sel_gz {z : Fin F → X} (h : ∀ e, M.σ (z e) = pF e • z e) (i) : M.cds z i = 0 ∨ ∑ l, sel gz i l = 1 :=
  (h_gz i).imp (M.cd_odd (by simpa [h, smul_smul, par_sq 0, mul_comm] using congr(pD i.2 • $(M.cd_σ (z i.1) i.2)).symm))
    (by simp [sel, Prod.ext_iff, Fin.val_inj])

variable {x : Fin Fo → X →₀ ℝ} (hx : ∀ f, M.σs (x f) = pFo f • x f)
include hx

theorem σ_z (e) : M.σ (act Vrᵀ (fun i => M.gr (x i.1) i.2) e) = pF e • act Vrᵀ (fun i => M.gr (x i.1) i.2) e := by
  simp [act_def, Fintype.sum_prod_type, ← gr_σ, hx, smul_sum, smul_smul, ← h_pF]
  --> ⊢ ∑ x_1, ∑ x_2, (Vr (x_1, x_2) e * pFo x_1) • M.gr (x x_1) (rq x_2) = ∑ x_1, ∑ x_2, (pFo x_1 * Vr (x_1, rq x_2) e) • M.gr (x x_1) x_2
  congr! 1; rw [← sum_rq]; /-> x✝ : Fin Fo;  a✝ : x✝ ∈ univ  ⊢ ∑ p, (Vr (x✝, rq p) e * pFo x✝) • M.gr (x x✝) (rq (rq p)) = ∑ x_1, (pFo x✝ * Vr (x✝, rq x_1) e) • M.gr (x x✝) x_1 -/ simp [mul_comm]

theorem qf_Go : ∑ v, qf (sym (Ko v)) (M.Go v) x x = ∑ w, qf (sym (C w)) (kf m (M.G w) · ·) x x := by
  have e (w) : sym (C w) = ∑ v, ∑ u, Z u v w • sym (Kp v u) := by
    ext; /-> i✝ j✝ : Fin Fo  ⊢ sym (C w) i✝ j✝ = (∑ v, ∑ u, Z u v w • sym (Kp v u)) i✝ j✝ -/ simp [sym, C, Matrix.sum_apply, ← sum_add_distrib, sum_div, ← mul_add, mul_div_assoc, -Fin.sum_univ_two]
  unfold Go; simp only [qf_fun_sum, e, qf_sum (σ := Fin no)]; rw [sum_comm]; unfold qf; congr! 4
  --> x✝³ : Fin n;  a✝³ : x✝³ ∈ univ;  x✝² : Fin no;  a✝² : x✝² ∈ univ;  x✝¹ : Fin Fo;  a✝¹ : x✝¹ ∈ univ
  --> x✝ : Fin Fo;  a✝ : x✝ ∈ univ
  --> ⊢ sym (Ko x✝²) x✝¹ x✝ * (fun a b => Z 0 x✝² x✝³ * ((kf m (M.G ↑x✝³)) a) b + Z 1 x✝² x✝³ * ((kf m (M.G ↑x✝³)) (M.σs a)) (M.σs b)) (x x✝¹) (x x✝) = (∑ u, Z u x✝² x✝³ • sym (Kp x✝² u)) x✝¹ x✝ * (fun x1 x2 => ((kf m (M.G ↑x✝³)) x1) x2) (x x✝¹) (x x✝)
  simp [hx, sym, Kp]; /-> ⊢ (Ko x✝² x✝¹ x✝ + Ko x✝² x✝ x✝¹) / 2 * (Z 0 x✝² x✝³ * ((kf m (M.G ↑x✝³)) (x x✝¹)) (x x✝) + Z 1 x✝² x✝³ * (pFo x✝ * (pFo x✝¹ * ((kf m (M.G ↑x✝³)) (x x✝¹)) (x x✝)))) = (Z 0 x✝² x✝³ * ((Ko x✝² x✝¹ x✝ + Ko x✝² x✝ x✝¹) / 2) + Z 1 x✝² x✝³ * ((pFo x✝¹ * pFo x✝ * Ko x✝² x✝¹ x✝ + pFo x✝ * pFo x✝¹ * Ko x✝² x✝ x✝¹) / 2)) * ((kf m (M.G ↑x✝³)) (x x✝¹)) (x x✝) -/ ring

theorem qf_Fl (h : ∀ a, 0 ≤ M.Tl (lc a x) (lc a x)) : 0 ≤ qf Fl M.Tl x x := by
  have e : Fl.IsSymm := by simp [IsSymm, Fl, Ph, Cs, transpose_sum]
  refine (h_floor.tensor' (by ext i j; simp [e.apply i, mul_comm]) _ x h (.of (by simp [Tl]; grind))).trans_eq (qf_mask _ fun i j => ?_)
  --> i j : Fin Fo  ⊢ pFo i * pFo j = 1 ∨ M.Tl (x i) (x j) = 0
  have := M.Tl_σ (x i) (x j)
  --> this : M.Tl (M.σs (x i)) (M.σs (x j)) = M.Tl (x i) (x j)
  rw [hx, hx] at this; clear h hx; simp [Tl] at this ⊢; /-> this : pFo j * (pFo i * qf Am M.ip (M.cf (x i)) (M.cf (x j))) - pFo j * (pFo i * ((kf m M.J) (x i)) (x j)) = qf Am M.ip (M.cf (x i)) (M.cf (x j)) - ((kf m M.J) (x i)) (x j)  ⊢ pFo i * pFo j = 1 ∨ qf Am M.ip (M.cf (x i)) (M.cf (x j)) - ((kf m M.J) (x i)) (x j) = 0 -/ grind

theorem qf_Ma : 0 ≤ qf Ma M.ip (fun i => M.cf (x i.1) i.2) fun i => M.cf (x i.1) i.2 := by
  have s (i : _ × _) : M.σc (M.cf (x i.1) i.2) = (pFo i.1 * pd i.2) • M.cf (x i.1) i.2 := by
    simpa [hx, smul_smul, mul_comm] using congr(pd i.2 • $(M.cf_σ (x i.1)) i.2).symm
  choose v e using M.gen_cf
  --> v : (X →₀ ℝ) → Fin q → X;  e : ∀ (x : X →₀ ℝ), M.cf x = M.cds (v x)
  simp only [e, cds_def] at s ⊢
  --> s : ∀ (i : Fin Fo × Fin q × Fin (D + 1)), M.σc (M.cd (v (x i.1) i.2.1) i.2.2) = (pFo i.1 * pd i.2) • M.cd (v (x i.1) i.2.1) i.2.2
  --> ⊢ 0 ≤ qf Ma M.ip (fun i => M.cd (v (x i.1) i.2.1) i.2.2) fun i => M.cd (v (x i.1) i.2.1) i.2.2
  rw [← (act_sel (f := zs) fun i => (h_zs i).imp (M.cd_odd (s i)) (by simp [sel, Prod.ext_iff, Fin.val_inj])).1, ← qf_conj]
  --> ⊢ 0 ≤ qf ((sel zs)ᵀ * Ma * sel zs) M.ip (… ∘ zs) ((fun i => M.cd (v (x i.1) i.2.1) i.2.2) ∘ zs)
  refine (M.qf_nonneg h_main _).trans_eq ((qf_mask _ fun i j => and_or_right.2 ⟨?_, ?_⟩).trans (congrArg (qf · _ _ _) (sel_conj ..)))
  --> i j : Fin Lz  ⊢ ↑(tail (zs i).2.2) = ↑(tail (zs j).2.2) ∨ M.ip (… i) (… j) = 0
  · dsimp only [Function.comp]; /-> ⊢ … ∨ M.ip (M.cd (v (x (zs i).1) (zs i).2.1) (zs i).2.2) (M.cd (v (x (zs j).1) (zs j).2.1) (zs j).2.2) = 0 -/ cases (zs i).2.2 using Fin.lastCases <;> cases (zs j).2.2 using Fin.lastCases <;> simp [ip, cd_def, (Fin.is_lt _).ne, tail]
  --> i j : Fin Lz  ⊢ pFo (zs i).1 * pd (zs i).2 * (pFo (zs j).1 * pd (zs j).2) = 1 ∨ M.ip (… i) (… j) = 0
  · have := congrArg₂ M.ip (s (zs i)) (s (zs j))
    --> this : M.ip (M.σc (M.cd (v (x (zs i).1) (zs i).2.1) (zs i).2.2)) (M.σc (M.cd (v (x (zs j).1) (zs j).2.1) (zs j).2.2)) = M.ip ((pFo (zs i).1 * pd (zs i).2) • M.cd (v (x (zs i).1) (zs i).2.1) (zs i).2.2) ((pFo (zs j).1 * pd (zs j).2) • M.cd (v (x (zs j).1) (zs j).2.1) (zs j).2.2)
    rw [ip_σ, ip_smul] at this; /-> this : M.ip … … = pFo (zs i).1 * pd (zs i).2 * (pFo (zs j).1 * pd (zs j).2) * M.ip (M.cd (v (x (zs i).1) (zs i).2.1) (zs i).2.2) (M.cd (v (x (zs j).1) (zs j).2.1) (zs j).2.2) -/ exact mul_left_eq_self₀.1 this.symm

end Space

end
end CS.Stab

end

section -- Stab.Step



/-! One step outwards, for the index bound and for the invariant. -/

namespace CS.Stab
open Finset Matrix Kronecker Lev
noncomputable section
set_option maxHeartbeats 200000

variable {ι X : Type} [AddCommGroup X] [Module ℝ X] [Fintype ι]

theorem Adm.lc {m J n} {x : ι → X →₀ ℝ} (h : ∀ i, Adm m J n (x i)) (a) : Adm m J n (lc a x) :=
  ⟨sum_mem fun i _ => Submodule.smul_mem _ _ (h i).1, fun e => by simp [lc_def, (h _).2 e]⟩

def hd {n} (z : Fin n → X) : X := ∑ f, if f.1 = 0 then z f else 0

theorem map_hd {n Y} [AddCommGroup Y] [Module ℝ Y] (g : X → Y) (z : Fin n → X) (h : g 0 = 0) : g (hd z) = hd (g <| z ·) := by cases n <;> simp [hd, h]

theorem hd_eq {n} (z : Fin n → X) {f : Fin n} (h : f.1 = 0) : hd z = z f := by simp [hd, ← h, Fin.val_inj]

namespace Space
variable (M : Space X)

variable [Lev] [Cert] [hM : M.Good]

abbrev Hf := M.Hs B Hh hh
def Hk (x) := letI c := act Bo (act (shift 0 Do q) fun a => M.J (M.p a) (M.gr x a)); m⁻¹ * qf Hho (· * ·) c c - hho * kf m M.J x x
def cut (x) := yk * ((∑ a, dn a * M.J (M.ν a) x) ^ 2 - dc * M.J x x)

theorem qf_ip (A : Matrix ι ι ℝ) (a) : qf A M.ip (re a) (re a) = qf A (· * ·) a a := by simp [qf, ip, re]

theorem qf_Hc (x) : qf Hc M.ip (M.cd x) (M.cd x) = M.Hf x := by simp [Hc, He, act_Ec, qf_ip, Hs, b]

theorem link (m0 : m ≠ 0) (v u) (hZ : ∀ o w, 0 ≤ Z o v w) : ∃ a : Fin 2 → (X →₀ ℝ) →ₗ[ℝ] ℝ, ∀ x, M.In (M.J (M.p 0)) x → M.In (M.J (M.p 0)) (M.σs x) →
    pm u * M.Go v x x + c1o v u * kf m M.J x x ≤ ∑ s, igo v u s * a s x ^ 2 := by
  refine ⟨fun s => .fst ℝ ℝ X ∘ₗ lc (la v s) ∘ₗ act W0⁻¹ ∘ₗ M.cf, fun x hx hs => ?_⟩
  --> x : X →₀ ℝ;  hx : M.In (M.J (M.p 0)) x;  hs : M.In (M.J (M.p 0)) (M.σs x)
  --> ⊢ … ≤ ∑ s, igo v u s * ((fun s => LinearMap.fst ℝ ℝ X ∘ₗ lc (la v s) ∘ₗ act W0⁻¹ ∘ₗ M.cf) s) x ^ 2
  obtain ⟨⟨⟨⟨hI, hc⟩, t0⟩, ht⟩, -⟩ := (h_tr v u).resolve_left m0
  --> ht : (1 + 1 / lx v u) * ∑ w, ∑ i0, ∑ i1, Z i0 v w * |R w u i1| * (shift 0 2 (I + Jx + 1) *ᵥ eb w) i1 ≤ tr v u
  --> t0 : 0 < tr v u;  hI : 0 < I;  hc : 0 < lx v u
  obtain ⟨⟨b, i⟩, a⟩ := h_W0.resolve_left m0
  --> a : Pos (Lev.Ab - WA);  b : Block W0;  i : Pos (diagonal (2 • Jd) * WA - 1)
  simp only [WA, AW, ← mul_assoc] at i
  --> i : Pos (diagonal (2 • Jd) * W0ᵀ * Am * W0 - 1)
  have e : act W0 (act W0⁻¹ (M.cf x)) = M.cf x := by have := i.isUnit.invertible; rw [← act_mul]; /-> this : Invertible W0  ⊢ (act (W0 * W0⁻¹)) (M.cf x) = M.cf x -/ simp
  have h1 := sum_le_sum (s := univ) fun w _ =>
    add_le_add (mul_le_mul_of_nonneg_left (M.tail_le w hx hI u hc) (hZ 0 w)) (mul_le_mul_of_nonneg_left (M.tail_le w hs hI u hc) (hZ 1 w))
  have T : 0 ≤ M.Tl x x := by simpa using M.pure ⟨0, h_dims.1.1.1⟩ hx 0 0
  have h2 := M.qf_nonneg ((h_la v u).resolve_left m0) (act W0⁻¹ (M.cf x))
  --> h2 : 0 ≤ qf ((la v)ᵀ * diagonal (igo v u) * la v - tr v u • Lev.Ab - ∑ w, ∑ i0, ∑ i1, ZR v u w i0 i1 • vecMulVec (PW w i0 i1) (PW w i0 i1)) M.ip ((act W0⁻¹) (M.cf x)) ((act W0⁻¹) (M.cf x))
  have h3 := M.qf_nonneg a (act W0⁻¹ (M.cf x))
  --> h3 : 0 ≤ qf (Lev.Ab - WA) M.ip ((act W0⁻¹) (M.cf x)) ((act W0⁻¹) (M.cf x))
  simp [qf_diag, qf_outer, act_apply (la v), fun s => M.ip_cf ((h_tr v s).resolve_left m0).2 ((M.gen_cf x).act (b.inv i.isUnit)),
    show ∀ w o s, PW w o s = Pt w s ᵥ* Wu o from fun _ _ _ => rfl, Wu, WA, AW, e] at h2 h3
  --> h3 : qf Am M.ip (M.cf x) (M.cf x) ≤ qf Lev.Ab M.ip ((act W0⁻¹) (M.cf x)) ((act W0⁻¹) (M.cf x))
  have h4 := h1.trans ((add_le_add h2 (mul_le_mul_of_nonneg_right ht T)).trans_eq' (by
    simp only [Finset.mul_sum, Finset.sum_mul, ← sum_add_distrib]; congr! 1; simp only [cf_σ, ← map_lc _ _ M.σc]; simp [ZR]; /-> x✝ : Fin n;  a✝ : x✝ ∈ univ  ⊢ (long) -/ ring))
  simp only [mul_add, sum_add_distrib, mul_left_comm _ (pm u), ← Finset.mul_sum, ← mul_assoc _ (cp ..), ← Finset.sum_mul, Tl, tr, kf_σ, Fin.sum_univ_two] at h4 t0
  --> t0 : 0 < c1o v u - ∑ x, (Z 0 v x + Z 1 v x) * cp x u
  simp only [add_mul _ _ (cp ..), sum_add_distrib] at h4 t0
  --> t0 : 0 < c1o v u - (∑ x, Z 0 v x * cp x u + ∑ x, Z 1 v x * cp x u)
  simp [Go, sum_add_distrib]; /-> ⊢ pm u * (∑ x_1, Z 0 v x_1 * ((kf m (M.G ↑x_1)) x) x + ∑ x_1, Z 1 v x_1 * ((kf m (M.G ↑x_1)) (M.σs x)) (M.σs x)) + c1o v u * ((kf m M.J) x) x ≤ igo v u 0 * ((lc (la v 0)) ((act W0⁻¹) (M.cf x))).1 ^ 2 + igo v u 1 * ((lc (la v 1)) ((act W0⁻¹) (M.cf x))).1 ^ 2 -/ linarith [mul_le_mul_of_nonneg_left h3 t0.le]

theorem act_Eu (x) : act Eu (M.cf x) = re (act Bo (act (shift 0 Do q) fun a => M.J (M.p a) (M.gr x a))) := by
  rw [Eu, act_mul, show act (of fun p i => ∑ a, pf p a * Cr (p, a) i) (M.cf x) = re fun a => M.J (M.p a) (M.gr x a) from
    funext fun a => (M.lc_row (M.act_Cr x) ..).trans (M.lc_pf ..), act_re, ← act_mul]; /-> ⊢ re ((Bo * shift 0 Do q) *ᵥ fun a => (M.J (M.p a)) (M.gr x a)) = re ((act (Bo * shift 0 Do q)) fun a => (M.J (M.p a)) (M.gr x a)) -/ rfl

theorem link' (v u) (hZ : ∀ o w, 0 ≤ Z o v w) (e : 0 < eMo v) {x} (hx : M.In (M.J (M.p 0)) x) (hs : M.In (M.J (M.p 0)) (M.σs x)) :
    letI c := act Bo (act (shift 0 Do q) fun a => M.J (M.p a) (M.gr x a)); pm u * M.Go v x x ≤ m⁻¹ * qf (Mho v u) (· * ·) c c - eko v u * kf m M.J x x := by
  obtain ⟨⟨h, ht⟩, p⟩ := (h_Mh v u).resolve_left e.not_ge
  --> p : Pos (kk 0 • (Euᵀ * (Mho v u * Eu)) - t2 v u • Am - Dv v u)
  --> h : ∀ (w : Fin n) (i0 : Fin (I + Jx + 1)), 0 < fq w u i0 ∧ Qo w u i0 * eb w i0 < fq w u i0
  --> ht : ∑ w, ∑ i1, ∑ i2, Z i1 v w * fq w u i2 ≤ tq v u
  have h1 := sum_le_sum (s := univ) fun w _ =>
    add_le_add (mul_le_mul_of_nonneg_left (M.pure_le w hx u (h w)) (hZ 0 w)) (mul_le_mul_of_nonneg_left (M.pure_le w hs u (h w)) (hZ 1 w))
  --> h1 : ∑ i, (Z 0 v i * (pm u * ((kf m (M.G ↑i)) x) x + cq i u * ((kf m M.J) x) x) + Z 1 v i * (pm u * ((kf m (M.G ↑i)) (M.σs x)) (M.σs x) + cq i u * ((kf m M.J) (M.σs x)) (M.σs x))) ≤ ∑ i, (Z 0 v i * (qf (Dw i u) M.ip (M.cf x) (M.cf x) + (∑ j, fq i u j) * M.Tl x x) + Z 1 v i * (qf (Dw i u) M.ip (M.cf (M.σs x)) (M.cf (M.σs x)) + (∑ j, fq i u j) * M.Tl (M.σs x) (M.σs x)))
  have T : 0 ≤ M.Tl x x := by simpa using M.pure ⟨0, h_dims.1.1.1⟩ hx 0 0
  have h2 := M.qf_nonneg p (M.cf x)
  --> h2 : 0 ≤ qf (kk 0 • (Euᵀ * (Mho v u * Eu)) - t2 v u • Am - Dv v u) M.ip (M.cf x) (M.cf x)
  rw [show Dv v u = ∑ w, (Z 0 v w • Dw w u + Z 1 v w • ((diagonal pd)ᵀ * Dw w u * diagonal pd)) by
    have (z x : ℝ) : (if z = 0 then 0 else z * x) = z * x := by simp +contextual
    ext; simp [Dv, this, Matrix.sum_apply]] at h2
  --> h2 : 0 ≤ qf (… - ∑ w, (Z 0 v w • Dw w u + Z 1 v w • ((diagonal pd)ᵀ * Dw w u * diagonal pd))) M.ip (M.cf x) (M.cf x)
  have k (A) : qf ((diagonal pd)ᵀ * A * diagonal pd) M.ip (M.cf x) (M.cf x) = qf A M.ip (M.cf (M.σs x)) (M.cf (M.σs x)) := by
    simp only [qf_conj, act_diag, cf_σ]; /-> ⊢ (qf A M.ip (fun i => pd i • M.cf x i) fun i => pd i • M.cf x i) = qf A M.ip (fun i => M.σc (pd i • M.cf x i)) fun i => M.σc (pd i • M.cf x i) -/ simp only [qf, ip_σ]
  simp only [qf_sub, qf_sum, qf_add, qf_smul, k] at h2; simp [act_Eu, qf_ip, kk_eq, t2, e] at h2
  --> h2 : ∑ x_1, (Z 0 v x_1 * qf (Dw x_1 u) M.ip (M.cf x) (M.cf x) + Z 1 v x_1 * qf (Dw x_1 u) M.ip (M.cf (M.σs x)) (M.cf (M.σs x))) ≤ m⁻¹ * qf (Mho v u) (fun x1 x2 => x1 * x2) ((act Bo) ((act (shift 0 Do q)) fun a => (M.J (M.p a)) (M.gr x a))) ((act Bo) ((act (shift 0 Do q)) fun a => (M.J (M.p a)) (M.gr x a))) - tq v u * qf Am M.ip (M.cf x) (M.cf x)
  simp only [mul_add, sum_add_distrib, mul_left_comm _ (pm u), ← Finset.mul_sum, ← mul_assoc _ (cq ..), ← mul_assoc _ (∑ _, _), ← Finset.sum_mul, tq, kf_σ, Tl_σ, Fin.sum_univ_two, Go] at h1 h2 ht ⊢
  --> h1 : pm u * ∑ i, Z 0 v i * ((kf m (M.G ↑i)) x) x + (∑ i, Z 0 v i * cq i u) * ((kf m M.J) x) x + (pm u * ∑ i, Z 1 v i * ((kf m (M.G ↑i)) (M.σs x)) (M.σs x) + (∑ i, Z 1 v i * cq i u) * ((kf m M.J) x) x) ≤ ∑ x_1, Z 0 v x_1 * qf (Dw x_1 u) M.ip (M.cf x) (M.cf x) + (∑ i, Z 0 v i * ∑ j, fq i u j) * M.Tl x x + (∑ x_1, Z 1 v x_1 * qf (Dw x_1 u) M.ip (M.cf (M.σs x)) (M.cf (M.σs x)) + (∑ i, Z 1 v i * ∑ j, fq i u j) * M.Tl x x)
  --> h2 : ∑ x_1, … + ∑ x_1, … ≤ … - (eko v u - ∑ x, (Z 0 v x + Z 1 v x) * cq x u) * qf Am M.ip (M.cf x) (M.cf x)
  --> ht : ∑ x, (Z 0 v x + Z 1 v x) * ∑ i, fq x u i ≤ eko v u - ∑ x, (Z 0 v x + Z 1 v x) * cq x u
  --> ⊢ pm u * ∑ x_1, Z 0 v x_1 * ((kf m (M.G ↑x_1)) x) x + pm u * ∑ x_1, Z 1 v x_1 * ((kf m (M.G ↑x_1)) (M.σs x)) (M.σs x) ≤ …
  replace ht := mul_le_mul_of_nonneg_right ht T
  --> ht : (∑ x, (Z 0 v x + Z 1 v x) * ∑ i, fq x u i) * M.Tl x x ≤ (eko v u - ∑ x, (Z 0 v x + Z 1 v x) * cq x u) * M.Tl x x
  simp only [add_mul, sum_add_distrib, Tl] at h1 h2 ht; linarith

theorem lc_EB (c x) : lc (c ᵥ* EB) (M.cd x) = (M.J (lc c (M.ν ·.1)) x, 0) := by
  obtain ⟨A, e, -⟩ := exists_inv
  --> A : Matrix (Fin D) (Fin (D + 1)) ℝ;  e : A * B = 1
  nth_rw 2 [← vecMul_one c]
  --> ⊢ (lc (c ᵥ* EB)) (M.cd x) = ((M.J ((lc (c ᵥ* 1)) fun x => M.ν ↑x)) x, 0)
  rw [show EB = A * Ec by simp [Ec, ← Matrix.mul_assoc, e], ← e, ← vecMul_vecMul, ← vecMul_vecMul, lc_vecMul _ B, lc_vecMul, act_Ec, lc_re]
  --> ⊢ (c ᵥ* A ⬝ᵥ fun a => (M.J (M.b a)) x, 0) = ((M.J ((lc (c ᵥ* A)) ((act B) fun x => M.ν ↑x))) x, 0)
  simp [lc_def, dotProduct, b, comb]

theorem act_Bd (x) : act Bd (M.cf x) = re fun i => ∑ a, M.J (M.comb (be i) a) (M.gr x a) := funext fun i => by
  --> ⊢ (act Bd) (M.cf x) i = re (fun i => ∑ a, (M.J (M.comb (be i) a)) (M.gr x a)) i
  have this (a x) : lc ((be i * EB) a) (M.cd x) = (M.J (M.comb (be i) a) x, 0) := M.lc_EB (be i a) x
  rw [Bd, act_mul, act_Cr, act_apply, lc_def, Fintype.sum_prod_type]
  --> ⊢ ∑ x_1, ∑ y, of (fun i0 i1 => (be i0 * EB) i1.1 i1.2) i (x_1, y) • M.cds (M.gr x) (x_1, y) = …
  simp only [lc_def] at this; simp only [of_apply, cds_def, this]; /-> this : ∀ (a : Fin q) (x : X), ∑ i_1, (be i * EB) a i_1 • M.cd x i_1 = ((M.J (M.comb (be i) a)) x, 0)  ⊢ ∑ x_1, ((M.J (M.comb (be i) x_1)) (M.gr x x_1), 0) = re (fun i => ∑ a, (M.J (M.comb (be i) a)) (M.gr x a)) i -/ simp [re, ← prod_mk_sum]

theorem qf_Nd (x y) : qf Nd M.ip (M.cd x) (M.cd y) = ∑ w, de w * M.N' w x y := by
  by_cases h : low = 0 <;> simp [Nd, h]
  --> h : low = 0  ⊢ (M.J (M.tl x)) y = 0
  obtain ⟨c, e, -⟩ := hM.base h y
  --> c : Fin D → ℝ;  e : M.J y = M.J ((lc c) fun x => M.ν ↑x)
  obtain ⟨A, h, -⟩ := exists_inv
  --> A : Matrix (Fin D) (Fin (D + 1)) ℝ;  h : A * B = 1
  rw [M.comm, e, ← vecMul_one c, ← h, ← vecMul_vecMul, lc_vecMul, ← comb, ← b]; /-> ⊢ (M.J ((lc (c ᵥ* A)) M.b)) (M.tl x) = 0 -/ simp [lc_def]

theorem shrink (r : run ≠ 0) {x} (hx : M.In (M.J (M.p 0)) x) : M.Hf (lc om (M.gr x)) ≤ M.Hk x := by
  obtain ⟨⟨h0, h⟩, -⟩ := h_mono.resolve_left r
  --> h0 : 0 ≤ hho;  h : Pos (Euᵀ * HE - hho • Am - Cwᵀ * HW)
  have e : act Cw (M.cf x) = M.cd (lc om (M.gr x)) := funext fun a => (lc_vecMul om (Cr ⟨·, a⟩) _).trans <|
    congr(lc om ($(M.act_Cr x) ⟨·, a⟩)).trans (by simp [lc_def, cds_def])
  have h := M.qf_nonneg h (M.cf x)
  --> h : 0 ≤ qf (Euᵀ * HE - hho • Am - Cwᵀ * HW) M.ip (M.cf x) (M.cf x)
  have T := mul_nonneg h0 (by simpa using M.pure ⟨0, h_dims.1.1.1⟩ hx 0 0 : 0 ≤ M.Tl x x)
  --> T : 0 ≤ hho * M.Tl x x
  simp [HE, HW, e, qf_Hc, act_Eu, qf_ip, kk_eq] at h
  --> h : M.Hf ((lc om) (M.gr x)) ≤ m⁻¹ * qf Hho (fun x1 x2 => x1 * x2) ((act Bo) ((act (shift 0 Do q)) fun a => (M.J (M.p a)) (M.gr x a))) ((act Bo) ((act (shift 0 Do q)) fun a => (M.J (M.p a)) (M.gr x a))) - hho * qf Am M.ip (M.cf x) (M.cf x)
  rw [Tl] at T; rw [Hk]; /-> T : 0 ≤ hho * (qf Am M.ip (M.cf x) (M.cf x) - ((kf m M.J) x) x)  ⊢ M.Hf ((lc om) (M.gr x)) ≤ m⁻¹ * qf Hho (fun x1 x2 => x1 * x2) ((act Bo) ((act (shift 0 Do q)) fun a => (M.J (M.p a)) (M.gr x a))) ((act Bo) ((act (shift 0 Do q)) fun a => (M.J (M.p a)) (M.gr x a))) - hho * ((kf m M.J) x) x -/ linarith

theorem Vr_eq (r : run ≠ 0) (f p) {e : Fin F} (h : e.1 = 0) : Vr (f, p) e = if f.1 = 0 then om p else 0 := by
  split
  --> h✝ : ↑f = 0  ⊢ Vr (f, p) e = om p
  · exact ((hd_eq _ h).trans (hd_eq (Vr ⟨·, p⟩ e) ‹_›)).symm
  --> h✝ : ¬↑f = 0  ⊢ Vr (f, p) e = 0
  · simpa [*] using h_Vr f p e

theorem om_eq (r : run ≠ 0) {p : Fin q} (h : ¬p < Do) : om p = 0 :=
  sum_eq_zero fun e _ => ite_eq_right_iff.2 fun _ => sum_eq_zero fun f _ => ite_eq_right_iff.2 fun _ => by simpa [*] using h_Vr f p e

theorem le_cut (x) : (1 / gi - 1 / go) * M.Hf x ≤ M.cut x := by
  obtain ⟨⟨e, p⟩, h⟩ | h := h_dual
  --> h : yk = 0 ∨ dc = 0;  e : gi = go;  p : 0 ≤ yk
  · obtain h | h := h <;> simp [cut, h, e, mul_nonneg p, sq_nonneg]
  --> h : Pos (yk • (vecMulVec nE nE - dc • Eh) - (1 / gi - 1 / go) • Hc)
  simpa [qf_outer, nE, ↓lc_EB, qf_Hc, cut, ip.eq_1 M (_, 0), lc_def dn, sq] using M.qf_nonneg h (M.cd x)

theorem graded {x : Fin Fo → _} {r} (hx : M.In (M.J (M.p 0)) (r - go • hd x)) {z} (hz : act Vrᵀ (fun i => M.gr (x i.1) i.2) = z) :
    M.Hf (lc om (M.gr r) - gi • hd z) / gi + (go - gi) * M.Hf (hd z) ≤ M.cut (lc om (M.gr r)) + M.Hk (r - go • hd x) / go := by
  obtain h | ⟨⟨r0, g0⟩, g1⟩ := h_gi
  --> h : ((run = 0 ∧ gi = 0) ∧ go = 0) ∧ yk = 0
  · simp [cut, h]
  --> g1 : 0 < go;  r0 : 0 < run;  g0 : 0 < gi
  have : lc om (M.gr (hd x)) = hd z := by
    rw [map_hd (lc om <| M.gr ·) x (by simp), ← hz]
    --> ⊢ (hd fun x_1 => (lc om) (M.gr (x x_1))) = hd ((act Vrᵀ) fun i => M.gr (x i.1) i.2)
    obtain e | e := F.eq_zero_or_pos
    --> e : F = 0
    · have := Fin.isEmpty'; rw [Nat.zero_eq, ← e] at this; /-> this : IsEmpty (Fin F) -/ simp [hd, om, lc_def]
    --> e : F > 0
    · rw [hd_eq _ (f := ⟨0, e⟩) rfl]; /-> ⊢ (hd fun x_1 => (lc om) (M.gr (x x_1))) = (act Vrᵀ) (fun i => M.gr (x i.1) i.2) ⟨0, e⟩ -/ simp [hd, act_def, lc_def, Fintype.sum_prod_type, Vr_eq r0.ne']
  grw [← M.shrink r0.ne' hx, ← le_cut]
  --> ⊢ … ≤ (1 / gi - 1 / go) * M.Hf ((lc om) (M.gr r)) + M.Hf ((lc om) (M.gr (r - go • hd x))) / go
  simp [this, ← qf_Hc]; exact le_of_eq (by field)

theorem step {t} {x : Fin Fo → X →₀ ℝ} (hx : ∀ f, M.In (M.J (M.p 0)) (x f)) (hs : ∀ f, M.σs (x f) = pFo f • x f) {z} (hz : act Vrᵀ (fun i => M.gr (x i.1) i.2) = z)
    (hb : ∀ f i, f.1 = 0 → ∑ a, M.J (M.comb (be i) a) (M.gr (x f) a) = 0)
    (h : letI c i := M.J (M.b i.2) (z i.1); ∑ w, qf (sym (K w)) (M.G w · ·) z z + qf (sym L) (M.J · ·) z z ≤ qf Lev.N (· * ·) c c + t) :
    letI c i := act Bo (act (shift 0 Do q) fun a => M.J (M.p a) (M.gr (x i.1) a)) i.2
    ∑ w, qf (sym (C w)) (kf m (M.G w) · ·) x x + qf (sym Lo) (kf m M.J · ·) x x ≤ m⁻¹ * qf No (· * ·) c c + (t + (go - gi) * M.Hf (hd z)) := by
  let c (i : Fin Fo × Fin q × Fin (D + 1)) := M.cf (x i.1) i.2; let r (i : Fin Fo × Fin q) := act Wt (M.gr (x i.1)) i.2
  have hr : act Vᵀ r = z := by simp [← hz, Vr, ← kroneckerMap_transpose, funext (act_kron _ _ _), r]
  have hC (x) : act Ch (M.cf x) = M.cds (act Wt (M.gr x)) := by simp [Ch]
  have pull (A : Matrix ((Fin Fo × Fin q) × Fin (D + 1)) (Fin F × Fin (D + 1)) ℝ) :
      act (of fun (i : Fin Fo × Fin q × Fin (D + 1)) j => ∑ p, ∑ a, Ch (p, a) i.2 * A ((i.1, p), a) j)ᵀ c = act Aᵀ (M.cds r) := by
    rw [show M.cds r = fun i => act Ch (M.cf (x i.1.1)) (i.1.2, i.2) by simp only [hC]; /-> ⊢ M.cds r = fun i => M.cds ((act Wt) (M.gr (x i.1.1))) (i.1.2, i.2) -/ rfl]
    --> ⊢ … = (act Aᵀ) fun i => (act Ch) (M.cf (x i.1.1)) (i.1.2, i.2)
    funext j; simp only [act_def, transpose_apply, of_apply]
    --> j : Fin F × Fin (D + 1)
    --> ⊢ ∑ j_1, (∑ p, ∑ a, Ch (p, a) j_1.2 * A ((j_1.1, p), a) j) • c j_1 = ∑ j_1, A j_1 j • ∑ j, Ch (j_1.1.2, j_1.2) j • M.cf (x j_1.1.1) j
    rw [Fintype.sum_prod_type, Fintype.sum_prod_type, Fintype.sum_prod_type]
    --> ⊢ ∑ x, ∑ y, (∑ p, ∑ a, Ch (p, a) (x, y).2 * A (((x, y).1, p), a) j) • c (x, y) = ∑ x_1, ∑ y, ∑ y_1, A ((x_1, y), y_1) j • ∑ j, Ch (((x_1, y), y_1).1.2, ((x_1, y), y_1).2) j • M.cf (x ((x_1, y), y_1).1.1) j
    simp only [sum_smul, smul_sum, sum_comm (s := univ (α := Fin q × Fin (D + 1))), smul_smul, mul_comm (Ch _ _), c]
  have hV : act VCᵀ c = M.cds z := .trans (by simp [VC, one_apply]) ((pull (V ⊗ₖ 1)).trans (by simp [← kroneckerMap_transpose, hr]))
  have e1 : qf ((yc * Oi + VG * Hn) * VGᵀ) M.ip c c = ∑ w, (qf (vecMulVec (yv w) oi) (M.N' w) r z + qf (KM w) (M.N' w) z z) - qf Hm M.ip (M.cds z) (M.cds z) := by
    have : yc * Oi = (of fun i j => ∑ p, ∑ a, Ch (p, a) i.2 * (∑ w, vecMulVec (yv w) oi ⊗ₖ Nc w) ((i.1, p), a) j : Matrix (_ × _) _ ℝ) * sel gz := by
      rw [mul_sel]; ext
      --> i✝ : Fin Fo × Fin q × Fin (D + 1);  j✝ : Fin Lg
      --> ⊢ (yc * Oi) i✝ j✝ = of (fun i l => of (fun i j => …) i (gz l)) i✝ j✝
      simp [yc, yn, Oi, Matrix.mul_apply, Matrix.sum_apply, vecMulVec, Fintype.sum_prod_type, Finset.sum_mul, mul_assoc, Fin.val_inj, mul_comm (oi _)]
    --> this : yc * Oi = (of fun i j => ∑ p, ∑ a, Ch (p, a) i.2 * (∑ w, kroneckerMap (fun x1 x2 => x1 * x2) (vecMulVec (yv w) oi) (Nc w)) ((i.1, p), a) j) * sel gz
    rw [qf_mul, qf_add, this, qf_mul', pull, ← qf_mul', qf_mul, qf_mul', show VG = _ from (mul_sel VC gz).symm, Hn, sel_conj]
    --> ⊢ qf (∑ w, kroneckerMap (fun x1 x2 => x1 * x2) (vecMulVec (yv w) oi) (Nc w)) M.ip (M.cds r) ((act (sel gz)) ((act (VC * sel gz)ᵀ) c)) + qf ((sel gz)ᵀ * (∑ w, kroneckerMap (fun x1 x2 => x1 * x2) (KM w) (Nc w) - Hm) * sel gz) M.ip ((act (VC * sel gz)ᵀ) c) ((act (VC * sel gz)ᵀ) c) = …
    simp [hV, act_sel (M.sel_gz (hz ▸ M.σ_z hs)), sum_add_distrib, add_sub]
  have k {ι} [Fintype ι] (A : Matrix ι ι ℝ) (a : ι → ℝ) : qf A M.ip (a ·, 0) (a ·, 0) = qf A (· * ·) a a := by simp [qf, ip]
  have e2 : ∑ w, qf (KS w) (M.Er w) z z ≤ qf Hm M.ip (M.cds z) (M.cds z) + (t + (go - gi) * M.Hf (hd z)) := by
    rw [Hm, qf_sub, qf_sub, qf_sub, qf_mul, qf_mul', map_hd (_ * M.Hf ·) z (by simp [Hs, qf]), hd]
    simp [qf_diag, qf_Hc, ← kroneckerMap_transpose, funext (act_kron _ _ _), cds_def, act_Ec, re, k, KS]; /-> ⊢ ∑ w, qf (sym (K w)) (M.Er w) z z ≤ (qf Lev.N (fun x1 x2 => x1 * x2) (fun x => (M.J (M.b x.2)) (z x.1)) fun x => (M.J (M.b x.2)) (z x.1)) - qf (sym L) (fun a b => (M.J a) b) z z - (∑ x, qf (sym (K x)) (fun a => ⇑((M.G ↑x) a)) z z - ∑ w, qf (sym (K w)) (M.Er w) z z) + t -/ linarith
  have e3 : qf (1 ⊗ₖ Dd) M.ip c c = ∑ w, de w * qf 1 (M.N' w) r r := by
    simp only [qf_kron, qf_one, Fintype.sum_prod_type]; /-> ⊢ (∑ i, qf Dd M.ip (fun a => c (i, a)) fun a => c (i, a)) = ∑ x, de x * ∑ x_1, ∑ y, M.N' x (r (x_1, y)) (r (x_1, y)) -/ simp [c, Dd, NC, hC, qf_Nd, qf_one, r, sum_comm (t := univ (α := Fin n)), Finset.mul_sum]
  have e4 : qf (diagonal (fun f => if f.1 = 0 then bm else 0) ⊗ₖ BB) M.ip c c = 0 := by
    rw [qf_kron, qf_diag]; refine sum_eq_zero fun f _ => ?_
    --> f : Fin Fo;  x✝ : f ∈ univ
    --> ⊢ ((if ↑f = 0 then bm else 0) * qf BB M.ip (fun a => c (f, a)) fun a => c (f, a)) = 0
    simp only [BB, qf_mul, c, act_Bd]; /-> ⊢ (if ↑f = 0 then bm else 0) * qf Bdᵀ M.ip (fun a => M.cf (x f) a) (re fun i => ∑ a, (M.J (M.comb (be i) a)) (M.gr (x f) a)) = 0 -/ simp +contextual [hb, qf, ip, re]
  have h1 := M.qf_Ma hs
  --> h1 : 0 ≤ qf Ma M.ip (fun i => M.cf (x i.1) i.2) fun i => M.cf (x i.1) i.2
  change 0 ≤ qf Ma M.ip c c at h1
  rw [Ma, show of _ = ∑ w, ∑ s, Cs w s ⊗ₖ Ds w s by ext; simp [X1, Matrix.sum_apply]] at h1
  --> h1 : 0 ≤ qf (kroneckerMap (fun x1 x2 => x1 * x2) 1 Euᵀ * NE + kroneckerMap (fun x1 x2 => x1 * x2) (diagonal fun i0 => if ↑i0 = 0 then bm else 0) BB + (yc * Oi + VG * Hn) * VGᵀ - kroneckerMap (fun x1 x2 => x1 * x2) Ph Am - kroneckerMap (fun x1 x2 => x1 * x2) 1 Dd - ∑ w, ∑ s, kroneckerMap (fun x1 x2 => x1 * x2) (Cs w s) (Ds w s)) M.ip c c
  simp only [qf_add, qf_sub, e1, e3, e4] at h1
  --> h1 : 0 ≤ qf (… * NE) M.ip c c + 0 + (∑ w, (qf (vecMulVec (yv w) oi) (M.N' w) r z + qf (KM w) (M.N' w) z z) - qf Hm M.ip (M.cds z) (M.cds z)) - qf (kroneckerMap (fun x1 x2 => x1 * x2) Ph Am) M.ip c c - ∑ w, de w * qf 1 (M.N' w) r r - qf (∑ w, …) M.ip c c
  rw [qf_mul', NE, qf_smul, qf_mul] at h1
  --> h1 : 0 ≤ kk 0 * qf No M.ip ((act (kroneckerMap (fun x1 x2 => x1 * x2) 1 Euᵀ)ᵀ) c) ((act (kroneckerMap (fun x1 x2 => x1 * x2) 1 Eu)) c) + 0 + … - … - ∑ w, de w * qf 1 (M.N' w) r r - …
  simp only [← kroneckerMap_transpose, transpose_one, transpose_transpose, funext (act_kron _ _ _), act_one, c, act_Eu, re, k, qf_sum, qf_kron,
    kk_eq, coef_zero, qf_comp _ x x M.cf M.cf] at h1
  --> h1 : 0 ≤ (m⁻¹ * qf No (fun x1 x2 => x1 * x2) (fun x_1 => (act Bo) ((act (shift 0 Do q)) fun a => (M.J (M.p a)) (M.gr (x x_1.1) a)) x_1.2) fun x_1 => (act Bo) ((act (shift 0 Do q)) fun a => (M.J (M.p a)) (M.gr (x x_1.1) a)) x_1.2) + 0 + … - qf Ph (fun a b => qf Am M.ip (M.cf a) (M.cf b)) x x - ∑ w, de w * qf 1 (M.N' w) r r - ∑ x_1, ∑ x_2, qf (Cs x_1 x_2) (fun a b => qf (Ds x_1 x_2) M.ip (M.cf a) (M.cf b)) x x
  have h2 := M.qf_Fl hs fun a => by simpa using M.pure ⟨0, h_dims.1.1.1⟩ (.lc hx a) 0 0
  --> h2 : 0 ≤ qf Fl M.Tl x x
  have h3 := sum_le_sum (s := univ) fun w _ => show qf (sym (C w)) (kf m (M.G w) · ·) x x + ∑ s, phi w s * qf (Cs w s) (kf m M.J · ·) x x +
      qf (vecMulVec (yv w) oi) (M.N' w) r z + qf (KM w) (M.N' w) z z ≤ ∑ s, (qf (Cs w s) (fun x y => qf (Ds w s) M.ip (M.cf x) (M.cf y)) x x +
      ((1 + 1 / xy) * bq w + ∑ j, fl w s j) * qf (Cs w s) M.Tl x x) + de w * qf 1 (M.N' w) r r + qf (KS w) (M.Er w) z z by
    have a (s) := (h_Cs w s).tensor' (sym_T _) (M.slack w s) x (fun a => M.slack_nonneg w (.lc hx a) s)
      (.of (by intros; simp [slack, Tl]; /-> s : Fin 2;  x✝ y✝ z✝ : X →₀ ℝ  ⊢ (long) -/ and_intros <;> ring))
    --> a : ∀ (s : Fin 2), 0 ≤ qf (Cs w s) (M.slack w s) x x
    have b (u) := (h_Y w u).tensor _ (M.Et_nonneg w u) r
    --> b : ∀ (u : Fin 2), 0 ≤ qf (∑ i0, kroneckerMap (fun x1 x2 => x1 * x2) (Cs w i0) (Tq w i0 u) + de w • 1 - YK w u * Vᵀ) (M.Et w u) r r
    have e : sym (C w) = Cs w 0 - Cs w 1 := by ext; simp [Cs, sym]; /-> i✝ j✝ : Fin Fo  ⊢ (C w i✝ j✝ + C w j✝ i✝) / 2 = (A w i✝ j✝ + 2⁻¹ * C w i✝ j✝ + (A w j✝ i✝ + 2⁻¹ * C w j✝ i✝)) / 2 - (A w i✝ j✝ + -1 / 2 * C w i✝ j✝ + (A w j✝ i✝ + -1 / 2 * C w j✝ i✝)) / 2 -/ ring
    unfold slack at a; simp only [qf_fun_add, qf_fun_sub, qf_fun_mul, Fin.sum_univ_two] at a
    simp only [YK, KK, qf_add, qf_sub, qf_smul, Fin.sum_univ_two, qf_mul _ _ _ Vᵀ, qf_mul' _ _ _ V, hr, qf_kron, show ∀ C B,
      qf C B (fun i a => r (i, a)) (fun i a => r (i, a)) = qf C (fun x y => B (act Wt (M.gr x)) (act Wt (M.gr y))) x x from fun _ _ => rfl] at b
    --> b : ∀ (u : Fin 2), 0 ≤ qf (Cs w 0) (fun x y => qf (Tq w 0 u) (M.Et w u) ((act Wt) (M.gr x)) ((act Wt) (M.gr y))) x x + qf (Cs w 1) (fun x y => qf (Tq w 1 u) (M.Et w u) ((act Wt) (M.gr x)) ((act Wt) (M.gr y))) x x + de w * qf 1 (M.Et w u) r r - (qf (vecMulVec (yv w) oi) (M.Et w u) r z + (qf (KM w) (M.Et w u) z z - pm u * mu w 0 u * qf (KS w) (M.Et w u) z z))
    simp only [← (M.sum_Et ..).1, ← (M.sum_Et ..).2, Fin.sum_univ_two, e, qf_sub]
    linear_combination (norm := (simp only [pm_val]; linarith)) a 0 + a 1 + b 0 + b 1
  --> h3 : ∑ i, (qf (sym (C i)) (fun x1 x2 => ((kf m (M.G ↑i)) x1) x2) x x + ∑ s, phi i s * qf (Cs i s) (fun x1 x2 => ((kf m M.J) x1) x2) x x + qf (vecMulVec (yv i) oi) (M.N' i) r z + qf (KM i) (M.N' i) z z) ≤ ∑ i, (∑ s, (qf (Cs i s) (fun x y => qf (Ds i s) M.ip (M.cf x) (M.cf y)) x x + ((1 + 1 / xy) * bq i + ∑ j, fl i s j) * qf (Cs i s) M.Tl x x) + de i * qf 1 (M.N' i) r r + qf (KS i) (M.Er i) z z)
  have e5 : qf Ph M.Tl x x = _ := qf_fun_sub ..
  --> e5 : qf Ph M.Tl x x = qf Ph (fun a b => qf Am M.ip (M.cf a) (M.cf b)) x x - qf Ph (fun a => ⇑((kf m M.J) a)) x x
  nth_rw 3 [Ph] at e5
  --> e5 : qf Ph M.Tl x x = … - qf (sym Lo - ∑ w, ∑ i0, phi w i0 • Cs w i0) (fun a => ⇑((kf m M.J) a)) x x
  simp only [qf_sub, qf_sum, qf_smul, sum_add_distrib, Fl] at h1 h2 h3 e5
  --> h1 : 0 ≤ … + (∑ x, qf (vecMulVec (yv x) oi) (M.N' x) r z + ∑ x, qf (KM x) (M.N' x) z z - qf Hm M.ip (M.cds z) (M.cds z)) - … - ∑ w, de w * qf 1 (M.N' w) r r - …
  --> h2 : 0 ≤ qf Ph M.Tl x x - ∑ x_1, ∑ x_2, ((1 + 1 / xy) * bq x_1 + ∑ i1, fl x_1 x_2 i1) * qf (Cs x_1 x_2) M.Tl x x
  --> e5 : qf Ph M.Tl x x = … - (qf (sym Lo) (fun a => ⇑((kf m M.J) a)) x x - ∑ x_1, ∑ x_2, phi x_1 x_2 * qf (Cs x_1 x_2) (fun a => ⇑((kf m M.J) a)) x x)
  linear_combination h1 + h2 + h3 + e2 + e5

omit hM in
theorem base [hM : M.Fits] (h : low = 0) : M.Good := ⟨fun w u => ⟨fun s => (1e6 : ℝ) • M.φ w s, fun x => by
  --> ⊢ (1 - 2 * ↑↑u) * (fun x => ((M.G ↑w) x) x) x + c1 w u * (fun x => (M.J x) x) x ≤ ∑ s, ig w u s * ((fun s => 1e6 • M.φ w s) s) x ^ 2
  obtain ⟨c, e, e'⟩ := hM.base h x
  --> c : Fin D → ℝ;  e : M.J x = M.J ((lc c) fun x => M.ν ↑x)
  --> e' : ∀ (w : ℕ), (M.G w) x = (M.G w) ((lc c) fun x => M.ν ↑x)
  have := ((h_base w u).resolve_left h.not_gt).tensor (· * ·) mul_self_nonneg c
  --> this : 0 ≤ qf ((un w * E)ᵀ * diagonal (1000000000000.0 • ig w u) * (un w * E) - pm u • G0 w - c1 w u • E) (fun x1 x2 => x1 * x2) c c
  have k (B : BF X) [s : Symm (B · ·)] {C} (h : ∀ a b, C a b = B (M.ν a.1) (M.ν b.1)) (e : B x = B (lc c (M.ν ·))) : qf C (· * ·) c c = B x x := by
    rw [e, s.comm, e, ← qf_outer (B · ·)]; /-> ⊢ qf C (fun x1 x2 => x1 * x2) c c = qf (vecMulVec c c) (fun x1 x2 => (B x1) x2) (fun x => M.ν ↑x) fun x => M.ν ↑x -/ simp [qf, h, vecMulVec, mul_comm]
  have l (s) : act (un w * E) c s = M.φ w s x := by
    rw [M.comm, e, M.comm, f, comb, act_apply (un w), gram (M.J · ·) M.E_eq]; /-> ⊢ (act (un w * E)) c s = un w s ᵥ* E ⬝ᵥ c -/ rfl
  rw [qf_sub, qf_sub, qf_conj _ (· * ·), funext l] at this
  --> this : 0 ≤ (qf (diagonal (1000000000000.0 • ig w u)) (fun x1 x2 => x1 * x2) (fun x_1 => (M.φ w x_1) x) fun x_1 => (M.φ w x_1) x) - qf (pm u • G0 w) (fun x1 x2 => x1 * x2) c c - qf (c1 w u • E) (fun x1 x2 => x1 * x2) c c
  simp [qf_diag, k _ M.E_eq e, k _ (hM.G_eq w) (e' w), pm] at this ⊢; linarith⟩, fun w u _ e => (h.not_gt ((h_eM w u).resolve_left e.not_ge).1.1.1.1).elim⟩

theorem Hf_nonneg (h : low = 0) (x) : 0 ≤ M.Hf x / gi := by
  obtain e | ⟨⟨r, g⟩, -⟩ := h_gi
  --> e : ((run = 0 ∧ gi = 0) ∧ go = 0) ∧ yk = 0
  · simp [e]
  --> r : 0 < run;  g : 0 < gi
  exact div_nonneg (M.qf_Hc x ▸ M.qf_nonneg ((h_mono.resolve_left r.ne').2.resolve_left h.not_gt) _) g.le
end Space
end
end CS.Stab

end

section -- Stab.Statement


/-! What tier 1 proves about even vectors. See docs/helper5.md. -/

namespace CS.Stab
open Finset Trial Red Eng
noncomputable section

variable (P : Chain) (y : ℕ → ℝ) (ω n : ℕ → ℕ → ℝ) (c : ℕ → ℝ)

/-- The pairing with a tangent of `P` that is born through `β` and carried by `ω`. -/
def bad (β : ℕ → ℕ → ℕ → ℝ) : ∀ k, Tw Fld k → ℝ
  | 0, _ => 0
  | k + 1, u => ∑ p ∈ range (P.n (k + 1)), avg (P.node (k + 1) p + u.map Fld.flip).law.w (ker y) ^ (y (k + 1) / y k - 1) *
      avg u.law.w fun s => ω k p * bad β k s + ∑ a ∈ range (P.n k), β k p a * ker y (P.node k a + s.map Fld.flip)

/-- The transport in `bad`, as a map on measures. -/
def down (k) : (Tw Fld (k + 1) →₀ ℝ) →ₗ[ℝ] Tw Fld k →₀ ℝ := Finsupp.linearCombination ℝ fun u =>
  (∑ p ∈ range (P.n (k + 1)), ω k p * avg (P.node (k + 1) p + u.map Fld.flip).law.w (ker y) ^ (y (k + 1) / y k - 1)) • u.law.w

theorem avg_down (k x f) : avg (down P y ω k x) f = avg x fun u =>
    (∑ p ∈ range (P.n (k + 1)), ω k p * avg (P.node (k + 1) p + u.map Fld.flip).law.w (ker y) ^ (y (k + 1) / y k - 1)) * avg u.law.w f := by
  simp only [down, Finsupp.linearCombination_apply, Finsupp.sum, sum_avg, smul_avg, avg_eq_sum x]

def dual : ∀ k, (Tw Fld k →₀ ℝ) → ℝ
  | 0, _ => 0
  | k + 1, x => letI z := down P y ω k x
    dual k z + if k % 2 = 0 then (∑ a ∈ range (P.n k), n k a * avg z fun s => ker y (P.node k a + s.map Fld.flip)) ^ 2 -
      c k * avg z fun s => avg z fun t => ker y (s + t.map Fld.flip) else 0

def EvenOff (Z : Chain) (K : ℕ) (nb : ℕ → ℕ) (β : ℕ → ℕ → ℕ → ℕ → ℝ) (Λ : ℝ) : Prop :=
  ∀ x : Alg K, Legs SignType.cast x → mass x.coeff = 0 → conj x = x →
    (∀ l < K, ∀ i < nb l, avg x.coeff (bad P y ω (fun k p a => if k = l then β l i p a else 0) K) = 0) →
    ∀ r : Alg K, Legs SignType.cast r → mass r.coeff = 0 →
    3 * I y (Z.alg K * x * x) + 2 * ip y r x ≤ Λ * I y (x * x) + c K * ip y r r + dual P y ω n c K r.coeff

end
end CS.Stab

end

section -- Stab.Run



/-! A certificate for all levels of the chains `A` (the environment) and `Q` (the core). Stab/Main.lean draws the conclusions. -/

namespace CS.Stab
open Trial Red Eng
noncomputable section

/-- What two adjacent levels share. -/
structure Side where
  (n D F : ℕ)
  B : Matrix (Fin (D + 1)) (Fin D) ℝ
  K : Fin n → Matrix (Fin F) (Fin F) ℝ
  L : Matrix (Fin F) (Fin F) ℝ
  N : Matrix (Fin F × Fin (D + 1)) (Fin F × Fin (D + 1)) ℝ
  c : Fin n → Fin 2 → ℝ
  p : Fin F → ℝ
  g : Fin n → Matrix (Fin 2) (Fin 2) ℝ
  e : Fin n → ℝ
  a : Fin n → Fin 2 → ℝ
  M : Fin n → Fin 2 → Matrix (Fin (D + 1)) (Fin (D + 1)) ℝ
  (γ h : ℝ)
  H : Matrix (Fin (D + 1)) (Fin (D + 1)) ℝ

def Side.Claim (s : Side) (c Λ : ℝ) : Prop := s.F = 1 ∧ s.h = 1 ∧ ∀ f, 3 * s.p f = -c ∧ s.L f f = Λ ∧ ∀ w, s.K w f f = c

variable (A Q : Chain) (y : ℕ → ℝ) (k : ℕ)

namespace Lev
variable [Lev]

abbrev inner : Side := ⟨n, D, F, B, K, L, N, c1, pF, ig, eM, ek, Mh, gi, hh, Hh⟩
abbrev outer : Side := ⟨no, Do, Fo, Bo, Ko, Lo, No, c1o, pFo, igo, eMo, eko, Mho, go, hho, Hho⟩

structure Input : Prop where
  dims : low = k ∧ n = (A.n (k + 1) + 1) / 2 ∧ no = (A.n (k + 1 + 1) + 1) / 2 ∧ D = Q.n k ∧ Do = Q.n (k + 1)
  m_eq : m = y (k + 1) / y k
  Z_eq : ∀ u v w, Z u v w = A.p (k + 1) v (if u.1 = 0 then w else A.rev (k + 1) w) / if 2 * w + 1 = A.n (k + 1) then 2 else 1
  P_eq : ∀ p a, p.1 < Do → P p a = Q.p k p a
  E_eq : ∀ a b, E0 a b = ker y (Q.node k a + (Q.node k b).map Fld.flip)
  G_eq : ∀ w a b, G0 w a b = avg (A.node (k + 1) w).law.w fun s => ker y (s + Q.node k a + Q.node k b)
  H_eq : ∀ w a b, H0 w a b = avg (A.node (k + 1) w).law.w fun s => avg (A.node (k + 1) w).law.w fun t =>
    ker y ((s + Q.node k a).map Fld.clip + ((t + Q.node k b).map Fld.clip).map Fld.flip)

def Births (ω : ℕ → ℝ) (c : ℕ) (β : ℕ → ℕ → ℕ → ℝ) : Prop :=
  run ≠ 0 ∧ nb = c ∧ (∀ i p a, be i p a = if p < Do then β i p a else 0) ∧ ∀ p, om p = ω p

def Cuts (n : ℕ → ℝ) (c : ℝ) : Prop := yk = (if k % 2 = 0 then y k else 0) ∧ dc = c ∧ ∀ a, dn a = n a

end Lev

structure Run (K : ℕ) (lev : ℕ → Lev) : Prop where
  env : A.Valid K
  core : Q.Valid K
  grid : y K = 0 ∧ ∀ k < K, 0 < y k ∧ y (k + 1) < y k
  pos : 0 < K
  link : ∀ k < K, (lev k).outer = (lev (k + 1)).inner
  cert : ∀ k < K, (lev k).Cert
  input : ∀ k < K, (lev k).Input A Q y k

def EvenStatement : Prop := ∀ {A Q y K lev Λ} {c : ℕ → ℝ} {ω n : ℕ → ℕ → ℝ} {nb : ℕ → ℕ} {β : ℕ → ℕ → ℕ → ℕ → ℝ}, Run A Q y K lev → (Q.n 0 = 3 ∧ ∀ a < 3, Q.f a = a - 1) → (lev K).inner.Claim (-3) Λ →
  ∀ {Λ'}, Λ + (lev K).gi ≤ Λ' ∧ 1 / (lev K).gi ≤ c K →
  (∀ k < K, (lev k).Births (ω k) (nb k) (β k) ∧ (lev k).Cuts y k (n k) (c k)) → EvenOff Q y ω n c A K nb β Λ'

def OddStatement : Prop := ∀ {A Q y K lev Λ}, Run A Q y K lev → (Q.n 0 = 2 ∧ ∀ a < 2, Q.f a = 2 * a - 1) → (lev K).inner.Claim 3 Λ →
  (∀ k < K, (lev k).run = 0 ∧ (lev k).nb ≤ k + 2 - K) →
  ∃ ℓ, ∀ o : Alg K, Legs spin o → conj o = -o → avg o.coeff ℓ = 0 → 3 * ip y (A.alg K * o) o ≤ Λ * ip y o o

end
end CS.Stab

end

section -- Stab.Model




/-! Measures on towers as a `Space`. The retraction `π` restricts the fields to those of the core. -/

namespace CS.Stab
open Finset Matrix Trial Red Eng Lev
noncomputable section
set_option maxHeartbeats 200000

variable {α : Type} {A Q : Chain} {y : ℕ → ℝ} {π : Fld → Fld} {k T : ℕ}

def form (f : α → α → ℝ) : BF (α →₀ ℝ) := .mk₂ ℝ (bil f) (by simp [bil]) (by simp [bil]) (by simp [bil]) (by simp [bil])

theorem form_def (f : α → α → ℝ) (x z) : form f x z = avg x fun s => avg z fun t => f s t := rfl

def laws : (Tw Fld (k + 1) →₀ ℝ) →ₗ[ℝ] (Tw Fld k →₀ ℝ) →₀ ℝ := Finsupp.lmapDomain ℝ ℝ (·.law.w)

@[simp] theorem laws_avg (x : Tw Fld (k + 1) →₀ ℝ) (f) : avg (laws x) f = avg x fun u => f u.law.w := mapDomain_avg ..

theorem ker_flip (s t : Tw Fld k) : ker y (s.map Fld.flip + t) = ker y (s + t.map Fld.flip) := by rw [ker, ← gain_flip, flip_add]; /-> ⊢ Real.exp (y k * gain y (Tw.map Fld.flip (Tw.map Fld.flip s) + Tw.map Fld.flip t)) = ker y (s + Tw.map Fld.flip t) -/ simp [ker]

theorem form_lor (hy : Desc y k) (e x) : letI J := form fun s t : Tw Fld k => ker y (s + t.map Fld.flip); 0 < J e e → J e x = 0 → J x x ≤ 0 :=
  fun he hx => nonpos_of_mul_nonpos_left (((lorentzian_ker hy).cauchy x he).trans_eq
    (sq_eq_zero_iff.2 ((bil_comm (fun _ _ => by rw [← ker_flip, add_comm]) ..).trans hx))) he

theorem sum_half (n) (g : ℕ → ℝ) : ∑ i ∈ range n, g i = ∑ w ∈ range ((n + 1) / 2), (g w + g (n - 1 - w)) / if 2 * w + 1 = n then 2 else 1 := by
  induction n using Nat.twoStepInduction generalizing g with
  | zero | one => simp
  | more n ih =>
    --> ih : ∀ (g : ℕ → ℝ), ∑ i ∈ range n, g i = ∑ w ∈ range ((n + 1) / 2), (g w + g (n - 1 - w)) / if 2 * w + 1 = n then 2 else 1
    --> a✝ : ∀ (g : ℕ → ℝ), ∑ i ∈ range (n + 1), g i = ∑ w ∈ range ((n + 1 + 1) / 2), (g w + g (n + 1 - 1 - w)) / if 2 * w + 1 = n + 1 then 2 else 1
    --> ⊢ ∑ i ∈ range (n + 2), g i = ∑ w ∈ range ((n + 2 + 1) / 2), (g w + g (n + 2 - 1 - w)) / if 2 * w + 1 = n + 2 then 2 else 1
    rw [sum_range_succ, sum_range_succ', ih, show (n + 2 + 1) / 2 = (n + 1) / 2 + 1 by omega, sum_range_succ', add_assoc]
    --> ⊢ (∑ w ∈ range ((n + 1) / 2), (g (w + 1) + g (n - 1 - w + 1)) / if 2 * w + 1 = n then 2 else 1) + (g 0 + g (n + 1)) = (∑ k ∈ range ((n + 1) / 2), (g (k + 1) + g (n + 2 - 1 - (k + 1))) / if 2 * (k + 1) + 1 = n + 2 then 2 else 1) + (g 0 + g (n + 2 - 1 - 0)) / if 2 * 0 + 1 = n + 2 then 2 else 1
    clear * -; congr 1; refine sum_congr rfl fun _ _ => ?_
    --> x✝ : x✝¹ ∈ range ((n + 1) / 2)
    --> ⊢ ((g (x✝¹ + 1) + g (n - 1 - x✝¹ + 1)) / if 2 * x✝¹ + 1 = n then 2 else 1) = (g (x✝¹ + 1) + g (n + 2 - 1 - (x✝¹ + 1))) / if 2 * (x✝¹ + 1) + 1 = n + 2 then 2 else 1
    all_goals grind

structure Model (A Q : Chain) (y : ℕ → ℝ) (T : ℕ) (π : Fld → Fld) : Prop where
  env : A.Valid T
  core : Q.Valid T
  grid : y T = 0 ∧ ∀ k < T, 0 < y k ∧ y (k + 1) < y k
  mem : ∀ a, |(π a).1| ≤ 1 ∧ ∃ c < Q.n 0, Q.f c = (π a).1
  flip : ∀ a, π (π a).flip = (π a).flip
  fix : ∀ c < Q.n 0, π (Q.f c, 0) = (Q.f c, 0)

namespace Model
variable (h : Model A Q y T π) (hk : k < T)
include h

theorem node (hk : k ≤ T) {a} (ha : a < Q.n k) : (Q.node k a).map π = Q.node k a := by
  induction k generalizing a with
  --> hk : 0 ≤ T;  ha : a < Q.n 0  ⊢ Tw.map π (Q.node 0 a) = Q.node 0 a
  | zero => exact Tw.ext_get (h.fix a ha)
  | succ k ih =>
    --> ih : k ≤ T → ∀ {a : ℕ}, a < Q.n k → Tw.map π (Q.node k a) = Q.node k a;  hk : k + 1 ≤ T
    --> ha : a < Q.n (k + 1)  ⊢ Tw.map π (Q.node (k + 1) a) = Q.node (k + 1) a
    have r := h.core.row k (by omega) a ha
    --> r : Q.Row k a
    exact Tw.ext fun g => by simpa [r.avg] using r.congr fun c hc => by rw [ih (by omega) hc]

def space : Space (Tw Fld k →₀ ℝ) where
  J := form fun s t => ker y (s.map π + (t.map π).map Fld.flip)
  G w := form fun s t => avg (A.node (k + 1) w).law.w fun v => ker y (v + s.map π + t.map π)
  ν a := .single (Q.node k a) 1
  σ := Finsupp.lmapDomain ℝ ℝ (.map fun a => (π a).flip)
  J_σ _ _ := by simp only [form_def, ← ker_flip]; conv_rhs => simp only [ker_flip]
                --> ⊢ (avg ((Finsupp.lmapDomain ℝ ℝ (Tw.map fun a => (π a).flip)) x✝¹) fun s => avg ((Finsupp.lmapDomain ℝ ℝ (Tw.map fun a => (π a).flip)) x✝) fun t => ker y (Tw.map Fld.flip (Tw.map π s) + Tw.map π t)) = avg x✝¹ fun s => avg x✝ fun t => ker y (Tw.map π s + Tw.map Fld.flip (Tw.map π t))
                simp [h.flip]
  comm := bil_comm fun _ _ => by rw [← ker_flip, add_comm]
  G_comm _ := bil_comm fun _ _ => by simp only [add_right_comm]
  lor {e} x := by
    --> ⊢ 0 < ((form fun s t => ker y (Tw.map π s + Tw.map Fld.flip (Tw.map π t))) e) e → ((form fun s t => ker y (Tw.map π s + Tw.map Fld.flip (Tw.map π t))) e) x = 0 → ((form fun s t => ker y (Tw.map π s + Tw.map Fld.flip (Tw.map π t))) x) x ≤ 0
    simpa [form_def] using form_lor ⟨(h.grid.2 k hk).1.le, fun i hi => (h.grid.2 i (by omega)).imp_right le_of_lt⟩
      (e.mapDomain (.map π)) (x.mapDomain (.map π))

local notation "M" => space h hk

theorem J_law (s t : Tw Fld (k + 1)) : (M).J s.law.w t.law.w = avg (s.map π + (t.map π).map Fld.flip).law.w (ker y) := by simp [space, form_def]

theorem G_law (w) (s t : Tw Fld (k + 1)) : (M).G w s.law.w t.law.w = avg (A.node _ w + s.map π + t.map π).law.w (ker y) := by
  simp [space, form_def, avg_comm s.law.w (A.node _ w).law.w, avg_comm t.law.w (A.node _ w).law.w]

theorem σs_laws (x) : (M).σs (laws x) = laws (x.mapDomain (.map fun a => (π a).flip)) := avg_ext (by simp [Space.σs, space])

theorem J_pos (s t : Tw Fld (k + 1)) : 0 < (M).J s.law.w t.law.w := h.J_law hk .. ▸ Prob.avg_pos _ ker_pos

variable [Lev] [Cert] (H : Input A Q y k)
include H

theorem fits : (M).Fits := by
  have nd (a : Fin D) := h.node hk.le (a.2.trans_eq H.dims.2.2.2.1)
  --> nd : ∀ (a : Fin D), Tw.map π (Q.node k ↑a) = Q.node k ↑a
  refine ⟨H.m_eq ▸ (div_lt_one (h.grid.2 k hk).1).2 (h.grid.2 k hk).2, fun a => ?_, by simp [space, form_def, H.E_eq, nd, -Tw.map_map],
    by simp [space, form_def, H.G_eq, nd], fun w c e z => ?_, fun e x => ?_⟩
  --> a : Fin D  ⊢ M.σ (M.ν ↑a) = M.ν ↑(rv a)
  · have := h.core.flip (by omega) (a.2.trans_eq H.dims.2.2.2.1)
    --> this : Tw.map Fld.flip (Q.node k ↑a) = Q.node k (Q.rev k ↑a)
    rw [← nd, Tw.map_map, Chain.rev, ← H.dims.2.2.2.1] at this
    --> this : Tw.map (fun a => (π a).flip) (Q.node k ↑a) = Q.node k (D - 1 - ↑a)
    simpa [space, rv_eq, Nat.sub_sub, add_comm] using congr(Finsupp.single $this (1 : ℝ))
  --> w : Fin n;  c : Fin D → ℝ;  e z : Tw Fld k →₀ ℝ
  --> ⊢ 0 < (M.J e) e → (M.J e) z + ((M.G ↑w) ((lc c) fun x => M.ν ↑x)) e = 0 → (M.J z) z + 2 * ((M.G ↑w) ((lc c) fun x => M.ν ↑x)) z + c ᵥ* H0 w ⬝ᵥ c ≤ 0
  · let J := form fun s t : Tw Fld k => ker y (s + t.map Fld.flip)
    let μ (a : Fin D) := (A.node (k + 1) w).law.w.mapDomain fun s => ((s + Q.node k a).map Fld.clip).map Fld.flip
    have e0 (x z) : J x z = J z x := bil_comm (fun _ _ => by rw [← ker_flip, add_comm]) ..
    have e1 (x z) : (M).J x z = J (x.mapDomain (.map π)) (z.mapDomain (.map π)) := by simp [J, space, form_def]
    have e2 (z) : (M).G w (lc c ((M).ν ·.1)) z = J (lc c μ) (z.mapDomain (.map π)) := by
      simp only [J, μ, space, form_def, lc_def, sum_avg, smul_avg, single_avg, mapDomain_avg, nd, ker_flip]
      --> ⊢ ∑ x, c x * (1 * avg z fun t => avg (A.node (k + 1) ↑w).law.w fun v => ker y (v + Q.node k ↑x + Tw.map π t)) = ∑ x, c x * avg (A.node (k + 1) ↑w).law.w fun a => avg z fun a_1 => ker y (Tw.map Fld.clip (a + Q.node k ↑x) + Tw.map Fld.flip (Tw.map Fld.flip (Tw.map π a_1)))
      simp [ker, gain_clip _ _ fun a => (h.mem a).1, avg_comm z]
    rw [← gram (J · ·) (x := μ) (y := μ) fun a b => by simp only [H.H_eq, J, μ, form_def, mapDomain_avg, ker_flip]; simp, e1, e1, e1, e2, e2]
    --> ⊢ 0 < (J (Finsupp.mapDomain (Tw.map π) e)) (Finsupp.mapDomain (Tw.map π) e) → (J (Finsupp.mapDomain (Tw.map π) e)) (Finsupp.mapDomain (Tw.map π) z) + (J ((lc c) μ)) (Finsupp.mapDomain (Tw.map π) e) = 0 → (J (Finsupp.mapDomain (Tw.map π) z)) (Finsupp.mapDomain (Tw.map π) z) + 2 * (J ((lc c) μ)) (Finsupp.mapDomain (Tw.map π) z) + (J ((lc c) μ)) ((lc c) μ) ≤ 0
    intro h1 h2
    --> h1 : 0 < (J (Finsupp.mapDomain (Tw.map π) e)) (Finsupp.mapDomain (Tw.map π) e)
    --> h2 : (J (Finsupp.mapDomain (Tw.map π) e)) (Finsupp.mapDomain (Tw.map π) z) + (J ((lc c) μ)) (Finsupp.mapDomain (Tw.map π) e) = 0
    have : J _ _ ≤ 0 := form_lor ⟨(h.grid.2 k hk).1.le, fun i hi => (h.grid.2 i (by omega)).imp_right le_of_lt⟩ _
      (z.mapDomain (.map π) + lc c μ) h1 (by rwa [lin_add, ← e0 (lc c μ)])
    --> this : (J (Finsupp.mapDomain (Tw.map π) z + (lc c) μ)) (Finsupp.mapDomain (Tw.map π) z + (lc c) μ) ≤ 0
    simp [e0 (z.mapDomain _) (lc c μ)] at this; /-> this : (J (Finsupp.mapDomain (Tw.map π) z)) (Finsupp.mapDomain (Tw.map π) z) + (J ((lc c) μ)) (Finsupp.mapDomain (Tw.map π) z) + ((J ((lc c) μ)) (Finsupp.mapDomain (Tw.map π) z) + (J ((lc c) μ)) ((lc c) μ)) ≤ 0 -/ linarith
  --> e : Lev.low = 0;  x : Tw Fld k →₀ ℝ
  --> ⊢ ∃ c, M.J x = M.J ((lc c) fun x => M.ν ↑x) ∧ ∀ (w : ℕ), (M.G w) x = (M.G w) ((lc c) fun x => M.ν ↑x)
  obtain rfl := H.dims.1.symm.trans e
  --> hk : 0 < T;  H : Input A Q y 0;  nd : ∀ (a : Fin D), Tw.map π (Q.node 0 ↑a) = Q.node 0 ↑a
  --> x : Tw Fld 0 →₀ ℝ
  induction x using Finsupp.induction_linear with
  --> ⊢ ∃ c, M.J 0 = M.J ((lc c) fun x => M.ν ↑x) ∧ ∀ (w : ℕ), (M.G w) 0 = (M.G w) ((lc c) fun x => M.ν ↑x)
  | zero => exact ⟨0, by simp [lc_def]⟩
  --> z : Tw Fld 0 →₀ ℝ
  --> a : ∃ c, M.J x = M.J ((lc c) fun x => M.ν ↑x) ∧ ∀ (w : ℕ), (M.G w) x = (M.G w) ((lc c) fun x => M.ν ↑x)
  --> b : ∃ c, M.J z = M.J ((lc c) fun x => M.ν ↑x) ∧ ∀ (w : ℕ), (M.G w) z = (M.G w) ((lc c) fun x => M.ν ↑x)
  --> ⊢ ∃ c, M.J (x + z) = M.J ((lc c) fun x => M.ν ↑x) ∧ ∀ (w : ℕ), (M.G w) (x + z) = (M.G w) ((lc c) fun x => M.ν ↑x)
  | add x z a b => obtain ⟨a, ha⟩ := a; obtain ⟨b, hb⟩ := b; /-> a : Fin D → ℝ;  ha : M.J x = M.J ((lc a) fun x => M.ν ↑x) ∧ ∀ (w : ℕ), (M.G w) x = (M.G w) ((lc a) fun x => M.ν ↑x);  b : Fin D → ℝ;  hb : M.J z = M.J ((lc b) fun x => M.ν ↑x) ∧ ∀ (w : ℕ), (M.G w) z = (M.G w) ((lc b) fun x => M.ν ↑x) -/ exact ⟨a + b, by simp [ha, hb]⟩
  | single u r =>
    --> u : Tw Fld 0;  r : ℝ
    --> ⊢ ∃ c, (M.J fun₀ | u => r) = M.J ((lc c) fun x => M.ν ↑x) ∧ ∀ (w : ℕ), ((M.G w) fun₀ | u => r) = (M.G w) ((lc c) fun x => M.ν ↑x)
    obtain ⟨-, c, hc, e⟩ := h.mem u.get
    --> c : ℕ;  hc : c < Q.n 0;  e : Q.f c = (π u.get).1
    refine ⟨Pi.single ⟨c, H.dims.2.2.2.1 ▸ hc⟩ (r * Real.exp (y 0 * (π u.get).2)), ?_⟩
    --> ⊢ (M.J fun₀ | u => r) = M.J ((lc (Pi.single ⟨c, ⋯⟩ (r * Real.exp (y 0 * (π u.get).2)))) fun x => M.ν ↑x) ∧ ∀ (w : ℕ), ((M.G w) fun₀ | u => r) = (M.G w) ((lc (Pi.single ⟨c, ⋯⟩ (r * Real.exp (y 0 * (π u.get).2)))) fun x => M.ν ↑x)
    simp [lc_def, Pi.single_apply, LinearMap.ext_iff, space, form_def, ker_zero, h.fix c hc, -Finsupp.single_mul]
    simp only [mul_assoc, ← avg_const_mul, ← Real.exp_add, Fld.gain, Prod.fst_add, Prod.snd_add, e]
    simp [mul_add, add_comm, add_left_comm, add_assoc]

theorem p_eq (a : Fin q) (ha : a < Do) : (M).p a = (Q.node (k + 1) a).law.w := avg_ext fun g => by
  --> ⊢ avg (M.p a) g = avg (Q.node (k + 1) ↑a).law.w g
  have r := h.core.row k hk.le a (H.dims.2.2.2.2 ▸ ha)
  --> r : Q.Row k ↑a
  simp [r.avg, r.dense, ← H.dims.2.2.2.1, sum_range, Space.p, Space.comb, act_def, H.P_eq, ha, space]

theorem adm {x} (hx : m = 0 → mass x = 0) : (M).In ((M).J ((M).p 0)) (laws x) := ⟨fun _ e => by
  --> ⊢ x✝ ∈ Cone M.J (M.J (M.p 0))
  classical
  obtain ⟨u, -, rfl⟩ := mem_image.1 (Finsupp.mapDomain_support e)
  --> u : Tw Fld (k + 1);  e : u.law.w ∈ ↑(laws x).support  ⊢ u.law.w ∈ Cone M.J (M.J (M.p 0))
  exact ⟨h.p_eq hk H 0 h_dims.1.1.2 ▸ h.J_pos hk .., h.J_pos hk ..⟩, fun e => (laws_avg ..).trans (hx e)⟩

theorem Go_eq (v : Fin no) (x z) : (M).Go v (laws x) (laws z) =
    avg x fun s => avg z fun t => avg (A.node (k + 1 + 1) v.1).law.w fun u => kap m (avg (u + s.map π + t.map π).law.w (ker y)) := by
  have d := H.dims
  --> d : Lev.low = k ∧ n = (A.n (k + 1) + 1) / 2 ∧ no = (A.n (k + 1 + 1) + 1) / 2 ∧ D = Q.n k ∧ Do = Q.n (k + 1)
  have r := h.env.row _ hk v (by have := v.2; /-> this : ↑v < no  ⊢ ↑v < A.n (k.succ + 1) -/ grind)
  --> r : A.Row k.succ ↑v
  simp only [r.avg, r.dense, Space.Go, σs_laws, kf_def, laws_avg, mapDomain_avg, G_law, avg_sum, avg_const_mul]
  rw [sum_half, ← d.2.1, sum_range]; congr! 1 with w
  --> w : Fin n;  a✝ : w ∈ univ  ⊢ (long)
  have e (s t : Tw Fld (k + 1)) : avg (s.map Fld.flip + t).law.w (ker y) = avg (s + t.map Fld.flip).law.w (ker y) := by simp [ker_flip]
  rw [← Chain.rev, ← h.env.flip (by omega) (by grind)]
  simp [H.Z_eq, add_assoc, e, flip_add, h.flip, -Tw.law_add]; ring

include hk in
theorem Z_nonneg (v u w) : 0 ≤ Z u v w :=
  H.Z_eq u v w ▸ div_nonneg ((h.env.row _ hk v (by have := H.dims; have := v.2; grind)).le fun _ _ => by positivity) (by positivity)

theorem map_gr (f : _ →ₗ[ℝ] ℝ) (x) (a : Fin q) (ha : a < Do) :
    f ((M).gr (laws x) a) = avg x fun u => pw ((M).J (Q.node (k + 1) a).law.w u.law.w) (m - 1) * f u.law.w := by
  simp [grad, map_Psi, mono, h.p_eq hk H a ha]

theorem avg_bad (ω β) (x : Tw Fld (k + 1) →₀ ℝ) : avg x (bad Q y ω β _ <| ·.map π) = ∑ p : Fin q, if p < Do then
    ω k p * avg ((M).gr (laws x) p) (bad Q y ω β _ <| ·.map π) + ∑ a : Fin D, β k p a * (M).J ((M).ν a) ((M).gr (laws x) p) else 0 := by
  simp only [bad, avg_sum]
  --> ⊢ (∑ i ∈ range (Q.n (k + 1)), avg x fun a => avg (Q.node (k + 1) i + Tw.map Fld.flip (Tw.map π a)).law.w (ker y) ^ (y (k + 1) / y k - 1) * avg (Tw.map π a).law.w fun s => ω k i * bad Q y ω β k s + ∑ a ∈ range (Q.n k), β k i a * ker y (Q.node k a + Tw.map Fld.flip s)) = …
  rw [show range (Q.n (k + 1)) = {p ∈ range q | p < Do} by have := H.dims; have := h_dims; grind, sum_filter, sum_range]
  --> ⊢ (∑ i, if ↑i < Do then avg x fun a => avg (Q.node (k + 1) ↑i + Tw.map Fld.flip (Tw.map π a)).law.w (ker y) ^ (y (k + 1) / y k - 1) * avg (Tw.map π a).law.w fun s => ω k ↑i * bad Q y ω β k s + ∑ a ∈ range (Q.n k), β k (↑i) a * … else 0) = …
  congr! 2 with p _ hp
  --> p : Fin q;  a✝ : p ∈ univ;  hp : ↑p < Do
  --> ⊢ (avg x fun a => avg (Q.node (k + 1) ↑p + Tw.map Fld.flip (Tw.map π a)).law.w (ker y) ^ (y (k + 1) / y k - 1) * avg (Tw.map π a).law.w fun s => ω k ↑p * bad Q y ω β k s + ∑ a ∈ range (Q.n k), β k (↑p) a * …) = …
  rw [avg.eq_1 ((M).gr _ _)]; simp only [h.map_gr hk H _ x p hp, ← avg.eq_1, ← avg_const_mul x, ← avg_sum x, ← avg_add x]
  --> ⊢ … = avg x fun a => ω k ↑p * (pw ((M.J (Q.node (k + 1) ↑p).law.w) a.law.w) (m - 1) * avg a.law.w fun x => bad Q y ω β k (Tw.map π x)) + ∑ i, β k ↑p ↑i * (pw ((M.J (Q.node (k + 1) ↑p).law.w) a.law.w) (m - 1) * (M.J (M.ν ↑i)) a.law.w)
  congr! 2 with u
  --> u : Tw Fld (k + 1)
  --> ⊢ (avg (Q.node (k + 1) ↑p + Tw.map Fld.flip (Tw.map π u)).law.w (ker y) ^ (y (k + 1) / y k - 1) * avg (Tw.map π u).law.w …) = ω k ↑p * (pw ((M.J (Q.node (k + 1) ↑p).law.w) u.law.w) (m - 1) * avg u.law.w fun x => bad Q y ω β k (Tw.map π x)) + ∑ i, β k ↑p ↑i * (pw ((M.J (Q.node (k + 1) ↑p).law.w) u.law.w) (m - 1) * (M.J (M.ν ↑i)) u.law.w)
  rw [J_law, h.node hk (H.dims.2.2.2.2 ▸ hp), Real.rpow_def_of_pos (Prob.avg_pos _ ker_pos), ← H.m_eq, ← pw, ← H.dims.2.2.2.1]
  --> ⊢ (pw (avg … (ker y)) (m - 1) * avg (Tw.map π u).law.w fun s => ω k ↑p * bad Q y ω β k s + ∑ a ∈ range D, …) = ω k ↑p * (pw (avg (Q.node k.succ ↑p + Tw.map Fld.flip (Tw.map π u)).law.w (ker y)) (m - 1) * …) + ∑ i, β k ↑p ↑i * (pw (avg (Q.node k.succ ↑p + Tw.map Fld.flip (Tw.map π u)).law.w (ker y)) (m - 1) * (M.J (M.ν ↑i)) u.law.w)
  generalize pw _ _ = c
  --> c : ℝ  ⊢ (c * …) = ω k ↑p * (c * …) + ∑ i, β k ↑p ↑i * (c * (M.J (M.ν ↑i)) u.law.w)
  simp [space, form_def, sum_range, fun a : Fin D => h.node hk.le (a.2.trans_eq H.dims.2.2.2.1), mul_add, Finset.mul_sum _ _ c, mul_left_comm c]

theorem down_eq (r : run ≠ 0) {ω} (hω : ∀ p, om p = ω k p.1) (x) :
    down Q y ω k (.mapDomain (.map π) x) = (lc om ((M).gr (laws x))).mapDomain (.map π) := avg_ext fun g => by
  --> ⊢ avg ((down Q y ω k) (Finsupp.mapDomain (Tw.map π) x)) g = avg (Finsupp.mapDomain (Tw.map π) ((lc om) (M.gr (laws x)))) g
  simp only [avg_down, mapDomain_avg, Finset.sum_mul, avg_sum, lc_def, sum_avg, smul_avg]
  --> ⊢ (∑ x_1 ∈ range (Q.n (k + 1)), avg x fun a => ω k x_1 * avg (Q.node (k + 1) x_1 + Tw.map Fld.flip (Tw.map π a)).law.w (ker y) ^ (y (k + 1) / y k - 1) * avg (Tw.map π a).law.w g) = ∑ x_1, om x_1 * avg (M.gr (laws x) x_1) fun a => g (Tw.map π a)
  rw [show range (Q.n (k + 1)) = {p ∈ range q | p < Do} by have := H.dims; have := h_dims; grind, sum_filter, sum_range]
  --> ⊢ (∑ i, if ↑i < Do then avg x fun a => ω k ↑i * avg (Q.node (k + 1) ↑i + Tw.map Fld.flip (Tw.map π a)).law.w (ker y) ^ (y (k + 1) / y k - 1) * avg (Tw.map π a).law.w g else 0) = …
  congr! 1 with p; split
  swap; /-> p : Fin q;  a✝ : p ∈ univ;  h✝ : ¬↑p < Do  ⊢ 0 = om p * avg (M.gr (laws x) p) fun a => g (Tw.map π a) -/ simp [Space.om_eq r ‹_›]
  --> p : Fin q;  a✝ : p ∈ univ;  h✝ : ↑p < Do
  --> ⊢ (avg x fun a => ω k ↑p * avg (Q.node (k + 1) ↑p + Tw.map Fld.flip (Tw.map π a)).law.w (ker y) ^ (y (k + 1) / y k - 1) * avg (Tw.map π a).law.w g) = om p * avg (M.gr (laws x) p) fun a => g (Tw.map π a)
  rw [avg.eq_1 ((M).gr _ _), h.map_gr hk H _ x p ‹_›, ← avg_const_mul]
  --> ⊢ … = avg x fun a => om p * (pw ((M.J (Q.node (k + 1) ↑p).law.w) a.law.w) (m - 1) * (Finsupp.linearCombination ℝ fun a => g (Tw.map π a)) a.law.w)
  simp [J_law, h.node hk (H.dims.2.2.2.2 ▸ ‹p < Do›), Real.rpow_def_of_pos (Prob.avg_pos _ ker_pos), H.m_eq, pw, hω, mul_assoc, ← avg.eq_1, -Tw.law_add]

variable (hk' : k + 1 < T)
include hk hk'

theorem m_pos : 0 < m := H.m_eq ▸ div_pos (h.grid.2 _ hk').1 (h.grid.2 _ hk).1

theorem ker_eq (t : Tw Fld (k + 1)) : ker y t = m * kap m (avg t.law.w (ker y)) := by
  have := (h.m_pos hk H hk').ne'
  --> this : m ≠ 0
  rw [ker_succ (h.grid.2 _ hk).1.ne', Real.rpow_def_of_pos (Prob.avg_pos _ ker_pos), ← H.m_eq, kap, if_neg this, mul_div_cancel₀ _ this, pw]

theorem J_succ (x z) : (h.space hk').J x z = m * kf m (M).J (laws x) (laws z) := by
  simp only [kf_def, laws_avg, J_law, ← avg_const_mul, ← h.ker_eq hk H hk']; /-> ⊢ ((h.space hk').J x) z = avg x fun a => avg z fun a_1 => ker y (Tw.map π a + Tw.map Fld.flip (Tw.map π a_1)) -/ rfl

theorem G_succ (v : Fin no) (x z) : (h.space hk').G v.1 x z = m * (M).Go v (laws x) (laws z) := by
  simp only [h.Go_eq hk H, ← avg_const_mul, ← h.ker_eq hk H hk']; /-> ⊢ (((h.space hk').G ↑v) x) z = avg x fun a => avg z fun a_1 => avg (A.node (k + 1 + 1) ↑v).law.w fun a_2 => ker y (a_2 + Tw.map π a + Tw.map π a_1) -/ rfl

theorem J_comb (x a) : (h.space hk').J ((h.space hk').comb Bo a) x = act Bo (act (shift 0 Do q) fun a => (M).J ((M).p a) ((M).gr (laws x) a)) a := by
  refine (map_act Bo _ ((h.space hk').J.flip x) a).trans (congrArg (act Bo · a) (funext fun a => ?_))
  --> a : Fin Do
  --> ⊢ ((LinearMap.flip (h.space hk').J) x) ((h.space hk').ν ↑a) = (act (shift 0 Do q)) (fun a => (M.J (M.p a)) (M.gr (laws x) a)) a
  simp only [act_shift (show Do + 0 ≤ q from h_dims.1.2)]
  --> ⊢ … = (M.J (M.p ⟨↑a + 0, ⋯⟩)) (M.gr (laws x) ⟨↑a + 0, ⋯⟩)
  rw [h.map_gr hk H _ _ _ a.2, h.p_eq hk H _ a.2, LinearMap.flip_apply, h.J_succ hk H]
  --> ⊢ m * ((kf m M.J) (laws ((h.space hk').ν ↑a))) (laws x) = avg x fun u => pw ((M.J (Q.node (k + 1) ↑⟨↑a + 0, ⋯⟩).law.w) u.law.w) (m - 1) * (M.J (Q.node (k + 1) ↑⟨↑a + 0, ⋯⟩).law.w) u.law.w
  simp [show (h.space hk').ν a = .single _ 1 from rfl, kf_def, kap, (h.m_pos hk H hk').ne', pw_pred (h.J_pos hk ..), (h.J_pos hk ..).ne', mul_div_cancel₀]

end Model
end
end CS.Stab

end

section -- Stab.Main



/-! The induction over the levels, and the two conclusions. -/

namespace CS.Stab
open Finset Matrix Trial Red Eng Lev
noncomputable section
set_option maxHeartbeats 200000

variable {X : Type} [AddCommGroup X] [Module ℝ X] {A Q : Chain} {y : ℕ → ℝ} {π : Fld → Fld} {k T : ℕ} {c Λ : ℝ}

/-- The invariant. Flavour 0 is restricted to `S`, and `W` is the dual form so far. -/
structure Side.Inv (s : Side) (M : Space X) (S : X → Prop) (W : X → ℝ) : Prop where
  index : ∀ (w : Fin s.n) u, Index (fun x => M.J x x) (fun x => M.G w x x) u (s.c w u) (s.g w u)
  sharp : ∀ w (u : Fin 2) x, 0 < s.e w → (1 - 2 * u.1) * M.G w x x ≤ M.Hs s.B (s.M w u) (s.a w u) x
  le : ∀ z : Fin s.F → X, (∀ f, M.σ (z f) = s.p f • z f) → (∀ f, f.1 = 0 → S (z f)) → ∀ r, letI c (i : Fin s.F × _) := M.J (M.comb s.B i.2) (z i.1)
    ∑ w, qf (sym (s.K w)) (M.G w · ·) z z + qf (sym s.L) (M.J · ·) z z ≤ qf s.N (· * ·) c c + (W r + M.Hs s.B s.H s.h (r - s.γ • hd z) / s.γ)

section
variable [Lev]

def Carry (M : Space (Tw Fld k →₀ ℝ)) (S : (Tw Fld k →₀ ℝ) → Prop) (S' : (Tw Fld (k + 1) →₀ ℝ) → Prop) : Prop := ∀ x : Fin Fo → _, (∀ f, f.1 = 0 → S' (x f)) →
  (∀ e, e.1 = 0 → S (act Vrᵀ (fun i => M.gr (laws (x i.1)) i.2) e)) ∧ ∀ f i, f.1 = 0 → ∑ a, M.J (M.comb (be i) a) (M.gr (laws (x f)) a) = 0

variable [Cert] (h : Model A Q y T π) (hk : k < T) (H : Input A Q y k) {S S'} {W W' : _ → ℝ} (hI : Lev.inner.Inv (h.space hk) S (y k * W ·)) (hC : Carry (h.space hk) S S')
  (hW : ∀ r, letI z := lc om ((h.space hk).gr (laws r)); y k * W z + (h.space hk).cut z = y k * W' r)
include H hI hC hW

theorem Model.succ (hk' : k + 1 < T) : outer.Inv (h.space hk') S' (y (k + 1) * W' ·) := by
  have := h.fits hk H; have : (h.space hk).Good := ⟨hI.index, hI.sharp⟩
  have m0 := h.m_pos hk H hk'; have adm (x) := h.adm hk H (x := x) (absurd · m0.ne')
  --> m0 : 0 < m
  --> adm : ∀ (x : Tw Fld (k + 1) →₀ ℝ), (h.space hk).In ((h.space hk).J ((h.space hk).p 0)) (laws x)
  refine ⟨fun v u => ?_, fun v u x e => ?_, fun x hs hx r => ?_⟩
  --> v : Fin outer.n;  u : Fin 2
  --> ⊢ Index (fun x => ((h.space hk').J x) x) (fun x => (((h.space hk').G ↑v) x) x) u (outer.c v u) (outer.g v u)
  · obtain ⟨a, ha⟩ := (h.space hk).link m0.ne' v u (h.Z_nonneg hk H v)
    --> a : Fin 2 → ((Tw Fld k →₀ ℝ) →₀ ℝ) →ₗ[ℝ] ℝ
    --> ha : ∀ (x : (Tw Fld k →₀ ℝ) →₀ ℝ), (h.space hk).In ((h.space hk).J ((h.space hk).p 0)) x → (h.space hk).In ((h.space hk).J ((h.space hk).p 0)) ((h.space hk).σs x) → pm u * (h.space hk).Go v x x + c1o v u * ((kf m (h.space hk).J) x) x ≤ ∑ s, igo v u s * (a s) x ^ 2
    refine ⟨fun s => √m • a s ∘ₗ laws, fun x => ?_⟩
    --> x : Tw Fld (k + 1) →₀ ℝ
    --> ⊢ (1 - 2 * ↑↑u) * … x + outer.c v u * (fun x => ((h.space hk').J x) x) x ≤ ∑ s, outer.g v u s * ((fun s => √m • a s ∘ₗ laws) s) x ^ 2
    have := ha _ (adm x) (h.σs_laws hk x ▸ adm _)
    --> this : pm u * (h.space hk).Go v (laws x) (laws x) + c1o v u * ((kf m (h.space hk).J) (laws x)) (laws x) ≤ ∑ s, igo v u s * (a s) (laws x) ^ 2
    simp [h.J_succ hk H, h.G_succ hk H, mul_pow, m0.le, pm] at this ⊢; /-> this : (1 - 2 * ↑↑u) * (h.space hk).Go v (laws x) (laws x) + … ≤ igo v u 0 * (a 0) (laws x) ^ 2 + igo v u 1 * (a 1) (laws x) ^ 2  ⊢ (1 - 2 * ↑↑u) * (m * (h.space hk).Go v (laws x) (laws x)) + c1o v u * (m * ((kf m (h.space hk).J) (laws x)) (laws x)) ≤ igo v u 0 * (m * (a 0) (laws x) ^ 2) + igo v u 1 * (m * (a 1) (laws x) ^ 2) -/ linear_combination m * this
  --> v : Fin outer.n;  u : Fin 2;  x : Tw Fld (k + 1) →₀ ℝ;  e : 0 < outer.e v
  --> ⊢ (1 - 2 * ↑↑u) * (((h.space hk').G ↑v) x) x ≤ (h.space hk').Hs outer.B (outer.M v u) (outer.a v u) x
  · have := (h.space hk).link' v u (h.Z_nonneg hk H v) e (adm x) (h.σs_laws hk x ▸ adm _)
    --> this : pm u * (h.space hk).Go v (laws x) (laws x) ≤ m⁻¹ * qf (Mho v u) (fun x1 x2 => x1 * x2) ((act Bo) ((act (shift 0 Do q)) fun a => ((h.space hk).J ((h.space hk).p a)) ((h.space hk).gr (laws x) a))) ((act Bo) ((act (shift 0 Do q)) fun a => ((h.space hk).J ((h.space hk).p a)) ((h.space hk).gr (laws x) a))) - eko v u * ((kf m (h.space hk).J) (laws x)) (laws x)
    simp only [Space.Hs, ↓h.J_comb hk H, h.J_succ hk H, h.G_succ hk H, ← pm.eq_1]
    --> ⊢ pm u * (m * (h.space hk).Go v (laws x) (laws x)) ≤ (qf (Mho v u) (fun x1 x2 => x1 * x2) (fun a => (act Bo) ((act (shift 0 Do q)) fun a => ((h.space hk).J ((h.space hk).p a)) ((h.space hk).gr (laws x) a)) a) fun a => (act Bo) ((act (shift 0 Do q)) fun a => ((h.space hk).J ((h.space hk).p a)) ((h.space hk).gr (laws x) a)) a) - eko v u * (m * ((kf m (h.space hk).J) (laws x)) (laws x))
    linear_combination (norm := exact le_of_eq (by field)) m * this
  --> x : Fin outer.F → Tw Fld (k + 1) →₀ ℝ
  --> hs : ∀ (f : Fin outer.F), (h.space hk').σ (x f) = outer.p f • x f
  --> hx : ∀ (f : Fin outer.F), ↑f = 0 → S' (x f);  r : Tw Fld (k + 1) →₀ ℝ
  --> ⊢ ∑ w, qf (sym (outer.K w)) (fun x1 x2 => (((h.space hk').G ↑w) x1) x2) x x + qf (sym outer.L) (fun x1 x2 => ((h.space hk').J x1) x2) x x ≤ (qf outer.N (fun x1 x2 => x1 * x2) (fun i => ((h.space hk').J ((h.space hk').comb outer.B i.2)) (x i.1)) fun i => ((h.space hk').J ((h.space hk').comb outer.B i.2)) (x i.1)) + (y (k + 1) * W' r + (h.space hk').Hs outer.B outer.H outer.h (r - outer.γ • hd x) / outer.γ)
  have hs (f) : (h.space hk).σs (laws (x f)) = pFo f • laws (x f) := by rw [h.σs_laws hk, ← lin_smul laws]; /-> ⊢ laws (Finsupp.mapDomain (Tw.map fun a => (π a).flip) (x f)) = laws (pFo f • x f) -/ exact congrArg laws (hs f)
  have i := hI.le _ ((h.space hk).σ_z hs) (hC x hx).1 (lc om ((h.space hk).gr (laws r)))
  have s := (h.space hk).step (adm <| x ·) hs rfl (hC x hx).2 i
  have e : laws (r - go • hd x) = laws r - go • hd (laws <| x ·) := by simp [map_hd laws]
  have g := (h.space hk).graded (e ▸ adm _) rfl
  --> g : (h.space hk).Hf ((lc om) ((h.space hk).gr (laws r)) - gi • hd ((act Vrᵀ) fun i => (h.space hk).gr (laws (x i.1)) i.2)) / gi + (go - gi) * (h.space hk).Hf (hd ((act Vrᵀ) fun i => (h.space hk).gr (laws (x i.1)) i.2)) ≤ (h.space hk).cut ((lc om) ((h.space hk).gr (laws r))) + (h.space hk).Hk (laws r - go • hd fun x_1 => laws (x x_1)) / go
  rw [← e, Space.Hk] at g; rw [← (h.space hk).qf_Go hs] at s
  --> g : … ≤ … + (m⁻¹ * qf Hho (fun x1 x2 => x1 * x2) ((act Bo) ((act (shift 0 Do q)) fun a => ((h.space hk).J ((h.space hk).p a)) ((h.space hk).gr (laws (r - go • hd x)) a))) ((act Bo) ((act (shift 0 Do q)) fun a => ((h.space hk).J ((h.space hk).p a)) ((h.space hk).gr (laws (r - go • hd x)) a))) - hho * ((kf m (h.space hk).J) (laws (r - go • hd x))) (laws (r - go • hd x))) / go
  rw [(div_eq_iff (h.grid.2 k hk).1.ne').1 H.m_eq.symm]
  --> ⊢ … ≤ … + (m * y k * W' r + …)
  simp only [Space.Hs.eq_1 (h.space hk'), ↓h.J_comb hk H, h.J_succ hk H, h.G_succ hk H, qf_fun_mul, qf_comp _ x x laws laws, ← Finset.mul_sum] at s ⊢
  linear_combination (norm := skip) m * (s + g + hW r)
  exact le_of_eq (by simp only [Space.Hf]; field)

theorem Model.top (e : k + 1 = T) (hc : outer.Claim c Λ) {x : Alg (k + 1)} (hx : emb π x.coeff = x) (h0 : mass x.coeff = 0) (hs : conj x = (-c / 3) • x) (hS : S' x.coeff)
    {r} (r0 : mass r = 0) : letI v := emb π (r - go • x.coeff)
    0 ≤ c * Red.I y (A.alg _ * x * x) + Λ * Red.I y (x * conj x) + W' r + ip y v v / go := by
  subst e
  --> h : Model A Q y (k + 1) π;  hk : k < k + 1
  obtain ⟨F1 : Fo = 1, h1 : hho = 1, hc : ∀ f, 3 * pFo f = -c ∧ Lo f f = Λ ∧ ∀ w, Ko w f f = c⟩ := hc
  --> F1 : Fo = 1;  h1 : hho = 1
  --> hc : ∀ (f : Fin Fo), 3 * pFo f = -c ∧ Lo f f = Λ ∧ ∀ (w : Fin no), Ko w f f = c
  have := h.fits hk H; have : (h.space hk).Good := ⟨hI.index, hI.sharp⟩
  have hC := hC (fun _ => x.coeff) fun _ _ => hS
  --> hC : (∀ (e : Fin F), ↑e = 0 → S ((act Vrᵀ) (fun i => (h.space hk).gr (laws x.coeff) i.2) e)) ∧ ∀ (f : Fin Fo) (i : Fin nb), ↑f = 0 → ∑ a, ((h.space hk).J ((h.space hk).comb (be i) a)) ((h.space hk).gr (laws x.coeff) a) = 0
  have hs (f) : (h.space hk).σs (laws x.coeff) = pFo f • laws x.coeff := by
    nth_rw 1 [← hx, ← (hc f).1] at hs
    --> hs : conj ((emb π) x.coeff) = (3 * pFo f / 3) • x
    rw [h.σs_laws hk, ← lin_smul laws]; /-> ⊢ laws (Finsupp.mapDomain (Tw.map fun a => (π a).flip) x.coeff) = laws (pFo f • x.coeff) -/ exact congrArg laws (avg_ext fun g => by simpa using congr(avg ($hs).coeff g))
  have i := hI.le _ ((h.space hk).σ_z hs) hC.1 (lc om ((h.space hk).gr (laws r)))
  have e : laws (r - go • x.coeff) = laws r - go • hd fun _ : Fin Fo => laws x.coeff := by rw [F1]; simp [hd]
  --> e : laws (r - go • x.coeff) = laws r - go • hd fun x_1 => laws x.coeff
  have g := (h.space hk).graded (e ▸ h.adm hk H (by simp [r0, h0])) rfl
  --> g : (h.space hk).Hf ((lc om) ((h.space hk).gr (laws r)) - gi • hd ((act Vrᵀ) fun i => (h.space hk).gr (laws x.coeff) i.2)) / gi + (go - gi) * (h.space hk).Hf (hd ((act Vrᵀ) fun i => (h.space hk).gr (laws x.coeff) i.2)) ≤ (h.space hk).cut ((lc om) ((h.space hk).gr (laws r))) + (h.space hk).Hk (laws r - go • hd fun x_1 => laws x.coeff) / go
  rw [← e, Space.Hk, h1] at g
  --> g : … ≤ … + (m⁻¹ * qf Hho (fun x1 x2 => x1 * x2) ((act Bo) ((act (shift 0 Do q)) fun a => ((h.space hk).J ((h.space hk).p a)) ((h.space hk).gr (laws (r - go • x.coeff)) a))) ((act Bo) ((act (shift 0 Do q)) fun a => ((h.space hk).J ((h.space hk).p a)) ((h.space hk).gr (laws (r - go • x.coeff)) a))) - 1 * ((kf m (h.space hk).J) (laws (r - go • x.coeff))) (laws (r - go • x.coeff))) / go
  have s := (h.space hk).step (fun _ => h.adm hk H fun _ => h0) hs rfl hC.2 i
  rw [← (h.space hk).qf_Go hs] at s
  replace s := s.trans (add_le_add_right ((add_assoc ..).trans_le (add_le_add_right g _)) _)
  rw [← add_assoc (y k * _), hW] at s
  generalize r - go • x.coeff = v at s
  --> v : Tw Fld (k + 1) →₀ ℝ  ⊢ 0 ≤ … + ip y ((emb π) v) ((emb π) v) / go
  have one {n : ℕ} (h : n = 1) (f : Fin n → ℝ) : ∑ i, f i = f ⟨0, by omega⟩ := by subst h; simp
  have n1 : no = 1 := H.dims.2.2.1.trans (by rw [h.env.root]); have y0 := (h.grid.2 k hk).1
  --> y0 : 0 < y k
  simp [qf, one F1, one n1, Stab.sym, h.Go_eq hk H, hc, H.m_eq, h.grid.1, kf_def, kap,
    J_law, -Tw.law_add, -Tw.map_map] at s
  --> s : ((c * avg x.coeff fun s => avg x.coeff fun t => avg (A.node (k + 1 + 1) 0).law.w fun u => Real.log (avg (u + Tw.map π s + Tw.map π t).law.w (ker y))) + Λ * avg x.coeff fun u => avg x.coeff fun u_1 => Real.log (avg (Tw.map π u + Tw.map Fld.flip (Tw.map π u_1)).law.w (ker y))) ≤ y k * W' r + (-avg v fun u => avg v fun u_1 => Real.log (avg (Tw.map π u + Tw.map Fld.flip (Tw.map π u_1)).law.w (ker y))) / go
  rw [← hx]
  --> ⊢ 0 ≤ c * (Red.I y) (A.alg (k + 1) * (emb π) x.coeff * (emb π) x.coeff) + Λ * (Red.I y) ((emb π) x.coeff * conj ((emb π) x.coeff)) + W' r + ip y ((emb π) v) ((emb π) v) / go
  simp [ip, I_def, Chain.alg, avg_comm (A.node _ 0).law.w x.coeff, gain_succ y0.ne', -Tw.law_add, -Tw.map_map]
  linear_combination s / y k + W' r * div_self y0.ne'

end

theorem Run.inv {lev} (r : Run A Q y T lev) (h : Model A Q y T π) (S : ∀ k, (Tw Fld k →₀ ℝ) → Prop) (W : ∀ k, (Tw Fld k →₀ ℝ) → ℝ) (W0 : W 0 = 0)
    (hW : ∀ k hk r, letI := lev k; letI z := lc om ((h.space hk).gr (laws r)); y k * W k z + (h.space hk).cut z = y k * W (k + 1) r)
    (hC : ∀ k hk, k + 1 < T → @Carry k (lev k) (h.space hk) (S k) (S (k + 1))) (hk : k < T) : (lev k).inner.Inv (h.space hk) (S k) (y k * W k ·) := by
  induction k with
  | zero =>
    --> hk : 0 < T  ⊢ Lev.inner.Inv (h.space hk) (S 0) fun x => y 0 * W 0 x
    let := lev 0; have := r.cert 0 hk; have H := r.input 0 hk; have := h.fits hk H
    --> this✝ : Cert;  H : Input A Q y 0;  this : (h.space hk).Fits
    have : IsEmpty (Fin F) := ⟨fun f => by have := h_dims; have := H.dims; have := f.2; /-> f : Fin F;  this✝¹ : ((0 < n ∧ 0 < Do) ∧ Do ≤ q) ∧ (0 < Lev.low ∨ F = 0);  this✝ : Lev.low = 0 ∧ n = (A.n (0 + 1) + 1) / 2 ∧ no = (A.n (0 + 1 + 1) + 1) / 2 ∧ D = Q.n 0 ∧ Do = Q.n (0 + 1);  this : ↑f < F  ⊢ False -/ omega⟩
    have := (h.space hk).base H.dims.1
    --> this : (h.space hk).Good
    exact ⟨this.index, this.sharp, fun z _ _ r => by simpa [qf, W0] using (h.space hk).Hf_nonneg H.dims.1 _⟩
  | succ k ih =>
    --> ih : ∀ (hk : k < T), Lev.inner.Inv (h.space hk) (S k) fun x => y k * W k x;  hk : k + 1 < T
    --> ⊢ Lev.inner.Inv (h.space hk) (S (k + 1)) fun x => y (k + 1) * W (k + 1) x
    have l := k.lt_succ_self.trans hk
    --> l : k < T
    let := lev k; have := r.cert k l
    --> this : Cert
    exact r.link k l ▸ h.succ l (r.input k l) (ih l) (hC k l hk) (hW k l) hk

theorem odd : OddStatement := fun {A Q y T lev Λ} r ⟨n0, f0⟩ hc hb => by
  --> ⊢ ∃ ℓ, ∀ (o : Alg T), Legs spin o → conj o = -o → avg o.coeff ℓ = 0 → 3 * ip y (A.alg T * o) o ≤ Λ * ip y o o
  obtain ⟨k, rfl⟩ := Nat.exists_add_one_eq.2 r.pos
  --> k : ℕ;  r : Run A Q y (k + 1) lev;  hb : ∀ k_1 < k + 1, run = 0 ∧ nb ≤ k_1 + 2 - (k + 1)
  --> ⊢ ∃ ℓ, ∀ (o : Alg (k + 1)), Legs spin o → conj o = -o → avg o.coeff ℓ = 0 → 3 * ip y (A.alg (k + 1) * o) o ≤ Λ * ip y o o
  have h : Model A Q y _ fun a => (spin (0 < a.1), a.2) :=
    ⟨r.env, r.core, r.grid, by simp only [n0, Nat.exists_lt_succ_right]; simp [f0, spin]; grind, by simp [spin, Fld.flip]; grind, by
      --> ⊢ ∀ c < Q.n 0, (spin (decide (0 < (Q.f c, 0).1)), (Q.f c, 0).2) = (Q.f c, 0)
      simp only [n0, Nat.forall_lt_succ_right]; /-> ⊢ ((∀ m < 0, (spin (decide (0 < Q.f m)), 0) = (Q.f m, 0)) ∧ (spin (decide (0 < Q.f 0)), 0) = (Q.f 0, 0)) ∧ (spin (decide (0 < Q.f 1)), 0) = (Q.f 1, 0) -/ simp [f0, spin]⟩
  --> h : Model A Q y (k + 1) fun a => (spin (decide (0 < a.1)), a.2)
  have l := k.lt_succ_self
  --> l : k < k.succ
  let := lev k; have := r.cert k l
  --> this : Cert
  let M := h.space l
  let φ (i) := ∑ a, M.J (M.comb (be i) a) ∘ₗ .proj a ∘ₗ M.gr ∘ₗ laws
  refine ⟨fun u => ∑ i, φ i (.single u 1), fun o ⟨d, hd⟩ ho hl => ?_⟩
  --> o : Alg (k + 1);  x✝ : Legs spin o;  ho : conj o = -o
  --> hl : (avg o.coeff fun u => ∑ i, (φ i) fun₀ | u => 1) = 0;  d : Tw (Bool × ℝ) (k + 1) →₀ ℝ
  --> hd : (emb fun p => (spin p.1, p.2)) d = o
  have z (j hj) := (@h_gi _ (r.cert j hj)).resolve_right (by simp [hb j hj])
  --> z : ∀ j < k + 1, ((run = 0 ∧ gi = 0) ∧ go = 0) ∧ yk = 0
  have := h.top l (r.input k l) (S' := (∑ i, φ i · = 0)) (W' := 0)
    (r.inv h (fun _ _ => True) 0 rfl (fun j hj => by simp [Space.cut, z j hj]) (fun j hj _ _ _ => ⟨by simp, fun _ i => by have := i.2.trans_le (hb j hj).2; omega⟩) l)
    (fun x hx => ⟨by simp, fun f i e => by
      --> x : Fin Fo → Tw Fld (k + 1) →₀ ℝ;  hx : ∀ (f : Fin Fo), ↑f = 0 → (fun x => ∑ i, (φ i) x = 0) (x f)
      --> f : Fin Fo;  i : Fin nb;  e : ↑f = 0
      --> ⊢ ∑ a, ((h.space l).J ((h.space l).comb (be i) a)) ((h.space l).gr (laws (x f)) a) = 0
      simpa [φ] using (Fintype.sum_eq_single i fun j _ => by have := hb k l; omega).symm.trans (hx f e)⟩)
    (by simp [Space.cut, z k l]) rfl (r.link k l ▸ hc) (x := o) (Alg.ext (by simp [← hd, show ∀ b, 0 < spin b ↔ b by decide]))
    (by simpa [self_eq_neg] using congr(mass ($ho).coeff)) (by simpa) (by
      --> ⊢ ∑ i, (φ i) o.coeff = 0
      rw [← hl, avg_sum]; exact sum_congr rfl fun i _ => LinearMap.congr_fun (by ext; simp) _) (r := 0) (by simp)
  --> this : 0 ≤ 3 * (Red.I y) (A.alg (k + 1) * o * o) + Λ * (Red.I y) (o * conj o) + 0 0 + ip y ((emb fun a => (spin (decide (0 < a.1)), a.2)) (0 - go • o.coeff)) ((emb fun a => (spin (decide (0 < a.1)), a.2)) (0 - go • o.coeff)) / go
  simp [ip, ho, z k l] at this ⊢; /-> this : Λ * (Red.I y) (o * o) ≤ 3 * (Red.I y) (A.alg (k + 1) * o * o)  ⊢ Λ * (Red.I y) (o * o) ≤ 3 * (Red.I y) (A.alg (k + 1) * o * o) -/ linarith

theorem even : EvenStatement := fun {A Q y T lev Λ γ ω ν c β} r ⟨n0, f0⟩ hc Λ' hΛ hb x hx h0 he hS v hv v0 => by
  --> ⊢ 3 * (Red.I y) (A.alg T * x * x) + 2 * ip y v x ≤ Λ' * (Red.I y) (x * x) + γ T * ip y v v + dual Q y ω ν γ T v.coeff
  obtain ⟨k, rfl⟩ := Nat.exists_add_one_eq.2 r.pos
  --> k : ℕ;  r : Run A Q y (k + 1) lev;  hΛ : Λ + gi ≤ Λ' ∧ 1 / gi ≤ γ (k + 1)
  --> hb : ∀ k_1 < k + 1, Births (ω k_1) (c k_1) (β k_1) ∧ Cuts y k_1 (ν k_1) (γ k_1);  x : Alg (k + 1)
  --> hS : ∀ l < k + 1, ∀ i < c l, avg x.coeff (bad Q y ω (fun k p a => if k = l then β l i p a else 0) (k + 1)) = 0
  --> v : Alg (k + 1)
  --> ⊢ 3 * (Red.I y) (A.alg (k + 1) * x * x) + 2 * ip y v x ≤ Λ' * (Red.I y) (x * x) + γ (k + 1) * ip y v v + dual Q y ω ν γ (k + 1) v.coeff
  have h : Model A Q y _ Fld.clip := ⟨r.env, r.core, r.grid, by
    --> ⊢ ∀ (a : Fld), |a.clip.1| ≤ 1 ∧ ∃ c < Q.n 0, Q.f c = a.clip.1
    simp only [n0, Nat.exists_lt_succ_right]; rintro ⟨(_ | _) | _, _⟩ <;> simp [f0, Fld.clip, Int.sign], by simp [Fld.clip, Fld.flip], by
    --> ⊢ ∀ c < Q.n 0, Fld.clip (Q.f c, 0) = (Q.f c, 0)
    simp only [n0, Nat.forall_lt_succ_right]; /-> ⊢ (((∀ m < 0, Fld.clip (Q.f m, 0) = (Q.f m, 0)) ∧ Fld.clip (Q.f 0, 0) = (Q.f 0, 0)) ∧ Fld.clip (Q.f 1, 0) = (Q.f 1, 0)) ∧ Fld.clip (Q.f 2, 0) = (Q.f 2, 0) -/ simp [f0, Fld.clip]⟩
  --> h : Model A Q y (k + 1) Fld.clip
  let b (l i k) (u : Tw Fld k) := bad Q y ω (fun k p a => if k = l then β l i p a else 0) k (u.map Fld.clip)
  let S (k x) := ∀ l < k, ∀ i < c l, avg x (b l i k) = 0
  have z (l i k) (hk : k ≤ l) (u) : bad Q y ω (fun k p a => if k = l then β l i p a else 0) k u = 0 := by
    induction k with | zero => rfl | succ k ih => simp [bad, ih (by omega), Nat.ne_of_lt hk]
  have hC (k hk) : @Carry k (lev k) (h.space hk) (S k) (S (k + 1)) := fun x hx => by
    --> r : Run A Q y (k✝ + 1) lev;  hΛ : Λ + gi ≤ Λ' ∧ 1 / gi ≤ γ (k✝ + 1)
    --> hb : ∀ k < k✝ + 1, Births (ω k) (c k) (β k) ∧ Cuts y k (ν k) (γ k);  x✝ : Alg (k✝ + 1)
    --> hx✝ : Legs SignType.cast x✝;  h0 : mass x✝.coeff = 0;  he : conj x✝ = x✝
    --> hS : ∀ l < k✝ + 1, ∀ i < c l, avg x✝.coeff (bad Q y ω (fun k p a => if k = l then β l i p a else 0) (k✝ + 1)) = 0
    --> v : Alg (k✝ + 1);  h : Model A Q y (k✝ + 1) Fld.clip;  hk : k < k✝ + 1
    --> x : Fin Fo → Tw Fld (k + 1) →₀ ℝ;  hx : ∀ (f : Fin Fo), ↑f = 0 → S (k + 1) (x f)
    --> ⊢ (∀ (e : Fin F), ↑e = 0 → S k ((act Vrᵀ) (fun i => (h.space hk).gr (laws (x i.1)) i.2) e)) ∧ ∀ (f : Fin Fo) (i : Fin nb), ↑f = 0 → ∑ a, ((h.space hk).J ((h.space hk).comb (be i) a)) ((h.space hk).gr (laws (x f)) a) = 0
    let := lev k; have := r.cert k hk
    --> this : Cert
    obtain ⟨r0, hc, hβ, hω⟩ := (hb k hk).1
    --> r0 : run ≠ 0;  hc : nb = c k
    --> hβ : ∀ (i : Fin nb) (p : Fin q) (a : Fin D), be i p a = if ↑p < Do then β k ↑i ↑p ↑a else 0
    --> hω : ∀ (p : Fin q), om p = ω k ↑p
    simp only [S, b, h.avg_bad hk (r.input k hk)] at hx
    --> hx : ∀ (f : Fin Fo), ↑f = 0 → ∀ l < k + 1, ∀ i < c l, (∑ p, if ↑p < Do then (ω k ↑p * avg ((h.space hk).gr (laws (x f)) p) fun x => bad Q y ω (fun k p a => if k = l then β l i p a else 0) k (Tw.map Fld.clip x)) + ∑ a, (if k = l then β l i ↑p ↑a else 0) * ((h.space hk).J ((h.space hk).ν ↑a)) ((h.space hk).gr (laws (x f)) p) else 0) = 0
    refine ⟨fun e e0 l hl i hi => ?_, fun f i f0 => .trans (sum_congr rfl fun p _ => ?_) (hx f f0 k k.lt_succ_self i (hc ▸ i.2))⟩
    --> e : Fin F;  e0 : ↑e = 0;  l : ℕ;  hl : l < k;  i : ℕ;  hi : i < c l
    --> ⊢ avg ((act Vrᵀ) (fun i => (h.space hk).gr (laws (x i.1)) i.2) e) (b l i k) = 0
    · have v (f p) : Vr (f, p) e = if f.1 = 0 ∧ p < Do then ω k p else 0 := by by_cases e : p < Do <;> simp [Space.Vr_eq r0 f p e0, ← hω, Space.om_eq r0, e]
      simp only [act_def, sum_avg, Fintype.sum_prod_type, smul_avg, transpose_apply, v]
      --> ⊢ ∑ x_1, ∑ x_2, (if ↑x_1 = 0 ∧ ↑x_2 < Do then ω k ↑x_2 else 0) * avg ((h.space hk).gr (laws (x x_1)) x_2) (b l i k) = 0
      refine sum_eq_zero fun f _ => ?_
      --> hx✝ : Legs SignType.cast x✝¹;  h0 : mass x✝¹.coeff = 0;  he : conj x✝¹ = x✝¹
      --> hS : ∀ l < k✝ + 1, ∀ i < c l, avg x✝¹.coeff (bad Q y ω (fun k p a => if k = l then β l i p a else 0) (k✝ + 1)) = 0
      --> f : Fin Fo;  x✝ : f ∈ univ
      --> ⊢ ∑ x_1, (if ↑f = 0 ∧ ↑x_1 < Do then ω k ↑x_1 else 0) * avg ((h.space hk).gr (laws (x f)) x_1) (b l i k) = 0
      by_cases f0 : f.1 = 0 <;> simp [f0]
      --> f0 : ↑f = 0
      --> ⊢ (∑ x_1, if ↑x_1 < Do then ω k ↑x_1 * avg ((h.space hk).gr (laws (x f)) x_1) (b l i k) else 0) = 0
      simpa [hl.ne'] using hx f f0 l (by omega) i hi
    --> hx✝ : Legs SignType.cast x✝¹;  h0 : mass x✝¹.coeff = 0;  he : conj x✝¹ = x✝¹
    --> hS : ∀ l < k✝ + 1, ∀ i < c l, avg x✝¹.coeff (bad Q y ω (fun k p a => if k = l then β l i p a else 0) (k✝ + 1)) = 0
    --> f : Fin Fo;  i : Fin nb;  f0 : ↑f = 0;  p : Fin q;  x✝ : p ∈ univ
    --> ⊢ ((h.space hk).J ((h.space hk).comb (be i) p)) ((h.space hk).gr (laws (x f)) p) = if ↑p < Do then (ω k ↑p * avg ((h.space hk).gr (laws (x f)) p) fun x => bad Q y ω (fun k_1 p a => if k_1 = k then β k (↑i) p a else 0) k (Tw.map Fld.clip x)) + ∑ a, (if k = k then β k ↑i ↑p ↑a else 0) * ((h.space hk).J ((h.space hk).ν ↑a)) ((h.space hk).gr (laws (x f)) p) else 0
    · by_cases hp : p < Do <;> simp [Space.comb, act_def, hβ, hp, z]
  let W (k) (x : Tw Fld k →₀ ℝ) := dual Q y ω ν γ k (x.mapDomain (.map Fld.clip))
  have hW (k hk x) : letI := lev k; letI z := lc om ((h.space hk).gr (laws x)); y k * W k z + (h.space hk).cut z = y k * W (k + 1) x := by
    let := lev k; have := r.cert k hk; have H := r.input k hk
    --> this : Cert;  H : Input A Q y k
    obtain ⟨⟨r0, -, -, hω⟩, a, b, c⟩ := hb k hk
    --> hb : ∀ k < k✝ + 1, Births (ω k) (c✝ k) (β k) ∧ Cuts y k (ν k) (γ k)
    --> hS : ∀ l < k✝ + 1, ∀ i < c✝ l, avg x✝.coeff (bad Q y ω (fun k p a => if k = l then β l i p a else 0) (k✝ + 1)) = 0
    --> r0 : run ≠ 0;  hω : ∀ (p : Fin q), om p = ω k ↑p;  a : yk = if k % 2 = 0 then y k else 0
    --> b : dc = γ k;  c : ∀ (a : Fin D), dn a = ν k ↑a
    simp only [W, dual, h.down_eq hk H r0 hω, Space.cut, a, b, c, ← H.dims.2.2.2.1]
    generalize lc (X := Tw Fld k →₀ ℝ) om _ = z
    --> z : Tw Fld k →₀ ℝ  ⊢ (long)
    split <;> simp [mul_add, Model.space, form_def, sum_range, fun a : Fin D => h.node hk.le (a.2.trans_eq H.dims.2.2.2.1)]
  have l := k.lt_succ_self
  --> l : k < k.succ
  let := lev k; have := r.cert k l
  --> this : Cert
  have := h.top l (r.input k l) (r.inv h S W rfl hW (fun _ _ _ => hC _ _) l) (hC k l) (hW k l) rfl (r.link k l ▸ hc) hx.clip_eq h0 (by simpa) (by
    --> ⊢ S (k + 1) x.coeff
    rw [← hx.clip_eq] at hS; simpa only [coeff_clip, mapDomain_avg] using hS) v0
  --> this : 0 ≤ -3 * (Red.I y) (A.alg (k + 1) * x * x) + Λ * (Red.I y) (x * conj x) + W (k + 1) v.coeff + ip y ((emb Fld.clip) (v.coeff - go • x.coeff)) ((emb Fld.clip) (v.coeff - go • x.coeff)) / go
  have g := (h_gi.resolve_left ((hb k l).1.1 ·.1.1.1)).2
  --> g : 0 < go
  have d : Desc y _ := ⟨r.grid.1.ge, fun i hi => (r.grid.2 i hi).imp_right le_of_lt⟩
  --> d : Desc y (k + 1)
  have a := ip_nonneg d h0; have b := ip_nonneg d v0
  --> a : 0 ≤ ip y x x;  b : 0 ≤ ip y v v
  rw [← show go = (lev (k + 1)).gi from congrArg Side.γ (r.link k l)] at hΛ
  --> hΛ : Λ + go ≤ Λ' ∧ 1 / go ≤ γ (k + 1)
  rw [map_sub, map_smul, show emb _ _ = v from hv.clip_eq, show emb _ _ = x from hx.clip_eq, ← ip] at this
  --> this : 0 ≤ … + Λ * ip y x x + W (k + 1) v.coeff + ip y (v - go • x) (v - go • x) / go
  simp only [W, ← coeff_clip, hv.clip_eq, ip_lin, ip_smul, ip_comm x v] at this
  --> this : 0 ≤ … + dual Q y ω ν γ (k + 1) v.coeff + (ip y v v - go * ip y v x - go * (ip y v x - go * ip y x x)) / go
  grw [show Red.I y (x * x) = ip y x x by rw [ip, he], ← hΛ.1, ← hΛ.2]
  --> ⊢ … ≤ (Λ + go) * ip y x x + 1 / go * ip y v v + dual Q y ω ν γ (k + 1) v.coeff
  field_simp at this ⊢; /-> this : 0 * go ≤ (-(3 * (Red.I y) (A.alg (k + 1) * x * x)) + Λ * ip y x x + dual Q y ω ν γ (k + 1) v.coeff) * go + (ip y v v - go * ip y v x - go * (ip y v x - ip y x x * go))  ⊢ go * (… + ip y v x * 2) ≤ ip y x x * go * (Λ + go) + ip y v v + dual Q y ω ν γ (k + 1) v.coeff * go -/ linarith

end
end CS.Stab

end

section -- Eng.Design


/-! From the checked numbers, (E) and (O) to `Even` and `Odd`. -/

namespace CS.Eng
open Finset Real
noncomputable section

open Numerics Trial Red
set_option maxHeartbeats 200000

section
variable {k : ℕ} {y : ℕ → ℝ} (hy : Desc y k) {a b c p : Alg k}

theorem ip_parity (ha : conj a = a) (hb : conj b = -b) : ip y a b = 0 ∧ ip y b a = 0 := by
  have := ip_comm (y := y) a b
  --> this : ip y a b = ip y b a
  simp only [ip, ha, hb, mul_neg, map_neg, mul_comm b] at this ⊢; /-> this : -(I y) (a * b) = (I y) (a * b)  ⊢ -(I y) (a * b) = 0 ∧ (I y) (a * b) = 0 -/ grind

theorem damp_le {γ g e a b c : ℝ} (g0 : 0 < g) (γ0 : 0 ≤ γ) (h : γ * (1 / g + e) ≤ 1) (e0 : 0 ≤ e) (c0 : 0 ≤ c) (l : b ^ 2 ≤ e * c) :
    γ * (a + b) ^ 2 ≤ g * a ^ 2 + c := by
  have this (t) : 2 * t * b ≤ t ^ 2 * e + c := le_of_sq_le_sq (by linear_combination 4 * t ^ 2 * l + sq_nonneg (t ^ 2 * e - c)) (by positivity)
  linear_combination (norm := exact le_of_eq (by field)) this (γ * (a + b)) + sq_nonneg (g * a - γ * (a + b)) / g + γ * (a + b) ^ 2 * h

include hy

theorem nrm_swap (p0 : 0 ≤ p.coeff) (p1 : mass p.coeff = 1) (a1 : mass a.coeff = 1) (b1 : mass b.coeff = 1) (c1 : mass c.coeff = 1) :
    nrm y (clip (a * p) - c) ≤ nrm y (clip (b * p) - c) + nrm y (a - b) := by
  grw [← nrm_mul_le hy (a := a - b) _ p0 p1, ← nrm_clip_le hy (a := p * _), ← nrm_add_le hy, sub_add_eq_add_sub, ← map_add]
  --> ⊢ nrm y (clip (a * p) - c) ≤ nrm y (clip (b * p + p * (a - b)) - c)
  · ring_nf; /-> ⊢ nrm y (clip (a * p) - c) ≤ nrm y (clip (a * p) - c) -/ rfl
  --> ⊢ mass (clip (b * p) - c).coeff = 0
  all_goals simp [*]

def State (a : Alg k) : Prop := 0 ≤ a.coeff ∧ mass a.coeff = 1 ∧ conj a = a

theorem rest_le {f d} (ha : State a) (hb : State b) (hc : State c) (hf : nrm y ((a - b) * (a - b)) ≤ f) (hd : nrm y (b * b - c) ≤ d) :
    nrm y ((a ^ 2 + a * b + b ^ 2 - 3 * c) * (a - b)) ≤ 3 * f + 3 * min (2 * d) √(2 * d * f) := by
  let S (x : Alg k) (t) := mass x.coeff = 0 ∧ nrm y x ≤ t
  have add {x z t u} (h : S x t) (h' : S z u) : S (x + z) (t + u) := ⟨by simp [h.1, h'.1], (nrm_add_le hy h.1 h'.1).trans (add_le_add h.2 h'.2)⟩
  have mul {p x t} (hp : State p) (h : S x t) : S (p * x) t := ⟨by simp [h.1], (nrm_mul_le hy h.1 hp.1 hp.2.1).trans h.2⟩
  have sub {p q x t} (hp : State p) (hq : State q) (h : S x t) : S (x * (p - q)) (2 * t) := by
    convert add (mul hp h) (mul (x := -x) (t := t) hq (by simpa [S, nrm, ip] using h)) using 1 <;> ring
  have F : S _ _ := ⟨by simp [ha.2, hb.2], hf⟩; have D : S _ _ := ⟨by simp [hc.2, hb.2], hd⟩
  --> F : S ((a - b) * (a - b)) f;  D : S (b * b - c) d
  have DD := sub ⟨coeff_mul_nonneg hb.1 hb.1, by simp [hb.2]⟩ hc D
  --> DD : S ((b * b - c) * (b * b - c)) (2 * d)
  have M : S _ (min _ √(2 * d * f)) := (sub ha hb D).imp_right (le_min · (sqrt_le_sqrt (le_of_eq_of_le (congrArg (I y) (by simp [ha.2, hb.2, hc.2]; /-> x✝ : nrm y ((b * b - c) * (a - b)) ≤ 2 * d  ⊢ (b * b - c) * (a - b) * ((b * b - c) * (a - b)) = (b * b - c) * (b * b - c) * ((a - b) * (a - b)) -/ ring))
    ((ip_le hy DD.1 F.1).trans (mul_le_mul DD.2 hf (sqrt_nonneg _) ((sqrt_nonneg _).trans DD.2))))))
  --> M : S ((b * b - c) * (a - b)) (min (2 * d) √(2 * d * f))
  convert (add (add (mul ha F) (add (mul hb F) (mul hb F))) (add M (add M M))).2 using 1 <;> ring_nf
end

@[simp] theorem mass_alg (c) : mass (alg c).coeff = 1 := Prob.mass _

/-- `Tν - ν`, to first order in `ν - P`. -/
def res : Alg (eng_K 0) := clip (alg 10 * alg 10 * alg 10 + (3 : ℝ) • (alg 5 * (alg 4 - alg 10))) - alg 4

def side (σ : ℕ) := clip (alg (eng_leg σ 0) * alg (eng_leg σ 1))

/-- The approximation of `res` that we compute with. -/
def res' : Alg (eng_K 0) := ∑ σ ∈ range 4, eng_sign σ • clip (alg (eng_leg σ 0) * alg (eng_leg σ 1))

@[simp] theorem mass_res' : mass res'.coeff = 0 := by simp [res', sum_range_succ, eng_sign]

def halfV (i : ℕ) := alg (eng_job (7 + i) 0)

def quad (i) (a b c : ℝ) := a • (alg 4 * alg 4) + b • (alg 4 * alg 10) + c • (alg 10 * alg 10) - (a + b + c) • halfV i

@[simp] theorem mass_quad (i a b c) : mass (quad i a b c).coeff = 0 := by simp [quad, halfV]

local macro "algq" : tactic => `(tactic| (simp only [quad, show halfV 0 = alg 0 ∧ halfV 1 = alg 5 from ⟨rfl, rfl⟩,
  Algebra.smul_def, map_add, map_mul, map_neg, map_pow, map_zero, map_one, map_ofNat]; ring1))

local notation "⟪" a ", " b "⟫" => ip (eng_y 0) a b

namespace Ok
variable (h : Ok) {s : ℕ}
include h

theorem valid' (c) (hc : c < 13 ∧ eng_fine c ≠ 1 := by decide) : (chain c).Valid (eng_K 0) :=
  (show eng_K c = eng_K 0 from if_neg hc.2) ▸ h.valid c

theorem leg (σ i) (hσ : σ < 4) (hi : i < 2 := by omega) : (chain (eng_leg σ i)).Valid (eng_K 0) :=
  h.valid' _ (by unfold eng_leg; /-> ⊢ (if eng_size 1 = 1 then 465035437480 else 722733475180) / 16 ^ (2 * σ + i) % 16 < 13 ∧ eng_fine ((if eng_size 1 = 1 then 465035437480 else 722733475180) / 16 ^ (2 * σ + i) % 16) ≠ 1 -/ split <;> clear * - hσ hi <;> interval_cases i <;> decide +revert)

theorem conj : conj (alg 0) = alg 0 ∧ conj (alg 4) = alg 4 ∧ (conj (alg 5) = alg 5 ∧ conj (alg 8) = alg 8 ∧ conj (alg 10) = alg 10) ∧ conj tilt = -tilt :=
  ⟨(h.valid 0).conj, (h.valid 4).conj, ⟨(h.valid 5).conj, (h.valid 8).conj, (h.valid 10).conj⟩, (h.valid' 4).conj_vec fun b hb => (h.sig b hb).1⟩

theorem mass_tilt : mass tilt.coeff = 0 := by simpa [self_eq_neg] using congrArg (mass ·.coeff) h.conj.2.2.2

theorem nonneg (hs : s < 2) : 0 ≤ (alg 4 + (s : ℝ) • tilt).coeff :=
  (h.valid' 4).vec_eq s ▸ (h.valid' 4).vec_nonneg fun b hb => by interval_cases s <;> simp [h.sig b hb]

abbrev design : Design where
  K := eng_K 0
  y := eng_y 0
  x := .map (.map fun a : Fld => decide (0 < a.1)) ⟨_, h.nonneg one_lt_two, by simp [h.mass_tilt]⟩
  z := ((chain 0).node _ 0).law.map (.map (SignType.sign ·.1))
  F := eng_F • (alg 4 - alg 10)

theorem design_Z : h.design.Z = alg 0 := by
  refine .trans (Alg.ext (by simp [Design.Z, design, Chain.alg])) ((h.valid 0).emb_alg (f := fun a => (2 * SignType.sign a.1, 0)) fun a ha => ?_)
  --> a : ℕ;  ha : a < (chain 0).n 0  ⊢ (2 * ↑(SignType.sign ((chain 0).f a, 0).1), 0) = ((chain 0).f a, 0)
  obtain ⟨_, e, -⟩ := (of_test h.1).2.2.2.2.2.2.2.2.2.1 a ha
  --> left✝ : a < 3;  e : eng_h 0 a = 2 * a
  interval_cases a <;> simp [e]

theorem design_ν : h.design.ν = alg 4 ∧ h.design.v = tilt := by
  have := (h.valid' 4).emb_vec (c := (1 + 1 * eng_sig ·)) (f := fun a => (spin (0 < a.1), 0)) fun a ha => by
    --> a : ℕ;  ha : a < (chain 4).n 0  ⊢ (spin (decide (0 < ((chain 4).f a, 0).1)), 0) = ((chain 4).f a, 0)
    obtain ⟨_, e⟩ := (of_test h.1).2.2.2.2.2.2.2.2.2.2.1 a ha
    --> left✝ : a < 2;  e : eng_h 4 a = 2 * a + 1
    interval_cases a <;> simp [e, spin]
  --> this : (emb fun a => (spin (decide (0 < a.1)), 0)) ((chain 4).vec (eng_K 0) fun x => 1 + 1 * eng_sig x).coeff = (chain 4).vec (eng_K 0) fun x => 1 + 1 * eng_sig x
  rw [(h.valid' 4).vec_eq, one_smul] at this
  --> this : … ((chain 4).alg (eng_K 0) + (chain 4).vec (eng_K 0) eng_sig).coeff = (chain 4).alg (eng_K 0) + (chain 4).vec (eng_K 0) eng_sig
  have : h.design.X = alg 4 + tilt := .trans (Alg.ext (by simp [Design.X, design, alg, tilt])) this
  rw [Design.ν, Design.v, this]
  --> ⊢ (1 / 2) • (alg 4 + tilt + Red.conj (alg 4 + tilt)) = alg 4 ∧ (1 / 2) • (alg 4 + tilt - Red.conj (alg 4 + tilt)) = tilt
  change (1 / 2 : ℝ) • (alg 4 + tilt + Red.conj (alg 4 + tilt)) = alg 4 ∧ (1 / 2 : ℝ) • (alg 4 + tilt - Red.conj (alg 4 + tilt)) = tilt
  simp only [map_add, h.conj]; /-> ⊢ (1 / 2) • (alg 4 + tilt + (alg 4 + -tilt)) = alg 4 ∧ (1 / 2) • (alg 4 + tilt - (alg 4 + -tilt)) = tilt -/ constructor <;> module

theorem pair_eq (j) (hj : 6 ≤ j ∧ j < 36) : letI a (i) := emb (out (eng_job j 4)) (alg (eng_job j i) * alg (eng_job j (i + 1))).coeff
    pair j 0 = -⟪a 0, a 2⟫ := by
  have l (i) (hi : i < 4 := by decide) : eng_job j i < 13 ∧ eng_fine (eng_job j i) ≠ 1 := by have := job_legs j hj.2 i hi; /-> this : eng_job j i < 13 ∧ (eng_fine (eng_job j i) = 1 ↔ j / 2 = 1 ∨ j = 5) -/ omega
  simp only [pair, Job.pair, job, (h.valid' _ (l 1)).vec_eq, (h.valid' _ (l 3)).vec_eq, Nat.cast_zero, zero_smul, add_zero, alg,
    show eng_y (eng_job j 0) = eng_y 0 from funext fun _ => congrArg _ (if_neg (l 0).2)]

theorem one : alg 6 = 1 := h.zero 0

theorem pairs (s : ℕ) : letI x := alg 4 + (s : ℝ) • tilt
    pair 6 s = -⟪x, x⟫ ∧ pair 10 s = -⟪alg 0 * x, x⟫ ∧ pair 11 s = -⟪alg 5 * x, x⟫ ∧ pair 29 s = -⟪clip (alg 5 * x), clip (alg 5 * x)⟫ := by
  have : eng_leg 2 0 = 5 ∧ eng_leg 2 1 = 4 := by unfold eng_leg; /-> ⊢ (if eng_size 1 = 1 then 465035437480 else 722733475180) / 16 ^ (2 * 2 + 0) % 16 = 5 ∧ (if eng_size 1 = 1 then 465035437480 else 722733475180) / 16 ^ (2 * 2 + 1) % 16 = 4 -/ split <;> decide
  simp [pair, Job.pair, job, eng_job, eng_side, this, (h.valid' 4).vec_eq, show (chain 6).alg _ = 1 from h.one,
    -AddMonoidAlgebra.coeff_add, alg, tilt, show eng_y 5 = eng_y 0 ∧ eng_y 6 = eng_y 0 from ⟨rfl, rfl⟩]

theorem parity {p} (hp : Red.conj p = p) (s t : ℝ) :
    ⟪p * (alg 4 + s • tilt), alg 4 + t • tilt⟫ = ⟪p * alg 4, alg 4⟫ + s * t * ⟪p * tilt, tilt⟫ := by
  simp only [mul_add, mul_smul_comm, ip_lin, ip_smul, @ip_parity _ _ (p * alg 4) _ (by simp [hp, h.conj]) h.conj.2.2.2,
    @ip_parity _ _ _ (p * tilt) h.conj.2.1 (by simp [hp, h.conj])]
  --> ⊢ ⟪p * alg 4, alg 4⟫ + s * 0 + (t * 0 + t * (s * ⟪p * tilt, tilt⟫)) = …
  ring

theorem desc : Desc (eng_y 0) (eng_K 0) := ⟨h.top.ge, fun k hk => ((h.grid 0).2 k hk).imp_right le_of_lt⟩

theorem legs : Legs spin res := by
  obtain ⟨e, o, -⟩ := (of_test h.1).2.2.2.2.2.2.2.2.2.2.2.2
  --> e : ∀ a_ < eng_n 5 0, eng_h 5 a_ % 2 = 0;  o : ∀ a_ < eng_n 10 0, eng_h 10 a_ % 2 = 1
  have l (c) (V : (chain c).Valid (eng_K 0)) {α} (f : α → ℤ) (g : ℤ → α) (e : ∀ a < eng_n c 0, eng_h c a ≤ 4 → f (g ((chain c).f a)) = (chain c).f a) :
      Legs f (alg c) := by
    rw [alg, ← V.emb_alg (f := fun a => (f (g a.1), 0)) fun a ha => by rw [e a ha (by have := V.odd a ha; simp only [chain] at this; /-> a : ℕ;  ha : a < (chain c).n 0;  this : ↑(eng_h c ({ n := eng_n c, len := eng_len c, col := eng_col c, wt := eng_wt c, f := fun a => ↑(eng_h c a) - 2 }.rev 0 a)) - 2 = -(↑(eng_h c a) - 2)  ⊢ eng_h c a ≤ 4 -/ omega)]]
    --> ⊢ Legs f ((emb fun a => (f (g a.1), 0)) ((chain c).alg (eng_K 0)).coeff)
    exact legs_emb (by simp) _
  have P := l 10 (h.valid 10) spin (0 < ·) fun a ha _ => by have := o a ha; /-> a : ℕ;  ha : a < eng_n 10 0;  x✝ : eng_h 10 a ≤ 4;  this : eng_h 10 a % 2 = 1  ⊢ spin (decide (0 < (chain 10).f a)) = (chain 10).f a -/ grind [spin, chain]
  --> P : Legs spin (alg 10)
  have Z := l 5 (h.valid 5) (2 * SignType.cast ·) SignType.sign fun a ha _ => by have := e a ha; dsimp [chain]; /-> a : ℕ;  ha : a < eng_n 5 0;  x✝ : eng_h 5 a ≤ 4;  this : eng_h 5 a % 2 = 0  ⊢ 2 * ↑(SignType.sign (↑(eng_h 5 a) - 2)) = ↑(eng_h 5 a) - 2 -/ interval_cases eng_h 5 a <;> trivial
  --> Z : Legs (fun x => 2 * ↑x) (alg 5)
  have ν := h.design_ν.1 ▸ h.design.legs_ν
  --> ν : Legs spin (alg 4)
  rw [res, map_add, map_smul]
  --> ⊢ Legs spin (clip (alg 10 * alg 10 * alg 10) + 3 • clip (alg 5 * (alg 4 - alg 10)) - alg 4)
  refine .sub (.add (((P.mul P).mul P).map _ ?_) (.smul _ ((Z.mul (ν.sub P)).map _ ?_))) ν <;> intro s _ <;> dsimp [Fld.clip] <;> clear * - <;> decide +revert

theorem dist_le (i a b c) {x} (e : x = quad i a b c := by algq) (hi : i < 3 := by omega) :
    nrm (eng_y 0) x ≤ eng_dist i a b c := by
  refine sqrt_le_sqrt ?_
  --> ⊢ ⟪x, x⟫ ≤ eng_ip 23 (a * a) + eng_ip 22 (2 * a * b) + eng_ip 21 (2 * a * c + b * b) + eng_ip 20 (2 * b * c) + eng_ip 19 (c * c) + eng_ip (7 + i) ((a + b + c) * (a + b + c)) + eng_ip (10 + i) (-2 * (a + b + c) * a) + eng_ip (13 + i) (-2 * (a + b + c) * b) + eng_ip (16 + i) (-2 * (a + b + c) * c)
  iterate 9 grw [← h.ip_le _ _ (by omega)]
  --> ⊢ ⟪x, x⟫ ≤ a * a * -pair 23 0 + 2 * a * b * -pair 22 0 + (2 * a * c + b * b) * -pair 21 0 + 2 * b * c * -pair 20 0 + c * c * -pair 19 0 + (a + b + c) * (a + b + c) * -pair (7 + i) 0 + -2 * (a + b + c) * a * -pair (10 + i) 0 + -2 * (a + b + c) * b * -pair (13 + i) 0 + -2 * (a + b + c) * c * -pair (16 + i) 0
  simp (disch := omega) only [e, quad, ip_lin, ip_smul, h.pair_eq]
  interval_cases i <;> simp [halfV, eng_job, ip, h.conj, h.one] <;> ring_nf <;> rfl

omit h in
theorem clip_sq (a) {b : Alg (eng_K 0)} (l : Legs spin b) : ⟪clip a - b, clip a - b⟫ = ⟪clip a, clip a⟫ - 2 * ⟪a, b⟫ + ⟪b, b⟫ := by
  simp only [ip_lin, ip_comm b, show ⟪clip a, b⟫ = ⟪a, b⟫ from l.flip.I_clip _]; /-> ⊢ ⟪clip a, clip a⟫ - ⟪a, b⟫ - (⟪a, b⟫ - ⟪b, b⟫) = ⟪clip a, clip a⟫ - 2 * ⟪a, b⟫ + ⟪b, b⟫ -/ ring

theorem miss_le {m : ℝ} (m0 : 0 ≤ m) (m1 : m ≤ 1) : nrm (eng_y 0) (clip (alg 4 ^ 2 * (alg 4 + ((1 : ℕ) : ℝ) • tilt)) - (alg 4 + m • tilt)) ≤ eng_miss m := by
  grw [nrm_swap h.desc (h.nonneg one_lt_two) _ _ (mass_alg 5), h.dist_le 1 1 0 0 (x := alg 4 ^ 2 - alg 5), nrm, eng_miss]
  any_goals solve | simp [h.mass_tilt, sq]
  --> ⊢ √⟪clip (alg 5 * (alg 4 + ↑1 • tilt)) - (alg 4 + m • tilt), clip (alg 5 * (alg 4 + ↑1 • tilt)) - (alg 4 + m • tilt)⟫ + eng_dist 1 1 0 0 ≤ √(2 * ((1 - m) * eng_hi 11 0 + m * eng_hi 11 1) - eng_lo 29 1 - ((1 - m ^ 2) * eng_lo 6 0 + m ^ 2 * eng_lo 6 1)) + eng_dist 1 1 0 0
  have l : Legs spin (alg 4 + m • tilt) := h.design_ν.1 ▸ h.design_ν.2 ▸ Design.legs_ν.add (Design.legs_v.smul _)
  have := sub_nonneg.2 m1; have : 0 ≤ 1 - m ^ 2 := by nlinarith
  grw [(h.claim 29 1 (by by_cases e : eng_size 1 = 1 <;> simp [eng_job, eng_leg, eng_side, e])).1, (h.claim 6 1).1, (h.claim 6 0).1, ← (h.claim 11 1).2, ← (h.claim 11 0).2]
  --> ⊢ … ≤ √(2 * ((1 - m) * pair 11 0 + m * pair 11 1) - pair 29 1 - ((1 - m ^ 2) * pair 6 0 + m ^ 2 * pair 6 1)) + eng_dist 1 1 0 0
  have p := h.parity (map_one _); simp only [one_mul] at p
  --> p : ∀ (s t : ℝ), ⟪alg 4 + s • tilt, alg 4 + t • tilt⟫ = ⟪alg 4, alg 4⟫ + s * t * ⟪tilt, tilt⟫
  simp only [clip_sq _ l, h.pairs, p, h.parity h.conj.2.2.1.1]; push_cast; ring_nf; /-> ⊢ √(⟪clip (alg 5 * alg 4 + alg 5 * 1 • tilt), clip (alg 5 * alg 4 + alg 5 * 1 • tilt)⟫ - ⟪alg 5 * alg 4, alg 4⟫ * 2 - m * ⟪alg 5 * tilt, tilt⟫ * 2 + m ^ 2 * ⟪tilt, tilt⟫ + ⟪alg 4, alg 4⟫) + eng_dist 1 1 0 0 ≤ √(⟪clip (alg 5 * alg 4 + alg 5 * 1 • tilt), clip (alg 5 * alg 4 + alg 5 * 1 • tilt)⟫ - ⟪alg 5 * alg 4, alg 4⟫ * 2 - m * ⟪alg 5 * tilt, tilt⟫ * 2 + m ^ 2 * ⟪tilt, tilt⟫ + ⟪alg 4, alg 4⟫) + eng_dist 1 1 0 0 -/ rfl

theorem P_mem : eng_Plo ≤ h.design.P ∧ h.design.P ≤ eng_Phi := by
  grw [eng_Plo, eng_Phi, (h.claim 6 0).1, (h.claim 23 0).1, ← (h.claim 6 0).2, ← (h.claim 23 0).2, ← le_antisymm_iff]
  --> ⊢ 2 * pair 6 0 - pair 23 0 = h.design.P
  simp [h.pair_eq, eng_job, h.one, Design.P, h.design_ν, ip, h.conj]; /-> ⊢ -(2 * (I (eng_y 0)) (alg 4 * alg 4)) + (I (eng_y 0)) (alg 4 * alg 4 * (alg 4 * alg 4)) = (I (eng_y 0)) (alg 4 ^ 4) - 2 * (I (eng_y 0)) (alg 4 ^ 2) -/ ring_nf

theorem mul_le (c) {a} (m : mass a.coeff = 0) : nrm (eng_y 0) (alg c * a) ≤ nrm (eng_y 0) a := nrm_mul_le h.desc m (Prob.nonneg _) (mass_alg c)

theorem side_le (j c) (hj : j < 12) : c * ⟪side (eng_side j 0), side (eng_side j 1)⟫ ≤ eng_ip (24 + j) c := by
  simpa [h.pair_eq (24 + j) (by omega), side_job hj, side] using h.ip_le (24 + j) c (by omega)

theorem resid : nrm (eng_y 0) res' ≤ eng_r := by
  obtain ⟨-, -, -, -, l, -⟩ := (of_test h.1).2.2.2.2.2.2.2.2.2.2.2.2
  --> l : eng_res ≤ eng_r
  refine le_trans (sqrt_le_sqrt (le_of_eq_of_le ?_ (sum_le_sum fun j hj => h.side_le j _ (by grind)))) l
  --> ⊢ ⟪res', res'⟫ = ∑ i ∈ range 10, eng_mult i * ⟪side (eng_side i 0), side (eng_side i 1)⟫
  rw [← side_sum (⟪side ·, side ·⟫) fun _ _ => ip_comm ..]
  --> ⊢ ⟪res', res'⟫ = ∑ σ ∈ range 4, ∑ τ ∈ range 4, eng_sign σ * eng_sign τ * ⟪side σ, side τ⟫
  simp only [res', ← side.eq_1, sum_range_succ, sum_range_zero, zero_add, ip_lin, ip_smul]; ring

theorem dw : nrm (eng_y 0) (res - res') ≤ eng_dw := by
  have e : res - res' = clip (alg 8 * alg 10) - side 0 + clip (alg 10 * quad 2 0 0 1) := by
    by_cases e : eng_size 1 = 1 <;> simp [res, res', side, sum_range_succ, eng_leg, eng_sign, e, quad, show halfV 2 = alg 8 from rfl, h.one, mul_sub,
      show clip (alg 4) = alg 4 from (h.design_ν.1 ▸ h.design.legs_ν).clip_eq, mul_comm (alg 8), mul_assoc] <;> module
  grw [e, eng_dw, nrm_add_le h.desc, nrm_clip_le h.desc, h.mul_le, h.dist_le 2 0 0 1 rfl]
  any_goals solve | simp [side]
  --> ⊢ nrm (eng_y 0) (clip (alg 8 * alg 10) - side 0) + eng_dist 2 0 0 1 ≤ (if eng_size 1 = 1 then 0 else √(eng_ip 24 1 + eng_ip 34 (-2) + eng_ip 35 1)) + eng_dist 2 0 0 1
  refine add_le_add_left ?_ _
  --> ⊢ … ≤ if eng_size 1 = 1 then 0 else …
  split; /-> h✝ : eng_size 1 = 1  ⊢ nrm (eng_y 0) (clip (alg 8 * alg 10) - side 0) ≤ 0 -/ · simp [side, eng_leg, nrm, ip, *]
  --> h✝ : ¬eng_size 1 = 1
  --> ⊢ nrm (eng_y 0) (clip (alg 8 * alg 10) - side 0) ≤ √(eng_ip 24 1 + eng_ip 34 (-2) + eng_ip 35 1)
  grw [← h.side_le 0 _ (by decide), ← h.side_le 10 _ (by decide), ← h.side_le 11 _ (by decide), nrm, show clip _ = side 4 by simp [side, eng_leg, *]]
  --> ⊢ √⟪side 4 - side 0, side 4 - side 0⟫ ≤ √(1 * ⟪side (eng_side 0 0), side (eng_side 0 1)⟫ + -2 * ⟪side (eng_side 10 0), side (eng_side 10 1)⟫ + 1 * ⟪side (eng_side 11 0), side (eng_side 11 1)⟫)
  simp only [ip_lin, ip_comm (side 4)]; norm_num [eng_side]; ring_nf; /-> ⊢ √(⟪side 4, side 4⟫ - ⟪side 0, side 4⟫ * 2 + ⟪side 0, side 0⟫) ≤ √(⟪side 4, side 4⟫ - ⟪side 0, side 4⟫ * 2 + ⟪side 0, side 0⟫) -/ rfl

theorem rest : nrm (eng_y 0) (quad 1 1 1 1 * (alg 4 - alg 10)) ≤ eng_rest := by
  rw [show quad 1 1 1 1 = alg 4 ^ 2 + alg 4 * alg 10 + alg 10 ^ 2 - 3 * alg 5 by algq]
  --> ⊢ nrm (eng_y 0) ((alg 4 ^ 2 + alg 4 * alg 10 + alg 10 ^ 2 - 3 * alg 5) * (alg 4 - alg 10)) ≤ eng_rest
  exact rest_le h.desc ⟨Prob.nonneg _, mass_alg 4, h.conj.2.1⟩ ⟨Prob.nonneg _, mass_alg 10, h.conj.2.2.1.2.2⟩ ⟨Prob.nonneg _, mass_alg 5, h.conj.2.2.1.1⟩
    (h.dist_le 0 1 (-2) 1) (h.dist_le 1 0 0 1)

theorem even (E : ∀ d : Alg (2 * eng_K 0), Legs SignType.cast d → mass d.coeff = 0 → Red.conj d = d →
      3 * I eng_Y ((chain 2).alg _ * d * d) + eng_gamma * I eng_Y ((dbl _).alg res * d) ^ 2 ≤ (1 + sos_eta) * I eng_Y (d * d)) :
    h.design.Even sos_eta sos_rho sos_r sos_gamma := by
  have f : (dbl (eng_K 0)).Fits (eng_y 0) eng_Y := fits_dbl fun _ _ => rfl
  obtain ⟨-, -, ρ, -, -, r, g, F, g0, g1, η0⟩ := (of_test h.1).2.2.2.2.2.2.2.2.2.2.2.2
  --> ρ : eng_dist 0 (1 + eng_F ^ 2) (-2 * eng_F ^ 2) (eng_F ^ 2) ≤ sos_rho
  --> r : eng_dw + eng_r + eng_rest ≤ sos_r;  g : 0 < eng_gamma;  F : 0 < eng_F;  g0 : 0 ≤ sos_gamma
  --> g1 : sos_gamma * (1 / eng_gamma + eng_dist 1 1 1 1 ^ 2 / (3 * eng_F ^ 2)) ≤ 1;  η0 : 0 ≤ 1 + sos_eta
  have e : clip (alg 4 ^ 3) - alg 4 = res + clip (quad 1 1 1 1 * (alg 4 - alg 10)) := by
    rw [res, sub_add_eq_add_sub, ← map_add]; congr 2; /-> ⊢ alg 4 ^ 3 = alg 10 * alg 10 * alg 10 + 3 • (alg 5 * (alg 4 - alg 10)) + quad 1 1 1 1 * (alg 4 - alg 10) -/ algq
  rw [← h.fine] at E
  --> E : ∀ (d : Alg (2 * eng_K 0)), Legs SignType.cast d → mass d.coeff = 0 → Red.conj d = d → 3 * (I eng_Y) ((dbl (eng_K 0)).alg (alg 0) * d * d) + … ≤ (1 + sos_eta) * (I eng_Y) (d * d)
  refine ⟨h.top, ?_, η0, ⟨eng_Y, fun _ _ => rfl, fun k hk => (h.anti k hk).2, fun d l m c => ?_⟩, by simp [h.conj], ?_, ?_,
    res, eng_F⁻¹ • quad 1 1 1 1, eng_gamma, ?_, h.legs, by simp, fun a b c c0 l => ?_, fun (d : Alg (eng_K 0)) l m c => ?_⟩ <;>
    try simp only [Design.res, Design.Z', h.design_Z, h.design_ν, e]
  --> ⊢ Red.conj (alg 0) = alg 0
  · exact h.conj.1
  --> d : Alg (2 * h.design.K);  l : Legs SignType.cast d;  m : mass d.coeff = 0;  c : Red.conj d = d
  --> ⊢ 3 * (I eng_Y) ((dbl (eng_K 0)).alg (alg 0) * d * d) ≤ (1 + sos_eta) * (I eng_Y) (d * d)
  · exact le_of_add_le_of_nonneg_left (E d l m c) (by positivity)
  --> ⊢ nrm (eng_y 0) (alg 4 ^ 2 - (alg 0 - eng_F • (alg 4 - alg 10) * eng_F • (alg 4 - alg 10))) ≤ sos_rho
  · exact le_trans (h.dist_le _ _ _ _) ρ
  --> ⊢ nrm (eng_y 0) (res + clip (quad 1 1 1 1 * (alg 4 - alg 10))) ≤ sos_r
  · grw [nrm_add_le h.desc, nrm_clip_le h.desc, ← sub_add_cancel res res', nrm_add_le h.desc, h.dw, h.resid, h.rest, r] <;> simp [res]
  --> ⊢ res + clip (quad 1 1 1 1 * (alg 4 - alg 10)) = res + clip (eng_F⁻¹ • quad 1 1 1 1 * eng_F • (alg 4 - alg 10))
  · simp [F.ne']
  --> a b c : ℝ;  c0 : 0 ≤ c
  --> l : b ^ 2 ≤ ip h.design.y (eng_F⁻¹ • quad 1 1 1 1) (eng_F⁻¹ • quad 1 1 1 1) * c
  --> ⊢ sos_gamma * (a + b) ^ 2 ≤ eng_gamma * a ^ 2 + 3 * c
  · have u := (sqrt_le_iff.1 (h.dist_le 1 1 1 1 rfl)).2
    --> u : ⟪quad 1 1 1 1, quad 1 1 1 1⟫ ≤ eng_dist 1 1 1 1 ^ 2
    simp only [ip_smul] at l; grw [u] at l
    --> l : b ^ 2 ≤ eng_F⁻¹ * (eng_F⁻¹ * eng_dist 1 1 1 1 ^ 2) * c
    exact damp_le g g0 g1 (by positivity) (by positivity) (l.trans_eq (by ring))
  --> d : Alg (eng_K 0);  l : Legs spin d;  m : mass d.coeff = 0;  c : Red.conj d = d
  --> ⊢ 3 * (I (eng_y 0)) (alg 0 * d * d) + eng_gamma * (I (eng_y 0)) (res * d) ^ 2 ≤ (1 + sos_eta) * (I (eng_y 0)) (d * d)
  have := E ((dbl _).alg d) (.alg (l.clip_eq ▸ legs_clip d) _) (by simpa using m) ((conj_alg ..).trans (congrArg _ c))
  --> this : 3 * (I eng_Y) ((dbl (eng_K 0)).alg (alg 0) * (dbl (eng_K 0)).alg d * (dbl (eng_K 0)).alg d) + eng_gamma * (I eng_Y) ((dbl (eng_K 0)).alg res * (dbl (eng_K 0)).alg d) ^ 2 ≤ (1 + sos_eta) * (I eng_Y) ((dbl (eng_K 0)).alg d * (dbl (eng_K 0)).alg d)
  simpa only [← map_mul, f.I] using! this

theorem odd (H : eng_odd = 1) (O : h.design.O eng_lam) : h.design.Odd (1 + sos_eta - sos_g) sos_M := by
  obtain ⟨m0, m1, l0, l1, M0, -, H⟩ := of_test H
  --> m0 : 0 ≤ eng_mu;  m1 : eng_mu ≤ 1;  l0 : 0 ≤ eng_lam;  l1 : eng_lam < 1 + sos_eta - sos_g
  --> M0 : 0 < sos_M
  --> H : (3 * eng_mu - eng_lam) ^ 2 / sos_M + (3 * (eng_miss eng_mu + eng_dist 0 1 0 0)) ^ 2 / (1 + sos_eta - sos_g - eng_lam) < 3 * (eng_lo 10 0 - eng_hi 10 1) - eng_lam * (eng_hi 6 0 - eng_lo 6 1)
  refine O.odd h.desc l1 M0 (3 * eng_mu - eng_lam) rfl ?_
  --> ⊢ (3 * eng_mu - eng_lam) ^ 2 / sos_M + ip h.design.y (3 • clip (h.design.Z * h.design.v) - (eng_lam + (3 * eng_mu - eng_lam)) • h.design.v) (3 • clip (h.design.Z * h.design.v) - (eng_lam + (3 * eng_mu - eng_lam)) • h.design.v) / (1 + sos_eta - sos_g - eng_lam) < 3 * ip h.design.y (h.design.Z * h.design.v) h.design.v - eng_lam * ip h.design.y h.design.v h.design.v
  rw [h.design_Z, h.design_ν.2, add_sub_cancel, mul_smul, ← smul_sub]
  --> ⊢ (3 * eng_mu - eng_lam) ^ 2 / sos_M + ip h.design.y (3 • (clip (alg 0 * tilt) - eng_mu • tilt)) (3 • (clip (alg 0 * tilt) - eng_mu • tilt)) / (1 + sos_eta - sos_g - eng_lam) < 3 * ip h.design.y (alg 0 * tilt) tilt - eng_lam * ip h.design.y tilt tilt
  let e := clip (alg 0 * tilt) - eng_mu • tilt
  have : nrm (eng_y 0) e ≤ eng_miss eng_mu + eng_dist 0 1 0 0 := by
    grw [← h.miss_le m0 m1, ← h.dist_le 0 1 0 0 (x := alg 4 ^ 2 - alg 0),
      show nrm _ (alg 4 ^ 2 - _) = nrm (eng_y 0) (alg 0 - alg 4 ^ 2) by simp only [nrm, ip_lin]; /-> ⊢ √(⟪alg 4 ^ 2, alg 4 ^ 2⟫ - ⟪alg 0, alg 4 ^ 2⟫ - (⟪alg 4 ^ 2, alg 0⟫ - ⟪alg 0, alg 0⟫)) = √(⟪alg 0, alg 0⟫ - ⟪alg 4 ^ 2, alg 0⟫ - (⟪alg 0, alg 4 ^ 2⟫ - ⟪alg 4 ^ 2, alg 4 ^ 2⟫)) -/ ring_nf,
      ← nrm_swap h.desc (h.nonneg one_lt_two)]
    any_goals solve | simp [h.mass_tilt, sq]
    --> ⊢ nrm (eng_y 0) e ≤ nrm (eng_y 0) (clip (alg 0 * (alg 4 + ↑1 • tilt)) - (alg 4 + eng_mu • tilt))
    let w := clip (alg 0 * alg 4) - alg 4
    refine (sqrt_le_sqrt ?_).trans_eq (congrArg (nrm _) (show w + e = _ by simp [w, e, mul_add]; /-> ⊢ clip (alg 0 * alg 4) - alg 4 + (clip (alg 0 * tilt) - eng_mu • tilt) = clip (alg 0 * alg 4) + clip (alg 0 * tilt) - (alg 4 + eng_mu • tilt) -/ ring))
    --> ⊢ ⟪e, e⟫ ≤ ⟪w + e, w + e⟫
    simpa [(ip_lin ..).1, @ip_parity _ _ w e (by simp [w, h.conj]) (by simp [e, h.conj]; ring)] using ip_nonneg h.desc (a := w) (by simp [w])
  change _ + ⟪(3 : ℝ) • e, (3 : ℝ) • e⟫ / _ < 3 * ⟪alg 0 * tilt, tilt⟫ - _ * ⟪tilt, tilt⟫
  --> ⊢ (3 * eng_mu - eng_lam) ^ 2 / sos_M + ⟪3 • e, 3 • e⟫ / (1 + sos_eta - sos_g - eng_lam) < 3 * ⟪alg 0 * tilt, tilt⟫ - eng_lam * ⟪tilt, tilt⟫
  have l1 := sub_pos.2 l1; have e0 : 0 ≤ nrm (eng_y 0) e := sqrt_nonneg _
  --> l1 : 0 < 1 + sos_eta - sos_g - eng_lam
  grw [← this, (h.claim 10 0).1, (h.claim 6 1).1, ← (h.claim 6 0).2, ← (h.claim 10 1).2] at H
  --> H : (3 * eng_mu - eng_lam) ^ 2 / sos_M + (3 * nrm (eng_y 0) e) ^ 2 / (1 + sos_eta - sos_g - eng_lam) < 3 * (pair 10 0 - pair 10 1) - eng_lam * (pair 6 0 - pair 6 1)
  have p := h.parity (map_one _); simp only [one_mul] at p
  --> p : ∀ (s t : ℝ), ⟪alg 4 + s • tilt, alg 4 + t • tilt⟫ = ⟪alg 4, alg 4⟫ + s * t * ⟪tilt, tilt⟫
  simp only [h.pairs 1, h.pairs 0, p, h.parity h.conj.1, mul_pow, nrm_sq h.desc (a := e) (by simp [e, h.mass_tilt])] at H
  --> H : (3 * eng_mu - eng_lam) ^ 2 / sos_M + 3 ^ 2 * ⟪e, e⟫ / (1 + sos_eta - sos_g - eng_lam) < 3 * (-(⟪alg 0 * alg 4, alg 4⟫ + ↑0 * ↑0 * ⟪alg 0 * tilt, tilt⟫) - -(⟪alg 0 * alg 4, alg 4⟫ + ↑1 * ↑1 * ⟪alg 0 * tilt, tilt⟫)) - eng_lam * (-(⟪alg 4, alg 4⟫ + ↑0 * ↑0 * ⟪tilt, tilt⟫) - -(⟪alg 4, alg 4⟫ + ↑1 * ↑1 * ⟪tilt, tilt⟫))
  simp only [ip_smul]; push_cast at H; /-> H : … < 3 * (-(⟪alg 0 * alg 4, alg 4⟫ + 0 * 0 * ⟪alg 0 * tilt, tilt⟫) - -(⟪alg 0 * alg 4, alg 4⟫ + 1 * 1 * ⟪alg 0 * tilt, tilt⟫)) - eng_lam * (-(⟪alg 4, alg 4⟫ + 0 * 0 * ⟪tilt, tilt⟫) - -(⟪alg 4, alg 4⟫ + 1 * 1 * ⟪tilt, tilt⟫))  ⊢ (3 * eng_mu - eng_lam) ^ 2 / sos_M + 3 * (3 * ⟪e, e⟫) / (1 + sos_eta - sos_g - eng_lam) < … -/ linear_combination H

end Ok

end
end CS.Eng

end

section -- Stab.Ok




/-! What stab/num.py proves. -/

namespace CS.Stab
open Finset Matrix Kronecker
noncomputable section
open Numerics Eng Trial Red Lev.Impl
set_option maxHeartbeats 400000

variable {A : Chain} {K k o r w v a b : ℕ}

theorem n_pos (V : A.Valid K) (hk : k ≤ K + 1) : 0 < A.n k := by
  induction hk using Nat.decreasingInduction with
  --> ⊢ 0 < A.n (K + 1)
  | self => simp [V.root]
  | of_succ k hk ih =>
    --> hk : k < K + 1;  ih : 0 < A.n (k + 1)
    have r := V.row k (by omega) 0 ih
    --> r : A.Row k 0
    exact Nat.zero_lt_of_lt (r.lt 0 (Nat.pos_of_ne_zero fun e => by simpa [e] using r.sum))

theorem mid_eq {y B Q} (V : Job.Valid ⟨y, 1, A, Q, B, Q⟩ K) (hk : k < K)
    (hw : w < A.n (k + 1)) (hv : v < B.n (k + 1)) (ha : a < Q.n k) (hb : b < Q.n k) : Job.mid ⟨y, 1, A, Q, B, Q⟩ k w a v b =
      avg (A.node (k + 1) w).law.w fun s => avg (B.node (k + 1) v).law.w fun t =>
        Red.ker y ((s + Q.node k a).map Fld.clip + ((t + Q.node k b).map Fld.clip).map Fld.flip) := by
  have r := V.A.row k hk.le w hw; have s := V.A'.row k hk.le v hv
  --> r : { y := y, t := 1, A := A, B := Q, A' := B, B' := Q }.A.Row k w
  --> s : { y := y, t := 1, A := A, B := Q, A' := B, B' := Q }.A'.Row k v
  simp only [r.avg, s.avg]
  --> ⊢ … = A.ex k w fun c => B.ex k v fun c_1 => ker y (Tw.map Fld.clip (A.node k c + Q.node k a) + Tw.map Fld.flip (Tw.map Fld.clip (B.node k c_1 + Q.node k b)))
  exact r.congr fun c hc => s.congr fun d hd => V.ker_eq hk.le c hc a ha d hd b hb

theorem read_mid (h : Eng.Ok) (j) (hj : j < 4) {y B Q} (e : job j = ⟨y, 1, A, Q, B, Q⟩ ∧ eng_K (eng_job j 0) = K) (hk : k < K)
    (hw : w < A.n (k + 1)) (hv : v < B.n (k + 1)) (ha : a < Q.n k) (hb : b < Q.n k) : eng_T (eng_at (128 * k + j + 64) w v a b) =
      avg (A.node (k + 1) w).law.w fun s => avg (B.node (k + 1) v).law.w fun t =>
        Red.ker y ((s + Q.node k a).map Fld.clip + ((t + Q.node k b).map Fld.clip).map Fld.flip) := by
  have V := @h.job_valid j (by omega)
  --> V : (job j).Valid (eng_K (eng_job j 0))
  have m := h.mid (k := k) (a := w) (b := v) (u := a) (v := b) j hj
  --> m : k < eng_K (eng_job j 0) → w < (job j).A.n (k + 1) → a < (job j).B.n k → v < (job j).A'.n (k + 1) → b < (job j).B'.n k → eng_T (eng_at (128 * k + j + 64) w v a b) = (job j).mid k w a v b
  rw [e.1, e.2] at V m
  --> V : { y := y, t := 1, A := A, B := Q, A' := B, B' := Q }.Valid K
  --> m : k < K → w < { y := y, t := 1, A := A, B := Q, A' := B, B' := Q }.A.n (k + 1) → a < { y := y, t := 1, A := A, B := Q, A' := B, B' := Q }.B.n k → v < { y := y, t := 1, A := A, B := Q, A' := B, B' := Q }.A'.n (k + 1) → b < { y := y, t := 1, A := A, B := Q, A' := B, B' := Q }.B'.n k → … = { y := y, t := 1, A := A, B := Q, A' := B, B' := Q }.mid k w a v b
  exact (m hk hw ha hv hb).trans (mid_eq V hk hw hv ha hb)

theorem slot_even (hk : k ≤ eng_K 2) : stab_run k = 1 ∧ stab_low k = k := by simp [stab_run, stab_low, hk]

theorem slot_odd (k) : stab_run (eng_K 2 + 1 + k) = 0 ∧ stab_low (eng_K 2 + 1 + k) = k := by grind [stab_run, stab_low]

theorem claim_of (h : Eng.Ok) (hr : r < 2) (e : stab_run o = r ∧ stab_low o = eng_K (2 * r)) {c l} (H : stab_claim o c l = 1) :
    (lev o).inner.Claim c l := by
  obtain ⟨F, h1, K, L, p⟩ := of_test H
  --> F : stab_F o = 1;  h1 : stab_H (stab_pos 0 o) = 1;  K : stab_H (stab_pos 41 o) = c
  --> L : stab_H (stab_pos 13 o) = l;  p : 3 * stab_H (stab_pos 12 o) = -c
  have n : stab_n o = 1 := by rw [stab_n, stab_all, e.1, e.2, show eng_n _ _ = 1 from (h.valid (2 * r)).root]
  refine ⟨F, h1, fun (f : Fin (stab_F o)) => ⟨.trans (congrArg (3 * stab_H ·) ?_) p, .trans (congrArg stab_H ?_) L, fun (w : Fin (stab_n o)) => .trans (congrArg stab_H ?_) K⟩⟩ <;>
    simp [show f.1 = 0 by omega]
  --> f : Fin (stab_F o);  w : Fin (stab_n o)  ⊢ ↑w = 0
  omega

structure Ok : Prop where
  claims : Claims
  checks : Checks

namespace Ok
variable (H : Ok) (h : Eng.Ok)
include H

theorem fields : (∀ a < 3, (chain 3).f a = a - 1) ∧ ∀ a < 2, (chain 1).f a = 2 * a - 1 := by
  obtain ⟨-, -, -, -, e, o, -⟩ := H.1
  --> e : ∀ a_ < 3, eng_h 3 a_ = a_ + 1;  o : ∀ a_ < 2, eng_h 1 a_ = 2 * a_ + 1
  simp +contextual [e, o]; /-> ⊢ (∀ a < 3, ↑a + 1 - 2 = ↑a - 1) ∧ ∀ a ≤ 1, 2 * ↑a + 1 - 2 = 2 * ↑a - 1 -/ constructor <;> intros <;> omega

include h

theorem run (hr : r < 2) (T : o + eng_K (2 * r) < stab_T) (e : ∀ k ≤ eng_K (2 * r), stab_run (o + k) = r ∧ stab_low (o + k) = k) :
    Run (chain (2 * r)) (chain (2 * r + 1)) (eng_y (2 * r)) (eng_K (2 * r)) (lev <| o + ·) := by
  have V : (chain (2 * r + 1)).Valid (eng_K (2 * r)) ∧ (chain (r + 6)).Valid (eng_K (2 * r)) := by
    interval_cases r <;> exact ⟨h.valid _, h.valid _⟩
  have l (k) (hk : k < eng_K (2 * r)) : stab_live (o + k) = 1 := by simp [stab_live, e k hk.le, hk]
  refine ⟨h.valid _, V.1, h.grid _, by grind [eng_K], fun _ _ => rfl, fun k hk => @At.cert (lev _) _ (.mk (by omega)) H.2 (h.frame (l k hk)) (by simp [l k hk]), fun k hk => ?_⟩
  --> k : ℕ;  hk : k < eng_K (2 * r)  ⊢ Lev.Input (chain (2 * r)) (chain (2 * r + 1)) (eng_y (2 * r)) k
  have n : stab_n (o + k) ≤ eng_n (2 * r) (k + 1) ∧ stab_D (o + k) = eng_n (2 * r + 1) k := by simp [stab_n, stab_all, stab_D, e k hk.le]; /-> ⊢ (eng_n (2 * r) (k + 1) + 1) / 2 ≤ eng_n (2 * r) (k + 1) -/ omega
  have hw (w : Fin _) := w.2.trans_le n.1
  --> hw : ∀ (w : Fin (stab_n (o + k))), ↑w < eng_n (2 * r) (k + 1)
  have ha (a : Fin _) := a.2.trans_eq n.2
  --> ha : ∀ (a : Fin (stab_D (o + k))), ↑a < eng_n (2 * r + 1) k
  have c {a} (ha) := V.1.fix (a := a) (f := Fld.clip) (fun a ha => by
    --> ha✝ : a✝ < (chain (2 * r + 1)).n k;  a : ℕ;  ha : a < (chain (2 * r + 1)).n 0
    --> ⊢ Fld.clip ((chain (2 * r + 1)).f a, 0) = ((chain (2 * r + 1)).f a, 0)
    interval_cases r
    --> hr : 0 < 2;  T : o + eng_K (2 * 0) < stab_T
    --> e : ∀ k ≤ eng_K (2 * 0), stab_run (o + k) = 0 ∧ stab_low (o + k) = k
    --> V : (chain (2 * 0 + 1)).Valid (eng_K (2 * 0)) ∧ (chain (0 + 6)).Valid (eng_K (2 * 0))
    --> l : ∀ k < eng_K (2 * 0), stab_live (o + k) = 1;  hk : k < eng_K (2 * 0)
    --> n : stab_n (o + k) ≤ eng_n (2 * 0) (k + 1) ∧ stab_D (o + k) = eng_n (2 * 0 + 1) k
    --> hw : ∀ (w : Fin (stab_n (o + k))), ↑w < eng_n (2 * 0) (k + 1)
    --> ha✝¹ : ∀ (a : Fin (stab_D (o + k))), ↑a < eng_n (2 * 0 + 1) k;  ha✝ : a✝ < (chain (2 * 0 + 1)).n k
    --> ha : a < (chain (2 * 0 + 1)).n 0
    --> ⊢ Fld.clip ((chain (2 * 0 + 1)).f a, 0) = ((chain (2 * 0 + 1)).f a, 0)
    · rw [show (chain _).n 0 = 2 from H.1.2.2.2.1] at ha; rw [H.fields.2 a ha]; /-> ha : a < 2  ⊢ Fld.clip (2 * ↑a - 1, 0) = (2 * ↑a - 1, 0) -/ interval_cases a <;> simp [Fld.clip]
    --> hr : 1 < 2;  T : o + eng_K (2 * 1) < stab_T
    --> e : ∀ k ≤ eng_K (2 * 1), stab_run (o + k) = 1 ∧ stab_low (o + k) = k
    --> V : (chain (2 * 1 + 1)).Valid (eng_K (2 * 1)) ∧ (chain (1 + 6)).Valid (eng_K (2 * 1))
    --> l : ∀ k < eng_K (2 * 1), stab_live (o + k) = 1;  hk : k < eng_K (2 * 1)
    --> n : stab_n (o + k) ≤ eng_n (2 * 1) (k + 1) ∧ stab_D (o + k) = eng_n (2 * 1 + 1) k
    --> hw : ∀ (w : Fin (stab_n (o + k))), ↑w < eng_n (2 * 1) (k + 1)
    --> ha✝¹ : ∀ (a : Fin (stab_D (o + k))), ↑a < eng_n (2 * 1 + 1) k;  ha✝ : a✝ < (chain (2 * 1 + 1)).n k
    --> ha : a < (chain (2 * 1 + 1)).n 0
    --> ⊢ Fld.clip ((chain (2 * 1 + 1)).f a, 0) = ((chain (2 * 1 + 1)).f a, 0)
    · rw [show (chain _).n 0 = 3 from H.1.2.2.1] at ha; rw [H.fields.1 a ha]; interval_cases a <;> simp [Fld.clip]) hk.le ha
  --> c : ∀ {a : ℕ}, a < (chain (2 * r + 1)).n k → Tw.map Fld.clip ((chain (2 * r + 1)).node k a) = (chain (2 * r + 1)).node k a
  have p := n_pos V.2 (Nat.succ_le_succ hk.le)
  --> p : 0 < (chain (r + 6)).n k.succ
  have z : (chain (r + 6)).node (k + 1) 0 = 0 := (V.2.fix (f := fun _ => 0)
    (fun a ha => by simp [(of_test h.1).2.2.2.2.2.2.2.2.1 r hr a ha, Prod.ext_iff]) hk p).symm.trans (Tw.const_map ..)
  have m (i) (hi : i < 2) {w v a b} := @read_mid (chain (if i = 1 then r + 6 else 2 * r)) _ k w v a b h (2 * r + i) (by omega) (eng_y (2 * r))
    (chain (r + 6)) (chain (2 * r + 1)) (by interval_cases r <;> interval_cases i <;> exact ⟨rfl, rfl⟩) hk
  have s : stab_run (o + k + 1) = r ∧ stab_low (o + k + 1) = k + 1 := e (k + 1) hk
  letI := lev (o + k)
  constructor <;> intros <;> dsimp only [this, lev, Lev.m, Lev.Z, Lev.P, Lev.E0, Lev.G0, Lev.H0, Lev.no, Lev.Do, Lev.n, Lev.D, Lev.low] <;>
    simp only [stab_m_, stab_Z_, stab_P_, stab_E0_, stab_G0_, stab_H0, stab_all, l k hk, e k hk.le, if_true]
  --> ⊢ True ∧ stab_n (o + k) = ((chain (2 * r)).n (k + 1) + 1) / 2 ∧ stab_n (o + k + 1) = ((chain (2 * r)).n (k + 1 + 1) + 1) / 2 ∧ stab_D (o + k) = (chain (2 * r + 1)).n k ∧ stab_D (o + k + 1) = (chain (2 * r + 1)).n (k + 1)
  · simp [stab_n, stab_all, stab_D, s, e k hk.le]
  --> u✝ : Fin 2;  v✝ : Fin Lev.no;  w✝ : Fin Lev.n
  --> ⊢ (eng_p (2 * r) (k + 1) (↑v✝) (if ↑u✝ = 0 then ↑w✝ else eng_n (2 * r) (k + 1) - 1 - ↑w✝) / if 2 * ↑w✝ + 1 = eng_n (2 * r) (k + 1) then 2 else 1) = (chain (2 * r)).p (k + 1) (↑v✝) (if ↑u✝ = 0 then ↑w✝ else (chain (2 * r)).rev (k + 1) ↑w✝) / if 2 * ↑w✝ + 1 = (chain (2 * r)).n (k + 1) then 2 else 1
  · rfl
  --> p✝ : Fin Lev.q;  a✝¹ : Fin Lev.D;  a✝ : ↑p✝ < Lev.Do
  --> ⊢ (if ↑p✝ < stab_D (o + k + 1) then eng_p (2 * r + 1) k ↑p✝ ↑a✝¹ else stab_virtual (o + k) ↑p✝ ↑a✝¹) = (chain (2 * r + 1)).p k ↑p✝ ↑a✝¹
  · exact if_pos ‹_›
  --> a✝ b✝ : Fin Lev.D
  --> ⊢ eng_E r k ↑a✝ ↑b✝ = ker (eng_y (2 * r)) ((chain (2 * r + 1)).node k ↑a✝ + Tw.map Fld.flip ((chain (2 * r + 1)).node k ↑b✝))
  · refine (m 1 .refl p p (ha _) (ha _)).trans ?_
    --> ⊢ (avg ((chain (if 1 = 1 then r + 6 else 2 * r)).node (k + 1) 0).law.w fun s => avg ((chain (r + 6)).node (k + 1) 0).law.w fun t => ker (eng_y (2 * r)) (Tw.map Fld.clip (s + (chain (2 * r + 1)).node k ↑a✝) + Tw.map Fld.flip (Tw.map Fld.clip (t + (chain (2 * r + 1)).node k ↑b✝)))) = …
    simp [z, c (ha _), -Tw.map_map]
  --> w✝ : Fin Lev.n;  a✝ b✝ : Fin Lev.D
  --> ⊢ eng_G r k (↑w✝) (↑a✝) (stab_D (o + k) - 1 - ↑b✝) = avg ((chain (2 * r)).node (k + 1) ↑w✝).law.w fun s => ker (eng_y (2 * r)) (s + (chain (2 * r + 1)).node k ↑a✝ + (chain (2 * r + 1)).node k ↑b✝)
  · rename_i w a b
    --> w : Fin Lev.n;  a b : Fin Lev.D
    --> ⊢ eng_G r k (↑w) (↑a) (stab_D (o + k) - 1 - ↑b) = avg ((chain (2 * r)).node (k + 1) ↑w).law.w fun s => ker (eng_y (2 * r)) (s + (chain (2 * r + 1)).node k ↑a + (chain (2 * r + 1)).node k ↑b)
    have l : (chain (2 * r + 1)).rev k b < eng_n (2 * r + 1) k := Nat.sub_one_sub_lt (ha b)
    rw [show stab_D _ - 1 - b = (chain (2 * r + 1)).rev k b from congrArg (· - 1 - b.1) n.2]
    --> ⊢ eng_G r k (↑w) (↑a) ((chain (2 * r + 1)).rev k ↑b) = …
    refine (m 0 (by decide) (hw w) p (ha a) l).trans ?_
    --> ⊢ (avg ((chain (if 0 = 1 then r + 6 else 2 * r)).node (k + 1) ↑w).law.w fun s => avg ((chain (r + 6)).node (k + 1) 0).law.w fun t => ker (eng_y (2 * r)) (Tw.map Fld.clip (s + (chain (2 * r + 1)).node k ↑a) + Tw.map Fld.flip (Tw.map Fld.clip (t + (chain (2 * r + 1)).node k ((chain (2 * r + 1)).rev k ↑b))))) = …
    rw [← V.1.flip (by omega) (ha b), ← c (ha b)]
    --> ⊢ (avg … fun s => avg … fun t => ker (eng_y (2 * r)) (… + Tw.map Fld.flip (Tw.map Fld.clip (t + Tw.map Fld.flip (Tw.map Fld.clip ((chain (2 * r + 1)).node k ↑b)))))) = avg … fun s => ker (eng_y (2 * r)) (s + (chain (2 * r + 1)).node k ↑a + Tw.map Fld.clip ((chain (2 * r + 1)).node k ↑b))
    simp only [Red.ker, ← gain_clip (_ + _) _ (f := Fld.clip) fun a => by rcases a with ⟨(_ | _) | _, _⟩ <;> simp [Fld.clip, Int.sign]]
    --> ⊢ (avg … fun s => avg … fun t => Real.exp (eng_y (2 * r) k * gain (eng_y (2 * r)) …)) = avg … fun s => Real.exp (eng_y (2 * r) k * gain (eng_y (2 * r)) (Tw.map Fld.clip (s + (chain (2 * r + 1)).node k ↑a) + …))
    simp [z, c (ha b)]
  --> w✝ : Fin Lev.n;  a✝ b✝ : Fin Lev.D
  --> ⊢ (job (r + 4)).mid k ↑w✝ ↑a✝ ↑w✝ ↑b✝ = avg ((chain (2 * r)).node (k + 1) ↑w✝).law.w fun s => avg ((chain (2 * r)).node (k + 1) ↑w✝).law.w fun t => ker (eng_y (2 * r)) (Tw.map Fld.clip (s + (chain (2 * r + 1)).node k ↑a✝) + Tw.map Fld.flip (Tw.map Fld.clip (t + (chain (2 * r + 1)).node k ↑b✝)))
  · have J : job (r + 4) = ⟨eng_y (2 * r), 1, chain (2 * r), chain (2 * r + 1), chain (2 * r), chain (2 * r + 1)⟩ ∧ eng_job (r + 4) 0 = 2 * r := by
      interval_cases r <;> exact ⟨rfl, rfl⟩
    have V := @h.job_valid (r + 4) (by omega)
    --> V : (job (r + 4)).Valid (eng_K (eng_job (r + 4) 0))
    simp only [J] at V ⊢
    --> V : { y := eng_y (2 * r), t := 1, A := chain (2 * r), B := chain (2 * r + 1), A' := chain (2 * r), B' := chain (2 * r + 1) }.Valid (eng_K (2 * r))
    --> ⊢ { y := eng_y (2 * r), t := 1, A := chain (2 * r), B := chain (2 * r + 1), A' := chain (2 * r), B' := chain (2 * r + 1) }.mid k ↑w✝ ↑a✝ ↑w✝ ↑b✝ = …
    exact mid_eq V hk (hw _) (hw _) (ha _) (ha _)

theorem even : EvenOff (chain 3) eng_Y stab_om stab_dn_ stab_dc_ (chain 2) (2 * eng_K 0) stab_nb stab_birth stab_lam := by
  have R := H.run h one_lt_two (o := 0) (by grind [stab_T]) (by simp +contextual [slot_even])
  --> R : Run (chain (2 * 1)) (chain (2 * 1 + 1)) (eng_y (2 * 1)) (eng_K (2 * 1)) fun x => lev (0 + x)
  simp only [zero_add] at R
  --> R : Run (chain (2 * 1)) (chain (2 * 1 + 1)) (eng_y (2 * 1)) (eng_K (2 * 1)) fun x => lev x
  refine Stab.even R ⟨H.1.2.2.1, H.fields.1⟩ (claim_of h one_lt_two (slot_even le_rfl) H.1.1.1) H.1.1.2 fun k (hk : k < eng_K 2) => ?_
  --> k : ℕ;  hk : k < eng_K 2
  --> ⊢ Lev.Births (stab_om k) (stab_nb k) (stab_birth k) ∧ Lev.Cuts (eng_y (2 * 1)) k (stab_dn_ k) (stab_dc_ k)
  have a : At k (lev k) := .mk (by grind [stab_T])
  exact ⟨⟨(slot_even hk.le).1.trans_ne one_ne_zero, rfl, fun _ _ _ => rfl, fun p => (@om_at (lev k) k a p).symm⟩, if_congr (and_iff_right hk) rfl rfl, rfl, fun _ => rfl⟩

theorem odd (e : stab_odd = 1) : h.design.O eng_lam := by
  have T : eng_K 2 + 1 + eng_K 0 < stab_T := by simp [stab_T, e]
  rw [Design.O, h.design_Z]
  --> ⊢ ∃ ℓ, ∀ (o : Alg h.design.K), Legs spin o → conj o = -o → avg o.coeff ℓ = 0 → 3 * ip h.design.y (alg 0 * o) o ≤ eng_lam * ip h.design.y o o
  refine Stab.odd (H.run h two_pos T fun k _ => slot_odd k) ⟨H.1.2.2.2.1, H.fields.2⟩
    (claim_of h two_pos (slot_odd _) (H.1.2.1.resolve_left (by omega))) fun k (hk : k < eng_K 0) => ?_
  --> k : ℕ;  hk : k < eng_K 0  ⊢ Lev.run = 0 ∧ Lev.nb ≤ k + 2 - h.design.K
  have := H.1.2.2.2.2.2.2 (eng_K 2 + 1 + k) (by omega)
  --> this : stab_live (eng_K 2 + 1 + k) = 0 ∨ stab_run (eng_K 2 + 1 + k) = 1 ∨ stab_nb (eng_K 2 + 1 + k) ≤ stab_low (eng_K 2 + 1 + k) + 2 - eng_K 0
  simp [stab_live, slot_odd, hk] at this
  --> this : stab_nb (eng_K 2 + 1 + k) ≤ k + 2 - eng_K 0
  exact ⟨(slot_odd k).1, this⟩

end Ok

end
end CS.Stab

end

section -- Band.Calc



/-! One level: tangent vectors as limits of finite differences. -/

namespace CS.Band
open Finset Real Filter Topology Trial Red Eng
noncomputable section
set_option maxHeartbeats 400000

section
variable (p q z : ℝ) (G : ℕ → ℕ → ℝ) (t t' : ℕ)

def kap : ℝ := if p = 0 then z else exp (p * z)

def co : ℝ := (if q = 0 then 1 else q) / p

def φ₁ : ℝ := co p q * exp (log z * (q / p - 1))

/-- The step from the exponent `p` to `q`. Its derivatives are `φ₁` and `φ₂`. -/
def φ₀ : ℝ := if q = 0 then co p q * log z else φ₁ p q z * z / co p q

def φ₂ : ℝ := (q / p - 1) * φ₁ p q z ^ 2 / (co p q * if q = 0 then 1 else φ₀ p q z)

/-- The chain rule. `G t t'` has `t` derivatives on the left and `t'` on the right. -/
def post : ℝ := if t = 0 then if t' = 0 then φ₀ p q (G 0 0) else φ₁ p q (G 0 0) * G 0 1 else
  if t' = 0 then φ₁ p q (G 0 0) * G 1 0 else φ₁ p q (G 0 0) * G 1 1 + φ₂ p q (G 0 0) * G 1 0 * G 0 1

end

variable {p q z a b : ℝ} {k n : ℕ} {f g : ℝ → ℝ}

theorem φ₁_eq (hz : 0 < z) : φ₁ p q z = co p q * exp (q * (log z / p)) / z := by
  rw [φ₁, mul_sub, exp_sub, mul_one, exp_log hz]; /-> ⊢ co p q * (rexp (log z * (q / p)) / z) = co p q * rexp (q * (log z / p)) / z -/ ring_nf

theorem φ₀_eq (hp : p ≠ 0) (hz : 0 < z) : φ₀ p q z = kap q (log z / p) := by
  rw [φ₀, φ₁_eq hz, kap, co]; /-> ⊢ (if q = 0 then (if q = 0 then 1 else q) / p * log z else (if q = 0 then 1 else q) / p * rexp (q * (log z / p)) / z * z / ((if q = 0 then 1 else q) / p)) = if q = 0 then log z / p else rexp (q * (log z / p)) -/ split_ifs <;> field_simp

theorem deriv_φ (hp : p ≠ 0) (hz : 0 < z) : HasDerivAt (φ₀ p q) (φ₁ p q z) z ∧ HasDerivAt (φ₁ p q) (φ₂ p q z) z := by
  have l := hasDeriv_log (hasDerivAt_id' z) hz
  --> l : HasDerivAt (fun x => log x) (1 / z) z
  refine ⟨.congr_of_eventuallyEq ?_ ((lt_mem_nhds hz).mono fun _ => φ₀_eq hp), ((l.mul_const _).exp.const_mul _).congr_deriv ?_⟩
  --> ⊢ HasDerivAt (fun x => kap q (log x / p)) (φ₁ p q z) z
  · simp only [kap, φ₁_eq hz, co]; split_ifs with h
    --> h : q = 0  ⊢ HasDerivAt (fun x => log x / p) (1 / p * rexp (q * (log z / p)) / z) z
    · exact (l.div_const p).congr_deriv (by simp [h]; /-> ⊢ z⁻¹ / p = p⁻¹ / z -/ ring)
    --> h : ¬q = 0  ⊢ HasDerivAt (fun x => rexp (q * (log x / p))) (q / p * rexp (q * (log z / p)) / z) z
    · exact ((l.div_const p).const_mul q).exp.congr_deriv (by ring)
  --> ⊢ co p q * (rexp (log z * (q / p - 1)) * (1 / z * (q / p - 1))) = φ₂ p q z
  · rw [← mul_assoc, ← φ₁, φ₂, φ₀_eq hp hz, φ₁_eq hz, kap, co]
    --> ⊢ (if q = 0 then 1 else q) / p * rexp (q * (log z / p)) / z * (1 / z * (q / p - 1)) = (q / p - 1) * ((if q = 0 then 1 else q) / p * rexp (q * (log z / p)) / z) ^ 2 / ((if q = 0 then 1 else q) / p * if q = 0 then 1 else if q = 0 then log z / p else rexp (q * (log z / p)))
    by_cases h : q = 0 <;> simp [h] <;> field_simp

theorem lim_diff (h : HasDerivAt f b z) (a) : Tendsto (fun n : ℕ => n * (f (z + (n : ℝ)⁻¹ * a) - f z)) atTop (𝓝 (b * a)) := by
  simpa [mul_comm a] using h.hasFDerivAt.lim a (c := Nat.cast) (by simpa using tendsto_natCast_atTop_atTop)

theorem lim_mixed (h : ∀ z > 0, HasDerivAt f (g z) z) {d} (h' : HasDerivAt g d z) (hz : 0 < z) (a b c) :
    Tendsto (fun n : ℕ => letI e := (n : ℝ)⁻¹; n * (n * (f (z + e * a + e * (b + e * c)) - f (z + e * a)) - n * (f (z + e * b) - f z)))
      atTop (𝓝 (g z * c + d * a * b)) := by
  let R (x) := f x - g z * (x - z) - d / 2 * (x - z) ^ 2
  have o := (convex_Ioi 0).isLittleO_pow_succ_real (f := R) (f' := fun x => g x - g z - (x - z) * d) (n := 1) hz (fun x hx => by
    --> x : ℝ;  hx : x ∈ Set.Ioi 0  ⊢ HasDerivWithinAt R (g x - g z - (x - z) * d) (Set.Ioi 0) x
    have i := (hasDerivAt_id' x).sub_const z
    --> i : HasDerivAt (fun x => x - z) 1 x
    exact ((((h x hx).sub (i.const_mul _)).sub ((i.pow 2).const_mul _)).congr_deriv (by ring)).hasDerivWithinAt)
    (by simpa using h'.isLittleO.mono nhdsWithin_le_nhds)
  --> o : (fun x => R x - R z) =o[𝓝[Set.Ioi 0] z] fun x => (x - z) ^ (1 + 1)
  rw [isOpen_Ioi.nhdsWithin_eq hz] at o
  --> o : (fun x => R x - R z) =o[𝓝 z] fun x => (x - z) ^ (1 + 1)
  have e := tendsto_inv_atTop_zero.comp (tendsto_natCast_atTop_atTop (R := ℝ))
  --> e : Tendsto ((fun r => r⁻¹) ∘ Nat.cast) atTop (𝓝 0)
  have l {u : ℕ → ℝ} {a} (hu : Tendsto u atTop (𝓝 a)) : Tendsto (fun n : ℕ => (R (z + (n : ℝ)⁻¹ * u n) - R z) / (n : ℝ)⁻¹ ^ 2) atTop (𝓝 0) :=
    ((o.comp_tendsto (by simpa using (e.mul hu).const_add z)).trans_isBigO (by
      --> u : ℕ → ℝ;  hu : Tendsto u atTop (𝓝 a)
      --> ⊢ ((fun x => (x - z) ^ (1 + 1)) ∘ fun n => z + (↑n)⁻¹ * u n) =O[atTop] fun n => (↑n)⁻¹ ^ 2
      simpa [Function.comp_def] using ((Asymptotics.isBigO_refl (fun n : ℕ => (n : ℝ)⁻¹) _).mul (hu.isBigO_one ℝ)).pow 2)).tendsto_div_nhds_zero
  have u := (e.mul_const c).const_add (a + b)
  --> u : Tendsto (fun x => a + b + ((fun r => r⁻¹) ∘ Nat.cast) x * c) atTop (𝓝 (a + b + 0 * c))
  convert (((((l u).sub (l (a := a) tendsto_const_nhds)).sub (l (a := b) tendsto_const_nhds)).add
    (((u.pow 2).sub_const (a ^ 2 + b ^ 2)).const_mul (d / 2))).const_add (g z * c)).congr' ((eventually_ne_atTop 0).mono fun n hn => ?_) using 2
  --> ⊢ g z * c + d * a * b = g z * c + (0 - 0 - 0 + d / 2 * ((a + b + 0 * c) ^ 2 - (a ^ 2 + b ^ 2)))
  · ring
  --> n : ℕ;  hn : n ≠ 0
  --> ⊢ g z * c + ((R (z + (↑n)⁻¹ * (a + b + ((fun r => r⁻¹) ∘ Nat.cast) n * c)) - R z) / (↑n)⁻¹ ^ 2 - (R (z + (↑n)⁻¹ * a) - R z) / (↑n)⁻¹ ^ 2 - (R (z + (↑n)⁻¹ * b) - R z) / (↑n)⁻¹ ^ 2 + d / 2 * ((a + b + ((fun r => r⁻¹) ∘ Nat.cast) n * c) ^ 2 - (a ^ 2 + b ^ 2))) = …
  · have : (n : ℝ) ≠ 0 := by simpa
    simp only [R, mul_add, add_assoc, Function.comp]; generalize f (_ + _) = x, f (_ + _) = x, f (_ + _) = x; /-> x : ℝ  ⊢ (long) -/ field

def shift (e : ℝ) : Tw Fld k → Tw Fld k := .map fun a => (a.1, a.2 + e)

def Cov (p : ℝ) (f : Tw Fld k → ℝ) : Prop := ∀ e u, f (shift e u) = exp (p * e) * f u

theorem Cov.mean {α} {f : α → Tw Fld k → ℝ} {x} (h : ∀ a, Cov p (f a)) : Cov p fun u => avg x (f · u) := fun e u => by simp [h _ e u]

/-- An energy shift stands for the extra mass. -/
def bump (p : ℝ) (s : Tw Fld (k + 1)) (n : ℕ) (u : Tw Fld k) : Tw Fld (k + 1) :=
  shift (log (1 + (n : ℝ)⁻¹) / p) (.node ⟨(1 + (n : ℝ)⁻¹)⁻¹ • (s.law.w + .single u (n : ℝ)⁻¹),
    smul_nonneg (by positivity) (by simp [add_nonneg]), by simpa [-smul_add] using inv_mul_cancel₀ (by positivity)⟩)

theorem Cov.bump {f : Tw Fld k → ℝ} (h : Cov p f) (hp : p ≠ 0) (s n u) : avg (bump p s n u).law.w f = avg s.law.w f + (n : ℝ)⁻¹ * f u := by
  have : 0 < 1 + (n : ℝ)⁻¹ := by positivity
  simp only [Cov, shift] at h
  --> h : ∀ (e : ℝ) (u : Tw Fld k), f (Tw.map (fun a => (a.1, a.2 + e)) u) = rexp (p * e) * f u
  simp [Band.bump, shift, h, mul_div_cancel₀, hp, exp_log this, -smul_add]; /-> ⊢ (1 + (↑n)⁻¹) * ((1 + (↑n)⁻¹)⁻¹ * (avg s.law.w f + (↑n)⁻¹ * f u)) = avg s.law.w f + (↑n)⁻¹ * f u -/ field_simp

def lift (p : ℝ) (s : Tw Fld (k + 1)) (n t : ℕ) (v : Tw Fld k →₀ ℝ) : Tw Fld (k + 1) →₀ ℝ :=
  if t = 0 then .single s 1 else mix v fun u => (n : ℝ) • (.single (bump p s n u) 1 - .single s 1)

theorem avg_lift (s t f) (v : Tw Fld k →₀ ℝ) : avg (lift p s n t v) f = if t = 0 then f s else avg v fun u => n * (f (bump p s n u) - f s) := by
  cases t <;> simp [lift]

theorem lim_eq {ι} {l : Filter ι} {F} (h : Tendsto F l (𝓝 a)) (e : a = b := by simp) : Tendsto F l (𝓝 b) := e ▸ h

section
variable {s s' : Tw Fld (k + 1)} {v v' : ℕ → Tw Fld k →₀ ℝ} (hp : p ≠ 0) (hv : v 0 = s.law.w) (t t' : ℕ)
include hp hv

theorem lim_mul {f g} {F : ℕ → _} (h : Cov p f) (hF : ∀ n, Cov p (F n)) (l : ∀ u, Tendsto (F · u) atTop (𝓝 (g u))) (hz : 0 < avg s.law.w f) :
    Tendsto (fun n => avg (lift p s n t (v 1)) fun u => φ₁ p q (avg u.law.w f) * avg u.law.w (F n)) atTop
      (𝓝 (post p q (fun t t' => avg (v t) (if t' = 0 then f else g)) t 1)) := by
  have a := tendsto_avg s.law.w l
  --> a : Tendsto (fun i => avg s.law.w (F i)) atTop (𝓝 (avg s.law.w g))
  simp only [avg_lift, post, hv, h.bump hp, (hF _).bump hp, one_ne_zero, ↓reduceIte]; split
  --> h✝ : t = 0
  --> ⊢ Tendsto (fun n => φ₁ p q (avg s.law.w f) * avg s.law.w (F n)) atTop (𝓝 (φ₁ p q (avg s.law.w f) * avg s.law.w g))
  · exact a.const_mul _
  --> h✝ : ¬t = 0
  --> ⊢ Tendsto (fun n => avg (v 1) fun u => ↑n * (φ₁ p q (avg s.law.w f + (↑n)⁻¹ * f u) * (avg s.law.w (F n) + (↑n)⁻¹ * F n u) - φ₁ p q (avg s.law.w f) * avg s.law.w (F n))) atTop (𝓝 (φ₁ p q (avg s.law.w f) * avg (v 1) g + φ₂ p q (avg s.law.w f) * avg (v 1) f * avg s.law.w g))
  have e := tendsto_inv_atTop_zero.comp (tendsto_natCast_atTop_atTop (R := ℝ))
  --> e : Tendsto ((fun r => r⁻¹) ∘ Nat.cast) atTop (𝓝 0)
  refine lim_eq (tendsto_avg _ fun u => (((l u).const_mul (φ₁ p q (avg s.law.w f))).add ((lim_diff (deriv_φ (q := q) hp hz).2 (f u)).mul
    (a.add (e.mul (l u))))).congr' ((eventually_gt_atTop 0).mono fun n hn => by dsimp; /-> u : Tw Fld k;  n : ℕ;  hn : 0 < n  ⊢ φ₁ p q (avg s.law.w f) * F n u + ↑n * (… - φ₁ p q (avg s.law.w f)) * … = ↑n * (φ₁ p q (avg s.law.w f + (↑n)⁻¹ * f u) * (avg s.law.w (F n) + (↑n)⁻¹ * F n u) - …) -/ field))

theorem lim_lift {f : ℕ → Tw Fld k → ℝ} (h : ∀ t, Cov p (f t)) (hz : 0 < avg s.law.w (f 0)) :
    Tendsto (fun n => avg (lift p s n t (v 1)) fun u => post p q (fun _ t => avg u.law.w (f t)) 0 t') atTop
      (𝓝 (post p q (fun t t' => avg (v t) (f t')) t t')) := by
  cases t'
  --> ⊢ Tendsto (fun n => avg (lift p s n t (v 1)) fun u => post p q (fun x t => avg u.law.w (f t)) 0 0) atTop (𝓝 (post p q (fun t t' => avg (v t) (f t')) t 0))
  · simp only [avg_lift, post, hv, (h _).bump hp, if_true]; split
    --> h✝ : t = 0  ⊢ Tendsto (fun n => φ₀ p q (avg s.law.w (f 0))) atTop (𝓝 (φ₀ p q (avg s.law.w (f 0))))
    exacts [tendsto_const_nhds, lim_eq (tendsto_avg _ fun _ => lim_diff (deriv_φ hp hz).1 _)]
  --> ⊢ Tendsto (fun n => avg (lift p s n t (v 1)) fun u => post p q (fun x t => avg u.law.w (f t)) 0 (n✝ + 1)) atTop (𝓝 (post p q (fun t t' => avg (v t) (f t')) t (n✝ + 1)))
  · exact lim_mul hp hv t (h 0) (fun _ => h 1) (fun _ => tendsto_const_nhds) hz

theorem lim_lift₂ (hv' : v' 0 = s'.law.w) {K : Tw Fld k → Tw Fld k → ℝ} (h : ∀ u, Cov p (K u) ∧ Cov p (K · u)) (hz : 0 < bil K s.law.w s'.law.w) :
    Tendsto (fun n => bil (fun u u' => φ₀ p q (bil K u.law.w u'.law.w)) (lift p s n t (v 1)) (lift p s' n t' (v' 1))) atTop
      (𝓝 (post p q (fun t t' => bil K (v t) (v' t')) t t')) := by
  have c (x) : Cov p fun u => avg x (K u) := .mean (h · |>.2)
  have e (x n u) : bil K x (bump p s' n u).law.w = bil K x s'.law.w + (n : ℝ)⁻¹ * avg x (K · u) ∧
      bil K (bump p s n u).law.w s'.law.w = bil K s.law.w s'.law.w + (n : ℝ)⁻¹ * avg s'.law.w (K u) :=
    ⟨by simp [bil, (h _).1.bump hp], (c _).bump hp ..⟩
  simp only [bil.eq_1 (α := Tw Fld (k + 1)), avg_lift, post, hv, hv', (e _ _ _).1, (e 0 _ _).2, (h _).2.bump hp]
  have d (a) := lim_diff (deriv_φ (q := q) hp hz).1 a
  --> d : ∀ (a : ℝ), Tendsto (fun n => ↑n * (φ₀ p q (bil K s.law.w s'.law.w + (↑n)⁻¹ * a) - φ₀ p q (bil K s.law.w s'.law.w))) atTop (𝓝 (φ₁ p q (bil K s.law.w s'.law.w) * a))
  --> ⊢ (long)
  split_ifs
  --> h✝¹ : t = 0;  h✝ : t' = 0
  --> ⊢ Tendsto (fun n => φ₀ p q (bil K s.law.w s'.law.w)) atTop (𝓝 (φ₀ p q (bil K s.law.w s'.law.w)))
  · exact tendsto_const_nhds
  --> h✝¹ : t = 0;  h✝ : ¬t' = 0
  --> ⊢ Tendsto (fun n => avg (v' 1) fun u => ↑n * (φ₀ p q (bil K s.law.w s'.law.w + (↑n)⁻¹ * avg s.law.w fun x => K x u) - φ₀ p q (bil K s.law.w s'.law.w))) atTop (𝓝 (φ₁ p q (bil K s.law.w s'.law.w) * bil K s.law.w (v' 1)))
  · exact lim_eq (tendsto_avg _ fun _ => d _) (by rw [avg_const_mul, avg_comm]; /-> ⊢ (φ₁ p q (bil K s.law.w s'.law.w) * avg s.law.w fun b => avg (v' 1) fun a => K b a) = φ₁ p q (bil K s.law.w s'.law.w) * bil K s.law.w (v' 1) -/ rfl)
  --> h✝¹ : ¬t = 0;  h✝ : t' = 0
  --> ⊢ Tendsto (fun n => avg (v 1) fun u => ↑n * (φ₀ p q (bil K s.law.w s'.law.w + (↑n)⁻¹ * avg s'.law.w (K u)) - φ₀ p q (bil K s.law.w s'.law.w))) atTop (𝓝 (φ₁ p q (bil K s.law.w s'.law.w) * bil K (v 1) s'.law.w))
  · exact lim_eq (tendsto_avg _ fun _ => d _) (avg_const_mul ..)
  --> h✝¹ : ¬t = 0;  h✝ : ¬t' = 0  ⊢ (long)
  simp only [← avg_sub, ← avg_const_mul (v' 1)]
  exact lim_eq (tendsto_avg _ fun _ => tendsto_avg _ fun _ => lim_mixed (fun _ h => (deriv_φ hp h).1) (deriv_φ hp hz).2 hz _ _ _)
    (by simp [avg_comm (v' 1), bil])
end

/-- The steps of the finite differences, outermost first. Each is much smaller than the next. -/
def slow : ℕ → Filter (List ℕ)
  | 0 => pure []
  | k + 1 => (slow k).bind fun r => atTop.map (· :: r)

instance neBot_slow : (slow k).NeBot := by
  rw [← frequently_true_iff_neBot]
  --> ⊢ ∃ᶠ (x : List ℕ) in slow k, True
  induction k <;> simp only [slow, frequently_pure, frequently_bind, frequently_const, *]

theorem lim_curry {α β} {l : Filter α} {m : Filter β} {F : α → β → ℝ} {G} (h : ∀ r, Tendsto (F r) m (𝓝 (G r))) (h' : Tendsto G l (𝓝 a)) :
    Tendsto (fun p => F p.1 p.2) (l.curry m) (𝓝 a) := fun _ hs => (h'.eventually (eventually_mem_nhds_iff.2 hs)).mono fun r hr => h r hr

theorem lim_slow {F : List ℕ → ℝ} {G} (h : ∀ r, Tendsto (fun n => F (n :: r)) atTop (𝓝 (G r))) (h' : Tendsto G (slow k) (𝓝 a)) :
    Tendsto F (slow (k + 1)) (𝓝 a) := fun _ hs => lim_curry h h' hs

theorem lim_post {G : List ℕ → ℕ → ℕ → ℝ} {H t t'} (h' : ∀ t t', Tendsto (G · t t') (slow k) (𝓝 (H t t'))) (h0 : ∀ r, G r 0 0 = z) :
    Tendsto (fun r => post p q (G r) t t') (slow k) (𝓝 (post p q H t t')) := by
  obtain rfl : z = H 0 0 := by simpa [h0] using h' 0 0
  simp only [post, h0]; split_ifs
  --> h✝¹ : t = 0;  h✝ : t' = 0  ⊢ Tendsto (fun r => φ₀ p q (H 0 0)) (slow k) (𝓝 (φ₀ p q (H 0 0)))
  exacts [tendsto_const_nhds, (h' ..).const_mul _, (h' ..).const_mul _, ((h' ..).const_mul _).add (((h' ..).const_mul _).mul (h' ..))]

end
end CS.Band

end

section -- Band.Jet



/-! Tangent vectors of a chain. -/

namespace CS.Band
open Finset Real Filter Topology Trial Red Eng
noncomputable section
set_option maxHeartbeats 400000

section
variable {α β : Type} {s : α → Prop} {s' : β → Prop} {x : α →₀ ℝ} {n k : ℕ} {w y : ℕ → ℝ} {φ : ℕ → α} {f g : α → ℝ}

def On (s : α → Prop) (x : α →₀ ℝ) : Prop := x ∈ Finsupp.supported ℝ ℝ {a | s a}

theorem On.congr (h : On s x) (e : ∀ a, s a → f a = g a) : avg x f = avg x g := by
  simp only [avg_eq_sum]; /-> ⊢ ∑ a ∈ x.support, x a * f a = ∑ a ∈ x.support, x a * g a -/ exact sum_congr rfl fun a ha => by rw [e a (h ha)]

theorem On.lim (h : On s x) {l} {F : β → α → ℝ} (e : ∀ a, s a → Tendsto (F · a) l (𝓝 (f a))) : Tendsto (fun r => avg x (F r)) l (𝓝 (avg x f)) := by
  simp only [avg_eq_sum]; /-> ⊢ Tendsto (fun r => ∑ a ∈ x.support, x a * F r a) l (𝓝 (∑ a ∈ x.support, x a * f a)) -/ exact tendsto_finsetSum _ fun a ha => (e a (h ha)).const_mul _

theorem On.mix (h : On s x) {φ} (e : ∀ a, s a → On s' (φ a)) : On s' (mix x φ) := sum_mem fun a ha => Submodule.smul_mem _ _ (e a (h ha))

def dense (n : ℕ) (w : ℕ → ℝ) (φ : ℕ → α) : α →₀ ℝ := ∑ b ∈ range n, .single (φ b) (w b)

theorem on_dense (h : ∀ b < n, s (φ b)) : On s (dense n w φ) := sum_mem fun b hb => Finsupp.single_mem_supported _ _ (h b (mem_range.1 hb))

@[simp] theorem avg_dense : avg (dense n w φ) f = ∑ b ∈ range n, w b * f (φ b) := by simp [dense]

def kern (y : ℕ → ℝ) (u v : Tw Fld k) : ℝ := kap (y k) (gain y (u + v.map Fld.flip))

theorem kern_eq (hy : y k ≠ 0) (u v : Tw Fld k) : Red.ker y (u + v.map Fld.flip) = kern y v u := by
  rw [kern, ← gain_flip, add_comm v]; /-> ⊢ Red.ker y (u + Tw.map Fld.flip v) = kap (y k) (gain y (Tw.map Fld.flip (Tw.map Fld.flip u + v))) -/ simp [flip_add, -gain_flip, kap, hy, Red.ker]

theorem kern_pos (hy : y k ≠ 0) (u v : Tw Fld k) : 0 < kern y u v := kern_eq hy v u ▸ ker_pos _

theorem cov_kern (hy : y k ≠ 0) (u : Tw Fld k) : Cov (y k) (kern y u) ∧ Cov (y k) (kern y · u) := by
  simp only [Cov, kern, kap, if_neg hy, ← exp_add, ← mul_add, add_comm _ (gain ..)]; simp only [gain, ← Tw.val_add_const]
  --> ⊢ (∀ (e : ℝ) (u_1 : Tw Fld k), rexp (y k * Tw.val y Fld.gain (u + Tw.map Fld.flip (shift e u_1))) = rexp (y k * Tw.val y (fun a => a.gain + e) (u + Tw.map Fld.flip u_1))) ∧ ∀ (e : ℝ) (u_1 : Tw Fld k), rexp (y k * Tw.val y Fld.gain (shift e u_1 + Tw.map Fld.flip u)) = rexp (y k * Tw.val y (fun a => a.gain + e) (u_1 + Tw.map Fld.flip u))
  constructor <;> intros <;> congr 2 <;> simp only [shift, Tw.add_def, Tw.map_pair, Tw.pair_map, Tw.val_map] <;> congr! 2 <;>
    simp only [Fld.gain, Fld.flip, Prod.fst_add, Prod.snd_add] <;> ring

theorem kern_succ (hy : y k ≠ 0) : kern y = fun u v : Tw Fld (k + 1) => φ₀ (y k) (y (k + 1)) (bil (kern y) u.law.w v.law.w) := by
  ext u v; rw [kern, gain_succ hy, ← φ₀_eq hy (Prob.avg_pos _ ker_pos)]; unfold kern; /-> u v : Tw Fld (k + 1)  ⊢ φ₀ (y k) (y (k + 1)) (avg (u + Tw.map Fld.flip v).law.w (Red.ker y)) = φ₀ (y k) (y (k + 1)) (bil (fun u v => kap (y k) (gain y (u + Tw.map Fld.flip v))) u.law.w v.law.w) -/ simp [bil, kap, hy, Red.ker]

end

/-- The tangent at node `a` of level `k + 1` has weight `ω k a b` on the tangent at `b`, and `d k a b` on the node `b`. -/
structure Jet where
  P : Chain
  (ω d : ℕ → ℕ → ℕ → ℝ)

def Mirror (P : Chain) (W : ℕ → ℕ → ℕ → ℝ) : Prop := ∀ k, ∀ a < P.n (k + 1), ∀ b < P.n k, W k (P.rev (k + 1) a) (P.rev k b) = W k a b

namespace Jet
variable (J : Jet) (y : ℕ → ℝ) (k : ℕ) (r : List ℕ) (t a : ℕ)

/-- Here and below, `t = 0` stands for the node `a`, and `t = 1` for its tangent. -/
def row : ℕ × ℕ →₀ ℝ := letI n := J.P.n k; if t = 0 then dense n (J.P.p k a) (0, ·) else dense n (J.d k a) (0, ·) + dense n (J.ω k a) (1, ·)

def obj : ∀ k, List ℕ → ℕ × ℕ → Tw Fld k →₀ ℝ
  | 0, _, p => if p.1 = 0 then .single (J.P.node 0 p.2) 1 else 0
  | k + 1, r, p => lift (y k) (J.P.node _ p.2) r.headI p.1 (mix (J.row k 1 p.2) (obj k r.tail))

def dir := mix (J.row k t a) (J.obj y k r)

def vec : Alg k := .ofCoeff (J.dir y k r t 0)

def Even : Prop := Mirror J.P J.ω ∧ Mirror J.P J.d

variable {J y k r t a} {K : ℕ}

@[simp] theorem obj_zero : J.obj y k r (0, a) = .single (J.P.node k a) 1 := by cases k <;> rfl

theorem dir_zero (h : J.P.Row k a) : J.dir y k r 0 a = (J.P.node _ a).law.w := avg_ext (by simp [dir, row, h.avg, h.dense])

theorem on_row : On (fun p => p.1 ≤ min t 1 ∧ p.2 < J.P.n k) (J.row k t a) := by
  cases t
  --> ⊢ On (fun p => p.1 ≤ min 0 1 ∧ p.2 < J.P.n k) (J.row k 0 a)
  exacts [on_dense (by simp), add_mem (on_dense (by simp)) (on_dense (by simp))]

theorem row_flip (V : J.P.Valid K) (M : J.Even ∨ J.ω = J.P.p ∧ J.d = 0) (hk : k ≤ K) (ha : a < J.P.n (k + 1)) (f) :
    avg (J.row k t (J.P.rev (k + 1) a)) f = avg (J.row k t a) fun p => f (p.1, J.P.rev k p.2) := by
  have r := V.row k hk a ha; have r' := V.row k hk (J.P.rev (k + 1) a) (by grind [Chain.rev])
  --> r : J.P.Row k a;  r' : J.P.Row k (J.P.rev (k + 1) a)
  obtain M | M := M <;> cases t <;> simp [row, ← r.dense, ← r'.dense, r.flip, M]
  --> M : J.Even
  --> ⊢ ∑ b ∈ range (J.P.n k), J.d k (J.P.rev (k + 1) a) b * f (0, b) + ∑ b ∈ range (J.P.n k), J.ω k (J.P.rev (k + 1) a) b * f (1, b) = ∑ x ∈ range (J.P.n k), J.d k a x * f (0, J.P.rev k x) + ∑ x ∈ range (J.P.n k), J.ω k a x * f (1, J.P.rev k x)
  congr 1 <;> rw [← sum_range_reflect] <;> congr! 2 with b hb
  --> b : ℕ;  hb : b ∈ range (J.P.n k)  ⊢ J.d k (J.P.rev (k + 1) a) (J.P.n k - 1 - b) = J.d k a b
  exacts [M.2 k a ha b (mem_range.1 hb), M.1 k a ha b (mem_range.1 hb)]

theorem lim_obj (hy : y k ≠ 0) (h : J.P.Row k a) {K : Tw Fld k → _} {G : ℕ → _ → ℝ} (c : ∀ u, Cov (y k) (K u)) (p : ∀ u v, 0 < K u v)
    (H : ∀ t u, Tendsto (fun r => avg (J.dir y k r t a) (K u)) (slow k) (𝓝 (G t u))) (u : Tw Fld (k + 1)) :
    Tendsto (fun r => avg (J.obj y (k + 1) r (t, a)) fun v => φ₀ (y k) (y (k + 1)) (bil K u.law.w v.law.w)) (slow (k + 1))
      (𝓝 (post (y k) (y (k + 1)) (fun _ t => avg u.law.w (G t)) 0 t)) := by
  refine lim_slow (fun r => ?_) (lim_post (fun _ t => tendsto_avg u.law.w (H t)) (z := bil K u.law.w (J.P.node _ a).law.w) (by simp [dir_zero h, bil]))
  --> r : List ℕ
  --> ⊢ Tendsto (fun n => avg (J.obj y (k + 1) (n :: r) (t, a)) …) atTop (𝓝 (post (y k) (y (k + 1)) (fun x t => avg u.law.w fun a_1 => avg (J.dir y k r t a) (K a_1)) 0 t))
  simpa [post, bil, avg_comm u.law.w] using! lim_lift (q := y (k + 1)) (v := (J.dir y k r · a)) hy (dir_zero h) t 0
    (fun _ => .mean (x := u.law.w) c) (Prob.avg_pos _ fun _ => Prob.avg_pos _ (p · _))

theorem lim_bad {ω β} (V : J.P.Valid K) (hy : ∀ k < K, y k ≠ 0) (e : ∀ k < K, ∀ a < J.P.n (k + 1), ∀ b < J.P.n k,
      J.ω k a b = (ω : _ → _ → ℝ) k a / co (y k) (y (k + 1)) ∧ J.d k a b = (β : _ → _ → _ → ℝ) k a b / co (y k) (y (k + 1))) (hk : k ≤ K) (u) :
    Tendsto (fun r => ∑ a ∈ range (J.P.n k), avg (J.obj y k r (1, a)) (kern y u)) (slow k) (𝓝 (Stab.bad J.P y ω β k u)) := by
  induction k with
  --> hk : 0 ≤ K;  u : Tw Fld 0
  --> ⊢ Tendsto (fun r => ∑ a ∈ range (J.P.n 0), avg (J.obj y 0 r (1, a)) (kern y u)) (slow 0) (𝓝 (Stab.bad J.P y ω β 0 u))
  | zero => simp [obj, Stab.bad]
  | succ k ih =>
    --> ih : k ≤ K → ∀ (u : Tw Fld k), Tendsto (fun r => ∑ a ∈ range (J.P.n k), avg (J.obj y k r (1, a)) (kern y u)) (slow k) (𝓝 (Stab.bad J.P y ω β k u))
    --> hk : k + 1 ≤ K;  u : Tw Fld (k + 1)
    --> ⊢ Tendsto (fun r => ∑ a ∈ range (J.P.n (k + 1)), avg (J.obj y (k + 1) r (1, a)) (kern y u)) (slow (k + 1)) (𝓝 (Stab.bad J.P y ω β (k + 1) u))
    refine tendsto_finsetSum _ fun a ha => ?_
    --> a : ℕ;  ha : a ∈ range (J.P.n (k + 1))
    --> ⊢ Tendsto (fun r => …) (slow (k + 1)) (𝓝 (avg (J.P.node (k + 1) a + Tw.map Fld.flip u).law.w (Red.ker y) ^ (y (k + 1) / y k - 1) * avg u.law.w fun s => ω k a * Stab.bad J.P y ω β k s + ∑ a_1 ∈ range (J.P.n k), β k a a_1 * Red.ker y (J.P.node k a_1 + Tw.map Fld.flip s)))
    rw [mem_range] at ha
    --> ha : a < J.P.n (k + 1)
    have r := V.row k (by omega) a ha; have hy := hy k hk
    --> r : J.P.Row k a;  hy : y k ≠ 0
    refine kern_succ hy ▸ lim_eq (lim_obj hy r (cov_kern hy · |>.1) (kern_pos hy) (G := fun t v => if t = 0 then avg (J.P.node _ a).law.w (kern y v) else
      (ω k a * Stab.bad J.P y ω β k v + ∑ b ∈ range (J.P.n k), β k a b * kern y v (J.P.node k b)) / co (y k) (y (k + 1))) (fun t v => ?_) u) ?_
    --> t : ℕ;  v : Tw Fld k
    --> ⊢ Tendsto (fun r => avg (J.dir y k r t a) (kern y v)) (slow k) (𝓝 (if t = 0 then avg (J.P.node (k + 1) a).law.w (kern y v) else (ω k a * Stab.bad J.P y ω β k v + ∑ b ∈ range (J.P.n k), β k a b * kern y v (J.P.node k b)) / co (y k) (y (k + 1))))
    · cases t
      --> ⊢ Tendsto (fun r => avg (J.dir y k r 0 a) (kern y v)) (slow k) (𝓝 (if 0 = 0 then … else …))
      · simp [dir_zero r]
      --> ⊢ Tendsto (fun r => avg (J.dir y k r (n✝ + 1) a) (kern y v)) (slow k) (𝓝 (if n✝ + 1 = 0 then … else …))
      refine ((((ih (by omega) v).const_mul _).add_const _).div_const _).congr fun _ => ?_
      --> x✝ : List ℕ
      --> ⊢ (ω k a * ∑ a ∈ range (J.P.n k), avg (J.obj y k x✝ (1, a)) (kern y v) + …) / co (y k) (y (k + 1)) = avg (J.dir y k x✝ (n✝ + 1) a) (kern y v)
      simp +contextual [dir, row, e k hk a ha, ← mem_range, mul_sum, add_div, sum_div, div_mul_eq_mul_div, add_comm]
    --> ⊢ post (y k) (y (k + 1)) (fun x t => avg u.law.w fun v => if t = 0 then avg (J.P.node (k + 1) a).law.w (kern y v) else (ω k a * Stab.bad J.P y ω β k v + ∑ b ∈ range (J.P.n k), β k a b * kern y v (J.P.node k b)) / co (y k) (y (k + 1))) 0 1 = … * …
    have : co (y k) (y (k + 1)) ≠ 0 := div_ne_zero (by grind) hy
    rw [rpow_def_of_pos (Prob.avg_pos _ ker_pos)]
    --> ⊢ … = rexp (log (avg … (Red.ker y)) * (y (k + 1) / y k - 1)) * …
    simp [post, φ₁, kern_eq hy, avg_comm u.law.w]; field

theorem map_vec (V : J.P.Valid K) {φ : Fld → Fld} (hφ : ∀ (a : Fld) e, φ (a.1, a.2 + e) = ((φ a).1, (φ a).2 + e)) (σ : ℕ → ℕ → ℕ)
    (hσ : ∀ k, ∀ a < J.P.n k, σ k a < J.P.n k) (hn : ∀ k ≤ K, ∀ a < J.P.n k, J.P.node k (σ k a) = (J.P.node k a).map φ)
    (ho : ∀ k ≤ K, ∀ a < J.P.n (k + 1), ∀ f, avg (J.row k 1 (σ (k + 1) a)) f = avg (J.row k 1 a) fun p => f (p.1, σ k p.2)) :
    emb φ (J.vec y K r 1).coeff = J.vec y K r 1 := by
  have step {k r a} (hk : k ≤ K) (ha : a < J.P.n (k + 1)) (ih : ∀ t, ∀ a < J.P.n k, J.obj y k r (t, σ k a) = (J.obj y k r (t, a)).mapDomain (.map φ)) (f) :
      avg (J.dir y k r 1 (σ (k + 1) a)) f = avg (J.dir y k r 1 a) fun u => f (u.map φ) := by
    simp only [dir, mix_avg, ho k hk a ha]; /-> ⊢ (avg (J.row k 1 a) fun p => avg (J.obj y k r (p.1, σ k p.2)) f) = avg (J.row k 1 a) fun a => avg (J.obj y k r a) fun u => f (Tw.map φ u) -/ exact on_row.congr fun _ h => by simp [ih, h]
  refine Alg.ext fun f => (mapDomain_avg ..).trans ((step le_rfl (one_pos.trans_eq V.root.symm) ?_ f).symm.trans ?_)
  --> f : Tw Fld K → ℝ
  --> ⊢ ∀ (t a : ℕ), a < J.P.n K → J.obj y K r (t, σ K a) = Finsupp.mapDomain (Tw.map φ) (J.obj y K r (t, a))
  · suffices ∀ k ≤ K, ∀ r t, ∀ a < J.P.n k, J.obj y k r (t, σ k a) = (J.obj y k r (t, a)).mapDomain (.map φ) from this K le_rfl r
    intro k hk
    --> k : ℕ;  hk : k ≤ K
    induction k with refine fun r t a ha => avg_ext fun f => ?_
    --> hk : 0 ≤ K;  t a : ℕ;  ha : a < J.P.n 0;  f : Tw Fld 0 → ℝ
    --> ⊢ avg (J.obj y 0 r (t, σ 0 a)) f = avg (Finsupp.mapDomain (Tw.map φ) (J.obj y 0 r (t, a))) f
    | zero => cases t <;> simp [obj, hn, ha]
    | succ k ih =>
      --> ih : k ≤ K → ∀ (r : List ℕ) (t a : ℕ), a < J.P.n k → J.obj y k r (t, σ k a) = Finsupp.mapDomain (Tw.map φ) (J.obj y k r (t, a))
      --> hk : k + 1 ≤ K;  t a : ℕ;  ha : a < J.P.n (k + 1);  f : Tw Fld (k + 1) → ℝ
      --> ⊢ avg (J.obj y (k + 1) r (t, σ (k + 1) a)) f = avg (Finsupp.mapDomain (Tw.map φ) (J.obj y (k + 1) r (t, a))) f
      cases t <;> simp only [obj, mapDomain_avg, avg_lift, hn _ hk a ha, ← dir.eq_1, step (by omega) ha (ih (by omega) _), if_true]
      --> ⊢ (if n✝ + 1 = 0 then f (Tw.map φ (J.P.node (k + 1) a)) else avg (J.dir y k r.tail 1 a) fun u => ↑r.headI * (f (bump (y k) (Tw.map φ (J.P.node (k + 1) a)) r.headI (Tw.map φ u)) - f (Tw.map φ (J.P.node (k + 1) a)))) = if n✝ + 1 = 0 then f (Tw.map φ (J.P.node (k + 1) a)) else avg (J.dir y k r.tail 1 a) fun u => ↑r.headI * (f (Tw.map φ (bump (y k) (J.P.node (k + 1) a) r.headI u)) - f (Tw.map φ (J.P.node (k + 1) a)))
      congr! 6; /-> a✝ : ¬n✝ + 1 = 0;  x✝ : Tw Fld k  ⊢ bump (y k) (Tw.map φ (J.P.node (k + 1) a)) r.headI (Tw.map φ x✝) = Tw.map φ (bump (y k) (J.P.node (k + 1) a) r.headI x✝) -/ exact Tw.ext (by simp [bump, shift, hφ, -smul_add])
  --> f : Tw Fld K → ℝ  ⊢ avg (J.dir y K r 1 (σ (K + 1) 0)) f = avg (J.vec y K r 1).coeff f
  · rw [show σ (K + 1) 0 = 0 by simpa [V.root] using hσ (K + 1)]; /-> ⊢ avg (J.dir y K r 1 0) f = avg (J.vec y K r 1).coeff f -/ rfl

theorem conj_vec (V : J.P.Valid K) (M : J.Even) : conj (J.vec y K r 1) = J.vec y K r 1 :=
  map_vec V (φ := Fld.flip) (fun _ _ => rfl) J.P.rev (by grind [Chain.rev]) (fun _ _ _ h => (V.flip (by omega) h).symm)
    fun k hk a ha => row_flip V (.inl M) hk ha

theorem map_node {P : Chain} {φ} (V : P.Valid K) (h : ∀ a < P.n 0, φ (P.f a, 0) = (P.f a, 0)) (hk : k ≤ K) : ∀ a < P.n k, P.node k a = (P.node k a).map φ := by
  induction k with intro a ha
  --> hk : 0 ≤ K;  a : ℕ;  ha : a < P.n 0  ⊢ P.node 0 a = Tw.map φ (P.node 0 a)
  | zero => exact Tw.ext_get (by simp [h a ha])
  | succ k ih =>
    --> ih : k ≤ K → ∀ a < P.n k, P.node k a = Tw.map φ (P.node k a);  hk : k + 1 ≤ K;  a : ℕ
    --> ha : a < P.n (k + 1)  ⊢ P.node (k + 1) a = Tw.map φ (P.node (k + 1) a)
    have r := V.row k (by omega) a ha
    --> r : P.Row k a
    exact Tw.ext fun g => by simpa [r.avg] using r.congr fun c hc => congrArg g (ih (by omega) c hc)

theorem legs_vec (V : J.P.Valid K) (h : ∀ a < J.P.n 0, Fld.clip (J.P.f a, 0) = (J.P.f a, 0)) : Legs SignType.cast (J.vec y K r 1) :=
  map_vec V (φ := Fld.clip) (by simp [Fld.clip, add_right_comm]) (fun _ a => a) (by simp) (fun _ => map_node V h) (by simp) ▸ legs_clip _

theorem mass_vec (h : ∑ b ∈ range (J.P.n k), J.d k 0 b = 0) : mass (J.vec y k r 1).coeff = 0 := by
  cases k <;> simpa [vec, dir, row, obj, lift, mass, -avg_const, avg_eq_sum _ fun _ => 0]

theorem linear_vec (P ω) : IsLinearMap ℝ fun d => vec ⟨P, ω, d⟩ y k r 1 := by
  suffices ∀ a f d d' (c : ℝ), avg (dir ⟨P, ω, d + d'⟩ y k r 1 a) f = avg (dir ⟨P, ω, d⟩ y k r 1 a) f + avg (dir ⟨P, ω, d'⟩ y k r 1 a) f ∧
      avg (dir ⟨P, ω, c • d⟩ y k r 1 a) f = c * avg (dir ⟨P, ω, d⟩ y k r 1 a) f from
    ⟨fun _ _ => Alg.ext (by simp [vec, (this _ _ _ _ 0).1]), fun _ _ => Alg.ext (by simp [vec, (this _ _ _ 0 _).2])⟩
  --> ⊢ ∀ (a : ℕ) (f : Tw Fld k → ℝ) (d d' : ℕ → ℕ → ℕ → ℝ) (c : ℝ), avg ({ P := P, ω := ω, d := d + d' }.dir y k r 1 a) f = avg ({ P := P, ω := ω, d := d }.dir y k r 1 a) f + avg ({ P := P, ω := ω, d := d' }.dir y k r 1 a) f ∧ avg ({ P := P, ω := ω, d := c • d }.dir y k r 1 a) f = c * avg ({ P := P, ω := ω, d := d }.dir y k r 1 a) f
  intro a f d d' c
  --> a : ℕ;  f : Tw Fld k → ℝ;  d d' : ℕ → ℕ → ℕ → ℝ;  c : ℝ
  induction k generalizing r a with
  --> f : Tw Fld 0 → ℝ
  --> ⊢ avg ({ P := P, ω := ω, d := d + d' }.dir y 0 r 1 a) f = avg ({ P := P, ω := ω, d := d }.dir y 0 r 1 a) f + avg ({ P := P, ω := ω, d := d' }.dir y 0 r 1 a) f ∧ avg ({ P := P, ω := ω, d := c • d }.dir y 0 r 1 a) f = c * avg ({ P := P, ω := ω, d := d }.dir y 0 r 1 a) f
  | zero => simp [dir, row, obj, add_mul, sum_add_distrib, mul_sum, mul_assoc]
  | succ k ih =>
    --> ih : ∀ {r : List ℕ} (a : ℕ) (f : Tw Fld k → ℝ), avg ({ P := P, ω := ω, d := d + d' }.dir y k r 1 a) f = avg ({ P := P, ω := ω, d := d }.dir y k r 1 a) f + avg ({ P := P, ω := ω, d := d' }.dir y k r 1 a) f ∧ avg ({ P := P, ω := ω, d := c • d }.dir y k r 1 a) f = c * avg ({ P := P, ω := ω, d := d }.dir y k r 1 a) f
    --> f : Tw Fld (k + 1) → ℝ
    --> ⊢ avg ({ P := P, ω := ω, d := d + d' }.dir y (k + 1) r 1 a) f = avg ({ P := P, ω := ω, d := d }.dir y (k + 1) r 1 a) f + avg ({ P := P, ω := ω, d := d' }.dir y (k + 1) r 1 a) f ∧ avg ({ P := P, ω := ω, d := c • d }.dir y (k + 1) r 1 a) f = c * avg ({ P := P, ω := ω, d := d }.dir y (k + 1) r 1 a) f
    simp only [dir.eq_1 _ _ (k + 1), row.eq_1 _ (k + 1), mix_avg, obj, ← dir.eq_1 _ _ k]
    simp [avg_lift, ih, add_mul, mul_add, mul_sum, ← sum_add_distrib]
    constructor <;> congr! 1 <;> ring

end Jet

end
end CS.Band

end

section -- Band.Prog


/-! The recursion in steps. A coarse level has three: the chain, and two levels of the jet. -/

namespace CS.Band
open Finset Real Filter Topology Trial Red Eng
noncomputable section
set_option maxHeartbeats 400000

/-- Side `i` is `out c (A i * J i)`, on `2 K` levels. Side 4 is the bad vector. -/
structure Prog where
  y : ℕ → ℝ
  (K c : ℕ)
  A : ℕ → Chain
  J : ℕ → Jet

/-- A side, a node of its chain, and a node or tangent of its jet. -/
structure Ix where
  (i w a t : ℕ)

def Idle (A : Chain) (K : ℕ) : Prop := A.Valid (2 * K) ∧ (∀ k ≤ K, A.n (2 * k + 1 + 1) = A.n (2 * k + 1)) ∧
  ∀ k < K, ∀ a < A.n (2 * k + 1 + 1), ∀ g, A.ex (2 * k + 1) a g = g a

namespace Prog
variable (P : Prog) (i j s k : ℕ) (x z : Ix) (t a : ℕ)

def dim (l : ℕ) : ℕ := if min (s % 3) 1 = l % 2 then (P.A i).n ((s + l / 2 + 2) / 3 * 2) else (P.J i).P.n (2 * (s + l / 2) / 3)

def leg : Jet := if s % 3 = 0 then ⟨P.A i, (P.A i).p, 0⟩ else P.J i

def act := (P.leg i s).row (2 * s / 3) t a

def pre (V : ℕ × ℕ → ℕ × ℕ → ℝ) (a b t t' : ℕ) : ℝ := bil V (P.act i s t a) (P.act j s t' b)

def after (G : ℕ → ℕ → ℝ) := if s % 3 = 0 then G else post (P.y (2 * s / 3)) (P.y (2 * s / 3 + 1)) G

/-- Step `s` will act on `p` and `q`. -/
def val : ℕ → ℕ → ℕ → ℕ × ℕ → ℕ × ℕ → ℝ
  | 0, u, v, p, q => if p.1 = 0 ∧ q.1 = 0 then exp (P.y 0 * psi P.c ((P.A i).f p.2 + (P.J i).P.f u) ((P.A j).f q.2 + (P.J j).P.f v)) else 0
  | s + 1, u, v, p, q => P.after s (if s % 3 = 1 then P.pre i j s (val s u v) p.2 q.2 else P.pre i j s (val s p.2 q.2) u v) p.1 q.1

def gram : ℝ := letI V := P.val x.i z.i ((3 * k + 1) / 2); if k % 2 = 0 then V x.a z.a (x.t, x.w) (z.t, z.w) else V x.w z.w (x.t, x.a) (z.t, z.a)

def In : Prop := x.w < (P.A x.i).n k ∧ x.a < (P.J x.i).P.n k

def row : Ix →₀ ℝ := mix ((P.J x.i).row k t x.a) fun p => dense ((P.A x.i).n k) ((P.A x.i).p k x.w) (⟨x.i, ·, p.2, p.1⟩)

structure Valid : Prop where
  pos : 0 < P.K
  y : ∀ k < 2 * P.K, P.y k ≠ 0
  top : P.y (2 * P.K) = 0
  A : ∀ i, Idle (P.A i) P.K
  J : ∀ i, (P.J i).P.Valid (2 * P.K)
  b : ∀ k ≤ 2 * P.K, (P.A 4).n k = 1 ∧ (P.A 4).node k 0 = 0 ∧ ∀ a < (P.J 4).P.n k, ((P.J 4).P.node k a).map (out P.c) = (P.J 4).P.node k a

variable {P i j s k x z t a} {u v b t' : ℕ}

theorem dim_succ : P.dim i (s + 1) 0 = P.dim i s (if s % 3 = 1 then 2 else 1) ∧ P.dim i (s + 1) 1 = P.dim i s (if s % 3 = 1 then 1 else 2) := by
  unfold dim; constructor <;> split_ifs <;> first | omega | exact congrArg _ (by omega)

theorem dim_zero : P.dim i s 0 = (P.leg i s).P.n (2 * s / 3) := by unfold dim leg; /-> ⊢ (if min (s % 3) 1 = 0 % 2 then (P.A i).n ((s + 0 / 2 + 2) / 3 * 2) else (P.J i).P.n (2 * (s + 0 / 2) / 3)) = (if s % 3 = 0 then { P := P.A i, ω := (P.A i).p, d := 0 } else P.J i).P.n (2 * s / 3) -/ split_ifs <;> first | omega | exact congrArg _ (by omega)

theorem on_act : On (fun p => p.1 ≤ min t 1 ∧ p.2 < P.dim i s 0) (P.act i s t a) := dim_zero ▸ Jet.on_row

theorem on_row : On (P.In k) (P.row k x t) := Jet.on_row.mix fun _ h => on_dense fun _ h' => ⟨h', h.2⟩

theorem pre_swap {G H} (e : ∀ {p q}, G q p = H p q) : P.pre j i s G b a = fun t t' => P.pre i j s H a b t' t := by
  ext; simp only [pre, bil, e]; /-> ⊢ (avg (P.act j s x✝¹ b) fun a_1 => avg (P.act i s x✝ a) fun b => H b a_1) = avg (P.act i s x✝ a) fun a => avg (P.act j s x✝¹ b) fun b => H a b -/ exact avg_comm ..

theorem val_swap {p q} : P.val j i s v u q p = P.val i j s u v p q := by
  induction s generalizing u v p q with
  --> ⊢ P.val j i 0 v u q p = P.val i j 0 u v p q
  | zero => simp only [val, psi, and_comm]; rw [abs_sub_comm, add_comm (_ + _)]
  | succ s ih =>
    --> ih : ∀ {u v : ℕ} {p q : ℕ × ℕ}, P.val j i s v u q p = P.val i j s u v p q
    --> ⊢ P.val j i (s + 1) v u q p = P.val i j (s + 1) u v p q
    rw [val, val, pre_swap ih, pre_swap (G := P.val j i s _ _) ih, after, after]
    split_ifs <;> cases p.1 <;> cases q.1 <;> simp [post, mul_right_comm]

theorem gram_comm : P.gram k z x = P.gram k x z := if_congr .rfl val_swap val_swap

namespace Valid
variable (V : P.Valid)
include V

theorem chain (i s) : (P.leg i s).P.Valid (2 * P.K) := by unfold leg; split; /-> h✝ : s % 3 = 0  ⊢ { P := P.A i, ω := (P.A i).p, d := 0 }.P.Valid (2 * P.K) -/ exacts [(V.A i).1, V.J i]

theorem in_iff (hk : k ≤ 2 * P.K) : P.In k x ↔ x.a < P.dim x.i ((3 * k + 1) / 2) (1 - k % 2) ∧ x.w < P.dim x.i ((3 * k + 1) / 2) (k % 2) := by
  obtain ⟨m, rfl | rfl⟩ := k.even_or_odd'
  --> m : ℕ;  hk : 2 * m ≤ 2 * P.K
  --> ⊢ P.In (2 * m) x ↔ x.a < P.dim x.i ((3 * (2 * m) + 1) / 2) (1 - 2 * m % 2) ∧ x.w < P.dim x.i ((3 * (2 * m) + 1) / 2) (2 * m % 2)
  · simp [In, dim, mul_left_comm 3, Nat.mul_add_div, and_comm, mul_comm m, show 2 * (3 * m) / 3 = 2 * m by omega]
  --> m : ℕ;  hk : 2 * m + 1 ≤ 2 * P.K
  --> ⊢ P.In (2 * m + 1) x ↔ x.a < P.dim x.i ((3 * (2 * m + 1) + 1) / 2) (1 - (2 * m + 1) % 2) ∧ x.w < P.dim x.i ((3 * (2 * m + 1) + 1) / 2) ((2 * m + 1) % 2)
  · simp [In, dim, and_comm, (V.A _).2.1 m (by omega), show (3 * (2 * m + 1) + 1) / 2 = 3 * m + 2 ∧ 2 * (3 * m + 2) / 3 = 2 * m + 1 ∧ (3 * m + 4) / 3 * 2 = 2 * m + 2 by omega]

theorem dim_two (hs : s ≤ 3 * P.K) : P.dim i s 2 = (P.leg i s).P.n (2 * s / 3 + 1) := by
  unfold leg; split
  --> h✝ : s % 3 = 0  ⊢ P.dim i s 2 = { P := P.A i, ω := (P.A i).p, d := 0 }.P.n (2 * s / 3 + 1)
  exacts [(if_pos (by omega)).trans (by convert (V.A i).2.1 (s / 3) _ using 2 <;> omega), (if_neg (by omega)).trans (congrArg _ (by lia))]

theorem pre_flip (M : (P.J i).Even ∧ (P.J j).Even) (hs : s ≤ 3 * P.K) (ha : a < P.dim i s 2) (hb : b < P.dim j s 2) {G H}
    (e : ∀ {p q : ℕ × ℕ}, p.2 < P.dim i s 0 → q.2 < P.dim j s 0 → G (p.1, P.dim i s 0 - 1 - p.2) (q.1, P.dim j s 0 - 1 - q.2) = H p q) :
    P.pre i j s G (P.dim i s 2 - 1 - a) (P.dim j s 2 - 1 - b) = P.pre i j s H a b := by
  have l {i a} (M : (P.J i).Even) (ha : a < P.dim i s 2) (t) := Jet.row_flip (k := 2 * s / 3) (t := t) (V.chain i s) (by unfold leg; split <;> simp [M]) (by omega) (V.dim_two hs ▸ ha)
  --> l : ∀ {i a : ℕ}, (P.J i).Even → a < P.dim i s 2 → ∀ (t : ℕ) (f : ℕ × ℕ → ℝ), avg ((P.leg i s).row (2 * s / 3) t ((P.leg i s).P.rev (2 * s / 3 + 1) a)) f = avg ((P.leg i s).row (2 * s / 3) t a) fun p => f (p.1, (P.leg i s).P.rev (2 * s / 3) p.2)
  simp only [Chain.rev, ← V.dim_two hs, ← dim_zero] at l
  --> l : ∀ {i a : ℕ}, (P.J i).Even → a < P.dim i s 2 → ∀ (t : ℕ) (f : ℕ × ℕ → ℝ), avg ((P.leg i s).row (2 * s / 3) t (P.dim i s 2 - 1 - a)) f = avg ((P.leg i s).row (2 * s / 3) t a) fun p => f (p.1, P.dim i s 0 - 1 - p.2)
  ext; simp only [pre, bil, act, l M.1 ha, l M.2 hb]
  --> ⊢ (avg ((P.leg i s).row (2 * s / 3) x✝¹ a) fun p => avg ((P.leg j s).row (2 * s / 3) x✝ b) fun p_1 => G (p.1, P.dim i s 0 - 1 - p.2) (p_1.1, P.dim j s 0 - 1 - p_1.2)) = avg ((P.leg i s).row (2 * s / 3) x✝¹ a) fun a => avg ((P.leg j s).row (2 * s / 3) x✝ b) fun b => H a b
  exact on_act.congr fun _ h => on_act.congr fun _ h' => e h.2 h'.2

theorem val_flip (M : (P.J i).Even ∧ (P.J j).Even) (hs : s ≤ 3 * P.K) (hu : u < P.dim i s 1) (hv : v < P.dim j s 1) {p q : ℕ × ℕ} (ha : p.2 < P.dim i s 0)
    (hb : q.2 < P.dim j s 0) : P.val i j s (P.dim i s 1 - 1 - u) (P.dim j s 1 - 1 - v) (p.1, P.dim i s 0 - 1 - p.2) (q.1, P.dim j s 0 - 1 - q.2) = P.val i j s u v p q := by
  induction s generalizing u v p q with
  | zero =>
    --> hs : 0 ≤ 3 * P.K;  hu : u < P.dim i 0 1;  hv : v < P.dim j 0 1;  ha : p.2 < P.dim i 0 0
    --> hb : q.2 < P.dim j 0 0
    --> ⊢ P.val i j 0 (P.dim i 0 1 - 1 - u) (P.dim j 0 1 - 1 - v) (p.1, P.dim i 0 0 - 1 - p.2) (q.1, P.dim j 0 0 - 1 - q.2) = P.val i j 0 u v p q
    change P.val i j 0 ((P.J i).P.rev 0 u) ((P.J j).P.rev 0 v) (_, (P.A i).rev 0 p.2) (_, (P.A j).rev 0 q.2) = _
    --> ⊢ P.val i j 0 ((P.J i).P.rev 0 u) ((P.J j).P.rev 0 v) (p.1, (P.A i).rev 0 p.2) (q.1, (P.A j).rev 0 q.2) = P.val i j 0 u v p q
    simp only [val, (V.J i).odd u hu, (V.J j).odd v hv, (V.A i).1.odd _ ha, (V.A j).1.odd _ hb, Int.cast_neg, ← neg_add, psi, ← neg_sub', abs_neg]
  | succ s ih =>
    --> ih : ∀ {u v : ℕ}, s ≤ 3 * P.K → u < P.dim i s 1 → v < P.dim j s 1 → ∀ {p q : ℕ × ℕ}, p.2 < P.dim i s 0 → q.2 < P.dim j s 0 → P.val i j s (P.dim i s 1 - 1 - u) (P.dim j s 1 - 1 - v) (p.1, P.dim i s 0 - 1 - p.2) (q.1, P.dim j s 0 - 1 - q.2) = P.val i j s u v p q
    --> hs : s + 1 ≤ 3 * P.K;  hu : u < P.dim i (s + 1) 1;  hv : v < P.dim j (s + 1) 1
    --> ha : p.2 < P.dim i (s + 1) 0;  hb : q.2 < P.dim j (s + 1) 0
    --> ⊢ P.val i j (s + 1) (P.dim i (s + 1) 1 - 1 - u) (P.dim j (s + 1) 1 - 1 - v) (p.1, P.dim i (s + 1) 0 - 1 - p.2) (q.1, P.dim j (s + 1) 0 - 1 - q.2) = P.val i j (s + 1) u v p q
    simp only [val, dim_succ] at hu hv ha hb ⊢
    --> hu : u < P.dim i s (if s % 3 = 1 then 1 else 2);  hv : v < P.dim j s (if s % 3 = 1 then 1 else 2)
    --> ha : p.2 < P.dim i s (if s % 3 = 1 then 2 else 1);  hb : q.2 < P.dim j s (if s % 3 = 1 then 2 else 1)
    --> ⊢ (long)
    split_ifs at hu hv ha hb ⊢ <;> rw [V.pre_flip M (by omega) ‹_› ‹_› (ih (by omega) ‹_› ‹_›)]

theorem gram_succ (hk : k < 2 * P.K) (hx : P.In (k + 1) x) (hz : P.In (k + 1) z) :
    P.gram (k + 1) x z = post (P.y k) (P.y (k + 1)) (fun t t' => bil (P.gram k) (P.row k x t) (P.row k z t')) x.t z.t := by
  simp only [bil, row, mix_avg, avg_comm (dense ..) (Jet.row ..), gram]
  obtain ⟨m, rfl | rfl⟩ := k.even_or_odd'
  --> m : ℕ;  hk : 2 * m < 2 * P.K;  hx : P.In (2 * m + 1) x;  hz : P.In (2 * m + 1) z  ⊢ (long)
  · have : (3 * (2 * m + 1) + 1) / 2 = 3 * m + 2 ∧ (3 * (2 * m) + 1) / 2 = 3 * m ∧ 2 * (3 * m + 1) / 3 = 2 * m ∧ 2 * (3 * m) / 3 = 2 * m := by omega
    simp +unfoldPartialApp [this, val, after, pre, bil, act, leg, -avg_dense]
    congr 1; funext t l
    --> t l : ℕ  ⊢ (long)
    refine Jet.on_row.congr fun p h => Jet.on_row.congr fun q h' => ?_
    --> p : ℕ × ℕ;  h : p.1 ≤ min t 1 ∧ p.2 < (P.J x.i).P.n (2 * m);  q : ℕ × ℕ
    --> h' : q.1 ≤ min l 1 ∧ q.2 < (P.J z.i).P.n (2 * m)  ⊢ (long)
    rcases p with ⟨_ | _ | _, _⟩ <;> rcases q with ⟨_ | _ | _, _⟩ <;> simp [Jet.row] at h h' ⊢
  --> m : ℕ;  hk : 2 * m + 1 < 2 * P.K;  hx : P.In (2 * m + 1 + 1) x;  hz : P.In (2 * m + 1 + 1) z
  --> ⊢ (long)
  have : (3 * (2 * m + 1 + 1) + 1) / 2 = 3 * m + 3 ∧ (3 * (2 * m + 1) + 1) / 2 = 3 * m + 2 ∧ 2 * (3 * m + 2) / 3 = 2 * m + 1 ∧ (2 * m + 1 + 1) % 2 = 0 := by omega
  have e {x} (h : P.In _ x) (g) := (((V.A x.i).1.row _ hk.le _ h.1).dense g).symm.trans ((V.A x.i).2.2 m (by omega) _ h.1 g)
  --> e : ∀ {x : Ix}, P.In (2 * m + 1 + 1) x → ∀ (g : ℕ → ℝ), ∑ c ∈ range ((P.A x.i).n (2 * m + 1)), (P.A x.i).p (2 * m + 1) x.w c * g c = g x.w
  --> ⊢ (long)
  rw [this.1, val]
  simp +unfoldPartialApp [this, after, pre, bil, act, leg, e hx, e hz]

end Valid
end Prog

end
end CS.Band

end

section -- Band.Lim


/-! The recursion gives the limits of the pairings. -/

namespace CS.Band
open Finset Real Filter Topology Trial Red Eng
noncomputable section
set_option maxHeartbeats 100000

namespace Prog
variable (P : Prog) (k : ℕ) (r : List ℕ) (x : Ix)

def node : Tw Fld k := ((P.A x.i).node k x.w + (P.J x.i).P.node k x.a).map (out P.c)

def obj : Tw Fld k →₀ ℝ := ((P.J x.i).obj P.y k r (x.t, x.a)).mapDomain fun u => ((P.A x.i).node k x.w + u).map (out P.c)

def vec (μ : Ix →₀ ℝ) : Alg (2 * P.K) := .ofCoeff (mix μ (P.obj _ r))

variable {k}

def pair (K : Tw Fld k → Tw Fld k → ℝ) (x z : Ix) : ℝ := bil K (P.obj k r x) (P.obj k r z)

def under (f : Tw Fld k → ℝ) (u : Tw Fld k) : ℝ := avg ((P.A x.i).node (k + 1) x.w).law.w fun w => f ((w + u).map (out P.c))

def Has (K : Tw Fld k → Tw Fld k → ℝ) (G : Ix → Ix → ℝ) : Prop := ∀ x, P.In k x → ∀ z, P.In k z → Tendsto (P.pair · K x z) (slow k) (𝓝 (G x z))

variable {P r x} {z : Ix} {t t' : ℕ} {f : Tw Fld k → ℝ} {K : Tw Fld k → Tw Fld k → ℝ} {μ ν : Ix →₀ ℝ}

theorem Has.bil {G} (H : P.Has K G) (hμ : On (P.In k) μ) (hν : On (P.In k) ν) : Tendsto (fun r => bil (P.pair r K) μ ν) (slow k) (𝓝 (bil G μ ν)) :=
  hμ.lim fun x h => hν.lim (H x h)

theorem bil_mix : bil K (mix μ (P.obj k r)) (mix ν (P.obj k r)) = bil (P.pair r K) μ ν := by simp [bil, pair, avg_comm (P.obj ..) ν]

theorem cov_under {p} (h : Cov p f) : Cov p (P.under x f) := .mean fun w e u => by
  --> ⊢ f (Tw.map (out P.c) (w + shift e u)) = rexp (p * e) * f (Tw.map (out P.c) (w + u))
  rw [← h]; simp only [shift, Tw.add_def, Tw.pair_map, Tw.map_map]; congr! 3
  --> x✝ : Fld × Fld
  --> ⊢ out P.c (x✝.1 + (x✝.2.1, x✝.2.2 + e)) = ((out P.c (x✝.1 + x✝.2)).1, (out P.c (x✝.1 + x✝.2)).2 + e)
  unfold out; /-> ⊢ (if P.c = 0 then x✝.1 + (x✝.2.1, x✝.2.2 + e) else (x✝.1 + (x✝.2.1, x✝.2.2 + e)).clip) = ((if P.c = 0 then x✝.1 + x✝.2 else (x✝.1 + x✝.2).clip).1, (if P.c = 0 then x✝.1 + x✝.2 else (x✝.1 + x✝.2).clip).2 + e) -/ split <;> ext <;> simp [Fld.clip] <;> ring

theorem cov_under' (hy : P.y k ≠ 0) (z) (v : Tw Fld k) : Cov (P.y k) fun u => P.under z (kern P.y u) v := fun e u => by simp only [under, (cov_kern hy _).2 e u, avg_const_mul]

theorem under_pos (h : ∀ u, 0 < f u) (u) : 0 < P.under x f u := Prob.avg_pos _ fun _ => h _

theorem avg_law (u) : avg (((P.A x.i).node (k + 1) x.w + u).map (out P.c)).law.w f = avg u.law.w (P.under x f) := by simpa using! avg_comm ..

namespace Valid
variable (V : P.Valid)
include V

section
variable (hk : k ≤ 2 * P.K) (hx : P.In (k + 1) x)
include hk hx

theorem avg_row : avg (P.row k x t) (fun z => avg (P.obj k r z) f) = avg ((P.J x.i).dir P.y k r t x.a) (P.under x f) := by
  have h := (V.A x.i).1.row k hk _ hx.1
  --> h : (P.A x.i).Row k x.w
  unfold under; /-> ⊢ … = avg ((P.J x.i).dir P.y k r t x.a) fun u => avg ((P.A x.i).node (k + 1) x.w).law.w fun w => f (Tw.map (out P.c) (w + u)) -/ simp [row, obj, Jet.dir, h.avg, h.dense]

theorem dir_zero : (P.J x.i).dir P.y k r 0 x.a = ((P.J x.i).P.node _ x.a).law.w := Jet.dir_zero ((V.J _).row k hk _ hx.2)

theorem bil_row (hz : P.In (k + 1) z) : bil (P.pair r K) (P.row k x t) (P.row k z t') =
    bil (fun u v => P.under x (fun u => P.under z (K u) v) u) ((P.J x.i).dir P.y k r t x.a) ((P.J z.i).dir P.y k r t' z.a) := by
  rw [← bil_mix]; simp only [bil, mix_avg, V.avg_row hk, hx, hz]; congr! 2; /-> x✝ : Tw Fld k  ⊢ P.under x (fun a => avg ((P.J z.i).dir P.y k r t' z.a) (P.under z fun b => K a b)) x✝ = avg ((P.J z.i).dir P.y k r t' z.a) fun b => P.under x (fun u => P.under z (K u) b) x✝ -/ exact avg_comm ..

end

theorem has_gram (hk : k ≤ 2 * P.K) : P.Has (kern (k := k) P.y) (P.gram k) := by
  induction k with intro x hx z hz
  | zero =>
    --> hk : 0 ≤ 2 * P.K;  x : Ix;  hx : P.In 0 x;  z : Ix;  hz : P.In 0 z
    --> ⊢ Tendsto (fun x_1 => P.pair x_1 (kern P.y) x z) (slow 0) (𝓝 (P.gram 0 x z))
    rcases x with ⟨_, _, _, _ | _⟩ <;> rcases z with ⟨_, _, _, _ | _⟩ <;>
      simp [pair, bil, obj, Jet.obj, gram, val, kern, kap, V.y 0 (by simpa using V.pos), gain, ↓Tw.val_zero, gain_out]
  | succ k ih =>
    --> ih : k ≤ 2 * P.K → P.Has (kern P.y) (P.gram k);  hk : k + 1 ≤ 2 * P.K;  x : Ix;  hx : P.In (k + 1) x
    --> z : Ix;  hz : P.In (k + 1) z
    --> ⊢ Tendsto (fun x_1 => P.pair x_1 (kern P.y) x z) (slow (k + 1)) (𝓝 (P.gram (k + 1) x z))
    have hy := V.y k hk; have l : k ≤ 2 * P.K := by omega
    --> hy : P.y k ≠ 0
    rw [V.gram_succ hk hx hz, kern_succ hy]
    --> ⊢ Tendsto (fun x_1 => P.pair x_1 (fun u v => φ₀ (P.y k) (P.y (k + 1)) (bil (kern P.y) u.law.w v.law.w)) x z) (slow (k + 1)) (𝓝 (post (P.y k) (P.y (k + 1)) (fun t t' => bil (P.gram k) (P.row k x t) (P.row k z t')) x.t z.t))
    refine lim_slow (fun r => ?_) (lim_post (fun _ _ => (ih l).bil on_row on_row) fun _ => by rw [V.bil_row l hx hz, V.dir_zero l hx, V.dir_zero l hz])
    --> r : List ℕ
    --> ⊢ Tendsto (fun n => P.pair (n :: r) … x z) atTop (𝓝 (post (P.y k) (P.y (k + 1)) (fun x_1 x_2 => bil (P.pair r (kern P.y)) (P.row k x x_1) (P.row k z x_2)) x.t z.t))
    simp only [V.bil_row l hx hz]
    --> ⊢ Tendsto … atTop (𝓝 (post (P.y k) (P.y (k + 1)) (fun x_1 x_2 => bil (fun u v => P.under x (fun u => P.under z (kern P.y u) v) u) ((P.J x.i).dir P.y k r x_1 x.a) ((P.J z.i).dir P.y k r x_2 z.a)) x.t z.t))
    refine (lim_lift₂ (K := fun u v => P.under x (fun u => P.under z (kern P.y u) v) u) (v := ((P.J x.i).dir P.y k r · x.a)) (v' := ((P.J z.i).dir P.y k r · z.a)) hy (V.dir_zero l hx) _ _ (V.dir_zero l hz)
      (fun _ => ⟨.mean fun _ => cov_under (cov_kern hy _).1, cov_under (cov_under' hy z _)⟩)
      (Prob.avg_pos _ fun _ => Prob.avg_pos _ fun _ => under_pos (fun _ => under_pos (kern_pos hy _) _) _)).congr fun n => ?_
    --> n : ℕ
    --> ⊢ bil (fun u u' => φ₀ (P.y k) (P.y (k + 1)) (bil … u.law.w u'.law.w)) (lift (P.y k) ((P.J x.i).P.node (k + 1) x.a) n x.t ((P.J x.i).dir P.y k r 1 x.a)) (lift (P.y k) ((P.J z.i).P.node (k + 1) z.a) n z.t ((P.J z.i).dir P.y k r 1 z.a)) = P.pair (n :: r) (fun u v => φ₀ (P.y k) (P.y (k + 1)) (bil (kern P.y) u.law.w v.law.w)) x z
    simp only [pair, bil, obj, mapDomain_avg, avg_law]; congr! 7; /-> x✝² x✝¹ : Tw Fld (k + 1);  x✝ : Tw Fld k  ⊢ (avg x✝¹.law.w fun b => P.under x (fun u => P.under z (kern P.y u) b) x✝) = P.under x (fun a => avg x✝¹.law.w (P.under z fun b => kern P.y a b)) x✝ -/ exact avg_comm ..

theorem gram_zero (hk : k ≤ 2 * P.K) (hx : P.In k x) (hz : P.In k z) (e : x.t = 0) (e' : z.t = 0) : kern P.y (P.node k x) (P.node k z) = P.gram k x z := by
  simpa [pair, bil, obj, e, e', node] using V.has_gram hk x hx z hz

theorem row_zero (hk : k < 2 * P.K) (hx : P.In (k + 1) x) (hz : P.In (k + 1) z) : letI g := bil (P.gram k) (P.row k x 0) (P.row k z 0)
    0 < g ∧ ∀ r, bil (P.pair r (kern (k := k) P.y)) (P.row k x 0) (P.row k z 0) = g := by
  have := (V.has_gram hk.le).bil (@on_row P k x 0) (@on_row P k z 0)
  --> this : Tendsto (fun r => bil (P.pair r (kern P.y)) (P.row k x 0) (P.row k z 0)) (slow k) (𝓝 (bil (P.gram k) (P.row k x 0) (P.row k z 0)))
  simp only [V.bil_row hk.le hx hz, V.dir_zero hk.le, hx, hz, tendsto_const_nhds_iff] at this ⊢
  --> this : bil (fun u v => P.under x (fun u => P.under z (kern P.y u) v) u) ((P.J x.i).P.node (k + 1) x.a).law.w ((P.J z.i).P.node (k + 1) z.a).law.w = bil (P.gram k) (P.row k x 0) (P.row k z 0)
  --> ⊢ … ∧ ∀ (r : List ℕ), bil (fun u v => P.under x (fun u => P.under z (kern P.y u) v) u) ((P.J x.i).P.node (k + 1) x.a).law.w ((P.J z.i).P.node (k + 1) z.a).law.w = …
  exact ⟨this ▸ Prob.avg_pos _ fun _ => Prob.avg_pos _ fun _ => under_pos (fun _ => under_pos (kern_pos (V.y k hk) _) _) _, fun _ => this⟩

theorem iter (hk : k ≤ 2 * P.K) (hz : P.In k z) : ∃ f : _ → ℝ, (∀ u, Tendsto (fun r => avg (P.obj k r z) (kern P.y u)) (slow k) (𝓝 (f u))) ∧
    ∀ x, P.In k x → Tendsto (fun r => avg (P.obj k r x) f) (slow k) (𝓝 (P.gram k x z)) := by
  induction k generalizing z with
  --> hk : 0 ≤ 2 * P.K;  hz : P.In 0 z
  --> ⊢ ∃ f, (∀ (u : Tw Fld 0), Tendsto (fun r => avg (P.obj 0 r z) (kern P.y u)) (slow 0) (𝓝 (f u))) ∧ ∀ (x : Ix), P.In 0 x → Tendsto (fun r => avg (P.obj 0 r x) f) (slow 0) (𝓝 (P.gram 0 x z))
  | zero => exact ⟨fun u => avg (P.obj 0 [] z) (kern P.y u), fun _ => tendsto_const_nhds, fun x hx => V.has_gram hk x hx z hz⟩
  | succ k ih =>
    --> ih : ∀ {z : Ix}, k ≤ 2 * P.K → P.In k z → ∃ f, (∀ (u : Tw Fld k), Tendsto (fun r => avg (P.obj k r z) (kern P.y u)) (slow k) (𝓝 (f u))) ∧ ∀ (x : Ix), P.In k x → Tendsto (fun r => avg (P.obj k r x) f) (slow k) (𝓝 (P.gram k x z))
    --> hk : k + 1 ≤ 2 * P.K;  hz : P.In (k + 1) z
    --> ⊢ ∃ f, (∀ (u : Tw Fld (k + 1)), Tendsto (fun r => avg (P.obj (k + 1) r z) (kern P.y u)) (slow (k + 1)) (𝓝 (f u))) ∧ ∀ (x : Ix), P.In (k + 1) x → Tendsto (fun r => avg (P.obj (k + 1) r x) f) (slow (k + 1)) (𝓝 (P.gram (k + 1) x z))
    have hy := V.y k hk; have l : k ≤ 2 * P.K := by omega
    --> hy : P.y k ≠ 0
    choose! f h1 h2 using fun z => @ih z l
    --> f : Ix → Tw Fld k → ℝ
    --> h1 : ∀ (z : Ix), P.In k z → ∀ (u : Tw Fld k), Tendsto (fun r => avg (P.obj k r z) (kern P.y u)) (slow k) (𝓝 (f z u))
    --> h2 : ∀ (z : Ix), P.In k z → ∀ (x : Ix), P.In k x → Tendsto (fun r => avg (P.obj k r x) (f z)) (slow k) (𝓝 (P.gram k x z))
    have H (t u) := ((@on_row P k z t).lim fun z h => h1 z h u).congr fun _ => V.avg_row l hz
    --> H : ∀ (t : ℕ) (u : Tw Fld k), Tendsto (fun x => avg ((P.J z.i).dir P.y k x t z.a) (P.under z (kern P.y u))) (slow k) (𝓝 (avg (P.row k z t) fun z => f z u))
    refine ⟨_, fun u => (Jet.lim_obj (t := z.t) hy ((V.J _).row k l _ hz.2) (fun _ => cov_under (cov_kern hy _).1) (fun _ => under_pos (kern_pos hy _)) H u).congr
      fun _ => by simp only [obj, mapDomain_avg, kern_succ hy, bil, avg_law], fun x hx => ?_⟩
    --> x : Ix;  hx : P.In (k + 1) x
    --> ⊢ Tendsto (fun r => avg (P.obj (k + 1) r x) fun u => post (P.y k) (P.y (k + 1)) (fun x t => avg u.law.w fun u => avg (P.row k z t) fun z => f z u) 0 z.t) (slow (k + 1)) (𝓝 (P.gram (k + 1) x z))
    have G (t t') : Tendsto (fun r => avg ((P.J x.i).dir P.y k r t x.a) (P.under x fun u => avg (P.row k z t') (f · u))) _ _ :=
      ((@on_row P k x t).lim fun x hx => (@on_row P k z t').lim fun z hz => h2 z hz x hx).congr fun _ => by simp only [← V.avg_row l hx, avg_comm (P.obj ..)]
    --> G : ∀ (t t' : ℕ), Tendsto (fun r => avg ((P.J x.i).dir P.y k r t x.a) (P.under x fun u => avg (P.row k z t') fun x => f x u)) (slow k) (𝓝 (avg (P.row k x t) fun x => avg (P.row k z t') (P.gram k x)))
    rw [V.gram_succ hk hx hz]
    --> ⊢ Tendsto … (slow (k + 1)) (𝓝 (post (P.y k) (P.y (k + 1)) (fun t t' => bil (P.gram k) (P.row k x t) (P.row k z t')) x.t z.t))
    refine lim_slow (fun r => ?_) (lim_post G fun _ => by rw [V.dir_zero l hx])
    --> r : List ℕ
    --> ⊢ Tendsto (fun n => avg (P.obj (k + 1) (n :: r) x) …) atTop (𝓝 (post (P.y k) (P.y (k + 1)) (fun t t' => avg ((P.J x.i).dir P.y k r t x.a) (P.under x fun u => avg (P.row k z t') fun x => f x u)) x.t z.t))
    simp only [obj, mapDomain_avg, avg_law]
    --> ⊢ Tendsto (fun n => avg ((P.J x.i).obj P.y (k + 1) (n :: r) (x.t, x.a)) fun a => post (P.y k) (P.y (k + 1)) (fun x_1 t => avg a.law.w (P.under x …)) 0 z.t) atTop …
    refine lim_lift (f := fun t => P.under x fun u => avg (P.row k z t) (f · u)) (v := ((P.J x.i).dir P.y k r · x.a)) hy (V.dir_zero l hx) _ _
      (fun t => cov_under fun e u => ?_) (Prob.avg_pos _ (under_pos fun u => ?_))
    --> t : ℕ;  e : ℝ;  u : Tw Fld k
    --> ⊢ (avg (P.row k z t) fun x => f x (shift e u)) = rexp (P.y k * e) * avg (P.row k z t) fun x => f x u
    · exact tendsto_nhds_unique (H t _) (((H t u).const_mul _).congr fun _ => (Cov.mean (cov_under' hy z) e u).symm)
    --> u : Tw Fld k  ⊢ 0 < avg (P.row k z 0) fun x => f x u
    exact (Prob.avg_pos _ (under_pos (kern_pos hy u))).trans_eq (tendsto_const_nhds_iff.1 ((H 0 u).congr fun _ => by rw [V.dir_zero l hz]))

theorem ip_eq (a b : Alg (2 * P.K)) : ip P.y a b = -bil (kern P.y) a.coeff b.coeff := by simp [ip, I_def, bil, kern, kap, V.top]

theorem vec_row (i) : P.vec r (P.row (2 * P.K) ⟨i, 0, 0, 0⟩ t) = emb (out P.c) ((P.A i).alg _ * (P.J i).vec P.y _ r t).coeff :=
  Alg.ext fun f => (mix_avg ..).trans ((V.avg_row le_rfl (by simp [In, (V.A i).1.root, (V.J i).root])).trans (by simpa using! avg_comm ..))

/-- The simultaneous and the iterated limit. -/
theorem lim (hμ : On (P.In (2 * P.K)) μ) (hν : On (P.In (2 * P.K)) ν) : letI l := slow (2 * P.K); letI g := 𝓝 (-bil (P.gram (2 * P.K)) μ ν)
    Tendsto (fun r => ip P.y (P.vec r μ) (P.vec r ν)) l g ∧ Tendsto (fun r => ip P.y (P.vec r.1 μ) (P.vec r.2 ν)) (l.curry l) g := by
  choose! f h1 h2 using fun z => V.iter (z := z) le_rfl
  --> f : Ix → Tw Fld (2 * P.K) → ℝ
  --> h1 : ∀ (z : Ix), P.In (2 * P.K) z → ∀ (u : Tw Fld (2 * P.K)), Tendsto (fun r => avg (P.obj (2 * P.K) r z) (kern P.y u)) (slow (2 * P.K)) (𝓝 (f z u))
  --> h2 : ∀ (z : Ix), P.In (2 * P.K) z → ∀ (x : Ix), P.In (2 * P.K) x → Tendsto (fun r => avg (P.obj (2 * P.K) r x) (f z)) (slow (2 * P.K)) (𝓝 (P.gram (2 * P.K) x z))
  simp only [V.ip_eq, vec, bil_mix]
  --> ⊢ Tendsto (fun r => -bil (P.pair r (kern P.y)) μ ν) (slow (2 * P.K)) (𝓝 (-bil (P.gram (2 * P.K)) μ ν)) ∧ Tendsto (fun r => -bil (kern P.y) (mix μ (P.obj (2 * P.K) r.1)) (mix ν (P.obj (2 * P.K) r.2))) … (𝓝 (-bil (P.gram (2 * P.K)) μ ν))
  refine ⟨((V.has_gram le_rfl).bil hμ hν).neg, .neg ?_⟩
  --> ⊢ Tendsto (fun r => …) … (𝓝 (bil (P.gram (2 * P.K)) μ ν))
  simp only [bil, mix_avg]
  --> ⊢ Tendsto (fun r => avg μ fun a => avg (P.obj (2 * P.K) r.1 a) fun a => avg ν fun a_1 => avg (P.obj (2 * P.K) r.2 a_1) fun b => kern P.y a b) … (𝓝 (avg μ fun a => avg ν fun b => P.gram (2 * P.K) a b))
  exact lim_curry (F := fun r r' => avg μ fun x => avg (P.obj _ r x) fun u => avg ν fun z => avg (P.obj _ r' z) (kern P.y u))
    (fun _ => tendsto_avg _ fun _ => tendsto_avg _ fun u => hν.lim (h1 · · u)) (hμ.lim fun x hx => (hν.lim (h2 · · x hx)).congr fun _ => avg_comm ..)

end Valid
end Prog

end
end CS.Band

end

section -- Band.Num





theorem Numerics.band_T_eq {W_ len_ col_ off_ stage_ at_} (p_) : letI T_ := band_pass.T_ W_ len_ col_ off_ stage_ at_; T_ p_ = (let «j_» : ℕ := ((«stage_» («p_» / (1024 : ℕ))) / Numerics.«band_Q»); let «X_» («x_» : ℕ) : ℝ := ((if («p_» = (0 : ℕ)) then (0 : ℝ) else («T_» (min «x_» («p_» - (1 : … (the rest restates the numerics in Lean)

end

section -- Band.Layout




/-! Addresses, sparse rows and symmetries in band/num.py. -/

namespace CS.Band
open Finset Real Trial Eng Numerics
noncomputable section
set_option maxHeartbeats 100000

theorem sum_stair {w : ℕ → ℕ} {b n i} (h : b < n) (hi : i < w b) :
    (∑ c ∈ range n, if ∑ a ∈ range (c + 1), w a ≤ ∑ a ∈ range b, w a + i then 1 else 0) = b := by
  rw [← card_filter]
  --> ⊢ #({i_1 ∈ range n | ∑ a ∈ range (i_1 + 1), w a ≤ ∑ a ∈ range b, w a + i}) = b
  refine .trans (congrArg _ (ext fun c => ?_)) (card_range b)
  --> c : ℕ  ⊢ c ∈ {i_1 ∈ range n | ∑ a ∈ range (i_1 + 1), w a ≤ ∑ a ∈ range b, w a + i} ↔ c ∈ range b
  have m {a b} (h : a ≤ b) := sum_le_sum_of_subset (f := w) (range_mono h)
  --> m : ∀ {a b : ℕ}, a ≤ b → ∑ x ∈ range a, w x ≤ ∑ x ∈ range b, w x
  have := @m (c + 1) b; have := @m (b + 1) (c + 1); have := sum_range_succ w b
  --> this✝¹ : c + 1 ≤ b → ∑ x ∈ range (c + 1), w x ≤ ∑ x ∈ range b, w x
  --> this✝ : b + 1 ≤ c + 1 → ∑ x ∈ range (b + 1), w x ≤ ∑ x ∈ range (c + 1), w x
  --> this : ∑ x ∈ range (b + 1), w x = ∑ x ∈ range b, w x + w b
  simp; /-> ⊢ c < n ∧ ∑ a ∈ range (c + 1), w a ≤ ∑ a ∈ range b, w a + i ↔ c < b -/ omega

theorem radix {a b c i A B C e x n : ℕ} (ha : a < A) (hb : b < B) (hc : c < C) (hi : i < e) (hx : x = ((a * B + b) * C + c) * e + i) (hn : n = A * B * C * e) :
    x < n ∧ x / (e * C * B) % A = a ∧ x / (e * C) % B = b ∧ x / e % C = c ∧ x % e = i := by
  have l {a b m n : ℕ} (h : a < m) (h' : b < n) : a * n + b < m * n := by nlinarith only [h, h']
  have d {b n : ℕ} (h : b < n) (a) : (a * n + b) / n = a ∧ (a * n + b) % n = b := (Nat.div_mod_unique h.pos).2 ⟨by ring, h⟩
  simp only [hx, hn, l (l (l ha hb) hc) hi, ← Nat.div_div_eq_div_mul, d hb, d hc, d hi, Nat.mod_eq_of_lt ha, and_self]

section
variable (c : ℕ → ℝ) (F G j k s h o u v a b i r : ℕ)

def src : ℝ := ∑ i ∈ range (band_rows j k), band_src j k i a b * c (band_first j k + i)

def jet : Jet := ⟨chain (band_P j), band_lift j, src c j⟩

def prog : Prog := ⟨eng_Y, eng_K 0, h, fun i => chain (band_A i), fun i => jet c (band_J i)⟩

namespace Pass

def W : ℝ := letI j := r / band_L % 2 * 2; letI k := r % band_L; letI a := r / band_L / 2
  if i % 2 = 1 then band_lift j k a (i / 2) else if j = 0 ∧ band_at k a (i / 2) = 0 then 0 else src c j k a (i / 2)
def len := ∑ b ∈ range i, if W c b r = 0 then 0 else 1
def col := ∑ b ∈ range (2 * eng_n (band_P (r / band_L % 2 * 2)) (r % band_L)), if len c (b + 1) r ≤ i then 1 else 0
def off := ∑ n ∈ range i, if n / band_Q < F then 0 else band_S (n / band_Q) (n % band_Q) 3 / 1024 + 1
def stage := ∑ n ∈ range (G * band_Q), if off F (n + 1) ≤ i then 1 else 0
def adr := off F (j * band_Q + k) * 1024 + (o * band_S j k 0 + a * band_S j k 1 + b * band_S j k 2 + i)
def T := band_pass.T_ (flip (W c)) (flip (len c)) (flip (col c)) (off F) (stage F G) (adr F)

def Rep : Prop := letI y := band_Y j; letI n := band_D j s 0 1; letI m := band_D j s 1 1
  u < n ∧ v < m ∧ o < band_count y n m ∧ band_fst y m o = u ∧ band_snd y m o = v

abbrev Slot : Prop := letI R := band_R (band_side j 0); 2 * s + h ≤ 6 * eng_K 0 ∧ b < band_D j s 1 0 ∧ (s % 3 < 2 → i < 2 * R + 2) ∧
  (h = 0 ∧ a < band_D j s 0 0 ∧ (s % 3 = 2 → i < 3) ∨ h = 1 ∧ a < band_D j s 0 2 ∧ (s % 3 = 2 → i < R))

structure Ok : Prop where
  valid : ∀ c h, (prog c h).Valid
  idle : ∀ j, Idle (chain (band_P j)) (eng_K 0)
  laid : ∀ j < 14, band_laid j = 1

variable {c F G j k s h o u v a b i r} {t l : ℕ}

theorem even (hj : j ≠ 2) : (jet c j).Even := by
  have e {j k a b} (ha : a < eng_n (band_P j) (k + 1)) (hb : b < eng_n (band_P j) k) : letI r := (chain (band_P j)).rev
      band_cell j k (r (k + 1) a) (r k b) = band_cell j k a b ∧ (j = 0 → band_at k (r (k + 1) a) (r k b) = band_at k a b) := by
    refine (and_iff_left_of_imp ?_).2 (by simp [band_cell, Chain.rev, Nat.sub_sub_self, Nat.le_sub_one_of_lt, ha, hb, min_comm])
    --> ⊢ band_cell j k ((chain (band_P j)).rev (k + 1) a) ((chain (band_P j)).rev k b) = band_cell j k a b → j = 0 → band_at k ((chain (band_P j)).rev (k + 1) a) ((chain (band_P j)).rev k b) = band_at k a b
    rintro e rfl
    --> hj : j ≠ 2;  ha : a < eng_n (band_P 0) (k + 1);  hb : b < eng_n (band_P 0) k
    --> e : band_cell 0 k ((chain (band_P 0)).rev (k + 1) a) ((chain (band_P 0)).rev k b) = band_cell 0 k a b
    --> ⊢ band_at k ((chain (band_P 0)).rev (k + 1) a) ((chain (band_P 0)).rev k b) = band_at k a b
    exact if_congr (iff_of_true ⟨Nat.sub_one_sub_lt ha, Nat.sub_one_sub_lt hb⟩ ⟨ha, hb⟩) (congrArg _ e) rfl
  refine ⟨fun k a ha b hb => by simp [jet, band_lift, hj, e ha hb], fun k a ha b hb => show src .. = src .. from sum_congr rfl fun i hi => ?_⟩
  --> k a : ℕ;  ha : a < (jet c j).P.n (k + 1);  b : ℕ;  hb : b < (jet c j).P.n k;  i : ℕ
  --> hi : i ∈ range (band_rows j k)
  --> ⊢ band_src j k i ((jet c j).P.rev (k + 1) a) ((jet c j).P.rev k b) * c (band_first j k + i) = band_src j k i a b * c (band_first j k + i)
  obtain rfl : j = 0 := by_contra fun e => by simp [band_rows, e, hj] at hi
  --> ⊢ band_src 0 k i ((jet c 0).P.rev (k + 1) a) ((jet c 0).P.rev k b) * c (band_first 0 k + i) = band_src 0 k i a b * c (band_first 0 k + i)
  simp only [jet, band_src, e ha hb, if_true]

theorem jobs : ∀ j < 14, letI S := band_side j; band_R (S 0) ≤ 1 ∧ band_R (S 1) = 1 ∧ (band_Y j = 1 → S 1 = S 0) ∧
    (band_Y j < 2 → band_J (S 0) ≠ 2 ∧ band_J (S 1) ≠ 2) := by decide

theorem decode (hj : F ≤ j ∧ j < G) (r : Rep j s o u v) (H : Slot j s h a b i) : let q := 2 * s + h; let p := adr F j q o a b i
    let x := p - off F (j * band_Q + q) * 1024; letI d (l) := x / band_S j q l % band_E j q l
    p < off F (j * band_Q + q + 1) * 1024 ∧ stage F G (p / 1024) = j * band_Q + q ∧ x < band_S j q 3 ∧ d 0 = o ∧ d 1 = a ∧ d 2 = b ∧ x % band_E j q 3 = i := by
  intro q p x
  --> q p x : ℕ
  --> ⊢ p < off F (j * band_Q + q + 1) * 1024 ∧ stage F G (p / 1024) = j * band_Q + q ∧ x < band_S j q 3 ∧ (fun l => x / band_S j q l % band_E j q l) 0 = o ∧ (fun l => x / band_S j q l % band_E j q l) 1 = a ∧ (fun l => x / band_S j q l % band_E j q l) 2 = b ∧ x % band_E j q 3 = i
  have e : q / 2 = s ∧ q % 2 = h ∧ q < band_Q := by unfold band_Q; /-> ⊢ q / 2 = s ∧ q % 2 = h ∧ q < 6 * eng_K 0 + 1 -/ omega
  obtain ⟨ho, ha, hb, hi⟩ : o < band_E j q 0 ∧ a < band_E j q 1 ∧ b < band_E j q 2 ∧ i < band_E j q 3 := by simp [band_E, e, r.2.2]; /-> ⊢ a < band_D j s 0 (h * 2) ∧ b < band_D j s 1 0 ∧ i < if q % 6 = 4 then 3 else if q % 6 = 5 then band_R (band_side j 0) else 2 * band_R (band_side j 0) + 2 -/ grind only
  have hx : x = _ := Nat.add_sub_cancel_left ..
  --> hx : x = o * band_S j q 0 + a * band_S j q 1 + b * band_S j q 2 + i
  refine and_assoc.1 ((and_iff_right_of_imp fun ⟨l, _⟩ => ?_).2 ?_); swap
  --> x✝ : x < band_S j q 3 ∧ (fun l => x / band_S j q l % band_E j q l) 0 = o ∧ (fun l => x / band_S j q l % band_E j q l) 1 = a ∧ (fun l => x / band_S j q l % band_E j q l) 2 = b ∧ x % band_E j q 3 = i
  --> l : x < band_S j q 3
  --> right✝ : (fun l => x / band_S j q l % band_E j q l) 0 = o ∧ (fun l => x / band_S j q l % band_E j q l) 1 = a ∧ (fun l => x / band_S j q l % band_E j q l) 2 = b ∧ x % band_E j q 3 = i
  --> ⊢ p < off F (j * band_Q + q + 1) * 1024 ∧ stage F G (p / 1024) = j * band_Q + q
  · have d := (Nat.div_mod_unique (a := j * band_Q + q) (d := j) e.2.2.pos).2 ⟨by ring, e.2.2⟩
    --> d : (j * band_Q + q) / band_Q = j ∧ (j * band_Q + q) % band_Q = q
    simp only [p, adr, ← hx]; clear_value x; clear hx H
    --> ⊢ off F (j * band_Q + q) * 1024 + x < off F (j * band_Q + q + 1) * 1024 ∧ stage F G ((off F (j * band_Q + q) * 1024 + x) / 1024) = j * band_Q + q
    refine ⟨by simp only [off, sum_range_succ, d, if_neg hj.1.not_gt]; omega, ?_⟩
    --> ⊢ stage F G ((off F (j * band_Q + q) * 1024 + x) / 1024) = j * band_Q + q
    rw [mul_comm, Nat.mul_add_div (by decide)]
    --> ⊢ stage F G (off F (j * band_Q + q) + x / 1024) = j * band_Q + q
    exact sum_stair (by nlinarith only [hj.2, e.2.2]) (by simp only [d, if_neg hj.1.not_gt]; /-> ⊢ x / 1024 < band_S j q 3 / 1024 + 1 -/ omega)
  --> ⊢ x < band_S j q 3 ∧ (fun l => x / band_S j q l % band_E j q l) 0 = o ∧ (fun l => x / band_S j q l % band_E j q l) 1 = a ∧ (fun l => x / band_S j q l % band_E j q l) 2 = b ∧ x % band_E j q 3 = i
  have r1 := (radix (x := x) (n := band_S j q 3) ha hb ho hi); have r2 := (radix (x := x) (n := band_S j q 3) ho ha hb hi)
  --> r1 : x = ((a * band_E j q 2 + b) * band_E j q 0 + o) * band_E j q 3 + i → band_S j q 3 = band_E j q 1 * band_E j q 2 * band_E j q 0 * band_E j q 3 → x < band_S j q 3 ∧ x / (band_E j q 3 * band_E j q 0 * band_E j q 2) % band_E j q 1 = a ∧ x / (band_E j q 3 * band_E j q 0) % band_E j q 2 = b ∧ x / band_E j q 3 % band_E j q 0 = o ∧ x % band_E j q 3 = i
  --> r2 : x = ((o * band_E j q 1 + a) * band_E j q 2 + b) * band_E j q 3 + i → band_S j q 3 = band_E j q 0 * band_E j q 1 * band_E j q 2 * band_E j q 3 → x < band_S j q 3 ∧ x / (band_E j q 3 * band_E j q 2 * band_E j q 1) % band_E j q 0 = o ∧ x / (band_E j q 3 * band_E j q 2) % band_E j q 1 = a ∧ x / band_E j q 3 % band_E j q 2 = b ∧ x % band_E j q 3 = i
  by_cases e : q % 6 < 2 <;> simp +decide only [band_S, e, ↓reduceIte] at r1 r2 hx ⊢
  --> e : q % 6 < 2
  --> r1 : … → band_E j q 3 * band_E j q 0 * band_E j q 2 * band_E j q 1 = … → x < band_E j q 3 * band_E j q 0 * band_E j q 2 * band_E j q 1 ∧ …
  --> r2 : … → band_E j q 3 * band_E j q 0 * band_E j q 2 * band_E j q 1 = … → x < band_E j q 3 * band_E j q 0 * band_E j q 2 * band_E j q 1 ∧ …
  --> hx : x = o * band_E j q 3 + a * (band_E j q 3 * band_E j q 0 * band_E j q 2) + b * (band_E j q 3 * band_E j q 0) + i
  --> ⊢ x < band_E j q 3 * band_E j q 0 * band_E j q 2 * band_E j q 1 ∧ x / band_E j q 3 % band_E j q 0 = o ∧ x / (band_E j q 3 * band_E j q 0 * band_E j q 2) % band_E j q 1 = a ∧ x / (band_E j q 3 * band_E j q 0) % band_E j q 2 = b ∧ x % band_E j q 3 = i
  · simp only [r1 (hx.trans (by ring)) (by ring), and_self]
  --> e : ¬q % 6 < 2
  --> r1 : … → band_E j q 3 * band_E j q 0 * band_E j q 2 * band_E j q 1 = … → x < band_E j q 3 * band_E j q 0 * band_E j q 2 * band_E j q 1 ∧ …
  --> r2 : … → band_E j q 3 * band_E j q 0 * band_E j q 2 * band_E j q 1 = … → x < band_E j q 3 * band_E j q 0 * band_E j q 2 * band_E j q 1 ∧ …
  --> hx : x = o * (band_E j q 3 * band_E j q 2 * band_E j q 1) + a * (band_E j q 3 * band_E j q 2) + b * band_E j q 3 + i
  --> ⊢ x < band_E j q 3 * band_E j q 0 * band_E j q 2 * band_E j q 1 ∧ x / (band_E j q 3 * band_E j q 2 * band_E j q 1) % band_E j q 0 = o ∧ x / (band_E j q 3 * band_E j q 2) % band_E j q 1 = a ∧ x / band_E j q 3 % band_E j q 2 = b ∧ x % band_E j q 3 = i
  · exact r2 (hx.trans (by ring)) (by ring)

theorem sum_col (g : ℕ → ℝ) (hb : b ≤ 2 * eng_n (band_P (r / band_L % 2 * 2)) (r % band_L)) (z : ∀ a < b, W c a r = 0 → g a = 0) :
    ∑ i ∈ range (len c b r), g (col c i r) = ∑ b ∈ range b, g b := by
  induction b with
  --> hb : 0 ≤ 2 * eng_n (band_P (r / band_L % 2 * 2)) (r % band_L);  z : ∀ a < 0, W c a r = 0 → g a = 0
  --> ⊢ ∑ i ∈ range (len c 0 r), g (col c i r) = ∑ b ∈ range 0, g b
  | zero => rfl
  | succ b ih =>
    --> ih : b ≤ 2 * eng_n (band_P (r / band_L % 2 * 2)) (r % band_L) → (∀ a < b, W c a r = 0 → g a = 0) → ∑ i ∈ range (len c b r), g (col c i r) = ∑ b ∈ range b, g b
    --> hb : b + 1 ≤ 2 * eng_n (band_P (r / band_L % 2 * 2)) (r % band_L)
    --> z : ∀ a < b + 1, W c a r = 0 → g a = 0
    --> ⊢ ∑ i ∈ range (len c (b + 1) r), g (col c i r) = ∑ b ∈ range (b + 1), g b
    rw [len, sum_range_succ _ b, sum_range_add, sum_range_succ _ b, ← ih (by omega) fun a _ => z a (by omega)]; congr 1
    --> ⊢ ∑ x ∈ range (if W c b r = 0 then 0 else 1), g (col c ((∑ x ∈ range b, if W c x r = 0 then 0 else 1) + x) r) = g b
    split_ifs with e
    --> e : W c b r = 0
    --> ⊢ ∑ x ∈ range 0, g (col c ((∑ x ∈ range b, if W c x r = 0 then 0 else 1) + x) r) = g b
    · simp [z, e]
    --> e : ¬W c b r = 0
    --> ⊢ ∑ x ∈ range 1, g (col c ((∑ x ∈ range b, if W c x r = 0 then 0 else 1) + x) r) = g b
    · rw [sum_range_one, show col c _ r = b from sum_stair hb (by simp [e])]

theorem W_eq (R : band_R i = 1) (hk : k ≤ 2 * eng_K 0) (a) : letI r := a * 2 * band_L + (band_J i / 2 * band_L + k)
    r / band_L % 2 * 2 = band_J i ∧ r % band_L = k ∧ ∀ b, W c (2 * b) r = src c (band_J i) k a b ∧ W c (2 * b + 1) r = band_lift (band_J i) k a b := by
  have d := (Nat.div_mod_unique (a := a * 2 * band_L + (band_J i / 2 * band_L + k)) (b := band_L) (d := a * 2 + band_J i / 2) (Nat.succ_pos _)).2 ⟨by ring, Nat.lt_succ_of_le hk⟩
  --> d : (a * 2 * band_L + (band_J i / 2 * band_L + k)) / band_L = a * 2 + band_J i / 2 ∧ (a * 2 * band_L + (band_J i / 2 * band_L + k)) % band_L = k
  have : (a * 2 + band_J i / 2) % 2 * 2 = band_J i ∧ (a * 2 + band_J i / 2) / 2 = a := by grind [band_R, band_J]
  simp only [W, d, this]; simp [Nat.mul_add_div]; /-> ⊢ ∀ (b : ℕ), band_J i = 0 → band_at k a b = 0 → 0 = src c (band_J i) k a b -/ simp +contextual [src, band_src]

theorem sparse (R : band_R i = 1) (hk : k ≤ 2 * eng_K 0) (e : r = a * 2 * band_L + (band_J i / 2 * band_L + k)) {f : ℕ → ℝ} {g}
    (H : ∀ b < eng_n (band_P (band_J i)) k, ∀ l < 2, f (2 * b + l) = W c (2 * b + l) r * g (l, b)) :
    ∑ x ∈ range (len c (2 * eng_n (band_P (band_J i)) k) r), f (col c x r) = avg ((jet c (band_J i)).row k 1 a) g := by
  have w := e ▸ @W_eq c k i R hk a
  --> w : r / band_L % 2 * 2 = band_J i ∧ r % band_L = k ∧ ∀ (b : ℕ), W c (2 * b) r = src c (band_J i) k a b ∧ W c (2 * b + 1) r = band_lift (band_J i) k a b
  have p (n) : ∑ b ∈ range (2 * n), f b = ∑ b ∈ range n, (f (2 * b + 0) + f (2 * b + 1)) := by
    induction n with | zero => rfl | succ n ih => simp only [Nat.mul_succ, sum_range_succ, ih]; /-> ih : ∑ b ∈ range (2 * n), f b = ∑ b ∈ range n, (f (2 * b + 0) + f (2 * b + 1))  ⊢ … + f (2 * n) + f (2 * n + 1) = ∑ b ∈ range n, (f (2 * b + 0) + f (2 * b + 1)) + (f (2 * n + 0) + f (2 * n + 1)) -/ exact add_assoc ..
  rw [sum_col _ (by simp only [w, le_rfl]) fun b _ z => by simpa [Nat.div_add_mod, z] using H (b / 2) (by omega) (b % 2) (by omega), p,
    sum_congr rfl fun b hb => by rw [H b (mem_range.1 hb) 0 two_pos, H b (mem_range.1 hb) 1 one_lt_two]]
  --> ⊢ ∑ b ∈ range (eng_n (band_P (band_J i)) k), (W c (2 * b + 0) r * g (0, b) + W c (2 * b + 1) r * g (1, b)) = …
  simp [w, Jet.row, jet, sum_add_distrib]

/-- Before step `s` if `d = 0`, and after its two legs if `d = 2`. -/
def both (P : Prog) (d s i j u v a b t l : ℕ) : ℝ := if d = 0 then P.val i j s u v (t, a) (l, b) else P.pre i j s (P.val i j s u v) a b t l

theorem Ok.orbit (V : Ok) (hj : j < 14) (c s d u v a b) : let D := band_D j s; letI m := band_move (band_Y j) (D 0 1) (D 1 1) u v; letI A (h d) := eng_act m (D h d)
    letI g := both (prog c (min (13 - j) 1)) d s (band_side j 0) (band_side j 1)
    (d = 0 ∨ d = 2) ∧ s ≤ 3 * eng_K 0 ∧ u < D 0 1 ∧ v < D 1 1 ∧ a < D 0 d ∧ b < D 1 d →
    Rep j s (band_rank (band_Y j) (D 1 1) (A 0 1 u v) (A 1 1 v u)) (A 0 1 u v) (A 1 1 v u) ∧ (A 0 d a b < D 0 d ∧ A 1 d b a < D 1 d ∧ (m < 2 ∨ 7 ≤ j)) ∧
    ∀ t l, g (A 0 1 u v) (A 1 1 v u) (A 0 d a b) (A 1 d b a) (if m < 2 then t else l) (if m < 2 then l else t) = g u v a b t l := by
  intro D ⟨hd, hs, hu, hv, ha, hb⟩
  --> D : ℕ → ℕ → ℕ;  hd : d = 0 ∨ d = 2;  hs : s ≤ 3 * eng_K 0;  hu : u < D 0 1;  hv : v < D 1 1
  --> ha : a < D 0 d;  hb : b < D 1 d
  obtain ⟨-, -, S, M⟩ := jobs j hj
  --> S : band_Y j = 1 → band_side j 1 = band_side j 0
  --> M : band_Y j < 2 → band_J (band_side j 0) ≠ 2 ∧ band_J (band_side j 1) ≠ 2
  have e (h : band_Y j = 1) : D 1 1 = D 0 1 ∧ D 1 d = D 0 d ∧ 7 ≤ j := by simp only [D, band_D, S h, true_and]; /-> ⊢ 7 ≤ j -/ grind only [band_Y]
  have : band_orbit _ (D 0 1) (D 1 1) u v = 1 := of_test (V.laid j hj) s (by omega) u hu v hv
  --> this : band_orbit (band_Y j) (D 0 1) (D 1 1) u v = 1
  obtain ⟨g2, g0, r⟩ := (of_test this).resolve_left (by omega)
  --> g2 : band_move (band_Y j) (D 0 1) (D 1 1) u v < 2 ∨ band_Y j = 1
  --> g0 : band_move (band_Y j) (D 0 1) (D 1 1) u v = 0 ∨ band_Y j < 2
  generalize band_move .. = m at *
  --> m : ℕ;  g2 : m < 2 ∨ band_Y j = 1;  g0 : m = 0 ∨ band_Y j < 2
  --> r : band_rank (band_Y j) (D 1 1) (eng_act m (D 0 1) u v) (eng_act m (D 1 1) v u) < band_count (band_Y j) (D 0 1) (D 1 1) ∧ band_fst (band_Y j) (D 1 1) (band_rank (band_Y j) (D 1 1) (eng_act m (D 0 1) u v) (eng_act m (D 1 1) v u)) = eng_act m (D 0 1) u v ∧ band_snd (band_Y j) (D 1 1) (band_rank (band_Y j) (D 1 1) (eng_act m (D 0 1) u v) (eng_act m (D 1 1) v u)) = eng_act m (D 1 1) v u
  --> ⊢ (long)
  let g := both (prog c (min (13 - j) 1)) d s
  have swap (i u v a b t l) : g i i v u b a l t = g i i u v a b t l := if_congr .rfl Prog.val_swap (by rw [Prog.pre_swap Prog.val_swap])
  have flip (h : band_Y j < 2) (t l) : letI g := g (band_side j 0) (band_side j 1); g (D 0 1 - 1 - u) (D 1 1 - 1 - v) (D 0 d - 1 - a) (D 1 d - 1 - b) t l = g u v a b t l := by
    have M := (M h).imp (even (c := c)) (even (c := c))
    --> M : (jet c (band_J (band_side j 0))).Even ∧ (jet c (band_J (band_side j 1))).Even
    obtain rfl | rfl := hd
    --> ha : a < D 0 0;  hb : b < D 1 0;  e : band_Y j = 1 → D 1 1 = D 0 1 ∧ D 1 0 = D 0 0 ∧ 7 ≤ j
    --> ⊢ g (band_side j 0) (band_side j 1) (D 0 1 - 1 - u) (D 1 1 - 1 - v) (D 0 0 - 1 - a) (D 1 0 - 1 - b) t l = …
    exacts [(V.valid ..).val_flip M hs hu hv (p := (t, a)) (q := (l, b)) ha hb, congrFun₂ ((V.valid ..).pre_flip M hs ha hb ((V.valid ..).val_flip M hs hu hv)) ..]
  refine ⟨⟨(?_ : _ < D 0 1), (?_ : _ < D 1 1), r⟩, ?_, fun t l => (?_ : g .. = g ..)⟩ <;> simp only [eng_act] <;> split_ifs <;> try first | with_reducible rfl | omega
  --> t l : ℕ;  h✝¹ : m % 2 = 0;  h✝ : ¬m < 2
  --> ⊢ g (band_side j 0) (band_side j 1) v u b a l t = g (band_side j 0) (band_side j 1) u v a b t l
  all_goals rw [← flip (by omega) t l]
  --> ⊢ … = g (band_side j 0) (band_side j 1) (D 0 1 - 1 - u) (D 1 1 - 1 - v) (D 0 d - 1 - a) (D 1 d - 1 - b) t l
  all_goals
    have h : band_Y j = 1 := by omega
    have := flip (by omega) t l
    simp only [S h, e h] at this ⊢; rw [swap]; try exact this.symm

end Pass
end

end
end CS.Band

end

section -- Band.Table


/-! The table of band/num.py holds the recursion. -/

namespace CS.Band.Pass
open Finset Real Trial Eng Numerics
noncomputable section
set_option maxHeartbeats 600000
set_option quotPrecheck false

variable (c : ℕ → ℝ) (j s h u v a b i : ℕ)

local notation "P" => prog c (min (13 - j) 1)
local notation "D" => band_D j
local notation "R" => band_R (band_side j 0)
local notation "Act" h:arg => Prog.act P (band_side j h)
local notation "Val" => Prog.val P (band_side j 0) (band_side j 1)

def pre := Prog.pre P (band_side j 0) (band_side j 1) s (Val s u v)

def half (t : ℕ) (q : ℕ × ℕ) : ℝ := avg ((Act 0) s t a) (Val s u v · q)

def slot : ℝ := if s % 3 < 2 then if h = 0 then Val s u v (i / 2, a) (i % 2, b) else half c j s u v a (i / 2) (i % 2, b) else
  if h = 0 then if i = 0 then φ₁ (eng_Y (2 * (s - 1) / 3)) (eng_Y (2 * (s - 1) / 3 + 1)) (pre c j (s - 1) u v a b 0 0) else Val s u v (0, a) (i - 1, b)
  else half c j s u v a 1 (0, b)

variable {c j s h u v a b i} {F G o : ℕ}

theorem m_eq (k) : letI p := eng_Y k; letI q := eng_Y (k + 1)
    band_m k 0 = q / p - 1 ∧ band_m k 1 = co p q ∧ band_m k 2 = (q / p - 1) / co p q ∧ band_m k 3 = 1 / co p q ∧ (band_top k = 0 ↔ q = 0) := by
  simp [band_m, band_top, co]

theorem p_eq {k} (c) : (chain c).p k a b = band_p c k a b / 4294967296 := by
  simp [band_p, Chain.p, Chain.ex, eng_len, eng_wt, eng_col, eng_w, sum_div, ite_div]

theorem val_succ {t l} : Val (s + 1) u v (t, a) (l, b) = (if s % 3 = 0 then id else post (eng_Y (2 * s / 3)) (eng_Y (2 * s / 3 + 1)))
    (if s % 3 = 1 then pre c j s u v a b else pre c j s a b u v) t l := by rw [ite_apply]; /-> ⊢ Val (s + 1) u v (t, a) (l, b) = (if s % 3 = 0 then id … else post (eng_Y (2 * s / 3)) (eng_Y (2 * s / 3 + 1)) (if s % 3 = 1 then pre c j s u v a b else pre c j s a b u v)) t l -/ rfl

theorem act_sparse (hs : s ≤ 3 * eng_K 0 ∧ s % 3 ≠ 0 ∧ band_R (band_side j h) = 1) (f : ℕ → ℝ) {g} : letI r := a * 2 * band_L + band_row j s h 1
    (∀ b < D s h 0, f (2 * b) = W c (2 * b) r * g (0, b) ∧ f (2 * b + 1) = W c (2 * b + 1) r * g (1, b)) →
    ∑ x ∈ range (len c (2 * D s h 0) r), f (col c x r) = avg ((Act h) s 1 a) g := by
  rw [show D s h 0 = _ from if_neg (by omega), Prog.act, Prog.leg, if_neg hs.2.1]
  --> ⊢ (∀ b < eng_n (band_P (band_J (band_side j h))) (2 * (s + 0 / 2) / 3), …) → ∑ x ∈ range (len c (2 * eng_n (band_P (band_J (band_side j h))) (2 * (s + 0 / 2) / 3)) (a * 2 * band_L + band_row j s h 1)), … = avg ((P.J (band_side j h)).row (2 * s / 3) 1 a) g
  exact fun H => sparse hs.2.2 (by omega) rfl fun b hb => Nat.forall_lt_succ_right.2 (by simpa using! H b hb)

namespace Ok
variable (V : Ok)
include V

theorem dims (s) : (s % 3 = 1 → D (s + 1) h 0 = D s h 2 ∧ D (s + 1) h 1 = D s h 1) ∧ (s % 3 ≠ 1 → D (s + 1) h 0 = D s h 1 ∧ D (s + 1) h 1 = D s h 2) ∧
    (s % 3 = 2 → s ≤ 3 * eng_K 0 → D s h 2 = D s h 0) := by
  have : D (s + 1) h 0 = D s h _ ∧ D (s + 1) h 1 = D s h _ := (prog 0 0).dim_succ
  --> this : D (s + 1) h 0 = D s h (if s % 3 = 1 then 2 else 1) ∧ D (s + 1) h 1 = D s h (if s % 3 = 1 then 1 else 2)
  refine ⟨by simp +contextual [this], by simp +contextual [this], fun e _ => ?_⟩
  --> e : s % 3 = 2;  x✝ : s ≤ 3 * eng_K 0  ⊢ D s h 2 = D s h 0
  convert! (V.idle (band_J (band_side j h))).2.1 (s / 3) (by omega) using 1 <;> exact (if_neg (by omega)).trans (congrArg _ (by omega))

theorem act_idle (hs : s % 3 = 2 ∧ s ≤ 3 * eng_K 0 ∧ a < D s h 2) (f) : avg ((Act h) s 0 a) f = f (0, a) := by
  have l := hs.2.2.trans_eq ((V.valid c 0).dim_two hs.2.1)
  --> l : a < ((prog c 0).leg (band_side j h) s).P.n (2 * s / 3 + 1)
  simp [Prog.act, Prog.leg, hs.1, Jet.row, show 2 * s / 3 = 2 * (s / 3) + 1 by omega] at l ⊢
  --> l : a < ((prog c 0).J (band_side j h)).P.n (2 * (s / 3) + 1 + 1)
  --> ⊢ ∑ b ∈ range ((P.J (band_side j h)).P.n (2 * (s / 3) + 1)), (P.J (band_side j h)).P.p (2 * (s / 3) + 1) a b * f (0, b) = f (0, a)
  exact (((V.idle _).1.row _ (by omega) a l).dense _).symm.trans ((V.idle _).2.2 _ (by omega) a l _)

theorem act_env {t} (hs : s ≤ 3 * eng_K 0 ∧ a < D s h 2 ∧ t ≤ 1) (ht : s % 3 = 0 ∨ t = 0) (g) : letI r := eng_row (band_row j s h 0 + a)
    avg ((Act h) s t a) g = ∑ i ∈ range (r % 256), eng_w (r / 256 + i) * g (t, eng_ent (r / 256 + i) % 256) := by
  have V := V.valid c (min (13 - j) 1)
  --> V : P.Valid
  refine .trans ?_ ((((V.chain _ s).row _ (by simp only [prog]; omega) a (hs.2.1.trans_eq (V.dim_two hs.1))).dense (g ⟨t, ·⟩)).symm.trans ?_)
  --> ⊢ avg ((Act h) s t a) g = ∑ c_1 ∈ range ((P.leg (band_side j h) s).P.n (2 * s / 3)), (P.leg (band_side j h) s).P.p (2 * s / 3) a c_1 * g (t, c_1)
  · obtain rfl | ⟨rfl, e⟩ : t = 0 ∨ t = 1 ∧ s % 3 = 0 := by omega
    --> ⊢ avg ((Act h) s 0 a) g = ∑ c_1 ∈ …, … * g (0, c_1)
    all_goals simp [Prog.act, Prog.leg, Jet.row, *]
  --> ⊢ ((P.leg (band_side j h) s).P.ex (2 * s / 3) a fun x => g (t, x)) = …
  · simp only [Prog.leg, band_row, if_true]; split <;> rfl

theorem pre_pos (hs : s % 3 = 2 ∧ s ≤ 3 * eng_K 0 ∧ u < D s 0 1 ∧ v < D s 1 1 ∧ a < D s 0 2 ∧ b < D s 1 2) : 0 < pre c j s u v a b 0 0 := by
  rw [pre, Prog.pre, bil, V.act_idle (by omega), V.act_idle (by omega)]
  --> ⊢ 0 < Val s u v (0, a) (0, b)
  have W := V.valid c (min (13 - j) 1)
  --> W : P.Valid
  have l {h u a} (hu : u < D s h 1 ∧ a < D s h 2) : (P).In (2 * (s / 3) + 1) ⟨band_side j h, u, a, 0⟩ := (W.in_iff (by simp only [prog]; omega)).2 <| by
    --> hs : s % 3 = 2 ∧ s ≤ 3 * eng_K 0 ∧ u✝ < D s 0 1 ∧ v < D s 1 1 ∧ a✝ < D s 0 2 ∧ b < D s 1 2;  h : ℕ
    --> hu : u < D s h 1 ∧ a < D s h 2
    --> ⊢ { i := band_side j h, w := u, a := a, t := 0 }.a < P.dim { i := band_side j h, w := u, a := a, t := 0 }.i ((3 * (2 * (s / 3) + 1) + 1) / 2) (1 - (2 * (s / 3) + 1) % 2) ∧ { i := band_side j h, w := u, a := a, t := 0 }.w < P.dim { i := band_side j h, w := u, a := a, t := 0 }.i ((3 * (2 * (s / 3) + 1) + 1) / 2) ((2 * (s / 3) + 1) % 2)
    simpa [show (3 * (2 * (s / 3) + 1) + 1) / 2 = s by omega, (V.dims s).2.2, hs] using! hu.symm
  have lt : 2 * (s / 3) + 1 < 2 * eng_K 0 := by omega
  simpa [Prog.gram, show (3 * (2 * (s / 3) + 1) + 1) / 2 = s by omega] using
    (kern_pos (W.y _ lt) ..).trans_eq (W.gram_zero lt.le (@l 0 u a (by omega)) (@l 1 v b (by omega)) rfl rfl)

theorem T_adr (hj : F ≤ j ∧ j < G) (j7 : j < 7) (r : Rep j s o u v) (H : Slot j s h a b i) : T c F G (adr F j (2 * s + h) o a b i) = slot c j s h u v a b i := by
  induction hp : adr F j (2 * s + h) o a b i using Nat.strong_induction_on generalizing s h o u v a b i with | _ p ih
  --> p : ℕ
  --> ih : ∀ m < p, ∀ {s h u v a b i o : ℕ}, Rep j s o u v → Slot j s h a b i → adr F j (2 * s + h) o a b i = m → T c F G m = slot c j s h u v a b i
  --> hp : adr F j (2 * s + h) o a b i = p  ⊢ T c F G p = slot c j s h u v a b i
  have j14 : j < 14 := by omega
  obtain ⟨R0, R1, -⟩ := jobs j j14
  --> R0 : R ≤ 1;  R1 : band_R (band_side j 1) = 1
  obtain ⟨-, st, lt, dec⟩ := decode hj r H
  --> st : stage F G (adr F j (2 * s + h) o a b i / 1024) = j * band_Q + (2 * s + h)
  --> lt : adr F j (2 * s + h) o a b i - off F (j * band_Q + (2 * s + h)) * 1024 < band_S j (2 * s + h) 3
  have d := (Nat.div_mod_unique (a := j * band_Q + (2 * s + h)) (b := band_Q) (d := j) (Nat.succ_pos _)).2 ⟨by ring, Nat.lt_succ_of_le H.1⟩
  --> d : (j * band_Q + (2 * s + h)) / band_Q = j ∧ (j * band_Q + (2 * s + h)) % band_Q = 2 * s + h
  rw [hp] at st lt dec
  --> st : stage F G (p / 1024) = j * band_Q + (2 * s + h)
  --> lt : p - off F (j * band_Q + (2 * s + h)) * 1024 < band_S j (2 * s + h) 3
  --> dec : (fun l => (p - off F (j * band_Q + (2 * s + h)) * 1024) / band_S j (2 * s + h) l % band_E j (2 * s + h) l) 0 = o ∧ (fun l => (p - off F (j * band_Q + (2 * s + h)) * 1024) / band_S j (2 * s + h) l % band_E j (2 * s + h) l) 1 = a ∧ (fun l => (p - off F (j * band_Q + (2 * s + h)) * 1024) / band_S j (2 * s + h) l % band_E j (2 * s + h) l) 2 = b ∧ (p - off F (j * band_Q + (2 * s + h)) * 1024) % band_E j (2 * s + h) 3 = i
  rw [T, band_T_eq, ← T, st, d.1, d.2]
  extract_lets -underBinder j_ X mul env dot leg right inner left both pre_ turn thin thick start entry
  --> j_ : ℕ;  X : ℕ → ℝ;  mul : ℝ → ℕ → ℝ;  env : ℕ → ℕ → ℕ → ℝ;  dot : ℕ → ℕ → ℕ → ℕ → ℕ → ℝ
  --> leg : ℕ → ℕ → ℕ → ℕ → ℕ → ℕ → ℕ → ℝ;  right : ℕ → ℕ → ℕ → ℕ → ℕ → ℕ → ℝ
  --> inner left : ℕ → ℕ → ℕ → ℕ → ℕ → ℝ;  both : ℕ → ℕ → ℕ → ℕ → ℝ
  --> pre_ turn thin : ℕ → ℕ → ℕ → ℕ → ℕ → ℕ → ℝ;  thick start entry : ℕ → ℕ → ℕ → ℕ → ℕ → ℝ
  --> ⊢ (if band_S j_ q_✝ 3 ≤ x_✝ then 0 else entry q_✝ (x_✝ / band_S j_ q_✝ 0 % band_E j_ q_✝ 0) (x_✝ / band_S j_ q_✝ 1 % band_E j_ q_✝ 1) (x_✝ / band_S j_ q_✝ 2 % band_E j_ q_✝ 2) (x_✝ % band_E j_ q_✝ 3)) = slot c j s h u v a b i
  subst j_
  --> ⊢ (if band_S j q_✝ 3 ≤ x_✝ then 0 else entry q_✝ (x_✝ / band_S j q_✝ 0 % band_E j q_✝ 0) (x_✝ / band_S j q_✝ 1 % band_E j q_✝ 1) (x_✝ / band_S j q_✝ 2 % band_E j q_✝ 2) (x_✝ % band_E j q_✝ 3)) = slot c j s h u v a b i
  suffices entry (2 * s + h) o a b i = _ from (if_neg lt.not_ge).trans (by convert this; /-> this : entry (2 * s + h) o a b i = slot c j s h u v a b i  ⊢ x_✝ / band_S j q_✝ 0 % band_E j q_✝ 0 = o -/ exacts [dec.1, dec.2.1, dec.2.2.1, dec.2.2.2])
  --> ⊢ entry (2 * s + h) o a b i = slot c j s h u v a b i
  clear st lt dec d
  have Mul (v x) : mul v x = v * X x := by simp [mul, X]
  have Get (s' h' a b i) {o u v x} (r : Rep j s' o u v) (H : Slot j s' h' a b i ∧ (2 * s' + h' < 2 * s + h ∨ x < p)) (e : x = adr F j (2 * s' + h') o a b i) :
      X x = slot c j s' h' u v a b i := by
    have : x < p := H.2.elim (fun l => e ▸ hp ▸ (decode hj r H.1).1.trans_le (le_add_right (by unfold off; gcongr ?_ * 1024; exact sum_le_sum_of_subset (range_mono (by omega))))) id
    simpa only [X, if_neg this.ne_zero, min_eq_left (Nat.le_sub_one_of_lt this)] using ih x this r H.1 e.symm
  have Own (l) (hl : l < i) : X (p - i + l) = slot c j s h u v a b l := Get s h a b l r (by unfold adr at hp; omega) (by unfold adr at hp ⊢; /-> hp : off F (j * band_Q + (2 * s + h)) * 1024 + (o * band_S j (2 * s + h) 0 + a * band_S j (2 * s + h) 1 + b * band_S j (2 * s + h) 2 + i) = p;  l : ℕ;  hl : l < i  ⊢ p - i + l = off F (j * band_Q + (2 * s + h)) * 1024 + (o * band_S j (2 * s + h) 0 + a * band_S j (2 * s + h) 1 + b * band_S j (2 * s + h) 2 + l) -/ omega)
  have top := H.1
  --> top : 2 * s + h ≤ 6 * eng_K 0
  generalize hq : 2 * s + h = q at Get top ⊢
  --> q : ℕ;  hq : 2 * s + h = q
  --> Get : ∀ (s' h' a b i : ℕ) {o u v x : ℕ}, Rep j s' o u v → Slot j s' h' a b i ∧ (2 * s' + h' < q ∨ x < p) → …
  --> top : q ≤ 6 * eng_K 0  ⊢ entry q o a b i = slot c j s h u v a b i
  replace H (_ : True) := H
  --> H : True → Slot j s h a b i
  have Leg {s h t a x e f g} (hs : s ≤ 3 * eng_K 0 ∧ a < D s h 2 ∧ t ≤ 1 ∧ t ≤ band_R (band_side j h) ∧ band_R (band_side j h) ≤ 1)
      (H : ∀ p : ℕ × ℕ, p.1 ≤ min t 1 ∧ p.2 < D s h 0 → X (x + p.1 * e + p.2 * f) = g p) : leg s h t a x e f = avg ((Act h) s t a) g := by
    rw [← Prog.on_act.congr H]; simp only [leg, env, dot, Mul]; split
    --> hp : adr F j (2 * s✝ + h✝¹) o a✝ b i = p;  Own : ∀ l < i, X (p - i + l) = slot c j s✝ h✝¹ u v a✝ b l
    --> hq : 2 * s✝ + h✝¹ = q;  H✝ : True → Slot j s✝ h✝¹ a✝ b i;  h✝ : s % 3 = 0 ∨ t = 0
    --> ⊢ ∑ x_1 ∈ range (eng_row (band_row j s h 0 + a) % 256), eng_w (eng_row (band_row j s h 0 + a) / 256 + x_1) * X (x + t * e + eng_ent (eng_row (band_row j s h 0 + a) / 256 + x_1) % 256 * f) = avg ((Act h) s t a) fun p => X (x + p.1 * e + p.2 * f)
    · exact (V.act_env (by omega) ‹_› fun p => X (x + p.1 * e + p.2 * f)).symm
    --> hp : adr F j (2 * s✝ + h✝¹) o a✝ b i = p;  Own : ∀ l < i, X (p - i + l) = slot c j s✝ h✝¹ u v a✝ b l
    --> hq : 2 * s✝ + h✝¹ = q;  H✝ : True → Slot j s✝ h✝¹ a✝ b i;  h✝ : ¬(s % 3 = 0 ∨ t = 0)
    --> ⊢ ∑ x_1 ∈ range (flip (len c) (a * 2 * band_L + band_row j s h 1) (2 * D s h 0)), flip (W c) (a * 2 * band_L + band_row j s h 1) (flip (col c) (a * 2 * band_L + band_row j s h 1) x_1) * X (x + flip (col c) (a * 2 * band_L + band_row j s h 1) x_1 % 2 * e + flip (col c) (a * 2 * band_L + band_row j s h 1) x_1 / 2 * f) = avg ((Act h) s t a) fun p => X (x + p.1 * e + p.2 * f)
    obtain rfl : t = 1 := by omega
    --> ⊢ … = avg ((Act h) s 1 a) fun p => X (x + p.1 * e + p.2 * f)
    exact act_sparse (by omega) (fun b => W c b _ * X (x + b % 2 * e + b / 2 * f)) fun _ _ => by constructor <;> congr <;> omega
  have Right {s o u v a b} (r : Rep j s o u v) (H : 2 * s + 1 < q ∧ s % 3 < 2 ∧ a < D s 0 2 ∧ b < D s 1 2) (t l) (ht : t ≤ R) (hl : l ≤ 1) :
      right s o a b t l = pre c j s u v a b t l :=
    (Leg (by omega) fun p _ => (Get s 1 a p.2 (2 * t + p.1) r (by omega) (by unfold adr; ring)).trans ((if_pos H.2.1).trans
      (show half .. = half c j s u v a t (p.1, p.2) by congr <;> omega))).trans (avg_comm ..)
  have Inner {s o u v a b l} (r : Rep j (s + 1) o u v) (H : 2 * s + 2 < q ∧ s % 3 = 1 ∧ a < D (s + 1) 0 0 ∧ b < D (s + 1) 1 0 ∧ R = 1) :
      inner s o a b l = Val (s + 1) u v (1, a) (l, b) := by
    have d (h) := (V.dims (j := j) (h := h) s).1 H.2.1
    --> d : ∀ (h : ℕ), D (s + 1) h 0 = D s h 2 ∧ D (s + 1) h 1 = D s h 1
    have g (i) (hi : i < 3) := @Get (s + 1) 0 a b i o u v (adr F j (2 * (s + 1)) o a b 0 + i) r (by omega) (add_assoc ..)
    --> g : ∀ i < 3, X (adr F j (2 * (s + 1)) o a b 0 + i) = slot c j (s + 1) 0 u v a b i
    have g0 := g 0 three_pos; rw [add_zero] at g0
    --> g0 : X (adr F j (2 * (s + 1)) o a b 0) = slot c j (s + 1) 0 u v a b 0
    have := @Right s o u v a b (by simpa only [Rep, d] using r) (by simp only [d] at H; /-> H : 2 * s + 2 < q ∧ s % 3 = 1 ∧ a < D s 0 2 ∧ b < D s 1 2 ∧ R = 1  ⊢ 2 * s + 1 < q ∧ s % 3 < 2 ∧ a < D s 0 2 ∧ b < D s 1 2 -/ omega)
    --> this : ∀ (t l : ℕ), t ≤ R → l ≤ 1 → right s o a b t l = pre c j s u v a b t l
    have y : eng_Y (2 * s / 3 + 1) ≠ 0 := (V.valid c 0).y _ (by simp only [prog]; /-> ⊢ 2 * s / 3 + 1 < 2 * eng_K 0 -/ omega)
    simp [inner, Mul, g, g0, this, H, slot, val_succ, show (s + 1) % 3 = 2 by omega, post, m_eq, φ₂, y]; split <;> ring
  have Left {s o u v a b l} (r : Rep j s o u v) (H : 2 * s < q ∧ s % 3 = 2 ∧ b < D s 1 0 ∧ R = 1 ∧ l ≤ 1) : left s o a b l = half c j s u v a 1 (l, b) := by
    unfold left; extract_lets _ x f term
    --> x f : ℕ;  term : ℕ → ℝ
    --> ⊢ ∑ i_ ∈ range (flip (len c) r_✝ (2 * D s 0 0)), term (flip (col c) r_✝ i_) = half c j s u v a 1 (l, b)
    refine act_sparse (by omega) term fun a _ => ⟨(if_pos (by simp)).trans ((Mul ..).trans (congrArg _ ?_)), (if_neg (by simp)).trans (congrArg _ ?_)⟩
    --> hp : adr F j (2 * s✝ + h) o✝ a✝¹ b✝ i = p
    --> Own : ∀ l < i, X (p - i + l) = slot c j s✝ h u✝ v✝ a✝¹ b✝ l;  H✝ : True → Slot j s✝ h a✝¹ b✝ i
    --> x✝ : a < D s 0 0  ⊢ X (x + 2 * a / 2 * f) = Val s u v (0, a) (l, b)
    · exact (Get s 0 a b (l + 1) r (by omega) (by simp [x, f, adr]; ring)).trans (if_neg (by omega))
    --> hp : adr F j (2 * s✝ + h) o✝ a✝¹ b✝ i = p
    --> Own : ∀ l < i, X (p - i + l) = slot c j s✝ h u✝ v✝ a✝¹ b✝ l;  H✝ : True → Slot j s✝ h a✝¹ b✝ i
    --> x✝ : a < D s 0 0  ⊢ inner (s - 1) o ((2 * a + 1) / 2) b l = Val s u v (1, a) (l, b)
    obtain _ | s := s; /-> r✝ : Rep j s o✝ u✝ v✝;  hp : adr F j (2 * s + h) o✝ a✝¹ b✝ i = p;  Own : ∀ l < i, X (p - i + l) = slot c j s h u✝ v✝ a✝¹ b✝ l;  hq : 2 * s + h = q;  H✝ : True → Slot j s h a✝¹ b✝ i;  r : Rep j 0 o u v;  H : 2 * 0 < q ∧ 0 % 3 = 2 ∧ b < D 0 1 0 ∧ R = 1 ∧ l ≤ 1;  x✝ : a < D 0 0 0  ⊢ inner (0 - 1) o ((2 * a + 1) / 2) b l = Val 0 u v (1, a) (l, b) -/ omega
    --> r : Rep j (s + 1) o u v;  H : 2 * (s + 1) < q ∧ (s + 1) % 3 = 2 ∧ b < D (s + 1) 1 0 ∧ R = 1 ∧ l ≤ 1
    --> x✝ : a < D (s + 1) 0 0  ⊢ inner (s + 1 - 1) o ((2 * a + 1) / 2) b l = Val (s + 1) u v (1, a) (l, b)
    rw [Nat.mul_add_div two_pos]; /-> ⊢ inner (s + 1 - 1) o (a + 1 / 2) b l = Val (s + 1) u v (1, a) (l, b) -/ exact Inner (s := s) r (by omega)
  have Pre {s o u v a b t l} (hs : 2 * s + 1 < q) (r : Rep j s o u v) (H : a < D s 0 2 ∧ b < D s 1 2 ∧ t ≤ R ∧ l ≤ 1) : pre_ s o a b t l = pre c j s u v a b t l := by
    unfold pre_; split
    --> h✝ : s % 3 < 2  ⊢ right s o a b t l = pre c j s u v a b t l
    · exact Right r (by omega) _ _ H.2.2.1 H.2.2.2
    --> h✝ : ¬s % 3 < 2
    --> ⊢ (if l = 0 then X (adr F j (2 * s + t) o a b (1 - t)) else if t = 0 then leg s 1 1 b (adr F j (2 * s) o a 0 1) 1 (band_S j (2 * s) 2) else both s o a b) = pre c j s u v a b t l
    have d (h) := (V.dims (j := j) (h := h) s).2.2 (by omega) (by omega)
    --> d : ∀ (h : ℕ), D s h 2 = D s h 0
    have := d 0; have := d 1
    --> this✝ : D s 0 2 = D s 0 0;  this : D s 1 2 = D s 1 0
    obtain rfl | rfl : t = 0 ∨ t = 1 := by omega
    --> ⊢ (if l = 0 then X (adr F j (2 * s + 0) o a b (1 - 0)) else if 0 = 0 then … else both s o a b) = pre c j s u v a b 0 l
    all_goals obtain rfl | rfl : l = 0 ∨ l = 1 := by omega
    --> H : a < D s 0 2 ∧ b < D s 1 2 ∧ 0 ≤ R ∧ 0 ≤ 1  ⊢ (if 0 = 0 then … else …) = pre c j s u v a b 0 0
    · rw [pre, Prog.pre, bil, V.act_idle (by omega), V.act_idle (by omega)]; /-> ⊢ … = Val s u v (0, a) (0, b) -/ exact (Get s 0 a b 1 r (by omega) rfl).trans (if_neg ‹_›)
    --> H : a < D s 0 2 ∧ b < D s 1 2 ∧ 0 ≤ R ∧ 1 ≤ 1  ⊢ (if 1 = 0 then … else …) = pre c j s u v a b 0 1
    · rw [pre, Prog.pre, bil, V.act_idle (by omega)]
      --> ⊢ … = avg ((Act 1) s 1 b) fun b => Val s u v (0, a) b
      exact Leg (by omega) fun p _ => (Get s 0 a p.2 (p.1 + 1) r (by omega) (by unfold adr; ring_nf!)).trans (if_neg ‹_›)
    --> H : a < D s 0 2 ∧ b < D s 1 2 ∧ 1 ≤ R ∧ 0 ≤ 1
    --> ⊢ (if 0 = 0 then X (adr F j (2 * s + 1) o a b (1 - 1)) else if 1 = 0 then … else both s o a b) = pre c j s u v a b 1 0
    · rw [pre, Prog.pre, bil, avg_comm, V.act_idle (by omega)]; /-> ⊢ … = avg ((Act 0) s 1 a) fun a => Val s u v a (0, b) -/ exact (Get s 1 a b 0 r (by omega) rfl).trans (if_neg ‹_›)
    --> H : a < D s 0 2 ∧ b < D s 1 2 ∧ 1 ≤ R ∧ 1 ≤ 1
    --> ⊢ (if 1 = 0 then X (adr F j (2 * s + 1) o a b (1 - 1)) else if 1 = 0 then … else both s o a b) = pre c j s u v a b 1 1
    change both .. = _; unfold both; extract_lets _ x f term
    --> x f : ℕ;  term : ℕ → ℝ
    --> ⊢ ∑ i_ ∈ range (flip (len c) r_✝ (2 * D s 1 0)), term (flip (col c) r_✝ i_) = pre c j s u v a b 1 1
    refine (act_sparse (by omega) term fun b _ => ⟨(if_pos (by simp)).trans ((Mul ..).trans (congrArg _ ?_)), (if_neg (by simp)).trans (congrArg _ ?_)⟩).trans (avg_comm ..)
    --> hp : adr F j (2 * s✝ + h) o✝ a✝ b✝¹ i = p
    --> Own : ∀ l < i, X (p - i + l) = slot c j s✝ h u✝ v✝ a✝ b✝¹ l;  H✝ : True → Slot j s✝ h a✝ b✝¹ i
    --> H : a < D s 0 2 ∧ b✝ < D s 1 2 ∧ 1 ≤ R ∧ 1 ≤ 1;  x✝ : b < D s 1 0
    --> ⊢ X (x + 2 * b / 2 * f) = avg ((Act 0) s 1 a) fun b_1 => Val s u v b_1 (0, b)
    · exact (Get s 1 a b 0 r (by omega) (by simp [x, f, adr]; ring)).trans (if_neg ‹_›)
    --> hp : adr F j (2 * s✝ + h) o✝ a✝ b✝¹ i = p
    --> Own : ∀ l < i, X (p - i + l) = slot c j s✝ h u✝ v✝ a✝ b✝¹ l;  H✝ : True → Slot j s✝ h a✝ b✝¹ i
    --> H : a < D s 0 2 ∧ b✝ < D s 1 2 ∧ 1 ≤ R ∧ 1 ≤ 1;  x✝ : b < D s 1 0
    --> ⊢ left s o a ((2 * b + 1) / 2) 1 = avg ((Act 0) s 1 a) fun b_1 => Val s u v b_1 (1, b)
    · rw [Nat.mul_add_div two_pos]; /-> ⊢ left s o a (b + 1 / 2) 1 = avg ((Act 0) s 1 a) fun b_1 => Val s u v b_1 (1, b) -/ exact Left r (by omega)
  have Turn {s u v a b} (H : 2 * s + 1 < q ∧ u < D s 0 1 ∧ v < D s 1 1 ∧ a < D s 0 2 ∧ b < D s 1 2) (i) (hi : i < 2 * R + 2) :
      turn s u v a b i = pre c j s u v a b (i / 2) (i % 2) := by
    have o := V.orbit j14 c s 2 u v a b; dsimp only at o
    --> r : Rep j s✝ o✝ u✝ v✝;  hp : adr F j (2 * s✝ + h) o✝ a✝ b✝ i✝ = p
    obtain ⟨r, _, e⟩ := o (by omega)
    --> r : Rep j s (band_rank (band_Y j) (D s 1 1) (eng_act (band_move (band_Y j) (D s 0 1) (D s 1 1) u v) (D s 0 1) u v) (eng_act (band_move (band_Y j) (D s 0 1) (D s 1 1) u v) (D s 1 1) v u)) (eng_act (band_move (band_Y j) (D s 0 1) (D s 1 1) u v) (D s 0 1) u v) (eng_act (band_move (band_Y j) (D s 0 1) (D s 1 1) u v) (D s 1 1) v u)
    --> left✝ : eng_act (band_move (band_Y j) (D s 0 1) (D s 1 1) u v) (D s 0 2) a b < D s 0 2 ∧ eng_act (band_move (band_Y j) (D s 0 1) (D s 1 1) u v) (D s 1 2) b a < D s 1 2 ∧ (band_move (band_Y j) (D s 0 1) (D s 1 1) u v < 2 ∨ 7 ≤ j)
    exact (Pre H.1 r (by split <;> omega)).trans (e ..)
  have H := H trivial
  --> H : Slot j s h a b i
  unfold entry slot; rw [show q / 2 = s by omega]
  obtain ⟨-, hb, hi, ⟨rfl, ha, hi'⟩ | ⟨rfl, ha, _⟩⟩ := H; swap
  --> hb : b < D s 1 0;  hi : s % 3 < 2 → i < 2 * R + 2;  hp : adr F j (2 * s + 1) o a b i = p
  --> Own : ∀ l < i, X (p - i + l) = slot c j s 1 u v a b l;  hq : 2 * s + 1 = q
  --> H : True → Slot j s 1 a b i;  ha : a < D s 0 2;  right✝ : s % 3 = 2 → i < R  ⊢ (long)
  · simp only [show q % 2 = 1 by omega, one_ne_zero, ↓reduceIte]; split_ifs <;> try omega
    --> h✝¹ : q % 6 = 5;  h✝ : ¬s % 3 < 2  ⊢ left s o a b 0 = half c j s u v a 1 (0, b)
    · exact Left r (by omega)
    --> h✝² : ¬q % 6 = 5;  h✝¹ : ¬q % 6 = 4;  h✝ : s % 3 < 2
    --> ⊢ leg s 0 (i / 2) a (adr F j (q - 1) o 0 b (i % 2)) 2 (band_S j (q - 1) 1) = half c j s u v a (i / 2) (i % 2, b)
    exact Leg (by omega) fun (t, a) _ => (Get s 0 a b (2 * t + i % 2) r (by omega) (by simp [← hq, adr]; ring)).trans ((if_pos ‹_›).trans (by simp [Nat.mul_add_div]))
  --> hb : b < D s 1 0;  hi : s % 3 < 2 → i < 2 * R + 2;  hp : adr F j (2 * s + 0) o a b i = p
  --> Own : ∀ l < i, X (p - i + l) = slot c j s 0 u v a b l;  hq : 2 * s + 0 = q
  --> H : True → Slot j s 0 a b i;  ha : a < D s 0 0;  hi' : s % 3 = 2 → i < 3  ⊢ (long)
  simp only [show q % 2 ≠ 1 ∧ q % 6 ≠ 5 ∧ (q % 6 = 4 ↔ ¬s % 3 < 2) by omega, ↓reduceIte, ite_not, start, r.2.2.2]
  obtain _ | s := s
  --> r : Rep j 0 o u v;  hb : b < D 0 1 0;  hi : 0 % 3 < 2 → i < 2 * R + 2
  --> hp : adr F j (2 * 0 + 0) o a b i = p;  Own : ∀ l < i, X (p - i + l) = slot c j 0 0 u v a b l
  --> hq : 2 * 0 + 0 = q;  H : True → Slot j 0 0 a b i;  ha : a < D 0 0 0;  hi' : 0 % 3 = 2 → i < 3
  --> ⊢ (long)
  · simp +decide only [eng_f_eq, ↓reduceIte]; refine if_congr (by simp only; omega) ?_ rfl; /-> ⊢ band_base (13 - j) (↑((chain (band_A (band_side j 0))).f a) + ↑((chain (band_P (band_J (band_side j 0)))).f u)) (↑((chain (band_A (band_side j 1))).f b) + ↑((chain (band_P (band_J (band_side j 1)))).f v)) = rexp (P.y 0 * psi P.c (↑((P.A (band_side j 0)).f (i / 2, a).2) + ↑((P.J (band_side j 0)).P.f u)) (↑((P.A (band_side j 1)).f (i % 2, b).2) + ↑((P.J (band_side j 1)).P.f v))) -/ simp [band_base, psi, prog, jet]
  --> r : Rep j (s + 1) o u v;  hb : b < D (s + 1) 1 0;  hi : (s + 1) % 3 < 2 → i < 2 * R + 2
  --> hp : adr F j (2 * (s + 1) + 0) o a b i = p
  --> Own : ∀ l < i, X (p - i + l) = slot c j (s + 1) 0 u v a b l;  hq : 2 * (s + 1) + 0 = q
  --> H : True → Slot j (s + 1) 0 a b i;  ha : a < D (s + 1) 0 0;  hi' : (s + 1) % 3 = 2 → i < 3  ⊢ (long)
  have ⟨hu, hv, _⟩ := r
  --> hu : u < D (s + 1) 0 1;  hv : v < D (s + 1) 1 1
  --> right✝ : o < band_count (band_Y j) (D (s + 1) 0 1) (D (s + 1) 1 1) ∧ band_fst (band_Y j) (D (s + 1) 1 1) o = u ∧ band_snd (band_Y j) (D (s + 1) 1 1) o = v
  --> ⊢ (long)
  have d (h) := V.dims (j := j) (h := h) s
  --> d : ∀ (h : ℕ), (s % 3 = 1 → D (s + 1) h 0 = D s h 2 ∧ D (s + 1) h 1 = D s h 1) ∧ (s % 3 ≠ 1 → D (s + 1) h 0 = D s h 1 ∧ D (s + 1) h 1 = D s h 2) ∧ (s % 3 = 2 → s ≤ 3 * eng_K 0 → D s h 2 = D s h 0)
  --> ⊢ (long)
  obtain e | e | e : s % 3 = 0 ∧ (s + 1) % 3 = 1 ∨ s % 3 = 1 ∧ (s + 1) % 3 = 2 ∨ s % 3 = 2 ∧ (s + 1) % 3 = 0 := by omega
  all_goals simp [e, fun h => (d h).1, fun h => (d h).2.1, val_succ] at hu hv ha hb hi hi' ⊢
  --> hu : u < D s 0 2;  hv : v < D s 1 2;  ha : a < D s 0 1;  hb : b < D s 1 1;  hi : i < 2 * R + 2
  --> hi' : True  ⊢ turn s a b u v i = pre c j s a b u v (i / 2) (i % 2)
  · exact Turn (by omega) i hi
  --> e : s % 3 = 1 ∧ (s + 1) % 3 = 2;  hu : u < D s 0 1;  hv : v < D s 1 1;  ha : a < D s 0 2
  --> hb : b < D s 1 2;  hi : True;  hi' : i < 3
  --> ⊢ thick s o a b i = if i = 0 then φ₁ (eng_Y (2 * s / 3)) (eng_Y (2 * s / 3 + 1)) (pre c j s u v a b 0 0) else post (eng_Y (2 * s / 3)) (eng_Y (2 * s / 3 + 1)) (pre c j s u v a b) 0 (i - 1)
  · have := @Right s o u v a b (by simpa only [Rep, (d _).1 e.1] using r) (by omega) 0
    --> this : ∀ (l : ℕ), 0 ≤ R → l ≤ 1 → right s o a b 0 l = pre c j s u v a b 0 l
    have w := Own 0; rw [add_zero] at w
    --> w : 0 < i → X (p - i) = slot c j (s + 1) 0 u v a b 0
    interval_cases i <;> simp [thick, this, Mul, w, slot, e, post, m_eq, φ₀, φ₁, div_eq_mul_inv,
      show eng_Y (2 * s / 3 + 1) ≠ 0 from (V.valid c 0).y _ (by simp only [prog]; omega), mul_comm (pre ..)]
  --> e : s % 3 = 2 ∧ (s + 1) % 3 = 0;  hu : u < D s 0 2;  hv : v < D s 1 2;  ha : a < D s 0 1
  --> hb : b < D s 1 1;  hi : i < 2 * R + 2;  hi' : True
  --> ⊢ thin s a b u v i = post (eng_Y (2 * s / 3)) (eng_Y (2 * s / 3 + 1)) (pre c j s a b u v) (i / 2) (i % 2)
  have t := @Turn s a b u v (by omega)
  --> t : ∀ i < 2 * R + 2, turn s a b u v i = pre c j s a b u v (i / 2) (i % 2)
  have z := @pre_pos c j s a b u v V (by omega)
  --> z : 0 < pre c j s a b u v 0 0
  have y : eng_Y (2 * s / 3) ≠ 0 := (V.valid c 0).y _ (by simp only [prog]; /-> ⊢ 2 * s / 3 < 2 * eng_K 0 -/ omega)
  have w := Own 0; rw [add_zero] at w
  --> w : 0 < i → X (p - i) = slot c j (s + 1) 0 u v a b 0
  have : i < 4 := by omega
  simp only [thin, t i hi, t 0 (by omega), Mul, m_eq]
  interval_cases i <;> by_cases q : eng_Y (2 * s / 3 + 1) = 0 <;> simp [w, Own, slot, e, q, val_succ, post, φ₂, φ₀, φ₁_eq z, co, -mul_eq_mul_right_iff] <;> field_simp

end Ok

end
end CS.Band.Pass

end

section -- Fix.Stage


/-! The true values of a stage, and their range. -/

namespace CS.Fix
open Finset Real Trial Eng Numerics Band Pass
noncomputable section
set_option maxHeartbeats 400000
set_option quotPrecheck false

def Mean (n : ℕ) (E : (ℕ → ℝ) → ℝ) : Prop := (∀ t, (E fun _ => t) = t) ∧ ∀ f g e, (∀ x < n, f x ≤ e * g x) → E f ≤ e * E g

/-- The bounds on a function of two nodes of the jets. -/
def Sq (y : ℝ) (n m : ℕ) (g : ℕ → ℕ → ℝ) : Prop := ∀ a < n, ∀ b < m, g a b ∈ Set.Icc 1 (exp (3 * y)) ∧ (∀ x < n, g x b ≤ exp y * g a b) ∧ ∀ x < m, g a x ≤ exp y * g a b

section
variable {n m l : ℕ} {E : (ℕ → ℝ) → ℝ} {f : ℕ → ℝ} {g : ℕ → ℕ → ℝ} {y z : ℝ}

theorem psi_le {a b} (c d) (h : |y - a| ≤ c) (h' : |z - b| ≤ d) : psi n y z ≤ (c + d) / 2 + psi n a b := by
  have : |y - z| ≤ c + d + |a - b| ∧ |y + z| ≤ c + d + |a + b| := by
    simp only [abs_le] at *; /-> h : -c ≤ y - a ∧ y - a ≤ c;  h' : -d ≤ z - b ∧ z - b ≤ d  ⊢ (-(c + d + |a - b|) ≤ y - z ∧ y - z ≤ c + d + |a - b|) ∧ -(c + d + |a + b|) ≤ y + z ∧ y + z ≤ c + d + |a + b| -/ and_intros <;> linarith [abs_le.1 (le_refl |a - b|), abs_le.1 (le_refl |a + b|)]
  rw [psi, psi, ← add_div]; split <;> grw [this.1]; /-> h✝ : ¬n = 0  ⊢ max (c + d + |a - b|) (|y + z| - 2) / 2 ≤ (c + d + max |a - b| (|a + b| - 2)) / 2 -/ grw [this.2, add_sub_assoc, max_add_add_left]

theorem Mean.ge (H : Mean n E) (h : ∀ x < n, y ≤ z * f x) : y ≤ z * E f := H.1 y ▸ H.2 _ _ _ h

theorem Mean.mem (H : Mean n E) (h : ∀ x < n, f x ∈ Set.Icc y z) : E f ∈ Set.Icc y z :=
  ⟨one_mul (E f) ▸ H.ge (by simpa using (h · · |>.1)), by simpa [H.1] using H.2 f (fun _ => z) 1 (by simpa using (h · · |>.2))⟩

theorem Sq.mix {g : ℕ → _} (H : Mean l E) (h : ∀ x < l, Sq y n m (g x)) : Sq y n m fun a b => E (g · a b) := fun a ha b hb =>
  have h (x hx) := h x hx a ha b hb
  ⟨H.mem (h · · |>.1), fun x hx => H.2 _ _ _ (h · · |>.2.1 x hx), fun x hx => H.2 _ _ _ (h · · |>.2.2 x hx)⟩

theorem Sq.swap (h : Sq y n m g) : Sq y m n fun a b => g b a := fun a ha b hb => (h b hb a ha).imp_right .symm

theorem Sq.left {E : ℕ → _} (H : ∀ a < l, Mean n (E a)) (h : Sq y n m g) : Sq y l m fun a b => E a (g · b) := fun a ha b hb =>
  have h (x hx) := h x hx b hb; have A := H a ha
  ⟨A.mem (h · · |>.1), fun x hx => ((H x hx).mem fun x hx => ⟨(h x hx).1.1, A.ge (h · · |>.2.1 x hx)⟩).2, fun x hx => A.2 _ _ _ (h · · |>.2.2 x hx)⟩

theorem Sq.pow (hy : 0 < y) (hz : 0 < z) (h : Sq y n m g) : Sq z n m fun a b => φ₀ y z (g a b) := fun a ha b hb => by
  --> ⊢ (fun a b => φ₀ y z (g a b)) a b ∈ Set.Icc 1 (rexp (3 * z)) ∧ (∀ x < n, (fun a b => φ₀ y z (g a b)) x b ≤ rexp z * (fun a b => φ₀ y z (g a b)) a b) ∧ ∀ x < m, (fun a b => φ₀ y z (g a b)) a x ≤ rexp z * (fun a b => φ₀ y z (g a b)) a b
  have p (a b ha hb) := one_pos.trans_le (h a ha b hb).1.1
  --> p : ∀ (a b : ℕ), a < n → b < m → 0 < g a b
  obtain ⟨⟨l, u⟩, A, B⟩ := h a ha b hb
  --> l : 1 ≤ g a b;  u : g a b ≤ rexp (3 * y);  A : ∀ x < n, g x b ≤ rexp y * g a b
  --> B : ∀ x < m, g a x ≤ rexp y * g a b
  simp +contextual only [φ₀_eq hy.ne', p, ha, hb, kap, if_neg hz.ne', ← exp_add, exp_le_exp]
  --> ⊢ rexp (z * (log (g a b) / y)) ∈ Set.Icc 1 (rexp (3 * z)) ∧ (∀ x < n, z * (log (g x b) / y) ≤ z + z * (log (g a b) / y)) ∧ ∀ x < m, z * (log (g a x) / y) ≤ z + z * (log (g a b) / y)
  refine ⟨⟨by grw [← l]; simp, exp_le_exp.2 ?_⟩, fun x hx => ?_, fun x hx => ?_⟩ <;> [grw [u]; grw [A x hx]; grw [B x hx]] <;>
    simp [log_mul, (p a b ha hb).ne', *] <;> exact le_of_eq (by field)

end

variable (c : ℕ → ℝ) (j q s h d e u v a b i : ℕ)

local notation "P" => prog c (min (13 - j) 1)
local notation "D" => band_D j
local notation "Val" => Prog.val P (band_side j 0) (band_side j 1)

def tru : ℝ := if q % 2 = 0 then Val (q / 2) u v (i / 2, a) (i % 2, b) else Pass.half c j (q / 2) u v a (i / 2) (i % 2, b)

/-- After the leg of stage `q`. -/
def legs : ℝ := if q % 2 = 0 then Pass.half c j (q / 2) u v a (i / 2) (i % 2, b) else Pass.pre c j (q / 2) u v a b (i / 2) (i % 2)

/-- The same, with the indices of stage `q + 1`. -/
def turned := if q % 2 = 0 ∨ q % 6 = 3 then legs c j q u v a b else legs c j q a b u v

def active := if s % 3 = 0 then band_A (band_side j h) else band_P (band_J (band_side j h))

def mean (f : ℕ → ℝ) := (chain (active j s h)).ex (2 * s / 3) a f

def Bd (f : ℕ → ℕ → ℕ → ℕ → ℝ) : Prop := letI S := Sq (eng_Y (2 * s / 3))
  if s % 3 = 0 then ∀ a < D s 0 d, ∀ b < D s 1 e, S (D s 0 1) (D s 1 1) (f · · a b) else ∀ u < D s 0 1, ∀ v < D s 1 1, S (D s 0 d) (D s 1 e) (f u v)

structure Base : Prop extends Pass.Ok where
  fix : fix_ok = 1
  anti : ∀ k < 2 * eng_K 0, 0 < eng_Y k ∧ eng_Y (k + 1) < eng_Y k

variable {c j q s h d e u v a b i}

def powered (k) (G : ℕ → ℝ) (i : ℕ) := post (eng_Y k) (eng_Y (k + 1)) (fun t l => G (2 * t + l)) (i / 2) (i % 2)

theorem tru_succ : tru c j (q + 1) u v a b = (if q % 6 = 3 ∨ q % 6 = 5 then powered (fix_k q) else id) (turned c j q u v a b) := by
  have : (q % 6 = 3 ↔ q % 2 = 1 ∧ q / 2 % 3 = 1) ∧ (q % 6 = 5 ↔ q % 2 = 1 ∧ q / 2 % 3 = 2) := by omega
  obtain e | ⟨e, f | f | f⟩ : q % 2 = 0 ∧ (q + 1) % 2 = 1 ∧ (q + 1) / 2 = q / 2 ∨
    (q % 2 = 1 ∧ (q + 1) % 2 = 0 ∧ (q + 1) / 2 = q / 2 + 1) ∧ (q / 2 % 3 = 0 ∨ q / 2 % 3 = 1 ∨ q / 2 % 3 = 2) := by omega
  all_goals ext; simp [tru, turned, legs, val_succ, powered, post, fix_k, *]

theorem leg_eq : ((prog c i).leg (band_side j h) s).P = chain (active j s h) := by unfold Prog.leg active; /-> ⊢ (if s % 3 = 0 then { «P» := (prog c i).A (band_side j h), ω := ((prog c i).A (band_side j h)).p, d := 0 } else (prog c i).J (band_side j h)).P = chain (if s % 3 = 0 then band_A (band_side j h) else band_P (band_J (band_side j h))) -/ split <;> rfl

theorem active_n : eng_n (active j s h) (2 * s / 3) = D s h 0 := ((prog 0 0).dim_zero.trans (by rw [leg_eq]; rfl)).symm

theorem pre_eq : Pass.pre c j s u v a b d e = avg ((P).act (band_side j 1) s e b) (Pass.half c j s u v a d) := by rw [Pass.pre, Prog.pre, bil, avg_comm]; /-> ⊢ (avg (P.act (band_side j 1) s e b) fun b => avg (P.act (band_side j 0) s d a) fun a => Val s u v a b) = … -/ rfl

namespace Base
variable (B : Base)
include B

theorem row (hs : s < 3 * eng_K 0) (ha : a < D s h 2) : a < eng_n (active j s h) (2 * s / 3 + 1) ∧ (chain (active j s h)).Row (2 * s / 3) a := by
  have V := B.valid 0 (min (13 - j) 1); have l := ha.trans_eq (V.dim_two hs.le); have C := V.chain (band_side j h) s
  --> V : (prog 0 (min (13 - j) 1)).Valid
  --> l : a < ((prog 0 (min (13 - j) 1)).leg (band_side j h) s).P.n (2 * s / 3 + 1)
  --> C : ((prog 0 (min (13 - j) 1)).leg (band_side j h) s).P.Valid (2 * (prog 0 (min (13 - j) 1)).K)
  rw [leg_eq] at l C; /-> l : a < (chain (active j s h)).n (2 * s / 3 + 1);  C : (chain (active j s h)).Valid (2 * (prog 0 (min (13 - j) 1)).K) -/ exact ⟨l, C.row _ (by simp only [prog]; omega) a l⟩

theorem act (hs : s < 3 * eng_K 0) (ha : a < D s h 2) (t g) (hj : t = 0 ∨ t = 1 ∧ band_J (band_side j h) ≠ 2) : letI k := 2 * s / 3
    avg ((P).act (band_side j h) s t a) g = mean j s h a (g ⟨t, ·⟩) +
      if t = 0 ∨ s % 3 = 0 ∨ band_R (band_side j h) = 0 then 0 else ∑ b ∈ range (eng_n (active j s h) k), src c 0 k a b * g (0, b) := by
  obtain ⟨l, r⟩ := B.row hs ha
  --> l : a < eng_n (active j s h) (2 * s / 3 + 1);  r : (chain (active j s h)).Row (2 * s / 3) a
  rw [mean, r.dense]
  --> ⊢ avg (P.act (band_side j h) s t a) g = ∑ c ∈ range ((chain (active j s h)).n (2 * s / 3)), (chain (active j s h)).p (2 * s / 3) a c * g (t, c) + …
  obtain rfl | ⟨rfl, n⟩ := hj
  --> ⊢ avg (P.act (band_side j h) s 0 a) g = ∑ c ∈ …, … * g (0, c) + if 0 = 0 ∨ … then 0 else …
  · simp [Prog.act, Jet.row, leg_eq]
  --> n : band_J (band_side j h) ≠ 2
  --> ⊢ avg (P.act (band_side j h) s 1 a) g = ∑ c ∈ …, … * g (1, c) + if 1 = 0 ∨ … then 0 else …
  by_cases e : s % 3 = 0 <;> simp [Prog.act, Prog.leg, Jet.row, active, e, prog, jet] at l ⊢
  --> e : ¬s % 3 = 0;  l : a < eng_n (band_P (band_J (band_side j h))) (2 * s / 3 + 1)  ⊢ (long)
  rw [add_comm]; congr 1
  --> ⊢ ∑ b ∈ range (eng_n (band_P (band_J (band_side j h))) (2 * s / 3)), band_lift (band_J (band_side j h)) (2 * s / 3) a b * g (1, b) = ∑ x ∈ range (eng_n (band_P (band_J (band_side j h))) (2 * s / 3)), (chain (band_P (band_J (band_side j h)))).p (2 * s / 3) a x * g (1, x)
  · exact sum_congr rfl fun b hb => by
      --> b : ℕ;  hb : b ∈ range (eng_n (band_P (band_J (band_side j h))) (2 * s / 3))
      --> ⊢ … = … (2 * s / 3) a b * g (1, b)
      rw [p_eq, of_test (((of_test B.fix).2.2.2.1 _ (Nat.lt_succ_of_le (by omega)) _ (by grind only [band_J])).resolve_left n) a l b (mem_range.1 hb)]
  --> ⊢ ∑ b ∈ range (eng_n (band_P (band_J (band_side j h))) (2 * s / 3)), src c (band_J (band_side j h)) (2 * s / 3) a b * g (0, b) = if band_R (band_side j h) = 0 then 0 else ∑ x ∈ range (eng_n (band_P (band_J (band_side j h))) (2 * s / 3)), src c 0 (2 * s / 3) a x * g (0, x)
  obtain e | e : band_R (band_side j h) = 0 ∧ band_J (band_side j h) ≠ 0 ∨ band_R (band_side j h) = 1 ∧ band_J (band_side j h) = 0 := by grind only [band_R, band_J]
  all_goals simp [e, src, band_rows, n]

theorem bd_legs (hs : s < 3 * eng_K 0) (H : Bd j s 0 0 fun u v a b => Val s u v (0, a) (0, b)) :
    (Bd j s 2 0 fun u v a b => Pass.half c j s u v a 0 (0, b)) ∧ Bd j s 2 2 (Pass.pre c j s · · · · 0 0) := by
  let E (h a) (f : ℕ → ℝ) := avg ((P).act (band_side j h) s 0 a) (f ·.2)
  have M (h a) (ha : a < D s h 2) : Mean (D s h 0) (E h a) := by
    have r := (B.row hs ha).2
    --> r : (chain (active j s h)).Row (2 * s / 3) a
    simpa [Mean, E, B.act hs ha, mean, r.const, ← active_n] using fun f (g : ℕ → ℝ) e l => (r.mono (g := f) (g' := (e * g ·)) l).trans_eq (by simp [Chain.ex, mul_sum, mul_left_comm])
  have e (h a g) : avg ((P).act (band_side j h) s 0 a) g = E h a (g ⟨0, ·⟩) := by simp [E, Prog.act, Jet.row]
  clear_value E
  have l (u v a b) : Pass.half c j s u v a 0 (0, b) = _ := e 0 a (Val s u v · (0, b))
  --> l : ∀ (u v a b : ℕ), Pass.half c j s u v a 0 (0, b) = E 0 a fun x => Val s u v (0, x) (0, b)
  have r (u v a b) := pre_eq.trans (e 1 b (Pass.half c j s u v a 0))
  --> r : ∀ (u v a b : ℕ), pre c j s u v a b 0 0 = E 1 b fun x => Pass.half c j s u v a 0 (0, x)
  refine (and_iff_left_of_imp fun H => ?_).2 ?_ <;> [simp only [r]; simp only [l]] <;> unfold Bd at H ⊢ <;> split_ifs at H ⊢ <;> intro a ha b hb
  --> h✝ : s % 3 = 0
  --> H : ∀ a < D s 0 2, ∀ b < D s 1 0, Sq (eng_Y (2 * s / 3)) (D s 0 1) (D s 1 1) fun x1 x2 => (fun u v a b => Pass.half c j s u v a 0 (0, b)) x1 x2 a b
  --> a : ℕ;  ha : a < D s 0 2;  b : ℕ;  hb : b < D s 1 2
  --> ⊢ Sq (eng_Y (2 * s / 3)) (D s 0 1) (D s 1 1) fun x1 x2 => (fun x1 x2 x3 x4 => E 1 x4 fun x => Pass.half c j s x1 x2 x3 0 (0, x)) x1 x2 a b
  exacts [.mix (M 1 b hb) (H a ha), ((H a ha b hb).swap.left (M 1)).swap, .mix (M 0 a ha) (H · · b hb), (H a ha b hb).left (M 0)]

variable (hj : 7 ≤ j ∧ j < 14)
include hj

theorem job : fix_job j = 1 := ((of_test B.fix).2.2.2.2 j hj.2).resolve_left hj.1.not_gt

theorem bd_val (hs : s < 3 * eng_K 0) : Bd j s 0 0 fun u v a b => Val s u v (0, a) (0, b) := by
  induction s with
  | zero =>
    --> hs : 0 < 3 * eng_K 0  ⊢ Bd j 0 0 0 fun u v a b => Val 0 u v (0, a) (0, b)
    intro a ha b hb u hu v hv
    --> a : ℕ;  ha : a < D 0 0 0;  b : ℕ;  hb : b < D 0 1 0;  u : ℕ;  hu : u < D 0 0 1;  v : ℕ
    --> hv : v < D 0 1 1  ⊢ (long)
    have y := (B.anti 0 (by omega)).1
    --> y : 0 < eng_Y 0  ⊢ (long)
    have f (h hh) := of_test ((of_test (B.job hj)).1 h hh)
    --> f : ∀ h < 2, (∀ a_ < eng_n (band_A (band_side j h)) 0, eng_h (band_A (band_side j h)) a_ ≤ 4) ∧ ∀ a_ < eng_n (band_P (band_J (band_side j h))) 0, |eng_f (band_P (band_J (band_side j h))) a_| ≤ 1
    --> ⊢ (long)
    obtain ⟨A, U⟩ := f 0 two_pos; obtain ⟨C, V⟩ := f 1 one_lt_two
    --> A : ∀ a_ < eng_n (band_A (band_side j 0)) 0, eng_h (band_A (band_side j 0)) a_ ≤ 4
    --> U : ∀ a_ < eng_n (band_P (band_J (band_side j 0))) 0, |eng_f (band_P (band_J (band_side j 0))) a_| ≤ 1
    --> C : ∀ a_ < eng_n (band_A (band_side j 1)) 0, eng_h (band_A (band_side j 1)) a_ ≤ 4
    --> V : ∀ a_ < eng_n (band_P (band_J (band_side j 1))) 0, |eng_f (band_P (band_J (band_side j 1))) a_| ≤ 1
    --> ⊢ (long)
    have t {c a} (h : eng_h c a ≤ 4) : |eng_f c a| ≤ 2 := by simpa [eng_f, abs_le, two_add_two_eq_four]
    replace A := t (A a ha); replace C := t (C b hb)
    --> A : |eng_f (band_A (band_side j 0)) a| ≤ 2;  C : |eng_f (band_A (band_side j 1)) b| ≤ 2  ⊢ (long)
    simp only [Prog.val, and_self, if_true, Set.mem_Icc, ← exp_add, exp_le_exp, one_le_exp_iff, mul_zero, Nat.zero_div, prog, jet, ← eng_f_eq,
      mul_comm (3 : ℝ), ← mul_one_add, mul_le_mul_iff_right₀ y, mul_nonneg_iff_of_pos_left y]
    refine ⟨⟨by unfold psi; positivity, (psi_le (a := 0) (b := 0) 3 3 ?_ ?_).trans (by simp [psi])⟩,
      fun x h => (psi_le 2 0 ?_ (by rw [sub_self, abs_zero])).trans (add_le_add (by simp) le_rfl),
      fun x h => (psi_le 0 2 (by rw [sub_self, abs_zero]) ?_).trans (add_le_add (by simp) le_rfl)⟩ <;> simp only [sub_zero, add_sub_add_left_eq_sub] <;>
      [grw [abs_add_le, A, U u hu]; grw [abs_add_le, C, V v hv]; grw [abs_sub, U x h, U u hu]; grw [abs_sub, V x h, V v hv]] <;> norm_num
  | succ s ih =>
    --> ih : s < 3 * eng_K 0 → Bd j s 0 0 fun u v a b => Val s u v (0, a) (0, b);  hs : s + 1 < 3 * eng_K 0
    --> ⊢ Bd j (s + 1) 0 0 fun u v a b => Val (s + 1) u v (0, a) (0, b)
    have H := (B.bd_legs (by omega) (ih (by omega))).2
    --> H : Bd j s 2 2 fun x1 x2 x3 x4 => pre c j s x1 x2 x3 x4 0 0
    have d (h) := B.dims (j := j) (h := h) s
    --> d : ∀ (h : ℕ), (s % 3 = 1 → D (s + 1) h 0 = D s h 2 ∧ D (s + 1) h 1 = D s h 1) ∧ (s % 3 ≠ 1 → D (s + 1) h 0 = D s h 1 ∧ D (s + 1) h 1 = D s h 2) ∧ (s % 3 = 2 → s ≤ 3 * eng_K 0 → D s h 2 = D s h 0)
    obtain e | e | e : letI k := 2 * (s + 1) / 3; s % 3 = 0 ∧ (s + 1) % 3 = 1 ∧ k = 2 * s / 3 ∨
      s % 3 = 1 ∧ (s + 1) % 3 = 2 ∧ k = 2 * s / 3 + 1 ∨ s % 3 = 2 ∧ (s + 1) % 3 = 0 ∧ k = 2 * s / 3 + 1 := by clear * -; lia
    all_goals simp [Bd, e, fun h => (d h).1, fun h => (d h).2.1, val_succ, post] at H ⊢
    --> H : ∀ a < D s 0 2, ∀ b < D s 1 2, Sq (eng_Y (2 * s / 3)) (D s 0 1) (D s 1 1) fun x1 x2 => pre c j s x1 x2 a b 0 0
    --> ⊢ ∀ u < D s 0 2, ∀ v < D s 1 2, Sq (eng_Y (2 * s / 3)) (D s 0 1) (D s 1 1) fun a b => pre c j s a b u v 0 0
    exact H
    --> e : s % 3 = 1 ∧ (s + 1) % 3 = 2 ∧ 2 * (s + 1) / 3 = 2 * s / 3 + 1
    --> H : ∀ u < D s 0 1, ∀ v < D s 1 1, Sq (eng_Y (2 * s / 3)) (D s 0 2) (D s 1 2) fun x3 x4 => pre c j s u v x3 x4 0 0
    --> ⊢ ∀ u < D s 0 1, ∀ v < D s 1 1, Sq (eng_Y (2 * s / 3 + 1)) (D s 0 2) (D s 1 2) fun a b => φ₀ (eng_Y (2 * s / 3)) (eng_Y (2 * s / 3 + 1)) (pre c j s u v a b 0 0)
    all_goals exact fun a ha b hb => (H a ha b hb).pow (B.anti _ (by omega)).1 (B.anti _ (by lia)).1

theorem range_of (H : q < 6 * eng_K 0 ∧ u < D (q / 2) 0 1 ∧ v < D (q / 2) 1 1) : letI R (d e) (f : ℕ → ℕ → ℕ → ℝ) := letI n := D (q / 2) 0 d; letI m := D (q / 2) 1 e
      (∀ a < n, ∀ b < m, f a b 0 ∈ Set.Icc 1 (exp (3 * eng_Y (fix_k q)))) ∧ (q / 2 % 3 ≠ 0 → Sq (eng_Y (fix_k q)) n m (f · · 0))
    R (q % 2 * 2) 0 (tru c j q u v) ∧ R 2 (q % 2 * 2) (legs c j q u v) := by
  have V := B.bd_val (c := c) (s := q / 2) hj (by omega); have L := B.bd_legs (s := q / 2) (by omega) V
  --> V : Bd j (q / 2) 0 0 fun u v a b => Val (q / 2) u v (0, a) (0, b)
  --> L : (Bd j (q / 2) 2 0 fun u v a b => Pass.half c j (q / 2) u v a 0 (0, b)) ∧ Bd j (q / 2) 2 2 fun x1 x2 x3 x4 => pre c j (q / 2) x1 x2 x3 x4 0 0
  have : Bd j (q / 2) (q % 2 * 2) 0 (tru c j q · · · · 0) ∧ Bd j (q / 2) 2 (q % 2 * 2) (legs c j q · · · · 0) := by
    obtain e | e := q.mod_two_eq_zero_or_one <;> simp [tru, legs, e, V, L]
  refine this.imp ?_ ?_ <;> unfold Bd <;> split <;> intro h <;> first
    | exact ⟨fun a ha b hb => (h a ha b hb u H.2.1 v H.2.2).1, (absurd ‹_› ·)⟩ | exact ⟨(h u H.2.1 v H.2.2 · · · · |>.1), fun _ => h u H.2.1 v H.2.2⟩

theorem legs_eq (hq : q < 6 * eng_K 0) (ha : (if q % 2 = 0 then a else b) < D (q / 2) (q % 2) 2) (hi : i < 4) :
    letI n := if q % 2 = 0 then a else b; letI C := active j (q / 2) (q % 2); letI t := fix_back j q i
    letI F (x) := tru c j q u v (if q % 2 = 0 then x else a) (if q % 2 = 0 then b else x)
    (legs c j q u v a b i = (chain C).ex (fix_k q) n (F · i) + if t = 0 then 0 else ∑ x ∈ range (eng_n C (fix_k q)), src c 0 (fix_k q) n x * F x (i - t)) ∧
    (t ≠ 0 → C = 9 ∧ q / 2 % 3 ≠ 0 ∧ t + q % 2 = 2 ∧ (i = t ∨ i = 3)) := by
  have J := (by decide : ∀ j < 14, 7 ≤ j → ∀ h < 2, band_J (band_side j h) ≠ 2) j hj.2 hj.1 (q % 2) (by omega)
  --> J : band_J (band_side j (q % 2)) ≠ 2
  have m : q % 6 < 2 ↔ q / 2 % 3 = 0 := by omega
  refine ⟨?_, by clear * - J m hi; /-> ⊢ fix_back j q i ≠ 0 → … -/ grind (splits := 20) only [fix_back, active, band_R, band_J, band_P]⟩
  --> ⊢ legs c j q u v a b i = …
  have A := B.act (c := c) (by omega) ha
  by_cases z : q / 2 % 3 = 0 ∨ band_R (band_side j (q % 2)) = 0 <;> simp only [fix_back, m, z] at A ⊢ <;> obtain e | e := q.mod_two_eq_zero_or_one <;>
    simp only [e, legs, tru, one_ne_zero, ↓reduceIte, pre_eq, Pass.half] at A J ⊢ <;> rw [A _ _ (by omega)] <;> interval_cases i <;> simp [mean, fix_k, Pass.half]

end Base

end
end CS.Fix

end

section -- Fix.Arith



/-! Pairs of words. -/

namespace CS.Fix
open Finset Real Trial Eng Numerics
noncomputable section
set_option maxHeartbeats 400000
seal Nat.mul Nat.sub Nat.mod

/-- The pair is within `e` units of `x ∈ [0, X]`, and its carry is at most `p`. -/
def Is (h l : ℕ) (x X e p : ℝ) : Prop := (0 ≤ x ∧ x ≤ X) ∧ |h * 2 ^ 57 + l - 2 ^ 121 * x| ≤ e ∧ l ≤ p * 2 ^ 57

variable {a b c d h l k j : ℕ} {x y X Y e f p q : ℝ}

theorem hi_eq (a b) : ∃ r ≤ 3 * 2 ^ 64, a * b = 2 ^ 64 * fix_hi a b + r ∧ ∀ c d, fix_low a c b d = r / 128 + (fix_hi a d + fix_hi b c) := by
  have m (a : ℕ) := (@a.mod_lt 4294967296 (by simp)).le
  --> m : ∀ (a : ℕ), a % 4294967296 ≤ 4294967296
  have := Nat.mul_le_mul (m a) (m b)
  --> this : a % 4294967296 * (b % 4294967296) ≤ 4294967296 * 4294967296
  have e (h l c d : ℕ) : (4294967296 * h + l) * (4294967296 * c + d) = 2 ^ 64 * (h * c) + 2 ^ 32 * (h * d + l * c) + l * d := by ring
  refine ⟨a * b - 2 ^ 64 * fix_hi a b, ?_⟩
  --> ⊢ a * b - 2 ^ 64 * fix_hi a b ≤ 3 * 2 ^ 64 ∧ a * b = 2 ^ 64 * fix_hi a b + (a * b - 2 ^ 64 * fix_hi a b) ∧ ∀ (c d : ℕ), fix_low a c b d = (a * b - 2 ^ 64 * fix_hi a b) / 128 + (fix_hi a d + fix_hi b c)
  rw [← congr($(a.div_add_mod 4294967296) * $(b.div_add_mod 4294967296)), e, fix_hi]
  exact ⟨by omega, by omega, fun _ _ => congrArg (· + _) (by omega)⟩

namespace Is
variable (H : Is a c x X e p)
include H

theorem mono (Y f q) (h : X ≤ Y ∧ e ≤ f ∧ p ≤ q := by norm_num) : Is a c x Y f q := ⟨H.1.imp_right h.1.trans', H.2.1.trans h.2.1, by grw [H.2.2, h.2.2]⟩

theorem add (G : Is b d y Y f q) : Is (a + b) (c + d) (x + y) (X + Y) (e + f) (p + q) := by unfold Is at *; push_cast; /-> H : (0 ≤ x ∧ x ≤ X) ∧ |↑a * 2 ^ 57 + ↑c - 2 ^ 121 * x| ≤ e ∧ ↑c ≤ p * 2 ^ 57;  G : (0 ≤ y ∧ y ≤ Y) ∧ |↑b * 2 ^ 57 + ↑d - 2 ^ 121 * y| ≤ f ∧ ↑d ≤ q * 2 ^ 57  ⊢ (0 ≤ x + y ∧ x + y ≤ X + Y) ∧ |(↑a + ↑b) * 2 ^ 57 + (↑c + ↑d) - 2 ^ 121 * (x + y)| ≤ e + f ∧ ↑c + ↑d ≤ (p + q) * 2 ^ 57 -/ grind

theorem drop : Is a 0 x X (e + p * 2 ^ 57) 0 := by have := c.cast_nonneg (α := ℝ); unfold Is at *; /-> H : (0 ≤ x ∧ x ≤ X) ∧ |↑a * 2 ^ 57 + ↑c - 2 ^ 121 * x| ≤ e ∧ ↑c ≤ p * 2 ^ 57;  this : 0 ≤ ↑c  ⊢ (0 ≤ x ∧ x ≤ X) ∧ |↑a * 2 ^ 57 + ↑0 - 2 ^ 121 * x| ≤ e + p * 2 ^ 57 ∧ ↑0 ≤ 0 * 2 ^ 57 -/ grind

theorem smul (n : ℕ) : Is (n * a) (n * c) (n * x) (n * X) (n * e) (n * p) := by
  induction n with | zero => simp [Is] | succ n ih => simpa [add_mul] using ih.add H

theorem mul (G : Is b d y Y f q) : Is (fix_hi a b) (fix_low a c b d) (x * y) (X * Y) (X * f + Y * e + e * f / 2 ^ 121 + 7 + p * q / 128)
    (3 + (X + e / 2 ^ 121) * q + (Y + f / 2 ^ 121) * p) := by
  have : letI s := 2 ^ 57 * (a * b) + a * d + b * c; letI t := 2 ^ 121 * fix_hi a b + 2 ^ 64 * fix_low a c b d
      t ≤ s ∧ s ≤ t + 7 * 2 ^ 64 ∧ 2 ^ 64 * fix_low a c b d ≤ 3 * 2 ^ 121 + a * d + b * c := by
    obtain ⟨_, _, _, e⟩ := hi_eq a b; obtain ⟨_, _, _, -⟩ := hi_eq a d; obtain ⟨_, _, _, -⟩ := hi_eq b c
    --> H : Is a c x X e✝ p;  left✝⁵ : w✝² ≤ 3 * 2 ^ 64;  left✝⁴ : a * b = 2 ^ 64 * fix_hi a b + w✝²
    --> e : ∀ (c d : ℕ), fix_low a c b d = w✝² / 128 + (fix_hi a d + fix_hi b c);  left✝³ : w✝¹ ≤ 3 * 2 ^ 64
    --> left✝² : a * d = 2 ^ 64 * fix_hi a d + w✝¹;  left✝¹ : w✝ ≤ 3 * 2 ^ 64
    --> left✝ : b * c = 2 ^ 64 * fix_hi b c + w✝
    rw [e]; /-> ⊢ 2 ^ 121 * fix_hi a b + 2 ^ 64 * (w✝² / 128 + (fix_hi a d + fix_hi b c)) ≤ 2 ^ 57 * (a * b) + a * d + b * c ∧ 2 ^ 57 * (a * b) + a * d + b * c ≤ 2 ^ 121 * fix_hi a b + 2 ^ 64 * (w✝² / 128 + (fix_hi a d + fix_hi b c)) + 7 * 2 ^ 64 ∧ 2 ^ 64 * (w✝² / 128 + (fix_hi a d + fix_hi b c)) ≤ 3 * 2 ^ 121 + a * d + b * c -/ omega
  rify at this; obtain ⟨_, _, _⟩ := this
  --> left✝¹ : 2 ^ 121 * ↑(fix_hi a b) + 2 ^ 64 * ↑(fix_low a c b d) ≤ 2 ^ 57 * (↑a * ↑b) + ↑a * ↑d + ↑b * ↑c
  --> left✝ : 2 ^ 57 * (↑a * ↑b) + ↑a * ↑d + ↑b * ↑c ≤ 2 ^ 121 * ↑(fix_hi a b) + 2 ^ 64 * ↑(fix_low a c b d) + 7 * 2 ^ 64
  --> right✝ : 2 ^ 64 * ↑(fix_low a c b d) ≤ 3 * 2 ^ 121 + ↑a * ↑d + ↑b * ↑c
  have n (a : ℕ) := a.cast_nonneg (α := ℝ)
  --> n : ∀ (a : ℕ), 0 ≤ ↑a
  have m {a b : ℕ} {x y : ℝ} (h : a ≤ x) (h' : b ≤ y) := mul_le_mul h h' (n b) ((n a).trans h)
  --> m : ∀ {a b : ℕ} {x y : ℝ}, ↑a ≤ x → ↑b ≤ y → ↑a * ↑b ≤ x * y
  have t {a c x X e p} (H : Is a c x X e p) : a ≤ 2 ^ 64 * X + e / 2 ^ 57 := by linarith only [H.1.2, le_of_abs_le H.2.1, n c]
  have u {a b x y : ℝ} (h : |a| ≤ x) (h' : |b| ≤ y) := abs_le.1 (norm_mul_le_of_le (α := ℝ) h h')
  --> u : ∀ {a b x y : ℝ}, |a| ≤ x → |b| ≤ y → -(x * y) ≤ a * b ∧ a * b ≤ x * y
  obtain ⟨_, _⟩ := u H.2.1 G.2.1; obtain ⟨_, _⟩ := u ((abs_of_nonneg H.1.1).trans_le H.1.2) G.2.1; obtain ⟨_, _⟩ := u ((abs_of_nonneg G.1.1).trans_le G.1.2) H.2.1
  --> left✝² : -(e * f) ≤ (↑a * 2 ^ 57 + ↑c - 2 ^ 121 * x) * (↑b * 2 ^ 57 + ↑d - 2 ^ 121 * y)
  --> right✝² : (↑a * 2 ^ 57 + ↑c - 2 ^ 121 * x) * (↑b * 2 ^ 57 + ↑d - 2 ^ 121 * y) ≤ e * f
  --> left✝¹ : -(X * f) ≤ x * (↑b * 2 ^ 57 + ↑d - 2 ^ 121 * y)
  --> right✝¹ : x * (↑b * 2 ^ 57 + ↑d - 2 ^ 121 * y) ≤ X * f
  --> left✝ : -(Y * e) ≤ y * (↑a * 2 ^ 57 + ↑c - 2 ^ 121 * x)
  --> right✝ : y * (↑a * 2 ^ 57 + ↑c - 2 ^ 121 * x) ≤ Y * e
  exact ⟨⟨mul_nonneg H.1.1 G.1.1, mul_le_mul H.1.2 G.1.2 G.1.1 (H.1.1.trans H.1.2)⟩, abs_le.2 ⟨by linarith [m H.2.2 G.2.2], by
    --> ⊢ ↑(fix_hi a b) * 2 ^ 57 + ↑(fix_low a c b d) - 2 ^ 121 * (x * y) ≤ X * f + Y * e + e * f / 2 ^ 121 + 7 + p * q / 128
    linarith [m H.2.2 G.2.2, mul_nonneg (n c) (n d)]⟩, by linarith [m (t H) G.2.2, m (t G) H.2.2]⟩

theorem compl (m n : ℕ) (h : m + n = (2 ^ 63 : ℝ) ∧ p ≤ n ∧ 2 ^ 121 * X + e ≤ m * 2 ^ 57 := by norm_num) : Is (m - a) (n * 2 ^ 57 - c) (1 / 2 - x) (1 / 2) e n := by
  have := c.cast_nonneg (α := ℝ)
  --> this : 0 ≤ ↑c
  obtain ⟨⟨_, _⟩, H, _⟩ := H; obtain ⟨_, _⟩ := abs_le.1 H; obtain ⟨_, _, _⟩ := h
  --> left✝³ : 0 ≤ x;  right✝³ : x ≤ X;  H : |↑a * 2 ^ 57 + ↑c - 2 ^ 121 * x| ≤ e
  --> right✝² : ↑c ≤ p * 2 ^ 57;  left✝² : -e ≤ ↑a * 2 ^ 57 + ↑c - 2 ^ 121 * x
  --> right✝¹ : ↑a * 2 ^ 57 + ↑c - 2 ^ 121 * x ≤ e;  left✝¹ : ↑m + ↑n = 2 ^ 63;  left✝ : p ≤ ↑n
  --> right✝ : 2 ^ 121 * X + e ≤ ↑m * 2 ^ 57
  rw [Is, abs_le, Nat.cast_sub, Nat.cast_sub] <;> and_intros <;> (try rify) <;> linarith

theorem half : Is (a / 2) (a % 2 * 72057594037927936 + c / 2) (x / 2) (X / 2) (e / 2 + 1) (p / 2 + 1) := by
  generalize ha : a / 2 = h, hc : _ + c / 2 = l
  --> h l : ℕ;  ha : a / 2 = h;  hc : a % 2 * 72057594037927936 + c / 2 = l
  --> ⊢ Is h l (x / 2) (X / 2) (e / 2 + 1) (p / 2 + 1)
  have : 2 * (h * 2 ^ 57 + l) ≤ a * 2 ^ 57 + c ∧ a * 2 ^ 57 + c ≤ 2 * (h * 2 ^ 57 + l) + 1 ∧ 2 * l ≤ 2 ^ 57 + c := by omega
  rify at this; clear ha hc; unfold Is at *; /-> H : (0 ≤ x ∧ x ≤ X) ∧ |↑a * 2 ^ 57 + ↑c - 2 ^ 121 * x| ≤ e ∧ ↑c ≤ p * 2 ^ 57;  this : 2 * (↑h * 2 ^ 57 + ↑l) ≤ ↑a * 2 ^ 57 + ↑c ∧ ↑a * 2 ^ 57 + ↑c ≤ 2 * (↑h * 2 ^ 57 + ↑l) + 1 ∧ 2 * ↑l ≤ 2 ^ 57 + ↑c  ⊢ (0 ≤ x / 2 ∧ x / 2 ≤ X / 2) ∧ |↑h * 2 ^ 57 + ↑l - 2 ^ 121 * (x / 2)| ≤ e / 2 + 1 ∧ ↑l ≤ (p / 2 + 1) * 2 ^ 57 -/ grind

omit H in
/-- Adds the carry, and subtracts `n`. -/
theorem store (n : ℕ) (h : n * 2 ^ 57 ≤ (a * 2 ^ 57 + c : ℝ)) : fix_val (a + c / 144115188075855872 - n) (c % 144115188075855872) = fix_val a c - n / 2 ^ 64 := by
  have : n * 2 ^ 57 ≤ a * 2 ^ 57 + c := mod_cast h
  generalize ha : _ - n = h, hc : c % _ = l
  --> h l : ℕ;  ha : a + c / 144115188075855872 - n = h;  hc : c % 144115188075855872 = l
  --> ⊢ fix_val h l = fix_val a c - ↑n / 2 ^ 64
  have : (h + n) * 2 ^ 57 + l = a * 2 ^ 57 + c := by omega
  rify at this; unfold fix_val; /-> this : (↑h + ↑n) * 2 ^ 57 + ↑l = ↑a * 2 ^ 57 + ↑c  ⊢ ↑h / 18446744073709551616 + ↑l / 2658455991569831745807614120560689152 = ↑a / 18446744073709551616 + ↑c / 2658455991569831745807614120560689152 - ↑n / 2 ^ 64 -/ linarith

theorem carry : Is (a + c / 144115188075855872) (c % 144115188075855872) x X e 1 := ⟨H.1, by convert H.2.1 using 3; norm_cast; omega, by norm_cast; /-> ⊢ c % 144115188075855872 ≤ 1 * 2 ^ 57 -/ omega⟩

end Is

theorem value_eq (w) : fix_value w k a c b d = letI e := fix_W (k * 8594 + 401)
    4 * if w = 0 then fix_low e (fix_W (k * 8594 + 400)) (fix_hi a b) (fix_low a c b d) else fix_hi e (fix_hi a b) := by
  delta fix_value fix_lo fix_low fix_hi; simp only [Nat.sub_self, zero_ne_one, false_and, if_false]

theorem is_val (h : fix_val a c ≤ X) (l : c ≤ p * 2 ^ 57) : Is a c (fix_val a c) X 0 p :=
  ⟨⟨by unfold fix_val; positivity, h⟩, abs_nonpos_iff.2 (by unfold fix_val; ring), l⟩

theorem Is.times (H : Is a c x 0.499999 22 p) (G : Is b d y 1 f q) (h : p ≤ 16 := by norm_num) :
    ∃ X r, Is (fix_times 1 a 0 b 0) (fix_times 0 a c b d) (x * y + (1 / 2 - x) / 2) X (0.499999 * f + 1 * 22 + 22 * f / 2 ^ 121 + 7 + p * q / 128 + (22 / 2 + 1)) r :=
  ⟨_, _, (H.mul G).add (H.compl 0x7ffffffffffffff0 16 (by norm_num [h])).half⟩

theorem Is.xor (H : Is a c x 0.49 0 1) (G : Is b d y 0.49 0 1) : Is (fix_xor 1 a 0 b 0) (fix_xor 0 a c b d) (4 * (x * (1 / 2 - y) + y * (1 / 2 - x))) 1 57 32 :=
  have := (((H.mul (G.compl 0x7fffffffffffffff 1)).add (G.mul (H.compl 0x7fffffffffffffff 1))).smul 4).mono 2 57 32
  ⟨⟨this.1.1, by nlinarith only [H.1.1, H.1.2, G.1.1, G.1.2]⟩, this.2⟩

theorem eta {f : ℕ} (hl : l < 2 ^ 57) (hf : 512 ≤ h / 2 ^ 54 * f ∧ (h / 2 ^ 54 + 1) * f ≤ 1024) : let d := (h / 2 ^ 32 + 1) * f; let r := 2 ^ 44 / d; let R := r * f % 2 ^ 22
    let u := (2 ^ 57 - l) / 2 ^ 25 * R; let v := (0xffffffff - h % 2 ^ 32) * R + u / 2 ^ 32; (4096 ≤ r ∧ r < 8192) ∧
    Is (2 ^ 44 % d * 2 ^ 20 + v / 4096) (v % 4096 * 2 ^ 45 + u % 2 ^ 32 * 2 ^ 13 + (2 ^ 57 - l) % 2 ^ 25 * R / 4096) (1 - fix_val h l * (r * f) / 4096) (1 / 4000) 1 2 := by
  intro d r R u v
  --> d r R u v : ℕ
  --> ⊢ (4096 ≤ r ∧ r < 8192) ∧ Is (2 ^ 44 % d * 2 ^ 20 + v / 4096) (v % 4096 * 2 ^ 45 + u % 2 ^ 32 * 2 ^ 13 + (2 ^ 57 - l) % 2 ^ 25 * R / 4096) (1 - fix_val h l * (↑r * ↑f) / 4096) (1 / 4000) 1 2
  have hd : 2 ^ 31 < d ∧ d ≤ 2 ^ 32 ∧ f ≤ 512 := by
    have : 2 ^ 22 * (h / 2 ^ 54) ≤ h / 2 ^ 32 ∧ h / 2 ^ 32 < 2 ^ 22 * (h / 2 ^ 54 + 1) := by clear * -; omega
    have p := CanonicallyOrderedAdd.mul_pos.1 (hf.1.trans_lt' (by decide))
    --> p : 0 < h / 2 ^ 54 ∧ 0 < f
    unfold d; generalize h / 2 ^ 54 = t, h / 2 ^ 32 = s at hf this p ⊢; /-> t s : ℕ;  hf : 512 ≤ t * f ∧ (t + 1) * f ≤ 1024;  this : 2 ^ 22 * t ≤ s ∧ s < 2 ^ 22 * (t + 1);  p : 0 < t ∧ 0 < f  ⊢ 2 ^ 31 < (s + 1) * f ∧ (s + 1) * f ≤ 2 ^ 32 ∧ f ≤ 512 -/ and_intros <;> nlinarith only [this.1, this.2, hf.1, hf.2, p.1, p.2]
  have hr : 4096 ≤ r ∧ r < 8192 := ⟨(Nat.le_div_iff_mul_le hd.1.pos).2 (by linarith only [hd.2.1]), Nat.div_lt_of_lt_mul (by linarith only [hd.1])⟩
  have lt : r * f < 2 ^ 22 := by grw [hd.2.2]; /-> ⊢ r * 512 < 2 ^ 22 -/ linarith only [hr.2]
  have hR : R = r * f := Nat.mod_eq_of_lt lt
  have e : h * 2 ^ 57 + l + 2 ^ 57 * (0xffffffff - h % 2 ^ 32) + 2 ^ 25 * ((2 ^ 57 - l) / 2 ^ 25) + (2 ^ 57 - l) % 2 ^ 25 = 2 ^ 89 * (h / 2 ^ 32 + 1) := by clear * - hl; omega
  have m (a n) (h : a ≤ n := by clear * -; omega) := Nat.mul_le_mul h (hR.trans_le lt.le)
  --> m : ∀ (a n : ℕ), autoParam (a ≤ n) eta._auto_1_3 → a * R ≤ n * 2 ^ 22
  have m := And.intro (m (0xffffffff - h % 2 ^ 32) (2 ^ 32)) (And.intro (m ((2 ^ 57 - l) / 2 ^ 25) (2 ^ 32)) (m ((2 ^ 57 - l) % 2 ^ 25) (2 ^ 25)))
  --> m : (4294967295 - h % 2 ^ 32) * R ≤ 2 ^ 32 * 2 ^ 22 ∧ (2 ^ 57 - l) / 2 ^ 25 * R ≤ 2 ^ 32 * 2 ^ 22 ∧ (2 ^ 57 - l) % 2 ^ 25 * R ≤ 2 ^ 25 * 2 ^ 22
  replace e : (h * 2 ^ 57 + l) * R + 2 ^ 57 * ((0xffffffff - h % 2 ^ 32) * R) + 2 ^ 25 * u + (2 ^ 57 - l) % 2 ^ 25 * R + 2 ^ 89 * (2 ^ 44 % d) = 2 ^ 133 := by
    have : (h / 2 ^ 32 + 1) * f * r + 2 ^ 44 % d = _ := Nat.div_add_mod ..
    --> this : (h / 2 ^ 32 + 1) * f * r + 2 ^ 44 % d = 2 ^ 44
    unfold u; /-> ⊢ … + 2 ^ 25 * ((2 ^ 57 - l) / 2 ^ 25 * R) + (2 ^ 57 - l) % 2 ^ 25 * R + 2 ^ 89 * (2 ^ 44 % d) = 2 ^ 133 -/ linear_combination R * e + 2 ^ 89 * (h / 2 ^ 32 + 1) * hR + 2 ^ 89 * this
  have := ((2 ^ 44).mod_lt hd.1.pos).trans_le hd.2.1
  --> this : 2 ^ 44 % d < 2 ^ 32
  refine ⟨hr, ?_⟩
  --> ⊢ Is (2 ^ 44 % d * 2 ^ 20 + v / 4096) (v % 4096 * 2 ^ 45 + u % 2 ^ 32 * 2 ^ 13 + (2 ^ 57 - l) % 2 ^ 25 * R / 4096) (1 - fix_val h l * (↑r * ↑f) / 4096) (1 / 4000) 1 2
  rw [← Nat.cast_mul, ← hR]; unfold v u at *
  --> e : … + 2 ^ 25 * ((2 ^ 57 - l) / 2 ^ 25 * R) + (2 ^ 57 - l) % 2 ^ 25 * R + 2 ^ 89 * (2 ^ 44 % d) = 2 ^ 133
  --> ⊢ Is (2 ^ 44 % d * 2 ^ 20 + ((4294967295 - h % 2 ^ 32) * R + (2 ^ 57 - l) / 2 ^ 25 * R / 2 ^ 32) / 4096) (((4294967295 - h % 2 ^ 32) * R + (2 ^ 57 - l) / 2 ^ 25 * R / 2 ^ 32) % 4096 * 2 ^ 45 + (2 ^ 57 - l) / 2 ^ 25 * R % 2 ^ 32 * 2 ^ 13 + (2 ^ 57 - l) % 2 ^ 25 * R / 4096) (1 - fix_val h l * ↑R / 4096) (1 / 4000) 1 2
  generalize 2 ^ 44 % d = s, (_ - _) * R = x, _ / _ * R = y, _ % _ * R = z at e m this ⊢
  --> s x y z : ℕ;  e : (h * 2 ^ 57 + l) * R + 2 ^ 57 * x + 2 ^ 25 * y + z + 2 ^ 89 * s = 2 ^ 133
  --> m : x ≤ 2 ^ 32 * 2 ^ 22 ∧ y ≤ 2 ^ 32 * 2 ^ 22 ∧ z ≤ 2 ^ 25 * 2 ^ 22;  this : s < 2 ^ 32
  --> ⊢ Is (s * 2 ^ 20 + (x + y / 2 ^ 32) / 4096) ((x + y / 2 ^ 32) % 4096 * 2 ^ 45 + y % 2 ^ 32 * 2 ^ 13 + z / 4096) (1 - fix_val h l * ↑R / 4096) (1 / 4000) 1 2
  generalize ha : s * _ + _ = a, hb : _ + z / _ = b
  --> a b : ℕ;  ha : s * 2 ^ 20 + (x + y / 2 ^ 32) / 4096 = a
  --> hb : (x + y / 2 ^ 32) % 4096 * 2 ^ 45 + y % 2 ^ 32 * 2 ^ 13 + z / 4096 = b
  --> ⊢ Is a b (1 - fix_val h l * ↑R / 4096) (1 / 4000) 1 2
  clear * - e m this ha hb; clear_value R
  replace e : letI n := 4096 * (a * 2 ^ 57 + b) + (h * 2 ^ 57 + l) * R; n ≤ 2 ^ 133 ∧ 2 ^ 133 ≤ n + 4096 ∧ a ≤ 2 ^ 52 + 2 ^ 43 ∧ b ≤ 2 ^ 58 := by omega
  rify at e; obtain ⟨_, _, _, _⟩ := e
  --> left✝² : 4096 * (↑a * 2 ^ 57 + ↑b) + (↑h * 2 ^ 57 + ↑l) * ↑R ≤ 2 ^ 133
  --> left✝¹ : 2 ^ 133 ≤ 4096 * (↑a * 2 ^ 57 + ↑b) + (↑h * 2 ^ 57 + ↑l) * ↑R + 4096
  --> left✝ : ↑a ≤ 2 ^ 52 + 2 ^ 43;  right✝ : ↑b ≤ 2 ^ 58
  rw [Is, abs_le, fix_val]; clear m this ha hb; and_intros <;> linarith [a.cast_nonneg (α := ℝ), b.cast_nonneg (α := ℝ)]

def binom (m : ℝ) (n : ℕ) : ℝ := ∏ i ∈ range n, (m + i) / (i + 1)

theorem binom_mem (h : x ∈ Set.Icc 0 1) (n) : binom x n ∈ Set.Icc 0 1 :=
  unitInterval.prod_mem fun _ _ => unitInterval.div_mem (add_nonneg h.1 (by simp)) (by positivity) (by linarith [h.2])

theorem taylor (h : x ∈ Set.Icc 0 1) (hy : 0 ≤ y ∧ y ≤ 1 / 4000) : (1 - y) ^ (-x) - ∑ n ∈ range 10, binom x n * y ^ n ∈ Set.Icc (0 : ℝ) (3 / 2 ^ 121) := by
  have e (n) : sib (-x) n = -binom x (n + 1) := by
    induction n with | zero => simp [sib, binom] | succ n ih => rw [sib, ih, binom, binom, prod_range_succ _ (n + 1)]; push_cast; /-> ih : sib (-x) n = -binom x (n + 1)  ⊢ (-∏ i ∈ range (n + 1), (x + ↑i) / (↑i + 1)) * (↑n + (1 - -x)) / (↑n + 2) = -((∏ i ∈ range (n + 1), (x + ↑i) / (↑i + 1)) * ((x + (↑n + 1)) / (↑n + 1 + 1))) -/ ring
  have s := (hasSum_nat_add_iff' 9).2 (hasSum_sib (-x) (t := y) (by grind)).neg
  --> s : HasSum (fun n => -(sib (-x) (n + 9) * y ^ (n + 9 + 1))) (-(1 - (1 - y) ^ (-x)) - ∑ i ∈ range 9, -(sib (-x) i * y ^ (i + 1)))
  simp only [e, neg_mul, neg_neg] at s
  --> s : HasSum (fun n => binom x (n + 9 + 1) * y ^ (n + 9 + 1)) (-(1 - (1 - y) ^ (-x)) - ∑ x_1 ∈ range 9, binom x (x_1 + 1) * y ^ (x_1 + 1))
  have a := s.nonneg fun _ => mul_nonneg (binom_mem h _).1 (pow_nonneg hy.1 _)
  --> a : 0 ≤ -(1 - (1 - y) ^ (-x)) - ∑ x_1 ∈ range 9, binom x (x_1 + 1) * y ^ (x_1 + 1)
  have b := hasSum_le (fun n => by have := hy.1; grw [(binom_mem h _).2, hy.2, one_mul, pow_add _ n 10]) s
    ((hasSum_geometric_of_lt_one (r := 1 / 4000) (by simp) (by norm_num)).mul_right ((1 / 4000) ^ 10))
  --> b : -(1 - (1 - y) ^ (-x)) - ∑ x_1 ∈ range 9, binom x (x_1 + 1) * y ^ (x_1 + 1) ≤ (1 - 1 / 4000)⁻¹ * (1 / 4000) ^ 10
  rw [sum_range_succ', show binom x 0 = 1 from rfl]; /-> ⊢ (1 - y) ^ (-x) - (∑ k ∈ range 9, binom x (k + 1) * y ^ (k + 1) + 1 * y ^ 0) ∈ Set.Icc 0 (3 / 2 ^ 121) -/ exact ⟨by linear_combination a, by linear_combination b⟩

theorem const (L : fix_level k = 1) (n) {i} (hx : fix_goal k n = x) (h : 0 ≤ x ∧ x < 1) (hi : n < 4297 ∧ i = k * 8594 + 2 * n := by omega) :
    Is (fix_W (i + 1)) (fix_W i) x 1 1 1 := by
  obtain ⟨hn, rfl⟩ := hi
  --> hn : n < 4297  ⊢ Is (fix_W (k * 8594 + 2 * n + 1)) (fix_W (k * 8594 + 2 * n)) x 1 1 1
  have := (of_test L).1 n hn
  --> this : 1 ≤ fix_goal k n ∨ |fix_val (fix_W (k * 8594 + 2 * n + 1)) (fix_W (k * 8594 + 2 * n)) - fix_goal k n| * 2658455991569831745807614120560689152 ≤ 1 ∧ fix_W (k * 8594 + 2 * n) ≤ 144115188075855872
  rify at this; rw [hx, fix_val] at this; unfold Is; generalize (fix_W _ : ℝ) = a, (fix_W (_ + 2 * n) : ℝ) = b at *; clear * - h this; /-> a b : ℝ;  this : 1 ≤ x ∨ |a / 18446744073709551616 + b / … - x| * 2658455991569831745807614120560689152 ≤ 1 ∧ b ≤ 144115188075855872  ⊢ (0 ≤ x ∧ x ≤ 1) ∧ |a * 2 ^ 57 + b - 2 ^ 121 * x| ≤ 1 ∧ b ≤ 1 * 2 ^ 57 -/ grind

seal fix_level in
theorem pow_spec {m} (L : fix_level k = 1) (L' : fix_level (if j = 0 then k else fix_last) = 1) (hm : fix_mu (if j = 0 then k else fix_last) = m) (M : m ∈ Set.Ioc 0 1)
    (Z : fix_octave (h / 2 ^ 54) (fix_zoom (h / 2 ^ 54) % 2 ^ 14) = 1) (hj : j < 2) (hl : l < 2 ^ 57) (A : 0 ≤ fix_amp k j) (S : fix_amp k j * fix_val h l ^ (-m) ≤ 0.499999) :
    ∃ f g, Is f g (fix_amp k j * fix_val h l ^ (-m)) 0.499999 22 12 ∧
      ∀ w x y, fix_pow w j k h l x y = letI g := if w = 0 then g else f; if j = 0 then g else fix_times w f g x y := by
  obtain ⟨he, hf, Z⟩ := of_test Z
  --> he : fix_zoom (h / 2 ^ 54) % 2 ^ 14 % 16 < 10
  --> hf : fix_zoom (h / 2 ^ 54) % 2 ^ 14 / 16 = 2 ^ (fix_zoom (h / 2 ^ 54) % 2 ^ 14 % 16)
  --> Z : 512 ≤ h / 2 ^ 54 * (fix_zoom (h / 2 ^ 54) % 2 ^ 14 / 16) ∧ (h / 2 ^ 54 + 1) * (fix_zoom (h / 2 ^ 54) % 2 ^ 14 / 16) ≤ 1024
  obtain ⟨hr, η⟩ := eta hl Z
  --> hr : 4096 ≤ 2 ^ 44 / ((h / 2 ^ 32 + 1) * (fix_zoom (h / 2 ^ 54) % 2 ^ 14 / 16)) ∧ 2 ^ 44 / ((h / 2 ^ 32 + 1) * (fix_zoom (h / 2 ^ 54) % 2 ^ 14 / 16)) < 8192
  delta fix_pow; simp only [Nat.sub_self, zero_ne_one, false_and, if_false, ↓← fix_hi.eq_1, ↓← fix_low.eq_1, show fix_lo = fix_low from id rfl, Nat.reducePow] at he hf hr η ⊢
  --> he : fix_zoom (h / 18014398509481984) % 16384 % 16 < 10
  --> hf : fix_zoom (h / 18014398509481984) % 16384 / 16 = 2 ^ (fix_zoom (h / 18014398509481984) % 16384 % 16)
  --> hr : 4096 ≤ 17592186044416 / ((h / 4294967296 + 1) * (fix_zoom (h / 18014398509481984) % 16384 / 16)) ∧ 17592186044416 / ((h / 4294967296 + 1) * (fix_zoom (h / 18014398509481984) % 16384 / 16)) < 8192
  --> ⊢ (long)
  generalize _ * 1048576 + _ = a, _ + _ * 8192 + _ = b at η ⊢
  --> a b : ℕ
  --> η : Is a b (1 - fix_val h l * (↑(17592186044416 / ((h / 4294967296 + 1) * (fix_zoom (h / 18014398509481984) % 16384 / 16))) * ↑(fix_zoom (h / 18014398509481984) % 16384 / 16)) / 4096) (1 / 4000) 1 2
  --> ⊢ (long)
  generalize 17592186044416 / _ = r at hr η ⊢
  --> r : ℕ;  hr : 4096 ≤ r ∧ r < 8192
  --> η : Is a b (1 - fix_val h l * (↑r * ↑(fix_zoom (h / 18014398509481984) % 16384 / 16)) / 4096) (1 / 4000) 1 2
  --> ⊢ (long)
  generalize fix_zoom _ % _ = z at he hf η ⊢
  --> z : ℕ;  he : z % 16 < 10;  hf : z / 16 = 2 ^ (z % 16)
  --> η : Is a b (1 - fix_val h l * (↑r * ↑(z / 16)) / 4096) (1 / 4000) 1 2  ⊢ (long)
  clear Z; rw [hf] at η; push_cast at η
  --> Z : fix_octave (h / 2 ^ 54) (fix_zoom (h / 2 ^ 54) % 2 ^ 14) = 1
  --> η : Is a b (1 - fix_val h l * (↑r * 2 ^ (z % 16)) / 4096) (1 / 4000) 1 2  ⊢ (long)
  generalize hy : (1 : ℝ) - _ = y at η
  --> y : ℝ;  hy : 1 - fix_val h l * (↑r * 2 ^ (z % 16)) / 4096 = y;  η : Is a b y (1 / 4000) 1 2  ⊢ (long)
  have x0 : 0 ≤ fix_val h l := by unfold fix_val; /-> ⊢ 0 ≤ ↑h / 18446744073709551616 + ↑l / 2658455991569831745807614120560689152 -/ positivity
  generalize fix_val h l = x at *
  --> x : ℝ;  S : fix_amp k j * x ^ (-m) ≤ 0.499999;  hy : 1 - x * (↑r * 2 ^ (z % 16)) / 4096 = y
  --> x0 : 0 ≤ x  ⊢ (long)
  have r1 : (4096 : ℝ) ≤ r ∧ (r : ℝ) ≤ 8191 := by norm_cast; /-> ⊢ 4096 ≤ r ∧ r ≤ 8191 -/ omega
  have x1 : 1 / 2 ≤ x * (2 * 2 ^ (z % 16)) := by nlinarith only [hy, η.1.2, r1.1, r1.2]
  replace x0 : 0 < x := x0.lt_of_ne fun e => by norm_num [← e] at x1
  obtain ⟨C, hC⟩ : ∃ C, C = fix_amp k j * (2 * 2 ^ (z % 16)) ^ m := ⟨_, rfl⟩
  have C0 : 0 ≤ C := by rw [hC]; /-> ⊢ 0 ≤ fix_amp k j * (2 * 2 ^ (z % 16)) ^ m -/ positivity
  have C1 : C < 1 := by
    have : 2 * 2 ^ (z % 16) ≤ 2 * x⁻¹ := (le_div_iff₀ x0).2 (by nlinarith only [hy, η.1.1, r1.1, x1])
    grw [hC, this, mul_rpow two_pos.le (by positivity), ← rpow_neg_eq_inv_rpow, rpow_le_self_of_one_le one_le_two M.2]; linarith only [S]; /-> ⊢ 0 ≤ m -/ exact M.1.le
  have B := binom_mem (Set.Ioc_subset_Icc_self M)
  --> B : ∀ (n : ℕ), binom m n ∈ Set.Icc 0 1  ⊢ (long)
  generalize hi : k * 8594 + _ = i
  --> i : ℕ;  hi : k * 8594 + (j * 200 + z % 16 * 20) = i  ⊢ (long)
  have d (n) (h : n < 10) : letI i := 100 * j + 10 * (z % 16) + n; i / 100 = j ∧ i / 10 % 10 = z % 16 ∧ i % 10 = n ∧ (i < 100 ↔ j = 0) := by omega
  have step (n) {p q s e} (H : Is p q s 1.001 e 7) (hn : n < 10 := by decide) := (const L (100 * j + 10 * (z % 16) + n) (i := i + 2 * n) (x := C * binom m n)
    (by rw [fix_goal, if_neg (by omega), if_neg (by omega), fix_term, ← rpow_def_of_pos (by positivity), hC, mul_assoc, ← hm, ← binom]; simp [d n hn])
    ⟨mul_nonneg C0 (B n).1, mul_lt_one_of_nonneg_of_lt_one_left C0 C1 (B n).2⟩).add (η.mul H)
  --> step : ∀ (n : ℕ) {p q : ℕ} {s e : ℝ}, Is p q s 1.001 e 7 → autoParam (n < 10) pow_spec._auto_1_8 → Is (fix_W (i + 2 * n + 1) + fix_hi a p) (fix_W (i + 2 * n) + fix_low a b p q) (C * binom m n + y * s) (1 + 1 / 4000 * 1.001) (1 + (1 / 4000 * e + 1.001 * 1 + 1 * e / 2 ^ 121 + 7 + 2 * 7 / 128)) (1 + (3 + (1 / 4000 + 1 / 2 ^ 121) * 7 + (1.001 + e / 2 ^ 121) * 2))
  --> ⊢ (long)
  have crude (n) {p s} (H : Is p 0 s 1.001 (2 ^ 60) 7) (hn : n < 10 := by decide) := (step n H hn).drop.mono 1.001 (2 ^ 60) 7
  --> crude : ∀ (n : ℕ) {p : ℕ} {s : ℝ}, Is p 0 s 1.001 (2 ^ 60) 7 → autoParam (n < 10) pow_spec._auto_1_16 → Is (fix_W (i + 2 * n + 1) + fix_hi a p) 0 (C * binom m n + y * s) 1.001 (2 ^ 60) 7
  --> ⊢ (long)
  have P := (step 0 <| (step 1 <| (step 2 <| (step 3 <| (step 4 <| crude 5 <| crude 6 <| crude 7 <| crude 8 <| @crude 9 0 0 (by norm_num [Is]) (by decide)).mono 1.001 3e14 7).mono
    1.001 8e10 7).mono 1.001 21e6 7).mono 1.001 6000 7).mono 1.001 10.7 7
  have T := const L' (r - 3895) (x := (r / 8192) ^ m) (by rw [fix_goal, if_pos (by omega), fix_log, Nat.sub_add_cancel (by omega), hm, rpow_def_of_pos (by linarith only [r1.1])])
    ⟨by positivity, rpow_lt_one (by positivity) (by linarith only [r1.2]) M.1⟩ ⟨by omega, rfl⟩
  --> T : Is (fix_W ((if j = 0 then k else fix_last) * 8594 + 2 * (r - 3895) + 1)) (fix_W ((if j = 0 then k else fix_last) * 8594 + 2 * (r - 3895))) ((↑r / 8192) ^ m) 1 1 1
  --> ⊢ (long)
  have t := taylor (Set.Ioc_subset_Icc_self M) η.1
  --> t : (1 - y) ^ (-m) - ∑ n ∈ range 10, binom m n * y ^ n ∈ Set.Icc 0 (3 / 2 ^ 121)  ⊢ (long)
  have u := mul_nonneg C0 T.1.1
  --> u : 0 ≤ C * (↑r / 8192) ^ m  ⊢ (long)
  replace t := And.intro (mul_nonneg u t.1) ((mul_le_of_le_one_left t.1 (mul_le_one₀ C1.le T.1.1 T.1.2)).trans t.2)
  --> t : 0 ≤ C * (↑r / 8192) ^ m * ((1 - y) ^ (-m) - ∑ n ∈ range 10, binom m n * y ^ n) ∧ C * (↑r / 8192) ^ m * ((1 - y) ^ (-m) - ∑ n ∈ range 10, binom m n * y ^ n) ≤ 3 / 2 ^ 121
  --> ⊢ (long)
  have e : C * (r / 8192) ^ m * (1 - y) ^ (-m) = fix_amp k j * x ^ (-m) := by
    have : (0 : ℝ) < r := by linarith only [r1.1]
    rw [show 1 - y = x * (r / 8192) * (2 * 2 ^ (z % 16)) by linarith only [hy], hC]; simp (disch := positivity) only [rpow_neg, mul_rpow]; /-> ⊢ fix_amp k j * (2 ^ m * (2 ^ (z % 16)) ^ m) * (↑r / 8192) ^ m * (x ^ m * (↑r / 8192) ^ m * (2 ^ m * (2 ^ (z % 16)) ^ m))⁻¹ = fix_amp k j * (x ^ m)⁻¹ -/ field
  replace P := (T.mul P).mono 2 19 12
  simp only [show fix_hi a 0 = 0 by simp [fix_hi], add_zero, Nat.reduceMul, add_assoc i, Nat.reduceAdd] at P
  refine ⟨_, _, ⟨⟨by positivity, S⟩, abs_le.2 ?_, P.2.2⟩, fun _ _ _ => rfl⟩
  simp only [sum_range_succ, sum_range_zero] at t
  exact ⟨by linear_combination (abs_le.1 P.2.1).1 + 2 ^ 121 * (t.2 - e), by linear_combination (abs_le.1 P.2.1).2 + 2 ^ 121 * (t.1 + e)⟩

end
end CS.Fix

end

section -- Fix.Post


/-! Majorants, and the power of a record. -/

namespace CS.Fix
open Finset Real Trial Eng Numerics Band
noncomputable section
set_option maxHeartbeats 600000
seal Nat.mul Nat.sub Nat.mod

scoped notation "𝔹" => (144115188075855872 : ℕ)
scoped notation "𝕎" => (4294967296 : ℕ)
scoped notation "𝕆" => (4611686018427387904 : ℕ)

def Cl (g x' x : ℝ) (M : ℕ → ℝ) : Prop := |x| ≤ M 0 * g ∧ |x' - x| ≤ M 1 - M 0 ∧ |x| ≤ M 2

/-- A multiplier that takes the value 00 from `g` to `f * g`. -/
def Fac (g f x' x : ℝ) (M : ℕ → ℝ) : Prop := |x| ≤ M 0 * f ∧ |x' - x| * g ≤ M 1 - M 0 ∧ |x| ≤ M 0

def Le (M N : ℕ → ℝ) : Prop := (M 0, M 1 - M 0, M 2 - M 0) ≤ (N 0, N 1 - N 0, N 2 - N 0)

structure Safe (k : ℕ) (G : ℕ → ℝ) (M : ℕ → ℕ → ℝ) : Prop extends Base where
  lt : k < 2 * eng_K 0
  rng : G 0 ∈ Set.Icc 1 (exp (3 * eng_Y k))
  one : M 0 0 = 1
  fits : ∀ i < 4, fix_fits k i (M 1 i - M 0 i) (M 2 i) = 1

section
variable (U : ℕ → ℕ) (z c s k i p h l : ℕ) (G : ℕ → ℝ)

def enc (x : ℝ) := x / fix_scale k i + if i = 0 then 0 else 1 / 4

def load := fix_read k i (U (2 * p + 1)) (U (2 * p) % 𝔹)

abbrev grown (M : ℕ → ℕ → ℝ) (r i) := fix_post r k i (M (r % 2) 0) (M (r % 2) 1) (M r 2) (M r i)

def old := if z ≤ i ∧ z / 2 ≤ i ∧ z / 4 ≤ i ∧ z / 8 ≤ i ∧ z / 16 ≤ i then 0xffffffffffffffff + 1 else U i

def emit := letI w := z % 2; letI X := old U z; letI x := z - w - 6
  letI h := if w = 0 ∧ c < 4 then 0 else h; letI l := if w = 1 ∧ c ≠ 4 ∧ c ≠ 8 then 0 else l; letI b := h + l / 𝔹 - 𝕆
  letI f (i h l) := if i = 0 then fix_value w k (X (2 * s + 1)) (X (2 * s) % 𝔹) h l else 2 * fix_times w (X (2 * s + 1)) (X (2 * s) % 𝔹) h l + if i = 3 then
    fix_pow w 1 k (X (x + 1)) (X x % 𝔹) (fix_xor 1 (X (x + 3)) 0 (X (x + 5)) 0) (if w = 0 then fix_xor 0 (X (x + 3)) (X (x + 2) % 𝔹) (X (x + 5)) (X (x + 4) % 𝔹) else 0) else 0
  letI y := if c < 4 then if w = 0 then l else h else if c = 8 then fix_pow w 0 k b (l % 𝔹) 0 0 else if c = 4 then f 0 b (l % 𝔹) else f (c % 4) h l
  if w = 0 then y else y + X (z - 1) / 𝔹 - if c = 4 ∨ c = 8 then 0 else if c = 7 then 0x8000000000000000 else 𝕆

/-- The pair `p` is the slot `c`, with its slope at `s` and the sums `h` and `l`. -/
abbrev Out := U (2 * p) = emit U (2 * p) c s k h l ∧ U (2 * p + 1) = emit U (2 * p + 1) c s k h l

def Raw (x : ℝ) := Is h l (enc k i x + 1 / 4) 1 0 142 ∧ fix_read k i (h + l / 𝔹 - 𝕆) (l % 𝔹) = x

end

variable {g f x x' y y' z e X P : ℝ} {G N N' : ℕ → ℝ} {M : ℕ → ℕ → ℝ} {k i j h l n p s : ℕ} {U : ℕ → ℕ}

theorem old_eq (h : i < n) : old U n i = U i := if_neg (h.not_ge ·.1)

theorem times_one (a c b d) : fix_times 1 a c b d = fix_hi a b + (0x7ffffffffffffff0 - a) / 2 := by delta fix_times fix_hi; simp only [one_ne_zero, if_false]

theorem Le.of (h : ∀ r < 3, N' r = N r) : Le N N' := by simp [Le, h]

theorem Le.cl (h : Le N N') (g1 : 1 ≤ g) (H : Cl g x' x N) : Cl g x' x N' := ⟨H.1.trans (by gcongr; exact h.1), H.2.1.trans h.2.1, by linarith [H.2.2, h.1, h.2.2]⟩

theorem abs_mul_le (h : |x| ≤ x') (h' : |y| ≤ y') : |x * y| ≤ x' * y' := norm_mul_le_of_le (α := ℝ) h h'

namespace Cl
variable (H : Cl g x' x N)
include H

theorem add (G : Cl g y' y N') : Cl g (x' + y') (x + y) fun r => N r + N' r := by
  simp only [Cl, abs_le] at *; and_intros <;> linarith only [H, G]

theorem mul (g1 : 1 ≤ g) (G : Fac g f y' y N') : Cl (f * g) (y' * x') (y * x) fun r => N' (r % 2) * N r := by
  have p := nonneg_of_mul_nonneg_left ((abs_nonneg _).trans H.1) (one_pos.trans_le g1)
  --> p : 0 ≤ N 0
  have a : |(y' - y) * x| ≤ N 0 * (N' 1 - N' 0) := by grw [abs_mul, H.1, mul_left_comm, G.2.1]
  refine ⟨(abs_mul_le G.1 H.1).trans_eq (mul_mul_mul_comm ..), ?_, abs_mul_le G.2.2 H.2.2⟩
  --> ⊢ |y' * x' - y * x| ≤ (fun r => N' (r % 2) * N r) 1 - (fun r => N' (r % 2) * N r) 0
  convert norm_add_le_of_le (E := ℝ) a (abs_mul_le (norm_add_le_of_le (E := ℝ) G.2.2 ((le_mul_of_one_le_right (abs_nonneg _) g1).trans G.2.1)) H.2.1) using 1
  --> ⊢ |y' * x' - y * x| = ‖(y' - y) * x + (y + (y' - y)) * (x' - x)‖
  exacts [congrArg abs (by ring), by simp; /-> ⊢ N' 1 * N 1 - N' 0 * N 0 = N 0 * (N' 1 - N' 0) + N' 1 * (N 1 - N 0) -/ ring]

theorem smul (h : |y| = e) : Cl g (y * x') (y * x) fun r => e * N r := by
  simp only [Cl, ← mul_sub, mul_assoc]; /-> ⊢ |y * x| ≤ e * (N 0 * g) ∧ |y * (x' - x)| ≤ e * (N 1 - N 0) ∧ |y * x| ≤ e * N 2 -/ exact ⟨abs_mul_le h.le H.1, abs_mul_le h.le H.2.1, abs_mul_le h.le H.2.2⟩

theorem round (h : |y' - x'| ≤ e) : Cl g y' x fun r => N r + if r = 1 then e else 0 := by
  simp [Cl, H.1, H.2.2]; /-> ⊢ |y' - x| ≤ N 1 + e - N 0 -/ linarith [H.2.1, abs_sub_le y' x' x]

theorem fac (g1 : 1 ≤ g) : Fac g 1 (x' / g) (x / g) N := by
  have p := one_pos.trans_le g1
  --> p : 0 < g
  simp [Fac, ← sub_div, abs_div, abs_of_pos p, div_le_iff₀ p, p.ne', H.1, H.2]

end Cl

namespace Base
variable (B : Base)
include B

theorem ratio (hk : k ≤ 2 * eng_K 0) : 0 < fix_ratio k 0 ∧ 0 < fix_ratio k 1 ∧ 0 < fix_unit k 2 := by and_intros <;> apply (of_test B.fix).1 <;> grind only [band_L]

theorem pos (hk : k ≤ 2 * eng_K 0) (i) : 0 < fix_scale k i := by obtain ⟨_, _, _⟩ := B.ratio hk; unfold fix_scale; /-> left✝¹ : 0 < fix_ratio k 0;  left✝ : 0 < fix_ratio k 1;  right✝ : 0 < fix_unit k 2  ⊢ 0 < (fix_unit k 2 * if i < 3 then fix_ratio k 1 else 1) * if i = 0 then fix_ratio k 0 else 1 -/ positivity

theorem grid (hk : k < 2 * eng_K 0) : 0 < eng_Y k ∧ 0 ≤ eng_Y (k + 1) ∧ fix_mu k ∈ Set.Ioc 0 1 ∧ eng_Y (k + 1) / eng_Y k - 1 = -fix_mu k ∧ 0 < band_m k 1 ∧ band_m k 2 < 0 := by
  obtain ⟨p, l⟩ := B.anti k hk
  --> p : 0 < eng_Y k;  l : eng_Y (k + 1) < eng_Y k
  have q : 0 ≤ eng_Y (k + 1) := (Nat.succ_le_of_lt hk).eq_or_lt.elim (fun e => ((congrArg _ e).trans (B.valid 0 0).top).ge) (B.anti _ · |>.1.le)
  have c : 0 < band_m k 1 := div_pos (by grind only [band_top]) p
  exact ⟨p, q, ⟨div_pos (by simpa) p, (div_le_one p).2 (by simpa)⟩, by rw [fix_mu]; field, c, div_neg_of_neg_of_pos (by simpa [div_lt_one p]) c⟩

theorem last : fix_last + 1 = 2 * eng_K 0 ∧ eng_Y (fix_last + 1) = 0 ∧ fix_mu fix_last = 1 := by
  have V := B.valid 0 0
  --> V : (prog 0 0).Valid
  have e : fix_last + 1 = 2 * eng_K 0 := Nat.sub_add_cancel (Nat.mul_pos two_pos V.pos)
  simpa [fix_mu, e, show eng_Y (2 * eng_K 0) = 0 from V.top] using! V.y _ e.le

end Base

namespace Safe
variable (S : Safe k G M)
include S

theorem enc_read : enc k i (fix_read k i h l) = fix_val h l := by have := S.pos S.lt.le i; /-> this : 0 < fix_scale k i -/ cases i <;> simp [enc, fix_read, fix_val, fix_ulp] <;> field

section
variable (Z : Cl (G 0) z (G 0) (M · 0))
include Z

theorem near : 0.9999995 ≤ z ∧ |log z - log (G 0)| * G 0 ≤ 1.00001 * (M 1 0 - 1) ∧ M 1 0 ≤ 1.000000001 ∧ fix_scale k 0 ≤ 1000 := by
  obtain ⟨_, _⟩ := (of_test (S.fits 0 four_pos)).2.resolve_left (by simp)
  --> left✝ : M 1 0 - M 0 0 ≤ 1e-9;  right✝ : fix_scale k 0 ≤ 1000
  have g := one_pos.trans_le S.rng.1
  --> g : 0 < G 0
  obtain ⟨t, rfl⟩ := mul_right_surjective₀ g.ne' z
  --> t : ℝ;  Z : Cl (G 0) ((fun g => g * G 0) t) (G 0) fun x => M x 0
  --> ⊢ 0.9999995 ≤ (fun g => g * G 0) t ∧ |log ((fun g => g * G 0) t) - log (G 0)| * G 0 ≤ 1.00001 * (M 1 0 - 1) ∧ …
  have a : |t - 1| * G 0 ≤ M 1 0 - 1 := by simpa [S.one, ← sub_one_mul, abs_of_pos, g] using Z.2.1
  have b := (le_mul_of_one_le_right (abs_nonneg _) S.rng.1).trans a
  --> b : |t - 1| ≤ M 1 0 - 1
  obtain ⟨_, _⟩ := abs_le.1 (le_refl |t - 1|); have := S.one
  --> left✝ : -|t - 1| ≤ t - 1;  right✝ : t - 1 ≤ |t - 1|;  this : M 0 0 = 1
  have t0 : 0 < t := by linarith
  have : t⁻¹ ≤ 1 + 1.00001 * |t - 1| := by have : |t - 1| ≤ 1e-9 := (by linarith); rw [inv_le_iff_one_le_mul₀ t0]; /-> ⊢ 1 ≤ (1 + 1.00001 * |t - 1|) * t -/ nlinarith only [this, neg_abs_le (t - 1), abs_nonneg (t - 1)]
  have : |log t| ≤ 1.00001 * |t - 1| := abs_le.2 ⟨by linarith [one_sub_inv_le_log_of_pos t0], by linarith [log_le_sub_one_of_pos t0]⟩
  exact ⟨by linarith [le_mul_of_one_le_right t0.le S.rng.1], by grw [log_mul t0.ne' g.ne', add_sub_cancel_right, this, mul_assoc, a], by linarith, ‹_›⟩

theorem pow (m) (hm : |m| ≤ 1) : |exp (log z * m) - exp (log (G 0) * m)| * G 0 ≤ 1.0001 * |m| * (M 1 0 - 1) * exp (log (G 0) * m) := by
  obtain ⟨-, l, u, -⟩ := S.near Z
  --> l : |log z - log (G 0)| * G 0 ≤ 1.00001 * (M 1 0 - 1);  u : M 1 0 ≤ 1.000000001
  have a := mul_le_mul_of_nonneg_right l (abs_nonneg m); have b := abs_mul_le ((le_mul_of_one_le_right (abs_nonneg _) S.rng.1).trans l) hm
  --> a : |log z - log (G 0)| * G 0 * |m| ≤ 1.00001 * (M 1 0 - 1) * |m|
  --> b : |(log z - log (G 0)) * m| ≤ 1.00001 * (M 1 0 - 1) * 1
  rw [mul_right_comm, ← abs_mul] at a
  --> a : |(log z - log (G 0)) * m| * G 0 ≤ 1.00001 * (M 1 0 - 1) * |m|
  rw [← sub_add_cancel (log z) (log (G 0)), add_mul]; generalize (_ - _) * m = t at a b
  --> t : ℝ;  a : |t| * G 0 ≤ 1.00001 * (M 1 0 - 1) * |m|;  b : |t| ≤ 1.00001 * (M 1 0 - 1) * 1
  --> ⊢ |rexp (t + log (G 0) * m) - rexp (log (G 0) * m)| * G 0 ≤ 1.0001 * |m| * (M 1 0 - 1) * rexp (log (G 0) * m)
  have := abs_exp_sub_one_sub_id_le (x := t) (by linarith); have g := S.rng.1
  --> this : |rexp t - 1 - t| ≤ t ^ 2;  g : 1 ≤ G 0
  have : |exp t - 1| ≤ 1.00001 * |t| := by nlinarith only [b, u, this, abs_sub_abs_le_abs_sub (exp t - 1) t, sq_abs t, abs_nonneg t]
  grw [exp_add, ← sub_one_mul, abs_mul, abs_exp, mul_right_comm, this]; gcongr ?_ * _; /-> ⊢ 1.00001 * |t| * G 0 ≤ 1.0001 * |m| * (M 1 0 - 1) -/ linarith only [a, show 0 ≤ |t| * G 0 by positivity]

theorem first (H : Cl (G 0) x' x N) : letI f := φ₁ (eng_Y k) (eng_Y (k + 1))
    Cl (exp (log (G 0) * (eng_Y (k + 1) / eng_Y k))) (f z * x') (f (G 0) * x) fun r => band_m k 1 * (1 + 1.0001 * fix_mu k * (M (r % 2) 0 - 1)) * N r := by
  obtain ⟨-, -, ⟨m, m1⟩, e, c, -⟩ := S.grid S.lt
  --> m : 0 < fix_mu k;  m1 : fix_mu k ≤ 1;  e : eng_Y (k + 1) / eng_Y k - 1 = -fix_mu k
  --> c : 0 < band_m k 1
  have g := one_pos.trans_le S.rng.1; have a := (abs_neg _).trans (abs_of_pos m); have : 0 ≤ M 1 0 - 1 := (abs_nonneg _).trans (Z.2.1.trans_eq (congrArg _ S.one))
  --> g : 0 < G 0;  a : |(-fix_mu k)| = fix_mu k
  have l : exp (log (G 0) * -fix_mu k) ≤ 1 := by simpa [m] using log_nonneg S.rng.1
  rw [eq_add_of_sub_eq e, mul_add_one, exp_add, exp_log g]
  --> ⊢ Cl (rexp (log (G 0) * -fix_mu k) * G 0) … … …
  refine H.mul (N' := fun r => band_m k 1 * (1 + 1.0001 * fix_mu k * (M r 0 - 1))) S.rng.1 ?_
  --> ⊢ Fac (G 0) (rexp (log (G 0) * -fix_mu k)) (φ₁ (eng_Y k) (eng_Y (k + 1)) z) (φ₁ (eng_Y k) (eng_Y (k + 1)) (G 0)) fun r => band_m k 1 * (1 + 1.0001 * fix_mu k * (M r 0 - 1))
  simp only [Fac, φ₁, e, ← (Pass.m_eq k).2.1, ← mul_sub, abs_mul, abs_of_pos c, abs_exp, S.one]
  --> ⊢ band_m k 1 * rexp (log (G 0) * -fix_mu k) ≤ band_m k 1 * (1 + 1.0001 * fix_mu k * (1 - 1)) * rexp (log (G 0) * -fix_mu k) ∧ band_m k 1 * |rexp (log z * -fix_mu k) - rexp (log (G 0) * -fix_mu k)| * G 0 ≤ band_m k 1 * (1 + 1.0001 * fix_mu k * (M 1 0 - 1) - (1 + 1.0001 * fix_mu k * (1 - 1))) ∧ band_m k 1 * rexp (log (G 0) * -fix_mu k) ≤ band_m k 1 * (1 + 1.0001 * fix_mu k * (1 - 1))
  exact ⟨by simp, by grw [mul_assoc, S.pow Z _ (a.trans_le m1), a, l]; simp, by grw [l]; /-> ⊢ band_m k 1 * 1 ≤ band_m k 1 * (1 + 1.0001 * fix_mu k * (1 - 1)) -/ simp⟩

theorem quot (H : Cl (G 0) x' x N) : Fac (G 0) 1 (x' / z) (x / G 0) fun r => (1 + 1.0001 * (M (r % 2) 0 - 1)) * N r := by
  have g := one_pos.trans_le S.rng.1; have p := mul_le_mul_of_nonneg_right (S.pow Z (-1) (by simp)) g.le
  --> g : 0 < G 0
  --> p : |rexp (log z * -1) - rexp (log (G 0) * -1)| * G 0 * G 0 ≤ 1.0001 * |(-1)| * (M 1 0 - 1) * rexp (log (G 0) * -1) * G 0
  simp [exp_neg, exp_log g, exp_log ((S.near Z).1.trans_lt' (by norm_num)), g.ne'] at p
  --> p : |z⁻¹ - (G 0)⁻¹| * G 0 * G 0 ≤ 1.0001 * (M 1 0 - 1)
  simpa [mul_right_comm _ (G 0), g.ne', inv_mul_eq_div _ x'] using (H.mul (f := 1) (y' := z⁻¹ * G 0) (y := (G 0)⁻¹ * G 0) (N' := fun r => 1 + 1.0001 * (M r 0 - 1)) S.rng.1
    (by rw [Fac, ← sub_mul]; simpa [g.ne', S.one, abs_of_pos g])).fac (by simpa using S.rng.1)

end

theorem fit (hi : i < 4) (H : Cl (G 0) x (G i) (M · i)) : 1 / 1024 ≤ enc k i x ∧ enc k i x ≤ 0.49 := by
  have s := S.pos S.lt.le i
  --> s : 0 < fix_scale k i
  have := abs_le.1 ((norm_add_le_of_le (E := ℝ) H.2.2 H.2.1).trans (of_test (S.fits i hi)).1)
  --> this : -((if i = 0 then 0.48 else 0.24) * fix_scale k i) ≤ G i + (x - G i) ∧ G i + (x - G i) ≤ (if i = 0 then 0.48 else 0.24) * fix_scale k i
  rw [enc, ← sub_le_iff_le_add, ← le_sub_iff_add_le, le_div_iff₀ s, div_le_iff₀ s]; split_ifs at this ⊢ with e
  --> e : i = 0;  this : -(0.48 * fix_scale k i) ≤ G i + (x - G i) ∧ G i + (x - G i) ≤ 0.48 * fix_scale k i
  --> ⊢ (1 / 1024 - 0) * fix_scale k i ≤ x ∧ x ≤ (0.49 - 0) * fix_scale k i
  · subst e; /-> hi : 0 < 4;  H : Cl (G 0) x (G 0) fun x => M x 0;  s : 0 < fix_scale k 0;  this : -(0.48 * fix_scale k 0) ≤ G 0 + (x - G 0) ∧ G 0 + (x - G 0) ≤ 0.48 * fix_scale k 0  ⊢ (1 / 1024 - 0) * fix_scale k 0 ≤ x ∧ x ≤ (0.49 - 0) * fix_scale k 0 -/ constructor <;> linarith [S.near H]
  --> e : ¬i = 0;  this : -(0.24 * fix_scale k i) ≤ G i + (x - G i) ∧ G i + (x - G i) ≤ 0.24 * fix_scale k i
  --> ⊢ (1 / 1024 - 1 / 4) * fix_scale k i ≤ x ∧ x ≤ (0.49 - 1 / 4) * fix_scale k i
  · constructor <;> linarith

theorem get (hi : i < 4) (H : Cl (G 0) x (G i) (M · i)) (e : fix_read k i h (l % 𝔹) = x) : Is h (l % 𝔹) (enc k i x) 0.49 0 1 := by
  have := (S.fit hi H).2
  --> this : enc k i x ≤ 0.49
  rw [← e, S.enc_read] at this ⊢; /-> this : fix_val h (l % 144115188075855872) ≤ 0.49  ⊢ Is h (l % 144115188075855872) (fix_val h (l % 144115188075855872)) 0.49 0 1 -/ exact is_val this (by norm_cast; /-> ⊢ l % 144115188075855872 ≤ 1 * 2 ^ 57 -/ omega)

theorem put (n : ℕ) (hi : i < 4) (H : |h * 2 ^ 57 + l - 2 ^ 121 * x| ≤ f) (C : Cl (G 0) y y' N) (hM : Le (fun r => N r + if r = 1 then e * fix_ulp k i else 0) (M · i))
    (hx : x = enc k i y + n / 2 ^ 64) (hy : y' = G i) (he : f ≤ e ∧ e ≤ 300 := by norm_num) : letI z := fix_read k i (h + l / 𝔹 - n) (l % 𝔹); Cl (G 0) z (G i) (M · i) ∧ fix_val h l = enc k i z + n / 2 ^ 64 := by
  have s := S.pos S.lt.le i; have u := H.trans he.1; subst hy
  --> s : 0 < fix_scale k i;  u : |↑h * 2 ^ 57 + ↑l - 2 ^ 121 * x| ≤ e;  C : Cl (G 0) y (G i) N
  have c (z) (h : |2 ^ 121 * (enc k i z - enc k i y)| ≤ e) : Cl (G 0) z (G i) (M · i) := hM.cl S.rng.1 <| C.round (by
    --> H : |↑h✝ * 2 ^ 57 + ↑l - 2 ^ 121 * x| ≤ f;  u : |↑h✝ * 2 ^ 57 + ↑l - 2 ^ 121 * x| ≤ e;  z : ℝ
    --> h : |2 ^ 121 * (enc k i z - enc k i y)| ≤ e  ⊢ |z - y| ≤ e * fix_ulp k i
    simp [enc, ← sub_div, abs_div, abs_of_pos s] at h; grw [fix_ulp, ← h]; /-> h : 2 ^ 121 * (|z - y| / fix_scale k i) ≤ e  ⊢ |z - y| ≤ 2 ^ 121 * (|z - y| / fix_scale k i) * (fix_scale k i / 2658455991569831745807614120560689152) -/ exact le_of_eq (by field))
  have t := @Is.store h l n (by linarith [abs_le.1 u, S.fit hi (c y (by simpa using (abs_nonneg _).trans u))])
  --> t : fix_val (h + l / 144115188075855872 - n) (l % 144115188075855872) = fix_val h l - ↑n / 2 ^ 64
  refine ⟨c _ (le_of_eq_of_le (congrArg _ ?_) u), ?_⟩ <;> rw [S.enc_read, t, fix_val] <;> linarith only [hx]

theorem top {x : ℕ → ℝ} (e : k = fix_last) (H : ∀ i < 4, Cl (G 0) (x i) (G i) (M · i)) (hi : i < 4) : letI g (l) := band_m k 1 * if l = 0 then log (x 0) else x l / x 0
    |g i + (if i = 3 then band_m k 2 * (g 1 * g 2) else 0) - powered k G i| ≤ grown k M 1 i - grown k M 0 i := by
  have q := e ▸ S.last.2.1; clear e
  --> q : eng_Y (k + 1) = 0
  have Z := H 0 four_pos
  --> Z : Cl (G 0) (x 0) (G 0) fun x => M x 0
  obtain ⟨z, l, -⟩ := S.near Z; obtain ⟨-, -, -, -, c, m⟩ := S.grid S.lt
  --> z : 0.9999995 ≤ x 0;  l : |log (x 0) - log (G 0)| * G 0 ≤ 1.00001 * (M 1 0 - 1);  c : 0 < band_m k 1
  --> m : band_m k 2 < 0
  have f (i) (h) := (S.first Z (H i h)).round (e := 160 * fix_ulp (k + 1) i) (y' := band_m k 1 * (x i / x 0)) (by
    --> hi : i✝ < 4;  h : i < 4
    --> ⊢ |band_m k 1 * (x i / x 0) - φ₁ (eng_Y k) (eng_Y (k + 1)) (x 0) * x i| ≤ 160 * fix_ulp (k + 1) i
    have : 0 < fix_scale (k + 1) i := S.pos S.lt i
    simp [φ₁_eq (z.trans_lt' _), q, Pass.m_eq, mul_comm_div, fix_ulp, show (0 : ℝ) < 0.9999995 by norm_num]; /-> ⊢ 0 ≤ fix_scale (k + 1) i / 2658455991569831745807614120560689152 -/ positivity)
  --> f : ∀ i < 4, Cl (rexp (log (G 0) * (eng_Y (k + 1) / eng_Y k))) (band_m k 1 * (x i / x 0)) (φ₁ (eng_Y k) (eng_Y (k + 1)) (G 0) * G i) fun r => band_m k 1 * (1 + 1.0001 * fix_mu k * (M (r % 2) 0 - 1)) * M r i + if r = 1 then 160 * fix_ulp (k + 1) i else 0
  simp only [q, zero_div, mul_zero, exp_zero] at f
  --> f : ∀ i < 4, Cl 1 (band_m k 1 * (x i / x 0)) (φ₁ (eng_Y k) 0 (G 0) * G i) …
  have := ((f 3 (by simp)).add (mul_one (1 : ℝ) ▸ ((f 2 (by simp)).mul le_rfl ((f 1 (by simp)).fac le_rfl)).smul (abs_of_neg m))).2.1
  replace f := (f i hi).2.1; replace l := (le_mul_of_one_le_right (abs_nonneg _) S.rng.1).trans l
  --> f : |band_m k 1 * (x i / x 0) - φ₁ (eng_Y k) 0 (G 0) * G i| ≤ (fun r => …) 1 - (fun r => band_m k 1 * (1 + 1.0001 * fix_mu k * (M (r % 2) 0 - 1)) * M r i + if r = 1 then 160 * fix_ulp (k + 1) i else 0) 0
  --> l : |log (x 0) - log (G 0)| ≤ 1.00001 * (M 1 0 - 1)
  interval_cases i <;> simp [grown, fix_post, fix_first, powered, post, q, band_top, φ₀, φ₂] at this f ⊢
  --> hi : 0 < 4
  --> f : |band_m k 1 * (x 0 / x 0) - φ₁ (eng_Y k) 0 (G 0) * G 0| ≤ band_m k 1 * (1 + 1.0001 * fix_mu k * (M 1 0 - 1)) * M 1 0 + 160 * fix_ulp (k + 1) 0 - band_m k 1 * (1 + 1.0001 * fix_mu k * (M 0 0 - 1)) * M 0 0
  --> ⊢ |band_m k 1 * log (x 0) - co (eng_Y k) 0 * log (G 0)| ≤ 1 + 1.0001 * band_m k 1 * (M 1 0 - 1) + 160 * fix_ulp (k + 1) 0 - (1 + 1.0001 * band_m k 1 * (M 0 0 - 1))
  · grw [← q, ← (Pass.m_eq k).2.1, ← mul_sub, abs_mul, l, abs_of_pos c, S.one, fix_ulp]; /-> ⊢ band_m k 1 * (1.00001 * (M 1 0 - 1)) ≤ … + 160 * (fix_scale (k + 1) 0 / 2658455991569831745807614120560689152) - (1 + 1.0001 * band_m k 1 * (1 - 1)) -/ nlinarith only [c, (abs_nonneg _).trans l, S.pos S.lt 0]
  --> hi : 1 < 4
  --> f : |band_m k 1 * (x 1 / x 0) - φ₁ (eng_Y k) 0 (G 0) * G 1| ≤ band_m k 1 * (1 + 1.0001 * fix_mu k * (M 1 0 - 1)) * M 1 1 + 160 * fix_ulp (k + 1) 1 - band_m k 1 * (1 + 1.0001 * fix_mu k * (M 0 0 - 1)) * M 0 1
  --> ⊢ |band_m k 1 * (x 1 / x 0) - φ₁ (eng_Y k) 0 (G 0) * G 1| ≤ band_m k 1 * (1 + 1.0001 * fix_mu k * (M 1 0 - 1)) * M 1 1 + 160 * fix_ulp (k + 1) 1 - band_m k 1 * (1 + 1.0001 * fix_mu k * (M 0 0 - 1)) * M 0 1
  · exact f
  --> hi : 2 < 4
  --> f : |band_m k 1 * (x 2 / x 0) - φ₁ (eng_Y k) 0 (G 0) * G 2| ≤ band_m k 1 * (1 + 1.0001 * fix_mu k * (M 1 0 - 1)) * M 1 2 + 160 * fix_ulp (k + 1) 2 - band_m k 1 * (1 + 1.0001 * fix_mu k * (M 0 0 - 1)) * M 0 2
  --> ⊢ |band_m k 1 * (x 2 / x 0) - φ₁ (eng_Y k) 0 (G 0) * G 2| ≤ band_m k 1 * (1 + 1.0001 * fix_mu k * (M 1 0 - 1)) * M 1 2 + 160 * fix_ulp (k + 1) 2 - band_m k 1 * (1 + 1.0001 * fix_mu k * (M 0 0 - 1)) * M 0 2
  · exact f
  --> hi : 3 < 4
  --> f : |band_m k 1 * (x 3 / x 0) - φ₁ (eng_Y k) 0 (G 0) * G 3| ≤ band_m k 1 * (1 + 1.0001 * fix_mu k * (M 1 0 - 1)) * M 1 3 + 160 * fix_ulp (k + 1) 3 - band_m k 1 * (1 + 1.0001 * fix_mu k * (M 0 0 - 1)) * M 0 3
  --> ⊢ (long)
  · convert this using 4; simp [Pass.m_eq, q]; /-> ⊢ -φ₁ (eng_Y k) 0 (G 0) ^ 2 / co (eng_Y k) 0 * G 2 * G 1 = -1 / co (eng_Y k) 0 * (φ₁ (eng_Y k) 0 (G 0) * G 1 * (φ₁ (eng_Y k) 0 (G 0) * G 2)) -/ ring

theorem power (e : k = n + j ∧ j < 2 ∧ n < fix_last) (Z : Cl (G 0) z (G 0) (M · 0)) (hz : fix_read k 0 h (l % 𝔹) = z) (A : 0 ≤ fix_amp n j) :
    ∃ f g, Is f g (fix_amp n j * (fix_scale k 0 / z) ^ fix_mu (if j = 0 then n else fix_last)) 0.499999 22 12 ∧
      ∀ w x y, fix_pow w j n h (l % 𝔹) x y = letI g := if w = 0 then g else f; if j = 0 then g else fix_times w f g x y := by
  obtain ⟨-, L, O, -⟩ := of_test S.fix
  --> L : ∀ k_ < 2 * eng_K 0, fix_level k_ = 1
  --> O : ∀ t_ < 512, t_ = 0 ∨ fix_octave t_ (fix_zoom t_ % 16384) = 1
  have := S.last.1; have s := S.pos S.lt.le 0; have z1 := (S.near Z).1; have F := S.fit four_pos Z
  --> this : fix_last + 1 = 2 * eng_K 0;  s : 0 < fix_scale k 0;  z1 : 0.9999995 ≤ z
  --> F : 1 / 1024 ≤ enc k 0 z ∧ enc k 0 z ≤ 0.49
  have v := hz ▸ S.enc_read; rw [v, fix_val] at F
  --> F : 1 / 1024 ≤ ↑h / 18446744073709551616 + ↑(l % 144115188075855872) / 2658455991569831745807614120560689152 ∧ ↑h / 18446744073709551616 + ↑(l % 144115188075855872) / 2658455991569831745807614120560689152 ≤ 0.49
  --> v : enc k 0 z = fix_val h (l % 144115188075855872)
  have m := (S.grid (k := if j = 0 then n else fix_last) (by split <;> omega)).2.2.1
  --> m : fix_mu (if j = 0 then n else fix_last) ∈ Set.Ioc 0 1
  have t : 2 ^ 111 ≤ h * 2 ^ 57 + l % 𝔹 ∧ h * 2 ^ 57 + l % 𝔹 < 2 ^ 120 := by generalize l % 𝔹 = l at F; rify; /-> hz : fix_read k 0 h (l✝ % 144115188075855872) = z;  v : enc k 0 z = fix_val h (l✝ % 144115188075855872);  F : 1 / 1024 ≤ ↑h / 18446744073709551616 + ↑l / … ∧ ↑h / 18446744073709551616 + ↑l / … ≤ 0.49  ⊢ 2 ^ 111 ≤ ↑h * 2 ^ 57 + ↑l ∧ ↑h * 2 ^ 57 + ↑l < 2 ^ 120 -/ constructor <;> linarith only [F]
  have p (m : ℝ) : (fix_scale k 0 / z) ^ m = fix_val h (l % 𝔹) ^ (-m) := by simp [← v, enc, rpow_neg_eq_inv_rpow]
  rw [p]
  --> ⊢ ∃ f g, Is f g (fix_amp n j * fix_val h (l % 144115188075855872) ^ (-…)) 0.499999 22 12 ∧ …
  refine pow_spec (L _ (by omega)) (L _ (by split <;> omega)) rfl m ((O _ (by omega)).resolve_left (by omega)) e.2.1 (by omega) A
    (le_trans ?_ (((of_test (L n (by omega))).2.resolve_left (by omega)).2 j e.2.1))
  --> ⊢ fix_amp n j * … ≤ fix_amp n j * rexp (log (1.000001 * fix_scale (n + j) 0) * fix_mu (if j = 0 then n else fix_last))
  rw [← p, ← e.1, ← rpow_def_of_pos (by positivity)]; gcongr
  --> ⊢ 0 ≤ fix_mu (if j = 0 then n else fix_last)
  exacts [m.1.le, by grw [← z1]; /-> ⊢ fix_scale k 0 / 0.9999995 ≤ 1.000001 * fix_scale k 0 -/ linear_combination (1.000001 - 1 / 0.9999995) * s]

theorem words {H L : ℕ → ℕ} {x : ℕ → ℝ} (T : Safe (k + 1) (powered k G) (grown k M)) (hs : s < p) (O : Out U 8 s k s (H 0) (L 0))
    (I : ∀ i < 4, Out U (i + 4) s k (p + i) (H i) (L i) ∧ Raw k i (H i) (L i) (x i) ∧ Cl (G 0) (x i) (G i) (M · i)) :
    ∀ i < 4, Cl (powered k G 0) (load U (k + 1) i (p + i)) (powered k G i) (grown k M · i) := by
  obtain ⟨O0, ⟨-, e⟩, Z⟩ := I 0 four_pos
  --> O0 : Out U (0 + 4) s k (p + 0) (H 0) (L 0);  Z : Cl (G 0) (x 0) (G 0) fun x => M x 0
  --> e : fix_read k 0 (H 0 + L 0 / 144115188075855872 - 4611686018427387904) (L 0 % 144115188075855872) = x 0
  obtain ⟨y, -, μ, eμ, c, m⟩ := S.grid S.lt; obtain ⟨q, -⟩ := S.grid T.lt
  --> y : 0 < eng_Y k;  μ : fix_mu k ∈ Set.Ioc 0 1;  eμ : eng_Y (k + 1) / eng_Y k - 1 = -fix_mu k
  --> c : 0 < band_m k 1;  m : band_m k 2 < 0;  q : 0 < eng_Y (k + 1)
  obtain ⟨_, _, _⟩ := S.ratio S.lt.le; obtain ⟨_, -, _⟩ := S.ratio T.lt.le
  --> left✝² : 0 < fix_ratio k 0;  left✝¹ : 0 < fix_ratio k 1;  right✝¹ : 0 < fix_unit k 2
  --> left✝ : 0 < fix_ratio (k + 1) 0;  right✝ : 0 < fix_unit (k + 1) 2
  have r : fix_ratio (k + 1) 1 = fix_ratio k 1 := by simp [fix_ratio]
  have hk : k < fix_last := by have := S.last.1; have := T.lt; /-> this✝ : fix_last + 1 = 2 * eng_K 0;  this : k + 1 < 2 * eng_K 0 -/ omega
  have z : 0 < x 0 := (S.near Z).1.trans_lt' (by norm_num)
  have ec : band_m k 1 = eng_Y (k + 1) / eng_Y k := by simp [Pass.m_eq, co, q.ne']
  have g := one_pos.trans_le T.rng.1
  --> g : 0 < powered k G 0
  have eg : exp (log (G 0) * (eng_Y (k + 1) / eng_Y k)) = powered k G 0 := by simp [powered, post, φ₀_eq y.ne' (one_pos.trans_le S.rng.1), kap, q.ne']; /-> ⊢ log (G 0) * (eng_Y (k + 1) / eng_Y k) = eng_Y (k + 1) * (log (G 0) / eng_Y k) -/ ring
  have A (j) : 0 ≤ fix_amp k j := by have := μ.1; simp only [fix_amp, fix_scale, r]; /-> this : 0 < fix_mu k  ⊢ (long) -/ positivity
  have σ : Is (U (2 * s + 1)) (U (2 * s) % 𝔹) (φ₁ (eng_Y k) (eng_Y (k + 1)) (x 0) * fix_unit k 2 / 2 / fix_unit (k + 1) 2) 0.499999 22 1 := by
    obtain ⟨a, b, P, E⟩ := S.power (j := 0) ⟨rfl, two_pos, hk⟩ Z e (A 0)
    --> a b : ℕ
    --> P : Is a b (fix_amp k 0 * (fix_scale k 0 / x 0) ^ fix_mu (if 0 = 0 then k else fix_last)) 0.499999 22 12
    --> E : ∀ (w x y : ℕ), fix_pow w 0 k (H 0 + L 0 / 144115188075855872 - 4611686018427387904) (L 0 % 144115188075855872) x y = if 0 = 0 then if w = 0 then b else a else fix_times w a (if w = 0 then b else a) x y
    simp [Out, emit, E, old_eq] at O
    --> O : U (2 * s) = b ∧ U (2 * s + 1) = a + U (2 * s) / 144115188075855872
    rw [O.2, O.1]; convert P.carry using 1
    --> ⊢ … / fix_unit (k + 1) 2 = fix_amp k 0 * (fix_scale k 0 / x 0) ^ fix_mu (if 0 = 0 then k else fix_last)
    have := S.pos S.lt.le 0
    --> this : 0 < fix_scale k 0
    simp [fix_amp, φ₁, Pass.m_eq, eμ, rpow_def_of_pos (div_pos this z), log_div this.ne' z.ne', sub_mul, exp_sub, exp_neg, fix_scale.eq_1 _ 3]; /-> ⊢ co (eng_Y k) (eng_Y (k + 1)) * (rexp (log (x 0) * fix_mu k))⁻¹ * fix_unit k 2 / 2 / fix_unit (k + 1) 2 = co (eng_Y k) (eng_Y (k + 1)) * (rexp (log (fix_scale k 0) * fix_mu k))⁻¹ * fix_unit k 2 / 2 / fix_unit (k + 1) 2 * (rexp (log (fix_scale k 0) * fix_mu k) / rexp (log (x 0) * fix_mu k)) -/ field
  have C0 : Cl (powered k G 0) (load U (k + 1) 0 p) (powered k G 0) (grown k M · 0) := by
    have l := (of_test S.fix).2.1 k S.lt
    --> l : fix_level k = 1
    have := const l 200 (i := k * 8594 + 400) rfl ⟨show 0 ≤ _ / _ / band_m k 1 / 2 by positivity, ((of_test l).2.resolve_left hk.ne).1⟩
    --> this : Is (fix_W (k * 8594 + 400 + 1)) (fix_W (k * 8594 + 400)) (fix_goal k 200) 1 1 1
    rw [add_assoc] at this
    --> this : Is (fix_W (k * 8594 + (400 + 1))) (fix_W (k * 8594 + 400)) (fix_goal k 200) 1 1 1
    have C : Cl (powered k G 0) (exp (log (x 0) * (eng_Y (k + 1) / eng_Y k))) (powered k G 0) fun r => if r = 2 then exp (3 * eng_Y (k + 1)) else 1 + 1.0001 * band_m k 1 * (M r 0 - 1) := by
      have c1 : band_m k 1 ≤ 1 := by linarith only [ec, eμ, μ.1]
      have g0 := one_pos.trans_le S.rng.1; have := log_nonneg S.rng.1; have : 0 ≤ M 1 0 - 1 := (abs_nonneg _).trans (Z.2.1.trans_eq (congrArg _ S.one))
      --> g0 : 0 < G 0
      simp [Cl, S.one, abs_of_pos g, T.rng.2]
      --> ⊢ |rexp (log (x 0) * (eng_Y (k + 1) / eng_Y k)) - powered k G 0| ≤ 1.0001 * band_m k 1 * (M 1 0 - 1)
      grw [← eg, ← ec, ← mul_le_mul_iff_left₀ g0, S.pow Z _ ((abs_of_pos c).trans_le c1), abs_of_pos c]; gcongr; /-> ⊢ rexp (log (G 0) * band_m k 1) ≤ G 0 -/ grw [c1, mul_one, exp_log g0]
    simp (disch := omega) [Out, emit, old_eq, value_eq] at O0
    rw [load, O0.2, O0.1, ← Nat.sub_zero (_ + _ / _)]
    refine (T.put (e := 160) 0 four_pos ((this.mul (σ.mul (S.get four_pos Z e))).smul 4).2.1 C (.of fun r h => by clear * - h; interval_cases r <;> simp [grown, fix_post, fix_first]) ?_ rfl).1
    --> ⊢ ↑4 * (fix_goal k 200 * (φ₁ (eng_Y k) (eng_Y (k + 1)) (x 0) * fix_unit k 2 / 2 / fix_unit (k + 1) 2 * enc k 0 (x 0))) = enc (k + 1) 0 (rexp (log (x 0) * (eng_Y (k + 1) / eng_Y k))) + ↑0 / 2 ^ 64
    simp [fix_goal, enc, fix_scale, r, φ₁_eq z, ← (Pass.m_eq k).2.1]; field_simp; /-> ⊢ 4 = 2 ^ 2 -/ norm_num
  have F (i hi) := eg ▸ S.first Z (I i hi).2.2
  --> F : ∀ i < 4, Cl (powered k G 0) (φ₁ (eng_Y k) (eng_Y (k + 1)) (x 0) * x i) (φ₁ (eng_Y k) (eng_Y (k + 1)) (G 0) * G i) fun r => band_m k 1 * (1 + 1.0001 * fix_mu k * (M (r % 2) 0 - 1)) * M r i
  have E (i) (hi : i = 1 ∨ i = 2 ∨ i = 3) (a x : ℝ) : letI σ := a * fix_unit k 2 / 2 / fix_unit (k + 1) 2
      (2 : ℕ) * (σ * (enc k i x + 1 / 4) + (1 / 2 - σ) / 2) = enc (k + 1) i (a * x) + (𝕆 : ℕ) / 2 ^ 64 := by
    obtain rfl | rfl | rfl := hi <;> simp [enc, fix_scale, r] <;> field
  have C (i) (hi : i = 1 ∨ i = 2) : Cl (powered k G 0) (load U (k + 1) i (p + i)) (powered k G i) (grown k M · i) := by
    obtain ⟨O, ⟨R, -⟩, -⟩ := I i (by omega); obtain ⟨_, _, t⟩ := σ.times R; rw [times_one] at t
    --> O : Out U (i + 4) s k (p + i) (H i) (L i);  R : Is (H i) (L i) (enc k i (x i) + 1 / 4) 1 0 142
    --> w✝¹ w✝ : ℝ
    have := (T.put (e := 160) 𝕆 (by omega) (t.smul 2).2.1 (F i (by omega)) (.of <| by grind only [fix_post, fix_first]) (E i (by omega) ..)
      (by obtain rfl | rfl := hi <;> rfl)).1
    --> this : Cl (powered k G 0) (fix_read (k + 1) i (2 * (fix_hi (U (2 * s + 1)) (H i) + (9223372036854775792 - U (2 * s + 1)) / 2) + 2 * fix_times 0 (U (2 * s + 1)) (U (2 * s) % 144115188075855872) (H i) (L i) / 144115188075855872 - 4611686018427387904) (2 * fix_times 0 (U (2 * s + 1)) (U (2 * s) % 144115188075855872) (H i) (L i) % 144115188075855872)) (powered k G i) fun x => grown k M x i
    obtain rfl | rfl := hi <;> simp (disch := omega) [Out, emit, old_eq, times_one] at O <;> rwa [load, O.2, O.1]
  intro i hi
  --> i : ℕ;  hi : i < 4
  obtain rfl | h | rfl : i = 0 ∨ (i = 1 ∨ i = 2) ∨ i = 3 := by omega
  --> ⊢ Cl (powered k G 0) (load U (k + 1) 0 (p + 0)) (powered k G 0) fun x => grown k M x 0
  · exact C0
  · exact C i h
  --> ⊢ Cl (powered k G 0) (load U (k + 1) 3 (p + 3)) (powered k G 3) fun x => grown k M x 3
  have C1 := C 1 (by simp); have C2 := C 2 (by simp)
  --> C1 : Cl (powered k G 0) (load U (k + 1) 1 (p + 1)) (powered k G 1) fun x => grown k M x 1
  --> C2 : Cl (powered k G 0) (load U (k + 1) 2 (p + 2)) (powered k G 2) fun x => grown k M x 2
  obtain ⟨O, ⟨R, -⟩, -⟩ := I 3 hi; obtain ⟨_, _, t⟩ := σ.times R
  --> O : Out U (3 + 4) s k (p + 3) (H 3) (L 3);  R : Is (H 3) (L 3) (enc k 3 (x 3) + 1 / 4) 1 0 142
  --> w✝¹ w✝ : ℝ
  --> t : Is (fix_times 1 (U (2 * s + 1)) 0 (H 3) 0) (fix_times 0 (U (2 * s + 1)) (U (2 * s) % 144115188075855872) (H 3) (L 3)) (φ₁ (eng_Y k) (eng_Y (k + 1)) (x 0) * fix_unit k 2 / 2 / fix_unit (k + 1) 2 * (enc k 3 (x 3) + 1 / 4) + (1 / 2 - φ₁ (eng_Y k) (eng_Y (k + 1)) (x 0) * fix_unit k 2 / 2 / fix_unit (k + 1) 2) / 2) w✝¹ (0.499999 * 0 + 1 * 22 + 22 * 0 / 2 ^ 121 + 7 + 1 * 142 / 128 + (22 / 2 + 1)) w✝
  obtain ⟨a, b, P, e⟩ := T.power (j := 1) ⟨rfl, one_lt_two, hk⟩ C0 rfl (A 1)
  --> a b : ℕ
  --> P : Is a b (fix_amp k 1 * (fix_scale (k + 1) 0 / load U (k + 1) 0 p) ^ fix_mu (if 1 = 0 then k else fix_last)) 0.499999 22 12
  --> e : ∀ (w x y : ℕ), fix_pow w 1 k (U (2 * p + 1)) (U (2 * p) % 144115188075855872) x y = if 1 = 0 then if w = 0 then b else a else fix_times w a (if w = 0 then b else a) x y
  obtain ⟨_, _, u⟩ := P.times ((T.get (by simp) C1 rfl).xor (T.get (by simp) C2 rfl))
  --> t : Is … … … w✝³ … w✝²
  simp (disch := omega) [Out, emit, old_eq, show 2 * (p + 3) - 6 = 2 * p ∧ 2 * p + 2 = 2 * (p + 1) ∧ 2 * p + 3 = 2 * (p + 1) + 1 ∧
    2 * p + 4 = 2 * (p + 2) ∧ 2 * p + 5 = 2 * (p + 2) + 1 by omega, e, times_one] at O
  rw [times_one] at t u
  --> t : Is (fix_hi (U (2 * s + 1)) (H 3) + (9223372036854775792 - U (2 * s + 1)) / 2) … … w✝³ … w✝²
  have D := (C2.mul T.rng.1 (T.quot C0 C1)).smul (abs_of_neg m)
  --> D : Cl (1 * powered k G 0) (band_m k 2 * (load U (k + 1) 1 (p + 1) / load U (k + 1) 0 p * load U (k + 1) 2 (p + 2))) (band_m k 2 * (powered k G 1 / powered k G 0 * powered k G 2)) fun r => -band_m k 2 * ((1 + 1.0001 * (grown k M (r % 2 % 2) 0 - 1)) * grown k M (r % 2) 1 * grown k M r 2)
  have z := (T.near C0).1.trans_lt' (c := 0) (by norm_num)
  --> z : 0 < load U (k + 1) 0 p
  rw [one_mul] at D
  --> D : Cl (powered k G 0) … … …
  rw [load, O.2, O.1]
  refine (T.put (e := 160) 0x8000000000000000 hi ((t.smul 2).add u).2.1 ((F 3 hi).add D) (.of fun _ _ => ?_) ?_ ?_).1; rotate_right
  --> ⊢ φ₁ (eng_Y k) (eng_Y (k + 1)) (G 0) * G 3 + band_m k 2 * (powered k G 1 / powered k G 0 * powered k G 2) = powered k G 3
  · simp [powered, post, φ₂, Pass.m_eq, q.ne']; /-> ⊢ (eng_Y (k + 1) / eng_Y k - 1) / co (eng_Y k) (eng_Y (k + 1)) * (φ₁ (eng_Y k) (eng_Y (k + 1)) (G 0) * G 1 / φ₀ (eng_Y k) (eng_Y (k + 1)) (G 0) * (φ₁ (eng_Y k) (eng_Y (k + 1)) (G 0) * G 2)) = (eng_Y (k + 1) / eng_Y k - 1) * φ₁ (eng_Y k) (eng_Y (k + 1)) (G 0) ^ 2 / (co (eng_Y k) (eng_Y (k + 1)) * φ₀ (eng_Y k) (eng_Y (k + 1)) (G 0)) * G 2 * G 1 -/ ring
  --> x✝ : x✝¹ < 3
  --> ⊢ grown k M x✝¹ 3 = band_m k 1 * (1 + 1.0001 * fix_mu k * (M (x✝¹ % 2) 0 - 1)) * M x✝¹ 3 + -band_m k 2 * ((1 + 1.0001 * (grown k M (x✝¹ % 2 % 2) 0 - 1)) * grown k M (x✝¹ % 2) 1 * grown k M x✝¹ 2) + if x✝¹ = 1 then 160 * fix_ulp (k + 1) 3 else 0
  · simp [grown, fix_post, fix_first, band_top, q.ne']; ring
  · rw [E 3 (by simp)]; simp [enc, fix_amp, S.last.2.2, Pass.m_eq, eμ, fix_scale, r]; field

end Safe

end
end CS.Fix

end

section -- Fix.Row


/-! The two sums of a row. -/

namespace CS.Fix
open Finset Real Trial Eng Numerics Band
noncomputable section
set_option maxHeartbeats 600000
seal Nat.mul Nat.sub Nat.mod

scoped notation "𝔻" => (288230376151711744 : ℕ)

section
variable (V X : ℕ → ℕ) (C : ℕ → ℕ × ℕ) (c d e n r t v x f : ℕ)

def roll (g : ℕ → ℕ) := (List.range' 0 c d).foldr (fun i r => if n ≤ e + i then 0 else g (e + i) + r) r

def blocks (g) := roll c d e n r fun e => roll d 1 (e % 𝕎) n 0 g

def upto := ∑ i ∈ range d, if n ≤ e + i then 0 else X (e + i)

def fetch (b) := letI p := 2 * (x % 𝕎) + b * (2 * (f % 𝕎)); (X (p + 1), X p % 𝔹)

def light (g : ℕ → ℕ → ℕ → ℕ) (i) := letI c := C (eng_ent i % 256); g (eng_ent i / 256) c.1 c.2

def heavy (g : ℕ → ℕ → ℕ → ℕ → ℕ) (i) := letI v := V (2 * i); letI c := C (v / 𝔻)
  g (V (2 * i + 1)) (v % 𝔹) (if v / 𝔹 % 2 = 0 then c.1 else 0x7fffffffffffffff - c.1) (if v / 𝔹 % 2 = 0 then c.2 else 𝔹 - c.2)

def total (a b c d e o : ℕ) (s : ℕ → ℕ) (g h) := letI n := r / 256 + r % 256; letI v := v % 𝕎; letI g := light (fetch X x f) g
  blocks a b (r / 256) n (blocks c b ((r / 256 + a * b) % 𝕎) n 0 g) g + if t = 0 then o else s (2 * v) + blocks d e (v + 1) (v + 1 + V (2 * v) / 𝔻) 0 (heavy V (fetch X (x - t) f) h)

def mulHi (a h _ : ℕ) := a * (h / 𝕎) + a * (h % 𝕎) / 𝕎

def mulLo (a h l : ℕ) := a * (h % 𝕎) % 𝕎 * 33554432 + a * (l % 𝕎) / 𝕎 + a * (l / 𝕎)

def sumHi := total V X r t v x f 2 5 8 7 3 𝕆 (fun v => V (v + 1)) mulHi fun a _ b _ => fix_hi a b

def sumLo := total V X r t v x f 3 3 13 10 2 0 (V · % 𝔻) mulLo fix_low

def Coded (d : ℕ → ℝ) : Prop := let m := V (2 * v) / 𝔻; letI c (i) := V (2 * (v + 1 + i))
  let x (i) := fix_val (V (2 * (v + 1 + i) + 1)) (c i % 𝔹); let y (i) := if c i / 𝔹 % 2 = 0 then x i else -x i
  (∀ i < m, c i / 𝔻 < n ∧ x i ≤ 1) ∧ |fix_val (V (2 * v + 1)) (V (2 * v) % 𝔻) + (∑ i ∈ range m, (x i - (1 - t : ℕ) * y i) - 1) / 4| +
    ∑ b ∈ range n, |(∑ i ∈ range m, if c i / 𝔻 = b then y i else 0) - d b| / 2 ≤ (m * 3 : ℕ) / 0x2000000000000000000000000000000

end

variable {U V g : ℕ → ℕ} {C : ℕ → ℕ × ℕ} {a c d e f i k m n p r t v x : ℕ} {w z G N : ℕ → ℝ}

theorem roll_eq {f} (H : ∀ i < n, f i = upto g d i n) : roll c d e n (upto g m (e + c * d) n) f = upto g (c * d + m) e n := by
  suffices ∀ s, (List.range' s c d).foldr (fun i r => if n ≤ e + i then 0 else f (e + i) + r) (upto g m (e + s + c * d) n) = upto g (c * d + m) (e + s) n from this 0
  induction c with intro s
  --> s : ℕ  ⊢ List.foldr … (upto g m (e + s + 0 * d) n) (List.range' s 0 d) = upto g (0 * d + m) (e + s) n
  | zero => simp
  | succ c ih =>
    --> ih : ∀ (s : ℕ), List.foldr (fun i r => if n ≤ e + i then 0 else f (e + i) + r) (upto g m (e + s + c * d) n) (List.range' s c d) = upto g (c * d + m) (e + s) n
    --> s : ℕ
    --> ⊢ List.foldr … (upto g m (e + s + (c + 1) * d) n) (List.range' s (c + 1) d) = upto g ((c + 1) * d + m) (e + s) n
    rw [show e + s + (c + 1) * d = e + (s + d) + c * d by ring, List.range'_succ, List.foldr, ih]; split
    --> h✝ : n ≤ e + s  ⊢ 0 = upto g ((c + 1) * d + m) (e + s) n
    · exact (sum_eq_zero fun _ _ => if_pos (by omega)).symm
    --> h✝ : ¬n ≤ e + s
    --> ⊢ f (e + s) + upto g (c * d + m) (e + (s + d)) n = upto g ((c + 1) * d + m) (e + s) n
    rw [H _ (by omega), show (c + 1) * d + m = d + (c * d + m) by ring]; /-> ⊢ upto g d (e + s) n + upto g (c * d + m) (e + (s + d)) n = upto g (d + (c * d + m)) (e + s) n -/ simp only [upto, sum_range_add _ d, add_assoc]

theorem blocks_eq (h : n ≤ 𝕎) : blocks c d e n (upto g m (e + c * d) n) g = upto g (c * d + m) e n := roll_eq fun i l => by
  --> ⊢ roll d 1 (i % 4294967296) n 0 g = upto g d i n
  simpa [Nat.mod_eq_of_lt (l.trans_le h), upto] using @roll_eq g d 1 i 0 n g fun _ h => by simp [upto, h]

theorem total_eq {X b o s g h} {G H : ℕ → ℕ} (hr : r < 𝕎 ∧ r % 256 ≤ a * b + c * b ∧ a * b ≤ 10 ∧ v < 2 ^ 31 ∧ d * e ≤ 21) (hg : ∀ i < r % 256, light (fetch X x f) g (r / 256 + i) = G i)
    (hh : t ≠ 0 → V (2 * v) / 𝔻 ≤ d * e ∧ ∀ i < V (2 * v) / 𝔻, heavy V (fetch X (x - t) f) h (v + 1 + i) = H i) :
    total V X r t v x f a b c d e o s g h = ∑ i ∈ range (r % 256), G i + if t = 0 then o else s (2 * v) + ∑ i ∈ range (V (2 * v) / 𝔻), H i := by
  have z {c d e n g} (h : n ≤ 𝕎) : blocks c d e n 0 g = upto g (c * d) e n := blocks_eq (m := 0) h
  have u {g G : ℕ → ℕ} {d e n} (h : n ≤ d ∧ ∀ i < n, g (e + i) = G i) : upto g d e (e + n) = ∑ i ∈ range n, G i :=
    (sum_subset_zero_on_sdiff (range_mono h.1) (by simp +contextual) (by simp +contextual [h.2])).symm
  rw [total, Nat.mod_eq_of_lt (a := v), Nat.mod_eq_of_lt (a := _ + _), z, blocks_eq, u ⟨hr.2.1, hg⟩] <;> try omega
  --> ⊢ (∑ i ∈ range (r % 256), G i + if t = 0 then o else s (2 * v) + blocks d e (v + 1) (v + 1 + V (2 * v) / 288230376151711744) 0 (heavy V (fetch X (x - t) f) h)) = …
  split_ifs with h; rfl; /-> hh : t ≠ 0 → … ∧ ∀ i < V (2 * v) / 288230376151711744, heavy V (fetch X (x - t) f) h✝ (v + 1 + i) = H i;  h : ¬t = 0  ⊢ ∑ i ∈ range (r % 256), G i + (s (2 * v) + blocks d e (v + 1) … 0 (heavy V (fetch X (x - t) f) h✝)) = ∑ i ∈ range (r % 256), G i + (s (2 * v) + …) -/ rw [z (by have := (hh h).1; omega), u (hh h)]

theorem Is.sum {a c : ℕ → ℕ} {x X e p : ℕ → ℝ} (H : ∀ i < n, Is (a i) (c i) (x i) (X i) (e i) (p i)) : letI s := range n
    Is (s.sum a) (s.sum c) (s.sum x) (s.sum X) (s.sum e) (s.sum p) := by
  induction n with | zero => simp [Is] | succ n ih => simp only [sum_range_succ]; /-> ih : (∀ i < n, Is (a i) (c i) (x i) (X i) (e i) (p i)) → Is ((range n).sum a) ((range n).sum c) ((range n).sum x) ((range n).sum X) ((range n).sum e) ((range n).sum p);  H : ∀ i < n + 1, Is (a i) (c i) (x i) (X i) (e i) (p i)  ⊢ Is (∑ x ∈ range n, a x + a n) (∑ x ∈ range n, c x + c n) (∑ x_1 ∈ range n, x x_1 + x n) (∑ x ∈ range n, X x + X n) (∑ x ∈ range n, e x + e n) (∑ x ∈ range n, p x + p n) -/ exact (ih (H · <| Nat.le.step ·)).add (H n n.lt_succ_self)

theorem light_is (R : (chain c).Row k a) (H : ∀ b < eng_n c k, Is (C b).1 (C b).2 (z b) 0.49 0 1) : letI r := eng_row (eng_first c k + a)
    letI s (g) := ∑ i ∈ range (r % 256), light C g (r / 256 + i); Is (s mulHi) (s mulLo) ((chain c).ex k a z) 0.49 (eng_len c k a) (eng_len c k a + 2) := by
  have m (a : ℕ) {h l x} (H : Is h l x 0.49 0 1) : letI w : ℝ := a / 4294967296; Is (mulHi a h l) (mulLo a h l) (w * x) (w * 0.49) 1 (1 + w * 2) := by
    have d (h) : a * h = 𝕎 * (a * (h / 𝕎)) + a * (h % 𝕎) := by linear_combination a * (h.div_add_mod 𝕎).symm
    have : letI s := 𝕎 * (mulHi a h l * 𝔹 + mulLo a h l); letI t := a * h * 𝔹 + a * l; s ≤ t ∧ t ≤ s + 𝕎 ∧ 𝕎 * mulLo a h l ≤ 2 ^ 89 + a * l := by
      rw [d h, d l, mulHi, mulLo]; omega
    rify at this
    --> this : 4294967296 * (↑(mulHi a h l) * 144115188075855872 + ↑(mulLo a h l)) ≤ ↑a * ↑h * 144115188075855872 + ↑a * ↑l ∧ ↑a * ↑h * 144115188075855872 + ↑a * ↑l ≤ 4294967296 * (↑(mulHi a h l) * 144115188075855872 + ↑(mulLo a h l)) + 4294967296 ∧ 4294967296 * ↑(mulLo a h l) ≤ 2 ^ 89 + ↑a * ↑l
    refine ⟨⟨mul_nonneg (by positivity) H.1.1, by grw [H.1.2]⟩, abs_le.2 ⟨?_, ?_⟩, ?_⟩ <;>
      linarith only [this, congr(a * $(abs_nonpos_iff.1 H.2.1)), mul_le_mul_of_nonneg_left H.2.2 a.cast_nonneg]
  convert! Is.sum fun i hi => m (eng_ent (eng_row (eng_first c k + a) / 256 + i) / 256) (H (eng_col c k a i) (R.lt i hi)) using 1 <;>
    simp [sum_add_distrib, ← sum_mul, ← eng_w.eq_1, ← eng_wt.eq_1, show ∑ i ∈ range (eng_len c k a), eng_wt c k a i = 1 from R.sum]

theorem Coded.is (R : Coded V n t v w) (ht : t ≤ 1) (H : ∀ b < n, Is (C b).1 (C b).2 (z b) 0.49 0 1) : letI m := V (2 * v) / 𝔻
    letI s (g) := ∑ i ∈ range m, heavy V C g (v + 1 + i); letI h : ℕ := V (2 * v + 1) + s fun a _ b _ => fix_hi a b; letI l : ℕ := V (2 * v) % 𝔻 + s fix_low;
    |(h : ℝ) * 2 ^ 57 + l - 2 ^ 121 * (1 / 4 + ∑ b ∈ range n, w b * (z b - t / 4))| ≤ 11 * (m : ℝ) ∧ (l : ℝ) ≤ (2 + 4.5 * m) * 2 ^ 57 := by
  unfold Coded at R; beta_reduce at R; extract_lets m x y at R
  --> m : ℕ;  x y : ℕ → ℝ
  --> R : (∀ i < m, V (2 * (v + 1 + i)) / 288230376151711744 < n ∧ x i ≤ 1) ∧ |fix_val (V (2 * v + 1)) (V (2 * v) % 288230376151711744) + (∑ i ∈ range m, (x i - ↑(1 - t) * y i) - 1) / 4| + ∑ b ∈ range n, |(∑ i ∈ range m, if V (2 * (v + 1 + i)) / 288230376151711744 = b then y i else 0) - w b| / 2 ≤ ↑(m * 3) / 2658455991569831745807614120560689152
  let c (i) := V (2 * (v + 1 + i)) / 𝔻
  have I (i) (hi : i < m) : Is (heavy V C (fun a _ b _ => fix_hi a b) (v + 1 + i)) (heavy V C fix_low (v + 1 + i))
      ((x i - (1 - t : ℕ) * y i) / 4 + y i * (z (c i) - t / 4)) 1 8 4.5 := by
    have a := is_val (R.1 i hi).2 (p := 1) (by norm_cast; omega); have b := H _ (R.1 i hi).1
    --> a : Is (V (2 * (v + 1 + i) + 1)) (V (2 * (v + 1 + i)) % 144115188075855872) (fix_val (V (2 * (v + 1 + i) + 1)) (V (2 * (v + 1 + i)) % 144115188075855872)) 1 0 1
    --> b : Is (C (V (2 * (v + 1 + i)) / 288230376151711744)).1 (C (V (2 * (v + 1 + i)) / 288230376151711744)).2 (z (V (2 * (v + 1 + i)) / 288230376151711744)) 0.49 0 1
    simp only [heavy, y, x, c, Nat.cast_sub ht, Nat.cast_one]; split
    --> h✝ : V (2 * (v + 1 + i)) / 144115188075855872 % 2 = 0  ⊢ (long)
    · convert (a.mul b).mono 1 8 4.5 using 1; ring
    --> h✝ : ¬V (2 * (v + 1 + i)) / 144115188075855872 % 2 = 0  ⊢ (long)
    · convert! (a.mul (b.compl 0x7fffffffffffffff 1)).mono 1 8 4.5 using 1; ring
  --> I : ∀ i < m, Is (heavy V C (fun a x b x_1 => fix_hi a b) (v + 1 + i)) (heavy V C fix_low (v + 1 + i)) ((x i - ↑(1 - t) * y i) / 4 + y i * (z (c i) - ↑t / 4)) 1 8 4.5
  have J := ((is_val (a := V (2 * v + 1)) (c := V (2 * v) % 𝔻) (p := 2) le_rfl (by norm_cast; omega)).add (Is.sum I)).2
  have : |∑ b ∈ range n, ((∑ i ∈ range m, if c i = b then y i else 0) - w b) * (z b - t / 4)| ≤ _ := (norm_sum_le_of_le (E := ℝ) _ fun b hb =>
    norm_mul_le_of_le (r₂ := 2⁻¹) le_rfl (abs_le.2 (by rify at ht; /-> b : ℕ;  hb : b ∈ range n;  ht : ↑t ≤ 1  ⊢ -2⁻¹ ≤ z b - ↑t / 4 ∧ z b - ↑t / 4 ≤ 2⁻¹ -/ constructor <;> linarith only [(H b (mem_range.1 hb)).1, ht, t.cast_nonneg (α := ℝ)])))
  --> this : |∑ b ∈ range n, ((∑ i ∈ range m, if c i = b then y i else 0) - w b) * (z b - ↑t / 4)| ≤ ∑ b ∈ range n, ‖(∑ i ∈ range m, if c i = b then y i else 0) - w b‖ * 2⁻¹
  replace := this.trans (le_sub_iff_add_le'.2 R.2)
  --> this : … ≤ ↑(m * 3) / 2658455991569831745807614120560689152 - |fix_val (V (2 * v + 1)) (V (2 * v) % 288230376151711744) + (∑ i ∈ range m, (x i - ↑(1 - t) * y i) - 1) / 4|
  simp +contextual [sub_mul, sum_mul, sum_comm (s := range n), sum_ite_of_true, c, R.1] at this
  --> this : |∑ x ∈ range m, y x * (z (V (2 * (v + 1 + x)) / 288230376151711744) - ↑t / 4) - ∑ x ∈ range n, w x * (z x - ↑t / 4)| ≤ ↑m * 3 / … - |… + (∑ x_1 ∈ range m, x x_1 - ∑ x ∈ range m, ↑(1 - t) * y x - 1) / 4|
  simp only [sum_add_distrib, sum_sub_distrib, ← sum_div, sum_const, card_range, nsmul_eq_mul, abs_le] at J this ⊢
  --> this : -(… - …) ≤ ∑ x ∈ range m, y x * (z (V (2 * (v + 1 + x)) / 288230376151711744) - ↑t / 4) - ∑ x ∈ range n, w x * (z x - ↑t / 4) ∧ ∑ x ∈ range m, y x * (z (V (2 * (v + 1 + x)) / 288230376151711744) - ↑t / 4) - ∑ x ∈ range n, w x * (z x - ↑t / 4) ≤ ↑m * 3 / 2658455991569831745807614120560689152 - |fix_val (V (2 * v + 1)) (V (2 * v) % 288230376151711744) + (∑ x_1 ∈ range m, x x_1 - ∑ x ∈ range m, ↑(1 - t) * y x - 1) / 4|
  --> ⊢ (long)
  and_intros <;> linarith only [J, this, abs_le.1 (le_refl |fix_val (V (2 * v + 1)) (V (2 * v) % 𝔻) + (∑ i ∈ range m, x i - ∑ i ∈ range m, (1 - t : ℕ) * y i - 1) / 4|)]

theorem _root_.CS.Eng.Chain.Row.pos {A : Chain} (R : A.Row k a) : 0 < A.n k := Nat.pos_of_ne_zero fun e => one_pos.not_ge ((R.le (by simp [e])).trans_eq (R.const 0))

theorem Cl.sum {x : ℕ → ℝ} {f y y'} (W : Cl f y' y N) (f1 : 1 ≤ f) (w : ℕ → ℝ) (τ ρ g) (H : ∀ i < n, Cl (G i) (z i) (x i) N) (h : ∑ i ∈ range n, |w i| ≤ τ ∧ ∑ i ∈ range n, |w i| * G i ≤ τ * (ρ * g)) :
    Cl g (∑ i ∈ range n, w i * z i) (∑ i ∈ range n, w i * x i) fun r => τ * (N r + (ρ - 1) * if r = 2 then 0 else N 0) := by
  have l {x G : ℕ → ℝ} {a b} (H : ∀ i < n, |x i| ≤ a * G i) (p : 0 ≤ a) (h : ∑ i ∈ range n, |w i| * G i ≤ b) : |∑ i ∈ range n, w i * x i| ≤ a * b := by
    grw [← h, mul_sum, abs_sum_le_sum_abs]; gcongr with i hi; /-> i : ℕ;  hi : i ∈ range n  ⊢ |w i * x i| ≤ a * (|w i| * G i) -/ grw [abs_mul, H i (mem_range.1 hi), mul_left_comm]
  have a := l (H · · |>.1) (nonneg_of_mul_nonneg_left ((abs_nonneg _).trans W.1) (one_pos.trans_le f1)) h.2
  --> a : |∑ i ∈ range n, w i * x i| ≤ N 0 * (τ * (ρ * g))
  replace l {x : ℕ → ℝ} {a y} (H : ∀ i < n, |x i| ≤ a) (p : |y| ≤ a) := @l x 1 a τ (by simpa) ((abs_nonneg _).trans p) (by simpa using h.1)
  --> l : ∀ {x : ℕ → ℝ} {a y : ℝ}, (∀ i < n, |x i| ≤ a) → |y| ≤ a → |∑ i ∈ range n, w i * x i| ≤ a * τ
  have b := l (H · · |>.2.1) W.2.1; simp only [mul_sub, sum_sub_distrib] at b
  --> b : |∑ x ∈ range n, w x * z x - ∑ x_1 ∈ range n, w x_1 * x x_1| ≤ (N 1 - N 0) * τ
  simp +decide only [Cl, ↓reduceIte]; /-> ⊢ |∑ i ∈ range n, w i * x i| ≤ τ * (N 0 + (ρ - 1) * N 0) * g ∧ |∑ i ∈ range n, w i * z i - ∑ i ∈ range n, w i * x i| ≤ τ * (N 1 + (ρ - 1) * N 0) - τ * (N 0 + (ρ - 1) * N 0) ∧ |∑ i ∈ range n, w i * x i| ≤ τ * (N 2 + (ρ - 1) * 0) -/ and_intros <;> linarith only [a, b, l (H · · |>.2.2) W.2.2]

theorem Safe.row {F : ℕ → _} {M M' τ} (T : Safe k G M') (R : (chain c).Row k a) (S : ∀ b < eng_n c k, Safe k (F b) M) : let r := eng_row (eng_first c k + a)
    let Col (i x) := ∀ b < eng_n c k, x + b * f < p ∧ Cl (F b 0) (load U k i (x + b * f)) (F b i) (M · i)
    Col i x → i < 4 ∧ p ≤ 𝕎 ∧ f < 𝕎 ∧ r < 𝕎 ∧ r % 256 ≤ m ∧ m ≤ 48 ∧ n ≤ 20 ∧ v < 2 ^ 31 →
    (t ≠ 0 → Col (i - t) (x - t) ∧ Coded V (eng_n c k) (i / 3) v (w · * fix_ratio k (i / 3)) ∧ V (2 * v) / 𝔻 ≤ n ∧ ∑ b ∈ range (eng_n c k), |w b| ≤ τ ∧
      (t < 3 ∧ (i = t ∨ i = 3)) ∧ ∀ a < eng_n c k, ∀ b < eng_n c k, F b 0 ≤ exp (eng_Y k) * F a 0) →
    G 0 = (chain c).ex k a (F · 0) → (G i = (chain c).ex k a (F · i) + if t = 0 then 0 else ∑ b ∈ range (eng_n c k), w b * F b (i - t)) →
    Le (fun r => M r i + (if r = 1 then m * fix_ulp k i else 0) + if t = 0 then 0 else
      τ * (M r (i - t) + (exp (eng_Y k) - 1) * if r = 2 then 0 else M 0 (i - t)) + if r = 1 then (n * 11 : ℕ) * fix_ulp k i else 0) (M' · i) →
    ∃ h l y, (∀ z, 2 * p ≤ z → sumHi V (old U z) r t v x f = h ∧ sumLo V (old U z) r t v x f = l) ∧ Raw k i h l y ∧ Cl (G 0) y (G i) (M' · i) := by
  intro r Col I ⟨hi, hp, hf, _, hm, m48, n20, _⟩ J G0 Gi hM
  --> r : ℕ;  Col : ℕ → ℕ → Prop;  I : Col i x;  hi : i < 4;  hp : p ≤ 4294967296;  hf : f < 4294967296
  --> left✝ : r < 4294967296;  hm : r % 256 ≤ m;  m48 : m ≤ 48;  n20 : n ≤ 20;  right✝ : v < 2 ^ 31
  --> J : t ≠ 0 → Col (i - t) (x - t) ∧ (Coded V (eng_n c k) (i / 3) v fun x => w x * fix_ratio k (i / 3)) ∧ V (2 * v) / 288230376151711744 ≤ n ∧ ∑ b ∈ range (eng_n c k), |w b| ≤ τ ∧ (t < 3 ∧ (i = t ∨ i = 3)) ∧ ∀ a < eng_n c k, ∀ b < eng_n c k, F b 0 ≤ rexp (eng_Y k) * F a 0
  --> G0 : G 0 = (chain c).ex k a fun x => F x 0
  --> Gi : G i = ((chain c).ex k a fun x => F x i) + if t = 0 then 0 else ∑ b ∈ range (eng_n c k), w b * F b (i - t)
  --> hM : Le (fun r => (M r i + if r = 1 then ↑m * fix_ulp k i else 0) + if t = 0 then 0 else τ * (M r (i - t) + (rexp (eng_Y k) - 1) * if r = 2 then 0 else M 0 (i - t)) + if r = 1 then ↑(n * 11) * fix_ulp k i else 0) fun x => M' x i
  let C (x b) := (U (2 * (x + b * f) + 1), U (2 * (x + b * f)) % 𝔹)
  let sum (o s g h) := ∑ i ∈ range (r % 256), light (C x) g (r / 256 + i) + if t = 0 then o else s + ∑ i ∈ range (V (2 * v) / 𝔻), heavy V (C (x - t)) h (v + 1 + i)
  suffices ∃ y, Raw k i (sum 𝕆 (V (2 * v + 1)) mulHi fun a _ b _ => fix_hi a b) (sum 0 (V (2 * v) % 𝔻) mulLo fix_low) y ∧ Cl (G 0) y (G i) (M' · i) by
    --> this : ∃ y, Raw k i (sum 4611686018427387904 (V (2 * v + 1)) mulHi fun a x b x_1 => fix_hi a b) (sum 0 (V (2 * v) % 288230376151711744) mulLo fix_low) y ∧ Cl (G 0) y (G i) fun x => M' x i
    refine ⟨_, _, this.imp fun _ => .intro fun z _ => ?_⟩
    --> z : ℕ;  x✝ : 2 * p ≤ z
    --> ⊢ (sumHi V (old U z) r t v x f = sum 4611686018427387904 (V (2 * v + 1)) mulHi fun a x b x_1 => fix_hi a b) ∧ sumLo V (old U z) r t v x f = sum 0 (V (2 * v) % 288230376151711744) mulLo fix_low
    have e {i x b} (I : Col i x) (hb : b < eng_n c k) : fetch (old U z) x f b = C x b := by
      have := (I b hb).1
      --> this : x + b * f < p
      rw [fetch, Nat.mod_eq_of_lt hf, Nat.mod_eq_of_lt (a := x), mul_left_comm, ← mul_add, old_eq, old_eq] <;> omega
    constructor <;> exact total_eq (by omega) (fun i hi => by rw [light, light, e I (b := _ % _) (R.lt i hi)]) fun h =>
      have ⟨I, c, _, _⟩ := J h; ⟨by omega, fun i hi => by rw [heavy, heavy, e I (c.1 i hi).1]⟩
  --> ⊢ ∃ y, Raw k i (sum 4611686018427387904 (V (2 * v + 1)) mulHi fun a x b x_1 => fix_hi a b) (sum 0 (V (2 * v) % 288230376151711744) mulLo fix_low) y ∧ Cl (G 0) y (G i) fun x => M' x i
  have get {i x} (I : Col i x) (hi : i < 4) (b hb) := (S b hb).get hi (I b hb).2 rfl
  --> get : ∀ {i x : ℕ}, Col i x → i < 4 → ∀ b < eng_n c k, Is (U (2 * (x + b * f) + 1)) (U (2 * (x + b * f)) % 144115188075855872) (enc k i (load U k i (x + b * f))) 0.49 0 1
  have L := (light_is (C := C x) R (get I hi)).2
  have A := (I 0 R.pos).2.sum (S 0 R.pos).rng.1 ((chain c).wt k a) 1 1 (G 0) (fun i hi => (I _ (R.lt i hi)).2)
    (by simp only [abs_of_nonneg (R.nonneg _), one_mul]; /-> ⊢ ∑ x ∈ range ((chain c).len k a), (chain c).wt k a x ≤ 1 ∧ ∑ x ∈ range ((chain c).len k a), (chain c).wt k a x * F ((chain c).col k a x) 0 ≤ G 0 -/ exact ⟨R.sum.le, G0.ge⟩)
  --> A : Cl (G 0) (∑ i_1 ∈ range ((chain c).len k a), (chain c).wt k a i_1 * load U k i (x + (chain c).col k a i_1 * f)) (∑ i_1 ∈ range ((chain c).len k a), (chain c).wt k a i_1 * F ((chain c).col k a i_1) i) fun r => 1 * (M r i + (1 - 1) * if r = 2 then 0 else M 0 i)
  simp only [sub_self, zero_mul, add_zero, one_mul] at A
  --> A : Cl (G 0) … … fun r => M r i
  simp only [Chain.ex, enc, mul_add (R := ℝ) (Chain.wt ..), sum_add_distrib, ← sum_mul, R.sum, mul_div, ← sum_div, abs_le] at L
  have fin {h l : ℕ} {y x N} (e) (C : Cl (G 0) y x N) (hx : G i = x) (hM : Le (fun r => N r + if r = 1 then e * fix_ulp k i else 0) (M' · i))
      (H : |h * 2 ^ 57 + l - 2 ^ 121 * (enc k i y + 1 / 4)| ≤ e ∧ e ≤ 300 ∧ (l : ℝ) ≤ 142 * 2 ^ 57) : ∃ y, Raw k i h l y ∧ Cl (G 0) y (G i) (M' · i) := by
    obtain ⟨c, e⟩ := T.put 𝕆 hi H.1 C hM (by norm_num) hx.symm ⟨le_rfl, H.2.1⟩
    --> R : (chain c✝).Row k a;  S : ∀ b < eng_n c✝ k, Safe k (F b) M
    --> J : t ≠ 0 → Col (i - t) (x✝ - t) ∧ (Coded V (eng_n c✝ k) (i / 3) v fun x => w x * fix_ratio k (i / 3)) ∧ V (2 * v) / 288230376151711744 ≤ n ∧ ∑ b ∈ range (eng_n c✝ k), |w b| ≤ τ ∧ (t < 3 ∧ (i = t ∨ i = 3)) ∧ ∀ a < eng_n c✝ k, ∀ b < eng_n c✝ k, F b 0 ≤ rexp (eng_Y k) * F a 0
    --> G0 : G 0 = (chain c✝).ex k a fun x => F x 0
    --> Gi : G i = ((chain c✝).ex k a fun x => F x i) + if t = 0 then 0 else ∑ b ∈ range (eng_n c✝ k), w b * F b (i - t)
    --> get : ∀ {i x : ℕ}, Col i x → i < 4 → ∀ b < eng_n c✝ k, …
    --> A : Cl (G 0) (∑ i_1 ∈ range ((chain c✝).len k a), (chain c✝).wt k a i_1 * load U k i (x✝ + (chain c✝).col k a i_1 * f)) (∑ i_1 ∈ range ((chain c✝).len k a), (chain c✝).wt k a i_1 * F ((chain c✝).col k a i_1) i) fun r => M r i
    --> hM : Le (fun r => N r + if r = 1 then e✝ * fix_ulp k i else 0) fun x => M' x i
    --> H : |↑h * 2 ^ 57 + ↑l - 2 ^ 121 * (enc k i y + 1 / 4)| ≤ e✝ ∧ e✝ ≤ 300 ∧ ↑l ≤ 142 * 2 ^ 57
    --> c : Cl (G 0) (fix_read k i (h + l / 144115188075855872 - 4611686018427387904) (l % 144115188075855872)) (G i) fun x => M' x i
    --> e : fix_val h l = enc k i (fix_read k i (h + l / 144115188075855872 - 4611686018427387904) (l % 144115188075855872)) + ↑4611686018427387904 / 2 ^ 64
    refine ⟨_, ⟨?_, rfl⟩, c⟩
    --> ⊢ Is h l (enc k i (fix_read k i (h + l / 144115188075855872 - 4611686018427387904) (l % 144115188075855872)) + 1 / 4) 1 0 142
    convert is_val (a := h) (X := 1) _ H.2.2 <;> linarith only [e, T.fit hi c]
  change eng_len c k a ≤ m at hm; rify at hm m48 n20
  --> hm : ↑(eng_len c k a) ≤ ↑m;  m48 : ↑m ≤ 48;  n20 : ↑n ≤ 20
  by_cases ht : t = 0 <;> simp only [sum, ht, if_true, if_false, add_zero] at Gi hM ⊢
  --> ht : t = 0;  Gi : G i = (chain c).ex k a fun x => F x i
  --> hM : Le (fun r => M r i + if r = 1 then ↑m * fix_ulp k i else 0) fun x => M' x i
  --> ⊢ ∃ y, Raw k i (∑ i ∈ range (r % 256), light (C x) mulHi (r / 256 + i) + 4611686018427387904) (∑ i ∈ range (r % 256), light (C x) mulLo (r / 256 + i)) y ∧ Cl (G 0) y (G i) fun x => M' x i
  · refine fin m A Gi hM ?_
    --> ⊢ |↑… * 2 ^ 57 + ↑… - 2 ^ 121 * (enc k i (∑ i_1 ∈ range ((chain c).len k a), (chain c).wt k a i_1 * load U k i (x + (chain c).col k a i_1 * f)) + 1 / 4)| ≤ ↑m ∧ ↑m ≤ 300 ∧ ↑(∑ i ∈ range (r % 256), light (C x) mulLo (r / 256 + i)) ≤ 142 * 2 ^ 57
    rw [abs_le, Nat.cast_add, Nat.cast_ofNat, enc]; and_intros <;> linarith only [L, hm, m48]
  --> ht : ¬t = 0
  --> Gi : G i = ((chain c).ex k a fun x => F x i) + ∑ b ∈ range (eng_n c k), w b * F b (i - t)
  --> hM : Le (fun r => … + (… + …)) fun x => M' x i
  --> ⊢ ∃ y, Raw k i (∑ i ∈ range (r % 256), light (C x) mulHi (r / 256 + i) + (V (2 * v + 1) + ∑ i ∈ range (V (2 * v) / 288230376151711744), heavy V (C (x - t)) (fun a x b x_1 => fix_hi a b) (v + 1 + i))) (∑ i ∈ range (r % 256), light (C x) mulLo (r / 256 + i) + (V (2 * v) % 288230376151711744 + ∑ i ∈ range (V (2 * v) / 288230376151711744), heavy V (C (x - t)) fix_low (v + 1 + i))) y ∧ Cl (G 0) y (G i) fun x => M' x i
  obtain ⟨I, K, hn, hτ, _, ratio⟩ := J ht
  --> I : Col (i - t) (x - t);  K : Coded V (eng_n c k) (i / 3) v fun x => w x * fix_ratio k (i / 3)
  --> hn : V (2 * v) / 288230376151711744 ≤ n;  hτ : ∑ b ∈ range (eng_n c k), |w b| ≤ τ
  --> left✝ : t < 3 ∧ (i = t ∨ i = 3)
  --> ratio : ∀ a < eng_n c k, ∀ b < eng_n c k, F b 0 ≤ rexp (eng_Y k) * F a 0
  have H := Coded.is K (C := C (x - t)) (by omega) (get I (by omega))
  have e (w x) : w * fix_ratio k (i / 3) * (enc k (i - t) x - (i / 3 : ℕ) / 4) = w * x / fix_scale k i := by
    obtain ⟨_, _, _⟩ := T.ratio T.lt.le
    --> left✝¹ : 0 < fix_ratio k 0;  left✝ : 0 < fix_ratio k 1;  right✝ : 0 < fix_unit k 2
    obtain e | e : i / 3 = 0 ∧ i - t = 0 ∧ i < 3 ∧ i ≠ 0 ∨ i / 3 = 1 ∧ i - t ≠ 0 ∧ i - t < 3 ∧ ¬i < 3 ∧ i ≠ 0 := by omega
    all_goals simp [e, enc, fix_scale]; field
  simp only [e, ← sum_div, abs_le] at H
  refine fin (m + n * 11) (A.add ((I 0 R.pos).2.sum (S 0 R.pos).rng.1 w τ (exp (eng_Y k)) _ (I · · |>.2) ⟨hτ, ?_⟩)) Gi
    (by convert hM using 2; push_cast; split_ifs <;> ring) (by rw [abs_le, Nat.cast_add, Nat.cast_add (Finset.sum ..), enc, add_div]; and_intros <;> linarith only [L, H, hm, m48, n20, (Nat.cast_le (α := ℝ)).2 hn])
  --> ⊢ ∑ i ∈ range (eng_n c k), |w i| * F i 0 ≤ τ * (rexp (eng_Y k) * G 0)
  have := T.rng.1
  --> this : 1 ≤ G 0
  grw [← hτ, sum_mul]; gcongr with b hb
  --> b : ℕ;  hb : b ∈ range (eng_n c k)  ⊢ F b 0 ≤ rexp (eng_Y k) * G 0
  simp only [← div_le_iff₀' (exp_pos _), G0] at ratio ⊢; /-> ratio : ∀ a < eng_n c k, ∀ b < eng_n c k, F b 0 / rexp (eng_Y k) ≤ F a 0  ⊢ F b 0 / rexp (eng_Y k) ≤ (chain c).ex k a fun x => F x 0 -/ exact R.le (ratio · · b (mem_range.1 hb))

end
end CS.Fix

end

section -- Fix.Addr


/-! Addresses in the table `U_`. -/

namespace CS.Fix
open Finset Real Trial Eng Numerics Band
noncomputable section
set_option maxHeartbeats 600000
seal Nat.mul Nat.sub Nat.mod

variable (V : ℕ → ℕ) (j q o u v a b g i : ℕ)

def table := letI R := band_box j 2
  band_pass.U_ V j R (fix_word j) (fun n => fix_info j (n / 4 - 1) (n % 4)) (fun n => fix_pair j (n / R - 1) (n % R)) fun n => fix_orbit j (n / R - 1) (n % R)

def cell (U) (z c s d u : ℕ) := letI k := u / 0x2000000000 % 512
  letI S (f : _ → _ → _ → _ → _ → _ → _ → ℕ) := f V (old U z) (eng_row (d / 0x10000000000 + d / 4 % 256)) (u / 0x800000000 % 4)
    (k * 2176 + d / 4 % 256 * 68 + c % 4 / 3 * 34) (u % 𝕎 + d / 1024 % 0x40000000 * (u / 𝕎 % 8)) (u / 0x400000000000)
  emit U z c s k (S sumHi) (S sumLo)

def swp := if g < 2 then i else i / 2 + i % 2 * 2

def adr := fix_base j q i + fix_rec j q o a b * fix_step q i

def Rec := Pass.Rep j (q / 2) o u v ∧ a < band_E j q 1 ∧ b < band_E j q 2

abbrev Slot (r c y : ℕ) := letI p := fix_off j q * 4096; letI e := fix_kind q
  c < 4 ∧ (e = 4 ∧ y = p + 4 * r + c ∨ e = 2 ∧ 2 ≤ c ∧ y + 2 = p + 2 * r + c) ∨ e = 5 ∧ (c = 8 ∧ y = p + r ∨ 4 ≤ c ∧ c < 8 ∧ y + 4 = p + fix_size j q + 4 * r + c)

variable {V j q o u v a b g i}

theorem table_eq (R W I P O z) : letI U := band_pass.U_ V j R W I P O; letI s := W (z / 8192); letI q := s % 2048; letI e := s / 2048 % 8
    letI m := s / 16384 % 2048; letI n := s / 0x4000000000; letI y := s / 0x2000000 % 8192 * 4096 + z / 2 % 4096
    letI r := if e = 4 then y / 4 else if e = 2 then y / 2 else if y < n then y else (y - n) / 4
    letI c := if e = 4 then y % 4 else if e = 2 then y % 2 + 2 else if y < n then 8 else (y - n) % 4 + 4; letI d := P (q * R + if q % 6 < 2 then r / m else r % m)
    U z = if q = 0 then fix_start j z else if n ≤ r then 0 else cell V U z c (z / 2 - y + r)
      (d + O (q * R + (4 * (if q % 6 < 2 then r % m else r / m) + d % 4))) (I (4 * q + if d % 4 < 2 then c % 4 else c / 2 % 2 + c % 2 * 2)) := by
  rw [band_pass.U_]; delta cell emit; simp only [Nat.sub_self, zero_ne_one, one_ne_zero, false_and, ↓reduceIte]
  delta sumHi sumLo total blocks roll light heavy fetch old mulHi mulLo fix_hi fix_low
  dsimp +instances only [List.range', List.foldr, Nat.reduceAdd, Nat.reduceMul]

theorem digits {n} (h : b < n) (a) : (a * n + b) / n = a ∧ (a * n + b) % n = b := (Nat.div_mod_unique h.pos).2 ⟨by ring, h⟩

theorem off_lt (j q) : fix_off j (q + 1) = fix_off j q + (fix_kind q * fix_size j q / 4096 + 1) := by rw [fix_off]; /-> ⊢ (if q + 1 = 0 then 0 else fix_off j (q + 1 - 1) + fix_blocks j (q + 1 - 1)) = … -/ simp [fix_blocks]

theorem Rec.lt (R : Rec j q o u v a b) : letI r := fix_rec j q o a b; letI m := fix_len j q; letI x := a * band_E j q 2 + b
    r < fix_size j q ∧ x < band_E j q 1 * band_E j q 2 ∧ o < band_E j q 0 ∧ (if q % 6 < 2 then r / m else r % m) = x ∧ (if q % 6 < 2 then r % m else r / m) = o := by
  have l {a b m n : ℕ} (h : a < m) (h' : b < n) : a * n + b < m * n := by nlinarith only [h, h']
  have x := l R.2.1 R.2.2; have h : o < band_E j q 0 := R.1.2.2.1
  --> x : a * band_E j q 2 + b < band_E j q 1 * band_E j q 2
  unfold fix_rec fix_len; split <;> simp only [x, h, digits, and_true]
  --> h✝ : q % 6 < 2  ⊢ (a * band_E j q 2 + b) * band_E j q 0 + o < fix_size j q
  exacts [l x h, (l h x).trans_eq (mul_comm ..)]

theorem adr_eq (hi : i < 4) (h : q % 6 ≠ 5 ∨ 2 ≤ i) : letI p := fix_off j q * 4096; letI e := fix_kind q; letI y := adr j q o a b i; letI r := fix_rec j q o a b
    e = 4 ∧ y = p + 4 * r + i ∨ e = 2 ∧ 2 ≤ i ∧ y + 2 = p + 2 * r + i ∨ e = 5 ∧ y = p + fix_size j q + 4 * r + i := by
  rw [adr, fix_base, if_neg (by omega), fix_kind, fix_step]; split_ifs <;> omega

namespace Base
variable (B : Base)
include B

theorem same (h : q % 6 = 4 ∧ q < 6 * eng_K 0) (hi : i < 2) (R : Rec j (q + 1) o u v a b) : Rec j q o u v a b ∧ adr j (q + 1) o a b i = adr j q o a b i := by
  have e : (q + 1) % 6 = 5 ∧ (q + 1) / 2 = q / 2 ∧ (q + 1) % 2 = 1 ∧ q % 2 = 0 := by omega
  simpa [Rec, adr, fix_base, fix_rec, fix_len, fix_step, band_E, (B.dims (q / 2)).2.2 (by omega) (by omega), e, h, hi, hi.not_ge] using R

theorem adr_lt (hq : q < 6 * eng_K 0) (hi : i < 4) (R : Rec j q o u v a b) : adr j q o a b i < fix_off j (q + 1) * 4096 := by
  have l {q} (R : Rec j q o u v a b) (h : q % 6 ≠ 5 ∨ 2 ≤ i) : adr j q o a b i < fix_off j (q + 1) * 4096 := by
    have := R.lt.1
    --> this : fix_rec j q o a b < fix_size j q
    obtain e | e | e := @adr_eq j q o a b i hi h <;> rw [off_lt, e.1] <;> omega
  by_cases h : q % 6 ≠ 5 ∨ 2 ≤ i
  --> h : q % 6 ≠ 5 ∨ 2 ≤ i
  · exact l R h
  --> h : ¬(q % 6 ≠ 5 ∨ 2 ≤ i)
  obtain _ | q := q; /-> hq : 0 < 6 * eng_K 0;  R : Rec j 0 o u v a b;  h : ¬(0 % 6 ≠ 5 ∨ 2 ≤ i)  ⊢ adr j 0 o a b i < fix_off j (0 + 1) * 4096 -/ omega
  --> hq : q + 1 < 6 * eng_K 0;  R : Rec j (q + 1) o u v a b;  h : ¬((q + 1) % 6 ≠ 5 ∨ 2 ≤ i)
  --> ⊢ adr j (q + 1) o a b i < fix_off j (q + 1 + 1) * 4096
  obtain ⟨R, e⟩ := @same j q o u v a b i B (by omega) (by omega) R
  --> R : Rec j q o u v a b;  e : adr j (q + 1) o a b i = adr j q o a b i
  have := l R (by omega); rw [off_lt]; /-> this : adr j q o a b i < fix_off j (q + 1) * 4096  ⊢ adr j (q + 1) o a b i < (fix_off j (q + 1) + (fix_kind (q + 1) * fix_size j (q + 1) / 4096 + 1)) * 4096 -/ omega

variable (hj : 7 ≤ j ∧ j < 14)
include hj

theorem stage (hq : q ≤ 6 * eng_K 0) : fix_laid j q = 1 := (of_test (B.job hj)).2.1 q (Nat.lt_succ_of_le hq)

theorem decode (hq : q ≤ 6 * eng_K 0) (R : Rec j q o u v a b) (c z) (S : Slot j q (fix_rec j q o a b) c (z / 2)) : letI d := fix_pair j (q - 1) (a * band_E j q 2 + b)
    table V j z = if q = 0 then fix_start j z else
      cell V (table V j) z c (fix_off j q * 4096 + fix_rec j q o a b) (d + fix_orbit j (q - 1) (4 * o + d % 4)) (fix_info j (q - 1) (swp (d % 4) (c % 4))) := by
  obtain ⟨W, -, -, -, -, -, -, -, p, _⟩ := of_test (B.stage hj hq)
  --> W : ∀ b_ < fix_blocks j q, fix_block j q b_ = 1;  p : band_E j q 1 * band_E j q 2 ≤ band_box j 2
  --> right✝ : 4 * band_E j q 0 ≤ band_box j 2
  obtain ⟨l, x, _, e⟩ := R.lt
  --> l : fix_rec j q o a b < fix_size j q;  x : a * band_E j q 2 + b < band_E j q 1 * band_E j q 2
  --> left✝ : o < band_E j q 0
  --> e : (if q % 6 < 2 then fix_rec j q o a b / fix_len j q else fix_rec j q o a b % fix_len j q) = a * band_E j q 2 + b ∧ (if q % 6 < 2 then fix_rec j q o a b % fix_len j q else fix_rec j q o a b / fix_len j q) = o
  have d (d) : 4 * o + d % 4 < band_box j 2 := by omega
  have i (g) : letI n := 4 * q + if g < 2 then c % 4 else c / 2 % 2 + c % 2 * 2; n / 4 = q ∧ n % 4 = swp g (c % 4) := by unfold swp; clear * -; /-> ⊢ … ∧ … = if g < 2 then c % 4 else c % 4 / 2 + c % 4 % 2 * 2 -/ split <;> lia
  generalize fix_rec .. = r at *
  --> r : ℕ;  S : Slot j q r c (z / 2);  l : r < fix_size j q
  --> e : (if q % 6 < 2 then r / fix_len j q else r % fix_len j q) = a * band_E j q 2 + b ∧ (if q % 6 < 2 then r % fix_len j q else r / fix_len j q) = o
  --> ⊢ table V j z = if q = 0 then fix_start j z else cell V (table V j) z c (fix_off j q * 4096 + r) … …
  obtain ⟨y, hy⟩ := Nat.exists_eq_add_of_le (show fix_off j q * 4096 ≤ z / 2 by omega)
  --> y : ℕ;  hy : z / 2 = fix_off j q * 4096 + y
  have t : z / 8192 = fix_off j q + y / 4096 ∧ y / 4096 * 4096 + z / 2 % 4096 = y ∧ z / 2 - y = fix_off j q * 4096 := by clear * - hy; omega
  have := of_test (W (y / 4096) (by obtain ⟨_, e | e⟩ | e := S <;> rw [fix_blocks, e.1] <;> omega))
  --> this : fix_word j (fix_off j q + y / 4096) % 2048 = q ∧ fix_word j (fix_off j q + y / 4096) / 2048 % 8 = fix_kind q ∧ fix_word j (fix_off j q + y / 4096) / 16384 % 2048 = fix_len j q ∧ fix_word j (fix_off j q + y / 4096) / 274877906944 = fix_size j q ∧ fix_word j (fix_off j q + y / 4096) / 33554432 % 8192 = y / 4096
  have f : letI e := fix_kind q; letI n := fix_size j q; (if e = 4 then y / 4 else if e = 2 then y / 2 else if y < n then y else (y - n) / 4) = r ∧
      (if e = 4 then y % 4 else if e = 2 then y % 2 + 2 else if y < n then 8 else (y - n) % 4 + 4) = c := by clear * - S hy l; split_ifs <;> omega
  rw [table, table_eq]; simp only [t, this, f, e, i, digits (x.trans_le p), digits (d _), if_neg l.not_ge]

theorem source (c) (hq : q < 6 * eng_K 0) (R : Rec j (q + 1) o u v a b) : letI d := fix_pair j q (a * band_E j (q + 1) 2 + b); letI D := band_D j (q / 2)
    ∃ o' u' v' a' b' g, Pass.Rep j (q / 2) o' u' v' ∧ (a' < D 0 2 ∧ b' < D 1 (q % 2 * 2) ∧ g ≤ q % 2 * 3 ∧ d % 4 = g) ∧
      d + fix_orbit j q (4 * o + g) = band_row j (q / 2) (q % 2) 0 * 2 ^ 40 + g + 4 * (if q % 2 = 0 then a' else b') +
        1024 * fix_rec j q o' (if q % 2 = 0 then 0 else a') (if q % 2 = 0 then b' else 0) ∧ ∀ i < 4, turned c j q u v a b i = legs c j q u' v' a' b' (swp g i) := by
  have O (g) (h : g < 4) : (4 * o + g) / 4 = o ∧ (4 * o + g) % 4 = g := by omega
  have d (h) := B.dims (j := j) (h := h) (q / 2)
  --> d : ∀ (h : ℕ), (q / 2 % 3 = 1 → band_D j (q / 2 + 1) h 0 = band_D j (q / 2) h 2 ∧ band_D j (q / 2 + 1) h 1 = band_D j (q / 2) h 1) ∧ (q / 2 % 3 ≠ 1 → band_D j (q / 2 + 1) h 0 = band_D j (q / 2) h 1 ∧ band_D j (q / 2 + 1) h 1 = band_D j (q / 2) h 2) ∧ (q / 2 % 3 = 2 → q / 2 ≤ 3 * eng_K 0 → band_D j (q / 2) h 2 = band_D j (q / 2) h 0)
  have l := R.lt.2.2.1.not_ge
  --> l : ¬band_E j (q + 1) 0 ≤ o
  simp only [fix_pair, digits R.2.2, if_neg R.2.1.not_ge, fix_orbit, turned]
  have r (o a b) : fix_rec j q o a b = fix_rec j q o 0 0 + fix_rec j q 0 a b := by unfold fix_rec; /-> ⊢ (if q % 6 < 2 then (a * band_E j q 2 + b) * fix_len j q + o else o * fix_len j q + (a * band_E j q 2 + b)) = (if q % 6 < 2 then (0 * band_E j q 2 + 0) * fix_len j q + o else o * fix_len j q + (0 * band_E j q 2 + 0)) + if q % 6 < 2 then (a * band_E j q 2 + b) * fix_len j q + 0 else 0 * fix_len j q + (a * band_E j q 2 + b) -/ split <;> ring
  obtain h | e : (q % 2 = 0 ∧ (q + 1) % 2 = 1 ∧ (q + 1) / 2 = q / 2 ∨ q % 2 = 1 ∧ (q + 1) % 2 = 0 ∧ (q + 1) / 2 = q / 2 + 1 ∧ q % 6 = 3 ∧ q / 2 % 3 = 1) ∨
    q % 2 = 1 ∧ (q + 1) % 2 = 0 ∧ (q + 1) / 2 = q / 2 + 1 ∧ q % 6 ≠ 3 ∧ q / 2 % 3 ≠ 1 := by omega
  · refine ⟨o, u, v, a, b, 0, ?_⟩; simp only [O 0 four_pos, if_neg l]; rw [r o (ite ..)]
    obtain e | e := h <;> simp [Rec, Pass.Rep, band_E, e, fun h => (d h).1] at R <;> simp [Pass.Rep, R, e, swp] <;> clear * - <;> omega
  have E (h) := (d h).2.1 e.2.2.2.2
  --> E : ∀ (h : ℕ), band_D j (q / 2 + 1) h 0 = band_D j (q / 2) h 1 ∧ band_D j (q / 2 + 1) h 1 = band_D j (q / 2) h 2
  --> ⊢ (long)
  simp only [Rec, Pass.Rep, show band_E j (q + 1) 1 = band_D j (q / 2) 0 1 ∧ band_E j (q + 1) 2 = band_D j (q / 2) 1 1 by simp [band_E, e, E], e, E] at R ⊢
  --> R : (u < band_D j (q / 2) 0 2 ∧ v < band_D j (q / 2) 1 2 ∧ o < band_count (band_Y j) (band_D j (q / 2) 0 2) (band_D j (q / 2) 1 2) ∧ band_fst (band_Y j) (band_D j (q / 2) 1 2) o = u ∧ band_snd (band_Y j) (band_D j (q / 2) 1 2) o = v) ∧ a < band_D j (q / 2) 0 1 ∧ b < band_D j (q / 2) 1 1
  --> ⊢ (long)
  obtain ⟨p, ⟨ha, hb, -⟩, f⟩ := B.orbit hj.2 c (q / 2) 2 a b u v (by omega)
  --> ha : (fun h d => eng_act (band_move (band_Y j) (band_D j (q / 2) 0 1) (band_D j (q / 2) 1 1) a b) (band_D j (q / 2) h d)) 0 2 u v < band_D j (q / 2) 0 2
  --> hb : (fun h d => eng_act (band_move (band_Y j) (band_D j (q / 2) 0 1) (band_D j (q / 2) 1 1) a b) (band_D j (q / 2) h d)) 1 2 v u < band_D j (q / 2) 1 2
  --> ⊢ (long)
  generalize hg : band_move .. = g at *
  --> g : ℕ;  hg : band_move (band_Y j) (band_D j (q / 2) 0 1) (band_D j (q / 2) 1 1) a b = g
  --> p : Pass.Rep j (q / 2) (band_rank (band_Y j) (band_D j (q / 2) 1 1) ((fun h d => eng_act g (band_D j (q / 2) h d)) 0 1 a b) ((fun h d => eng_act g (band_D j (q / 2) h d)) 1 1 b a)) ((fun h d => eng_act g (band_D j (q / 2) h d)) 0 1 a b) ((fun h d => eng_act g (band_D j (q / 2) h d)) 1 1 b a)
  --> ha : (fun h d => eng_act g (band_D j (q / 2) h d)) 0 2 u v < band_D j (q / 2) 0 2
  --> hb : (fun h d => eng_act g (band_D j (q / 2) h d)) 1 2 v u < band_D j (q / 2) 1 2  ⊢ (long)
  replace hg : g < 4 := by clear * - hg; grind only [band_move, eng_move]
  refine ⟨_, _, _, _, _, g, p, ⟨ha, hb, by clear * - hg; simp; omega⟩, ?_, fun i hi => ?_⟩
  · simp only [O g hg, l, R, one_ne_zero, or_self, if_false]; rw [r (band_rank ..) (eng_act ..)]; ring
  --> i : ℕ;  hi : i < 4
  --> ⊢ (if 1 = 0 ∨ False then legs c j q u v a b else legs c j q a b u v) i = legs c j q ((fun h d => eng_act g (band_D j (q / 2) h d)) 0 1 a b) ((fun h d => eng_act g (band_D j (q / 2) h d)) 1 1 b a) ((fun h d => eng_act g (band_D j (q / 2) h d)) 0 2 u v) ((fun h d => eng_act g (band_D j (q / 2) h d)) 1 2 v u) (swp g i)
  simp only [legs, e, one_ne_zero, or_self, if_false]
  --> ⊢ Pass.pre c j (q / 2) a b u v (i / 2) (i % 2) = Pass.pre c j (q / 2) (eng_act g (band_D j (q / 2) 0 1) a b) (eng_act g (band_D j (q / 2) 1 1) b a) (eng_act g (band_D j (q / 2) 0 2) u v) (eng_act g (band_D j (q / 2) 1 2) v u) (swp g i / 2) (swp g i % 2)
  refine (f _ _).symm.trans (congrArg₂ (Pass.pre c j _ _ _ _ _) ?_ ?_) <;> clear * - hi <;> unfold swp <;> split <;> omega

end Base

end
end CS.Fix

end

section -- Fix.Walk


/-! The table `U_` is close to the true values. -/

namespace CS.Fix
open Finset Real Trial Eng Numerics Band
noncomputable section
set_option maxHeartbeats 600000
set_option quotPrecheck false
seal Nat.mul Nat.sub Nat.mod

variable (V : ℕ → ℕ) (τ c : ℕ → ℝ) (j q o u v a b k i : ℕ)

local notation "K" => eng_K 0
local notation "M" n:arg => band_pass.M_ τ n j

def Holds (G : ℕ → ℝ) := ∀ i < 4, Cl (G 0) (load (table V j) k i (adr j q o a b i)) (G i) ((M (2 * q)) · i)

structure Job : Prop extends Base where
  mem : 7 ≤ j ∧ j < 14
  coded : ∀ k < 2 * K, ∀ a < eng_n 9 (k + 1), ∑ b ∈ range (eng_n 9 k), |src c 0 k a b| ≤ τ k ∧ ∀ l < 2, Coded V (eng_n 9 k) l (k * 2176 + a * 68 + l * 34) (src c 0 k a · * fix_ratio k l)
  fits : ∀ q < 6 * K + 1, (∀ i < 4, fix_fits (min (fix_k q) fix_last) i ((M (2 * q)) 1 i - (M (2 * q)) 0 i) ((M (2 * q)) 2 i) = 1) ∧
    (q = 6 * K ∨ ∀ i < 4, fix_fits (fix_k q) i ((M (2 * q + 1)) 1 i - (M (2 * q + 1)) 0 i) ((M (2 * q + 1)) 2 i) = 1 ∧
    (fix_back j q i = 0 ∨ ∀ a < eng_n 9 (fix_k q + 1), V (2 * (fix_k q * 2176 + a * 68 + i / 3 * 34)) / 𝔻 ≤ fix_most j q 1))

def get (r) := letI x (l) := load (table V j) (min (2 * k) fix_last) l (fix_base j (6 * k) l + r * fix_step (6 * k) l)
  letI g (l) := band_m fix_last 1 * if l = 0 then log (x 0) else x l / x 0
  if k < K then x i else g i + if i = 3 then band_m fix_last 2 * (g 1 * g 2) else 0

def gap := letI m (r) := if k < K then (M (12 * k)) r i else grown fix_last (M (12 * k)) r i; m 1 - m 0

def err := max (gap τ j k i) (gap τ j k (i / 2 + i % 2 * 2))

variable {V τ c j q o u v a b k i}

theorem M_even (hj : 7 ≤ j) : (M (2 * (q + 1))) = if fix_kind (q + 1) = 5 then grown (fix_k q) (M (2 * q + 1)) else M (2 * q + 1) := by
  ext; rw [band_pass.M_]; simp [hj.not_gt, ite_apply, mul_add, Nat.mul_add_div]

theorem M_odd (hj : 7 ≤ j) {g} (hg : g ≤ q % 2 * 3) : letI l := swp g i; letI t := fix_back j q l; letI k := fix_k q
    Le (fun r => (M (2 * q)) r l + (if r = 1 then fix_most j q 0 * fix_ulp k l else 0) + if t = 0 then 0 else τ k * ((M (2 * q)) r (l - t) +
      (exp (eng_Y k) - 1) * if r = 2 then 0 else (M (2 * q)) 0 (l - t)) + if r = 1 then (fix_most j q 1 * 11 : ℕ) * fix_ulp k l else 0) ((M (2 * q + 1)) · i) := by
  simp only [Le, band_pass.M_.eq_1 τ (2 * q + 1)]
  by_cases h : g < 2 <;> simp (disch := omega) [swp, h, hj.not_gt, if_neg (c := q % 2 = 0)]

theorem M_one (hj : 7 ≤ j) (n) : (M n) 0 0 = 1 := by induction n <;> rw [band_pass.M_] <;> simp [hj.not_gt, fix_back, fix_post, fix_first, *]

namespace Job
variable (J : Job V τ c j)
include J

theorem safe (hq : q < 6 * K) (R : Rec j q o u v a b) : Safe (fix_k q) (tru c j q u v a b) (M (2 * q)) :=
  have l : fix_k q < 2 * K := by unfold fix_k; /-> ⊢ 2 * (q / 2) / 3 < 2 * K -/ omega
  ⟨J.1, l, (J.range_of J.mem ⟨hq, R.1.1, R.1.2.1⟩).1.1 a R.2.1 b R.2.2, M_one J.mem.1 _, min_eq_left (Nat.le_sub_one_of_lt l) ▸ (J.fits q (Nat.le.step hq)).1⟩

section
variable (hq : q < 6 * K) (ih : ∀ {o u v a b}, Rec j q o u v a b → Holds V τ j q o a b (fix_k q) (tru c j q u v a b)) (R : Rec j (q + 1) o u v a b)
include hq ih R

theorem step : let G := turned c j q u v a b; letI r := fix_rec j (q + 1) o a b; Safe (fix_k q) G (M (2 * q + 1)) ∧ ∀ i < 4, ∃ h l x,
    (∀ c y, c % 4 = i ∧ Slot j (q + 1) r c y → Out (table V j) c (fix_off j (q + 1) * 4096 + r) (fix_k q) y h l) ∧ Raw (fix_k q) i h l x ∧ Cl (G 0) x (G i) ((M (2 * q + 1)) · i) := by
  intro G
  --> G : ℕ → ℝ
  --> ⊢ Safe (fix_k q) G (M(2 * q + 1)) ∧ ∀ i < 4, ∃ h l x, (∀ (c y : ℕ), c % 4 = i ∧ Slot j (q + 1) (fix_rec j (q + 1) o a b) c y → Out (table V j) c (fix_off j (q + 1) * 4096 + fix_rec j (q + 1) o a b) (fix_k q) y h l) ∧ Raw (fix_k q) i h l x ∧ Cl (G 0) x (G i) fun x => (M(2 * q + 1)) x i
  obtain ⟨o, u, v, a, b, g, P, ⟨ha, hb, hg, dg⟩, d, (e : ∀ i < 4, G i = _)⟩ := J.source J.mem c hq R
  --> R : Rec j (q + 1) o✝ u✝ v✝ a✝ b✝;  g : ℕ;  P : Pass.Rep j (q / 2) o u v
  --> ha : a < band_D j (q / 2) 0 2;  hb : b < band_D j (q / 2) 1 (q % 2 * 2);  hg : g ≤ q % 2 * 3
  --> dg : fix_pair j q (a✝ * band_E j (q + 1) 2 + b✝) % 4 = g
  --> d : fix_pair j q (a✝ * band_E j (q + 1) 2 + b✝) + fix_orbit j q (4 * o✝ + g) = (band_row j (q / 2) (q % 2) 0 * 2 ^ 40 + g + 4 * if q % 2 = 0 then a else b) + 1024 * fix_rec j q o (if q % 2 = 0 then 0 else a) (if q % 2 = 0 then b else 0)
  --> e : ∀ i < 4, G i = legs c j q u v a b (swp g i)
  --> ⊢ Safe (fix_k q) G (M(2 * q + 1)) ∧ ∀ i < 4, ∃ h l x, (∀ (c y : ℕ), c % 4 = i ∧ Slot j (q + 1) (fix_rec j (q + 1) o✝ a✝ b✝) c y → Out (table V j) c (fix_off j (q + 1) * 4096 + fix_rec j (q + 1) o✝ a✝ b✝) (fix_k q) y h l) ∧ …
  replace R := J.decode (V := V) (q := q + 1) J.mem hq R; simp only [Nat.succ_ne_zero, if_false, Nat.succ_sub_one, dg, d] at R
  --> R : ∀ (c z : ℕ), Slot j (q + 1) (fix_rec j (q + 1) o✝ a✝ b✝) c (z / 2) → table V j z = cell V (table V j) z c (fix_off j (q + 1) * 4096 + fix_rec j (q + 1) o✝ a✝ b✝) ((band_row j (q / 2) (q % 2) 0 * 2 ^ 40 + g + 4 * if q % 2 = 0 then a else b) + 1024 * fix_rec j q o (if q % 2 = 0 then 0 else a) (if q % 2 = 0 then b else 0)) (fix_info j q (swp g (c % 4)))
  clear d dg; clear_value G
  have hk : fix_k q < 2 * K := by unfold fix_k; omega
  have s (i) (h : i < 4) : letI l := swp g i; l < 4 ∧ swp g l = i ∧ l / 3 = i / 3 ∧ fix_fits (fix_k q) l = fix_fits (fix_k q) i ∧ Raw (fix_k q) l = Raw (fix_k q) i := by
    clear * - h; unfold swp; split; /-> h✝ : g < 2  ⊢ i < 4 ∧ i = i ∧ i / 3 = i / 3 ∧ fix_fits (fix_k q) i = fix_fits (fix_k q) i ∧ Raw (fix_k q) i = Raw (fix_k q) i -/ simpa
    --> h✝ : ¬g < 2
    --> ⊢ i / 2 + i % 2 * 2 < 4 ∧ (i / 2 + i % 2 * 2) / 2 + (i / 2 + i % 2 * 2) % 2 * 2 = i ∧ (i / 2 + i % 2 * 2) / 3 = i / 3 ∧ fix_fits (fix_k q) (i / 2 + i % 2 * 2) = fix_fits (fix_k q) i ∧ Raw (fix_k q) (i / 2 + i % 2 * 2) = Raw (fix_k q) i
    interval_cases i <;> simp [funext_iff, fix_fits, Raw, enc, fix_read, fix_ulp, fix_scale]
  have z : swp g 0 = 0 := ite_self 0
  have G0 := e 0 four_pos; rw [z] at G0
  --> G0 : G 0 = legs c j q u v a b 0
  obtain ⟨⟨-, Q⟩, B, -⟩ := J.range_of (c := c) J.mem ⟨hq, P.1, P.2.1⟩
  --> Q : q / 2 % 3 ≠ 0 → Sq (eng_Y (fix_k q)) (band_D j (q / 2) 0 (q % 2 * 2)) (band_D j (q / 2) 1 0) fun x1 x2 => tru c j q u v x1 x2 0
  --> B : ∀ a < band_D j (q / 2) 0 2, ∀ b < band_D j (q / 2) 1 (q % 2 * 2), legs c j q u v a b 0 ∈ Set.Icc 1 (rexp (3 * eng_Y (fix_k q)))
  have F := (J.fits q (Nat.le.step hq)).2.resolve_left hq.ne
  --> F : ∀ i < 4, fix_fits (fix_k q) i ((M(2 * q + 1)) 1 i - (M(2 * q + 1)) 0 i) ((M(2 * q + 1)) 2 i) = 1 ∧ (fix_back j q i = 0 ∨ ∀ a < eng_n 9 (fix_k q + 1), V (2 * (fix_k q * 2176 + a * 68 + i / 3 * 34)) / 288230376151711744 ≤ fix_most j q 1)
  refine ⟨⟨J.1, hk, G0 ▸ B a ha b hb, M_one J.mem.1 _, (F · · |>.1)⟩, fun i hi => ?_⟩
  --> i : ℕ;  hi : i < 4
  have T : Safe (fix_k q) (legs c j q u v a b) fun r i => (M (2 * q + 1)) r (swp g i) :=
    ⟨J.1, hk, B a ha b hb, z.symm ▸ M_one J.mem.1 _, fun i h => (s i h).2.2.2.1 ▸ (F _ (s i h).1).1⟩
  have O := @M_odd τ j q i J.mem.1 g hg
  obtain ⟨hl, si, l3, -, r⟩ := s i hi
  --> hl : swp g i < 4;  si : swp g (swp g i) = i;  l3 : swp g i / 3 = i / 3
  --> r : Raw (fix_k q) (swp g i) = Raw (fix_k q) i
  rw [G0, e i hi, ← r]; clear r s z G0 e B
  --> ⊢ ∃ h l x, … ∧ Raw (fix_k q) (swp g i) h l x ∧ Cl (legs c j q u v a b 0) x (legs c j q u v a b (swp g i)) fun x => (M(2 * q + 1)) x i
  generalize el : swp g i = l at *
  --> l : ℕ;  el : swp g i = l
  --> O : Le (fun r => ((M(2 * q)) r l + if r = 1 then ↑(fix_most j q 0) * fix_ulp (fix_k q) l else 0) + if fix_back j q l = 0 then 0 else τ (fix_k q) * ((M(2 * q)) r (l - fix_back j q l) + (rexp (eng_Y (fix_k q)) - 1) * if r = 2 then 0 else (M(2 * q)) 0 (l - fix_back j q l)) + if r = 1 then ↑(fix_most j q 1 * 11) * fix_ulp (fix_k q) l else 0) fun x => (M(2 * q + 1)) x i
  --> hl : l < 4;  si : swp g l = i;  l3 : l / 3 = i / 3
  --> ⊢ ∃ h l_1 x, (∀ (c y : ℕ), … → Out (table V j) c … (fix_k q) y h l_1) ∧ Raw (fix_k q) l h l_1 x ∧ Cl (legs c j q u v a b 0) x (legs c j q u v a b l) fun x => (M(2 * q + 1)) x i
  have hn : (if q % 2 = 0 then a else b) < band_D j (q / 2) (q % 2) 2 := by obtain e | e := q.mod_two_eq_zero_or_one <;> simp [e] at hb ⊢ <;> assumption
  obtain ⟨n9, C⟩ := J.row (by omega) hn
  --> n9 : (if q % 2 = 0 then a else b) < eng_n (active j (q / 2) (q % 2)) (2 * (q / 2) / 3 + 1)
  --> C : (chain (active j (q / 2) (q % 2))).Row (2 * (q / 2) / 3) (if q % 2 = 0 then a else b)
  have E (i) := J.legs_eq (c := c) (u := u) (v := v) (i := i) J.mem hq hn
  have rec_ (x) (h : x < eng_n (active j (q / 2) (q % 2)) (fix_k q)) : Rec j q o u v (if q % 2 = 0 then x else a) (if q % 2 = 0 then b else x) := by
    rw [fix_k, active_n] at h; /-> h : x < band_D j (q / 2) (q % 2) 0 -/ obtain e | e := q.mod_two_eq_zero_or_one <;> simp [e] at hb h <;> simp [Rec, band_E, P, e, h, ha, hb]
  obtain ⟨-, L, W, _, _, _, _, _, -⟩ := of_test (J.stage J.mem hq.le)
  --> L : ∀ i_ < 4, fix_link j q i_ = 1
  --> W : ∀ a_ < if q < 6 * K then band_D j (q / 2) (q % 2) 2 else 0, eng_row (band_row j (q / 2) (q % 2) 0 + a_) < 4294967296 ∧ eng_row (band_row j (q / 2) (q % 2) 0 + a_) % 256 ≤ fix_most j q 0
  --> left✝⁴ : fix_most j q 0 ≤ 48;  left✝³ : fix_most j q 1 ≤ 20
  --> left✝² : band_D j (q / 2) (q % 2) 2 ≤ 256;  left✝¹ : fix_size j q < 1073741824
  --> left✝ : fix_off j (q + 1) < 1048576
  replace L := of_test (L l hl); replace W := W _ (hn.trans_eq (if_pos hq).symm)
  --> L : fix_info j q l % 4294967296 = fix_base j q l ∧ fix_info j q l / 4294967296 % 8 = fix_step q l ∧ fix_info j q l / 34359738368 % 4 = fix_back j q l ∧ fix_info j q l / 137438953472 % 512 = fix_k q ∧ fix_info j q l / 70368744177664 = fix_stride j q l ∧ fix_stride j q l < 4294967296
  --> W : eng_row (band_row j (q / 2) (q % 2) 0 + if q % 2 = 0 then a else b) < 4294967296 ∧ eng_row (band_row j (q / 2) (q % 2) 0 + if q % 2 = 0 then a else b) % 256 ≤ fix_most j q 0
  have := (rec_ 0 C.pos).lt.1
  --> this : fix_rec j q o (if q % 2 = 0 then 0 else a) (if q % 2 = 0 then b else 0) < fix_size j q
  generalize er : fix_rec j q o _ _ = r at R this
  --> r : ℕ;  er : fix_rec j q o (if q % 2 = 0 then 0 else a) (if q % 2 = 0 then b else 0) = r
  --> R : ∀ (c z : ℕ), … → table V j z = cell V (table V j) z c … (… + 1024 * r) (fix_info j q (swp g (c % 4)))
  --> this : r < fix_size j q
  have A (x i) : adr j q o (if q % 2 = 0 then x else a) (if q % 2 = 0 then b else x) i = fix_base j q i + r * fix_step q i + x * fix_stride j q i := by
    subst er; /-> R : ∀ (c z : ℕ), … → table V j z = cell V (table V j) z c … (… + 1024 * fix_rec j q o (if q % 2 = 0 then 0 else a) (if q % 2 = 0 then b else 0)) (fix_info j q (swp g (c % 4)));  this : fix_rec j q o (if q % 2 = 0 then 0 else a) (if q % 2 = 0 then b else 0) < fix_size j q  ⊢ … = fix_base j q i + fix_rec j q o (if q % 2 = 0 then 0 else a) (if q % 2 = 0 then b else 0) * fix_step q i + x * fix_stride j q i -/ obtain e | e := q.mod_two_eq_zero_or_one <;> simp [adr, fix_stride, fix_rec, e] <;> split <;> ring
  have I {i} (hi) (x h) := And.intro (J.adr_lt hq hi (rec_ x h)) (ih (rec_ x h) i hi); simp only [A] at I
  generalize ite (q % 2 = 0) a b = n at hn n9 C E W R
  --> n : ℕ;  hn : n < band_D j (q / 2) (q % 2) 2
  --> n9 : n < eng_n (active j (q / 2) (q % 2)) (2 * (q / 2) / 3 + 1)
  --> C : (chain (active j (q / 2) (q % 2))).Row (2 * (q / 2) / 3) n
  --> W : eng_row (band_row j (q / 2) (q % 2) 0 + n) < 4294967296 ∧ eng_row (band_row j (q / 2) (q % 2) 0 + n) % 256 ≤ fix_most j q 0
  --> R : ∀ (c z : ℕ), … → table V j z = cell V (table V j) z c … (… + 4 * n + 1024 * r) (fix_info j q (swp g (c % 4)))
  have f : eng_first (active j (q / 2) (q % 2)) (fix_k q) = band_row j (q / 2) (q % 2) 0 := rfl
  obtain ⟨h, w, y, S, H⟩ := T.row (V := V) (v := fix_k q * 2176 + n * 68 + l / 3 * 34) C (J.safe hq <| rec_ · ·) (I hl) (by rw [f]; omega) (fun t => by
    --> t : fix_back j q l ≠ 0  ⊢ (long)
    obtain ⟨c, s, e⟩ := (E l hl).2 t
    --> J : Job V τ c✝ j
    --> ih : ∀ {o u v a b : ℕ}, Rec j q o u v a b → Holds V τ j q o a b (fix_k q) (tru c✝ j q u v a b)
    --> Q : q / 2 % 3 ≠ 0 → Sq (eng_Y (fix_k q)) (band_D j (q / 2) 0 (q % 2 * 2)) (band_D j (q / 2) 1 0) fun x1 x2 => tru c✝ j q u v x1 x2 0
    --> T : Safe (fix_k q) (legs c✝ j q u v a b) fun r i => (M(2 * q + 1)) r (swp g i)
    --> c : active j (q / 2) (q % 2) = 9;  s : q / 2 % 3 ≠ 0
    --> e : fix_back j q l + q % 2 = 2 ∧ (l = fix_back j q l ∨ l = 3)  ⊢ (long)
    have e' : fix_step q (l - fix_back j q l) = fix_step q l ∧ fix_base j q l = fix_base j q (l - fix_back j q l) + fix_back j q l := by
      clear * - e; generalize fix_back j q l = t at *
      --> c : ℕ → ℝ;  t : ℕ;  e : t + q % 2 = 2 ∧ (l = t ∨ l = 3)
      --> ⊢ fix_step q (l - t) = fix_step q l ∧ fix_base j q l = fix_base j q (l - t) + t
      have : (q % 6 = 5 ∧ 2 ≤ l - t ↔ q % 6 = 5 ∧ 2 ≤ l) ∧ (q % 6 = 5 ∧ l - t < 2 ↔ q % 6 = 5 ∧ l < 2) := by omega
      simp only [fix_base, fix_step, this, true_and]; generalize fix_off j _ * 4096 = x; /-> x : ℕ  ⊢ (x + fix_kind (if q % 6 = 5 ∧ l < 2 then q - 1 else q) / 5 * fix_size j (if q % 6 = 5 ∧ l < 2 then q - 1 else q) + l % if q % 6 = 5 ∧ 2 ≤ l then 2 else 4) = (x + fix_kind (if q % 6 = 5 ∧ l < 2 then q - 1 else q) / 5 * fix_size j (if q % 6 = 5 ∧ l < 2 then q - 1 else q) + (l - t) % if q % 6 = 5 ∧ 2 ≤ l then 2 else 4) + t -/ split_ifs <;> omega
    refine ⟨by simpa only [fix_stride, e', add_right_comm _ (fix_back ..), Nat.add_sub_cancel] using I ((l.sub_le (fix_back j q l)).trans_lt hl), ?_⟩
    rw [c] at n9 rec_ ⊢
    --> rec_ : ∀ x < eng_n 9 (fix_k q), Rec j q o u v (if q % 2 = 0 then x else a) (if q % 2 = 0 then b else x)
    --> n9 : n < eng_n 9 (2 * (q / 2) / 3 + 1)  ⊢ (long)
    refine ⟨(J.coded _ hk n n9).2 _ (by omega), (F l hl).2.resolve_left t n n9, (J.coded _ hk n n9).1, by omega, fun x hx y hy => ?_⟩
    --> x : ℕ;  hx : x < eng_n 9 (fix_k q);  y : ℕ;  hy : y < eng_n 9 (fix_k q)
    --> ⊢ tru c✝ j q u v (if q % 2 = 0 then y else a) (if q % 2 = 0 then b else y) 0 ≤ rexp (eng_Y (fix_k q)) * tru c✝ j q u v (if q % 2 = 0 then x else a) (if q % 2 = 0 then b else x) 0
    obtain ⟨-, p, p'⟩ := rec_ x hx; obtain ⟨-, A, B⟩ := Q s _ p _ p'
    --> p : (if q % 2 = 0 then x else a) < band_E j q 1;  p' : (if q % 2 = 0 then b else x) < band_E j q 2
    --> A : ∀ x_1 < band_D j (q / 2) 0 (q % 2 * 2), (fun x1 x2 => tru c✝ j q u v x1 x2 0) x_1 (if q % 2 = 0 then b else x) ≤ rexp (eng_Y (fix_k q)) * (fun x1 x2 => tru c✝ j q u v x1 x2 0) (if q % 2 = 0 then x else a) (if q % 2 = 0 then b else x)
    --> B : ∀ x_1 < band_D j (q / 2) 1 0, (fun x1 x2 => tru c✝ j q u v x1 x2 0) (if q % 2 = 0 then x else a) x_1 ≤ rexp (eng_Y (fix_k q)) * (fun x1 x2 => tru c✝ j q u v x1 x2 0) (if q % 2 = 0 then x else a) (if q % 2 = 0 then b else x)
    have := (rec_ y hy).2.imp (A _) (B _); split_ifs at this ⊢; /-> h✝ : q % 2 = 0;  this : (fun x1 x2 => tru c✝ j q u v x1 x2 0) y b ≤ rexp (eng_Y (fix_k q)) * (fun x1 x2 => tru c✝ j q u v x1 x2 0) x b ∧ (fun x1 x2 => tru c✝ j q u v x1 x2 0) x b ≤ rexp (eng_Y (fix_k q)) * (fun x1 x2 => tru c✝ j q u v x1 x2 0) x b  ⊢ tru c✝ j q u v y b 0 ≤ rexp (eng_Y (fix_k q)) * tru c✝ j q u v x b 0 -/ exacts [this.1, this.2])
    ((E 0 four_pos).1.trans (by simp [fix_back])) (E l hl).1 (by simpa only [si] using O) (m := fix_most j q 0) (n := fix_most j q 1) (τ := τ (fix_k q))
  --> h w : ℕ;  y : ℝ
  --> H : Raw (fix_k q) l h w y ∧ Cl (legs c j q u v a b 0) y (legs c j q u v a b l) fun x => (M(2 * q + 1)) x (swp g l)
  rw [f] at S
  refine ⟨h, w, y, fun c p ⟨hc, s⟩ => ?_, by simpa only [si] using H⟩
  --> J : Job V τ c✝ j
  --> ih : ∀ {o u v a b : ℕ}, Rec j q o u v a b → Holds V τ j q o a b (fix_k q) (tru c✝ j q u v a b)
  --> Q : q / 2 % 3 ≠ 0 → Sq (eng_Y (fix_k q)) (band_D j (q / 2) 0 (q % 2 * 2)) (band_D j (q / 2) 1 0) fun x1 x2 => tru c✝ j q u v x1 x2 0
  --> T : Safe (fix_k q) (legs c✝ j q u v a b) fun r i => (M(2 * q + 1)) r (swp g i)
  --> H : Raw (fix_k q) l h w y ∧ Cl (legs c✝ j q u v a b 0) y (legs c✝ j q u v a b l) fun x => (M(2 * q + 1)) x (swp g l)
  --> c p : ℕ;  x✝ : c % 4 = i ∧ Slot j (q + 1) (fix_rec j (q + 1) o✝ a✝ b✝) c p;  hc : c % 4 = i
  --> s : Slot j (q + 1) (fix_rec j (q + 1) o✝ a✝ b✝) c p
  --> ⊢ Out (table V j) c (fix_off j (q + 1) * 4096 + fix_rec j (q + 1) o✝ a✝ b✝) (fix_k q) p h w
  have d : letI x := band_row j (q / 2) (q % 2) 0; letI d := x * 2 ^ 40 + g + 4 * n + 1024 * r; d / 0x10000000000 = x ∧ d / 4 % 256 = n ∧ d / 1024 % 0x40000000 = r := by
    clear s L W; omega
  suffices ∀ z, z / 2 = p → table V j z = emit _ z c _ _ h w from ⟨this _ (by simp), this _ (by simp [Nat.mul_add_div])⟩
  --> ⊢ ∀ (z : ℕ), z / 2 = p → table V j z = emit (table V j) z c … (fix_k q) h w
  rintro z rfl
  --> z : ℕ;  x✝ : c % 4 = i ∧ Slot j (q + 1) (fix_rec j (q + 1) o✝ a✝ b✝) c (z / 2)
  --> s : Slot j (q + 1) (fix_rec j (q + 1) o✝ a✝ b✝) c (z / 2)
  simp only [R c z s, cell, hc, el, L, d, ← l3, S z (by clear * - s; /-> s : Slot j (q + 1) (fix_rec j (q + 1) o a b) c (z / 2)  ⊢ 2 * (fix_off j (q + 1) * 4096) ≤ z -/ omega)]

theorem plain (e : fix_kind (q + 1) ≠ 5) (hi : i < 4) (h : (q + 1) % 6 ≠ 5 ∨ 2 ≤ i) : letI G := turned c j q u v a b
    Cl (G 0) (load (table V j) (fix_k q) i (adr j (q + 1) o a b i)) (G i) ((M (2 * q + 1)) · i) := by
  obtain ⟨_, _, _, O, ⟨-, rfl⟩, C⟩ := (J.step hq ih R).2 i hi
  --> O : ∀ (c y : ℕ), c % 4 = i ∧ Slot j (q + 1) (fix_rec j (q + 1) o a b) c y → Out (table V j) c (fix_off j (q + 1) * 4096 + fix_rec j (q + 1) o a b) (fix_k q) y w✝¹ w✝
  --> C : Cl (turned c j q u v a b 0) (fix_read (fix_k q) i (w✝¹ + w✝ / 144115188075855872 - 4611686018427387904) (w✝ % 144115188075855872)) (turned c j q u v a b i) fun x => (M(2 * q + 1)) x i
  have := @adr_eq j (q + 1) o a b i hi h
  --> this : fix_kind (q + 1) = 4 ∧ adr j (q + 1) o a b i = fix_off j (q + 1) * 4096 + 4 * fix_rec j (q + 1) o a b + i ∨ fix_kind (q + 1) = 2 ∧ 2 ≤ i ∧ adr j (q + 1) o a b i + 2 = fix_off j (q + 1) * 4096 + 2 * fix_rec j (q + 1) o a b + i ∨ fix_kind (q + 1) = 5 ∧ adr j (q + 1) o a b i = fix_off j (q + 1) * 4096 + fix_size j (q + 1) + 4 * fix_rec j (q + 1) o a b + i
  replace O := O i (adr j (q + 1) o a b i) (by omega)
  --> O : Out (table V j) i … (fix_k q) (adr j (q + 1) o a b i) w✝¹ w✝
  simp [Out, emit, old_eq, hi, show i ≠ 4 ∧ i ≠ 8 ∧ i ≠ 7 by omega] at O
  --> O : table V j (2 * adr j (q + 1) o a b i) = w✝ ∧ table V j (2 * adr j (q + 1) o a b i + 1) = w✝¹ + table V j (2 * adr j (q + 1) o a b i) / 144115188075855872 - 4611686018427387904
  rwa [load, O.2, O.1]

end

theorem holds (hq : q < 6 * K) (R : Rec j q o u v a b) : Holds V τ j q o a b (fix_k q) (tru c j q u v a b) := by
  induction q generalizing o u v a b with have T := J.safe hq R
  | zero =>
    --> hq : 0 < 6 * K;  R : Rec j 0 o u v a b;  T : Safe (fix_k 0) (tru c j 0 u v a b) (M(2 * 0))
    --> ⊢ Holds V τ j 0 o a b (fix_k 0) (tru c j 0 u v a b)
    intro i hi
    --> i : ℕ;  hi : i < 4
    --> ⊢ Cl (tru c j 0 u v a b 0) (load (table V j) (fix_k 0) i (adr j 0 o a b i)) (tru c j 0 u v a b i) fun x => (M(2 * 0)) x i
    have d (z) (h : z / 2 = adr j 0 o a b i) := J.decode (V := V) J.mem hq.le R (i + 4) z (by
      --> z : ℕ;  h : z / 2 = adr j 0 o a b i  ⊢ Slot j 0 (fix_rec j 0 o a b) (i + 4) (z / 2)
      have := @adr_eq j 0 o a b i hi (by simp); have : fix_kind 0 = 5 := by simpa [fix_kind] using hq.ne'
      omega)
    --> d : ∀ (z : ℕ), z / 2 = adr j 0 o a b i → table V j z = if 0 = 0 then fix_start j z else cell V (table V j) z (i + 4) (fix_off j 0 * 4096 + fix_rec j 0 o a b) (fix_pair j (0 - 1) (a * band_E j 0 2 + b) + fix_orbit j (0 - 1) (4 * o + fix_pair j (0 - 1) (a * band_E j 0 2 + b) % 4)) (fix_info j (0 - 1) (swp (fix_pair j (0 - 1) (a * band_E j 0 2 + b) % 4) ((i + 4) % 4)))
    have := Cl.round (g := tru c j 0 u v a b 0) (x := tru c j 0 u v a b i) (N := fun r => (1 - i : ℕ) * if r = 2 then exp (3 * eng_Y 0) else 1) ?_ (of_test ((of_test (J.job J.mem)).2.2 o R.1.2.2.1 a R.2.1 b R.2.2 i hi))
    --> this : Cl (tru c j 0 u v a b 0) (fix_read 0 i (fix_start j (2 * (fix_base j 0 i + fix_rec j 0 o a b * 4) + 1)) (fix_start j (2 * (fix_base j 0 i + fix_rec j 0 o a b * 4)) % 144115188075855872)) (tru c j 0 u v a b i) fun r => (↑(1 - i) * if r = 2 then rexp (3 * eng_Y 0) else 1) + if r = 1 then fix_ulp 0 i else 0
    · rw [load, d _ (by omega), d _ (by omega)]; simpa [band_pass.M_.eq_1 τ 0, J.mem.1.not_gt] using! this
    --> ⊢ Cl (tru c j 0 u v a b 0) (if i = 0 then fix_leaf j (band_fst (band_Y j) (band_D j 0 1 1) o) (band_snd (band_Y j) (band_D j 0 1 1) o) a b else 0) (tru c j 0 u v a b i) fun r => ↑(1 - i) * if r = 2 then rexp (3 * eng_Y 0) else 1
    have e : (if i = 0 then fix_leaf j u v a b else 0) = tru c j 0 u v a b i := by
      rw [tru, if_pos (Nat.zero_mod 2)]; /-> ⊢ … = (prog c (min (13 - j) 1)).val (band_side j 0) (band_side j 1) (0 / 2) u v (i / 2, a) (i % 2, b) -/ exact if_congr (by simp only; omega) (by simp [fix_leaf, eng_f_eq, band_base, psi, prog, jet]) rfl
    have p := zero_le_one.trans T.rng.1
    --> p : 0 ≤ tru c j 0 u v a b 0
    rw [R.1.2.2.2.1, R.1.2.2.2.2, e]; cases i; /-> hi : 0 < 4;  d : ∀ (z : ℕ), z / 2 = adr j 0 o a b 0 → table V j z = if 0 = 0 then fix_start j z else cell V (table V j) z (0 + 4) … … (fix_info j (0 - 1) (swp … ((0 + 4) % 4)));  e : (if 0 = 0 then fix_leaf j u v a b else 0) = tru c j 0 u v a b 0  ⊢ Cl (tru c j 0 u v a b 0) (tru c j 0 u v a b 0) (tru c j 0 u v a b 0) fun r => ↑(1 - 0) * … -/ exacts [by simpa [Cl, abs_of_nonneg p] using! T.rng.2, by simp [Cl, ← e]]
  | succ q ih =>
    --> ih : ∀ {o u v a b : ℕ}, q < 6 * K → Rec j q o u v a b → Holds V τ j q o a b (fix_k q) (tru c j q u v a b)
    --> hq : q + 1 < 6 * K;  R : Rec j (q + 1) o u v a b
    --> T : Safe (fix_k (q + 1)) (tru c j (q + 1) u v a b) (M(2 * (q + 1)))
    --> ⊢ Holds V τ j (q + 1) o a b (fix_k (q + 1)) (tru c j (q + 1) u v a b)
    have l : q < 6 * K := by omega
    replace ih {o u v a b} := @ih o u v a b l
    --> ih : ∀ {o u v a b : ℕ}, Rec j q o u v a b → Holds V τ j q o a b (fix_k q) (tru c j q u v a b)
    obtain e | e : fix_kind (q + 1) = 5 ∧ (q % 6 = 3 ∨ q % 6 = 5) ∧ fix_k (q + 1) = fix_k q + 1 ∨ fix_kind (q + 1) ≠ 5 ∧ ¬(q % 6 = 3 ∨ q % 6 = 5) ∧ fix_k (q + 1) = fix_k q := by
      clear * - hq; grind only [fix_kind, fix_k]
    all_goals simp only [Holds, M_even J.mem.1, tru_succ, e, if_true, if_false, id] at T ⊢; replace e := e.1
    --> T : Safe (fix_k q + 1) (powered (fix_k q) (turned c j q u v a b)) (grown (fix_k q) (M(2 * q + 1)))
    --> e : fix_kind (q + 1) = 5
    --> ⊢ ∀ i < 4, Cl (powered (fix_k q) (turned c j q u v a b) 0) (load (table V j) (fix_k q + 1) i (adr j (q + 1) o a b i)) (powered (fix_k q) (turned c j q u v a b) i) fun x => grown (fix_k q) (M(2 * q + 1)) x i
    · obtain ⟨S, H⟩ := J.step l ih R
      --> S : Safe (fix_k q) (turned c j q u v a b) (M(2 * q + 1))
      --> H : ∀ i < 4, ∃ h l x, (∀ (c y : ℕ), c % 4 = i ∧ Slot j (q + 1) (fix_rec j (q + 1) o a b) c y → Out (table V j) c (fix_off j (q + 1) * 4096 + fix_rec j (q + 1) o a b) (fix_k q) y h l) ∧ Raw (fix_k q) i h l x ∧ Cl (turned c j q u v a b 0) x (turned c j q u v a b i) fun x => (M(2 * q + 1)) x i
      choose! h w x O H using H
      --> h w : ℕ → ℕ;  x : ℕ → ℝ
      --> O : ∀ i < 4, ∀ (c y : ℕ), c % 4 = i ∧ Slot j (q + 1) (fix_rec j (q + 1) o a b) c y → Out (table V j) c (fix_off j (q + 1) * 4096 + fix_rec j (q + 1) o a b) (fix_k q) y (h i) (w i)
      --> H : ∀ i < 4, Raw (fix_k q) i (h i) (w i) (x i) ∧ Cl (turned c j q u v a b 0) (x i) (turned c j q u v a b i) fun x => (M(2 * q + 1)) x i
      have A (i) (hi : i < 4) : adr j (q + 1) o a b i = fix_off j (q + 1) * 4096 + fix_size j (q + 1) + 4 * fix_rec j (q + 1) o a b + i := by
        have := @adr_eq j (q + 1) o a b i hi (.inl fun h => by simp [fix_kind, h] at e); /-> this : fix_kind (q + 1) = 4 ∧ adr j (q + 1) o a b i = fix_off j (q + 1) * 4096 + 4 * fix_rec j (q + 1) o a b + i ∨ fix_kind (q + 1) = 2 ∧ 2 ≤ i ∧ adr j (q + 1) o a b i + 2 = fix_off j (q + 1) * 4096 + 2 * fix_rec j (q + 1) o a b + i ∨ fix_kind (q + 1) = 5 ∧ adr j (q + 1) o a b i = fix_off j (q + 1) * 4096 + fix_size j (q + 1) + 4 * fix_rec j (q + 1) o a b + i -/ omega
      have := R.lt.1
      --> this : fix_rec j (q + 1) o a b < fix_size j (q + 1)
      exact fun i hi => A i hi ▸ S.words T (by omega) (O 0 four_pos 8 _ (by omega)) (fun i hi => ⟨O i hi _ _ (by omega), H i hi⟩) i hi
    --> T : Safe (fix_k q) (turned c j q u v a b) (M(2 * q + 1));  e : fix_kind (q + 1) ≠ 5
    --> ⊢ ∀ i < 4, Cl (turned c j q u v a b 0) (load (table V j) (fix_k q) i (adr j (q + 1) o a b i)) (turned c j q u v a b i) fun x => (M(2 * q + 1)) x i
    intro i hi
    --> i : ℕ;  hi : i < 4
    by_cases h : (q + 1) % 6 ≠ 5 ∨ 2 ≤ i
    --> h : (q + 1) % 6 ≠ 5 ∨ 2 ≤ i
    · exact J.plain l ih R e hi h
    --> h : ¬((q + 1) % 6 ≠ 5 ∨ 2 ≤ i)
    obtain ⟨P, A⟩ := J.same (by omega) (show i < 2 by omega) R
    --> P : Rec j q o u v a b;  A : adr j (q + 1) o a b i = adr j q o a b i
    replace h : q % 2 = 0 ∧ i / 2 = 0 ∧ (q + 1) / 2 = q / 2 ∧ (q + 1) % 2 = 1 ∧ q / 2 % 3 = 2 := by omega
    have I := J.act_idle (c := c) (j := j) (h := 0) (a := a) ⟨h.2.2.2.2, by omega, by simpa [band_E, h] using R.2.1⟩
    --> I : ∀ (f : ℕ × ℕ → ℝ), avg ((prog c (min (13 - j) 1)).act (band_side j 0) (q / 2) 0 a) f = f (0, a)
    have S := J.safe l P; have := J.pos S.lt.le i
    --> S : Safe (fix_k q) (tru c j q u v a b) (M(2 * q));  this : 0 < fix_scale (fix_k q) i
    simpa [A, turned, legs, tru, h, Pass.half, I] using Le.cl (N' := ((M (2 * q + 1)) · i)) (by simpa [swp, fix_back, h] using @M_odd τ j q i J.mem.1 0 bot_le) S.rng.1
      ((ih P i hi).round (e := fix_most j q 0 * fix_ulp (fix_k q) i) (by rw [sub_self, abs_zero, fix_ulp]; /-> ⊢ 0 ≤ ↑(fix_most j q 0) * (fix_scale (fix_k q) i / 2658455991569831745807614120560689152) -/ positivity))

theorem close (hk : k ≤ K) (R : Rec j (6 * k) o u v a b) (hi : i < 4) : |get V j k i (fix_rec j (6 * k) o a b) - tru c j (6 * k) u v a b i| ≤ gap τ j k i := by
  obtain ⟨l, -⟩ := J.last
  --> l : fix_last + 1 = 2 * K
  obtain h | rfl := hk.lt_or_eq
  --> h : k < K
  · have := (J.holds (by omega) R i hi).2.1
    --> this : |load (table V j) (fix_k (6 * k)) i (adr j (6 * k) o a b i) - tru c j (6 * k) u v a b i| ≤ (fun x => (M(2 * (6 * k))) x i) 1 - (fun x => (M(2 * (6 * k))) x i) 0
    simpa only [get, gap, adr, if_pos h, show fix_k (6 * k) = 2 * k ∧ 2 * (6 * k) = 12 * k ∧ min (2 * k) fix_last = 2 * k by unfold fix_k; /-> ⊢ 2 * (6 * k / 2) / 3 = 2 * k ∧ 2 * (6 * k) = 12 * k ∧ min (2 * k) fix_last = 2 * k -/ omega]
  --> hk : K ≤ K;  R : Rec j (6 * K) o u v a b
  --> ⊢ |get V j K i (fix_rec j (6 * K) o a b) - tru c j (6 * K) u v a b i| ≤ gap τ j K i
  obtain ⟨q, e⟩ : ∃ q, 6 * K = q + 1 := ⟨6 * K - 1, by omega⟩
  rw [e] at R ⊢
  --> R : Rec j (q + 1) o u v a b
  --> ⊢ |get V j K i (fix_rec j (q + 1) o a b) - tru c j (q + 1) u v a b i| ≤ gap τ j K i
  have ih {o u v a b} := @holds V τ c j q o u v a b J e.ge
  --> ih : ∀ {o u v a b : ℕ}, Rec j q o u v a b → Holds V τ j q o a b (fix_k q) (tru c j q u v a b)
  have h : q % 6 = 5 ∧ (q + 1) % 6 = 0 ∧ fix_k q = fix_last ∧ 12 * K = 2 * (q + 1) := by unfold fix_k; /-> ⊢ q % 6 = 5 ∧ (q + 1) % 6 = 0 ∧ 2 * (q / 2) / 3 = fix_last ∧ 12 * K = 2 * (q + 1) -/ omega
  have n : fix_kind (q + 1) ≠ 5 := by simp [fix_kind, h, e]
  have := (J.step e.ge ih R).1.top h.2.2.1 (fun i hi => J.plain e.ge ih R n hi (by omega)) hi
  simpa only [get, gap, adr, lt_irrefl, e, h, ← l, tru_succ, M_even J.mem.1, n, or_true, ↓reduceIte, min_eq_right (Nat.le_add_right ..)]

theorem gram (hk : k ≤ K) {x z : Ix} (hx : (prog c 0).In (2 * k) x) (hz : (prog c 0).In (2 * k) z) (H : x.i = band_side j 0 ∧ z.i = band_side j 1 ∧ x.t < 2 ∧ z.t < 2) :
    letI D := band_D j (3 * k); letI g := band_move (band_Y j) (D 0 1) (D 1 1) x.a z.a; letI A (h d) := eng_act g (D h d)
    |get V j k (swp g (2 * x.t + z.t)) (fix_rec j (6 * k) (band_rank (band_Y j) (D 1 1) (A 0 1 x.a z.a) (A 1 1 z.a x.a)) (A 0 0 x.w z.w) (A 1 0 z.w x.w)) -
      (prog c (min (13 - j) 1)).gram (2 * k) x z| ≤ err τ j k (2 * x.t + z.t) := by
  have e : (3 * (2 * k) + 1) / 2 = 3 * k ∧ 6 * k / 2 = 3 * k ∧ 6 * k % 2 = 0 ∧ 2 * k % 2 = 0 := by omega
  simp only [(J.valid c 0).in_iff (Nat.mul_le_mul_left 2 hk), e, H] at hx hz
  --> hx : x.a < (prog c 0).dim (band_side j 0) (3 * k) (1 - 0) ∧ x.w < (prog c 0).dim (band_side j 0) (3 * k) 0
  --> hz : z.a < (prog c 0).dim (band_side j 1) (3 * k) (1 - 0) ∧ z.w < (prog c 0).dim (band_side j 1) (3 * k) 0
  obtain ⟨P, B, f⟩ := J.orbit J.mem.2 c (3 * k) 0 x.a z.a x.w z.w ⟨.inl rfl, by omega, hx.1, hz.1, hx.2, hz.2⟩
  --> B : (fun h d => eng_act (band_move (band_Y j) (band_D j (3 * k) 0 1) (band_D j (3 * k) 1 1) x.a z.a) (band_D j (3 * k) h d)) 0 0 x.w z.w < band_D j (3 * k) 0 0 ∧ (fun h d => eng_act (band_move (band_Y j) (band_D j (3 * k) 0 1) (band_D j (3 * k) 1 1) x.a z.a) (band_D j (3 * k) h d)) 1 0 z.w x.w < band_D j (3 * k) 1 0 ∧ (band_move (band_Y j) (band_D j (3 * k) 0 1) (band_D j (3 * k) 1 1) x.a z.a < 2 ∨ 7 ≤ j)
  generalize band_move .. = g at *
  --> g : ℕ
  --> P : Pass.Rep j (3 * k) (band_rank (band_Y j) (band_D j (3 * k) 1 1) ((fun h d => eng_act g (band_D j (3 * k) h d)) 0 1 x.a z.a) ((fun h d => eng_act g (band_D j (3 * k) h d)) 1 1 z.a x.a)) ((fun h d => eng_act g (band_D j (3 * k) h d)) 0 1 x.a z.a) ((fun h d => eng_act g (band_D j (3 * k) h d)) 1 1 z.a x.a)
  --> B : (fun h d => eng_act g (band_D j (3 * k) h d)) 0 0 x.w z.w < band_D j (3 * k) 0 0 ∧ (fun h d => eng_act g (band_D j (3 * k) h d)) 1 0 z.w x.w < band_D j (3 * k) 1 0 ∧ (g < 2 ∨ 7 ≤ j)
  --> ⊢ |get V j k (swp g (2 * x.t + z.t)) (fix_rec j (6 * k) (band_rank (band_Y j) (band_D j (3 * k) 1 1) ((fun h d => eng_act g (band_D j (3 * k) h d)) 0 1 x.a z.a) ((fun h d => eng_act g (band_D j (3 * k) h d)) 1 1 z.a x.a)) ((fun h d => eng_act g (band_D j (3 * k) h d)) 0 0 x.w z.w) ((fun h d => eng_act g (band_D j (3 * k) h d)) 1 0 z.w x.w)) - …| ≤ err τ j k (2 * x.t + z.t)
  have s : letI i := swp g (2 * x.t + z.t); i < 4 ∧ i / 2 = (if g < 2 then x.t else z.t) ∧ i % 2 = if g < 2 then z.t else x.t := by clear * - H; unfold swp; /-> ⊢ (if g < 2 then 2 * x.t + z.t else (2 * x.t + z.t) / 2 + (2 * x.t + z.t) % 2 * 2) < 4 ∧ ((if g < 2 then 2 * x.t + z.t else (2 * x.t + z.t) / 2 + (2 * x.t + z.t) % 2 * 2) / 2 = if g < 2 then x.t else z.t) ∧ (if g < 2 then 2 * x.t + z.t else (2 * x.t + z.t) / 2 + (2 * x.t + z.t) % 2 * 2) % 2 = if g < 2 then z.t else x.t -/ split <;> lia
  refine le_trans (le_of_eq ?_) ((J.close hk (by simpa [Rec, band_E, e] using! ⟨P, B.1, B.2.1⟩) s.1).trans ?_)
  · simp only [tru, Prog.gram, e, s, H, if_true]; exact congr(|_ - $((f ..).symm)|)
  --> ⊢ gap τ j k (swp g (2 * x.t + z.t)) ≤ err τ j k (2 * x.t + z.t)
  unfold err swp; /-> ⊢ gap τ j k (if g < 2 then 2 * x.t + z.t else (2 * x.t + z.t) / 2 + (2 * x.t + z.t) % 2 * 2) ≤ max (gap τ j k (2 * x.t + z.t)) (gap τ j k ((2 * x.t + z.t) / 2 + (2 * x.t + z.t) % 2 * 2)) -/ split <;> simp

end Job

end
end CS.Fix

end

section -- Band.Dual


/-! The limit of `Stab.dual`. Covariant functions cannot tell the image of a side under `Stab.down` from a combination of nodes and tangents. -/

namespace CS.Band
open Finset Real Filter Topology Trial Red Eng
noncomputable section
set_option maxHeartbeats 100000

namespace Prog
variable (P : Prog) (ω n : ℕ → ℕ → ℝ) (c : ℕ → ℝ) (k : ℕ) (G : Ix → Ix → ℝ) (x : Ix)

def slope (t : ℕ) : ℝ := ∑ a ∈ range ((P.J 4).P.n (k + 1)), letI z (t) := bil G (P.row k x t) (P.row k ⟨4, 0, a, 0⟩ 0)
  ω k a / co (P.y k) (P.y (k + 1)) * if t = 0 then φ₁ (P.y k) (P.y (k + 1)) (z 0) else φ₂ (P.y k) (P.y (k + 1)) (z 0) * z 1

def trunk : Ix →₀ ℝ := P.slope ω k G x x.t • P.row k x 0 + (if x.t = 0 then 0 else P.slope ω k G x 0) • P.row k x 1

/-- The image, `m` levels down. -/
def below : ℕ → (Ix →₀ ℝ) →ₗ[ℝ] Ix →₀ ℝ
  | 0 => .id
  | m + 1 => letI k := 2 * P.K - (m + 1); Finsupp.linearCombination ℝ (P.trunk ω k (P.gram k)) ∘ₗ below m

def level (μ : Ix →₀ ℝ) : ℝ := letI μ := P.below ω (2 * P.K - k) μ
  (∑ a ∈ range ((P.J 4).P.n k), n k a * avg μ (P.gram k · ⟨4, 0, a, 0⟩)) ^ 2 - c k * bil (P.gram k) μ μ

def dual (μ : Ix →₀ ℝ) : ℝ := c (2 * P.K) * -bil (P.gram (2 * P.K)) μ μ + ∑ l ∈ range P.K, P.level ω n c (2 * l) μ

variable {k}

def down (f : Tw Fld k → ℝ) (u : Tw Fld (k + 1)) : ℝ := ∑ a ∈ range ((P.J 4).P.n (k + 1)), ω k a / co (P.y k) (P.y (k + 1)) *
  (φ₁ (P.y k) (P.y (k + 1)) (bil (kern P.y) u.law.w ((P.J 4).P.node _ a).law.w) * avg u.law.w f)

namespace Valid
variable {P ω x} {r : List ℕ} {f : Tw Fld k → ℝ} (V : P.Valid)
include V

theorem bad (hk : k ≤ 2 * P.K) {a} (ha : a ∈ range ((P.J 4).P.n k)) : P.In k ⟨4, 0, a, 0⟩ ∧ ∀ r, P.obj k r ⟨4, 0, a, 0⟩ = .single ((P.J 4).P.node k a) 1 := by
  simp [In, obj, V.b k hk, mem_range.1 ha]

section
variable (hk : k < 2 * P.K)
include hk

theorem avg_down (μ) : avg (Stab.down (P.J 4).P P.y ω k μ) f = avg μ (P.down ω f) := by
  have : co (P.y k) (P.y (k + 1)) ≠ 0 := div_ne_zero (by grind) (V.y k hk)
  unfold down; simp only [Stab.avg_down, sum_mul]; congr! 3 with u
  --> u : Tw Fld (k + 1);  a✝ : x✝ ∈ range ((P.J 4).P.n (k + 1))
  --> ⊢ ω k x✝ * avg ((P.J 4).P.node (k + 1) x✝ + Tw.map Fld.flip u).law.w (Red.ker P.y) ^ (P.y (k + 1) / P.y k - 1) * avg u.law.w f = ω k x✝ / co (P.y k) (P.y (k + 1)) * (φ₁ (P.y k) (P.y (k + 1)) (bil (kern P.y) u.law.w ((P.J 4).P.node (k + 1) x✝).law.w) * avg u.law.w f)
  rw [rpow_def_of_pos (Prob.avg_pos _ ker_pos)]
  --> ⊢ ω k x✝ * rexp (log (avg … (Red.ker P.y)) * (P.y (k + 1) / P.y k - 1)) * avg u.law.w f = …
  simp [φ₁, bil, kern_eq (V.y k hk), avg_comm u.law.w]; /-> ⊢ ω k x✝ * rexp (log (avg ((P.J 4).P.node (k + 1) x✝).law.w fun a => avg u.law.w fun a_1 => kern P.y a_1 a) * (P.y (k + 1) / P.y k - 1)) * avg u.law.w f = ω k x✝ / co (P.y k) (P.y (k + 1)) * (co (P.y k) (P.y (k + 1)) * rexp (log (avg ((P.J 4).P.node (k + 1) x✝).law.w fun a => avg u.law.w fun a_1 => kern P.y a_1 a) * (P.y (k + 1) / P.y k - 1)) * avg u.law.w f) -/ field

theorem cov_down (h : Cov (P.y k) f) : Cov (P.y (k + 1)) (P.down ω f) := fun e u => by
  --> ⊢ P.down ω f (shift e u) = rexp (P.y (k + 1) * e) * P.down ω f u
  have hy := V.y k hk
  --> hy : P.y k ≠ 0
  have l {f} (h : Cov (P.y k) f) : avg (shift e u).law.w f = exp (P.y k * e) * avg u.law.w f := by simp [← avg_const_mul, ← h e, shift]
  simp only [down, mul_sum, bil, l h, l (.mean (cov_kern hy · |>.2))]; congr! 1
  --> a✝ : x✝ ∈ range ((P.J 4).P.n (k + 1))
  --> ⊢ ω k x✝ / co (P.y k) (P.y (k + 1)) * (φ₁ (P.y k) (P.y (k + 1)) (rexp (P.y k * e) * avg u.law.w fun a => avg ((P.J 4).P.node (k + 1) x✝).law.w fun b => kern P.y a b) * (rexp (P.y k * e) * avg u.law.w f)) = rexp (P.y (k + 1) * e) * (ω k x✝ / co (P.y k) (P.y (k + 1)) * (φ₁ (P.y k) (P.y (k + 1)) (avg u.law.w fun a => avg ((P.J 4).P.node (k + 1) x✝).law.w fun b => kern P.y a b) * avg u.law.w f))
  rw [φ₁, φ₁, log_mul (exp_ne_zero _) (Prob.avg_pos _ fun _ => Prob.avg_pos _ (kern_pos hy _)).ne', log_exp, add_mul, exp_add,
    show P.y (k + 1) * e = P.y k * e * (P.y (k + 1) / P.y k - 1) + P.y k * e by field, exp_add]
  ring

variable (hx : P.In (k + 1) x)
include hx

theorem lim_down {F : ℕ → _} (c : ∀ n, Cov (P.y k) (F n)) (l : ∀ u, Tendsto (F · u) atTop (𝓝 (f u))) :
    Tendsto (fun n => avg (P.obj (k + 1) (n :: r) x) (P.down ω (F n))) atTop
      (𝓝 (avg (mix (P.trunk ω k (P.pair r (kern (k := k) P.y)) x) (P.obj k r)) f)) := by
  have hy := V.y k hk
  --> hy : P.y k ≠ 0
  simp only [obj.eq_1 _ (k + 1), mapDomain_avg, down, bil, avg_law, avg_sum, avg_const_mul]
  --> ⊢ Tendsto (fun n => ∑ x_1 ∈ range ((P.J 4).P.n (k + 1)), ω k x_1 / co (P.y k) (P.y (k + 1)) * avg ((P.J x.i).obj P.y (k + 1) (n :: r) (x.t, x.a)) fun a => φ₁ (P.y k) (P.y (k + 1)) (avg a.law.w (P.under x fun a => avg ((P.J 4).P.node (k + 1) x_1).law.w fun b => kern P.y a b)) * avg a.law.w (P.under x (F n))) atTop …
  refine lim_eq (tendsto_finsetSum _ fun _ _ => (lim_mul (v := ((P.J x.i).dir P.y k r · x.a)) hy (V.dir_zero hk.le hx) _ (cov_under (.mean (cov_kern hy · |>.2)))
    (fun n => cov_under (c n)) (g := P.under x f) (fun _ => tendsto_avg _ fun _ => l _) (Prob.avg_pos _ (under_pos fun _ => Prob.avg_pos _ (kern_pos hy _)))).const_mul _) ?_
  --> ⊢ ∑ c ∈ range ((P.J 4).P.n (k + 1)), ω k c / co (P.y k) (P.y (k + 1)) * post (P.y k) (P.y (k + 1)) (fun t t' => avg ((P.J x.i).dir P.y k r t x.a) (if t' = 0 then P.under x fun u => avg ((P.J 4).P.node (k + 1) c).law.w fun x => kern P.y u x else P.under x f)) (x.t, x.a).1 1 = avg … f
  have e (a) (ha : a ∈ range ((P.J 4).P.n (k + 1))) (f) : avg (P.row k ⟨4, 0, a, 0⟩ 0) (fun z => avg (P.obj k r z) f) = avg ((P.J 4).P.node _ a).law.w f := by
    have h := (V.bad hk (a := a) ha).1
    --> h : P.In k.succ { i := 4, w := 0, a := a, t := 0 }
    rw [V.avg_row hk.le h, V.dir_zero hk.le h, ← avg_law]; /-> ⊢ avg (Tw.map (out P.c) ((P.A { i := 4, w := 0, a := a, t := 0 }.i).node (k + 1) { i := 4, w := 0, a := a, t := 0 }.w + (P.J { i := 4, w := 0, a := a, t := 0 }.i).P.node (k + 1) { i := 4, w := 0, a := a, t := 0 }.a)).law.w f = … -/ simp only [V.b (k + 1) hk, zero_add, mem_range.1 ha]
  --> e : ∀ a ∈ range ((P.J 4).P.n (k + 1)), ∀ (f : Tw Fld k → ℝ), (avg (P.row k { i := 4, w := 0, a := a, t := 0 } 0) fun z => avg (P.obj k r z) f) = avg ((P.J 4).P.node (k + 1) a).law.w f
  simp +contextual only [trunk, slope, ← bil_mix]
  simp +contextual only [bil, mix_avg, add_avg, smul_avg, e, V.avg_row hk.le hx, post, one_ne_zero, ↓reduceIte]
  split <;> simp only [zero_mul, add_zero, sum_mul, ← sum_add_distrib] <;> congr! 1 <;> ring

theorem lim_trunk {F : _ → Ix → ℝ} {g} (l : ∀ z, P.In k z → Tendsto (F · z) (slow k) (𝓝 (g z))) :
    Tendsto (fun r => avg (P.trunk ω k (P.pair r (kern (k := k) P.y)) x) (F r)) (slow k) (𝓝 (avg (P.trunk ω k (P.gram k) x) g)) := by
  have s (t) : Tendsto (fun r => P.slope ω k (P.pair r (kern (k := k) P.y)) x t) (slow k) (𝓝 (P.slope ω k (P.gram k) x t)) :=
    tendsto_finsetSum _ fun a ha => .const_mul _ <| by
      --> t a : ℕ;  ha : a ∈ range ((P.J 4).P.n (k + 1))  ⊢ (long)
      simp only [(V.row_zero hk hx (V.bad hk ha).1).2]; split
      --> h✝ : t = 0
      --> ⊢ Tendsto (fun r => φ₁ (P.y k) (P.y (k + 1)) (bil (P.gram k) (P.row k x 0) (P.row k { i := 4, w := 0, a := a, t := 0 } 0))) (slow k) (𝓝 (φ₁ (P.y k) (P.y (k + 1)) (bil (P.gram k) (P.row k x 0) (P.row k { i := 4, w := 0, a := a, t := 0 } 0))))
      exacts [tendsto_const_nhds, ((V.has_gram hk.le).bil on_row on_row).const_mul _]
  simp only [trunk, add_avg, smul_avg]
  --> ⊢ Tendsto (fun r => P.slope ω k (P.pair r (kern P.y)) x x.t * avg (P.row k x 0) (F r) + (if x.t = 0 then 0 else P.slope ω k (P.pair r (kern P.y)) x 0) * avg (P.row k x 1) (F r)) (slow k) (𝓝 (P.slope ω k (P.gram k) x x.t * avg (P.row k x 0) g + (if x.t = 0 then 0 else P.slope ω k (P.gram k) x 0) * avg (P.row k x 1) g))
  exact ((s _).mul (on_row.lim l)).add (.mul (by split <;> simp [s]) (on_row.lim l))

end

variable (ω)

theorem has_dual (ν) (hk : k ≤ 2 * P.K) : ∃ D G, (∀ μ, Stab.dual (P.J 4).P P.y ω n c k μ = bil D μ μ) ∧ (∀ u, Cov (P.y k) (D u) ∧ Cov (P.y k) (D · u)) ∧
    P.Has D G ∧ letI μ := P.below ω (2 * P.K - k) ν; bil G μ μ = ∑ l ∈ range ((k + 1) / 2), P.level ω n c (2 * l) ν := by
  induction k with
  --> hk : 0 ≤ 2 * P.K
  --> ⊢ ∃ D G, (∀ (μ : Tw Fld 0 →₀ ℝ), Stab.dual (P.J 4).P P.y ω n c 0 μ = bil D μ μ) ∧ (∀ (u : Tw Fld 0), Cov (P.y 0) (D u) ∧ Cov (P.y 0) fun x => D x u) ∧ P.Has D G ∧ bil G ((P.below ω (2 * P.K - 0)) ν) ((P.below ω (2 * P.K - 0)) ν) = ∑ l ∈ range ((0 + 1) / 2), P.level ω n c (2 * l) ν
  | zero => exact ⟨0, 0, by simp [Stab.dual, bil, Cov, Has, pair]⟩
  | succ k ih =>
    --> ih : k ≤ 2 * P.K → ∃ D G, (∀ (μ : Tw Fld k →₀ ℝ), Stab.dual (P.J 4).P P.y ω n c k μ = bil D μ μ) ∧ (∀ (u : Tw Fld k), Cov (P.y k) (D u) ∧ Cov (P.y k) fun x => D x u) ∧ P.Has D G ∧ bil G ((P.below ω (2 * P.K - k)) ν) ((P.below ω (2 * P.K - k)) ν) = ∑ l ∈ range ((k + 1) / 2), P.level ω n c (2 * l) ν
    --> hk : k + 1 ≤ 2 * P.K
    --> ⊢ ∃ D G, (∀ (μ : Tw Fld (k + 1) →₀ ℝ), Stab.dual (P.J 4).P P.y ω n c (k + 1) μ = bil D μ μ) ∧ (∀ (u : Tw Fld (k + 1)), Cov (P.y (k + 1)) (D u) ∧ Cov (P.y (k + 1)) fun x => D x u) ∧ P.Has D G ∧ bil G ((P.below ω (2 * P.K - (k + 1))) ν) ((P.below ω (2 * P.K - (k + 1))) ν) = ∑ l ∈ range ((k + 1 + 1) / 2), P.level ω n c (2 * l) ν
    have l : k ≤ 2 * P.K := by omega
    obtain ⟨E, G, e, cov, H, g⟩ : ∃ E G, (∀ μ, Stab.dual (P.J 4).P P.y ω n c (k + 1) μ = letI z := Stab.down (P.J 4).P P.y ω k μ; bil E z z) ∧
        (∀ u, Cov (P.y k) (E u) ∧ Cov (P.y k) (E · u)) ∧ P.Has E G ∧ 
        letI μ := P.below ω (2 * P.K - k) ν; bil G μ μ = ∑ l ∈ range ((k + 2) / 2), P.level ω n c (2 * l) ν := by
      obtain ⟨D, G, e, cov, H, g⟩ := ih l
      --> D : Tw Fld k → Tw Fld k → ℝ;  G : Ix → Ix → ℝ
      --> e : ∀ (μ : Tw Fld k →₀ ℝ), Stab.dual (P.J 4).P P.y ω n c k μ = bil D μ μ
      --> cov : ∀ (u : Tw Fld k), Cov (P.y k) (D u) ∧ Cov (P.y k) fun x => D x u;  H : P.Has D G
      --> g : bil G ((P.below ω (2 * P.K - k)) ν) ((P.below ω (2 * P.K - k)) ν) = ∑ l ∈ range ((k + 1) / 2), P.level ω n c (2 * l) ν
      simp only [Stab.dual, e]; split; swap
      --> h✝ : ¬k % 2 = 0
      --> ⊢ ∃ E G, (∀ (μ : Tw Fld (k + 1) →₀ ℝ), bil D ((Stab.down (P.J 4).P P.y ω k) μ) ((Stab.down (P.J 4).P P.y ω k) μ) + 0 = …) ∧ …
      · exact ⟨D, G, by simp, cov, H, by rwa [show (k + 2) / 2 = (k + 1) / 2 by omega]⟩
      --> h✝ : k % 2 = 0
      --> ⊢ ∃ E G, (∀ (μ : Tw Fld (k + 1) →₀ ℝ), bil D ((Stab.down (P.J 4).P P.y ω k) μ) ((Stab.down (P.J 4).P P.y ω k) μ) + ((∑ a ∈ range ((P.J 4).P.n k), n k a * avg ((Stab.down (P.J 4).P P.y ω k) μ) fun s => Red.ker P.y ((P.J 4).P.node k a + Tw.map Fld.flip s)) ^ 2 - c k * avg ((Stab.down (P.J 4).P P.y ω k) μ) fun s => avg ((Stab.down (P.J 4).P P.y ω k) μ) fun t => Red.ker P.y (s + Tw.map Fld.flip t)) = …) ∧ …
      let ℓ (u) := ∑ a ∈ range ((P.J 4).P.n k), n k a * kern P.y u ((P.J 4).P.node k a)
      have L (x hx) := (tendsto_finsetSum _ fun a ha => (V.has_gram l x hx _ (V.bad l ha).1).const_mul (n k a)).congr (f₂ := fun r => avg (P.obj k r x) ℓ)
        (by simp +contextual [ℓ, pair, bil, V.bad l])
      --> L : ∀ (x : Ix), P.In k x → Tendsto (fun r => avg (P.obj k r x) ℓ) (slow k) (𝓝 (∑ c ∈ range ((P.J 4).P.n k), n k c * P.gram k x { i := 4, w := 0, a := c, t := 0 }))
      refine ⟨fun u v => D u v + (ℓ u * ℓ v - c k * kern P.y u v), _, ?_, ?_, fun x hx z hz =>
        ((H x hx z hz).add (((L x hx).mul (L z hz)).sub ((V.has_gram l x hx z hz).const_mul (c k)))).congr (by simp [pair, bil]), ?_⟩
      --> ⊢ ∀ (μ : Tw Fld (k + 1) →₀ ℝ), … = bil (fun u v => D u v + (ℓ u * ℓ v - c k * kern P.y u v)) ((Stab.down (P.J 4).P P.y ω k) μ) ((Stab.down (P.J 4).P P.y ω k) μ)
      · simp [bil, ℓ, sq, kern_eq (V.y k hk)]; /-> ⊢ ∀ (μ : Tw Fld (k + 1) →₀ ℝ), ((avg ((Stab.down (P.J 4).P P.y ω k) μ) fun s => avg ((Stab.down (P.J 4).P P.y ω k) μ) fun t => kern P.y t s) = avg ((Stab.down (P.J 4).P P.y ω k) μ) fun a => avg ((Stab.down (P.J 4).P P.y ω k) μ) (kern P.y a)) ∨ c k = 0 -/ exact fun _ => .inl (avg_comm ..)
      --> ⊢ ∀ (u : Tw Fld k), Cov (P.y k) ((fun u v => D u v + (ℓ u * ℓ v - c k * kern P.y u v)) u) ∧ Cov (P.y k) fun x => (fun u v => D u v + (ℓ u * ℓ v - c k * kern P.y u v)) x u
      · have := cov_kern (V.y k hk)
        --> this : ∀ (u : Tw Fld k), Cov (P.y k) (kern P.y u) ∧ Cov (P.y k) fun x => kern P.y x u
        simp only [Cov] at this cov ⊢; simp only [ℓ, this, cov, mul_left_comm (n ..), ← mul_sum]; /-> cov : ∀ (u : Tw Fld k), (∀ (e : ℝ) (u_1 : Tw Fld k), D u (shift e u_1) = rexp (P.y k * e) * D u u_1) ∧ ∀ (e : ℝ) (u_1 : Tw Fld k), D (shift e u_1) u = rexp (P.y k * e) * D u_1 u;  this : ∀ (u : Tw Fld k), (∀ (e : ℝ) (u_1 : Tw Fld k), kern P.y u (shift e u_1) = rexp (P.y k * e) * kern P.y u u_1) ∧ ∀ (e : ℝ) (u_1 : Tw Fld k), kern P.y (shift e u_1) u = rexp (P.y k * e) * kern P.y u_1 u  ⊢ (long) -/ grind only
      --> ⊢ bil (fun x z => G x z + ((∑ c ∈ range ((P.J 4).P.n k), n k c * P.gram k x { i := 4, w := 0, a := c, t := 0 }) * ∑ c ∈ range ((P.J 4).P.n k), n k c * P.gram k z { i := 4, w := 0, a := c, t := 0 } - c k * P.gram k x z)) ((P.below ω (2 * P.K - k)) ν) ((P.below ω (2 * P.K - k)) ν) = …
      rw [show (k + 2) / 2 = (k + 1) / 2 + 1 by omega, sum_range_succ, ← g, show 2 * ((k + 1) / 2) = k by omega]
      --> ⊢ … = bil G ((P.below ω (2 * P.K - k)) ν) ((P.below ω (2 * P.K - k)) ν) + P.level ω n c k ν
      simp [bil, level, sq]
    have comm (u v) : P.down ω (fun u => P.down ω (E u) v) u = P.down ω (fun v => P.down ω (E · v) u) v := by
      simpa [V.avg_down hk] using avg_comm (Stab.down (P.J 4).P P.y ω k (.single u 1)) (Stab.down (P.J 4).P P.y ω k (.single v 1)) E
    have lin (μ u) : avg μ (fun v => P.down ω (fun u => P.down ω (E u) v) u) = P.down ω (fun u => avg μ (P.down ω (E u))) u := by
      simp [down.eq_1 _ _ _ u, avg_comm u.law.w]
    refine ⟨fun u v => P.down ω (fun u => P.down ω (E u) v) u, fun x z => bil G (P.trunk ω k (P.gram k) x) (P.trunk ω k (P.gram k) z),
      by simp [e, bil, lin, V.avg_down hk], fun u => ⟨?_, V.cov_down hk ?_⟩,
      fun x hx z hz => lim_slow (fun r => ?_) (V.lim_trunk hk hx fun x hx => V.lim_trunk hk hz (H x hx)), ?_⟩
    --> u : Tw Fld (k + 1)  ⊢ Cov (P.y (k + 1)) ((fun u v => P.down ω (fun u => P.down ω (E u) v) u) u)
    · simpa [comm, V.avg_down hk] using V.cov_down (ω := ω) hk (.mean (x := Stab.down (P.J 4).P P.y ω k (.single u 1)) (cov · |>.1))
    --> u : Tw Fld (k + 1)  ⊢ Cov (P.y k) fun u_1 => P.down ω (E u_1) u
    · simpa [V.avg_down hk] using Cov.mean (x := Stab.down (P.J 4).P P.y ω k (.single u 1)) (cov · |>.2)
    --> x : Ix;  hx : P.In (k + 1) x;  z : Ix;  hz : P.In (k + 1) z;  r : List ℕ
    --> ⊢ Tendsto (fun n => P.pair (n :: r) (fun u v => P.down ω (fun u => P.down ω (E u) v) u) x z) atTop (𝓝 (avg (P.trunk ω k (P.pair r (kern P.y)) x) fun x => avg (P.trunk ω k (P.pair r (kern P.y)) z) (P.pair r E x)))
    · rw [← bil, ← bil_mix]; simp only [pair, bil, lin]
      --> ⊢ Tendsto (fun n => avg (P.obj (k + 1) (n :: r) x) fun a => P.down ω (fun u => avg (P.obj (k + 1) (n :: r) z) (P.down ω (E u))) a) atTop (𝓝 (avg (mix … (P.obj k r)) fun a => avg (mix … (P.obj k r)) fun b => E a b))
      exact V.lim_down hk hx (fun _ => by simpa only [← V.avg_down hk] using .mean (cov · |>.2))
        fun u => V.lim_down hk hz (fun _ => (cov u).1) fun _ => tendsto_const_nhds
    --> ⊢ bil (fun x z => bil G (P.trunk ω k (P.gram k) x) (P.trunk ω k (P.gram k) z)) ((P.below ω (2 * P.K - (k + 1))) ν) ((P.below ω (2 * P.K - (k + 1))) ν) = …
    rw [← g, show P.below ω (2 * P.K - k) ν = mix (P.below ω (2 * P.K - (k + 1)) ν) (P.trunk ω k (P.gram k)) by
      rw [show 2 * P.K - k = 2 * P.K - (k + 1) + 1 by omega, below, show 2 * P.K - (2 * P.K - (k + 1) + 1) = k by omega]; /-> ⊢ (Finsupp.linearCombination ℝ (P.trunk ω k (P.gram k)) ∘ₗ P.below ω (2 * P.K - (k + 1))) ν = … -/ rfl]
    --> ⊢ … = bil G (mix ((P.below ω (2 * P.K - (k + 1))) ν) (P.trunk ω k (P.gram k))) (mix ((P.below ω (2 * P.K - (k + 1))) ν) (P.trunk ω k (P.gram k)))
    simp only [bil, mix_avg, avg_comm (trunk ..) (P.below ω _ ν)]

theorem dual_eq : ∃ D, ∀ a : Alg (2 * P.K), c (2 * P.K) * ip P.y a a + Stab.dual (P.J 4).P P.y ω n c _ a.coeff = bil D a.coeff a.coeff :=
  have ⟨D, _, e, _⟩ := V.has_dual ω n c 0 le_rfl
  ⟨fun u v => c (2 * P.K) * -kern P.y u v + D u v, by simp [e, V.ip_eq, bil]⟩

theorem lim_dual {μ} (h : On (P.In (2 * P.K)) μ) : Tendsto (fun r => letI a := P.vec r μ; c (2 * P.K) * ip P.y a a + Stab.dual (P.J 4).P P.y ω n c _ a.coeff)
    (slow (2 * P.K)) (𝓝 (P.dual ω n c μ)) := by
  obtain ⟨D, G, e, -, H, g⟩ := V.has_dual ω n c μ le_rfl
  --> D : Tw Fld (2 * P.K) → Tw Fld (2 * P.K) → ℝ;  G : Ix → Ix → ℝ
  --> e : ∀ (μ : Tw Fld (2 * P.K) →₀ ℝ), Stab.dual (P.J 4).P P.y ω n c (2 * P.K) μ = bil D μ μ
  --> H : P.Has D G
  --> g : bil G ((P.below ω (2 * P.K - 2 * P.K)) μ) ((P.below ω (2 * P.K - 2 * P.K)) μ) = ∑ l ∈ range ((2 * P.K + 1) / 2), P.level ω n c (2 * l) μ
  rw [show (2 * P.K + 1) / 2 = P.K by omega] at g
  --> g : … = ∑ l ∈ range P.K, P.level ω n c (2 * l) μ
  exact ((V.lim h h).1.const_mul _).add (by simpa [e, vec, bil_mix, ← g, below] using H.bil h h)

end Valid
end Prog

end
end CS.Band

end

section -- Band.Trunk



/-! The rest of `band_pass`: the trunk, and the cuts. -/

namespace CS.Band.Pass
open Finset Real Trial Eng Numerics
noncomputable section
set_option maxHeartbeats 600000
set_option quotPrecheck false

variable (c : ℕ → ℝ) (i k : ℕ)

local notation "P" => prog c 1
local notation "K" => eng_K 0

def top := (P).row (2 * K) ⟨i, 0, 0, 0⟩ (band_R i)

def sides (n) := ∑ h ∈ range n, band_sign (i + h) • top c (i + h)

def Box (x : Ix) : Prop := x.i = i ∧ x.w < eng_n (band_A i) k ∧ x.a < eng_n (band_P (band_J i)) k ∧ x.t < band_R i + 1

def shadow := (P).below stab_om (2 * K - 2 * k) (top c i)

def cut (l) := band_sign i * band_sign l * bil ((P).gram (2 * k)) (shadow c i k) (shadow c l k)

def job := bil ((prog c (min (13 - i) 1)).gram (2 * k)) (shadow c (band_side i 0) k) (shadow c (band_side i 1) k)

def Fast (n : ℕ) (x e : ℝ) : Prop := |x - ∑ h ∈ range n, ∑ k ∈ range (K + 1), band_weight (c 0) (i + h) k * job c (i + h) k| ≤ e

def Near : Prop := ∀ k < K, stab_dc_ (2 * k) = 0 ∨ ∀ i < 4, ∀ w < eng_n (band_A i) (2 * k), ∀ a < eng_n (band_P (band_J i)) (2 * k),
  shadow c i k ⟨i, w, a, 0⟩ ∈ Set.Icc (eng_c i k w a) ((1 + eng_dc) * eng_c i k w a)

variable {c i k} {w a v b t l : ℕ}

theorem on_box (ht : t ≤ band_R i) : On (Box i k) ((P).row k ⟨i, w, a, l⟩ t) := Jet.on_row.mix fun _ h => on_dense fun _ h' => ⟨rfl, h', h.2, by simp only; /-> ⊢ x✝¹.1 < band_R i + 1 -/ omega⟩

theorem on_below (n) : On (Box i (2 * K - n)) ((P).below stab_om n (top c i)) := by
  induction n with
  --> ⊢ On (Box i (2 * K - 0)) ((P.below stab_om 0) (top c i))
  | zero => exact on_box le_rfl
  | succ n ih =>
    --> ih : On (Box i (2 * K - n)) ((P.below stab_om n) (top c i))
    --> ⊢ On (Box i (2 * K - (n + 1))) ((P.below stab_om (n + 1)) (top c i))
    refine ih.mix ?_
    --> ⊢ ∀ (a : Ix), Box i (2 * K - n) a → On (Box i (2 * K - (n + 1))) (P.trunk stab_om (2 * P.K - (n + 1)) (P.gram (2 * P.K - (n + 1))) a)
    rintro ⟨_, w, a, t⟩ ⟨rfl, -, -, h⟩
    --> w a t : ℕ
    --> ih : On (Box { i := i✝, w := w, a := a, t := t }.i (2 * K - n)) ((P.below stab_om n) (top c { i := i✝, w := w, a := a, t := t }.i))
    --> h : { i := i✝, w := w, a := a, t := t }.t < band_R { i := i✝, w := w, a := a, t := t }.i + 1
    --> ⊢ On (Box { i := i✝, w := w, a := a, t := t }.i (2 * K - (n + 1))) (P.trunk stab_om (2 * P.K - (n + 1)) (P.gram (2 * P.K - (n + 1))) { i := i✝, w := w, a := a, t := t })
    refine add_mem (Submodule.smul_mem _ _ (on_box bot_le)) ?_
    --> ⊢ (if { i := i✝, w := w, a := a, t := t }.t = 0 then 0 else P.slope stab_om (2 * P.K - (n + 1)) (P.gram (2 * P.K - (n + 1))) { i := i✝, w := w, a := a, t := t } 0) • P.row (2 * P.K - (n + 1)) { i := i✝, w := w, a := a, t := t } 1 ∈ Finsupp.supported ℝ ℝ {a_1 | Box … (2 * K - (n + 1)) a_1}
    split
    --> h✝ : { i := i✝, w := w, a := a, t := t }.t = 0
    --> ⊢ 0 • P.row (2 * P.K - (n + 1)) { i := i✝, w := w, a := a, t := t } 1 ∈ Finsupp.supported ℝ ℝ {a_1 | Box { i := i✝, w := w, a := a, t := t }.i (2 * K - (n + 1)) a_1}
    exacts [by simp, Submodule.smul_mem _ _ (on_box (by omega))]

theorem on_shadow (hk : k ≤ K) : On (Box i (2 * k)) (shadow c i k) := Nat.sub_sub_self (Nat.mul_le_mul_left 2 hk) ▸ on_below _

theorem avg_box {μ} (h : On (Box i k) μ) {f} {g : ℕ → ℕ → ℕ → ℝ} (e : ∀ w a t, Box i k ⟨i, w, a, t⟩ → g w a t = μ ⟨i, w, a, t⟩ * f ⟨i, w, a, t⟩) :
    ∑ w ∈ range (eng_n (band_A i) k), ∑ a ∈ range (eng_n (band_P (band_J i)) k), ∑ t ∈ range (band_R i + 1), g w a t = avg μ f := by
  simp only [avg_eq_sum, ← sum_product']
  --> ⊢ ∑ x ∈ range (eng_n (band_A i) k) ×ˢ range (eng_n (band_P (band_J i)) k) ×ˢ range (band_R i + 1), g x.1 x.2.1 x.2.2 = ∑ a ∈ μ.support, μ a * f a
  refine sum_bij_ne_zero (fun p _ _ => ⟨i, p.1, p.2.1, p.2.2⟩) ?_ (by grind only) (fun x m _ => ?_) ?_; rotate_left
  --> x : Ix;  m : x ∈ μ.support;  x✝ : μ x * f x ≠ 0
  --> ⊢ ∃ a, ∃ (_ : a ∈ …) (_ : g a.1 a.2.1 a.2.2 ≠ 0), { i := i, w := a.1, a := a.2.1, t := a.2.2 } = x
  · obtain ⟨rfl, b⟩ := h m
    --> h : On (Box x.i k) μ
    --> e : ∀ (w a t : ℕ), Box x.i k { i := x.i, w := w, a := a, t := t } → g w a t = μ { i := x.i, w := w, a := a, t := t } * f { i := x.i, w := w, a := a, t := t }
    --> b : x.w < eng_n (band_A x.i) k ∧ x.a < eng_n (band_P (band_J x.i)) k ∧ x.t < band_R x.i + 1
    --> ⊢ ∃ a, ∃ (_ : a ∈ range (eng_n (band_A x.i) k) ×ˢ range (eng_n (band_P (band_J x.i)) k) ×ˢ range (band_R x.i + 1)) (_ : g a.1 a.2.1 a.2.2 ≠ 0), { i := x.i, w := a.1, a := a.2.1, t := a.2.2 } = x
    exact ⟨(x.w, x.a, x.t), by simp only [mem_product, mem_range, b, and_self], by rwa [e _ _ _ (h m)], rfl⟩
  --> ⊢ ∀ a ∈ …, g a.1 a.2.1 a.2.2 ≠ 0 → g a.1 a.2.1 a.2.2 = μ { i := i, w := a.1, a := a.2.1, t := a.2.2 } * f { i := i, w := a.1, a := a.2.1, t := a.2.2 }
  all_goals intro p hp; rw [e _ _ _ ⟨rfl, by simpa using hp⟩]; simp +contextual

theorem near_sum {n} {f g e : ℕ → ℝ} (h : ∀ i < n, |f i - g i| ≤ e i) : |(range n).sum f - (range n).sum g| ≤ (range n).sum e :=
  dist_sum_sum_le_of_le (E := ℝ) _ (h · <| mem_range.1 ·)

theorem near_box {μ} (h : On (Box i k) μ) {f} {e : ℕ → ℝ} {s g : ℕ → ℕ → ℕ → ℝ} (H : ∀ w a t, Box i k ⟨i, w, a, t⟩ → s w a t = μ ⟨i, w, a, t⟩ ∧ |g w a t - f ⟨i, w, a, t⟩| ≤ e t) :
    letI S (g : ℕ → ℕ → ℕ → ℝ) := ∑ w ∈ range (eng_n (band_A i) k), ∑ a ∈ range (eng_n (band_P (band_J i)) k), ∑ t ∈ range (band_R i + 1), g w a t
    |(S fun w a t => s w a t * g w a t) - avg μ f| ≤ S fun w a t => |s w a t| * e t := by
  rw [← avg_box h fun _ _ _ _ => rfl]
  --> ⊢ |… - ∑ w ∈ range (eng_n (band_A i) k), ∑ a ∈ range (eng_n (band_P (band_J i)) k), ∑ t ∈ range (band_R i + 1), μ { i := i, w := w, a := a, t := t } * f { i := i, w := w, a := a, t := t }| ≤ …
  refine near_sum fun w hw => near_sum fun a ha => near_sum fun t ht => ?_
  --> w : ℕ;  hw : w < eng_n (band_A i) k;  a : ℕ;  ha : a < eng_n (band_P (band_J i)) k;  t : ℕ
  --> ht : t < band_R i + 1
  --> ⊢ |(fun w a t => s w a t * g w a t) w a t - …| ≤ (fun w a t => |s w a t| * e t) w a t
  have H := H w a t ⟨rfl, hw, ha, ht⟩
  --> H : s w a t = μ { i := i, w := w, a := a, t := t } ∧ |g w a t - f { i := i, w := w, a := a, t := t }| ≤ e t
  grw [← H.1, ← mul_sub, abs_mul, H.2]

theorem mix_apply {α β} (μ : α →₀ ℝ) (φ) (z : β) : mix μ φ z = avg μ (φ · z) := by simp [mix, avg_eq_sum]

theorem row_apply (hk : k ≤ 2 * K) (h : Box i k ⟨i, v, b, l⟩) (ht : t ≤ band_R i) (w a t') : (P).row k ⟨i, w, a, t'⟩ t ⟨i, v, b, l⟩ = band_p (band_A i) k w v / 4294967296 *
    if t = 0 then ((if l = 0 then band_p (band_P (band_J i)) k a b else 0 : ℕ) : ℝ) / 4294967296 else W c (2 * b + l) (a * 2 * band_L + (band_J i / 2 * band_L + k)) := by
  classical
  obtain ⟨-, hv, hb, hl⟩ := h
  --> hv : { i := i, w := v, a := b, t := l }.w < eng_n (band_A i) k
  --> hb : { i := i, w := v, a := b, t := l }.a < eng_n (band_P (band_J i)) k
  --> hl : { i := i, w := v, a := b, t := l }.t < band_R i + 1
  have : band_R i ≤ 1 := Nat.sub_le ..
  simp only at hv hb hl
  --> hv : v < eng_n (band_A i) k;  hb : b < eng_n (band_P (band_J i)) k;  hl : l < band_R i + 1
  simp [Prog.row, mix_apply, dense, Finsupp.single_apply, ite_and, prog, hv, p_eq]
  --> ⊢ (avg ((jet c (band_J i)).row k t a) fun x => if x.2 = b then if x.1 = l then … else 0 else 0) = if t = 0 then ↑(band_p (band_A i) k w v) / 4294967296 * ((if l = 0 then ↑(band_p (band_P (band_J i)) k a b) else 0) / 4294967296) else ↑(band_p (band_A i) k w v) / 4294967296 * …
  obtain rfl | ⟨rfl, R, rfl | rfl⟩ : t = 0 ∨ t = 1 ∧ band_R i = 1 ∧ (l = 0 ∨ l = 1) := by omega
  --> ⊢ (avg ((jet c (band_J i)).row k 0 a) …) = if 0 = 0 then … else …
  · simp [Jet.row, jet, hb, p_eq, eq_comm (a := 0), ite_div, mul_comm]
  --> ⊢ (avg ((jet c (band_J i)).row k 1 a) fun x => if x.2 = b then if x.1 = 0 then … else 0 else 0) = if 1 = 0 then … * ((if 0 = 0 then ↑(band_p (band_P (band_J i)) k a b) else 0) / 4294967296) else … * W c (2 * b + 0) …
  all_goals simp [Jet.row, jet, hb, W_eq R hk]; ring

theorem slope_eq (V : (P).Valid) (hk : k < 2 * K) {x} (hx : (P).In (k + 1) x) (t) {g : ℕ → ℕ → ℝ}
    (e : ∀ p < eng_n 3 (k + 1), ∀ l ≤ t, g p l = (P).gram (k + 1) {x with t := l} ⟨4, 0, p, 0⟩) :
    ∑ p ∈ range (eng_n 3 (k + 1)), stab_om k p * exp ((if band_top k = 0 then g p 0 else log (g p 0)) * band_m k 2) *
      (if t = 0 then 1 else band_m k 2 * g p 1 / if band_top k = 0 then 1 else g p 0) = (P).slope stab_om k ((P).gram k) x t := by
  refine sum_congr rfl fun p hp => ?_
  --> p : ℕ;  hp : p ∈ range ((P.J 4).P.n (k + 1))
  --> ⊢ (… * …) = stab_om k p / co (P.y k) (P.y (k + 1)) * if t = 0 then φ₁ (P.y k) (P.y (k + 1)) ((fun t => bil (P.gram k) (P.row k x t) (P.row k { i := 4, w := 0, a := p, t := 0 } 0)) 0) else φ₂ (P.y k) (P.y (k + 1)) ((fun t => bil (P.gram k) (P.row k x t) (P.row k { i := 4, w := 0, a := p, t := 0 } 0)) 0) * (fun t => bil (P.gram k) (P.row k x t) (P.row k { i := 4, w := 0, a := p, t := 0 } 0)) 1
  have b := (V.bad hk hp).1
  --> b : P.In k.succ { i := 4, w := 0, a := p, t := 0 }
  have y : eng_Y k ≠ 0 := V.y k hk
  have e (l h) := (e p (mem_range.1 hp) l h).trans (V.gram_succ hk hx b)
  --> e : ∀ l ≤ t, g p l = post (P.y k) (P.y (k + 1)) (fun t t' => bil (P.gram k) (P.row k … t) (P.row k { i := 4, w := 0, a := p, t := 0 } t')) { i := x.i, w := x.w, a := x.a, t := l }.t { i := 4, w := 0, a := p, t := 0 }.t
  have z := (V.row_zero hk hx b).1
  --> z : 0 < bil (P.gram k) (P.row k x 0) (P.row k { i := 4, w := 0, a := p, t := 0 } 0)
  simp only [show ∀ l, (P).row k {x with t := l} = (P).row k x from fun _ => rfl, show (P).y = eng_Y from rfl, post, if_true] at e ⊢
  --> e : ∀ l ≤ t, g p l = if l = 0 then φ₀ (eng_Y k) (eng_Y (k + 1)) (bil (P.gram k) (P.row k x 0) (P.row k { i := 4, w := 0, a := p, t := 0 } 0)) else φ₁ (eng_Y k) (eng_Y (k + 1)) (bil (P.gram k) (P.row k x 0) (P.row k { i := 4, w := 0, a := p, t := 0 } 0)) * bil (P.gram k) (P.row k x 1) (P.row k { i := 4, w := 0, a := p, t := 0 } 0)
  --> ⊢ … = stab_om k p / co (eng_Y k) (eng_Y (k + 1)) * if t = 0 then φ₁ (eng_Y k) (eng_Y (k + 1)) (bil (P.gram k) (P.row k x 0) …) else φ₂ (eng_Y k) (eng_Y (k + 1)) (bil (P.gram k) (P.row k x 0) …) * bil (P.gram k) (P.row k x 1) …
  generalize bil _ ((P).row k x 0) _ = w at *
  --> w : ℝ;  z : 0 < w
  --> e : ∀ l ≤ t, g p l = if l = 0 then φ₀ (eng_Y k) (eng_Y (k + 1)) w else φ₁ (eng_Y k) (eng_Y (k + 1)) w * …
  --> ⊢ … = … * if t = 0 then φ₁ (eng_Y k) (eng_Y (k + 1)) w else φ₂ (eng_Y k) (eng_Y (k + 1)) w * …
  have : co (eng_Y k) (eng_Y (k + 1)) ≠ 0 := div_ne_zero (by split <;> simp [*]) y
  rw [show _ * band_m k 2 = log w * (eng_Y (k + 1) / eng_Y k - 1) by by_cases q : eng_Y (k + 1) = 0 <;> simp [e, q, φ₀_eq y z, m_eq, kap, co] <;> field]
  --> ⊢ (stab_om k p * rexp (log w * (eng_Y (k + 1) / eng_Y k - 1)) * …) = …
  cases t <;> simp [e, m_eq, φ₂, φ₁, -mul_ite] <;> field

theorem Ok.read (V : Ok) {F G j s} (hj : F ≤ j ∧ j < G) (j7 : j < 7) (hk : k ≤ 2 * K) (hs : (3 * k + 1) / 2 = s) (ht : k % 2 = 0 ∨ t = 0)
    (hx : Box (band_side j 0) k ⟨i, w, a, t⟩) {i'} (hz : Box (band_side j 1) k ⟨i', v, b, l⟩) :
    letI f (u v a b) := T c F G (adr F j (2 * s) (u * band_D j s 1 1 + v) a b (2 * t + l + s % 3 / 2))
    (if k % 2 = 0 then f a b w v else f w v a b) = (P).gram k ⟨i, w, a, t⟩ ⟨i', v, b, l⟩ := by
  obtain ⟨R0, R1, -⟩ := jobs j (by omega)
  --> R0 : band_R (band_side j 0) ≤ 1;  R1 : band_R (band_side j 1) = 1
  obtain ⟨rfl, hw, ha, (_ : t < _)⟩ := hx; obtain ⟨rfl, hv, hb, (_ : l < _)⟩ := hz
  --> hw : { i := band_side j 0, w := w, a := a, t := t }.w < eng_n (band_A (band_side j 0)) k
  --> ha : { i := band_side j 0, w := w, a := a, t := t }.a < eng_n (band_P (band_J (band_side j 0))) k
  --> right✝¹ : t < band_R (band_side j 0) + 1
  --> hv : { i := band_side j 1, w := v, a := b, t := l }.w < eng_n (band_A (band_side j 1)) k
  --> hb : { i := band_side j 1, w := v, a := b, t := l }.a < eng_n (band_P (band_J (band_side j 1))) k
  --> right✝ : l < band_R (band_side j 1) + 1
  --> ⊢ … = P.gram k { i := band_side j 0, w := w, a := a, t := t } { i := band_side j 1, w := v, a := b, t := l }
  have hx := ((V.valid c 0).in_iff (x := ⟨_, w, a, t⟩) hk).1 ⟨hw, ha⟩; have hz := ((V.valid c 0).in_iff (x := ⟨_, v, b, t⟩) hk).1 ⟨hv, hb⟩
  --> hx : { i := band_side j 0, w := w, a := a, t := t }.a < (prog c 0).dim { i := band_side j 0, w := w, a := a, t := t }.i ((3 * k + 1) / 2) (1 - k % 2) ∧ { i := band_side j 0, w := w, a := a, t := t }.w < (prog c 0).dim { i := band_side j 0, w := w, a := a, t := t }.i ((3 * k + 1) / 2) (k % 2)
  have o {u v a b} (hu : u < band_D j s 0 1) (hv : v < band_D j s 1 1) (ha : a < band_D j s 0 0) (hb : b < band_D j s 1 0) :
      T c F G (adr F j (2 * s) (u * band_D j s 1 1 + v) a b (2 * t + l + s % 3 / 2)) = (P).val (band_side j 0) (band_side j 1) s u v (t, a) (l, b) := by
    refine (V.T_adr (h := 0) (u := u) (v := v) hj j7 (by
      --> ⊢ Rep j s (u * band_D j s 1 1 + v) u v
      simpa [band_move, band_Y, j7, band_rank, eng_rank, eng_act] using (V.orbit (by omega) c s 0 u v a b ⟨.inl rfl, by omega, hu, hv, ha, hb⟩).1) (by omega)).trans ?_
    --> ⊢ slot c j s 0 u v a b (2 * t + l + s % 3 / 2) = P.val (band_side j 0) (band_side j 1) s u v (t, a) (l, b)
    obtain e | e : s % 3 = 0 ∨ s % 3 = 2 ∧ t = 0 := by omega
    all_goals simp [slot, e, Nat.mul_add_div, show min (13 - j) 1 = 1 ∧ l / 2 = 0 ∧ l % 2 = l by omega]
  obtain e | e := k.mod_two_eq_zero_or_one <;> simp only [Prog.gram, e, hs] at hx hz ⊢
  --> e : k % 2 = 0
  --> hx : a < (prog c 0).dim (band_side j 0) s (1 - 0) ∧ w < (prog c 0).dim (band_side j 0) s 0
  --> hz : b < (prog c 0).dim ((if 1 = 0 then 31862083155145232 else 37530069925905476) / 16 ^ j % 16) s (1 - 0) ∧ v < (prog c 0).dim ((if 1 = 0 then 31862083155145232 else 37530069925905476) / 16 ^ j % 16) s 0
  --> ⊢ (if True then T c F G (adr F j (2 * s) (a * band_D j s 1 1 + b) w v (2 * t + l + s % 3 / 2)) else T c F G (adr F j (2 * s) (w * band_D j s 1 1 + v) a b (2 * t + l + s % 3 / 2))) = if True then P.val (band_side j 0) (band_side j 1) s a b (t, w) (l, v) else P.val (band_side j 0) (band_side j 1) s w v (t, a) (l, b)
  exacts [o hx.1 hz.1 hx.2 hz.2, o hx.2 hz.2 hx.1 hz.1]

theorem pairs : (∀ j < 10, ∀ h < 2, band_side j h < 7 ∧ (j < 5 → band_side j h < 5) ∧ (4 ≤ j → 4 ≤ band_side j h)) ∧
    (∀ j < 7, band_side j 0 = min j 4 ∧ band_side j 1 = max j 4 ∧ band_R j = j / 4) ∧ ∀ h < 7, ∀ i < 7, h = 4 ∨ i = 4 → letI j := h + i - 4
    band_side j 0 = min h i ∧ band_side j 1 = max h i := by and_intros <;> decide

seal Nat.mul Nat.sub Nat.mod in
theorem pass (V : Fix.Base) {d p} (e : (fun i => ∑ l ∈ range band_N, band_mix i l * band_probe d p l) = c) {F G} (H : F = 0 ∧ G = 5 ∨ F = 4 ∧ G = 7 ∨ F = 10 ∧ G = 0) :
    letI Q (n) := ∑ i ∈ range n, ∑ l ∈ range n, band_probe d p i * (band_claim 0 i l + band_claim 1 i l) * band_probe d p l
    letI N (S n) := (P).dual stab_om stab_dn_ stab_dc_ (sides c S n) +
      ∑ k ∈ range (K + 1), stab_dc_ (2 * k) * ∑ h ∈ range n, ∑ i ∈ range n, if S + h ≠ 4 ∧ S + i ≠ 4 then cut c (S + h) k (S + i) else 0
    band_pass d p F G ∈ {x | x = 1 → if F = 0 then Near c ∧ N 0 5 ≤ band_par 4 else if F = 4 then Fast c 7 3 (Q (band_N - 1) + N 4 3 / band_par 0) (0.95 * band_par 2) else
      Fast c 10 4 (Q band_N - Q (band_N - 1) - band_self * (c 0 * c 0)) (0.05 * band_par 2)} := by
  delta band_pass
  extract_lets -underBinder _ coef W_ _ _ _ _ _ rd S N phi half cut_ level near src_ shade weight fast _ dual
  --> coef : ℕ → ℝ;  W_ : ℕ → ℕ → ℝ;  len_✝ col_✝ : ℕ → ℕ → ℕ;  off_✝ stage_✝ : ℕ → ℕ
  --> at_✝ : ℕ → ℕ → ℕ → ℕ → ℕ → ℕ → ℕ;  rd : ℕ → ℕ → ℕ → ℕ → ℕ → ℕ → ℕ → ℕ → ℝ;  S N : ℕ
  --> phi : ℕ → ℕ → ℕ → ℕ → ℕ → ℝ;  half : ℕ → ℕ → ℕ → ℕ → ℕ → ℕ → ℝ;  cut_ : ℕ → ℕ → ℝ;  level : ℕ → ℝ
  --> near : ℝ → ℝ → ℕ;  src_ : ℕ → ℕ → ℕ → ℝ;  shade : ℕ → ℕ → ℕ → ℕ → ℕ → ℝ;  weight : ℕ → ℕ → ℝ
  --> fast : ℕ → ℕ → ℝ → ℝ → ℕ;  dual : ℝ  ⊢ (long)
  change coef = c at e
  have hS : F = 0 ∧ S = 0 ∧ N = 5 ∨ F = 4 ∧ S = 4 ∧ N = 3 ∨ 10 ≤ F ∧ S = 0 := by unfold S N; /-> ⊢ F = 0 ∧ (if F = 4 then 4 else 0) = 0 ∧ (if F = 0 then 5 else if F = 4 then 3 else 9) = 5 ∨ F = 4 ∧ (if F = 4 then 4 else 0) = 4 ∧ (if F = 0 then 5 else if F = 4 then 3 else 9) = 3 ∨ 10 ≤ F ∧ (if F = 4 then 4 else 0) = 0 -/ split_ifs <;> omega
  have hW : W_ = flip (W c) := e ▸ rfl
  have Phi {h k w a t} (hi : F ≤ S + h ∧ S + h < G ∧ S + h < 7 ∧ k < 2 * K) (b : Box (S + h) (k + 1) ⟨S + h, w, a, t⟩) (l) (hl : l ≤ t) :
      phi h k w a l = (P).slope stab_om k ((P).gram k) ⟨S + h, w, a, t⟩ l := by
    obtain ⟨-, hw, ha, (_ : t < _)⟩ := b
    --> hw : { i := S + h, w := w, a := a, t := t }.w < eng_n (band_A (S + h)) (k + 1)
    --> ha : { i := S + h, w := w, a := a, t := t }.a < eng_n (band_P (band_J (S + h))) (k + 1)
    --> right✝ : t < band_R (S + h) + 1
    refine (if_pos ⟨hw, ha, by omega⟩).trans (slope_eq (V.valid ..) hi.2.2.2 ⟨hw, ha⟩ l (g := fun p l => letI f := rd (S + h) (3 * k / 2 + 2)
      if S + h < 4 then if k % 2 = 0 then f w 0 a p l 0 else f a p w 0 l 0 else if k % 2 = 0 then f 0 w p a 0 l else f p a 0 w 0 l) fun p hp t _ => ?_)
    --> hl : l ≤ t✝;  hw : { i := S + h, w := w, a := a, t := t✝ }.w < eng_n (band_A (S + h)) (k + 1)
    --> ha : { i := S + h, w := w, a := a, t := t✝ }.a < eng_n (band_P (band_J (S + h))) (k + 1)
    --> right✝ : t✝ < band_R (S + h) + 1;  hp : p < eng_n 3 (k + 1);  x✝ : t ≤ l  ⊢ (long)
    have b : Box (S + h) (k + 1) ⟨S + h, w, a, t⟩ := ⟨rfl, hw, ha, by simp only; /-> ⊢ t < band_R (S + h) + 1 -/ omega⟩
    have b' : Box 4 (k + 1) ⟨4, 0, p, 0⟩ := ⟨rfl, ((V.valid c 0).b _ hi.2.2.2).1.ge, hp, two_pos⟩
    have := pairs.2.1 _ hi.2.2.1
    --> this : band_side (S + h) 0 = min (S + h) 4 ∧ band_side (S + h) 1 = max (S + h) 4 ∧ band_R (S + h) = (S + h) / 4
    --> ⊢ (long)
    simp only [show k % 2 = 0 ↔ ¬(k + 1) % 2 = 0 by omega, ite_not, ← e]; split <;> [skip; rw [Prog.gram_comm]] <;>
      refine V.read (by omega) (by omega) hi.2.2.2 (by omega) (by omega) ?_ ?_ <;> (first | convert b using 1; omega | convert b' using 1; omega)
  have hC (n) {i v b l} (hi : n ≤ 2 * K ∧ S ≤ i ∧ (n = 0 ∨ F ≤ i ∧ i < G ∧ i < 7)) (hz : Box i (2 * K - n) ⟨i, v, b, l⟩) :
      band_pass.C_ W_ S phi (i - S) n v b l = (P).below stab_om n (top c i) ⟨i, v, b, l⟩ := by
    have z (p : ℕ) (x : ℝ) : (if p = 0 then 0 else p / 4294967296 * x) = p / 4294967296 * x := by simp +contextual
    have R : band_R i ≤ 1 := Nat.sub_le ..
    have s := Nat.add_sub_cancel' hi.2.1
    --> s : S + (i - S) = i
    induction n generalizing v b l with (rw [band_pass.C_]; simp only [s, z]; rw [if_pos hz.2])
    | zero =>
      --> hi : 0 ≤ 2 * K ∧ S ≤ i ∧ (0 = 0 ∨ F ≤ i ∧ i < G ∧ i < 7)
      --> hz : Box i (2 * K - 0) { i := i, w := v, a := b, t := l }  ⊢ (long)
      refine .trans ?_ (row_apply le_rfl ((2 * K).sub_zero ▸ hz) le_rfl ..).symm
      have : eng_n (band_A i) (2 * K + 1) = 1 ∧ eng_n (band_P (band_J i)) (2 * K + 1) = 1 := ⟨((V.valid c 0).A i).1.root, (V.idle _).1.root⟩
      clear * - R this hW
      interval_cases band_R i <;> simp +contextual [this, sum_range_succ, hW, flip]
    | succ n ih =>
      --> ih : ∀ {v b l : ℕ}, n ≤ 2 * K ∧ S ≤ i ∧ (n = 0 ∨ F ≤ i ∧ i < G ∧ i < 7) → Box i (2 * K - n) { i := i, w := v, a := b, t := l } → band_pass.C_ W_ S phi (i - S) n v b l = ((P.below stab_om n) (top c i)) { i := i, w := v, a := b, t := l }
      --> hi : n + 1 ≤ 2 * K ∧ S ≤ i ∧ (n + 1 = 0 ∨ F ≤ i ∧ i < G ∧ i < 7)
      --> hz : Box i (2 * K - (n + 1)) { i := i, w := v, a := b, t := l }  ⊢ (long)
      have k : 2 * K - (n + 1) + 1 = 2 * K - n := by omega
      simp only [mul_sum, k]
      refine (avg_box (on_below n) fun w a t hx => ?_).trans (mix_apply ..).symm
      --> w a t : ℕ;  hx : Box i (2 * K - n) { i := i, w := w, a := a, t := t }  ⊢ (long)
      have p := @Phi (i - S) (2 * K - (n + 1)) w a t (by omega) (by rwa [s, k])
      --> p : ∀ l ≤ t, phi (i - S) (2 * K - (n + 1)) w a l = P.slope stab_om (2 * K - (n + 1)) (P.gram (2 * K - (n + 1))) { i := S + (i - S), w := w, a := a, t := t } l
      --> ⊢ (long)
      have ht : t < _ := hx.2.2.2
      --> ht : t < band_R i + 1  ⊢ (long)
      simp only [Nat.add_sub_cancel, ih (by omega) hx, p, le_rfl, zero_le, s, Prog.trunk, Finsupp.add_apply, Finsupp.smul_apply, show (P).K = K from rfl,
        row_apply (Nat.sub_le ..) hz (Nat.zero_le _)]
      generalize ite (l = 0) _ (0 : ℕ) = p
      --> p : ℕ  ⊢ (long)
      clear * - ht hz hW
      cases t <;> by_cases e : p = 0 <;> simp (disch := omega) [e, row_apply (Nat.sub_le ..) hz, hW, flip] <;> ring
  have Half {j k h i v b l} (hj : F ≤ j ∧ j < G ∧ h < 2 ∧ k ≤ K) (hz : Box (band_side j (1 - h)) (2 * k) ⟨i, v, b, l⟩) :
      half j k h v b l = avg (shadow c (band_side j h) k) ((P).gram (2 * k) · ⟨i, v, b, l⟩) := by
    have : F < 10 → _ := fun _ => pairs.1 j (by omega) h hj.2.2.1
    --> this : F < 10 → band_side j h < 7 ∧ (j < 5 → band_side j h < 5) ∧ (4 ≤ j → 4 ≤ band_side j h)
    have k2 : 2 * K - (2 * K - 2 * k) = 2 * k := by omega
    refine avg_box (on_shadow hj.2.2.2) fun w a t hx => congrArg₂ _ (hC _ (by omega) (by rwa [k2])) ?_
    --> w a t : ℕ;  hx : Box (band_side j h) (2 * k) { i := band_side j h, w := w, a := a, t := t }
    --> ⊢ (if h = 0 then rd j (3 * k) a b w v t l else rd j (3 * k) b a v w l t) = P.gram (2 * k) { i := band_side j h, w := w, a := a, t := t } { i := i, w := v, a := b, t := l }
    have r {i i' w a v b t l} (hx hz) := (if_pos (Nat.mul_mod_right ..)).symm.trans
      (@Ok.read coef i (2 * k) w a v b t l V.1 F G j (3 * k) (by omega) (by omega) (by omega) (by omega) (by omega) hx i' hz)
    --> r : ∀ {i i' w a v b t l : ℕ}, Box (band_side j 0) (2 * k) { i := i, w := w, a := a, t := t } → Box (band_side j 1) (2 * k) { i := i', w := v, a := b, t := l } → (fun u v a b => T coef F G (adr F j (2 * (3 * k)) (u * band_D j (3 * k) 1 1 + v) a b (2 * t + l + 3 * k % 3 / 2))) a b w v = (prog coef 1).gram (2 * k) { i := i, w := w, a := a, t := t } { i := i', w := v, a := b, t := l }
    rw [← e]
    --> ⊢ … = (prog coef 1).gram (2 * k) … { i := i, w := v, a := b, t := l }
    obtain rfl | rfl : h = 0 ∨ h = 1 := by omega
    --> ⊢ (if 0 = 0 then rd j (3 * k) a b w v t l else rd j (3 * k) b a v w l t) = (prog coef 1).gram (2 * k) { i := band_side j 0, w := w, a := a, t := t } { i := i, w := v, a := b, t := l }
    exacts [r hx hz, (r hz hx).trans Prog.gram_comm]
  have Cut {j k} (hj : F ≤ j ∧ j < G ∧ k ≤ K) : cut_ j k = bil ((P).gram (2 * k)) (shadow c (band_side j 0) k) (shadow c (band_side j 1) k) := by
    have : F < 10 → _ := fun _ => pairs.1 j (by omega) 0 two_pos
    --> this : F < 10 → band_side j 0 < 7 ∧ (j < 5 → band_side j 0 < 5) ∧ (4 ≤ j → 4 ≤ band_side j 0)
    have k2 : 2 * K - (2 * K - 2 * k) = 2 * k := by omega
    exact avg_box (on_shadow hj.2.2) fun w a t hx => congrArg₂ _ (hC _ (by omega) (by rwa [k2])) ((Half (h := 1) (by omega) hx).trans (congrArg _ (funext fun _ => Prog.gram_comm)))
  have Fst {J n A E} (hJ : F = 4 ∧ J = 7 ∧ n = 3 ∨ F = 10 ∧ J = 10 ∧ n = 4) (T : fast J n A E = 1) : Fast c J n A E := by
    unfold fast at T; extract_lets -underBinder V_ _ _ τ _ err job_ at T
    --> V_ : ℕ → ℕ;  coded_✝ : ℕ → ℕ → ℕ → ℕ;  τ : ℕ → ℝ;  err : ℕ → ℕ → ℝ;  job_ : ℕ → ℝ
    --> T : (if (∀ k_ < 2 * K, ∀ a_ < eng_n 9 (k_ + 1), tv_✝ k_ a_ ≤ τ k_ ∧ ∀ l_ < 2, coded_✝ k_ a_ l_ = 1) ∧ (∀ h_ < n, safe_✝ (J + h_) = 1) ∧ (|A - ∑ h_ ∈ range n, job_ (J + h_)| + ∑ h_ ∈ range n, ∑ k_ ∈ range (K + 1), if weight (J + h_) k_ = 0 then 0 else |weight (J + h_) k_| * err (J + h_) k_) ≤ E then 1 else 0) = 1
    obtain ⟨t, s, l⟩ := of_test T; clear T Cut Half Phi
    --> t : ∀ k_ < 2 * K, ∀ a_ < eng_n 9 (k_ + 1), tv_✝ k_ a_ ≤ τ k_ ∧ ∀ l_ < 2, coded_✝ k_ a_ l_ = 1
    --> s : ∀ h_ < n, safe_✝ (J + h_) = 1
    --> l : (|A - ∑ h_ ∈ range n, job_ (J + h_)| + ∑ h_ ∈ range n, ∑ k_ ∈ range (K + 1), if weight (J + h_) k_ = 0 then 0 else |weight (J + h_) k_| * err (J + h_) k_) ≤ E
    have z {a b x y e : ℝ} (h : a = b) (H : b ≠ 0 → |x - y| ≤ e) : |(if a = 0 then 0 else a * x) - b * y| ≤ if a = 0 then 0 else |a| * e := by
      rw [h]; split_ifs with h; simp [h]; /-> h : ¬b = 0  ⊢ |b * x - b * y| ≤ |b| * e -/ grw [← mul_sub, abs_mul, H h]
    refine (abs_sub_le ..).trans ((add_le_add le_rfl (near_sum fun h hh => near_sum fun k hk => z congr(band_weight ($e 0) _ k) fun w => ?_)).trans l)
    --> h : ℕ;  hh : h < n;  k : ℕ;  hk : k < K + 1;  w : band_weight (c 0) (J + h) k ≠ 0  ⊢ (long)
    have B : Fix.Job V_ τ c (J + h) := ⟨V, by omega, fun k hk a ha => by
      --> hk✝ : k✝ < K + 1;  w : band_weight (c 0) (J + h) k✝ ≠ 0;  hk : k < 2 * K;  a : ℕ
      --> ha : a < eng_n 9 (k + 1)
      --> ⊢ ∑ b ∈ range (eng_n 9 k), |src c 0 k a b| ≤ τ k ∧ ∀ l < 2, Fix.Coded V_ (eng_n 9 k) l (k * 2176 + a * 68 + l * 34) fun x => src c 0 k a x * fix_ratio k l
      rw [show src c 0 k a = src_ k a from funext fun b => by simpa [src_, hW, band_J, flip] using ((@W_eq c k 5 rfl hk.le a).2.2 b).1.symm]
      --> ⊢ ∑ b ∈ range (eng_n 9 k), |src_ k a b| ≤ τ k ∧ ∀ l < 2, Fix.Coded V_ (eng_n 9 k) l (k * 2176 + a * 68 + l * 34) fun x => src_ k a x * fix_ratio k l
      exact (t k hk a ha).imp_right (of_test <| · · ·), of_test (s h hh)⟩
    clear t s l
    have : k = K ∨ J + h < 10 := by contrapose! w; /-> w : k ≠ K ∧ 10 ≤ J + h  ⊢ band_weight (c 0) (J + h) k = 0 -/ simp [band_weight, w.1, w.2.not_gt]
    have C (i) (hi : i < 2) {w a t} (b : Box (band_side (J + h) i) (2 * k) ⟨band_side (J + h) i, w, a, t⟩) := @hC (2 * K - 2 * k) (band_side (J + h) i) w a t
      (by have := (pairs.1 (J + h) · i hi); omega) (by rwa [Nat.sub_sub_self (by omega)])
    --> C : ∀ i < 2, ∀ {w a t : ℕ}, Box (band_side (J + h) i) (2 * k) { i := band_side (J + h) i, w := w, a := a, t := t } → band_pass.C_ W_ S phi (band_side (J + h) i - S) (2 * K - 2 * k) w a t = ((P.below stab_om (2 * K - 2 * k)) (top c (band_side (J + h) i))) { i := band_side (J + h) i, w := w, a := a, t := t }
    --> ⊢ (long)
    refine near_box (on_shadow (by omega)) fun w a t hx => ⟨C 0 two_pos hx, ?_⟩
    --> w a t : ℕ
    --> hx : Box (band_side (J + h) 0) (2 * k) { i := band_side (J + h) 0, w := w, a := a, t := t }  ⊢ (long)
    have two {i k x} (b : Box i k x) : x.t < 2 := b.2.2.2.trans_le (Nat.succ_le_succ (Nat.sub_le ..))
    refine le_of_le_of_eq (near_box (e := fun l => if l = 0 then Fix.err τ (J + h) k (2 * t + 0) else Fix.err τ (J + h) k (2 * t + 1)) (on_shadow (by omega)) fun v b l hz =>
      ⟨C 1 one_lt_two hz, (B.gram (by omega) (x := ⟨_, w, a, t⟩) (z := ⟨_, v, b, l⟩) ⟨hx.2.1, hx.2.2.1⟩ ⟨hz.2.1, hz.2.2.1⟩ ⟨rfl, rfl, two hx, two hz⟩).trans_eq ?_⟩) ?_
    --> v b l : ℕ
    --> hz : Box (band_side (J + h) 1) (2 * k) { i := band_side (J + h) 1, w := v, a := b, t := l }
    --> ⊢ Fix.err τ (J + h) k (2 * { i := band_side (J + h) 0, w := w, a := a, t := t }.t + { i := band_side (J + h) 1, w := v, a := b, t := l }.t) = if l = 0 then Fix.err τ (J + h) k (2 * t + 0) else Fix.err τ (J + h) k (2 * t + 1)
    · obtain _ | _ | _ := l; /-> hz : Box (band_side (J + h) 1) (2 * k) { i := band_side (J + h) 1, w := v, a := b, t := 0 }  ⊢ Fix.err τ (J + h) k (… + { i := band_side (J + h) 1, w := v, a := b, t := 0 }.t) = if 0 = 0 then Fix.err τ (J + h) k (2 * t + 0) else Fix.err τ (J + h) k (2 * t + 1) -/ exacts [rfl, rfl, absurd (two hz) (by simp)]
    · obtain _ | _ | _ := t; /-> hx : Box (band_side (J + h) 0) (2 * k) { i := band_side (J + h) 0, w := w, a := a, t := 0 }  ⊢ (long) -/ exacts [rfl, rfl, absurd (two hx) (by simp)]
  clear_value fast
  by_cases f : F = 10
  --> f : F = 10  ⊢ (long)
  · simpa [f, ← e] using! Fst (.inr ⟨f, rfl, rfl⟩)
  --> f : ¬F = 10  ⊢ (long)
  have Level (k) (hk : k ∈ range (K + 1)) : level k = (P).level stab_om (if k = K then 0 else stab_dn_) stab_dc_ (2 * k) (sides c S N) +
      stab_dc_ (2 * k) * ∑ h ∈ range N, ∑ i ∈ range N, if S + h ≠ 4 ∧ S + i ≠ 4 then cut c (S + h) k (S + i) else 0 := by
    rw [mem_range] at hk
    --> hk : k < K + 1
    simp only [Prog.level, sub_add, ← mul_sub, bil, sides, map_sum, map_smul, sum_avg, smul_avg]
    have z {a b c : ℝ} (e : b = c) : (if a = 0 then 0 else a * b) = a * c := by simp +contextual [e]
    refine congrArg₂ HSub.hSub ?_ (z ?_)
    · split; /-> h✝ : k = K  ⊢ 0 = (∑ x ∈ range ((P.J 4).P.n (2 * k)), 0 (2 * k) x * ∑ x_1 ∈ range N, band_sign (S + x_1) * avg ((P.below stab_om (2 * P.K - 2 * k)) (top c (S + x_1))) fun x_2 => P.gram (2 * k) x_2 { i := 4, w := 0, a := x, t := 0 }) ^ 2 -/ simp
      --> h✝ : ¬k = K
      --> ⊢ (∑ p_ ∈ range (eng_n 3 (2 * k)), if stab_dn_ (2 * k) p_ = 0 then 0 else stab_dn_ (2 * k) p_ * ∑ h_ ∈ range N, band_sign (S + h_) * half (S + h_) k ((S + h_) / 4) 0 p_ 0) ^ 2 = (∑ x ∈ range ((P.J 4).P.n (2 * k)), stab_dn_ (2 * k) x * ∑ x_1 ∈ range N, band_sign (S + x_1) * avg ((P.below stab_om (2 * P.K - 2 * k)) (top c (S + x_1))) fun x_2 => P.gram (2 * k) x_2 { i := 4, w := 0, a := x, t := 0 }) ^ 2
      refine congrArg (· ^ 2) (sum_congr rfl fun p hp => z (sum_congr rfl fun h hh => ?_)); rw [mem_range] at hp hh
      --> hp : p < (P.J 4).P.n (2 * k);  h : ℕ;  hh : h < N
      --> ⊢ band_sign (S + h) * half (S + h) k ((S + h) / 4) 0 p 0 = band_sign (S + h) * avg ((P.below stab_om (2 * P.K - 2 * k)) (top c (S + h))) fun x => P.gram (2 * k) x { i := 4, w := 0, a := p, t := 0 }
      have := pairs.2.1 (S + h) (by omega)
      --> this : band_side (S + h) 0 = min (S + h) 4 ∧ band_side (S + h) 1 = max (S + h) 4 ∧ band_R (S + h) = (S + h) / 4
      have : band_side (S + h) ((S + h) / 4) = S + h ∧ band_side (S + h) (1 - (S + h) / 4) = 4 := by
        obtain e | e : (S + h) / 4 = 0 ∨ (S + h) / 4 = 1 := by omega
        all_goals simp only [e, Nat.reduceSub]; omega
      rw [Half (i := 4) (by omega) (by rw [this.2]; exact ⟨rfl, ((V.valid c 0).b _ (show _ ≤ 2 * K by omega)).1.ge, hp, two_pos⟩), this.1]; /-> ⊢ (band_sign (S + h) * avg (shadow c (S + h) k) …) = band_sign (S + h) * avg ((P.below stab_om (2 * P.K - 2 * k)) (top c (S + h))) fun x => P.gram (2 * k) x { i := 4, w := 0, a := p, t := 0 } -/ rfl
    --> ⊢ (∑ h_ ∈ range N, ∑ i_ ∈ range N, if S + h_ ≠ 4 ∧ S + i_ ≠ 4 then 0 else band_sign (S + h_) * band_sign (S + i_) * cut_ (S + h_ + (S + i_) - 4) k) = (∑ x ∈ range N, band_sign (S + x) * avg ((P.below stab_om (2 * P.K - 2 * k)) (top c (S + x))) fun a => ∑ x ∈ range N, band_sign (S + x) * avg ((P.below stab_om (2 * P.K - 2 * k)) (top c (S + x))) fun b => P.gram (2 * k) a b) - …
    simp only [avg_sum, avg_const_mul, mul_sum, ← sum_sub_distrib, ← mul_assoc]
    --> ⊢ … = ∑ x ∈ range N, ∑ x_1 ∈ range N, ((band_sign (S + x) * band_sign (S + x_1) * avg … fun a => avg ((P.below stab_om (2 * P.K - 2 * k)) (top c (S + x_1))) fun b => P.gram (2 * k) a b) - if S + x ≠ 4 ∧ S + x_1 ≠ 4 then cut c (S + x) k (S + x_1) else 0)
    congr! 2 with h hh i hi; rw [mem_range] at hh hi; split
    --> h : ℕ;  hh : h < N;  i : ℕ;  hi : i < N;  h✝ : S + h ≠ 4 ∧ S + i ≠ 4
    --> ⊢ 0 = (band_sign (S + h) * band_sign (S + i) * avg ((P.below stab_om (2 * P.K - 2 * k)) (top c (S + h))) fun a => avg ((P.below stab_om (2 * P.K - 2 * k)) (top c (S + i))) fun b => P.gram (2 * k) a b) - cut c (S + h) k (S + i)
    · exact (sub_self _).symm
    --> h : ℕ;  hh : h < N;  i : ℕ;  hi : i < N;  h✝ : ¬(S + h ≠ 4 ∧ S + i ≠ 4)
    --> ⊢ band_sign (S + h) * band_sign (S + i) * cut_ (S + h + (S + i) - 4) k = (band_sign (S + h) * band_sign (S + i) * avg ((P.below stab_om (2 * P.K - 2 * k)) (top c (S + h))) fun a => avg ((P.below stab_om (2 * P.K - 2 * k)) (top c (S + i))) fun b => P.gram (2 * k) a b) - 0
    have := pairs.2.2 (S + h) (by omega) (S + i) (by omega) (by omega)
    --> this : band_side (S + h + (S + i) - 4) 0 = min (S + h) (S + i) ∧ band_side (S + h + (S + i) - 4) 1 = max (S + h) (S + i)
    rw [Cut (by omega), this.1, this.2, sub_zero]
    --> ⊢ … * bil (P.gram (2 * k)) (shadow c (min (S + h) (S + i)) k) (shadow c (max (S + h) (S + i)) k) = … * …
    obtain l | l := le_total (S + h) (S + i) <;> simp only [min_eq_left, min_eq_right, max_eq_left, max_eq_right, l]
    --> l : S + h ≤ S + i  ⊢ … * bil (P.gram (2 * k)) (shadow c (S + h) k) (shadow c (S + i) k) = …
    exacts [rfl, congr(_ * $((avg_comm ..).trans (by congr! 4; exact Prog.gram_comm)))]
  have : ∑ k ∈ range (K + 1), (P).level stab_om (if k = K then 0 else stab_dn_) stab_dc_ (2 * k) (sides c S N) = (P).dual stab_om stab_dn_ stab_dc_ (sides c S N) := by
    rw [sum_range_succ, add_comm]; /-> ⊢ P.level stab_om (if K = K then 0 else stab_dn_) stab_dc_ (2 * K) (sides c S N) + ∑ x ∈ range K, P.level stab_om (if x = K then 0 else stab_dn_) stab_dc_ (2 * x) (sides c S N) = … -/ exact congr($(by simp [Prog.level, show (P).K = K from rfl, Prog.below]) + $(sum_congr rfl fun k (hk : k ∈ range K) => by rw [if_neg (mem_range.1 hk).ne]))
  rw [show dual = _ from if_pos (by omega), sum_congr rfl Level, sum_add_distrib, this]
  obtain ⟨f, s, n⟩ | ⟨f, s, n⟩ | _ := hS; rotate_left
  --> f : F = 4;  s : S = 4;  n : N = 3  ⊢ (long)
  · simp +decide only [f, s, n, ↓reduceIte]; exact Fst (by omega)
  --> h✝ : 10 ≤ F ∧ S = 0  ⊢ (long)
  · omega
  --> f : F = 0;  s : S = 0;  n : N = 5  ⊢ (long)
  simp +decide only [f, s, n, ↓reduceIte]
  refine fun H => (of_test H).symm.imp_left fun H k hk => (H k hk).imp_right fun H i hi w hw a ha => ?_
  --> H✝¹ : (if (P.dual stab_om stab_dn_ stab_dc_ (sides c 0 5) + ∑ k ∈ range (K + 1), stab_dc_ (2 * k) * ∑ h ∈ range 5, ∑ i ∈ range 5, if 0 + h ≠ 4 ∧ 0 + i ≠ 4 then cut c (0 + h) k (0 + i) else 0) ≤ band_par 4 ∧ ∀ k_ < K, stab_dc_ (2 * k_) = 0 ∨ ∀ i_ < 4, ∀ w_ < eng_n (band_A i_) (2 * k_), ∀ a_ < eng_n (band_P (band_J i_)) (2 * k_), near (eng_c i_ k_ w_ a_) (shade i_ k_ w_ a_ 0) = 1 then 1 else 0) = 1
  --> H✝ : ∀ k_ < K, stab_dc_ (2 * k_) = 0 ∨ ∀ i_ < 4, ∀ w_ < eng_n (band_A i_) (2 * k_), ∀ a_ < eng_n (band_P (band_J i_)) (2 * k_), near (eng_c i_ k_ w_ a_) (shade i_ k_ w_ a_ 0) = 1
  --> k : ℕ;  hk : k < K
  --> H : ∀ i_ < 4, ∀ w_ < eng_n (band_A i_) (2 * k), ∀ a_ < eng_n (band_P (band_J i_)) (2 * k), near (eng_c i_ k w_ a_) (shade i_ k w_ a_ 0) = 1
  --> i : ℕ;  hi : i < 4;  w : ℕ;  hw : w < eng_n (band_A i) (2 * k);  a : ℕ
  --> ha : a < eng_n (band_P (band_J i)) (2 * k)
  --> ⊢ (shadow c i k) { i := i, w := w, a := a, t := 0 } ∈ Set.Icc (eng_c i k w a) ((1 + eng_dc) * eng_c i k w a)
  rw [shadow, ← hC _ (by omega) (by rw [Nat.sub_sub_self (by omega)]; exact ⟨rfl, hw, ha, Nat.succ_pos _⟩)]; /-> ⊢ band_pass.C_ W_ S phi (i - S) (2 * K - 2 * k) w a 0 ∈ Set.Icc (eng_c i k w a) ((1 + eng_dc) * eng_c i k w a) -/ exact of_test (H i hi w hw a ha)

end
end CS.Band.Pass

end

section -- Band.Quad


/-! Quadratic forms, and Lehmann's argument. -/

namespace CS.Band
open Finset Real Filter Topology Trial Red
noncomputable section
set_option maxHeartbeats 400000

variable {n : ℕ} {ι : Type} {l : Filter ι} {q q' : (Fin n → ℝ) → ℝ}

def pol (q : (Fin n → ℝ) → ℝ) (i j : Fin n) : ℝ := (q (Pi.single i 1 + Pi.single j 1) - q (Pi.single i 1) - q (Pi.single j 1)) / 2

def Quad (q : (Fin n → ℝ) → ℝ) : Prop := ∃ M : Fin n → Fin n → ℝ, ∀ c, q c = ∑ i, ∑ j, c i * M i j * c j

theorem lim_pol {F : ι → (Fin n → ℝ) → ℝ} (h : ∀ c, Tendsto (F · c) l (𝓝 (q c))) (i j) : Tendsto (fun r => pol (F r) i j) l (𝓝 (pol q i j)) :=
  (((h _).sub (h _)).sub (h _)).div_const _

namespace Quad

theorem eq (h : Quad q) (c) : q c = ∑ i, ∑ j, c i * pol q i j * c j := by
  obtain ⟨M, h⟩ := h
  --> M : Fin n → Fin n → ℝ;  h : ∀ (c : Fin n → ℝ), q c = ∑ i, ∑ j, c i * M i j * c j
  have e (i j) : c i * pol q i j * c j = (c i * M i j * c j + c j * M j i * c i) / 2 := by
    simp [pol, h, mul_add, add_mul, sum_add_distrib, Pi.single_apply]; /-> ⊢ c i * ((M i i + M j i + (M i j + M j j) - M i i - M j j) / 2) * c j = … -/ ring
  simp only [e, ← sum_div, sum_add_distrib]; rw [← h, sum_comm, ← h]; /-> ⊢ q c = (q c + q c) / 2 -/ ring

theorem add : Quad q → Quad q' → Quad fun c => q c + q' c := fun ⟨M, h⟩ ⟨N, h'⟩ => ⟨M + N, by simp [h, h', mul_add, add_mul, sum_add_distrib]⟩

theorem smul (a) : Quad q → Quad fun c => a * q c := fun ⟨M, h⟩ => ⟨a • M, by simp [h, mul_sum, mul_assoc, mul_left_comm a]⟩

theorem sub (h : Quad q) (h' : Quad q') : Quad fun c => q c - q' c := by simpa [sub_eq_add_neg] using h.add (h'.smul (-1))

theorem lim [l.NeBot] {F : ι → _} (H : ∀ r, Quad (F r)) (h : ∀ c, Tendsto (F · c) l (𝓝 (q c))) : Quad q :=
  ⟨_, fun c => tendsto_nhds_unique ((h c).congr fun r => (H r).eq c)
    (tendsto_finsetSum _ fun i _ => tendsto_finsetSum _ fun j _ => ((lim_pol h i j).const_mul _).mul_const _)⟩

theorem eventually {F : ι → _} (H : ∀ r, Quad (F r)) (h : ∀ c : Fin n → ℝ, Tendsto (F · c) l (𝓝 0)) {δ} (hδ : 0 < δ) :
    ∀ᶠ r in l, ∀ c, F r c ≤ δ * (∑ i, |c i|) ^ 2 := by
  filter_upwards [eventually_all.2 fun i => eventually_all.2 fun j => (lim_pol (q := 0) h i j).abs.eventually_le_const (u := δ) (by simpa [pol])] with r h c
  --> r : ι;  h : ∀ (i i_1 : Fin n), |pol (F r) i i_1| ≤ δ;  c : Fin n → ℝ
  rw [(H r).eq, sq, sum_mul_sum]; simp only [mul_sum]
  --> ⊢ ∑ i, ∑ j, c i * pol (F r) i j * c j ≤ ∑ x, ∑ i, δ * (|c x| * |c i|)
  gcongr ∑ i, ∑ j, ?_
  --> i : Fin n;  a✝¹ : i ∈ univ;  j : Fin n;  a✝ : j ∈ univ
  --> ⊢ c i * pol (F r) i j * c j ≤ δ * (|c i| * |c j|)
  grw [le_abs_self (_ * _ * _), abs_mul, abs_mul, h]; /-> ⊢ |c i| * δ * |c j| ≤ δ * (|c i| * |c j|) -/ linarith

theorem of {α} (B : α → α → ℝ) {f g : (Fin n → ℝ) → α} (h : IsBilinearMap ℝ fun c d => B (f c) (g d)) : Quad fun c => B (f c) (g c) :=
  ⟨fun i j => h.toLinearMap (Pi.single i 1) (Pi.single j 1), fun c => congr(h.toLinearMap $(pi_eq_sum_univ' c) $(pi_eq_sum_univ' c)).trans <| by
    --> ⊢ (h.toLinearMap (∑ i, c i • Pi.single i 1)) (∑ i, c i • Pi.single i 1) = ∑ i, ∑ j, c i * (fun i j => (h.toLinearMap (Pi.single i 1)) (Pi.single j 1)) i j * c j
    rw [LinearMap.map_sum₂]; /-> ⊢ ∑ i, (h.toLinearMap (c i • Pi.single i 1)) (∑ i, c i • Pi.single i 1) = … -/ simp [mul_comm (c _) (_ * _)]⟩

end Quad

def evens (k : ℕ) : Submodule ℝ (Alg k) where
  carrier := {d | Legs SignType.cast d ∧ mass d.coeff = 0 ∧ conj d = d}
  zero_mem' := ⟨⟨0, map_zero _⟩, by simp⟩
  add_mem' h h' := ⟨h.1.add h'.1, by simp [h.2, h'.2]⟩
  smul_mem' _ _ h := ⟨h.1.smul _, by simp [h.2]⟩

/-- Up to scale, `d` is a trial vector plus a vector in the kernel of `f`. -/
theorem lehmann [l.NeBot] {E κ : Type} [AddCommGroup E] [Module ℝ E] [Fintype κ] (card : Fintype.card κ + 1 = n) (S : Submodule ℝ E) (f : κ → E →ₗ[ℝ] ℝ)
    {x : ι → (Fin n → ℝ) →ₗ[ℝ] E} (hx : ∀ r v, x r v ∈ S) (τ : (Fin n → ℝ) →ₗ[ℝ] ℝ) (ρ q : E → ℝ) (hq : ∀ (s : ℝ) d, ρ (s • d) = s * ρ d ∧ q (s • d) = s ^ 2 * q d)
    {F : ι × ι → _} {L : _ → ℝ} {δ} (Q : ∀ r, Quad (F r)) (hL : ∀ v, Tendsto (F · v) (l.curry l) (𝓝 (L v))) (hδ : 0 < δ) (pos : Quad L → ∀ v, δ * (∑ i, |v i|) ^ 2 ≤ L v)
    (H : ∀ v, ∀ d ∈ S, (∀ i, f i d = 0) → ∃ e, Tendsto e l (𝓝 0) ∧ ∀ r, ρ (x r.1 v + d) = τ v → F r v + e r.2 ≤ q (x r.1 v + d)) {d} (hd : d ∈ S) : 0 ≤ q d := by
  have : (l.curry l).NeBot := by rw [← frequently_true_iff_neBot]; /-> ⊢ ∃ᶠ (x : ι × ι) in l.curry l, True -/ simp only [frequently_curry_iff, frequently_const]
  have QL := Quad.lim Q hL
  --> QL : Quad L
  obtain ⟨r, ev⟩ := (eventually_curry_iff.1 (Quad.eventually (fun r => QL.sub (Q r)) (fun v => lim_eq ((hL v).const_sub _)) (half_pos hδ))).exists
  --> r : ι;  ev : ∀ᶠ (y : ι) in l, ∀ (c : Fin n → ℝ), L c - F (r, y) c ≤ δ / 2 * (∑ i, |c i|) ^ 2
  let φ := (LinearMap.toSpanSingleton ℝ _ (ρ d, (f · d))).coprod (-τ.prod (.pi (f · ∘ₗ x r)))
  obtain ⟨⟨s, v⟩, e, ne⟩ := Submodule.exists_mem_ne_zero_of_ne_bot (φ.ker_ne_bot_of_finrank_lt (by simp; /-> ⊢ Fintype.card κ < n -/ omega))
  --> s : ℝ;  v : Fin n → ℝ;  e : (s, v) ∈ φ.ker;  ne : (s, v) ≠ 0
  obtain ⟨_, o, H⟩ := H v _ (sub_mem (S.smul_mem s hd) (hx r v)) fun i => by simpa [φ, sub_eq_add_neg] using congr(($e).2 i)
  --> w✝ : ι → ℝ;  o : Tendsto w✝ l (𝓝 0)
  --> H : ∀ (r_1 : ι × ι), ρ ((x r_1.1) v + (s • d - (x r) v)) = τ v → F r_1 v + w✝ r_1.2 ≤ q ((x r_1.1) v + (s • d - (x r) v))
  have e : s * ρ d = τ v := add_neg_eq_zero.1 congr(($e).1)
  have : δ / 2 * (∑ i, |v i|) ^ 2 + 0 ≤ s ^ 2 * q d := le_of_tendsto (o.const_add _) (ev.mono fun r' h => by
    --> r' : ι;  h : ∀ (c : Fin n → ℝ), L c - F (r, r') c ≤ δ / 2 * (∑ i, |c i|) ^ 2
    --> ⊢ δ / 2 * (∑ i, |v i|) ^ 2 + w✝ r' ≤ s ^ 2 * q d
    have := H (r, r')
    --> this : ρ ((x (r, r').1) v + (s • d - (x r) v)) = τ v → F (r, r') v + w✝ (r, r').2 ≤ q ((x (r, r').1) v + (s • d - (x r) v))
    simp only [add_sub_cancel, hq] at this; /-> this : s * ρ d = τ v → F (r, r') v + w✝ r' ≤ s ^ 2 * q d -/ linarith [pos QL v, h v, this e])
  refine nonneg_of_mul_nonneg_right (this.trans' (by positivity)) (sq_pos_iff.2 fun s0 => ne ?_)
  --> s0 : s = 0  ⊢ (s, v) = 0
  simpa [s0, mul_nonpos_iff_pos_imp_nonpos, hδ, sq_nonneg, sum_eq_zero_iff_of_nonneg, funext_iff] using this

end
end CS.Band

end

section -- Band.Test



/-! A quadratic form that is small at a few random points is small. Logistic coordinates make the constant independent of the dimension. -/

namespace CS.Band
open Finset Real Filter Topology MeasureTheory Chance
noncomputable section
set_option maxHeartbeats 400000

variable {n m M : ℕ} {q : (Fin n → ℝ) → ℝ} {t : ℝ} {v : Fin n → ℝ} {S : Set (Fin n → ℝ)}

def probe (n : ℕ) (d : Draw) (i : Fin n) : ℝ := log (uniform d i / (1 - uniform d i))

def bell (x : ℝ) : ℝ := (2 * cosh (x / 2))⁻¹ ^ 2

def logistic (n) := law.map (probe n)

theorem measurable_probe : Measurable (probe n) := by unfold probe; /-> ⊢ Measurable fun d i => log (uniform d ↑i / (1 - uniform d ↑i)) -/ fun_prop

instance : IsProbabilityMeasure (logistic n) := Measure.isProbabilityMeasure_map measurable_probe.aemeasurable

theorem law_logit (i : Fin n) {A} (h : MeasurableSet A) : law.map (probe n · i) A = ∫⁻ x in A, .ofReal (bell x) := by
  have e (x) : bell x = sigmoid x * (1 - sigmoid x) := by
    rw [bell, cosh_eq, sigmoid_def, exp_neg, exp_neg, ← congrArg exp (add_halves x), exp_add]; /-> ⊢ (2 * ((rexp (x / 2) + (rexp (x / 2))⁻¹) / 2))⁻¹ ^ 2 = (1 + (rexp (x / 2) * rexp (x / 2))⁻¹)⁻¹ * (1 - (1 + (rexp (x / 2) * rexp (x / 2))⁻¹)⁻¹) -/ field
  have l (x) : log (sigmoid x / (1 - sigmoid x)) = x := by
    rw [← sigmoid_neg, ← sigmoid_mul_rexp_neg, div_mul_cancel_left₀ (sigmoid_pos x).ne']; /-> ⊢ log (rexp (-x))⁻¹ = x -/ simp
  have m : Measurable fun u => log (u / (1 - u)) := by fun_prop
  rw [funext e, lintegral_deriv_eq_volume_image_of_monotoneOn h (fun x _ => (hasDerivAt_sigmoid x).hasDerivWithinAt) (sigmoid_monotone.monotoneOn _),
    Measure.map_apply measurable_probe.eval h]
  --> ⊢ law ((fun x => probe n x i) ⁻¹' A) = volume (sigmoid '' A)
  refine ((law_uniform i).measure_preimage (m h).nullMeasurableSet).trans ?_
  --> ⊢ (volume.restrict (Set.Icc 0 1)) ((fun u => log (u / (1 - u))) ⁻¹' A) = volume (sigmoid '' A)
  rw [← Measure.restrict_congr_set Ioo_ae_eq_Icc, Measure.restrict_apply (m h), ← range_sigmoid, ← Set.image_preimage_eq_inter_range]
  --> ⊢ volume (sigmoid '' sigmoid ⁻¹' (fun u => log (u / (1 - u))) ⁻¹' A) = volume (sigmoid '' A)
  simp only [Set.preimage_preimage, l]; /-> ⊢ volume (sigmoid '' (fun x => x) ⁻¹' A) = volume (sigmoid '' A) -/ rfl

theorem integrable_bell : Integrable bell :=
  (lintegral_ofReal_ne_top_iff_integrable (f := bell) (Measurable.aestronglyMeasurable (by unfold bell; fun_prop)) (.of_forall fun _ => sq_nonneg _)).1
    (by rw [← setLIntegral_univ, ← law_logit (0 : Fin 1) .univ]; /-> ⊢ (Measure.map (fun x => probe 1 x 0) law) Set.univ ≠ ⊤ -/ apply measure_ne_top)

theorem logistic_eq (h : MeasurableSet S) (w) : (logistic n).real ((· - w) ⁻¹' S) = ∫ u in S, ∏ i, bell (u i + w i) := by
  have p (x) : 0 ≤ bell x := sq_nonneg _
  have P (u : Fin n → ℝ) : 0 ≤ ∏ i, bell (u i) := prod_nonneg fun _ _ => p _
  have e {S} (h : MeasurableSet S) := (withDensity_apply (μ := volume) _ h).trans
    (ofReal_integral_eq_lintegral_ofReal (Integrable.fintype_prod fun _ => integrable_bell).restrict (.of_forall P)).symm
  --> e : ∀ {S : Set (Fin n → ℝ)}, MeasurableSet S → (volume.withDensity fun a => ENNReal.ofReal (∏ i, bell (a i))) S = ENNReal.ofReal (∫ (x : Fin n → ℝ) in S, ∏ i, bell (x i) ∂Measure.pi fun x => volume)
  have : logistic n = volume.withDensity fun u => .ofReal (∏ i, bell (u i)) := by
    refine ((ProbabilityTheory.iIndepFun_iff_map_fun_eq_pi_map fun _ => measurable_probe.eval.aemeasurable).1
      ((indep_uniform.precomp Fin.val_injective).comp (fun _ u => log (u / (1 - u))) (by fun_prop))).trans (Measure.pi_eq fun s hs => ?_)
    --> s : Fin n → Set ℝ;  hs : ∀ (i : Fin n), MeasurableSet (s i)
    --> ⊢ (volume.withDensity …) (Set.univ.pi s) = ∏ i, (Measure.map (fun x => probe n x i) law) (s i)
    rw [e (.univ_pi hs), Measure.restrict_pi_pi, integral_fintype_prod_eq_prod, ENNReal.ofReal_prod_of_nonneg fun _ _ => integral_nonneg p]
    --> ⊢ ∏ i, ENNReal.ofReal (∫ (x : ℝ) in s i, bell x ∂volume) = ∏ i, (Measure.map (fun x => probe n x i) law) (s i)
    exact prod_congr rfl fun i _ => (ofReal_integral_eq_lintegral_ofReal integrable_bell.restrict (.of_forall p)).trans (law_logit i (hs i)).symm
  rw [this, Measure.real, e (h.preimage (by fun_prop)), ENNReal.toReal_ofReal (integral_nonneg P), ← volume_pi,
    ← (measurePreserving_add_right volume w).setIntegral_preimage_emb (measurableEmbedding_addRight w)]
  --> ⊢ ∫ (x : Fin n → ℝ) in (fun x => x + w) ⁻¹' (fun x => x - w) ⁻¹' S, ∏ i, bell ((x + w) i) = …
  simp [Set.preimage_preimage]

theorem bell_le (u w : Fin n → ℝ) : (2 - (∑ i, w i ^ 2) / 2) * ∏ i, bell (u i) ≤ ∏ i, bell (u i + w i) + ∏ i, bell (u i - w i) := by
  have h (x t) : (exp (-t ^ 2 / 4) * bell x) ^ 2 ≤ bell (x + t) * bell (x - t) := by
    have : cosh ((x + t) / 2) * cosh ((x - t) / 2) ≤ (cosh (x / 2) * exp ((t / 2) ^ 2 / 2)) ^ 2 := by
      grw [← cosh_le_exp_half_sq, add_div, sub_div, cosh_add, cosh_sub]; /-> ⊢ (cosh (x / 2) * cosh (t / 2) + sinh (x / 2) * sinh (t / 2)) * (cosh (x / 2) * cosh (t / 2) - sinh (x / 2) * sinh (t / 2)) ≤ (cosh (x / 2) * cosh (t / 2)) ^ 2 -/ linear_combination sq_nonneg (sinh (x / 2) * sinh (t / 2))
    rw [bell, bell, bell, ← mul_pow, ← mul_inv, mul_mul_mul_comm, show -t ^ 2 / 4 = -((t / 2) ^ 2 / 2 + (t / 2) ^ 2 / 2) by ring, exp_neg, exp_add]
    --> ⊢ ((rexp ((t / 2) ^ 2 / 2) * rexp ((t / 2) ^ 2 / 2))⁻¹ * (2 * cosh (x / 2))⁻¹ ^ 2) ^ 2 ≤ (2 * 2 * (cosh ((x + t) / 2) * cosh ((x - t) / 2)))⁻¹ ^ 2
    grw [this]; /-> ⊢ … ≤ (2 * 2 * (cosh (x / 2) * rexp ((t / 2) ^ 2 / 2)) ^ 2)⁻¹ ^ 2 -/ exact le_of_eq (by ring)
  have P (u : Fin n → ℝ) : 0 ≤ ∏ i, bell (u i) := prod_nonneg fun _ _ => sq_nonneg _
  have := prod_le_prod (s := univ) (fun _ _ => sq_nonneg _) fun i _ => h (u i) (w i)
  --> this : ∏ i, (rexp (-w i ^ 2 / 4) * bell (u i)) ^ 2 ≤ ∏ i, bell (u i + w i) * bell (u i - w i)
  simp only [prod_pow, prod_mul_distrib, ← exp_sum, ← sum_div, sum_neg_distrib] at this
  --> this : (rexp ((-∑ x, w x ^ 2) / 4) * ∏ x, bell (u x)) ^ 2 ≤ (∏ x, bell (u x + w x)) * ∏ x, bell (u x - w x)
  grw [← two_mul_le_add_of_sq_le_mul (P _) (P _) this, ← add_one_le_exp]
  --> ⊢ (2 - (∑ i, w i ^ 2) / 2) * ∏ i, bell (u i) ≤ 2 * (((-∑ x, w x ^ 2) / 4 + 1) * ∏ x, bell (u x))
  exacts [by linarith, P _]

/-- A set whose translates are disjoint. -/
theorem logistic_le (h : MeasurableSet S) (H : ∀ u, ∀ a b : ℝ, a + 1 ≤ b → u - a • v ∈ S → u - b • v ∉ S) (m : ℕ) :
    (2 * m - (∑ i, v i ^ 2) * m ^ 3 / 6) * (logistic n).real S ≤ (logistic n).real {u | ∃ c : ℝ, |c| + 1 / 2 ≤ m ∧ u - c • v ∈ S} := by
  induction m with
  --> ⊢ (2 * ↑0 - (∑ i, v i ^ 2) * ↑0 ^ 3 / 6) * (logistic n).real S ≤ (logistic n).real {u | ∃ c, |c| + 1 / 2 ≤ ↑0 ∧ u - c • v ∈ S}
  | zero => simp
  | succ m ih =>
    --> ih : (2 * ↑m - (∑ i, v i ^ 2) * ↑m ^ 3 / 6) * (logistic n).real S ≤ (logistic n).real {u | ∃ c, |c| + 1 / 2 ≤ ↑m ∧ u - c • v ∈ S}
    --> ⊢ (2 * ↑(m + 1) - (∑ i, v i ^ 2) * ↑(m + 1) ^ 3 / 6) * (logistic n).real S ≤ (logistic n).real {u | ∃ c, |c| + 1 / 2 ≤ ↑(m + 1) ∧ u - c • v ∈ S}
    obtain ⟨c, hc⟩ : ∃ c : ℝ, c = m + 1 / 2 := ⟨_, rfl⟩
    have I (w : Fin n → ℝ) := (Integrable.fintype_prod fun i => integrable_bell.comp_add_right (w i)).restrict (s := S)
    --> I : ∀ (w : Fin n → ℝ), Integrable (fun x => ∏ i, bell (x i + w i)) ((Measure.pi fun i => volume).restrict S)
    have l := (integral_mono ((I 0).const_mul (2 - (∑ i, (c * v i) ^ 2) / 2)) ((I (c • v)).add (I (-c • v))) fun u => by
      --> u : Fin n → ℝ
      --> ⊢ (2 - (∑ i, (c * v i) ^ 2) / 2) * ∏ i, bell (u i + 0 i) ≤ ((fun x => ∏ i, bell (x i + (c • v) i)) + fun x => ∏ i, bell (x i + (-c • v) i)) u
      simpa using! bell_le u (c • v)).trans_eq (integral_add (I _) (I _))
    --> l : (∫ (x : Fin n → ℝ) in S, (2 - (∑ i, (c * v i) ^ 2) / 2) * ∏ i, bell (x i + 0 i) ∂Measure.pi fun i => volume) ≤ (∫ (a : Fin n → ℝ) in S, ∏ i, bell (a i + (c • v) i) ∂Measure.pi fun i => volume) + ∫ (a : Fin n → ℝ) in S, ∏ i, bell (a i + (-c • v) i) ∂Measure.pi fun i => volume
    simp only [integral_const_mul, ← volume_pi, ← logistic_eq h, sub_zero, Set.preimage_id', mul_pow, ← mul_sum] at l
    --> l : (2 - (c ^ 2 * ∑ i, v i ^ 2) / 2) * (logistic n).real S ≤ (logistic n).real ((fun x => x - c • v) ⁻¹' S) + (logistic n).real ((fun x => x - -c • v) ⁻¹' S)
    have m0 := m.cast_nonneg (α := ℝ); have : 0 ≤ (∑ i, v i ^ 2) * (logistic n).real S := by positivity
    --> m0 : 0 ≤ ↑m
    refine le_trans (by subst hc; push_cast; linear_combination this / 24) ((add_le_add ih l).trans ?_)
    --> ⊢ (logistic n).real {u | ∃ c, |c| + 1 / 2 ≤ ↑m ∧ u - c • v ∈ S} + ((logistic n).real ((fun x => x - c • v) ⁻¹' S) + (logistic n).real ((fun x => x - -c • v) ⁻¹' S)) ≤ …
    rw [← add_assoc, ← measureReal_union _ (h.preimage (by fun_prop)), ← measureReal_union _ (h.preimage (by fun_prop))]
    --> ⊢ (logistic n).real (… ∪ (fun x => x - c • v) ⁻¹' S ∪ (fun x => x - -c • v) ⁻¹' S) ≤ …
    · refine measureReal_mono ?_
      --> ⊢ … ∪ (fun x => x - -c • v) ⁻¹' S ⊆ …
      rintro u ((⟨a, ha, s⟩ | s) | s) <;> refine ⟨_, ?_, s⟩ <;> clear ih l I H this s <;> push_cast <;> grind
    --> ⊢ Disjoint (… ∪ (fun x => x - c • v) ⁻¹' S) ((fun x => x - -c • v) ⁻¹' S)
    · refine Set.disjoint_left.2 ?_
      --> ⊢ ∀ ⦃a : Fin n → ℝ⦄, a ∈ … ∪ (fun x => x - c • v) ⁻¹' S → a ∉ (fun x => x - -c • v) ⁻¹' S
      rintro u (⟨a, ha, s⟩ | s) t <;> refine H u _ _ ?_ t s
      --> u : Fin n → ℝ;  a : ℝ;  ha : |a| + 1 / 2 ≤ ↑m;  s : u - a • v ∈ S
      --> t : u ∈ (fun x => x - -c • v) ⁻¹' S  ⊢ -c + 1 ≤ a
      exacts [by linarith only [ha, hc, neg_abs_le a], by linarith only [hc, m0]]
    --> ⊢ Disjoint {u | ∃ c, |c| + 1 / 2 ≤ ↑m ∧ u - c • v ∈ S} ((fun x => x - c • v) ⁻¹' S)
    · exact Set.disjoint_left.2 fun u ⟨a, ha, s⟩ => H u _ _ (by linarith only [ha, hc, le_abs_self a]) s

namespace Quad
variable (h : Quad q)
include h

theorem measurable : Measurable q := by rw [funext h.eq]; /-> ⊢ Measurable fun x => ∑ i, ∑ j, x i * pol q i j * x j -/ fun_prop

theorem sq (a : ℝ) (v) : q (a • v) = a ^ 2 * q v := by
  rw [h.eq, h.eq v]; simp only [mul_sum, Pi.smul_apply, smul_eq_mul]; congr! 2; /-> x✝¹ : Fin n;  a✝¹ : x✝¹ ∈ univ;  x✝ : Fin n;  a✝ : x✝ ∈ univ  ⊢ a * v x✝¹ * pol q x✝¹ x✝ * (a * v x✝) = a ^ 2 * (v x✝¹ * pol q x✝¹ x✝ * v x✝) -/ ring

theorem line (c v) (a : ℝ) : q (c + a • v) = q c + a * (q (c + v) - q c - q v) + a ^ 2 * q v := by
  obtain ⟨M, h⟩ := h
  --> M : Fin n → Fin n → ℝ;  h : ∀ (c : Fin n → ℝ), q c = ∑ i, ∑ j, c i * M i j * c j
  simp only [h, mul_sum, ← sum_add_distrib, ← sum_sub_distrib, Pi.add_apply, Pi.smul_apply, smul_eq_mul]; congr! 2; /-> x✝¹ : Fin n;  a✝¹ : x✝¹ ∈ univ;  x✝ : Fin n;  a✝ : x✝ ∈ univ  ⊢ (c x✝¹ + a * v x✝¹) * M x✝¹ x✝ * (c x✝ + a * v x✝) = c x✝¹ * M x✝¹ x✝ * c x✝ + a * ((c x✝¹ + v x✝¹) * M x✝¹ x✝ * (c x✝ + v x✝) - c x✝¹ * M x✝¹ x✝ * c x✝ - v x✝¹ * M x✝¹ x✝ * v x✝) + a ^ 2 * (v x✝¹ * M x✝¹ x✝ * v x✝) -/ ring

/-- Where the slope has a given sign, the translates of the set are disjoint. -/
theorem prob_le (M0 : 0 < M) (hv : ∑ i, v i ^ 2 = 1 / M ^ 2) (ht : 2 * t < q v) : (logistic n).real {u | |q u| ≤ t} ≤ 3 / (4 * M) := by
  let S (v) := {u | |q u| ≤ t ∧ 0 ≤ q (u + v) - q u - q v}
  have key (v : Fin n → ℝ) (hv : ∑ i, v i ^ 2 = 1 / M ^ 2) (ht : 2 * t < q v) : (logistic n).real (S v) ≤ 3 / (8 * M) := by
    have := h.measurable
    --> this : Measurable q
    have := (logistic_le (S := S v) (v := v) (measurableSet_setOfPred.2 (by fun_prop)) (fun u a b ab ⟨h3, _⟩ ⟨h1, h2⟩ => by
      --> u : Fin n → ℝ;  a b : ℝ;  ab : a + 1 ≤ b;  x✝¹ : u - a • v ∈ S v;  x✝ : u - b • v ∈ S v
      --> h3 : |q (u - a • v)| ≤ t;  right✝ : 0 ≤ q (u - a • v + v) - q (u - a • v) - q v
      --> h1 : |q (u - b • v)| ≤ t;  h2 : 0 ≤ q (u - b • v + v) - q (u - b • v) - q v  ⊢ False
      have l := h.line (u - b • v) v (b - a)
      --> l : q (u - b • v + (b - a) • v) = q (u - b • v) + (b - a) * (q (u - b • v + v) - q (u - b • v) - q v) + (b - a) ^ 2 * q v
      rw [show _ + (b - a) • v = u - a • v by module] at l
      --> l : q (u - a • v) = q (u - b • v) + (b - a) * (q (u - b • v + v) - q (u - b • v) - q v) + (b - a) ^ 2 * q v
      have := le_sub_iff_add_le'.2 ab
      --> this : 1 ≤ b - a
      rw [abs_le] at h1 h3
      --> h3 : -t ≤ q (u - a • v) ∧ q (u - a • v) ≤ t;  h1 : -t ≤ q (u - b • v) ∧ q (u - b • v) ≤ t
      nlinarith [one_le_pow₀ this (n := 2)]) (2 * M)).trans measureReal_le_one
    --> this : (2 * ↑(2 * M) - (∑ i, v i ^ 2) * ↑(2 * M) ^ 3 / 6) * (logistic n).real (S v) ≤ 1
    rw [hv] at this; push_cast at this; field_simp at this ⊢; /-> this : 2 ^ 2 * ↑M * (6 - 2) * (logistic n).real (S v) ≤ 6  ⊢ ↑M * (logistic n).real (S v) * 8 ≤ 3 -/ linarith
  grw [measureReal_mono (s₂ := S v ∪ S ((-1 : ℝ) • v)), measureReal_union_le, key v hv ht, key _ (by simpa using hv) (by rw [h.sq]; /-> ⊢ 2 * t < (-1) ^ 2 * q v -/ simpa)]
  --> ⊢ 3 / (8 * ↑M) + 3 / (8 * ↑M) ≤ 3 / (4 * ↑M)
  · exact le_of_eq (by ring)
  --> ⊢ {u | |q u| ≤ t} ⊆ S v ∪ S (-1 • v)
  exact fun u a => (le_total 0 _).imp (⟨a, ·⟩) fun c => ⟨a, by rw [h.line, h.sq]; /-> u : Fin n → ℝ;  a : u ∈ {u | |q u| ≤ t};  c : q (u + v) - q u - q v ≤ 0  ⊢ 0 ≤ q u + -1 * (q (u + v) - q u - q v) + (-1) ^ 2 * q v - q u - (-1) ^ 2 * q v -/ linarith⟩

variable (hm : 1000000000 * 3 ^ m ≤ (4 * M) ^ m)
include hm

omit h in
theorem ratio_pos : 0 < M := Nat.pos_of_ne_zero fun e => by cases m <;> simp [e] at hm

theorem test (H : 1 / 10 ^ 9 < law.real {d | ∀ i < m, |q (probe n (part d i))| ≤ t}) (v) : q v ≤ 2 * t * M ^ 2 * ∑ i, v i ^ 2 := by
  have M0 := ratio_pos hm
  --> M0 : 0 < M
  by_contra! c
  --> c : 2 * t * ↑M ^ 2 * ∑ i, v i ^ 2 < q v  ⊢ False
  have s0 : 0 < ∑ i, v i ^ 2 := lt_of_le_of_ne' (by positivity) fun e => by
    --> e : ∑ i, v i ^ 2 = 0
    simp [sum_eq_zero_iff_of_nonneg, sq_nonneg] at e
    --> e : ∀ (i : Fin n), v i = 0
    simp [h.eq v, e] at c
  have b := h.prob_le M0 (v := (M * √(∑ i, v i ^ 2))⁻¹ • v) (t := t) (by simp [mul_pow, ← mul_sum, s0.le]; /-> ⊢ (∑ i, v i ^ 2)⁻¹ * (↑M ^ 2)⁻¹ * ∑ i, v i ^ 2 = (↑M ^ 2)⁻¹ -/ field)
    (by rwa [h.sq, inv_pow, mul_pow, sq_sqrt s0.le, lt_inv_mul_iff₀' (by positivity), ← mul_assoc])
  --> b : (logistic n).real {u | |q u| ≤ t} ≤ 3 / (4 * ↑M)
  have M : MeasurableSet {u | |q u| ≤ t} := measurableSet_le h.measurable.abs measurable_const
  have e := indep_part.measure_inter_preimage_eq_mul (range m) fun _ _ => measurable_probe M
  --> e : law (⋂ i ∈ range m, (fun d => part d i) ⁻¹' probe n ⁻¹' {u | |q u| ≤ t}) = ∏ i ∈ range m, law ((fun d => part d i) ⁻¹' probe n ⁻¹' {u | |q u| ≤ t})
  simp only [(law_part _).measure_preimage (measurable_probe M).nullMeasurableSet, ← Measure.map_apply measurable_probe M, prod_const, card_range] at e
  --> e : … = (Measure.map (probe n) law) {u | |q u| ≤ t} ^ m
  rw [Measure.real, (congrArg law (by ext; simp)).trans e, ENNReal.toReal_pow] at H
  --> H : 1 / 10 ^ 9 < ((Measure.map (probe n) law) {u | |q u| ≤ t}).toReal ^ m
  exact H.not_ge ((pow_le_pow_left₀ measureReal_nonneg b m).trans (by rify at hm; grw [div_pow, ← hm]; /-> hm : 1000000000 * 3 ^ m ≤ (4 * ↑M✝) ^ m  ⊢ 3 ^ m / (1000000000 * 3 ^ m) ≤ 1 / 10 ^ 9 -/ exact le_of_eq (by field)))

theorem rounded (t0 : 0 < t) (H : 1 / 10 ^ 9 < law.real {d | ∀ i < m, letI p := probe n (part d i)
    ∃ u, |q u| ≤ t ∧ (∑ a, (|p a| + |u a|)) * (∑ a, |p a - u a|) * M ^ 2 ≤ 0.005}) (v) : q v ≤ 2.07 * t * M ^ 2 * ∑ i, v i ^ 2 := by
  have M0 := ratio_pos hm
  --> M0 : 0 < M
  have l (p u) : |q p - q u| ≤ ‖pol q‖ * ((∑ a, (|p a| + |u a|)) * ∑ a, |p a - u a|) := by
    have b (i j) : |p i * pol q i j * p j - u i * pol q i j * u j| ≤ |p i| * ‖pol q‖ * |p j - u j| + |p i - u i| * ‖pol q‖ * |u j| := by
      grw [abs_sub_le _ (p i * pol q i j * u j), ← norm_le_pi_norm _ i, ← norm_le_pi_norm _ j]; /-> ⊢ |p i * pol q i j * p j - p i * pol q i j * u j| + |p i * pol q i j * u j - u i * pol q i j * u j| ≤ |p i| * ‖pol q i j‖ * |p j - u j| + |p i - u i| * ‖pol q i j‖ * |u j| -/ simp [← mul_sub, ← sub_mul]
    rw [h.eq, h.eq u]; refine (dist_sum_sum_le_of_le (E := ℝ) _ fun i _ => dist_sum_sum_le_of_le _ fun j _ => b i j).trans_eq ?_
    --> ⊢ ∑ b, ∑ b_1, (|p b| * ‖pol q‖ * |p b_1 - u b_1| + |p b - u b| * ‖pol q‖ * |u b_1|) = …
    simp only [sum_add_distrib, ← mul_sum, ← sum_mul]; /-> ⊢ (∑ i, |p i|) * ‖pol q‖ * ∑ i, |p i - u i| + (∑ i, |p i - u i|) * ‖pol q‖ * ∑ i, |u i| = ‖pol q‖ * ((∑ i, |p i| + ∑ i, |u i|) * ∑ i, |p i - u i|) -/ ring
  replace H : _ < law.real {d | ∀ i < m, |q (probe n (part d i))| ≤ t + ‖pol q‖ * (0.005 / M ^ 2)} := H.trans_le (measureReal_mono fun d H i hi => by
    --> d : Draw
    --> H : d ∈ {d | ∀ i < m, ∃ u, |q u| ≤ t ∧ ((∑ a, (|probe n (part d i) a| + |u a|)) * ∑ a, |probe n (part d i) a - u a|) * ↑M ^ 2 ≤ 5e-3}
    --> i : ℕ;  hi : i < m  ⊢ |q (probe n (part d i))| ≤ t + ‖pol q‖ * (5e-3 / ↑M ^ 2)
    obtain ⟨u, a, b⟩ := H i hi
    --> u : Fin n → ℝ;  a : |q u| ≤ t
    --> b : ((∑ a, (|probe n (part d i) a| + |u a|)) * ∑ a, |probe n (part d i) a - u a|) * ↑M ^ 2 ≤ 5e-3
    grw [← a, ← (le_div_iff₀ (by positivity)).2 b, ← l, ← abs_add_le, add_sub_cancel])
  --> H : 1 / 10 ^ 9 < law.real {d | ∀ i < m, |q (probe n (part d i))| ≤ t + ‖pol q‖ * (5e-3 / ↑M ^ 2)}
  have A := h.test hm H; have B := (h.smul (-1)).test hm (by simpa only [neg_one_mul, abs_neg] using H)
  --> A : ∀ (v : Fin n → ℝ), q v ≤ 2 * (t + ‖pol q‖ * (5e-3 / ↑M ^ 2)) * ↑M ^ 2 * ∑ i, v i ^ 2
  --> B : ∀ (v : Fin n → ℝ), -1 * q v ≤ 2 * (t + ‖pol q‖ * (5e-3 / ↑M ^ 2)) * ↑M ^ 2 * ∑ i, v i ^ 2
  generalize e : 2 * (t + _) * _ = s at A B
  --> s : ℝ;  e : 2 * (t + ‖pol q‖ * (5e-3 / ↑M ^ 2)) * ↑M ^ 2 = s
  --> A : ∀ (v : Fin n → ℝ), q v ≤ s * ∑ i, v i ^ 2;  B : ∀ (v : Fin n → ℝ), -1 * q v ≤ s * ∑ i, v i ^ 2
  have s0 : 0 ≤ s := by rw [← e]; /-> ⊢ 0 ≤ 2 * (t + ‖pol q‖ * (5e-3 / ↑M ^ 2)) * ↑M ^ 2 -/ positivity
  have : ‖pol q‖ ≤ 3 * s := by
    simp only [pi_norm_le_iff_of_nonneg (mul_nonneg three_pos.le s0), pol, norm_eq_abs, abs_le]; intro i j
    --> i j : Fin n
    --> ⊢ -(3 * s) ≤ (q (Pi.single i 1 + Pi.single j 1) - q (Pi.single i 1) - q (Pi.single j 1)) / 2 ∧ (q (Pi.single i 1 + Pi.single j 1) - q (Pi.single i 1) - q (Pi.single j 1)) / 2 ≤ 3 * s
    have b (v) (x) (h : ∑ i, v i ^ 2 ≤ x) : q v ≤ s * x ∧ -1 * q v ≤ s * x := by grw [← h]; /-> ⊢ q v ≤ s * ∑ i, v i ^ 2 ∧ -1 * q v ≤ s * ∑ i, v i ^ 2 -/ exact ⟨A v, B v⟩
    have c (i) := b (Pi.single i 1) 1 (by simp [Pi.single_apply])
    --> c : ∀ (i : Fin n), q (Pi.single i 1) ≤ s * 1 ∧ -1 * q (Pi.single i 1) ≤ s * 1
    have := b (Pi.single i 1 + Pi.single j 1) 4 (by simp [add_sq, sum_add_distrib, Pi.single_apply]; /-> ⊢ (1 + if j = i then 2 else 0) + 1 ≤ 4 -/ split <;> norm_num)
    --> this : q (Pi.single i 1 + Pi.single j 1) ≤ s * 4 ∧ -1 * q (Pi.single i 1 + Pi.single j 1) ≤ s * 4
    constructor <;> linarith only [c i, c j, this]
  grw [A]; gcongr ?_ * _; field_simp at e; /-> e : 2 * (t * ↑M ^ 2 + ‖pol q‖ * 5e-3) = s  ⊢ s ≤ 2.07 * t * ↑M ^ 2 -/ linarith only [e, this, s0]

end Quad

end
end CS.Band

end

section -- Band.Ok




/-! What band/num.py checks. -/

namespace CS.Band
open Finset Real Filter Topology Trial Red Eng Numerics Chance Pass
noncomputable section
set_option maxHeartbeats 200000

def Fine (A B : Chain) (K : ℕ) : Prop :=
  (dbl K).alg (A.alg K) = B.alg _ ∧ ∀ k ≤ K, B.n (2 * k) = A.n k ∧ ∀ a < A.n k, B.node _ a = (dbl k).lift (A.node k a)

theorem Idle.fine {A B : Chain} {K} (h : Idle B K) (V : A.Valid K) (f : ∀ a < A.n 0, B.f a = A.f a)
    (e : ∀ k ≤ K, B.n (2 * k) = A.n k ∧ ∀ a g, B.ex (2 * k) a g = A.ex k a g) : Fine A B K := by
  have step {k a} (hk : k ≤ K) (r : A.Row k a) (r' : B.Row (2 * k) a) (ih : ∀ a < A.n k, B.node _ a = (dbl k).lift (A.node k a)) :
      B.node _ a = (dbl k).step.lift (A.node _ a) := Tw.ext fun g => by simpa [r.avg, r'.avg, e k hk] using r.congr fun a ha => congrArg g (ih a ha)
  --> step : ∀ {k a : ℕ}, k ≤ K → A.Row k a → B.Row (2 * k) a → (∀ a < A.n k, B.node (2 * k) a = (dbl k).lift (A.node k a)) → B.node (2 * k + 1) a = (dbl k).step.lift (A.node (k + 1) a)
  suffices ∀ k ≤ K, ∀ a < A.n k, B.node _ a = (dbl k).lift (A.node k a) from
    ⟨Alg.ext (by simp [Chain.alg, step le_rfl V.top h.1.top (this K le_rfl)]), fun k hk => ⟨(e k hk).1, this k hk⟩⟩
  --> ⊢ ∀ k ≤ K, ∀ a < A.n k, B.node (2 * k) a = (dbl k).lift (A.node k a)
  intro k hk
  --> k : ℕ;  hk : k ≤ K
  induction k with intro a ha
  --> hk : 0 ≤ K;  a : ℕ;  ha : a < A.n 0  ⊢ B.node (2 * 0) a = (dbl 0).lift (A.node 0 a)
  | zero => exact Tw.ext_get (by simp [dbl, f a ha])
  | succ k ih =>
    --> ih : k ≤ K → ∀ a < A.n k, B.node (2 * k) a = (dbl k).lift (A.node k a);  hk : k + 1 ≤ K;  a : ℕ
    --> ha : a < A.n (k + 1)  ⊢ B.node (2 * (k + 1)) a = (dbl (k + 1)).lift (A.node (k + 1) a)
    have l : a < B.n (2 * k + 1 + 1) := ha.trans_eq (e _ hk).1.symm; have le : k ≤ K := by omega
    exact show B.node (2 * k + 1 + 1) a = (dbl k).step.skip.lift _ from Tw.ext (by
      --> ⊢ ∀ (f : Tw Fld (2 * k + 1) → ℝ), avg (B.node (2 * k + 1 + 1) a).law.w f = avg ((dbl k).step.skip.lift (A.node (k + 1) a)).law.w f
      simp [(h.1.row _ (by omega) a l).avg, h.2.2 k hk a l, step le (V.row k le a ha) (h.1.row _ (by omega) a (h.2.1 k le ▸ l)) (ih le)])

set_option quotPrecheck false
local notation "K" => eng_K 0

section
variable (c : ℕ → ℝ) (v : Fin band_N → ℝ) (h i j : ℕ)

def coef : ℝ := ∑ l : Fin band_N, band_mix j l * v l

def pairing : ℝ := -bil ((prog c h).gram (2 * K)) (top c i) (top c j)

def dual : ℝ := (prog c 1).dual stab_om stab_dn_ stab_dc_ (sides c i j)

def resid : ℝ := pairing c 0 7 8 + 3 * (pairing c 1 2 5 - pairing c 1 1 5) - pairing c 1 3 5

def band_form (p t : ℝ) := band_self * (t * t) - 2 * eng_gamma * (t * p)

def form : ℝ := (1 + sos_eta) * pairing c 1 5 5 - 3 * pairing c 1 5 6 - dual c 4 3 / band_par 0 + band_form (resid c) (c 0)

def fixed (i : Fin band_N) := band_fix i

def claim : ℝ := ∑ i, ∑ l : Fin _, v i * (band_claim 0 i l + band_claim 1 i l) * v l

def tangent (r : List ℕ) := (@Jet.linear_vec eng_Y (2 * K) r (chain (band_P j)) (band_lift j)).mk'

def trial (r : List ℕ) : (Fin band_N → ℝ) →ₗ[ℝ] Alg (2 * K) := tangent j r ∘ₗ ⟨⟨(src · j) ∘ coef,
  by simp [funext_iff, src, coef, mul_add, sum_add_distrib]⟩, fun t => by simp [funext_iff, src, coef, mul_sum, mul_left_comm t]⟩

def side (r : List ℕ) : Alg (2 * K) :=
  emb (out h) ((chain (band_A i)).alg _ * if band_R i = 0 then (chain (band_P (band_J i))).alg _ else trial (band_J i) r v).coeff

end

/-- What the assertions give. -/
structure Ok : Prop where
  eng : Eng.Ok
  ok : band_ok = 1
  fix : fix_ok = 1
  psd : psd band_N fun i l => band_claim 0 i l + band_claim 1 i l - if i = l then 2.1 * (band_size 1 ^ 2 : ℕ) * band_par 2 else 0
  test : 1 / 10 ^ 9 < law.real {d | ∀ i < 9, band_task d i = 1}

namespace Ok
variable (h : Ok) {i j : ℕ} {r : List ℕ} {v : Fin band_N → ℝ}

theorem of_idle (h : band_idle j = 1) : Idle (chain j) K :=
  have ⟨v, n, e⟩ := of_test h
  ⟨(of_test v).2 ▸ valid_of (of_test v).1, fun k hk => n k (by omega), fun k hk a ha => by simp [Chain.ex, e k hk a ha]⟩

theorem of_fine (h : band_fine j i = 1) (V : (chain j).Valid K) : Fine (chain j) (chain i) K :=
  have ⟨i, f, n⟩ := of_test h
  (of_idle i).fine V (by simpa using f) fun k hk => by simp [Chain.ex, eng_len, eng_wt, eng_col, n k (by omega)]

include h

theorem idle (i) : Idle (chain (band_A i)) K ∧ Idle (chain (band_P i)) K := by
  obtain l | l := lt_or_ge i 8
  --> l : i < 8
  · exact ((of_test h.ok).2.1 i l).imp of_idle of_idle
  --> l : 8 ≤ i
  · simp (disch := omega) only [band_A, band_P, if_neg]; /-> ⊢ Idle (chain 13) K ∧ Idle (chain 19) K -/ exact ((of_test h.ok).2.1 7 (by decide)).imp of_idle of_idle

theorem fine (hi : i < 4) : Fine (chain (eng_leg i 0)) (chain (band_A i)) K ∧ Fine (chain (eng_leg i 1)) (chain (band_P (band_J i))) K ∧
    band_R i = 0 ∧ band_sign i = eng_sign i :=
  have := (of_test h.ok).2.2.2.2.2.2.2 i hi
  ⟨of_fine this.1 (h.eng.leg i 0 hi), of_fine this.2 (h.eng.leg i 1 hi), by interval_cases i <;> exact ⟨rfl, rfl⟩⟩

theorem clip_f (hj : j < 4) (a) (ha : a < eng_n (band_P j) 0) : Fld.clip ((chain (band_P j)).f a, 0) = ((chain (band_P j)).f a, 0) := by
  obtain ⟨_, _⟩ := (of_test h.ok).2.2.1 j hj a ha
  --> left✝ : 0 < eng_h (band_P j) a;  right✝ : eng_h (band_P j) a < 4
  dsimp [chain]; /-> ⊢ Fld.clip (↑(eng_h (band_P j) a) - 2, 0) = (↑(eng_h (band_P j) a) - 2, 0) -/ interval_cases eng_h (band_P j) a <;> simp [Fld.clip]

theorem valid : Pass.Ok := by
  have ⟨l, n, _⟩ := (of_test h.ok).2.2.2.2
  --> l : ∀ j_ < 14, band_laid j_ = 1;  n : ∀ l_ < band_L, eng_n 7 l_ = 1
  --> right✝ : band_fine 10 13 = 1 ∧ ∀ i_ < 4, band_fine (eng_leg i_ 0) (band_A i_) = 1 ∧ band_fine (eng_leg i_ 1) (band_P (band_J i_)) = 1
  refine ⟨fun c t => ⟨Nat.succ_pos _, fun k hk => (h.eng.anti k hk).1.ne', h.eng.top, (h.idle · |>.1), fun _ => (h.idle _).2.1, fun k hk => ?_⟩, (h.idle · |>.2), l⟩
  --> c : ℕ → ℝ;  t k : ℕ;  hk : k ≤ 2 * (prog c t).K
  --> ⊢ ((prog c t).A 4).n k = 1 ∧ ((prog c t).A 4).node k 0 = 0 ∧ ∀ a < ((prog c t).J 4).P.n k, Tw.map (out (prog c t).c) (((prog c t).J 4).P.node k a) = ((prog c t).J 4).P.node k a
  have V : (chain 7).Valid _ := (h.idle 4).1.1
  --> V : (chain 7).Valid (2 * K)
  have n0 := n 0 (Nat.succ_pos _); have n := n k (Nat.lt_succ_of_le hk)
  --> n0 : eng_n 7 0 = 1;  n : eng_n 7 k = 1
  refine ⟨n, (Jet.map_node V (φ := fun _ => 0) (fun a ha => ?_) hk 0 n.ge).trans (by simp [Tw.zero_def]), fun a ha =>
    (Jet.map_node (h.idle 2).2.1 (fun a ha => ite_eq_left_iff.2 fun _ => h.clip_f (by decide) a ha) hk a ha).symm⟩
  --> a : ℕ;  ha : a < (chain 7).n 0  ⊢ 0 = ((chain 7).f a, 0)
  have := V.odd a ha
  --> this : (chain 7).f ((chain 7).rev 0 a) = -(chain 7).f a
  simp [Chain.rev, n0] at this ha; simp [Prod.ext_iff, ha] at this ⊢; /-> ha : a = 0;  this : ↑(eng_h 7 0) - 2 = 2 - ↑(eng_h 7 0)  ⊢ 0 = ↑(eng_h 7 0) - 2 -/ omega

theorem base : Fix.Base := ⟨h.valid, h.fix, h.eng.anti⟩

theorem legs (hj : j < 4 := by decide) : Legs SignType.cast (trial j r v) ∧ mass (trial j r v).coeff = 0 := by
  refine ⟨Jet.legs_vec (h.idle j).2.1 (h.clip_f hj), Jet.mass_vec ?_⟩
  --> ⊢ ∑ b ∈ range ({ P := chain (band_P j), ω := band_lift j, d := { toFun := (fun x => src x j) ∘ coef, map_add' := ⋯, map_smul' := ⋯ } v }.P.n (2 * K)), { P := chain (band_P j), ω := band_lift j, d := { toFun := (fun x => src x j) ∘ coef, map_add' := ⋯, map_smul' := ⋯ } v }.d (2 * K) 0 b = 0
  dsimp [src]; /-> ⊢ ∑ b ∈ range ((chain (band_P j)).n (2 * K)), ∑ i ∈ range (band_rows j (2 * K)), band_src j (2 * K) i 0 b * coef v (band_first j (2 * K) + i) = 0 -/ exact sum_comm.trans (sum_eq_zero fun i hi => by simp [← sum_mul, (of_test h.ok).2.2.2.1 j hj i (mem_range.1 hi)])

theorem cut {c} (H : Near c) : -∑ k ∈ range K, stab_dc_ (2 * k) * ∑ i ∈ range 4, ∑ l ∈ range 4, Pass.cut c i k l ≤ eng_cut := by
  have n {i k} (hi : i < 4) (hk : k < K) := And.intro ((h.fine hi).1.2 k hk.le) ((h.fine hi).2.1.2 k hk.le)
  --> n : ∀ {i k : ℕ}, i < 4 → k < K → ((chain (band_A i)).n (2 * k) = (chain (eng_leg i 0)).n k ∧ ∀ a < (chain (eng_leg i 0)).n k, (chain (band_A i)).node (2 * k) a = (dbl k).lift ((chain (eng_leg i 0)).node k a)) ∧ (chain (band_P (band_J i))).n (2 * k) = (chain (eng_leg i 1)).n k ∧ ∀ a < (chain (eng_leg i 1)).n k, (chain (band_P (band_J i))).node (2 * k) a = (dbl k).lift ((chain (eng_leg i 1)).node k a)
  simp only [chain_n] at n
  --> n : ∀ {i k : ℕ}, i < 4 → k < K → (eng_n (band_A i) (2 * k) = eng_n (eng_leg i 0) k ∧ ∀ a < eng_n (eng_leg i 0) k, …) ∧ eng_n (band_P (band_J i)) (2 * k) = eng_n (eng_leg i 1) k ∧ ∀ a < eng_n (eng_leg i 1) k, …
  refine le_of_eq_of_le (neg_inj.2 (sum_congr rfl fun k hk => congrArg (_ * ·) (sum_congr rfl fun i hi => sum_congr rfl fun l hl => ?_))) <|
    h.eng.cut (c := fun i k w a => shadow c i k ⟨i, w, a, 0⟩) fun k hk => (H k hk).imp_right fun H i hi => by simpa only [n hi hk] using! H i hi
  --> k : ℕ;  hk : k ∈ range K;  i : ℕ;  hi : i ∈ range 4;  l : ℕ;  hl : l ∈ range 4
  --> ⊢ Pass.cut c i k l = eng_sign i * eng_sign l * sideAvg (fun i k w a => (Pass.shadow c i k) { i := i, w := w, a := a, t := 0 }) k i fun s => sideAvg (fun i k w a => (Pass.shadow c i k) { i := i, w := w, a := a, t := 0 }) k l fun t => Red.ker (eng_y 0) (s + Tw.map Fld.flip t)
  rw [mem_range] at hk hi hl
  --> hk : k < K;  hi : i < 4;  hl : l < 4
  --> ⊢ Pass.cut c i k l = (fun τ => eng_sign i * eng_sign τ * sideAvg … k i fun s => sideAvg … k τ …) l
  have V := h.valid.valid c 1
  --> V : (prog c 1).Valid
  have e {i} (hi : i < 4) (f : _ → ℝ) : avg (shadow c i k) (fun x => f ((prog c 1).node _ x)) = sideAvg (fun i k w a => shadow c i k ⟨i, w, a, 0⟩) k i (f <| (dbl k).lift ·) := by
    rw [← avg_box (on_shadow hk.le) fun _ _ _ _ => rfl]
    --> ⊢ ∑ w ∈ range (eng_n (band_A i) (2 * k)), ∑ a ∈ range (eng_n (band_P (band_J i)) (2 * k)), ∑ t ∈ range (band_R i + 1), (Pass.shadow c i k) { i := i, w := w, a := a, t := t } * f ((prog c 1).node (2 * k) { i := i, w := w, a := a, t := t }) = …
    simp +contextual [sideAvg, Prog.node, prog, jet, (h.fine hi).2.2, n hi hk, ← mem_range, show out 1 = Fld.clip from rfl]
  --> e : ∀ {i : ℕ}, i < 4 → ∀ (f : Tw Fld (2 * k) → ℝ), (avg (Pass.shadow c i k) fun x => f ((prog c 1).node (2 * k) x)) = sideAvg (fun i k w a => (Pass.shadow c i k) { i := i, w := w, a := a, t := 0 }) k i fun x => f ((dbl k).lift x)
  have t {i x} (hi : i < 4) (b : Box i (2 * k) x) : (prog c 1).In (2 * k) x ∧ x.t = 0 := by
    obtain ⟨rfl, w, a, t⟩ := b; /-> hi : x.i < 4;  w : x.w < eng_n (band_A x.i) (2 * k);  a : x.a < eng_n (band_P (band_J x.i)) (2 * k);  t : x.t < band_R x.i + 1 -/ exact ⟨⟨w, a⟩, by simpa [h.fine hi] using t⟩
  rw [Pass.cut, (h.fine hi).2.2.2, (h.fine hl).2.2.2]
  --> ⊢ eng_sign i * eng_sign l * bil ((prog c 1).gram (2 * k)) (Pass.shadow c i k) (Pass.shadow c l k) = …
  have u {x} (b : Box i (2 * k) x) := ((on_shadow hk.le).congr fun _ z =>
    (V.gram_zero (Nat.mul_le_mul_left 2 hk.le) (t hi b).1 (t hl z).1 (t hi b).2 (t hl z).2).symm).trans (e hl (kern eng_Y _))
  --> u : ∀ {x : Ix}, Box i (2 * k) x → avg (Pass.shadow c l k) ((prog c 1).gram (2 * k) x) = sideAvg (fun i k w a => (Pass.shadow c i k) { i := i, w := w, a := a, t := 0 }) k l fun x_1 => kern eng_Y ((prog c 1).node (2 * k) x) ((dbl k).lift x_1)
  rw [bil, (on_shadow hk.le).congr fun _ => u, e hi fun u => sideAvg _ k l fun v => kern eng_Y u ((dbl k).lift v)]
  --> ⊢ (eng_sign i * eng_sign l * sideAvg … k i fun x => sideAvg … k l fun v => kern eng_Y ((dbl k).lift x) ((dbl k).lift v)) = (fun τ => eng_sign i * eng_sign τ * sideAvg (fun i k w a => (Pass.shadow c i k) { i := i, w := w, a := a, t := 0 }) k i fun s => sideAvg (fun i k w a => (Pass.shadow c i k) { i := i, w := w, a := a, t := 0 }) k τ …) l
  refine congrArg (_ * sideAvg _ k i ·) (funext fun _ => congrArg (sideAvg _ k l) (funext fun _ => ?_))
  --> x✝¹ x✝ : Tw Fld k
  --> ⊢ kern eng_Y ((dbl k).lift x✝¹) ((dbl k).lift x✝) = Red.ker (eng_y 0) (x✝¹ + Tw.map Fld.flip x✝)
  rw [kern, ← Emb.lift_map, ← Emb.lift_add, gain, (fits_dbl (z := eng_y 0) fun _ _ => rfl).val]
  --> ⊢ kap (eng_Y (2 * k)) (Tw.val (eng_y 0) Fld.gain (x✝¹ + Tw.map Fld.flip x✝)) = …
  exact if_neg (h.eng.anti _ (by omega)).1.ne'

theorem res_eq : (dbl _).alg res' = ∑ i ∈ range 4, band_sign i • side v 1 i r := (map_sum ..).trans <| sum_congr rfl fun i hi => by
  --> ⊢ (dbl K).alg (eng_sign i • clip (alg (eng_leg i 0) * alg (eng_leg i 1))) = band_sign i • side v 1 i r
  have ⟨a, b, e⟩ := h.fine (mem_range.1 hi)
  --> a : Fine (chain (eng_leg i 0)) (chain (band_A i)) K
  --> b : Fine (chain (eng_leg i 1)) (chain (band_P (band_J i))) K
  --> e : band_R i = 0 ∧ band_sign i = eng_sign i
  simp only [side, emb_out, e, if_true, ← a.1, ← b.1, map_smul, ← clip_alg, map_mul, alg]

theorem vec_top (t i) : (prog (coef v) t).vec r (top (coef v) i) = side v t i r := by
  refine ((h.valid.valid _ t).vec_row i).trans ?_
  --> ⊢ (emb (out (prog (coef v) t).c)) (((prog (coef v) t).A i).alg (2 * (prog (coef v) t).K) * ((prog (coef v) t).J i).vec (prog (coef v) t).y (2 * (prog (coef v) t).K) r (band_R i)).coeff = side v t i r
  obtain e | e := Nat.le_one_iff_eq_zero_or_eq_one.1 (Nat.sub_le .. : band_R i ≤ 1) <;> rw [side, show band_R i = _ from e]
  --> e : 1 - band_J i % 2 = 0
  --> ⊢ (emb (out (prog (coef v) t).c)) (… * ((prog (coef v) t).J i).vec (prog (coef v) t).y (2 * (prog (coef v) t).K) r 0).coeff = (emb (out t)) ((chain (band_A i)).alg (2 * K) * if 0 = 0 then (chain (band_P (band_J i))).alg (2 * K) else (trial (band_J i) r) v).coeff
  · rw [if_pos rfl, Jet.vec, Jet.dir_zero (h.idle _).2.1.top]; /-> ⊢ (emb (out (prog (coef v) t).c)) (… * AddMonoidAlgebra.ofCoeff (((prog (coef v) t).J i).P.node (2 * (prog (coef v) t).K + 1) 0).law.w).coeff = (emb (out t)) ((chain (band_A i)).alg (2 * K) * …).coeff -/ rfl
  --> e : 1 - band_J i % 2 = 1
  --> ⊢ (emb (out (prog (coef v) t).c)) (… * ((prog (coef v) t).J i).vec (prog (coef v) t).y (2 * (prog (coef v) t).K) r 1).coeff = (emb (out t)) ((chain (band_A i)).alg (2 * K) * if 1 = 0 then (chain (band_P (band_J i))).alg (2 * K) else (trial (band_J i) r) v).coeff
  · rfl

theorem lim (v t i j) : letI l := slow (2 * K); letI g := 𝓝 (pairing (coef v) t i j)
    Tendsto (fun r => ip eng_Y (side v t i r) (side v t j r)) l g ∧ Tendsto (fun r => ip eng_Y (side v t i r.1) (side v t j r.2)) (l.curry l) g := by
  simp only [← h.vec_top]; /-> ⊢ Tendsto (fun r => ip eng_Y ((prog (coef v) t).vec r (top (coef v) i)) ((prog (coef v) t).vec r (top (coef v) j))) (slow (2 * K)) (𝓝 (pairing (coef v) t i j)) ∧ Tendsto (fun r => ip eng_Y ((prog (coef v) t).vec r.1 (top (coef v) i)) ((prog (coef v) t).vec r.2 (top (coef v) j))) … (𝓝 (pairing (coef v) t i j)) -/ exact (h.valid.valid _ t).lim Prog.on_row Prog.on_row

theorem rest : dual (coef fixed) 0 5 ≤ band_par 4 + band_par 5 := by
  obtain ⟨d, H⟩ := MeasureTheory.nonempty_of_measureReal_ne_zero (h.test.trans_le' (by positivity)).ne'
  --> d : Draw;  H : d ∈ {d | ∀ i < 9, band_task d i = 1}
  obtain ⟨-, -, -, -, c, e, -⟩ := (of_test h.ok).1
  --> c : 0 ≤ stab_dc_ (2 * K);  e : eng_cut + stab_dc_ (2 * K) * eng_r ^ 2 ≤ band_par 5
  obtain ⟨n, H⟩ := pass h.base (c := coef fixed) (d := d) (p := 4) (F := 0) (G := 5) (funext fun _ => sum_range _) (by simp) (by simpa only [band_task, if_true] using H 8 (by decide))
  --> n : Pass.Near (coef fixed)
  --> H : (fun S n => (prog (coef fixed) 1).dual stab_om stab_dn_ stab_dc_ (sides (coef fixed) S n) + ∑ k ∈ range (K + 1), stab_dc_ (2 * k) * ∑ h ∈ range n, ∑ i ∈ range n, if S + h ≠ 4 ∧ S + i ≠ 4 then Pass.cut (coef fixed) (S + h) k (S + i) else 0) 0 5 ≤ band_par 4
  have : ip (eng_y 0) res' res' = _ := tendsto_const_nhds_iff.1 ((tendsto_finsetSum (range 4) fun i _ => tendsto_finsetSum (range 4) fun j _ =>
    (h.lim fixed 1 i j).1.const_mul (band_sign i * band_sign j)).congr fun r => by
      --> r : List ℕ
      --> ⊢ ∑ c ∈ range 4, ∑ c_1 ∈ range 4, band_sign c * band_sign c_1 * ip eng_Y (side fixed 1 c r) (side fixed 1 c_1 r) = ip (eng_y 0) res' res'
      rw [← (fits_dbl (z := eng_y 0) (y := eng_Y) fun _ _ => rfl).ip, h.res_eq (r := r) (v := fixed)]
      --> ⊢ … = ip eng_Y (∑ i ∈ range 4, band_sign i • side fixed 1 i r) (∑ i ∈ range 4, band_sign i • side fixed 1 i r)
      simp only [ip, map_sum, map_smul, sum_mul_sum, smul_mul_smul_comm, smul_eq_mul])
  --> this : ip (eng_y 0) res' res' = ∑ c ∈ range 4, ∑ c_1 ∈ range 4, band_sign c * band_sign c_1 * pairing (coef fixed) 1 c c_1
  grw [← H, ← e, ← h.cut n, ← (sqrt_le_iff.1 h.eng.resid).2, this]
  simp [dual, sum_range_succ, Pass.cut, Pass.shadow, Prog.below, pairing]; linarith

theorem tested (d) (H : ∀ i < 9, band_task d i = 1) (j) (hj : j < band_size 3) : letI p := probe band_N (part d j)
    ∃ u, |claim u - form (coef u)| ≤ band_par 2 ∧ (∑ a, (|p a| + |u a|)) * (∑ a, |p a - u a|) * band_size 1 ^ 2 ≤ 0.005 := by
  have l := hj.trans_le (of_test h.ok).1.2.2.2.1.1
  --> l : j < 4
  have p := @pass (coef (band_probe d j ·)) h.base d j (funext fun _ => sum_range _)
  have a := H j (by omega); have b := H (j + 4) (by omega)
  --> a : band_task d j = 1;  b : band_task d (j + 4) = 1
  simp (disch := omega) only [band_task, Nat.add_mod_right, Nat.mod_eq_of_lt l, if_neg, l, if_true] at a b
  --> a : band_pass d j 4 7 = 1
  --> b : (if ((∑ x ∈ range band_N, (|band_logit d j x| + |band_probe d j x|)) * ∑ x ∈ range band_N, |band_logit d j x - band_probe d j x|) * ↑(band_size 1 ^ 2) ≤ 5e-3 then band_pass d j 10 0 else 0) = 1
  refine ⟨(band_probe d j ·), ?_, by simpa [sum_range] using! of_test b⟩
  --> ⊢ |(claim fun x => band_probe d j ↑x) - form (coef fun x => band_probe d j ↑x)| ≤ band_par 2
  replace a := p (by simp) a; replace b := p (by simp) ((if_pos (of_test b)).symm.trans b)
  simp [Fast, sum_range_succ _ 3, sum_range_succ _ 2, sum_range_succ _ 1, band_weight, band_side, add_mul _ (ite ..), sum_add_distrib, sum_range (n := band_N), abs_le] at a b
  rw [← claim.eq_1 (band_probe d j ·)] at b; clear p
  generalize coef _ = c at a b
  --> c : ℕ → ℝ  ⊢ |(claim fun x => band_probe d j ↑x) - form c| ≤ band_par 2
  have e (k) : letI w (x) := stab_dc_ (2 * k) * (x / band_par 0); letI s := band_sign
      stab_dc_ (2 * k) * (Pass.cut c 5 k 5 + Pass.cut c 5 k 6 + (Pass.cut c 6 k 5 + Pass.cut c 6 k 6)) / band_par 0 =
      w (s 5 * s 5) * Pass.job c 7 k + w (s 5 * s 6 * 2) * Pass.job c 8 k + w (s 6 * s 6) * Pass.job c 9 k := by
    simp [Pass.cut, Pass.job, band_side, bil, avg_comm (Pass.shadow c 6 k) (Pass.shadow c 5 k), Prog.gram_comm]; ring
  simp only [add_div, sum_div, e, sum_add_distrib] at a
  simp [Pass.job.eq_1 _ _ K, band_side, band_sign, form, band_form, resid, pairing, dual, Pass.shadow, Prog.below, abs_le] at a b ⊢; constructor <;> linarith only [a, b]

theorem pos (Q : Quad fun v => form (coef v)) (v) : 0.03 * band_par 2 * band_size 1 ^ 2 / band_N * (∑ i, |v i|) ^ 2 ≤ form (coef v) := by
  have t := (of_test h.ok).1.1 2 (by decide)
  --> t : 0 < band_par 2
  have q := (Quad.sub (q := claim) ⟨_, fun _ => rfl⟩ Q).rounded (of_test h.ok).1.2.2.2.1.2 t (h.test.trans_le (MeasureTheory.measureReal_mono h.tested)) v
  --> q : claim v - form (coef v) ≤ 2.07 * band_par 2 * ↑(band_size 1) ^ 2 * ∑ i, v i ^ 2
  have p := h.psd (Fin.val.extend v 0)
  grw [sq_sum_le_card_mul_sum_sq]
  --> ⊢ 3e-2 * band_par 2 * ↑(band_size 1) ^ 2 / ↑band_N * (↑(#univ) * ∑ i, |v i| ^ 2) ≤ form (coef v)
  simp [sum_range, Fin.val_injective.extend_apply, mul_sub, sub_mul, mul_right_comm _ (_ * _), ← sum_mul, ← sq] at p
  --> p : (∑ i, v i ^ 2) * (2.1 * ↑(band_size 1) ^ 2 * band_par 2) ≤ ∑ x, ∑ x_1, v x * (band_claim 0 ↑x ↑x_1 + band_claim 1 ↑x ↑x_1) * v x_1
  norm_num [claim, ← mul_assoc, show band_N ≠ 0 from Nat.succ_ne_zero _] at q ⊢; /-> q : ∑ i, ∑ l, v i * (band_claim 0 ↑i ↑l + band_claim 1 ↑i ↑l) * v l ≤ 207 / 100 * band_par 2 * ↑(band_size 1) ^ 2 * ∑ i, v i ^ 2 + form (coef v)  ⊢ 3 / 100 * band_par 2 * ↑(band_size 1) ^ 2 * ∑ x, v x ^ 2 ≤ form (coef v) -/ linarith

end Ok

end
end CS.Band

end

section -- Band.Main


/-! (E), given stability off the bad functionals. -/

namespace CS.Band
open Finset Real Filter Topology Trial Red Eng Numerics Chance Pass
noncomputable section
set_option maxHeartbeats 200000
set_option quotPrecheck false

local notation "K" => 2 * eng_K 0
local notation "⟪" a ", " b "⟫" => ip eng_Y a b
local notation "Z" => Chain.alg (chain 2) K
local notation "Up" => Emb.alg (dbl (eng_K 0))

def births := (range K).sigma fun k => range (stab_nb k)

def bad (p : (_ : ℕ) × ℕ) := Stab.bad (chain 3) eng_Y stab_om (fun k a b => if k = p.1 then stab_birth p.1 p.2 a b else 0) K

def norm2 (a : Alg K) : ℝ := stab_dc_ K * ⟪a, a⟫ + Stab.dual (chain 3) eng_Y stab_om stab_dn_ stab_dc_ K a.coeff

def slack (d : Alg K) : ℝ := (1 + sos_eta) * ⟪d, d⟫ - (3 * ⟪Z * d, d⟫ + eng_gamma * ⟪Up res, d⟫ ^ 2)

/-- `b` and `c` are approximately bad vectors, and `e` is the error. -/
def bound (x b c e : Alg K) (τ : ℝ) : ℝ := (1 + sos_eta) * ⟪x, x⟫ - 3 * ⟪x, clip (Z * x)⟫ -
  (band_par 0)⁻¹ * norm2 (-b + (1 + sos_eta) • x + -((3 : ℝ) • clip (Z * x))) + band_form ⟪Up res, x⟫ τ -
  eng_gamma ^ 2 / band_par 1 * (norm2 (Up res' + -c) - dual (coef fixed) 0 5) * (τ * τ) - (1 + sos_eta - (stab_lam + band_par 3))⁻¹ * ⟪e, e⟫

namespace Ok
variable (h : Ok) (v : Fin band_N → ℝ) {r : List ℕ}
include h

theorem orth {d : Alg K} (o : ∀ p ∈ births, avg d.coeff (bad p) = 0) : Tendsto (fun r => ⟪d, trial 2 r v⟫) (slow K) (𝓝 0) := by
  have : src (coef v) 2 = ∑ p ∈ births, coef v (band_first 2 p.1 + p.2) • Pi.single p.1 (band_src 2 p.1 p.2) := by
    ext; simp [src, births, sum_sigma, Pi.single_apply, ite_apply, band_rows]; /-> x✝² x✝¹ x✝ : ℕ  ⊢ ∑ x ∈ range (if x✝² < 2 * eng_K 0 then stab_nb x✝² else 0), band_src 2 x✝² x x✝¹ x✝ * coef v (band_first 2 x✝² + x) = if x✝² < 2 * eng_K 0 then ∑ x ∈ range (stab_nb x✝²), coef v (band_first 2 x✝² + x) * band_src 2 x✝² x x✝¹ x✝ else 0 -/ split <;> simp [mul_comm]
  change Tendsto (fun r => I _ (d * conj (tangent 2 r (src _ 2)))) _ _
  --> ⊢ Tendsto (fun r => (I eng_Y) (d * conj ((tangent 2 r) (src (coef v) 2)))) (slow (2 * eng_K 0)) (𝓝 0)
  simp only [this, map_sum, map_smul, mul_sum, mul_smul_comm]
  --> ⊢ Tendsto (fun r => ∑ x ∈ births, coef v (band_first 2 x.fst + x.snd) • (I eng_Y) (d * conj ((tangent 2 r) (Pi.single x.fst (band_src 2 x.fst x.snd))))) (slow (2 * eng_K 0)) (𝓝 0)
  have V := h.valid.valid 0 0
  --> V : (prog 0 0).Valid
  refine lim_eq (tendsto_finsetSum _ fun p hp => .const_mul _ (lim_eq (b := 0) ((tendsto_avg d.coeff (f := bad p)
    (Jet.lim_bad (J := ⟨_, band_lift 2, Pi.single p.1 (band_src 2 p.1 p.2)⟩) (V.J 4) V.y ?_ le_rfl)).neg.congr fun r => ?_) (by simp [o p hp])))
  --> p : (_ : ℕ) × ℕ;  hp : p ∈ births  ⊢ (long)
  · intro k; /-> k : ℕ  ⊢ (long) -/ by_cases e : k = p.1 <;> simp +contextual [e, band_lift, band_src, m_eq, prog, jet, band_J, band_P]
  --> p : (_ : ℕ) × ℕ;  hp : p ∈ births;  r : List ℕ  ⊢ (long)
  refine .trans ?_ (V.ip_eq ..).symm
  simp [bil, tangent, Jet.vec, Jet.dir, Jet.row, band_lift, (mem_range.1 (mem_sigma.1 hp).1).ne', prog, jet, band_J]; rfl

theorem side_eq : side v 1 4 r = trial 2 r v ∧ side v 1 5 r = trial 0 r v ∧ side v 1 6 r = clip (Z * trial 0 r v) := by
  have e (j) (hj : j < 4) : clip ((chain 7).alg K * trial j r v) = trial j r v := by rw [show (chain 7).alg K = 1 from h.eng.zero 1, one_mul, (h.legs hj).1.clip_eq]
  exact ⟨e 2 (by decide), e 0 (by decide), rfl⟩

theorem lim_res : Tendsto (fun r => ⟪Up res, trial 0 r v⟫) (slow K) (𝓝 (resid (coef v))) := by
  refine (((h.lim ..).1.add (((h.lim ..).1.sub (h.lim ..).1).const_mul _)).sub (h.lim ..).1).congr fun r => ?_
  --> r : List ℕ
  --> ⊢ ⟪side v 0 7 r, side v 0 8 r⟫ + 3 * (⟪side v 1 2 r, side v 1 5 r⟫ - ⟪side v 1 1 r, side v 1 5 r⟫) - ⟪side v 1 3 r, side v 1 5 r⟫ = ⟪Up res, (trial 0 r) v⟫
  have e (a) : ⟪clip a, trial 0 r v⟫ = ⟪a, trial 0 r v⟫ := (h.legs four_pos).1.flip.I_clip a
  have f : Up (alg 10) = (chain 13).alg K ∧ Up (alg 5) = (chain 15).alg K ∧ Up (alg 4) = (chain 11).alg K ∧ (chain 7).alg K = 1 := by
    have ⟨⟨a, _⟩, ⟨b, _⟩, _⟩ := h.fine (i := 2) (by decide)
    --> a : Up ((chain (eng_leg 2 0)).alg (eng_K 0)) = (chain (band_A 2)).alg (2 * eng_K 0)
    --> right✝² : ∀ k ≤ eng_K 0, (chain (band_A 2)).n (2 * k) = (chain (eng_leg 2 0)).n k ∧ ∀ a < (chain (eng_leg 2 0)).n k, (chain (band_A 2)).node (2 * k) a = (dbl k).lift ((chain (eng_leg 2 0)).node k a)
    --> b : Up ((chain (eng_leg 2 1)).alg (eng_K 0)) = (chain (band_P (band_J 2))).alg (2 * eng_K 0)
    --> right✝¹ : ∀ k ≤ eng_K 0, (chain (band_P (band_J 2))).n (2 * k) = (chain (eng_leg 2 1)).n k ∧ ∀ a < (chain (eng_leg 2 1)).n k, (chain (band_P (band_J 2))).node (2 * k) a = (dbl k).lift ((chain (eng_leg 2 1)).node k a)
    --> right✝ : band_R 2 = 0 ∧ band_sign 2 = eng_sign 2
    unfold eng_leg at a b; /-> a : Up ((chain ((if eng_size 1 = 1 then 465035437480 else 722733475180) / 16 ^ (2 * 2 + 0) % 16)).alg (eng_K 0)) = …;  b : Up ((chain ((if eng_size 1 = 1 then 465035437480 else 722733475180) / 16 ^ (2 * 2 + 1) % 16)).alg (eng_K 0)) = … -/ split_ifs at a b <;> exact ⟨(of_fine (of_test h.ok).2.2.2.2.2.2.1 (h.eng.valid 10)).1, a, b, h.eng.zero 1⟩
  simp only [h.side_eq]; simp +decide only [side, emb_out, band_A, band_P, band_J, ↓reduceIte, e]
  --> ⊢ ⟪(chain 13).alg (2 * eng_K 0) * (chain 13).alg (2 * eng_K 0), (chain 13).alg (2 * eng_K 0) * (trial 0 r) v⟫ + 3 * (⟪(chain 15).alg (2 * eng_K 0) * (chain 11).alg (2 * eng_K 0), (trial 0 r) v⟫ - ⟪(chain 15).alg (2 * eng_K 0) * (chain 13).alg (2 * eng_K 0), (trial 0 r) v⟫) - ⟪(chain 7).alg (2 * eng_K 0) * (chain 11).alg (2 * eng_K 0), (trial 0 r) v⟫ = ⟪Up res, (trial 0 r) v⟫
  rw [res, map_sub, (ip_lin ..).2.1, ← clip_alg, e]
  --> ⊢ … = ⟪Up (alg 10 * alg 10 * alg 10 + 3 • (alg 5 * (alg 4 - alg 10))), (trial 0 r) v⟫ - ⟪Up (alg 4), (trial 0 r) v⟫
  simp only [map_add, map_sub, map_mul, map_smul, f, one_mul, mul_sub (Chain.alg ..), ip_lin, ip_smul]
  --> ⊢ … - ⟪(chain 11).alg (2 * eng_K 0), (trial 0 r) v⟫ = ⟪(chain 13).alg (2 * eng_K 0) * (chain 13).alg (2 * eng_K 0) * (chain 13).alg (2 * eng_K 0), (trial 0 r) v⟫ + 3 * (⟪(chain 15).alg (2 * eng_K 0) * (chain 11).alg (2 * eng_K 0), (trial 0 r) v⟫ - ⟪(chain 15).alg (2 * eng_K 0) * (chain 13).alg (2 * eng_K 0), (trial 0 r) v⟫) - ⟪(chain 11).alg (2 * eng_K 0), (trial 0 r) v⟫
  simp only [ip, map_mul, show conj ((chain 13).alg K) = (chain 13).alg K from (h.idle 1).2.1.conj, mul_assoc]

theorem lim_dual (i n) : Tendsto (fun r => norm2 (∑ l ∈ range n, band_sign (i + l) • side v 1 (i + l) r)) (slow K) (𝓝 (dual (coef v) i n)) :=
  ((h.valid.valid (coef v) 1).lim_dual _ _ _ (sum_mem fun _ _ => Submodule.smul_mem _ _ Prog.on_row)).congr fun r =>
    congrArg norm2 (Alg.ext (by simp [← h.vec_top, Prog.vec, top, prog]))

theorem lim_bound : Tendsto (fun r => letI w := v - (eng_gamma * coef v 0) • fixed
    bound (trial 0 r.1 v) (trial 2 r.1 v) (trial 2 r.1 fixed) (trial 2 r.1 w - trial 2 r.2 w) (coef v 0)) ((slow K).curry (slow K)) (𝓝 (form (coef v))) := by
  have fst {f : List ℕ → ℝ} {a} (H : Tendsto f (slow K) (𝓝 a)) := lim_curry (m := slow K) (fun _ => tendsto_const_nhds) H
  --> fst : ∀ {f : List ℕ → ℝ} {a : ℝ}, Tendsto f (slow (2 * eng_K 0)) (𝓝 a) → Tendsto (fun p => f p.1) ((slow (2 * eng_K 0)).curry (slow (2 * eng_K 0))) (𝓝 a)
  have ⟨d, i⟩ := h.lim (v - (eng_gamma * coef v 0) • fixed) 1 4 4
  --> d : Tendsto (fun r => ⟪side (v - (eng_gamma * coef v 0) • fixed) 1 4 r, side (v - (eng_gamma * coef v 0) • fixed) 1 4 r⟫) (slow (2 * eng_K 0)) (𝓝 (pairing (coef (v - (eng_gamma * coef v 0) • fixed)) 1 4 4))
  --> i : Tendsto (fun r => ⟪side (v - (eng_gamma * coef v 0) • fixed) 1 4 r.1, side (v - (eng_gamma * coef v 0) • fixed) 1 4 r.2⟫) ((slow (2 * eng_K 0)).curry (slow (2 * eng_K 0))) (𝓝 (pairing (coef (v - (eng_gamma * coef v 0) • fixed)) 1 4 4))
  have l := (fst (((((h.lim v 1 5 5).1.const_mul (1 + sos_eta)).sub ((h.lim v 1 5 6).1.const_mul 3)).sub ((h.lim_dual v 4 3).div_const (band_par 0))).add
    (show Tendsto (fun r => band_form _ (coef v 0)) _ (𝓝 (band_form _ (coef v 0))) from (((h.lim_res v).const_mul _).const_mul _).const_sub _) |>.sub
    (((h.lim_dual fixed 0 5).sub_const (dual (coef fixed) 0 5)).const_mul (eng_gamma ^ 2 / band_par 1 * coef v 0 ^ 2)))).sub
    ((((fst d).sub i).add ((lim_curry (fun _ => d) tendsto_const_nhds).sub i)).div_const (1 + sos_eta - (stab_lam + band_par 3)))
  convert l using 2; swap
  · simp [form]
  --> x✝ : List ℕ × List ℕ  ⊢ (long)
  simp only [zero_add, sum_range_succ _ 4, ← h.res_eq]
  simp [bound, sum_range_succ, band_sign, h.side_eq, ip_lin, -map_sub, ip_comm (trial 2 (Prod.snd _) _)]; ring

theorem norm2_eq : ∃ D, ∀ a, norm2 a = bil D a.coeff a.coeff := (h.valid.valid 0 0).dual_eq ..

theorem bound_le {x b c e d : Alg K} (hx : x ∈ evens K) (hd : d ∈ evens K) (hb : Legs SignType.cast b ∧ mass b.coeff = 0) (hc : Legs SignType.cast c ∧ mass c.coeff = 0)
    (he : mass e.coeff = 0) (H : ∀ r : Alg K, Legs SignType.cast r → mass r.coeff = 0 → 3 * ⟪Z * d, d⟫ + 2 * ⟪r, d⟫ ≤ stab_lam * ⟪d, d⟫ + norm2 r) :
    letI τ := ⟪Up res, x + d⟫; bound x b c e τ + 2 * ⟪d, b - (eng_gamma * τ) • c - e⟫ ≤ slack (x + d) := by
  obtain ⟨g, θ, lam, -, -, -, dw⟩ := (of_test h.ok).1
  --> g : ∀ i_ < 4, 0 < band_par i_;  θ : band_par 0 + band_par 1 ≤ 1
  --> lam : stab_lam + band_par 3 < 1 + sos_eta;  dw : eng_dw ≤ band_par 6
  have g0 := g 0 (by decide); have g1 := g 1 (by decide); have g3 := g 3 (by decide)
  --> g0 : 0 < band_par 0;  g1 : 0 < band_par 1;  g3 : 0 < band_par 3
  have sq {g : ℝ} (p : 0 < g) (a : Alg K) (ha : mass a.coeff = 0) : 2 * ⟪a, d⟫ ≤ g * ⟪d, d⟫ + g⁻¹ * ⟪a, a⟫ := by
    have := ip_nonneg (y := eng_Y) ⟨h.eng.top.ge, fun k hk => (h.eng.anti k hk).imp_right le_of_lt⟩ (a := g • d - a) (by simp [ha, hd.2])
    --> this : 0 ≤ ⟪g • d - a, g • d - a⟫
    simp only [ip_lin, ip_smul, ip_comm d a] at this
    --> this : 0 ≤ g * (g * ⟪d, d⟫ - ⟪a, d⟫) - (g * ⟪a, d⟫ - ⟪a, a⟫)
    linear_combination (norm := exact le_of_eq (by field)) this / g
  obtain ⟨t, ht⟩ : ∃ t, t = eng_gamma * ⟪Up res, x + d⟫ := ⟨_, rfl⟩
  have m : mass res'.coeff = 0 := by norm_num [res', sum_range_succ, eng_sign]
  have l : Legs SignType.cast (Up res') := .alg (by simpa only [res', ← map_smul, ← map_sum] using legs_clip _) _
  have neg {a : Alg K} (l : Legs SignType.cast a) : Legs SignType.cast (-a) := by simpa using l.smul (-1)
  replace H (t : ℝ) (r l) (m : mass r.coeff = 0) := H (t • r) (.smul _ l) (by simp [m])
  --> H : ∀ (t : ℝ) (r : Alg (2 * eng_K 0)), Legs SignType.cast r → mass r.coeff = 0 → … + 2 * ⟪t • r, d⟫ ≤ stab_lam * ⟪d, d⟫ + norm2 (t • r)
  have h0 := H (-(band_par 0)⁻¹) _ (((neg hb.1).add (hx.1.smul (1 + sos_eta))).add (neg ((legs_clip (Z * x)).smul 3))) (by simp [hx.2, hb])
  --> h0 : 3 * ⟪(chain 2).alg (2 * eng_K 0) * d, d⟫ + 2 * ⟪-(band_par 0)⁻¹ • (-b + (1 + sos_eta) • x + -(3 • clip ((chain 2).alg (2 * eng_K 0) * x))), d⟫ ≤ stab_lam * ⟪d, d⟫ + norm2 (-(band_par 0)⁻¹ • (-b + (1 + sos_eta) • x + -(3 • clip ((chain 2).alg (2 * eng_K 0) * x))))
  have h1 (t) := H t _ (l.add (neg hc.1)) (by simp [m, hc])
  --> h1 : ∀ (t : ℝ), 3 * ⟪(chain 2).alg (2 * eng_K 0) * d, d⟫ + 2 * ⟪t • (Up res' + -c), d⟫ ≤ stab_lam * ⟪d, d⟫ + norm2 (t • (Up res' + -c))
  have n (t : ℝ) (a) : norm2 (t • a) = t ^ 2 * norm2 a := by obtain ⟨D, e⟩ := h.norm2_eq; simp [e, bil]; /-> he : mass e✝.coeff = 0;  D : Tw Fld (2 * eng_K 0) → Tw Fld (2 * eng_K 0) → ℝ;  e : ∀ (a : Alg (2 * eng_K 0)), norm2 a = bil D a.coeff a.coeff  ⊢ t * (t * avg a.coeff fun a_1 => avg a.coeff fun b => D a_1 b) = t ^ 2 * avg a.coeff fun a_1 => avg a.coeff fun b => D a_1 b -/ ring
  have z {b} (l : Legs SignType.cast b) : ⟪clip (Z * x), b⟫ = ⟪Z * x, b⟫ := l.flip.I_clip _
  have s : ⟪Z * d, x⟫ = ⟪Z * x, d⟫ := by rw [ip, ip, hx.2.2, hd.2.2, mul_right_comm]
  rw [← sub_nonneg] at θ
  --> θ : 0 ≤ 1 - (band_par 0 + band_par 1)
  linear_combination (norm := skip) band_par 0 * h0 + band_par 1 * h1 (t / band_par 1) + (1 - (band_par 0 + band_par 1)) * h1 0 + t ^ 2 / band_par 1 * h.rest +
    sq g3 (t • Up (res - res')) (by simp [m, res, -map_mul]) + sq (sub_pos.2 lam) ((-1 : ℝ) • e) (by simpa) +
    mul_le_mul_of_nonneg_left (((fits_dbl (z := eng_y 0) (y := eng_Y) fun _ _ => rfl).ip ..).trans_le (sqrt_le_iff.1 (h.eng.dw.trans dw)).2) (div_nonneg (sq_nonneg t) g3.le)
  simp only [bound, slack, band_form, band_self, n, map_sub, mul_add Z, ip_lin, ip_smul, ip_comm x (clip _), z hx.1, z hd.1, s, ip_comm d, ht,
    show ∀ a, ⟪-a, d⟫ = -⟪a, d⟫ by simp [ip]]
  exact le_of_eq (by generalize (_ - _ : ℝ)⁻¹ = g; /-> g : ℝ  ⊢ (long) -/ field)

/-- The hypothesis of `Eng.Ok.even`. -/
theorem stable (H : Stab.EvenOff (chain 3) eng_Y stab_om stab_dn_ stab_dc_ (chain 2) K stab_nb stab_birth stab_lam)
    (d : Alg K) (l : Legs SignType.cast d) (m : mass d.coeff = 0) (c : conj d = d) :
    3 * I eng_Y (Z * d * d) + eng_gamma * I eng_Y (Up res * d) ^ 2 ≤ (1 + sos_eta) * I eng_Y (d * d) := by
  have t := (of_test h.ok).1.1 2 (by decide); have : 0 < band_N := Nat.succ_pos _; have := Quad.ratio_pos (of_test h.ok).1.2.2.2.1.2
  --> t : 0 < band_par 2;  this : 0 < band_size 1
  have x (r v) : trial 0 r v ∈ evens K := and_assoc.1 ⟨h.legs, Jet.conj_vec (J := jet (coef v) 0) (h.idle 0).2.1 (even two_pos.ne)⟩
  suffices 0 ≤ slack d by simpa [slack, ip, c]
  refine lehmann (κ := births) (by rw [Fintype.card_coe]; simp [births, band_N]) (evens K) (fun p => ⟨⟨(avg ·.coeff (bad p)), by simp⟩, by simp⟩) x
    (dotProductBilin ℝ ℝ (band_mix 0 ·)) (⟪Up res, ·⟫) slack (fun _ _ => by simp [slack, ip_smul]; ring) (fun r => ?_) h.lim_bound (by positivity) h.pos
    (fun v d hd o => ⟨_, lim_eq ((h.orth (v - (eng_gamma * coef v 0) • fixed) (o ⟨·, ·⟩)).const_mul 2), fun r (e : _ = coef v 0) => ?_⟩) ⟨l, m, c⟩
  --> r : List ℕ × List ℕ
  --> ⊢ Quad fun v => bound ((trial 0 r.1) v) ((trial 2 r.1) v) ((trial 2 r.1) fixed) ((trial 2 r.1) (v - (eng_gamma * coef v 0) • fixed) - (trial 2 r.2) (v - (eng_gamma * coef v 0) • fixed)) (coef v 0)
  · obtain ⟨D, e⟩ := h.norm2_eq
    --> D : Tw Fld (2 * eng_K 0) → Tw Fld (2 * eng_K 0) → ℝ
    --> e : ∀ (a : Alg (2 * eng_K 0)), norm2 a = bil D a.coeff a.coeff
    simp only [bound, band_form, e]
    repeat' with_reducible first | apply Quad.sub | apply Quad.add | apply Quad.smul
    --> ⊢ Quad fun c => ⟪(trial 0 r.1) c, (trial 0 r.1) c⟫
    all_goals (with_reducible first | refine .of (ip eng_Y) ?_ | refine .of (bil D) ?_ | refine .of HMul.hMul ?_); constructor <;> intros <;>
      simp only [show ∀ v, coef v 0 = dotProductBilin ℝ ℝ (band_mix 0 ·.1) v from fun _ => rfl, map_add, map_sub, map_smul, mul_add, mul_smul_comm, ip_lin, ip_smul] <;>
      first | ring1 | simp [bil]; ring1
  --> l : Legs SignType.cast d✝;  m : mass d✝.coeff = 0;  c : conj d✝ = d✝;  v : Fin band_N → ℝ
  --> hd : d ∈ evens (2 * eng_K 0)
  --> o : ∀ (i : ↥births), { toFun := fun x => avg x.coeff (bad ↑i), map_add' := ⋯, map_smul' := ⋯ } d = 0
  --> r : List ℕ × List ℕ;  e : ⟪Up res, (trial 0 r.1) v + d⟫ = coef v 0
  --> ⊢ bound ((trial 0 r.1) v) ((trial 2 r.1) v) ((trial 2 r.1) fixed) ((trial 2 r.1) (v - (eng_gamma * coef v 0) • fixed) - (trial 2 r.2) (v - (eng_gamma * coef v 0) • fixed)) (coef v 0) + 2 * ⟪d, (trial 2 r.2) (v - (eng_gamma * coef v 0) • fixed)⟫ ≤ slack ((trial 0 r.1) v + d)
  refine le_of_eq_of_le ?_ (h.bound_le (b := trial 2 r.1 v) (c := trial 2 r.1 fixed) (e := (trial 2 r.1 - trial 2 r.2) (v - (eng_gamma * coef v 0) • fixed))
    (x ..) hd h.legs h.legs (by simp [h.legs (j := 2)]) fun r l m => ?_)
  --> ⊢ … = bound ((trial 0 r.1) v) ((trial 2 r.1) v) ((trial 2 r.1) fixed) ((trial 2 r.1 - trial 2 r.2) (v - (eng_gamma * coef v 0) • fixed)) ⟪Up res, (trial 0 r.1) v + d⟫ + 2 * ⟪d, (trial 2 r.1) v - (eng_gamma * ⟪Up res, (trial 0 r.1) v + d⟫) • (trial 2 r.1) fixed - (trial 2 r.1 - trial 2 r.2) (v - (eng_gamma * coef v 0) • fixed)⟫
  · rw [e, ← map_smul, ← map_sub, LinearMap.sub_apply, sub_sub_cancel]
  --> e : ⟪Up res, (trial 0 r✝.1) v + d⟫ = coef v 0;  r : Alg (2 * eng_K 0);  l : Legs SignType.cast r
  --> m : mass r.coeff = 0
  --> ⊢ 3 * ⟪(chain 2).alg (2 * eng_K 0) * d, d⟫ + 2 * ⟪r, d⟫ ≤ stab_lam * ⟪d, d⟫ + norm2 r
  · simpa only [ip, hd.2.2, norm2, add_assoc] using H d hd.1 hd.2.1 hd.2.2 (fun k hk i hi => o ⟨⟨k, i⟩, by simp [births, hk, hi]⟩) r l m

end Ok

end
end CS.Band

end

section -- Eng.Plan




end

section -- Eng.Even




/-! (E), from the assertions that eng/ship.py writes. -/

namespace CS.Eng
open Finset Numerics Chance MeasureTheory

theorem even_of (ok : eng_ok = 1) (b : Ok → 1 / 10 ^ 9 < law.real {d | ∀ i < 9, band_task d i = 1} → Band.Ok) (s : Stab.Ok)
    (c : ∀ n < 45, n < 4 ∨ ∑ p ∈ range 7, ∑ l ∈ range 48, ∑ i ∈ range 16, (if plan_task p l i = n then 1 else 0) ≠ 0 ∨
      n < 36 ∧ ∑ t ∈ range stab_T, (if plan_late t = n then 1 else 0) ≠ 0) (z : ∀ t < stab_T, plan_late t < 4 ∨ eng_task (plan_late t) = 1)
    (p : 1 / 10 ^ 9 < law.real {d | (∀ p < 7, ∀ l < 48, ∀ i < 16, plan_run d (plan_task p l i) = 1) ∧ True}) :
    Ok ∧ ∀ d : Red.Alg (2 * eng_K 0), Red.Legs SignType.cast d → Trial.mass d.coeff = 0 → Red.conj d = d →
      3 * Red.I eng_Y ((chain 2).alg _ * d * d) + eng_gamma * Red.I eng_Y ((Red.dbl _).alg res * d) ^ 2 ≤ (1 + sos_eta) * Red.I eng_Y (d * d) := by
  replace p : _ < law.real {d | ∀ n < 45, plan_run d n = 1} := p.trans_le (measureReal_mono fun d H n hn => (c n hn).elim (if_pos ·) fun e => by
    --> d : Draw;  H : d ∈ {d | (∀ p < 7, ∀ l < 48, ∀ i < 16, plan_run d (plan_task p l i) = 1) ∧ True}
    --> n : ℕ;  hn : n < 45
    --> e : (∑ p ∈ range 7, ∑ l ∈ range 48, ∑ i ∈ range 16, if plan_task p l i = n then 1 else 0) ≠ 0 ∨ n < 36 ∧ (∑ t ∈ range stab_T, if plan_late t = n then 1 else 0) ≠ 0
    --> ⊢ plan_run d n = 1
    simp at e; obtain ⟨p, hp, l, hl, i, hi, rfl⟩ | ⟨h, t, ht, rfl⟩ := e
    --> p : ℕ;  hp : p < 7;  l : ℕ;  hl : l < 48;  i : ℕ;  hi : i < 16;  hn : plan_task p l i < 45
    --> ⊢ plan_run d (plan_task p l i) = 1
    exact H.1 p hp l hl i hi
    --> t : ℕ;  ht : t < stab_T;  hn : plan_late t < 45;  h : plan_late t < 36
    --> ⊢ plan_run d (plan_late t) = 1
    rw [plan_run, if_pos h]; /-> ⊢ (if plan_late t < 4 then 1 else eng_task (plan_late t)) = 1 -/ exact ite_eq_left_iff.2 (z t ht).resolve_left)
  --> p : 1 / 10 ^ 9 < law.real {d | ∀ n < 45, plan_run d n = 1}
  obtain ⟨d, H⟩ := nonempty_of_measureReal_ne_zero (p.trans' (by norm_num)).ne'
  --> d : Draw;  H : d ∈ {d | ∀ n < 45, plan_run d n = 1}
  have h : Ok := ⟨ok, fun j hj => by rw [← H j (by omega), plan_run, if_neg hj.1.not_gt, if_pos hj.2]⟩
  refine ⟨h, (b h (p.trans_le (measureReal_mono fun d H i hi => ?_))).stable (s.even h)⟩
  --> H✝ : d✝ ∈ {d | ∀ n < 45, plan_run d n = 1};  i : ℕ;  hi : i < 9  ⊢ band_task d i = 1
  rw [← H (i + 36) (by omega), plan_run, if_neg (by omega), if_neg (by omega), Nat.add_sub_cancel]

end CS.Eng

end

section -- Eng.End




end

section -- Red.Mean


/-! Exponential means with different exponents commute up to the square of the interaction. -/

namespace CS.Red
open Real Trial
noncomputable section

variable {α β : Type} {y b c x B ε : ℝ} {f g : α → ℝ}

def psi (y x : ℝ) : ℝ := if y = 0 then x else (exp (y * x) - 1) / y

@[simp] theorem psi_zero : psi y 0 = 0 := by simp [psi]

theorem exp_eq_psi (y x) : exp (y * x) = 1 + y * psi y x := by by_cases h : y = 0 <;> simp [psi, h, mul_div_cancel₀]

theorem psi_add (y x x') : psi y (x + x') = psi y x + exp (y * x) * psi y x' := by
  by_cases h : y = 0 <;> simp [psi, h, mul_add, exp_add]; /-> h : ¬y = 0  ⊢ (rexp (y * x) * rexp (y * x') - 1) / y = (rexp (y * x) - 1) / y + rexp (y * x) * ((rexp (y * x') - 1) / y) -/ ring

theorem le_psi (hy : 0 ≤ y) (x) : x ≤ psi y x := by
  unfold psi; split_ifs; /-> h✝ : y = 0  ⊢ x ≤ x -/ rfl
  --> h✝ : ¬y = 0  ⊢ x ≤ (rexp (y * x) - 1) / y
  grw [← add_one_le_exp]; /-> ⊢ x ≤ (y * x + 1 - 1) / y -/ simp [*]

theorem psi_le (hy : 0 ≤ y) (x) : psi y x ≤ exp (y * x) * x := by
  have := (psi_add y x (-x)).ge
  --> this : psi y x + rexp (y * x) * psi y (-x) ≤ psi y (x + -x)
  grw [← le_psi hy (-x)] at this; /-> this : psi y x + rexp (y * x) * -x ≤ psi y (x + -x) -/ simpa

theorem psi_mono (hy : 0 ≤ y) : StrictMono (psi y) := fun x x' h => by
  --> ⊢ psi y x < psi y x'
  obtain ⟨d, hd, rfl⟩ := exists_pos_add_of_lt' h
  --> d : ℝ;  hd : 0 < d;  h : x < x + d  ⊢ psi y x < psi y (x + d)
  grw [psi_add, ← le_psi hy d]; /-> ⊢ psi y x < psi y x + rexp (y * x) * d -/ simp [hd, exp_pos]

theorem psi_le_psi (hc : 0 ≤ c) (h : c ≤ b) (x) : psi c x ≤ psi b x := by
  rcases h.eq_or_lt with rfl | h'; /-> h : c ≤ c  ⊢ psi c x ≤ psi c x -/ rfl
  --> h' : c < b
  have : ((b - c) * x + 1) * exp (c * x) ≤ exp (b * x) := by grw [add_one_le_exp, ← exp_add]; /-> ⊢ rexp ((b - c) * x + c * x) ≤ rexp (b * x) -/ simp [sub_mul]
  refine le_of_mul_le_mul_left ?_ (hc.trans_lt h')
  --> ⊢ b * psi c x ≤ b * psi b x
  nlinarith [psi_le hc x, exp_eq_psi b x, exp_eq_psi c x]

theorem psi_mul (hy : 0 ≤ y) (h : |x| ≤ B) : psi y x * x ≤ exp (y * B) * x ^ 2 ∧ |x| ≤ exp (y * B) * |psi y x| := by
  obtain ⟨l, u⟩ := abs_le.1 h
  --> l : -B ≤ x;  u : x ≤ B
  have e : 1 ≤ exp (y * B) := one_le_exp (mul_nonneg hy (by linarith))
  rcases le_total 0 x with s | s <;> constructor
  --> s : 0 ≤ x  ⊢ psi y x * x ≤ rexp (y * B) * x ^ 2
  · grw [psi_le hy, mul_assoc, ← sq, ← u]
  --> s : 0 ≤ x  ⊢ |x| ≤ rexp (y * B) * |psi y x|
  · grw [← e, abs_of_nonneg s, ← le_abs_self, ← le_psi hy, one_mul]
  --> s : x ≤ 0  ⊢ psi y x * x ≤ rexp (y * B) * x ^ 2
  · grw [← e]; /-> ⊢ psi y x * x ≤ 1 * x ^ 2 -/ nlinarith [le_psi hy x]
  --> s : x ≤ 0  ⊢ |x| ≤ rexp (y * B) * |psi y x|
  · grw [abs_of_nonpos s, ← neg_le.1 l, ← neg_le_abs, psi_le hy]; /-> ⊢ -x ≤ rexp (y * -x) * -(rexp (y * x) * x) -/ simp [exp_neg]

theorem psi_le_sq (hy : 0 ≤ y) (h : |x| ≤ B) : psi y x ≤ x + y * (exp (y * B) * x ^ 2) := by
  grw [← (psi_mul hy h).1]; /-> ⊢ psi y x ≤ x + y * (psi y x * x) -/ linarith [exp_eq_psi y x ▸ psi_le hy x]

theorem psi_gap (hc : 0 ≤ c) (h : c ≤ b) (hx : |x| ≤ B) : (b - c) * x ^ 2 ≤ 4 * exp (b * B) ^ 2 * (psi b x - psi c x) := by
  obtain ⟨x, rfl⟩ : ∃ t, t + t = x := ⟨_, add_halves x⟩
  --> ⊢ (b - c) * (x + x) ^ 2 ≤ 4 * rexp (b * B) ^ 2 * (psi b (x + x) - psi c (x + x))
  have h1 := sub_nonneg.2 (psi_le_psi hc h x)
  --> h1 : 0 ≤ psi b x - psi c x
  have h2 := sub_nonneg.2 h
  --> h2 : 0 ≤ b - c
  have : (b - c) * |psi b x| ^ 2 ≤ psi b (x + x) - psi c (x + x) := by
    simp only [psi_add, exp_eq_psi, sq_abs]
    --> ⊢ (b - c) * psi b x ^ 2 ≤ psi b x + (1 + b * psi b x) * psi b x - (psi c x + (1 + c * psi c x) * psi c x)
    linarith [mul_nonneg h1 (exp_eq_psi c x ▸ exp_nonneg _), mul_nonneg hc (mul_nonneg h1 h1)]
  grw [← this, ← two_mul, mul_pow, ← sq_abs x, (psi_mul (B := B) (x := x) (hc.trans h) (by grind)).2]; /-> ⊢ (b - c) * (2 ^ 2 * (rexp (b * B) * |psi b x|) ^ 2) ≤ 4 * rexp (b * B) ^ 2 * ((b - c) * |psi b x| ^ 2) -/ linarith

namespace Prob
variable (p : Prob α) (q : Prob β)

@[simps] def two (θ : Set.Icc (0 : ℝ) 1) (a b : α) : Prob α :=
  ⟨.single a θ + .single b (1 - θ), add_nonneg (Finsupp.single_nonneg.2 θ.2.1) (Finsupp.single_nonneg.2 (sub_nonneg.2 θ.2.2)), by simp⟩

abbrev half (a b : α) : Prob α := two ⟨2⁻¹, by norm_num⟩ a b

def tilt (y : ℝ) (g : α → ℝ) : Prob α := ⟨mix p.w fun a => .single a (exp (y * (g a - p.L y g))),
  mix_nonneg p.nonneg (by simp [exp_nonneg]), (mix_avg ..).trans (by simp [← exp_L])⟩

theorem tilt_avg (y g f) : avg (p.tilt y g).w f = avg p.w fun a => exp (y * (g a - p.L y g)) * f a := by simp [tilt]

theorem L_tilt (y g f) : (p.tilt y g).L y f = p.L y (fun a => f a + g a) - p.L y g := by
  by_cases h : y = 0
  --> h : y = 0
  · simp [h, tilt_avg]
  --> h : ¬y = 0
  · refine mul_left_cancel₀ h (exp_injective ?_)
    --> ⊢ rexp (y * (p.tilt y g).L y f) = rexp (y * ((p.L y fun a => f a + g a) - p.L y g))
    simp [exp_L, tilt_avg, mul_sub, exp_sub, div_mul_eq_mul_div, add_comm (f _), mul_add, exp_add]

theorem psi_L (y f) : psi y (p.L y f) = avg p.w fun a => psi y (f a) := by by_cases h : y = 0 <;> simp [psi, h, exp_L]

section
variable (hy : 0 ≤ y)
include hy

theorem exists_L_eq (a a') (h : g a ≤ f a) (h' : f a' ≤ g a') : ∃ p : Prob α, p.L y f = p.L y g := by
  simp only [← (psi_mono hy).injective.eq_iff (a := L ..), psi_L]
  --> ⊢ ∃ p, (avg p.w fun a => psi y (f a)) = avg p.w fun a => psi y (g a)
  refine (intermediate_value_univ₂ (a := 0) (b := 1) ?_ ?_ ?_ ?_).elim fun θ h => ⟨two θ a a', (h : (fun θ => avg (two θ a a').w _) θ = (fun θ => avg (two θ a a').w _) θ)⟩ <;>
    simp [(psi_mono hy).le_iff_le, h, h'] <;> fun_prop

theorem abs_L_sub (h : ∀ a, |f a - g a| ≤ ε) : |p.L y f - p.L y g| ≤ ε := by
  simp only [abs_sub_le_iff, sub_le_iff_le_add, ← L_const_add, forall_and] at h ⊢
  --> h : (∀ (x : α), f x ≤ ε + g x) ∧ ∀ (x : α), g x ≤ ε + f x
  --> ⊢ (p.L y f ≤ p.L y fun a => ε + g a) ∧ p.L y g ≤ p.L y fun a => ε + f a
  exact h.imp (p.L_mono hy) (p.L_mono hy)

theorem abs_L (h : ∀ a, |f a| ≤ B) : |p.L y f| ≤ B := by simpa using p.abs_L_sub hy (f := f) (g := fun _ => 0) (by simpa)

theorem avg_le_L (f) : avg p.w f ≤ p.L y f := by
  simpa [← psi_L] using avg_mono p.nonneg fun a => le_psi hy (f a - p.L y f)

theorem L_le (h : ∀ a, |f a| ≤ B) : p.L y f ≤ avg p.w f + y * (exp (y * B) * avg p.w (f · ^ 2)) := by
  grw [le_psi hy (L ..), psi_L, avg_mono p.nonneg fun a => psi_le_sq hy (h a)]; /-> ⊢ (avg p.w fun a => f a + y * (rexp (y * B) * f a ^ 2)) ≤ … -/ simp

theorem tilt_le (h : ∀ a, |g a| ≤ B) (hf : ∀ a, 0 ≤ f a) :
    avg (p.tilt y g).w f ≤ exp (y * (B + B)) * avg p.w f ∧ avg p.w f ≤ exp (y * (B + B)) * avg (p.tilt y g).w f := by
  have := p.abs_L hy h
  --> this : |p.L y g| ≤ B
  simp only [tilt_avg, ← avg_const_mul, ← mul_assoc, ← exp_add, ← mul_add]
  --> ⊢ ((avg p.w fun a => rexp (y * (g a - p.L y g)) * f a) ≤ avg p.w fun a => rexp (y * (B + B)) * f a) ∧ avg p.w f ≤ avg p.w fun a => rexp (y * (B + B + (g a - p.L y g))) * f a
  constructor <;> refine avg_mono p.nonneg fun a => ?_ <;> specialize h a <;> specialize hf a
  --> a : α;  hf : 0 ≤ f a;  h : |g a| ≤ B  ⊢ rexp (y * (g a - p.L y g)) * f a ≤ rexp (y * (B + B)) * f a
  · gcongr; /-> ⊢ g a - p.L y g ≤ B + B -/ grind
  --> a : α;  hf : 0 ≤ f a;  h : |g a| ≤ B  ⊢ f a ≤ rexp (y * (B + B + (g a - p.L y g))) * f a
  · exact le_mul_of_one_le_left hf (one_le_exp (mul_nonneg hy (by grind)))

theorem L_sub_le (hf : ∀ a, |f a| ≤ B) (hg : ∀ a, |g a| ≤ B) (h : ∀ a, 0 ≤ f a - g a) :
    p.L y f - p.L y g ≤ exp (y * (B + B)) * avg p.w (fun a => f a - g a) ∧
      avg p.w (fun a => f a - g a) ≤ exp (y * (B + B)) * (p.L y f - p.L y g) := by
  have e (f g : α → ℝ) := (p.tilt y g).avg_le_L hy fun a => f a - g a
  --> e : ∀ (f g : α → ℝ), (avg (p.tilt y g).w fun a => f a - g a) ≤ (p.tilt y g).L y fun a => f a - g a
  simp only [L_tilt, sub_add_cancel] at e
  --> e : ∀ (f g : α → ℝ), (avg (p.tilt y g).w fun a => f a - g a) ≤ (p.L y fun a => f a) - p.L y g
  refine ⟨le_trans ?_ (p.tilt_le hy hf h).1, by grw [(p.tilt_le hy hg h).2, e]⟩
  --> ⊢ p.L y f - p.L y g ≤ avg (p.tilt y f).w fun a => f a - g a
  simp only [avg_sub] at e ⊢; /-> e : ∀ (f g : α → ℝ), avg (p.tilt y g).w f - avg (p.tilt y g).w g ≤ (p.L y fun a => f a) - p.L y g  ⊢ p.L y f - p.L y g ≤ avg (p.tilt y f).w f - avg (p.tilt y f).w g -/ linarith [e g f]

end

theorem L_le_L (hc : 0 ≤ c) (h : c ≤ b) (f) : p.L c f ≤ p.L b f := sub_nonneg.1 <| (psi_mono (hc.trans h)).le_iff_le.1 <| by
  --> ⊢ psi b 0 ≤ psi b (p.L b f - p.L c f)
  simpa [← psi_L] using avg_mono p.nonneg fun a => psi_le_psi hc h (f a - p.L c f)

theorem var_le (hc : 0 ≤ c) (h : c ≤ b) (α B) : ∃ C > 0, ∀ (p : Prob α) (f : α → ℝ), (∀ a, |f a| ≤ B) →
    (b - c) * avg p.w (fun a => (f a - p.L c f) ^ 2) ≤ C * (p.L b f - p.L c f) := by
  refine ⟨4 * exp (b * (B + B)) ^ 2 * exp (b * (B + B)), by positivity, fun p f hf => ?_⟩
  --> p : Prob α;  f : α → ℝ;  hf : ∀ (a : α), |f a| ≤ B
  --> ⊢ … ≤ 4 * rexp (b * (B + B)) ^ 2 * rexp (b * (B + B)) * (p.L b f - p.L c f)
  have hb := hc.trans h
  --> hb : 0 ≤ b
  have bd (a) : |f a - p.L c f| ≤ B + B := by grw [abs_sub, hf, p.abs_L hc hf]
  have := sub_nonneg.2 (p.L_le_L hc h f)
  --> this : 0 ≤ p.L b f - p.L c f
  grw [← avg_const_mul, avg_mono p.nonneg fun a => psi_gap hc h (bd a)]
  --> ⊢ (avg p.w fun a => 4 * rexp (b * (B + B)) ^ 2 * (psi b (f a - p.L c f) - psi c (f a - p.L c f))) ≤ …
  simp [← psi_L, mul_assoc, exp_pos]
  --> ⊢ psi b (p.L b f - p.L c f) ≤ rexp (b * (B + B)) * (p.L b f - p.L c f)
  grw [psi_le hb, ← le_of_abs_le (p.abs_L hb bd), L_sub_const]

def comm (c b : ℝ) (f : α → β → ℝ) : ℝ := (p.L c fun s => q.L b fun t => f s t) - q.L b fun t => p.L c fun s => f s t

def JJ (f : α → β → ℝ) : ℝ :=
  avg p.w fun s' => avg q.w fun t' => avg p.w fun s => avg q.w fun t => (f s t - f s t' - (f s' t - f s' t')) ^ 2


theorem JJ_nonneg (f : α → β → ℝ) : 0 ≤ JJ p q f := by simp (maxDischargeDepth := 5) [JJ, avg_nonneg, sq_nonneg]

theorem comm_le (hc : 0 ≤ c) (h : c ≤ b) (α β) : ∃ C ≥ 0, ∀ p q (f : α → β → ℝ), (∀ s t, |f s t| ≤ 1) → comm p q c b f ≤ C * JJ p q f := by
  have hb := hc.trans h
  --> hb : 0 ≤ b
  refine ⟨b * exp (b * 4) * exp (c * (1 + 1)) * exp (b * (2 + 2)), by positivity, fun p q f hf => ?_⟩
  --> p : Prob α;  q : Prob β;  f : α → β → ℝ;  hf : ∀ (s : α) (t : β), |f s t| ≤ 1
  --> ⊢ p.comm q c b f ≤ b * rexp (b * 4) * rexp (c * (1 + 1)) * rexp (b * (2 + 2)) * p.JJ q f
  suffices H : ∀ s' t', comm p q c b f ≤ b * (exp (b * 4) * (exp (c * (1 + 1)) * avg p.w fun s => exp (b * (2 + 2)) *
      avg q.w fun t => (f s t - f s t' - (f s' t - f s' t')) ^ 2)) by
    --> H : ∀ (s' : α) (t' : β), p.comm q c b f ≤ b * (rexp (b * 4) * (rexp (c * (1 + 1)) * avg p.w fun s => rexp (b * (2 + 2)) * avg q.w fun t => (f s t - f s t' - (f s' t - f s' t')) ^ 2))
    simpa [JJ, mul_assoc] using le_avg p.nonneg fun s => le_avg q.nonneg (H s)
  intro s' t'
  --> s' : α;  t' : β
  have h2 (s t) : |f s t - f s t'| ≤ 2 := by grw [abs_sub, hf, hf]; /-> ⊢ 1 + 1 ≤ 2 -/ norm_num
  grw [← (p.tilt_le hc (hf · t') (by simp [exp_pos, avg_nonneg, sq_nonneg])).1,
    ← avg_mono (nonneg _) fun s => (q.tilt_le hb (h2 s') fun t => sq_nonneg _).1]
  --> ⊢ p.comm q c b f ≤ b * (rexp (b * 4) * avg (p.tilt c fun x => f x t').w fun s => avg (q.tilt b fun a => f s' a - f s' t').w …)
  set p' := p.tilt c _
  --> ⊢ p.comm q c b f ≤ b * (rexp (b * 4) * avg p'.w …)
  set q' := q.tilt b _
  --> ⊢ p.comm q c b f ≤ b * (rexp (b * 4) * avg p'.w fun s => avg q'.w …)
  let g (s t) := f s t - f s t' - (f s' t - f s' t')
  have e : comm p q c b f = comm p' q' c b g := by
    have (x a b : ℝ) : x - a - b + a = x - b := by ring
    simp [comm, p', q', ↓L_tilt, g, this]; /-> ⊢ ((p.L c fun s => q.L b fun t => f s t) - q.L b fun t => p.L c fun s => f s t) = ((p.L c fun a => q.L b (f a)) - (q.L b (f s') - f s' t') - p.L c fun x => f x t') - (((q.L b fun t => p.L c fun s => f s t) - p.L c fun x => f x t') - (q.L b (f s') - f s' t')) -/ ring
  have u := (p'.bind fun s => q'.map (s, ·)).L_le hb (f := fun x => g x.1 x.2) (B := 4) fun x => by grw [abs_sub, h2, h2]; /-> x : α × β  ⊢ 2 + 2 ≤ 4 -/ norm_num
  --> u : ((p'.bind fun s => map (fun x => (s, x)) q').L b fun x => g x.1 x.2) ≤ (avg (p'.bind fun s => map (fun x => (s, x)) q').w fun x => g x.1 x.2) + b * (rexp (b * 4) * avg (p'.bind fun s => map (fun x => (s, x)) q').w fun x => g x.1 x.2 ^ 2)
  simp only [L_bind, L_map, bind_w, map_w, mix_avg, mapDomain_avg] at u
  --> u : (p'.L b fun a => q'.L b fun a_1 => g a a_1) ≤ (avg p'.w fun a => avg q'.w fun a_1 => g a a_1) + b * (rexp (b * 4) * avg p'.w fun a => avg q'.w fun a_1 => g a a_1 ^ 2)
  grw [e, comm, p'.L_le_L hc h, u, ← q'.avg_le_L hb, ← avg_mono q'.nonneg fun t => p'.avg_le_L hc (g · t), avg_comm q'.w, add_sub_cancel_left]

theorem JJ_le (hc : 0 ≤ c) (h : c ≤ b) (α β) : ∃ C > 0, ∀ p q (f : α → β → ℝ), (∀ s t, |f s t| ≤ 1) →
    (b - c) * JJ p q f ≤ C * comm p q c b f := by
  have hb := hc.trans h
  --> hb : 0 ≤ b
  have := sub_nonneg.2 h
  --> this : 0 ≤ b - c
  obtain ⟨C, C0, hC⟩ := var_le hc h β 2
  --> C : ℝ;  C0 : C > 0
  --> hC : ∀ (p : Prob β) (f : β → ℝ), (∀ (a : β), |f a| ≤ 2) → ((b - c) * avg p.w fun a => (f a - p.L c f) ^ 2) ≤ C * (p.L b f - p.L c f)
  refine ⟨16 * exp (b * (1 + 1)) * C * exp (c * (2 + 2)), by positivity, fun p q f hf => ?_⟩
  --> p : Prob α;  q : Prob β;  f : α → β → ℝ;  hf : ∀ (s : α) (t : β), |f s t| ≤ 1
  --> ⊢ (b - c) * p.JJ q f ≤ 16 * rexp (b * (1 + 1)) * C * rexp (c * (2 + 2)) * p.comm q c b f
  let g (s t) := f s t - p.L c (f · t)
  have h1 (t) := p.abs_L hc (hf · t)
  --> h1 : ∀ (t : β), |p.L c fun x => f x t| ≤ 1
  have h2 (s t) : |g s t| ≤ 2 := by grw [abs_sub, hf, h1]; norm_num
  let q' := q.tilt b fun t => p.L c (f · t)
  let d (s t) := g s t - q'.L c (g s)
  have e : comm p q c b f = p.L c (q'.L b <| g ·) - p.L c (q'.L c <| g ·) := by
    rw [L_comm p q' c g]; /-> ⊢ p.comm q c b f = (p.L c fun x => q'.L b (g x)) - q'.L c fun b => p.L c fun a => g a b -/ simp [comm, q', g, L_tilt]
  have j (s' t' s t) : (f s t - f s t' - (f s' t - f s' t')) ^ 2 ≤ 4 * (d s t ^ 2 + d s t' ^ 2 + d s' t ^ 2 + d s' t' ^ 2) := by
    have (x y : ℝ) : (x - y) ^ 2 ≤ 2 * (x ^ 2 + y ^ 2) := by linarith [sq_nonneg (x + y)]
    grw [show f s t - f s t' - (f s' t - f s' t') = d s t - d s t' - (d s' t - d s' t') by simp only [d, g]; ring, this, this (d s t), this (d s' t)]; /-> ⊢ 2 * (2 * (d s t ^ 2 + d s t' ^ 2) + 2 * (d s' t ^ 2 + d s' t' ^ 2)) ≤ … -/ linarith
  have j : JJ p q f ≤ _ := avg_mono p.nonneg fun s' => avg_mono q.nonneg fun t' => avg_mono p.nonneg fun s => avg_mono q.nonneg (j s' t' s)
  --> j : p.JJ q f ≤ avg p.w fun s' => avg q.w fun t' => avg p.w fun s => avg q.w fun a => 4 * (d s a ^ 2 + d s t' ^ 2 + d s' a ^ 2 + d s' t' ^ 2)
  have v (s) : (b - c) * avg q.w (d s · ^ 2) ≤ exp (b * (1 + 1)) * (C * (q'.L b (g s) - q'.L c (g s))) := by
    grw [(q.tilt_le hb h1 fun _ => sq_nonneg _).2, ← hC _ _ (h2 s), mul_left_comm]
  have v := avg_mono p.nonneg v
  --> v : (avg p.w fun a => (b - c) * avg q.w fun x => d a x ^ 2) ≤ avg p.w fun a => rexp (b * (1 + 1)) * (C * (q'.L b (g a) - q'.L c (g a)))
  simp only [avg_const_mul, avg_add, avg_const, mass, avg_comm q.w p.w] at j v
  --> j : p.JJ q f ≤ 4 * (1 * (1 * avg p.w fun a => avg q.w fun a_1 => d a a_1 ^ 2) + 1 * (1 * avg p.w fun a => avg q.w fun a_1 => d a a_1 ^ 2) + 1 * (1 * avg p.w fun a => avg q.w fun a_1 => d a a_1 ^ 2) + 1 * (1 * avg p.w fun a => avg q.w fun a_1 => d a a_1 ^ 2))
  --> v : ((b - c) * avg p.w fun a => avg q.w fun x => d a x ^ 2) ≤ rexp (b * (1 + 1)) * (C * avg p.w fun a => q'.L b (g a) - q'.L c (g a))
  grw [j, e, mul_assoc, ← (p.L_sub_le hc (q'.abs_L hb <| h2 ·) (q'.abs_L hc <| h2 ·) fun s => sub_nonneg.2 (q'.L_le_L hc h _)).2]
  --> ⊢ (b - c) * (4 * (1 * (1 * avg p.w fun a => avg q.w fun a_1 => d a a_1 ^ 2) + 1 * (1 * avg p.w fun a => avg q.w fun a_1 => d a a_1 ^ 2) + 1 * (1 * avg p.w fun a => avg q.w fun a_1 => d a a_1 ^ 2) + 1 * (1 * avg p.w fun a => avg q.w fun a_1 => d a a_1 ^ 2))) ≤ 16 * rexp (b * (1 + 1)) * C * avg p.w fun a => q'.L b (g a) - q'.L c (g a)
  linarith

theorem JJ_le_comm (hc : 0 ≤ c) (h : c < b) (α β) : ∃ C ≥ 0, ∀ p q (f : α → β → ℝ), (∀ s t, |f s t| ≤ 1) → JJ p q f ≤ C * comm p q c b f := by
  obtain ⟨C, C0, hC⟩ := JJ_le hc h.le α β
  --> C : ℝ;  C0 : C > 0
  --> hC : ∀ (p : Prob α) (q : Prob β) (f : α → β → ℝ), (∀ (s : α) (t : β), |f s t| ≤ 1) → (b - c) * p.JJ q f ≤ C * p.comm q c b f
  have := sub_pos.2 h
  --> this : 0 < b - c
  exact ⟨(b - c)⁻¹ * C, by positivity, by simpa only [mul_assoc, le_inv_mul_iff₀ this]⟩

theorem comm_nonneg (hc : 0 ≤ c) (h : c ≤ b) {f : α → β → ℝ} (hf : ∀ s t, |f s t| ≤ 1) : 0 ≤ comm p q c b f :=
  have ⟨_, C0, hC⟩ := JJ_le hc h α β
  nonneg_of_mul_nonneg_right ((mul_nonneg (sub_nonneg.2 h) (JJ_nonneg ..)).trans (hC p q f hf)) C0

end Prob
end
end CS.Red

end

section -- Low.Trial.Stable



/-! A finite substitute for positive stable laws: `(E c^r)^m` is nearly a mixture of the `(E' c)^(r m)`.
First approximate it by a Bernstein function, using the binomial series, and then average over scales. -/

set_option maxHeartbeats 200000

namespace CS.Trial
open Real Finset

variable {k : ℕ} {q m M M' δ : ℝ} {F G f : (Tr k → ℝ) → ℝ} {X : Set (Tr k → ℝ)}

/-- Laplace transforms of finitely supported measures of mass at most `M`. -/
inductive Lap : ℝ → ((Tr k → ℝ) → ℝ) → Prop
  | atom {w M s : _} : 0 ≤ w → w ≤ M → 0 ≤ s → Lap M fun c => w * exp (-avg s c)
  | add {M M' F G : _} : Lap M F → Lap M' G → Lap (M + M') fun c => F c + G c

theorem Lap.const (h0 : 0 ≤ M) (h1 : M ≤ M') : Lap M' fun _ : Tr k → ℝ => M := by
  simpa using Lap.atom (k := k) h0 h1 le_rfl

theorem Lap.mul (h : Lap M F) (h' : Lap M' G) : Lap (M * M') fun c => F c * G c := by
  induction h with
  --> a✝¹ : Lap M✝ F✝;  a✝ : Lap M'✝ G✝;  a : Lap (M✝ * M') fun c => F✝ c * G c
  --> b : Lap (M'✝ * M') fun c => G✝ c * G c
  --> ⊢ Lap ((M✝ + M'✝) * M') fun c => (fun c => F✝ c + G✝ c) c * G c
  | add _ _ a b => simpa only [add_mul] using a.add b
  | atom a b c =>
    --> s✝ : Tr k →₀ ℝ;  a : 0 ≤ w✝;  b : w✝ ≤ M✝;  c : 0 ≤ s✝
    --> ⊢ Lap (M✝ * M') fun c => (fun c => w✝ * rexp (-avg s✝ c)) c * G c
    induction h' with
    --> b✝ : w✝ ≤ M✝¹;  a✝¹ : Lap M✝ F✝;  a✝ : Lap M'✝ G✝
    --> a : Lap (M✝¹ * M✝) fun c => (fun c => w✝ * rexp (-avg s✝ c)) c * F✝ c
    --> b : Lap (M✝¹ * M'✝) fun c => (fun c => w✝ * rexp (-avg s✝ c)) c * G✝ c
    --> ⊢ Lap (M✝¹ * (M✝ + M'✝)) fun c => (fun c => w✝ * rexp (-avg s✝ c)) c * (fun c => F✝ c + G✝ c) c
    | add _ _ a b => simpa only [mul_add] using a.add b
    | atom a' b' c' =>
      --> a : 0 ≤ w✝¹;  b : w✝¹ ≤ M✝¹;  c : 0 ≤ s✝¹;  a' : 0 ≤ w✝;  b' : w✝ ≤ M✝;  c' : 0 ≤ s✝
      --> ⊢ Lap (M✝¹ * M✝) fun c => (fun c => w✝¹ * rexp (-avg s✝¹ c)) c * (fun c => w✝ * rexp (-avg s✝ c)) c
      simpa only [add_avg, neg_add, exp_add, mul_mul_mul_comm] using
        Lap.atom (mul_nonneg a a') (mul_le_mul b b' a' (a.trans b)) (add_nonneg c c')

theorem Lap.sum {ι} (s : Finset ι) {w : ι → ℝ} {F : ι → (Tr k → ℝ) → ℝ} (h0 : ∀ i, 0 ≤ w i)
    (h1 : ∑ i ∈ s, w i ≤ M) (h : ∀ i, Lap 1 (F i)) : Lap M fun c => ∑ i ∈ s, w i * F i c := by
  induction s using cons_induction generalizing M with
  --> h1 : ∑ i ∈ ∅, w i ≤ M  ⊢ Lap M fun c => ∑ i ∈ ∅, w i * F i c
  | empty => exact .const le_rfl h1
  | cons i s hi ih =>
    --> i : ι;  hi : i ∉ s;  ih : ∀ {M : ℝ}, ∑ i ∈ s, w i ≤ M → Lap M fun c => ∑ i ∈ s, w i * F i c
    --> h1 : ∑ i ∈ cons i s hi, w i ≤ M  ⊢ Lap M fun c => ∑ i ∈ cons i s hi, w i * F i c
    rw [sum_cons, ← le_sub_iff_add_le'] at h1
    --> h1 : ∑ x ∈ s, w x ≤ M - w i
    simpa using ((Lap.const (h0 i) le_rfl).mul (h i)).add (ih h1)

theorem Lap.pow (h : Lap 1 F) : ∀ n : ℕ, Lap 1 (F · ^ n)
  | 0 => .const zero_le_one le_rfl
  | n + 1 => by simpa [pow_succ] using (h.pow n).mul h

def Approx (X : Set (Tr k → ℝ)) (q : ℝ) (f : (Tr k → ℝ) → ℝ) : Prop :=
  ∃ F τ, Lap 1 F ∧ 0 ≤ τ ∧ τ < 1 ∧ ∀ c ∈ X, 0 ≤ F c ∧ F c ≤ τ ∧ f c ≤ q * (1 - F c) ∧ 1 - F c ≤ q * f c

theorem Approx.rpow {Q : ℝ} (h : Approx X Q f) (hQ : 1 ≤ Q) (hq : 1 < q) (h0 : 0 < m) (h1 : m ≤ 1) :
    Approx X (q * Q) (f · ^ m) := by
  obtain ⟨F, τ, hF, τ0, τ1, h⟩ := h
  --> F : (Tr k → ℝ) → ℝ;  τ : ℝ;  hF : Lap 1 F;  τ0 : 0 ≤ τ;  τ1 : τ < 1
  --> h : ∀ c ∈ X, 0 ≤ F c ∧ F c ≤ τ ∧ f c ≤ Q * (1 - F c) ∧ 1 - F c ≤ Q * f c
  have s0 := sib_nonneg h0.le h1
  --> s0 : ∀ (n : ℕ), 0 ≤ sib m n
  have hs {t} (a : 0 ≤ t) (b : t < 1) := hasSum_sib m ((abs_of_nonneg a).trans_lt b)
  --> hs : ∀ {t : ℝ}, 0 ≤ t → t < 1 → HasSum (fun n => sib m n * t ^ (n + 1)) (1 - (1 - t) ^ m)
  have p0 := rpow_pos_of_pos (sub_pos.2 τ1) m
  --> p0 : 0 < (1 - τ) ^ m
  obtain ⟨n, hn⟩ := ((hs τ0 τ1).tendsto_sum_nat.eventually_const_lt (sub_lt_self _ (mul_pos (sub_pos.2 hq) p0))).exists
  --> n : ℕ;  hn : 1 - (1 - τ) ^ m - (q - 1) * (1 - τ) ^ m < ∑ i ∈ range n, sib m i * τ ^ (i + 1)
  refine ⟨_, 1 - (1 - τ) ^ m, .sum _ s0 (sum_sib_le h0 h1 n) fun i => hF.pow (i + 1),
    sub_nonneg.2 (rpow_le_one (by linarith) (by linarith) h0.le), by linarith, fun c hc => ?_⟩
  --> c : Tr k → ℝ;  hc : c ∈ X
  --> ⊢ 0 ≤ ∑ i ∈ range n, sib m i * F c ^ (i + 1) ∧ ∑ i ∈ range n, sib m i * F c ^ (i + 1) ≤ 1 - (1 - τ) ^ m ∧ (fun x => f x ^ m) c ≤ q * Q * (1 - ∑ i ∈ range n, sib m i * F c ^ (i + 1)) ∧ 1 - ∑ i ∈ range n, sib m i * F c ^ (i + 1) ≤ q * Q * (fun x => f x ^ m) c
  obtain ⟨a, b, l, u⟩ := h c hc
  --> a : 0 ≤ F c;  b : F c ≤ τ;  l : f c ≤ Q * (1 - F c);  u : 1 - F c ≤ Q * f c
  have t0 (i) := mul_nonneg (s0 i) (pow_nonneg a (i + 1))
  --> t0 : ∀ (i : ℕ), 0 ≤ sib m i * F c ^ (i + 1)
  have t1 := sum_le_hasSum (range n) (fun i _ => t0 i) (hs a (b.trans_lt τ1))
  --> t1 : ∑ i ∈ range n, sib m i * F c ^ (i + 1) ≤ 1 - (1 - F c) ^ m
  have t2 := hasSum_le (fun i => by gcongr; apply s0) ((hasSum_nat_add_iff' n).2 (hs a (b.trans_lt τ1)))
    ((hasSum_nat_add_iff' n).2 (hs τ0 τ1))
  --> t2 : 1 - (1 - F c) ^ m - ∑ i ∈ range n, sib m i * F c ^ (i + 1) ≤ 1 - (1 - τ) ^ m - ∑ i ∈ range n, sib m i * τ ^ (i + 1)
  have t3 : (1 - τ) ^ m ≤ (1 - F c) ^ m := rpow_le_rpow (by linarith) (by linarith) h0.le
  dsimp only
  --> ⊢ … ∧ … ∧ f c ^ m ≤ … ∧ … ≤ q * Q * f c ^ m
  refine ⟨sum_nonneg fun i _ => t0 i, by linarith, ?_, ?_⟩
  --> ⊢ f c ^ m ≤ q * Q * (1 - ∑ i ∈ range n, sib m i * F c ^ (i + 1))
  · grw [rpow_le_mul_rpow hQ h0 h1 (by nlinarith) l]
    --> ⊢ Q * (1 - F c) ^ m ≤ q * Q * (1 - ∑ i ∈ range n, sib m i * F c ^ (i + 1))
    exact mul_le_mul (by nlinarith) (by linarith) (by linarith) (by positivity)
  --> ⊢ 1 - ∑ i ∈ range n, sib m i * F c ^ (i + 1) ≤ q * Q * f c ^ m
  · grw [mul_assoc, ← rpow_le_mul_rpow hQ h0 h1 (by linarith) u]
    --> ⊢ 1 - ∑ i ∈ range n, sib m i * F c ^ (i + 1) ≤ q * (1 - F c) ^ m
    nlinarith

theorem approx_avg (p : Tr (k + 1)) {f : Tr k → (Tr k → ℝ) → ℝ} (h : ∀ a, Approx X q (f a)) :
    Approx X q fun c => avg p.law (f · c) := by
  choose F τ hF τ0 τ1 h using h
  --> F : Tr k → (Tr k → ℝ) → ℝ;  τ : Tr k → ℝ;  hF : ∀ (a : Tr k), Lap 1 (F a);  τ0 : ∀ (a : Tr k), 0 ≤ τ a
  --> τ1 : ∀ (a : Tr k), τ a < 1
  --> h : ∀ (a : Tr k), ∀ c ∈ X, 0 ≤ F a c ∧ F a c ≤ τ a ∧ f a c ≤ q * (1 - F a c) ∧ 1 - F a c ≤ q * f a c
  have p0 := p.law_nonneg
  --> p0 : 0 ≤ p.law
  have p1 := p.mass_law
  --> p1 : mass p.law = 1
  simp only [mass, avg_eq_sum, mul_one] at p1
  --> p1 : ∑ x ∈ p.law.support, p.law x = 1
  refine ⟨fun c => avg p.law (F · c), _, .sum _ p0 p1.le hF,
    avg_nonneg p0 τ0, by simpa using p.avg_pos fun a => sub_pos.2 (τ1 a), fun c hc => ?_⟩
  --> c : Tr k → ℝ;  hc : c ∈ X
  --> ⊢ 0 ≤ (fun c => avg p.law fun x => F x c) c ∧ (fun c => avg p.law fun x => F x c) c ≤ avg p.law τ ∧ (fun c => avg p.law fun x => f x c) c ≤ q * (1 - (fun c => avg p.law fun x => F x c) c) ∧ 1 - (fun c => avg p.law fun x => F x c) c ≤ q * (fun c => avg p.law fun x => f x c) c
  choose a b l u using (h · c hc)
  --> a : ∀ (x : Tr k), 0 ≤ F x c;  b : ∀ (x : Tr k), F x c ≤ τ x
  --> l : ∀ (x : Tr k), f x c ≤ q * (1 - F x c);  u : ∀ (x : Tr k), 1 - F x c ≤ q * f x c
  exact ⟨avg_nonneg p0 a, avg_mono p0 b, by simpa using avg_mono p0 l, by simpa using avg_mono p0 u⟩

theorem approx_eval (hδ : 0 < δ) (a : Tr k) : Approx {c | ∀ a, δ ≤ c a ∧ c a ≤ q - 1} q (· a) := by
  refine ⟨fun c => exp (-c a), exp (-δ), by simpa using Lap.atom (s := .single a 1) zero_le_one le_rfl (by simp),
    exp_nonneg _, by simpa, fun c hc => ?_⟩
  --> c : Tr k → ℝ;  hc : c ∈ {c | ∀ (a : Tr k), δ ≤ c a ∧ c a ≤ q - 1}
  --> ⊢ 0 ≤ (fun c => rexp (-c a)) c ∧ (fun c => rexp (-c a)) c ≤ rexp (-δ) ∧ (fun x => x a) c ≤ q * (1 - (fun c => rexp (-c a)) c) ∧ 1 - (fun c => rexp (-c a)) c ≤ q * (fun x => x a) c
  obtain ⟨h1, h2⟩ := hc a
  --> h1 : δ ≤ c a;  h2 : c a ≤ q - 1
  have h3 : exp (-c a) ≤ 1 := by simp; /-> ⊢ 0 ≤ c a -/ linarith
  have h4 : (c a + 1) * exp (-c a) ≤ 1 := by grw [add_one_le_exp, ← exp_add]; /-> ⊢ rexp (c a + -c a) ≤ 1 -/ simp
  exact ⟨exp_nonneg _, by simpa, by nlinarith, by nlinarith [add_one_le_exp (-c a)]⟩

theorem window_le {ψ : ℝ → ℝ} {l u : ℝ} {J : ℕ} (R : ℕ) (hq : 1 < q) (hl : 0 < l) (u0 : 0 < u) (u1 : u ≤ 1)
    (hJ : u⁻¹ < q ^ J) (h0 : ∀ x > 0, 0 ≤ ψ x) (h : ∀ x > 0, ∀ x' ≥ x, x' ≤ q * x → ψ x ≤ q * ψ x') :
    ∑ i ∈ Ico J R, ψ (l * q ^ i * u) ≤ q * ∑ i ∈ Ico 0 R, ψ (l * q ^ i) ∧
      ∑ i ∈ Ico 0 R, ψ (l * q ^ i) ≤ q * ∑ i ∈ Ico 0 (R + J), ψ (l * q ^ i * u) := by
  obtain ⟨j, j1, j2⟩ := exists_nat_pow_near ((one_le_inv₀ u0).2 u1) hq
  --> j : ℕ;  j1 : q ^ j ≤ u⁻¹;  j2 : u⁻¹ < q ^ (j + 1)
  have hj := (pow_lt_pow_iff_right₀ hq).1 (j1.trans_lt hJ)
  --> hj : j < J
  have sub {a b} (c d) (h1 : c ≤ a) (h2 : b ≤ d) : ∑ i ∈ Ico a b, ψ (l * q ^ i * u) ≤ ∑ i ∈ Ico c d, ψ (l * q ^ (i : ℕ) * u) :=
    sum_le_sum_of_subset_of_nonneg (Ico_subset_Ico h1 h2) fun _ _ _ => h0 _ (by positivity)
  rw [pow_succ] at j2
  --> j2 : u⁻¹ < q ^ j * q
  field_simp at j1 j2
  --> j1 : q ^ j * u ≤ 1;  j2 : 1 < q ^ j * u * q
  constructor
  --> ⊢ ∑ i ∈ Ico J R, ψ (l * q ^ i * u) ≤ q * ∑ i ∈ Ico 0 R, ψ (l * q ^ i)
  on_goal 1 => grw [sub (0 + j) (R + j) (by omega) (by omega)]
  on_goal 2 => grw [← @sub (0 + (j + 1)) (R + (j + 1)) 0 (R + J) (by omega) (by omega)]
  --> ⊢ ∑ i ∈ Ico (0 + j) (R + j), ψ (l * q ^ i * u) ≤ q * ∑ i ∈ Ico 0 R, ψ (l * q ^ i)
  all_goals
    rw [← sum_Ico_add, mul_sum]
    refine sum_le_sum fun i _ => h _ (by positivity) _ ?_ ?_ <;> simp only [pow_add, ge_iff_le] <;> field_simp <;> linarith

theorem Lap.ridge (h : Lap M F) {l : ℝ} {J : ℕ} (R : ℕ) (hq : 1 < q) (hl : 0 < l) (hδ : 0 < δ) (hJ : δ⁻¹ < q ^ J)
    (h0 : 0 < m) (h1 : m ≤ 1) : ∃ W : Meas (k + 1), 0 ≤ W ∧ ∀ c : Tr k → ℝ, (∀ a, δ ≤ c a ∧ c a ≤ 1) →
    ∑ i ∈ Ico J R, (M - F (l * q ^ i * c ·)) / (l * q ^ i) ^ m ≤ q * avg W (avg ·.law c ^ m) ∧
      avg W (avg ·.law c ^ m) ≤ q * ∑ i ∈ Ico 0 (R + J), (M - F (l * q ^ i * c ·)) / (l * q ^ i) ^ m := by
  induction h with
  | add _ _ a b =>
    --> a✝¹ : Lap M✝ F✝;  a✝ : Lap M'✝ G✝
    --> a : ∃ W, 0 ≤ W ∧ ∀ (c : Tr k → ℝ), (∀ (a : Tr k), δ ≤ c a ∧ c a ≤ 1) → (∑ i ∈ Ico J R, (M✝ - F✝ fun x => l * q ^ i * c x) / (l * q ^ i) ^ m ≤ q * avg W fun x => avg x.law c ^ m) ∧ (avg W fun x => avg x.law c ^ m) ≤ q * ∑ i ∈ Ico 0 (R + J), (M✝ - F✝ fun x => l * q ^ i * c x) / (l * q ^ i) ^ m
    --> b : ∃ W, 0 ≤ W ∧ ∀ (c : Tr k → ℝ), (∀ (a : Tr k), δ ≤ c a ∧ c a ≤ 1) → (∑ i ∈ Ico J R, (M'✝ - G✝ fun x => l * q ^ i * c x) / (l * q ^ i) ^ m ≤ q * avg W fun x => avg x.law c ^ m) ∧ (avg W fun x => avg x.law c ^ m) ≤ q * ∑ i ∈ Ico 0 (R + J), (M'✝ - G✝ fun x => l * q ^ i * c x) / (l * q ^ i) ^ m
    --> ⊢ ∃ W, 0 ≤ W ∧ ∀ (c : Tr k → ℝ), (∀ (a : Tr k), δ ≤ c a ∧ c a ≤ 1) → (∑ i ∈ Ico J R, (M✝ + M'✝ - (fun c => F✝ c + G✝ c) fun x => l * q ^ i * c x) / (l * q ^ i) ^ m ≤ q * avg W fun x => avg x.law c ^ m) ∧ (avg W fun x => avg x.law c ^ m) ≤ q * ∑ i ∈ Ico 0 (R + J), (M✝ + M'✝ - (fun c => F✝ c + G✝ c) fun x => l * q ^ i * c x) / (l * q ^ i) ^ m
    obtain ⟨W, hW, a⟩ := a
    --> W : Meas (k + 1);  hW : 0 ≤ W
    --> a : ∀ (c : Tr k → ℝ), (∀ (a : Tr k), δ ≤ c a ∧ c a ≤ 1) → (∑ i ∈ Ico J R, (M✝ - F✝ fun x => l * q ^ i * c x) / (l * q ^ i) ^ m ≤ q * avg W fun x => avg x.law c ^ m) ∧ (avg W fun x => avg x.law c ^ m) ≤ q * ∑ i ∈ Ico 0 (R + J), (M✝ - F✝ fun x => l * q ^ i * c x) / (l * q ^ i) ^ m
    obtain ⟨W', hW', b⟩ := b
    --> W' : Meas (k + 1);  hW' : 0 ≤ W'
    --> b : ∀ (c : Tr k → ℝ), (∀ (a : Tr k), δ ≤ c a ∧ c a ≤ 1) → (… ≤ q * avg W' fun x => avg x.law c ^ m) ∧ (avg W' fun x => avg x.law c ^ m) ≤ …
    refine ⟨_, add_nonneg hW hW', fun c hc => ?_⟩
    --> c : Tr k → ℝ;  hc : ∀ (a : Tr k), δ ≤ c a ∧ c a ≤ 1
    --> ⊢ (… ≤ q * avg (W + W') fun x => avg x.law c ^ m) ∧ (avg (W + W') fun x => avg x.law c ^ m) ≤ …
    simp only [add_sub_add_comm, add_div, sum_add_distrib, add_avg, mul_add]
    exact ⟨add_le_add (a c hc).1 (b c hc).1, add_le_add (a c hc).2 (b c hc).2⟩
  | @atom w M s w0 w1 hs =>
    --> w : ℝ;  s : Tr k →₀ ℝ;  w0 : 0 ≤ w;  w1 : w ≤ M;  hs : 0 ≤ s
    --> ⊢ ∃ W, 0 ≤ W ∧ ∀ (c : Tr k → ℝ), (∀ (a : Tr k), δ ≤ c a ∧ c a ≤ 1) → (∑ i ∈ Ico J R, (M - (fun c => w * rexp (-avg s c)) fun x => l * q ^ i * c x) / (l * q ^ i) ^ m ≤ q * avg W fun x => avg x.law c ^ m) ∧ (avg W fun x => avg x.law c ^ m) ≤ q * ∑ i ∈ Ico 0 (R + J), (M - (fun c => w * rexp (-avg s c)) fun x => l * q ^ i * c x) / (l * q ^ i) ^ m
    obtain ⟨p, e⟩ := exists_normalise hs
    --> p : Tr (k + 1);  e : s = mass s • p.law
    have t0 := mass_nonneg hs
    --> t0 : 0 ≤ mass s
    generalize mass s = t at e t0
    --> t : ℝ;  e : s = t • p.law;  t0 : 0 ≤ t
    let ψ (x) := (M - w * exp (-(x * t))) / x ^ m
    have φ0 {x} (hx : 0 < x) : 0 ≤ M - w * exp (-(x * t)) :=
      sub_nonneg.2 ((mul_le_of_le_one_right w0 (by simp; positivity)).trans w1)
    have ψ0 (x) (hx : 0 < x) : 0 ≤ ψ x := div_nonneg (φ0 hx) (by positivity)
    refine ⟨.single p (∑ i ∈ Ico 0 R, ψ (l * q ^ i)),
      Finsupp.single_nonneg.2 (sum_nonneg fun _ _ => ψ0 _ (by positivity)), fun c hc => ?_⟩
    --> c : Tr k → ℝ;  hc : ∀ (a : Tr k), δ ≤ c a ∧ c a ≤ 1
    --> ⊢ (… ≤ q * avg (fun₀ | p => ∑ i ∈ Ico 0 R, ψ (l * q ^ i)) fun x => avg x.law c ^ m) ∧ (avg (fun₀ | p => ∑ i ∈ Ico 0 R, ψ (l * q ^ i)) fun x => avg x.law c ^ m) ≤ …
    have u1 : δ ≤ avg p.law c := by simpa using le_avg p.law_nonneg fun a => (hc a).1
    have u2 : avg p.law c ≤ 1 := by simpa using avg_le p.law_nonneg fun a => (hc a).2
    have u0 := hδ.trans_le u1
    --> u0 : 0 < avg p.law c
    have e (i : ℕ) : (M - w * exp (-avg s (l * q ^ i * c ·))) / (l * q ^ i) ^ m =
        ψ (l * q ^ i * avg p.law c) * avg p.law c ^ m := by
      simp only [ψ, mul_rpow (show 0 ≤ l * q ^ i by positivity) u0.le, avg_const_mul, e, smul_avg]; /-> ⊢ (M - w * rexp (-(l * q ^ i * (t * avg p.law c)))) / (l * q ^ i) ^ m = (M - w * rexp (-(l * q ^ i * avg p.law c * t))) / ((l * q ^ i) ^ m * avg p.law c ^ m) * avg p.law c ^ m -/ field_simp
    simp only [e, ← sum_mul, single_avg, ← mul_assoc q, mul_le_mul_iff_left₀ (rpow_pos_of_pos u0 m)]
    --> ⊢ ∑ i ∈ Ico J R, ψ (l * q ^ i * avg p.law c) ≤ q * ∑ i ∈ Ico 0 R, ψ (l * q ^ i) ∧ ∑ i ∈ Ico 0 R, ψ (l * q ^ i) ≤ q * ∑ i ∈ Ico 0 (R + J), ψ (l * q ^ i * avg p.law c)
    refine window_le R hq hl u0 u2 ((inv_anti₀ hδ u1).trans_lt hJ) ψ0 fun x hx x' a b => ?_
    --> x : ℝ;  hx : x > 0;  x' : ℝ;  a : x' ≥ x;  b : x' ≤ q * x  ⊢ ψ x ≤ q * ψ x'
    have hx' := hx.trans_le a
    --> hx' : 0 < x'
    rw [← mul_div_assoc, div_le_div_iff₀ (by positivity) (by positivity), mul_comm q, mul_assoc]
    --> ⊢ (M - w * rexp (-(x * t))) * x' ^ m ≤ (M - w * rexp (-(x' * t))) * (q * x ^ m)
    exact mul_le_mul (by gcongr) (rpow_le_mul_rpow hq.le h0 h1 hx'.le b) (by positivity) (φ0 hx')

theorem exists_stable {Q r : ℝ} (hQ : 1 < Q) (hδ : 0 < δ) (r0 : 0 < r) (r1 : r ≤ 1) (m0 : 0 < m) (m1 : m ≤ 1)
    (p : Tr (k + 1)) : ∃ W : Meas (k + 1), 0 ≤ W ∧ ∀ c : Tr k → ℝ, (∀ a, δ ≤ c a ∧ c a ≤ 1) →
    avg W (avg ·.law c ^ (r * m)) ≤ avg p.law (c · ^ r) ^ m ∧
      avg p.law (c · ^ r) ^ m ≤ Q * avg W (avg ·.law c ^ (r * m)) := by
  obtain ⟨q, hq, rfl⟩ := exists_root hQ 9
  --> q : ℝ;  hq : 1 < q;  hQ : 1 < q ^ 9
  --> ⊢ ∃ W, 0 ≤ W ∧ ∀ (c : Tr k → ℝ), (∀ (a : Tr k), δ ≤ c a ∧ c a ≤ 1) → … ∧ (avg p.law fun x => c x ^ r) ^ m ≤ q ^ 9 * …
  have q1 := sub_pos.2 hq
  --> q1 : 0 < q - 1
  obtain ⟨J, hJ⟩ := pow_unbounded_of_one_lt δ⁻¹ hq
  --> J : ℕ;  hJ : δ⁻¹ < q ^ J
  obtain ⟨R, hR⟩ := exists_nat_gt (2 * J / (q - 1))
  --> R : ℕ;  hR : 2 * ↑J / (q - 1) < ↑R
  have R0 : (0 : ℝ) < R := lt_of_le_of_lt (by positivity) hR
  replace hR : ↑(R + J + J) ≤ q * R := by field_simp at hR; push_cast; /-> hR : 2 * ↑J < (q - 1) * ↑R  ⊢ ↑R + ↑J + ↑J ≤ q * ↑R -/ linarith
  obtain ⟨l, l0, hl⟩ := exists_pos_mul_lt q1 (q ^ (R + J + J))
  --> l : ℝ;  l0 : 0 < l;  hl : q ^ (R + J + J) * l < q - 1
  obtain ⟨F, _, hF, -, -, h⟩ := (approx_avg p fun a => (approx_eval (mul_pos l0 hδ) a).rpow hq.le hq r0 r1).rpow
    (by nlinarith) hq m0 m1
  --> F : (Tr k → ℝ) → ℝ;  hF : Lap 1 F
  --> h : ∀ c ∈ {c | ∀ (a : Tr k), l * δ ≤ c a ∧ c a ≤ q - 1}, 0 ≤ F c ∧ F c ≤ w✝ ∧ (fun x => (avg p.law fun x_1 => x x_1 ^ r) ^ m) c ≤ q * (q * q) * (1 - F c) ∧ 1 - F c ≤ q * (q * q) * (fun x => (avg p.law fun x_1 => x x_1 ^ r) ^ m) c
  obtain ⟨W, W0, hW⟩ := hF.ridge (R + J) hq l0 hδ hJ (mul_pos r0 m0) (mul_le_one₀ r1 m0.le m1)
  --> W : Meas (k + 1);  W0 : 0 ≤ W
  --> hW : ∀ (c : Tr k → ℝ), (∀ (a : Tr k), δ ≤ c a ∧ c a ≤ 1) → (∑ i ∈ Ico J (R + J), (1 - F fun x => l * q ^ i * c x) / (l * q ^ i) ^ (r * m) ≤ q * avg W fun x => avg x.law c ^ (r * m)) ∧ (avg W fun x => avg x.law c ^ (r * m)) ≤ q * ∑ i ∈ Ico 0 (R + J + J), (1 - F fun x => l * q ^ i * c x) / (l * q ^ i) ^ (r * m)
  refine ⟨(q ^ 5 * R)⁻¹ • W, smul_nonneg (by positivity) W0, fun c hc => ?_⟩
  --> c : Tr k → ℝ;  hc : ∀ (a : Tr k), δ ≤ c a ∧ c a ≤ 1
  --> ⊢ (avg ((q ^ 5 * ↑R)⁻¹ • W) fun x => avg x.law c ^ (r * m)) ≤ (avg p.law fun x => c x ^ r) ^ m ∧ (avg p.law fun x => c x ^ r) ^ m ≤ q ^ 9 * avg ((q ^ 5 * ↑R)⁻¹ • W) fun x => avg x.law c ^ (r * m)
  have c0 (a) := hδ.trans_le (hc a).1
  --> c0 : ∀ (a : Tr k), 0 < c a
  have f0 := p.avg_pos fun a => rpow_pos_of_pos (c0 a) r
  --> f0 : 0 < avg p.law fun a => c a ^ r
  have h (i) (hi : i < R + J + J) : avg p.law (c · ^ r) ^ m / q ^ 3 ≤ (1 - F (l * q ^ i * c ·)) / (l * q ^ i) ^ (r * m) ∧
      (1 - F (l * q ^ i * c ·)) / (l * q ^ i) ^ (r * m) ≤ q ^ 3 * avg p.law (c · ^ r) ^ m := by
    obtain ⟨-, -, a, b⟩ := h (l * q ^ i * c ·) fun a => by
      --> a : Tr k  ⊢ l * δ ≤ (fun x => l * q ^ i * c x) a ∧ (fun x => l * q ^ i * c x) a ≤ q - 1
      have := c0 a
      --> this : 0 < c a
      exact ⟨by dsimp only; grw [← hq.le, ← (hc a).1]; simp, by dsimp only; /-> ⊢ l * q ^ i * c a ≤ q - 1 -/ grw [(hc a).2, ← hl.le, mul_one, mul_comm, pow_le_pow_right₀ hq.le hi.le]⟩
    --> a : ((fun x => (avg p.law fun x_1 => x x_1 ^ r) ^ m) fun x => l * q ^ i * c x) ≤ q * (q * q) * (1 - F fun x => l * q ^ i * c x)
    --> b : (1 - F fun x => l * q ^ i * c x) ≤ q * (q * q) * (fun x => (avg p.law fun x_1 => x x_1 ^ r) ^ m) fun x => l * q ^ i * c x
    have s0 : 0 < l * q ^ i := by positivity
    generalize l * q ^ i = s at a b s0 ⊢
    --> s : ℝ
    --> a : ((fun x => (avg p.law fun x_1 => x x_1 ^ r) ^ m) fun x => s * c x) ≤ q * (q * q) * (1 - F fun x => s * c x)
    --> b : (1 - F fun x => s * c x) ≤ q * (q * q) * (fun x => (avg p.law fun x_1 => x x_1 ^ r) ^ m) fun x => s * c x
    --> s0 : 0 < s  ⊢ … ≤ (1 - F fun x => s * c x) / s ^ (r * m) ∧ (1 - F fun x => s * c x) / s ^ (r * m) ≤ …
    simp only [mul_rpow s0.le (c0 _).le, avg_const_mul, mul_rpow (rpow_nonneg s0.le r) f0.le, ← rpow_mul s0.le] at a b
    --> a : s ^ (r * m) * (avg p.law fun a => c a ^ r) ^ m ≤ q * (q * q) * (1 - F fun x => s * c x)
    --> b : (1 - F fun x => s * c x) ≤ q * (q * q) * (s ^ (r * m) * (avg p.law fun a => c a ^ r) ^ m)
    constructor <;> field_simp <;> linarith
  obtain ⟨a, b⟩ := hW c hc
  --> a : ∑ i ∈ Ico J (R + J), (1 - F fun x => l * q ^ i * c x) / (l * q ^ i) ^ (r * m) ≤ q * avg W fun x => avg x.law c ^ (r * m)
  --> b : (avg W fun x => avg x.law c ^ (r * m)) ≤ q * ∑ i ∈ Ico 0 (R + J + J), (1 - F fun x => l * q ^ i * c x) / (l * q ^ i) ^ (r * m)
  grw [← card_nsmul_le_sum _ _ _ fun i hi => (h i (by grind)).1] at a
  --> a : #(Ico J (R + J)) • ((avg p.law fun x => c x ^ r) ^ m / q ^ 3) ≤ q * avg W fun x => avg x.law c ^ (r * m)
  grw [sum_le_card_nsmul _ _ _ fun i hi => (h i (mem_Ico.1 hi).2).2] at b
  --> b : (avg W fun x => avg x.law c ^ (r * m)) ≤ q * #(Ico 0 (R + J + J)) • (q ^ 3 * (avg p.law fun x => c x ^ r) ^ m)
  simp only [Nat.card_Ico, Nat.add_sub_cancel, Nat.sub_zero, nsmul_eq_mul, smul_avg] at a b ⊢
  --> a : ↑R * ((avg p.law fun x => c x ^ r) ^ m / q ^ 3) ≤ q * avg W fun x => avg x.law c ^ (r * m)
  --> b : (avg W fun x => avg x.law c ^ (r * m)) ≤ q * (↑(R + J + J) * (q ^ 3 * (avg p.law fun x => c x ^ r) ^ m))
  --> ⊢ ((q ^ 5 * ↑R)⁻¹ * avg W fun x => avg x.law c ^ (r * m)) ≤ (avg p.law fun x => c x ^ r) ^ m ∧ (avg p.law fun x => c x ^ r) ^ m ≤ q ^ 9 * ((q ^ 5 * ↑R)⁻¹ * avg W fun x => avg x.law c ^ (r * m))
  grw [hR] at b
  --> b : (avg W fun x => avg x.law c ^ (r * m)) ≤ q * (q * ↑R * (q ^ 3 * (avg p.law fun x => c x ^ r) ^ m))
  field_simp at a
  --> a : ↑R * (avg p.law fun x => c x ^ r) ^ m ≤ q ^ 4 * avg W fun x => avg x.law c ^ (r * m)
  constructor <;> field_simp <;> linarith


end CS.Trial

end

section -- Red.Split



/-! A level with exponent `b` splits into an outer level `c ≤ b` and an inner level `a ≥ b`. -/

namespace CS.Red.Prob
open Real Trial

variable {α : Type} {a b c ε : ℝ} (p : Prob α)

theorem exists_tr : ∃ (u : Tr 2) (φ : Tr 1 → α), ∀ f, avg p.w f = avg u.law fun t => f (φ t) := by
  have := Set.Icc.infinite (zero_lt_one' ℝ)
  --> this : Infinite ↑(Set.Icc 0 1)
  have : Infinite (Tr 1) := .of_injective (fun θ => .mk _ (two θ (.ofSpin true) (.ofSpin false)).nonneg (mass _)) fun _ _ h =>
    Subtype.ext (by simpa using congrArg (fun u => avg u.law fun s => if s.spin then 1 else 0) h)
  have : Nonempty α := not_isEmpty_iff.1 fun h => by simpa using p.avg_pos (f := fun _ => 0) h.elim
  obtain ⟨ι, h⟩ := Set.countable_iff_exists_injOn.1 p.w.support.countable_toSet
  --> ι : α → ℕ;  h : Set.InjOn ι ↑p.w.support
  have h := ((Infinite.natEmbedding (Tr 1)).injective.comp_injOn h).leftInvOn_invFunOn
  --> h : Set.LeftInvOn (Function.invFunOn (⇑(Infinite.natEmbedding (Tr 1)) ∘ ι) ↑p.w.support) (⇑(Infinite.natEmbedding (Tr 1)) ∘ ι) ↑p.w.support
  generalize _ ∘ ι = ι at h
  --> h✝ : Set.InjOn ι✝ ↑p.w.support;  ι : α → Tr 1
  --> h : Set.LeftInvOn (Function.invFunOn ι ↑p.w.support) ι ↑p.w.support
  exact ⟨.mk _ (p.map ι).nonneg (mass _), Function.invFunOn ι p.w.support, fun f =>
    .trans (Finset.sum_congr rfl fun a ha => by simp [h ha]) (mapDomain_avg ..).symm⟩

def Splits (c b a ε : ℝ) : Prop := ∃ μ : Prob (Prob α), ∀ f, (∀ s, |f s| ≤ 1) → |μ.L c (·.L a f) - p.L b f| ≤ ε

theorem splits_pos (hc : 0 < c) (cb : c ≤ b) (ba : b ≤ a) (hε : 0 < ε) : p.Splits c b a ε := by
  have hb := hc.trans_le cb
  --> hb : 0 < b
  have ha := hb.trans_le ba
  --> ha : 0 < a
  obtain ⟨u, φ, hu⟩ := p.exists_tr
  --> u : Tr 2;  φ : Tr 1 → α;  hu : ∀ (f : α → ℝ), avg p.w f = avg u.law fun t => f (φ t)
  obtain ⟨W, W0, h⟩ := exists_stable (one_lt_exp_iff.2 (mul_pos hc hε)) (exp_pos (a * -2)) (div_pos hb ha) ((div_le_one ha).2 ba)
    (div_pos hc hb) ((div_le_one hb).2 cb) u
  --> W : Meas (1 + 1);  W0 : 0 ≤ W
  --> h : ∀ (c_1 : Tr 1 → ℝ), (∀ (a_1 : Tr 1), rexp (a * -2) ≤ c_1 a_1 ∧ c_1 a_1 ≤ 1) → (avg W fun x => avg x.law c_1 ^ (b / a * (c / b))) ≤ (avg u.law fun x => c_1 x ^ (b / a)) ^ (c / b) ∧ (avg u.law fun x => c_1 x ^ (b / a)) ^ (c / b) ≤ rexp (c * ε) * avg W fun x => avg x.law c_1 ^ (b / a * (c / b))
  let ξ (t : Tr 2) : Prob α := .map φ ⟨_, t.law_nonneg, t.mass_law⟩
  have e (t : Tr 2) (a) (f : α → ℝ) : (avg t.law fun s => exp (a * f (φ s))) = exp (a * (ξ t).L a f) := by simp [exp_L, ξ, -L_map]
  obtain rfl : p = ξ u := ext (by simpa [ξ])
  --> ⊢ (ξ u).Splits c b a ε
  have h (f : α → ℝ) (hf : ∀ s, -2 ≤ f s ∧ f s ≤ 0) := h (fun s => exp (a * f (φ s))) (by simp [hf, ha, mul_nonpos_iff, ha.le, -mul_neg])
  --> h : ∀ (f : α → ℝ), (∀ (s : α), -2 ≤ f s ∧ f s ≤ 0) → (avg W fun x => (avg x.law fun s => rexp (a * f (φ s))) ^ (b / a * (c / b))) ≤ (avg u.law fun x => rexp (a * f (φ x)) ^ (b / a)) ^ (c / b) ∧ (avg u.law fun x => rexp (a * f (φ x)) ^ (b / a)) ^ (c / b) ≤ rexp (c * ε) * avg W fun x => (avg x.law fun s => rexp (a * f (φ s))) ^ (b / a * (c / b))
  have e1 (x) : a * x * (b / a * (c / b)) = c * x ∧ a * x * (b / a) = b * x ∧ b * x * (c / b) = c * x := by field_simp; /-> ⊢ True ∧ True ∧ True -/ simp
  simp only [e, ← exp_mul, e1] at h
  --> h : ∀ (f : α → ℝ), (∀ (s : α), -2 ≤ f s ∧ f s ≤ 0) → (avg W fun x => rexp (c * (ξ x).L a f)) ≤ rexp (c * (ξ u).L b f) ∧ rexp (c * (ξ u).L b f) ≤ rexp (c * ε) * avg W fun x => rexp (c * (ξ x).L a f)
  have h0 := h (fun _ => 0) (by simp)
  --> h0 : (avg W fun x => rexp (c * (ξ x).L a fun x => 0)) ≤ rexp (c * (ξ u).L b fun x => 0) ∧ rexp (c * (ξ u).L b fun x => 0) ≤ rexp (c * ε) * avg W fun x => rexp (c * (ξ x).L a fun x => 0)
  obtain ⟨w, hw⟩ := exists_normalise W0
  --> w : Tr (1 + 1 + 1);  hw : W = Trial.mass W • w.law
  refine ⟨.map ξ ⟨_, w.law_nonneg, w.mass_law⟩, fun f hf => ?_⟩
  --> f : α → ℝ;  hf : ∀ (s : α), |f s| ≤ 1
  --> ⊢ |((map ξ { w := w.law, nonneg := ⋯, mass := ⋯ }).L c fun x => x.L a f) - (ξ u).L b f| ≤ ε
  have h1 := h (f · - 1) fun s => by have := hf s; /-> s : α;  this : |f s| ≤ 1  ⊢ -2 ≤ f s - 1 ∧ f s - 1 ≤ 0 -/ grind
  --> h1 : (avg W fun x => rexp (c * (ξ x).L a fun x => f x - 1)) ≤ rexp (c * (ξ u).L b fun x => f x - 1) ∧ rexp (c * (ξ u).L b fun x => f x - 1) ≤ rexp (c * ε) * avg W fun x => rexp (c * (ξ x).L a fun x => f x - 1)
  have h2 := exp_L (.map ξ ⟨_, w.law_nonneg, w.mass_law⟩) c (·.L a f - 1)
  --> h2 : rexp (c * (map ξ { w := w.law, nonneg := ⋯, mass := ⋯ }).L c fun x => x.L a f - 1) = avg (map ξ { w := w.law, nonneg := ⋯, mass := ⋯ }).w fun a_1 => rexp (c * (a_1.L a f - 1))
  rw [hw, smul_avg] at h1
  --> h1 : (Trial.mass W * avg w.law …) ≤ … ∧ … ≤ rexp (c * ε) * (Trial.mass W * avg w.law …)
  simp only [L_sub_const, map_w, mapDomain_avg, L_const, mul_zero, exp_zero, avg_const, mul_one] at h0 h1 h2
  --> h0 : Trial.mass W ≤ 1 ∧ 1 ≤ rexp (c * ε) * Trial.mass W
  --> h1 : (Trial.mass W * avg w.law fun x => rexp (c * ((ξ x).L a f - 1))) ≤ rexp (c * ((ξ u).L b f - 1)) ∧ rexp (c * ((ξ u).L b f - 1)) ≤ rexp (c * ε) * (Trial.mass W * avg w.law fun x => rexp (c * ((ξ x).L a f - 1)))
  --> h2 : rexp (c * ((… c fun a_1 => a_1.L a f) - 1)) = avg w.law fun a_1 => rexp (c * ((ξ a_1).L a f - 1))
  obtain ⟨l, r⟩ := h2 ▸ h1
  --> l : Trial.mass W * rexp (c * (((map ξ { w := w.law, nonneg := ⋯, mass := ⋯ }).L c fun a_1 => a_1.L a f) - 1)) ≤ rexp (c * ((ξ u).L b f - 1))
  --> r : rexp (c * ((ξ u).L b f - 1)) ≤ rexp (c * ε) * (Trial.mass W * rexp (c * (((map ξ { w := w.law, nonneg := ⋯, mass := ⋯ }).L c fun a_1 => a_1.L a f) - 1)))
  replace l := mul_le_mul_of_nonneg_left l (exp_nonneg (c * ε))
  --> l : rexp (c * ε) * (Trial.mass W * …) ≤ rexp (c * ε) * rexp (c * ((ξ u).L b f - 1))
  grw [← mul_assoc, ← h0.2] at l
  --> l : 1 * rexp (c * (((map ξ { w := w.law, nonneg := ⋯, mass := ⋯ }).L c fun a_1 => a_1.L a f) - 1)) ≤ rexp (c * ε) * rexp (c * ((ξ u).L b f - 1))
  grw [h0.1] at r
  --> r : rexp (c * ((ξ u).L b f - 1)) ≤ rexp (c * ε) * (1 * …)
  rw [one_mul, ← exp_add, exp_le_exp, ← mul_add, mul_le_mul_iff_right₀ hc] at l r
  --> r : (ξ u).L b f - 1 ≤ ε + (((map ξ { w := w.law, nonneg := ⋯, mass := ⋯ }).L c fun a_1 => a_1.L a f) - 1)
  --> l : ((map ξ { w := w.law, nonneg := ⋯, mass := ⋯ }).L c fun a_1 => a_1.L a f) - 1 ≤ ε + ((ξ u).L b f - 1)
  exact abs_le.2 ⟨by linarith, by linarith⟩

theorem splits (hc : 0 ≤ c) (cb : c ≤ b) (ba : b ≤ a) (hε : 0 < ε) : p.Splits c b a ε := by
  rcases cb.eq_or_lt with rfl | hb
  --> cb : c ≤ c;  ba : c ≤ a  ⊢ p.Splits c c a ε
  · exact ⟨p.map pure, by simp [hε.le]⟩
  --> hb : c < b
  rcases hc.lt_or_eq with hc | rfl
  --> hc : 0 < c
  · exact p.splits_pos hc cb ba hε
  --> hc : 0 ≤ 0;  cb : 0 ≤ b;  hb : 0 < b  ⊢ p.Splits 0 b a ε
  obtain ⟨c, hc, cb, h⟩ : ∃ c > 0, c ≤ b ∧ c ≤ ε / 2 / exp b := ⟨_, by positivity, min_le_left .., min_le_right ..⟩
  refine (p.splits_pos hc cb ba (half_pos hε)).imp fun μ H f hf => ?_
  --> μ : Prob (Prob α)
  --> H : ∀ (f : α → ℝ), (∀ (s : α), |f s| ≤ 1) → |(μ.L c fun x => x.L a f) - p.L b f| ≤ ε / 2;  f : α → ℝ
  --> hf : ∀ (s : α), |f s| ≤ 1  ⊢ |(μ.L 0 fun x => x.L a f) - p.L b f| ≤ ε
  have bd (ξ : Prob α) := ξ.abs_L (hb.le.trans ba) hf
  --> bd : ∀ (ξ : Prob α), |ξ.L a f| ≤ 1
  have u := μ.L_le hc.le bd
  --> u : (μ.L c fun a_1 => a_1.L a f) ≤ (avg μ.w fun a_1 => a_1.L a f) + c * (rexp (c * 1) * avg μ.w fun x => x.L a f ^ 2)
  grw [avg_le μ.nonneg fun ξ => (sq_le_one_iff_abs_le_one _).2 (bd ξ)] at u
  --> u : (μ.L c fun a_1 => a_1.L a f) ≤ (avg μ.w fun a_1 => a_1.L a f) + c * (rexp (c * 1) * (Trial.mass μ.w * 1))
  have : c * exp c ≤ ε / 2 := by grw [exp_le_exp.2 cb, h]; /-> ⊢ ε / 2 / rexp b * rexp b ≤ ε / 2 -/ simp
  have := abs_le.1 (H f hf)
  --> this : -(ε / 2) ≤ (μ.L c fun x => x.L a f) - p.L b f ∧ (μ.L c fun x => x.L a f) - p.L b f ≤ ε / 2
  simp [abs_le] at u ⊢
  --> u : (μ.L c fun a_1 => a_1.L a f) ≤ (avg μ.w fun a_1 => a_1.L a f) + c * rexp c
  --> ⊢ p.L b f ≤ (avg μ.w fun x => x.L a f) + ε ∧ (avg μ.w fun x => x.L a f) ≤ ε + p.L b f
  constructor <;> linarith [μ.avg_le_L hc.le (·.L a f)]

end CS.Red.Prob

end

section -- Red.Proj



/-! The orthogonal projection on coarse towers preserves positivity, up to `ε`. -/

set_option maxHeartbeats 200000

namespace CS.Red
open Real Trial
noncomputable section

variable {j k : ℕ} {y : ℕ → ℝ} {b c ε ε' σ σ' : ℝ}

theorem le_of_eps (C) (h : ∀ ε > 0, b ≤ c + C * ε) : b ≤ c := le_of_forall_pos_lt_add fun _ hε =>
  have ⟨δ, h1, h2⟩ := exists_pos_mul_lt hε C
  by linarith [h δ h1]

theorem eq_of_eps (h : ∀ ε > 0, ∃ a, |a - b| ≤ ε ∧ |a - c| ≤ ε) : b = c :=
  eq_of_abs_sub_nonpos (le_of_eps 2 fun ε hε => by obtain ⟨a, h⟩ := h ε hε; /-> a : ℝ;  h : |a - b| ≤ ε ∧ |a - c| ≤ ε  ⊢ |b - c| ≤ 0 + 2 * ε -/ grind)

abbrev Leg := Tw SignType

def sg (b : Bool) : SignType := if b then 1 else -1

def Emb.up (e : Emb j k) (t : Tw Bool j) : Leg k := (e.lift t).map sg

/-- The responses of a fine leg to coarse towers of spins with arbitrary energy shifts. -/
inductive Test (y : ℕ → ℝ) : ∀ {j k}, Emb j k → (Leg k → ℝ) → Prop
  | zero (τ κ) : Test y .zero fun u => κ + sg τ * u.get / 2
  | skip {j k : ℕ} {e : Emb j k} {F} : Test y e F → Test y e.skip fun u => u.law.L (y k) F
  | step {j k : ℕ} {e : Emb j k} {β} (p : Prob β) {F : β → _} :
    (∀ b, Test y e (F b)) → Test y e.step fun u => p.L (y k) fun b => u.law.L (y k) (F b)

variable {e : Emb j k} {F : Leg k → ℝ} {μ μ' : Prob (Tw Bool j)}

@[simp] theorem up_zero (t) : (Emb.zero.up t).get = sg t.get := rfl
@[simp] theorem up_skip (t) : (e.skip.up t).law = .pure (e.up t) := Prob.ext (by simp [Emb.up])
@[simp] theorem up_step (t) : (e.step.up t).law = t.law.map e.up := Prob.ext (by simp [Emb.up])

theorem up_not (t) : e.up (.map not t) = (e.up t).map Neg.neg := by simp [Emb.up, show ∀ b, sg (!b) = -sg b by decide]

theorem abs_frozen (τ) (s : SignType) : |(sg τ * s / 2 : ℝ)| ≤ 1 / 2 := by cases τ <;> cases s <;> norm_num [sg]

theorem Test.bound (h : Test y e F) (hy : Desc y k) : ∃ κ, ∀ u, |F u - κ| ≤ 1 := by
  induction h with
  --> τ : Bool;  κ : ℝ;  hy : Desc y 0
  --> ⊢ ∃ κ_1, ∀ (u : Leg 0), |(fun u => κ + ↑(sg τ) * ↑(Tw.get u) / 2) u - κ_1| ≤ 1
  | zero τ κ => exact ⟨κ, fun u => by grw [add_sub_cancel_left, abs_frozen]; /-> u : Leg 0  ⊢ 1 / 2 ≤ 1 -/ norm_num⟩
  --> e✝ : Emb j✝ k✝;  F✝ : Leg k✝ → ℝ;  a✝ : Test y e✝ F✝
  --> ih : Desc y k✝ → ∃ κ, ∀ (u : Leg k✝), |F✝ u - κ| ≤ 1;  hy : Desc y (k✝ + 1)
  --> ⊢ ∃ κ, ∀ (u : Leg (k✝ + 1)), |(fun u => (Tw.law u).L (y k✝) F✝) u - κ| ≤ 1
  | skip _ ih => exact (ih hy.pred).imp fun κ h u => by simpa using u.law.abs_L_sub hy.pos.le h
  | step p _ ih =>
    --> e✝ : Emb j✝ k✝;  β✝ : Type;  p : Prob β✝;  F✝ : β✝ → Leg k✝ → ℝ;  a✝ : ∀ (b : β✝), Test y e✝ (F✝ b)
    --> ih : ∀ (b : β✝), Desc y k✝ → ∃ κ, ∀ (u : Leg k✝), |F✝ b u - κ| ≤ 1;  hy : Desc y (k✝ + 1)
    --> ⊢ ∃ κ, ∀ (u : Leg (k✝ + 1)), |(fun u => p.L (y k✝) fun b => (Tw.law u).L (y k✝) (F✝ b)) u - κ| ≤ 1
    choose κ h using (ih · hy.pred)
    --> κ : β✝ → ℝ;  h : ∀ (x : β✝) (u : Leg k✝), |F✝ x u - κ x| ≤ 1
    exact ⟨p.L _ κ, fun u => p.abs_L_sub hy.pos.le fun b => by simpa using u.law.abs_L_sub hy.pos.le (h b)⟩

theorem Test.flip (h : Test y e F) : Test y e fun u => F (u.map Neg.neg) := by
  induction h with
  --> τ : Bool;  κ : ℝ
  --> ⊢ Test y Emb.zero fun u => (fun u => κ + ↑(sg τ) * ↑(Tw.get u) / 2) (Tw.map Neg.neg u)
  | zero τ κ => have := zero (y := y) (!τ) κ; /-> this : Test y Emb.zero fun u => κ + ↑(sg !τ) * ↑(Tw.get u) / 2 -/ cases τ <;> simpa [sg] using this
  --> e✝ : Emb j✝ k✝;  F✝ : Leg k✝ → ℝ;  a✝ : Test y e✝ F✝;  ih : Test y e✝ fun u => F✝ (Tw.map Neg.neg u)
  --> ⊢ Test y e✝.skip fun u => (fun u => (Tw.law u).L (y k✝) F✝) (Tw.map Neg.neg u)
  | skip _ ih => simpa using ih.skip
  --> e✝ : Emb j✝ k✝;  β✝ : Type;  p : Prob β✝;  F✝ : β✝ → Leg k✝ → ℝ;  a✝ : ∀ (b : β✝), Test y e✝ (F✝ b)
  --> ih : ∀ (b : β✝), Test y e✝ fun u => F✝ b (Tw.map Neg.neg u)
  --> ⊢ Test y e✝.step fun u => (fun u => p.L (y k✝) fun b => (Tw.law u).L (y k✝) (F✝ b)) (Tw.map Neg.neg u)
  | step p _ ih => simpa using step p ih

theorem Test.merge {F} (h : Test y e.step F) (ξ : Prob _) : F (e.step.up (.node (ξ.bind Tw.law))) = ξ.L (y k) fun t => F (e.step.up t) := by
  cases h; /-> β✝ : Type;  p✝ : Prob β✝;  F✝ : β✝ → Leg k → ℝ;  a✝ : ∀ (b : β✝), Test y e (F✝ b)  ⊢ (fun u => p✝.L (y k) fun b => (Tw.law u).L (y k) (F✝ b)) … = ξ.L (y k) fun t => (fun u => p✝.L (y k) fun b => (Tw.law u).L (y k) (F✝ b)) (e.step.up t) -/ simpa using Prob.L_comm ..

variable (y e) in
def Exact (ε : ℝ) (Φ : (Leg k → ℝ) → ℝ) (c σ : ℝ) (μ : Prob (Tw Bool j)) : Prop :=
  ∀ ⦃F⦄, Test y e F → |σ + μ.L c (fun t => F (e.up t)) - Φ F| ≤ ε

theorem Exact.bind (hb : 0 ≤ b) (h : ∀ u, ∃ σ μ, Exact y e ε (· u) b σ μ) (p : Prob _) : ∃ σ μ, Exact y e ε (p.L b) b σ μ := by
  choose σ μ h using h
  --> σ : Leg k → ℝ;  μ : Leg k → Prob (Tw Bool j)
  --> h : ∀ (u : Leg k), Exact y e ε (fun x => x u) b (σ u) (μ u)
  exact ⟨p.L b σ, (p.tilt b σ).bind μ, fun F hF => by simpa [Prob.L_tilt, add_comm (σ _)] using p.abs_L_sub hb (h · hF)⟩

theorem Exact.skip {u : Leg _} (h : Exact y e ε (u.law.L (y k)) c σ μ) : Exact y e.skip ε (· u) c σ μ := fun F hF => by
  --> ⊢ |(σ + μ.L c fun t => F (e.skip.up t)) - (fun x => x u) F| ≤ ε
  cases hF with | skip hF => simpa using h hF

theorem Exact.step {u : Leg _} (h : Exact y e ε (u.law.L (y k)) (y k) σ μ) (hy : 0 ≤ y k) :
    Exact y e.step ε (· u) c σ (.pure (.node μ)) := fun F hF => by
  --> ⊢ |(σ + (Prob.pure (Tw.node μ)).L c fun t => F (e.step.up t)) - (fun x => x u) F| ≤ ε
  cases hF with | step p hF => simpa using p.abs_L_sub hy (h <| hF ·)

theorem exists_exact (e : Emb j k) (hy : Desc y k) (hc : 0 ≤ c) (cb : c ≤ b) (hb : b ≤ y k) (hε : 0 < ε) (p : Prob _) :
    ∃ σ μ, Exact y e ε (p.L b) c σ μ := by
  induction e generalizing b c ε with have b0 := hc.trans cb
  | zero =>
    --> hy : Desc y 0;  hb : b ≤ y 0;  p : Prob (Leg 0);  b0 : 0 ≤ b
    --> ⊢ ∃ σ μ, Exact y Emb.zero ε (p.L b) c σ μ
    let A (τ) := p.L b fun u => sg τ * u.get / 2
    have h (τ) : |A τ| ≤ _ := p.abs_L b0 fun _ => abs_frozen ..
    --> h : ∀ (τ : Bool), |A τ| ≤ 1 / 2
    obtain ⟨μ, h⟩ := Prob.exists_L_eq (f := fun t : Tw _ 0 => sg true * sg t.get / 2 - A true) (g := fun t => sg false * sg t.get / 2 - A false)
      hc (.leaf true) (.leaf false) (by simp [sg, abs_le] at h ⊢; linarith) (by simp [sg, abs_le] at h ⊢; /-> h : (-2⁻¹ ≤ A false ∧ A false ≤ 2⁻¹) ∧ -2⁻¹ ≤ A true ∧ A true ≤ 2⁻¹  ⊢ -1 / 2 ≤ 2⁻¹ - A false + A true -/ linarith)
    --> μ : Prob (Tw Bool 0)
    --> h : (μ.L c fun t => ↑(sg true) * ↑(sg t.get) / 2 - A true) = μ.L c fun t => ↑(sg false) * ↑(sg t.get) / 2 - A false
    refine ⟨A true - μ.L c fun t => sg true * sg t.get / 2, μ, ?_⟩
    --> ⊢ Exact y Emb.zero ε (p.L b) c (A true - μ.L c fun t => ↑(sg true) * ↑(sg t.get) / 2) μ
    rintro _ ⟨_ | _⟩ <;> simp [A, abs_le] at h ⊢ <;> constructor <;> linarith
  | skip e ih =>
    --> e : Emb j✝ k✝
    --> ih : ∀ {b c ε : ℝ}, Desc y k✝ → 0 ≤ c → c ≤ b → b ≤ y k✝ → 0 < ε → ∀ (p : Prob (Leg k✝)), ∃ σ μ, Exact y e ε (p.L b) c σ μ
    --> hy : Desc y (k✝ + 1);  hb : b ≤ y (k✝ + 1);  p : Prob (Leg (k✝ + 1));  b0 : 0 ≤ b
    --> ⊢ ∃ σ μ, Exact y e.skip ε (p.L b) c σ μ
    replace hb := hb.trans hy.le
    --> hb : b ≤ y k✝
    obtain ⟨σ, q, h⟩ := Exact.bind b0 (fun u => (ih hy.pred b0 hb le_rfl (half_pos hε) _).imp fun _ => .imp fun _ => .skip) p
    --> σ : ℝ;  q : Prob (Tw Bool j✝);  h : Exact y e.skip (ε / 2) (p.L b) b σ q
    obtain ⟨σ', μ, h'⟩ := ih hy.pred hc cb hb (half_pos hε) (q.map e.up)
    --> σ' : ℝ;  μ : Prob (Tw Bool j✝);  h' : Exact y e (ε / 2) ((Prob.map e.up q).L b) c σ' μ
    refine ⟨σ + σ', μ, fun F hF => ?_⟩
    --> F : Leg (k✝ + 1) → ℝ;  hF : Test y e.skip F
    --> ⊢ |(σ + σ' + μ.L c fun t => F (e.skip.up t)) - p.L b F| ≤ ε
    specialize h hF
    --> h : |(σ + q.L b fun t => F (e.skip.up t)) - p.L b F| ≤ ε / 2
    rcases hF with _ | hF
    --> F✝ : Leg k✝ → ℝ;  hF : Test y e F✝
    --> h : |(σ + q.L b fun t => (fun u => (Tw.law u).L (y k✝) F✝) (e.skip.up t)) - p.L b fun u => (Tw.law u).L (y k✝) F✝| ≤ ε / 2
    --> ⊢ |(σ + σ' + μ.L c fun t => (fun u => (Tw.law u).L (y k✝) F✝) (e.skip.up t)) - p.L b fun u => (Tw.law u).L (y k✝) F✝| ≤ ε
    specialize h' hF
    --> h' : |(σ' + μ.L c fun t => F✝ (e.up t)) - (Prob.map e.up q).L b F✝| ≤ ε / 2
    simp [abs_le] at h h' ⊢; constructor <;> linarith
  | step e ih =>
    --> e : Emb j✝ k✝
    --> ih : ∀ {b c ε : ℝ}, Desc y k✝ → 0 ≤ c → c ≤ b → b ≤ y k✝ → 0 < ε → ∀ (p : Prob (Leg k✝)), ∃ σ μ, Exact y e ε (p.L b) c σ μ
    --> hy : Desc y (k✝ + 1);  hb : b ≤ y (k✝ + 1);  p : Prob (Leg (k✝ + 1));  b0 : 0 ≤ b
    --> ⊢ ∃ σ μ, Exact y e.step ε (p.L b) c σ μ
    obtain ⟨σ, q, h⟩ := Exact.bind b0 (fun u => (ih hy.pred hy.pos.le le_rfl le_rfl (half_pos hε) _).imp fun _ ⟨_, h⟩ => ⟨_, h.step hy.pos.le⟩) p
    --> σ : ℝ;  q : Prob (Tw Bool (j✝ + 1));  h : Exact y e.step (ε / 2) (p.L b) b σ q
    obtain ⟨μ, h'⟩ := q.splits hc cb (hb.trans hy.le) (half_pos hε)
    --> μ : Prob (Prob (Tw Bool (j✝ + 1)))
    --> h' : ∀ (f : Tw Bool (j✝ + 1) → ℝ), (∀ (s : Tw Bool (j✝ + 1)), |f s| ≤ 1) → |(μ.L c fun x => x.L (y k✝) f) - q.L b f| ≤ ε / 2
    refine ⟨σ, μ.map fun ξ => .node (ξ.bind Tw.law), fun F hF => ?_⟩
    --> F : Leg (k✝ + 1) → ℝ;  hF : Test y e.step F
    --> ⊢ |(σ + (Prob.map (fun ξ => Tw.node (ξ.bind Tw.law)) μ).L c fun t => F (e.step.up t)) - p.L b F| ≤ ε
    obtain ⟨κ, bd⟩ := hF.bound hy
    --> κ : ℝ;  bd : ∀ (u : Leg (k✝ + 1)), |F u - κ| ≤ 1
    specialize h hF
    --> h : |(σ + q.L b fun t => F (e.step.up t)) - p.L b F| ≤ ε / 2
    specialize h' _ (bd <| e.step.up ·)
    --> h' : |(μ.L c fun x => x.L (y k✝) fun x => F (e.step.up x) - κ) - q.L b fun x => F (e.step.up x) - κ| ≤ ε / 2
    simp [abs_le, hF.merge] at h h' ⊢; constructor <;> linarith

theorem Prob.pure_L {α} (a : α) : (pure a).L c = (· a) := funext (L_pure _ _)

theorem exists_exact_at (e : Emb j k) (hy : Desc y k) (hε : 0 < ε) (u) : ∃ σ μ, Exact y e ε (· u) (y k) σ μ :=
  Prob.pure_L u ▸ exists_exact e hy hy.1 le_rfl le_rfl hε _

variable (y e) in
structure Tests (K : Leg k → Leg k → ℝ) : Prop where
  desc : Desc y k
  left : ∀ t, Test y e (K · (e.up t))
  right : ∀ t, Test y e (K (e.up t) ·)

variable (y e) in
/-- The kernel between the projections. -/
def proj (K : Leg k → Leg k → ℝ) (u v : Leg k) : ℝ :=
  Classical.epsilon fun B => ∀ ⦃ε σ μ⦄, Exact y e ε (· v) (y k) σ μ → |σ + μ.L (y k) (K u <| e.up ·) - B| ≤ ε

namespace Tests
variable {K : Leg k → Leg k → ℝ} {u v : Leg k} {p : Prob (Leg k)} (H : Tests y e K)
include H

theorem agree (h : Exact y e ε (p.L (y k)) (y k) σ μ) (h' : Exact y e ε' (· v) (y k) σ' μ') :
    |σ + μ.L (y k) (fun t => K (e.up t) v) - p.L (y k) fun u => σ' + μ'.L (y k) (K u <| e.up ·)| ≤ ε + ε' := by
  have a := μ'.abs_L_sub H.desc.1 (h <| H.left ·)
  --> a : |(μ'.L (y k) fun x => σ + μ.L (y k) fun t => K (e.up t) (e.up x)) - μ'.L (y k) fun x => p.L (y k) fun x_1 => K x_1 (e.up x)| ≤ ε
  have b := μ.abs_L_sub H.desc.1 (h' <| H.right ·)
  --> b : |(μ.L (y k) fun x => σ' + μ'.L (y k) fun t => K (e.up x) (e.up t)) - μ.L (y k) fun x => (fun x => x v) fun x_1 => K (e.up x) x_1| ≤ ε'
  simp [abs_le, μ'.L_comm] at a b ⊢; constructor <;> linarith

theorem near (h : Exact y e ε (· v) (y k) σ μ) : |σ + μ.L (y k) (K u <| e.up ·) - proj y e K u v| ≤ ε := by
  suffices ∃ B, ∀ ⦃ε σ μ⦄, Exact y e ε (· v) (y k) σ μ → |σ + μ.L (y k) (K u <| e.up ·) - B| ≤ ε from (Classical.epsilon_spec this h :)
  let S (s : ℝ) := {x | ∃ ε σ μ, Exact y e ε (· v) (y k) σ μ ∧ x = σ + μ.L (y k) (K u <| e.up ·) + s * ε}
  obtain ⟨B, l, r⟩ := exists_between_of_forall_le (s := S (-1)) (t := S 1) ⟨_, ε, σ, μ, h, rfl⟩ ⟨_, ε, σ, μ, h, rfl⟩ (by
    --> ⊢ ∀ x ∈ S (-1), ∀ y ∈ S 1, x ≤ y
    rintro _ ⟨_, _, _, a, rfl⟩ _ ⟨_, _, _, b, rfl⟩
    --> a : Exact y e w✝⁵ (fun x => x v) (y k) w✝⁴ w✝³;  b : Exact y e w✝² (fun x => x v) (y k) w✝¹ w✝
    --> ⊢ (w✝⁴ + w✝³.L (y k) fun x => K u (e.up x)) + -1 * w✝⁵ ≤ (w✝¹ + w✝.L (y k) fun x => K u (e.up x)) + 1 * w✝²
    refine le_of_eps 2 fun ε hε => ?_
    --> h : Exact y e ε✝ (fun x => x v) (y k) σ μ;  hε : ε > 0
    --> ⊢ (w✝⁴ + w✝³.L (y k) fun x => K u (e.up x)) + -1 * w✝⁵ ≤ (w✝¹ + w✝.L (y k) fun x => K u (e.up x)) + 1 * w✝² + 2 * ε
    obtain ⟨_, _, h⟩ := exists_exact e H.desc H.desc.1 le_rfl le_rfl hε (.pure u)
    --> a : Exact y e w✝⁷ (fun x => x v) (y k) w✝⁶ w✝⁵;  b : Exact y e w✝⁴ (fun x => x v) (y k) w✝³ w✝²
    --> h : Exact y e ε ((Prob.pure u).L (y k)) (y k) w✝¹ w✝
    --> ⊢ (w✝⁶ + w✝⁵.L (y k) fun x => K u (e.up x)) + -1 * w✝⁷ ≤ (w✝³ + w✝².L (y k) fun x => K u (e.up x)) + 1 * w✝⁴ + 2 * ε
    have := And.intro (H.agree h a) (H.agree h b)
    --> this : |(w✝¹ + w✝.L (y k) fun t => K (e.up t) v) - (Prob.pure u).L (y k) fun u => w✝⁶ + w✝⁵.L (y k) fun x => K u (e.up x)| ≤ ε + w✝⁷ ∧ |(w✝¹ + w✝.L (y k) fun t => K (e.up t) v) - (Prob.pure u).L (y k) fun u => w✝³ + w✝².L (y k) fun x => K u (e.up x)| ≤ ε + w✝⁴
    simp [abs_le] at this; /-> this : (-w✝⁷ ≤ … - (w✝⁶ + w✝⁵.L (y k) fun x => K u (e.up x)) + ε ∧ … ≤ ε + w✝⁷ + (w✝⁶ + w✝⁵.L (y k) fun x => K u (e.up x))) ∧ -w✝⁴ ≤ (w✝¹ + w✝.L (y k) fun t => K (e.up t) v) - (w✝³ + w✝².L (y k) fun x => K u (e.up x)) + ε ∧ (w✝¹ + w✝.L (y k) fun t => K (e.up t) v) ≤ ε + w✝⁴ + (w✝³ + w✝².L (y k) fun x => K u (e.up x)) -/ linarith)
  --> B : ℝ;  l : B ∈ upperBounds (S (-1));  r : B ∈ lowerBounds (S 1)
  exact ⟨B, fun ε σ μ h => abs_le.2 ⟨by linarith [r ⟨ε, σ, μ, h, rfl⟩], by linarith [l ⟨ε, σ, μ, h, rfl⟩]⟩⟩

theorem near_L (h : Exact y e ε (p.L (y k)) (y k) σ μ) (v) : |σ + μ.L (y k) (fun t => K (e.up t) v) - p.L (y k) (proj y e K · v)| ≤ ε := by
  refine le_of_eps 2 fun δ hδ => ?_
  --> δ : ℝ;  hδ : δ > 0
  --> ⊢ |(σ + μ.L (y k) fun t => K (e.up t) v) - p.L (y k) fun x => proj y e K x v| ≤ ε + 2 * δ
  obtain ⟨_, _, h'⟩ := exists_exact_at e H.desc hδ v
  --> h' : Exact y e δ (fun x => x v) (y k) w✝¹ w✝
  linarith [(abs_sub_le ..).trans (add_le_add (H.agree h h') (p.abs_L_sub H.desc.1 fun _ => H.near h'))]

theorem near_left (h : Exact y e ε (· u) (y k) σ μ) : |σ + μ.L (y k) (fun t => K (e.up t) v) - proj y e K u v| ≤ ε := by
  simpa using H.near_L (p := .pure u) (by rwa [Prob.pure_L]) v


theorem proj_right (h : Test y e (K u ·)) : proj y e K u v = K u v :=
  eq_of_eps fun _ hε => have ⟨_, _, a⟩ := exists_exact_at e H.desc hε v; ⟨_, H.near a, a h⟩

theorem le_proj (h : Test y e F) (le : ∀ v, F v ≤ K u v) : F v ≤ proj y e K u v := le_of_eps 2 fun _ hε => by
  --> ⊢ F v ≤ proj y e K u v + 2 * x✝
  obtain ⟨_, μ, a⟩ := exists_exact_at e H.desc hε v
  --> μ : Prob (Tw Bool j);  a : Exact y e x✝ (fun x => x v) (y k) w✝ μ
  linarith [abs_le.1 (H.near (u := u) a), abs_le.1 (a h), μ.L_mono H.desc.1 (le <| e.up ·)]

theorem abs_proj (h : ∀ u v, |K u v| ≤ 1) : |proj y e K u v| ≤ 5 := by
  obtain ⟨_, μ, a⟩ := exists_exact_at e H.desc one_pos v
  --> w✝ : ℝ;  μ : Prob (Tw Bool j);  a : Exact y e 1 (fun x => x v) (y k) w✝ μ
  have b (u) := abs_le.1 (μ.abs_L H.desc.1 (h u <| e.up ·))
  --> b : ∀ (u : Leg k), (-1 ≤ μ.L (y k) fun x => K u (e.up x)) ∧ (μ.L (y k) fun x => K u (e.up x)) ≤ 1
  have t := Tw.const true j
  --> t : Tw Bool j
  refine abs_le.2 ⟨?_, ?_⟩ <;> linarith [abs_le.1 (H.near (u := u) a), abs_le.1 (a (H.right t)), b u, b (e.up t), abs_le.1 (h (e.up t) v)]

end Tests
end
end CS.Red

end

section -- Red.Compare


/-! The mean defect of a path of half-vertices on any grid is at most a constant times its mean defect on the doubled grid. -/

set_option maxHeartbeats 200000

namespace CS.Red
open Trial
open Real (exp exp_pos exp_nonneg)
noncomputable section

variable {j k : ℕ} {y z : ℕ → ℝ} {ε σ σ' : ℝ} {e : Emb j k} {α β : Type}

/-- A path either copies, or presents a frozen spin to each end. -/
abbrev Ends := Option (Bool × Bool)

def ends : Ends → SignType → SignType → ℝ
  | none, s, t => |(s + t : ℝ)| / 2
  | some (a, b), s, t => sg a * s / 2 + sg b * t / 2

theorem ends_frozen (ω b) : ∃ τ τ', ∀ s : SignType,
    ends ω s (sg b) = ends ω 0 (sg b) + sg τ * s / 2 ∧ ends ω (sg b) s = ends ω (sg b) 0 + sg τ' * s / 2 := by
  rcases ω with _ | ⟨τ, τ'⟩
  --> ⊢ ∃ τ τ', ∀ (s : SignType), ends none s (sg b) = ends none 0 (sg b) + ↑(sg τ) * ↑s / 2 ∧ ends none (sg b) s = ends none (sg b) 0 + ↑(sg τ') * ↑s / 2
  · exact ⟨b, b, fun s => by cases s <;> cases b <;> norm_num [ends, sg]⟩
  --> τ τ' : Bool
  --> ⊢ ∃ τ_1 τ'_1, ∀ (s : SignType), ends (some (τ, τ')) s (sg b) = ends (some (τ, τ')) 0 (sg b) + ↑(sg τ_1) * ↑s / 2 ∧ ends (some (τ, τ')) (sg b) s = ends (some (τ, τ')) (sg b) 0 + ↑(sg τ'_1) * ↑s / 2
  · exact ⟨τ, τ', by simp [ends, add_comm]⟩

def kk (y : ℕ → ℝ) (e : Emb j k) (W : Tw Ends j) (u v : Leg k) : ℝ := ((e.lift W).pair (u.pair v)).val y fun p => ends p.1 p.2.1 p.2.2

def ck (z : ℕ → ℝ) (W : Tw Ends j) (t s : Tw Bool j) : ℝ := (W.pair (s.pair t)).val z fun p => ends p.1 (sg p.2.1) (sg p.2.2)

def defect (y : ℕ → ℝ) (e : Emb j k) (x : Leg k × Leg k) (W : Tw Ends j) : ℝ := proj y e (kk y e W) x.1 x.2 - kk y e W x.1 x.2

theorem kk_zero (W) : kk y .zero W = fun u v => ends W.get u.get v.get := rfl

theorem kk_skip (W u v) : kk y e.skip W u v = u.law.L (y k) fun u => v.law.L (y k) fun v => kk y e W u v := by simp [kk, Tw.val_succ]

theorem kk_step (W u v) : kk y e.step W u v = W.law.L (y k) fun W => u.law.L (y k) fun u => v.law.L (y k) fun v => kk y e W u v := by
  simp [kk, Tw.val_succ]

theorem Emb.Fits.kk (h : e.Fits z y) (W s t) : kk y e W (e.up s) (e.up t) = ck z W t s := by simp [Red.kk, ck, ← h.val, up]

theorem abs_kk (hy : Desc y k) (W u v) : |kk y e W u v| ≤ 1 := by
  have this (ω s t) : -1 ≤ ends ω s t ∧ ends ω s t ≤ 1 := by
    rcases ω with _ | ⟨a, b⟩
    --> ⊢ -1 ≤ ends none s t ∧ ends none s t ≤ 1
    · cases s <;> cases t <;> norm_num [ends]
    --> a b : Bool  ⊢ -1 ≤ ends (some (a, b)) s t ∧ ends (some (a, b)) s t ≤ 1
    · grw [← abs_le, ends, abs_add_le, abs_frozen, abs_frozen, add_halves]
  exact abs_le.2 ⟨(Tw.const_val ..).ge.trans (Tw.val_mono hy (fun _ => (this ..).1) _), (Tw.val_mono hy (fun _ => (this ..).2) _).trans_eq (Tw.const_val ..)⟩

theorem tests_kk (e : Emb j k) (hy : Desc y k) (W) : Tests y e (kk y e W) := by
  suffices ∀ t, _ ∧ _ from ⟨hy, (this · |>.1), (this · |>.2)⟩
  --> ⊢ ∀ (t : Tw Bool j), (Test y e fun x => kk y e W x (e.up t)) ∧ Test y e fun x => kk y e W (e.up t) x
  induction e with intro t
  | zero =>
    --> hy : Desc y 0;  W : Tw Ends 0;  t : Tw Bool 0
    --> ⊢ (Test y Emb.zero fun x => kk y Emb.zero W x (Emb.zero.up t)) ∧ Test y Emb.zero fun x => kk y Emb.zero W (Emb.zero.up t) x
    obtain ⟨τ, τ', h⟩ := ends_frozen W.get t.get
    --> τ τ' : Bool
    --> h : ∀ (s : SignType), ends W.get s (sg t.get) = ends W.get 0 (sg t.get) + ↑(sg τ) * ↑s / 2 ∧ ends W.get (sg t.get) s = ends W.get (sg t.get) 0 + ↑(sg τ') * ↑s / 2
    exact ⟨(funext fun u => (h _).1).substr (.zero ..), (funext fun u => (h _).2).substr (.zero ..)⟩
  --> e : Emb j✝ k✝
  --> ih : Desc y k✝ → ∀ (W : Tw Ends j✝) (t : Tw Bool j✝), (Test y e fun x => kk y e W x (e.up t)) ∧ Test y e fun x => kk y e W (e.up t) x
  --> hy : Desc y (k✝ + 1);  W : Tw Ends j✝;  t : Tw Bool j✝
  --> ⊢ (Test y e.skip fun x => kk y e.skip W x (e.skip.up t)) ∧ Test y e.skip fun x => kk y e.skip W (e.skip.up t) x
  | skip e ih => simpa [kk_skip] using (ih hy.pred W t).imp Test.skip Test.skip
  | step e ih =>
    --> e : Emb j✝ k✝
    --> ih : Desc y k✝ → ∀ (W : Tw Ends j✝) (t : Tw Bool j✝), (Test y e fun x => kk y e W x (e.up t)) ∧ Test y e fun x => kk y e W (e.up t) x
    --> hy : Desc y (k✝ + 1);  W : Tw Ends (j✝ + 1);  t : Tw Bool (j✝ + 1)
    --> ⊢ (Test y e.step fun x => kk y e.step W x (e.step.up t)) ∧ Test y e.step fun x => kk y e.step W (e.step.up t) x
    have h (p : _ × _) := ih hy.pred p.1 p.2
    --> h : ∀ (p : Tw Ends j✝ × Tw Bool j✝), (Test y e fun x => kk y e p.1 x (e.up p.2)) ∧ Test y e fun x => kk y e p.1 (e.up p.2) x
    have s := @Test.step y _ _ e _ (W.law.bind fun W => t.law.map (W, ·))
    --> s : ∀ {F : Tw Ends j✝ × Tw Bool j✝ → Leg k✝ → ℝ}, (∀ (b : Tw Ends j✝ × Tw Bool j✝), Test y e (F b)) → Test y e.step fun u => (W.law.bind fun W => Prob.map (fun x => (W, x)) t.law).L (y k✝) fun b => (Tw.law u).L (y k✝) (F b)
    simpa [kk_step, t.law.L_comm] using And.intro (s (h · |>.1)) (s (h · |>.2))

theorem proj_step (hy : Desc y (k + 1)) (W u v) : proj y e.step (kk y e.step W) u v =
    W.law.L (y k) fun W => u.law.L (y k) fun u => v.law.L (y k) fun v => proj y e (kk y e W) u v := eq_of_eps fun ε hε => by
  --> ⊢ ∃ a, |a - proj y e.step (kk y e.step W) u v| ≤ ε ∧ |a - W.law.L (y k) fun W => (Tw.law u).L (y k) fun u => (Tw.law v).L (y k) fun v => proj y e (kk y e W) u v| ≤ ε
  obtain ⟨σ, μ, h⟩ := exists_exact e hy.pred hy.pos.le le_rfl le_rfl hε u.law
  --> σ : ℝ;  μ : Prob (Tw Bool j);  h : Exact y e ε ((Tw.law u).L (y k)) (y k) σ μ
  refine ⟨_, (tests_kk _ hy W).near_left (h.step hy.pos.le), ?_⟩
  --> ⊢ |(σ + (Prob.pure (Tw.node μ)).L (y (k + 1)) fun t => kk y e.step W (e.step.up t) v) - …| ≤ ε
  simpa [kk_step, v.law.L_comm] using W.law.abs_L_sub hy.pos.le fun W => v.law.abs_L_sub hy.pos.le ((tests_kk e hy.pred W).near_L h)

theorem proj_skip (hy : Desc y (k + 1)) {u v : Leg _} {μ q} (hu : Exact y e ε (u.law.L (y k)) (y k) σ q)
    (hv : Exact y e ε (v.law.L (y k)) (y (k + 1)) σ' μ) (W) :
    |proj y e.skip (kk y e.skip W) u v - (u.law.L (y k) fun u => v.law.L (y k) fun v => proj y e (kk y e W) u v) -
      μ.comm q (y (k + 1)) (y k) fun t s => kk y e W (e.up s) (e.up t)| ≤ 4 * ε := by
  have H := tests_kk e hy.pred W
  --> H : Tests y e (kk y e W)
  have a := (tests_kk _ hy W).near (u := u) hv.skip
  --> a : |(σ' + μ.L (y (k + 1)) fun x => kk y e.skip W u (e.skip.up x)) - proj y e.skip (kk y e.skip W) u v| ≤ ε
  have b := μ.abs_L_sub hy.1 (hu <| H.left ·)
  --> b : |(μ.L (y (k + 1)) fun x => σ + q.L (y k) fun t => kk y e W (e.up t) (e.up x)) - μ.L (y (k + 1)) fun x => (Tw.law u).L (y k) fun x_1 => kk y e W x_1 (e.up x)| ≤ ε
  have c := v.law.abs_L_sub hy.pos.le (H.near_L hu)
  --> c : |((Tw.law v).L (y k) fun a => σ + q.L (y k) fun t => kk y e W (e.up t) a) - (Tw.law v).L (y k) fun a => (Tw.law u).L (y k) fun x => proj y e (kk y e W) x a| ≤ ε
  have d := q.abs_L_sub hy.pos.le (hv <| H.right ·)
  --> d : |(q.L (y k) fun x => σ' + μ.L (y (k + 1)) fun t => kk y e W (e.up x) (e.up t)) - q.L (y k) fun x => (Tw.law v).L (y k) fun x_1 => kk y e W (e.up x) x_1| ≤ ε
  simp [abs_le, kk_skip, v.law.L_comm, Prob.comm] at a b c d ⊢; constructor <;> linarith

theorem defect_nonneg (e : Emb j k) (hy : Desc y k) (x W) : 0 ≤ defect y e x W := by
  obtain ⟨u, v⟩ := x
  --> u v : Leg k  ⊢ 0 ≤ defect y e (u, v) W
  simp only [defect, sub_nonneg]
  --> ⊢ kk y e W u v ≤ proj y e (kk y e W) u v
  induction e with
  | zero =>
    --> hy : Desc y 0;  W : Tw Ends 0;  u v : Leg 0
    --> ⊢ kk y Emb.zero W u v ≤ proj y Emb.zero (kk y Emb.zero W) u v
    obtain ⟨τ, κ, h, e⟩ : ∃ τ κ, (∀ t : SignType, κ + sg τ * t / 2 ≤ ends W.get u.get t) ∧ ends W.get u.get v.get = κ + sg τ * v.get / 2 := by
      rcases W.get with _ | ⟨a, b⟩
      --> ⊢ ∃ τ κ, (∀ (t : SignType), κ + ↑(sg τ) * ↑t / 2 ≤ ends none (Tw.get u) t) ∧ ends none (Tw.get u) (Tw.get v) = κ + ↑(sg τ) * ↑(Tw.get v) / 2
      · obtain ⟨τ, h⟩ : ∃ τ, |(u.get + v.get : ℝ)| = sg τ * (u.get + v.get) := by simpa [sg, -neg_add_rev] using le_total ..
        exact ⟨τ, sg τ * u.get / 2, fun t => by cases τ <;> simp [sg, ends] <;> grind, by rw [ends, h]; /-> ⊢ ↑(sg τ) * (↑(Tw.get u) + ↑(Tw.get v)) / 2 = ↑(sg τ) * ↑(Tw.get u) / 2 + ↑(sg τ) * ↑(Tw.get v) / 2 -/ ring⟩
      --> a b : Bool
      --> ⊢ ∃ τ κ, (∀ (t : SignType), κ + ↑(sg τ) * ↑t / 2 ≤ ends (some (a, b)) (Tw.get u) t) ∧ ends (some (a, b)) (Tw.get u) (Tw.get v) = κ + ↑(sg τ) * ↑(Tw.get v) / 2
      · exact ⟨b, _, fun _ => le_rfl, rfl⟩
    exact e.trans_le ((tests_kk _ hy W).le_proj (.zero τ κ) fun _ => h _)
  | skip e ih =>
    --> e : Emb j✝ k✝
    --> ih : Desc y k✝ → ∀ (W : Tw Ends j✝) (u v : Leg k✝), kk y e W u v ≤ proj y e (kk y e W) u v
    --> hy : Desc y (k✝ + 1);  W : Tw Ends j✝;  u v : Leg (k✝ + 1)
    --> ⊢ kk y e.skip W u v ≤ proj y e.skip (kk y e.skip W) u v
    refine le_of_eps 4 fun ε hε => ?_
    --> ε : ℝ;  hε : ε > 0  ⊢ kk y e.skip W u v ≤ proj y e.skip (kk y e.skip W) u v + 4 * ε
    obtain ⟨_, q, hu⟩ := exists_exact e hy.pred hy.pos.le le_rfl le_rfl hε u.law
    --> q : Prob (Tw Bool j✝);  hu : Exact y e ε ((Tw.law u).L (y k✝)) (y k✝) w✝ q
    obtain ⟨_, μ, hv⟩ := exists_exact e hy.pred hy.1 hy.le le_rfl hε v.law
    --> hu : Exact y e ε ((Tw.law u).L (y k✝)) (y k✝) w✝¹ q;  μ : Prob (Tw Bool j✝)
    --> hv : Exact y e ε ((Tw.law v).L (y k✝)) (y (k✝ + 1)) w✝ μ
    rw [kk_skip]
    --> ⊢ ((Tw.law u).L (y k✝) fun u => (Tw.law v).L (y k✝) fun v => kk y e W u v) ≤ …
    linarith [abs_le.1 (proj_skip hy hu hv W), u.law.L_mono hy.pos.le fun u => v.law.L_mono hy.pos.le (ih hy.pred W u),
      μ.comm_nonneg q hy.1 hy.le fun t s => abs_kk (e := e) hy.pred W (e.up s) (e.up t)]
  | step e ih =>
    --> e : Emb j✝ k✝
    --> ih : Desc y k✝ → ∀ (W : Tw Ends j✝) (u v : Leg k✝), kk y e W u v ≤ proj y e (kk y e W) u v
    --> hy : Desc y (k✝ + 1);  W : Tw Ends (j✝ + 1);  u v : Leg (k✝ + 1)
    --> ⊢ kk y e.step W u v ≤ proj y e.step (kk y e.step W) u v
    have := hy.pos
    --> this : 0 < y k✝
    rw [proj_step hy, kk_step]; gcongr; /-> W : Tw Ends j✝;  u v : Tw SignType k✝  ⊢ kk y e W u v ≤ proj y e (kk y e W) u v -/ apply ih hy.pred

theorem mean_defect (e : Emb j k) (hy : Desc y k) : ∃ C ≥ 0, ∀ (p q : Prob _) (π : Prob _),
    let M (f : _ → _ → _ → ℝ) := π.L (y k) fun W => p.L (y k) fun u => q.L (y k) fun v => f W u v
    let D := M (fun W => proj y e (kk y e W)) - M (kk y e)
    let A := avg (p.bind fun u => q.map (u, ·)).w fun x => avg π.w (defect y e x)
    0 ≤ D ∧ D ≤ C * A ∧ A ≤ C * D := by
  refine ⟨_, exp_nonneg (y k * (5 + 5)), fun p q π => ?_⟩
  --> p q : Prob (Leg k);  π : Prob (Tw Ends j)
  --> ⊢ let M := …; let D := …; let A := …; 0 ≤ D ∧ D ≤ exp (y k * (5 + 5)) * A ∧ A ≤ exp (y k * (5 + 5)) * D
  have n (x : _ × _) := defect_nonneg e hy x.1 x.2
  --> n : ∀ (x : (Leg k × Leg k) × Tw Ends j), 0 ≤ defect y e x.1 x.2
  have := (π.bind fun W => p.bind fun u => q.map fun v => ((u, v), W)).L_sub_le hy.1
    (fun _ => (tests_kk e hy _).abs_proj (abs_kk hy _)) (fun _ => (abs_kk hy ..).trans (by simp)) n
  rw [avg_comm]
  --> ⊢ let M := …; let D := …; let A := avg π.w fun b => avg … fun a => defect y e a b; …
  simpa [-avg_sub, defect] using And.intro (nonneg_of_mul_nonneg_right ((avg_nonneg (Prob.nonneg _) n).trans this.2) (exp_pos _)) this

variable (a : ℕ → ℝ) (π : ℕ → Prob (Tw Ends j))

def Rare (F : α → Tw Ends j → ℝ) : Prop := ∃ C, ∀ n x, avg (π n).w (F x) ≤ C * a n

def replicon (z : ℕ → ℝ) (x : Prob (Tw Bool j) × Prob (Tw Bool j)) (W : Tw Ends j) : ℝ := x.1.JJ x.2 (ck z W)

def Replicons (z : ℕ → ℝ) : ∀ {j}, (ℕ → Prob (Tw Ends j)) → Prop
  | 0, π => Rare a π fun (_ : Unit) W => if W.get = none then 1 else 0
  | _ + 1, π => Rare a π (replicon z) ∧ Replicons z fun n => (π n).bind Tw.law

variable {a π} {F : α → Tw Ends j → ℝ} {G : β → Tw Ends j → ℝ}

theorem Rare.mono (h : Rare a π F) {C} (C0 : 0 ≤ C) (D) (H : ∀ x, ∀ ε > 0, ∃ x', ∀ W, G x W ≤ C * F x' W + D * ε) : Rare a π G := by
  obtain ⟨C', h⟩ := h
  --> C' : ℝ;  h : ∀ (n : ℕ) (x : α), avg (π n).w (F x) ≤ C' * a n
  refine ⟨C * C', fun n x => le_of_eps D fun ε hε => ?_⟩
  --> n : ℕ;  x : β;  ε : ℝ;  hε : ε > 0  ⊢ avg (π n).w (G x) ≤ C * C' * a n + D * ε
  obtain ⟨x, H⟩ := H x ε hε
  --> x : α;  H : ∀ (W : Tw Ends j), G x✝ W ≤ C * F x W + D * ε
  --> ⊢ avg (π n).w (G x✝) ≤ C * C' * a n + D * ε
  grw [avg_mono (π n).nonneg H, mul_assoc, ← h n x]; /-> ⊢ (avg (π n).w fun a => C * F x a + D * ε) ≤ C * avg (π n).w (F x) + D * ε -/ simp

theorem Rare.mean (h : Rare a π F) : Rare a π fun (p : Prob α) W => avg p.w (F · W) :=
  h.imp fun C h n p => by simpa [avg_comm p.w] using avg_le p.nonneg (h n)

theorem Rare.add : Rare a π F → Rare a π G → Rare a π fun (x : α × β) W => F x.1 W + G x.2 W :=
  fun ⟨C, h⟩ ⟨D, h'⟩ => ⟨C + D, fun n x => by grw [avg_add, h, h', add_mul]⟩

theorem Rare.mul (h : Rare a π F) {C} (C0 : 0 ≤ C) : Rare a π (C * F · ·) := h.mono C0 0 fun x _ _ => ⟨x, by simp⟩

theorem rare_bind {π : ℕ → Prob _} : Rare a (fun n => (π n).bind Tw.law) F ↔ Rare a π fun x W => avg W.law.w (F x) := by simp [Rare]

theorem Replicons.top (h : Replicons a z π) : Rare a π (replicon z) := by
  cases j
  case succ => exact h.1
  --> π : ℕ → Prob (Tw Ends 0)
  refine Rare.mono h zero_le_four 0 fun x _ _ => ⟨(), fun W => ?_⟩
  --> x : Prob (Tw Bool 0) × Prob (Tw Bool 0);  x✝¹ : ℝ;  x✝ : x✝¹ > 0;  W : Tw Ends 0
  --> ⊢ replicon z x W ≤ (4 * if W.get = none then 1 else 0) + 0 * x✝¹
  repeat refine (avg_le (Prob.nonneg _) fun t => ?_).trans_eq (by rw [Prob.mass, one_mul])
  --> t✝² t✝¹ t✝ t : Tw Bool 0  ⊢ (ck z W t✝ t - ck z W t✝ t✝¹ - (ck z W t✝² t - ck z W t✝² t✝¹)) ^ 2 ≤ …
  simp only [ck, Tw.val_zero, Tw.get_pair]
  --> ⊢ (ends W.get (sg t.get) (sg t✝.get) - ends W.get (sg t✝¹.get) (sg t✝.get) - (ends W.get (sg t.get) (sg t✝².get) - ends W.get (sg t✝¹.get) (sg t✝².get))) ^ 2 ≤ …
  rcases W.get with _ | ⟨a, b⟩
  --> ⊢ (ends none (sg t.get) (sg t✝.get) - ends none (sg t✝¹.get) (sg t✝.get) - (ends none (sg t.get) (sg t✝².get) - ends none (sg t✝¹.get) (sg t✝².get))) ^ 2 ≤ (4 * if none = none then 1 else 0) + 0 * x✝¹
  · iterate 4 (generalize @Tw.get Bool _ = b; revert b)
    --> ⊢ ∀ (b b_1 b_2 b_3 : Bool), (ends none (sg b_3) (sg b_2) - ends none (sg b_1) (sg b_2) - (ends none (sg b_3) (sg b) - ends none (sg b_1) (sg b))) ^ 2 ≤ …
    norm_num [ends, sg]
  --> h : Replicons a✝ z π;  a b : Bool
  --> ⊢ (ends (some (a, b)) (sg t.get) (sg t✝.get) - ends (some (a, b)) (sg t✝¹.get) (sg t✝.get) - (ends (some (a, b)) (sg t.get) (sg t✝².get) - ends (some (a, b)) (sg t✝¹.get) (sg t✝².get))) ^ 2 ≤ (4 * if some (a, b) = none then 1 else 0) + 0 * x✝¹
  · simp [ends]

theorem Replicons.rare (h : Replicons a z π) (hy : Desc y k) (he : e.Fits z y) : Rare a π (defect y e) := by
  induction e with
  | zero =>
    --> π : ℕ → Prob (Tw Ends 0);  hy : Desc y 0;  he : Emb.Fits z y Emb.zero  ⊢ Rare a π (defect y Emb.zero)
    refine Rare.mono h (C := 6) (by simp) 0 fun x _ _ => ⟨(), fun W => ?_⟩
    --> x : Leg 0 × Leg 0;  x✝¹ : ℝ;  x✝ : x✝¹ > 0;  W : Tw Ends 0
    --> ⊢ defect y Emb.zero x W ≤ (6 * if W.get = none then 1 else 0) + 0 * x✝¹
    have H := tests_kk .zero hy W
    --> H : Tests y Emb.zero (kk y Emb.zero W)
    rcases e : W.get with _ | ⟨a, b⟩
    --> e : W.get = none  ⊢ defect y Emb.zero x W ≤ (6 * if none = none then 1 else 0) + 0 * x✝¹
    · grw [defect, le_of_abs_le (H.abs_proj (abs_kk hy _)), ← neg_le_of_abs_le (abs_kk hy ..)]; /-> ⊢ 5 - -1 ≤ (6 * if none = none then 1 else 0) + 0 * x✝¹ -/ norm_num
    --> h : Replicons a✝ z π;  a b : Bool;  e : W.get = some (a, b)
    --> ⊢ defect y Emb.zero x W ≤ (6 * if some (a, b) = none then 1 else 0) + 0 * x✝¹
    · rw [defect, H.proj_right (by rw [kk_zero, e]; exact .zero ..)]; /-> ⊢ kk y Emb.zero W x.1 x.2 - kk y Emb.zero W x.1 x.2 ≤ (6 * if some (a, b) = none then 1 else 0) + 0 * x✝¹ -/ simp
  | @skip j k e ih =>
    --> ih : ∀ {π : ℕ → Prob (Tw Ends j)}, Replicons a z π → Desc y k → Emb.Fits z y e → Rare a π (defect y e)
    --> hy : Desc y (k + 1);  he : Emb.Fits z y e.skip  ⊢ Rare a π (defect y e.skip)
    obtain ⟨C, C0, H⟩ := mean_defect e hy.pred
    --> C : ℝ;  C0 : C ≥ 0
    --> H : ∀ (p q : Prob (Leg k)) (π : Prob (Tw Ends j)), have M := fun f => π.L (y k) fun W => p.L (y k) fun u => q.L (y k) fun v => f W u v; have D := (M fun W => proj y e (kk y e W)) - M (kk y e); have A := avg (p.bind fun u => Prob.map (fun x => (u, x)) q).w fun x => avg π.w (defect y e x); 0 ≤ D ∧ D ≤ C * A ∧ A ≤ C * D
    obtain ⟨B, B0, hB⟩ := Prob.comm_le hy.1 hy.le (Tw Bool j) (Tw Bool j)
    --> B : ℝ;  B0 : B ≥ 0
    --> hB : ∀ (p q : Prob (Tw Bool j)) (f : Tw Bool j → Tw Bool j → ℝ), (∀ (s t : Tw Bool j), |f s t| ≤ 1) → p.comm q (y (k + 1)) (y k) f ≤ B * p.JJ q f
    refine (((ih h hy.pred he).mean.mul C0).add (h.top.mul B0)).mono zero_le_one 4 fun ⟨u, v⟩ ε hε => ?_
    --> x✝ : Leg (k + 1) × Leg (k + 1);  ε : ℝ;  hε : ε > 0;  u v : Leg (k + 1)
    --> ⊢ ∃ x', ∀ (W : Tw Ends j), defect y e.skip (u, v) W ≤ 1 * ((C * avg x'.1.w fun x => defect y e x W) + B * replicon z x'.2 W) + 4 * ε
    obtain ⟨_, q, hu⟩ := exists_exact e hy.pred hy.pos.le le_rfl le_rfl hε u.law
    --> q : Prob (Tw Bool j);  hu : Exact y e ε ((Tw.law u).L (y k)) (y k) w✝ q
    obtain ⟨_, μ, hv⟩ := exists_exact e hy.pred hy.1 hy.le le_rfl hε v.law
    --> hu : Exact y e ε ((Tw.law u).L (y k)) (y k) w✝¹ q;  μ : Prob (Tw Bool j)
    --> hv : Exact y e ε ((Tw.law v).L (y k)) (y (k + 1)) w✝ μ
    specialize H u.law v.law
    --> H : ∀ (π : Prob (Tw Ends j)), have M := fun f => π.L (y k) fun W => (Tw.law u).L (y k) fun u => (Tw.law v).L (y k) fun v => f W u v; have D := …; have A := avg ((Tw.law u).bind fun u => Prob.map (fun x => (u, x)) (Tw.law v)).w fun x => avg π.w (defect y e x); 0 ≤ D ∧ D ≤ C * A ∧ A ≤ C * D
    generalize u.law.bind _ = x at H
    --> x : Prob (Leg k × Leg k)
    --> H : ∀ (π : Prob (Tw Ends j)), have M := …; have D := …; have A := avg x.w fun x => avg π.w (defect y e x); 0 ≤ D ∧ D ≤ C * A ∧ A ≤ C * D
    refine ⟨(x, μ, q), fun W => ?_⟩
    --> W : Tw Ends j
    --> ⊢ defect y e.skip (u, v) W ≤ 1 * ((C * avg (x, μ, q).1.w fun x => defect y e x W) + B * replicon z (x, μ, q).2 W) + 4 * ε
    have := And.intro (H (.pure W)).2.1 (And.intro (le_of_abs_le (proj_skip hy hu hv W)) (hB μ q _ fun t s => abs_kk (e := e) hy.pred W (e.up s) (e.up t)))
    simp [Emb.Fits.kk (e := e) he] at this
    rw [defect, kk_skip, replicon]; /-> ⊢ (proj y e.skip (kk y e.skip W) (u, v).1 (u, v).2 - (Tw.law (u, v).1).L (y k) fun u_1 => (Tw.law (u, v).2).L (y k) fun v => kk y e W u_1 v) ≤ 1 * (… + B * (x, μ, q).2.1.JJ (x, μ, q).2.2 (ck z W)) + 4 * ε -/ linarith
  | step e ih =>
    --> e : Emb j✝ k✝
    --> ih : ∀ {π : ℕ → Prob (Tw Ends j✝)}, Replicons a z π → Desc y k✝ → Emb.Fits z y e → Rare a π (defect y e)
    --> π : ℕ → Prob (Tw Ends (j✝ + 1));  hy : Desc y (k✝ + 1);  he : Emb.Fits z y e.step
    --> ⊢ Rare a π (defect y e.step)
    obtain ⟨C, C0, H⟩ := mean_defect e hy.pred
    --> C : ℝ;  C0 : C ≥ 0
    --> H : ∀ (p q : Prob (Leg k✝)) (π : Prob (Tw Ends j✝)), have M := fun f => π.L (y k✝) fun W => p.L (y k✝) fun u => q.L (y k✝) fun v => f W u v; have D := (M fun W => proj y e (kk y e W)) - M (kk y e); have A := avg (p.bind fun u => Prob.map (fun x => (u, x)) q).w fun x => avg π.w (defect y e x); 0 ≤ D ∧ D ≤ C * A ∧ A ≤ C * D
    refine (rare_bind.1 (ih h.2 hy.pred he.1)).mean.mono C0 0 fun ⟨u, v⟩ _ _ => ?_
    --> x✝² : Leg (k✝ + 1) × Leg (k✝ + 1);  x✝ : x✝¹ > 0;  u v : Leg (k✝ + 1)
    --> ⊢ ∃ x', ∀ (W : Tw Ends (j✝ + 1)), defect y e.step (u, v) W ≤ (C * avg x'.w fun x => avg W.law.w (defect y e x)) + 0 * x✝¹
    simp only [defect, proj_step hy, kk_step, zero_mul, add_zero]
    --> ⊢ ∃ x', ∀ (W : Tw Ends (j✝ + 1)), ((W.law.L (y k✝) fun W => (Tw.law u).L (y k✝) fun u => (Tw.law v).L (y k✝) fun v => proj y e (kk y e W) u v) - W.law.L (y k✝) fun W => (Tw.law u).L (y k✝) fun u => (Tw.law v).L (y k✝) fun v => kk y e W u v) ≤ C * …
    exact ⟨_, fun W => (H ..).2.1⟩

theorem Rare.of_skip (h : Rare a π (defect y e.skip)) (hy : Desc y (k + 1)) : Rare a π (defect y e) := by
  refine h.mono zero_le_one 4 fun ⟨u, v⟩ ε hε => ⟨(.node (.pure u), .node (.pure v)), fun W => ?_⟩
  --> x✝ : Leg k × Leg k;  ε : ℝ;  hε : ε > 0;  u v : Leg k;  W : Tw Ends j
  --> ⊢ defect y e (u, v) W ≤ 1 * defect y e.skip (Tw.node (Prob.pure u), Tw.node (Prob.pure v)) W + 4 * ε
  obtain ⟨_, q, hu⟩ := exists_exact e hy.pred hy.pos.le le_rfl le_rfl hε (Tw.node (.pure u)).law
  --> q : Prob (Tw Bool j);  hu : Exact y e ε ((Tw.node (Prob.pure u)).law.L (y k)) (y k) w✝ q
  obtain ⟨_, μ, hv⟩ := exists_exact e hy.pred hy.1 hy.le le_rfl hε (Tw.node (.pure v)).law
  --> hu : Exact y e ε ((Tw.node (Prob.pure u)).law.L (y k)) (y k) w✝¹ q;  μ : Prob (Tw Bool j)
  --> hv : Exact y e ε ((Tw.node (Prob.pure v)).law.L (y k)) (y (k + 1)) w✝ μ
  have := proj_skip hy hu hv W
  --> this : |(proj y e.skip (kk y e.skip W) (Tw.node (Prob.pure u)) (Tw.node (Prob.pure v)) - (Tw.node (Prob.pure u)).law.L (y k) fun u => (Tw.node (Prob.pure v)).law.L (y k) fun v => proj y e (kk y e W) u v) - μ.comm q (y (k + 1)) (y k) fun t s => kk y e W (e.up s) (e.up t)| ≤ 4 * ε
  simp [abs_le, defect, kk_skip] at this ⊢
  --> this : (μ.comm q (y (k + 1)) (y k) …) ≤ proj y e.skip (kk y e.skip W) (Tw.node (Prob.pure u)) (Tw.node (Prob.pure v)) - proj y e (kk y e W) u v + 4 * ε ∧ proj y e.skip (kk y e.skip W) (Tw.node (Prob.pure u)) (Tw.node (Prob.pure v)) ≤ (4 * ε + μ.comm q (y (k + 1)) (y k) fun t s => kk y e W (e.up s) (e.up t)) + proj y e (kk y e W) u v
  --> ⊢ proj y e (kk y e W) u v ≤ proj y e.skip (kk y e.skip W) (Tw.node (Prob.pure u)) (Tw.node (Prob.pure v)) - kk y e W u v + 4 * ε + kk y e W u v
  linarith [μ.comm_nonneg q hy.1 hy.le fun t s => abs_kk (e := e) hy.pred W (e.up s) (e.up t)]

theorem Rare.of_step {π} (h : Rare a π (defect y e.step)) (hy : Desc y (k + 1)) : Rare a (fun n => (π n).bind Tw.law) (defect y e) := by
  obtain ⟨C, C0, H⟩ := mean_defect e hy.pred
  --> C : ℝ;  C0 : C ≥ 0
  --> H : ∀ (p q : Prob (Leg k)) (π : Prob (Tw Ends j)), have M := fun f => π.L (y k) fun W => p.L (y k) fun u => q.L (y k) fun v => f W u v; have D := (M fun W => proj y e (kk y e W)) - M (kk y e); have A := avg (p.bind fun u => Prob.map (fun x => (u, x)) q).w fun x => avg π.w (defect y e x); 0 ≤ D ∧ D ≤ C * A ∧ A ≤ C * D
  refine rare_bind.2 (h.mono C0 0 fun ⟨u, v⟩ _ _ => ⟨(.node (.pure u), .node (.pure v)), fun W => ?_⟩)
  --> x✝² : Leg k × Leg k;  x✝ : x✝¹ > 0;  u v : Leg k;  W : Tw Ends (j + 1)
  --> ⊢ avg W.law.w (defect y e (u, v)) ≤ C * defect y e.step (Tw.node (Prob.pure u), Tw.node (Prob.pure v)) W + 0 * x✝¹
  simpa [defect, proj_step hy, kk_step] using (H (.pure u) (.pure v) W.law).2.2

theorem Rare.gap {π} (h : Rare a π (defect y e.step.skip)) (hy : Desc y (k + 2)) (he : e.step.Fits z y)
    (ba : y (k + 1) < y k) (cb : y (k + 2) < y (k + 1)) : Rare a π (replicon z) := by
  obtain ⟨A, A0, hA⟩ := Prob.JJ_le_comm hy.pos.le ba (Tw Bool (j + 1)) (Tw Bool (j + 1))
  --> A : ℝ;  A0 : A ≥ 0
  --> hA : ∀ (p q : Prob (Tw Bool (j + 1))) (f : Tw Bool (j + 1) → Tw Bool (j + 1) → ℝ), (∀ (s t : Tw Bool (j + 1)), |f s t| ≤ 1) → p.JJ q f ≤ A * p.comm q (y (k + 1)) (y k) f
  obtain ⟨B, B0, hB⟩ := Prob.comm_le hy.1 (cb.trans ba).le (Tw Bool (j + 1)) (Tw Bool (j + 1))
  --> B : ℝ;  B0 : B ≥ 0
  --> hB : ∀ (p q : Prob (Tw Bool (j + 1))) (f : Tw Bool (j + 1) → Tw Bool (j + 1) → ℝ), (∀ (s t : Tw Bool (j + 1)), |f s t| ≤ 1) → p.comm q (y (k + 2)) (y k) f ≤ B * p.JJ q f
  obtain ⟨C, C0, hC⟩ := Prob.JJ_le_comm hy.1 cb (Tw Bool (j + 1)) (Tw Bool (j + 1))
  --> C : ℝ;  C0 : C ≥ 0
  --> hC : ∀ (p q : Prob (Tw Bool (j + 1))) (f : Tw Bool (j + 1) → Tw Bool (j + 1) → ℝ), (∀ (s t : Tw Bool (j + 1)), |f s t| ≤ 1) → p.JJ q f ≤ C * p.comm q (y (k + 2)) (y (k + 1)) f
  obtain ⟨_, -, H⟩ := mean_defect e.step hy.pred
  --> H : ∀ (p q : Prob (Leg (k + 1))) (π : Prob (Tw Ends (j + 1))), have M := fun f => π.L (y (k + 1)) fun W => p.L (y (k + 1)) fun u => q.L (y (k + 1)) fun v => f W u v; have D := (M fun W => proj y e.step (kk y e.step W)) - M (kk y e.step); have A := avg (p.bind fun u => Prob.map (fun x => (u, x)) q).w fun x => avg π.w (defect y e.step x); 0 ≤ D ∧ D ≤ w✝ * A ∧ A ≤ w✝ * D
  refine h.mono (C := A * B * C) (by positivity) (A * (B * C * 4 + 2)) fun ⟨p, q⟩ ε hε =>
    ⟨(.node (q.map e.step.up), .node (p.map e.step.up)), fun W => ?_⟩
  --> x✝ : Prob (Tw Bool (j + 1)) × Prob (Tw Bool (j + 1));  ε : ℝ;  hε : ε > 0
  --> p q : Prob (Tw Bool (j + 1));  W : Tw Ends (j + 1)
  --> ⊢ replicon z (p, q) W ≤ A * B * C * defect y e.step.skip (Tw.node (Prob.map e.step.up q), Tw.node (Prob.map e.step.up p)) W + A * (B * C * 4 + 2) * ε
  obtain ⟨σ, μ, hv⟩ := exists_exact e.step hy.pred hy.1 hy.le le_rfl hε (Tw.node (p.map e.step.up)).law
  --> σ : ℝ;  μ : Prob (Tw Bool (j + 1))
  --> hv : Exact y e.step ε ((Tw.node (Prob.map e.step.up p)).law.L (y (k + 1))) (y (k + 2)) σ μ
  have T := tests_kk e.step hy.pred W
  --> T : Tests y e.step (kk y e.step W)
  have bd (t s) : |ck z W t s| ≤ 1 := he.kk .. ▸ abs_kk hy.pred ..
  have h1 := proj_skip hy (u := .node (q.map e.step.up)) (σ := 0) (q := q) (by simp [Exact, hε.le]) hv W
  --> h1 : |(proj y e.step.skip (kk y e.step.skip W) (Tw.node (Prob.map e.step.up q)) (Tw.node (Prob.map e.step.up p)) - (Tw.node (Prob.map e.step.up q)).law.L (y (k + 1)) fun u => (Tw.node (Prob.map e.step.up p)).law.L (y (k + 1)) fun v => proj y e.step (kk y e.step W) u v) - μ.comm q (y (k + 1 + 1)) (y (k + 1)) fun t s => kk y e.step W (e.step.up s) (e.step.up t)| ≤ 4 * ε
  have h2 := hv (T.right (.node (q.bind Tw.law)))
  --> h2 : |(σ + μ.L (y (k + 2)) fun t => kk y e.step W (e.step.up (Tw.node (q.bind Tw.law))) (e.step.up t)) - (Tw.node (Prob.map e.step.up p)).law.L (y (k + 1)) fun x => kk y e.step W (e.step.up (Tw.node (q.bind Tw.law))) x| ≤ ε
  have h3 := q.abs_L_sub hy.pred.pos.le (hv <| T.right ·)
  --> h3 : |(q.L (y k) fun x => σ + μ.L (y (k + 2)) fun t => kk y e.step W (e.step.up x) (e.step.up t)) - q.L (y k) fun x => (Tw.node (Prob.map e.step.up p)).law.L (y (k + 1)) fun x_1 => kk y e.step W (e.step.up x) x_1| ≤ ε
  have h4 := (H (q.map e.step.up) (p.map e.step.up) (.pure W)).1
  --> h4 : 0 ≤ ((fun f => (Prob.pure W).L (y (k + 1)) fun W => (Prob.map e.step.up q).L (y (k + 1)) fun u => (Prob.map e.step.up p).L (y (k + 1)) fun v => f W u v) fun W => proj y e.step (kk y e.step W)) - (fun f => (Prob.pure W).L (y (k + 1)) fun W => (Prob.map e.step.up q).L (y (k + 1)) fun u => (Prob.map e.step.up p).L (y (k + 1)) fun v => f W u v) (kk y e.step)
  have m (t) := (T.left t).merge q
  --> m : ∀ (t : Tw Bool (j + 1)), kk y e.step W (e.step.up (Tw.node (q.bind Tw.law))) (e.step.up t) = q.L (y k) fun t_1 => kk y e.step W (e.step.up t_1) (e.step.up t)
  simp only [he.kk] at m
  --> m : ∀ (t : Tw Bool (j + 1)), ck z W t (Tw.node (q.bind Tw.law)) = q.L (y k) fun t_1 => ck z W t t_1
  simp [abs_le, he.kk, m] at h1 h2 h3 h4
  --> h2 : (p.L (y (k + 1)) fun t => q.L (y k) fun t_1 => ck z W t t_1) ≤ (σ + μ.L (y (k + 2)) fun t => q.L (y k) fun t_1 => ck z W t t_1) + ε ∧ (σ + μ.L (y (k + 2)) fun t => q.L (y k) fun t_1 => ck z W t t_1) ≤ ε + p.L (y (k + 1)) fun t => q.L (y k) fun t_1 => ck z W t t_1
  --> h3 : (q.L (y k) fun x => p.L (y (k + 1)) fun a => ck z W a x) ≤ (σ + q.L (y k) fun a => μ.L (y (k + 2)) fun t => ck z W t a) + ε ∧ (σ + q.L (y k) fun a => μ.L (y (k + 2)) fun t => ck z W t a) ≤ ε + q.L (y k) fun x => p.L (y (k + 1)) fun a => ck z W a x
  --> h4 : (q.L (y (k + 1)) fun a => p.L (y (k + 1)) fun a_1 => ck z W a_1 a) ≤ q.L (y (k + 1)) fun a => p.L (y (k + 1)) fun a_1 => proj y e.step (kk y e.step W) (e.step.up a) (e.step.up a_1)
  have h5 : p.comm q (y (k + 1)) (y k) (ck z W) ≤ μ.comm q (y (k + 2)) (y k) (ck z W) + 2 * ε := by unfold Prob.comm; /-> ⊢ ((p.L (y (k + 1)) fun s => q.L (y k) fun t => ck z W s t) - q.L (y k) fun t => p.L (y (k + 1)) fun s => ck z W s t) ≤ ((μ.L (y (k + 2)) fun s => q.L (y k) fun t => ck z W s t) - q.L (y k) fun t => μ.L (y (k + 2)) fun s => ck z W s t) + 2 * ε -/ linarith
  have h6 : μ.comm q (y (k + 2)) (y (k + 1)) (ck z W) ≤ defect y e.step.skip (.node (q.map e.step.up), .node (p.map e.step.up)) W + 4 * ε := by
    simp [defect, kk_skip, he.kk]; /-> ⊢ … ≤ (proj y e.step.skip (kk y e.step.skip W) (Tw.node (Prob.map e.step.up q)) (Tw.node (Prob.map e.step.up p)) - q.L (y (k + 1)) fun a => p.L (y (k + 1)) fun a_1 => ck z W a_1 a) + 4 * ε -/ linarith
  grw [replicon, hA _ _ _ bd, h5, hB _ _ _ bd, hC _ _ _ bd, h6]; /-> ⊢ A * (B * (C * (… + 4 * ε)) + 2 * ε) ≤ A * B * C * defect y e.step.skip (Tw.node (Prob.map e.step.up q), Tw.node (Prob.map e.step.up p)) W + A * (B * C * 4 + 2) * ε -/ linarith

theorem Rare.wire {π} (h : Rare a π (defect y .zero)) (hy : Desc y 0) : Replicons a z π := by
  let μ := Prob.half (Tw.leaf true) (.leaf false)
  obtain ⟨L, l, e⟩ : ∃ L, 0 < 1 / 2 - L ∧ ∀ τ, μ.L (y 0) (fun t => sg τ * sg t.get / 2) = L := by
    refine ⟨μ.L (y 0) (sg ·.get / 2), sub_pos.2 ((psi_mono hy.1).lt_iff_lt.1 ?_), fun τ => (psi_mono hy.1).injective ?_⟩
    --> ⊢ psi (y 0) (μ.L (y 0) fun x => ↑(sg x.get) / 2) < psi (y 0) (1 / 2)
    · norm_num [Prob.psi_L, μ, sg]; /-> ⊢ 1 / 2 * psi (y 0) (1 / 2) + 1 / 2 * psi (y 0) (-(1 / 2)) < psi (y 0) (1 / 2) -/ linarith [psi_mono hy.1 (neg_lt_self one_half_pos)]
    --> τ : Bool
    --> ⊢ psi (y 0) (μ.L (y 0) fun t => ↑(sg τ) * ↑(sg t.get) / 2) = psi (y 0) (μ.L (y 0) fun x => ↑(sg x.get) / 2)
    · cases τ <;> norm_num [Prob.psi_L, μ, sg, add_comm]
  refine h.mono (inv_pos.2 l).le 0 fun _ _ _ => ⟨(.leaf 0, .leaf 0), fun W => ?_⟩
  --> x✝² : Unit;  x✝ : x✝¹ > 0;  W : Tw Ends 0
  --> ⊢ (if W.get = none then 1 else 0) ≤ (1 / 2 - L)⁻¹ * defect y Emb.zero (Tw.leaf 0, Tw.leaf 0) W + 0 * x✝¹
  split_ifs with w
  --> w : W.get = none  ⊢ 1 ≤ (1 / 2 - L)⁻¹ * defect y Emb.zero (Tw.leaf 0, Tw.leaf 0) W + 0 * x✝¹
  · have := (tests_kk .zero hy W).near (ε := 0) (σ := -L) (μ := μ) (u := .leaf 0) (v := .leaf 0) (by rintro _ ⟨⟩; /-> j k : ℕ;  τ✝ : Bool  ⊢ |(-L + μ.L (y 0) fun t => (fun u => κ✝ + ↑(sg τ✝) * ↑(Tw.get u) / 2) (Emb.zero.up t)) - (fun x => x (Tw.leaf 0)) fun u => κ✝ + ↑(sg τ✝) * ↑(Tw.get u) / 2| ≤ 0 -/ simp [e])
    --> this : |(-L + μ.L (y 0) fun x => kk y Emb.zero W (Tw.leaf 0) (Emb.zero.up x)) - proj y Emb.zero (kk y Emb.zero W) (Tw.leaf 0) (Tw.leaf 0)| ≤ 0
    rw [defect, ← eq_of_abs_sub_nonpos this, zero_mul, add_zero, le_inv_mul_iff₀ l]
    --> ⊢ (1 / 2 - L) * 1 ≤ (-L + μ.L (y 0) fun x => kk y Emb.zero W (Tw.leaf 0) (Emb.zero.up x)) - kk y Emb.zero W (Tw.leaf 0, Tw.leaf 0).1 (Tw.leaf 0, Tw.leaf 0).2
    simp [kk_zero, w, ends, show ∀ b, |(sg b : ℝ)| = 1 by simp [sg]]
  --> w : ¬W.get = none  ⊢ 0 ≤ (1 / 2 - L)⁻¹ * defect y Emb.zero (Tw.leaf 0, Tw.leaf 0) W + 0 * x✝¹
  · grw [← defect_nonneg _ hy]; /-> ⊢ 0 ≤ (1 / 2 - L)⁻¹ * 0 + 0 * x✝¹ -/ simp

theorem Rare.replicons (h : Rare a π (defect y (dbl j))) (hy : Desc y (2 * j)) (he : (dbl j).Fits z y)
    (lt : ∀ k < 2 * j, y (k + 1) < y k) : Replicons a z π := by
  induction j with
  --> π : ℕ → Prob (Tw Ends 0);  h : Rare a π (defect y (dbl 0));  hy : Desc y (2 * 0)
  --> he : Emb.Fits z y (dbl 0);  lt : ∀ k < 2 * 0, y (k + 1) < y k
  | zero => exact h.wire hy
  --> ih : ∀ {π : ℕ → Prob (Tw Ends j)}, Rare a π (defect y (dbl j)) → Desc y (2 * j) → Emb.Fits z y (dbl j) → (∀ k < 2 * j, y (k + 1) < y k) → Replicons a z π
  --> π : ℕ → Prob (Tw Ends (j + 1));  h : Rare a π (defect y (dbl (j + 1)));  hy : Desc y (2 * (j + 1))
  --> he : Emb.Fits z y (dbl (j + 1));  lt : ∀ k < 2 * (j + 1), y (k + 1) < y k
  | succ j ih => exact ⟨h.gap (e := dbl j) hy he (lt _ (by omega)) (lt _ (by omega)),
      ih ((h.of_skip hy).of_step hy.pred) hy.pred.pred he.1 fun k _ => lt k (by omega)⟩

end
end CS.Red

end

section -- Red.Path



/-! Powers of the linearised cavity map are averages over paths. Tilting removes the internal energy of a path. -/

set_option maxHeartbeats 200000

namespace CS.Red
open Trial
noncomputable section

variable {j k : ℕ} {y z : ℕ → ℝ} {e : Emb j k} {α β : Type} {N a b : Alg k}

def Tw.tilt (z : ℕ → ℝ) (κ : α → ℝ) : ∀ {k}, Tw α k → Tw α k
  | 0, t => t
  | k + 1, t => node ((t.law.tilt (z k) (val z κ)).map (tilt z κ))

theorem Emb.Fits.tilt (h : e.Fits z y) (W : Tw α j) (t : Tw β k) (κ F) :
    ((e.lift (W.tilt z κ)).pair t).val y F = ((e.lift W).pair t).val y (fun p => F p + κ p.1) - W.val z κ := by
  induction e <;> simp_all [Fits, Tw.tilt, ↓Tw.val_zero, ↓Tw.val_succ, Prob.L_tilt]

abbrev leg : (Leg k →₀ ℝ) →ₗ[ℝ] Alg k := emb fun s => (s, 0)

theorem legs_leg (a : Leg k →₀ ℝ) : Legs SignType.cast (leg a) := legs_emb (by simp) _


abbrev halves (n : Prob (Leg k)) : Alg k := emb (fun s : SignType => (2 * s, 0)) n.w

def T (N : Alg k) : Module.End ℝ (Alg k) := clip ∘ₗ .mulLeft ℝ N ∘ₗ clip

theorem T_apply : T N a = clip (N * clip a) := rfl

theorem I_T : I y (T N a * b) = I y (N * clip a * clip b) := by rw [T_apply, mul_comm, ← I_clip, mul_comm, I_clip]

theorem T_symm (n : ℕ) (a b) : I y (a * (T N ^ n) b) = I y ((T N ^ n) a * b) := by
  induction n generalizing b with
  --> ⊢ (I y) (a * (T N ^ 0) b) = (I y) ((T N ^ 0) a * b)
  | zero => rfl
  --> ih : ∀ (b : Alg k), (I y) (a * (T N ^ n) b) = (I y) ((T N ^ n) a * b)
  --> ⊢ (I y) (a * (T N ^ (n + 1)) b) = (I y) ((T N ^ (n + 1)) a * b)
  | succ n ih => rw [pow_succ, Module.End.mul_apply, ih, mul_comm, I_T, mul_right_comm, ← I_T, pow_mul_comm']; /-> ⊢ (I y) ((T N) ((T N ^ n) a) * b) = (I y) ((T N * T N ^ n) a * b) -/ rfl

variable (y e) in
def Rep (π : Prob (Tw Ends j)) (S : Module.End ℝ (Alg k)) : Prop :=
  ∀ a b, mass b = 0 → I y (S (leg a) * leg b) = -avg π.w fun W => bil (kk y e W) a b

def act : Ends × ℝ → SignType → Fld
  | (none, κ), s => (s, κ)
  | (some (a, b), κ), s => (sg b, κ + sg a * s / 2 - 1 / 2)

theorem act_step (w : SignType) (ω) : ∃ ω', ∀ s, act ω' s = Fld.clip ((2 * (w : ℤ), 0) + (act ω s).clip) := by
  obtain rfl | ⟨c, rfl⟩ : w = 0 ∨ ∃ c, sg c = w := by decide +revert
  --> ⊢ ∃ ω', ∀ (s : SignType), act ω' s = ((2 * ↑0, 0) + (act ω s).clip).clip
  · exact ⟨ω, by rcases ω with ⟨_ | ⟨a, _ | _⟩, κ⟩ <;> intro s <;> cases s <;> simp [act, Fld.clip, sg]⟩
  --> ⊢ ∃ ω', ∀ (s : SignType), act ω' s = ((2 * ↑(sg c), 0) + (act ω s).clip).clip
  rcases ω with ⟨_ | ⟨a, b⟩, κ⟩
  --> κ : ℝ  ⊢ ∃ ω', ∀ (s : SignType), act ω' s = ((2 * ↑(sg c), 0) + (act (none, κ) s).clip).clip
  · exact ⟨(some (c, c), κ + 1), fun s => by cases s <;> cases c <;> norm_num [act, Fld.clip, sg, Int.sign_eq_sign] <;> ring⟩
  --> κ : ℝ;  a b : Bool
  --> ⊢ ∃ ω', ∀ (s : SignType), act ω' s = ((2 * ↑(sg c), 0) + (act (some (a, b), κ) s).clip).clip
  · exact ⟨(some (a, c), κ + (1 + sg b * sg c) / 2), fun s => by cases b <;> cases c <;> norm_num [act, Fld.clip, sg, Int.sign_eq_sign] <;> ring⟩

theorem gain_act (ω s) (t : SignType) : (act ω s + ((t : ℤ), 0)).gain = ends ω.1 s t + ω.2 := by
  rcases ω with ⟨_ | ⟨a, _ | _⟩, κ⟩ <;> cases t <;> norm_num [act, Fld.gain, ends, sg] <;> ring

theorem exists_path (z) (p : Prob (Leg j)) (n : ℕ) :
    ∃ π, ∀ {k y} {e : Emb j k}, e.Fits z y → Rep y e π (T (e.alg (halves p)) ^ n) := by
  obtain ⟨π, h⟩ : ∃ π : Prob (Tw (Ends × ℝ) j), ∀ {k} (e : Emb j k) a, ((T (e.alg (halves p)) ^ n) (leg a)).coeff =
      mix π.w fun W => a.mapDomain fun u => ((e.lift W).pair u).map fun x => act x.1 x.2 := by
    induction n with
    --> ⊢ ∃ π, ∀ {k : ℕ} (e : Emb j k) (a : Leg k →₀ ℝ), ((T (e.alg (halves p)) ^ 0) (leg a)).coeff = …
    | zero => exact ⟨.pure (.const (none, 0) _), fun _ _ => avg_ext (by simp [act])⟩
    | succ n ih =>
      --> ih : ∃ π, ∀ {k : ℕ} (e : Emb j k) (a : Leg k →₀ ℝ), ((T (e.alg (halves p)) ^ n) (leg a)).coeff = mix π.w fun W => Finsupp.mapDomain (fun u => Tw.map (fun x => act x.1 x.2) ((e.lift W).pair u)) a
      --> ⊢ ∃ π, ∀ {k : ℕ} (e : Emb j k) (a : Leg k →₀ ℝ), ((T (e.alg (halves p)) ^ (n + 1)) (leg a)).coeff = …
      choose π h using ih
      --> π : Prob (Tw (Ends × ℝ) j)
      --> h : ∀ {k : ℕ} (e : Emb j k) (a : Leg k →₀ ℝ), ((T (e.alg (halves p)) ^ n) (leg a)).coeff = mix π.w fun W => Finsupp.mapDomain (fun u => Tw.map (fun x => act x.1 x.2) ((e.lift W).pair u)) a
      choose f hf using act_step
      --> f : SignType → Ends × ℝ → Ends × ℝ
      --> hf : ∀ (w : SignType) (ω : Ends × ℝ) (s : SignType), act (f w ω) s = ((2 * ↑w, 0) + (act ω s).clip).clip
      exact ⟨p.bind fun w => π.map fun W => (w.pair W).map fun x => f x.1 x.2,
        fun _ _ => avg_ext (by simp [pow_succ', T_apply, h, hf, Tw.add_def])⟩
  refine ⟨π.map fun W => (W.tilt z (·.2)).map (·.1), fun he a b hb => ?_⟩
  --> e✝ : Emb j k✝;  he : Emb.Fits z y✝ e✝;  a b : Leg k✝ →₀ ℝ;  hb : mass b = 0
  --> ⊢ (I y✝) ((T (e✝.alg (halves p)) ^ n) (leg a) * leg b) = -avg (Prob.map (fun W => Tw.map (fun x => x.1) (Tw.tilt z (fun x => x.2) W)) π).w fun W => bil (kk y✝ e✝ W) a b
  simp [I_def, h, bil, kk, he.tilt, hb, gain, Tw.add_def, gain_act]

def EvenDir (a : Alg k) : Prop := mass a.coeff = 0 ∧ conj a = a

theorem T_pow_le {μ : ℝ} (μ0 : 0 < μ) (hN : conj N = N) (h : ∀ a, EvenDir a → |I y (T N a * a)| ≤ μ * I y (a * a))
    (ha : EvenDir a) (hb : EvenDir b) (n : ℕ) : 2 * I y ((T N ^ n) a * b) ≤ μ ^ n * (I y (a * a) + I y (b * b)) := by
  induction n generalizing a with
  | zero =>
    --> ⊢ 2 * (I y) ((T N ^ 0) a * b) ≤ μ ^ 0 * ((I y) (a * a) + (I y) (b * b))
    have := nonneg_of_mul_nonneg_right ((abs_nonneg _).trans (h (a - b) (by simp_all [EvenDir]))) μ0
    --> this : 0 ≤ (I y) ((a - b) * (a - b))
    simp [mul_sub, sub_mul, mul_comm b] at this ⊢; /-> this : (I y) (a * b) ≤ (I y) (a * a) - (I y) (a * b) + (I y) (b * b)  ⊢ 2 * (I y) (a * b) ≤ (I y) (a * a) + (I y) (b * b) -/ linarith
  | succ n ih =>
    --> ih : ∀ {a : Alg k}, EvenDir a → 2 * (I y) ((T N ^ n) a * b) ≤ μ ^ n * ((I y) (a * a) + (I y) (b * b))
    --> ⊢ 2 * (I y) ((T N ^ (n + 1)) a * b) ≤ μ ^ (n + 1) * ((I y) (a * a) + (I y) (b * b))
    obtain ⟨c, hc, e⟩ : ∃ c, EvenDir c ∧ T N a = μ • c :=
      ⟨μ⁻¹ • T N a, by simp [EvenDir, T_apply, ha.1, ha.2, hN], (smul_inv_smul₀ μ0.ne' _).symm⟩
    have h1 := le_of_abs_le (h (a + c) (by simp [EvenDir, ha.1, ha.2, hc.1, hc.2]))
    --> h1 : (I y) ((T N) (a + c) * (a + c)) ≤ μ * (I y) ((a + c) * (a + c))
    have h2 := neg_le_of_abs_le (h (a - c) (by simp [EvenDir, ha.1, ha.2, hc.1, hc.2]))
    --> h2 : -(μ * (I y) ((a - c) * (a - c))) ≤ (I y) ((T N) (a - c) * (a - c))
    have h3 := T_symm (y := y) (N := N) 1 a c
    --> h3 : (I y) (a * (T N ^ 1) c) = (I y) ((T N ^ 1) a * c)
    simp [mul_sub, mul_add, sub_mul, add_mul, mul_comm _ a, e] at h1 h2 h3
    --> h1 : μ * (I y) (a * c) + (I y) (a * (T N) c) + (μ * (I y) (c * c) + (I y) ((T N) c * c)) ≤ μ * (I y) (a * a) + μ * (I y) (a * c) + (μ * (I y) (a * c) + μ * (I y) (c * c))
    --> h2 : μ * (I y) (a * c) ≤ μ * (I y) (a * c) - (I y) (a * (T N) c) - (μ * (I y) (c * c) - (I y) ((T N) c * c)) + (μ * (I y) (a * a) - μ * (I y) (a * c)) + μ * (I y) (c * c)
    --> h3 : (I y) (a * (T N) c) = μ * (I y) (c * c)
    have : I y (c * c) ≤ I y (a * a) := le_of_mul_le_mul_left (by linarith) μ0
    grw [← this, pow_succ' μ, mul_assoc, ← ih hc]
    --> ⊢ 2 * (I y) ((T N ^ (n + 1)) a * b) ≤ μ * (2 * (I y) ((T N ^ n) c * b))
    simp [pow_succ, e, mul_left_comm]

theorem Design.E.lazy {D : Design} {η} (h : D.E y η) (top : D.y D.K = 0) (hZ : conj D.Z = D.Z) (η0 : 0 ≤ 1 + η) (a) (ha : EvenDir a) :
    |I y (T ((dbl D.K).alg ((2⁻¹ : ℝ) • (D.Z + 1))) a * a)| ≤ (1 + η + 3) / 6 * I y (a * a) := by
  have hy := h.desc top
  --> hy : Desc y (2 * D.K)
  have h0 := (Real.sqrt_le_sqrt_iff (ip_nonneg hy ha.1)).1 (nrm_clip_le hy ha.1)
  --> h0 : ip y (clip a) (clip a) ≤ ip y a a
  obtain ⟨m, c⟩ : EvenDir (clip a) := by simp [EvenDir, ha.1, ha.2]
  have h1 := h.stable _ (legs_clip a) m c
  --> h1 : 3 * (I y) ((dbl D.K).alg D.Z * clip a * clip a) ≤ (1 + η) * (I y) (clip a * clip a)
  simp only [ip, c, ha.2] at h0
  --> h0 : (I y) (clip a * clip a) ≤ (I y) (a * a)
  grw [← h0, I_T]
  --> ⊢ |(I y) ((dbl D.K).alg (2⁻¹ • (D.Z + 1)) * clip a * clip a)| ≤ (1 + η + 3) / 6 * (I y) (clip a * clip a)
  generalize clip a = d at *
  --> d : Alg (2 * D.K);  m : mass d.coeff = 0;  c : conj d = d
  --> h1 : 3 * (I y) ((dbl D.K).alg D.Z * d * d) ≤ (1 + η) * (I y) (d * d)
  --> h0 : (I y) (d * d) ≤ (I y) (a * a)
  --> ⊢ |(I y) ((dbl D.K).alg (2⁻¹ • (D.Z + 1)) * d * d)| ≤ (1 + η + 3) / 6 * (I y) (d * d)
  have h2 := ip_mul_le hy m (p := (dbl _).alg D.Z) (Finsupp.mapDomain_nonneg Z_nonneg) (by simp)
  --> h2 : ip y ((dbl D.K).alg D.Z * d) ((dbl D.K).alg D.Z * d) ≤ ip y d d
  have h3 := ip_nonneg hy (a := (dbl _).alg D.Z * d + d) (by simp [m])
  --> h3 : 0 ≤ ip y ((dbl D.K).alg D.Z * d + d) ((dbl D.K).alg D.Z * d + d)
  have h4 := mul_nonneg (show 0 ≤ 1 + η + 3 by positivity) (ip_nonneg hy m)
  --> h4 : 0 ≤ (1 + η + 3) * ip y d d
  simp [ip, c, hZ, mul_add, add_mul, mul_comm d (_ * _), -abs_mul, abs_le] at h2 h3 h4 ⊢
  --> h2 : (I y) ((dbl D.K).alg D.Z * d * ((dbl D.K).alg D.Z * d)) ≤ (I y) (d * d)
  --> h3 : 0 ≤ (I y) ((dbl D.K).alg D.Z * d * ((dbl D.K).alg D.Z * d)) + (I y) ((dbl D.K).alg D.Z * d * d) + ((I y) ((dbl D.K).alg D.Z * d * d) + (I y) (d * d))
  --> h4 : 0 ≤ (I y) (d * d) + η * (I y) (d * d) + 3 * (I y) (d * d)
  --> ⊢ -((1 + η + 3) / 6 * (I y) (d * d)) ≤ 2⁻¹ * (I y) ((dbl D.K).alg D.Z * d * d) + 2⁻¹ * (I y) (d * d) ∧ 2⁻¹ * (I y) ((dbl D.K).alg D.Z * d * d) + 2⁻¹ * (I y) (d * d) ≤ (1 + η + 3) / 6 * (I y) (d * d)
  constructor <;> linarith

end
end CS.Red

end

section -- Red.Bridge


/-! The forms `EE` and `VV` in terms of `I`, and fine common refinements of two grids. -/

set_option maxHeartbeats 200000

namespace CS.Red
open Real Trial
open Cav (EE VV PP)
noncomputable section

variable {j j' k : ℕ} {y x z z' : ℕ → ℝ} {e : Emb j k} {θ b c : ℝ}

def ofTr : ∀ {k}, Tr k → Tw Bool k
  | 0, u => .leaf u.spin
  | _ + 1, u => .node (.map ofTr ⟨u.law, u.law_nonneg, u.mass_law⟩)

@[simp] theorem get_ofTr (u) : (ofTr u).get = u.spin := rfl
@[simp] theorem law_ofTr (u : Tr (k + 1)) : (ofTr u).law.w = u.law.mapDomain ofTr := rfl
@[simp] theorem ofTr_flip (u : Tr k) : ofTr u.flip = (ofTr u).map not := by tower k []

theorem ofTr_surj (t : Tw Bool k) : ∃ u, ofTr u = t := by
  induction k with
  --> t : Tw Bool 0
  | zero => exact ⟨t, rfl⟩
  | succ k ih =>
    --> ih : ∀ (t : Tw Bool k), ∃ u, ofTr u = t;  t : Tw Bool (k + 1)
    choose f h using ih
    --> f : Tw Bool k → Tr k;  h : ∀ (t : Tw Bool k), ofTr (f t) = t
    exact ⟨.mk _ (t.law.map f).nonneg (by simp), Tw.ext (by simp [h])⟩

def toLeg (a : Meas k) : Leg k →₀ ℝ := a.mapDomain fun u => (ofTr u).map sg

def field (u : Tr k) : Tw Fld k := (ofTr u).map fun b => (spin b, 0)

theorem sg_spin : ∀ b, sg b = spin b := by decide

theorem ofM_avg (a : Meas k) (f) : avg (leg (toLeg a)).coeff f = avg a fun u => f (field u) := by simp [toLeg, field, sg_spin]

@[simp] theorem mass_toLeg (a : Meas k) : mass (toLeg a) = mass a := mass_mapDomain ..
theorem toLeg_neg (a : Meas k) : toLeg (-a) = -toLeg a := avg_ext (by simp [toLeg])
theorem toLeg_flip (a : Meas k) : (toLeg a).mapDomain (.map Neg.neg) = toLeg (flipM a) :=
  avg_ext (by simp [toLeg, show ∀ b, sg (!b) = -sg b by decide])

section
variable (hy : Exponents y) (hx : ∀ i < k, x i = y i)
include hy hx

theorem ke_eq (s t u v : Tr k) : ke y s t = exp (y k * gain x (field s + field t)) / exp (y k * 1) ∧
    kv y s t u v = exp (y k * gain x (field s + field t + field u + field v)) / exp (y k * 2) := by
  induction k with
  | zero =>
    --> hx : ∀ i < 0, x i = y i;  s t u v : Tr 0
    --> ⊢ ke y s t = rexp (y 0 * gain x (field s + field t)) / rexp (y 0 * 1) ∧ kv y s t u v = rexp (y 0 * …) / rexp (y 0 * 2)
    simp only [ke, kv, gain, field, Tw.val_zero, Tw.get_add, Tw.get_map, get_ofTr, ← exp_sub, ← mul_sub, ← exp_nat_mul]
    --> ⊢ (if s.spin = t.spin then 1 else rexp (-y 0)) = rexp (y 0 * (((spin s.spin, 0) + (spin t.spin, 0)).gain - 1)) ∧ rexp (↑(vcost s.spin t.spin u.spin v.spin) * -y 0) = rexp (y 0 * (((spin s.spin, 0) + (spin t.spin, 0) + (spin u.spin, 0) + (spin v.spin, 0)).gain - 2))
    cases s.spin <;> cases t.spin <;> cases u.spin <;> cases v.spin <;> norm_num [vcost, spin, Fld.gain, mul_comm]
  | succ k ih =>
    --> ih : (∀ i < k, x i = y i) → ∀ (s t u v : Tr k), ke y s t = rexp (y k * gain x (field s + field t)) / rexp (y k * 1) ∧ kv y s t u v = rexp (y k * gain x (field s + field t + field u + field v)) / rexp (y k * 2)
    --> hx : ∀ i < k + 1, x i = y i;  s t u v : Tr (k + 1)
    --> ⊢ ke y s t = rexp (y (k + 1) * gain x (field s + field t)) / rexp (y (k + 1) * 1) ∧ kv y s t u v = rexp (y (k + 1) * …) / rexp (y (k + 1) * 2)
    replace ih := ih fun i _ => hx i (by omega)
    --> ih : ∀ (s t u v : Tr k), ke y s t = rexp (y k * gain x (field s + field t)) / rexp (y k * 1) ∧ kv y s t u v = rexp (y k * gain x (field s + field t + field u + field v)) / rexp (y k * 2)
    have := hy.pos k
    --> this : 0 < y k
    have e (t : Tw Fld (k + 1)) (c) : exp (y (k + 1) * gain x t) / exp (y (k + 1) * c) =
        (avg t.law.w (fun s => exp (y k * gain x s)) / exp (y k * c)) ^ (y (k + 1) / y k) := by
      simp only [← Prob.exp_L, ← exp_sub, ← exp_mul, gain, Tw.val_succ, hx k (by omega)]; /-> ⊢ rexp ((y (k + 1) * t.law.L (y k) fun s => Tw.val x Fld.gain s) - y (k + 1) * c) = rexp ((y k * t.law.L (y k) (Tw.val x Fld.gain) - y k * c) * (y (k + 1) / y k)) -/ field_simp
    simp only [e, ke, kv, fun s t => (ih s t s t).1, (ih ..).2]
    simp [field]

theorem EE_eq (a b : Meas k) : EE y a b = mass a * mass b + I x (leg (toLeg a) * leg (toLeg b)) := by
  have := hy.pos k
  --> this : 0 < y k
  simp [EE, Core.ev, fun s t => (ke_eq hy hx s t s t).1, ← exp_sub, I_def, ↓ofM_avg]; /-> ⊢ (mass a * (mass b * y k) - y k * avg a fun a => avg b fun a_1 => gain x (field a + field a_1)) / y k = mass a * mass b + -avg a fun a => avg b fun a_1 => gain x (field a + field a_1) -/ field

theorem VV_eq (a b c d : Meas k) :
    VV y a b c d = 2 * mass a * mass b * mass c * mass d + I x (leg (toLeg a) * leg (toLeg b) * leg (toLeg c) * leg (toLeg d)) := by
  have := hy.pos k
  --> this : 0 < y k
  simp [VV, Core.vv, (ke_eq hy hx ..).2, ← exp_sub, I_def, ↓ofM_avg]; /-> ⊢ (mass a * (mass b * (mass c * (mass d * (y k * 2)))) - y k * avg a fun a => avg b fun a_1 => avg c fun a_2 => avg d fun a_3 => gain x (field a + field a_1 + field a_2 + field a_3)) / y k = … + -avg a fun a => avg b fun a_1 => avg c fun a_2 => avg d fun a_3 => gain x (field a + field a_1 + field a_2 + field a_3) -/ field

end

theorem Emb.Fits.congr (h : e.Fits z y) (hx : ∀ i < k, x i = y i) : e.Fits z x := by induction e <;> grind [Fits]

def Reach (θ : ℝ) (z z' : ℕ → ℝ) (j j' : ℕ) (c : ℝ) : Prop := ∃ y k,
  (Exponents y ∧ (∀ i, y i ≤ (1 + θ) * y (i + 1)) ∧ 1 ≤ θ * y 0 ∧ y k = c) ∧ ∃ (e : Emb j k) (e' : Emb j' k), e.Fits z y ∧ e'.Fits z' y

variable (hθ : 0 < θ)
include hθ

theorem Reach.next (h : Reach θ z z' j j' b) (hc : 0 < c) (cb : c ≤ b) (bc : b ≤ (1 + θ) * c) :
    Reach θ z z' j j' c ∧ (z j = b → Reach θ z z' (j + 1) j' c) ∧ (z' j' = b → Reach θ z z' j (j' + 1) c) := by
  obtain ⟨y, k, ⟨⟨h0, h1⟩, h2, h3, rfl⟩, e, e', f, f'⟩ := h
  --> y : ℕ → ℝ;  k : ℕ;  h0 : ∀ (k : ℕ), 0 < y k;  h1 : ∀ (k : ℕ), y (k + 1) ≤ y k
  --> h2 : ∀ (i : ℕ), y i ≤ (1 + θ) * y (i + 1);  h3 : 1 ≤ θ * y 0;  cb : c ≤ y k;  bc : y k ≤ (1 + θ) * c
  --> e : Emb j k;  e' : Emb j' k;  f : Emb.Fits z y e;  f' : Emb.Fits z' y e'
  --> ⊢ Reach θ z z' j j' c ∧ (z j = y k → Reach θ z z' (j + 1) j' c) ∧ (z' j' = y k → Reach θ z z' j (j' + 1) c)
  let x (i) := if i ≤ k then y i else c
  have := mul_pos hθ hc
  --> this : 0 < θ * c
  have hx (i) (hi : i < k) : x i = y i := if_pos hi.le
  have H : Exponents x ∧ (∀ i, x i ≤ (1 + θ) * x (i + 1)) ∧ 1 ≤ θ * x 0 ∧ x (k + 1) = c :=
    ⟨⟨by grind, fun i => by have := h1 i; grind⟩, fun i => by have := h2 i; grind, by grind, by grind⟩
  replace f := f.congr hx
  --> f : Emb.Fits z x e
  replace f' := f'.congr hx
  --> f' : Emb.Fits z' x e'
  exact ⟨⟨_, _, H, e.skip, e'.skip, f, f'⟩, fun _ => ⟨_, _, H, e.step, e'.skip, ⟨f, by grind⟩, f'⟩,
    fun _ => ⟨_, _, H, e.skip, e'.step, f, f', by grind⟩⟩

theorem Reach.down (h : Reach θ z z' j j' b) (hc : 0 < c) (cb : c ≤ b) :
    Reach θ z z' j j' c ∧ (z j = c → Reach θ z z' (j + 1) j' c) ∧ (z' j' = c → Reach θ z z' j (j' + 1) c) := by
  refine next hθ ?_ hc le_rfl (by nlinarith)
  --> ⊢ Reach θ z z' j j' c
  obtain ⟨n, hn⟩ := Archimedean.arch (b - c) (mul_pos hθ hc)
  --> n : ℕ;  hn : b - c ≤ n • (θ * c)
  induction n generalizing c with
  --> hn : b - c ≤ 0 • (θ * c)
  | zero => rwa [cb.antisymm (by simpa using hn)]
  | succ n ih =>
    --> ih : ∀ {c : ℝ}, 0 < c → c ≤ b → b - c ≤ n • (θ * c) → Reach θ z z' j j' c
    --> hn : b - c ≤ (n + 1) • (θ * c)
    rcases le_total b ((1 + θ) * c) with l | l
    --> l : b ≤ (1 + θ) * c
    · exact (h.next hθ hc cb l).1
    --> l : (1 + θ) * c ≤ b
    · refine ((ih (by positivity) l ?_).next hθ hc (by nlinarith) le_rfl).1
      --> ⊢ b - (1 + θ) * c ≤ n • (θ * ((1 + θ) * c))
      simp at hn ⊢; /-> hn : b ≤ (↑n + 1) * (θ * c) + c  ⊢ b ≤ ↑n * (θ * ((1 + θ) * c)) + (1 + θ) * c -/ linarith [show 0 ≤ n * θ * θ * c by positivity]

theorem reach (h : Desc z j) (h' : Desc z' j') : ∃ c ≤ θ, Reach θ z z' j j' c := by
  have this (n) : n ≤ j + j' → ∃ i i' b, Reach θ z z' i i' b ∧ 0 < b ∧ i ≤ j ∧ i' ≤ j' ∧ i + i' = n ∧ (i < j → z i ≤ b) ∧ (i' < j' → z' i' ≤ b) := by
    induction n with intro hn
    | zero =>
      --> hn : 0 ≤ j + j'  ⊢ ∃ i i' b, Reach θ z z' i i' b ∧ 0 < b ∧ i ≤ j ∧ i' ≤ j' ∧ i + i' = 0 ∧ …
      obtain ⟨b, l, u, u'⟩ : ∃ b, θ⁻¹ ≤ b ∧ z 0 ≤ b ∧ z' 0 ≤ b := directed_of₃ ..
      have := (inv_pos.2 hθ).trans_le l
      --> this : 0 < b
      exact ⟨0, 0, b, ⟨fun _ => b, 0, ⟨⟨by simpa, by simp⟩, fun _ => by nlinarith, by field_simp at l; exact l, rfl⟩, .zero, .zero, trivial, trivial⟩, by simp [*]⟩
    | succ n ih =>
      --> ih : n ≤ j + j' → ∃ i i' b, Reach θ z z' i i' b ∧ 0 < b ∧ i ≤ j ∧ i' ≤ j' ∧ i + i' = n ∧ (i < j → z i ≤ b) ∧ (i' < j' → z' i' ≤ b)
      --> hn : n + 1 ≤ j + j'  ⊢ ∃ i i' b, Reach θ z z' i i' b ∧ 0 < b ∧ i ≤ j ∧ i' ≤ j' ∧ i + i' = n + 1 ∧ …
      obtain ⟨i, i', b, r, _, _, _, _, u, u'⟩ := ih (by omega)
      --> i i' : ℕ;  b : ℝ;  r : Reach θ z z' i i' b;  left✝³ : 0 < b;  left✝² : i ≤ j;  left✝¹ : i' ≤ j'
      --> left✝ : i + i' = n;  u : i < j → z i ≤ b;  u' : i' < j' → z' i' ≤ b
      have p := h.2 i
      --> p : i < j → 0 < z i ∧ z (i + 1) ≤ z i
      have p' := h'.2 i'
      --> p' : i' < j' → 0 < z' i' ∧ z' (i' + 1) ≤ z' i'
      clear ih
      obtain ⟨l, _⟩ | ⟨l, _⟩ : i < j ∧ (i' < j' → z' i' ≤ z i) ∨ i' < j' ∧ (i < j → z i ≤ z' i') := by grind
      · exact ⟨_, _, _, (r.down hθ (p l).1 (u l)).2.1 rfl, by grind⟩
      · exact ⟨_, _, _, (r.down hθ (p' l).1 (u' l)).2.2 rfl, by grind⟩
  obtain ⟨i, i', b, r, b0, _⟩ := this _ le_rfl
  --> i i' : ℕ;  b : ℝ;  r : Reach θ z z' i i' b;  b0 : 0 < b
  --> right✝ : i ≤ j ∧ i' ≤ j' ∧ i + i' = j + j' ∧ (i < j → z i ≤ b) ∧ (i' < j' → z' i' ≤ b)
  obtain ⟨rfl, rfl⟩ : i = j ∧ i' = j' := by omega
  --> ⊢ ∃ c ≤ θ, Reach θ z z' i i' c
  exact ⟨_, min_le_left .., (r.down hθ (lt_min hθ b0) (min_le_right ..)).1⟩

end
end CS.Red

end

section -- Red.Transfer


/-! On the complement of the coarse space, in any refinement, `T' ≤ 1 + η`. -/

set_option maxHeartbeats 200000

namespace CS.Red
open Trial Filter Topology
noncomputable section

variable {j k R : ℕ} {y z : ℕ → ℝ} {e : Emb j k} {α β : Type} {N : Alg k} {a b : Leg k →₀ ℝ} {π : Prob (Tw Ends j)}

theorem abs_avg_le_tv (x : α →₀ ℝ) {f c} (h : ∀ a, |f a| ≤ c) : |avg x f| ≤ (∑ a ∈ x.support, |x a|) * c := by
  grw [avg_eq_sum, Finset.abs_sum_le_sum_abs, Finset.sum_mul]
  --> ⊢ ∑ i ∈ x.support, |x i * f i| ≤ ∑ i ∈ x.support, |x i| * c
  exact Finset.sum_le_sum fun a _ => by grw [abs_mul, h]

theorem test_gain (e : Emb j k) (t : Tw (Bool × ℝ) j) :
    Test y e fun u => gain y ((e.lift t).map (fun p => (spin p.1, p.2)) + u.map fun s : SignType => ((s : ℤ), 0)) := by
  induction e with
  | zero =>
    --> t : Tw (Bool × ℝ) 0
    --> ⊢ Test y Emb.zero fun u => gain y (Tw.map (fun p => (spin p.1, p.2)) (Emb.zero.lift t) + Tw.map (fun s => (↑s, 0)) u)
    convert Test.zero t.get.1 (t.get.2 + 1 / 2) using 2 with u
    --> u : Leg 0  ⊢ … = t.get.2 + 1 / 2 + ↑(sg t.get.1) * ↑(Tw.get u) / 2
    simp [gain, Tw.val_zero, Fld.gain]
    --> ⊢ |↑(spin t.get.1) + ↑(Tw.get u)| / 2 + t.get.2 = t.get.2 + 2⁻¹ + ↑(sg t.get.1) * ↑(Tw.get u) / 2
    cases t.get.1 <;> cases u.get <;> norm_num [spin, sg] <;> ring
  --> e : Emb j✝ k✝
  --> ih : ∀ (t : Tw (Bool × ℝ) j✝), Test y e fun u => gain y (Tw.map (fun p => (spin p.1, p.2)) (e.lift t) + Tw.map (fun s => (↑s, 0)) u)
  --> t : Tw (Bool × ℝ) j✝
  --> ⊢ Test y e.skip fun u => gain y (Tw.map (fun p => (spin p.1, p.2)) (e.skip.lift t) + Tw.map (fun s => (↑s, 0)) u)
  | skip e ih => simpa [gain, Tw.val_succ] using (ih t).skip
  --> e : Emb j✝ k✝
  --> ih : ∀ (t : Tw (Bool × ℝ) j✝), Test y e fun u => gain y (Tw.map (fun p => (spin p.1, p.2)) (e.lift t) + Tw.map (fun s => (↑s, 0)) u)
  --> t : Tw (Bool × ℝ) (j✝ + 1)
  --> ⊢ Test y e.step fun u => gain y (Tw.map (fun p => (spin p.1, p.2)) (e.step.lift t) + Tw.map (fun s => (↑s, 0)) u)
  | step e ih => simpa [gain, Tw.val_succ] using Test.step t.law ih

variable (y e) in
/-- Better and better projections at the quenched level. -/
structure Projs where
  desc : Desc y k
  top : y k = 0
  σ : ℕ → Leg k → ℝ
  μ : ℕ → Leg k → Prob (Tw Bool j)
  exact : ∀ (n : ℕ) u, Exact y e (1 / (n + 1)) (· u) (y k) (σ n u) (μ n u)
  flip : ∀ n u, μ n (u.map Neg.neg) = (μ n u).map (.map not)

theorem exists_projs (e : Emb j k) (hy : Desc y k) (top : y k = 0) : Nonempty (Projs y e) := by
  choose σ μ h using fun n => exists_exact_at e hy (Nat.one_div_pos_of_nat (n := n))
  --> σ : ℕ → Leg k → ℝ;  μ : ℕ → Leg k → Prob (Tw Bool j)
  --> h : ∀ (n : ℕ) (u : Leg k), Exact y e (1 / (↑n + 1)) (fun x => x u) (y k) (σ n u) (μ n u)
  refine ⟨hy, top, fun n u => (σ n u + σ n (u.map Neg.neg)) / 2,
    fun n u => .bind (.half (μ n u) ((μ n (u.map Neg.neg)).map (.map not))) id, fun n u F hF => ?_, fun n u => Prob.ext (by norm_num [add_comm])⟩
  --> n : ℕ;  u : Leg k;  F : Leg k → ℝ;  hF : Test y e F
  --> ⊢ |((σ n u + σ n (Tw.map Neg.neg u)) / 2 + ((Prob.half (μ n u) (Prob.map (Tw.map not) (μ n (Tw.map Neg.neg u)))).bind id).L (y k) fun t => F (e.up t)) - (fun x => x u) F| ≤ 1 / (↑n + 1)
  have := And.intro (h n u hF) (h n (u.map Neg.neg) hF.flip)
  --> this : |(σ n u + (μ n u).L (y k) fun t => F (e.up t)) - (fun x => x u) F| ≤ 1 / (↑n + 1) ∧ |(σ n (Tw.map Neg.neg u) + (μ n (Tw.map Neg.neg u)).L (y k) fun t => F (Tw.map Neg.neg (e.up t))) - (fun x => x (Tw.map Neg.neg u)) fun u => F (Tw.map Neg.neg u)| ≤ 1 / (↑n + 1)
  simp [top, up_not, abs_le] at this ⊢; /-> this : (F u ≤ (σ n u + avg (μ n u).w fun t => F (e.up t)) + (↑n + 1)⁻¹ ∧ (σ n u + avg (μ n u).w fun t => F (e.up t)) ≤ (↑n + 1)⁻¹ + F u) ∧ F u ≤ (σ n (Tw.map Neg.neg u) + avg (μ n (Tw.map Neg.neg u)).w …) + (↑n + 1)⁻¹ ∧ (σ n (Tw.map Neg.neg u) + avg (μ n (Tw.map Neg.neg u)).w fun t => F (Tw.map Neg.neg (e.up t))) ≤ (↑n + 1)⁻¹ + F u  ⊢ (long) -/ constructor <;> linarith

variable (y e π) in
def meanDefect (u v : Leg k) : ℝ := avg π.w (defect y e (u, v))

theorem meanDefect_mem (hy : Desc y k) (e : Emb j k) (π u v) : 0 ≤ meanDefect y e π u v ∧ meanDefect y e π u v ≤ 5 + 1 :=
  ⟨avg_nonneg π.nonneg (defect_nonneg e hy _), (avg_le π.nonneg fun W => le_of_abs_le <| by
    --> ⊢ |defect y e (u, v) W| ≤ ?m.47
    grw [defect, abs_sub, (tests_kk e hy W).abs_proj (abs_kk hy W), abs_kk hy]).trans (by simp)⟩

namespace Projs
variable (p : Projs y e) (n : ℕ) (a b)

def part : Alg j := emb (fun b => (spin b, 0)) (mix a fun u => (p.μ n u).w)

def rest : Alg k := leg a - e.alg (p.part a n)

theorem part_eq : e.alg (p.part a n) = leg (mix a fun u => (p.μ n u).w.mapDomain e.up) :=
  Alg.ext (by simp [part, Emb.up, show ∀ b, sg b = spin b by decide])

theorem legs_part : Legs spin (p.part a n) := legs_emb (by simp) _
@[simp] theorem mass_part : mass (p.part a n).coeff = mass a := (mapDomain_avg ..).trans ((mix_avg ..).trans (by simp))
@[simp] theorem mass_rest : mass (p.rest a n).coeff = 0 := by simp [rest]
theorem part_neg : p.part (-a) n = -p.part a n := Alg.ext (by simp [part])
theorem conj_part : conj (p.part a n) = p.part (a.mapDomain (.map Neg.neg)) n :=
  Alg.ext (by simp [part, p.flip, Fld.flip, show ∀ b, spin (!b) = -spin b by decide])
theorem conj_leg : conj (leg a) = leg (a.mapDomain (.map Neg.neg)) := Alg.ext (by simp [Fld.flip])
theorem conj_rest : conj (p.rest a n) = p.rest (a.mapDomain (.map Neg.neg)) n := by simp [rest, conj_part, conj_leg]

variable {b}

theorem squeeze {x : ℕ → ℝ} {B} (C) (h : ∀ n, |x n - B| ≤ C * (1 / (n + 1))) : Tendsto x atTop (𝓝 B) :=
  tendsto_sub_nhds_zero_iff.1 (squeeze_zero_norm h (mul_zero C ▸ tendsto_one_div_add_atTop_nhds_zero_nat.const_mul C))

theorem orth {F : α → _} (hF : ∀ t, Test y e (F t)) {b : β →₀ ℝ} (hb : mass b = 0) (q : ℕ → β → Prob α) :
    Tendsto (fun n => avg a fun u => avg b fun v => avg (q n v).w fun t => F t u - avg (p.μ n u).w (F t <| e.up ·)) atTop (𝓝 0) := by
  have := tendsto_avg a fun u => tendsto_avg b fun v => squeeze_zero_norm (E := ℝ)
    (fun n => (q n v).abs_L le_rfl (p.exact n u <| hF ·)) tendsto_one_div_add_atTop_nhds_zero_nat
  --> this : Tendsto (fun i => avg a fun u => avg b fun v => (q i v).L 0 fun x => (p.σ i u + (p.μ i u).L (y k) fun t => F x (e.up t)) - (fun x => x u) (F x)) atTop (𝓝 (avg a fun u => avg b fun v => 0))
  simpa [p.top, hb] using this.neg

theorem pairing (he : e.Fits z y) {h} (hl : Legs spin h) (h0 : mass h.coeff = 0) :
    Tendsto (fun n => I z (h * p.part a n)) atTop (𝓝 (I y (e.alg h * leg a))) := by
  obtain ⟨d, rfl⟩ := hl
  --> d : Tw (Bool × ℝ) j →₀ ℝ;  h0 : mass ((emb fun p => (spin p.1, p.2)) d).coeff = 0
  --> ⊢ Tendsto (fun n => (I z) ((emb fun p => (spin p.1, p.2)) d * part a p n)) atTop (𝓝 ((I y) (e.alg ((emb fun p => (spin p.1, p.2)) d) * leg a)))
  refine tendsto_sub_nhds_zero_iff.1 ((p.orth a (test_gain e) (b := d) (by simpa using h0) fun _ => .pure).congr fun n => ?_)
  --> n : ℕ
  --> ⊢ (avg a fun u => avg d fun v => avg (Prob.pure v).w fun t => gain y (Tw.map (fun p => (spin p.1, p.2)) (e.lift t) + Tw.map (fun s => (↑s, 0)) u) - avg (p.μ n u).w fun x => gain y (Tw.map (fun p => (spin p.1, p.2)) (e.lift t) + Tw.map (fun s => (↑s, 0)) (e.up x))) = … - (I y) …
  rw [← he.I, map_mul, part_eq]
  --> ⊢ … = (I y) (… * leg (mix a fun u => Finsupp.mapDomain e.up (p.μ n u).w)) - (I y) (e.alg ((emb fun p => (spin p.1, p.2)) d) * leg a)
  simp [I_def, avg_comm d, neg_add_eq_sub]

theorem rest_rest (h : Rep y e π (T N ^ R)) (a b) :
    Tendsto (fun n => I y ((T N ^ R) (p.rest a n) * p.rest b n)) atTop (𝓝 (bil (meanDefect y e π) a b)) := by
  let r (n u) := Finsupp.single u 1 - (p.μ n u).w.mapDomain e.up
  have this (n a) : p.rest a n = leg (mix a (r n)) := Alg.ext (by simp [rest, part_eq, r])
  simp only [this, h _ (mix b (r _)) ((mix_avg ..).trans (by simp [r])), bil_mix]
  --> ⊢ Tendsto (fun n => -avg π.w fun W => bil (fun a b => bil (kk y e W) (r n a) (r n b)) a b) atTop (𝓝 (bil (meanDefect y e π) a b))
  refine (tendsto_avg a fun u => tendsto_avg b fun v => tendsto_avg π.w fun W =>
    squeeze (x := fun n => -bil (kk y e W) (r n u) (r n v)) 2 fun n => ?_).congr (by simp [bil.eq_1 _ a, avg_comm π.w])
  --> u v : Leg k;  W : Tw Ends j;  n : ℕ
  --> ⊢ |-bil (kk y e W) (r n u) (r n v) - defect y e (u, v) W| ≤ 2 * (1 / (↑n + 1))
  have H := tests_kk e p.desc W
  --> H : Tests y e (kk y e W)
  have := And.intro (H.near (u := u) (p.exact n v)) (abs_avg_le (p.μ n u).nonneg (p.exact n v <| H.right ·))
  --> this : |(p.σ n v + (p.μ n v).L (y k) fun x => kk y e W u (e.up x)) - proj y e (kk y e W) u v| ≤ 1 / (↑n + 1) ∧ |avg (p.μ n u).w fun x => (p.σ n v + (p.μ n v).L (y k) fun t => kk y e W (e.up x) (e.up t)) - (fun x => x v) fun x_1 => kk y e W (e.up x) x_1| ≤ mass (p.μ n u).w * (1 / (↑n + 1))
  simp [abs_le, p.top, bil, r, defect] at this ⊢; constructor <;> linarith

theorem rest_part (h : Rep y e π (T N ^ R)) (hb : mass b = 0) :
    Tendsto (fun n => I y ((T N ^ R) (p.rest a n) * e.alg (p.part b n))) atTop (𝓝 0) := by
  have := (tendsto_avg π.w fun W => p.orth a (tests_kk e p.desc W).left hb p.μ).neg
  --> this : Tendsto (fun x => -avg π.w fun W => avg a fun u => avg b fun v => avg (p.μ x v).w fun t => kk y e W u (e.up t) - avg (p.μ x u).w fun x => kk y e W (e.up x) (e.up t)) atTop (𝓝 (-avg π.w fun W => 0))
  rw [avg_const, mul_zero, neg_zero] at this
  --> this : Tendsto … atTop (𝓝 0)
  refine this.congr fun n => ?_
  --> n : ℕ
  --> ⊢ (-avg π.w fun W => avg a fun u => avg b fun v => avg (p.μ n v).w fun t => kk y e W u (e.up t) - avg (p.μ n u).w fun x => kk y e W (e.up x) (e.up t)) = …
  rw [rest, part_eq, part_eq, ← map_sub, h _ _ ((mix_avg ..).trans (by simpa))]
  --> ⊢ … = -avg π.w fun W => bil (kk y e W) (a - mix a fun u => Finsupp.mapDomain e.up (p.μ n u).w) (mix b fun u => Finsupp.mapDomain e.up (p.μ n u).w)
  simp only [bil, sub_avg, mix_avg, mapDomain_avg, avg_comm _ b, avg_sub, avg_comm (p.μ n _).w _ fun t s => kk y e _ (e.up s) (e.up t)]

theorem part_part {a} (h : Rep y e π (T N ^ R)) (ha : mass a = 0) (hb : mass b = 0) :
    Tendsto (fun n => I y ((T N ^ R) (e.alg (p.part a n)) * e.alg (p.part b n))) atTop
      (𝓝 (I y ((T N ^ R) (leg a) * leg b) - bil (meanDefect y e π) a b)) := by
  convert ((p.rest_rest h a b).add ((p.rest_part a h hb).add (p.rest_part b h ha))).const_sub (I y ((T N ^ R) (leg a) * leg b)) using 2
  --> ⊢ (I y) ((T N ^ R) (e.alg (part a p x✝)) * e.alg (part b p x✝)) = (I y) ((T N ^ R) (leg a) * leg b) - ((I y) ((T N ^ R) (rest a p x✝) * rest b p x✝) + ((I y) ((T N ^ R) (rest a p x✝) * e.alg (part b p x✝)) + (I y) ((T N ^ R) (rest b p x✝) * e.alg (part a p x✝))))
  · rw [mul_comm _ (e.alg (p.part a _)), T_symm]; simp [rest, mul_sub, sub_mul]; ring
  --> ⊢ (I y) ((T N ^ R) (leg a) * leg b) - bil (meanDefect y e π) a b = (I y) ((T N ^ R) (leg a) * leg b) - (bil (meanDefect y e π) a b + (0 + 0))
  · simp

theorem rare {π : ℕ → _} {μ : ℝ} (p : Projs y e) (h : ∀ R, Rep y e (π R) (T N ^ R)) (μ0 : 0 < μ) (hN : conj N = N)
    (H : ∀ a, EvenDir a → |I y (T N a * a)| ≤ μ * I y (a * a)) : Rare (μ ^ ·) π (defect y e) := by
  let s (u : Leg k) : _ →₀ ℝ := .single u 1 + .single (u.map Neg.neg) 1
  have hs (n u) : EvenDir (p.rest (s u) n) := by simp [EvenDir, conj_rest, s, Finsupp.mapDomain_add, add_comm]
  refine ⟨24, fun R ⟨u, v⟩ => ?_⟩
  --> R : ℕ;  x✝ : Leg k × Leg k;  u v : Leg k  ⊢ avg (π R).w (defect y e (u, v)) ≤ 24 * (fun x => μ ^ x) R
  have := le_of_tendsto_of_tendsto' ((p.rest_rest (h R) _ _).const_mul 2) (((p.rest_rest (h 0) _ _).add (p.rest_rest (h 0) _ _)).const_mul _)
    fun n => T_pow_le μ0 hN H (hs n u) (hs n v) R
  --> this : 2 * bil (meanDefect y e (π R)) (s u) (s v) ≤ μ ^ R * (bil (meanDefect y e (π 0)) (s u) (s u) + bil (meanDefect y e (π 0)) (s v) (s v))
  have m := meanDefect_mem p.desc e
  --> m : ∀ (π : Prob (Tw Ends j)) (u v : Leg k), 0 ≤ meanDefect y e π u v ∧ meanDefect y e π u v ≤ 5 + 1
  have l : meanDefect y e (π R) u v + 0 + (0 + 0) ≤ bil (meanDefect y e (π R)) (s u) (s v) := by
    simp only [bil, s, add_avg, single_avg, one_mul]; /-> ⊢ … ≤ meanDefect y e (π R) u v + meanDefect y e (π R) u (Tw.map Neg.neg v) + (meanDefect y e (π R) (Tw.map Neg.neg u) v + meanDefect y e (π R) (Tw.map Neg.neg u) (Tw.map Neg.neg v)) -/ gcongr <;> exact (m ..).1
  have r (u) := avg_le (x := s u) (by simp [s, add_nonneg]) fun a => avg_le (x := s u) (by simp [s, add_nonneg]) (m (π 0) a · |>.2)
  --> r : ∀ (u : Leg k), (avg (s u) fun a => avg (s u) (meanDefect y e (π 0) a)) ≤ mass (s u) * (mass (s u) * (5 + 1))
  grw [← l, bil, bil, r, r] at this
  --> this : 2 * (meanDefect y e (π R) u v + 0 + (0 + 0)) ≤ μ ^ R * (mass (s u) * (mass (s u) * (5 + 1)) + mass (s v) * (mass (s v) * (5 + 1)))
  simp [s, meanDefect] at this ⊢; /-> this : 2 * avg (π R).w (defect y e (u, v)) ≤ μ ^ R * ((1 + 1) * ((1 + 1) * (5 + 1)) + (1 + 1) * ((1 + 1) * (5 + 1)))  ⊢ avg (π R).w (defect y e (u, v)) ≤ 24 * μ ^ R -/ linarith

theorem complement {π : ℕ → _} {μ : ℝ} (p : Projs y e) (h : ∀ R, Rep y e (π R) (T N ^ R)) (μ0 : 0 < μ) (hN : conj N = N)
    (H : Rare (μ ^ ·) π (defect y e)) : let m (R) := bil (meanDefect y e (π R)) a (a.mapDomain (.map Neg.neg)) / μ ^ R; m 1 ≤ m 0 := by
  obtain ⟨C, H⟩ := H
  --> C : ℝ;  H : ∀ (n : ℕ) (x : Leg k × Leg k), avg (π n).w (defect y e x) ≤ C * (fun x => μ ^ x) n
  intro m
  --> m : ℕ → ℝ  ⊢ m 1 ≤ m 0
  have bd (R) := le_of_abs_le (abs_avg_le_tv a fun u => abs_avg_le_tv (a.mapDomain (.map Neg.neg)) fun v =>
    (abs_of_nonneg (meanDefect_mem p.desc _ _ u v).1).trans_le (H R _))
  --> bd : ∀ (R : ℕ), (avg a fun u => avg (Finsupp.mapDomain (Tw.map Neg.neg) a) fun v => meanDefect y e (π R) u v) ≤ (∑ a_1 ∈ a.support, |a a_1|) * ((∑ a_1 ∈ (Finsupp.mapDomain (Tw.map Neg.neg) a).support, |(Finsupp.mapDomain (Tw.map Neg.neg) a) a_1|) * (C * (fun x => μ ^ x) R))
  simp only [← mul_assoc, ← div_le_iff₀ (pow_pos μ0 _)] at bd
  --> bd : ∀ (R : ℕ), … / μ ^ R ≤ ((∑ a_1 ∈ a.support, |a a_1|) * ∑ a_1 ∈ …, …) * C
  refine le_of_doubling bd fun R => show 2 * m R ≤ m 0 + m _ from ?_
  --> R : ℕ  ⊢ 2 * m R ≤ m 0 + m (R + R)
  have t (R) := (p.rest_rest (h R) a (a.mapDomain (.map Neg.neg))).div_const (μ ^ R)
  --> t : ∀ (R : ℕ), Tendsto (fun a_1 => (I y) ((T N ^ R) (rest a p a_1) * rest (Finsupp.mapDomain (Tw.map Neg.neg) a) p a_1) / μ ^ R) atTop (𝓝 (bil (meanDefect y e (π R)) a (Finsupp.mapDomain (Tw.map Neg.neg) a) / μ ^ R))
  refine le_of_tendsto_of_tendsto' ((t R).const_mul 2) ((t 0).add (t _)) fun n => ?_
  --> n : ℕ
  --> ⊢ 2 * ((I y) ((T N ^ R) (rest a p n) * rest (Finsupp.mapDomain (Tw.map Neg.neg) a) p n) / μ ^ R) ≤ (I y) ((T N ^ 0) (rest a p n) * rest (Finsupp.mapDomain (Tw.map Neg.neg) a) p n) / μ ^ 0 + (I y) ((T N ^ (R + R)) (rest a p n) * rest (Finsupp.mapDomain (Tw.map Neg.neg) a) p n) / μ ^ (R + R)
  have c (R : ℕ) {x} (hx : mass x.coeff = 0) : conj ((T N ^ R) x) = (T N ^ R) (conj x) ∧ mass ((T N ^ R) x).coeff = 0 := by
    induction R <;> simp [pow_succ', T_apply, *]
  have := ip_nonneg p.desc (a := p.rest a n - (μ ^ R)⁻¹ • (T N ^ R) (p.rest a n)) (by simp [c])
  --> this : 0 ≤ ip y (rest a p n - (μ ^ R)⁻¹ • (T N ^ R) (rest a p n)) (rest a p n - (μ ^ R)⁻¹ • (T N ^ R) (rest a p n))
  simp [ip, mul_sub, sub_mul, c, T_symm, ← conj_rest, pow_add, div_eq_mul_inv] at this ⊢; linarith

variable {a}

theorem stable {D : Design} {η ρ r γ e} (p : @Projs D.K k y e) (h : D.Even η ρ r γ) (he : e.Fits D.y y) (ha : mass a = 0) :
    ∃ m ≥ 3 * ip y (e.alg D.Z * leg a) (leg a) - (1 + η) * ip y (leg a) (leg a),
      Tendsto (fun n => 3 * ip D.y (D.Z * p.part a n) (p.part a n) - (1 + η) * ip D.y (p.part a n) (p.part a n)) atTop (𝓝 m) := by
  obtain ⟨x, hx⟩ := h.cert
  --> x : ℕ → ℝ;  hx : D.E x η
  obtain ⟨q⟩ := exists_projs (dbl _) (hx.desc h.top) ((hx.fits _ le_rfl).trans h.top)
  --> q : Projs x (dbl D.K)
  choose π H using exists_path D.y (.bind (.half D.z (.pure (.const 0 _))) id)
  --> π : ℕ → Prob (Tw Ends D.K)
  --> H : ∀ (n : ℕ) {k : ℕ} {y : ℕ → ℝ} {e : Emb D.K k}, Emb.Fits D.y y e → Rep y e (π n) (T (e.alg (halves ((Prob.half D.z (Prob.pure (Tw.const 0 D.K))).bind id))) ^ n)
  rw [show halves _ = (2⁻¹ : ℝ) • (D.Z + 1) from Alg.ext (by norm_num [Design.Z]; exact fun _ => rfl)] at H
  --> H : ∀ (n : ℕ) {k : ℕ} {y : ℕ → ℝ} {e : Emb D.K k}, Emb.Fits D.y y e → Rep y e (π n) (T (e.alg (2⁻¹ • (D.Z + 1))) ^ n)
  have μ0 : 0 < (1 + η + 3) / 6 := by linarith [h.η0]
  have f := fits_dbl fun i hi => hx.fits i hi.le
  --> f : Emb.Fits D.y x (dbl D.K)
  have := q.rare (H · f) μ0 (by simp [h.symm]) (hx.lazy h.top h.symm h.η0)
  --> this : Rare (fun x => ((1 + η + 3) / 6) ^ x) π (defect x (dbl D.K))
  have := p.complement a (H · he) μ0 (by simp [h.symm]) ((this.replicons q.desc f hx.anti).rare p.desc he)
  --> this : have m := fun R => bil (meanDefect y e (π R)) a (Finsupp.mapDomain (Tw.map Neg.neg) a) / ((1 + η + 3) / 6) ^ R; m 1 ≤ m 0
  have t (R) := p.part_part (H R he) ha (b := a.mapDomain (.map Neg.neg)) (by simpa)
  --> t : ∀ (R : ℕ), Tendsto (fun n => (I y) ((T (e.alg (2⁻¹ • (D.Z + 1))) ^ R) (e.alg (part a p n)) * e.alg (part (Finsupp.mapDomain (Tw.map Neg.neg) a) p n))) atTop (𝓝 ((I y) ((T (e.alg (2⁻¹ • (D.Z + 1))) ^ R) (leg a) * leg (Finsupp.mapDomain (Tw.map Neg.neg) a)) - bil (meanDefect y e (π R)) a (Finsupp.mapDomain (Tw.map Neg.neg) a)))
  have c (a : Leg k →₀ ℝ) : clip (leg a) = leg a := (legs_leg a).clip_eq
  refine ⟨_, ?_, (((t 1).const_mul 6).sub ((t 0).const_mul (1 + η + 3))).congr fun n => ?_⟩
  --> ⊢ 6 * ((I y) ((T (e.alg (2⁻¹ • (D.Z + 1))) ^ 1) (leg a) * leg (Finsupp.mapDomain (Tw.map Neg.neg) a)) - bil (meanDefect y e (π 1)) a (Finsupp.mapDomain (Tw.map Neg.neg) a)) - (1 + η + 3) * ((I y) ((T (e.alg (2⁻¹ • (D.Z + 1))) ^ 0) (leg a) * leg (Finsupp.mapDomain (Tw.map Neg.neg) a)) - bil (meanDefect y e (π 0)) a (Finsupp.mapDomain (Tw.map Neg.neg) a)) ≥ …
  · simp [div_le_iff₀ μ0, ip, conj_leg, I_T, c, add_mul] at this ⊢; /-> this : bil (meanDefect y e (π 1)) a … ≤ bil (meanDefect y e (π 0)) a (Finsupp.mapDomain (Tw.map Neg.neg) a) * ((1 + η + 3) / 6)  ⊢ (long) -/ linarith
  --> n : ℕ
  --> ⊢ 6 * (I y) ((T (e.alg (2⁻¹ • (D.Z + 1))) ^ 1) (e.alg (part a p n)) * e.alg (part (Finsupp.mapDomain (Tw.map Neg.neg) a) p n)) - (1 + η + 3) * (I y) ((T (e.alg (2⁻¹ • (D.Z + 1))) ^ 0) (e.alg (part a p n)) * e.alg (part (Finsupp.mapDomain (Tw.map Neg.neg) a) p n)) = …
  · simp [ip, conj_part, I_T, (legs_part ..).clip_eq, ← he.I, add_mul]; ring


end Projs
end
end CS.Red

end

section -- Sos.Upper


/-! A nearly stable near-fixed point nearly maximises `P`. -/

namespace CS.Sos
open Real Finset Filter Trial
open Cav (EE VV PP)
noncomputable section

variable {K : ℕ} {y : ℕ → ℝ} {ν x d : Meas K} {η ρ r γ t s : ℝ}




variable (y ν η ρ r γ) in
structure Centre : Prop extends EvenStable y ν η ρ r γ where
  hy : Exponents y
  state : IsState ν
  value : PP y ν ≤ 0.2644
  ρ0 : 0 ≤ ρ
  η2 : η < 2
  γ0 : 0 ≤ γ

variable (H : Centre y ν η ρ r γ)
include H




end
end CS.Sos

end

section -- Red.Main




/-! The certificates give the inputs of both bounds on every grid. -/

set_option maxHeartbeats 200000

namespace CS.Red.Design
open Trial Filter Topology
open Cav (EE VV PP Grid)

variable {D : Design} {G : Grid} {η ρ r γ g M : ℝ} {e : Emb D.K G.K}

variable (D G e) in
/-- `G` carries the state of `D` on a finer grid. -/
structure On : Prop where
  fits : e.Fits D.y G.y
  law : G.x.law.mapDomain ofTr = D.x.w.mapDomain e.lift

theorem exists_on (D) {y k} (hy : Exponents y) {e : Emb _ k} (he : e.Fits D.y y) : ∃ x, On D ⟨y, hy, k, x⟩ e :=
  (ofTr_surj (.node (D.x.map e.lift))).imp fun _ h => ⟨he, congrArg (·.law.w) h⟩

namespace On
variable (o : D.On G e)
include o

theorem avg_eq (f : _ → ℝ) : avg D.x.w (f <| e.lift ·) = avg G.x.law (f <| ofTr ·) := by simpa using congrArg (avg · f) o.law.symm


theorem alg : leg (toLeg (G.fld 0)) = e.alg D.ν ∧ leg (toLeg (oddM G.x.law)) = e.alg D.v := by
  constructor <;> refine Alg.ext fun f => ?_ <;>
    simp [↓ofM_avg, field, Grid.fld, oddM, ν, v, X, fun g => o.avg_eq (f <| ·.map g), Fld.flip, show ∀ b, spin (!b) = -spin b by decide]

omit o in
theorem state : Sos.IsState (G.fld 0) := by simpa [Grid.fld] using Sos.isState_half G.x.law_nonneg G.x.mass_law

theorem value : PP G.y (G.fld 0) = D.P ∧ EE G.y (G.fld 0) (G.fld 0) = 1 + I D.y (D.ν ^ 2) := by
  simp [PP, P, EE_eq G.hy fun _ _ => rfl, VV_eq G.hy fun _ _ => rfl, state.mass, o.alg, ← o.fits.I, pow_succ]; /-> ⊢ 2 + (I G.y) (e.alg D.ν * e.alg D.ν * e.alg D.ν * e.alg D.ν) - 2 * (1 + (I G.y) (e.alg D.ν * e.alg D.ν)) = (I G.y) (e.alg D.ν * e.alg D.ν * e.alg D.ν * e.alg D.ν) - 2 * (I G.y) (e.alg D.ν * e.alg D.ν) -/ ring

theorem projs : ∃ x, (∀ i < G.K, x i = G.y i) ∧ e.Fits D.y x ∧ Nonempty (Projs x e) := by
  let x (i) := if i < G.K then G.y i else 0
  have hx (i) (hi : i < G.K) : x i = G.y i := if_pos hi
  exact ⟨x, hx, o.fits.congr hx, exists_projs e ⟨by simp [x], fun i _ => by have := G.hy.pos i; have := G.hy.anti i; grind⟩ (by simp [x])⟩

theorem res_eq {x d} (hx : ∀ i < G.K, x i = G.y i) (hd : mass d = 0) : Sos.res G.y (G.fld 0) d = I x (e.alg D.res * leg (toLeg d)) := by
  simp [Sos.res, res, EE_eq G.hy hx, VV_eq G.hy hx, hd, o.alg, sub_mul, ← clip_alg, (legs_leg _).I_clip, pow_succ]

variable (h : D.Even η ρ r γ)
include h

omit o in
theorem rho {x} (hy : Desc x G.K) (he : e.Fits D.y x) {a} (ha : EvenDir a) :
    I x (e.alg D.ν * e.alg D.ν * a) - I x (e.alg D.Z' * a) ≤ ρ * √(I x (a * a)) := by
  have := ip_le hy (a := e.alg (D.ν ^ 2 - D.Z')) (by simp [sq, Z', h.dir]) ha.1
  --> this : ip x (e.alg (D.ν ^ 2 - D.Z')) a ≤ nrm x (e.alg (D.ν ^ 2 - D.Z')) * nrm x a
  grw [nrm, he.ip, ← nrm, nrm.eq_1 _ a, h.rho] at this
  --> this : ip x (e.alg (D.ν ^ 2 - D.Z')) a ≤ ρ * √(ip x a a)
  simpa [ip, ha.2, sub_mul, sq] using this

omit o in
theorem even_le {x d} (p : Projs x e) (he : e.Fits D.y x) (hd : Sos.IsDir d) :
    let a := leg (toLeg d); 3 * I x (e.alg D.Z' * a * a) - (1 + η) * I x (a * a) + γ * I x (e.alg D.res * a) ^ 2 ≤ 0 := by
  obtain ⟨R, u, γ', hR, lR, u0, H, st⟩ := h.damp
  --> R u : Alg D.K;  γ' : ℝ;  hR : D.res = R + clip (u * D.F);  lR : Legs spin R;  u0 : mass u.coeff = 0
  --> H : ∀ (a b c : ℝ), 0 ≤ c → b ^ 2 ≤ ip D.y u u * c → γ * (a + b) ^ 2 ≤ γ' * a ^ 2 + 3 * c
  --> st : ∀ (d : Alg D.K), Legs spin d → mass d.coeff = 0 → conj d = d → 3 * (I D.y) (D.Z * d * d) + γ' * (I D.y) (R * d) ^ 2 ≤ (1 + η) * (I D.y) (d * d)
  obtain ⟨m, le, t⟩ := p.stable h he ((mass_toLeg _).trans hd.1)
  --> m : ℝ
  --> le : m ≥ 3 * ip x (e.alg D.Z * leg (toLeg d)) (leg (toLeg d)) - (1 + η) * ip x (leg (toLeg d)) (leg (toLeg d))
  --> t : Tendsto (fun n => 3 * ip D.y (D.Z * Projs.part (toLeg d) p n) (Projs.part (toLeg d) p n) - (1 + η) * ip D.y (Projs.part (toLeg d) p n) (Projs.part (toLeg d) p n)) atTop (𝓝 m)
  have R0 : mass R.coeff = 0 := by simpa [hR, h.dir] using D.mass_res
  have := le_of_tendsto' (b := 0) (t.add (((p.pairing (toLeg d) he lR R0).pow 2).const_mul γ')) fun n => by
    --> n : ℕ
    --> ⊢ 3 * ip D.y (D.Z * Projs.part (toLeg d) p n) (Projs.part (toLeg d) p n) - (1 + η) * ip D.y (Projs.part (toLeg d) p n) (Projs.part (toLeg d) p n) + γ' * (I D.y) (R * Projs.part (toLeg d) p n) ^ 2 ≤ 0
    have c : conj (p.part (toLeg d) n) = p.part (toLeg d) n := by rw [p.conj_part, toLeg_flip, hd.2]
    simp only [ip, c]; /-> ⊢ 3 * (I D.y) (D.Z * Projs.part (toLeg d) p n * Projs.part (toLeg d) p n) - (1 + η) * (I D.y) (Projs.part (toLeg d) p n * Projs.part (toLeg d) p n) + … ≤ 0 -/ linarith [st _ (p.legs_part ..) (by simp [hd.1]) c]
  --> this : m + γ' * (I x) (e.alg R * leg (toLeg d)) ^ 2 ≤ 0
  have m0 : mass (e.alg D.F * leg (toLeg d)).coeff = 0 := by simp [h.dir]
  rw [← he.ip] at H
  --> H : ∀ (a b c : ℝ), 0 ≤ c → b ^ 2 ≤ ip x (e.alg u) (e.alg u) * c → γ * (a + b) ^ 2 ≤ γ' * a ^ 2 + 3 * c
  replace H := H (I x (e.alg R * leg (toLeg d))) _ _ (ip_nonneg p.desc m0) (ip_sq_le p.desc (a := e.alg u) (by simp [u0]) m0)
  --> H : γ * ((I x) (e.alg R * leg (toLeg d)) + ip x (e.alg u) (e.alg D.F * leg (toLeg d))) ^ 2 ≤ γ' * (I x) (e.alg R * leg (toLeg d)) ^ 2 + 3 * ip x (e.alg D.F * leg (toLeg d)) (e.alg D.F * leg (toLeg d))
  simp only [ip, map_mul conj, conj_alg, h.dir, Projs.conj_leg, toLeg_flip, hd.2, hR, Z', map_add, map_sub, add_mul, sub_mul, ← clip_alg,
    (legs_leg _).I_clip, map_mul e.alg] at le H ⊢
  --> le : m ≥ 3 * (I x) (e.alg D.Z * leg (toLeg d) * leg (toLeg d)) - (1 * (I x) (leg (toLeg d) * leg (toLeg d)) + η * (I x) (leg (toLeg d) * leg (toLeg d)))
  --> H : γ * ((I x) (e.alg R * leg (toLeg d)) + (I x) (e.alg u * (e.alg D.F * leg (toLeg d)))) ^ 2 ≤ … + 3 * (I x) (e.alg D.F * leg (toLeg d) * (e.alg D.F * leg (toLeg d)))
  --> ⊢ 3 * ((I x) (e.alg D.Z * leg (toLeg d) * leg (toLeg d)) - (I x) (e.alg D.F * e.alg D.F * leg (toLeg d) * leg (toLeg d))) - (1 * (I x) (leg (toLeg d) * leg (toLeg d)) + η * (I x) (leg (toLeg d) * leg (toLeg d))) + γ * ((I x) (e.alg R * leg (toLeg d)) + (I x) (e.alg u * e.alg D.F * leg (toLeg d))) ^ 2 ≤ 0
  simp only [mul_assoc, mul_left_comm (leg _) (e.alg _)] at le H ⊢
  --> le : m ≥ 3 * (I x) (e.alg D.Z * (leg (toLeg d) * leg (toLeg d))) - …
  --> H : … ≤ … + 3 * (I x) (e.alg D.F * (e.alg D.F * (leg (toLeg d) * leg (toLeg d))))
  --> ⊢ 3 * ((I x) (e.alg D.Z * (leg (toLeg d) * leg (toLeg d))) - (I x) (e.alg D.F * (e.alg D.F * (leg (toLeg d) * leg (toLeg d))))) - … + γ * ((I x) (e.alg R * leg (toLeg d)) + (I x) (e.alg u * (e.alg D.F * leg (toLeg d)))) ^ 2 ≤ 0
  linarith

theorem even : Sos.EvenStable G.y (G.fld 0) η ρ r γ := by
  obtain ⟨x, hx, he, ⟨p⟩⟩ := o.projs
  --> x : ℕ → ℝ;  hx : ∀ i < G.K, x i = G.y i;  he : Emb.Fits D.y x e;  p : Projs x e
  have ev {d : Meas G.K} (hd : Sos.IsDir d) : EvenDir (leg (toLeg d)) := by simp [EvenDir, hd.1, hd.2, Projs.conj_leg, toLeg_flip]
  refine ⟨fun d hd => ?_, fun n d hd => ?_⟩
  --> d : Meas G.K;  hd : Sos.IsDir d  ⊢ Sos.res G.y (G.fld 0) d ^ 2 ≤ r ^ 2 * EE G.y d d
  · have := ip_sq_le p.desc (a := e.alg D.res) (by simp) (ev hd).1
    --> this : ip x (e.alg D.res) (leg (toLeg d)) ^ 2 ≤ ip x (e.alg D.res) (e.alg D.res) * ip x (leg (toLeg d)) (leg (toLeg d))
    grw [he.ip, (Real.sqrt_le_iff.1 h.resid).2] at this
    --> this : ip x (e.alg D.res) (leg (toLeg d)) ^ 2 ≤ r ^ 2 * ip x (leg (toLeg d)) (leg (toLeg d))
    · simpa [o.res_eq hx hd.1, EE_eq G.hy hx, hd.1, ip, (ev hd).2] using this
    --> this : ip x (e.alg D.res) (leg (toLeg d)) ^ 2 ≤ ip D.y D.res D.res * ip x (leg (toLeg d)) (leg (toLeg d))
    --> ⊢ 0 ≤ ip x (leg (toLeg d)) (leg (toLeg d))
    · exact ip_nonneg p.desc (ev hd).1
  --> n : ℕ;  d : Fin n → Meas G.K;  hd : ∀ (i : Fin n), Sos.IsDir (d i)
  --> ⊢ ∑ i, (3 * VV G.y (G.fld 0) (G.fld 0) (d i) (d i) - (1 + η) * EE G.y (d i) (d i) + γ * Sos.res G.y (G.fld 0) (d i) ^ 2) ≤ 3 * ρ * √(∑ i, ∑ j, VV G.y (d i) (d i) (d j) (d j))
  have st (i) := even_le h p he (hd i)
  --> st : ∀ (i : Fin n), have a := leg (toLeg (d i)); 3 * (I x) (e.alg D.Z' * a * a) - (1 + η) * (I x) (a * a) + γ * (I x) (e.alg D.res * a) ^ 2 ≤ 0
  have := rho h p.desc he (a := ∑ i, leg (toLeg (d i)) * leg (toLeg (d i))) (by simp [EvenDir, (hd _).1, (ev (hd _)).2])
  --> this : (I x) (e.alg D.ν * e.alg D.ν * ∑ i, leg (toLeg (d i)) * leg (toLeg (d i))) - (I x) (e.alg D.Z' * ∑ i, leg (toLeg (d i)) * leg (toLeg (d i))) ≤ ρ * √((I x) ((∑ i, leg (toLeg (d i)) * leg (toLeg (d i))) * ∑ i, leg (toLeg (d i)) * leg (toLeg (d i))))
  simp only [Finset.sum_mul_sum] at this
  --> this : … ≤ ρ * √((I x) (∑ i, ∑ j, … * (leg (toLeg (d j)) * leg (toLeg (d j)))))
  simp only [EE_eq G.hy hx, VV_eq G.hy hx, o.res_eq hx (hd _).1, (hd _).1, o.alg, mul_zero, zero_add, Finset.mul_sum, map_sum, mul_assoc] at this st ⊢
  --> this : ∑ x_1, (I x) (e.alg D.ν * (e.alg D.ν * (leg (toLeg (d x_1)) * leg (toLeg (d x_1))))) - ∑ x_1, (I x) (e.alg D.Z' * (leg (toLeg (d x_1)) * leg (toLeg (d x_1)))) ≤ ρ * √(∑ x_1, ∑ x_2, (I x) (leg (toLeg (d x_1)) * (leg (toLeg (d x_1)) * (leg (toLeg (d x_2)) * leg (toLeg (d x_2))))))
  --> st : ∀ (i : Fin n), 3 * (I x) (e.alg D.Z' * (leg (toLeg (d i)) * leg (toLeg (d i)))) - (1 + η) * (I x) (leg (toLeg (d i)) * leg (toLeg (d i))) + γ * (I x) (e.alg D.res * leg (toLeg (d i))) ^ 2 ≤ 0
  --> ⊢ ∑ x_1, (3 * (I x) (e.alg D.ν * (e.alg D.ν * (leg (toLeg (d x_1)) * leg (toLeg (d x_1))))) - (1 + η) * (I x) (leg (toLeg (d x_1)) * leg (toLeg (d x_1))) + γ * (I x) (e.alg D.res * leg (toLeg (d x_1))) ^ 2) ≤ 3 * (ρ * √(∑ x_1, ∑ x_2, (I x) (leg (toLeg (d x_1)) * (leg (toLeg (d x_1)) * (leg (toLeg (d x_2)) * leg (toLeg (d x_2)))))))
  grw [← this, ← Finset.sum_sub_distrib, Finset.mul_sum]
  --> ⊢ … ≤ ∑ i, 3 * ((I x) (e.alg D.ν * (e.alg D.ν * (leg (toLeg (d i)) * leg (toLeg (d i))))) - (I x) (e.alg D.Z' * (leg (toLeg (d i)) * leg (toLeg (d i)))))
  exact Finset.sum_le_sum fun i _ => by linarith [st i]

end On



end CS.Red.Design

end

section -- Red.Input



/-! The input of the lower bound with adaptive fields. -/

set_option maxHeartbeats 200000

namespace CS.Red
open Trial Filter Topology
open Cav (EE VV Grid)

variable {j k : ℕ} {x : ℕ → ℝ} {η ρ r γ g M ε : ℝ}

noncomputable def Emb.state (e : Emb j k) (q : Prob (Tw Bool j)) : Alg k := e.alg (emb (fun b => (spin b, 0)) q.w)

def Emb.states (e : Emb j k) : Set (Tr (k + 1)) := {a | ∃ q, leg (toLeg a.law) = e.state q}

theorem Projs.uniform {e : Emb j k} (p : Projs x e) (z : Prob _) (n : ℕ) (q) :
    |I x (e.state q * p.rest z.w n) + avg z.w (p.σ n)| ≤ 1 / (n + 1) := by
  convert q.abs_L le_rfl fun t => z.abs_L le_rfl fun u => p.exact n u (test_gain e (t.map (·, 0))) using 2
  --> ⊢ … = q.L 0 fun t => z.L 0 fun u => (p.σ n u + (p.μ n u).L (x k) fun t_1 => gain x (Tw.map (fun p => (spin p.1, p.2)) (e.lift (Tw.map (fun x => (x, 0)) t)) + Tw.map (fun s => (↑s, 0)) (e.up t_1))) - (fun x => x u) fun u => gain x (Tw.map (fun p => (spin p.1, p.2)) (e.lift (Tw.map (fun x => (x, 0)) t)) + Tw.map (fun s => (↑s, 0)) u)
  simp [I_def, Emb.state, rest, part_eq, p.top]; ring

theorem ofM_flip (a : Meas k) : leg (toLeg (flipM a)) = conj (leg (toLeg a)) := by rw [Projs.conj_leg, toLeg_flip]

theorem toLeg_sub (a b : Meas k) : toLeg (a - b) = toLeg a - toLeg b := Finsupp.mapDomain_sub

namespace Design

/-- The numbers from which `Even` is derived. The lower bound combines them in a different way for each cut. -/
structure Sharp (D : Design) (s : Sos.Par) (F R u : Alg D.K) : Prop where
  dir : EvenDir F
  rho : ∀ t : ℝ, nrm D.y (D.ν ^ 2 - D.Z + t • (F * F)) ≤ s.ρ t
  four : nrm D.y (F * F) ≤ s.f
  res : D.res = R + clip (u * F)
  legs : Legs spin R
  e : nrm D.y u ≤ s.e
  r : nrm D.y R ≤ s.r₀
  stable : ∀ d, Legs spin d → mass d.coeff = 0 → conj d = d → 3 * I D.y (D.Z * d * d) + s.γ * I D.y (R * d) ^ 2 ≤ (1 + s.η) * I D.y (d * d)
  mass : mass u.coeff = 0

variable {D : Design} {s : Sos.Par} {F R u : Alg D.K} {G : Grid} {e : Emb D.K G.K} (o : D.On G e) (h : D.Even η ρ r γ) (hx : ∀ i < G.K, x i = G.y i) (p : Projs x e)
include h

include o hx p in
theorem On.linear (S : D.Sharp s F R u) (hη : s.η = η) (hr : s.r = r) : Sos.Linear G.y (G.fld 0) (fun d => I x (e.alg D.Z * leg (toLeg d) * leg (toLeg d)))
    (fun d => I x (e.alg (F * F) * leg (toLeg d) * leg (toLeg d))) (fun d => I x (e.alg R * leg (toLeg d))) s := by
  have he := o.fits.congr hx
  --> he : Emb.Fits D.y x e
  have cs {a c} (h : nrm D.y a ≤ c) (ha : mass a.coeff = 0) (b) (hb : mass b.coeff = 0) : I x (e.alg a * b) ^ 2 ≤ c ^ 2 * I x (b * conj b) := by
    have := ip_nonneg p.desc hb
    --> this : 0 ≤ ip x b b
    grw [← ip, ← (Real.sqrt_le_iff.1 h).2, ← he.ip]
    --> ⊢ (I x) (e.alg a * b) ^ 2 ≤ ip x (e.alg a) (e.alg a) * ip x b b
    simpa only [ip, conj_conj, mul_comm b] using ip_sq_le p.desc (a := e.alg a) (b := conj b) (by simp [ha]) (by simp [hb])
  have sl {a c} (h : nrm D.y a ≤ c) (ha : mass a.coeff = 0) {Z} (k : ∀ d, mass d = 0 → Z d = I x (e.alg a * leg (toLeg d) * leg (toLeg d))) :
      Sos.Slight G.y Z c := fun w d hd => by
    --> a : Alg D.K;  c : ℝ;  h : nrm D.y a ≤ c;  ha : mass a.coeff = 0;  Z : Meas G.K → ℝ
    --> k : ∀ (d : Tr G.K →₀ ℝ), mass d = 0 → Z d = (I x) (e.alg a * leg (toLeg d) * leg (toLeg d))
    --> w : ℕ →₀ ℝ;  d : ℕ → Meas G.K;  hd : ∀ (i : ℕ), mass (d i) = 0
    --> ⊢ (avg w fun x => Z (d x)) ^ 2 ≤ c ^ 2 * bil (fun i j => VV G.y (d i) (d i) (flipM (d j)) (flipM (d j))) w w
    convert cs h ha (∑ i ∈ w.support, w i • (leg (toLeg (d i)) * leg (toLeg (d i)))) (by simp [hd]) using 2
    --> ⊢ (avg w fun x => Z (d x)) = (I x) (e.alg a * ∑ i ∈ w.support, w i • (leg (toLeg (d i)) * leg (toLeg (d i))))
    · simp [k, hd, Finset.mul_sum, ← avg_eq_sum, mul_assoc]
    --> ⊢ … = (I x) ((∑ i ∈ w.support, w i • (leg (toLeg (d i)) * leg (toLeg (d i)))) * conj (∑ i ∈ w.support, w i • (leg (toLeg (d i)) * leg (toLeg (d i)))))
    · simp only [map_sum, Finset.sum_mul_sum]
      --> ⊢ … = ∑ x_1 ∈ w.support, ∑ x_2 ∈ w.support, (I x) (w x_1 • (leg (toLeg (d x_1)) * leg (toLeg (d x_1))) * conj (w x_2 • (leg (toLeg (d x_2)) * leg (toLeg (d x_2)))))
      simp [bil, VV_eq G.hy hx, hd, ofM_flip, ← avg_eq_sum, mul_assoc]
  have R0 : mass R.coeff = 0 := by simpa [S.res, S.dir.1] using D.mass_res
  have W (d : Meas G.K) := And.intro (cs S.e S.mass (e.alg F * leg (toLeg d)) (by simp [S.dir.1]))
    (ip_nonneg p.desc (a := e.alg F * leg (toLeg d)) (by simp [S.dir.1]))
  --> W : ∀ (d : Meas G.K), (I x) (e.alg u * (e.alg F * leg (toLeg d))) ^ 2 ≤ s.e ^ 2 * (I x) (e.alg F * leg (toLeg d) * conj (e.alg F * leg (toLeg d))) ∧ 0 ≤ ip x (e.alg F * leg (toLeg d)) (e.alg F * leg (toLeg d))
  simp only [ip, map_mul conj, conj_alg, S.dir.2, ← ofM_flip, mul_assoc, mul_left_comm (leg _) (e.alg _)] at W
  --> W : ∀ (d : Meas G.K), … ≤ s.e ^ 2 * (I x) (e.alg F * (e.alg F * (leg (toLeg d) * leg (toLeg (flipM d))))) ∧ 0 ≤ (I x) (e.alg F * (e.alg F * (leg (toLeg d) * leg (toLeg (flipM d)))))
  subst hη hr
  --> h : D.Even s.η ρ s.r γ
  refine ⟨fun d hd => ?_, fun t => sl (S.rho t) (by simp [sq, S.dir.1]) fun d hd => ?_, sl S.four (by simp [S.dir.1]) fun _ _ => rfl,
    @fun d hd => ⟨?_, ?_, ?_⟩, @fun d hd => by simpa [hd, toLeg_neg, mul_assoc] using (W d).2, fun s t a b => ?_⟩
  --> d : Tr G.K →₀ ℝ;  hd : mass d = 0  ⊢ Sos.res G.y (G.fld 0) d ^ 2 ≤ s.r ^ 2 * EE G.y d (flipM d)
  · simpa [o.res_eq hx, EE_eq G.hy hx, hd, ofM_flip] using cs h.resid mass_res (leg (toLeg d))
  --> t : ℝ;  d : Tr G.K →₀ ℝ;  hd : mass d = 0
  --> ⊢ VV G.y (G.fld 0) (G.fld 0) d d - … + t * … = (I x) (e.alg (D.ν ^ 2 - D.Z + t • (F * F)) * leg (toLeg d) * leg (toLeg d))
  · simp [VV_eq G.hy hx, hd, o.alg, sub_mul, add_mul, sq]
  --> d : Meas G.K;  hd : Sos.IsDir d
  --> ⊢ 3 * … + s.γ * (I x) (e.alg R * leg (toLeg d)) ^ 2 ≤ (1 + s.η) * EE G.y d d
  · obtain ⟨m, le, t⟩ := p.stable h he ((mass_toLeg _).trans hd.1)
    --> m : ℝ
    --> le : m ≥ 3 * ip x (e.alg D.Z * leg (toLeg d)) (leg (toLeg d)) - (1 + s.η) * ip x (leg (toLeg d)) (leg (toLeg d))
    --> t : Tendsto (fun n => 3 * ip D.y (D.Z * Projs.part (toLeg d) p n) (Projs.part (toLeg d) p n) - (1 + s.η) * ip D.y (Projs.part (toLeg d) p n) (Projs.part (toLeg d) p n)) atTop (𝓝 m)
    have := le_of_tendsto' (b := 0) (t.add (((p.pairing (toLeg d) he S.legs R0).pow 2).const_mul s.γ)) fun n => by
      --> n : ℕ
      --> ⊢ 3 * ip D.y (D.Z * Projs.part (toLeg d) p n) (Projs.part (toLeg d) p n) - (1 + s.η) * ip D.y (Projs.part (toLeg d) p n) (Projs.part (toLeg d) p n) + s.γ * (I D.y) (R * Projs.part (toLeg d) p n) ^ 2 ≤ 0
      have c : conj (p.part (toLeg d) n) = p.part (toLeg d) n := by rw [p.conj_part, toLeg_flip, hd.2]
      simp only [ip, c]; /-> ⊢ 3 * (I D.y) (D.Z * Projs.part (toLeg d) p n * Projs.part (toLeg d) p n) - (1 + s.η) * (I D.y) (Projs.part (toLeg d) p n * Projs.part (toLeg d) p n) + … ≤ 0 -/ linarith only [S.stable _ (p.legs_part ..) (by simp [hd.1]) c]
    --> this : m + s.γ * (I x) (e.alg R * leg (toLeg d)) ^ 2 ≤ 0
    simp only [ip, ← ofM_flip, hd.2, EE_eq G.hy hx, hd.1] at le ⊢
    --> le : m ≥ 3 * (I x) (e.alg D.Z * leg (toLeg d) * leg (toLeg d)) - (1 + s.η) * (I x) (leg (toLeg d) * leg (toLeg d))
    --> ⊢ … ≤ (1 + s.η) * (0 * 0 + (I x) (leg (toLeg d) * leg (toLeg d)))
    linarith only [le, this]
  --> d : Meas G.K;  hd : Sos.IsDir d  ⊢ (I x) (e.alg R * leg (toLeg d)) ^ 2 ≤ s.r₀ ^ 2 * EE G.y d d
  · simpa [EE_eq G.hy hx, hd.1, ← ofM_flip, hd.2] using cs S.r R0 (leg (toLeg d))
  --> d : Meas G.K;  hd : Sos.IsDir d
  --> ⊢ (Sos.res G.y (G.fld 0) d - (I x) (e.alg R * leg (toLeg d))) ^ 2 ≤ s.e ^ 2 * … ∧ 0 ≤ (I x) (e.alg (F * F) * leg (toLeg d) * leg (toLeg d))
  · simpa [o.res_eq hx hd.1, S.res, add_mul, ← clip_alg, (legs_leg _).I_clip, hd.2, mul_assoc] using W d
  --> S : D.Sharp s✝ F R u;  W : ∀ (d : Meas G.K), … ≤ s✝.e ^ 2 * … ∧ …;  h : D.Even s✝.η ρ s✝.r γ;  s t : ℝ
  --> a b : Meas G.K
  --> ⊢ (I x) (e.alg R * leg (toLeg (s • a - t • b))) = s * (I x) (e.alg R * leg (toLeg a)) - t * (I x) (e.alg R * leg (toLeg b))
  · rw [toLeg_sub]; /-> ⊢ (I x) (e.alg R * leg (toLeg (s • a) - toLeg (t • b))) = … -/ simp [toLeg, Finsupp.mapDomain_smul, mul_sub]

variable (H : D.Odd (1 + η - g) M)
include H

include o hx p in
theorem On.isProj (hε : 0 < ε) (z : Tr _) : ∃ k ∈ e.states,
    Sos.IsProj G.y (G.fld 0) (fun d => I x (e.alg D.Z * leg (toLeg d) * leg (toLeg d))) e.states (oddM G.x.law) η g M ε z.law k.law := by
  have he := o.fits.congr hx
  --> he : Emb.Fits D.y x e
  obtain ⟨a, ha⟩ : ∃ a : Prob _, toLeg z.law = a.w := ⟨⟨_, Finsupp.mapDomain_nonneg z.law_nonneg, by simp⟩, rfl⟩
  --> a : Prob (Leg G.K);  ha : toLeg z.law = a.w
  obtain ⟨ν, hν⟩ : ∃ ν, e.alg D.ν = e.state ν := ⟨.bind (.half D.x (D.x.map (.map not))) id,
    Alg.ext (by norm_num [ν, X, Emb.state, Fld.flip, show ∀ b, spin (!b) = -spin b by decide])⟩
  obtain ⟨π, hπ⟩ := exists_path D.y D.z 0
  --> π : Prob (Tw Ends D.K)
  --> hπ : ∀ {k : ℕ} {y : ℕ → ℝ} {e : Emb D.K k}, Emb.Fits D.y y e → Rep y e π (T (e.alg (halves D.z)) ^ 0)
  have w0 := Sos.mass_odd (flipM_oddM z.law)
  --> w0 : mass (oddM z.law) = 0
  obtain ⟨m, le, t⟩ := p.stable h he ((mass_toLeg _).trans w0)
  --> m : ℝ
  --> le : m ≥ 3 * ip x (e.alg D.Z * leg (toLeg (oddM z.law))) (leg (toLeg (oddM z.law))) - (1 + η) * ip x (leg (toLeg (oddM z.law))) (leg (toLeg (oddM z.law)))
  --> t : Tendsto (fun n => 3 * ip D.y (D.Z * Projs.part (toLeg (oddM z.law)) p n) (Projs.part (toLeg (oddM z.law)) p n) - (1 + η) * ip D.y (Projs.part (toLeg (oddM z.law)) p n) (Projs.part (toLeg (oddM z.law)) p n)) atTop (𝓝 m)
  have e1 := tendsto_one_div_add_atTop_nhds_zero_nat.eventually_le_const (show 0 < ε / 5 by positivity)
  --> e1 : ∀ᶠ (a : ℕ) in atTop, 1 / (↑a + 1) ≤ ε / 5
  have e2 := (p.rest_rest (hπ he) a.w a.w).eventually_const_le ((show -ε / 5 < 0 by linarith).trans_le
    (avg_nonneg a.nonneg fun _ => avg_nonneg a.nonneg fun _ => (meanDefect_mem p.desc ..).1))
  --> e2 : ∀ᶠ (a_1 : ℕ) in atTop, -ε / 5 ≤ (I x) ((T (e.alg (halves D.z)) ^ 0) (Projs.rest a.w p a_1) * Projs.rest a.w p a_1)
  have e3 := (t.sub (((p.pairing (toLeg (oddM z.law)) he legs_v mass_v).pow 2).const_mul M)).eventually_const_le (sub_lt_self _ hε)
  --> e3 : ∀ᶠ (a : ℕ) in atTop, m - M * (I x) (e.alg D.v * leg (toLeg (oddM z.law))) ^ 2 - ε ≤ 3 * ip D.y (D.Z * Projs.part (toLeg (oddM z.law)) p a) (Projs.part (toLeg (oddM z.law)) p a) - (1 + η) * ip D.y (Projs.part (toLeg (oddM z.law)) p a) (Projs.part (toLeg (oddM z.law)) p a) - M * (I D.y) (D.v * Projs.part (toLeg (oddM z.law)) p a) ^ 2
  obtain ⟨n, h1, h2, h3⟩ := (e1.and (e2.and e3)).exists
  --> n : ℕ;  h1 : 1 / (↑n + 1) ≤ ε / 5
  --> h2 : -ε / 5 ≤ (I x) ((T (e.alg (halves D.z)) ^ 0) (Projs.rest a.w p n) * Projs.rest a.w p n)
  --> h3 : m - M * (I x) (e.alg D.v * leg (toLeg (oddM z.law))) ^ 2 - ε ≤ 3 * ip D.y (D.Z * Projs.part (toLeg (oddM z.law)) p n) (Projs.part (toLeg (oddM z.law)) p n) - (1 + η) * ip D.y (Projs.part (toLeg (oddM z.law)) p n) (Projs.part (toLeg (oddM z.law)) p n) - M * (I D.y) (D.v * Projs.part (toLeg (oddM z.law)) p n) ^ 2
  obtain ⟨k, hk⟩ := ofTr_surj (.node ((a.bind (p.μ n)).map e.lift))
  --> k : Tr (G.K + 1);  hk : ofTr k = Tw.node (Prob.map e.lift (a.bind (p.μ n)))
  replace hk : leg (toLeg k.law) = e.state (a.bind (p.μ n)) := Alg.ext fun f => by
    --> f : Tw Fld G.K → ℝ  ⊢ avg (leg (toLeg k.law)).coeff f = avg (e.state (a.bind (p.μ n))).coeff f
    simpa [↓ofM_avg, field, Emb.state] using congrArg (avg ·.law.w fun t => f (t.map fun b => (spin b, 0))) hk
  have r : leg a.w = e.state (a.bind (p.μ n)) + p.rest a.w n := (add_sub_cancel ..).symm
  have u (q) := abs_le.1 (p.uniform a n q)
  --> u : ∀ (q : Prob (Tw Bool D.K)), -(1 / (↑n + 1)) ≤ (I x) (e.state q * Projs.rest a.w p n) + avg a.w (p.σ n) ∧ (I x) (e.state q * Projs.rest a.w p n) + avg a.w (p.σ n) ≤ 1 / (↑n + 1)
  refine ⟨k, ⟨_, hk⟩, fun b ⟨q, hq⟩ => ?_, ?_, ?_⟩
  --> b : Tr (G.K + 1);  x✝ : b ∈ e.states;  q : Prob (Tw Bool D.K);  hq : leg (toLeg b.law) = e.state q
  --> ⊢ |EE G.y (b.law - G.fld 0) (z.law - k.law)| ≤ ε
  · simp [EE_eq G.hy hx, toLeg_sub, o.alg, hq, hk, hν, ha, r, sub_mul, abs_le]
    --> ⊢ (I x) (e.state ν * Projs.rest a.w p n) ≤ (I x) (e.state q * Projs.rest a.w p n) + ε ∧ (I x) (e.state q * Projs.rest a.w p n) ≤ ε + (I x) (e.state ν * Projs.rest a.w p n)
    constructor <;> linarith [u q, u ν]
  --> ⊢ EE G.y (k.law - G.fld 0) (k.law - G.fld 0) ≤ EE G.y (z.law - G.fld 0) (z.law - G.fld 0) + ε
  · simp [EE_eq G.hy hx, toLeg_sub, o.alg, hk, hν, ha, r, sub_mul, mul_sub, add_mul, mul_add, mul_comm (p.rest ..)] at h2 ⊢
    --> h2 : -ε / 5 ≤ (I x) (Projs.rest a.w p n * Projs.rest a.w p n)  ⊢ (long)
    linarith [u (a.bind (p.μ n)), u ν]
  --> ⊢ (1 + η) * EE G.y (oddM z.law) (oddM z.law) - 3 * (I x) (e.alg D.Z * leg (toLeg (oddM z.law)) * leg (toLeg (oddM z.law))) ≤ g * EE G.y (oddM k.law) (oddM k.law) + M * EE G.y (oddM G.x.law) (oddM z.law) ^ 2 + ε
  have c : conj (p.part (toLeg (oddM z.law)) n) = -p.part (toLeg (oddM z.law)) n := by
    rw [p.conj_part, toLeg_flip, flipM_oddM, toLeg_neg, p.part_neg]
  have k : leg (toLeg (oddM k.law)) = e.alg (p.part (toLeg (oddM z.law)) n) := by
    have this (a : Meas G.K) : toLeg (oddM a) = _ := Finsupp.mapDomain_smul .. |>.trans (congrArg _ (toLeg_sub ..))
    --> this : ∀ (a : Meas G.K), toLeg (oddM a) = (1 / 2) • (toLeg a - toLeg (flipM a))
    rw [this, this, map_smul, map_sub, ofM_flip, hk, ← toLeg_flip, ha]
    --> ⊢ (1 / 2) • (e.state (a.bind (p.μ n)) - conj (e.state (a.bind (p.μ n)))) = e.alg (Projs.part ((1 / 2) • (a.w - Finsupp.mapDomain (Tw.map Neg.neg) a.w)) p n)
    exact Alg.ext (by simp [Emb.state, Projs.part, p.flip, Fld.flip, show ∀ b, spin (!b) = -spin b by decide])
  --> ⊢ … ≤ g * EE G.y (oddM k✝.law) (oddM k✝.law) + … + ε
  have := H _ (p.legs_part ..) c
  --> this : 3 * ip D.y (D.Z * Projs.part (toLeg (oddM z.law)) p n) (Projs.part (toLeg (oddM z.law)) p n) ≤ (1 + η - g) * ip D.y (Projs.part (toLeg (oddM z.law)) p n) (Projs.part (toLeg (oddM z.law)) p n) + M * ip D.y D.v (Projs.part (toLeg (oddM z.law)) p n) ^ 2
  simp only [ip, c, ← he.I, ← ofM_flip, flipM_oddM, toLeg_neg, map_neg, mul_neg, map_mul e.alg, EE_eq G.hy hx, o.alg, k,
    Sos.mass_odd] at this le h3 ⊢
  --> this : -(3 * (I x) (e.alg D.Z * e.alg … * e.alg …)) ≤ -((1 + η - g) * (I x) (e.alg … * e.alg …)) + M * (-(I x) (e.alg D.v * e.alg (Projs.part (toLeg (oddM z.law)) p n))) ^ 2
  --> le : m ≥ -(3 * (I x) (e.alg D.Z * leg (toLeg (oddM z.law)) * leg (toLeg (oddM z.law)))) - -((1 + η) * (I x) (leg (toLeg (oddM z.law)) * leg (toLeg (oddM z.law))))
  --> h3 : … ≤ -(3 * (I x) (e.alg D.Z * e.alg … * e.alg …)) - -((1 + η) * (I x) (e.alg … * e.alg (Projs.part (toLeg (oddM z.law)) p n))) - M * (I x) (e.alg D.v * e.alg (Projs.part (toLeg (oddM z.law)) p n)) ^ 2
  --> ⊢ (1 + η) * (0 * 0 + (I x) (leg (toLeg (oddM z.law)) * leg (toLeg (oddM z.law)))) - … ≤ g * (0 * 0 + (I x) (e.alg (Projs.part (toLeg (oddM z.law)) p n) * e.alg (Projs.part (toLeg (oddM z.law)) p n))) + M * (0 * 0 + (I x) (e.alg D.v * leg (toLeg (oddM z.law)))) ^ 2 + ε
  linarith

omit h H in
theorem Even.input (h : D.Even s.η ρ s.r γ) (H : D.Odd (1 + s.η - s.g) s.M) (S : D.Sharp s F R u) : Sos.Input D.P s := fun θ hθ => by
  --> ⊢ ∃ G Z W R A, G.Fine θ ∧ Cav.PP G.y (G.fld 0) = D.P ∧ Sos.Linear G.y (G.fld 0) Z W R s ∧ (∀ ε > 0, ∀ (z : Tr (G.K + 1)), ∃ k ∈ A, Sos.IsProj G.y (G.fld 0) Z A (oddM G.x.law) s.η s.g s.M ε z.law k.law) ∧ ∀ a ∈ A, a.flip ∈ A
  obtain ⟨_, h3, y, k, ⟨hy, h1, h2, rfl⟩, e, -, he, -⟩ := reach hθ h.desc h.desc
  --> y : ℕ → ℝ;  k : ℕ;  hy : Exponents y;  h1 : ∀ (i : ℕ), y i ≤ (1 + θ) * y (i + 1);  h2 : 1 ≤ θ * y 0
  --> h3 : y k ≤ θ;  e : Emb D.K k;  he : Emb.Fits D.y y e
  obtain ⟨u, o⟩ := D.exists_on hy he
  --> S : D.Sharp s F R u✝;  u : Tr (k + 1);  o : D.On { y := y, hy := hy, K := k, x := u } e
  obtain ⟨x, hx, -, ⟨p⟩⟩ := o.projs
  --> x : ℕ → ℝ
  --> hx : ∀ i < { y := y, hy := hy, K := k, x := u }.K, x i = { y := y, hy := hy, K := k, x := u }.y i
  --> p : Projs x e
  refine ⟨⟨y, hy, k, u⟩, _, _, _, _, ⟨h1, h2, h3⟩, o.value.1, o.linear h hx p S rfl rfl, fun _ => o.isProj h hx p H, fun a ⟨q, h⟩ => ⟨q.map (.map not), ?_⟩⟩
  --> a : Tr ({ y := y, hy := hy, K := k, x := u }.K + 1);  x✝ : a ∈ e.states;  q : Prob (Tw Bool D.K)
  --> h : leg (toLeg a.law) = e.state q  ⊢ leg (toLeg a.flip.law) = e.state (Prob.map (Tw.map not) q)
  rw [Tr.law_flip, ofM_flip, h]
  --> ⊢ conj (e.state q) = e.state (Prob.map (Tw.map not) q)
  exact Alg.ext (by simp [Emb.state, Fld.flip, show ∀ b, spin (!b) = -spin b by decide])

end Design
end CS.Red

end

section -- Eng.Lower





/-! The lower bound, given (E) and (O). -/

namespace CS.Eng
open Finset Real
noncomputable section

open Numerics
set_option maxHeartbeats 200000

def sosPlan : Sos.Plan := ⟨⟨sos_eta, sos_r, sos_g, sos_M, eng_dw + eng_r, eng_gamma, eng_dist 1 1 1 1, eng_dist 0 1 (-2) 1,
  fun t => eng_dist 0 (1 + t) (-2 * t) t⟩, sos_size, sos_at, sos_x, sos_path⟩

theorem Ok.lower (h : Ok) (E : ∀ d : Red.Alg (2 * eng_K 0), Red.Legs SignType.cast d → Trial.mass d.coeff = 0 → Red.conj d = d →
      3 * Red.I eng_Y ((chain 2).alg _ * d * d) + eng_gamma * Red.I eng_Y ((Red.dbl _).alg res * d) ^ 2 ≤ (1 + sos_eta) * Red.I eng_Y (d * d))
    (O : h.design.O eng_lam) (C : sosPlan.Cert) {b} (H : eng_lower b = 1) : Lower b := by
  obtain ⟨o, -, H⟩ := of_test H
  --> o : eng_odd = 1;  H : b ≤ (eng_Plo - sos_phi 0) / 4
  grw [h.P_mem.1] at H
  --> H : b ≤ (h.design.P - sos_phi 0) / 4
  obtain ⟨-, -, -, -, -, hP, -⟩ := of_test o
  --> hP : eng_Phi ≤ 0.2644
  have f : (Red.dbl (eng_K 0)).Fits (eng_y 0) eng_Y := Red.fits_dbl fun _ _ => rfl
  refine le_trans H (C.lower (h.P_mem.2.trans hP) ((h.even E).input (s := sosPlan.toPar) (F := alg 4 - alg 10) (R := res) (h.odd o O)
    ⟨by simp [Red.EvenDir, h.conj], fun t => h.dist_le 0 _ _ _ ?_, h.dist_le 0 _ _ _ ?_, ?_, h.legs, h.dist_le 1 1 1 1 rfl, ?r, ?s, mass_quad ..⟩))
  case r =>
    --> ⊢ Red.nrm h.design.y res ≤ sosPlan.r₀
    grw [← sub_add_cancel res res', Red.nrm_add_le h.desc, h.dw, h.resid] <;> simp [res, sosPlan]
  case s =>
    --> ⊢ ∀ (d : Red.Alg h.design.K), Red.Legs Red.spin d → Trial.mass d.coeff = 0 → Red.conj d = d → 3 * (Red.I h.design.y) (h.design.Z * d * d) + sosPlan.γ * (Red.I h.design.y) (res * d) ^ 2 ≤ (1 + sosPlan.η) * (Red.I h.design.y) (d * d)
    intro (d : Red.Alg (eng_K 0)) l m c
    --> d : Red.Alg (eng_K 0);  l : Red.Legs Red.spin d;  m : Trial.mass d.coeff = 0;  c : Red.conj d = d
    have := E ((Red.dbl _).alg d) (.alg (l.clip_eq ▸ Red.legs_clip d) _) (by simpa using m) ((Red.conj_alg ..).trans (congrArg _ c))
    --> this : 3 * (Red.I eng_Y) ((chain 2).alg (2 * eng_K 0) * (Red.dbl (eng_K 0)).alg d * (Red.dbl (eng_K 0)).alg d) + eng_gamma * (Red.I eng_Y) ((Red.dbl (eng_K 0)).alg res * (Red.dbl (eng_K 0)).alg d) ^ 2 ≤ (1 + sos_eta) * (Red.I eng_Y) ((Red.dbl (eng_K 0)).alg d * (Red.dbl (eng_K 0)).alg d)
    rw [← h.fine] at this
    --> this : 3 * (Red.I eng_Y) ((Red.dbl (eng_K 0)).alg (alg 0) * (Red.dbl (eng_K 0)).alg d * (Red.dbl (eng_K 0)).alg d) + … ≤ …
    simpa only [← map_mul, f.I, h.design_Z] using! this
  on_goal 3 => rw [Red.Design.res, h.design_ν.1, res, sub_add_eq_add_sub, ← map_add]; congr 2
  --> t : ℝ
  --> ⊢ h.design.ν ^ 2 - h.design.Z + t • ((alg 4 - alg 10) * (alg 4 - alg 10)) = quad 0 (1 + t) (-2 * t) t
  all_goals simp only [h.design_ν, h.design_Z, quad, show halfV 0 = alg 0 ∧ halfV 1 = alg 5 from ⟨rfl, rfl⟩,
    Algebra.smul_def, map_add, map_mul, map_neg, map_one, map_ofNat]; ring

end
end CS.Eng

end
end

theorem main : Facts → Lower (0.06606374692844213501) := fun ⟨c, ⟨ok, b, o⟩, t, l, s, z, p, _⟩ =>
  have s' := fun t h => (z t h).2
  have ⟨h, e⟩ := CS.Eng.even_of ok (⟨·, t.1, t.2.1, t.2.2, ·⟩) ⟨s, s'⟩ l (fun t h => (z t h).1) p
  h.lower e (CS.Stab.Ok.odd ⟨s, s'⟩ h o) c b
```

## Numerical facts for the upper bound

The proof assumes some finite numerical facts, as the proposition `Facts`, with their definitions in the namespace `Numerics`. They were checked in ball arithmetic by a generated program, which isn't shown.

Some assertions are random. `Passes d` says that those hold for a draw `d` of independent uniform numbers, whose law is `Chance.law`. Of them, `Facts` says only that they hold with probability above 10⁻⁹.

## Proof for the upper bound

What is the same as in the lower bound's proof, or nearly so, is left out.

```lean
-- code/eng/ship.py upper /tmp/helper4/ux dir=/tmp/helper4/fin Z=zV144_44b_57b nu=fV144_44b_38d Zr=zV144_44_44t P=fV144_24_12p X=fV144_24_14b PE=V144 E=EzV144_44b_57b lam=-1e-4 shift=4e-6 probes=4 eps=3e-7 mine=16 ram=30 row=7.5 reg=3e-19 eps=1e-7 row=8 reg=2e-19 eps=3e-8 ram=28
set_option linter.all false

/-- Only for speed: until the end of the section, instance search, `fun_prop` and `simp` skip the parts of Mathlib that we never use. -/
elab "#hide_unused" : command => Lean.modifyEnv fun env =>
  let used := Std.HashSet.ofList (("… (49887 characters of data)".splitOn).map String.toName)
  let mathlib := env.header.moduleNames.map (·.getRoot == `Mathlib)
  let keep (e : Lean.Expr) := used.contains e.constName || !(env.getModuleIdxFor? e.constName).any (mathlib[·]!)
  let env := Lean.Meta.instanceExtension.modifyState env fun s => { s with discrTree := s.discrTree.mapArrays (·.filter fun i =>
    keep i.val || if let .const (.str .anonymous c) _ := i.keys[0]! then c.startsWith "Coe" || c == "UsesSetNotationForOrder" else false) }
  let env := Mathlib.Meta.FunProp.transitionTheoremsExt.modifyState env fun ⟨s⟩ =>
    ⟨{ s with tries := s.tries.map fun t => { t with pending := t.pending.filter (keep <| Lean.mkConst ·.2.thmName) } }⟩
  Lean.Meta.simpExtension.modifyState env fun s => { s with post := s.post.mapArrays (·.filter fun t => t.rfl || t.backwardRfl || keep t.proof) }

section
#hide_unused
section -- Low.Trial.Cheap


/-! Substitutes for parts of Mathlib that take long to replay. See docs/replay_cost.py. -/

namespace CS.Trial
open Real Finset Filter

instance (priority := high) : Module.IsTorsionFree ℝ ℝ := ⟨fun _ h => h.1⟩
instance : IsOrderedRing ℝ := Real.instIsOrderedRing
instance : CharZero ℝ := IsStrictOrderedRing.toCharZero
instance : AddLeftMono ℝ := inferInstance
instance : AddRightMono ℝ := inferInstance
instance : AddLeftStrictMono ℝ := inferInstance
instance : AddRightStrictMono ℝ := inferInstance
instance : PosMulReflectLT ℝ := inferInstance
instance : OrderedSub ℝ := inferInstance
instance : PosSMulMono ℚ≥0 ℝ := inferInstance
instance : ContinuousAdd ℝ := inferInstance
instance : ContinuousSub ℝ := inferInstance
instance : ContinuousMul ℝ := inferInstance
instance : OrderClosedTopology ℝ := OrderTopology.to_orderClosedTopology
instance : T2Space ℝ := OrderClosedTopology.to_t2Space

variable {f g : ℝ → ℝ} {a m x : ℝ}

theorem hasDeriv_log (h : HasDerivAt f a x) (h0 : 0 < f x) : HasDerivAt (fun x => log (f x)) (a / f x) x := …  -- left out, as it's much like another proof


/-- The binomial and the logarithmic series. -/
theorem hasSum_ode {c : ℕ → ℝ} (hc : ∀ n, c (n + 1) = c n * (n + (1 - m)) / (n + 2)) (g0 : g 0 = 0)
    (hg : ∀ u, HasDerivAt g (m * g u - c 0) u) (h : |1 - exp x| < 1) : HasSum (fun n => c n * (1 - exp x) ^ (n + 1)) (g x) := …  -- left out, as it's much like another proof

theorem hasSum_neg (h : |1 - exp x| < 1) : HasSum (fun n : ℕ => (1 - exp x) ^ (n + 1) / (n + 1)) (-x) := by
  simp only [div_eq_inv_mul]
  --> ⊢ HasSum (fun n => (↑n + 1)⁻¹ * (1 - rexp x) ^ (n + 1)) (-x)
  exact hasSum_ode (m := 0) (fun n => by push_cast; field) neg_zero (fun u => (hasDerivAt_neg' u).congr_deriv (by simp)) h

-- Left out here: 18 repetitive declarations (avg, Tr, Meas, …, Family).
open Real
noncomputable section
variable {k : ℕ}


/-- `x` is dominated by `a • ν + o`, with `a² + |o|² ≤ 1` in units of `Be ν ν`.
Moreover `o` is the odd part of a NONNEGATIVE `ρ` whose component along `ν` is `a`. -/
structure Admissible (y : ℕ → ℝ) (ν x ρ : Meas k) (a : ℝ) : Prop where
  x_nonneg : 0 ≤ x
  ρ_nonneg : 0 ≤ ρ
  along : Be y ρ ν = a * Be y ν ν
  ball : Be y (oddM ρ) (oddM ρ) ≤ (1 - a ^ 2) * Be y ν ν
  dom : ∀ u : Tr k, avg x (ke y u) ≤ a * avg ν (ke y u) + avg (oddM ρ) (ke y u)

/-- The corollary for the polar set of a symmetric `ν`. -/
def Polar : Prop :=
  ∀ (y : ℕ → ℝ) (K : ℕ) (b : ℝ) (ν : Meas K) (l : Meas K × Meas K → ℝ), Exponents y →
    0 ≤ ν → flipM ν = ν → 0 < Be y ν ν → FinContinuous l → (∀ x ρ, l (flipM x, flipM ρ) = -l (x, ρ)) →
    (∀ x ρ a, Admissible y ν x ρ a → l (x, ρ) = 0 → Bv y x x x x ≤ Be y ν ν ^ 2 * exp (-(y K * b))) →
    Lower (b / 4)

-- Left out here: 102 repetitive declarations (mass, avg_eq_sum, avg_eq_sum_of_subset, …, exists_net).
end
open Real Finset
variable {k : ℕ} {y : ℕ → ℝ} {E : Type*} [AddCommGroup E] [Module ℝ E]

theorem minimax {γ : Type*} [Fintype γ] {C : Set (γ → ℝ)} (hC : Convex ℝ C)
    (h : ∀ w : γ → ℝ, (∀ c, 0 ≤ w c) → ∃ f ∈ C, ∑ c, w c * f c ≤ 0) {ε : ℝ} (hε : 0 < ε) :
    ∃ f ∈ C, ∀ c, f c < ε := by
  let D := closure (upperClosure C : Set (γ → ℝ))
  have hD : Convex ℝ D := .closure fun _ ⟨f, hf, e⟩ _ ⟨g, hg, e'⟩ a b ha hb k => ⟨_, hC hf hg ha hb k, by gcongr⟩
  have sub : C ⊆ D := subset_upperClosure.trans subset_closure
  obtain ⟨f, hf, -⟩ := h 0 (by simp)
  --> f : γ → ℝ;  hf : f ∈ C
  have le (w : γ → ℝ) (c) : w c ^ 2 ≤ ∑ c, w c ^ 2 := single_le_sum (fun c _ => sq_nonneg (w c)) (mem_univ c)
  have : ∀ᶠ w in .cocompact (γ → ℝ), ∑ c, f c ^ 2 ≤ ∑ c, w c ^ 2 := by
    refine Filter.mem_cocompact'.2 ⟨_, isCompact_univ_pi fun _ => isCompact_Icc, fun w h c _ => abs_le.1 (?_ : _ ≤ ∑ c, f c ^ 2 + 1)⟩
    --> w : γ → ℝ;  h : w ∈ {x | (fun w => ∑ c, f c ^ 2 ≤ ∑ c, w c ^ 2) x}ᶜ;  c : γ;  x✝ : c ∈ Set.univ
    --> ⊢ |w c| ≤ ∑ c, f c ^ 2 + 1
    simp at h; /-> h : ∑ c, w c ^ 2 < ∑ c, f c ^ 2 -/ linarith [le w c, sq_abs (w c), sq_nonneg (|w c| - 1 / 2)]
  obtain ⟨w, hw, min⟩ := ContinuousOn.exists_isMinOn' (f := fun w : γ → ℝ => ∑ c, w c ^ 2) (by fun_prop)
    isClosed_closure (sub hf) (this.filter_mono inf_le_left)
  --> w : γ → ℝ;  hw : w ∈ closure ↑(upperClosure C)
  --> min : IsMinOn (fun w => ∑ c, w c ^ 2) (closure ↑(upperClosure C)) w
  have : ∑ c, w c ^ 2 ≤ 0 := not_lt.1 fun w0 => by
    --> w0 : 0 < ∑ c, w c ^ 2  ⊢ False
    obtain ⟨f, hf, h⟩ := h (|w ·|) fun _ => abs_nonneg _
    --> hf✝ : f✝ ∈ C;  this : ∀ᶠ (w : γ → ℝ) in Filter.cocompact (γ → ℝ), ∑ c, f✝ c ^ 2 ≤ ∑ c, w c ^ 2
    --> h : ∑ c, |w c| * f c ≤ 0
    obtain ⟨t, t0, t1, e⟩ : ∃ t > 0, t ≤ 1 ∧ t * (∑ c, w c ^ 2 + ∑ c, f c ^ 2) = ∑ c, w c ^ 2 :=
      ⟨_, by positivity, div_le_one_of_le₀ (le_add_of_nonneg_right (by positivity)) (by positivity), div_mul_cancel₀ _ (by positivity)⟩
    replace t1 := sub_nonneg.2 t1
    --> t1 : 0 ≤ 1 - t
    have k := min (hD (sub hf) ((upperClosure C).2.closure (le_abs_self w) hw) t0.le t1 (by simp))
    --> k : t • f + (1 - t) • |w| ∈ {x | (fun x => (fun w => ∑ c, w c ^ 2) w ≤ (fun w => ∑ c, w c ^ 2) x) x}
    simp [add_sq, mul_pow, sum_add_distrib, ← mul_sum, mul_assoc, mul_comm (f _)] at k
    --> k : ∑ c, w c ^ 2 ≤ t ^ 2 * ∑ i, f i ^ 2 + 2 * (t * ((1 - t) * ∑ i, |w i| * f i)) + (1 - t) ^ 2 * ∑ i, w i ^ 2
    exact lt_irrefl t (by linear_combination k + 2 * t * (1 - t) * h + t * (e + w0))
  obtain ⟨g, hg, f, hf, e⟩ := mem_closure_iff.1 hw _ (isOpen_set_pi Set.finite_univ fun _ _ => isOpen_Iio (a := ε))
    fun c _ => by simpa [show w c = 0 by simpa using (le w c).trans this]
  --> hf✝ : f✝ ∈ C;  this✝ : ∀ᶠ (w : γ → ℝ) in Filter.cocompact (γ → ℝ), ∑ c, f✝ c ^ 2 ≤ ∑ c, w c ^ 2
  --> g : γ → ℝ;  hg : g ∈ Set.univ.pi fun x => Set.Iio ε;  e : f ≤ g
  exact ⟨f, hf, fun c => (e c).trans_lt (hg c trivial)⟩








variable {ν : Meas k}



theorem FinContinuous.smul {l : E → ℝ} (h : FinContinuous l) (s : ℝ) : FinContinuous fun p => l (s • p) :=
  fun m p => by simpa only [smul_sum, smul_comm s] using h m (s • p ·)




end CS.Trial

end

section -- Up.Max.Pr


/-! Probability measures on compact spaces, as positive functionals. The integral `ex μ f` is linear on ALL
functions, but means something only for continuous `f`. Side conditions are left to `fun_prop`. -/

set_option maxHeartbeats 200000

namespace CS.Max
open Real Finset
noncomputable section

class Sp (X : Type) [TopologicalSpace X] : Prop extends CompactSpace X, T2Space X where
  nonempty : Nonempty X := by infer_instance

instance (priority := 50) Sp.toNonempty {X} [TopologicalSpace X] [h : Sp X] : Nonempty X := h.nonempty
instance {X Y} [TopologicalSpace X] [TopologicalSpace Y] [Sp X] [Sp Y] : Sp (X × Y) where
instance {ι : Type} {X : ι → Type} [∀ i, TopologicalSpace (X i)] [∀ i, Sp (X i)] : Sp (∀ i, X i) where
instance : Sp Bool := { toCompactSpace := Finite.compactSpace, toT2Space := DiscreteTopology.toT2Space }
instance : Sp Unit := { toCompactSpace := Finite.compactSpace, toT2Space := DiscreteTopology.toT2Space }
instance : Sp unitInterval where

def prSet (X : Type) [TopologicalSpace X] : Set (C(X, ℝ) → ℝ) :=
  {L | (∀ f g, L (f + g) = L f + L g) ∧ (∀ (c : ℝ) f, L (c • f) = c * L f) ∧ ∀ f c, (∀ x, f x ≤ c) → L f ≤ c}

structure Pr (X : Type) [TopologicalSpace X] where
  toFun : C(X, ℝ) → ℝ
  mem : toFun ∈ prSet X

variable {A X Y Z : Type} [TopologicalSpace A] [TopologicalSpace X] [TopologicalSpace Y] [TopologicalSpace Z]

instance : TopologicalSpace (Pr X) := .induced Pr.toFun inferInstance

theorem Pr.embedding : Topology.IsEmbedding (Pr.toFun (X := X)) := ⟨⟨rfl⟩, fun ⟨_, _⟩ ⟨_, _⟩ h => by congr⟩

def retract : (X → ℝ) →ₗ[ℝ] C(X, ℝ) := (ContinuousMap.coeFnLinearMap ℝ).leftInverse

theorem retract_coe (f : C(X, ℝ)) : retract f = f :=
  LinearMap.leftInverse_apply_of_inj (LinearMap.ker_eq_bot.2 DFunLike.coe_injective) f

@[irreducible] def ex (μ : Pr X) (f : X → ℝ) : ℝ := μ.toFun (retract f)

section Linear
variable (μ : Pr X) (f g : X → ℝ) (c : ℝ)

theorem ex_coe (f : C(X, ℝ)) : ex μ f = μ.toFun f := by rw [ex, retract_coe]

@[simp] theorem ex_add : (ex μ fun x => f x + g x) = ex μ f + ex μ g := by
  simp only [ex, ← μ.2.1, ← map_add]; /-> ⊢ μ.toFun (retract fun x => f x + g x) = μ.toFun (retract (f + g)) -/ rfl
@[simp] theorem ex_const_mul : (ex μ fun x => c * f x) = c * ex μ f := by
  simp only [ex, ← μ.2.2.1, ← map_smul]; /-> ⊢ μ.toFun (retract fun x => c * f x) = μ.toFun (retract (c • f)) -/ rfl
@[simp] theorem ex_mul_const : (ex μ fun x => f x * c) = ex μ f * c := by simp only [mul_comm _ c, ex_const_mul]
@[simp] theorem ex_div : (ex μ fun x => f x / c) = ex μ f / c := ex_mul_const ..
@[simp] theorem ex_neg : (ex μ fun x => -f x) = -ex μ f := by simpa using ex_const_mul μ f (-1)
@[simp] theorem ex_sub : (ex μ fun x => f x - g x) = ex μ f - ex μ g := by simp [sub_eq_add_neg]

variable {f g c}

theorem ex_le (h : ∀ x, f x ≤ c) (hf : Continuous f := by fun_prop) : ex μ f ≤ c :=
  (ex_coe μ ⟨f, hf⟩).trans_le (μ.2.2.2 _ c h)

theorem le_ex (h : ∀ x, c ≤ f x) (hf : Continuous f := by fun_prop) : c ≤ ex μ f := by
  simpa using ex_le μ fun x => neg_le_neg (h x)

theorem ex_mono (h : ∀ x, f x ≤ g x) (hf : Continuous f := by fun_prop) (hg : Continuous g := by fun_prop) :
    ex μ f ≤ ex μ g := by simpa using le_ex μ fun x => sub_nonneg.2 (h x)

@[simp] theorem ex_const (c : ℝ) : (ex μ fun _ => c) = c := (ex_le μ fun _ => le_rfl).antisymm (le_ex μ fun _ => le_rfl)

@[simp] theorem ex_sum {ι} (s : Finset ι) (f : X → ι → ℝ) :
    (ex μ fun x => ∑ i ∈ s, f x i) = ∑ i ∈ s, ex μ fun x => f x i := by
  induction s using cons_induction <;> simp [*]

theorem ex_congr (h : ∀ x, f x = g x) : ex μ f = ex μ g := congrArg _ (funext h)

theorem abs_ex_le_ex (h : ∀ x, |f x| ≤ g x) (hf : Continuous f := by fun_prop) (hg : Continuous g := by fun_prop) :
    |ex μ f| ≤ ex μ g :=
  abs_le.2 ⟨by simpa using ex_mono μ fun x => (abs_le.1 (h x)).1, ex_mono μ fun x => (abs_le.1 (h x)).2⟩

theorem abs_ex_le (h : ∀ x, |f x| ≤ c) (hf : Continuous f := by fun_prop) : |ex μ f| ≤ c := by
  simpa using abs_ex_le_ex μ h

end Linear

theorem Pr.ext {μ ν : Pr X} (h : ∀ f, Continuous f → ex μ f = ex ν f) : μ = ν :=
  Pr.embedding.injective (funext fun f => by simpa only [ex_coe] using h f f.2)

def Pr.dirac (x : X) : Pr X := ⟨(· x), fun _ _ => rfl, fun _ _ => rfl, fun _ _ h => h x⟩

theorem ex_dirac (x : X) {f : X → ℝ} (hf : Continuous f := by fun_prop) : ex (.dirac x) f = f x := ex_coe _ ⟨f, hf⟩

theorem continuous_ex_left (f : X → ℝ) : Continuous (ex · f) := by
  unfold ex; /-> ⊢ Continuous fun x => x.toFun (retract f) -/ exact (continuous_apply _).comp Pr.embedding.continuous

theorem Pr.continuous {μ : A → Pr X} (h : ∀ f, Continuous f → Continuous fun a => ex (μ a) f) : Continuous μ :=
  Pr.embedding.continuous_iff.2 (continuous_pi fun f => by simpa [ex_coe] using h f f.2)

variable [Sp X] [Sp Y] [Sp Z]

instance : T2Space (Pr X) := Pr.embedding.t2Space

instance : CompactSpace (Pr X) := by
  have e : Pr.toFun '' Set.univ = prSet X := Set.ext fun L => ⟨fun ⟨μ, _, e⟩ => e ▸ μ.2, fun h => ⟨⟨L, h⟩, trivial, rfl⟩⟩
  refine ⟨Pr.embedding.isCompact_iff.2 (e ▸ (isCompact_univ_pi fun f => isCompact_Icc (a := -‖f‖) (b := ‖f‖)).of_isClosed_subset
    ?_ fun L h f _ => abs_le.1 (by simpa [ex_coe] using abs_ex_le ⟨L, h⟩ f.norm_coe_le_norm))⟩
  --> ⊢ IsClosed (prSet X)
  simp only [prSet, Set.ofPred_and, Set.ofPred_forall]
  --> ⊢ IsClosed ((⋂ i, ⋂ i_1, {x | x (i + i_1) = x i + x i_1}) ∩ ((⋂ i, ⋂ i_1, {x | x (i • i_1) = i * x i_1}) ∩ ⋂ i, ⋂ i_1, ⋂ (_ : ∀ (x : X), i x ≤ i_1), {x | x i ≤ i_1}))
  refine .inter ?_ (.inter ?_ ?_) <;> repeat refine isClosed_iInter fun _ => ?_
  --> x✝¹ x✝ : C(X, ℝ)  ⊢ IsClosed {x | x (x✝¹ + x✝) = x x✝¹ + x x✝}
  iterate 2 apply isClosed_eq <;> fun_prop
  --> x✝² : C(X, ℝ);  x✝¹ : ℝ;  x✝ : ∀ (x : X), x✝² x ≤ x✝¹  ⊢ IsClosed {x | x x✝² ≤ x✝¹}
  apply isClosed_le <;> fun_prop

instance : Sp (Pr X) := ⟨⟨.dirac Classical.ofNonempty⟩⟩

@[fun_prop] theorem continuous_ex {μ : A → Pr X} {f : A → X → ℝ} (hμ : Continuous μ)
    (hf : Continuous fun p : A × X => f p.1 p.2) : Continuous fun a => ex (μ a) (f a) := by
  have h : Continuous fun p : C(X, ℝ) × Pr X => ex p.2 p.1 :=
    continuous_prod_of_continuous_lipschitzWith _ 1 (fun f => continuous_ex_left f) fun μ => .mk_one fun f g => by
      --> hμ : Continuous μ✝;  hf : Continuous fun p => f✝ p.1 p.2;  μ : Pr X;  f g : C(X, ℝ)
      --> ⊢ dist (ex (f, μ).2 ⇑(f, μ).1) (ex (g, μ).2 ⇑(g, μ).1) ≤ dist f g
      simpa [dist_eq] using abs_ex_le μ fun x => (dist_eq _ _).ge.trans (f.dist_apply_le_dist (g := g) x)
  exact h.comp ((ContinuousMap.curry ⟨_, hf⟩).2.prodMk hμ)

open Lean in
elab "cont" : tactic => Meta.withDefault do
  Elab.Tactic.evalTactic (← `(tactic| (with_reducible (first | show Continuous _ | show ∀ _, Continuous _)) <;> fun_prop))

/-- `simp only`, with continuity conditions proved by `fun_prop`. -/
syntax "csimp" " [" Lean.Parser.Tactic.simpLemma,* "]" (Lean.Parser.Tactic.location)? : tactic
macro_rules
  | `(tactic| csimp [$l,*] $[$loc]?) => `(tactic| simp (disch := cont) only [$l,*] $[$loc]?)

/-- `rw`, likewise. Plain `rw` would run the default arguments too early. -/
syntax "crw" " [" Lean.Parser.Tactic.rwRule,* "]" (Lean.Parser.Tactic.location)? : tactic
open Lean.Parser.Tactic in
macro_rules
  | `(tactic| crw [$l,*] $[$loc]?) => do
    let l ← l.getElems.mapM fun
      | `(rwRule| $x:ident) => `(rwRule| @$x:ident)
      | `(rwRule| ← $x:ident) => `(rwRule| ← @$x:ident)
      | r => pure ⟨r⟩
    `(tactic| rw [$l,*] $[$loc]? <;> try cont)
@[fun_prop] theorem continuous_dirac : Continuous (Pr.dirac (X := X)) :=
  Pr.continuous fun f hf => by csimp [ex_dirac]; /-> ⊢ Continuous fun a => f a -/ exact hf

/-- A linear functional that is positive on continuous functions. -/
structure IsMean (L : (X → ℝ) → ℝ) : Prop where
  add : ∀ f g, (L fun x => f x + g x) = L f + L g
  mul : ∀ c f, (L fun x => c * f x) = c * L f
  le : ∀ f c, Continuous f → (∀ x, f x ≤ c) → L f ≤ c

open Classical in
@[irreducible] def Pr.ofFun (L : (X → ℝ) → ℝ) : Pr X :=
  if h : IsMean L then ⟨(L ·), (h.1 · ·), (h.2 · ·), fun f c => h.3 f c f.2⟩ else ofNonempty

theorem IsMean.ex {L : (X → ℝ) → ℝ} (h : IsMean L) {f} (hf : Continuous f) : ex (.ofFun L) f = L f := by
  rw [Pr.ofFun, dif_pos h]; /-> ⊢ Max.ex { toFun := fun x => L ⇑x, mem := ⋯ } f = L f -/ exact ex_coe _ ⟨f, hf⟩

def lse (μ : Pr X) (g : X → ℝ) : ℝ := log (ex μ fun x => exp (g x))

def Pr.bind (μ : Pr X) (κ : X → Pr Y) : Pr Y := .ofFun fun f => ex μ fun x => ex (κ x) f

def Pr.map (μ : Pr X) (φ : X → Y) : Pr Y := μ.bind fun x => .dirac (φ x)

/-- Reweight by `exp g` and normalise. -/
def Pr.tilt (μ : Pr X) (g : X → ℝ) : Pr X := .ofFun fun f => (ex μ fun x => exp (g x) * f x) * exp (-lse μ g)

/-- `μ` with probability `t`, otherwise `ν`. -/
def Pr.mix (t : unitInterval) (μ ν : Pr X) : Pr X := .ofFun fun f => t * ex μ f + (1 - t) * ex ν f

/-- The uniform mixture. -/
def Pr.mean {ι : Type} [Fintype ι] (μ : ι → Pr X) : Pr X := .ofFun fun f => (∑ i, ex (μ i) f) / Fintype.card ι

section Ops
variable (μ ν : Pr X) {f g : X → ℝ} {c : ℝ} {κ : X → Pr Y} {φ : X → Y} {h : Y → ℝ}

theorem ex_pos (h : ∀ x, 0 < f x) (hf : Continuous f := by fun_prop) : 0 < ex μ f := by
  obtain ⟨x, hx⟩ := hf.exists_forall_le (by simp)
  --> x : X;  hx : ∀ (y : X), f x ≤ f y
  exact (h x).trans_le (le_ex μ hx)

theorem exp_lse (hg : Continuous g := by fun_prop) : exp (lse μ g) = ex μ fun x => exp (g x) :=
  exp_log (ex_pos μ fun _ => exp_pos _)

theorem ex_bind (hκ : Continuous κ := by fun_prop) (hh : Continuous h := by fun_prop) :
    ex (μ.bind κ) h = ex μ fun x => ex (κ x) h :=
  IsMean.ex ⟨by simp, by simp, fun _ _ _ h => ex_le μ fun _ => ex_le _ h⟩ hh

theorem ex_map (hφ : Continuous φ := by fun_prop) (hh : Continuous h := by fun_prop) :
    ex (μ.map φ) h = ex μ fun x => h (φ x) := by csimp [Pr.map, ex_bind, ex_dirac]

theorem ex_tilt (hg : Continuous g := by fun_prop) (hf : Continuous f := by fun_prop) :
    ex (μ.tilt g) f = (ex μ fun x => exp (g x) * f x) * exp (-lse μ g) := by
  refine IsMean.ex ⟨by simp [mul_add, add_mul], fun c f => by simp [mul_left_comm _ c, mul_assoc], fun f c _ h => ?_⟩ hf
  --> hf : Continuous f✝;  c : ℝ;  h : ∀ (x : X), f x ≤ c
  --> ⊢ (ex μ fun x => rexp (g x) * f x) * rexp (-lse μ g) ≤ c
  rw [exp_neg, mul_inv_le_iff₀' (exp_pos _), exp_lse μ, ← ex_mul_const]
  --> ⊢ (ex μ fun x => rexp (g x) * f x) ≤ ex μ fun x => rexp (g x) * c
  exact ex_mono μ fun x => by grw [h]

theorem ex_mix (t) (hf : Continuous f := by fun_prop) : ex (.mix t μ ν) f = t * ex μ f + (1 - t) * ex ν f :=
  IsMean.ex ⟨fun _ _ => by simp; ring, fun _ _ => by simp; /-> ⊢ ↑t * (x✝¹ * ex μ x✝) + (1 - ↑t) * (x✝¹ * ex ν x✝) = x✝¹ * (↑t * ex μ x✝ + (1 - ↑t) * ex ν x✝) -/ ring,
    fun f c _ h => by nlinarith [ex_le μ h, ex_le ν h, t.2.1, t.2.2]⟩ hf

theorem ex_mean {ι} [Fintype ι] [Nonempty ι] (μ : ι → Pr X) (hf : Continuous f := by fun_prop) :
    ex (.mean μ) f = (∑ i, ex (μ i) f) / Fintype.card ι :=
  IsMean.ex ⟨by simp [sum_add_distrib, add_div], by simp [← mul_sum, mul_div_assoc],
    fun f c _ h => by grw [sum_le_sum fun i _ => ex_le (μ i) h]; simp⟩ hf

end Ops

section Cont
variable {μ ν : A → Pr X} (hμ : Continuous μ)
include hμ

@[fun_prop] theorem continuous_lse {g : A → X → ℝ} (hg : Continuous fun p : A × X => g p.1 p.2) :
    Continuous fun a => lse (μ a) (g a) := .log (by fun_prop) fun a => (ex_pos _ fun _ => exp_pos _).ne'

@[fun_prop] theorem continuous_bind {κ : A → X → Pr Y} (hκ : Continuous fun p : A × X => κ p.1 p.2) :
    Continuous fun a => (μ a).bind (κ a) := Pr.continuous fun f hf => by csimp [ex_bind]; /-> ⊢ Continuous fun a => ex (μ a) fun x => ex (κ a x) f -/ fun_prop

@[fun_prop] theorem continuous_map {φ : A → X → Y} (hφ : Continuous fun p : A × X => φ p.1 p.2) :
    Continuous fun a => (μ a).map (φ a) := by unfold Pr.map; /-> ⊢ Continuous fun a => (μ a).bind fun x => Pr.dirac (φ a x) -/ fun_prop

@[fun_prop] theorem continuous_tilt {g : A → X → ℝ} (hg : Continuous fun p : A × X => g p.1 p.2) :
    Continuous fun a => (μ a).tilt (g a) := Pr.continuous fun f hf => by csimp [ex_tilt]; /-> ⊢ Continuous fun a => (ex (μ a) fun x => rexp (g a x) * f x) * rexp (-lse (μ a) (g a)) -/ fun_prop

@[fun_prop] theorem continuous_mix {t : A → unitInterval} (ht : Continuous t) (hν : Continuous ν) :
    Continuous fun a => Pr.mix (t a) (μ a) (ν a) := Pr.continuous fun f hf => by csimp [ex_mix]; /-> ⊢ Continuous fun a => ↑(t a) * ex (μ a) f + (1 - ↑(t a)) * ex (ν a) f -/ fun_prop

end Cont

/-- Finitely supported measures are dense. -/
theorem Pr.induction {p : Pr X → Prop} (closed : IsClosed {μ | p μ}) (dirac : ∀ x, p (.dirac x))
    (mix : ∀ t μ ν, p μ → p ν → p (.mix t μ ν)) (μ) : p μ := by
  refine closed.closure_subset (?_ : μ ∈ _)
  --> ⊢ μ ∈ closure {μ | p μ}
  rw [Pr.embedding.closure_eq_preimage_closure_image, Set.mem_preimage]
  --> ⊢ μ.toFun ∈ closure (toFun '' {μ | p μ})
  refine (mem_closure_iff_nhds_basis (p := fun i : Set C(X, ℝ) × ℝ => i.1.Finite ∧ 0 < i.2)
    (s := fun i => i.1.pi fun f => Metric.ball (μ.toFun f) i.2) ?_).2 ?_
  swap
  --> ⊢ ∀ (i : Set C(X, ℝ) × ℝ), i.1.Finite ∧ 0 < i.2 → ∃ y ∈ toFun '' {μ | p μ}, y ∈ i.1.pi fun f => Metric.ball (μ.toFun f) i.2
  · rintro ⟨I, ε⟩ ⟨hI, hε⟩
    --> I : Set C(X, ℝ);  ε : ℝ;  hI : (I, ε).1.Finite;  hε : 0 < (I, ε).2
    --> ⊢ ∃ y ∈ toFun '' {μ | p μ}, y ∈ (I, ε).1.pi fun f => Metric.ball (μ.toFun f) (I, ε).2
    have := hI.fintype
    --> this : Fintype ↑(I, ε).1
    let d (ν : Pr X) (c : I × Bool) := (if c.2 then 1 else -1) * (ex ν c.1.1 - ex μ c.1.1)
    have h := Trial.minimax (C := d '' {μ | p μ}) ?_ (fun w _ => ?_) hε
    --> h : ∃ f ∈ d '' {μ | p μ}, ∀ (c : ↑I × Bool), f c < (I, ε).2
    · obtain ⟨_, ⟨ν, hν, rfl⟩, h⟩ := h
      --> ν : Pr X;  hν : ν ∈ {μ | p μ};  h : ∀ (c : ↑I × Bool), d ν c < (I, ε).2
      exact ⟨_, ⟨ν, hν, rfl⟩, fun f hf => by
        --> f : C(X, ℝ);  hf : f ∈ (I, ε).1  ⊢ ν.toFun f ∈ (fun f => Metric.ball (μ.toFun f) (I, ε).2) f
        simpa [d, ex_coe, dist_eq, abs_sub_lt_iff] using And.intro (h (⟨f, hf⟩, true)) (h (⟨f, hf⟩, false))⟩
    --> ⊢ Convex ℝ (d '' {μ | p μ})
    · rintro _ ⟨x, hx, rfl⟩ _ ⟨y, hy, rfl⟩ a b ha hb e
      --> x : Pr X;  hx : x ∈ {μ | p μ};  y : Pr X;  hy : y ∈ {μ | p μ};  a b : ℝ;  ha : 0 ≤ a;  hb : 0 ≤ b
      --> e : a + b = 1  ⊢ a • d x + b • d y ∈ d '' {μ | p μ}
      refine ⟨_, mix ⟨a, ha, by linarith⟩ x y hx hy, funext fun c => ?_⟩
      --> c : ↑I × Bool  ⊢ d (Pr.mix ⟨a, ⋯⟩ x y) c = (a • d x + b • d y) c
      csimp [d, ex_mix, Pi.add_apply, Pi.smul_apply, smul_eq_mul, eq_sub_of_add_eq' e]; /-> ⊢ (if c.2 = true then 1 else -1) * (a * ex x ⇑↑c.1 + (1 - a) * ex y ⇑↑c.1 - ex μ ⇑↑c.1) = a * ((if c.2 = true then 1 else -1) * (ex x ⇑↑c.1 - ex μ ⇑↑c.1)) + (1 - a) * ((if c.2 = true then 1 else -1) * (ex y ⇑↑c.1 - ex μ ⇑↑c.1)) -/ ring
    --> w : ↑I × Bool → ℝ;  x✝ : ∀ (c : ↑I × Bool), 0 ≤ w c  ⊢ ∃ f ∈ d '' {μ | p μ}, ∑ c, w c * f c ≤ 0
    · obtain ⟨x, hx⟩ := Continuous.exists_forall_le (f := fun x => ∑ c, w c * d (.dirac x) c) (by fun_prop) (by simp)
      --> x : X;  hx : ∀ (y : X), ∑ c, w c * d (Pr.dirac x) c ≤ ∑ c, w c * d (Pr.dirac y) c
      refine ⟨_, ⟨_, dirac x, rfl⟩, (le_ex μ hx).trans_eq ?_⟩
      --> ⊢ (ex μ fun x => ∑ c, w c * d (Pr.dirac x) c) = 0
      csimp [d, ex_dirac, ex_sum, ex_const_mul]; /-> ⊢ ∑ x, w x * ((if x.2 = true then 1 else -1) * ex μ fun x_1 => ↑x.1 x_1 - ex μ ⇑↑x.1) = 0 -/ simp
  --> ⊢ (nhds μ.toFun).HasBasis (fun i => i.1.Finite ∧ 0 < i.2) fun i => i.1.pi fun f => Metric.ball (μ.toFun f) i.2
  · rw [nhds_pi]
    --> ⊢ (Filter.pi fun i => nhds (μ.toFun i)).HasBasis (fun i => i.1.Finite ∧ 0 < i.2) …
    refine Filter.hasBasis_pi_same_index (fun f => Metric.nhds_basis_ball) fun I ε hI h => ?_
    --> I : Set C(X, ℝ);  ε : C(X, ℝ) → ℝ;  hI : I.Finite;  h : ∀ i ∈ I, 0 < ε i
    --> ⊢ ∃ k₀, 0 < k₀ ∧ ∀ i ∈ I, Metric.ball (μ.toFun i) k₀ ⊆ Metric.ball (μ.toFun i) (ε i)
    obtain ⟨δ, h0, h⟩ := (hI.eventually_all.2 fun i hi => eventually_le_nhds (h i hi)).exists_gt
    --> δ : ℝ;  h0 : 0 < δ;  h : ∀ i ∈ I, δ ≤ ε i
    exact ⟨δ, h0, fun i hi => Metric.ball_subset_ball (h i hi)⟩

theorem ex_comm (μ : Pr X) (ν : Pr Y) {f : X → Y → ℝ} (hf : Continuous fun p : X × Y => f p.1 p.2 := by fun_prop) :
    (ex μ fun x => ex ν fun y => f x y) = ex ν fun y => ex μ fun x => f x y := by
  induction μ using Pr.induction with
  --> ⊢ IsClosed {μ | (ex μ fun x => ex ν fun y => f x y) = ex ν fun y => ex μ fun x => f x y}
  | closed => apply isClosed_eq <;> fun_prop
  --> x✝ : X
  --> ⊢ (ex (Pr.dirac x✝) fun x => ex ν fun y => f x y) = ex ν fun y => ex (Pr.dirac x✝) fun x => f x y
  | dirac => csimp [ex_dirac]
  --> t : ↑unitInterval;  a b : Pr X
  --> h : (ex a fun x => ex ν fun y => f x y) = ex ν fun y => ex a fun x => f x y
  --> h' : (ex b fun x => ex ν fun y => f x y) = ex ν fun y => ex b fun x => f x y
  --> ⊢ (ex (Pr.mix t a b) fun x => ex ν fun y => f x y) = ex ν fun y => ex (Pr.mix t a b) fun x => f x y
  | mix t a b h h' => csimp [ex_mix, h, h', ex_add, ex_const_mul]

/-- Stone-Weierstrass. -/
theorem Pr.ext_submonoid {μ ν : Pr X} (S : Submonoid C(X, ℝ)) (hS : ∀ x y, (∀ f ∈ S, f x = f y) → x = y)
    (h : ∀ f ∈ S, ex μ f = ex ν f) : μ = ν := by
  have h1 (f : C(X, ℝ)) (hf : f ∈ (Algebra.adjoin ℝ (S : Set C(X, ℝ))).toSubmodule) : ex μ f = ex ν f := by
    rw [Algebra.adjoin_eq_span, S.closure_eq] at hf
    --> hf : f ∈ Submodule.span ℝ ↑S
    induction hf using Submodule.span_induction <;> simp_all [Pi.zero_def, Pi.add_def, Pi.smul_def]
  refine Pr.ext fun f hf => closure_minimal (t := {f : C(X, ℝ) | ex μ f = ex ν f}) h1
    (by apply isClosed_eq <;> exact continuous_ex continuous_const continuous_eval)
    (ContinuousMap.continuousMap_mem_subalgebra_closure_of_separatesPoints _ (fun x y e => ?_) ⟨f, hf⟩)
  --> f : X → ℝ;  hf : Continuous f;  x y : X;  e : x ≠ y
  --> ⊢ ∃ f ∈ (fun f => ⇑f) '' ↑(Algebra.adjoin ℝ ↑S), f x ≠ f y
  obtain ⟨f, hf, e⟩ := not_forall₂.1 (mt (hS x y) e)
  --> hf✝ : Continuous f✝;  f : C(X, ℝ);  hf : f ∈ S;  e : ¬f x = f y
  exact ⟨f, ⟨f, Algebra.subset_adjoin hf, rfl⟩, e⟩

theorem Pr.dirac_injective : Function.Injective (Pr.dirac (X := X)) := fun x y h => by
  --> ⊢ x = y
  by_contra e
  --> e : ¬x = y  ⊢ False
  obtain ⟨f, hf, e⟩ := separatesPoints_continuous_of_t35Space e
  --> f : X → ℝ;  hf : f ∈ {f | Continuous f};  e : f x ≠ f y
  exact e (by rw [← ex_dirac x hf, h, ex_dirac y hf])

end
end CS.Max

end

section -- Up.Max.Pi


/-! Identities between operations on measures, and finite products. -/

set_option maxHeartbeats 200000

namespace CS.Max
open Real Finset Function
open Matrix (vecCons)
noncomputable section

/-- `csimp` with the rules for integrating against `dirac`, `map`, `bind` and `mix`. -/
syntax "exs" " [" Lean.Parser.Tactic.simpLemma,* "]" (Lean.Parser.Tactic.location)? : tactic
macro_rules
  | `(tactic| exs [$l,*] $[$loc]?) => `(tactic| csimp [ex_dirac, ex_map, ex_bind, ex_mix, ex_const, $l,*] $[$loc]?)

/-- Prove an identity of measures by `exs`. -/
syntax "prx" " [" Lean.Parser.Tactic.simpLemma,* "]" : tactic
macro_rules
  | `(tactic| prx [$l,*]) => `(tactic| (refine Pr.ext fun f hf => ?_; exs [$l,*]))

/-- Linearity of `ex`. -/
syntax "lin" " [" Lean.Parser.Tactic.simpLemma,* "]" (Lean.Parser.Tactic.location)? : tactic
macro_rules
  | `(tactic| lin [$l,*] $[$loc]?) =>
    `(tactic| simp only [ex_const, ex_add, ex_sub, ex_neg, ex_const_mul, ex_mul_const, ex_div, ex_sum, $l,*] $[$loc]?)

variable {A X Y Z : Type} [TopologicalSpace A] [TopologicalSpace X] [TopologicalSpace Y] [TopologicalSpace Z]
  [Sp X] [Sp Y] [Sp Z]

section Laws
variable (μ : Pr X) (x : X) (c : ℝ) {f g : X → ℝ} {h : Y → ℝ} {κ : X → Pr Y} {η : Y → Pr Z} {φ : X → Y} {ψ : Y → Z}

theorem Pr.dirac_bind (hκ : Continuous κ := by fun_prop) : (dirac x).bind κ = κ x := by prx []
theorem Pr.dirac_map (hφ : Continuous φ := by fun_prop) : (dirac x).map φ = dirac (φ x) := by prx []
@[simp] theorem Pr.bind_dirac : μ.bind dirac = μ := by prx []
@[simp] theorem Pr.map_id : (μ.map fun x => x) = μ := by prx []
@[simp] theorem Pr.bind_const (ν : Pr Y) : (μ.bind fun _ => ν) = ν := by prx []
@[simp] theorem Pr.map_const (y : Y) : (μ.map fun _ => y) = dirac y := by prx []
@[simp] theorem Pr.mix_self (t) : mix t μ μ = μ := by prx []; /-> f✝ : X → ℝ;  hf✝ : Continuous f✝  ⊢ ↑t * ex μ f✝ + (1 - ↑t) * ex μ f✝ = ex μ f✝ -/ ring

theorem Pr.bind_bind (hκ : Continuous κ := by fun_prop) (hη : Continuous η := by fun_prop) :
    (μ.bind κ).bind η = μ.bind fun x => (κ x).bind η := by prx []
theorem Pr.bind_map (hκ : Continuous κ := by fun_prop) (hψ : Continuous ψ := by fun_prop) :
    (μ.bind κ).map ψ = μ.bind fun x => (κ x).map ψ := by prx []
theorem Pr.map_bind (hφ : Continuous φ := by fun_prop) (hη : Continuous η := by fun_prop) :
    (μ.map φ).bind η = μ.bind fun x => η (φ x) := by prx []
theorem Pr.map_map (hφ : Continuous φ := by fun_prop) (hψ : Continuous ψ := by fun_prop) :
    (μ.map φ).map ψ = μ.map fun x => ψ (φ x) := by prx []

@[simp] theorem lse_const : (lse μ fun _ => c) = c := by simp [lse]

theorem lse_add_const (hg : Continuous g := by fun_prop) : (lse μ fun x => g x + c) = lse μ g + c :=
  exp_injective (by csimp [exp_add, exp_lse, ex_mul_const])

theorem lse_mono (h : ∀ x, f x ≤ g x) (hf : Continuous f := by fun_prop) (hg : Continuous g := by fun_prop) :
    lse μ f ≤ lse μ g := log_le_log (ex_pos μ fun _ => exp_pos _) (ex_mono μ fun x => exp_le_exp.2 (h x))

theorem abs_lse_sub_le {c} (h : ∀ x, |f x - g x| ≤ c) (hf : Continuous f := by fun_prop)
    (hg : Continuous g := by fun_prop) : |lse μ f - lse μ g| ≤ c := by
  simp only [abs_sub_le_iff, sub_le_iff_le_add'] at h ⊢
  --> h : ∀ (x : X), f x ≤ g x + c ∧ g x ≤ f x + c  ⊢ lse μ f ≤ lse μ g + c ∧ lse μ g ≤ lse μ f + c
  exact ⟨(lse_mono μ fun x => (h x).1).trans_eq (lse_add_const μ c), (lse_mono μ fun x => (h x).2).trans_eq (lse_add_const μ c)⟩

theorem lse_dirac (hg : Continuous g := by fun_prop) : lse (.dirac x) g = g x := by exs [lse, log_exp]
theorem lse_map (hφ : Continuous φ := by fun_prop) (hh : Continuous h := by fun_prop) :
    lse (μ.map φ) h = lse μ fun x => h (φ x) := by exs [lse]
theorem lse_bind (hκ : Continuous κ := by fun_prop) (hh : Continuous h := by fun_prop) :
    lse (μ.bind κ) h = lse μ fun x => lse (κ x) h := exp_injective (by exs [exp_lse])
theorem lse_tilt (hg : Continuous g := by fun_prop) (hf : Continuous f := by fun_prop) :
    lse (μ.tilt g) f = (lse μ fun x => g x + f x) - lse μ g :=
  exp_injective (by csimp [sub_eq_add_neg, exp_add, exp_lse, ex_tilt])

@[simp] theorem Pr.tilt_const : (μ.tilt fun _ => c) = μ := by prx [ex_tilt, ex_const_mul, lse_const, exp_neg]; /-> f✝ : X → ℝ;  hf✝ : Continuous f✝  ⊢ rexp c * ex μ f✝ * (rexp c)⁻¹ = ex μ f✝ -/ field
theorem Pr.tilt_tilt (hg : Continuous g := by fun_prop) (hf : Continuous f := by fun_prop) :
    (μ.tilt g).tilt f = μ.tilt fun x => g x + f x := by prx [ex_tilt, lse_tilt, exp_add, exp_neg, exp_sub, mul_assoc]; /-> hf✝ : Continuous f✝  ⊢ (ex μ fun x => rexp (g x) * (rexp (f x) * f✝ x)) * ((rexp (lse μ g))⁻¹ * (rexp (lse μ fun x => g x + f x) / rexp (lse μ g))⁻¹) = (ex μ fun x => rexp (g x) * (rexp (f x) * f✝ x)) * (rexp (lse μ fun x => g x + f x))⁻¹ -/ field
theorem Pr.tilt_add_const (hg : Continuous g := by fun_prop) : (μ.tilt fun x => g x + c) = μ.tilt g := by
  crw [← tilt_tilt, tilt_const]
theorem Pr.dirac_tilt (hg : Continuous g := by fun_prop) : (dirac x).tilt g = dirac x := by
  prx [ex_tilt, lse_dirac, exp_neg]; /-> hf✝ : Continuous f✝  ⊢ rexp (g x) * f✝ x * (rexp (g x))⁻¹ = f✝ x -/ field
theorem Pr.map_tilt (hφ : Continuous φ := by fun_prop) (hh : Continuous h := by fun_prop) :
    (μ.map φ).tilt h = (μ.tilt fun x => h (φ x)).map φ := by prx [ex_tilt, lse_map]

theorem exp_lse_mul_ex_tilt (hg : Continuous g := by fun_prop) (hf : Continuous f := by fun_prop) :
    exp (lse μ g) * ex (μ.tilt g) f = ex μ fun x => exp (g x) * f x := by rw [ex_tilt, exp_neg]; /-> ⊢ rexp (lse μ g) * ((ex μ fun x => rexp (g x) * f x) * (rexp (lse μ g))⁻¹) = ex μ fun x => rexp (g x) * f x -/ field

theorem Pr.bind_tilt (hκ : Continuous κ := by fun_prop) (hh : Continuous h := by fun_prop) :
    (μ.bind κ).tilt h = (μ.tilt fun x => lse (κ x) h).bind fun x => (κ x).tilt h := by
  prx []; rw [ex_tilt, ex_tilt]; /-> hf✝ : Continuous f✝  ⊢ (ex (μ.bind κ) fun x => rexp (h x) * f✝ x) * rexp (-lse (μ.bind κ) h) = (ex μ fun x => rexp (lse (κ x) h) * ex ((κ x).tilt h) f✝) * rexp (-lse μ fun x => lse (κ x) h) -/ exs [exp_lse_mul_ex_tilt, lse_bind]

/-- `μ` lives on the closure of `p`. -/
def Ae (p : X → Prop) : Prop := ∀ f, Continuous f → (∀ x, p x → 0 ≤ f x) → 0 ≤ ex μ f

variable {μ x} {p : X → Prop} {q : Y → Prop}

theorem Ae.all (h : ∀ x, p x) : Ae μ p := fun _ _ k => le_ex μ fun x => k x (h x)
theorem Ae.mono {q} (h : Ae μ p) (k : ∀ x, p x → q x) : Ae μ q := fun f hf e => h f hf fun x hx => e x (k x hx)
theorem Ae.dirac (h : p x) : Ae (.dirac x) p := fun _ _ k => (k x h).trans_eq (ex_dirac x).symm

theorem Ae.bind (h : Ae μ p) (k : ∀ x, p x → Ae (κ x) q) (hκ : Continuous κ := by fun_prop) : Ae (μ.bind κ) q :=
  fun f hf e => (h _ (by fun_prop) fun x hx => k x hx f hf e).trans_eq (ex_bind μ).symm

theorem Ae.le (h : Ae μ p) (k : ∀ x, p x → f x ≤ g x) (hf : Continuous f := by fun_prop)
    (hg : Continuous g := by fun_prop) : ex μ f ≤ ex μ g := by
  simpa using h (fun x => g x - f x) (by fun_prop) (by simpa)

theorem Ae.eq (h : Ae μ p) (k : ∀ x, p x → f x = g x) (hf : Continuous f := by fun_prop)
    (hg : Continuous g := by fun_prop) : ex μ f = ex μ g :=
  (h.le fun x hx => (k x hx).le).antisymm (h.le fun x hx => (k x hx).ge)


end Laws

variable {ι ι' : Type} [Fintype ι] [Fintype ι']

variable (ι X) in
theorem exists_pi (s : Finset ι) : ∃ P : (ι → Pr X) → Pr (ι → X), Continuous P ∧ ∀ μ (f : ι → X → ℝ),
    (∀ i, Continuous (f i)) → (ex (P μ) fun x => ∏ i ∈ s, f i (x i)) = ∏ i ∈ s, ex (μ i) (f i) := by
  classical
  induction s using cons_induction with
  --> ⊢ ∃ P, Continuous P ∧ ∀ (μ : ι → Pr X) (f : ι → X → ℝ), (∀ (i : ι), Continuous (f i)) → (ex (P μ) fun x => ∏ i ∈ ∅, f i (x i)) = ∏ i ∈ ∅, ex (μ i) (f i)
  | empty => exact ⟨fun _ => Classical.ofNonempty, by fun_prop, by simp⟩
  | cons j s hj ih =>
    --> j : ι;  hj : j ∉ s
    --> ih : ∃ P, Continuous P ∧ ∀ (μ : ι → Pr X) (f : ι → X → ℝ), (∀ (i : ι), Continuous (f i)) → (ex (P μ) fun x => ∏ i ∈ s, f i (x i)) = ∏ i ∈ s, ex (μ i) (f i)
    --> ⊢ ∃ P, Continuous P ∧ ∀ (μ : ι → Pr X) (f : ι → X → ℝ), (∀ (i : ι), Continuous (f i)) → (ex (P μ) fun x => ∏ i ∈ cons j s hj, f i (x i)) = ∏ i ∈ cons j s hj, ex (μ i) (f i)
    obtain ⟨P, hP, h⟩ := ih
    --> P : (ι → Pr X) → Pr (ι → X);  hP : Continuous P
    --> h : ∀ (μ : ι → Pr X) (f : ι → X → ℝ), (∀ (i : ι), Continuous (f i)) → (ex (P μ) fun x => ∏ i ∈ s, f i (x i)) = ∏ i ∈ s, ex (μ i) (f i)
    refine ⟨fun μ => (μ j).bind fun a => (P μ).map (update · j a), by fun_prop, fun μ f hf => ?_⟩
    --> μ : ι → Pr X;  f : ι → X → ℝ;  hf : ∀ (i : ι), Continuous (f i)
    --> ⊢ (ex ((fun μ => (μ j).bind fun a => (P μ).map fun x => update x j a) μ) …) = ∏ i ∈ cons j s hj, ex (μ i) (f i)
    have e (x : ι → X) (a) : ∏ i ∈ s, f i (update x j a i) = ∏ i ∈ s, f i (x i) := prod_congr rfl (by grind)
    exs []; /-> ⊢ (ex (μ j) fun x => ex (P μ) fun x_1 => ∏ i ∈ cons j s hj, f i (update x_1 j x i)) = ∏ i ∈ cons j s hj, ex (μ i) (f i) -/ simp [e, hj, h _ _ hf]

@[irreducible] def Pr.pi : (ι → Pr X) → Pr (ι → X) := (exists_pi X ι univ).choose

@[fun_prop] theorem Pr.continuous_pi : Continuous (pi : (ι → Pr X) → _) := by
  unfold pi; /-> ⊢ Continuous ⋯.choose -/ exact (exists_pi X ι univ).choose_spec.1

theorem ex_pi_prod (μ : ι → Pr X) (f : ι → X → ℝ) (hf : ∀ i, Continuous (f i) := by fun_prop) :
    (ex (.pi μ) fun x => ∏ i, f i (x i)) = ∏ i, ex (μ i) (f i) := by
  unfold Pr.pi; /-> ⊢ (ex (⋯.choose μ) fun x => ∏ i, f i (x i)) = ∏ i, ex (μ i) (f i) -/ exact (exists_pi X ι univ).choose_spec.2 μ f hf

theorem Pr.pi_eq {μ : ι → Pr X} {ν : Pr (ι → X)}
    (h : ∀ f : ι → X → ℝ, (∀ i, Continuous (f i)) → (ex ν fun x => ∏ i, f i (x i)) = ∏ i, ex (μ i) (f i)) : pi μ = ν := by
  classical
  let F : (ι → C(X, ℝ)) →* C(ι → X, ℝ) :=
    ⟨⟨fun f => ⟨fun x => ∏ i, f i (x i), by fun_prop⟩, by ext; simp⟩, fun _ _ => by ext; /-> x✝¹ x✝ : ι → C(X, ℝ);  a✝ : ι → X  ⊢ ({ toFun := fun f => { toFun := fun x => ∏ i, (f i) (x i), continuous_toFun := ⋯ }, map_one' := ⋯ }.toFun (x✝¹ * x✝)) a✝ = ({ toFun := fun f => { toFun := fun x => ∏ i, (f i) (x i), continuous_toFun := ⋯ }, map_one' := ⋯ }.toFun x✝¹ * { toFun := fun f => { toFun := fun x => ∏ i, (f i) (x i), continuous_toFun := ⋯ }, map_one' := ⋯ }.toFun x✝) a✝ -/ simp [prod_mul_distrib]⟩
  refine ext_submonoid (MonoidHom.mrange F) (fun x y h => funext fun i => dirac_injective (Pr.ext fun f hf => ?_)) ?_
  --> x y : ι → X;  h : ∀ f ∈ MonoidHom.mrange F, f x = f y;  i : ι;  f : X → ℝ;  hf : Continuous f
  --> ⊢ ex (dirac (x i)) f = ex (dirac (y i)) f
  · exs []
    --> ⊢ f (x i) = f (y i)
    simpa [F, Pi.mulSingle_apply, DFunLike.ite_apply] using h _ ⟨Pi.mulSingle i ⟨f, hf⟩, rfl⟩
  --> ⊢ ∀ f ∈ MonoidHom.mrange F, ex (pi μ) ⇑f = ex ν ⇑f
  · rintro _ ⟨f, rfl⟩
    --> f : ι → C(X, ℝ)  ⊢ ex (pi μ) ⇑(F f) = ex ν ⇑(F f)
    exact (ex_pi_prod μ (f ·)).trans (h (f ·) (by fun_prop)).symm

theorem Pr.pi_dirac (x : ι → X) : (pi fun i => dirac (x i)) = dirac x := pi_eq fun f hf => by exs []

theorem Pr.pi_bind (μ : ι → Pr X) (κ : ι → X → Pr Y) (hκ : ∀ i, Continuous (κ i) := by fun_prop) :
    (pi fun i => (μ i).bind (κ i)) = (pi μ).bind fun x => pi fun i => κ i (x i) :=
  pi_eq fun f hf => by exs [ex_pi_prod _ f, ex_pi_prod μ fun i x => ex (κ i x) (f i)]

theorem Pr.pi_map (μ : ι → Pr X) (φ : ι → X → Y) (hφ : ∀ i, Continuous (φ i) := by fun_prop) :
    (pi fun i => (μ i).map (φ i)) = (pi μ).map fun x i => φ i (x i) :=
  (pi_bind μ fun i x => dirac (φ i x)).trans (by simp only [pi_dirac, map])

theorem Pr.pi_equiv (μ : ι → Pr X) (e : ι' ≃ ι) : pi (μ ∘ e) = (pi μ).map (· ∘ e) :=
  pi_eq fun f hf => by exs []; /-> ⊢ (ex (pi μ) fun x => ∏ i, f i ((x ∘ ⇑e) i)) = ∏ i, ex ((μ ∘ ⇑e) i) (f i) -/ simpa [← e.prod_comp] using ex_pi_prod μ fun i => f (e.symm i)

theorem ex_pi_eval (μ : ι → Pr X) (i : ι) (f : X → ℝ) (hf : Continuous f := by fun_prop) :
    (ex (.pi μ) fun x => f (x i)) = ex (μ i) f := by
  classical
  simpa [ite_apply, apply_ite (ex _)] using
    ex_pi_prod μ (fun j => if j = i then f else fun _ => 1) fun j => by split_ifs <;> fun_prop

variable {n : ℕ}

@[simp] theorem comp_vecCons {α β} (f : α → β) (a) (v : Fin n → α) : f ∘ vecCons a v = vecCons (f a) (f ∘ v) := Fin.comp_cons ..
@[simp] theorem comp_vecEmpty {α β} (f : α → β) : f ∘ ![] = ![] := Subsingleton.elim ..

theorem Pr.pi_cons (ν : Pr X) (μ : Fin n → Pr X) : pi (vecCons ν μ) = ν.bind fun a => (pi μ).map (vecCons a ·) :=
  pi_eq fun f hf => by exs []; /-> ⊢ (ex ν fun x => ex (pi μ) fun x_1 => ∏ i, f i (vecCons x x_1 i)) = ∏ i, ex (vecCons ν μ i) (f i) -/ simp [Fin.prod_univ_succ, ex_pi_prod μ fun i => f i.succ]

theorem Pr.pi_nil (μ : Fin 0 → Pr X) : pi μ = dirac ![] := pi_eq (by simp)

theorem ex_pi_cons (ν : Pr X) (μ : Fin n → Pr X) {f} (hf : Continuous f := by fun_prop) :
    ex (.pi (vecCons ν μ)) f = ex ν fun a => ex (.pi μ) fun x => f (vecCons a x) := by exs [Pr.pi_cons]

theorem ex_pi_nil (μ : Fin 0 → Pr X) (f) : ex (.pi μ) f = f ![] :=
  (ex_congr _ fun _ => congrArg f (Subsingleton.elim ..)).trans (ex_const ..)

/-- Bayes' rule: the law of `φ` under the product of the `ξ i`, tilted by `exp g`. -/
def push (g : (ι → X) → ℝ) (φ : (ι → X) → Y) (ξ : ι → Pr X) : Pr Y := ((Pr.pi ξ).tilt g).map φ

@[fun_prop] theorem continuous_push {g : (ι → X) → ℝ} {φ : (ι → X) → Y} {ξ : A → ι → Pr X} (hg : Continuous g)
    (hφ : Continuous φ) (hξ : Continuous ξ) : Continuous fun a => push g φ (ξ a) := by unfold push; /-> ⊢ Continuous fun a => ((Pr.pi (ξ a)).tilt g).map φ -/ fun_prop

theorem push_bind {g : (ι → Y) → ℝ} {φ : (ι → Y) → Z} (μ : ι → Pr X) (κ : ι → X → Pr Y)
    (hκ : ∀ i, Continuous (κ i) := by fun_prop) (hg : Continuous g := by fun_prop) (hφ : Continuous φ := by fun_prop) :
    (push g φ fun i => (μ i).bind (κ i)) =
      ((Pr.pi μ).tilt fun x => lse (.pi fun i => κ i (x i)) g).bind fun x => push g φ fun i => κ i (x i) := by
  rw [push]; crw [Pr.pi_bind, Pr.bind_tilt, Pr.bind_map]; /-> ⊢ (… fun x => ((Pr.pi fun i => κ i (x i)).tilt g).map φ) = ((Pr.pi μ).tilt fun x => lse (Pr.pi fun i => κ i (x i)) g).bind … -/ rfl

-- Left out here: 9 repetitive declarations (rev, rev_rev, neighbour_rev, …, cut).
end
end CS.Max
namespace CS.Plant
open Problem Finset Real Equiv
open scoped BigOperators
variable {n : ℕ} {X Y O I E : Type} [Fintype X] [Fintype Y] [Fintype O] [Fintype I] [DecidableEq E] {c u w : ℝ}

theorem sum_nbr (G : RegularGraph n) (f : Fin n → Fin 4 → ℝ) : ∑ v, ∑ a, f (neighbour G v a) (rev a) = ∑ v, ∑ a, f v a := by
  simpa [Fintype.sum_prod_type, mate] using sum_mate G fun h => f h.1 h.2

/-! ### Concentration -/

def Subg (f : X → ℝ) (u : ℝ) : Prop := 𝔼 x, exp (f x) ≤ exp (𝔼 x, f x + u)

theorem mean_le_add [Nonempty X] {f g : X → ℝ} (h : ∀ x, f x ≤ g x + c) : 𝔼 x, f x ≤ 𝔼 x, g x + c := by
  simpa [expect_add_distrib] using expect_le_expect (s := univ) fun x _ => h x

theorem Subg.of_osc [Nonempty X] {f : X → ℝ} (hc : c ≤ 1) (h : ∀ x y, f x ≤ f y + c) : Subg f (c ^ 2) := by
  calc _ ≤ 𝔼 x, exp (𝔼 x, f x) * (f x - 𝔼 x, f x + (c ^ 2 + 1)) := expect_le_expect fun x _ => ?_
    _ ≤ _ := by
      grw [exp_add, ← add_one_le_exp (c ^ 2), ← mul_expect]
      --> ⊢ rexp (𝔼 x, f x) * 𝔼 i, (f i - 𝔼 x, f x + (c ^ 2 + 1)) ≤ rexp (𝔼 x, f x) * (c ^ 2 + 1)
      simp [expect_add_distrib, expect_sub_distrib]
  --> x : X;  x✝ : x ∈ univ  ⊢ rexp (f x) ≤ rexp (𝔼 x, f x) * (f x - 𝔼 x, f x + (c ^ 2 + 1))
  have h1 : |f x - 𝔼 x, f x| ≤ c := by
    simpa [abs_sub_le_iff, add_comm] using And.intro (mean_le_add (h x)) (mean_le_add (h · x))
  have h2 := (abs_le.1 (abs_exp_sub_one_sub_id_le (h1.trans hc))).2
  --> h2 : rexp (f x - 𝔼 x, f x) - 1 - (f x - 𝔼 x, f x) ≤ (f x - 𝔼 x, f x) ^ 2
  rw [← div_le_iff₀' (exp_pos _), ← exp_sub]
  --> ⊢ rexp (f x - 𝔼 x, f x) ≤ f x - 𝔼 x, f x + (c ^ 2 + 1)
  linarith [sq_le_sq' (abs_le.1 h1).1 (abs_le.1 h1).2]

theorem Subg.prod {f : X × Y → ℝ} (h : Subg (fun x => 𝔼 y, f (x, y)) w) (k : ∀ x, Subg (fun y => f (x, y)) u) :
    Subg f (w + u) := by
  simp only [Subg, ← univ_product_univ, expect_product, exp_add] at *
  --> h : 𝔼 i, rexp (𝔼 y, f (i, y)) ≤ rexp (𝔼 x, 𝔼 y, f (x, y)) * rexp w
  --> k : ∀ (x : X), 𝔼 i, rexp (f (x, i)) ≤ rexp (𝔼 x_1, f (x, x_1)) * rexp u
  --> ⊢ 𝔼 i, 𝔼 j, rexp (f (i, j)) ≤ rexp (𝔼 i, 𝔼 j, f (i, j)) * (rexp w * rexp u)
  grw [expect_le_expect fun x _ => k x, ← expect_mul, h, mul_assoc]

theorem Subg.perm (hc : 2 * c ≤ 1) {f : Perm (Fin n) → ℝ} (h : ∀ σ a b, f σ ≤ f (σ * swap a b) + c) :
    Subg f (n * (2 * c) ^ 2) := by
  induction n with
  --> f : Perm (Fin 0) → ℝ;  h : ∀ (σ : Perm (Fin 0)) (a b : Fin 0), f σ ≤ f (σ * swap a b) + c
  --> ⊢ Subg f (↑0 * (2 * c) ^ 2)
  | zero => simp [Subg]
  | succ n ih =>
    --> ih : ∀ {f : Perm (Fin n) → ℝ}, (∀ (σ : Perm (Fin n)) (a b : Fin n), f σ ≤ f (σ * swap a b) + c) → Subg f (↑n * (2 * c) ^ 2)
    --> f : Perm (Fin (n + 1)) → ℝ
    --> h : ∀ (σ : Perm (Fin (n + 1))) (a b : Fin (n + 1)), f σ ≤ f (σ * swap a b) + c
    --> ⊢ Subg f (↑(n + 1) * (2 * c) ^ 2)
    have e (p) (σ : Perm (Fin n)) : Perm.decomposeFin.symm (p, σ) = swap 0 p * Perm.decomposeFin.symm (0, σ) :=
      Equiv.ext (Fin.cases (by simp) (by simp))
    have h' (σ a b) : f σ ≤ f (swap a b * σ) + c := swap_mul_eq_mul_swap σ a b ▸ h ..
    have : Subg (f ∘ Perm.decomposeFin.symm) _ := .prod (.of_osc hc fun p q => mean_le_add fun σ => ?_) fun p => ih fun σ a b => ?_
    --> this : Subg (f ∘ ⇑Perm.decomposeFin.symm) ((2 * c) ^ 2 + ↑n * (2 * c) ^ 2)
    · have k (g : _ → ℝ) := Fintype.expect_equiv (Perm.decomposeFin (n := n)).symm _ g fun _ => rfl
      --> k : ∀ (g : Perm (Fin n.succ) → ℝ), 𝔼 i, g (Perm.decomposeFin.symm i) = 𝔼 i, g i
      rwa [Subg, ← k, ← k, Nat.cast_succ, add_one_mul, add_comm (_ * _)]
    --> p q : Fin n.succ;  σ : Perm (Fin n)
    --> ⊢ (f ∘ ⇑Perm.decomposeFin.symm) (p, σ) ≤ (f ∘ ⇑Perm.decomposeFin.symm) (q, σ) + 2 * c
    · grw [Function.comp_def]
      --> ⊢ (fun x => f (Perm.decomposeFin.symm x)) (p, σ) ≤ (fun x => f (Perm.decomposeFin.symm x)) (q, σ) + 2 * c
      dsimp only
      --> ⊢ f (Perm.decomposeFin.symm (p, σ)) ≤ f (Perm.decomposeFin.symm (q, σ)) + 2 * c
      grw [e p, e q, h' _ 0 p, swap_mul_self_mul, h' _ 0 q]
      --> ⊢ f (swap 0 q * Perm.decomposeFin.symm (0, σ)) + c + c ≤ f (swap 0 q * Perm.decomposeFin.symm (0, σ)) + 2 * c
      linarith
    --> p : Fin n.succ;  σ : Perm (Fin n);  a b : Fin n
    --> ⊢ (f ∘ ⇑Perm.decomposeFin.symm) (p, σ) ≤ (f ∘ ⇑Perm.decomposeFin.symm) (p, σ * swap a b) + c
    · refine (h _ a.succ b.succ).trans_eq (congrArg (f · + c) (Equiv.ext (Fin.cases ?_ ?_)))
      --> ⊢ (Perm.decomposeFin.symm (p, σ) * swap a.succ b.succ) 0 = (Perm.decomposeFin.symm (p, σ * swap a b)) 0
      · simp [swap_apply_of_ne_of_ne a.succ_ne_zero.symm b.succ_ne_zero.symm]
      --> ⊢ ∀ (i : Fin n), (Perm.decomposeFin.symm (p, σ) * swap a.succ b.succ) i.succ = (Perm.decomposeFin.symm (p, σ * swap a b)) i.succ
      · simp [(Fin.succ_injective n).swap_apply]

/-! ### Matchings -/

def miss (f g : Fin n → E) : ℝ := ∑ v, if g v = f v then 0 else 1

theorem miss_swap (f g : Fin n → E) {a b} (h : a ≠ b) : miss f (g ∘ swap a b) - miss f g =
    ((if g b = f a then 0 else 1) - if g a = f a then 0 else 1) + ((if g a = f b then 0 else 1) - if g b = f b then 0 else 1) := by
  rw [miss, miss, ← sum_sub_distrib, Fintype.sum_eq_add a b h] <;> simp +contextual [swap_apply_of_ne_of_ne]

theorem miss_lip (f g : Fin n → E) (σ : Perm (Fin n)) (a b : Fin n) : miss f (g ∘ ⇑(σ * swap a b)) ≤ miss f (g ∘ σ) + 2 := by
  by_cases h : a = b
  --> h : a = b
  · simp [h]
  --> h : ¬a = b
  have := miss_swap f (g ∘ σ) h
  --> this : miss f ((g ∘ ⇑σ) ∘ ⇑(swap a b)) - miss f (g ∘ ⇑σ) = ((if (g ∘ ⇑σ) b = f a then 0 else 1) - if (g ∘ ⇑σ) a = f a then 0 else 1) + ((if (g ∘ ⇑σ) a = f b then 0 else 1) - if (g ∘ ⇑σ) b = f b then 0 else 1)
  rw [Perm.coe_mul, ← Function.comp_assoc]
  --> ⊢ miss f ((g ∘ ⇑σ) ∘ ⇑(swap a b)) ≤ miss f (g ∘ ⇑σ) + 2
  split_ifs at this <;> linarith

theorem exists_match [Fintype E] (f g : Fin n → E) (hc : 0 ≤ c)
    (h : ∀ e, ∑ v, ((if f v = e then 1 else 0) - if g v = e then 1 else 0) ≤ c) :
    ∃ σ : Perm (Fin n), miss f (g ∘ σ) ≤ Fintype.card E * c := by
  obtain ⟨σ, hσ⟩ := Finite.exists_min fun σ : Perm (Fin n) => miss f (g ∘ σ)
  --> σ : Perm (Fin n);  hσ : ∀ (x : Perm (Fin n)), miss f (g ∘ ⇑σ) ≤ miss f (g ∘ ⇑x)
  refine ⟨σ, ?_⟩
  --> ⊢ miss f (g ∘ ⇑σ) ≤ ↑(Fintype.card E) * c
  rw [miss, ← sum_fiberwise _ f, ← nsmul_eq_mul]
  --> ⊢ (∑ j, ∑ i with f i = j, if (g ∘ ⇑σ) i = f i then 0 else 1) ≤ Fintype.card E • c
  refine sum_le_card_nsmul _ _ _ fun e _ => ?_
  --> e : E;  x✝ : e ∈ univ  ⊢ (∑ i with f i = e, if (g ∘ ⇑σ) i = f i then 0 else 1) ≤ c
  by_cases! k : ∀ a, f a = e → g (σ a) = e
  --> k : ∀ (a : Fin n), f a = e → g (σ a) = e
  · exact (sum_eq_zero (by simp +contextual [k])).trans_le hc
  --> k : ∃ a, f a = e ∧ g (σ a) ≠ e
  obtain ⟨a, rfl, ha⟩ := k
  --> a : Fin n;  x✝ : f a ∈ univ;  ha : g (σ a) ≠ f a
  --> ⊢ (∑ i with f i = f a, if (g ∘ ⇑σ) i = f i then 0 else 1) ≤ c
  have k (b) (hb : g (σ b) = f a) : f a = f b := by
    have h1 := miss_swap f (g ∘ σ) (show a ≠ b by rintro rfl; /-> hb : g (σ a) = f a  ⊢ False -/ exact ha hb)
    --> h1 : miss f ((g ∘ ⇑σ) ∘ ⇑(swap a b)) - miss f (g ∘ ⇑σ) = ((if (g ∘ ⇑σ) b = f a then 0 else 1) - if (g ∘ ⇑σ) a = f a then 0 else 1) + ((if (g ∘ ⇑σ) a = f b then 0 else 1) - if (g ∘ ⇑σ) b = f b then 0 else 1)
    have h2 := (sub_nonneg.2 (hσ (σ * swap a b))).trans_eq h1
    --> h2 : 0 ≤ ((if (g ∘ ⇑σ) b = f a then 0 else 1) - if (g ∘ ⇑σ) a = f a then 0 else 1) + ((if (g ∘ ⇑σ) a = f b then 0 else 1) - if (g ∘ ⇑σ) b = f b then 0 else 1)
    clear * - h2 ha hb; grind
  grw [← h (f a), sum_sub_distrib, ← Equiv.sum_comp σ fun v => if g v = _ then _ else _, ← sum_sub_distrib, sum_filter]
  --> ⊢ (∑ a_1, if f a_1 = f a then if (g ∘ ⇑σ) a_1 = f a_1 then 0 else 1 else 0) ≤ ∑ x, ((if f x = f a then 1 else 0) - if g (σ x) = f a then 1 else 0)
  exact sum_le_sum fun b _ => by have := k b; clear * - this; /-> b : Fin n;  this : g (σ b) = f a → f a = f b  ⊢ (if f b = f a then if (g ∘ ⇑σ) b = f b then 0 else 1 else 0) ≤ (if f b = f a then 1 else 0) - if g (σ b) = f a then 1 else 0 -/ grind

theorem prob_match [Fintype E] {r : E → ℝ} (h0 : ∀ e, 0 ≤ r e) (h1 : ∑ e, r e ≤ 1) (g : Fin n → E) (τ : Perm (Fin n))
    (φ : (Fin n → E) → ℝ) : (∏ v, r (g v)) * exp (φ (g ∘ τ)) ≤ 𝔼 σ : Perm (Fin n), exp (φ (g ∘ σ)) := by
  let P (f) : ℝ := 𝔼 σ : Perm (Fin n), if g ∘ σ = f then 1 else 0
  have p0 (f) : 0 ≤ P f := expect_nonneg fun _ _ => by positivity
  have p1 (f) : P f ≤ P (g ∘ τ) := by
    by_cases! h : ∀ σ : Perm (Fin n), g ∘ σ ≠ f
    --> h : ∀ (σ : Perm (Fin n)), g ∘ ⇑σ ≠ f
    · exact le_trans (by simp [P, h]) (p0 _)
    --> h : ∃ σ, g ∘ ⇑σ = f
    obtain ⟨ρ, rfl⟩ := h
    --> ρ : Perm (Fin n)  ⊢ P (g ∘ ⇑ρ) ≤ P (g ∘ ⇑τ)
    refine le_of_eq (Fintype.expect_equiv (.mulRight (ρ⁻¹ * τ)) _ _ fun σ => if_congr ?_ rfl rfl)
    --> σ : Perm (Fin n)  ⊢ g ∘ ⇑σ = g ∘ ⇑ρ ↔ g ∘ ⇑((Equiv.mulRight (ρ⁻¹ * τ)) σ) = g ∘ ⇑τ
    rw [← (ρ⁻¹ * τ).surjective.right_cancellable]
    --> ⊢ (g ∘ ⇑σ) ∘ ⇑(ρ⁻¹ * τ) = (g ∘ ⇑ρ) ∘ ⇑(ρ⁻¹ * τ) ↔ g ∘ ⇑((Equiv.mulRight (ρ⁻¹ * τ)) σ) = g ∘ ⇑τ
    simp [Function.comp_def]
  have p2 : ∏ v, r (g v) = ∑ f, (∏ v, r (f v)) * P f := by
    simp [P, mul_expect, ← expect_sum_comm, Equiv.prod_comp _ fun v => r (g v)]
  have := p0 (g ∘ τ)
  --> this : 0 ≤ P (g ∘ ⇑τ)
  grw [p2, sum_le_sum fun f _ => mul_le_mul_of_nonneg_left (p1 f) (prod_nonneg fun v _ => h0 (f v)), ← sum_mul,
    ← Fintype.sum_pow, pow_le_one₀ (sum_nonneg fun e _ => h0 e) h1, one_mul, expect_mul]
  --> ⊢ 𝔼 i, (if g ∘ ⇑i = g ∘ ⇑τ then 1 else 0) * rexp (φ (g ∘ ⇑τ)) ≤ 𝔼 σ, rexp (φ (g ∘ ⇑σ))
  exact expect_le_expect fun σ _ => by split_ifs with h <;> simp [h, exp_nonneg]

/-- The number of half-edges whose two ends disagree. Each end records the pair (incoming, outgoing). -/
def bad (G : RegularGraph n) (t : Fin n → Fin 4 → E × E) : ℝ :=
  ∑ v, ∑ a, if t (neighbour G v a) (rev a) = (t v a).swap then 0 else 1

theorem bad_eq (G : RegularGraph n) (t : Fin n → Fin 4 → E × E) :
    bad G t = 2 * miss (fun v => (t v 0).swap) ((t · 1) ∘ G.1) + 2 * miss (fun v => (t v 2).swap) ((t · 3) ∘ G.2) := by
  have e (σ : Perm (Fin n)) (a b) : (∑ v, if t (σ.symm v) a = (t v b).swap then 0 else 1) = miss (fun v => (t v a).swap) ((t · b) ∘ σ) :=
    .symm (Fintype.sum_equiv σ _ _ fun v => if_congr (by grind) rfl rfl)
  rw [bad, sum_comm, Fin.sum_univ_four, two_mul, two_mul, ← add_assoc]
  --> ⊢ ((((∑ x, if t (neighbour G x 0) (rev 0) = (t x 0).swap then 0 else 1) + ∑ x, if t (neighbour G x 1) (rev 1) = (t x 1).swap then 0 else 1) + ∑ x, if t (neighbour G x 2) (rev 2) = (t x 2).swap then 0 else 1) + ∑ x, if t (neighbour G x 3) (rev 3) = (t x 3).swap then 0 else 1) = … + miss (fun v => (t v 0).swap) ((fun x => t x 1) ∘ ⇑G.1) + … + miss (fun v => (t v 2).swap) ((fun x => t x 3) ∘ ⇑G.2)
  exact congr(_ + $(e G.1 0 1) + _ + $(e G.2 2 3))

theorem exists_graph [Fintype E] (t : Fin n → Fin 4 → E × E) (hc : 0 ≤ c)
    (h : ∀ a b e, ∑ v, ((if (t v a).swap = e then 1 else 0) - if t v b = e then 1 else 0) ≤ c) :
    ∃ G, bad G t ≤ 4 * Fintype.card (E × E) * c := by
  obtain ⟨σ, h1⟩ := exists_match _ _ hc (h 0 1)
  --> σ : Perm (Fin n)
  --> h1 : miss (fun v => (t v 0).swap) ((fun v => t v 1) ∘ ⇑σ) ≤ ↑(Fintype.card (E × E)) * c
  obtain ⟨τ, h2⟩ := exists_match _ _ hc (h 2 3)
  --> τ : Perm (Fin n)
  --> h2 : miss (fun v => (t v 2).swap) ((fun v => t v 3) ∘ ⇑τ) ≤ ↑(Fintype.card (E × E)) * c
  exact ⟨(σ, τ), by rw [bad_eq]; /-> ⊢ 2 * miss (fun v => (t v 0).swap) ((fun x => t x 1) ∘ ⇑(σ, τ).1) + 2 * miss (fun v => (t v 2).swap) ((fun x => t x 3) ∘ ⇑(σ, τ).2) ≤ 4 * ↑(Fintype.card (E × E)) * c -/ linarith⟩

/-! ### Counting -/

def Agree (G : RegularGraph n) (t : Fin n → Fin 4 → E × E) (v : Fin n) : Prop := ∀ a, t (neighbour G v a) (rev a) = (t v a).swap

/-- A labelling is determined by the own data, and by its values at the inconsistent vertices. -/
def Determined (ty : O × I → Fin 4 → E × E) : Prop := ∀ n (G : RegularGraph n) (ω : Fin n → O) (i j : Fin n → I),
  (∀ v, i v = j v ∨ Agree G (fun v => ty (ω v, i v)) v ∧ Agree G (fun v => ty (ω v, j v)) v) → i = j

variable {ty : O × I → Fin 4 → E × E}

theorem Determined.sum_le (h : Determined ty) (hc : 0 ≤ c) (G : RegularGraph n) (ω : Fin n → O) :
    ∑ i : Fin n → I, exp (-c * bad G fun v => ty (ω v, i v)) ≤ exp (n * (Fintype.card I * exp (-c))) := by
  classical
  let code (i : Fin n → I) (v) := if Agree G (fun v => ty (ω v, i v)) v then none else some (i v)
  let r (o : Option I) := if o = none then 1 else exp (-c)
  have r0 (o) : 0 ≤ r o := by positivity
  have hi : code.Injective := fun i j e => h n G ω i j fun v => by have := congrFun e v; /-> i j : Fin n → I;  e : code i = code j;  v : Fin n;  this : code i v = code j v  ⊢ i v = j v ∨ Agree G (fun v => ty (ω v, i v)) v ∧ Agree G (fun v => ty (ω v, j v)) v -/ grind
  calc _ ≤ ∑ i, ∏ v, r (code i v) := sum_le_sum fun i _ => ?_
    _ ≤ ∑ o : Fin n → Option I, ∏ v, r (o v) :=
      (sum_map _ ⟨_, hi⟩ fun o => ∏ v, r (o v)).ge.trans (sum_le_univ_sum_of_nonneg fun _ => by positivity)
    _ ≤ _ := by
      grw [← Fintype.sum_pow, exp_nat_mul, ← add_one_le_exp (_ * _)]
      --> ⊢ (∑ a, r a) ^ n ≤ (↑(Fintype.card I) * rexp (-c) + 1) ^ n
      simp [r, add_comm]
  --> i : Fin n → I;  x✝ : i ∈ univ  ⊢ rexp (-c * bad G fun v => ty (ω v, i v)) ≤ ∏ v, r (code i v)
  rw [bad, mul_sum, exp_sum]
  --> ⊢ ∏ x, rexp (-c * ∑ a, if ty (ω (neighbour G x a), i (neighbour G x a)) (rev a) = (ty (ω x, i x) a).swap then 0 else 1) ≤ ∏ v, r (code i v)
  gcongr with v
  --> v : Fin n;  a✝ : v ∈ univ
  --> ⊢ rexp (-c * ∑ a, if ty (ω (neighbour G v a), i (neighbour G v a)) (rev a) = (ty (ω v, i v) a).swap then 0 else 1) ≤ r (code i v)
  by_cases k : Agree G (fun v => ty (ω v, i v)) v
  --> k : Agree G (fun v => ty (ω v, i v)) v
  · simp [code, r, k, k _]
  --> k : ¬Agree G (fun v => ty (ω v, i v)) v
  obtain ⟨a, ha⟩ := not_forall.1 k
  --> a : Fin 4
  --> ha : ¬(fun v => ty (ω v, i v)) (neighbour G v a) (rev a) = ((fun v => ty (ω v, i v)) v a).swap
  grw [neg_mul, ← single_le_sum (fun _ _ => by positivity) (mem_univ a)]
  --> ⊢ rexp (-(c * …)) ≤ r (code i v)
  simp [code, r, k, ha]

theorem Determined.plant [Fintype E] (h : Determined ty) {t : ℝ} (ht : 0 < t) (ht1 : t ≤ 1 / 8) {ρ : O → ℝ} {r : E × E → ℝ}
    (ρ0 : ∀ o, 0 ≤ ρ o) (ρ1 : ∑ o, ρ o = 1) (r0 : ∀ e, 0 ≤ r e) (r1 : ∑ e, r e ≤ 1) :
    ∃ η > 0, ∀ (n : ℕ) (T : Finset (Fin n → O × I)), (∀ s ∈ T, ∃ G, bad G (ty ∘ s) ≤ η * n) →
      exp (-t ^ 2 * n) ≤ ∑ s ∈ T, ∏ v, ρ (s v).1 * (r (ty (s v) 1) * r (ty (s v) 3)) →
      ∃ L : RegularGraph n → _, (∀ G, L G ∈ T) ∧ 𝔼 G, bad G (ty ∘ L G) ≤ 131 * t * n := by
  obtain ⟨c, hc, hI⟩ := ((Filter.eventually_ge_atTop 0).and
    ((tendsto_exp_neg_atTop_nhds_zero.const_mul (Fintype.card I : ℝ)).eventually_le_const (u := t ^ 2) (by simp [ht]))).exists
  --> c : ℝ;  hc : 0 ≤ c;  hI : ↑(Fintype.card I) * rexp (-c) ≤ t ^ 2
  refine ⟨t ^ 2 / (t + c), by positivity, fun n T hT hs => ?_⟩
  --> n : ℕ;  T : Finset (Fin n → O × I);  hT : ∀ s ∈ T, ∃ G, bad G (ty ∘ s) ≤ t ^ 2 / (t + c) * ↑n
  --> hs : rexp (-t ^ 2 * ↑n) ≤ ∑ s ∈ T, ∏ v, ρ (s v).1 * (r (ty (s v) 1) * r (ty (s v) 3))
  have hne : T.Nonempty := nonempty_of_sum_ne_zero ((exp_pos _).trans_le hs).ne'
  choose L hL hm using fun G => T.exists_min_image (fun s => bad G (ty ∘ s)) hne
  --> L : RegularGraph n → Fin n → O × I;  hL : ∀ (G : RegularGraph n), L G ∈ T
  --> hm : ∀ (G : RegularGraph n), ∀ x' ∈ T, bad G (ty ∘ L G) ≤ bad G (ty ∘ x')
  refine ⟨L, hL, ?_⟩
  --> ⊢ 𝔼 G, bad G (ty ∘ L G) ≤ 131 * t * ↑n
  have lip (G H) (k : ∀ s, bad H (ty ∘ s) ≤ bad G (ty ∘ s) + 4) : -t * bad G (ty ∘ L G) ≤ -t * bad H (ty ∘ L H) + 4 * t := by
    nlinarith [(hm H _ (hL G)).trans (k _)]
  have h1 : Subg (fun G => -t * bad G (ty ∘ L G)) _ := .prod
    (.perm (c := 4 * t) (by linarith) fun σ a b => mean_le_add fun τ => lip _ _ fun s => by grw [bad_eq, bad_eq, miss_lip]; /-> σ : Perm (Fin n);  a b : Fin n;  τ : Perm (Fin n);  s : Fin n → O × I  ⊢ 2 * (miss (fun v => ((ty ∘ s) v 0).swap) ((fun x => (ty ∘ s) x 1) ∘ ⇑σ) + 2) + 2 * miss (fun v => ((ty ∘ s) v 2).swap) ((fun x => (ty ∘ s) x 3) ∘ ⇑(σ * swap a b, τ).2) ≤ 2 * miss (fun v => ((ty ∘ s) v 0).swap) ((fun x => (ty ∘ s) x 1) ∘ ⇑(σ, τ).1) + 2 * miss (fun v => ((ty ∘ s) v 2).swap) ((fun x => (ty ∘ s) x 3) ∘ ⇑(σ, τ).2) + 4 -/ linarith)
    fun τ => .perm (c := 4 * t) (by linarith) fun σ a b => lip _ _ fun s => by grw [bad_eq, bad_eq, miss_lip]; /-> τ σ : Perm (Fin n);  a b : Fin n;  s : Fin n → O × I  ⊢ 2 * miss (fun v => ((ty ∘ s) v 0).swap) ((fun x => (ty ∘ s) x 1) ∘ ⇑(τ, σ * swap a b).1) + 2 * (miss (fun v => ((ty ∘ s) v 2).swap) ((fun x => (ty ∘ s) x 3) ∘ ⇑σ) + 2) ≤ 2 * miss (fun v => ((ty ∘ s) v 0).swap) ((fun x => (ty ∘ s) x 1) ∘ ⇑(τ, σ).1) + 2 * miss (fun v => ((ty ∘ s) v 2).swap) ((fun x => (ty ∘ s) x 3) ∘ ⇑(τ, σ).2) + 4 -/ linarith
  --> h1 : Subg (fun G => -t * bad G (ty ∘ L G)) (↑n * (2 * (4 * t)) ^ 2 + ↑n * (2 * (4 * t)) ^ 2)
  have h2 (s) (hs : s ∈ T) : (∏ v, r (ty (s v) 1) * r (ty (s v) 3)) * exp (-t ^ 2 * n) ≤ 𝔼 G, exp (-(t + c) * bad G (ty ∘ s)) := by
    obtain ⟨G, hG⟩ := hT s hs
    --> G : RegularGraph n;  hG : bad G (ty ∘ s) ≤ t ^ 2 / (t + c) * ↑n
    have k (a b σ) := prob_match r0 r1 ((ty ∘ s) · b) σ fun g => -(t + c) * (2 * miss (fun v => ((ty ∘ s) v a).swap) g)
    --> k : ∀ (a b : Fin 4) (σ : Perm (Fin n)), (∏ v, r ((ty ∘ s) v b)) * rexp (-(t + c) * (2 * miss (fun v => ((ty ∘ s) v a).swap) ((fun x => (ty ∘ s) x b) ∘ ⇑σ))) ≤ 𝔼 σ, rexp (-(t + c) * (2 * miss (fun v => ((ty ∘ s) v a).swap) ((fun x => (ty ∘ s) x b) ∘ ⇑σ)))
    have k0 (b) : 0 ≤ ∏ v, r (ty (s v) b) := prod_nonneg fun _ _ => r0 _
    have k1 := mul_le_mul (k 0 1 G.1) (k 2 3 G.2) (mul_nonneg (k0 _) (exp_nonneg _)) (expect_nonneg fun _ _ => exp_nonneg _)
    have k2 : -t ^ 2 * n ≤ -(t + c) * bad G (ty ∘ s) := by grw [neg_mul (t + c), hG]; /-> ⊢ -t ^ 2 * ↑n ≤ -((t + c) * (t ^ 2 / (t + c) * ↑n)) -/ exact le_of_eq (by field)
    have := mul_nonneg (k0 1) (k0 3)
    --> this : 0 ≤ (∏ v, r (ty (s v) 1)) * ∏ v, r (ty (s v) 3)
    grw [prod_mul_distrib, k2]
    --> ⊢ ((∏ x, r (ty (s x) 1)) * ∏ x, r (ty (s x) 3)) * rexp (-(t + c) * bad G (ty ∘ s)) ≤ …
    rw [Fintype.expect_mul_expect, mul_mul_mul_comm] at k1
    simp only [bad_eq, mul_add, exp_add, ← univ_product_univ, expect_product]
    --> ⊢ … * (rexp (-(t + c) * (2 * miss (fun v => ((ty ∘ s) v 0).swap) ((fun x => (ty ∘ s) x 1) ∘ ⇑G.1))) * rexp (-(t + c) * (2 * miss (fun v => ((ty ∘ s) v 2).swap) ((fun x => (ty ∘ s) x 3) ∘ ⇑G.2)))) ≤ 𝔼 i, 𝔼 i_1, rexp (-(t + c) * (2 * miss (fun v => ((ty ∘ s) v 0).swap) ((fun x => (ty ∘ s) x 1) ∘ ⇑i))) * rexp (-(t + c) * (2 * miss (fun v => ((ty ∘ s) v 2).swap) ((fun x => (ty ∘ s) x 3) ∘ ⇑i_1)))
    exact k1
  have h3 (G) : ∑ s ∈ T, (∏ v, ρ (s v).1) * exp (-(t + c) * bad G (ty ∘ s)) ≤ exp (-t * bad G (ty ∘ L G)) * exp (n * t ^ 2) := by
    have k0 (ω : Fin n → O) : 0 ≤ ∏ v, ρ (ω v) := prod_nonneg fun _ _ => ρ0 _
    calc _ ≤ ∑ s ∈ T, exp (-t * bad G (ty ∘ L G)) * ((∏ v, ρ (s v).1) * exp (-c * bad G (ty ∘ s))) := sum_le_sum fun s hs => by
          --> s : Fin n → O × I;  hs : s ∈ T
          --> ⊢ … ≤ rexp (-t * bad G (ty ∘ L G)) * ((∏ v, ρ (s v).1) * rexp (-c * bad G (ty ∘ s)))
          rw [mul_left_comm, ← exp_add]
          --> ⊢ … ≤ (∏ v, ρ (s v).1) * rexp (-t * bad G (ty ∘ L G) + -c * bad G (ty ∘ s))
          exact mul_le_mul_of_nonneg_left (exp_le_exp.2 (by nlinarith [hm G s hs])) (k0 _)
      _ ≤ _ := ?_
    --> ⊢ ∑ s ∈ T, rexp (-t * bad G (ty ∘ L G)) * ((∏ v, ρ (s v).1) * rexp (-c * bad G (ty ∘ s))) ≤ …
    grw [← mul_sum, sum_le_univ_sum_of_nonneg fun s => mul_nonneg (k0 _) (exp_nonneg _)]
    --> ⊢ rexp (-t * bad G (ty ∘ L G)) * ∑ x, (∏ v, ρ (x v).1) * rexp (-c * bad G (ty ∘ x)) ≤ …
    gcongr
    --> ⊢ ∑ x, (∏ v, ρ (x v).1) * rexp (-c * bad G (ty ∘ x)) ≤ rexp (↑n * t ^ 2)
    rw [← (arrowProdEquivProdArrow ..).symm.sum_comp, Fintype.sum_prod_type]
    --> ⊢ ∑ x, ∑ y, (∏ v, ρ ((arrowProdEquivProdArrow (Fin n) (fun i => O) fun i => I).symm (x, y) v).1) * rexp (-c * bad G (ty ∘ (arrowProdEquivProdArrow (Fin n) (fun i => O) fun i => I).symm (x, y))) ≤ rexp (↑n * t ^ 2)
    refine (sum_le_sum fun ω _ => (mul_sum ..).ge.trans (mul_le_mul_of_nonneg_left (h.sum_le hc G ω) (k0 ω))).trans ?_
    --> ⊢ ∑ i, (∏ v, ρ (i v)) * rexp (↑n * (↑(Fintype.card I) * rexp (-c))) ≤ rexp (↑n * t ^ 2)
    grw [← sum_mul, ← Fintype.sum_pow, ρ1, one_pow, one_mul, hI]
  have h4 : exp (-t ^ 2 * n) * exp (-t ^ 2 * n) ≤ (𝔼 G, exp (-t * bad G (ty ∘ L G))) * exp (n * t ^ 2) := by
    nth_grw 1 [hs]
    --> ⊢ (∑ s ∈ T, ∏ v, ρ (s v).1 * (r (ty (s v) 1) * r (ty (s v) 3))) * rexp (-t ^ 2 * ↑n) ≤ …
    grw [expect_mul, ← expect_le_expect fun G _ => h3 G, expect_sum_comm, sum_mul]
    --> ⊢ ∑ i ∈ T, (∏ v, ρ (i v).1 * (r (ty (i v) 1) * r (ty (i v) 3))) * rexp (-t ^ 2 * ↑n) ≤ ∑ j ∈ T, 𝔼 i, (∏ v, ρ (j v).1) * rexp (-(t + c) * bad i (ty ∘ j))
    refine sum_le_sum fun s hs => ?_
    --> s : Fin n → O × I;  hs : s ∈ T
    --> ⊢ (∏ v, ρ (s v).1 * (r (ty (s v) 1) * r (ty (s v) 3))) * rexp (-t ^ 2 * ↑n) ≤ 𝔼 i, (∏ v, ρ (s v).1) * rexp (-(t + c) * bad i (ty ∘ s))
    rw [prod_mul_distrib, mul_assoc, ← mul_expect]
    --> ⊢ (∏ x, ρ (s x).1) * ((∏ x, r (ty (s x) 1) * r (ty (s x) 3)) * rexp (-t ^ 2 * ↑n)) ≤ (∏ v, ρ (s v).1) * 𝔼 i, rexp (-(t + c) * bad i (ty ∘ s))
    exact mul_le_mul_of_nonneg_left (h2 s hs) (prod_nonneg fun _ _ => ρ0 _)
  unfold Subg at h1
  --> h1 : 𝔼 x, rexp ((fun G => -t * bad G (ty ∘ L G)) x) ≤ rexp (𝔼 x, (fun G => -t * bad G (ty ∘ L G)) x + …)
  grw [h1, ← exp_add, ← exp_add, exp_le_exp, ← mul_expect] at h4
  --> h4 : -t ^ 2 * ↑n + -t ^ 2 * ↑n ≤ -t * 𝔼 i, bad i (ty ∘ L i) + (↑n * (2 * (4 * t)) ^ 2 + ↑n * (2 * (4 * t)) ^ 2) + ↑n * t ^ 2
  exact le_of_mul_le_mul_left (by linarith) ht

end CS.Plant

end

section -- Up.Plant.Near



/-! Empirical laws, Sanov's lower bound, and continuous pseudometrics. -/

namespace CS.Plant
open Problem Finset Real CS.Max Filter Topology
open scoped BigOperators
noncomputable section

variable {X Y Z E O ι : Type} [TopologicalSpace X] [TopologicalSpace Y] [TopologicalSpace Z] [TopologicalSpace E]
  [TopologicalSpace O] [Sp X] [Sp Y] [Sp Z] [Sp E] [Sp O] [DiscreteTopology E] [DiscreteTopology O] [Fintype ι] {n : ℕ} {c ε : ℝ}

instance spSum : Sp (X ⊕ Y) where

section Basic
variable (μ : Pr X) {f g : X → ℝ}

theorem ex_le_lse (f : X → ℝ) (hf : Continuous f := by fun_prop) : ex μ f ≤ lse μ f := by
  simpa [exp_sub, ← exp_lse μ hf] using ex_mono μ fun x => add_one_le_exp (f x - lse μ f)

variable {μ} in
theorem ex_tilt₀ (h : lse μ g = 0) (f) (hg : Continuous g) (hf : Continuous f) :
    ex (μ.tilt g) f = ex μ fun x => exp (g x) * f x := by simpa [h] using ex_tilt μ hg hf

theorem ex_tilt_le (h : ∀ x, |g x| ≤ c) (h0 : ∀ x, 0 ≤ f x) (hg : Continuous g := by fun_prop)
    (hf : Continuous f := by fun_prop) : ex (μ.tilt g) f ≤ exp (2 * c) * ex μ f := by
  have := le_ex μ h0
  --> this : 0 ≤ ex μ f
  grw [ex_tilt μ hg hf, ex_mono μ fun x => mul_le_mul_of_nonneg_right (exp_le_exp.2 (abs_le.1 (h x)).2) (h0 x),
    ex_const_mul, ← ex_le_lse μ g, ← le_ex μ fun x => (abs_le.1 (h x)).1, neg_neg, two_mul, exp_add, mul_right_comm]

variable {μ} in
theorem ex_mul_known {φ : X → Y} {y} (h : μ.map φ = .dirac y) (g) (f : Y → ℝ) (hg : Continuous g) (hf : Continuous f)
    (hφ : Continuous φ) : (ex μ fun x => g x * f (φ x)) = ex μ g * f y := by
  obtain ⟨x, hx⟩ := hg.abs.exists_forall_ge (by simp)
  --> x : X;  hx : ∀ (y : X), |g y| ≤ |g x|
  have h1 := congrArg (ex · (|f · - f y|)) h
  --> h1 : (ex (μ.map φ) fun x => |f x - f y|) = ex (Pr.dirac y) fun x => |f x - f y|
  have h2 := abs_ex_le_ex μ fun x => (abs_mul ..).trans_le (mul_le_mul_of_nonneg_right (hx x) (abs_nonneg (f (φ x) - f y)))
  --> h2 : |ex μ fun x => g x * (f (φ x) - f y)| ≤ ex μ fun x_1 => |g x| * |f (φ x_1) - f y|
  exs [] at h1
  --> h1 : (ex μ fun x => |f (φ x) - f y|) = |f y - f y|
  simpa [h1, sub_eq_zero, mul_sub] using h2

theorem tilt_map_dirac {φ : X → Y} {y} (h : μ.map φ = .dirac y) (hg : Continuous g := by fun_prop)
    (hφ : Continuous φ := by fun_prop) : (μ.tilt g).map φ = .dirac y := by
  prx [ex_tilt, ex_mul_known h, ← exp_lse, exp_neg]; /-> f✝ : Y → ℝ;  hf✝ : Continuous[inst✝², _] f✝  ⊢ rexp (lse μ g) * f✝ y * (rexp (lse μ g))⁻¹ = f✝ y -/ field

theorem ex_pi_split (a : Fin (n + 1)) (F : X → (Fin n → X) → ℝ) (hF : Continuous fun p : X × _ => F p.1 p.2 := by fun_prop) :
    (ex (.pi fun _ => μ) fun z => F (z a) fun i => z (a.succAbove i)) = ex μ fun x => ex (.pi fun _ => μ) fun z => F x z := by
  have k (x) : Continuous (a.insertNth (α := fun _ => X) x) := continuous_const.finInsertNth a continuous_id
  rw [Pr.pi_eq (ν := μ.bind fun x => (Pr.pi fun _ => μ).map (a.insertNth x ·)) fun f hf => ?_] <;> exs []
  --> ⊢ (ex μ fun x => ex (Pr.pi fun x => μ) fun x_1 => F (a.insertNth x x_1 a) fun i => a.insertNth x x_1 (a.succAbove i)) = …
  · simp
  --> f : Fin (n + 1) → X → ℝ;  hf : ∀ (i : Fin (n + 1)), Continuous[inst✝¹, _] (f i)
  --> ⊢ (ex μ fun x => ex (Pr.pi fun x => μ) fun x_1 => ∏ i, f i (a.insertNth x x_1 i)) = ∏ i, ex μ (f i)
  · simp [Fin.prod_univ_succAbove _ a, ex_pi_prod _ fun i => f (a.succAbove i)]

theorem ex_pi_two (μ : Fin 2 → Pr X) {F} (hF : Continuous F := by fun_prop) :
    ex (.pi μ) F = ex (μ 0) fun a => ex (μ 1) fun b => F ![a, b] := by
  conv_lhs => rw [show μ = ![μ 0, μ 1] from (FinVec.etaExpand_eq μ).symm]
  --> ⊢ ex (Pr.pi ![μ 0, μ 1]) F = ex (μ 0) fun a => ex (μ 1) fun b => F ![a, b]
  csimp [ex_pi_cons, ex_pi_nil]

theorem ex_pi_tilt (h : lse μ g = 0) {F : (ι → X) → ℝ} (hF : Continuous F) (hg : Continuous g := by fun_prop) :
    ex (.pi fun _ => μ.tilt g) F = ex (.pi fun _ => μ) fun z => exp (∑ i, g (z i)) * F z := by
  have e : (lse (.pi fun _ : ι => μ) fun z => ∑ i, g (z i)) = 0 := by
    rw [lse] at h ⊢; /-> h : log (ex μ fun x => rexp (g x)) = 0  ⊢ log (ex (Pr.pi fun x => μ) fun x => rexp (∑ i, g (x i))) = 0 -/ simp [exp_sum, ex_pi_prod _ fun (_ : ι) x => exp (g x), h]
  --> e : (lse (Pr.pi fun x => μ) fun z => ∑ i, g (z i)) = 0
  rw [← ex_tilt₀ e _ (by fun_prop) hF, Pr.pi_eq fun f hf => ?_]
  --> f : ι → X → ℝ;  hf : ∀ (i : ι), Continuous[inst✝², _] (f i)
  --> ⊢ (ex ((Pr.pi fun x => μ).tilt fun z => ∑ i, g (z i)) fun x => ∏ i, f i (x i)) = ∏ i, ex (μ.tilt g) (f i)
  csimp [ex_tilt₀ e, ex_tilt₀ h, exp_sum, ← prod_mul_distrib]
  --> ⊢ (ex (Pr.pi fun x => μ) fun x => ∏ x_1, rexp (g (x x_1)) * f x_1 (x x_1)) = ∏ x, ex μ fun x_1 => rexp (g x_1) * f x x_1
  exact ex_pi_prod _ fun i x => exp (g x) * f i x

theorem pi_map' (ξ : ι → Pr X) {φ : X → Y} (h : Continuous φ) :
    (Pr.pi fun i => (ξ i).map φ) = (Pr.pi ξ).map fun x i => φ (x i) := Pr.pi_map ξ fun _ => φ

theorem push_map (ξ : ι → Pr X) {g φ} {ψ : X → Y} (hg : Continuous g := by fun_prop) (hφ : Continuous φ := by fun_prop)
    (hψ : Continuous ψ := by fun_prop) :
    (push g φ fun i => (ξ i).map ψ : Pr Z) = push (fun x => g fun i => ψ (x i)) (fun x => φ fun i => ψ (x i)) ξ := by
  csimp [push, Pr.pi_map ξ fun _ => ψ, Pr.map_tilt, Pr.map_map]

theorem push_bind' (ξ : ι → Pr X) {g φ} {κ : X → Pr Y} (hg : Continuous g) (hφ : Continuous φ) (hκ : Continuous κ) :
    (push g φ fun i => (ξ i).bind κ : Pr Z) =
      ((Pr.pi ξ).tilt fun x => lse (.pi fun i => κ (x i)) g).bind fun x => push g φ fun i => κ (x i) := push_bind ξ fun _ => κ

theorem map_push (ξ : ι → Pr X) {g φ} {ψ : Y → Z} (hφ : Continuous φ := by fun_prop) (hψ : Continuous ψ := by fun_prop) :
    (push g φ ξ).map ψ = push g (fun x => ψ (φ x)) ξ := Pr.map_map _

end Basic

/-! ### Empirical laws -/

/-- Arrays whose empirical law is near `μ`. -/
def near (μ : Pr X) : Filter (Σ n, Fin n → X) :=
  generate {s | ∃ f c, Continuous f ∧ ex μ f < c ∧ s = {z | ∑ v, f (z.2 v) ≤ c * z.1}}

section Near
variable {μ : Pr X} {f g w : X → ℝ} {P : (Σ n, Fin n → X) → Prop}

theorem near_le (h : ex μ f < c) (hf : Continuous f := by fun_prop) : ∀ᶠ z in near μ, ∑ v, f (z.2 v) ≤ c * z.1 :=
  mem_generate_of_mem ⟨f, c, hf, h, rfl⟩

theorem near_map {ν : Pr Y} {φ : Y → X} (e : ν.map φ = μ) (h : ∀ᶠ z in near μ, P z) (hφ : Continuous φ := by fun_prop) :
    ∀ᶠ z in near ν, P ⟨z.1, fun v => φ (z.2 v)⟩ := by
  refine Tendsto.eventually (le_generate_iff.2 ?_) h
  --> ⊢ {s | ∃ f c, Continuous[inst✝³, _] f ∧ ex μ f < c ∧ s = {z | ∑ v, f (z.snd v) ≤ c * ↑z.fst}} ⊆ (Filter.map (fun z => ⟨z.fst, fun v => φ (z.snd v)⟩) (near ν)).sets
  rintro _ ⟨f, c, hf, h, rfl⟩
  --> f : X → ℝ;  c : ℝ;  hf : Continuous[inst✝³, _] f;  h : ex μ f < c
  --> ⊢ {z | ∑ v, f (z.snd v) ≤ c * ↑z.fst} ∈ (Filter.map (fun z => ⟨z.fst, fun v => φ (z.snd v)⟩) (near ν)).sets
  exs [← e] at h
  --> h : (ex ν fun x => f (φ x)) < c
  exact near_le h

theorem ex_sum_sq (h : ex μ f = 0) (hf : Continuous f := by fun_prop) :
    (ex (.pi fun _ : Fin n => μ) fun z => (∑ v, f (z v)) ^ 2) = n * ex μ (f · ^ 2) := by
  induction n with
  --> ⊢ (ex (Pr.pi fun x => μ) fun z => (∑ v, f (z v)) ^ 2) = ↑0 * ex μ fun x => f x ^ 2
  | zero => simp
  | succ n ih =>
    --> ih : (ex (Pr.pi fun x => μ) fun z => (∑ v, f (z v)) ^ 2) = ↑n * ex μ fun x => f x ^ 2
    --> ⊢ (ex (Pr.pi fun x => μ) fun z => (∑ v, f (z v)) ^ 2) = ↑(n + 1) * ex μ fun x => f x ^ 2
    simp only [Fin.sum_univ_succAbove _ 0]
    --> ⊢ (ex (Pr.pi fun x => μ) fun z => (f (z 0) + ∑ i, f (z (Fin.succAbove 0 i))) ^ 2) = ↑(n + 1) * ex μ fun x => f x ^ 2
    rw [ex_pi_split μ 0 fun x z => (f x + ∑ v, f (z v)) ^ 2]
    --> ⊢ (ex μ fun x => ex (Pr.pi fun x => μ) fun z => (f x + ∑ v, f (z v)) ^ 2) = ↑(n + 1) * ex μ fun x => f x ^ 2
    simp [add_sq, ih, h]; /-> ⊢ ((ex μ fun x => f x ^ 2) + ↑n * ex μ fun x => f x ^ 2) = (↑n + 1) * ex μ fun x => f x ^ 2 -/ ring

theorem lln {s} (h : s ∈ near μ) : ∃ C : ℝ, ∀ n > 0, ∃ F : (Fin n → X) → ℝ, Continuous F ∧
    (∀ z, 0 ≤ F z ∧ (F z < 1 → ⟨n, z⟩ ∈ s)) ∧ ex (.pi fun _ => μ) F = C / n := by
  change GenerateSets _ s at h
  --> h : GenerateSets {s | ∃ f c, Continuous[inst✝¹, _] f ∧ ex μ f < c ∧ s = {z | ∑ v, f (z.snd v) ≤ c * ↑z.fst}} s
  induction h with
  | basic h =>
    --> h : s✝ ∈ {s | ∃ f c, Continuous[inst✝¹, _] f ∧ ex μ f < c ∧ s = {z | ∑ v, f (z.snd v) ≤ c * ↑z.fst}}
    --> ⊢ ∃ C, ∀ n > 0, ∃ F, … ∧ (∀ (z : Fin n → X), 0 ≤ F z ∧ (F z < 1 → ⟨n, z⟩ ∈ s✝)) ∧ ex (Pr.pi fun x => μ) F = C / ↑n
    obtain ⟨f, c, hf, h, rfl⟩ := h
    --> f : X → ℝ;  c : ℝ;  hf : Continuous[inst✝¹, _] f;  h : ex μ f < c
    --> ⊢ ∃ C, ∀ n > 0, ∃ F, … ∧ (∀ (z : Fin n → X), 0 ≤ F z ∧ (F z < 1 → ⟨n, z⟩ ∈ {z | ∑ v, f (z.snd v) ≤ c * ↑z.fst})) ∧ ex (Pr.pi fun x => μ) F = C / ↑n
    replace h := sub_pos.2 h
    --> h : 0 < c - ex μ f
    refine ⟨(ex μ fun x => (f x - ex μ f) ^ 2) / (c - ex μ f) ^ 2, fun n hn =>
      ⟨fun z => (∑ v, (f (z v) - ex μ f)) ^ 2 / ((c - ex μ f) * n) ^ 2, by fun_prop, fun z => ⟨by positivity, fun k => ?_⟩, ?_⟩⟩
    --> n : ℕ;  hn : n > 0;  z : Fin n → X
    --> k : (fun z => (∑ v, (f (z v) - ex μ f)) ^ 2 / ((c - ex μ f) * ↑n) ^ 2) z < 1
    --> ⊢ ⟨n, z⟩ ∈ {z | ∑ v, f (z.snd v) ≤ c * ↑z.fst}
    · have := lt_of_pow_lt_pow_left₀ 2 (by positivity) ((div_lt_one (by positivity)).1 k)
      --> this : ∑ v, (f (z v) - ex μ f) < (c - ex μ f) * ↑n
      simp at this ⊢; /-> this : ∑ x, f (z x) - ↑n * ex μ f < (c - ex μ f) * ↑n  ⊢ ∑ x, f (z x) ≤ c * ↑n -/ linarith
    --> n : ℕ;  hn : n > 0
    --> ⊢ (ex (Pr.pi fun x => μ) fun z => (∑ v, (f (z v) - ex μ f)) ^ 2 / ((c - ex μ f) * ↑n) ^ 2) = (ex μ fun x => (f x - ex μ f) ^ 2) / (c - ex μ f) ^ 2 / ↑n
    · rw [ex_div, ex_sum_sq (f := (f · - ex μ f)) (by simp)]; /-> ⊢ (↑n * ex μ fun x => (f x - ex μ f) ^ 2) / ((c - ex μ f) * ↑n) ^ 2 = … -/ field
  --> ⊢ ∃ C, ∀ n > 0, ∃ F, … ∧ (∀ (z : Fin n → X), 0 ≤ F z ∧ (F z < 1 → ⟨n, z⟩ ∈ Set.univ)) ∧ ex (Pr.pi fun x => μ) F = C / ↑n
  | univ => exact ⟨0, fun n _ => ⟨fun _ => 0, by fun_prop, by simp⟩⟩
  --> a✝ : GenerateSets {s | ∃ f c, Continuous[inst✝¹, _] f ∧ ex μ f < c ∧ s = {z | ∑ v, f (z.snd v) ≤ c * ↑z.fst}} s✝
  --> k : s✝ ⊆ t✝
  --> ih : ∃ C, ∀ n > 0, ∃ F, Continuous[Pi.topologicalSpace, _] F ∧ (∀ (z : Fin n → X), 0 ≤ F z ∧ (F z < 1 → ⟨n, z⟩ ∈ s✝)) ∧ ex (Pr.pi fun x => μ) F = C / ↑n
  --> ⊢ ∃ C, ∀ n > 0, ∃ F, … ∧ (∀ (z : Fin n → X), 0 ≤ F z ∧ (F z < 1 → ⟨n, z⟩ ∈ t✝)) ∧ ex (Pr.pi fun x => μ) F = C / ↑n
  | superset _ k ih => exact ih.imp fun _ h n hn => (h n hn).imp fun _ h => ⟨h.1, fun z => (h.2.1 z).imp_right (@k _ ∘ ·), h.2.2⟩
  | inter _ _ h k =>
    --> a✝¹ : GenerateSets {s | ∃ f c, Continuous[inst✝¹, _] f ∧ ex μ f < c ∧ s = {z | ∑ v, f (z.snd v) ≤ c * ↑z.fst}} s✝
    --> a✝ : GenerateSets {s | ∃ f c, Continuous[inst✝¹, _] f ∧ ex μ f < c ∧ s = {z | ∑ v, f (z.snd v) ≤ c * ↑z.fst}} t✝
    --> h : ∃ C, ∀ n > 0, ∃ F, Continuous[Pi.topologicalSpace, _] F ∧ (∀ (z : Fin n → X), 0 ≤ F z ∧ (F z < 1 → ⟨n, z⟩ ∈ s✝)) ∧ ex (Pr.pi fun x => μ) F = C / ↑n
    --> k : ∃ C, ∀ n > 0, ∃ F, Continuous[Pi.topologicalSpace, _] F ∧ (∀ (z : Fin n → X), 0 ≤ F z ∧ (F z < 1 → ⟨n, z⟩ ∈ t✝)) ∧ ex (Pr.pi fun x => μ) F = C / ↑n
    --> ⊢ ∃ C, ∀ n > 0, ∃ F, … ∧ (∀ (z : Fin n → X), 0 ≤ F z ∧ (F z < 1 → ⟨n, z⟩ ∈ s✝ ∩ t✝)) ∧ ex (Pr.pi fun x => μ) F = C / ↑n
    obtain ⟨⟨C, h⟩, D, k⟩ := And.intro h k
    --> C : ℝ
    --> h : ∀ n > 0, ∃ F, Continuous[Pi.topologicalSpace, _] F ∧ (∀ (z : Fin n → X), 0 ≤ F z ∧ (F z < 1 → ⟨n, z⟩ ∈ s✝)) ∧ ex (Pr.pi fun x => μ) F = C / ↑n
    --> D : ℝ;  k : ∀ n > 0, ∃ F, … ∧ … ∧ ex (Pr.pi fun x => μ) F = D / ↑n
    refine ⟨C + D, fun n hn => ?_⟩
    --> n : ℕ;  hn : n > 0  ⊢ ∃ F, … ∧ … ∧ ex (Pr.pi fun x => μ) F = (C + D) / ↑n
    obtain ⟨⟨F, hF, h1, h2⟩, G, hG, k1, k2⟩ := And.intro (h n hn) (k n hn)
    --> F : (Fin n → X) → ℝ;  hF : Continuous[Pi.topologicalSpace, _] F
    --> h1 : ∀ (z : Fin n → X), 0 ≤ F z ∧ (F z < 1 → ⟨n, z⟩ ∈ s✝);  h2 : ex (Pr.pi fun x => μ) F = C / ↑n
    --> G : (Fin n → X) → ℝ;  hG : Continuous[Pi.topologicalSpace, _] G
    --> k1 : ∀ (z : Fin n → X), 0 ≤ G z ∧ (G z < 1 → ⟨n, z⟩ ∈ t✝);  k2 : ex (Pr.pi fun x => μ) G = D / ↑n
    exact ⟨fun z => F z + G z, by fun_prop, fun z => ⟨add_nonneg (h1 z).1 (k1 z).1,
      fun h => ⟨(h1 z).2 (by linarith [(k1 z).1]), (k1 z).2 (by linarith [(h1 z).1])⟩⟩, by simp [h2, k2, add_div]⟩

theorem sanov (h : ∀ᶠ z in near (μ.tilt w), P z) (h0 : lse μ w = 0) (hc : (ex (μ.tilt w) fun x => w x - g x) < c)
    (hw : Continuous w) (hg : Continuous g) : ∀ᶠ n : ℕ in atTop, ∀ F, Continuous F → (∀ z, 0 ≤ F z) →
      (∀ z, P ⟨n, z⟩ → F z = exp (∑ v, g (z v))) → exp (-c * n) ≤ ex (.pi fun _ => μ) F := by
  obtain ⟨d, h1, h2⟩ := exists_between hc
  --> d : ℝ;  h1 : (ex (μ.tilt w) fun x => w x - g x) < d;  h2 : d < c
  obtain ⟨C, hC⟩ := lln (h.and (near_le h1))
  --> C : ℝ
  --> hC : ∀ n > 0, ∃ F, Continuous[Pi.topologicalSpace, _] F ∧ (∀ (z : Fin n → X), 0 ≤ F z ∧ (F z < 1 → ⟨n, z⟩ ∈ {x | (fun x => P x ∧ ∑ v, (w (x.snd v) - g (x.snd v)) ≤ d * ↑x.fst) x})) ∧ ex (Pr.pi fun x => μ.tilt w) F = C / ↑n
  filter_upwards [eventually_gt_atTop 0, (tendsto_const_div_atTop_nhds_zero_nat C).eventually_le_const
    (sub_pos.2 (exp_lt_one_iff.2 (sub_neg.2 h2)))] with n n0 hn F hF F0 F1
  --> n : ℕ;  n0 : 0 < n;  hn : C / ↑n ≤ 1 - rexp (d - c);  F : (Fin n → X) → ℝ
  --> hF : Continuous[Pi.topologicalSpace, _] F;  F0 : ∀ (z : Fin n → X), 0 ≤ F z
  --> F1 : ∀ (z : Fin n → X), P ⟨n, z⟩ → F z = rexp (∑ v, g (z v))
  obtain ⟨G, hG, G1, G2⟩ := hC n n0
  --> G : (Fin n → X) → ℝ;  hG : Continuous[Pi.topologicalSpace, _] G
  --> G1 : ∀ (z : Fin n → X), 0 ≤ G z ∧ (G z < 1 → ⟨n, z⟩ ∈ {x | (fun x => P x ∧ ∑ v, (w (x.snd v) - g (x.snd v)) ≤ d * ↑x.fst) x})
  --> G2 : ex (Pr.pi fun x => μ.tilt w) G = C / ↑n
  calc _ ≤ exp (-d * n) * ex (.pi fun _ => μ.tilt w) fun z => 1 - G z := by
        grw [ex_sub, G2, hn, ex_const, sub_sub_cancel, ← exp_add, exp_le_exp]
        --> ⊢ -c * ↑n ≤ -d * ↑n + (d - c)
        nlinarith [Nat.one_le_cast (α := ℝ) |>.2 n0]
    _ ≤ _ := ?_
  --> ⊢ (rexp (-d * ↑n) * ex (Pr.pi fun x => μ.tilt w) fun z => 1 - G z) ≤ ex (Pr.pi fun x => μ) F
  rw [ex_pi_tilt μ h0 (by fun_prop), ← ex_const_mul]
  --> ⊢ (ex (Pr.pi fun x => μ) fun x => rexp (-d * ↑n) * (rexp (∑ i, w (x i)) * (1 - G x))) ≤ ex (Pr.pi fun x => μ) F
  refine ex_mono _ fun z => ?_
  --> z : Fin n → X  ⊢ rexp (-d * ↑n) * (rexp (∑ i, w (z i)) * (1 - G z)) ≤ F z
  rcases le_or_gt 1 (G z) with k | k
  --> k : 1 ≤ G z
  · grw [← k]; /-> ⊢ rexp (-d * ↑n) * (rexp (∑ i, w (z i)) * (1 - 1)) ≤ F z -/ simp [F0]
  --> k : G z < 1
  obtain ⟨k1, k2⟩ := (G1 z).2 k
  --> k1 : P ⟨n, z⟩;  k2 : ∑ v, (w (⟨n, z⟩.snd v) - g (⟨n, z⟩.snd v)) ≤ d * ↑⟨n, z⟩.fst
  grw [← (G1 z).1, F1 z k1, sub_zero, mul_one, ← exp_add, exp_le_exp]
  --> ⊢ -d * ↑n + ∑ i, w (z i) ≤ ∑ v, g (z v)
  rw [sum_sub_distrib] at k2; /-> k2 : ∑ x, w (⟨n, z⟩.snd x) - ∑ x, g (⟨n, z⟩.snd x) ≤ d * ↑⟨n, z⟩.fst -/ linarith

end Near

/-! ### Planting a tilted law -/

open Classical in
def ind (y x : E) : ℝ := if x = y then 1 else 0

@[fun_prop] theorem continuous_ind (y : E) : Continuous (ind y) := continuous_of_discreteTopology

theorem ind_pi (y x : ι → E) : ind y x = ∏ i, ind (y i) (x i) := by
  classical simp only [ind, Fintype.prod_boole, funext_iff]

theorem ind_prod (y x : E × O) : ind y x = ind y.1 x.1 * ind y.2 x.2 := by grind [ind]

def mass (μ : Pr E) (y : E) : ℝ := ex μ fun x => ind y x

theorem mass_nonneg (μ : Pr E) (y) : 0 ≤ mass μ y := le_ex μ fun _ => by unfold ind; /-> ⊢ 0 ≤ if x✝ = y then 1 else 0 -/ positivity

theorem ex_mass [Fintype E] (μ : Pr E) (f) : ex μ f = ∑ y, mass μ y * f y := by
  simp only [mass, ← ex_mul_const, ← ex_sum]; /-> ⊢ ex μ f = ex μ fun x => ∑ i, ind i x * f i -/ exact ex_congr _ (by classical simp [ind])

theorem mass_pi (μ : ι → Pr E) (y) : mass (.pi μ) y = ∏ i, mass (μ i) (y i) := by
  simp only [mass, ind_pi]; /-> ⊢ (ex (Pr.pi μ) fun x => ∏ i, ind (y i) (x i)) = ∏ i, ex (μ i) fun x => ind (y i) x -/ exact ex_pi_prod μ _

theorem Determined.tilt [DecidableEq E] {ty : O × (Fin 4 → E) → Fin 4 → E × E} (h : Determined ty) {t : ℝ} (ht : 0 < t)
    (ht1 : t ≤ 1 / 8) {μ : Pr X} {w : X → ℝ} (h0 : lse μ w = 0) (φ : X → O × (Fin 4 → E)) (ρ : Pr O) (κ : Pr E) (q : Pr (E × E))
    (e : E × E → ℝ) (hty : ∀ s a, (ty s a).1 = s.2 a) (hμ : ∀ s, mass (μ.map φ) s = mass ρ s.1 * ∏ a, mass κ (s.2 a))
    (hq : ∀ a f, (ex (μ.tilt w) fun z => f (ty (φ z) a)) = ex q f) (hs : ∀ f, ex q (f ·.swap) = ex q f)
    (he : (ex κ fun x => ex κ fun y => exp (e (x, y))) < 1) (hc : ex (μ.tilt w) w - 2 * ex q e < t ^ 2)
    {P : _ → Prop} (hP : ∀ᶠ z in near (μ.tilt w), P z) (hw : Continuous w) (hφ : Continuous φ) :
    ∀ᶠ n in atTop, ∃ L : RegularGraph n → _, (∀ G, P ⟨n, L G⟩) ∧ 𝔼 G, bad G (ty ∘ φ ∘ L G) ≤ 131 * t * n := by
  have := @Fintype.ofFinite E finite_of_compact_of_discrete
  --> this : Fintype E
  have := @Fintype.ofFinite O finite_of_compact_of_discrete
  --> this : Fintype O
  have k (f : _ → ℝ) : Continuous fun z => f (φ z) := continuous_of_discreteTopology.comp hφ
  obtain ⟨l, l1, l2⟩ : ∃ l : E → ℝ, (∀ x, mass κ x ≤ exp (l x)) ∧ ∑ p, exp (l p.1 + (l p.2 + e p)) ≤ 1 := by
    have : Continuous fun δ => ∑ p, (mass κ p.1 + δ) * ((mass κ p.2 + δ) * exp (e p)) := by fun_prop
    obtain ⟨δ, h0, h⟩ := ((this.tendsto 0).eventually_le_const (u := 1) (by
      --> ⊢ ∑ p, (mass κ p.1 + 0) * ((mass κ p.2 + 0) * rexp (e p)) < 1
      simpa only [add_zero, Fintype.sum_prod_type, ex_mass, mul_sum] using he)).exists_gt
    --> δ : ℝ;  h0 : 0 < δ;  h : ∑ p, (mass κ p.1 + δ) * ((mass κ p.2 + δ) * rexp (e p)) ≤ 1
    have k (x) := exp_log (add_pos_of_nonneg_of_pos (mass_nonneg κ x) h0)
    --> k : ∀ (x : E), rexp (log (mass κ x + δ)) = mass κ x + δ
    exact ⟨fun x => log (mass κ x + δ), by simpa [exp_add, k, h0.le]⟩
  obtain ⟨η, hη, H⟩ := h.plant ht ht1 (mass_nonneg ρ) (by simpa using (ex_mass ρ fun _ => 1).symm) (fun _ => exp_nonneg _) l2
  --> η : ℝ;  hη : η > 0
  --> H : ∀ (n : ℕ) (T : Finset (Fin n → O × (Fin 4 → E))), (∀ s ∈ T, ∃ G, bad G (ty ∘ s) ≤ η * ↑n) → rexp (-t ^ 2 * ↑n) ≤ ∑ s ∈ T, ∏ v, mass ρ (s v).1 * (rexp (l (ty (s v) 1).1 + (l (ty (s v) 1).2 + e (ty (s v) 1))) * rexp (l (ty (s v) 3).1 + (l (ty (s v) 3).2 + e (ty (s v) 3)))) → ∃ L, (∀ (G : RegularGraph n), L G ∈ T) ∧ 𝔼 G, bad G (ty ∘ L G) ≤ 131 * t * ↑n
  have h1 : ∀ᶠ z in near (μ.tilt w), ∃ G, bad G (ty ∘ φ ∘ z.2) ≤ η * z.1 := by
    refine .mono ?_ fun z h => (exists_graph (c := η / 4 / Fintype.card (E × E) * z.1) _ (by positivity) h).imp
      fun G h => h.trans_eq (by field)
    --> ⊢ ∀ᶠ (x : (n : ℕ) × (Fin n → X)) in near (μ.tilt w), ∀ (a b : Fin 4) (e : E × E), ∑ v, ((if ((ty ∘ φ ∘ x.snd) v a).swap = e then 1 else 0) - if (ty ∘ φ ∘ x.snd) v b = e then 1 else 0) ≤ η / 4 / ↑(Fintype.card (E × E)) * ↑x.fst
    simp only [eventually_all]
    --> ⊢ ∀ (i i_1 : Fin 4) (i_2 : E × E), ∀ᶠ (x : (n : ℕ) × (Fin n → X)) in near (μ.tilt w), ∑ v, ((if ((ty ∘ φ ∘ x.snd) v i).swap = i_2 then 1 else 0) - if (ty ∘ φ ∘ x.snd) v i_1 = i_2 then 1 else 0) ≤ …
    refine fun a b e => near_le ?_ (k fun s => (if (ty s a).swap = e then 1 else 0) - if ty s b = e then 1 else 0)
    --> he : (ex κ fun x => ex κ fun y => rexp (e✝ (x, y))) < 1;  hc : ex (μ.tilt w) w - 2 * ex q e✝ < t ^ 2
    --> l2 : ∑ p, rexp (l p.1 + (l p.2 + e✝ p)) ≤ 1
    --> H : ∀ (n : ℕ) (T : Finset (Fin n → O × (Fin 4 → E))), … → rexp (-t ^ 2 * ↑n) ≤ ∑ s ∈ T, ∏ v, mass ρ (s v).1 * (rexp (l (ty (s v) 1).1 + (l (ty (s v) 1).2 + e✝ (ty (s v) 1))) * rexp (l (ty (s v) 3).1 + (l (ty (s v) 3).2 + e✝ (ty (s v) 3)))) → …
    --> a b : Fin 4;  e : E × E
    --> ⊢ (ex (μ.tilt w) fun z => (if (ty (φ z) a).swap = e then 1 else 0) - if ty (φ z) b = e then 1 else 0) < η / 4 / ↑(Fintype.card (E × E))
    rw [ex_sub, hq a (if ·.swap = e then 1 else 0), hq b (if · = e then 1 else 0), hs (if · = e then 1 else 0), sub_self]
    --> ⊢ 0 < η / 4 / ↑(Fintype.card (E × E))
    positivity
  let g (s) := e (ty s 1) + e (ty s 3) + l (ty s 1).2 + l (ty s 3).2 - l (ty s 0).1 - l (ty s 2).1
  filter_upwards [sanov (hP.and h1) h0 (c := t ^ 2) (by
    --> ⊢ (ex (μ.tilt w) fun x => w x - g (φ x)) < t ^ 2
    simp only [g, ex_add, ex_sub, hq _ e, hq _ (l ·.1), hq _ (l ·.2)]
    --> ⊢ ex (μ.tilt w) w - ((((ex q e + ex q e + ex q fun x => l x.2) + ex q fun x => l x.2) - ex q fun x => l x.1) - ex q fun x => l x.1) < t ^ 2
    linarith [show ex q (l ·.2) = _ from hs (l ·.1)]) hw (k g)] with n hn
  --> n : ℕ
  --> hn : ∀ (F : (Fin n → X) → ℝ), Continuous[Pi.topologicalSpace, _] F → (∀ (z : Fin n → X), 0 ≤ F z) → (∀ (z : Fin n → X), (P ⟨n, z⟩ ∧ ∃ G, bad G (ty ∘ φ ∘ z) ≤ η * ↑n) → F z = rexp (∑ v, g (φ (z v)))) → rexp (-t ^ 2 * ↑n) ≤ ex (Pr.pi fun x => μ) F
  obtain ⟨T, hT⟩ := (Set.toFinite {s | ∃ z, (P ⟨n, z⟩ ∧ ∃ G, bad G (ty ∘ φ ∘ z) ≤ η * n) ∧ φ ∘ z = s}).exists_finset
  --> T : Finset (Fin n → O × (Fin 4 → E))
  --> hT : ∀ (a : Fin n → O × (Fin 4 → E)), a ∈ T ↔ a ∈ {s | ∃ z, (P ⟨n, z⟩ ∧ ∃ G, bad G (ty ∘ φ ∘ z) ≤ η * ↑n) ∧ φ ∘ z = s}
  have := Classical.decEq O
  --> this : DecidableEq O
  let F (s) := if s ∈ T then exp (∑ v, g (s v)) else 0
  have hF : Continuous F := continuous_of_discreteTopology
  obtain ⟨L, h2, h3⟩ := H n T (fun s hs => by obtain ⟨z, h, rfl⟩ := (hT s).1 hs; exact h.2) (by
    --> ⊢ rexp (-t ^ 2 * ↑n) ≤ ∑ s ∈ T, ∏ v, mass ρ (s v).1 * (rexp (l (ty (s v) 1).1 + (l (ty (s v) 1).2 + e (ty (s v) 1))) * rexp (l (ty (s v) 3).1 + (l (ty (s v) 3).2 + e (ty (s v) 3))))
    grw [hn (fun z => F fun v => φ (z v)) (hF.comp (by fun_prop)) (fun _ => by positivity) fun z hz => if_pos ((hT _).2 ⟨z, hz, rfl⟩),
      ← ex_map _ (by fun_prop) hF, ← Pr.pi_map _ (fun _ => φ) fun _ => hφ, ex_mass]
    --> ⊢ ∑ y, mass (Pr.pi fun i => μ.map φ) y * F y ≤ …
    simp only [F, mul_ite, mul_zero, Fintype.sum_ite_mem, mass_pi, exp_sum, ← prod_mul_distrib]
    --> ⊢ ∑ i ∈ T, ∏ x, mass (μ.map φ) (i x) * rexp (g (i x)) ≤ …
    gcongr ∑ s ∈ T, ∏ v, ?_ with s _ v
    --> s : Fin n → O × (Fin 4 → E);  a✝ : s ∈ T  ⊢ ∀ i ∈ univ, 0 ≤ mass (μ.map φ) (s i) * rexp (g (s i))
    · exact fun _ _ => mul_nonneg (mass_nonneg ..) (exp_nonneg _)
    --> s : Fin n → O × (Fin 4 → E);  a✝¹ : s ∈ T;  v : Fin n;  a✝ : v ∈ univ
    --> ⊢ mass (μ.map φ) (s v) * rexp (g (s v)) ≤ …
    have := mass_nonneg ρ (s v).1
    --> this : 0 ≤ mass ρ (s v).1
    grw [hμ, prod_le_prod (fun _ _ => mass_nonneg ..) fun _ _ => l1 _, ← exp_sum, mul_assoc, ← exp_add, ← exp_add]
    --> ⊢ mass ρ (s v).1 * rexp (∑ x, l ((s v).2 x) + g (s v)) ≤ mass ρ (s v).1 * rexp (l (ty (s v) 1).1 + (l (ty (s v) 1).2 + e (ty (s v) 1)) + …)
    gcongr _ * exp ?_
    --> ⊢ ∑ x, l ((s v).2 x) + g (s v) ≤ … + …
    simp only [g, hty, Fin.sum_univ_four]; /-> ⊢ l ((s v).2 0) + l ((s v).2 1) + l ((s v).2 2) + l ((s v).2 3) + (e (ty (s v) 1) + e (ty (s v) 3) + l (ty (s v) 1).2 + l (ty (s v) 3).2 - l ((s v).2 0) - l ((s v).2 2)) ≤ l ((s v).2 1) + (l (ty (s v) 1).2 + e (ty (s v) 1)) + (l ((s v).2 3) + (l (ty (s v) 3).2 + e (ty (s v) 3))) -/ linarith)
  --> L : RegularGraph n → Fin n → O × (Fin 4 → E);  h2 : ∀ (G : RegularGraph n), L G ∈ T
  --> h3 : 𝔼 G, bad G (ty ∘ L G) ≤ 131 * t * ↑n
  choose z h4 h5 using fun G => (hT _).1 (h2 G)
  --> z : RegularGraph n → Fin n → X
  --> h4 : ∀ (G : RegularGraph n), P ⟨n, z G⟩ ∧ ∃ G_1, bad G_1 (ty ∘ φ ∘ z G) ≤ η * ↑n
  --> h5 : ∀ (G : RegularGraph n), φ ∘ z G = L G
  exact ⟨z, fun G => (h4 G).1, by simpa only [h5]⟩

/-! ### Gauges -/

variable (X) in
structure Gauge where
  d : X → X → ℝ
  self x : d x x = 0
  tri x y z : d x y ≤ d x z + d y z
  continuous : Continuous fun p : X × X => d p.1 p.2 := by fun_prop

@[fun_prop] theorem Gauge.continuous_d (d : Gauge X) : Continuous fun p : X × X => d.d p.1 p.2 := d.continuous

theorem Gauge.nonneg (d : Gauge X) (x y) : 0 ≤ d.d x y := by linarith [d.tri x x y, d.self x]

theorem Gauge.comm (d : Gauge X) (x y) : d.d x y = d.d y x := by linarith [d.tri x y x, d.tri y x y, d.self x, d.self y]

def Gauge.add (d e : Gauge X) : Gauge X where
  d x y := d.d x y + e.d x y
  self := by simp [Gauge.self]
  tri x y z := by linarith [d.tri x y z, e.tri x y z]

def Gauge.comap (d : Gauge Y) {φ : X → Y} (_ : Continuous φ) : Gauge X where
  d x y := d.d (φ x) (φ y)
  self _ := d.self _
  tri _ _ _ := d.tri ..

theorem exists_gauge (F : X → Y → ℝ) (hF : Continuous fun p : X × Y => F p.1 p.2 := by fun_prop) :
    ∃ d : Gauge X, ∀ a b y, F a y - F b y ≤ d.d a b :=
  let f := ContinuousMap.curry ⟨_, hF⟩
  ⟨⟨fun a b => dist (f a) (f b), by simp, fun _ _ _ => dist_triangle_right .., f.2.fst'.dist f.2.snd'⟩,
    fun a b y => (le_abs_self _).trans ((f a).dist_apply_le_dist (g := f b) y)⟩

theorem exists_gauge_ge (F : X → X → ℝ) (h0 : ∀ x, F x x ≤ 0) (h1 : ∀ x y, F x y ≤ 1)
    (hF : Continuous fun p : X × X => F p.1 p.2 := by fun_prop) : ∃ d : Gauge X, (∀ x y, d.d x y ≤ 1) ∧ ∀ x y, F x y ≤ d.d x y := by
  obtain ⟨d, h⟩ := exists_gauge F
  --> d : Gauge X;  h : ∀ (a b y : X), F a y - F b y ≤ d.d a b
  exact ⟨⟨fun x y => min 1 (d.d x y), by simp [d.self], fun x y z => by grind [d.tri x y z, d.nonneg x z, d.nonneg y z], by fun_prop⟩,
    by simp, fun x y => le_min (h1 x y) (by linarith [h x y y, h0 y])⟩

theorem ex_known {μ : Pr X} {φ : X → Y} {y} (h : μ.map φ = .dirac y) (F : Y → X → ℝ) (hφ : Continuous φ := by fun_prop)
    (hF : Continuous fun p : _ × _ => F p.1 p.2 := by fun_prop) : (ex μ fun x => F (φ x) x) = ex μ fun x => F y x := by
  obtain ⟨d, hd⟩ := exists_gauge fun z x => |F z x - F y x|
  --> d : Gauge Y;  hd : ∀ (a b : Y) (y_1 : X), |F a y_1 - F y y_1| - |F b y_1 - F y y_1| ≤ d.d a b
  have h1 := congrArg (ex · (d.d · y)) h
  --> h1 : (ex (μ.map φ) fun x => d.d x y) = ex (Pr.dirac y) fun x => d.d x y
  exs [d.self] at h1
  --> h1 : (ex μ fun x => d.d (φ x) y) = 0
  simpa [h1, sub_eq_zero] using abs_ex_le_ex μ fun x => sub_le_iff_le_add.1 (hd (φ x) y x)

def diag (ν : Pr X) : Pr (X × X) := ν.map fun x => (x, x)

theorem nhds_diag {ν : Pr X} {P : _ → Prop} (h : ∀ᶠ Δ in 𝓝 (diag ν), P Δ) :
    ∃ d : Gauge X, ∀ Δ : Pr (X × X), Δ.map (·.2) = ν ∧ (ex Δ fun p => d.d p.1 p.2) ≤ 1 → P Δ := by
  let B (d : Gauge X) := {Δ : Pr (X × X) | Δ.map (·.2) = ν ∧ (ex Δ fun p => d.d p.1 p.2) ≤ 1}
  have := (exists_gauge fun _ _ : X => 0).nonempty
  --> this : Nonempty (Gauge X)
  have k {d e : Gauge X} (h : ∀ x y, d.d x y ≤ e.d x y) : B e ⊆ B d := fun Δ k => ⟨k.1, (ex_mono Δ fun p => h p.1 p.2).trans k.2⟩
  refine (hasBasis_iInf_principal (s := B) fun d e => ⟨d.add e, k (by simp [Gauge.add, e.nonneg]),
    k (by simp [Gauge.add, d.nonneg])⟩).eventually_iff.1 (tendsto_id'.1 ?_ h) |>.imp fun _ h => h.2
  --> ⊢ Tendsto id (⨅ i, 𝓟 (B i)) (𝓝 (diag ν))
  refine Pr.embedding.tendsto_nhds_iff.2 (tendsto_pi_nhds.2 fun f => Metric.nhds_basis_closedBall.tendsto_right_iff.2 fun ε hε => ?_)
  --> f : C(X × X, ℝ);  ε : ℝ;  hε : 0 < ε
  --> ⊢ ∀ᶠ (x : Pr (X × X)) in ⨅ i, 𝓟 (B i), (Pr.toFun ∘ id) x f ∈ Metric.closedBall ((diag ν).toFun f) ε
  obtain ⟨d, hd⟩ := exists_gauge fun x y => |f (x, y) - f (y, y)| / ε
  --> d : Gauge X;  hd : ∀ (a b y : X), |f (a, y) - f (y, y)| / ε - |f (b, y) - f (y, y)| / ε ≤ d.d a b
  refine mem_iInf_of_mem d ?_
  --> ⊢ {x | (fun x => (Pr.toFun ∘ id) x f ∈ Metric.closedBall ((diag ν).toFun f) ε) x} ∈ 𝓟 (B d)
  rintro Δ ⟨rfl, h1⟩
  --> Δ : Pr (X × X);  h1 : (ex Δ fun p => d.d p.1 p.2) ≤ 1
  --> h : ∀ᶠ (Δ : Pr (X × X)) in 𝓝 (diag (Δ.map fun x => x.2)), P Δ
  --> ⊢ Δ ∈ {x | (fun x => (Pr.toFun ∘ id) x f ∈ Metric.closedBall ((diag (Δ.map fun x => x.2)).toFun f) ε) x}
  exs [Set.mem_ofPred, Function.comp, id, ← ex_coe, diag, Metric.mem_closedBall, Real.dist_eq, ← ex_sub]
  --> ⊢ |ex Δ fun x => f x - f (x.2, x.2)| ≤ ε
  exact (abs_ex_le_ex Δ fun _ => le_rfl).trans (by simpa [div_le_one hε] using (ex_mono Δ fun p => hd p.1 p.2 p.2).trans h1)

theorem Gauge.round (d : Gauge X) (ν : Pr X) : ∃ (W : Type) (_ : TopologicalSpace W) (_ : Sp W) (_ : DiscreteTopology W)
    (pt : W → X) (J : Pr (W × X)), J.map (·.2) = ν ∧ (ex J fun p => d.d (pt p.1) p.2) ≤ 1 := by
  obtain ⟨W, hW⟩ := CompactSpace.elim_nhds_subcover (fun x => {y | d.d x y < 1 / 2}) fun x =>
    (isOpen_lt (by fun_prop) (by fun_prop)).mem_nhds (by simp [d.self])
  --> W : Finset X;  hW : ⋃ x ∈ W, {y | d.d x y < 1 / 2} = ⊤
  have h (x) : ∃ w : W, d.d w x < 1 / 2 := by simpa using hW.ge (Set.mem_univ x)
  have : Sp W := { nonempty := (h Classical.ofNonempty).nonempty }
  obtain ⟨c, c0, hc⟩ := exists_ge_ge 1 (2 * log (Fintype.card W))
  --> c : ℝ;  c0 : 1 ≤ c;  hc : 2 * log ↑(Fintype.card ↥W) ≤ c
  let u : Pr W := .mean .dirac
  refine ⟨W, inferInstance, this, inferInstance, (↑), ν.bind fun x => (u.tilt fun w => -(c * d.d w x)).map (·, x), by prx [], ?_⟩
  --> ⊢ (ex (ν.bind fun x => (u.tilt fun w => -(c * d.d (↑w) x)).map fun x_1 => (x_1, x)) fun p => d.d (↑p.1) p.2) ≤ 1
  exs []
  --> ⊢ (ex ν fun x => ex (u.tilt fun w => -(c * d.d (↑w) x)) fun x_1 => d.d (↑x_1) x) ≤ 1
  refine ex_le ν fun x => le_of_mul_le_mul_left ?_ (one_pos.trans_le c0)
  --> x : X  ⊢ (c * ex (u.tilt fun w => -(c * d.d (↑w) x)) fun x_1 => d.d (↑x_1) x) ≤ c * 1
  obtain ⟨w, hw⟩ := h x
  --> w : ↥W;  hw : d.d (↑w) x < 1 / 2
  have : -(c * d.d w x) - log (Fintype.card W) ≤ lse u fun w => -(c * d.d w x) := by
    rw [← exp_le_exp, exp_sub, exp_log (by positivity)]
    --> ⊢ rexp (-(c * d.d (↑w) x)) / ↑(Fintype.card ↥W) ≤ rexp (lse u fun w => -(c * d.d (↑w) x))
    exs [exp_lse, u, ex_mean]
    --> ⊢ rexp (-(c * d.d (↑w) x)) / ↑(Fintype.card ↥W) ≤ (∑ x_1, rexp (-(c * d.d (↑x_1) x))) / ↑(Fintype.card ↥W)
    grw [← single_le_sum (fun _ _ => exp_nonneg _) (mem_univ w)]
  grw [← ex_const_mul, ex_le_lse _ _ (by fun_prop)]
  --> ⊢ (lse (u.tilt fun w => -(c * d.d (↑w) x)) fun x_1 => c * d.d (↑x_1) x) ≤ c * 1
  csimp [lse_tilt, neg_add_cancel, lse_const]; /-> ⊢ (0 - lse u fun w => -(c * d.d (↑w) x)) ≤ c * 1 -/ nlinarith

end
end CS.Plant

end

section -- Up.Plant.Sys


/-! Fixed points of a weighted cavity map, their factors, and endogeny when a fraction `γ` of the messages is surveyed. -/

namespace CS.Plant
open Finset Real CS.Max Filter Topology
noncomputable section

variable {M N X : Type} [TopologicalSpace M] [TopologicalSpace N] [TopologicalSpace X] [Sp M] [Sp N] [Sp X] {n : ℕ}

variable (M) in
/-- `w 2`, `w 3` and `w 4` are the log densities of an edge, a cavity and a star. -/
structure Sys where
  ν : Pr M
  out : (Fin 3 → M) → M
  w n : (Fin n → M) → ℝ
  lse_w n : lse (.pi fun _ => ν) (w n) = 0
  fixed : push (w 3) out (fun _ => ν) = ν
  cavity a x : w 4 x = (w 3 fun i => x (a.succAbove i)) + w 2 ![x a, out fun i => x (a.succAbove i)]
  symm a b : w 2 ![a, b] = w 2 ![b, a]
  c1 : Continuous out := by fun_prop
  c2 : ∀ n, Continuous (w n) := by fun_prop

attribute [fun_prop] Sys.c1 Sys.c2

namespace Sys
variable (S : Sys M)

def law (n) : Pr (Fin n → M) := (Pr.pi fun _ => S.ν).tilt (S.w n)

def kl (n : ℕ) : ℝ := ex (S.law n) (S.w n)

def edge (a : Fin 4) (x : Fin 4 → M) : M × M := (x a, S.out fun i => x (a.succAbove i))

@[fun_prop] theorem continuous_edge (a) : Continuous (S.edge a) := by unfold edge; /-> ⊢ Continuous[Pi.topologicalSpace, instTopologicalSpaceProd] fun x => (x a, S.out fun i => x (a.succAbove i)) -/ fun_prop

theorem ex_star (J : Pr X) (p : X → M) (φ : (Fin 3 → X) → N) (q : N → M) (e : ∀ x, q (φ x) = S.out fun i => p (x i)) (a : Fin 4)
    (F : X → N → ℝ) (hp : Continuous p := by fun_prop) (hq : Continuous q := by fun_prop) (hφ : Continuous φ := by fun_prop)
    (hF : Continuous fun p : X × N => F p.1 p.2 := by fun_prop) :
    (ex (.pi fun _ => J) fun x => exp (S.w 4 fun i => p (x i)) * F (x a) (φ fun i => x (a.succAbove i))) =
      ex J fun u => ex (push (fun x => S.w 3 fun i => p (x i)) φ fun _ => J) fun v =>
        exp (lse (.pi fun _ => J.map p) (S.w 3)) * (exp (S.w 2 ![p u, q v]) * F u v) := by
  simp only [S.cavity a]
  --> ⊢ (ex (Pr.pi fun x => J) fun x => rexp ((S.w 3 fun i => p (x (a.succAbove i))) + S.w 2 ![p (x a), S.out fun i => p (x (a.succAbove i))]) * …) = …
  rw [ex_pi_split J a fun u x => exp ((S.w 3 fun i => p (x i)) + S.w 2 ![p u, S.out fun i => p (x i)]) * F u (φ x)]
  --> ⊢ (ex J fun x => ex (Pr.pi fun x => J) fun z => rexp ((S.w 3 fun i => p (z i)) + S.w 2 ![p x, S.out fun i => p (z i)]) * F x (φ z)) = …
  exs [push, ex_const_mul, Pr.pi_map _ fun _ => p, lse_map, exp_lse_mul_ex_tilt, e, exp_add, mul_assoc]

theorem ex_edge (a) (F : M × M → ℝ) (hF : Continuous F := by fun_prop) :
    (ex (S.law 4) fun x => F (S.edge a x)) = ex S.ν fun u => ex S.ν fun v => exp (S.w 2 ![u, v]) * F (u, v) := by
  csimp [law, ex_tilt₀ (S.lse_w _), edge]
  --> ⊢ (ex (Pr.pi fun x => S.ν) fun x => rexp (S.w 4 x) * F (x a, S.out fun i => x (a.succAbove i))) = …
  simp [S.ex_star S.ν (·) S.out (·) (fun _ => rfl) a fun u v => F (u, v), S.lse_w, S.fixed]

theorem edge_map (a) : ((S.law 4).map fun x => ![(S.edge a x).1, (S.edge a x).2]) = S.law 2 := by
  refine Pr.ext fun f hf => ?_
  --> f : (Fin (Nat.succ 0).succ → M) → ℝ;  hf : Continuous[Pi.topologicalSpace, _] f
  --> ⊢ ex ((S.law 4).map fun x => ![(S.edge a x).1, (S.edge a x).2]) f = ex (S.law 2) f
  exs []
  --> ⊢ (ex (S.law 4) fun x => f ![(S.edge a x).1, (S.edge a x).2]) = ex (S.law 2) f
  rw [S.ex_edge a fun e => f ![e.1, e.2]]
  --> ⊢ (ex S.ν fun u => ex S.ν fun v => rexp (S.w 2 ![u, v]) * f ![(u, v).1, (u, v).2]) = ex (S.law 2) f
  csimp [law, ex_tilt₀ (S.lse_w _), ex_pi_two]

theorem ex_swap (a) (F : M × M → ℝ) (hF : Continuous F := by fun_prop) :
    (ex (S.law 4) fun x => F (S.edge a x).swap) = ex (S.law 4) fun x => F (S.edge a x) := by
  rw [S.ex_edge a F, S.ex_edge a (F ·.swap)]; crw [ex_comm]
  --> ⊢ (ex S.ν fun y => ex S.ν fun x => rexp (S.w 2 ![x, y]) * F (x, y).swap) = ex S.ν fun u => ex S.ν fun v => rexp (S.w 2 ![u, v]) * F (u, v)
  exact ex_congr _ fun u => ex_congr _ fun v => by rw [S.symm]; /-> u v : M  ⊢ rexp (S.w 2 ![u, v]) * F (v, u).swap = rexp (S.w 2 ![u, v]) * F (u, v) -/ rfl

end Sys

/-- `lift` is the conditional law given `π`, and it commutes with Bayes' rule. -/
structure Hom (S : Sys M) (T : Sys N) (p : M → N) (lift : N → Pr M) : Prop where
  bind : T.ν.bind lift = S.ν
  map x : (lift x).map p = .dirac x
  lse n (x : Fin n → N) : lse (.pi fun i => lift (x i)) (S.w n) = T.w n x
  push (x : Fin 3 → N) : (push (S.w 3) S.out fun i => lift (x i)) = lift (T.out x)
  out x : p (S.out x) = T.out fun i => p (x i)
  cont : Continuous p ∧ Continuous lift := by constructor <;> fun_prop

variable {S : Sys M} {T : Sys N} {p : M → N} {lift : N → Pr M} {γ : unitInterval}

theorem Hom.refl (S : Sys M) : Hom S S (·) .dirac where
  bind := by simp
  map x := Pr.dirac_map x
  lse n x := by csimp [Pr.pi_dirac, lse_dirac]
  push x := by csimp [Max.push, Pr.pi_dirac, Pr.dirac_tilt, Pr.dirac_map]
  out _ := rfl

theorem Hom.trans {U : Sys X} {q l} (h : Hom S T p lift) (k : Hom T U q l) : Hom S U (fun x => q (p x)) fun x => (l x).bind lift :=
  have ⟨⟨_, _⟩, _, _⟩ := And.intro h.cont k.cont
  { bind := by csimp [← Pr.bind_bind, k.bind, h.bind]
    map x := by crw [← Pr.map_map, Pr.bind_map]; /-> ⊢ ((l x).bind fun x => (lift x).map p).map q = Pr.dirac x -/ simp [h.map, k.map]
    lse n x := by csimp [Pr.pi_bind _ fun _ => lift, lse_bind, h.lse, k.lse]
    push x := by rw [← k.push]; csimp [push_bind', h.lse, h.push]; /-> ⊢ (((Pr.pi fun i => l (x i)).tilt fun x => T.w 3 x).bind fun x => lift (T.out x)) = (Max.push (T.w 3) T.out fun i => l (x i)).bind lift -/ csimp [Max.push, Pr.map_bind]
    out x := by rw [h.out, k.out] }

theorem Hom.law (h : Hom S T p lift) : S.law n = (T.law n).bind fun x => (Pr.pi fun i => lift (x i)).tilt (S.w n) := by
  have := h.cont.2
  --> this : Continuous[inst✝², _] lift
  csimp [Sys.law, ← h.bind, Pr.pi_bind _ fun _ => lift, Pr.bind_tilt, h.lse]

theorem Hom.law_map (h : Hom S T p lift) : ((S.law n).map fun x i => p (x i)) = T.law n := by
  have ⟨_, _⟩ := h.cont
  --> left✝ : Continuous[inst✝³, inst✝²] p;  right✝ : Continuous[inst✝², _] lift
  have e (x : Fin n → N) : (((Pr.pi fun i => lift (x i)).tilt (S.w n)).map fun x i => p (x i)) = .dirac x :=
    tilt_map_dirac _ (by csimp [← Pr.pi_map _ fun _ => p, h.map, Pr.pi_dirac])
  csimp [h.law, Pr.bind_map, e, Pr.bind_dirac]

/-! ### Revelations -/

def up (g : (Fin 3 → X) → ℝ) (ξ : Fin 3 → Pr X) : ℝ := lse (.pi ξ) g

@[fun_prop] theorem continuous_up {g} (hg : Continuous g) : Continuous (up (X := X) g) := by unfold up; /-> ⊢ Continuous fun ξ => lse (Pr.pi ξ) g -/ fun_prop

theorem up_bary {g} (hg : Continuous g) (r : Fin 3 → Pr (Pr X)) : (up g fun i => (r i).bind id) = up (up g) r := by
  csimp [up, Pr.pi_bind _ fun _ => id, lse_bind]; /-> ⊢ (lse (Pr.pi r) fun x => lse (Pr.pi fun i => id (x i)) g) = lse (Pr.pi r) (up g) -/ rfl

theorem push_bary {g φ} (hg : Continuous g) (hφ : Continuous φ) (r : Fin 3 → Pr (Pr X)) :
    (push (up g) (push g φ) r).bind id = (push g φ fun i => (r i).bind id : Pr X) := by
  csimp [push_bind']; /-> ⊢ (push (up g) (push g φ) r).bind id = ((Pr.pi r).tilt fun x => lse (Pr.pi fun i => id (x i)) g).bind fun x => push g φ fun i => id (x i) -/ exact Pr.map_bind _

def Sys.next (S : Sys M) (x : Pr (Pr M)) : Pr (Pr M) := push (up (S.w 3)) (push (S.w 3) S.out) fun _ => x

/-- The law of the posterior of a message, given the surveyed ones among its ancestors of depth at most `R`. -/
def Sys.seq (S : Sys M) (γ : unitInterval) : ℕ → Pr (Pr M)
  | 0 => .dirac S.ν
  | R + 1 => S.next (.mix γ (S.ν.map .dirac) (S.seq γ R))

def err (d : Gauge M) (x : Pr (Pr M)) : ℝ := ex x fun ξ => ex ξ fun a => ex ξ fun b => d.d a b

structure Sys.Stable (S : Sys M) (γ : unitInterval) (A : Set (Pr (Pr M))) : Prop where
  mix t : ∀ x ∈ A, ∀ y ∈ A, .mix t x y ∈ A
  base : .dirac S.ν ∈ A
  step : ∀ x ∈ A, ∀ r : Pr (Pr M), r.bind id = S.ν → .mix γ r (S.next x) ∈ A

def Sys.Endo (S : Sys M) (γ : unitInterval) : Prop := ∀ A, S.Stable γ A → ∀ d, ∃ x ∈ A, err d x ≤ 1

theorem Sys.endo_of_closed (h : ∀ A, IsClosed A → S.Stable γ A → S.ν.map .dirac ∈ A) : S.Endo γ := fun A k d =>
  (mem_closure_iff_frequently.1 (h _ isClosed_closure ⟨fun t x hx y hy => map_mem_closure₂ (by fun_prop) hx hy (k.mix t),
    subset_closure k.base, fun x hx r hr => map_mem_closure (f := fun x => Pr.mix γ r (S.next x)) (by unfold next; fun_prop) hx
      fun x hx => k.step x hx r hr⟩) |>.and_eventually
    (((by unfold err; fun_prop : Continuous (err d)).tendsto _).eventually_le_const (by exs [err, d.self, one_pos]))).exists

theorem Sys.Stable.seq {A} (h : S.Stable γ A) (R) : .mix γ (S.ν.map .dirac) (S.seq γ R) ∈ A := by
  have k (x hx) := h.step x hx (S.ν.map .dirac) (by prx [id])
  --> k : ∀ x ∈ A, Pr.mix γ (S.ν.map Pr.dirac) (S.next x) ∈ A
  induction R with
  | zero =>
    --> ⊢ Pr.mix γ (S.ν.map Pr.dirac) (S.seq γ 0) ∈ A
    have : S.next (.dirac S.ν) = .dirac S.ν := by rw [next, push]; /-> ⊢ ((Pr.pi fun x => Pr.dirac S.ν).tilt (up (S.w 3))).map (push (S.w 3) S.out) = Pr.dirac S.ν -/ csimp [Pr.pi_dirac, Pr.dirac_tilt, Pr.dirac_map, S.fixed]
    exact (this ▸ k _ h.base :)
  --> ih : Pr.mix γ (S.ν.map Pr.dirac) (S.seq γ R) ∈ A  ⊢ Pr.mix γ (S.ν.map Pr.dirac) (S.seq γ (R + 1)) ∈ A
  | succ R ih => exact k _ ih

theorem mix_bind (t) (μ ν : Pr M) {κ : M → Pr N} (h : Continuous κ) : (Pr.mix t μ ν).bind κ = .mix t (μ.bind κ) (ν.bind κ) := by prx []

theorem mix_map (t) (μ ν : Pr M) (h : Continuous p) : (Pr.mix t μ ν).map p = .mix t (μ.map p) (ν.map p) := by prx []

theorem Hom.stable (h : Hom S T p lift) {A} (k : S.Stable γ A) : T.Stable γ {x | x.map (·.bind lift) ∈ A} := by
  have := h.cont.2
  --> this : Continuous[inst✝², _] lift
  constructor <;> csimp [Set.mem_ofPred, mix_map, Pr.dirac_map, h.bind]
  --> ⊢ ∀ (t : ↑unitInterval) (x : Pr (Pr N)), (x.map fun x => x.bind lift) ∈ A → ∀ (y : Pr (Pr N)), (y.map fun x => x.bind lift) ∈ A → Pr.mix t (x.map fun x => x.bind lift) (y.map fun x => x.bind lift) ∈ A
  · exact fun t x hx y => k.mix t _ hx _
  --> ⊢ Pr.dirac S.ν ∈ A
  · exact k.base
  --> ⊢ ∀ (x : Pr (Pr N)), (x.map fun x => x.bind lift) ∈ A → ∀ (r : Pr (Pr N)), r.bind id = T.ν → Pr.mix γ (r.map fun x => x.bind lift) ((T.next x).map fun x => x.bind lift) ∈ A
  intro x hx r hr
  --> x : Pr (Pr N);  hx : (x.map fun x => x.bind lift) ∈ A;  r : Pr (Pr N);  hr : r.bind id = T.ν
  convert k.step _ hx (r.map (·.bind lift)) (by prx [← h.bind, ← hr, id]) using 2
  --> ⊢ ((T.next x).map fun x => x.bind lift) = S.next (x.map fun x => x.bind lift)
  unfold Sys.next up
  --> ⊢ ((Max.push (fun ξ => Max.lse (Pr.pi ξ) (T.w 3)) (Max.push (T.w 3) T.out) fun x_1 => x).map fun x => x.bind lift) = Max.push (fun ξ => Max.lse (Pr.pi ξ) (S.w 3)) (Max.push (S.w 3) S.out) fun x_1 => x.map fun x => x.bind lift
  csimp [push_map, map_push, push_bind', Pr.pi_bind _ fun _ => lift, lse_bind, h.lse, h.push]
  --> ⊢ (Max.push … (fun x => (Max.push (T.w 3) T.out x).bind lift) fun x_1 => x) = Max.push (fun x => Max.lse (Pr.pi x) fun x => T.w 3 x) (fun x => ((Pr.pi x).tilt fun x => T.w 3 x).bind fun x => lift (T.out x)) fun x_1 => x
  csimp [Max.push, Pr.map_bind]

/-- The convex order. -/
def Coarser (x y : Pr (Pr M)) : Prop := ∃ D : Pr (Pr (Pr M)), D.map (·.bind id) = x ∧ D.bind id = y

theorem Coarser.mix {x y x' y' : Pr (Pr M)} (t) : Coarser x y → Coarser x' y' → Coarser (.mix t x x') (.mix t y y')
  | ⟨D, h1, h2⟩, ⟨E, k1, k2⟩ => ⟨.mix t D E, by csimp [mix_map, h1, k1], by csimp [mix_bind, h2, k2]⟩

theorem Coarser.next {x y} : Coarser x y → Coarser (S.next x) (S.next y) := by
  rintro ⟨D, rfl, rfl⟩
  --> D : Pr (Pr (Pr M))  ⊢ Coarser (S.next (D.map fun x => x.bind id)) (S.next (D.bind id))
  exact ⟨push (up (up (S.w 3))) (push (up (S.w 3)) (push (S.w 3) S.out)) fun _ => D,
    by csimp [Sys.next, push_map, map_push, push_bary, up_bary, and_self]⟩

theorem Coarser.err_le {x y} (d : Gauge M) : Coarser x y → err d y ≤ 2 * err d x := by
  rintro ⟨D, rfl, rfl⟩
  --> D : Pr (Pr (Pr M))  ⊢ err d (D.bind id) ≤ 2 * err d (D.map fun x => x.bind id)
  unfold err
  --> ⊢ (ex (D.bind id) fun ξ => ex ξ fun a => ex ξ fun b => d.d a b) ≤ 2 * ex (D.map fun x => x.bind id) fun ξ => ex ξ fun a => ex ξ fun b => d.d a b
  crw [ex_bind, ex_map, ← ex_const_mul]
  --> ⊢ (ex D fun x => ex (id x) …) ≤ ex D fun x => 2 * ex (x.bind id) fun a => ex (x.bind id) fun b => d.d a b
  refine ex_mono _ fun r => ?_
  --> r : Pr (Pr M)  ⊢ (ex (id r) …) ≤ 2 * ex (r.bind id) fun a => ex (r.bind id) fun b => d.d a b
  grw [id, ex_mono r fun ξ => ex_mono ξ fun a => ex_mono ξ fun b => le_ex (r.bind id) (d.tri a b)]
  --> ⊢ (ex r fun ξ => ex ξ fun a => ex ξ fun b => ex (r.bind id) fun x => d.d a x + d.d b x) ≤ …
  simp only [ex_add, ex_const]; /-> ⊢ ((ex r fun x => ex x fun x => ex (r.bind id) (d.d x)) + ex r fun x => ex x fun x => ex (r.bind id) (d.d x)) ≤ … -/ exs [id, two_mul, le_rfl]

theorem Sys.bary_seq (S : Sys M) (R) : (S.seq γ R).bind id = S.ν := by
  induction R with
  --> ⊢ (S.seq γ 0).bind id = S.ν
  | zero => prx [seq, id]
  --> ih : (S.seq γ R).bind id = S.ν  ⊢ (S.seq γ (R + 1)).bind id = S.ν
  | succ R ih => csimp [seq, next, push_bary, mix_bind, ih, Pr.map_bind]; /-> ⊢ (push (S.w 3) S.out fun i => Pr.mix γ (S.ν.bind fun x => id (Pr.dirac x)) S.ν) = S.ν -/ simp [S.fixed]

theorem Sys.stable (S : Sys M) (γ) : S.Stable γ {x | ∀ᶠ R in atTop, Coarser x (.mix γ (S.ν.map .dirac) (S.seq γ R))} where
  mix t x hx y hy := (Eventually.and hx hy).mono fun R h => by simpa using h.1.mix t h.2
  base := Eventually.of_forall fun R => ⟨.dirac (.mix γ (S.ν.map .dirac) (S.seq γ R)), by
    --> ⊢ ((Pr.dirac (Pr.mix γ (S.ν.map Pr.dirac) (S.seq γ R))).map fun x => x.bind id) = Pr.dirac S.ν ∧ (Pr.dirac (Pr.mix γ (S.ν.map Pr.dirac) (S.seq γ R))).bind id = Pr.mix γ (S.ν.map Pr.dirac) (S.seq γ R)
    csimp [Pr.dirac_map, Pr.dirac_bind, mix_bind, S.bary_seq, Pr.map_bind]; /-> ⊢ Pr.dirac (Pr.mix γ (S.ν.bind fun x => id (Pr.dirac x)) S.ν) = Pr.dirac S.ν ∧ id … = … -/ simp⟩
  step x hx r hr := by
    --> ⊢ Pr.mix γ r (S.next x) ∈ {x | ∀ᶠ (R : ℕ) in atTop, Coarser x (Pr.mix γ (S.ν.map Pr.dirac) (S.seq γ R))}
    rw [Set.mem_ofPred, ← map_add_atTop_eq_nat 1, eventually_map]
    --> ⊢ ∀ᶠ (a : ℕ) in atTop, Coarser (Pr.mix γ r (S.next x)) (Pr.mix γ (S.ν.map Pr.dirac) (S.seq γ (a + 1)))
    exact Eventually.mono hx fun R h => .mix γ ⟨r.map (·.map .dirac), by csimp [Pr.map_map, Pr.map_bind]; simp, by prx [← hr, id]⟩ h.next

theorem Hom.decode (h : Hom S T p lift) (k : T.Endo γ) (d : Gauge N) :
    ∀ᶠ R in atTop, err (d.comap h.cont.1) (.mix γ (S.ν.map .dirac) (S.seq γ R)) ≤ 1 / 2 := by
  have ⟨_, _⟩ := h.cont
  --> left✝ : Continuous[inst✝³, inst✝²] p;  right✝ : Continuous[inst✝², _] lift
  obtain ⟨x, h1, h2⟩ := k _ (h.stable (S.stable γ)) ((d.add d).add (d.add d))
  --> x : Pr (Pr N)
  --> h1 : x ∈ {x | (x.map fun x => x.bind lift) ∈ {x | ∀ᶠ (R : ℕ) in atTop, Coarser x (Pr.mix γ (S.ν.map Pr.dirac) (S.seq γ R))}}
  --> h2 : err ((d.add d).add (d.add d)) x ≤ 1
  have e (ξ : Pr N) : (ξ.bind lift).map p = ξ := by csimp [Pr.bind_map, h.map, Pr.bind_dirac]
  rw [show x = x.map fun ξ => (ξ.bind lift).map p by simp [e]] at h2
  --> h2 : err ((d.add d).add (d.add d)) (x.map fun ξ => (ξ.bind lift).map p) ≤ 1
  refine Eventually.mono h1 fun R h => (h.err_le _).trans ?_
  --> R : ℕ;  h : Coarser (x.map fun x => x.bind lift) (Pr.mix γ (S.ν.map Pr.dirac) (S.seq γ R))
  --> ⊢ 2 * err (d.comap ⋯) (x.map fun x => x.bind lift) ≤ 1 / 2
  exs [err, Gauge.add, Gauge.comap, ex_add] at h2 ⊢
  --> ⊢ (2 * ex x fun x => ex x fun x_1 => ex (lift x_1) fun a => ex x fun x => ex (lift x) fun b => d.d (p a) (p b)) ≤ 1 / 2
  linarith

theorem Sys.endo_prod {U : Sys (M × N)} {l l'} (h : Hom U S (·.1) l) (h' : Hom U T (·.2) l') (k : S.Endo γ) (k' : T.Endo γ) :
    U.Endo γ := by
  intro A hA d
  --> A : Set (Pr (Pr (M × N)));  hA : U.Stable γ A;  d : Gauge (M × N)  ⊢ ∃ x ∈ A, err d x ≤ 1
  obtain ⟨e, he⟩ := exists_gauge fun a (z : N × M × N) => d.d (a, z.1) z.2
  --> e : Gauge M;  he : ∀ (a b : M) (y : N × M × N), d.d (a, y.1) y.2 - d.d (b, y.1) y.2 ≤ e.d a b
  obtain ⟨e', he'⟩ := exists_gauge fun a (z : M × M × N) => d.d (z.1, a) z.2
  --> e' : Gauge N;  he' : ∀ (a b : N) (y : M × M × N), d.d (y.1, a) y.2 - d.d (y.1, b) y.2 ≤ e'.d a b
  obtain ⟨R, h1, h2⟩ := ((h.decode k e).and (h'.decode k' e')).exists
  --> R : ℕ;  h1 : err (e.comap ⋯) (Pr.mix γ (U.ν.map Pr.dirac) (U.seq γ R)) ≤ 1 / 2
  --> h2 : err (e'.comap ⋯) (Pr.mix γ (U.ν.map Pr.dirac) (U.seq γ R)) ≤ 1 / 2
  have h3 (a b : M × N) : d.d a b ≤ e.d a.1 b.1 + e'.d a.2 b.2 := by linarith [he a.1 b.1 (a.2, b), he' a.2 b.2 (b.1, b), d.self b]
  refine ⟨_, hA.seq R, (ex_mono _ fun ξ => ex_mono ξ fun a => ex_mono ξ (h3 a)).trans ?_⟩
  --> ⊢ (ex (Pr.mix γ (U.ν.map Pr.dirac) (U.seq γ R)) fun ξ => ex ξ fun a => ex ξ fun x => e.d a.1 x.1 + e'.d a.2 x.2) ≤ 1
  lin [err, Gauge.comap] at h1 h2 ⊢
  --> h1 : (ex (Pr.mix γ (U.ν.map Pr.dirac) (U.seq γ R)) fun ξ => ex ξ fun a => ex ξ fun b => e.d a.1 b.1) ≤ 1 / 2
  --> h2 : (ex (Pr.mix γ (U.ν.map Pr.dirac) (U.seq γ R)) fun ξ => ex ξ fun a => ex ξ fun b => e'.d a.2 b.2) ≤ 1 / 2
  --> ⊢ ((ex … fun x => ex x fun x_1 => ex x fun x => e.d x_1.1 x.1) + ex (Pr.mix γ (U.ν.map Pr.dirac) (U.seq γ R)) fun x => ex x fun x_1 => ex x fun x => e'.d x_1.2 x.2) ≤ 1
  linarith

theorem Sys.Endo.exists_seq (k : S.Endo γ) (hγ : γ.1 ≤ 1 / 2) (d) : ∃ R, err d (S.seq γ R) ≤ 1 :=
  ((Hom.refl S).decode k d).exists.imp fun R h => by exs [err, Gauge.comap, d.self] at h ⊢; /-> h : (↑γ * 0 + (1 - ↑γ) * ex (S.seq γ R) fun ξ => ex ξ fun a => ex ξ fun b => d.d a b) ≤ 1 / 2  ⊢ (ex (S.seq γ R) fun ξ => ex ξ fun a => ex ξ fun b => d.d a b) ≤ 1 -/ nlinarith

end
end CS.Plant

end

section -- Up.Plant.Code


/-! An endogenous system of small complexity can be planted on a random graph. The labels are finite cones, in which
every message is cut with probability `γ` and replaced by a rounded value. -/

namespace CS.Plant
open Problem Finset Real CS.Max Filter Topology
open scoped BigOperators
noncomputable section

variable {M W X Y Z : Type} [TopologicalSpace M] [TopologicalSpace W] [TopologicalSpace X] [TopologicalSpace Y]
  [TopologicalSpace Z] [Sp M] [Sp W] [Sp X] [Sp Y] [Sp Z] [DiscreteTopology W] (S : Sys M) (γ : unitInterval) (V : Pr (W × M))

def Sys.step (φ : (Fin 3 → X) → Y) (J : Pr (X × M)) : Pr (Y × M) :=
  push (fun z => S.w 3 fun i => (z i).2) (fun z => (φ fun i => (z i).1, S.out fun i => (z i).2)) fun _ => J

def relabel (f : X → Y) (J : Pr (X × M)) : Pr (Y × M) := J.map fun z => (f z.1, z.2)

theorem Sys.step_relabel (φ : _ → Z) (f : X → Y) (J) (hφ : Continuous φ) (hf : Continuous f) :
    relabel (fun x => φ fun i => f (x i)) (S.step id J) = S.step φ (relabel f J) := by csimp [step, relabel, push_map, map_push, id]

def pair (x : Pr (Pr M)) : Pr (Pr M × M) := x.bind fun ξ => ξ.map (ξ, ·)

/-- The joint law of the decoder's guess and the message, if a survey and its message have the joint law `Δ`. -/
def Sys.guess (Δ : Pr (M × M)) : ℕ → Pr (Pr M × M)
  | 0 => pair (.dirac S.ν)
  | R + 1 => S.step (push (S.w 3) S.out) (.mix γ (relabel .dirac Δ) (guess Δ R))

@[fun_prop] theorem Sys.continuous_guess (R) : Continuous (S.guess γ · R) := by
  induction R <;> simp only [guess, step, relabel] <;> fun_prop

theorem Sys.guess_diag (R) : S.guess γ (diag S.ν) R = pair (S.seq γ R) := by
  induction R with
  --> ⊢ S.guess γ (diag S.ν) 0 = pair (S.seq γ 0)
  | zero => rfl
  | succ R ih =>
    --> ih : S.guess γ (diag S.ν) R = pair (S.seq γ R)
    --> ⊢ S.guess γ (diag S.ν) (R + 1) = pair (S.seq γ (R + 1))
    have this (x) : Pr.mix γ (relabel .dirac (diag S.ν)) (pair x) = pair (.mix γ (S.ν.map .dirac) x) := by prx [relabel, diag, pair]
    rw [guess, ih, this, seq, step, pair, pair, next]
    --> ⊢ (push (fun z => S.w 3 fun i => (z i).2) (fun z => (push (S.w 3) S.out fun i => (z i).1, S.out fun i => (z i).2)) fun x => (Pr.mix γ (S.ν.map Pr.dirac) (S.seq γ R)).bind fun ξ => ξ.map fun x => (ξ, x)) = (push (up (S.w 3)) (push (S.w 3) S.out) fun x => Pr.mix γ (S.ν.map Pr.dirac) (S.seq γ R)).bind fun ξ => ξ.map fun x => (ξ, x)
    crw [push_bind, push, Pr.map_bind]
    have e (ξ : Fin 3 → Pr M) := Pr.pi_map ξ fun i a => (ξ i, a)
    --> e : ∀ (ξ : Fin 3 → Pr M), (Pr.pi fun i => (ξ i).map fun a => (ξ i, a)) = (Pr.pi ξ).map fun x i => (ξ i, x i)
    --> ⊢ (long)
    csimp [push, e, lse_map, Pr.map_tilt, Pr.map_map]; /-> ⊢ (((Pr.pi …).tilt fun x => lse (Pr.pi x) fun x => S.w 3 fun i => x i).bind fun x => ((Pr.pi x).tilt fun x => S.w 3 fun i => x i).map fun x_1 => (((Pr.pi fun i => x i).tilt (S.w 3)).map S.out, S.out fun i => x_1 i)) = ((Pr.pi fun x => Pr.mix γ (S.ν.map Pr.dirac) (S.seq γ R)).tilt (up (S.w 3))).bind fun x => ((Pr.pi x).tilt (S.w 3)).map fun x_1 => (((Pr.pi x).tilt (S.w 3)).map S.out, S.out x_1) -/ rfl

/-- Every message carries a survey, which is meaningful only if it is cut. -/
def inp (J : Pr (X × M)) : Pr (((X ⊕ Unit) × W) × M) :=
  .mix γ (V.map fun u => ((.inr (), u.1), u.2)) (J.bind fun z => V.map fun u => ((.inl z.1, u.1), z.2))

structure Code where
  X : Type
  [top : TopologicalSpace X]
  [sp : Sp X]
  [disc : DiscreteTopology X]
  J : Pr (X × M)
  φ : (Fin 3 → (X ⊕ Unit) × W) → X
  dec : X → Pr M
  marg : J.map (·.2) = S.ν
  fixed : S.step φ (inp γ V J) = J
  rigid (ι : Type) (c : ι → Fin 3 → ι) (w : ι → W) (i j : ι → X ⊕ Unit) : (∀ h, i h = j h ∨
    i h = .inl (φ fun b => (i (c h b), w (c h b))) ∧ j h = .inl (φ fun b => (j (c h b), w (c h b)))) → ∀ h, i h = j h

attribute [instance] Code.top Code.sp Code.disc

variable {S γ V} (hV : V.map (·.2) = S.ν)

@[fun_prop] theorem Code.continuous_φ (C : Code S γ V) : Continuous C.φ := continuous_of_discreteTopology
@[fun_prop] theorem Code.continuous_dec (C : Code S γ V) : Continuous C.dec := continuous_of_discreteTopology

def Code.cut (C : Code S γ V) : Pr ((C.X ⊕ Unit) × M) := .mix γ (S.ν.map (.inr (), ·)) (relabel .inl C.J)

def Code.edge (C : Code S γ V) (F : (C.X ⊕ Unit) × (C.X ⊕ Unit) → M × M → ℝ) : ℝ :=
  ex C.cut fun u => ex C.cut fun v => exp (S.w 2 ![u.2, v.2]) * F (u.1, v.1) (u.2, v.2)

def cutIf (z : Bool × X) : X ⊕ Unit := if z.1 then .inr () else .inl z.2

@[fun_prop] theorem continuous_cutIf : Continuous (cutIf (X := W)) := continuous_of_discreteTopology

def Code.ty (C : Code S γ V) (s : (Bool × (Fin 4 → W)) × (Fin 4 → C.X ⊕ Unit)) (a : Fin 4) : (C.X ⊕ Unit) × (C.X ⊕ Unit) :=
  (s.2 a, cutIf (s.1.1, C.φ fun i => (s.2 (a.succAbove i), s.1.2 (a.succAbove i))))

theorem Code.determined (C : Code S γ V) : Determined C.ty := by
  refine fun n G ω i j h => funext₂ fun v a => C.rigid (_ × _) (fun h b => (neighbour G h.1 h.2, (rev h.2).succAbove b))
    (fun h => (ω h.1).2 h.2) i.uncurry j.uncurry (fun ⟨v, a⟩ => ?_) (v, a)
  --> n : ℕ;  G : RegularGraph n;  ω : Fin n → Bool × (Fin 4 → W);  i j : Fin n → Fin 4 → C.X ⊕ Unit
  --> h : ∀ (v : Fin n), i v = j v ∨ Agree G (fun v => C.ty (ω v, i v)) v ∧ Agree G (fun v => C.ty (ω v, j v)) v
  --> v✝ : Fin n;  a✝ : Fin 4;  x✝ : Fin n × Fin 4;  v : Fin n;  a : Fin 4  ⊢ (long)
  obtain h | ⟨h1, h2⟩ := h v
  --> h : i v = j v  ⊢ (long)
  · simp [h]
  --> h1 : Agree G (fun v => C.ty (ω v, i v)) v;  h2 : Agree G (fun v => C.ty (ω v, j v)) v  ⊢ (long)
  have h3 : _ = i.uncurry (v, a) := congrArg Prod.snd (h1 a)
  --> h3 : ((fun v => C.ty (ω v, i v)) (neighbour G v a) (rev a)).2 = Function.uncurry i (v, a)  ⊢ (long)
  have h4 : _ = j.uncurry (v, a) := congrArg Prod.snd (h2 a)
  --> h4 : ((fun v => C.ty (ω v, j v)) (neighbour G v a) (rev a)).2 = Function.uncurry j (v, a)  ⊢ (long)
  simp only [← h3, ← h4, ty, cutIf]
  split_ifs <;> simp

def Sys.defect (S : Sys M) (D : M × M → M × M → ℝ) {n} (G : RegularGraph n) (L : Fin n → Fin 4 → M) : ℝ :=
  ∑ v, ∑ a, D (S.edge (rev a) (L (neighbour G v a))) (S.edge a (L v)).swap

include hV

theorem inp_map {J : Pr (X × M)} (h : J.map (·.2) = S.ν) : (inp γ V J).map (·.2) = S.ν := by
  refine .trans ?_ (congr(Pr.mix γ $hV $h).trans (Pr.mix_self ..)); /-> ⊢ ((inp γ V J).map fun x => x.2) = Pr.mix γ (V.map fun x => x.2) (J.map fun x => x.2) -/ prx [inp]

theorem step_map [DiscreteTopology X] {J : Pr (X × M)} (h : J.map (·.2) = S.ν) (φ : _ → Y) : (S.step φ (inp γ V J)).map (·.2) = S.ν := by
  have : Continuous φ := continuous_of_discreteTopology
  rw [← S.fixed, ← inp_map hV h (γ := γ)]; /-> ⊢ ((S.step φ (inp γ V J)).map fun x => x.2) = push (S.w 3) S.out fun x => (inp γ V J).map fun x => x.2 -/ csimp [Sys.step, push_map, map_push]

theorem exists_code (pt : W → M) (R) : ∃ C : Code S γ V, relabel C.dec C.J = S.guess γ (relabel pt V) R := by
  have : Continuous pt := continuous_of_discreteTopology
  induction R with
  | zero =>
    --> ⊢ ∃ C, relabel C.dec C.J = S.guess γ (relabel pt V) 0
    have e (J : Pr (Unit × M)) : J = (J.map (·.2)).map ((), ·) := by prx []
    refine ⟨⟨Unit, S.ν.map ((), ·), fun _ => (), fun _ => S.ν, by prx [], ?_, by grind⟩, ?_⟩
    --> ⊢ S.step (fun x => ()) (inp γ V (S.ν.map fun x => ((), x))) = S.ν.map fun x => ((), x)
    · rw [e (S.step ..), step_map hV (by prx [])]
    · prx [relabel, Sys.guess, pair]
  | succ R ih =>
    --> ih : ∃ C, relabel C.dec C.J = S.guess γ (relabel pt V) R
    --> ⊢ ∃ C, relabel C.dec C.J = S.guess γ (relabel pt V) (R + 1)
    obtain ⟨C, h⟩ := ih
    --> C : Code S γ V;  h : relabel C.dec C.J = S.guess γ (relabel pt V) R
    refine ⟨⟨_, S.step id (inp γ V C.J), fun x i => ((x i).1.map C.φ id, (x i).2),
      fun x => push (S.w 3) S.out fun i => (x i).1.elim C.dec fun _ => .dirac (pt (x i).2), step_map hV C.marg _, ?_, ?_⟩, ?_⟩
    --> ⊢ S.step (fun x i => (Sum.map C.φ id (x i).1, (x i).2)) (inp γ V (S.step id (inp γ V C.J))) = S.step id (inp γ V C.J)
    · have e := S.step_relabel C.φ id (inp γ V C.J) (by fun_prop) (by fun_prop)
      --> e : relabel (fun x => C.φ fun i => id (x i)) (S.step id (inp γ V C.J)) = S.step C.φ (relabel id (inp γ V C.J))
      rw [show relabel id (inp γ V C.J) = _ from Pr.map_id _, C.fixed] at e
      --> e : relabel (fun x => C.φ fun i => id (x i)) (S.step id (inp γ V C.J)) = C.J
      have k (J) : inp γ V (relabel C.φ J) = relabel (fun x => (x.1.map C.φ id, x.2)) (inp γ V J) := by prx [inp, relabel]; /-> f✝ : ((C.X ⊕ Unit) × W) × M → ℝ;  hf✝ : Continuous[instTopologicalSpaceProd, _] f✝  ⊢ ((↑γ * ex V fun x => f✝ ((Sum.inr (), x.1), x.2)) + (1 - ↑γ) * ex J fun x => ex V fun x_1 => f✝ ((Sum.inl (C.φ x.1), x_1.1), x.2)) = (↑γ * ex V fun x => f✝ ((Sum.map C.φ id (Sum.inr ()), x.1), x.2)) + (1 - ↑γ) * ex J fun x => ex V fun x_1 => f✝ ((Sum.map C.φ id (Sum.inl x.1), x_1.1), x.2) -/ rfl
      conv_rhs => rw [← e]; erw [k]
      --> ⊢ … = S.step id (relabel (fun x => (Sum.map C.φ id x.1, x.2)) (inp γ V (S.step id (inp γ V C.J))))
      csimp [Sys.step, relabel, push_map, id]
    --> ⊢ ∀ (ι : Type) (c : ι → Fin 3 → ι) (w : ι → W) (i j : ι → (Fin 3 → (C.X ⊕ Unit) × W) ⊕ Unit), (∀ (h : ι), i h = j h ∨ (i h = Sum.inl fun i_1 => (Sum.map C.φ id ((fun b => (i (c h b), w (c h b))) i_1).1, ((fun b => (i (c h b), w (c h b))) i_1).2)) ∧ j h = Sum.inl fun i => (Sum.map C.φ id ((fun b => (j (c h b), w (c h b))) i).1, ((fun b => (j (c h b), w (c h b))) i).2)) → ∀ (h : ι), i h = j h
    · intro ι c w i j H h
      --> ι : Type;  c : ι → Fin 3 → ι;  w : ι → W;  i j : ι → (Fin 3 → (C.X ⊕ Unit) × W) ⊕ Unit
      --> H : ∀ (h : ι), i h = j h ∨ (i h = Sum.inl fun i_1 => (Sum.map C.φ id ((fun b => (i (c h b), w (c h b))) i_1).1, ((fun b => (i (c h b), w (c h b))) i_1).2)) ∧ j h = Sum.inl fun i => (Sum.map C.φ id ((fun b => (j (c h b), w (c h b))) i).1, ((fun b => (j (c h b), w (c h b))) i).2)
      --> h : ι
      have := C.rigid ι c w (fun h => (i h).map C.φ id) (fun h => (j h).map C.φ id) fun h =>
        (H h).imp (congrArg _) (.imp (congrArg (Sum.map C.φ id)) (congrArg (Sum.map C.φ id)))
      --> this : ∀ (h : ι), Sum.map C.φ id (i h) = Sum.map C.φ id (j h)
      exact (H h).elim id fun k => by simp only [k.1, k.2, this]
    · let f (x : (C.X ⊕ Unit) × W) := x.1.elim C.dec fun _ => .dirac (pt x.2)
      have hf : Continuous f := continuous_of_discreteTopology
      refine (S.step_relabel (push (S.w 3) S.out) f _ (by fun_prop) hf).trans (congrArg _ ?_)
      --> ⊢ relabel f (inp γ V C.J) = Pr.mix γ (relabel Pr.dirac (relabel pt V)) (S.guess γ (relabel pt V) R)
      rw [← h]; prx [relabel, inp]; /-> f✝ : Pr M × M → ℝ;  hf✝ : Continuous[instTopologicalSpaceProd, _] f✝  ⊢ ((↑γ * ex V fun x => f✝ (f (Sum.inr (), x.1), x.2)) + (1 - ↑γ) * ex C.J fun x => ex V fun x_1 => f✝ (f (Sum.inl x.1, x_1.1), x.2)) = (↑γ * ex V fun x => f✝ (Pr.dirac (pt x.1), x.2)) + (1 - ↑γ) * ex C.J fun x => f✝ (C.dec x.1, x.2) -/ simp [f]

theorem Code.plant (C : Code S γ V) {t δ : ℝ} (ht : 0 < t) (ht1 : t ≤ 1 / 8) (e : _ → ℝ) (κ : _ → Pr (M × M)) (d : Gauge (M × M))
    (d1 : ∀ x y, d.d x y ≤ 1) (he : (ex C.cut fun u => ex C.cut fun v => exp (e (u.1, v.1))) < 1)
    (hc : S.kl 4 - 2 * (C.edge fun s _ => e s) < t ^ 2) (hd : (C.edge fun s z => ex (κ s) fun y => d.d z y) < δ)
    {P : _ → Prop} (hP : ∀ᶠ z in near (S.law 4), P z) :
    ∀ᶠ n in atTop, ∃ L : RegularGraph n → _, (∀ G, P ⟨n, L G⟩) ∧ 𝔼 G, S.defect d.d G (L G) ≤ (131 * t + 8 * δ) * n := by
  have := Classical.decEq C.X
  --> this : DecidableEq C.X
  have ce : Continuous e := continuous_of_discreteTopology
  have cκ : Continuous κ := continuous_of_discreteTopology
  let coin : Pr Bool := .mix γ (.dirac true) (.dirac false)
  let μ := coin.bind fun b => (Pr.pi fun _ : Fin 4 => inp γ V C.J).map (b, ·)
  let ν := μ.tilt fun z => S.w 4 fun a => (z.2 a).2
  let φ (z : Bool × (Fin 4 → ((C.X ⊕ Unit) × W) × M)) := ((z.1, fun a => (z.2 a).1.2), fun a => (z.2 a).1.1)
  have h1 : (μ.map fun z a => (z.2 a).2) = .pi fun _ => S.ν := by prx [μ, ← inp_map hV C.marg (γ := γ), pi_map']
  --> h1 : (μ.map fun z a => (z.2 a).2) = Pr.pi fun x => S.ν
  have h2 : (lse μ fun z => S.w 4 fun a => (z.2 a).2) = 0 := by csimp [← S.lse_w 4, ← h1, lse_map]
  have h3 : (ν.map fun z a => (z.2 a).2) = S.law 4 := by csimp [Sys.law, ← h1, Pr.map_tilt, ν]
  have h4 (a) (F : _ → _ → ℝ) (hF : Continuous fun p : _ × _ => F p.1 p.2) :
      (ex ν fun z => F (C.ty (φ z) a) (S.edge a fun a => (z.2 a).2)) = C.edge F := by
    have k (b) := S.ex_star (inp γ V C.J) (·.2) (fun z => (C.φ fun i => (z i).1, S.out fun i => (z i).2)) (·.2) (fun _ => rfl) a
      fun u v => F (u.1.1, cutIf (b, v.1)) (u.2, v.2)
    have k1 := C.fixed
    --> k1 : S.step C.φ (inp γ V C.J) = C.J
    rw [Sys.step] at k1
    --> k1 : (push (fun z => S.w 3 fun i => (z i).2) (fun z => (C.φ fun i => (z i).1, S.out fun i => (z i).2)) fun x => inp γ V C.J) = C.J
    simp only [k1, inp_map hV C.marg, S.lse_w, exp_zero, one_mul] at k
    --> k : ∀ (b : Bool), (ex (Pr.pi fun x => inp γ V C.J) fun x => rexp (S.w 4 fun i => (x i).2) * F ((x a).1.1, cutIf (b, C.φ fun i => (x (a.succAbove i)).1)) ((x a).2, S.out fun i => (x (a.succAbove i)).2)) = ex (inp γ V C.J) fun u => ex C.J fun v => rexp (S.w 2 ![u.2, v.2]) * F (u.1.1, cutIf (b, v.1)) (u.2, v.2)
    have k2 : C.cut = relabel (·.1) (inp γ V C.J) := by prx [cut, inp, relabel, ← hV]
    have k3 : C.cut = coin.bind fun b => C.J.map fun v => (cutIf (b, v.1), v.2) := by prx [cut, coin, relabel, ← C.marg]; /-> f✝ : (C.X ⊕ Unit) × M → ℝ;  hf✝ : Continuous[instTopologicalSpaceProd, _] f✝  ⊢ ((↑γ * ex C.J fun x => f✝ (Sum.inr (), x.2)) + (1 - ↑γ) * ex C.J fun x => f✝ (Sum.inl x.1, x.2)) = (↑γ * ex C.J fun x => f✝ (cutIf (true, x.1), x.2)) + (1 - ↑γ) * ex C.J fun x => f✝ (cutIf (false, x.1), x.2) -/ rfl
    csimp [ty, Sys.edge, φ, ν, ex_tilt₀ h2]
    --> ⊢ (ex μ fun x => rexp (S.w 4 fun a => (x.2 a).2) * F ((x.2 a).1.1, cutIf (x.1, C.φ fun i => ((x.2 (a.succAbove i)).1.1, (x.2 (a.succAbove i)).1.2))) ((x.2 a).2, S.out fun i => (x.2 (a.succAbove i)).2)) = C.edge F
    exs [μ, k]
    --> ⊢ (ex coin fun x => ex (inp γ V C.J) fun u => ex C.J fun v => rexp (S.w 2 ![u.2, v.2]) * F (u.1.1, cutIf (x, v.1)) (u.2, v.2)) = C.edge F
    rw [edge]; nth_rw 1 [k2]; crw [ex_comm]; /-> ⊢ (ex (inp γ V C.J) fun y => ex coin fun x => ex C.J fun v => rexp (S.w 2 ![y.2, v.2]) * F (y.1.1, cutIf (x, v.1)) (y.2, v.2)) = ex (relabel (fun x => x.1) (inp γ V C.J)) fun u => ex C.cut fun v => rexp (S.w 2 ![u.2, v.2]) * F (u.1, v.1) (u.2, v.2) -/ exs [k3, relabel]
  have h5 (F : _ → _ → ℝ) (hF : Continuous fun p : _ × _ => F p.1 p.2) : (C.edge fun s z => F s.swap z.swap) = C.edge F := by
    rw [edge]; crw [ex_comm]
    --> ⊢ (ex C.cut fun y => ex C.cut fun x => rexp (S.w 2 ![x.2, y.2]) * F (x.1, y.1).swap (x.2, y.2).swap) = C.edge F
    exact ex_congr _ fun u => ex_congr _ fun v => by rw [S.symm]; /-> u v : (C.X ⊕ Unit) × M  ⊢ rexp (S.w 2 ![u.2, v.2]) * F (v.1, u.1).swap (v.2, u.2).swap = rexp (S.w 2 ![u.2, v.2]) * F (u.1, v.1) (u.2, v.2) -/ rfl
  have c (a) : Continuous fun z => C.ty (φ z) a := by unfold ty; /-> ⊢ … fun z => ((φ z).2 a, cutIf ((φ z).1.1, C.φ fun i => ((φ z).2 (a.succAbove i), (φ z).1.2 (a.succAbove i)))) -/ fun_prop
  have h6 (a) (f : _ → ℝ) := h4 a (fun s _ => f s) continuous_of_discreteTopology.fst'
  --> h6 : ∀ (a : Fin 4) (f : (C.X ⊕ Unit) × (C.X ⊕ Unit) → ℝ), (ex ν fun z => f (C.ty (φ z) a)) = C.edge fun s x => f s
  have h7 (f) : ex (ν.map fun z => C.ty (φ z) 0) f = C.edge fun s _ => f s := (ex_map _ (c 0) continuous_of_discreteTopology).trans (h6 0 f)
  --> h7 : ∀ (f : (C.X ⊕ Unit) × (C.X ⊕ Unit) → ℝ), ex (ν.map fun z => C.ty (φ z) 0) f = C.edge fun s x => f s
  let F (s z) := ex (κ s) fun y => d.d z y
  have h8 (a) := near_le (c := 2 * δ) ((h4 a (fun s z => F s z + F s.swap z.swap) (by fun_prop)).trans_lt (by
    --> a : Fin 4  ⊢ (C.edge fun s z => F s z + F s.swap z.swap) < 2 * δ
    have := h5 F (by fun_prop)
    --> this : (C.edge fun s z => F s.swap z.swap) = C.edge F
    simp only [edge, mul_add, ex_add, F] at this hd ⊢; linarith)) (by unfold ty; /-> a : Fin 4  ⊢ Continuous[instTopologicalSpaceProd, _] fun z => F ((φ z).2 a, cutIf ((φ z).1.1, C.φ fun i => ((φ z).2 (a.succAbove i), (φ z).1.2 (a.succAbove i)))) (S.edge a fun a => (z.2 a).2) + F ((φ z).2 a, cutIf ((φ z).1.1, C.φ fun i => ((φ z).2 (a.succAbove i), (φ z).1.2 (a.succAbove i)))).swap (S.edge a fun a => (z.2 a).2).swap -/ fun_prop)
  --> h8 : ∀ (a : Fin 4), ∀ᶠ (z : (n : ℕ) × (Fin n → Bool × (Fin 4 → ((C.X ⊕ Unit) × W) × M))) in near ν, ∑ v, (F (C.ty (φ (z.snd v)) a) (S.edge a fun a => ((z.snd v).2 a).2) + F (C.ty (φ (z.snd v)) a).swap (S.edge a fun a => ((z.snd v).2 a).2).swap) ≤ 2 * δ * ↑z.fst
  refine (C.determined.tilt ht ht1 h2 φ (coin.bind fun b => (Pr.pi fun _ => V.map (·.1)).map (b, ·)) (C.cut.map (·.1)) _ e
    (fun _ _ => rfl) ?_ (fun a f => (h6 a f).trans (h7 f).symm) (fun f => by rw [h7, h7, h5 (fun s _ => f s) continuous_of_discreteTopology.fst'])
    (by exs [he]) (by rw [h7]; exs [Sys.kl, ← h3] at hc; exact hc) ((near_map h3 hP).and (eventually_all.2 h8)) (by fun_prop) (by fun_prop)).mono ?_
  swap
  · rintro n ⟨L, k1, k2⟩
    --> n : ℕ;  L : RegularGraph n → Fin n → Bool × (Fin 4 → ((C.X ⊕ Unit) × W) × M)
    --> k1 : ∀ (G : RegularGraph n), P ⟨⟨n, L G⟩.fst, fun v a => ((⟨n, L G⟩.snd v).2 a).2⟩ ∧ ∀ (i : Fin 4), ∑ v, (F (C.ty (φ (⟨n, L G⟩.snd v)) i) (S.edge i fun a => ((⟨n, L G⟩.snd v).2 a).2) + F (C.ty (φ (⟨n, L G⟩.snd v)) i).swap (S.edge i fun a => ((⟨n, L G⟩.snd v).2 a).2).swap) ≤ 2 * δ * ↑⟨n, L G⟩.fst
    --> k2 : 𝔼 G, bad G (C.ty ∘ φ ∘ L G) ≤ 131 * t * ↑n
    refine ⟨_, fun G => (k1 G).1, (mean_le_add (c := 8 * δ * n) fun G => ?_).trans (by grw [k2, add_mul])⟩
    --> G : RegularGraph n
    --> ⊢ (S.defect d.d G fun v a => ((⟨n, L G⟩.snd v).2 a).2) ≤ bad G (C.ty ∘ φ ∘ L G) + 8 * δ * ↑n
    have k (s s' z z') : d.d z z' ≤ (if s = s' then 0 else 1) + F s z + F s' z' := by
      split_ifs with h
      --> h : s = s'  ⊢ d.d z z' ≤ 0 + F s z + F s' z'
      · simpa [h] using le_ex (κ s') (d.tri z z')
      --> h : ¬s = s'  ⊢ d.d z z' ≤ 1 + F s z + F s' z'
      · linarith [d1 z z', le_ex (κ s) (d.nonneg z), le_ex (κ s') (d.nonneg z')]
    have k3 := sum_le_sum (s := univ) fun a _ => (k1 G).2 a
    --> k3 : ∑ i, ∑ v, (F (C.ty (φ (⟨n, L G⟩.snd v)) i) (S.edge i fun a => ((⟨n, L G⟩.snd v).2 a).2) + F (C.ty (φ (⟨n, L G⟩.snd v)) i).swap (S.edge i fun a => ((⟨n, L G⟩.snd v).2 a).2).swap) ≤ ∑ i, 2 * δ * ↑⟨n, L G⟩.fst
    rw [sum_comm] at k3
    --> k3 : ∑ y, ∑ x, (F (C.ty (φ (⟨n, L G⟩.snd y)) x) (S.edge x fun a => ((⟨n, L G⟩.snd y).2 a).2) + F (C.ty (φ (⟨n, L G⟩.snd y)) x).swap (S.edge x fun a => ((⟨n, L G⟩.snd y).2 a).2).swap) ≤ ∑ i, 2 * δ * ↑⟨n, L G⟩.fst
    grw [Sys.defect, sum_le_sum fun v _ => sum_le_sum fun a _ => k (C.ty (φ (L G (neighbour G v a))) (rev a)) (C.ty (φ (L G v)) a).swap ..]
    --> ⊢ ∑ i, ∑ i_1, ((if C.ty (φ (L G (neighbour G i i_1))) (rev i_1) = (C.ty (φ (L G i)) i_1).swap then 0 else 1) + F (C.ty (φ (L G (neighbour G i i_1))) (rev i_1)) (S.edge (rev i_1) fun a => ((⟨n, L G⟩.snd (neighbour G i i_1)).2 a).2) + F (C.ty (φ (L G i)) i_1).swap (S.edge i_1 fun a => ((⟨n, L G⟩.snd i).2 a).2).swap) ≤ bad G (C.ty ∘ φ ∘ L G) + 8 * δ * ↑n
    have k4 := sum_nbr G fun v a => F (C.ty (φ (L G v)) a) (S.edge a fun a => ((L G v).2 a).2)
    --> k4 : ∑ v, ∑ a, F (C.ty (φ (L G (neighbour G v a))) (rev a)) (S.edge (rev a) fun a_1 => ((L G (neighbour G v a)).2 a_1).2) = ∑ v, ∑ a, F (C.ty (φ (L G v)) a) (S.edge a fun a => ((L G v).2 a).2)
    simp only [sum_add_distrib, sum_const, card_fin, nsmul_eq_mul, Nat.cast_ofNat, bad, Function.comp] at k3 ⊢
    --> k3 : ∑ x, ∑ x_1, F (C.ty (φ (L G x)) x_1) (S.edge x_1 fun a => ((L G x).2 a).2) + ∑ x, ∑ x_1, F (C.ty (φ (L G x)) x_1).swap (S.edge x_1 fun a => ((L G x).2 a).2).swap ≤ 4 * (2 * δ * ↑n)
    --> ⊢ (long)
    linarith
  --> ⊢ ∀ (s : (Bool × (Fin 4 → W)) × (Fin 4 → C.X ⊕ Unit)), mass (μ.map φ) s = mass (coin.bind fun b => (Pr.pi fun x => V.map fun x => x.1).map fun x => (b, x)) s.1 * ∏ a, mass (C.cut.map fun x => x.1) (s.2 a)
  intro s
  --> s : (Bool × (Fin 4 → W)) × (Fin 4 → C.X ⊕ Unit)
  have k (b z) : ind s (φ (b, z)) = ind s.1.1 b * ∏ a, ind (s.1.2 a) (z a).1.2 * ind (s.2 a) (z a).1.1 := by
    simp only [ind_prod, ind_pi, φ, prod_mul_distrib, mul_assoc]
  exs [mass, μ, k]
  --> ⊢ (ex coin fun x => ex (Pr.pi fun x => inp γ V C.J) fun x_1 => ind s.1.1 x * ∏ x, ind (s.1.2 x) (x_1 x).1.2 * ind (s.2 x) (x_1 x).1.1) = (ex coin fun x => ex (Pr.pi fun x => V.map fun x => x.1) fun x_1 => ind s.1 (x, x_1)) * ∏ a, ex C.cut fun x => ind (s.2 a) x.1
  lin [ind_prod, ind_pi, ex_pi_prod _ fun a => ind (s.1.2 a), ex_pi_prod (fun _ => inp γ V C.J) fun a z => ind (s.1.2 a) z.1.2 * ind (s.2 a) z.1.1]
  --> ⊢ (ex coin (ind s.1.1) * ∏ i, ex (inp γ V C.J) fun z => ind (s.1.2 i) z.1.2 * ind (s.2 i) z.1.1) = (ex coin (ind s.1.1) * ∏ i, ex (V.map fun x => x.1) (ind (s.1.2 i))) * …
  rw [mul_assoc, ← prod_mul_distrib]
  --> ⊢ … = ex coin (ind s.1.1) * ∏ x, ex (V.map fun x => x.1) (ind (s.1.2 x)) * ex C.cut fun x_1 => ind (s.2 x) x_1.1
  refine congrArg _ (prod_congr rfl fun a _ => ?_)
  --> a : Fin 4;  x✝ : a ∈ univ
  --> ⊢ (ex (inp γ V C.J) fun z => ind (s.1.2 a) z.1.2 * ind (s.2 a) z.1.1) = ex (V.map fun x => x.1) (ind (s.1.2 a)) * ex C.cut fun x => ind (s.2 a) x.1
  exs [inp, cut, relabel, ex_mul_const, ex_const_mul]; /-> ⊢ ↑γ * ((ex V fun x => ind (s.1.2 a) x.1) * ind (s.2 a) (Sum.inr ())) + (1 - ↑γ) * ((ex V fun x => ind (s.1.2 a) x.1) * ex C.J fun x => ind (s.2 a) (Sum.inl x.1)) = (ex V fun x => ind (s.1.2 a) x.1) * (↑γ * ind (s.2 a) (Sum.inr ()) + (1 - ↑γ) * ex C.J fun x => ind (s.2 a) (Sum.inl x.1)) -/ ring

omit hV

theorem Sys.Endo.exists_code (h : S.Endo γ) (hγ : γ.1 ≤ 1 / 2) {P : _ → Prop} (hP : ∀ᶠ Δ in 𝓝 (diag S.ν), P Δ) :
    ∃ (W : Type) (_ : TopologicalSpace W) (_ : Sp W) (_ : DiscreteTopology W) (V : Pr (W × M)) (C : Code S γ V),
      V.map (·.2) = S.ν ∧ P (C.J.bind fun z => (C.dec z.1).map (·, z.2)) := by
  obtain ⟨d, hd⟩ := nhds_diag hP
  --> d : Gauge M
  --> hd : ∀ (Δ : Pr (M × M)), (Δ.map fun x => x.2) = S.ν ∧ (ex Δ fun p => d.d p.1 p.2) ≤ 1 → P Δ
  obtain ⟨R, hR⟩ := h.exists_seq hγ (d.add d)
  --> R : ℕ;  hR : err (d.add d) (S.seq γ R) ≤ 1
  have : Continuous fun Δ => ex (S.guess γ Δ R) fun z => ex z.1 fun a => d.d z.2 a := by fun_prop
  obtain ⟨e, he⟩ := nhds_diag ((this.tendsto (diag S.ν)).eventually_le_const (u := 1) (by
    --> ⊢ (ex (S.guess γ (diag S.ν) R) fun z => ex z.1 fun a => d.d z.2 a) < 1
    exs [guess_diag, pair, err, Gauge.add, ex_add] at hR ⊢; /-> hR : ((ex (S.seq γ R) fun x => ex x fun x_1 => ex x (d.d x_1)) + ex (S.seq γ R) fun x => ex x fun x_1 => ex x (d.d x_1)) ≤ 1  ⊢ (ex (S.seq γ R) fun x => ex x fun x_1 => ex x fun a => d.d x_1 a) < 1 -/ linarith))
  --> e : Gauge M
  --> he : ∀ (Δ : Pr (M × M)), (Δ.map fun x => x.2) = S.ν ∧ (ex Δ fun p => e.d p.1 p.2) ≤ 1 → (ex (S.guess γ Δ R) fun z => ex z.1 fun a => d.d z.2 a) ≤ 1
  obtain ⟨W, _, _, _, pt, V, hV, k⟩ := e.round S.ν
  --> W : Type;  w✝² : TopologicalSpace W;  w✝¹ : Sp W;  w✝ : DiscreteTopology W;  pt : W → M
  --> V : Pr (W × M);  hV : (V.map fun x => x.2) = S.ν;  k : (ex V fun p => e.d (pt p.1) p.2) ≤ 1
  have : Continuous pt := continuous_of_discreteTopology
  obtain ⟨C, hC⟩ := Plant.exists_code (γ := γ) hV pt R
  --> C : Code S γ V;  hC : relabel C.dec C.J = S.guess γ (relabel pt V) R
  have k := he (relabel pt V) ⟨by prx [← hV, relabel], by exs [relabel, k]⟩
  --> k : (ex (S.guess γ (relabel pt V) R) fun z => ex z.1 fun a => d.d z.2 a) ≤ 1
  refine ⟨W, _, _, ‹_›, V, C, hV, hd _ ⟨by prx [← C.marg], ?_⟩⟩
  --> ⊢ (ex (C.J.bind fun z => (C.dec z.1).map fun x => (x, z.2)) fun p => d.d p.1 p.2) ≤ 1
  rw [← hC] at k
  --> k : (ex (relabel C.dec C.J) fun z => ex z.1 fun a => d.d z.2 a) ≤ 1
  exs [relabel, d.comm (Prod.snd _)] at k
  --> k : (ex C.J fun x => ex (C.dec x.1) fun a => d.d a x.2) ≤ 1
  exs [k]

theorem exists_survey {B ε : ℝ} (hB : 0 < B) (hε : 0 < ε) : ∃ γ : unitInterval, 0 < γ.1 ∧
    ∀ (M : Type) [TopologicalSpace M] [Sp M] (S : Sys M), S.Endo γ → (∀ x, |S.w 2 x| ≤ B) → S.kl 4 - 2 * S.kl 2 ≤ γ →
    ∀ (D : _ → _ → ℝ) (P : _ → Prop), (∀ x, D x x ≤ 0) → (∀ x y, D x y ≤ 1) → (Continuous fun p : _ × _ => D p.1 p.2) →
    (∀ᶠ z in near (S.law 4), P z) → ∀ᶠ n in atTop, ∃ L : RegularGraph n → _, (∀ G, P ⟨n, L G⟩) ∧ 𝔼 G, S.defect D G (L G) ≤ ε * n := by
  obtain ⟨t, t0, t1, t2⟩ := ((eventually_le_nhds (b := (1 / 8 : ℝ)) (by positivity)).and (eventually_le_nhds (b := ε / 155) (by positivity))).exists_gt (a := 0)
  --> t : ℝ;  t0 : 0 < t;  t1 : t ≤ 1 / 8;  t2 : t ≤ ε / 155
  obtain ⟨g, g0, g1⟩ := exists_pos_mul_lt (pow_pos t0 2) (12 * B + 3)
  --> g : ℝ;  g0 : 0 < g;  g1 : (12 * B + 3) * g < t ^ 2
  have g2 : g ≤ t := by nlinarith
  lift g to unitInterval using ⟨g0.le, by linarith⟩ with γ
  --> γ : { x // x ∈ unitInterval };  g0 : 0 < ↑γ;  g1 : (12 * B + 3) * ↑γ < t ^ 2;  g2 : ↑γ ≤ t
  refine ⟨γ, g0, fun M _ _ S h hw hs D P D0 D1 cD hP => ?_⟩
  --> M : Type;  x✝¹ : TopologicalSpace M;  x✝ : Sp M;  S : Sys M;  h : S.Endo γ
  --> hw : ∀ (x : Fin 2 → M), |S.w 2 x| ≤ B;  hs : S.kl 4 - 2 * S.kl 2 ≤ ↑γ;  D : M × M → M × M → ℝ
  --> P : (n : ℕ) × (Fin n → Fin 4 → M) → Prop;  D0 : ∀ (x : M × M), D x x ≤ 0
  --> D1 : ∀ (x y : M × M), D x y ≤ 1;  cD : Continuous[instTopologicalSpaceProd, _] fun p => D p.1 p.2
  --> hP : ∀ᶠ (z : (n : ℕ) × (Fin n → Fin 4 → M)) in near (S.law 4), P z
  obtain ⟨d, d1, hd⟩ := exists_gauge_ge (fun x y => max (D x y) ((S.w 2 ![x.1, x.2] - S.w 2 ![y.1, y.2]) / (2 * B))) (by simp [D0])
    fun x y => max_le (D1 ..) (by grw [div_le_one (by positivity), le_abs_self (_ - _), abs_sub, hw, hw, two_mul])
  --> d : Gauge (M × M);  d1 : ∀ (x y : M × M), d.d x y ≤ 1
  --> hd : ∀ (x y : M × M), max (D x y) ((S.w 2 ![x.1, x.2] - S.w 2 ![y.1, y.2]) / (2 * B)) ≤ d.d x y
  simp only [max_le_iff, div_le_iff₀ (mul_pos two_pos hB), sub_le_iff_le_add] at hd
  --> hd : ∀ (x y : M × M), D x y ≤ d.d x y ∧ S.w 2 ![x.1, x.2] ≤ d.d x y * (2 * B) + S.w 2 ![y.1, y.2]
  let Q (Δ Δ' : Pr (M × M)) := ex Δ fun u => ex Δ' fun v => exp (S.w 2 ![u.2, v.2]) * d.d (u.2, v.2) (u.1, v.1)
  let o := S.ν.bind fun b => S.ν.map (·, b)
  have e : (ex S.ν fun u => ex S.ν fun v => exp (S.w 2 ![u, v])) = 1 := by simpa using (S.ex_edge 0 fun _ => 1).symm
  have Q1 (Δ Δ' : Pr (M × M)) (h : Δ.map (·.2) = S.ν) (h' : Δ'.map (·.2) = S.ν) : Q Δ Δ' ≤ 1 := by
    rw [← e]; nth_rw 1 [← h]; exs [← h']
    --> ⊢ Q Δ Δ' ≤ ex Δ fun x => ex Δ' fun x_1 => rexp (S.w 2 ![x.2, x_1.2])
    exact ex_mono _ fun _ => ex_mono _ fun _ => by grw [d1, mul_one]
  have c1 : Continuous fun Δ => Q (.mix γ o Δ) (.mix γ o Δ) := by fun_prop
  have c2 : Continuous fun Δ => ex (.mix γ o Δ) fun u => ex (.mix γ o Δ) fun v => exp (S.w 2 ![u.1, v.1] - γ) := by fun_prop
  obtain ⟨W, _, _, _, V, C, hV, h1, h2⟩ := h.exists_code (by linarith) (((c1.tendsto _).eventually_lt_const (u := 3 * γ.1) (by
    --> ⊢ Q (Pr.mix γ o (diag S.ν)) (Pr.mix γ o (diag S.ν)) < 3 * ↑γ
    have h1 := Q1 o (.mix γ o (diag S.ν)) (by prx [o]) (by prx [o, diag]; /-> f✝ : M → ℝ;  hf✝ : Continuous[x✝¹, _] f✝  ⊢ ((↑γ * ex S.ν fun x => f✝ x) + (1 - ↑γ) * ex S.ν fun x => f✝ x) = ex S.ν f✝ -/ ring)
    --> h1 : Q o (Pr.mix γ o (diag S.ν)) ≤ 1
    have h2 := Q1 (diag S.ν) o (by prx [diag]) (by prx [o])
    --> h2 : Q (diag S.ν) o ≤ 1
    have h3 := sub_nonneg.2 γ.2.2
    --> h3 : 0 ≤ 1 - ↑γ
    calc _ = γ * Q o (.mix γ o (diag S.ν)) + (1 - γ) * (γ * Q (diag S.ν) o) := by
          exs [Q, diag, d.self, mul_zero, add_zero, ex_const_mul]
      _ < _ := by grw [h1, h2]; nlinarith)).and ((c2.tendsto _).eventually_lt_const (u := 1) (by
    --> ⊢ (ex (Pr.mix γ o (diag S.ν)) fun u => ex (Pr.mix γ o (diag S.ν)) fun v => rexp (S.w 2 ![u.1, v.1] - ↑γ)) < 1
    exs [o, diag, ← add_mul, add_sub_cancel, one_mul, exp_sub, ex_div, e]
    --> ⊢ 1 / rexp ↑γ < 1
    exact (div_lt_one (exp_pos _)).2 (one_lt_exp_iff.2 g0))))
  --> W : Type;  w✝² : TopologicalSpace W;  w✝¹ : Sp W;  w✝ : DiscreteTopology W;  V : Pr (W × M)
  --> C : Code S γ V;  hV : (V.map fun x => x.2) = S.ν
  --> h1 : Q (Pr.mix γ o (C.J.bind fun z => (C.dec z.1).map fun x => (x, z.2))) (Pr.mix γ o (C.J.bind fun z => (C.dec z.1).map fun x => (x, z.2))) < 3 * ↑γ
  --> h2 : (ex (Pr.mix γ o (C.J.bind fun z => (C.dec z.1).map fun x => (x, z.2))) fun u => ex (Pr.mix γ o (C.J.bind fun z => (C.dec z.1).map fun x => (x, z.2))) fun v => rexp (S.w 2 ![u.1, v.1] - ↑γ)) < 1
  obtain ⟨dec, cd, k⟩ : ∃ dec : _ → Pr M, Continuous dec ∧
      Pr.mix γ o (C.J.bind fun z => (C.dec z.1).map (·, z.2)) = C.cut.bind fun z => (dec z.1).map (·, z.2) :=
    ⟨Sum.elim C.dec fun _ => S.ν, by fun_prop, by prx [o, Code.cut, relabel, Sum.elim_inl, Sum.elim_inr]⟩
  --> dec : C.X ⊕ Unit → Pr M;  cd : Continuous dec
  --> k : Pr.mix γ o (C.J.bind fun z => (C.dec z.1).map fun x => (x, z.2)) = C.cut.bind fun z => (dec z.1).map fun x => (x, z.2)
  let κ (s : _ × _) := (dec s.1).bind fun a => (dec s.2).map (a, ·)
  have k1 (F : M × M → M × M → ℝ) (hF : Continuous fun p : _ × _ => F p.1 p.2) {Δ} (k : Δ = C.cut.bind fun z => (dec z.1).map (·, z.2)) :
      (ex Δ fun u => ex Δ fun v => F (u.2, v.2) (u.1, v.1)) = ex C.cut fun u => ex C.cut fun v => ex (κ (u.1, v.1)) fun y => F (u.2, v.2) y := by
    exs [k, κ]; /-> ⊢ (ex C.cut fun x => ex (dec x.1) fun x_1 => ex C.cut fun x_2 => ex (dec x_2.1) fun x_3 => F (x.2, x_2.2) (x_1, x_3)) = ex C.cut fun u => ex C.cut fun v => ex (dec u.1) fun x => ex (dec v.1) fun x_1 => F (u.2, v.2) (x, x_1) -/ exact ex_congr _ fun u => ex_comm _ _
  replace h1 := (k1 (fun x y => exp (S.w 2 ![x.1, x.2]) * d.d x y) (by fun_prop) k).ge.trans_lt h1
  --> h1 : (ex C.cut fun u => ex C.cut fun v => ex (κ (u.1, v.1)) fun y => rexp (S.w 2 ![(u.2, v.2).1, (u.2, v.2).2]) * d.d (u.2, v.2) y) < 3 * ↑γ
  replace h2 := (k1 (fun _ y => exp (S.w 2 ![y.1, y.2] - γ)) (by fun_prop) k).ge.trans_lt h2
  --> h2 : (ex C.cut fun u => ex C.cut fun v => ex (κ (u.1, v.1)) fun y => rexp (S.w 2 ![y.1, y.2] - ↑γ)) < 1
  simp only [ex_const_mul] at h1
  --> h1 : (ex C.cut fun u => ex C.cut fun v => rexp (S.w 2 ![u.2, v.2]) * ex (κ (u.1, v.1)) (d.d (u.2, v.2))) < 3 * ↑γ
  refine (C.plant hV t0 t1 (fun s => ex (κ s) fun y => S.w 2 ![y.1, y.2] - γ) κ d d1
    (lt_of_le_of_lt (ex_mono _ fun u => ex_mono _ fun v => (exp_le_exp.2 (ex_le_lse _ _)).trans_eq (exp_lse _)) h2) ?_ h1 hP).mono
    fun n ⟨L, h1, h2⟩ => ⟨L, h1, le_trans (by unfold Sys.defect; gcongr; exact (hd ..).1) (h2.trans (by gcongr; /-> n : ℕ;  x✝ : ∃ L, (∀ (G : RegularGraph n), P ⟨n, L G⟩) ∧ 𝔼 G, S.defect d.d G (L G) ≤ (131 * t + 8 * (3 * ↑γ)) * ↑n;  L : RegularGraph n → Fin n → Fin 4 → M;  h1 : ∀ (G : RegularGraph n), P ⟨n, L G⟩;  h2 : 𝔼 G, S.defect d.d G (L G) ≤ (131 * t + 8 * (3 * ↑γ)) * ↑n  ⊢ 131 * t + 8 * (3 * ↑γ) ≤ ε -/ linarith))⟩
  --> ⊢ (S.kl 4 - 2 * C.edge fun s x => ex (κ s) fun y => S.w 2 ![y.1, y.2] - ↑γ) < t ^ 2
  have h3 : S.kl 2 = C.edge fun _ z => S.w 2 ![z.1, z.2] := by
    csimp [Sys.kl, Sys.law, ex_tilt₀ (S.lse_w 2), ex_pi_two]
    --> ⊢ (ex S.ν fun a => ex S.ν fun b => rexp (S.w 2 ![a, b]) * S.w 2 ![a, b]) = C.edge fun x z => S.w 2 ![z.1, z.2]
    exs [show S.ν = C.cut.map (·.2) by prx [Code.cut, relabel, ← C.marg]; ring, Code.edge]
  --> h3 : S.kl 2 = C.edge fun x z => S.w 2 ![z.1, z.2]
  have h4 := ex_mono C.cut fun u => ex_mono C.cut fun v =>
    mul_le_mul_of_nonneg_left (le_ex (κ (u.1, v.1)) fun y => (hd (u.2, v.2) y).2) (exp_nonneg (S.w 2 ![u.2, v.2]))
  --> h4 : (ex C.cut fun u => ex C.cut fun v => rexp (S.w 2 ![u.2, v.2]) * S.w 2 ![(u.2, v.2).1, (u.2, v.2).2]) ≤ ex C.cut fun u => ex C.cut fun v => rexp (S.w 2 ![u.2, v.2]) * ex (κ (u.1, v.1)) fun y => d.d (u.2, v.2) y * (2 * B) + S.w 2 ![y.1, y.2]
  exs [show S.ν = C.cut.map (·.2) by prx [Code.cut, relabel, ← C.marg]; ring] at e
  --> e : (ex C.cut fun x => ex C.cut fun x_1 => rexp (S.w 2 ![x.2, x_1.2])) = 1
  lin [Code.edge, mul_add, mul_sub, ← mul_assoc, e] at h3 h4 ⊢
  --> h3 : S.kl 2 = ex C.cut fun u => ex C.cut fun v => rexp (S.w 2 ![u.2, v.2]) * S.w 2 ![u.2, v.2]
  --> h4 : (ex C.cut fun u => ex C.cut fun v => rexp (S.w 2 ![u.2, v.2]) * S.w 2 ![u.2, v.2]) ≤ (ex C.cut fun x => ex C.cut fun x_1 => rexp (S.w 2 ![x.2, x_1.2]) * ex (κ (x.1, x_1.1)) (d.d (x.2, x_1.2))) * 2 * B + ex C.cut fun x => ex C.cut fun x_1 => rexp (S.w 2 ![x.2, x_1.2]) * ex (κ (x.1, x_1.1)) fun x => S.w 2 ![x.1, x.2]
  --> ⊢ S.kl 4 - ((2 * ex C.cut fun x => ex C.cut fun x_1 => rexp (S.w 2 ![x.2, x_1.2]) * ex (κ (x.1, x_1.1)) fun x => S.w 2 ![x.1, x.2]) - 2 * 1 * ↑γ) < t ^ 2
  nlinarith

end
end CS.Plant

end

section -- Up.Max.Tower


/-! Nested types over Ising spins. Level `k` has exponent `β * m ^ k`, and all values are logarithms of weights. -/

set_option maxHeartbeats 200000

namespace CS.Max
open Real Finset Function
open Matrix (vecCons)
noncomputable section

structure Space where
  X : Type
  [top : TopologicalSpace X]
  [sp : Sp X]

def space : ℕ → Space
  | 0 => ⟨Bool⟩
  | k + 1 => letI := (space k).top; haveI := (space k).sp; ⟨Pr (space k).X⟩

/-- `Ty 0` is `Bool` (`spin`, `ofSpin`), and `Ty (k + 1)` is `Pr (Ty k)` (`law`, `mk`). -/
def Ty (k : ℕ) : Type := (space k).X

variable {k n : ℕ}

instance : TopologicalSpace (Ty k) := (space k).top
instance : Sp (Ty k) := (space k).sp

def Ty.spin (t : Ty 0) : Bool := t
def Ty.ofSpin (s : Bool) : Ty 0 := s
def Ty.law (t : Ty (k + 1)) : Pr (Ty k) := t
def Ty.mk (μ : Pr (Ty k)) : Ty (k + 1) := μ

@[simp] theorem Ty.spin_ofSpin (s) : (ofSpin s).spin = s := (rfl)
@[simp] theorem Ty.ofSpin_spin (t : Ty 0) : ofSpin t.spin = t := (rfl)
@[simp] theorem Ty.law_mk (μ : Pr (Ty k)) : (mk μ).law = μ := (rfl)
@[simp] theorem Ty.mk_law (t : Ty (k + 1)) : mk t.law = t := (rfl)
@[fun_prop] theorem Ty.continuous_spin : Continuous spin := continuous_id
@[fun_prop] theorem Ty.continuous_ofSpin : Continuous ofSpin := continuous_id
@[fun_prop] theorem Ty.continuous_law : Continuous (@law k) := continuous_id
@[fun_prop] theorem Ty.continuous_mk : Continuous (@mk k) := continuous_id

attribute [irreducible] space Ty Ty.spin Ty.ofSpin Ty.law Ty.mk

def Ty.map (φ : Bool → Bool) : ∀ k, Ty k → Ty k
  | 0, t => ofSpin (φ t.spin)
  | k + 1, t => mk (t.law.map (map φ k))

@[fun_prop] theorem Ty.continuous_map (φ) : Continuous (map φ k ·) := by induction k <;> simp only [map] <;> fun_prop

theorem Ty.map_map (φ ψ) (t : Ty k) : map φ k (map ψ k t) = map (fun s => φ (ψ s)) k t := by
  induction k with
  --> t : Ty 0  ⊢ map φ 0 (map ψ 0 t) = map (fun s => φ (ψ s)) 0 t
  | zero => simp [map]
  --> ih : ∀ (t : Ty k), map φ k (map ψ k t) = map (fun s => φ (ψ s)) k t;  t : Ty (k + 1)
  --> ⊢ map φ (k + 1) (map ψ (k + 1) t) = map (fun s => φ (ψ s)) (k + 1) t
  | succ k ih => csimp [map, law_mk, Pr.map_map, ih]

@[simp] theorem Ty.map_id : map (fun s => s) k = fun t => t := by induction k <;> ext <;> simp [map, *]

@[simp] theorem Ty.flip_flip (t : Ty k) : map not k (map not k t) = t := by simp [map_map]

def flipP (μ : Pr (Ty k)) : Pr (Ty k) := μ.map (Ty.map not k)

@[fun_prop] theorem continuous_flipP : Continuous (@flipP k) := by unfold flipP; /-> ⊢ Continuous fun μ => μ.map (Ty.map not k) -/ fun_prop

@[simp] theorem flipP_flipP (μ : Pr (Ty k)) : flipP (flipP μ) = μ := by prx [flipP, Ty.flip_flip]

variable {ι ι' : Type} [Fintype ι] [Fintype ι'] (m β : ℝ) (c : (ι → Bool) → ℝ)

/-- The nested value of the log weight `c`: minus `y_k` times the energy. -/
def tval : ∀ k, (ι → Ty k) → ℝ
  | 0, t => c (Ty.spin ∘ t)
  | k + 1, t => m * lse (.pi (Ty.law ∘ t)) (tval k)

/-- The logarithm of the multilinear form. -/
def mval (k) (ξ : ι → Pr (Ty k)) : ℝ := lse (.pi ξ) (tval m c k)

theorem tval_succ (t) : tval m c (k + 1) t = m * mval m c k (Ty.law ∘ t) := (rfl)

@[fun_prop] theorem continuous_tval : Continuous (tval m c k ·) := by
  have : Continuous c := continuous_of_discreteTopology
  induction k <;> simp only [tval] <;> fun_prop

@[fun_prop] theorem continuous_mval : Continuous (mval m c k) := by unfold mval; /-> ⊢ Continuous fun ξ => lse (Pr.pi ξ) (tval m c k) -/ fun_prop

theorem exp_mval (ξ) : exp (mval m c k ξ) = ex (.pi ξ) fun t => exp (tval m c k t) := exp_lse _

theorem mval_dirac (t : ι → Ty k) : (mval m c k fun i => .dirac (t i)) = tval m c k t := by rw [mval]; /-> ⊢ lse (Pr.pi fun i => Pr.dirac (t i)) (tval m c k) = tval m c k t -/ crw [Pr.pi_dirac, lse_dirac]

theorem tval_map (φ : ι → Bool → Bool) (t : ι → Ty k) :
    (tval m c k fun i => Ty.map (φ i) k (t i)) = tval m (fun s => c fun i => φ i (s i)) k t := by
  induction k with
  --> t : ι → Ty 0
  --> ⊢ (tval m c 0 fun i => Ty.map (φ i) 0 (t i)) = tval m (fun s => c fun i => φ i (s i)) 0 t
  | zero => simp [tval, comp_def, Ty.map]
  --> ih : ∀ (t : ι → Ty k), (tval m c k fun i => Ty.map (φ i) k (t i)) = tval m (fun s => c fun i => φ i (s i)) k t
  --> t : ι → Ty (k + 1)
  --> ⊢ (tval m c (k + 1) fun i => Ty.map (φ i) (k + 1) (t i)) = tval m (fun s => c fun i => φ i (s i)) (k + 1) t
  | succ k ih => simp only [tval, comp_def, Ty.map, Ty.law_mk]; crw [Pr.pi_map, lse_map]; /-> ⊢ (m * lse (Pr.pi fun x => (t x).law) fun x => tval m c k fun i => Ty.map (φ i) k (x i)) = m * lse (Pr.pi fun x => (t x).law) (tval m (fun s => c fun i => φ i (s i)) k) -/ simp only [ih]

theorem mval_map (φ : ι → Bool → Bool) (ξ : ι → Pr (Ty k)) :
    (mval m c k fun i => (ξ i).map (Ty.map (φ i) k)) = mval m (fun s => c fun i => φ i (s i)) k ξ := by
  rw [mval]; crw [Pr.pi_map, lse_map]; /-> ⊢ (lse (Pr.pi ξ) fun x => tval m c k fun i => Ty.map (φ i) k (x i)) = mval m (fun s => c fun i => φ i (s i)) k ξ -/ simp only [tval_map, mval]

theorem tval_equiv (e : ι ≃ ι') (t : ι' → Ty k) : tval m c k (t ∘ e) = tval m (fun s => c (s ∘ e)) k t := by
  induction k with
  --> t : ι' → Ty 0  ⊢ tval m c 0 (t ∘ ⇑e) = tval m (fun s => c (s ∘ ⇑e)) 0 t
  | zero => rfl
  --> ih : ∀ (t : ι' → Ty k), tval m c k (t ∘ ⇑e) = tval m (fun s => c (s ∘ ⇑e)) k t;  t : ι' → Ty (k + 1)
  --> ⊢ tval m c (k + 1) (t ∘ ⇑e) = tval m (fun s => c (s ∘ ⇑e)) (k + 1) t
  | succ k ih => rw [tval]; crw [← comp_assoc, Pr.pi_equiv, lse_map]; /-> ⊢ (m * lse (Pr.pi (Ty.law ∘ t)) fun x => tval m c k (x ∘ ⇑e)) = tval m (fun s => c (s ∘ ⇑e)) (k + 1) t -/ simp only [ih, tval]

theorem mval_equiv (e : ι ≃ ι') (ξ : ι' → Pr (Ty k)) : mval m c k (ξ ∘ e) = mval m (fun s => c (s ∘ e)) k ξ := by
  rw [mval]; crw [Pr.pi_equiv, lse_map]; /-> ⊢ (lse (Pr.pi ξ) fun x => tval m c k (x ∘ ⇑e)) = mval m (fun s => c (s ∘ ⇑e)) k ξ -/ simp only [tval_equiv, mval]

theorem tval_const (a : ℝ) : tval m (fun _ : ι → Bool => a) k = fun _ => m ^ k * a := by
  induction k <;> ext <;> simp [tval, *, pow_succ', mul_assoc]

section Bounds
variable {m c} {c' : (ι → Bool) → ℝ} {C : ℝ} (hm : 0 ≤ m)
include hm

theorem abs_tval_sub_le (h : ∀ s, |c s - c' s| ≤ C) (t) : |tval m c k t - tval m c' k t| ≤ m ^ k * C := by
  induction k with
  --> t : ι → Ty 0  ⊢ |tval m c 0 t - tval m c' 0 t| ≤ m ^ 0 * C
  | zero => simp [tval, h]
  --> ih : ∀ (t : ι → Ty k), |tval m c k t - tval m c' k t| ≤ m ^ k * C;  t : ι → Ty (k + 1)
  --> ⊢ |tval m c (k + 1) t - tval m c' (k + 1) t| ≤ m ^ (k + 1) * C
  | succ k ih => grw [tval, tval, ← mul_sub, abs_mul, abs_lse_sub_le _ ih, abs_of_nonneg hm, pow_succ', mul_assoc]

theorem abs_tval_le (h : ∀ s, |c s| ≤ C) (t) : |tval m c k t| ≤ m ^ k * C := by
  simpa [tval_const] using abs_tval_sub_le (c' := fun _ => 0) hm (by simpa using h) t

theorem abs_mval_le (h : ∀ s, |c s| ≤ C) (ξ) : |mval m c k ξ| ≤ m ^ k * C := by
  simpa [mval] using abs_lse_sub_le (.pi ξ) (f := tval m c k) (g := fun _ => 0) (by simpa using abs_tval_le hm h)

end Bounds

def edgeC (s : Fin 2 → Bool) : ℝ := if s 0 = s 1 then 0 else -β

def fieldC (s : ι → Bool) (σ : Bool) : ℝ := ∑ i, if s i = σ then 0 else -β

def starC (s : ι → Bool) : ℝ := log (exp (fieldC β s true) + exp (fieldC β s false))

/-- The paramagnetic state. -/
def para : ∀ k, Pr (Ty k)
  | 0 => .mean fun s => .dirac (.ofSpin s)
  | k + 1 => .dirac (.mk (para k))

/-- The law of the centre spin, given its neighbours. -/
def heat (t : ι → Ty 0) : Pr (Ty 0) := (para 0).tilt fun σ => fieldC β (Ty.spin ∘ t) σ.spin

/-- The cavity map. At level 0 it is belief propagation. -/
def cav : ∀ k, (ι → Pr (Ty k)) → Pr (Ty k)
  | 0, ξ => ((Pr.pi ξ).tilt (tval m (starC β) 0)).bind (heat β)
  | k + 1, ξ => push (tval m (starC β) (k + 1)) (fun t => .mk (cav k (Ty.law ∘ t))) ξ

theorem continuous_of_spin {A} [TopologicalSpace A] (f : Ty 0 → A) : Continuous f := by
  simpa [comp_def] using (continuous_of_discreteTopology (f := f ∘ Ty.ofSpin)).comp Ty.continuous_spin

@[fun_prop] theorem continuous_heat : Continuous (heat (ι := ι) β) :=
  (continuous_of_discreteTopology (f := fun s : ι → Bool => (para 0).tilt fun σ => fieldC β s σ.spin)).comp (by fun_prop)

@[fun_prop] theorem continuous_cav : Continuous (cav (ι := ι) m β k ·) := by induction k <;> simp only [cav] <;> fun_prop

theorem ex_para (f) : ex (para 0) f = (f (.ofSpin true) + f (.ofSpin false)) / 2 := by
  have := continuous_of_spin f
  --> this : Continuous f
  exs [para, ex_mean]; /-> ⊢ (∑ x, f (Ty.ofSpin x)) / ↑(Fintype.card Bool) = (f (Ty.ofSpin true) + f (Ty.ofSpin false)) / 2 -/ simp

theorem exp_starC (s : ι → Bool) : exp (starC β s) = exp (fieldC β s true) + exp (fieldC β s false) := exp_log (by positivity)

theorem ex_heat (t : ι → Ty 0) (f) : ex (heat β t) f = (exp (fieldC β (Ty.spin ∘ t) true) * f (.ofSpin true) +
    exp (fieldC β (Ty.spin ∘ t) false) * f (.ofSpin false)) / exp (starC β (Ty.spin ∘ t)) := by
  rw [heat, ex_tilt _ (continuous_of_spin _) (continuous_of_spin _), exp_neg, exp_lse _ (continuous_of_spin _)]
  --> ⊢ (ex (para 0) fun x => rexp (fieldC β (Ty.spin ∘ t) x.spin) * f x) * (ex (para 0) fun x => rexp (fieldC β (Ty.spin ∘ t) x.spin))⁻¹ = …
  simp only [ex_para, exp_starC, Ty.spin_ofSpin]; /-> ⊢ … / 2 * ((rexp (fieldC β (Ty.spin ∘ t) true) + rexp (fieldC β (Ty.spin ∘ t) false)) / 2)⁻¹ = (rexp (fieldC β (Ty.spin ∘ t) true) * f (Ty.ofSpin true) + rexp (fieldC β (Ty.spin ∘ t) false) * f (Ty.ofSpin false)) / (rexp (fieldC β (Ty.spin ∘ t) true) + rexp (fieldC β (Ty.spin ∘ t) false)) -/ field

theorem tval_cavity (a : Pr (Ty k)) (ξ : Fin n → Pr (Ty k)) : (∀ a, (ex (.pi ξ) fun t => exp (tval m (starC β) k (vecCons a t))) =
      exp (mval m (starC β) k ξ) * ex (cav m β k ξ) fun b => exp (tval m (edgeC β) k ![a, b])) →
    mval m (starC β) k (vecCons a ξ) = mval m (starC β) k ξ + mval m (edgeC β) k ![a, cav m β k ξ] := fun h =>
  exp_injective (by csimp [exp_add, exp_mval, ex_pi_cons, ex_pi_nil, h, ex_const_mul])

theorem ex_cavity (ξ : Fin n → Pr (Ty k)) (a) : (ex (.pi ξ) fun t => exp (tval m (starC β) k (vecCons a t))) =
    exp (mval m (starC β) k ξ) * ex (cav m β k ξ) fun b => exp (tval m (edgeC β) k ![a, b]) := by
  induction k with
  | zero =>
    --> ξ : Fin n → Pr (Ty 0);  a : Ty 0
    --> ⊢ (ex (Pr.pi ξ) fun t => rexp (tval m (starC β) 0 (vecCons a t))) = rexp (mval m (starC β) 0 ξ) * ex (cav m β 0 ξ) fun b => rexp (tval m (edgeC β) 0 ![a, b])
    exs [cav, mval, exp_lse_mul_ex_tilt]
    --> ⊢ … = ex (Pr.pi ξ) fun x => rexp (tval m (starC β) 0 x) * ex (heat β x) …
    refine ex_congr _ fun t => ?_
    --> t : Fin n → Ty 0  ⊢ … = rexp (tval m (starC β) 0 t) * ex (heat β t) …
    simp only [ex_heat, tval, mul_div_cancel₀ _ (exp_ne_zero _)]
    --> ⊢ rexp (starC β (Ty.spin ∘ vecCons a t)) = rexp (fieldC β (Ty.spin ∘ t) true) * rexp (edgeC β (Ty.spin ∘ ![a, Ty.ofSpin true])) + rexp (fieldC β (Ty.spin ∘ t) false) * rexp (edgeC β (Ty.spin ∘ ![a, Ty.ofSpin false]))
    simp [exp_starC, fieldC, Fin.sum_univ_succ, exp_add, edgeC, mul_comm]; /-> ⊢ rexp (if a.spin = true then 0 else -β) * rexp (∑ x, if (t x).spin = true then 0 else -β) + rexp (if a.spin = false then 0 else -β) * rexp (∑ x, if (t x).spin = false then 0 else -β) = rexp (if a.spin = true then 0 else -β) * rexp (∑ x, if (t x).spin = true then 0 else -β) + rexp (if a.spin = false then 0 else -β) * rexp (∑ x, if (t x).spin = false then 0 else -β) -/ rfl
  | succ k ih =>
    --> ih : ∀ (ξ : Fin n → Pr (Ty k)) (a : Ty k), (ex (Pr.pi ξ) fun t => rexp (tval m (starC β) k (vecCons a t))) = rexp (mval m (starC β) k ξ) * ex (cav m β k ξ) fun b => rexp (tval m (edgeC β) k ![a, b])
    --> ξ : Fin n → Pr (Ty (k + 1));  a : Ty (k + 1)
    --> ⊢ (ex (Pr.pi ξ) fun t => rexp (tval m (starC β) (k + 1) (vecCons a t))) = rexp (mval m (starC β) (k + 1) ξ) * ex (cav m β (k + 1) ξ) fun b => rexp (tval m (edgeC β) (k + 1) ![a, b])
    exs [cav, push, mval, exp_lse_mul_ex_tilt]
    --> ⊢ … = ex (Pr.pi ξ) fun x => rexp (tval m (starC β) (k + 1) x) * rexp (tval m (edgeC β) (k + 1) ![a, Ty.mk (cav m β k (Ty.law ∘ x))])
    simp [tval_succ, tval_cavity m β _ _ (ih _), mul_add, exp_add]

theorem mval_cavity (a) (ξ : Fin n → Pr (Ty k)) :
    mval m (starC β) k (vecCons a ξ) = mval m (starC β) k ξ + mval m (edgeC β) k ![a, cav m β k ξ] :=
  tval_cavity m β a ξ (ex_cavity m β ξ)

theorem fieldC_equiv (e : ι ≃ ι') (s σ) : fieldC β (s ∘ e) σ = fieldC β s σ := e.sum_comp fun i => if s i = σ then 0 else -β

theorem starC_equiv (e : ι ≃ ι') (s) : starC β (s ∘ e) = starC β s := by simp only [starC, fieldC_equiv]

theorem fieldC_not (s : ι → Bool) (σ) : fieldC β (fun i => !s i) σ = fieldC β s (!σ) := by simp [fieldC]

theorem starC_not (s : ι → Bool) : starC β (fun i => !s i) = starC β s := by simp [starC, fieldC_not, add_comm]

theorem edgeC_not (s : Fin 2 → Bool) : edgeC β (fun i => !s i) = edgeC β s := by simp [edgeC]

theorem edgeC_equiv (e : Equiv.Perm (Fin 2)) (s) : edgeC β (s ∘ e) = edgeC β s := if_congr (by revert e s; decide) rfl rfl

theorem cav_equiv (e : ι ≃ ι') (ξ : ι' → Pr (Ty k)) : cav m β k (ξ ∘ e) = cav m β k ξ := by
  induction k with
  --> ξ : ι' → Pr (Ty 0)  ⊢ cav m β 0 (ξ ∘ ⇑e) = cav m β 0 ξ
  | zero => csimp [cav, Pr.pi_equiv, Pr.map_tilt, Pr.map_bind, tval_equiv, starC_equiv]; unfold heat; /-> ⊢ (((Pr.pi ξ).tilt fun x => tval m (fun s => starC β s) 0 x).bind fun x => (para 0).tilt fun σ => fieldC β (Ty.spin ∘ x ∘ ⇑e) σ.spin) = ((Pr.pi ξ).tilt (tval m (starC β) 0)).bind fun t => (para 0).tilt fun σ => fieldC β (Ty.spin ∘ t) σ.spin -/ simp only [← comp_assoc, fieldC_equiv]
  --> ih : ∀ (ξ : ι' → Pr (Ty k)), cav m β k (ξ ∘ ⇑e) = cav m β k ξ;  ξ : ι' → Pr (Ty (k + 1))
  --> ⊢ cav m β (k + 1) (ξ ∘ ⇑e) = cav m β (k + 1) ξ
  | succ k ih => csimp [cav, push, Pr.pi_equiv, Pr.map_tilt, Pr.map_map, tval_equiv, starC_equiv, ← comp_assoc, ih]

theorem cav_flip (ξ : ι → Pr (Ty k)) : (cav m β k fun i => flipP (ξ i)) = flipP (cav m β k ξ) := by
  unfold flipP
  --> ⊢ (cav m β k fun i => (ξ i).map (Ty.map not k)) = (cav m β k ξ).map (Ty.map not k)
  induction k with
  | zero =>
    --> ξ : ι → Pr (Ty 0)  ⊢ (cav m β 0 fun i => (ξ i).map (Ty.map not 0)) = (cav m β 0 ξ).map (Ty.map not 0)
    prx [cav, Pr.pi_map ξ fun _ => Ty.map not _, Pr.map_tilt, tval_map, starC_not]
    --> f✝ : Ty 0 → ℝ;  hf✝ : Continuous f✝
    --> ⊢ (ex ((Pr.pi ξ).tilt fun x => tval m (fun s => starC β s) 0 x) fun x => ex (heat β fun i => Ty.map not 0 (x i)) f✝) = ex ((Pr.pi ξ).tilt (tval m (starC β) 0)) fun x => ex (heat β x) fun x => f✝ (Ty.map not 0 x)
    simp [ex_heat, comp_def, Ty.map, starC_not, fieldC_not, add_comm]
  --> ih : ∀ (ξ : ι → Pr (Ty k)), (cav m β k fun i => (ξ i).map (Ty.map not k)) = (cav m β k ξ).map (Ty.map not k)
  --> ξ : ι → Pr (Ty (k + 1))
  --> ⊢ (cav m β (k + 1) fun i => (ξ i).map (Ty.map not (k + 1))) = (cav m β (k + 1) ξ).map (Ty.map not (k + 1))
  | succ k ih => csimp [cav, push, Pr.pi_map ξ fun _ => Ty.map not _, Pr.map_tilt, Pr.map_map, tval_map, starC_not]
                 --> ⊢ (((Pr.pi ξ).tilt fun x => tval m (fun s => starC β s) (k + 1) x).map fun x => Ty.mk (cav m β k (Ty.law ∘ fun i => Ty.map not (k + 1) (x i)))) = ((Pr.pi ξ).tilt (tval m (starC β) (k + 1))).map fun x => Ty.map not (k + 1) (Ty.mk (cav m β k (Ty.law ∘ x)))
                 simp [comp_def, Ty.map, ih]

@[simp] theorem flipP_para : flipP (para k) = para k := by
  unfold flipP
  --> ⊢ (para k).map (Ty.map not k) = para k
  induction k with
  --> ⊢ (para 0).map (Ty.map not 0) = para 0
  | zero => prx []; /-> f✝ : Ty 0 → ℝ;  hf✝ : Continuous f✝  ⊢ (ex (para 0) fun x => f✝ (Ty.map not 0 x)) = ex (para 0) f✝ -/ simp [ex_para, Ty.map, add_comm]
  --> ih : (para k).map (Ty.map not k) = para k  ⊢ (para (k + 1)).map (Ty.map not (k + 1)) = para (k + 1)
  | succ k ih => prx [para, Ty.map, Ty.law_mk, ih]

theorem cav_para : (cav m β k fun _ : ι => para k) = para k := by
  induction k with
  | zero =>
    --> ⊢ (cav m β 0 fun x => para 0) = para 0
    refine Pr.ext fun f hf => ?_
    --> f : Ty 0 → ℝ;  hf : Continuous f  ⊢ ex (cav m β 0 fun x => para 0) f = ex (para 0) f
    have h := congrArg (ex · f) (cav_flip m β fun _ : ι => para 0)
    --> h : ex (cav m β 0 fun i => flipP (para 0)) f = ex (flipP (cav m β 0 fun x => para 0)) f
    have e (t : Ty 0) : f (Ty.map not 0 t) = f (.ofSpin true) + f (.ofSpin false) - f (.ofSpin t.spin) := by
      rw [Ty.map]; /-> ⊢ f (Ty.ofSpin !t.spin) = f (Ty.ofSpin true) + f (Ty.ofSpin false) - f (Ty.ofSpin t.spin) -/ cases t.spin <;> simp
    simp only [flipP_para] at h
    --> h : ex (cav m β 0 fun i => para 0) f = ex (flipP (cav m β 0 fun i => para 0)) f
    exs [flipP, e, ex_sub, Ty.ofSpin_spin] at h
    --> h : ex (cav m β 0 fun i => para 0) f = f (Ty.ofSpin true) + f (Ty.ofSpin false) - ex (cav m β 0 fun i => para 0) f
    rw [ex_para]; /-> ⊢ ex (cav m β 0 fun x => para 0) f = (f (Ty.ofSpin true) + f (Ty.ofSpin false)) / 2 -/ linarith
  --> ih : (cav m β k fun x => para k) = para k  ⊢ (cav m β (k + 1) fun x => para (k + 1)) = para (k + 1)
  | succ k ih => csimp [cav, para, push, Pr.pi_dirac, Pr.dirac_tilt, Pr.dirac_map, comp_def, Ty.law_mk, ih]

end
end CS.Max

end

section -- Up.Max.Statement


/-! Histories, their tilted laws, and the statement about the maximiser. -/

set_option maxHeartbeats 200000

namespace CS.Max
open Real Finset Function
open Matrix (vecCons)
noncomputable section

/-- A history: `x 0` is a BP message, and `Ty.mk (x k)` was drawn from `x (k + 1)`. Unused entries are `para`. -/
abbrev Hist := ∀ k, Pr (Ty k)

variable {ι : Type} [Fintype ι] {j k n : ℕ} (m β : ℝ) (c : (ι → Bool) → ℝ) (K : ℕ)

/-- Keep the entries `≥ k` and draw the others afresh. -/
def run : ℕ → Hist → Pr Hist
  | 0, x => .dirac x
  | k + 1, x => (x (k + 1)).bind fun t => run k (update x k t.law)

def prior {K} (ν : Pr (Ty K)) : Pr Hist := run K (update para K ν)

/-- The log density of the entries `j ≤ l < k`, relative to the product law. -/
def dens (j k : ℕ) (x : ι → Hist) : ℝ := ∑ l ∈ Ico j k, (m * mval m c l (x · l) - mval m c (l + 1) (x · (l + 1)))

/-- With `starC β` or `edgeC β`, the tilted law of the histories that enter a vertex or an edge. -/
def joint {K} (ν : Pr (Ty K)) : Pr (ι → Hist) := (Pr.pi fun _ => prior ν).tilt (dens m c 0 K)

def out (x : ι → Hist) : Hist := fun k => cav m β k (x · k)

def flipH (x : Hist) : Hist := fun k => flipP (x k)

/-- The posterior of the outgoing history, from independent posteriors of the incoming ones. -/
def bayes (ξ : ι → Pr Hist) : Pr Hist := push (dens m (starC β) 0 K) (out m β) ξ

/-- The same for revelations, that is, laws of posteriors. -/
def bayes2 (r : ι → Pr (Pr Hist)) : Pr (Pr Hist) := push (fun ξ => lse (.pi ξ) (dens m (starC β) 0 K)) (bayes m β K) r

@[fun_prop] theorem continuous_run : Continuous (run k ·) := by induction k <;> simp only [run] <;> fun_prop
@[fun_prop] theorem continuous_dens : Continuous (dens m c j k) := by unfold dens; /-> ⊢ Continuous fun x => ∑ l ∈ Ico j k, ((m * mval m c l fun x_1 => x x_1 l) - mval m c (l + 1) fun x_1 => x x_1 (l + 1)) -/ fun_prop
@[fun_prop] theorem continuous_out : Continuous (out (ι := ι) m β) := by unfold out; /-> ⊢ Continuous fun x k => cav m β k fun x_1 => x x_1 k -/ fun_prop
@[fun_prop] theorem continuous_flipH : Continuous flipH := by unfold flipH; /-> ⊢ Continuous fun x k => flipP (x k) -/ fun_prop
@[fun_prop] theorem continuous_bayes : Continuous (bayes (ι := ι) m β K) := by unfold bayes; /-> ⊢ Continuous fun ξ => push (dens m (starC β) 0 K) (out m β) ξ -/ fun_prop
@[fun_prop] theorem continuous_bayes2 : Continuous (bayes2 (ι := ι) m β K) := by unfold bayes2; /-> ⊢ Continuous fun r => push (fun ξ => lse (Pr.pi ξ) (dens m (starC β) 0 K)) (bayes m β K) r -/ fun_prop

theorem ae_run (x : Hist) : Ae (run k x) fun y => ∀ l ≥ k, y l = x l := by
  induction k generalizing x with
  --> ⊢ Ae (run 0 x) fun y => ∀ l ≥ 0, y l = x l
  | zero => exact .dirac (by simp)
  | succ k ih =>
    --> ih : ∀ (x : Hist), Ae (run k x) fun y => ∀ l ≥ k, y l = x l
    --> ⊢ Ae (run (k + 1) x) fun y => ∀ l ≥ k + 1, y l = x l
    exact (Ae.all fun _ => trivial).bind fun t _ => (ih _).mono fun y h l hl => by rw [h l (by omega), update_of_ne (by omega)]

theorem run_congr {x y : Hist} (h : ∀ l ≥ k, y l = x l) : run k y = run k x := by
  induction k generalizing x y with
  --> h : ∀ l ≥ 0, y l = x l  ⊢ run 0 y = run 0 x
  | zero => rw [funext fun l => h l l.zero_le]
  | succ k ih =>
    --> ih : ∀ {x y : Hist}, (∀ l ≥ k, y l = x l) → run k y = run k x;  h : ∀ l ≥ k + 1, y l = x l
    --> ⊢ run (k + 1) y = run (k + 1) x
    rw [run, run, h _ le_rfl]
    --> ⊢ ((x (k + 1)).bind fun t => run k (update y k t.law)) = (x (k + 1)).bind fun t => run k (update x k t.law)
    refine congrArg _ (funext fun t => ih fun l hl => ?_)
    --> t : Ty (k + 1);  l : ℕ;  hl : l ≥ k  ⊢ update y k t.law l = update x k t.law l
    rcases hl.eq_or_lt with rfl | hl
    --> hl : k ≥ k  ⊢ update y k t.law k = update x k t.law k
    · simp
    --> hl : k < l
    · simp [hl.ne', h l hl]

theorem run_bind_run (h : j ≤ k) (x) : (run k x).bind (run j) = run k x := by
  induction k, h using Nat.le_induction generalizing x with
  --> ⊢ (run j x).bind (run j) = run j x
  | base => prx []; /-> f✝ : Hist → ℝ;  hf✝ : Continuous f✝  ⊢ (ex (run j x) fun x => ex (run j x) f✝) = ex (run j x) f✝ -/ exact ((ae_run x).eq fun y h => by rw [run_congr h]).trans (ex_const ..)
  --> ih : ∀ (x : Hist), (run k x).bind (run j) = run k x  ⊢ (run (k + 1) x).bind (run j) = run (k + 1) x
  | succ k _ ih => csimp [run, Pr.bind_bind, ih]

variable {K}

theorem dens_update (h : k < K) (x : ι → Hist) (t : ι → Ty (k + 1)) : (dens m c k K fun i => update (x i) k (t i).law) =
    tval m c (k + 1) t + (dens m c (k + 1) K x - mval m c (k + 1) (x · (k + 1))) := by
  have e : (dens m c (k + 1) K fun i => update (x i) k (t i).law) = dens m c (k + 1) K x :=
    sum_congr rfl fun l hl => by simp [show l ≠ k ∧ l + 1 ≠ k by grind]
  rw [← e, dens, sum_eq_sum_Ico_succ_bot h, dens]
  simp [tval_succ, comp_def, -sum_sub_distrib]; ring

theorem lse_run (h : k ≤ K) (x : ι → Hist) : lse (.pi fun i => run k (x i)) (dens m c 0 K) = dens m c k K x := by
  induction k generalizing x with
  --> h : 0 ≤ K  ⊢ lse (Pr.pi fun i => run 0 (x i)) (dens m c 0 K) = dens m c 0 K x
  | zero => csimp [run, Pr.pi_dirac, lse_dirac]
  | succ k ih =>
    --> ih : k ≤ K → ∀ (x : ι → Hist), lse (Pr.pi fun i => run k (x i)) (dens m c 0 K) = dens m c k K x
    --> h : k + 1 ≤ K  ⊢ lse (Pr.pi fun i => run (k + 1) (x i)) (dens m c 0 K) = dens m c (k + 1) K x
    simp only [run]
    --> ⊢ lse (Pr.pi fun i => (x i (k + 1)).bind fun t => run k (update (x i) k t.law)) (dens m c 0 K) = dens m c (k + 1) K x
    crw [Pr.pi_bind, lse_bind]
    --> ⊢ (lse (Pr.pi fun i => x i (k + 1)) fun x_1 => lse (Pr.pi fun i => run k (update (x i) k (x_1 i).law)) (dens m c 0 K)) = dens m c (k + 1) K x
    csimp [ih (by omega), dens_update m c h, lse_add_const, mval, add_sub_cancel]

theorem bayes_run (h : k ≤ K) (x : ι → Hist) : (bayes m β K fun i => run k (x i)) = run k (out m β x) := by
  unfold bayes
  --> ⊢ (push (dens m (starC β) 0 K) (out m β) fun i => run k (x i)) = run k (out m β x)
  induction k generalizing x with
  --> h : 0 ≤ K  ⊢ (push (dens m (starC β) 0 K) (out m β) fun i => run 0 (x i)) = run 0 (out m β x)
  | zero => csimp [run, push, Pr.pi_dirac, Pr.dirac_tilt, Pr.dirac_map]
  | succ k ih =>
    --> ih : k ≤ K → ∀ (x : ι → Hist), (push (dens m (starC β) 0 K) (out m β) fun i => run k (x i)) = run k (out m β x)
    --> h : k + 1 ≤ K
    --> ⊢ (push (dens m (starC β) 0 K) (out m β) fun i => run (k + 1) (x i)) = run (k + 1) (out m β x)
    have e (ξ : ι → Pr (Ty k)) : (out m β fun i => update (x i) k (ξ i)) = update (out m β x) k (cav m β k ξ) :=
      eq_update_iff.2 (by simp +contextual [out])
    simp only [run]
    --> ⊢ (push (dens m (starC β) 0 K) (out m β) fun i => (x i (k + 1)).bind fun t => run k (update (x i) k t.law)) = (out m β x (k + 1)).bind fun t => run k (update (out m β x) k t.law)
    crw [push_bind]; rw [out]
    --> ⊢ (((Pr.pi fun i => x i (k + 1)).tilt fun x_1 => lse (Pr.pi fun i => run k (update (x i) k (x_1 i).law)) (dens m (starC β) 0 K)).bind fun x_1 => push (dens m (starC β) 0 K) (out m β) fun i => run k (update (x i) k (x_1 i).law)) = (cav m β (k + 1) fun x_1 => x x_1 (k + 1)).bind …
    csimp [ih (by omega), lse_run m _ (Nat.le_of_lt h), dens_update m _ h, Pr.tilt_add_const, e]
    --> ⊢ (((Pr.pi fun i => x i (k + 1)).tilt (tval m (starC β) (k + 1))).bind fun x_1 => run k (update (out m β x) k (cav m β k fun i => (x_1 i).law))) = …
    csimp [cav, push, Pr.map_bind, Ty.law_mk, comp_def]

section Mixed
variable {X Y : Type} [TopologicalSpace X] [TopologicalSpace Y]

def mixed (φ : ℝ → ℝ) (μ : Pr X) (ν : Pr Y) (g : X → Y → ℝ) : ℝ :=
  (ex μ fun x => ex ν fun y => φ (g x y)) - (ex μ fun x => φ (lse ν fun y => g x y)) -
    (ex ν fun y => φ (lse μ fun x => g x y)) + φ (lse μ fun x => lse ν fun y => g x y)

/-- The mass of `exp g • μ ⊗ ν` times its mutual information. -/
def mi (μ : Pr X) (ν : Pr Y) (g : X → Y → ℝ) : ℝ := mixed (fun a => exp a * a) μ ν g

end Mixed

/-- The log weight of the first two legs, when the others have laws `e`. -/
def pairC (c : (Fin (n + 2) → Bool) → ℝ) (k) (e : Fin n → Pr (Ty k)) (a b : Ty k) : ℝ :=
  lse (.pi e) fun t => tval m c k (vecCons a (vecCons b t))

/-- The mutual information of the first two spins under the BP pseudo-marginal. -/
def spinInfo (c : (Fin (n + 2) → Bool) → ℝ) (ξ : Fin (n + 2) → Pr (Ty 0)) : ℝ :=
  mi (ξ 0) (ξ 1) (pairC m c 0 (ξ ·.succ.succ)) * exp (-mval m c 0 ξ)

structure Solution (ε : ℝ) (ν : Pr (Ty K)) : Prop where
  m_pos : 0 < m
  m_lt : m < 1
  symm : flipP ν = ν
  fixed : (cav m β K fun _ : Fin 3 => ν) = ν
  sigma : ∑ k ∈ range K, |ex (joint (ι := Fin 4) m (starC β) ν) (dens m (starC β) k (k + 1)) -
    2 * ex (joint m (edgeC β) ν) (dens m (edgeC β) k (k + 1))| / m ^ (k + 1) ≤ ε
  endog : ∀ γ : unitInterval, ε ≤ γ → ∀ S : Set (Pr (Pr Hist)), IsClosed S → (∀ t, ∀ x ∈ S, ∀ y ∈ S, .mix t x y ∈ S) →
    .dirac (prior ν) ∈ S → (∀ x ∈ S, ∀ r : Pr (Pr Hist), r.bind id = prior ν → .mix γ r (bayes2 m β K fun _ : Fin 3 => x) ∈ S) →
    (prior ν).map .dirac ∈ S
  smooth : ∀ k < K, ∀ t, (ex (prior ν) fun x => ex (x (k + 1)) fun a => ex (x (k + 1)) fun b =>
    (tval m (edgeC β) (k + 1) ![a, t] - tval m (edgeC β) (k + 1) ![b, t]) ^ 2) ≤ ε * (m ^ (k + 1)) ^ 2
  ks : ∀ g : Pr (Ty 0) → unitInterval, Continuous g → (∀ ξ, g (flipP ξ) = g ξ) →
    3 * (ex (joint (ι := Fin 4) m (starC β) ν) fun x => g (x 0 0) * g (x 1 0) * spinInfo m (starC β) (x · 0)) ≤
      (ex (joint m (edgeC β) ν) fun x => g (x 0 0) * g (x 1 0) * spinInfo m (edgeC β) (x · 0)) + ε

/-- Section 1 of docs/UPPER.md. -/
def Statement : Prop := ∀ β > 0, ∀ ε > 0, ∃ (m : ℝ) (K : ℕ) (ν : Pr (Ty K)), Solution m β ε ν

/-- `sup P ≤ b`, for the finitely supported warning states of the lower bound. -/
def Bounded (b : ℝ) : Prop := ∀ y K (x : Trial.Meas K), Trial.Exponents y → 0 ≤ x → Trial.flipM x = x →
  Trial.Be y x x ^ 2 * exp (-(y K * b)) ≤ Trial.Bv y x x x x

def Transfer : Prop := ∀ b, Bounded b → ∀ β > 0, ∀ m ∈ Set.Ioo (0 : ℝ) 1, ∀ K (ν : Pr (Ty K)), flipP ν = ν →
  2 * mval m (edgeC β) K (fun _ => ν) - mval m (starC β) K (fun _ : Fin 4 => ν) ≤ β * m ^ K * b

end
end CS.Max

end

section -- Up.Plant.Jump



/-! The conditional law of the spins, given one level, is a martingale with small steps. It is a difference quotient
of nested values, and each of these is an edge value against a modified type. -/

namespace CS.Plant
open Finset hiding dens
open Real CS.Max Filter Topology Function
noncomputable section

variable {A X ι : Type} [TopologicalSpace A] [TopologicalSpace X] [Sp X] [Fintype ι] {j k K : ℕ} {a b s ε : ℝ}

section Var
variable (μ : Pr X) {f g h : X → ℝ}

theorem lse_mul_le (s0 : 0 ≤ s) (s1 : s ≤ 1) (hf : Continuous f) : (lse μ fun x => s * f x) ≤ s * lse μ f := by
  have := ex_mono μ fun x => convexOn_exp.2 (x := f x - lse μ f) trivial (y := 0) trivial s0 (sub_nonneg.2 s1) (by simp)
  --> this : (ex μ fun x => rexp (s • (f x - lse μ f) + (1 - s) • 0)) ≤ ex μ fun x => s • rexp (f x - lse μ f) + (1 - s) • rexp 0
  rw [← exp_le_exp, exp_lse μ (by fun_prop), ← div_le_one (exp_pos _)]
  --> ⊢ (ex μ fun x => rexp (s * f x)) / rexp (s * lse μ f) ≤ 1
  simpa [mul_sub, exp_sub, ← exp_lse μ hf] using this

theorem lse_le_ex (h : ∀ x, |f x| ≤ a) (a1 : a ≤ 1) (hf : Continuous f) : lse μ f ≤ ex μ f + a ^ 2 := by
  have := ex_le μ fun x => (le_of_abs_le (abs_exp_sub_one_sub_id_le ((h x).trans a1))).trans (sq_le_sq.2 ((h x).trans (le_abs_self a)))
  --> this : (ex μ fun x => rexp (f x) - 1 - f x) ≤ a ^ 2
  lin [← exp_lse μ hf] at this; /-> this : rexp (lse μ f) - 1 - ex μ f ≤ a ^ 2 -/ linarith [add_one_le_exp (lse μ f)]

def vr (f : X → ℝ) : ℝ := ex μ fun a => ex μ fun b => (f a - f b) ^ 2

@[fun_prop] theorem continuous_vr {μ : A → Pr X} {f : A → X → ℝ} (hμ : Continuous μ) (hf : Continuous fun p : A × X => f p.1 p.2) :
    Continuous fun a => vr (μ a) (f a) := by unfold vr; /-> ⊢ Continuous[inst✝², _] fun a => ex (μ a) fun a_1 => ex (μ a) fun b => (f a a_1 - f a b) ^ 2 -/ fun_prop

theorem vr_nonneg (hf : Continuous f) : 0 ≤ vr μ f := le_ex μ fun _ => le_ex μ fun _ => sq_nonneg _

theorem vr_eq (f) : vr μ f = 2 * ((ex μ fun x => f x * f x) - ex μ f * ex μ f) := by lin [vr, sub_sq]; simp only [sq]; /-> ⊢ ((ex μ fun x => f x * f x) - 2 * ex μ f * ex μ f + ex μ fun x => f x * f x) = … -/ ring

theorem vr_tilt (h : ∀ x, |g x| ≤ a) (hg : Continuous g) (hf : Continuous f) : vr (μ.tilt g) f ≤ exp (2 * a) * (exp (2 * a) * vr μ f) := by
  grw [vr, ex_mono _ fun x => ex_tilt_le μ h fun y => sq_nonneg (f x - f y), ex_const_mul,
    ex_tilt_le μ h fun x => le_ex μ fun y => sq_nonneg (f x - f y), vr]

theorem vr_approx (e : ∀ x, |s * f x - (g x - h x)| ≤ a) (hf : Continuous f := by fun_prop) (hg : Continuous g := by fun_prop)
    (hh : Continuous h := by fun_prop) : s ^ 2 * vr μ f ≤ 3 * (vr μ g + vr μ h + 4 * a ^ 2) := by
  have k (x y) : s ^ 2 * (f x - f y) ^ 2 ≤ 3 * ((g x - g y) ^ 2 + (h x - h y) ^ 2 + 4 * a ^ 2) := by
    have h1 := abs_le.1 ((abs_sub ..).trans (add_le_add (e x) (e y)))
    --> h1 : -(a + a) ≤ s * f x - (g x - h x) - (s * f y - (g y - h y)) ∧ s * f x - (g x - h x) - (s * f y - (g y - h y)) ≤ a + a
    have h2 {w c} (u v : ℝ) (h : w ^ 2 ≤ c) : (u - v + w) ^ 2 ≤ 3 * (u ^ 2 + v ^ 2 + c) := by
      linarith [sq_nonneg (u + v), sq_nonneg (u - w), sq_nonneg (v + w)]
    linarith [h2 (g x - g y) (h x - h y) (sq_le_sq' h1.1 h1.2)]
  simpa [vr] using ex_mono μ fun x => ex_mono μ (k x)

theorem vr_pi [Sp A] (μ : Pr A) (κ : A → Pr X) {f : (Fin 2 → X) → ℝ} (h0 : ∀ t, (ex μ fun x => vr (κ x) (f ![·, t])) ≤ a)
    (h1 : ∀ t, (ex μ fun x => vr (κ x) (f ![t, ·])) ≤ a) (hκ : Continuous κ) (hf : Continuous f) :
    (ex (.pi fun _ => μ) fun x => vr (.pi fun i => κ (x i)) f) ≤ 4 * a := by
  have k (x y) : vr (.pi fun i => κ (![x, y] i)) f ≤
      2 * ((ex (κ y) fun t => vr (κ x) (f ![·, t])) + ex (κ x) fun t => vr (κ y) (f ![t, ·])) := by
    have := ex_mono (κ x) fun a => ex_mono (κ y) fun b => ex_mono (κ x) fun a' => ex_mono (κ y) fun b' =>
      add_sq_le (a := f ![a, b] - f ![a', b]) (b := f ![a', b] - f ![a', b'])
    --> this : (ex (κ x) fun a => ex (κ y) fun b => ex (κ x) fun a' => ex (κ y) fun b' => (f ![a, b] - f ![a', b] + (f ![a', b] - f ![a', b'])) ^ 2) ≤ ex (κ x) fun a => ex (κ y) fun b => ex (κ x) fun a' => ex (κ y) fun b' => 2 * ((f ![a, b] - f ![a', b]) ^ 2 + (f ![a', b] - f ![a', b']) ^ 2)
    lin [sub_add_sub_cancel] at this
    --> this : (ex (κ x) fun a => ex (κ y) fun b => ex (κ x) fun a' => ex (κ y) fun b' => (f ![a, b] - f ![a', b']) ^ 2) ≤ 2 * ((ex (κ x) fun x_1 => ex (κ y) fun x_2 => ex (κ x) fun x => (f ![x_1, x_2] - f ![x, x_2]) ^ 2) + ex (κ y) fun x_1 => ex (κ x) fun x => ex (κ y) fun x_2 => (f ![x, x_1] - f ![x, x_2]) ^ 2)
    csimp [vr, ex_pi_two]
    --> ⊢ (ex (κ (![x, y] 0)) fun a => ex (κ (![x, y] 1)) fun b => ex (κ (![x, y] 0)) fun a_1 => ex (κ (![x, y] 1)) fun b_1 => (f ![a, b] - f ![a_1, b_1]) ^ 2) ≤ 2 * ((ex (κ y) fun t => ex (κ x) fun a => ex (κ x) fun b => (f ![a, t] - f ![b, t]) ^ 2) + ex (κ x) fun t => ex (κ y) fun a => ex (κ y) fun b => (f ![t, a] - f ![t, b]) ^ 2)
    exact this.trans_eq (congrArg _ (congrArg₂ _ (ex_comm _ _) (ex_comm _ _)))
  have k1 {g : A → X → ℝ} (h : ∀ t, ex μ (g · t) ≤ a) (hg : Continuous fun p : A × X => g p.1 p.2) (y) :
      (ex μ fun x => ex (κ y) fun t => g x t) ≤ a := (ex_comm _ _ hg).trans_le (ex_le _ h)
  crw [ex_pi_two]
  --> ⊢ (ex μ fun a => ex μ fun b => vr (Pr.pi fun i => κ (![a, b] i)) f) ≤ 4 * a
  grw [ex_mono μ fun x => ex_mono μ (k x)]
  --> ⊢ (ex μ fun x => ex μ fun x_1 => 2 * ((ex (κ x_1) fun t => vr (κ x) fun x => f ![x, t]) + ex (κ x) fun t => vr (κ x_1) fun x => f ![t, x])) ≤ 4 * a
  lin []
  --> ⊢ 2 * ((ex μ fun x => ex μ fun x_1 => ex (κ x_1) …) + ex μ fun x => ex μ fun x_1 => …) ≤ 4 * a
  linarith [(ex_comm _ _ (by fun_prop)).trans_le (ex_le μ (k1 h0 (by fun_prop))), ex_le μ (k1 h1 (by fun_prop))]

end Var

variable (m : ℝ) (c : (ι → Bool) → ℝ)

def tpost : ∀ k, (ι → Ty k) → Pr (ι → Bool)
  | 0, t => .dirac (Ty.spin ∘ t)
  | k + 1, t => ((Pr.pi (Ty.law ∘ t)).tilt (tval m c k)).bind (tpost k)

def post (k) (ξ : ι → Pr (Ty k)) : Pr (ι → Bool) := ((Pr.pi ξ).tilt (tval m c k)).bind (tpost m c k)

def cond (K k : ℕ) (x : ι → Hist) : Pr (ι → Hist) := (Pr.pi fun i => run k (x i)).tilt (dens m c 0 K)

@[fun_prop] theorem continuous_tpost : Continuous (tpost m c k ·) := by induction k <;> unfold tpost <;> fun_prop
@[fun_prop] theorem continuous_post : Continuous (post m c k) := by unfold post; /-> ⊢ Continuous fun ξ => ((Pr.pi ξ).tilt (tval m c k)).bind (tpost m c k) -/ fun_prop
@[fun_prop] theorem continuous_cond : Continuous (cond m c K k) := by unfold cond; /-> ⊢ Continuous fun x => (Pr.pi fun i => run k (x i)).tilt (dens m c 0 K) -/ fun_prop

theorem tpost_flip (h : ∀ s, c (fun i => !s i) = c s) (t : ι → Ty k) :
    (tpost m c k fun i => Ty.map not k (t i)) = (tpost m c k t).map fun s i => !s i := by
  have : Continuous not := continuous_of_discreteTopology
  induction k with
  --> t : ι → Ty 0  ⊢ (tpost m c 0 fun i => Ty.map not 0 (t i)) = (tpost m c 0 t).map fun s i => !s i
  | zero => prx [tpost, comp_def, Ty.map, Ty.spin_ofSpin]
  --> ih : ∀ (t : ι → Ty k), (tpost m c k fun i => Ty.map not k (t i)) = (tpost m c k t).map fun s i => !s i
  --> t : ι → Ty (k + 1)
  --> ⊢ (tpost m c (k + 1) fun i => Ty.map not (k + 1) (t i)) = (tpost m c (k + 1) t).map fun s i => !s i
  | succ k ih => prx [tpost, comp_def, Ty.map.eq_2, Ty.law_mk, pi_map', Pr.map_tilt, tval_map, h, ih]

theorem cond_succ (h : k < K) (x) : cond m c K (k + 1) x =
    ((Pr.pi (x · (k + 1))).tilt (tval m c (k + 1))).bind fun t => cond m c K k fun i => update (x i) k (t i).law := by
  simp only [cond, run]
  --> ⊢ (Pr.pi fun i => (x i (k + 1)).bind fun t => run k (update (x i) k t.law)).tilt (dens m c 0 K) = … fun t => (Pr.pi fun i => run k (update (x i) k (t i).law)).tilt (dens m c 0 K)
  crw [Pr.pi_bind, Pr.bind_tilt]
  --> ⊢ (((Pr.pi fun i => x i (k + 1)).tilt fun x_1 => lse (Pr.pi fun i => run k (update (x i) k (x_1 i).law)) (dens m c 0 K)).bind fun x_1 => (Pr.pi fun i => run k (update (x i) k (x_1 i).law)).tilt (dens m c 0 K)) = …
  csimp [lse_run m c h.le, dens_update m c h, Pr.tilt_add_const]

theorem cond_known (K k x) : ((cond m c K k x).map fun y i => y i k) = .dirac (x · k) := by
  have e (x) : (run k x).map (· k) = .dirac (x k) := by
    prx []; /-> f✝ : Pr (Ty k) → ℝ;  hf✝ : Continuous f✝  ⊢ (ex (run k x) fun x => f✝ (x k)) = f✝ (x k) -/ exact ((ae_run x).eq fun y h => by rw [h k le_rfl]).trans (ex_const ..)
  exact tilt_map_dirac _ ((pi_map' _ (continuous_apply k)).symm.trans (by simp only [e, Pr.pi_dirac]))

theorem ex_cond (K k x) (g : _ → ℝ) (hg : Continuous g := by fun_prop) : (ex (cond m c K k x) fun y => g (y · k)) = g (x · k) := by
  rw [← ex_dirac _ hg, ← cond_known m c K]; /-> ⊢ (ex (cond m c K k x) fun y => g fun x => y x k) = ex ((cond m c K k x).map fun y i => y i k) g -/ exs []

theorem cond_post (F) (hj : j ≤ k) (hk : k ≤ K) (x) :
    (ex (cond m c K k x) fun y => ex (post m c j (y · j)) F) = ex (post m c k (x · k)) F := by
  have : Continuous F := continuous_of_discreteTopology
  induction k, hj using Nat.le_induction generalizing x with
  --> hk : j ≤ K
  --> ⊢ (ex (cond m c K j x) fun y => ex (post m c j fun x => y x j) F) = ex (post m c j fun x_1 => x x_1 j) F
  | base => exact ex_cond m c K j x fun ξ => ex (post m c j ξ) F
  --> ih : k ≤ K → ∀ (x : ι → Hist), (ex (cond m c K k x) fun y => ex (post m c j fun x => y x j) F) = ex (post m c k fun x_1 => x x_1 k) F
  --> hk : k + 1 ≤ K  ⊢ (ex (cond m c K (k + 1) x) …) = ex (post m c (k + 1) fun x_1 => x x_1 (k + 1)) F
  | succ k _ ih => rw [post]; exs [cond_succ m c hk, ih (by omega), update_self]; /-> ⊢ (ex ((Pr.pi fun x_1 => x x_1 (k + 1)).tilt (tval m c (k + 1))) fun x => ex (post m c k fun x_1 => (x x_1).law) F) = ex ((Pr.pi fun x_1 => x x_1 (k + 1)).tilt (tval m c (k + 1))) fun x => ex (tpost m c (k + 1) x) F -/ rfl

variable {m c} (ν : Pr (Ty K))

theorem tower (hk : k ≤ K) {f} (G g : _ → ℝ) (h : ∀ x, ex (cond m c K k x) f = G (x · k)) (hf : Continuous f := by fun_prop)
    (hG : Continuous G := by fun_prop) (hg : Continuous g := by fun_prop) :
    (ex (joint m c ν) fun x => f x * g (x · k)) = ex (joint m c ν) fun x => G (x · k) * g (x · k) := by
  obtain ⟨μ, e⟩ : ∃ μ : Pr _, joint m c ν = μ.bind (cond m c K k) := by
    rw [joint, prior, ← run_bind_run hk]; crw [Pr.pi_bind, Pr.bind_tilt]; /-> ⊢ ∃ μ, (((Pr.pi fun x => run K (update para K ν)).tilt fun x => lse (Pr.pi fun i => run k (x i)) (dens m c 0 K)).bind fun x => (Pr.pi fun i => run k (x i)).tilt (dens m c 0 K)) = μ.bind (cond m c K k) -/ exact ⟨_, rfl⟩
  --> μ : Pr (ι → Hist);  e : joint m c ν = μ.bind (cond m c K k)
  exs [e, fun x => ex_mul_known (cond_known m c K k x), h, ex_cond]

variable (m c) in
def overlap (F : (ι → Bool) → ℝ) (k : ℕ) : ℝ := ex (joint m c ν) fun x => ex (post m c k (x · k)) F * ex (post m c k (x · k)) F

theorem overlap_sub (F) (hj : j ≤ k) (hk : k ≤ K) :
    (ex (joint m c ν) fun x => (ex (post m c j (x · j)) F - ex (post m c k (x · k)) F) ^ 2) = overlap m c ν F j - overlap m c ν F k := by
  lin [sub_sq, mul_assoc, tower ν hk (fun ξ => ex (post m c k ξ) F) (fun ξ => ex (post m c k ξ) F) (cond_post m c F hj hk)]
  --> ⊢ (((ex (joint m c ν) fun x => … ^ 2) - 2 * ex (joint m c ν) fun x => … * ex (post m c k fun x_1 => x x_1 k) F) + ex (joint m c ν) fun x => ex (post m c k fun x_1 => x x_1 k) F ^ 2) = …
  simp only [sq, overlap]; /-> ⊢ (((ex (joint m c ν) fun x => … * ex (post m c j fun x_1 => x x_1 j) F) - …) + ex (joint m c ν) fun x => … * ex (post m c k fun x_1 => x x_1 k) F) = (ex (joint m c ν) fun x => ex (post m c j fun x_1 => x x_1 j) F * ex (post m c j fun x_1 => x x_1 j) F) - ex (joint m c ν) fun x => ex (post m c k fun x_1 => x x_1 k) F * ex (post m c k fun x_1 => x x_1 k) F -/ ring

theorem overlap_succ (F) (hk : k < K) : 2 * (overlap m c ν F k - overlap m c ν F (k + 1)) =
    ex (joint m c ν) fun x => vr ((Pr.pi (x · (k + 1))).tilt (tval m c (k + 1))) fun t => ex (tpost m c (k + 1) t) F := by
  have hF : Continuous F := continuous_of_discreteTopology
  let g (ξ) := ex (post m c k ξ) F * ex (post m c k ξ) F
  have := tower (m := m) (c := c) ν hk (f := fun x => g (x · k)) (fun ξ => ex ((Pr.pi ξ).tilt (tval m c (k + 1))) fun t => g (Ty.law ∘ t))
    (fun _ => 1) fun x => by exs [cond_succ m c hk, ex_cond, update_self, comp_def]
  --> this : (ex (joint m c ν) fun x => (g fun x_1 => x x_1 k) * 1) = ex (joint m c ν) fun x => (ex ((Pr.pi fun x_1 => x x_1 k.succ).tilt (tval m c (k + 1))) fun t => g (Ty.law ∘ t)) * 1
  simp only [mul_one] at this
  --> this : (ex (joint m c ν) fun x => g fun x_1 => x x_1 k) = ex (joint m c ν) fun x => ex … fun t => g (Ty.law ∘ t)
  lin [vr_eq]
  --> ⊢ … = 2 * ((ex (joint m c ν) fun x => ex … fun x => ex (tpost m c (k + 1) x) F * ex (tpost m c (k + 1) x) F) - ex (joint m c ν) fun x => (ex ((Pr.pi fun x_1 => x x_1 (k + 1)).tilt (tval m c (k + 1))) fun t => ex (tpost m c (k + 1) t) F) * ex ((Pr.pi fun x_1 => x x_1 (k + 1)).tilt (tval m c (k + 1))) fun t => ex (tpost m c (k + 1) t) F)
  congr 2
  --> ⊢ overlap m c ν F (k + 1) = …
  exs [overlap, post]

section Bounds
variable (m0 : 0 < m) (m1 : m < 1) {G : (ι → Bool) → ℝ}
include m0 m1

theorem abs_dens_le (h : ∀ s, |c s| ≤ a) (k x) : |dens m c 0 k x| ≤ 2 * a := by
  have h1 (k) := abs_le.1 (abs_mval_le m0.le h (x · k))
  --> h1 : ∀ (k : ℕ), (-(m ^ k * a) ≤ mval m c k fun x_1 => x x_1 k) ∧ (mval m c k fun x_1 => x x_1 k) ≤ m ^ k * a
  suffices |dens m c 0 k x + mval m c k (x · k)| ≤ (2 - m ^ k) * a by rw [abs_le] at this ⊢; /-> this : (-((2 - m ^ k) * a) ≤ dens m c 0 k x + mval m c k fun x_1 => x x_1 k) ∧ (dens m c 0 k x + mval m c k fun x_1 => x x_1 k) ≤ (2 - m ^ k) * a  ⊢ -(2 * a) ≤ dens m c 0 k x ∧ dens m c 0 k x ≤ 2 * a -/ constructor <;> linarith [h1 k]
  unfold dens
  --> ⊢ |∑ l ∈ Ico 0 k, ((m * mval m c l fun x_1 => x x_1 l) - mval m c (l + 1) fun x_1 => x x_1 (l + 1)) + mval m c k fun x_1 => x x_1 k| ≤ (2 - m ^ k) * a
  induction k with
  --> ⊢ |∑ l ∈ Ico 0 0, … + mval m c 0 fun x_1 => x x_1 0| ≤ (2 - m ^ 0) * a
  | zero => rw [Ico_self, sum_empty, abs_le]; /-> ⊢ (-((2 - m ^ 0) * a) ≤ 0 + mval m c 0 fun x_1 => x x_1 0) ∧ (0 + mval m c 0 fun x_1 => x x_1 0) ≤ (2 - m ^ 0) * a -/ constructor <;> linarith [h1 0]
  --> ih : |∑ l ∈ Ico 0 k, ((m * mval m c l fun x_1 => x x_1 l) - mval m c (l + 1) fun x_1 => x x_1 (l + 1)) + mval m c k fun x_1 => x x_1 k| ≤ (2 - m ^ k) * a
  --> ⊢ |∑ l ∈ Ico 0 (k + 1), … + mval m c (k + 1) fun x_1 => x x_1 (k + 1)| ≤ (2 - m ^ (k + 1)) * a
  | succ k ih => rw [abs_le] at ih ⊢; rw [sum_Ico_succ_top k.zero_le, pow_succ]; /-> ih : (-((2 - m ^ k) * a) ≤ …) ∧ (∑ l ∈ Ico 0 k, ((m * mval m c l fun x_1 => x x_1 l) - mval m c (l + 1) fun x_1 => x x_1 (l + 1)) + mval m c k fun x_1 => x x_1 k) ≤ (2 - m ^ k) * a  ⊢ (long) -/ constructor <;> nlinarith [h1 k]

theorem tval_add (G) (t) : tval m (fun s => c s + G s) k t - tval m c k t ∈
    Set.Icc (m ^ k * ex (tpost m c k t) G) (m ^ k * lse (tpost m c k t) G) := by
  have : Continuous G := continuous_of_discreteTopology
  induction k with
  --> t : ι → Ty 0
  --> ⊢ tval m (fun s => c s + G s) 0 t - tval m c 0 t ∈ Set.Icc (m ^ 0 * ex (tpost m c 0 t) G) (m ^ 0 * lse (tpost m c 0 t) G)
  | zero => exs [tpost, lse_dirac]; /-> ⊢ tval m (fun s => c s + G s) 0 t - tval m c 0 t ∈ Set.Icc (m ^ 0 * G (Ty.spin ∘ t)) (m ^ 0 * G (Ty.spin ∘ t)) -/ simp [tval]
  | succ k ih =>
    --> ih : ∀ (t : ι → Ty k), tval m (fun s => c s + G s) k t - tval m c k t ∈ Set.Icc (m ^ k * ex (tpost m c k t) G) (m ^ k * lse (tpost m c k t) G)
    --> t : ι → Ty (k + 1)
    --> ⊢ tval m (fun s => c s + G s) (k + 1) t - tval m c (k + 1) t ∈ Set.Icc (m ^ (k + 1) * ex (tpost m c (k + 1) t) G) (m ^ (k + 1) * lse (tpost m c (k + 1) t) G)
    have e : tval m (fun s => c s + G s) (k + 1) t - tval m c (k + 1) t =
        m * lse ((Pr.pi (Ty.law ∘ t)).tilt (tval m c k)) fun t => tval m (fun s => c s + G s) k t - tval m c k t := by
      csimp [lse_tilt, add_sub_cancel, tval, mul_sub]
    exs [e, tpost, lse_bind, pow_succ', mul_assoc]
    --> ⊢ (m * lse ((Pr.pi (Ty.law ∘ t)).tilt (tval m c k)) fun t => tval m (fun s => c s + G s) k t - tval m c k t) ∈ Set.Icc (m * (m ^ k * ex ((Pr.pi (Ty.law ∘ t)).tilt (tval m c k)) fun x => ex (tpost m c k x) G)) (m * (m ^ k * lse ((Pr.pi (Ty.law ∘ t)).tilt (tval m c k)) fun x => lse (tpost m c k x) G))
    constructor <;> gcongr
    --> ⊢ … ≤ lse … fun t => tval m (fun s => c s + G s) k t - tval m c k t
    · exact (ex_const_mul ..).ge.trans ((ex_mono _ fun t => (ih t).1).trans (ex_le_lse _ _))
    --> ⊢ (lse … …) ≤ m ^ k * …
    · exact (lse_mono _ fun t => (ih t).2).trans (lse_mul_le _ (by positivity) (pow_le_one₀ m0.le m1.le) (by fun_prop))

theorem tval_deriv (h : ∀ s, |G s| ≤ a) (a1 : a ≤ 1) (t) :
    tval m (fun s => c s + G s) k t - tval m c k t - m ^ k * ex (tpost m c k t) G ∈ Set.Icc 0 (m ^ k * a ^ 2) := by
  obtain ⟨h1, h2⟩ := tval_add (c := c) m0 m1 G t
  --> h1 : m ^ k * ex (tpost m c k t) G ≤ tval m (fun s => c s + G s) k t - tval m c k t
  --> h2 : tval m (fun s => c s + G s) k t - tval m c k t ≤ m ^ k * lse (tpost m c k t) G
  grw [lse_le_ex _ h a1 continuous_of_discreteTopology] at h2
  --> h2 : tval m (fun s => c s + G s) k t - tval m c k t ≤ m ^ k * (ex (tpost m c k t) G + a ^ 2)
  constructor <;> linarith

end Bounds

variable {β : ℝ} {c : (Fin 2 → Bool) → ℝ} {ν}

theorem tval_two (a b) : tval m c (k + 1) ![a, b] = m * lse a.law fun a => lse b.law fun b => tval m c k ![a, b] :=
  congrArg (m * ·) (exp_injective (by csimp [exp_lse, ex_pi_two]; /-> ⊢ (ex ((Ty.law ∘ ![a, b]) 0) fun a_1 => ex ((Ty.law ∘ ![a, b]) 1) fun b => rexp (tval m c k ![a_1, b])) = ex a.law fun x => ex b.law fun x_1 => rexp (tval m c k ![x, x_1]) -/ rfl))

theorem tval_swap (a b) : tval m c k ![a, b] = tval m (fun s => c (s ∘ Equiv.swap 0 1)) k ![b, a] := by simp [← tval_equiv]

/-- A kernel that is no more sensitive to its first spin than the edge is an edge against a modified type. -/
theorem represent (m) (h : ∀ b, |c ![true, b] - c ![false, b]| ≤ β) (k) : ∃ (τ : _ → Ty (k + 1)) (g : _ → ℝ), Continuous τ ∧ Continuous g ∧
    ∀ a b, tval m c (k + 1) ![a, b] = g b + tval m (edgeC β) (k + 1) ![a, τ b] := by
  induction k using Nat.strong_induction_on with | _ k ih
  --> ih : ∀ m_1 < k, ∃ τ g, Continuous τ ∧ Continuous g ∧ ∀ (a b : Ty (m_1 + 1)), tval m c (m_1 + 1) ![a, b] = g b + tval m (edgeC β) (m_1 + 1) ![a, τ b]
  suffices ∃ (τ : _ → Pr (Ty k)) (g : _ → ℝ), Continuous τ ∧ Continuous g ∧
      ∀ a b, tval m c k ![a, b] = g b + lse (τ b) fun b => tval m (edgeC β) k ![a, b] by
    --> this : ∃ τ g, Continuous τ ∧ Continuous g ∧ ∀ (a b : Ty k), tval m c k ![a, b] = g b + lse (τ b) fun b => tval m (edgeC β) k ![a, b]
    obtain ⟨τ, g, _, _, e⟩ := this
    --> τ : Ty k → Pr (Ty k);  g : Ty k → ℝ;  left✝¹ : Continuous τ;  left✝ : Continuous g
    --> e : ∀ (a b : Ty k), tval m c k ![a, b] = g b + lse (τ b) fun b => tval m (edgeC β) k ![a, b]
    refine ⟨fun b => .mk ((b.law.tilt g).bind τ), fun b => m * lse b.law g, by fun_prop, by fun_prop, fun a b => ?_⟩
    --> a b : Ty (k + 1)
    --> ⊢ tval m c (k + 1) ![a, b] = (fun b => m * lse b.law g) b + tval m (edgeC β) (k + 1) ![a, (fun b => Ty.mk ((b.law.tilt g).bind τ)) b]
    csimp [tval_two, Ty.law_mk, e, lse_bind, lse_tilt, sub_eq_add_neg, lse_add_const]; /-> ⊢ (m * lse a.law fun a => lse b.law fun b => g b + lse (τ b) fun b => tval m (edgeC β) k ![a, b]) = m * lse b.law g + m * ((lse a.law fun a => lse b.law fun b => g b + lse (τ b) fun b => tval m (edgeC β) k ![a, b]) + -lse b.law g) -/ ring
  --> ⊢ ∃ τ g, Continuous τ ∧ Continuous g ∧ ∀ (a b : Ty k), tval m c k ![a, b] = g b + lse (τ b) fun b => tval m (edgeC β) k ![a, b]
  obtain _ | k := k
  swap
  --> ih : ∀ m_1 < k + 1, …
  --> ⊢ ∃ τ g, Continuous τ ∧ Continuous g ∧ ∀ (a b : Ty (k + 1)), tval m c (k + 1) ![a, b] = g b + lse (τ b) fun b => tval m (edgeC β) (k + 1) ![a, b]
  · obtain ⟨τ, g, _, hg, e⟩ := ih k (by simp)
    --> τ : Ty (k + 1) → Ty (k + 1);  g : Ty (k + 1) → ℝ;  left✝ : Continuous τ;  hg : Continuous g
    --> e : ∀ (a b : Ty (k + 1)), tval m c (k + 1) ![a, b] = g b + tval m (edgeC β) (k + 1) ![a, τ b]
    exact ⟨fun b => .dirac (τ b), g, by fun_prop, hg, fun a b => by csimp [e, lse_dirac]⟩
  --> ih : ∀ m_1 < 0, …
  --> ⊢ ∃ τ g, Continuous τ ∧ Continuous g ∧ ∀ (a b : Ty 0), tval m c 0 ![a, b] = g b + lse (τ b) fun b => tval m (edgeC β) 0 ![a, b]
  let τ (t) : Pr (Ty 0) := .mix t (.dirac (.ofSpin true)) (.dirac (.ofSpin false))
  let f (a t) := lse (τ t) fun b => tval m (edgeC β) 0 ![.ofSpin a, b]
  have k (b) := intermediate_value_univ (f := fun t => f true t - f false t) 0 1 (by fun_prop) (show c ![true, b] - c ![false, b] ∈ _ by
    exs [f, τ, lse]; simpa [tval, edgeC] using abs_le.1 (h b))
  --> k : ∀ (b : Bool), c ![true, b] - c ![false, b] ∈ Set.range fun t => f true t - f false t
  choose t ht using k
  --> t : Bool → ↑unitInterval
  --> ht : ∀ (b : Bool), (fun t => f true t - f false t) (t b) = c ![true, b] - c ![false, b]
  refine ⟨fun b => τ (t b.spin), fun b => c ![false, b.spin] - f false (t b.spin), continuous_of_spin _, continuous_of_spin _, fun a b => ?_⟩
  --> a b : Ty 0
  --> ⊢ tval m c 0 ![a, b] = (fun b => c ![false, b.spin] - f false (t b.spin)) b + lse ((fun b => τ (t b.spin)) b) fun b => tval m (edgeC β) 0 ![a, b]
  have : c ![a.spin, b.spin] = c ![false, b.spin] - f false (t b.spin) + f a.spin (t b.spin) := by cases a.spin <;> linarith [ht b.spin]
  simpa [f, tval] using this

theorem abs_edgeC_le (hβ : 0 < β) (s) : |edgeC β s| ≤ β := by grind [edgeC]

theorem vr_tval (H : Solution m β ε ν) (hk : k < K) (h : ∀ s t, |c s - c t| ≤ β) :
    (ex (.pi fun _ => prior ν) fun x => vr (.pi (x · (k + 1))) (tval m c (k + 1))) ≤ 4 * (ε * (m ^ (k + 1)) ^ 2) := by
  have e {c : _ → ℝ} (h : ∀ s t, |c s - c t| ≤ β) (t) :
      (ex (prior ν) fun x => vr (x (k + 1)) (tval m c (k + 1) ![·, t])) ≤ ε * (m ^ (k + 1)) ^ 2 := by
    obtain ⟨τ, g, -, -, e⟩ := represent m (fun _ => h ..) k
    --> τ : Ty (k + 1) → Ty (k + 1);  g : Ty (k + 1) → ℝ
    --> e : ∀ (a b : Ty (k + 1)), tval m c (k + 1) ![a, b] = g b + tval m (edgeC β) (k + 1) ![a, τ b]
    simpa only [vr, e, add_sub_add_left_eq_sub] using H.smooth k hk (τ t)
  exact vr_pi (prior ν) (· (k + 1)) (e h) (fun t => by simp only [tval_swap t]; exact e (fun _ _ => h ..) t) (by fun_prop) (by fun_prop)

theorem vr_tpost (H : Solution m β ε ν) (hk : k < K) {F} (hF : ∀ s, F s ∈ Set.Icc 0 1) (a0 : 0 < a) (a1 : a ≤ 1 / 2) (a2 : a ≤ β) :
    (ex (.pi fun _ => prior ν) fun x => vr (.pi (x · (k + 1))) fun t => ex (tpost m (edgeC β) (k + 1) t) F) ≤ 24 * ε / a ^ 2 + 192 * a ^ 2 := by
  have m0 := H.m_pos
  --> m0 : 0 < m
  have h1 (s) : 0 ≤ a * F s ∧ a * F s ≤ a := ⟨mul_nonneg a0.le (hF s).1, mul_le_of_le_one_right a0.le (hF s).2⟩
  have h2 {G : _ → ℝ} (h : ∀ s, 0 ≤ G s ∧ G s ≤ a) := And.intro
    (tval_deriv (k := k + 1) (c := edgeC β) (G := fun s => G s - edgeC a s) (a := 2 * a) m0 H.m_lt (fun s => by grind [edgeC, h s]) (by linarith))
    (vr_tval (c := fun s => edgeC β s + (G s - edgeC a s)) H hk fun s t => by grind [edgeC, h s, h t])
  obtain ⟨⟨h3, h4⟩, h5, h6⟩ := And.intro (h2 h1) (h2 fun _ => ⟨le_rfl, a0.le⟩)
  --> h3 : ∀ (t : Fin 2 → Ty (k + 1)), (tval m (fun s => edgeC β s + (a * F s - edgeC a s)) (k + 1) t - tval m (edgeC β) (k + 1) t - m ^ (k + 1) * ex (tpost m (edgeC β) (k + 1) t) fun s => a * F s - edgeC a s) ∈ Set.Icc 0 (m ^ (k + 1) * (2 * a) ^ 2)
  --> h4 : (ex (Pr.pi fun x => prior ν) fun x => vr (Pr.pi fun x_1 => x x_1 (k + 1)) (tval m (fun s => edgeC β s + (a * F s - edgeC a s)) (k + 1))) ≤ 4 * (ε * (m ^ (k + 1)) ^ 2)
  --> h5 : ∀ (t : Fin 2 → Ty (k + 1)), (tval m (fun s => edgeC β s + (0 - edgeC a s)) (k + 1) t - tval m (edgeC β) (k + 1) t - m ^ (k + 1) * ex (tpost m (edgeC β) (k + 1) t) fun s => 0 - edgeC a s) ∈ Set.Icc 0 (m ^ (k + 1) * (2 * a) ^ 2)
  --> h6 : (ex (Pr.pi fun x => prior ν) fun x => vr (Pr.pi fun x_1 => x x_1 (k + 1)) (tval m (fun s => edgeC β s + (0 - edgeC a s)) (k + 1))) ≤ 4 * (ε * (m ^ (k + 1)) ^ 2)
  have h7 (t) : |m ^ (k + 1) * a * ex (tpost m (edgeC β) (k + 1) t) F - (tval m (fun s => edgeC β s + (a * F s - edgeC a s)) _ t -
      tval m (fun s => edgeC β s + (0 - edgeC a s)) _ t)| ≤ m ^ (k + 1) * (2 * a) ^ 2 := by
    have := And.intro (h3 t) (h5 t)
    --> this : (tval m (fun s => edgeC β s + (a * F s - edgeC a s)) (k + 1) t - tval m (edgeC β) (k + 1) t - m ^ (k + 1) * ex (tpost m (edgeC β) (k + 1) t) fun s => a * F s - edgeC a s) ∈ Set.Icc 0 (m ^ (k + 1) * (2 * a) ^ 2) ∧ (tval m (fun s => edgeC β s + (0 - edgeC a s)) (k + 1) t - tval m (edgeC β) (k + 1) t - m ^ (k + 1) * ex (tpost m (edgeC β) (k + 1) t) fun s => 0 - edgeC a s) ∈ Set.Icc 0 (m ^ (k + 1) * (2 * a) ^ 2)
    lin [Set.mem_Icc] at this
    exact abs_le.2 ⟨by linarith, by linarith⟩
  --> h7 : ∀ (t : Fin 2 → Ty (k + 1)), |m ^ (k + 1) * a * ex (tpost m (edgeC β) (k + 1) t) F - (tval m (fun s => edgeC β s + (a * F s - edgeC a s)) (k + 1) t - tval m (fun s => edgeC β s + (0 - edgeC a s)) (k + 1) t)| ≤ m ^ (k + 1) * (2 * a) ^ 2
  have h8 := ex_mono (.pi fun _ => prior ν) fun x => vr_approx (.pi (x · (k + 1))) h7
  --> h8 : (ex (Pr.pi fun x => prior ν) fun x => (m ^ (k + 1) * a) ^ 2 * vr (Pr.pi fun x_1 => x x_1 (k + 1)) fun x => ex (tpost m (edgeC β) (k + 1) x) F) ≤ ex (Pr.pi fun x => prior ν) fun x => 3 * (vr (Pr.pi fun x_1 => x x_1 (k + 1)) (tval m (fun s => edgeC β s + (a * F s - edgeC a s)) (k + 1)) + vr (Pr.pi fun x_1 => x x_1 (k + 1)) (tval m (fun s => edgeC β s + (0 - edgeC a s)) (k + 1)) + 4 * (m ^ (k + 1) * (2 * a) ^ 2) ^ 2)
  lin [] at h8
  --> h8 : ((m ^ (k + 1) * a) ^ 2 * ex (Pr.pi fun x => prior ν) fun x => …) ≤ 3 * (((ex (Pr.pi fun x => prior ν) fun x => …) + ex (Pr.pi fun x => prior ν) fun x => …) + 4 * (m ^ (k + 1) * (2 * a) ^ 2) ^ 2)
  grw [h4, h6] at h8
  --> h8 : … ≤ 3 * (4 * (ε * (m ^ (k + 1)) ^ 2) + 4 * (ε * (m ^ (k + 1)) ^ 2) + 4 * (m ^ (k + 1) * (2 * a) ^ 2) ^ 2)
  exact le_of_mul_le_mul_left (h8.trans_eq (by field)) (by positivity)

theorem small_jumps (hβ : 0 < β) (b0 : 0 < b) {F} (hF : ∀ s, F s ∈ Set.Icc 0 1) : ∀ᶠ ε in 𝓝 0, ∀ m K (ν : Pr (Ty K)), Solution m β ε ν →
    ∀ k < K, overlap m (edgeC β) ν F k - overlap m (edgeC β) ν F (k + 1) < b := by
  let f (a ε : ℝ) := exp (2 * (2 * β)) * (exp (2 * β) * (exp (2 * β) * (24 * ε / a ^ 2 + 192 * a ^ 2)))
  have c1 : Continuous (f · 0) := by simp [f]; /-> ⊢ Continuous fun x => rexp (2 * (2 * β)) * (rexp (2 * β) * (rexp (2 * β) * (192 * x ^ 2))) -/ fun_prop
  obtain ⟨a, a0, a1, a2, a3⟩ := ((eventually_le_nhds one_half_pos).and ((eventually_le_nhds hβ).and
    ((c1.tendsto 0).eventually_lt_const (u := 2 * b) (by simpa [f])))).exists_gt
  --> a : ℝ;  a0 : 0 < a;  a1 : a ≤ 1 / 2;  a2 : a ≤ β;  a3 : f a 0 < 2 * b
  filter_upwards [((by fun_prop : Continuous (f a)).tendsto 0).eventually_lt_const a3] with ε hε m K ν H k hk
  --> ε : ℝ;  hε : f a ε < 2 * b;  m : ℝ;  K : ℕ;  ν : Pr (Ty K);  H : Solution m β ε ν;  k : ℕ;  hk : k < K
  refine lt_of_mul_lt_mul_left (lt_of_le_of_lt ?_ hε) two_pos.le
  --> ⊢ 2 * (overlap m (edgeC β) ν F k - overlap m (edgeC β) ν F (k + 1)) ≤ f a ε
  have h1 (t) := (abs_tval_le (k := k + 1) H.m_pos.le (abs_edgeC_le hβ) t).trans (mul_le_of_le_one_left hβ.le (pow_le_one₀ H.m_pos.le H.m_lt.le))
  --> h1 : ∀ (t : Fin 2 → Ty (k + 1)), |tval m (edgeC β) (k + 1) t| ≤ β
  have c2 : Continuous fun t => ex (tpost m (edgeC β) (k + 1) t) F := by fun_prop
  grw [overlap_succ ν F hk, joint, ex_tilt_le _ (abs_dens_le H.m_pos H.m_lt (abs_edgeC_le hβ) K) (fun _ => vr_nonneg _ c2) ?_ ?_,
    ex_mono _ fun x : _ → Hist => vr_tilt (.pi (x · (k + 1))) h1 (by fun_prop) c2, ex_const_mul, ex_const_mul, vr_tpost H hk hF a0 a1 a2]
  --> ⊢ Continuous (dens m (edgeC β) 0 K)
  all_goals fun_prop

end
end CS.Plant

end

section -- Up.Plant.Comb



/-! Histories form a system. So does a history together with replicas that branch off it. By Bessel's inequality, every
set sees the martingale at a branching level in one of the replicas. -/

namespace CS.Plant
open Finset hiding dens
open Real CS.Max Filter Topology Function
noncomputable section

variable {M ι : Type} [TopologicalSpace M] [Sp M] [Fintype ι] {j k n K N : ℕ} {m β ε τ : ℝ} {ν : Pr (Ty K)}

def cost (β : ℝ) : ∀ n, (Fin n → Bool) → ℝ
  | 2 => edgeC β
  | _ => starC β

theorem mval_slot (a : Fin 4) (ξ) : mval m (starC β) k ξ =
    (mval m (starC β) k fun i => ξ (a.succAbove i)) + mval m (edgeC β) k ![ξ a, cav m β k fun i => ξ (a.succAbove i)] := by
  rw [← mval_cavity, show Matrix.vecCons (ξ a) (fun i => ξ (a.succAbove i)) = _ from Fin.cons_removeNth_eq_comp_cycleRange_symm ξ a]
  --> ⊢ mval m (starC β) k ξ = mval m (starC β) k (ξ ∘ ⇑(Equiv.symm a.cycleRange))
  simp only [mval_equiv, starC_equiv]

theorem mval_swap (a b) : mval m (edgeC β) k ![a, b] = mval m (edgeC β) k ![b, a] := by
  simpa [edgeC_equiv] using mval_equiv m (edgeC β) (Equiv.swap 0 1) ![b, a]

theorem pair_level (a b : Hist) (k) : (![a, b] · k) = ![a k, b k] := (FinVec.etaExpand_eq _).symm

theorem dens_slot (a : Fin 4) (x) : dens m (cost β 4) j k x =
    (dens m (cost β 3) j k fun i => x (a.succAbove i)) + dens m (cost β 2) j k ![x a, out m β fun i => x (a.succAbove i)] := by
  simp only [dens, cost, mval_slot a, pair_level, out, ← sum_add_distrib]
  exact sum_congr rfl fun _ _ => by ring

theorem dens_swap (a b) : dens m (cost β 2) j k ![a, b] = dens m (cost β 2) j k ![b, a] := by
  simp only [dens, cost, pair_level, mval_swap (a _)]

theorem push_run (h : k ≤ K) (x : _ → Hist) : (push (dens m (cost β 3) 0 K) (out m β) fun i => run k (x i)) = run k (out m β x) :=
  bayes_run m β h x

theorem dens_self (c) (x : ι → _) : dens m c k k x = 0 := by simp [dens]

variable (H : Solution m β ε ν)

@[simps -fullyApplied] def hist : Sys Hist where
  ν := prior ν
  out := out m β
  w n := dens m (cost β n) 0 K
  lse_w _ := (lse_run m _ le_rfl _).trans (dens_self ..)
  fixed := (push_run le_rfl _).trans (congrArg _ (eq_update_iff.2 (by simp +contextual [out, H.fixed, cav_para])))
  cavity := dens_slot
  symm := dens_swap

theorem hist_endo {γ : unitInterval} (h : ε ≤ γ) : (hist H).Endo γ := Sys.endo_of_closed fun A hA k => H.endog γ h A hA k.1 k.2 k.3

theorem sigma_le (hk : k ≤ K) : ex ((hist H).law 4) (dens m (cost β 4) 0 k) - 2 * ex ((hist H).law 2) (dens m (cost β 2) 0 k) ≤ ε := by
  have e (n c) : dens m c 0 k = fun x : Fin n → _ => ∑ l ∈ range k, dens m c l (l + 1) x := by ext; /-> x✝ : Fin n → Hist  ⊢ dens m c 0 k x✝ = ∑ l ∈ range k, dens m c l (l + 1) x✝ -/ simp [dens]
  --> e : ∀ (n : ℕ) (c : (Fin n → Bool) → ℝ), dens m c 0 k = fun x => ∑ l ∈ range k, dens m c l (l + 1) x
  have m0 := H.m_pos
  --> m0 : 0 < m
  grw [e, e, ex_sum, ex_sum, mul_sum, ← sum_sub_distrib]
  --> ⊢ ∑ x ∈ range k, ((ex ((hist H).law 4) fun x_1 => dens m (cost β 4) x (x + 1) x_1) - 2 * ex ((hist H).law 2) fun x_1 => dens m (cost β 2) x (x + 1) x_1) ≤ ε
  refine le_trans ?_ H.sigma
  --> ⊢ … ≤ ∑ k ∈ range K, |ex (joint m (starC β) ν) (dens m (starC β) k (k + 1)) - 2 * ex (joint m (edgeC β) ν) (dens m (edgeC β) k (k + 1))| / m ^ (k + 1)
  grw [← sum_le_sum_of_subset_of_nonneg (range_mono hk) fun _ _ _ => by positivity]
  --> ⊢ … ≤ ∑ i ∈ range k, |ex (joint m (starC β) ν) (dens m (starC β) i (i + 1)) - 2 * ex (joint m (edgeC β) ν) (dens m (edgeC β) i (i + 1))| / m ^ (i + 1)
  exact sum_le_sum fun l _ => (le_abs_self _).trans (le_div_self (abs_nonneg _) (by positivity) (pow_le_one₀ m0.le H.m_lt.le))

theorem exchange (hk : k ≤ K) (F : Hist → Hist → ℝ) (hF : Continuous fun p : _ × _ => F p.1 p.2) :
    (ex (prior ν) fun x => ex (run k x) fun y => F x y) = ex (prior ν) fun z => ex (run k z) fun x => ex (run k z) fun y => F x y := by
  nth_rw 1 [prior, ← run_bind_run hk]
  --> ⊢ (ex ((run K (update para K ν)).bind (run k)) …) = …
  exs []
  --> ⊢ (ex (run K (update para K ν)) fun x => ex (run k x) …) = …
  exact ex_congr _ fun z => (ae_run z).eq fun x h => by rw [run_congr h]

section Ext
variable {H} {S : Sys M} {p : M → Hist} {l : Hist → Pr M} (h : Hom S (hist H) p l)
include h

theorem Hom.fibre (k) : (∀ n (x : Fin n → M), (Max.lse (.pi fun i => (run k (p (x i))).map (x i, ·))
      fun z => (S.w n fun i => (z i).1) + dens m (cost β n) 0 k fun i => (z i).2) = S.w n x) ∧ ∀ x : Fin 3 → M,
    (Max.push (fun z => (S.w 3 fun i => (z i).1) + dens m (cost β 3) 0 k fun i => (z i).2)
      (fun z => (S.out fun i => (z i).1, Max.out m β fun i => (z i).2)) fun i => (run k (p (x i))).map (x i, ·)) =
        (run k (p (S.out x))).map (S.out x, ·) := by
  have e (n) (x : Fin n → M) := Pr.pi_map (fun i => run k (p (x i))) fun i y => (x i, y)
  --> e : ∀ (n : ℕ) (x : Fin n → M), (Pr.pi fun i => (run k (p (x i))).map fun y => (x i, y)) = (Pr.pi fun i => run k (p (x i))).map fun x_1 i => (x i, x_1 i)
  simp only [h.out, hist_out, ← push_run le_rfl]
  --> ⊢ … ∧ ∀ (x : Fin 3 → M), … = (Max.push (dens m (cost β 3) 0 k) (Max.out m β) fun i => run k (p (x i))).map fun x_1 => (S.out x, x_1)
  csimp [Max.push, e, lse_map, Pr.map_tilt, Pr.map_map, add_comm (S.w _ _), lse_add_const, Pr.tilt_add_const, lse_run m _ le_rfl, dens_self]
  --> ⊢ (∀ (n : ℕ) (x : Fin n → M), (0 + S.w n fun i => x i) = S.w n x) ∧ ∀ (x : Fin 3 → M), True
  simp

/-- Add a replica that shares the levels `≥ k`. -/
def Hom.ext (k : ℕ) : Sys (M × Hist) := haveI := h.cont.1; {
  ν := S.ν.bind fun x => (run k (p x)).map (x, ·)
  out z := (S.out fun i => (z i).1, Max.out m β fun i => (z i).2)
  w n z := (S.w n fun i => (z i).1) + dens m (cost β n) 0 k fun i => (z i).2
  lse_w n := by have := h.cont.1; crw [Pr.pi_bind, lse_bind]; /-> ⊢ (Max.lse (Pr.pi fun x => S.ν) fun x => Max.lse (Pr.pi fun i => (run k (p (x i))).map fun x_1 => (x i, x_1)) fun z => (S.w n fun i => (z i).1) + dens m (cost β n) 0 k fun i => (z i).2) = 0 -/ simp only [h.fibre, S.lse_w]
  fixed := by have := h.cont.1; csimp [push_bind', h.fibre]; nth_rw 2 [← S.fixed]; /-> ⊢ (((Pr.pi fun i => S.ν).tilt fun x => S.w 3 x).bind fun x => (run k (p (S.out x))).map fun x_1 => (S.out x, x_1)) = (Max.push (S.w 3) S.out fun x => S.ν).bind fun x => (run k (p x)).map fun x_1 => (x, x_1) -/ csimp [Max.push, Pr.map_bind]
  cavity a x := by
    rw [S.cavity a, dens_slot a, add_add_add_comm]
    congr 3 <;> exact List.ofFn_injective rfl
  symm a b := by convert congr($(S.symm a.1 b.1) + $(@dens_swap 0 k m β a.2 b.2)) using 3 <;> exact (FinVec.etaExpand_eq _).symm }

theorem Hom.fst (k) : Hom (h.ext k) S (·.1) fun x => (run k (p x)).map (x, ·) :=
  have := h.cont.1
  ⟨rfl, fun x => by prx [], (h.fibre k).1, (h.fibre k).2, fun _ => rfl, by constructor <;> fun_prop⟩

theorem Hom.snd (hk : k ≤ K) : Hom (h.ext k) (hist H) (·.2) fun y => ((run k y).bind l).map (·, y) :=
  have ⟨_, _⟩ := h.cont
  have e (n) (y : Fin n → Hist) := Pr.pi_map (fun i => (run k (y i)).bind l) fun i x => (x, y i)
  { bind := Pr.ext fun f hf => by
      --> ⊢ ex ((hist H).ν.bind fun y => ((run k y).bind l).map fun x => (x, y)) f = ex (h.ext k).ν f
      have k1 (y) := ex_known (h.map y) fun y x => ex (run k y) fun y => f (x, y)
      --> k1 : ∀ (y : Hist), (ex (l y) fun x => ex (run k (p x)) fun y => f (x, y)) = ex (l y) fun x => ex (run k y) fun y => f (x, y)
      exs [ext, ← h.bind, hist_ν, k1]
      --> ⊢ (ex (prior ν) fun x => ex (run k x) fun x_1 => ex (l x_1) fun x_2 => f (x_2, x)) = ex (prior ν) fun x => ex (l x) fun x_1 => ex (run k x) fun y => f (x_1, y)
      rw [ex_congr _ fun y => ex_comm (l y) (run k y), exchange hk _ (by fun_prop), exchange hk (fun y z => ex (l y) fun x => f (x, z)) (by fun_prop)]
      --> ⊢ (ex (prior ν) fun z => ex (run k z) fun x => ex (run k z) fun y => ex (l y) fun x_1 => f (x_1, x)) = ex (prior ν) fun z => ex (run k z) fun x => ex (run k z) fun y => ex (l x) fun x => f (x, y)
      exact ex_congr _ fun z => ex_comm _ _
    map y := by prx []
    lse n y := by
      --> ⊢ Max.lse (Pr.pi fun i => ((run k (y i)).bind l).map fun x => (x, y i)) ((h.ext k).w n) = (hist H).w n y
      csimp [e, ext, lse_map, lse_add_const, Pr.pi_bind _ fun _ => l, lse_bind, h.lse, hist_w, lse_run m _ hk]
      --> ⊢ (dens m (cost β n) k K y + dens m (cost β n) 0 k fun i => y i) = dens m (cost β n) 0 K y
      exact (add_comm ..).trans (sum_Ico_consecutive _ k.zero_le hk)
    push y := by
      --> ⊢ (Max.push ((h.ext k).w 3) (h.ext k).out fun i => ((run k (y i)).bind l).map fun x => (x, y i)) = ((run k ((hist H).out y)).bind l).map fun x => (x, (hist H).out y)
      have : (run k (Max.out m β y)).bind l = Max.push (S.w 3) S.out fun i => (run k (y i)).bind l := by
        csimp [push_bind', h.lse, h.push, ← push_run hk]; /-> ⊢ (Max.push (dens m (cost β 3) 0 K) (Max.out m β) fun i => run k (y i)).bind l = ((Pr.pi fun i => run k (y i)).tilt fun x => (hist H).w 3 x).bind fun x => l ((hist H).out x) -/ exact Pr.map_bind _
      csimp [hist_out, this, Max.push, e, ext, Pr.map_tilt, Pr.map_map, Pr.tilt_add_const]
    out _ := rfl }

theorem Hom.ex_ext (k) (F : (Fin n → M) → _ → ℝ) (hF : Continuous fun p : _ × _ => F p.1 p.2 := by fun_prop) :
    (ex ((h.ext k).law n) fun z => F (fun i => (z i).1) fun i => (z i).2) =
      ex (S.law n) fun x => ex (cond m (cost β n) k k fun i => p (x i)) fun y => F x y := by
  have := h.cont.1
  --> this : Continuous[inst✝¹, _] p
  have e (x : Fin n → M) := Pr.pi_map (fun i => run k (p (x i))) fun i y => (x i, y)
  --> e : ∀ (x : Fin n → M), (Pr.pi fun i => (run k (p (x i))).map fun y => (x i, y)) = (Pr.pi fun i => run k (p (x i))).map fun x_1 i => (x i, x_1 i)
  rw [(h.fst k).law]
  --> ⊢ (ex ((S.law n).bind fun x => (Pr.pi fun i => (run k (p (x i))).map fun x_1 => (x i, x_1)).tilt ((h.ext k).w n)) …) = …
  exs [e, ext, Pr.map_tilt, add_comm (S.w _ _), Pr.tilt_add_const, cond]

end Ext

theorem Hom.ex_law {X} [TopologicalSpace X] [Sp X] {S : Sys M} {T : Sys X} {p l} (h : Hom S T p l) (f) (hf : Continuous f) :
    (ex (S.law n) fun x => f fun i => p (x i)) = ex (T.law n) f := by have := h.cont.1; /-> this : Continuous[inst✝³, inst✝¹] p -/ exs [← h.law_map]

def mart (m β : ℝ) (k : ℕ) (x : Fin 2 → Hist) : ℝ := ex (post m (edgeC β) k (x · k)) fun s => ind true (s 1)

@[fun_prop] theorem continuous_mart : Continuous (mart m β k) := by unfold mart; /-> ⊢ Continuous fun x => ex (post m (edgeC β) k fun x_1 => x x_1 k) fun s => ind true (s 1) -/ fun_prop

theorem ind_mem (σ s : Bool) : ind σ s ∈ Set.Icc 0 1 := by grind [ind]

theorem mart_mem (m β k x) : mart m β k x ∈ Set.Icc 0 1 := ⟨le_ex _ fun _ => (ind_mem ..).1, ex_le _ fun _ => (ind_mem ..).2⟩

structure Comb (γ : unitInterval) (N : ℕ) where
  M : Type
  [top : TopologicalSpace M]
  [sp : Sp M]
  S : Sys M
  p : M → Hist
  l : Hist → Pr M
  hom : Hom S (hist H) p l
  endo : S.Endo γ
  bound x : |S.w 2 x| ≤ (N + 1) * (2 * β)
  sigma : S.kl 4 - 2 * S.kl 2 ≤ (N + 1) * ε

attribute [instance] Comb.top Comb.sp

theorem exists_comb (hβ : 0 < β) {γ : unitInterval} (hγ : ε ≤ γ) (k : ι → ℕ) (hk : ∀ a, k a ≤ K) (s : Finset ι) :
    ∃ (C : Comb H γ #s) (r : ι → C.M → Hist), (∀ a, ∃ l, Hom C.S (hist H) (r a) l) ∧ Set.Pairwise s fun a b =>
      (ex (C.S.law 2) fun x => (mart m β 0 (r a ∘ x) - mart m β (k a) (C.p ∘ x)) * (mart m β 0 (r b ∘ x) - mart m β (k b) (C.p ∘ x))) = 0 := by
  have h1 := abs_dens_le H.m_pos H.m_lt (abs_edgeC_le hβ)
  --> h1 : ∀ (k : ℕ) (x : Fin 2 → Hist), |dens m (edgeC β) 0 k x| ≤ 2 * β
  induction s using cons_induction with
  --> ⊢ ∃ C r, … ∧ (↑∅).Pairwise …
  | empty => exact ⟨⟨_, _, _, _, .refl _, hist_endo H hγ, fun x => (h1 K x).trans (by simp), (sigma_le H le_rfl).trans (by simp)⟩,
      _, fun _ => ⟨_, .refl _⟩, by simp⟩
  | cons a s ha ih =>
    --> a : ι;  ha : a ∉ s
    --> ih : ∃ C r, (∀ (a : ι), ∃ l, Hom C.S (hist H) (r a) l) ∧ (↑s).Pairwise fun a b => (ex (C.S.law 2) fun x => (mart m β 0 (r a ∘ x) - mart m β (k a) (C.p ∘ x)) * (mart m β 0 (r b ∘ x) - mart m β (k b) (C.p ∘ x))) = 0
    --> ⊢ ∃ C r, (∀ (a_1 : ι), ∃ l, Hom C.S (hist H) (r a_1) l) ∧ (↑(cons a s ha)).Pairwise fun a_1 b => (ex (C.S.law 2) fun x => (mart m β 0 (r a_1 ∘ x) - mart m β (k a_1) (C.p ∘ x)) * …) = 0
    classical
    obtain ⟨⟨M, S, p, l, h, h2, h3, h4⟩, r, h5, h6⟩ := ih
    --> M : Type;  top✝ : TopologicalSpace M;  sp✝ : Sp M;  S : Sys M;  p : M → Hist;  l : Hist → Pr M
    --> h : Hom S (hist H) p l;  h2 : S.Endo γ;  h3 : ∀ (x : Fin 2 → M), |S.w 2 x| ≤ (↑(#s) + 1) * (2 * β)
    --> h4 : S.kl 4 - 2 * S.kl 2 ≤ (↑(#s) + 1) * ε
    --> r : ι → { M := M, top := top✝, sp := sp✝, S := S, p := p, l := l, hom := h, endo := h2, bound := h3, sigma := h4 }.M → Hist
    --> h5 : ∀ (a : ι), ∃ l_1, Hom { M := M, top := top✝, sp := sp✝, S := S, p := p, l := l, hom := h, endo := h2, bound := h3, sigma := h4 }.S (hist H) (r a) l_1
    dsimp only at r h5 h6
    --> r : ι → M → Hist;  h5 : ∀ (a : ι), ∃ l_1, Hom S (hist H) (r a) l_1
    --> h6 : (↑s).Pairwise fun a b => (ex (S.law 2) fun x => (mart m β 0 (r a ∘ x) - mart m β (k a) (p ∘ x)) * (mart m β 0 (r b ∘ x) - mart m β (k b) (p ∘ x))) = 0
    have c1 := h.cont.1
    --> c1 : Continuous[top✝, _] p
    have c2 (a) : Continuous (r a) := (h5 a).choose_spec.cont.1
    have k1 := h.fst (k a)
    --> k1 : Hom (h.ext (k a)) S (fun x => x.1) fun x => (run (k a) (p x)).map fun x_1 => (x, x_1)
    have k2 := h.snd (hk a)
    --> k2 : Hom (h.ext (k a)) (hist H) (fun x => x.2) fun y => ((run (k a) y).bind l).map fun x => (x, y)
    refine ⟨⟨_, _, _, _, k1.trans h, Sys.endo_prod k1 k2 h2 (hist_endo H hγ),
      fun x => (abs_add_le ..).trans ((add_le_add (h3 _) (h1 ..)).trans (by simp [add_mul, ha])), ?_⟩,
      update (fun b x => r b x.1) a (·.2), fun b => ?_, ?_⟩
    --> ⊢ (h.ext (k a)).kl 4 - 2 * (h.ext (k a)).kl 2 ≤ (↑(#(cons a s ha)) + 1) * ε
    · have e (n) : (h.ext (k a)).kl n = S.kl n + ex ((hist H).law n) (dens m (cost β n) 0 (k a)) :=
        (ex_add ..).trans congr($(k1.ex_law _ (S.c2 n)) + $(k2.ex_law _ (continuous_dens ..)))
      rw [e, e, card_cons]; push_cast; /-> ⊢ S.kl 4 + ex ((hist H).law 4) (dens m (cost β 4) 0 (k a)) - 2 * (S.kl 2 + ex ((hist H).law 2) (dens m (cost β 2) 0 (k a))) ≤ (↑(#s) + 1 + 1) * ε -/ linarith [sigma_le H (hk a)]
    --> b : ι
    --> ⊢ ∃ l_1, Hom { M := M × Hist, top := instTopologicalSpaceProd, sp := ⋯, S := h.ext (k a), p := fun x => p x.1, l := fun x => (l x).bind fun x => (run (k a) (p x)).map fun x_1 => (x, x_1), hom := ⋯, endo := ⋯, bound := ⋯, sigma := ⋯ }.S (hist H) (update (fun b x => r b x.1) a (fun x => x.2) b) l_1
    · rw [update_apply]; split_ifs
      --> h✝ : b = a  ⊢ ∃ l_1, Hom … (hist H) (fun x => x.2) l_1
      exacts [⟨_, k2⟩, ⟨_, k1.trans (h5 b).choose_spec⟩]
    have e (b) (hb : b ∈ s) : b ≠ a := ne_of_mem_of_not_mem hb ha
    rw [coe_cons]
    refine .insert (fun b hb c hc k => ?_) fun b hb _ => ?_
    --> hk : ∀ (a : ι), k✝ a ≤ K
    --> h6 : (↑s).Pairwise fun a b => (ex (S.law 2) fun x => (mart m β 0 (r a ∘ x) - mart m β (k✝ a) (p ∘ x)) * (mart m β 0 (r b ∘ x) - mart m β (k✝ b) (p ∘ x))) = 0
    --> k1 : Hom (h.ext (k✝ a)) S (fun x => x.1) fun x => (run (k✝ a) (p x)).map fun x_1 => (x, x_1)
    --> k2 : Hom (h.ext (k✝ a)) (hist H) (fun x => x.2) fun y => ((run (k✝ a) y).bind l).map fun x => (x, y)
    --> b : ι;  hb : b ∈ ↑s;  c : ι;  hc : c ∈ ↑s;  k : b ≠ c  ⊢ (long)
    · simp only [update_of_ne (e b hb), update_of_ne (e c hc)]
      --> ⊢ (ex ((h.ext (k✝ a)).law 2) fun x => (mart m β 0 ((fun x => r b x.1) ∘ x) - mart m β (k✝ b) ((fun x => p x.1) ∘ x)) * (mart m β 0 ((fun x => r c x.1) ∘ x) - mart m β (k✝ c) ((fun x => p x.1) ∘ x))) = 0
      exact .trans rfl ((k1.ex_law _ (by fun_prop)).trans (h6 hb hc k))
    --> b : ι;  hb : b ∈ ↑s;  x✝ : a ≠ b  ⊢ (long)
    simp only [update_of_ne (e b hb), update_self, mul_comm (_ - mart m β (k b) _), and_self]
    --> ⊢ (ex ((h.ext (k a)).law 2) fun x => (mart m β 0 ((fun x => x.2) ∘ x) - mart m β (k a) ((fun x => p x.1) ∘ x)) * (mart m β 0 ((fun x => r b x.1) ∘ x) - mart m β (k b) ((fun x => p x.1) ∘ x))) = 0
    refine (h.ex_ext _ fun x y => (mart m β 0 y - mart m β (k a) (p ∘ x)) * (mart m β 0 (r b ∘ x) - mart m β (k b) (p ∘ x))).trans ?_
    --> ⊢ (ex (S.law 2) fun x => ex (cond m (cost β 2) (k a) (k a) fun i => p (x i)) fun y => (mart m β 0 y - mart m β (k a) (p ∘ x)) * (mart m β 0 (r b ∘ x) - mart m β (k b) (p ∘ x))) = 0
    simp [mart, cost, cond_post]

section Near
variable {μ : Pr M}

theorem near_sq {f : M → ℝ} (hτ : 0 < τ) (h : ex μ (f · ^ 2) < τ ^ 2) (hf : Continuous f := by fun_prop) :
    ∀ᶠ z in near μ, ∀ C, |∑ v ∈ C, f (z.2 v)| ≤ τ * z.1 := (near_le h).mono fun z h C => abs_le_of_sq_le_sq (by
  --> ⊢ (∑ v ∈ C, f (z.snd v)) ^ 2 ≤ (τ * ↑z.fst) ^ 2
  grw [sq_sum_le_card_mul_sum_sq, card_le_univ, sum_le_univ_sum_of_nonneg fun _ => sq_nonneg _, h, Fintype.card_fin]
  --> ⊢ ↑z.fst * (τ ^ 2 * ↑z.fst) ≤ (τ * ↑z.fst) ^ 2
  exact le_of_eq (by ring)) (by positivity)

theorem near_bessel (f : ι → M → ℝ) (hτ : 0 < τ) (h : 1 < Fintype.card ι * τ ^ 2) (h1 : ∀ a x, |f a x| ≤ 1)
    (h2 : Pairwise fun a b => (ex μ fun x => f a x * f b x) = 0) (hf : ∀ a, Continuous (f a) := by fun_prop) :
    ∀ᶠ z in near μ, ∀ C, ∃ a, |∑ v ∈ C, f a (z.2 v)| ≤ τ * z.1 := by
  have h0 := pos_of_mul_pos_left (one_pos.trans h) (sq_nonneg _)
  --> h0 : 0 < ↑(Fintype.card ι)
  have k (s : ι → SignType) : (ex μ fun x => (∑ a, s a * f a x) ^ 2) < (Fintype.card ι * τ) ^ 2 := by
    lin [sq, sum_mul_sum, mul_mul_mul_comm _ (f _ _)]
    --> ⊢ (∑ x, ∑ x_1, ↑(s x) * ↑(s x_1) * ex μ fun x_2 => f x x_2 * f x_1 x_2) < ↑(Fintype.card ι) * τ * (↑(Fintype.card ι) * τ)
    refine (sum_le_card_nsmul _ _ 1 fun a _ => ?_).trans_lt (by simp; /-> ⊢ ↑(Fintype.card ι) < ↑(Fintype.card ι) * τ * (↑(Fintype.card ι) * τ) -/ nlinarith)
    --> a : ι;  x✝ : a ∈ univ  ⊢ (∑ x, ↑(s a) * ↑(s x) * ex μ fun x_1 => f a x_1 * f x x_1) ≤ 1
    rw [Fintype.sum_eq_single a fun b e => by simp [h2 e.symm]]
    --> ⊢ (↑(s a) * ↑(s a) * ex μ fun x => f a x * f a x) ≤ 1
    exact mul_le_one₀ (by cases s a <;> simp) (le_ex _ fun _ => mul_self_nonneg _) (ex_le _ fun x => abs_le_one_iff_mul_self_le_one.1 (h1 a x))
  filter_upwards [eventually_all.2 fun s => near_sq (by positivity) (k s)] with z hz C
  --> z : (n : ℕ) × (Fin n → M)
  --> hz : ∀ (i : ι → SignType) (C : Finset (Fin z.fst)), |∑ v ∈ C, ∑ a, ↑(i a) * f a (z.snd v)| ≤ ↑(Fintype.card ι) * τ * ↑z.fst
  --> C : Finset (Fin z.fst)
  refine (exists_le_of_sum_le (s := univ) (card_pos.1 (mod_cast h0)) ?_).imp fun _ h => h.2
  --> ⊢ ∑ i, |∑ v ∈ C, f i (z.snd v)| ≤ ∑ i, τ * ↑z.fst
  simpa [sum_comm (s := C), ← mul_sum, mul_assoc] using le_of_abs_le (hz (fun a => SignType.sign (∑ v ∈ C, f a (z.2 v))) C)

end Near

theorem exists_step {f : ℕ → ℝ} (hτ : 0 ≤ τ) (h : ∀ k < K, |f k - f (k + 1)| ≤ τ) {x y} (hy : |f K - y| ≤ τ)
    (hx : x ∈ Set.uIcc (f 0) y) : ∃ k ≤ K, |f k - x| ≤ τ := by
  induction K generalizing y with
  --> h : ∀ k < 0, |f k - f (k + 1)| ≤ τ;  hy : |f 0 - y| ≤ τ  ⊢ ∃ k ≤ 0, |f k - x| ≤ τ
  | zero => exact ⟨0, by grind [Set.mem_uIcc]⟩
  | succ K ih =>
    --> ih : (∀ k < K, |f k - f (k + 1)| ≤ τ) → ∀ {y : ℝ}, |f K - y| ≤ τ → x ∈ Set.uIcc (f 0) y → ∃ k ≤ K, |f k - x| ≤ τ
    --> h : ∀ k < K + 1, |f k - f (k + 1)| ≤ τ;  hy : |f (K + 1) - y| ≤ τ  ⊢ ∃ k ≤ K + 1, |f k - x| ≤ τ
    by_cases k : x ∈ Set.uIcc (f 0) (f (K + 1))
    --> k : x ∈ Set.uIcc (f 0) (f (K + 1))
    · exact (ih (fun k hk => h k (by omega)) (h K (by omega)) k).imp fun _ => .imp_left (by omega)
    --> k : x ∉ Set.uIcc (f 0) (f (K + 1))
    · exact ⟨_, le_rfl, by clear h ih; /-> ⊢ |f (K + 1) - x| ≤ τ -/ grind [Set.mem_uIcc]⟩

theorem mart_top : (ex ((hist H).law 2) fun x => (mart m β K x - 1 / 2) ^ 2) = 0 := by
  refine (ex_cond m (edgeC β) K K _ fun ξ => (ex (post m (edgeC β) K ξ) (ind true <| · 1) - 1 / 2) ^ 2).trans ?_
  --> ⊢ ((ex (post m (edgeC β) K fun x => update para K ν K) fun x => ind true (x 1)) - 1 / 2) ^ 2 = 0
  have : Continuous not := continuous_of_discreteTopology
  have e (s) : ind true (!s) = 1 - ind true s := by cases s <;> simp [ind]
  have h := congr(ex (post m (edgeC β) K fun _ => $H.symm) (ind true <| · 1))
  --> h : (ex (post m (edgeC β) K fun x => flipP ν) fun x => ind true (x 1)) = ex (post m (edgeC β) K fun x => ν) fun x => ind true (x 1)
  exs [post, flipP, pi_map', Pr.map_tilt, tval_map, edgeC_not, tpost_flip m _ (edgeC_not β), e, ex_sub, update_self] at h ⊢
  --> h : (1 - ex ((Pr.pi fun i => ν).tilt fun x => tval m (fun s => edgeC β s) K x) fun x => ex (tpost m (edgeC β) K x) fun x => ind true (x 1)) = ex ((Pr.pi fun x => ν).tilt (tval m (edgeC β) K)) fun x => ex (tpost m (edgeC β) K x) fun x => ind true (x 1)
  --> ⊢ ((ex ((Pr.pi fun x => ν).tilt (tval m (edgeC β) K)) fun x => ex (tpost m (edgeC β) K x) fun x => ind true (x 1)) - 1 / 2) ^ 2 = 0
  exact sq_eq_zero_iff.2 (by linarith)

theorem exists_net (hτ : 0 < τ) (hN : 1 < N * τ ^ 2) : ∃ k : Fin (N + 1) → Fin (K + 1), ∀ j : Fin (K + 1), ∃ i,
    (ex ((hist H).law 2) fun x => (mart m β (k i) x - mart m β j x) ^ 2) < τ ^ 2 := by
  let q := overlap m (edgeC β) ν (ind true <| · 1)
  have q0 (k) : 0 ≤ N * q k := mul_nonneg N.cast_nonneg (le_ex _ fun _ => mul_self_nonneg _)
  have q1 (k) : q k ≤ 1 := ex_le _ fun x => (unitInterval.mul_mem (mart_mem m β k x) (mart_mem m β k x)).2
  let f (k : Fin (K + 1)) : Fin (N + 1) := ⟨⌊N * q k⌋₊, by grw [q1]; /-> k : Fin (K + 1)  ⊢ ⌊↑N * 1⌋₊ < N + 1 -/ simp⟩
  refine ⟨invFun f, fun j => ⟨f j, ?_⟩⟩
  --> j : Fin (K + 1)
  --> ⊢ (ex ((hist H).law 2) fun x => (mart m β (↑(invFun f (f j))) x - mart m β (↑j) x) ^ 2) < τ ^ 2
  have h := invFun_eq (f := f) ⟨j, rfl⟩
  --> h : f (invFun f (f j)) = f j
  generalize invFun f (f j) = k at h
  --> k : Fin (K + 1);  h : f k = f j
  --> ⊢ (ex ((hist H).law 2) fun x => (mart m β (↑k) x - mart m β (↑j) x) ^ 2) < τ ^ 2
  wlog hk : k ≤ j generalizing j k
  --> this : ∀ (j k : Fin (K + 1)), f k = f j → k ≤ j → (ex ((hist H).law 2) fun x => (mart m β (↑k) x - mart m β (↑j) x) ^ 2) < τ ^ 2
  --> hk : ¬k ≤ j
  · simpa only [sub_sq_comm] using this k j h.symm (by omega)
  --> hk : k ≤ j
  refine (overlap_sub (c := edgeC β) ν _ hk j.is_le).trans_lt (lt_of_mul_lt_mul_left ?_ N.cast_nonneg)
  --> ⊢ ↑N * (overlap m (edgeC β) ν (fun s => ind true (s 1)) ↑k - overlap m (edgeC β) ν (fun s => ind true (s 1)) ↑j) < ↑N * τ ^ 2
  have := Fin.mk.inj h ▸ Nat.lt_floor_add_one (N * q k)
  --> this : ↑N * q ↑k < ↑⌊↑N * q ↑j⌋₊ + 1
  linarith [Nat.floor_le (q0 j)]

theorem exists_dense (hβ : 0 < β) {γ : unitInterval} (hγ : ε ≤ γ) (hτ : 0 < τ) (hN : 1 < N * τ ^ 2)
    (h : ∀ k < K, overlap m (edgeC β) ν (ind true <| · 1) k - overlap m (edgeC β) ν (ind true <| · 1) (k + 1) < τ ^ 2) :
    ∃ (C : Comb H γ (Fintype.card (Fin (N + 1) × Fin N))) (r : Option (Fin (N + 1) × Fin N) → C.M → Hist),
      (∀ a, ∃ l, Hom C.S (hist H) (r a) l) ∧ ∀ᶠ z in near (C.S.law 2), ∀ U,
      ∀ x ∈ Set.uIcc (∑ v ∈ U, mart m β 0 (r none ∘ z.2 v)) (#U / 2), ∃ a, |∑ v ∈ U, mart m β 0 (r a ∘ z.2 v) - x| ≤ 3 * τ * z.1 := by
  obtain ⟨k, hk⟩ := exists_net H hτ hN
  --> k : Fin (N + 1) → Fin (K + 1)
  --> hk : ∀ (j : Fin (K + 1)), ∃ i, (ex ((hist H).law 2) fun x => (mart m β (↑(k i)) x - mart m β (↑j) x) ^ 2) < τ ^ 2
  choose i hi using hk
  --> i : Fin (K + 1) → Fin (N + 1)
  --> hi : ∀ (j : Fin (K + 1)), (ex ((hist H).law 2) fun x => (mart m β (↑(k (i j))) x - mart m β (↑j) x) ^ 2) < τ ^ 2
  obtain ⟨C, r, h1, h2⟩ := exists_comb H hβ hγ (fun a : _ × Fin N => k a.1) (fun _ => Fin.is_le _) univ
  --> C : Comb H γ #univ;  r : Fin (N + 1) × Fin N → C.M → Hist
  --> h1 : ∀ (a : Fin (N + 1) × Fin N), ∃ l, Hom C.S (hist H) (r a) l
  --> h2 : (↑univ).Pairwise fun a b => (ex (C.S.law 2) fun x => (mart m β 0 (r a ∘ x) - mart m β (↑(k a.1)) (C.p ∘ x)) * (mart m β 0 (r b ∘ x) - mart m β (↑(k b.1)) (C.p ∘ x))) = 0
  have c1 := C.hom.cont.1
  --> c1 : Continuous C.p
  have c2 (a) : Continuous (r a) := (h1 a).choose_spec.cont.1
  refine ⟨C, (·.elim C.p r), Option.forall.2 ⟨⟨_, C.hom⟩, h1⟩, ?_⟩
  --> ⊢ ∀ᶠ (z : (n : ℕ) × (Fin n → Fin 2 → C.M)) in near (C.S.law 2), ∀ (U : Finset (Fin z.fst)), ∀ x ∈ Set.uIcc (∑ v ∈ U, mart m β 0 ((fun x => x.elim C.p r) none ∘ z.snd v)) (↑(#U) / 2), ∃ a, |∑ v ∈ U, mart m β 0 ((fun x => x.elim C.p r) a ∘ z.snd v) - x| ≤ 3 * τ * ↑z.fst
  filter_upwards [near_map C.hom.law_map ((eventually_all.2 fun j => near_sq hτ (hi j)).and
    ((near_sq hτ ((mart_top H).trans_lt (by positivity))).and ((Set.finite_Iio K).eventually_all.2 fun j hj =>
      near_sq (f := fun x => mart m β j x - mart m β (j + 1) x) hτ ((overlap_sub ν _ j.le_succ hj).trans_lt (h j hj))))),
    eventually_all.2 fun i => near_bessel (fun j x => mart m β 0 (r (i, j) ∘ x) - mart m β (k i) (C.p ∘ x)) hτ (by simpa)
      (fun _ _ => Real.dist_le_of_mem_Icc_01 (mart_mem ..) (mart_mem ..)) fun a b e => h2 (mem_univ (i, a)) (mem_univ (i, b)) (by simpa)]
  rintro z ⟨k1, k2, k3⟩ k4 U x hx
  --> z : (n : ℕ) × (Fin n → Fin 2 → C.M)
  --> k1 : ∀ (i_1 : Fin (K + 1)) (C_1 : Finset (Fin z.fst)), |∑ v ∈ C_1, ((mart m β ↑(k (i i_1)) fun i => C.p (z.snd v i)) - mart m β ↑i_1 fun i => C.p (z.snd v i))| ≤ τ * ↑z.fst
  --> k2 : ∀ (C_1 : Finset (Fin z.fst)), |∑ v ∈ C_1, ((mart m β K fun i => C.p (z.snd v i)) - 1 / 2)| ≤ τ * ↑z.fst
  --> k3 : ∀ i ∈ Set.Iio K, ∀ (C_1 : Finset (Fin z.fst)), |∑ v ∈ C_1, ((mart m β i fun i => C.p (z.snd v i)) - mart m β (i + 1) fun i => C.p (z.snd v i))| ≤ τ * ↑z.fst
  --> k4 : ∀ (i : Fin (N + 1)) (C_1 : Finset (Fin z.fst)), ∃ a, |∑ v ∈ C_1, (mart m β 0 (r (i, a) ∘ z.snd v) - mart m β (↑(k i)) (C.p ∘ z.snd v))| ≤ τ * ↑z.fst
  --> U : Finset (Fin z.fst);  x : ℝ
  --> hx : x ∈ Set.uIcc (∑ v ∈ U, mart m β 0 (none.elim C.p r ∘ z.snd v)) (↑(#U) / 2)
  --> ⊢ ∃ a, |∑ v ∈ U, mart m β 0 (a.elim C.p r ∘ z.snd v) - x| ≤ 3 * τ * ↑z.fst
  simp only [sum_sub_distrib] at k1 k2 k3 k4
  --> k1 : ∀ (i_1 : Fin (K + 1)) (C_1 : Finset (Fin z.fst)), |(∑ x ∈ C_1, mart m β ↑(k (i i_1)) fun i => C.p (z.snd x i)) - ∑ x ∈ C_1, mart m β ↑i_1 fun i => C.p (z.snd x i)| ≤ τ * ↑z.fst
  --> k2 : ∀ (C_1 : Finset (Fin z.fst)), |(∑ x ∈ C_1, mart m β K fun i => C.p (z.snd x i)) - ∑ x ∈ C_1, 1 / 2| ≤ τ * ↑z.fst
  --> k3 : ∀ i ∈ Set.Iio K, ∀ (C_1 : Finset (Fin z.fst)), |(∑ x ∈ C_1, mart m β i fun i => C.p (z.snd x i)) - ∑ x ∈ C_1, mart m β (i + 1) fun i => C.p (z.snd x i)| ≤ τ * ↑z.fst
  --> k4 : ∀ (i : Fin (N + 1)) (C_1 : Finset (Fin z.fst)), ∃ a, |∑ x ∈ C_1, mart m β 0 (r (i, a) ∘ z.snd x) - ∑ x ∈ C_1, mart m β (↑(k i)) (C.p ∘ z.snd x)| ≤ τ * ↑z.fst
  obtain ⟨j, hj, k5⟩ := exists_step (f := fun j => ∑ v ∈ U, mart m β j (C.p ∘ z.2 v)) (by positivity) (k3 · · U) (k2 U) (x := x)
    (by simpa [div_eq_mul_inv] using hx)
  --> j : ℕ;  hj : j ≤ K;  k5 : |∑ v ∈ U, mart m β j (C.p ∘ z.snd v) - x| ≤ τ * ↑z.fst
  lift j to Fin (K + 1) using by omega
  --> j : Fin (K + 1);  hj : ↑j ≤ K;  k5 : |∑ v ∈ U, mart m β (↑j) (C.p ∘ z.snd v) - x| ≤ τ * ↑z.fst
  obtain ⟨a, ha⟩ := k4 (i j) U
  --> a : Fin N
  --> ha : |∑ x ∈ U, mart m β 0 (r (i j, a) ∘ z.snd x) - ∑ x ∈ U, mart m β (↑(k (i j))) (C.p ∘ z.snd x)| ≤ τ * ↑z.fst
  replace k1 := k1 j U
  --> k1 : |(∑ x ∈ U, mart m β ↑(k (i j)) fun i => C.p (z.snd x i)) - ∑ x ∈ U, mart m β ↑j fun i => C.p (z.snd x i)| ≤ τ * ↑z.fst
  simp only [abs_le, comp_def] at k1 k5 ha ⊢
  --> k1 : (-(τ * ↑z.fst) ≤ …) ∧ ((∑ x ∈ U, mart m β ↑(k (i j)) fun i => C.p (z.snd x i)) - ∑ x ∈ U, mart m β ↑j fun i => C.p (z.snd x i)) ≤ τ * ↑z.fst
  --> k5 : -(τ * ↑z.fst) ≤ (∑ x ∈ U, mart m β ↑j fun x_1 => C.p (z.snd x x_1)) - x ∧ (∑ x ∈ U, mart m β ↑j fun x_1 => C.p (z.snd x x_1)) - x ≤ τ * ↑z.fst
  --> ha : (-(τ * ↑z.fst) ≤ (∑ x ∈ U, mart m β 0 fun x_1 => r (i j, a) (z.snd x x_1)) - ∑ x ∈ U, mart m β ↑(k (i j)) fun x_1 => C.p (z.snd x x_1)) ∧ ((∑ x ∈ U, mart m β 0 fun x_1 => r (i j, a) (z.snd x x_1)) - ∑ x ∈ U, mart m β ↑(k (i j)) fun x_1 => C.p (z.snd x x_1)) ≤ τ * ↑z.fst
  --> ⊢ ∃ a, -(3 * τ * ↑z.fst) ≤ (∑ x ∈ U, mart m β 0 fun x_1 => a.elim C.p r (z.snd x x_1)) - x ∧ (∑ x ∈ U, mart m β 0 fun x_1 => a.elim C.p r (z.snd x x_1)) - x ≤ 3 * τ * ↑z.fst
  exact ⟨some (i j, a), by dsimp; linarith, by dsimp; /-> ⊢ (∑ x ∈ U, mart m β 0 fun x_1 => r (i j, a) (z.snd x x_1)) - x ≤ 3 * τ * ↑z.fst -/ linarith⟩

end
end CS.Plant

end

section -- Up.A.Gap


/-! An overlap gap keeps a family of sets out of every odd Lipschitz function of fair bits.
No graph appears here. -/

namespace CS.PartA
open Finset Filter
open scoped BigOperators

variable {n : ℕ}

/-! ### Concentration on the cube -/

theorem expect_cons (f : (Fin (n + 1) → Bool) → ℝ) :
    𝔼 s, f s = (𝔼 s : Fin n → Bool, f (Fin.cons true s) + 𝔼 s : Fin n → Bool, f (Fin.cons false s)) / 2 := by
  rw [← Fintype.expect_equiv (Fin.consEquiv fun _ => Bool) (fun p => f (Fin.cons p.1 p.2)) f fun _ => rfl,
    ← univ_product_univ, expect_product, Fintype.expect_eq_sum_div_card]
  --> ⊢ (∑ i, 𝔼 j, f (Fin.cons (i, j).1 (i, j).2)) / ↑(Fintype.card Bool) = …
  simp

theorem expect_exp_le {c : ℝ} (f : (Fin n → Bool) → ℝ) (hf : ∀ s i x, f (Function.update s i x) ≤ f s + c) :
    𝔼 s, Real.exp (f s) ≤ Real.exp (𝔼 s, f s + n * c ^ 2) := by
  induction n with
  --> f : (Fin 0 → Bool) → ℝ
  --> hf : ∀ (s : Fin 0 → Bool) (i : Fin 0) (x : Bool), f (Function.update s i x) ≤ f s + c
  --> ⊢ 𝔼 s, Real.exp (f s) ≤ Real.exp (𝔼 s, f s + ↑0 * c ^ 2)
  | zero => simp
  | succ n ih =>
    --> ih : ∀ (f : (Fin n → Bool) → ℝ), (∀ (s : Fin n → Bool) (i : Fin n) (x : Bool), f (Function.update s i x) ≤ f s + c) → 𝔼 s, Real.exp (f s) ≤ Real.exp (𝔼 s, f s + ↑n * c ^ 2)
    --> f : (Fin (n + 1) → Bool) → ℝ
    --> hf : ∀ (s : Fin (n + 1) → Bool) (i : Fin (n + 1)) (x : Bool), f (Function.update s i x) ≤ f s + c
    --> ⊢ 𝔼 s, Real.exp (f s) ≤ Real.exp (𝔼 s, f s + ↑(n + 1) * c ^ 2)
    have h1 (b : Bool) := ih (fun s => f (Fin.cons b s)) fun s i x => by
      --> b : Bool;  s : Fin n → Bool;  i : Fin n;  x : Bool
      --> ⊢ f (Fin.cons b (Function.update s i x)) ≤ f (Fin.cons b s) + c
      simpa only [Fin.cons_update] using hf _ _ _
    --> h1 : ∀ (b : Bool), 𝔼 s, Real.exp (f (Fin.cons b s)) ≤ Real.exp (𝔼 s, f (Fin.cons b s) + ↑n * c ^ 2)
    have h2 (a b : Bool) : 𝔼 s : Fin n → Bool, f (Fin.cons a s) ≤ 𝔼 s : Fin n → Bool, (f (Fin.cons b s) + c) :=
      expect_le_expect fun s _ => by simpa only [Fin.update_cons_zero] using hf (Fin.cons b s) 0 a
    simp only [expect_add_distrib, Fintype.expect_const] at h2
    --> h2 : ∀ (a b : Bool), 𝔼 s, f (Fin.cons a s) ≤ 𝔼 i, f (Fin.cons b i) + c
    grw [expect_cons, expect_cons, h1, h1]
    --> ⊢ (Real.exp (𝔼 s, f (Fin.cons true s) + ↑n * c ^ 2) + Real.exp (𝔼 s, f (Fin.cons false s) + ↑n * c ^ 2)) / 2 ≤ Real.exp ((𝔼 s, f (Fin.cons true s) + 𝔼 s, f (Fin.cons false s)) / 2 + ↑(n + 1) * c ^ 2)
    have h3 := h2 true false
    --> h3 : 𝔼 s, f (Fin.cons true s) ≤ 𝔼 i, f (Fin.cons false i) + c
    have h4 := h2 false true
    --> h4 : 𝔼 s, f (Fin.cons false s) ≤ 𝔼 i, f (Fin.cons true i) + c
    generalize 𝔼 s : Fin n → Bool, f (Fin.cons true s) = a at h3 h4 ⊢
    --> a : ℝ;  h3 : a ≤ 𝔼 i, f (Fin.cons false i) + c;  h4 : 𝔼 s, f (Fin.cons false s) ≤ a + c
    --> ⊢ (Real.exp (a + ↑n * c ^ 2) + …) / 2 ≤ Real.exp ((a + 𝔼 s, f (Fin.cons false s)) / 2 + ↑(n + 1) * c ^ 2)
    generalize 𝔼 s : Fin n → Bool, f (Fin.cons false s) = b at h3 h4 ⊢
    --> b : ℝ;  h3 : a ≤ b + c;  h4 : b ≤ a + c
    --> ⊢ (Real.exp (a + ↑n * c ^ 2) + Real.exp (b + ↑n * c ^ 2)) / 2 ≤ Real.exp ((a + b) / 2 + ↑(n + 1) * c ^ 2)
    calc _ = Real.cosh ((a - b) / 2) * Real.exp ((a + b) / 2 + n * c ^ 2) := by
          rw [Real.cosh_eq, div_mul_eq_mul_div, add_mul, ← Real.exp_add, ← Real.exp_add]
          --> ⊢ … = (Real.exp ((a - b) / 2 + ((a + b) / 2 + ↑n * c ^ 2)) + Real.exp (-((a - b) / 2) + ((a + b) / 2 + ↑n * c ^ 2))) / 2
          congr 3 <;> ring
      _ ≤ _ := by
          grw [Real.cosh_le_exp_half_sq, ← Real.exp_add, Real.exp_le_exp]
          --> ⊢ ((a - b) / 2) ^ 2 / 2 + ((a + b) / 2 + ↑n * c ^ 2) ≤ (a + b) / 2 + ↑(n + 1) * c ^ 2
          push_cast
          --> ⊢ ((a - b) / 2) ^ 2 / 2 + ((a + b) / 2 + ↑n * c ^ 2) ≤ (a + b) / 2 + (↑n + 1) * c ^ 2
          nlinarith

theorem tail (c : ℝ) {δ ε : ℝ} (hδ : 0 < δ) (hε : 0 < ε) :
    ∀ᶠ n : ℕ in atTop, ∀ f : (Fin n → Bool) → ℝ, (∀ s i x, f (Function.update s i x) ≤ f s + c) →
      𝔼 s, f s ≤ δ * n → (n + 1) * 𝔼 s, (if f s ≤ 2 * δ * n then 0 else 1 : ℝ) ≤ ε := by
  obtain ⟨l, hl, hl'⟩ := exists_pos_mul_lt hδ (c ^ 2)
  --> l : ℝ;  hl : 0 < l;  hl' : c ^ 2 * l < δ
  set r := Real.exp (l * (c ^ 2 * l - δ)) with hr
  have h0 : 0 ≤ r := by positivity
  have h1 : r < 1 := Real.exp_lt_one_iff.2 (by nlinarith)
  have h2 := (tendsto_self_mul_const_pow_of_lt_one h0 h1).add (tendsto_pow_atTop_nhds_zero_of_lt_one h0 h1)
  --> h2 : Tendsto (fun x => ↑x * r ^ x + r ^ x) atTop (nhds (0 + 0))
  rw [add_zero] at h2
  --> h2 : Tendsto (fun x => ↑x * r ^ x + r ^ x) atTop (nhds 0)
  filter_upwards [h2.eventually_le_const hε] with n hn f hf hm
  --> n : ℕ;  hn : ↑n * r ^ n + r ^ n ≤ ε;  f : (Fin n → Bool) → ℝ
  --> hf : ∀ (s : Fin n → Bool) (i : Fin n) (x : Bool), f (Function.update s i x) ≤ f s + c
  --> hm : 𝔼 s, f s ≤ δ * ↑n
  refine le_trans ?_ hn
  --> ⊢ ((↑n + 1) * 𝔼 s, if f s ≤ 2 * δ * ↑n then 0 else 1) ≤ ↑n * r ^ n + r ^ n
  rw [← add_one_mul]
  --> ⊢ ((↑n + 1) * 𝔼 s, if f s ≤ 2 * δ * ↑n then 0 else 1) ≤ (↑n + 1) * r ^ n
  gcongr
  --> ⊢ (𝔼 s, if f s ≤ 2 * δ * ↑n then 0 else 1) ≤ r ^ n
  calc _ ≤ 𝔼 s, Real.exp (l * (f s - 2 * δ * n)) := expect_le_expect fun s _ => by
          --> s : Fin n → Bool;  x✝ : s ∈ univ
          --> ⊢ (if f s ≤ 2 * δ * ↑n then 0 else 1) ≤ Real.exp (l * (f s - 2 * δ * ↑n))
          split_ifs
          --> h✝ : f s ≤ 2 * δ * ↑n  ⊢ 0 ≤ Real.exp (l * (f s - 2 * δ * ↑n))
          · positivity
          --> h✝ : ¬f s ≤ 2 * δ * ↑n  ⊢ 1 ≤ Real.exp (l * (f s - 2 * δ * ↑n))
          · exact Real.one_le_exp (by nlinarith)
    _ ≤ _ := expect_exp_le (c := l * c) _ fun s i x => by nlinarith [hf s i x]
    _ ≤ _ := by
        grw [hr, ← Real.exp_nat_mul, Real.exp_le_exp, ← mul_expect, expect_sub_distrib, hm,
          Fintype.expect_const]
        --> ⊢ l * (δ * ↑n - 2 * δ * ↑n) + ↑n * (l * c) ^ 2 ≤ ↑n * (l * (c ^ 2 * l - δ))
        exact le_of_eq (by ring)

/-! ### The regularised largest union of members inside a set -/

variable (F : Finset (Fin n) → Prop)

/-- `C` is a union of members of `F`. -/
def Un (C : Finset (Fin n)) : Prop := ∀ v ∈ C, ∃ D, F D ∧ v ∈ D ∧ D ⊆ C

/-- Members of `F` are disjoint or overlap in more than `m` points. -/
def Gap (m : ℝ) : Prop := ∀ C D, F C → F D → #(C ∩ D) ≤ m → C ∩ D = ∅

def gain (l : ℝ) (B C : Finset (Fin n)) : ℝ := #C - l * #(C \ B)

theorem exists_best (l : ℝ) (B : Finset (Fin n)) : ∃ C, Un F C ∧ ∀ D, Un F D → gain l B D ≤ gain l B C :=
  Set.exists_max_image {C | Un F C} (gain l B) (Set.toFinite _) ⟨∅, by simp [Un]⟩

noncomputable def best (l : ℝ) (B : Finset (Fin n)) : Finset (Fin n) := (exists_best F l B).choose

noncomputable def psi (l : ℝ) (B : Finset (Fin n)) : ℝ := gain l B (best F l B)



theorem le_psi (l : ℝ) (B : Finset (Fin n)) {D : Finset (Fin n)} (h : Un F D) : gain l B D ≤ psi F l B :=
  (exists_best F l B).choose_spec.2 D h

theorem psi_nonneg (l : ℝ) (B : Finset (Fin n)) : 0 ≤ psi F l B := by
  simpa [gain] using le_psi F l B (D := ∅) (by simp [Un])

theorem psi_le (B : Finset (Fin n)) : psi F 1 B ≤ n :=
  (sub_le_self _ (by positivity)).trans (by simpa using card_le_univ (best F 1 B))







variable {F}

theorem Gap.un {m : ℝ} (h : Gap F m) {C D : Finset (Fin n)} (hC : Un F C) (hD : F D)
    (hm : #(C ∩ D) ≤ m) : C ∩ D = ∅ := by
  refine eq_empty_of_forall_notMem fun v hv => ?_
  --> v : Fin n;  hv : v ∈ C ∩ D  ⊢ False
  obtain ⟨E, h1, h2, h3⟩ := hC v (mem_inter.1 hv).1
  --> E : Finset (Fin n);  h1 : F E;  h2 : v ∈ E;  h3 : E ⊆ C
  have := h E D h1 hD (by grw [h3, hm])
  --> this : E ∩ D = ∅
  exact notMem_empty v (this ▸ mem_inter.2 ⟨h2, (mem_inter.1 hv).2⟩)





end CS.PartA

end

section -- Common.Random


/-! Facts on two random permutations. Owner: helper1.
One random variable `Rnd.Phi`, of mean at most 2, controls all small dense sets. -/

namespace CS
open Problem Finset
open scoped BigOperators

variable {n : ℕ}









namespace Rnd

/-! ### Degrees and edges -/

theorem degIn_mono (G : RegularGraph n) {A B : Finset (Fin n)} (h : A ⊆ B) (v : Fin n) :
    degIn G A v ≤ degIn G B v :=
  sum_le_sum fun a _ => by grind

@[simp] theorem degIn_empty (G : RegularGraph n) (v : Fin n) : degIn G ∅ v = 0 := by simp [degIn]

@[simp] theorem degIn_univ (G : RegularGraph n) (v : Fin n) : degIn G univ v = 4 := by simp [degIn]

theorem degIn_le_four (G : RegularGraph n) (A : Finset (Fin n)) (v : Fin n) : degIn G A v ≤ 4 := by
  simpa using degIn_mono G (subset_univ A) v

theorem degIn_union_inter (G : RegularGraph n) (A B : Finset (Fin n)) (v : Fin n) :
    degIn G (A ∪ B) v + degIn G (A ∩ B) v = degIn G A v + degIn G B v := by
  simp only [degIn, ← sum_add_distrib]
  --> ⊢ ∑ x, ((if neighbour G v x ∈ A ∪ B then 1 else 0) + if neighbour G v x ∈ A ∩ B then 1 else 0) = ∑ x, ((if neighbour G v x ∈ A then 1 else 0) + if neighbour G v x ∈ B then 1 else 0)
  exact sum_congr rfl fun a _ => by grind

theorem degIn_compl (G : RegularGraph n) (A : Finset (Fin n)) (v : Fin n) :
    degIn G A v + degIn G Aᶜ v = 4 := by
  simpa using (degIn_union_inter G A Aᶜ v).symm

theorem degIn_insert (G : RegularGraph n) {A : Finset (Fin n)} {u : Fin n} (h : u ∉ A) (v : Fin n) :
    degIn G (insert u A) v = degIn G {u} v + degIn G A v := by
  simpa [h] using degIn_union_inter G {u} A v

theorem degIn_eq_card (G : RegularGraph n) (A : Finset (Fin n)) (v : Fin n) :
    degIn G A v = #{a | neighbour G v a ∈ A} := by simp [degIn]

theorem one_le_degIn {G : RegularGraph n} {A : Finset (Fin n)} {v : Fin n} :
    1 ≤ degIn G A v ↔ ∃ a, neighbour G v a ∈ A := by
  simp [degIn_eq_card, Finset.Nonempty]

theorem two_le_degIn {G : RegularGraph n} {A : Finset (Fin n)} {v : Fin n} :
    2 ≤ degIn G A v ↔ ∃ a b, neighbour G v a ∈ A ∧ neighbour G v b ∈ A ∧ a ≠ b := by
  rw [degIn_eq_card, Nat.succ_le_iff, one_lt_card_iff]
  --> ⊢ (∃ a b, a ∈ {a | neighbour G v a ∈ A} ∧ b ∈ {a | neighbour G v a ∈ A} ∧ a ≠ b) ↔ …
  simp only [mem_filter, mem_univ, true_and]

theorem sum_perm_comm (σ : Equiv.Perm (Fin n)) (A B : Finset (Fin n)) :
    (∑ i ∈ A, if σ.symm i ∈ B then 1 else 0) = ∑ i ∈ B, if σ i ∈ A then 1 else 0 := by
  simp only [← card_filter]
  --> ⊢ #({i ∈ A | (Equiv.symm σ) i ∈ B}) = #({i ∈ B | σ i ∈ A})
  exact card_equiv σ.symm (by simp [and_comm])

theorem degIn_eq (G : RegularGraph n) (A : Finset (Fin n)) (v : Fin n) :
    degIn G A v = (if G.1 v ∈ A then 1 else 0) + (if G.1.symm v ∈ A then 1 else 0) +
      (if G.2 v ∈ A then 1 else 0) + (if G.2.symm v ∈ A then 1 else 0) := Fin.sum_univ_four _

theorem sum_degIn_comm (G : RegularGraph n) (A B : Finset (Fin n)) :
    ∑ i ∈ A, degIn G B i = ∑ i ∈ B, degIn G A i := by
  simp only [degIn_eq, sum_add_distrib, sum_perm_comm]
  omega

/-- The number of edges inside `U`. -/
def edges (G : RegularGraph n) (U : Finset (Fin n)) : ℕ := #{i ∈ U | G.1 i ∈ U} + #{i ∈ U | G.2 i ∈ U}

@[simp] theorem edges_empty (G : RegularGraph n) : edges G ∅ = 0 := rfl

theorem sum_degIn (G : RegularGraph n) (U : Finset (Fin n)) : ∑ i ∈ U, degIn G U i = 2 * edges G U := by
  simp only [degIn_eq, sum_add_distrib, sum_perm_comm, edges, card_filter]
  --> ⊢ ((((∑ x ∈ U, if G.1 x ∈ U then 1 else 0) + ∑ x ∈ U, if G.1 x ∈ U then 1 else 0) + ∑ x ∈ U, if G.2 x ∈ U then 1 else 0) + ∑ x ∈ U, if G.2 x ∈ U then 1 else 0) = 2 * ((∑ x ∈ U, if G.1 x ∈ U then 1 else 0) + ∑ x ∈ U, if G.2 x ∈ U then 1 else 0)
  omega

theorem degIn_self (G : RegularGraph n) (v : Fin n) : degIn G {v} v = 2 * edges G {v} := by
  simpa using sum_degIn G {v}

theorem edges_insert (G : RegularGraph n) {U : Finset (Fin n)} {v : Fin n} (h : v ∉ U) :
    edges G (insert v U) = edges G U + degIn G U v + edges G {v} := by
  have := sum_degIn G (insert v U)
  --> this : ∑ i ∈ insert v U, degIn G (insert v U) i = 2 * edges G (insert v U)
  simp only [degIn_insert G h, sum_insert h, sum_add_distrib, sum_degIn, degIn_self,
    sum_degIn_comm G U {v}, sum_singleton] at this
  --> this : 2 * edges G {v} + degIn G U v + (degIn G U v + 2 * edges G U) = 2 * edges G (insert v U)
  omega

/-! ### A vertex that is not tree-like lies in a small set with as many edges as vertices -/




/-- The union of the sets of size at most `K` with at least as many edges as vertices. -/
def cyc (G : RegularGraph n) (K : ℕ) : Finset (Fin n) :=
  (univ.filter fun U => #U ≤ K ∧ #U ≤ edges G U).biUnion id

theorem subset_cyc {G : RegularGraph n} {K : ℕ} {U : Finset (Fin n)} (h : #U ≤ K)
    (h' : #U ≤ edges G U) : U ⊆ cyc G K :=
  fun v hv => mem_biUnion.2 ⟨U, by simp [h, h'], hv⟩


/-! ### First moments -/

/-- A random permutation maps `X` into `U` with probability at most `(#U / n) ^ #X`. -/
theorem prob_maps (X U : Finset (Fin n)) :
    𝔼 σ : Equiv.Perm (Fin n), ∏ x ∈ X, (if σ x ∈ U then (1 : ℝ) else 0) ≤ (#U / n : ℝ) ^ #X := by
  induction X using Finset.induction_on with
  --> ⊢ (𝔼 σ, ∏ x ∈ ∅, if σ x ∈ U then 1 else 0) ≤ (↑(#U) / ↑n) ^ #∅
  | empty => simp
  | insert x X hx ih =>
    --> x : Fin n;  hx : x ∉ X;  ih : (𝔼 σ, ∏ x ∈ X, if σ x ∈ U then 1 else 0) ≤ (↑(#U) / ↑n) ^ #X
    --> ⊢ (𝔼 σ, ∏ x ∈ insert x X, if σ x ∈ U then 1 else 0) ≤ (↑(#U) / ↑n) ^ #(insert x X)
    have : Nonempty (Fin n) := ⟨x⟩
    simp only [prod_insert hx, card_insert_of_notMem hx, pow_succ']
    --> ⊢ (𝔼 i, (if i x ∈ U then 1 else 0) * ∏ x ∈ X, if i x ∈ U then 1 else 0) ≤ ↑(#U) / ↑n * (↑(#U) / ↑n) ^ #X
    calc _ ≤ 𝔼 y, 𝔼 σ : Equiv.Perm (Fin n),
          (if σ y ∈ U then (1 : ℝ) else 0) * ∏ x ∈ X, (if σ x ∈ U then (1 : ℝ) else 0) := by
          refine le_expect univ_nonempty fun y _ => ?_
          --> y : Fin n;  x✝ : y ∈ univ
          --> ⊢ (𝔼 i, (if i x ∈ U then 1 else 0) * ∏ x ∈ X, if i x ∈ U then 1 else 0) ≤ 𝔼 σ, (if σ y ∈ U then 1 else 0) * ∏ x ∈ X, if σ x ∈ U then 1 else 0
          by_cases hy : y ∈ X
          --> hy : y ∈ X
          · refine expect_le_expect fun σ _ => ?_
            --> σ : Equiv.Perm (Fin n);  x✝ : σ ∈ univ
            --> ⊢ ((if σ x ∈ U then 1 else 0) * ∏ x ∈ X, if σ x ∈ U then 1 else 0) ≤ …
            rw [prod_boole]
            --> ⊢ ((if σ x ∈ U then 1 else 0) * if ∀ i ∈ X, σ i ∈ U then 1 else 0) ≤ (if σ y ∈ U then 1 else 0) * if ∀ i ∈ X, σ i ∈ U then 1 else 0
            split_ifs <;> grind
          --> hy : y ∉ X
          · refine (Fintype.expect_equiv (Equiv.mulRight (Equiv.swap x y)) _ _ fun σ => ?_).le
            --> σ : Equiv.Perm (Fin n)
            --> ⊢ ((if σ x ∈ U then 1 else 0) * ∏ x ∈ X, if σ x ∈ U then 1 else 0) = (if ((Equiv.mulRight (Equiv.swap x y)) σ) y ∈ U then 1 else 0) * ∏ x_1 ∈ X, if ((Equiv.mulRight (Equiv.swap x y)) σ) x_1 ∈ U then 1 else 0
            congr 1
            --> ⊢ (if σ x ∈ U then 1 else 0) = if ((Equiv.mulRight (Equiv.swap x y)) σ) y ∈ U then 1 else 0
            · simp
            --> ⊢ (∏ x ∈ X, if σ x ∈ U then 1 else 0) = …
            · refine prod_congr rfl fun z hz => ?_
              --> z : Fin n;  hz : z ∈ X
              --> ⊢ (if σ z ∈ U then 1 else 0) = if ((Equiv.mulRight (Equiv.swap x y)) σ) z ∈ U then 1 else 0
              simp [Equiv.swap_apply_of_ne_of_ne (ne_of_mem_of_not_mem hz hx) (ne_of_mem_of_not_mem hz hy)]
      _ = #U / n * 𝔼 σ : Equiv.Perm (Fin n), ∏ x ∈ X, (if σ x ∈ U then (1 : ℝ) else 0) := by
          rw [expect_comm, mul_expect]
          --> ⊢ (𝔼 j, 𝔼 i, (if j i ∈ U then 1 else 0) * ∏ x ∈ X, if j x ∈ U then 1 else 0) = 𝔼 i, ↑(#U) / ↑n * ∏ x ∈ X, if i x ∈ U then 1 else 0
          refine expect_congr rfl fun σ _ => ?_
          --> σ : Equiv.Perm (Fin n);  x✝ : σ ∈ univ
          --> ⊢ (𝔼 i, (if σ i ∈ U then 1 else 0) * ∏ x ∈ X, if σ x ∈ U then 1 else 0) = ↑(#U) / ↑n * ∏ x ∈ X, if σ x ∈ U then 1 else 0
          rw [← expect_mul, Fintype.expect_eq_sum_div_card,
            Equiv.sum_comp σ fun y => if y ∈ U then (1 : ℝ) else 0]
          --> ⊢ ((∑ i, if i ∈ U then 1 else 0) / ↑(Fintype.card (Fin n)) * ∏ x ∈ X, if σ x ∈ U then 1 else 0) = …
          simp
      _ ≤ _ := by gcongr

theorem moment_perm (U : Finset (Fin n)) :
    𝔼 σ : Equiv.Perm (Fin n), (n / #U : ℝ) ^ #{i ∈ U | σ i ∈ U} ≤ 2 ^ #U := by
  calc _ ≤ 𝔼 σ : Equiv.Perm (Fin n), ∑ X ∈ U.powerset,
        (n / #U : ℝ) ^ #X * ∏ x ∈ X, (if σ x ∈ U then (1 : ℝ) else 0) := by
        refine expect_le_expect fun σ _ => le_trans ?_
          (single_le_sum (fun _ _ => by positivity) (mem_powerset.2 (filter_subset (σ · ∈ U) U)))
        --> σ : Equiv.Perm (Fin n);  x✝ : σ ∈ univ
        --> ⊢ (↑n / ↑(#U)) ^ #({i ∈ U | σ i ∈ U}) ≤ (↑n / ↑(#U)) ^ #({x ∈ U | σ x ∈ U}) * ∏ x ∈ U with σ x ∈ U, if σ x ∈ U then 1 else 0
        rw [prod_eq_one (by simp), mul_one]
    _ ≤ ∑ X ∈ U.powerset, 1 := by
        rw [expect_sum_comm]
        --> ⊢ (∑ j ∈ U.powerset, 𝔼 i, (↑n / ↑(#U)) ^ #j * ∏ x ∈ j, if i x ∈ U then 1 else 0) ≤ ∑ X ∈ U.powerset, 1
        refine sum_le_sum fun X _ => ?_
        --> X : Finset (Fin n);  x✝ : X ∈ U.powerset
        --> ⊢ (𝔼 i, (↑n / ↑(#U)) ^ #X * ∏ x ∈ X, if i x ∈ U then 1 else 0) ≤ 1
        grw [← mul_expect, prob_maps, ← mul_pow, ← inv_div]
        --> ⊢ ((↑(#U) / ↑n)⁻¹ * (↑(#U) / ↑n)) ^ #X ≤ 1
        exact pow_le_one₀ (by positivity) inv_mul_le_one
    _ = _ := by simp

theorem moment_edges (U : Finset (Fin n)) :
    𝔼 G : RegularGraph n, (n / #U : ℝ) ^ edges G U ≤ 4 ^ #U := by
  rw [← univ_product_univ, expect_product]
  --> ⊢ 𝔼 i, 𝔼 j, (↑n / ↑(#U)) ^ edges (i, j) U ≤ 4 ^ #U
  simp only [edges, pow_add, ← expect_mul_expect]
  --> ⊢ (𝔼 i, (↑n / ↑(#U)) ^ #({x ∈ U | i x ∈ U})) * 𝔼 i, (↑n / ↑(#U)) ^ #({x ∈ U | i x ∈ U}) ≤ 4 ^ #U
  rw [show (4 : ℝ) = 2 * 2 by norm_num, mul_pow]
  --> ⊢ (𝔼 i, (↑n / ↑(#U)) ^ #({x ∈ U | i x ∈ U})) * 𝔼 i, (↑n / ↑(#U)) ^ #({x ∈ U | i x ∈ U}) ≤ 2 ^ #U * 2 ^ #U
  exact mul_self_le_mul_self (expect_nonneg fun _ _ => by positivity) (moment_perm U)

noncomputable def phi (G : RegularGraph n) (U : Finset (Fin n)) : ℝ :=
  (n / #U : ℝ) ^ edges G U * (#U / n / 24 : ℝ) ^ #U

noncomputable def Phi (G : RegularGraph n) : ℝ := ∑ U, phi G U

theorem phi_nonneg (G : RegularGraph n) (U : Finset (Fin n)) : 0 ≤ phi G U := by
  unfold phi; /-> ⊢ 0 ≤ (↑n / ↑(#U)) ^ edges G U * (↑(#U) / ↑n / 24) ^ #U -/ positivity

theorem Phi_nonneg (G : RegularGraph n) : 0 ≤ Phi G := sum_nonneg fun U _ => phi_nonneg G U

theorem phi_le (G : RegularGraph n) (U : Finset (Fin n)) : phi G U ≤ Phi G :=
  single_le_sum (fun U _ => phi_nonneg G U) (mem_univ U)

theorem mean_Phi (n : ℕ) : 𝔼 G : RegularGraph n, Phi G ≤ 2 := by
  simp only [Phi, phi, expect_sum_comm, ← expect_mul]
  --> ⊢ ∑ x, (𝔼 i, (↑n / ↑(#x)) ^ edges i x) * (↑(#x) / ↑n / 24) ^ #x ≤ 2
  refine (sum_le_sum fun U _ => mul_le_mul_of_nonneg_right (moment_edges U) (by positivity)).trans ?_
  --> ⊢ ∑ i, 4 ^ #i * (↑(#i) / ↑n / 24) ^ #i ≤ 2
  rw [← powerset_univ, sum_powerset_apply_card fun k : ℕ => (4 : ℝ) ^ k * (k / n / 24 : ℝ) ^ k]
  --> ⊢ ∑ m ∈ range (#univ + 1), (#univ).choose m • (4 ^ m * (↑m / ↑n / 24) ^ m) ≤ 2
  refine (sum_le_sum fun k _ => ?_).trans (sum_geometric_two_le _)
  --> k : ℕ;  x✝ : k ∈ range (#univ + 1)  ⊢ (#univ).choose k • (4 ^ k * (↑k / ↑n / 24) ^ k) ≤ (1 / 2) ^ k
  rw [card_univ, Fintype.card_fin, nsmul_eq_mul]
  --> ⊢ ↑(n.choose k) * (4 ^ k * (↑k / ↑n / 24) ^ k) ≤ (1 / 2) ^ k
  grw [Nat.choose_le_pow_div (α := ℝ) k n]
  --> ⊢ ↑n ^ k / ↑k.factorial * (4 ^ k * (↑k / ↑n / 24) ^ k) ≤ (1 / 2) ^ k
  calc _ = (k : ℝ) ^ k / k.factorial * (n / n / 6 : ℝ) ^ k := by
        simp only [div_mul_eq_mul_div, ← mul_pow]
        --> ⊢ (↑n * (4 * (↑k / ↑n / 24))) ^ k / ↑k.factorial = (↑k * (↑n / ↑n / 6)) ^ k / ↑k.factorial
        congr 2; /-> ⊢ ↑n * (4 * (↑k / ↑n / 24)) = ↑k * (↑n / ↑n / 6) -/ ring
    _ ≤ 3 ^ k * (1 / 6) ^ k := by
        gcongr
        --> ⊢ ↑k ^ k / ↑k.factorial ≤ 3 ^ k
        · grw [Real.pow_div_factorial_le_exp _ (by positivity), ← Real.exp_one_pow, Real.exp_one_lt_three]
        --> ⊢ ↑n / ↑n ≤ 1
        · exact div_self_le_one _
    _ = _ := by rw [← mul_pow]; /-> ⊢ (3 * (1 / 6)) ^ k = (1 / 2) ^ k -/ norm_num

theorem phi_eq {G : RegularGraph n} {U : Finset (Fin n)} {j : ℕ} (h : edges G U = #U + j) :
    24 ^ #U * phi G U = (n / #U : ℝ) ^ j := by
  rw [phi, h]
  --> ⊢ 24 ^ #U * ((↑n / ↑(#U)) ^ (#U + j) * (↑(#U) / ↑n / 24) ^ #U) = (↑n / ↑(#U)) ^ j
  rcases U.eq_empty_or_nonempty with rfl | hU
  --> h : edges G ∅ = #∅ + j
  --> ⊢ 24 ^ #∅ * ((↑n / ↑(#∅)) ^ (#∅ + j) * (↑(#∅) / ↑n / 24) ^ #∅) = (↑n / ↑(#∅)) ^ j
  · simp
  --> hU : U.Nonempty
  have h1 := hU.card_pos
  --> h1 : 0 < #U
  have h2 := hU.choose.pos
  --> h2 : 0 < n
  simp only [pow_add, div_pow]
  --> ⊢ 24 ^ #U * (↑n ^ #U / ↑(#U) ^ #U * (↑n ^ j / ↑(#U) ^ j) * (↑(#U) ^ #U / ↑n ^ #U / 24 ^ #U)) = ↑n ^ j / ↑(#U) ^ j
  field_simp

theorem card_cyc (G : RegularGraph n) (K : ℕ) : (#(cyc G K) : ℝ) ≤ K * 24 ^ K * Phi G := by
  grw [cyc, card_biUnion_le, Phi, mul_sum, Nat.cast_sum, sum_filter]
  --> ⊢ (∑ a, if #a ≤ K ∧ #a ≤ edges G a then ↑(#(id a)) else 0) ≤ ∑ i, ↑K * 24 ^ K * phi G i
  refine sum_le_sum fun U _ => ?_
  --> U : Finset (Fin n);  x✝ : U ∈ univ
  --> ⊢ (if #U ≤ K ∧ #U ≤ edges G U then ↑(#(id U)) else 0) ≤ ↑K * 24 ^ K * phi G U
  have := phi_nonneg G U
  --> this : 0 ≤ phi G U
  split_ifs with h
  --> h : #U ≤ K ∧ #U ≤ edges G U  ⊢ ↑(#(id U)) ≤ ↑K * 24 ^ K * phi G U
  · obtain ⟨j, hj⟩ := Nat.exists_eq_add_of_le h.2
    --> j : ℕ;  hj : edges G U = #U + j
    rcases U.eq_empty_or_nonempty with rfl | hU
    --> x✝ : ∅ ∈ univ;  this : 0 ≤ phi G ∅;  h : #∅ ≤ K ∧ #∅ ≤ edges G ∅;  hj : edges G ∅ = #∅ + j
    --> ⊢ ↑(#(id ∅)) ≤ ↑K * 24 ^ K * phi G ∅
    · simp; /-> ⊢ 0 ≤ ↑K * 24 ^ K * phi G ∅ -/ positivity
    --> hU : U.Nonempty
    have h1 : 1 ≤ 24 ^ #U * phi G U := phi_eq hj ▸ one_le_pow₀
      ((one_le_div (by simpa using hU)).2 (by simpa using card_le_univ U))
    calc _ ≤ #U * (24 ^ #U * phi G U) := le_mul_of_one_le_right (by positivity) h1
      _ ≤ _ := by rw [← mul_assoc]; /-> ⊢ ↑(#U) * 24 ^ #U * phi G U ≤ ↑K * 24 ^ K * phi G U -/ gcongr <;> simp [h.1]
  --> h : ¬(#U ≤ K ∧ #U ≤ edges G U)  ⊢ 0 ≤ ↑K * 24 ^ K * phi G U
  · positivity

theorem mean_cyc (n K : ℕ) : 𝔼 G : RegularGraph n, (#(cyc G K) : ℝ) ≤ K * 24 ^ K * 2 := by
  grw [expect_le_expect fun G _ => card_cyc G K, ← mul_expect, mean_Phi]

/-- Every set of density at most `1 / (2 * 24 ^ K)` has at most `1 + 1 / K` edges per vertex. -/
def Sparse (G : RegularGraph n) (K : ℕ) : Prop :=
  ∀ U : Finset (Fin n), 2 * 24 ^ K * #U ≤ n → K * edges G U ≤ (K + 1) * #U

instance (G : RegularGraph n) (K : ℕ) : Decidable (Sparse G K) := by unfold Sparse; /-> ⊢ Decidable (∀ (U : Finset (Fin n)), 2 * 24 ^ K * #U ≤ n → K * edges G U ≤ (K + 1) * #U) -/ infer_instance

theorem le_Phi {G : RegularGraph n} {K : ℕ} (h : ¬ Sparse G K) : n ≤ K * 24 ^ K * Phi G := by
  simp only [Sparse, not_forall, not_le] at h
  --> h : ∃ x, ∃ (_ : 2 * 24 ^ K * #x ≤ n), (K + 1) * #x < K * edges G x
  obtain ⟨U, h1, h2⟩ := h
  --> U : Finset (Fin n);  h1 : 2 * 24 ^ K * #U ≤ n;  h2 : (K + 1) * #U < K * edges G U
  obtain ⟨j, hj⟩ := Nat.exists_eq_add_of_lt (show #U < edges G U by nlinarith)
  --> j : ℕ;  hj : edges G U = #U + j + 1
  have h3 : #U ≤ K * (j + 1) := by rw [hj] at h2; /-> h2 : (K + 1) * #U < K * (#U + j + 1) -/ linarith
  rcases U.eq_empty_or_nonempty with rfl | hU
  --> h1 : 2 * 24 ^ K * #∅ ≤ n;  h2 : (K + 1) * #∅ < K * edges G ∅;  hj : edges G ∅ = #∅ + j + 1
  --> h3 : #∅ ≤ K * (j + 1)
  · simp at h2
  --> hU : U.Nonempty
  have h4 := hU.card_pos
  --> h4 : 0 < #U
  have h5 := phi_nonneg G U
  --> h5 : 0 ≤ phi G U
  set x : ℝ := n / #U / 24 ^ K with hx
  have h6 : 2 ≤ x := by
    rw [hx, le_div_iff₀ (by positivity), le_div_iff₀ (by positivity)]
    --> ⊢ 2 * 24 ^ K * ↑(#U) ≤ ↑n
    exact_mod_cast h1
  have h7 : x ^ (j + 1) ≤ phi G U := by
    rw [hx, div_pow, ← phi_eq (j := j + 1) hj, div_le_iff₀' (by positivity), ← pow_mul]
    --> ⊢ 24 ^ #U * phi G U ≤ 24 ^ (K * (j + 1)) * phi G U
    gcongr; /-> ⊢ 1 ≤ 24 -/ norm_num
  have h8 : (#U : ℝ) ≤ K * x ^ j := by
    grw [← h6]
    --> ⊢ ↑(#U) ≤ ↑K * 2 ^ j
    exact_mod_cast h3.trans (Nat.mul_le_mul_left K Nat.lt_two_pow_self)
  calc (n : ℝ) = 24 ^ K * x * #U := by rw [hx]; /-> ⊢ ↑n = 24 ^ K * (↑n / ↑(#U) / 24 ^ K) * ↑(#U) -/ field_simp
    _ ≤ K * 24 ^ K * x ^ (j + 1) := by grw [h8]; /-> ⊢ 24 ^ K * x * (↑K * x ^ j) ≤ ↑K * 24 ^ K * x ^ (j + 1) -/ exact le_of_eq (by ring)
    _ ≤ _ := by grw [h7, phi_le]

/-- Small sets are sparse, except with probability `O(1 / n)`. -/
theorem prob_not_sparse (n K : ℕ) :
    𝔼 G : RegularGraph n, (if Sparse G K then 0 else n : ℝ) ≤ K * 24 ^ K * 2 := by
  grw [← mean_Phi n, mul_expect]
  --> ⊢ (𝔼 G, if Sparse G K then 0 else ↑n) ≤ 𝔼 i, ↑K * 24 ^ K * Phi i
  refine expect_le_expect fun G _ => ?_
  --> G : RegularGraph n;  x✝ : G ∈ univ  ⊢ (if Sparse G K then 0 else ↑n) ≤ ↑K * 24 ^ K * Phi G
  split_ifs with h
  --> h : Sparse G K  ⊢ 0 ≤ ↑K * 24 ^ K * Phi G
  · have := Phi_nonneg G; /-> this : 0 ≤ Phi G -/ positivity
  --> h : ¬Sparse G K  ⊢ ↑n ≤ ↑K * 24 ^ K * Phi G
  · exact le_Phi h

theorem eventually_le_mul (C : ℝ) {ε : ℝ} (hε : 0 < ε) : ∀ᶠ n : ℕ in Filter.atTop, C ≤ ε * n :=
  (tendsto_natCast_atTop_atTop.const_mul_atTop hε).eventually_ge_atTop C

end Rnd



end CS

end

section -- Up.A.Burn


/-! The deterministic part: a cut whose two sides have no robust 3-core gives a contagious set of a quarter
of its size, and robust 3-cores have an overlap gap. A small weight `ρ` pays for all exceptions. -/

namespace CS.PartA
open Problem Finset Rnd
open scoped BigOperators

variable {n : ℕ} {G : RegularGraph n} {A B C D Z : Finset (Fin n)} {x y : ℝ} {ρ : Fin n → ℝ} {h : Fin n → ℕ}

/-- A set that can't be infected from outside. -/
def Core (G : RegularGraph n) (C : Finset (Fin n)) : Prop := ∀ v ∈ C, 3 ≤ degIn G C v

/-- `x` seeds and the complement of `B` infect `B`. -/
def Hit (G : RegularGraph n) (B : Finset (Fin n)) (x : ℝ) : Prop :=
  ∃ Z : Finset (Fin n), #Z ≤ x ∧ ∀ C, C ⊆ B \ Z → Core G C → C = ∅

theorem Hit.smallest_le (h : Hit G univ x) : smallest G ≤ x := by
  classical
  obtain ⟨Z, h1, h2⟩ := h
  --> Z : Finset (Fin n);  h1 : ↑(#Z) ≤ x;  h2 : ∀ C ⊆ univ \ Z, Core G C → C = ∅
  refine le_trans (Nat.cast_le.2 (Nat.sInf_le ⟨Z, ?_, rfl⟩)) h1
  --> ⊢ Z ∈ {S | ∀ (i : Fin n), Infected G S i}
  suffices (univ.filter (Infected G Z))ᶜ = ∅ by simpa using this
  refine h2 _ (fun v hv => by simpa using mt Infected.seed (by simpa using hv)) fun v hv => ?_
  --> v : Fin n;  hv : v ∈ (filter (Infected G Z) univ)ᶜ  ⊢ 3 ≤ degIn G (filter (Infected G Z) univ)ᶜ v
  have := degIn_compl G (univ.filter (Infected G Z)) v
  --> this : degIn G (filter (Infected G Z) univ) v + degIn G (filter (Infected G Z) univ)ᶜ v = 4
  by_contra hc
  --> hc : ¬3 ≤ degIn G (filter (Infected G Z) univ)ᶜ v  ⊢ False
  obtain ⟨a, b, ha, hb, hab⟩ := two_le_degIn.1 (show 2 ≤ degIn G (univ.filter (Infected G Z)) v by omega)
  --> a b : Fin 4;  ha : neighbour G v a ∈ filter (Infected G Z) univ
  --> hb : neighbour G v b ∈ filter (Infected G Z) univ;  hab : a ≠ b
  exact mem_compl.1 hv (mem_filter.2 ⟨mem_univ _, .spread hab (mem_filter.1 ha).2 (mem_filter.1 hb).2⟩)

open Classical in
/-- The largest core inside `B`. -/
noncomputable def core (G : RegularGraph n) (B : Finset (Fin n)) : Finset (Fin n) :=
  B.filter fun v => ∃ C, C ⊆ B ∧ Core G C ∧ v ∈ C

theorem core_subset (G : RegularGraph n) (B : Finset (Fin n)) : core G B ⊆ B := by simp [core]

theorem subset_core (h : C ⊆ B) (hC : Core G C) : C ⊆ core G B := by
  intro v hv
  --> v : Fin n;  hv : v ∈ C  ⊢ v ∈ core G B
  simpa [core] using ⟨h hv, C, h, hC, hv⟩

theorem core_core (G : RegularGraph n) (B : Finset (Fin n)) : Core G (core G B) := by
  intro v hv
  --> v : Fin n;  hv : v ∈ core G B  ⊢ 3 ≤ degIn G (core G B) v
  simp only [core, mem_filter] at hv
  --> hv : v ∈ B ∧ ∃ C ⊆ B, Core G C ∧ v ∈ C
  obtain ⟨-, C, h, hC, hv⟩ := hv
  --> C : Finset (Fin n);  h : C ⊆ B;  hC : Core G C;  hv : v ∈ C
  exact (hC v hv).trans (degIn_mono G (subset_core h hC) v)

theorem Hit.step (h : Hit G (core G (B \ Z)) x) (hy : #Z + x ≤ y) : Hit G B y := by
  obtain ⟨Y, h1, h2⟩ := h
  --> Y : Finset (Fin n);  h1 : ↑(#Y) ≤ x;  h2 : ∀ C ⊆ core G (B \ Z) \ Y, Core G C → C = ∅
  refine ⟨Z ∪ Y, by grw [card_union_le, Nat.cast_add, h1, hy], fun C h hC => h2 C ?_ hC⟩
  --> C : Finset (Fin n);  h : C ⊆ B \ (Z ∪ Y);  hC : Core G C  ⊢ C ⊆ core G (B \ Z) \ Y
  have := subset_core (B := B \ Z) (by grind) hC
  --> this : C ⊆ core G (B \ Z)
  grind

/-- A minimal set whose weight can't pay for its infection. -/
def Robust (G : RegularGraph n) (ρ : Fin n → ℝ) : Finset (Fin n) → Prop :=
  Minimal fun C => ¬ Hit G C (∑ v ∈ C, ρ v)

theorem Robust.nonempty (h : Robust G ρ C) : C.Nonempty := by
  rw [nonempty_iff_ne_empty]
  --> ⊢ C ≠ ∅
  rintro rfl
  --> h : Robust G ρ ∅  ⊢ False
  exact h.1 ⟨∅, by simp⟩

theorem hit_of_robust (h : ∀ C, Robust G ρ C → C ⊆ B → C = ∅) : Hit G B (∑ v ∈ B, ρ v) := by
  by_contra hc
  --> hc : ¬Hit G B (∑ v ∈ B, ρ v)  ⊢ False
  obtain ⟨C, h1, h2⟩ := exists_minimal_le_of_wellFoundedLT (fun C => ¬ Hit G C (∑ v ∈ C, ρ v)) B hc
  --> C : Finset (Fin n);  h1 : C ⊆ B;  h2 : Minimal (fun C => ¬Hit G C (∑ v ∈ C, ρ v)) C
  exact (Robust.nonempty h2).ne_empty (h C h2 h1)

theorem Robust.subset (h : Robust G ρ C) (hZ : #Z ≤ ∑ v ∈ C \ core G (C \ Z), ρ v) : C ⊆ core G (C \ Z) := by
  have h1 := (core_subset G (C \ Z)).trans sdiff_subset
  --> h1 : core G (C \ Z) ⊆ C
  exact h.2 (fun hc => h.1 (hc.step (by grw [hZ, sum_sdiff h1]))) h1

theorem Robust.isCore (h : Robust G ρ C) (hρ : ∀ v, 0 ≤ ρ v) : Core G C := by
  have := h.subset (Z := ∅) (by simpa using sum_nonneg fun v _ => hρ v)
  --> this : C ⊆ core G (C \ ∅)
  rw [sdiff_empty] at this
  --> this : C ⊆ core G C
  exact (core_subset G C).antisymm this ▸ core_core G C

theorem degIn_lt (G : RegularGraph n) (h : C ⊆ B) {u : Fin n} (hu : u ∈ B) (hu' : u ∉ C) (a : Fin 4) :
    degIn G C (neighbour G u a) < degIn G B (neighbour G u a) :=
  sum_lt_sum (fun a _ => by grind) ⟨rev a, by simp [hu, hu']⟩

theorem Core.inter (hC : Core G C) (hD : Core G D) {v : Fin n} (hv : v ∈ C ∩ D) : 2 ≤ degIn G (C ∩ D) v := by
  have := hC v (mem_inter.1 hv).1
  --> this : 3 ≤ degIn G C v
  have := hD v (mem_inter.1 hv).2
  --> this : 3 ≤ degIn G D v
  have := degIn_union_inter G C D v
  --> this : degIn G (C ∪ D) v + degIn G (C ∩ D) v = degIn G C v + degIn G D v
  have := degIn_le_four G (C ∪ D) v
  --> this : degIn G (C ∪ D) v ≤ 4
  omega

/-- A small intersection of two cores consists of long paths, which are cheap to burn. -/
theorem Robust.gap (h : Robust G ρ C) (hρ : ∀ v, 0 ≤ ρ v) (hD : Core G D)
    (hs : ∀ U ⊆ C ∩ D, U.Nonempty → #U ≤ edges G U → 2 * edges G U + 1 ≤ 2 * #U + ∑ v ∈ U, ρ v) :
    C ∩ D = ∅ := by
  refine eq_empty_of_forall_notMem fun w hw => ?_
  --> w : Fin n;  hw : w ∈ C ∩ D  ⊢ False
  obtain ⟨Y, hY⟩ : ∃ Y : Finset (Fin n), ∀ v, v ∈ Y ↔ v ∈ C ∩ D ∧ 3 ≤ degIn G (C ∩ D) v :=
    ⟨{v ∈ C ∩ D | 3 ≤ degIn G (C ∩ D) v}, fun _ => mem_filter⟩
  have h1 := core_subset G (C \ insert w Y)
  --> h1 : core G (C \ insert w Y) ⊆ C \ insert w Y
  have h2 := core_core G (C \ insert w Y)
  --> h2 : Core G (core G (C \ insert w Y))
  have h3 := h.subset (Z := insert w Y)
  --> h3 : ↑(#(insert w Y)) ≤ ∑ v ∈ C \ core G (C \ insert w Y), ρ v → C ⊆ core G (C \ insert w Y)
  generalize core G (C \ insert w Y) = E at h1 h2 h3
  --> E : Finset (Fin n);  h1 : E ⊆ C \ insert w Y;  h2 : Core G E
  --> h3 : ↑(#(insert w Y)) ≤ ∑ v ∈ C \ E, ρ v → C ⊆ E
  have hwE : w ∉ E := fun h => by simpa using h1 h
  have hYU : Y ⊆ (C ∩ D) \ E := fun v hv => mem_sdiff.2 ⟨((hY v).1 hv).1, fun h => by simpa [hv] using h1 h⟩
  have key : ∀ u ∈ (C ∩ D) \ E, 2 + (if u ∈ Y then 1 else 0) ≤ degIn G ((C ∩ D) \ E) u := by
    intro u hu
    --> u : Fin n;  hu : u ∈ (C ∩ D) \ E
    rw [mem_sdiff] at hu
    --> hu : u ∈ C ∩ D ∧ u ∉ E
    trans degIn G (C ∩ D) u
    --> ⊢ (2 + if u ∈ Y then 1 else 0) ≤ degIn G (C ∩ D) u
    · split_ifs with hy
      --> hy : u ∈ Y  ⊢ 2 + 1 ≤ degIn G (C ∩ D) u
      exacts [((hY u).1 hy).2, (h.isCore hρ).inter hD hu.1]
    --> ⊢ degIn G (C ∩ D) u ≤ degIn G ((C ∩ D) \ E) u
    refine sum_le_sum fun a _ => ?_
    --> a : Fin 4;  x✝ : a ∈ univ
    --> ⊢ (if neighbour G u a ∈ C ∩ D then 1 else 0) ≤ if neighbour G u a ∈ (C ∩ D) \ E then 1 else 0
    have : neighbour G u a ∈ C ∩ D → neighbour G u a ∉ E := fun ha hE => by
      --> ha : neighbour G u a ∈ C ∩ D;  hE : neighbour G u a ∈ E  ⊢ False
      have := degIn_lt G (inter_subset_inter_right (u := D) (h1.trans sdiff_subset)) hu.1 (by simp [hu.2]) a
      --> this : degIn G (E ∩ D) (neighbour G u a) < degIn G (C ∩ D) (neighbour G u a)
      have := h2.inter hD (mem_inter.2 ⟨hE, (mem_inter.1 ha).2⟩)
      --> this : 2 ≤ degIn G (E ∩ D) (neighbour G u a)
      exact (mem_sdiff.1 (hYU ((hY _).2 ⟨ha, by omega⟩))).2 hE
    clear * - this
    grind
  have h4 := sum_le_sum key
  --> h4 : ∑ i ∈ (C ∩ D) \ E, (2 + if i ∈ Y then 1 else 0) ≤ ∑ i ∈ (C ∩ D) \ E, degIn G ((C ∩ D) \ E) i
  rw [sum_add_distrib, sum_degIn, sum_ite_mem, inter_eq_right.2 hYU] at h4
  --> h4 : ∑ x ∈ (C ∩ D) \ E, 2 + ∑ i ∈ Y, 1 ≤ 2 * edges G ((C ∩ D) \ E)
  simp only [sum_const, smul_eq_mul] at h4
  --> h4 : #((C ∩ D) \ E) * 2 + #Y * 1 ≤ 2 * edges G ((C ∩ D) \ E)
  have h5 := hs ((C ∩ D) \ E) sdiff_subset ⟨w, mem_sdiff.2 ⟨hw, hwE⟩⟩ (by omega)
  --> h5 : 2 * ↑(edges G ((C ∩ D) \ E)) + 1 ≤ 2 * ↑(#((C ∩ D) \ E)) + ∑ v ∈ (C ∩ D) \ E, ρ v
  refine hwE (h3 (le_trans ?_ (sum_le_sum_of_subset_of_nonneg (s := (C ∩ D) \ E)
    (sdiff_subset_sdiff inter_subset_left subset_rfl) fun v _ _ => hρ v)) (mem_inter.1 hw).1)
  --> ⊢ ↑(#(insert w Y)) ≤ ∑ i ∈ (C ∩ D) \ E, ρ i
  have h6 := card_insert_le w Y
  --> h6 : #(insert w Y) ≤ #Y + 1
  rify at h4 h6
  --> h4 : ↑(#((C ∩ D) \ E)) * 2 + ↑(#Y) * 1 ≤ 2 * ↑(edges G ((C ∩ D) \ E))
  --> h6 : ↑(#(insert w Y)) ≤ ↑(#Y) + 1
  linarith

/-! ### Half-seeds -/

/-- The half-seeds `h`, each of which lowers a threshold by one, and the complement of `B` infect `B`. -/
def Half (G : RegularGraph n) (h : Fin n → ℕ) (B : Finset (Fin n)) : Prop :=
  ∀ W ⊆ B, W.Nonempty → ∃ v ∈ W, degIn G W v ≤ 2 + h v

theorem Hit.half (h : Hit G B x) : ∃ g, Half G g B ∧ ∑ v, (g v : ℝ) ≤ 2 * x := by
  obtain ⟨Z, h1, h2⟩ := h
  --> Z : Finset (Fin n);  h1 : ↑(#Z) ≤ x;  h2 : ∀ C ⊆ B \ Z, Core G C → C = ∅
  refine ⟨fun v => if v ∈ Z then 2 else 0, fun W hW hne => ?_, by simp; /-> ⊢ ↑(#Z) * 2 ≤ 2 * x -/ linarith⟩
  --> W : Finset (Fin n);  hW : W ⊆ B;  hne : W.Nonempty
  --> ⊢ ∃ v ∈ W, degIn G W v ≤ 2 + (fun v => if v ∈ Z then 2 else 0) v
  by_contra! hc
  --> hc : ∀ v ∈ W, (2 + if v ∈ Z then 2 else 0) < degIn G W v  ⊢ False
  refine hne.ne_empty (h2 W (fun v hv => mem_sdiff.2 ⟨hW hv, fun hz => ?_⟩) fun v hv => ?_)
  --> v : Fin n;  hv : v ∈ W;  hz : v ∈ Z
  · exact (hc v hv).not_ge (by simpa [hz] using degIn_le_four G W v)
  --> v : Fin n;  hv : v ∈ W  ⊢ 3 ≤ degIn G W v
  · have := hc v hv
    --> this : (2 + if v ∈ Z then 2 else 0) < degIn G W v
    omega

/-- Infect `A` from nothing, in the reverse of the order in which its complement would. -/
theorem Half.reverse {g : Fin n → ℕ} (hg : Half G g A) :
    ∃ h : Fin n → ℕ, ∑ v, h v + edges G A ≤ ∑ v ∈ A, (2 + g v + edges G {v}) ∧
      ∀ W, (∀ v ∈ W, 2 + h v < degIn G W v) → Disjoint W A := by
  induction A using Finset.strongInduction with | H A ih => ?_
  --> ih : ∀ t ⊂ A, Half G g t → ∃ h, ∑ v, h v + edges G t ≤ ∑ v ∈ t, (2 + g v + edges G {v}) ∧ ∀ (W : Finset (Fin n)), (∀ v ∈ W, 2 + h v < degIn G W v) → Disjoint W t
  rcases A.eq_empty_or_nonempty with rfl | hA
  --> ih : ∀ t ⊂ ∅, Half G g t → ∃ h, ∑ v, h v + edges G t ≤ ∑ v ∈ t, (2 + g v + edges G {v}) ∧ ∀ (W : Finset (Fin n)), (∀ v ∈ W, 2 + h v < degIn G W v) → Disjoint W t
  --> hg : Half G g ∅
  --> ⊢ ∃ h, ∑ v, h v + edges G ∅ ≤ ∑ v ∈ ∅, (2 + g v + edges G {v}) ∧ ∀ (W : Finset (Fin n)), (∀ v ∈ W, 2 + h v < degIn G W v) → Disjoint W ∅
  · exact ⟨0, by simp⟩
  --> hA : A.Nonempty
  obtain ⟨v, hv, h1⟩ := hg A subset_rfl hA
  --> v : Fin n;  hv : v ∈ A;  h1 : degIn G A v ≤ 2 + g v
  obtain ⟨B, hB, rfl⟩ : ∃ B, v ∉ B ∧ insert v B = A := ⟨_, notMem_erase v A, insert_erase hv⟩
  --> ⊢ ∃ h, ∑ v, h v + edges G (insert v B) ≤ ∑ v ∈ insert v B, (2 + g v + edges G {v}) ∧ ∀ (W : Finset (Fin n)), (∀ v ∈ W, 2 + h v < degIn G W v) → Disjoint W (insert v B)
  obtain ⟨h, h2, h3⟩ := ih B (ssubset_insert hB) fun W hW => hg W (hW.trans (subset_insert _ _))
  --> h : Fin n → ℕ;  h2 : ∑ v, h v + edges G B ≤ ∑ v ∈ B, (2 + g v + edges G {v})
  --> h3 : ∀ (W : Finset (Fin n)), (∀ v ∈ W, 2 + h v < degIn G W v) → Disjoint W B
  refine ⟨fun u => h u + if u = v then 2 - degIn G B v else 0, ?_, fun W hW => ?_⟩
  --> ⊢ ∑ v_1, (fun u => h u + if u = v then 2 - degIn G B v else 0) v_1 + edges G (insert v B) ≤ …
  · have := degIn_mono G (subset_insert v B) v
    --> this : degIn G B v ≤ degIn G (insert v B) v
    rw [sum_insert hB, edges_insert G hB, sum_add_distrib, Fintype.sum_ite_eq']
    --> ⊢ ∑ x, h x + (2 - degIn G B v) + (edges G B + degIn G B v + edges G {v}) ≤ 2 + g v + edges G {v} + ∑ x ∈ B, (2 + g x + edges G {x})
    omega
  --> W : Finset (Fin n)
  --> hW : ∀ v_1 ∈ W, 2 + (fun u => h u + if u = v then 2 - degIn G B v else 0) v_1 < degIn G W v_1
  have h4 := h3 W fun u hu => lt_of_le_of_lt (by simp) (hW u hu)
  --> h4 : Disjoint W B
  refine disjoint_insert_right.2 ⟨fun hv => ?_, h4⟩
  --> hv : v ∈ W  ⊢ False
  have h5 := hW v hv
  --> h5 : 2 + (fun u => h u + if u = v then 2 - degIn G B v else 0) v < degIn G W v
  simp only [if_true] at h5
  --> h5 : 2 + (h v + (2 - degIn G B v)) < degIn G W v
  have := degIn_mono G (subset_compl_iff_disjoint_right.2 h4) v
  --> this : degIn G W v ≤ degIn G Bᶜ v
  have := degIn_compl G B v
  --> this : degIn G B v + degIn G Bᶜ v = 4
  omega

/-- Every cycle has weight at least 1. -/
structure Weight (G : RegularGraph n) (ρ : Fin n → ℝ) : Prop where
  nonneg : ∀ v, 0 ≤ ρ v
  cyclic : ∀ U : Finset (Fin n), U.Nonempty → #U ≤ edges G U → 1 ≤ ∑ v ∈ U, ρ v

theorem Weight.loop (hρ : Weight G ρ) (v : Fin n) : edges G {v} ≤ 2 * ρ v := by
  rcases Nat.eq_zero_or_pos (edges G {v}) with h | h
  --> h : edges G {v} = 0
  · simpa [h] using hρ.nonneg v
  --> h : edges G {v} > 0
  have h1 := hρ.cyclic {v} (by simp) h
  --> h1 : 1 ≤ ∑ v ∈ {v}, ρ v
  have h2 := degIn_self G v ▸ degIn_le_four G {v} v
  --> h2 : 2 * edges G {v} ≤ 4
  rw [sum_singleton] at h1
  --> h1 : 1 ≤ ρ v
  rify at h2
  --> h2 : 2 * ↑(edges G {v}) ≤ 4
  linarith

/-- This holds if the half-seeds infect `T` before the rest of `B`. -/
def Paid (G : RegularGraph n) (h : Fin n → ℕ) (B T : Finset (Fin n)) : Prop :=
  ∀ U ⊆ T, ∑ u ∈ U, degIn G (B \ T) u + edges G U ≤ ∑ u ∈ U, (2 + h u)

theorem Paid.step {T : Finset (Fin n)} (hT : Paid G h B T) {w : Fin n} (hw : w ∈ B \ T)
    (hd : degIn G (B \ T) w ≤ 2 + h w) : Paid G h B (insert w T) := by
  intro U hU
  --> U : Finset (Fin n);  hU : U ⊆ insert w T
  --> ⊢ ∑ u ∈ U, degIn G (B \ insert w T) u + edges G U ≤ ∑ u ∈ U, (2 + h u)
  have h1 := hT _ (subset_insert_iff.1 hU)
  --> h1 : ∑ u ∈ U.erase w, degIn G (B \ T) u + edges G (U.erase w) ≤ ∑ u ∈ U.erase w, (2 + h u)
  have h2 := degIn_insert G (notMem_erase w (B \ T))
  --> h2 : ∀ (v : Fin n), degIn G (insert w ((B \ T).erase w)) v = degIn G {w} v + degIn G ((B \ T).erase w) v
  rw [insert_erase hw, ← sdiff_insert] at h2
  --> h2 : ∀ (v : Fin n), degIn G (B \ T) v = degIn G {w} v + degIn G (B \ insert w T) v
  simp only [h2, sum_add_distrib, sum_degIn_comm G _ {w}, sum_singleton, degIn_self] at h1 hd ⊢
  --> h1 : degIn G (U.erase w) w + ∑ x ∈ U.erase w, degIn G (B \ insert w T) x + edges G (U.erase w) ≤ ∑ x ∈ U.erase w, 2 + ∑ x ∈ U.erase w, h x
  --> hd : 2 * edges G {w} + degIn G (B \ insert w T) w ≤ 2 + h w
  --> ⊢ ∑ u ∈ U, degIn G (B \ insert w T) u + edges G U ≤ ∑ x ∈ U, 2 + ∑ x ∈ U, h x
  by_cases hwU : w ∈ U
  --> hwU : w ∈ U
  · rw [← insert_erase hwU]
    --> ⊢ ∑ u ∈ insert w (U.erase w), degIn G (B \ insert w T) u + edges G (insert w (U.erase w)) ≤ ∑ x ∈ insert w (U.erase w), 2 + ∑ x ∈ insert w (U.erase w), h x
    simp only [sum_insert (notMem_erase w U), edges_insert G (notMem_erase w U)]
    --> ⊢ degIn G (B \ insert w T) w + ∑ u ∈ U.erase w, degIn G (B \ insert w T) u + (edges G (U.erase w) + degIn G (U.erase w) w + edges G {w}) ≤ 2 + ∑ x ∈ U.erase w, 2 + (h w + ∑ x ∈ U.erase w, h x)
    omega
  --> hwU : w ∉ U
  · rw [erase_eq_of_notMem hwU] at h1
    --> h1 : degIn G U w + ∑ x ∈ U, degIn G (B \ insert w T) x + edges G U ≤ ∑ x ∈ U, 2 + ∑ x ∈ U, h x
    omega

/-- Run the half-seeds up to the first vertex that has no edge out of `B`. -/
theorem Half.exists_first (hh : Half G h univ) (hB : B.Nonempty) :
    ∃ T ⊆ B, Paid G h B T ∧ ∃ w ∈ T, (∀ v ∈ T, v ≠ w → degIn G B v ≤ 3) ∧ (T = B ∨ 3 < degIn G B w) := by
  obtain ⟨T, ⟨h1, h2, h3⟩, h4⟩ := Set.exists_max_image {T | T ⊆ B ∧ Paid G h B T ∧ ∀ v ∈ T, degIn G B v ≤ 3}
    card (Set.toFinite _) ⟨∅, by simp [Paid]⟩
  --> T : Finset (Fin n);  h4 : ∀ b ∈ {T | T ⊆ B ∧ Paid G h B T ∧ ∀ v ∈ T, degIn G B v ≤ 3}, #b ≤ #T
  --> h1 : T ⊆ B;  h2 : Paid G h B T;  h3 : ∀ v ∈ T, degIn G B v ≤ 3
  by_cases hT : B ⊆ T
  --> hT : B ⊆ T
  · obtain ⟨w, hw⟩ := hB
    --> w : Fin n;  hw : w ∈ B
    exact ⟨T, h1, h2, w, hT hw, fun v hv _ => h3 v hv, .inl (h1.antisymm hT)⟩
  --> hT : ¬B ⊆ T
  obtain ⟨w, hw, hd⟩ := hh (B \ T) (subset_univ _) (sdiff_nonempty.2 hT)
  --> w : Fin n;  hw : w ∈ B \ T;  hd : degIn G (B \ T) w ≤ 2 + h w
  have h5 := insert_subset (mem_sdiff.1 hw).1 h1
  --> h5 : insert w T ⊆ B
  refine ⟨_, h5, h2.step hw hd, w, by simp, fun v hv hne => h3 v (by simpa [hne] using hv), .inr ?_⟩
  --> ⊢ 3 < degIn G B w
  by_contra! hc
  --> hc : degIn G B w ≤ 3  ⊢ False
  simpa [(mem_sdiff.1 hw).2] using h4 _ ⟨h5, h2.step hw hd, by simpa [hc] using h3⟩

/-- Some seed infects two half-seeds or a cycle. -/
theorem Half.exists_seed (hh : Half G h univ) (hB : B.Nonempty) (hc : Core G B) :
    ∃ w, ∀ C ⊆ B \ {w}, Core G C → ∃ U ⊆ B \ C, U.Nonempty ∧ (2 ≤ ∑ u ∈ U, h u ∨ #U ≤ edges G U) := by
  obtain ⟨T, h1, h2, w, hw, h3, h4⟩ := hh.exists_first hB
  --> T : Finset (Fin n);  h1 : T ⊆ B;  h2 : Paid G h B T;  w : Fin n;  hw : w ∈ T
  --> h3 : ∀ v ∈ T, v ≠ w → degIn G B v ≤ 3;  h4 : T = B ∨ 3 < degIn G B w
  refine ⟨w, fun C hCB hC => ?_⟩
  --> C : Finset (Fin n);  hCB : C ⊆ B \ {w};  hC : Core G C
  have hwC : w ∉ C := fun h => by simpa using hCB h
  have hwU := mem_sdiff.2 ⟨hw, hwC⟩
  --> hwU : w ∈ T \ C
  refine ⟨T \ C, sdiff_subset_sdiff h1 subset_rfl, ⟨w, hwU⟩, ?_⟩
  --> ⊢ 2 ≤ ∑ u ∈ T \ C, h u ∨ #(T \ C) ≤ edges G (T \ C)
  have key : ∀ u ∈ T \ C, degIn G B u ≤ degIn G (B \ T) u + degIn G (T \ C) u := by
    intro u hu
    --> u : Fin n;  hu : u ∈ T \ C
    rw [mem_sdiff] at hu
    --> hu : u ∈ T ∧ u ∉ C
    simp only [degIn, ← sum_add_distrib]
    --> ⊢ (∑ a, if neighbour G u a ∈ B then 1 else 0) ≤ ∑ x, ((if neighbour G u x ∈ B \ T then 1 else 0) + if neighbour G u x ∈ T \ C then 1 else 0)
    refine sum_le_sum fun a _ => ?_
    --> a : Fin 4;  x✝ : a ∈ univ
    --> ⊢ (if neighbour G u a ∈ B then 1 else 0) ≤ (if neighbour G u a ∈ B \ T then 1 else 0) + if neighbour G u a ∈ T \ C then 1 else 0
    have : neighbour G u a ∈ T → neighbour G u a ∉ C := fun ha hE => by
      --> ha : neighbour G u a ∈ T;  hE : neighbour G u a ∈ C  ⊢ False
      have := degIn_lt G (hCB.trans sdiff_subset) (h1 hu.1) hu.2 a
      --> this : degIn G C (neighbour G u a) < degIn G B (neighbour G u a)
      have := hC _ hE
      --> this : 3 ≤ degIn G C (neighbour G u a)
      have := h3 _ ha (ne_of_mem_of_not_mem hE hwC)
      --> this : degIn G B (neighbour G u a) ≤ 3
      omega
    clear * - this
    grind
  have h5 := sum_le_sum key
  --> h5 : ∑ i ∈ T \ C, degIn G B i ≤ ∑ i ∈ T \ C, (degIn G (B \ T) i + degIn G (T \ C) i)
  have h6 := h2 (T \ C) sdiff_subset
  --> h6 : ∑ u ∈ T \ C, degIn G (B \ T) u + edges G (T \ C) ≤ ∑ u ∈ T \ C, (2 + h u)
  have h7 : ∀ u ∈ T \ C, 3 ≤ degIn G B u := fun u hu => hc u (h1 (sdiff_subset hu))
  simp only [sum_add_distrib, sum_degIn, sum_const, smul_eq_mul] at h5 h6
  --> h5 : ∑ i ∈ T \ C, degIn G B i ≤ ∑ x ∈ T \ C, degIn G (B \ T) x + 2 * edges G (T \ C)
  --> h6 : ∑ u ∈ T \ C, degIn G (B \ T) u + edges G (T \ C) ≤ #(T \ C) * 2 + ∑ x ∈ T \ C, h x
  rcases h4 with rfl | h4
  --> hB : T.Nonempty;  hc : Core G T;  h1 : T ⊆ T;  h2 : Paid G h T T
  --> h3 : ∀ v ∈ T, v ≠ w → degIn G T v ≤ 3;  hCB : C ⊆ T \ {w}
  --> key : ∀ u ∈ T \ C, degIn G T u ≤ degIn G (T \ T) u + degIn G (T \ C) u
  --> h7 : ∀ u ∈ T \ C, 3 ≤ degIn G T u
  --> h5 : ∑ i ∈ T \ C, degIn G T i ≤ ∑ x ∈ T \ C, degIn G (T \ T) x + 2 * edges G (T \ C)
  --> h6 : ∑ u ∈ T \ C, degIn G (T \ T) u + edges G (T \ C) ≤ #(T \ C) * 2 + ∑ x ∈ T \ C, h x
  · have h8 := sum_le_sum h7
    --> h8 : ∑ i ∈ T \ C, 3 ≤ ∑ i ∈ T \ C, degIn G T i
    simp only [Finset.sdiff_self, degIn_empty, sum_const, smul_eq_mul] at h5 h8
    --> h5 : ∑ i ∈ T \ C, degIn G T i ≤ #(T \ C) * 0 + 2 * edges G (T \ C)
    --> h8 : #(T \ C) * 3 ≤ ∑ i ∈ T \ C, degIn G T i
    omega
  --> h4 : 3 < degIn G B w
  · have h8 := sum_lt_sum h7 ⟨w, hwU, h4⟩
    --> h8 : ∑ i ∈ T \ C, 3 < ∑ i ∈ T \ C, degIn G B i
    simp only [sum_const, smul_eq_mul] at h8
    --> h8 : #(T \ C) * 3 < ∑ i ∈ T \ C, degIn G B i
    omega

/-- Half-seeds can be paired up. -/
theorem Half.hit (hh : Half G h univ) (hρ : Weight G ρ) : Hit G univ (∑ v, (h v / 2 + ρ v)) := by
  have h0 (v) : 0 ≤ h v / 2 + ρ v := by have := hρ.nonneg v; /-> this : 0 ≤ ρ v -/ positivity
  refine hit_of_robust fun B hB _ => False.elim ?_
  --> B : Finset (Fin n);  hB : Robust G (fun v => ↑(h v) / 2 + ρ v) B;  x✝ : B ⊆ univ  ⊢ False
  obtain ⟨w, hw⟩ := hh.exists_seed hB.nonempty (hB.isCore h0)
  --> w : Fin n
  --> hw : ∀ C ⊆ B \ {w}, Core G C → ∃ U ⊆ B \ C, U.Nonempty ∧ (2 ≤ ∑ u ∈ U, h u ∨ #U ≤ edges G U)
  obtain ⟨U, h1, ⟨u, hu⟩, h2⟩ := hw _ (core_subset G _) (core_core G _)
  --> U : Finset (Fin n);  h1 : U ⊆ B \ core G (B \ {w});  h2 : 2 ≤ ∑ u ∈ U, h u ∨ #U ≤ edges G U
  --> u : Fin n;  hu : u ∈ U
  refine (mem_sdiff.1 (h1 hu)).2 (hB.subset ?_ (mem_sdiff.1 (h1 hu)).1)
  --> ⊢ ↑(#{w}) ≤ ∑ v ∈ B \ core G (B \ {w}), (↑(h v) / 2 + ρ v)
  refine le_trans ?_ (sum_le_sum_of_subset_of_nonneg h1 fun v _ _ => h0 v)
  --> ⊢ ↑(#{w}) ≤ ∑ i ∈ U, (↑(h i) / 2 + ρ i)
  rw [sum_add_distrib, ← sum_div, card_singleton, Nat.cast_one]
  --> ⊢ 1 ≤ (∑ i ∈ U, ↑(h i)) / 2 + ∑ x ∈ U, ρ x
  rcases h2 with h2 | h2
  --> h2 : 2 ≤ ∑ u ∈ U, h u
  · rify at h2
    --> h2 : 2 ≤ ∑ x ∈ U, ↑(h x)
    linarith [sum_nonneg (s := U) fun v _ => hρ.nonneg v]
  --> h2 : #U ≤ edges G U
  · exact le_add_of_nonneg_of_le (by positivity) (hρ.cyclic U ⟨u, hu⟩ h2)

theorem smallest_le_cut (hρ : Weight G ρ) (h1 : Hit G A (∑ v ∈ A, ρ v)) (h2 : Hit G Aᶜ (∑ v ∈ Aᶜ, ρ v)) :
    smallest G ≤ cut G A / 4 + 3 * ∑ v, ρ v := by
  obtain ⟨g, hg, hgs⟩ := h1.half
  --> g : Fin n → ℕ;  hg : Half G g A;  hgs : ∑ v, ↑(g v) ≤ 2 * ∑ v ∈ A, ρ v
  obtain ⟨f, hf, hfs⟩ := h2.half
  --> f : Fin n → ℕ;  hf : Half G f Aᶜ;  hfs : ∑ v, ↑(f v) ≤ 2 * ∑ v ∈ Aᶜ, ρ v
  obtain ⟨h, hhs, hh⟩ := hg.reverse
  --> h : Fin n → ℕ;  hhs : ∑ v, h v + edges G A ≤ ∑ v ∈ A, (2 + g v + edges G {v})
  --> hh : ∀ (W : Finset (Fin n)), (∀ v ∈ W, 2 + h v < degIn G W v) → Disjoint W A
  have key : Half G (fun v => h v + f v) univ := by
    intro W _ hW
    --> W : Finset (Fin n);  a✝ : W ⊆ univ;  hW : W.Nonempty
    --> ⊢ ∃ v ∈ W, degIn G W v ≤ 2 + (fun v => h v + f v) v
    by_contra! hc
    --> hc : ∀ v ∈ W, 2 + (h v + f v) < degIn G W v  ⊢ False
    obtain ⟨v, hv, hd⟩ := hf W (subset_compl_iff_disjoint_right.2
      (hh W fun v hv => by have := hc v hv; omega)) hW
    --> v : Fin n;  hv : v ∈ W;  hd : degIn G W v ≤ 2 + f v
    have := hc v hv
    --> this : 2 + (h v + f v) < degIn G W v
    omega
  refine (key.hit hρ).smallest_le.trans ?_
  --> ⊢ ∑ v, (↑(h v + f v) / 2 + ρ v) ≤ ↑(cut G A) / 4 + 3 * ∑ v, ρ v
  have h3 : 2 * edges G A + cut G A = #A * 4 := by
    simp [← sum_degIn, cut, ← sum_add_distrib, degIn_compl]
  have h4 := sum_le_sum (s := A) fun v _ => hρ.loop v
  --> h4 : ∑ i ∈ A, ↑(edges G {i}) ≤ ∑ i ∈ A, 2 * ρ i
  have h5 : ∑ v ∈ A, g v ≤ ∑ v, g v := sum_le_sum_of_subset (subset_univ _)
  simp only [Nat.cast_add, sum_add_distrib, ← sum_div, ← mul_sum, sum_const, smul_eq_mul] at hhs h4 ⊢
  --> hhs : ∑ v, h v + edges G A ≤ #A * 2 + ∑ x ∈ A, g x + ∑ x ∈ A, edges G {x}
  --> h4 : ∑ i ∈ A, ↑(edges G {i}) ≤ 2 * ∑ i ∈ A, ρ i
  --> ⊢ (∑ x, ↑(h x) + ∑ x, ↑(f x)) / 2 + ∑ x, ρ x ≤ ↑(cut G A) / 4 + 3 * ∑ x, ρ x
  rify at hhs h3 h5
  --> hhs : ∑ x, ↑(h x) + ↑(edges G A) ≤ ↑(#A) * 2 + ∑ x ∈ A, ↑(g x) + ∑ x ∈ A, ↑(edges G {x})
  --> h3 : 2 * ↑(edges G A) + ↑(cut G A) = ↑(#A) * 4;  h5 : ∑ x ∈ A, ↑(g x) ≤ ∑ x, ↑(g x)
  linarith [sum_add_sum_compl A ρ, sum_nonneg (s := Aᶜ) fun v _ => hρ.nonneg v]

end CS.PartA

end

section -- Up.A.Main



/-! Part A: an odd local cut of density `b` gives a contagious set of density `b / 4`. -/

namespace CS.PartA
open Problem Finset Rnd Filter
open scoped BigOperators

variable {n K : ℕ} {G : RegularGraph n}

noncomputable def weight (G : RegularGraph n) (K : ℕ) (v : Fin n) : ℝ := 2 / K + if v ∈ cyc G K then 1 else 0

theorem sum_weight (G : RegularGraph n) (K : ℕ) (U : Finset (Fin n)) :
    ∑ v ∈ U, weight G K v = 2 * (#U / K) + #(U ∩ cyc G K) := by
  simp [weight, sum_add_distrib]
  --> ⊢ ↑(#U) * (2 / ↑K) = 2 * (↑(#U) / ↑K)
  ring

theorem one_le_of_cyclic (hK : 0 < K) {U : Finset (Fin n)} (hU : U.Nonempty) (h : #U ≤ edges G U) :
    (1 : ℝ) ≤ #U / K + #(U ∩ cyc G K) := by
  rcases le_total #U K with h1 | h1
  --> h1 : #U ≤ K
  · rw [inter_eq_left.2 (subset_cyc h1 h)]
    --> ⊢ 1 ≤ ↑(#U) / ↑K + ↑(#U)
    exact le_add_of_nonneg_of_le (by positivity) (by simpa using hU)
  --> h1 : K ≤ #U
  · exact le_add_of_le_of_nonneg ((one_le_div (by positivity)).2 (mod_cast h1)) (by positivity)

theorem weight_spec (G : RegularGraph n) (hK : 0 < K) : Weight G (weight G K) where
  nonneg v := by unfold weight; /-> ⊢ 0 ≤ 2 / ↑K + if v ∈ cyc G K then 1 else 0 -/ positivity
  cyclic U hU h := by
    --> ⊢ 1 ≤ ∑ v ∈ U, weight G K v
    rw [sum_weight]
    --> ⊢ 1 ≤ 2 * (↑(#U) / ↑K) + ↑(#(U ∩ cyc G K))
    linarith [one_le_of_cyclic hK hU h, show (0 : ℝ) ≤ #U / K by positivity]




end CS.PartA


end

section -- Up.Plant.Frankel



/-! The Frankel property for Bethe marginals. The overlap of a robust core with a nice marginal has a gap, so a dense
family of nice marginals leaves no robust core on either side of a level set. -/

namespace CS.Plant
open Problem Finset Rnd PartA Filter Topology
open scoped BigOperators
noncomputable section

variable {n J K : ℕ} {G : RegularGraph n} {B C U V : Finset (Fin n)} {ρ p : Fin n → ℝ} {l : Fin n → Fin 4 → ℝ} {r h τ δ s : ℝ}

theorem degIn_sdiff (G : RegularGraph n) (U V v) : degIn G U v = degIn G (U \ V) v + degIn G (U ∩ V) v := by
  simp only [degIn, ← sum_add_distrib]
  --> ⊢ (∑ a, if neighbour G v a ∈ U then 1 else 0) = ∑ x, ((if neighbour G v x ∈ U \ V then 1 else 0) + if neighbour G v x ∈ U ∩ V then 1 else 0)
  exact sum_congr rfl (by grind)

theorem sum_degIn_le (G : RegularGraph n) (U V) : ∑ v ∈ U, degIn G V v ≤ #U * 4 := sum_le_card_nsmul _ _ _ fun _ _ => degIn_le_four ..

theorem edges_split (G : RegularGraph n) (U V) : edges G U = edges G (U \ V) + edges G (U ∩ V) + ∑ v ∈ U \ V, degIn G (U ∩ V) v := by
  have := sum_degIn G U
  --> this : ∑ i ∈ U, degIn G U i = 2 * edges G U
  simp only [← sum_inter_add_sum_sdiff U V, degIn_sdiff G U V, sum_add_distrib, sum_degIn, sum_degIn_comm G (U ∩ V) (U \ V)] at this
  --> this : ∑ i ∈ U \ V, degIn G (U ∩ V) i + 2 * edges G (U ∩ V) + (2 * edges G (U \ V) + ∑ i ∈ U \ V, degIn G (U ∩ V) i) = 2 * edges G U
  omega

/-- The vertices of inner degree 3 in a robust core form small trees. -/
theorem robust_edges (hC : Robust G ρ C) (hρ : Weight G ρ) (hr : ∀ v, r ≤ ρ v) (r1 : r ≤ 1) (hU : U ⊆ C) :
    edges G U + (11 + r) * #U ≤ 4 * ∑ v ∈ U, (degIn G C v : ℝ) := by
  induction U using strongInduction with | _ U ih
  --> ih : ∀ t ⊂ U, t ⊆ C → ↑(edges G t) + (11 + r) * ↑(#t) ≤ 4 * ∑ v ∈ t, ↑(degIn G C v)
  rcases U.eq_empty_or_nonempty with rfl | ⟨w, hw⟩
  --> ih : ∀ t ⊂ ∅, t ⊆ C → ↑(edges G t) + (11 + r) * ↑(#t) ≤ 4 * ∑ v ∈ t, ↑(degIn G C v);  hU : ∅ ⊆ C
  --> ⊢ ↑(edges G ∅) + (11 + r) * ↑(#∅) ≤ 4 * ∑ v ∈ ∅, ↑(degIn G C v)
  · simp
  --> w : Fin n;  hw : w ∈ U
  by_cases! h : ∃ v ∈ U, 3 < degIn G C v
  --> h : ∃ v ∈ U, 3 < degIn G C v
  · obtain ⟨v, hv, h : 4 ≤ degIn G C v⟩ := h
    --> v : Fin n;  hv : v ∈ U;  h : 4 ≤ degIn G C v
    have h1 := ih _ (erase_ssubset hv) ((erase_subset ..).trans hU)
    --> h1 : ↑(edges G (U.erase v)) + (11 + r) * ↑(#(U.erase v)) ≤ 4 * ∑ v ∈ U.erase v, ↑(degIn G C v)
    have h2 : edges G (insert v (U.erase v)) ≤ edges G (U.erase v) + 4 := by
      have := degIn_insert G (notMem_erase v U) v ▸ degIn_le_four ..
      --> this : degIn G {v} v + degIn G (U.erase v) v ≤ 4
      rw [edges_insert G (notMem_erase v U)]; rw [degIn_self] at this; /-> this : 2 * edges G {v} + degIn G (U.erase v) v ≤ 4  ⊢ edges G (U.erase v) + degIn G (U.erase v) v + edges G {v} ≤ edges G (U.erase v) + 4 -/ omega
    rify [insert_erase hv] at h h2
    --> h : 4 ≤ ↑(degIn G C v);  h2 : ↑(edges G U) ≤ ↑(edges G (U.erase v)) + 4
    rw [← sum_erase_add _ _ hv, ← card_erase_add_one hv]
    --> ⊢ ↑(edges G U) + (11 + r) * ↑(#(U.erase v) + 1) ≤ 4 * (∑ x ∈ U.erase v, ↑(degIn G C x) + ↑(degIn G C v))
    push_cast; /-> ⊢ ↑(edges G U) + (11 + r) * (↑(#(U.erase v)) + 1) ≤ 4 * (∑ x ∈ U.erase v, ↑(degIn G C x) + ↑(degIn G C v)) -/ linarith
  --> h : ∀ v ∈ U, degIn G C v ≤ 3
  have h1 := core_subset G (C \ {w})
  --> h1 : core G (C \ {w}) ⊆ C \ {w}
  have h2 := core_core G (C \ {w})
  --> h2 : Core G (core G (C \ {w}))
  have h3 := hC.subset (Z := {w})
  --> h3 : ↑(#{w}) ≤ ∑ v ∈ C \ core G (C \ {w}), ρ v → C ⊆ core G (C \ {w})
  generalize core G (C \ {w}) = E at h1 h2 h3
  --> E : Finset (Fin n);  h1 : E ⊆ C \ {w};  h2 : Core G E;  h3 : ↑(#{w}) ≤ ∑ v ∈ C \ E, ρ v → C ⊆ E
  have hE : w ∉ E := fun h => by simpa using h1 h
  have h4 : ∑ v ∈ U \ E, ρ v < 1 := not_le.1 fun k => hE (h3 (by
    --> k : 1 ≤ ∑ v ∈ U \ E, ρ v  ⊢ ↑(#{w}) ≤ ∑ v ∈ C \ E, ρ v
    simpa using k.trans (sum_le_sum_of_subset_of_nonneg (by gcongr) fun v _ _ => hρ.nonneg v)) (hU hw))
  have h5 : _ + 1 ≤ _ := not_le.1 (mt (hρ.cyclic _ ⟨w, mem_sdiff.2 ⟨hw, hE⟩⟩) h4.not_ge)
  --> h5 : edges G (U \ E) + 1 ≤ #(U \ E)
  have h6 := ih (U ∩ E) (inf_lt_left.2 fun h => hE (h hw)) (inter_subset_left.trans hU)
  --> h6 : ↑(edges G (U ∩ E)) + (11 + r) * ↑(#(U ∩ E)) ≤ 4 * ∑ v ∈ U ∩ E, ↑(degIn G C v)
  have h7 := card_nsmul_le_sum (U \ E) _ _ fun v hv => hC.isCore hρ.nonneg v (hU (sdiff_subset hv))
  --> h7 : #(U \ E) • 3 ≤ (U \ E).sum (degIn G C)
  have h8 := card_nsmul_le_sum (U \ E) _ _ fun v _ => hr v
  --> h8 : #(U \ E) • r ≤ (U \ E).sum ρ
  rw [edges_split G U E, sum_eq_zero, ← sum_inter_add_sum_sdiff U E, ← card_sdiff_add_card_inter U E]
  --> ⊢ ↑(edges G (U \ E) + edges G (U ∩ E) + 0) + (11 + r) * ↑(#(U \ E) + #(U ∩ E)) ≤ 4 * (∑ x ∈ U ∩ E, ↑(degIn G C x) + ∑ x ∈ U \ E, ↑(degIn G C x))
  · rify [nsmul_eq_mul] at h5 h7 h8 ⊢; /-> h5 : ↑(edges G (U \ E)) + 1 ≤ ↑(#(U \ E));  h7 : ↑(#(U \ E)) * 3 ≤ ∑ x ∈ U \ E, ↑(degIn G C x);  h8 : ↑(#(U \ E)) * r ≤ (U \ E).sum ρ  ⊢ ↑(edges G (U \ E)) + ↑(edges G (U ∩ E)) + 0 + (11 + r) * (↑(#(U \ E)) + ↑(#(U ∩ E))) ≤ … -/ linarith
  --> ⊢ ∀ x ∈ U \ E, degIn G (U ∩ E) x = 0
  refine fun v hv => sum_eq_zero fun a _ => if_neg fun ha => ?_
  --> v : Fin n;  hv : v ∈ U \ E;  a : Fin 4;  x✝ : a ∈ univ;  ha : neighbour G v a ∈ U ∩ E  ⊢ False
  rw [Finset.mem_sdiff] at hv; rw [mem_inter] at ha
  --> hv : v ∈ U ∧ v ∉ E;  ha : neighbour G v a ∈ U ∧ neighbour G v a ∈ E
  exact ((h2 _ ha.2).trans_lt (degIn_lt G (h1.trans sdiff_subset) (hU hv.1) hv.2 a)).not_ge (h _ ha.1)

/-- `l` is a fractional orientation that never points uphill, and plateaus of `p` do not branch, except at `B`. -/
structure Fine (G : RegularGraph n) (τ h : ℝ) (p : Fin n → ℝ) (l : Fin n → Fin 4 → ℝ) (B : Finset (Fin n)) : Prop where
  pos : 0 < h
  small : h / τ ≤ τ
  nonneg v : 0 ≤ p v
  le_one v : p v ≤ 1
  mem v a : l v a ∈ Set.Icc 0 1
  three v a : 1 + l v a ≤ ∑ b, l v b
  card : #B ≤ τ * n
  pair : ∀ v ∉ B, ∀ a, l v a + l (neighbour G v a) (rev a) ≤ 1 + τ
  up : ∀ v ∉ B, ∀ a, p v + h < p (neighbour G v a) → l v a ≤ τ
  tie : ∀ v ∉ B, τ ≤ p v → p v ≤ 1 - τ → #{a | |p (neighbour G v a) - p v| ≤ h / τ} ≤ 2

def below (C : Finset (Fin n)) (p : Fin n → ℝ) (s : ℝ) : Finset (Fin n) := {v ∈ C | p v ≤ s}

theorem mem_below {v} : v ∈ below C p s ↔ v ∈ C ∧ p v ≤ s := mem_filter

@[gcongr] theorem below_mono (k : s ≤ r) : below C p s ⊆ below C p r := by grind [mem_below]

namespace Fine
variable (F : Fine G τ h p l B) (hτ : 0 < τ)
include F hτ

theorem flow (hC : Core G C) (s) : ∑ v ∈ below C p s, (degIn G C v : ℝ) ≤
    3 * edges G (below C p s) + 12 * (#(below C p (s + h)) - #(below C p s)) + 24 * τ * n := by
  let i (U : Finset (Fin n)) (v) : ℝ := if v ∈ U then 1 else 0
  have e (U v) : degIn G U v = ∑ a, i U (neighbour G v a) := by simp [i, degIn]
  have e1 (U) (f : Fin n → ℝ) : ∑ v, i U v * f v = ∑ v ∈ U, f v := by simp [i]
  have e2 (U) : ∑ v, ∑ _ : Fin 4, i U v = #U * 4 := by simp [i]
  --> e2 : ∀ (U : Finset (Fin n)), ∑ v, ∑ x, i U v = ↑(#U) * 4
  have e3 (U) := sum_nbr G fun v _ => i U v
  --> e3 : ∀ (U : Finset (Fin n)), ∑ v, ∑ a, i U (neighbour G v a) = ∑ v, ∑ a, i U v
  let U := below C p s
  let f (v a) := i U v * i U (neighbour G v a) * l v a
  have h1 (v a) : 2 * (i U v * (i C (neighbour G v a) * l v a)) + f (neighbour G v a) (rev a) ≤ f v a +
      i U v * i U (neighbour G v a) + 2 * (i (below C p (s + h)) (neighbour G v a) - i U (neighbour G v a) + τ + i B v) := by
    have h1 := F.mem v a
    --> h1 : l v a ∈ Set.Icc 0 1
    have h2 := F.mem (neighbour G v a) (rev a)
    --> h2 : l (neighbour G v a) (rev a) ∈ Set.Icc 0 1
    have h3 := (F.pair v · a)
    --> h3 : v ∉ B → l v a + l (neighbour G v a) (rev a) ≤ 1 + τ
    have h4 := (F.up v · a)
    --> h4 : v ∉ B → p v + h < p (neighbour G v a) → l v a ≤ τ
    have h5 := F.pos
    --> h5 : 0 < h
    simp only [f, i, U, neighbour_rev, mem_below, ite_mul, one_mul, zero_mul]
    clear * - h1 h2 h3 h4 h5 hτ; grind (splits := 20)
  have h2 (v) : 3 ≤ degIn G C v → degIn G C v ≤ 3 * ∑ a, i C (neighbour G v a) * l v a := by
    have k := F.three v
    --> k : ∀ (a : Fin 4), 1 + l v a ≤ ∑ b, l v b
    simp only [Fin.sum_univ_four, degIn, i] at k ⊢
    --> k : ∀ (a : Fin 4), 1 + l v a ≤ l v 0 + l v 1 + l v 2 + l v 3  ⊢ (long)
    split_ifs <;> norm_num <;> linarith [k 0, k 1, k 2, k 3]
  have h3 := sum_le_sum (s := univ) fun v _ => sum_le_sum (s := univ) fun a _ => h1 v a
  --> h3 : ∑ i_1, ∑ i_2, (2 * (i U i_1 * (i C (neighbour G i_1 i_2) * l i_1 i_2)) + f (neighbour G i_1 i_2) (rev i_2)) ≤ ∑ i_1, ∑ i_2, (f i_1 i_2 + i U i_1 * i U (neighbour G i_1 i_2) + 2 * (i (below C p (s + h)) (neighbour G i_1 i_2) - i U (neighbour G i_1 i_2) + τ + i B i_1))
  simp only [sum_add_distrib, sum_sub_distrib, ← mul_sum, sum_nbr G f, e3, e2] at h3
  --> h3 : 2 * ∑ i_1, i U i_1 * ∑ i_2, i C (neighbour G i_1 i_2) * l i_1 i_2 + ∑ v, ∑ a, f v a ≤ ∑ v, ∑ a, f v a + ∑ x, i U x * ∑ i_1, i U (neighbour G x i_1) + 2 * (↑(#(below C p (s + h))) * 4 - ↑(#U) * 4 + ∑ x, ∑ x, τ + ↑(#B) * 4)
  simp only [← e, e1, ← Nat.cast_sum, sum_degIn, sum_const, card_fin, nsmul_eq_mul] at h3
  --> h3 : 2 * ∑ v ∈ U, ∑ i_1, i C (neighbour G v i_1) * l v i_1 + ∑ v, ∑ a, f v a ≤ ∑ v, ∑ a, f v a + ↑(2 * edges G U) + 2 * (… + ↑n * (↑4 * τ) + ↑(#B) * 4)
  grw [sum_le_sum fun v hv => h2 v (hC v (mem_below.1 hv).1), ← mul_sum]
  --> ⊢ 3 * ∑ i_1 ∈ below C p s, ∑ a, i C (neighbour G i_1 a) * l i_1 a ≤ …
  push_cast [U] at h3; /-> h3 : 2 * ∑ v ∈ below C p s, … + ∑ v, ∑ a, f v a ≤ ∑ v, ∑ a, f v a + 2 * ↑(edges G (below C p s)) + 2 * (↑(#(below C p (s + h))) * 4 - ↑(#(below C p s)) * 4 + ↑n * (4 * τ) + ↑(#B) * 4) -/ linarith [F.card]

theorem thin (C) (h1 : τ ≤ s) (h2 : r ≤ s + h / τ) (h3 : r ≤ 1 - τ) :
    edges G (below C p r) ≤ #(below C p r) + τ * n + 5 * #(below C p s) := by
  have k (v) (hv : v ∈ below C p r) : degIn G (below C p r) v ≤
      2 + (if v ∈ B ∪ below C p s then 2 else 0) + 2 * degIn G (below C p s) v := by
    have := degIn_le_four G (below C p r) v
    --> this : degIn G (below C p r) v ≤ 4
    by_contra k
    --> k : ¬degIn G (below C p r) v ≤ (2 + if v ∈ B ∪ below C p s then 2 else 0) + 2 * degIn G (below C p s) v
    --> ⊢ False
    split_ifs at k with hB; /-> hB : v ∈ B ∪ below C p s;  k : ¬degIn G (below C p r) v ≤ 2 + 2 + 2 * degIn G (below C p s) v -/ omega
    --> hB : v ∉ B ∪ below C p s;  k : ¬degIn G (below C p r) v ≤ 2 + 0 + 2 * degIn G (below C p s) v
    have h4 := mt one_le_degIn.2 (show ¬ 1 ≤ degIn G (below C p s) v by omega)
    --> h4 : ¬∃ a, neighbour G v a ∈ below C p s
    simp only [mem_union, mem_below] at hB hv h4
    --> hB : ¬(v ∈ B ∨ v ∈ C ∧ p v ≤ s);  hv : v ∈ C ∧ p v ≤ r
    --> h4 : ¬∃ a, neighbour G v a ∈ C ∧ p (neighbour G v a) ≤ s
    push Not at hB h4
    --> hB : v ∉ B ∧ (v ∈ C → s < p v);  h4 : ∀ (a : Fin 4), neighbour G v a ∈ C → s < p (neighbour G v a)
    have h5 := hB.2 hv.1
    --> h5 : s < p v
    refine k (le_trans (degIn_eq_card .. ▸ card_le_card fun a ha => ?_) ((F.tie v hB.1 (by linarith) (by linarith)).trans (by omega)))
    --> a : Fin 4;  ha : a ∈ {a | neighbour G v a ∈ below C p r}
    --> ⊢ a ∈ {a | |p (neighbour G v a) - p v| ≤ h / τ}
    simp only [mem_filter_univ, mem_below, abs_le] at ha ⊢
    --> ha : neighbour G v a ∈ C ∧ p (neighbour G v a) ≤ r
    --> ⊢ -(h / τ) ≤ p (neighbour G v a) - p v ∧ p (neighbour G v a) - p v ≤ h / τ
    constructor <;> linarith [h4 a ha.1]
  have h4 := sum_le_sum k
  --> h4 : ∑ i ∈ below C p r, degIn G (below C p r) i ≤ ∑ i ∈ below C p r, ((2 + if i ∈ B ∪ below C p s then 2 else 0) + 2 * degIn G (below C p s) i)
  simp only [sum_degIn, sum_add_distrib, ← mul_sum, sum_ite_mem, sum_const, smul_eq_mul] at h4
  --> h4 : 2 * edges G (below C p r) ≤ #(below C p r) * 2 + #(below C p r ∩ (B ∪ below C p s)) * 2 + 2 * ∑ i ∈ below C p r, degIn G (below C p s) i
  grw [sum_degIn_comm, sum_degIn_le, inter_subset_right, card_union_le] at h4
  --> h4 : 2 * edges G (below C p r) ≤ #(below C p r) * 2 + (#B + #(below C p s)) * 2 + 2 * (#(below C p s) * 4)
  rify at h4; /-> h4 : 2 * ↑(edges G (below C p r)) ≤ ↑(#(below C p r)) * 2 + (↑(#B) + ↑(#(below C p s))) * 2 + 2 * (↑(#(below C p s)) * 4) -/ linarith [F.card]

variable (hJ : J * τ = 1) (hC : Robust G ρ C) (hρ : Weight G ρ) (hr : ∀ v, r ≤ ρ v) (r0 : 0 < r) (r1 : r ≤ 1)
  (hG : ∀ U, #U ≤ δ * n → 22 * edges G U ≤ (22 + r) * #U)
include hJ hC hρ hr r0 r1 hG

theorem step (h1 : τ ≤ s) (h2 : s ≤ 1 - 2 * τ) (h3 : 155 * τ * n + 55 * #(below C p s) ≤ r * δ * n) :
    r * #(below C p (s + h)) ≤ 288 * τ * n := by
  have h0 := F.pos
  --> h0 : 0 < h
  let N (j : ℕ) : ℝ := #(below C p (s + (j + 1) * h))
  obtain ⟨j, hj, h4⟩ : ∃ j ∈ range J, N (j + 1) - N j ≤ τ * n := by
    refine exists_le_of_sum_le (nonempty_range_iff.2 (by rintro rfl; simp at hJ)) ?_
    --> ⊢ ∑ i ∈ range J, (N (i + 1) - N i) ≤ ∑ i ∈ range J, τ * ↑n
    grw [sum_range_sub, sub_le_self _ (by positivity)]
    --> ⊢ N J ≤ ∑ i ∈ range J, τ * ↑n
    simpa [← mul_assoc, hJ, N] using card_le_univ (below C p _)
  have h5 : (j + 1) * h ≤ h / τ := by
    grw [show (j + 1 : ℝ) ≤ J from mod_cast mem_range.1 hj, le_div_iff₀ hτ]; /-> ⊢ ↑J * h * τ ≤ h -/ nlinarith
  have h6 := F.flow hτ (hC.isCore hρ.nonneg) (s + (j + 1) * h)
  --> h6 : ∑ v ∈ below C p (s + (↑j + 1) * h), ↑(degIn G C v) ≤ 3 * ↑(edges G (below C p (s + (↑j + 1) * h))) + 12 * (↑(#(below C p (s + (↑j + 1) * h + h))) - ↑(#(below C p (s + (↑j + 1) * h)))) + 24 * τ * ↑n
  have h7 := F.thin hτ C h1 (add_le_add le_rfl h5) (by linarith [F.small])
  --> h7 : ↑(edges G (below C p (s + (↑j + 1) * h))) ≤ ↑(#(below C p (s + (↑j + 1) * h))) + τ * ↑n + 5 * ↑(#(below C p s))
  have h8 := robust_edges hC hρ hr r1 (U := below C p (s + (j + 1) * h)) (filter_subset ..)
  --> h8 : ↑(edges G (below C p (s + (↑j + 1) * h))) + (11 + r) * ↑(#(below C p (s + (↑j + 1) * h))) ≤ 4 * ∑ v ∈ below C p (s + (↑j + 1) * h), ↑(degIn G C v)
  simp only [N, Nat.cast_succ, add_one_mul (j + 1 : ℝ), ← add_assoc] at h4
  --> h4 : ↑(#(below C p (s + (↑j + 1) * h + h))) - ↑(#(below C p (s + (↑j + 1) * h))) ≤ τ * ↑n
  have h9 := hG (below C p (s + (j + 1) * h)) (le_of_mul_le_mul_left (by linarith) r0)
  --> h9 : 22 * ↑(edges G (below C p (s + (↑j + 1) * h))) ≤ (22 + r) * ↑(#(below C p (s + (↑j + 1) * h)))
  grw [show h ≤ (j + 1) * h by simp [h0]]
  --> ⊢ r * ↑(#(below C p (s + (↑j + 1) * h))) ≤ 288 * τ * ↑n
  linarith

theorem gap (h1 : 1e5 * τ ≤ r ^ 2 * δ) (h2 : τ ≤ 1 / 3) (h3 : 150 * #(below C p τ) ≤ r * δ * n) :
    r * ∑ v ∈ C, (1 - p v) ≤ 290 * τ * n := by
  have h0 := F.pos
  --> h0 : 0 < h
  have h4 := mul_le_mul_of_nonneg_right h1 n.cast_nonneg
  --> h4 : 1e5 * τ * ↑n ≤ r ^ 2 * δ * ↑n
  have h5 : 0 ≤ τ * n := by positivity
  have h6 := mul_le_of_le_one_left h5 r1
  --> h6 : r * (τ * ↑n) ≤ τ * ↑n
  have k (j : ℕ) : ∀ s ≤ 1 - 2 * τ, s ≤ τ + j * h → r * #(below C p s) ≤ 288 * τ * n := by
    induction j with
    | zero =>
      --> ⊢ ∀ s ≤ 1 - 2 * τ, s ≤ τ + ↑0 * h → r * ↑(#(below C p s)) ≤ 288 * τ * ↑n
      refine fun s _ hs => le_trans (by gcongr; simp at hs; linarith) (F.step hτ hJ hC hρ hr r0 r1 hG le_rfl (by linarith) ?_)
      --> s : ℝ;  x✝ : s ≤ 1 - 2 * τ;  hs : s ≤ τ + ↑0 * h
      --> ⊢ 155 * τ * ↑n + 55 * ↑(#(below C p τ)) ≤ r * δ * ↑n
      exact le_of_mul_le_mul_left (by linarith [mul_le_mul_of_nonneg_left h3 r0.le]) r0
    | succ j ih =>
      --> ih : ∀ s ≤ 1 - 2 * τ, s ≤ τ + ↑j * h → r * ↑(#(below C p s)) ≤ 288 * τ * ↑n
      --> ⊢ ∀ s ≤ 1 - 2 * τ, s ≤ τ + ↑(j + 1) * h → r * ↑(#(below C p s)) ≤ 288 * τ * ↑n
      refine fun s k1 k2 => (le_total ..).elim (ih s k1) fun k3 => le_trans (by gcongr; push_cast at k2; /-> s : ℝ;  k1 : s ≤ 1 - 2 * τ;  k3 : τ + ↑j * h ≤ s;  k2 : s ≤ τ + (↑j + 1) * h  ⊢ s ≤ τ + ↑j * h + h -/ linarith)
        (F.step hτ hJ hC hρ hr r0 r1 hG (by simp [h0]) (k3.trans k1) ?_)
      --> s : ℝ;  k1 : s ≤ 1 - 2 * τ;  k2 : s ≤ τ + ↑(j + 1) * h;  k3 : τ + ↑j * h ≤ s
      --> ⊢ 155 * τ * ↑n + 55 * ↑(#(below C p (τ + ↑j * h))) ≤ r * δ * ↑n
      exact le_of_mul_le_mul_left (by linarith [ih _ (k3.trans k1) le_rfl]) r0
  obtain ⟨j, hj⟩ := Archimedean.arch 1 h0
  --> j : ℕ;  hj : 1 ≤ j • h
  have k1 := k j _ le_rfl (by rw [nsmul_eq_mul] at hj; /-> hj : 1 ≤ ↑j * h  ⊢ 1 - 2 * τ ≤ τ + ↑j * h -/ linarith)
  --> k1 : r * ↑(#(below C p (1 - 2 * τ))) ≤ 288 * τ * ↑n
  have k2 (v) (hv : v ∈ C) : 1 - p v ≤ (if v ∈ below C p (1 - 2 * τ) then 1 else 0) + 2 * τ := by
    simp only [mem_below, hv, true_and]; /-> ⊢ 1 - p v ≤ (if p v ≤ 1 - 2 * τ then 1 else 0) + 2 * τ -/ split_ifs <;> linarith [F.nonneg v]
  grw [sum_le_sum k2, sum_le_univ_sum_of_nonneg fun _ => by positivity]
  --> ⊢ r * ∑ x, ((if x ∈ below C p (1 - 2 * τ) then 1 else 0) + 2 * τ) ≤ 290 * τ * ↑n
  simp [sum_add_distrib]; /-> ⊢ r * (↑(#(below C p (1 - 2 * τ))) + ↑n * (2 * τ)) ≤ 290 * τ * ↑n -/ linarith

end Fine

def Nice (G : RegularGraph n) (τ : ℝ) (p : Fin n → ℝ) : Prop := ∃ h l B, Fine G τ h p l B

/-- Against every set, nice marginals interpolate between `p` and the constant `1 / 2`. -/
def Linked (G : RegularGraph n) (τ : ℝ) (p : Fin n → ℝ) : Prop := Nice G τ p ∧
  ∀ C : Finset (Fin n), ∀ x ∈ Set.uIcc (∑ v ∈ C, p v) (#C / 2), ∃ q, Nice G τ q ∧ |∑ v ∈ C, q v - x| ≤ τ * n

theorem Linked.hit (H : Linked G τ p) (hτ : 0 < τ) (hJ : J * τ = 1) (hρ : Weight G ρ) (hr : ∀ v, r ≤ ρ v) (r0 : 0 < r) (r1 : r ≤ 1)
    (hG : ∀ U, #U ≤ δ * n → 22 * edges G U ≤ (22 + r) * #U) (h1 : 1e6 * τ ≤ r ^ 2 * δ) (h2 : τ ≤ 1 / 3)
    (hB : ∀ v ∈ B, τ < p v) : Hit G B (∑ v ∈ B, ρ v) := by
  refine hit_of_robust fun C hC hCB => False.elim ?_
  --> C : Finset (Fin n);  hC : Robust G ρ C;  hCB : C ⊆ B  ⊢ False
  have n0 := hC.nonempty.choose.pos
  --> n0 : 0 < n
  have h3 := mul_le_mul_of_nonneg_right h1 n.cast_nonneg
  --> h3 : 1e6 * τ * ↑n ≤ r ^ 2 * δ * ↑n
  have h4 : 0 < τ * n := by positivity
  have h5 := mul_le_of_le_one_left h4.le r1
  --> h5 : r * (τ * ↑n) ≤ τ * ↑n
  have h6 : 0 < δ := pos_of_mul_pos_right (by linarith) (sq_nonneg r)
  have k {a b : ℝ} : a ≤ b ↔ r * a ≤ r * b := (mul_le_mul_iff_right₀ r0).symm
  have e (q : Fin n → ℝ) : ∑ v ∈ C, (1 - q v) = #C - ∑ v ∈ C, q v := by simp
  have h7 : r * δ * n ≤ #C := by
    grw [r1, one_mul]
    --> ⊢ δ * ↑n ≤ ↑(#C)
    refine le_of_not_ge fun h => ?_
    --> h : ↑(#C) ≤ δ * ↑n  ⊢ False
    have h1 := card_nsmul_le_sum C _ _ (hC.isCore hρ.nonneg)
    --> h1 : #C • 3 ≤ C.sum (degIn G C)
    have h2 := hC.nonempty.card_pos
    --> h2 : 0 < #C
    rw [sum_degIn, smul_eq_mul] at h1
    --> h1 : #C * 3 ≤ 2 * edges G C
    rify at h1 h2; /-> h1 : ↑(#C) * 3 ≤ 2 * ↑(edges G C);  h2 : 0 < ↑(#C) -/ linarith [hG C h, mul_le_of_le_one_left h2.le r1]
  obtain ⟨⟨h, l, B, F⟩, H⟩ := H
  --> hB : ∀ v ∈ B✝, τ < p v;  hCB : C ⊆ B✝
  --> H : ∀ (C : Finset (Fin n)), ∀ x ∈ Set.uIcc (∑ v ∈ C, p v) (↑(#C) / 2), ∃ q, Nice G τ q ∧ |∑ v ∈ C, q v - x| ≤ τ * ↑n
  --> h : ℝ;  l : Fin n → Fin 4 → ℝ;  F : Fine G τ h p l B
  have h8 := F.gap hτ hJ hC hρ hr r0 r1 hG (by linarith) h2 (by
    --> ⊢ 150 * ↑(#(below C p τ)) ≤ r * δ * ↑n
    rw [below, filter_false_of_mem fun v hv => (hB v (hCB hv)).not_ge, card_empty, Nat.cast_zero, mul_zero]; /-> ⊢ 0 ≤ r * δ * ↑n -/ positivity)
  --> h8 : r * ∑ v ∈ C, (1 - p v) ≤ 290 * τ * ↑n
  rw [e] at h8
  --> h8 : r * (↑(#C) - ∑ v ∈ C, p v) ≤ 290 * τ * ↑n
  obtain ⟨q, ⟨h, l, B, F⟩, hq⟩ := H C (#C - r * δ * n / 400) (Set.mem_uIcc_of_ge (by linarith [(#C).cast_nonneg (α := ℝ)]) (k.2 (by linarith)))
  --> hB : ∀ v ∈ B✝¹, τ < p v;  hCB : C ⊆ B✝¹;  F✝ : Fine G τ h✝ p l✝ B✝;  q : Fin n → ℝ
  --> hq : |∑ v ∈ C, q v - (↑(#C) - r * δ * ↑n / 400)| ≤ τ * ↑n;  F : Fine G τ h q l B
  rw [abs_le] at hq
  --> hq : -(τ * ↑n) ≤ ∑ v ∈ C, q v - (↑(#C) - r * δ * ↑n / 400) ∧ ∑ v ∈ C, q v - (↑(#C) - r * δ * ↑n / 400) ≤ τ * ↑n
  have h9 := F.gap hτ hJ hC hρ hr r0 r1 hG (by linarith) h2 (by
    --> ⊢ 150 * ↑(#(below C q τ)) ≤ r * δ * ↑n
    have := (e q).le
    --> this : ∑ v ∈ C, (1 - q v) ≤ ↑(#C) - ∑ v ∈ C, q v
    grw [← sum_le_sum_of_subset_of_nonneg (s := below C q τ) (filter_subset ..) fun v _ _ => sub_nonneg.2 (F.le_one v),
      ← card_nsmul_le_sum _ (1 - q ·) (1 / 2) fun v hv => by linarith [(mem_below (s := τ) (p := q)).1 hv], nsmul_eq_mul] at this
    --> this : ↑(#(below C q τ)) * (1 / 2) ≤ ↑(#C) - ∑ v ∈ C, q v
    exact k.2 (by linarith [k.1 this, k.1 hq.1]))
  --> h9 : r * ∑ v ∈ C, (1 - q v) ≤ 290 * τ * ↑n
  rw [e] at h9; /-> h9 : r * (↑(#C) - ∑ v ∈ C, q v) ≤ 290 * τ * ↑n -/ linarith [k.1 hq.2]

def energy (G : RegularGraph n) (p : Fin n → ℝ) : ℝ := ∑ v, ∑ a, max (p v - p (neighbour G v a)) 0

theorem exists_threshold (G : RegularGraph n) (p0 : ∀ v, 0 ≤ p v) (p1 : ∀ v, p v ≤ 1) (hK : 0 < K) :
    ∃ j ∈ Icc 1 K, cut G {v | j < (K + 1) * p v} ≤ energy G p + 8 * n / K := by
  refine exists_le_of_sum_le (nonempty_Icc.2 hK) ?_
  --> ⊢ ∑ i ∈ Icc 1 K, ↑(cut G {v | ↑i < (↑K + 1) * p v}) ≤ ∑ i ∈ Icc 1 K, (energy G p + 8 * ↑n / ↑K)
  have h (v w) : ∑ j ∈ Icc 1 K, (if j ∈ Ico ⌈(K + 1) * p w⌉₊ ⌈(K + 1) * p v⌉₊ then 1 else 0) ≤ K * max (p v - p w) 0 + 2 := by
    grw [sum_ite_mem, sum_const, nsmul_one, inter_subset_right, Nat.card_Ico]
    --> ⊢ ↑(⌈(↑K + 1) * p v⌉₊ - ⌈(↑K + 1) * p w⌉₊) ≤ ↑K * max (p v - p w) 0 + 2
    rcases le_total ⌈(K + 1) * p w⌉₊ ⌈(K + 1) * p v⌉₊ with h | h
    --> h : ⌈(↑K + 1) * p w⌉₊ ≤ ⌈(↑K + 1) * p v⌉₊
    · have := p0 v
      --> this : 0 ≤ p v
      grw [Nat.cast_sub h, Nat.ceil_lt_add_one (by positivity), ← Nat.le_ceil, ← le_max_left]; /-> ⊢ (↑K + 1) * p v + 1 - (↑K + 1) * p w ≤ ↑K * (p v - p w) + 2 -/ linarith [p0 w, p1 v]
    --> h : ⌈(↑K + 1) * p v⌉₊ ≤ ⌈(↑K + 1) * p w⌉₊
    · rw [Nat.sub_eq_zero_of_le h, Nat.cast_zero]; /-> ⊢ 0 ≤ ↑K * max (p v - p w) 0 + 2 -/ positivity
  refine le_trans (le_of_eq ?_) ((sum_le_sum (s := univ) fun v _ => sum_le_sum (s := univ) fun a _ => h v (neighbour G v a)).trans_eq ?_)
  --> ⊢ … = ∑ i, ∑ i_1, ∑ j ∈ Icc 1 K, if j ∈ Ico ⌈(↑K + 1) * p (neighbour G i i_1)⌉₊ ⌈(↑K + 1) * p i⌉₊ then 1 else 0
  · simp only [cut, degIn, sum_filter, sum_comm (t := Icc 1 K), Nat.cast_sum]
    --> ⊢ ∑ x ∈ Icc 1 K, ∑ x_1, ↑(if ↑x < (↑K + 1) * p x_1 then ∑ a, if neighbour G x_1 a ∈ {v | ↑x < (↑K + 1) * p v}ᶜ then 1 else 0 else 0) = ∑ y ∈ Icc 1 K, ∑ x, ∑ x_1, if y ∈ Ico ⌈(↑K + 1) * p (neighbour G x x_1)⌉₊ ⌈(↑K + 1) * p x⌉₊ then 1 else 0
    congr! 2 with j _ v
    --> j : ℕ;  a✝¹ : j ∈ Icc 1 K;  v : Fin n;  a✝ : v ∈ univ
    --> ⊢ ↑(if ↑j < (↑K + 1) * p v then ∑ a, if neighbour G v a ∈ {v | ↑j < (↑K + 1) * p v}ᶜ then 1 else 0 else 0) = ∑ x, if j ∈ Ico ⌈(↑K + 1) * p (neighbour G v x)⌉₊ ⌈(↑K + 1) * p v⌉₊ then 1 else 0
    split_ifs with h <;> simp [Nat.lt_ceil, h]
  --> ⊢ ∑ i, ∑ i_1, (↑K * max (p i - p (neighbour G i i_1)) 0 + 2) = ∑ i ∈ Icc 1 K, (energy G p + 8 * ↑n / ↑K)
  · simp [sum_add_distrib, ← mul_sum, energy]; /-> ⊢ ↑n * (4 * 2) = ↑K * (8 * ↑n / ↑K) -/ field

theorem exists_tolerance (hK : 0 < K) : ∃ τ > 0, ∀ n (G : RegularGraph n) p, Sparse G (22 * K) → Linked G τ p → Linked G τ (1 - p ·) →
    smallest G ≤ energy G p / 4 + 8 * n / K + 3 * #(cyc G K) := by
  let δ : ℝ := 1 / 2 / 24 ^ (22 * K)
  obtain ⟨J, J0, hJ⟩ := Real.exists_nat_pos_inv_lt (show (0 : ℝ) < min ((K : ℝ)⁻¹ ^ 2 * δ / 1e6) (min (1 / 3) (1 / (K + 1 : ℝ))) by positivity)
  --> J : ℕ;  J0 : 0 < J;  hJ : (↑J)⁻¹ < min ((↑K)⁻¹ ^ 2 * δ / 1e6) (min (1 / 3) (1 / (↑K + 1)))
  simp only [lt_min_iff, lt_div_iff₀ (K.cast_add_one_pos (α := ℝ))] at hJ
  --> hJ : (↑J)⁻¹ < (↑K)⁻¹ ^ 2 * δ / 1e6 ∧ (↑J)⁻¹ < 1 / 3 ∧ (↑J)⁻¹ * (↑K + 1) < 1
  refine ⟨J⁻¹, by positivity, fun n G p hG h1 h2 => ?_⟩
  --> n : ℕ;  G : RegularGraph n;  p : Fin n → ℝ;  hG : Sparse G (22 * K);  h1 : Linked G (↑J)⁻¹ p
  --> h2 : Linked G (↑J)⁻¹ fun x => 1 - p x
  have k {p} (H : Linked G J⁻¹ p) {B} := H.hit (J := J) (B := B) (r := K⁻¹) (δ := δ) (by positivity) (by field) (weight_spec G hK)
    (fun v => le_add_of_le_of_nonneg (by grw [← one_le_two, one_div]) (by positivity)) (by positivity) K.cast_inv_le_one
    (fun U hU => by
      --> h1 : Linked G (↑J)⁻¹ p✝;  h2 : Linked G (↑J)⁻¹ fun x => 1 - p✝ x;  H : Linked G (↑J)⁻¹ p
      --> B U : Finset (Fin n);  hU : ↑(#U) ≤ δ * ↑n  ⊢ 22 * ↑(edges G U) ≤ (22 + (↑K)⁻¹) * ↑(#U)
      have := hG U (by rify; grw [hU]; /-> ⊢ 2 * 24 ^ (22 * K) * (δ * ↑n) ≤ ↑n -/ exact le_of_eq (by unfold δ; /-> ⊢ 2 * 24 ^ (22 * K) * (1 / 2 / 24 ^ (22 * K) * ↑n) = ↑n -/ field))
      --> this : 22 * K * edges G U ≤ (22 * K + 1) * #U
      rify at this; field_simp; linarith) (by linarith) hJ.2.1.le
  --> k : ∀ {p : Fin n → ℝ}, Linked G (↑J)⁻¹ p → ∀ {B : Finset (Fin n)}, (∀ v ∈ B, (↑J)⁻¹ < p v) → Hit G B (∑ v ∈ B, weight G K v)
  obtain ⟨_, _, _, F⟩ := h1.1
  --> w✝¹ : Fin n → Fin 4 → ℝ;  w✝ : Finset (Fin n);  F : Fine G (↑J)⁻¹ w✝² p w✝¹ w✝
  obtain ⟨j, hj, h⟩ := exists_threshold G F.nonneg F.le_one hK
  --> j : ℕ;  hj : j ∈ Icc 1 K;  h : ↑(cut G {v | ↑j < (↑K + 1) * p v}) ≤ energy G p + 8 * ↑n / ↑K
  rw [mem_Icc] at hj; rify at hj
  --> hj : 1 ≤ ↑j ∧ ↑j ≤ ↑K
  grw [smallest_le_cut (weight_spec G hK) (A := {v | j < (K + 1) * p v}) (k h1 fun v hv => ?_) (k h2 fun v hv => ?_), h]
  --> ⊢ (energy G p + 8 * ↑n / ↑K) / 4 + 3 * ∑ v, weight G K v ≤ energy G p / 4 + 8 * ↑n / ↑K + 3 * ↑(#(cyc G K))
  · exact le_of_eq (by simp [sum_weight]; /-> ⊢ (energy G p + 8 * ↑n / ↑K) / 4 + 3 * (2 * (↑n / ↑K) + ↑(#(cyc G K))) = … -/ ring)
  --> v : Fin n;  hv : v ∈ {v | ↑j < (↑K + 1) * p v}  ⊢ (↑J)⁻¹ < p v
  all_goals simp at hv; exact lt_of_mul_lt_mul_left (by linarith) K.cast_add_one_pos.le

/-- Most graphs have linked marginals, of mean energy at most `b`. -/
def Planted (τ b : ℝ) : Prop := ∀ᶠ n : ℕ in atTop, ∃ c : RegularGraph n → ℝ, 𝔼 G, c G ≤ b * n ∧
  ∀ G, c G < 4 * n → ∃ p, Linked G τ p ∧ Linked G τ (1 - p ·) ∧ energy G p ≤ c G

theorem upper_of_planted {b : ℝ} (h : ∀ τ > 0, ∀ ε > 0, Planted τ (b + ε)) : Upper (b / 4) := by
  refine le_of_forall_pos_le_add fun ε hε => limsup_le_of_le (isCoboundedUnder_le_of_le _ (x := 0) fun n =>
    div_nonneg (expect_nonneg fun _ _ => Nat.cast_nonneg _) n.cast_nonneg) ?_
  --> ε : ℝ;  hε : 0 < ε  ⊢ ∀ᶠ (n : ℕ) in atTop, meanSmallest n / ↑n ≤ b / 4 + ε
  have h0 : 0 < ε / 13 := by positivity
  obtain ⟨K, hK, hKε⟩ := Real.exists_nat_pos_inv_lt h0
  --> K : ℕ;  hK : 0 < K;  hKε : (↑K)⁻¹ < ε / 13
  obtain ⟨τ, hτ, H⟩ := exists_tolerance hK
  --> τ : ℝ;  hτ : τ > 0
  --> H : ∀ (n : ℕ) (G : RegularGraph n) (p : Fin n → ℝ), Sparse G (22 * K) → Linked G τ p → (Linked G τ fun x => 1 - p x) → ↑(smallest G) ≤ energy G p / 4 + 8 * ↑n / ↑K + 3 * ↑(#(cyc G K))
  filter_upwards [h τ hτ _ h0, (eventually_le_mul _ h0).mono fun n => (mean_cyc n K).trans,
    (eventually_le_mul _ h0).mono fun n => (prob_not_sparse n (22 * K)).trans, eventually_gt_atTop 0]
  --> ⊢ ∀ (a : ℕ), (∃ c, 𝔼 G, c G ≤ (b + ε / 13) * ↑a ∧ ∀ (G : RegularGraph a), c G < 4 * ↑a → ∃ p, Linked G τ p ∧ (Linked G τ fun x => 1 - p x) ∧ energy G p ≤ c G) → 𝔼 G, ↑(#(cyc G K)) ≤ ε / 13 * ↑a → (𝔼 G, if Sparse G (22 * K) then 0 else ↑a) ≤ ε / 13 * ↑a → 0 < a → meanSmallest a / ↑a ≤ b / 4 + ε
  rintro n ⟨c, hm, hc⟩ h1 h2 n0
  --> n : ℕ;  c : RegularGraph n → ℝ;  hm : 𝔼 G, c G ≤ (b + ε / 13) * ↑n
  --> hc : ∀ (G : RegularGraph n), c G < 4 * ↑n → ∃ p, Linked G τ p ∧ (Linked G τ fun x => 1 - p x) ∧ energy G p ≤ c G
  --> h1 : 𝔼 G, ↑(#(cyc G K)) ≤ ε / 13 * ↑n;  h2 : (𝔼 G, if Sparse G (22 * K) then 0 else ↑n) ≤ ε / 13 * ↑n
  --> n0 : 0 < n  ⊢ meanSmallest n / ↑n ≤ b / 4 + ε
  have h3 : 0 ≤ ε * n := by positivity
  have key (G : RegularGraph n) : smallest G ≤ c G / 4 + 8 * n / K + 3 * #(cyc G K) + (if Sparse G (22 * K) then 0 else n : ℝ) := by
    have h4 : (smallest G : ℝ) ≤ n := Hit.smallest_le ⟨univ, by simp⟩
    have h5 : (0 : ℝ) ≤ 8 * n / K + 3 * #(cyc G K) := by positivity
    by_cases! h6 : 4 * n ≤ c G
    --> h6 : 4 * ↑n ≤ c G
    · exact le_add_of_le_of_nonneg (by linarith) (by positivity)
    --> h6 : c G < 4 * ↑n
    obtain ⟨p, p1, p2, p3⟩ := hc G h6
    --> p : Fin n → ℝ;  p1 : Linked G τ p;  p2 : Linked G τ fun x => 1 - p x;  p3 : energy G p ≤ c G
    split_ifs with hG
    --> hG : Sparse G (22 * K)  ⊢ ↑(smallest G) ≤ c G / 4 + 8 * ↑n / ↑K + 3 * ↑(#(cyc G K)) + 0
    · linarith [H n G p hG p1 p2]
    --> hG : ¬Sparse G (22 * K)  ⊢ ↑(smallest G) ≤ c G / 4 + 8 * ↑n / ↑K + 3 * ↑(#(cyc G K)) + ↑n
    · linarith [show 0 ≤ energy G p by unfold energy; /-> ⊢ 0 ≤ ∑ v, ∑ a, max (p v - p (neighbour G v a)) 0 -/ positivity]
  grw [div_le_iff₀ (by positivity), meanSmallest, expect_le_expect fun G _ => key G]
  --> ⊢ 𝔼 i, (c i / 4 + 8 * ↑n / ↑K + 3 * ↑(#(cyc i K)) + if Sparse i (22 * K) then 0 else ↑n) ≤ (b / 4 + ε) * ↑n
  simp only [expect_add_distrib, Fintype.expect_const, ← expect_div, ← mul_expect]
  --> ⊢ ((𝔼 i, c i) / 4 + 8 * ↑n / ↑K + 3 * 𝔼 i, ↑(#(cyc i K)) + 𝔼 i, if Sparse i (22 * K) then 0 else ↑n) ≤ (b / 4 + ε) * ↑n
  grw [div_eq_mul_inv _ (K : ℝ), hKε]
  --> ⊢ ((𝔼 i, c i) / 4 + 8 * ↑n * (ε / 13) + 3 * 𝔼 i, ↑(#(cyc i K)) + …) ≤ (b / 4 + ε) * ↑n
  linarith
end
end CS.Plant

end

section -- Up.Plant.BP



/-! Belief propagation at one star. An approximate fixed point whose rigid edges do not branch has nice marginals. -/

namespace CS.Plant
open Finset hiding dens
open Problem Real CS.Max Filter Topology Function
noncomputable section

abbrev Msg := Pr (Ty 0)

variable {ι : Type} [Fintype ι] (m β M : ℝ) (σ : Bool) (a : Msg) (e : Msg × Msg) {s τ : ℝ}

def pr : ℝ := ex a fun t => ind σ t.spin

/-- The weight that a message gives to the spin `σ` at its target. -/
def lik : ℝ := pr σ a + exp (-β) * pr (!σ) a

def ze : ℝ := ∑ σ, pr σ e.2 * lik β σ e.1

/-- The marginal of the vertex that receives `e.1` and sends `e.2`. -/
def marg : ℝ := pr σ e.2 * lik β σ e.1 / ze β e

/-- The probability that the edge is cut, given the spin `σ` at its target. -/
def viol : ℝ := exp (-β) * pr (!σ) a / lik β σ a

def slack : ℝ := 1 + β + log (lik β σ a) - log (lik β (!σ) a)

def share : ℝ := slack β σ e.1 / (slack β σ e.1 + slack β σ e.2)

def rigid : unitInterval := Set.projIcc 0 1 zero_le_one (min (slack β true a) (slack β false a) / M)

def bp (a : Fin 4) (ξ : Fin 4 → Msg) : Msg × Msg := (ξ a, cav m β 0 fun i => ξ (a.succAbove i))

def entropy (p : Bool → ℝ) : ℝ := ∑ σ, negMulLog (p σ)

def tie (ξ : Fin 4 → Msg) : ℝ := ∑ a, rigid β M (ξ a) * (∑ i, (rigid β M (ξ (a.succAbove i)) : ℝ) - rigid β M (bp m β a ξ).2) *
  entropy (pr · (cav m β 0 ξ))

theorem ex_msg (f) : ex a f = ∑ σ, pr σ a * f (.ofSpin σ) := by
  simp only [pr, ← ex_mul_const, ← ex_sum]; /-> ⊢ ex a f = ex a fun x => ∑ i, ind i x.spin * f (Ty.ofSpin i) -/ exact ex_congr _ (by simp [ind, -Fintype.univ_bool])

theorem pr_nonneg : 0 ≤ pr σ a := le_ex a fun _ => (ind_mem ..).1

theorem sum_spin (f : Bool → ℝ) : ∑ σ, f σ = f σ + f (!σ) := by cases σ <;> simp [add_comm]

theorem pr_not : pr (!σ) a = 1 - pr σ a := by linarith [(ex_msg a fun _ => 1).trans (sum_spin σ _), ex_const a 1]

theorem lik_eq : lik β σ a = ex a fun t => exp (if t.spin = σ then 0 else -β) := by rw [ex_msg, sum_spin σ]; /-> ⊢ lik β σ a = pr σ a * rexp (if (Ty.ofSpin σ).spin = σ then 0 else -β) + pr (!σ) a * rexp (if (Ty.ofSpin !σ).spin = σ then 0 else -β) -/ simp [lik, mul_comm]

theorem lik_pos : 0 < lik β σ a := lik_eq .. ▸ ex_pos a (fun _ => exp_pos _) (continuous_of_spin _)

theorem ze_eq : ze β e = ex e.2 fun t => lik β t.spin e.1 := by simp [ze, ex_msg]

theorem ze_pos : 0 < ze β e := ze_eq .. ▸ ex_pos _ (fun _ => lik_pos ..) (continuous_of_spin _)

theorem ze_swap : ze β e.swap = ze β e := by simp [ze, lik]; /-> ⊢ pr true e.1 * (pr true e.2 + rexp (-β) * pr false e.2) + pr false e.1 * (pr false e.2 + rexp (-β) * pr true e.2) = pr true e.2 * (pr true e.1 + rexp (-β) * pr false e.1) + pr false e.2 * (pr false e.1 + rexp (-β) * pr true e.1) -/ ring

@[fun_prop] theorem continuous_pr : Continuous (pr σ) := by unfold pr; /-> ⊢ Continuous fun a => ex a fun t => ind σ t.spin -/ fun_prop
@[fun_prop] theorem continuous_lik : Continuous (lik β σ) := by unfold lik; /-> ⊢ Continuous fun a => pr σ a + rexp (-β) * pr (!σ) a -/ fun_prop
@[fun_prop] theorem continuous_marg : Continuous (marg β σ) := .div (by fun_prop) (by unfold ze; fun_prop) fun _ => (ze_pos ..).ne'
@[fun_prop] theorem continuous_slack : Continuous (slack β σ) := by unfold slack; /-> ⊢ Continuous fun a => 1 + β + log (lik β σ a) - log (lik β (!σ) a) -/ fun_prop (disch := exact fun _ => (lik_pos ..).ne')
@[fun_prop] theorem continuous_rigid : Continuous (rigid β M) := by unfold rigid; /-> ⊢ Continuous fun a => Set.projIcc 0 1 rigid._proof_1 (min (slack β true a) (slack β false a) / M) -/ fun_prop
@[fun_prop] theorem continuous_bp (a) : Continuous (bp m β a) := by unfold bp; /-> ⊢ Continuous fun ξ => (ξ a, cav m β 0 fun i => ξ (a.succAbove i)) -/ fun_prop
@[fun_prop] theorem continuous_entropy : Continuous entropy := by unfold entropy; /-> ⊢ Continuous fun p => ∑ σ, (p σ).negMulLog -/ fun_prop
@[fun_prop] theorem continuous_tie : Continuous (tie m β M) := by unfold tie; /-> ⊢ Continuous fun ξ => ∑ a, ↑(rigid β M (ξ a)) * (∑ i, ↑(rigid β M (ξ (a.succAbove i))) - ↑(rigid β M (bp m β a ξ).2)) * entropy fun x => pr x (cav m β 0 ξ) -/ fun_prop

theorem marg_nonneg : 0 ≤ marg β σ e := div_nonneg (mul_nonneg (pr_nonneg ..) (lik_pos ..).le) (ze_pos ..).le

theorem marg_not : marg β (!σ) e = 1 - marg β σ e := by
  rw [eq_sub_iff_add_eq', marg, marg, ← add_div, div_eq_one_iff_eq (ze_pos ..).ne', ze, sum_spin σ]

theorem marg_le_one : marg β σ e ≤ 1 := sub_nonneg.1 (marg_not .. ▸ marg_nonneg ..)

theorem viol_mem : viol β σ a ∈ Set.Icc 0 1 :=
  unitInterval.div_mem (mul_nonneg (exp_nonneg _) (pr_nonneg ..)) (lik_pos ..).le (le_add_of_nonneg_left (pr_nonneg ..))

theorem exp_slack : exp (1 - slack β σ a) = exp (-β) * lik β (!σ) a / lik β σ a := by
  simp only [slack, exp_sub, exp_add, exp_neg, exp_log (lik_pos ..)]; /-> ⊢ rexp 1 / (rexp 1 * rexp β * lik β σ a / lik β (!σ) a) = (rexp β)⁻¹ * lik β (!σ) a / lik β σ a -/ field

theorem slack_viol : exp (1 - slack β σ a) = viol β σ a + exp (-β) ^ 2 * (1 - viol β σ a) := by
  have := lik_pos β σ a
  --> this : 0 < lik β σ a
  rw [exp_slack, viol]; field_simp; /-> ⊢ lik β (!σ) a = pr (!σ) a + rexp (-β) * (lik β σ a - rexp (-β) * pr (!σ) a) -/ simp [lik]

theorem viol_le : viol β σ a ≤ exp (1 - slack β σ a) := by
  rw [slack_viol]; /-> ⊢ viol β σ a ≤ viol β σ a + rexp (-β) ^ 2 * (1 - viol β σ a) -/ nlinarith [(viol_mem β σ a).2, sq_nonneg (exp (-β))]

theorem slack_add : slack β σ a + slack β (!σ) a = 2 + 2 * β := by simp [slack]; /-> ⊢ 1 + β + log (lik β σ a) - log (lik β (!σ) a) + (1 + β + log (lik β (!σ) a) - log (lik β σ a)) = 2 + 2 * β -/ ring

theorem marg_sub : marg β σ e - marg β σ e.swap = marg β σ e * viol β σ e.1 - marg β (!σ) e * viol β (!σ) e.1 := by
  have := lik_pos β σ e.1
  --> this : 0 < lik β σ e.1
  have := lik_pos β (!σ) e.1
  --> this : 0 < lik β (!σ) e.1
  simp only [marg, viol, ze_swap]; field_simp; simp [lik]; /-> ⊢ (pr σ e.2 * (pr σ e.1 + rexp (-β) * pr (!σ) e.1) - pr σ e.1 * (pr σ e.2 + rexp (-β) * pr (!σ) e.2)) / ze β e = rexp (-β) * (pr σ e.2 * pr (!σ) e.1 - pr (!σ) e.2 * pr σ e.1) / ze β e -/ ring

theorem marg_viol : 0 ≤ marg β σ e * viol β σ a ∧ marg β σ e * viol β σ a ≤ exp (1 - slack β σ a) :=
  ⟨mul_nonneg (marg_nonneg ..) (viol_mem ..).1, (mul_le_of_le_one_left (viol_mem ..).1 (marg_le_one ..)).trans (viol_le ..)⟩

theorem marg_sub_le : marg β σ e - marg β σ e.swap ≤ exp (1 - slack β σ e.1) := by
  linarith [marg_sub β σ e, marg_viol β σ e.1 e, marg_viol β (!σ) e.1 e]

theorem ex_field (ξ : ι → Msg) : (ex (.pi ξ) fun t => exp (fieldC β (Ty.spin ∘ t) σ)) = ∏ i, lik β σ (ξ i) := by
  simp only [fieldC, exp_sum, lik_eq]; /-> ⊢ (ex (Pr.pi ξ) fun t => ∏ x, rexp (if (Ty.spin ∘ t) x = σ then 0 else -β)) = ∏ x, ex (ξ x) fun t => rexp (if t.spin = σ then 0 else -β) -/ exact ex_pi_prod ξ (fun _ t => exp (if t.spin = σ then 0 else -β)) fun _ => continuous_of_spin _

theorem pr_cav (ξ : ι → Msg) : pr σ (cav m β 0 ξ) = (∏ i, lik β σ (ξ i)) / exp (mval m (starC β) 0 ξ) := by
  rw [eq_div_iff (exp_ne_zero _), mul_comm]
  --> ⊢ rexp (mval m (starC β) 0 ξ) * pr σ (cav m β 0 ξ) = ∏ i, lik β σ (ξ i)
  exs [pr, cav, mval, exp_lse_mul_ex_tilt, ← ex_field]
  --> ⊢ (ex (Pr.pi ξ) fun x => rexp (tval m (starC β) 0 x) * ex (heat β x) fun t => ind σ t.spin) = ex (Pr.pi ξ) fun t => rexp (fieldC β (Ty.spin ∘ t) σ)
  cases σ <;> simp [ex_heat, tval, mul_div_cancel₀, ind]

theorem exp_ze (ξ) : exp (mval m (edgeC β) 0 ξ) = ze β (ξ 0, ξ 1) := by
  csimp [exp_mval, ex_pi_two]; simp [ex_msg, tval, edgeC, ze, lik]; /-> ⊢ pr true (ξ 1) * (pr true (ξ 0) + pr false (ξ 0) * rexp (-β)) + pr false (ξ 1) * (pr true (ξ 0) * rexp (-β) + pr false (ξ 0)) = pr true (ξ 1) * (pr true (ξ 0) + rexp (-β) * pr false (ξ 0)) + pr false (ξ 1) * (pr false (ξ 0) + rexp (-β) * pr true (ξ 0)) -/ ring

theorem marg_bp (a ξ) : marg β σ (bp m β a ξ) = pr σ (cav m β 0 ξ) := by
  simp [marg, bp, pr_cav, mval_slot a, Fin.prod_univ_succAbove _ a, exp_add, exp_ze]; /-> ⊢ (∏ i, lik β σ (ξ (a.succAbove i))) / rexp (mval m (starC β) 0 fun i => ξ (a.succAbove i)) * lik β σ (ξ a) / ze β (ξ a, cav m β 0 fun i => ξ (a.succAbove i)) = (lik β σ (ξ a) * ∏ i, lik β σ (ξ (a.succAbove i))) / (rexp (mval m (starC β) 0 fun i => ξ (a.succAbove i)) * ze β (ξ a, cav m β 0 fun i => ξ (a.succAbove i))) -/ ring

theorem rigid_flip : rigid β M (flipP a) = rigid β M a := by
  have e (σ) : pr σ (flipP a) = pr (!σ) a := by exs [pr, flipP]; /-> ⊢ (ex a fun x => ind σ (Ty.map not 0 x).spin) = ex a fun t => ind (!σ) t.spin -/ cases σ <;> simp [ind, Ty.map]
  simp [rigid, slack, lik, e, min_comm]

theorem le_entropy : pr σ a * (1 - pr σ a) ≤ entropy (pr · a) := by
  have h (σ) : pr σ a * pr (!σ) a ≤ negMulLog (pr σ a) := by
    rcases (pr_nonneg σ a).eq_or_lt with h | h
    --> h : 0 = pr σ a
    · simp [← h]
    --> h : 0 < pr σ a
    · rw [pr_not, negMulLog]; /-> ⊢ pr σ a * (1 - pr σ a) ≤ -pr σ a * log (pr σ a) -/ nlinarith [log_le_sub_one_of_pos h]
  grw [entropy, sum_spin σ, ← h, ← h, ← pr_not]
  --> ⊢ pr σ a * pr (!σ) a ≤ pr σ a * pr (!σ) a + pr (!σ) a * pr (!!σ) a
  exact le_add_of_nonneg_right (mul_nonneg (pr_nonneg ..) (pr_nonneg ..))

theorem entropy_nonneg : 0 ≤ entropy (pr · a) := le_trans (mul_nonneg (pr_nonneg ..) (pr_not .. ▸ pr_nonneg ..)) (le_entropy true a)

section
variable {β M} (hβ : 0 < β)
include hβ

theorem one_le_slack : 1 ≤ slack β σ a := by
  have := sub_nonneg.2 (viol_mem β σ a).2
  --> this : 0 ≤ 1 - viol β σ a
  grw [← sub_nonpos, ← exp_le_one_iff, slack_viol, exp_le_one_iff.2 (neg_nonpos.2 hβ.le)]; /-> ⊢ viol β σ a + 1 ^ 2 * (1 - viol β σ a) ≤ 1 -/ simp

theorem slack_pos : 0 < slack β σ a := one_pos.trans_le (one_le_slack σ a hβ)

theorem slack_cav (ξ : Fin 3 → Msg) (i) : slack β σ (cav m β 0 ξ) + slack β σ (ξ i) ≤ ∑ j, slack β σ (ξ j) := by
  have h1 : exp (∑ j, (1 - slack β σ (ξ j))) * pr σ (cav m β 0 ξ) = exp (-β) ^ 2 * (exp (-β) * pr (!σ) (cav m β 0 ξ)) := by
    have := prod_pos (s := univ) fun j _ => lik_pos β σ (ξ j)
    --> this : 0 < ∏ i, lik β σ (ξ i)
    simp only [exp_sum, exp_slack, pr_cav, prod_div_distrib, prod_mul_distrib, Fin.prod_const]; /-> ⊢ ((rexp (-β) ^ 3 * ∏ x, lik β (!σ) (ξ x)) / ∏ x, lik β σ (ξ x)) * ((∏ x, lik β σ (ξ x)) / rexp (mval m (starC β) 0 ξ)) = rexp (-β) ^ 2 * (rexp (-β) * ((∏ x, lik β (!σ) (ξ x)) / rexp (mval m (starC β) 0 ξ))) -/ field
  generalize cav m β 0 ξ = a at h1 ⊢
  --> a : Pr (Ty 0)
  --> h1 : rexp (∑ j, (1 - slack β σ (ξ j))) * pr σ a = rexp (-β) ^ 2 * (rexp (-β) * pr (!σ) a)
  --> ⊢ slack β σ a + slack β σ (ξ i) ≤ ∑ j, slack β σ (ξ j)
  have h2 : ∑ j, (1 - slack β σ (ξ (i.succAbove j))) ≤ 0 := sum_nonpos fun _ _ => sub_nonpos.2 (one_le_slack _ _ hβ)
  have h3 : exp (-β) ^ 2 ≤ exp (1 - slack β σ (ξ i)) := by
    rw [sq, ← exp_add, exp_le_exp]; /-> ⊢ -β + -β ≤ 1 - slack β σ (ξ i) -/ linarith [slack_add β σ (ξ i), one_le_slack (!σ) (ξ i) hβ]
  have p0 := pr_nonneg σ a
  --> p0 : 0 ≤ pr σ a
  have p1 := pr_nonneg (!σ) a
  --> p1 : 0 ≤ pr (!σ) a
  replace h1 := h1.le
  --> h1 : rexp (∑ j, (1 - slack β σ (ξ j))) * pr σ a ≤ rexp (-β) ^ 2 * (rexp (-β) * pr (!σ) a)
  grw [Fin.sum_univ_succAbove _ i, exp_add, ← h3, mul_assoc, mul_le_mul_iff_right₀ (by positivity)] at h1
  --> h1 : rexp (∑ i_1, (1 - slack β σ (ξ (i.succAbove i_1)))) * pr σ a ≤ rexp (-β) * pr (!σ) a
  suffices exp (∑ j, (1 - slack β σ (ξ (i.succAbove j)))) ≤ exp (1 + (1 - slack β σ a)) by
    --> this : rexp (∑ j, (1 - slack β σ (ξ (i.succAbove j)))) ≤ rexp (1 + (1 - slack β σ a))
    rw [Fin.sum_univ_succAbove _ i]; simp only [exp_le_exp, Fin.sum_univ_two] at this ⊢; /-> this : 1 - slack β σ (ξ (i.succAbove 0)) + (1 - slack β σ (ξ (i.succAbove 1))) ≤ 1 + (1 - slack β σ a)  ⊢ slack β σ a + slack β σ (ξ i) ≤ slack β σ (ξ i) + (slack β σ (ξ (i.succAbove 0)) + slack β σ (ξ (i.succAbove 1))) -/ linarith
  grw [exp_add, ← add_one_le_exp 1, exp_slack, mul_div, le_div_iff₀ (lik_pos ..), lik, mul_add, h1, h2, lik, Bool.not_not, ← p0]
  --> ⊢ rexp (-β) * pr (!σ) a + rexp 0 * (rexp (-β) * pr (!σ) a) ≤ (1 + 1) * (rexp (-β) * (pr (!σ) a + rexp (-β) * 0))
  simp [add_mul]

theorem share_mem : share β σ e ∈ Set.Icc 0 1 := by
  apply unitInterval.div_mem <;> linarith [slack_pos σ e.1 hβ, slack_pos σ e.2 hβ]

theorem share_add : share β σ e + share β σ e.swap = 1 := by
  have := slack_pos σ e.1 hβ
  --> this : 0 < slack β σ e.1
  have := slack_pos σ e.2 hβ
  --> this : 0 < slack β σ e.2
  simp [share]; /-> ⊢ slack β σ e.1 / (slack β σ e.1 + slack β σ e.2) + slack β σ e.2 / (slack β σ e.2 + slack β σ e.1) = 1 -/ field

theorem share_three (ξ a) : 1 + share β σ (bp m β a ξ) ≤ ∑ b, share β σ (bp m β b ξ) := by
  have h0 := (slack_pos σ · hβ)
  --> h0 : ∀ (x : Msg), 0 < slack β σ x
  rw [Fin.sum_univ_succAbove _ a, add_comm, ← div_self (sum_pos (fun i _ => h0 (ξ (a.succAbove i))) univ_nonempty).ne', sum_div]
  --> ⊢ share β σ (bp m β a ξ) + ∑ i, slack β σ (ξ (a.succAbove i)) / ∑ i, slack β σ (ξ (a.succAbove i)) ≤ share β σ (bp m β a ξ) + ∑ i, share β σ (bp m β (a.succAbove i) ξ)
  gcongr with i
  --> i : Fin 3;  a✝ : i ∈ univ
  --> ⊢ slack β σ (ξ (a.succAbove i)) / ∑ i, slack β σ (ξ (a.succAbove i)) ≤ share β σ (bp m β (a.succAbove i) ξ)
  refine div_le_div_of_nonneg_left (h0 _).le (add_pos (h0 _) (h0 _)) ?_
  --> ⊢ slack β σ (bp m β (a.succAbove i) ξ).1 + slack β σ (bp m β (a.succAbove i) ξ).2 ≤ ∑ i, slack β σ (ξ (a.succAbove i))
  obtain ⟨j, hj⟩ := Fin.exists_succAbove_eq (a.ne_succAbove i)
  --> j : Fin 3;  hj : (a.succAbove i).succAbove j = a
  have h1 := slack_cav m σ hβ (fun j => ξ ((a.succAbove i).succAbove j)) j
  --> h1 : slack β σ (cav m β 0 fun j => ξ ((a.succAbove i).succAbove j)) + slack β σ (ξ ((a.succAbove i).succAbove j)) ≤ ∑ j, slack β σ (ξ ((a.succAbove i).succAbove j))
  have h2 := Fin.sum_univ_succAbove fun b => slack β σ (ξ b)
  --> h2 : ∀ (x : Fin (3 + 1)), ∑ i, slack β σ (ξ i) = slack β σ (ξ x) + ∑ i, slack β σ (ξ (x.succAbove i))
  simp only [hj, bp] at h1 ⊢; /-> h1 : … + slack β σ (ξ a) ≤ …  ⊢ slack β σ (ξ (a.succAbove i)) + slack β σ (cav m β 0 fun i_1 => ξ ((a.succAbove i).succAbove i_1)) ≤ ∑ i, slack β σ (ξ (a.succAbove i)) -/ linarith [h2 a, h2 (a.succAbove i)]

theorem share_le (hτ : 0 < τ) (h : 1 - s ≤ τ * (2 * β + s)) (k : exp s ≤ marg β σ e - marg β σ e.swap) : share β σ e ≤ τ := by
  have h0 := (slack_pos σ · hβ)
  --> h0 : ∀ (x : Msg), 0 < slack β σ x
  have h1 := exp_le_exp.1 (k.trans (marg_sub_le ..))
  --> h1 : s ≤ 1 - slack β σ e.1
  have h2 := exp_le_exp.1 (k.trans (by simpa [marg_not] using marg_sub_le β (!σ) e.swap : _ ≤ exp (1 - slack β (!σ) e.2)))
  --> h2 : s ≤ 1 - slack β (!σ) e.2
  exact (div_le_iff₀ (add_pos (h0 _) (h0 _))).2 (le_trans (by linarith) (h.trans (by gcongr _ * ?_; /-> ⊢ 2 * β + s ≤ slack β σ e.1 + slack β σ e.2 -/ linarith [slack_add β σ e.2, h0 e.1])))

theorem le_slack (hτ : 0 < τ) (h : s + 2 * exp (-β) ≤ τ * exp (1 - M)) (k : |marg β σ e - marg β σ e.swap| ≤ s)
    (hp : τ ≤ marg β σ e) : M ≤ slack β σ e.1 := by
  refine (sub_le_sub_iff_left 1).1 (exp_le_exp.1 (le_of_mul_le_mul_left (le_trans ?_ h) hτ))
  --> ⊢ τ * rexp (1 - slack β σ e.1) ≤ s + 2 * rexp (-β)
  have h1 := hp.trans (marg_le_one ..)
  --> h1 : τ ≤ 1
  rcases le_total (1 - slack β σ e.1) (-β) with h2 | h2
  --> h2 : 1 - slack β σ e.1 ≤ -β
  · grw [h1, h2, ← k, ← abs_nonneg]; /-> ⊢ 1 * rexp (-β) ≤ 0 + 2 * rexp (-β) -/ linarith [exp_pos (-β)]
  --> h2 : -β ≤ 1 - slack β σ e.1
  have h3 := (marg_viol β (!σ) e.1 e).2.trans (exp_le_exp.2 (by linarith [slack_add β σ e.1] : _ ≤ -β))
  --> h3 : marg β (!σ) e * viol β (!σ) e.1 ≤ rexp (-β)
  obtain ⟨h4, h5⟩ := viol_mem β σ e.1
  --> h4 : 0 ≤ viol β σ e.1;  h5 : viol β σ e.1 ≤ 1
  have h6 : τ * (exp (-β) ^ 2 * (1 - viol β σ e.1)) ≤ exp (-β) := by
    grw [← h4, sub_zero, h1, pow_le_of_le_one (exp_nonneg _) (by simp [hβ.le]) two_ne_zero]; /-> ⊢ 1 * (rexp (-β) * 1) ≤ rexp (-β) -/ simp
  rw [slack_viol]; /-> ⊢ τ * (viol β σ e.1 + rexp (-β) ^ 2 * (1 - viol β σ e.1)) ≤ s + 2 * rexp (-β) -/ linarith [marg_sub β σ e, le_of_abs_le k, mul_le_mul_of_nonneg_right hp h4]

variable (hM : 0 < M)
include hM

theorem rigid_cav (ξ : Fin 3 → Msg) : 0 ≤ ∑ i, (rigid β M (ξ i) : ℝ) - rigid β M (cav m β 0 ξ) := by
  have k (σ) := slack_cav m σ hβ ξ
  --> k : ∀ (σ : Bool) (i : Fin 3), slack β σ (cav m β 0 ξ) + slack β σ (ξ i) ≤ ∑ j, slack β σ (ξ j)
  have k0 (σ i) := (slack_pos σ (ξ i) hβ).le
  --> k0 : ∀ (σ : Bool) (i : Fin 3), 0 ≤ slack β σ (ξ i)
  let f (a) := min (slack β true a) (slack β false a) / M
  have h0 (i) : 0 ≤ f (ξ i) := div_nonneg (le_min (k0 ..) (k0 ..)) hM.le
  have h1 : f (cav m β 0 ξ) ≤ f (ξ 0) + f (ξ 1) + f (ξ 2) := by
    simp only [f, ← add_div, div_le_div_iff_of_pos_right hM]
    --> ⊢ min (slack β true (cav m β 0 ξ)) (slack β false (cav m β 0 ξ)) ≤ min (slack β true (ξ 0)) (slack β false (ξ 0)) + min (slack β true (ξ 1)) (slack β false (ξ 1)) + min (slack β true (ξ 2)) (slack β false (ξ 2))
    simp [Fin.forall_fin_succ, Fin.sum_univ_three] at k k0; /-> k0 : (0 ≤ slack β false (ξ 0) ∧ 0 ≤ slack β false (ξ 1) ∧ 0 ≤ slack β false (ξ 2)) ∧ 0 ≤ slack β true (ξ 0) ∧ 0 ≤ slack β true (ξ 1) ∧ 0 ≤ slack β true (ξ 2) -/ grind
  have e (a) : rigid β M a = max 0 (min 1 (f a)) := rfl
  simp only [e, Fin.sum_univ_three]
  --> ⊢ 0 ≤ max 0 (min 1 (f (ξ 0))) + max 0 (min 1 (f (ξ 1))) + max 0 (min 1 (f (ξ 2))) - max 0 (min 1 (f (cav m β 0 ξ)))
  clear_value f; clear * - h0 h1; grind [h0 0, h0 1, h0 2]

theorem tie_nonneg (ξ) : 0 ≤ tie m β M ξ :=
  sum_nonneg fun _ _ => mul_nonneg (mul_nonneg (rigid ..).2.1 (rigid_cav m hβ hM _)) (entropy_nonneg _)

theorem le_tie (ξ) {T : Finset (Fin 4)} (hT : 3 ≤ #T) (h : ∀ a ∈ T, ∀ σ, M ≤ slack β σ (ξ a)) : entropy (pr · (cav m β 0 ξ)) ≤ tie m β M ξ := by
  have h1 (a) (ha : a ∈ T) : (rigid β M (ξ a) : ℝ) = 1 := by rw [rigid, Set.projIcc_of_right_le _ ((one_le_div hM).2 (le_min (h a ha _) (h a ha _)))]
  obtain ⟨a, ha⟩ := card_pos.1 (three_pos.trans_le hT)
  --> a : Fin 4;  ha : a ∈ T
  have h2 := (card_nsmul_le_sum T _ _ fun a ha => (h1 a ha).ge).trans (sum_le_univ_sum_of_nonneg fun _ => (rigid ..).2.1)
  --> h2 : #T • 1 ≤ ∑ x, ↑(rigid β M (ξ x))
  grw [nsmul_one, ← hT, Fin.sum_univ_succAbove _ a, h1 a ha, Nat.cast_ofNat] at h2
  --> h2 : 3 ≤ 1 + ∑ i, ↑(rigid β M (ξ (a.succAbove i)))
  refine le_trans ?_ (single_le_sum (fun _ _ => mul_nonneg (mul_nonneg (rigid ..).2.1 (rigid_cav m hβ hM _)) (entropy_nonneg _)) (mem_univ a))
  --> ⊢ … ≤ ↑(rigid β M (ξ a)) * (∑ i, ↑(rigid β M (ξ (a.succAbove i))) - ↑(rigid β M (cav m β 0 fun i => ξ (a.succAbove i)))) * entropy fun x => pr x (cav m β 0 ξ)
  exact le_mul_of_one_le_left (entropy_nonneg _) (by grw [h1 a ha, one_mul, unitInterval.le_one (rigid ..)]; /-> ⊢ 1 ≤ ∑ i, ↑(rigid β M (ξ (a.succAbove i))) - 1 -/ linarith)

end

theorem exists_nice (hτ : 0 < τ) (hM : 0 < M) : ∀ᶠ β in atTop, ∃ D : _ → _ → unitInterval, (Continuous fun p : _ × _ => D p.1 p.2) ∧
    (∀ x, D x x = 0) ∧ (∀ x y, marg β true y - marg β true x ≤ D x y) ∧ ∀ m n (G : RegularGraph n) (L : _ → _) σ,
    ∑ v, (tie m β M (L v) / τ ^ 2 + ∑ a, (D (bp m β (rev a) (L (neighbour G v a))) (bp m β a (L v)).swap : ℝ)) ≤ τ * n →
      Nice G τ fun v => pr σ (cav m β 0 (L v)) := by
  have ev {f : ℝ → ℝ} {c} (h : f 0 < c) (hf : Continuous f := by fun_prop) := (hf.tendsto 0).eventually_lt_const h
  --> ev : ∀ {f : ℝ → ℝ} {c : ℝ}, f 0 < c → autoParam (Continuous f) exists_nice._auto_1_1 → ∀ᶠ (a : ℝ) in 𝓝 0, f a < c
  obtain ⟨h, h0, h1, h2, h3⟩ : ∃ h > (0 : ℝ), h < 1 ∧ h / τ < τ ∧ h / τ + h + 2 * h < τ * exp (1 - M) :=
    Eventually.exists_gt (.and (ev one_pos) (.and (ev (by simpa)) (ev (by simp; /-> ⊢ 0 < τ * rexp (1 - M) -/ positivity))))
  filter_upwards [eventually_gt_atTop 0, tendsto_exp_neg_atTop_nhds_zero.eventually_le_const h0,
    (((tendsto_id.const_mul_atTop two_pos).atTop_add tendsto_const_nhds (C := log (h / 2))).const_mul_atTop hτ).eventually_ge_atTop
      (1 - log (h / 2))] with β hβ h4 h5
  --> β : ℝ;  hβ : 0 < β;  h4 : rexp (-β) ≤ h;  h5 : 1 - log (h / 2) ≤ τ * (2 * id β + log (h / 2))
  have c (σ) : Continuous (share β σ) := .div (by fun_prop) (by fun_prop) fun _ => (add_pos (slack_pos _ _ hβ) (slack_pos _ _ hβ)).ne'
  let F (x y) := max (dist (marg β · x) (marg β · y) / (h / 2)) (dist (share β · x) (share β · y) / τ)
  let D (x y) := Set.projIcc 0 1 zero_le_one (F x y)
  refine ⟨D, by fun_prop, by simp [D, F], fun x y => le_max_of_le_right (le_min (by grw [marg_le_one, ← marg_nonneg, sub_zero])
    (le_max_of_le_left (le_trans ?_ (le_div_self dist_nonneg (by linarith) (by linarith))))), fun m n G L σ H => ?_⟩
  --> x y : Msg × Msg  ⊢ marg β true y - marg β true x ≤ dist (fun x_1 => marg β x_1 x) fun x => marg β x y
  · exact le_of_abs_le (dist_le_pi_dist (marg β · y) (marg β · x) true |>.trans_eq (dist_comm ..))
  --> m : ℝ;  n : ℕ;  G : RegularGraph n;  L : Fin n → Fin 4 → Msg;  σ : Bool
  --> H : ∑ v, (tie m β M (L v) / τ ^ 2 + ∑ a, ↑(D (bp m β (rev a) (L (neighbour G v a))) (bp m β a (L v)).swap)) ≤ τ * ↑n
  let E (v) := tie m β M (L v) / τ ^ 2 + ∑ a, (D (bp m β (rev a) (L (neighbour G v a))) (bp m β a (L v)).swap : ℝ)
  have t0 (v) := div_nonneg (tie_nonneg m hβ hM (L v)) (sq_nonneg τ)
  --> t0 : ∀ (v : Fin n), 0 ≤ tie m β M (L v) / τ ^ 2
  have k (v) (hv : v ∉ ({v | 1 ≤ E v} : Finset _)) (a) : F (bp m β (rev a) (L (neighbour G v a))) (bp m β a (L v)).swap < 1 := by
    contrapose! hv
    --> hv : 1 ≤ F (bp m β (rev a) (L (neighbour G v a))) (bp m β a (L v)).swap  ⊢ v ∈ {v | 1 ≤ E v}
    exact (mem_filter_univ _).2 (le_add_of_nonneg_of_le (t0 v) (by
      --> ⊢ 1 ≤ ∑ a, ↑(D (bp m β (rev a) (L (neighbour G v a))) (bp m β a (L v)).swap)
      grw [← single_le_sum (fun _ _ => (D ..).2.1) (mem_univ a)]; /-> ⊢ 1 ≤ ↑(D (bp m β (rev a) (L (neighbour G v a))) (bp m β a (L v)).swap) -/ exact le_max_of_le_right (le_min le_rfl hv)))
  simp only [F, max_lt_iff, div_lt_one, hτ, half_pos h0, dist_pi_lt_iff, Real.dist_eq, marg_bp, abs_lt] at k
  --> k : ∀ v ∉ {v | 1 ≤ E v}, ∀ (a : Fin 4), (∀ (b : Bool), -(h / 2) < pr b (cav m β 0 (L (neighbour G v a))) - marg β b (bp m β a (L v)).swap ∧ pr b (cav m β 0 (L (neighbour G v a))) - marg β b (bp m β a (L v)).swap < h / 2) ∧ ∀ (b : Bool), -τ < share β b … - share β b (bp m β a (L v)).swap ∧ share β b (bp m β (rev a) (L (neighbour G v a))) - share β b (bp m β a (L v)).swap < τ
  refine ⟨h, fun v a => share β (!σ) (bp m β a (L v)), univ.filter (1 ≤ E ·), h0, h2.le, fun _ => pr_nonneg .., fun _ => marg_bp _ _ _ 0 _ ▸ marg_le_one ..,
    fun _ _ => share_mem _ _ hβ, fun _ => share_three m _ hβ _, le_trans ?_ H,
    fun v hv a => by linarith [(k v hv a).2 (!σ), share_add (!σ) (bp m β a (L v)) hβ],
    fun v hv a ha => share_le _ _ hβ hτ h5 (by rw [exp_log (half_pos h0), marg_not, marg_not, marg_bp]; /-> v : Fin n;  hv : v ∉ {x | 1 ≤ E x};  a : Fin 4;  ha : pr σ (cav m β 0 (L v)) + h < pr σ (cav m β 0 (L (neighbour G v a)))  ⊢ h / 2 ≤ 1 - pr σ (cav m β 0 (L v)) - (1 - marg β σ (bp m β a (L v)).swap) -/ linarith [(k v hv a).1 σ]),
    fun v hv p0 p1 => not_lt.1 fun hT => hv ((mem_filter_univ _).2 (le_add_of_le_of_nonneg ?_ (sum_nonneg fun _ _ => (D ..).2.1)))⟩
  --> ⊢ ↑(#{x | 1 ≤ E x}) ≤ ∑ v, (tie m β M (L v) / τ ^ 2 + ∑ a, ↑(D (bp m β (rev a) (L (neighbour G v a))) (bp m β a (L v)).swap))
  · rw [natCast_card_filter]
    --> ⊢ (∑ a, if 1 ≤ E a then 1 else 0) ≤ …
    gcongr with v
    --> v : Fin n;  a✝ : v ∈ univ  ⊢ (if 1 ≤ E v then 1 else 0) ≤ tie m β M (L v) / τ ^ 2 + …
    split_ifs with h
    --> h0 : h✝ > 0;  h1 : h✝ < 1;  h2 : h✝ / τ < τ;  h3 : h✝ / τ + h✝ + 2 * h✝ < τ * rexp (1 - M)
    --> h4 : rexp (-β) ≤ h✝;  h5 : 1 - log (h✝ / 2) ≤ τ * (2 * id β + log (h✝ / 2))
    --> k : ∀ v ∉ {v | 1 ≤ E v}, ∀ (a : Fin 4), (∀ (b : Bool), -(h✝ / 2) < … ∧ … < h✝ / 2) ∧ …;  h : 1 ≤ E v
    --> ⊢ 1 ≤ tie m β M (L v) / τ ^ 2 + ∑ a, ↑(D (bp m β (rev a) (L (neighbour G v a))) (bp m β a (L v)).swap)
    exacts [h, add_nonneg (t0 v) (sum_nonneg fun _ _ => (D ..).2.1)]
  --> v : Fin n;  hv : v ∉ {x | 1 ≤ E x};  p0 : τ ≤ pr σ (cav m β 0 (L v))
  --> p1 : pr σ (cav m β 0 (L v)) ≤ 1 - τ
  --> hT : 2 < #{a | |pr σ (cav m β 0 (L (neighbour G v a))) - pr σ (cav m β 0 (L v))| ≤ h / τ}
  --> ⊢ 1 ≤ tie m β M (L v) / τ ^ 2
  grw [← le_tie m hβ hM (L v) hT fun a ha s => le_slack s (bp m β a (L v)) hβ (s := h / τ + h) hτ (by linarith) ?_ ?_, ← le_entropy σ]
  --> ⊢ 1 ≤ pr σ (cav m β 0 (L v)) * (1 - pr σ (cav m β 0 (L v))) / τ ^ 2
  · exact (one_le_div (by positivity)).2 (by nlinarith)
  --> a : Fin 4;  ha : a ∈ {a | |pr σ (cav m β 0 (L (neighbour G v a))) - pr σ (cav m β 0 (L v))| ≤ h / τ}
  --> s : Bool  ⊢ |marg β s (bp m β a (L v)) - marg β s (bp m β a (L v)).swap| ≤ h / τ + h
  · have := And.intro ((k v hv a).1 σ) (abs_le.1 (mem_filter.1 ha).2)
    --> this : (-(h / 2) < pr σ (cav m β 0 (L (neighbour G v a))) - marg β σ (bp m β a (L v)).swap ∧ pr σ (cav m β 0 (L (neighbour G v a))) - marg β σ (bp m β a (L v)).swap < h / 2) ∧ -(h / τ) ≤ pr σ (cav m β 0 (L (neighbour G v a))) - pr σ (cav m β 0 (L v)) ∧ pr σ (cav m β 0 (L (neighbour G v a))) - pr σ (cav m β 0 (L v)) ≤ h / τ
    rcases s.eq_or_eq_not σ with rfl | rfl <;> simp only [↓marg_not, marg_bp, abs_le] <;> constructor <;> linarith
  --> a : Fin 4;  ha : a ∈ {a | |pr σ (cav m β 0 (L (neighbour G v a))) - pr σ (cav m β 0 (L v))| ≤ h / τ}
  --> s : Bool  ⊢ τ ≤ marg β s (bp m β a (L v))
  · rcases s.eq_or_eq_not σ with rfl | rfl <;> simp only [pr_not, marg_bp] <;> linarith

/-! ### The free energy bounds the gradient of the marginals -/

def gain : ℝ := ∑ σ, marg β σ e * log (lik β σ e.1)

def grad : ℝ := max (marg β true e - marg β true e.swap) 0

@[fun_prop] theorem continuous_gain : Continuous (gain β) := by unfold gain; /-> ⊢ Continuous fun e => ∑ σ, marg β σ e * log (lik β σ e.1) -/ fun_prop (disch := exact fun _ => (lik_pos ..).ne')
@[fun_prop] theorem continuous_grad : Continuous (grad β) := by unfold grad; /-> ⊢ Continuous fun e => max (marg β true e - marg β true e.swap) 0 -/ fun_prop

theorem star_le_gain (ξ) : mval m (starC β) 0 ξ ≤ ∑ a, gain β (bp m β a ξ) + 1 := by
  have h (σ) := negMulLog_le_one_sub_self (pr_nonneg σ (cav m β 0 ξ))
  --> h : ∀ (σ : Bool), (pr σ (cav m β 0 ξ)).negMulLog ≤ 1 - pr σ (cav m β 0 ξ)
  have e (σ) : log (pr σ (cav m β 0 ξ)) = ∑ a, log (lik β σ (ξ a)) - mval m (starC β) 0 ξ :=
    .trans (by simp only [exp_sub, exp_sum, exp_log (lik_pos ..), pr_cav]) (log_exp _)
  replace h := And.intro (h true) (h (!true))
  --> h : (pr true (cav m β 0 ξ)).negMulLog ≤ 1 - pr true (cav m β 0 ξ) ∧ (pr (!true) (cav m β 0 ξ)).negMulLog ≤ 1 - pr (!true) (cav m β 0 ξ)
  simp only [negMulLog, e, gain, marg_bp] at h ⊢
  --> h : -pr true (cav m β 0 ξ) * (∑ a, log (lik β true (ξ a)) - mval m (starC β) 0 ξ) ≤ 1 - pr true (cav m β 0 ξ) ∧ -pr (!true) (cav m β 0 ξ) * (∑ a, log (lik β (!true) (ξ a)) - mval m (starC β) 0 ξ) ≤ 1 - pr (!true) (cav m β 0 ξ)
  --> ⊢ mval m (starC β) 0 ξ ≤ ∑ a, ∑ x, pr x (cav m β 0 ξ) * log (lik β x (bp m β a ξ).1) + 1
  simp only [sum_spin true, sum_add_distrib, ← mul_sum, bp, pr_not] at h ⊢; /-> h : … ∧ -(1 - pr true (cav m β 0 ξ)) * … ≤ 1 - (1 - pr true (cav m β 0 ξ))  ⊢ mval m (starC β) 0 ξ ≤ pr true (cav m β 0 ξ) * ∑ i, log (lik β true (ξ i)) + (1 - pr true (cav m β 0 ξ)) * ∑ i, log (lik β (!true) (ξ i)) + 1 -/ linarith

theorem gain_le_aux (hβ : 0 < β) (h : marg β σ e.swap ≤ marg β σ e) :
    gain β e + gain β e.swap + β * (marg β σ e - marg β σ e.swap) ≤ log (ze β e) + 1 := by
  have z0 := ze_pos β e
  --> z0 : 0 < ze β e
  have h1 (σ) : log (lik β σ e.1) + log (lik β σ e.2) ≤ log (ze β e) := by
    rw [le_log_iff_exp_le z0, exp_add, exp_log (lik_pos ..), exp_log (lik_pos ..)]
    --> ⊢ lik β σ e.1 * lik β σ e.2 ≤ ze β e
    simp only [ze, sum_spin σ, lik, Bool.not_not]
    --> ⊢ (pr σ e.1 + rexp (-β) * pr (!σ) e.1) * (pr σ e.2 + rexp (-β) * pr (!σ) e.2) ≤ pr σ e.2 * (pr σ e.1 + rexp (-β) * pr (!σ) e.1) + pr (!σ) e.2 * (pr (!σ) e.1 + rexp (-β) * pr σ e.1)
    linarith [mul_le_of_le_one_left (mul_nonneg (pr_nonneg (!σ) e.1) (pr_nonneg (!σ) e.2)) (show exp (-β) ^ 2 ≤ 1 by simp [hβ.le])]
  let u := lik β σ e.1 * lik β (!σ) e.2 / (exp (-β) * ze β e)
  have h2 : log (lik β σ e.1) + log (lik β (!σ) e.2) - (-β + log (ze β e)) + 1 ≤ u :=
    (add_one_le_exp _).trans_eq (by simp only [exp_sub, exp_add, exp_log, lik_pos, z0, u])
  have h3 : (marg β σ e - marg β σ e.swap) * u ≤ 1 := by
    have k : marg β σ e - marg β σ e.swap ≤ exp (-β) * (pr σ e.2 * pr (!σ) e.1) / ze β e := by
      rw [marg, marg, ze_swap, ← sub_div]; gcongr
      --> ⊢ pr σ e.2 * lik β σ e.1 - pr σ e.swap.2 * lik β σ e.swap.1 ≤ rexp (-β) * (pr σ e.2 * pr (!σ) e.1)
      simp [lik]; /-> ⊢ pr σ e.2 * (pr σ e.1 + rexp (-β) * pr (!σ) e.1) ≤ … + pr σ e.1 * (pr σ e.2 + rexp (-β) * pr (!σ) e.2) -/ linarith [mul_nonneg (exp_nonneg (-β)) (mul_nonneg (pr_nonneg σ e.1) (pr_nonneg (!σ) e.2))]
    have := lik_pos β σ e.1
    --> this : 0 < lik β σ e.1
    have := lik_pos β (!σ) e.2
    --> this : 0 < lik β (!σ) e.2
    grw [k, ← mul_le_one₀ (marg_le_one β σ e) (marg_nonneg ..) (marg_le_one β (!σ) e.swap)]
    --> ⊢ rexp (-β) * (pr σ e.2 * pr (!σ) e.1) / ze β e * u ≤ marg β σ e * marg β (!σ) e.swap
    exact le_of_eq (by simp [u, marg, ze_swap]; /-> ⊢ … * (lik β σ e.1 * lik β (!σ) e.2 / (rexp (-β) * ze β e)) = pr σ e.2 * lik β σ e.1 / ze β e * (pr (!σ) e.1 * lik β (!σ) e.2 / ze β e) -/ field)
  simp only [gain, sum_spin σ, marg_not, Prod.fst_swap]
  --> ⊢ marg β σ e * log (lik β σ e.1) + (1 - marg β σ e) * log (lik β (!σ) e.1) + (marg β σ e.swap * log (lik β σ e.2) + (1 - marg β σ e.swap) * log (lik β (!σ) e.2)) + β * (marg β σ e - marg β σ e.swap) ≤ log (ze β e) + 1
  linarith [mul_le_mul_of_nonneg_left h2 (sub_nonneg.2 h), mul_le_mul_of_nonneg_left (h1 σ) (marg_nonneg β σ e.swap),
    mul_le_mul_of_nonneg_left (h1 (!σ)) (sub_nonneg.2 (marg_le_one β σ e))]

theorem gain_le (hβ : 0 < β) : gain β e + gain β e.swap + β * (grad β e + grad β e.swap) ≤ mval m (edgeC β) 0 ![e.1, e.2] + 1 := by
  rw [← log_exp (mval ..), exp_ze]
  --> ⊢ gain β e + gain β e.swap + β * (grad β e + grad β e.swap) ≤ log (ze β (![e.1, e.2] 0, ![e.1, e.2] 1)) + 1
  rcases le_total (marg β true e.swap) (marg β true e) with h | h
  --> h : marg β true e.swap ≤ marg β true e
  · simpa [grad, h] using gain_le_aux β true e hβ h
  --> h : marg β true e ≤ marg β true e.swap
  · simpa [grad, h, ze_swap, add_comm] using gain_le_aux β true e.swap hβ h

end
end CS.Plant

end

section -- Up.Plant.Tie


/-! Means under the star law. On rigid edges mutual information is the entropy of the centre spin, so the Kesten-Stigum
bound forbids them to branch. -/

namespace CS.Plant
open Finset hiding dens
open Real CS.Max Filter Topology Function
noncomputable section

variable {n K : ℕ} {m β ε η M : ℝ} {ν : Pr (Ty K)}

def mutualInfo (P : Bool → Bool → ℝ) : ℝ := entropy (∑ t, P · t) + entropy (∑ s, P s ·) - ∑ s, entropy (P s)

def channel (x : Bool → ℝ) (σ s : Bool) : ℝ := ind σ s * (1 - x σ) + ind (!σ) s * x σ

def infoGap (p x y : Bool → ℝ) : ℝ := (mutualInfo fun s t => ∑ σ, p σ * channel x σ s * channel y σ t) - entropy p

theorem mi_info (a b : Msg) (g : _ → _ → ℝ) {L} (h : (lse a fun s => lse b fun t => g s t) = L) :
    mi a b g * exp (-L) = mutualInfo fun s t => pr s a * pr t b * exp (g (.ofSpin s) (.ofSpin t) + -L) := by
  have e (a : Msg) (f) := (exp_lse a (continuous_of_spin f)).trans (ex_msg ..)
  --> e : ∀ (a : Msg) (f : Ty 0 → ℝ), rexp (lse a f) = ∑ σ, pr σ a * rexp (f (Ty.ofSpin σ))
  have e1 (a : Msg) (f : _ → ℝ) (c) : ∑ t, c * pr t a * exp (f (.ofSpin t) + -L) = c * exp (lse a f + -L) := by simp [exp_add, e]; /-> ⊢ c * pr true a * (rexp (f (Ty.ofSpin true)) * rexp (-L)) + c * pr false a * (rexp (f (Ty.ofSpin false)) * rexp (-L)) = c * ((pr true a * rexp (f (Ty.ofSpin true)) + pr false a * rexp (f (Ty.ofSpin false))) * rexp (-L)) -/ ring
  have e2 (x) : negMulLog (exp x) = -exp x * x := by simp [negMulLog]
  simp only [mutualInfo, e1]
  --> ⊢ mi a b g * rexp (-L) = ((entropy fun x => pr x a * rexp (lse b (g (Ty.ofSpin x)) + -L)) + entropy fun x => ∑ x_1, pr x_1 a * pr x b * rexp (g (Ty.ofSpin x_1) (Ty.ofSpin x) + -L)) - ∑ x, entropy fun t => pr x a * pr t b * rexp (g (Ty.ofSpin x) (Ty.ofSpin t) + -L)
  simp only [mul_comm (pr _ a) (pr _ b), fun t => e1 a (g · t)]
  --> ⊢ mi a b g * rexp (-L) = (… + entropy fun x => pr x b * rexp ((lse a fun x_1 => g x_1 (Ty.ofSpin x)) + -L)) - ∑ x, entropy fun t => pr t b * pr x a * …
  simp only [entropy, negMulLog_mul, e2]
  simp only [mi, mixed, ex_msg, exp_add, e, Fintype.sum_bool]
  rw [h]; ring

theorem spinInfo_eq (c) (ξ : Fin (n + 2) → Msg) : spinInfo m c ξ = mutualInfo fun s t =>
    pr s (ξ 0) * pr t (ξ 1) * exp (pairC m c 0 (ξ ·.succ.succ) (.ofSpin s) (.ofSpin t) + -mval m c 0 ξ) := by
  refine mi_info _ _ _ (exp_injective ?_)
  --> ⊢ rexp (lse (ξ 0) fun s => lse (ξ 1) fun t => pairC m c 0 (fun x => ξ x.succ.succ) s t) = rexp (mval m c 0 ξ)
  conv_rhs => rw [← Matrix.cons_head_tail ξ, ← Matrix.cons_head_tail (Matrix.vecTail ξ)]
  --> ⊢ … = rexp (mval m c 0 (Matrix.vecCons (Matrix.vecHead ξ) (Matrix.vecCons (Matrix.vecHead (Matrix.vecTail ξ)) (Matrix.vecTail (Matrix.vecTail ξ)))))
  csimp [pairC, exp_lse, mval, ex_pi_cons]; /-> ⊢ (ex (ξ 0) fun x => ex (ξ 1) fun x_1 => ex (Pr.pi fun x => ξ x.succ.succ) fun x_2 => rexp (tval m c 0 (Matrix.vecCons x (Matrix.vecCons x_1 x_2)))) = ex (Matrix.vecHead ξ) fun a => ex (Matrix.vecHead (Matrix.vecTail ξ)) fun a_1 => ex (Pr.pi (Matrix.vecTail (Matrix.vecTail ξ))) fun x => rexp (tval m c 0 (Matrix.vecCons a (Matrix.vecCons a_1 x))) -/ rfl

theorem channel_viol (a σ s) : channel (viol β · a) σ s = pr s a * exp (if s = σ then 0 else -β) / lik β σ a := by
  have := lik_pos β σ a
  --> this : 0 < lik β σ a
  rcases s.eq_or_eq_not σ with rfl | rfl <;> simp [channel, ind, viol] <;> field_simp
  --> this : 0 < lik β s a  ⊢ lik β s a - rexp (-β) * pr (!s) a = pr s a
  simp [lik]

theorem info_star (ξ : Fin 4 → Msg) : spinInfo m (starC β) ξ - entropy (pr · (cav m β 0 ξ)) =
    infoGap (pr · (cav m β 0 ξ)) (viol β · (ξ 0)) (viol β · (ξ 1)) := by
  have e {n} (s) (t : Fin n → Bool) (σ) : fieldC β (Matrix.vecCons s t) σ = (if s = σ then 0 else -β) + fieldC β t σ := Fin.sum_univ_succ _
  have h (σ a) := (lik_pos β σ a).ne'
  --> h : ∀ (σ : Bool) (a : Msg), lik β σ a ≠ 0
  rw [spinInfo_eq, infoGap]; congr! 4 with s t
  --> s t : Bool
  --> ⊢ pr s (ξ 0) * pr t (ξ 1) * rexp (pairC m (starC β) 0 (fun x => ξ x.succ.succ) (Ty.ofSpin s) (Ty.ofSpin t) + -mval m (starC β) 0 ξ) = ∑ σ, pr σ (cav m β 0 ξ) * channel (fun x => viol β x (ξ 0)) σ s * channel (fun x => viol β x (ξ 1)) σ t
  trans ∑ σ, pr s (ξ 0) * pr t (ξ 1) * exp (if s = σ then 0 else -β) * exp (if t = σ then 0 else -β) *
    (lik β σ (ξ 2) * lik β σ (ξ 3)) / exp (mval m (starC β) 0 ξ)
  --> ⊢ … = ∑ σ, pr s (ξ 0) * pr t (ξ 1) * rexp (if s = σ then 0 else -β) * rexp (if t = σ then 0 else -β) * (lik β σ (ξ 2) * lik β σ (ξ 3)) / rexp (mval m (starC β) 0 ξ)
  · csimp [exp_add, pairC, exp_lse]
    --> ⊢ pr s (ξ 0) * pr t (ξ 1) * ((ex (Pr.pi fun x => ξ x.succ.succ) fun x => rexp (tval m (starC β) 0 (Matrix.vecCons (Ty.ofSpin s) (Matrix.vecCons (Ty.ofSpin t) x)))) * rexp (-mval m (starC β) 0 ξ)) = …
    simp [tval, exp_starC, e, exp_add, ex_field, exp_neg]; ring
  --> ⊢ ∑ σ, pr s (ξ 0) * pr t (ξ 1) * rexp (if s = σ then 0 else -β) * rexp (if t = σ then 0 else -β) * (lik β σ (ξ 2) * lik β σ (ξ 3)) / rexp (mval m (starC β) 0 ξ) = …
  · exact sum_congr rfl fun σ _ => by simp only [channel_viol, pr_cav, Fin.prod_univ_four]; /-> σ : Bool;  x✝ : σ ∈ univ  ⊢ … = lik β σ (ξ 0) * lik β σ (ξ 1) * lik β σ (ξ 2) * lik β σ (ξ 3) / rexp (mval m (starC β) 0 ξ) * (pr s (ξ 0) * rexp (if s = σ then 0 else -β) / lik β σ (ξ 0)) * (pr t (ξ 1) * rexp (if t = σ then 0 else -β) / lik β σ (ξ 1)) -/ field_simp [h]

theorem info_edge (ξ : Fin 2 → Msg) : spinInfo m (edgeC β) ξ - entropy (marg β · (ξ 0, ξ 1)) =
    infoGap (marg β · (ξ 0, ξ 1)) (viol β · (ξ 0)) 0 := by
  have h (σ a) := (lik_pos β σ a).ne'
  --> h : ∀ (σ : Bool) (a : Msg), lik β σ a ≠ 0
  rw [spinInfo_eq, infoGap]; congr! 4 with s t
  --> s t : Bool
  --> ⊢ pr s (ξ 0) * pr t (ξ 1) * rexp (pairC m (edgeC β) 0 (fun x => ξ x.succ.succ) (Ty.ofSpin s) (Ty.ofSpin t) + -mval m (edgeC β) 0 ξ) = ∑ σ, marg β σ (ξ 0, ξ 1) * channel (fun x => viol β x (ξ 0)) σ s * channel 0 σ t
  simp only [channel_viol, sum_spin t]
  --> ⊢ … = marg β t (ξ 0, ξ 1) * (pr s (ξ 0) * rexp (if s = t then 0 else -β) / lik β t (ξ 0)) * channel 0 t t + marg β (!t) (ξ 0, ξ 1) * (pr s (ξ 0) * rexp (if s = !t then 0 else -β) / lik β (!t) (ξ 0)) * channel 0 (!t) t
  simp [channel, ind, marg, exp_add, pairC, lse, tval, edgeC, exp_neg, exp_ze]; /-> ⊢ pr s (ξ 0) * pr t (ξ 1) * (rexp (if s = t then 0 else -β) * (ze β (ξ 0, ξ 1))⁻¹) = pr t (ξ 1) * lik β t (ξ 0) / ze β (ξ 0, ξ 1) * … -/ field_simp [h]

theorem infoGap_small (hη : 0 < η) : ∃ M > 0, ∀ (p x y : Bool → ℝ) (g : unitInterval), (∀ σ, p σ ∈ Set.Icc 0 1) →
    (∀ σ, x σ ∈ Set.Icc 0 1 ∧ x σ ≤ exp (1 - g * M)) → (∀ σ, y σ ∈ Set.Icc 0 1 ∧ y σ ≤ exp (1 - g * M)) → |g * infoGap p x y| ≤ η := by
  have c : ContinuousOn (fun z : _ × _ × _ => infoGap z.1 z.2.1 z.2.2) (Set.Icc 0 1) := by unfold infoGap mutualInfo channel; fun_prop
  --> c : ContinuousOn (fun z => infoGap z.1 z.2.1 z.2.2) (Set.Icc 0 1)
  obtain ⟨C, C0, hC⟩ := (isCompact_Icc.image_of_continuousOn c).isBounded.exists_pos_norm_le
  --> C : ℝ;  C0 : C > 0;  hC : ∀ x ∈ (fun z => infoGap z.1 z.2.1 z.2.2) '' Set.Icc 0 1, ‖x‖ ≤ C
  obtain ⟨δ, δ0, hδ⟩ := Metric.uniformContinuousOn_iff_le.1 (isCompact_Icc.uniformContinuousOn_of_continuous c) η hη
  --> δ : ℝ;  δ0 : δ > 0
  --> hδ : ∀ x ∈ Set.Icc 0 1, ∀ y ∈ Set.Icc 0 1, dist x y ≤ δ → dist (infoGap x.1 x.2.1 x.2.2) (infoGap y.1 y.2.1 y.2.2) ≤ η
  obtain ⟨M, M1, hM⟩ := exists_ge_ge 1 ((1 - log δ) / (η / C))
  --> M : ℝ;  M1 : 1 ≤ M;  hM : (1 - log δ) / (η / C) ≤ M
  refine ⟨M, by positivity, fun p x y g hp hx hy => ?_⟩
  --> p x y : Bool → ℝ;  g : ↑unitInterval;  hp : ∀ (σ : Bool), p σ ∈ Set.Icc 0 1
  --> hx : ∀ (σ : Bool), x σ ∈ Set.Icc 0 1 ∧ x σ ≤ rexp (1 - ↑g * M)
  --> hy : ∀ (σ : Bool), y σ ∈ Set.Icc 0 1 ∧ y σ ≤ rexp (1 - ↑g * M)
  have h : (p, x, y) ∈ Set.Icc 0 1 := ⟨⟨(hp · |>.1), (hx · |>.1.1), (hy · |>.1.1)⟩, (hp · |>.2), (hx · |>.1.2), (hy · |>.1.2)⟩
  rw [abs_mul, abs_of_nonneg g.2.1]
  --> ⊢ ↑g * |infoGap p x y| ≤ η
  rcases le_total g.1 (η / C) with hg | hg
  --> hg : ↑g ≤ η / C
  · exact (mul_le_mul_of_nonneg_left (hC _ ⟨_, h, rfl⟩) g.2.1).trans ((le_div_iff₀ C0).1 hg)
  --> hg : η / C ≤ ↑g
  have k {x : Bool → ℝ} (hx : ∀ σ, x σ ∈ Set.Icc 0 1 ∧ x σ ≤ exp (1 - g * M)) : ‖x‖ ≤ δ := (pi_norm_le_iff_of_nonneg δ0.le).2 fun σ => by
    --> hx✝ : ∀ (σ : Bool), x✝ σ ∈ Set.Icc 0 1 ∧ x✝ σ ≤ rexp (1 - ↑g * M);  h : (p, x✝, y) ∈ Set.Icc 0 1
    --> σ : Bool  ⊢ ‖x σ‖ ≤ δ
    grw [norm_of_nonneg (hx σ).1.1, (hx σ).2, ← hg, ← (div_le_iff₀' (by positivity)).1 hM]; /-> ⊢ rexp (1 - (1 - log δ)) ≤ δ -/ simp [exp_log δ0]
  grw [g.2.2, one_mul]
  --> ⊢ |infoGap p x y| ≤ η
  simpa [dist, show infoGap p 0 0 = 0 by simp [infoGap, mutualInfo, channel, ind, entropy]] using
    hδ _ h (p, 0, 0) ⟨⟨h.1.1, le_rfl⟩, h.2.1, h.1.2.trans h.2.2⟩ (by simp [Prod.dist_eq, k hx, k hy])

theorem viol_rigid (hβ : 0 < β) (hM : 0 < M) {g a} (h : g ≤ rigid β M a) (σ) : viol β σ a ∈ Set.Icc 0 1 ∧ viol β σ a ≤ exp (1 - g * M) := by
  refine ⟨viol_mem .., (viol_le ..).trans ?_⟩
  --> ⊢ rexp (1 - slack β σ a) ≤ rexp (1 - ↑g * M)
  gcongr
  --> ⊢ ↑g * M ≤ slack β σ a
  refine (le_div_iff₀ hM).1 (le_trans h (max_le (div_pos (slack_pos _ _ hβ) hM).le (min_le_of_right_le ?_)))
  --> ⊢ min (slack β true a) (slack β false a) / M ≤ slack β σ a / M
  gcongr; /-> ⊢ min (slack β true a) (slack β false a) ≤ slack β σ a -/ cases σ <;> simp

@[fun_prop] theorem continuous_info (c : (Fin (n + 2) → Bool) → ℝ) : Continuous (spinInfo m c) := by
  unfold spinInfo mi mixed pairC; fun_prop

theorem ex_perm (e : Equiv.Perm (Fin 4)) (f : _ → ℝ) (hf : Continuous f := by fun_prop) :
    (ex (joint m (starC β) ν) fun x => f (x ∘ e)) = ex (joint m (starC β) ν) f := by
  have h (x : _ → Hist) (k) : mval m (starC β) k (fun i => x (e i) k) = mval m (starC β) k (x · k) :=
    (mval_equiv m _ e (x · k)).trans (by simp only [starC_equiv])
  conv_rhs => rw [joint, show (Pr.pi fun _ => prior ν) = _ from Pr.pi_equiv (fun _ => prior ν) e]
  --> ⊢ … = ex (((Pr.pi fun x => prior ν).map fun x => x ∘ ⇑e).tilt (dens m (starC β) 0 K)) f
  exs [Pr.map_tilt]; simp only [dens, comp, h]; /-> ⊢ … = ex ((Pr.pi fun x => prior ν).tilt fun x => ∑ x_1 ∈ Ico 0 K, ((m * mval m (starC β) x_1 fun x_2 => x x_2 x_1) - mval m (starC β) (x_1 + 1) fun x_2 => x x_2 (x_1 + 1))) fun x => f (x ∘ ⇑e) -/ rfl

variable (H : Solution m β ε ν)
include H

theorem ex_bp (f : _ → ℝ) (hf : Continuous f := by fun_prop) :
    (∀ a, (ex (joint m (starC β) ν) fun x => f (bp m β a (x · 0))) = ex (joint m (edgeC β) ν) fun x => f (x 0 0, x 1 0)) ∧
    (ex (joint m (edgeC β) ν) fun x => f (x 1 0, x 0 0)) = ex (joint m (edgeC β) ν) fun x => f (x 0 0, x 1 0) := by
  have e (a) : joint m (edgeC β) ν = _ := ((hist H).edge_map a).symm
  --> e : ∀ (a : Fin 4), joint m (edgeC β) ν = ((hist H).law 4).map fun x => ![((hist H).edge a x).1, ((hist H).edge a x).2]
  exact ⟨fun a => by exs [e a]; rfl, by exs [e 0]; /-> ⊢ (ex ((hist H).law 4) fun x => f (![((hist H).edge 0 x).1, ((hist H).edge 0 x).2] 1 0, ![((hist H).edge 0 x).1, ((hist H).edge 0 x).2] 0 0)) = ex ((hist H).law 4) fun x => f (![((hist H).edge 0 x).1, ((hist H).edge 0 x).2] 0 0, ![((hist H).edge 0 x).1, ((hist H).edge 0 x).2] 1 0) -/ exact (hist H).ex_swap 0 fun e => f (e.1 0, e.2 0)⟩

theorem ex_grad (hβ : 0 < β) {b} (h : 2 * mval m (edgeC β) K (fun _ => ν) - mval m (starC β) K (fun _ : Fin 4 => ν) ≤ β * m ^ K * b) :
    β * (ex (joint m (starC β) ν) fun x => ∑ a, grad β (bp m β a (x · 0))) ≤ β * b + ε + 3 := by
  have m0 := H.m_pos
  --> m0 : 0 < m
  let u (k) := (2 * (ex (joint m (edgeC β) ν) fun x => mval m (edgeC β) k (x · k)) -
    ex (joint (ι := Fin 4) m (starC β) ν) fun x => mval m (starC β) k (x · k)) / m ^ k
  have h1 : u 0 - u K ≤ ε := by
    grw [← H.sigma, ← sum_range_sub']
    --> ⊢ ∑ i ∈ range K, (u i - u (i + 1)) ≤ ∑ k ∈ range K, |ex (joint m (starC β) ν) (dens m (starC β) k (k + 1)) - 2 * ex (joint m (edgeC β) ν) (dens m (edgeC β) k (k + 1))| / m ^ (k + 1)
    gcongr with k
    --> k : ℕ;  a✝ : k ∈ range K  ⊢ u k - u (k + 1) ≤ …
    grw [← neg_le_abs]
    --> ⊢ u k - u (k + 1) ≤ -(… - …) / m ^ (k + 1)
    exact le_of_eq (by unfold dens; simp [u]; field)
  have e {n} (c) : (ex (joint (ι := Fin n) m c ν) fun x => mval m c K (x · K)) = mval m c K fun _ => ν := (ex_cond m c K K _ (mval m c K)).trans (by simp)
  have h2 : u K ≤ β * b := (div_le_iff₀ (by positivity)).2 (by rw [e, e]; /-> ⊢ ((2 * mval m (edgeC β) K fun x => ν) - mval m (starC β) K fun x => ν) ≤ β * b * m ^ K -/ linarith)
  have h3 := ex_mono (joint m (starC β) ν) fun x => star_le_gain m β (x · 0)
  --> h3 : (ex (joint m (starC β) ν) fun x => mval m (starC β) 0 fun x_1 => x x_1 0) ≤ ex (joint m (starC β) ν) fun x => ∑ a, gain β (bp m β a fun x_1 => x x_1 0) + 1
  have h4 := ex_mono (joint m (edgeC β) ν) fun x => (gain_le m β (x 0 0, x 1 0) hβ).trans_eq congr(mval _ _ _ $(FinVec.etaExpand_eq (x · 0)) + 1)
  --> h4 : (ex (joint m (edgeC β) ν) fun x => gain β (x 0 0, x 1 0) + gain β (x 0 0, x 1 0).swap + β * (grad β (x 0 0, x 1 0) + grad β (x 0 0, x 1 0).swap)) ≤ ex (joint m (edgeC β) ν) fun x => (mval m (edgeC β) 0 fun x_1 => x x_1 0) + 1
  simp [ex_bp H (gain β), ex_bp H (grad β), u] at h1 h2 h3 h4 ⊢
  --> h2 : ((2 * ex (joint m (edgeC β) ν) fun x => mval m (edgeC β) K fun x_1 => x x_1 K) - ex (joint m (starC β) ν) fun x => mval m (starC β) K fun x_1 => x x_1 K) / m ^ K ≤ β * b
  --> h1 : (2 * ex (joint m (edgeC β) ν) fun x => mval m (edgeC β) 0 fun x_1 => x x_1 0) ≤ ε + ((2 * ex (joint m (edgeC β) ν) fun x => mval m (edgeC β) K fun x_1 => x x_1 K) - ex (joint m (starC β) ν) fun x => mval m (starC β) K fun x_1 => x x_1 K) / m ^ K + ex (joint m (starC β) ν) fun x => mval m (starC β) 0 fun x_1 => x x_1 0
  --> h3 : … ≤ (4 * ex (joint m (edgeC β) ν) fun x => gain β (x 0 0, x 1 0)) + 1
  --> h4 : ((ex (joint m (edgeC β) ν) fun x => gain β (x 0 0, x 1 0)) + ex (joint m (edgeC β) ν) fun x => gain β (x 0 0, x 1 0)) + β * ((ex (joint m (edgeC β) ν) fun x => grad β (x 0 0, x 1 0)) + ex (joint m (edgeC β) ν) fun x => grad β (x 0 0, x 1 0)) ≤ (ex (joint m (edgeC β) ν) fun x => mval m (edgeC β) 0 fun x_1 => x x_1 0) + 1
  --> ⊢ β * (4 * ex (joint m (edgeC β) ν) fun x => grad β (x 0 0, x 1 0)) ≤ β * b + ε + 3
  linarith

omit H in
theorem ex_tie (hη : 0 < η) : ∃ M > 0, ∀ {m β ε K} {ν : Pr (Ty K)}, 0 < β → Solution m β ε ν →
    (ex (joint m (starC β) ν) fun x => tie m β M (x · 0)) ≤ 4 * ε + 16 * η := by
  obtain ⟨M, hM, h⟩ := infoGap_small hη
  --> M : ℝ;  hM : M > 0
  --> h : ∀ (p x y : Bool → ℝ) (g : ↑unitInterval), (∀ (σ : Bool), p σ ∈ Set.Icc 0 1) → (∀ (σ : Bool), x σ ∈ Set.Icc 0 1 ∧ x σ ≤ rexp (1 - ↑g * M)) → (∀ (σ : Bool), y σ ∈ Set.Icc 0 1 ∧ y σ ≤ rexp (1 - ↑g * M)) → |↑g * infoGap p x y| ≤ η
  refine ⟨M, hM, fun {m β ε K ν} hβ H => ?_⟩
  --> m β ε : ℝ;  K : ℕ;  ν : Pr (Ty K);  hβ : 0 < β;  H : Solution m β ε ν
  have h0 (e σ) : marg β σ e ∈ Set.Icc 0 1 := ⟨marg_nonneg .., marg_le_one ..⟩
  have h1 (ξ : Fin 4 → Msg) := info_star (m := m) ξ ▸ h _ _ _ (rigid β M (ξ 0) * rigid β M (ξ 1)) (fun σ => marg_bp m β σ 0 ξ ▸ h0 _ σ)
    (viol_rigid hβ hM unitInterval.mul_le_left) (viol_rigid hβ hM unitInterval.mul_le_right)
  --> h1 : ∀ (ξ : Fin 4 → Msg), |↑(rigid β M (ξ 0) * rigid β M (ξ 1)) * (spinInfo m (starC β) ξ - entropy fun x => pr x (cav m β 0 ξ))| ≤ η
  have h2 (ξ : Fin 2 → Msg) := info_edge (m := m) ξ ▸ h _ _ 0 (rigid β M (ξ 0) * rigid β M (ξ 1)) (h0 (ξ 0, ξ 1))
    (viol_rigid hβ hM unitInterval.mul_le_left) (by simp [exp_nonneg])
  --> h2 : ∀ (ξ : Fin 2 → Msg), |↑(rigid β M (ξ 0) * rigid β M (ξ 1)) * (spinInfo m (edgeC β) ξ - entropy fun x => marg β x (ξ 0, ξ 1))| ≤ η
  replace h1 := abs_le.1 (abs_ex_le (joint m (starC β) ν) fun x => h1 (x · 0))
  replace h2 := abs_le.1 (abs_ex_le (joint m (edgeC β) ν) fun x => h2 (x · 0))
  have h3 := H.ks (rigid β M) (by fun_prop) (rigid_flip β M)
  --> h3 : (3 * ex (joint m (starC β) ν) fun x => ↑(rigid β M (x 0 0)) * ↑(rigid β M (x 1 0)) * spinInfo m (starC β) fun x_1 => x x_1 0) ≤ (ex (joint m (edgeC β) ν) fun x => ↑(rigid β M (x 0 0)) * ↑(rigid β M (x 1 0)) * spinInfo m (edgeC β) fun x_1 => x x_1 0) + ε
  let f (a b : Fin 4) (x : _ → Hist) := rigid β M (x a 0) * rigid β M (x b 0) * entropy (pr · (cav m β 0 (x · 0)))
  have h4 (a i) : ex (joint m (starC β) ν) (f a (a.succAbove i)) = ex (joint m (starC β) ν) (f 0 1) := by
    obtain ⟨e, e0, e1⟩ : ∃ e : Equiv.Perm (Fin 4), e 0 = a ∧ e 1 = a.succAbove i :=
      ⟨(Equiv.swap 1 i.succ).trans a.cycleRange.symm, by revert a i; /-> ⊢ ∀ (a : Fin 4) (i : Fin 3), (Equiv.trans (Equiv.swap 1 i.succ) (Equiv.symm a.cycleRange)) 0 = a ∧ (Equiv.trans (Equiv.swap 1 i.succ) (Equiv.symm a.cycleRange)) 1 = a.succAbove i -/ decide⟩
    rw [← ex_perm e (f 0 1)]
    --> ⊢ ex (joint m (starC β) ν) (f a (a.succAbove i)) = ex (joint m (starC β) ν) fun x => f 0 1 (x ∘ ⇑e)
    exact ex_congr _ fun x => by simp only [f, ← cav_equiv m β e (x · 0), comp_def, e0, e1]
  have h5 := (ex_bp H fun e => rigid β M e.1 * rigid β M e.2 * entropy (marg β · e)).1
  --> h5 : ∀ (a : Fin 4), (ex (joint m (starC β) ν) fun x => ↑(rigid β M (bp m β a fun x_1 => x x_1 0).1) * ↑(rigid β M (bp m β a fun x_1 => x x_1 0).2) * entropy fun x_1 => marg β x_1 (bp m β a fun x_2 => x x_2 0)) = ex (joint m (edgeC β) ν) fun x => ↑(rigid β M (x 0 0, x 1 0).1) * ↑(rigid β M (x 0 0, x 1 0).2) * entropy fun x_1 => marg β x_1 (x 0 0, x 1 0)
  lin [tie, f, mul_sub, sub_mul, mul_sum, sum_mul, marg_bp, Set.Icc.coe_mul] at h1 h2 h4 h5 ⊢
  --> h4 : ∀ (a : Fin 4) (i : Fin 3), (ex (joint m (starC β) ν) fun x => ↑(rigid β M (x a 0)) * ↑(rigid β M (x (a.succAbove i) 0)) * entropy fun x_1 => pr x_1 (cav m β 0 fun x_2 => x x_2 0)) = ex (joint m (starC β) ν) fun x => ↑(rigid β M (x 0 0)) * ↑(rigid β M (x 1 0)) * entropy fun x_1 => pr x_1 (cav m β 0 fun x_2 => x x_2 0)
  --> h5 : ∀ (a : Fin 4), (ex (joint m (starC β) ν) fun x => … * entropy fun x_1 => pr x_1 (cav m β 0 fun x_2 => x x_2 0)) = ex (joint m (edgeC β) ν) fun x => ↑(rigid β M (x 0 0)) * ↑(rigid β M (x 1 0)) * …
  --> ⊢ ∑ x, ((∑ i, ex (joint m (starC β) ν) fun x_1 => ↑(rigid β M (x_1 x 0)) * ↑(rigid β M (x_1 (x.succAbove i) 0)) * entropy fun x => pr x (cav m β 0 fun x => x_1 x 0)) - ex (joint m (starC β) ν) fun x_1 => ↑(rigid β M (x_1 x 0)) * ↑(rigid β M (bp m β x fun x => x_1 x 0).2) * entropy fun x => pr x (cav m β 0 fun x => x_1 x 0)) ≤ 4 * ε + 16 * η
  simp only [bp] at h5 ⊢
  --> h5 : ∀ (a : Fin 4), (ex (joint m (starC β) ν) fun x => ↑(rigid β M (x a 0)) * ↑(rigid β M (cav m β 0 fun i => x (a.succAbove i) 0)) * …) = …
  --> ⊢ ∑ x, (… - ex (joint m (starC β) ν) fun x_1 => ↑(rigid β M (x_1 x 0)) * ↑(rigid β M (cav m β 0 fun i => x_1 (x.succAbove i) 0)) * …) ≤ 4 * ε + 16 * η
  simp [h4, h5]; /-> ⊢ 4 * (3 * ex (joint m (starC β) ν) fun x => ↑(rigid β M (x 0 0)) * ↑(rigid β M (x 1 0)) * entropy fun x_1 => pr x_1 (cav m β 0 fun x_2 => x x_2 0)) ≤ 4 * ε + 16 * η + 4 * ex (joint m (edgeC β) ν) fun x => ↑(rigid β M (x 0 0)) * ↑(rigid β M (x 1 0)) * entropy fun x_1 => marg β x_1 (x 0 0, x 1 0) -/ linarith

end
end CS.Plant

end

section -- Up.Plant.Main



/-! Section 2 of docs/UPPER.md: a bound on the Parisi functional bounds the contagious set. -/

namespace CS.Plant
open Finset hiding dens
open Problem Real CS.Max Filter Topology Function
open scoped BigOperators
noncomputable section

variable {X ι : Type} [TopologicalSpace X] [Sp X] [Fintype ι] {n K : ℕ} {m β ε τ b : ℝ} {ν : Pr (Ty K)}

theorem mart_zero (x) : mart m β 0 x = marg β true (x 0 0, x 1 0) := by
  exs [mart, post, tpost, ex_tilt, ex_pi_two, exp_neg]
  --> ⊢ (ex (x 0 0) fun a => ex (x 1 0) fun b => rexp (tval m (edgeC β) 0 ![a, b]) * ind true ((Ty.spin ∘ ![a, b]) 1)) * (rexp (lse (Pr.pi fun x_1 => x x_1 0) (tval m (edgeC β) 0)))⁻¹ = marg β true (x 0 0, x 1 0)
  rw [← mval, exp_ze]
  --> ⊢ … * (ze β (x 0 0, x 1 0))⁻¹ = marg β true (x 0 0, x 1 0)
  simp [ex_msg, ind, marg, lik, tval, edgeC]; /-> ⊢ pr true (x 1 0) * (pr true (x 0 0) + pr false (x 0 0) * rexp (-β)) * (ze β (x 0 0, x 1 0))⁻¹ = pr true (x 1 0) * (pr true (x 0 0) + rexp (-β) * pr false (x 0 0)) / ze β (x 0 0, x 1 0) -/ ring

omit [Fintype ι] in
theorem linked_of_dense {G : RegularGraph n} {q : ι → Fin n → Msg} (o) (h : ∀ i σ, Nice G τ fun v => pr σ (q i v))
    (k : ∀ U, ∀ x ∈ Set.uIcc (∑ v ∈ U, pr true (q o v)) (#U / 2), ∃ i, |∑ v ∈ U, pr true (q i v) - x| ≤ τ * n) :
    (Linked G τ fun v => pr true (q o v)) ∧ Linked G τ fun v => 1 - pr true (q o v) := by
  have h' (i) := h i (!true)
  --> h' : ∀ (i : ι), Nice G τ fun v => pr (!true) (q i v)
  simp only [pr_not] at h'
  --> h' : ∀ (i : ι), Nice G τ fun v => 1 - pr true (q i v)
  refine ⟨⟨h .., fun U x hx => (k U x hx).elim fun i k => ⟨_, h i true, k⟩⟩, h' o, fun U x hx => ?_⟩
  --> U : Finset (Fin n);  x : ℝ;  hx : x ∈ Set.uIcc (∑ v ∈ U, (fun v => 1 - pr true (q o v)) v) (↑(#U) / 2)
  --> ⊢ ∃ q, Nice G τ q ∧ |∑ v ∈ U, q v - x| ≤ τ * ↑n
  obtain ⟨i, k⟩ := k U (#U - x) (by simp [Set.mem_uIcc] at hx; clear * - hx; /-> hx : ↑(#U) ≤ x + ∑ x ∈ U, pr true (q o x) ∧ x ≤ ↑(#U) / 2 ∨ ↑(#U) / 2 ≤ x ∧ x ≤ ↑(#U) - ∑ x ∈ U, pr true (q o x)  ⊢ ↑(#U) - x ∈ Set.uIcc (∑ v ∈ U, pr true (q o v)) (↑(#U) / 2) -/ grind [Set.mem_uIcc])
  --> i : ι;  k : |∑ v ∈ U, pr true (q i v) - (↑(#U) - x)| ≤ τ * ↑n
  exact ⟨_, h' i, by simpa [abs_sub_comm, sub_right_comm] using k⟩

theorem planted (h1 : Max.Statement) (h2 : Transfer) (hb : Bounded b) (hτ : 0 < τ) (hε : 0 < ε) : Planted τ (b + ε) := by
  obtain ⟨M, hM, ht⟩ := ex_tie (η := τ ^ 3 / 50) (by positivity)
  --> M : ℝ;  hM : M > 0
  --> ht : ∀ {m β ε : ℝ} {K : ℕ} {ν : Pr (Ty K)}, 0 < β → Solution m β ε ν → (ex (joint m (starC β) ν) fun x => tie m β M fun x_1 => x x_1 0) ≤ 4 * ε + 16 * (τ ^ 3 / 50)
  obtain ⟨β, hβ, β1, D, cD, D0, D1, hD⟩ := ((eventually_gt_atTop 0).and
    (((tendsto_id.atTop_mul_const hε).eventually_gt_atTop 8).and (exists_nice M hτ hM))).exists
  --> β : ℝ;  hβ : 0 < β;  β1 : 8 < id β * ε;  D : Msg × Msg → Msg × Msg → ↑unitInterval
  --> cD : Continuous fun p => D p.1 p.2;  D0 : ∀ (x : Msg × Msg), D x x = 0
  --> D1 : ∀ (x y : Msg × Msg), marg β true y - marg β true x ≤ ↑(D x y)
  --> hD : ∀ (m : ℝ) (n : ℕ) (G : RegularGraph n) (L : Fin n → Fin 4 → Msg) (σ : Bool), ∑ v, (tie m β M (L v) / τ ^ 2 + ∑ a, ↑(D (bp m β (rev a) (L (neighbour G v a))) (bp m β a (L v)).swap)) ≤ τ * ↑n → Nice G τ fun v => pr σ (cav m β 0 (L v))
  obtain ⟨N, hN⟩ := exists_lt_nsmul (a := (τ / 3) ^ 2) (by positivity) 1
  --> N : ℕ;  hN : 1 < N • (τ / 3) ^ 2
  rw [nsmul_eq_mul] at hN
  --> hN : 1 < ↑N * (τ / 3) ^ 2
  let A : ℝ := Fintype.card (Option (Fin (N + 1) × Fin N))
  have A0 : 0 < A := by positivity
  obtain ⟨γ, γ0, hγ⟩ := exists_survey (B := A * (2 * β)) (ε := ε / 2 / A / (8 / τ + 1)) (by positivity) (by positivity)
  --> γ : ↑unitInterval;  γ0 : 0 < ↑γ
  obtain ⟨θ, θ0, hj, θ1⟩ := ((small_jumps hβ (b := (τ / 3) ^ 2) (by positivity) fun s => ind_mem true (s 1)).and
    (eventually_le_nhds (b := min (min γ.1 (γ / A)) (min 1 (τ ^ 3 / 50))) (by positivity))).exists_gt
  --> θ : ℝ;  θ0 : 0 < θ
  --> hj : ∀ (m : ℝ) (K : ℕ) (ν : Pr (Ty K)), Solution m β θ ν → ∀ k < K, overlap m (edgeC β) ν (fun s => ind true (s 1)) k - overlap m (edgeC β) ν (fun s => ind true (s 1)) (k + 1) < (τ / 3) ^ 2
  --> θ1 : θ ≤ min (min (↑γ) (↑γ / A)) (min 1 (τ ^ 3 / 50))
  simp only [le_min_iff, le_div_iff₀' A0] at θ1
  --> θ1 : (θ ≤ ↑γ ∧ A * θ ≤ ↑γ) ∧ θ ≤ 1 ∧ θ ≤ τ ^ 3 / 50
  obtain ⟨m, K, ν, H⟩ := h1 β hβ θ θ0
  --> m : ℝ;  K : ℕ;  ν : Pr (Ty K);  H : Solution m β θ ν
  obtain ⟨C, r, hr, hd⟩ := exists_dense H hβ θ1.1.1 (by positivity) hN (hj _ _ _ H)
  --> C : Comb H γ (Fintype.card (Fin (N + 1) × Fin N));  r : Option (Fin (N + 1) × Fin N) → C.M → Hist
  --> hr : ∀ (a : Option (Fin (N + 1) × Fin N)), ∃ l, Hom C.S (hist H) (r a) l
  --> hd : ∀ᶠ (z : (n : ℕ) × (Fin n → Fin 2 → C.M)) in near (C.S.law 2), ∀ (U : Finset (Fin z.fst)), ∀ x ∈ Set.uIcc (∑ v ∈ U, mart m β 0 (r none ∘ z.snd v)) (↑(#U) / 2), ∃ a, |∑ v ∈ U, mart m β 0 (r a ∘ z.snd v) - x| ≤ 3 * (τ / 3) * ↑z.fst
  choose l hr using hr
  --> l : Option (Fin (N + 1) × Fin N) → Hist → Pr C.M
  --> hr : ∀ (a : Option (Fin (N + 1) × Fin N)), Hom C.S (hist H) (r a) (l a)
  have cr (i) := (hr i).cont.1
  --> cr : ∀ (i : Option (Fin (N + 1) × Fin N)), Continuous (r i)
  have k1 := near_le (c := τ ^ 3 / 2) ((ht hβ H).trans_lt (by linarith))
  --> k1 : ∀ᶠ (z : (n : ℕ) × (Fin n → Fin 4 → Hist)) in near (joint m (starC β) ν), (∑ v, tie m β M fun x => z.snd v x 0) ≤ τ ^ 3 / 2 * ↑z.fst
  have k2 := near_le (c := b + ε / 2) (lt_of_mul_lt_mul_left
    ((ex_grad H hβ (h2 b hb β hβ m ⟨H.m_pos, H.m_lt⟩ K ν H.symm)).trans_lt (by rw [id] at β1; linarith)) hβ.le)
  --> k2 : ∀ᶠ (z : (n : ℕ) × (Fin n → Fin 4 → Hist)) in near (joint m (starC β) ν), ∑ v, ∑ a, grad β (bp m β a fun x => z.snd v x 0) ≤ (b + ε / 2) * ↑z.fst
  filter_upwards [hγ _ C.S C.endo (by simpa [A] using C.bound) (le_trans (by simpa [A] using C.sigma) θ1.1.2)
    (fun x y => (∑ i, (D (r i x.1 0, r i x.2 0) (r i y.1 0, r i y.2 0) : ℝ)) / A) _ (by simp [D0])
    (fun x y => (div_le_one A0).2 ((sum_le_card_nsmul _ _ 1 fun _ _ => (D ..).2.2).trans_eq (nsmul_one _))) (by fun_prop)
    ((near_map (C.S.edge_map 0) hd).and (eventually_all.2 fun i => near_map (hr i).law_map (k1.and k2)))]
  clear hγ hd k1 k2 ht hj
  rintro n ⟨L, k1, k2⟩
  --> n : ℕ;  L : RegularGraph n → Fin n → Fin 4 → C.M
  --> k2 : 𝔼 G, C.S.defect (fun x y => (∑ i, ↑(D (r i x.1 0, r i x.2 0) (r i y.1 0, r i y.2 0))) / A) G (L G) ≤ ε / 2 / A / (8 / τ + 1) * ↑n
  --> ⊢ ∃ c, 𝔼 G, c G ≤ (b + ε) * ↑n ∧ ∀ (G : RegularGraph n), c G < 4 * ↑n → ∃ p, Linked G τ p ∧ (Linked G τ fun x => 1 - p x) ∧ energy G p ≤ c G
  let ξ (G i v a) := r i (L G v a) 0
  let d (G i) : ℝ := ∑ v, ∑ a, D (bp m β (rev a) (ξ G i (neighbour G v a))) (bp m β a (ξ G i v)).swap
  have d0 (G i) : 0 ≤ d G i := sum_nonneg fun _ _ => sum_nonneg fun _ _ => (D ..).2.1
  have d1 (G i) := single_le_sum (fun i _ => d0 G i) (mem_univ i)
  --> d1 : ∀ (G : RegularGraph n) (i : Option (Fin (N + 1) × Fin N)), d G i ≤ ∑ x, d G x
  have e (i) := (hr i).out
  --> e : ∀ (i : Option (Fin (N + 1) × Fin N)) (x : Fin 3 → C.M), r i (C.S.out x) = (hist H).out fun i_1 => r i (x i_1)
  refine ⟨fun G => (8 / τ + 1) * ∑ i, d G i + ∑ v, ∑ a, grad β (bp m β a (ξ G none v)), ?_, fun G hG => ?_⟩
  --> ⊢ 𝔼 G, (fun G => (8 / τ + 1) * ∑ i, d G i + ∑ v, ∑ a, grad β (bp m β a (ξ G none v))) G ≤ (b + ε) * ↑n
  · simp only [Sys.defect, Sys.edge, Prod.swap, e, ← sum_div, ← expect_div, sum_comm (α := Option _)] at k2
    --> k2 : (𝔼 i, ∑ y, ∑ x, ∑ x_1, ↑(D (r y (L i (neighbour i x x_1) (rev x_1)) 0, (hist H).out (fun i_1 => r y (L i (neighbour i x x_1) ((rev x_1).succAbove i_1))) 0) ((hist H).out (fun i_1 => r y (L i x (x_1.succAbove i_1))) 0, r y (L i x x_1) 0))) / A ≤ ε / 2 / A / (8 / τ + 1) * ↑n
    replace k2 : 𝔼 G, ∑ i, d G i ≤ _ := (div_le_iff₀ A0).1 k2
    --> k2 : 𝔼 G, ∑ i, d G i ≤ ε / 2 / A / (8 / τ + 1) * ↑n * A
    refine (mean_le_add fun G => add_le_add le_rfl ((k1 G).2 none).2).trans ?_
    --> ⊢ 𝔼 x, (8 / τ + 1) * ∑ i, d x i + (b + ε / 2) * ↑n ≤ (b + ε) * ↑n
    grw [← mul_expect, k2]
    --> ⊢ (8 / τ + 1) * (ε / 2 / A / (8 / τ + 1) * ↑n * A) + (b + ε / 2) * ↑n ≤ (b + ε) * ↑n
    exact le_of_eq (by field)
  --> G : RegularGraph n
  --> hG : (fun G => (8 / τ + 1) * ∑ i, d G i + ∑ v, ∑ a, grad β (bp m β a (ξ G none v))) G < 4 * ↑n
  --> ⊢ ∃ p, Linked G τ p ∧ (Linked G τ fun x => 1 - p x) ∧ energy G p ≤ (fun G => (8 / τ + 1) * ∑ i, d G i + ∑ v, ∑ a, grad β (bp m β a (ξ G none v))) G
  have k3 : 8 / τ * ∑ i, d G i ≤ 4 * n := by
    linarith [d0 G none, d1 G none, show 0 ≤ ∑ v, ∑ a, grad β (bp m β a (ξ G none v)) by unfold grad; /-> ⊢ 0 ≤ ∑ v, ∑ a, max (marg β true (bp m β a (ξ G none v)) - marg β true (bp m β a (ξ G none v)).swap) 0 -/ positivity]
  rw [div_mul_eq_mul_div, div_le_iff₀ hτ] at k3
  --> k3 : 8 * ∑ i, d G i ≤ 4 * ↑n * τ
  refine ⟨_, and_assoc.1 ⟨linked_of_dense (q := fun i v => cav m β 0 (ξ G i v)) none (fun i σ => hD _ _ _ _ _ ?_) ?_, ?_⟩⟩
  --> i : Option (Fin (N + 1) × Fin N);  σ : Bool
  --> ⊢ ∑ v, (tie m β M (ξ G i v) / τ ^ 2 + ∑ a, ↑(D (bp m β (rev a) (ξ G i (neighbour G v a))) (bp m β a (ξ G i v)).swap)) ≤ τ * ↑n
  · grw [sum_add_distrib, ← sum_div, ((k1 G).2 i).1, show τ ^ 3 / 2 * n / τ ^ 2 = τ * n / 2 by field]
    --> ⊢ τ * ↑n / 2 + ∑ x, ∑ a, ↑(D (bp m β (rev a) (ξ G i (neighbour G x a))) (bp m β a (ξ G i x)).swap) ≤ τ * ↑n
    linarith [d1 G i]
  --> ⊢ ∀ (U : Finset (Fin n)), ∀ x ∈ Set.uIcc (∑ v ∈ U, pr true (cav m β 0 (ξ G none v))) (↑(#U) / 2), ∃ i, |∑ v ∈ U, pr true (cav m β 0 (ξ G i v)) - x| ≤ τ * ↑n
  · simp only [← marg_bp m β true 0]
    --> ⊢ ∀ (U : Finset (Fin n)), ∀ x ∈ Set.uIcc (∑ x ∈ U, marg β true (bp m β 0 (ξ G none x))) (↑(#U) / 2), ∃ i, |∑ x ∈ U, marg β true (bp m β 0 (ξ G i x)) - x| ≤ τ * ↑n
    have := (k1 G).1
    --> this : ∀ (U : Finset (Fin n)), ∀ x ∈ Set.uIcc (∑ v ∈ U, mart m β 0 (r none ∘ ![(C.S.edge 0 (L G v)).1, (C.S.edge 0 (L G v)).2])) (↑(#U) / 2), ∃ a, |∑ v ∈ U, mart m β 0 (r a ∘ ![(C.S.edge 0 (L G v)).1, (C.S.edge 0 (L G v)).2]) - x| ≤ 3 * (τ / 3) * ↑n
    simp only [mart_zero, comp, Matrix.cons_val, Sys.edge, e, mul_div_cancel₀ τ three_ne_zero] at this
    --> this : ∀ (U : Finset (Fin n)), ∀ x ∈ Set.uIcc (∑ v ∈ U, marg β true (r none (L G v 0) 0, (hist H).out (fun i => r none (L G v (Fin.succAbove 0 i))) 0)) (↑(#U) / 2), ∃ a, |∑ v ∈ U, marg β true (r a (L G v 0) 0, (hist H).out (fun i => r a (L G v (Fin.succAbove 0 i))) 0) - x| ≤ τ * ↑n
    exact this
  --> ⊢ (energy G fun v => pr true (cav m β 0 (ξ G none v))) ≤ …
  dsimp only
  --> ⊢ (energy G fun v => pr true (cav m β 0 (ξ G none v))) ≤ (8 / τ + 1) * ∑ i, d G i + ∑ v, ∑ a, grad β (bp m β a (ξ G none v))
  grw [← d1 G none, ← le_mul_of_one_le_left (d0 ..) (le_add_of_nonneg_left (by positivity))]
  --> ⊢ (energy G fun v => pr true (cav m β 0 (ξ G none v))) ≤ d G none + ∑ v, ∑ a, grad β (bp m β a (ξ G none v))
  simp only [energy, d, ← sum_add_distrib]
  --> ⊢ ∑ x, ∑ x_1, max (pr true (cav m β 0 (ξ G none x)) - pr true (cav m β 0 (ξ G none (neighbour G x x_1)))) 0 ≤ ∑ x, ∑ x_1, (↑(D (bp m β (rev x_1) (ξ G none (neighbour G x x_1))) (bp m β x_1 (ξ G none x)).swap) + grad β (bp m β x_1 (ξ G none x)))
  gcongr with v _ a
  --> v : Fin n;  a✝¹ : v ∈ univ;  a : Fin 4;  a✝ : a ∈ univ
  --> ⊢ max (pr true (cav m β 0 (ξ G none v)) - pr true (cav m β 0 (ξ G none (neighbour G v a)))) 0 ≤ ↑(D (bp m β (rev a) (ξ G none (neighbour G v a))) (bp m β a (ξ G none v)).swap) + grad β (bp m β a (ξ G none v))
  have := D1 (bp m β (rev a) (ξ G none (neighbour G v a))) (bp m β a (ξ G none v)).swap
  --> this : marg β true (bp m β a (ξ G none v)).swap - marg β true (bp m β (rev a) (ξ G none (neighbour G v a))) ≤ ↑(D (bp m β (rev a) (ξ G none (neighbour G v a))) (bp m β a (ξ G none v)).swap)
  rw [marg_bp] at this
  --> this : … - pr true (cav m β 0 (ξ G none (neighbour G v a))) ≤ …
  exact max_le (by grw [grad, ← le_max_left, marg_bp]; linarith) (add_nonneg (D ..).2.1 (le_max_right ..))

theorem upper_of_bounded (h1 : Max.Statement) (h2 : Transfer) (hb : Bounded b) : Upper (b / 4) :=
  upper_of_planted fun _ hτ _ => planted h1 h2 hb hτ

end
end CS.Plant

end

section -- Up.Max.Gram


/-! Positive semidefinite and Lorentzian kernels on compact spaces. -/

set_option maxHeartbeats 200000

namespace CS.Max
open Real Finset Function
open Matrix (vecCons)
noncomputable section

open Trial (PSD Lorentzian bil)

section Abstract
variable {α γ : Type*} {P Q : α → α → ℝ}

theorem psd_of_eq (h : PSD P) (e : ∀ a b, Q a b = P a b) : PSD Q := funext₂ e ▸ h

theorem psd_comap (h : PSD P) (φ : γ → α) : PSD fun a b => P (φ a) (φ b) := by
  simpa [bil] using h.comp fun a => .single (φ a) 1

def dif (P : α → α → ℝ) (a a' b b' : α) : ℝ := P a b - P a b' - P a' b + P a' b'

theorem psd_dif (h : PSD P) (φ ψ : γ → α) : PSD fun a b => dif P (φ a) (ψ a) (φ b) (ψ b) :=
  psd_of_eq (h.comp fun a => .single (φ a) 1 - .single (ψ a) 1) fun _ _ => by simp [bil, dif]; /-> ⊢ P (φ x✝¹) (φ x✝) - P (φ x✝¹) (ψ x✝) - P (ψ x✝¹) (φ x✝) + P (ψ x✝¹) (ψ x✝) = P (φ x✝¹) (φ x✝) - P (ψ x✝¹) (φ x✝) - (P (φ x✝¹) (ψ x✝) - P (ψ x✝¹) (ψ x✝)) -/ ring

theorem psd_smul (h : PSD P) {c : ℝ} (hc : 0 ≤ c) : PSD fun a b => c * P a b :=
  ⟨fun _ _ => by rw [h.1], fun x => by simpa [bil] using mul_nonneg hc (h.2 x)⟩

theorem psd_diag (h : PSD P) (a) : 0 ≤ P a a := by simpa [bil] using h.2 (.single a 1)

theorem psd_sq_le (h : PSD P) (a b) : P a b ^ 2 ≤ P a a * P b b := by simpa [bil] using h.cauchy (.single a 1) (.single b 1)

theorem psd_null (h : PSD P) {a} (e : P a a ≤ 0) (b) : P a b = 0 := by
  simpa [e.antisymm (psd_diag h a)] using psd_sq_le h a b

theorem psd_series (h : PSD P) {c : ℕ → ℝ} {d : ℕ → ℕ} (e : ∀ a b, HasSum (fun n => P a b ^ d n / c n) (Q a b))
    (hc : ∀ n, 0 ≤ c n) : PSD Q := by
  refine ⟨fun a b => (e a b).unique (h.1 a b ▸ e b a), fun x => ?_⟩
  --> x : α →₀ ℝ  ⊢ 0 ≤ bil Q x x
  refine HasSum.nonneg (g := fun n => bil (fun a b => P a b ^ d n / c n) x x) (fun n => ?_)
    (hasSum_sum fun a _ => (hasSum_sum fun b _ => (e a b).mul_left (x b)).mul_left (x a))
  --> n : ℕ  ⊢ 0 ≤ bil (fun a b => P a b ^ d n / c n) x x
  simpa [bil] using div_nonneg ((h.pow (d n)).2 x) (hc n)

theorem psd_exp (h : PSD P) : PSD fun a b => exp (P a b) :=
  psd_series h (d := id) (fun a b => exp_eq_exp_ℝ ▸ NormedSpace.expSeries_div_hasSum_exp (P a b)) fun _ => by positivity

def psi (u : ℝ) : ℝ := exp u * u - exp u + 1

@[fun_prop] theorem continuous_psi : Continuous psi := by unfold psi; /-> ⊢ Continuous fun u => rexp u * u - rexp u + 1 -/ fun_prop

abbrev Lor (g : α → α → ℝ) := Lorentzian fun a b => exp (g a b)

variable {g : α → α → ℝ} (h : Lor g)
include h

theorem Lor.comm (a b) : g a b = g b a := by
  obtain ⟨f, -, h⟩ := h.2
  --> f : α → ℝ;  h : PSD fun a b => f a * f b - rexp (g a b)
  exact exp_injective (by linarith [h.1 a b])

theorem Lor.comap (φ : γ → α) : Lor fun a b => g (φ a) (φ b) := by
  obtain ⟨f, hf, h⟩ := h.2
  --> f : α → ℝ;  hf : ∀ (a : α), 0 < f a;  h : PSD fun a b => f a * f b - rexp (g a b)
  exact ⟨fun _ _ => exp_pos _, _, fun a => hf (φ a), psd_comap h φ⟩

theorem Lor.mul {m : ℝ} (h0 : 0 ≤ m) (h1 : m ≤ 1) : Lor fun a b => m * g a b := by
  simpa only [Lor, mul_comm m, exp_mul] using h.rpow h0 h1

theorem Lor.psd (c) : PSD fun a b => exp (g a c) * exp (g b c) - exp (g a b) * exp (g c c) :=
  ⟨fun a b => by rw [h.comm a b, mul_comm], fun x => by
    --> ⊢ 0 ≤ bil (fun a b => rexp (g a c) * rexp (g b c) - rexp (g a b) * rexp (g c c)) x x
    simpa [bil, sq] using h.cauchy x (ν := .single c 1) (by simp [bil, exp_pos])⟩

theorem Lor.psd_log (c) : (PSD fun a b => -dif g a c b c) ∧ PSD fun a b => psi (dif g a c b c) := by
  have h1 : PSD fun a b => 1 - exp (dif g a c b c) :=
    psd_of_eq ((Trial.psd_rank_one fun a => (exp (g a c))⁻¹).mul (h.psd c)) fun a b => by
      --> a b : α
      --> ⊢ 1 - rexp (dif g a c b c) = (rexp (g a c))⁻¹ * (rexp (g b c))⁻¹ * (rexp (g a c) * rexp (g b c) - rexp (g a b) * rexp (g c c))
      simp only [dif, exp_add, exp_sub, h.comm c]; /-> ⊢ 1 - rexp (g a b) / rexp (g a c) / rexp (g b c) * rexp (g c c) = … -/ field
  have h2 (a b) := Trial.hasSum_neg (x := dif g a c b c) (by
    --> a b : α  ⊢ |1 - rexp (dif g a c b c)| < 1
    rw [← sq_lt_one_iff_abs_lt_one]
    --> ⊢ (1 - rexp (dif g a c b c)) ^ 2 < 1
    exact (psd_sq_le h1 a b).trans_lt (mul_lt_one_of_nonneg_of_lt_one_left (psd_diag h1 a) (by simp [exp_pos]) (by simp [exp_nonneg])))
  --> h2 : ∀ (a b : α), HasSum (fun n => (1 - rexp (dif g a c b c)) ^ (n + 1) / (↑n + 1)) (-dif g a c b c)
  refine ⟨psd_series h1 h2 fun _ => by positivity,
    psd_series h1 (d := (· + 2)) (c := fun n => (n + 1) * (n + 2)) (fun a b => ?_) fun _ => by positivity⟩
  --> a b : α
  --> ⊢ HasSum (fun n => (1 - rexp (dif g a c b c)) ^ (n + 2) / ((↑n + 1) * (↑n + 2))) (psi (dif g a c b c))
  convert! ((h2 a b).mul_left (1 - exp (dif g a c b c))).sub ((hasSum_nat_add_iff' 1).2 (h2 a b)) using 1
  --> ⊢ … = fun b_1 => (1 - rexp (dif g a c b c)) * ((1 - rexp (dif g a c b c)) ^ (b_1 + 1) / (↑b_1 + 1)) - (1 - rexp (dif g a c b c)) ^ (b_1 + 1 + 1) / (↑(b_1 + 1) + 1)
  · ext; push_cast; generalize 1 - exp _ = t; /-> x✝ : ℕ;  t : ℝ  ⊢ t ^ (x✝ + 2) / ((↑x✝ + 1) * (↑x✝ + 2)) = t * (t ^ (x✝ + 1) / (↑x✝ + 1)) - t ^ (x✝ + 1 + 1) / (↑x✝ + 1 + 1) -/ field
  --> ⊢ psi (dif g a c b c) = (1 - rexp (dif g a c b c)) * -dif g a c b c - (-dif g a c b c - ∑ i ∈ range 1, (1 - rexp (dif g a c b c)) ^ (i + 1) / (↑i + 1))
  · simp [psi]; /-> ⊢ rexp (dif g a c b c) * dif g a c b c - rexp (dif g a c b c) + 1 = -((1 - rexp (dif g a c b c)) * dif g a c b c) - (-dif g a c b c - (1 - rexp (dif g a c b c))) -/ ring

theorem Lor.psd_exp {s : ℝ} (hs : s ≤ 0) [Nonempty α] : PSD fun a b => exp (s * g a b) := by
  obtain ⟨c⟩ := ‹Nonempty α›
  --> c : α
  refine psd_of_eq ((Trial.psd_rank_one fun a => exp (s * (g a c - g c c / 2))).mul
    (Max.psd_exp (psd_smul (h.psd_log c).1 (neg_nonneg.2 hs)))) fun a b => ?_
  --> a b : α
  --> ⊢ rexp (s * g a b) = rexp (s * (g a c - g c c / 2)) * rexp (s * (g b c - g c c / 2)) * rexp (-s * -dif g a c b c)
  simp only [← exp_add, exp_eq_exp, dif, h.comm c]; /-> ⊢ s * g a b = s * (g a c - g c c / 2) + s * (g b c - g c c / 2) + -s * -(g a b - g a c - g b c + g c c) -/ ring

end Abstract

variable {A X Y : Type} [TopologicalSpace A] [TopologicalSpace X] [TopologicalSpace Y] [Sp A] [Sp X] [Sp Y] {P g : X → X → ℝ}

theorem psd_ex (h : PSD P) (μ : Pr X) (hP : Continuous fun p : X × X => P p.1 p.2 := by fun_prop) :
    0 ≤ ex μ fun a => ex μ fun b => P a b := by
  set E := ex μ fun a => ex μ fun b => P a b
  --> ⊢ 0 ≤ E
  have key (n : ℕ) (x : X →₀ ℝ) : 0 ≤ bil P x x + 2 * n * (ex μ fun b => bil P x (.single b 1)) +
      n * ((ex μ fun a => P a a) + (n - 1) * E) := by
    induction n generalizing x with
    --> ⊢ 0 ≤ (bil P x x + 2 * ↑0 * ex μ fun b => bil P x fun₀ | b => 1) + ↑0 * ((ex μ fun a => P a a) + (↑0 - 1) * E)
    | zero => simpa using h.2 x
    | succ n ih =>
      --> ih : ∀ (x : X →₀ ℝ), 0 ≤ (bil P x x + 2 * ↑n * ex μ fun b => bil P x fun₀ | b => 1) + ↑n * ((ex μ fun a => P a a) + (↑n - 1) * E)
      --> ⊢ 0 ≤ (bil P x x + 2 * ↑(n + 1) * ex μ fun b => bil P x fun₀ | b => 1) + ↑(n + 1) * ((ex μ fun a => P a a) + (↑(n + 1) - 1) * E)
      have : Continuous fun b => bil P x (.single b 1) := by simp only [bil, Trial.single_avg, Trial.avg_eq_sum x]; /-> ⊢ Continuous fun b => ∑ a ∈ x.support, x a * (1 * P a b) -/ fun_prop
      have ih (a) := ih ((1 : ℝ) • x + (1 : ℝ) • .single a 1)
      --> ih : ∀ (a : X), 0 ≤ (bil P (1 • x + 1 • fun₀ | a => 1) (1 • x + 1 • fun₀ | a => 1) + 2 * ↑n * ex μ fun b => bil P (1 • x + 1 • fun₀ | a => 1) fun₀ | b => 1) + …
      have e (a b) : bil P ((1 : ℝ) • x + (1 : ℝ) • .single a 1) (.single b 1) = bil P x (.single b 1) + P a b ∧
        bil P (.single a 1) (.single b 1) = P a b := by simp [bil]
      simp only [Trial.bil_expand h.1, e, ex_add] at ih
      --> ih : ∀ (a : X), 0 ≤ (1 ^ 2 * bil P x x + 2 * 1 * 1 * bil P x fun₀ | a => 1) + 1 ^ 2 * P a a + 2 * ↑n * ((ex μ fun x_1 => bil P x fun₀ | x_1 => 1) + ex μ (P a)) + …
      have ih := le_ex μ ih
      --> ih : 0 ≤ ex μ fun x_1 => (1 ^ 2 * bil P x x + 2 * 1 * 1 * bil P x fun₀ | x_1 => 1) + 1 ^ 2 * P x_1 x_1 + 2 * ↑n * ((ex μ fun x_2 => bil P x fun₀ | x_2 => 1) + ex μ (P x_1)) + …
      lin [] at ih; push_cast; /-> ih : 0 ≤ ((1 ^ 2 * bil P x x + 2 * 1 * 1 * ex μ fun x_1 => bil P x fun₀ | x_1 => 1) + 1 ^ 2 * ex μ fun a => P a a) + 2 * ↑n * ((ex μ fun x_1 => bil P x fun₀ | x_1 => 1) + ex μ fun x => ex μ (P x)) + …  ⊢ 0 ≤ (bil P x x + 2 * (↑n + 1) * ex μ fun b => bil P x fun₀ | b => 1) + (↑n + 1) * ((ex μ fun a => P a a) + (↑n + 1 - 1) * E) -/ linarith
  by_contra! hE
  --> hE : E < 0  ⊢ False
  obtain ⟨n, hn⟩ := exists_lt_nsmul (neg_pos.2 hE) (ex μ fun a => P a a)
  --> n : ℕ;  hn : (ex μ fun a => P a a) < n • -E
  have := key (n + 1) 0
  --> this : 0 ≤ (bil P 0 0 + 2 * ↑(n + 1) * ex μ fun b => bil P 0 fun₀ | b => 1) + ↑(n + 1) * ((ex μ fun a => P a a) + (↑(n + 1) - 1) * E)
  simp [bil, n.cast_add_one_pos] at this hn; /-> this : 0 ≤ (ex μ fun a => P a a) + ↑n * E;  hn : (ex μ fun a => P a a) < -(↑n * E) -/ linarith

theorem psd_pr (h : PSD P) (hP : Continuous fun p : X × X => P p.1 p.2 := by fun_prop) :
    PSD fun μ ν : Pr X => ex μ fun a => ex ν fun b => P a b := by
  refine ⟨fun μ ν => by crw [ex_comm]; simp only [h.1], fun x => ?_⟩
  --> x : Pr X →₀ ℝ  ⊢ 0 ≤ bil (fun μ ν => ex μ fun a => ex ν fun b => P a b) x x
  have h := h.comp (Trial.atoms fun i : x.support => x i)
  --> h : PSD fun a b => bil P (Trial.atoms (fun i => x ↑i) a) (Trial.atoms (fun i => x ↑i) b)
  simp only [bil, Trial.atoms_avg] at h
  --> h : PSD fun a b => ∑ i, x ↑i * ∑ i_1, x ↑i_1 * P (a i) (b i_1)
  refine (psd_ex h (.pi Subtype.val)).trans_eq ?_
  --> ⊢ (ex (Pr.pi Subtype.val) fun a => ex (Pr.pi Subtype.val) fun b => ∑ i, x ↑i * ∑ i_1, x ↑i_1 * P (a i) (b i_1)) = …
  simp only [bil, Trial.avg_eq_sum, ← sum_coe_sort x.support]
  --> ⊢ … = ∑ i, x ↑i * ∑ i_1, x ↑i_1 * ex ↑i fun a => ex ↑i_1 fun b => P a b
  have e (i : x.support) (a) := ex_pi_eval Subtype.val i (P a)
  --> e : ∀ (i : ↥x.support) (a : X), (ex (Pr.pi Subtype.val) fun x => P a (x i)) = ex (↑i) (P a)
  have e' (i j : x.support) := ex_pi_eval Subtype.val i fun a => ex j.1 (P a)
  --> e' : ∀ (i j : ↥x.support), (ex (Pr.pi Subtype.val) fun x_1 => ex (↑j) (P (x_1 i))) = ex ↑i fun a => ex (↑j) (P a)
  lin [e, e']

theorem ex_swap (μ : Pr X) (ν : Pr Y) (f : X → Y → ℝ) (hf : Continuous fun p : X × Y => f p.1 p.2) :
    (ex μ fun x => ex ν fun y => f x y) = ex ν fun y => ex μ fun x => f x y := ex_comm μ ν

theorem Lor.pr (h : Lor g) (hg : Continuous fun p : X × X => g p.1 p.2 := by fun_prop) :
    Lor fun μ ν : Pr X => lse μ fun a => lse ν fun b => g a b := by
  obtain ⟨c⟩ : Nonempty X := inferInstance
  refine ⟨fun _ _ => exp_pos _, fun μ => exp (lse μ (g · c)) * exp (-g c c / 2), fun _ => by positivity,
    psd_of_eq (psd_smul (psd_pr (h.psd c)) (exp_nonneg (-g c c))) fun μ ν => ?_⟩
  --> μ ν : Pr X
  --> ⊢ (fun μ => rexp (lse μ fun x => g x c) * rexp (-g c c / 2)) μ * (fun μ => rexp (lse μ fun x => g x c) * rexp (-g c c / 2)) ν - rexp ((fun μ ν => lse μ fun a => lse ν fun b => g a b) μ ν) = rexp (-g c c) * ex μ fun a => ex ν fun b => rexp (g a c) * rexp (g b c) - rexp (g a b) * rexp (g c c)
  rw [mul_mul_mul_comm, ← exp_add (_ / 2), add_halves, exp_neg]
  --> ⊢ rexp (lse μ fun x => g x c) * rexp (lse ν fun x => g x c) * (rexp (g c c))⁻¹ - … = (rexp (g c c))⁻¹ * …
  csimp [exp_lse]; lin []; /-> ⊢ (((ex μ fun x => rexp (g x c)) * ex ν fun x => rexp (g x c)) * (rexp (g c c))⁻¹ - ex μ fun x => ex ν fun x_1 => rexp (g x x_1)) = (rexp (g c c))⁻¹ * (((ex μ fun x => rexp (g x c)) * ex ν fun x => rexp (g x c)) - (ex μ fun x => ex ν fun x_1 => rexp (g x x_1)) * rexp (g c c)) -/ field

/-- Twice the variance. -/
def var2 (μ : Pr X) (f : X → ℝ) : ℝ := ex μ fun a => ex μ fun b => (f a - f b) ^ 2

def dd (μ ν : Pr X) (g : X → X → ℝ) : ℝ := ex μ fun a => ex μ fun a' => ex ν fun b => ex ν fun b' => dif g a a' b b' ^ 2

/-- Cauchy-Schwarz for a tensor product. -/
theorem Lor.swap_le (h : Lor g) {c : X} {y : ℝ} (hc : ∀ a, g a c = g c c) (hy : ∀ a b, |g a b| ≤ y) (r : Pr A) (ξ κ : A → Pr X)
    (hg : Continuous fun p : X × X => g p.1 p.2 := by fun_prop) (hξ : Continuous ξ := by fun_prop)
    (hκ : Continuous κ := by fun_prop) :
    (ex r fun u => ex r fun v => (ex (κ v) fun t => var2 (ξ u) (g · t)) * ex (κ u) fun t => var2 (ξ v) (g · t)) ≤
      (2 * y) ^ 2 * ex r fun u => ex r fun v => dd (ξ u) (ξ v) g := by
  have h1 : PSD fun p q : X × X => dif g p.1 p.2 q.1 q.2 ^ 2 :=
    psd_of_eq ((psd_dif (h.psd_log c).1 Prod.fst Prod.snd).pow 2) fun _ _ => by unfold dif; /-> x✝¹ x✝ : X × X  ⊢ (g x✝¹.1 x✝.1 - g x✝¹.1 x✝.2 - g x✝¹.2 x✝.1 + g x✝¹.2 x✝.2) ^ 2 = ((fun a b => -(g a b - g a c - g c b + g c c)) x✝¹.1 x✝.1 - (fun a b => -(g a b - g a c - g c b + g c c)) x✝¹.1 x✝.2 - (fun a b => -(g a b - g a c - g c b + g c c)) x✝¹.2 x✝.1 + (fun a b => -(g a b - g a c - g c b + g c c)) x✝¹.2 x✝.2) ^ 2 -/ ring
  have h2 : PSD fun p q : (X × X) × X => (g p.2 q.2 - g c c) ^ 2 * dif g p.1.1 p.1.2 q.1.1 q.1.2 ^ 2 -
      (g p.1.1 q.2 - g p.1.2 q.2) ^ 2 * (g q.1.1 p.2 - g q.1.2 p.2) ^ 2 :=
    psd_of_eq (psd_smul (psd_dif ((psd_comap h1 Prod.fst).mul (psd_comap h1 Prod.snd))
      (fun p => (p.1, p.2, c)) fun p => ((p.2, c), p.1)) one_half_pos.le) fun ((a, a'), s) ((b, b'), t) => by
        --> x✝¹ x✝ : (X × X) × X;  a a' s b b' t : X  ⊢ (long)
        simp only [dif, h.comm c b, h.comm c b', h.comm c t, h.comm s b, h.comm s b', hc a, hc a', hc b, hc b', hc s, hc t]; ring
  have h3 (s t) : (g s t - g c c) ^ 2 ≤ (2 * y) ^ 2 := by apply sq_le_sq' <;> grind
  simp only [var2, dd, dif] at h2 ⊢
  --> h2 : PSD fun p q => (g p.2 q.2 - g c c) ^ 2 * (g p.1.1 q.1.1 - g p.1.1 q.1.2 - g p.1.2 q.1.1 + g p.1.2 q.1.2) ^ 2 - …
  --> ⊢ (ex r fun u => ex r fun v => (ex (κ v) fun t => ex (ξ u) fun a => ex (ξ u) fun b => (g a t - g b t) ^ 2) * ex (κ u) fun t => ex (ξ v) fun a => ex (ξ v) fun b => (g a t - g b t) ^ 2) ≤ (2 * y) ^ 2 * ex r fun u => ex r fun v => ex (ξ u) fun a => ex (ξ u) fun a' => ex (ξ v) fun b => ex (ξ v) fun b' => (g a b - g a b' - g a' b + g a' b') ^ 2
  let μ (u) := (κ u).bind fun t => (ξ u).bind fun a => (ξ u).map fun b => ((a, b), t)
  have h4 := psd_ex (psd_comap (psd_pr h2) μ) r
  --> h4 : 0 ≤ ex r fun a => ex r fun b => ex (μ a) fun a => ex (μ b) fun b => (g a.2 b.2 - g c c) ^ 2 * (g a.1.1 b.1.1 - g a.1.1 b.1.2 - g a.1.2 b.1.1 + g a.1.2 b.1.2) ^ 2 - (g a.1.1 b.2 - g a.1.2 b.2) ^ 2 * (g b.1.1 a.2 - g b.1.2 a.2) ^ 2
  have h5 := ex_mono r fun u => ex_mono r fun v => ex_mono (μ u) fun p => ex_mono (μ v) fun q =>
    mul_le_mul_of_nonneg_right (h3 p.2 q.2) (sq_nonneg (g p.1.1 q.1.1 - g p.1.1 q.1.2 - g p.1.2 q.1.1 + g p.1.2 q.1.2))
  --> h5 : (ex r fun u => ex r fun v => ex (μ u) fun p => ex (μ v) fun q => (g p.2 q.2 - g c c) ^ 2 * (g p.1.1 q.1.1 - g p.1.1 q.1.2 - g p.1.2 q.1.1 + g p.1.2 q.1.2) ^ 2) ≤ ex r fun u => ex r fun v => ex (μ u) fun p => ex (μ v) fun q => (2 * y) ^ 2 * (g p.1.1 q.1.1 - g p.1.1 q.1.2 - g p.1.2 q.1.1 + g p.1.2 q.1.2) ^ 2
  lin [sub_nonneg] at h4
  --> h4 : (ex r fun x => ex r fun x_1 => ex (μ x) fun x => ex (μ x_1) fun x_2 => (g x.1.1 x_2.2 - g x.1.2 x_2.2) ^ 2 * (g x_2.1.1 x.2 - g x_2.1.2 x.2) ^ 2) ≤ ex r fun x => ex r fun x_1 => ex (μ x) fun x => ex (μ x_1) fun x_2 => (g x.2 x_2.2 - g c c) ^ 2 * (g x.1.1 x_2.1.1 - g x.1.1 x_2.1.2 - g x.1.2 x_2.1.1 + g x.1.2 x_2.1.2) ^ 2
  replace h4 := h4.trans h5
  --> h4 : … ≤ ex r fun u => ex r fun v => ex (μ u) fun p => ex (μ v) fun q => (2 * y) ^ 2 * (g p.1.1 q.1.1 - g p.1.1 q.1.2 - g p.1.2 q.1.1 + g p.1.2 q.1.2) ^ 2
  exs [μ] at h4; lin [] at h4
  --> h4 : (ex r fun x => ex r fun x_1 => (ex (ξ x) fun x_2 => ex (ξ x) fun x => ex (κ x_1) fun x_3 => (g x_2 x_3 - g x x_3) ^ 2) * ex (κ x) fun x => ex (ξ x_1) fun x_2 => ex (ξ x_1) fun x_3 => (g x_2 x - g x_3 x) ^ 2) ≤ (2 * y) ^ 2 * ex r fun x => ex r fun x_1 => ex (ξ x) fun x_2 => ex (ξ x) fun x => ex (ξ x_1) fun x_3 => ex (ξ x_1) fun x_4 => (g x_2 x_3 - g x_2 x_4 - g x x_3 + g x x_4) ^ 2
  csimp [ex_swap (κ _) (ξ _)] at h4 ⊢; /-> h4 : (ex r fun x => ex r fun x_1 => … * ex (ξ x_1) fun y => ex (ξ x_1) fun y_1 => ex (κ x) fun x => (g y x - g y_1 x) ^ 2) ≤ …  ⊢ (ex r fun u => ex r fun v => (ex (ξ u) fun y => ex (ξ u) fun y_1 => ex (κ v) fun x => (g y x - g y_1 x) ^ 2) * ex (ξ v) fun y => ex (ξ v) fun y_1 => ex (κ u) fun x => (g y x - g y_1 x) ^ 2) ≤ … -/ exact h4

/-- Reveal everything. -/
def full (r : Pr (A × Pr X)) : Pr (A × Pr X) := r.bind fun u => u.2.map fun t => (u.1, .dirac t)

@[fun_prop] theorem continuous_full : Continuous (full (A := A) (X := X)) := by unfold full; /-> ⊢ Continuous fun r => r.bind fun u => u.2.map fun t => (u.1, Pr.dirac t) -/ fun_prop

def xe (a : ℝ) : ℝ := exp a * a

@[fun_prop] theorem continuous_xe : Continuous xe := by unfold xe; /-> ⊢ Continuous fun a => rexp a * a -/ fun_prop

def pairS (W : A → A → ℝ) (g : X → X → ℝ) (r r' : Pr (A × Pr X)) : ℝ :=
  ex r fun u => ex r' fun v => W u.1 v.1 * xe (lse u.2 fun a => lse v.2 fun b => g a b)

/-- `W * Z log Z` is positive semidefinite, up to terms that are linear in one of the arguments. -/
theorem Lor.gram (h : Lor g) {W : A → A → ℝ} (hW : PSD W) (hg : Continuous fun p : X × X => g p.1 p.2 := by fun_prop)
    (cW : Continuous fun p : A × A => W p.1 p.2 := by fun_prop) :
    PSD fun r r' => dif (pairS W g) (full r) r (full r') r' := by
  obtain ⟨c⟩ : Nonempty X := inferInstance
  have h1 := psd_smul (((psd_comap hW Prod.fst).mul (psd_comap ((Trial.psd_rank_one fun μ => exp (lse μ (g · c))).mul
    (h.pr.psd_log (.dirac c)).2) Prod.snd))) (exp_nonneg (-g c c))
  --> h1 : PSD fun a b => rexp (-g c c) * (W a.1 b.1 * (rexp (lse a.2 fun x => g x c) * rexp (lse b.2 fun x => g x c) * psi (dif (fun μ ν => lse μ fun a => lse ν fun b => g a b) a.2 (Pr.dirac c) b.2 (Pr.dirac c))))
  csimp [dif, lse_dirac, h.comm c] at h1
  --> h1 : PSD fun a b => rexp (-g c c) * (W a.1 b.1 * (… * psi ((((lse a.2 fun a => lse b.2 fun b => g a b) - lse a.2 fun x => g x c) - lse b.2 fun x => g x c) + g c c)))
  have h2 := psd_dif (psd_pr h1) (fun u => full (.dirac u)) Pr.dirac
  --> h2 : PSD fun a b => dif (fun μ ν => ex μ fun a => ex ν fun b => rexp (-g c c) * (W a.1 b.1 * (rexp (lse a.2 fun x => g x c) * rexp (lse b.2 fun x => g x c) * psi ((((lse a.2 fun a => lse b.2 fun b => g a b) - lse a.2 fun x => g x c) - lse b.2 fun x => g x c) + g c c)))) (full (Pr.dirac a)) (Pr.dirac a) (full (Pr.dirac b)) (Pr.dirac b)
  have h3 : PSD fun u v => dif (pairS W g) (full (.dirac u)) (.dirac u) (full (.dirac v)) (.dirac v) := by
    refine psd_of_eq h2 fun u v => ?_
    --> u v : A × Pr X
    --> ⊢ … = dif (fun μ ν => ex μ fun a => ex ν fun b => rexp (-g c c) * (W a.1 b.1 * (rexp (lse a.2 fun x => g x c) * rexp (lse b.2 fun x => g x c) * psi ((((lse a.2 fun a => lse b.2 fun b => g a b) - lse a.2 fun x => g x c) - lse b.2 fun x => g x c) + g c c)))) (full (Pr.dirac u)) (Pr.dirac u) (full (Pr.dirac v)) (Pr.dirac v)
    have e (w z a b d : ℝ) : exp (-d) * (w * (exp a * exp b * psi (z - a - b + d))) =
        w * (xe z - exp z * a - exp z * b + exp z * (d - 1) + exp a * exp b / exp d) := by
      simp only [psi, xe, exp_add, exp_sub, exp_neg]; /-> ⊢ (rexp d)⁻¹ * (w * (rexp a * rexp b * (rexp z / rexp a / rexp b * rexp d * (z - a - b + d) - rexp z / rexp a / rexp b * rexp d + 1))) = w * (rexp z * z - rexp z * a - rexp z * b + rexp z * (d - 1) + rexp a * rexp b / rexp d) -/ field
    exs [dif, pairS, full]
    simp only [e]; csimp [lse_dirac, exp_lse]; lin []
    have e := ex_comm u.2 v.2 (f := fun a b => exp (g a b) * g b c)
    --> e : (ex u.2 fun x => ex v.2 fun y => rexp (g x y) * g y c) = ex v.2 fun y => ex u.2 fun x => rexp (g x y) * g y c
    --> ⊢ (long)
    lin [] at e
    --> e : … = ex v.2 fun y => (ex u.2 fun x => rexp (g x y)) * g y c  ⊢ (long)
    crw [ex_swap v.2 u.2, e]; ring
  unfold dif pairS at h3 ⊢
  --> ⊢ PSD fun r r' => (((ex (full r) fun u => ex (full r') fun v => W u.1 v.1 * xe (lse u.2 fun a => lse v.2 fun b => g a b)) - ex (full r) fun u => ex r' fun v => W u.1 v.1 * xe (lse u.2 fun a => lse v.2 fun b => g a b)) - ex r fun u => ex (full r') fun v => W u.1 v.1 * xe (lse u.2 fun a => lse v.2 fun b => g a b)) + ex r fun u => ex r' fun v => W u.1 v.1 * xe (lse u.2 fun a => lse v.2 fun b => g a b)
  refine psd_of_eq (psd_pr h3) fun r r' => ?_
  --> r r' : Pr (A × Pr X)  ⊢ (long)
  exs [full]; lin []
  csimp [ex_swap (X := X) _ r', ex_const_mul]

end
end CS.Max

end

section -- Up.Max.Mi


/-! Estimates for entropy and mutual information, with constants that depend only on `β`. -/

set_option maxHeartbeats 200000

namespace CS.Max
open Real Finset Function
open Matrix (vecCons)
noncomputable section

/-- A bound for all log weights. -/
def lam (β : ℝ) : ℝ := 4 * |β| + 1

theorem one_le_lam (β) : 1 ≤ lam β := by simp [lam]

structure Bd (β : ℝ) (i : ℕ) (a b : ℝ) : Prop where
  le : |a| ≤ exp (lam β) ^ i * b

structure Lg (β : ℝ) (i : ℕ) (a : ℝ) : Prop where
  le : |a| ≤ i * lam β

variable {X Y : Type} [TopologicalSpace X] [TopologicalSpace Y] [Sp X] [Sp Y] {β a b c d s m : ℝ} {i j : ℕ}

namespace Bd

theorem nonneg (h : Bd β i a b) : 0 ≤ b := nonneg_of_mul_nonneg_right ((abs_nonneg _).trans h.1) (by positivity)

theorem of_le (h : |a| ≤ b) : Bd β 0 a b := ⟨by simpa⟩
theorem refl (h : 0 ≤ a) : Bd β 0 a a := of_le (abs_of_nonneg h).le
theorem self (a : ℝ) : Bd β 0 a |a| := of_le le_rfl

theorem of (h : Bd β i a b) (e : c = a := by first | with_reducible rfl | ring1)
    (k : b ≤ d := by first | with_reducible rfl | exact le_of_eq (by ring1)) (l : i ≤ j := by omega) : Bd β j c d := by
  have := h.nonneg
  --> this : 0 ≤ b
  exact ⟨by grw [e, h.1, ← k]; gcongr; /-> ⊢ 1 ≤ rexp (lam β) -/ exact one_le_exp (zero_le_one.trans (one_le_lam β))⟩

theorem mul (h : Bd β i a b) (k : Bd β j c d) : Bd β (i + j) (a * c) (b * d) := by
  have := h.nonneg
  --> this : 0 ≤ b
  exact ⟨by grw [abs_mul, h.1, k.1, pow_add, mul_mul_mul_comm]⟩

theorem sq (h : Bd β i a b) : Bd β (i + i) (a ^ 2) (b ^ 2) := (h.mul h).of
theorem neg (h : Bd β i a b) : Bd β i (-a) b := ⟨by simpa using h.1⟩
theorem abs (h : Bd β i a b) : Bd β i |a| b := ⟨by simpa using h.1⟩

theorem add (h : Bd β i a c) (k : Bd β j b c) : Bd β (max i j + 1) (a + b) c := by
  have := h.nonneg
  --> this : 0 ≤ c
  refine ⟨?_⟩
  --> ⊢ |a + b| ≤ rexp (lam β) ^ (max i j + 1) * c
  grw [abs_add_le, (h.of : Bd β (max i j) a c).1, (k.of : Bd β (max i j) b c).1, ← add_mul, ← mul_two, pow_succ]
  --> ⊢ rexp (lam β) ^ max i j * 2 * c ≤ rexp (lam β) ^ max i j * rexp (lam β) * c
  gcongr; /-> ⊢ 2 ≤ rexp (lam β) -/ linarith [add_one_le_exp (lam β), one_le_lam β]

theorem sub (h : Bd β i a c) (k : Bd β j b c) : Bd β (max i j + 1) (a - b) c := (h.add k.neg).of

theorem trans (h : Bd β i a b) (k : Bd β j b c) : Bd β (i + j) a c := ⟨by grw [h.1, le_of_abs_le k.1, pow_add, mul_assoc]⟩

theorem mul_trans (h : Bd β i a (d * b)) (k : Bd β j b c) (hd : 0 ≤ d := by positivity) : Bd β (i + j) a (d * c) :=
  (h.trans ((refl hd).mul k)).of

theorem ex (μ : Pr X) {f g : X → ℝ} (h : ∀ x, Bd β i (f x) (g x)) (hf : Continuous f := by fun_prop)
    (hg : Continuous g := by fun_prop) : Bd β i (ex μ f) (ex μ g) := ⟨by simpa using abs_ex_le_ex μ fun x => (h x).1⟩

end Bd

theorem psi_eq (a) : psi a = exp a * (exp (-a) - 1 - -a) := by rw [psi, exp_neg]; /-> ⊢ rexp a * a - rexp a + 1 = rexp a * ((rexp a)⁻¹ - 1 - -a) -/ field

theorem psi_nonneg (a) : 0 ≤ psi a := psi_eq a ▸ mul_nonneg (exp_nonneg _) (by linarith [add_one_le_exp (-a)])

namespace Lg

theorem add (h : Lg β i a) (k : Lg β j b) : Lg β (i + j) (a + b) := ⟨by grw [abs_add_le, h.1, k.1]; /-> ⊢ ↑i * lam β + ↑j * lam β ≤ ↑(i + j) * lam β -/ simp [add_mul]⟩
theorem neg (h : Lg β i a) : Lg β i (-a) := ⟨by simpa using h.1⟩
theorem sub (h : Lg β i a) (k : Lg β j b) : Lg β (i + j) (a - b) := h.add k.neg
theorem mul (h : Lg β i a) (hs : |s| ≤ 1) : Lg β i (s * a) := ⟨by grw [abs_mul, hs, one_mul, h.1]⟩

theorem lse (μ : Pr X) {f : X → ℝ} (h : ∀ x, Lg β i (f x)) (hf : Continuous f := by fun_prop) : Lg β i (lse μ f) :=
  ⟨by simpa using abs_lse_sub_le μ (f := f) (g := fun _ => 0) (by simpa using fun x => (h x).1)⟩

theorem taylor (h : Lg β i a) (n : ℕ) : Bd β i (exp a - ∑ k ∈ range n, a ^ k / k.factorial) (|a| ^ n) := by
  refine ⟨?_⟩
  --> ⊢ |rexp a - ∑ k ∈ range n, a ^ k / ↑k.factorial| ≤ rexp (lam β) ^ i * |a| ^ n
  grw [← exp_nat_mul, ← h.1, mul_comm]
  --> ⊢ |rexp a - ∑ k ∈ range n, a ^ k / ↑k.factorial| ≤ |a| ^ n * rexp |a|
  exact_mod_cast Complex.norm_exp_sub_sum_le_norm_mul_exp a n

theorem e0 (h : Lg β i a) : Bd β i (exp a) 1 := by simpa using h.taylor 0
theorem e1 (h : Lg β i a) : Bd β i (exp a - 1) |a| := by simpa using h.taylor 1
theorem e2 (h : Lg β i a) : Bd β i (exp a - 1 - a) (a ^ 2) := by simpa [sum_range_succ, sub_sub] using h.taylor 2
theorem e3 (h : Lg β i a) : Bd β i (exp a - 1 - a - a ^ 2 / 2) (|a| ^ 3) := by simpa [sum_range_succ, sub_sub] using h.taylor 3

theorem bd (h : Lg β i a) : Bd β i a 1 := ⟨by grw [h.1, ← exp_nat_mul, ← add_one_le_exp]; /-> ⊢ ↑i * lam β ≤ (↑i * lam β + 1) * 1 -/ simp⟩

theorem psi_le (h : Lg β i a) : Bd β (i + i) (psi a) (a ^ 2) := (h.e0.mul h.neg.e2).of (psi_eq a)

theorem le_e1 (h : Lg β i a) : Bd β i a |exp a - 1| := by
  rcases le_total 0 a with k | k
  --> k : 0 ≤ a
  · exact (Bd.of_le (abs_le_abs_of_nonneg k (le_sub_iff_add_le.2 (add_one_le_exp a)))).of
  --> k : a ≤ 0
  · refine ((Bd.of_le (abs_le_abs_of_nonpos k ?_)).trans (h.neg.e0.mul (.self (exp a - 1))).abs).of
    --> ⊢ rexp (-a) * (rexp a - 1) ≤ a
    rw [mul_sub, ← exp_add, neg_add_cancel, exp_zero]; /-> ⊢ 1 - rexp (-a) * 1 ≤ a -/ linarith [add_one_le_exp (-a)]

theorem le_psi (h : Lg β i a) : Bd β (3 * i + 2) (a ^ 2) (psi a) := by
  have k := (h.mul (s := -1 / 2) (by norm_num)).le_e1
  --> k : Bd β i (-1 / 2 * a) |rexp (-1 / 2 * a) - 1|
  refine (((k.add k).sq.trans (.of_le ?_)).trans (h.neg.e0.mul (.refl (psi_nonneg a)))).of
  --> ⊢ ||rexp (-1 / 2 * a) - 1| ^ 2| ≤ rexp (-a) * psi a
  rw [abs_sq, sq_abs, sub_sq, ← exp_nat_mul, psi_eq, ← mul_assoc (exp _), ← exp_add]
  --> ⊢ rexp (↑2 * (-1 / 2 * a)) - 2 * rexp (-1 / 2 * a) * 1 + 1 ^ 2 ≤ rexp (-a + a) * (rexp (-a) - 1 - -a)
  norm_num [← mul_assoc]; /-> ⊢ rexp (-a) - 2 * rexp (-(1 / 2 * a)) + 1 ≤ rexp (-a) - 1 + a -/ linarith [add_one_le_exp (-(1 / 2 * a))]

theorem e1_mul (h : Lg β i a) (s0 : 0 ≤ s) (s1 : s ≤ 1) : Bd β i (exp (s * a) - 1) (s * |a|) := by
  simpa [abs_of_nonneg s0] using (h.mul ((abs_of_nonneg s0).trans_le s1)).e1

theorem expand (h : Lg β i a) (hs : |s| ≤ 1) :
    Bd β (i + i) (exp ((1 + s) * a) - 1 - (1 + s) * (exp a - 1) - s * psi a) (s ^ 2 * a ^ 2) :=
  (h.e0.mul (h.mul hs).e2).of (by rw [one_add_mul, exp_add, psi]; /-> ⊢ rexp a * rexp (s * a) - 1 - (1 + s) * (rexp a - 1) - s * (rexp a * a - rexp a + 1) = rexp a * (rexp (s * a) - 1 - s * a) -/ ring)

end Lg

theorem sq_ex_le (μ : Pr X) (f : X → ℝ) (hf : Continuous f := by fun_prop) : ex μ f ^ 2 ≤ ex μ (f · ^ 2) := by
  have := ex_mono μ fun x => two_mul_le_add_sq (ex μ f) (f x)
  --> this : (ex μ fun x => 2 * ex μ f * f x) ≤ ex μ fun x => ex μ f ^ 2 + f x ^ 2
  lin [] at this; /-> this : 2 * ex μ f * ex μ f ≤ ex μ f ^ 2 + ex μ fun x => f x ^ 2 -/ linarith

def ent (μ : Pr X) (f : X → ℝ) : ℝ := (ex μ fun x => xe (f x)) - xe (lse μ f)

section One
variable (μ : Pr X) {f g : X → ℝ} (hf : Continuous f) (h : ∀ x, Lg β 1 (f x))

theorem exp_mul_psi (a b) : exp b * psi (a - b) = xe a - exp a * b - exp a + exp b := by rw [psi, exp_sub, xe]; /-> ⊢ rexp b * (rexp a / rexp b * (a - b) - rexp a / rexp b + 1) = rexp a * a - rexp a * b - rexp a + rexp b -/ field

include hf

theorem ent_eq (c) : ent μ f = exp c * (ex μ fun x => psi (f x - c)) - exp c * psi (lse μ f - c) := by
  simp only [← ex_const_mul, exp_mul_psi]; lin [ent, exp_lse μ hf]; /-> ⊢ (ex μ fun x => xe (f x)) - xe (lse μ f) = ((ex μ fun x => xe (f x)) - (ex μ fun x => rexp (f x)) * c - ex μ fun x => rexp (f x)) + rexp c - ((xe (lse μ f) - (ex μ fun x => rexp (f x)) * c - ex μ fun x => rexp (f x)) + rexp c) -/ ring

theorem ex_psi : (ex μ fun x => psi (f x - lse μ f)) = exp (-lse μ f) * ent μ f := by
  simp [ent_eq μ hf (lse μ f), psi.eq_1 0, exp_neg]

theorem ent_nonneg : 0 ≤ ent μ f :=
  nonneg_of_mul_nonneg_right (ex_psi μ hf ▸ le_ex μ fun _ => psi_nonneg _) (exp_pos _)


include h

theorem sq_le_ent : Bd β 10 (ex μ fun x => (f x - lse μ f) ^ 2) (ent μ f) := by
  have k := Bd.ex μ fun x => ((h x).sub (.lse μ h)).le_psi
  --> k : Bd β (3 * (1 + 1) + 2) (ex μ fun x => (f x - lse μ f) ^ 2) (ex μ fun x => psi (f x - lse μ f))
  rw [ex_psi μ hf] at k
  --> k : Bd β (3 * (1 + 1) + 2) (ex μ fun x => (f x - lse μ f) ^ 2) (rexp (-lse μ f) * ent μ f)
  exact (k.trans ((Lg.lse μ h).neg.e0.mul (.refl (ent_nonneg μ hf)))).of

theorem ent_le_var : Bd β 5 (ent μ f) (var2 μ f) := by
  refine (Bd.ex μ (f := fun _ => ent μ f) (g := fun a => ex μ fun b => (f a - f b) ^ 2) (i := 5) fun a => ?_).of (by simp) le_rfl
  --> a : X  ⊢ Bd β 5 (ent μ f) (ex μ fun b => (f a - f b) ^ 2)
  refine ((Bd.of_le ?_).trans ((h a).e0.mul (.ex μ fun b => ((h b).sub (h a)).psi_le))).of rfl (by simp [sub_sq_comm (f a)])
  --> ⊢ |ent μ f| ≤ rexp (f a) * ex μ fun b => psi (f b - f a)
  rw [abs_of_nonneg (ent_nonneg μ hf), ent_eq μ hf (f a)]
  --> ⊢ (rexp (f a) * ex μ fun x => psi (f x - f a)) - rexp (f a) * psi (lse μ f - f a) ≤ …
  exact sub_le_self _ (mul_nonneg (exp_nonneg _) (psi_nonneg _))

theorem gap_expand (hm : |m - 1| ≤ 1) : Bd β 20 ((ex μ fun x => exp (m * f x)) - exp (m * lse μ f) -
    (m - 1) * exp ((m - 1) * lse μ f) * ent μ f) ((m - 1) ^ 2 * ent μ f) := by
  have l := Lg.lse μ h
  --> l : Lg β 1 (lse μ f)
  have k := (l.e0.mul (l.mul hm).e0).mul (.ex μ fun x => ((h x).sub l).expand hm)
  --> k : Bd β (1 + 1 + (1 + 1 + (1 + 1))) (rexp (lse μ f) * rexp ((m - 1) * lse μ f) * ex μ fun x => rexp ((1 + (m - 1)) * (f x - lse μ f)) - 1 - (1 + (m - 1)) * (rexp (f x - lse μ f) - 1) - (m - 1) * psi (f x - lse μ f)) (1 * 1 * ex μ fun x => (m - 1) ^ 2 * (f x - lse μ f) ^ 2)
  lin [one_mul, add_sub_cancel, mul_sub m, exp_sub, ex_psi μ hf, ← exp_lse μ hf] at k
  --> k : Bd β (1 + 1 + (1 + 1 + (1 + 1))) (… * ((ex μ fun x => rexp (m * f x)) / rexp (m * lse μ f) - 1 - (m * (rexp (lse μ f) / rexp (lse μ f)) - m * 1) - (m - 1) * (rexp (-lse μ f) * ent μ f))) ((m - 1) ^ 2 * ex μ fun x => (f x - lse μ f) ^ 2)
  exact (k.mul_trans (sq_le_ent μ hf h)).of (by rw [sub_one_mul m (lse _ _), exp_sub, exp_neg]; /-> ⊢ … - (m - 1) * (rexp (m * lse μ f) / rexp (lse μ f)) * ent μ f = rexp (lse μ f) * (rexp (m * lse μ f) / rexp (lse μ f)) * ((ex μ fun x => rexp (m * f x)) / rexp (m * lse μ f) - 1 - (m * (rexp (lse μ f) / rexp (lse μ f)) - m * 1) - (m - 1) * ((rexp (lse μ f))⁻¹ * ent μ f)) -/ field)

theorem gap_le (hm : |m - 1| ≤ 1) : Bd β 21 ((ex μ fun x => exp (m * f x)) - exp (m * lse μ f)) (|m - 1| * ent μ f) := by
  have e := ent_nonneg μ hf
  --> e : 0 ≤ ent μ f
  exact ((((Bd.self (m - 1)).mul ((Lg.lse μ h).mul hm).e0).mul (.refl e)).add
    ((gap_expand μ hf h hm).of rfl (by rw [← sq_abs, sq]; gcongr) le_rfl)).of

end One

section Two
variable (μ : Pr X) (ν : Pr Y) {g : X → Y → ℝ} (hg : Continuous fun p : X × Y => g p.1 p.2)

/-- The log density of the product of the marginals. -/
abbrev indep (g : X → Y → ℝ) (x : X) (y : Y) : ℝ := lse ν (g x ·) + lse μ (g · y) - lse μ fun x => lse ν (g x ·)

include hg

theorem lse_comm : (lse μ fun x => lse ν fun y => g x y) = lse ν fun y => lse μ fun x => g x y :=
  exp_injective (by csimp [exp_lse, ex_swap μ ν])

theorem ex_psi_prod (u : X → ℝ) (v : Y → ℝ) (hu : Continuous u := by fun_prop) (hv : Continuous v := by fun_prop) :
    (ex μ fun x => ex ν fun y => exp (u x + v y - c) * psi (g x y - (u x + v y - c))) =
    (ex μ fun x => ex ν fun y => xe (g x y)) - (ex μ fun x => exp (lse ν (g x ·)) * u x) -
      (ex ν fun y => exp (lse μ (g · y)) * v y) + exp (lse μ fun x => lse ν (g x ·)) * (c - 1) + exp (lse μ u + lse ν v - c) := by
  have e := ex_comm μ ν (f := fun x y => exp (g x y) * v y)
  --> e : (ex μ fun x => ex ν fun y => rexp (g x y) * v y) = ex ν fun y => ex μ fun x => rexp (g x y) * v y
  simp only [exp_mul_psi]
  --> ⊢ (ex μ fun x => ex ν fun y => xe (g x y) - rexp (g x y) * (u x + v y - c) - rexp (g x y) + rexp (u x + v y - c)) = …
  csimp [exp_add, exp_sub, exp_lse, mul_add, mul_sub]; lin [e]; ring

theorem mi_eq : mi μ ν g = ex μ fun x => ex ν fun y => exp (indep μ ν g x y) * psi (g x y - indep μ ν g x y) := by
  crw [ex_psi_prod]
  simp only [← lse_comm μ ν hg, add_sub_cancel_right, mi, mixed, xe]; ring

theorem mi_nonneg : 0 ≤ mi μ ν g :=
  mi_eq μ ν hg ▸ le_ex μ fun _ => le_ex ν fun _ => mul_nonneg (exp_nonneg _) (psi_nonneg _)

theorem mixed_comm (φ : ℝ → ℝ) (hφ : Continuous φ := by fun_prop) : (mixed φ ν μ fun y x => g x y) = mixed φ μ ν g := by
  csimp [mixed, lse_comm μ ν hg, ex_swap μ ν]; /-> ⊢ (((ex ν fun x => ex μ fun y => φ (g y x)) - ex ν fun x => φ (lse μ fun y => g y x)) - ex μ fun y => φ (lse ν fun x => g y x)) + φ (lse ν fun x => lse μ fun y => g y x) = (((ex ν fun x => ex μ fun y => φ (g y x)) - ex μ fun y => φ (lse ν fun x => g y x)) - ex ν fun x => φ (lse μ fun y => g y x)) + φ (lse ν fun x => lse μ fun y => g y x) -/ ring

theorem ent_marginal : Bd β 0 (ent ν fun y => lse μ (g · y)) (ex μ fun x => ent ν (g x ·)) := by
  have h := mi_nonneg μ ν hg
  --> h : 0 ≤ mi μ ν g
  refine .of_le ((abs_of_nonneg (ent_nonneg ν (by fun_prop))).trans_le ?_)
  --> ⊢ (ent ν fun y => lse μ fun x => g x y) ≤ ex μ fun x => ent ν fun x_1 => g x x_1
  lin [mi, mixed, ent, xe, lse_comm μ ν hg] at h ⊢; linarith

variable (h : ∀ x y, Lg β 1 (g x y))
include h

theorem lg_indep (x y) : Lg β 3 (indep μ ν g x y) := ((Lg.lse ν (h x)).add (.lse μ (h · y))).sub (.lse μ fun x => .lse ν (h x))

theorem sq_le_mi : Bd β 20 (ex μ fun x => ex ν fun y => (g x y - indep μ ν g x y) ^ 2) (mi μ ν g) := by
  rw [mi_eq μ ν hg]
  --> ⊢ Bd β 20 … (ex μ fun x => ex ν fun y => rexp (indep μ ν g x y) * psi (g x y - indep μ ν g x y))
  refine .ex μ fun x => .ex ν fun y => ?_
  --> x : X;  y : Y
  --> ⊢ Bd β 20 ((g x y - indep μ ν g x y) ^ 2) (rexp (indep μ ν g x y) * psi (g x y - indep μ ν g x y))
  have l := lg_indep μ ν hg h x y
  --> l : Lg β 3 (indep μ ν g x y)
  generalize indep μ ν g x y = f at l
  --> f : ℝ;  l : Lg β 3 f  ⊢ Bd β 20 ((g x y - f) ^ 2) (rexp f * psi (g x y - f))
  exact (((h x y).sub l).le_psi.trans ((l.neg.e0.mul (.refl (mul_nonneg (exp_nonneg f) (psi_nonneg (g x y - f))))).of
    (by simp [exp_neg]) le_rfl le_rfl)).of

theorem mi_le (u : X → ℝ) (v : Y → ℝ) (e : ∀ x y, |g x y - (u x + v y)| ≤ d) (hu : Continuous u := by fun_prop)
    (hv : Continuous v := by fun_prop) : Bd β 11 (mi μ ν g) ((4 * d) ^ 2) := by
  have e1 (x) := abs_lse_sub_le ν (e x)
  --> e1 : ∀ (x : X), |lse ν (g x) - lse ν fun x_1 => u x + v x_1| ≤ d
  have e2 (y) := abs_lse_sub_le μ (e · y)
  --> e2 : ∀ (y : Y), |(lse μ fun x => g x y) - lse μ fun x => u x + v y| ≤ d
  csimp [add_comm (u _), lse_add_const] at e1
  --> e1 : ∀ (x : X), |lse ν (g x) - (lse ν v + u x)| ≤ d
  have e3 := abs_lse_sub_le μ e1
  --> e3 : |(lse μ fun x => lse ν (g x)) - lse μ fun x => lse ν v + u x| ≤ d
  csimp [add_comm (lse ν v), lse_add_const] at e2 e3
  --> e2 : ∀ (y : Y), |(lse μ fun x => g x y) - (lse μ u + v y)| ≤ d
  --> e3 : |(lse μ fun x => lse ν (g x)) - (lse μ u + lse ν v)| ≤ d
  have k (x y) : Bd β 11 (exp (indep μ ν g x y) * psi (g x y - indep μ ν g x y)) ((4 * d) ^ 2) := by
    have l := lg_indep μ ν hg h x y
    --> l : Lg β 3 (indep μ ν g x y)
    refine (l.e0.mul ((h x y).sub l).psi_le).of rfl ?_
    --> ⊢ 1 * (g x y - indep μ ν g x y) ^ 2 ≤ (4 * d) ^ 2
    specialize e x y; specialize e1 x; specialize e2 y
    --> e1 : |lse ν (g x) - (lse ν v + u x)| ≤ d;  e2 : |(lse μ fun x => g x y) - (lse μ u + v y)| ≤ d
    --> e : |g x y - (u x + v y)| ≤ d
    rw [abs_le] at e e1 e2 e3
    --> e3 : -d ≤ … ∧ (lse μ fun x => lse ν (g x)) - (lse μ u + lse ν v) ≤ d
    --> e1 : -d ≤ lse ν (g x) - (lse ν v + u x) ∧ lse ν (g x) - (lse ν v + u x) ≤ d
    --> e2 : -d ≤ (lse μ fun x => g x y) - (lse μ u + v y) ∧ (lse μ fun x => g x y) - (lse μ u + v y) ≤ d
    --> e : -d ≤ g x y - (u x + v y) ∧ g x y - (u x + v y) ≤ d
    rw [one_mul, indep]; /-> ⊢ (g x y - (((lse ν fun x_1 => g x x_1) + lse μ fun x => g x y) - lse μ fun x => lse ν fun x_1 => g x x_1)) ^ 2 ≤ (4 * d) ^ 2 -/ apply sq_le_sq' <;> linarith
  simpa only [mi_eq μ ν hg, ex_const] using Bd.ex μ fun x => .ex ν (k x)

/-- The interaction term of Hoeffding's decomposition. -/
abbrev cent (g : X → Y → ℝ) (x : X) (y : Y) : ℝ :=
  exp (g x y) - exp (lse ν (g x ·)) - exp (lse μ (g · y)) + exp (lse μ fun x => lse ν (g x ·))

theorem mi_quadratic (e : ∀ x y, |g x y| ≤ d) :
    Bd β 30 (2 * mi μ ν g - ex μ fun x => ex ν fun y => cent μ ν g x y ^ 2) (d ^ 3) := by
  have key {z u v c : ℝ} (hz : Lg β 1 z) (hu : Lg β 1 u) (hv : Lg β 1 v) (hc : Lg β 1 c) (z' : Bd β 0 z d) (u' : Bd β 0 u d)
      (v' : Bd β 0 v d) (c' : Bd β 0 c d) :
      Bd β 30 (2 * (exp (u + v - c) * psi (z - (u + v - c))) - (exp z - exp u - exp v + exp c) ^ 2) (d ^ 3) := by
    have r := ((u'.add v').sub c').sub z'
    --> r : Bd β (max (max (max 0 0 + 1) 0 + 1) 0 + 1) (u + v - c - z) d
    have w := (((hz.e2.trans z'.sq).sub (hu.e2.trans u'.sq)).sub (hv.e2.trans v'.sq)).add (hc.e2.trans c'.sq)
    --> w : Bd β (max (max (max (1 + (0 + 0)) (1 + (0 + 0)) + 1) (1 + (0 + 0)) + 1) (1 + (0 + 0)) + 1) (rexp z - 1 - z - (rexp u - 1 - u) - (rexp v - 1 - v) + (rexp c - 1 - c)) (d ^ 2)
    have w' := (((hz.e1.trans z'.abs).sub (hu.e1.trans u'.abs)).sub (hv.e1.trans v'.abs)).add (hc.e1.trans c'.abs)
    --> w' : Bd β (max (max (max (1 + 0) (1 + 0) + 1) (1 + 0) + 1) (1 + 0) + 1) (rexp z - 1 - (rexp u - 1) - (rexp v - 1) + (rexp c - 1)) d
    have k := hz.e0.mul ((((hu.add hv).sub hc).sub hz).e3.trans (r.abs.sq.mul r.abs))
    --> k : Bd β (1 + (1 + 1 + 1 + 1 + (max (max (max 0 0 + 1) 0 + 1) 0 + 1 + (max (max (max 0 0 + 1) 0 + 1) 0 + 1) + (max (max (max 0 0 + 1) 0 + 1) 0 + 1)))) (rexp z * (rexp (u + v - c - z) - 1 - (u + v - c - z) - (u + v - c - z) ^ 2 / 2)) (1 * (d ^ 2 * d))
    rw [one_mul] at k
    --> k : Bd β … … (d ^ 2 * d)
    refine (((k.add k).add (r.sq.mul (hz.e1.trans z'.abs))).sub (w.mul (w'.sub r))).of ?_
    --> ⊢ … - … = rexp z * (rexp (u + v - c - z) - 1 - (u + v - c - z) - (u + v - c - z) ^ 2 / 2) + rexp z * (rexp (u + v - c - z) - 1 - (u + v - c - z) - (u + v - c - z) ^ 2 / 2) + (u + v - c - z) ^ 2 * (rexp z - 1) - (rexp z - 1 - z - (rexp u - 1 - u) - (rexp v - 1 - v) + (rexp c - 1 - c)) * (rexp z - 1 - (rexp u - 1) - (rexp v - 1) + (rexp c - 1) - (u + v - c - z))
    simp only [psi, exp_sub]; /-> ⊢ 2 * (rexp (u + v) / rexp c * (rexp z / (rexp (u + v) / rexp c) * (z - (u + v - c)) - rexp z / (rexp (u + v) / rexp c) + 1)) - … = rexp z * (rexp (u + v) / rexp c / rexp z - 1 - (u + v - c - z) - (u + v - c - z) ^ 2 / 2) + rexp z * (rexp (u + v) / rexp c / rexp z - 1 - (u + v - c - z) - (u + v - c - z) ^ 2 / 2) + (u + v - c - z) ^ 2 * (rexp z - 1) - … -/ field
  have l {X : Type} [TopologicalSpace X] [Sp X] (μ : Pr X) {f} (h : ∀ x, Bd β 0 (f x) d) (hf : Continuous f) : Bd β 0 (lse μ f) d :=
    .of_le (by simpa using abs_lse_sub_le μ (f := f) (g := fun _ => 0) (c := d) (by simpa using fun x => (h x).1))
  replace e (x y) := Bd.of_le (β := β) (e x y)
  --> e : ∀ (x : X) (y : Y), Bd β 0 (g x y) d
  have e1 (x) := l ν (e x) (by fun_prop)
  --> e1 : ∀ (x : X), Bd β 0 (lse ν (g x)) d
  have k := Bd.ex μ fun x => .ex ν fun y => key (h x y) (.lse ν (h x)) (.lse μ (h · y)) (.lse μ fun x => .lse ν (h x))
    (e x y) (e1 x) (l μ (e · y) (by fun_prop)) (l μ e1 (by fun_prop))
  --> k : Bd β 30 (ex μ fun x => ex ν fun y => 2 * (rexp ((lse ν (g x) + lse μ fun x => g x y) - lse μ fun x => lse ν (g x)) * psi (g x y - ((lse ν (g x) + lse μ fun x => g x y) - lse μ fun x => lse ν (g x)))) - (rexp (g x y) - rexp (lse ν (g x)) - rexp (lse μ fun x => g x y) + rexp (lse μ fun x => lse ν (g x))) ^ 2) (ex μ fun x => ex ν fun y => d ^ 3)
  lin [mi_eq μ ν hg] at k ⊢; exact k

end Two

theorem dd_le_mi (μ ν : Pr X) {g : X → X → ℝ} (hg : Continuous fun p : X × X => g p.1 p.2) (h : ∀ x y, Lg β 1 (g x y)) :
    dd μ ν g ≤ 16 * (exp (lam β) ^ 20 * mi μ ν g) := by
  grw [← le_of_abs_le (sq_le_mi μ ν hg h).1]
  --> ⊢ dd μ ν g ≤ 16 * ex μ fun x => ex ν fun y => (g x y - indep μ ν g x y) ^ 2
  let r (x y) := g x y - indep μ ν g x y
  have k (a a' b b') : dif g a a' b b' ^ 2 ≤ 4 * (r a b ^ 2 + r a b' ^ 2 + r a' b ^ 2 + r a' b' ^ 2) := by
    grw [show dif g a a' b b' = r a b + -r a b' + (-r a' b + r a' b') by simp only [dif, r, indep]; ring,
      add_sq_le, add_sq_le, add_sq_le]; /-> ⊢ 2 * (2 * (r a b ^ 2 + (-r a b') ^ 2) + 2 * ((-r a' b) ^ 2 + r a' b' ^ 2)) ≤ … -/ linarith
  simp only [dif, r] at k
  --> k : ∀ (a a' b b' : X), (g a b - g a b' - g a' b + g a' b') ^ 2 ≤ 4 * ((g a b - indep μ ν g a b) ^ 2 + (g a b' - indep μ ν g a b') ^ 2 + (g a' b - indep μ ν g a' b) ^ 2 + (g a' b' - indep μ ν g a' b') ^ 2)
  refine (ex_mono μ fun a => ex_mono μ fun a' => ex_mono ν fun b => ex_mono ν (k a a' b)).trans_eq ?_
  --> ⊢ (ex μ fun a => ex μ fun a' => ex ν fun b => ex ν fun x => 4 * ((g a b - indep μ ν g a b) ^ 2 + (g a x - indep μ ν g a x) ^ 2 + (g a' b - indep μ ν g a' b) ^ 2 + (g a' x - indep μ ν g a' x) ^ 2)) = …
  lin []; /-> ⊢ 4 * ((((ex μ fun x => ex ν fun x_1 => (g x x_1 - indep μ ν g x x_1) ^ 2) + ex μ fun x => ex ν fun x_1 => (g x x_1 - indep μ ν g x x_1) ^ 2) + ex μ fun x => ex ν fun x_1 => (g x x_1 - indep μ ν g x x_1) ^ 2) + ex μ fun x => ex ν fun x_1 => (g x x_1 - indep μ ν g x x_1) ^ 2) = 16 * ex μ fun x => ex ν fun x_1 => (g x x_1 - indep μ ν g x x_1) ^ 2 -/ ring

end
end CS.Max

end

section -- Up.Max.Mixed


/-! Expansions of mixed differences in the gap between two exponents. -/

set_option maxHeartbeats 200000

namespace CS.Max
open Real Finset Function
open Matrix (vecCons)
noncomputable section

variable {A X Y : Type} [TopologicalSpace A] [TopologicalSpace X] [TopologicalSpace Y] [Sp X] [Sp Y] {β a b c d s m : ℝ} {i j : ℕ}

/-- Identities between exponentials. -/
macro "exf" : tactic =>
  `(tactic| (simp only [mul_add, mul_sub, add_mul, sub_mul, one_mul, mul_neg, exp_add, exp_sub, exp_neg]; field))

theorem Bd.cmul (h : Bd β i a 1) (k : Bd β j c d) : Bd β (i + j) (a * c) d := (h.mul k).of
theorem Bd.to (h : Bd β i a b) (k : b ≤ d := by exact le_of_eq (by ring1)) : Bd β i a d := h.of rfl k
theorem Bd.eq (h : Bd β i a b) (k : c = a := by exf) : Bd β i c b := k ▸ h
theorem Bd.unit (h0 : 0 ≤ a) (h1 : a ≤ b) : Bd β 0 a b := (refl h0).to h1

theorem Lg.p (h : Lg β i a) (hs : |s| ≤ 1) : Lg β (i + i) ((1 + s) * a) := one_add_mul s a ▸ h.add (h.mul hs)

theorem Lg.e1s (h : Lg β i a) (s0 : 0 ≤ s) (s1 : s ≤ 1) : Bd β (i + i) (exp (s * a) - 1) s :=
  ((h.e1_mul s0 s1).mul_trans h.bd.abs).to

theorem Lg.exp_sub (h : Lg β i a) (k : Lg β j b) : Bd β (j + (i + j)) (exp a - exp b) |a - b| :=
  (k.e0.cmul (h.sub k).e1).eq

theorem abs_inv_le (s0 : 0 ≤ s) : |(1 + s)⁻¹| ≤ 1 := by rw [abs_of_pos (by positivity)]; /-> ⊢ (1 + s)⁻¹ ≤ 1 -/ exact inv_le_one_of_one_le₀ (by simpa)

/-- The logarithm of the `1 + s` norm of `exp f`. -/
def lp (s : ℝ) (μ : Pr X) (f : X → ℝ) : ℝ := (1 + s)⁻¹ * lse μ fun x => (1 + s) * f x

@[fun_prop] theorem continuous_lp (μ : Pr X) {g : A → X → ℝ} (hg : Continuous fun p : A × X => g p.1 p.2) :
    Continuous fun a => lp s μ (g a) := by unfold lp; /-> ⊢ Continuous fun a => (1 + s)⁻¹ * lse μ fun x => (1 + s) * g a x -/ fun_prop

section One
variable (s0 : 0 ≤ s) (s1 : s ≤ 1) (μ : Pr X) {f g : X → ℝ}
include s0

theorem lp_add (c) (hf : Continuous f) : (lp s μ fun x => f x + c) = lp s μ f + c ∧ (lp s μ fun x => c + f x) = c + lp s μ f ∧
    (lp s μ fun x => f x - c) = lp s μ f - c := by
  csimp [lp, sub_eq_add_neg, add_comm c, mul_add, lse_add_const, inv_mul_cancel_left₀ (by positivity : 1 + s ≠ 0), and_self]

theorem exp_lp (hf : Continuous f) : (ex μ fun x => exp ((1 + s) * f x)) = exp ((1 + s) * lp s μ f) := by
  rw [lp, mul_inv_cancel_left₀ (by positivity)]; /-> ⊢ (ex μ fun x => rexp ((1 + s) * f x)) = rexp (lse μ fun x => (1 + s) * f x) -/ crw [exp_lse]

include s1

theorem lg_lp (hf : Continuous f) (h : ∀ x, Lg β i (f x)) : Lg β (i + i) (lp s μ f) :=
  (Lg.lse μ fun x => (h x).p ((abs_of_nonneg s0).trans_le s1)).mul (abs_inv_le s0)

theorem le_exp_sub (h : Lg β i a) (k : Lg β j b) : Bd β (2 * i + 4 * j) (a - b) |exp ((1 + s) * a) - exp ((1 + s) * b)| := by
  have hs := (abs_of_nonneg s0).trans_le s1
  --> hs : |s| ≤ 1
  exact ((Bd.of_le (abs_inv_le s0)).cmul (((h.sub k).p hs).le_e1.trans
    ((k.p hs).neg.e0.cmul (.self _)).eq.abs)).of (by field) le_rfl

theorem lp_expand (lf : ∀ x, Lg β 3 (f x)) (lg : ∀ x, Lg β 1 (g x)) (e : (ex μ fun x => exp (f x)) = ex μ fun x => exp (g x))
    (hf : Continuous f := by fun_prop) (hg : Continuous g := by fun_prop) :
    Bd β 120 (exp (lp s μ g) - exp (lp s μ f) - (ex μ fun x => exp (s * (f x - lp s μ f)) * (exp (g x) - exp (f x))) -
      s * ex μ fun x => exp (f x) * psi (g x - f x)) (s ^ 2 * ex μ fun x => (g x - f x) ^ 2) := by
  have hs := (abs_of_nonneg s0).trans_le s1
  --> hs : |s| ≤ 1
  have hm : Bd β 0 (1 + s)⁻¹ 1 := .of_le (abs_inv_le s0)
  have lr (x) := (lg x).sub (lf x)
  --> lr : ∀ (x : X), Lg β (1 + 3) (g x - f x)
  have lP := lg_lp s0 s1 μ hf lf
  --> lP : Lg β (3 + 3) (lp s μ f)
  have lQ := lg_lp s0 s1 μ hg lg
  --> lQ : Lg β (1 + 1) (lp s μ g)
  have h0 (x) := (lf x).e0.cmul (lr x).psi_le
  --> h0 : ∀ (x : X), Bd β (3 + (1 + 3 + (1 + 3))) (rexp (f x) * psi (g x - f x)) ((g x - f x) ^ 2)
  have h1 (x) : Bd β 30 (exp ((1 + s) * g x) - exp ((1 + s) * f x) - (1 + s) * exp (s * lp s μ f) *
      (exp (s * (f x - lp s μ f)) * (exp (g x) - exp (f x))) - s * (exp (f x) * psi (g x - f x))) (s ^ 2 * (g x - f x) ^ 2) :=
    ((((lf x).p hs).e0.cmul ((lr x).expand hs)).add (((Bd.refl s0).mul ((lf x).e1s s0 s1)).mul (h0 x)).to).of (by exf)
  have h2 (x) : Bd β 14 (exp ((1 + s) * g x) - exp ((1 + s) * f x) - (exp (g x) - exp (f x))) (s * |g x - f x|) :=
    ((((lg x).add ((lf x).mul hs)).e0.cmul ((lr x).e1_mul s0 s1)).add
      (((lf x).e1s s0 s1).mul ((lf x).e0.cmul (lr x).e1))).of (by exf)
  replace h1 := Bd.ex μ h1
  --> h1 : Bd β 30 (ex μ fun x => … - s * (rexp (f x) * psi (g x - f x))) (ex μ fun x => s ^ 2 * (g x - f x) ^ 2)
  replace h2 := Bd.ex μ h2
  --> h2 : Bd β 14 (ex μ fun x => … - (rexp (g x) - rexp (f x))) (ex μ fun x => s * |g x - f x|)
  lin [exp_lp s0 μ hf, exp_lp s0 μ hg, e, sub_self, sub_zero] at h1 h2
  --> h1 : Bd β 30 ((rexp ((1 + s) * lp s μ g) - rexp ((1 + s) * lp s μ f) - (1 + s) * rexp (s * lp s μ f) * ex μ fun x => rexp (s * (f x - lp s μ f)) * (rexp (g x) - rexp (f x))) - s * ex μ fun x => rexp (f x) * psi (g x - f x)) (s ^ 2 * ex μ fun x => (g x - f x) ^ 2)
  --> h2 : Bd β 14 (rexp ((1 + s) * lp s μ g) - rexp ((1 + s) * lp s μ f)) (s * ex μ fun x => |g x - f x|)
  have h3 := (le_exp_sub s0 s1 lQ lP).trans h2.abs
  --> h3 : Bd β (2 * (1 + 1) + 4 * (3 + 3) + 14) (lp s μ g - lp s μ f) (s * ex μ fun x => |g x - f x|)
  have h4 : (s * ex μ fun x => |g x - f x|) ^ 2 ≤ s ^ 2 * ex μ fun x => (g x - f x) ^ 2 := by
    grw [mul_pow, sq_ex_le μ fun x => |g x - f x|]; /-> ⊢ (s ^ 2 * ex μ fun x => |g x - f x| ^ 2) ≤ s ^ 2 * ex μ fun x => (g x - f x) ^ 2 -/ simp
  have h5 := (((lQ.sub lP).p hs).e2.trans ((((Bd.refl zero_le_one).add (.of_le hs)).cmul h3).sq.to h4))
  --> h5 : Bd β (1 + 1 + (3 + 3) + (1 + 1 + (3 + 3)) + (max 0 0 + 1 + (2 * (1 + 1) + 4 * (3 + 3) + 14) + (max 0 0 + 1 + (2 * (1 + 1) + 4 * (3 + 3) + 14)))) (rexp ((1 + s) * (lp s μ g - lp s μ f)) - 1 - (1 + s) * (lp s μ g - lp s μ f)) (s ^ 2 * ex μ fun x => (g x - f x) ^ 2)
  exact ((lP.e0.cmul (((lQ.sub lP).e2.trans (h3.sq.to h4)).sub (hm.cmul h5))).add (hm.cmul (((lP.neg.mul hs).e0.cmul h1).add
    ((((lP.neg.e1s s0 s1).sub (.refl s0)).mul (.refl s0)).mul (.ex μ h0)).to))).of (by exf)

end One

section Two
variable (μ : Pr X) (ν : Pr Y) {g : X → Y → ℝ} (hg : Continuous fun p : X × Y => g p.1 p.2)
include hg

theorem ex_indep (x) : (ex ν fun y => exp (indep μ ν g x y)) = ex ν fun y => exp (g x y) := by
  lin [exp_add, exp_sub]; csimp [← @exp_lse, lse_comm μ ν hg]; /-> ⊢ rexp (lse ν fun x_1 => g x x_1) * rexp (lse ν fun x => lse μ fun x_1 => g x_1 x) / rexp (lse ν fun x => lse μ fun x_1 => g x_1 x) = rexp (lse ν (g x)) -/ field

theorem ex_indep' (φ : Y → ℝ) (hφ : Continuous φ) :
    (ex μ fun x => ex ν fun y => φ y * (exp (g x y) - exp (indep μ ν g x y))) = 0 := by
  crw [ex_comm]; lin [exp_add, exp_sub]; csimp [← @exp_lse]; /-> ⊢ (ex ν fun y => φ y * (rexp (lse μ fun x => g x y) - rexp (lse μ fun x => lse ν fun x_1 => g x x_1) * rexp (lse μ fun x => g x y) / rexp (lse μ fun x => lse ν fun x_1 => g x x_1))) = 0 -/ simp

variable (h : ∀ x y, Lg β 1 (g x y))
include h

theorem lp_rows (s0 : 0 ≤ s) (s1 : s ≤ 1) :
    Bd β 140 ((ex μ fun x => exp (lp s ν (g x ·))) - exp (lp s ν fun y => lse μ (g · y)) - s * mi μ ν g) (s ^ 2 * mi μ ν g) := by
  have k := Bd.ex μ fun x => lp_expand s0 s1 ν (lg_indep μ ν hg h x) (h x) (ex_indep μ ν hg x)
  --> k : Bd β 120 (ex μ fun x => (rexp (lp s ν (g x)) - rexp (lp s ν (indep μ ν g x)) - ex ν fun x_1 => rexp (s * (indep μ ν g x x_1 - lp s ν (indep μ ν g x))) * (rexp (g x x_1) - rexp (indep μ ν g x x_1))) - s * ex ν fun x_1 => rexp (indep μ ν g x x_1) * psi (g x x_1 - indep μ ν g x x_1)) (ex μ fun x => s ^ 2 * ex ν fun x_1 => (g x x_1 - indep μ ν g x x_1) ^ 2)
  lin [← mi_eq μ ν hg] at k
  --> k : Bd β 120 ((((ex μ fun x => rexp (lp s ν (g x))) - ex μ fun x => rexp (lp s ν (indep μ ν g x))) - ex μ fun x => …) - s * mi μ ν g) (s ^ 2 * ex μ fun x => …)
  refine (k.mul_trans (sq_le_mi μ ν hg h)).of ?_
  --> ⊢ … - s * mi μ ν g = (((ex μ fun x => rexp (lp s ν (g x))) - ex μ fun x => rexp (lp s ν (indep μ ν g x))) - ex μ fun x => ex ν fun x_1 => rexp (s * (indep μ ν g x x_1 - lp s ν (indep μ ν g x))) * (rexp (g x x_1) - rexp (indep μ ν g x x_1))) - s * mi μ ν g
  unfold indep
  csimp [lp_add s0, sub_sub_sub_cancel_right, add_sub_add_left_eq_sub, ex_indep' μ ν hg]
  --> ⊢ … = ((ex μ fun x => rexp (lp s ν (g x))) - ex μ fun x => rexp (((lse ν fun x_1 => g x x_1) + lp s ν fun x => lse μ fun x_1 => g x_1 x) - lse μ fun x => lse ν fun x_1 => g x x_1)) - 0 - s * mi μ ν g
  lin [exp_add, exp_sub]; csimp [← @exp_lse]; /-> ⊢ rexp (lse μ fun x => lp s ν fun x_1 => g x x_1) - … - s * mi μ ν g = rexp (lse μ fun x => lp s ν (g x)) - rexp (lse μ fun x => lse ν fun x_1 => g x x_1) * rexp (lp s ν fun y => lse μ fun x => g x y) / rexp (lse μ fun x => lse ν fun x_1 => g x x_1) - 0 - s * mi μ ν g -/ simp

theorem marginal_le (s0 : 0 ≤ s) (s1 : s ≤ 1) :
    Bd β 15 (ex ν fun y => (lse μ (g · y) - lse ν fun y => lse μ (g · y)) ^ 2) (ex μ fun x => var2 ν (g x ·)) ∧
    Bd β 40 (exp (lp s ν fun y => lse μ (g · y)) - exp (lse ν fun y => lse μ (g · y))) (s * ex μ fun x => var2 ν (g x ·)) := by
  have k := (ent_marginal μ ν hg).trans
    (.ex μ (fun x => ent_le_var ν (by fun_prop) (h x)) (by unfold ent; fun_prop) (by unfold var2; /-> ⊢ Continuous fun x => ex ν fun a => ex ν fun b => ((fun x_1 => g x x_1) a - (fun x_1 => g x x_1) b) ^ 2 -/ fun_prop))
  --> k : Bd β (0 + 5) (ent ν fun y => lse μ fun x => g x y) (ex μ fun x => var2 ν fun x_1 => g x x_1)
  have l (y) := Lg.lse μ (h · y)
  --> l : ∀ (y : Y), Lg β 1 (lse μ fun x => g x y)
  have c : Continuous fun y => lse μ (g · y) := by fun_prop
  have e := gap_le ν c l (m := 1 + s) (by simpa [abs_of_nonneg s0])
  --> e : Bd β 21 ((ex ν fun x => rexp ((1 + s) * lse μ fun x_1 => g x_1 x)) - rexp ((1 + s) * lse ν fun y => lse μ fun x => g x y)) (|1 + s - 1| * ent ν fun y => lse μ fun x => g x y)
  rw [exp_lp s0 ν c, add_sub_cancel_left, abs_of_nonneg s0] at e
  --> e : Bd β 21 (rexp ((1 + s) * lp s ν fun y => lse μ fun x => g x y) - …) (s * ent ν fun y => lse μ fun x => g x y)
  have lP := lg_lp s0 s1 ν c l
  --> lP : Lg β (1 + 1) (lp s ν fun y => lse μ fun x => g x y)
  exact ⟨(sq_le_ent ν c l).trans k,
    (((lP.exp_sub (.lse ν l)).trans (le_exp_sub s0 s1 lP (.lse ν l)).abs).trans (e.mul_trans k).abs).of⟩

theorem mixed_fine (s0 : 0 ≤ s) (s1 : s ≤ 1) :
    Bd β 200 (mixed (fun a => exp ((1 + s)⁻¹ * a)) μ ν (fun x y => (1 + s) * g x y) + s * mi μ ν g)
      (s ^ 2 * (mi μ ν g + (ex ν fun y => var2 μ (g · y)) * ex μ fun x => var2 ν (g x ·))) := by
  have hg' : Continuous fun p : Y × X => g p.2 p.1 := by fun_prop
  obtain ⟨v1, v2⟩ := marginal_le μ ν hg h s0 s1
  --> v1 : Bd β 15 (ex ν fun y => ((lse μ fun x => g x y) - lse ν fun y => lse μ fun x => g x y) ^ 2) (ex μ fun x => var2 ν fun x_1 => g x x_1)
  --> v2 : Bd β 40 (rexp (lp s ν fun y => lse μ fun x => g x y) - rexp (lse ν fun y => lse μ fun x => g x y)) (s * ex μ fun x => var2 ν fun x_1 => g x x_1)
  obtain ⟨u1, u2⟩ := marginal_le ν μ hg' (fun y x => h x y) s0 s1
  --> u1 : Bd β 15 (ex μ fun y => ((lse ν fun x => g y x) - lse μ fun y => lse ν fun x => g y x) ^ 2) (ex ν fun x => var2 μ fun x_1 => g x_1 x)
  --> u2 : Bd β 40 (rexp (lp s μ fun y => lse ν fun x => g y x) - rexp (lse μ fun y => lse ν fun x => g y x)) (s * ex ν fun x => var2 μ fun x_1 => g x_1 x)
  have r1 := lp_rows μ ν hg h s0 s1
  --> r1 : Bd β 140 ((ex μ fun x => rexp (lp s ν fun x_1 => g x x_1)) - rexp (lp s ν fun y => lse μ fun x => g x y) - s * mi μ ν g) (s ^ 2 * mi μ ν g)
  have r2 := lp_rows ν μ hg' (fun y x => h x y) s0 s1
  --> r2 : Bd β 140 ((ex ν fun x => rexp (lp s μ fun x_1 => g x_1 x)) - rexp (lp s μ fun y => lse ν fun x => g y x) - s * mi ν μ fun y x => g x y) (s ^ 2 * mi ν μ fun y x => g x y)
  rw [mi, mixed_comm μ ν hg _ (by fun_prop), ← mi] at r2
  --> r2 : Bd β 140 (… - s * mi μ ν g) (s ^ 2 * mi μ ν g)
  rw [← lse_comm μ ν hg] at v1 v2
  --> v1 : Bd β 15 (ex ν fun y => ((lse μ fun x => g x y) - lse μ fun x => lse ν fun y => g x y) ^ 2) …
  --> v2 : Bd β 40 (… - rexp (lse μ fun x => lse ν fun y => g x y)) …
  have m1 := le_add_of_nonneg_right (a := mi μ ν g) (u1.mul v1).nonneg
  --> m1 : mi μ ν g ≤ mi μ ν g + (ex ν fun x => var2 μ fun x_1 => g x_1 x) * ex μ fun x => var2 ν fun x_1 => g x x_1
  have m2 {a : ℝ} := le_add_of_nonneg_left (a := a) (mi_nonneg μ ν hg)
  --> m2 : ∀ {a : ℝ}, a ≤ mi μ ν g + a
  have k := lp_expand s0 s1 (μ.bind fun x => ν.map (x, ·)) (fun p => lg_indep μ ν hg h p.1 p.2) (fun p => h p.1 p.2)
    (by exs [ex_indep μ ν hg])
  have e (f) (hf : Continuous f) : lp s (μ.bind fun x => ν.map (x, ·)) f = lp s μ fun x => lp s ν fun y => f (x, y) := by
    csimp [lp, lse_bind, lse_map, mul_inv_cancel_left₀ (by positivity : 1 + s ≠ 0)]
  exs [e, ← mi_eq μ ν hg] at k
  --> k : Bd β 120 ((rexp (lp s μ fun x => lp s ν fun y => g x y) - rexp (lp s μ fun x => lp s ν fun y => indep μ ν g x y) - ex μ fun x => ex ν fun x_1 => rexp (s * (indep μ ν g x x_1 - lp s μ fun x => lp s ν fun y => indep μ ν g x y)) * (rexp (g x x_1) - rexp (indep μ ν g x x_1))) - s * mi μ ν g) (s ^ 2 * ex μ fun x => ex ν fun x_1 => (g x x_1 - indep μ ν g x x_1) ^ 2)
  replace k := k.mul_trans ((sq_le_mi μ ν hg h).to m1)
  --> k : Bd β (120 + 20) … (s ^ 2 * (mi μ ν g + (ex ν fun x => var2 μ fun x_1 => g x_1 x) * ex μ fun x => var2 ν fun x_1 => g x x_1))
  csimp [indep, lp_add s0] at k
  have lu (x) := Lg.lse ν (h x)
  --> lu : ∀ (x : X), Lg β 1 (lse ν (g x))
  have lv (y) := Lg.lse μ (h · y)
  --> lv : ∀ (y : Y), Lg β 1 (lse μ fun x => g x y)
  have lc := Lg.lse μ lu
  --> lc : Lg β 1 (lse μ fun x => lse ν (g x))
  have lP := ((lg_lp s0 s1 μ (by fun_prop) lu).add (lg_lp s0 s1 ν (by fun_prop) lv)).sub lc
  --> lP : Lg β (1 + 1 + (1 + 1) + 1) (((lp s μ fun x => lse ν (g x)) + lp s ν fun x => lse μ fun x_1 => g x_1 x) - lse μ fun x => lse ν (g x))
  have key {z u v c P : ℝ} (hz : Lg β 1 z) (hu : Lg β 1 u) (hv : Lg β 1 v) (hc : Lg β 1 c) (hP : Lg β 5 P) :
      Bd β 20 (exp (s * (u + v - c - P)) * (exp z - exp (u + v - c)) - exp (s * (v - P)) * (exp z - exp (u + v - c)) -
        (exp (s * (u - P)) - exp (s * (c - P))) * (exp z - exp (u + v - c)))
        (s ^ 2 * ((z - (u + v - c)) ^ 2 + (u - c) ^ 2 * (v - c) ^ 2)) := by
    refine (((hc.sub hP).mul ((abs_of_nonneg s0).trans_le s1)).e0.cmul ((((hu.sub hc).e1_mul s0 s1).mul
      ((hv.sub hc).e1_mul s0 s1)).mul (hz.exp_sub ((hu.add hv).sub hc)))).of (by exf) ?_
    --> ⊢ s * |u - c| * (s * |v - c|) * |z - (u + v - c)| ≤ s ^ 2 * ((z - (u + v - c)) ^ 2 + (u - c) ^ 2 * (v - c) ^ 2)
    rw [← sq_abs (z - _), ← sq_abs (u - c), ← sq_abs (v - c)]
    --> ⊢ s * |u - c| * (s * |v - c|) * |z - (u + v - c)| ≤ s ^ 2 * (|z - (u + v - c)| ^ 2 + |u - c| ^ 2 * |v - c| ^ 2)
    have e (a b : ℝ) : a * b ≤ a ^ 2 + b ^ 2 := by linarith [sq_nonneg (a - b), sq_nonneg (a + b)]
    linear_combination s ^ 2 * e |z - (u + v - c)| (|u - c| * |v - c|)
  have k' := Bd.ex μ fun x => .ex ν fun y => key (h x y) (lu x) (lv y) lc lP
  lin [ex_indep μ ν hg, sub_self, mul_zero] at k'
  crw [ex_indep' μ ν hg] at k'
  replace k' := k'.mul_trans (((sq_le_mi μ ν hg h).to m1).add ((u1.mul v1).to m2))
  refine (((k.add k').sub ((r1.add r2).to (by grw [← m1]))).add
    ((lc.neg.e0.cmul (u2.mul v2)).to (by grw [← m2]; linarith))).of ?_
  csimp [mixed, lp, ← @exp_lse, mul_inv_cancel_left₀ (by positivity : 1 + s ≠ 0), inv_mul_cancel_left₀ (by positivity : 1 + s ≠ 0)]
  simp only [exp_add, exp_sub, exp_neg]; generalize (1 + s)⁻¹ = m; /-> m : ℝ  ⊢ (long) -/ field

theorem mixed_coarse (m0 : 0 ≤ m) (m1 : m ≤ 1) (hc : Lg β 1 c) :
    Bd β 22 (mixed (fun a => exp (m * a)) μ ν g + (1 - m) * exp ((m - 1) * c) * mi μ ν g)
      ((1 - m) ^ 2 * ex μ fun x => ent ν (g x ·)) := by
  have t0 := sub_nonneg.2 m1
  --> t0 : 0 ≤ 1 - m
  have t1 := sub_le_self 1 m0
  --> t1 : 1 - m ≤ 1
  have key {f : Y → ℝ} (h : ∀ y, Lg β 1 (f y)) (hf : Continuous f) : Bd β 21 ((ex ν fun y => exp (m * f y)) - exp (m * lse ν f) +
      (1 - m) * exp ((m - 1) * c) * ent ν f) ((1 - m) ^ 2 * ent ν f) :=
    ((gap_expand ν hf h (m := m) (by grind)).add (((Bd.refl t0).mul ((hc.neg.e1s t0 t1).sub ((Lg.lse ν h).neg.e1s t0 t1))).mul
      (.refl (ent_nonneg ν hf))).to).of (by exf)
  have k := Bd.ex μ (fun x => key (h x) (by fun_prop)) (by unfold ent; fun_prop) (by unfold ent; /-> ⊢ Continuous fun x => (1 - m) ^ 2 * ((ex ν fun x_1 => xe (g x x_1)) - xe (lse ν (g x))) -/ fun_prop)
  --> k : Bd β 21 (ex μ fun x => (ex ν fun y => rexp (m * g x y)) - rexp (m * lse ν (g x)) + (1 - m) * rexp ((m - 1) * c) * ent ν (g x)) (ex μ fun x => (1 - m) ^ 2 * ent ν (g x))
  lin [] at k
  --> k : Bd β 21 (((ex μ fun x => ex ν fun y => rexp (m * g x y)) - ex μ fun x => rexp (m * lse ν (g x))) + (1 - m) * rexp ((m - 1) * c) * ex μ fun x => ent ν (g x)) ((1 - m) ^ 2 * ex μ fun x => ent ν (g x))
  refine (k.sub ((key (fun y => .lse μ (h · y)) (by fun_prop)).mul_trans (ent_marginal μ ν hg))).of ?_
  --> ⊢ mixed (fun a => rexp (m * a)) μ ν g + … = (((ex μ fun x => ex ν fun y => rexp (m * g x y)) - ex μ fun x => rexp (m * lse ν (g x))) + (1 - m) * rexp ((m - 1) * c) * ex μ fun x => ent ν (g x)) - ((ex ν fun y => rexp (m * lse μ fun x => g x y)) - rexp (m * lse ν fun y => lse μ fun x => g x y) + (1 - m) * rexp ((m - 1) * c) * ent ν fun y => lse μ fun x => g x y)
  lin [mi, mixed, ent, xe, lse_comm μ ν hg]; ring

end Two

section Cont
variable {μ : A → Pr X} {ν : A → Pr Y} (hμ : Continuous μ) (hν : Continuous ν) {f : A → X → ℝ} {g : A → X → Y → ℝ}
include hμ

@[fun_prop] theorem continuous_ent (hf : Continuous fun p : A × X => f p.1 p.2) : Continuous fun a => ent (μ a) (f a) := by
  unfold ent; /-> ⊢ Continuous fun a => (ex (μ a) fun x => xe (f a x)) - xe (lse (μ a) (f a)) -/ fun_prop

@[fun_prop] theorem continuous_var2 (hf : Continuous fun p : A × X => f p.1 p.2) : Continuous fun a => var2 (μ a) (f a) := by
  unfold var2; /-> ⊢ Continuous fun a => ex (μ a) fun a_1 => ex (μ a) fun b => (f a a_1 - f a b) ^ 2 -/ fun_prop

include hν

@[fun_prop] theorem continuous_mixed {φ} (hφ : Continuous φ) (hg : Continuous fun p : A × X × Y => g p.1 p.2.1 p.2.2) :
    Continuous fun a => mixed φ (μ a) (ν a) (g a) := by unfold mixed; /-> ⊢ Continuous fun a => (((ex (μ a) fun x => ex (ν a) fun y => φ (g a x y)) - ex (μ a) fun x => φ (lse (ν a) fun y => g a x y)) - ex (ν a) fun y => φ (lse (μ a) fun x => g a x y)) + φ (lse (μ a) fun x => lse (ν a) fun y => g a x y) -/ fun_prop

@[fun_prop] theorem continuous_mi (hg : Continuous fun p : A × X × Y => g p.1 p.2.1 p.2.2) :
    Continuous fun a => mi (μ a) (ν a) (g a) := continuous_mixed hμ hν (by fun_prop) hg

end Cont

/-- Mutual information is convex, to leading order. -/
theorem mi_convex [Sp A] (η : Pr A) (μ : Pr X) (ν : Pr Y) {g : A → X → Y → ℝ} (h : ∀ t x y, Lg β 1 (g t x y))
    (e : ∀ t x y, |g t x y| ≤ d) (hg : Continuous fun p : A × X × Y => g p.1 p.2.1 p.2.2 := by fun_prop) :
    (mi μ ν fun x y => lse η (g · x y)) ≤ (ex η fun t => mi μ ν (g t)) + exp (lam β) ^ 30 * d ^ 3 := by
  have h1 := le_of_abs_le (mi_quadratic μ ν (by fun_prop) (fun x y => .lse η (h · x y)) (d := d) fun x y => by
    --> x : X;  y : Y  ⊢ |lse η fun x_1 => g x_1 x y| ≤ d
    simpa using abs_lse_sub_le η (f := (g · x y)) (g := fun _ => 0) (c := d) (by simp [e])).1
  --> h1 : ((2 * mi μ ν fun x y => lse η fun x_1 => g x_1 x y) - ex μ fun x => ex ν fun y => cent μ ν (fun x y => lse η fun x_1 => g x_1 x y) x y ^ 2) ≤ rexp (lam β) ^ 30 * d ^ 3
  have h2 := neg_le_of_abs_le (Bd.ex η fun t => mi_quadratic μ ν (by fun_prop) (h t) (e t)).1
  --> h2 : -(rexp (lam β) ^ 30 * ex η fun t => d ^ 3) ≤ ex η fun t => 2 * mi μ ν (g t) - ex μ fun x => ex ν fun y => cent μ ν (g t) x y ^ 2
  have h3 := ex_mono μ fun x => ex_mono ν fun y => sq_ex_le η fun t => cent μ ν (g t) x y
  --> h3 : (ex μ fun x => ex ν fun y => (ex η fun t => cent μ ν (g t) x y) ^ 2) ≤ ex μ fun x => ex ν fun y => ex η fun x_1 => cent μ ν (g x_1) x y ^ 2
  have h4 (x y) : (ex η fun t => cent μ ν (g t) x y) = cent μ ν (fun x y => lse η (g · x y)) x y := by
    lin [cent]; csimp [exp_lse, ex_swap η μ, ex_swap η ν]
  csimp [h4, ex_swap μ η, ex_swap ν η] at h3
  --> h3 : (ex μ fun x => ex ν fun y => cent μ ν (fun x y => lse η fun x_1 => g x_1 x y) x y ^ 2) ≤ ex η fun y => ex μ fun x => ex ν fun x_1 => cent μ ν (g y) x x_1 ^ 2
  lin [] at h2; /-> h2 : -(rexp (lam β) ^ 30 * d ^ 3) ≤ (2 * ex η fun x => mi μ ν (g x)) - ex η fun x => ex μ fun x_1 => ex ν fun y => cent μ ν (g x) x_1 y ^ 2 -/ linarith

theorem exp_mul_lipschitz (m0 : 0 ≤ m) (m1 : m ≤ 1) (ha : |a| ≤ d) (hb : |b| ≤ d) :
    |exp (m * a) - exp (m * b)| ≤ m * exp ((1 - m) * d) * |exp a - exp b| := by
  have t0 := sub_nonneg.2 m1
  --> t0 : 0 ≤ 1 - m
  have key (a b) (hb : |b| ≤ d) : exp (m * a) - exp (m * b) ≤ m * exp ((1 - m) * d) * |exp a - exp b| := by
    have h := convexOn_exp.2 (x := a) trivial (y := b) trivial m0 t0 (by simp)
    --> h : rexp (m • a + (1 - m) • b) ≤ m • rexp a + (1 - m) • rexp b
    grw [← hb, ← neg_le_abs b, ← le_abs_self]
    --> ⊢ rexp (m * a) - rexp (m * b) ≤ m * rexp ((1 - m) * -b) * (rexp a - rexp b)
    simp only [smul_eq_mul] at h
    --> h : rexp (m * a + (1 - m) * b) ≤ m * rexp a + (1 - m) * rexp b
    linear_combination (norm := exact le_of_eq (by exf)) exp ((1 - m) * -b) * h
  exact abs_sub_le_iff.2 ⟨key a b hb, abs_sub_comm (exp a) _ ▸ key b a ha⟩

theorem dif_mix {α} {L M : α → α → ℝ} (ε : unitInterval) (m0 : 0 ≤ m) (m1 : m ≤ 1) (hL : ∀ a b, Lg β 1 (L a b))
    (hM : ∀ a b, Lg β 1 (M a b)) (x y p q p' q' : α) (e : ∀ a b, exp (M a b) =
      ε * (ε * exp (L a b) + (1 - ε) * exp (L a y)) + (1 - ε) * (ε * exp (L x b) + (1 - ε) * exp (L x y))) :
    Bd β 40 (dif (fun a b => exp (m * M a b)) p q p' q' - ε ^ 2 * m * exp ((m - 1) * L x y) * (dif (fun a b => exp (L a b)) p q p' q' -
      (1 - m) * (exp (-L x y) * ((exp (L p y) - exp (L q y)) * (exp (L x p') - exp (L x q')))))) (ε ^ 3) := by
  have hε := Bd.refl (β := β) ε.2.1
  --> hε : Bd β 0 ↑ε ↑ε
  have hm := (Bd.unit (β := β) m0 m1).cmul (.unit (a := (1 - m) / 2) (b := 1) (by linarith) (by linarith))
  --> hm : Bd β (0 + 0) (m * ((1 - m) / 2)) 1
  have key (a b) : Bd β 35 (exp (m * (M a b - L x y)) - 1 - m * (exp (M a b - L x y) - 1) +
      m * (1 - m) / 2 * (ε * (exp (L a y - L x y) + exp (L x b - L x y) - 2)) ^ 2) (ε ^ 3) := by
    have z (a b) := ((hL a b).sub (hL x y)).e0
    --> z : ∀ (a b : α), Bd β (1 + 1) (rexp (L a b - L x y)) 1
    have t1 := (((z a y).sub (z x y)).add ((z x b).sub (z x y))).cmul hε
    --> t1 : Bd β (max (max (1 + 1) (1 + 1) + 1) (max (1 + 1) (1 + 1) + 1) + 1 + 0) ((rexp (L a y - L x y) - rexp (L x y - L x y) + (rexp (L x b - L x y) - rexp (L x y - L x y))) * ↑ε) ↑ε
    have t2 := (((z a b).sub (z a y)).sub ((z x b).sub (z x y))).cmul hε.sq
    --> t2 : Bd β (max (max (1 + 1) (1 + 1) + 1) (max (1 + 1) (1 + 1) + 1) + 1 + (0 + 0)) ((rexp (L a b - L x y) - rexp (L a y - L x y) - (rexp (L x b - L x y) - rexp (L x y - L x y))) * ↑ε ^ 2) (↑ε ^ 2)
    have t : Bd β _ (exp (M a b - L x y) - 1) ε := (t1.add (t2.to (sq_le ε.2.1 ε.2.2))).eq (by simp only [exp_sub, e]; /-> ⊢ (↑ε * (↑ε * rexp (L a b) + (1 - ↑ε) * rexp (L a y)) + (1 - ↑ε) * (↑ε * rexp (L x b) + (1 - ↑ε) * rexp (L x y))) / rexp (L x y) - 1 = (rexp (L a y) / rexp (L x y) - rexp (L x y) / rexp (L x y) + (rexp (L x b) / rexp (L x y) - rexp (L x y) / rexp (L x y))) * ↑ε + (rexp (L a b) / rexp (L x y) - rexp (L a y) / rexp (L x y) - (rexp (L x b) / rexp (L x y) - rexp (L x y) / rexp (L x y))) * ↑ε ^ 2 -/ field)
    --> t : Bd β (max (max (max (1 + 1) (1 + 1) + 1) (max (1 + 1) (1 + 1) + 1) + 1 + 0) (max (max (1 + 1) (1 + 1) + 1) (max (1 + 1) (1 + 1) + 1) + 1 + (0 + 0)) + 1) (rexp (M a b - L x y) - 1) ↑ε
    have l := (hM a b).sub (hL x y)
    --> l : Lg β (1 + 1) (M a b - L x y)
    have k := l.le_e1.trans t.abs
    --> k : Bd β (1 + 1 + (max (max (max (1 + 1) (1 + 1) + 1) (max (1 + 1) (1 + 1) + 1) + 1 + 0) (max (max (1 + 1) (1 + 1) + 1) (max (1 + 1) (1 + 1) + 1) + 1 + (0 + 0)) + 1)) (M a b - L x y) ↑ε
    have k' := (Bd.unit m0 m1).cmul k
    --> k' : Bd β (0 + (1 + 1 + (max (max (max (1 + 1) (1 + 1) + 1) (max (1 + 1) (1 + 1) + 1) + 1 + 0) (max (max (1 + 1) (1 + 1) + 1) (max (1 + 1) (1 + 1) + 1) + 1 + (0 + 0)) + 1))) (m * (M a b - L x y)) ↑ε
    refine ((((l.mul ((abs_of_nonneg m0).trans_le m1)).e3.trans (k'.abs.sq.mul k'.abs)).sub ((Bd.unit m0 m1).cmul
      (l.e3.trans (k.abs.sq.mul k.abs)))).add (hm.cmul (((l.e2.trans k.sq).sub t2).mul (t1.add k)))).of ?_
    simp only [exp_sub, e]; field
  refine (((hL x y).mul ((abs_of_nonneg m0).trans_le m1)).e0.cmul
    (((key p p').sub (key p q')).sub ((key q p').sub (key q q')))).of ?_
  simp only [dif, mul_sub m (M _ _), sub_one_mul, exp_sub, exp_neg, e]; field

end
end CS.Max

end

section -- Up.Max.Half


/-! The edge and the vertex are Lorentzian in their two halves, and the edge is nondegenerate. -/

set_option maxHeartbeats 200000

namespace CS.Max
open Real Finset Function
open Matrix (vecCons)
noncomputable section

open Trial (PSD)

variable {A X Y : Type} [TopologicalSpace A] [TopologicalSpace X] [TopologicalSpace Y] [Sp X] [Sp Y] {β m : ℝ} {k n : ℕ}

structure Ok (m β : ℝ) : Prop where
  half : 1 / 2 ≤ m
  m1 : m < 1
  b0 : 0 < β

theorem Ok.m0 (ok : Ok m β) : 0 < m := one_half_pos.trans_le ok.half

theorem comp_append {α γ} (f : α → γ) (a b : Fin n → α) : f ∘ Fin.append a b = Fin.append (f ∘ a) (f ∘ b) :=
  funext (Fin.addCases (by simp) (by simp only [comp, Fin.append_right]; /-> ⊢ ∀ (i : Fin n), True -/ simp))

theorem append_one {α} (a b : α) : Fin.append ![a] ![b] = ![a, b] := by ext i; /-> i : Fin (Nat.succ 0 + Nat.succ 0)  ⊢ Fin.append ![a] ![b] i = ![a, b] i -/ fin_cases i <;> rfl
theorem append_two {α} (a b c d : α) : Fin.append ![a, b] ![c, d] = ![a, b, c, d] := by ext i; /-> i : Fin ((Nat.succ 0).succ + (Nat.succ 0).succ)  ⊢ Fin.append ![a, b] ![c, d] i = ![a, b, c, d] i -/ fin_cases i <;> rfl

@[fun_prop] theorem continuous_append {a b : A → Fin n → X} (ha : Continuous a) (hb : Continuous b) :
    Continuous fun x => Fin.append (a x) (b x) := (Fin.continuous_append n n).comp (ha.prodMk hb)

theorem Pr.pi_append (μ ν : Fin n → Pr X) : pi (Fin.append μ ν) = (pi μ).bind fun a => (pi ν).map (Fin.append a ·) :=
  pi_eq fun f hf => by
    --> ⊢ (ex ((pi μ).bind fun a => (pi ν).map fun x => Fin.append a x) fun x => ∏ i, f i (x i)) = ∏ i, ex (Fin.append μ ν i) (f i)
    exs []
    --> ⊢ (ex (pi μ) fun x => ex (pi ν) fun x_1 => ∏ i, f i (Fin.append x x_1 i)) = ∏ i, ex (Fin.append μ ν i) (f i)
    lin [Fin.prod_univ_add, Fin.append_left, Fin.append_right, ex_pi_prod μ fun i => f (i.castAdd n),
      ex_pi_prod ν fun i => f (i.natAdd n)]

section
variable (m) (c : Bool → Bool → (Fin (n + n) → Bool) → ℝ)

/-- The kernel between two halves. Each has a switch for an external field. -/
def hk (k) (p q : Bool × (Fin n → Ty k)) : ℝ := tval m (c p.1 q.1) k (Fin.append p.2 (Ty.map not k ∘ q.2))

@[fun_prop] theorem continuous_hk {p q : A → _} (hp : Continuous p) (hq : Continuous q) :
    Continuous fun a => hk m c k (p a) (q a) := by
  have : Continuous fun a => (((p a).1, (q a).1), Fin.append (p a).2 (Ty.map not k ∘ (q a).2)) := by fun_prop
  exact (((continuous_prod_of_discrete_left (f := fun z : (Bool × Bool) × _ => tval m (c z.1.1 z.1.2) k z.2)).2 fun l =>
    continuous_tval m (c l.1 l.2)).comp' this :)

theorem mval_append (l l') (ξ η : Fin n → Pr (Ty k)) : mval m (c l l') k (Fin.append ξ (flipP ∘ η)) =
    lse ((Pr.pi ξ).map (l, ·)) fun a => lse ((Pr.pi η).map (l', ·)) fun b => hk m c k a b := by
  csimp [mval, Pr.pi_append, comp_def, flipP, Pr.pi_map η fun _ => Ty.map not k, lse_bind, lse_map]; /-> ⊢ (lse (Pr.pi ξ) fun x => lse (Pr.pi η) fun x_1 => tval m (c l l') k (Fin.append x fun i => Ty.map not k (x_1 i))) = lse (Pr.pi ξ) fun x => lse (Pr.pi η) fun x_1 => hk m c k (l, x) (l', x_1) -/ rfl

def Half : Prop := Lor fun p q : Bool × (Fin n → Bool) => c p.1 q.1 (Fin.append p.2 (not ∘ q.2))

variable {m c}

theorem Half.lor (h : Half c) (ok : Ok m β) (k) : Lor (hk m c k) := by
  induction k with
  --> ⊢ Lor (hk m c 0)
  | zero => simpa [Lor, hk, tval, ↓comp_append, comp_def, Ty.map] using Lor.comap h fun p : Bool × _ => (p.1, Ty.spin ∘ p.2)
  | succ k ih =>
    --> ih : Lor (hk m c k)  ⊢ Lor (hk m c (k + 1))
    have := (ih.pr.mul ok.m0.le ok.m1.le).comap fun p : Bool × _ => (Pr.pi (Ty.law ∘ p.2)).map (p.1, ·)
    --> this : Lor fun a b => m * lse ((Pr.pi (Ty.law ∘ a.2)).map fun x => (a.1, x)) fun a => lse ((Pr.pi (Ty.law ∘ b.2)).map fun x => (b.1, x)) fun b => hk m c k a b
    simp only [← mval_append] at this
    --> this : Lor fun a b => m * mval m (c a.1 b.1) k (Fin.append (Ty.law ∘ a.2) (flipP ∘ Ty.law ∘ b.2))
    simpa [Lor, hk, tval_succ, ↓comp_append, comp_def, Ty.map, flipP]

theorem Half.lor_mval (h : Half c) (ok : Ok m β) (k) :
    Lor fun ξ η : Fin n → Pr (Ty k) => mval m (c false false) k (Fin.append ξ (flipP ∘ η)) := by
  simpa only [mval_append] using (h.lor ok k).pr.comap fun ξ => (Pr.pi ξ).map (false, ·)

end

def probeC (β L : ℝ) (l l' : Bool) (s : Fin (2 + 2) → Bool) : ℝ :=
  log (exp (fieldC β s true - if l then L else 0) + exp (fieldC β s false - if l' then L else 0))

@[simp] theorem probeC_false (L) : probeC β L false false = starC β := by ext; /-> x✝ : Fin (2 + 2) → Bool  ⊢ probeC β L false false x✝ = starC β x✝ -/ simp [probeC, starC]

theorem half_probe (β L) : Half (probeC β L) := by
  let a (p : Bool × (Fin 2 → Bool)) := exp (fieldC β p.2 true - if p.1 then L else 0)
  let b (p : Bool × (Fin 2 → Bool)) := exp (fieldC β p.2 false)
  refine ⟨fun _ _ => exp_pos _, fun p => a p + b p, fun _ => by positivity,
    psd_of_eq ((Trial.psd_rank_one a).add (Trial.psd_rank_one b)) fun p q => ?_⟩
  --> p q : Bool × (Fin 2 → Bool)
  --> ⊢ (fun p => a p + b p) p * (fun p => a p + b p) q - rexp ((fun p q => probeC β L p.1 q.1 (Fin.append p.2 (not ∘ q.2))) p q) = a p * a q + b p * b q
  have e (σ) : fieldC β (Fin.append p.2 (not ∘ q.2)) σ = fieldC β p.2 σ + fieldC β q.2 (!σ) := by
    rw [← fieldC_not]; /-> ⊢ fieldC β (Fin.append p.2 (not ∘ q.2)) σ = fieldC β p.2 σ + fieldC β (fun i => !q.2 i) σ -/ simp only [fieldC, Fin.sum_univ_add (a := 2) (b := 2), Fin.append_left, Fin.append_right, comp]
  simp only [probeC, e, a, b, Bool.not]
  rw [exp_log (by positivity)]; exf

theorem Ok.half_edge (ok : Ok m β) : Half (n := 1) fun _ _ => edgeC β := by
  let a (σ) (p : Bool × (Fin 1 → Bool)) : ℝ := if p.2 0 = σ then 1 else 0
  refine ⟨fun _ _ => exp_pos _, fun _ => 1, by simp, psd_of_eq (psd_smul ((Trial.psd_rank_one (a true)).add
    (Trial.psd_rank_one (a false))) (c := 1 - exp (-β)) (by simp [ok.b0.le])) fun p q => ?_⟩
  --> p q : Bool × (Fin 1 → Bool)
  --> ⊢ (fun x => 1) p * (fun x => 1) q - rexp ((fun p q => (fun x x_1 => edgeC β) p.1 q.1 (Fin.append p.2 (not ∘ q.2))) p q) = (1 - rexp (-β)) * (a true p * a true q + a false p * a false q)
  change _ - exp (if p.2 0 = !q.2 0 then _ else _) = _
  --> ⊢ (fun x => 1) p * (fun x => 1) q - rexp (if p.2 0 = !q.2 0 then 0 else -β) = …
  simp only [a]; /-> ⊢ 1 * 1 - … = (1 - rexp (-β)) * (((if p.2 0 = true then 1 else 0) * if q.2 0 = true then 1 else 0) + (if p.2 0 = false then 1 else 0) * if q.2 0 = false then 1 else 0) -/ cases p.2 0 <;> cases q.2 0 <;> simp

theorem Ok.lor_tval (ok : Ok m β) (k) : Lor fun a b => tval m (edgeC β) k ![a, Ty.map not k b] := by
  simpa [hk, append_one] using (ok.half_edge.lor ok k).comap fun a => (false, ![a])

theorem Ok.lor_edge (ok : Ok m β) (k) : Lor fun a b => mval m (edgeC β) k ![a, flipP b] := by
  simpa [append_one] using (ok.half_edge.lor_mval ok k).comap fun a => ![a]

theorem Ok.lor_star (ok : Ok m β) (ν) : Lor fun a b => mval m (starC β) k ![a, ν, flipP b, flipP ν] := by
  simpa [append_two] using ((half_probe β 0).lor_mval ok k).comap fun a => ![a, ν]

theorem mval_cons (c : (Fin (n + 2) → Bool) → ℝ) (μ ν e) :
    mval m c k (vecCons μ (vecCons ν e)) = lse μ fun a => lse ν fun b => pairC m c k e a b := by
  csimp [mval, pairC, Pr.pi_cons, lse_bind, lse_map]

theorem pairC_nil (c : (Fin (0 + 2) → Bool) → ℝ) (e) : pairC m c k e = fun a b => tval m c k ![a, b] := by
  ext; /-> x✝¹ x✝ : Ty k  ⊢ pairC m c k e x✝¹ x✝ = tval m c k ![x✝¹, x✝] -/ csimp [pairC, Pr.pi_nil, lse_dirac]

@[fun_prop] theorem continuous_pairC (c : (Fin (n + 2) → Bool) → ℝ) {e : A → _} {a b : A → Ty k} (he : Continuous e)
    (ha : Continuous a) (hb : Continuous b) : Continuous fun x => pairC m c k (e x) (a x) (b x) := by unfold pairC; /-> ⊢ Continuous fun x => lse (Pr.pi (e x)) fun t => tval m c k (vecCons (a x) (vecCons (b x) t)) -/ fun_prop

theorem mval_para (m β k) : ∃ z, ∀ a, mval m (edgeC β) k ![a, para k] = z := by
  induction k with
  | zero =>
    --> ⊢ ∃ z, ∀ (a : Pr (Ty 0)), mval m (edgeC β) 0 ![a, para 0] = z
    refine ⟨log ((1 + exp (-β)) / 2), fun μ => (mval_cons ..).trans ((congrArg _ (funext fun a => ?_)).trans (lse_const ..))⟩
    --> μ : Pr (Ty 0);  a : Ty 0
    --> ⊢ (lse (para 0) fun b => pairC m (edgeC β) 0 ![] a b) = log ((1 + rexp (-β)) / 2)
    cases h : a.spin <;> simp [pairC_nil, lse, ex_para, tval, edgeC, h, add_comm]
  | succ k ih =>
    --> ih : ∃ z, ∀ (a : Pr (Ty k)), mval m (edgeC β) k ![a, para k] = z
    --> ⊢ ∃ z, ∀ (a : Pr (Ty (k + 1))), mval m (edgeC β) (k + 1) ![a, para (k + 1)] = z
    obtain ⟨z, h⟩ := ih
    --> z : ℝ;  h : ∀ (a : Pr (Ty k)), mval m (edgeC β) k ![a, para k] = z
    exact ⟨m * z, fun μ => by csimp [mval_cons, para, lse_dirac]; /-> μ : Pr (Ty (k + 1))  ⊢ (lse μ fun a => pairC m (edgeC β) (k + 1) ![] a (Ty.mk (para k))) = m * z -/ simp [pairC_nil, tval_succ, h]⟩

structure Good (m β : ℝ) (c : (Fin (n + 2) → Bool) → ℝ) : Prop where
  bound : ∀ s, |c s| ≤ lam β
  perm : ∀ (e : Equiv.Perm _) s, c (s ∘ e) = c s
  cavity : ∀ k, ∃ (T : _ → Pr (Ty k)) (z : _ → ℝ), Continuous T ∧ ∀ a ξ, mval m c k (vecCons a ξ) = z ξ + mval m (edgeC β) k ![a, T ξ]

theorem good_edge : Good (n := 0) m β (edgeC β) :=
  ⟨fun s => by grind [edgeC, lam], edgeC_equiv β, fun k => ⟨(· 0), 0, by fun_prop, fun a ξ => by
    --> ⊢ mval m (edgeC β) k (vecCons a ξ) = 0 ξ + mval m (edgeC β) k ![a, (fun x => x 0) ξ]
    simp; congr; ext i; fin_cases i; /-> ⊢ ξ ((fun i => i) ⟨0, ⋯⟩) = ![ξ 0] ((fun i => i) ⟨0, ⋯⟩) -/ rfl⟩⟩

theorem abs_fieldC_le (s : Fin 4 → Bool) (σ) : |fieldC β s σ| ≤ 4 * |β| := by
  grw [fieldC, abs_sum_le_sum_abs, sum_le_card_nsmul _ _ |β| (by grind)]; /-> ⊢ #univ • |β| ≤ 4 * |β| -/ simp

theorem abs_log_add_le {a b d : ℝ} (ha : |a| ≤ d) (hb : b ≤ d) : |log (exp a + exp b)| ≤ d + 1 := by
  rw [abs_le, le_log_iff_exp_le (by positivity), log_le_iff_le_exp (by positivity), exp_add]
  --> ⊢ rexp (-(d + 1)) ≤ rexp a + rexp b ∧ rexp a + rexp b ≤ rexp d * rexp 1
  refine ⟨le_add_of_le_of_nonneg (exp_le_exp.2 (by grind)) (exp_nonneg _), ?_⟩
  --> ⊢ rexp a + rexp b ≤ rexp d * rexp 1
  grw [le_of_abs_le ha, hb, ← add_one_le_exp 1]; /-> ⊢ rexp d + rexp d ≤ rexp d * (1 + 1) -/ linarith

theorem good_star : Good (n := 2) m β (starC β) :=
  ⟨fun s => abs_log_add_le (abs_fieldC_le ..) (le_of_abs_le (abs_fieldC_le ..)), starC_equiv β, fun k => ⟨_, _, by fun_prop, mval_cavity m β⟩⟩

theorem Ok.pow_le (ok : Ok m β) (k : ℕ) : m ^ k * lam β ≤ lam β :=
  mul_le_of_le_one_left (zero_le_one.trans (one_le_lam β)) (pow_le_one₀ ok.m0.le ok.m1.le)

section
variable {c : (Fin (n + 2) → Bool) → ℝ} (h : Good m β c)
include h

theorem Good.lg_tval (ok : Ok m β) (t) : Lg β 1 (tval m c k t) := ⟨by simpa using (abs_tval_le ok.m0.le h.bound t).trans (ok.pow_le k)⟩
theorem Good.lg_mval (ok : Ok m β) (t) : Lg β 1 (mval m c k t) := ⟨by simpa using (abs_mval_le ok.m0.le h.bound t).trans (ok.pow_le k)⟩
theorem Good.mval_perm (e : Equiv.Perm _) (ξ) : mval m c k (ξ ∘ e) = mval m c k ξ := by simp only [mval_equiv, h.perm]

end

theorem nonneg_at_zero (G : unitInterval → ℝ) (h : ∀ t : unitInterval, 0 < t.1 → 0 ≤ G t) (hG : Continuous G := by fun_prop) : 0 ≤ G 0 :=
  closure_minimal (s := Set.Ioi 0) h (isClosed_le continuous_const hG) (by simp [closure_Ioi' (α := unitInterval) ⟨1, zero_lt_one⟩])

theorem exists_slope (q : ℝ) : ∃ σ : ℝ → ℝ, Continuous σ ∧ σ 0 = q ∧ ∀ u, exp (q * u) = 1 + (exp u - 1) * σ u := by
  have c : Continuous (dslope exp 0) := continuousOn_univ.1 ((continuousOn_dslope (by simp)).2 ⟨by fun_prop, differentiableAt_exp⟩)
  have e (u) : u * dslope exp 0 u = exp u - 1 := by simpa using sub_smul_dslope exp 0 u
  have n (u) : dslope exp 0 u ≠ 0 := fun h => by
    --> u : ℝ;  h : dslope rexp 0 u = 0  ⊢ False
    obtain rfl : u = 0 := by simpa [h, sub_eq_zero] using (e u).symm
    simp at h
  exact ⟨fun u => q * dslope exp 0 (q * u) / dslope exp 0 u, .div (by fun_prop) c n, by simp,
    fun u => by have := e (q * u); have := e u; have := n u; /-> u : ℝ;  this✝¹ : q * u * dslope rexp 0 (q * u) = rexp (q * u) - 1;  this✝ : u * dslope rexp 0 u = rexp u - 1;  this : dslope rexp 0 u ≠ 0  ⊢ rexp (q * u) = 1 + (rexp u - 1) * (fun u => q * dslope rexp 0 (q * u) / dslope rexp 0 u) u -/ grind⟩

theorem moments {L : X → Pr Y → ℝ} {μ ν : Pr X} {c z} (m0 : 0 < m) (m1 : m < 1) (hL : Continuous fun p : X × Pr Y => L p.1 p.2)
    (aff : ∀ a t x y, exp (L a (.mix t x y)) = t * exp (L a x) + (1 - t) * exp (L a y)) (hc : ∀ a, L a c = z)
    (sep : ∀ a b, (∀ x, L a x = L b x) → a = b) (h : ∀ x, (ex μ fun a => exp (m * L a x)) = ex ν fun a => exp (m * L a x)) : μ = ν := by
  let Q (f : C(X, ℝ)) := ∃ n : ℕ, ∀ x, (ex μ fun a => f a * exp ((m - n) * L a x)) = ex ν fun a => f a * exp ((m - n) * L a x)
  refine Pr.ext_submonoid ⟨⟨{g | ∀ f, Q f → Q (g * f)}, fun h k f q => by rw [mul_assoc]; exact h _ (k _ q)⟩, by simp⟩
    (fun a b e => sep a b fun x => exp_injective (e ⟨fun a => exp (L a x), by fun_prop⟩ ?_)) fun g hg => ?_
  swap
  --> g : C(X, ℝ)
  --> hg : g ∈ { carrier := {g | ∀ (f : C(X, ℝ)), Q f → Q (g * f)}, mul_mem' := ⋯, one_mem' := ⋯ }
  --> ⊢ ex μ ⇑g = ex ν ⇑g
  · simpa [hc] using (hg 1 ⟨0, by simpa⟩).choose_spec c
  --> a b : X
  --> e : ∀ f ∈ { carrier := {g | ∀ (f : C(X, ℝ)), Q f → Q (g * f)}, mul_mem' := ⋯, one_mem' := ⋯ }, f a = f b
  --> x : Pr Y
  --> ⊢ { toFun := fun a => rexp (L a x), continuous_toFun := ⋯ } ∈ { carrier := {g | ∀ (f : C(X, ℝ)), Q f → Q (g * f)}, mul_mem' := ⋯, one_mem' := ⋯ }
  rintro f ⟨n, h⟩
  --> f : C(X, ℝ);  n : ℕ
  --> h : ∀ (x : Pr Y), (ex μ fun a => f a * rexp ((m - ↑n) * L a x)) = ex ν fun a => f a * rexp ((m - ↑n) * L a x)
  --> ⊢ Q ({ toFun := fun a => rexp (L a x), continuous_toFun := ⋯ } * f)
  have hq : m - n ≠ 0 := by rcases n with _ | n <;> push_cast <;> intro <;> linarith
  refine ⟨n + 1, fun y => ?_⟩
  --> y : Pr Y
  --> ⊢ (ex μ fun a => … a * rexp ((m - ↑(n + 1)) * L a y)) = ex ν fun a => ({ toFun := fun a => rexp (L a x), continuous_toFun := ⋯ } * f) a * rexp ((m - ↑(n + 1)) * L a y)
  rw [Nat.cast_succ, ← sub_sub]
  --> ⊢ (ex μ fun a => … * rexp ((m - ↑n - 1) * L a y)) = ex ν fun a => … * rexp ((m - ↑n - 1) * L a y)
  generalize m - n = q at h hq
  --> q : ℝ
  --> h : ∀ (x : Pr Y), (ex μ fun a => f a * rexp (q * L a x)) = ex ν fun a => f a * rexp (q * L a x)
  --> hq : q ≠ 0  ⊢ (ex μ fun a => … * rexp ((q - 1) * L a y)) = ex ν fun a => … * rexp ((q - 1) * L a y)
  obtain ⟨σ, hσ, σ0, e⟩ := exists_slope q
  --> σ : ℝ → ℝ;  hσ : Continuous σ;  σ0 : σ 0 = q;  e : ∀ (u : ℝ), rexp (q * u) = 1 + (rexp u - 1) * σ u
  let F (t a) := f a * exp ((q - 1) * L a y) * (exp (L a x) - exp (L a y)) * σ (L a (.mix t x y) - L a y)
  have k (t a) : f a * exp (q * L a (.mix t x y)) = f a * exp (q * L a y) + t * F t a := by
    have := e (L a (.mix t x y) - L a y)
    --> this : rexp (q * (L a (Pr.mix t x y) - L a y)) = 1 + (rexp (L a (Pr.mix t x y) - L a y) - 1) * σ (L a (Pr.mix t x y) - L a y)
    rw [mul_sub, exp_sub, exp_sub, aff, div_eq_iff (exp_ne_zero _)] at this
    --> this : rexp (q * L a (Pr.mix t x y)) = (1 + ((↑t * rexp (L a x) + (1 - ↑t) * rexp (L a y)) / rexp (L a y) - 1) * σ (L a (Pr.mix t x y) - L a y)) * rexp (q * L a y)
    simp only [this, F]; /-> ⊢ f a * ((1 + ((↑t * rexp (L a x) + (1 - ↑t) * rexp (L a y)) / rexp (L a y) - 1) * σ (L a (Pr.mix t x y) - L a y)) * rexp (q * L a y)) = f a * rexp (q * L a y) + ↑t * (f a * rexp ((q - 1) * L a y) * (rexp (L a x) - rexp (L a y)) * σ (L a (Pr.mix t x y) - L a y)) -/ exf
  have k0 (a) : F 0 a = q * (exp (L a x) * f a * exp ((q - 1) * L a y) - f a * exp (q * L a y)) := by
    simp only [F, show L a (.mix 0 x y) = L a y by simpa using aff a 0 x y, sub_self, σ0]; /-> ⊢ f a * rexp ((q - 1) * L a y) * (rexp (L a x) - rexp (L a y)) * q = … -/ exf
  simpa [funext k0, h y, hq, sub_eq_zero] using nonneg_at_zero (fun t => -|ex μ (F t) - ex ν (F t)|) fun t ht => by
    --> t : ↑unitInterval;  ht : 0 < ↑t  ⊢ 0 ≤ -|ex μ (F t) - ex ν (F t)|
    have := h (.mix t x y)
    --> this : (ex μ fun a => f a * rexp (q * L a (Pr.mix t x y))) = ex ν fun a => f a * rexp (q * L a (Pr.mix t x y))
    lin [k, h y, add_right_inj, mul_right_inj' ht.ne'] at this
    --> this : ex μ (F t) = ex ν (F t)
    simp [this]

/-- A symmetric multiaffine form. -/
structure Multi (V : (Fin (n + 2) → Pr X) → ℝ) : Prop where
  perm : ∀ (e : Equiv.Perm _) ξ, V (ξ ∘ e) = V ξ
  mix : ∀ t a b ξ, V (vecCons (.mix t a b) ξ) = t * V (vecCons a ξ) + (1 - t) * V (vecCons b ξ)

theorem multi_ex {F : (Fin (n + 2) → X) → ℝ} (h : ∀ (e : Equiv.Perm _) x, F (x ∘ e) = F x) (hF : Continuous F := by fun_prop) :
    Multi fun ξ => ex (.pi ξ) F := ⟨fun e ξ => by exs [Pr.pi_equiv, h], fun t a b ξ => by exs [ex_pi_cons]⟩

theorem Good.multi {c : (Fin (n + 2) → Bool) → ℝ} (h : Good m β c) (k) : Multi fun ξ => exp (mval m c k ξ) := by
  simp only [exp_mval]; /-> ⊢ Multi fun ξ => ex (Pr.pi ξ) fun t => rexp (tval m c k t) -/ exact multi_ex fun e x => by simp only [tval_equiv, h.perm]

section
variable {V : (Fin (n + 2) → Pr X) → ℝ} (h : Multi V)
include h

theorem Multi.swap (a b ξ) : V (vecCons a (vecCons b ξ)) = V (vecCons b (vecCons a ξ)) := by
  rw [← h.perm (.swap 0 1), Matrix.cons_cons_comp_swap_zero_one]

theorem Multi.mix' (t c a b ξ) :
    V (vecCons c (vecCons (.mix t a b) ξ)) = t * V (vecCons c (vecCons a ξ)) + (1 - t) * V (vecCons c (vecCons b ξ)) := by
  rw [h.swap, h.mix, h.swap a, h.swap b]

end

theorem Ok.edge_inj (ok : Ok m β) {μ ν : Pr (Ty k)} (h : ∀ η, mval m (edgeC β) k ![μ, η] = mval m (edgeC β) k ![ν, η]) : μ = ν := by
  have e (t) := congrArg exp (h (.dirac t))
  --> e : ∀ (t : Ty k), rexp (mval m (edgeC β) k ![μ, Pr.dirac t]) = rexp (mval m (edgeC β) k ![ν, Pr.dirac t])
  induction k with csimp [mval_cons, pairC_nil, lse_dirac, exp_lse] at e
  | zero =>
    --> μ ν : Pr (Ty 0);  h : ∀ (η : Pr (Ty 0)), mval m (edgeC β) 0 ![μ, η] = mval m (edgeC β) 0 ![ν, η]
    --> e : ∀ (t : Ty 0), (ex μ fun x => rexp (tval m (edgeC β) 0 ![x, t])) = ex ν fun x => rexp (tval m (edgeC β) 0 ![x, t])
    refine Pr.ext fun f hf => ?_
    --> f : Ty 0 → ℝ;  hf : Continuous f  ⊢ ex μ f = ex ν f
    have : 1 - exp (-β) ≠ 0 := by simp [sub_eq_zero, @eq_comm ℝ 1, ok.b0.ne']
    have k (a) : f a = f (.ofSpin true) +
        (f (.ofSpin true) - f (.ofSpin false)) / (1 - exp (-β)) * (exp (tval m (edgeC β) 0 ![a, .ofSpin true]) - 1) := by
      rw [← a.ofSpin_spin]; cases a.spin <;> simp [tval, edgeC]; /-> ⊢ f (Ty.ofSpin false) = f (Ty.ofSpin true) + … * (rexp (-β) - 1) -/ field
    rw [funext k]; /-> ⊢ (ex μ fun x => f (Ty.ofSpin true) + (f (Ty.ofSpin true) - f (Ty.ofSpin false)) / (1 - rexp (-β)) * (rexp (tval m (edgeC β) 0 ![x, Ty.ofSpin true]) - 1)) = ex ν fun x => f (Ty.ofSpin true) + (f (Ty.ofSpin true) - f (Ty.ofSpin false)) / (1 - rexp (-β)) * (rexp (tval m (edgeC β) 0 ![x, Ty.ofSpin true]) - 1) -/ lin [e]
  | succ k ih =>
    --> ih : ∀ {μ ν : Pr (Ty k)}, (∀ (η : Pr (Ty k)), mval m (edgeC β) k ![μ, η] = mval m (edgeC β) k ![ν, η]) → (∀ (t : Ty k), rexp (mval m (edgeC β) k ![μ, Pr.dirac t]) = rexp (mval m (edgeC β) k ![ν, Pr.dirac t])) → μ = ν
    --> μ ν : Pr (Ty (k + 1))
    --> h : ∀ (η : Pr (Ty (k + 1))), mval m (edgeC β) (k + 1) ![μ, η] = mval m (edgeC β) (k + 1) ![ν, η]
    --> e : ∀ (t : Ty (k + 1)), (ex μ fun x => rexp (tval m (edgeC β) (k + 1) ![x, t])) = ex ν fun x => rexp (tval m (edgeC β) (k + 1) ![x, t])
    obtain ⟨z, hz⟩ := mval_para m β k
    --> z : ℝ;  hz : ∀ (a : Pr (Ty k)), mval m (edgeC β) k ![a, para k] = z
    refine moments (L := fun a η => mval m (edgeC β) k ![a.law, η]) ok.m0 ok.m1 (by fun_prop)
      (fun a t x y => (good_edge.multi k).mix' ..) (fun _ => hz _) (fun a b h => ?_) fun η => by simpa [tval_succ] using e (.mk η)
    --> a b : Ty (k + 1)
    --> h : ∀ (x : Pr (Ty k)), mval m (edgeC β) k ![a.law, x] = mval m (edgeC β) k ![b.law, x]  ⊢ a = b
    simpa using congrArg Ty.mk (ih h fun _ => by rw [h])

end
end CS.Max

end

section -- Up.Max.Opt


/-! The maximiser is a stable fixed point. -/

set_option maxHeartbeats 200000

namespace CS.Max
open Real Finset Function
open Matrix (vecCons)
noncomputable section

open Trial (PSD bil)

variable {X : Type} [TopologicalSpace X] [Sp X] {β m : ℝ} {K : ℕ}

section
variable {V : (Fin 4 → Pr X) → ℝ} (h : Multi V)
include h

theorem Multi.swaps (a b c d) : V ![a, b, c, d] = V ![b, a, c, d] ∧ V ![a, b, c, d] = V ![a, c, b, d] ∧ V ![a, b, c, d] = V ![a, b, d, c] := by
  refine ⟨h.swap .., .trans ?_ (h.perm (.swap 1 2) _), .trans ?_ (h.perm (.swap 2 3) _)⟩ <;> congr <;> ext i <;> fin_cases i <;> rfl

theorem Multi.crit (x ν) (a c : ℝ) (G : unitInterval → ℝ)
    (k : ∀ t, t * (a + t * G t) ≤ c * (V ![.mix t x ν, .mix t x ν, .mix t x ν, .mix t x ν] - V ![ν, ν, ν, ν]))
    (hG : Continuous G := by fun_prop) : a ≤ 4 * c * (V ![x, ν, ν, ν] - V ![ν, ν, ν, ν]) ∧
    (a = 4 * c * (V ![x, ν, ν, ν] - V ![ν, ν, ν, ν]) → G 0 ≤ 6 * c * (V ![x, x, ν, ν] - 2 * V ![x, ν, ν, ν] + V ![ν, ν, ν, ν])) := by
  have e3 (t a b d) : V ![a, b, .mix t x ν, d] = t * V ![a, x, b, d] + (1 - t) * V ![a, ν, b, d] := by rw [(h.swaps ..).2.1, h.mix']
  have e4 (t a b d) : V ![a, b, d, .mix t x ν] = t * V ![a, x, b, d] + (1 - t) * V ![a, ν, b, d] := by rw [(h.swaps ..).2.2, e3]
  simp only [h.mix, h.mix', e3, e4, h.swap ν x, (h.swaps _ ν x _).2.1, (h.swaps _ _ ν x).2.2] at k
  generalize V ![ν, ν, ν, ν] = v, V ![x, ν, ν, ν] = v1, V ![x, x, ν, ν] = v2, V ![x, x, x, ν] = v3, V ![x, x, x, x] = v4 at k
  --> v v1 v2 v3 v4 : ℝ
  --> k : ∀ (t : ↑unitInterval), ↑t * (a + ↑t * G t) ≤ c * (↑t * (↑t * (↑t * (↑t * v4 + (1 - ↑t) * v3) + (1 - ↑t) * (↑t * v3 + (1 - ↑t) * v2)) + (1 - ↑t) * (↑t * (↑t * v3 + (1 - ↑t) * v2) + (1 - ↑t) * (↑t * v2 + (1 - ↑t) * v1))) + (1 - ↑t) * (↑t * (↑t * (↑t * v3 + (1 - ↑t) * v2) + (1 - ↑t) * (↑t * v2 + (1 - ↑t) * v1)) + (1 - ↑t) * (↑t * (↑t * v2 + (1 - ↑t) * v1) + (1 - ↑t) * (↑t * v1 + (1 - ↑t) * v))) - v)
  --> ⊢ a ≤ 4 * c * (v1 - v) ∧ (a = 4 * c * (v1 - v) → G 0 ≤ 6 * c * (v2 - 2 * v1 + v))
  let F (t : unitInterval) := c * (t ^ 2 * (v4 - v) + 4 * t * (1 - t) * (v3 - v) + 6 * (1 - t) ^ 2 * (v2 - v) -
    4 * (3 - 3 * t + t ^ 2) * (v1 - v)) - G t
  have k (t : unitInterval) (ht : 0 < t.1) : 0 ≤ 4 * c * (v1 - v) - a + t * F t :=
    nonneg_of_mul_nonneg_right (by linear_combination k t) ht
  refine ⟨by simpa using nonneg_at_zero _ k, fun e => ?_⟩
  --> e : a = 4 * c * (v1 - v)  ⊢ G 0 ≤ 6 * c * (v2 - 2 * v1 + v)
  have := nonneg_at_zero F fun t ht => nonneg_of_mul_nonneg_right (by linarith [k t ht]) ht
  --> this : 0 ≤ F 0
  simp [F] at this; /-> this : G 0 ≤ c * (6 * (v2 - v) - 4 * 3 * (v1 - v)) -/ linarith

end

/-- A positive self-adjoint operator that contracts a generating invariant cone is a contraction. -/
theorem spectral {α} {Q : α → α → ℝ} (w : α → ℝ) (τ : α → α) (h : PSD Q) (h' : PSD fun a b => w a * Q (τ a) b)
    (e : ∀ a, w a * Q (τ a) a ≤ Q a a) (x) : bil (fun a b => w a * Q (τ a) b) x x ≤ bil Q x x := by
  let A : Module.End ℝ (α →₀ ℝ) := Finsupp.linearCombination ℝ fun a => .single (τ a) (w a)
  have hA (x y) : bil (fun a b => w a * Q (τ a) b) x y = bil Q (A x) y := by
    change _ = bil Q (Trial.mix x _) y; /-> ⊢ bil (fun a b => w a * Q (τ a) b) x y = bil Q (Trial.mix x fun a => fun₀ | τ a => w a) y -/ simp [bil]
  have am {P : α → α → ℝ} (h : PSD P) (x y) : 2 * bil P x y ≤ bil P x x + bil P y y := by
    linarith [h.2 ((1 : ℝ) • x + (-1 : ℝ) • y), Trial.bil_expand h.1 1 (-1) x y]
  obtain ⟨C, hC⟩ : ∃ C, ∀ n, bil Q ((A ^ n) x) ((A ^ n) x) ≤ C := by
    induction x using Finsupp.induction_linear with
    --> ⊢ ∃ C, ∀ (n : ℕ), bil Q ((A ^ n) 0) ((A ^ n) 0) ≤ C
    | zero => exact ⟨0, by simp [bil]⟩
    | add x y hx hy =>
      --> y : α →₀ ℝ;  hx : ∃ C, ∀ (n : ℕ), bil Q ((A ^ n) x) ((A ^ n) x) ≤ C
      --> hy : ∃ C, ∀ (n : ℕ), bil Q ((A ^ n) y) ((A ^ n) y) ≤ C
      --> ⊢ ∃ C, ∀ (n : ℕ), bil Q ((A ^ n) (x + y)) ((A ^ n) (x + y)) ≤ C
      obtain ⟨C, hx⟩ := hx
      --> C : ℝ;  hx : ∀ (n : ℕ), bil Q ((A ^ n) x) ((A ^ n) x) ≤ C
      obtain ⟨D, hy⟩ := hy
      --> D : ℝ;  hy : ∀ (n : ℕ), bil Q ((A ^ n) y) ((A ^ n) y) ≤ D
      refine ⟨2 * (C + D), fun n => ?_⟩
      --> n : ℕ  ⊢ bil Q ((A ^ n) (x + y)) ((A ^ n) (x + y)) ≤ 2 * (C + D)
      have := Trial.bil_expand h.1 1 1 ((A ^ n) x) ((A ^ n) y)
      --> this : bil Q (1 • (A ^ n) x + 1 • (A ^ n) y) (1 • (A ^ n) x + 1 • (A ^ n) y) = 1 ^ 2 * bil Q ((A ^ n) x) ((A ^ n) x) + 2 * 1 * 1 * bil Q ((A ^ n) x) ((A ^ n) y) + 1 ^ 2 * bil Q ((A ^ n) y) ((A ^ n) y)
      simp at this ⊢; /-> this : bil Q ((A ^ n) x + (A ^ n) y) ((A ^ n) x + (A ^ n) y) = bil Q ((A ^ n) x) ((A ^ n) x) + 2 * bil Q ((A ^ n) x) ((A ^ n) y) + bil Q ((A ^ n) y) ((A ^ n) y)  ⊢ bil Q ((A ^ n) x + (A ^ n) y) ((A ^ n) x + (A ^ n) y) ≤ 2 * (C + D) -/ linarith [hx n, hy n, am h ((A ^ n) x) ((A ^ n) y)]
    | single a c =>
      --> a : α;  c : ℝ  ⊢ ∃ C, ∀ (n : ℕ), bil Q ((A ^ n) fun₀ | a => c) ((A ^ n) fun₀ | a => c) ≤ C
      refine ⟨c ^ 2 * Q a a, fun n => ?_⟩
      --> n : ℕ  ⊢ bil Q ((A ^ n) fun₀ | a => c) ((A ^ n) fun₀ | a => c) ≤ c ^ 2 * Q a a
      induction n generalizing a c with
      --> ⊢ bil Q ((A ^ 0) fun₀ | a => c) ((A ^ 0) fun₀ | a => c) ≤ c ^ 2 * Q a a
      | zero => simp [bil, sq, mul_assoc]
      | succ n ih =>
        --> ih : ∀ (a : α) (c : ℝ), bil Q ((A ^ n) fun₀ | a => c) ((A ^ n) fun₀ | a => c) ≤ c ^ 2 * Q a a
        --> ⊢ bil Q ((A ^ (n + 1)) fun₀ | a => c) ((A ^ (n + 1)) fun₀ | a => c) ≤ c ^ 2 * Q a a
        rw [pow_succ, Module.End.mul_apply, Finsupp.linearCombination_single, Finsupp.smul_single']
        --> ⊢ bil Q ((A ^ n) fun₀ | τ a => c * w a) ((A ^ n) fun₀ | τ a => c * w a) ≤ c ^ 2 * Q a a
        have := am h' (.single a 1) (.single (τ a) (w a))
        --> this : (2 * bil (fun a b => w a * Q (τ a) b) (fun₀ | a => 1) fun₀ | τ a => w a) ≤ (bil (fun a b => w a * Q (τ a) b) (fun₀ | a => 1) fun₀ | a => 1) + bil (fun a b => w a * Q (τ a) b) (fun₀ | τ a => w a) fun₀ | τ a => w a
        simp [bil] at this
        --> this : 2 * (w a * (w a * Q (τ a) (τ a))) ≤ w a * Q (τ a) a + w a * (w (τ a) * (w a * Q (τ (τ a)) (τ a)))
        linear_combination ih (τ a) (c * w a) + c ^ 2 * (this + e a + w a ^ 2 * e (τ a))
  let u (n : ℕ) := bil Q ((A ^ n) x) ((A ^ n) x)
  have k (n) : u 1 - u 0 ≤ u (n + 1) - u n ∧ n * (u 1 - u 0) ≤ u n := by
    induction n with
    --> ⊢ u 1 - u 0 ≤ u (0 + 1) - u 0 ∧ ↑0 * (u 1 - u 0) ≤ u 0
    | zero => simpa using h.2 _
    | succ n ih =>
      --> ih : u 1 - u 0 ≤ u (n + 1) - u n ∧ ↑n * (u 1 - u 0) ≤ u n
      --> ⊢ u 1 - u 0 ≤ u (n + 1 + 1) - u (n + 1) ∧ ↑(n + 1) * (u 1 - u 0) ≤ u (n + 1)
      have := am h (A (A ((A ^ n) x))) ((A ^ n) x)
      --> this : 2 * bil Q (A (A ((A ^ n) x))) ((A ^ n) x) ≤ bil Q (A (A ((A ^ n) x))) (A (A ((A ^ n) x))) + bil Q ((A ^ n) x) ((A ^ n) x)
      rw [← hA, Trial.bil_comm h'.1, hA] at this
      --> this : 2 * bil Q (A ((A ^ n) x)) (A ((A ^ n) x)) ≤ …
      simp [u, pow_succ', -tsub_le_iff_right] at ih ⊢; /-> ih : bil Q (A x) (A x) - bil Q x x ≤ bil Q (A ((A ^ n) x)) (A ((A ^ n) x)) - bil Q ((A ^ n) x) ((A ^ n) x) ∧ ↑n * (bil Q (A x) (A x) - bil Q x x) ≤ bil Q ((A ^ n) x) ((A ^ n) x)  ⊢ bil Q (A x) (A x) - bil Q x x ≤ bil Q (A (A ((A ^ n) x))) (A (A ((A ^ n) x))) - bil Q (A ((A ^ n) x)) (A ((A ^ n) x)) ∧ (↑n + 1) * (bil Q (A x) (A x) - bil Q x x) ≤ bil Q (A ((A ^ n) x)) (A ((A ^ n) x)) -/ constructor <;> linarith
  have : u 1 - u 0 ≤ 0 := not_lt.1 fun h => by
    --> h : 0 < u 1 - u 0  ⊢ False
    obtain ⟨n, hn⟩ := exists_lt_nsmul h C
    --> n : ℕ;  hn : C < n • (u 1 - u 0)
    exact hn.not_ge (by simpa using (k n).2.trans (hC n))
  simp [u] at this; /-> this : bil Q (A x) (A x) ≤ bil Q x x -/ linarith [am h (A x) x, hA x x]

structure Opt (m β : ℝ) (ν : Pr (Ty K)) : Prop extends Ok m β where
  symm : flipP ν = ν
  fixed : (cav m β K fun _ : Fin 3 => ν) = ν
  stable : ∀ p q, flipP p = p → flipP q = q →
    exp (-mval m (edgeC β) K ![ν, ν]) * dif (fun a b => exp (mval m (edgeC β) K ![a, b])) p q p q ≤
      3 * (exp (-mval m (starC β) K ![ν, ν, ν, ν]) * dif (fun a b => exp (mval m (starC β) K ![a, b, ν, ν])) p q p q)

theorem const_vec {α} (a : α) {n} : (fun _ : Fin (n + 1) => a) = vecCons a fun _ => a := funext (Fin.cases rfl fun _ => rfl)

theorem Ok.exists_opt (ok : Ok m β) (K) : ∃ ν : Pr (Ty K), Opt m β ν := by
  obtain ⟨ν, hν : _ = _, h⟩ := (isClosed_eq continuous_flipP continuous_id').isCompact.exists_isMinOn ⟨para K, flipP_para⟩
    (f := fun ν => mval m (starC β) K ![ν, ν, ν, ν] - 2 * mval m (edgeC β) K ![ν, ν]) (Continuous.continuousOn (by fun_prop))
  --> ν : Pr (Ty K);  hν : flipP ν = ν
  --> h : IsMinOn (fun ν => mval m (starC β) K ![ν, ν, ν, ν] - 2 * mval m (edgeC β) K ![ν, ν]) {y | flipP y = y} ν
  have e (t x) : flipP (.mix t x ν) = .mix t (flipP x) (flipP ν) := by prx [flipP]
  have min (t x) (hx : flipP x = x) := exp_le_exp.2 (@h (.mix t x ν) (by simp [e, hx, hν]))
  --> min : ∀ (t : ↑unitInterval) (x : Pr (Ty K)), flipP x = x → rexp ((fun ν => mval m (starC β) K ![ν, ν, ν, ν] - 2 * mval m (edgeC β) K ![ν, ν]) ν) ≤ rexp ((fun ν => mval m (starC β) K ![ν, ν, ν, ν] - 2 * mval m (edgeC β) K ![ν, ν]) (Pr.mix t x ν))
  have mE := (good_edge (m := m) (β := β)).multi K
  --> mE : Multi fun ξ => rexp (mval m (edgeC β) K ξ)
  have mV := (good_star (m := m) (β := β)).multi K
  --> mV : Multi fun ξ => rexp (mval m (starC β) K ξ)
  have pE := (ok.lor_edge K).psd ν
  --> pE : PSD fun a b => rexp (mval m (edgeC β) K ![a, flipP ν]) * rexp (mval m (edgeC β) K ![b, flipP ν]) - rexp (mval m (edgeC β) K ![a, flipP b]) * rexp (mval m (edgeC β) K ![ν, flipP ν])
  have pV := (ok.lor_star ν).psd ν
  --> pV : PSD fun a b => rexp (mval m (starC β) K ![a, ν, flipP ν, flipP ν]) * rexp (mval m (starC β) K ![b, ν, flipP ν, flipP ν]) - rexp (mval m (starC β) K ![a, ν, flipP b, flipP ν]) * rexp (mval m (starC β) K ![ν, ν, flipP ν, flipP ν])
  simp only [hν, two_mul, exp_sub, exp_add] at pE pV min
  --> pE : PSD fun a b => rexp (mval m (edgeC β) K ![a, ν]) * rexp (mval m (edgeC β) K ![b, ν]) - … * rexp (mval m (edgeC β) K ![ν, ν])
  --> pV : PSD fun a b => rexp (mval m (starC β) K ![a, ν, ν, ν]) * rexp (mval m (starC β) K ![b, ν, ν, ν]) - rexp (mval m (starC β) K ![a, ν, flipP b, ν]) * rexp (mval m (starC β) K ![ν, ν, ν, ν])
  --> min : ∀ (t : ↑unitInterval) (x : Pr (Ty K)), flipP x = x → rexp (mval m (starC β) K ![ν, ν, ν, ν]) / (rexp (mval m (edgeC β) K ![ν, ν]) * rexp (mval m (edgeC β) K ![ν, ν])) ≤ rexp (mval m (starC β) K ![Pr.mix t x ν, Pr.mix t x ν, Pr.mix t x ν, Pr.mix t x ν]) / (rexp (mval m (edgeC β) K ![Pr.mix t x ν, Pr.mix t x ν]) * rexp (mval m (edgeC β) K ![Pr.mix t x ν, Pr.mix t x ν]))
  obtain ⟨τ, Z, τν, hτ, z0, cv⟩ : ∃ (τ : _ → _) (Z : _ → ℝ), (cav m β K fun _ : Fin 3 => ν) = τ ν ∧
      (∀ a, flipP a = a → flipP (τ a) = τ a) ∧ (∀ a, 0 < Z a) ∧
      ∀ a b, exp (mval m (starC β) K ![b, a, ν, ν]) = Z a * exp (mval m (edgeC β) K ![τ a, b]) :=
    ⟨fun x => cav m β K ![x, ν, ν], _, by simp only [const_vec, Matrix.empty_eq],
      fun a h => by rw [← cav_flip, ← comp_def]; simp [hν, h], fun _ => exp_pos _, fun a b => by rw [mval_cavity, exp_add, mE.swap]⟩
  --> τ : Pr (Ty K) → Pr (Ty K);  Z : Pr (Ty K) → ℝ;  τν : (cav m β K fun x => ν) = τ ν
  --> hτ : ∀ (a : Pr (Ty K)), flipP a = a → flipP (τ a) = τ a;  z0 : ∀ (a : Pr (Ty K)), 0 < Z a
  --> cv : ∀ (a b : Pr (Ty K)), rexp (mval m (starC β) K ![b, a, ν, ν]) = Z a * rexp (mval m (edgeC β) K ![τ a, b])
  obtain ⟨z, hz⟩ := mval_para m β K
  --> z : ℝ;  hz : ∀ (a : Pr (Ty K)), mval m (edgeC β) K ![a, para K] = z
  have inj := @ok.edge_inj _ _ K
  --> inj : ∀ {μ ν : Pr (Ty K)}, (∀ (η : Pr (Ty K)), mval m (edgeC β) K ![μ, η] = mval m (edgeC β) K ![ν, η]) → μ = ν
  simp only [← exp_eq_exp (x := mval ..)] at hz inj
  --> hz : ∀ (a : Pr (Ty K)), rexp (mval m (edgeC β) K ![a, para K]) = rexp z
  --> inj : ∀ {μ ν : Pr (Ty K)}, (∀ (η : Pr (Ty K)), rexp (mval m (edgeC β) K ![μ, η]) = rexp (mval m (edgeC β) K ![ν, η])) → μ = ν
  refine ⟨ν, And.elim (Opt.mk ok hν) ?_⟩
  --> ⊢ (cav m β K fun x => ν) = ν ∧ ∀ (p q : Pr (Ty K)), flipP p = p → flipP q = q → rexp (-mval m (edgeC β) K ![ν, ν]) * dif (fun a b => rexp (mval m (edgeC β) K ![a, b])) p q p q ≤ 3 * (rexp (-mval m (starC β) K ![ν, ν, ν, ν]) * dif (fun a b => rexp (mval m (starC β) K ![a, b, ν, ν])) p q p q)
  obtain ⟨e, he⟩ : ∃ e : _ → ℝ, ∀ ξ, exp (mval m (edgeC β) K ξ) = e ξ := ⟨_, fun _ => rfl⟩
  --> e : (Fin 2 → Pr (Ty K)) → ℝ;  he : ∀ (ξ : Fin 2 → Pr (Ty K)), rexp (mval m (edgeC β) K ξ) = e ξ
  obtain ⟨v, hv⟩ : ∃ v : (Fin 4 → _) → ℝ, ∀ ξ, exp (mval m (starC β) K ξ) = v ξ := ⟨_, fun _ => rfl⟩
  --> v : (Fin 4 → Pr (Ty K)) → ℝ;  hv : ∀ (ξ : Fin 4 → Pr (Ty K)), rexp (mval m (starC β) K ξ) = v ξ
  have e0 (ξ) : 0 < e ξ := he ξ ▸ exp_pos _
  simp only [exp_neg, he, hv, τν] at mE mV pE pV min cv hz inj ⊢
  --> mE : Multi fun ξ => e ξ;  mV : Multi fun ξ => v ξ
  --> pE : PSD fun a b => e ![a, ν] * e ![b, ν] - e ![a, flipP b] * e ![ν, ν]
  --> pV : PSD fun a b => v ![a, ν, ν, ν] * v ![b, ν, ν, ν] - v ![a, ν, flipP b, ν] * v ![ν, ν, ν, ν]
  --> min : ∀ (t : ↑unitInterval) (x : Pr (Ty K)), flipP x = x → v ![ν, ν, ν, ν] / (e ![ν, ν] * e ![ν, ν]) ≤ v … / (e ![Pr.mix t x ν, Pr.mix t x ν] * e ![Pr.mix t x ν, Pr.mix t x ν])
  --> cv : ∀ (a b : Pr (Ty K)), v ![b, a, ν, ν] = Z a * e ![τ a, b]
  --> hz : ∀ (a : Pr (Ty K)), e ![a, para K] = rexp z
  --> inj : ∀ {μ ν : Pr (Ty K)}, (∀ (η : Pr (Ty K)), e ![μ, η] = e ![ν, η]) → μ = ν
  --> ⊢ τ ν = ν ∧ ∀ (p q : Pr (Ty K)), flipP p = p → flipP q = q → (e ![ν, ν])⁻¹ * dif (fun a b => e ![a, b]) p q p q ≤ 3 * ((v ![ν, ν, ν, ν])⁻¹ * dif (fun a b => v ![a, b, ν, ν]) p q p q)
  have z1 := z0 ν
  --> z1 : 0 < Z ν
  have e1 := e0 ![ν, ν]
  --> e1 : 0 < e ![ν, ν]
  have e2 := e0 ![τ ν, ν]
  --> e2 : 0 < e ![τ ν, ν]
  have crit (x) (hx : flipP x = x) := mV.crit x ν (4 * e ![ν, ν] * (e ![x, ν] - e ![ν, ν])) (e ![ν, ν] ^ 2 / v ![ν, ν, ν, ν])
    (fun t => 2 * e ![ν, ν] * (e ![x, x] - 2 * e ![x, ν] + e ![ν, ν]) +
      (2 * (e ![x, ν] - e ![ν, ν]) + t * (e ![x, x] - 2 * e ![x, ν] + e ![ν, ν])) ^ 2) fun t => by
    --> x : Pr (Ty K);  hx : flipP x = x;  t : ↑unitInterval
    --> ⊢ ↑t * (4 * e ![ν, ν] * (e ![x, ν] - e ![ν, ν]) + ↑t * (2 * e ![ν, ν] * (e ![x, x] - 2 * e ![x, ν] + e ![ν, ν]) + (2 * (e ![x, ν] - e ![ν, ν]) + ↑t * (e ![x, x] - 2 * e ![x, ν] + e ![ν, ν])) ^ 2)) ≤ e ![ν, ν] ^ 2 / v ![ν, ν, ν, ν] * (v ![Pr.mix t x ν, Pr.mix t x ν, Pr.mix t x ν, Pr.mix t x ν] - v ![ν, ν, ν, ν])
    have := (div_le_div_iff₀ (mul_pos e1 e1) (mul_pos (e0 _) (e0 _))).1 (min t x hx)
    --> this : v ![ν, ν, ν, ν] * (e ![Pr.mix t x ν, Pr.mix t x ν] * e ![Pr.mix t x ν, Pr.mix t x ν]) ≤ v ![Pr.mix t x ν, Pr.mix t x ν, Pr.mix t x ν, Pr.mix t x ν] * (e ![ν, ν] * e ![ν, ν])
    simp only [mE.mix, mE.mix', mE.swap ν x] at this
    --> this : v ![ν, ν, ν, ν] * ((↑t * (↑t * e ![x, x] + (1 - ↑t) * e ![x, ν]) + (1 - ↑t) * (↑t * e ![x, ν] + (1 - ↑t) * e ![ν, ν])) * (↑t * (↑t * e ![x, x] + (1 - ↑t) * e ![x, ν]) + (1 - ↑t) * (↑t * e ![x, ν] + (1 - ↑t) * e ![ν, ν]))) ≤ …
    rw [div_mul_eq_mul_div, le_div_iff₀ (by rw [cv]; /-> ⊢ 0 < Z ν * e ![τ ν, ν] -/ positivity)]
    --> ⊢ … * v ![ν, ν, ν, ν] ≤ e ![ν, ν] ^ 2 * …
    linear_combination this
  have fix : τ ν = ν := inj fun b => by
    --> b : Pr (Ty K)  ⊢ e ![τ ν, b] = e ![ν, b]
    have h := (crit _ (hτ ν hν)).1
    --> h : 4 * e ![ν, ν] * (e ![τ ν, ν] - e ![ν, ν]) ≤ 4 * (e ![ν, ν] ^ 2 / v ![ν, ν, ν, ν]) * (v ![τ ν, ν, ν, ν] - v ![ν, ν, ν, ν])
    simp only [cv] at h
    --> h : … ≤ 4 * (e ![ν, ν] ^ 2 / (Z ν * e ![τ ν, ν])) * (Z ν * e ![τ ν, τ ν] - Z ν * e ![τ ν, ν])
    field_simp at h
    --> h : e ![τ ν, ν] * (e ![τ ν, ν] - e ![ν, ν]) ≤ e ![ν, ν] * (e ![τ ν, τ ν] - e ![τ ν, ν])
    have k (b) := psd_null pE (a := τ ν) (by rw [hτ ν hν]; linarith) (flipP b)
    --> k : ∀ (b : Pr (Ty K)), e ![τ ν, ν] * e ![flipP b, ν] - e ![τ ν, flipP (flipP b)] * e ![ν, ν] = 0
    simp only [flipP_flipP, sub_eq_zero] at k
    --> k : ∀ (b : Pr (Ty K)), e ![τ ν, ν] * e ![flipP b, ν] = e ![τ ν, b] * e ![ν, ν]
    have k' := k (para K)
    --> k' : e ![τ ν, ν] * e ![flipP (para K), ν] = e ![τ ν, para K] * e ![ν, ν]
    rw [flipP_para, mE.swap (para K), hz, hz, mul_comm, mul_right_inj' (exp_ne_zero _)] at k'
    --> k' : e ![τ ν, ν] = e ![ν, ν]
    have k'' := pE.1 ν (flipP b)
    --> k'' : e ![ν, ν] * e ![flipP b, ν] - e ![ν, flipP (flipP b)] * e ![ν, ν] = e ![flipP b, ν] * e ![ν, ν] - e ![flipP b, flipP ν] * e ![ν, ν]
    simp only [flipP_flipP, hν] at k''
    --> k'' : e ![ν, ν] * e ![flipP b, ν] - e ![ν, b] * e ![ν, ν] = e ![flipP b, ν] * e ![ν, ν] - e ![flipP b, ν] * e ![ν, ν]
    exact mul_right_cancel₀ e1.ne' (by linarith [k' ▸ k b])
  refine ⟨fix, fun p q hp hq => ?_⟩
  --> p q : Pr (Ty K);  hp : flipP p = p;  hq : flipP q = q
  have k (a) : Z a * e ![τ a, ν] = Z ν * e ![a, ν] := by rw [← cv, mV.swap, cv, fix, mE.swap]
  let α := {x : Pr (Ty K) // flipP x = x}
  have s (x : α) := x.2
  --> s : ∀ (x : α), flipP ↑x = ↑x
  have k' (a b) : 3 * Z a / Z ν * (e ![τ a, ν] * e ![b, ν] - e ![τ a, b] * e ![ν, ν]) =
      3 * (e ![a, ν] * e ![b, ν] - v ![a, b, ν, ν] * e ![ν, ν] / Z ν) := by
    rw [mV.swap, cv]; field_simp; /-> ⊢ Z a * … = Z ν * e ![b, ν] * e ![a, ν] - Z a * e ![τ a, b] * e ![ν, ν] -/ linear_combination e ![b, ν] * k a
  have := spectral (fun a : α => 3 * Z a / Z ν) (fun a => ⟨τ a, hτ a a.2⟩) (psd_comap pE Subtype.val)
    (psd_of_eq (psd_smul (psd_comap pV Subtype.val) (c := 3 / Z ν ^ 2) (by positivity)) fun a b => ?_) (fun a => ?_)
    (.single ⟨p, hp⟩ 1 - .single ⟨q, hq⟩ 1)
  --> this : bil (fun a b => 3 * Z ↑a / Z ν * (e ![↑⟨τ ↑a, ⋯⟩, ν] * e ![↑b, ν] - e ![↑⟨τ ↑a, ⋯⟩, flipP ↑b] * e ![ν, ν])) ((fun₀ | ⟨p, hp⟩ => 1) - fun₀ | ⟨q, hq⟩ => 1) ((fun₀ | ⟨p, hp⟩ => 1) - fun₀ | ⟨q, hq⟩ => 1) ≤ bil (fun a b => e ![↑a, ν] * e ![↑b, ν] - e ![↑a, flipP ↑b] * e ![ν, ν]) ((fun₀ | ⟨p, hp⟩ => 1) - fun₀ | ⟨q, hq⟩ => 1) ((fun₀ | ⟨p, hp⟩ => 1) - fun₀ | ⟨q, hq⟩ => 1)
  · simp only [s, k', bil, Trial.sub_avg, Trial.single_avg] at this
    simp only [dif, cv ν, fix]
    --> ⊢ (e ![ν, ν])⁻¹ * (e ![p, p] - e ![p, q] - e ![q, p] + e ![q, q]) ≤ 3 * ((Z ν * e ![ν, ν])⁻¹ * (v ![p, p, ν, ν] - v ![p, q, ν, ν] - v ![q, p, ν, ν] + v ![q, q, ν, ν]))
    field_simp at this ⊢
    --> ⊢ Z ν * … ≤ 3 * …
    linear_combination (norm := exact le_of_eq (by field)) (this + 2 * Z ν * sq_nonneg (e ![p, ν] - e ![q, ν])) / e ![ν, ν]
  --> a b : α
  --> ⊢ 3 * Z ↑a / Z ν * (e ![↑⟨τ ↑a, ⋯⟩, ν] * e ![↑b, ν] - e ![↑⟨τ ↑a, ⋯⟩, flipP ↑b] * e ![ν, ν]) = 3 / Z ν ^ 2 * (v ![↑a, ν, ν, ν] * v ![↑b, ν, ν, ν] - v ![↑a, ν, flipP ↑b, ν] * v ![ν, ν, ν, ν])
  · simp only [s, k', cv ν, fix, mE.swap ν a, mE.swap ν b, (mV.swaps a ν b ν).2.1]; /-> ⊢ 3 * (e ![↑a, ν] * e ![↑b, ν] - v ![↑a, ↑b, ν, ν] * e ![ν, ν] / Z ν) = 3 / Z ν ^ 2 * (Z ν * e ![↑a, ν] * (Z ν * e ![↑b, ν]) - v ![↑a, ↑b, ν, ν] * (Z ν * e ![ν, ν])) -/ field
  --> a : α
  --> ⊢ 3 * Z ↑a / Z ν * (e ![↑⟨τ ↑a, ⋯⟩, ν] * e ![↑a, ν] - e ![↑⟨τ ↑a, ⋯⟩, flipP ↑a] * e ![ν, ν]) ≤ e ![↑a, ν] * e ![↑a, ν] - e ![↑a, flipP ↑a] * e ![ν, ν]
  · have h := (crit a a.2).2 (by rw [cv, cv, fix, mE.swap ν a]; /-> ⊢ 4 * e ![ν, ν] * (e ![↑a, ν] - e ![ν, ν]) = 4 * (e ![ν, ν] ^ 2 / (Z ν * e ![ν, ν])) * (Z ν * e ![↑a, ν] - Z ν * e ![ν, ν]) -/ field)
    --> h : 2 * e ![ν, ν] * (e ![↑a, ↑a] - 2 * e ![↑a, ν] + e ![ν, ν]) + (2 * (e ![↑a, ν] - e ![ν, ν]) + ↑0 * (e ![↑a, ↑a] - 2 * e ![↑a, ν] + e ![ν, ν])) ^ 2 ≤ 6 * (e ![ν, ν] ^ 2 / v ![ν, ν, ν, ν]) * (v ![↑a, ↑a, ν, ν] - 2 * v ![↑a, ν, ν, ν] + v ![ν, ν, ν, ν])
    simp only [s, k', cv ν, fix, mE.swap ν a, Set.Icc.coe_zero] at h ⊢
    --> h : … + (2 * (e ![↑a, ν] - e ![ν, ν]) + 0 * …) ^ 2 ≤ 6 * (e ![ν, ν] ^ 2 / (Z ν * e ![ν, ν])) * (v ![↑a, ↑a, ν, ν] - 2 * (Z ν * e ![↑a, ν]) + Z ν * e ![ν, ν])
    --> ⊢ 3 * (e ![↑a, ν] * e ![↑a, ν] - v ![↑a, ↑a, ν, ν] * e ![ν, ν] / Z ν) ≤ e ![↑a, ν] * e ![↑a, ν] - e ![↑a, ↑a] * e ![ν, ν]
    field_simp at h ⊢; /-> h : (… + (2 * (e ![↑a, ν] - e ![ν, ν]) + … * 0) ^ 2) * Z ν ≤ e ![ν, ν] * 6 * (v ![↑a, ↑a, ν, ν] - 2 * e ![↑a, ν] * Z ν + e ![ν, ν] * Z ν)  ⊢ 3 * (e ![↑a, ν] ^ 2 * Z ν - e ![ν, ν] * v ![↑a, ↑a, ν, ν]) ≤ Z ν * (e ![↑a, ν] ^ 2 - e ![ν, ν] * e ![↑a, ↑a]) -/ linarith

end
end CS.Max

end

section -- Up.Max.Prior


/-! Supports, weights, and averages over histories. -/

set_option maxHeartbeats 200000

namespace CS.Max
open Real Finset Function
open Matrix (vecCons)
noncomputable section

variable {A X Y ι : Type} [TopologicalSpace A] [TopologicalSpace X] [TopologicalSpace Y] [Sp X] [Sp Y] [Fintype ι]
  {m β : ℝ} {i k l n K : ℕ} {ν : Pr (Ty K)}

def Supp (μ : Pr X) (x : X) : Prop := ∀ f, ex μ f ≤ 0 → (∀ y, 0 ≤ f y) → Continuous f → f x ≤ 0

theorem ae_supp (μ : Pr X) : Ae μ (Supp μ) := fun f hf h => le_of_forall_pos_le_add fun ε hε => by
  --> ⊢ 0 ≤ ex μ f + ε
  let N := {g : C(X, ℝ) | ex μ (g ·) ≤ 0 ∧ ∀ y, 0 ≤ g y}
  have : Nonempty N := ⟨0, by simp [N]⟩
  obtain ⟨g, hg⟩ := isCompact_univ.elim_directed_cover (fun g : N => {x | 0 < f x + ε + g.1 x})
    (fun g => by apply isOpen_lt <;> fun_prop) (fun x _ => Set.mem_iUnion.2 (by
      --> x : X;  x✝ : x ∈ Set.univ  ⊢ ∃ i, x ∈ {x | 0 < f x + ε + ↑i x}
      by_cases k : Supp μ x
      --> k : Supp μ x
      · exact ⟨⟨0, by simp [N]⟩, by simp; /-> ⊢ 0 < f x + ε -/ linarith [h x k]⟩
      --> k : ¬Supp μ x
      simp only [Supp, not_forall, not_le] at k
      --> k : ∃ x_1, ∃ (_ : ex μ x_1 ≤ 0) (_ : ∀ (y : X), 0 ≤ x_1 y) (_ : Continuous x_1), 0 < x_1 x
      obtain ⟨g, h1, h2, h3, h4⟩ := k
      --> g : X → ℝ;  h1 : ex μ g ≤ 0;  h2 : ∀ (y : X), 0 ≤ g y;  h3 : Continuous g;  h4 : 0 < g x
      exact ⟨⟨(|f x| / g x) • ⟨g, h3⟩, by simp; grw [h1, mul_zero], fun y => mul_nonneg (by positivity) (h2 y)⟩,
        by simp [h4.ne']; /-> ⊢ 0 < f x + ε + |f x| -/ grind⟩))
    fun g g' => ⟨⟨g + g', by simpa using add_nonpos g.2.1 g'.2.1, fun y => add_nonneg (g.2.2 y) (g'.2.2 y)⟩,
      by constructor <;> intro x <;> simp <;> intro <;> linarith [g.2.2 x, g'.2.2 x]⟩
  --> g : ↑N;  hg : Set.univ ⊆ {x | 0 < f x + ε + ↑g x}
  have := le_ex μ fun x => le_of_lt (@hg x trivial)
  --> this : 0 ≤ ex μ fun x => f x + ε + ↑g x
  lin [] at this; /-> this : 0 ≤ ex μ f + ε + ex μ ⇑↑g -/ linarith [g.2.1]

theorem Ae.of_map {μ : Pr X} {φ : X → Y} {y} (h : μ.map φ = .dirac y) (hφ : Continuous φ := by fun_prop) : Ae μ (φ · = y) :=
  (ae_supp μ).mono fun x hx => Pr.dirac_injective (Pr.ext fun f hf => by
    --> ⊢ ex (Pr.dirac (φ x)) f = ex (Pr.dirac y) f
    have := congrArg (ex · fun a => |f a - f y|) h
    --> this : (ex (μ.map φ) fun a => |f a - f y|) = ex (Pr.dirac y) fun a => |f a - f y|
    exs [sub_self, abs_zero] at this ⊢
    --> this : (ex μ fun x => |f (φ x) - f y|) = 0  ⊢ f (φ x) = f y
    simpa [sub_eq_zero] using hx _ this.le (by simp) (by fun_prop))

theorem ae_pi_run (x : ι → Hist) : Ae (.pi fun i => run k (x i)) fun y => ∀ i, ∀ l ≥ k, y i l = x i l := by
  induction k generalizing x with csimp [run, Pr.pi_dirac, Pr.pi_bind]
  --> ⊢ Ae (Pr.dirac x) fun y => ∀ (i : ι), ∀ l ≥ 0, y i l = x i l
  | zero => exact .dirac (by simp)
  | succ k ih =>
    --> ih : ∀ (x : ι → Hist), Ae (Pr.pi fun i => run k (x i)) fun y => ∀ (i : ι), ∀ l ≥ k, y i l = x i l
    --> ⊢ Ae ((Pr.pi fun i => x i (k + 1)).bind fun x_1 => Pr.pi fun i => run k (update (x i) k (x_1 i).law)) fun y => ∀ (i : ι), ∀ l ≥ k + 1, y i l = x i l
    exact (Ae.all fun _ => trivial).bind fun t _ => (ih _).mono fun y h i l hl => by rw [h i l (by omega), update_of_ne (by omega)]

def Above {α} (k : ℕ) (G : (ι → Hist) → α) : Prop := ∀ x y, (∀ i, ∀ l ≥ k, y i l = x i l) → G y = G x

theorem ex_pi_prior (h : k ≤ K) (F : (ι → Hist) → ℝ) (hF : Continuous F) :
    ex (.pi fun _ => prior ν) F = ex (.pi fun _ => prior ν) fun x => ex (.pi fun i => run k (x i)) F := by
  conv_lhs => rw [prior, ← run_bind_run h]
  --> ⊢ ex (Pr.pi fun x => (run K (update para K ν)).bind (run k)) F = …
  exs [Pr.pi_bind, prior]

theorem ex_prior_succ (h : k < K) (G : (ι → Hist) → (ι → Ty (k + 1)) → ℝ) (e : Above (k + 1) G)
    (hG : Continuous fun p : _ × _ => G p.1 p.2 := by fun_prop) :
    (ex (.pi fun _ => prior ν) fun x => ex (.pi (x · (k + 1))) (G x)) = ex (.pi fun _ => prior ν) fun x => G x fun i => .mk (x i k) := by
  refine (ex_congr _ fun x => ?_).trans (ex_pi_prior h _ (by fun_prop)).symm
  --> x : ι → Hist  ⊢ … = ex (Pr.pi fun i => run k.succ (x i)) fun x => G x fun i => Ty.mk (x i k)
  exs [run, Pr.pi_bind]
  --> ⊢ … = ex (Pr.pi fun x_1 => x x_1 (k + 1)) fun x_1 => ex (Pr.pi fun i => run k (update (x i) k (x_1 i).law)) fun x => G x fun i => Ty.mk (x i k)
  refine ex_congr _ fun t => (ex_const ..).symm.trans ((ae_pi_run _).eq fun y h => ?_)
  --> t : ι → Ty (k + 1);  y : ι → Hist;  h : ∀ (i : ι), ∀ l ≥ k, y i l = update (x i) k (t i).law l
  --> ⊢ G x t = G y fun i => Ty.mk (y i k)
  rw [e x y fun i l hl => by rw [h i l (by omega), update_of_ne (by omega)]]
  --> ⊢ G x t = G x fun i => Ty.mk (y i k)
  simp [h]

section
variable (m) (c : (ι → Bool) → ℝ)

theorem ex_joint (h : k ≤ K) (G) (e : Above k G) (hG : Continuous G) :
    ex (joint m c ν) G = ex (.pi fun _ => prior ν) fun x => exp (dens m c k K x) * G x := by
  rw [joint, ex_tilt, ex_pi_prior h _ (by fun_prop), prior, lse_run m c le_rfl, dens, Ico_self, sum_empty, neg_zero, exp_zero, mul_one]
  --> ⊢ (ex (Pr.pi fun x => run K (update para K ν)) fun x => ex (Pr.pi fun i => run k (x i)) fun x => rexp (dens m c 0 K x) * G x) = ex (Pr.pi fun x => run K (update para K ν)) …
  refine ex_congr _ fun x => ?_
  --> x : ι → Hist
  --> ⊢ (ex (Pr.pi fun i => run k (x i)) fun x => rexp (dens m c 0 K x) * G x) = rexp (dens m c k K x) * G x
  crw [← lse_run m c h, exp_lse, ← ex_mul_const]
  --> ⊢ … = ex (Pr.pi fun i => run k (x i)) fun x_1 => rexp (dens m c 0 K x_1) * G x
  exact (ae_pi_run x).eq fun y h => by rw [e x y h]

/-- The log weight that the outer levels give to the multilinear form of level `k`. -/
def wt (k K : ℕ) (x : ι → Hist) : ℝ := dens m c k K x - mval m c k (x · k)

@[fun_prop] theorem continuous_wt : Continuous (wt m c k K) := by unfold wt; /-> ⊢ Continuous fun x => dens m c k K x - mval m c k fun x_1 => x x_1 k -/ fun_prop

theorem wt_self (x) : wt m c K K x = -mval m c K ((· K) ∘ x) := by simp [wt, dens, comp_def]

theorem wt_succ (h : k < K) (x) : wt m c k K x = wt m c (k + 1) K x + (m - 1) * mval m c k ((· k) ∘ x) := by
  rw [wt, dens, sum_eq_sum_Ico_succ_bot h, wt, dens, comp_def]; /-> ⊢ (((m * mval m c k fun x_1 => x x_1 k) - mval m c (k + 1) fun x_1 => x x_1 (k + 1)) + ∑ k ∈ Ico (k + 1) K, ((m * mval m c k fun x_1 => x x_1 k) - mval m c (k + 1) fun x_1 => x x_1 (k + 1)) - mval m c k fun x_1 => x x_1 k) = (∑ l ∈ Ico (k + 1) K, ((m * mval m c l fun x_1 => x x_1 l) - mval m c (l + 1) fun x_1 => x x_1 (l + 1)) - mval m c (k + 1) fun x_1 => x x_1 (k + 1)) + (m - 1) * mval m c k fun x_1 => x x_1 k -/ ring

theorem wt_above (h : k ≤ K) : Above k (wt m c k K) := fun x y e => by
  --> ⊢ wt m c k K y = wt m c k K x
  simp only [wt, e _ _ le_rfl, sub_left_inj]
  --> ⊢ dens m c k K y = dens m c k K x
  exact sum_congr rfl fun l hl => by simp (disch := grind) only [e]

end

/-- A history, and a posterior for its next level. -/
abbrev Rv (k) := Hist × Pr (Ty k)

def flipU (u : Rv k) : Rv k := (flipH u.1, flipP u.2)

@[fun_prop] theorem continuous_flipU : Continuous (@flipU k) := by unfold flipU; /-> ⊢ Continuous fun u => (flipH u.1, flipP u.2) -/ fun_prop

structure Sym (ν : Pr (Ty K)) (r : Pr (Rv k)) : Prop where
  symm : r.map flipU = r
  top : r.map (·.1 K) = .dirac ν

variable {c : (Fin (n + 2) → Bool) → ℝ}

theorem Sym.ex_flip {r : Pr (Rv k)} (h : Sym ν r) (f) (hf : Continuous f) : ex r f = ex r fun u => f (flipU u) := by
  rw [← ex_map r continuous_flipU, h.symm]

theorem Good.lg_wt (g : Good m β c) (ok : Ok m β) (h : k ≤ K) (x) : Lg β 1 (wt m c k K x) := by
  refine ⟨le_trans ?_ ((ok.pow_le k).trans (by simp))⟩
  --> ⊢ |wt m c k K x| ≤ m ^ k * lam β
  induction h using Nat.decreasingInduction with
  --> ⊢ |wt m c K K x| ≤ m ^ K * lam β
  | self => simpa [wt_self] using abs_mval_le ok.m0.le g.bound _
  | of_succ k h ih =>
    --> h : k < K;  ih : |wt m c (k + 1) K x| ≤ m ^ (k + 1) * lam β
    grw [wt_succ m c h, abs_add_le, ih, abs_mul, abs_mval_le ok.m0.le g.bound, abs_of_neg (sub_neg.2 ok.m1), pow_succ]; /-> ⊢ m ^ k * m * lam β + -(m - 1) * (m ^ k * lam β) ≤ m ^ k * lam β -/ linarith

section
variable (m ν c l) (r : Pr (Rv k)) (G H : Rv k → Rv k → (Fin n → Hist) → ℝ)

/-- Two legs are drawn from `r`, and the others from the prior. -/
def av : ℝ := ex (.pi fun _ => prior ν) fun e => ex r fun u => ex r fun v => exp (wt m c l K (vecCons u.1 (vecCons v.1 e))) * G u v e

theorem av_add : (av m l ν c r fun u v e => G u v e + H u v e) = av m l ν c r G + av m l ν c r H := by lin [av, mul_add]
theorem av_sub : (av m l ν c r fun u v e => G u v e - H u v e) = av m l ν c r G - av m l ν c r H := by lin [av, mul_sub]
theorem av_mul (a : ℝ) : (av m l ν c r fun u v e => a * G u v e) = a * av m l ν c r G := by lin [av, mul_left_comm _ a]

variable {m ν c l}

theorem av_succ (h : l < K) : av m l ν c r G =
    av m (l + 1) ν c r fun u v e => exp ((m - 1) * mval m c l (vecCons (u.1 l) (vecCons (v.1 l) (e · l)))) * G u v e := by
  simp only [av, wt_succ m c h, comp_vecCons, exp_add, mul_assoc]; /-> ⊢ (ex (Pr.pi fun x => prior ν) fun e => ex r fun u => ex r fun v => rexp (wt m c (l + 1) K (vecCons u.1 (vecCons v.1 e))) * (rexp ((m - 1) * mval m c l (vecCons (u.1 l) (vecCons (v.1 l) ((fun x => x l) ∘ e)))) * G u v e)) = ex (Pr.pi fun x => prior ν) fun e => ex r fun u => ex r fun v => rexp (wt m c (l + 1) K (vecCons u.1 (vecCons v.1 e))) * (… * G u v e) -/ rfl

theorem av_prior (h : l < K) (G : Rv k → Rv k → _ → ℝ) (hG : Continuous fun p : _ × _ × _ => G p.1 p.2.1 p.2.2) :
    (av m (l + 1) ν c r fun u v e => ex (.pi (e · (l + 1))) fun t => G u v t) =
      av m (l + 1) ν c r fun u v e => G u v fun i => .mk (e i l) := by
  csimp [av, ← ex_const_mul, ex_swap r (.pi _)]
  --> ⊢ (ex (Pr.pi fun x => prior ν) fun e => ex (Pr.pi fun x => e x (l + 1)) fun y => ex r fun x => ex r fun x_1 => rexp (wt m c (l + 1) K (vecCons x.1 (vecCons x_1.1 e))) * G x x_1 y) = ex (Pr.pi fun x => prior ν) fun e => ex r fun u => ex r fun v => rexp (wt m c (l + 1) K (vecCons u.1 (vecCons v.1 e))) * G u v fun i => Ty.mk (e i l)
  refine ex_prior_succ h _ fun x y e => funext fun t => ex_congr _ fun u => ex_congr _ fun v => ?_
  --> x y : Fin n → Hist;  e : ∀ (i : Fin n), ∀ l_1 ≥ l + 1, y i l_1 = x i l_1;  t : Fin n → Ty (l + 1)
  --> u v : Rv k
  --> ⊢ rexp (wt m c (l + 1) K (vecCons u.1 (vecCons v.1 y))) * G u v t = rexp (wt m c (l + 1) K (vecCons u.1 (vecCons v.1 x))) * G u v t
  congr 2
  --> ⊢ wt m c (l + 1) K (vecCons u.1 (vecCons v.1 y)) = wt m c (l + 1) K (vecCons u.1 (vecCons v.1 x))
  exact wt_above m c h _ _ (Fin.cases (by simp) (Fin.cases (by simp) (by simpa using e)))

variable {G H} (h : ∀ u v e, Bd β i (G u v e) (H u v e))
include h

theorem Bd.av (hG : Continuous fun p : _ × _ × _ => G p.1 p.2.1 p.2.2 := by fun_prop)
    (hH : Continuous fun p : _ × _ × _ => H p.1 p.2.1 p.2.2 := by fun_prop) : Bd β i (av m l ν c r G) (av m l ν c r H) :=
  .ex _ fun e => .ex r fun u => .ex r fun v => ((refl (exp_nonneg _)).mul (h u v e)).of

theorem Good.av (g : Good m β c) (ok : Ok m β) (hl : l ≤ K) (hG : Continuous fun p : _ × _ × _ => G p.1 p.2.1 p.2.2 := by fun_prop)
    (hH : Continuous fun p : _ × _ × _ => H p.1 p.2.1 p.2.2 := by fun_prop) :
    Bd β (1 + i) (av m l ν c r G) (ex (.pi fun _ => prior ν) fun e => ex r fun u => ex r fun v => H u v e) :=
  .ex _ fun e => .ex r fun u => .ex r fun v => (g.lg_wt ok hl _).e0.cmul (h u v e)

end

section
variable (m β)

def resp (ξ : Pr (Ty k)) (t : Ty k) : ℝ := var2 ξ fun a => tval m (edgeC β) k ![a, t]

@[fun_prop] theorem continuous_resp {ξ : A → Pr (Ty k)} {t : A → Ty k} (h : Continuous ξ) (ht : Continuous t) :
    Continuous fun a => resp m β (ξ a) (t a) := by unfold resp; /-> ⊢ Continuous fun a => var2 (ξ a) fun a_1 => tval m (edgeC β) k ![a_1, t a] -/ fun_prop

theorem resp_nonneg (ξ : Pr (Ty k)) (t) : 0 ≤ resp m β ξ t := le_ex _ fun _ => le_ex _ fun _ => sq_nonneg _

def jay (r : Pr (Rv k)) : ℝ := ex r fun u => ex r fun v => dd u.2 v.2 fun a b => tval m (edgeC β) k ![a, b]

theorem jay_nonneg (r : Pr (Rv k)) : 0 ≤ jay m β r := by
  unfold jay dd dif
  --> ⊢ 0 ≤ ex r fun u => ex r fun v => ex u.2 fun a => ex u.2 fun a' => ex v.2 fun b => ex v.2 fun b' => ((fun a b => tval m (edgeC β) k ![a, b]) a b - (fun a b => tval m (edgeC β) k ![a, b]) a b' - (fun a b => tval m (edgeC β) k ![a, b]) a' b + (fun a b => tval m (edgeC β) k ![a, b]) a' b') ^ 2
  repeat refine le_ex _ fun _ => ?_
  --> x✝⁵ x✝⁴ : Rv k;  x✝³ x✝² x✝¹ x✝ : Ty k  ⊢ 0 ≤ (… x✝³ x✝¹ - … x✝³ x✝ - … x✝² x✝¹ + … x✝² x✝) ^ 2
  positivity

variable (ν c)

/-- The conditional mutual information of two legs, when the others have posteriors `η`. -/
def info (r : Pr (Rv k)) (η : Hist → Pr (Ty k)) : ℝ := av m k ν c r fun u v e => mi u.2 v.2 (pairC m c k fun i => η (e i))

theorem info_nonneg (r : Pr (Rv k)) (η) (h : Continuous η := by fun_prop) : 0 ≤ info m ν c r η :=
  le_ex _ fun _ => le_ex _ fun _ => le_ex _ fun _ => mul_nonneg (exp_nonneg _) (mi_nonneg _ _ (by fun_prop))

end

theorem Ok.cross (ok : Ok m β) {r : Pr (Rv (k + 1))} (h : Sym ν r) (κ : Rv (k + 1) → _) (hκ : Continuous κ := by fun_prop) :
    Bd β 4 (ex r fun u => ex r fun v => ex (κ v) (resp m β u.2) * ex (κ u) (resp m β v.2)) ((m ^ (k + 1)) ^ 2 * jay m β r) := by
  obtain ⟨z, hz⟩ := mval_para m β k
  --> z : ℝ;  hz : ∀ (a : Pr (Ty k)), mval m (edgeC β) k ![a, para k] = z
  have h1 := (ok.lor_tval (k + 1)).swap_le (c := .mk (para k)) (by simp [tval_succ, Ty.map, ← flipP.eq_1, hz])
    (fun _ _ => abs_tval_le ok.m0.le (good_edge (m := m)).bound _) r (·.2) fun u => flipP (κ u)
  --> h1 : (ex r fun u => ex r fun v => (ex (flipP (κ v)) fun t => var2 u.2 fun x => tval m (edgeC β) (k + 1) ![x, Ty.map not (k + 1) t]) * ex (flipP (κ u)) fun t => var2 v.2 fun x => tval m (edgeC β) (k + 1) ![x, Ty.map not (k + 1) t]) ≤ (2 * (m ^ (k + 1) * lam β)) ^ 2 * ex r fun u => ex r fun v => dd u.2 v.2 fun a b => tval m (edgeC β) (k + 1) ![a, Ty.map not (k + 1) b]
  have e : jay m β r = ex r fun u => ex r fun v => dd u.2 v.2 fun a b => tval m (edgeC β) _ ![a, Ty.map not _ b] := by
    unfold jay dd dif
    refine ex_congr _ fun u => ?_
    --> u : Rv (k + 1)  ⊢ (long)
    crw [h.ex_flip]; exs [flipU, flipP]
  --> e : jay m β r = ex r fun u => ex r fun v => dd u.2 v.2 fun a b => tval m (edgeC β) (k + 1) ![a, Ty.map not (k + 1) b]
  exs [← e, flipP, Ty.flip_flip] at h1
  --> h1 : (ex r fun u => ex r fun v => (ex (κ v) fun x => var2 u.2 fun x_1 => tval m (edgeC β) (k + 1) ![x_1, x]) * ex (κ u) fun x => var2 v.2 fun x_1 => tval m (edgeC β) (k + 1) ![x_1, x]) ≤ (2 * (m ^ (k + 1) * lam β)) ^ 2 * jay m β r
  have l : Lg β 2 (2 * lam β) := ⟨by simp [abs_of_pos (one_pos.trans_le (one_le_lam β))]⟩
  refine (Bd.unit (le_ex _ fun _ => le_ex _ fun _ => ?_) h1).trans
    ((l.bd.sq.mul (.refl (mul_nonneg (sq_nonneg (m ^ (k + 1))) (jay_nonneg m β r)))).of (j := 4))
  --> x✝¹ x✝ : Rv (k + 1)
  --> ⊢ 0 ≤ (ex (κ x✝) fun x => var2 x✝¹.2 fun x_1 => tval m (edgeC β) (k + 1) ![x_1, x]) * ex (κ x✝¹) fun x => var2 x✝.2 fun x_1 => tval m (edgeC β) (k + 1) ![x_1, x]
  apply mul_nonneg <;> exact le_ex _ (resp_nonneg m β _)

theorem Ok.cross' (ok : Ok m β) {r : Pr (Rv (k + 1))} (h : Sym ν r) (μ : Pr X) (κ : X → Rv (k + 1) → _)
    (hκ : Continuous fun p : _ × _ => κ p.1 p.2 := by fun_prop) :
    Bd β 4 (ex μ fun e => ex r fun u => ex r fun v => ex (κ e v) (resp m β u.2) * ex (κ e u) (resp m β v.2)) (jay m β r) :=
  (Bd.ex μ fun e => ok.cross h (κ e)).to (by
    --> ⊢ (ex μ fun e => (m ^ (k + 1)) ^ 2 * jay m β r) ≤ jay m β r
    rw [ex_const, ← pow_mul]; /-> ⊢ m ^ ((k + 1) * 2) * jay m β r ≤ jay m β r -/ exact mul_le_of_le_one_left (jay_nonneg ..) (pow_le_one₀ ok.m0.le ok.m1.le))

theorem Lg.le_mul {a b} (h : Lg β i a) (hb : 0 ≤ b) : Bd β i b (exp a * b) :=
  (h.neg.e0.cmul (.refl (mul_nonneg (exp_nonneg a) hb))).eq

theorem bd_nat (n : ℕ) : Bd β n n 1 := Lg.bd ⟨by grw [← one_le_lam]; /-> ⊢ |↑n| ≤ ↑n * 1 -/ simp⟩

theorem Ok.jay_le (ok : Ok m β) (h : k ≤ K) (r : Pr (Rv k)) (η) : Bd β 37 (jay m β r) (info m ν (edgeC β) r η) := by
  lin [info, av, pairC_nil, ex_pi_nil]
  --> ⊢ Bd β 37 (jay m β r) (ex r fun u => ex r fun v => rexp (wt m (edgeC β) k K ![u.1, v.1]) * mi u.2 v.2 fun a b => tval m (edgeC β) k ![a, b])
  refine .ex r (fun u => .ex r (fun v => ?_) (by unfold dd dif; fun_prop)) (by unfold dd dif; /-> ⊢ Continuous fun u => ex r fun v => ex u.2 fun a => ex u.2 fun a' => ex v.2 fun b => ex v.2 fun b' => ((fun a b => tval m (edgeC β) k ![a, b]) a b - (fun a b => tval m (edgeC β) k ![a, b]) a b' - (fun a b => tval m (edgeC β) k ![a, b]) a' b + (fun a b => tval m (edgeC β) k ![a, b]) a' b') ^ 2 -/ fun_prop)
  --> u v : Rv k
  --> ⊢ Bd β 37 (dd u.2 v.2 …) (rexp (wt m (edgeC β) k K ![u.1, v.1]) * mi u.2 v.2 fun a b => tval m (edgeC β) k ![a, b])
  have c : Continuous fun p : _ × _ => tval m (edgeC β) k ![p.1, p.2] := by fun_prop
  --> c : Continuous fun p => tval m (edgeC β) k ![p.1, p.2]
  refine .trans (i := 20) ⟨?_⟩ ((bd_nat 16).cmul ((good_edge.lg_wt ok h _).le_mul (mi_nonneg _ _ c)))
  --> ⊢ |dd u.2 v.2 …| ≤ rexp (lam β) ^ 20 * (↑16 * …)
  grw [abs_of_nonneg, dd_le_mi _ _ c fun _ _ => good_edge.lg_tval ok _, mul_left_comm]; /-> ⊢ rexp (lam β) ^ 20 * (16 * mi u.2 v.2 fun x x_1 => tval m (edgeC β) k ![x, x_1]) ≤ … -/ rfl
  --> ⊢ 0 ≤ dd u.2 v.2 fun a b => tval m (edgeC β) k ![a, b]
  unfold dd dif
  --> ⊢ 0 ≤ ex u.2 fun a => ex u.2 fun a' => ex v.2 fun b => ex v.2 fun b' => ((fun a b => tval m (edgeC β) k ![a, b]) a b - (fun a b => tval m (edgeC β) k ![a, b]) a b' - (fun a b => tval m (edgeC β) k ![a, b]) a' b + (fun a b => tval m (edgeC β) k ![a, b]) a' b') ^ 2
  repeat refine le_ex _ fun _ => ?_
  --> x✝³ x✝² x✝¹ x✝ : Ty k  ⊢ 0 ≤ (… x✝³ x✝¹ - … x✝³ x✝ - … x✝² x✝¹ + … x✝² x✝) ^ 2
  positivity

end
end CS.Max

end

section -- Up.Max.Descent


/-! Stability descends to every level. Delaying or advancing a choice gives the key estimates. -/

set_option maxHeartbeats 200000

namespace CS.Max
open Real Finset Function
open Matrix (vecCons)
noncomputable section

variable {X : Type} [TopologicalSpace X] [Sp X] {m β δ : ℝ} {k l n K : ℕ} {ν : Pr (Ty K)} {c : (Fin (n + 2) → Bool) → ℝ}

theorem mval_bind (μ : Pr X) (κ : X → Pr (Ty k)) (e) (h : Continuous κ) :
    mval m c k (vecCons (μ.bind κ) e) = lse μ fun a => mval m c k (vecCons (κ a) e) := by csimp [mval, Pr.pi_cons, lse_bind]

theorem Good.mval_swap (g : Good m β c) (a b e) : mval m c k (vecCons a (vecCons b e)) = mval m c k (vecCons b (vecCons a e)) :=
  exp_injective ((g.multi k).swap ..)

theorem Good.mval_bind (g : Good m β c) (μ : Pr X) (κ : X → Pr (Ty k)) (b e) (h : Continuous κ) :
    mval m c k (vecCons b (vecCons (μ.bind κ) e)) = lse μ fun a => mval m c k (vecCons b (vecCons (κ a) e)) := by
  rw [g.mval_swap, Max.mval_bind _ _ _ h]; /-> ⊢ (lse μ fun a => mval m c k (vecCons (κ a) (vecCons b e))) = … -/ simp only [g.mval_swap b]

variable (m ν c) in
def hess (r : Pr (Rv k)) (p q : Rv k → Pr (Ty l)) : ℝ :=
  av m l ν c r fun u v e => dif (fun a b => exp (mval m c l (vecCons a (vecCons b (e · l))))) (p u) (q u) (p v) (q v)

theorem hess_succ (h : l < K) (r : Pr (Rv k)) (p q) (hp : Continuous p) (hq : Continuous q) :
    hess m ν c r p q = av m (l + 1) ν c r fun u v e => dif (fun μ μ' => ex μ fun a => ex μ' fun b =>
      exp (m * mval m c l (vecCons (Ty.law a) (vecCons b.law (e · l))))) (p u) (q u) (p v) (q v) := by
  csimp [hess, dif, exp_mval, ex_pi_cons, ex_swap (X := Ty (l + 1)) _ (Pr.pi (ι := Fin n) (X := Ty (l + 1)) _),
    ← ex_sub (Pr.pi (ι := Fin n) (X := Ty (l + 1)) _), ← ex_add (Pr.pi (ι := Fin n) (X := Ty (l + 1)) _)]
  crw [av_prior r h]
  simp only [tval_succ, ↓comp_vecCons, comp_def, Ty.law_mk]

theorem hess_top {r : Pr (Rv k)} (h : Sym ν r) (g : Good m β c) (p q) (hp : Continuous p) (hq : Continuous q) :
    hess m ν c r p q = exp (-mval m c K (vecCons ν (vecCons ν fun _ => ν))) *
      dif (fun a b => exp (mval m c K (vecCons a (vecCons b fun _ => ν)))) (r.bind p) (r.bind q) (r.bind p) (r.bind q) := by
  csimp [hess, av, dif, mval_bind]
  csimp [g.mval_bind, exp_lse, ← ex_sub, ← ex_add, ← ex_const_mul]
  refine .trans ?_ (ex_const (.pi fun _ : Fin n => prior ν) _)
  refine (ae_pi_run _).eq fun e he => (Ae.of_map h.top).eq fun u hu => (Ae.of_map h.top).eq fun v hv => ?_
  --> e : Fin n → Hist;  he : ∀ (i : Fin n), ∀ l ≥ K, e i l = update para K ν l;  u : Rv k;  hu : u.1 K = ν
  --> v : Rv k;  hv : v.1 K = ν  ⊢ (long)
  simp [wt_self, ↓comp_vecCons, comp_def, hu, hv, he]

/-- A perturbation `p - q`, whose responses are bounded by those of the posterior. -/
structure Pert (m β δ : ℝ) (p q : Rv k → Pr (Ty l)) (κ : Pr (Ty l) → Pr (Ty k)) : Prop where
  cp : Continuous p := by fun_prop
  cq : Continuous q := by fun_prop
  cκ : Continuous κ := by fun_prop
  flip : ∀ u, p (flipU u) = flipP (p u) ∧ q (flipU u) = flipP (q u)
  le : ∀ u η, |exp (mval m (edgeC β) l ![p u, η]) - exp (mval m (edgeC β) l ![q u, η])| ≤ δ * ex (κ η) (resp m β u.2)

abbrev lift (ε : unitInterval) (p : Rv k → Pr (Ty l)) (u : Rv k) : Pr (Ty (l + 1)) := .dirac (.mk (.mix ε (p u) (u.1 l)))

theorem exp_edge (μ η) : exp (mval m (edgeC β) (l + 1) ![μ, η]) =
    ex η fun b => ex μ fun a => exp (m * mval m (edgeC β) l ![a.law, b.law]) := by
  csimp [exp_mval, ex_pi_cons, ex_pi_nil, ex_swap μ, tval_succ, comp_vecCons, comp_vecEmpty]

theorem Pert.lift {p q : Rv k → Pr (Ty l)} {κ} (h : Pert m β δ p q κ) (ok : Ok m β) (ε : unitInterval) :
    Pert m β (m * exp ((1 - m) * (m ^ l * lam β)) * (ε * δ)) (lift ε p) (lift ε q) fun η => η.bind fun t => κ t.law := by
  obtain ⟨cp, cq, cκ, hf, h⟩ := h
  --> cp : Continuous p;  cq : Continuous q;  cκ : Continuous κ
  --> hf : ∀ (u : Rv k), p (flipU u) = flipP (p u) ∧ q (flipU u) = flipP (q u)
  --> h : ∀ (u : Rv k) (η : Pr (Ty l)), |rexp (mval m (edgeC β) l ![p u, η]) - rexp (mval m (edgeC β) l ![q u, η])| ≤ δ * ex (κ η) (resp m β u.2)
  refine { flip u := ?_, le u η := ?_ }
  --> u : Rv k
  --> ⊢ Max.lift ε p (flipU u) = flipP (Max.lift ε p u) ∧ Max.lift ε q (flipU u) = flipP (Max.lift ε q u)
  · simp only [Max.lift, hf]
    --> ⊢ Pr.dirac (Ty.mk (Pr.mix ε (flipP (p u)) ((flipU u).1 l))) = flipP (Pr.dirac (Ty.mk (Pr.mix ε (p u) (u.1 l)))) ∧ Pr.dirac (Ty.mk (Pr.mix ε (flipP (q u)) ((flipU u).1 l))) = flipP (Pr.dirac (Ty.mk (Pr.mix ε (q u) (u.1 l))))
    csimp [flipU, flipH, flipP, Pr.dirac_map, Ty.map, Ty.law_mk]
    --> ⊢ Pr.dirac (Ty.mk (Pr.mix ε ((p u).map (Ty.map not l)) ((u.1 l).map (Ty.map not l)))) = Pr.dirac (Ty.mk ((Pr.mix ε (p u) (u.1 l)).map (Ty.map not l))) ∧ Pr.dirac (Ty.mk (Pr.mix ε ((q u).map (Ty.map not l)) ((u.1 l).map (Ty.map not l)))) = Pr.dirac (Ty.mk ((Pr.mix ε (q u) (u.1 l)).map (Ty.map not l)))
    constructor <;> congr 2 <;> prx []
  --> u : Rv k;  η : Pr (Ty (l + 1))
  --> ⊢ |rexp (mval m (edgeC β) (l + 1) ![Max.lift ε p u, η]) - rexp (mval m (edgeC β) (l + 1) ![Max.lift ε q u, η])| ≤ … * (↑ε * δ) * ex (η.bind fun t => κ t.law) (resp m β u.2)
  · exs [exp_edge, Ty.law_mk]
    --> ⊢ |(ex η fun b => rexp (m * mval m (edgeC β) l ![Pr.mix ε (p u) (u.1 l), b.law])) - ex η fun b => rexp (m * mval m (edgeC β) l ![Pr.mix ε (q u) (u.1 l), b.law])| ≤ … * ex η fun x => ex (κ x.law) (resp m β u.2)
    rw [← ex_sub, ← ex_const_mul]
    --> ⊢ |ex η fun x => rexp (m * mval m (edgeC β) l ![Pr.mix ε (p u) (u.1 l), x.law]) - rexp (m * mval m (edgeC β) l ![Pr.mix ε (q u) (u.1 l), x.law])| ≤ ex η fun x => … * ex (κ x.law) (resp m β u.2)
    refine abs_ex_le_ex _ fun t => ?_
    --> t : Ty (l + 1)
    --> ⊢ |rexp (m * mval m (edgeC β) l ![Pr.mix ε (p u) (u.1 l), t.law]) - rexp (m * mval m (edgeC β) l ![Pr.mix ε (q u) (u.1 l), t.law])| ≤ … * ex (κ t.law) (resp m β u.2)
    have b := abs_mval_le (k := l) ok.m0.le (good_edge (m := m) (β := β)).bound
    --> b : ∀ (ξ : Fin (0 + 2) → Pr (Ty l)), |mval m (edgeC β) l ξ| ≤ m ^ l * lam β
    have := ok.m0
    --> this : 0 < m
    have := ε.2.1
    --> this : 0 ≤ ↑ε
    grw [exp_mul_lipschitz ok.m0.le ok.m1.le (b _) (b _), (good_edge.multi l).mix, (good_edge.multi l).mix,
      add_sub_add_right_eq_sub, ← mul_sub, abs_mul, h, abs_of_nonneg this]
    --> ⊢ … * (↑ε * (δ * ex (κ t.law) (resp m β u.2))) ≤ m * rexp ((1 - m) * (m ^ l * lam β)) * (↑ε * δ) * ex (κ t.law) (resp m β u.2)
    linarith

section
variable {r : Pr (Rv (k + 1))} (opt : Opt m β ν) (hr : Sym ν r)
include opt hr

theorem Pert.hess {p q : _ → Pr (Ty l)} {κ} (h : Pert m β δ p q κ) (hl : l < K) (g : Good m β c) : ∃ x, Bd β 10 x (δ ^ 2 * jay m β r) ∧
    ∀ ε, Bd β 41 (hess m ν c r (Max.lift ε p) (Max.lift ε q) - ε ^ 2 * m * (hess m ν c r p q - (1 - m) * x)) (ε ^ 3) := by
  obtain ⟨cp, cq, cκ, -, h⟩ := h
  --> cp : Continuous p;  cq : Continuous q;  cκ : Continuous κ
  --> h : ∀ (u : Rv (k + 1)) (η : Pr (Ty l)), |rexp (mval m (edgeC β) l ![p u, η]) - rexp (mval m (edgeC β) l ![q u, η])| ≤ δ * ex (κ η) (resp m β u.2)
  have ok := opt.1
  --> ok : Ok m β
  obtain ⟨T, z, cT, hT⟩ := g.cavity l
  --> T : (Fin (n + 1) → Pr (Ty l)) → Pr (Ty l);  z : (Fin (n + 1) → Pr (Ty l)) → ℝ;  cT : Continuous T
  --> hT : ∀ (a : Pr (Ty l)) (ξ : Fin (n + 1) → Pr (Ty l)), mval m c l (vecCons a ξ) = z ξ + mval m (edgeC β) l ![a, T ξ]
  let L (e : Fin n → Hist) (a b) := mval m c l (vecCons a (vecCons b (e · l)))
  have k (u ξ) : Bd β 2 (exp (mval m c l (vecCons (p u) ξ)) - exp (mval m c l (vecCons (q u) ξ))) _ :=
    (((g.lg_mval ok (vecCons (p u) ξ)).sub (good_edge.lg_mval ok ![p u, T ξ])).e0.cmul (.of_le (h u (T ξ)))).eq (by rw [hT, hT]; /-> u : Rv (k + 1);  ξ : Fin (n + 1) → Pr (Ty l)  ⊢ rexp (z ξ + mval m (edgeC β) l ![p u, T ξ]) - rexp (z ξ + mval m (edgeC β) l ![q u, T ξ]) = rexp (z ξ + mval m (edgeC β) l ![p u, T ξ] - mval m (edgeC β) l ![p u, T ξ]) * (rexp (mval m (edgeC β) l ![p u, T ξ]) - rexp (mval m (edgeC β) l ![q u, T ξ])) -/ exf)
  --> r : Pr (Rv (k✝ + 1));  p q : Rv (k✝ + 1) → Pr (Ty l);  κ : Pr (Ty l) → Pr (Ty (k✝ + 1))
  --> h : ∀ (u : Rv (k✝ + 1)) (η : Pr (Ty l)), …
  --> k : ∀ (u : Rv (k✝ + 1)) (ξ : Fin (n + 1) → Pr (Ty l)), Bd β 2 (rexp (mval m c l (vecCons (p u) ξ)) - rexp (mval m c l (vecCons (q u) ξ))) (δ * ex (κ (T ξ)) (resp m β u.2))
  refine ⟨av m l ν c r fun u v e => exp (-L e (u.1 l) (v.1 l)) * ((exp (L e (p u) (v.1 l)) - exp (L e (q u) (v.1 l))) *
    (exp (L e (p v) (u.1 l)) - exp (L e (q v) (u.1 l)))), ?_, fun ε => ?_⟩
  --> ⊢ Bd β 10 (av m l ν c r fun u v e => rexp (-L e (u.1 l) (v.1 l)) * ((rexp (L e (p u) (v.1 l)) - rexp (L e (q u) (v.1 l))) * (rexp (L e (p v) (u.1 l)) - rexp (L e (q v) (u.1 l))))) (δ ^ 2 * jay m β r)
  · refine ((g.av r (fun u v e => (g.lg_mval ok _).neg.e0.cmul ((k u _).mul (k v _))) ok hl.le).to ?_).mul_trans
      (ok.cross' hr (.pi fun _ => prior ν) fun e v => κ (T (vecCons (v.1 l) (e · l))))
    --> ⊢ (ex (Pr.pi fun x => prior ν) fun e => ex r fun u => ex r fun v => δ * ex (κ (T (vecCons (v.1 l) fun x => e x l))) (resp m β u.2) * (δ * ex (κ (T (vecCons (u.1 l) fun x => e x l))) (resp m β v.2))) ≤ δ ^ 2 * ex (Pr.pi fun x => prior ν) fun e => ex r fun u => ex r fun v => ex (κ (T (vecCons (v.1 l) fun x => e x l))) (resp m β u.2) * ex (κ (T (vecCons (u.1 l) fun x => e x l))) (resp m β v.2)
    lin [mul_mul_mul_comm δ _ δ, sq, le_refl]
  --> ε : ↑unitInterval
  --> ⊢ Bd β 41 (… - ↑ε ^ 2 * m * (Max.hess m ν c r p q - (1 - m) * av m l ν c r fun u v e => rexp (-L e (u.1 l) (v.1 l)) * ((rexp (L e (p u) (v.1 l)) - rexp (L e (q u) (v.1 l))) * (rexp (L e (p v) (u.1 l)) - rexp (L e (q v) (u.1 l)))))) (↑ε ^ 3)
  · have := g.av (ν := ν) r (fun u v e => dif_mix (L := L e) (M := fun a b => L e (.mix ε a (u.1 l)) (.mix ε b (v.1 l))) ε ok.m0.le
      ok.m1.le (fun _ _ => g.lg_mval ok _) (fun _ _ => g.lg_mval ok _) (u.1 l) (v.1 l) (p u) (q u) (p v) (q v)
      fun a b => by simp only [L, ↓(g.multi l).mix, (g.multi l).mix']) ok hl (by unfold dif; fun_prop)
    lin [] at this
    refine this.eq ?_
    --> ⊢ … - … = av m l.succ ν c r fun u v e => dif (fun a b => rexp (m * L e (Pr.mix ε a (u.1 l)) (Pr.mix ε b (v.1 l)))) (p u) (q u) (p v) (q v) - ↑ε ^ 2 * m * rexp ((m - 1) * L e (u.1 l) (v.1 l)) * (dif (fun a b => rexp (L e a b)) (p u) (q u) (p v) (q v) - (1 - m) * (rexp (-L e (u.1 l) (v.1 l)) * ((rexp (L e (p u) (v.1 l)) - rexp (L e (q u) (v.1 l))) * (rexp (L e (u.1 l) (p v)) - rexp (L e (u.1 l) (q v))))))
    rw [hess_succ hl _ _ _ (by fun_prop) (by fun_prop), Max.hess, ← av_mul, ← av_sub, av_succ _ _ hl, ← av_mul, ← av_sub]
    exs [dif, Ty.law_mk, L, mul_assoc]
    refine congrArg _ (funext₃ fun u v e => ?_)
    --> u v : Rv (k✝ + 1);  e : Fin n → Hist  ⊢ (long)
    rw [g.mval_swap (p v) (u.1 l), g.mval_swap (q v) (u.1 l)]

theorem Pert.descent {p q : _ → Pr (Ty l)} {κ} (h : Pert m β δ p q κ) (hl : l ≤ K) : Max.hess m ν (edgeC β) r p q ≤
    3 * Max.hess (n := 2) m ν (starC β) r p q + 4 * exp (m ^ l * lam β) ^ 2 * (exp (lam β) ^ 10 * (δ ^ 2 * jay m β r)) := by
  have j := jay_nonneg m β r
  --> j : 0 ≤ jay m β r
  have m0 := opt.m0
  --> m0 : 0 < m
  induction hl using Nat.decreasingInduction generalizing δ with
  | self =>
    --> p q : Rv (k + 1) → Pr (Ty K);  κ : Pr (Ty K) → Pr (Ty (k + 1))
    --> ⊢ Max.hess m ν (edgeC β) r p q ≤ 3 * Max.hess m ν (starC β) r p q + 4 * rexp (m ^ K * lam β) ^ 2 * …
    obtain ⟨cp, cq, -, h, -⟩ := h
    --> cp : Continuous p;  cq : Continuous q
    --> h : ∀ (u : Rv (k + 1)), p (flipU u) = flipP (p u) ∧ q (flipU u) = flipP (q u)
    rw [hess_top hr good_edge p q cp cq, hess_top hr good_star p q cp cq]
    --> ⊢ rexp (-mval m (edgeC β) K (vecCons ν (vecCons ν fun x => ν))) * dif (fun a b => rexp (mval m (edgeC β) K (vecCons a (vecCons b fun x => ν)))) (r.bind p) (r.bind q) (r.bind p) (r.bind q) ≤ 3 * (rexp (-mval m (starC β) K (vecCons ν (vecCons ν fun x => ν))) * dif (fun a b => rexp (mval m (starC β) K (vecCons a (vecCons b fun x => ν)))) (r.bind p) (r.bind q) (r.bind p) (r.bind q)) + …
    simp only [const_vec, Matrix.empty_eq]
    --> ⊢ rexp (-mval m (edgeC β) K ![ν, ν]) * dif (fun a b => rexp (mval m (edgeC β) K ![a, b])) (r.bind p) (r.bind q) (r.bind p) (r.bind q) ≤ 3 * (rexp (-mval m (starC β) K ![ν, ν, ν, ν]) * dif (fun a b => rexp (mval m (starC β) K ![a, b, ν, ν])) (r.bind p) (r.bind q) (r.bind p) (r.bind q)) + …
    refine le_add_of_le_of_nonneg (opt.stable _ _ ?_ ?_) (by positivity) <;> symm <;> prx [flipP] <;> crw [hr.ex_flip] <;> exs [h, flipP]
  | of_succ l hl ih =>
    --> hl : l < K
    --> ih : ∀ {δ : ℝ} {p q : Rv (k + 1) → Pr (Ty (l + 1))} {κ : Pr (Ty (l + 1)) → Pr (Ty (k + 1))}, Pert m β δ p q κ → Max.hess m ν (edgeC β) r p q ≤ 3 * Max.hess m ν (starC β) r p q + 4 * rexp (m ^ (l + 1) * lam β) ^ 2 * (rexp (lam β) ^ 10 * (δ ^ 2 * jay m β r))
    obtain ⟨x, ⟨x1⟩, x2⟩ := h.hess opt hr hl good_edge
    --> x : ℝ
    --> x2 : ∀ (ε : ↑unitInterval), Bd β 41 (Max.hess m ν (edgeC β) r (Max.lift ε p) (Max.lift ε q) - ↑ε ^ 2 * m * (Max.hess m ν (edgeC β) r p q - (1 - m) * x)) (↑ε ^ 3)
    --> x1 : |x| ≤ rexp (lam β) ^ 10 * (δ ^ 2 * jay m β r)
    obtain ⟨y, ⟨y1⟩, y2⟩ := h.hess opt hr hl good_star
    --> y : ℝ
    --> y2 : ∀ (ε : ↑unitInterval), Bd β 41 (Max.hess m ν (starC β) r (Max.lift ε p) (Max.lift ε q) - ↑ε ^ 2 * m * (Max.hess m ν (starC β) r p q - (1 - m) * y)) (↑ε ^ 3)
    --> y1 : |y| ≤ rexp (lam β) ^ 10 * (δ ^ 2 * jay m β r)
    replace ih (ε) := ih (h.lift opt.1 ε)
    --> ih : ∀ (ε : ↑unitInterval), Max.hess m ν (edgeC β) r (Max.lift ε p) (Max.lift ε q) ≤ 3 * Max.hess m ν (starC β) r (Max.lift ε p) (Max.lift ε q) + 4 * rexp (m ^ (l + 1) * lam β) ^ 2 * (rexp (lam β) ^ 10 * ((m * rexp ((1 - m) * (m ^ l * lam β)) * (↑ε * δ)) ^ 2 * jay m β r))
    have e : exp (m ^ l * lam β) = exp (m ^ (l + 1) * lam β) * exp ((1 - m) * (m ^ l * lam β)) := by rw [← exp_add]; /-> ⊢ rexp (m ^ l * lam β) = rexp (m ^ (l + 1) * lam β + (1 - m) * (m ^ l * lam β)) -/ ring_nf
    have := nonneg_at_zero (fun ε => m * (3 * (Max.hess (n := 2) m ν (starC β) r p q - (1 - m) * y) - (Max.hess m ν (edgeC β) r p q -
      (1 - m) * x) + m * 4 * exp (m ^ l * lam β) ^ 2 * (exp (lam β) ^ 10 * (δ ^ 2 * jay m β r))) + 4 * exp (lam β) ^ 41 * ε)
      fun ε hε => nonneg_of_mul_nonneg_right (by
        --> ε : ↑unitInterval;  hε : 0 < ↑ε
        --> ⊢ 0 ≤ ↑ε ^ 2 * (m * (3 * (Max.hess m ν (starC β) r p q - (1 - m) * y) - (Max.hess m ν (edgeC β) r p q - (1 - m) * x) + m * 4 * rexp (m ^ l * lam β) ^ 2 * …) + 4 * rexp (lam β) ^ 41 * ↑ε)
        rw [e]; linear_combination ih ε + neg_le_of_abs_le (x2 ε).1 + 3 * le_of_abs_le (y2 ε).1) (pow_pos hε 2)
    --> this : 0 ≤ m * (3 * (Max.hess m ν (starC β) r p q - (1 - m) * y) - (Max.hess m ν (edgeC β) r p q - (1 - m) * x) + m * 4 * rexp (m ^ l * lam β) ^ 2 * (rexp (lam β) ^ 10 * (δ ^ 2 * jay m β r))) + 4 * rexp (lam β) ^ 41 * ↑0
    rw [Set.Icc.coe_zero, mul_zero, add_zero, mul_nonneg_iff_of_pos_left m0] at this
    --> this : 0 ≤ 3 * (Max.hess m ν (starC β) r p q - (1 - m) * y) - (Max.hess m ν (edgeC β) r p q - (1 - m) * x) + m * 4 * rexp (m ^ l * lam β) ^ 2 * (rexp (lam β) ^ 10 * (δ ^ 2 * jay m β r))
    have e : 1 ≤ exp (m ^ l * lam β) ^ 2 := one_le_pow₀ (one_le_exp (by unfold lam; /-> ⊢ 0 ≤ m ^ l * (4 * |β| + 1) -/ positivity))
    have t := sub_pos.2 opt.m1
    --> t : 0 < 1 - m
    linear_combination this + (1 - m) * (le_of_abs_le x1 + 3 * neg_le_of_abs_le y1 + 4 * (exp (lam β) ^ 10 * (δ ^ 2 * jay m β r)) * e)

variable (m ν c r) in
def mx (g : Pr (Ty k) → unitInterval) : ℝ := av m (k + 1) ν c r fun u v e => g (u.2.bind Ty.law) * g (v.2.bind Ty.law) *
  mixed (fun a => exp (m * a)) u.2 v.2 fun a b => mval m c k (vecCons a.law (vecCons b.law (e · k)))

theorem Opt.mx_le (hk : k < K) (g) (cg : Continuous g) (hg : ∀ ξ, g (flipP ξ) = g ξ) :
    ∃ x, Bd β 80 x ((1 - m) ^ 2 * jay m β r) ∧ mx m ν (edgeC β) r g ≤ 3 * mx (n := 2) m ν (starC β) r g + x := by
  have ok := opt.1
  --> ok : Ok m β
  have t := sub_pos.2 ok.m1
  --> t : 0 < 1 - m
  have m0 := ok.m0
  --> m0 : 0 < m
  let q (u : Rv (k + 1)) := Pr.dirac (Ty.mk (u.2.bind Ty.law))
  have h : Pert m β (exp (lam β) ^ 30 * (1 - m)) (fun u => .mix (g (u.2.bind Ty.law)) u.2 (q u)) q id := by
    refine { flip u := ?_, le u η := ?_ }
    --> u : Rv (k + 1)
    --> ⊢ Pr.mix (g ((flipU u).2.bind Ty.law)) (flipU u).2 (q (flipU u)) = flipP (Pr.mix (g (u.2.bind Ty.law)) u.2 (q u)) ∧ q (flipU u) = flipP (q u)
    · have e : (flipP u.2).bind Ty.law = flipP (u.2.bind Ty.law) := by prx [flipP, Ty.map, Ty.law_mk]
      simp only [q, flipU, e, hg]
      --> ⊢ Pr.mix (g (u.2.bind Ty.law)) (flipP u.2) (Pr.dirac (Ty.mk (flipP (u.2.bind Ty.law)))) = flipP (Pr.mix (g (u.2.bind Ty.law)) u.2 (Pr.dirac (Ty.mk (u.2.bind Ty.law)))) ∧ Pr.dirac (Ty.mk (flipP (u.2.bind Ty.law))) = flipP (Pr.dirac (Ty.mk (u.2.bind Ty.law)))
      constructor <;> prx [flipP] <;> simp only [Ty.map, Ty.law_mk]
    --> u : Rv (k + 1);  η : Pr (Ty (k + 1))
    --> ⊢ |rexp (mval m (edgeC β) (k + 1) ![…, η]) - rexp (mval m (edgeC β) (k + 1) ![q u, η])| ≤ rexp (lam β) ^ 30 * (1 - m) * ex (id η) (resp m β u.2)
    have l (t a : Ty (k + 1)) := good_edge.lg_mval ok ![a.law, t.law]
    --> l : ∀ (t a : Ty (k + 1)), Lg β 1 (mval m (edgeC β) k ![a.law, t.law])
    have e (t : Ty (k + 1)) : Bd β 4 (var2 u.2 fun a => mval m (edgeC β) k ![a.law, t.law]) (resp m β u.2 t) := by
      have := (Bd.unit (β := β) (inv_pos.2 m0).le (by grw [← ok.half]; simp)).trans (bd_nat 2)
      --> this : Bd β (0 + 2) m⁻¹ 1
      refine (this.cmul (this.cmul (.refl (resp_nonneg ..)))).eq ?_
      --> ⊢ (var2 u.2 fun a => mval m (edgeC β) k ![a.law, t.law]) = m⁻¹ * (m⁻¹ * resp m β u.2 t)
      simp [resp, var2, tval_succ, ← mul_sub, mul_pow]; /-> ⊢ (ex u.2 fun a => ex u.2 fun b => (mval m (edgeC β) k ![a.law, t.law] - mval m (edgeC β) k ![b.law, t.law]) ^ 2) = m⁻¹ * (m⁻¹ * (m ^ 2 * ex u.2 fun x => ex u.2 fun x_1 => (mval m (edgeC β) k ![x.law, t.law] - mval m (edgeC β) k ![x_1.law, t.law]) ^ 2)) -/ field
    rw [mul_assoc]
    --> ⊢ … ≤ rexp (lam β) ^ 30 * ((1 - m) * ex (id η) (resp m β u.2))
    refine (((Bd.unit (g (u.2.bind Ty.law)).2.1 (g _).2.2).cmul (.ex η fun t =>
      (gap_le u.2 (by fun_prop) (l t) (m := m) (by grind)).mul_trans ((ent_le_var _ (by fun_prop) (l t)).trans (e t)))).of ?_ ?_).1
    --> ⊢ … = ↑(g (u.2.bind Ty.law)) * ex η fun t => (ex u.2 fun x => rexp (m * mval m (edgeC β) k ![x.law, t.law])) - rexp (m * lse u.2 fun x => mval m (edgeC β) k ![x.law, t.law])
    · exs [q, exp_edge, Ty.law_mk, mval_bind]; lin []; ring
    --> ⊢ (ex η fun t => |m - 1| * resp m β u.2 t) ≤ (1 - m) * ex (id η) (resp m β u.2)
    · simp [abs_sub_comm m, abs_of_pos t]
  have l : Lg β 1 (m ^ (k + 1) * lam β) := ⟨by grw [abs_of_pos (by unfold lam; positivity), ok.pow_le]; /-> ⊢ lam β ≤ ↑1 * lam β -/ simp⟩
  have e {n} {c : (Fin (n + 2) → Bool) → ℝ} (h : Good m β c) :
      hess m ν c r (fun u => .mix (g (u.2.bind Ty.law)) u.2 (q u)) q = mx m ν c r g := by
    crw [hess_succ hk]
    --> ⊢ (av m (k + 1) ν c r fun u v e => dif (fun μ μ' => ex μ fun a => ex μ' fun b => rexp (m * mval m c k (vecCons a.law (vecCons b.law fun x => e x k)))) (Pr.mix (g (u.2.bind Ty.law)) u.2 (q u)) (q u) (Pr.mix (g (v.2.bind Ty.law)) v.2 (q v)) (q v)) = mx m ν c r g
    refine congrArg _ (funext₃ fun u v e => ?_)
    --> u v : Rv (k + 1);  e : Fin n → Hist
    --> ⊢ … = ↑(g (u.2.bind Ty.law)) * ↑(g (v.2.bind Ty.law)) * mixed (fun a => rexp (m * a)) u.2 v.2 fun a b => mval m c k (vecCons a.law (vecCons b.law fun x => e x k))
    exs [dif, q, Ty.law_mk, mval_bind]; csimp [h.mval_bind]; lin [mixed]; ring
  refine ⟨_, ?_, e good_edge ▸ e good_star ▸ h.descent opt hr hk⟩
  --> ⊢ Bd β 80 (4 * rexp (m ^ (k + 1) * lam β) ^ 2 * (rexp (lam β) ^ 10 * ((rexp (lam β) ^ 30 * (1 - m)) ^ 2 * jay m β r))) ((1 - m) ^ 2 * jay m β r)
  have b (i) : Bd β i (exp (lam β) ^ i) 1 := ⟨by simp⟩
  exact (((bd_nat 4).mul l.e0.sq).mul ((b 70).mul (.refl (mul_nonneg (sq_nonneg (1 - m)) (jay_nonneg m β r))))).of

end

/-- The posterior of level `k + 1`, once it has been seen. -/
abbrev seen (k) (x : Hist) : Pr (Ty (k + 1)) := .dirac (.mk (x k))

theorem Opt.delay {r : Pr (Rv (k + 1))} (opt : Opt m β ν) (hr : Sym ν r) (hk : k < K) :
    3 * info (n := 2) m ν (starC β) r (seen k) - info m ν (edgeC β) r (seen k) ≤
      exp (lam β) ^ 300 * ((1 - m) * (info m ν (edgeC β) r (seen k) + info (n := 2) m ν (starC β) r (seen k))) := by
  have ok := opt.1
  --> ok : Ok m β
  have m0 := ok.m0
  --> m0 : 0 < m
  have t := sub_pos.2 ok.m1
  --> t : 0 < 1 - m
  obtain ⟨s, s0, s1, s2, hs⟩ : ∃ s > 0, s ≤ 2 * (1 - m) ∧ 1 - m ≤ s ∧ 1 + s = m⁻¹ :=
    ⟨(1 - m) / m, by positivity, by field_simp; linarith [ok.half], le_div_self t.le m0 ok.m1.le, by field⟩
  have i1 := info_nonneg m ν (edgeC β) r (seen k)
  --> i1 : 0 ≤ info m ν (edgeC β) r (seen k)
  have i2 := info_nonneg (n := 2) m ν (starC β) r (seen k)
  --> i2 : 0 ≤ info m ν (starC β) r (seen k)
  set I := info m ν (edgeC β) r (seen k) + info (n := 2) m ν (starC β) r (seen k)
  --> ⊢ 3 * info m ν (starC β) r (seen k) - info m ν (edgeC β) r (seen k) ≤ rexp (lam β) ^ 300 * ((1 - m) * I)
  have j : Bd β _ _ I := (ok.jay_le hk r _).to (le_add_of_nonneg_right i2)
  --> j : Bd β 37 (jay m β r) I
  have key {n} {c : (Fin (n + 2) → Bool) → ℝ} (g : Good m β c) (i : Bd β 0 (info m ν c r (seen k)) I) :
      Bd β 250 (mx m ν c r (fun _ => 1) + s * info m ν c r (seen k)) (s ^ 2 * I) := by
    obtain ⟨T, z, cT, hT⟩ := g.cavity k
    --> T : (Fin (n + 1) → Pr (Ty k)) → Pr (Ty k);  z : (Fin (n + 1) → Pr (Ty k)) → ℝ;  cT : Continuous T
    --> hT : ∀ (a : Pr (Ty k)) (ξ : Fin (n + 1) → Pr (Ty k)), mval m c k (vecCons a ξ) = z ξ + mval m (edgeC β) k ![a, T ξ]
    let G (e : Fin n → Hist) (a b : Ty (k + 1)) := m * mval m c k (vecCons a.law (vecCons b.law (e · k)))
    let κ (e : Fin n → Hist) (v : Rv (k + 1)) := v.2.map fun b => Ty.mk (T (vecCons b.law (e · k)))
    have e1 : (av m (k + 1) ν c r fun u v e => mi u.2 v.2 (G e)) = info m ν c r (seen k) := by
      unfold info pairC
      --> ⊢ … = av m (k + 1) ν c r fun u v e => mi u.2 v.2 fun a b => lse (Pr.pi fun i => seen k (e i)) fun t => tval m c (k + 1) (vecCons a (vecCons b t))
      csimp [Pr.pi_dirac, lse_dirac, tval_succ, ↓comp_vecCons, comp_def, Ty.law_mk, G]
    have e2 (e) (u v : Rv (k + 1)) : (ex v.2 fun b => var2 u.2 (G e · b)) = ex (κ e v) (resp m β u.2) := by
      exs [κ]; /-> ⊢ … = ex v.2 fun x => resp m β u.2 (Ty.mk (T (vecCons x.law fun x => e x k))) -/ simp [G, hT, resp, var2, mul_add, tval_succ]
    have e3 (e) (u v : Rv (k + 1)) : (ex v.2 fun b => var2 u.2 (G e b ·)) = ex (κ e v) (resp m β u.2) := by
      simp only [← e2, G, g.mval_swap]
    have h := Bd.av (m := m) (l := k + 1) (ν := ν) (c := c) r fun u v e => mixed_fine u.2 v.2 (g := G e) (by fun_prop)
      (fun _ _ => (g.lg_mval ok _).mul (by grind)) s0.le (by linarith [ok.half])
    --> h : Bd β 200 (av m (k + 1) ν c r fun u v e => (mixed (fun a => rexp ((1 + s)⁻¹ * a)) u.2 v.2 fun x y => (1 + s) * G e x y) + s * mi u.2 v.2 (G e)) (av m (k + 1) ν c r fun u v e => s ^ 2 * (mi u.2 v.2 (G e) + (ex v.2 fun y => var2 u.2 fun x => G e x y) * ex u.2 fun x => var2 v.2 fun x_1 => G e x x_1))
    simp only [av_add, av_mul, e1, e2, e3] at h
    --> h : Bd β 200 ((av m (k + 1) ν c r fun u v e => mixed (fun a => rexp ((1 + s)⁻¹ * a)) u.2 v.2 fun x y => (1 + s) * G e x y) + s * info m ν c r (seen k)) (s ^ 2 * (info m ν c r (seen k) + av m (k + 1) ν c r fun u v e => ex (κ e v) (resp m β u.2) * ex (κ e u) (resp m β v.2)))
    refine (h.mul_trans (i.add ((g.av r (fun u v e => .refl ?_) ok hk).trans (ok.cross' hr _ κ) |>.trans j))).of ?_
    --> u v : Rv (k + 1);  e : Fin n → Hist  ⊢ 0 ≤ ex (κ e v) (resp m β u.2) * ex (κ e u) (resp m β v.2)
    · apply mul_nonneg <;> exact le_ex _ (resp_nonneg m β _)
    --> ⊢ (mx m ν c r fun x => 1) + s * info m ν c r (seen k) = (av m (k + 1) ν c r fun u v e => mixed (fun a => rexp ((1 + s)⁻¹ * a)) u.2 v.2 fun x y => (1 + s) * G e x y) + s * info m ν c r (seen k)
    · simp [mx, G, hs, m0.ne']
  --> key : ∀ {n : ℕ} {c : (Fin (n + 2) → Bool) → ℝ}, Good m β c → Bd β 0 (info m ν c r (seen k)) I → Bd β 250 ((mx m ν c r fun x => 1) + s * info m ν c r (seen k)) (s ^ 2 * I)
  obtain ⟨x, x1, x2⟩ := opt.mx_le hr hk (fun _ => 1) (by fun_prop) (by simp)
  --> x : ℝ;  x1 : Bd β 80 x ((1 - m) ^ 2 * jay m β r)
  --> x2 : (mx m ν (edgeC β) r fun x => 1) ≤ (3 * mx m ν (starC β) r fun x => 1) + x
  have h := ((((bd_nat 3).cmul (key good_star (.unit i2 (by linarith)))).sub (key good_edge (.unit i1 (by linarith)))).add
    ((x1.mul_trans j).to (by gcongr))).trans ((((Bd.unit s0.le s1).trans ((bd_nat 2).cmul (.refl t.le))).mul
    (.refl (mul_nonneg s0.le j.nonneg))).eq (by ring))
  --> h : Bd β (max (max (3 + 250) 250 + 1) (80 + 37) + 1 + (0 + (2 + 0) + 0)) (↑3 * ((mx m ν (starC β) r fun x => 1) + s * info m ν (starC β) r (seen k)) - ((mx m ν (edgeC β) r fun x => 1) + s * info m ν (edgeC β) r (seen k)) + x) ((1 - m) * (s * I))
  exact le_of_mul_le_mul_left (by linear_combination x2 + le_of_abs_le (h.of (j := 300) rfl le_rfl).1) s0

theorem ent_rows (μ μ' e) : Bd β 0 (ex μ fun a => ent μ' (pairC m c k e a ·)) (ent (.pi (vecCons μ (vecCons μ' e))) (tval m c k)) := by
  refine .unit (le_ex _ fun _ => ent_nonneg _ (by fun_prop)) ?_
  --> ⊢ (ex μ fun a => ent μ' fun x => pairC m c k e a x) ≤ ent (Pr.pi (vecCons μ (vecCons μ' e))) (tval m c k)
  have h1 := ent_nonneg μ (f := fun a => lse μ' (pairC m c k e a ·)) (by fun_prop)
  --> h1 : 0 ≤ ent μ fun a => lse μ' fun x => pairC m c k e a x
  have h2 := le_ex μ fun a => le_ex μ' fun b => ent_nonneg (.pi e) (f := fun t => tval m c k (vecCons a (vecCons b t))) (by fun_prop)
  --> h2 : 0 ≤ ex μ fun a => ex μ' fun b => ent (Pr.pi e) fun t => tval m c k (vecCons a (vecCons b t))
  rw [ent, ← mval, mval_cons]
  --> ⊢ … ≤ (ex (Pr.pi (vecCons μ (vecCons μ' e))) fun x => xe (tval m c k x)) - xe (lse μ fun a => lse μ' fun b => pairC m c k e a b)
  csimp [ex_pi_cons]; lin [ent, pairC] at h1 h2 ⊢; linarith

variable (m ν c) in
def kl (r : Pr (Rv k)) : ℝ := av m k ν c r fun u v e => ent (.pi (vecCons u.2 (vecCons v.2 (e · k)))) (tval m c k)

theorem info_le_kl (r : Pr (Rv k)) : Bd β 0 (info m ν c r (· k)) (kl m ν c r) :=
  .av r fun u v e => (Bd.unit (mi_nonneg _ _ (by fun_prop)) (by
    --> ⊢ mi u.2 v.2 (pairC m c k fun i => (fun x => x k) (e i)) ≤ ex u.2 fun a => ent v.2 fun x => pairC m c k (fun x => e x k) a x
    have := ent_nonneg v.2 (f := fun b => lse u.2 (pairC m c k (e · k) · b)) (by fun_prop)
    --> this : 0 ≤ ent v.2 fun b => lse u.2 fun x => pairC m c k (fun x => e x k) x b
    rw [ent, lse_comm _ _ (by fun_prop)] at this
    --> this : 0 ≤ (ex v.2 fun x => xe (lse u.2 fun x_1 => pairC m c k (fun x => e x k) x_1 x)) - xe (lse u.2 fun y => lse v.2 fun x => pairC m c k (fun x => e x k) y x)
    lin [mi, mixed, ent, xe] at this ⊢; linarith)).trans (ent_rows ..)

theorem Opt.advance {r : Pr (Rv k)} (opt : Opt m β ν) (hr : Sym ν r) (hk : k < K) (g : Pr (Ty k) → unitInterval)
    (cg : Continuous g) (hg : ∀ ξ, g (flipP ξ) = g ξ) :
    3 * (av (n := 2) m k ν (starC β) r fun u v e => g u.2 * g v.2 * mi u.2 v.2 (pairC m (starC β) k (e · k))) -
      (av m k ν (edgeC β) r fun u v e => g u.2 * g v.2 * mi u.2 v.2 (pairC m (edgeC β) k (e · k))) ≤
      exp (lam β) ^ 300 * ((1 - m) * (kl m ν (edgeC β) r + kl (n := 2) m ν (starC β) r)) := by
  have ok := opt.1
  --> ok : Ok m β
  let r' : Pr (Rv (k + 1)) := r.map fun u => (u.1, u.2.map fun a => .mk (.dirac a))
  have hr' : Sym ν r' := ⟨by symm; prx [r']; crw [hr.ex_flip]; /-> f✝ : Rv (k + 1) → ℝ;  hf✝ : Continuous f✝  ⊢ (ex r fun u => f✝ ((flipU u).1, (flipU u).2.map fun a => Ty.mk (Pr.dirac a))) = ex r fun x => f✝ (flipU (x.1, x.2.map fun a => Ty.mk (Pr.dirac a))) -/ csimp [flipU, flipP, Pr.map_map, Ty.map, Ty.law_mk, Pr.dirac_map],
    by csimp [r', Pr.map_map, hr.top]⟩
  have i1 := (info_le_kl (β := β) (m := m) (ν := ν) (c := edgeC β) r).nonneg
  --> i1 : 0 ≤ kl m ν (edgeC β) r
  have i2 := (info_le_kl (β := β) (m := m) (ν := ν) (n := 2) (c := starC β) r).nonneg
  --> i2 : 0 ≤ kl m ν (starC β) r
  set I := kl m ν (edgeC β) r + kl (n := 2) m ν (starC β) r
  --> ⊢ … ≤ rexp (lam β) ^ 300 * ((1 - m) * I)
  have hm := Bd.unit (β := β) ok.m0.le ok.m1.le
  --> hm : Bd β 0 m 1
  have j : Bd β _ (jay m β r') I := (hm.cmul (hm.cmul (((ok.jay_le hk.le r _).trans (info_le_kl r)).to (le_add_of_nonneg_right i2)))).eq (by
    --> ⊢ jay m β r' = m * (m * jay m β r)
    unfold jay dd dif
    exs [r']
    csimp [tval_succ, comp_vecCons, Ty.law_mk, mval_cons, pairC_nil, lse_dirac, ← mul_sub, ← mul_add, mul_pow, ex_const_mul]; ring)
  --> j : Bd β (0 + (0 + (37 + 0))) (jay m β r') I
  have key {n} {c : (Fin (n + 2) → Bool) → ℝ} (h : Good m β c) : Bd β 23 (mx m ν c r' g +
      (1 - m) * av m k ν c r fun u v e => g u.2 * g v.2 * mi u.2 v.2 (pairC m c k (e · k))) ((1 - m) ^ 2 * kl m ν c r) := by
    have e : mx m ν c r' g = av m (k + 1) ν c r fun u v e => g u.2 * g v.2 * mixed (fun a => exp (m * a)) u.2 v.2 (pairC m c k (e · k)) := by
      exs [mx, av, r']
      exs [Pr.map_bind, mixed, lse_map, Ty.law_mk, Pr.bind_dirac]
      csimp [mval_cons, lse_dirac]
    rw [e, kl, av_succ _ _ hk, av_succ _ _ hk, ← av_mul, ← av_mul, ← av_add]
    refine .av r fun u v e => ?_
    --> u v : Rv k;  e : Fin n → Hist
    --> ⊢ Bd β 23 (↑(g u.2) * ↑(g v.2) * mixed (fun a => rexp (m * a)) u.2 v.2 (pairC m c k fun x => e x k) + (1 - m) * (rexp ((m - 1) * mval m c k (vecCons (u.1 k) (vecCons (v.1 k) fun x => e x k))) * (↑(g u.2) * ↑(g v.2) * …))) ((1 - m) ^ 2 * (rexp ((m - 1) * mval m c k (vecCons (u.1 k) (vecCons (v.1 k) fun x => e x k))) * ent (Pr.pi (vecCons u.2 (vecCons v.2 fun x => e x k))) (tval m c k)))
    have l := h.lg_mval ok (vecCons (u.1 k) (vecCons (v.1 k) (e · k)))
    --> l : Lg β 1 (mval m c k (vecCons (u.1 k) (vecCons (v.1 k) fun x => e x k)))
    have b (ξ) := Bd.unit (β := β) (g ξ).2.1 (g ξ).2.2
    --> b : ∀ (ξ : Pr (Ty k)), Bd β 0 (↑(g ξ)) 1
    exact ((((b u.2).cmul (b v.2)).cmul (mixed_coarse u.2 v.2 (g := pairC m c k (e · k)) (by fun_prop)
      (fun _ _ => .lse _ fun _ => h.lg_tval ok _) ok.m0.le ok.m1.le l)).mul_trans ((ent_rows ..).trans
      ((l.mul (by grind [ok.m0, ok.m1])).le_mul (ent_nonneg _ (by fun_prop))))).eq (by ring)
  obtain ⟨x, x1, x2⟩ := opt.mx_le hr' hk g cg hg
  --> x : ℝ;  x1 : Bd β 80 x ((1 - m) ^ 2 * jay m β r')
  --> x2 : mx m ν (edgeC β) r' g ≤ 3 * mx m ν (starC β) r' g + x
  have h := (((bd_nat 3).cmul ((key good_star).mul_trans (.unit i2 (le_add_of_nonneg_left i1)))).sub
    ((key good_edge).mul_trans (.unit i1 (by linarith)))).add (x1.mul_trans j)
  exact le_of_mul_le_mul_left (by linear_combination x2 + le_of_abs_le (h.of (j := 300) rfl le_rfl).1) (sub_pos.2 ok.m1)

end
end CS.Max

end

section -- Up.Max.Rev


/-! Revelations of one level: Bayes' rule, the chain rule, and the Gram structure. -/

set_option maxHeartbeats 200000

namespace CS.Max
open Real Finset Function
open Matrix (vecCons)
noncomputable section

open Trial (PSD bil)

variable {A B X ι : Type} [TopologicalSpace A] [TopologicalSpace B] [TopologicalSpace X] [Sp A] [Sp B] [Sp X] [Fintype ι]
  {m β : ℝ} {k n K : ℕ} {ν : Pr (Ty K)}

def cut (k : ℕ) (x : Hist) : Hist := fun l => if k ≤ l then x l else para l

@[fun_prop] theorem continuous_cut : Continuous (cut k) := continuous_pi fun l => by unfold cut; /-> ⊢ Continuous fun a => if k ≤ l then a l else para l -/ split_ifs <;> fun_prop

@[simp] theorem cut_apply (h : k ≤ n) (x) : cut k x n = x n := if_pos h

def rev (ν : Pr (Ty K)) (η : Hist → Pr (Ty k)) : Pr (Rv k) := (prior ν).map fun x => (cut k x, η x)

theorem full_rev (h : k < K) : full (rev ν (· (k + 1))) = rev ν (seen k) := Pr.ext fun f hf => by
  --> ⊢ ex (full (rev ν fun x => x (k + 1))) f = ex (rev ν (seen k)) f
  have := ex_prior_succ (ν := ν) (ι := Fin 1) h (fun x t => f (cut (k + 1) (x 0), .dirac (t 0))) fun x y e => by
    --> x y : Fin 1 → Hist;  e : ∀ (i : Fin 1), ∀ l ≥ k + 1, y i l = x i l
    --> ⊢ (fun x t => f (cut (k + 1) (x 0), Pr.dirac (t 0))) y = (fun x t => f (cut (k + 1) (x 0), Pr.dirac (t 0))) x
    unfold cut; /-> ⊢ (fun x t => f (fun l => if k + 1 ≤ l then x 0 l else para l, Pr.dirac (t 0))) y = (fun x t => f (fun l => if k + 1 ≤ l then x 0 l else para l, Pr.dirac (t 0))) x -/ simp +contextual only [e]
  --> this : (ex (Pr.pi fun x => prior ν) fun x => ex (Pr.pi fun x_1 => x x_1 (k + 1)) fun t => f (cut (k + 1) (x 0), Pr.dirac (t 0))) = ex (Pr.pi fun x => prior ν) fun x => f (cut (k + 1) (x 0), Pr.dirac ((fun i => Ty.mk (x i k)) 0))
  have e (x μ) := ex_pi_eval μ (0 : Fin 1) fun t => f (x, .dirac t)
  --> e : ∀ (x : Hist) (μ : Fin 1 → Pr (Ty (k + 1))), (ex (Pr.pi μ) fun x_1 => f (x, Pr.dirac (x_1 0))) = ex (μ 0) fun t => f (x, Pr.dirac t)
  csimp [const_vec, ex_pi_cons, Matrix.cons_val_zero, e] at this
  --> this : (ex (prior ν) fun a => ex (Pr.pi fun x => prior ν) fun x => ex (a (k + 1)) fun t => f (cut (k + 1) a, Pr.dirac t)) = ex (prior ν) fun a => ex (Pr.pi fun x => prior ν) fun x => f (cut (k + 1) a, Pr.dirac (Ty.mk (a k)))
  exs [full, rev] at this ⊢; /-> this : (ex (prior ν) fun a => …) = ex (prior ν) fun a => …  ⊢ (ex (prior ν) fun x => ex (x (k + 1)) fun x_1 => f (cut (k + 1) x, Pr.dirac x_1)) = ex (prior ν) fun x => f (cut (k + 1) x, seen k x) -/ exact this

theorem full_full (r : Pr (A × Pr X)) : full (full r) = full r := by prx [full]

theorem pi_full (r : ι → Pr (A × Pr X)) :
    Pr.pi (full ∘ r) = (Pr.pi r).bind fun u => (Pr.pi (Prod.snd ∘ u)).map fun t i => ((u i).1, .dirac (t i)) := by
  csimp [comp_def, full, Pr.pi_bind, Pr.pi_map]

theorem run_flip (x) : (run k x).map flipH = run k (flipH x) := by
  induction k generalizing x with
  --> ⊢ (run 0 x).map flipH = run 0 (flipH x)
  | zero => exact Pr.dirac_map _
  | succ k ih =>
    --> ih : ∀ (x : Hist), (run k x).map flipH = run k (flipH x)
    --> ⊢ (run (k + 1) x).map flipH = run (k + 1) (flipH x)
    csimp [run, Pr.bind_map, ih, flipH, flipP, Pr.map_bind, Ty.map, Ty.law_mk]
    --> ⊢ ((x (k + 1)).bind fun x_1 => run k (flipH (update x k x_1.law))) = (x (k + 1)).bind fun x_1 => run k (update (flipH x) k (x_1.law.map (Ty.map not k)))
    congr! 3; /-> x✝ : Ty (k + 1)  ⊢ flipH (update x k x✝.law) = update (flipH x) k (x✝.law.map (Ty.map not k)) -/ exact eq_update_iff.2 (by simp +contextual [flipH, flipP])

theorem Opt.prior_flip (opt : Opt m β ν) : (prior ν).map flipH = prior ν :=
  (run_flip _).trans (congrArg _ (eq_update_iff.2 (by simp +contextual [flipH, opt.symm])))

theorem Opt.joint_out (opt : Opt m β ν) : (joint (ι := Fin 3) m (starC β) ν).map (out m β) = prior ν :=
  (bayes_run m β le_rfl _).trans (congrArg _ (eq_update_iff.2 (by simp +contextual [out, opt.fixed, cav_para])))

section
variable (m β K) (c : (ι → Bool) → ℝ)

def lw (u : ι → Rv k) : ℝ := mval m c k (Prod.snd ∘ u) + wt m c k K (Prod.fst ∘ u)

/-- The relative entropy that is spent on a revelation, up to a constant. -/
def sv (r : ι → Pr (Rv k)) : ℝ := ex (.pi r) fun u => exp (wt m c k K (Prod.fst ∘ u)) * xe (mval m c k (Prod.snd ∘ u))

def outU (u : ι → Rv k) : Rv k := (out m β (Prod.fst ∘ u), cav m β k (Prod.snd ∘ u))

def trev (r : ι → Pr (Rv k)) : Pr (Rv k) := push (lw m K (starC β)) (outU m β) r

@[fun_prop] theorem continuous_lw : Continuous (lw (k := k) m K c) := by unfold lw; /-> ⊢ Continuous fun u => mval m c k (Prod.snd ∘ u) + wt m c k K (Prod.fst ∘ u) -/ fun_prop
@[fun_prop] theorem continuous_sv : Continuous (sv (k := k) m K c) := by unfold sv; /-> ⊢ Continuous fun r => ex (Pr.pi r) fun u => rexp (wt m c k K (Prod.fst ∘ u)) * xe (mval m c k (Prod.snd ∘ u)) -/ fun_prop
@[fun_prop] theorem continuous_outU : Continuous (outU (k := k) (ι := ι) m β) := by unfold outU; /-> ⊢ Continuous fun u => (out m β (Prod.fst ∘ u), cav m β k (Prod.snd ∘ u)) -/ fun_prop

theorem lse_full (r : ι → Pr (Rv k)) : lse (.pi (full ∘ r)) (lw m K c) = lse (.pi r) (lw m K c) := by
  crw [pi_full, lse_bind]; csimp [lse_map, lw, comp_def, mval_dirac, lse_add_const]; /-> ⊢ (lse (Pr.pi r) fun x => lse (Pr.pi fun x_1 => (x x_1).2) (tval m c k) + wt m c k K fun x_1 => (x x_1).1) = lse (Pr.pi r) (lw m K c) -/ rfl

theorem trev_full (r : ι → Pr (Rv (k + 1))) : trev m β K (full ∘ r) = full (trev m β K r) := by
  csimp [trev, push, pi_full, Pr.bind_tilt, Pr.bind_map]
  --> ⊢ (((Pr.pi r).tilt fun x => lse ((Pr.pi (Prod.snd ∘ x)).map fun t i => ((x i).1, Pr.dirac (t i))) (lw m K (starC β))).bind fun x => (((Pr.pi (Prod.snd ∘ x)).map fun t i => ((x i).1, Pr.dirac (t i))).tilt (lw m K (starC β))).map (outU m β)) = full (((Pr.pi r).tilt (lw m K (starC β))).map (outU m β))
  csimp [full, Pr.map_bind, lse_map, Pr.map_tilt, Pr.map_map, lw, comp_def, mval_dirac, lse_add_const, Pr.tilt_add_const,
    outU, cav, push, Pr.pi_dirac, Pr.dirac_tilt, Pr.dirac_map]
  rfl

theorem trev_flip (r : ι → Pr (Rv k)) : (trev m β K fun i => (r i).map flipU) = (trev m β K r).map flipU := by
  csimp [trev, push, Pr.pi_map, Pr.map_tilt, Pr.map_map]
  --> ⊢ (((Pr.pi r).tilt fun x => lw m K (starC β) fun i => flipU (x i)).map fun x => outU m β fun i => flipU (x i)) = ((Pr.pi r).tilt (lw m K (starC β))).map fun x => flipU (outU m β x)
  congr! 3
  --> x✝ : ι → Rv k  ⊢ (lw m K (starC β) fun i => flipU (x✝ i)) = lw m K (starC β) x✝
  · simp only [lw, wt, dens, comp_def, flipU, flipH, flipP, mval_map, starC_not]
  --> x✝ : ι → Rv k  ⊢ (outU m β fun i => flipU (x✝ i)) = flipU (outU m β x✝)
  · unfold outU flipU flipH out; /-> ⊢ (fun k_1 => cav m β k_1 fun x => (Prod.fst ∘ fun i => (fun k_2 => flipP ((x✝ i).1 k_2), flipP (x✝ i).2)) x k_1, cav m β k (Prod.snd ∘ fun i => (fun k_1 => flipP ((x✝ i).1 k_1), flipP (x✝ i).2))) = (fun k_1 => flipP ((fun k_2 => cav m β k_2 fun x => (Prod.fst ∘ x✝) x k_2, cav m β k (Prod.snd ∘ x✝)).1 k_1), flipP (fun k_1 => cav m β k_1 fun x => (Prod.fst ∘ x✝) x k_1, cav m β k (Prod.snd ∘ x✝)).2) -/ simp only [comp_def, cav_flip]

variable {K}

theorem wt_cut (h : k ≤ K) (x : ι → Hist) : (wt m c k K fun i => cut k (x i)) = wt m c k K x :=
  wt_above m c h _ _ (by simp +contextual)

theorem ex_joint_rev (h : k ≤ K) (F) (hF : Continuous F) : (ex (.pi fun _ => rev ν (· k)) fun u => exp (lw m K c u) * F u) =
    ex (joint m c ν) fun x => F fun i => (cut k (x i), x i k) := by
  rw [ex_joint m c h _ (fun x y e => by unfold cut; simp +contextual [e]) (by fun_prop)]
  --> ⊢ … = ex (Pr.pi fun x => prior ν) fun x => rexp (dens m c k K x) * F fun i => (cut k (x i), x i k)
  exs [rev, Pr.pi_map, lw, comp_def, wt_cut m c h]; /-> ⊢ (ex (Pr.pi fun i => prior ν) fun x => rexp ((mval m c k fun x_1 => x x_1 k) + wt m c k K x) * F fun i => (cut k (x i), x i k)) = ex (Pr.pi fun i => prior ν) … -/ simp only [wt, add_sub_cancel]

theorem lse_rev (h : k ≤ K) : lse (.pi fun _ => rev ν (· k)) (lw m K c) = 0 := by
  simpa [lse] using congrArg log (ex_joint_rev (ν := ν) m c h (fun _ => 1) (by fun_prop))

end

structure IsRev (ν : Pr (Ty K)) (r : Pr (Rv (k + 1))) : Prop where
  lt : k < K
  full : full r = rev ν (seen k)
  symm : r.map flipU = r

theorem IsRev.sym {r : Pr (Rv (k + 1))} (h : IsRev ν r) : Sym ν r := ⟨h.symm, Pr.ext fun f hf => by
  --> ⊢ ex (r.map fun x => x.1 K) f = ex (Pr.dirac ν) f
  have := congrArg (ex · fun u => f (u.1 K)) h.full
  --> this : (ex (Max.full r) fun u => f (u.1 K)) = ex (rev ν (seen k)) fun u => f (u.1 K)
  exs [Max.full, rev, cut_apply h.lt] at this ⊢
  --> this : (ex r fun u => f (u.1 K)) = ex (prior ν) fun x => f (x K)  ⊢ (ex r fun x => f (x.1 K)) = f ν
  exact this.trans (((ae_run _).eq (g := fun _ => f ν) fun x h => by simp [h]).trans (ex_const ..))⟩

theorem Opt.rev_flip (opt : Opt m β ν) (η : Hist → Pr (Ty k)) (h : ∀ x, flipP (η x) = η (flipH x)) (hη : Continuous η := by fun_prop) :
    (rev ν η).map flipU = rev ν η := by
  conv_rhs => rw [rev, ← opt.prior_flip]
  --> ⊢ (rev ν η).map flipU = ((prior ν).map flipH).map fun x => (cut k x, η x)
  csimp [rev, Pr.map_map, flipU, h]
  --> ⊢ ((prior ν).map fun x => (flipH (cut k x), η (flipH x))) = (prior ν).map fun x => (cut k (flipH x), η (flipH x))
  unfold cut flipH; /-> ⊢ ((prior ν).map fun x => (fun k_1 => flipP ((fun l => if k ≤ l then x l else para l) k_1), η fun k => flipP (x k))) = (prior ν).map fun x => (fun l => if k ≤ l then flipP (x l) else para l, η fun k => flipP (x k)) -/ simp only [apply_ite flipP, flipP_para]

section
variable (opt : Opt m β ν) (hk : k < K)
include opt hk

theorem Opt.isRev_none : IsRev ν (rev ν (· (k + 1))) := ⟨hk, full_rev hk, opt.rev_flip _ fun _ => rfl⟩

theorem Opt.isRev_seen : IsRev ν (rev ν (seen k)) :=
  ⟨hk, by rw [← full_rev hk, full_full], opt.rev_flip _ fun _ => by prx [flipP, flipH, Ty.map, Ty.law_mk]⟩

theorem Opt.trev_none : (trev m β K fun _ : Fin 3 => rev ν (· (k + 1))) = rev ν (· (k + 1)) := by
  prx [trev, push]; crw [ex_tilt, ex_joint_rev m _ hk, lse_rev m _ hk, neg_zero, exp_zero, mul_one, rev, ← opt.joint_out]
  --> f✝ : Rv (k + 1) → ℝ;  hf✝ : Continuous f✝
  --> ⊢ (ex (joint m (starC β) ν) fun x => f✝ (outU m β fun i => (cut k.succ (x i), x i k.succ))) = ex (((joint m (starC β) ν).map (out m β)).map fun x => (cut (k + 1) x, x (k + 1))) f✝
  exs [outU, comp_def]
  --> ⊢ (ex (joint m (starC β) ν) fun x => f✝ (out m β fun x_1 => cut k.succ (x x_1), cav m β (k + 1) fun x_1 => x x_1 k.succ)) = ex (joint m (starC β) ν) fun x => f✝ (cut (k + 1) (out m β x), out m β x (k + 1))
  congr! 4; ext1 l
  --> x✝ : Fin 3 → Hist;  l : ℕ  ⊢ out m β (fun x => cut k.succ (x✝ x)) l = cut (k + 1) (out m β x✝) l
  simp only [out, cut]; /-> ⊢ (cav m β l fun x => if k.succ ≤ l then x✝ x l else para l) = if k + 1 ≤ l then cav m β l fun x => x✝ x l else para l -/ split_ifs <;> simp only [cav_para]

theorem Opt.trev_seen : (trev m β K fun _ : Fin 3 => rev ν (seen k)) = rev ν (seen k) := by
  rw [← full_rev hk]; /-> ⊢ (trev m β K fun x => full (rev ν fun x => x (k + 1))) = full (rev ν fun x => x (k + 1)) -/ exact (trev_full ..).trans (congrArg _ (opt.trev_none hk))

theorem Opt.isRev_trev {r : Fin 3 → Pr (Rv (k + 1))} (h : ∀ i, IsRev ν (r i)) : IsRev ν (trev m β K r) :=
  ⟨hk, by simp only [← trev_full, comp_def, (h _).full, opt.trev_seen hk], by simp only [← trev_flip, (h _).symm]⟩

end

theorem chain {a} {r : Fin 3 → Pr (Rv (k + 1))} (m β) (ha : IsRev ν a) (h : ∀ i, IsRev ν (r i)) :
    sv m K (starC β) (vecCons a r) - sv m K (edgeC β) ![a, trev m β K r] = ex (.pi r) fun u =>
      exp (lse (.pi ![rev ν (seen k), full (.dirac (outU m β u))]) (lw m K (edgeC β))) *
        (exp (lw m K (starC β) u) * mval m (starC β) _ (Prod.snd ∘ u)) := by
  have e1 : lse (.pi r) (lw m K (starC β)) = 0 := by
    rw [← lse_rev (ν := ν) (ι := Fin 3) m (starC β) ha.lt, ← lse_full, eq_comm, ← lse_full]
    --> ⊢ lse (Pr.pi (full ∘ fun x => rev ν fun x => x k.succ)) (lw m K (starC β)) = lse (Pr.pi (full ∘ r)) (lw m K (starC β))
    simp only [comp_def, (h _).full, full_rev ha.lt]
  have e2 (w) := lse_full m K (edgeC β) ![a, .dirac w]
  --> e2 : ∀ (w : Rv (k + 1)), lse (Pr.pi (full ∘ ![a, Pr.dirac w])) (lw m K (edgeC β)) = lse (Pr.pi ![a, Pr.dirac w]) (lw m K (edgeC β))
  simp only [comp_vecCons, comp_vecEmpty, ha.full] at e2
  --> e2 : ∀ (w : Rv (k + 1)), lse (Pr.pi ![rev ν (seen k), full (Pr.dirac w)]) (lw m K (edgeC β)) = …
  have e3 (a) (x : Fin 3 → Hist) : wt m (starC β) (k + 1) K (vecCons a x) = wt m (starC β) (k + 1) K x +
      wt m (edgeC β) (k + 1) K ![a, out m β x] := by
    have e {n} (a : Hist) (x : Fin n → _) (l) : (vecCons a x · l) = vecCons (a l) (x · l) := comp_vecCons (fun x : Hist => x l) a x
    simp only [wt, dens, e, mval_cavity, Matrix.empty_eq, out, mul_add, sum_sub_distrib, sum_add_distrib]; ring
  exs [e2, sv, ex_pi_cons, ex_pi_nil, trev, push]
  csimp [ex_tilt, e1, neg_zero, exp_zero, mul_one, exp_lse, ex_pi_cons, ex_pi_nil, ex_dirac, ← ex_mul_const, ← ex_sub]
  --> ⊢ (ex a fun x => ex (Pr.pi r) fun x_1 => rexp (wt m (starC β) (k + 1) K (Prod.fst ∘ vecCons x x_1)) * xe (mval m (starC β) (k + 1) (Prod.snd ∘ vecCons x x_1)) - rexp (lw m K (starC β) x_1) * (rexp (wt m (edgeC β) (k + 1) K (Prod.fst ∘ ![x, outU m β x_1])) * xe (mval m (edgeC β) (k + 1) (Prod.snd ∘ ![x, outU m β x_1])))) = ex (Pr.pi r) fun u => ex a fun x => rexp (lw m K (edgeC β) ![x, outU m β u]) * …
  crw [ex_swap a]
  --> ⊢ (ex (Pr.pi r) fun y => ex a fun x => rexp (wt m (starC β) (k + 1) K (Prod.fst ∘ vecCons x y)) * xe (mval m (starC β) (k + 1) (Prod.snd ∘ vecCons x y)) - rexp (lw m K (starC β) y) * (rexp (wt m (edgeC β) (k + 1) K (Prod.fst ∘ ![x, outU m β y])) * xe (mval m (edgeC β) (k + 1) (Prod.snd ∘ ![x, outU m β y])))) = …
  refine ex_congr _ fun u => ex_congr _ fun v => ?_
  --> u : Fin 3 → Rv (k + 1);  v : Rv (k + 1)
  --> ⊢ rexp (wt m (starC β) (k + 1) K (Prod.fst ∘ vecCons v u)) * xe (mval m (starC β) (k + 1) (Prod.snd ∘ vecCons v u)) - rexp (lw m K (starC β) u) * (rexp (wt m (edgeC β) (k + 1) K (Prod.fst ∘ ![v, outU m β u])) * xe (mval m (edgeC β) (k + 1) (Prod.snd ∘ ![v, outU m β u]))) = rexp (lw m K (edgeC β) ![v, outU m β u]) * …
  simp only [lw, comp_vecCons, comp_vecEmpty, e3, mval_cavity, outU, xe]; exf

theorem Good.multi_sv {c : (Fin (n + 2) → Bool) → ℝ} (h : Good m β c) (k K) : Multi (sv (k := k) m K c) :=
  multi_ex fun e x => by
    --> ⊢ rexp (wt m c k K (Prod.fst ∘ x ∘ ⇑e)) * xe (mval m c k (Prod.snd ∘ x ∘ ⇑e)) = rexp (wt m c k K (Prod.fst ∘ x)) * xe (mval m c k (Prod.snd ∘ x))
    have k (l) (φ : Rv k → _) := h.mval_perm (k := l) e (φ ∘ x)
    --> x : Fin (n + 2) → Rv k✝
    --> k : ∀ (l : ℕ) (φ : Rv k✝ → Pr (Ty l)), mval m c l ((φ ∘ x) ∘ ⇑e) = mval m c l (φ ∘ x)
    --> ⊢ rexp (wt m c k✝ K (Prod.fst ∘ x ∘ ⇑e)) * xe (mval m c k✝ (Prod.snd ∘ x ∘ ⇑e)) = rexp (wt m c k✝ K (Prod.fst ∘ x)) * xe (mval m c k✝ (Prod.snd ∘ x))
    simp only [comp_def] at k
    --> k : ∀ (l : ℕ) (φ : Rv k✝ → Pr (Ty l)), (mval m c l fun x_1 => φ (x (e x_1))) = mval m c l fun x_1 => φ (x x_1)
    simp only [wt, dens, comp_def, k _ (·.2), fun l => k l (·.1 l)]

theorem pair_dif (r : Pr (A × Pr X)) (P : Pr B) (W : B → A → A → ℝ) (g : B → X → X → ℝ)
    (hW : Continuous fun p : _ × _ × _ => W p.1 p.2.1 p.2.2 := by fun_prop)
    (hg : Continuous fun p : _ × _ × _ => g p.1 p.2.1 p.2.2 := by fun_prop) :
    dif (fun a b => ex a fun u => ex b fun v => ex P fun w => W w u.1 v.1 * xe (lse u.2 fun a => lse v.2 fun b => g w a b))
      (full r) r (full r) r = ex P fun w => ex r fun u => ex r fun v => W w u.1 v.1 * mi u.2 v.2 (g w) := by
  csimp [ex_swap _ P]
  --> ⊢ dif (fun a b => ex P fun y => ex a fun x => ex b fun x_1 => W y x.1 x_1.1 * xe (lse x.2 fun a => lse x_1.2 fun b => g y a b)) (full r) r (full r) r = …
  exs [dif, full, lse_dirac]; csimp [ex_swap (X := X) _ r]
  --> ⊢ ((((ex P fun y => ex r fun x => ex r fun y_1 => ex x.2 fun x_1 => ex y_1.2 fun x_2 => W y x.1 y_1.1 * xe (g y x_1 x_2)) - ex P fun y => ex r fun x => ex r fun y_1 => ex x.2 fun x_1 => W y x.1 y_1.1 * xe (lse y_1.2 fun b => g y x_1 b)) - ex P fun y => ex r fun x => ex r fun x_1 => ex x_1.2 fun x_2 => W y x.1 x_1.1 * xe (lse x.2 fun a => g y a x_2)) + ex P fun y => ex r fun x => ex r …) = …
  lin [mi, mixed, xe, mul_add, mul_sub]

theorem IsRev.dif_sv {r : Pr (Rv (k + 1))} (h : IsRev ν r) (m) (c : (Fin (n + 2) → Bool) → ℝ) (η) (hη : Continuous η := by fun_prop) :
    dif (fun a b => sv m K c (vecCons a (vecCons b fun _ => rev ν η))) (rev ν (seen k)) r (rev ν (seen k)) r = info m ν c r η := by
  csimp [sv, ex_pi_cons, comp_vecCons, mval_cons, ← h.full]
  --> ⊢ dif (fun a b => ex a fun a => ex b fun a_1 => ex (Pr.pi fun x => rev ν η) fun x => rexp (wt m c (k + 1) K (vecCons a.1 (vecCons a_1.1 (Prod.fst ∘ x)))) * xe (lse a.2 fun a => lse a_1.2 fun b => pairC m c (k + 1) (Prod.snd ∘ x) a b)) (Max.full r) r (Max.full r) r = info m ν c r η
  rw [pair_dif r _ (fun w a b => exp (wt m c _ K (vecCons a (vecCons b (Prod.fst ∘ w))))) fun w => pairC m c _ (Prod.snd ∘ w)]
  --> ⊢ (ex (Pr.pi fun x => rev ν η) fun w => ex r fun u => ex r fun v => rexp (wt m c (k + 1) K (vecCons u.1 (vecCons v.1 (Prod.fst ∘ w)))) * mi u.2 v.2 (pairC m c (k + 1) (Prod.snd ∘ w))) = info m ν c r η
  exs [rev, Pr.pi_map, comp_def]
  --> ⊢ (ex (Pr.pi fun i => prior ν) fun x => ex r fun u => ex r fun v => rexp (wt m c (k + 1) K (vecCons u.1 (vecCons v.1 fun x_1 => cut (k + 1) (x x_1)))) * mi u.2 v.2 (pairC m c (k + 1) fun x_1 => η (x x_1))) = info m ν c r η
  refine ex_congr _ fun e => ex_congr _ fun u => ex_congr _ fun v => ?_
  --> e : Fin n → Hist;  u v : Hist × Pr (Ty (k + 1))
  --> ⊢ rexp (wt m c (k + 1) K (vecCons u.1 (vecCons v.1 fun x => cut (k + 1) (e x)))) * mi u.2 v.2 (pairC m c (k + 1) fun x => η (e x)) = rexp (wt m c (k + 1) K (vecCons u.1 (vecCons v.1 e))) * (fun u v e => mi u.2 v.2 (pairC m c (k + 1) fun i => η (e i))) u v e
  congr 2
  --> ⊢ wt m c (k + 1) K … = wt m c (k + 1) K (vecCons u.1 (vecCons v.1 e))
  exact wt_above m c h.lt _ _ (Fin.cases (by simp) (Fin.cases (by simp) (by simp +contextual)))

def half (r : Fin n → Pr (Rv k)) : Pr ((Fin n → Hist) × Pr (Bool × (Fin n → Ty k))) :=
  (Pr.pi r).map fun u => (Prod.fst ∘ u, (Pr.pi (Prod.snd ∘ u)).map (false, ·))

theorem full_half (r : Fin n → Pr (Rv k)) : full (half r) = half (full ∘ r) := by
  rw [half, half, pi_full]; /-> ⊢ full ((Pr.pi r).map fun u => (Prod.fst ∘ u, (Pr.pi (Prod.snd ∘ u)).map fun x => (false, x))) = ((Pr.pi r).bind fun u => (Pr.pi (Prod.snd ∘ u)).map fun t i => ((u i).1, Pr.dirac (t i))).map fun u => (Prod.fst ∘ u, (Pr.pi (Prod.snd ∘ u)).map fun x => (false, x)) -/ prx [full, comp_def, Pr.pi_dirac, Pr.dirac_map]

section
variable (m k K) (c : Bool → Bool → (Fin (n + n) → Bool) → ℝ)

abbrev hw (x y : Fin n → Hist) : ℝ := exp (wt m (c false false) k K (Fin.append x (flipH ∘ y)))

def hs := pairS (hw m k K c) (hk m c k)

theorem hs_half (r r') : hs m k K c (half r) (half r') = sv m K (c false false) (Fin.append r ((·.map flipU) ∘ r')) := by
  rw [comp_def]
  --> ⊢ hs m k K c (half r) (half r') = sv m K (c false false) (Fin.append r fun x => (r' x).map flipU)
  exs [hs, pairS, half, sv, Pr.pi_append, Pr.pi_map, comp_append, ← mval_append]; /-> ⊢ (ex (Pr.pi r) fun x => ex (Pr.pi r') fun x_1 => hw m k K c (Prod.fst ∘ x) (Prod.fst ∘ x_1) * xe (mval m (c false false) k (Fin.append (Prod.snd ∘ x) (flipP ∘ Prod.snd ∘ x_1)))) = ex (Pr.pi r) fun x => ex (Pr.pi r') fun x_1 => rexp (wt m (c false false) k K (Fin.append (Prod.fst ∘ x) (Prod.fst ∘ fun i => flipU (x_1 i)))) * xe (mval m (c false false) k (Fin.append (Prod.snd ∘ x) (Prod.snd ∘ fun i => flipU (x_1 i)))) -/ rfl

variable {m k K c}

theorem Half.gram (h : Half c) (ok : Ok m β) (hk : k ≤ K) : PSD fun r r' => dif (hs m k K c) (full r) r (full r') r' := by
  refine (h.lor ok k).gram ?_
  --> ⊢ PSD (hw m k K c)
  have e (l) {s} (hs : s ≤ 0) := psd_comap ((h.lor_mval ok l).psd_exp hs) fun x : Fin n → Hist => (· l) ∘ x
  --> e : ∀ (l : ℕ) {s : ℝ}, s ≤ 0 → PSD fun a b => rexp (s * mval m (c false false) l (Fin.append ((fun x => x l) ∘ a) (flipP ∘ (fun x => x l) ∘ b)))
  unfold hw
  --> ⊢ PSD fun x y => rexp (wt m (c false false) k K (Fin.append x (flipH ∘ y)))
  induction hk using Nat.decreasingInduction with
  --> ⊢ PSD fun x y => rexp (wt m (c false false) K K (Fin.append x (flipH ∘ y)))
  | self => exact psd_of_eq (e K neg_one_lt_zero.le) fun _ _ => by rw [wt_self, comp_append, neg_one_mul]; /-> x✝¹ x✝ : Fin n → Hist  ⊢ rexp (-mval m (c false false) K (Fin.append ((fun x => x K) ∘ x✝¹) ((fun x => x K) ∘ flipH ∘ x✝))) = rexp (-mval m (c false false) K (Fin.append ((fun x => x K) ∘ x✝¹) (flipP ∘ (fun x => x K) ∘ x✝))) -/ rfl
  --> l : ℕ;  hl : l < K
  --> ih : PSD fun x y => rexp (wt m (c false false) (l + 1) K (Fin.append x (flipH ∘ y)))
  --> ⊢ PSD fun x y => rexp (wt m (c false false) l K (Fin.append x (flipH ∘ y)))
  | of_succ l hl ih => simp only [wt_succ m _ hl, exp_add, comp_append]; /-> ⊢ PSD fun x y => rexp (wt m (c false false) (l + 1) K (Fin.append x (flipH ∘ y))) * rexp ((m - 1) * mval m (c false false) l (Fin.append ((fun x => x l) ∘ x) ((fun x => x l) ∘ flipH ∘ y))) -/ exact ih.mul (e l (sub_nonpos.2 ok.m1.le))

end

theorem Opt.psd_edge (opt : Opt m β ν) (hk : k < K) :
    PSD fun a b : {r : Pr (Rv (k + 1)) // IsRev ν r} => dif (fun a b => sv m K (edgeC β) ![a, b]) (rev ν (seen k)) a (rev ν (seen k)) b :=
  psd_of_eq (psd_comap (opt.half_edge.gram opt.1 hk) fun a => half ![a.1]) fun a b => by
    --> ⊢ dif (fun a b => sv m K (edgeC β) ![a, b]) (rev ν (seen k)) (↑a) (rev ν (seen k)) ↑b = dif (hs m k.succ K fun x x_1 => edgeC β) (full (half ![↑a])) (half ![↑a]) (full (half ![↑b])) (half ![↑b])
    simp only [dif, full_half, hs_half, comp_vecCons, comp_vecEmpty, append_one, a.2.full, b.2.full, b.2.symm, (opt.isRev_seen hk).symm]

variable (m β ν) in
def v4 (r : Pr (Rv (k + 1))) : ℝ := letI f := rev ν (seen k); dif (fun c d => dif (fun a b => sv m K (starC β) ![a, b, c, d]) f r f r) f r f r

theorem Opt.cauchy {r : Pr (Rv (k + 1))} (opt : Opt m β ν) (h : IsRev ν r) (L) : 0 ≤ v4 m β ν r ∧ ∀ P,
    letI S := hs m (k + 1) K (probeC β L)
    letI D (P) := dif (fun a b => S (half ![a, b]) P) (full r) r (full r) r
    (D (full P) - D P) ^ 2 ≤ v4 m β ν r * dif S (full P) P (full P) P := by
  have p := (half_probe β L).gram opt.1 h.lt
  --> p : PSD fun r r' => dif (hs m k.succ K (probeC β L)) (full r) r (full r') r'
  have hf := opt.isRev_seen h.lt
  --> hf : IsRev ν (rev ν (seen k))
  let x : _ →₀ ℝ := .single (half ![r, r]) 1 - .single (half ![full r, r]) 1 - .single (half ![r, full r]) 1
  have h1 := p.2 x
  --> h1 : 0 ≤ bil (fun r r' => dif (hs m k.succ K (probeC β L)) (full r) r (full r') r') x x
  have h2 (P) := p.cauchy x (.single P 1)
  --> h2 : ∀ (P : Pr ((Fin 2 → Hist) × Pr (Bool × (Fin 2 → Ty k.succ)))), (bil (fun r r' => dif (hs m k.succ K (probeC β L)) (full r) r (full r') r') x fun₀ | P => 1) ^ 2 ≤ bil (fun r r' => dif (hs m k.succ K (probeC β L)) (full r) r (full r') r') x x * bil (fun r r' => dif (hs m k.succ K (probeC β L)) (full r) r (full r') r') (fun₀ | P => 1) fun₀ | P => 1
  simp only [x, bil, Trial.sub_avg, Trial.single_avg, one_mul, v4, dif, full_half, hs_half, comp_vecCons, comp_vecEmpty, append_two,
    h.full, h.symm, hf.full, hf.symm, probeC_false] at h1 h2 ⊢
  exact ⟨by linear_combination h1, fun P => by linear_combination h2 P⟩

end
end CS.Max

end

section -- Up.Max.Endog


/-! Endogeny: with a few fake vertices, Bayes' rule recovers every level. -/

set_option maxHeartbeats 200000

namespace CS.Max
open Real Finset Function
open Matrix (vecCons)
noncomputable section

variable {m β : ℝ} {k n K : ℕ} {ν : Pr (Ty K)} {r : Pr (Rv (k + 1))}

theorem Ok.resp_sq_le (ok : Ok m β) (h : IsRev ν r) (t) :
    (ex r fun u => resp m β u.2 t) ^ 2 ≤ exp (lam β) ^ 41 * ((m ^ (k + 1)) ^ 2 * info m ν (edgeC β) r (seen k)) := by
  have := le_of_abs_le ((ok.cross h.sym fun _ => .dirac t).mul_trans (ok.jay_le (ν := ν) h.lt r (seen k))).1
  --> this : (ex r fun u => ex r fun v => ex (Pr.dirac t) (resp m β u.2) * ex (Pr.dirac t) (resp m β v.2)) ≤ rexp (lam β) ^ (4 + 37) * ((m ^ (k + 1)) ^ 2 * info m ν (edgeC β) r (seen k))
  exs [ex_const_mul, ex_mul_const] at this
  --> this : ((ex r fun x => resp m β x.2 t) * ex r fun x => resp m β x.2 t) ≤ …
  rwa [sq]

theorem Ok.eq_seen (ok : Ok m β) (h : IsRev ν r) (e : info m ν (edgeC β) r (seen k) ≤ 0) : rev ν (seen k) = r := by
  rw [← h.full]; prx [full]
  --> f✝ : Hist × Pr (Ty (k + 1)) → ℝ;  hf✝ : Continuous f✝
  --> ⊢ (ex r fun x => ex x.2 fun x_1 => f✝ (x.1, Pr.dirac x_1)) = ex r f✝
  refine (ae_supp r).eq fun u hu => .trans ?_ (ex_const u.2 _)
  --> u : Rv (k + 1);  hu : Supp r u  ⊢ (ex u.2 fun x => f✝ (u.1, Pr.dirac x)) = ex u.2 fun x => f✝ u
  refine (ae_supp u.2).eq fun a ha => congrArg _ (Prod.ext rfl ?_)
  --> a : Ty (k + 1);  ha : Supp u.2 a  ⊢ (u.1, Pr.dirac a).2 = u.2
  prx []; refine (ex_const u.2 _).symm.trans ((ae_supp u.2).eq fun b hb => congrArg _ (Pr.dirac_injective (ok.edge_inj fun η => ?_)))
  --> hf✝¹ : Continuous f✝¹;  f✝ : Ty (k + 1) → ℝ;  b : Ty (k + 1);  hb : Supp u.2 b;  η : Pr (Ty (k + 1))
  --> ⊢ mval m (edgeC β) (k + 1) ![Pr.dirac a, η] = mval m (edgeC β) (k + 1) ![Pr.dirac b, η]
  csimp [mval_cons, pairC_nil, lse_dirac]
  --> ⊢ (lse η fun b => tval m (edgeC β) (k + 1) ![a, b]) = lse η fun b_1 => tval m (edgeC β) (k + 1) ![b, b_1]
  refine congrArg _ (funext fun t => ?_)
  --> t : Ty (k + 1)  ⊢ tval m (edgeC β) (k + 1) ![a, t] = tval m (edgeC β) (k + 1) ![b, t]
  have h := ok.resp_sq_le h t
  --> h : (ex r fun u => resp m β u.2 t) ^ 2 ≤ rexp (lam β) ^ 41 * ((m ^ (k + 1)) ^ 2 * info m ν (edgeC β) r (seen k))
  grw [e] at h
  --> h : (ex r fun u => resp m β u.2 t) ^ 2 ≤ rexp (lam β) ^ 41 * ((m ^ (k + 1)) ^ 2 * 0)
  have h := hu _ (le_of_eq (by simpa using h)) (fun u => resp_nonneg m β u.2 t) (by fun_prop)
  --> h : resp m β u.2 t ≤ 0
  simpa [sub_eq_zero] using hb _ (ha _ h (fun _ => le_ex _ fun _ => sq_nonneg _) (by fun_prop)) (fun _ => sq_nonneg _) (by fun_prop)

theorem IsRev.mix {s} (h : IsRev ν r) (h' : IsRev ν s) (t) : IsRev ν (.mix t r s) := by
  have e : Max.full (.mix t r s) = .mix t (Max.full r) (Max.full s) ∧ (Pr.mix t r s).map flipU = .mix t (r.map flipU) (s.map flipU) := by
    constructor <;> prx [Max.full]
  constructor <;> simp [e, h.1, h.2, h.3, h'.2, h'.3]

theorem IsRev.chain {a b c d} (h : IsRev ν r) (m β) (ha : IsRev ν a) (hb : IsRev ν b) (hc : IsRev ν c) (hd : IsRev ν d) :
    sv m K (starC β) ![r, b, c, d] - sv m K (edgeC β) ![r, trev m β K ![b, c, d]] =
      sv m K (starC β) ![a, b, c, d] - sv m K (edgeC β) ![a, trev m β K ![b, c, d]] := by
  rw [Max.chain m β h, Max.chain m β ha] <;> simp [Fin.forall_fin_succ, *]

variable (opt : Opt m β ν) {γ : unitInterval} (hγ : exp (lam β) ^ 300 * (1 - m) ≤ γ / 2)
include opt hγ

theorem Opt.endog_step (hk : k < K) (S : Set (Pr (Rv (k + 1)))) (closed : IsClosed S) (mix : ∀ t, ∀ x ∈ S, ∀ y ∈ S, .mix t x y ∈ S)
    (h0 : rev ν (· (k + 1)) ∈ S) (hS : ∀ x ∈ S, ∀ r, IsRev ν r → .mix γ r (trev m β K ![x, x, x]) ∈ S) : rev ν (seen k) ∈ S := by
  have c : IsClosed {r : Pr (Rv (k + 1)) | IsRev ν r} := by
    convert (isClosed_eq continuous_full (continuous_const (y := rev ν (seen k)))).and
      (isClosed_eq (f := (Pr.map · flipU)) (by fun_prop) continuous_id') using 3
    --> x✝ : Pr (Rv (k + 1))  ⊢ IsRev ν x✝ ↔ full x✝ = rev ν (seen k) ∧ x✝.map flipU = x✝
    exact ⟨fun h => ⟨h.2, h.3⟩, fun h => ⟨hk, h.1, h.2⟩⟩
  obtain ⟨x, ⟨xS, hx : IsRev ν x⟩, h⟩ := (closed.inter c).isCompact.exists_isMaxOn ⟨_, h0, opt.isRev_none hk⟩
    (f := fun x => (1 - γ) * sv m K (starC β) ![x, x, x, x] + 4 * γ * sv m K (edgeC β) ![x, rev ν (seen k)] -
      2 * sv m K (edgeC β) ![x, x]) (Continuous.continuousOn (by fun_prop))
  --> x : Pr (Rv (k + 1))
  --> h : IsMaxOn (fun x => (1 - ↑γ) * sv m K (starC β) ![x, x, x, x] + 4 * ↑γ * sv m K (edgeC β) ![x, rev ν (seen k)] - 2 * sv m K (edgeC β) ![x, x]) (S ∩ {r | IsRev ν r}) x
  --> xS : x ∈ S;  hx : IsRev ν x
  rwa [opt.eq_seen hx]
  --> ⊢ info m ν (edgeC β) x (seen k) ≤ 0
  have hf := opt.isRev_seen hk
  --> hf : IsRev ν (rev ν (seen k))
  have hT {a : Pr (Rv (k + 1))} (h : IsRev ν a) := opt.isRev_trev hk (r := ![a, x, x]) (by simp [Fin.forall_fin_succ, h, hx])
  --> hT : ∀ {a : Pr (Rv (k + 1))}, IsRev ν a → IsRev ν (trev m β K ![a, x, x])
  have ht := hT hx
  --> ht : IsRev ν (trev m β K ![x, x, x])
  have hw := hf.mix ht γ
  --> hw : IsRev ν (Pr.mix γ (rev ν (seen k)) (trev m β K ![x, x, x]))
  have wS := hS x xS _ hf
  --> wS : Pr.mix γ (rev ν (seen k)) (trev m β K ![x, x, x]) ∈ S
  have tS := Pr.mix_self (trev m β K ![x, x, x]) γ ▸ hS x xS _ ht
  --> tS : trev m β K ![x, x, x] ∈ S
  have mE := (good_edge (m := m) (β := β)).multi_sv (k + 1) K
  --> mE : Multi (sv m K (edgeC β))
  have mV := (good_star (m := m) (β := β)).multi_sv (k + 1) K
  --> mV : Multi (sv m K (starC β))
  have null (e a ha) := psd_null (psd_dif (opt.psd_edge hk) (fun a => a) fun _ => ⟨x, hx⟩) (a := ⟨_, hw⟩) e ⟨a, ha⟩
  have c1 {a b} (ha : IsRev ν a) (hb : IsRev ν b) := hx.chain m β ha hb hx hx
  --> c1 : ∀ {a b : Pr (Rv (k + 1))}, IsRev ν a → IsRev ν b → sv m K (starC β) ![x, b, x, x] - sv m K (edgeC β) ![x, trev m β K ![b, x, x]] = sv m K (starC β) ![a, b, x, x] - sv m K (edgeC β) ![a, trev m β K ![b, x, x]]
  have c2 := hx.chain m β hf hf hf hf
  --> c2 : sv m K (starC β) ![x, rev ν (seen k), rev ν (seen k), rev ν (seen k)] - sv m K (edgeC β) ![x, trev m β K ![rev ν (seen k), rev ν (seen k), rev ν (seen k)]] = sv m K (starC β) ![rev ν (seen k), rev ν (seen k), rev ν (seen k), rev ν (seen k)] - sv m K (edgeC β) ![rev ν (seen k), trev m β K ![rev ν (seen k), rev ν (seen k), rev ν (seen k)]]
  have c3 := opt.trev_seen hk
  --> c3 : (trev m β K fun x => rev ν (seen k)) = rev ν (seen k)
  have c4 := (opt.cauchy hx 0).1
  --> c4 : 0 ≤ v4 m β ν x
  have i1 := hx.dif_sv m (edgeC β) (seen k)
  --> i1 : dif (fun a b => sv m K (edgeC β) (vecCons a (vecCons b fun x => rev ν (seen k)))) (rev ν (seen k)) x (rev ν (seen k)) x = info m ν (edgeC β) x (seen k)
  have i2 := hx.dif_sv (n := 2) m (starC β) (seen k)
  --> i2 : dif (fun a b => sv m K (starC β) (vecCons a (vecCons b fun x => rev ν (seen k)))) (rev ν (seen k)) x (rev ν (seen k)) x = info m ν (starC β) x (seen k)
  simp only [const_vec, Matrix.empty_eq, v4, dif] at c3 c4 i1 i2 null
  --> c3 : trev m β K ![rev ν (seen k), rev ν (seen k), rev ν (seen k)] = rev ν (seen k)
  --> i1 : sv m K (edgeC β) ![rev ν (seen k), rev ν (seen k)] - sv m K (edgeC β) ![rev ν (seen k), x] - sv m K (edgeC β) ![x, rev ν (seen k)] + sv m K (edgeC β) ![x, x] = info m ν (edgeC β) x (seen k)
  --> i2 : sv m K (starC β) ![rev ν (seen k), rev ν (seen k), rev ν (seen k), rev ν (seen k)] - sv m K (starC β) ![rev ν (seen k), x, rev ν (seen k), rev ν (seen k)] - sv m K (starC β) ![x, rev ν (seen k), rev ν (seen k), rev ν (seen k)] + sv m K (starC β) ![x, x, rev ν (seen k), rev ν (seen k)] = info m ν (starC β) x (seen k)
  rw [c3] at c2
  --> c2 : … - sv m K (edgeC β) ![x, rev ν (seen k)] = … - sv m K (edgeC β) ![rev ν (seen k), rev ν (seen k)]
  generalize rev ν (seen k) = f, sv (k := k + 1) m K (edgeC β) = E, sv (ι := Fin 4) (k := k + 1) m K (starC β) = V at *
  --> f : Pr (Rv (k + 1));  E : (Fin 2 → Pr (Rv (k + 1))) → ℝ;  V : (Fin 4 → Pr (Rv (k + 1))) → ℝ
  --> h : IsMaxOn (fun x => (1 - ↑γ) * V ![x, x, x, x] + 4 * ↑γ * E ![x, f] - 2 * E ![x, x]) (S ∩ {r | IsRev ν r}) x
  --> hf : IsRev ν f;  hw : IsRev ν (Pr.mix γ f (trev m β K ![x, x, x]))
  --> wS : Pr.mix γ f (trev m β K ![x, x, x]) ∈ S;  mE : Multi E;  mV : Multi V
  --> c1 : ∀ {a b : Pr (Rv (k + 1))}, IsRev ν a → IsRev ν b → V ![x, b, x, x] - E ![x, trev m β K ![b, x, x]] = V ![a, b, x, x] - E ![a, trev m β K ![b, x, x]]
  --> c2 : V ![x, f, f, f] - E ![x, f] = V ![f, f, f, f] - E ![f, f]
  --> c4 : 0 ≤ V ![f, f, f, f] - V ![f, x, f, f] - V ![x, f, f, f] + V ![x, x, f, f] - (V ![f, f, f, x] - V ![f, x, f, x] - V ![x, f, f, x] + V ![x, x, f, x]) - (V ![f, f, x, f] - V ![f, x, x, f] - V ![x, f, x, f] + V ![x, x, x, f]) + (V ![f, f, x, x] - V ![f, x, x, x] - V ![x, f, x, x] + V ![x, x, x, x])
  --> c3 : trev m β K ![f, f, f] = f
  --> i1 : E ![f, f] - E ![f, x] - E ![x, f] + E ![x, x] = info m ν (edgeC β) x (seen k)
  --> i2 : V ![f, f, f, f] - V ![f, x, f, f] - V ![x, f, f, f] + V ![x, x, f, f] = info m ν (starC β) x (seen k)
  have c0 {a} (ha : IsRev ν a) := c1 ha hx
  --> c0 : ∀ {a : Pr (Rv (k + 1))}, IsRev ν a → V ![x, x, x, x] - E ![x, trev m β K ![x, x, x]] = V ![a, x, x, x] - E ![a, trev m β K ![x, x, x]]
  generalize trev m β K ![x, x, x] = t at *
  --> t : Pr (Rv (k + 1));  ht : IsRev ν t;  tS : t ∈ S;  hw : IsRev ν (Pr.mix γ f t)
  --> wS : Pr.mix γ f t ∈ S
  --> c0 : ∀ {a : Pr (Rv (k + 1))}, IsRev ν a → V ![x, x, x, x] - E ![x, t] = V ![a, x, x, x] - E ![a, t]
  have crit (a ha) := mV.crit a x (4 * γ * (E ![a, f] - E ![x, f]) - 4 * (E ![a, x] - E ![x, x])) (γ - 1)
    (fun _ => -2 * (E ![a, a] - 2 * E ![a, x] + E ![x, x])) fun s => by
    --> a : Pr (Rv (k + 1));  ha : ?m.1105 a;  s : ↑unitInterval
    --> ⊢ ↑s * (4 * ↑γ * (E ![a, f] - E ![x, f]) - 4 * (E ![a, x] - E ![x, x]) + ↑s * (-2 * (E ![a, a] - 2 * E ![a, x] + E ![x, x]))) ≤ (↑γ - 1) * (V ![Pr.mix s a x, Pr.mix s a x, Pr.mix s a x, Pr.mix s a x] - V ![x, x, x, x])
    have := h ⟨mix s a (And.left ha) x xS, IsRev.mix ha.2 hx s⟩
    --> ha : a ∈ S ∧ IsRev ν a
    --> this : Pr.mix s a x ∈ {x_1 | (fun x_2 => (fun x => (1 - ↑γ) * V ![x, x, x, x] + 4 * ↑γ * E ![x, f] - 2 * E ![x, x]) x_2 ≤ (fun x => (1 - ↑γ) * V ![x, x, x, x] + 4 * ↑γ * E ![x, f] - 2 * E ![x, x]) x) x_1}
    simp only [Set.mem_ofPred_eq, mE.mix, mE.mix', mE.swap x a] at this
    --> this : (1 - ↑γ) * V ![Pr.mix s a x, Pr.mix s a x, Pr.mix s a x, Pr.mix s a x] + 4 * ↑γ * (↑s * E ![a, f] + (1 - ↑s) * E ![x, f]) - 2 * (↑s * (↑s * E ![a, a] + (1 - ↑s) * E ![a, x]) + (1 - ↑s) * (↑s * E ![a, x] + (1 - ↑s) * E ![x, x])) ≤ …
    linear_combination this
  --> crit : ∀ (a : Pr (Rv (k + 1))), a ∈ S ∧ IsRev ν a → 4 * ↑γ * (E ![a, f] - E ![x, f]) - 4 * (E ![a, x] - E ![x, x]) ≤ 4 * (↑γ - 1) * (V ![a, x, x, x] - V ![x, x, x, x]) ∧ (4 * ↑γ * (E ![a, f] - E ![x, f]) - 4 * (E ![a, x] - E ![x, x]) = 4 * (↑γ - 1) * (V ![a, x, x, x] - V ![x, x, x, x]) → -2 * (E ![a, a] - 2 * E ![a, x] + E ![x, x]) ≤ 6 * (↑γ - 1) * (V ![a, a, x, x] - 2 * V ![a, x, x, x] + V ![x, x, x, x]))
  have k1 := (crit _ ⟨wS, hw⟩).1
  --> k1 : 4 * ↑γ * (E ![Pr.mix γ f t, f] - E ![x, f]) - 4 * (E ![Pr.mix γ f t, x] - E ![x, x]) ≤ 4 * (↑γ - 1) * (V ![Pr.mix γ f t, x, x, x] - V ![x, x, x, x])
  have k2 := (crit _ ⟨tS, ht⟩).2
  --> k2 : 4 * ↑γ * (E ![t, f] - E ![x, f]) - 4 * (E ![t, x] - E ![x, x]) = 4 * (↑γ - 1) * (V ![t, x, x, x] - V ![x, x, x, x]) → -2 * (E ![t, t] - 2 * E ![t, x] + E ![x, x]) ≤ 6 * (↑γ - 1) * (V ![t, t, x, x] - 2 * V ![t, x, x, x] + V ![x, x, x, x])
  simp only [mE.mix, mE.mix', mV.mix, mE.swap x f, mE.swap t f, mE.swap t x] at k1 k2 null
  --> k1 : 4 * ↑γ * (↑γ * E ![f, f] + (1 - ↑γ) * E ![f, t] - E ![f, x]) - 4 * (↑γ * E ![f, x] + (1 - ↑γ) * E ![x, t] - E ![x, x]) ≤ 4 * (↑γ - 1) * (↑γ * V ![f, x, x, x] + (1 - ↑γ) * V ![t, x, x, x] - V ![x, x, x, x])
  --> k2 : 4 * ↑γ * (E ![f, t] - E ![f, x]) - 4 * (E ![x, t] - E ![x, x]) = … → -2 * (E ![t, t] - 2 * E ![x, t] + E ![x, x]) ≤ …
  have ef := c0 hf
  --> ef : V ![x, x, x, x] - E ![x, t] = V ![f, x, x, x] - E ![f, t]
  have et := c0 ht
  --> et : V ![x, x, x, x] - E ![x, t] = V ![t, x, x, x] - E ![t, t]
  replace null := null (by linear_combination k1 / 4 + (1 - γ) * (γ * ef + (1 - γ) * et))
  --> null : ∀ (a : Pr (Rv (k + 1))), IsRev ν a → E ![f, f] - E ![f, a] - (↑γ * E ![f, f] + (1 - ↑γ) * E ![f, t]) + (↑γ * E ![f, a] + (1 - ↑γ) * E ![t, a]) - (E ![f, f] - E ![f, x] - (↑γ * E ![f, f] + (1 - ↑γ) * E ![f, t]) + (↑γ * E ![f, x] + (1 - ↑γ) * E ![x, t])) - (E ![f, f] - E ![f, a] - E ![f, x] + E ![x, a]) + (E ![f, f] - E ![f, x] - E ![f, x] + E ![x, x]) = 0
  have nf := null f hf
  --> nf : E ![f, f] - E ![f, f] - (↑γ * E ![f, f] + (1 - ↑γ) * E ![f, t]) + (↑γ * E ![f, f] + (1 - ↑γ) * E ![t, f]) - (E ![f, f] - E ![f, x] - (↑γ * E ![f, f] + (1 - ↑γ) * E ![f, t]) + (↑γ * E ![f, x] + (1 - ↑γ) * E ![x, t])) - (E ![f, f] - E ![f, f] - E ![f, x] + E ![x, f]) + (E ![f, f] - E ![f, x] - E ![f, x] + E ![x, x]) = 0
  have nt := null t ht
  --> nt : E ![f, f] - E ![f, t] - (↑γ * E ![f, f] + (1 - ↑γ) * E ![f, t]) + (↑γ * E ![f, t] + (1 - ↑γ) * E ![t, t]) - (E ![f, f] - E ![f, x] - (↑γ * E ![f, f] + (1 - ↑γ) * E ![f, t]) + (↑γ * E ![f, x] + (1 - ↑γ) * E ![x, t])) - (E ![f, f] - E ![f, t] - E ![f, x] + E ![x, t]) + (E ![f, f] - E ![f, x] - E ![f, x] + E ![x, x]) = 0
  simp only [mE.swap x f, mE.swap t f] at nf i1
  --> nf : … + … - (E ![f, f] - E ![f, x] - (↑γ * E ![f, f] + (1 - ↑γ) * E ![f, t]) + …) - (E ![f, f] - E ![f, f] - E ![f, x] + E ![f, x]) + … = 0
  --> i1 : E ![f, f] - E ![f, x] - E ![f, x] + E ![x, x] = info m ν (edgeC β) x (seen k)
  replace k2 := k2 (by linear_combination 4 * nt - 4 * (1 - γ) * et)
  --> k2 : -2 * (E ![t, t] - 2 * E ![x, t] + E ![x, x]) ≤ 6 * (↑γ - 1) * (V ![t, t, x, x] - 2 * V ![t, x, x, x] + V ![x, x, x, x])
  have nv (a) (ha : IsRev ν a) : γ * (V ![f, a, x, x] - V ![f, x, x, x]) + (1 - γ) * (V ![t, a, x, x] - V ![t, x, x, x]) =
      V ![a, x, x, x] - V ![x, x, x, x] := by
    linear_combination null _ (hT ha) - nt + γ * (ef - c1 hf ha) + (1 - γ) * (et - c1 ht ha) + mV.swap x a ![x, x]
  have g0 : 0 < γ.1 := by have := sub_pos.2 opt.m1; /-> this : 0 < 1 - m -/ simpa using hγ.trans_lt' (c := 0) (by positivity)
  have g1 := sub_nonneg.2 γ.2.2
  --> g1 : 0 ≤ 1 - ↑γ
  have d := opt.delay hx.sym hk
  --> d : 3 * info m ν (starC β) x (seen k) - info m ν (edgeC β) x (seen k) ≤ rexp (lam β) ^ 300 * ((1 - m) * (info m ν (edgeC β) x (seen k) + info m ν (starC β) x (seen k)))
  have i0 := info_nonneg m ν (edgeC β) x (seen k)
  --> i0 : 0 ≤ info m ν (edgeC β) x (seen k)
  have f0 := info_nonneg (n := 2) m ν (starC β) x (seen k)
  --> f0 : 0 ≤ info m ν (starC β) x (seen k)
  generalize info m ν (edgeC β) x (seen k) = I, info m ν (starC β) x (seen k) = F at *
  --> I F : ℝ;  i2 : V ![f, f, f, f] - V ![f, x, f, f] - V ![x, f, f, f] + V ![x, x, f, f] = F
  --> i1 : E ![f, f] - E ![f, x] - E ![f, x] + E ![x, x] = I
  --> d : 3 * F - I ≤ rexp (lam β) ^ 300 * ((1 - m) * (I + F));  i0 : 0 ≤ I;  f0 : 0 ≤ F  ⊢ I ≤ 0
  grw [← mul_assoc, hγ] at d
  --> d : 3 * F - I ≤ ↑γ / 2 * (I + F)
  have k3 : 3 * (1 - γ) * (V ![f, f, x, x] - 2 * V ![f, x, x, x] + V ![x, x, x, x]) ≤ I := le_of_mul_le_mul_left (by
    --> ⊢ ↑γ ^ 2 * (3 * (1 - ↑γ) * (V ![f, f, x, x] - 2 * V ![f, x, x, x] + V ![x, x, x, x])) ≤ ↑γ ^ 2 * I
    linear_combination (1 - γ.1) ^ 2 / 2 * k2 + γ.1 ^ 2 * i1 + (1 - γ) * nt - γ * nf -
      3 * (1 - γ) * ((1 - γ) * nv t ht - γ * nv f hf + γ * (1 - γ) * mV.swap t f ![x, x])) (pow_pos g0 2)
  simp only [mV.swap x f, (mV.swaps _ x f _).2.1, (mV.swaps _ _ x f).2.2] at c2 c4 i2
  --> c2 : V ![f, f, f, x] - E ![x, f] = V ![f, f, f, f] - E ![f, f]
  --> c4 : 0 ≤ V ![f, f, f, f] - V ![f, f, f, x] - V ![f, f, f, x] + V ![f, f, x, x] - (V ![f, f, f, x] - V ![f, f, x, x] - V ![f, f, x, x] + V ![f, x, x, x]) - (V ![f, f, f, x] - V ![f, f, x, x] - V ![f, f, x, x] + V ![f, x, x, x]) + (V ![f, f, x, x] - V ![f, x, x, x] - V ![f, x, x, x] + V ![x, x, x, x])
  --> i2 : V ![f, f, f, f] - V ![f, f, f, x] - V ![f, f, f, x] + V ![f, f, x, x] = F
  have k4 : I ≤ 3 * (1 - γ) * F := by
    linear_combination k3 + 2 * nf - 2 * i1 + (1 - γ) * (c4 + 3 * i2 + 2 * (c2 - ef + mE.swap x f ![]))
  have k5 := mul_nonneg g0.le f0
  --> k5 : 0 ≤ ↑γ * F
  have k6 : F ≤ 0 := nonpos_of_mul_nonpos_right (by linear_combination d + k4 + γ / 2 * (k4 + 3 * k5)) g0
  linarith only [k4, k5, k6]

theorem Opt.endog (S : Set (Pr (Pr Hist))) (closed : IsClosed S) (mix : ∀ t, ∀ x ∈ S, ∀ y ∈ S, .mix t x y ∈ S)
    (h0 : .dirac (prior ν) ∈ S) (hS : ∀ x ∈ S, ∀ r : Pr (Pr Hist), r.bind id = prior ν → .mix γ r (bayes2 m β K fun _ : Fin 3 => x) ∈ S)
    (hk : k ≤ K) : (prior ν).map (run k) ∈ S := by
  induction hk using Nat.decreasingInduction with
  --> ⊢ (prior ν).map (run K) ∈ S
  | self => convert h0; prx []; /-> f✝ : Pr Hist → ℝ;  hf✝ : Continuous f✝  ⊢ (ex (prior ν) fun x => f✝ (run K x)) = f✝ (prior ν) -/ exact ((ae_run _).eq fun y h => by rw [run_congr h, prior]).trans (ex_const ..)
  | of_succ k hk ih =>
    --> hk : k < K;  ih : (prior ν).map (run (k + 1)) ∈ S
    let emb (u : Rv (k + 1)) := u.2.bind fun t => run k (update u.1 k t.law)
    have e (x ξ) : run k (update (cut (k + 1) x) k ξ) = run k (update x k ξ) := run_congr fun l hl => by
      --> x : Hist;  ξ : Pr (Ty k);  l : ℕ;  hl : l ≥ k  ⊢ update (cut (k + 1) x) k ξ l = update x k ξ l
      rcases hl.eq_or_lt with rfl | hl
      --> hl : k ≥ k  ⊢ update (cut (k + 1) x) k ξ k = update x k ξ k
      · simp
      --> hl : k < l
      · simp [hl.ne', hl]
    have e1 : (rev ν (seen k)).map emb = (prior ν).map (run k) := by prx [rev, emb, e, Pr.dirac_bind, Ty.law_mk, update_eq_self]
    rw [← e1]
    --> ⊢ (rev ν (seen k)).map emb ∈ S
    refine opt.endog_step hγ hk {r | r.map emb ∈ S} (closed.preimage (f := (Pr.map · emb)) (by fun_prop)) (fun t x hx y hy => ?_) ?_
      fun x hx r hr => ?_
    --> t : ↑unitInterval;  x : Pr (Rv (k + 1));  hx : x ∈ {r | r.map emb ∈ S};  y : Pr (Rv (k + 1))
    --> hy : y ∈ {r | r.map emb ∈ S}  ⊢ Pr.mix t x y ∈ {r | r.map emb ∈ S}
    all_goals rw [Set.mem_ofPred_eq]
    --> ⊢ (Pr.mix t x y).map emb ∈ S
    · convert mix t _ hx _ hy; /-> ⊢ (Pr.mix t x y).map emb = Pr.mix t (x.map emb) (y.map emb) -/ prx []
    --> ⊢ (rev ν fun x => x (k + 1)).map emb ∈ S
    · convert ih using 1; /-> ⊢ (rev ν fun x => x (k + 1)).map emb = (prior ν).map (run (k + 1)) -/ prx [rev, emb, e, run]
    --> r : Pr (Rv (k + 1));  hr : IsRev ν r  ⊢ (Pr.mix γ r (trev m β K ![x, x, x])).map emb ∈ S
    have e2 : (bayes2 m β K fun _ : Fin 3 => x.map emb) = (trev m β K fun _ : Fin 3 => x).map emb := by
      csimp [bayes2, trev, push, Pr.pi_map, Pr.map_tilt, Pr.map_map]
      --> ⊢ (((Pr.pi fun i => x).tilt fun x => lse (Pr.pi fun i => emb (x i)) (dens m (starC β) 0 K)).map fun x => bayes m β K fun i => emb (x i)) = ((Pr.pi fun x_1 => x).tilt (lw m K (starC β))).map fun x => emb (outU m β x)
      csimp [emb, bayes, push_bind, Pr.pi_bind, lse_bind, lse_run m _ hk.le, dens_update m _ hk, lse_add_const, Pr.tilt_add_const]
      have e (x) (ξ : Fin 3 → Pr (Ty k)) : (out m β fun i => update (x i) k (ξ i)) = update (out m β x) k (cav m β k ξ) :=
        eq_update_iff.2 (by simp +contextual [out])
      simp only [← bayes.eq_1, bayes_run m β hk.le, e]
      csimp [outU, cav, push, Pr.map_bind, Ty.law_mk]; rfl
    --> e2 : (bayes2 m β K fun x_1 => x.map emb) = (trev m β K fun x_1 => x).map emb
    convert hS _ hx (r.map emb) ?_
    --> ⊢ (Pr.mix γ r (trev m β K ![x, x, x])).map emb = Pr.mix γ (r.map emb) (bayes2 m β K fun x_1 => x.map emb)
    · rw [e2]; /-> ⊢ (Pr.mix γ r (trev m β K ![x, x, x])).map emb = Pr.mix γ (r.map emb) ((trev m β K fun x_1 => x).map emb) -/ prx [const_vec, Matrix.empty_eq]
    --> ⊢ (r.map emb).bind id = prior ν
    trans ((full r).map emb).bind id
    --> ⊢ (r.map emb).bind id = ((full r).map emb).bind id
    · prx [full, id, emb]
    --> ⊢ ((full r).map emb).bind id = prior ν
    · crw [hr.full, e1, Pr.map_bind]; /-> ⊢ ((prior ν).bind fun x => id (run k x)) = prior ν -/ exact run_bind_run hk.le _

end
end CS.Max

end

section -- Up.Max.Probe


/-! If the quartic term of a revelation is small, so is its mutual information. -/

set_option maxHeartbeats 200000

namespace CS.Max
open Real Finset Function
open Matrix (vecCons)
noncomputable section

variable {ι : Type} [Fintype ι] {m β : ℝ} {k n K : ℕ} {ν : Pr (Ty K)} {r : Pr (Rv (k + 1))}

theorem Bd.ex' {X} [TopologicalSpace X] [Sp X] {f i c} (μ : Pr X) (h : ∀ x, Bd β i (f x) c) (hf : Continuous f := by fun_prop) :
    Bd β i (Max.ex μ f) c := by simpa using Bd.ex μ h

theorem lse_pi_sum (μ : ι → Pr (Ty k)) (τ : Ty k → ℝ) (h : Continuous τ) : (lse (.pi μ) fun t => ∑ i, τ (t i)) = ∑ i, lse (μ i) τ :=
  exp_injective (by csimp [exp_lse, exp_sum, ex_pi_prod μ fun _ t => exp (τ t)])

theorem tval_field (m β k) : ∃ τ : Ty k → ℝ, Continuous τ ∧ tval m (fieldC β · true) k = fun t : ι → _ => ∑ i, τ (t i) := by
  induction k with
  --> ⊢ ∃ τ, Continuous τ ∧ tval m (fun x => fieldC β x true) 0 = fun t => ∑ i, τ (t i)
  | zero => exact ⟨fun t => if t.spin = true then 0 else -β, continuous_of_spin _, rfl⟩
  | succ k ih =>
    --> ih : ∃ τ, Continuous τ ∧ tval m (fun x => fieldC β x true) k = fun t => ∑ i, τ (t i)
    --> ⊢ ∃ τ, Continuous τ ∧ tval m (fun x => fieldC β x true) (k + 1) = fun t => ∑ i, τ (t i)
    obtain ⟨τ, h, e⟩ := ih
    --> τ : Ty k → ℝ;  h : Continuous τ;  e : tval m (fun x => fieldC β x true) k = fun t => ∑ i, τ (t i)
    exact ⟨fun t => m * lse t.law τ, by fun_prop, funext fun t => by simp [tval, e, lse_pi_sum _ τ h, mul_sum]⟩

def probe (ξ : Fin 2 → Pr (Ty k)) (t : unitInterval) := Pr.mix t ((Pr.pi ξ).map (false, ·)) ((Pr.pi ξ).map (true, ·))

theorem Ok.probe_le (ok : Ok m β) {t : unitInterval} (ht : 0 < t.1) (μ μ' ξ) :
    Bd β 50 (mi μ μ' fun a b => lse (probe ξ t) (hk m (probeC β (8 * |β| - log t)) k (false, ![a, b]) ·)) ((t * m ^ k) ^ 2) := by
  have t1 := log_nonpos t.2.1 t.2.2
  --> t1 : log ↑t ≤ 0
  have m0 := ok.m0
  --> m0 : 0 < m
  have f := @abs_fieldC_le β
  --> f : ∀ (s : Fin 4 → Bool) (σ : Bool), |fieldC β s σ| ≤ 4 * |β|
  obtain ⟨c, hc⟩ : ∃ c, probeC β (8 * |β| - log t) = c := ⟨_, rfl⟩
  have b (l s) : |c false l s| ≤ lam β := hc ▸ abs_log_add_le (by simp [f]) (by grind [f s false])
  obtain ⟨τ, cτ, e⟩ := tval_field (ι := Fin (2 + 2)) m β k
  --> τ : Ty k → ℝ;  cτ : Continuous τ;  e : tval m (fun x => fieldC β x true) k = fun t => ∑ i, τ (t i)
  have h1 (p) (q : Fin 2 → _) := abs_tval_sub_le (c := c false true) (c' := (fieldC β · true)) (C := t) m0.le (fun s => by
    --> p q : Fin 2 → Ty k;  s : Fin (2 + 2) → Bool  ⊢ |c false true s - fieldC β s true| ≤ ↑t
    have : exp (fieldC β s false - (8 * |β| - log t)) ≤ exp (fieldC β s true + log t) := exp_le_exp.2 (by grind [f s true, f s false])
    rw [exp_add, exp_log ht] at this
    --> this : rexp (fieldC β s false - (8 * |β| - log ↑t)) ≤ rexp (fieldC β s true) * ↑t
    simp only [← hc, probeC, if_true, Bool.false_eq_true, if_false, sub_zero]
    --> ⊢ |log (rexp (fieldC β s true) + rexp (fieldC β s false - (8 * |β| - log ↑t))) - fieldC β s true| ≤ ↑t
    rw [abs_of_nonneg, sub_le_iff_le_add', log_le_iff_le_exp (by positivity)]
    --> ⊢ rexp (fieldC β s true) + rexp (fieldC β s false - (8 * |β| - log ↑t)) ≤ rexp (fieldC β s true + ↑t)
    · grw [this, exp_add, ← add_one_le_exp t]; /-> ⊢ rexp (fieldC β s true) + rexp (fieldC β s true) * ↑t ≤ rexp (fieldC β s true) * (↑t + 1) -/ linarith
    --> ⊢ 0 ≤ log (rexp (fieldC β s true) + rexp (fieldC β s false - (8 * |β| - log ↑t))) - fieldC β s true
    · rw [sub_nonneg, le_log_iff_exp_le (by positivity)]; simp [exp_nonneg]) (Fin.append p (Ty.map not k ∘ q))
  --> h1 : ∀ (p q : Fin 2 → Ty k), |tval m (c false true) k (Fin.append p (Ty.map not k ∘ q)) - tval m (fun x => fieldC β x true) k (Fin.append p (Ty.map not k ∘ q))| ≤ m ^ k * ↑t
  simp only [e, Fin.sum_univ_add, Fin.append_left, Fin.append_right] at h1
  --> h1 : ∀ (p q : Fin 2 → Ty k), |… - (∑ x, τ (p x) + ∑ x, τ ((Ty.map not k ∘ q) x))| ≤ m ^ k * ↑t
  replace b (p q) : |hk m c k (false, p) q| ≤ _ := abs_tval_le m0.le (b q.1) _
  --> b : ∀ (p : Fin 2 → Ty k) (q : Bool × (Fin 2 → Ty k)), |hk m c k (false, p) q| ≤ m ^ k * lam β
  have l (a a' q) : Lg β 1 (hk m c k (false, ![a, a']) q) := ⟨by simpa using (b ..).trans (ok.pow_le k)⟩
  let g (l a b) := lse (.pi ξ) fun q => hk m c k (false, ![a, b]) (l, q)
  have h2 (l a a') : Bd β 1 (g l a a') (m ^ k) := ⟨by
    --> l : Bool;  a a' : Ty k  ⊢ |g l a a'| ≤ rexp (lam β) ^ 1 * m ^ k
    have := abs_lse_sub_le (.pi ξ) (f := fun q => hk m c k (false, ![a, a']) (l, q)) (g := fun _ => 0)
      fun q => by simpa using b ..
    --> this : |(lse (Pr.pi ξ) fun q => hk m c k (false, ![a, a']) (l, q)) - lse (Pr.pi ξ) fun x => 0| ≤ m ^ k * lam β
    grw [lse_const, sub_zero] at this
    --> this : |lse (Pr.pi ξ) fun q => hk m c k (false, ![a, a']) (l, q)| ≤ m ^ k * lam β
    grw [pow_one, ← add_one_le_exp]; /-> ⊢ |g l a a'| ≤ (lam β + 1) * m ^ k -/ linarith [pow_pos m0 k]⟩
  have h3 (a a') : Bd β 6 (lse (probe ξ t) (hk m c k (false, ![a, a']) ·) - g true a a') (t * m ^ k) :=
    have l' (s) : Lg β 1 (g s a a') := .lse _ fun _ => l ..
    ((Lg.lse _ (l a a')).sub (l' true)).le_e1.trans (((Bd.refl ht.le).mul (((l' false).sub (l' true)).e1.trans
      ((h2 ..).sub (h2 ..)).abs)).eq (by
      --> a a' : Ty k;  l' : ∀ (s : Bool), Lg β 1 (g s a a')
      --> ⊢ rexp (lse (probe ξ t) (hk m c k (false, ![a, a'])) - g true a a') - 1 = ↑t * (rexp (g false a a' - g true a a') - 1)
      have := exp_ne_zero (g true a a')
      --> this : rexp (g true a a') ≠ 0
      exs [g, exp_sub, exp_lse, probe] at this ⊢; field)).abs
  rw [hc]
  --> ⊢ Bd β 50 (mi μ μ' fun a b => lse (probe ξ t) fun x => hk m c k (false, ![a, b]) x) ((↑t * m ^ k) ^ 2)
  refine ((mi_le μ μ' (by fun_prop) (fun a a' => .lse _ (l a a')) τ (fun a => τ a + lse (.pi ξ) fun q => ∑ i, τ (Ty.map not k (q i)))
    fun a a' => (abs_sub_le ..).trans (add_le_add (h3 a a').1 (?_ : _ ≤ t * m ^ k))).trans ((bd_nat 4).cmul
    ((Bd.cmul (i := 6) ⟨by simp⟩ (.refl (by positivity))).add (.refl (by positivity)))).sq).of
  --> a a' : Ty k
  --> ⊢ |g true a a' - (τ a + (τ a' + lse (Pr.pi ξ) fun q => ∑ i, τ (Ty.map not k (q i))))| ≤ ↑t * m ^ k
  have := abs_lse_sub_le (.pi ξ) (h1 ![a, a'])
  --> this : |(lse (Pr.pi ξ) fun x => tval m (c false true) k (Fin.append ![a, a'] (Ty.map not k ∘ x))) - lse (Pr.pi ξ) fun x => ∑ x, τ (![a, a'] x) + ∑ x_1, τ ((Ty.map not k ∘ x) x_1)| ≤ m ^ k * ↑t
  csimp [add_comm (∑ i, τ (![a, a'] i)), lse_add_const] at this
  --> this : |… - ((lse (Pr.pi ξ) fun x => ∑ x_1, τ ((Ty.map not k ∘ x) x_1)) + ∑ i, τ (![a, a'] i))| ≤ m ^ k * ↑t
  convert this using 1
  --> ⊢ … = |(lse (Pr.pi ξ) fun x => tval m (c false true) k (Fin.append ![a, a'] (Ty.map not k ∘ x))) - ((lse (Pr.pi ξ) fun x => ∑ x_1, τ ((Ty.map not k ∘ x) x_1)) + ∑ i, τ (![a, a'] i))|
  · congr 2; simp; /-> ⊢ τ a + (τ a' + lse (Pr.pi ξ) fun q => τ (Ty.map not k (q 0)) + τ (Ty.map not k (q 1))) = (lse (Pr.pi ξ) fun q => τ (Ty.map not k (q 0)) + τ (Ty.map not k (q 1))) + (τ a + τ a') -/ ring
  --> ⊢ ↑t * m ^ k = m ^ k * ↑t
  · ring

theorem probe_small (β) {ε : ℝ} (hε : 0 < ε) : ∃ δ > 0, ∀ {m K k} {ν : Pr (Ty K)} {r : Pr (Rv (k + 1))}, Opt m β ν → IsRev ν r →
    v4 m β ν r ≤ δ * (m ^ (k + 1)) ^ 2 → info (n := 2) m ν (starC β) r (seen k) ≤ ε * (m ^ (k + 1)) ^ 2 := by
  obtain ⟨t, t0, t1⟩ : ∃ t : unitInterval, 0 < t.1 ∧ t ≤ ε / 2 / exp (lam β) ^ 51 :=
    ⟨⟨min 1 _, by positivity, min_le_left ..⟩, lt_min one_pos (by positivity), min_le_right ..⟩
  obtain ⟨c, hc⟩ : ∃ c, probeC β (8 * |β| - log t) = c := ⟨_, rfl⟩
  obtain ⟨B, hB⟩ := Finite.exists_le fun p : _ × _ × _ => |c p.1 p.2.1 p.2.2|
  --> B : ℝ;  hB : ∀ (i : Bool × Bool × (Fin (2 + 2) → Bool)), |c i.1 i.2.1 i.2.2| ≤ B
  replace hB (l l' s) : |c l l' s| ≤ lam B := (hB (l, l', s)).trans (by grind [lam])
  have B1 := one_le_lam B
  --> B1 : 1 ≤ lam B
  refine ⟨(ε * t / 4) ^ 2 / (exp (lam β) * exp (lam B) ^ 11 * (4 * lam B) ^ 2), by positivity, fun {m K k ν r} opt hr h => ex_le _ fun e => ?_⟩
  --> m : ℝ;  K k : ℕ;  ν : Pr (Ty K);  r : Pr (Rv (k + 1));  opt : Opt m β ν;  hr : IsRev ν r
  --> h : v4 m β ν r ≤ (ε * ↑t / 4) ^ 2 / (rexp (lam β) * rexp (lam B) ^ 11 * (4 * lam B) ^ 2) * (m ^ (k + 1)) ^ 2
  --> e : Fin 2 → Hist
  --> ⊢ (ex r fun u => ex r fun v => rexp (wt m (starC β) (k + 1) K (vecCons u.1 (vecCons v.1 e))) * (fun u v e => mi u.2 v.2 (pairC m (starC β) (k + 1) fun i => seen k (e i))) u v e) ≤ ε * (m ^ (k + 1)) ^ 2
  beta_reduce; generalize (fun i => seen k (e i)) = ξ
  --> ξ : Fin 2 → Pr (Ty (k + 1))
  --> ⊢ (ex r fun u => ex r fun v => … * mi u.2 v.2 (pairC m (starC β) (k + 1) ξ)) ≤ ε * (m ^ (k + 1)) ^ 2
  have ok := opt.1
  --> ok : Ok m β
  have m0 := ok.m0
  --> m0 : 0 < m
  have c0 : c false false = starC β := by simp [← hc]
  obtain ⟨v0, h1⟩ := opt.cauchy hr (8 * |β| - log t)
  --> v0 : 0 ≤ v4 m β ν r
  --> h1 : ∀ (P : Pr ((Fin 2 → Hist) × Pr (Bool × (Fin 2 → Ty (k + 1))))), ((fun P => dif (fun a b => hs m (k + 1) K (probeC β (8 * |β| - log ↑t)) (half ![a, b]) P) (full r) r (full r) r) (full P) - (fun P => dif (fun a b => hs m (k + 1) K (probeC β (8 * |β| - log ↑t)) (half ![a, b]) P) (full r) r (full r) r) P) ^ 2 ≤ v4 m β ν r * dif (hs m (k + 1) K (probeC β (8 * |β| - log ↑t))) (full P) P (full P) P
  have h2 := ok.probe_le (k := k + 1) t0
  --> h2 : ∀ (μ μ' : Pr (Ty (k + 1))) (ξ : Fin 2 → Pr (Ty (k + 1))), Bd β 50 (mi μ μ' fun a b => lse (probe ξ t) fun x => hk m (probeC β (8 * |β| - log ↑t)) (k + 1) (false, ![a, b]) x) ((↑t * m ^ (k + 1)) ^ 2)
  rw [hc] at h1 h2
  --> h1 : ∀ (P : …), ((fun P => dif (fun a b => hs m (k + 1) K c (half ![a, b]) P) (full r) r (full r) r) (full P) - (fun P => dif (fun a b => hs m (k + 1) K c (half ![a, b]) P) (full r) r (full r) r) P) ^ 2 ≤ v4 m β ν r * dif (hs m (k + 1) K c) (full P) P (full P) P
  --> h2 : ∀ (μ μ' : Pr (Ty (k + 1))) (ξ : Fin 2 → Pr (Ty (k + 1))), Bd β 50 (mi μ μ' fun a b => lse (probe ξ t) fun x => hk m c (k + 1) (false, ![a, b]) x) ((↑t * m ^ (k + 1)) ^ 2)
  let P (t) := Pr.dirac (flipH ∘ e, probe (flipP ∘ ξ) t)
  let D (P) := dif (fun a b => hs m (k + 1) K c (half ![a, b]) P) (full r) r (full r) r
  have h3 (s) : |D (full (P s)) - D (P s)| ≤ ε * t / 4 * (m ^ (k + 1)) ^ 2 := by
    refine abs_le_of_sq_le_sq ((h1 _).trans ?_) (by positivity)
    --> ⊢ v4 m β ν r * dif (hs m (k + 1) K c) (full (P s)) (P s) (full (P s)) (P s) ≤ (ε * ↑t / 4 * (m ^ (k + 1)) ^ 2) ^ 2
    have e (u) : dif (hs m (k + 1) K c) (full (.dirac u)) (.dirac u) (full (.dirac u)) (.dirac u) =
        hw m (k + 1) K c u.1 u.1 * mi u.2 u.2 (hk m c (k + 1)) := by
      exs [dif, hs, pairS, full, lse_dirac]; lin [mi, mixed, xe]; ring
    have b (p q) : |hk m c (k + 1) p q| ≤ _ := abs_tval_le m0.le (hB _ _) _
    --> b : ∀ (p q : Bool × (Fin 2 → Ty (k + 1))), |hk m c (k + 1) p q| ≤ m ^ (k + 1) * lam B
    have := mi_nonneg (probe (flipP ∘ ξ) s) (probe (flipP ∘ ξ) s) (g := hk m c (k + 1)) (by fun_prop)
    --> this : 0 ≤ mi (probe (flipP ∘ ξ) s) (probe (flipP ∘ ξ) s) (hk m c (k + 1))
    grw [e, h, hw, c0, le_of_abs_le (good_star.lg_wt ok hr.lt _).e0.1, le_of_abs_le (mi_le (β := B) (g := hk m c (k + 1)) _ _ (by fun_prop)
      (fun p q => ⟨by grw [b, pow_le_one₀ m0.le ok.m1.le]; simp⟩) 0 0 fun p q => by simpa using b p q).1]
    --> ⊢ (ε * ↑t / 4) ^ 2 / (rexp (lam β) * rexp (lam B) ^ 11 * (4 * lam B) ^ 2) * (m ^ (k + 1)) ^ 2 * (rexp (lam β) ^ 1 * 1 * (rexp (lam B) ^ 11 * (4 * (m ^ (k + 1) * lam B)) ^ 2)) ≤ …
    exact le_of_eq (by field)
  have h4 (P) : D P = _ := .trans (by exs [D, hs, pairS, half, ex_pi_cons, ex_pi_nil, comp_vecCons, comp_vecEmpty, lse_map]
                                      --> h3 : ∀ (s : ↑unitInterval), |D (full (P✝ s)) - D (P✝ s)| ≤ ε * ↑t / 4 * (m ^ (k + 1)) ^ 2
                                      --> P : Pr ((Fin 2 → Hist) × Pr (Bool × (Fin 2 → Ty (k + 1))))
                                      --> ⊢ dif (fun a b => ex a fun a => ex b fun a_1 => ex P fun v => hw m (k + 1) K c ![a.1, a_1.1] v.1 * xe (lse (Pr.pi ![a.2, a_1.2]) fun x => lse v.2 fun b => hk m c (k + 1) (false, x) b)) (full r) r (full r) r = dif (fun a b => ex a fun u => ex b fun v => ex P fun w => hw m (k + 1) K c ![u.1, v.1] w.1 * xe (lse u.2 fun a => lse v.2 fun b => lse w.2 fun x => hk m c (k + 1) (false, ![a, b]) x)) (full r) r (full r) r
                                      csimp [Pr.pi_cons, Pr.pi_nil, lse_map, lse_bind, lse_dirac])
    (pair_dif r P (fun w a b => hw m (k + 1) K c ![a, b] w.1) fun w a b => lse w.2 (hk m c (k + 1) (false, ![a, b]) ·))
  --> h4 : ∀ (P : Pr ((Fin 2 → Hist) × Pr (Bool × (Fin 2 → Ty (k + 1))))), D P = ex P fun w => ex r fun u => ex r fun v => hw m (k + 1) K c ![u.1, v.1] w.1 * mi u.2 v.2 fun a b => lse w.2 fun x => hk m c (k + 1) (false, ![a, b]) x
  have h5 : D (full (P t)) = t * D (full (P 1)) + (1 - t) * D (full (P 0)) := by exs [h4, P, full, probe]; simp
  have h6 : 0 ≤ D (P 0) := h4 _ ▸ le_ex _ fun _ => le_ex _ fun _ => le_ex _ fun _ => mul_nonneg (exp_nonneg _) (mi_nonneg _ _ (by fun_prop))
  have h7 : Bd β (1 + 50) (D (P t)) ((t * m ^ (k + 1)) ^ 2) := by
    exs [h4, P, hw, c0]
    --> ⊢ Bd β (1 + 50) (ex r fun u => ex r fun v => rexp (wt m (starC β) (k + 1) K (Fin.append ![u.1, v.1] (flipH ∘ flipH ∘ e))) * mi u.2 v.2 fun a b => lse (probe (flipP ∘ ξ) t) fun x => hk m c (k + 1) (false, ![a, b]) x) ((↑t * m ^ (k + 1)) ^ 2)
    exact .ex' r fun u => .ex' r fun v => (good_star.lg_wt ok hr.lt _).e0.cmul (h2 ..)
  rw [le_div_iff₀ (by positivity)] at t1
  --> t1 : ↑t * rexp (lam β) ^ 51 ≤ ε / 2
  have t2 := sub_nonneg.2 t.2.2
  --> t2 : 0 ≤ 1 - ↑t
  convert! le_of_mul_le_mul_left (b := D (P 1)) (c := ε * (m ^ (k + 1)) ^ 2) (by
    --> ⊢ ↑t * D (P 1) ≤ ↑t * (ε * (m ^ (k + 1)) ^ 2)
    linear_combination t.1 * neg_le_of_abs_le (h3 1) + (1 - t) * (neg_le_of_abs_le (h3 0) + h6) + le_of_abs_le (h3 t) - h5 +
      le_of_abs_le h7.1 + t * (m ^ (k + 1)) ^ 2 * t1) t0 using 1
  --> ⊢ (ex r fun u => ex r fun v => rexp (wt m (starC β) (k + 1) K (vecCons u.1 (vecCons v.1 e))) * mi u.2 v.2 (pairC m (starC β) (k + 1) ξ)) = D (P 1)
  have e1 : flipH ∘ flipH ∘ e = e := by ext : 2; /-> x✝¹ : Fin 2  ⊢ (flipH ∘ flipH ∘ e) x✝¹ x✝ = e x✝¹ x✝ -/ simp [flipH]
  have e2 : probe (flipP ∘ ξ) 1 = (Pr.pi ξ).map fun q => (false, Ty.map not _ ∘ q) := by prx [probe, comp_def, flipP, Pr.pi_map]; /-> f✝ : Bool × (Fin 2 → Ty (k + 1)) → ℝ;  hf✝ : Continuous f✝  ⊢ ((↑1 * ex (Pr.pi ξ) fun x => f✝ (false, fun i => Ty.map not (k + 1) (x i))) + (1 - ↑1) * ex (Pr.pi ξ) fun x => f✝ (true, fun i => Ty.map not (k + 1) (x i))) = ex (Pr.pi ξ) fun x => f✝ (false, fun i => Ty.map not (k + 1) (x i)) -/ simp
  --> e2 : probe (flipP ∘ ξ) 1 = (Pr.pi ξ).map fun q => (false, Ty.map not (k + 1) ∘ q)
  have e3 {α : Type} (a b : α) (e : Fin 2 → α) : Fin.append ![a, b] e = vecCons a (vecCons b e) := by ext i; /-> i : Fin ((Nat.succ 0).succ + 2)  ⊢ Fin.append ![a, b] e i = vecCons a (vecCons b e) i -/ fin_cases i <;> rfl
  rw [h4]; exs [P, hw, c0, e1, e2, lse_map, e3]
  --> ⊢ … = ex r fun u => ex r fun v => rexp (wt m (starC β) (k + 1) K (vecCons u.1 (vecCons v.1 e))) * mi u.2 v.2 fun a b => lse (Pr.pi ξ) fun x => hk m c (k + 1) (false, ![a, b]) (false, Ty.map not (k + 1) ∘ x)
  simp only [hk, c0, e3, comp_def, Ty.flip_flip]; /-> ⊢ … = ex r fun u => ex r fun v => … * mi u.2 v.2 fun a b => lse (Pr.pi ξ) fun x => tval m (starC β) (k + 1) (vecCons a (vecCons b fun x_1 => x x_1)) -/ rfl

end
end CS.Max

end

section -- Up.Max.Main



/-! Section 1 of docs/UPPER.md. -/

set_option maxHeartbeats 200000

namespace CS.Max
open Real Finset Function
open Matrix (vecCons)
noncomputable section

variable {m β : ℝ} {k n K : ℕ} {ν : Pr (Ty K)} {c : (Fin (n + 2) → Bool) → ℝ}

theorem ex_joint_wt (h : k ≤ K) (G : _ → ℝ) (hG : Continuous G) : (ex (joint m c ν) fun x => G (x · k)) =
    ex (.pi fun _ => prior ν) fun x => exp (wt m c k K x) * (exp (mval m c k (x · k)) * G (x · k)) := by
  rw [ex_joint m c h _ (fun x y e => by simp [e]) (by fun_prop)]
  --> ⊢ (ex (Pr.pi fun x => prior ν) fun x => rexp (dens m c k K x) * G fun x_1 => x x_1 k) = …
  exact ex_congr _ fun x => by rw [wt]; /-> x : Fin (n + 2) → Hist  ⊢ (rexp (dens m c k K x) * G fun x_1 => x x_1 k) = rexp (dens m c k K x - mval m c k fun x_1 => x x_1 k) * … -/ exf

theorem av_rev (h : k ≤ K) (G : _ → ℝ) (hG : Continuous G) : (av m k ν c (rev ν (· k)) fun u v e => G (vecCons u.2 (vecCons v.2 (e · k)))) =
    ex (.pi fun _ => prior ν) fun x => exp (wt m c k K x) * G (x · k) := by
  exs [av, rev, const_vec, ex_pi_cons, ex_swap (.pi _) (prior ν)]
  --> ⊢ (ex (prior ν) fun y => ex (prior ν) fun y_1 => ex (Pr.pi fun x => prior ν) fun x => rexp (wt m c k K (vecCons (cut k y) (vecCons (cut k y_1) x))) * G (vecCons (y k) (vecCons (y_1 k) fun x_1 => x x_1 k))) = ex (prior ν) fun a => ex (prior ν) fun a_1 => ex (Pr.pi fun x => prior ν) fun x => rexp (wt m c k K (vecCons a (vecCons a_1 x))) * G fun x_1 => vecCons a (vecCons a_1 x) x_1 k
  refine ex_congr _ fun a => ex_congr _ fun b => ex_congr _ fun e => ?_
  --> a b : Hist;  e : Fin n → Hist
  --> ⊢ rexp (wt m c k K (vecCons (cut k a) (vecCons (cut k b) e))) * G (vecCons (a k) (vecCons (b k) fun x => e x k)) = rexp (wt m c k K (vecCons a (vecCons b e))) * G fun x => vecCons a (vecCons b e) x k
  congr 2
  --> ⊢ wt m c k K (vecCons (cut k a) (vecCons (cut k b) e)) = wt m c k K (vecCons a (vecCons b e))
  · exact wt_above m c h _ _ (by simp +contextual [Fin.forall_fin_succ])
  --> ⊢ vecCons (a k) (vecCons (b k) fun x => e x k) = fun x => vecCons a (vecCons b e) x k
  · simp [funext_iff, Fin.forall_fin_succ]

theorem kl_eq (h : k < K) : kl m ν c (rev ν (· (k + 1))) = sv m K c (fun _ => rev ν (seen k)) - sv m K c (fun _ => rev ν (· (k + 1))) ∧
    ex (joint m c ν) (dens m c k (k + 1)) = kl m ν c (rev ν (· (k + 1))) := by
  have e := ex_prior_succ (ν := ν) h (fun x t => exp (wt m c (k + 1) K x) * xe (tval m c _ t)) fun x y e => by
    --> x y : Fin (n + 2) → Hist;  e : ∀ (i : Fin (n + 2)), ∀ l ≥ k + 1, y i l = x i l
    --> ⊢ (fun x t => rexp (wt m c (k + 1) K x) * xe (tval m c (k + 1) t)) y = (fun x t => rexp (wt m c (k + 1) K x) * xe (tval m c (k + 1) t)) x
    simp only [wt_above m c h x y e]
  --> e : (ex (Pr.pi fun x => prior ν) fun x => ex (Pr.pi fun x_1 => x x_1 (k + 1)) fun t => rexp (wt m c (k + 1) K x) * xe (tval m c (k + 1) t)) = ex (Pr.pi fun x => prior ν) fun x => rexp (wt m c (k + 1) K x) * xe (tval m c (k + 1) fun i => Ty.mk (x i k))
  rw [kl, av_rev h (fun ξ => ent (.pi ξ) _) (by fun_prop)]
  --> ⊢ ((ex (Pr.pi fun x => prior ν) fun x => rexp (wt m c k.succ K x) * ent (Pr.pi fun x_1 => x x_1 k.succ) (tval m c (k + 1))) = …) ∧ … = ex (Pr.pi fun x => prior ν) fun x => rexp (wt m c k.succ K x) * ent (Pr.pi fun x_1 => x x_1 k.succ) (tval m c (k + 1))
  unfold dens
  --> ⊢ … ∧ (ex (joint m c ν) fun x => ∑ l ∈ Ico k (k + 1), ((m * mval m c l fun x_1 => x x_1 l) - mval m c (l + 1) fun x_1 => x x_1 (l + 1))) = …
  exs [sv, rev, Pr.pi_map, comp_def, wt_cut m c h, mval_dirac]
  --> ⊢ (… = (ex (Pr.pi fun x => prior ν) fun x => rexp (wt m c k.succ K x) * xe (tval m c (k + 1) fun i => Ty.mk (x i k))) - ex (Pr.pi fun x => prior ν) fun x => rexp (wt m c k.succ K x) * xe (mval m c (k + 1) fun x_1 => x x_1 (k + 1))) ∧ …
  lin [ent, mul_sub, Nat.Ico_succ_singleton, sum_singleton] at e ⊢
  --> e : (ex (Pr.pi fun x => prior ν) fun x => rexp (wt m c (k + 1) K x) * ex (Pr.pi fun x_1 => x x_1 (k + 1)) fun x => xe (tval m c (k + 1) x)) = …
  --> ⊢ (long)
  rw [e, ex_joint_wt h _ (continuous_mval ..), ex_joint_wt h.le _ (continuous_mval ..)]
  simp only [tval_succ, comp_def, Ty.law_mk, xe, mval, Nat.succ_eq_add_one, true_and, sub_left_inj, wt_succ m c h, ← ex_const_mul]
  --> ⊢ (ex (Pr.pi fun x => prior ν) fun x => m * (rexp (wt m c (k + 1) K x + (m - 1) * lse (Pr.pi fun x_1 => x x_1 k) (tval m c k)) * (rexp (lse (Pr.pi fun x_1 => x x_1 k) (tval m c k)) * lse (Pr.pi fun x_1 => x x_1 k) (tval m c k)))) = ex (Pr.pi fun x => prior ν) fun x => rexp (wt m c (k + 1) K x) * (rexp (m * lse (Pr.pi fun x_1 => x x_1 k) (tval m c k)) * (m * lse (Pr.pi fun x_1 => x x_1 k) (tval m c k)))
  exact ex_congr _ fun x => by exf

section
variable (g : Good m β c) (ok : Ok m β)
include g ok

theorem Good.sum_kl : ∑ k ∈ range K, kl m ν c (rev ν (· (k + 1))) / m ^ (k + 1) ≤ 2 * lam β := by
  have m0 := ok.m0
  --> m0 : 0 < m
  let φ (k) := (ex (joint m c ν) fun x => mval m c k (x · k)) / m ^ k
  have b (k) : |φ k| ≤ lam β := by
    rw [abs_div, abs_of_pos (pow_pos m0 k), div_le_iff₀' (pow_pos m0 k)]
    --> ⊢ |ex (joint m c ν) fun x => mval m c k fun x_1 => x x_1 k| ≤ m ^ k * lam β
    exact abs_ex_le _ fun _ => abs_mval_le m0.le g.bound _
  rw [sum_congr rfl (g := fun k => φ k - φ (k + 1)) fun k h => ?_, sum_range_sub']
  --> ⊢ φ 0 - φ K ≤ 2 * lam β
  · linarith [le_of_abs_le (b 0), neg_le_of_abs_le (b K)]
  --> k : ℕ;  h : k ∈ range K  ⊢ kl m ν c (rev ν fun x => x (k + 1)) / m ^ (k + 1) = φ k - φ (k + 1)
  · rw [← (kl_eq (mem_range.1 h)).2]; unfold dens; simp [φ]; /-> ⊢ ((m * ex (joint m c ν) fun x => mval m c k fun x_1 => x x_1 k) - ex (joint m c ν) fun x => mval m c (k + 1) fun x_1 => x x_1 (k + 1)) / m ^ (k + 1) = (ex (joint m c ν) fun x => mval m c k fun x_1 => x x_1 k) / m ^ k - (ex (joint m c ν) fun x => mval m c (k + 1) fun x_1 => x x_1 (k + 1)) / m ^ (k + 1) -/ field

theorem Good.kl_le (h : k ≤ K) (r : Pr (Rv k)) : Bd β 10 (kl m ν c r) ((m ^ k) ^ 2) := by
  have b (t) : Bd β 1 (tval m c k t) (m ^ k) := ⟨by
    --> t : Fin (n + 2) → Ty k  ⊢ |tval m c k t| ≤ rexp (lam β) ^ 1 * m ^ k
    have := pow_pos ok.m0 k
    --> this : 0 < m ^ k
    grw [abs_tval_le ok.m0.le g.bound, pow_one, ← add_one_le_exp]; /-> ⊢ m ^ k * lam β ≤ (lam β + 1) * m ^ k -/ linarith⟩
  exact (g.av r (fun u v e => (ent_le_var _ (by fun_prop) (g.lg_tval ok)).trans
    (.ex' _ fun s => .ex' _ fun t => ((b s).sub (b t)).sq)) ok h).to (by simp)

theorem Good.info_le (h : k < K) (r : Pr (Rv (k + 1))) :
    info m ν c r (· (k + 1)) - info m ν c r (seen k) ≤ exp (lam β) ^ 34 * (m ^ (k + 1)) ^ 3 := by
  have m0 := ok.m0
  --> m0 : 0 < m
  unfold info pairC
  --> ⊢ ((Max.av m (k + 1) ν c r fun u v e => mi u.2 v.2 fun a b => lse (Pr.pi fun i => (fun x => x (k + 1)) (e i)) fun t => tval m c (k + 1) (vecCons a (vecCons b t))) - Max.av m (k + 1) ν c r fun u v e => mi u.2 v.2 fun a b => lse (Pr.pi fun i => seen k (e i)) fun t => tval m c (k + 1) (vecCons a (vecCons b t))) ≤ …
  csimp [Pr.pi_dirac, lse_dirac]
  --> ⊢ ((Max.av m (k + 1) ν c r fun u v e => mi u.2 v.2 fun a b => lse (Pr.pi fun i => e i (k + 1)) …) - Max.av m (k + 1) ν c r fun u v e => mi u.2 v.2 fun a b => tval m c (k + 1) (vecCons a (vecCons b fun i => Ty.mk (e i k)))) ≤ …
  rw [← av_prior r h (fun u v t => mi u.2 v.2 fun a b => tval m c _ (vecCons a (vecCons b t))) (by fun_prop), ← av_sub]
  --> ⊢ (Max.av m (k + 1) ν c r fun u v e => (mi u.2 v.2 …) - ex (Pr.pi fun x => e x (k + 1)) fun t => mi u.2 v.2 fun a b => tval m c (k + 1) (vecCons a (vecCons b t))) ≤ …
  refine ex_le _ fun e => ex_le _ fun u => ex_le _ fun v => ?_
  --> e : Fin n → Hist;  u v : Rv (k + 1)
  --> ⊢ rexp (wt m c (k + 1) K (vecCons u.1 (vecCons v.1 e))) * (fun u v e => …) u v e ≤ …
  beta_reduce
  --> ⊢ rexp (wt m c (k + 1) K (vecCons u.1 (vecCons v.1 e))) * ((mi u.2 v.2 fun a b => lse (Pr.pi fun i => e i (k + 1)) fun t => tval m c (k + 1) (vecCons a (vecCons b t))) - ex (Pr.pi fun x => e x (k + 1)) fun t => mi u.2 v.2 fun a b => tval m c (k + 1) (vecCons a (vecCons b t))) ≤ rexp (lam β) ^ 34 * (m ^ (k + 1)) ^ 3
  grw [mi_convex (g := fun t a b => tval m c _ (vecCons a (vecCons b t))) _ u.2 v.2 (fun _ _ _ => g.lg_tval ok _)
    fun _ _ _ => abs_tval_le m0.le g.bound _, add_sub_cancel_left, le_of_abs_le (g.lg_wt ok h _).e0.1]
  --> ⊢ rexp (lam β) ^ 1 * 1 * (rexp (lam β) ^ 30 * (m ^ (k + 1) * lam β) ^ 3) ≤ rexp (lam β) ^ 34 * (m ^ (k + 1)) ^ 3
  have := one_le_lam β
  --> this : 1 ≤ lam β
  grw [show m ^ (k + 1) * lam β ≤ m ^ (k + 1) * exp (lam β) by gcongr; /-> ⊢ lam β ≤ rexp (lam β) -/ linarith [add_one_le_exp (lam β)]]
  --> ⊢ rexp (lam β) ^ 1 * 1 * (rexp (lam β) ^ 30 * (m ^ (k + 1) * rexp (lam β)) ^ 3) ≤ …
  · linarith
  --> ⊢ 0 ≤ rexp (lam β) ^ 30 * (m ^ (k + 1) * lam β) ^ 3
  · unfold lam; /-> ⊢ 0 ≤ rexp (4 * |β| + 1) ^ 30 * (m ^ (k + 1) * (4 * |β| + 1)) ^ 3 -/ positivity

end

theorem Opt.level (opt : Opt m β ν) (hK : m ^ K ≤ (1 - m) ^ 2) (hk : k < K) :
    letI o := rev ν (· (k + 1))
    letI η := 3 * exp (lam β) ^ 300 * (1 - m) * (kl m ν (edgeC β) o + kl (n := 2) m ν (starC β) o + (1 - m) * (m ^ (k + 1)) ^ 2)
    |kl (n := 2) m ν (starC β) o - 2 * kl m ν (edgeC β) o| ≤ η ∧ v4 m β ν o ≤ 2 * η ∧
      info m ν (edgeC β) o (seen k) ≤ 3 * info (n := 2) m ν (starC β) o (seen k) + η := by
  have ho := opt.isRev_none hk
  --> ho : IsRev ν (rev ν fun x => x (k + 1))
  have hf := opt.isRev_seen hk
  --> hf : IsRev ν (rev ν (seen k))
  have m0 := opt.m0
  --> m0 : 0 < m
  have t := sub_pos.2 opt.m1
  --> t : 0 < 1 - m
  have d := opt.delay ho.sym hk
  --> d : 3 * info m ν (starC β) (rev ν fun x => x (k + 1)) (seen k) - info m ν (edgeC β) (rev ν fun x => x (k + 1)) (seen k) ≤ rexp (lam β) ^ 300 * ((1 - m) * (info m ν (edgeC β) (rev ν fun x => x (k + 1)) (seen k) + info m ν (starC β) (rev ν fun x => x (k + 1)) (seen k)))
  have a (h) := opt.advance ho.sym h (fun _ => 1) (by fun_prop) (by simp)
  --> a : k + 1 < K → ((3 * av m (k + 1) ν (starC β) (rev ν fun x => x (k + 1)) fun u v e => ↑1 * ↑1 * mi u.2 v.2 (pairC m (starC β) (k + 1) fun x => e x (k + 1))) - av m (k + 1) ν (edgeC β) (rev ν fun x => x (k + 1)) fun u v e => ↑1 * ↑1 * mi u.2 v.2 (pairC m (edgeC β) (k + 1) fun x => e x (k + 1))) ≤ rexp (lam β) ^ 300 * ((1 - m) * (kl m ν (edgeC β) (rev ν fun x => x (k + 1)) + kl m ν (starC β) (rev ν fun x => x (k + 1))))
  have b := good_star.info_le (ν := ν) opt.1 hk (rev ν (· (k + 1)))
  --> b : (info m ν (starC β) (rev ν fun x => x (k + 1)) fun x => x (k + 1)) - info m ν (starC β) (rev ν fun x => x (k + 1)) (seen k) ≤ rexp (lam β) ^ 34 * (m ^ (k + 1)) ^ 3
  have k1 := info_le_kl (β := β) (m := m) (ν := ν) (c := edgeC β) (rev ν (· (k + 1)))
  --> k1 : Bd β 0 (info m ν (edgeC β) (rev ν fun x => x (k + 1)) fun x => x (k + 1)) (kl m ν (edgeC β) (rev ν fun x => x (k + 1)))
  have k2 := info_le_kl (β := β) (m := m) (ν := ν) (n := 2) (c := starC β) (rev ν (· (k + 1)))
  --> k2 : Bd β 0 (info m ν (starC β) (rev ν fun x => x (k + 1)) fun x => x (k + 1)) (kl m ν (starC β) (rev ν fun x => x (k + 1)))
  have e (r) : info m ν (edgeC β) r (· (k + 1)) = info m ν (edgeC β) r (seen k) := by simp only [info, pairC_nil]
  simp only [Set.Icc.coe_one, one_mul] at a
  --> a : k + 1 < K → ((3 * av m (k + 1) ν (starC β) (rev ν fun x => x (k + 1)) fun u v e => …) - av m (k + 1) ν (edgeC β) (rev ν fun x => x (k + 1)) fun u v e => …) ≤ …
  change _ → 3 * info m ν _ _ (· (k + 1)) - info m ν _ _ (· (k + 1)) ≤ _ at a
  --> a : k + 1 < K → ((3 * info m ν (starC β) (rev ν fun x => x (k + 1)) fun x => x (k + 1)) - info m ν (edgeC β) (rev ν fun x => x (k + 1)) fun x => x (k + 1)) ≤ …
  rw [e] at a k1
  --> k1 : Bd β 0 (info m ν (edgeC β) (rev ν fun x => x (k + 1)) (seen k)) (kl m ν (edgeC β) (rev ν fun x => x (k + 1)))
  --> a : k + 1 < K → … - info m ν (edgeC β) (rev ν fun x => x (k + 1)) (seen k) ≤ …
  have e1 := (kl_eq (m := m) (ν := ν) (c := edgeC β) hk).1
  --> e1 : kl m ν (edgeC β) (rev ν fun x => x (k + 1)) = (sv m K (edgeC β) fun x => rev ν (seen k)) - sv m K (edgeC β) fun x => rev ν fun x => x (k + 1)
  have e2 := (kl_eq (m := m) (ν := ν) (n := 2) (c := starC β) hk).1
  --> e2 : kl m ν (starC β) (rev ν fun x => x (k + 1)) = (sv m K (starC β) fun x => rev ν (seen k)) - sv m K (starC β) fun x => rev ν fun x => x (k + 1)
  have i := ho.dif_sv m (edgeC β) (seen k)
  --> i : dif (fun a b => sv m K (edgeC β) (vecCons a (vecCons b fun x => rev ν (seen k)))) (rev ν (seen k)) (rev ν fun x => x (k + 1)) (rev ν (seen k)) (rev ν fun x => x (k + 1)) = info m ν (edgeC β) (rev ν fun x => x (k + 1)) (seen k)
  have f2 := ho.dif_sv (n := 2) m (starC β) (seen k)
  --> f2 : dif (fun a b => sv m K (starC β) (vecCons a (vecCons b fun x => rev ν (seen k)))) (rev ν (seen k)) (rev ν fun x => x (k + 1)) (rev ν (seen k)) (rev ν fun x => x (k + 1)) = info m ν (starC β) (rev ν fun x => x (k + 1)) (seen k)
  have f0 := ho.dif_sv (n := 2) m (starC β) (· (k + 1))
  --> f0 : dif (fun a b => sv m K (starC β) (vecCons a (vecCons b fun x => rev ν fun x => x (k + 1)))) (rev ν (seen k)) (rev ν fun x => x (k + 1)) (rev ν (seen k)) (rev ν fun x => x (k + 1)) = info m ν (starC β) (rev ν fun x => x (k + 1)) fun x => x (k + 1)
  have c1 := ho.chain m β hf hf hf hf
  --> c1 : sv m K (starC β) ![rev ν fun x => x (k + 1), rev ν (seen k), rev ν (seen k), rev ν (seen k)] - sv m K (edgeC β) ![rev ν fun x => x (k + 1), trev m β K ![rev ν (seen k), rev ν (seen k), rev ν (seen k)]] = sv m K (starC β) ![rev ν (seen k), rev ν (seen k), rev ν (seen k), rev ν (seen k)] - sv m K (edgeC β) ![rev ν (seen k), trev m β K ![rev ν (seen k), rev ν (seen k), rev ν (seen k)]]
  have c2 := ho.chain m β hf ho ho ho
  have t1 := opt.trev_seen hk
  --> t1 : (trev m β K fun x => rev ν (seen k)) = rev ν (seen k)
  have t2 := opt.trev_none hk
  --> t2 : (trev m β K fun x => rev ν fun x => x (k + 1)) = rev ν fun x => x (k + 1)
  have v := (opt.cauchy ho 0).1
  --> v : 0 ≤ v4 m β ν (rev ν fun x => x (k + 1))
  simp only [const_vec, Matrix.empty_eq, v4, dif] at e1 e2 i f0 f2 t1 t2 v ⊢
  --> e1 : … = sv m K (edgeC β) ![rev ν (seen k), rev ν (seen k)] - sv m K (edgeC β) ![rev ν fun x => x (k + 1), rev ν fun x => x (k + 1)]
  --> e2 : … = sv m K (starC β) ![rev ν (seen k), rev ν (seen k), rev ν (seen k), rev ν (seen k)] - sv m K (starC β) ![rev ν fun x => x (k + 1), rev ν fun x => x (k + 1), rev ν fun x => x (k + 1), rev ν fun x => x (k + 1)]
  --> i : sv m K (edgeC β) ![rev ν (seen k), rev ν (seen k)] - sv m K (edgeC β) ![rev ν (seen k), rev ν fun x => x (k + 1)] - sv m K (edgeC β) ![rev ν fun x => x (k + 1), rev ν (seen k)] + sv m K (edgeC β) ![rev ν fun x => x (k + 1), rev ν fun x => x (k + 1)] = …
  --> f2 : sv m K (starC β) ![rev ν (seen k), rev ν (seen k), rev ν (seen k), rev ν (seen k)] - sv m K (starC β) ![rev ν (seen k), rev ν fun x => x (k + 1), rev ν (seen k), rev ν (seen k)] - sv m K (starC β) ![rev ν fun x => x (k + 1), rev ν (seen k), rev ν (seen k), rev ν (seen k)] + sv m K (starC β) ![rev ν fun x => x (k + 1), rev ν fun x => x (k + 1), rev ν (seen k), rev ν (seen k)] = …
  --> t1 : trev m β K ![rev ν (seen k), rev ν (seen k), rev ν (seen k)] = rev ν (seen k)
  --> t2 : trev m β K ![rev ν fun x => x (k + 1), rev ν fun x => x (k + 1), rev ν fun x => x (k + 1)] = rev ν fun x => x (k + 1)
  --> ⊢ (long)
  have mV := (good_star (m := m) (β := β)).multi_sv (k + 1) K
  --> mV : Multi (sv m K (starC β))  ⊢ (long)
  generalize rev ν (seen k) = f, rev ν (· (k + 1)) = o at *
  --> f o : Pr (Rv (k + 1));  ho : IsRev ν o;  hf : IsRev ν f
  --> d : 3 * info m ν (starC β) o (seen k) - info m ν (edgeC β) o (seen k) ≤ rexp (lam β) ^ 300 * ((1 - m) * (info m ν (edgeC β) o (seen k) + info m ν (starC β) o (seen k)))
  --> b : (info m ν (starC β) o fun x => x (k + 1)) - info m ν (starC β) o (seen k) ≤ …
  --> k1 : Bd β 0 (info m ν (edgeC β) o (seen k)) (kl m ν (edgeC β) o)
  --> k2 : Bd β 0 (info m ν (starC β) o fun x => x (k + 1)) (kl m ν (starC β) o)
  --> a : k + 1 < K → (3 * info m ν (starC β) o fun x => x (k + 1)) - info m ν (edgeC β) o (seen k) ≤ rexp (lam β) ^ 300 * ((1 - m) * (kl m ν (edgeC β) o + kl m ν (starC β) o))
  --> c1 : sv m K (starC β) ![o, f, f, f] - sv m K (edgeC β) ![o, trev m β K ![f, f, f]] = sv m K (starC β) ![f, f, f, f] - sv m K (edgeC β) ![f, trev m β K ![f, f, f]]
  --> c2 : sv m K (starC β) ![o, o, o, o] - sv m K (edgeC β) ![o, trev m β K ![o, o, o]] = sv m K (starC β) ![f, o, o, o] - sv m K (edgeC β) ![f, trev m β K ![o, o, o]]
  --> e1 : kl m ν (edgeC β) o = sv m K (edgeC β) ![f, f] - sv m K (edgeC β) ![o, o]
  --> e2 : kl m ν (starC β) o = sv m K (starC β) ![f, f, f, f] - sv m K (starC β) ![o, o, o, o]
  --> i : sv m K (edgeC β) ![f, f] - sv m K (edgeC β) ![f, o] - sv m K (edgeC β) ![o, f] + sv m K (edgeC β) ![o, o] = info m ν (edgeC β) o (seen k)
  --> f0 : sv m K (starC β) ![f, f, o, o] - sv m K (starC β) ![f, o, o, o] - sv m K (starC β) ![o, f, o, o] + sv m K (starC β) ![o, o, o, o] = info m ν (starC β) o fun x => x (k + 1)
  --> f2 : sv m K (starC β) ![f, f, f, f] - sv m K (starC β) ![f, o, f, f] - sv m K (starC β) ![o, f, f, f] + sv m K (starC β) ![o, o, f, f] = info m ν (starC β) o (seen k)
  --> t1 : trev m β K ![f, f, f] = f;  t2 : trev m β K ![o, o, o] = o  ⊢ (long)
  simp only [t1, t2, (good_edge.multi_sv _ K).swap o f, mV.swap o f, (mV.swaps _ o f _).2.1, (mV.swaps _ _ o f).2.2] at i f0 f2 c1 c2 v ⊢
  --> i : … - sv m K (edgeC β) ![f, o] + sv m K (edgeC β) ![o, o] = info m ν (edgeC β) o (seen k)
  --> f0 : … - sv m K (starC β) ![f, o, o, o] + sv m K (starC β) ![o, o, o, o] = …
  --> f2 : sv m K (starC β) ![f, f, f, f] - sv m K (starC β) ![f, f, f, o] - sv m K (starC β) ![f, f, f, o] + sv m K (starC β) ![f, f, o, o] = info m ν (starC β) o (seen k)
  --> c1 : sv m K (starC β) ![f, f, f, o] - sv m K (edgeC β) ![f, o] = sv m K (starC β) ![f, f, f, f] - sv m K (edgeC β) ![f, f]
  --> c2 : sv m K (starC β) ![o, o, o, o] - sv m K (edgeC β) ![o, o] = sv m K (starC β) ![f, o, o, o] - sv m K (edgeC β) ![f, o]
  --> ⊢ (long)
  have k3 := le_of_abs_le k1.1
  --> k3 : info m ν (edgeC β) o (seen k) ≤ rexp (lam β) ^ 0 * kl m ν (edgeC β) o  ⊢ (long)
  have k4 := le_of_abs_le k2.1
  --> k4 : (info m ν (starC β) o fun x => x (k + 1)) ≤ rexp (lam β) ^ 0 * kl m ν (starC β) o  ⊢ (long)
  replace k1 := k1.nonneg
  --> k1 : 0 ≤ kl m ν (edgeC β) o  ⊢ (long)
  replace k2 := k2.nonneg
  --> k2 : 0 ≤ kl m ν (starC β) o  ⊢ (long)
  generalize hη : 3 * exp (lam β) ^ 300 * (1 - m) * _ = η
  --> η : ℝ
  --> hη : 3 * rexp (lam β) ^ 300 * (1 - m) * (kl m ν (edgeC β) o + kl m ν (starC β) o + (1 - m) * (m ^ (k + 1)) ^ 2) = η
  --> ⊢ (long)
  have C : exp (lam β) ^ 34 ≤ exp (lam β) ^ 300 := pow_le_pow_right₀ (one_le_exp (by unfold lam; positivity)) (by simp)
  replace d : 3 * info (n := 2) m ν (starC β) o (seen k) - info m ν (edgeC β) o (seen k) +
      3 * exp (lam β) ^ 300 * ((1 - m) * m ^ (k + 1)) ^ 2 ≤ η := by
    linear_combination d + hη + exp (lam β) ^ 300 * (1 - m) * (k3 + k4 + 3 * k2 + e2 - 2 * e1 + f0 - f2 - 2 * (c1 + c2))
  have d' := le_of_add_le_of_nonneg_left d (by positivity)
  --> d' : 3 * info m ν (starC β) o (seen k) - info m ν (edgeC β) o (seen k) ≤ η  ⊢ (long)
  replace a : 3 * info (n := 2) m ν (starC β) o (· (k + 1)) - info m ν (edgeC β) o (seen k) ≤ η := by
    obtain rfl | h : k + 1 = K ∨ _ := Nat.eq_or_lt_of_le hk
    --> ν : Pr (Ty (k + 1));  hK : m ^ (k + 1) ≤ (1 - m) ^ 2;  hk : k < k + 1
    --> mV : Multi (sv m (k + 1) (starC β));  a : k + 1 < k + 1 → …
    --> e1 : kl m ν (edgeC β) o = sv m (k + 1) (edgeC β) ![f, f] - sv m (k + 1) (edgeC β) ![o, o]
    --> e2 : kl m ν (starC β) o = sv m (k + 1) (starC β) ![f, f, f, f] - sv m (k + 1) (starC β) ![o, o, o, o]
    --> t1 : trev m β (k + 1) ![f, f, f] = f;  t2 : trev m β (k + 1) ![o, o, o] = o
    --> i : sv m (k + 1) (edgeC β) ![f, f] - sv m (k + 1) (edgeC β) ![f, o] - sv m (k + 1) (edgeC β) ![f, o] + sv m (k + 1) (edgeC β) ![o, o] = info m ν (edgeC β) o (seen k)
    --> f0 : sv m (k + 1) (starC β) ![f, f, o, o] - sv m (k + 1) (starC β) ![f, o, o, o] - sv m (k + 1) (starC β) ![f, o, o, o] + sv m (k + 1) (starC β) ![o, o, o, o] = …
    --> f2 : sv m (k + 1) (starC β) ![f, f, f, f] - sv m (k + 1) (starC β) ![f, f, f, o] - sv m (k + 1) (starC β) ![f, f, f, o] + sv m (k + 1) (starC β) ![f, f, o, o] = info m ν (starC β) o (seen k)
    --> c1 : sv m (k + 1) (starC β) ![f, f, f, o] - sv m (k + 1) (edgeC β) ![f, o] = sv m (k + 1) (starC β) ![f, f, f, f] - sv m (k + 1) (edgeC β) ![f, f]
    --> c2 : sv m (k + 1) (starC β) ![o, o, o, o] - sv m (k + 1) (edgeC β) ![o, o] = sv m (k + 1) (starC β) ![f, o, o, o] - sv m (k + 1) (edgeC β) ![f, o]
    · grw [C, pow_succ _ 2] at b
      --> b : … ≤ rexp (lam β) ^ 300 * ((m ^ (k + 1)) ^ 2 * m ^ (k + 1))
      linear_combination d + 3 * b + 3 * exp (lam β) ^ 300 * (m ^ (k + 1)) ^ 2 * hK
    --> h : k + 1 < K
    · grw [a h, ← hη, ← mul_assoc]; gcongr ?_ * _ * ?_
      --> ⊢ rexp (lam β) ^ 300 ≤ 3 * rexp (lam β) ^ 300
      exacts [le_mul_of_one_le_left (by positivity) (by simp), le_add_of_nonneg_right (by positivity)]
  refine ⟨abs_le.2 ⟨?_, ?_⟩, ?_, ?_⟩ <;> linarith only [a, d', e1, e2, i, f0, f2, c1, c2, v]

theorem statement : Statement := fun β b0 ε hε => by
  --> ⊢ ∃ m K ν, Solution m β ε ν
  have l := one_le_lam β
  --> l : 1 ≤ lam β
  obtain ⟨δ, hδ, probe⟩ := probe_small β (ε := ε ^ 2 / exp (lam β) ^ 41 / 4) (by positivity)
  --> δ : ℝ;  hδ : δ > 0
  --> probe : ∀ {m : ℝ} {K k : ℕ} {ν : Pr (Ty K)} {r : Pr (Rv (k + 1))}, Opt m β ν → IsRev ν r → v4 m β ν r ≤ δ * (m ^ (k + 1)) ^ 2 → info m ν (starC β) r (seen k) ≤ ε ^ 2 / rexp (lam β) ^ 41 / 4 * (m ^ (k + 1)) ^ 2
  have small (a : ℝ) {b : ℝ} (h : 0 < b) : ∀ᶠ θ in nhds 0, a * θ ≤ b :=
    (Continuous.tendsto' (by fun_prop) 0 0 (by simp)).eventually_le_const h
  let C := 3 * exp (lam β) ^ 300 * (2 * exp (lam β) ^ 10 + 1 / 2)
  obtain ⟨θ, t0, t1, t2, t3, t4, t5, t6⟩ := ((eventually_le_nhds one_half_pos).and <| (small (exp (lam β) ^ 300) (half_pos hε)).and <|
    (small (3 * exp (lam β) ^ 300 * (4 * lam β + 1)) hε).and <| (small (2 * C) hδ).and <|
    (small C (b := ε ^ 2 / exp (lam β) ^ 41 / 4) (by positivity)).and (small (2 * exp (lam β) ^ 310) hε)).exists_gt
  --> θ : ℝ;  t0 : 0 < θ;  t1 : θ ≤ 1 / 2;  t2 : rexp (lam β) ^ 300 * θ ≤ ε / 2
  --> t3 : 3 * rexp (lam β) ^ 300 * (4 * lam β + 1) * θ ≤ ε;  t4 : 2 * C * θ ≤ δ
  --> t5 : C * θ ≤ ε ^ 2 / rexp (lam β) ^ 41 / 4;  t6 : 2 * rexp (lam β) ^ 310 * θ ≤ ε
  obtain ⟨m, rfl⟩ : ∃ m, θ = 1 - m := ⟨1 - θ, by simp⟩
  have ok : Ok m β := ⟨by linarith, by linarith, b0⟩
  have m0 := ok.m0
  --> m0 : 0 < m
  obtain ⟨K, hK⟩ := exists_pow_lt_of_lt_one (pow_pos t0 2) ok.m1
  --> K : ℕ;  hK : m ^ K < (1 - m) ^ 2
  obtain ⟨ν, opt⟩ := ok.exists_opt K
  --> ν : Pr (Ty K);  opt : Opt m β ν
  have k1 {k} (h : k ≤ K) (r) := le_of_abs_le (good_edge.kl_le (ν := ν) ok h r).1
  --> k1 : ∀ {k : ℕ}, k ≤ K → ∀ (r : Pr (Rv k)), kl m ν (edgeC β) r ≤ rexp (lam β) ^ 10 * (m ^ k) ^ 2
  have k2 {k} (h : k ≤ K) (r) := le_of_abs_le (good_star.kl_le (ν := ν) ok h r).1
  --> k2 : ∀ {k : ℕ}, k ≤ K → ∀ (r : Pr (Rv k)), kl m ν (starC β) r ≤ rexp (lam β) ^ 10 * (m ^ k) ^ 2
  refine ⟨m, K, ν, m0, ok.m1, opt.symm, opt.fixed, ?_, fun γ hγ S a b c d => opt.endog (by linarith) S a b c d K.zero_le,
    fun k hk t => ?_, fun g cg hg => ?_⟩
  --> ⊢ ∑ k ∈ range K, |ex (joint m (starC β) ν) (dens m (starC β) k (k + 1)) - 2 * ex (joint m (edgeC β) ν) (dens m (edgeC β) k (k + 1))| / m ^ (k + 1) ≤ ε
  · trans ∑ k ∈ range K, 3 * exp (lam β) ^ 300 * (1 - m) * (kl m ν (edgeC β) (rev ν (· (k + 1))) / m ^ (k + 1) +
      kl (n := 2) m ν (starC β) (rev ν (· (k + 1))) / m ^ (k + 1) + (m ^ (k + 1) - m ^ (k + 1 + 1)))
    --> ⊢ … ≤ ∑ k ∈ range K, 3 * rexp (lam β) ^ 300 * (1 - m) * (kl m ν (edgeC β) (rev ν fun x => x (k + 1)) / m ^ (k + 1) + kl m ν (starC β) (rev ν fun x => x (k + 1)) / m ^ (k + 1) + (m ^ (k + 1) - m ^ (k + 1 + 1)))
    · refine sum_le_sum fun k hk => ?_
      --> k : ℕ;  hk : k ∈ range K
      --> ⊢ |ex (joint m (starC β) ν) (dens m (starC β) k (k + 1)) - 2 * ex (joint m (edgeC β) ν) (dens m (edgeC β) k (k + 1))| / m ^ (k + 1) ≤ 3 * rexp (lam β) ^ 300 * (1 - m) * (kl m ν (edgeC β) (rev ν fun x => x (k + 1)) / m ^ (k + 1) + kl m ν (starC β) (rev ν fun x => x (k + 1)) / m ^ (k + 1) + (m ^ (k + 1) - m ^ (k + 1 + 1)))
      rw [mem_range] at hk
      --> hk : k < K
      grw [(kl_eq hk).2, (kl_eq hk).2, (opt.level hK.le hk).1]
      --> ⊢ 3 * rexp (lam β) ^ 300 * (1 - m) * (… + … + (1 - m) * (m ^ (k + 1)) ^ 2) / m ^ (k + 1) ≤ 3 * rexp (lam β) ^ 300 * (1 - m) * (kl m ν (edgeC β) (rev ν fun x => x (k + 1)) / m ^ (k + 1) + kl m ν (starC β) (rev ν fun x => x (k + 1)) / m ^ (k + 1) + (m ^ (k + 1) - m ^ (k + 1 + 1)))
      exact le_of_eq (by field)
    --> ⊢ ∑ k ∈ range K, 3 * rexp (lam β) ^ 300 * (1 - m) * (kl m ν (edgeC β) (rev ν fun x => x (k + 1)) / m ^ (k + 1) + kl m ν (starC β) (rev ν fun x => x (k + 1)) / m ^ (k + 1) + (m ^ (k + 1) - m ^ (k + 1 + 1))) ≤ ε
    · grw [← mul_sum, sum_add_distrib, sum_add_distrib, good_edge.sum_kl ok, good_star.sum_kl ok, sum_range_sub' fun k => m ^ (k + 1),
        ← pow_pos m0 (K + 1), pow_le_one₀ m0.le ok.m1.le]
      --> ⊢ 3 * rexp (lam β) ^ 300 * (1 - m) * (2 * lam β + 2 * lam β + (1 - 0)) ≤ ε
      linarith
  --> k : ℕ;  hk : k < K;  t : Ty (k + 1)
  --> ⊢ (ex (prior ν) fun x => ex (x (k + 1)) fun a => ex (x (k + 1)) fun b => (tval m (edgeC β) (k + 1) ![a, t] - tval m (edgeC β) (k + 1) ![b, t]) ^ 2) ≤ ε * (m ^ (k + 1)) ^ 2
  · obtain ⟨-, h1, h2⟩ := opt.level hK.le hk
    --> h1 : v4 m β ν (rev ν fun x => x (k + 1)) ≤ 2 * (3 * rexp (lam β) ^ 300 * (1 - m) * (kl m ν (edgeC β) (rev ν fun x => x (k + 1)) + kl m ν (starC β) (rev ν fun x => x (k + 1)) + (1 - m) * (m ^ (k + 1)) ^ 2))
    --> h2 : info m ν (edgeC β) (rev ν fun x => x (k + 1)) (seen k) ≤ 3 * info m ν (starC β) (rev ν fun x => x (k + 1)) (seen k) + 3 * rexp (lam β) ^ 300 * (1 - m) * (kl m ν (edgeC β) (rev ν fun x => x (k + 1)) + kl m ν (starC β) (rev ν fun x => x (k + 1)) + (1 - m) * (m ^ (k + 1)) ^ 2)
    have h : 3 * exp (lam β) ^ 300 * (1 - m) * _ ≤ C * (1 - m) * (m ^ (k + 1)) ^ 2 := (mul_le_mul_of_nonneg_left (add_le_add_three
      (k1 hk (rev ν (· (k + 1)))) (k2 hk (rev ν (· (k + 1)))) (mul_le_mul_of_nonneg_right t1 (sq_nonneg (m ^ (k + 1)))))
      (by positivity)).trans_eq (by simp only [C, Nat.succ_eq_add_one]; /-> ⊢ 3 * rexp (lam β) ^ 300 * (1 - m) * (rexp (lam β) ^ 10 * (m ^ (k + 1)) ^ 2 + rexp (lam β) ^ 10 * (m ^ (k + 1)) ^ 2 + 1 / 2 * (m ^ (k + 1)) ^ 2) = 3 * rexp (lam β) ^ 300 * (2 * rexp (lam β) ^ 10 + 1 / 2) * (1 - m) * (m ^ (k + 1)) ^ 2 -/ ring)
    --> h : 3 * rexp (lam β) ^ 300 * (1 - m) * (kl m ν (edgeC β) (rev ν fun x => x (k + 1)) + kl m ν (starC β) (rev ν fun x => x (k + 1)) + (1 - m) * (m ^ (k + 1)) ^ 2) ≤ C * (1 - m) * (m ^ (k + 1)) ^ 2
    refine le_of_sq_le_sq (le_trans (le_of_eq ?_) ((ok.resp_sq_le (opt.isRev_none hk) t).trans ?_)) (by positivity)
    --> ⊢ … ^ 2 = (ex (rev ν fun x => x (k + 1)) fun u => resp m β u.2 t) ^ 2
    · exs [rev]; /-> ⊢ … = (ex (prior ν) fun x => resp m β (x (k + 1)) t) ^ 2 -/ rfl
    --> ⊢ rexp (lam β) ^ 41 * ((m ^ (k + 1)) ^ 2 * info m ν (edgeC β) (rev ν fun x => x (k + 1)) (seen k)) ≤ (ε * (m ^ (k + 1)) ^ 2) ^ 2
    · grw [h2, h, t5, probe opt (opt.isRev_none hk) (by grw [h1, h, ← t4]; /-> ⊢ 2 * (C * (1 - m) * (m ^ (k + 1)) ^ 2) ≤ 2 * C * (1 - m) * (m ^ (k + 1)) ^ 2 -/ linarith)]
      --> ⊢ rexp (lam β) ^ 41 * ((m ^ (k + 1)) ^ 2 * (3 * (ε ^ 2 / rexp (lam β) ^ 41 / 4 * (m ^ (k + 1)) ^ 2) + ε ^ 2 / rexp (lam β) ^ 41 / 4 * (m ^ (k + 1)) ^ 2)) ≤ (ε * (m ^ (k + 1)) ^ 2) ^ 2
      exact le_of_eq (by field)
  --> g : Pr (Ty 0) → ↑unitInterval;  cg : Continuous g;  hg : ∀ (ξ : Pr (Ty 0)), g (flipP ξ) = g ξ
  --> ⊢ (3 * ex (joint m (starC β) ν) fun x => ↑(g (x 0 0)) * ↑(g (x 1 0)) * spinInfo m (starC β) fun x_1 => x x_1 0) ≤ (ex (joint m (edgeC β) ν) fun x => ↑(g (x 0 0)) * ↑(g (x 1 0)) * spinInfo m (edgeC β) fun x_1 => x x_1 0) + ε
  · have h := opt.advance (r := rev ν (· 0)) ⟨opt.rev_flip _ fun _ => rfl, Pr.ext fun f hf => by
      --> f : Pr (Ty K) → ℝ;  hf : Continuous f
      --> ⊢ ex ((rev ν fun x => x 0).map fun x => x.1 K) f = ex (Pr.dirac ν) f
      exs [rev]; /-> ⊢ (ex (prior ν) fun x => f (cut 0 x K)) = f ν -/ exact ((ae_run _).eq (g := fun _ => f ν) fun x h => by simp [h]).trans (ex_const ..)⟩
      (K.pos_of_ne_zero (by rintro rfl; grw [t1] at hK; norm_num at hK)) g cg hg
    --> h : ((3 * av m 0 ν (starC β) (rev ν fun x => x 0) fun u v e => ↑(g u.2) * ↑(g v.2) * mi u.2 v.2 (pairC m (starC β) 0 fun x => e x 0)) - av m 0 ν (edgeC β) (rev ν fun x => x 0) fun u v e => ↑(g u.2) * ↑(g v.2) * mi u.2 v.2 (pairC m (edgeC β) 0 fun x => e x 0)) ≤ rexp (lam β) ^ 300 * ((1 - m) * (kl m ν (edgeC β) (rev ν fun x => x 0) + kl m ν (starC β) (rev ν fun x => x 0)))
    have e {n} (c : (Fin (n + 2) → Bool) → ℝ) : (ex (joint m c ν) fun x => g (x 0 0) * g (x 1 0) * spinInfo m c (x · 0)) =
        av m 0 ν c (rev ν (· 0)) fun u v e => g u.2 * g v.2 * mi u.2 v.2 (pairC m c 0 (e · 0)) := by
      have : Continuous (spinInfo m c) := by unfold spinInfo; /-> ⊢ Continuous fun ξ => mi (ξ 0) (ξ 1) (pairC m c 0 fun x => ξ x.succ.succ) * rexp (-mval m c 0 ξ) -/ fun_prop
      rw [ex_joint_wt K.zero_le (fun ξ => g (ξ 0) * g (ξ 1) * spinInfo m c ξ) (by fun_prop),
        ← av_rev K.zero_le (fun ξ => exp (mval m c 0 ξ) * (g (ξ 0) * g (ξ 1) * spinInfo m c ξ)) (by fun_prop)]
      --> ⊢ (av m 0 ν c (rev ν fun x => x 0) fun u v e => rexp (mval m c 0 (vecCons u.2 (vecCons v.2 fun x => e x 0))) * (↑(g (vecCons u.2 (vecCons v.2 fun x => e x 0) 0)) * ↑(g (vecCons u.2 (vecCons v.2 fun x => e x 0) 1)) * spinInfo m c (vecCons u.2 (vecCons v.2 fun x => e x 0)))) = …
      exact congrArg _ (funext₃ fun u v e => by simp [spinInfo]; /-> u v : Rv 0;  e : Fin n → Hist  ⊢ … * (↑(g u.2) * ↑(g v.2) * (… * rexp (-mval m c 0 (vecCons u.2 (vecCons v.2 fun x => e x 0))))) = ↑(g u.2) * ↑(g v.2) * mi u.2 v.2 (pairC m c 0 fun x => e x 0) -/ exf)
    grw [k1 K.zero_le, k2 K.zero_le] at h
    --> h : … ≤ rexp (lam β) ^ 300 * ((1 - m) * (rexp (lam β) ^ 10 * (m ^ 0) ^ 2 + rexp (lam β) ^ 10 * (m ^ 0) ^ 2))
    rw [e, e]; /-> ⊢ (3 * av m 0 ν (starC β) (rev ν fun x => x 0) fun u v e => ↑(g u.2) * ↑(g v.2) * mi u.2 v.2 (pairC m (starC β) 0 fun x => e x 0)) ≤ (av m 0 ν (edgeC β) (rev ν fun x => x 0) fun u v e => ↑(g u.2) * ↑(g v.2) * mi u.2 v.2 (pairC m (edgeC β) 0 fun x => e x 0)) + ε -/ linarith

end
end CS.Max

end

section -- Up.Max.Transfer


/-! Finitely supported states are dense, and positive temperature only lowers the energy. -/

set_option maxHeartbeats 200000

namespace CS.Max
open Real Finset Function
open Matrix (vecCons)
noncomputable section

open Trial (Tr avg)

variable {m β : ℝ} {k : ℕ}

def ofTr : ∀ {k}, Tr k → Ty k
  | 0, u => .ofSpin u.spin
  | _ + 1, u => .mk (.ofFun fun f => avg u.law fun a => f (ofTr a))

theorem ex_ofTr (u : Tr (k + 1)) (f) (hf : Continuous f) : ex (ofTr u).law f = avg u.law fun a => f (ofTr a) := by
  rw [ofTr, Ty.law_mk]
  --> ⊢ ex (Pr.ofFun fun f => avg u.law fun a => f (ofTr a)) f = avg u.law fun a => f (ofTr a)
  exact IsMean.ex ⟨by simp, by simp, fun f c _ h => by simpa using Trial.avg_le u.law_nonneg fun a => h (ofTr a)⟩ hf

@[fun_prop] theorem continuous_avg {A α : Type} [TopologicalSpace A] (x) {f : A → α → ℝ} (h : ∀ b, Continuous (f · b)) :
    Continuous fun a => avg x (f a) := by simp only [Trial.avg_eq_sum]; /-> ⊢ Continuous fun a => ∑ a_1 ∈ x.support, x a_1 * f a a_1 -/ fun_prop

theorem dense_ofTr (t : Ty k) : t ∈ closure (.range ofTr) := by
  induction k with
  --> t : Ty 0
  | zero => exact subset_closure ⟨.ofSpin t.spin, by simp [ofTr]⟩
  | succ k ih =>
    --> ih : ∀ (t : Ty k), t ∈ closure (Set.range ofTr);  t : Ty (k + 1)
    rw [← t.mk_law]
    --> ⊢ Ty.mk t.law ∈ closure (Set.range ofTr)
    induction t.law using Pr.induction with
    --> ⊢ IsClosed {μ | Ty.mk μ ∈ closure (Set.range ofTr)}
    | closed => exact isClosed_closure.preimage Ty.continuous_mk
    | dirac a =>
      --> a : Ty k  ⊢ Ty.mk (Pr.dirac a) ∈ closure (Set.range ofTr)
      refine map_mem_closure (f := fun a => Ty.mk (.dirac a)) (by fun_prop) (ih a) ?_
      --> ⊢ Set.MapsTo (fun a => Ty.mk (Pr.dirac a)) (Set.range ofTr) (Set.range ofTr)
      rintro _ ⟨u, rfl⟩
      --> u : Tr k  ⊢ (fun a => Ty.mk (Pr.dirac a)) (ofTr u) ∈ Set.range ofTr
      exact ⟨u.pure, (Ty.mk_law _).symm.trans (congrArg _ (by prx [ex_ofTr]; /-> f✝ : Ty k → ℝ;  hf✝ : Continuous f✝  ⊢ (avg u.pure.law fun a => f✝ (ofTr a)) = f✝ (ofTr u) -/ simp))⟩
    | mix t a b ha hb =>
      --> t : ↑unitInterval;  a b : Pr (Ty k);  ha : Ty.mk a ∈ closure (Set.range ofTr)
      --> hb : Ty.mk b ∈ closure (Set.range ofTr)  ⊢ Ty.mk (Pr.mix t a b) ∈ closure (Set.range ofTr)
      rw [← Ty.law_mk a, ← Ty.law_mk b]
      --> ⊢ Ty.mk (Pr.mix t (Ty.mk a).law (Ty.mk b).law) ∈ closure (Set.range ofTr)
      refine map_mem_closure₂ (f := fun a b : Ty (k + 1) => Ty.mk (.mix t a.law b.law)) (by fun_prop) ha hb ?_
      --> ⊢ ∀ a ∈ Set.range ofTr, ∀ b ∈ Set.range ofTr, Ty.mk (Pr.mix t a.law b.law) ∈ Set.range ofTr
      rintro _ ⟨u, rfl⟩ _ ⟨v, rfl⟩
      --> u v : Tr (k + 1)  ⊢ Ty.mk (Pr.mix t (ofTr u).law (ofTr v).law) ∈ Set.range ofTr
      exact ⟨.mk (t.1 • u.law + (1 - t.1) • v.law) (add_nonneg (smul_nonneg t.2.1 u.law_nonneg)
        (smul_nonneg (sub_nonneg.2 t.2.2) v.law_nonneg)) (by simp), (Ty.mk_law _).symm.trans (congrArg _ (by prx [ex_ofTr]; /-> f✝ : Ty k → ℝ;  hf✝ : Continuous f✝  ⊢ (avg (Tr.mk (↑t • u.law + (1 - ↑t) • v.law) ⋯ ⋯).law fun a => f✝ (ofTr a)) = (↑t * avg u.law fun a => f✝ (ofTr a)) + (1 - ↑t) * avg v.law fun a => f✝ (ofTr a) -/ simp))⟩

theorem tval_ofTr (b0 : 0 < β) (m0 : 0 < m) (a b c d : Tr k) : exp (tval m (edgeC β) k ![ofTr a, ofTr b]) = Trial.ke (β * m ^ ·) a b ∧
    0 ≤ Trial.kv (β * m ^ ·) a b c d ∧ Trial.kv (β * m ^ ·) a b c d ≤ exp (tval m (starC β) k ![ofTr a, ofTr b, ofTr c, ofTr d]) := by
  induction k with
  | zero =>
    --> a b c d : Tr 0
    --> ⊢ rexp (tval m (edgeC β) 0 ![ofTr a, ofTr b]) = Trial.ke (fun x => β * m ^ x) a b ∧ … ∧ … ≤ rexp (tval m (starC β) 0 ![ofTr a, ofTr b, ofTr c, ofTr d])
    refine ⟨by simp [tval, ofTr, edgeC, Trial.ke, apply_ite exp], by unfold Trial.kv; positivity, ?_⟩
    --> ⊢ Trial.kv (fun x => β * m ^ x) a b c d ≤ rexp (tval m (starC β) 0 ![ofTr a, ofTr b, ofTr c, ofTr d])
    simp [tval, ofTr, Trial.kv, exp_starC, fieldC, Fin.sum_univ_four, exp_add]
    --> ⊢ rexp (-β) ^ Trial.vcost a.spin b.spin c.spin d.spin ≤ rexp (if a.spin = true then 0 else -β) * rexp (if b.spin = true then 0 else -β) * rexp (if c.spin = true then 0 else -β) * rexp (if d.spin = true then 0 else -β) + rexp (if a.spin = false then 0 else -β) * rexp (if b.spin = false then 0 else -β) * rexp (if c.spin = false then 0 else -β) * rexp (if d.spin = false then 0 else -β)
    cases a.spin <;> cases b.spin <;> cases c.spin <;> cases d.spin <;> simp [Trial.vcost, pow_succ, exp_nonneg, exp_pos]
  | succ k ih =>
    --> ih : ∀ (a b c d : Tr k), rexp (tval m (edgeC β) k ![ofTr a, ofTr b]) = Trial.ke (fun x => β * m ^ x) a b ∧ 0 ≤ Trial.kv (fun x => β * m ^ x) a b c d ∧ Trial.kv (fun x => β * m ^ x) a b c d ≤ rexp (tval m (starC β) k ![ofTr a, ofTr b, ofTr c, ofTr d])
    --> a b c d : Tr (k + 1)
    --> ⊢ rexp (tval m (edgeC β) (k + 1) ![ofTr a, ofTr b]) = Trial.ke (fun x => β * m ^ x) a b ∧ … ∧ … ≤ rexp (tval m (starC β) (k + 1) ![ofTr a, ofTr b, ofTr c, ofTr d])
    have e : β * m ^ (k + 1) / (β * m ^ k) = m := by field
    csimp [tval_succ, mul_comm m, exp_mul, exp_mval, comp_vecCons, ex_pi_cons, ex_pi_nil, ex_ofTr, Trial.ke, Trial.kv, e,
      fun a b => (ih a b a a).1, true_and]
    --> ⊢ 0 ≤ (avg a.law fun a => avg b.law fun b => avg c.law fun c => avg d.law fun d => …) ^ m ∧ (avg a.law fun a => avg b.law fun b => avg c.law fun c => avg d.law fun d => …) ^ m ≤ (avg a.law fun a => avg b.law fun a_1 => avg c.law fun a_2 => avg d.law fun a_3 => rexp (tval m (starC β) k ![ofTr a, ofTr a_1, ofTr a_2, ofTr a_3])) ^ m
    refine (fun h => ⟨rpow_nonneg h _, rpow_le_rpow h ?_ m0.le⟩) ?_
    swap
    --> h : 0 ≤ avg a.law fun a => avg b.law fun b => avg c.law fun c => avg d.law fun d => Trial.kv (fun x => β * m ^ x) a b c d
    --> ⊢ … ≤ avg a.law …
    · repeat refine Trial.avg_mono (Tr.law_nonneg _) fun _ => ?_
      --> ⊢ Trial.kv (fun x => β * m ^ x) x✝³ x✝² x✝¹ x✝ ≤ rexp (tval m (starC β) k ![ofTr x✝³, ofTr x✝², ofTr x✝¹, ofTr x✝])
      exact (ih ..).2.2
    --> ⊢ 0 ≤ avg a.law …
    · repeat refine Trial.avg_nonneg (Tr.law_nonneg _) fun _ => ?_
      --> ⊢ 0 ≤ Trial.kv (fun x => β * m ^ x) x✝³ x✝² x✝¹ x✝
      exact (ih ..).2.1

theorem transfer : Transfer := fun b h β b0 m ⟨m0, m1⟩ K ν hν => by
  --> ⊢ ((2 * mval m (edgeC β) K fun x => ν) - mval m (starC β) K fun x => ν) ≤ β * m ^ K * b
  let s (t : Ty (K + 1)) := Pr.mix ⟨1 / 2, by norm_num⟩ t.law (flipP t.law)
  rw [show ν = s (.mk ν) by simp [s, hν]]
  --> ⊢ ((2 * mval m (edgeC β) K fun x => s (Ty.mk ν)) - mval m (starC β) K fun x => s (Ty.mk ν)) ≤ β * m ^ K * b
  refine closure_minimal (t := {t | 2 * mval m (edgeC β) K (fun _ => s t) - mval m (starC β) K (fun _ => s t) ≤ _}) ?_
    (by apply isClosed_le <;> fun_prop) (dense_ofTr _)
  --> ⊢ Set.range ofTr ⊆ {t | ((2 * mval m (edgeC β) K fun x => s t) - mval m (starC β) K fun x => s t) ≤ β * m ^ K * b}
  rintro _ ⟨u, rfl⟩
  --> u : Tr (K + 1)
  --> ⊢ ofTr u ∈ {t | ((2 * mval m (edgeC β) K fun x => s t) - mval m (starC β) K fun x => s t) ≤ β * m ^ K * b}
  have e {k} (u : Tr k) : Ty.map not k (ofTr u) = ofTr u.flip := by
    induction k with
    --> u : Tr 0  ⊢ Ty.map not 0 (ofTr u) = ofTr u.flip
    | zero => simp [Ty.map, ofTr]
    --> ih : ∀ (u : Tr k), Ty.map not k (ofTr u) = ofTr u.flip;  u : Tr (k + 1)
    --> ⊢ Ty.map not (k + 1) (ofTr u) = ofTr u.flip
    | succ k ih => exact .trans (congrArg Ty.mk (by prx [ex_ofTr]; simp [ih])) (Ty.mk_law _)
  let v := Tr.mk ((1 / 2 : ℝ) • (u.law + u.flip.law)) (smul_nonneg one_half_pos.le (add_nonneg u.law_nonneg u.flip.law_nonneg)) (by norm_num)
  have hv : s (ofTr u) = (ofTr v).law := by prx [s, flipP, ex_ofTr]; /-> f✝ : Ty K → ℝ;  hf✝ : Continuous f✝  ⊢ ((1 / 2 * avg u.law fun a => f✝ (ofTr a)) + (1 - 1 / 2) * avg u.law fun a => f✝ (Ty.map not K (ofTr a))) = avg v.law fun a => f✝ (ofTr a) -/ norm_num [v, e]
  have y : Trial.Exponents (β * m ^ ·) := ⟨fun _ => by positivity, fun k => by grw [pow_le_pow_of_le_one m0.le m1.le k.le_succ]⟩
  rw [Set.mem_ofPred_eq, hv, sub_le_comm, ← exp_le_exp, sub_eq_add_neg, exp_add, two_mul, exp_add, ← sq]
  --> ⊢ rexp (mval m (edgeC β) K fun x => (ofTr v).law) ^ 2 * rexp (-(β * m ^ K * b)) ≤ rexp (mval m (starC β) K fun x => (ofTr v).law)
  csimp [const_vec, exp_mval, ex_pi_cons, ex_pi_nil, ex_ofTr, fun a b : Tr K => (tval_ofTr b0 m0 a b a a).1]
  --> ⊢ (avg v.law fun a => avg v.law fun a_1 => Trial.ke (fun x => β * m ^ x) a a_1) ^ 2 * rexp (-(β * m ^ K * b)) ≤ avg v.law fun a => avg v.law fun a_1 => avg v.law fun a_2 => avg v.law fun a_3 => rexp (tval m (starC β) K ![ofTr a, ofTr a_1, ofTr a_2, ofTr a_3])
  refine (h _ K v.law y v.law_nonneg (Trial.avg_ext (by simp [v, add_comm]))).trans ?_
  --> ⊢ Trial.Bv (fun x => β * m ^ x) v.law v.law v.law v.law ≤ …
  repeat refine Trial.avg_mono v.law_nonneg fun _ => ?_
  --> x✝³ x✝² x✝¹ x✝ : Tr K
  --> ⊢ Trial.kv (fun x => β * m ^ x) x✝³ x✝² x✝¹ x✝ ≤ rexp (tval m (starC β) K ![ofTr x✝³, ofTr x✝², ofTr x✝¹, ofTr x✝])
  exact (tval_ofTr b0 m0 ..).2.2

end
end CS.Max

end

section -- Up.Plant.Theorem




/-! THEOREM UA of docs/UPPER.md. -/

theorem CS.Max.Bounded.upper {b : ℝ} (h : CS.Max.Bounded b) : Upper (b / 4) :=
  CS.Plant.upper_of_bounded CS.Max.statement CS.Max.transfer h

-- Left out here: 784 repetitive declarations (BF, lin_add, lin_sub, …, VV_frozen).
namespace CS.Sos
open Real Finset Filter Trial
open CS.Core (ev vv)
open Cav (EE VV PP)
noncomputable section
variable {α : Type*} {K : ℕ} {y : ℕ → ℝ}
variable (hy : Exponents y)
include hy

theorem VV_frozen' (s t) (a b : Meas K) : VV y a b (frozen K s) (frozen K t) =
    if s = t then mass b * EE y (frozen K s) a + mass a * EE y (frozen K s) b else mass a * mass b + EE y a b := by
  rw [← VV_frozen hy]; /-> ⊢ VV y a b (frozen K s) (frozen K t) = VV y (frozen K s) (frozen K t) a b -/ legs []

omit hy in
theorem sq_le_of_quadratic {a b c : ℝ} (h : ∀ t, 0 ≤ a * (t * t) + 2 * b * t + c) : b ^ 2 ≤ c * a := by
  have := discrim_le_zero h
  rw [discrim] at this; linarith

theorem quartic {h : Meas K} (hh : mass h = 0) (e : flipM h = h ∨ flipM h = -h) : EE y h h ^ 2 ≤ VV y h h h h := by
  refine (sq_le_of_quadratic fun t => ?_).trans_eq (one_mul _)
  --> t : ℝ  ⊢ 0 ≤ VV y h h h h * (t * t) + 2 * EE y h h * t + 1
  let f (s t) (c : ℝ) := Finsupp.single (frozen K s, frozen K t) c
  have := VV_sq hy (.single (h, h) (2 * t) + f true false 2 - f true true 1 - f false false 1) (by norm_num [f, -Finsupp.single_mul, mass_frozen, hh])
  --> this : 0 ≤ avg ((fun₀ | (h, h) => 2 * t) + f true false 2 - f true true 1 - f false false 1) fun p => avg ((fun₀ | (h, h) => 2 * t) + f true false 2 - f true true 1 - f false false 1) fun q => VV y p.1 p.2 (flipM q.1) (flipM q.2)
  simp [f, -Finsupp.single_mul, flip_frozen, VV_frozen hy, VV_frozen' hy, EE_frozen hy, mass_frozen, hh] at this
  --> this : 2 ≤ 1 + (2 * t * (2 * t * VV y h h (flipM h) (flipM h) + 2 * EE y (flipM h) (flipM h)) + 2 * (2 - 1 - 1 + (2 * t * EE y h h + 2)) - (2 - 1 + -1)) + 1
  rcases e with e | e <;> legs [e] at this <;> linarith

theorem quartic_even {h ν : Meas K} (hh : IsDir h) (hν : IsState ν) : (EE y h h - VV y ν ν h h) ^ 2 ≤ PP y ν * VV y h h h h := by
  refine sq_le_of_quadratic fun t => ?_
  --> t : ℝ  ⊢ 0 ≤ VV y h h h h * (t * t) + 2 * (EE y h h - VV y ν ν h h) * t + PP y ν
  have := VV_sq hy (.single (h, h) t + .single (frozen K true, frozen K false) 1 - .single (ν, ν) 1)
  --> this : (avg (((fun₀ | (h, h) => t) + fun₀ | (frozen K true, frozen K false) => 1) - fun₀ | (ν, ν) => 1) fun p => mass p.1 * mass p.2) = 0 → 0 ≤ avg (((fun₀ | (h, h) => t) + fun₀ | (frozen K true, frozen K false) => 1) - fun₀ | (ν, ν) => 1) fun p => avg (((fun₀ | (h, h) => t) + fun₀ | (frozen K true, frozen K false) => 1) - fun₀ | (ν, ν) => 1) fun q => VV y p.1 p.2 (flipM q.1) (flipM q.2)
  simp [flip_frozen, VV_frozen hy, VV_frozen' hy, EE_frozen hy, mass_frozen, hh.1, hh.2, hν.2, hν.3] at this
  --> this : t * VV y h h ν ν + (1 + EE y ν ν) ≤ t * (t * VV y h h h h + EE y h h - VV y ν ν h h) + (t * EE y h h + 1 - EE y ν ν) + VV y ν ν ν ν
  legs [] at this ⊢; /-> this : t * VV y h h ν ν + (1 + EE y ν ν) ≤ t * (t * VV y h h h h + EE y h h - VV y h h ν ν) + (t * EE y h h + 1 - EE y ν ν) + VV y ν ν ν ν  ⊢ 0 ≤ VV y h h h h * (t * t) + 2 * (EE y h h - VV y h h ν ν) * t + (VV y ν ν ν ν - 2 * EE y ν ν) -/ linarith

-- Left out here: 1342 repetitive declarations (le_of_doubling, val_pair, exists_I_le, …, stable).
end
open Real Finset Filter Trial
open Cav (EE VV PP)
noncomputable section
variable {K : ℕ} {y : ℕ → ℝ} {ν x d : Meas K} {η ρ r γ t s : ℝ}

theorem nonpos_of_improve {ι} (f : ι → ℝ) (hb : ∃ C, ∀ i, f i ≤ C) (h : ∀ C > 0, (∀ i, f i ≤ C) → ∃ D < C, ∀ i, f i ≤ D) (i) :
    f i ≤ 0 := by
  have : Nonempty ι := ⟨i⟩
  have hC := le_ciSup (f := f) (hb.imp fun _ => Set.forall_mem_range.2)
  --> hC : ∀ (c : ι), f c ≤ iSup f
  refine (hC i).trans (not_lt.1 fun h0 => ?_)
  --> h0 : 0 < iSup f  ⊢ False
  obtain ⟨D, h1, h2⟩ := h _ h0 hC
  --> D : ℝ;  h1 : D < iSup f;  h2 : ∀ (i : ι), f i ≤ D
  exact h1.not_ge (ciSup_le h2)

theorem IsState.bounds (hy : Exponents y) (hν : IsState ν) (hx : IsState x) :
    |PP y ν - PP y x| ≤ 4 ∧ EE y (x - ν) (x - ν) ∈ Set.Icc 0 2 ∧ res y x (x - ν) ≤ 3 := by
  have e {a b : Meas K} (ha : IsState a) (hb : IsState b) := EE_mem hy ⟨ha.1, ha.2⟩ ⟨hb.1, hb.2⟩
  --> e : ∀ {a b : Meas K}, IsState a → IsState b → 0 ≤ EE y a b ∧ EE y a b ≤ 1
  refine ⟨abs_le.2 ⟨?_, ?_⟩, ⟨by simpa [(hx.sub hν).2] using EE_nonneg hy (hx.sub hν).1, ?_⟩, ?_⟩ <;> simp only [PP, res, EE_lin, VV_lin] <;>
    linarith [e hx hx, e hx hν, e hν hx, e hν hν, VV_mem hy hx hx, VV_mem hy hν hν, VV_mem hy hx hν]

/-- A bound on `P(x) - P(ν) - 2t|x - ν|²`, for any `s > 0`. For `t = γ = 0` take `s ≈ 2.6 / (r √η)`. -/
def excess (η ρ r γ t s : ℝ) : ℝ := (8 / (γ + s) + (3 * (0.5142 + ρ) / (2 - η) * max (η - t + s * r ^ 2) 0 + 3 * ρ) ^ 2) / 3

variable (y ν η ρ r γ) in
structure Centre : Prop extends EvenStable y ν η ρ r γ where
  hy : Exponents y
  state : IsState ν
  value : PP y ν ≤ 0.2644
  ρ0 : 0 ≤ ρ
  η2 : η < 2
  γ0 : 0 ≤ γ

variable (H : Centre y ν η ρ r γ)
include H

theorem Centre.fixed (t) (hs : 0 < s) (hd : IsDir d) :
    8 * res y ν d + 6 * VV y ν ν d d - 2 * (1 + t) * EE y d d - VV y d d d d ≤ 3 * excess η ρ r γ t s := by
  have st := H.stable 1 _ fun _ => hd
  --> st : ∑ i, (3 * VV y ν ν d d - (1 + η) * EE y d d + γ * res y ν d ^ 2) ≤ 3 * ρ * √(∑ i, ∑ j, VV y d d d d)
  have om := quartic_even H.hy hd H.state
  --> om : (EE y d d - VV y ν ν d d) ^ 2 ≤ PP y ν * VV y d d d d
  have q0 := hd.2 ▸ EE_nonneg H.hy hd.1
  --> q0 : 0 ≤ EE y d d
  obtain ⟨S, S0, e⟩ : ∃ S ≥ 0, VV y d d d d = S ^ 2 :=
    ⟨_, sqrt_nonneg _, (sq_sqrt ((sq_nonneg _).trans (quartic H.hy hd.1 (.inl hd.2)))).symm⟩
  simp only [Fin.sum_univ_one, e, sqrt_sq S0] at st om
  --> st : 3 * VV y ν ν d d - (1 + η) * EE y d d + γ * res y ν d ^ 2 ≤ 3 * ρ * S
  --> om : (EE y d d - VV y ν ν d d) ^ 2 ≤ PP y ν * S ^ 2
  have := H.ρ0; have := H.γ0; have η2 := sub_pos.2 H.η2
  --> this✝ : 0 ≤ ρ;  this : 0 ≤ γ;  η2 : 0 < 2 - η
  have h1 : EE y d d - VV y ν ν d d ≤ 0.5142 * S := le_of_sq_le_sq (by nlinarith [H.value, sq_nonneg S]) (by positivity)
  have h2 : EE y d d ≤ 3 * (0.5142 + ρ) / (2 - η) * S := by
    rw [div_mul_eq_mul_div, le_div_iff₀ η2]; /-> ⊢ EE y d d * (2 - η) ≤ 3 * (0.5142 + ρ) * S -/ linarith [mul_nonneg H.γ0 (sq_nonneg (res y ν d))]
  have h3 : 8 * res y ν d - 2 * (γ + s) * res y ν d ^ 2 ≤ 8 / (γ + s) := by
    rw [le_div_iff₀ (by positivity)]; /-> ⊢ (8 * res y ν d - 2 * (γ + s) * res y ν d ^ 2) * (γ + s) ≤ 8 -/ linarith [sq_nonneg ((γ + s) * res y ν d - 2)]
  have h4 := le_max_left (η - t + s * r ^ 2) 0
  --> h4 : η - t + s * r ^ 2 ≤ max (η - t + s * r ^ 2) 0
  have h5 := le_max_right (η - t + s * r ^ 2) 0
  --> h5 : 0 ≤ max (η - t + s * r ^ 2) 0
  rw [excess, e]
  --> ⊢ … - S ^ 2 ≤ 3 * ((8 / (γ + s) + (3 * (0.5142 + ρ) / (2 - η) * max (η - t + s * r ^ 2) 0 + 3 * ρ) ^ 2) / 3)
  generalize max _ (0 : ℝ) = m, _ / (2 - η) = w at *
  --> m w : ℝ;  h2 : EE y d d ≤ w * S;  h4 : η - t + s * r ^ 2 ≤ m;  h5 : 0 ≤ m
  --> ⊢ … ≤ 3 * ((8 / (γ + s) + (w * m + 3 * ρ) ^ 2) / 3)
  linear_combination 2 * st + h3 + 2 * s * H.resid d hd + 2 * EE y d d * h4 + 2 * m * h2 + sq_nonneg (w * m + 3 * ρ - S)

theorem Centre.tilted (ht : 0 ≤ t) (hs : 0 < s) (hx : IsState x) :
    PP y x - PP y ν - 2 * t * EE y (x - ν) (x - ν) - excess η ρ r γ t s ≤ 0 := by
  refine nonpos_of_improve (fun x : Subtype IsState => PP y x.1 - PP y ν - 2 * t * EE y (x.1 - ν) (x.1 - ν) - excess η ρ r γ t s)
    ⟨4 - excess η ρ r γ t s, fun ⟨x, hx⟩ => ?_⟩ (fun C C0 hC => ?_) ⟨x, hx⟩
  --> hx✝ : IsState x✝¹;  x✝ : Subtype IsState
  --> ⊢ PP y ↑⟨x, hx⟩ - PP y ν - 2 * t * EE y (↑⟨x, hx⟩ - ν) (↑⟨x, hx⟩ - ν) - excess η ρ r γ t s ≤ 4 - excess η ρ r γ t s
  · obtain ⟨h1, h2, -⟩ := H.state.bounds H.hy hx
    --> h1 : |PP y ν - PP y x| ≤ 4;  h2 : EE y (x - ν) (x - ν) ∈ Set.Icc 0 2
    linear_combination (abs_le.1 h1).1 + 2 * t * h2.1
  --> C : ℝ;  C0 : C > 0
  --> hC : ∀ (i : Subtype IsState), PP y ↑i - PP y ν - 2 * t * EE y (↑i - ν) (↑i - ν) - excess η ρ r γ t s ≤ C
  --> ⊢ ∃ D < C, ∀ (i : Subtype IsState), PP y ↑i - PP y ν - 2 * t * EE y (↑i - ν) (↑i - ν) - excess η ρ r γ t s ≤ D
  obtain ⟨δ, δ0, rfl⟩ : ∃ δ > 0, C = 2 * (1 + t) * δ := ⟨C / 2 / (1 + t), by positivity, by field⟩
  --> ⊢ ∃ D < 2 * (1 + t) * δ, …
  refine ⟨2 * (1 + t) * δ * (1 + 2 * δ) / (1 + 3 * δ), by field_simp; linarith, fun ⟨x, hx⟩ => ?_⟩
  --> hx✝ : IsState x✝¹;  x✝ : Subtype IsState
  --> ⊢ PP y ↑⟨x, hx⟩ - PP y ν - 2 * t * EE y (↑⟨x, hx⟩ - ν) (↑⟨x, hx⟩ - ν) - excess η ρ r γ t s ≤ 2 * (1 + t) * δ * (1 + 2 * δ) / (1 + 3 * δ)
  obtain ⟨z, hz, hT⟩ := hx.step H.hy
  --> z : Meas K;  hz : IsState z;  hT : ∀ (h : Meas K), IsDir h → VV y x x x h = EE y z h
  obtain ⟨w, hw, e⟩ : ∃ w, IsState w ∧ (1 + t) • w = z + t • ν := ⟨_, ⟨smul_nonneg (by positivity) (add_nonneg hz.1
    (smul_nonneg ht H.state.1)), by simp [hz.2, H.state.2]; field, by simp [flip_lin, hz.3, H.state.3]⟩, smul_inv_smul₀ (by positivity) _⟩
  obtain rfl := sub_eq_of_eq_add e
  --> hz : IsState ((1 + t) • w - t • ν)
  --> hT : ∀ (h : Meas K), IsDir h → VV y x x x h = EE y ((1 + t) • w - t • ν) h
  --> e : (1 + t) • w = (1 + t) • w - t • ν + t • ν
  have hd := hx.sub H.state
  --> hd : IsDir (x - ν)
  have hh := hw.sub hx
  --> hh : IsDir (w - x)
  have k {a} (ha : flipM a = a) : 0 ≤ VV y a (w - x) a (w - x) := by simpa [ha, hh.2, hx.2, hw.2] using VV_sq H.hy (.single (a, w - x) 1)
  have h1 := EE_nonneg H.hy (hh.add (hd.smul (-δ))).1
  --> h1 : 0 ≤ EE y (w - x + -δ • (x - ν)) (flipM (w - x + -δ • (x - ν)))
  rw [(hh.add (hd.smul _)).2] at h1
  --> h1 : 0 ≤ EE y (w - x + -δ • (x - ν)) (w - x + -δ • (x - ν))
  rw [le_div_iff₀ (by positivity)]
  --> ⊢ (… - excess η ρ r γ t s) * (1 + 3 * δ) ≤ 2 * (1 + t) * δ * (1 + 2 * δ)
  linear_combination (norm := (legs []; exact le_of_eq (by ring))) hC ⟨w, hw⟩ + 2 * k hx.3 +
    k (a := w + x) (by simp [flip_lin, hw.3, hx.3]) - 4 * hT _ hh + 4 * δ * hT _ hd + δ * H.fixed t hs hd +
    2 * (1 + t) * (h1 + δ ^ 2 * (H.state.bounds H.hy hx).2.1.2)

theorem Centre.PP_le (hs : 0 < s) (hx : IsState x) : PP y x ≤ PP y ν + excess η ρ r γ 0 s := by
  linarith [H.tilted le_rfl hs hx]

-- Left out here: 11 repetitive declarations (On, exists_on, avg_eq, …, even).
end
end CS.Sos
namespace CS.Red.Design
open Trial Filter Topology
open Cav (EE VV PP Grid)
variable {D : Design} {G : Grid} {η ρ r γ g M : ℝ} {e : Emb D.K G.K}

/-- The conclusion is `Max.Bounded b`. -/
theorem bounded {b} (h : Desc D.y D.K) (H : ∀ G e, D.On G e → ∀ x : Meas G.K, Sos.IsState x → PP G.y x ≤ b)
    (z K) (x : Meas K) (hz : Exponents z) (x0 : 0 ≤ x) (ev : flipM x = x) : Be z x x ^ 2 * Real.exp (-(z K * b)) ≤ Bv z x x x x := by
  obtain ⟨u, hu⟩ := exists_normalise x0
  --> u : Tr (K + 1);  hu : x = mass x • u.law
  generalize mass x = m at hu
  --> m : ℝ;  hu : x = m • u.law
  subst hu
  --> x0 : 0 ≤ m • u.law;  ev : flipM (m • u.law) = m • u.law
  --> ⊢ Be z (m • u.law) (m • u.law) ^ 2 * Real.exp (-(z K * b)) ≤ Bv z (m • u.law) (m • u.law) (m • u.law) (m • u.law)
  rcases eq_or_ne m 0 with rfl | m0
  --> x0 : 0 ≤ 0 • u.law;  ev : flipM (0 • u.law) = 0 • u.law
  --> ⊢ Be z (0 • u.law) (0 • u.law) ^ 2 * Real.exp (-(z K * b)) ≤ Bv z (0 • u.law) (0 • u.law) (0 • u.law) (0 • u.law)
  · simp [Be, Bv]
  --> m0 : m ≠ 0
  replace ev : (ofTr u).map not = ofTr u := by rw [← ofTr_flip, Tr.ext (u := u.flip) (v := u) (by simpa [Sos.flip_lin, m0] using ev)]
  obtain ⟨_, -, y, k, ⟨hy, -⟩, e, e', he, he'⟩ := reach one_pos h (j' := K + 1) ⟨(hz.pos _).le, fun i _ => ⟨hz.pos i, hz.anti i⟩⟩
  --> y : ℕ → ℝ;  k : ℕ;  hy : Exponents y;  e : Emb D.K k;  e' : Emb (K + 1) k;  he : Emb.Fits D.y y e
  --> he' : Emb.Fits z y e'
  let D' : Design := ⟨K + 1, z, .pure (ofTr u), .pure (.const 0 _), 0⟩
  obtain ⟨_, o⟩ := D.exists_on hy he
  --> w✝ : Tr (k + 1);  o : D.On { y := y, hy := hy, K := k, x := w✝ } e
  obtain ⟨x, o'⟩ := D'.exists_on hy he'
  --> x : Tr (k + 1);  o' : D'.On { y := y, hy := hy, K := k, x := x } e'
  have ν : D'.ν = leg (toLeg (.single u 1)) := by
    have X : D'.X = leg (toLeg (.single u 1)) := Alg.ext (by simp [↓ofM_avg, X, D', field])
    rw [ν, X, Projs.conj_leg, toLeg_flip]; simp [toLeg, flipM, ev]; /-> ⊢ ((2⁻¹ • leg fun₀ | Tw.map sg (ofTr u) => 1) + 2⁻¹ • leg fun₀ | Tw.map sg (ofTr u) => 1) = leg fun₀ | Tw.map sg (ofTr u) => 1 -/ module
  have : D'.P = Core.vv z u u u u - 2 * Core.ev z u u := by
    have := And.intro (EE_eq hz (fun _ _ => rfl) (.single u 1) (.single u 1)) (VV_eq hz (fun _ _ => rfl) (.single u 1) (.single u 1) (.single u 1) (.single u 1))
    simp [EE, VV, P, ν, pow_succ] at this ⊢; linarith
  have := hz.pos K
  --> this : 0 < z K
  grw [← o'.value.1.ge.trans (H _ _ o _ (@On.state ⟨y, hy, k, x⟩)), ‹D'.P = _›]
  --> ⊢ Be z (m • u.law) (m • u.law) ^ 2 * Real.exp (-(z K * (Core.vv z u u u u - 2 * Core.ev z u u))) ≤ …
  trans m ^ 4 * (Be z u.law u.law ^ 2 * Real.exp (-(z K * (Core.vv z u u u u - 2 * Core.ev z u u))))
  --> ⊢ … ≤ m ^ 4 * (Be z u.law u.law ^ 2 * Real.exp (-(z K * (Core.vv z u u u u - 2 * Core.ev z u u))))
  · simp [Be]; /-> ⊢ (m * (m * avg u.law fun a => avg u.law fun b => ke z a b)) ^ 2 * … ≤ m ^ 4 * ((avg u.law fun a => avg u.law fun b => ke z a b) ^ 2 * …) -/ linarith
  --> ⊢ m ^ 4 * (Be z u.law u.law ^ 2 * …) ≤ …
  rw [← Core.exp_ev_succ hz, ← Real.exp_nat_mul, ← Real.exp_add, show _ + _ = -(z K * Core.vv z u u u u) by push_cast; ring, Core.exp_vv_succ hz]
  --> ⊢ m ^ 4 * Bv z u.law u.law u.law u.law ≤ Bv z (m • u.law) (m • u.law) (m • u.law) (m • u.law)
  simp [Bv]; /-> ⊢ (m ^ 4 * avg u.law fun a => avg u.law fun b => avg u.law fun c => avg u.law fun d => kv z a b c d) ≤ m * (m * (m * (m * avg u.law fun a => avg u.law fun b => avg u.law fun c => avg u.law fun d => kv z a b c d))) -/ linarith

theorem Even.upper {s} (h : D.Even η ρ r γ) (hP : D.P ≤ 0.2644) (η2 : η < 2) (γ0 : 0 ≤ γ) (s0 : 0 < s) :
    ∀ y K (x : Meas K), Exponents y → 0 ≤ x → flipM x = x →
      Be y x x ^ 2 * Real.exp (-(y K * (D.P + Sos.excess η ρ r γ 0 s))) ≤ Bv y x x x x :=
  bounded h.desc fun G _ o _ hx => o.value.1 ▸
    Sos.Centre.PP_le ⟨o.even h, G.hy, On.state, o.value.1.trans_le hP, (Real.sqrt_nonneg _).trans h.rho, η2, γ0⟩ s0 hx

end CS.Red.Design

end

section -- Eng.Upper





/-! The upper bound, given (E). -/

namespace CS.Eng
open Finset Real
noncomputable section

open Numerics

theorem Ok.upper (h : Ok) (E : h.design.Even sos_eta sos_rho sos_r sos_gamma) {b} (H : eng_upper b = 1) : Upper b := by
  obtain ⟨hP, η2, γ0, s0, H⟩ := of_test H
  --> hP : eng_Phi ≤ 0.2644;  η2 : sos_eta < 2;  γ0 : 0 ≤ sos_gamma;  s0 : 0 < eng_par 8
  --> H : (eng_Phi + sos_excess 0 (eng_par 8)) / 4 ≤ b
  grw [← h.P_mem.2] at hP H
  --> hP : h.design.P ≤ 0.2644;  H : (h.design.P + sos_excess 0 (eng_par 8)) / 4 ≤ b
  exact le_trans (Max.Bounded.upper (E.upper hP η2 γ0 s0)) H

end
end CS.Eng

end
end

theorem main : Facts → Upper (0.06606374693596797435) := fun ⟨⟨ok, b, o⟩, t, l, s, z, p, _⟩ =>
  have s' := fun t h => (z t h).2
  have ⟨h, e⟩ := CS.Eng.even_of ok (⟨·, t.1, t.2.1, t.2.2, ·⟩) ⟨s, s'⟩ l (fun t h => (z t h).1) p
  h.upper (h.even e) b
```
